# Ground-state energy of a frustrated bilayer of spin dimers: bounds proved in Lean

## Problem

Each cell x of an L by L torus has two spins 1/2, S(x,0) and S(x,1), where S = Pauli matrices / 2. The Hamiltonian is

H = Σ over x of S(x,0)·S(x,1) + Σ over neighbouring pairs of cells {x, y}, and layers a and b, of J(a,b) S(x,a)·S(y,b),

with J(a,b) = 3/10 if a = b, and 2/25 otherwise. The number is the ground-state energy per cell, as L goes to infinity.

## Result

The exact value is between -0.794410548155001 and -0.79441054808751. The gap is 8.5e-11 of its size. This result is probabilistic: some of the numerical facts use random numbers, and the proof shows that the chance of a false bound passing is at most 10⁻⁹.

## The claim in Lean 4

```lean
import Mathlib

namespace Problem

noncomputable section

abbrev Cell (L : ℕ) := Fin 2 → ZMod L

/-- A cell and a layer. -/
abbrev Site (L : ℕ) := Cell L × Fin 2

/-- The Hamiltonian is real, so real amplitudes suffice. -/
abbrev State (L : ℕ) := (Site L → Bool) → ℝ

variable (L : ℕ) [NeZero L]

/-- The expectation of `S(p)·S(q)`, which for `p ≠ q` is half the swap of the two spins, minus 1/4. -/
def exchange (ψ : State L) (p q : Site L) : ℝ :=
  ∑ s, ψ s * (ψ (s ∘ Equiv.swap p q) / 2 - ψ s / 4)

def energy (ψ : State L) : ℝ :=
  ∑ x : Cell L, (exchange L ψ (x, 0) (x, 1) + ∑ i : Fin 2, ∑ a : Fin 2, ∑ b : Fin 2,
    (if a = b then 3 / 10 else 2 / 25) * exchange L ψ (x, a) (x + Pi.single i 1, b))

def groundEnergy : ℝ := sInf (energy L '' {ψ | ∑ s, ψ s ^ 2 = 1})

end

end Problem

noncomputable def value : ℝ :=
  Filter.limsup (fun n : ℕ => Problem.groundEnergy (n + 1) / ((n : ℝ) + 1) ^ 2) Filter.atTop

def Lower (b : ℝ) : Prop := b ≤ value

def Upper (b : ℝ) : Prop := value ≤ b
```

## Numerical facts

The proof assumes some finite numerical facts, as the proposition `Facts`, with their definitions in the namespace `Numerics`. They were checked in ball arithmetic by a generated program, which isn't shown.

Some assertions are random. `Passes d` says that those hold for a draw `d` of independent uniform numbers, whose law is `Chance.law`. Of them, `Facts` says only that they hold with probability above 10⁻⁹.

## Proof

These are the proof's source modules, each compiled separately. Generated modules, and some other modules and declarations, are left out, often including the final theorem. Some of these lemmas weren't needed in the end, and some belong to baselines or tests with numerical facts of their own. Only the facts behind the result above were checked. Comments that start with `-->` or `/->` are Lean's own output: what is new in the first goal and its hypotheses before the next tactic, apart from very long entries. In them, … is a subterm that hasn't changed since that goal or hypothesis was last shown.

```lean
section -- Base.Lowest
/-! The lowest eigenvalue of a real symmetric matrix. -/

namespace Dimer
open Matrix
open scoped Kronecker

variable {ι κ : Type*} [Fintype ι] [Fintype κ]

/-- The minimum of the quadratic form on the unit sphere. -/
noncomputable def lowest (M : Matrix ι ι ℝ) : ℝ :=
  sInf ((fun ψ : ι → ℝ => ψ ⬝ᵥ M *ᵥ ψ) '' {ψ | ψ ⬝ᵥ ψ = 1})

theorem dot_self_nonneg (ψ : ι → ℝ) : 0 ≤ ψ ⬝ᵥ ψ :=
  Finset.sum_nonneg fun _ _ => mul_self_nonneg _

theorem dot_self_pos {ψ : ι → ℝ} (h : ψ ≠ 0) : 0 < ψ ⬝ᵥ ψ :=
  (dot_self_nonneg ψ).lt_of_ne' (mt dotProduct_self_eq_zero.1 h)

theorem dot_mulVec_eq (M : Matrix ι κ ℝ) (φ : ι → ℝ) (ψ : κ → ℝ) :
    φ ⬝ᵥ M *ᵥ ψ = (Mᵀ *ᵥ φ) ⬝ᵥ ψ := by
  rw [dotProduct_mulVec, mulVec_transpose]

theorem isCompact_values (M : Matrix ι ι ℝ) :
    IsCompact ((fun ψ : ι → ℝ => ψ ⬝ᵥ M *ᵥ ψ) '' {ψ | ψ ⬝ᵥ ψ = 1}) := by
  refine IsCompact.image ?_ (by fun_prop)
  --> ⊢ IsCompact {ψ | ψ ⬝ᵥ ψ = 1}
  refine (isCompact_closedBall (0 : ι → ℝ) 1).of_isClosed_subset
    (isClosed_eq (by fun_prop) continuous_const) fun ψ (h : _ = _) => ?_
  --> ψ : ι → ℝ;  h : ψ ⬝ᵥ ψ = 1  ⊢ ψ ∈ Metric.closedBall 0 1
  rw [mem_closedBall_zero_iff, pi_norm_le_iff_of_nonneg zero_le_one]
  --> ⊢ ∀ (i : ι), ‖ψ i‖ ≤ 1
  intro i
  --> i : ι
  rw [Real.norm_eq_abs, abs_le_one_iff_mul_self_le_one, ← h]
  --> ⊢ ψ i * ψ i ≤ ψ ⬝ᵥ ψ
  exact Finset.single_le_sum (fun j _ => mul_self_nonneg (ψ j)) (Finset.mem_univ i)

theorem lowest_le_of_unit (M : Matrix ι ι ℝ) {ψ : ι → ℝ} (h : ψ ⬝ᵥ ψ = 1) :
    lowest M ≤ ψ ⬝ᵥ M *ᵥ ψ :=
  csInf_le (isCompact_values M).bddBelow ⟨ψ, h, rfl⟩

/-- The variational principle. -/
theorem lowest_mul_le (M : Matrix ι ι ℝ) (ψ : ι → ℝ) : lowest M * (ψ ⬝ᵥ ψ) ≤ ψ ⬝ᵥ M *ᵥ ψ := by
  rcases eq_or_ne ψ 0 with rfl | h
  --> ⊢ lowest M * 0 ⬝ᵥ 0 ≤ 0 ⬝ᵥ M *ᵥ 0
  · simp
  --> h : ψ ≠ 0
  obtain ⟨r, hr, e⟩ : ∃ r : ℝ, 0 < r ∧ ψ ⬝ᵥ ψ = r * r :=
    ⟨_, Real.sqrt_pos.2 (dot_self_pos h), (Real.mul_self_sqrt (dot_self_nonneg ψ)).symm⟩
  have := lowest_le_of_unit M (ψ := r⁻¹ • ψ) (by
    --> ⊢ r⁻¹ • ψ ⬝ᵥ r⁻¹ • ψ = 1
    simp only [dotProduct_smul, smul_dotProduct, e, smul_eq_mul]; /-> ⊢ r⁻¹ * (r⁻¹ * (r * r)) = 1 -/ field_simp)
  --> this : lowest M ≤ r⁻¹ • ψ ⬝ᵥ M *ᵥ r⁻¹ • ψ
  simp only [mulVec_smul, dotProduct_smul, smul_dotProduct, smul_eq_mul] at this
  --> this : lowest M ≤ r⁻¹ * (r⁻¹ * ψ ⬝ᵥ M *ᵥ ψ)
  rw [le_inv_mul_iff₀ hr, le_inv_mul_iff₀ hr] at this
  --> this : r * (r * lowest M) ≤ ψ ⬝ᵥ M *ᵥ ψ
  rw [e]; /-> ⊢ lowest M * (r * r) ≤ ψ ⬝ᵥ M *ᵥ ψ -/ linarith

theorem exists_minimiser [Nonempty ι] (M : Matrix ι ι ℝ) :
    ∃ ψ : ι → ℝ, ψ ⬝ᵥ ψ = 1 ∧ ψ ⬝ᵥ M *ᵥ ψ = lowest M := by
  classical
  exact (isCompact_values M).sInf_mem ⟨_, Pi.single (Classical.arbitrary ι) 1, by simp, rfl⟩

theorem le_lowest_of_unit [Nonempty ι] {M : Matrix ι ι ℝ} {c : ℝ}
    (h : ∀ ψ : ι → ℝ, ψ ⬝ᵥ ψ = 1 → c ≤ ψ ⬝ᵥ M *ᵥ ψ) : c ≤ lowest M := by
  obtain ⟨ψ, h1, h2⟩ := exists_minimiser M
  --> ψ : ι → ℝ;  h1 : ψ ⬝ᵥ ψ = 1;  h2 : ψ ⬝ᵥ M *ᵥ ψ = lowest M
  exact h2 ▸ h ψ h1

theorem le_lowest_iff [Nonempty ι] {M : Matrix ι ι ℝ} {c : ℝ} :
    c ≤ lowest M ↔ ∀ ψ : ι → ℝ, c * (ψ ⬝ᵥ ψ) ≤ ψ ⬝ᵥ M *ᵥ ψ :=
  ⟨fun h ψ => (mul_le_mul_of_nonneg_right h (dot_self_nonneg ψ)).trans (lowest_mul_le M ψ),
    fun h => le_lowest_of_unit fun ψ h1 => by simpa [h1] using h ψ⟩

theorem lowest_le_of_trial {M : Matrix ι ι ℝ} {c : ℝ} {ψ : ι → ℝ} (h0 : ψ ≠ 0)
    (h : ψ ⬝ᵥ M *ᵥ ψ ≤ c * (ψ ⬝ᵥ ψ)) : lowest M ≤ c :=
  le_of_mul_le_mul_right ((lowest_mul_le M ψ).trans h) (dot_self_pos h0)

/-- Every real eigenvalue is at least `lowest`. -/
theorem lowest_le_of_eigen {M : Matrix ι ι ℝ} {μ : ℝ} {ψ : ι → ℝ} (h0 : ψ ≠ 0)
    (h : M *ᵥ ψ = μ • ψ) : lowest M ≤ μ :=
  lowest_le_of_trial h0 (by simp [h])

/-- `lowest` is an eigenvalue. -/
theorem exists_ground [Nonempty ι] {M : Matrix ι ι ℝ} (hM : Mᵀ = M) :
    ∃ ψ : ι → ℝ, ψ ⬝ᵥ ψ = 1 ∧ M *ᵥ ψ = lowest M • ψ := by
  obtain ⟨ψ, h1, h2⟩ := exists_minimiser M
  --> ψ : ι → ℝ;  h1 : ψ ⬝ᵥ ψ = 1;  h2 : ψ ⬝ᵥ M *ᵥ ψ = lowest M
  refine ⟨ψ, h1, dotProduct_eq _ _ fun φ => ?_⟩
  --> φ : ι → ℝ  ⊢ M *ᵥ ψ ⬝ᵥ φ = lowest M • ψ ⬝ᵥ φ
  have hs : ψ ⬝ᵥ M *ᵥ φ = M *ᵥ ψ ⬝ᵥ φ := by rw [dot_mulVec_eq, hM]
  have := discrim_le_zero (a := φ ⬝ᵥ M *ᵥ φ - lowest M * (φ ⬝ᵥ φ))
    (b := 2 * (M *ᵥ ψ ⬝ᵥ φ - lowest M * (ψ ⬝ᵥ φ))) (c := 0) fun t => by
      --> t : ℝ
      --> ⊢ 0 ≤ (φ ⬝ᵥ M *ᵥ φ - lowest M * φ ⬝ᵥ φ) * (t * t) + 2 * (M *ᵥ ψ ⬝ᵥ φ - lowest M * ψ ⬝ᵥ φ) * t + 0
      have := lowest_mul_le M (ψ + t • φ)
      --> this : lowest M * (ψ + t • φ) ⬝ᵥ (ψ + t • φ) ≤ (ψ + t • φ) ⬝ᵥ M *ᵥ (ψ + t • φ)
      simp only [mulVec_add, mulVec_smul, dotProduct_add, add_dotProduct, dotProduct_smul,
        smul_dotProduct, smul_eq_mul, h1, h2, hs, dotProduct_comm φ ψ,
        dotProduct_comm φ (M *ᵥ ψ)] at this
      --> this : lowest M * (1 + t * ψ ⬝ᵥ φ + t * (ψ ⬝ᵥ φ + t * φ ⬝ᵥ φ)) ≤ lowest M + t * M *ᵥ ψ ⬝ᵥ φ + t * (M *ᵥ ψ ⬝ᵥ φ + t * φ ⬝ᵥ M *ᵥ φ)
      linarith
  --> this : discrim (φ ⬝ᵥ M *ᵥ φ - lowest M * φ ⬝ᵥ φ) (2 * (M *ᵥ ψ ⬝ᵥ φ - lowest M * ψ ⬝ᵥ φ)) 0 ≤ 0
  simpa [discrim, sub_eq_zero] using this

/-- A lower bound on all real eigenvalues is a lower bound on `lowest`. -/
theorem le_lowest_of_eigen [Nonempty ι] {M : Matrix ι ι ℝ} (hM : Mᵀ = M) {c : ℝ}
    (h : ∀ (μ : ℝ) (ψ : ι → ℝ), ψ ≠ 0 → M *ᵥ ψ = μ • ψ → c ≤ μ) : c ≤ lowest M := by
  obtain ⟨ψ, h1, h2⟩ := exists_ground hM
  --> ψ : ι → ℝ;  h1 : ψ ⬝ᵥ ψ = 1;  h2 : M *ᵥ ψ = lowest M • ψ
  exact h _ ψ (by rintro rfl; simp at h1) h2

theorem add_le_lowest_add [Nonempty ι] (M N : Matrix ι ι ℝ) :
    lowest M + lowest N ≤ lowest (M + N) :=
  le_lowest_of_unit fun ψ h => by
    --> ⊢ lowest M + lowest N ≤ ψ ⬝ᵥ (M + N) *ᵥ ψ
    rw [add_mulVec, dotProduct_add]
    --> ⊢ lowest M + lowest N ≤ ψ ⬝ᵥ M *ᵥ ψ + ψ ⬝ᵥ N *ᵥ ψ
    exact add_le_add (lowest_le_of_unit M h) (lowest_le_of_unit N h)

theorem abs_lowest_sub_le [Nonempty ι] {M N : Matrix ι ι ℝ} {c d : ℝ}
    (h : ∀ ψ : ι → ℝ, ψ ⬝ᵥ ψ = 1 → |ψ ⬝ᵥ (M - N) *ᵥ ψ - d| ≤ c) :
    |lowest M - lowest N - d| ≤ c := by
  obtain ⟨ψ, h1, h2⟩ := exists_minimiser M
  --> ψ : ι → ℝ;  h1 : ψ ⬝ᵥ ψ = 1;  h2 : ψ ⬝ᵥ M *ᵥ ψ = lowest M
  obtain ⟨φ, h3, h4⟩ := exists_minimiser N
  --> φ : ι → ℝ;  h3 : φ ⬝ᵥ φ = 1;  h4 : φ ⬝ᵥ N *ᵥ φ = lowest N
  have a := h ψ h1
  --> a : |ψ ⬝ᵥ (M - N) *ᵥ ψ - d| ≤ c
  have b := h φ h3
  --> b : |φ ⬝ᵥ (M - N) *ᵥ φ - d| ≤ c
  simp only [sub_mulVec, dotProduct_sub, abs_le] at a b ⊢
  --> a : -c ≤ ψ ⬝ᵥ M *ᵥ ψ - ψ ⬝ᵥ N *ᵥ ψ - d ∧ ψ ⬝ᵥ M *ᵥ ψ - ψ ⬝ᵥ N *ᵥ ψ - d ≤ c
  --> b : -c ≤ φ ⬝ᵥ M *ᵥ φ - φ ⬝ᵥ N *ᵥ φ - d ∧ φ ⬝ᵥ M *ᵥ φ - φ ⬝ᵥ N *ᵥ φ - d ≤ c
  --> ⊢ -c ≤ lowest M - lowest N - d ∧ lowest M - lowest N - d ≤ c
  constructor <;> linarith [lowest_le_of_unit M h3, lowest_le_of_unit N h1, a.1, b.2]

theorem lowest_add_const [Nonempty ι] [DecidableEq ι] (M : Matrix ι ι ℝ) (c : ℝ) :
    lowest (M + c • 1) = lowest M + c := by
  have := abs_lowest_sub_le (M := M + c • 1) (N := M) (c := 0) (d := c) fun ψ h => by
    --> ψ : ι → ℝ;  h : ψ ⬝ᵥ ψ = 1  ⊢ |ψ ⬝ᵥ (M + c • 1 - M) *ᵥ ψ - c| ≤ 0
    simp [smul_mulVec, h]
  --> this : |lowest (M + c • 1) - lowest M - c| ≤ 0
  linarith [abs_nonpos_iff.1 this]

theorem lowest_submatrix [Nonempty ι] [Nonempty κ] (M : Matrix ι ι ℝ) (e : κ ≃ ι) :
    lowest (M.submatrix e e) = lowest M := by
  have key (ψ : ι → ℝ) : ψ ∘ e ⬝ᵥ M.submatrix e e *ᵥ ψ ∘ e = ψ ⬝ᵥ M *ᵥ ψ := by
    simp [submatrix_mulVec_equiv, Function.comp_assoc]
  refine le_antisymm (le_lowest_of_unit fun ψ h => ?_) (le_lowest_of_unit fun φ h => ?_)
  --> ψ : ι → ℝ;  h : ψ ⬝ᵥ ψ = 1  ⊢ lowest (M.submatrix ⇑e ⇑e) ≤ ψ ⬝ᵥ M *ᵥ ψ
  · exact key ψ ▸ lowest_le_of_unit _ (by simpa using h)
  --> φ : κ → ℝ;  h : φ ⬝ᵥ φ = 1  ⊢ lowest M ≤ φ ⬝ᵥ M.submatrix ⇑e ⇑e *ᵥ φ
  · obtain ⟨ψ, rfl⟩ : ∃ ψ : ι → ℝ, φ = ψ ∘ e := ⟨φ ∘ e.symm, by simp [Function.comp_assoc]⟩
    --> ⊢ lowest M ≤ ψ ∘ ⇑e ⬝ᵥ M.submatrix ⇑e ⇑e *ᵥ ψ ∘ ⇑e
    exact (key ψ).symm ▸ lowest_le_of_unit _ (by simpa using h)

/-- Independent systems. -/
theorem lowest_kron [Nonempty ι] [Nonempty κ] [DecidableEq ι] [DecidableEq κ]
    (M : Matrix ι ι ℝ) (N : Matrix κ κ ℝ) :
    lowest (M ⊗ₖ (1 : Matrix κ κ ℝ) + (1 : Matrix ι ι ℝ) ⊗ₖ N) = lowest M + lowest N := by
  have key (χ : ι × κ → ℝ) : χ ⬝ᵥ (M ⊗ₖ (1 : Matrix κ κ ℝ) + (1 : Matrix ι ι ℝ) ⊗ₖ N) *ᵥ χ =
      ∑ k, (fun i => χ (i, k)) ⬝ᵥ M *ᵥ (fun i => χ (i, k)) +
      ∑ i, (fun k => χ (i, k)) ⬝ᵥ N *ᵥ (fun k => χ (i, k)) := by
    rw [add_mulVec, dotProduct_add]
    --> ⊢ χ ⬝ᵥ … *ᵥ χ + χ ⬝ᵥ … *ᵥ χ = …
    congr 1
    --> ⊢ χ ⬝ᵥ kroneckerMap (fun x1 x2 => x1 * x2) M 1 *ᵥ χ = ∑ k, (fun i => χ (i, k)) ⬝ᵥ M *ᵥ fun i => χ (i, k)
    · simp [dotProduct, mulVec, Fintype.sum_prod_type_right, one_apply]
    --> ⊢ χ ⬝ᵥ kroneckerMap (fun x1 x2 => x1 * x2) 1 N *ᵥ χ = ∑ i, (fun k => χ (i, k)) ⬝ᵥ N *ᵥ fun k => χ (i, k)
    · simp [dotProduct, mulVec, Fintype.sum_prod_type, one_apply]
  refine le_antisymm ?_ (le_lowest_iff.2 fun χ => ?_)
  --> ⊢ … ≤ lowest M + lowest N
  · obtain ⟨ψ, h1, h2⟩ := exists_minimiser M
    --> ψ : ι → ℝ;  h1 : ψ ⬝ᵥ ψ = 1;  h2 : ψ ⬝ᵥ M *ᵥ ψ = lowest M
    obtain ⟨φ, h3, h4⟩ := exists_minimiser N
    --> φ : κ → ℝ;  h3 : φ ⬝ᵥ φ = 1;  h4 : φ ⬝ᵥ N *ᵥ φ = lowest N
    refine (lowest_le_of_unit _ (ψ := fun p => ψ p.1 * φ p.2) ?_).trans_eq ?_
    --> ⊢ ((fun p => ψ p.1 * φ p.2) ⬝ᵥ fun p => ψ p.1 * φ p.2) = 1
    · rw [← show (ψ ⬝ᵥ ψ) * (φ ⬝ᵥ φ) = 1 by simp [h1, h3]]
      --> ⊢ ((fun p => ψ p.1 * φ p.2) ⬝ᵥ fun p => ψ p.1 * φ p.2) = ψ ⬝ᵥ ψ * φ ⬝ᵥ φ
      simp only [dotProduct, Fintype.sum_prod_type, Finset.sum_mul_sum, mul_mul_mul_comm]
    --> ⊢ ((fun p => ψ p.1 * φ p.2) ⬝ᵥ … *ᵥ fun p => ψ p.1 * φ p.2) = lowest M + lowest N
    · have a (k) : (fun i => ψ i * φ k) = φ k • ψ := by ext; /-> x✝ : ι  ⊢ ψ x✝ * φ k = (φ k • ψ) x✝ -/ simp [mul_comm]
      have b (i) : (fun k => ψ i * φ k) = ψ i • φ := rfl
      simp only [key, a, b, mulVec_smul, dotProduct_smul, smul_dotProduct, smul_eq_mul, h2, h4,
        ← mul_assoc, ← Finset.sum_mul]
      --> ⊢ (∑ i, φ i * φ i) * lowest M + (∑ i, ψ i * ψ i) * lowest N = lowest M + lowest N
      change (φ ⬝ᵥ φ) * _ + (ψ ⬝ᵥ ψ) * _ = _
      --> ⊢ φ ⬝ᵥ φ * lowest M + ψ ⬝ᵥ ψ * lowest N = lowest M + lowest N
      simp [h1, h3]
  --> χ : ι × κ → ℝ  ⊢ (lowest M + lowest N) * χ ⬝ᵥ χ ≤ χ ⬝ᵥ … *ᵥ χ
  · rw [key, add_mul]
    --> ⊢ lowest M * χ ⬝ᵥ χ + lowest N * χ ⬝ᵥ χ ≤ (∑ k, (fun i => χ (i, k)) ⬝ᵥ M *ᵥ fun i => χ (i, k)) + ∑ i, (fun k => χ (i, k)) ⬝ᵥ N *ᵥ fun k => χ (i, k)
    refine add_le_add ?_ ?_ <;> refine le_trans ?_ (Finset.sum_le_sum fun _ _ => lowest_mul_le _ _)
    --> ⊢ lowest M * χ ⬝ᵥ χ ≤ ∑ i, lowest M * (fun i_1 => χ (i_1, i)) ⬝ᵥ fun i_1 => χ (i_1, i)
    · simp [← Finset.mul_sum, dotProduct, Fintype.sum_prod_type_right]
    --> ⊢ lowest N * χ ⬝ᵥ χ ≤ ∑ i, lowest N * (fun k => χ (i, k)) ⬝ᵥ fun k => χ (i, k)
    · simp [← Finset.mul_sum, dotProduct, Fintype.sum_prod_type]

/-- A real matrix as a complex one. -/
abbrev cx [DecidableEq ι] : Matrix ι ι ℝ →+* Matrix ι ι ℂ := Complex.ofRealHom.mapMatrix

/-- An injective complex intertwiner carries eigenvectors along. -/
theorem lowest_le_of_intertwine [Nonempty κ] [DecidableEq ι] [DecidableEq κ] {M : Matrix ι ι ℝ}
    {N : Matrix κ κ ℝ} (hN : Nᵀ = N) (U : Matrix ι κ ℂ) (W : Matrix κ ι ℂ) (hW : W * U = 1)
    (h : cx M * U = U * cx N) : lowest M ≤ lowest N := by
  obtain ⟨ψ, h1, h2⟩ := exists_ground hN
  --> ψ : κ → ℝ;  h1 : ψ ⬝ᵥ ψ = 1;  h2 : N *ᵥ ψ = lowest N • ψ
  have h3 : cx N *ᵥ (fun k => (ψ k : ℂ)) = (lowest N : ℂ) • fun k => (ψ k : ℂ) := by
    ext k
    --> k : κ  ⊢ (cx N *ᵥ fun k => ↑(ψ k)) k = (↑(lowest N) • fun k => ↑(ψ k)) k
    simpa [mulVec, dotProduct] using congrArg Complex.ofReal (congrFun h2 k)
  obtain ⟨φ, hφ⟩ : ∃ φ, φ = U *ᵥ fun k => (ψ k : ℂ) := ⟨_, rfl⟩
  have h4 : cx M *ᵥ φ = (lowest N : ℂ) • φ := by
    rw [hφ, mulVec_mulVec, h, ← mulVec_mulVec, h3, mulVec_smul]
  by_contra hc
  --> hc : ¬lowest M ≤ lowest N  ⊢ False
  have hre : (fun i => (φ i).re) = 0 := by_contra fun h0 => hc <| lowest_le_of_eigen h0 <| by
    --> h0 : ¬(fun i => (φ i).re) = 0  ⊢ (M *ᵥ fun i => (φ i).re) = lowest N • fun i => (φ i).re
    ext i
    --> i : ι  ⊢ (M *ᵥ fun i => (φ i).re) i = (lowest N • fun i => (φ i).re) i
    simpa [mulVec, dotProduct] using congrArg Complex.re (congrFun h4 i)
  have him : (fun i => (φ i).im) = 0 := by_contra fun h0 => hc <| lowest_le_of_eigen h0 <| by
    --> h0 : ¬(fun i => (φ i).im) = 0  ⊢ (M *ᵥ fun i => (φ i).im) = lowest N • fun i => (φ i).im
    ext i
    --> i : ι  ⊢ (M *ᵥ fun i => (φ i).im) i = (lowest N • fun i => (φ i).im) i
    simpa [mulVec, dotProduct] using congrArg Complex.im (congrFun h4 i)
  have h0 : φ = 0 := funext fun i => Complex.ext (congrFun hre i) (congrFun him i)
  have h5 := congrArg (W *ᵥ ·) (hφ.symm.trans h0)
  --> h5 : (W *ᵥ U *ᵥ fun k => ↑(ψ k)) = W *ᵥ 0
  simp only [mulVec_mulVec, hW, one_mulVec, mulVec_zero] at h5
  --> h5 : (fun k => ↑(ψ k)) = 0
  have : ψ = 0 := funext fun k => by simpa using congrFun h5 k
  simp [this] at h1

theorem lowest_eq_of_similar [Nonempty ι] [Nonempty κ] [DecidableEq ι] [DecidableEq κ]
    {M : Matrix ι ι ℝ} {N : Matrix κ κ ℝ} (hM : Mᵀ = M) (hN : Nᵀ = N) (U : Matrix ι κ ℂ)
    (W : Matrix κ ι ℂ) (hW : W * U = 1) (hU : U * W = 1) (h : cx M * U = U * cx N) :
    lowest M = lowest N := by
  refine le_antisymm (lowest_le_of_intertwine hN U W hW h) (lowest_le_of_intertwine hM W U hU ?_)
  --> ⊢ cx N * W = W * cx M
  calc cx N * W = W * (U * cx N) * W := by rw [← Matrix.mul_assoc, hW, Matrix.one_mul]
    _ = _ := by rw [← h, Matrix.mul_assoc, Matrix.mul_assoc, hU, Matrix.mul_one]

end Dimer
end

section -- Base.Tensor
/-! Tensor products of matrices over a finite set of sites, and operators on one site. -/

namespace Dimer
open Matrix Function
open scoped Kronecker

variable {V W α β γ R S : Type*} [Fintype V] [DecidableEq V] [Fintype W] [DecidableEq W]
  [CommRing R] [CommRing S]

/-- `⊗ x, A x`. -/
def tens (A : V → Matrix α β R) : Matrix (V → α) (V → β) R := .of fun s t => ∏ x, A x (s x) (t x)

omit [DecidableEq V] in
theorem tens_apply (A : V → Matrix α β R) (s t) : tens A s t = ∏ x, A x (s x) (t x) := rfl

theorem tens_mul [Fintype β] (A : V → Matrix α β R) (B : V → Matrix β γ R) :
    tens A * tens B = tens fun x => A x * B x := by
  ext s t
  --> s : V → α;  t : V → γ  ⊢ (tens A * tens B) s t = tens (fun x => A x * B x) s t
  simp only [mul_apply, tens_apply, Fintype.prod_sum, Finset.prod_mul_distrib]

omit [DecidableEq V] in
theorem tens_transpose (A : V → Matrix α β R) : (tens A)ᵀ = tens fun x => (A x)ᵀ := rfl

variable [DecidableEq α]

omit [DecidableEq V] in
theorem tens_one : (tens fun _ : V => (1 : Matrix α α R)) = 1 := by
  ext s t
  --> s t : V → α  ⊢ tens (fun x => 1) s t = 1 s t
  simp [tens_apply, one_apply, Finset.prod_boole, funext_iff]

theorem tens_mulSingle (x : V) (A : Matrix α α R) (s t) :
    tens (Pi.mulSingle x A) s t = if ∀ y, y ≠ x → s y = t y then A (s x) (t x) else 0 := by
  rw [tens_apply, Fintype.prod_eq_mul_prod_compl x,
    Finset.prod_congr rfl (g := fun y => if s y = t y then 1 else 0) fun y hy => by
      --> y : V;  hy : y ∈ {x}ᶜ  ⊢ Pi.mulSingle x A y (s y) (t y) = if s y = t y then 1 else 0
      rw [Pi.mulSingle_eq_of_ne (by simpa using hy), one_apply]]
  --> ⊢ (Pi.mulSingle x A x (s x) (t x) * ∏ y ∈ {x}ᶜ, if s y = t y then 1 else 0) = …
  simp [Finset.prod_boole]

variable [Fintype α]

/-- The matrix `A` acting on site `x`. Use `map_mul`, `map_add`, `map_smul`, `map_one`, … -/
def site (x : V) : Matrix α α R →ₐ[R] Matrix (V → α) (V → α) R :=
  AlgHom.ofLinearMap
    { toFun A := tens (Pi.mulSingle x A)
      map_add' A B := by ext; /-> i✝ j✝ : V → α  ⊢ tens (Pi.mulSingle x (A + B)) i✝ j✝ = (tens (Pi.mulSingle x A) + tens (Pi.mulSingle x B)) i✝ j✝ -/ simp [tens_mulSingle, ite_add_zero]
      map_smul' c A := by ext; simp [tens_mulSingle] }
    (by simpa [Pi.one_def] using tens_one)
    (fun A B => by simp [tens_mul, Pi.mulSingle_mul, Pi.mul_def])

theorem site_eq_tens (x : V) (A : Matrix α α R) : site x A = tens (Pi.mulSingle x A) := rfl

theorem site_apply (x : V) (A : Matrix α α R) (s t) :
    site x A s t = if ∀ y, y ≠ x → s y = t y then A (s x) (t x) else 0 := tens_mulSingle ..

theorem site_transpose (x : V) (A : Matrix α α R) : (site x A)ᵀ = site x Aᵀ := by
  ext; /-> i✝ j✝ : V → α  ⊢ ((site x) A)ᵀ i✝ j✝ = (site x) Aᵀ i✝ j✝ -/ simp [site_apply, eq_comm]

theorem site_comm {x y : V} (h : x ≠ y) (A B : Matrix α α R) :
    site x A * site y B = site y B * site x A := by
  simp only [site_eq_tens, tens_mul]
  --> ⊢ (tens fun x_1 => Pi.mulSingle x A x_1 * Pi.mulSingle y B x_1) = tens fun x_1 => Pi.mulSingle y B x_1 * Pi.mulSingle x A x_1
  exact congrArg tens (Pi.mulSingle_commute (f := fun _ => Matrix α α R) h A B).eq

theorem site_mulVec (x : V) (A : Matrix α α R) (ψ : (V → α) → R) (s) :
    (site x A *ᵥ ψ) s = ∑ c, A (s x) c * ψ (update s x c) := by
  refine (Fintype.sum_of_injective _ (update_injective s x) _ _ (fun t ht => ?_) fun c => ?_).symm
  --> t : V → α;  ht : t ∉ Set.range (update s x)  ⊢ (fun j => (site x) A s j) t * ψ t = 0
  · refine mul_eq_zero_of_left ((site_apply ..).trans (if_neg fun h => ht ⟨t x, ?_⟩)) _
    --> h : ∀ (y : V), y ≠ x → s y = t y  ⊢ update s x (t x) = t
    exact update_eq_iff.2 ⟨rfl, h⟩
  --> c : α  ⊢ A (s x) c * ψ (update s x c) = (fun j => (site x) A s j) (update s x c) * ψ (update s x c)
  · simp +contextual [site_apply]

theorem site_mul_apply (x : V) (A : Matrix α α R) (M : Matrix (V → α) β R) (s t) :
    (site x A * M) s t = ∑ c, A (s x) c * M (update s x c) t :=
  site_mulVec x A (M · t) s

theorem mul_site_apply (x : V) (A : Matrix α α R) (M : Matrix β (V → α) R) (s t) :
    (M * site x A) s t = ∑ c, A c (t x) * M s (update t x c) := by
  rw [← transpose_apply (M * _), transpose_mul, site_transpose, site_mul_apply]; /-> ⊢ ∑ c, Aᵀ (t x) c * Mᵀ (update t x c) s = ∑ c, A c (t x) * M s (update t x c) -/ rfl

theorem site_map (f : R →+* S) (x : V) (A : Matrix α α R) :
    f.mapMatrix (site x A) = site x (f.mapMatrix A) := by
  ext; /-> i✝ j✝ : V → α  ⊢ f.mapMatrix ((site x) A) i✝ j✝ = (site x) (f.mapMatrix A) i✝ j✝ -/ simp [site_apply, apply_ite f]

theorem site_equiv (e : V ≃ W) (x : V) (A : Matrix α α R) :
    reindexAlgEquiv R R (e.arrowCongr (.refl α)) (site x A) = site (e x) A := by
  ext s t
  --> s t : W → α
  --> ⊢ (reindexAlgEquiv R R (e.arrowCongr (Equiv.refl α))) ((site x) A) s t = (site (e x)) A s t
  simp [site_apply, e.surjective.forall]

theorem site_inl (x : V) (A : Matrix α α R) :
    reindexAlgEquiv R R (Equiv.sumArrowEquivProdArrow V W α) (site (.inl x) A) = site x A ⊗ₖ 1 := by
  ext ⟨s, s'⟩ ⟨t, t'⟩
  --> s : V → α;  s' : W → α;  t : V → α;  t' : W → α
  --> ⊢ … ((site (Sum.inl x)) A) (s, s') (t, t') = kroneckerMap (fun x1 x2 => x1 * x2) ((site x) A) 1 (s, s') (t, t')
  simp [site_apply, one_apply, funext_iff, ← ite_and, and_comm]

theorem site_inr (x : W) (A : Matrix α α R) :
    reindexAlgEquiv R R (Equiv.sumArrowEquivProdArrow V W α) (site (.inr x) A) = 1 ⊗ₖ site x A := by
  ext ⟨s, s'⟩ ⟨t, t'⟩
  --> s : V → α;  s' : W → α;  t : V → α;  t' : W → α
  --> ⊢ … ((site (Sum.inr x)) A) (s, s') (t, t') = kroneckerMap (fun x1 x2 => x1 * x2) 1 ((site x) A) (s, s') (t, t')
  simp [site_apply, one_apply, funext_iff, ← ite_and, and_comm]

attribute [irreducible] site

end Dimer
end

section -- Base.Model
/-! The Hamiltonian in the dimer basis (0 = singlet, 1 2 3 = Cartesian triplets), on any finite graph. -/

namespace Dimer
open Matrix Function
open scoped Kronecker

noncomputable section

/-- The number of triplets on a site. -/
def nM : Matrix (Fin 4) (Fin 4) ℝ := .of fun p q => if p = q ∧ p ≠ 0 then 1 else 0

/-- `S(x,0) - S(x,1) = |0⟩⟨c| + |c⟩⟨0|`. -/
def DM (c : Fin 3) : Matrix (Fin 4) (Fin 4) ℝ :=
  .of fun p q => if p = 0 ∧ q = c.succ ∨ q = 0 ∧ p = c.succ then 1 else 0

/-- `i (S(x,0) + S(x,1)) = ε_{cde} |d⟩⟨e|`. -/
def KM (c : Fin 3) : Matrix (Fin 4) (Fin 4) ℝ := .of fun p q =>
  (if p = (c + 1).succ ∧ q = (c + 2).succ then 1 else 0) -
  (if q = (c + 1).succ ∧ p = (c + 2).succ then 1 else 0)

/-- The two-site kernel `⟨p q| h |c d⟩`. -/
def hK (p q c d : Fin 4) : ℝ :=
  if p = 0 ∧ q = 0 then (if c = d ∧ c ≠ 0 then 11 / 100 else 0)
  else if p = 0 ∨ q = 0 then (if c = q ∧ d = p then 11 / 100 else 0)
  else (if c = q ∧ d = p then 19 / 100 else 0) +
    if p = q ∧ c = d then (if c = 0 then 11 / 100 else -(19 / 100)) else 0

/-- `h` applied to the two-site amplitudes `f`. -/
def hAct (f : Fin 4 → Fin 4 → ℝ) (p q : Fin 4) : ℝ :=
  if p = 0 ∧ q = 0 then 11 / 100 * (f 1 1 + f 2 2 + f 3 3)
  else if p = 0 ∨ q = 0 then 11 / 100 * f q p
  else 19 / 100 * f q p + if p = q then 11 / 100 * f 0 0 - 19 / 100 * (f 1 1 + f 2 2 + f 3 3) else 0

theorem hK_eq (p q c d : Fin 4) :
    hK p q c d = ∑ e, (11 / 100 * (DM e p c * DM e q d) - 19 / 100 * (KM e p c * KM e q d)) := by
  let D (c : Fin 3) (p q : Fin 4) : ℤ := if p = 0 ∧ q = c.succ ∨ q = 0 ∧ p = c.succ then 1 else 0
  let K (c : Fin 3) (p q : Fin 4) : ℤ := (if p = (c + 1).succ ∧ q = (c + 2).succ then 1 else 0) -
    (if q = (c + 1).succ ∧ p = (c + 2).succ then 1 else 0)
  have h : ∀ p q c d : Fin 4, (if p = 0 ∧ q = 0 then (if c = d ∧ c ≠ 0 then 11 else 0)
      else if p = 0 ∨ q = 0 then (if c = q ∧ d = p then 11 else 0)
      else (if c = q ∧ d = p then 19 else 0) +
        if p = q ∧ c = d then (if c = 0 then 11 else -19) else 0) =
      ∑ e, (11 * (D e p c * D e q d) - 19 * (K e p c * K e q d)) := by decide +kernel
  have := congrArg (fun z : ℤ => (z : ℝ) / 100) (h p q c d)
  --> this : ↑(if p = 0 ∧ q = 0 then if c = d ∧ c ≠ 0 then 11 else 0 else if p = 0 ∨ q = 0 then if c = q ∧ d = p then 11 else 0 else (if c = q ∧ d = p then 19 else 0) + if p = q ∧ c = d then if c = 0 then 11 else -19 else 0) / 100 = ↑(∑ e, (11 * (D e p c * D e q d) - 19 * (K e p c * K e q d))) / 100
  have hD (e p q) : (D e p q : ℝ) = DM e p q := by simp [D, DM]
  have hK' (e p q) : (K e p q : ℝ) = KM e p q := by simp [K, KM]
  push_cast [hD, hK', ite_div, add_div, zero_div, neg_div, Finset.sum_div] at this
  --> this : (if p = 0 ∧ q = 0 then if c = d ∧ c ≠ 0 then 11 / 100 else 0 else if p = 0 ∨ q = 0 then if c = q ∧ d = p then 11 / 100 else 0 else (if c = q ∧ d = p then 19 / 100 else 0) + if p = q ∧ c = d then if c = 0 then 11 / 100 else -(19 / 100) else 0) = ∑ i, (11 * (DM i p c * DM i q d) - 19 * (KM i p c * KM i q d)) / 100
  rw [hK, this]
  --> ⊢ ∑ i, (11 * (DM i p c * DM i q d) - 19 * (KM i p c * KM i q d)) / 100 = …
  exact Finset.sum_congr rfl fun e _ => by ring

theorem sum_hK (f : Fin 4 → Fin 4 → ℝ) (p q : Fin 4) :
    ∑ c, ∑ d, hK p q c d * f c d = hAct f p q := by
  fin_cases p <;> fin_cases q <;> simp [hK, hAct, Fin.sum_univ_four] <;> ring

theorem nM_transpose : nMᵀ = nM := by
  ext p q; /-> p q : Fin 4  ⊢ nMᵀ p q = nM p q -/ exact if_congr (by grind) rfl rfl

theorem DM_transpose (c) : (DM c)ᵀ = DM c := by
  ext p q; /-> p q : Fin 4  ⊢ (DM c)ᵀ p q = DM c p q -/ exact if_congr or_comm rfl rfl

theorem KM_transpose (c) : (KM c)ᵀ = -KM c := by
  ext p q; /-> p q : Fin 4  ⊢ (KM c)ᵀ p q = (-KM c) p q -/ exact (neg_sub _ _).symm

theorem hK_symm (p q c d) : hK p q c d = hK c d p q := by
  have hD (e p q) : DM e p q = DM e q p := congrFun₂ (DM_transpose e) q p
  have hK (e p q) : KM e p q = -KM e q p := congrFun₂ (KM_transpose e) q p
  rw [hK_eq, hK_eq]
  --> ⊢ ∑ e, (11 / 100 * (DM e p c * DM e q d) - 19 / 100 * (KM e p c * KM e q d)) = ∑ e, (11 / 100 * (DM e c p * DM e d q) - 19 / 100 * (KM e c p * KM e d q))
  exact Finset.sum_congr rfl fun e _ => by rw [hD e p, hD e q, hK e p, hK e q, neg_mul_neg]

theorem hK_swap (p q c d) : hK p q c d = hK q p d c := by
  rw [hK_eq, hK_eq]
  --> ⊢ ∑ e, (11 / 100 * (DM e p c * DM e q d) - 19 / 100 * (KM e p c * KM e q d)) = ∑ e, (11 / 100 * (DM e q d * DM e p c) - 19 / 100 * (KM e q d * KM e p c))
  exact Finset.sum_congr rfl fun e _ => by ring

theorem DM_cube (c) : DM c * ((DM c)ᵀ * DM c) = DM c := by
  ext p q
  --> p q : Fin 4  ⊢ (DM c * ((DM c)ᵀ * DM c)) p q = DM c p q
  simp only [mul_apply, DM, transpose_apply, of_apply]
  --> ⊢ (∑ j, (if p = 0 ∧ j = c.succ ∨ j = 0 ∧ p = c.succ then 1 else 0) * ∑ j_1, (if j_1 = 0 ∧ j = c.succ ∨ j = 0 ∧ j_1 = c.succ then 1 else 0) * if j_1 = 0 ∧ q = c.succ ∨ q = 0 ∧ j_1 = c.succ then 1 else 0) = if p = 0 ∧ q = c.succ ∨ q = 0 ∧ p = c.succ then 1 else 0
  norm_cast
  --> ⊢ (∑ x, (if p = 0 ∧ x = c.succ ∨ x = 0 ∧ p = c.succ then 1 else 0) * ∑ x_1, (if x_1 = 0 ∧ x = c.succ ∨ x = 0 ∧ x_1 = c.succ then 1 else 0) * if x_1 = 0 ∧ q = c.succ ∨ q = 0 ∧ x_1 = c.succ then 1 else 0) = …
  revert c p q
  --> ⊢ ∀ (c : Fin 3) (p q : Fin 4), …
  decide +kernel

theorem KM_cube (c) : KM c * ((KM c)ᵀ * KM c) = KM c := by
  let K (c : Fin 3) (p q : Fin 4) : ℤ := (if p = (c + 1).succ ∧ q = (c + 2).succ then 1 else 0) -
    (if q = (c + 1).succ ∧ p = (c + 2).succ then 1 else 0)
  have h (e p q) : KM e p q = K e p q := by simp [K, KM]
  ext p q
  --> p q : Fin 4  ⊢ (KM c * ((KM c)ᵀ * KM c)) p q = KM c p q
  simp only [mul_apply, h, transpose_apply]
  --> ⊢ ∑ x, ↑(K c p x) * ∑ x_1, ↑(K c x_1 x) * ↑(K c x_1 q) = ↑(K c p q)
  norm_cast
  --> ⊢ ∑ x, K c p x * ∑ x_1, K c x_1 x * K c x_1 q = K c p q
  revert c p q
  --> ⊢ ∀ (c : Fin 3) (p q : Fin 4), ∑ x, K c p x * ∑ x_1, K c x_1 x * K c x_1 q = K c p q
  decide +kernel

variable {V W B C : Type*} [Fintype V] [DecidableEq V] [Fintype W] [DecidableEq W]
  [Fintype B] [Fintype C]

/-- Configurations. -/
abbrev Conf (V : Type*) := V → Fin 4

/-- Operators. -/
abbrev Op (V : Type*) := Matrix (Conf V) (Conf V) ℝ

/-- `h_xy`. -/
def bond (x y : V) : Op V := ∑ c, ((11 / 100 : ℝ) • (site x (DM c) * site y (DM c)) -
  (19 / 100 : ℝ) • (site x (KM c) * site y (KM c)))

/-- `H + 3/4 * #cells = Σ n_x + Σ h_xy`. -/
def Hd (src tgt : B → V) : Op V := ∑ x : V, site x nM + ∑ b, bond (src b) (tgt b)

/-- The ground-state energy of `Hd`. -/
def E0 (src tgt : B → V) : ℝ := lowest (Hd src tgt)

theorem site_nM_mulVec (x : V) (ψ : Conf V → ℝ) (s) :
    (site x nM *ᵥ ψ) s = if s x = 0 then 0 else ψ s := by
  simp [site_mulVec, nM, ite_and]

theorem bond_mulVec {x y : V} (h : x ≠ y) (ψ : Conf V → ℝ) (s) :
    (bond x y *ᵥ ψ) s = ∑ c, ∑ d, hK (s x) (s y) c d * ψ (update (update s x c) y d) := by
  simp only [bond, sum_mulVec, sub_mulVec, smul_mulVec, ← mulVec_mulVec, Finset.sum_apply,
    Pi.sub_apply, Pi.smul_apply, site_mulVec, update_of_ne h.symm, smul_eq_mul, hK_eq,
    Finset.mul_sum, Finset.sum_mul, ← Finset.sum_sub_distrib]
  --> ⊢ ∑ x_1, ∑ x_2, ∑ x_3, (11 / 100 * (DM x_1 (s x) x_2 * (DM x_1 (s y) x_3 * ψ (update (update s x x_2) y x_3))) - 19 / 100 * (KM x_1 (s x) x_2 * (KM x_1 (s y) x_3 * ψ (update (update s x x_2) y x_3)))) = ∑ x_1, ∑ x_2, ∑ i, (11 / 100 * (DM i (s x) x_1 * DM i (s y) x_2) - 19 / 100 * (KM i (s x) x_1 * KM i (s y) x_2)) * ψ (update (update s x x_1) y x_2)
  rw [Finset.sum_comm]
  --> ⊢ ∑ y_1, ∑ x_1, ∑ x_2, (11 / 100 * (DM x_1 (s x) y_1 * (DM x_1 (s y) x_2 * ψ (update (update s x y_1) y x_2))) - 19 / 100 * (KM x_1 (s x) y_1 * (KM x_1 (s y) x_2 * ψ (update (update s x y_1) y x_2)))) = …
  refine Finset.sum_congr rfl fun c _ => ?_
  --> c : Fin 4;  x✝ : c ∈ Finset.univ
  --> ⊢ ∑ x_1, ∑ x_2, (11 / 100 * (DM x_1 (s x) c * (DM x_1 (s y) x_2 * ψ (update (update s x c) y x_2))) - 19 / 100 * (KM x_1 (s x) c * (KM x_1 (s y) x_2 * ψ (update (update s x c) y x_2)))) = ∑ x_1, ∑ i, (11 / 100 * (DM i (s x) c * DM i (s y) x_1) - 19 / 100 * (KM i (s x) c * KM i (s y) x_1)) * ψ (update (update s x c) y x_1)
  rw [Finset.sum_comm]
  --> ⊢ ∑ y_1, ∑ x_1, (11 / 100 * (DM x_1 (s x) c * (DM x_1 (s y) y_1 * ψ (update (update s x c) y y_1))) - 19 / 100 * (KM x_1 (s x) c * (KM x_1 (s y) y_1 * ψ (update (update s x c) y y_1)))) = …
  exact Finset.sum_congr rfl fun d _ => Finset.sum_congr rfl fun e _ => by ring

theorem bond_mulVec' {x y : V} (h : x ≠ y) (ψ : Conf V → ℝ) (s) :
    (bond x y *ᵥ ψ) s = hAct (fun c d => ψ (update (update s x c) y d)) (s x) (s y) := by
  rw [bond_mulVec h, sum_hK]

theorem Hd_mulVec {src tgt : B → V} (h : ∀ b, src b ≠ tgt b) (ψ : Conf V → ℝ) (s) :
    (Hd src tgt *ᵥ ψ) s = (Finset.univ.filter (s · ≠ 0)).card * ψ s +
      ∑ b, hAct (fun c d => ψ (update (update s (src b) c) (tgt b) d)) (s (src b)) (s (tgt b)) := by
  simp [Hd, add_mulVec, sum_mulVec, site_nM_mulVec, bond_mulVec' (h _), Finset.sum_ite]

theorem bond_comm (x y : V) : bond x y = bond y x := by
  rcases eq_or_ne x y with rfl | h
  --> ⊢ bond x x = bond x x
  · rfl
  --> h : x ≠ y
  · simp only [bond, site_comm h]

theorem bond_transpose (x y : V) : (bond x y)ᵀ = bond x y := by
  refine Eq.trans ?_ (bond_comm y x)
  --> ⊢ (bond x y)ᵀ = bond y x
  simp [bond, transpose_sum, site_transpose, DM_transpose, KM_transpose]

theorem Hd_transpose (src tgt : B → V) : (Hd src tgt)ᵀ = Hd src tgt := by
  simp [Hd, transpose_sum, site_transpose, nM_transpose, bond_transpose]

theorem partial_isometry_le {ι} [Fintype ι] {A : Matrix ι ι ℝ} (h : A * (Aᵀ * A) = A) (ψ : ι → ℝ) :
    A *ᵥ ψ ⬝ᵥ A *ᵥ ψ ≤ ψ ⬝ᵥ ψ := by
  have := dot_self_nonneg (ψ - Aᵀ *ᵥ A *ᵥ ψ)
  --> this : 0 ≤ (ψ - Aᵀ *ᵥ A *ᵥ ψ) ⬝ᵥ (ψ - Aᵀ *ᵥ A *ᵥ ψ)
  have e : A *ᵥ Aᵀ *ᵥ A *ᵥ ψ = A *ᵥ ψ := by simp [h]
  simp only [sub_dotProduct, dotProduct_sub, dotProduct_comm _ ψ, dot_mulVec_eq Aᵀ,
    transpose_transpose, mulVec_sub, e] at this
  --> this : 0 ≤ ψ ⬝ᵥ ψ - A *ᵥ ψ ⬝ᵥ A *ᵥ ψ - (A *ᵥ ψ ⬝ᵥ A *ᵥ ψ - A *ᵥ ψ ⬝ᵥ A *ᵥ ψ)
  linarith

theorem abs_site_site_le (x y : V) {A : Matrix (Fin 4) (Fin 4) ℝ} (h : A * (Aᵀ * A) = A)
    (ψ : Conf V → ℝ) : |ψ ⬝ᵥ (site x A * site y A) *ᵥ ψ| ≤ ψ ⬝ᵥ ψ := by
  have h' : Aᵀ * (Aᵀᵀ * Aᵀ) = Aᵀ := by simpa [mul_assoc] using congrArg transpose h
  have a := partial_isometry_le (A := site x Aᵀ) (by simp only [site_transpose, ← map_mul, h']) ψ
  --> a : (site x) Aᵀ *ᵥ ψ ⬝ᵥ (site x) Aᵀ *ᵥ ψ ≤ ψ ⬝ᵥ ψ
  have b := partial_isometry_le (A := site y A) (by simp only [site_transpose, ← map_mul, h]) ψ
  --> b : (site y) A *ᵥ ψ ⬝ᵥ (site y) A *ᵥ ψ ≤ ψ ⬝ᵥ ψ
  rw [← mulVec_mulVec, dot_mulVec_eq, site_transpose]
  --> ⊢ |(site x) Aᵀ *ᵥ ψ ⬝ᵥ (site y) A *ᵥ ψ| ≤ ψ ⬝ᵥ ψ
  generalize site x Aᵀ *ᵥ ψ = u at a
  --> u : (V → Fin 4) → ℝ;  a : u ⬝ᵥ u ≤ ψ ⬝ᵥ ψ  ⊢ |u ⬝ᵥ (site y) A *ᵥ ψ| ≤ ψ ⬝ᵥ ψ
  generalize site y A *ᵥ ψ = v at b
  --> v : (V → Fin 4) → ℝ;  b : v ⬝ᵥ v ≤ ψ ⬝ᵥ ψ  ⊢ |u ⬝ᵥ v| ≤ ψ ⬝ᵥ ψ
  have c := dot_self_nonneg (u + v)
  --> c : 0 ≤ (u + v) ⬝ᵥ (u + v)
  have d := dot_self_nonneg (u - v)
  --> d : 0 ≤ (u - v) ⬝ᵥ (u - v)
  simp only [sub_dotProduct, dotProduct_sub, add_dotProduct, dotProduct_add,
    dotProduct_comm v u] at c d
  --> c : 0 ≤ u ⬝ᵥ u + u ⬝ᵥ v + (u ⬝ᵥ v + v ⬝ᵥ v);  d : 0 ≤ u ⬝ᵥ u - u ⬝ᵥ v - (u ⬝ᵥ v - v ⬝ᵥ v)
  exact abs_le.2 ⟨by linarith, by linarith⟩

theorem abs_bond_le (x y : V) (ψ : Conf V → ℝ) : |ψ ⬝ᵥ bond x y *ᵥ ψ| ≤ ψ ⬝ᵥ ψ := by
  simp only [bond, sum_mulVec, dotProduct_sum, sub_mulVec, dotProduct_sub, smul_mulVec,
    dotProduct_smul, smul_eq_mul]
  --> ⊢ |∑ x_1, (11 / 100 * ψ ⬝ᵥ ((site x) (DM x_1) * (site y) (DM x_1)) *ᵥ ψ - 19 / 100 * ψ ⬝ᵥ ((site x) (KM x_1) * (site y) (KM x_1)) *ᵥ ψ)| ≤ ψ ⬝ᵥ ψ
  refine (Finset.abs_sum_le_sum_abs _ _).trans ((Finset.sum_le_card_nsmul _ _ (ψ ⬝ᵥ ψ / 3)
    fun c _ => ?_).trans_eq (by simp; /-> ⊢ 3 * (ψ ⬝ᵥ ψ / 3) = ψ ⬝ᵥ ψ -/ ring))
  --> c : Fin 3;  x✝ : c ∈ Finset.univ
  --> ⊢ |11 / 100 * ψ ⬝ᵥ ((site x) (DM c) * (site y) (DM c)) *ᵥ ψ - 19 / 100 * ψ ⬝ᵥ ((site x) (KM c) * (site y) (KM c)) *ᵥ ψ| ≤ ψ ⬝ᵥ ψ / 3
  obtain ⟨a, b⟩ := abs_le.1 (abs_site_site_le x y (DM_cube c) ψ)
  --> a : -(ψ ⬝ᵥ ψ) ≤ ψ ⬝ᵥ ((site x) (DM c) * (site y) (DM c)) *ᵥ ψ
  --> b : ψ ⬝ᵥ ((site x) (DM c) * (site y) (DM c)) *ᵥ ψ ≤ ψ ⬝ᵥ ψ
  obtain ⟨c, d⟩ := abs_le.1 (abs_site_site_le x y (KM_cube c) ψ)
  --> x✝ : c✝ ∈ Finset.univ;  a : -(ψ ⬝ᵥ ψ) ≤ ψ ⬝ᵥ ((site x) (DM c✝) * (site y) (DM c✝)) *ᵥ ψ
  --> b : ψ ⬝ᵥ ((site x) (DM c✝) * (site y) (DM c✝)) *ᵥ ψ ≤ ψ ⬝ᵥ ψ
  --> c : -(ψ ⬝ᵥ ψ) ≤ ψ ⬝ᵥ ((site x) (KM c✝) * (site y) (KM c✝)) *ᵥ ψ
  --> d : ψ ⬝ᵥ ((site x) (KM c✝) * (site y) (KM c✝)) *ᵥ ψ ≤ ψ ⬝ᵥ ψ
  --> ⊢ |11 / 100 * ψ ⬝ᵥ ((site x) (DM c✝) * (site y) (DM c✝)) *ᵥ ψ - 19 / 100 * ψ ⬝ᵥ ((site x) (KM c✝) * (site y) (KM c✝)) *ᵥ ψ| ≤ ψ ⬝ᵥ ψ / 3
  exact abs_le.2 ⟨by linarith, by linarith⟩

/-- Renaming the sites. -/
theorem E0_equiv (e : V ≃ W) (src tgt : B → V) : E0 (e ∘ src) (e ∘ tgt) = E0 src tgt := by
  refine Eq.trans (congrArg lowest ?_) (lowest_submatrix _ (e.arrowCongr (.refl _)).symm)
  --> ⊢ Hd (⇑e ∘ src) (⇑e ∘ tgt) = submatrix (Hd src tgt) ⇑(e.arrowCongr (Equiv.refl (Fin 4))).symm ⇑(e.arrowCongr (Equiv.refl (Fin 4))).symm
  change _ = reindexAlgEquiv ℝ ℝ (e.arrowCongr (.refl _)) (Hd src tgt)
  --> ⊢ Hd (⇑e ∘ src) (⇑e ∘ tgt) = (reindexAlgEquiv ℝ ℝ (e.arrowCongr (Equiv.refl (Fin 4)))) (Hd src tgt)
  simp only [Hd, bond, map_add, map_sum, map_sub, map_smul, map_mul, site_equiv, ← e.sum_comp,
    Function.comp]

/-- Disjoint unions. -/
theorem E0_sum (src tgt : B → V) (src' tgt' : C → W) :
    E0 (Sum.map src src') (Sum.map tgt tgt') = E0 src tgt + E0 src' tgt' := by
  rw [E0, E0, E0, ← lowest_kron, ← lowest_submatrix _ (Equiv.sumArrowEquivProdArrow V W _).symm]
  --> ⊢ lowest (submatrix (Hd (Sum.map src src') (Sum.map tgt tgt')) ⇑(Equiv.sumArrowEquivProdArrow V W (Fin 4)).symm ⇑(Equiv.sumArrowEquivProdArrow V W (Fin 4)).symm) = lowest (kroneckerMap (fun x1 x2 => x1 * x2) (Hd src tgt) 1 + kroneckerMap (fun x1 x2 => x1 * x2) 1 (Hd src' tgt'))
  congr 1
  --> ⊢ submatrix … … … = … + …
  change reindexAlgEquiv ℝ ℝ (Equiv.sumArrowEquivProdArrow V W _) (Hd _ _) = _
  --> ⊢ (reindexAlgEquiv ℝ ℝ …) (Hd (Sum.map src src') (Sum.map tgt tgt')) = …
  let f : Op V →ₐ[ℝ] Matrix (Conf V × Conf W) (Conf V × Conf W) ℝ :=
    .ofLinearMap ⟨⟨(· ⊗ₖ 1), by simp [add_kronecker]⟩, by simp [smul_kronecker]⟩ (by simp)
      (by simp [← mul_kronecker_mul])
  let g : Op W →ₐ[ℝ] Matrix (Conf V × Conf W) (Conf V × Conf W) ℝ :=
    .ofLinearMap ⟨⟨(1 ⊗ₖ ·), by simp [kronecker_add]⟩, by simp [kronecker_smul]⟩ (by simp)
      (by simp [← mul_kronecker_mul])
  have hf (A) : A ⊗ₖ 1 = f A := rfl
  have hg (A) : 1 ⊗ₖ A = g A := rfl
  simp only [Hd, bond, map_add, map_sum, map_sub, map_smul, map_mul, site_inl, site_inr, hf, hg,
    Fintype.sum_sum_type, Sum.map_inl, Sum.map_inr]
  exact add_add_add_comm ..

/-- Each extra bond changes the energy by at most 1. -/
theorem abs_E0_sub_le {src tgt : B → V} {src' tgt' : C → W} (e : V ≃ W) (f : B → C)
    (hf : Injective f) (hs : ∀ b, src' (f b) = e (src b)) (ht : ∀ b, tgt' (f b) = e (tgt b)) :
    |E0 src' tgt' - E0 src tgt| ≤ (Fintype.card C : ℝ) - Fintype.card B := by
  classical
  rw [← E0_equiv e, ← sub_zero (_ - E0 _ _)]
  --> ⊢ |E0 src' tgt' - E0 (⇑e ∘ src) (⇑e ∘ tgt) - 0| ≤ ↑(Fintype.card C) - ↑(Fintype.card B)
  refine abs_lowest_sub_le fun ψ h => ?_
  --> ψ : Conf W → ℝ;  h : ψ ⬝ᵥ ψ = 1
  --> ⊢ |ψ ⬝ᵥ (Hd src' tgt' - Hd (⇑e ∘ src) (⇑e ∘ tgt)) *ᵥ ψ - 0| ≤ ↑(Fintype.card C) - ↑(Fintype.card B)
  rw [Hd, Hd, add_sub_add_left_eq_sub, ← Finset.sum_add_sum_compl (Finset.univ.image f),
    Finset.sum_image hf.injOn]
  --> ⊢ |ψ ⬝ᵥ (∑ x, bond (src' (f x)) (tgt' (f x)) + ∑ i ∈ (Finset.image f Finset.univ)ᶜ, bond (src' i) (tgt' i) - ∑ b, bond ((⇑e ∘ src) b) ((⇑e ∘ tgt) b)) *ᵥ ψ - 0| ≤ …
  simp only [hs, ht, Function.comp, add_sub_cancel_left, sub_zero, sum_mulVec, dotProduct_sum]
  --> ⊢ |∑ i ∈ (Finset.image f Finset.univ)ᶜ, ψ ⬝ᵥ bond (src' i) (tgt' i) *ᵥ ψ| ≤ …
  refine (Finset.abs_sum_le_sum_abs _ _).trans ((Finset.sum_le_card_nsmul _ _ 1
    fun c _ => h ▸ abs_bond_le ..).trans_eq ?_)
  --> ⊢ (Finset.image f Finset.univ)ᶜ.card • 1 = ↑(Fintype.card C) - ↑(Fintype.card B)
  simp [Finset.card_compl, Finset.card_image_of_injective _ hf,
    Nat.cast_sub (Fintype.card_le_of_injective f hf)]

/-- The two lattice directions. -/
def dir {R : Type*} [Zero R] [One R] : Fin 2 → R × R := ![(1, 0), (0, 1)]

/-- The sites of the torus. -/
abbrev Tor (L : ℕ) := ZMod L × ZMod L

/-- `Hd` on the torus. -/
def Htor (L : ℕ) [NeZero L] : Op (Tor L) :=
  Hd (fun b : Tor L × Fin 2 => b.1) fun b => b.1 + dir b.2

/-- `E0` on the torus. -/
def Etor (L : ℕ) [NeZero L] : ℝ := lowest (Htor L)

theorem Htor_eq (L : ℕ) [NeZero L] :
    Htor L = ∑ x : Tor L, (site x nM + ∑ i, bond x (x + dir i)) := by
  rw [Htor, Hd, Fintype.sum_prod_type (α₂ := Fin 2), Finset.sum_add_distrib]

/-- The bonds inside a finite part of the lattice. -/
abbrev Bonds (Λ : Finset (ℤ × ℤ)) := {b : Λ × Fin 2 // b.1.1 + dir b.2 ∈ Λ}

/-- `Hd` on a finite part of the lattice, with open boundaries. -/
def Hopen (Λ : Finset (ℤ × ℤ)) : Op Λ :=
  Hd (fun b : Bonds Λ => b.1.1) fun b => ⟨b.1.1.1 + dir b.1.2, b.2⟩

/-- `E0` with open boundaries. -/
def Eopen (Λ : Finset (ℤ × ℤ)) : ℝ := lowest (Hopen Λ)

/-- `[0, L)²`. -/
def box (L : ℕ) : Finset (ℤ × ℤ) := Finset.Ico (0 : ℤ) L ×ˢ Finset.Ico (0 : ℤ) L

end

end Dimer
end

section -- Base.Change
/-! The change from the spin basis to the dimer basis: `groundEnergy_eq`. -/

namespace Dimer.Change
open Matrix Function Complex

noncomputable section

def spin (c : Fin 3) : Matrix Bool Bool ℂ := .of fun i j =>
  match i, j with
  | true, true => ![0, 0, 1 / 2] c
  | true, false => ![1 / 2, -I / 2, 0] c
  | false, true => ![1 / 2, I / 2, 0] c
  | false, false => ![0, 0, -1 / 2] c

def u : Matrix (Bool × Bool) (Fin 4) ℂ := .of fun
  | (true, true) => ![0, -1, I, 0]
  | (true, false) => ![1, 0, 0, 1]
  | (false, true) => ![-1, 0, 0, 1]
  | (false, false) => ![0, 1, I, 0]

def spinD (c : Fin 3) (a : Fin 2) : Matrix (Fin 4) (Fin 4) ℂ :=
  (if a = 0 then 1 / 2 else -1 / 2 : ℂ) • cx (DM c) - (I / 2) • cx (KM c)

theorem u_left : ((1 / 2 : ℂ) • uᴴ) * u = 1 := by
  ext p q
  --> p q : Fin 4  ⊢ ((1 / 2) • uᴴ * u) p q = 1 p q
  rw [mul_apply, Fintype.sum_prod_type]
  --> ⊢ ∑ x, ∑ y, ((1 / 2) • uᴴ) p (x, y) * u (x, y) q = 1 p q
  fin_cases p <;> fin_cases q <;> simp [u, mul_assoc] <;> norm_num

theorem u_right : u * ((1 / 2 : ℂ) • uᴴ) = 1 := by
  have e : Bool × Bool ≃ Fin 4 := Fintype.equivOfCardEq rfl
  rw [mul_eq_one_comm_of_equiv e, u_left]

theorem u_fst (c i j p) : ∑ k, spin c i k * u (k, j) p = ∑ q, spinD c 0 q p * u (i, j) q := by
  rw [Fin.sum_univ_four, Fintype.sum_bool]
  --> ⊢ spin c i true * u (true, j) p + spin c i false * u (false, j) p = spinD c 0 0 p * u (i, j) 0 + spinD c 0 1 p * u (i, j) 1 + spinD c 0 2 p * u (i, j) 2 + spinD c 0 3 p * u (i, j) 3
  fin_cases c <;> fin_cases p <;> simp [spinD, DM, KM] <;> cases i <;> cases j <;>
    simp [spin, u] <;> ring_nf <;> norm_num

theorem u_snd (c i j p) : ∑ k, spin c j k * u (i, k) p = ∑ q, spinD c 1 q p * u (i, j) q := by
  rw [Fin.sum_univ_four, Fintype.sum_bool]
  --> ⊢ spin c j true * u (i, true) p + spin c j false * u (i, false) p = spinD c 1 0 p * u (i, j) 0 + spinD c 1 1 p * u (i, j) 1 + spinD c 1 2 p * u (i, j) 2 + spinD c 1 3 p * u (i, j) 3
  fin_cases c <;> fin_cases p <;> simp [spinD, DM, KM] <;> cases i <;> cases j <;>
    simp [spin, u] <;> ring_nf <;> norm_num

theorem rung : ∑ c, spinD c 0 * spinD c 1 = cx nM + (-3 / 4 : ℂ) • 1 := by
  ext p q
  --> p q : Fin 4  ⊢ (∑ c, spinD c 0 * spinD c 1) p q = (cx nM + (-3 / 4) • 1) p q
  simp only [Matrix.sum_apply, mul_apply, Fin.sum_univ_four]
  --> ⊢ ∑ x, (spinD x 0 p 0 * spinD x 1 0 q + spinD x 0 p 1 * spinD x 1 1 q + spinD x 0 p 2 * spinD x 1 2 q + spinD x 0 p 3 * spinD x 1 3 q) = (cx nM + (-3 / 4) • 1) p q
  rw [Fin.sum_univ_three]
  --> ⊢ spinD 0 0 p 0 * spinD 0 1 0 q + spinD 0 0 p 1 * spinD 0 1 1 q + spinD 0 0 p 2 * spinD 0 1 2 q + spinD 0 0 p 3 * spinD 0 1 3 q + (spinD 1 0 p 0 * spinD 1 1 0 q + spinD 1 0 p 1 * spinD 1 1 1 q + spinD 1 0 p 2 * spinD 1 1 2 q + spinD 1 0 p 3 * spinD 1 1 3 q) + (spinD 2 0 p 0 * spinD 2 1 0 q + spinD 2 0 p 1 * spinD 2 1 1 q + spinD 2 0 p 2 * spinD 2 1 2 q + spinD 2 0 p 3 * spinD 2 1 3 q) = (cx nM + (-3 / 4) • 1) p q
  fin_cases p <;> fin_cases q <;> simp [spinD, DM, KM, nM] <;> ring_nf <;> norm_num

variable {V B : Type*} [Fintype V] [DecidableEq V] [Fintype B]

def exch (p q : V) : Matrix (V → Bool) (V → Bool) ℝ := .of fun s t =>
  (if s ∘ Equiv.swap p q = t then 1 / 2 else 0) - if s = t then 1 / 4 else 0

theorem exch_transpose (p q : V) : (exch p q)ᵀ = exch p q := by
  ext s t
  --> s t : V → Bool  ⊢ (exch p q)ᵀ s t = exch p q s t
  have : t ∘ Equiv.swap p q = s ↔ s ∘ Equiv.swap p q = t := by
    constructor <;> rintro rfl <;> ext <;> simp
  simp only [exch, transpose_apply, of_apply, this, eq_comm (a := t)]

theorem cx_exch {p q : V} (h : p ≠ q) : cx (exch p q) = ∑ c, site p (spin c) * site q (spin c) := by
  refine ext_iff_mulVec.2 fun ψ => funext fun s => ?_
  --> ψ : (V → Bool) → ℂ;  s : V → Bool
  --> ⊢ (cx (exch p q) *ᵥ ψ) s = ((∑ c, (site p) (spin c) * (site q) (spin c)) *ᵥ ψ) s
  trans 1 / 2 * ψ (update (update s p (s q)) q (s p)) - 1 / 4 * ψ (update (update s p (s p)) q (s q))
  --> ⊢ (cx (exch p q) *ᵥ ψ) s = 1 / 2 * ψ (update (update s p (s q)) q (s p)) - 1 / 4 * ψ (update (update s p (s p)) q (s q))
  · rw [← Equiv.comp_swap_eq_update, Equiv.swap_comm q p]
    --> ⊢ (cx (exch p q) *ᵥ ψ) s = 1 / 2 * ψ (s ∘ ⇑(Equiv.swap p q)) - 1 / 4 * ψ (update (update s p (s p)) q (s q))
    simp [mulVec, dotProduct, exch, sub_mul, apply_ite ofReal]
  --> ⊢ 1 / 2 * ψ (update (update s p (s q)) q (s p)) - 1 / 4 * ψ (update (update s p (s p)) q (s q)) = …
  simp only [sum_mulVec, ← mulVec_mulVec, Finset.sum_apply, site_mulVec, update_of_ne h.symm]
  --> ⊢ … = ∑ x, ∑ x_1, spin x (s p) x_1 * ∑ x_2, spin x (s q) x_2 * ψ (update (update s p x_1) q x_2)
  generalize s p = i, s q = j
  --> i j : Bool
  --> ⊢ 1 / 2 * ψ (update (update s p j) q i) - 1 / 4 * ψ (update (update s p i) q j) = ∑ x, ∑ x_1, spin x i x_1 * ∑ x_2, spin x j x_2 * ψ (update (update s p x_1) q x_2)
  cases i <;> cases j <;> simp [Fin.sum_univ_three, spin] <;> ring_nf <;> rw [I_sq] <;> ring

def pairs : (V × Fin 2 → Bool) ≃ (V → Bool × Bool) :=
  (Equiv.curry ..).trans (Equiv.piCongrRight fun _ => finTwoArrowEquiv Bool)

variable (V) in
def U : Matrix (V × Fin 2 → Bool) (Conf V) ℂ := (tens fun _ => u).submatrix pairs id

theorem U_apply (x : V) (s t) :
    U V s t = u (s (x, 0), s (x, 1)) (t x) * ∏ y : {y // y ≠ x}, u (s (y, 0), s (y, 1)) (t y) :=
  Fintype.prod_eq_mul_prod_subtype_ne (fun y => u (s (y, 0), s (y, 1)) (t y)) x

theorem spin_U (x : V) (a c) : site (x, a) (spin c) * U V = U V * site x (spinD c a) := by
  ext s t
  --> s : V × Fin 2 → Bool;  t : Conf V
  --> ⊢ ((site (x, a)) (spin c) * U V) s t = (U V * (site x) (spinD c a)) s t
  have h (y : {y // y ≠ x}) : y.1 ≠ x := y.2
  have h' (y : {y // y ≠ x}) (b) : (y.1, b) ≠ (x, a) := by simp [y.2]
  simp only [site_mul_apply, mul_site_apply, U_apply x, update_of_ne (h _), update_of_ne (h' _ _),
    ← mul_assoc, ← Finset.sum_mul]
  --> ⊢ (∑ i, spin c (s (x, a)) i * u (update s (x, a) i (x, 0), update s (x, a) i (x, 1)) (t x)) * ∏ x_1, u (s (↑x_1, 0), s (↑x_1, 1)) (t ↑x_1) = (∑ i, spinD c a i (t x) * u (s (x, 0), s (x, 1)) (update t x i x)) * ∏ x_1, u (s (↑x_1, 0), s (↑x_1, 1)) (t ↑x_1)
  congr 1
  --> ⊢ ∑ i, … = ∑ i, …
  fin_cases a
  --> h' : ∀ (y : { y // y ≠ x }) (b : Fin 2), (↑y, b) ≠ (x, (fun i => i) ⟨0, ⋯⟩)
  --> ⊢ ∑ i, spin c (s (x, (fun i => i) ⟨0, ⋯⟩)) i * u (update s (x, (fun i => i) ⟨0, ⋯⟩) i (x, 0), update s (x, (fun i => i) ⟨0, ⋯⟩) i (x, 1)) (t x) = ∑ i, spinD c ((fun i => i) ⟨0, ⋯⟩) i (t x) * …
  · simpa using u_fst c (s (x, 0)) (s (x, 1)) (t x)
  --> h' : ∀ (y : { y // y ≠ x }) (b : Fin 2), (↑y, b) ≠ (x, (fun i => i) ⟨1, ⋯⟩)
  --> ⊢ ∑ i, spin c (s (x, (fun i => i) ⟨1, ⋯⟩)) i * u (update s (x, (fun i => i) ⟨1, ⋯⟩) i (x, 0), update s (x, (fun i => i) ⟨1, ⋯⟩) i (x, 1)) (t x) = ∑ i, spinD c ((fun i => i) ⟨1, ⋯⟩) i (t x) * …
  · simpa using u_snd c (s (x, 0)) (s (x, 1)) (t x)

theorem exch_U {x y : V} {a b} (h : (x, a) ≠ (y, b)) :
    cx (exch (x, a) (y, b)) * U V = U V * ∑ c, site x (spinD c a) * site y (spinD c b) := by
  simp only [cx_exch h, Matrix.sum_mul, Matrix.mul_sum, Matrix.mul_assoc, spin_U]
  --> ⊢ ∑ x_1, (site (x, a)) (spin x_1) * (U V * (site y) (spinD x_1 b)) = ∑ a_1, U V * ((site x) (spinD a_1 a) * (site y) (spinD a_1 b))
  simp only [← Matrix.mul_assoc, spin_U]

theorem cx_smul (r : ℝ) (M : Matrix V V ℝ) : cx (r • M) = (r : ℂ) • cx M := by
  ext; /-> i✝ j✝ : V  ⊢ cx (r • M) i✝ j✝ = (↑r • cx M) i✝ j✝ -/ simp

def coupling (x y : V) : Matrix (V × Fin 2 → Bool) (V × Fin 2 → Bool) ℝ :=
  ∑ a, ∑ b, (if a = b then 3 / 10 else 2 / 25 : ℝ) • exch (x, a) (y, b)

theorem coupling_U {x y : V} (h : x ≠ y) : cx (coupling x y) * U V = U V * cx (bond x y) := by
  have h' (a b : Fin 2) : (x, a) ≠ (y, b) := by simp [h]
  simp only [coupling, map_sum, cx_smul, Matrix.sum_mul, Matrix.smul_mul, exch_U (h' _ _)]
  --> ⊢ ∑ x_1, ∑ x_2, ↑(if x_1 = x_2 then 3 / 10 else 2 / 25) • (U V * ∑ c, (site x) (spinD c x_1) * (site y) (spinD c x_2)) = U V * cx (bond x y)
  simp only [← Matrix.mul_smul (U V), ← Matrix.mul_sum]
  --> ⊢ U V * ∑ a, ∑ a_1, ↑(if a = a_1 then 3 / 10 else 2 / 25) • ∑ c, (site x) (spinD c a) * (site y) (spinD c a_1) = U V * cx (bond x y)
  congr 1
  --> ⊢ … = cx (bond x y)
  simp only [Fin.sum_univ_two, Finset.smul_sum, ← Finset.sum_add_distrib, bond, map_sum]
  refine Finset.sum_congr rfl fun c _ => ?_
  --> c : Fin 3;  x✝ : c ∈ Finset.univ  ⊢ (long)
  simp only [spinD, map_sub, map_smul, cx_smul, map_mul, site_map, if_true, if_false,
    Fin.reduceEq, sub_mul, mul_sub, smul_mul_smul, div_mul_div_comm I 2 I, I_mul_I]
  push_cast
  module

theorem rung_U (x : V) :
    cx (exch (x, 0) (x, (1 : Fin 2))) * U V = U V * cx (site x nM + (-3 / 4 : ℝ) • 1) := by
  rw [exch_U (by simp)]
  --> ⊢ U V * ∑ c, (site x) (spinD c 0) * (site x) (spinD c 1) = U V * cx ((site x) nM + (-3 / 4) • 1)
  simp only [← map_mul, ← map_sum, rung, map_add, cx_smul, map_smul, map_one, site_map]
  --> ⊢ U V * ((site x) (cx nM) + (-3 / 4) • 1) = U V * ((site x) (ofRealHom.mapMatrix nM) + ↑(-3 / 4) • 1)
  norm_num

def Hspin (src tgt : B → V) : Matrix (V × Fin 2 → Bool) (V × Fin 2 → Bool) ℝ :=
  ∑ x, exch (x, 0) (x, 1) + ∑ b, coupling (src b) (tgt b)

theorem lowest_Hspin {src tgt : B → V} (h : ∀ b, src b ≠ tgt b) :
    lowest (Hspin src tgt) = E0 src tgt + Fintype.card V * (-3 / 4) := by
  rw [E0, ← lowest_add_const]
  --> ⊢ lowest (Hspin src tgt) = lowest (Hd src tgt + (↑(Fintype.card V) * (-3 / 4)) • 1)
  refine lowest_eq_of_similar ?_ ?_ (U V) ((tens fun _ => (1 / 2 : ℂ) • uᴴ).submatrix id pairs)
    ?_ ?_ ?_
  --> ⊢ (Hspin src tgt)ᵀ = Hspin src tgt
  · simp only [Hspin, coupling, transpose_add, transpose_sum, transpose_smul, exch_transpose]
  --> ⊢ (Hd src tgt + (↑(Fintype.card V) * (-3 / 4)) • 1)ᵀ = Hd src tgt + (↑(Fintype.card V) * (-3 / 4)) • 1
  · simp [Hd_transpose]
  --> ⊢ (tens fun x => (1 / 2) • uᴴ).submatrix id ⇑pairs * U V = 1
  · simp only [U, submatrix_mul_equiv, tens_mul, u_left, tens_one, submatrix_id_id]
  --> ⊢ U V * (tens fun x => (1 / 2) • uᴴ).submatrix id ⇑pairs = 1
  · rw [U, ← submatrix_mul _ _ _ _ _ bijective_id]
    --> ⊢ ((tens fun x => u) * tens fun x => (1 / 2) • uᴴ).submatrix ⇑pairs ⇑pairs = 1
    simp only [tens_mul, u_right, tens_one, submatrix_one_equiv]
  --> ⊢ cx (Hspin src tgt) * U V = U V * cx (Hd src tgt + (↑(Fintype.card V) * (-3 / 4)) • 1)
  · have : Hd src tgt + (Fintype.card V * (-3 / 4) : ℝ) • 1 =
        ∑ x : V, (site x nM + (-3 / 4 : ℝ) • 1) + ∑ b, bond (src b) (tgt b) := by
      rw [Hd, Finset.sum_add_distrib, Finset.sum_const, Finset.card_univ]
      --> ⊢ ∑ x, (site x) nM + ∑ b, bond (src b) (tgt b) + (↑(Fintype.card V) * (-3 / 4)) • 1 = ∑ x, (site x) nM + Fintype.card V • (-3 / 4) • 1 + ∑ b, bond (src b) (tgt b)
      module
    rw [this, Hspin, map_add, map_add]
    --> ⊢ (cx (∑ x, exch (x, 0) (x, 1)) + cx (∑ b, coupling (src b) (tgt b))) * U V = U V * (cx (∑ x, ((site x) nM + (-3 / 4) • 1)) + cx (∑ b, bond (src b) (tgt b)))
    simp only [map_sum, Matrix.add_mul, Matrix.sum_mul, Matrix.mul_add, Matrix.mul_sum, rung_U,
      coupling_U (h _)]

theorem exchange_eq (L : ℕ) [NeZero L] (ψ p q) : Problem.exchange L ψ p q = ψ ⬝ᵥ exch p q *ᵥ ψ := by
  simp [Problem.exchange, dotProduct, mulVec, exch, sub_mul, div_eq_inv_mul]

theorem groundEnergy_eq_lowest (L : ℕ) [NeZero L] : Problem.groundEnergy L =
    lowest (Hspin (fun b : Problem.Cell L × Fin 2 => b.1) fun b => b.1 + Pi.single b.2 1) := by
  rw [Problem.groundEnergy, lowest]
  --> ⊢ sInf (Problem.energy L '' {ψ | ∑ s, ψ s ^ 2 = 1}) = sInf ((fun ψ => ψ ⬝ᵥ … *ᵥ ψ) '' {ψ | ψ ⬝ᵥ ψ = 1})
  congr 2
  --> ⊢ Problem.energy L = fun ψ => ψ ⬝ᵥ (Hspin (fun b => b.1) fun b => b.1 + Pi.single b.2 1) *ᵥ ψ
  · ext ψ
    --> ψ : Problem.State L
    --> ⊢ Problem.energy L ψ = ψ ⬝ᵥ (Hspin (fun b => b.1) fun b => b.1 + Pi.single b.2 1) *ᵥ ψ
    simp only [Problem.energy, exchange_eq, Hspin, coupling, add_mulVec, sum_mulVec, smul_mulVec,
      dotProduct_add, dotProduct_sum, dotProduct_smul, smul_eq_mul, Finset.sum_add_distrib,
      Fintype.sum_prod_type]
  --> ⊢ {ψ | ∑ s, ψ s ^ 2 = 1} = {ψ | ψ ⬝ᵥ ψ = 1}
  · simp only [sq, dotProduct]

end

end Dimer.Change

namespace Dimer

theorem ne_add_dir {L : ℕ} (hL : 2 ≤ L) (x : Tor L) (i : Fin 2) : x ≠ x + dir i := by
  have : Fact (1 < L) := ⟨hL⟩
  fin_cases i <;> simp [dir]

theorem groundEnergy_eq (L : ℕ) [NeZero L] (hL : 2 ≤ L) :
    Problem.groundEnergy L = Etor L - 3 / 4 * L ^ 2 := by
  have : Fact (1 < L) := ⟨hL⟩
  rw [Change.groundEnergy_eq_lowest, Change.lowest_Hspin (by simp)]
  --> ⊢ (E0 (fun b => b.1) fun b => b.1 + Pi.single b.2 1) + ↑(Fintype.card (Problem.Cell L)) * (-3 / 4) = Etor L - 3 / 4 * ↑L ^ 2
  have := abs_E0_sub_le (src := fun b : Problem.Cell L × Fin 2 => b.1)
    (tgt := fun b => b.1 + Pi.single b.2 1) (src' := fun b : Tor L × Fin 2 => b.1)
    (tgt' := fun b => b.1 + dir b.2) (finTwoArrowEquiv _) _
    ((finTwoArrowEquiv _).prodCongr (.refl _)).injective (fun _ => rfl) (by
      --> ⊢ ∀ (b : Problem.Cell L × Fin 2), (((finTwoArrowEquiv (ZMod L)).prodCongr (Equiv.refl (Fin 2))) b).1 + dir (((finTwoArrowEquiv (ZMod L)).prodCongr (Equiv.refl (Fin 2))) b).2 = (finTwoArrowEquiv (ZMod L)) (b.1 + Pi.single b.2 1)
      rintro ⟨x, i⟩
      --> x : Problem.Cell L;  i : Fin 2
      --> ⊢ (… (x, i)).1 + dir (… (x, i)).2 = (finTwoArrowEquiv (ZMod L)) ((x, i).1 + Pi.single (x, i).2 1)
      fin_cases i <;> simp [dir])
  --> this : |(E0 (fun b => b.1) fun b => b.1 + dir b.2) - E0 (fun b => b.1) fun b => b.1 + Pi.single b.2 1| ≤ ↑(Fintype.card (Tor L × Fin 2)) - ↑(Fintype.card (Problem.Cell L × Fin 2))
  rw [Fintype.card_congr ((finTwoArrowEquiv (ZMod L)).prodCongr (.refl (Fin 2))), sub_self,
    abs_nonpos_iff, sub_eq_zero] at this
  --> this : (E0 (fun b => b.1) fun b => b.1 + dir b.2) = E0 (fun b => b.1) fun b => b.1 + Pi.single b.2 1
  rw [← this, Etor, Htor, E0]
  --> ⊢ lowest (Hd (fun b => b.1) fun b => b.1 + dir b.2) + … = lowest (Hd (fun b => b.1) fun b => b.1 + dir b.2) - 3 / 4 * ↑L ^ 2
  simp only [Fintype.card_pi_const, ZMod.card, Nat.cast_pow]
  --> ⊢ … + ↑L ^ 2 * (-3 / 4) = …
  ring

end Dimer
end

section -- Base.Limit
/-! The thermodynamic limit. Import this module to get all of `Base`. -/

namespace Dimer
open Function Filter Topology

noncomputable section

variable {V W B C : Type*} [Fintype V] [DecidableEq V] [Fintype W] [DecidableEq W]
  [Fintype B] [Fintype C]

/-- A spanning subgraph without repeated bonds. -/
theorem abs_E0_sub_le_of_subgraph {src tgt : B → V} {src' tgt' : C → W} (e : V → W)
    (he : Surjective e) (hc : Fintype.card V = Fintype.card W)
    (hi : ∀ b b', src b = src b' → tgt b = tgt b' → b = b')
    (h : ∀ b, ∃ c, src' c = e (src b) ∧ tgt' c = e (tgt b)) :
    |E0 src' tgt' - E0 src tgt| ≤ (Fintype.card C : ℝ) - Fintype.card B := by
  have hb := (Fintype.bijective_iff_surjective_and_card e).2 ⟨he, hc⟩
  --> hb : Bijective e
  choose f hs ht using h
  --> f : B → C;  hs : ∀ (b : B), src' (f b) = e (src b);  ht : ∀ (b : B), tgt' (f b) = e (tgt b)
  exact abs_E0_sub_le (.ofBijective e hb) f
    (fun b b' h => hi _ _ (hb.1 (by rw [← hs, h, hs])) (hb.1 (by rw [← ht, h, ht]))) hs ht

namespace Rect

abbrev Edge (m n : ℕ) := Fin m × Fin (n + 1) ⊕ Fin (m + 1) × Fin n

def start (m n : ℕ) : Edge m n → Fin (m + 1) × Fin (n + 1) :=
  Sum.elim (fun p => (p.1.castSucc, p.2)) fun p => (p.1, p.2.castSucc)

def stop (m n : ℕ) : Edge m n → Fin (m + 1) × Fin (n + 1) :=
  Sum.elim (fun p => (p.1.succ, p.2)) fun p => (p.1, p.2.succ)

/-- The open rectangle with sides `m + 1` and `n + 1`. -/
def E (m n : ℕ) : ℝ := E0 (start m n) (stop m n)

theorem simple {m n} (b b' : Edge m n) : start m n b = start m n b' → stop m n b = stop m n b' →
    b = b' := by
  rcases b with ⟨i, j⟩ | ⟨i, j⟩ <;> rcases b' with ⟨k, l⟩ | ⟨k, l⟩ <;>
    simp [start, Rect.stop, Fin.ext_iff] <;> omega

theorem exists_edge {m n} (p q : Fin (m + 1) × Fin (n + 1))
    (h : q.1.1 = p.1 + 1 ∧ q.2.1 = p.2 ∨ q.1.1 = p.1 ∧ q.2.1 = p.2 + 1) :
    ∃ b, start m n b = p ∧ stop m n b = q := by
  rcases h with h | h
  --> h : ↑q.1 = ↑p.1 + 1 ∧ ↑q.2 = ↑p.2
  · exact ⟨.inl (⟨p.1, by omega⟩, p.2), by simp [start, Rect.stop, Prod.ext_iff, Fin.ext_iff, h]⟩
  --> h : ↑q.1 = ↑p.1 ∧ ↑q.2 = ↑p.2 + 1
  · exact ⟨.inr (p.1, ⟨p.2, by omega⟩), by simp [start, Rect.stop, Prod.ext_iff, Fin.ext_iff, h]⟩

theorem E_comm (m n) : E m n = E n m := by
  refine sub_eq_zero.1 (abs_nonpos_iff.1 ?_)
  --> ⊢ |E m n - E n m| ≤ 0
  refine (abs_E0_sub_le_of_subgraph _ Prod.swap_surjective (by simp [mul_comm]) simple
    fun b => exists_edge _ _ ?_).trans_eq (by simp; /-> ⊢ ↑m * (↑n + 1) + (↑m + 1) * ↑n - (↑n * (↑m + 1) + (↑n + 1) * ↑m) = 0 -/ ring)
  --> b : Edge n m
  --> ⊢ ↑(stop n m b).swap.1 = ↑(start n m b).swap.1 + 1 ∧ ↑(stop n m b).swap.2 = ↑(start n m b).swap.2 ∨ ↑(stop n m b).swap.1 = ↑(start n m b).swap.1 ∧ ↑(stop n m b).swap.2 = ↑(start n m b).swap.2 + 1
  cases b <;> simp [start, Rect.stop]

theorem glue (m k n) : |E (m + k + 1) n - (E m n + E k n)| ≤ n + 1 := by
  rw [E, E, E, ← E0_sum]
  --> ⊢ |E0 (start (m + k + 1) n) (stop (m + k + 1) n) - E0 (Sum.map (start m n) (start k n)) (Sum.map (stop m n) (stop k n))| ≤ ↑n + 1
  refine (abs_E0_sub_le_of_subgraph (Sum.elim (fun p => (⟨p.1, by omega⟩, p.2))
    fun p => (⟨m + 1 + p.1, by omega⟩, p.2)) ?_ (by simp; ring) ?_
    fun b => exists_edge _ _ ?_).trans_eq (by simp; /-> ⊢ (↑m + ↑k + 1) * (↑n + 1) + (↑m + ↑k + 1 + 1) * ↑n - (↑m * (↑n + 1) + (↑m + 1) * ↑n + (↑k * (↑n + 1) + (↑k + 1) * ↑n)) = ↑n + 1 -/ ring)
  --> ⊢ Surjective (Sum.elim (fun p => (⟨↑p.1, ⋯⟩, p.2)) fun p => (⟨m + 1 + ↑p.1, ⋯⟩, p.2))
  · rintro ⟨i, j⟩
    --> i : Fin (m + k + 1 + 1);  j : Fin (n + 1)
    --> ⊢ ∃ a, Sum.elim (fun p => (⟨↑p.1, ⋯⟩, p.2)) (fun p => (⟨m + 1 + ↑p.1, ⋯⟩, p.2)) a = (i, j)
    by_cases h : i.1 < m + 1
    --> h : ↑i < m + 1
    · exact ⟨.inl (⟨i, h⟩, j), rfl⟩
    --> h : ¬↑i < m + 1
    · exact ⟨.inr (⟨i - (m + 1), by omega⟩, j), by simp [Fin.ext_iff]; /-> ⊢ m + 1 + (↑i - (m + 1)) = ↑i -/ omega⟩
  --> ⊢ ∀ (b b' : Edge m n ⊕ Edge k n), Sum.map (start m n) (start k n) b = Sum.map (start m n) (start k n) b' → Sum.map (stop m n) (stop k n) b = Sum.map (stop m n) (stop k n) b' → b = b'
  · rintro (b | b) (c | c) <;> simp only [Sum.map_inl, Sum.map_inr, Sum.inl.injEq, Sum.inr.injEq,
      reduceCtorEq, false_imp_iff] <;> exact simple b c
  --> b : Edge m n ⊕ Edge k n  ⊢ (long)
  · rcases b with (b | b) | (b | b) <;> simp [start, Rect.stop, add_assoc]

theorem almost_additive {f : ℕ → ℝ} (h : ∀ m k, |f (m + k + 1) - (f m + f k)| ≤ 1) (m k : ℕ) :
    f m / (m + 1) - f k / (k + 1) ≤ 1 / (m + 1) + 1 / (k + 1) := by
  have key (m k : ℕ) : |f (m * k + m + k) - (k + 1) * f m| ≤ k + 1 := by
    induction k with
    --> ⊢ |f (m * 0 + m + 0) - (↑0 + 1) * f m| ≤ ↑0 + 1
    | zero => simp
    | succ k ih =>
      --> ih : |f (m * k + m + k) - (↑k + 1) * f m| ≤ ↑k + 1
      --> ⊢ |f (m * (k + 1) + m + (k + 1)) - (↑(k + 1) + 1) * f m| ≤ ↑(k + 1) + 1
      have := h (m * k + m + k) m
      --> this : |f (m * k + m + k + m + 1) - (f (m * k + m + k) + f m)| ≤ 1
      rw [show m * (k + 1) + m + (k + 1) = m * k + m + k + m + 1 by ring, Nat.cast_succ]
      --> ⊢ |f (m * k + m + k + m + 1) - (↑k + 1 + 1) * f m| ≤ ↑k + 1 + 1
      rw [abs_le] at *
      --> ih : -(↑k + 1) ≤ f (m * k + m + k) - (↑k + 1) * f m ∧ f (m * k + m + k) - (↑k + 1) * f m ≤ ↑k + 1
      --> this : -1 ≤ … ∧ f (m * k + m + k + m + 1) - (f (m * k + m + k) + f m) ≤ 1
      --> ⊢ -(↑k + 1 + 1) ≤ … ∧ f (m * k + m + k + m + 1) - (↑k + 1 + 1) * f m ≤ ↑k + 1 + 1
      constructor <;> linarith [ih.1, ih.2, this.1, this.2]
  have a := (abs_le.1 (key m k)).1
  --> a : -(↑k + 1) ≤ f (m * k + m + k) - (↑k + 1) * f m
  have b := (abs_le.1 (key k m)).2
  --> b : f (k * m + k + m) - (↑m + 1) * f k ≤ ↑m + 1
  rw [show k * m + k + m = m * k + m + k by ring] at b
  --> b : f (m * k + m + k) - (↑m + 1) * f k ≤ ↑m + 1
  field_simp
  --> ⊢ f m * (↑k + 1) - (↑m + 1) * f k ≤ ↑k + 1 + (↑m + 1)
  linarith

def density (m n : ℕ) : ℝ := E m n / (n + 1) / (m + 1)

theorem density_sub_le (m n k l : ℕ) :
    density m n - density k l ≤ 1 / (m + 1) + 1 / (n + 1) + 1 / (k + 1) + 1 / (l + 1) := by
  have a (n m k : ℕ) : density m n - density k n ≤ _ :=
    almost_additive (f := fun m => E m n / (n + 1)) (fun m k => by
      --> ⊢ |E (m + k + 1) n / (↑n + 1) - (E m n / (↑n + 1) + E k n / (↑n + 1))| ≤ 1
      have h : (0 : ℝ) < n + 1 := by positivity
      rw [← add_div, ← sub_div, abs_div, abs_of_pos h, div_le_one h]
      --> ⊢ |E (m + k + 1) n - (E m n + E k n)| ≤ ↑n + 1
      exact glue ..) m k
  --> a : ∀ (n m k : ℕ), density m n - density k n ≤ 1 / (↑m + 1) + 1 / (↑k + 1)
  have b (m n) : density m n = density n m := by rw [density, density, E_comm, div_right_comm]
  linarith [a n m k, a k n l, b k n, b k l]

end Rect

/-- The graph consists of the `m × n` rectangle `φ i j` and at most `m + n` further bonds. -/
structure IsGrid (src tgt : B → V) (m n : ℕ) (φ : ℕ → ℕ → V) : Prop where
  sites : Fintype.card V = m * n
  bonds : Fintype.card B ≤ m * n * 2
  onto : ∀ x, ∃ i < m, ∃ j < n, φ i j = x
  right : ∀ i j, i + 1 < m → j < n → ∃ b, src b = φ i j ∧ tgt b = φ (i + 1) j
  up : ∀ i j, i < m → j + 1 < n → ∃ b, src b = φ i j ∧ tgt b = φ i (j + 1)

theorem IsGrid.near_rect {src tgt : B → V} {m n φ} (h : IsGrid src tgt (m + 1) (n + 1) φ) :
    |E0 src tgt / (n + 1) / (m + 1) - Rect.density m n| ≤ 1 / (m + 1) + 1 / (n + 1) := by
  have a : |E0 src tgt - Rect.E m n| ≤ _ :=
    abs_E0_sub_le_of_subgraph (fun p => φ p.1 p.2) (fun x => by
      --> x : V  ⊢ ∃ a, (fun p => φ ↑p.1 ↑p.2) a = x
      obtain ⟨i, hi, j, hj, e⟩ := h.onto x
      --> i : ℕ;  hi : i < m + 1;  j : ℕ;  hj : j < n + 1;  e : φ i j = x
      exact ⟨(⟨i, hi⟩, ⟨j, hj⟩), e⟩) (by simp [h.sites]) Rect.simple (by
      --> ⊢ ∀ (b : Rect.Edge m n), ∃ c, src c = φ ↑(Rect.start m n b).1 ↑(Rect.start m n b).2 ∧ tgt c = φ ↑(Rect.stop m n b).1 ↑(Rect.stop m n b).2
      rintro (⟨i, j⟩ | ⟨i, j⟩)
      --> i : Fin m;  j : Fin (n + 1)
      --> ⊢ ∃ c, src c = φ ↑(Rect.start m n (Sum.inl (i, j))).1 ↑(Rect.start m n (Sum.inl (i, j))).2 ∧ tgt c = φ ↑(Rect.stop m n (Sum.inl (i, j))).1 ↑(Rect.stop m n (Sum.inl (i, j))).2
      exacts [h.right i j (by omega) j.2, h.up i j i.2 (by omega)])
  --> a : |E0 src tgt - Rect.E m n| ≤ ↑(Fintype.card B) - ↑(Fintype.card (Rect.Edge m n))
  have b : (Fintype.card B : ℝ) ≤ (m + 1) * (n + 1) * 2 := mod_cast h.bonds
  have hm : (0 : ℝ) < m + 1 := by positivity
  have hn : (0 : ℝ) < n + 1 := by positivity
  simp only [Fintype.card_sum, Fintype.card_prod, Fintype.card_fin] at a
  --> a : |E0 src tgt - Rect.E m n| ≤ ↑(Fintype.card B) - ↑(m * (n + 1) + (m + 1) * n)
  push_cast at a
  --> a : |E0 src tgt - Rect.E m n| ≤ ↑(Fintype.card B) - (↑m * (↑n + 1) + (↑m + 1) * ↑n)
  rw [Rect.density, ← sub_div, ← sub_div, abs_div, abs_div, abs_of_pos hm, abs_of_pos hn]
  --> ⊢ |E0 src tgt - Rect.E m n| / (↑n + 1) / (↑m + 1) ≤ 1 / (↑m + 1) + 1 / (↑n + 1)
  field_simp
  --> ⊢ |E0 src tgt - Rect.E m n| ≤ ↑n + 1 + (↑m + 1)
  linarith

theorem isGrid_torus (m n : ℕ) [NeZero m] [NeZero n] (d : Fin 2 → ZMod m × ZMod n)
    (h0 : d 0 = (1, 0)) (h1 : d 1 = (0, 1)) :
    IsGrid (fun b : (ZMod m × ZMod n) × Fin 2 => b.1) (fun b => b.1 + d b.2) m n
      fun i j => (i, j) where
  sites := by simp
  bonds := by simp
  onto x := ⟨_, x.1.val_lt, _, x.2.val_lt, by simp⟩
  right i j _ _ := ⟨((i, j), 0), by simp [h0]⟩
  up i j _ _ := ⟨((i, j), 1), by simp [h1]⟩

theorem mem_box {L : ℕ} {x : ℤ × ℤ} : x ∈ box L ↔ (0 ≤ x.1 ∧ x.1 < L) ∧ 0 ≤ x.2 ∧ x.2 < L := by
  simp [box]

theorem card_box (L : ℕ) : (box L).card = L * L := by simp [box]

theorem isGrid_box (n : ℕ) :
    IsGrid (fun b : Bonds (box (n + 1)) => b.1.1) (fun b => ⟨b.1.1.1 + dir b.1.2, b.2⟩) (n + 1)
      (n + 1) fun i j => ⟨(min i n, min j n), by simp only [mem_box]; omega⟩ where
  sites := by simp [card_box]
  bonds := (Fintype.card_subtype_le _).trans (by simp [card_box])
  onto x := by
    --> ⊢ ∃ i < n + 1, ∃ j < n + 1, ⟨(min ↑i ↑n, min ↑j ↑n), ⋯⟩ = x
    have := mem_box.1 x.2
    --> this : (0 ≤ (↑x).1 ∧ (↑x).1 < ↑(n + 1)) ∧ 0 ≤ (↑x).2 ∧ (↑x).2 < ↑(n + 1)
    exact ⟨x.1.1.toNat, by omega, x.1.2.toNat, by omega, by ext <;> dsimp only <;> omega⟩
  right i j _ _ := ⟨⟨(_, 0), by simp [mem_box, dir]; omega⟩, rfl, by simp [dir]; /-> ⊢ min ↑i ↑n + 1 = min (↑i + 1) ↑n -/ omega⟩
  up i j _ _ := ⟨⟨(_, 1), by simp [mem_box, dir]; omega⟩, rfl, by simp [dir]; /-> ⊢ min ↑j ↑n + 1 = min (↑j + 1) ↑n -/ omega⟩

theorem Rect.tendsto_density : Tendsto (fun n => Rect.density n n) atTop (𝓝 (value + 3 / 4)) := by
  have h0 := tendsto_one_div_add_atTop_nhds_zero_nat (𝕜 := ℝ)
  --> h0 : Tendsto (fun n => 1 / (↑n + 1)) atTop (𝓝 0)
  obtain ⟨e, he⟩ := cauchySeq_tendsto_of_complete <| cauchySeq_of_le_tendsto_0'
    (s := fun n => Rect.density n n) _ (fun n k h => by
      --> n k : ℕ;  h : n ≤ k  ⊢ dist (density n n) (density k k) ≤ 4 * (1 / (↑n + 1))
      have : 1 / (k + 1 : ℝ) ≤ 1 / (n + 1) := by gcongr
      exact abs_le.2 ⟨by linarith [density_sub_le k k n n], by linarith [density_sub_le n n k k]⟩)
    (mul_zero (4 : ℝ) ▸ h0.const_mul 4)
  --> e : ℝ;  he : Tendsto (fun n => density n n) atTop (𝓝 e)
  have h1 : Tendsto (fun n : ℕ => Etor (n + 1) / (n + 1) / (n + 1)) atTop (𝓝 e) :=
    he.congr_dist (squeeze_zero (fun _ => dist_nonneg) (fun n => (dist_comm _ _).trans_le
      (isGrid_torus (n + 1) (n + 1) dir rfl rfl).near_rect) (by simpa using h0.add h0))
  have : value = e - 3 / 4 := Tendsto.limsup_eq <| (h1.sub_const _).congr' <|
    (eventually_ge_atTop 1).mono fun n h => by
      --> n : ℕ;  h : 1 ≤ n
      --> ⊢ Etor (n + 1) / (↑n + 1) / (↑n + 1) - 3 / 4 = (fun n => Problem.groundEnergy (n + 1) / (↑n + 1) ^ 2) n
      simp only [groundEnergy_eq (n + 1) (by omega), Nat.cast_succ]
      --> ⊢ Etor (n + 1) / (↑n + 1) / (↑n + 1) - 3 / 4 = (Etor (n + 1) - 3 / 4 * (↑n + 1) ^ 2) / (↑n + 1) ^ 2
      field_simp
  simpa [this] using he

theorem Rect.near_value (m n) : |density m n - (value + 3 / 4)| ≤ 1 / (m + 1) + 1 / (n + 1) := by
  have h0 := tendsto_one_div_add_atTop_nhds_zero_nat (𝕜 := ℝ)
  --> h0 : Tendsto (fun n => 1 / (↑n + 1)) atTop (𝓝 0)
  refine (le_of_tendsto_of_tendsto' (tendsto_density.const_sub _).abs
    ((h0.add h0).const_add (1 / (m + 1) + 1 / (n + 1) : ℝ)) fun k => ?_).trans_eq (by simp)
  --> k : ℕ  ⊢ |density m n - density k k| ≤ 1 / (↑m + 1) + 1 / (↑n + 1) + (1 / (↑k + 1) + 1 / (↑k + 1))
  exact abs_le.2 ⟨by linarith [density_sub_le k k m n], by linarith [density_sub_le m n k k]⟩

/-- Any boundary conditions on a rectangle give `value`, up to the perimeter. -/
theorem IsGrid.near_value {src tgt : B → V} {m n φ} (h : IsGrid src tgt m n φ) (hm : m ≠ 0)
    (hn : n ≠ 0) : |E0 src tgt - (value + 3 / 4) * (m * n)| ≤ 2 * (m + n) := by
  obtain ⟨m, rfl⟩ := Nat.exists_eq_add_one_of_ne_zero hm
  --> h : IsGrid src tgt (m + 1) n φ;  hm : m + 1 ≠ 0
  --> ⊢ |E0 src tgt - (value + 3 / 4) * (↑(m + 1) * ↑n)| ≤ 2 * (↑(m + 1) + ↑n)
  obtain ⟨n, rfl⟩ := Nat.exists_eq_add_one_of_ne_zero hn
  --> hn : n + 1 ≠ 0;  h : IsGrid src tgt (m + 1) (n + 1) φ
  --> ⊢ |E0 src tgt - (value + 3 / 4) * (↑(m + 1) * ↑(n + 1))| ≤ 2 * (↑(m + 1) + ↑(n + 1))
  have hp : (0 : ℝ) < (m + 1) * (n + 1) := by positivity
  have := mul_le_mul_of_nonneg_right ((abs_sub_le _ _ _).trans
    (add_le_add h.near_rect (Rect.near_value m n))) (abs_nonneg ((m + 1) * (n + 1) : ℝ))
  --> this : |E0 src tgt / (↑n + 1) / (↑m + 1) - (value + 3 / 4)| * |(↑m + 1) * (↑n + 1)| ≤ (1 / (↑m + 1) + 1 / (↑n + 1) + (1 / (↑m + 1) + 1 / (↑n + 1))) * |(↑m + 1) * (↑n + 1)|
  rw [← abs_mul, abs_of_pos hp] at this
  --> this : |(E0 src tgt / (↑n + 1) / (↑m + 1) - (value + 3 / 4)) * ((↑m + 1) * (↑n + 1))| ≤ … * ((↑m + 1) * (↑n + 1))
  push_cast
  --> ⊢ |E0 src tgt - (value + 3 / 4) * ((↑m + 1) * (↑n + 1))| ≤ 2 * (↑m + 1 + (↑n + 1))
  refine le_trans (congrArg _ ?_).le (this.trans_eq ?_)
  --> ⊢ … = (E0 src tgt / (↑n + 1) / (↑m + 1) - (value + 3 / 4)) * ((↑m + 1) * (↑n + 1))
  · field_simp
  --> ⊢ (1 / (↑m + 1) + 1 / (↑n + 1) + (1 / (↑m + 1) + 1 / (↑n + 1))) * ((↑m + 1) * (↑n + 1)) = 2 * (↑m + 1 + (↑n + 1))
  · field_simp
    --> ⊢ (↑n + 1 + (↑m + 1)) * (1 + 1) = 2 * (↑m + 1 + (↑n + 1))
    ring

theorem abs_Etor_sub_le (L : ℕ) [NeZero L] : |Etor L - (value + 3 / 4) * (L : ℝ) ^ 2| ≤ 4 * (L : ℝ) := by
  rw [sq]
  --> ⊢ |Etor L - (value + 3 / 4) * (↑L * ↑L)| ≤ 4 * ↑L
  exact ((isGrid_torus L L dir rfl rfl).near_value (NeZero.ne L) (NeZero.ne L)).trans_eq (by ring)

theorem abs_Eopen_sub_le (L : ℕ) (h : L ≠ 0) : |Eopen (box L) - (value + 3 / 4) * (L : ℝ) ^ 2| ≤ 4 * (L : ℝ) := by
  obtain ⟨n, rfl⟩ := Nat.exists_eq_add_one_of_ne_zero h
  --> n : ℕ;  h : n + 1 ≠ 0  ⊢ |Eopen (box (n + 1)) - (value + 3 / 4) * ↑(n + 1) ^ 2| ≤ 4 * ↑(n + 1)
  rw [sq]
  --> ⊢ |Eopen (box (n + 1)) - (value + 3 / 4) * (↑(n + 1) * ↑(n + 1))| ≤ 4 * ↑(n + 1)
  exact ((isGrid_box n).near_value h h).trans_eq (by ring)

theorem tendsto_of_near {f : ℕ → ℝ} {e : ℝ}
    (h : ∀ n : ℕ, |f n - e * (n + 1 : ℕ) ^ 2| ≤ 4 * (n + 1 : ℕ)) :
    Tendsto (fun n : ℕ => f n / (n + 1) ^ 2) atTop (𝓝 e) := by
  refine tendsto_iff_norm_sub_tendsto_zero.2 <| squeeze_zero (fun _ => norm_nonneg _) (fun n => ?_)
    (mul_zero (4 : ℝ) ▸ (tendsto_one_div_add_atTop_nhds_zero_nat (𝕜 := ℝ)).const_mul 4)
  --> n : ℕ  ⊢ ‖f n / (↑n + 1) ^ 2 - e‖ ≤ 4 * (1 / (↑n + 1))
  obtain ⟨a, b⟩ := abs_le.1 (h n)
  --> a : -(4 * ↑(n + 1)) ≤ f n - e * ↑(n + 1) ^ 2;  b : f n - e * ↑(n + 1) ^ 2 ≤ 4 * ↑(n + 1)
  push_cast at a b
  --> a : -(4 * (↑n + 1)) ≤ f n - e * (↑n + 1) ^ 2;  b : f n - e * (↑n + 1) ^ 2 ≤ 4 * (↑n + 1)
  refine abs_le.2 ⟨?_, ?_⟩ <;> field_simp <;> linarith

theorem tendsto_Etor : Tendsto (fun n : ℕ => Etor (n + 1) / (n + 1) ^ 2) atTop (𝓝 (value + 3 / 4)) :=
  tendsto_of_near fun _ => abs_Etor_sub_le _

theorem tendsto_Eopen :
    Tendsto (fun n : ℕ => Eopen (box (n + 1)) / (n + 1) ^ 2) atTop (𝓝 (value + 3 / 4)) :=
  tendsto_of_near fun n => abs_Eopen_sub_le _ n.succ_ne_zero

theorem le_of_sq_le {a b K : ℝ} (h : ∀ n : ℕ, ∃ L ≥ n, a * (L : ℝ) ^ 2 ≤ b * L ^ 2 + K * L) : a ≤ b := by
  by_contra! hc
  --> hc : b < a  ⊢ False
  obtain ⟨n, hn⟩ := exists_nat_gt (K / (a - b))
  --> n : ℕ;  hn : K / (a - b) < ↑n
  obtain ⟨L, hL, h⟩ := h (n + 1)
  --> L : ℕ;  hL : L ≥ n + 1;  h : a * ↑L ^ 2 ≤ b * ↑L ^ 2 + K * ↑L
  have h1 : (n : ℝ) < L := mod_cast hL
  have := mul_lt_mul_of_pos_right ((div_lt_iff₀ (sub_pos.2 hc)).1 (hn.trans h1))
    (n.cast_nonneg.trans_lt h1)
  --> this : K * ↑L < ↑L * (a - b) * ↑L
  linarith

theorem lower_of_tori {b : ℝ} (K : ℝ)
    (h : ∀ n : ℕ, ∃ L ≥ n, ∀ [NeZero L], (b + 3 / 4) * (L : ℝ) ^ 2 - K * L ≤ Etor L) : Lower b :=
  le_of_sq_le (K := K + 4) fun n => by
    --> ⊢ ∃ L ≥ n, b * ↑L ^ 2 ≤ value * ↑L ^ 2 + (K + 4) * ↑L
    obtain ⟨L, hL, h⟩ := h (n + 1)
    --> L : ℕ;  hL : L ≥ n + 1;  h : ∀ [inst : NeZero L], (b + 3 / 4) * ↑L ^ 2 - K * ↑L ≤ Etor L
    have : NeZero L := ⟨by omega⟩
    exact ⟨L, by omega, by linarith [@h this, (abs_le.1 (abs_Etor_sub_le L)).2]⟩

theorem upper_of_tori {b : ℝ} (K : ℝ)
    (h : ∀ n : ℕ, ∃ L ≥ n, ∀ [NeZero L], Etor L ≤ (b + 3 / 4) * (L : ℝ) ^ 2 + K * L) : Upper b :=
  le_of_sq_le (K := K + 4) fun n => by
    --> ⊢ ∃ L ≥ n, value * ↑L ^ 2 ≤ b * ↑L ^ 2 + (K + 4) * ↑L
    obtain ⟨L, hL, h⟩ := h (n + 1)
    --> L : ℕ;  hL : L ≥ n + 1;  h : ∀ [inst : NeZero L], Etor L ≤ (b + 3 / 4) * ↑L ^ 2 + K * ↑L
    have : NeZero L := ⟨by omega⟩
    exact ⟨L, by omega, by linarith [@h this, (abs_le.1 (abs_Etor_sub_le L)).1]⟩

theorem lower_of_boxes {b : ℝ} (K : ℝ)
    (h : ∀ n : ℕ, ∃ L ≥ n, (b + 3 / 4) * (L : ℝ) ^ 2 - K * L ≤ Eopen (box L)) : Lower b :=
  le_of_sq_le (K := K + 4) fun n => by
    --> ⊢ ∃ L ≥ n, b * ↑L ^ 2 ≤ value * ↑L ^ 2 + (K + 4) * ↑L
    obtain ⟨L, hL, h⟩ := h (n + 1)
    --> L : ℕ;  hL : L ≥ n + 1;  h : (b + 3 / 4) * ↑L ^ 2 - K * ↑L ≤ Eopen (box L)
    exact ⟨L, by omega, by linarith [(abs_le.1 (abs_Eopen_sub_le L (by omega))).2]⟩

theorem upper_of_boxes {b : ℝ} (K : ℝ)
    (h : ∀ n : ℕ, ∃ L ≥ n, Eopen (box L) ≤ (b + 3 / 4) * (L : ℝ) ^ 2 + K * L) : Upper b :=
  le_of_sq_le (K := K + 4) fun n => by
    --> ⊢ ∃ L ≥ n, value * ↑L ^ 2 ≤ b * ↑L ^ 2 + (K + 4) * ↑L
    obtain ⟨L, hL, h⟩ := h (n + 1)
    --> L : ℕ;  hL : L ≥ n + 1;  h : Eopen (box L) ≤ (b + 3 / 4) * ↑L ^ 2 + K * ↑L
    exact ⟨L, by omega, by linarith [(abs_le.1 (abs_Eopen_sub_le L (by omega))).1]⟩

end

end Dimer
end

section -- Base.State
/-! The uniform mixture of the ground states on a torus, which has every symmetry of `Htor`. -/

namespace Dimer
open Matrix Function

noncomputable section

theorem exists_diagonal {ι : Type*} [Fintype ι] [DecidableEq ι] {M : Matrix ι ι ℝ} (hM : Mᵀ = M) :
    ∃ (φ : Matrix ι ι ℝ ≃⋆ₐ[ℝ] Matrix ι ι ℝ) (d : ι → ℝ), M = φ (diagonal d) :=
  ⟨_, _, IsHermitian.spectral_theorem (A := M) hM⟩

theorem exists_state {ι : Type*} [Fintype ι] [DecidableEq ι] [Nonempty ι] {M : Matrix ι ι ℝ}
    (hM : Mᵀ = M) : ∃ ω : Matrix ι ι ℝ →ₗ[ℝ] ℝ, ω 1 = 1 ∧ (∀ X, ω Xᵀ = ω X) ∧
      (∀ X, (∀ ψ, 0 ≤ ψ ⬝ᵥ X *ᵥ ψ) → 0 ≤ ω X) ∧ (∀ X, ω (X * M) = lowest M * ω X) ∧
      ∀ φ : Matrix ι ι ℝ →ₐ[ℝ] Matrix ι ι ℝ, φ M = M → (∀ X, (φ X).trace = X.trace) →
        ∀ X, ω (φ X) = ω X := by
  obtain ⟨ψ, h1, h2⟩ := exists_ground hM
  --> ψ : ι → ℝ;  h1 : ψ ⬝ᵥ ψ = 1;  h2 : M *ᵥ ψ = lowest M • ψ
  obtain ⟨N, hN⟩ : ∃ N, N = M - lowest M • 1 := ⟨_, rfl⟩
  have hS : Nᵀ = N := by simp [hN, hM]
  obtain ⟨P, G, hP, hG⟩ : ∃ P G : Matrix ι ι ℝ, N * P = 0 ∧ P + N * G = 1 := by
    obtain ⟨φ, d, e⟩ := exists_diagonal hS
    --> φ : Matrix ι ι ℝ ≃⋆ₐ[ℝ] Matrix ι ι ℝ;  d : ι → ℝ;  e : N = φ (diagonal d)
    refine ⟨_, φ (diagonal d⁻¹), ?_, sub_add_cancel ..⟩
    --> ⊢ N * (1 - N * φ (diagonal d⁻¹)) = 0
    simp only [e, mul_sub, mul_one, ← map_mul, diagonal_mul_diagonal, ← mul_assoc, Pi.inv_apply,
      mul_self_mul_inv, sub_self]
  have hPN : Pᵀ * N = 0 := by simpa [hS] using congrArg transpose hP
  have hT : Pᵀ = P := by
    have e : Pᵀ * P = Pᵀ := by simpa [mul_add, ← mul_assoc, hPN] using congrArg (Pᵀ * ·) hG
    exact e.symm.trans (by simpa using congrArg transpose e)
  have hMP : M * P = lowest M • P := by simpa [hN, sub_mul, sub_eq_zero] using hP
  have hP0 : P ≠ 0 := fun h => by
    --> h : P = 0  ⊢ False
    have := congrArg (ψ ⬝ᵥ · *ᵥ ψ) hG
    --> this : ψ ⬝ᵥ (P + N * G) *ᵥ ψ = ψ ⬝ᵥ 1 *ᵥ ψ
    simp only [h, zero_add, ← mulVec_mulVec, dot_mulVec_eq N, hS] at this
    --> this : N *ᵥ ψ ⬝ᵥ G *ᵥ ψ = ψ ⬝ᵥ 1 *ᵥ ψ
    simp [hN, sub_mulVec, smul_mulVec, h1, h2] at this
  have inv (φ : Matrix ι ι ℝ →ₐ[ℝ] Matrix ι ι ℝ) (h : φ M = M) : φ P = P := by
    have e : φ N = N := by simp [hN, h]
    have a : N * φ P = 0 := by simpa [e] using congrArg φ hP
    have b : P * φ P = P := by simpa [e, mul_add, ← mul_assoc, hT ▸ hPN] using congrArg (P * φ ·) hG
    simpa [add_mul, mul_assoc, hT, hS, a, b] using congrArg (·ᵀ * φ P) hG.symm
  have tr (X) : (P * X * P).trace = ∑ i, P i ⬝ᵥ X *ᵥ P i :=
    Finset.sum_congr rfl fun i _ => by rw [Matrix.diag_apply, mul_mul_apply, hT]
  have hZ : 0 < (P * 1 * P).trace := by
    obtain ⟨i, hi⟩ := Function.ne_iff.1 hP0
    --> i : ι;  hi : P i ≠ 0 i
    simp only [tr, one_mulVec]
    --> ⊢ 0 < ∑ x, P x ⬝ᵥ P x
    exact Finset.sum_pos' (fun _ _ => dot_self_nonneg _) ⟨i, by simp, dot_self_pos hi⟩
  refine ⟨⟨⟨fun X => (P * X * P).trace / (P * 1 * P).trace, by simp [mul_add, add_mul, add_div]⟩,
    by simp [mul_div_assoc]⟩, div_self hZ.ne', fun X => congrArg (· / (P * 1 * P).trace) ?_,
    fun X h => div_nonneg ?_ hZ.le, fun X => ?_, fun φ h ht X => congrArg (· / (P * 1 * P).trace) ?_⟩
  --> X : Matrix ι ι ℝ  ⊢ (P * Xᵀ * P).trace = (P * X * P).trace
  · rw [← trace_transpose]
    --> ⊢ (P * Xᵀ * P)ᵀ.trace = (P * X * P).trace
    simp only [transpose_mul, hT, transpose_transpose, mul_assoc]
  --> X : Matrix ι ι ℝ;  h : ∀ (ψ : ι → ℝ), 0 ≤ ψ ⬝ᵥ X *ᵥ ψ  ⊢ 0 ≤ (P * X * P).trace
  · exact tr X ▸ Finset.sum_nonneg fun _ _ => h _
  --> X : Matrix ι ι ℝ
  --> ⊢ { toFun := fun X => (P * X * P).trace / (P * 1 * P).trace, map_add' := ⋯, map_smul' := ⋯ } (X * M) = lowest M * { toFun := fun X => (P * X * P).trace / (P * 1 * P).trace, map_add' := ⋯, map_smul' := ⋯ } X
  · simp [mul_assoc, hMP, mul_div_assoc]
  --> φ : Matrix ι ι ℝ →ₐ[ℝ] Matrix ι ι ℝ;  h : φ M = M;  ht : ∀ (X : Matrix ι ι ℝ), (φ X).trace = X.trace
  --> X : Matrix ι ι ℝ  ⊢ (P * φ X * P).trace = (P * X * P).trace
  · rw [← ht (P * X * P), map_mul, map_mul, inv φ h]

abbrev M4 := Matrix (Fin 4) (Fin 4) ℝ

section
variable {R A : Type} [CommRing R] [Ring A] [Algebra ℝ A]

/-- The element `g % 8` of D4: swap the axes if bit 2 is set, then reflect by bits 0 and 1. -/
def turn (g : ℕ) (x : R × R) : R × R :=
  let y := if g / 4 % 2 = 0 then x else x.swap
  (if g % 2 = 0 then y.1 else -y.1, if g / 2 % 2 = 0 then y.2 else -y.2)

theorem turn_add (g : ℕ) (x y : R × R) : turn g (x + y) = turn g x + turn g y := by
  unfold turn; /-> ⊢ (have y := if g / 4 % 2 = 0 then x + y else (x + y).swap; (if g % 2 = 0 then y.1 else -y.1, if g / 2 % 2 = 0 then y.2 else -y.2)) = (have y := if g / 4 % 2 = 0 then x else x.swap; (if g % 2 = 0 then y.1 else -y.1, if g / 2 % 2 = 0 then y.2 else -y.2)) + have y := if g / 4 % 2 = 0 then y else y.swap; (if g % 2 = 0 then y.1 else -y.1, if g / 2 % 2 = 0 then y.2 else -y.2) -/ split_ifs <;> simp [add_comm, Prod.ext_iff]

theorem turn_injective (g : ℕ) : Injective (turn g : R × R → R × R) := by
  intro x y
  --> x y : R × R  ⊢ turn g x = turn g y → x = y
  unfold turn; /-> ⊢ ((have y := if g / 4 % 2 = 0 then x else x.swap; (if g % 2 = 0 then y.1 else -y.1, if g / 2 % 2 = 0 then y.2 else -y.2)) = have y := if g / 4 % 2 = 0 then y else y.swap; (if g % 2 = 0 then y.1 else -y.1, if g / 2 % 2 = 0 then y.2 else -y.2)) → x = y -/ split_ifs <;> simp +contextual [Prod.ext_iff]

def bondOf (st : R × R → M4 →ₐ[ℝ] A) (x y : R × R) : A :=
  ∑ c, ((11 / 100 : ℝ) • (st x (DM c) * st y (DM c)) - (19 / 100 : ℝ) • (st x (KM c) * st y (KM c)))

/-- The four bonds at `x`. -/
def bondsAt (st : R × R → M4 →ₐ[ℝ] A) (x : R × R) : A :=
  bondOf st x (x + (1, 0)) + bondOf st x (x + (0, 1)) + bondOf st x (x + (-1, 0)) +
    bondOf st x (x + (0, -1))

/-- Conjugation by the reflection of the colour `a + 1`. -/
def flipM (a : ℕ) (M : M4) : M4 :=
  .of fun p q => (if p.1 = a + 1 then -1 else 1) * M p q * if q.1 = a + 1 then -1 else 1

variable (R A) in
/-- What is known about a symmetric ground state `ω` with energy `e` per site, on the lattice `R × R`. -/
structure GroundState [StarRing A] where
  st : R × R → M4 →ₐ[ℝ] A
  H : A
  ω : A →ₗ[ℝ] ℝ
  e : ℝ
  comm : ∀ {x y}, x ≠ y → ∀ M N, Commute (st x M) (st y N)
  star_st : ∀ x M, star (st x M) = st x Mᵀ
  star_H : star H = H
  one : ω 1 = 1
  real : ∀ X, ω (star X) = ω X
  pos : ∀ X, 0 ≤ ω (star X * X)
  ground : ∀ X, 0 ≤ ω (star X * (H * X - X * H))
  stationary : ∀ X, ω (H * X) = ω (X * H)
  eom : ∀ x M, Commute (H - (st x nM + bondsAt st x)) (st x M)
  energy : ∀ x, ω (st x nM + (1 / 2 : ℝ) • bondsAt st x) = e
  sym : ∀ g d, ∃ φ : A →⋆ₐ[ℝ] A, φ H = H ∧ (∀ X, ω (φ X) = ω X) ∧
    ∀ x M, φ (st x M) = st (turn g x + d) M
  flip : ∀ a < 3, ∃ φ : A →ₐ[ℝ] A, (∀ X, ω (φ X) = ω X) ∧ ∀ x M, φ (st x M) = st x (flipM a M)

end

variable {L : ℕ} [NeZero L]

theorem bondOf_site (x y : Tor L) : bondOf site x y = bond x y := rfl

theorem Htor_eq_density : Htor L = ∑ x : Tor L, (site x nM + (1 / 2 : ℝ) • bondsAt site x) := by
  have h (d : Tor L) : ∑ x, bond x (x + -d) = ∑ x, bond x (x + d) := by
    rw [← Equiv.sum_comp (Equiv.addRight d)]
    --> ⊢ ∑ i, bond ((Equiv.addRight d) i) ((Equiv.addRight d) i + -d) = ∑ x, bond x (x + d)
    simp [bond_comm]
  have a := h (1, 0)
  --> a : ∑ x, bond x (x + -(1, 0)) = ∑ x, bond x (x + (1, 0))
  have b := h (0, 1)
  --> b : ∑ x, bond x (x + -(0, 1)) = ∑ x, bond x (x + (0, 1))
  simp only [Prod.neg_mk, neg_zero] at a b
  --> a : ∑ x, bond x (x + (-1, 0)) = ∑ x, bond x (x + (1, 0))
  --> b : ∑ x, bond x (x + (0, -1)) = ∑ x, bond x (x + (0, 1))
  simp only [Htor_eq, bondsAt, bondOf_site, Fin.sum_univ_two, Finset.sum_add_distrib,
    ← Finset.smul_sum, a, b, dir, cons_val_zero, cons_val_one]
  --> ⊢ ∑ x, (site x) nM + (∑ x, bond x (x + (1, 0)) + ∑ x, bond x (x + (0, 1))) = ∑ x, (site x) nM + (1 / 2) • (∑ x, bond x (x + (1, 0)) + ∑ x, bond x (x + (0, 1)) + ∑ x, bond x (x + (1, 0)) + ∑ x, bond x (x + (0, 1)))
  module

theorem Htor_local (hL : 2 ≤ L) (x : Tor L) (M : M4) :
    Commute (Htor L - (site x nM + bondsAt site x)) (site x M) := by
  have hc {y} (h : y ≠ x) (N : M4) : Commute (site y N) (site x M) := site_comm h N M
  have key (S : Finset (Tor L)) (f : Tor L → Op (Tor L)) (h : ∀ y ∉ S, Commute (f y) (site x M)) :
      Commute (∑ y, f y - ∑ y ∈ S, f y) (site x M) := by
    rw [← Finset.sum_add_sum_compl S, add_sub_cancel_left]
    --> ⊢ Commute (∑ i ∈ Sᶜ, f i) ((site x) M)
    exact Commute.sum_left _ _ _ fun y hy => h y (by simpa using hy)
  have b (i) := key {x, x + -dir i} (fun y => bond y (y + dir i)) fun y hy => by
    --> i : Fin 2;  y : Tor L;  hy : y ∉ {x, x + -dir i}  ⊢ Commute (bond y (y + dir i)) ((site x) M)
    obtain ⟨a, b⟩ : y ≠ x ∧ y + dir i ≠ x := by simpa [eq_add_neg_iff_add_eq] using hy
    exact Commute.sum_left _ _ _ fun c _ => (((hc a _).mul_left (hc b _)).smul_left _).sub_left
      (((hc a _).mul_left (hc b _)).smul_left _)
  --> b : ∀ (i : Fin 2), Commute (∑ y, bond y (y + dir i) - ∑ y ∈ {x, x + -dir i}, bond y (y + dir i)) ((site x) M)
  have n (i) : x ≠ x + -dir i := mt eq_add_neg_iff_add_eq.1 (ne_add_dir hL x i).symm
  have := (key {x} (site · nM) fun y hy => hc (by simpa using hy) _).add_left ((b 0).add_left (b 1))
  --> this : Commute (∑ y, (site y) nM - ∑ y ∈ {x}, (site y) nM + (∑ y, bond y (y + dir 0) - ∑ y ∈ {x, x + -dir 0}, bond y (y + dir 0) + (∑ y, bond y (y + dir 1) - ∑ y ∈ {x, x + -dir 1}, bond y (y + dir 1)))) ((site x) M)
  simp only [Finset.sum_pair (n _), Finset.sum_singleton, neg_add_cancel_right,
    bond_comm (x + _) x] at this
  --> this : Commute (∑ y, (site y) nM - (site x) nM + (∑ y, bond y (y + dir 0) - (bond x (x + dir 0) + bond x (x + -dir 0)) + (∑ y, bond y (y + dir 1) - (bond x (x + dir 1) + bond x (x + -dir 1))))) ((site x) M)
  refine (congrArg (Commute · _) ?_).mpr this
  --> ⊢ Htor L - ((site x) nM + bondsAt site x) = ∑ y, (site y) nM - (site x) nM + (∑ y, bond y (y + dir 0) - (bond x (x + dir 0) + bond x (x + -dir 0)) + (∑ y, bond y (y + dir 1) - (bond x (x + dir 1) + bond x (x + -dir 1))))
  simp only [Htor_eq, bondsAt, bondOf_site, Fin.sum_univ_two, Finset.sum_add_distrib, dir,
    cons_val_zero, cons_val_one, Prod.neg_mk, neg_zero]
  --> ⊢ ∑ x, (site x) nM + (∑ x, bond x (x + (1, 0)) + ∑ x, bond x (x + (0, 1))) - ((site x) nM + (bond x (x + (1, 0)) + bond x (x + (0, 1)) + bond x (x + (-1, 0)) + bond x (x + (0, -1)))) = ∑ x, (site x) nM - (site x) nM + (∑ x, bond x (x + (1, 0)) - (bond x (x + (1, 0)) + bond x (x + (-1, 0))) + (∑ x, bond x (x + (0, 1)) - (bond x (x + (0, 1)) + bond x (x + (0, -1)))))
  abel

theorem exists_turn (g : ℕ) (d : Tor L) : ∃ φ : Op (Tor L) →ₐ[ℝ] Op (Tor L), φ (Htor L) = Htor L ∧
    (∀ X, (φ X).trace = X.trace) ∧ (∀ X, φ (star X) = star (φ X)) ∧
    (∀ x M, φ (site x M) = site (turn g x + d) M) ∧
    ∀ x, φ (bondsAt site x) = bondsAt site (turn g x + d) := by
  let e : Tor L ≃ Tor L := .ofBijective (turn g · + d)
    ((add_left_injective d).comp (turn_injective g)).bijective_of_finite
  obtain ⟨φ, h1, h2, h3⟩ : ∃ φ : Op (Tor L) →ₐ[ℝ] Op (Tor L), (∀ X, (φ X).trace = X.trace) ∧
      (∀ X, φ (star X) = star (φ X)) ∧ ∀ x M, φ (site x M) = site (turn g x + d) M :=
    ⟨(reindexAlgEquiv ℝ ℝ (e.arrowCongr (.refl _))).toAlgHom,
      fun X => (e.arrowCongr (.refl _)).symm.sum_comp X.diag, fun _ => rfl, site_equiv e⟩
  have h4 (x) : φ (bondsAt site x) = bondsAt site (turn g x + d) := by
    have hb (y) : φ (bondOf site x y) = bondOf site (turn g x + d) (turn g y + d) := by
      simp only [bondOf, map_sum, map_sub, map_smul, map_mul, h3]
    simp only [bondsAt, map_add, hb, turn_add, add_right_comm _ _ d]
    generalize turn g x + d = y
    --> y : ZMod L × ZMod L
    --> ⊢ bondOf site y (y + turn g (1, 0)) + bondOf site y (y + turn g (0, 1)) + bondOf site y (y + turn g (-1, 0)) + bondOf site y (y + turn g (0, -1)) = bondOf site y (y + (1, 0)) + bondOf site y (y + (0, 1)) + bondOf site y (y + (-1, 0)) + bondOf site y (y + (0, -1))
    unfold turn
    split_ifs <;> simp only [Prod.swap, neg_zero, neg_neg] <;> ac_rfl
  refine ⟨φ, ?_, h1, h2, h3, h4⟩
  --> ⊢ φ (Htor L) = Htor L
  simp only [Htor_eq_density, map_sum, map_add, map_smul, h3, h4]
  --> ⊢ ∑ x, ((site (turn g x + d)) nM + (1 / 2) • bondsAt site (turn g x + d)) = ∑ x, ((site x) nM + (1 / 2) • bondsAt site x)
  exact Equiv.sum_comp e fun x => site x nM + (1 / 2 : ℝ) • bondsAt site x

theorem flipM_letters {a} (h : a < 3) (c : Fin 3) :
    flipM a (DM c) = (if c.1 = a then -1 else 1 : ℝ) • DM c ∧
    flipM a (KM c) = (if c.1 = a then 1 else -1 : ℝ) • KM c := by
  let D (c : Fin 3) (p q : Fin 4) : ℤ := if p = 0 ∧ q = c.succ ∨ q = 0 ∧ p = c.succ then 1 else 0
  let K (c : Fin 3) (p q : Fin 4) : ℤ := (if p = (c + 1).succ ∧ q = (c + 2).succ then 1 else 0) -
    (if q = (c + 1).succ ∧ p = (c + 2).succ then 1 else 0)
  have hD (e p q) : DM e p q = D e p q := by simp [D, DM]
  have hK (e p q) : KM e p q = K e p q := by simp [K, KM]
  have h1 (m n : ℕ) : (if m = n then -1 else 1 : ℝ) = (if m = n then -1 else 1 : ℤ) := by simp
  have h2 (m n : ℕ) : (if m = n then 1 else -1 : ℝ) = (if m = n then 1 else -1 : ℤ) := by simp
  simp only [← Matrix.ext_iff, flipM, of_apply, Matrix.smul_apply, smul_eq_mul, hD, hK, h1, h2,
    ← Int.cast_mul, Int.cast_inj]
  --> ⊢ (∀ (i j : Fin 4), ((if ↑i = a + 1 then -1 else 1) * D c i j * if ↑j = a + 1 then -1 else 1) = (if ↑c = a then -1 else 1) * D c i j) ∧ ∀ (i j : Fin 4), ((if ↑i = a + 1 then -1 else 1) * K c i j * if ↑j = a + 1 then -1 else 1) = (if ↑c = a then 1 else -1) * K c i j
  revert a c
  --> ⊢ ∀ {a : ℕ}, a < 3 → ∀ (c : Fin 3), …
  decide +kernel

theorem exists_flip {V B : Type*} [Fintype V] [DecidableEq V] [Fintype B] (src tgt : B → V) {a}
    (h : a < 3) : ∃ φ : Op V →ₐ[ℝ] Op V, φ (Hd src tgt) = Hd src tgt ∧
      (∀ X, (φ X).trace = X.trace) ∧ ∀ x M, φ (site x M) = site x (flipM a M) := by
  let S : M4 := diagonal fun p => if p.1 = a + 1 then -1 else 1
  have hS : S * S = 1 := by simp +contextual [S]
  have hU : tens (fun _ : V => S) * tens (fun _ : V => S) = 1 := by simp only [tens_mul, hS, tens_one]
  --> hU : ((tens fun x => S) * tens fun x => S) = 1
  have hs (x : V) (M) : tens (fun _ : V => S) * site x M * tens (fun _ : V => S) = site x (flipM a M) := by
    simp only [site_eq_tens, tens_mul]
    --> ⊢ (tens fun x_1 => S * Pi.mulSingle x M x_1 * S) = tens (Pi.mulSingle x (flipM a M))
    refine congrArg tens (funext fun y => ?_)
    --> y : V  ⊢ S * Pi.mulSingle x M y * S = Pi.mulSingle x (flipM a M) y
    rcases eq_or_ne y x with rfl | h
    --> ⊢ S * Pi.mulSingle y M y * S = Pi.mulSingle y (flipM a M) y
    · ext p q
      --> p q : Fin 4  ⊢ (S * Pi.mulSingle y M y * S) p q = Pi.mulSingle y (flipM a M) y p q
      simp only [Pi.mulSingle_eq_same, S, mul_diagonal, diagonal_mul, flipM, of_apply]
    --> h : y ≠ x
    · simp [h, hS]
  --> hs : ∀ (x : V) (M : Matrix (Fin 4) (Fin 4) ℝ), ((tens fun x => S) * (site x) M * tens fun x => S) = (site x) (flipM a M)
  generalize tens (fun _ : V => S) = U at hU hs
  --> U : Matrix (V → Fin 4) (V → Fin 4) ℝ;  hU : U * U = 1
  --> hs : ∀ (x : V) (M : Matrix (Fin 4) (Fin 4) ℝ), U * (site x) M * U = (site x) (flipM a M)
  obtain ⟨φ, hφ⟩ : ∃ φ : Op V →ₐ[ℝ] Op V, ∀ X, U * X * U = φ X :=
    ⟨.ofLinearMap (LinearMap.mulLeftRight ℝ (U, U)) (by simpa) fun X Y => by
      --> X Y : Op V
      --> ⊢ (LinearMap.mulLeftRight ℝ (U, U)) (X * Y) = (LinearMap.mulLeftRight ℝ (U, U)) X * (LinearMap.mulLeftRight ℝ (U, U)) Y
      simp [mul_assoc, ← mul_assoc U U, hU], fun _ => rfl⟩
  simp only [hφ] at hs
  --> hs : ∀ (x : V) (M : Matrix (Fin 4) (Fin 4) ℝ), φ ((site x) M) = (site x) (flipM a M)
  refine ⟨φ, ?_, fun X => by rw [← hφ, trace_mul_cycle, hU, one_mul], hs⟩
  --> ⊢ φ (Hd src tgt) = Hd src tgt
  have hn : flipM a nM = nM := by
    ext p q
    --> p q : Fin 4  ⊢ flipM a nM p q = nM p q
    by_cases h : p = q <;> by_cases h' : q = 0 <;> simp_all +contextual [flipM, nM]
  have hb (x y) : φ (bond x y) = bond x y := by
    refine (map_sum ..).trans (Finset.sum_congr rfl fun c _ => ?_)
    --> c : Fin 3;  x✝ : c ∈ Finset.univ
    --> ⊢ φ ((11 / 100) • ((site x) (DM c) * (site y) (DM c)) - (19 / 100) • ((site x) (KM c) * (site y) (KM c))) = (11 / 100) • ((site x) (DM c) * (site y) (DM c)) - (19 / 100) • ((site x) (KM c) * (site y) (KM c))
    by_cases hc : c.1 = a <;> simp [hs, flipM_letters h c, hc]
  simp only [Hd, map_add, map_sum, hs, hn, hb]

theorem exists_groundState (L : ℕ) [NeZero L] (hL : 2 ≤ L) :
    ∃ S : GroundState (ZMod L) (Op (Tor L)), Etor L = S.e * (L : ℝ) ^ 2 := by
  have hT : (Htor L)ᵀ = Htor L := Hd_transpose ..
  have hs (X : Op (Tor L)) : star X = Xᵀ := rfl
  obtain ⟨ω, h1, h2, h3, h4, h5⟩ := exists_state hT
  --> ω : Matrix (Conf (Tor L)) (Conf (Tor L)) ℝ →ₗ[ℝ] ℝ;  h1 : ω 1 = 1
  --> h2 : ∀ (X : Matrix (Conf (Tor L)) (Conf (Tor L)) ℝ), ω Xᵀ = ω X
  --> h3 : ∀ (X : Matrix (Conf (Tor L)) (Conf (Tor L)) ℝ), (∀ (ψ : Conf (Tor L) → ℝ), 0 ≤ ψ ⬝ᵥ X *ᵥ ψ) → 0 ≤ ω X
  --> h4 : ∀ (X : Matrix (Conf (Tor L)) (Conf (Tor L)) ℝ), ω (X * Htor L) = lowest (Htor L) * ω X
  --> h5 : ∀ (φ : Matrix (Conf (Tor L)) (Conf (Tor L)) ℝ →ₐ[ℝ] Matrix (Conf (Tor L)) (Conf (Tor L)) ℝ), φ (Htor L) = Htor L → (∀ (X : Matrix (Conf (Tor L)) (Conf (Tor L)) ℝ), (φ X).trace = X.trace) → ∀ (X : Matrix (Conf (Tor L)) (Conf (Tor L)) ℝ), ω (φ X) = ω X
  have he (x : Tor L) : ω (site x nM + (1 / 2 : ℝ) • bondsAt site x) =
      ω (site 0 nM + (1 / 2 : ℝ) • bondsAt site 0) := by
    obtain ⟨φ, a, b, -, c, d⟩ := exists_turn 0 (-turn 0 x)
    --> φ : Op (Tor L) →ₐ[ℝ] Op (Tor L);  a : φ (Htor L) = Htor L
    --> b : ∀ (X : Op (Tor L)), trace (φ X) = trace X
    --> c : ∀ (x_1 : Tor L) (M : Matrix (Fin 4) (Fin 4) ℝ), φ ((site x_1) M) = (site (turn 0 x_1 + -turn 0 x)) M
    --> d : ∀ (x_1 : ZMod L × ZMod L), φ (bondsAt site x_1) = bondsAt site (turn 0 x_1 + -turn 0 x)
    rw [← h5 φ a b, map_add φ, map_smul φ, c, d, add_neg_cancel]
  refine ⟨⟨site, Htor L, ω, _, site_comm, site_transpose, hT, h1, h2, fun X => h3 _ fun ψ => ?_,
    fun X => ?_, fun X => ?_, Htor_local hL, he, fun g d => ?_, fun a h => ?_⟩, ?_⟩
  --> X : Op (Tor L);  ψ : Conf (Tor L) → ℝ  ⊢ 0 ≤ ψ ⬝ᵥ (star X * X) *ᵥ ψ
  · rw [hs, ← mulVec_mulVec, dot_mulVec_eq]
    --> ⊢ 0 ≤ Xᵀᵀ *ᵥ ψ ⬝ᵥ X *ᵥ ψ
    exact dot_self_nonneg _
  --> X : Op (Tor L)  ⊢ 0 ≤ ω (star X * (Htor L * X - X * Htor L))
  · have := h3 (Xᵀ * (Htor L * X) - lowest (Htor L) • (Xᵀ * X)) fun ψ => by
      --> ψ : Conf (Tor L) → ℝ  ⊢ 0 ≤ ψ ⬝ᵥ (Xᵀ * (Htor L * X) - lowest (Htor L) • (Xᵀ * X)) *ᵥ ψ
      simpa only [sub_mulVec, smul_mulVec, ← mulVec_mulVec, dotProduct_sub, dotProduct_smul,
        dot_mulVec_eq Xᵀ, transpose_transpose, sub_nonneg, smul_eq_mul] using lowest_mul_le _ _
    --> this : 0 ≤ ω (Xᵀ * (Htor L * X) - lowest (Htor L) • (Xᵀ * X))
    rwa [map_sub, map_smul, smul_eq_mul, ← h4, ← map_sub, mul_assoc, ← mul_sub] at this
  --> X : Op (Tor L)  ⊢ ω (Htor L * X) = ω (X * Htor L)
  · rw [← h2, transpose_mul, hT, h4, h4, h2]
  --> g : ℕ;  d : ZMod L × ZMod L
  --> ⊢ ∃ φ, φ (Htor L) = Htor L ∧ (∀ (X : Op (Tor L)), ω (φ X) = ω X) ∧ ∀ (x : ZMod L × ZMod L) (M : M4), φ ((site x) M) = (site (turn g x + d)) M
  · obtain ⟨φ, a, b, c, d, -⟩ := exists_turn g d
    --> φ : Op (Tor L) →ₐ[ℝ] Op (Tor L);  a : φ (Htor L) = Htor L
    --> b : ∀ (X : Op (Tor L)), trace (φ X) = trace X;  c : ∀ (X : Op (Tor L)), φ (star X) = star (φ X)
    --> d : ∀ (x : Tor L) (M : Matrix (Fin 4) (Fin 4) ℝ), φ ((site x) M) = (site (turn g x + d✝)) M
    --> ⊢ ∃ φ, φ (Htor L) = Htor L ∧ (∀ (X : Op (Tor L)), ω (φ X) = ω X) ∧ ∀ (x : ZMod L × ZMod L) (M : M4), φ ((site x) M) = (site (turn g x + d✝)) M
    exact ⟨⟨φ, c⟩, a, h5 φ a b, d⟩
  --> a : ℕ;  h : a < 3
  --> ⊢ ∃ φ, (∀ (X : Op (Tor L)), ω (φ X) = ω X) ∧ ∀ (x : ZMod L × ZMod L) (M : M4), φ ((site x) M) = (site x) (flipM a M)
  · obtain ⟨φ, a, b, c⟩ := exists_flip (fun b : Tor L × Fin 2 => b.1) (fun b => b.1 + dir b.2) h
    --> h : a✝ < 3;  φ : Op (Tor L) →ₐ[ℝ] Op (Tor L)
    --> a : φ (Hd (fun b => b.1) fun b => b.1 + dir b.2) = Hd (fun b => b.1) fun b => b.1 + dir b.2
    --> b : ∀ (X : Op (Tor L)), trace (φ X) = trace X
    --> c : ∀ (x : Tor L) (M : Matrix (Fin 4) (Fin 4) ℝ), φ ((site x) M) = (site x) (flipM a✝ M)
    --> ⊢ ∃ φ, (∀ (X : Op (Tor L)), ω (φ X) = ω X) ∧ ∀ (x : ZMod L × ZMod L) (M : M4), φ ((site x) M) = (site x) (flipM a✝ M)
    exact ⟨φ, h5 φ a b, c⟩
  --> ⊢ Etor L = { st := site, H := Htor L, ω := ω, e := ω ((site 0) nM + (1 / 2) • bondsAt site 0), comm := ⋯, star_st := ⋯, star_H := hT, one := h1, real := h2, pos := ⋯, ground := ⋯, stationary := ⋯, eom := ⋯, energy := he, sym := ⋯, flip := ⋯ }.e * ↑L ^ 2
  · have : Etor L = ω (Htor L) := by simpa [h1, Etor] using (h4 1).symm
    dsimp only
    --> ⊢ Etor L = ω ((site 0) nM + (1 / 2) • bondsAt site 0) * ↑L ^ 2
    rw [this, Htor_eq_density, map_sum, Finset.sum_congr rfl fun x _ => he x]
    --> ⊢ ∑ x, ω ((site 0) nM + (1 / 2) • bondsAt site 0) = ω ((site 0) nM + (1 / 2) • bondsAt site 0) * ↑L ^ 2
    simp only [Finset.sum_const, Finset.card_univ, Fintype.card_prod, ZMod.card, nsmul_eq_mul,
      Nat.cast_mul]
    --> ⊢ ↑L * ↑L * ω ((site 0) nM + (1 / 2) • bondsAt site 0) = ω ((site 0) nM + (1 / 2) • bondsAt site 0) * ↑L ^ 2
    ring

/-- To bound `value`, bound the energy of every `GroundState` on large tori. `s = 1`: upper, `s = -1`: lower. -/
theorem bound_of_groundStates (s b : ℝ) (n : ℕ)
    (h : ∀ L ≥ n, ∀ (A : Type) [Ring A] [Algebra ℝ A] [StarRing A] [StarModule ℝ A]
      (S : GroundState (ZMod L) A), s * (S.e - 3 / 4 - b) ≤ 0) : s * (value - b) ≤ 0 := by
  have := le_of_tendsto (((tendsto_Etor.sub_const (3 / 4)).sub_const b).const_mul s) (b := 0) <|
    (Filter.eventually_gt_atTop n).mono fun k hk => by
      --> k : ℕ;  hk : n < k  ⊢ s * (Etor (k + 1) / (↑k + 1) ^ 2 - 3 / 4 - b) ≤ 0
      obtain ⟨S, e⟩ := exists_groundState (k + 1) (by omega)
      --> S : GroundState (ZMod (k + 1)) (Op (Tor (k + 1)));  e : Etor (k + 1) = S.e * ↑(k + 1) ^ 2
      rw [e, Nat.cast_succ, mul_div_cancel_right₀ _ (by positivity)]
      --> ⊢ s * (S.e - 3 / 4 - b) ≤ 0
      exact h _ (by omega) _ S
  --> this : s * (value + 3 / 4 - 3 / 4 - b) ≤ 0
  simpa using this

end

end Dimer
end

section -- Base.Trivial
end

section -- CC.Alg
/-! States as elements of the commutative algebra `z x c * z x d = 0`, with the Euclidean inner product. -/

namespace Dimer.CC
open Matrix Function Finset
open scoped RealInnerProductSpace

noncomputable section

variable {V : Type*} [Fintype V] [DecidableEq V]

def Alg (V : Type*) := EuclideanSpace ℝ (Conf V)

instance : NormedAddCommGroup (Alg V) := inferInstanceAs (NormedAddCommGroup (EuclideanSpace ℝ _))
instance : InnerProductSpace ℝ (Alg V) := inferInstanceAs (InnerProductSpace ℝ (EuclideanSpace ℝ _))

/-- The amplitudes. -/
def co : Alg V ≃ₗ[ℝ] (Conf V → ℝ) := WithLp.linearEquiv 2 ℝ _

variable (F G H : Alg V) (s t : Conf V) (x y : V) (c d : Fin 3)

@[ext] theorem Alg.ext {F G : Alg V} (h : ∀ s, co F s = co G s) : F = G := co.injective (funext h)

theorem inner_eq : ⟪F, G⟫ = co F ⬝ᵥ co G := dotProduct_comm (co G) (co F)

theorem norm_sq_eq_dot : ‖F‖ ^ 2 = co F ⬝ᵥ co F := by rw [← inner_eq, real_inner_self_eq_norm_sq]

theorem norm_sq_eq : ‖F‖ ^ 2 = ∑ s, co F s ^ 2 := by rw [norm_sq_eq_dot]; /-> ⊢ co F ⬝ᵥ co F = ∑ s, co F s ^ 2 -/ simp [dotProduct, sq]

def supp : Finset V := {x | s x ≠ 0}

omit [DecidableEq V] in
@[simp, grind =] theorem mem_supp : x ∈ supp s ↔ s x ≠ 0 := by simp [supp]

omit [DecidableEq V] in
@[simp] theorem supp_eq_empty : supp s = ∅ ↔ s = 0 := by simp [supp, funext_iff]

omit [DecidableEq V] in
@[simp] theorem supp_zero : supp (0 : Conf V) = ∅ := by simp

@[simp] theorem supp_update : supp (update (β := fun _ => Fin 4) s x c.succ) = insert x (supp s) := by
  ext y; /-> y : V  ⊢ y ∈ supp (update s x c.succ) ↔ y ∈ insert x (supp s) -/ by_cases h : y = x <;> simp [h]

@[simp] theorem supp_update_zero : supp (update s x 0) = (supp s).erase x := by
  ext y; /-> y : V  ⊢ y ∈ supp (update s x 0) ↔ y ∈ (supp s).erase x -/ by_cases h : y = x <;> simp [h]

/-- Empties the sites outside `S`. -/
def res (S : Finset V) (s : Conf V) : Conf V := fun x => if x ∈ S then s x else 0

/-- The basis state `s`. -/
def mon : Alg V := co.symm (Pi.single s 1)

@[simp] theorem co_mon : co (mon t) s = if s = t then 1 else 0 := by simp [mon, Pi.single_apply]

theorem sum_mon : ∑ s, co F s • mon s = F := by ext; /-> s✝ : Conf V  ⊢ co (∑ s, co F s • mon s) s✝ = co F s✝ -/ simp

def zM (p : Fin 4) : Matrix (Fin 4) (Fin 4) ℝ := if p = 0 then 1 else single p 0 1

/-- Multiplication by `F`. -/
def lmul : Op V := ∑ t, co F t • tens fun x => zM (t x)

theorem lmul_comm : Commute (lmul F) (lmul G) := by
  refine .sum_left _ _ _ fun s _ => .sum_right _ _ _ fun t _ => .smul_left (.smul_right ?_ _) _
  --> s : Conf V;  x✝¹ : s ∈ univ;  t : Conf V;  x✝ : t ∈ univ
  --> ⊢ Commute (tens fun x => zM (s x)) (tens fun x => zM (t x))
  simp only [commute_iff_eq, tens_mul, zM]
  --> ⊢ (tens fun x => (if s x = 0 then 1 else single (s x) 0 1) * if t x = 0 then 1 else single (t x) 0 1) = tens fun x => (if t x = 0 then 1 else single (t x) 0 1) * if s x = 0 then 1 else single (s x) 0 1
  congr 1; funext x
  --> x : V
  --> ⊢ ((if s x = 0 then 1 else single (s x) 0 1) * if t x = 0 then 1 else single (t x) 0 1) = (if t x = 0 then 1 else single (t x) 0 1) * if s x = 0 then 1 else single (s x) 0 1
  split_ifs <;> simp [*, Ne.symm]

theorem tens_zM (u) : tens (fun x => zM (t x)) s u =
    if res (supp t) s = t ∧ res (supp t)ᶜ s = u then 1 else 0 := by
  simp only [funext_iff, ← forall_and, ← Fintype.prod_boole, tens_apply]
  --> ⊢ ∏ x, zM (t x) (s x) (u x) = ∏ i, if res (supp t) s i = t i ∧ res (supp t)ᶜ s i = u i then 1 else 0
  refine prod_congr rfl fun x _ => ?_
  --> x : V;  x✝ : x ∈ univ
  --> ⊢ zM (t x) (s x) (u x) = if res (supp t) s x = t x ∧ res (supp t)ᶜ s x = u x then 1 else 0
  by_cases h : t x = 0 <;> simp [h, res, zM, one_apply, single_apply, eq_comm (a := s x)]

instance : Mul (Alg V) := ⟨fun F G => co.symm (lmul F *ᵥ co G)⟩
instance : One (Alg V) := ⟨mon 0⟩

theorem co_mul_eq : co (F * G) = lmul F *ᵥ co G := rfl

theorem co_mul : co (F * G) s =
    ∑ t, if res (supp t) s = t then co F t * co G (res (supp t)ᶜ s) else 0 := by
  simp only [co_mul_eq, lmul, sum_mulVec]
  --> ⊢ (∑ i, (co F i • tens fun x => zM (i x)) *ᵥ co G) s = …
  simp [mulVec, dotProduct, tens_zM, ite_and]

@[simp] theorem co_one : co (1 : Alg V) s = if s = 0 then 1 else 0 := co_mon ..

attribute [irreducible] co

theorem Alg.mul_one : F * 1 = F := by
  ext s
  --> s : Conf V  ⊢ co (F * 1) s = co F s
  rw [co_mul, Fintype.sum_eq_single s]
  --> ⊢ (if res (supp s) s = s then co F s * co 1 (res (supp s)ᶜ s) else 0) = co F s
  · simp +contextual [funext_iff, res]
  --> ⊢ ∀ (x : Conf V), x ≠ s → (if res (supp x) s = x then co F x * co 1 (res (supp x)ᶜ s) else 0) = 0
  · simp [funext_iff, res]; /-> ⊢ ∀ (x : Conf V) (x_1 : V), ¬x x_1 = s x_1 → (∀ (x_2 : V), (if x x_2 = 0 then 0 else s x_2) = x x_2) → (∀ (x_2 : V), x x_2 = 0 → s x_2 = 0) → co F x = 0 -/ grind

theorem Alg.left_comm : F * (G * H) = G * (F * H) :=
  co.injective (by simp only [co_mul_eq, mulVec_mulVec, (lmul_comm F G).eq])

theorem Alg.comm : F * G = G * F := by simpa only [Alg.mul_one] using F.left_comm G 1

theorem Alg.mul_add : F * (G + H) = F * G + F * H := co.injective (by simp [co_mul_eq, mulVec_add])

theorem Alg.mul_smul (r : ℝ) : F * r • G = r • (F * G) := co.injective (by simp [co_mul_eq, mulVec_smul])

instance : CommRing (Alg V) where
  mul_assoc F G H := by rw [Alg.comm, Alg.left_comm, H.comm]
  one_mul F := by rw [Alg.comm, Alg.mul_one]
  mul_one := Alg.mul_one
  left_distrib := Alg.mul_add
  right_distrib F G H := by simp only [Alg.comm _ H, Alg.mul_add]
  zero_mul F := by simpa [F.comm] using F.mul_smul 0 0
  mul_zero F := by simpa using F.mul_smul 0 0
  mul_comm := Alg.comm

instance : Algebra ℝ (Alg V) :=
  .ofModule (fun r F G => by rw [Alg.comm, Alg.mul_smul, Alg.comm]) fun r F G => F.mul_smul G r

/-- A triplet of colour `c` at `x`. -/
def z : Alg V := mon (update 0 x c.succ)

theorem co_mon_mul : co (mon t * G) s =
    if res (supp t) s = t then co G (res (supp t)ᶜ s) else 0 := by
  rw [co_mul, Fintype.sum_eq_single t] <;> simp +contextual

@[simp] theorem co_z_mul : co (z x c * G) s = if s x = c.succ then co G (update s x 0) else 0 := by
  rw [z, co_mon_mul, supp_update]
  --> ⊢ (if res (insert x (supp 0)) s = update 0 x c.succ then co G (res (insert x (supp 0))ᶜ s) else 0) = …
  refine if_congr ?_ (congrArg _ ?_) rfl <;> simp [funext_iff, res, update_apply]
  --> ⊢ (∀ (x_1 : V), (if x_1 = x then s x_1 else 0) = if x_1 = x then c.succ else 0) ↔ s x = c.succ
  exact ⟨fun h => by simpa using h x, by grind⟩

@[simp] theorem z_mul_z : z x c * z x d = 0 := by
  ext; rw [← mul_one (z x d), co_z_mul, co_z_mul]; /-> s✝ : Conf V  ⊢ (if s✝ x = c.succ then if update s✝ x 0 x = d.succ then co 1 (update (update s✝ x 0) x 0) else 0 else 0) = co 0 s✝ -/ simp [d.succ_ne_zero.symm]

@[elab_as_elim] theorem Alg.ind {p : Alg V → Prop} (F) (one : p 1) (add : ∀ F G, p F → p G → p (F + G))
    (smul : ∀ (r : ℝ) F, p F → p (r • F)) (mul : ∀ x c F, p F → p (z x c * F)) : p F := by
  rw [← sum_mon F]
  --> ⊢ p (∑ s, co F s • mon s)
  refine sum_induction _ p add (by simpa using smul 0 1 one) fun s _ => smul _ _ ?_
  --> s : Conf V;  x✝ : s ∈ univ  ⊢ p (mon s)
  generalize h : supp s = S
  --> S : Finset V;  h : supp s = S
  induction S using Finset.induction generalizing s with
  --> h : supp s = ∅
  | empty => exact (supp_eq_empty s).1 h ▸ one
  | insert x S hx ih =>
    --> x : V;  hx : x ∉ S;  ih : ∀ s ∈ univ, supp s = S → p (mon s);  h : supp s = insert x S
    obtain ⟨c, hc⟩ := Fin.eq_succ_of_ne_zero ((mem_supp s x).1 (by simp [h]))
    --> c : Fin 3;  hc : s x = c.succ
    convert mul x c _ (ih (update s x 0) (mem_univ _) (by simp [h, hx]))
    --> ⊢ mon s = z x c * mon (update s x 0)
    ext t
    --> t : Conf V  ⊢ co (mon s) t = co (z x c * mon (update s x 0)) t
    rw [co_z_mul, co_mon, co_mon, ← ite_and]
    --> ⊢ (if t = s then 1 else 0) = if t x = c.succ ∧ update t x 0 = update s x 0 then 1 else 0
    refine if_congr ?_ rfl rfl
    --> ⊢ t = s ↔ t x = c.succ ∧ update t x 0 = update s x 0
    rw [update_eq_iff, funext_iff, ← and_forall_ne x]; /-> ⊢ (t x = s x ∧ ∀ (b : V), b ≠ x → t b = s b) ↔ t x = c.succ ∧ 0 = update s x 0 x ∧ ∀ (x_1 : V), x_1 ≠ x → t x_1 = update s x 0 x_1 -/ simp +contextual [hc]

/-- Multiplies each amplitude by a function of the set of occupied sites. -/
def dg (f : Finset V → ℝ) : Alg V →ₗ[ℝ] Alg V :=
  co.symm.conj (LinearMap.mulLeft ℝ fun s => f (supp s))

variable (f g : Finset V → ℝ) (w w' : V → ℝ) (Z Z' : Finset V)

@[simp] theorem co_dg : co (dg f F) s = f (supp s) * co F s := by simp [dg]

theorem dg_dg : dg f (dg g F) = dg (fun S => f S * g S) F := by ext; /-> s✝ : Conf V  ⊢ co ((dg f) ((dg g) F)) s✝ = co ((dg fun S => f S * g S) F) s✝ -/ simp [mul_assoc]

theorem inner_dg : ⟪dg f F, G⟫ = ⟪F, dg f G⟫ := by
  simp only [inner_eq, dotProduct, co_dg]
  --> ⊢ ∑ x, f (supp x) * co F x * co G x = ∑ x, co F x * (f (supp x) * co G x)
  exact sum_congr rfl fun _ _ => by ring

theorem dg_z_mul : dg (∏ y ∈ ·, w y) (z x c * F) = w x • (z x c * dg (∏ y ∈ ·, w y) F) := by
  ext s; /-> s : Conf V  ⊢ co ((dg fun x => ∏ y ∈ x, w y) (z x c * F)) s = co (w x • (z x c * (dg fun x => ∏ y ∈ x, w y) F)) s -/ simp +contextual [← mul_assoc, mul_prod_erase]

/-- The substitution `z x ↦ w x • z x`. -/
def scale : Alg V →ₐ[ℝ] Alg V :=
  have h : dg (∏ y ∈ ·, w y) 1 = 1 := by ext; /-> ⊢ co ((dg fun x => ∏ y ∈ x, w y) 1) s✝ = co 1 s✝ -/ simp +contextual
  .ofLinearMap (dg (∏ y ∈ ·, w y)) h fun F G => by
    --> ⊢ (dg fun x => ∏ y ∈ x, w y) (F * G) = (dg fun x => ∏ y ∈ x, w y) F * (dg fun x => ∏ y ∈ x, w y) G
    induction F using Alg.ind <;> simp [add_mul, mul_assoc, dg_z_mul, *]

theorem scale_eq : scale w F = dg (∏ y ∈ ·, w y) F := rfl

@[simp] theorem co_scale : co (scale w F) s = (∏ y ∈ supp s, w y) * co F s := by
  rw [scale_eq, co_dg]

@[simp] theorem scale_z : scale w (z x c) = w x • z x c := by
  simpa [← scale_eq] using dg_z_mul 1 x c w

@[simp] theorem scale_scale : scale w (scale w' F) = scale (w * w') F := by
  ext; /-> s✝ : Conf V  ⊢ co ((scale w) ((scale w') F)) s✝ = co ((scale (w * w')) F) s✝ -/ simp [prod_mul_distrib, mul_assoc]

@[simp] theorem scale_one : scale 1 F = F := by ext; /-> s✝ : Conf V  ⊢ co ((scale 1) F) s✝ = co F s✝ -/ simp

/-- The projector on `Z` being empty, that is the substitution `z x ↦ 0` for `x ∈ Z`. -/
def P : Alg V →ₐ[ℝ] Alg V := scale fun x => if x ∉ Z then 1 else 0

@[simp] theorem co_P : co (P Z F) s = if ∀ x ∈ Z, s x = 0 then co F s else 0 := by
  rw [P, co_scale, prod_boole]; /-> ⊢ (if ∀ i ∈ supp s, i ∉ Z then 1 else 0) * co F s = if ∀ x ∈ Z, s x = 0 then co F s else 0 -/ simp [not_imp_not]

theorem P_eq : P Z F = dg (if Disjoint Z · then 1 else 0) F := by ext; /-> s✝ : Conf V  ⊢ co ((P Z) F) s✝ = co ((dg fun x => if Disjoint Z x then 1 else 0) F) s✝ -/ simp [disjoint_left]

theorem P_z : P Z (z x c) = if x ∈ Z then 0 else z x c := by simp [P]

theorem P_P : P Z (P Z' F) = P (Z ∪ Z') F := by ext; /-> s✝ : Conf V  ⊢ co ((P Z) ((P Z') F)) s✝ = co ((P (Z ∪ Z')) F) s✝ -/ simp [or_imp, forall_and, ite_and]

theorem P_comm : P Z (P Z' F) = P Z' (P Z F) := by rw [P_P, P_P, union_comm]

@[simp] theorem P_idem : P Z (P Z F) = P Z F := by rw [P_P, union_self]

theorem P_insert : P (insert x Z) F = P Z (P {x} F) := by rw [P_comm, P_P, insert_eq]

@[simp] theorem P_empty : P ∅ F = F := by ext; /-> s✝ : Conf V  ⊢ co ((P ∅) F) s✝ = co F s✝ -/ simp

theorem P_scale : P Z (scale w F) = scale w (P Z F) := by ext; /-> s✝ : Conf V  ⊢ co ((P Z) ((scale w) F)) s✝ = co ((scale w) ((P Z) F)) s✝ -/ simp

theorem inner_P : ⟪P Z F, G⟫ = ⟪F, P Z G⟫ := by simp only [P_eq, inner_dg]

/-- The annihilator: the coefficient of `z x c`. -/
def D : Alg V →ₗ[ℝ] Alg V := co.symm.conj (site x (single 0 c.succ 1)).mulVecLin

theorem co_D_eq : co (D x c F) = site x (single 0 c.succ 1) *ᵥ co F := by simp [D]

@[simp] theorem co_D : co (D x c F) s = if s x = 0 then co F (update s x c.succ) else 0 := by
  simp [co_D_eq, site_mulVec, single_apply, ite_and, eq_comm (a := s x)]

theorem co_z_mul_eq : co (z x c * F) = site x (single c.succ 0 1) *ᵥ co F := by
  ext s; /-> s : Conf V  ⊢ co (z x c * F) s = ((site x) (single c.succ 0 1) *ᵥ co F) s -/ simp [site_mulVec, single_apply, ite_and, eq_comm (a := s x)]

theorem co_P_eq : co (P {x} F) = site x (single 0 0 1) *ᵥ co F := by
  ext s; /-> s : Conf V  ⊢ co ((P {x}) F) s = ((site x) (single 0 0 1) *ᵥ co F) s -/ simp +contextual [site_mulVec, single_apply, ite_and, eq_comm (a := s x)]

theorem inner_z_mul : ⟪z x c * F, G⟫ = ⟪F, D x c G⟫ := by
  simp [inner_eq, co_D_eq, co_z_mul_eq, dot_mulVec_eq, site_transpose]

theorem inner_D : ⟪D x c F, G⟫ = ⟪F, z x c * G⟫ := by
  rw [real_inner_comm, ← inner_z_mul, real_inner_comm]

theorem co_num : co (∑ c, z x c * D x c F) s = if s x = 0 then 0 else co F s := by
  obtain h | ⟨c, h⟩ := (s x).eq_zero_or_eq_succ
  --> h : s x = 0
  · simp [h, (Fin.succ_ne_zero _).symm]
  --> c : Fin 3;  h : s x = c.succ
  · simp [h]; /-> ⊢ co F (update s x c.succ) = co F s -/ simp [← h]

theorem split_at : P {x} F + ∑ c, z x c * D x c F = F := by
  ext; rw [map_add, Pi.add_apply, co_num]; /-> s✝ : Conf V  ⊢ (co ((P {x}) F) s✝ + if s✝ x = 0 then 0 else co F s✝) = co F s✝ -/ split <;> simp [*]

theorem norm_split : ‖P {x} F‖ ^ 2 + ∑ c, ‖D x c F‖ ^ 2 = ‖F‖ ^ 2 := by
  simp only [← real_inner_self_eq_norm_sq, inner_P, P_idem, inner_D, ← inner_sum, ← inner_add_right,
    split_at]

theorem D_dg : D x c (dg f F) = dg (fun S => f (insert x S)) (D x c F) := by ext; /-> s✝ : Conf V  ⊢ co ((D x c) ((dg f) F)) s✝ = co ((dg fun S => f (insert x S)) ((D x c) F)) s✝ -/ simp

theorem D_scale : D x c (scale w F) = w x • scale w (D x c F) := by
  ext; /-> s✝ : Conf V  ⊢ co ((D x c) ((scale w) F)) s✝ = co (w x • (scale w) ((D x c) F)) s✝ -/ simp +contextual [mul_assoc]

theorem D_P : D x c (P Z F) = if x ∈ Z then 0 else P Z (D x c F) := by simp [P, D_scale]

@[simp] theorem P_D : P {x} (D x c F) = D x c F := by ext; /-> s✝ : Conf V  ⊢ co ((P {x}) ((D x c) F)) s✝ = co ((D x c) F) s✝ -/ simp +contextual

@[simp] theorem D_D : D x c (D x d F) = 0 := by ext; /-> s✝ : Conf V  ⊢ co ((D x c) ((D x d) F)) s✝ = co 0 s✝ -/ simp

theorem D_comm : D x c (D y d F) = D y d (D x c F) := by
  rcases eq_or_ne x y with rfl | h
  --> ⊢ (D x c) ((D x d) F) = (D x d) ((D x c) F)
  · simp
  --> h : x ≠ y
  · ext; /-> s✝ : Conf V  ⊢ co ((D x c) ((D y d) F)) s✝ = co ((D y d) ((D x c) F)) s✝ -/ simp [h, h.symm, update_comm h, ← ite_and, and_comm]

@[simp] theorem D_one : D x c 1 = 0 := by simpa using D_P 1 x c {x}

theorem D_z_mul : D x c (z y d * F) =
    if y = x then if c = d then P {x} F else 0 else z y d * D x c F := by
  ext s
  --> s : Conf V
  --> ⊢ co ((D x c) (z y d * F)) s = co (if y = x then if c = d then (P {x}) F else 0 else z y d * (D x c) F) s
  rcases eq_or_ne y x with rfl | h
  --> ⊢ co ((D y c) (z y d * F)) s = co (if y = y then if c = d then (P {y}) F else 0 else z y d * (D y c) F) s
  · by_cases c = d <;> simp +contextual [*, eq_comm (a := s y)]
  --> h : y ≠ x
  · simp [h, h.symm, update_comm h, ← ite_and, and_comm]

theorem D_z : D x c (z y d) = if y = x ∧ c = d then 1 else 0 := by
  simpa [ite_and] using D_z_mul 1 x y c d

theorem D_mul : D x c (F * G) = D x c F * P {x} G + P {x} F * D x c G := by
  induction F using Alg.ind with
  --> ⊢ (D x c) (1 * G) = (D x c) 1 * (P {x}) G + (P {x}) 1 * (D x c) G
  | one => simp
  --> a✝¹ : (D x c) (F✝ * G) = (D x c) F✝ * (P {x}) G + (P {x}) F✝ * (D x c) G
  --> a✝ : (D x c) (G✝ * G) = (D x c) G✝ * (P {x}) G + (P {x}) G✝ * (D x c) G
  --> ⊢ (D x c) ((F✝ + G✝) * G) = (D x c) (F✝ + G✝) * (P {x}) G + (P {x}) (F✝ + G✝) * (D x c) G
  | add => simp [add_mul, *]; /-> ⊢ (D x c) F✝ * (P {x}) G + (P {x}) F✝ * (D x c) G + ((D x c) G✝ * (P {x}) G + (P {x}) G✝ * (D x c) G) = (D x c) F✝ * (P {x}) G + (D x c) G✝ * (P {x}) G + ((P {x}) F✝ * (D x c) G + (P {x}) G✝ * (D x c) G) -/ ring
  --> r✝ : ℝ;  a✝ : (D x c) (F✝ * G) = (D x c) F✝ * (P {x}) G + (P {x}) F✝ * (D x c) G
  --> ⊢ (D x c) (r✝ • F✝ * G) = (D x c) (r✝ • F✝) * (P {x}) G + (P {x}) (r✝ • F✝) * (D x c) G
  | smul => simp [*]
  --> y : V;  d : Fin 3;  h : (D x c) (F * G) = (D x c) F * (P {x}) G + (P {x}) F * (D x c) G
  --> ⊢ (D x c) (z y d * F * G) = (D x c) (z y d * F) * (P {x}) G + (P {x}) (z y d * F) * (D x c) G
  | mul y d F h => simp only [mul_assoc, D_z_mul]; /-> ⊢ (if y = x then if c = d then (P {x}) (F * G) else 0 else z y d * (D x c) (F * G)) = (if y = x then if c = d then (P {x}) F else 0 else z y d * (D x c) F) * (P {x}) G + (P {x}) (z y d * F) * (D x c) G -/ split_ifs <;> simp [*, P_z, mul_add, mul_assoc]

/-- A state is determined by its vacuum amplitude and recursions of this form. -/
theorem eq_zero_of_D {F : Alg V} (h0 : co F 0 = 0) (h : ∀ x c, P {x} F ∣ D x c F) : F = 0 := by
  suffices ∀ Z : Finset V, P Zᶜ F = 0 by simpa using this univ
  intro Z
  --> Z : Finset V
  induction Z using Finset.induction with
  --> ⊢ (P ∅ᶜ) F = 0
  | empty => ext s; /-> s : Conf V  ⊢ co ((P ∅ᶜ) F) s = co 0 s -/ simpa using fun h => (funext h : s = 0) ▸ h0
  | insert x Z hx ih =>
    --> x : V;  hx : x ∉ Z;  ih : (P Zᶜ) F = 0  ⊢ (P (insert x Z)ᶜ) F = 0
    rw [← insert_compl_insert hx, P_insert] at ih
    --> ih : (P (insert x Z)ᶜ) ((P {x}) F) = 0
    choose G hG using h x
    --> G : Fin 3 → Alg V;  hG : ∀ (c : Fin 3), (D x c) F = (P {x}) F * G c
    rw [← split_at F x]
    --> ⊢ (P (insert x Z)ᶜ) ((P {x}) F + ∑ c, z x c * (D x c) F) = 0
    simp only [map_add, map_sum, map_mul, hG, ih]; /-> ⊢ 0 + ∑ x_1, (P (insert x Z)ᶜ) (z x x_1) * (0 * (P (insert x Z)ᶜ) (G x_1)) = 0 -/ simp

attribute [irreducible] mon z dg scale P D

end

end Dimer.CC
end

section -- Gap.Parity
/-! The parity `(-1)^N` of the number of triplets. -/

namespace Dimer.Gap
open Matrix Function

noncomputable section

variable {V B : Type*} [Fintype V] [DecidableEq V] [Fintype B]

def parM : Matrix (Fin 4) (Fin 4) ℝ := diagonal fun p => if p = 0 then 1 else -1

/-- `(-1)^N`. -/
def par : Op V := tens fun _ => parM

theorem parM_mul_self : parM * parM = 1 := by simp +contextual [parM]

theorem par_mul_self : (par : Op V) * par = 1 := by simp only [par, tens_mul, parM_mul_self, tens_one]

omit [DecidableEq V] in
theorem par_eq : (par : Op V) = diagonal fun s => (-1) ^ (Finset.univ.filter (s · ≠ 0)).card := by
  ext s t
  --> s t : Conf V  ⊢ par s t = diagonal (fun s => (-1) ^ {x | s x ≠ 0}.card) s t
  simp only [par, parM, tens_apply, diagonal_apply, Finset.prod_ite_zero]
  --> ⊢ (if ∀ i ∈ Finset.univ, s i = t i then ∏ i, if s i = 0 then 1 else -1 else 0) = if s = t then (-1) ^ {x | s x ≠ 0}.card else 0
  simp [funext_iff, Finset.prod_ite]

omit [DecidableEq V] in
theorem par_transpose : (par : Op V)ᵀ = par := by simp [par_eq]

theorem par_mulVec_of_even {ψ : Conf V → ℝ}
    (h : ∀ s, Odd (Finset.univ.filter (s · ≠ 0)).card → ψ s = 0) : par *ᵥ ψ = ψ := by
  ext s
  --> s : Conf V  ⊢ (par *ᵥ ψ) s = ψ s
  rw [par_eq, mulVec_diagonal]
  --> ⊢ (-1) ^ {x | s x ≠ 0}.card * ψ s = ψ s
  rcases Nat.even_or_odd (Finset.univ.filter (s · ≠ 0)).card with e | e
  --> e : Even {x | s x ≠ 0}.card
  · rw [e.neg_one_pow, one_mul]
  --> e : Odd {x | s x ≠ 0}.card
  · rw [h s e, mul_zero]

/-- Conjugation by the parity. -/
def parHom : Op V →ₐ[ℝ] Op V :=
  .ofLinearMap (LinearMap.mulLeftRight ℝ (par, par)) (by simp [par_mul_self]) fun X Y => by
    --> ⊢ (LinearMap.mulLeftRight ℝ (par, par)) (X * Y) = (LinearMap.mulLeftRight ℝ (par, par)) X * (LinearMap.mulLeftRight ℝ (par, par)) Y
    simp [mul_assoc, ← mul_assoc par par, par_mul_self]

theorem parHom_apply (X : Op V) : parHom X = par * X * par := rfl

theorem par_mul (X : Op V) : par * X = parHom X * par := by
  rw [parHom_apply, mul_assoc _ par, par_mul_self, mul_one]

theorem parHom_site (x : V) (M) : parHom (site x M) = site x (parM * M * parM) := by
  simp only [parHom_apply, par, site_eq_tens, tens_mul]
  --> ⊢ (tens fun x_1 => parM * Pi.mulSingle x M x_1 * parM) = tens (Pi.mulSingle x (parM * M * parM))
  refine congrArg tens (funext fun y => ?_)
  --> y : V  ⊢ parM * Pi.mulSingle x M y * parM = Pi.mulSingle x (parM * M * parM) y
  rcases eq_or_ne y x with rfl | h
  --> ⊢ parM * Pi.mulSingle y M y * parM = Pi.mulSingle y (parM * M * parM) y
  · simp
  --> h : y ≠ x
  · simp [h, parM_mul_self]

theorem parM_nM : parM * nM * parM = nM := by
  ext p q
  --> p q : Fin 4  ⊢ (parM * nM * parM) p q = nM p q
  by_cases h : p = q <;> by_cases h' : q = 0 <;> simp_all [parM, nM]

theorem parM_DM (c) : parM * DM c * parM = -DM c := by
  ext p q
  --> p q : Fin 4  ⊢ (parM * DM c * parM) p q = (-DM c) p q
  by_cases h : p = 0 <;> by_cases h' : q = 0 <;>
    simp [parM, DM, h, h', (Fin.succ_ne_zero _).symm, neg_ite]

theorem parM_KM (c) : parM * KM c * parM = KM c := by
  ext p q
  --> p q : Fin 4  ⊢ (parM * KM c * parM) p q = KM c p q
  by_cases h : p = 0 <;> by_cases h' : q = 0 <;> simp [parM, KM, h, h', (Fin.succ_ne_zero _).symm]

theorem parHom_Hd (src tgt : B → V) : parHom (Hd src tgt) = Hd src tgt := by
  simp [Hd, bond, parHom_site, parM_nM, parM_DM, parM_KM]

theorem par_mul_Htor (L : ℕ) [NeZero L] : par * Htor L = Htor L * par := by
  rw [par_mul, Htor, parHom_Hd]

end

end Dimer.Gap
end

section -- CC.Exp
/-! The coupled-cluster state `exp T`: its residual, and integration by parts. -/

namespace Dimer.CC
open Matrix Function Finset
open scoped RealInnerProductSpace

noncomputable section

variable {V B : Type*} [Fintype V] [DecidableEq V] [Fintype B] {T T' ψ ψ' : Alg V} (F G : Alg V)
  (x y : V) (c d : Fin 3) (Z : Finset V)

theorem z_mul_P : z x c * P {x} F = z x c * F := by ext; /-> s✝ : Conf V  ⊢ co (z x c * (P {x}) F) s✝ = co (z x c * F) s✝ -/ simp

theorem z_congr {F G} (h : P {x} F = P {x} G) : z x c * F = z x c * G := by rw [← z_mul_P, h, z_mul_P]

theorem P_single : P {x} F = F - ∑ c, z x c * D x c F := eq_sub_of_add_eq (split_at ..)

/-- `ψ` is a multiple of `exp T`. -/
def IsExp (T ψ : Alg V) : Prop := ∀ x c, D x c ψ = D x c T * P {x} ψ

theorem IsExp.mul (h : IsExp T ψ) (h' : IsExp T' ψ') : IsExp (T + T') (ψ * ψ') := fun x c => by
  --> ⊢ (D x c) (ψ * ψ') = (D x c) (T + T') * (P {x}) (ψ * ψ')
  rw [D_mul, h, h', map_add, map_mul]; /-> ⊢ (D x c) T * (P {x}) ψ * (P {x}) ψ' + (P {x}) ψ * ((D x c) T' * (P {x}) ψ') = ((D x c) T + (D x c) T') * ((P {x}) ψ * (P {x}) ψ') -/ ring

theorem IsExp.smul (h : IsExp T ψ) (r : ℝ) : IsExp T (r • ψ) := fun x c => by simp [h x c]

theorem IsExp.scaled (h : IsExp T ψ) (w) : IsExp (scale w T) (scale w ψ) := fun x c => by
  --> ⊢ (D x c) ((scale w) ψ) = (D x c) ((scale w) T) * (P {x}) ((scale w) ψ)
  simp [D_scale, P_scale, h x c]

theorem IsExp.unique (h : IsExp T ψ) (h' : IsExp T ψ') (h0 : co ψ 0 = co ψ' 0) : ψ = ψ' :=
  sub_eq_zero.1 <| eq_zero_of_D (by simp [h0]) fun x c =>
    ⟨D x c T, by rw [map_sub, map_sub, h, h']; /-> ⊢ (D x c) T * (P {x}) ψ - (D x c) T * (P {x}) ψ' = ((P {x}) ψ - (P {x}) ψ') * (D x c) T -/ ring⟩

theorem exists_exp_one (T : Alg V) : ∃ ψ, IsExp T ψ ∧ P univ ψ = 1 := by
  rw [← sum_mon T]
  --> ⊢ ∃ ψ, IsExp (∑ s, co T s • mon s) ψ ∧ (P univ) ψ = 1
  refine sum_induction _ (fun T => ∃ ψ, IsExp T ψ ∧ P univ ψ = 1)
    (fun _ _ ⟨_, a, b⟩ ⟨_, c, d⟩ => ⟨_, a.mul c, by simp [b, d]⟩) ⟨1, by simp [IsExp]⟩ fun s _ => ?_
  --> s : Conf V;  x✝ : s ∈ univ  ⊢ ∃ ψ, IsExp (co T s • mon s) ψ ∧ (P univ) ψ = 1
  rcases eq_or_ne s 0 with rfl | h
  --> x✝ : 0 ∈ univ  ⊢ ∃ ψ, IsExp (co T 0 • mon 0) ψ ∧ (P univ) ψ = 1
  · exact ⟨1, by simp [IsExp, show mon 0 = (1 : Alg V) from rfl]⟩
  --> h : s ≠ 0
  obtain ⟨y, hy : s y ≠ 0⟩ := ne_iff.1 h
  --> y : V;  hy : s y ≠ 0
  have hP (Z x) (h : x ∈ Z) (hx : s x ≠ 0) : P Z (mon s) = 0 := by
    ext t; /-> t : Conf V  ⊢ co ((P Z) (mon s)) t = co 0 t -/ simpa using fun a (b : t = s) => hx (b ▸ a x h)
  refine ⟨1 + co T s • mon s, fun x c => ?_, by simp [hP _ y _ hy]⟩
  --> x : V;  c : Fin 3
  --> ⊢ (D x c) (1 + co T s • mon s) = (D x c) (co T s • mon s) * (P {x}) (1 + co T s • mon s)
  by_cases hx : s x = 0
  --> hx : s x = 0
  · have : D x c (mon s) = 0 := by ext t; /-> t : Conf V  ⊢ co ((D x c) (mon s)) t = co 0 t -/ simp [update_eq_iff, hx]
    simp [this]
  --> hx : ¬s x = 0
  · simp [hP _ x _ hx]

theorem exists_exp (T : Alg V) : ∃ ψ, IsExp T ψ ∧ ‖ψ‖ = 1 :=
  have ⟨ψ, h, e⟩ := exists_exp_one T
  ⟨_, h.smul _, norm_smul_inv_norm fun h => by simpa [h] using congr(co $e 0)⟩

theorem co_scale_neg : co (scale (-1) F) = Gap.par *ᵥ co F := by
  ext; /-> x✝ : Conf V  ⊢ co ((scale (-1)) F) x✝ = (Gap.par *ᵥ co F) x✝ -/ simp [Gap.par_eq, mulVec_diagonal, supp]

theorem IsExp.even (h : IsExp T ψ) (hT : scale (-1) T = T) : Gap.par *ᵥ co ψ = co ψ := by
  rw [← co_scale_neg, ← h.unique (ψ' := scale (-1) ψ) (by simpa [hT] using h.scaled (-1)) (by simp)]

theorem IsExp.P_eq (h : IsExp T ψ) (x) : P {x} ψ = (1 - ∑ c, z x c * D x c T) * ψ := by
  rw [P_single, sub_mul, sum_mul]
  --> ⊢ ψ - ∑ c, z x c * (D x c) ψ = 1 * ψ - ∑ i, z x i * (D x i) T * ψ
  simp only [h _ _, mul_assoc, mul_left_comm (z x _), z_mul_P, one_mul]

/-- `exp(-T) h_xy exp(T)`, for `T = T₀ + X·U + Y·V + X·W·Y`. -/
def eBond {A : Type*} [CommRing A] [Algebra ℝ A] (X Y U V : Fin 3 → A) (W : Fin 3 → Fin 3 → A) : A :=
  (11 / 100 : ℝ) • (X ⬝ᵥ Y + X ⬝ᵥ V * (1 - Y ⬝ᵥ V) + Y ⬝ᵥ U * (1 - X ⬝ᵥ U) +
    (∑ c, W c c + U ⬝ᵥ V) * ((1 - X ⬝ᵥ U) * (1 - Y ⬝ᵥ V) - ∑ c, ∑ d, X c * Y d * W c d)) +
  (19 / 100 : ℝ) • (∑ c, ∑ d, X c * Y d * W d c + X ⬝ᵥ V * Y ⬝ᵥ U - X ⬝ᵥ Y * (∑ c, W c c + U ⬝ᵥ V))

def eLoc (T : Alg V) (x y : V) : Alg V :=
  eBond (z x) (z y) (fun c => P {y} (D x c T)) (fun d => P {x} (D y d T)) fun c d => D x c (D y d T)

/-- `exp(-T) H exp(T) = E + R`. -/
def eTot (src tgt : B → V) (T : Alg V) : Alg V := dg (#·) T + ∑ b, eLoc T (src b) (tgt b)

theorem dg_card : dg (#·) F = ∑ x, ∑ c, z x c * D x c F := by
  ext s; rw [map_sum, Finset.sum_apply]; simp only [co_num]; /-> s : Conf V  ⊢ co ((dg fun x => ↑(#x)) F) s = ∑ x, if s x = 0 then 0 else co F s -/ simp [sum_ite, supp]

theorem nM_co : site x nM *ᵥ co F = co (∑ c, z x c * D x c F) := by
  ext; /-> x✝ : V → Fin 4  ⊢ ((site x) nM *ᵥ co F) x✝ = co (∑ c, z x c * (D x c) F) x✝ -/ rw [co_num, site_nM_mulVec]

theorem DM_co : site x (DM c) *ᵥ co F = co (z x c * F + D x c F) := by
  rw [map_add, co_z_mul_eq, co_D_eq, ← add_mulVec, ← map_add]
  --> ⊢ (site x) (DM c) *ᵥ co F = (site x) (single c.succ 0 1 + single 0 c.succ 1) *ᵥ co F
  congr 2; ext p q
  --> p q : Fin 4  ⊢ DM c p q = (single c.succ 0 1 + single 0 c.succ 1) p q
  simp only [DM, of_apply, Matrix.add_apply, single_apply]
  --> ⊢ (if p = 0 ∧ q = c.succ ∨ q = 0 ∧ p = c.succ then 1 else 0) = (if c.succ = p ∧ 0 = q then 1 else 0) + if 0 = p ∧ c.succ = q then 1 else 0
  norm_cast; revert c p q; /-> ⊢ ∀ (c : Fin 3) (p q : Fin 4), … -/ decide

theorem KM_co : site x (KM c) *ᵥ co F =
    co (z x (c + 1) * D x (c + 2) F - z x (c + 2) * D x (c + 1) F) := by
  simp only [map_sub, co_z_mul_eq, co_D_eq, mulVec_mulVec, ← map_mul, single_mul_single_same]
  --> ⊢ (site x) (KM c) *ᵥ co F = (site x) (single (c + 1).succ (c + 2).succ (1 * 1)) *ᵥ co F - (site x) (single (c + 2).succ (c + 1).succ (1 * 1)) *ᵥ co F
  rw [← sub_mulVec, ← map_sub]
  --> ⊢ (site x) (KM c) *ᵥ co F = (site x) (single (c + 1).succ (c + 2).succ (1 * 1) - single (c + 2).succ (c + 1).succ (1 * 1)) *ᵥ co F
  congr 2; ext p q
  --> p q : Fin 4
  --> ⊢ KM c p q = (single (c + 1).succ (c + 2).succ (1 * 1) - single (c + 2).succ (c + 1).succ (1 * 1)) p q
  simp [KM, single_apply, eq_comm, and_comm]

variable {x y}

theorem bond_co (h : x ≠ y) : bond x y *ᵥ co F = co (
    (11 / 100 : ℝ) • ∑ c, (z x c * z y c * F + z x c * D y c F + z y c * D x c F + D x c (D y c F)) +
    (19 / 100 : ℝ) • ∑ c, ∑ d, (z x c * z y d * D x d (D y c F) - z x c * z y c * D x d (D y d F))) := by
  simp only [bond, sum_mulVec, sub_mulVec, smul_mulVec, ← mulVec_mulVec, DM_co, KM_co]
  --> ⊢ ∑ x_1, ((11 / 100) • co (z x x_1 * (z y x_1 * F + (D y x_1) F) + (D x x_1) (z y x_1 * F + (D y x_1) F)) - (19 / 100) • co (z x (x_1 + 1) * (D x (x_1 + 2)) (z y (x_1 + 1) * (D y (x_1 + 2)) F - z y (x_1 + 2) * (D y (x_1 + 1)) F) - z x (x_1 + 2) * (D x (x_1 + 1)) (z y (x_1 + 1) * (D y (x_1 + 2)) F - z y (x_1 + 2) * (D y (x_1 + 1)) F))) = …
  simp only [← map_smul co, ← map_sub co, ← map_sum co]
  --> ⊢ co (∑ x_1, ((11 / 100) • … - (19 / 100) • …)) = …
  simp only [co.injective.eq_iff]
  --> ⊢ ∑ x_1, … = … + …
  simp [D_z_mul, h.symm, Fin.sum_univ_three, Algebra.smul_def]
  ring

theorem IsExp.D_D (h : IsExp T ψ) (n : x ≠ y) (c d) : D x c (D y d ψ) =
    (D x c (D y d T) + P {y} (D x c T) * P {x} (D y d T)) * P {y} (P {x} ψ) := by
  simp [h _ _, D_mul, D_P, n, P_comm ψ {x}]; /-> ⊢ (D x c) ((D y d) T) * (P {y}) ((P {x}) ψ) + (P {x}) ((D y d) T) * ((P {y}) ((D x c) T) * (P {y}) ((P {x}) ψ)) = … -/ ring

theorem IsExp.bond (h : IsExp T ψ) (n : x ≠ y) : bond x y *ᵥ co ψ = co (eLoc T x y * ψ) := by
  have e1 {x y} (n : x ≠ y) (c) :
      z y c * D x c ψ = z y c * (P {y} (D x c T) * ((1 - ∑ c, z x c * P {y} (D x c T)) * ψ)) :=
    z_congr _ _ (by simp [h x c, h.P_eq x, P_z, n])
  have e2 (c d F) : z x c * z y d * (F * P {y} (P {x} ψ)) = z x c * z y d * (F * ψ) := by
    linear_combination z x c * F * z_mul_P (P {x} ψ) y d + z y d * F * z_mul_P ψ x c
  have e3 (d) : z y d * D y d (P {x} ψ) =
      z y d * (P {x} (D y d T) * ((1 - ∑ c, z x c * P {y} (D x c T)) * ψ)) :=
    z_congr _ _ (by rw [D_P, h, map_mul (P {x}), P_comm ψ]; /-> d : Fin 3  ⊢ (P {y}) (if y ∈ {x} then 0 else (P {x}) ((D y d) T) * (P {y}) ((P {x}) ψ)) = (P {y}) ((P {x}) ((D y d) T) * ((1 - ∑ c, z x c * (P {y}) ((D x c) T)) * ψ)) -/ simp [h.P_eq x, P_z, n, n.symm])
  have e4 := h.P_eq x
  --> e4 : (P {x}) ψ = (1 - ∑ c, z x c * (D x c) T) * ψ
  conv at e4 => enter [2, 1, 2, 2, c]; rw [← split_at (D x c T) y]
  --> e4 : (P {x}) ψ = (1 - ∑ c, z x c * ((P {y}) ((D x c) T) + ∑ c_1, z y c_1 * (D y c_1) ((D x c) T))) * ψ
  rw [bond_co _ n]; congr 1
  --> ⊢ (11 / 100) • ∑ c, (z x c * z y c * ψ + z x c * (D y c) ψ + z y c * (D x c) ψ + (D x c) ((D y c) ψ)) + (19 / 100) • ∑ c, ∑ d, (z x c * z y d * (D x d) ((D y c) ψ) - z x c * z y c * (D x d) ((D y d) ψ)) = eLoc T x y * ψ
  simp only [e1 n, e1 n.symm, h.D_D n, e2]
  simp only [P_single (P {x} ψ) y, e3]
  simp only [e4, eLoc, eBond, dotProduct, Fin.sum_univ_three, Algebra.smul_def, D_comm T y x]
  ring

/-- The coupled-cluster identity. -/
theorem IsExp.Hd (h : IsExp T ψ) {src tgt : B → V} (n : ∀ b, src b ≠ tgt b) :
    Hd src tgt *ᵥ co ψ = co (eTot src tgt T * ψ) := by
  simp only [Dimer.Hd, eTot, add_mulVec, sum_mulVec, nM_co, h.bond (n _), dg_card, add_mul, sum_mul,
    map_add, map_sum, h _ _, mul_assoc, mul_left_comm (z _ _), z_mul_P]

/-- `⟨Gᵀ P_Z F⟩`. -/
def mom (ψ : Alg V) (Z : Finset V) : Alg V →ₗ[ℝ] Alg V →ₗ[ℝ] ℝ :=
  (innerₗ _).compl₁₂ (.mulRight ℝ ψ) ((P Z).toLinearMap ∘ₗ .mulRight ℝ ψ)

theorem mom_eq : mom ψ Z G F = ⟪G * ψ, P Z (F * ψ)⟫ := by simp [mom]

attribute [irreducible] mom

theorem mom_eq' : mom ψ Z G F = ⟪P Z G * P Z ψ, P Z F * P Z ψ⟫ := by
  simp only [← map_mul, inner_P, P_idem, mom_eq]

theorem mom_comm : mom ψ Z G F = mom ψ Z F G := by rw [mom_eq', mom_eq', real_inner_comm]

theorem mom_P : mom ψ Z G (P Z F) = mom ψ Z G F := by simp [mom_eq']

theorem mom_empty : mom ψ ∅ G F = co (G * ψ) ⬝ᵥ co (F * ψ) := by rw [mom_eq, P_empty, inner_eq]

/-- Integration by parts: a leg either meets a leg of the other side, or starts a cluster there. -/
theorem IsExp.leg (h : IsExp T ψ) (x c) : mom ψ Z (z x c * G) F =
    if x ∈ Z then 0 else mom ψ (insert x Z) G (D x c F + D x c T * F) := by
  simp only [mom_eq, mul_assoc, inner_z_mul, D_P, P_insert]
  --> ⊢ ⟪G * ψ, if x ∈ Z then 0 else (P Z) ((D x c) (F * ψ))⟫ = if x ∈ Z then 0 else ⟪G * ψ, (P Z) ((P {x}) (((D x c) F + (D x c) T * F) * ψ))⟫
  rw [show D x c (F * ψ) = P {x} ((D x c F + D x c T * F) * ψ) by simp [D_mul, h x c]; /-> ⊢ (D x c) F * (P {x}) ψ + (P {x}) F * ((D x c) T * (P {x}) ψ) = ((D x c) F + (D x c) T * (P {x}) F) * (P {x}) ψ -/ ring]
  --> ⊢ ⟪G * ψ, if x ∈ Z then 0 else …⟫ = if x ∈ Z then 0 else ⟪G * ψ, (P Z) ((P {x}) (((D x c) F + (D x c) T * F) * ψ))⟫
  split <;> simp

/-- Removing a projector. -/
theorem IsExp.hole (h : IsExp T ψ) (x) : mom ψ (insert x Z) G F =
    mom ψ Z G (P {x} F * (1 - ∑ c, z x c * D x c T)) := by
  rw [mom_eq, mom_eq, P_insert, map_mul, h.P_eq, mul_assoc]

end

end Dimer.CC
end

section -- CC.Bound
/-! A priori bounds: operator norms of creation polynomials, and occupation probabilities by tilting. -/

namespace Dimer.CC
open Function Finset
open scoped RealInnerProductSpace

noncomputable section

variable {V ι : Type*} [Fintype V] [DecidableEq V] [Fintype ι] {T ψ F G : Alg V} {S A B : Finset V}
  {x y : V}

/-- The colour tensors on exactly the sites `S`. -/
def On (S : Finset V) : Submodule ℝ (Alg V) where
  carrier := {F | ∀ s, supp s ≠ S → co F s = 0}
  add_mem' := by simp +contextual
  zero_mem' := by simp
  smul_mem' := by simp +contextual

theorem mem_On : F ∈ On S ↔ ∀ s, supp s ≠ S → co F s = 0 := .rfl

theorem on_mon (s : Conf V) : mon s ∈ On (supp s) := fun t h => by
  --> ⊢ co (mon s) t = 0
  simpa using mt (congrArg supp) h

theorem on_one : (1 : Alg V) ∈ On ∅ := by simp [mem_On]

theorem on_z (x : V) (c) : z x c ∈ On {x} := by simpa [z] using on_mon (update 0 x c.succ)

theorem supp_res (s) : supp (res S s) = S ∩ supp s := by ext; /-> a✝ : V  ⊢ a✝ ∈ supp (res S s) ↔ a✝ ∈ S ∩ supp s -/ simp [res]

theorem dg_mul (h : F ∈ On A) (f G) : dg f (F * G) = F * dg (fun S => f (A ∪ S)) G := by
  ext s
  --> s : Conf V  ⊢ co ((dg f) (F * G)) s = co (F * (dg fun S => f (A ∪ S)) G) s
  simp only [co_dg, co_mul, mul_sum]
  --> ⊢ (∑ i, f (supp s) * if res (supp i) s = i then co F i * co G (res (supp i)ᶜ s) else 0) = ∑ x, if res (supp x) s = x then co F x * (f (A ∪ supp (res (supp x)ᶜ s)) * co G (res (supp x)ᶜ s)) else 0
  refine sum_congr rfl fun t _ => ?_
  --> t : Conf V;  x✝ : t ∈ univ
  --> ⊢ (f (supp s) * if res (supp t) s = t then co F t * co G (res (supp t)ᶜ s) else 0) = if res (supp t) s = t then co F t * (f (A ∪ supp (res (supp t)ᶜ s)) * co G (res (supp t)ᶜ s)) else 0
  rcases ne_or_eq (supp t) A with n | rfl
  --> n : supp t ≠ A
  · simp [h t n]
  --> h : F ∈ On (supp t)
  --> ⊢ … = if res (supp t) s = t then co F t * (f (supp t ∪ supp (res (supp t)ᶜ s)) * co G (res (supp t)ᶜ s)) else 0
  split_ifs with e
  --> e : res (supp t) s = t  ⊢ f (supp s) * (co F t * co G (res (supp t)ᶜ s)) = …
  · have := congrArg supp e
    --> this : supp (res (supp t) s) = supp t
    rw [supp_res, inter_eq_left] at this
    --> this : supp t ⊆ supp s
    simp [supp_res, union_inter_distrib_left, union_eq_right.2 this, mul_left_comm]
  --> e : ¬res (supp t) s = t  ⊢ f (supp s) * 0 = 0
  · simp

theorem dg_on (h : F ∈ On S) (f) : dg f F = f S • F := by
  ext s; /-> s : Conf V  ⊢ co ((dg f) F) s = co (f S • F) s -/ by_cases e : supp s = S <;> simp [e, h s]

theorem on_mul (h : F ∈ On A) (h' : G ∈ On B) : F * G ∈ On (A ∪ B) := fun s n => by
  --> ⊢ co (F * G) s = 0
  simpa [dg_on h', n] using congr(co $(dg_mul h (if · = A ∪ B then 0 else 1) G) s)

theorem scale_on (h : F ∈ On S) (w) : scale w F = (∏ y ∈ S, w y) • F := by rw [scale_eq, dg_on h]

theorem P_on (h : F ∈ On S) (Z) : P Z F = if Disjoint Z S then F else 0 := by simp [P_eq, dg_on h]

theorem D_on (h : F ∈ On S) (hx : x ∉ S) (c) : D x c F = 0 := by
  simpa [P_on h, hx] using D_P F x c {x}

theorem on_D (h : F ∈ On S) (x c) : D x c F ∈ On (S.erase x) := fun s n => by
  --> ⊢ co ((D x c) F) s = 0
  simpa using fun e : s x = 0 => h (update s x c.succ) fun a => by simp [← a, e] at n

theorem mul_P (h : P {x} F = 0) (G) : F * P {x} G = F * G := by
  rw [← split_at F x]; /-> ⊢ ((P {x}) F + ∑ c, z x c * (D x c) F) * (P {x}) G = ((P {x}) F + ∑ c, z x c * (D x c) F) * G -/ simp only [h, zero_add, sum_mul, mul_right_comm _ (D x _ F), z_mul_P]

theorem mul_on (h : F ∈ On A) (h' : G ∈ On B) (n : ¬Disjoint A B) : F * G = 0 := by
  obtain ⟨x, a, b⟩ := not_disjoint_iff.1 n
  --> x : V;  a : x ∈ A;  b : x ∈ B
  rw [← mul_P (x := x)] <;> simp [P_on h, P_on h', a, b]

theorem on_empty (h : F ∈ On ∅) : F = co F 0 • 1 := by
  ext s; /-> s : Conf V  ⊢ co F s = co (co F 0 • 1) s -/ by_cases e : s = 0 <;> simp [e, h s]

instance : NormOneClass (Alg V) :=
  ⟨(sq_eq_sq₀ (norm_nonneg _) zero_le_one).1 (by simp [norm_sq_eq])⟩

theorem norm_mul_on (h : F ∈ On S) (G) : ‖F * G‖ = ‖F‖ * ‖P S G‖ := by
  induction S using Finset.induction generalizing F G with
  --> h : F ∈ On ∅  ⊢ ‖F * G‖ = ‖F‖ * ‖(P ∅) G‖
  | empty => rw [on_empty h]; /-> ⊢ ‖co F 0 • 1 * G‖ = ‖co F 0 • 1‖ * ‖(P ∅) G‖ -/ simp [norm_smul]
  | insert x S hx ih =>
    --> x : V;  hx : x ∉ S;  ih : ∀ {F : Alg V}, F ∈ On S → ∀ (G : Alg V), ‖F * G‖ = ‖F‖ * ‖(P S) G‖
    --> h : F ∈ On (insert x S)  ⊢ ‖F * G‖ = ‖F‖ * ‖(P (insert x S)) G‖
    rw [← sq_eq_sq₀ (by positivity) (by positivity), mul_pow, ← norm_split _ x, ← norm_split F x]
    --> ⊢ ‖(P {x}) (F * G)‖ ^ 2 + ∑ c, ‖(D x c) (F * G)‖ ^ 2 = (‖(P {x}) F‖ ^ 2 + ∑ c, ‖(D x c) F‖ ^ 2) * ‖(P (insert x S)) G‖ ^ 2
    simp [D_mul, P_on h, ih (erase_insert hx ▸ on_D h x _), P_insert, mul_pow, sum_mul]

theorem norm_P_le (Z) (F : Alg V) : ‖P Z F‖ ≤ ‖F‖ := by
  refine le_of_sq_le_sq ?_ (norm_nonneg _)
  --> ⊢ ‖(P Z) F‖ ^ 2 ≤ ‖F‖ ^ 2
  simp only [norm_sq_eq, co_P]
  --> ⊢ ∑ x, (if ∀ x_1 ∈ Z, x x_1 = 0 then co F x else 0) ^ 2 ≤ ∑ s, co F s ^ 2
  exact sum_le_sum fun s _ => by split <;> simp [sq_nonneg]

theorem norm_mul_le_on (h : F ∈ On S) (G) : ‖F * G‖ ≤ ‖F‖ * ‖G‖ := by grw [norm_mul_on h, norm_P_le]

/-- The projector on `S` being full. -/
def occ (S : Finset V) : Alg V →ₗ[ℝ] Alg V := dg (if S ⊆ · then 1 else 0)

theorem occ_mul (h : F ∈ On A) (S G) : occ S (F * G) = F * occ (S \ A) G := by
  simp only [occ, dg_mul h, show ∀ B, S \ A ⊆ B ↔ S ⊆ A ∪ B from fun _ => sdiff_le_iff]

@[simp] theorem occ_empty (F : Alg V) : occ ∅ F = F := by ext; /-> s✝ : Conf V  ⊢ co ((occ ∅) F) s✝ = co F s✝ -/ simp [occ]

theorem abs_mom_le (hG : G ∈ On B) (hF : F ∈ On A) (ψ Z) :
    |mom ψ Z G F| ≤ ‖G‖ * ‖occ (A \ B) ψ‖ * (‖F‖ * ‖occ (B \ A) ψ‖) := by
  have : ⟪occ B (G * ψ), P Z (occ A (F * ψ))⟫ = ⟪occ A (G * ψ), P Z (occ B (F * ψ))⟫ := by
    simp only [occ, P_eq, inner_dg, dg_dg]; congr 3; ext; /-> ⊢ (if B ⊆ x✝ then 1 else 0) * ((if Disjoint Z x✝ then 1 else 0) * if A ⊆ x✝ then 1 else 0) = (if A ⊆ x✝ then 1 else 0) * ((if Disjoint Z x✝ then 1 else 0) * if B ⊆ x✝ then 1 else 0) -/ ring
  simp only [occ_mul hG, occ_mul hF, Finset.sdiff_self, occ_empty] at this
  --> this : ⟪G * ψ, (P Z) (F * ψ)⟫ = ⟪G * (occ (A \ B)) ψ, (P Z) (F * (occ (B \ A)) ψ)⟫
  grw [mom_eq, this, abs_real_inner_le_norm, norm_P_le, norm_mul_le_on hG, norm_mul_le_on hF]

/-- Multiplication by the column `U` has norm at most `g`. -/
def Bd (U : ι → Alg V) (g : ℝ) : Prop := 0 ≤ g ∧ ∀ χ, ∑ i, ‖U i * χ‖ ^ 2 ≤ (g * ‖χ‖) ^ 2

variable {U U' : ι → Alg V} {g g' g'' : ℝ}

theorem sum_sq_add_le (h : ∑ i, ‖U i‖ ^ 2 ≤ g ^ 2) (h' : ∑ i, ‖U' i‖ ^ 2 ≤ g' ^ 2) (p : 0 ≤ g)
    (p' : 0 ≤ g') : ∑ i, ‖U i + U' i‖ ^ 2 ≤ (g + g') ^ 2 := by
  have e (U : ι → Alg V) : ∑ i, ‖U i‖ ^ 2 = ‖WithLp.toLp 2 U‖ ^ 2 := by rw [PiLp.norm_sq_eq_of_L2]
  rw [e, sq_le_sq₀ (norm_nonneg _) (by positivity)] at h h' ⊢
  --> h : ‖WithLp.toLp 2 U‖ ≤ g;  h' : ‖WithLp.toLp 2 U'‖ ≤ g'
  --> ⊢ ‖WithLp.toLp 2 fun i => U i + U' i‖ ≤ g + g'
  exact norm_add_le_of_le h h'

theorem Bd.mono (h : Bd U g) (l : g ≤ g') : Bd U g' :=
  ⟨h.1.trans l, fun χ => by have := h.1; /-> this : 0 ≤ g  ⊢ ∑ i, ‖U i * χ‖ ^ 2 ≤ (g' * ‖χ‖) ^ 2 -/ grw [h.2, l]⟩

theorem Bd.zero : Bd (0 : ι → Alg V) 0 := by simp [Bd]

theorem Bd.add (h : Bd U g) (h' : Bd U' g') : Bd (U + U') (g + g') :=
  ⟨add_nonneg h.1 h'.1, fun χ => by
    --> ⊢ ∑ i, ‖(U + U') i * χ‖ ^ 2 ≤ ((g + g') * ‖χ‖) ^ 2
    have := h.1; have := h'.1
    --> this✝ : 0 ≤ g;  this : 0 ≤ g'
    simpa [add_mul] using sum_sq_add_le (h.2 χ) (h'.2 χ) (by positivity) (by positivity)⟩

theorem Bd.smul (h : Bd U g) (r : ℝ) : Bd (r • U) (|r| * g) :=
  ⟨mul_nonneg (abs_nonneg _) h.1, fun χ => by
    --> ⊢ ∑ i, ‖(r • U) i * χ‖ ^ 2 ≤ (|r| * g * ‖χ‖) ^ 2
    simpa [norm_smul, mul_pow, mul_sum, mul_assoc] using mul_le_mul_of_nonneg_left (h.2 χ) (sq_nonneg r)⟩

theorem Bd.sum {κ} {J : Finset κ} {U : κ → ι → Alg V} {g : κ → ℝ} (h : ∀ j ∈ J, Bd (U j) (g j)) :
    Bd (∑ j ∈ J, U j) (∑ j ∈ J, g j) := by
  induction J using Finset.cons_induction <;> simp_all [Bd.zero, Bd.add]

/-- A leaf of the trie. -/
theorem Bd.on (h : ∀ i, U i ∈ On S) (p : 0 ≤ g) (l : ∑ i, ‖U i‖ ^ 2 ≤ g ^ 2) : Bd U g :=
  ⟨p, fun χ => by
    --> ⊢ ∑ i, ‖U i * χ‖ ^ 2 ≤ (g * ‖χ‖) ^ 2
    grw [mul_pow, ← l, sum_mul]
    --> ⊢ ∑ i, ‖U i * χ‖ ^ 2 ≤ ∑ i, ‖U i‖ ^ 2 * ‖χ‖ ^ 2
    exact sum_le_sum fun i _ => by grw [norm_mul_le_on (h i), mul_pow]⟩

theorem Bd.D (h : F ∈ On S) (x) : Bd (D x · F) ‖F‖ :=
  .on (on_D h x) (norm_nonneg _) (by simp [← norm_split F x])

/-- A node of the trie: `U` avoids `y` and `U'` contains it. The least `g''` is `g'/2 + √(g² + g'²/4)`. -/
theorem Bd.split (h : Bd U g) (h' : Bd U' g') (e : ∀ i, P {y} (U i) = U i) (e' : ∀ i, P {y} (U' i) = 0)
    (l : g' ≤ g'') (l' : g ^ 2 + g' * g'' ≤ g'' ^ 2) : Bd (U + U') g'' := by
  have p := h.1; have p' := h'.1
  --> p : 0 ≤ g;  p' : 0 ≤ g'
  refine ⟨p'.trans l, fun χ => ?_⟩
  --> χ : Alg V  ⊢ ∑ i, ‖(U + U') i * χ‖ ^ 2 ≤ (g'' * ‖χ‖) ^ 2
  have n (F : Alg V) : ‖F‖ ^ 2 = ‖P {y} F‖ ^ 2 + ‖F - P {y} F‖ ^ 2 := by
    rw [← norm_split F y, ← norm_split (F - _) y]; /-> ⊢ ‖(P {y}) F‖ ^ 2 + ∑ c, ‖(CC.D y c) F‖ ^ 2 = ‖(P {y}) F‖ ^ 2 + (‖(P {y}) (F - (P {y}) F)‖ ^ 2 + ∑ c, ‖(CC.D y c) (F - (P {y}) F)‖ ^ 2) -/ simp [D_P]
  have a (i) : ‖(U + U') i * χ‖ ^ 2 = ‖U i * P {y} χ‖ ^ 2 + ‖U i * (χ - P {y} χ) + U' i * P {y} χ‖ ^ 2 := by
    rw [n]; simp [e, e', mul_P (e' i)]; congr 1; /-> ⊢ (U i + U' i) * χ - U i * (P {y}) χ = U i * (χ - (P {y}) χ) + U' i * χ -/ ring
  simp only [a, sum_add_distrib]
  --> ⊢ ∑ x, ‖U x * (P {y}) χ‖ ^ 2 + ∑ x, ‖U x * (χ - (P {y}) χ) + U' x * (P {y}) χ‖ ^ 2 ≤ (g'' * ‖χ‖) ^ 2
  grw [h.2, sum_sq_add_le (h.2 _) (h'.2 _) (by positivity) (by positivity), mul_pow g'', n χ]
  --> ⊢ (g * ‖(P {y}) χ‖) ^ 2 + (g * ‖χ - (P {y}) χ‖ + g' * ‖(P {y}) χ‖) ^ 2 ≤ g'' ^ 2 * (‖(P {y}) χ‖ ^ 2 + ‖χ - (P {y}) χ‖ ^ 2)
  generalize ‖P {y} χ‖ = a, ‖χ - P {y} χ‖ = b
  --> a b : ℝ  ⊢ (g * a) ^ 2 + (g * b + g' * a) ^ 2 ≤ g'' ^ 2 * (a ^ 2 + b ^ 2)
  rcases p'.eq_or_lt with rfl | p'
  --> h' : Bd U' 0;  l : 0 ≤ g'';  l' : g ^ 2 + 0 * g'' ≤ g'' ^ 2;  p' : 0 ≤ 0
  --> ⊢ (g * a) ^ 2 + (g * b + 0 * a) ^ 2 ≤ g'' ^ 2 * (a ^ 2 + b ^ 2)
  · linear_combination (a ^ 2 + b ^ 2) * l'
  --> p' : 0 < g'
  have : 2 * g * a * b ≤ (g'' - g') * a ^ 2 + g'' * b ^ 2 := le_of_mul_le_mul_left
    (by linear_combination a ^ 2 * l' + sq_nonneg (g * a - g'' * b)) (p'.trans_le l)
  linear_combination (a ^ 2 + b ^ 2) * l' + g' * this

/-- The part of degree one, by a Schur test. Any `μ` will do. -/
theorem Bd.linear (t : V → ℝ) {τ μ : ℝ} (p : 0 ≤ g) (hτ : ∑ y, |t y| ≤ τ)
    (l : (τ + μ) ^ 2 / 4 + ∑ y, max 0 (3 * t y ^ 2 - μ * |t y|) ≤ g ^ 2) :
    Bd (fun c => ∑ y, t y • z y c) g := by
  refine ⟨p, fun χ => ?_⟩
  --> χ : Alg V  ⊢ ∑ i, ‖(fun c => ∑ y, t y • z y c) i * χ‖ ^ 2 ≤ (g * ‖χ‖) ^ 2
  let a (x y) := |t x| * |t y| * ∑ c, ‖CC.D y c (P {x} χ)‖ ^ 2
  have e (x y) : ∑ c, ⟪t x • z x c * χ, t y • z y c * χ⟫ ≤
      (if x = y then 3 * t x ^ 2 * ‖P {x} χ‖ ^ 2 else 0) + (a x y + a y x) / 2 := by
    simp only [smul_mul_assoc, real_inner_smul_left, real_inner_smul_right]
    --> ⊢ ∑ x_1, t y * (t x * ⟪z x x_1 * χ, z y x_1 * χ⟫) ≤ …
    rcases eq_or_ne x y with rfl | n
    --> ⊢ ∑ x_1, t x * (t x * ⟪z x x_1 * χ, z x x_1 * χ⟫) ≤ (if x = x then 3 * t x ^ 2 * ‖(P {x}) χ‖ ^ 2 else 0) + (a x x + a x x) / 2
    · rw [← real_inner_self_eq_norm_sq]
      --> ⊢ … ≤ (if x = x then 3 * t x ^ 2 * ⟪(P {x}) χ, (P {x}) χ⟫ else 0) + (a x x + a x x) / 2
      simp only [inner_z_mul, inner_P]; simp [a, D_P, D_z_mul]; /-> ⊢ 3 * (t x * (t x * ⟪χ, (P {x}) χ⟫)) ≤ 3 * t x ^ 2 * ⟪χ, (P {x}) χ⟫ -/ linarith
    --> n : x ≠ y
    simp only [a, if_neg n, zero_add, mul_sum, ← sum_add_distrib, sum_div]
    --> ⊢ … ≤ ∑ i, (|t x| * |t y| * ‖(CC.D y i) ((P {x}) χ)‖ ^ 2 + |t y| * |t x| * ‖(CC.D x i) ((P {y}) χ)‖ ^ 2) / 2
    refine sum_le_sum fun c _ => ?_
    --> c : Fin 3;  x✝ : c ∈ univ
    --> ⊢ t y * (t x * ⟪z x c * χ, z y c * χ⟫) ≤ (|t x| * |t y| * ‖(CC.D y c) ((P {x}) χ)‖ ^ 2 + |t y| * |t x| * ‖(CC.D x c) ((P {y}) χ)‖ ^ 2) / 2
    rw [← z_mul_P, ← z_mul_P χ y, inner_z_mul, D_z_mul, if_neg n.symm, ← inner_D]
    --> ⊢ t y * (t x * ⟪(CC.D y c) ((P {x}) χ), (CC.D x c) ((P {y}) χ)⟫) ≤ …
    refine (le_abs_self _).trans ?_
    --> ⊢ |t y * (t x * ⟪(CC.D y c) ((P {x}) χ), (CC.D x c) ((P {y}) χ)⟫)| ≤ (|t x| * |t y| * ‖(CC.D y c) ((P {x}) χ)‖ ^ 2 + |t y| * |t x| * ‖(CC.D x c) ((P {y}) χ)‖ ^ 2) / 2
    grw [abs_mul, abs_mul, abs_real_inner_le_norm]
    --> ⊢ |t y| * (|t x| * (‖(CC.D y c) ((P {x}) χ)‖ * ‖(CC.D x c) ((P {y}) χ)‖)) ≤ …
    linear_combination |t x| * |t y| / 2 * sq_nonneg (‖CC.D y c (P {x} χ)‖ - ‖CC.D x c (P {y} χ)‖)
  have e := sum_le_sum (s := univ) fun y _ => sum_le_sum (s := univ) fun x _ => e x y
  --> e : ∑ i, ∑ i_1, ∑ c, ⟪t i_1 • z i_1 c * χ, t i • z i c * χ⟫ ≤ ∑ i, ∑ i_1, ((if i_1 = i then 3 * t i_1 ^ 2 * ‖(P {i_1}) χ‖ ^ 2 else 0) + (a i_1 i + a i i_1) / 2)
  refine le_trans (le_of_eq ?_) (e.trans ?_)
  --> ⊢ ∑ i, ‖(fun c => ∑ y, t y • z y c) i * χ‖ ^ 2 = ∑ i, ∑ i_1, ∑ c, ⟪t i_1 • z i_1 c * χ, t i • z i c * χ⟫
  · rw [sum_comm_cycle]
    --> ⊢ ∑ i, ‖(fun c => ∑ y, t y • z y c) i * χ‖ ^ 2 = ∑ z, ∑ x, ∑ y, ⟪t y • CC.z y z * χ, t x • CC.z x z * χ⟫
    simp only [← real_inner_self_eq_norm_sq, sum_mul, sum_inner, inner_sum]
  --> ⊢ ∑ i, ∑ i_1, ((if i_1 = i then 3 * t i_1 ^ 2 * ‖(P {i_1}) χ‖ ^ 2 else 0) + (a i_1 i + a i i_1) / 2) ≤ (g * ‖χ‖) ^ 2
  simp only [sum_add_distrib, ← sum_div, ← sum_comm (f := a), add_self_div_two, sum_ite_eq', mem_univ,
    if_true]
  --> ⊢ ∑ x, 3 * t x ^ 2 * ‖(P {x}) χ‖ ^ 2 + ∑ x, ∑ y, a x y ≤ (g * ‖χ‖) ^ 2
  have b (s : Conf V) : ∑ x, (if s x = 0 then 3 * t x ^ 2 else 0) +
      ∑ x, ∑ y, (if s x = 0 then |t x| else 0) * (if s y = 0 then 0 else |t y|) ≤ g ^ 2 := by
    have h1 : ∑ x, (if s x = 0 then 3 * t x ^ 2 else 0) - μ * ∑ x, (if s x = 0 then |t x| else 0) ≤
        ∑ y, max 0 (3 * t y ^ 2 - μ * |t y|) := by
      rw [mul_sum, ← sum_sub_distrib]
      --> ⊢ ∑ x, ((if s x = 0 then 3 * t x ^ 2 else 0) - μ * if s x = 0 then |t x| else 0) ≤ …
      exact sum_le_sum fun _ _ => by split <;> simp
    have h2 : ∑ x, (if s x = 0 then |t x| else 0) + ∑ y, (if s y = 0 then 0 else |t y|) ≤ τ := by
      simpa [← sum_add_distrib, ite_add_ite]
    have h3 : 0 ≤ ∑ x, (if s x = 0 then |t x| else 0) := by positivity
    rw [← sum_mul_sum]
    --> ⊢ (… + (∑ i, if s i = 0 then |t i| else 0) * ∑ j, if s j = 0 then 0 else |t j|) ≤ g ^ 2
    generalize ∑ x, (if s x = 0 then |t x| else 0) = E at *
    --> E : ℝ;  h1 : (∑ x, if s x = 0 then 3 * t x ^ 2 else 0) - μ * E ≤ ∑ y, max 0 (3 * t y ^ 2 - μ * |t y|)
    --> h2 : (E + ∑ y, if s y = 0 then 0 else |t y|) ≤ τ;  h3 : 0 ≤ E
    --> ⊢ ((∑ x, if s x = 0 then 3 * t x ^ 2 else 0) + E * ∑ j, if s j = 0 then 0 else |t j|) ≤ g ^ 2
    linear_combination l + h1 + E * h2 + sq_nonneg (E - (τ + μ) / 2)
  rw [mul_pow, norm_sq_eq χ, mul_sum]
  --> ⊢ ∑ x, 3 * t x ^ 2 * ‖(P {x}) χ‖ ^ 2 + ∑ x, ∑ y, a x y ≤ ∑ i, g ^ 2 * co χ i ^ 2
  refine le_trans (le_of_eq ?_) (sum_le_sum fun s _ => mul_le_mul_of_nonneg_right (b s) (sq_nonneg _))
  --> ⊢ … = ∑ i, ((∑ x, if i x = 0 then 3 * t x ^ 2 else 0) + ∑ x, ∑ y, (if i x = 0 then |t x| else 0) * if i y = 0 then 0 else |t y|) * co χ i ^ 2
  simp only [a, eq_sub_of_add_eq' (norm_split _ _)]
  --> ⊢ ∑ x, 3 * t x ^ 2 * ‖(P {x}) χ‖ ^ 2 + ∑ x, ∑ x_1, |t x| * |t x_1| * (‖(P {x}) χ‖ ^ 2 - ‖(P {x_1}) ((P {x}) χ)‖ ^ 2) = …
  simp only [norm_sq_eq, ← sum_sub_distrib, mul_sum, add_mul, sum_mul, sum_add_distrib]
  --> ⊢ ∑ x, ∑ i, 3 * t x ^ 2 * co ((P {x}) χ) i ^ 2 + ∑ x, ∑ x_1, ∑ i, |t x| * |t x_1| * (co ((P {x}) χ) i ^ 2 - co ((P {x_1}) ((P {x}) χ)) i ^ 2) = ∑ x, ∑ i, (if x i = 0 then 3 * t i ^ 2 else 0) * co χ x ^ 2 + ∑ x, ∑ x_1, ∑ i, ((if x x_1 = 0 then |t x_1| else 0) * if x i = 0 then 0 else |t i|) * co χ x ^ 2
  rw [sum_comm, sum_comm_cycle]
  --> ⊢ ∑ y, ∑ x, 3 * t x ^ 2 * co ((P {x}) χ) y ^ 2 + ∑ z, ∑ x, ∑ y, |t x| * |t y| * (co ((P {x}) χ) z ^ 2 - co ((P {y}) ((P {x}) χ)) z ^ 2) = …
  congr! 3 with s _ x _ s _ x _
  --> s : Conf V;  a✝¹ : s ∈ univ;  x : V;  a✝ : x ∈ univ
  --> ⊢ 3 * t x ^ 2 * co ((P {x}) χ) s ^ 2 = (if s x = 0 then 3 * t x ^ 2 else 0) * co χ s ^ 2
  · simp
  --> s : Conf V;  a✝¹ : s ∈ univ;  x : V;  a✝ : x ∈ univ
  --> ⊢ ∑ y, |t x| * |t y| * (co ((P {x}) χ) s ^ 2 - co ((P {y}) ((P {x}) χ)) s ^ 2) = ∑ i, ((if s x = 0 then |t x| else 0) * if s i = 0 then 0 else |t i|) * co χ s ^ 2
  · exact sum_congr rfl fun y _ => by split_ifs <;> simp [*]

theorem norm_scale {w : V → ℝ} (h : w * w = 1) (F) : ‖scale w F‖ = ‖F‖ := by
  rw [norm_eq_sqrt_real_inner, scale_eq, inner_dg, ← scale_eq, ← scale_eq, scale_scale, h]; /-> ⊢ √⟪F, (scale 1) F⟫ = ‖F‖ -/ simp

/-- Shrinking the variables does not increase the norm. -/
theorem Bd.shrink (h : Bd U g) {w : V → ℝ} (hw : ∀ y, |w y| ≤ 1) : Bd (fun i => scale w (U i)) g := by
  rw [← univ_prod_mulSingle w]
  --> ⊢ Bd (fun i => (scale (∏ i, Pi.mulSingle i (w i))) (U i)) g
  refine prod_induction _ (fun w : V → ℝ => ∀ U : ι → _, Bd U g → Bd (fun i => scale w (U i)) g)
    (fun _ _ a b U h => by simpa using a _ (b U h)) (by simp) (fun y _ U h => ?_) U h
  --> h✝ : Bd U✝ g;  y : V;  x✝ : y ∈ univ  ⊢ Bd (fun i => (scale (Pi.mulSingle y (w y))) (U i)) g
  have e : (Pi.mulSingle y (-1) * Pi.mulSingle y (-1) : V → ℝ) = 1 := by simp [← Pi.mulSingle_mul]
  have : Bd (fun i => scale (Pi.mulSingle y (-1)) (U i)) g := ⟨h.1, fun χ => by
    --> χ : Alg V  ⊢ ∑ i, ‖(fun i => (scale (Pi.mulSingle y (-1))) (U i)) i * χ‖ ^ 2 ≤ (g * ‖χ‖) ^ 2
    rw [← norm_scale e χ]
    --> ⊢ ∑ i, ‖(fun i => (scale (Pi.mulSingle y (-1))) (U i)) i * χ‖ ^ 2 ≤ (g * ‖(scale (Pi.mulSingle y (-1))) χ‖) ^ 2
    refine le_trans (le_of_eq (sum_congr rfl fun i _ => ?_)) (h.2 _)
    --> i : ι;  x✝ : i ∈ univ
    --> ⊢ ‖(fun i => (scale (Pi.mulSingle y (-1))) (U i)) i * χ‖ ^ 2 = ‖U i * (scale (Pi.mulSingle y (-1))) χ‖ ^ 2
    rw [← norm_scale e]; /-> ⊢ ‖(scale (Pi.mulSingle y (-1))) (… * χ)‖ ^ 2 = … -/ simp [e]⟩
  obtain ⟨a, b⟩ := abs_le.1 (hw y)
  --> a : -1 ≤ w y;  b : w y ≤ 1
  convert (h.smul ((1 + w y) / 2)).add (this.smul ((1 - w y) / 2)) using 1
  --> ⊢ … = ((1 + w y) / 2) • U + ((1 - w y) / 2) • fun i => (scale (Pi.mulSingle y (-1))) (U i)
  · ext i s; simp; /-> i : ι;  s : Conf V  ⊢ (if s y = 0 then co (U i) s else w y * co (U i) s) = (1 + w y) / 2 * co (U i) s + if s y = 0 then (1 - w y) / 2 * co (U i) s else -((1 - w y) / 2 * co (U i) s) -/ split <;> ring
  --> ⊢ g = |(1 + w y) / 2| * g + |(1 - w y) / 2| * g
  · rw [abs_of_nonneg, abs_of_nonneg] <;> linarith

theorem Bd.scale_mono {w w' : V → ℝ} (h : Bd (fun i => scale w' (U i)) g) (hw : ∀ y, |w y| ≤ |w' y|) :
    Bd (fun i => scale w (U i)) g := by
  have : w / w' * w' = w := funext fun y => div_mul_cancel_of_imp fun e => by simpa [e] using hw y
  simpa [this] using h.shrink (w := w / w') fun y => by
    --> y : V  ⊢ |(w / w') y| ≤ 1
    rw [Pi.div_apply, abs_div]; /-> ⊢ |w y| / |w' y| ≤ 1 -/ exact div_le_one_of_le₀ (hw y) (abs_nonneg _)

theorem IsExp.raise (h : IsExp T ψ) {w : V → ℝ} {b u : ℝ} (hu : Bd (fun c => scale w (D x c T)) u)
    (l : w x ^ 2 ≤ b ^ 2) :
    ‖scale (update w x b) ψ‖ ^ 2 ≤ (1 + (b * u) ^ 2) / (1 + (w x * u) ^ 2) * ‖scale w ψ‖ ^ 2 := by
  have e (b F) : scale (update w x b) (P {x} F) = scale w (P {x} F) := by
    ext; /-> s✝ : Conf V  ⊢ co ((scale (update w x b)) ((P {x}) F)) s✝ = co ((scale w) ((P {x}) F)) s✝ -/ simp +contextual [prod_update_of_notMem]
  have e' (b c) : scale (update w x b) (D x c T) = scale w (D x c T) := by simpa using e b (D x c T)
  have n (b) : ‖scale (update w x b) ψ‖ ^ 2 =
      ‖scale w (P {x} ψ)‖ ^ 2 + b ^ 2 * ∑ c, ‖scale w (D x c T) * scale w (P {x} ψ)‖ ^ 2 := by
    rw [← norm_split _ x]; /-> ⊢ ‖(P {x}) ((scale (update w x b)) ψ)‖ ^ 2 + ∑ c, ‖(D x c) ((scale (update w x b)) ψ)‖ ^ 2 = … -/ simp [P_scale, D_scale, h x _, e, e', norm_smul, mul_pow, mul_sum]
  have m := n (w x)
  --> m : ‖(scale (update w x (w x))) ψ‖ ^ 2 = ‖(scale w) ((P {x}) ψ)‖ ^ 2 + w x ^ 2 * ∑ c, ‖(scale w) ((D x c) T) * (scale w) ((P {x}) ψ)‖ ^ 2
  rw [update_eq_self] at m
  --> m : ‖(scale w) ψ‖ ^ 2 = …
  rw [n, m, div_mul_eq_mul_div, le_div_iff₀ (by positivity)]
  --> ⊢ (‖(scale w) ((P {x}) ψ)‖ ^ 2 + b ^ 2 * ∑ c, ‖(scale w) ((D x c) T) * (scale w) ((P {x}) ψ)‖ ^ 2) * (1 + (w x * u) ^ 2) ≤ (1 + (b * u) ^ 2) * (‖(scale w) ((P {x}) ψ)‖ ^ 2 + w x ^ 2 * ∑ c, ‖(scale w) ((D x c) T) * (scale w) ((P {x}) ψ)‖ ^ 2)
  linear_combination mul_nonneg (sub_nonneg.2 l) (sub_nonneg.2 (hu.2 (scale w (P {x} ψ))))

/-- The bound per site from the levels `s i`, with the norms `u i` at level `s (i + 1)`. -/
def tiltW (s u : ℕ → ℝ) (n : ℕ) : ℝ :=
  (∏ i ∈ range n, (1 + (s (i + 1) * u i) ^ 2) / (1 + (s i * u i) ^ 2)) / s n ^ 2

theorem IsExp.tilt (h : IsExp T ψ) (S : Finset V) {s : ℕ → ℝ} {u : V → ℕ → ℝ} {n} (h0 : s 0 = 1)
    (hs : Monotone s) (hu : ∀ x ∈ S, ∀ i < n,
      Bd (fun c => scale (if · ∈ S then s (i + 1) else 1) (D x c T)) (u x i)) :
    ‖occ S ψ‖ ^ 2 ≤ (∏ x ∈ S, tiltW s (u x) n) * ‖ψ‖ ^ 2 := by
  have p (i) : 0 < s i := by linarith [hs i.zero_le]
  have a (i) (hi : i < n) (A) (hA : A ⊆ S) :
      ‖scale (A.piecewise (fun _ => s (i + 1)) (if · ∈ S then s i else 1)) ψ‖ ^ 2 ≤
      (∏ x ∈ A, (1 + (s (i + 1) * u x i) ^ 2) / (1 + (s i * u x i) ^ 2)) *
        ‖scale (if · ∈ S then s i else 1) ψ‖ ^ 2 := by
    induction A using Finset.induction with
    --> hA : ∅ ⊆ S
    --> ⊢ ‖(scale (∅.piecewise (fun x => s (i + 1)) fun x => if x ∈ S then s i else 1)) ψ‖ ^ 2 ≤ (∏ x ∈ ∅, …) * …
    | empty => simp
    | insert x A hx ih =>
      --> x : V;  hx : x ∉ A
      --> ih : A ⊆ S → ‖(scale (A.piecewise (fun x => s (i + 1)) fun x => if x ∈ S then s i else 1)) ψ‖ ^ 2 ≤ (∏ x ∈ A, (1 + (s (i + 1) * u x i) ^ 2) / (1 + (s i * u x i) ^ 2)) * ‖(scale fun x => if x ∈ S then s i else 1) ψ‖ ^ 2
      --> hA : insert x A ⊆ S
      --> ⊢ ‖(scale ((insert x A).piecewise (fun x => s (i + 1)) fun x => if x ∈ S then s i else 1)) ψ‖ ^ 2 ≤ (∏ x ∈ insert x A, …) * …
      obtain ⟨hS, hA⟩ := insert_subset_iff.1 hA
      --> hS : x ∈ S;  hA : A ⊆ S
      have l := hs i.le_succ
      --> l : s i ≤ s i.succ
      grw [piecewise_insert, h.raise ((hu x hS i hi).scale_mono fun y => ?_), ih hA, prod_insert hx]
      --> ⊢ (1 + (s (i + 1) * u x i) ^ 2) / (1 + (A.piecewise (fun x => s (i + 1)) (fun x => if x ∈ S then s i else 1) x * u x i) ^ 2) * ((∏ x ∈ A, …) * …) ≤ ((1 + (s (i + 1) * u x i) ^ 2) / (1 + (s i * u x i) ^ 2) * ∏ x ∈ A, (1 + (s (i + 1) * u x i) ^ 2) / (1 + (s i * u x i) ^ 2)) * ‖(scale fun x => if x ∈ S then s i else 1) ψ‖ ^ 2
      · simp only [piecewise, hx, hS, if_true, if_false, mul_assoc, le_rfl]
      --> ⊢ A.piecewise (fun x => s (i + 1)) (fun x => if x ∈ S then s i else 1) x ^ 2 ≤ s (i + 1) ^ 2
      · simpa [hx, hS] using pow_le_pow_left₀ (p i).le l 2
      --> y : V
      --> ⊢ |A.piecewise (fun x => s (i + 1)) (fun x => if x ∈ S then s i else 1) y| ≤ |if y ∈ S then s (i + 1) else 1|
      · have := @hA y
        --> this : y ∈ A → y ∈ S
        unfold piecewise; /-> ⊢ |if y ∈ A then (fun x => s (i + 1)) y else (fun x => if x ∈ S then s i else 1) y| ≤ |if y ∈ S then s (i + 1) else 1| -/ split_ifs <;> simp_all [abs_of_pos]
  --> a : ∀ i < n, ∀ A ⊆ S, ‖(scale (A.piecewise (fun x => s (i + 1)) fun x => if x ∈ S then s i else 1)) ψ‖ ^ 2 ≤ (∏ x ∈ A, (1 + (s (i + 1) * u x i) ^ 2) / (1 + (s i * u x i) ^ 2)) * ‖(scale fun x => if x ∈ S then s i else 1) ψ‖ ^ 2
  simp only [tiltW]
  --> ⊢ ‖(occ S) ψ‖ ^ 2 ≤ (∏ x ∈ S, (∏ i ∈ range n, (1 + (s (i + 1) * u x i) ^ 2) / (1 + (s i * u x i) ^ 2)) / s n ^ 2) * ‖ψ‖ ^ 2
  rw [prod_div_distrib, prod_comm, div_mul_eq_mul_div, le_div_iff₀' (by have := p n; /-> this : 0 < s n  ⊢ 0 < ∏ x ∈ S, s n ^ 2 -/ positivity)]
  --> ⊢ (∏ x ∈ S, s n ^ 2) * ‖(occ S) ψ‖ ^ 2 ≤ (∏ y ∈ range n, ∏ x ∈ S, (1 + (s (y + 1) * u x y) ^ 2) / (1 + (s y * u x y) ^ 2)) * ‖ψ‖ ^ 2
  trans ‖scale (if · ∈ S then s n else 1) ψ‖ ^ 2
  --> ⊢ (∏ x ∈ S, s n ^ 2) * ‖(occ S) ψ‖ ^ 2 ≤ ‖(scale fun x => if x ∈ S then s n else 1) ψ‖ ^ 2
  · simp only [norm_sq_eq, mul_sum]
    --> ⊢ ∑ i, (∏ x ∈ S, s n ^ 2) * co ((occ S) ψ) i ^ 2 ≤ ∑ s_1, co (… ψ) s_1 ^ 2
    refine sum_le_sum fun t _ => ?_
    --> t : Conf V;  x✝ : t ∈ univ
    --> ⊢ (∏ x ∈ S, s n ^ 2) * co ((occ S) ψ) t ^ 2 ≤ co ((scale fun x => if x ∈ S then s n else 1) ψ) t ^ 2
    by_cases e : S ⊆ supp t
    --> e : S ⊆ supp t
    · simp [occ, e, inter_eq_right.2 e, mul_pow, pow_right_comm]
    --> e : ¬S ⊆ supp t
    · simp [occ, e, sq_nonneg]
  --> ⊢ ‖(scale fun x => if x ∈ S then s n else 1) ψ‖ ^ 2 ≤ …
  clear hu
  induction n with
  --> a : ∀ i < 0, ∀ A ⊆ S, ‖(scale (A.piecewise (fun x => s (i + 1)) fun x => if x ∈ S then s i else 1)) ψ‖ ^ 2 ≤ (∏ x ∈ A, (1 + (s (i + 1) * u x i) ^ 2) / (1 + (s i * u x i) ^ 2)) * ‖(scale fun x => if x ∈ S then s i else 1) ψ‖ ^ 2
  --> ⊢ ‖(scale fun x => if x ∈ S then s 0 else 1) ψ‖ ^ 2 ≤ (∏ y ∈ range 0, …) * ‖ψ‖ ^ 2
  | zero => simp [h0, ← Pi.one_def]
  | succ n ih =>
    --> ih : (∀ i < n, ∀ A ⊆ S, ‖(scale (A.piecewise (fun x => s (i + 1)) fun x => if x ∈ S then s i else 1)) ψ‖ ^ 2 ≤ (∏ x ∈ A, (1 + (s (i + 1) * u x i) ^ 2) / (1 + (s i * u x i) ^ 2)) * ‖(scale fun x => if x ∈ S then s i else 1) ψ‖ ^ 2) → ‖(scale fun x => if x ∈ S then s n else 1) ψ‖ ^ 2 ≤ (∏ y ∈ range n, ∏ x ∈ S, (1 + (s (y + 1) * u x y) ^ 2) / (1 + (s y * u x y) ^ 2)) * ‖ψ‖ ^ 2
    --> a : ∀ i < n + 1, …
    --> ⊢ ‖(scale fun x => if x ∈ S then s (n + 1) else 1) ψ‖ ^ 2 ≤ (∏ y ∈ range (n + 1), …) * ‖ψ‖ ^ 2
    grw [prod_range_succ_comm, mul_assoc, ← ih fun i _ => a i (by omega), ← a n n.lt_succ_self S subset_rfl]
    --> ⊢ … ≤ ‖(scale (S.piecewise (fun x => s (n + 1)) fun x => if x ∈ S then s n else 1)) ψ‖ ^ 2
    unfold piecewise; /-> ⊢ … ≤ ‖(scale fun i => if i ∈ S then (fun x => s (n + 1)) i else (fun x => if x ∈ S then s n else 1) i) ψ‖ ^ 2 -/ simp +contextual

/-- `P(S full) ≤ W^(2|S|)` for all `S`. -/
def Sparse (ψ : Alg V) (W : ℝ) : Prop := ∀ S, ‖occ S ψ‖ ≤ W ^ #S

theorem IsExp.sparse (h : IsExp T ψ) (h1 : ‖ψ‖ = 1) {s u : ℕ → ℝ} {n W} (h0 : s 0 = 1) (hs : Monotone s)
    (hu : ∀ x, ∀ i < n, Bd (fun c => scale (fun _ => s (i + 1)) (D x c T)) (u i))
    (p : 0 ≤ W) (l : tiltW s u n ≤ W ^ 2) : Sparse ψ W := fun S => by
  --> ⊢ ‖(occ S) ψ‖ ≤ W ^ #S
  refine le_of_sq_le_sq ?_ (by positivity)
  --> ⊢ ‖(occ S) ψ‖ ^ 2 ≤ (W ^ #S) ^ 2
  have : 0 ≤ tiltW s u n := by unfold tiltW; /-> ⊢ 0 ≤ (∏ i ∈ range n, (1 + (s (i + 1) * u i) ^ 2) / (1 + (s i * u i) ^ 2)) / s n ^ 2 -/ positivity
  grw [h.tilt S h0 hs fun x _ i hi => (hu x i hi).scale_mono fun y => ?_, prod_const, l, h1]
  --> ⊢ (W ^ 2) ^ #S * 1 ^ 2 ≤ (W ^ #S) ^ 2
  · simp [pow_right_comm]
  --> x : V;  x✝ : x ∈ S;  i : ℕ;  hi : i < n;  y : V  ⊢ |if y ∈ S then s (i + 1) else 1| ≤ |s (i + 1)|
  · split; rfl; /-> h✝ : y ∉ S  ⊢ |1| ≤ |s (i + 1)| -/ exact abs_le_abs_of_nonneg zero_le_one (h0 ▸ hs (Nat.zero_le _))

theorem Sparse.mom {W} (h : Sparse ψ W) (hG : G ∈ On B) (hF : F ∈ On A) (Z) :
    |mom ψ Z G F| ≤ ‖G‖ * ‖F‖ * W ^ (#(A \ B) + #(B \ A)) := by
  have := (norm_nonneg _).trans (h (A \ B))
  --> this : 0 ≤ W ^ #(A \ B)
  grw [abs_mom_le hG hF, h _, h _]
  --> ⊢ ‖G‖ * W ^ #(A \ B) * (‖F‖ * W ^ #(B \ A)) ≤ ‖G‖ * ‖F‖ * W ^ (#(A \ B) + #(B \ A))
  exact le_of_eq (by ring)

end

end Dimer.CC
end

section -- Dia.Config
/-! One source serves both sides: it is built twice, with `lowerSide` flipped. Proofs must not unfold it. -/

namespace MC

@[irreducible] def lowerSide : Bool := true

/-- The program's coordinates are below `MM`. They wrap around only on the lower side. -/
@[irreducible] def MM : ℕ := if lowerSide then 22 else 128

theorem MM_cases : lowerSide = true ∧ MM = 22 ∨ lowerSide = false ∧ MM = 128 := by
  unfold MM; /-> ⊢ lowerSide = true ∧ (if lowerSide = true then 22 else 128) = 22 ∨ lowerSide = false ∧ (if lowerSide = true then 22 else 128) = 128 -/ cases lowerSide <;> simp

/-- The torus that the proofs are about. The program doesn't know it. -/
class World where
  L : ℕ
  le : MM ≤ L
  eq : lowerSide = true → L = MM

variable [World]

theorem World.big : 22 ≤ World.L := by have := World.le; have := MM_cases; /-> this✝ : MM ≤ L;  this : lowerSide = true ∧ MM = 22 ∨ lowerSide = false ∧ MM = 128 -/ omega

instance : NeZero World.L := ⟨by have := World.big; /-> this : 22 ≤ World.L  ⊢ World.L ≠ 0 -/ omega⟩

abbrev Pt := Dimer.Tor World.L

end MC
end

section -- Dia.Ren
/-! Components on a support, renaming the sites, and the lattice symmetries. -/

namespace MC
open Dimer Dimer.CC Function Finset
open scoped RealInnerProductSpace

noncomputable section

section
variable {V : Type*} [Fintype V] [DecidableEq V] (e e' : Equiv.Perm V) (F G : Alg V) (C : Finset V) {T ψ : Alg V}

/-- The component with support exactly `C`. -/
def comp : Alg V →ₗ[ℝ] Alg V := dg (if · = C then 1 else 0)

@[simp] theorem co_comp (s) : co (comp C F) s = if supp s = C then co F s else 0 := by simp [comp]

theorem dg_eq_sum (f) : dg f F = ∑ C, f C • comp C F := by ext; /-> s✝ : Conf V  ⊢ co ((dg f) F) s✝ = co (∑ C, f C • (comp C) F) s✝ -/ simp

theorem sum_comp : ∑ C, comp C F = F := by ext; /-> s✝ : Conf V  ⊢ co (∑ C, (comp C) F) s✝ = co F s✝ -/ simp

theorem occ_eq_sum (x) : occ {x} F = ∑ C with x ∈ C, comp C F := by ext; /-> s✝ : Conf V  ⊢ co ((occ {x}) F) s✝ = co (∑ C with x ∈ C, (comp C) F) s✝ -/ simp [occ]

theorem occ_single (x) : occ {x} F = ∑ c, z x c * D x c F := by ext; rw [co_num]; /-> s✝ : Conf V  ⊢ co ((occ {x}) F) s✝ = if s✝ x = 0 then 0 else co F s✝ -/ simp [occ]

theorem on_comp : comp C F ∈ On C := fun s h => by simp [h]

theorem comp_on {F : Alg V} {S} (h : F ∈ On S) (C) : comp C F = if S = C then F else 0 := by
  simp [comp, dg_on h]

def renL : Alg V →ₗ[ℝ] Alg V := co.symm.conj (LinearMap.funLeft ℝ ℝ (· ∘ e))

/-- The substitution `z x ↦ z (e x)`. -/
def ren : Alg V →ₐ[ℝ] Alg V :=
  have a (F s) : co (renL e F) s = co F (s ∘ e) := by simp [renL]
  have b (x c F) : renL e (z x c * F) = z (e x) c * renL e F := by ext; /-> s✝ : Conf V  ⊢ co ((renL e) (z x c * F)) s✝ = co (z (e x) c * (renL e) F) s✝ -/ simp [a, update_comp_equiv]
  have h : renL e 1 = 1 := by
    ext s; rw [a, co_one, co_one]; /-> s : Conf V  ⊢ (if s ∘ ⇑e = 0 then 1 else 0) = if s = 0 then 1 else 0 -/ exact if_congr (e.surjective.injective_comp_right.eq_iff' rfl) rfl rfl
  .ofLinearMap (renL e) h fun F G => by induction F using Alg.ind <;> simp [add_mul, mul_assoc, *]

@[simp] theorem co_ren (s) : co (ren e F) s = co F (s ∘ e) := by simp [ren, renL]

attribute [irreducible] ren

@[simp] theorem ren_z (x c) : ren e (z x c) = z (e x) c := by
  have : ren e (z x c * 1) = z (e x) c * ren e 1 := by
    ext; /-> s✝ : Conf V  ⊢ co ((ren e) (z x c * 1)) s✝ = co (z (e x) c * (ren e) 1) s✝ -/ simp only [co_ren, co_z_mul, update_comp_equiv, e.symm_apply_apply, comp_apply]
  simpa using this

theorem ren_ren : ren e (ren e' F) = ren (e * e') F := by ext; /-> s✝ : Conf V  ⊢ co ((ren e) ((ren e') F)) s✝ = co ((ren (e * e')) F) s✝ -/ simp [comp_assoc]

@[simp] theorem ren_one : ren 1 F = F := by ext; /-> s✝ : Conf V  ⊢ co ((ren 1) F) s✝ = co F s✝ -/ simp

@[simp] theorem inner_ren : ⟪ren e F, ren e G⟫ = ⟪F, G⟫ := by
  simp only [inner_eq, dotProduct, co_ren]
  --> ⊢ ∑ x, co F (x ∘ ⇑e) * co G (x ∘ ⇑e) = ∑ i, co F i * co G i
  exact e.bijective.comp_right.sum_comp fun s => co F s * co G s

@[simp] theorem norm_ren : ‖ren e F‖ = ‖F‖ := by simp only [norm_eq_sqrt_real_inner, inner_ren]

theorem ren_D (x c) : ren e (D x c F) = D (e x) c (ren e F) := by ext; /-> s✝ : Conf V  ⊢ co ((ren e) ((D x c) F)) s✝ = co ((D (e x) c) ((ren e) F)) s✝ -/ simp [update_comp_equiv]

theorem ren_P : ren e (P C F) = P (C.image e) (ren e F) := by ext; /-> s✝ : Conf V  ⊢ co ((ren e) ((P C) F)) s✝ = co ((P (image (⇑e) C)) ((ren e) F)) s✝ -/ simp

theorem dg_ren (f) : dg f (ren e F) = ren e (dg (fun S => f (S.image e)) F) := by
  ext s; simp only [co_dg, co_ren]; congr 2
  --> s : Conf V  ⊢ supp s = image (⇑e) (supp (s ∘ ⇑e))
  ext x; obtain ⟨x, rfl⟩ := e.surjective x; /-> x : V  ⊢ e x ∈ supp s ↔ e x ∈ image (⇑e) (supp (s ∘ ⇑e)) -/ simp

theorem ren_comp : ren e (comp C F) = comp (C.image e) (ren e F) := by
  simp only [comp, dg_ren, (image_injective e.injective).eq_iff]

theorem ren_occ : ren e (occ C F) = occ (C.image e) (ren e F) := by
  simp only [occ, dg_ren, image_subset_image_iff e.injective]

theorem on_ren {F : Alg V} {S} (h : F ∈ On S) : ren e F ∈ On (S.image e) := by
  simpa [← ren_comp, comp_on h] using on_comp (ren e F) (S.image e)

theorem ren_eLoc (x y) : ren e (eLoc F x y) = eLoc (ren e F) (e x) (e y) := by
  simp only [eLoc, eBond, dotProduct, map_add, map_sub, map_mul, map_smul, map_sum, map_one, ren_z, ren_D, ren_P,
    image_singleton]

theorem ren_exp (h : IsExp T ψ) (hT : ren e T = T) : ren e ψ = ψ :=
  IsExp.unique (e.surjective.forall.2 fun x c => by
    --> ⊢ (D (e x) c) ((ren e) ψ) = (D (e x) c) T * (P {e x}) ((ren e) ψ)
    rw [← ren_D, h, map_mul, ren_D, hT, ren_P, image_singleton]) h (by simp)

theorem mom_ren (h : ren e ψ = ψ) : mom ψ (C.image e) (ren e G) (ren e F) = mom ψ C G F := by
  rw [mom_eq, mom_eq, ← inner_ren e (G * ψ), ren_P, map_mul (ren e), map_mul (ren e), h]

end

section
variable {R : Type} [CommRing R] (g h : ℕ) (v w x : R × R) {M : Type*} [AddCommMonoid M]

/-- The product in D4. -/
def mul8 : ℕ :=
  (if g / 4 % 2 = 0 then (g + h) % 2 + 2 * ((g / 2 + h / 2) % 2) else (g + h / 2) % 2 + 2 * ((g / 2 + h) % 2)) +
    4 * ((g / 4 + h / 4) % 2)

def inv8 : ℕ := if g % 8 = 5 then 6 else if g % 8 = 6 then 5 else g % 8

theorem mul8_lt : mul8 g h < 8 := by unfold mul8; /-> ⊢ (if g / 4 % 2 = 0 then (g + h) % 2 + 2 * ((g / 2 + h / 2) % 2) else (g + h / 2) % 2 + 2 * ((g / 2 + h) % 2)) + 4 * ((g / 4 + h / 4) % 2) < 8 -/ split <;> omega

theorem inv8_lt : inv8 g < 8 := by unfold inv8; /-> ⊢ (if g % 8 = 5 then 6 else if g % 8 = 6 then 5 else g % 8) < 8 -/ split_ifs <;> omega

@[simp] theorem turn_mod : turn (g % 8) x = turn g x := by
  simp only [turn, show g % 8 / 4 % 2 = g / 4 % 2 ∧ g % 8 / 2 % 2 = g / 2 % 2 ∧ g % 8 % 2 = g % 2 by omega]

@[simp] theorem turn_id : turn 0 x = x := rfl

theorem turn_turn : turn g (turn h x) = turn (mul8 g h) x := by
  have a (a b : ℕ) (r : R) : (if a % 2 = 0 then if b % 2 = 0 then r else -r else -if b % 2 = 0 then r else -r) =
      if (a + b) % 2 = 0 then r else -r := by split_ifs <;> first | omega | simp
  have b (a b c : ℕ) : (a % 2 + 2 * (b % 2) + 4 * (c % 2)) % 2 = a % 2 ∧
      (a % 2 + 2 * (b % 2) + 4 * (c % 2)) / 2 % 2 = b % 2 ∧ (a % 2 + 2 * (b % 2) + 4 * (c % 2)) / 4 % 2 = c % 2 := by omega
  rcases Nat.mod_two_eq_zero_or_one (g / 4) with p | p <;> simp only [turn, mul8, p, one_ne_zero, ↓reduceIte, b, Prod.swap, a] <;>
    rcases Nat.mod_two_eq_zero_or_one (h / 4) with q | q <;> simp [Nat.add_mod (g / 4), p, q]

theorem mul8_inv : ∀ g < 8, mul8 g (inv8 g) = 0 ∧ mul8 (inv8 g) g = 0 := by decide

@[simp] theorem turn_inv : turn g (turn (inv8 g) x) = x ∧ turn (inv8 g) (turn g x) = x := by
  simp only [show inv8 g = inv8 (g % 8) by simp [inv8]]
  --> ⊢ turn g (turn (inv8 (g % 8)) x) = x ∧ turn (inv8 (g % 8)) (turn g x) = x
  rw [← turn_mod g, ← turn_mod g]
  --> ⊢ turn (g % 8) (turn (inv8 (g % 8)) x) = x ∧ turn (inv8 (g % 8)) (turn (g % 8) x) = x
  simp only [turn_turn, mul8_inv _ (g.mod_lt (by decide)), turn_id, and_self]

@[simp] theorem turn_zero : turn g (0 : R × R) = 0 := by simpa using turn_add g (0 : R × R) 0

theorem turn_sub : turn g (x - v) = turn g x - turn g v := by rw [eq_sub_iff_add_eq, ← turn_add, sub_add_cancel]

/-- A lattice symmetry. -/
def mov : Equiv.Perm (R × R) := ⟨fun x => turn g x + v, fun x => turn (inv8 g) (x - v), fun _ => by simp, fun _ => by simp⟩

theorem mov_apply : mov g v x = turn g x + v := rfl

@[simp] theorem mov_zero : mov 0 (0 : R × R) = 1 := Equiv.ext fun _ => add_zero _

theorem mov_mul : mov g v * mov h w = mov (mul8 g h) (mov g v w) :=
  Equiv.ext fun _ => by simp only [Equiv.Perm.mul_apply, mov_apply, turn_add, turn_turn, add_assoc]

theorem mov_inv : (mov g v)⁻¹ = mov (inv8 g) (-turn (inv8 g) v) :=
  Equiv.ext fun _ => (turn_sub ..).trans (sub_eq_add_neg ..)

theorem sum_mul8 (F : ℕ → M) :
    ∑ g ∈ range 8, F (mul8 g h) = ∑ g ∈ range 8, F g ∧ ∑ g ∈ range 8, F (mul8 h g) = ∑ g ∈ range 8, F g := by
  have a (g) : mul8 g h = mul8 g (h % 8) ∧ mul8 h g = mul8 (h % 8) g := by
    simp only [mul8, Nat.add_mod _ (h % 8), Nat.add_mod _ (h % 8 / _), Nat.add_mod (h % 8), Nat.add_mod (h % 8 / _),
      show h % 8 / 4 % 2 = h / 4 % 2 ∧ h % 8 / 2 % 2 = h / 2 % 2 ∧ h % 8 % 2 = h % 2 by omega]
    simp
  have b : ∀ h < 8, (range 8).1.map (mul8 · h) = (range 8).1 ∧ (range 8).1.map (mul8 h) = (range 8).1 := by decide +kernel
  obtain ⟨b, c⟩ := b _ (h.mod_lt (by decide))
  --> b : Multiset.map (fun x => mul8 x (h % 8)) (range 8).val = (range 8).val
  --> c : Multiset.map (mul8 (h % 8)) (range 8).val = (range 8).val
  simp only [a]
  --> ⊢ ∑ x ∈ range 8, F (mul8 x (h % 8)) = ∑ g ∈ range 8, F g ∧ ∑ x ∈ range 8, F (mul8 (h % 8) x) = ∑ g ∈ range 8, F g
  exact ⟨(congrArg _ (Multiset.map_map ..)).symm.trans congr((($b).map F).sum),
    (congrArg _ (Multiset.map_map ..)).symm.trans congr((($c).map F).sum)⟩

variable [Fintype R]

theorem sum_mov_mul (F : Equiv.Perm (R × R) → M) :
    ∑ g ∈ range 8, ∑ v, F (mov g v * mov h w) = ∑ g ∈ range 8, ∑ v, F (mov g v) := by
  refine (sum_congr rfl fun g _ => ?_).trans (sum_mul8 h _).1
  --> g : ℕ;  x✝ : g ∈ range 8  ⊢ ∑ v, F (mov g v * mov h w) = ∑ v, F (mov (mul8 g h) v)
  exact Fintype.sum_equiv (.addLeft (turn g w)) _ _ fun _ => congrArg F (mov_mul ..)

theorem sum_mul_mov (F : Equiv.Perm (R × R) → M) :
    ∑ g ∈ range 8, ∑ v, F (mov h w * mov g v) = ∑ g ∈ range 8, ∑ v, F (mov g v) := by
  refine (sum_congr rfl fun g _ => ?_).trans (sum_mul8 h _).2
  --> g : ℕ;  x✝ : g ∈ range 8  ⊢ ∑ v, F (mov h w * mov g v) = ∑ v, F (mov (mul8 h g) v)
  exact Fintype.sum_equiv (mov h w) _ _ fun _ => congrArg F (mov_mul ..)

variable [DecidableEq R] (F : Alg (R × R))

/-- The sum over all lattice symmetries. -/
def sym : Alg (R × R) →ₗ[ℝ] Alg (R × R) := ∑ g ∈ range 8, ∑ v, (ren (mov g v)).toLinearMap

theorem sym_apply : sym F = ∑ g ∈ range 8, ∑ v, ren (mov g v) F := by simp [sym]

attribute [irreducible] sym

@[simp] theorem sym_ren : sym (ren (mov g v) F) = sym F := by
  simpa only [sym_apply, ren_ren] using sum_mov_mul g v (ren · F)

@[simp] theorem ren_sym : ren (mov g v) (sym F) = sym F := by
  simpa only [sym_apply, map_sum, ren_ren] using sum_mul_mov g v (ren · F)

end

end

end MC
end

section -- Dia.Contract
/-! Colour singlets, Schur's lemma, and norms of contractions. -/

namespace MC
open Dimer Dimer.CC Function Finset
open scoped RealInnerProductSpace

noncomputable section

variable {V ι : Type*} [Fintype V] [DecidableEq V] [Fintype ι] {F F' G : Alg V} {S : Finset V} {x y : V}

def dot (x y : V) : Alg V := ∑ c, z x c * z y c

theorem dot_comm (x y : V) : dot x y = dot y x := by simp only [dot, mul_comm]

theorem on_dot (x y : V) : dot x y ∈ On {x, y} := sum_mem fun c _ => on_mul (on_z x c) (on_z y c)

theorem D_dot (h : y ≠ x) (c) : D x c (dot x y) = z y c := by simp [dot, D_z_mul, P_z, h]

@[simp] theorem ren_dot (e) (x y : V) : ren e (dot x y) = dot (e x) (e y) := by simp [dot]

/-- Changes one colour `b` to `a`. -/
def recolour (a b : Fin 3) : Alg V →ₗ[ℝ] Alg V := ∑ x, .mulLeft ℝ (z x a) ∘ₗ D x b

theorem inner_recolour (a b) (F G : Alg V) : ⟪recolour a b F, G⟫ = ⟪F, recolour b a G⟫ := by
  simp only [recolour, LinearMap.sum_apply, sum_inner, inner_sum]
  --> ⊢ ∑ i, ⟪(LinearMap.mulLeft ℝ (z i a) ∘ₗ D i b) F, G⟫ = ∑ i, ⟪F, (LinearMap.mulLeft ℝ (z i b) ∘ₗ D i a) G⟫
  exact sum_congr rfl fun x _ => (inner_z_mul ..).trans (inner_D ..)

theorem recolour_z_mul (a b c) (F : Alg V) :
    recolour a b (z y c * F) = z y c * recolour a b F + if b = c then z y a * F else 0 := by
  simp only [recolour, LinearMap.sum_apply, mul_sum, ← sub_eq_iff_eq_add', ← sum_sub_distrib]
  --> ⊢ ∑ x, ((LinearMap.mulLeft ℝ (z x a) ∘ₗ D x b) (z y c * F) - z y c * (LinearMap.mulLeft ℝ (z x a) ∘ₗ D x b) F) = if b = c then z y a * F else 0
  rw [Fintype.sum_eq_single y fun x h => by simp [D_z_mul, h.symm, mul_left_comm]]
  --> ⊢ (LinearMap.mulLeft ℝ (z y a) ∘ₗ D y b) (z y c * F) - z y c * (LinearMap.mulLeft ℝ (z y a) ∘ₗ D y b) F = if b = c then z y a * F else 0
  simp [D_z_mul, z_mul_P, ← mul_assoc]

theorem D_recolour (a b c) (F : Alg V) :
    D y c (recolour a b F) = recolour a b (D y c F) + if a = c then D y b F else 0 :=
  ext_inner_right ℝ fun G => by
    --> ⊢ ⟪(D y c) ((recolour a b) F), G⟫ = ⟪(recolour a b) ((D y c) F) + if a = c then (D y b) F else 0, G⟫
    rw [inner_D, inner_recolour, recolour_z_mul]
    --> ⊢ ⟪F, z y c * (recolour b a) G + if a = c then z y b * G else 0⟫ = …
    split <;> simp only [inner_add_left, inner_add_right, inner_D, inner_recolour, add_zero]

/-- The states that are invariant under colour rotations, such as sums of products of dots. -/
def Singlet : Submodule ℝ (Alg V) where
  carrier := {F | ∀ a b, recolour a b F = recolour b a F}
  add_mem' h k a b := by rw [map_add, map_add, h, k]
  zero_mem' := by simp
  smul_mem' _ _ h a b := by rw [map_smul, map_smul, h]

theorem singlet_one : (1 : Alg V) ∈ Singlet := fun _ _ => by simp [recolour]

theorem singlet_dot_mul (h : F ∈ Singlet) (x y) : dot x y * F ∈ Singlet := fun a b => by
  --> ⊢ (recolour a b) (dot x y * F) = (recolour b a) (dot x y * F)
  simp only [dot, sum_mul, mul_assoc, map_sum, recolour_z_mul, h a b]
  --> ⊢ ∑ x_1, (z x x_1 * (z y x_1 * (recolour b a) F + if b = x_1 then z y a * F else 0) + if b = x_1 then z x a * (z y x_1 * F) else 0) = ∑ x_1, (z x x_1 * (z y x_1 * (recolour b a) F + if a = x_1 then z y b * F else 0) + if a = x_1 then z x b * (z y x_1 * F) else 0)
  simp [mul_add, sum_add_distrib]; /-> ⊢ ∑ x_1, z x x_1 * (z y x_1 * (recolour b a) F) + z x b * (z y a * F) + z x a * (z y b * F) = ∑ x_1, z x x_1 * (z y x_1 * (recolour b a) F) + z x a * (z y b * F) + z x b * (z y a * F) -/ ring

theorem singlet_prod {κ} (s : Finset κ) (x y : κ → V) : ∏ i ∈ s, dot (x i) (y i) ∈ Singlet := by
  induction s using Finset.cons_induction <;> simp [singlet_one, singlet_dot_mul, *]

/-- Schur's lemma. -/
theorem schur (h : F ∈ Singlet) (x) : ∃ r ≤ ‖F‖ ^ 2 / 3, ∀ a b, ⟪D x a F, D x b F⟫ = if a = b then r else 0 := by
  have k (a b c d) := congr(⟪D x c $(h a b), D x d F⟫)
  --> k : ∀ (a b c d : Fin 3), ⟪(D x c) ((recolour a b) F), (D x d) F⟫ = ⟪(D x c) ((recolour b a) F), (D x d) F⟫
  simp only [D_recolour, inner_add_left] at k
  --> k : ∀ (a b c d : Fin 3), ⟪(recolour a b) ((D x c) F), (D x d) F⟫ + ⟪if a = c then (D x b) F else 0, (D x d) F⟫ = ⟪(recolour b a) ((D x c) F), (D x d) F⟫ + ⟪if b = c then (D x a) F else 0, (D x d) F⟫
  have i (a b) (F G : Alg V) := (inner_recolour a b F G).trans (real_inner_comm ..)
  --> i : ∀ (a b : Fin 3) (F G : Alg V), ⟪(recolour a b) F, G⟫ = ⟪(recolour b a) G, F⟫
  have e (a b) : ⟪D x a F, D x b F⟫ = if a = b then ‖D x 0 F‖ ^ 2 else 0 := by
    split_ifs with n
    --> n : a = b  ⊢ ⟪(D x a) F, (D x b) F⟫ = ‖(D x 0) F‖ ^ 2
    · subst n
      --> ⊢ ⟪(D x a) F, (D x a) F⟫ = ‖(D x 0) F‖ ^ 2
      rcases eq_or_ne a 0 with rfl | n
      --> ⊢ ⟪(D x 0) F, (D x 0) F⟫ = ‖(D x 0) F‖ ^ 2
      · simp
      --> n : a ≠ 0
      have p := k a 0 a 0; have q := k a 0 0 a
      --> p : ⟪(recolour a 0) ((D x a) F), (D x 0) F⟫ + ⟪if a = a then (D x 0) F else 0, (D x 0) F⟫ = ⟪(recolour 0 a) ((D x a) F), (D x 0) F⟫ + ⟪if 0 = a then (D x a) F else 0, (D x 0) F⟫
      --> q : ⟪(recolour a 0) ((D x 0) F), (D x a) F⟫ + ⟪if a = 0 then (D x 0) F else 0, (D x a) F⟫ = ⟪(recolour 0 a) ((D x 0) F), (D x a) F⟫ + ⟪if 0 = 0 then (D x a) F else 0, (D x a) F⟫
      simp [n, n.symm, i 0 a] at p q; rw [real_inner_self_eq_norm_sq]; /-> p : ⟪(recolour a 0) ((D x a) F), (D x 0) F⟫ + ‖(D x 0) F‖ ^ 2 = ⟪(recolour a 0) ((D x 0) F), (D x a) F⟫;  q : ⟪(recolour a 0) ((D x 0) F), (D x a) F⟫ = ⟪(recolour a 0) ((D x a) F), (D x 0) F⟫ + ‖(D x a) F‖ ^ 2  ⊢ ‖(D x a) F‖ ^ 2 = ‖(D x 0) F‖ ^ 2 -/ linarith
    --> n : ¬a = b  ⊢ ⟪(D x a) F, (D x b) F⟫ = 0
    · simpa [Ne.symm n, i a b, real_inner_comm] using k a b a a
  refine ⟨_, ?_, e⟩
  --> ⊢ ‖(D x 0) F‖ ^ 2 ≤ ‖F‖ ^ 2 / 3
  rw [← norm_split F x]
  --> ⊢ ‖(D x 0) F‖ ^ 2 ≤ (‖(P {x}) F‖ ^ 2 + ∑ c, ‖(D x c) F‖ ^ 2) / 3
  conv_rhs => enter [1, 2, 2, c]; rw [← real_inner_self_eq_norm_sq, e]
  --> ⊢ ‖(D x 0) F‖ ^ 2 ≤ (‖(P {x}) F‖ ^ 2 + ∑ c, if c = c then ‖(D x 0) F‖ ^ 2 else 0) / 3
  simp [le_div_iff₀']

theorem inner_mul_on (h : F ∈ On S) (h' : F' ∈ On S) (G G') : ⟪F * G, F' * G'⟫ = ⟪F, F'⟫ * ⟪P S G, P S G'⟫ := by
  induction S using Finset.induction generalizing F F' G G' with
  --> h : F ∈ On ∅;  h' : F' ∈ On ∅  ⊢ ⟪F * G, F' * G'⟫ = ⟪F, F'⟫ * ⟪(P ∅) G, (P ∅) G'⟫
  | empty => rw [on_empty h, on_empty h']; /-> ⊢ ⟪co F 0 • 1 * G, co F' 0 • 1 * G'⟫ = ⟪co F 0 • 1, co F' 0 • 1⟫ * ⟪(P ∅) G, (P ∅) G'⟫ -/ simp [inner_smul_left, inner_smul_right, mul_assoc]
  | insert x S hx ih =>
    --> x : V;  hx : x ∉ S
    --> ih : ∀ {F F' : Alg V}, F ∈ On S → F' ∈ On S → ∀ (G G' : Alg V), ⟪F * G, F' * G'⟫ = ⟪F, F'⟫ * ⟪(P S) G, (P S) G'⟫
    --> h : F ∈ On (insert x S);  h' : F' ∈ On (insert x S)
    --> ⊢ ⟪F * G, F' * G'⟫ = ⟪F, F'⟫ * ⟪(P (insert x S)) G, (P (insert x S)) G'⟫
    have a (F F' : Alg V) (h : P {x} F = 0) : ⟪F, F'⟫ = ∑ c, ⟪D x c F, D x c F'⟫ := by
      conv_lhs => rw [← split_at F x]
      --> ⊢ ⟪(P {x}) F + ∑ c, z x c * (D x c) F, F'⟫ = ∑ c, ⟪(D x c) F, (D x c) F'⟫
      simp only [h, zero_add, sum_inner, inner_z_mul]
    rw [a, a F] <;>
      simp [D_mul, P_on h, P_on h', ih (erase_insert hx ▸ on_D h x _) (erase_insert hx ▸ on_D h' x _), P_insert, sum_mul]

/-- Contracting one leg of a singlet with anything. -/
theorem norm_sq_sum_D_mul (h : F ∈ On S) (hF : F ∈ Singlet) (x) (G : Fin 3 → Alg V) :
    ‖∑ c, D x c F * G c‖ ^ 2 ≤ ‖F‖ ^ 2 / 3 * ∑ c, ‖G c‖ ^ 2 := by
  obtain ⟨r, l, e⟩ := schur hF x
  --> r : ℝ;  l : r ≤ ‖F‖ ^ 2 / 3;  e : ∀ (a b : Fin 3), ⟪(D x a) F, (D x b) F⟫ = if a = b then r else 0
  rw [← real_inner_self_eq_norm_sq, mul_sum, sum_inner]
  --> ⊢ ∑ i, ⟪(D x i) F * G i, ∑ c, (D x c) F * G c⟫ ≤ ∑ i, ‖F‖ ^ 2 / 3 * ‖G i‖ ^ 2
  refine sum_le_sum fun c _ => ?_
  --> c : Fin 3;  x✝ : c ∈ univ  ⊢ ⟪(D x c) F * G c, ∑ c, (D x c) F * G c⟫ ≤ ‖F‖ ^ 2 / 3 * ‖G c‖ ^ 2
  simp [inner_sum, inner_mul_on (on_D h x _) (on_D h x _), e]
  --> ⊢ r * ‖(P (S.erase x)) (G c)‖ ^ 2 ≤ ‖F‖ ^ 2 / 3 * ‖G c‖ ^ 2
  grw [l, norm_P_le]

/-- Contracting any legs with anything. -/
theorem norm_sq_sum_mul {U : ι → Alg V} (h : ∀ i, U i ∈ On S) (G : ι → Alg V) :
    ‖∑ i, U i * G i‖ ^ 2 ≤ (∑ i, ‖U i‖ ^ 2) * ∑ i, ‖G i‖ ^ 2 := by
  grw [← sum_mul_sq_le_sq_mul_sq, norm_sum_le_of_le _ fun i _ => norm_mul_le_on (h i) _]

theorem sum_norm_D_le (F : Alg V) (x) : ∑ c, ‖D x c F‖ ^ 2 ≤ ‖F‖ ^ 2 := by simp [← norm_split F x]

theorem sum_norm_D_mul_le (F G : Alg V) (x) : ∑ c, ‖D x c F‖ * ‖D x c G‖ ≤ ‖F‖ * ‖G‖ :=
  le_of_sq_le_sq (by grw [sum_mul_sq_le_sq_mul_sq, sum_norm_D_le, sum_norm_D_le, mul_pow]) (by positivity)

theorem norm_sq_sum_z_mul (x : V) (G : Fin 3 → Alg V) : ‖∑ c, z x c * G c‖ ^ 2 ≤ ∑ c, ‖G c‖ ^ 2 := by
  rw [← norm_split _ x]
  --> ⊢ ‖(P {x}) (∑ c, z x c * G c)‖ ^ 2 + ∑ c, ‖(D x c) (∑ c, z x c * G c)‖ ^ 2 ≤ ∑ c, ‖G c‖ ^ 2
  simp [P_z, D_z_mul]
  --> ⊢ ∑ x_1, ‖(P {x}) (G x_1)‖ ^ 2 ≤ ∑ c, ‖G c‖ ^ 2
  gcongr; /-> x : Fin 3;  a✝ : x ∈ univ  ⊢ ‖(P {x✝}) (G x)‖ ≤ ‖G x‖ -/ exact norm_P_le ..

theorem norm_trace_le (F : Alg V) (x y) : ‖∑ c, D y c (D x c F)‖ ≤ √3 * ‖F‖ := by
  refine le_of_sq_le_sq ?_ (by positivity)
  --> ⊢ ‖∑ c, (D y c) ((D x c) F)‖ ^ 2 ≤ (√3 * ‖F‖) ^ 2
  grw [norm_sum_le, sq_sum_le_card_mul_sum_sq, mul_pow, ← sum_norm_D_le F x]
  --> ⊢ ↑(#univ) * ∑ i, ‖(D y i) ((D x i) F)‖ ^ 2 ≤ √3 ^ 2 * ∑ c, ‖(D x c) F‖ ^ 2
  simpa using sum_le_sum fun c h => (single_le_sum (fun d _ => sq_nonneg ‖D y d (D x c F)‖) h).trans (sum_norm_D_le ..)

theorem norm_occ_le (S) (F : Alg V) : ‖occ S F‖ ≤ ‖F‖ := by
  refine le_of_sq_le_sq ?_ (norm_nonneg _)
  --> ⊢ ‖(occ S) F‖ ^ 2 ≤ ‖F‖ ^ 2
  simp only [norm_sq_eq, occ, co_dg]
  --> ⊢ ∑ x, ((if S ⊆ supp x then 1 else 0) * co F x) ^ 2 ≤ ∑ s, co F s ^ 2
  exact sum_le_sum fun s _ => by split <;> simp [sq_nonneg]

/-- The product, contracted at the given sites. -/
def con : List V → Alg V →ₗ[ℝ] Alg V →ₗ[ℝ] Alg V
  | [] => .mul ℝ _
  | x :: l => ∑ c, (con l).compl₁₂ (D x c) (D x c)

@[simp] theorem con_nil (F G : Alg V) : con [] F G = F * G := rfl

@[simp] theorem con_cons (l) (F G : Alg V) : con (x :: l) F G = ∑ c, con l (D x c F) (D x c G) := by simp [con]

theorem occ_D (c) : occ (S.erase x) (D x c F) = D x c (occ S F) := by simp [occ, D_dg, subset_insert_iff]

theorem norm_con_le (h : F ∈ On S) (l : List V) (G) {Z} (hZ : ∀ x ∈ Z, x ∈ l) : ‖con l F G‖ ≤ ‖F‖ * ‖occ Z G‖ := by
  induction l generalizing F G S Z with
  --> hZ : ∀ x ∈ Z, x ∈ []  ⊢ ‖((con []) F) G‖ ≤ ‖F‖ * ‖(occ Z) G‖
  | nil => simpa [show Z = ∅ by grind] using norm_mul_le_on h G
  | cons x l ih =>
    --> x : V
    --> ih : ∀ {F : Alg V} {S : Finset V}, F ∈ On S → ∀ (G : Alg V) {Z : Finset V}, (∀ x ∈ Z, x ∈ l) → ‖((con l) F) G‖ ≤ ‖F‖ * ‖(occ Z) G‖
    --> hZ : ∀ x_1 ∈ Z, x_1 ∈ x :: l  ⊢ ‖((con (x :: l)) F) G‖ ≤ ‖F‖ * ‖(occ Z) G‖
    grw [con_cons, ← sum_norm_D_mul_le _ _ x]
    --> ⊢ ‖∑ c, ((con l) ((D x c) F)) ((D x c) G)‖ ≤ ∑ c, ‖(D x c) F‖ * ‖(D x c) ((occ Z) G)‖
    exact norm_sum_le_of_le _ fun c _ => occ_D (F := G) c ▸ ih (on_D h x c) _ (by grind)

theorem con_z_mul {l} (h : y ∉ l) (c) (F G : Alg V) : con l (z y c * F) G = z y c * con l F G := by
  induction l generalizing F G <;> simp_all [D_z_mul, mul_assoc, mul_sum]

theorem split_on (h : F ∈ On S) (hx : x ∈ S) : ∑ c, z x c * D x c F = F := by
  simpa [P_on h, hx] using split_at F x

theorem inner_con {l : List V} (n : l.Nodup) (h : F ∈ On l.toFinset) (G G') : ⟪con l F G, G'⟫ = ⟪G, F * G'⟫ := by
  induction l generalizing F G with
  --> n : [].Nodup;  h : F ∈ On [].toFinset  ⊢ ⟪((con []) F) G, G'⟫ = ⟪G, F * G'⟫
  | nil => rw [on_empty h]; /-> ⊢ ⟪((con []) (co F 0 • 1)) G, G'⟫ = ⟪G, co F 0 • 1 * G'⟫ -/ simp [inner_smul_left, inner_smul_right]
  | cons x l ih =>
    --> x : V
    --> ih : ∀ {F : Alg V}, l.Nodup → F ∈ On l.toFinset → ∀ (G : Alg V), ⟪((con l) F) G, G'⟫ = ⟪G, F * G'⟫
    --> n : (x :: l).Nodup;  h : F ∈ On (x :: l).toFinset  ⊢ ⟪((con (x :: l)) F) G, G'⟫ = ⟪G, F * G'⟫
    conv_rhs => rw [← split_on (x := x) h (by simp)]
    --> ⊢ ⟪((con (x :: l)) F) G, G'⟫ = ⟪G, (∑ c, z x c * (D x c) F) * G'⟫
    simp only [con_cons, sum_inner, sum_mul, inner_sum, mul_assoc, ← inner_D]
    --> ⊢ ∑ i, ⟪((con l) ((D x i) F)) ((D x i) G), G'⟫ = ∑ x_1, ⟪(D x x_1) G, (D x x_1) F * G'⟫
    exact sum_congr rfl fun c _ => ih n.of_cons (by simpa [n.notMem] using on_D h x c) _

/-- What Schur's lemma gains when `j` of the `k` legs are contracted. -/
def gain (k j : ℕ) : ℝ := if j = 1 ∨ j + 1 = k then (√3)⁻¹ else 1

theorem gain_pos (k j) : 0 < gain k j := by unfold gain; /-> ⊢ 0 < if j = 1 ∨ j + 1 = k then (√3)⁻¹ else 1 -/ positivity

theorem gain_le (k j) : gain k j ≤ 1 := by unfold gain; /-> ⊢ (if j = 1 ∨ j + 1 = k then (√3)⁻¹ else 1) ≤ 1 -/ split <;> simp [inv_le_one_iff₀]

theorem norm_con_singlet (h : F ∈ On S) (hF : F ∈ Singlet) {l : List V} (n : l.Nodup) (hl : l.toFinset ⊆ S) (G) :
    ‖con l F G‖ ≤ gain #S l.length * ‖F‖ * ‖G‖ := by
  unfold gain; split_ifs with e
  swap; /-> e : ¬(l.length = 1 ∨ l.length + 1 = #S)  ⊢ ‖((con l) F) G‖ ≤ 1 * ‖F‖ * ‖G‖ -/ simpa using norm_con_le h l G (Z := ∅)
  --> e : l.length = 1 ∨ l.length + 1 = #S  ⊢ ‖((con l) F) G‖ ≤ (√3)⁻¹ * ‖F‖ * ‖G‖
  suffices ‖con l F G‖ ^ 2 ≤ ‖F‖ ^ 2 / 3 * ‖G‖ ^ 2 from
    le_of_sq_le_sq (by simpa [mul_pow, div_eq_inv_mul] using this) (by positivity)
  rcases e with e | e
  --> e : l.length = 1
  · obtain ⟨x, rfl⟩ := List.length_eq_one_iff.1 e
    --> x : V;  n : [x].Nodup;  hl : [x].toFinset ⊆ S;  e : [x].length = 1
    --> ⊢ ‖((con [x]) F) G‖ ^ 2 ≤ ‖F‖ ^ 2 / 3 * ‖G‖ ^ 2
    simp only [con_cons, con_nil]
    --> ⊢ ‖∑ c, (D x c) F * (D x c) G‖ ^ 2 ≤ ‖F‖ ^ 2 / 3 * ‖G‖ ^ 2
    grw [norm_sq_sum_D_mul h hF, sum_norm_D_le]
  --> e : l.length + 1 = #S
  obtain ⟨y, hy, rfl⟩ := exists_eq_insert_iff.2 ⟨hl, List.toFinset_card_of_nodup n ▸ e⟩
  --> y : V;  hy : y ∉ l.toFinset;  h : F ∈ On (insert y l.toFinset);  hl : l.toFinset ⊆ insert y l.toFinset
  --> e : l.length + 1 = #(insert y l.toFinset)
  conv_lhs => rw [← split_on h (mem_insert_self ..)]
  --> ⊢ ‖((con l) (∑ c, z y c * (D y c) F)) G‖ ^ 2 ≤ ‖F‖ ^ 2 / 3 * ‖G‖ ^ 2
  simp only [map_sum, LinearMap.sum_apply, con_z_mul (List.mem_toFinset.not.1 hy)]
  --> ⊢ ‖∑ x, z y x * ((con l) ((D y x) F)) G‖ ^ 2 ≤ ‖F‖ ^ 2 / 3 * ‖G‖ ^ 2
  grw [norm_sq_sum_z_mul]
  --> ⊢ ∑ c, ‖((con l) ((D y c) F)) G‖ ^ 2 ≤ ‖F‖ ^ 2 / 3 * ‖G‖ ^ 2
  have a : ∑ c, ‖con l (D y c F) G‖ ^ 2 = ⟪G, ∑ c, D y c F * con l (D y c F) G⟫ := by
    simp only [inner_sum, ← inner_con n (erase_insert hy ▸ on_D h y _), real_inner_self_eq_norm_sq]
  have b := pow_le_pow_left₀ (by positivity) (a.trans_le (real_inner_le_norm ..)) 2
  --> b : (∑ c, ‖((con l) ((D y c) F)) G‖ ^ 2) ^ 2 ≤ (‖G‖ * ‖∑ c, (D y c) F * ((con l) ((D y c) F)) G‖) ^ 2
  grw [mul_pow, norm_sq_sum_D_mul h hF] at b
  --> b : (∑ c, ‖((con l) ((D y c) F)) G‖ ^ 2) ^ 2 ≤ ‖G‖ ^ 2 * (‖F‖ ^ 2 / 3 * ∑ c, ‖((con l) ((D y c) F)) G‖ ^ 2)
  by_contra! c
  --> c : ‖F‖ ^ 2 / 3 * ‖G‖ ^ 2 < ∑ c, ‖((con l) ((D y c) F)) G‖ ^ 2  ⊢ False
  have := lt_of_le_of_lt (by positivity : (0 : ℝ) ≤ _) c
  --> this : 0 < ∑ c, ‖((con l) ((D y c) F)) G‖ ^ 2
  linarith [mul_lt_mul_of_pos_right c this]

end

end MC
end

section -- Dia.Ten
/-! Tensors with numbered legs, and what they become when legs are put on sites. -/

namespace MC
open Dimer Dimer.CC Function Finset
open scoped RealInnerProductSpace

noncomputable section

/-- A colour for each leg. -/
abbrev Col := ℕ → Fin 3

open Classical in
/-- The colourings of the legs in `S`. Other legs get colour 0. -/
def cols (S : Finset ℕ) : Finset Col := univ.image fun (c : S → Fin 3) i => if h : i ∈ S then c ⟨i, h⟩ else 0

variable {V M N : Type*} [AddCommMonoid M] [AddCommMonoid N]

theorem mem_cols {S c} : c ∈ cols S ↔ ∀ i ∉ S, c i = 0 := by
  simp only [cols, mem_image, mem_univ, true_and]
  --> ⊢ (∃ a, (fun i => if h : i ∈ S then a ⟨i, h⟩ else 0) = c) ↔ ∀ i ∉ S, c i = 0
  exact ⟨by rintro ⟨c, rfl⟩ i h; exact dif_neg h, fun h => ⟨(c ·), by grind⟩⟩

attribute [irreducible] cols

@[simp] theorem cols_empty : cols ∅ = {0} := by ext; /-> a✝ : Col  ⊢ a✝ ∈ cols ∅ ↔ a✝ ∈ {0} -/ simp [mem_cols, funext_iff]

theorem sum_cols_insert {S i} (h : i ∉ S) (F : Col → M) :
    ∑ c ∈ cols (insert i S), F c = ∑ c ∈ cols S, ∑ a, F (update c i a) := by
  rw [← sum_product']
  --> ⊢ ∑ c ∈ cols (insert i S), F c = ∑ x ∈ cols S ×ˢ univ, F (update x.1 i x.2)
  refine sum_nbij' (fun c => (update c i 0, c i)) (fun p => update p.1 i p.2) ?_ ?_ ?_ ?_ ?_ <;>
    simp +contextual [mem_cols, update_apply, h]

/-- `c` on the first `n` legs, followed by `c'`. -/
def glue (n : ℕ) (c c' : Col) : Col := fun i => if i < n then c i else c' (i - n)

@[simp] theorem glue_add (n c c' i) : glue n c c' (n + i) = c' i := by simp [glue]

theorem sum_cols_add (m n) (F : Col → M) :
    ∑ c ∈ cols (range (m + n)), F c = ∑ c ∈ cols (range m), ∑ c' ∈ cols (range n), F (glue m c c') := by
  rw [← sum_product']
  --> ⊢ ∑ c ∈ cols (range (m + n)), F c = ∑ x ∈ cols (range m) ×ˢ cols (range n), F (glue m x.1 x.2)
  refine (sum_nbij' (fun p => glue m p.1 p.2) (fun c => (glue m c 0, fun i => c (m + i))) ?_ ?_ ?_ ?_ fun _ _ => rfl).symm <;>
    simp [mem_cols, funext_iff, glue] <;> grind

/-- A tensor with legs `0, …, n - 1`. Linked legs keep their numbers. -/
@[ext] structure Ten where
  n : ℕ
  f : Col → ℝ

namespace Ten
variable (s t : Ten) (a b : ℕ) (r : ℝ) (c : Col) [Module ℝ M] [Module ℝ N] (F : Col → M)

instance : One Ten := ⟨0, fun _ => 1⟩
/-- Leg `i` of `t` becomes leg `s.n + i` of `s * t`. -/
instance : Mul Ten := ⟨fun s t => ⟨s.n + t.n, fun c => s.f c * t.f fun i => c (s.n + i)⟩⟩
instance : SMul ℝ Ten := ⟨fun r t => ⟨t.n, fun c => r * t.f c⟩⟩

def link : Ten := ⟨t.n, fun c => if c a = c b then t.f c else 0⟩

@[simp] theorem one_n : (1 : Ten).n = 0 := rfl
@[simp] theorem one_f : (1 : Ten).f c = 1 := rfl
@[simp] theorem mul_n : (s * t).n = s.n + t.n := rfl
@[simp] theorem mul_f : (s * t).f c = s.f c * t.f fun i => c (s.n + i) := rfl
@[simp] theorem smul_n : (r • t).n = t.n := rfl
@[simp] theorem smul_f : (r • t).f c = r * t.f c := rfl
@[simp] theorem link_n : (t.link a b).n = t.n := rfl
@[simp] theorem link_f : (t.link a b).f c = if c a = c b then t.f c else 0 := rfl

instance : Monoid Ten where
  mul_assoc _ _ _ := by ext <;> simp [add_assoc, mul_assoc]
  one_mul _ := by ext <;> simp
  mul_one _ := by ext <;> simp

theorem link_comm : t.link a b = t.link b a := by simp only [link, eq_comm (b := (_ : Col) a)]

theorem link_mul : s.link a b * t = (s * t).link a b := by ext <;> simp

theorem mul_link : s * t.link a b = (s * t).link (s.n + a) (s.n + b) := by ext <;> simp

/-- The entries depend only on the colours of the legs. -/
def Local : Prop := ∀ c c' : Col, (∀ i < t.n, c i = c' i) → t.f c = t.f c'

def sum : M := ∑ c ∈ cols (range t.n), t.f c • F c

/-- The value of a net with no open legs. -/
def total : ℝ := ∑ c ∈ cols (range t.n), t.f c

@[simp] theorem one_sum : (1 : Ten).sum F = F 0 := by simp [sum]

@[simp] theorem smul_sum : (r • t).sum F = r • t.sum F := by simp [sum, Finset.smul_sum, mul_smul]

@[simp] theorem sum_const (m : M) : (t.sum fun _ => m) = t.total • m := sum_smul.symm

theorem link_sum : (t.link a b).sum F = t.sum fun c => if c a = c b then F c else 0 := by simp [sum]

theorem map_sum {H} [FunLike H M N] [LinearMapClass H ℝ M N] (h : H) : h (t.sum F) = t.sum fun c => h (F c) := by
  simp [sum]

theorem sum_sum {ι} (S : Finset ι) (F : ι → Col → M) : (t.sum fun c => ∑ i ∈ S, F i c) = ∑ i ∈ S, t.sum (F i) := by
  simp only [sum, Finset.smul_sum, sum_comm (t := S)]

variable {s t a b}

theorem mul_sum (h : s.Local) : (s * t).sum F = s.sum fun c => t.sum fun c' => F (glue s.n c c') := by
  simp [sum, sum_cols_add, Finset.smul_sum, mul_smul, fun c c' => h (glue s.n c c') c fun _ h => if_pos h]

theorem Local.mul (h : s.Local) (k : t.Local) : (s * t).Local := fun _ _ e =>
  congr($(h _ _ fun i l => e i (Nat.lt_add_right _ l)) * $(k _ _ fun _ l => e _ (Nat.add_lt_add_left l _)))

theorem Local.link (h : t.Local) (ha : a < t.n) (hb : b < t.n) : (t.link a b).Local := fun c c' e => by
  --> ⊢ (t.link a b).f c = (t.link a b).f c'
  rw [link_f, link_f, e a ha, e b hb, h c c' e]

theorem Local.smul (h : t.Local) : (r • t).Local := fun c c' e => congr(r * $(h c c' e))

end Ten

/-- Open legs, each on a site. -/
abbrev Ends (V : Type*) := Multiset (V × ℕ)

variable [DecidableEq V] [Fintype V] (A B : Ends V) (x y : V) (a b n : ℕ) (c c' : Col) (p : ℕ → V) (e : V → V) (s t : Ten)

section
omit [Fintype V]

section
omit [DecidableEq V]

def shiftLegs (n : ℕ) (A : Ends V) : Ends V := A.map fun e => (e.1, n + e.2)

def mapSites (f : V → V) (A : Ends V) : Ends V := A.map fun e => (f e.1, e.2)

/-- Leg `i < n` on the site `p i`. -/
def legsAt : Ends V := (Multiset.range n).map fun i => (p i, i)

def Distinct : Prop := (A.map Prod.fst).Nodup

/-- The ends are legs of `t`. -/
def Ten.Fits (t : Ten) (A : Ends V) : Prop := t.Local ∧ ∀ e ∈ A, e.2 < t.n

@[simp] theorem shiftLegs_zero : shiftLegs n (0 : Ends V) = 0 := rfl
@[simp] theorem shiftLegs_cons : shiftLegs n ((x, a) ::ₘ A) = (x, n + a) ::ₘ shiftLegs n A := Multiset.map_cons ..
@[simp] theorem card_shiftLegs : (shiftLegs n A).card = A.card := Multiset.card_map ..
@[simp] theorem card_mapSites : (mapSites e A).card = A.card := Multiset.card_map ..
@[simp] theorem card_legsAt : (legsAt n p).card = n := by simp [legsAt]
@[simp] theorem legsAt_zero : legsAt 0 p = 0 := rfl
theorem legsAt_succ : legsAt (n + 1) p = (p n, n) ::ₘ legsAt n p := by simp [legsAt]
@[simp] theorem distinct_zero : Distinct (0 : Ends V) := Multiset.nodup_zero
@[simp] theorem distinct_shiftLegs : Distinct (shiftLegs n A) ↔ Distinct A := by simp [Distinct, shiftLegs]

@[simp] theorem distinct_mapSites (e : Equiv.Perm V) : Distinct (mapSites e A) ↔ Distinct A := by
  simpa [Distinct, mapSites] using Multiset.nodup_map_iff_of_injective (s := A.map Prod.fst) e.injective

theorem distinct_legsAt : Distinct (legsAt n p) ↔ ∀ i < n, ∀ j < n, p i = p j → i = j := by
  simp [Distinct, legsAt, Multiset.nodup_map_iff_inj_on (Multiset.nodup_range n)]

theorem Ten.fits_one : Ten.Fits 1 (0 : Ends V) := ⟨fun _ _ _ => rfl, by simp⟩

theorem Ten.Local.fits {t : Ten} (h : t.Local) : t.Fits (legsAt t.n p) := ⟨h, by simp [legsAt]⟩

theorem Ten.fits_cons : t.Fits ((x, a) ::ₘ A) ↔ a < t.n ∧ t.Fits A := by
  simp only [Fits, Multiset.forall_mem_cons, and_left_comm]

theorem Ten.fits_add : t.Fits (A + B) ↔ t.Fits A ∧ t.Fits B := by simp only [Fits, Multiset.mem_add]; /-> ⊢ (t.Local ∧ ∀ (e : V × ℕ), e ∈ A ∨ e ∈ B → e.2 < t.n) ↔ (t.Local ∧ ∀ e ∈ A, e.2 < t.n) ∧ t.Local ∧ ∀ e ∈ B, e.2 < t.n -/ grind

theorem Ten.Fits.mul {A B : Ends V} {s t : Ten} (h : s.Fits A) (k : t.Fits B) : (s * t).Fits (A + shiftLegs s.n B) :=
  (Ten.fits_add ..).2 ⟨⟨h.1.mul k.1, fun e l => Nat.lt_add_right _ (h.2 e l)⟩, h.1.mul k.1,
    Multiset.forall_mem_map_iff.2 fun e l => Nat.add_lt_add_left (k.2 e l) _⟩

theorem Ten.Fits.link {A : Ends V} {t : Ten} {a b} (h : t.Fits A) (ha : a < t.n) (hb : b < t.n) : (t.link a b).Fits A :=
  ⟨h.1.link ha hb, h.2⟩

end

def sites : Finset V := (A.map Prod.fst).toFinset

theorem mem_sites {A : Ends V} {x} : x ∈ sites A ↔ ∃ a, (x, a) ∈ A := by simp [sites]
@[simp] theorem sites_zero : sites (0 : Ends V) = ∅ := rfl
@[simp] theorem sites_cons (e) : sites (e ::ₘ A) = insert e.1 (sites A) := by simp [sites]
@[simp] theorem sites_add : sites (A + B) = sites A ∪ sites B := by simp [sites]
@[simp] theorem sites_shiftLegs : sites (shiftLegs n A) = sites A := by simp [sites, shiftLegs]
@[simp] theorem sites_mapSites : sites (mapSites e A) = (sites A).image e := by ext; /-> a✝ : V  ⊢ a✝ ∈ sites (mapSites e A) ↔ a✝ ∈ image e (sites A) -/ simp [sites, mapSites]
@[simp] theorem sites_legsAt : sites (legsAt n p) = (range n).image p := by ext; /-> a✝ : V  ⊢ a✝ ∈ sites (legsAt n p) ↔ a✝ ∈ image p (range n) -/ simp [sites, legsAt]
@[simp] theorem distinct_cons (e) : Distinct (e ::ₘ A) ↔ e.1 ∉ sites A ∧ Distinct A := by simp [Distinct, sites]
@[simp] theorem distinct_add : Distinct (A + B) ↔ Distinct A ∧ Distinct B ∧ Disjoint (sites A) (sites B) := by
  simp [Distinct, sites, Multiset.nodup_add]

theorem Distinct.card {A : Ends V} (h : Distinct A) : #(sites A) = A.card := by
  simpa [sites] using Multiset.toFinset_card_of_nodup h

end

def zs : Alg V := (A.map fun e => z e.1 (c e.2)).prod

@[simp] theorem zs_zero : zs (0 : Ends V) c = 1 := rfl
@[simp] theorem zs_cons (e) : zs (e ::ₘ A) c = z e.1 (c e.2) * zs A c := by simp [zs]
@[simp] theorem zs_add : zs (A + B) c = zs A c * zs B c := by simp [zs]
@[simp] theorem zs_shiftLegs : zs (shiftLegs n A) c = zs A fun i => c (n + i) := by simp [zs, shiftLegs]
theorem zs_legsAt : zs (legsAt n p) c = ∏ i ∈ range n, z (p i) (c i) := by rw [zs, legsAt, Multiset.map_map]; /-> ⊢ (Multiset.map ((fun e => z e.1 (c e.2)) ∘ fun i => (p i, i)) (Multiset.range n)).prod = ∏ i ∈ range n, z (p i) (c i) -/ rfl

theorem ren_zs (e : Equiv.Perm V) : ren e (zs A c) = zs (mapSites e A) c := by simp [zs, mapSites, map_multiset_prod]

theorem Ten.Fits.zs_glue {A : Ends V} {t : Ten} (h : t.Fits A) : zs A (glue t.n c c') = zs A c :=
  congrArg Multiset.prod (Multiset.map_congr rfl fun e l => congrArg _ (if_pos (h.2 e l)))

theorem on_zs : zs A c ∈ On (sites A) := by
  induction A using Multiset.induction with
  --> ⊢ zs 0 c ∈ On (sites 0)
  | empty => exact on_one
  --> e : V × ℕ;  A : Multiset (V × ℕ);  ih : zs A c ∈ On (sites A)
  --> ⊢ zs (e ::ₘ A) c ∈ On (sites (e ::ₘ A))
  | cons e A ih => simpa using on_mul (on_z _ _) ih

theorem zs_eq_zero {A : Ends V} (h : ¬Distinct A) (c) : zs A c = 0 := by
  induction A using Multiset.induction with
  --> h : ¬Distinct 0  ⊢ zs 0 c = 0
  | empty => simp at h
  | cons e A ih =>
    --> e : V × ℕ;  A : Multiset (V × ℕ);  ih : ¬Distinct A → zs A c = 0;  h : ¬Distinct (e ::ₘ A)
    --> ⊢ zs (e ::ₘ A) c = 0
    rw [zs_cons]
    --> ⊢ z e.1 (c e.2) * zs A c = 0
    by_cases k : Distinct A
    --> k : Distinct A
    exacts [mul_on (on_z e.1 _) (on_zs A c) (by simpa [k] using h), by rw [ih k, mul_zero]]

theorem D_zs_cons {A : Ends V} {x} (h : x ∉ sites A) (i a c) : D x i (zs ((x, a) ::ₘ A) c) = if i = c a then zs A c else 0 := by
  simp [D_z_mul, P_on (on_zs A c), h]

theorem inner_zs {A : Ends V} (h : Distinct A) : ⟪zs A c, zs A c'⟫ = if ∀ e ∈ A, c e.2 = c' e.2 then 1 else 0 := by
  induction A using Multiset.induction with
  --> h : Distinct 0  ⊢ ⟪zs 0 c, zs 0 c'⟫ = if ∀ e ∈ 0, c e.2 = c' e.2 then 1 else 0
  | empty => simp
  | cons e A ih =>
    --> e : V × ℕ;  A : Multiset (V × ℕ)
    --> ih : Distinct A → ⟪zs A c, zs A c'⟫ = if ∀ e ∈ A, c e.2 = c' e.2 then 1 else 0
    --> h : Distinct (e ::ₘ A)
    --> ⊢ ⟪zs (e ::ₘ A) c, zs (e ::ₘ A) c'⟫ = if ∀ e_1 ∈ e ::ₘ A, c e_1.2 = c' e_1.2 then 1 else 0
    rw [distinct_cons] at h
    --> h : e.1 ∉ sites A ∧ Distinct A
    rw [zs_cons, inner_z_mul, D_zs_cons h.1]
    --> ⊢ ⟪zs A c, if c e.2 = c' e.2 then zs A c' else 0⟫ = if ∀ e_1 ∈ e ::ₘ A, c e_1.2 = c' e_1.2 then 1 else 0
    simp only [Multiset.forall_mem_cons, ite_and, ← ih h.2]
    --> ⊢ ⟪zs A c, if c e.2 = c' e.2 then zs A c' else 0⟫ = if c e.2 = c' e.2 then ⟪zs A c, zs A c'⟫ else 0
    split <;> simp

/-- The creation polynomial of `t` with the open legs `A`. -/
def Ten.poly (t : Ten) (A : Ends V) : Alg V := t.sum (zs A)

/-- The tensor with leg `i` on the site `p i`. -/
def Ten.place (t : Ten) (p : ℕ → V) : Alg V := t.poly (legsAt t.n p)

theorem Ten.place_eq : t.place p = ∑ c ∈ cols (range t.n), t.f c • ∏ i ∈ range t.n, z (p i) (c i) := by
  simp only [place, poly, sum, zs_legsAt]

theorem on_poly : t.poly A ∈ On (sites A) := sum_mem fun c _ => Submodule.smul_mem _ _ (on_zs A c)

theorem on_place : t.place p ∈ On ((range t.n).image p) := sites_legsAt t.n p ▸ on_poly _ _

@[simp] theorem smul_poly (r : ℝ) : (r • t).poly A = r • t.poly A := t.smul_sum ..

@[simp] theorem smul_place (r : ℝ) : (r • t).place p = r • t.place p := t.smul_sum ..

theorem poly_eq_zero {A : Ends V} (h : ¬Distinct A) : t.poly A = 0 := by simp [Ten.poly, Ten.sum, zs_eq_zero h]

theorem ren_poly (e : Equiv.Perm V) : ren e (t.poly A) = t.poly (mapSites e A) := by
  simp only [Ten.poly, Ten.map_sum, ren_zs]

theorem ren_place (e : Equiv.Perm V) : ren e (t.place p) = t.place fun i => e (p i) := by simp [Ten.place_eq]

theorem norm_place {t : Ten} {p : ℕ → V} (h : Distinct (legsAt t.n p)) :
    ‖t.place p‖ ^ 2 = ∑ c ∈ cols (range t.n), t.f c ^ 2 := by
  rw [← real_inner_self_eq_norm_sq, Ten.place, Ten.poly, Ten.sum, sum_inner]
  --> ⊢ ∑ i ∈ cols (range t.n), ⟪t.f i • zs (legsAt t.n p) i, ∑ c ∈ cols (range t.n), t.f c • zs (legsAt t.n p) c⟫ = ∑ c ∈ cols (range t.n), t.f c ^ 2
  refine sum_congr rfl fun c hc => ?_
  --> c : Col;  hc : c ∈ cols (range t.n)
  --> ⊢ ⟪t.f c • zs (legsAt t.n p) c, ∑ c ∈ cols (range t.n), t.f c • zs (legsAt t.n p) c⟫ = t.f c ^ 2
  simp only [inner_sum, real_inner_smul_left, real_inner_smul_right, inner_zs _ _ h]
  --> ⊢ ∑ x ∈ cols (range t.n), t.f x * (t.f c * if ∀ e ∈ legsAt t.n p, c e.2 = x e.2 then 1 else 0) = t.f c ^ 2
  rw [sum_eq_single_of_mem c hc fun c' hc' n => ?_]
  --> ⊢ t.f c * (t.f c * if ∀ e ∈ legsAt t.n p, c e.2 = c e.2 then 1 else 0) = t.f c ^ 2
  · simp [sq]
  --> c' : Col;  hc' : c' ∈ cols (range t.n);  n : c' ≠ c
  --> ⊢ t.f c' * (t.f c * if ∀ e ∈ legsAt t.n p, c e.2 = c' e.2 then 1 else 0) = 0
  rw [if_neg]; /-> ⊢ t.f c' * (t.f c * 0) = 0 -/ · simp
  --> ⊢ ¬∀ e ∈ legsAt t.n p, c e.2 = c' e.2
  refine fun k => n (funext fun i => ?_)
  --> k : ∀ e ∈ legsAt t.n p, c e.2 = c' e.2;  i : ℕ  ⊢ c' i = c i
  by_cases l : i ∈ range t.n
  --> l : i ∈ range t.n
  exacts [(k (p i, i) (Multiset.mem_map_of_mem _ l)).symm, by rw [mem_cols.1 hc i l, mem_cols.1 hc' i l]]

variable {A B x y s t}

theorem map_poly₂ [Module ℝ M] (h : Alg V →ₗ[ℝ] Alg V →ₗ[ℝ] M) (hs : s.Fits A) :
    h (t.poly B) (s.poly A) = (s * t).sum fun c => h (zs (shiftLegs s.n B) c) (zs A c) := by
  rw [Ten.mul_sum _ hs.1, Ten.poly.eq_1 s, Ten.map_sum]
  --> ⊢ (s.sum fun c => (h (t.poly B)) (zs A c)) = s.sum fun c => t.sum fun c' => (h (zs (shiftLegs s.n B) (glue s.n c c'))) (zs A (glue s.n c c'))
  simp only [hs.zs_glue, zs_shiftLegs, glue_add]
  --> ⊢ (s.sum fun c => (h (t.poly B)) (zs A c)) = s.sum fun c => t.sum fun c' => (h (zs B fun i => c' i)) (zs A c)
  exact congrArg _ (funext fun c => t.map_sum _ (h.flip _))

theorem poly_mul (hs : s.Fits A) : (s * t).poly (shiftLegs s.n B + A) = t.poly B * s.poly A :=
  (congrArg _ (funext fun _ => zs_add ..)).trans (map_poly₂ (.mul ℝ _) hs).symm

theorem D_poly (h : x ∉ sites A) (i) : D x i (t.poly ((x, a) ::ₘ A)) = t.sum fun c => if i = c a then zs A c else 0 := by
  simp only [Ten.poly, Ten.map_sum, D_zs_cons h]

/-- Moving an end. -/
theorem poly_move (h : x ∉ sites A) (y) : t.poly ((y, a) ::ₘ A) = ∑ i, z y i * D x i (t.poly ((x, a) ::ₘ A)) := by
  simp only [D_poly _ h, ← LinearMap.mulLeft_apply ℝ (z y _), Ten.map_sum, ← Ten.sum_sum]
  --> ⊢ t.poly ((y, a) ::ₘ A) = t.sum fun c => ∑ i, (LinearMap.mulLeft ℝ (z y i)) (if i = c a then zs A c else 0)
  exact congrArg t.sum (by ext1; /-> x✝ : Col  ⊢ zs ((y, a) ::ₘ A) x✝ = ∑ i, (LinearMap.mulLeft ℝ (z y i)) (if i = x✝ a then zs A x✝ else 0) -/ simp)

/-- Linking two ends. -/
theorem poly_link (h : x ∉ sites ((y, b) ::ₘ A)) (k : y ∉ sites A) :
    (t.link a b).poly A = ∑ i, D y i (D x i (t.poly ((x, a) ::ₘ (y, b) ::ₘ A))) := by
  simp only [D_poly _ h, Ten.map_sum, ← Ten.sum_sum, apply_ite (D y _), D_zs_cons k]
  --> ⊢ (t.link a b).poly A = t.sum fun c => ∑ i, if i = c a then if i = c b then zs A c else 0 else (D y i) 0
  simp [Ten.poly, Ten.link_sum]

/-- Joining two nets by one link. -/
theorem poly_join {a} (hs : s.Fits ((x, a) ::ₘ A)) (h : x ∉ sites A) (k : y ∉ sites B) :
    ((s * t).link a (s.n + b)).poly (shiftLegs s.n B + A) =
      ∑ i, D y i (t.poly ((y, b) ::ₘ B)) * D x i (s.poly ((x, a) ::ₘ A)) := by
  refine .trans ?_ (sum_congr rfl fun i _ => map_poly₂ ((LinearMap.mul ℝ _).compl₁₂ (D y i) (D x i)) hs).symm
  --> ⊢ … = ∑ i, (s * t).sum fun c => (((LinearMap.mul ℝ (Alg V)).compl₁₂ (D y i) (D x i)) (zs (shiftLegs s.n ((y, b) ::ₘ B)) c)) (zs ((x, a) ::ₘ A) c)
  simp only [← Ten.sum_sum, LinearMap.compl₁₂_apply, shiftLegs_cons, D_zs_cons h, D_zs_cons (sites_shiftLegs B s.n ▸ k)]
  --> ⊢ … = (s * t).sum fun c => ∑ i, ((LinearMap.mul ℝ (Alg V)) (if i = c (s.n + b) then zs (shiftLegs s.n B) c else 0)) (if i = c a then zs A c else 0)
  simp [Ten.poly, Ten.link_sum]

end

end MC
end

section -- Dia.Diagram
/-! Diagrams: their values, the steps of the walk, and the a priori bound. -/

namespace MC
open Dimer Dimer.CC Function Finset
open scoped RealInnerProductSpace

noncomputable section

@[ext] structure Dia (V : Type*) where
  net : Ten
  ket : Ends V
  bra : Ends V
  holes : Finset V

variable {V : Type*} [DecidableEq V] {d d' d'' : Dia V} {K B E : Ends V} {H H' : Finset V} {t u : Ten} {x y : V} {a b : ℕ}

namespace Dia

def flip (d : Dia V) : Dia V := ⟨d.net, d.bra, d.ket, d.holes⟩

def map (e : V → V) (d : Dia V) : Dia V := ⟨d.net, mapSites e d.ket, mapSites e d.bra, d.holes.image e⟩

def addBra (d : Dia V) (E : Ends V) : Dia V := ⟨d.net, d.ket, E + d.bra, d.holes⟩

/-- Pushes `t` and puts its open legs `E` on the bra side, without any checks. -/
def attach (d : Dia V) (t : Ten) (E : Ends V) : Dia V := ⟨d.net * t, d.ket, shiftLegs d.net.n E + d.bra, d.holes⟩

/-- Otherwise the value is 0. -/
def Alive (d : Dia V) : Prop :=
  Distinct d.ket ∧ Distinct d.bra ∧ Disjoint d.holes (sites d.ket) ∧ Disjoint d.holes (sites d.bra)

/-- No site is used twice. -/
def Clean (d : Dia V) : Prop := d.Alive ∧ Disjoint (sites d.ket) (sites d.bra)

/-- Some opposite ends on a common site are linked and become holes. -/
inductive Meets : Dia V → Dia V → Prop
  | refl (d : Dia V) : Meets d d
  | head : ∀ {u : Ten} {K B H y a b d}, y ∉ H → Meets ⟨u.link a b, K, B, insert y H⟩ d → Meets ⟨u, (y, a) ::ₘ K, (y, b) ::ₘ B, H⟩ d

theorem Clean.flip (h : d.Clean) : d.flip.Clean := ⟨⟨h.1.2.1, h.1.1, h.1.2.2.symm⟩, h.2.symm⟩

theorem Clean.map (h : d.Clean) (e : Equiv.Perm V) : (d.map e).Clean := by
  simpa [Clean, Alive, Dia.map, disjoint_image e.injective] using h

theorem Alive.of_addBra (h : (d.addBra E).Alive) : d.Alive := by simp_all [Alive, addBra]

theorem Meets.trans (h : Meets d d') (k : Meets d' d'') : Meets d d'' := by
  induction h with | refl => exact k | head n _ ih => exact .head n (ih k)

theorem Meets.addBra (h : Meets d d') (E) : Meets (d.addBra E) (d'.addBra E) := by
  induction h with | refl => exact .refl _ | head n _ ih => rw [Dia.addBra, Multiset.add_cons]; exact .head n ih

theorem Meets.alive (h : Meets d d') : d.Alive ↔ d'.Alive := by
  induction h with | refl => rfl | head n _ ih => rw [← ih]; simp only [Alive, distinct_cons, sites_cons, disjoint_insert_left, disjoint_insert_right]; grind only

theorem Meets.fits (h : Meets d d') (k : d.net.Fits (d.ket + d.bra)) : d'.net.Fits (d'.ket + d'.bra) := by
  induction h with
  --> k : d✝.net.Fits (d✝.ket + d✝.bra)  ⊢ d✝.net.Fits (d✝.ket + d✝.bra)
  | refl => exact k
  --> u✝ : Ten;  K✝ B✝ : Ends V;  H✝ : Finset V;  y✝ : V;  a✝¹ b✝ : ℕ;  n : y✝ ∉ H✝
  --> a✝ : { net := u✝.link a✝¹ b✝, ket := K✝, bra := B✝, holes := insert y✝ H✝ }.Meets d✝
  --> ih : { net := u✝.link a✝¹ b✝, ket := K✝, bra := B✝, holes := insert y✝ H✝ }.net.Fits ({ net := u✝.link a✝¹ b✝, ket := K✝, bra := B✝, holes := insert y✝ H✝ }.ket + { net := u✝.link a✝¹ b✝, ket := K✝, bra := B✝, holes := insert y✝ H✝ }.bra) → d✝.net.Fits (d✝.ket + d✝.bra)
  --> k : { net := u✝, ket := (y✝, a✝¹) ::ₘ K✝, bra := (y✝, b✝) ::ₘ B✝, holes := H✝ }.net.Fits ({ net := u✝, ket := (y✝, a✝¹) ::ₘ K✝, bra := (y✝, b✝) ::ₘ B✝, holes := H✝ }.ket + { net := u✝, ket := (y✝, a✝¹) ::ₘ K✝, bra := (y✝, b✝) ::ₘ B✝, holes := H✝ }.bra)
  --> ⊢ d✝.net.Fits (d✝.ket + d✝.bra)
  | head n _ ih => simp [Ten.fits_cons] at k; /-> k : b✝ < u✝.n ∧ a✝¹ < u✝.n ∧ u✝.Fits (K✝ + B✝) -/ exact ih (k.2.2.link k.2.1 k.1)

theorem Meets.sites_eq (h : Meets d d') (k : d'.Clean) :
    sites d'.ket = sites d.ket \ sites d.bra ∧ sites d'.bra = sites d.bra \ sites d.ket := by
  induction h with
  --> k : d✝.Clean
  --> ⊢ sites d✝.ket = sites d✝.ket \ sites d✝.bra ∧ sites d✝.bra = sites d✝.bra \ sites d✝.ket
  | refl => exact ⟨k.2.sdiff_eq_left.symm, k.2.sdiff_eq_right.symm⟩
  | head n m ih =>
    --> u✝ : Ten;  K✝ B✝ : Ends V;  H✝ : Finset V;  y✝ : V;  a✝ b✝ : ℕ;  n : y✝ ∉ H✝
    --> m : { net := u✝.link a✝ b✝, ket := K✝, bra := B✝, holes := insert y✝ H✝ }.Meets d✝
    --> ih : d✝.Clean → sites d✝.ket = sites { net := u✝.link a✝ b✝, ket := K✝, bra := B✝, holes := insert y✝ H✝ }.ket \ sites { net := u✝.link a✝ b✝, ket := K✝, bra := B✝, holes := insert y✝ H✝ }.bra ∧ sites d✝.bra = sites { net := u✝.link a✝ b✝, ket := K✝, bra := B✝, holes := insert y✝ H✝ }.bra \ sites { net := u✝.link a✝ b✝, ket := K✝, bra := B✝, holes := insert y✝ H✝ }.ket
    --> k : d✝.Clean
    --> ⊢ sites d✝.ket = sites { net := u✝, ket := (y✝, a✝) ::ₘ K✝, bra := (y✝, b✝) ::ₘ B✝, holes := H✝ }.ket \ sites { net := u✝, ket := (y✝, a✝) ::ₘ K✝, bra := (y✝, b✝) ::ₘ B✝, holes := H✝ }.bra ∧ sites d✝.bra = sites { net := u✝, ket := (y✝, a✝) ::ₘ K✝, bra := (y✝, b✝) ::ₘ B✝, holes := H✝ }.bra \ sites { net := u✝, ket := (y✝, a✝) ::ₘ K✝, bra := (y✝, b✝) ::ₘ B✝, holes := H✝ }.ket
    obtain ⟨-, -, p, q⟩ := m.alive.2 k.1
    --> p : Disjoint { net := u✝.link a✝ b✝, ket := K✝, bra := B✝, holes := insert y✝ H✝ }.holes (sites { net := u✝.link a✝ b✝, ket := K✝, bra := B✝, holes := insert y✝ H✝ }.ket)
    --> q : Disjoint { net := u✝.link a✝ b✝, ket := K✝, bra := B✝, holes := insert y✝ H✝ }.holes (sites { net := u✝.link a✝ b✝, ket := K✝, bra := B✝, holes := insert y✝ H✝ }.bra)
    simp only [disjoint_insert_left] at p q
    --> p : y✝ ∉ sites K✝ ∧ Disjoint H✝ (sites K✝);  q : y✝ ∉ sites B✝ ∧ Disjoint H✝ (sites B✝)
    simp [ih k, sdiff_insert_of_notMem, p, q]

theorem Meets.sites_attach (m : Meets (d.attach t E) d') (k : d'.Clean) (h : Disjoint (sites d.ket) (sites d.bra)) :
    sites d'.ket = sites d.ket \ sites E ∧ sites d'.bra = sites E \ sites d.ket ∪ sites d.bra := by
  simp only [m.sites_eq k, attach, sites_add, sites_shiftLegs]
  --> ⊢ sites d.ket \ (sites E ∪ sites d.bra) = sites d.ket \ sites E ∧ (sites E ∪ sites d.bra) \ sites d.ket = sites E \ sites d.ket ∪ sites d.bra
  grind [disjoint_left]

/-- The numbers of ends after attaching. -/
theorem Meets.card (m : Meets (d.attach t E) d') (k : d'.Clean) (h : Disjoint (sites d.ket) (sites d.bra)) :
    d'.ket.card + #(sites d.ket ∩ sites E) = d.ket.card ∧ d'.bra.card + #(sites d.ket ∩ sites E) = E.card + d.bra.card := by
  obtain ⟨p : Distinct d.ket, q, -⟩ := m.alive.2 k.1
  --> p : Distinct d.ket;  q : Distinct (d.attach t E).bra
  simp [attach] at q
  --> q : Distinct E ∧ Distinct d.bra ∧ Disjoint (sites E) (sites d.bra)
  simp only [← k.1.1.card, ← k.1.2.1.card, m.sites_attach k h, ← p.card, ← q.1.card, ← q.2.1.card]
  --> ⊢ #(sites d.ket \ sites E) + #(sites d.ket ∩ sites E) = #(sites d.ket) ∧ #(sites E \ sites d.ket ∪ sites d.bra) + #(sites d.ket ∩ sites E) = #(sites E) + #(sites d.bra)
  rw [card_union_of_disjoint (q.2.2.mono_left sdiff_subset), ← card_sdiff_add_card_inter (sites E) (sites d.ket),
    card_sdiff_add_card_inter, inter_comm]
  --> ⊢ #(sites d.ket) = #(sites d.ket) ∧ #(sites E \ sites d.ket) + #(sites d.bra) + #(sites E ∩ sites d.ket) = #(sites E \ sites d.ket) + #(sites E ∩ sites d.ket) + #(sites d.bra)
  omega

theorem Alive.exists_meets (h : d.Alive) : ∃ d', Meets d d' ∧ d'.Clean := by
  obtain ⟨u, K, B, H⟩ := d
  --> u : Ten;  K B : Ends V;  H : Finset V;  h : { net := u, ket := K, bra := B, holes := H }.Alive
  --> ⊢ ∃ d', { net := u, ket := K, bra := B, holes := H }.Meets d' ∧ d'.Clean
  induction K using Multiset.strongInductionOn generalizing u B H with | _ K ih =>
  --> K : Multiset (V × ℕ)
  --> ih : ∀ t < K, ∀ (u : Ten) (B : Ends V) (H : Finset V), { net := u, ket := t, bra := B, holes := H }.Alive → ∃ d', { net := u, ket := t, bra := B, holes := H }.Meets d' ∧ d'.Clean
  by_cases k : Disjoint (sites K) (sites B)
  --> k : Disjoint (sites K) (sites B)
  · exact ⟨_, .refl _, h, k⟩
  --> k : ¬Disjoint (sites K) (sites B)
  obtain ⟨y, p, q⟩ := not_disjoint_iff.1 k
  --> y : V;  p : y ∈ sites K;  q : y ∈ sites B
  have n : y ∉ H := disjoint_right.1 h.2.2.1 p
  obtain ⟨⟨a, p⟩, b, q⟩ := mem_sites.1 p, mem_sites.1 q
  --> a : ℕ;  p : (y, a) ∈ K;  b : ℕ;  q : (y, b) ∈ B
  obtain ⟨⟨K, rfl⟩, B, rfl⟩ := Multiset.exists_cons_of_mem p, Multiset.exists_cons_of_mem q
  --> ih : ∀ t < (y, a) ::ₘ K, …;  p✝ : y ∈ sites ((y, a) ::ₘ K);  p : (y, a) ∈ (y, a) ::ₘ K
  --> B : Multiset (V × ℕ);  q✝ : y ∈ sites ((y, b) ::ₘ B);  q : (y, b) ∈ (y, b) ::ₘ B
  --> h : { net := u, ket := (y, a) ::ₘ K, bra := (y, b) ::ₘ B, holes := H }.Alive
  --> k : ¬Disjoint (sites ((y, a) ::ₘ K)) (sites ((y, b) ::ₘ B))
  --> ⊢ ∃ d', { net := u, ket := (y, a) ::ₘ K, bra := (y, b) ::ₘ B, holes := H }.Meets d' ∧ d'.Clean
  exact (ih K (Multiset.lt_cons_self ..) _ _ _ ((Meets.head n (.refl _)).alive.1 h)).imp fun _ h => ⟨.head n h.1, h.2⟩

variable [Fintype V] {T ψ : Alg V} {ν ν' μ g : ℝ}

def val (ψ : Alg V) (d : Dia V) : ℝ := d.net.sum fun c => mom ψ d.holes (zs d.bra c) (zs d.ket c)

/-- The value with one more factor on the bra side. -/
def valBy (ψ : Alg V) (d : Dia V) : Alg V →ₗ[ℝ] ℝ :=
  d.net.sum fun c => (mom ψ d.holes).flip (zs d.ket c) ∘ₗ .mulRight ℝ (zs d.bra c)

theorem valBy_apply (F) : d.valBy ψ F = d.net.sum fun c => mom ψ d.holes (F * zs d.bra c) (zs d.ket c) := by
  simp [valBy, Ten.sum]

attribute [irreducible] valBy

@[simp] theorem val_flip : d.flip.val ψ = d.val ψ := by simp only [val, flip, mom_comm (zs d.bra _)]

theorem val_map {e} (h : ren e ψ = ψ) : (d.map e).val ψ = d.val ψ := by simp only [val, map, ← ren_zs, mom_ren _ _ _ _ h]

theorem val_ket : val ψ ⟨u, K, 0, H⟩ = mom ψ H 1 (u.poly K) := (u.map_sum _ (mom ψ H 1)).symm

theorem valBy_ket (F) : valBy ψ ⟨u, K, 0, H⟩ F = mom ψ H F (u.poly K) := by simp [valBy_apply, Ten.poly, Ten.map_sum]

theorem val_eq_zero (h : ¬d.Alive) : d.val ψ = 0 := by
  simp only [Alive, not_and_or] at h
  --> h : ¬Distinct d.ket ∨ ¬Distinct d.bra ∨ ¬Disjoint d.holes (sites d.ket) ∨ ¬Disjoint d.holes (sites d.bra)
  rcases h with h | h | h | h <;> simp [val, mom_eq', P_on (on_zs _ _), zs_eq_zero, h]

theorem Meets.val (m : Meets d d') : d.val ψ = d'.val ψ := by
  induction m with
  --> ⊢ Dia.val ψ d✝ = Dia.val ψ d✝
  | refl => rfl
  | @head _ _ _ _ _ _ b _ n _ ih =>
    --> u✝ : Ten;  K✝ B✝ : Ends V;  H✝ : Finset V;  y✝ : V;  a✝¹ b : ℕ;  n : y✝ ∉ H✝
    --> a✝ : { net := u✝.link a✝¹ b, ket := K✝, bra := B✝, holes := insert y✝ H✝ }.Meets d✝
    --> ih : Dia.val ψ { net := u✝.link a✝¹ b, ket := K✝, bra := B✝, holes := insert y✝ H✝ } = Dia.val ψ d✝
    --> ⊢ Dia.val ψ { net := u✝, ket := (y✝, a✝¹) ::ₘ K✝, bra := (y✝, b) ::ₘ B✝, holes := H✝ } = Dia.val ψ d✝
    rw [← ih]
    --> ⊢ … = Dia.val ψ { net := u✝.link a✝¹ b, ket := K✝, bra := B✝, holes := insert y✝ H✝ }
    simp only [Dia.val, Ten.link_sum, zs_cons, mom_eq, mul_assoc, inner_z_mul, D_P, if_neg n, D_z_mul, P_insert, if_true]
    --> ⊢ (u✝.sum fun c => ⟪zs B✝ c * ψ, (P H✝) (if c b = c a✝¹ then (P {y✝}) (zs K✝ c * ψ) else 0)⟫) = u✝.sum fun c => if c a✝¹ = c b then ⟪zs B✝ c * ψ, (P H✝) ((P {y✝}) (zs K✝ c * ψ))⟫ else 0
    congr! 2; simp only [eq_comm (b := (_ : Col) b)]; /-> x✝ : Col  ⊢ ⟪zs B✝ x✝ * ψ, (P H✝) (if x✝ b = x✝ a✝¹ then (P {y✝}) (zs K✝ x✝ * ψ) else 0)⟫ = if x✝ b = x✝ a✝¹ then ⟪zs B✝ x✝ * ψ, (P H✝) ((P {y✝}) (zs K✝ x✝ * ψ))⟫ else 0 -/ split <;> simp

theorem mom_expand (h : IsExp T ψ) {G} (hG : ∀ i, D x i G = 0) (i F) :
    mom ψ H G (z x i * F) = mom ψ H (occ {x} T * G) (z x i * F) := by
  rw [mom_comm, h.leg, mom_comm _ (_ * G), h.leg]
  --> ⊢ (if x ∈ H then 0 else ((mom ψ (insert x H)) F) ((D x i) G + (D x i) T * G)) = if x ∈ H then 0 else ((mom ψ (insert x H)) F) ((D x i) ((occ {x}) T * G) + (D x i) T * ((occ {x}) T * G))
  simp [mom_eq', P_insert, hG, D_mul, occ_single, P_z, D_z]

/-- The step of the walk, at a ket end on `x`. -/
theorem expand (h : IsExp T ψ) (hx : x ∈ sites d.ket) (n : x ∉ sites d.bra) : d.val ψ = d.valBy ψ (occ {x} T) := by
  obtain ⟨a, p⟩ := mem_sites.1 hx
  --> a : ℕ;  p : (x, a) ∈ d.ket
  obtain ⟨K, e⟩ := Multiset.exists_cons_of_mem p
  --> K : Multiset (V × ℕ);  e : d.ket = (x, a) ::ₘ K
  simp only [val, valBy_apply, e, zs_cons, mom_expand h (D_on (on_zs _ _) n)]

theorem expand_sum (h : IsExp T ψ) (hx : x ∈ sites d.ket) (n : x ∉ sites d.bra) :
    d.val ψ = ∑ C with x ∈ C, d.valBy ψ (comp C T) := by rw [expand h hx n, occ_eq_sum, map_sum]

/-- A child, before the ends meet. -/
theorem valBy_poly (h : d.net.Fits (d.ket + d.bra)) : d.valBy ψ (t.poly E) = (d.attach t E).val ψ := by
  rw [Ten.fits_add] at h
  --> h : d.net.Fits d.ket ∧ d.net.Fits d.bra
  simp only [valBy_apply, val, attach, Ten.mul_sum _ h.1.1, zs_add, h.1.zs_glue, h.2.zs_glue]
  --> ⊢ (d.net.sum fun c => ((mom ψ d.holes) (t.poly E * zs d.bra c)) (zs d.ket c)) = d.net.sum fun c => t.sum fun c' => ((mom ψ d.holes) (zs (shiftLegs d.net.n E) (glue d.net.n c c') * zs d.bra c)) (zs d.ket c)
  simp [Ten.poly, Ten.sum, sum_mul]

/-- A pair. If `y` is a ket end, continue with `Meets.val`. -/
theorem valBy_dot (n : x ∉ H) : valBy ψ ⟨u, (x, a) ::ₘ K, B, H⟩ (dot x y) = val ψ ⟨u, K, (y, a) ::ₘ B, insert x H⟩ := by
  simp only [valBy_apply, val, dot, zs_cons, mom_eq, sum_mul, sum_inner, mul_assoc, inner_z_mul _ _ x, D_P, n, D_z_mul, P_insert]
  --> ⊢ (u.sum fun c => ∑ x_1, ⟪z y x_1 * (zs B c * ψ), if False then 0 else (P H) (if True then if x_1 = c a then (P {x}) (zs K c * ψ) else 0 else z x (c a) * (D x x_1) (zs K c * ψ))⟫) = u.sum fun c => ⟪z y (c a) * (zs B c * ψ), (P H) ((P {x}) (zs K c * ψ))⟫
  congr! 2 with c
  --> c : Col
  --> ⊢ ∑ x_1, ⟪z y x_1 * (zs B c * ψ), if False then 0 else (P H) (if True then if x_1 = c a then (P {x}) (zs K c * ψ) else 0 else z x (c a) * (D x x_1) (zs K c * ψ))⟫ = ⟪z y (c a) * (zs B c * ψ), (P H) ((P {x}) (zs K c * ψ))⟫
  rw [Fintype.sum_eq_single (c a)] <;> simp +contextual

/-- The invariant of the walk: `ν` bounds the Frobenius norm. It ignores the holes. -/
structure Ok (d : Dia V) (ν : ℝ) : Prop where
  fits : d.net.Fits (d.ket + d.bra)
  apart : Disjoint (sites d.ket) (sites d.bra)
  norm : ‖d.net.poly (d.ket + d.bra)‖ ≤ ν

theorem Ok.nonneg (h : d.Ok ν) : 0 ≤ ν := (norm_nonneg _).trans h.3

theorem Ok.mono (h : d.Ok ν) (l : ν ≤ ν') : d.Ok ν' := ⟨h.1, h.2, h.3.trans l⟩

theorem Ok.holes (h : d.Ok ν) (H) : Ok ⟨d.net, d.ket, d.bra, H⟩ ν := ⟨h.1, h.2, h.3⟩

theorem Ok.flip (h : d.Ok ν) : d.flip.Ok ν := by
  obtain ⟨p, q, r⟩ := h
  --> p : d.net.Fits (d.ket + d.bra);  q : Disjoint (sites d.ket) (sites d.bra)
  --> r : ‖d.net.poly (d.ket + d.bra)‖ ≤ ν
  rw [add_comm] at p r
  --> p : d.net.Fits (d.bra + d.ket);  r : ‖d.net.poly (d.bra + d.ket)‖ ≤ ν
  exact ⟨p, q.symm, r⟩

theorem Ok.map (h : d.Ok ν) (e : Equiv.Perm V) : (d.map e).Ok ν := by
  have : (d.map e).ket + (d.map e).bra = mapSites e (d.ket + d.bra) := (Multiset.map_add ..).symm
  refine ⟨this ▸ ⟨h.1.1, Multiset.forall_mem_map_iff.2 h.1.2⟩, by simpa [Dia.map, disjoint_image e.injective] using h.2, ?_⟩
  --> ⊢ ‖(Dia.map (⇑e) d).net.poly ((Dia.map (⇑e) d).ket + (Dia.map (⇑e) d).bra)‖ ≤ ν
  rw [this, ← ren_poly, norm_ren]
  --> ⊢ ‖(Dia.map (⇑e) d).net.poly (d.ket + d.bra)‖ ≤ ν
  exact h.3

theorem ok_ket (h : u.Fits K) (l : ‖u.poly K‖ ≤ ν) (H) : Ok ⟨u, K, 0, H⟩ ν := ⟨by simpa, by simp, by simpa⟩

theorem ok_one (H : Finset V) : Ok ⟨1, 0, 0, H⟩ 1 := ok_ket Ten.fits_one (by simp [Ten.poly]) H

theorem Ok.hop (h : Ok ⟨u, (x, a) ::ₘ K, B, H⟩ ν) (hx : x ∉ sites K) (hy : y ∉ sites K) (H') :
    Ok ⟨u, K, (y, a) ::ₘ B, H'⟩ ν := by
  obtain ⟨p, q, r⟩ := h
  --> p : { net := u, ket := (x, a) ::ₘ K, bra := B, holes := H }.net.Fits ({ net := u, ket := (x, a) ::ₘ K, bra := B, holes := H }.ket + { net := u, ket := (x, a) ::ₘ K, bra := B, holes := H }.bra)
  --> q : Disjoint (sites { net := u, ket := (x, a) ::ₘ K, bra := B, holes := H }.ket) (sites { net := u, ket := (x, a) ::ₘ K, bra := B, holes := H }.bra)
  --> r : ‖{ net := u, ket := (x, a) ::ₘ K, bra := B, holes := H }.net.poly ({ net := u, ket := (x, a) ::ₘ K, bra := B, holes := H }.ket + { net := u, ket := (x, a) ::ₘ K, bra := B, holes := H }.bra)‖ ≤ ν
  simp [Ten.fits_cons] at p q r
  --> p : a < u.n ∧ u.Fits (K + B);  q : x ∉ sites B ∧ Disjoint (sites K) (sites B)
  --> r : ‖u.poly ((x, a) ::ₘ (K + B))‖ ≤ ν
  refine ⟨by simpa [Ten.fits_cons], by simp [q, hy], r.trans' (le_of_sq_le_sq ?_ (norm_nonneg _))⟩
  --> ⊢ ‖….net.poly ({ net := u, ket := K, bra := (y, a) ::ₘ B, holes := H' }.ket + { net := u, ket := K, bra := (y, a) ::ₘ B, holes := H' }.bra)‖ ^ 2 ≤ ‖u.poly ((x, a) ::ₘ (K + B))‖ ^ 2
  grw [Multiset.add_cons, poly_move (x := x) a (by simp [q, hx]), norm_sq_sum_z_mul, sum_norm_D_le]

theorem Ok.close (h : Ok ⟨u, (x, a) ::ₘ (y, b) ::ₘ K, B, H⟩ ν) (k : Distinct ((x, a) ::ₘ (y, b) ::ₘ K)) (H') :
    Ok ⟨u.link a b, K, B, H'⟩ (√3 * ν) := by
  obtain ⟨p, q, r⟩ := h
  --> p : { net := u, ket := (x, a) ::ₘ (y, b) ::ₘ K, bra := B, holes := H }.net.Fits ({ net := u, ket := (x, a) ::ₘ (y, b) ::ₘ K, bra := B, holes := H }.ket + { net := u, ket := (x, a) ::ₘ (y, b) ::ₘ K, bra := B, holes := H }.bra)
  --> q : Disjoint (sites { net := u, ket := (x, a) ::ₘ (y, b) ::ₘ K, bra := B, holes := H }.ket) (sites { net := u, ket := (x, a) ::ₘ (y, b) ::ₘ K, bra := B, holes := H }.bra)
  --> r : ‖{ net := u, ket := (x, a) ::ₘ (y, b) ::ₘ K, bra := B, holes := H }.net.poly ({ net := u, ket := (x, a) ::ₘ (y, b) ::ₘ K, bra := B, holes := H }.ket + { net := u, ket := (x, a) ::ₘ (y, b) ::ₘ K, bra := B, holes := H }.bra)‖ ≤ ν
  simp [Ten.fits_cons] at p q r k
  --> p : a < u.n ∧ b < u.n ∧ u.Fits (K + B);  q : x ∉ sites B ∧ y ∉ sites B ∧ Disjoint (sites K) (sites B)
  --> r : ‖u.poly ((x, a) ::ₘ (y, b) ::ₘ (K + B))‖ ≤ ν
  --> k : (¬x = y ∧ x ∉ sites K) ∧ y ∉ sites K ∧ Distinct K
  refine ⟨p.2.2.link p.1 p.2.1, q.2.2, ?_⟩
  --> ⊢ ‖….net.poly ({ net := u.link a b, ket := K, bra := B, holes := H' }.ket + { net := u.link a b, ket := K, bra := B, holes := H' }.bra)‖ ≤ √3 * ν
  grw [poly_link (x := x) (y := y) a b (by simp [q, k]) (by simp [q, k]), norm_trace_le, r]

theorem Meets.con (m : Meets d d') (k : d'.Clean) (e : d.bra = E + B) (h : Disjoint (sites d.ket) (sites B)) :
    ∃ l : List V, l.Nodup ∧ l.toFinset = sites d.ket ∩ sites E ∧
      d'.net.poly (d'.ket + d'.bra) = d.net.sum fun c => con l (zs E c) (zs (d.ket + B) c) := by
  induction m generalizing E with
  | refl =>
    --> k : d✝.Clean;  e : d✝.bra = E + B;  h : Disjoint (sites d✝.ket) (sites B)
    --> ⊢ ∃ l, l.Nodup ∧ l.toFinset = sites d✝.ket ∩ sites E ∧ d✝.net.poly (d✝.ket + d✝.bra) = d✝.net.sum fun c => ((MC.con l) (zs E c)) (zs (d✝.ket + B) c)
    exact ⟨[], by simp, (disjoint_iff_inter_eq_empty.1 (k.2.mono_right (by simp [e]))).symm,
      congrArg _ (funext fun c => by simp [e, mul_left_comm])⟩
  | @head u K B' H y a b d n m ih =>
    --> u : Ten;  K B' : Ends V;  H : Finset V;  y : V;  a b : ℕ;  n : y ∉ H
    --> m : { net := u.link a b, ket := K, bra := B', holes := insert y H }.Meets d;  k : d.Clean
    --> e : { net := u, ket := (y, a) ::ₘ K, bra := (y, b) ::ₘ B', holes := H }.bra = E + B
    --> h : Disjoint (sites { net := u, ket := (y, a) ::ₘ K, bra := (y, b) ::ₘ B', holes := H }.ket) (sites B)
    --> ⊢ ∃ l, l.Nodup ∧ l.toFinset = sites { net := u, ket := (y, a) ::ₘ K, bra := (y, b) ::ₘ B', holes := H }.ket ∩ sites E ∧ d.net.poly (d.ket + d.bra) = { net := u, ket := (y, a) ::ₘ K, bra := (y, b) ::ₘ B', holes := H }.net.sum fun c => ((MC.con l) (zs E c)) (zs ({ net := u, ket := (y, a) ::ₘ K, bra := (y, b) ::ₘ B', holes := H }.ket + B) c)
    simp at h e
    --> e : (y, b) ::ₘ B' = E + B;  h : y ∉ sites B ∧ Disjoint (sites K) (sites B)
    obtain ⟨E, rfl⟩ := Multiset.exists_cons_of_mem ((Multiset.mem_add.1 (e ▸ Multiset.mem_cons_self ..)).resolve_right
      fun k => h.1 (mem_sites.2 ⟨_, k⟩))
    --> E : Multiset (V × ℕ);  e : (y, b) ::ₘ B' = (y, b) ::ₘ E + B
    --> ⊢ ∃ l, l.Nodup ∧ l.toFinset = … ∩ sites ((y, b) ::ₘ E) ∧ d.net.poly (d.ket + d.bra) = … fun c => ((MC.con l) (zs ((y, b) ::ₘ E) c)) …
    obtain rfl : B' = E + B := by simpa using e
    --> ⊢ ∃ l, l.Nodup ∧ l.toFinset = sites { net := u, ket := (y, a) ::ₘ K, bra := (y, b) ::ₘ (E + B), holes := H }.ket ∩ sites ((y, b) ::ₘ E) ∧ d.net.poly (d.ket + d.bra) = { net := u, ket := (y, a) ::ₘ K, bra := (y, b) ::ₘ (E + B), holes := H }.net.sum fun c => ((MC.con l) (zs ((y, b) ::ₘ E) c)) (zs ({ net := u, ket := (y, a) ::ₘ K, bra := (y, b) ::ₘ (E + B), holes := H }.ket + B) c)
    obtain ⟨l, n, e, v⟩ := ih k rfl h.2
    --> l : List V;  n : l.Nodup
    --> e : l.toFinset = sites { net := u.link a b, ket := K, bra := E + B, holes := insert y H }.ket ∩ sites E
    --> v : d.net.poly (d.ket + d.bra) = { net := u.link a b, ket := K, bra := E + B, holes := insert y H }.net.sum fun c => ((MC.con l) (zs E c)) (zs ({ net := u.link a b, ket := K, bra := E + B, holes := insert y H }.ket + B) c)
    obtain ⟨-, -, p, q⟩ := m.alive.2 k.1
    --> p : Disjoint { net := u.link a b, ket := K, bra := E + B, holes := insert y H }.holes (sites { net := u.link a b, ket := K, bra := E + B, holes := insert y H }.ket)
    --> q : Disjoint { net := u.link a b, ket := K, bra := E + B, holes := insert y H }.holes (sites { net := u.link a b, ket := K, bra := E + B, holes := insert y H }.bra)
    simp at p q
    --> p : y ∉ sites K ∧ Disjoint H (sites K)
    --> q : (y ∉ sites E ∧ Disjoint H (sites E)) ∧ y ∉ sites B ∧ Disjoint H (sites B)
    refine ⟨y :: l, n.cons (by simp [← List.mem_toFinset, e, p]), by simp [e, ← insert_inter_distrib, -inter_insert_of_mem, -insert_inter_of_mem], ?_⟩
    --> ⊢ d.net.poly (d.ket + d.bra) = … fun c => ((MC.con (y :: l)) (zs ((y, b) ::ₘ E) c)) …
    simp only [v, Ten.link_sum, con_cons, Multiset.cons_add, D_zs_cons q.1.1, D_zs_cons (show y ∉ sites (K + B) by simp [p, h])]
    --> ⊢ (u.sum fun c => if c a = c b then ((MC.con l) (zs E c)) (zs (K + B) c) else 0) = u.sum fun c => ∑ x, ((MC.con l) (if x = c b then zs E c else 0)) (if x = c a then zs (K + B) c else 0)
    congr! 2 with c
    --> c : Col  ⊢ (if c a = c b then … else 0) = …
    rw [Fintype.sum_eq_single (c a) (by simp +contextual)]
    --> ⊢ … = ((MC.con l) (if c a = c b then zs E c else 0)) (if c a = c a then zs (K + B) c else 0)
    split <;> simp

/-- The factor `g` is allowed when attaching `F`, with support `C`, to `d`. -/
def Gains (d : Dia V) (F : Alg V) (C : Finset V) (g : ℝ) : Prop := 1 ≤ g ∨ F ∈ Singlet ∧ gain #C #(sites d.ket ∩ C) ≤ g

theorem Gains.nonneg {F C} (h : d.Gains F C g) : 0 ≤ g := h.elim zero_le_one.trans fun h => (gain_pos ..).le.trans h.2

/-- Attaching a cluster, or merging with a second net. -/
theorem Ok.attach (h : d.Ok ν) (ht : t.Fits E) (hμ : ‖t.poly E‖ ≤ μ) (hg : d.Gains (t.poly E) (sites E) g)
    (m : Meets (d.attach t E) d') (k : d'.Clean) : d'.Ok (g * μ * ν) := by
  refine ⟨m.fits (by simpa only [Dia.attach, add_comm (shiftLegs _ _), add_assoc] using h.1.mul ht), k.2, ?_⟩
  --> ⊢ ‖d'.net.poly (d'.ket + d'.bra)‖ ≤ g * μ * ν
  obtain ⟨l, n, e, v⟩ := m.con k rfl h.2
  --> l : List V;  n : l.Nodup;  e : l.toFinset = sites (d.attach t E).ket ∩ sites (shiftLegs d.net.n E)
  --> v : d'.net.poly (d'.ket + d'.bra) = (d.attach t E).net.sum fun c => ((con l) (zs (shiftLegs d.net.n E) c)) (zs ((d.attach t E).ket + d.bra) c)
  simp only [Dia.attach, sites_shiftLegs, ← map_poly₂ _ h.1] at e v
  --> e : l.toFinset = sites d.ket ∩ sites E
  --> v : d'.net.poly (d'.ket + d'.bra) = ((con l) (t.poly E)) (d.net.poly (d.ket + d.bra))
  have := hg.nonneg; have := h.nonneg
  --> this✝ : 0 ≤ g;  this : 0 ≤ ν
  grw [v, ← hμ, ← h.3]
  --> ⊢ ‖((con l) (t.poly E)) (d.net.poly (d.ket + d.bra))‖ ≤ g * ‖t.poly E‖ * ‖d.net.poly (d.ket + d.bra)‖
  rcases hg with hg | ⟨s, hg⟩
  --> hg : 1 ≤ g
  · grw [norm_con_le (on_poly _ _) (Z := ∅) _ _ (by simp), ← hg]; /-> ⊢ ‖t.poly E‖ * ‖(occ ∅) (d.net.poly (d.ket + d.bra))‖ ≤ 1 * ‖t.poly E‖ * ‖d.net.poly (d.ket + d.bra)‖ -/ simp
  --> s : t.poly E ∈ Singlet;  hg : gain (#(sites E)) #(sites d.ket ∩ sites E) ≤ g
  · grw [norm_con_singlet (on_poly _ _) s n (e ▸ inter_subset_right), ← List.toFinset_card_of_nodup n, e, hg]

theorem inner_zs_mul (l : List (V × ℕ)) (n : Distinct (.ofList l)) (h : Disjoint (sites K) (sites l)) (c) (F G) :
    ⟪zs l c * G, zs K c * F⟫ = ⟪G, con (l.map Prod.fst) (zs (K + l) c) F⟫ := by
  induction l generalizing F with
  --> n : Distinct ↑[];  h : Disjoint (sites K) (sites ↑[])
  --> ⊢ ⟪zs (↑[]) c * G, zs K c * F⟫ = ⟪G, ((con (List.map Prod.fst [])) (zs (K + ↑[]) c)) F⟫
  | nil => simp
  | cons e l ih =>
    --> e : V × ℕ
    --> ih : Distinct ↑l → Disjoint (sites K) (sites ↑l) → ∀ (F : Alg V), ⟪zs (↑l) c * G, zs K c * F⟫ = ⟪G, ((con (List.map Prod.fst l)) (zs (K + ↑l) c)) F⟫
    --> n : Distinct ↑(e :: l);  h : Disjoint (sites K) (sites ↑(e :: l))
    --> ⊢ ⟪zs (↑(e :: l)) c * G, zs K c * F⟫ = ⟪G, ((con (List.map Prod.fst (e :: l))) (zs (K + ↑(e :: l)) c)) F⟫
    simp only [← Multiset.cons_coe, distinct_cons, sites_cons, disjoint_insert_right, Multiset.add_cons] at n h ⊢
    --> n : e.1 ∉ sites ↑l ∧ Distinct ↑l;  h : e.1 ∉ sites K ∧ Disjoint (sites K) (sites ↑l)
    --> ⊢ ⟪zs (e ::ₘ ↑l) c * G, zs K c * F⟫ = ⟪G, ((con (List.map Prod.fst (e :: l))) (zs (e ::ₘ (K + ↑l)) c)) F⟫
    have k := D_zs_cons (x := e.1) (A := K + (l : Ends V)) (by simp [h, n]) (a := e.2)
    --> k : ∀ (i : Fin 3) (c : Col), (D e.1 i) (zs ((e.1, e.2) ::ₘ (K + ↑l)) c) = if i = c e.2 then zs (K + ↑l) c else 0
    rw [zs_cons, mul_assoc, inner_z_mul, List.map_cons, con_cons]
    --> ⊢ ⟪zs (↑l) c * G, (D e.1 (c e.2)) (zs K c * F)⟫ = ⟪G, ∑ c_1, ((con (List.map Prod.fst l)) ((D e.1 c_1) (zs (e ::ₘ (K + ↑l)) c))) ((D e.1 c_1) F)⟫
    simp only [k]
    --> ⊢ … = ⟪G, ∑ x, ((con (List.map Prod.fst l)) (if x = c e.2 then zs (K + ↑l) c else 0)) ((D e.1 x) F)⟫
    rw [Fintype.sum_eq_single (c e.2) (by simp +contextual), if_pos rfl, ← ih n.2 h.2]
    --> ⊢ ⟪zs (↑l) c * G, (D e.1 (c e.2)) (zs K c * F)⟫ = ⟪zs (↑l) c * G, zs K c * (D e.1 (c e.2)) F⟫
    simp [D_mul, D_on (on_zs _ _) h.1, P_on (on_zs _ _), h.1]

/-- The a priori bound. -/
theorem Ok.abs_val_le (h : d.Ok ν) : |d.val ψ| ≤ ν * (‖occ (sites d.ket) ψ‖ * ‖occ (sites d.bra) ψ‖) := by
  have := h.nonneg
  --> this : 0 ≤ ν
  by_cases k : d.Alive
  swap; rw [val_eq_zero k, abs_zero]; /-> k : ¬d.Alive  ⊢ 0 ≤ ν * (‖(occ (sites d.ket)) ψ‖ * ‖(occ (sites d.bra)) ψ‖) -/ positivity
  --> k : d.Alive
  obtain ⟨l, e⟩ : ∃ l, d.bra = .ofList l := ⟨_, d.bra.coe_toList.symm⟩
  have a (c) : mom ψ d.holes (zs d.bra c) (zs d.ket c) = ⟪zs d.bra c * P d.holes (occ (sites d.ket) ψ), zs d.ket c * ψ⟫ := by
    trans ⟪P d.holes (zs d.bra c * ψ), occ (sites d.ket) (zs d.ket c * ψ)⟫
    --> ⊢ … = ⟪(P d.holes) (zs d.bra c * ψ), (occ (sites d.ket)) (zs d.ket c * ψ)⟫
    · rw [occ_mul (on_zs _ _), Finset.sdiff_self, occ_empty, mom_eq, inner_P]
    --> ⊢ ⟪(P d.holes) (zs d.bra c * ψ), (occ (sites d.ket)) (zs d.ket c * ψ)⟫ = …
    trans ⟪P d.holes (occ (sites d.ket) (zs d.bra c * ψ)), zs d.ket c * ψ⟫
    --> ⊢ … = ⟪(P d.holes) ((occ (sites d.ket)) (zs d.bra c * ψ)), zs d.ket c * ψ⟫
    · simp only [occ, P_eq, inner_dg, dg_dg, mul_comm]
    --> ⊢ ⟪(P d.holes) ((occ (sites d.ket)) (zs d.bra c * ψ)), zs d.ket c * ψ⟫ = …
    · rw [occ_mul (on_zs _ _), h.2.sdiff_eq_left, map_mul, P_on (on_zs _ _), if_pos k.2.2.2]
  have b : d.val ψ = ⟪P d.holes (occ (sites d.ket) ψ), con (l.map Prod.fst) (d.net.poly (d.ket + d.bra)) ψ⟫ := by
    simp only [val, a]
    --> ⊢ (d.net.sum fun c => ⟪zs d.bra c * (P d.holes) ((occ (sites d.ket)) ψ), zs d.ket c * ψ⟫) = …
    simp [e, inner_zs_mul l (e ▸ k.2.1) (e ▸ h.2), Ten.poly, Ten.sum, inner_sum, inner_smul_right]
  grw [b, abs_real_inner_le_norm, norm_P_le, norm_con_le (on_poly _ _) (Z := sites d.bra) _ _ (by simp [e, sites]), h.3]
  --> ⊢ ‖(occ (sites d.ket)) ψ‖ * (ν * ‖(occ (sites d.bra)) ψ‖) ≤ …
  exact (mul_left_comm ..).le

/-- The bound for a child that is never built. -/
theorem Ok.abs_valBy_le (h : d.Ok ν) (ht : t.Fits E) (hμ : ‖t.poly E‖ ≤ μ) (hg : d.Gains (t.poly E) (sites E) g) :
    |d.valBy ψ (t.poly E)| ≤
      g * μ * ν * (‖occ (sites d.ket \ sites E) ψ‖ * ‖occ (sites E \ sites d.ket ∪ sites d.bra) ψ‖) := by
  rw [valBy_poly h.1]
  --> ⊢ |val ψ (d.attach t E)| ≤ …
  by_cases k : (d.attach t E).Alive
  --> k : (d.attach t E).Alive
  · obtain ⟨d', m, k⟩ := Alive.exists_meets k
    --> d' : Dia V;  m : (d.attach t E).Meets d';  k : d'.Clean
    simpa only [m.val, m.sites_attach k h.2] using (h.attach ht hμ hg m k).abs_val_le
  --> k : ¬(d.attach t E).Alive
  · have := hg.nonneg; have := h.nonneg; have := (norm_nonneg _).trans hμ
    --> this✝¹ : 0 ≤ g;  this✝ : 0 ≤ ν;  this : 0 ≤ μ
    rw [val_eq_zero k, abs_zero]; /-> ⊢ 0 ≤ g * μ * ν * (‖(occ (sites d.ket \ sites E)) ψ‖ * ‖(occ (sites E \ sites d.ket ∪ sites d.bra)) ψ‖) -/ positivity

/-- `ω n` bounds the amplitude of any `n` sites being full. -/
structure _root_.MC.Dilute (ψ : Alg V) (ω : ℕ → ℝ) : Prop where
  nonneg : ∀ n, 0 ≤ ω n
  le : ∀ X, ‖occ X ψ‖ ≤ ω #X

variable {ω : ℕ → ℝ}

theorem Ok.val_le (h : d.Ok ν) (w : Dilute ψ ω) : |d.val ψ| ≤ ν * (ω d.ket.card * ω d.bra.card) := by
  have := h.nonneg; have := w.1 d.ket.card; have := w.1 d.bra.card
  --> this✝¹ : 0 ≤ ν;  this✝ : 0 ≤ ω (Multiset.card d.ket);  this : 0 ≤ ω (Multiset.card d.bra)
  by_cases k : d.Alive
  --> k : d.Alive
  · grw [h.abs_val_le, w.2, k.1.card, w.2, k.2.1.card]
  --> k : ¬d.Alive
  · rw [val_eq_zero k, abs_zero]; /-> ⊢ 0 ≤ ν * (ω (Multiset.card d.ket) * ω (Multiset.card d.bra)) -/ positivity

theorem Ok.valBy_le (h : d.Ok ν) (w : Dilute ψ ω) (ht : t.Fits E) (hμ : ‖t.poly E‖ ≤ μ) (hg : d.Gains (t.poly E) (sites E) g) :
    |d.valBy ψ (t.poly E)| ≤
      g * μ * ν * (ω (d.ket.card - #(sites d.ket ∩ sites E)) * ω (E.card + d.bra.card - #(sites d.ket ∩ sites E))) := by
  rw [valBy_poly h.1]
  --> ⊢ |val ψ (d.attach t E)| ≤ …
  by_cases k : (d.attach t E).Alive
  --> k : (d.attach t E).Alive
  · obtain ⟨d', m, k⟩ := Alive.exists_meets k
    --> d' : Dia V;  m : (d.attach t E).Meets d';  k : d'.Clean
    obtain ⟨p, q⟩ := m.card k h.2
    --> p : Multiset.card d'.ket + #(sites d.ket ∩ sites E) = Multiset.card d.ket
    --> q : Multiset.card d'.bra + #(sites d.ket ∩ sites E) = Multiset.card E + Multiset.card d.bra
    simpa only [m.val, ← p, ← q, Nat.add_sub_cancel] using (h.attach ht hμ hg m k).val_le w
  --> k : ¬(d.attach t E).Alive
  · have := hg.nonneg; have := h.nonneg; have := (norm_nonneg _).trans hμ
    --> this✝¹ : 0 ≤ g;  this✝ : 0 ≤ ν;  this : 0 ≤ μ
    rw [val_eq_zero k, abs_zero]; /-> ⊢ 0 ≤ g * μ * ν * (ω (Multiset.card d.ket - #(sites d.ket ∩ sites E)) * ω (Multiset.card E + Multiset.card d.bra - #(sites d.ket ∩ sites E))) -/ exact mul_nonneg (by positivity) (mul_nonneg (w.1 _) (w.1 _))

/-- A cluster can't touch a hole or a bra end. -/
theorem valBy_eq_zero {F C} (h : F ∈ On C) (n : ¬Disjoint C (d.holes ∪ sites d.bra)) : d.valBy ψ F = 0 := by
  rw [disjoint_union_right, not_and_or, disjoint_comm] at n
  --> n : ¬Disjoint d.holes C ∨ ¬Disjoint C (sites d.bra)
  rcases n with n | n
  --> n : ¬Disjoint d.holes C
  · simp [valBy_apply, mom_eq', P_on h, n]
  --> n : ¬Disjoint C (sites d.bra)
  · simp [valBy_apply, mul_on h (on_zs _ _) n]

end Dia

variable [Fintype V] {T ψ : Alg V}

/-- The probability that the sites `H` are empty. -/
def vacant (ψ : Alg V) (H : Finset V) : ℝ := mom ψ H 1 1

theorem vacant_eq : vacant ψ H = ‖P H ψ‖ ^ 2 := by simp [vacant, mom_eq']

theorem vacant_nonneg : 0 ≤ vacant ψ H := vacant_eq (V := V) ▸ sq_nonneg _

theorem vacant_le (h : ‖ψ‖ = 1) : vacant ψ H ≤ 1 := by grw [vacant_eq, norm_P_le, h, one_pow]

theorem vacant_empty (h : ‖ψ‖ = 1) : vacant ψ ∅ = 1 := by simp [vacant_eq, h]

theorem val_leaf : Dia.val ψ ⟨u, 0, 0, H⟩ = u.total * vacant ψ H := u.sum_const (vacant ψ H)

theorem vacant_insert (h : IsExp T ψ) : vacant ψ (insert x H) = vacant ψ H - mom ψ H 1 (occ {x} T) := by
  rw [vacant, h.hole, ← occ_single]; /-> ⊢ ((mom ψ H) 1) ((P {x}) 1 * (1 - (occ {x}) T)) = vacant ψ H - ((mom ψ H) 1) ((occ {x}) T) -/ simp [vacant]

theorem vacant_insert' (h : IsExp T ψ) : vacant ψ (insert x H) = vacant ψ H - mom ψ H (occ {x} T) (occ {x} T) := by
  rw [vacant_insert h]
  --> ⊢ vacant ψ H - ((mom ψ H) 1) ((occ {x}) T) = vacant ψ H - ((mom ψ H) ((occ {x}) T)) ((occ {x}) T)
  conv_rhs => enter [2, 2]; rw [occ_single]
  --> ⊢ vacant ψ H - ((mom ψ H) 1) ((occ {x}) T) = vacant ψ H - ((mom ψ H) ((occ {x}) T)) (∑ c, z x c * (D x c) T)
  conv_lhs => rw [occ_single]
  --> ⊢ vacant ψ H - ((mom ψ H) 1) (∑ c, z x c * (D x c) T) = …
  simp only [map_sum, Dia.mom_expand h (D_one x), mul_one]

theorem mom_dot (hx : x ∉ H) (hy : y ∉ insert x H) : mom ψ H (dot x y) (dot x y) = 3 * vacant ψ (insert y (insert x H)) := by
  have (x : V) (H) (n : x ∉ H) (i j F G) : mom ψ H (z x i * G) (z x j * F) = if i = j then mom ψ (insert x H) G F else 0 := by
    simp only [mom_eq, mul_assoc, inner_z_mul, D_P, if_neg n, D_z_mul, P_insert, if_true]
    --> ⊢ ⟪G * ψ, (P H) (if i = j then (P {x}) (F * ψ) else 0)⟫ = if i = j then ⟪G * ψ, (P H) ((P {x}) (F * ψ))⟫ else 0
    split <;> simp [*]
  have k (i j) := this y _ hy i j 1 1
  --> k : ∀ (i j : Fin 3), ((mom ψ (insert x H)) (z y i * 1)) (z y j * 1) = if i = j then ((mom ψ (insert y (insert x H))) 1) 1 else 0
  simp only [mul_one] at k
  --> k : ∀ (i j : Fin 3), ((mom ψ (insert x H)) (z y i)) (z y j) = …
  simp [dot, this x H hx, k, vacant]

end

end MC
end

section -- Dia.Vec
/-! Diagrams without bra ends, as vectors. -/

namespace MC.Dia
open Dimer.CC
open scoped RealInnerProductSpace

variable {V : Type*} [Fintype V] [DecidableEq V] {ψ : Alg V} {d d' : Dia V} {ν : ℝ}

noncomputable def vec (ψ : Alg V) (d : Dia V) : Alg V := P d.holes (d.net.poly d.ket * ψ)

theorem inner_vec : ⟪d'.vec ψ, d.vec ψ⟫ = valBy ψ ⟨d.net, d.ket, 0, d'.holes ∪ d.holes⟩ (d'.net.poly d'.ket) := by
  rw [valBy_ket, mom_eq, vec, vec, inner_P, P_P]

theorem ren_vec {e} (h : ren e ψ = ψ) : ren e (d.vec ψ) = (d.map e).vec ψ := by
  rw [vec, ren_P, map_mul (ren e), h, ren_poly]; /-> ⊢ (P (Finset.image (⇑e) d.holes)) (d.net.poly (mapSites (⇑e) d.ket) * ψ) = vec ψ (map (⇑e) d) -/ rfl

theorem Ok.norm_vec (h : d.Ok ν) (e : d.bra = 0) (n : ‖ψ‖ = 1) : ‖d.vec ψ‖ ≤ ν := by
  grw [vec, norm_P_le, norm_mul_le_on (on_poly _ _), n, ← h.3, e, add_zero, mul_one]

end MC.Dia
end

section -- Ex.Basic
/-! The vocabulary of the extractor (docs/extract.md): markers, primitives, and the rules that apply to generated code too. -/

/-- Borrows an unused label attribute of Mathlib, since a hand-in can't register its own. -/
macro "code" : attr => `(attr| is_poly)

namespace Ex
noncomputable section
universe u v
variable {α : Sort u} {β : Sort v}

/-- `f` is compiled once, and not inlined. -/
inductive Fn (f : α) : Prop | mk
/-- `f` is a top-level table with `n` entries. -/
inductive Table (f : α) (n : ℕ) : Prop | mk
/-- `f` is never unfolded, and rules can match on it. -/
inductive Ctor (f : α) : Prop | mk
inductive Prim (f : α) (op : String) : Prop | mk
/-- A rule that is matched syntactically against finished primitives. -/
abbrev Post (p : Prop) : Prop := p
/-- A pattern for an argument that evaluates to a numeral. -/
abbrev lit (n : ℕ) : ℕ := n
/-- A pattern that is matched without evaluating the argument. -/
abbrev raw (a : α) : α := a
/-- The same, for an argument without variables. -/
abbrev closed (a : α) : α := a
/-- A pattern for a positive numeral. -/
abbrev litSucc (n : ℕ) : ℕ := n + 1

/-- How a value is passed to or returned from a compiled function or table. -/
class Code (α : Type) (β : outParam Type) where
  enc : α → β
  dec : β → α
  dec_enc : ∀ a, dec (enc a) = a

/-- An instruction to the code generator. -/
def note {α β : Type} (tag : String) (a : α) (x : β) : β := x

open Classical in
@[macro_inline] def sel (c : Prop) (a b : α) : α := if c then a else b
def ofProp (c : Prop) : Bool := sel c true false
def Guard (c : Prop) : Prop := c
def Imp (p q : Prop) : Prop := p → q
def All (n : ℕ) (p : ℕ → Prop) : Prop := ∀ i, i < n → p i
def Total {α : Type} [AddCommMonoid α] (n : ℕ) (f : ℕ → α) : α := ∑ i ∈ Finset.range n, f i
def Product {α : Type} [CommMonoid α] (n : ℕ) (f : ℕ → α) : α := ∏ i ∈ Finset.range n, f i
def Call {α : Type} (name : String) (f : α) : α := f
def Opened (a : α) : α := a
def Fun (α : Type) : Type := α
def Clo {α : Type} (name : String) (f : α) : Fun α := f
def App {α : Type} (f : Fun α) : α := f
def Tbl (α : Type) : Type := ℕ → α
def At {α : Type} (t : Tbl α) (i : ℕ) : α := t i
def Tab {α : Type} (f : ℕ → α) : Tbl α := f
def fixT {α : Type} [Zero α] (B : (ℕ → α) → ℕ → α) (i : ℕ) : α := B (fun j => if j < i then fixT B j else 0) i
def Rec {α : Type} [Zero α] (B : Tbl α → ℕ → α) : Tbl α := fixT B
@[macro_inline] def natCases (m : ℕ → Sort u) (n : ℕ) (z : m .zero) (s : ∀ k, m (.succ k)) : m n := Nat.casesOn n z s
@[macro_inline] def boolCases (m : Bool → Sort u) (b : Bool) (f : m false) (t : m true) : m b := Bool.casesOn b f t

theorem sel_eq (c : Prop) [Decidable c] (a b : α) : sel c a b = if c then a else b := by unfold sel; /-> ⊢ (if c then a else b) = if c then a else b -/ congr

namespace Core
attribute [local simp] sel Guard Imp

theorem step (C : α → β) (s t : α) (v : β) (p : s = t) (q : C t = v) : C s = v := p ▸ q
theorem agree (a b v : α) (p : a = v) (q : b = v) : a = b := p.trans q.symm
theorem marked (f : α → α) (h : ∀ a, a = f a) (a : α) : a = f a := h a
theorem noted (α β s a x) : @note α β s a x = x := rfl
theorem tabled (α : Type) (f : ℕ → α) : f = At (Tab f) := rfl
theorem call (α s f) : @Call α s f = f := rfl
theorem closure (α s f) : App (@Clo α s f) = f := rfl
theorem enclosed (α s f) : f = App (@Clo α s f) := rfl
theorem opened (a : α) : Opened a = a := rfl
theorem called (α β τ : Type) (f g : τ) (r : f = g) (C : τ → β) (enc : α → β) (dec : β → α) (q : ∀ y, dec (enc y) = y)
    (b e : α) (p : b = e) (h : C g = enc (Opened b)) : e = dec (C f) := by rw [r, h, q, p, Opened]
theorem sel_true (a b : α) : sel True a b = a := by simp
theorem sel_false (a b : α) : sel False a b = b := by simp
theorem distrib (C : α → β) (c : Prop) (a b : α) : C (sel c a b) = sel c (C a) (C b) := by by_cases c <;> simp [*]
theorem merge0 (c : Prop) (a : α) : sel c a a = a := by simp
theorem merge (c : Prop) (f g k : α → β) (a b : α) (h : sel c f g = k) : sel c (f a) (g b) = k (sel c a b) := by
  subst h; /-> ⊢ sel c (f a) (g b) = sel c f g (sel c a b) -/ by_cases c <;> simp [*]
theorem strip (c : Prop) (A B : Prop → α) : sel c (A (Guard c)) (B (Guard ¬c)) = sel c (A True) (B True) := by
  by_cases c <;> simp [*]
theorem guarded (c : Prop) (a b z : α) (h : c → a = b) : sel (Guard c) a z = sel (Guard c) b z := by
  by_cases hc : c <;> simp [hc, h]
theorem induct (P : ℕ → Prop) (h : ∀ n, (∀ m, m < n → P m) → P n) : ∀ n, P n := fun n => Nat.strong_induction_on n h
theorem fixT_unique {α : Type} [Zero α] (B : (ℕ → α) → ℕ → α) (g : ℕ → α)
    (h : ∀ i, g i = B (fun j => if j < i then g j else 0) i) : g = At (Rec fun t i => B (At t) i) := by
  funext i; show g i = fixT B i
  --> i : ℕ
  induction i using Nat.strong_induction_on with | _ i ih => rw [h, fixT]; congr; funext j; split_ifs with hj; /-> ih : ∀ m < i, g m = fixT B m;  j : ℕ;  hj : j < i  ⊢ g j = fixT B j -/ exacts [ih j hj, rfl]
theorem get (B : ℕ → (ℕ → ℕ) → ℕ) (g : ℕ → ℕ) (h : ∀ i, g i = B i fun j => if j < i then g j else 0) :
    g = At (Rec fun t i => B i (At t)) := fixT_unique (fun t i => B i t) g h
theorem ger (B : ℕ → (ℕ → ℝ) → ℝ) (g : ℕ → ℝ) (h : ∀ i, g i = B i fun j => if j < i then g j else 0) :
    g = At (Rec fun t i => B i (At t)) := fixT_unique (fun t i => B i t) g h

@[code] theorem p_add : Prim (HAdd.hAdd : ℕ → ℕ → ℕ) "add" := ⟨⟩
@[code] theorem p_sub : Prim (HSub.hSub : ℕ → ℕ → ℕ) "sub" := ⟨⟩
@[code] theorem p_mul : Prim (HMul.hMul : ℕ → ℕ → ℕ) "mul" := ⟨⟩
@[code] theorem p_div : Prim (HDiv.hDiv : ℕ → ℕ → ℕ) "div" := ⟨⟩
@[code] theorem p_min : Prim (min : ℕ → ℕ → ℕ) "min" := ⟨⟩
@[code] theorem p_max : Prim (max : ℕ → ℕ → ℕ) "max" := ⟨⟩
@[code] theorem p_lt : Prim (LT.lt : ℕ → ℕ → Prop) "lt" := ⟨⟩
@[code] theorem p_le : Prim (LE.le : ℕ → ℕ → Prop) "le" := ⟨⟩
@[code] theorem p_eq : Prim (Eq : ℕ → ℕ → Prop) "eq" := ⟨⟩
@[code] theorem p_pow : Prim (HPow.hPow : ℕ → ℕ → ℕ) "pow" := ⟨⟩
@[code] theorem p_sum : Prim (@Total ℕ _) "sum" := ⟨⟩
@[code] theorem p_prod : Prim (@Product ℕ _) "prod" := ⟨⟩
@[code] theorem p_at : Prim (@At ℕ) "at" := ⟨⟩
@[code] theorem p_tab : Prim (@Tab ℕ) "tab" := ⟨⟩
@[code] theorem p_fix : Prim (@Rec ℕ _) "fix" := ⟨⟩
@[code] theorem p_radd : Prim (HAdd.hAdd : ℝ → ℝ → ℝ) "radd" := ⟨⟩
@[code] theorem p_rsub : Prim (HSub.hSub : ℝ → ℝ → ℝ) "rsub" := ⟨⟩
@[code] theorem p_rmul : Prim (HMul.hMul : ℝ → ℝ → ℝ) "rmul" := ⟨⟩
@[code] theorem p_rdiv : Prim (HDiv.hDiv : ℝ → ℝ → ℝ) "rdiv" := ⟨⟩
@[code] theorem p_rmin : Prim (min : ℝ → ℝ → ℝ) "rmin" := ⟨⟩
@[code] theorem p_rmax : Prim (max : ℝ → ℝ → ℝ) "rmax" := ⟨⟩
@[code] theorem p_rlt : Prim (LT.lt : ℝ → ℝ → Prop) "rlt" := ⟨⟩
@[code] theorem p_rle : Prim (LE.le : ℝ → ℝ → Prop) "rle" := ⟨⟩
@[code] theorem p_req : Prim (Eq : ℝ → ℝ → Prop) "req" := ⟨⟩
@[code] theorem p_rpow : Prim (HPow.hPow : ℝ → ℕ → ℝ) "rpow" := ⟨⟩
@[code] theorem p_rsum : Prim (@Total ℝ _) "rsum" := ⟨⟩
@[code] theorem p_rprod : Prim (@Product ℝ _) "rprod" := ⟨⟩
@[code] theorem p_rat : Prim (@At ℝ) "rat" := ⟨⟩
@[code] theorem p_rtab : Prim (@Tab ℝ) "rtab" := ⟨⟩
@[code] theorem p_rfix : Prim (@Rec ℝ _) "rfix" := ⟨⟩
@[code] theorem p_mod : Prim (HMod.hMod : ℕ → ℕ → ℕ) "mod" := ⟨⟩
@[code] theorem p_neg : Prim (Neg.neg : ℝ → ℝ) "neg" := ⟨⟩
@[code] theorem p_abs : Prim (abs : ℝ → ℝ) "abs" := ⟨⟩
@[code] theorem p_real : Prim (Nat.cast : ℕ → ℝ) "real" := ⟨⟩
@[code] theorem p_not : Prim Not "not" := ⟨⟩
@[code] theorem p_true : Prim True "true" := ⟨⟩
@[code] theorem p_false : Prim False "false" := ⟨⟩
@[code] theorem p_all : Prim All "all" := ⟨⟩
@[code] theorem p_guard : Prim Guard "guard" := ⟨⟩
@[code] theorem p_sqrt : Prim Real.sqrt "sqrt" := ⟨⟩
@[code] theorem p_exp : Prim Real.exp "exp" := ⟨⟩
@[code] theorem p_log : Prim Real.log "log" := ⟨⟩
@[code] theorem p_sin : Prim Real.sin "sin" := ⟨⟩
@[code] theorem p_cos : Prim Real.cos "cos" := ⟨⟩
@[code] theorem p_arctan : Prim Real.arctan "arctan" := ⟨⟩
@[code] theorem p_arcsin : Prim Real.arcsin "arcsin" := ⟨⟩
@[code] theorem p_pi : Prim Real.pi "pi" := ⟨⟩
@[code] theorem p_part : Prim Chance.part "part" := ⟨⟩
@[code] theorem p_uniform : Prim Chance.uniform "uniform" := ⟨⟩
@[code] theorem p_randint : Prim Chance.randint "randint" := ⟨⟩
def decimal (m e : ℕ) : ℝ := OfScientific.ofScientific m true e
@[code] theorem p_decimal : Prim decimal "decimal" := ⟨⟩
@[code] theorem p_call (α s f) : Prim (@Call α s f) s := ⟨⟩
@[code] theorem p_clo (α s) : Prim (@Clo α s) s := ⟨⟩
@[code] theorem p_app (α) : Prim (@App α) "app" := ⟨⟩
@[code] theorem p_note (α β s) : Prim (@note α β s) s := ⟨⟩
@[code] theorem c_range : Ctor Finset.range := ⟨⟩

@[code] theorem r_ite (c : Prop) (i : Decidable c) (a b : α) : ite c a b = sel c a b := (sel_eq c a b).symm
@[code] theorem r_dite (c : Prop) (i : Decidable c) (a b : α) : dite c (fun _ => a) (fun _ => b) = sel c a b := r_ite c i a b
@[code] theorem r_imp (p q : Prop) : Imp p q = (¬p ∨ q) := propext imp_iff_not_or
@[code] theorem r_and (p q : Prop) : (p ∧ q) = sel p q False := by simp
@[code] theorem r_or (p q : Prop) : (p ∨ q) = sel p True q := by simp [imp_iff_not_or]
@[code] theorem r_sum {α : Type} [AddCommMonoid α] (n) (f : ℕ → α) : (Finset.range n).sum f = Total n f := rfl
@[code] theorem r_prod {α : Type} [CommMonoid α] (n) (f : ℕ → α) : (Finset.range n).prod f = Product n f := rfl
@[code] theorem r_zero : (0 : ℝ) = (0 : ℕ) := by simp
@[code] theorem r_one : (1 : ℝ) = (1 : ℕ) := by simp
@[code] theorem r_ofNat (n : ℕ) [n.AtLeastTwo] : (OfNat.ofNat n : ℝ) = n := rfl
@[code] theorem r_scientific (m s e) : (OfScientific.ofScientific m s e : ℝ) = if s ∧ e ≠ 0 then decimal m e else (m * 10 ^ e : ℕ) := by
  split_ifs with h
  --> h : s = true ∧ e ≠ 0  ⊢ OfScientific.ofScientific m s e = decimal m e
  · rw [h.1]; /-> ⊢ OfScientific.ofScientific m true e = decimal m e -/ rfl
  --> h : ¬(s = true ∧ e ≠ 0)  ⊢ OfScientific.ofScientific m s e = ↑(m * 10 ^ e)
  · rw [NNRatCast.ofScientific_eq_ite]; /-> ⊢ ↑(if s = true then NNRat.divNat m (10 ^ e) else ↑(m * 10 ^ e)) = ↑(m * 10 ^ e) -/ split_ifs <;> simp_all
@[code] theorem c_bool : Ctor ofProp := ⟨⟩
@[code] theorem r_true : true = ofProp True := by simp [ofProp]
@[code] theorem r_false : false = ofProp False := by simp [ofProp]
@[code] theorem r_bool (p) : (ofProp p = raw true) = p := by simp [ofProp]

variable (n : ℕ) (x : ℝ) (p q : Prop) (a : α)
@[code] theorem s_0 : Post (n + 0 = n) := by simp [Post]
@[code] theorem s_1 : Post (0 + n = n) := by simp [Post]
@[code] theorem s_2 : Post (n - 0 = n) := by simp [Post]
@[code] theorem s_3 : Post (0 - n = 0) := by simp [Post]
@[code] theorem s_4 : Post (n - n = 0) := by simp [Post]
@[code] theorem s_5 : Post (n * 1 = n) := by simp [Post]
@[code] theorem s_6 : Post (1 * n = n) := by simp [Post]
@[code] theorem s_7 : Post (n * 0 = 0) := by simp [Post]
@[code] theorem s_8 : Post (0 * n = 0) := by simp [Post]
@[code] theorem s_9 : Post (n / 1 = n) := by simp [Post]
@[code] theorem s_10 : Post (0 / n = 0) := by simp [Post]
@[code] theorem s_11 : Post (n % 1 = 0) := n.mod_one
@[code] theorem s_12 : Post (0 % n = 0) := by simp [Post]
@[code] theorem s_13 : Post (max n 0 = n) := by simp [Post]
@[code] theorem s_14 : Post (max 0 n = n) := by simp [Post]
@[code] theorem s_15 : Post ((n = n) = True) := by simp [Post]
@[code] theorem s_16 : Post ((0 ≤ n) = True) := by simp [Post]
@[code] theorem s_17 : Post ((n < 0) = False) := by simp [Post]
@[code] theorem s_18 : Post (x + ((0 : ℕ) : ℝ) = x) := by simp [Post]
@[code] theorem s_19 : Post (((0 : ℕ) : ℝ) + x = x) := by simp [Post]
@[code] theorem s_20 : Post (x - ((0 : ℕ) : ℝ) = x) := by simp [Post]
@[code] theorem s_21 : Post (x * ((1 : ℕ) : ℝ) = x) := by simp [Post]
@[code] theorem s_22 : Post (((1 : ℕ) : ℝ) * x = x) := by simp [Post]
@[code] theorem s_23 : Post (x * ((0 : ℕ) : ℝ) = ((0 : ℕ) : ℝ)) := by simp [Post]
@[code] theorem s_24 : Post (((0 : ℕ) : ℝ) * x = ((0 : ℕ) : ℝ)) := by simp [Post]
@[code] theorem s_31 : Post ((¬True) = False) := by simp [Post]
@[code] theorem s_32 : Post ((¬False) = True) := by simp [Post]
@[code] theorem s_33 : Post (sel p a a = a) := by simp [Post]
@[code] theorem s_40 : Post (sel p True False = p) := by simp [Post]
@[code] theorem s_41 : Post (sel p False True = ¬p) := by simp [Post]
@[code] theorem s_42 (b : α) : Post (sel (¬p) a b = sel p b a) := by simp [Post]
@[code] theorem s_43 : Post ((¬¬p) = p) := by simp [Post]
@[code] theorem s_44 : Post ((sel p 1 2 = 1) = p) := by simp [Post]
@[code] theorem s_45 : Post ((sel p 1 2 = 2) = ¬p) := by simp [Post]

end Core
end
end Ex
end

section -- Ex.Lib
/-! Code for common functions, and combinators that control the shape of the code.  See docs/extract.md. -/
namespace Ex
noncomputable section
open Finset
universe u
variable {α β : Type} {γ : Sort u} (a b k n : ℕ)

/-! ### ℕ, Bool and logic -/
@[code] theorem nat_zero : Nat.zero = 0 := rfl
@[code] theorem nat_succ : n.succ = n + 1 := rfl
@[code] theorem nat_pred : n.pred = n - 1 := rfl
@[code] theorem nat_add : a.add b = a + b := rfl
@[code] theorem nat_sub : a.sub b = a - b := rfl
@[code] theorem nat_mul : a.mul b = a * b := rfl
@[code] theorem nat_div : a.div b = a / b := rfl
@[code] theorem nat_mod : a.mod b = a % b := rfl
@[code] theorem nat_pow : a.pow b = a ^ b := rfl
@[code] theorem nat_le : a.le b = (a ≤ b) := rfl
@[code] theorem nat_lt : a.lt b = (a < b) := rfl
@[code] theorem nat_beq : a.beq b = decide (a = b) := by rw [Bool.eq_iff_iff]; simp
@[code] theorem nat_ble : a.ble b = decide (a ≤ b) := by rw [Bool.eq_iff_iff]; simp
@[code] theorem nat_shr : a.shiftRight k = a / 2 ^ k := a.shiftRight_eq_div_pow k
@[code] theorem nat_shl : a.shiftLeft k = a * 2 ^ k := a.shiftLeft_eq k
@[code] theorem nat_testBit : a.testBit k = decide (a / 2 ^ k % 2 = 1) := Nat.testBit_eq_decide_div_mod_eq
@[code] theorem nat_cases (m : ℕ → Sort u) (z s) : @Nat.casesOn m n z s = natCases m n z s := rfl
@[code] theorem nat_cases' (z : γ) (s) : natCases (fun _ => γ) n z s = if n = 0 then z else s (n - 1) := by cases n <;> rfl
@[code] theorem bool_cases (m : Bool → Sort u) (c f t) : @Bool.casesOn m c f t = boolCases m c f t := rfl
@[code] theorem bool_cases' (c) (f t : γ) : boolCases (fun _ => γ) c f t = if c then t else f := by cases c <;> rfl
@[code] theorem bool_decide (p : Prop) (i : Decidable p) : decide p = ofProp p := by simp [ofProp, sel]
@[code] theorem bool_eq (p q) : ofProp p = ofProp q ↔ (p ↔ q) := by simp [ofProp, sel]
@[code] theorem prop_iff (p q : Prop) : (p ↔ q) = (let r := q; sel p r ¬r) := by by_cases p <;> simp [sel, *]
@[code] theorem prod_eq (x y : α × β) : x = y ↔ x.1 = y.1 ∧ x.2 = y.2 := Prod.ext_iff
@[code] theorem fin_eq (x y : Fin n) : x = y ↔ x.1 = y.1 := Fin.ext_iff
@[code] theorem real_zero : (Zero.zero : ℝ) = 0 := rfl
@[code] theorem real_one : (One.one : ℝ) = 1 := rfl
@[code] theorem real_inv (x : ℝ) : x⁻¹ = 1 / x := by simp
instance : Code Bool ℕ := ⟨fun c => if c then 1 else 0, fun n => n != 0, by decide⟩

/-! ### Tables and hints.  Each is the identity. -/
/-- A local table of `n` entries, filled where it is bound by `let` or passed as an argument. -/
def memo (f : ℕ → α) : ℕ → α := let t := note "size" n (Tab f); fun i => At t i
/-- A local table whose entry `i` is `B T i`, where `T j` is entry `j` if `j < i`, and otherwise 0. -/
def memoRec [Zero α] (B : (ℕ → α) → ℕ → α) : ℕ → α := let t := note "size" n (Rec fun t i => B (At t) i); fun i => At t i
/-- Computes the number `y` before `x`, although it isn't needed. -/
def keep (y : β) (x : α) : α := note "keep" y x
/-- The check fails unless `c` holds.  g++ can then use it to drop overflow tests; proofs can't. -/
def assume (c : Prop) (x : α) : α := keep (sel c 0 (2 ^ 64)) x
/-- Around the body of a compiled function: makes g++ inline it. -/
def inlined (x : ℕ) : ℕ := note "inline" 0 x
/-- Stops the kernel from evaluating `x`, which takes forever if it contains `(y + BIG) % m`, `y * BIG` or `y - BIG`. -/
def sealed (x : α) : α := sel True x x
@[simp] theorem sealed_eq (x : α) : sealed x = x := Core.sel_true ..
/-- Evaluates `n` to a numeral, if it is one, before substituting it. -/
def withLit (f : ℕ → γ) : γ := f n
@[code] theorem withLit_code (f : ℕ → γ) : withLit (lit n) f = f n := rfl
/-- `let g := once f` compiles `f` once, however often `g` is called. -/
@[code] def once (f : α → β) (x : α) : β := f x
/-- Like `memo`, but top-level if `n` and `f` have no variables. -/
def tabled (f : ℕ → α) : ℕ → α := memo n f
def tabledRec [Zero α] (B : (ℕ → α) → ℕ → α) : ℕ → α := memoRec n B
def topTab (n : ℕ) (f : ℕ → α) (i : ℕ) : α := f i
def topRec [Zero α] (n : ℕ) (B : (ℕ → α) → ℕ → α) (i : ℕ) : α := fixT B i
@[code] theorem topTab_table (f : ℕ → α) : Table (topTab n f) n := ⟨⟩
@[code] theorem topRec_table [Zero α] (B : (ℕ → α) → ℕ → α) : Table (topRec n B) n := ⟨⟩
@[code] theorem topRec_code [Zero α] (B : (ℕ → α) → ℕ → α) : topRec n B k = B (fun j => if j < k then topRec n B j else 0) k := fixT.eq_1 ..
@[code] theorem tabled_code (f : ℕ → α) : tabled (closed n) (closed f) = topTab n f := rfl
@[code] theorem tabledRec_code [Zero α] (B : (ℕ → α) → ℕ → α) : tabledRec (closed n) (closed B) = topRec n B := rfl
@[simp] theorem inlined_eq : inlined n = n := rfl
@[simp] theorem withLit_eq (f : ℕ → γ) : withLit n f = f n := rfl
@[simp] theorem once_eq (f : α → β) : once f = f := rfl
@[simp] theorem tabled_eq (f : ℕ → α) : tabled n f = f := rfl
@[simp] theorem tabledRec_eq [Zero α] (B : (ℕ → α) → ℕ → α) : tabledRec n B = fixT B := rfl
/-- Prints `x`. -/
def shown (x : ℝ) : ℝ := note "show" 0 x
@[simp] theorem memo_eq (f : ℕ → α) : memo n f = f := rfl
@[simp] theorem memoRec_eq [Zero α] (B : (ℕ → α) → ℕ → α) : memoRec n B = fixT B := rfl
@[simp] theorem keep_eq (y : β) (x : α) : keep y x = x := rfl
@[simp] theorem assume_eq (c) (x : α) : assume c x = x := rfl
@[simp] theorem shown_eq (x) : shown x = x := rfl

/-! ### Recursion without a recursive definition, whose equations can hang the kernel.  The function arguments must be closed. -/
@[code] def fuel (base : β → α) (step : (β → α) → ℕ → β → α) : ℕ → β → α
  | 0, s => base s
  | n + 1, s => step (fuel base step n) n s
/-- Like `fuel`, but only the recursive call tests the fuel, and gives 0 if there is none.  This is the fastest form. -/
@[code] def loop [Zero α] (step : (β → α) → ℕ → β → α) (n : ℕ) (s : β) : α :=
  step (fun t => if n = 0 then 0 else loop step (n - 1) t) n s
/-- In `step again n s`, `again m t` is the recursive call if `m < n`, and otherwise 0. -/
@[code] def descend [Zero α] (step : (ℕ → β → α) → ℕ → β → α) (n : ℕ) (s : β) : α :=
  step (fun m t => if m < n then descend step m t else 0) n s

/-! ### Unrolled loops.  `N` must be a numeral. -/
/-- `f (N - 1) (... (f 0 s))`. -/
def foldU : (N : ℕ) → (f : ℕ → α → α) → (s : α) → α
  | 0, _, s => s
  | N + 1, f, s => f N (foldU N f s)
@[code] theorem foldU_0 (f) (s : α) : foldU 0 f s = s := rfl
@[code] theorem foldU_1 (f) (s : α) : foldU (litSucc n) f s = f n (foldU n f s) := rfl
theorem foldU_induct {f} {s : α} (P : ℕ → α → Prop) (h0 : P 0 s) (h : ∀ i < n, ∀ s, P i s → P (i + 1) (f i s)) : P n (foldU n f s) := by
  induction n <;> grind [foldU]
/-- `f k fun _ => f (k + 1) fun _ => ... d ()`, with `N` steps: a loop that can exit early. -/
def chainU (f : ℕ → (Unit → α) → α) (d : Unit → α) : (N k : ℕ) → α
  | 0, _ => d ()
  | N + 1, k => f k fun _ => chainU f d N (k + 1)
@[code] theorem chainU_0 (f) (d : Unit → α) : chainU f d 0 k = d () := rfl
@[code] theorem chainU_1 (f) (d : Unit → α) : chainU f d (litSucc n) (lit k) = f k fun _ => chainU f d n (k + 1) := rfl
def sumU [AddCommMonoid α] (N : ℕ) (f : ℕ → α) : α := foldU N (fun i s => f i + s) 0
@[simp] theorem sumU_eq [AddCommMonoid α] (N : ℕ) (f : ℕ → α) : sumU N f = ∑ i ∈ range N, f i := by
  induction N with | zero => rfl | succ N ih => rw [sum_range_succ_comm, ← ih]; /-> ih : sumU N f = ∑ i ∈ range N, f i  ⊢ sumU (N + 1) f = f N + sumU N f -/ rfl

/-- The terms from `k` up to `min n (k + N)`, with an early exit. -/
def sumFrom [AddCommMonoid α] (n : ℕ) (f : ℕ → α) := chainU (fun k rest => if k < n then rest () + f k else 0) fun _ => 0
theorem sumFrom_eq [AddCommMonoid α] (f : ℕ → α) (N) : sumFrom n f N k = ∑ i ∈ Ico k (min n (k + N)), f i := by
  induction N generalizing k with
  --> ⊢ sumFrom n f 0 k = ∑ i ∈ Ico k (min n (k + 0)), f i
  | zero => simp [sumFrom, chainU]
  | succ N ih =>
    --> ih : ∀ (k : ℕ), sumFrom n f N k = ∑ i ∈ Ico k (min n (k + N)), f i
    --> ⊢ sumFrom n f (N + 1) k = ∑ i ∈ Ico k (min n (k + (N + 1))), f i
    unfold sumFrom at *; simp only [chainU, ih]; split_ifs with h
    --> ih : ∀ (k : ℕ), chainU (fun k rest => if k < n then rest () + f k else 0) (fun x => 0) N k = ∑ i ∈ Ico k (min n (k + N)), f i
    --> h : k < n
    --> ⊢ ∑ i ∈ Ico (k + 1) (min n (k + 1 + N)), f i + f k = ∑ i ∈ Ico k (min n (k + (N + 1))), f i
    · rw [sum_eq_sum_Ico_succ_bot (a := k) (by omega), add_comm (f k), add_right_comm, add_assoc]
    --> ih : ∀ (k : ℕ), chainU (fun k rest => if k < n then rest () + f k else 0) (fun x => 0) N k = ∑ i ∈ Ico k (min n (k + N)), f i
    --> h : ¬k < n  ⊢ 0 = ∑ i ∈ Ico k (min n (k + (N + 1))), f i
    · rw [Ico_eq_empty (by omega), sum_empty]
/-- A sum of at most `N` terms. -/
def sumUpTo [AddCommMonoid α] (N n : ℕ) (f : ℕ → α) : α := sumFrom n f N 0
@[simp] theorem sumUpTo_eq [AddCommMonoid α] (N) (f : ℕ → α) : sumUpTo N n f = ∑ i ∈ range (min n N), f i := by
  simp [sumUpTo, sumFrom_eq]
/-- A loop over blocks of `N` terms. -/
def sumBy [AddCommMonoid α] (N n : ℕ) (f : ℕ → α) : α :=
  let U := max N 1
  ∑ b ∈ range ((n + (U - 1)) / U), let k := U * assume (b < 2 ^ 48) b; sumUpTo U (n - k) fun i => f (k + i)
@[simp] theorem sumBy_eq [AddCommMonoid α] (N) (f : ℕ → α) : sumBy N n f = ∑ i ∈ range n, f i := by
  have h (U m : ℕ) : ∑ b ∈ range m, ∑ i ∈ range (min (n - U * b) U), f (U * b + i) = ∑ i ∈ range (min n (U * m)), f i := by
    induction m with
    --> ⊢ ∑ b ∈ range 0, ∑ i ∈ range (min (n - U * b) U), f (U * b + i) = ∑ i ∈ range (min n (U * 0)), f i
    | zero => simp
    | succ m ih =>
      --> ih : ∑ b ∈ range m, ∑ i ∈ range (min (n - U * b) U), f (U * b + i) = ∑ i ∈ range (min n (U * m)), f i
      --> ⊢ ∑ b ∈ range (m + 1), ∑ i ∈ range (min (n - U * b) U), f (U * b + i) = ∑ i ∈ range (min n (U * (m + 1))), f i
      rw [sum_range_succ, ih, Nat.mul_succ]
      --> ⊢ ∑ i ∈ range (min n (U * m)), f i + ∑ i ∈ range (min (n - U * m) U), f (U * m + i) = ∑ i ∈ range (min n (U * m + U)), f i
      rcases le_total n (U * m) with h | h
      --> h : n ≤ U * m
      · simp [h, show n ≤ U * m + U by omega]
      --> h : U * m ≤ n
      · rw [min_eq_right h, ← sum_range_add]; congr 2; /-> ⊢ U * m + min (n - U * m) U = min n (U * m + U) -/ omega
  simp only [sumBy, assume_eq, sumUpTo_eq, h]
  --> ⊢ ∑ i ∈ range (min n (max N 1 * ((n + (max N 1 - 1)) / max N 1))), f i = ∑ i ∈ range n, f i
  have := Nat.lt_mul_div_succ (n + (max N 1 - 1)) (show 0 < max N 1 by omega)
  --> this : n + (max N 1 - 1) < max N 1 * ((n + (max N 1 - 1)) / max N 1 + 1)
  rw [Nat.mul_succ] at this; congr 2; /-> this : n + (max N 1 - 1) < max N 1 * ((n + (max N 1 - 1)) / max N 1) + max N 1  ⊢ min n (max N 1 * ((n + (max N 1 - 1)) / max N 1)) = n -/ omega

/-- The least `i < min n N` with `p i`, or else `min n N`. -/
def firstU (N n : ℕ) (p : ℕ → Bool) : ℕ := chainU (fun k rest => if k < n then if p k then k else rest () else n) (fun _ => N) N 0
theorem firstU_eq (N p) : firstU N n p = (List.range (min n N)).findIdx p := by
  have h (M k) (_ : k ≤ n) (_ : k + M = N) : chainU (fun k rest => if k < n then if p k then k else rest () else n) (fun _ => N) M k =
      k + (List.range' k (min (n - k) M)).findIdx p := by
    induction M generalizing k with
    --> x✝ : k + 0 = N  ⊢ chainU … (fun x => N) 0 k = k + List.findIdx p (List.range' k (min (n - k) 0))
    | zero => simp_all [chainU]
    | succ M ih =>
      --> ih : ∀ k ≤ n, k + M = N → chainU (fun k rest => if k < n then if p k = true then k else rest () else n) (fun x => N) M k = k + List.findIdx p (List.range' k (min (n - k) M))
      --> x✝ : k + (M + 1) = N
      --> ⊢ chainU … (fun x => N) (M + 1) k = k + List.findIdx p (List.range' k (min (n - k) (M + 1)))
      by_cases h : k < n
      --> h : k < n
      · rw [show min (n - k) (M + 1) = min (n - (k + 1)) M + 1 by omega, List.range'_succ, chainU, ih (k + 1) h (by omega)]; /-> ⊢ (if k < n then if p k = true then k else (fun x => k + 1 + List.findIdx p (List.range' (k + 1) (min (n - (k + 1)) M))) () else n) = k + List.findIdx p (k :: List.range' (k + 1) (min (n - (k + 1)) M)) -/ grind
      --> h : ¬k < n
      · simp [chainU, show n = k by omega]
  --> h : ∀ (M k : ℕ), k ≤ n → k + M = N → chainU (fun k rest => if k < n then if p k = true then k else rest () else n) (fun x => N) M k = k + List.findIdx p (List.range' k (min (n - k) M))
  simp [firstU, h, List.range_eq_range']

def switchFrom (n : ℕ) (f : ℕ → α) := chainU fun k rest => if n = k then f k else rest ()
/-- Compiles `f 0`, ..., `f (N - 1)` separately. -/
@[macro_inline] def switch (N n : ℕ) (f : ℕ → α) (d : α) : α := switchFrom n f (fun _ => d) N 0
@[simp] theorem switch_eq (N) (f : ℕ → α) (d) : switch N n f d = if n < N then f n else d := by
  have h (k) : switchFrom n f (fun _ => d) N k = if k ≤ n ∧ n < k + N then f n else d := by
    induction N generalizing k <;> simp only [switchFrom, chainU] at * <;> grind
  --> h : ∀ (k : ℕ), switchFrom n f (fun x => d) N k = if k ≤ n ∧ n < k + N then f n else d
  simp [switch, h]

/-! ### Lawful packing.  What doesn't fit gets a code ≥ 2^64, which makes the check fail if it is ever computed. -/
@[code] def slowFst (n : ℕ) : ℕ := if n % 2 = 1 then 0 else if n / 2 < n then slowFst (n / 2) + 1 else 0
theorem slowFst_pair : slowFst (2 ^ a * (2 * b + 1)) = a := by
  induction a with
  --> ⊢ slowFst (2 ^ 0 * (2 * b + 1)) = 0
  | zero => rw [slowFst]; /-> ⊢ (if 2 ^ 0 * (2 * b + 1) % 2 = 1 then 0 else if 2 ^ 0 * (2 * b + 1) / 2 < 2 ^ 0 * (2 * b + 1) then slowFst (2 ^ 0 * (2 * b + 1) / 2) + 1 else 0) = 0 -/ simp
  --> ih : slowFst (2 ^ a * (2 * b + 1)) = a  ⊢ slowFst (2 ^ (a + 1) * (2 * b + 1)) = a + 1
  | succ a ih => rw [slowFst, pow_succ', mul_assoc]; /-> ⊢ (if 2 * (2 ^ a * (2 * b + 1)) % 2 = 1 then 0 else if 2 * (2 ^ a * (2 * b + 1)) / 2 < 2 * (2 ^ a * (2 * b + 1)) then slowFst (2 * (2 ^ a * (2 * b + 1)) / 2) + 1 else 0) = a + 1 -/ simpa using ih
@[code] def slowPow := a ^ b
@[code] def slowPair := slowPow 2 a * (2 * b + 1)
@[code] def unpairSlow (w : ℕ) := let n := w - 2 ^ 64; if k = 0 then slowFst n else n / slowPow 2 (slowFst n) / 2
/-- `a < M` and `b < 2^64 / M` in one word. -/
def pack (M a b : ℕ) : ℕ := if a < M ∧ b < 2 ^ 64 / M then a + M * b else slowPair a b + 2 ^ 64
def low (M w : ℕ) : ℕ := if w ≤ 2 ^ 64 - 1 then w % M else unpairSlow 0 w
def high (M w : ℕ) : ℕ := if w ≤ 2 ^ 64 - 1 then w / M else unpairSlow 1 w
theorem low_high_pack (M) : low M (pack M a b) = a ∧ high M (pack M a b) = b := by
  unfold pack; split_ifs with h
  --> h : a < M ∧ b < 2 ^ 64 / M  ⊢ low M (a + M * b) = a ∧ high M (a + M * b) = b
  · have : M * (b + 1) ≤ 2 ^ 64 := (Nat.mul_le_mul_left M h.2).trans (Nat.mul_div_le _ _)
    rw [Nat.mul_succ] at this
    --> this : M * b + M ≤ 2 ^ 64
    rw [low, high, if_pos (by omega), if_pos (by omega), Nat.add_mul_div_left _ _ (by omega)]
    --> ⊢ (a + M * b) % M = a ∧ a / M + b = b
    simp [Nat.mod_eq_of_lt h.1, h.1]
  --> h : ¬(a < M ∧ b < 2 ^ 64 / M)
  --> ⊢ low M (slowPair a b + 2 ^ 64) = a ∧ high M (slowPair a b + 2 ^ 64) = b
  · rw [low, high, if_neg (by omega), if_neg (by omega)]
    --> ⊢ unpairSlow 0 (slowPair a b + 2 ^ 64) = a ∧ unpairSlow 1 (slowPair a b + 2 ^ 64) = b
    simp only [unpairSlow, Nat.add_sub_cancel, slowPair, slowPow, slowFst_pair]
    --> ⊢ (if True then a else 2 ^ a * (2 * b + 1) / 2 ^ a / 2) = a ∧ (if 1 = 0 then a else 2 ^ a * (2 * b + 1) / 2 ^ a / 2) = b
    simp; /-> ⊢ (2 * b + 1) / 2 = b -/ omega
@[simp] theorem low_pack (M) : low M (pack M a b) = a := (low_high_pack a b M).1
@[simp] theorem high_pack (M) : high M (pack M a b) = b := (low_high_pack a b M).2

/-- g++ makes this a static array. -/
@[code] def pow2 := switch 64 k (fun k => 2 ^ k) (slowPow 2 k + 2 ^ 64 - 2 ^ 64)
@[simp] theorem pow2_eq : pow2 k = 2 ^ k := by rw [pow2, switch_eq, Nat.add_sub_cancel, slowPow, ite_self]

/-! ### ℤ, as a difference.  The constants are kept apart so that they fold. -/
def diff (p n c d : ℕ) : ℤ := p - n + c - d
def diff2 (p n : ℕ) : ℤ := p - n
variable (p c d p' n' c' d' : ℕ) (x y : ℤ)
@[code] theorem diff_ctor : Ctor diff := ⟨⟩
local macro "zz" : tactic => `(tactic| (simp only [diff, diff2, lit, Int.ofNat_eq_natCast, Int.negSucc_eq]; first | omega | grind))
@[code] theorem diff2_0 : diff2 p n = diff p n 0 0 := by zz
@[code] theorem diff2_1 : diff2 p (lit n) = diff p 0 0 n := by zz
@[code] theorem diff2_2 : diff2 (lit p) n = diff 0 n p 0 := by zz
@[code] theorem diff2_3 : diff2 (lit p) (lit n) = diff 0 0 (p - n) (n - p) := by zz
@[code] theorem int_ofNat : Int.ofNat n = diff2 n 0 := by zz
@[code] theorem int_negSucc : Int.negSucc n = diff2 0 (n + 1) := by zz
@[code] theorem int_add : diff p n c d + diff p' n' c' d' = diff2 (p + c) (n + d) + diff2 (p' + c') (n' + d') := by zz
@[code] theorem int_add_lit : diff p n (lit c) (lit d) + diff p' n' (lit c') (lit d') =
    diff (p + p') (n + n') (c + c' - (d + d')) (d + d' - (c + c')) := by zz
@[code] theorem int_neg : -diff p n c d = diff n p d c := by zz
@[code] theorem int_sub : x - y = x + -y := rfl
@[code] theorem int_mul : diff p n c d * diff p' n' c' d' =
    diff2 ((p + c) * (p' + c')) ((p + c) * (n' + d')) + diff2 ((n + d) * (n' + d')) ((n + d) * (p' + c')) := by zz
@[code] theorem int_mul_lit : diff p n c d * diff 0 0 a b = diff (p * a + n * b) (p * b + n * a) (c * a + d * b) (c * b + d * a) := by zz
@[code] theorem int_lit_mul : diff 0 0 a b * diff p n c d = diff (p * a + n * b) (p * b + n * a) (c * a + d * b) (c * b + d * a) := by zz
@[code] theorem int_pow : x ^ lit n = foldU n (fun _ y => y * x) 1 := by induction n <;> simp_all [foldU, pow_succ, lit]
@[code] theorem int_toNat : (diff p n c d).toNat = p + c - (n + d) := by zz
def IsNeg := x < 0
def IsZero := x = 0
@[code] theorem int_isNeg : IsNeg (diff p n c d) ↔ p + c < n + d := by unfold IsNeg; /-> ⊢ diff p n c d < 0 ↔ p + c < n + d -/ zz
@[code] theorem int_isZero : IsZero (diff p n c d) ↔ p + c = n + d := by unfold IsZero; /-> ⊢ diff p n c d = 0 ↔ p + c = n + d -/ zz
@[code] theorem int_lt : x < y ↔ IsNeg (x - y) := by unfold IsNeg; /-> ⊢ x < y ↔ x - y < 0 -/ omega
@[code] theorem int_le : x ≤ y ↔ ¬y < x := by omega
@[code] theorem int_eq : x = y ↔ IsZero (x - y) := by unfold IsZero; /-> ⊢ x = y ↔ x - y = 0 -/ omega
@[code] theorem int_natAbs : x.natAbs = x.toNat + (-x).toNat := by omega
@[code] theorem int_abs : |x| = x.natAbs := by simp
@[code] theorem int_min : min (diff p n c d) (diff p' n' c' d') =
    diff2 (min (p + n' + (c + (d' - d))) (p' + n + (c' + (d - d')))) (n + n' + max d d') := by zz
@[code] theorem int_max : max (diff p n c d) (diff p' n' c' d') =
    diff2 (max (p + n' + (c + (d' - d))) (p' + n + (c' + (d - d')))) (n + n' + max d d') := by zz
theorem int_shift (k p n : ℕ) (h : k ≠ 0) : (p - n : ℤ) = (p + ((n + (k - 1)) / k * k - n) : ℕ) + -((n + (k - 1)) / k : ℕ) * k := by
  have := Nat.lt_div_mul_add (a := n + (k - 1)) (Nat.pos_of_ne_zero h)
  --> this : n + (k - 1) < (n + (k - 1)) / k * k + k
  rw [neg_mul, ← Nat.cast_mul]; /-> ⊢ ↑p - ↑n = ↑(p + ((n + (k - 1)) / k * k - n)) + -↑((n + (k - 1)) / k * k) -/ omega
def divNat := x / k
def modNat := x % k
@[code] theorem int_divNat : divNat k (diff p n c d) = let q := (n + d + (k - 1)) / k; diff2 ((p + c + (q * k - (n + d))) / k) q := by
  rcases eq_or_ne k 0 with rfl | h; /-> ⊢ divNat 0 (diff p n c d) = let q := (n + d + (0 - 1)) / 0; diff2 ((p + c + (q * 0 - (n + d))) / 0) q -/ · simp [divNat, diff2]
  --> h : k ≠ 0
  rw [divNat, show diff p n c d = (p + c : ℕ) - (n + d : ℕ) by zz, int_shift k _ _ h, Int.add_mul_ediv_right _ _ (by omega)]; /-> ⊢ ↑(p + c + ((n + d + (k - 1)) / k * k - (n + d))) / ↑k + -↑((n + d + (k - 1)) / k) = … -/ rfl
@[code] theorem int_modNat : modNat k (diff p n c d) =
    if k = 0 then diff p n c d else ((p + c + ((n + d + (k - 1)) / k * k - (n + d))) % k : ℕ) := by
  split_ifs with h; /-> h : k = 0  ⊢ modNat k (diff p n c d) = diff p n c d -/ · simp [modNat, h]
  --> h : ¬k = 0  ⊢ modNat k (diff p n c d) = ↑((p + c + ((n + d + (k - 1)) / k * k - (n + d))) % k)
  rw [modNat, show diff p n c d = (p + c : ℕ) - (n + d : ℕ) by zz, int_shift k _ _ h, Int.add_mul_emod_self_right]; /-> ⊢ ↑(p + c + ((n + d + (k - 1)) / k * k - (n + d))) % ↑k = ↑((p + c + ((n + d + (k - 1)) / k * k - (n + d))) % k) -/ rfl
@[code] theorem int_div : x / y = if y < 0 then -divNat (-y).toNat x else divNat y.toNat x := by
  unfold divNat; split_ifs <;> rw [Int.toNat_of_nonneg (by omega)]; /-> h✝ : y < 0  ⊢ x / y = -(x / -y) -/ simp
@[code] theorem int_mod : x % y = modNat y.natAbs x := by simp [modNat]
@[code] theorem int_cast : (diff p n c d : ℝ) = (p + c : ℕ) - (n + d : ℕ) := by simp [diff]; /-> ⊢ ↑p - ↑n + ↑c - ↑d = ↑p + ↑c - (↑n + ↑d) -/ ring
@[code] theorem int_sum (f : ℕ → ℤ) : Total n f = diff2 (∑ i ∈ range n, (f i).toNat) (∑ i ∈ range n, (-f i).toNat) := by
  rw [diff2, Nat.cast_sum, Nat.cast_sum, ← sum_sub_distrib]; /-> ⊢ Total n f = ∑ x ∈ range n, (↑(f x).toNat - ↑(-f x).toNat) -/ exact sum_congr rfl fun _ _ => by omega

/-- `x + k` as a word.  The check fails if that is negative. -/
def encInt : ℕ := let w := (x + k).toNat; if 0 ≤ x + k ∧ w ≤ 2 ^ 64 - 1 then w else slowPair w (-(x + k)).toNat + 2 ^ 64
def decInt (w : ℕ) : ℤ := diff (if w ≤ 2 ^ 64 - 1 then w else unpairSlow 0 w) (if w ≤ 2 ^ 64 - 1 then 0 else unpairSlow 1 w) 0 k
@[simp] theorem decInt_encInt : decInt k (encInt k x) = x := by
  unfold encInt; extract_lets w; split_ifs with h
  --> w : ℕ;  h : 0 ≤ x + ↑k ∧ w ≤ 2 ^ 64 - 1  ⊢ decInt k w = x
  · rw [decInt, if_pos h.2, if_pos h.2]; /-> ⊢ diff w 0 0 k = x -/ zz
  --> w : ℕ;  h : ¬(0 ≤ x + ↑k ∧ w ≤ 2 ^ 64 - 1)  ⊢ decInt k (slowPair w (-(x + ↑k)).toNat + 2 ^ 64) = x
  · rw [decInt, if_neg (by omega), if_neg (by omega)]
    --> ⊢ diff (unpairSlow 0 …) (unpairSlow 1 (slowPair w (-(x + ↑k)).toNat + 2 ^ 64)) 0 k = x
    simp only [unpairSlow, Nat.add_sub_cancel, slowPair, slowPow, slowFst_pair, Nat.mul_div_cancel_left _ (Nat.two_pow_pos _),
      if_true, one_ne_zero, if_false]; /-> ⊢ diff w ((2 * (-(x + ↑k)).toNat + 1) / 2) 0 k = x -/ zz
/-- Cancels the common part of the two sides, which a product might otherwise overflow. -/
def reduced := diff2 x.toNat (-x).toNat
@[simp] theorem reduced_eq : reduced x = x := by unfold reduced; /-> ⊢ diff2 x.toNat (-x).toNat = x -/ zz
instance : Code ℤ ℕ := ⟨encInt (2 ^ 62), fun w => reduced (decInt (2 ^ 62) w), fun _ => by rw [reduced_eq, decInt_encInt]⟩

end
end Ex
end

section -- Ex.BoundTest
open Ex Finset
namespace Test
noncomputable section
@[code] def size := ∑ i ∈ range 20, i
def four (T : ℕ → ℕ) (i : ℕ) := T i + T (i + 1) + T (i / 2) + if i % 3 = 0 then T (i + 7) else T (i % 4)
def both (i : ℕ) := four (tabled 107 (· * 3)) i + four (tabled size (· + 5)) i
def deep := fuel (fun s : ℕ => s) fun again n s => let T := memo (n + 9) (· + s); let x := four T n + both n; if x % 2 = 0 then again (x % 99) else 1 + again (four T 0 % 7)
def bounds := 0 < shown ((∑ i ∈ range 100, (both i + four (memo (i + 8) (· + i)) i + four (memo 107 (· * i)) i + deep (i % 9) i) : ℕ) : ℝ)
end
end Test
end

section -- Ex.Engine
/-! A proof-producing partial evaluator.  It brings a definition and the code generated from it to the same normal form,
and leaves a trace from which work/lang/gen.py prints that code.  Nothing here is trusted. -/
namespace Ex.Core
/-- Gives `a` two parents.  Otherwise comparing two copies of a term can take exponential time. -/
def Twice {α : Type} (a _b : α) : α := a
theorem twice (α) (a : α) : a = Twice a a := rfl
/-- Around a matcher or operator, makes the kernel compare the arguments.  Otherwise a different binder name makes the second kernel evaluate them. -/
@[macro_inline] def Wrap {α : Sort _} (a : α) : α := a
theorem wrap (α) (a : α) : a = Wrap a := rfl
/-- A counterexample, if there is one.  It stands for a variable, since de Bruijn indices would destroy sharing. -/
noncomputable def worst (α : Type) [Nonempty α] (P : α → Prop) : α := Classical.epsilon fun x => ¬P x
theorem all (α : Type) [Nonempty α] (P : α → Prop) (h : P (worst α P)) (x) : P x :=
  by_contra fun hx => Classical.epsilon_spec (p := fun x => ¬P x) ⟨x, hx⟩ h
theorem yes {α} (c : Prop) (h : c = True) (a b : α) : sel c a b = a := h ▸ sel_true a b
theorem no {α} (c : Prop) (h : c = False) (a b : α) : sel c a b = b := h ▸ sel_false a b
theorem get' (B : ℕ → (ℕ → ℕ) → ℕ) (g : ℕ → ℕ) (G) (e : G = fun i j => if j < i then g j else 0) (h : ∀ i, g i = B i (G i)) :
    g = At (Rec fun t i => B i (At t)) := by subst e; /-> h : ∀ (i : ℕ), g i = B i ((fun i j => if j < i then g j else 0) i) -/ exact get B g h
theorem ger' (B : ℕ → (ℕ → ℝ) → ℝ) (g : ℕ → ℝ) (G) (e : G = fun i j => if j < i then g j else 0) (h : ∀ i, g i = B i (G i)) :
    g = At (Rec fun t i => B i (At t)) := by subst e; exact ger B g h
instance (α) [Nonempty α] : Nonempty (Tbl α) := Pi.instNonempty
@[code] theorem s_46 (p : Prop) : Post ((sel p 2 1 = 1) = ¬p) := by simp [Post, sel]
@[code] theorem s_47 (p : Prop) : Post ((sel p 2 1 = 2) = p) := by simp [Post, sel]
end Ex.Core

namespace Ex.Engine
open Lean Meta

/-- A value, a proof that the term equals it (none if head reduction shows that), and a line of the trace. -/
structure Res where
  val : Expr
  pf : Option Expr := none
  id : Nat := 0
  deriving Inhabited

/-- `pf` proves `kind lhs rhs` for all of `n` variables, which are loose in `pats` and `rhs`. -/
structure Rule where
  kind : Name
  pf : Expr
  n : Nat
  pats : Array Expr
  rhs : Expr
  core : Bool := false
  deriving Inhabited

structure St where
  memo : ExprMap Res := {}
  types : ExprMap Res := {}
  rules : ExprMap (List Rule) := {}
  heads : Array (Name × Name) := #[]
  trace : Array (String × List Nat × List Name) := #[("seq", [], [])]
  defs : Array (String × LocalContext × Res) := #[]
  names : Array String := #[]
  steps : Nat := 0
  vars : Array Expr := #[]

structure Ctx where
  stack : List Name := []
  label : List Name := []
  depth : Nat := 0
  prove : Bool
  fast : Bool := false
  self : Name := .anonymous
  target : Expr := default

abbrev M := ReaderT Ctx (StateRefT St MetaM)

@[noinline] def put (m : ExprMap Res) (e : Expr) (r : Res) := m.insert e r
@[noinline] def find (m : ExprMap Res) (e : Expr) := m[e]?
@[noinline] def update (f : St → St) : M Unit := modify f
@[noinline] def cached (e : Expr) (k : M Res) : M Res := do
  if let some r := find (← get).memo e then return r
  let ctx ← read
  if ctx.depth > 50000 || (← get).steps > 300000 then
    throw (.error .missing (.tagged `runtime.maxRecDepth s!"inlining doesn't end: {e.getAppFn.constName} {ctx.stack.take 30}"))
  let r ← k { ctx with depth := ctx.depth + 1 }
  update fun s => { s with memo := put s.memo e r, steps := s.steps + 1 }
  return r
def setRules (e : Expr) (l : List Rule) : M Unit := update fun s => { s with rules := s.rules.insert e l }
def getRules (e : Expr) : M (Option (List Rule)) := return (← get).rules[e]?
def entry (op : String) (args : List Nat) : M Nat := fun ctx => modifyGet fun s => (s.trace.size, { s with trace := s.trace.push (op, args, ctx.label) })
def seq (ids : List Nat) (r : Res) : M Res := do
  let ids := ids.filter (· != 0)
  if ids.isEmpty then return r
  return { r with id := ← entry "seq" (r.id :: ids) }
def fail {α} (why : String) (e : Expr) : M α := do
  let stack := (← read).stack
  let t ← withOptions (·.set `pp.maxSteps (60 : Nat)) (ppExpr (if e.approxDepth > 24 then e.getAppFn else e) : MetaM _)
  (throwError s!"{why}: {t}\ninside {stack.take 12} ... {(stack.drop 12).reverse.take 40 |>.reverse}" : MetaM α)

def tagged (n : Name) (e : Expr) := mkApp (mkConst n) e
def natLit? (e : Expr) : Option Nat := e.nat?.filter fun n => e == mkNatLit n
def isSel (e : Expr) := e.isAppOfArity ``sel 4
def lam (t b : Expr) := Expr.lam `x t b .default
def withBody (c : Expr) : Expr → Expr | .lam _ t b _ => lam t (withBody c b) | _ => c
def str : Expr → String | .lit (.strVal s) => s | _ => "?"
partial def clean (e : Expr) : Expr := e.replace fun | .mdata _ e => clean e | _ => none
def bases := [``Nat, ``Real, ``Chance.Draw, ``Tbl, ``Fun]

partial def canon (t : Expr) : MetaM Expr := do
  let t ← whnfCore t
  if bases.any t.isAppOf then return t
  let some u ← unfoldDefinition? t | return t
  canon u

/-- A type's normal form, its sort, and its kind: 0 base, 1 data, 2 function, 3 class, 4 type or proof. -/
def typeInfo (t : Expr) : M Res := do
  if let some r := find (← get).types t then return r
  let c ← canon t
  let (u, env) := (← getLevel c, ← getEnv)
  let kind := if c.isProp || bases.any c.isAppOf then 0 else if u.isAlwaysZero || c.isSort then 4
    else if c.isForall then 2 else if isClass env c.getAppFn.constName then 3 else 1
  update fun s => { s with types := put s.types t ⟨c, mkSort u, kind⟩ }
  return ⟨c, mkSort u, kind⟩
def info (e : Expr) : M Res := do typeInfo (← inferType e)
def Res.lvl (r : Res) := r.pf.get!.sortLevel!
def refl (t : Res) (e : Expr) := mkApp2 (mkConst ``Eq.refl [t.lvl]) t.val e
def proof (t : Res) (e : Expr) (r : Res) := r.pf.getD (refl t e)
def app1 (n : Name) (a : Res) (xs : Array Expr) := mkAppN (.app (mkConst n [a.lvl]) a.val) xs
def app2 (n : Name) (a b : Res) (xs : Array Expr) := mkAppN (mkApp2 (mkConst n [a.lvl, b.lvl]) a.val b.val) xs

/-- Proofs have to fit in the hand-in, so each step applies one shared lemma to as few arguments as possible. -/
def shared (key : Expr) (k : MetaM Expr) : M Expr := do
  if let some r := find (← get).types key then return r.val
  let (value, name) := (← k, Name.num `Ex.step (← get).types.size)
  addDecl (.thmDecl { name, levelParams := [], type := ← inferType value, value })
  update fun s => { s with types := put s.types key ⟨mkConst name, none, 0⟩ }
  return mkConst name

/-- From `p : a = b`, proves `a = Twice b b` or `∀ v, b = v → a = v`. -/
def extend (p : Expr) (twice : Bool) : M Expr := p.withApp fun f ys =>
  (mkAppN · ys) <$> shared (.app (mkRawNatLit (2 * ys.size + twice.toNat)) f) do
    forallBoundedTelescope (← inferType f) ys.size fun xs t => do
      let mkApp3 eq α a b ← whnf t | unreachable!
      let trans v := mkApp6 (mkConst ``Eq.trans eq.constLevels!) α a b v (mkAppN f xs)
      if twice then return ← mkLambdaFVars xs (trans (mkApp3 (mkConst ``Core.Twice) α b b) (mkApp2 (mkConst ``Core.twice) α b))
      withLocalDeclD `v α fun v => withLocalDeclD `q (mkApp3 eq α b v) fun q => mkLambdaFVars (xs ++ #[v, q]) (trans v q)

/-- Passes each run of equal arguments once.  `k` may change the function. -/
def squeeze (e : Expr) (k : Expr → Expr := id) : M Expr := do
  let l := e.getAppArgs.toList.splitBy (· == ·)
  let b := mkAppRev e.getAppFn (l.reverse.zipIdx.flatMap fun (r, i) => r.map fun _ => Expr.bvar i).toArray
  return mkAppN (← l.foldrM (fun r b => return lam (← info r.head!).val b) (k b)) (l.map (·.head!)).toArray

/-- Chains `e = r.val` and `r.val = q.val`. -/
def chain (e : Expr) (r q : Res) : M Res := do
  let (some p, some p') := (r.pf, q.pf) | seq [r.id] { q with pf := r.pf <|> q.pf }
  let p ← if p.isAppOf ``Eq.refl || p.getAppFn.hasFVar || !(← read).prove then pure (app1 ``Eq.trans (← info e) #[e, r.val, q.val, p, p'])
    else if p'.isAppOf ``Core.twice && p'.appArg! == r.val then extend p true else pure (mkApp2 (← extend p false) q.val p')
  seq [r.id] { q with pf := p }

/-- Rewrites `s` in `e = C[s]`. -/
def inside (e C s : Expr) (r : Res) : M Res := do
  if r.val == s then return ⟨e, none, r.id⟩
  let a ← info s
  return ⟨C.instantiate1 r.val, app2 ``congrArg a (← info e) #[s, r.val, lam a.val C, proof a s r], r.id⟩

/-- The congruence lemma for a result of sort `u`.  For each argument: its sort, whether it changes, and whether it is given late. -/
def congruence (u : Level) (l : List (Level × Bool × Bool)) : M Expr :=
  shared (l.foldl (fun e (u, a, b) => .app e (.app (.sort u) (.bvar (2 * a.toNat + b.toNat)))) (.sort u)) do
    let var (t : Expr) : MetaM Expr := mkFreshExprMVar t
    let pair (t : Expr) : MetaM _ := do let (a, b) := (← var t, ← var t); return #[a, b, ← var (← mkEq a b)]
    let (αs, β) := (← l.mapM (var <| .sort ·.1), ← var (.sort u))
    let h ← pair (αs.foldr (.forallE `x · · .default) β)
    let mut (p, xs, ys) := (h[2]!, αs.toArray.push β ++ h, #[])
    for (α, _, changed, late) in αs.zip l do
      let zs ← if changed then pair α else pure #[← var α]
      p ← if changed then mkCongr p zs[2]! else mkCongrFun p zs[0]!
      if late then ys := ys ++ zs else xs := xs ++ zs
    mkLambdaFVars (xs ++ ys) p (binderInfoForMVars := .default)

/-- Rewrites `f` by `h`, and each argument by its partner. -/
partial def congrAll (f : Expr) (h : Res) (l : List (Expr × Res)) : M Res := do
  let (l, rest) := l.splitAt 5
  if l.isEmpty then return h
  let (e, v) := (l.foldl (·.app ·.1) f, l.foldl (·.app ·.2.val) h.val)
  unless (← read).prove do return ← congrAll e { h with val := v } rest
  let mut (αs, shape, xs, ys) := (#[], [], #[], #[])
  for (a, r) in l do
    let (α, changed, late) := (← info a, r.val != a, a.hasFVar && !a.isFVar)
    let zs := if changed then #[a, r.val, proof α a r] else #[a]
    (αs, shape) := (αs.push α.val, shape.concat (α.lvl, changed, late))
    if late then ys := ys ++ zs else xs := xs ++ zs
  if h.val == f && shape.all (!·.2.1) then return ← congrAll v ⟨v, none, h.id⟩ rest
  let β ← info e
  congrAll e ⟨v, mkAppN (← congruence β.lvl shape) (αs ++ #[β.val, f, h.val, proof (← info f) f h] ++ xs ++ ys), h.id⟩ rest

/-- Rewrites the last arguments of `e` by `rs`, and the rest of it by `h`. -/
def congrArgs (e : Expr) (rs : List Res) (h : Option Res := none) : M Res := do
  let (f, l) := (e.getBoundedAppFn rs.length, (e.getBoundedAppArgs rs.length).toList.zip rs)
  let mut k := l.findIdx fun (a, r) => a != r.val
  if h.isNone && k == l.length then return ⟨rs.foldl (·.app ·.val) f, none, 0⟩
  if (← read).prove then
    for i in (List.range k).reverse do
      if (← info (e.getBoundedAppFn (l.length - i))).val.isArrow then k := i else break
  let pre := (rs.take k).foldl fun (f : Expr) r => f.app r.val
  congrAll (pre f) (← inside (pre f) (pre (.bvar 0)) f (h.getD ⟨f, none, 0⟩)) (l.drop k)

partial def isStatic (t : Expr) : MetaM Bool := do
  let t ← canon t
  if t.isSort || t.isForall || (← isClass? t).isSome then return true
  let some s := getStructureInfo? (← getEnv) t.getAppFn.constName | return false
  if bases.any t.isAppOf || (← isProp t) || (← synthInstance? (mkApp2 (mkConst ``Code) t (← mkFreshExprMVar (mkSort 1)))).isSome then return false
  withLocalDeclD `x t fun x => (List.range s.fieldNames.size).anyM fun i => do isStatic (← inferType (.proj s.structName i x))

def parse (pf : Expr) : MetaM (Expr × Rule) := do
  let ty := clean (← inferType pf)
  let thm ← isProp ty
  forallTelescope ty fun xs t => do
    let mk (kind pf l r) (xs : Array Expr) := (l.getAppFn, Rule.mk kind pf xs.size (Expr.abstract l xs).getAppArgs (Expr.abstract r xs) false)
    unless thm do
      let mut n := 0
      for i in List.range xs.size do
        if ← isStatic (← inferType xs[i]!) then n := i + 1
      return mk ``Fn pf (mkAppN pf (xs.take n)) pf (xs.take n)
    if let some (l, r) := t.iff? then return mk ``Eq (← mkLambdaFVars xs (mkApp3 (mkConst ``propext) l r (mkAppN pf xs))) l r xs
    let u := if t.isAppOf ``Post then t.appArg! else t
    return mk t.getAppFn.constName pf (u.getArgD 1 u) (u.getArgD 2 pf) xs

/-- Replaces the head `m` above any binder that Mathlib might have under another name, and says whether there is one. -/
partial def exposed (m hole : Expr) (vars : List Bool) (e : Expr) : Expr × Bool :=
  let binds (e : Expr) := e.isBinding || e.isLet
  if !(e.hasLooseBVars && vars.or) && (e.find? binds).isNone then (e, false) else
  let (r, bad) := match e with
    | .bvar i => (e, vars[i]!)
    | .app f a => let (f, a) := (exposed m hole vars f, exposed m hole vars a); (f.1.app a.1, f.2 || a.2)
    | .lam n t b i => (exposed m hole (false :: vars) b).map (.lam n t · i) id
    | .forallE n t b i => (exposed m hole (false :: vars) b).map (.forallE n t · i) id
    | .letE n t v b d => let v := exposed m hole vars v; (exposed m hole (v.2 :: vars) b).map (.letE n t v.1 · d) id
    | .proj n i b => (exposed m hole vars b).map (.proj n i) id
    | .mdata _ b => exposed m hole vars b
    | _ => (e, false)
  let (bad, k) := (e.hasLooseBVars && (bad || binds e && e.getUsedConstants.all (·.getRoot ∉ [`MC, `Ex, `Dimer])), m.getAppNumArgs)
  (if bad && r.getAppPrefix k == m then mkAppN hole (r.getAppArgs.drop k) else r, bad)

def wrap (cases : Bool) (e : Expr) : M Res := do
  let (env, hole) := (← getEnv, Expr.mvar ⟨`hole⟩)
  let mut r : Res := ⟨e, none, 0⟩
  for c in e.getUsedConstants.toList do
    let op := [``HAdd, ``HSub, ``HMul, ``HDiv, ``HMod, ``HPow].contains c.getPrefix
    unless op || isMatcherCore env c || cases && isCasesOnRecursor env c do continue
    let some m := e.find? fun x => x.isAppOfArity c (4 * op.toNat) && x.getArgD 0 Nat.mkType == Nat.mkType | continue
    let (t, C) := (← info m, (exposed m hole [] r.val).1.abstract #[hole])
    if ← pure C.hasLooseBVars <&&> withTransparency .instances (isTypeCorrect (lam t.val C)) then
      r ← chain e r (← inside r.val C m ⟨app1 ``Core.Wrap t #[m], app1 ``Core.wrap t #[m], 0⟩)
  return r

def rulesFor (f : Expr) : M (List Rule) := do
  if let some l ← getRules f then return l
  let mut l := []
  for (_, n) in ((← get).heads.filter (·.1 == f.constName)).toList do
    let pf ← mkConstWithFreshMVarLevels n
    if ← isDefEq (← parse pf).1 f then
      let pf ← instantiateMVars pf
      let t ← inferType pf
      let r ← wrap false t
      l := { (← parse (← r.pf.elim (pure pf) fun p => shared (tagged `rule pf) (pure (mkApp4 (mkConst ``Eq.mp [0]) t r.val p pf)))).2 with core := n.getPrefix == `Ex.Core } :: l
  let sorted := [``Table, ``Fn, ``Eq, ``Prim, ``Ctor, ``Post].flatMap fun k => l.filter (·.kind == k)
  setRules f sorted
  return sorted

abbrev Subst := Array (Option Expr)
def Subst.get (σ : Subst) := σ.map (·.getD default)
def Rule.fire (r : Rule) (σ : Subst) : Res := ⟨r.rhs.instantiate σ.get, mkAppRev r.pf σ.get, 0⟩

def matchExact (σ : Subst) : Expr → Expr → Option Subst
  | .bvar i, e => match σ[i]! with
    | none => σ.set! i e
    | some x => if x == e then σ else none
  | .app f a, .app g b => (matchExact σ a b).bind (matchExact · f g)
  | p, e => if p == e then σ else none

def defEq (a b : Expr) : M Bool := do
  if a == b then return true
  return (← cached (.app (tagged `eq a) b) do return ⟨a, none, (← isDefEq a b).toNat⟩).id == 1

/-- Matches types, instances and functions. -/
partial def matchStatic (σ : Subst) (p e : Expr) : M (Option Subst) := do
  unless p.hasLooseBVars do return if ← defEq p e then σ else none
  match p, e.headBeta with
  | .bvar i, e => if let some x := σ[i]! then matchStatic σ x e else return σ.set! i e
  | .lam _ _ p _, .lam _ _ b _ => if b.headBeta.hasLooseBVars then return none else matchStatic σ (p.lowerLooseBVars 1 1) b.headBeta
  | .app f a, e =>
    let .app g b ← if p.getAppFn.constName == e.getAppFn.constName || !(← isType e) then pure e else canon e | return none
    if f.getAppFn.constName != g.getAppFn.constName then return none
    let some σ ← matchStatic σ f g | return none
    matchStatic σ a b
  | _, _ => return none

def fold (op : String) (v : Expr) : M (Option Res) := do
  let .app (.app _ x) y := v | return none
  let (some a, some b) := (natLit? x, natLit? y) | return none
  let num (n : Nat) : M (Option Res) := return some ⟨mkNatLit n, refl (← info v) v, 0⟩
  let test (t : Bool) (inst : Name) : M (Option Res) := return some ⟨mkConst (if t then ``True else ``False),
    mkApp3 (mkConst (if t then ``eq_true_of_decide else ``eq_false_of_decide)) v (mkApp2 (mkConst inst) x y) (refl (← info (toExpr t)) (toExpr t)), 0⟩
  match op with
  | "add" => num (a + b) | "sub" => num (a - b) | "mul" => num (a * b) | "div" => num (a / b) | "mod" => num (a % b)
  | "pow" => num (a ^ b) | "min" => num (min a b) | "max" => num (max a b)
  | "lt" => test (a < b) ``Nat.decLt | "le" => test (a ≤ b) ``Nat.decLe | "eq" => test (a == b) ``Nat.decEq
  | _ => return none

/-- Splits `x` into numbers: gives pairs of a placeholder and a number, `x` rebuilt from the placeholders, and a proof. -/
partial def flat (x : Expr) : M (Array (Expr × Expr) × Expr × Expr) := do
  let t ← info x
  if t.id == 0 && !t.val.isProp then
    let m ← mkFreshExprMVar t.val
    return (#[(m, x)], m, refl t x)
  withLocalDeclD `y t.val fun y => do
    let close (l : Array (Expr × Expr)) (b p : Expr) : M _ := do
      let p ← mkExpectedTypeHint p (app1 ``Eq t #[b.replaceFVars (l.map (·.1)) (l.map (·.2)), y])
      return (l.map fun (m, e) => (m, e.replaceFVar y x), b, .app (← mkLambdaFVars #[y] p) x)
    let β ← mkFreshExprMVar (mkSort 1)
    if let some i ← synthInstance? (mkApp2 (mkConst ``Code) t.val β) then
      let β ← instantiateMVars β
      let c (n : Name) := mkApp3 (mkConst n) t.val β i
      let (l, b, p) ← flat (.app (c ``Code.enc) y)
      return ← close l (.app (c ``Code.dec) b) (← mkEqTrans (← mkCongrArg (c ``Code.dec) p) (.app (c ``Code.dec_enc) y))
    let s := t.val.getAppFn.constName
    let (1, some k) := (t.id, getNonRecStructureCtor? (← getEnv) s) | fail "can't pass a value of type" t.val
    let mut b := mkAppN (mkConst k.name t.val.getAppFn.constLevels!) t.val.getAppArgs
    let mut (l, p) := (#[], ← mkEqRefl b)
    for i in List.range k.numFields do
      let (l', b', p') ← flat (.proj s i y)
      (l, b, p) := (l ++ l', .app b b', ← mkCongr p p')
    close l b p

partial def telescope (e : Expr) (xs : Array Expr) (k : Array Expr → M Rule) : M Rule := do
  let .forallE n t _ _ := (← info (mkAppN e xs)).val | k xs
  withLocalDeclD n t fun x => telescope e (xs.push x) k

def unfold (f : Expr) : M Res := do
  let .defnInfo d ← getConstInfo f.constName | fail "no code for" f
  let some n ← getUnfoldEqnFor? d.name | return ⟨d.value.instantiateLevelParams d.levelParams f.constLevels!, refl (← info f) f, 0⟩
  let mut p := mkConst n f.constLevels!
  let (t, u) := (← inferType p, d.value.getLambdaBody.getAppFn)
  if n.getRoot == `Numerics && u.isConstOf (d.name.str "_unary") && t.getUsedConstants.any fun c => c.getPrefix == d.name && c.getString!.front == 'y' then
    -- Lean's own proof is cubic in the number of arguments.
    let v := (← getConstInfo u.constName).value!
    let q := withBody (v.getLambdaBody.withApp fun g => mkAppN (.const (g.constName.appendAfter "_eq") g.constLevels!)) v
    p ← shared (tagged `fix f) (mkExpectedTypeHint (withBody (d.value.getLambdaBody.updateFn q) d.value) t)
  forallTelescope (← inferType p) fun xs t => do
    let mut (l, r, p) := (t.getArg! 1, t.appArg!, mkAppN p xs)
    for x in xs.toList.reverse do
      let (α, β, close) := (← inferType x, ← inferType l, (mkLambdaFVars #[x] ·))
      (l, r) := (l.appFn!, ← close r)
      p := mkApp5 (mkConst ``funext [← getLevel α, ← getLevel β]) α (← close β) l r (← close p)
    return ⟨r, p, 0⟩

def atHead (e f : Expr) (r : Res) : M Res :=
  if e == f then pure r else if r.val == f then pure ⟨e, none, r.id⟩ else
  congrArgs e ((e.getAppArgs.toList.drop f.getAppNumArgs).map (⟨·, none, 0⟩)) r

/-- Skips the padding in a wrapper of a table. -/
def unwrap (e : Expr) : M (Option Res) := do
  unless (← read).fast && e.getAppNumArgs > 50 do return none
  let f := ((← getEnv).find? e.getAppFn.constName).elim e.getAppFn (·.value!)
  let b := f.getLambdaBody
  unless b.isAppOfArity ``ite 5 && (((b.getArg! 1).getArgD 0 b).getArgD 1 b).isAppOf `Numerics.y_N do return none
  let junk (e : Expr) := let xs := (f.beta e.getAppArgs).getAppArgs; mkAppN (tagged `Ex.Core.junk xs[1]!.appArg!) (xs.drop 2)
  return some ⟨b.appArg!.instantiateRev e.getAppArgs, ← squeeze e junk, 0⟩

def distribute (e C s : Expr) (r : Res) : M Res := do
  let (a, b) := (← info s, ← info e)
  let #[_, c, x, y] := r.val.getAppArgs | unreachable!
  chain e (← inside e C s r) ⟨app1 ``sel b #[c, C.instantiate1 x, C.instantiate1 y], app2 ``Core.distrib a b #[lam a.val C, c, x, y], 0⟩

def merge (c : Expr) : Expr → Expr → M (Option Res)
  | x@(.app f a), y@(.app g b) => do
    if x == y then return some ⟨x, app1 ``Core.merge0 (← info x) #[c, x], 0⟩
    let α ← info a
    let (some r, true) := (← merge c f g, α.id < 3 && (← info f).val.isArrow) | return none
    return some ⟨.app r.val (app1 ``sel α #[c, a, b]), app2 ``Core.merge α (← info x) #[c, f, g, r.val, a, b, r.pf.get!], 0⟩
  | x, y => if x == y then return some ⟨x, app1 ``Core.merge0 (← info x) #[c, x], 0⟩ else pure none

/-- In generated code, uses the induction hypothesis, or drops the guards that the condition of `v` makes true. -/
def unguard (v : Expr) : M (Option Res) := do
  let #[_, c, a, b] := v.getAppArgs | return none
  let (ctx, t) := (← read, ← info v)
  if c.isAppOf ``Guard && a.isAppOf ctx.self then
    let (c, xs) := (c.appArg!, a.getAppArgs)
    let h := if c.isAppOf ``Not then mkApp2 (mkConst ``Nat.sub_one_lt) (c.appArg!.getArg! 1) (.bvar 0) else .bvar 0
    let a' := mkAppN ctx.target xs
    return some ⟨mkApp2 v.appFn!.appFn! a' b, app1 ``Core.guarded t #[c, a, a', b, lam c (mkAppN (.bvar 1) (xs.insertIdx! 1 h))], 0⟩
  let hole (c x : Expr) : M Expr := do
    let (g, m) := (tagged ``Guard c, Expr.mvar ⟨`hole⟩)
    if (find (← get).memo g).isNone then return x
    return (x.replace fun e => if e.approxDepth < g.approxDepth then e else if e == g then m else none).abstract #[m]
  let (a, b) := (← hole c a, ← hole (mkNot c) b)
  unless a.hasLooseBVars || b.hasLooseBVars do return none
  return some ⟨(app1 ``sel t #[c, a, b]).instantiate1 (mkConst ``True), app1 ``Core.strip t #[c, lam (mkSort 0) a, lam (mkSort 0) b], 0⟩

/-- A generated inner table that uses itself.  Its body starts by defining the accessor of the earlier entries. -/
def innerTable (g : Expr) : M Res := withLocalDeclD `i Nat.mkType fun i => do
  let p := mkApp (mkAppN (mkConst (← getUnfoldEqnFor? g.getAppFn.constName).get!) g.getAppArgs) i
  let rhs (p : Expr) : M Expr := return (← getConstInfo p.getAppFn.constName).type.getForallBody.appArg!.instantiateRev p.getAppArgs
  let .letE n t v b _ ← rhs p | fail "bad inner table" g
  let G ← mkLambdaFVars #[i] v
  let p := mkApp5 (mkConst (.str `Ex.Core s!"{n.toString.take 3}'")) (← mkLambdaFVars #[i] (lam t b)) g G (refl (← info G) G) (← mkLambdaFVars #[i] p)
  let .app f (.app g l) ← rhs p | unreachable!
  return ⟨.app f (.app g (withBody l.getLambdaBody l)), p, 0⟩

/-- Proves `∀ x, t` from `p : t`, once `addTheorem` has replaced `x`. -/
def general (x t p : Expr) : M Expr := do
  let α := (← info x).val
  let xs := #[α, (← cached (tagged `some α) do return ⟨← synthInstance (.app (mkConst ``Nonempty [1]) α), none, 0⟩).val, lam α t]
  update fun s => { s with vars := s.vars.push (mkApp2 (mkConst `is) x (mkAppN (mkConst ``Core.worst) xs)) }
  return .app (mkAppN (mkConst ``Core.all) xs) p

partial def outer (s : ExprMap Res × Array Expr) (e : Expr) : ExprMap Res × Array Expr :=
  if !e.hasFVar || (find s.1 e).isSome then s else
  let (m, l) := s
  let m := put m e ⟨e, none, l.size⟩
  if e.hasLooseBVars then e.getAppArgs.foldl outer (m, l) else (m, l.push e)

/-- Writes `fun _ : t => b` as a closed function applied to the parts that don't depend on the variable. -/
def lift (t b : Expr) : M Expr := do
  let (m, l) := outer ({}, #[]) b
  let b := b.replace fun e => if !e.hasFVar then e else if e.hasLooseBVars then none else (find m e).map (.bvar <| l.size - ·.id)
  return mkAppN (← l.foldrM (fun x b => return lam (← info x).val b) (lam t b)) l

/-- Removes dummy parameters. -/
def trim : Expr → Expr
  | e@(.lam n t b _) | e@(.forallE n t b _) =>
    if n.toString.startsWith "d_" then (trim b).lowerLooseBVars 1 1 else (if e.isLambda then Expr.lam else .forallE) n t (trim b) .default
  | e => e

/-- Substitutes generated assignments, up to the first table or closure. -/
def zeta : Expr → Array Expr → Expr
  | e@(.letE n t v b _), xs => if t.isForall && n.toString.front ∈ ['t', 'c'] then e.instantiateRev xs else zeta b (xs.push (v.instantiateRev xs))
  | e, xs => e.instantiateRev xs

variable (eval : Expr → M Res)

def andThen (e : Expr) (r : Res) : M Res := do chain e r (← eval r.val)

/-- Evaluates `e` just to tell the code generator where it is computed.  Ghost values may fail. -/
partial def force (e : Expr) : M Nat := do
  if e.isFVar || e.isLambda || e.isLit || (natLit? e).isSome then return 0
  let r ← cached (tagged `force e) do
    let kind := (← info e).id
    if kind > 2 then return default
    try
      let r ← eval e
      if kind == 0 || isSel r.val then return r
      seq (r.id :: (← r.val.getAppArgs.toList.mapM force)) default
    catch _ => return default
  return r.id

partial def binder (f : Expr) : M Res := do
  let t ← info f
  let .forallE _ d b _ := t.val | eval f
  let d ← typeInfo d
  cached (tagged `binder f) <| withLocalDeclD `i d.val fun i => do
    let v ← cached i do return ⟨i, none, ← entry s!"var {d.val}" []⟩
    let r ← binder (.app f i)
    let (b, g) := (← typeInfo b, ← lift d.val (r.val.abstract #[i]))
    return ⟨g, mkApp5 (mkConst ``funext [1, 1]) d.val (lam d.val b.val) f g
      (← general i (app1 ``Eq b #[.app f (.bvar 0), .app g (.bvar 0)]) (proof b (.app f i) r)), ← entry "lam" [v.id, r.id]⟩

def finish (op : String) (e : Expr) (rs : List Res) : M Res := do
  let r := { ← congrArgs e rs with id := ← entry op (rs.map (·.id)) }
  let v := r.val
  if v.isAppOf ``note then
    return ← chain e { r with id := 0 } ⟨v.appArg!, mkAppN (mkConst ``Core.noted) v.getAppArgs, r.id⟩
  if let some q ← fold op v then return ← andThen eval e (← chain e r q)
  if rs.any (fun x => x.val.approxDepth < 5 || x.val.isAppOf ``Not) || rs.length > 1 && v.appArg! == v.appFn!.appArg! then
    for rule in ← rulesFor v.getAppFn do
      if rule.kind == ``Post then
        if let some σ := matchExact (.replicate rule.n none) (mkAppN v.getAppFn rule.pats) v then
          let q ← chain e r (rule.fire σ)
          let w ← eval q.val
          return ← chain e q { w with id := ← entry "pure" [w.id] }
  if (← read).fast && op == "sel" then
    if let some q ← unguard v then return ← andThen eval e (← chain e r q)
  let q ← cached v do
    let id ← entry "pure" [r.id]
    if v.approxDepth < 20 || !v.hasFVar || v.isAppOf (← read).self || isSel v && !v.appArg!.hasFVar then return ⟨v, none, id⟩
    let t ← info v
    if t.val.isProp then return ⟨v, none, id⟩
    let w := mkApp3 (mkConst ``Core.Twice) t.val v v
    return { ← cached w (pure ⟨w, none, id⟩) with pf := mkApp2 (mkConst ``Core.twice) t.val v }
  chain e { r with id := 0 } { q with id := r.id }

def prim (op : String) (e : Expr) (n : Nat) : M Res := do
  if (← info e).id != 0 then return ⟨e, none, 0⟩
  finish eval op e (← (e.getAppArgs.toList.drop n).mapM (binder eval))

def select (e : Expr) : M Res := do
  let xs := e.getAppArgs
  let s := mkAppN e.getAppFn (xs.take 4)
  if xs.size > 4 then return ← andThen eval e (← distribute e (mkAppN (.bvar 0) (xs.drop 4)) s ⟨s, none, 0⟩)
  let #[α, c, a, b] := xs | return ⟨e, none, 0⟩
  let t ← info e
  if α != t.val || t.id == 0 && e.getAppFn.constLevels! != [1] then
    return ← andThen eval e ⟨app1 ``sel t #[c, a, b], refl t e, 0⟩
  let c ← eval c
  if c.val.isTrue || c.val.isFalse then
    let (x, n) := if c.val.isTrue then (a, ``Core.yes) else (b, ``Core.no)
    return ← andThen eval e ⟨x, app1 n t #[xs[1]!, proof (← info c.val) xs[1]! c, a, b], c.id⟩
  let (a, b) := (← eval a, ← eval b)
  if t.id == 0 then return ← finish eval "sel" e [c, a, b]
  let r := { ← congrArgs e [c, a, b] with id := ← entry "if" [c.id, ← force eval xs[2]!, ← force eval xs[3]!] }
  if t.id == 2 || isSel a.val then return r
  let some q ← merge c.val a.val b.val | return r
  chain e r q

/-- The outcome of matching: failure, a conditional to split first, or a substitution and the term in matching form. -/
inductive Match | no | split (C s : Expr) (r : Res) | yes (σ : Subst) (r : Res)
  deriving Inhabited

partial def matchArgs (σ : Subst) (ps : Array Expr) (e : Expr) : M Match := do
  let xs := e.getAppArgs
  let mut (σ, rs) := (σ, [])
  for i in List.range ps.size do
    let (p, x) := (ps[i]!, xs[i]!)
    let same (τ : Option Subst) := τ.elim Match.no (.yes · ⟨x, none, 0⟩)
    let m : Match ← do
      if p.isBVar && σ[p.bvarIdx!]!.isNone || p.isLit || p == x then pure (same (matchExact σ p x))
      else if p.isAppOf ``raw then pure (same (matchExact σ p.appArg! x))
      else if p.isAppOf ``closed then pure (if x.hasFVar then .no else same (matchExact σ p.appArg! x))
      else if p.isBVar || (← info x).id > 1 then pure (same (← matchStatic σ p x))
      else
        let r ← eval x
        let k := (p.isAppOf ``litSucc).toNat
        if p.isAppOf ``lit || k == 1 then pure ((((natLit? r.val).filter (k ≤ ·)).bind fun n => matchExact σ p.appArg! (mkNatLit (n - k))).elim .no (.yes · r))
        else if (← info x).id == 0 then pure ((matchExact σ p r.val).elim .no (.yes · r))
        else if isSel r.val then pure (.split (mkAppN e.getAppFn (xs.set! i (.bvar 0))) x r)
        else if r.val.getAppFn.constName != p.getAppFn.constName then pure .no
        else if let .yes τ q ← matchArgs σ p.getAppArgs r.val then pure (.yes τ (← chain x r q))
        else pure .no
    let .yes τ r := m | return m
    let mut r := r
    if p.isAppOf ``litSucc then r ← chain x r ⟨p.instantiate τ.get, refl (← info x) r.val, 0⟩
    if [``lit, ``raw, ``closed].any p.isAppOf then
      r ← chain x r ⟨p.instantiate τ.get, app1 ``Core.marked (← info x) #[p.appFn!.instantiate τ.get, lam (← info x).val (refl (← info x) (.bvar 0)), r.val], 0⟩
    (σ, rs) := (τ, r :: rs)
  return .yes σ (← seq (rs.reverse.map (·.id)) (← congrArgs e rs.reverse))

def closure (xs : Array Expr) := mkApp2 (mkConst ``App) xs[0]! (mkAppN (mkConst ``Clo) xs)

/-- Compiles the function `f`, and gives the rule that turns its applications into calls. -/
def compile (f : Expr) (size : Option Expr) : M Rule := do
  if let some [r] ← getRules (tagged `fn f) then return r
  let (c, arg) := (f.getAppFn.constName, (f.getRevArgD 0 default).getAppFn.constName?.filter fun n => !n.isInternal && n != ``lit)
  let user := (← read).stack.find? fun n => c.getRoot == `Ex && (f.hasFVar || size.isSome) && n.getRoot == `MC
  let base := (if f.hasFVar then "clo_" else "x_") ++ ("_".intercalate ((c :: (arg <|> user).toList).map (·.getString!))).map
    fun c => if c.isAlphanum then c else '_'
  let n := ((← get).names.filter (· == base)).size
  let name := if n == 0 then base else s!"{base}_{n}_"
  unless f.hasFVar do update fun s => { s with names := s.names.push base }
  telescope f #[] fun xs => do
    let mut (l, b, p) := (#[], f, ← mkEqRefl f)
    for x in xs.toList do
      let (l', b', p') ← flat x
      (l, b, p) := (l ++ l', .app b b', ← mkCongr p p')
    let (e, ms, leaves) := (mkAppN f xs, l.map (·.1), l.map (·.2))
    let t ← info e
    withLocalDeclD `y t.val fun y => do
      let (#[(m, enc)], dec, q) ← flat y | fail "the result must be one number" e
      let close (e : Expr) : MetaM Expr := mkLambdaFVars ms e (binderInfoForMVars := .default)
      let (g, u) := (← close (enc.replaceFVar y (app1 ``Opened t #[b])), ← info m)
      let τ ← typeInfo (← ms.foldrM (fun m b => return .forallE `x (← inferType m) b .default) u.val)
      let ys := #[τ.val, mkStrLit name, g]
      let call := if f.hasFVar then closure ys else mkAppN (mkConst ``Call) ys
      let same := mkAppN (mkConst (if f.hasFVar then ``Core.closure else ``Core.call)) ys
      let h := mkAppN (mkConst ``Core.called) #[t.val, u.val, τ.val, call, g, same, lam τ.val (mkAppN (.bvar 0) leaves),
        lam t.val (enc.abstract #[y]), lam u.val (dec.abstract #[m]), lam t.val (q.abstract #[y]), b.replaceFVars ms leaves, e, p, refl u (mkAppN g leaves)]
      let rule : Rule := ⟨``Eq, ← mkLambdaFVars xs h, xs.size, (e.abstract xs).getAppArgs, (dec.replaceFVar m (mkAppN call leaves)).abstract xs, false⟩
      setRules (tagged `fn f) [rule]
      if f.hasFVar then return rule
      let steps ← modifyGet fun s => (s.steps, { s with steps := 0 })
      try
        let r ← lambdaBoundedTelescope g ms.size fun vs body => do
          let ids ← vs.toList.mapM fun v => return (← cached v do return ⟨v, none, ← entry s!"var {← inferType v}" []⟩).id
          let r ← eval body
          let size ← size.mapM eval
          return Prod.mk (← getLCtx) <| Res.mk (app1 ``Eq u #[mkAppN call vs, r.val])
            (some (app2 ``Core.step τ u #[lam τ.val (mkAppN (.bvar 0) vs), call, g, r.val, same, proof u body r]))
            (← entry s!"def {name} {u.val} {(← get).steps}" ((size.getD default).id :: r.id :: ids))
        update fun s => { s with defs := s.defs.push (name, r) }
      catch ex => logError m!"in {f}: {ex.toMessageData}"
      update ({ · with steps })
      return rule

/-- One step at the head of `e`.  The flag says that the result is final. -/
def rewrite (calls : Bool) (e : Expr) : M (Bool × Res) := do
  let (f, xs, ctx, env) := (e.getAppFn, e.getAppArgs, ← read, ← getEnv)
  let c := f.constName
  let stuck : Bool × Res := (true, ⟨e, none, 0⟩)
  let matcher := getMatcherInfoCore? env c
  let strict (r : Res) : M (Bool × Res) := do
    if ctx.fast || Compiler.hasMacroInlineAttribute env c || isCasesOnRecursor env c || matcher.isSome || [``And, ``Or, ``Imp].contains c then return (false, r)
    return (false, ← seq (← xs.toList.mapM (force eval)) r)
  for rule in ← rulesFor f do
    let fn := rule.kind == ``Fn || rule.kind == ``Table
    if rule.kind == ``Post || ctx.fast && !rule.core || fn && !calls then continue
    if xs.size < rule.pats.size then return stuck
    let h := mkAppN f (xs.take rule.pats.size)
    match ← matchArgs eval (.replicate rule.n none) rule.pats h with
    | .no => continue
    | .split C s r => return (false, ← atHead e h (← distribute h C s r))
    | .yes σ r =>
      if rule.kind == ``Prim then
        let g := (mkAppN f rule.pats).instantiate σ.get
        if g != h then return (false, ← atHead e h ⟨g, none, 0⟩)
        return (true, ← prim eval (str (rule.rhs.instantiate σ.get)) e rule.pats.size)
      if rule.kind == ``Ctor then return stuck
      unless fn do
        return ← strict (← atHead e h (← chain h r (rule.fire σ)))
      if r.val.hasFVar then
        if rule.kind == ``Table || (← info h).id != 2 then continue
        if rule.pf.isConstOf c && (← isRecursiveDefinition c) then
          if h == e || (natLit? (← eval xs[rule.pats.size]!).val).isSome then continue
          fail "a recursive function can't capture variables or local tables" h
      let call ← compile eval r.val (if rule.kind == ``Table then rule.rhs.instantiate σ.get else none)
      if xs.size < call.pats.size then return stuck
      return ← strict (← chain e (← atHead e h r) (call.fire ((xs.drop rule.pats.size).reverse.map some)))
  if c.getRoot == `Numerics && !c.getString!.startsWith "y_" then
    if c.getString!.startsWith "t_" && c.getNumParts > 2 then return (false, ← atHead e e.appFn! (← cached (tagged `rec e.appFn!) (innerTable e.appFn!)))
    return (true, ← prim eval ("@" ++ c.getString!) e 0)
  let mut majors := matcher.elim [] fun m => List.range' m.getFirstDiscrPos m.numDiscrs
  if isCasesOnRecursor env c then majors := [(← getConstInfoInduct c.getPrefix).numParams + 1]
  for i in majors.filter (· < xs.size) do
    let (x, C) := (xs[i]!, mkAppN f (xs.set! i (.bvar 0)))
    let t ← info x
    if t.id % 2 == 0 || t.val.isConstOf ``Bool then continue
    let r ← seq [← force eval x] (← eval x)
    if isSel r.val then return (false, ← distribute e C x r)
    if r.val != x then return (false, ← inside e C x r)
  match ← getConstInfo c with
  | .ctorInfo _ => return stuck
  | .recInfo i =>
    unless ← isConstructorApp (xs.getD i.getMajorIdx f) do fail "no code for" e
    return (false, ⟨(← reduceRecMatcher? e).get!, none, 0⟩)
  | .defnInfo _ =>
    let r ← cached (tagged `unfold f) do let r ← unfold f; if ctx.fast then return r else chain f r (← wrap true r.val)
    if xs.size < r.val.getNumHeadLambdas then return stuck
    let q ← atHead e f r
    strict { q with val := r.val.beta xs }
  | _ => fail "no code for" e

/-- For profiles, code belongs to the innermost definition of the user's, and the library function that it calls. -/
def labelled (e : Expr) (k : M Res) : M Res := do
  let (c, env, ctx) := (e.getAppFn.constName, ← getEnv, ← read)
  if ctx.prove || c.getRoot ∉ [`MC, `Ex, `Dimer] || c.isInternalDetail || env.isProjectionFn c || isCasesOnRecursor env c then k
  else k { ctx with label := if c.getRoot != `Ex then [c] else if e.getAppArgs.any (·.isLambda) then ctx.label else (ctx.label.concat c).take 2 }

def step (e : Expr) : M Res := do
  let xs := e.getAppArgs
  if let some r ← unwrap e then return ← andThen eval e r
  match e.getAppFn with
  | .mdata _ b => eval (mkAppN b xs)
  | .letE n t v b _ =>
    unless (← read).fast do return ← seq [← force eval v] (← eval (mkAppN (b.instantiate1 v) xs))
    if t.isForall && n.toString.startsWith "t_" then
      let f (n : Name) := mkApp2 (mkConst n) t.bindingBody!
      return ← andThen eval e (← inside e (mkAppN b xs) v ⟨f ``At (f ``Tab v), f ``Core.tabled v, 0⟩)
    if t.isForall && n.toString.startsWith "clo_" then
      let (t, f) := (trim t, trim v)
      let ys := #[t, mkStrLit ("_".intercalate (n.toString.splitOn "_").dropLast), f]
      let C := mkAppN (.bvar v.getNumHeadLambdas) ((Array.range t.getNumHeadForalls).map fun i => .bvar (t.getNumHeadForalls - 1 - i))
      return ← andThen eval e (← inside e (mkAppN b xs) v (← inside v (withBody C v) f ⟨closure ys, mkAppN (mkConst ``Core.enclosed) ys, 0⟩))
    eval (mkAppN (zeta b #[v]) xs)
  | f@(.lam ..) => if xs.isEmpty then return ⟨e, none, 0⟩ else seq (← xs.toList.mapM (force eval)) (← eval (f.beta xs))
  | f@(.proj n i s) =>
    let (r, C) := (← eval s, Expr.proj n i (.bvar 0))
    if isSel r.val then return ← andThen eval e (← distribute e (mkAppN C xs) s r)
    let some x ← projectCore? r.val i | fail "can't project" s
    andThen eval e { ← atHead e f (← inside f C s r) with val := mkAppN x xs }
  | .lit (.natVal n) => andThen eval e ⟨mkNatLit n, refl (← info e) e, 0⟩
  | .forallE _ t b _ =>
    let via (v : Expr) : M Res := do andThen eval e ⟨v, refl (← info e) e, 0⟩
    if !b.hasLooseBVars && (← typeInfo t).id == 4 then return ← via (mkApp2 (mkConst ``Imp) t b)
    let .forallE _ (mkApp4 (.const ``LT.lt _) _ _ (.bvar 0) n) p _ := b | fail "no code for" e
    if n.hasLooseBVars || p.hasLooseBVar 0 then fail "no code for" e
    via (mkApp2 (mkConst ``All) n (lam t (p.lowerLooseBVars 1 1)))
  | .const c _ =>
    if let some n := natLit? e then return ⟨e, none, ← entry s!"lit {n}" []⟩
    if c == ``sel then return ← select eval e
    withReader (fun ctx => { ctx with stack := (if c == ``Opened then e.appArg!.getAppFn.constName else c) :: ctx.stack }) do
      if c == ``Opened then
        let x := e.appArg!
        return ← labelled x <| andThen eval e (← chain e ⟨x, app1 ``Core.opened (← info e) #[x], 0⟩ (← rewrite eval false x).2)
      let (done, r) ← rewrite eval true e
      if done then pure r else labelled e (andThen eval e r)
  | _ => fail "no code for" e

partial def normal (e : Expr) : M Res := cached e (step normal e)

partial def mismatch : Expr → Expr → M Unit
  | a@(.app f x), b@(.app g y) => if a.getAppFn != b.getAppFn then mismatch a.getAppFn b.getAppFn else if x == y then mismatch f g else mismatch x y
  | .lam _ _ a _, .lam _ _ b _ => mismatch a b
  | a, b => fail "mismatch" (.app (tagged `pair a) b)

def bridge (name : String) (r : Res) : M Unit := do
  let c := Name.str `Numerics name
  unless (← getEnv).contains c do return
  update fun s => { s with memo := {} }
  let s := r.val.getArg! 1
  let vs := s.getAppArgs.drop 3
  let n := (← getConstInfo c).type.getNumHeadForalls - vs.size
  withLocalDeclD `z Nat.mkType fun z => do
    let (ds, padding) := (#[z].take n, (Array.range n).map fun i => if i ≤ n / 24 then mkNatLit 0 else z)
    for v in vs.toList do discard <| cached v (pure ⟨v, none, 0⟩)
    let (e, t) := (mkAppN (mkConst c) (padding ++ vs), ← info s)
    let claim ← mkForallFVars ds (app1 ``Eq t #[e, s])
    let go (vs : Array Expr) : M Expr := do
      let q ← inside e (mkAppN (.bvar 0) e.getAppArgs) (mkConst c) (← unfold (mkConst c))
      let b := zeta q.val.headBeta #[]
      let p ← agree b s ⟨r.val.appArg!, r.pf, 0⟩
      let p := .app (lam (app1 ``Eq t #[b, s]) ((← mkLambdaFVars ds (app1 ``Eq.trans t #[e, b, s, q.pf.get!, .bvar ds.size])))) p
      return (← vs.foldrM (init := (claim, p)) fun v (t, p) => return (← mkForallFVars #[v] t, ← general v (t.abstract #[v]) p)).2
    let type ← mkForallFVars vs claim
    let value ← if ← isRecursiveDefinition c then
      let P := lam Nat.mkType type.bindingBody!
      let step := (← inferType (tagged ``Core.induct P)).bindingDomain!.bindingBody!
      let p ← withReader ({ · with self := c, target := s.getBoundedAppFn vs.size }) (go (vs.drop 1))
      pure (mkApp2 (mkConst ``Core.induct) P (← general vs[0]! step (lam (step.instantiate1 vs[0]!).bindingDomain! p)))
      else go vs
    addTheorem (c ++ `spec) type value
    setRules (mkConst c) [{ (← parse (mkConst (c ++ `spec))).2 with core := true }]

/-- Evaluates the propositions or predicates `roots`. -/
def run (prove : Bool) (roots : List Expr) (k : List Res → M Unit) : MetaM Unit := do
  let heads ← (← Lean.labelled `is_poly).mapM fun n => return ((← parse (← mkConstWithLevelParams n)).1.constName, n)
  let go : M Unit := do
    k (← roots.mapM fun e => do
      let r ← binder normal e
      discard <| entry s!"root {e.getAppFn.constName}" [r.id]
      return r)
  withTransparency .all ((go.run { prove }).run' { heads })

open Elab in
def elabRoots (ts : Array Term) : TermElabM (List Expr) := ts.toList.mapM (Term.elabTermAndSynthesize · none)

/-- Checks that the terms can be extracted, and writes the trace to the file if one is given. -/
elab "#extract " file:(str)? ts:term,* : command => Elab.Command.liftTermElabM do
  run false (← elabRoots ts) fun _ => do
    let s ← get
    logInfo s!"{s.memo.size} steps, {s.defs.size} functions"
    if let some f := file then IO.FS.writeFile f.getString (s.trace.foldl (fun t (op, l, n) => s!"{t}{op};{l};{n}\n") "")

/-- `#bridge g₀, s₀, g₁, s₁, ...` proves `Ex.rootᵢ : gᵢ = sᵢ`, where `gᵢ` was generated from `sᵢ`. -/
elab "#bridge " ts:term,* : command => Elab.Command.liftTermElabM do
  let l := (← elabRoots ts).toArray
  let is := List.range (l.size / 2)
  run true (is.map (l[2 * · + 1]!)) fun rs => do
    for (n, c, r) in (← get).defs.toList do withLCtx c #[] (bridge n r)
    update fun s => { s with memo := {} }
    for (i, r) in is.zip rs do
      let (e, s) := (l[2 * i]!, l[2 * i + 1]!)
      addTheorem (.str `Ex s!"root{i}") (← mkEq e s) (← agree e s r)

end Ex.Engine
end

section -- Ex.Swar
/-! A word as `lanes b` numbers of `b` bits.  `b ≤ 32` must be a numeral in code. -/
namespace Ex
noncomputable section
open Finset

def lanes (b : ℕ) := max (64 / b) 1
def lane (b w l : ℕ) := w / 2 ^ (b * l) % 2 ^ b
def ofLanes (b n : ℕ) (f : ℕ → ℕ) := sealed <| sumU n fun l => f l * 2 ^ (b * l)
/-- The first `n` lanes of `w` are `f`. -/
def Lanes (b n w : ℕ) (f : ℕ → ℕ) := ∀ l < n, lane b w l = f l

variable {b c k l m n r t w x y : ℕ} {f g : ℕ → ℕ}
theorem lanes_pos (b) : 0 < lanes b := by simp [lanes]
@[simp] theorem lanes_lit : lanes 1 = 64 ∧ lanes 2 = 32 ∧ lanes 4 = 16 ∧ lanes 8 = 8 ∧ lanes 16 = 4 ∧ lanes 32 = 2 := by decide
theorem lane_lt (b w l) : lane b w l < 2 ^ b := Nat.mod_lt _ (by positivity)
@[simp] theorem zero_lane : lane b 0 l = 0 := by simp [lane]
theorem lane_zero : lane b w 0 = w % 2 ^ b := by simp [lane]
theorem lane_div : lane b (w / 2 ^ (b * k)) l = lane b w (l + k) := by simp only [lane, Nat.div_div_eq_div_mul]; /-> ⊢ w / (2 ^ (b * k) * 2 ^ (b * l)) % 2 ^ b = w / 2 ^ (b * (l + k)) % 2 ^ b -/ ring_nf
theorem lane_concat (h : x < 2 ^ (b * k)) : lane b (x + y * 2 ^ (b * k)) l = if l < k then lane b x l else lane b y (l - k) := by
  split_ifs with hl
  --> hl : l < k  ⊢ lane b (x + y * 2 ^ (b * k)) l = lane b x l
  · obtain ⟨j, rfl⟩ := Nat.exists_eq_add_of_lt hl
    --> j : ℕ;  h : x < 2 ^ (b * (l + j + 1));  hl : l < l + j + 1
    --> ⊢ lane b (x + y * 2 ^ (b * (l + j + 1))) l = lane b x l
    simp [lane, show y * 2 ^ (b * (l + j + 1)) = y * 2 ^ (b * j) * 2 ^ b * 2 ^ (b * l) by ring, Nat.add_mul_div_right]
  --> hl : ¬l < k  ⊢ lane b (x + y * 2 ^ (b * k)) l = lane b y (l - k)
  · rw [← Nat.sub_add_cancel (not_lt.1 hl), ← lane_div]; /-> ⊢ lane b ((x + y * 2 ^ (b * k)) / 2 ^ (b * k)) (l - k) = lane b y (l - k + k - k) -/ simp [Nat.add_mul_div_right, Nat.div_eq_of_lt h]
theorem lane_mod : lane b (w % 2 ^ (b * k)) l = if l < k then lane b w l else 0 := by
  have h (y) := lane_concat (l := l) (y := y) (w.mod_lt (b * k).two_pow_pos)
  --> h : ∀ (y : ℕ), lane b (w % 2 ^ (b * k) + y * 2 ^ (b * k)) l = if l < k then lane b (w % 2 ^ (b * k)) l else lane b y (l - k)
  split_ifs with hl
  --> hl : l < k  ⊢ lane b (w % 2 ^ (b * k)) l = lane b w l
  · simpa only [hl, Nat.mod_add_div', if_true] using (h (w / 2 ^ (b * k))).symm
  --> hl : ¬l < k  ⊢ lane b (w % 2 ^ (b * k)) l = 0
  · simpa [hl] using h 0
theorem lane_lane (h : l < k) : lane b (lane (b * k) w n) l = lane b w (l + k * n) := by
  rw [lane.eq_1 (b * k), lane_mod, if_pos h, mul_assoc, lane_div]

@[simp] theorem ofLanes_zero : ofLanes b 0 f = 0 := sealed_eq 0
theorem ofLanes_succ : ofLanes b (n + 1) f = ofLanes b n f + f n * 2 ^ (b * n) := by simp [ofLanes, sum_range_succ]
theorem ofLanes_lt (h : ∀ l < n, f l < 2 ^ b) : ofLanes b n f < 2 ^ (b * n) := by
  induction n with
  --> h : ∀ l < 0, f l < 2 ^ b  ⊢ ofLanes b 0 f < 2 ^ (b * 0)
  | zero => simp
  --> ih : (∀ l < n, f l < 2 ^ b) → ofLanes b n f < 2 ^ (b * n);  h : ∀ l < n + 1, f l < 2 ^ b
  --> ⊢ ofLanes b (n + 1) f < 2 ^ (b * (n + 1))
  | succ n ih => rw [ofLanes_succ, mul_add_one, pow_add]; /-> ⊢ ofLanes b n f + f n * 2 ^ (b * n) < 2 ^ (b * n) * 2 ^ b -/ nlinarith [ih (by grind), h n (by omega)]
theorem lane_ofLanes (h : ∀ l < n, f l < 2 ^ b) : lane b (ofLanes b n f) l = if l < n then f l else 0 := by
  induction n with
  --> h : ∀ l < 0, f l < 2 ^ b  ⊢ lane b (ofLanes b 0 f) l = if l < 0 then f l else 0
  | zero => simp
  | succ n ih =>
    --> ih : (∀ l < n, f l < 2 ^ b) → lane b (ofLanes b n f) l = if l < n then f l else 0
    --> h : ∀ l < n + 1, f l < 2 ^ b  ⊢ lane b (ofLanes b (n + 1) f) l = if l < n + 1 then f l else 0
    rw [← Nat.mod_eq_of_lt (ofLanes_lt h), lane_mod, ofLanes_succ, lane_concat (ofLanes_lt (by grind)), ih (by grind)]
    --> ⊢ (if l < n + 1 then if l < n then if l < n then f l else 0 else lane b (f n) (l - n) else 0) = if l < n + 1 then f l else 0
    have := Nat.mod_eq_of_lt (h n (by omega)); have := @lane_zero b (f n); /-> this✝ : f n % 2 ^ b = f n;  this : lane b (f n) 0 = f n % 2 ^ b -/ grind

namespace Lanes
theorem self (b n w) : Lanes b n w (lane b w) := fun _ _ => rfl
theorem lt (h : Lanes b n w f) (l) (hl : l < n) : f l < 2 ^ b := h l hl ▸ lane_lt ..
theorem congr (h : Lanes b n w f) (e : ∀ l < n, f l = g l) : Lanes b n w g := fun l hl => (h l hl).trans (e l hl)
theorem mod_eq (h : Lanes b n w f) : w % 2 ^ (b * n) = ofLanes b n f := by
  induction n with
  --> h : Lanes b 0 w f  ⊢ w % 2 ^ (b * 0) = ofLanes b 0 f
  | zero => simp [Nat.mod_one]
  --> ih : Lanes b n w f → w % 2 ^ (b * n) = ofLanes b n f;  h : Lanes b (n + 1) w f
  --> ⊢ w % 2 ^ (b * (n + 1)) = ofLanes b (n + 1) f
  | succ n ih => rw [ofLanes_succ, ← ih fun l _ => h l (by omega), ← h n (by omega), mul_add_one, pow_add, Nat.mod_mul, lane]; /-> ⊢ w % 2 ^ (b * n) + 2 ^ (b * n) * (w / 2 ^ (b * n) % 2 ^ b) = w % 2 ^ (b * n) + w / 2 ^ (b * n) % 2 ^ b * 2 ^ (b * n) -/ ring
theorem modEq (h : Lanes b n w f) : w ≡ ofLanes b n f [MOD 2 ^ (b * n)] := h.mod_eq ▸ (w.mod_modEq _).symm
theorem of_modEq (h : ∀ l < n, f l < 2 ^ b) (e : w ≡ ofLanes b n f [MOD 2 ^ (b * n)]) : Lanes b n w f := fun l hl => by
  --> ⊢ lane b w l = f l
  simpa [lane_mod, lane_ofLanes h, hl] using congrArg (lane b · l) e
theorem add (hx : Lanes b n x f) (hy : Lanes b n y g) (h : ∀ l < n, f l + g l < 2 ^ b := by grind) :
    Lanes b n (x + y) fun l => f l + g l :=
  of_modEq h (by simpa [ofLanes, add_mul, sum_add_distrib] using hx.modEq.add hy.modEq)
theorem mul (hx : Lanes b n x f) (c) (h : ∀ l < n, f l * c < 2 ^ b := by grind) : Lanes b n (x * c) fun l => f l * c :=
  of_modEq h (by simpa [ofLanes, sum_mul, mul_right_comm _ c] using hx.modEq.mul_right c)
end Lanes

/-- Subtraction mod 2^64.  The check fails if `x < y`. -/
@[code] def minus (x y : ℕ) := if y ≤ x then x - y else x + 2 ^ 64 * y - y
theorem Lanes.minus (hx : Lanes b n x f) (hy : Lanes b n y g) (h : ∀ l < n, g l ≤ f l := by grind) (hn : b * n ≤ 64 := by omega) :
    Lanes b n (minus x y) fun l => f l - g l := by
  refine of_modEq (fun l hl => by have := hx.lt l hl; omega) (hy.modEq.add_right_cancel (.trans (b := x) ?_ ?_))
  --> ⊢ Ex.minus x y + y ≡ x [MOD 2 ^ (b * n)]
  · refine .of_dvd (pow_dvd_pow 2 hn) ?_
    --> ⊢ Ex.minus x y + y ≡ x [MOD 2 ^ 64]
    unfold Ex.minus; split_ifs <;> rw [Nat.sub_add_cancel (by omega)]; /-> h✝ : ¬y ≤ x  ⊢ x + 2 ^ 64 * y ≡ x [MOD 2 ^ 64] -/ exact Nat.add_mul_mod_self_left ..
  --> ⊢ x ≡ (ofLanes b n fun l => f l - g l) + ofLanes b n g [MOD 2 ^ (b * n)]
  · convert hx.modEq
    --> ⊢ (ofLanes b n fun l => f l - g l) + ofLanes b n g = ofLanes b n f
    simp only [ofLanes, sealed_eq, sumU_eq, ← sum_add_distrib, ← add_mul]; /-> ⊢ ∑ x ∈ range n, (f x - g x + g x) * 2 ^ (b * x) = ∑ l ∈ range n, f l * 2 ^ (b * l) -/ exact sum_congr rfl fun l hl => by rw [Nat.sub_add_cancel (by grind)]

/-- `x` in every lane. -/
def splat (b x : ℕ) := ofLanes b (lanes b) (fun _ => 1) * x
theorem Lanes.splat (hn : n ≤ lanes b) (x) (h : x < 2 ^ b := by omega) : Lanes b n (splat b x) fun _ => x := fun l hl => by
  --> ⊢ lane b (Ex.splat b x) l = (fun x_1 => x) l
  rw [show Ex.splat b x = ofLanes b (lanes b) fun _ => x by simp [Ex.splat, ofLanes, mul_comm _ x, mul_sum], lane_ofLanes (by grind), if_pos (by omega)]

/-- The low `c < b` bits of every lane.  g++ folds this to an `and`, since it sees that the subtractions don't saturate. -/
def lowBits (b c w : ℕ) := inlined <| sealed <| let y := w % 2 ^ 63 + 2 ^ 63; sumU (lanes b) fun l => (y - y % 2 ^ (b * l)) % 2 ^ (b * l + c)
@[code] theorem lowBits_fn : Fn (lowBits (lit b) (lit c)) := ⟨⟩
theorem lowBits_eq (h : c < b ∧ b ≤ 64) : lowBits b c w = ofLanes b (lanes b) fun l => w / 2 ^ (b * l) % 2 ^ c := by
  simp only [lowBits, ofLanes, inlined_eq, sealed_eq, sumU_eq]
  --> ⊢ ∑ l ∈ range (lanes b), (w % 2 ^ 63 + 2 ^ 63 - (w % 2 ^ 63 + 2 ^ 63) % 2 ^ (b * l)) % 2 ^ (b * l + c) = ∑ l ∈ range (lanes b), w / 2 ^ (b * l) % 2 ^ c * 2 ^ (b * l)
  refine sum_congr rfl fun l hl => ?_
  --> l : ℕ;  hl : l ∈ range (lanes b)
  --> ⊢ (w % 2 ^ 63 + 2 ^ 63 - (w % 2 ^ 63 + 2 ^ 63) % 2 ^ (b * l)) % 2 ^ (b * l + c) = w / 2 ^ (b * l) % 2 ^ c * 2 ^ (b * l)
  have : (l + 1) * b ≤ 64 := (Nat.le_div_iff_mul_le (by omega)).1 (by have := Nat.div_pos h.2 (by omega); /-> this : 0 < 64 / b  ⊢ l + 1 ≤ 64 / b -/ grind [lanes])
  have e : w % 2 ^ 63 + 2 ^ 63 ≡ w [MOD 2 ^ (b * l + c)] := .of_dvd (pow_dvd_pow 2 (show _ ≤ 63 by grind)) (by unfold Nat.ModEq; /-> ⊢ (w % 2 ^ 63 + 2 ^ 63) % 2 ^ 63 = w % 2 ^ 63 -/ omega)
  rw [pow_add] at e ⊢
  --> e : w % 2 ^ 63 + 2 ^ 63 ≡ w [MOD 2 ^ (b * l) * 2 ^ c]  ⊢ … % (2 ^ (b * l) * 2 ^ c) = …
  rw [← Nat.mul_div_self_eq_mod_sub_self, Nat.mul_mod_mul_left, ← Nat.mod_mul_right_div_self, e, Nat.mod_mul_right_div_self, mul_comm]
/-- Bits `r .. r + c` of every lane. -/
def field (b r c w : ℕ) := lowBits b c (w / 2 ^ r)
theorem Lanes.field (hw : Lanes b n w f) (hn : n ≤ lanes b) (r c) (h : r + c ≤ b ∧ c < b ∧ b ≤ 64 := by omega) :
    Lanes b n (field b r c w) fun l => f l / 2 ^ r % 2 ^ c := fun l hl => by
  --> ⊢ lane b (Ex.field b r c w) l = (fun l => f l / 2 ^ r % 2 ^ c) l
  rw [Ex.field, lowBits_eq h.2, lane_ofLanes fun _ _ => (Nat.mod_lt _ c.two_pow_pos).trans (by gcongr <;> omega), if_pos (by omega)]
  --> ⊢ w / 2 ^ r / 2 ^ (b * l) % 2 ^ c = (fun l => f l / 2 ^ r % 2 ^ c) l
  refine Nat.eq_of_testBit_eq fun i => ?_
  --> i : ℕ  ⊢ (w / 2 ^ r / 2 ^ (b * l) % 2 ^ c).testBit i = ((fun l => f l / 2 ^ r % 2 ^ c) l).testBit i
  simp only [← hw l hl, lane, Nat.testBit_mod_two_pow, Nat.testBit_div_two_pow]; /-> ⊢ (decide (i < c) && w.testBit (i + b * l + r)) = (decide (i < c) && (decide (i + r < b) && w.testBit (i + r + b * l))) -/ grind

/-- 1 in the lanes that are at least `t`. -/
def atLeast (b t w : ℕ) := field b (b - 1) 1 (w + splat b (2 ^ (b - 1) - t))
theorem Lanes.atLeast (hw : Lanes b n w f) (hn : n ≤ lanes b) (t) (hf : ∀ l < n, f l < 2 ^ (b - 1) + t := by grind)
    (h : 1 < b ∧ b ≤ 64 ∧ t ≤ 2 ^ (b - 1) := by omega) : Lanes b n (atLeast b t w) fun l => if t ≤ f l then 1 else 0 := by
  have := Nat.two_pow_pred_mul_two (show 0 < b by omega); have := b.two_pow_pos
  --> this✝ : 2 ^ (b - 1) * 2 = 2 ^ b;  this : 0 < 2 ^ b
  refine ((hw.add (.splat hn (2 ^ (b - 1) - t))).field hn (b - 1) 1).congr fun l hl => ?_
  --> l : ℕ;  hl : l < n  ⊢ (f l + (2 ^ (b - 1) - t)) / 2 ^ (b - 1) % 2 ^ 1 = if t ≤ f l then 1 else 0
  rw [Nat.div_eq_of_lt_le (k := if t ≤ f l then 1 else 0)] <;> grind

theorem Lanes.halves (hw : Lanes (b * 2) n w f) : Lanes b (2 * n) w fun l => if l % 2 = 0 then f (l / 2) % 2 ^ b else f (l / 2) / 2 ^ b % 2 ^ b := fun l hl => by
  --> ⊢ lane b w l = (fun l => if l % 2 = 0 then f (l / 2) % 2 ^ b else f (l / 2) / 2 ^ b % 2 ^ b) l
  have := lane_lane (b := b) (w := w) (n := l / 2) (l.mod_lt two_pos)
  --> this : lane b (lane (b * 2) w (l / 2)) (l % 2) = lane b w (l % 2 + 2 * (l / 2))
  rw [Nat.mod_add_div, hw _ (by omega)] at this
  --> this : lane b (f (l / 2)) (l % 2) = lane b w l
  rw [← this]; /-> ⊢ lane b (f (l / 2)) (l % 2) = (fun l => if l % 2 = 0 then f (l / 2) % 2 ^ b else f (l / 2) / 2 ^ b % 2 ^ b) l -/ rcases l.mod_two_eq_zero_or_one with h | h <;> simp [h, lane]
theorem lane_double : lane (b * 2) w l = lane b w (2 * l) + 2 ^ b * lane b w (2 * l + 1) := by
  have := (Lanes.self b 2 (lane (b * 2) w l)).mod_eq
  --> this : lane (b * 2) w l % 2 ^ (b * 2) = ofLanes b 2 (lane b (lane (b * 2) w l))
  simp [Nat.mod_eq_of_lt (lane_lt ..), ofLanes_succ, lane_lane] at this; /-> this : lane (b * 2) w l = lane b w (2 * l) + lane b w (1 + 2 * l) * 2 ^ b -/ grind

/-! ### Lanes at a variable position -/
def unitAt (b l : ℕ) := switch (max (lanes b) 8) l (fun l => 2 ^ (b * (l % lanes b))) 0
def toTop (b l : ℕ) := let H := (lanes b + 1) / 2; switch (max (lanes b) 8) l (fun l => 2 ^ (b * (H - 1 - l % H))) 0
@[code] theorem unitAt_fn : Fn (unitAt (lit b)) := ⟨⟩
@[code] theorem toTop_fn : Fn (toTop (lit b)) := ⟨⟩
theorem unitAt_eq (h : l < lanes b) : unitAt b l = 2 ^ (b * l) := by simp [unitAt, h, Nat.mod_eq_of_lt h]
theorem lane_mul : lane b (w * 2 ^ (b * k)) l = if l < k then 0 else lane b w (l - k) := by simpa using lane_concat (b * k).two_pow_pos

/-- `lane`, without a division. -/
def getLane (b w l : ℕ) := lane b w (l % lanes b)
@[code] theorem getLane_fn : Fn (getLane (lit b)) := ⟨⟩
@[code] theorem getLane_code : getLane b w l = let H := (lanes b + 1) / 2; let l := l % lanes b
    lane b ((if l < H then w else w / 2 ^ (b * H)) % 2 ^ (b * H) * toTop b l) (H - 1) := by
  extract_lets H i
  --> H i : ℕ
  --> ⊢ getLane b w l = lane b ((if i < H then w else w / 2 ^ (b * H)) % 2 ^ (b * H) * toTop b i) (H - 1)
  have hi : i < _ := l.mod_lt (lanes_pos b); have := i.mod_lt (show 0 < H by omega)
  --> hi : i < lanes b;  this : i % H < H
  rw [show toTop b i = 2 ^ (b * (H - 1 - i % H)) by simp [toTop, hi, H], lane_mul, if_neg (by omega), lane_mod, if_pos (by omega), getLane]
  --> ⊢ lane b w (l % lanes b) = lane b (if i < H then w else w / 2 ^ (b * H)) (H - 1 - (H - 1 - i % H))
  split_ifs with h
  --> h : i < H  ⊢ lane b w (l % lanes b) = lane b w (H - 1 - (H - 1 - i % H))
  · rw [Nat.mod_eq_of_lt h]; congr 1; /-> ⊢ l % lanes b = H - 1 - (H - 1 - i) -/ omega
  --> h : ¬i < H  ⊢ lane b w (l % lanes b) = lane b (w / 2 ^ (b * H)) (H - 1 - (H - 1 - i % H))
  · rw [lane_div, Nat.mod_eq_sub_mod (not_lt.1 h), Nat.mod_eq_of_lt (a := i - H) (by omega)]; congr 1; /-> ⊢ l % lanes b = H - 1 - (H - 1 - (i - H)) + H -/ omega

def setLaneAt (b w l x : ℕ) := sealed <| w - lane b w l * 2 ^ (b * l) + x % 2 ^ b * 2 ^ (b * l)
theorem lane_setLaneAt : lane b (setLaneAt b w k x) l = if l = k then x % 2 ^ b else lane b w l := by
  have : setLaneAt b w k x = w % 2 ^ (b * k) + (x % 2 ^ (b * 1) + w / 2 ^ (b * k) / 2 ^ (b * 1) * 2 ^ (b * 1)) * 2 ^ (b * k) := by
    have := w.mod_add_div' (2 ^ (b * k)); rw [← (w / _).mod_add_div' (2 ^ b)] at this
    --> this : w % 2 ^ (b * k) + (w / 2 ^ (b * k) % 2 ^ b + w / 2 ^ (b * k) / 2 ^ b * 2 ^ b) * 2 ^ (b * k) = w
    simp only [setLaneAt, sealed_eq, lane, add_mul, mul_one] at *; /-> this : w % 2 ^ (b * k) + (w / 2 ^ (b * k) % 2 ^ b * 2 ^ (b * k) + w / 2 ^ (b * k) / 2 ^ b * 2 ^ b * 2 ^ (b * k)) = w  ⊢ w - w / 2 ^ (b * k) % 2 ^ b * 2 ^ (b * k) + x % 2 ^ b * 2 ^ (b * k) = w % 2 ^ (b * k) + (x % 2 ^ b * 2 ^ (b * k) + w / 2 ^ (b * k) / 2 ^ b * 2 ^ b * 2 ^ (b * k)) -/ omega
  simp only [this, lane_concat (Nat.mod_lt _ (Nat.two_pow_pos _)), lane_mod, lane_div]
  --> ⊢ (if l < k then if l < k then lane b w l else 0 else if l - k < 1 then if l - k < 1 then lane b x (l - k) else 0 else lane b w (l - k - 1 + 1 + k)) = …
  have := @lane_zero b x; /-> this : lane b x 0 = x % 2 ^ b -/ grind
def setLane (b w l x : ℕ) := setLaneAt b w (l % lanes b) x
@[code] theorem setLane_fn : Fn (setLane (lit b)) := ⟨⟩
@[code] theorem setLane_code : setLane b w l x = let u := unitAt b (l % lanes b); inlined (w - getLane b w l * u + x % 2 ^ b * u) := by
  rw [unitAt_eq (l.mod_lt (lanes_pos b))]; /-> ⊢ setLane b w l x = let u := 2 ^ (b * (l % lanes b)); inlined (w - getLane b w l * u + x % 2 ^ b * u) -/ exact sealed_eq _

def funnelAt (b r x y : ℕ) := sealed <| x / 2 ^ (b * r) % 2 ^ (b * (lanes b - r)) + y % 2 ^ (b * r) * 2 ^ (b * (lanes b - r))
/-- The word that starts at lane `r ≤ lanes b` of the two words `x`, `y`. -/
def funnel (b r x y : ℕ) := if r = 0 then x else if r < lanes b then funnelAt b r x y else y
def funnelVar (b r x y : ℕ) := switch (lanes b) r (funnel b · x y) y
@[code] theorem funnelAt_fn : Fn (funnelAt (lit b) (lit r)) := ⟨⟩
@[code] theorem funnelVar_fn : Fn (funnelVar (lit b)) := ⟨⟩
@[code] theorem funnel_0 : funnel b r x y = funnelVar b r x y := by have := lanes_pos b; /-> this : 0 < lanes b -/ grind [funnelVar, funnel, switch_eq]
@[code] theorem funnel_1 : funnel b (lit r) x y = if r = 0 then x else if r < lanes b then funnelAt b r x y else y := rfl
@[code] theorem funnel_2 : funnel b r 0 0 = 0 := by simp [funnel, funnelAt]
theorem lane_funnel (hr : r ≤ lanes b) (hl : l < lanes b) :
    lane b (funnel b r x y) l = if l + r < lanes b then lane b x (l + r) else lane b y (l + r - lanes b) := by
  simp only [funnel, apply_ite (lane b · l), funnelAt, sealed_eq, lane_concat (Nat.mod_lt _ (Nat.two_pow_pos _)), lane_mod, lane_div]; /-> ⊢ (if r = 0 then lane b x l else if r < lanes b then if l < lanes b - r then if l < lanes b - r then lane b x (l + r) else 0 else if l - (lanes b - r) < r then lane b y (l - (lanes b - r)) else 0 else lane b y l) = … -/ grind

/-! ### Four sites `x + 256 y` of an `M` by `M` torus, `M ≤ 128` -/
def InBox (M s : ℕ) := s % 256 < M ∧ s / 256 < M
def addXY (M s c : ℕ) := (s % 256 + c % 256) % M + 256 * ((s / 256 + c / 256) % M)
/-- Bit 2 of `g` swaps the coordinates.  Then bit 0 takes `x` to `M - x`, and bit 1 `y` to `M - y`. -/
def turnXY (M g s : ℕ) :=
  let x := if g / 4 % 2 = 0 then s % 256 else s / 256; let y := if g / 4 % 2 = 0 then s / 256 else s % 256
  (if g % 2 = 0 then x else M - x) + 256 * if g / 2 % 2 = 0 then y else M - y
def addSites (M w c : ℕ) := let s := w + splat 16 (c % 2 ^ 16); field 8 0 7 (s + atLeast 8 M s * (128 - M))
def turnSites (M g w : ℕ) :=
  let u := field 16 0 8 w; let v := field 16 8 8 w
  let x := u * (1 - g / 4 % 2) + v * (g / 4 % 2); let y := minus (u + v) x
  let flip (x e : ℕ) := minus (x + splat 16 M * e) (x * (2 * e))
  flip x (g % 2) + flip y (g / 2 % 2) * 256
@[code] theorem addSites_fn : Fn (addSites (lit m)) := ⟨⟩
@[code] theorem turnSites_fn : Fn (turnSites (lit m)) := ⟨⟩
theorem InBox.succ (h : InBox m x) : InBox (m + 1) x := by grind [InBox]
theorem InBox.mk (hx : x < m) (hy : y < m) (hm : m ≤ 256) : InBox m (x + 256 * y) := by unfold InBox; /-> ⊢ (x + 256 * y) % 256 < m ∧ (x + 256 * y) / 256 < m -/ omega
theorem InBox.turn (h : InBox m x) (hm : m ≤ 128) : InBox (m + 1) (turnXY m t x) :=
  have ⟨_, _⟩ := h; .mk (by split_ifs <;> omega) (by split_ifs <;> omega) (by omega)
theorem InBox.add (h : InBox m c) (hm : m ≤ 128) : InBox m (addXY m x c) := by
  have (x : ℕ) : x % m < m := x.mod_lt (by grind [InBox])
  exact .mk (this _) (this _) (by omega)
theorem Lanes.addSites (hw : Lanes 16 n w f) (hn : n ≤ 4) (hm : m ≤ 128) (hf : ∀ l < n, InBox (m + 1) (f l)) (hc : InBox m c) :
    Lanes 16 n (addSites m w c) fun l => addXY m (f l) c := by
  unfold InBox at *
  --> hf : ∀ l < n, f l % 256 < m + 1 ∧ f l / 256 < m + 1;  hc : c % 256 < m ∧ c / 256 < m
  let F (l) := if l % 2 = 0 then f (l / 2) % 256 + c % 256 else f (l / 2) / 256 + c / 256
  have hF (l) (hl : l < 2 * n) : F l < 2 * m := by have := hf (l / 2); simp only [F]; /-> this : l / 2 < n → f (l / 2) % 256 < m + 1 ∧ f (l / 2) / 256 < m + 1  ⊢ (if l % 2 = 0 then f (l / 2) % 256 + c % 256 else f (l / 2) / 256 + c / 256) < 2 * m -/ split_ifs <;> omega
  have s : Lanes 8 (2 * n) _ F := (hw.add (.splat hn (c % 2 ^ 16)) fun l hl => by have := hf l hl; omega).halves (b := 8)
    |>.congr fun l hl => by have := hf (l / 2) (by omega); rw [Nat.mod_eq_of_lt (a := c) (by omega)]; simp only [F]; /-> l : ℕ;  hl : l < 2 * n;  this : f (l / 2) % 256 < m + 1 ∧ f (l / 2) / 256 < m + 1  ⊢ (if l % 2 = 0 then (f (l / 2) + c) % 2 ^ 8 else (f (l / 2) + c) / 2 ^ 8 % 2 ^ 8) = if l % 2 = 0 then f (l / 2) % 256 + c % 256 else f (l / 2) / 256 + c / 256 -/ split_ifs <;> omega
  --> s : Lanes 8 (2 * n) (w + Ex.splat 16 (c % 2 ^ 16)) F
  have e (l) : addXY m (f l) c = F (2 * l) % m + 256 * (F (2 * l + 1) % m) := by simp [addXY, F, Nat.mul_add_div]
  clear_value F; clear hf hc hw
  have h8 : 2 * n ≤ lanes 8 := by simp; /-> ⊢ 2 * n ≤ 8 -/ omega
  have := ((s.add ((s.atLeast h8 m).mul (128 - m))).field h8 0 7).congr (g := (F · % m)) fun l hl => by
    --> l : ℕ;  hl : l < 2 * n  ⊢ (F l + (if m ≤ F l then 1 else 0) * (128 - m)) / 2 ^ 0 % 2 ^ 7 = F l % m
    rw [Nat.mod_eq (F l)]; have := Nat.mod_eq_of_lt (show F l - m < m by grind); /-> this : (F l - m) % m = F l - m  ⊢ … = if 0 < m ∧ m ≤ F l then (F l - m) % m else F l -/ grind
  --> this : Lanes 8 (2 * n) (Ex.field 8 0 7 (w + Ex.splat 16 (c % 2 ^ 16) + Ex.atLeast 8 m (w + Ex.splat 16 (c % 2 ^ 16)) * (128 - m))) fun x => F x % m
  exact fun l hl => by simp only [e]; rw [lane_double (b := 8), Ex.addSites, this _ (by omega), this _ (by omega)]; /-> l : ℕ;  hl : l < n  ⊢ (fun x => F x % m) (2 * l) + 2 ^ 8 * (fun x => F x % m) (2 * l + 1) = F (2 * l) % m + 256 * (F (2 * l + 1) % m) -/ rfl
theorem Lanes.turnSites (hw : Lanes 16 n w f) (hn : n ≤ 4) (hm : m ≤ 128) (hf : ∀ l < n, InBox m (f l)) :
    Lanes 16 n (turnSites m t w) fun l => turnXY m t (f l) := by
  unfold InBox at *
  --> hf : ∀ l < n, f l % 256 < m ∧ f l / 256 < m
  have flip {x g} (h : Lanes 16 n x g) (e) (hg : ∀ l < n, g l < m) :
      Lanes 16 n (Ex.minus (x + Ex.splat 16 m * (e % 2)) (x * (2 * (e % 2)))) fun l => if e % 2 = 0 then g l else m - g l := by
    refine ((h.add ((splat (b := 16) hn m).mul (e % 2) ?_) ?_).minus (h.mul (2 * (e % 2)) ?_) ?_).congr ?_ <;> clear hf <;>
    · intro l hl; have := hg l hl; rcases e.mod_two_eq_zero_or_one with he | he <;> simp only [he, if_true, one_ne_zero, if_false] <;> omega
  have u := (hw.field hn 0 8).congr (g := (f · % 256)) (by simp)
  --> u : Lanes 16 n (Ex.field 16 0 8 w) fun x => f x % 256
  have v := (hw.field hn 8 8).congr (g := (f · / 256)) fun l hl => by have := hf l hl; /-> l : ℕ;  hl : l < n;  this : f l % 256 < m ∧ f l / 256 < m  ⊢ f l / 2 ^ 8 % 2 ^ 8 = f l / 256 -/ omega
  --> v : Lanes 16 n (Ex.field 16 8 8 w) fun x => f x / 256
  have x : Lanes 16 n _ fun l => if t / 4 % 2 = 0 then f l % 256 else f l / 256 := ((u.mul (1 - t / 4 % 2) ?_).add (v.mul (t / 4 % 2) ?_) ?_).congr ?_
  --> x : Lanes 16 n (Ex.field 16 0 8 w * (1 - t / 4 % 2) + Ex.field 16 8 8 w * (t / 4 % 2)) fun l => if t / 4 % 2 = 0 then f l % 256 else f l / 256
  have y : Lanes 16 n _ fun l => if t / 4 % 2 = 0 then f l / 256 else f l % 256 := ((u.add v ?_).minus x ?_).congr ?_
  --> y : Lanes 16 n (Ex.minus (Ex.field 16 0 8 w + Ex.field 16 8 8 w) (Ex.field 16 0 8 w * (1 - t / 4 % 2) + Ex.field 16 8 8 w * (t / 4 % 2))) fun l => if t / 4 % 2 = 0 then f l / 256 else f l % 256
  refine ((flip x t ?_).add ((flip y (t / 2) ?_).mul 256 ?_) ?_).congr fun _ _ => by rw [mul_comm]; /-> x✝ : x✝¹ < n  ⊢ ((if t % 2 = 0 then if t / 4 % 2 = 0 then f x✝¹ % 256 else f x✝¹ / 256 else m - if t / 4 % 2 = 0 then f x✝¹ % 256 else f x✝¹ / 256) + 256 * if t / 2 % 2 = 0 then if t / 4 % 2 = 0 then f x✝¹ / 256 else f x✝¹ % 256 else m - if t / 4 % 2 = 0 then f x✝¹ / 256 else f x✝¹ % 256) = turnXY m t (f x✝¹) -/ rfl
  --> ⊢ ∀ l < n, (if t / 4 % 2 = 0 then f l % 256 else f l / 256) < m
  all_goals
    intro l hl; have := hf l hl; clear * - this hm; generalize f l % 256 = a, f l / 256 = b at *
    rcases (t / 4).mod_two_eq_zero_or_one with he | he <;> (try simp only [he, if_true, one_ne_zero, if_false]) <;> (try split_ifs) <;> omega

/-! ### Counting bits -/
def popcount (w : ℕ) := Nat.count (w.testBit ·) 64
theorem count_bits : Nat.count (w.testBit ·) n = ∑ i ∈ range n, lane 1 w i := by
  induction n <;> simp_all [Nat.count_succ, sum_range_succ, lane, Nat.testBit_eq_decide_div_mod_eq]; /-> a✝ : Nat.count (fun x => w / 2 ^ x % 2 = 1) n✝ = ∑ i ∈ range n✝, w / 2 ^ i % 2  ⊢ (if w / 2 ^ n✝ % 2 = 1 then 1 else 0) = w / 2 ^ n✝ % 2 -/ split_ifs <;> omega
theorem count_bits_add : Nat.count (w.testBit ·) (m + n) = Nat.count (w.testBit ·) m + Nat.count ((w / 2 ^ m).testBit ·) n := by
  simp [Nat.count_add, Nat.testBit_div_two_pow, add_comm _ m]
/-- Each lane of `x` counts the bits in that lane of `w`. -/
def Counts (b n w x : ℕ) := Lanes b n x fun l => Nat.count ((w / 2 ^ (b * l)).testBit ·) b
def addPairs (b x : ℕ) := field (b * 2) 0 b x + field (b * 2) b b x
theorem Counts.addPairs (h : Counts b (2 * n) w x) (hn : n ≤ lanes (b * 2) ∧ 0 < b ∧ b ≤ 32 := by decide) : Counts (b * 2) n w (addPairs b x) := by
  have e (l) (hl : l < n) : lane (b * 2) x l / 2 ^ 0 % 2 ^ b + lane (b * 2) x l / 2 ^ b % 2 ^ b = Nat.count ((w / 2 ^ (b * 2 * l)).testBit ·) (b * 2) := by
    trans lane b (lane (b * 2) x l) 0 + lane b (lane (b * 2) x l) 1; /-> ⊢ … = lane b (lane (b * 2) x l) 0 + lane b (lane (b * 2) x l) 1 -/ simp [lane]
    --> ⊢ lane b (lane (b * 2) x l) 0 + lane b (lane (b * 2) x l) 1 = …
    rw [lane_lane two_pos, lane_lane one_lt_two, h _ (by omega), h _ (by omega), mul_two, count_bits_add, Nat.div_div_eq_div_mul]; /-> ⊢ (fun l => Nat.count (fun x => (w / 2 ^ (b * l)).testBit x = true) b) (0 + 2 * l) + (fun l => Nat.count (fun x => (w / 2 ^ (b * l)).testBit x = true) b) (1 + 2 * l) = Nat.count (fun x => (w / 2 ^ ((b + b) * l)).testBit x = true) b + Nat.count (fun x => (w / (2 ^ ((b + b) * l) * 2 ^ b)).testBit x = true) b -/ ring_nf
  have s := Lanes.self (b * 2) n x
  --> s : Lanes (b * 2) n x (lane (b * 2) x)
  exact ((s.field hn.1 0 b).add (s.field hn.1 b b) fun l hl => e l hl ▸ (Nat.count_le _).trans_lt Nat.lt_two_pow_self).congr e
/-- The number of bits in each byte. -/
@[code] def byteCounts (w : ℕ) := addPairs 4 (addPairs 2 (addPairs 1 w))
theorem byteCounts_spec (w) : Counts 8 8 w (byteCounts w) := by
  have : Counts 1 (2 * (2 * (2 * 8))) w w := fun l _ => by simp only [count_bits, lane_div]; /-> l : ℕ;  x✝ : l < 2 * (2 * (2 * 8))  ⊢ lane 1 w l = ∑ x ∈ range 1, lane 1 w (x + l) -/ simp
  exact this.addPairs.addPairs.addPairs
/-- Byte `l` is the number of bits in bytes `0 .. l`. -/
def byteRanks (w : ℕ) := sealed <| foldU 3 (fun t x => x + x % 2 ^ (8 * (8 - 2 ^ t)) * 2 ^ (8 * 2 ^ t)) (byteCounts w)
theorem byteRanks_spec (w) : Lanes 8 8 (byteRanks w) fun l => Nat.count (w.testBit ·) (8 * (l + 1)) := by
  have hm := Nat.count_monotone (w.testBit ·); have hle := @Nat.count_le (w.testBit ·) _
  --> hm : Monotone (Nat.count fun x => w.testBit x = true)
  --> hle : ∀ {n : ℕ}, Nat.count (fun x => w.testBit x = true) n ≤ n
  rw [byteRanks, sealed_eq]
  --> ⊢ Lanes 8 8 (foldU 3 (fun t x => x + x % 2 ^ (8 * (8 - 2 ^ t)) * 2 ^ (8 * 2 ^ t)) (byteCounts w)) …
  refine (foldU_induct 3 (fun t x => Lanes 8 8 x fun l => Nat.count (w.testBit ·) (8 * (l + 1)) - Nat.count (w.testBit ·) (8 * (l + 1 - 2 ^ t)))
    ((byteCounts_spec w).congr (by simp [mul_add, count_bits_add])) fun t ht x h => ?_).congr fun l hl => by simp [show l - 7 = 0 by omega]
  --> t : ℕ;  ht : t < 3;  x : ℕ
  --> h : Lanes 8 8 x fun l => Nat.count (fun x => w.testBit x = true) (8 * (l + 1)) - Nat.count (fun x => w.testBit x = true) (8 * (l + 1 - 2 ^ t))
  --> ⊢ Lanes 8 8 (x + …) fun l => … - Nat.count (fun x => w.testBit x = true) (8 * (l + 1 - 2 ^ (t + 1)))
  rw [pow_succ]; generalize 2 ^ t = s, Nat.count (w.testBit ·) = C at *
  --> s : ℕ;  C : ℕ → ℕ;  hm : Monotone C;  hle : ∀ {n : ℕ}, C n ≤ n
  --> h : Lanes 8 8 x fun l => C (8 * (l + 1)) - C (8 * (l + 1 - s))
  --> ⊢ Lanes 8 8 (x + x % 2 ^ (8 * (8 - s)) * 2 ^ (8 * s)) fun l => C (8 * (l + 1)) - C (8 * (l + 1 - s * 2))
  have h' : Lanes 8 8 (x % 2 ^ (8 * (8 - s)) * 2 ^ (8 * s)) fun l => C (8 * (l + 1 - s)) - C (8 * (l + 1 - s * 2)) := fun l hl => by
    --> l : ℕ;  hl : l < 8
    --> ⊢ lane 8 (x % 2 ^ (8 * (8 - s)) * 2 ^ (8 * s)) l = (fun l => C (8 * (l + 1 - s)) - C (8 * (l + 1 - s * 2))) l
    rw [lane_mul, lane_mod, h _ (by omega)]; /-> ⊢ (if l < s then 0 else if l - s < 8 - s then (fun l => C (8 * (l + 1)) - C (8 * (l + 1 - s))) (l - s) else 0) = … -/ grind
  refine (h.add h' ?_).congr ?_ <;>
  · intro l hl; have := @hm (8 * (l + 1 - s)) (8 * (l + 1)); have := @hm (8 * (l + 1 - s * 2)) (8 * (l + 1 - s)); have := @hle (8 * (l + 1)); omega
@[code] theorem popcount_code : popcount w = byteCounts w % 255 := by
  have lt (x) : field 8 0 4 x < 2 ^ 63 := by
    rw [field, lowBits_eq (by omega), ofLanes, sealed_eq, sumU_eq]
    --> ⊢ ∑ i ∈ range (lanes 8), x / 2 ^ 0 / 2 ^ (8 * i) % 2 ^ 4 * 2 ^ (8 * i) < 2 ^ 63
    exact (sum_le_sum fun l _ => Nat.mul_le_mul_right _ (Nat.mod_lt _ (by omega)).le).trans_lt (by decide)
  have e := (byteCounts_spec w).mod_eq
  --> e : byteCounts w % 2 ^ (8 * 8) = ofLanes 8 8 fun l => Nat.count (fun x => (w / 2 ^ (8 * l)).testBit x = true) 8
  rw [Nat.mod_eq_of_lt (by simp [byteCounts, addPairs, field] at lt ⊢; grind)] at e
  --> e : byteCounts w = ofLanes 8 8 fun l => Nat.count (fun x => (w / 2 ^ (8 * l)).testBit x = true) 8
  have h (n) : Nat.count (w.testBit ·) (8 * n) ≡ ofLanes 8 n (fun l => Nat.count ((w / 2 ^ (8 * l)).testBit ·) 8) [MOD 255] := by
    induction n with
    --> ⊢ Nat.count (fun x => w.testBit x = true) (8 * 0) ≡ ofLanes 8 0 … [MOD 255]
    | zero => rw [ofLanes_zero]; /-> ⊢ Nat.count (fun x => w.testBit x = true) (8 * 0) ≡ 0 [MOD 255] -/ rfl
    | succ n ih =>
      --> ih : Nat.count (fun x => w.testBit x = true) (8 * n) ≡ ofLanes 8 n fun l => Nat.count (fun x => (w / 2 ^ (8 * l)).testBit x = true) 8 [MOD 255]
      --> ⊢ Nat.count (fun x => w.testBit x = true) (8 * (n + 1)) ≡ ofLanes 8 (n + 1) … [MOD 255]
      rw [ofLanes_succ, mul_add_one, count_bits_add]
      --> ⊢ Nat.count (fun x => w.testBit x = true) (8 * n) + Nat.count (fun x => (w / 2 ^ (8 * n)).testBit x = true) 8 ≡ (ofLanes 8 n …) + Nat.count (fun x => (w / 2 ^ (8 * n)).testBit x = true) 8 * 2 ^ (8 * n) [MOD 255]
      exact ih.add (by simpa [pow_mul] using ((show 1 ≡ 256 [MOD 255] from rfl).pow n).mul_left _)
  rw [e, ← h 8, Nat.mod_eq_of_lt ((Nat.count_le _).trans_lt (by omega))]; /-> ⊢ popcount w = Nat.count (fun x => w.testBit x = true) (8 * 8) -/ rfl

theorem count_le_eq (hf : Monotone f) (h : f l ≤ k ∧ k < f (l + 1)) (hl : l ≤ n) : ∑ i ∈ range n, (if f (i + 1) ≤ k then 1 else 0) = l := by
  rw [← card_filter]; convert card_range l; ext i; have := @hf (i + 1) l; have := @hf (l + 1) (i + 1); /-> i : ℕ;  this✝ : i + 1 ≤ l → f (i + 1) ≤ f l;  this : l + 1 ≤ i + 1 → f (l + 1) ≤ f (i + 1)  ⊢ i ∈ {i ∈ range n | f (i + 1) ≤ k} ↔ i ∈ range l -/ grind
def nthInByte (i : ℕ) := ∑ j ∈ range 8, if ∑ t ∈ range (j + 1), lane 1 (i % 256) t ≤ i / 256 then 1 else 0
@[code] theorem nthInByte_table : Table nthInByte 2048 := ⟨⟩
/-- The position of the set bit that has `k` set bits below it.  The check may fail if there is none. -/
@[code] def nthBit (w k : ℕ) :=
  let x := byteRanks w
  let l := 7 - atLeast 8 (k % 64 + 1) x % 2 ^ 56 % 255
  8 * l + nthInByte (getLane 8 w l + 256 * (k - getLane 8 (x % 2 ^ (8 * 7) * 2 ^ (8 * 1)) l))
theorem nthBit_count (hn : n < 64) (h : w.testBit n) : nthBit w (Nat.count (w.testBit ·) n) = n := by
  have hm := Nat.count_monotone (w.testBit ·); have := @Nat.count_le (w.testBit ·) _ n
  --> hm : Monotone (Nat.count fun x => w.testBit x = true)
  --> this : Nat.count (fun x => w.testBit x = true) n ≤ n
  have lt (m) : Nat.count (w.testBit ·) n % 64 + 1 ≤ Nat.count (w.testBit ·) m ↔ n < m := by
    have := @hm m n; have := @Nat.count_strict_mono (w.testBit ·) _ n m h; /-> this✝ : m ≤ n → Nat.count (fun x => w.testBit x = true) m ≤ Nat.count (fun x => w.testBit x = true) n;  this : n < m → Nat.count (fun x => w.testBit x = true) n < Nat.count (fun x => w.testBit x = true) m -/ omega
  unfold nthBit; extract_lets x l
  --> x l : ℕ
  --> ⊢ 8 * l + nthInByte (getLane 8 w l + 256 * (Nat.count (fun x => w.testBit x = true) n - getLane 8 (x % 2 ^ (8 * 7) * 2 ^ (8 * 1)) l)) = n
  have hl : l = n / 8 := by
    have := (byteRanks_spec w).atLeast le_rfl (Nat.count (w.testBit ·) n % 64 + 1) fun l _ => (Nat.count_le _).trans_lt (by omega)
    --> this : Lanes 8 8 (atLeast 8 (… % 64 + 1) (byteRanks w)) fun l => if Nat.count (fun x => w.testBit x = true) n % 64 + 1 ≤ Nat.count (fun x => w.testBit x = true) (8 * (l + 1)) then 1 else 0
    simp only [l, x, Lanes.mod_eq (n := 7) fun l _ => this l (by omega), lt, show ∀ l, n < 8 * (l + 1) ↔ n / 8 ≤ l by omega]
    --> ⊢ 7 - (ofLanes 8 7 fun l => if n / 8 ≤ l then 1 else 0) % 255 = n / 8
    have : n / 8 < 8 := by omega
    rw [ofLanes, sealed_eq]; revert this; generalize n / 8 = j; revert j; /-> this : Lanes 8 8 (atLeast 8 (Nat.count (fun x => w.testBit x = true) n % 64 + 1) (byteRanks w)) fun l => if Nat.count (fun x => w.testBit x = true) n % 64 + 1 ≤ Nat.count (fun x => w.testBit x = true) (8 * (l + 1)) then 1 else 0  ⊢ ∀ j < 8, 7 - (sumU 7 fun l => (if j ≤ l then 1 else 0) * 2 ^ (8 * l)) % 255 = j -/ decide
  clear lt hm this; clear_value l
  have e : getLane 8 (x % 2 ^ (8 * 7) * 2 ^ (8 * 1)) l = Nat.count (w.testBit ·) (8 * l) := by
    rw [getLane, Nat.mod_eq_of_lt (a := l) (by simp; omega), lane_mul, lane_mod, byteRanks_spec w _ (by omega)]
    --> ⊢ (if l < 1 then 0 else if l - 1 < 7 then (fun l => Nat.count (fun x => w.testBit x = true) (8 * (l + 1))) (l - 1) else 0) = …
    rcases l with _ | l; simp; /-> hl : l + 1 = n / 8  ⊢ (if l + 1 < 1 then 0 else if l + 1 - 1 < 7 then … (l + 1 - 1) else 0) = Nat.count (fun x => w.testBit x = true) (8 * (l + 1)) -/ simp [show l < 7 by omega]
  have c (j) (hj : j ≤ 8) : Nat.count (w.testBit ·) (8 * l + j) = Nat.count (w.testBit ·) (8 * l) + Nat.count ((lane 8 w l).testBit ·) j := by
    simp only [count_bits, sum_range_add]; congr 1; /-> ⊢ ∑ x ∈ range j, lane 1 w (8 * l + x) = ∑ i ∈ range j, lane 1 (lane 8 w l) i -/ exact sum_congr rfl fun i _ => by rw [lane_lane (b := 1) (k := 8) (by grind), add_comm]
  have b : _ < 256 := lane_lt 8 w l
  --> b : lane 8 w l < 256
  rw [e, getLane, Nat.mod_eq_of_lt (a := l) (by simp; omega), nthInByte, Nat.add_mul_mod_self_left, Nat.mod_eq_of_lt b]
  --> ⊢ (8 * l + ∑ j ∈ range 8, if ∑ t ∈ range (j + 1), lane 1 (lane 8 w l) t ≤ (lane 8 w l + 256 * (… - Nat.count (fun x => w.testBit x = true) (8 * l))) / 256 then 1 else 0) = n
  simp only [← count_bits]
  --> ⊢ (8 * l + ∑ x ∈ range 8, if Nat.count (fun x => (lane 8 w l).testBit x = true) (x + 1) ≤ … then 1 else 0) = n
  rw [count_le_eq (l := n % 8) (Nat.count_monotone _) _ (by omega)]; /-> ⊢ 8 * l + n % 8 = n -/ omega
  --> ⊢ Nat.count … (n % 8) ≤ … ∧ (lane 8 w l + 256 * (Nat.count (fun x => w.testBit x = true) n - Nat.count (fun x => w.testBit x = true) (8 * l))) / 256 < Nat.count (fun x => (lane 8 w l).testBit x = true) (n % 8 + 1)
  have h1 := c (n % 8) (by omega); have h2 := c (n % 8 + 1) (by omega)
  --> h1 : Nat.count (fun x => w.testBit x = true) (8 * l + n % 8) = Nat.count (fun x => w.testBit x = true) (8 * l) + Nat.count (fun x => (lane 8 w l).testBit x = true) (n % 8)
  --> h2 : Nat.count (fun x => w.testBit x = true) (8 * l + (n % 8 + 1)) = Nat.count (fun x => w.testBit x = true) (8 * l) + Nat.count (fun x => (lane 8 w l).testBit x = true) (n % 8 + 1)
  simp only [← add_assoc, show 8 * l + n % 8 = n by omega, Nat.count_succ _ n, h, if_true] at h1 h2; /-> h1 : Nat.count (fun x => w.testBit x = true) n = …;  h2 : Nat.count (fun x => w.testBit x = true) n + 1 = … -/ omega

def smallLog (w : ℕ) := ∑ j ∈ range 8, if 2 ^ (j + 1) ≤ w then 1 else 0
@[code] theorem smallLog_table : Table smallLog 256 := ⟨⟩
@[code] def slowLog (w : ℕ) : ℕ := if w < 2 then 0 else if w / 2 < w then slowLog (w / 2) + 1 else 0
def logStep (s : ℕ) (f : ℕ → ℕ) (w : ℕ) := let h := w / 2 ^ s; min h 1 * s + f (if h = 0 then w else h)
@[code] def fastLog (w : ℕ) := if w ≤ 2 ^ 64 - 1 then logStep 32 (logStep 16 (logStep 8 smallLog)) w else slowLog w
@[code] theorem log2_code : w.log2 = fastLog w := by
  have step (s f) (h : ∀ w < 2 ^ s, f w = Nat.log 2 w) (w) (hw : w < 2 ^ s * 2 ^ s) : logStep s f w = Nat.log 2 w := by
    unfold logStep; extract_lets q; split_ifs with hq
    --> q : ℕ;  hq : q = 0  ⊢ min q 1 * s + f w = Nat.log 2 w
    · simp [hq, h w (by simpa [q] using hq)]
    --> q : ℕ;  hq : ¬q = 0  ⊢ min q 1 * s + f q = Nat.log 2 w
    · have := Nat.le_log_of_pow_le (x := s) (y := w) one_lt_two (by simpa [q] using hq)
      --> this : s ≤ Nat.log 2 w
      rw [h q (Nat.div_lt_of_lt_mul hw), min_eq_right (Nat.pos_of_ne_zero hq), Nat.log_div_base_pow]; /-> ⊢ 1 * s + (Nat.log 2 w - s) = Nat.log 2 w -/ omega
  unfold fastLog; split_ifs with h
  --> h : w ≤ 2 ^ 64 - 1  ⊢ w.log2 = logStep 32 (logStep 16 (logStep 8 smallLog)) w
  · rw [step 32 _ (step 16 _ (step 8 _ fun w hw => ?_)) w (by omega), Nat.log2_eq_log_two]
    --> h : w✝ ≤ 2 ^ 64 - 1;  hw : w < 2 ^ 8  ⊢ smallLog w = Nat.log 2 w
    rcases eq_or_ne w 0 with rfl | h0; /-> h : w ≤ 2 ^ 64 - 1;  hw : 0 < 2 ^ 8  ⊢ smallLog 0 = Nat.log 2 0 -/ simp [smallLog]
    --> h0 : w ≠ 0
    exact count_le_eq (pow_right_monotone one_le_two) ⟨Nat.pow_log_le_self 2 h0, Nat.lt_pow_succ_log_self one_lt_two w⟩ (Nat.log_lt_of_lt_pow h0 hw).le
  --> h : ¬w ≤ 2 ^ 64 - 1  ⊢ w.log2 = slowLog w
  · clear h; fun_induction slowLog w <;> rw [Nat.log2_def] <;> grind

end
end Ex
end

section -- Ex.Vec
/-! Packed lists.  `k` must reduce to a numeral, so use `abbrev` for capacities.  An operation generates about one call per word. -/
namespace Ex
noncomputable section
variable {α β : Type} {b i j k k' m n x : ℕ} {f : ℕ → ℕ}

/-- `k` words.  `Words.ofFn k (f args)` collects a result of `k` words from a compiled `f`. -/
structure Words (k : ℕ) where
  toFun : ℕ → ℕ
  zero : ∀ j, k ≤ j → toFun j = 0

class Flat (k : ℕ) (β : outParam Type) where
  enc : (ℕ → ℕ) → β
  dec : β → ℕ → ℕ
  dec_enc : ∀ f, ∀ j < k, dec (enc f) j = f j
instance : Flat 0 Unit := ⟨fun _ => (), fun _ _ => 0, by simp⟩
def flatAt (k : ℕ) (p : ℕ × β) (f : β → ℕ → ℕ) (j : ℕ) := sel (j = k) p.1 (f p.2 j)
instance [I : Flat k β] : Flat (k + 1) (ℕ × β) :=
  ⟨fun f => (f k, I.enc f), (flatAt k · I.dec), fun f j _ => by have := I.dec_enc f j; /-> this : j < k → Flat.dec k (Flat.enc k f) j = f j  ⊢ flatAt k (f k, Flat.enc k f) (Flat.dec k) j = f j -/ grind [flatAt, sel]⟩

namespace Words
def get (v : Words k) (j : ℕ) := v.toFun j
def lazy (k : ℕ) (f : ℕ → ℕ) : Words k := ⟨fun j => if j < k then f j else 0, by grind⟩
def ofFn (k : ℕ) (f : ℕ → ℕ) : Words k := let _x := foldU k (fun j _ => f j) 0; lazy k f
@[simp] theorem get_ofFn : (ofFn k f).get j = if j < k then f j else 0 := rfl
@[ext] theorem ext {u v : Words k} (h : ∀ j < k, u.get j = v.get j) : u = v := by
  cases u; cases v; congr; funext j; simp only [get] at h; /-> toFun✝¹ : ℕ → ℕ;  zero✝¹ : ∀ (j : ℕ), k ≤ j → toFun✝¹ j = 0;  toFun✝ : ℕ → ℕ;  zero✝ : ∀ (j : ℕ), k ≤ j → toFun✝ j = 0;  h : ∀ j < k, toFun✝¹ j = toFun✝ j;  j : ℕ  ⊢ toFun✝¹ j = toFun✝ j -/ grind
instance [I : Flat k β] : Code (Words k) β :=
  ⟨fun v => I.enc v.get, fun p => lazy k (I.dec p), fun _ => ext fun j h => (if_pos h).trans (I.dec_enc _ j h)⟩
def pick (v : Words k) (j : ℕ) := inlined (switch k j v.get 0)
@[code] theorem lazy_ctor : Ctor lazy := ⟨⟩
@[code] theorem pick_fn : Fn (@pick k) := ⟨⟩
@[code] theorem get_code (v : Words k) : v.get j = v.pick j := by have := v.zero j; /-> this : k ≤ j → v.toFun j = 0 -/ grind [pick, inlined_eq, switch_eq, get]
@[code] theorem get_lit : (lazy k f).get (lit j) = sel (j < k) (f j) 0 := (sel_eq _ _ _).symm
end Words

/-- A list of `b`-bit numbers in `k` words.  Entries from `cap` on are lost, but counted in `len`.  Lanes from `len` on are arbitrary. -/
structure Vec (b k : ℕ) where
  len : ℕ
  words : Words k

@[code] def ifEq (i j x y : ℕ) := if i = j then x else y
@[code] def whenLt (f : α → ℕ → ℕ) (i n : ℕ) (a : α) (w : ℕ) := if i < n then f a w else 0
def wordsGet (b : ℕ) (v : Words k) (i : ℕ) := getLane b (v.get (i / lanes b)) i
def wordsSet (b : ℕ) (v : Words k) (i x : ℕ) := setLane b (v.get (i / lanes b)) i x
def spliced (b : ℕ) (u : Words k) (d r w : ℕ) := funnel b (lanes b - r) (if d = 0 then funnel b r 0 w else u.get (d - 1)) (u.get d)
def splice (b : ℕ) (u : Words k) (j m n w : ℕ) := if m / lanes b ≤ j ∧ lanes b * j < n then spliced b u (j - m / lanes b) (m % lanes b) w else w
def findLane (b : ℕ) (p : α → ℕ → Bool) (a : α) (w : ℕ) := inlined (firstU (lanes b) (lanes b) fun l => p a (lane b w l))
def foldUpTo (N n : ℕ) (f : β → ℕ → β) : β → β := chainU (fun i rest s => if i < n then rest () (f s i) else s) (fun _ s => s) N 0
def foldLanes (b : ℕ) (f : α → ℕ → ℕ → ℕ → ℕ) (a : α) (s i n w : ℕ) := foldUpTo (lanes b) (n - i) (fun s l => f a s (i + l) (lane b w l)) s
@[code] theorem wordsGet_fn : Fn (@wordsGet k (lit b)) := ⟨⟩
@[code] theorem wordsSet_fn : Fn (@wordsSet k (lit b)) := ⟨⟩
@[code] theorem spliced_fn : Fn (@spliced k (lit b)) := ⟨⟩
@[code] theorem splice_fn : Fn (@splice k (lit b)) := ⟨⟩
@[code] theorem findLane_fn (p : α → _) : Fn (findLane (lit b) p) := ⟨⟩
@[code] theorem foldLanes_fn (f : α → _) : Fn (foldLanes (lit b) f) := ⟨⟩
theorem foldUpTo_eq (N f) (s : β) : foldUpTo N n f s = (List.range (min n N)).foldl f s := by
  rw [foldUpTo, List.range_eq_range']; change _ = (List.range' 0 (min (n - 0) N)).foldl f s
  --> ⊢ chainU (fun i rest s => if i < n then rest () (f s i) else s) (fun x s => s) N 0 s = List.foldl f s (List.range' 0 (min (n - 0) N))
  generalize 0 = k
  --> k : ℕ  ⊢ chainU … (fun x s => s) N k s = List.foldl f s (List.range' k (min (n - k) N))
  induction N generalizing k s with
  --> ⊢ chainU … (fun x s => s) 0 k s = List.foldl f s (List.range' k (min (n - k) 0))
  | zero => simp [chainU]
  | succ N ih =>
    --> ih : ∀ (s : β) (k : ℕ), chainU (fun i rest s => if i < n then rest () (f s i) else s) (fun x s => s) N k s = List.foldl f s (List.range' k (min (n - k) N))
    --> ⊢ chainU … (fun x s => s) (N + 1) k s = List.foldl f s (List.range' k (min (n - k) (N + 1)))
    simp only [chainU, ih]; split_ifs
    --> h✝ : k < n  ⊢ List.foldl f (f s k) (List.range' (k + 1) (min (n - (k + 1)) N)) = …
    · rw [show min (n - k) (N + 1) = min (n - (k + 1)) N + 1 by omega]; /-> ⊢ … = List.foldl f s (List.range' k (min (n - (k + 1)) N + 1)) -/ rfl
    --> h✝ : ¬k < n  ⊢ s = List.foldl f s (List.range' k (min (n - k) (N + 1)))
    · simp [show n - k = 0 by omega]

namespace Vec
variable (v : Vec b k) (u : Vec b k')
abbrev cap (b k : ℕ) := lanes b * k
def word (j : ℕ) := v.words.get j
def get (i : ℕ) := lane b (v.word (i / lanes b)) (i % lanes b)
@[code] theorem get_code : v.get i = wordsGet b v.words i := rfl
@[code] theorem get_lit : v.get (lit i) = lane b (v.word (i / lanes b)) (i % lanes b) := rfl
def ofWords (b k n : ℕ) (f : ℕ → ℕ) : Vec b k := ⟨n, .ofFn k f⟩
/-- Unrolled: evaluates `f` below `cap`, whatever `n` is. -/
def ofFn (b k n : ℕ) (f : ℕ → ℕ) := ofWords b k n fun j => ofLanes b (lanes b) fun l => f (lanes b * j + l) % 2 ^ b
def nil : Vec b k := ofWords b k 0 fun _ => 0
def take (n : ℕ) : Vec b k := ⟨min n v.len, v.words⟩
def resize (k' : ℕ) := ofWords b k' v.len v.word
def set (i x : ℕ) := let w := wordsSet b v.words i x; ofWords b k v.len fun j => ifEq (i / lanes b) j w (v.word j)
@[code] theorem set_lit : v.set (lit i) x =
    ofWords b k v.len fun j => if i / lanes b = j then setLaneAt b (v.word (i / lanes b)) (i % lanes b) x else v.word j := rfl
def pushIf (c : Bool) (x : ℕ) : Vec b k := ⟨v.len + c.toNat, (v.set v.len x).words⟩
def push (x : ℕ) := v.pushIf true x
/-- Moves the last entry to position `i`. -/
def swapRemove (i : ℕ) : Vec b k := ⟨v.len - 1, (v.set i (v.get (v.len - 1))).words⟩
def append := let n := v.len + u.len; ofWords b k n fun j => splice b u.words j v.len n (v.word j)
def cons (x : ℕ) := ofWords b k (v.len + 1) fun j => funnel b (lanes b - 1) (if j = 0 then funnel b 1 0 x else v.word (j - 1)) (v.word j)
/-- Cheap only if `n` is a numeral. -/
def drop (n : ℕ) := ofWords b k (v.len - n) fun j => funnel b (n % lanes b) (v.word (j + n / lanes b)) (v.word (j + n / lanes b + 1))
/-- Applies `f a` to the words in use.  Here and below, variables should go in `a`, so that `f` is closed. -/
def mapWords (f : α → ℕ → ℕ) (a : α) := ofWords b k v.len fun j => whenLt f (lanes b * j) v.len a (v.word j)
def addSite (v : Vec 16 k) (M c : ℕ) := v.mapWords (fun c w => addSites M w c) c
def move (v : Vec 16 k) (M g c : ℕ) := v.mapWords (fun (g, c) w => addSites M (turnSites M g w) c) (g, c)
/-- The check fails if a top lane overflows, even one from `len` on. -/
def addConst (c : ℕ) := v.mapWords (fun c w => w + c) (splat b (c % 2 ^ b))
def findIdx (p : α → ℕ → Bool) (a : α) (v : Vec b k) := min v.len <| chainU (fun j rest =>
  if v.len ≤ lanes b * j then v.len else let l := findLane b p a (v.word j); if l < lanes b then lanes b * j + l else rest ()) (fun _ => cap b k) k 0
@[code] theorem findIdx_fn (p) : Fn (@findIdx α b k p) := ⟨⟩
def idxOf (x : ℕ) := v.findIdx (fun x y => y == x) x
/-- `f a state index entry` over the entries. -/
def fold (f : α → ℕ → ℕ → ℕ → ℕ) (a : α) (s : ℕ) (v : Vec b k) :=
  foldUpTo k ((v.len + lanes b - 1) / lanes b) (fun s j => foldLanes b f a s (lanes b * j) v.len (v.word j)) s
@[code] theorem fold_fn (f) : Fn (@fold α b k f) := ⟨⟩

variable {v u} {c : Bool} {a : α} {F : α → ℕ → ℕ}
@[simp] theorem len_ofWords : (ofWords b k n f).len = n := rfl
@[simp] theorem len_ofFn : (ofFn b k n f).len = n := rfl
@[simp] theorem len_nil : (nil : Vec b k).len = 0 := rfl
@[simp] theorem len_take : (v.take n).len = min n v.len := rfl
@[simp] theorem len_resize : (v.resize n).len = v.len := rfl
@[simp] theorem len_set : (v.set i x).len = v.len := rfl
@[simp] theorem len_pushIf : (v.pushIf c x).len = v.len + c.toNat := rfl
@[simp] theorem len_push : (v.push x).len = v.len + 1 := rfl
@[simp] theorem len_swapRemove : (v.swapRemove i).len = v.len - 1 := rfl
@[simp] theorem len_append : (v.append u).len = v.len + u.len := rfl
@[simp] theorem len_cons : (v.cons x).len = v.len + 1 := rfl
@[simp] theorem len_drop : (v.drop n).len = v.len - n := rfl
@[simp] theorem len_mapWords : (v.mapWords F a).len = v.len := rfl
@[simp] theorem len_addSite {v : Vec 16 k} : (v.addSite m x).len = v.len := rfl
@[simp] theorem len_move {v : Vec 16 k} : (v.move m j x).len = v.len := rfl
@[simp] theorem len_addConst : (v.addConst x).len = v.len := rfl

theorem split (b i : ℕ) : ∃ j l, l < lanes b ∧ i = lanes b * j + l := ⟨_, _, i.mod_lt (lanes_pos b), (i.div_add_mod _).symm⟩
theorem div_mod (h : i < lanes b) : (lanes b * j + i) / lanes b = j ∧ (lanes b * j + i) % lanes b = i :=
  (Nat.div_mod_unique (lanes_pos b)).2 ⟨add_comm .., h⟩
theorem get_add (h : i < lanes b) : v.get (lanes b * j + i) = lane b (v.word j) i := by simp only [get, div_mod h]
theorem get_lt (v : Vec b k) (i) : v.get i < 2 ^ b := lane_lt ..
theorem get_ofWords (h : i < lanes b * k) : (ofWords b k n f).get i = lane b (f (i / lanes b)) (i % lanes b) := by
  simp [get, word, ofWords, Nat.div_lt_of_lt_mul h]
theorem get_ofFn (h : i < lanes b * k) : (ofFn b k n f).get i = f i % 2 ^ b := by
  rw [ofFn, get_ofWords h, lane_ofLanes fun _ _ => Nat.mod_lt _ b.two_pow_pos, if_pos (i.mod_lt (lanes_pos b)), i.div_add_mod]
@[simp] theorem get_take : (v.take n).get i = v.get i := rfl
theorem get_resize (h : i < lanes b * n) : (v.resize n).get i = v.get i := get_ofWords h
theorem get_set (h : i < cap b k) : (v.set j x).get i = if i = j then x % 2 ^ b else v.get i := by
  rw [set, get_ofWords h]
  --> ⊢ lane b (ifEq (j / lanes b) (i / lanes b) (wordsSet b v.words j x) (v.word (i / lanes b))) (i % lanes b) = …
  simp only [ifEq, apply_ite (lane b · (i % lanes b)), wordsSet, setLane, lane_setLaneAt, get, word, Nat.ext_div_mod_iff (lanes b) i j]; /-> ⊢ (if j / lanes b = i / lanes b then if i % lanes b = j % lanes b then x % 2 ^ b else lane b (v.words.get (j / lanes b)) (i % lanes b) else lane b (v.words.get (i / lanes b)) (i % lanes b)) = if i / lanes b = j / lanes b ∧ i % lanes b = j % lanes b then x % 2 ^ b else lane b (v.words.get (i / lanes b)) (i % lanes b) -/ grind
theorem get_pushIf (h : i < cap b k) : (v.pushIf c x).get i = if i = v.len then x % 2 ^ b else v.get i := get_set h
theorem get_push (h : i < cap b k) : (v.push x).get i = if i = v.len then x % 2 ^ b else v.get i := get_set h
theorem get_swapRemove (h : i < cap b k) : (v.swapRemove j).get i = v.get (if i = j then v.len - 1 else i) :=
  (get_set h).trans (by rw [Nat.mod_eq_of_lt (get_lt ..), apply_ite v.get])
theorem get_append (h : i < cap b k) (hi : i < v.len + u.len) : (v.append u).get i = if i < v.len then v.get i else u.get (i - v.len) := by
  obtain ⟨j, l, hl, rfl⟩ := split b i; obtain ⟨q, r, hr, e⟩ := split b v.len
  --> j l : ℕ;  hl : l < lanes b;  h : lanes b * j + l < cap b k;  hi : lanes b * j + l < v.len + u.len
  --> q r : ℕ;  hr : r < lanes b;  e : v.len = lanes b * q + r
  --> ⊢ (v.append u).get (lanes b * j + l) = if lanes b * j + l < v.len then v.get (lanes b * j + l) else u.get (lanes b * j + l - v.len)
  simp only [append, get_ofWords h, splice, e, div_mod hl, div_mod hr, get_add hl]
  --> ⊢ lane b (if q ≤ j ∧ lanes b * j < lanes b * q + r + u.len then spliced b u.words (j - q) r (v.word j) else v.word j) l = if lanes b * j + l < lanes b * q + r then lane b (v.word j) l else u.get (lanes b * j + l - (lanes b * q + r))
  rcases lt_or_ge j q with hq | hq
  --> hq : j < q
  · rw [if_neg (by omega), if_pos (by nlinarith)]
  --> hq : q ≤ j
  obtain ⟨d, rfl⟩ := Nat.exists_eq_add_of_le hq
  --> d : ℕ;  h : lanes b * (q + d) + l < cap b k;  hi : lanes b * (q + d) + l < v.len + u.len
  --> hq : q ≤ q + d
  --> ⊢ lane b (if q ≤ q + d ∧ lanes b * (q + d) < lanes b * q + r + u.len then spliced b u.words (q + d - q) r (v.word (q + d)) else v.word (q + d)) l = if lanes b * (q + d) + l < lanes b * q + r then lane b (v.word (q + d)) l else u.get (lanes b * (q + d) + l - (lanes b * q + r))
  rw [if_pos (by omega), spliced, lane_funnel (by omega) hl, Nat.add_sub_cancel_left]
  --> ⊢ (if l + (lanes b - r) < lanes b then lane b (if d = 0 then funnel b r 0 (v.word (q + d)) else u.words.get (d - 1)) (l + (lanes b - r)) else lane b (u.words.get d) (l + (lanes b - r) - lanes b)) = …
  rcases d with _ | d <;> simp only [mul_add, add_zero, if_true, Nat.add_one_ne_zero, if_false, Nat.add_sub_cancel] <;> split_ifs <;> try omega
  --> h : lanes b * (q + 0) + l < cap b k;  hi : lanes b * (q + 0) + l < v.len + u.len;  hq : q ≤ q + 0
  --> h✝¹ : l + (lanes b - r) < lanes b;  h✝ : lanes b * q + l < lanes b * q + r
  --> ⊢ lane b (funnel b r 0 (v.word q)) (l + (lanes b - r)) = lane b (v.word q) l
  · rw [lane_funnel hr.le ‹_›, if_neg (by omega)]; congr 1; /-> ⊢ l + (lanes b - r) + r - lanes b = l -/ omega
  --> h : lanes b * (q + 0) + l < cap b k;  hi : lanes b * (q + 0) + l < v.len + u.len;  hq : q ≤ q + 0
  --> h✝¹ : ¬l + (lanes b - r) < lanes b;  h✝ : ¬lanes b * q + l < lanes b * q + r
  --> ⊢ lane b (u.words.get 0) (l + (lanes b - r) - lanes b) = u.get (lanes b * q + l - (lanes b * q + r))
  all_goals refine (u.get_add (by omega)).symm.trans (congrArg _ ?_); grind
theorem get_cons (h : i < cap b k) : (v.cons x).get i = if i = 0 then x % 2 ^ b else v.get (i - 1) := by
  obtain ⟨j, l, hl, rfl⟩ := split b i
  --> j l : ℕ;  hl : l < lanes b;  h : lanes b * j + l < cap b k
  --> ⊢ (v.cons x).get (lanes b * j + l) = if lanes b * j + l = 0 then x % 2 ^ b else v.get (lanes b * j + l - 1)
  simp only [cons, get_ofWords h, div_mod hl, lane_funnel (Nat.sub_le _ 1) hl]
  --> ⊢ (if l + (lanes b - 1) < lanes b then lane b (if j = 0 then funnel b 1 0 x else v.word (j - 1)) (l + (lanes b - 1)) else lane b (v.word j) (l + (lanes b - 1) - lanes b)) = …
  rcases j with _ | j <;> simp only [mul_add, if_true, Nat.add_one_ne_zero, if_false, Nat.add_sub_cancel] <;> split_ifs <;> try omega
  --> h : lanes b * 0 + l < cap b k;  h✝¹ : l + (lanes b - 1) < lanes b;  h✝ : lanes b * 0 + l = 0
  --> ⊢ lane b (funnel b 1 0 x) (l + (lanes b - 1)) = x % 2 ^ b
  · rw [lane_funnel (by omega) ‹_›, if_neg (by omega), ← lane_zero]; congr 1; /-> ⊢ l + (lanes b - 1) + 1 - lanes b = 0 -/ omega
  --> h : lanes b * 0 + l < cap b k;  h✝¹ : ¬l + (lanes b - 1) < lanes b;  h✝ : ¬lanes b * 0 + l = 0
  --> ⊢ lane b (v.word 0) (l + (lanes b - 1) - lanes b) = v.get (lanes b * 0 + l - 1)
  all_goals refine (v.get_add (by omega)).symm.trans (congrArg _ ?_); grind
theorem get_drop (h : i < cap b k) : (v.drop n).get i = v.get (n + i) := by
  obtain ⟨j, l, hl, rfl⟩ := split b i; obtain ⟨q, r, hr, rfl⟩ := split b n
  --> j l : ℕ;  hl : l < lanes b;  h : lanes b * j + l < cap b k;  q r : ℕ;  hr : r < lanes b
  --> ⊢ (v.drop (lanes b * q + r)).get (lanes b * j + l) = v.get (lanes b * q + r + (lanes b * j + l))
  simp only [drop, get_ofWords h, div_mod hl, div_mod hr, lane_funnel hr.le hl]
  --> ⊢ (if l + r < lanes b then lane b (v.word (j + q)) (l + r) else lane b (v.word (j + q + 1)) (l + r - lanes b)) = …
  split_ifs <;> refine (v.get_add (by omega)).symm.trans (congrArg _ ?_) <;> grind
theorem get_mapWords (P : ℕ → Prop) (g : ℕ → ℕ) (hF : ∀ n w f, Lanes b n w f → n ≤ lanes b → (∀ l < n, P (f l)) → Lanes b n (F a w) fun l => g (f l))
    (h : i < cap b k) (hi : i < v.len) (hP : ∀ j ≤ i, P (v.get j)) : (v.mapWords F a).get i = g (v.get i) := by
  obtain ⟨j, l, hl, rfl⟩ := split b i
  --> j l : ℕ;  hl : l < lanes b;  h : lanes b * j + l < cap b k;  hi : lanes b * j + l < v.len
  --> hP : ∀ j_1 ≤ lanes b * j + l, P (v.get j_1)
  --> ⊢ (v.mapWords F a).get (lanes b * j + l) = g (v.get (lanes b * j + l))
  simp only [mapWords, get_ofWords h, div_mod hl, get_add hl]
  --> ⊢ lane b (whenLt F (lanes b * j) v.len a (v.word j)) l = g (lane b (v.word j) l)
  rw [whenLt, if_pos (by omega)]
  --> ⊢ lane b (F a (v.word j)) l = g (lane b (v.word j) l)
  exact hF _ _ _ (.self _ _ _) hl (fun t ht => v.get_add (show t < _ by omega) ▸ hP _ (by omega)) l (by omega)

theorem findIdx_eq {p : α → ℕ → Bool} (h : v.len ≤ cap b k) : v.findIdx p a = ((List.range v.len).map v.get).findIdx (p a) := by
  let I (n) := (List.range n).findIdx fun i => p a (v.get i)
  have add (m n) : I (m + n) = if I m < m then I m else m + (List.range n).findIdx fun l => p a (v.get (m + l)) := by
    simp only [I, List.range_add, List.findIdx_append, List.findIdx_map, List.length_range, add_comm _ m]; /-> ⊢ (if List.findIdx (fun i => p a (v.get i)) (List.range m) < m then List.findIdx (fun i => p a (v.get i)) (List.range m) else m + List.findIdx ((fun i => p a (v.get i)) ∘ fun x => m + x) (List.range n)) = if List.findIdx (fun i => p a (v.get i)) (List.range m) < m then List.findIdx (fun i => p a (v.get i)) (List.range m) else … -/ rfl
  have le (n) : I n ≤ n := List.findIdx_le_length.trans (by simp)
  have sym (m n) : min m (I n) = min n (I m) := by
    wlog h : m ≤ n generalizing m n; /-> this : ∀ (m n : ℕ), m ≤ n → min m (I n) = min n (I m);  h : ¬m ≤ n -/ exact (this n m (by omega)).symm
    --> h : m ≤ n
    have := add m (n - m); have := le m; /-> this✝ : I (m + (n - m)) = if I m < m then I m else m + List.findIdx (fun l => p a (v.get (m + l))) (List.range (n - m));  this : I m ≤ m -/ grind
  have w (j) : findLane b p a (v.word j) = (List.range (lanes b)).findIdx fun l => p a (v.get (lanes b * j + l)) := by
    rw [findLane, inlined_eq, firstU_eq, min_self]
    --> ⊢ List.findIdx (fun l => p a (lane b (v.word j) l)) (List.range (lanes b)) = …
    exact (List.findIdx_map _ _ (p a)).symm.trans (by rw [← List.map_congr_left fun l hl => v.get_add (List.mem_range.1 hl), List.findIdx_map]; /-> ⊢ List.findIdx (p a ∘ fun l => v.get (lanes b * j + l)) (List.range (lanes b)) = … -/ rfl)
  rw [findIdx, List.findIdx_map]; change min _ (chainU ?step ?last k 0) = I v.len
  --> ⊢ min v.len (chainU (fun j rest => if v.len ≤ lanes b * j then v.len else have l := findLane b p a (v.word j); if l < lanes b then lanes b * j + l else rest ()) (fun x => cap b k) k 0) = I v.len
  suffices ∀ N j, j + N = k → I (lanes b * j) = lanes b * j → min v.len (chainU ?step ?last N j) = I v.len from this k 0 (by simp) rfl
  intro N; induction N with
  --> ⊢ ∀ (j : ℕ), j + 0 = k → I (lanes b * j) = lanes b * j → min v.len (chainU … (fun x => cap b k) 0 j) = I v.len
  | zero => rintro j rfl e; have := sym v.len (lanes b * j); have := le v.len; simp only [chainU, cap, add_zero] at h ⊢; /-> j : ℕ;  v : Vec b (j + 0);  w : ∀ (j_1 : ℕ), findLane b p a (v.word j_1) = List.findIdx (fun l => p a (v.get (lanes b * j_1 + l))) (List.range (lanes b));  e : I (lanes b * j) = lanes b * j;  this✝ : min v.len (I (lanes b * j)) = min (lanes b * j) (I v.len);  this : I v.len ≤ v.len;  h : v.len ≤ lanes b * j  ⊢ min v.len (lanes b * j) = I v.len -/ omega
  | succ N ih =>
    --> N : ℕ
    --> ih : ∀ (j : ℕ), j + N = k → I (lanes b * j) = lanes b * j → min v.len (chainU (fun j rest => if v.len ≤ lanes b * j then v.len else have l := findLane b p a (v.word j); if l < lanes b then lanes b * j + l else rest ()) (fun x => cap b k) N j) = I v.len
    --> ⊢ ∀ (j : ℕ), j + (N + 1) = k → I (lanes b * j) = lanes b * j → min v.len (chainU … (fun x => cap b k) (N + 1) j) = I v.len
    intro j hj e
    --> j : ℕ;  hj : j + (N + 1) = k;  e : I (lanes b * j) = lanes b * j
    have := ih (j + 1) (by omega); have := sym v.len (lanes b * j + lanes b); have := le v.len; have := w j ▸ add (lanes b * j) (lanes b)
    --> this✝² : I (lanes b * (j + 1)) = lanes b * (j + 1) → min v.len (chainU (fun j rest => if v.len ≤ lanes b * j then v.len else have l := findLane b p a (v.word j); if l < lanes b then lanes b * j + l else rest ()) (fun x => cap b k) N (j + 1)) = I v.len
    --> this✝¹ : min v.len (I (lanes b * j + lanes b)) = min (lanes b * j + lanes b) (I v.len)
    --> this✝ : I v.len ≤ v.len
    --> this : I (lanes b * j + lanes b) = if I (lanes b * j) < lanes b * j then I (lanes b * j) else lanes b * j + findLane b p a (v.word j)
    have := le (lanes b * j + lanes b)
    --> this : I (lanes b * j + lanes b) ≤ lanes b * j + lanes b
    clear add sym w ih le; clear_value I; simp only [chainU, mul_add_one] at *; split_ifs at * <;> omega
theorem fold_eq {f : α → ℕ → ℕ → ℕ → ℕ} : v.fold f a x = (List.range (min v.len (cap b k))).foldl (fun s i => f a s i (v.get i)) x := by
  have h (m) : (List.range m).foldl (fun s j => foldLanes b f a s (lanes b * j) v.len (v.word j)) x =
      (List.range (min v.len (lanes b * m))).foldl (fun s i => f a s i (v.get i)) x := by
    induction m with
    --> ⊢ List.foldl … x (List.range 0) = List.foldl (fun s i => f a s i (v.get i)) x (List.range (min v.len (lanes b * 0)))
    | zero => simp
    | succ m ih =>
      --> ih : List.foldl (fun s j => foldLanes b f a s (lanes b * j) v.len (v.word j)) x (List.range m) = List.foldl (fun s i => f a s i (v.get i)) x (List.range (min v.len (lanes b * m)))
      --> ⊢ List.foldl … x (List.range (m + 1)) = List.foldl (fun s i => f a s i (v.get i)) x (List.range (min v.len (lanes b * (m + 1))))
      rw [List.range_succ, List.foldl_concat, ih, foldLanes, foldUpTo_eq,
        show min v.len (lanes b * (m + 1)) = min v.len (lanes b * m) + min (v.len - lanes b * m) (lanes b) by rw [mul_add_one]; /-> ⊢ min v.len (lanes b * m + lanes b) = min v.len (lanes b * m) + min (v.len - lanes b * m) (lanes b) -/ omega,
        List.range_add, List.foldl_append, List.foldl_map]
      exact List.foldl_ext _ _ _ fun s l hl => by rw [List.mem_range] at hl; /-> s l : ℕ;  hl : l < min (v.len - lanes b * m) (lanes b)  ⊢ f a s (lanes b * m + l) (lane b (v.word m) l) = f a s (min v.len (lanes b * m) + l) (v.get (min v.len (lanes b * m) + l)) -/ rw [min_eq_right (by omega), get_add (by omega)]
  rw [fold, foldUpTo_eq, h, mul_min, ← min_assoc]; congr 3
  --> ⊢ min v.len (lanes b * ((v.len + lanes b - 1) / lanes b)) = v.len
  have := Nat.lt_mul_div_succ (v.len + lanes b - 1) (lanes_pos b); rw [mul_add_one] at this; /-> this : v.len + lanes b - 1 < lanes b * ((v.len + lanes b - 1) / lanes b) + lanes b -/ omega
def sum (g : α → ℕ → ℕ → ℕ) (a : α) (v : Vec b k) := v.fold (fun a s i x => s + g a i x) a 0
theorem sum_eq {g : α → ℕ → ℕ → ℕ} : v.sum g a = ∑ i ∈ .range (min v.len (cap b k)), g a i (v.get i) := by
  rw [sum, fold_eq]; /-> ⊢ List.foldl (fun s i => s + g a i (v.get i)) 0 (List.range (min v.len (cap b k))) = … -/ induction min v.len (cap b k) <;> simp [List.range_succ, Finset.sum_range_succ, *]

/-- `v` holds as much of `l` as fits. -/
structure Rep (v : Vec b k) (l : List ℕ) : Prop where
  len : v.len = l.length
  get : ∀ i (h : i < l.length), i < cap b k → v.get i = l[i]
def toList (v : Vec b k) := (List.range v.len).map v.get
theorem rep_toList (v : Vec b k) : v.Rep v.toList := by constructor <;> simp [toList]

namespace Rep
variable {l l' : List ℕ} (h : v.Rep l)
theorem nil : (nil : Vec b k).Rep [] := by constructor <;> simp
theorem ofFn (hf : ∀ i < n, f i < 2 ^ b) : (ofFn b k n f).Rep ((List.range n).map f) :=
  ⟨by simp, fun i hi hc => by rw [get_ofFn hc, Nat.mod_eq_of_lt] <;> grind⟩
include h
theorem toList (hc : v.len ≤ cap b k) : v.toList = l := List.ext_getElem (by simp [Vec.toList, h.len]) (by grind [Vec.toList, Rep])
theorem take (n) : (v.take n).Rep (l.take n) := ⟨by simp [h.len], by grind [Rep, get_take]⟩
theorem resize (hc : n ≤ k ∨ v.len ≤ cap b k) : (v.resize n).Rep l :=
  ⟨h.len, fun i hi hn => (get_resize hn).trans (h.get i hi (by have := h.len; have := @Nat.mul_le_mul_left n k (lanes b); /-> this✝ : v.len = l.length;  this : n ≤ k → lanes b * n ≤ lanes b * k  ⊢ i < cap b k -/ grind))⟩
theorem set (i) (hx : x < 2 ^ b) : (v.set i x).Rep (l.set i x) :=
  ⟨by simp [h.len], fun j hj hc => by rw [get_set hc, x.mod_eq_of_lt hx]; /-> ⊢ (if j = i then x else v.get j) = (l.set i x)[j] -/ grind [Rep]⟩
theorem pushIf (c) (hx : c = true → v.len < cap b k → x < 2 ^ b) : (v.pushIf c x).Rep (if c then l ++ [x] else l) :=
  ⟨by cases c <;> simp [h.len], fun j hj hc => by rw [get_pushIf hc]; have := @Nat.mod_eq_of_lt x (2 ^ b); generalize 2 ^ b = B, x % _ = y at *; /-> B y : ℕ;  hx : c = true → v.len < cap b k → x < B;  this : x < B → y = x  ⊢ (if j = v.len then y else v.get j) = (if c = true then l ++ [x] else l)[j] -/ cases c <;> grind [Rep]⟩
theorem push (hx : v.len < cap b k → x < 2 ^ b) : (v.push x).Rep (l ++ [x]) := h.pushIf true fun _ => hx
theorem append (hu : u.Rep l') (hc : u.len ≤ cap b k' ∨ cap b k ≤ v.len + cap b k') : (v.append u).Rep (l ++ l') :=
  ⟨by simp [h.len, hu.len], fun j hj hc => by rw [get_append hc] <;> grind [Rep]⟩
theorem cons (hx : x < 2 ^ b) : (v.cons x).Rep (x :: l) :=
  ⟨by simp [h.len], fun j hj hc => by rw [get_cons hc, x.mod_eq_of_lt hx]; /-> ⊢ (if j = 0 then x else v.get (j - 1)) = (x :: l)[j] -/ grind [Rep]⟩
theorem drop (n) (hc : v.len ≤ cap b k) : (v.drop n).Rep (l.drop n) := ⟨by simp [h.len], fun j hj hc => by rw [get_drop hc]; /-> ⊢ v.get (n + j) = (List.drop n l)[j] -/ grind [Rep]⟩
theorem mapWords (P : ℕ → Prop) (g : ℕ → ℕ) (hF : ∀ n w f, Lanes b n w f → n ≤ lanes b → (∀ l < n, P (f l)) → Lanes b n (F a w) fun l => g (f l))
    (hP : ∀ x ∈ l, P x) : (v.mapWords F a).Rep (l.map g) :=
  ⟨by simp [h.len], fun j hj hc => by rw [get_mapWords P g hF hc] <;> clear hF <;> grind [Rep]⟩
theorem addConst (hx : ∀ y ∈ l, y + x < 2 ^ b) : (v.addConst x).Rep (l.map (· + x)) :=
  h.mapWords _ _ (fun _ _ _ hw hn hf => by
    --> ⊢ Lanes b x✝² (x✝¹ + splat b (x % 2 ^ b)) fun l => x✝ l + x
    refine (hw.add (.splat hn _ (x.mod_lt b.two_pow_pos)) ?_).congr ?_ <;> intro l hl <;> have := hf l hl <;> rw [x.mod_eq_of_lt] <;> omega) hx
theorem findIdx (p : α → ℕ → Bool) (a) (hc : v.len ≤ cap b k) : v.findIdx p a = l.findIdx (p a) := by rw [findIdx_eq hc, ← h.toList hc]; /-> ⊢ List.findIdx (p a) (List.map v.get (List.range v.len)) = List.findIdx (p a) v.toList -/ rfl
theorem idxOf (x) (hc : v.len ≤ cap b k) : v.idxOf x = l.idxOf x := h.findIdx _ x hc
omit h
variable {w : Vec 16 k} (hv : w.Rep l) (hm : m ≤ 128) (hl : ∀ s ∈ l, InBox m s) (hx : InBox m x)
include hv hm hl hx
theorem addSite : (w.addSite m x).Rep (l.map (addXY m · x)) :=
  hv.mapWords (InBox m) _ (fun _ _ _ hw hn hf => hw.addSites hn hm (fun l hl => (hf l hl).succ) hx) hl
theorem move (g) : (w.move m g x).Rep (l.map fun s => addXY m (turnXY m g s) x) :=
  hv.mapWords (InBox m) _ (fun _ _ _ hw hn hf => (hw.turnSites hn hm hf).addSites hn hm (fun l hl => (hf l hl).turn hm) hx) hl
end Rep
end Vec
end
end Ex
end

section -- Ex.Index
/-! Prefix sums, flatMap, filter and buckets.  With closed arguments they make top-level tables.  Otherwise bind them with `let`. -/
namespace Ex
noncomputable section
open Finset
variable {M : Type*} [AddCommMonoid M] {G R i j k m n r x : ℕ} {f item key : ℕ → ℕ} {few : Bool}

/-- Of the first `n` values of `f`, exactly the first `r` are below `x`. -/
def Cut (f : ℕ → ℕ) (n x r : ℕ) := r ≤ n ∧ ∀ i < n, f i < x ↔ i < r
@[code] def leap (f : ℕ → ℕ) (n x d a : ℕ) : ℕ := if d ≤ n - a ∧ f (a + d - 1) < x then a + d else a
@[code] def leaps (f : ℕ → ℕ) (n x d a : ℕ) : ℕ := leap f n x d <| leap f n x (d * 2) <| leap f n x (d * 4) <| leap f n x (d * 8) a
/-- Finds the cut, given that it is at least `a`.  Fast if it is near `a`.  Recursion would cost Lean a second for each `f`. -/
@[code] def advance (f : ℕ → ℕ) (n x a : ℕ) : ℕ :=
  if leap f n x 1 a = a then a else leaps f n x 1 <| if leap f n x 16 a = a then a
  else if n < 16 ^ 7 then foldU 6 (fun t => leaps f n x (16 ^ (6 - t))) a else ∑ i ∈ range n, (leap f n x 1 i - i)
theorem Cut.advance (h : Cut f n x r) (hi : i ≤ r) : advance f n x i = r := by
  have le := h.1
  --> le : r ≤ n
  have e {d} (a) (_ : 0 < d) : leap f n x d a = a + d ∧ a + d ≤ r ∨ leap f n x d a = a ∧ r < a + d := by
    have := h.2 (a + d - 1); unfold leap; /-> this : a + d - 1 < n → (f (a + d - 1) < x ↔ a + d - 1 < r)  ⊢ (if d ≤ n - a ∧ f (a + d - 1) < x then a + d else a) = a + d ∧ a + d ≤ r ∨ (if d ≤ n - a ∧ f (a + d - 1) < x then a + d else a) = a ∧ r < a + d -/ split <;> omega
  have s {d D a} (_ : a ≤ r ∧ r < a + D) (_ : D = d * 2) : leap f n x d a ≤ r ∧ r < leap f n x d a + d := by have := @e d a; /-> this : 0 < d → leap f n x d a = a + d ∧ a + d ≤ r ∨ leap f n x d a = a ∧ r < a + d -/ omega
  replace s {d a} (h : a ≤ r ∧ r < a + d * 16) : leaps f n x d a ≤ r ∧ r < leaps f n x d a + d := s (s (s (s h (by omega)) (by omega)) (by omega)) rfl
  unfold Ex.advance; split; have := e i one_pos; /-> h✝ : leap f n x 1 i = i;  this : leap f n x 1 i = i + 1 ∧ i + 1 ≤ r ∨ leap f n x 1 i = i ∧ r < i + 1  ⊢ i = r -/ omega
  --> h✝ : ¬leap f n x 1 i = i
  --> ⊢ leaps f n x 1 (if leap f n x 16 i = i then i else if n < 16 ^ 7 then foldU 6 (fun t => leaps f n x (16 ^ (6 - t))) i else ∑ i ∈ range n, (leap f n x 1 i - i)) = r
  refine (s ?_).elim fun a b => a.antisymm (Nat.le_of_lt_succ b)
  --> ⊢ … ≤ r ∧ r < (if leap f n x 16 i = i then i else if n < 16 ^ 7 then foldU 6 (fun t => leaps f n x (16 ^ (6 - t))) i else ∑ i ∈ range n, (leap f n x 1 i - i)) + 1 * 16
  split_ifs
  --> h✝ : leap f n x 16 i = i  ⊢ i ≤ r ∧ r < i + 1 * 16
  · have := @e 16 i; /-> this : 0 < 16 → leap f n x 16 i = i + 16 ∧ i + 16 ≤ r ∨ leap f n x 16 i = i ∧ r < i + 16 -/ omega
  --> h✝¹ : ¬leap f n x 16 i = i;  h✝ : n < 16 ^ 7  ⊢ … ≤ r ∧ r < … + 1 * 16
  · exact foldU_induct 6 (fun t a => a ≤ r ∧ r < a + 16 ^ (7 - t)) (by omega) fun t l a h => by rw [Nat.succ_sub l.le] at h; rw [Nat.succ_sub_succ]; /-> t : ℕ;  l : t < 6;  a : ℕ;  h : a ≤ r ∧ r < a + 16 ^ (6 - t).succ  ⊢ leaps f n x (16 ^ (6 - t)) a ≤ r ∧ r < leaps f n x (16 ^ (6 - t)) a + 16 ^ (6 - t) -/ exact s h
  --> h✝¹ : ¬leap f n x 16 i = i;  h✝ : ¬n < 16 ^ 7
  --> ⊢ ∑ i ∈ range n, (leap f n x 1 i - i) ≤ r ∧ r < ∑ i ∈ range n, (leap f n x 1 i - i) + 1 * 16
  · rw [sum_range_induction _ (min r) r.min_zero n fun k _ => by have := e k one_pos; omega]; /-> ⊢ min r n ≤ r ∧ r < min r n + 1 * 16 -/ omega
attribute [irreducible] advance

/-- The cut at each `x ≤ m`, from a table of every `G`th one. -/
def cuts (G n m : ℕ) (f : ℕ → ℕ) : ℕ → ℕ :=
  let T := tabled (m / G + 1) fun q => advance f n (G * q) 0
  fun x => if G = 1 then T x else advance f n x (T (x / G))
theorem cuts_eq {r : ℕ → ℕ} (h : ∀ x, Cut f n x (r x)) : cuts G n m f x = r x := by
  have mono {x y} (_ : x ≤ y) : r x ≤ r y := by have := (h x).1; have := (h x).2 (r y); have := (h y).2 (r y); /-> this✝¹ : r x ≤ n;  this✝ : r y < n → (f (r y) < x ↔ r y < r x);  this : r y < n → (f (r y) < y ↔ r y < r y) -/ omega
  simp only [cuts, tabled_eq, (h _).advance (Nat.zero_le _)]
  --> ⊢ (if G = 1 then r (G * x) else advance f n x (r (G * (x / G)))) = r x
  split_ifs with hG; /-> hG : G = 1  ⊢ r (G * x) = r x -/ rw [hG, one_mul]
  --> hG : ¬G = 1  ⊢ advance f n x (r (G * (x / G))) = r x
  exact (h _).advance (mono (x.mul_div_le G))

def prefixSums (n : ℕ) (f : ℕ → ℕ) := tabledRec (n + 1) fun T i => if i = 0 then 0 else T (i - 1) + f (i - 1)
@[code] def stretch (f : ℕ → ℕ) (a m : ℕ) := ∑ i ∈ range m, f (a + i)
def blockSums (n : ℕ) (f : ℕ → ℕ) :=
  let B := tabled (n / 512 + 1) fun j => stretch f (512 * j) (if j < n / 512 then 512 else 0)
  tabled (n + 1) fun i => let j := min i n / 512; ∑ k ∈ range j, B k + stretch f (512 * j) (i - 512 * j)
/-- A table of `n + 1` entries.  `few` avoids recursion, but calls `f` 256 times for each: use it below a million. -/
def partialSums (few : Bool) (n : ℕ) (f : ℕ → ℕ) := if few then blockSums n f else prefixSums n f
@[simp] theorem partialSums_eq : partialSums few n f i = ∑ j ∈ range i, f j := by
  cases few
  --> ⊢ partialSums false n f i = ∑ j ∈ range i, f j
  · change prefixSums n f i = _; rw [prefixSums, tabledRec_eq]; /-> ⊢ fixT (fun T i => if i = 0 then 0 else T (i - 1) + f (i - 1)) i = ∑ j ∈ range i, f j -/ induction i <;> rw [fixT] <;> simp [*, sum_range_succ]
  --> ⊢ partialSums true n f i = ∑ j ∈ range i, f j
  simp only [partialSums, if_true, blockSums, tabled_eq, stretch]
  --> ⊢ ∑ j ∈ range (min i n / 512), ∑ i ∈ range (if j < n / 512 then 512 else 0), f (512 * j + i) + ∑ i_1 ∈ range (i - 512 * (min i n / 512)), f (512 * (min i n / 512) + i_1) = ∑ j ∈ range i, f j
  rw [sum_range_induction _ (fun k => ∑ j ∈ range (512 * k), f j) rfl _ fun k _ => by rw [if_pos (by omega)]; /-> k : ℕ;  x✝ : k < min i n / 512  ⊢ ∑ j ∈ range (512 * (k + 1)), f j = ∑ j ∈ range (512 * k), f j + ∑ i ∈ range 512, f (512 * k + i) -/ exact sum_range_add _ (512 * k) 512,
    ← sum_range_add, Nat.add_sub_cancel' (by omega)]
@[simp] theorem prefixSums_eq : prefixSums n f i = ∑ j ∈ range i, f j := partialSums_eq (n := n) (few := false)
@[code] theorem partialSums_lit : partialSums few (lit n) f =
    if n < 512 then tabled (n + 1) fun i => ∑ j ∈ range i, f j else if n < 500000 then blockSums n f else prefixSums n f := by
  funext i; rw [partialSums_eq]; split_ifs; /-> i : ℕ;  h✝ : n < 512  ⊢ ∑ j ∈ range i, f j = tabled (n + 1) (fun i => ∑ j ∈ range i, f j) i -/ exacts [rfl, (partialSums_eq (few := true)).symm, prefixSums_eq.symm]

/-- Numbers the pairs `i < n`, `j < count i` as `start i + j`.  `owner p` is cheap if `G` is at most twice the mean count. -/
structure Ragged where
  start : ℕ → ℕ
  owner : ℕ → ℕ
def ragged (G n : ℕ) (count : ℕ → ℕ) (few := false) : Ragged :=
  let S := partialSums few n count
  let C := cuts G n (S n) fun i => S (i + 1)
  ⟨S, fun p => C (p + 1)⟩
@[simp] theorem ragged_start : (ragged G n f few).start i = ∑ j ∈ range i, f j := partialSums_eq (n := n)
theorem ragged_owner (hi : i < n) (hj : j < f i) : (ragged G n f few).owner (∑ j ∈ range i, f j + j) = i := by
  have mono {a b} (h : a ≤ b) : partialSums few n f a ≤ partialSums few n f b := by simpa using sum_le_sum_of_subset (range_mono h)
  have (x m : ℕ) : ∃ r, Cut (fun i => partialSums few n f (i + 1)) m x r := by
    induction m with
    --> ⊢ ∃ r, Cut (fun i => partialSums few n f (i + 1)) 0 x r
    | zero => exact ⟨0, le_rfl, by simp⟩
    | succ m ih =>
      --> ih : ∃ r, Cut (fun i => partialSums few n f (i + 1)) m x r
      --> ⊢ ∃ r, Cut (fun i => partialSums few n f (i + 1)) (m + 1) x r
      obtain ⟨r, h1, h2⟩ := ih
      --> r : ℕ;  h1 : r ≤ m;  h2 : ∀ i < m, (fun i => partialSums few n f (i + 1)) i < x ↔ i < r
      refine ⟨if partialSums few n f (m + 1) < x then m + 1 else r, by split_ifs <;> omega, fun i hi => ?_⟩
      --> hi✝ : i✝ < n;  hj : j < f i✝;  hi : i < m + 1
      --> ⊢ (fun i => partialSums few n f (i + 1)) i < x ↔ i < if partialSums few n f (m + 1) < x then m + 1 else r
      have := mono hi; clear mono; /-> this : partialSums few n f i.succ ≤ partialSums few n f (m + 1) -/ grind
  choose r h using (this · n)
  --> r : ℕ → ℕ;  h : ∀ (x : ℕ), Cut (fun i => partialSums few n f (i + 1)) n x (r x)
  refine (cuts_eq h).trans ?_
  --> ⊢ r (∑ j ∈ range i, f j + j + 1) = i
  obtain ⟨-, h⟩ := h (∑ j ∈ range i, f j + j + 1)
  --> h : ∀ i_1 < n, … i_1 < ∑ j ∈ range i, f j + j + 1 ↔ i_1 < r (∑ j ∈ range i, f j + j + 1)
  have a := h i hi; have b := h (i - 1) (by omega)
  --> a : (fun i => partialSums few n f (i + 1)) i < ∑ j ∈ range i, f j + j + 1 ↔ i < r (∑ j ∈ range i, f j + j + 1)
  --> b : (fun i => partialSums few n f (i + 1)) (i - 1) < ∑ j ∈ range i, f j + j + 1 ↔ i - 1 < r (∑ j ∈ range i, f j + j + 1)
  cases i <;> simp [sum_range_succ] at a b hj ⊢ <;> omega
theorem ragged_list {α} (g : ℕ → ℕ → α) (hm : m ≤ n) : let F := ragged G n f few
    (List.range (F.start m)).map (fun p => g (F.owner p) (p - F.start (F.owner p))) = (List.range m).flatMap fun i => (List.range (f i)).map (g i) := by
  induction m with
  --> hm : 0 ≤ n
  --> ⊢ let F := ragged G n f few; List.map … (List.range (F.start 0)) = List.flatMap … (List.range 0)
  | zero => simp
  | succ m ih =>
    --> ih : m ≤ n → let F := ragged G n f few; List.map (fun p => g (F.owner p) (p - F.start (F.owner p))) (List.range (F.start m)) = List.flatMap (fun i => List.map (g i) (List.range (f i))) (List.range m)
    --> hm : m + 1 ≤ n
    --> ⊢ let F := ragged G n f few; List.map … (List.range (F.start (m + 1))) = List.flatMap … (List.range (m + 1))
    rw [List.range_succ, List.flatMap_append, ← ih (by omega)]
    --> ⊢ let F := ragged G n f few; … = List.map (fun p => g ((ragged G n f few).owner p) (p - (ragged G n f few).start ((ragged G n f few).owner p))) (List.range ((ragged G n f few).start m)) ++ List.flatMap … [m]
    simp +contextual [sum_range_succ, List.range_add, ragged_owner hm]
theorem ragged_mem (h : x < (ragged G n f few).start n) : ∃ i < n, ∃ j < f i, x = ∑ j ∈ range i, f j + j ∧ (ragged G n f few).owner x = i := by
  suffices ∃ i < n, ∃ j < f i, x = ∑ j ∈ range i, f j + j from have ⟨i, hi, j, hj, e⟩ := this; ⟨i, hi, j, hj, e, e ▸ ragged_owner hi hj⟩
  rw [ragged_start] at h; induction n with
  --> h : x < ∑ j ∈ range 0, f j  ⊢ ∃ i < 0, ∃ j < f i, x = ∑ j ∈ range i, f j + j
  | zero => simp at h
  | succ n ih =>
    --> ih : x < ∑ j ∈ range n, f j → ∃ i < n, ∃ j < f i, x = ∑ j ∈ range i, f j + j
    --> h : x < ∑ j ∈ range (n + 1), f j  ⊢ ∃ i < n + 1, ∃ j < f i, x = ∑ j ∈ range i, f j + j
    rw [sum_range_succ] at h; rcases x.lt_or_ge (∑ j ∈ range n, f j) with h' | h'
    --> h : x < ∑ x ∈ range n, f x + f n;  h' : x < ∑ j ∈ range n, f j
    exacts [(ih h').imp fun _ => .imp_left (by omega), ⟨n, by omega, x - ∑ j ∈ range n, f j, by omega⟩]
theorem ragged_sum (g : ℕ → ℕ → M) (hm : m ≤ n) : let F := ragged G n f few
    ∑ p ∈ range (F.start m), g (F.owner p) (p - F.start (F.owner p)) = ∑ i ∈ range m, ∑ j ∈ range (f i), g i j :=
  (congrArg List.sum (ragged_list g hm)).trans (by rw [List.flatMap_def, List.sum_flatten, List.map_map]; /-> ⊢ (List.map (List.sum ∘ fun i => List.map (g i) (List.range (f i))) (List.range m)).sum = ∑ i ∈ range m, ∑ j ∈ range (f i), g i j -/ rfl)

/-- `get` is computed on demand (~40 ns); table it if it is read more than once. -/
structure Filtered where
  len : ℕ
  get : ℕ → ℕ
def Filtered.toList (a : Filtered) := (List.range a.len).map a.get
/-- The positions of the set bits of `m` words. -/
def filterBits (m : ℕ) (word : ℕ → ℕ) (few := false) : Filtered :=
  let W := tabled m word
  let F := ragged 4 m (fun j => popcount (W j)) few
  ⟨F.start m, fun p => let j := F.owner p; 64 * j + nthBit (W j) (p - F.start j)⟩
theorem filterBits_list (P : ℕ → Prop) [DecidablePred P] (h : ∀ j < m, Lanes 1 64 (f j) fun t => if P (64 * j + t) then 1 else 0) :
    (filterBits m f few).toList = (List.range (64 * m)).filter P := by
  have c {j} (hj : j < m) (t) (ht : t ≤ 64) : Nat.count P (64 * j + t) = Nat.count P (64 * j) + Nat.count ((f j).testBit ·) t := by
    rw [count_bits]; induction t with
    --> ht : 0 ≤ 64  ⊢ Nat.count P (64 * j + 0) = Nat.count P (64 * j) + ∑ i ∈ range 0, lane 1 (f j) i
    | zero => rfl
    --> ih : t ≤ 64 → Nat.count P (64 * j + t) = Nat.count P (64 * j) + ∑ i ∈ range t, lane 1 (f j) i
    --> ht : t + 1 ≤ 64
    --> ⊢ Nat.count P (64 * j + (t + 1)) = Nat.count P (64 * j) + ∑ i ∈ range (t + 1), lane 1 (f j) i
    | succ t ih => rw [← add_assoc, Nat.count_succ, ih (by omega), sum_range_succ, h j hj t ht, add_assoc]
  have s (j) (hj : j ≤ m) : ∑ j ∈ range j, popcount (f j) = Nat.count P (64 * j) :=
    sum_range_induction _ (fun j => Nat.count P (64 * j)) rfl j fun k _ => c (by omega) 64 le_rfl
  have g (i) (hi : i < 64 * m) (p : P i) : (filterBits m f few).get (Nat.count P i) = i := by
    obtain ⟨j, t, hj, ht, rfl⟩ : ∃ j t, j < m ∧ t < 64 ∧ i = 64 * j + t := ⟨i / 64, i % 64, by omega⟩
    --> ⊢ (filterBits m f few).get (Nat.count P (64 * j + t)) = 64 * j + t
    have b : (f j).testBit t := by simpa [lane, p, Nat.testBit_eq_decide_div_mod_eq] using h j hj t ht
    simp [c hj t ht.le, ← s j hj.le, filterBits, ragged_owner (f := fun j => popcount (f j)) hj (Nat.count_strict_mono b ht), nthBit_count ht b]
  rw [Filtered.toList, show (filterBits m f few).len = _ from (@ragged_start 4 m m _ few).trans (s m le_rfl)]
  --> ⊢ List.map (filterBits m f few).get (List.range (Nat.count P (64 * m))) = …
  generalize 64 * m = n at g; induction n with
  --> g : ∀ i < 0, P i → (filterBits m f few).get (Nat.count P i) = i
  --> ⊢ List.map (filterBits m f few).get (List.range (Nat.count P 0)) = List.filter (fun b => decide (P b)) (List.range 0)
  | zero => rfl
  --> n : ℕ
  --> ih : (∀ i < n, P i → (filterBits m f few).get (Nat.count P i) = i) → List.map (filterBits m f few).get (List.range (Nat.count P n)) = List.filter (fun b => decide (P b)) (List.range n)
  --> g : ∀ i < n + 1, P i → (filterBits m f few).get (Nat.count P i) = i
  --> ⊢ List.map (filterBits m f few).get (List.range (Nat.count P (n + 1))) = List.filter (fun b => decide (P b)) (List.range (n + 1))
  | succ n ih => by_cases p : P n <;> simp [Nat.count_succ, List.range_succ, p, g, ih fun i _ => g i (by omega)]
theorem filter_range (P : ℕ → Prop) [DecidablePred P] (h : n ≤ m) : (List.range m).filter (fun i => i < n ∧ P i) = (List.range n).filter P := by
  rw [← Nat.add_sub_cancel' h, List.range_add, List.filter_append, List.filter_congr (q := P) (by simp +contextual)]; /-> ⊢ … ++ List.filter (fun i => decide (i < n ∧ P i)) (List.map (fun x => n + x) (List.range (m - n))) = List.filter (fun b => decide (P b)) (List.range n) -/ simp

/-- The `i < n` with `p i`.  Calls `p` once for each `i`. -/
def filtered (n : ℕ) (p : ℕ → Bool) := filterBits (few := true) (n / 64 + 1) fun j => ∑ t ∈ range 64, if 64 * j + t < n ∧ p (64 * j + t) then pow2 t else 0
theorem filtered_list (n p) : (filtered n p).toList = (List.range n).filter p := by
  rw [filtered, filterBits_list (fun i => i < n ∧ p i), filter_range _ (by omega)]; /-> ⊢ List.filter (fun b => decide (p b = true)) (List.range n) = List.filter p (List.range n) -/ simp
  --> ⊢ ∀ j < n / 64 + 1, Lanes 1 64 (∑ t ∈ range 64, if 64 * j + t < n ∧ p (64 * j + t) = true then pow2 t else 0) fun t => if 64 * j + t < n ∧ p (64 * j + t) = true then 1 else 0
  exact fun j _ => .of_modEq (fun _ _ => by split_ifs <;> omega) (by simp [ofLanes]; /-> j : ℕ;  x✝ : j < n / 64 + 1  ⊢ (∑ x ∈ range 64, if 64 * j + x < n ∧ p (64 * j + x) = true then 2 ^ x else 0) ≡ ∑ l ∈ range 64, if 64 * j + l < n ∧ p (64 * j + l) = true then 2 ^ l else 0 [MOD 18446744073709551616] -/ rfl)
theorem sum_of_filter {p : ℕ → Bool} (h : (List.range m).map f = ((List.range n).map item).filter p) (g : ℕ → M) :
    ∑ k ∈ range m, g (f k) = ∑ i ∈ range n, if p (item i) then g (item i) else 0 := by
  have := congrArg (fun l => (l.map g).sum) h
  --> this : (List.map g (List.map f (List.range m))).sum = (List.map g (List.filter p (List.map item (List.range n)))).sum
  simp only [List.filter_map, List.map_map] at this
  --> this : (List.map (g ∘ f) (List.range m)).sum = (List.map (g ∘ item) (List.filter (p ∘ item) (List.range n))).sum
  refine this.trans ?_; clear this h
  --> ⊢ (List.map (g ∘ item) (List.filter (p ∘ item) (List.range n))).sum = …
  induction n with | zero => rfl | succ n ih => cases h : p (item n) <;> simp [List.range_succ, sum_range_succ, h, ih]
theorem filtered_sum (n p) (g : ℕ → M) : ∑ k ∈ range (filtered n p).len, g ((filtered n p).get k) = ∑ i ∈ range n, if p i then g i else 0 :=
  sum_of_filter (item := id) ((filtered_list n p).trans (by simp)) g

@[code] def byteIs (d w : ℕ) := inlined (atLeast 8 127 (field 8 0 7 (w + splat 8 (127 - d % 128))))
def radixPass (R n : ℕ) (digit item : ℕ → ℕ) :=
  let m := n / 64 + 1
  let D := tabled (8 * m) fun j => let i := 64 * (j / 8) + j % 8; ofLanes 8 8 fun l => if i + 8 * l < n then digit (item (i + 8 * l)) % R else R
  let F := filterBits (m * R) fun j => ofLanes 1 8 fun t => byteIs (j / m) (D (8 * (j % m) + t))
  tabled n fun p => item (F.get p % (64 * m))
def grouped (key : ℕ → ℕ) (l : List ℕ) (n : ℕ) := (List.range n).flatMap fun h => l.filter (key · = h)
theorem range_mul_eq : List.range (m * n) = (List.range n).flatMap fun d => (List.range m).map (m * d + ·) := by
  induction n <;> simp [mul_add, List.range_add, *]
theorem grouped_length {l} : (grouped key l n).length = l.countP (key · < n) := by
  induction n with
  --> ⊢ (grouped key l 0).length = List.countP (fun x => decide (key x < 0)) l
  | zero => simp [grouped]
  | succ n ih =>
    --> ih : (grouped key l n).length = List.countP (fun x => decide (key x < n)) l
    --> ⊢ (grouped key l (n + 1)).length = List.countP (fun x => decide (key x < n + 1)) l
    rw [grouped, List.range_succ, List.flatMap_append, List.length_append, ← grouped, ih, List.flatMap_singleton]; clear ih
    --> ⊢ List.countP (fun x => decide (key x < n)) l + (List.filter (fun x => decide (key x = n)) l).length = …
    induction l <;> grind
theorem radixPass_list (hR : 0 < R ∧ R < 128) : (List.range n).map (radixPass R n key item) = grouped (key · % R) ((List.range n).map item) R := by
  unfold radixPass; extract_lets m D F
  --> m : ℕ;  D : ℕ → ℕ;  F : Filtered
  --> ⊢ List.map (tabled n fun p => item (F.get p % (64 * m))) (List.range n) = …
  have hm : 0 < m := by omega
  suffices F.toList.map (fun i => item (i % (64 * m))) = grouped (key · % R) ((List.range n).map item) R by
    --> this : List.map (fun i => item (i % (64 * m))) F.toList = grouped (fun x => key x % R) (List.map item (List.range n)) R
    have e : F.len = n := by simpa [Filtered.toList, grouped_length, Nat.mod_lt _ hR.1] using congrArg List.length this
    simp [← this, Filtered.toList, e]
  rw [filterBits_list fun i => i % (64 * m) < n ∧ key (item (i % (64 * m))) % R = i / (64 * m)]
  --> ⊢ List.map (fun i => item (i % (64 * m))) (List.filter (fun b => decide (b % (64 * m) < n ∧ key (item (b % (64 * m))) % R = b / (64 * m))) (List.range (64 * (m * R)))) = …
  · rw [← mul_assoc, range_mul_eq, List.filter_flatMap, List.map_flatMap]
    --> ⊢ List.flatMap (fun a => List.map (fun i => item (i % (64 * m))) (List.filter … (List.map (fun x => 64 * m * a + x) (List.range (64 * m))))) (List.range R) = …
    refine List.flatMap_congr fun d _ => ?_
    --> d : ℕ;  x✝ : d ∈ List.range R
    --> ⊢ List.map (fun i => item (i % (64 * m))) (List.filter … (List.map (fun x => 64 * m * d + x) (List.range (64 * m)))) = List.filter (fun x => decide ((fun x => key x % R) x = d)) (List.map item (List.range n))
    simp only [List.filter_map, List.map_map, Function.comp_def]
    --> ⊢ List.map (fun x => item ((64 * m * d + x) % (64 * m))) (List.filter (fun x => decide ((64 * m * d + x) % (64 * m) < n ∧ key (item ((64 * m * d + x) % (64 * m))) % R = (64 * m * d + x) / (64 * m))) (List.range (64 * m))) = List.map item (List.filter (fun x => decide (key (item x) % R = d)) (List.range n))
    rw [← filter_range _ (show n ≤ 64 * m by omega), List.filter_congr, List.map_congr_left] <;>
      simp +contextual [Nat.mod_eq_of_lt, Nat.mul_add_div, hm, Nat.div_eq_of_lt]
  --> ⊢ ∀ j < m * R, Lanes 1 64 (ofLanes 1 8 fun t => byteIs (j / m) (D (8 * (j % m) + t))) fun t => if (64 * j + t) % (64 * m) < n ∧ key (item ((64 * j + t) % (64 * m))) % R = (64 * j + t) / (64 * m) then 1 else 0
  intro j hj
  --> j : ℕ;  hj : j < m * R
  have hd := Nat.div_lt_of_lt_mul hj
  --> hd : j / m < R
  let a (i) := if i < n then key (item i) % R else R
  have ha (i) : a i ≤ R := by have := (key (item i)).mod_lt hR.1; simp only [a]; /-> this : key (item i) % R < R  ⊢ (if i < n then key (item i) % R else R) ≤ R -/ split_ifs <;> omega
  let flag (l t) := if a (64 * (j % m) + t + 8 * l) = j / m then 1 else 0
  have lt (l T t) (_ : t < T) : flag l t < 2 ^ 1 := by simp only [flag]; /-> ⊢ (if a (64 * (j % m) + t + 8 * l) = j / m then 1 else 0) < 2 ^ 1 -/ split_ifs <;> decide
  have w (t) (ht : t < 8) : Lanes 8 8 (byteIs (j / m) (D (8 * (j % m) + t))) (flag · t) := by
    have : Lanes 8 8 (D (8 * (j % m) + t)) fun l => a (64 * (j % m) + t + 8 * l) :=
      .of_modEq (fun _ _ => (ha _).trans_lt (by omega)) (by simp [D, Nat.mul_add_div, t.div_eq_of_lt ht, t.mod_eq_of_lt ht]; /-> ⊢ (ofLanes 8 8 fun l => if 64 * (j % m) + t + 8 * l < n then key (item (64 * (j % m) + t + 8 * l)) % R else R) ≡ ofLanes 8 8 fun l => a (64 * (j % m) + t + 8 * l) [MOD 18446744073709551616] -/ rfl)
    rw [byteIs, inlined_eq]
    --> ⊢ Lanes 8 8 (atLeast 8 127 (field 8 0 7 (D (8 * (j % m) + t) + splat 8 (127 - j / m % 128)))) fun x => flag x t
    refine (((this.add (.splat le_rfl (127 - j / m % 128)) ?_).field le_rfl 0 7).atLeast le_rfl 127 ?_).congr ?_ <;>
      intro l _ <;> have := ha (64 * (j % m) + t + 8 * l)
    --> l : ℕ;  a✝ : l < 8;  this : a (64 * (j % m) + t + 8 * l) ≤ R
    --> ⊢ a (64 * (j % m) + t + 8 * l) + (127 - j / m % 128) < 2 ^ 8
    omega; omega; /-> l : ℕ;  a✝ : l < 8;  this : a (64 * (j % m) + t + 8 * l) ≤ R  ⊢ (if 127 ≤ (a (64 * (j % m) + t + 8 * l) + (127 - j / m % 128)) / 2 ^ 0 % 2 ^ 7 then 1 else 0) = flag l t -/ exact if_congr (by generalize j / m = d at *; omega) rfl rfl
  have s (T) (hT : T ≤ 8) : Lanes 8 8 (ofLanes 1 T fun t => byteIs (j / m) (D (8 * (j % m) + t))) fun l => ofLanes 1 T (flag l) := by
    induction T with
    --> hT : 0 ≤ 8
    --> ⊢ Lanes 8 8 (ofLanes 1 0 fun t => byteIs (j / m) (D (8 * (j % m) + t))) fun l => ofLanes 1 0 (flag l)
    | zero => simp [Lanes]
    | succ T ih =>
      --> ih : T ≤ 8 → Lanes 8 8 (ofLanes 1 T fun t => byteIs (j / m) (D (8 * (j % m) + t))) fun l => ofLanes 1 T (flag l)
      --> hT : T + 1 ≤ 8  ⊢ Lanes 8 8 (ofLanes 1 (T + 1) …) fun l => ofLanes 1 (T + 1) (flag l)
      have (l) (_ : l < 8) : _ < 2 ^ 8 := (ofLanes_lt (lt l (T + 1))).trans_le (Nat.pow_le_pow_right two_pos (by omega))
      --> this : ∀ l < 8, ofLanes 1 (T + 1) (flag l) < 2 ^ 8
      simp only [ofLanes_succ] at this ⊢
      --> this : ∀ l < 8, ofLanes 1 T (flag l) + flag l T * 2 ^ (1 * T) < 2 ^ 8
      --> ⊢ Lanes 8 8 ((ofLanes 1 T …) + byteIs (j / m) (D (8 * (j % m) + T)) * 2 ^ (1 * T)) fun l => ofLanes 1 T (flag l) + flag l T * 2 ^ (1 * T)
      exact (ih (by omega)).add ((w T hT).mul _ fun l hl => le_add_self.trans_lt (this l hl)) this
  intro t ht
  --> t : ℕ;  ht : t < 64  ⊢ lane 1 … t = (fun t => …) t
  rw [← t.mod_add_div 8, ← lane_lane (t.mod_lt (by omega)), s 8 le_rfl _ (by omega), lane_ofLanes (lt _ _), if_pos (by omega)]
  --> ⊢ flag (t / 8) (t % 8) = … (t % 8 + 8 * (t / 8))
  refine if_congr ?_ rfl rfl
  --> ⊢ a (64 * (j % m) + t % 8 + 8 * (t / 8)) = j / m ↔ (64 * j + (t % 8 + 8 * (t / 8))) % (64 * m) < n ∧ key (item ((64 * j + (t % 8 + 8 * (t / 8))) % (64 * m))) % R = (64 * j + (t % 8 + 8 * (t / 8))) / (64 * m)
  simp only [a, add_assoc, t.mod_add_div, Nat.mod_mul, ← Nat.div_div_eq_div_mul, show (64 * j + t) / 64 = j by omega,
    show (64 * j + t) % 64 = t by omega, add_comm t]
  --> ⊢ (if 64 * (j % m) + t < n then key (item (64 * (j % m) + t)) % R else R) = j / m ↔ 64 * (j % m) + t < n ∧ key (item (64 * (j % m) + t)) % R = j / m
  split_ifs <;> omega

/-- Bucket `h` holds `item p` for `start h ≤ p < start (h + 1)`, in the original order. -/
structure Buckets where
  start : ℕ → ℕ
  item : ℕ → ℕ
def Buckets.size (B : Buckets) (h : ℕ) := B.start (h + 1) - B.start h
/-- Sorts the words `item i`, `i < n`, by `key word % R ^ k`, in `k` passes.  `R` (best 16..32) and `k` must be numerals, `key` and `item` cheap. -/
def buckets (R k n : ℕ) (key item : ℕ → ℕ) : Buckets :=
  let A := foldU k (fun t a => radixPass R n (key · / R ^ t) a) item
  ⟨cuts 1 n (R ^ k) fun p => key (A p) % R ^ k, A⟩
variable (hR : 0 < R ∧ R < 128)
include hR
theorem buckets_items : (List.range n).map (buckets R k n key item).item = grouped (key · % R ^ k) ((List.range n).map item) (R ^ k) := by
  refine foldU_induct k (fun k A => (List.range n).map A = grouped (key · % R ^ k) _ (R ^ k)) (by simp [grouped, Nat.mod_one]) fun t _ A h => ?_
  --> t : ℕ;  x✝ : t < k;  A : ℕ → ℕ
  --> h : List.map A (List.range n) = grouped (fun x => key x % R ^ t) (List.map item (List.range n)) (R ^ t)
  --> ⊢ List.map (radixPass R n (fun x => key x / R ^ t) A) (List.range n) = grouped (fun x => key x % R ^ (t + 1)) (List.map item (List.range n)) (R ^ (t + 1))
  simp only [radixPass_list hR, h, grouped, pow_succ, range_mul_eq, List.flatMap_assoc, List.filter_flatMap, List.flatMap_map, List.filter_filter]
  --> ⊢ List.flatMap (fun h => List.flatMap (fun a => List.filter (fun a_1 => decide (key a_1 / R ^ t % R = h) && decide (key a_1 % R ^ t = a)) (List.map item (List.range n))) (List.range (R ^ t))) (List.range R) = List.flatMap (fun x => List.flatMap (fun a => List.filter (fun x_1 => decide (key x_1 % (R ^ t * R) = R ^ t * x + a)) (List.map item (List.range n))) (List.range (R ^ t))) (List.range R)
  refine List.flatMap_congr fun d _ => List.flatMap_congr fun e he => List.filter_congr fun x _ => ?_
  --> d : ℕ;  x✝¹ : d ∈ List.range R;  e : ℕ;  he : e ∈ List.range (R ^ t);  x : ℕ
  --> x✝ : x ∈ List.map item (List.range n)
  --> ⊢ (decide (key x / R ^ t % R = d) && decide (key x % R ^ t = e)) = decide (key x % (R ^ t * R) = R ^ t * d + e)
  have := Nat.div_mod_unique (a := key x % (R ^ t * R)) (c := e) (d := d) (pow_pos hR.1 t)
  --> this : key x % (R ^ t * R) / R ^ t = d ∧ key x % (R ^ t * R) % R ^ t = e ↔ e + R ^ t * d = key x % (R ^ t * R) ∧ e < R ^ t
  rw [Bool.eq_iff_iff]; /-> ⊢ … = true ↔ … = true -/ simpa [Nat.mod_mul_right_div_self, List.mem_range.1 he, add_comm] using this.trans (and_congr_left' eq_comm)
theorem buckets_start : (buckets R k n key item).start x = ((List.range n).map item).countP (key · % R ^ k < x) := by
  refine @cuts_eq 1 (R ^ k) n x (fun p => key ((buckets R k n key item).item p) % R ^ k) (fun x => ((List.range n).map item).countP (key · % R ^ k < x))
    fun x => ⟨List.countP_le_length.trans (by simp), fun i hi => ?_⟩
  --> i : ℕ;  hi : i < n  ⊢ (fun p => key ((buckets R k n key item).item p) % R ^ k) i < x ↔ i < …
  rcases le_total x (R ^ k) with h | h
  --> h : x ≤ R ^ k
  · have e := congrArg (·[i]?) (@buckets_items R k n item key hR)
    --> e : (List.map (buckets R k n key item).item (List.range n))[i]? = (grouped (fun x => key x % R ^ k) (List.map item (List.range n)) (R ^ k))[i]?
    simp only [List.getElem?_map, List.getElem?_range hi, Option.map_some] at e
    --> e : some ((buckets R k n key item).item i) = …
    rw [grouped, ← congrArg List.range (Nat.add_sub_cancel' h), List.range_add, List.flatMap_append, List.getElem?_append] at e
    rw [← grouped_length, grouped]; beta_reduce
    --> ⊢ key ((buckets R k n key item).item i) % R ^ k < x ↔ i < (List.flatMap (fun h => List.filter (fun x => decide (key x % R ^ k = h)) (List.map item (List.range n))) (List.range x)).length
    split_ifs at e <;> obtain ⟨d, hd, e⟩ := List.mem_flatMap.1 (List.mem_of_getElem? e.symm) <;>
      simp only [List.mem_filter, decide_eq_true_eq, List.mem_map, List.mem_range] at hd e <;> omega
  --> h : R ^ k ≤ x
  · simp [(Nat.mod_lt _ (pow_pos hR.1 k)).trans_le h, hi]
theorem buckets_list (h : x < R ^ k) : let B := buckets R k n key item
    (List.range (B.size x)).map (fun j => B.item (B.start x + j)) = ((List.range n).map item).filter (key · % R ^ k = x) := by
  intro B
  --> B : Buckets
  --> ⊢ List.map (fun j => B.item (B.start x + j)) (List.range (B.size x)) = List.filter (fun x_1 => decide (key x_1 % R ^ k = x)) (List.map item (List.range n))
  have s (x) : B.start x = _ := (buckets_start hR).trans grouped_length.symm
  --> s : ∀ (x : ℕ), B.start x = (grouped (fun x => key x % R ^ k) (List.map item (List.range n)) x).length
  have le : B.start (x + 1) ≤ n := (buckets_start hR).trans_le (List.countP_le_length.trans (by simp))
  trans (((List.range n).map B.item).take (B.start (x + 1))).drop (B.start x)
  --> ⊢ … = List.drop (B.start x) (List.take (B.start (x + 1)) (List.map B.item (List.range n)))
  · exact List.ext_getElem (by simp [le, Buckets.size]) (by simp)
  --> ⊢ List.drop (B.start x) (List.take (B.start (x + 1)) (List.map B.item (List.range n))) = …
  rw [buckets_items hR, s, s]; unfold grouped
  rw [← congrArg List.range (Nat.add_sub_cancel' h), @List.range_add x.succ, List.flatMap_append (ys := .map ..), List.take_left, List.range_succ,
    List.flatMap_append, List.drop_left, List.flatMap_singleton]
theorem buckets_sum (h : x < R ^ k) (g : ℕ → M) : let B := buckets R k n key item
    ∑ j ∈ range (B.size x), g (B.item (B.start x + j)) = ∑ i ∈ range n, if key (item i) % R ^ k = x then g (item i) else 0 := by
  simpa using sum_of_filter (buckets_list hR h) g
theorem buckets_mem (h : x < R ^ k) (w) : let B := buckets R k n key item
    (∃ j < B.size x, B.item (B.start x + j) = w) ↔ (∃ i < n, item i = w) ∧ key w % R ^ k = x := by
  simpa using congrArg (w ∈ ·) (@buckets_list R k n x item key hR h)

end
end Ex
end

section -- Ex.Fast
/-! Faster code for the library.  Only extract.py imports this, so changing it rebuilds nothing. -/
namespace Ex.Fast
noncomputable section
open Finset
variable {b c k l m n r t w x y : ℕ} {f g : ℕ → ℕ}

/-! Unfolding these would leave a `match`, whose discriminant the second kernel may evaluate. -/
@[code] theorem bool_cond {α : Sort _} (p) (x y : α) : cond p x y = if p then x else y := cond_eq_ite ..
@[code] theorem bool_toNat (p : Bool) : p.toNat = if p then 1 else 0 := cond_eq_ite ..
@[code] theorem bool_and : ∀ p q, (p && q) = if p then q else false := by decide
@[code] theorem bool_or : ∀ p q, (p || q) = if p then true else q := by decide
@[code] theorem bool_not : ∀ p, (!p) = if p then false else true := by decide

/-- A saturating sum.  Unlike with `+`, g++ tracks ranges through it, and drops the test if they allow. -/
@[code] def plus (x y : ℕ) := note "inline" 1 (2 ^ 64 - 1 - (2 ^ 64 - 1 - x - y))
theorem plus_eq : plus x y = min (x + y) (2 ^ 64 - 1) := by unfold plus note; /-> ⊢ 2 ^ 64 - 1 - (2 ^ 64 - 1 - x - y) = min (x + y) (2 ^ 64 - 1) -/ omega
theorem foldU_plus : foldU n (fun l s => plus s (f l)) 0 = min (∑ l ∈ range n, f l) (2 ^ 64 - 1) := by
  induction n with | zero => rfl | succ n ih => rw [foldU, ih, plus_eq, sum_range_succ]; /-> ih : foldU n (fun l s => plus s (f l)) 0 = min (∑ l ∈ range n, f l) (2 ^ 64 - 1)  ⊢ min (min (∑ l ∈ range n, f l) (2 ^ 64 - 1) + f n) (2 ^ 64 - 1) = min (∑ x ∈ range n, f x + f n) (2 ^ 64 - 1) -/ omega

@[code] theorem lowBits_code : lowBits b c w = note "inline" (4 * lanes b + 8) (
    let y := plus (w % 2 ^ 63) (2 ^ 63); let f (l) := (y - y % 2 ^ (b * l)) % 2 ^ (b * l + c)
    if c < b ∧ b ≤ 64 then foldU (lanes b) (fun l s => plus s (f l)) 0 else sumU (lanes b) f) := by
  rw [plus_eq, min_eq_left (by omega), note]; extract_lets y f
  --> y : ℕ;  f : ℕ → ℕ
  --> ⊢ lowBits b c w = if c < b ∧ b ≤ 64 then foldU (lanes b) (fun l s => plus s (f l)) 0 else sumU (lanes b) f
  have e : lowBits b c w = sumU (lanes b) f := by rw [lowBits, inlined_eq, sealed_eq]
  rw [foldU_plus, ← sumU_eq, ← e]; split_ifs with h <;> [skip; rfl]
  --> h : c < b ∧ b ≤ 64  ⊢ lowBits b c w = min (lowBits b c w) (2 ^ 64 - 1)
  have le : b * lanes b ≤ 64 := by rw [lanes, max_eq_left (Nat.div_pos h.2 (by omega))]; /-> ⊢ b * (64 / b) ≤ 64 -/ exact Nat.mul_div_le ..
  rw [lowBits_eq h, min_eq_left (Nat.le_sub_one_of_lt ((ofLanes_lt fun _ _ => (Nat.mod_lt _ c.two_pow_pos).trans
    (Nat.pow_lt_pow_right one_lt_two h.1)).trans_le (Nat.pow_le_pow_right two_pos le)))]

/-- Tabling the positions first lets the cache misses overlap. -/
@[code] theorem radixPass_code : radixPass r n g f =
    let m := n / 64 + 1
    let D := tabled (8 * m) fun j => let i := 64 * (j / 8) + j % 8; ofLanes 8 8 fun l => if i + 8 * l < n then g (f (i + 8 * l)) % r else r
    let F := filterBits (m * r) fun j => ofLanes 1 8 fun t => byteIs (j / m) (D (8 * (j % m) + t))
    let P := tabled n fun p => F.get p % (64 * m)
    tabled n fun p => f (P p) := by simp only [radixPass, tabled_eq]

end
end Ex.Fast
end

section -- Ex.Test
/-! Examples.  python3 work/lang/extract.py Ex.Test /tmp/x Test.t1 Test.t2 Test.t3 Test.t4 Test.t5 --prove -/
namespace Test
noncomputable section
open Ex Numerics Finset

@[code] def dot (k n : ℕ) : ℕ := ∑ j ∈ range n, A (j + k) * M 3 (j % 64)
/-- A faster body, which proofs about `dot` never see. -/
@[code] theorem dot_code (k n) : dot k n = sumBy 8 n fun j => A (j + k) * M 3 (j % 64) := by simp [dot]
def t1 := 0 < shown (dot 1 size) + 0.5 ∧ ∀ i < 10, i ≠ 3 → A i ≥ 1

structure St where
  lo : ℕ
  hi : ℕ
  ok : Bool
def St.push (s : St) (i : ℕ) : St :=
  if A i % 3 = 0 then
    let x := A (A i % 4096)
    if x % 2 = 0 && s.ok then let y := A (x % 100); { s with lo := s.lo + y, hi := max s.hi y } else { s with hi := s.hi + x, ok := !s.ok }
  else s
def walkStep (again : St → ℕ) (n : ℕ) (s : St) : ℕ := again (foldU 3 (fun j s => s.push (3 * n + j)) s)
def walk := fuel (fun s => s.lo + s.hi) walkStep
def findEven (n : ℕ) : Option (ℕ × ℕ) := (List.range 4).findSome? fun j => let a := A (j + n); if a % 2 = 0 then some (j, a) else none
@[code] def fib : ℕ → ℕ → ℕ → ℕ
  | 0, a, _ => a
  | n + 1, a, b => match findEven n with
    | some (j, x) => fib n b (a + b + j + x)
    | none => 0
def t2 := 0 < shown (walk 20 ⟨0, 0, true⟩) + shown (fib 10 0 1)

def partialSum (f : ℕ → ℕ) : ℕ → ℕ
  | 0 => 0
  | n + 1 => partialSum f n + f n
@[code] theorem partialSum_table : Table (partialSum A) (size + 1) := ⟨⟩
@[code] def bisect (f : ℕ → ℕ) (n a x : ℕ) : ℕ :=
  let (m, b) := if f (a + n / 2) ≤ x then (n - n / 2, a + n / 2) else (n / 2, a)
  if m < n then bisect f m b x else a
@[code] def total := partialSum A size
@[code] def staged (k : ℕ) : ℝ :=
  let T := memo 10 fun i => A (i + k)
  let S := memoRec 10 fun S i => S (i - 1) + T i
  let R := memo 10 fun i => √(S i + T i : ℕ)
  if k % 2 = 0 then R 3 else ∑ i ∈ range 10, R i / 7
def t3 := shown (bisect (partialSum A) size 0 (total / 2)) < shown (staged 1 + staged 2)

@[code] def signed (i : ℕ) (z : ℤ) : ℤ := ((A i : ℤ) - 500000) * z / 7 + (z - 100) % 9 + min z (-3)
def shift (p : ℤ × ℤ) (d : ℕ) : ℤ × ℤ := p + if d = 0 then (1, 0) else if d = 1 then (0, -1) else (-1, 0)
def t4 := shown (∑ i ∈ range 10, signed i (3 - i) : ℤ) ≠ 0 ∧ ∀ d < 3, shift (A d, -2) d ≠ (5, 5) ∧ |(shift (0, -2) d).2| ≤ 3

def trial (d : Chance.Draw) : Bool := memoRec 51 (fun h t => if Chance.randint d t 10 < 3 then h (t - 1) + 1 else h (t - 1) - 1) 50 > (2 : ℕ)
def t5 (d : Chance.Draw) := 7000 ≤ shown (∑ i ∈ range 100000, (trial (Chance.part d i)).toNat : ℕ)

end
end Test
end

section -- Ex.VecTest
/-! Examples and benchmarks.  extract.py Ex.VecTest /tmp/x Test.v{1,2,3,4,5,6,7,8,9} -/
namespace Test
noncomputable section
open Ex Numerics Finset

def sites (i : ℕ) := ofLanes 8 8 fun l => A ((8 * i + l) % 4096) % 22
@[code] theorem sites_table : Table sites 1100 := ⟨⟩
def noise (i : ℕ) := (i * 2654435761 % 2 ^ 32) ^ 2 / 2 ^ 20
def bench (f : ℕ → Vec 16 8 → Vec 16 8) := 0 < ∑ i ∈ range 1000000,
  loop (fun again n (s : ℕ × Vec 16 8) => if n = 0 then s.2.get 3 else again (s.1 / 8, ⟨8 + s.1 % 7, (f s.1 s.2).words⟩)) 10
    (noise i, .ofWords 16 8 10 fun j => sites (i % 1024 + j))
/-- 1e7: loop -/ def v1 := bench fun _ v => v
/-- 1e7: get, push -/ def v2 := bench fun r v => v.pushIf (r % 2 = 0) (v.get (r % 8))
/-- 1e7: idxOf -/ def v3 := bench fun r v => .ofWords 16 8 0 fun j => if j = 7 then v.idxOf (r % 16) else v.word j
/-- 1e7: move -/ def v4 := bench fun r v => v.move 22 r (r % 16)
/-- 1e7: addSite, append -/ def v5 := bench fun r v => v.append ((Vec.ofWords 16 3 (r % 4 * 2 + 3) fun j => sites (r % 1024 + j)).addSite 22 (r % 16))

def check (n : ℕ) (B : Buckets) := ∀ h < 100, ∀ j < B.size h, B.item (B.start h + j) % 32768 = h ∧ B.start 32768 = n
/-- 1.3e6: top-level -/ def v6 := check 1300000 (buckets 32 3 1300000 id noise)
/-- 5.2e6: local -/ def v7 := ∀ i < 4, check 1300000 (buckets 32 3 1300000 id (memo 1300000 fun j => noise (i + j)))
/-- 2e7: filter -/ def v8 := ∀ i < 4, let F := filtered 5000000 fun j => noise (i + j) % 10 = 0; ∀ k < F.len, noise (i + F.get k) % 10 = 0
def v9 := let v := (Vec.ofFn 8 2 9 A).cons 3 |>.swapRemove (size % 7) |>.drop 1
  0 < shown (v.sum (fun a i x => a * i + x) size) + shown (popcount size) + shown size.log2

end
end Test
end

section -- Gap.Bochner
/-! The annihilators `B` of a pair state `exp(Σ t z·z)|0⟩`, and a Bochner identity for `K = Σ Bᵀ B`. -/

namespace Dimer.Gap
open Matrix Finset

noncomputable section

scoped notation:max "N²" v:max => dotProduct v v

theorem mv_dot_mv {ι} [Fintype ι] (M N : Matrix ι ι ℝ) (u v : ι → ℝ) :
    M *ᵥ u ⬝ᵥ N *ᵥ v = u ⬝ᵥ (Mᵀ * N) *ᵥ v := by
  rw [← mulVec_mulVec, dot_mulVec_eq Mᵀ, transpose_transpose]

theorem dot_ite_mv {ι} [Fintype ι] (M : Matrix ι ι ℝ) (u v : ι → ℝ) (p) [Decidable p] :
    u ⬝ᵥ (if p then M else 0) *ᵥ v = if p then u ⬝ᵥ M *ᵥ v else 0 := by split <;> simp

variable {V : Type*} [Fintype V] [DecidableEq V] (t : V → V → ℝ) (x y : V) (c d : Fin 3)

def an : Op V := site x (single 0 c.succ 1)
def cr : Op V := site x (single c.succ 0 1)
def vac : Op V := site x (single 0 0 1)
def comm : Op V := an x c * cr x d - cr x d * an x c
def opU : Op V := ∑ w, t x w • cr w c
def opb : Op V := an x c - opU t x c
def opB : Op V := vac x * opb t x c

/-- The parent Hamiltonian. -/
def opK : Op V := ∑ x, ∑ c, (opB t x c)ᵀ * opB t x c

/-- The amplitudes without the site `x`. -/
def cut (w : V) : ℝ := if y = x ∨ w = x then 0 else t y w

/-- Two annihilators. -/
def opBB : Op V := opB (cut t x) y d * opB t x c

@[simp] theorem an_T : (an x c)ᵀ = cr x c := by simp [an, cr, site_transpose]
@[simp] theorem cr_T : (cr x c)ᵀ = an x c := by simp [an, cr, site_transpose]
@[simp] theorem vac_T : (vac x)ᵀ = vac x := by simp [vac, site_transpose]
@[simp] theorem an_an : an x c * an x d = 0 := by simp [an, ← map_mul]
@[simp] theorem an_vac : an x c * vac x = 0 := by simp [an, vac, ← map_mul]
@[simp] theorem vac_an : vac x * an x c = an x c := by simp [an, vac, ← map_mul]
@[simp] theorem vac_vac : vac x * vac x = vac x := by simp [vac, ← map_mul]
@[simp] theorem vac_cr : vac x * cr x c = 0 := transpose_injective (by simp)

theorem an_cr : an x c * cr x d = if c = d then vac x else 0 := by
  split_ifs with h <;> simp [an, cr, vac, ← map_mul, h]

theorem commute_site {x y : V} (h : x ≠ y) {M N : Matrix (Fin 4) (Fin 4) ℝ} :
    Commute (site x M) (site y N) := site_comm h M N

theorem an_comm : Commute (an x c) (an y d) := by
  rcases eq_or_ne x y with rfl | h
  --> ⊢ Commute (an x c) (an x d)
  exacts [(an_an ..).trans (an_an ..).symm, commute_site h]

theorem cr_comm : Commute (cr x c) (cr y d) := transpose_injective (by simpa using (an_comm ..).eq)

theorem cr_U : Commute (cr x c) (opU t y d) := .sum_right _ _ _ fun _ _ => (cr_comm ..).smul_right _

theorem U_U (t') : Commute (opU t x c) (opU t' y d) := .sum_left _ _ _ fun _ _ => (cr_U ..).smul_left _

theorem an_cr_comm : an x c * cr y d = cr y d * an x c + if x = y then comm x c d else 0 := by
  rcases eq_or_ne x y with rfl | h
  --> ⊢ an x c * cr x d = cr x d * an x c + if x = x then comm x c d else 0
  · simp [comm]
  --> h : x ≠ y
  · simp [h, an, cr, site_comm h]

theorem UT_U : (opU t y d)ᵀ * opU t x c = opU t x c * (opU t y d)ᵀ + ∑ w, t x w • t y w • comm w d c := by
  simp only [opU, transpose_sum, sum_mul_sum]
  --> ⊢ ∑ i, ∑ j, (t y i • cr i d)ᵀ * t x j • cr j c = ∑ i, ∑ j, t x i • cr i c * (t y j • cr j d)ᵀ + ∑ w, t x w • t y w • comm w d c
  rw [sum_comm]
  --> ⊢ ∑ y_1, ∑ x_1, (t y x_1 • cr x_1 d)ᵀ * t x y_1 • cr y_1 c = …
  simp [an_cr_comm, sum_add_distrib, smul_comm (t y _) (t x _)]

theorem b_bT : opb t x c * (opb t y d)ᵀ = (opb t y d)ᵀ * opb t x c +
    (if x = y then comm x c d else 0) - ∑ w, t x w • t y w • comm w d c := by
  have := congrArg transpose (cr_U t x y c d).eq
  --> this : (cr x c * opU t y d)ᵀ = (opU t y d * cr x c)ᵀ
  simp only [transpose_mul, cr_T] at this
  --> this : (opU t y d)ᵀ * an x c = an x c * (opU t y d)ᵀ
  simp only [opb, transpose_sub, an_T, mul_sub, sub_mul, an_cr_comm, UT_U, this, (cr_U ..).eq]
  --> ⊢ (cr y d * an x c + if x = y then comm x c d else 0) - opU t x c * cr y d - (an x c * (opU t y d)ᵀ - opU t x c * (opU t y d)ᵀ) = (cr y d * an x c - an x c * (opU t y d)ᵀ - (opU t x c * cr y d - (opU t x c * (opU t y d)ᵀ + ∑ w, t x w • t y w • comm w d c)) + if x = y then comm x c d else 0) - ∑ w, t x w • t y w • comm w d c
  abel

theorem sum_comm_op (f : Fin 3 → Conf V → ℝ) : ∑ c, ∑ d, f c ⬝ᵥ comm x d c *ᵥ f d =
    ∑ c, N² (vac x *ᵥ f c) - N² (∑ c, an x c *ᵥ f c) := by
  simp only [sum_dotProduct]
  --> ⊢ ∑ c, ∑ d, f c ⬝ᵥ comm x d c *ᵥ f d = ∑ c, vac x *ᵥ f c ⬝ᵥ vac x *ᵥ f c - ∑ i, an x i *ᵥ f i ⬝ᵥ ∑ c, an x c *ᵥ f c
  simp only [dotProduct_sum, mv_dot_mv, comm, sub_mulVec, dotProduct_sub, sum_sub_distrib]
  --> ⊢ ∑ x_1, ∑ x_2, f x_1 ⬝ᵥ (an x x_2 * cr x x_1) *ᵥ f x_2 - ∑ x_1, ∑ x_2, f x_1 ⬝ᵥ (cr x x_1 * an x x_2) *ᵥ f x_2 = ∑ x_1, f x_1 ⬝ᵥ ((vac x)ᵀ * vac x) *ᵥ f x_1 - ∑ x_1, ∑ x_2, f x_1 ⬝ᵥ ((an x x_1)ᵀ * an x x_2) *ᵥ f x_2
  simp [an_cr, dot_ite_mv]

variable {t x y}

theorem site_U (h : t y x = 0) {M} : Commute (site x M) (opU t y d) := .sum_right _ _ _ fun w _ => by
  --> ⊢ Commute ((site x) M) (t y w • cr w d)
  rcases eq_or_ne x w with rfl | e
  --> x✝ : x ∈ univ  ⊢ Commute ((site x) M) (t y x • cr x d)
  exacts [by simp [h], (commute_site e).smul_right _]

theorem site_b (h : x ≠ y) {M} : Commute (site x M) (opb (cut t x) y d) :=
  (commute_site h).sub_right (site_U d (by simp [cut]))

theorem b_cut (h : x ≠ y) : opb (cut t x) y d = opb t y d + t y x • cr x d := by
  simp [opb, opU, cut, h.symm, sum_ite, filter_ne', sub_add]

theorem vac_B (χ) : vac x *ᵥ opB t x c *ᵥ χ = opB t x c *ᵥ χ := by simp [opB, ← mul_assoc]

theorem BB_self : opBB t x x c d = 0 := by simp [opBB, opB, opb, opU, cut, ← mul_assoc]

/-- Symmetric pair amplitudes. -/
structure Pairs (t : V → V → ℝ) : Prop where
  symm : ∀ x y, t x y = t y x
  diag : ∀ x, t x x = 0

variable (ht : Pairs t)
include ht

theorem BB_symm (h : x ≠ y) : opBB t x y c d = opBB t y x d c := by
  have u (x y d) : Commute (vac y) (opU (cut t x) y d) := site_U d (by simp [cut, ht.diag])
  have key {x y} (h : x ≠ y) (c d) : opBB t x y c d = vac y * vac x *
      (opb (cut t x) y d * opb (cut t y) x c) - t x y • if d = c then vac x * vac y else 0 := by
    have a : Commute (vac x) _ := site_b (t := t) d h
    --> a : Commute (vac x) (opb (cut t x) y d)
    have b : Commute (vac x) (vac y) := commute_site h
    rw [opBB, opB, opB, a.symm.mul_mul_mul_comm, b_cut c h.symm, mul_add, mul_add, add_sub_assoc,
      left_eq_add, ← b.eq, mul_assoc, ← mul_assoc (vac y)]
    --> ⊢ (vac x * (vac y * opb (cut t x) y d * t x y • cr y c) - t x y • if d = c then vac x * vac y else 0) = 0
    simp [opb, mul_sub, sub_mul, (u ..).eq, mul_assoc, an_cr]
  have : Commute (opb (cut t x) y d) (opb (cut t y) x c) :=
    (site_b c h.symm).sub_left ((site_U d (by simp [cut])).symm.sub_right (U_U ..))
  simp only [key h, key h.symm, this.eq, ht.symm x y, eq_comm (a := c), vac, site_comm h]

theorem b_dot_b (h : x ≠ y) {u v : Conf V → ℝ} (hu : vac x *ᵥ u = u) (hv : vac y *ᵥ v = v) :
    opb t y d *ᵥ u ⬝ᵥ opb t x c *ᵥ v = opB (cut t x) y d *ᵥ u ⬝ᵥ opB (cut t y) x c *ᵥ v +
      t x y * ((opU t x c)ᵀ *ᵥ u ⬝ᵥ an x d *ᵥ v) + t y x * ((opU t y d)ᵀ *ᵥ v ⬝ᵥ an y c *ᵥ u) -
      t x y ^ 2 * (an y c *ᵥ u ⬝ᵥ an x d *ᵥ v) := by
  have a {x y u} (h : x ≠ y) (hu : vac x *ᵥ u = u) (d) :
      vac x *ᵥ opb (cut t x) y d *ᵥ u = opb (cut t x) y d *ᵥ u := by
    rw [mulVec_mulVec, vac, (site_b d h).eq, ← vac, ← mulVec_mulVec, hu]
  have b (x c d u v) : cr x d *ᵥ u ⬝ᵥ opb t x c *ᵥ v = -((opU t x c)ᵀ *ᵥ u ⬝ᵥ an x d *ᵥ v) := by
    have : Commute (an x d) _ := site_U c (ht.diag x)
    --> this : Commute (an x d) (opU t x c)
    simp [mv_dot_mv, opb, mul_sub, this.eq, neg_mulVec]
  have e (M N : Matrix (Fin 4) (Fin 4) ℝ) (u v) :
      site x M *ᵥ u ⬝ᵥ site y N *ᵥ v = (site y N)ᵀ *ᵥ u ⬝ᵥ (site x M)ᵀ *ᵥ v := by
    simp [mv_dot_mv, site_transpose, site_comm h]
  have e1 (u v) : vac x *ᵥ u ⬝ᵥ vac y *ᵥ v = (vac y)ᵀ *ᵥ u ⬝ᵥ (vac x)ᵀ *ᵥ v := e ..
  have e2 : cr x d *ᵥ u ⬝ᵥ cr y c *ᵥ v = (cr y c)ᵀ *ᵥ u ⬝ᵥ (cr x d)ᵀ *ᵥ v := e ..
  simp only [vac_T, cr_T] at e1 e2
  --> e1 : ∀ (u v : Conf V → ℝ), vac x *ᵥ u ⬝ᵥ vac y *ᵥ v = vac y *ᵥ u ⬝ᵥ vac x *ᵥ v
  --> e2 : cr x d *ᵥ u ⬝ᵥ cr y c *ᵥ v = an y c *ᵥ u ⬝ᵥ an x d *ᵥ v
  rw [opB, opB, ← mulVec_mulVec, ← mulVec_mulVec, ← e1, a h hu, a h.symm hv, b_cut d h, b_cut c h.symm]
  --> ⊢ opb t y d *ᵥ u ⬝ᵥ opb t x c *ᵥ v = (opb t y d + t y x • cr x d) *ᵥ u ⬝ᵥ (opb t x c + t x y • cr y c) *ᵥ v + … + … - …
  simp only [add_mulVec, smul_mulVec, add_dotProduct, dotProduct_add, smul_dotProduct, dotProduct_smul,
    e2, dotProduct_comm (opb t y d *ᵥ u) (cr y c *ᵥ v), b, smul_eq_mul, ht.symm y x]
  --> ⊢ opb t y d *ᵥ u ⬝ᵥ opb t x c *ᵥ v = opb t y d *ᵥ u ⬝ᵥ opb t x c *ᵥ v + t x y * -((opU t x c)ᵀ *ᵥ u ⬝ᵥ an x d *ᵥ v) + t x y * (-((opU t y d)ᵀ *ᵥ v ⬝ᵥ an y c *ᵥ u) + t x y * an y c *ᵥ u ⬝ᵥ an x d *ᵥ v) + … + t x y * (opU t y d)ᵀ *ᵥ v ⬝ᵥ an y c *ᵥ u - …
  ring

/-- `a_w · φ_x`. -/
def con (φ : V → Fin 3 → Conf V → ℝ) (x w : V) := ∑ c, an w c *ᵥ φ x c

/-- `|B χ|²`. -/
def normB (t : V → V → ℝ) (χ : Conf V → ℝ) := ∑ x, ∑ c, N² (opB t x c *ᵥ χ)

/-- `|B B χ|²`, over ordered pairs. -/
def normBB (t : V → V → ℝ) (χ : Conf V → ℝ) := ∑ x, ∑ c, normB (cut t x) (opB t x c *ᵥ χ)

theorem bochner {χ} {φ : V → Fin 3 → Conf V → ℝ} (hφ : ∀ x c, opB t x c *ᵥ χ = φ x c) :
    N² (opK t *ᵥ χ) = normB t χ + normBB t χ - ∑ w, ∑ c, N² (∑ x, t w x • vac w *ᵥ φ x c) +
      ∑ x, N² (∑ w, t x w • con φ x w + ∑ w, t x w • con φ w x) +
      ∑ x, ∑ w, t x w ^ 2 * (∑ c, N² (vac w *ᵥ φ x c) - N² (con φ x w)) -
      ∑ x, ∑ w, t x w ^ 2 * (con φ x w ⬝ᵥ con φ w x) := by
  have hv (x c) : vac x *ᵥ φ x c = φ x c := hφ x c ▸ vac_B ..
  have ha (x c d) : an x d *ᵥ φ x c = 0 := by rw [← hv, mulVec_mulVec, an_vac, zero_mulVec]
  have hp (x) : ∑ w, t x w • con φ x w = ∑ c, (opU t x c)ᵀ *ᵥ φ x c := by
    simp only [con, smul_sum, opU, transpose_sum, sum_mulVec, transpose_smul, smul_mulVec, cr_T]
    --> ⊢ ∑ w, ∑ x_1, t x w • an w x_1 *ᵥ φ x x_1 = ∑ x_1, ∑ x_2, t x x_2 • an x_2 x_1 *ᵥ φ x x_1
    exact sum_comm
  have h1 : N² (opK t *ᵥ χ) = ∑ x, ∑ y, ∑ c, ∑ d, φ x c ⬝ᵥ (opb t x c * (opb t y d)ᵀ) *ᵥ φ y d := by
    have : opK t *ᵥ χ = ∑ x, ∑ c, (opb t x c)ᵀ *ᵥ φ x c := by
      simp only [opK, sum_mulVec, ← mulVec_mulVec, hφ]
      --> ⊢ ∑ x, ∑ x_1, (opB t x x_1)ᵀ *ᵥ φ x x_1 = ∑ x, ∑ c, (opb t x c)ᵀ *ᵥ φ x c
      simp only [opB, transpose_mul, vac_T, ← mulVec_mulVec, hv]
    simp only [this, sum_dotProduct]
    --> ⊢ ∑ x, ∑ i, (opb t x i)ᵀ *ᵥ φ x i ⬝ᵥ ∑ x, ∑ c, (opb t x c)ᵀ *ᵥ φ x c = …
    simp only [dotProduct_sum, mv_dot_mv, transpose_transpose]
    --> ⊢ ∑ x, ∑ x_1, ∑ x_2, ∑ x_3, φ x x_1 ⬝ᵥ (opb t x x_1 * (opb t x_2 x_3)ᵀ) *ᵥ φ x_2 x_3 = …
    exact sum_congr rfl fun _ _ => sum_comm
  simp only [b_bT, sub_mulVec, add_mulVec, dotProduct_sub, dotProduct_add, sum_sub_distrib,
    sum_add_distrib, ← mv_dot_mv] at h1
  --> h1 : opK t *ᵥ χ ⬝ᵥ opK t *ᵥ χ = ∑ x, ∑ x_1, ∑ x_2, ∑ x_3, opb t x_1 x_3 *ᵥ φ x x_2 ⬝ᵥ opb t x x_2 *ᵥ φ x_1 x_3 + ∑ x, ∑ x_1, ∑ x_2, ∑ x_3, φ x x_2 ⬝ᵥ (if x = x_1 then comm x x_2 x_3 else 0) *ᵥ φ x_1 x_3 - ∑ x, ∑ x_1, ∑ x_2, ∑ x_3, φ x x_2 ⬝ᵥ (∑ w, t x w • t x_1 w • comm w x_3 x_2) *ᵥ φ x_1 x_3
  have h2 : ∑ x, ∑ y, ∑ c, ∑ d, φ x c ⬝ᵥ (if x = y then comm x c d else 0) *ᵥ φ y d = normB t χ := by
    simp [normB, hφ, dot_ite_mv, comm, sub_mulVec,
      ← mulVec_mulVec, ha, an_cr, hv]
  have h3 : ∑ x, ∑ y, ∑ c, ∑ d, φ x c ⬝ᵥ (∑ w, t x w • t y w • comm w d c) *ᵥ φ y d =
      ∑ w, ∑ c, N² (∑ x, t w x • vac w *ᵥ φ x c) - ∑ x, N² (∑ w, t x w • con φ w x) := by
    trans ∑ w, ∑ c, ∑ d, (∑ x, t w x • φ x c) ⬝ᵥ comm w d c *ᵥ ∑ x, t w x • φ x d
    --> ⊢ … = ∑ w, ∑ c, ∑ d, (∑ x, t w x • φ x c) ⬝ᵥ comm w d c *ᵥ ∑ x, t w x • φ x d
    · simp only [sum_dotProduct]
      --> ⊢ … = ∑ x, ∑ x_1, ∑ x_2, ∑ i, t x i • φ i x_1 ⬝ᵥ comm x x_2 x_1 *ᵥ ∑ x_3, t x x_3 • φ x_3 x_2
      simp only [sum_mulVec, mulVec_sum, dotProduct_sum, sum_comm (γ := Fin 3) (α := V)]
      --> ⊢ ∑ x, ∑ x_1, ∑ y, ∑ x_2, ∑ x_3, φ x x_2 ⬝ᵥ (t x y • t x_1 y • comm y x_3 x_2) *ᵥ φ x_1 x_3 = ∑ x, ∑ x_1, ∑ y, ∑ x_2, ∑ x_3, t x x_1 • φ x_1 x_2 ⬝ᵥ comm x x_3 x_2 *ᵥ t x y • φ y x_3
      rw [sum_comm_cycle]
      --> ⊢ ∑ z, ∑ x, ∑ y, ∑ x_1, ∑ x_2, φ x x_1 ⬝ᵥ (t x z • t y z • comm z x_2 x_1) *ᵥ φ y x_2 = …
      congr! 5 with w _ x _ y
      --> w : V;  a✝⁴ : w ∈ univ;  x : V;  a✝³ : x ∈ univ;  y : V;  a✝² : y ∈ univ;  x✝¹ : Fin 3
      --> a✝¹ : x✝¹ ∈ univ;  x✝ : Fin 3;  a✝ : x✝ ∈ univ
      --> ⊢ φ x x✝¹ ⬝ᵥ (t x w • t y w • comm w x✝ x✝¹) *ᵥ φ y x✝ = t w x • φ x x✝¹ ⬝ᵥ comm w x✝ x✝¹ *ᵥ t w y • φ y x✝
      simp [smul_mulVec, mulVec_smul, ht.symm w x, ht.symm w y, mul_left_comm]
    --> ⊢ ∑ w, ∑ c, ∑ d, (∑ x, t w x • φ x c) ⬝ᵥ comm w d c *ᵥ ∑ x, t w x • φ x d = …
    · simp only [sum_comm_op _ fun c => ∑ x, t _ x • φ x c, sum_sub_distrib]
      --> ⊢ ∑ x, ∑ c, (vac x *ᵥ ∑ x_1, t x x_1 • φ x_1 c) ⬝ᵥ vac x *ᵥ ∑ x_1, t x x_1 • φ x_1 c - ∑ x, (∑ c, an x c *ᵥ ∑ x_1, t x x_1 • φ x_1 c) ⬝ᵥ ∑ c, an x c *ᵥ ∑ x_1, t x x_1 • φ x_1 c = …
      simp only [mulVec_sum, mulVec_smul, con, smul_sum, sum_comm (γ := Fin 3) (α := V)]
  have h4 (x y) : ∑ c, ∑ d, opb t y d *ᵥ φ x c ⬝ᵥ opb t x c *ᵥ φ y d =
      ∑ c, ∑ d, N² (opBB t x y c d *ᵥ χ) + (∑ w, t x w • con φ x w) ⬝ᵥ t x y • con φ y x +
      (∑ w, t y w • con φ y w) ⬝ᵥ t y x • con φ x y - t x y ^ 2 * (con φ x y ⬝ᵥ con φ y x) +
      if x = y then N² (∑ w, t x w • con φ x w) +
        ∑ w, t x w ^ 2 * (∑ c, N² (vac w *ᵥ φ x c) - N² (con φ x w)) else 0 := by
    rcases eq_or_ne x y with rfl | h
    --> ⊢ ∑ c, ∑ d, opb t x d *ᵥ φ x c ⬝ᵥ opb t x c *ᵥ φ x d = ∑ c, ∑ d, opBB t x x c d *ᵥ χ ⬝ᵥ opBB t x x c d *ᵥ χ + (∑ w, t x w • con φ x w) ⬝ᵥ t x x • con φ x x + (∑ w, t x w • con φ x w) ⬝ᵥ t x x • con φ x x - t x x ^ 2 * con φ x x ⬝ᵥ con φ x x + if x = x then … else 0
    · simp only [hp]
      --> ⊢ … = … + (∑ c, (opU t x c)ᵀ *ᵥ φ x c) ⬝ᵥ t x x • con φ x x + (∑ c, (opU t x c)ᵀ *ᵥ φ x c) ⬝ᵥ t x x • con φ x x - t x x ^ 2 * con φ x x ⬝ᵥ con φ x x + if True then (∑ c, (opU t x c)ᵀ *ᵥ φ x c) ⬝ᵥ ∑ c, (opU t x c)ᵀ *ᵥ φ x c + … else 0
      simp only [con, ← sum_comm_op _ (φ x)]
      --> ⊢ … = … + (∑ c, (opU t x c)ᵀ *ᵥ φ x c) ⬝ᵥ t x x • ∑ c, an x c *ᵥ φ x c + (∑ c, (opU t x c)ᵀ *ᵥ φ x c) ⬝ᵥ t x x • ∑ c, an x c *ᵥ φ x c - t x x ^ 2 * (∑ c, an x c *ᵥ φ x c) ⬝ᵥ ∑ c, an x c *ᵥ φ x c + if True then … + ∑ x_1, t x x_1 ^ 2 * ∑ c, ∑ d, φ x c ⬝ᵥ comm x_1 d c *ᵥ φ x d else 0
      simp only [sum_dotProduct, BB_self, ht.diag, opb, sub_mulVec, ha]
      --> ⊢ ∑ x_1, ∑ x_2, (0 - opU t x x_2 *ᵥ φ x x_1) ⬝ᵥ (0 - opU t x x_1 *ᵥ φ x x_2) = ∑ x, ∑ x, 0 *ᵥ χ ⬝ᵥ 0 *ᵥ χ + ∑ i, (opU t x i)ᵀ *ᵥ φ x i ⬝ᵥ 0 • ∑ x, 0 + ∑ i, (opU t x i)ᵀ *ᵥ φ x i ⬝ᵥ 0 • ∑ x, 0 - 0 ^ 2 * ∑ i, 0 ⬝ᵥ ∑ x, 0 + if True then ∑ i, (opU t x i)ᵀ *ᵥ φ x i ⬝ᵥ ∑ c, (opU t x c)ᵀ *ᵥ φ x c + … else 0
      simp [dotProduct_sum, mv_dot_mv, UT_U, add_mulVec, sum_mulVec, smul_mulVec, sum_add_distrib,
        mul_sum, sum_comm (γ := Fin 3) (α := V), sq, mul_assoc]
    --> h : x ≠ y
    · have this (c d) : opB (cut t x) y d *ᵥ φ x c ⬝ᵥ opB (cut t y) x c *ᵥ φ y d =
          N² (opBB t x y c d *ᵥ χ) := by
        rw [← hφ, ← hφ, mulVec_mulVec, mulVec_mulVec, ← opBB, ← opBB, BB_symm c d ht h]
      simp only [b_dot_b _ _ ht h (hv ..) (hv ..), this, hp, if_neg h, add_zero]
      --> ⊢ ∑ x_1, ∑ x_2, (opBB t x y x_1 x_2 *ᵥ χ ⬝ᵥ opBB t x y x_1 x_2 *ᵥ χ + t x y * (opU t x x_1)ᵀ *ᵥ φ x x_1 ⬝ᵥ an x x_2 *ᵥ φ y x_2 + t y x * (opU t y x_2)ᵀ *ᵥ φ y x_2 ⬝ᵥ an y x_1 *ᵥ φ x x_1 - t x y ^ 2 * an y x_1 *ᵥ φ x x_1 ⬝ᵥ an x x_2 *ᵥ φ y x_2) = … + (∑ c, (opU t x c)ᵀ *ᵥ φ x c) ⬝ᵥ t x y • con φ y x + (∑ c, (opU t y c)ᵀ *ᵥ φ y c) ⬝ᵥ t y x • con φ x y - t x y ^ 2 * con φ x y ⬝ᵥ con φ y x
      simp only [sum_sub_distrib, sum_add_distrib, ← mul_sum, ← dotProduct_sum, ← sum_dotProduct, con,
        dotProduct_smul, smul_eq_mul]
  have h5 : ∑ x, ∑ y, ∑ c, ∑ d, N² (opBB t x y c d *ᵥ χ) = normBB t χ := by
    simp only [normBB, normB, opBB, mulVec_mulVec, sum_comm (γ := Fin 3) (α := V)]
  simp only [h2, h3, h4, sum_add_distrib, sum_sub_distrib, h5, sum_ite_eq, mem_univ, if_true] at h1
  rw [h1, sum_comm (f := fun x y => _ ⬝ᵥ t y x • con φ x y)]
  simp only [← dotProduct_sum, add_dotProduct, dotProduct_add, sum_add_distrib,
    fun x => dotProduct_comm (∑ w, t x w • con φ w x) (∑ w, t x w • con φ x w)]
  ring

end

end Dimer.Gap
end

section -- RP.Glue
/-! Reflection positivity (Kennedy-Lieb-Shastry): of all ways to glue two copies of a graph,
the mirror-symmetric one has the lowest energy. -/

namespace Dimer.RP
open Matrix Function Gap
open scoped Kronecker

noncomputable section

variable {ι V W B C X : Type*} [Fintype ι] [DecidableEq ι] [Fintype V] [DecidableEq V] [Fintype W]
  [DecidableEq W] [Fintype B] [Fintype C] [Fintype X]

theorem exists_balanced (M : Matrix ι ι ℝ) : ∃ P Q : Matrix ι ι ℝ, M = Q * Pᵀ ∧ Qᵀ * Q = Pᵀ * P := by
  have hA : (Mᵀ * M).PosSemidef := posSemidef_conjTranspose_mul_self M
  obtain ⟨φ, d, h⟩ : ∃ (φ : Matrix ι ι ℝ ≃⋆ₐ[ℝ] Matrix ι ι ℝ) (d : ι → ℝ),
      Mᵀ * M = φ (diagonal fun i => (d i ^ 2) ^ 2) :=
    ⟨_, fun i => √√(hA.1.eigenvalues i), hA.1.spectral_theorem.trans <| congrArg _ <| by
      --> ⊢ diagonal (RCLike.ofReal ∘ ⋯.eigenvalues) = diagonal fun i => ((fun i => √√(⋯.eigenvalues i)) i ^ 2) ^ 2
      simp [hA.eigenvalues_nonneg]⟩
  have hT (f) : (φ (diagonal f))ᵀ = φ (diagonal f) :=
    (map_star φ _).symm.trans (congrArg φ (diagonal_transpose f))
  have key (f) : (M * φ (diagonal f))ᵀ * (M * φ (diagonal f)) =
      φ (diagonal fun i => f i * ((d i ^ 2) ^ 2 * f i)) := by
    rw [transpose_mul, hT, mul_assoc, ← mul_assoc Mᵀ, h]
    --> ⊢ φ (diagonal f) * (φ (diagonal fun i => (d i ^ 2) ^ 2) * φ (diagonal f)) = …
    simp only [← map_mul, diagonal_mul_diagonal]
  refine ⟨φ (diagonal d), M * φ (diagonal d⁻¹), ?_, ?_⟩
  --> ⊢ M = M * φ (diagonal d⁻¹) * (φ (diagonal d))ᵀ
  · have : M * φ (diagonal fun i => 1 - d⁻¹ i * d i) = 0 :=
      conjTranspose_mul_self_eq_zero.1 <| (key _).trans <| by
        --> ⊢ φ (diagonal fun i => (1 - d⁻¹ i * d i) * ((d i ^ 2) ^ 2 * (1 - d⁻¹ i * d i))) = 0
        rw [← map_zero φ, ← diagonal_zero]
        --> ⊢ φ (diagonal fun i => (1 - d⁻¹ i * d i) * ((d i ^ 2) ^ 2 * (1 - d⁻¹ i * d i))) = φ (diagonal fun x => 0)
        congr 2 with i
        --> i : ι  ⊢ (1 - d⁻¹ i * d i) * ((d i ^ 2) ^ 2 * (1 - d⁻¹ i * d i)) = 0
        by_cases h : d i = 0 <;> simp [h]
    rwa [← diagonal_sub, diagonal_one, ← diagonal_mul_diagonal, map_sub, map_one, map_mul, mul_sub,
      mul_one, sub_eq_zero, ← mul_assoc, ← hT d] at this
  --> ⊢ (M * φ (diagonal d⁻¹))ᵀ * (M * φ (diagonal d⁻¹)) = (φ (diagonal d))ᵀ * φ (diagonal d)
  · rw [key, hT, ← map_mul, diagonal_mul_diagonal]
    --> ⊢ φ (diagonal fun i => d⁻¹ i * ((d i ^ 2) ^ 2 * d⁻¹ i)) = φ (diagonal fun i => d i * d i)
    congr 2 with i
    --> i : ι  ⊢ d⁻¹ i * ((d i ^ 2) ^ 2 * d⁻¹ i) = d i * d i
    by_cases h : d i = 0 <;> simp [h]
    --> h : ¬d i = 0  ⊢ (d i)⁻¹ * ((d i ^ 2) ^ 2 * (d i)⁻¹) = d i * d i
    field_simp

omit [DecidableEq ι] in
theorem form_eq (P Q S Y Z : Matrix ι ι ℝ) : vec (S * (Q * Pᵀ)) ⬝ᵥ (Y ⊗ₖ Z) *ᵥ vec (S * (Q * Pᵀ)) =
    vec (Pᵀ * Y * P) ⬝ᵥ vec (Qᵀ * (Sᵀ * Z * S) * Q) := by
  simp only [kronecker_mulVec_vec, vec_dotProduct_vec, transpose_mul, transpose_transpose,
    ← Matrix.mul_assoc]
  --> ⊢ (P * Qᵀ * Sᵀ * Z * S * Q * Pᵀ * Yᵀ).trace = (Pᵀ * Yᵀ * P * Qᵀ * Sᵀ * Z * S * Q).trace
  rw [Matrix.mul_assoc _ Pᵀ, trace_mul_comm]
  --> ⊢ (Pᵀ * Yᵀ * (P * Qᵀ * Sᵀ * Z * S * Q)).trace = (Pᵀ * Yᵀ * P * Qᵀ * Sᵀ * Z * S * Q).trace
  simp only [Matrix.mul_assoc]

/-- The energy of two copies of a graph, with bonds from `u x` in the first to `v x` in the second. -/
def glue (src tgt : B → V) (u v : X → V) : ℝ :=
  E0 (Sum.elim (Sum.map src src) fun x => .inl (u x)) (Sum.elim (Sum.map tgt tgt) fun x => .inr (v x))

def glueOp (M : Op V) (u v : X → V) := M ⊗ₖ (1 : Op V) + (1 : Op V) ⊗ₖ M + ∑ x, ∑ c,
  ((11 / 100 : ℝ) • (site (u x) (DM c) ⊗ₖ site (v x) (DM c)) -
    (19 / 100 : ℝ) • (site (u x) (KM c) ⊗ₖ site (v x) (KM c)))

theorem glue_eq (src tgt : B → V) (u v : X → V) :
    glue src tgt u v = lowest (glueOp (Hd src tgt) u v) := by
  rw [glue, E0, ← lowest_submatrix _ (Equiv.sumArrowEquivProdArrow V V _).symm]
  --> ⊢ lowest (submatrix (Hd (Sum.map src src ⊕ᵥ fun x => Sum.inl (u x)) (Sum.map tgt tgt ⊕ᵥ fun x => Sum.inr (v x))) ⇑(Equiv.sumArrowEquivProdArrow V V (Fin 4)).symm ⇑(Equiv.sumArrowEquivProdArrow V V (Fin 4)).symm) = lowest (glueOp (Hd src tgt) u v)
  congr 1
  --> ⊢ submatrix … … … = glueOp (Hd src tgt) u v
  change reindexAlgEquiv ℝ ℝ (Equiv.sumArrowEquivProdArrow V V _) (Hd _ _) = _
  --> ⊢ (reindexAlgEquiv ℝ ℝ …) (Hd (Sum.map src src ⊕ᵥ fun x => Sum.inl (u x)) (Sum.map tgt tgt ⊕ᵥ fun x => Sum.inr (v x))) = glueOp (Hd src tgt) u v
  obtain ⟨f, g, h⟩ : ∃ f g : Op V →ₐ[ℝ] Matrix (Conf V × Conf V) (Conf V × Conf V) ℝ,
      ∀ Y Z, Y ⊗ₖ Z = f Y * g Z :=
    ⟨.ofLinearMap ⟨⟨(· ⊗ₖ 1), by simp [add_kronecker]⟩, by simp [smul_kronecker]⟩ (by simp)
      (by simp [← mul_kronecker_mul]),
    .ofLinearMap ⟨⟨(1 ⊗ₖ ·), by simp [kronecker_add]⟩, by simp [kronecker_smul]⟩ (by simp)
      (by simp [← mul_kronecker_mul]), by simp [← mul_kronecker_mul]⟩
  simp only [glueOp, Hd, bond, map_add, map_sum, map_sub, map_smul, map_mul, site_inl, site_inr, h,
    Fintype.sum_sum_type, Sum.map_inl, Sum.map_inr, Sum.elim_inl, Sum.elim_inr, map_one, mul_one,
    one_mul]
  abel

theorem glue_le (src tgt : B → V) (u : X → V) {σ : X → X} (hσ : Bijective σ) :
    glue src tgt u u ≤ glue src tgt u (u ∘ σ) := by
  simp only [glue_eq]
  --> ⊢ lowest (glueOp (Hd src tgt) u u) ≤ lowest (glueOp (Hd src tgt) u (u ∘ σ))
  refine le_lowest_of_unit fun χ h => ?_
  --> χ : Conf V × Conf V → ℝ;  h : χ ⬝ᵥ χ = 1
  --> ⊢ lowest (glueOp (Hd src tgt) u u) ≤ χ ⬝ᵥ glueOp (Hd src tgt) u (u ∘ σ) *ᵥ χ
  obtain ⟨M, rfl⟩ := vec_bijective.2 χ
  --> M : Matrix (Conf V) (Conf V) ℝ;  h : M.vec ⬝ᵥ M.vec = 1
  --> ⊢ lowest (glueOp (Hd src tgt) u u) ≤ M.vec ⬝ᵥ glueOp (Hd src tgt) u (u ∘ σ) *ᵥ M.vec
  obtain ⟨P, Q, h1, h2⟩ := exists_balanced (par * M)
  --> P Q : Matrix (Conf V) (Conf V) ℝ;  h1 : par * M = Q * Pᵀ;  h2 : Qᵀ * Q = Pᵀ * P
  obtain rfl : M = par * (Q * Pᵀ) := by rw [← h1, ← mul_assoc, par_mul_self, one_mul]
  --> ⊢ lowest (glueOp (Hd src tgt) u u) ≤ (par * (Q * Pᵀ)).vec ⬝ᵥ glueOp (Hd src tgt) u (u ∘ σ) *ᵥ (par * (Q * Pᵀ)).vec
  have hn (P Q : Op V) := form_eq P Q par 1 1
  --> hn : ∀ (P Q : Op V), (par * (Q * Pᵀ)).vec ⬝ᵥ kroneckerMap (fun x1 x2 => x1 * x2) 1 1 *ᵥ (par * (Q * Pᵀ)).vec = (Pᵀ * 1 * P).vec ⬝ᵥ (Qᵀ * (parᵀ * 1 * par) * Q).vec
  simp only [one_kronecker_one, one_mulVec, mul_one, par_transpose, par_mul_self] at hn
  --> hn : ∀ (P Q : Op V), (par * (Q * Pᵀ)).vec ⬝ᵥ (par * (Q * Pᵀ)).vec = (Pᵀ * P).vec ⬝ᵥ (Qᵀ * Q).vec
  have a := lowest_le_of_unit (glueOp (Hd src tgt) u u) (ψ := vec (par * (P * Pᵀ)))
    (by rw [← h, hn, hn, h2])
  --> a : lowest (glueOp (Hd src tgt) u u) ≤ (par * (P * Pᵀ)).vec ⬝ᵥ glueOp (Hd src tgt) u u *ᵥ (par * (P * Pᵀ)).vec
  have b := lowest_le_of_unit (glueOp (Hd src tgt) (u ∘ σ) (u ∘ σ)) (ψ := vec (par * (Q * Qᵀ)))
    (by rw [← h, hn, hn, h2])
  --> b : lowest (glueOp (Hd src tgt) (u ∘ σ) (u ∘ σ)) ≤ (par * (Q * Qᵀ)).vec ⬝ᵥ glueOp (Hd src tgt) (u ∘ σ) (u ∘ σ) *ᵥ (par * (Q * Qᵀ)).vec
  have c : glueOp (Hd src tgt) (u ∘ σ) (u ∘ σ) = glueOp (Hd src tgt) u u := by
    rw [glueOp, glueOp, add_right_inj]
    exact Fintype.sum_bijective σ hσ _ _ fun _ => rfl
  replace b := (congrArg lowest c).ge.trans b
  --> b : lowest (glueOp (Hd src tgt) u u) ≤ …
  clear c hn h h1
  generalize lowest (glueOp (Hd src tgt) u u) = E at a b ⊢
  --> E : ℝ;  a : E ≤ (par * (P * Pᵀ)).vec ⬝ᵥ glueOp (Hd src tgt) u u *ᵥ (par * (P * Pᵀ)).vec
  --> b : E ≤ (par * (Q * Qᵀ)).vec ⬝ᵥ glueOp (Hd src tgt) (u ∘ σ) (u ∘ σ) *ᵥ (par * (Q * Qᵀ)).vec
  --> ⊢ E ≤ (par * (Q * Pᵀ)).vec ⬝ᵥ glueOp (Hd src tgt) u (u ∘ σ) *ᵥ (par * (Q * Pᵀ)).vec
  generalize u ∘ σ = v at b ⊢
  --> v : X → V;  b : E ≤ (par * (Q * Qᵀ)).vec ⬝ᵥ glueOp (Hd src tgt) v v *ᵥ (par * (Q * Qᵀ)).vec
  --> ⊢ E ≤ (par * (Q * Pᵀ)).vec ⬝ᵥ glueOp (Hd src tgt) u v *ᵥ (par * (Q * Pᵀ)).vec
  have d (Y : Fin 3 → Matrix (Fin 4) (Fin 4) ℝ) := Finset.sum_nonneg (s := .univ) fun x _ =>
    Finset.sum_nonneg (s := .univ) fun c _ =>
      dot_self_nonneg (vec (Pᵀ * site (u x) (Y c) * P) - vec (Qᵀ * site (v x) (Y c) * Q))
  --> d : ∀ (Y : Fin 3 → Matrix (Fin 4) (Fin 4) ℝ), 0 ≤ ∑ i, ∑ i_1, ((Pᵀ * (site (u i)) (Y i_1) * P).vec - (Qᵀ * (site (v i)) (Y i_1) * Q).vec) ⬝ᵥ ((Pᵀ * (site (u i)) (Y i_1) * P).vec - (Qᵀ * (site (v i)) (Y i_1) * Q).vec)
  simp only [glueOp, add_mulVec, sum_mulVec, sub_mulVec, smul_mulVec, dotProduct_add, dotProduct_sum,
    dotProduct_sub, sub_dotProduct, dotProduct_smul, form_eq, par_transpose, ← parHom_apply,
    parHom_Hd, parHom_site, parM_DM, parM_KM, map_neg, mul_neg, neg_mul, vec_neg, dotProduct_neg,
    mul_one, par_mul_self, h2, smul_eq_mul, Finset.sum_sub_distrib, Finset.sum_neg_distrib,
    ← Finset.mul_sum, dotProduct_comm (vec (Qᵀ * _ * Q)) (vec (Pᵀ * _ * P))] at a b d ⊢
  --> a : E ≤ (Pᵀ * Hd src tgt * P).vec ⬝ᵥ (Pᵀ * P).vec + (Pᵀ * P).vec ⬝ᵥ (Pᵀ * Hd src tgt * P).vec + (-(11 / 100 * ∑ i, ∑ i_1, (Pᵀ * (site (u i)) (DM i_1) * P).vec ⬝ᵥ (Pᵀ * (site (u i)) (DM i_1) * P).vec) - 19 / 100 * ∑ i, ∑ i_1, (Pᵀ * (site (u i)) (KM i_1) * P).vec ⬝ᵥ (Pᵀ * (site (u i)) (KM i_1) * P).vec)
  --> b : E ≤ (Qᵀ * Hd src tgt * Q).vec ⬝ᵥ (Pᵀ * P).vec + (Pᵀ * P).vec ⬝ᵥ (Qᵀ * Hd src tgt * Q).vec + (-(11 / 100 * ∑ i, ∑ i_1, (Qᵀ * (site (v i)) (DM i_1) * Q).vec ⬝ᵥ (Qᵀ * (site (v i)) (DM i_1) * Q).vec) - 19 / 100 * ∑ i, ∑ i_1, (Qᵀ * (site (v i)) (KM i_1) * Q).vec ⬝ᵥ (Qᵀ * (site (v i)) (KM i_1) * Q).vec)
  --> d : ∀ (Y : Fin 3 → Matrix (Fin 4) (Fin 4) ℝ), 0 ≤ ∑ x, ∑ x_1, (Pᵀ * (site (u x)) (Y x_1) * P).vec ⬝ᵥ (Pᵀ * (site (u x)) (Y x_1) * P).vec - ∑ x, ∑ x_1, (Pᵀ * (site (u x)) (Y x_1) * P).vec ⬝ᵥ (Qᵀ * (site (v x)) (Y x_1) * Q).vec - (∑ x, ∑ x_1, (Pᵀ * (site (u x)) (Y x_1) * P).vec ⬝ᵥ (Qᵀ * (site (v x)) (Y x_1) * Q).vec - ∑ x, ∑ x_1, (Qᵀ * (site (v x)) (Y x_1) * Q).vec ⬝ᵥ (Qᵀ * (site (v x)) (Y x_1) * Q).vec)
  --> ⊢ E ≤ (Pᵀ * Hd src tgt * P).vec ⬝ᵥ (Pᵀ * P).vec + (Pᵀ * P).vec ⬝ᵥ (Qᵀ * Hd src tgt * Q).vec + (-(11 / 100 * ∑ i, ∑ i_1, (Pᵀ * (site (u i)) (DM i_1) * P).vec ⬝ᵥ (Qᵀ * (site (v i)) (DM i_1) * Q).vec) - 19 / 100 * ∑ i, ∑ i_1, (Pᵀ * (site (u i)) (KM i_1) * P).vec ⬝ᵥ (Qᵀ * (site (v i)) (KM i_1) * Q).vec)
  linarith [d DM, d KM, dotProduct_comm (vec (Pᵀ * P)) (vec (Pᵀ * Hd src tgt * P)),
    dotProduct_comm (vec (Pᵀ * P)) (vec (Qᵀ * Hd src tgt * Q))]

/-- Isomorphic graphs. -/
theorem E0_congr {src tgt : B → V} {src' tgt' : C → W} (e : V ≃ W) (f : C ≃ B)
    (h : ∀ c, s(e (src (f c)), e (tgt (f c))) = s(src' c, tgt' c)) : E0 src tgt = E0 src' tgt' := by
  rw [← E0_equiv e, E0, Hd, ← f.sum_comp]
  --> ⊢ lowest (∑ x, (site x) nM + ∑ i, bond ((⇑e ∘ src) (f i)) ((⇑e ∘ tgt) (f i))) = E0 src' tgt'
  refine congrArg (fun Y => lowest (_ + Y)) (Finset.sum_congr rfl fun c _ => ?_)
  --> c : C;  x✝ : c ∈ Finset.univ  ⊢ bond ((⇑e ∘ src) (f c)) ((⇑e ∘ tgt) (f c)) = bond (src' c) (tgt' c)
  exact congrArg (Sym2.lift ⟨bond, bond_comm⟩) (h c)

theorem glue_sum (src tgt : B → V) (u : X → V) :
    glue (Sum.map src src) (Sum.map tgt tgt) (Sum.map u u) (Sum.map u u) = 2 * glue src tgt u u := by
  rw [two_mul, glue, glue, ← E0_sum]
  --> ⊢ E0 (Sum.map (Sum.map src src) (Sum.map src src) ⊕ᵥ fun x => Sum.inl (Sum.map u u x)) (Sum.map (Sum.map tgt tgt) (Sum.map tgt tgt) ⊕ᵥ fun x => Sum.inr (Sum.map u u x)) = E0 (Sum.map (Sum.map src src ⊕ᵥ fun x => Sum.inl (u x)) (Sum.map src src ⊕ᵥ fun x => Sum.inl (u x))) (Sum.map (Sum.map tgt tgt ⊕ᵥ fun x => Sum.inr (u x)) (Sum.map tgt tgt ⊕ᵥ fun x => Sum.inr (u x)))
  refine E0_congr (.sumSumSumComm ..) (.trans (.sumSumSumComm ..) (.sumCongr (.sumSumSumComm ..) (.refl _))) ?_
  --> ⊢ ∀ (c : ((B ⊕ B) ⊕ X) ⊕ (B ⊕ B) ⊕ X), s((Equiv.sumSumSumComm V V V V) (… (((Equiv.sumSumSumComm (B ⊕ B) X (B ⊕ B) X).trans ((Equiv.sumSumSumComm B B B B).sumCongr (Equiv.refl (X ⊕ X)))) c)), (Equiv.sumSumSumComm V V V V) (… (((Equiv.sumSumSumComm (B ⊕ B) X (B ⊕ B) X).trans ((Equiv.sumSumSumComm B B B B).sumCongr (Equiv.refl (X ⊕ X)))) c))) = s(Sum.map … … c, Sum.map … … c)
  rintro (((b | b) | b) | ((b | b) | b)) <;> rfl

end

end Dimer.RP
end

section -- RP.Torus
/-! The energy density of an even torus is a lower bound: doubling a side does not lower it. -/

namespace Dimer.RP
open Function

noncomputable section

def step {m n : ℕ} : Fin 2 → ZMod m × ZMod n := ![(1, 0), (0, 1)]

/-- The energy of the `m × n` torus. -/
def Erect (m n : ℕ) [NeZero m] [NeZero n] : ℝ :=
  E0 (fun b : (ZMod m × ZMod n) × Fin 2 => b.1) fun b => b.1 + step b.2

variable {V B : Type*} [Fintype V] [DecidableEq V] [Fintype B] {m n : ℕ} [NeZero m] [NeZero n]

theorem eq_Erect (hm : 3 ≤ m) (hn : 3 ≤ n) {src tgt : B → V} (p : V → ℕ) (q : V → ZMod n)
    (hV : Fintype.card V = m * n) (hB : Fintype.card B = m * n * 2)
    (h0 : ∀ i < m, ∀ y, ∃ b, q (src b) = y ∧ q (tgt b) = y ∧ (p (src b) = i ∧ p (tgt b) = i + 1 ∨
      p (tgt b) = i ∧ (p (src b) = i + 1 ∨ p (src b) + m = i + 1)))
    (h1 : ∀ i < m, ∀ y, ∃ b, q (src b) = y ∧ q (tgt b) = y + 1 ∧ p (src b) = i ∧ p (tgt b) = i) :
    E0 src tgt = Erect m n := by
  let e (x) : ZMod m × ZMod n := (p x, q x)
  have h (c : (ZMod m × ZMod n) × Fin 2) : ∃ b, s(e (src b), e (tgt b)) = s(c.1, c.1 + step c.2) := by
    obtain ⟨⟨x, y⟩, i⟩ := c
    --> i : Fin 2;  x : ZMod m;  y : ZMod n
    --> ⊢ ∃ b, s(e (src b), e (tgt b)) = s(((x, y), i).1, ((x, y), i).1 + step ((x, y), i).2)
    fin_cases i
    --> ⊢ ∃ b, s(e (src b), e (tgt b)) = s(((x, y), (fun i => i) ⟨0, ⋯⟩).1, ((x, y), (fun i => i) ⟨0, ⋯⟩).1 + step ((x, y), (fun i => i) ⟨0, ⋯⟩).2)
    · obtain ⟨b, a, c, ⟨d, h⟩ | ⟨d, h | h⟩⟩ := h0 _ x.val_lt y <;>
        replace h := congrArg (Nat.cast (R := ZMod m)) h <;> simp at h <;>
        exact ⟨b, by simp [e, step, a, c, d, h]⟩
    --> ⊢ ∃ b, s(e (src b), e (tgt b)) = s(((x, y), (fun i => i) ⟨1, ⋯⟩).1, ((x, y), (fun i => i) ⟨1, ⋯⟩).1 + step ((x, y), (fun i => i) ⟨1, ⋯⟩).2)
    · obtain ⟨b, h⟩ := h1 _ x.val_lt y
      --> b : B;  h : q (src b) = y ∧ q (tgt b) = y + 1 ∧ p (src b) = x.val ∧ p (tgt b) = x.val
      exact ⟨b, by simp [e, step, h]⟩
  choose f hf using h
  --> f : (ZMod m × ZMod n) × Fin 2 → B
  --> hf : ∀ (c : (ZMod m × ZMod n) × Fin 2), s(e (src (f c)), e (tgt (f c))) = s(c.1, c.1 + step c.2)
  refine E0_congr (.ofBijective e ?_) (.ofBijective f ?_) hf
  --> ⊢ Bijective e
  · refine (Fintype.bijective_iff_surjective_and_card e).2 ⟨fun x => ?_, by simpa⟩
    --> x : ZMod m × ZMod n  ⊢ ∃ a, e a = x
    rcases Sym2.eq_iff.1 (hf (x, 0)) with h | h
    --> h : e (src (f (x, 0))) = (x, 0).1 ∧ e (tgt (f (x, 0))) = (x, 0).1 + step (x, 0).2
    exacts [⟨_, h.1⟩, ⟨_, h.2⟩]
  --> ⊢ Bijective f
  · refine (Fintype.bijective_iff_injective_and_card f).2 ⟨?_, by simp [hB]⟩
    --> ⊢ Injective f
    rintro ⟨x, i⟩ ⟨y, j⟩ h
    --> x : ZMod m × ZMod n;  i : Fin 2;  y : ZMod m × ZMod n;  j : Fin 2;  h : f (x, i) = f (y, j)
    --> ⊢ (x, i) = (y, j)
    have ne {k : ℕ} (h : 3 ≤ k) : (1 + 1 : ZMod k) ≠ 0 ∧ (1 : ZMod k) ≠ 0 ∧ (0 : ZMod k) ≠ 1 := by
      have := mt (ZMod.natCast_eq_zero_iff 2 k).1 (Nat.not_dvd_of_pos_of_lt two_pos h)
      --> this : ¬↑2 = 0
      rw [Nat.cast_succ, Nat.cast_one] at this
      --> this : ¬1 + 1 = 0
      exact ⟨this, fun h => by simp [h] at this, fun h => by simp [← h] at this⟩
    rcases Sym2.eq_iff.1 ((h ▸ hf (x, i)).symm.trans (hf (y, j))) with ⟨a, b⟩ | ⟨a, b⟩ <;>
      dsimp only at a b <;> subst a <;> fin_cases i <;> fin_cases j <;>
      simp [step, add_assoc, ne hm, ne hn] at b ⊢

theorem Erect_comm : Erect m n = Erect n m :=
  E0_congr (.prodComm ..) (.prodCongr (.prodComm ..) (.swap 0 1)) fun ⟨x, i⟩ => by fin_cases i <;> rfl

def stripSrc (k n : ℕ) : (Fin k ⊕ Fin (k + 1)) × ZMod n → Fin (k + 1) × ZMod n
  | (.inl i, y) => (i.castSucc, y)
  | (.inr i, y) => (i, y)

def stripTgt (k n : ℕ) : (Fin k ⊕ Fin (k + 1)) × ZMod n → Fin (k + 1) × ZMod n
  | (.inl i, y) => (i.succ, y)
  | (.inr i, y) => (i, y + 1)

def stripEnd (k n : ℕ) (x : Bool × ZMod n) : Fin (k + 1) × ZMod n := (cond x.1 (.last k) 0, x.2)

def twist {α : Type} : Bool × α ⊕ Bool × α → Bool × α ⊕ Bool × α
  | .inl (false, y) => .inr (false, y)
  | .inr (false, y) => .inl (false, y)
  | x => x

theorem two_strips (k : ℕ) (hk : 1 ≤ k) (hm : m = 2 * k + 2) (hn : 3 ≤ n) :
    glue (stripSrc k n) (stripTgt k n) (stripEnd k n) (stripEnd k n) = Erect m n := by
  refine eq_Erect (by omega) hn (Sum.elim (·.1) (2 * k + 1 - ·.1)) (Sum.elim (·.2) (·.2))
    (by simp [hm]; ring) (by simp [hm]; ring) (fun i hi y => ?_) fun i hi y => ?_
  --> i : ℕ;  hi : i < m;  y : ZMod n  ⊢ (long)
  · obtain h | h | h | h : i < k ∨ i = k ∨ (k < i ∧ i ≤ 2 * k) ∨ i = 2 * k + 1 := by omega
    map_tacs [use .inl (.inl (.inl ⟨i, h⟩, y)); use .inr (true, y);
      use .inl (.inr (.inl ⟨2 * k - i, by omega⟩, y)); use .inr (false, y)]
    all_goals simp [stripSrc, stripTgt, stripEnd] <;> omega
  --> i : ℕ;  hi : i < m;  y : ZMod n  ⊢ (long)
  · obtain h | h := lt_or_ge i (k + 1)
    --> h : i < k + 1  ⊢ (long)
    map_tacs [use .inl (.inl (.inr ⟨i, h⟩, y)); use .inl (.inr (.inr ⟨2 * k + 1 - i, by omega⟩, y))]
    all_goals simp [stripSrc, stripTgt] <;> omega

theorem four_strips (k : ℕ) (hm : m = 4 * k + 4) (hn : 3 ≤ n) :
    glue (Sum.map (stripSrc k n) (stripSrc k n)) (Sum.map (stripTgt k n) (stripTgt k n))
      (Sum.map (stripEnd k n) (stripEnd k n)) (Sum.map (stripEnd k n) (stripEnd k n) ∘ twist) =
      Erect m n := by
  refine eq_Erect (by omega) hn
    (Sum.elim (Sum.elim (·.1) (2 * k + 2 + ·.1)) (Sum.elim (2 * k + 1 - ·.1) (4 * k + 3 - ·.1)))
    (Sum.elim (Sum.elim (·.2) (·.2)) (Sum.elim (·.2) (·.2)))
    (by simp [hm]; ring) (by simp [hm]; ring) (fun i hi y => ?_) fun i hi y => ?_
  --> i : ℕ;  hi : i < m;  y : ZMod n  ⊢ (long)
  · obtain h | h | h | h | h | h | h | h : i < k ∨ i = k ∨ (k < i ∧ i ≤ 2 * k) ∨ i = 2 * k + 1 ∨
      (2 * k + 1 < i ∧ i < 3 * k + 2) ∨ i = 3 * k + 2 ∨ (3 * k + 2 < i ∧ i < 4 * k + 3) ∨
      i = 4 * k + 3 := by omega
    map_tacs [use .inl (.inl (.inl (.inl ⟨i, h⟩, y))); use .inr (.inl (true, y));
      use .inl (.inr (.inl (.inl ⟨2 * k - i, by omega⟩, y))); use .inr (.inr (false, y));
      use .inl (.inl (.inr (.inl ⟨i - (2 * k + 2), by omega⟩, y))); use .inr (.inr (true, y));
      use .inl (.inr (.inr (.inl ⟨4 * k + 2 - i, by omega⟩, y))); use .inr (.inl (false, y))]
    all_goals simp [stripSrc, stripTgt, stripEnd, twist] <;> omega
  --> i : ℕ;  hi : i < m;  y : ZMod n  ⊢ (long)
  · obtain h | h | h | h : i < k + 1 ∨ (k < i ∧ i ≤ 2 * k + 1) ∨ (2 * k + 1 < i ∧ i ≤ 3 * k + 2) ∨
      3 * k + 2 < i := by omega
    map_tacs [use .inl (.inl (.inl (.inr ⟨i, h⟩, y)));
      use .inl (.inr (.inl (.inr ⟨2 * k + 1 - i, by omega⟩, y)));
      use .inl (.inl (.inr (.inr ⟨i - (2 * k + 2), by omega⟩, y)));
      use .inl (.inr (.inr (.inr ⟨4 * k + 3 - i, by omega⟩, y)))]
    all_goals simp [stripSrc, stripTgt] <;> omega

theorem Erect_double (he : Even m) (hm : 3 ≤ m) (hn : 3 ≤ n) : 2 * Erect m n ≤ Erect (2 * m) n := by
  obtain ⟨k, hk⟩ := he
  --> k : ℕ;  hk : m = k + k
  rw [← two_strips (k - 1) (by omega) (by omega) hn, ← four_strips (k - 1) (by omega) hn, ← glue_sum]
  exact glue_le _ _ _ (Involutive.bijective (by rintro (⟨_ | _, _⟩ | ⟨_ | _, _⟩) <;> rfl))

theorem Etor_double (he : Even m) (hm : 3 ≤ m) : 4 * Etor m ≤ Etor (2 * m) := by
  change 4 * Erect m m ≤ Erect (2 * m) (2 * m)
  linarith [Erect_double he hm hm, Erect_double (n := 2 * m) he hm (by omega),
    Erect_comm (m := m) (n := 2 * m)]

/-- Reflection positivity: an even torus is a lower bound. -/
theorem Etor_le_value (L : ℕ) [NeZero L] (he : Even L) (hL : 4 ≤ L) :
    Etor L / (L : ℝ) ^ 2 ≤ value + 3 / 4 := by
  have key (j : ℕ) : ∃ m ≥ j + 3, ∃ _ : NeZero m, Even m ∧ Etor L / L ^ 2 * (m : ℝ) ^ 2 ≤ Etor m := by
    induction j with
    --> ⊢ ∃ m ≥ 0 + 3, ∃ (x : NeZero m), Even m ∧ Etor L / ↑L ^ 2 * ↑m ^ 2 ≤ Etor m
    | zero => exact ⟨L, by omega, ‹_›, he, (div_mul_cancel₀ _ (by positivity)).le⟩
    | succ j ih =>
      --> ih : ∃ m ≥ j + 3, ∃ (x : NeZero m), Even m ∧ Etor L / ↑L ^ 2 * ↑m ^ 2 ≤ Etor m
      --> ⊢ ∃ m ≥ j + 1 + 3, ∃ (x : NeZero m), Even m ∧ Etor L / ↑L ^ 2 * ↑m ^ 2 ≤ Etor m
      obtain ⟨m, hm, _, he, h⟩ := ih
      --> m : ℕ;  hm : m ≥ j + 3;  w✝ : NeZero m;  he : Even m;  h : Etor L / ↑L ^ 2 * ↑m ^ 2 ≤ Etor m
      exact ⟨2 * m, by omega, inferInstance, by simp, by push_cast; /-> ⊢ Etor L / ↑L ^ 2 * (2 * ↑m) ^ 2 ≤ Etor (2 * m) -/ linarith [Etor_double he (by omega)]⟩
  --> key : ∀ (j : ℕ), ∃ m ≥ j + 3, ∃ (x : NeZero m), Even m ∧ Etor L / ↑L ^ 2 * ↑m ^ 2 ≤ Etor m
  refine sub_le_iff_le_add.1 (lower_of_tori 0 fun j => ?_)
  --> j : ℕ
  --> ⊢ ∃ L_1 ≥ j, ∀ [inst : NeZero L_1], (Etor L / ↑L ^ 2 - 3 / 4 + 3 / 4) * ↑L_1 ^ 2 - 0 * ↑L_1 ≤ Etor L_1
  obtain ⟨m, hm, _, -, h⟩ := key j
  --> m : ℕ;  hm : m ≥ j + 3;  w✝ : NeZero m;  h : Etor L / ↑L ^ 2 * ↑m ^ 2 ≤ Etor m
  exact ⟨m, by omega, by intro _; /-> ⊢ (Etor L / ↑L ^ 2 - 3 / 4 + 3 / 4) * ↑m ^ 2 - 0 * ↑m ≤ Etor m -/ linarith⟩

theorem lower_of_Etor {L : ℕ} [NeZero L] (he : Even L) (hL : 4 ≤ L) {b : ℝ}
    (h : (b + 3 / 4) * (L : ℝ) ^ 2 ≤ Etor L) : Lower b :=
  le_of_add_le_add_right (((le_div_iff₀ (by positivity)).2 h).trans (Etor_le_value L he hL))

end

end Dimer.RP
end

section -- Gap.Temple
/-! Temple's inequality in the even sector. -/

namespace Dimer.Gap
open Matrix

variable {ι : Type*} [Fintype ι] [DecidableEq ι]

/-- An orthonormal eigenbasis. -/
theorem exists_eigenbasis {M : Matrix ι ι ℝ} (hM : Mᵀ = M) : ∃ (v : ι → ι → ℝ) (E : ι → ℝ),
    (∀ i, M *ᵥ v i = E i • v i) ∧ (∀ i ψ, v i ⬝ᵥ M *ᵥ ψ = E i * (v i ⬝ᵥ ψ)) ∧
    (∀ i j, v i ⬝ᵥ v j = if i = j then 1 else 0) ∧ ∀ φ ψ, φ ⬝ᵥ ψ = ∑ i, (v i ⬝ᵥ φ) * (v i ⬝ᵥ ψ) := by
  have h : M.IsHermitian := hM
  refine ⟨fun i => h.eigenvectorBasis i, h.eigenvalues, h.mulVec_eigenvectorBasis, fun i ψ => ?_,
    fun i j => ?_, fun φ ψ => ?_⟩
  --> i : ι;  ψ : ι → ℝ
  --> ⊢ (fun i => (h.eigenvectorBasis i).ofLp) i ⬝ᵥ M *ᵥ ψ = h.eigenvalues i * (fun i => (h.eigenvectorBasis i).ofLp) i ⬝ᵥ ψ
  · rw [dot_mulVec_eq, hM, h.mulVec_eigenvectorBasis, smul_dotProduct, smul_eq_mul]
  --> i j : ι
  --> ⊢ (fun i => (h.eigenvectorBasis i).ofLp) i ⬝ᵥ (fun i => (h.eigenvectorBasis i).ofLp) j = if i = j then 1 else 0
  · exact (dotProduct_comm _ _).trans (orthonormal_iff_ite.1 h.eigenvectorBasis.orthonormal i j)
  --> φ ψ : ι → ℝ
  --> ⊢ φ ⬝ᵥ ψ = ∑ i, (fun i => (h.eigenvectorBasis i).ofLp) i ⬝ᵥ φ * (fun i => (h.eigenvectorBasis i).ofLp) i ⬝ᵥ ψ
  · simpa [EuclideanSpace.inner_eq_star_dotProduct, dotProduct_comm] using
      (h.eigenvectorBasis.sum_inner_mul_inner (.toLp 2 φ) (.toLp 2 ψ)).symm

/-- The only eigenvalue below `β` in the even sector is the ground-state energy. -/
def _root_.Dimer.GapCert (L : ℕ) [NeZero L] (β : ℝ) : Prop :=
  ∀ (E : ℝ) (χ : Conf (Tor L) → ℝ), χ ≠ 0 → par *ᵥ χ = χ → Htor L *ᵥ χ = E • χ → E ≤ Etor L ∨ β ≤ E

variable {L : ℕ} [NeZero L] {β : ℝ} {ψ : Conf (Tor L) → ℝ}

theorem _root_.Dimer.GapCert.mono (h : GapCert L β) {β'} (hβ : β' ≤ β) : GapCert L β' :=
  fun E χ a b c => (h E χ a b c).imp_right hβ.trans

/-- Temple's inequality: if `⟨(H - a) (H - β)⟩ < 0`, then `a` is below the spectrum. -/
theorem temple (hg : GapCert L β) (hψ : par *ᵥ ψ = ψ) {a : ℝ} (ha : a ≤ β)
    (h : (Htor L *ᵥ ψ - a • ψ) ⬝ᵥ (Htor L *ᵥ ψ - β • ψ) < 0) : a < Etor L := by
  obtain ⟨v, E, h1, h2, -, h3⟩ := exists_eigenbasis (M := Htor L) (Hd_transpose ..)
  --> v : Conf (Tor L) → Conf (Tor L) → ℝ;  E : Conf (Tor L) → ℝ
  --> h1 : ∀ (i : Conf (Tor L)), Htor L *ᵥ v i = E i • v i
  --> h2 : ∀ (i : Conf (Tor L)) (ψ : Conf (Tor L) → ℝ), v i ⬝ᵥ Htor L *ᵥ ψ = E i * v i ⬝ᵥ ψ
  --> h3 : ∀ (φ ψ : Conf (Tor L) → ℝ), φ ⬝ᵥ ψ = ∑ i, v i ⬝ᵥ φ * v i ⬝ᵥ ψ
  contrapose! h
  --> h : Etor L ≤ a  ⊢ 0 ≤ (Htor L *ᵥ ψ - a • ψ) ⬝ᵥ (Htor L *ᵥ ψ - β • ψ)
  rw [h3]
  --> ⊢ 0 ≤ ∑ i, v i ⬝ᵥ (Htor L *ᵥ ψ - a • ψ) * v i ⬝ᵥ (Htor L *ᵥ ψ - β • ψ)
  refine Finset.sum_nonneg fun i _ => ?_
  --> i : Conf (Tor L);  x✝ : i ∈ Finset.univ
  --> ⊢ 0 ≤ v i ⬝ᵥ (Htor L *ᵥ ψ - a • ψ) * v i ⬝ᵥ (Htor L *ᵥ ψ - β • ψ)
  simp only [dotProduct_sub, h2, dotProduct_smul, smul_eq_mul, ← sub_mul]
  --> ⊢ 0 ≤ (E i - a) * v i ⬝ᵥ ψ * ((E i - β) * v i ⬝ᵥ ψ)
  rcases eq_or_ne (v i ⬝ᵥ ψ) 0 with h0 | h0
  --> h0 : v i ⬝ᵥ ψ = 0
  · simp [h0]
  --> h0 : v i ⬝ᵥ ψ ≠ 0
  rw [mul_mul_mul_comm]
  --> ⊢ 0 ≤ (E i - a) * (E i - β) * (v i ⬝ᵥ ψ * v i ⬝ᵥ ψ)
  refine mul_nonneg (mul_nonneg_iff.2 ((hg (E i) (v i + par *ᵥ v i) (fun e => h0 ?_) ?_ ?_).symm.imp
    (fun _ => ⟨by linarith, by linarith⟩) fun _ => ⟨by linarith, by linarith⟩)) (mul_self_nonneg _)
  --> e : v i + par *ᵥ v i = 0  ⊢ v i ⬝ᵥ ψ = 0
  · have := congrArg (ψ ⬝ᵥ ·) e
    --> this : ψ ⬝ᵥ (v i + par *ᵥ v i) = ψ ⬝ᵥ 0
    simpa [dot_mulVec_eq, par_transpose, hψ, dotProduct_comm (v i)] using this
  --> ⊢ par *ᵥ (v i + par *ᵥ v i) = v i + par *ᵥ v i
  · simp [mulVec_add, par_mul_self, add_comm]
  --> ⊢ Htor L *ᵥ (v i + par *ᵥ v i) = E i • (v i + par *ᵥ v i)
  · rw [mulVec_add, mulVec_mulVec, ← par_mul_Htor, ← mulVec_mulVec, h1, mulVec_smul, smul_add]

/-- Temple's inequality for the residual `r = (H - E) ψ` at any energy `E`. Nothing is normalised. -/
theorem temple_residual (hg : GapCert L β) (hψ : par *ᵥ ψ = ψ) {E ε Δ : ℝ} {r}
    (hr : Htor L *ᵥ ψ = E • ψ + r) (hΔ : E + Δ ≤ β) (hε : 0 ≤ ε + Δ)
    (h : r ⬝ᵥ r - (Δ - ε) * (ψ ⬝ᵥ r) < ε * Δ * (ψ ⬝ᵥ ψ)) : E - ε < Etor L := by
  refine temple (hg.mono hΔ) hψ (by linarith) ?_
  --> ⊢ (Htor L *ᵥ ψ - (E - ε) • ψ) ⬝ᵥ (Htor L *ᵥ ψ - (E + Δ) • ψ) < 0
  simp only [hr, dotProduct_sub, sub_dotProduct, dotProduct_add, add_dotProduct, dotProduct_smul,
    smul_dotProduct, smul_eq_mul, dotProduct_comm r ψ]
  --> ⊢ E * (E * ψ ⬝ᵥ ψ + ψ ⬝ᵥ r - (E - ε) * ψ ⬝ᵥ ψ) + (E * ψ ⬝ᵥ r + r ⬝ᵥ r - (E - ε) * ψ ⬝ᵥ r) - (E + Δ) * (E * ψ ⬝ᵥ ψ + ψ ⬝ᵥ r - (E - ε) * ψ ⬝ᵥ ψ) < 0
  linarith

/-- The textbook form, with mean `μ` and variance at most `v`. -/
theorem temple_variance (hg : GapCert L β) (hψ : par *ᵥ ψ = ψ) (h0 : ψ ≠ 0) {μ v Δ : ℝ}
    (hμ : ψ ⬝ᵥ Htor L *ᵥ ψ = μ * (ψ ⬝ᵥ ψ))
    (hv : (Htor L *ᵥ ψ - μ • ψ) ⬝ᵥ (Htor L *ᵥ ψ - μ • ψ) ≤ v * (ψ ⬝ᵥ ψ))
    (hΔ : 0 < Δ) (hβ : μ + Δ ≤ β) : μ - v / Δ ≤ Etor L := by
  have hp := dot_self_pos h0
  --> hp : 0 < ψ ⬝ᵥ ψ
  have : 0 ≤ v / Δ := div_nonneg (nonneg_of_mul_nonneg_left ((dot_self_nonneg _).trans hv) hp) hΔ.le
  by_contra! h
  --> h : Etor L < μ - v / Δ  ⊢ False
  refine (temple_residual hg hψ (ε := μ - Etor L) (add_sub_cancel _ _).symm hβ (by linarith) ?_).ne (by ring)
  --> ⊢ (Htor L *ᵥ ψ - μ • ψ) ⬝ᵥ (Htor L *ᵥ ψ - μ • ψ) - (Δ - (μ - Etor L)) * ψ ⬝ᵥ (Htor L *ᵥ ψ - μ • ψ) < (μ - Etor L) * Δ * ψ ⬝ᵥ ψ
  rw [dotProduct_sub ψ, hμ, dotProduct_smul, smul_eq_mul, sub_self, mul_zero, sub_zero]
  --> ⊢ (Htor L *ᵥ ψ - μ • ψ) ⬝ᵥ (Htor L *ᵥ ψ - μ • ψ) < (μ - Etor L) * Δ * ψ ⬝ᵥ ψ
  exact hv.trans_lt (mul_lt_mul_of_pos_right ((div_lt_iff₀ hΔ).1 (by linarith)) hp)

/-- Temple and reflection positivity together. -/
theorem lower_of_temple (he : Even L) (hL : 4 ≤ L) (hg : GapCert L β) (hψ : par *ᵥ ψ = ψ)
    {E ε Δ b : ℝ} {r} (hr : Htor L *ᵥ ψ = E • ψ + r) (hΔ : E + Δ ≤ β) (hε : 0 ≤ ε + Δ)
    (h : r ⬝ᵥ r - (Δ - ε) * (ψ ⬝ᵥ r) < ε * Δ * (ψ ⬝ᵥ ψ)) (hb : (b + 3 / 4) * (L : ℝ) ^ 2 ≤ E - ε) :
    Lower b :=
  RP.lower_of_Etor he hL (hb.trans (temple_residual hg hψ hr hΔ hε h).le)

end Dimer.Gap
end

section -- Gap.Parent
/-! The spectrum of the parent Hamiltonian: one zero mode, `γ` in the odd sector, `2γ` in the even one. -/

namespace Dimer.Gap
open Matrix Finset Function

noncomputable section

section
variable {ι κ : Type*} [Fintype ι] [Fintype κ]

theorem two_dot_le (u v : κ → ℝ) : 2 * (u ⬝ᵥ v) ≤ N² u + N² v := by
  have := dot_self_nonneg (u - v)
  --> this : 0 ≤ (u - v) ⬝ᵥ (u - v)
  simp only [dotProduct_sub, sub_dotProduct, dotProduct_comm v u] at this
  --> this : 0 ≤ u ⬝ᵥ u - u ⬝ᵥ v - (u ⬝ᵥ v - v ⬝ᵥ v)
  linarith

theorem sq_sum_le (t : ι → ℝ) (v : ι → κ → ℝ) {τ} (h : ∑ i, |t i| ≤ τ) :
    N² (∑ i, t i • v i) ≤ ∑ i, τ * |t i| * N² (v i) := by
  simp only [dotProduct, mul_sum (s := (univ : Finset κ))]
  --> ⊢ ∑ i, (∑ i, t i • v i) i * (∑ i, t i • v i) i ≤ ∑ i, ∑ i_1, τ * |t i| * (v i i_1 * v i i_1)
  rw [sum_comm]
  --> ⊢ ∑ i, (∑ i, t i • v i) i * (∑ i, t i • v i) i ≤ ∑ y, ∑ x, τ * |t x| * (v x y * v x y)
  refine sum_le_sum fun k _ => ?_
  --> k : κ;  x✝ : k ∈ univ  ⊢ (∑ i, t i • v i) k * (∑ i, t i • v i) k ≤ ∑ x, τ * |t x| * (v x k * v x k)
  simp only [← sq, Finset.sum_apply, mul_assoc, ← mul_sum]
  --> ⊢ (∑ c, (t c • v c) k) ^ 2 ≤ τ * ∑ i, |t i| * v i k ^ 2
  grw [← h]
  --> ⊢ (∑ c, (t c • v c) k) ^ 2 ≤ (∑ i, |t i|) * ∑ i, |t i| * v i k ^ 2
  exact sum_sq_le_sum_mul_sum_of_sq_le_mul _ (fun _ _ => by positivity) (fun _ _ => by positivity)
    fun _ _ => by rw [← mul_assoc, abs_mul_abs_self, ← sq, ← mul_pow]; /-> x✝¹ : ι;  x✝ : x✝¹ ∈ univ  ⊢ (t x✝¹ • v x✝¹) k ^ 2 ≤ (t x✝¹ * v x✝¹ k) ^ 2 -/ rfl

end

variable {V : Type*} [Fintype V] [DecidableEq V] {t : V → V → ℝ} {τ γ : ℝ} {χ : Conf V → ℝ}

theorem sq_split (w : V) (χ : Conf V → ℝ) : N² χ = N² (vac w *ᵥ χ) + ∑ c, N² (an w c *ᵥ χ) := by
  have : vac w + ∑ c, cr w c * an w c = 1 := by
    rw [← map_one (site w), ← sum_single_one, Fin.sum_univ_succ (n := 3)]
    --> ⊢ vac w + ∑ c, cr w c * an w c = (site w) (single 0 0 1 + ∑ i, single i.succ i.succ 1)
    simp [vac, cr, an, ← map_mul]
  simp only [mv_dot_mv, ← dotProduct_sum, ← sum_mulVec, ← dotProduct_add, ← add_mulVec, vac_T, an_T,
    vac_vac, this, one_mulVec]

theorem sq_con_le (φ : V → Fin 3 → Conf V → ℝ) (x w : V) :
    N² (con φ x w) ≤ 3 * (∑ c, N² (φ x c) - ∑ c, N² (vac w *ᵥ φ x c)) := by
  have := sq_sum_le 1 (fun c => an w c *ᵥ φ x c) (τ := 3) (by simp)
  --> this : (∑ i, 1 i • an w i *ᵥ φ x i) ⬝ᵥ ∑ i, 1 i • an w i *ᵥ φ x i ≤ ∑ i, 3 * |1 i| * an w i *ᵥ φ x i ⬝ᵥ an w i *ᵥ φ x i
  simp only [Pi.one_apply, one_smul, abs_one, mul_one] at this
  --> this : (∑ x_1, an w x_1 *ᵥ φ x x_1) ⬝ᵥ ∑ x_1, an w x_1 *ᵥ φ x x_1 ≤ ∑ x_1, 3 * an w x_1 *ᵥ φ x x_1 ⬝ᵥ an w x_1 *ᵥ φ x x_1
  rw [← sum_sub_distrib, mul_sum]
  --> ⊢ con φ x w ⬝ᵥ con φ x w ≤ ∑ i, 3 * (φ x i ⬝ᵥ φ x i - vac w *ᵥ φ x i ⬝ᵥ vac w *ᵥ φ x i)
  refine this.trans (sum_le_sum fun c _ => ?_)
  --> c : Fin 3;  x✝ : c ∈ univ
  --> ⊢ 3 * an w c *ᵥ φ x c ⬝ᵥ an w c *ᵥ φ x c ≤ 3 * (φ x c ⬝ᵥ φ x c - vac w *ᵥ φ x c ⬝ᵥ vac w *ᵥ φ x c)
  linarith [sq_split w (φ x c), single_le_sum (fun d _ => dot_self_nonneg (an w d *ᵥ φ x c)) (mem_univ c)]

/-- The condition for the gap `γ`. -/
structure Small (t : V → V → ℝ) (τ γ : ℝ) : Prop extends Pairs t where
  row : ∀ x, ∑ w, |t x w| ≤ τ
  loss : ∀ x, ∑ w, max (τ * |t x w| - t x w ^ 2) (6 * t x w ^ 2) ≤ 1 - γ

omit [Fintype V] in
theorem Pairs.cut (h : Pairs t) (x) : Pairs (cut t x) :=
  ⟨fun _ _ => if_congr or_comm rfl (h.symm ..), by simp [Gap.cut, h.diag]⟩

theorem Small.cut (h : Small t τ γ) (x) : Small (cut t x) τ γ := by
  refine ⟨h.1.cut x, fun y => (h.row y).trans' ?_, fun y => (h.loss y).trans' ?_⟩ <;>
    refine sum_le_sum fun w _ => ?_ <;> unfold Gap.cut <;> split <;> simp [sq_nonneg]

theorem bochner_ge (h : Small t τ γ) (χ) : γ * normB t χ + normBB t χ ≤ N² (opK t *ᵥ χ) := by
  obtain ⟨φ, hφ⟩ : ∃ φ : V → Fin 3 → Conf V → ℝ, ∀ x c, opB t x c *ᵥ χ = φ x c := ⟨_, fun _ _ => rfl⟩
  have h1 : ∑ w, ∑ c, N² (∑ x, t w x • vac w *ᵥ φ x c) ≤
      ∑ x, ∑ w, τ * |t x w| * ∑ c, N² (vac w *ᵥ φ x c) := by
    simp only [mul_sum]
    --> ⊢ … ≤ ∑ x, ∑ x_1, ∑ i, τ * |t x x_1| * vac x_1 *ᵥ φ x i ⬝ᵥ vac x_1 *ᵥ φ x i
    rw [← sum_comm_cycle]
    --> ⊢ … ≤ ∑ x, ∑ y, ∑ z, τ * |t z x| * vac x *ᵥ φ z y ⬝ᵥ vac x *ᵥ φ z y
    gcongr with w _ c
    --> w : V;  a✝¹ : w ∈ univ;  c : Fin 3;  a✝ : c ∈ univ
    --> ⊢ … ≤ ∑ z, τ * |t z w| * vac w *ᵥ φ z c ⬝ᵥ vac w *ᵥ φ z c
    simpa only [h.symm w] using sq_sum_le _ _ (h.row w)
  have h2 : ∑ x, ∑ w, t x w ^ 2 * (2 * (con φ x w ⬝ᵥ con φ w x)) ≤
      ∑ x, ∑ w, (t x w ^ 2 * N² (con φ x w) + t w x ^ 2 * N² (con φ w x)) := by
    gcongr with x _ w
    --> x : V;  a✝¹ : x ∈ univ;  w : V;  a✝ : w ∈ univ
    --> ⊢ … ≤ t x w ^ 2 * con φ x w ⬝ᵥ con φ x w + t w x ^ 2 * con φ w x ⬝ᵥ con φ w x
    grw [two_dot_le, h.symm w x, mul_add]
  simp only [sum_add_distrib, mul_left_comm _ (2 : ℝ), ← mul_sum] at h2
  --> h2 : 2 * ∑ i, ∑ i_1, t i i_1 ^ 2 * con φ i i_1 ⬝ᵥ con φ i_1 i ≤ ∑ x, ∑ x_1, t x x_1 ^ 2 * con φ x x_1 ⬝ᵥ con φ x x_1 + ∑ x, ∑ x_1, t x_1 x ^ 2 * con φ x_1 x ⬝ᵥ con φ x_1 x
  rw [sum_comm (f := fun x w => t w x ^ 2 * N² (con φ w x))] at h2
  --> h2 : … ≤ … + ∑ y, ∑ x, t y x ^ 2 * con φ y x ⬝ᵥ con φ y x
  have h3 : 0 ≤ ∑ x, N² (∑ w, t x w • con φ x w + ∑ w, t x w • con φ w x) :=
    sum_nonneg fun _ _ => dot_self_nonneg _
  have h4 : ∑ x, ∑ w, (τ * |t x w| * ∑ c, N² (vac w *ᵥ φ x c) + t x w ^ 2 * N² (con φ x w) -
      t x w ^ 2 * (∑ c, N² (vac w *ᵥ φ x c) - N² (con φ x w))) ≤ (1 - γ) * normB t χ := by
    rw [normB, mul_sum]
    --> ⊢ … ≤ ∑ i, (1 - γ) * ∑ c, opB t i c *ᵥ χ ⬝ᵥ opB t i c *ᵥ χ
    refine sum_le_sum fun x _ => le_trans ?_
      (mul_le_mul_of_nonneg_right (h.loss x) (sum_nonneg fun _ _ => dot_self_nonneg _))
    --> x : V;  x✝ : x ∈ univ
    --> ⊢ … ≤ (∑ w, max (τ * |t x w| - t x w ^ 2) (6 * t x w ^ 2)) * ∑ c, opB t x c *ᵥ χ ⬝ᵥ opB t x c *ᵥ χ
    simp only [sum_mul, hφ]
    --> ⊢ … ≤ ∑ i, max (τ * |t x i| - t x i ^ 2) (6 * t x i ^ 2) * ∑ x_1, φ x x_1 ⬝ᵥ φ x x_1
    refine sum_le_sum fun w _ => ?_
    --> w : V;  x✝ : w ∈ univ
    --> ⊢ … - … ≤ max (τ * |t x w| - t x w ^ 2) (6 * t x w ^ 2) * ∑ x_1, φ x x_1 ⬝ᵥ φ x x_1
    have a := sq_con_le φ x w
    --> a : con φ x w ⬝ᵥ con φ x w ≤ 3 * (∑ c, φ x c ⬝ᵥ φ x c - ∑ c, vac w *ᵥ φ x c ⬝ᵥ vac w *ᵥ φ x c)
    have b : 0 ≤ ∑ c, N² (vac w *ᵥ φ x c) := sum_nonneg fun _ _ => dot_self_nonneg _
    obtain ⟨c, d⟩ := max_le_iff.1 (le_refl (max (τ * |t x w| - t x w ^ 2) (6 * t x w ^ 2)))
    --> c : τ * |t x w| - t x w ^ 2 ≤ max (τ * |t x w| - t x w ^ 2) (6 * t x w ^ 2)
    --> d : 6 * t x w ^ 2 ≤ max (τ * |t x w| - t x w ^ 2) (6 * t x w ^ 2)
    linarith only [mul_le_mul_of_nonneg_right c b, mul_le_mul_of_nonneg_right a (sq_nonneg (t x w)),
      mul_le_mul_of_nonneg_right d ((dot_self_nonneg _).trans a)]
  simp only [sum_add_distrib, sum_sub_distrib] at h4
  --> h4 : ∑ x, ∑ x_1, τ * |t x x_1| * ∑ c, vac x_1 *ᵥ φ x c ⬝ᵥ vac x_1 *ᵥ φ x c + ∑ x, ∑ x_1, t x x_1 ^ 2 * con φ x x_1 ⬝ᵥ con φ x x_1 - ∑ x, ∑ x_1, t x x_1 ^ 2 * (∑ c, vac x_1 *ᵥ φ x c ⬝ᵥ vac x_1 *ᵥ φ x c - con φ x x_1 ⬝ᵥ con φ x x_1) ≤ (1 - γ) * normB t χ
  linarith [bochner h.1 hφ]

theorem normB_eq (t : V → V → ℝ) (χ) : normB t χ = χ ⬝ᵥ opK t *ᵥ χ := by
  simp only [normB, opK, mv_dot_mv, sum_mulVec, dotProduct_sum]

theorem normB_nonneg (t : V → V → ℝ) (χ) : 0 ≤ normB t χ :=
  sum_nonneg fun _ _ => sum_nonneg fun _ _ => dot_self_nonneg _

theorem K_transpose (t : V → V → ℝ) : (opK t)ᵀ = opK t := by simp [opK, transpose_sum]

theorem parHom_B (x c) : parHom (opB t x c) = -opB t x c := by
  have this (x : V) (p q : Fin 4) : parHom (site x (single p q 1)) =
      ((if p = 0 then 1 else -1) * if q = 0 then 1 else -1 : ℝ) • site x (single p q 1) := by
    rw [parHom_site, ← map_smul]
    --> ⊢ (site x) (parM * single p q 1 * parM) = (site x) (… • single p q 1)
    congr 1 with a b
    --> a b : Fin 4
    --> ⊢ (parM * single p q 1 * parM) a b = (((if p = 0 then 1 else -1) * if q = 0 then 1 else -1) • single p q 1) a b
    rw [parM, mul_diagonal, diagonal_mul]
    --> ⊢ ((if a = 0 then 1 else -1) * single p q 1 a b * if b = 0 then 1 else -1) = …
    by_cases h : p = a <;> by_cases h' : q = b <;> simp [h, h']
  simp [opB, opb, opU, vac, an, cr, this, mul_sub, neg_add_eq_sub]

theorem par_K (t : V → V → ℝ) : par * opK t = opK t * par := by
  have this (X : Op V) : parHom Xᵀ = (parHom X)ᵀ := by simp [parHom_apply, par_transpose, mul_assoc]
  simp [par_mul, opK, this, parHom_B]

theorem site_single_mulVec (x : V) (p q : Fin 4) (χ : Conf V → ℝ) (s) :
    (site x (single p q (1 : ℝ)) *ᵥ χ) s = if p = s x then χ (update s x q) else 0 := by
  simp [site_mulVec, Matrix.single_apply, ite_and]

/-- A zero mode is determined by its vacuum amplitude. -/
theorem zero_mode (h : opK t *ᵥ χ = 0) (h0 : χ 0 = 0) : χ = 0 := by
  have hB (x c) : opB t x c *ᵥ χ = 0 := by
    have := normB_eq t χ
    --> this : normB t χ = χ ⬝ᵥ opK t *ᵥ χ
    rw [h, dotProduct_zero, normB, ← sum_product',
      sum_eq_zero_iff_of_nonneg fun _ _ => dot_self_nonneg _] at this
    --> this : ∀ i ∈ univ ×ˢ univ, opB t i.1 i.2 *ᵥ χ ⬝ᵥ opB t i.1 i.2 *ᵥ χ = 0
    exact dotProduct_self_eq_zero.1 (this (x, c) (by simp))
  ext s
  --> s : Conf V  ⊢ χ s = 0 s
  induction s using WellFoundedLT.induction with | _ s ih =>
  --> ih : ∀ y < s, χ y = 0 y
  rcases eq_or_ne s 0 with rfl | hs
  --> ih : ∀ y < 0, χ y = 0 y  ⊢ χ 0 = 0 0
  · exact h0
  --> hs : s ≠ 0
  obtain ⟨x, hx⟩ := ne_iff.1 hs
  --> x : V;  hx : s x ≠ 0 x
  obtain ⟨c, hc⟩ := Fin.exists_succ_eq.2 hx
  --> c : Fin 3;  hc : c.succ = s x
  have this (w) : χ (update (update s x 0) w 0) = 0 :=
    ih _ ((update_le_self_iff.2 (by simp)).trans_lt (update_lt_self_iff.2 (by simp [← hc])))
  simpa [opB, opb, opU, vac, an, cr, ← mulVec_mulVec, sub_mulVec, sum_mulVec, smul_mulVec,
    site_single_mulVec, hc, this] using congrFun (hB x c) (update s x 0)

theorem sector_eigen {M : Op V} (hM : par * M = M * par) {v} {E ε : ℝ} (hv : M *ᵥ v = E • v)
    (hε : ε * ε = 1) (hχ : par *ᵥ χ = ε • χ) (h : v ⬝ᵥ χ ≠ 0) :
    ∃ u ≠ 0, par *ᵥ u = ε • u ∧ M *ᵥ u = E • u := by
  refine ⟨v + ε • par *ᵥ v, fun e => h ?_, ?_, ?_⟩
  --> e : v + ε • par *ᵥ v = 0  ⊢ v ⬝ᵥ χ = 0
  · simpa [dot_mulVec_eq, par_transpose, hχ, dotProduct_comm v, ← mul_assoc, hε]
      using congrArg (χ ⬝ᵥ ·) e
  --> ⊢ par *ᵥ (v + ε • par *ᵥ v) = ε • (v + ε • par *ᵥ v)
  · simp [mulVec_add, mulVec_smul, par_mul_self, add_comm, smul_smul, hε]
  --> ⊢ M *ᵥ (v + ε • par *ᵥ v) = E • (v + ε • par *ᵥ v)
  · rw [mulVec_add, mulVec_smul, mulVec_mulVec, ← hM, ← mulVec_mulVec, hv, mulVec_smul, smul_add,
      smul_comm]

theorem eigen_ge (h : Small t τ γ) (h0 : χ ≠ 0) {E δ : ℝ} (hE : opK t *ᵥ χ = E • χ) (hn : E ≠ 0)
    (hδ : ∀ x c, δ * N² (opB t x c *ᵥ χ) ≤ normB (cut t x) (opB t x c *ᵥ χ)) : γ + δ ≤ E := by
  have a := bochner_ge h χ
  --> a : γ * normB t χ + normBB t χ ≤ opK t *ᵥ χ ⬝ᵥ opK t *ᵥ χ
  have b : δ * normB t χ ≤ normBB t χ := by
    simp only [normB, mul_sum]
    --> ⊢ ∑ x, ∑ i, δ * opB t x i *ᵥ χ ⬝ᵥ opB t x i *ᵥ χ ≤ normBB t χ
    exact sum_le_sum fun x _ => sum_le_sum fun c _ => hδ x c
  have c := normB_nonneg t χ
  --> c : 0 ≤ normB t χ
  simp only [normB_eq, hE, dotProduct_smul, smul_dotProduct, smul_eq_mul] at a b c
  --> a : γ * (E * χ ⬝ᵥ χ) + normBB t χ ≤ E * (E * χ ⬝ᵥ χ);  b : δ * (E * χ ⬝ᵥ χ) ≤ normBB t χ
  --> c : 0 ≤ E * χ ⬝ᵥ χ
  exact le_of_mul_le_mul_right (by linarith) (c.lt_of_ne' (mul_ne_zero hn (dot_self_pos h0).ne'))

theorem odd_gap (h : Small t τ γ) (hχ : par *ᵥ χ = -χ) : γ * N² χ ≤ normB t χ := by
  obtain ⟨v, E, h1, h2, -, h3⟩ := exists_eigenbasis (K_transpose t)
  --> v : Conf V → Conf V → ℝ;  E : Conf V → ℝ;  h1 : ∀ (i : Conf V), opK t *ᵥ v i = E i • v i
  --> h2 : ∀ (i : Conf V) (ψ : Conf V → ℝ), v i ⬝ᵥ opK t *ᵥ ψ = E i * v i ⬝ᵥ ψ
  --> h3 : ∀ (φ ψ : Conf V → ℝ), φ ⬝ᵥ ψ = ∑ i, v i ⬝ᵥ φ * v i ⬝ᵥ ψ
  rw [normB_eq, h3, h3 χ, mul_sum]
  --> ⊢ ∑ i, γ * (v i ⬝ᵥ χ * v i ⬝ᵥ χ) ≤ ∑ i, v i ⬝ᵥ χ * v i ⬝ᵥ opK t *ᵥ χ
  refine sum_le_sum fun i _ => ?_
  --> i : Conf V;  x✝ : i ∈ univ  ⊢ γ * (v i ⬝ᵥ χ * v i ⬝ᵥ χ) ≤ v i ⬝ᵥ χ * v i ⬝ᵥ opK t *ᵥ χ
  rcases eq_or_ne (v i ⬝ᵥ χ) 0 with h0 | h0
  --> h0 : v i ⬝ᵥ χ = 0
  · simp [h0]
  --> h0 : v i ⬝ᵥ χ ≠ 0
  obtain ⟨u, a, b, c⟩ := sector_eigen (par_K t) (h1 i) (ε := -1) (by simp) (by simpa) h0
  --> u : Conf V → ℝ;  a : u ≠ 0;  b : par *ᵥ u = -1 • u;  c : opK t *ᵥ u = E i • u
  rw [h2, mul_left_comm _ (E i), ← add_zero γ]
  --> ⊢ (γ + 0) * (v i ⬝ᵥ χ * v i ⬝ᵥ χ) ≤ E i * (v i ⬝ᵥ χ * v i ⬝ᵥ χ)
  refine mul_le_mul_of_nonneg_right (eigen_ge h a c (fun e => a ?_) (by simp [normB_nonneg]))
    (mul_self_nonneg _)
  --> e : E i = 0  ⊢ u = 0
  exact zero_mode (t := t) (by simp [c, e]) (by simpa [par_eq, mulVec_diagonal, self_eq_neg] using congrFun b 0)

theorem par_B (hχ : par *ᵥ χ = χ) (x c) : par *ᵥ opB t x c *ᵥ χ = -(opB t x c *ᵥ χ) := by
  rw [mulVec_mulVec, par_mul, ← mulVec_mulVec, hχ, parHom_B, neg_mulVec]

/-- The spectral decomposition of `K`. Even vectors have weight only on `v o` and above `2γ`. -/
theorem even_spectrum (h : Small t τ γ) : ∃ (v : Conf V → Conf V → ℝ) (E : Conf V → ℝ) (o : Conf V),
    (∀ i ψ, v i ⬝ᵥ opK t *ᵥ ψ = E i * (v i ⬝ᵥ ψ)) ∧ (∀ i, 0 ≤ E i) ∧
    (∀ φ ψ, φ ⬝ᵥ ψ = ∑ i, (v i ⬝ᵥ φ) * (v i ⬝ᵥ ψ)) ∧
    ∀ χ, par *ᵥ χ = χ → v o ⬝ᵥ χ = 0 → ∀ i, v i ⬝ᵥ χ = 0 ∨ 2 * γ ≤ E i := by
  obtain ⟨v, E, h1, h2, h3, h4⟩ := exists_eigenbasis (K_transpose t)
  --> v : Conf V → Conf V → ℝ;  E : Conf V → ℝ;  h1 : ∀ (i : Conf V), opK t *ᵥ v i = E i • v i
  --> h2 : ∀ (i : Conf V) (ψ : Conf V → ℝ), v i ⬝ᵥ opK t *ᵥ ψ = E i * v i ⬝ᵥ ψ
  --> h3 : ∀ (i j : Conf V), v i ⬝ᵥ v j = if i = j then 1 else 0
  --> h4 : ∀ (φ ψ : Conf V → ℝ), φ ⬝ᵥ ψ = ∑ i, v i ⬝ᵥ φ * v i ⬝ᵥ ψ
  obtain ⟨o, ho⟩ : ∃ o, ∀ i, E i = 0 → i = o := by
    by_contra! hc
    --> hc : ∀ (o : Conf V), ∃ i, E i = 0 ∧ i ≠ o  ⊢ False
    obtain ⟨i, a, -⟩ := hc 0
    --> i : Conf V;  a : E i = 0
    obtain ⟨j, b, c⟩ := hc i
    --> j : Conf V;  b : E j = 0;  c : j ≠ i
    have := congrArg (v j ⬝ᵥ ·) <| zero_mode (t := t) (χ := v i 0 • v j - v j 0 • v i)
      (by simp [mulVec_sub, mulVec_smul, h1, a, b]) (by simp [mul_comm])
    --> this : v j ⬝ᵥ (v i 0 • v j - v j 0 • v i) = v j ⬝ᵥ 0
    simpa [zero_mode (t := t) (χ := v i) (by simp [h1, a]) (by simpa [h3, c] using this)] using h3 i i
  refine ⟨v, E, o, h2, fun i => by simpa [normB_eq, h2, h3] using normB_nonneg t (v i), h4,
    fun χ hχ h0 i => or_iff_not_imp_left.2 fun hi => ?_⟩
  --> χ : Conf V → ℝ;  hχ : par *ᵥ χ = χ;  h0 : v o ⬝ᵥ χ = 0;  i : Conf V;  hi : ¬v i ⬝ᵥ χ = 0
  --> ⊢ 2 * γ ≤ E i
  obtain ⟨u, a, b, c⟩ := sector_eigen (par_K t) (h1 i) (mul_one 1) (by simpa) hi
  --> u : Conf V → ℝ;  a : u ≠ 0;  b : par *ᵥ u = 1 • u;  c : opK t *ᵥ u = E i • u
  rw [two_mul]
  --> ⊢ γ + γ ≤ E i
  exact eigen_ge h a c (fun e => hi (ho i e ▸ h0)) fun x c => odd_gap (h.cut x) (par_B (by simpa using b) x c)

theorem even_gap (h : Small t τ γ) : ∃ κ, ∀ χ, par *ᵥ χ = χ → κ ⬝ᵥ χ = 0 → 2 * γ * N² χ ≤ normB t χ := by
  obtain ⟨v, E, o, h1, -, h2, h3⟩ := even_spectrum h
  --> v : Conf V → Conf V → ℝ;  E : Conf V → ℝ;  o : Conf V
  --> h1 : ∀ (i : Conf V) (ψ : Conf V → ℝ), v i ⬝ᵥ opK t *ᵥ ψ = E i * v i ⬝ᵥ ψ
  --> h2 : ∀ (φ ψ : Conf V → ℝ), φ ⬝ᵥ ψ = ∑ i, v i ⬝ᵥ φ * v i ⬝ᵥ ψ
  --> h3 : ∀ (χ : Conf V → ℝ), par *ᵥ χ = χ → v o ⬝ᵥ χ = 0 → ∀ (i : Conf V), v i ⬝ᵥ χ = 0 ∨ 2 * γ ≤ E i
  refine ⟨v o, fun χ a b => ?_⟩
  --> χ : Conf V → ℝ;  a : par *ᵥ χ = χ;  b : v o ⬝ᵥ χ = 0
  rw [normB_eq, h2, h2 χ, mul_sum]
  --> ⊢ ∑ i, 2 * γ * (v i ⬝ᵥ χ * v i ⬝ᵥ χ) ≤ ∑ i, v i ⬝ᵥ χ * v i ⬝ᵥ opK t *ᵥ χ
  refine sum_le_sum fun i _ => ?_
  --> i : Conf V;  x✝ : i ∈ univ  ⊢ 2 * γ * (v i ⬝ᵥ χ * v i ⬝ᵥ χ) ≤ v i ⬝ᵥ χ * v i ⬝ᵥ opK t *ᵥ χ
  rcases h3 χ a b i with c | c
  --> c : v i ⬝ᵥ χ = 0
  · simp [c]
  --> c : 2 * γ ≤ E i
  · rw [h1, mul_left_comm _ (E i)]
    --> ⊢ 2 * γ * (v i ⬝ᵥ χ * v i ⬝ᵥ χ) ≤ E i * (v i ⬝ᵥ χ * v i ⬝ᵥ χ)
    exact mul_le_mul_of_nonneg_right c (mul_self_nonneg _)

end

end Dimer.Gap
end

section -- Gap.Cert
/-! From `H - g K ≥ c` to Temple's inequality, plain and weighted. -/

namespace Dimer.Gap
open Matrix Finset

variable {L : ℕ} [NeZero L]

/-- The operator inequality `H ≥ c + g K`, where `K` has the gap `γ`. -/
structure ParentCert (t : Tor L → Tor L → ℝ) (τ γ g c : ℝ) : Prop where
  small : Small t τ γ
  pos : 0 ≤ g
  bound : c ≤ lowest (Htor L - g • opK t)

theorem exists_orthogonal {ι} [Fintype ι] (κ u v : ι → ℝ) :
    ∃ a b : ℝ, (a ≠ 0 ∨ b ≠ 0) ∧ κ ⬝ᵥ (a • u + b • v) = 0 := by
  by_cases h : κ ⬝ᵥ v = 0
  --> h : κ ⬝ᵥ v = 0
  exacts [⟨0, 1, by simp [h]⟩, ⟨κ ⬝ᵥ v, -(κ ⬝ᵥ u), by simp [h, mul_comm]⟩]

variable {t : Tor L → Tor L → ℝ} {τ γ g c : ℝ} (h : ParentCert t τ γ g c)
include h

theorem ParentCert.form (χ) : c * N² χ + g * normB t χ ≤ χ ⬝ᵥ Htor L *ᵥ χ := by
  simpa [sub_mulVec, smul_mulVec, normB_eq, le_sub_iff_add_le] using le_lowest_iff.1 h.bound χ

theorem ParentCert.even_ground (hE : Etor L < c + g * γ) :
    ∃ χ, N² χ = 1 ∧ Htor L *ᵥ χ = Etor L • χ ∧ (∀ ψ, χ ⬝ᵥ Htor L *ᵥ ψ = Etor L * (χ ⬝ᵥ ψ)) ∧
      par *ᵥ χ = χ := by
  have hH : (Htor L)ᵀ = Htor L := Hd_transpose ..
  obtain ⟨χ, h1, h2⟩ := exists_ground hH
  --> χ : Conf (Tor L) → ℝ;  h1 : χ ⬝ᵥ χ = 1;  h2 : Htor L *ᵥ χ = lowest (Htor L) • χ
  rw [← Etor] at h2
  --> h2 : Htor L *ᵥ χ = Etor L • χ
  refine ⟨χ, h1, h2, by simp [dot_mulVec_eq, hH, h2], by_contra fun e => hE.not_ge ?_⟩
  --> e : ¬par *ᵥ χ = χ  ⊢ c + g * γ ≤ Etor L
  have a := h.form (par *ᵥ χ - χ)
  --> a : c * (par *ᵥ χ - χ) ⬝ᵥ (par *ᵥ χ - χ) + g * normB t (par *ᵥ χ - χ) ≤ (par *ᵥ χ - χ) ⬝ᵥ Htor L *ᵥ (par *ᵥ χ - χ)
  have b := odd_gap h.small (χ := par *ᵥ χ - χ) (by simp [mulVec_sub, par_mul_self])
  --> b : γ * (par *ᵥ χ - χ) ⬝ᵥ (par *ᵥ χ - χ) ≤ normB t (par *ᵥ χ - χ)
  rw [mulVec_sub, mulVec_mulVec, ← par_mul_Htor, ← mulVec_mulVec, h2, mulVec_smul, ← smul_sub,
    dotProduct_smul, smul_eq_mul] at a
  --> a : c * (par *ᵥ χ - χ) ⬝ᵥ (par *ᵥ χ - χ) + g * normB t (par *ᵥ χ - χ) ≤ Etor L * (par *ᵥ χ - χ) ⬝ᵥ (par *ᵥ χ - χ)
  exact le_of_mul_le_mul_right (by linarith only [a, mul_le_mul_of_nonneg_left b h.pos])
    (dot_self_pos (sub_ne_zero.2 e))

theorem ParentCert.gapCert (hE : Etor L < c + g * γ) : GapCert L (c + 2 * g * γ) := by
  obtain ⟨χ, h1, h2, h3, h4⟩ := h.even_ground hE
  --> χ : Conf (Tor L) → ℝ;  h1 : χ ⬝ᵥ χ = 1;  h2 : Htor L *ᵥ χ = Etor L • χ
  --> h3 : ∀ (ψ : Conf (Tor L) → ℝ), χ ⬝ᵥ Htor L *ᵥ ψ = Etor L * χ ⬝ᵥ ψ;  h4 : par *ᵥ χ = χ
  obtain ⟨κ, hκ⟩ := even_gap h.small
  --> κ : Conf (Tor L) → ℝ
  --> hκ : ∀ (χ : Conf (Tor L) → ℝ), par *ᵥ χ = χ → κ ⬝ᵥ χ = 0 → 2 * γ * χ ⬝ᵥ χ ≤ normB t χ
  refine fun E ψ h0 hψ e => (le_or_gt _ _).imp_right fun hlt => ?_
  --> E : ℝ;  ψ : Conf (Tor L) → ℝ;  h0 : ψ ≠ 0;  hψ : par *ᵥ ψ = ψ;  e : Htor L *ᵥ ψ = E • ψ
  --> hlt : Etor L < E  ⊢ c + 2 * g * γ ≤ E
  obtain ⟨a, b, hab, ho⟩ := exists_orthogonal κ ψ χ
  --> a b : ℝ;  hab : a ≠ 0 ∨ b ≠ 0;  ho : κ ⬝ᵥ (a • ψ + b • χ) = 0
  have o : χ ⬝ᵥ ψ = 0 := by simpa [e, hlt.ne'] using h3 ψ
  have p := h.form (a • ψ + b • χ)
  --> p : c * (a • ψ + b • χ) ⬝ᵥ (a • ψ + b • χ) + g * normB t (a • ψ + b • χ) ≤ (a • ψ + b • χ) ⬝ᵥ Htor L *ᵥ (a • ψ + b • χ)
  have q := mul_le_mul_of_nonneg_left (hκ _ (by simp [mulVec_add, mulVec_smul, hψ, h4]) ho) h.pos
  --> q : g * (2 * γ * (a • ψ + b • χ) ⬝ᵥ (a • ψ + b • χ)) ≤ g * normB t (a • ψ + b • χ)
  simp only [mulVec_add, mulVec_smul, e, h2, dotProduct_add, add_dotProduct, dotProduct_smul,
    smul_dotProduct, dotProduct_comm ψ χ, o, h1, smul_eq_mul] at p q
  --> p : c * (a * (a * ψ ⬝ᵥ ψ + b * 0) + b * (a * 0 + b * 1)) + g * normB t (a • ψ + b • χ) ≤ a * (E * (a * ψ ⬝ᵥ ψ + b * 0)) + b * (Etor L * (a * 0 + b * 1))
  --> q : g * (2 * γ * (a * (a * ψ ⬝ᵥ ψ + b * 0) + b * (a * 0 + b * 1))) ≤ g * normB t (a • ψ + b • χ)
  have := dot_self_pos h0
  --> this : 0 < ψ ⬝ᵥ ψ
  refine le_of_mul_le_mul_right (a := a ^ 2 * N² ψ + b ^ 2) ?_ (by cases hab <;> positivity)
  --> ⊢ (c + 2 * g * γ) * (a ^ 2 * ψ ⬝ᵥ ψ + b ^ 2) ≤ E * (a ^ 2 * ψ ⬝ᵥ ψ + b ^ 2)
  linarith only [p, q, mul_le_mul_of_nonneg_left hlt.le (sq_nonneg b)]

/-- Temple's inequality with the gap `Δ`. -/
theorem ParentCert.temple {ψ r} {E ε Δ : ℝ} (hψ : par *ᵥ ψ = ψ) (hr : Htor L *ᵥ ψ = E • ψ + r)
    (hE : E - ε < c + g * γ) (hΔ : E + Δ ≤ c + 2 * g * γ) (hε : 0 ≤ ε + Δ)
    (hv : N² r - (Δ - ε) * (ψ ⬝ᵥ r) < ε * Δ * N² ψ) : E - ε < Etor L :=
  lt_of_not_ge fun e => e.not_gt (temple_residual (h.gapCert (e.trans_lt hE)) hψ hr hΔ hε hv)

/-- Temple's inequality with `1 / Δ` replaced by a polynomial in `K`. -/
theorem ParentCert.weighted {ψ r} {E ε η p q s : ℝ} (hψ : par *ᵥ ψ = ψ) (hr : Htor L *ᵥ ψ = E • ψ + r)
    (hE : E - ε < c + g * γ) (hη : 0 < η) (h0 : ∀ x ≥ 0, 0 < p + q * x + s * x ^ 2)
    (hp : ∀ x ≥ 2 * γ, 1 ≤ (p + q * x + s * x ^ 2) * (g * x + (c - E + ε - η)))
    (hv : p * N² r + q * normB t r + s * N² (opK t *ᵥ r) - ψ ⬝ᵥ r < (ε - ε ^ 2 / η) * N² ψ) :
    E - ε < Etor L := by
  refine lt_of_not_ge fun e => ?_
  --> e : Etor L ≤ E - ε  ⊢ False
  obtain ⟨χ, h1, h2, h3, h4⟩ := h.even_ground (e.trans_lt hE)
  --> χ : Conf (Tor L) → ℝ;  h1 : χ ⬝ᵥ χ = 1;  h2 : Htor L *ᵥ χ = Etor L • χ
  --> h3 : ∀ (ψ : Conf (Tor L) → ℝ), χ ⬝ᵥ Htor L *ᵥ ψ = Etor L * χ ⬝ᵥ ψ;  h4 : par *ᵥ χ = χ
  obtain ⟨v, k, o, v1, v2, v3, v4⟩ := even_spectrum h.small
  --> v : Conf (Tor L) → Conf (Tor L) → ℝ;  k : Conf (Tor L) → ℝ;  o : Conf (Tor L)
  --> v1 : ∀ (i : Conf (Tor L)) (ψ : Conf (Tor L) → ℝ), v i ⬝ᵥ opK t *ᵥ ψ = k i * v i ⬝ᵥ ψ
  --> v2 : ∀ (i : Conf (Tor L)), 0 ≤ k i
  --> v3 : ∀ (φ ψ : Conf (Tor L) → ℝ), φ ⬝ᵥ ψ = ∑ i, v i ⬝ᵥ φ * v i ⬝ᵥ ψ
  --> v4 : ∀ (χ : Conf (Tor L) → ℝ), par *ᵥ χ = χ → v o ⬝ᵥ χ = 0 → ∀ (i : Conf (Tor L)), v i ⬝ᵥ χ = 0 ∨ 2 * γ ≤ k i
  obtain ⟨a, b, hab, ho⟩ := exists_orthogonal (v o) ψ χ
  --> a b : ℝ;  hab : a ≠ 0 ∨ b ≠ 0;  ho : v o ⬝ᵥ (a • ψ + b • χ) = 0
  replace v4 := v4 _ (by simp [mulVec_add, mulVec_smul, hψ, h4]) ho
  --> v4 : ∀ (i : Conf (Tor L)), v i ⬝ᵥ (a • ψ + b • χ) = 0 ∨ 2 * γ ≤ k i
  generalize hu : a • ψ + b • χ = u at v4
  --> u : Conf (Tor L) → ℝ;  hu : a • ψ + b • χ = u;  v4 : ∀ (i : Conf (Tor L)), v i ⬝ᵥ u = 0 ∨ 2 * γ ≤ k i
  have f1 : 2 * a * (r ⬝ᵥ u) ≤ a ^ 2 * (p * N² r + q * normB t r + s * N² (opK t *ᵥ r)) +
      g * normB t u + (c - E + ε - η) * N² u := by
    rw [normB_eq, normB_eq, v3 r, v3 r, v3 r, v3 u, v3 u, v3 (opK t *ᵥ r)]
    --> ⊢ 2 * a * ∑ i, v i ⬝ᵥ r * v i ⬝ᵥ u ≤ a ^ 2 * (p * ∑ i, v i ⬝ᵥ r * v i ⬝ᵥ r + q * ∑ i, v i ⬝ᵥ r * v i ⬝ᵥ opK t *ᵥ r + s * ∑ i, v i ⬝ᵥ opK t *ᵥ r * v i ⬝ᵥ opK t *ᵥ r) + g * ∑ i, v i ⬝ᵥ u * v i ⬝ᵥ opK t *ᵥ u + (c - E + ε - η) * ∑ i, v i ⬝ᵥ u * v i ⬝ᵥ u
    simp only [v1, mul_sum, ← sum_add_distrib]
    --> ⊢ ∑ i, 2 * a * (v i ⬝ᵥ r * v i ⬝ᵥ u) ≤ ∑ x, (a ^ 2 * (p * (v x ⬝ᵥ r * v x ⬝ᵥ r) + q * (v x ⬝ᵥ r * (k x * v x ⬝ᵥ r)) + s * (k x * v x ⬝ᵥ r * (k x * v x ⬝ᵥ r))) + g * (v x ⬝ᵥ u * (k x * v x ⬝ᵥ u)) + (c - E + ε - η) * (v x ⬝ᵥ u * v x ⬝ᵥ u))
    refine sum_le_sum fun i _ => le_of_mul_le_mul_left ?_ (h0 _ (v2 i))
    --> i : Conf (Tor L);  x✝ : i ∈ univ
    --> ⊢ (p + q * k i + s * k i ^ 2) * (2 * a * (v i ⬝ᵥ r * v i ⬝ᵥ u)) ≤ (p + q * k i + s * k i ^ 2) * (a ^ 2 * (p * (v i ⬝ᵥ r * v i ⬝ᵥ r) + q * (v i ⬝ᵥ r * (k i * v i ⬝ᵥ r)) + s * (k i * v i ⬝ᵥ r * (k i * v i ⬝ᵥ r))) + g * (v i ⬝ᵥ u * (k i * v i ⬝ᵥ u)) + (c - E + ε - η) * (v i ⬝ᵥ u * v i ⬝ᵥ u))
    have := sq_nonneg ((p + q * k i + s * k i ^ 2) * a * (v i ⬝ᵥ r) - v i ⬝ᵥ u)
    --> this : 0 ≤ ((p + q * k i + s * k i ^ 2) * a * v i ⬝ᵥ r - v i ⬝ᵥ u) ^ 2
    rcases v4 i with z | z
    --> z : v i ⬝ᵥ u = 0
    · rw [z] at this ⊢
      --> this : 0 ≤ ((p + q * k i + s * k i ^ 2) * a * v i ⬝ᵥ r - 0) ^ 2
      --> ⊢ (p + q * k i + s * k i ^ 2) * (2 * a * (v i ⬝ᵥ r * 0)) ≤ (p + q * k i + s * k i ^ 2) * (… + g * (0 * (k i * 0)) + (c - E + ε - η) * (0 * 0))
      linarith only [this]
    --> z : 2 * γ ≤ k i
    · linarith only [this, mul_le_mul_of_nonneg_left (hp _ z) (sq_nonneg (v i ⬝ᵥ u))]
  have f2 : u ⬝ᵥ Htor L *ᵥ u = (E - ε) * N² u + 2 * a * (r ⬝ᵥ u + ε * (ψ ⬝ᵥ u)) -
      a ^ 2 * (ψ ⬝ᵥ r + ε * N² ψ) + b ^ 2 * (Etor L - (E - ε)) := by
    have := h3 ψ
    --> this : χ ⬝ᵥ Htor L *ᵥ ψ = Etor L * χ ⬝ᵥ ψ
    simp only [← hu, mulVec_add, mulVec_smul, hr, h2, dotProduct_add, add_dotProduct, dotProduct_smul,
      smul_dotProduct, dotProduct_comm ψ χ, dotProduct_comm r, h1, smul_eq_mul] at this ⊢
    --> this : E * χ ⬝ᵥ ψ + χ ⬝ᵥ r = Etor L * χ ⬝ᵥ ψ
    --> ⊢ a * (E * (a * ψ ⬝ᵥ ψ + b * χ ⬝ᵥ ψ) + (a * ψ ⬝ᵥ r + b * χ ⬝ᵥ r)) + b * (Etor L * (a * χ ⬝ᵥ ψ + b * 1)) = (E - ε) * (a * (a * ψ ⬝ᵥ ψ + b * χ ⬝ᵥ ψ) + b * (a * χ ⬝ᵥ ψ + b * 1)) + 2 * a * (a * ψ ⬝ᵥ r + b * χ ⬝ᵥ r + ε * (a * ψ ⬝ᵥ ψ + b * χ ⬝ᵥ ψ)) - a ^ 2 * (ψ ⬝ᵥ r + ε * ψ ⬝ᵥ ψ) + b ^ 2 * (Etor L - (E - ε))
    linear_combination -a * b * this
  have f3 := mul_nonneg hη.le (dot_self_nonneg (u - (a * (ε / η)) • ψ))
  --> f3 : 0 ≤ η * (u - (a * (ε / η)) • ψ) ⬝ᵥ (u - (a * (ε / η)) • ψ)
  have f4 := mul_le_mul_of_nonneg_left e (sq_nonneg b)
  --> f4 : b ^ 2 * Etor L ≤ b ^ 2 * (E - ε)
  rcases eq_or_ne a 0 with rfl | ha
  --> hab : 0 ≠ 0 ∨ b ≠ 0;  ho : v o ⬝ᵥ (0 • ψ + b • χ) = 0;  hu : 0 • ψ + b • χ = u
  --> f1 : 2 * 0 * r ⬝ᵥ u ≤ 0 ^ 2 * … + g * normB t u + (c - E + ε - η) * u ⬝ᵥ u
  --> f2 : u ⬝ᵥ Htor L *ᵥ u = (E - ε) * u ⬝ᵥ u + 2 * 0 * (r ⬝ᵥ u + ε * ψ ⬝ᵥ u) - 0 ^ 2 * (ψ ⬝ᵥ r + ε * ψ ⬝ᵥ ψ) + b ^ 2 * (Etor L - (E - ε))
  --> f3 : 0 ≤ η * (u - (0 * (ε / η)) • ψ) ⬝ᵥ (u - (0 * (ε / η)) • ψ)
  · have : 0 < η * N² u := mul_pos hη (by simpa [← hu, h1] using hab)
    linarith only [f1, f2, f4, h.form u, this]
  --> ha : a ≠ 0
  obtain ⟨z, rfl⟩ : ∃ z, ε = z * η := ⟨_, (div_mul_cancel₀ _ hη.ne').symm⟩
  simp only [sq, mul_div_assoc, div_self hη.ne', dotProduct_sub, sub_dotProduct, dotProduct_smul,
    smul_dotProduct, dotProduct_comm u ψ, smul_eq_mul] at f3 hv
  --> f3 : 0 ≤ η * (u ⬝ᵥ u - a * (z * 1) * ψ ⬝ᵥ u - a * (z * 1) * (ψ ⬝ᵥ u - a * (z * 1) * ψ ⬝ᵥ ψ))
  --> hv : p * r ⬝ᵥ r + q * normB t r + s * opK t *ᵥ r ⬝ᵥ opK t *ᵥ r - ψ ⬝ᵥ r < (z * η - z * η * (z * 1)) * ψ ⬝ᵥ ψ
  linarith only [f1, f2, f3, f4, h.form u, mul_lt_mul_of_pos_left hv (sq_pos_iff.2 ha)]

end Dimer.Gap
end

section -- Gap.Symmetric
/-! The symmetric ground state of `H - g K`. -/

namespace Dimer.Gap
open Matrix Finset Function

noncomputable section

/-- A symmetric state `ω` with energy `e` per site. -/
structure State (R A : Type) [CommRing R] [Ring A] [Algebra ℝ A] [StarRing A] where
  st : R × R → M4 →ₐ[ℝ] A
  H : A
  ω : A →ₗ[ℝ] ℝ
  e : ℝ
  comm : ∀ {x y}, x ≠ y → ∀ M N, Commute (st x M) (st y N)
  star_st : ∀ x M, star (st x M) = st x Mᵀ
  star_H : star H = H
  one : ω 1 = 1
  real : ∀ X, ω (star X) = ω X
  pos : ∀ X, 0 ≤ ω (star X * X)
  eom : ∀ x M, Commute (H - (st x nM + bondsAt st x)) (st x M)
  energy : ∀ x, ω (st x nM + (1 / 2 : ℝ) • bondsAt st x) = e
  sym : ∀ g d, ∃ φ : A →⋆ₐ[ℝ] A, φ H = H ∧ (∀ X, ω (φ X) = ω X) ∧
    ∀ x M, φ (st x M) = st (turn g x + d) M
  flip : ∀ a < 3, ∃ φ : A →ₐ[ℝ] A, (∀ X, ω (φ X) = ω X) ∧ ∀ x M, φ (st x M) = st x (flipM a M)

variable {L : ℕ} [NeZero L]

/-- The part of `K` at `x`, for translation-invariant amplitudes. -/
def kAt (T : Tor L → ℝ) (x : Tor L) : Op (Tor L) :=
  ∑ c, (opb (fun x y => T (y - x)) x c)ᵀ * vac x * opb (fun x y => T (y - x)) x c

theorem K_eq_sum (T : Tor L → ℝ) : opK (fun x y => T (y - x)) = ∑ x, kAt T x := by
  simp only [opK, kAt, opB, transpose_mul, vac_T, mul_assoc, ← mul_assoc (vac _), vac_vac]

theorem opb_eq (T : Tor L → ℝ) (x c) :
    opb (fun x y => T (y - x)) x c = an x c - ∑ d, T d • cr (x + d) c := by
  rw [opb, opU, ← Equiv.sum_comp (.addLeft x)]
  --> ⊢ an x c - ∑ i, T ((Equiv.addLeft x) i - x) • cr ((Equiv.addLeft x) i) c = an x c - ∑ d, T d • cr (x + d) c
  simp

theorem flipM_single (a : ℕ) (p q : Fin 4) : flipM a (single p q 1) =
    ((if p.1 = a + 1 then -1 else 1) * if q.1 = a + 1 then -1 else 1 : ℝ) • single p q 1 := by
  ext a b
  --> a b : Fin 4
  --> ⊢ flipM a✝ (single p q 1) a b = (((if ↑p = a✝ + 1 then -1 else 1) * if ↑q = a✝ + 1 then -1 else 1) • single p q 1) a b
  rw [flipM, of_apply]
  --> ⊢ ((if ↑a = a✝ + 1 then -1 else 1) * single p q 1 a b * if ↑b = a✝ + 1 then -1 else 1) = …
  by_cases h : p = a <;> by_cases h' : q = b <;> simp [h, h']

theorem exists_symmetric (hL : 2 ≤ L) {T : Tor L → ℝ} (hT : ∀ k d, T (turn k d) = T d) (g : ℝ) :
    ∃ S : State (ZMod L) (Op (Tor L)), S.st = site ∧
      ∀ x, lowest (Htor L - g • ∑ x, kAt T x) = (S.e - g * S.ω (kAt T x)) * (L : ℝ) ^ 2 := by
  have hH : (Htor L)ᵀ = Htor L := Hd_transpose ..
  obtain ⟨ω, h1, h2, h3, h4, h5⟩ := exists_state (M := Htor L - g • ∑ x, kAt T x)
    (by rw [transpose_sub, transpose_smul, hH, ← K_eq_sum, K_transpose])
  --> ω : Matrix (Conf (Tor L)) (Conf (Tor L)) ℝ →ₗ[ℝ] ℝ;  h1 : ω 1 = 1
  --> h2 : ∀ (X : Matrix (Conf (Tor L)) (Conf (Tor L)) ℝ), ω Xᵀ = ω X
  --> h3 : ∀ (X : Matrix (Conf (Tor L)) (Conf (Tor L)) ℝ), (∀ (ψ : Conf (Tor L) → ℝ), 0 ≤ ψ ⬝ᵥ X *ᵥ ψ) → 0 ≤ ω X
  --> h4 : ∀ (X : Matrix (Conf (Tor L)) (Conf (Tor L)) ℝ), ω (X * (Htor L - g • ∑ x, kAt T x)) = lowest (Htor L - g • ∑ x, kAt T x) * ω X
  --> h5 : ∀ (φ : Matrix (Conf (Tor L)) (Conf (Tor L)) ℝ →ₐ[ℝ] Matrix (Conf (Tor L)) (Conf (Tor L)) ℝ), φ (Htor L - g • ∑ x, kAt T x) = Htor L - g • ∑ x, kAt T x → (∀ (X : Matrix (Conf (Tor L)) (Conf (Tor L)) ℝ), (φ X).trace = X.trace) → ∀ (X : Matrix (Conf (Tor L)) (Conf (Tor L)) ℝ), ω (φ X) = ω X
  have hk (x) : kAt T x = ∑ c, (cr x c - ∑ d, T d • an (x + d) c) * vac x *
      (an x c - ∑ d, T d • cr (x + d) c) := by simp [kAt, opb_eq, transpose_sum]
  choose φ a b c d e using exists_turn (L := L)
  --> φ : ℕ → Tor L → Op (Tor L) →ₐ[ℝ] Op (Tor L);  a : ∀ (g : ℕ) (d : Tor L), (φ g d) (Htor L) = Htor L
  --> b : ∀ (g : ℕ) (d : Tor L) (X : Op (Tor L)), trace ((φ g d) X) = trace X
  --> c : ∀ (g : ℕ) (d : Tor L) (X : Op (Tor L)), (φ g d) (star X) = star ((φ g d) X)
  --> d : ∀ (g : ℕ) (d x : Tor L) (M : Matrix (Fin 4) (Fin 4) ℝ), (φ g d) ((site x) M) = (site (turn g x + d)) M
  --> e : ∀ (g : ℕ) (d : Tor L) (x : ZMod L × ZMod L), (φ g d) (bondsAt site x) = bondsAt site (turn g x + d)
  have f (k y x) : φ k y (kAt T x) = kAt T (turn k x + y) := by
    have this (M : M4) : ∑ d, T d • site (turn k (x + d) + y) M = ∑ d, T d • site (turn k x + y + d) M :=
      Fintype.sum_bijective _ (turn_injective k).bijective_of_finite _ _ fun d => by
        --> M : M4;  d : ZMod L × ZMod L
        --> ⊢ T d • (site (turn k (x + d) + y)) M = T (turn k d) • (site (turn k x + y + turn k d)) M
        rw [hT, turn_add, add_right_comm]
    simp only [hk, an, cr, vac, map_sum, map_mul, map_sub, map_smul, d, this]
  have inv (k y) := h5 (φ k y) (by
    --> k : ℕ;  y : Tor L  ⊢ (φ k y) (Htor L - g • ∑ x, kAt T x) = Htor L - g • ∑ x, kAt T x
    simp only [map_sub, map_smul, map_sum, a, f]
    --> ⊢ Htor L - g • ∑ x, kAt T (turn k x + y) = Htor L - g • ∑ x, kAt T x
    rw [← ((add_left_injective y).comp (turn_injective k)).bijective_of_finite.sum_comp (kAt T)]
    --> ⊢ Htor L - g • ∑ x, kAt T (turn k x + y) = Htor L - g • ∑ i, kAt T (((fun x => x + y) ∘ turn k) i)
    rfl) (b k y)
  --> inv : ∀ (k : ℕ) (y : Tor L) (X : Matrix (Conf (Tor L)) (Conf (Tor L)) ℝ), ω ((φ k y) X) = ω X
  have he (x : Tor L) : ω (site x nM + (1 / 2 : ℝ) • bondsAt site x) =
      ω (site 0 nM + (1 / 2 : ℝ) • bondsAt site 0) := by
    rw [← inv 0 (-turn 0 x), map_add (φ _ _), map_smul (φ _ _), d, e, add_neg_cancel]
  refine ⟨⟨site, Htor L, ω, _, site_comm, site_transpose, hH, h1, h2, fun X => h3 _ fun ψ =>
    (dot_self_nonneg _).trans_eq (mv_dot_mv X X ψ ψ), Htor_local hL, he,
    fun k y => ⟨⟨φ k y, c k y⟩, a k y, inv k y, d k y⟩, fun n h => ?_⟩, rfl, fun x => ?_⟩
  --> n : ℕ;  h : n < 3
  --> ⊢ ∃ φ, (∀ (X : Op (Tor L)), ω (φ X) = ω X) ∧ ∀ (x : ZMod L × ZMod L) (M : M4), φ ((site x) M) = (site x) (flipM n M)
  · obtain ⟨ρ, a, b, c⟩ := exists_flip (fun b : Tor L × Fin 2 => b.1) (fun b => b.1 + dir b.2) h
    --> ρ : Op (Tor L) →ₐ[ℝ] Op (Tor L)
    --> a : ρ (Hd (fun b => b.1) fun b => b.1 + dir b.2) = Hd (fun b => b.1) fun b => b.1 + dir b.2
    --> b : ∀ (X : Op (Tor L)), trace (ρ X) = trace X
    --> c : ∀ (x : Tor L) (M : Matrix (Fin 4) (Fin 4) ℝ), ρ ((site x) M) = (site x) (flipM n M)
    have this (x) : ρ (kAt T x) = kAt T x := by
      rw [hk, map_sum]
      --> ⊢ ∑ x_1, ρ ((cr x x_1 - ∑ d, T d • an (x + d) x_1) * vac x * (an x x_1 - ∑ d, T d • cr (x + d) x_1)) = ∑ c, (cr x c - ∑ d, T d • an (x + d) c) * vac x * (an x c - ∑ d, T d • cr (x + d) c)
      refine sum_congr rfl fun m _ => ?_
      --> m : Fin 3;  x✝ : m ∈ univ
      --> ⊢ ρ ((cr x m - ∑ d, T d • an (x + d) m) * vac x * (an x m - ∑ d, T d • cr (x + d) m)) = (cr x m - ∑ d, T d • an (x + d) m) * vac x * (an x m - ∑ d, T d • cr (x + d) m)
      by_cases hm : m.1 = n <;> simp [an, cr, vac, c, flipM_single, hm]
      --> hm : ↑m = n
      --> ⊢ (-(site x) (single m.succ 0 1) + ∑ x_1, T x_1 • (site (x + x_1)) (single 0 m.succ 1)) * (site x) (single 0 0 1) * (-(site x) (single 0 m.succ 1) + ∑ x_1, T x_1 • (site (x + x_1)) (single m.succ 0 1)) = ((site x) (single m.succ 0 1) - ∑ d, T d • (site (x + d)) (single 0 m.succ 1)) * (site x) (single 0 0 1) * ((site x) (single 0 m.succ 1) - ∑ d, T d • (site (x + d)) (single m.succ 0 1))
      simp only [neg_add_eq_sub, mul_sub, sub_mul]
      abel
    exact ⟨ρ, h5 ρ (by simp only [map_sub, map_smul, map_sum, Htor, a, this]) b, c⟩
  --> x : Tor L  ⊢ (long)
  · have hx (y) : ω (kAt T y) = ω (kAt T x) := by rw [← inv 0 (x - turn 0 y), f, add_sub_cancel]
    have := h4 1
    --> this : ω (1 * (Htor L - g • ∑ x, kAt T x)) = lowest (Htor L - g • ∑ x, kAt T x) * ω 1  ⊢ (long)
    rw [h1, one_mul, mul_one] at this
    --> this : ω (Htor L - g • ∑ x, kAt T x) = lowest (Htor L - g • ∑ x, kAt T x)  ⊢ (long)
    dsimp only
    --> ⊢ lowest (Htor L - g • ∑ x, kAt T x) = (ω ((site 0) nM + (1 / 2) • bondsAt site 0) - g * ω (kAt T x)) * ↑L ^ 2
    rw [← this, Htor_eq_density, map_sub, map_smul, map_sum, map_sum, sum_congr rfl fun x _ => he x,
      sum_congr rfl fun x _ => hx x]
    --> ⊢ ∑ x, … - g • ∑ x_1, ω (kAt T x) = (ω ((site 0) nM + (1 / 2) • bondsAt site 0) - g * ω (kAt T x)) * ↑L ^ 2
    simp only [sum_const, card_univ, Fintype.card_prod, ZMod.card, nsmul_eq_mul, Nat.cast_mul, smul_eq_mul]
    --> ⊢ ↑L * ↑L * … - g * (↑L * ↑L * ω (kAt T x)) = …
    ring

/-- A list of distinct nonzero offsets with amplitudes, closed under D4. -/
structure Stencil {ι : Type} (off : ι → Tor L) (T : ι → ℝ) : Prop where
  inj : Injective off
  ne : ∀ v, off v ≠ 0
  swap : ∀ v, ∃ u, off u = (off v).swap ∧ T u = T v
  neg : ∀ v, ∃ u, off u = (-(off v).1, (off v).2) ∧ T u = T v

variable {ι : Type} {off : ι → Tor L} {T : ι → ℝ} (h : Stencil off T)
include h

omit [NeZero L] in
theorem Stencil.turn (k d) : extend off T 0 (turn k d) = extend off T 0 d := by
  have key (f : Tor L → Tor L) (hf : Involutive f) (hc : ∀ v, ∃ u, off u = f (off v) ∧ T u = T v) (d) :
      extend off T 0 (f d) = extend off T 0 d := by
    choose u a b using hc
    --> u : ι → ι;  a : ∀ (v : ι), off (u v) = f (off v);  b : ∀ (v : ι), T (u v) = T v
    by_cases e : ∃ v, off v = d
    --> e : ∃ v, off v = d
    · obtain ⟨v, rfl⟩ := e
      --> d : ZMod L × ZMod L;  v : ι  ⊢ extend off T 0 (f (off v)) = extend off T 0 (off v)
      simp only [← a, h.inj.extend_apply, b]
    --> e : ¬∃ v, off v = d
    · rw [extend_apply' _ _ _ e, extend_apply' _ _ _ fun ⟨v, hv⟩ => e ⟨u v, by rw [a, hv, hf]⟩]
      --> ⊢ 0 (f d) = 0 d
      rfl
  generalize extend off T 0 = F at key
  --> F : Tor L → ℝ;  key : ∀ (f : Tor L → Tor L), Involutive f → … → ∀ (d : Tor L), F (f d) = F d
  --> ⊢ F (Dimer.turn k d) = F d
  have a (x y) : F (y, x) = F (x, y) := key Prod.swap (fun _ => rfl) h.swap (x, y)
  have b (x y) : F (-x, y) = F (x, y) := key (fun d => (-d.1, d.2)) (fun _ => by simp) h.neg (x, y)
  have c (x y) : F (x, -y) = F (x, y) := by rw [a, b, a]
  unfold Dimer.turn
  --> ⊢ F (have y := if k / 4 % 2 = 0 then d else d.swap; (if k % 2 = 0 then y.1 else -y.1, if k / 2 % 2 = 0 then y.2 else -y.2)) = F d
  split_ifs <;> simp only [b, c] <;> exact a ..

variable [Fintype ι]

theorem Stencil.sum {M} [AddCommMonoid M] (F : Tor L → ℝ → M) (hF : ∀ d, F d 0 = 0) :
    ∑ d, F d (extend off T 0 d) = ∑ v, F (off v) (T v) :=
  (Fintype.sum_of_injective off h.inj _ _ (fun d hd => by rw [extend_apply' _ _ _ hd]; /-> ⊢ F d (0 d) = 0 -/ exact hF d)
    fun v => by rw [h.inj.extend_apply]).symm

theorem Stencil.small {τ γ} (h1 : ∑ v, |T v| ≤ τ)
    (h2 : ∑ v, max (τ * |T v| - T v ^ 2) (6 * T v ^ 2) ≤ 1 - γ) :
    Small (fun x y => extend off T 0 (y - x)) τ γ := by
  have key (F : ℝ → ℝ) (hF : F 0 = 0) (x) : ∑ y, F (extend off T 0 (y - x)) = ∑ v, F (T v) :=
    (Equiv.sum_comp (.subRight x) fun d => F (extend off T 0 d)).trans (h.sum (fun _ => F) fun _ => hF)
  refine ⟨⟨fun x y => ?_, fun x => extend_apply' _ _ _ (by simp [h.ne])⟩,
    fun x => (key abs abs_zero x).trans_le h1,
    fun x => (key (fun t => max (τ * |t| - t ^ 2) (6 * t ^ 2)) (by simp) x).trans_le h2⟩
  --> x y : Tor L  ⊢ extend off T 0 (y - x) = extend off T 0 (x - y)
  rw [← neg_sub]
  --> ⊢ extend off T 0 (-(x - y)) = extend off T 0 (x - y)
  exact h.turn 3 _

end

end Dimer.Gap
end

section -- Sos.Lemmas
/-! Ordered products, ragged sums and positive forms. -/

namespace Sos
open Finset

section
variable {M N : Type*} [Monoid M] [Monoid N] {n : ℕ} {f g : ℕ → M}

/-- `f 0 * f 1 * … * f (n - 1)`. -/
def oprod (n : ℕ) (f : ℕ → M) : M := ((List.range n).map f).prod

@[simp] theorem oprod_zero : oprod 0 f = 1 := rfl

theorem oprod_succ : oprod (n + 1) f = oprod n f * f n := List.prod_range_succ ..

theorem oprod_succ' : oprod (n + 1) f = f 0 * oprod n fun c => f (c + 1) := List.prod_range_succ' ..

theorem oprod_congr (h : ∀ c < n, f c = g c) : oprod n f = oprod n g :=
  congrArg List.prod (List.map_congr_left (by simpa using h))

@[simp] theorem oprod_one : (oprod n fun _ => (1 : M)) = 1 := by simp [oprod]

theorem oprod_add (m) : oprod (n + m) f = oprod n f * oprod m fun c => f (n + c) := by
  simp [oprod, List.range_add, Function.comp_def]

theorem oprod_ite {m} (h : m ≤ n) (f g : ℕ → M) : (oprod n fun c => if c < m then f c else g c) =
    oprod m f * oprod (n - m) fun c => g (m + c) := by
  obtain ⟨k, rfl⟩ := Nat.exists_eq_add_of_le h
  --> k : ℕ;  h : m ≤ m + k
  --> ⊢ (oprod (m + k) fun c => if c < m then f c else g c) = oprod m f * oprod (m + k - m) fun c => g (m + c)
  rw [oprod_add, oprod_congr fun c h => if_pos h]
  --> ⊢ (oprod m f * oprod k fun c => if m + c < m then f (m + c) else g (m + c)) = …
  simp

theorem map_oprod {F} [FunLike F M N] [MonoidHomClass F M N] (φ : F) :
    φ (oprod n f) = oprod n fun c => φ (f c) := by
  induction n <;> simp [oprod_succ, *]

theorem commute_oprod {x : M} (h : ∀ c < n, Commute x (f c)) : Commute x (oprod n f) :=
  Commute.list_prod_right _ _ (by simpa using h)

theorem oprod_mul (h : ∀ c d, c < d → Commute (f d) (g c)) :
    (oprod n fun c => f c * g c) = oprod n f * oprod n g := by
  induction n with
  --> ⊢ (oprod 0 fun c => f c * g c) = oprod 0 f * oprod 0 g
  | zero => simp
  --> ih : (oprod n fun c => f c * g c) = oprod n f * oprod n g
  --> ⊢ (oprod (n + 1) fun c => f c * g c) = oprod (n + 1) f * oprod (n + 1) g
  | succ n ih => simp only [oprod_succ, ih, (commute_oprod (h · n)).mul_mul_mul_comm]

theorem oprod_comm {m} (a : ℕ → ℕ → M) (h : ∀ c d i j, c ≠ d → Commute (a c i) (a d j)) :
    (oprod n fun c => oprod m (a c)) = oprod m fun i => oprod n (a · i) := by
  induction m with
  --> ⊢ (oprod n fun c => oprod 0 (a c)) = oprod 0 fun i => oprod n fun x => a x i
  | zero => simp
  | succ m ih =>
    --> ih : (oprod n fun c => oprod m (a c)) = oprod m fun i => oprod n fun x => a x i
    --> ⊢ (oprod n fun c => oprod (m + 1) (a c)) = oprod (m + 1) fun i => oprod n fun x => a x i
    simp only [oprod_succ]
    --> ⊢ (oprod n fun c => oprod m (a c) * a c m) = (oprod m fun i => oprod n fun x => a x i) * oprod n fun x => a x m
    rw [oprod_mul fun c d hc => (commute_oprod fun _ _ => h _ _ _ _ hc.ne).symm, ih]

theorem oprod_single {k} (h : k < n) (x : M) : (oprod n fun c => if k = c then x else 1) = x := by
  induction n, h using Nat.le_induction with
  --> ⊢ (oprod k.succ fun c => if k = c then x else 1) = x
  | base => rw [oprod_succ, oprod_congr fun c h => if_neg h.ne']; /-> ⊢ ((oprod k fun c => 1) * if k = k then x else 1) = x -/ simp
  --> h : k.succ ≤ n;  ih : (oprod n fun c => if k = c then x else 1) = x
  --> ⊢ (oprod (n + 1) fun c => if k = c then x else 1) = x
  | succ n h ih => rw [oprod_succ, ih, if_neg (by omega), mul_one]

theorem range_perm {σ : ℕ → ℕ} (h : ∀ c < n, σ c < n) (hi : ∀ c < n, ∀ d < c, σ d ≠ σ c) :
    ((List.range n).map σ).Perm (List.range n) :=
  (List.Nodup.subperm (List.pairwise_map.2 <| List.pairwise_lt_range.imp_of_mem
    fun _ hc h => hi _ (List.mem_range.1 hc) _ h) (by simpa [List.subset_def] using h)).perm_of_length_le
    (by simp)

theorem oprod_perm {σ : ℕ → ℕ} (hσ : ((List.range n).map σ).Perm (List.range n))
    (h : ∀ c < n, ∀ d < c, Commute (f d) (f c)) : oprod n f = oprod n fun c => f (σ c) := by
  refine ((hσ.symm.map f).prod_eq' <| List.pairwise_map.2 <| List.pairwise_lt_range.imp_of_mem
    fun _ hc hd => h _ (List.mem_range.1 hc) _ hd).trans ?_
  --> ⊢ (List.map f (List.map σ (List.range n))).prod = oprod n fun c => f (σ c)
  rw [List.map_map]; /-> ⊢ (List.map (f ∘ σ) (List.range n)).prod = oprod n fun c => f (σ c) -/ rfl

theorem exists_inverse {σ : ℕ → ℕ} (hσ : ((List.range n).map σ).Perm (List.range n)) :
    ∃ π : ℕ → ℕ, ((List.range n).map π).Perm (List.range n) ∧ ∀ c < n, π c < n ∧ σ (π c) = c := by
  have (c) (h : c < n) : ∃ d, d < n ∧ σ d = c := by simpa using hσ.mem_iff.2 (List.mem_range.2 h)
  choose! π h1 h2 using this
  --> π : ℕ → ℕ;  h1 : ∀ c < n, π c < n;  h2 : ∀ c < n, σ (π c) = c
  exact ⟨π, range_perm h1 fun c hc d hd e => hd.ne (by rw [← h2 d (hd.trans hc), e, h2 c hc]),
    fun c hc => ⟨h1 c hc, h2 c hc⟩⟩

theorem star_oprod [StarMul M] (h : ∀ c < n, ∀ d < c, Commute (f d) (f c)) :
    star (oprod n f) = oprod n fun c => star (f c) := by
  induction n with
  --> h : ∀ c < 0, ∀ d < c, Commute (f d) (f c)  ⊢ star (oprod 0 f) = oprod 0 fun c => star (f c)
  | zero => simp
  | succ n ih =>
    --> ih : (∀ c < n, ∀ d < c, Commute (f d) (f c)) → star (oprod n f) = oprod n fun c => star (f c)
    --> h : ∀ c < n + 1, ∀ d < c, Commute (f d) (f c)
    --> ⊢ star (oprod (n + 1) f) = oprod (n + 1) fun c => star (f c)
    rw [oprod_succ, oprod_succ, ← (commute_oprod fun d hd => (h n n.lt_succ_self d hd).symm).eq,
      star_mul, ih fun c hc => h c (by omega)]

end

@[to_additive sum_perm]
theorem prod_perm {M} [CommMonoid M] {n} {σ : ℕ → ℕ} (hσ : ((List.range n).map σ).Perm (List.range n))
    (f : ℕ → M) : ∏ c ∈ range n, f c = ∏ c ∈ range n, f (σ c) := by
  refine (hσ.symm.map f).prod_eq.trans ?_
  --> ⊢ (List.map f (List.map σ (List.range n))).prod = ∏ c ∈ range n, f (σ c)
  rw [List.map_map]; /-> ⊢ (List.map (f ∘ σ) (List.range n)).prod = ∏ c ∈ range n, f (σ c) -/ rfl

section
variable {M : Type*} [AddCommMonoid M]

theorem sum_blocks (F : ℕ → M) {off cnt : ℕ → ℕ} (n) (h : ∀ i < n, off (i + 1) = off i + cnt i) :
    ∑ p ∈ range (off n), F p =
      ∑ p ∈ range (off 0), F p + ∑ i ∈ range n, ∑ e ∈ range (cnt i), F (off i + e) := by
  induction n with
  --> h : ∀ i < 0, off (i + 1) = off i + cnt i
  --> ⊢ ∑ p ∈ range (off 0), F p = ∑ p ∈ range (off 0), F p + ∑ i ∈ range 0, ∑ e ∈ range (cnt i), F (off i + e)
  | zero => simp
  | succ n ih =>
    --> ih : (∀ i < n, off (i + 1) = off i + cnt i) → ∑ p ∈ range (off n), F p = ∑ p ∈ range (off 0), F p + ∑ i ∈ range n, ∑ e ∈ range (cnt i), F (off i + e)
    --> h : ∀ i < n + 1, off (i + 1) = off i + cnt i
    --> ⊢ ∑ p ∈ range (off (n + 1)), F p = ∑ p ∈ range (off 0), F p + ∑ i ∈ range (n + 1), ∑ e ∈ range (cnt i), F (off i + e)
    rw [h n n.lt_succ_self, sum_range_add, ih fun i hi => h i (by omega), sum_range_succ, add_assoc]

theorem sum_ragged (F : ℕ → ℕ → M) {off cnt own : ℕ → ℕ} {n}
    (h : ∀ i, off i = if i = 0 then 0 else off (i - 1) + cnt (i - 1))
    (ho : ∀ i < n, ∀ e < cnt i, own (off i + e) = i) :
    ∑ p ∈ range (off n), F (own p) (p - off (own p)) = ∑ i ∈ range n, ∑ e ∈ range (cnt i), F i e := by
  rw [sum_blocks _ n (cnt := cnt) fun i _ => h _, h 0, if_pos rfl, sum_range_zero, zero_add]
  --> ⊢ ∑ i ∈ range n, ∑ e ∈ range (cnt i), F (own (off i + e)) (off i + e - off (own (off i + e))) = …
  exact sum_congr rfl fun i hi => sum_congr rfl fun e he => by
    --> i : ℕ;  hi : i ∈ range n;  e : ℕ;  he : e ∈ range (cnt i)
    --> ⊢ F (own (off i + e)) (off i + e - off (own (off i + e))) = F i e
    simp [ho i (mem_range.1 hi) e (mem_range.1 he)]

theorem sum_divMod (F : ℕ → ℕ → M) (n d) :
    ∑ p ∈ range (n * d), F (p / d) (p % d) = ∑ i ∈ range n, ∑ e ∈ range d, F i e := by
  rw [sum_blocks _ n (off := (· * d)) fun i _ => add_one_mul i d, zero_mul, sum_range_zero, zero_add]
  --> ⊢ ∑ i ∈ range n, ∑ e ∈ range d, F ((i * d + e) / d) ((i * d + e) % d) = ∑ i ∈ range n, ∑ e ∈ range d, F i e
  refine sum_congr rfl fun i _ => sum_congr rfl fun e he => ?_
  --> i : ℕ;  x✝ : i ∈ range n;  e : ℕ;  he : e ∈ range d  ⊢ F ((i * d + e) / d) ((i * d + e) % d) = F i e
  rw [mem_range] at he
  --> he : e < d
  obtain ⟨a, b⟩ := (Nat.div_mod_unique (a := i * d + e) (d := i) (by omega)).2 ⟨by ring, he⟩
  --> a : (i * d + e) / d = i;  b : (i * d + e) % d = e
  rw [a, b]

theorem sum_range_ite {m n} (h : m ≤ n) (F : ℕ → M) :
    ∑ i ∈ range m, F i = ∑ i ∈ range n, if i < m then F i else 0 := by
  rw [← sum_filter]
  --> ⊢ ∑ i ∈ range m, F i = ∑ a ∈ range n with a < m, F a
  exact sum_congr (by ext; simp; omega) fun _ _ => rfl

end

section
variable {T : Type*} [Ring T] {n : ℕ}

/-- Expands a product of sums. `un n e` lists the choices of the `e`-th term as hexadecimal digits. -/
theorem oprod_sum (f : ℕ → ℕ → T) (d : ℕ → ℕ) (val un : ℕ → ℕ → ℕ)
    (h : ∀ n e, un n e = if n = 0 then 0 else
      val (n - 1) (e % d (n - 1)) % 16 * 16 ^ (n - 1) + un (n - 1) (e / d (n - 1))) (n) :
    (oprod n fun c => ∑ o ∈ range (d c), f c (val c o % 16)) =
      ∑ e ∈ range (∏ c ∈ range n, d c), oprod n fun c => f c (un n e / 16 ^ c % 16) := by
  have hs (n e) : un (n + 1) e = un n (e / d n) + val n (e % d n) % 16 * 16 ^ n :=
    (h ..).trans (add_comm ..)
  have lt (n) : ∀ e, un n e < 16 ^ n := by
    induction n with
    --> ⊢ ∀ (e : ℕ), un 0 e < 16 ^ 0
    | zero => simp [h 0]
    | succ n ih =>
      --> ih : ∀ (e : ℕ), un n e < 16 ^ n  ⊢ ∀ (e : ℕ), un (n + 1) e < 16 ^ (n + 1)
      intro e
      --> e : ℕ
      have := Nat.mul_le_mul_right (16 ^ n) (show val n (e % d n) % 16 ≤ 15 by omega)
      --> this : val n (e % d n) % 16 * 16 ^ n ≤ 15 * 16 ^ n
      have := ih (e / d n)
      --> this : un n (e / d n) < 16 ^ n
      rw [hs]; /-> ⊢ un n (e / d n) + val n (e % d n) % 16 * 16 ^ n < 16 ^ (n + 1) -/ omega
  induction n with
  --> ⊢ (oprod 0 …) = ∑ e ∈ range (∏ c ∈ range 0, d c), oprod 0 fun c => f c (un 0 e / 16 ^ c % 16)
  | zero => simp
  | succ n ih =>
    --> ih : (oprod n fun c => ∑ o ∈ range (d c), f c (val c o % 16)) = ∑ e ∈ range (∏ c ∈ range n, d c), oprod n fun c => f c (un n e / 16 ^ c % 16)
    --> ⊢ (oprod (n + 1) …) = ∑ e ∈ range (∏ c ∈ range (n + 1), d c), oprod (n + 1) fun c => f c (un (n + 1) e / 16 ^ c % 16)
    rw [oprod_succ, ih, sum_mul_sum, prod_range_succ, ← sum_divMod]
    --> ⊢ ∑ p ∈ range ((∏ c ∈ range n, d c) * d n), (oprod n fun c => f c (un n (p / d n) / 16 ^ c % 16)) * f n (val n (p % d n) % 16) = ∑ e ∈ range ((∏ x ∈ range n, d x) * d n), …
    refine sum_congr rfl fun e _ => ?_
    --> e : ℕ;  x✝ : e ∈ range ((∏ x ∈ range n, d x) * d n)
    --> ⊢ (oprod n fun c => f c (un n (e / d n) / 16 ^ c % 16)) * f n (val n (e % d n) % 16) = …
    rw [oprod_succ, hs, Nat.add_mul_div_right _ _ (by positivity), Nat.div_eq_of_lt (lt ..),
      zero_add, Nat.mod_mod]
    --> ⊢ … = (oprod n fun c => f c ((un n (e / d n) + val n (e % d n) % 16 * 16 ^ n) / 16 ^ c % 16)) * f n (val n (e % d n) % 16)
    refine congrArg (· * _) (oprod_congr fun c hc => ?_)
    --> c : ℕ;  hc : c < n
    --> ⊢ f c (un n (e / d n) / 16 ^ c % 16) = f c ((un n (e / d n) + val n (e % d n) % 16 * 16 ^ n) / 16 ^ c % 16)
    obtain ⟨k, rfl⟩ := Nat.exists_eq_add_of_lt hc
    --> k : ℕ
    --> ih : (oprod (c + k + 1) …) = ∑ e ∈ range (∏ c ∈ range (c + k + 1), d c), oprod (c + k + 1) fun c_1 => f c_1 (un (c + k + 1) e / 16 ^ c_1 % 16)
    --> x✝ : e ∈ range ((∏ x ∈ range (c + k + 1), d x) * d (c + k + 1));  hc : c < c + k + 1
    --> ⊢ f c (un (c + k + 1) (e / d (c + k + 1)) / 16 ^ c % 16) = f c ((un (c + k + 1) (e / d (c + k + 1)) + val (c + k + 1) (e % d (c + k + 1)) % 16 * 16 ^ (c + k + 1)) / 16 ^ c % 16)
    rw [show 16 ^ (c + k + 1) = 16 ^ k * 16 * 16 ^ c by ring, ← mul_assoc, ← mul_assoc,
      Nat.add_mul_div_right _ _ (by positivity), Nat.add_mul_mod_self_right]

/-- The product with `Z` inserted before factor `a`. -/
def ins (n a : ℕ) (f : ℕ → T) (Z : T) : T := oprod a f * (Z * oprod (n - a) fun c => f (a + c))

theorem leibniz {f K : ℕ → T} {H : T} (h : ∀ c < n, Commute (H - K c) (f c)) :
    H * oprod n f - oprod n f * H = ∑ c ∈ range n, (ins n c f (K c) - ins n (c + 1) f (K c)) := by
  trans ins n 0 f H - ins n n f H
  --> ⊢ H * oprod n f - oprod n f * H = ins n 0 f H - ins n n f H
  · simp [ins]
  --> ⊢ ins n 0 f H - ins n n f H = ∑ c ∈ range n, (ins n c f (K c) - ins n (c + 1) f (K c))
  rw [← sum_range_sub' (ins n · f H)]
  --> ⊢ ∑ i ∈ range n, (ins n i f H - ins n (i + 1) f H) = ∑ c ∈ range n, (ins n c f (K c) - ins n (c + 1) f (K c))
  refine sum_congr rfl fun c hc => ?_
  --> c : ℕ;  hc : c ∈ range n  ⊢ ins n c f H - ins n (c + 1) f H = ins n c f (K c) - ins n (c + 1) f (K c)
  rw [mem_range] at hc
  --> hc : c < n
  have e (Z) : ins n c f Z - ins n (c + 1) f Z =
      oprod c f * (Z * f c - f c * Z) * oprod (n - (c + 1)) fun d => f (c + 1 + d) := by
    rw [ins, ins, show n - c = n - (c + 1) + 1 by omega, oprod_succ', oprod_succ]
    --> ⊢ oprod c f * (Z * (f (c + 0) * oprod (n - (c + 1)) fun c_1 => f (c + (c_1 + 1)))) - oprod c f * f c * (Z * oprod (n - (c + 1)) fun c_1 => f (c + 1 + c_1)) = …
    simp only [add_zero, add_assoc, add_comm 1, mul_sub, sub_mul, mul_assoc]
  rw [e, e, sub_eq_sub_iff_sub_eq_sub.1 (by simpa only [mul_sub, sub_mul] using (h c hc).eq)]

theorem oprod_smul [Algebra ℝ T] (r : ℕ → ℝ) (f : ℕ → T) :
    (oprod n fun c => r c • f c) = (∏ c ∈ range n, r c) • oprod n f := by
  induction n with
  --> ⊢ (oprod 0 fun c => r c • f c) = (∏ c ∈ range 0, r c) • oprod 0 f
  | zero => simp
  --> ih : (oprod n fun c => r c • f c) = (∏ c ∈ range n, r c) • oprod n f
  --> ⊢ (oprod (n + 1) fun c => r c • f c) = (∏ c ∈ range (n + 1), r c) • oprod (n + 1) f
  | succ n ih => simp only [oprod_succ, prod_range_succ, ih, smul_mul_smul]

end

section
variable {ι A : Type*} [AddCommGroup A] [Module ℝ A] {B : A →ₗ[ℝ] A →ₗ[ℝ] ℝ}

theorem exists_root {ι : Type*} [Fintype ι] [DecidableEq ι] {M : Matrix ι ι ℝ} (hM : M.PosSemidef) :
    ∃ C : Matrix ι ι ℝ, M = star C * C := by
  refine ⟨Unitary.conjStarAlgAut ℝ _ hM.1.eigenvectorUnitary (.diagonal fun i => √(hM.1.eigenvalues i)),
    hM.1.spectral_theorem.trans ?_⟩
  --> ⊢ ((Unitary.conjStarAlgAut ℝ (Matrix ι ι ℝ)) ⋯.eigenvectorUnitary) (Matrix.diagonal (RCLike.ofReal ∘ ⋯.eigenvalues)) = star (((Unitary.conjStarAlgAut ℝ (Matrix ι ι ℝ)) ⋯.eigenvectorUnitary) (Matrix.diagonal fun i => √(⋯.eigenvalues i))) * ((Unitary.conjStarAlgAut ℝ (Matrix ι ι ℝ)) ⋯.eigenvectorUnitary) (Matrix.diagonal fun i => √(⋯.eigenvalues i))
  rw [← map_star, ← map_mul]
  --> ⊢ … = … (star … * Matrix.diagonal fun i => √(⋯.eigenvalues i))
  congr 1
  --> ⊢ Matrix.diagonal (RCLike.ofReal ∘ ⋯.eigenvalues) = … * …
  simp [Matrix.star_eq_conjTranspose, hM.eigenvalues_nonneg]

theorem psd_form (hs : ∀ X Y, B X Y = B Y X) (hp : ∀ X, 0 ≤ B X X) {n} {m : ℕ → ℕ → ℝ}
    (h : ∀ x : ℕ → ℝ, 0 ≤ ∑ i ∈ range n, ∑ j ∈ range n, x i * m i j * x j)
    (S : Finset ι) (idx : ι → ℕ) (hi : ∀ a ∈ S, idx a < n) (X : ι → A) :
    0 ≤ ∑ a ∈ S, ∑ b ∈ S, m (idx a) (idx b) * B (X a) (X b) := by
  classical
  have hM : (Matrix.of fun a b : S => B (X a) (X b)).PosSemidef := by
    refine .of_dotProduct_mulVec_nonneg (by ext a b; exact hs ..) fun x =>
      (hp (∑ a, x a • X a)).trans_eq ?_
    --> x : ↥S → ℝ
    --> ⊢ (B (∑ a, x a • X ↑a)) (∑ a, x a • X ↑a) = star x ⬝ᵥ (Matrix.of fun a b => (B (X ↑a)) (X ↑b)).mulVec x
    simp only [map_sum, map_smul, LinearMap.sum_apply, LinearMap.smul_apply, dotProduct,
      Matrix.mulVec]
    --> ⊢ ∑ x_1, x x_1 • ∑ x_2, x x_2 • (B (X ↑x_2)) (X ↑x_1) = ∑ x_1, star x x_1 * ∑ x_2, Matrix.of (fun a b => (B (X ↑a)) (X ↑b)) x_1 x_2 * x x_2
    exact sum_congr rfl fun a _ => congrArg _ (sum_congr rfl fun b _ => by simp [hs, mul_comm])
  obtain ⟨C, hC⟩ := exists_root hM
  --> C : Matrix ↥S ↥S ℝ;  hC : (Matrix.of fun a b => (B (X ↑a)) (X ↑b)) = star C * C
  have e (a b : S) : B (X a) (X b) = ∑ k, C k a * C k b := congrFun₂ hC a b
  have key (v : S → ℝ) (F : ℕ → ℝ) :
      ∑ i ∈ range n, F i * (∑ a : S, if idx a = i then v a else 0) = ∑ a : S, F (idx a) * v a := by
    simp only [mul_sum]
    --> ⊢ (∑ x ∈ range n, ∑ i, F x * if idx ↑i = x then v i else 0) = ∑ a, F (idx ↑a) * v a
    rw [sum_comm]
    --> ⊢ (∑ y, ∑ x ∈ range n, F x * if idx ↑y = x then v y else 0) = ∑ a, F (idx ↑a) * v a
    exact sum_congr rfl fun a _ => by simp [hi a a.2]
  have pos (v : S → ℝ) : 0 ≤ ∑ b : S, ∑ a : S, m (idx a) (idx b) * v b * v a := by
    refine (h fun i => ∑ a : S, if idx a = i then v a else 0).trans_eq ?_
    --> ⊢ (∑ i ∈ range n, ∑ j ∈ range n, (∑ a, if idx ↑a = i then v a else 0) * m i j * ∑ a, if idx ↑a = j then v a else 0) = …
    simp only [key]
    --> ⊢ ∑ x ∈ range n, ∑ a, (∑ a, if idx ↑a = x then v a else 0) * m x (idx ↑a) * v a = …
    rw [sum_comm]
    --> ⊢ ∑ y, ∑ x ∈ range n, … * m x (idx ↑y) * v y = …
    simp only [mul_rotate (∑ a : S, ite _ _ _), key]
  refine (sum_nonneg fun k (_ : k ∈ univ) => pos (C k)).trans_eq ?_
  --> ⊢ ∑ i, ∑ b, ∑ a, m (idx ↑a) (idx ↑b) * C i b * C i a = ∑ a ∈ S, ∑ b ∈ S, m (idx a) (idx b) * (B (X a)) (X b)
  simp only [← sum_coe_sort S, e, mul_sum]
  --> ⊢ … = ∑ x, ∑ x_1, ∑ i, m (idx ↑x) (idx ↑x_1) * (C i x * C i x_1)
  rw [sum_comm_cycle]
  --> ⊢ ∑ z, ∑ x, ∑ y, m (idx ↑z) (idx ↑y) * C x y * C x z = …
  refine sum_congr rfl fun a _ => sum_comm.trans ?_
  --> a : ↥S;  x✝ : a ∈ univ
  --> ⊢ ∑ y, ∑ x, m (idx ↑a) (idx ↑y) * C x y * C x a = ∑ x, ∑ i, m (idx ↑a) (idx ↑x) * (C i a * C i x)
  simp only [mul_assoc, mul_comm (C _ a)]

/-- A kernel on a group is positive if its Fourier blocks are. -/
theorem psd_group (hs : ∀ X Y, B X Y = B Y X) (hp : ∀ X, 0 ≤ B X X) {n ng nr} {d : ℕ → ℕ}
    {ρ : ℕ → ℕ → ℕ → ℕ → ℝ} {quot : ℕ → ℕ → ℕ} (Q : ℕ → ℕ → ℕ → ℝ)
    (hQ : ∀ r < nr, ∀ x : ℕ → ℝ, 0 ≤ ∑ i ∈ range (n * d r), ∑ j ∈ range (n * d r),
      x i * (∑ k ∈ range ng, ρ r k (i % d r) (j % d r) * Q k (i / d r) (j / d r)) * x j)
    (hρ : ∀ h < ng, ∀ g < ng, ∀ k < ng, ∑ r ∈ range nr, ∑ c ∈ range (d r), ∑ a ∈ range (d r),
      ∑ b ∈ range (d r), d r * ρ r k a b * ρ r h c a * ρ r g c b = if quot h g = k then (ng : ℝ) else 0)
    (hc : ∀ k < ng, (∑ h ∈ range ng, ∑ g ∈ range ng, if quot h g = k then 1 else 0) = ng)
    (S : Finset ι) (idx : ι → ℕ) (hi : ∀ a ∈ S, idx a < n) (X : ι → ℕ → A)
    (hX : ∀ a ∈ S, ∀ b ∈ S, ∀ h < ng, ∀ g < ng, B (X a h) (X b g) = B (X a 0) (X b (quot h g))) :
    0 ≤ ∑ a ∈ S, ∑ b ∈ S, ∑ k ∈ range ng, Q k (idx a) (idx b) * B (X a 0) (X b k) := by
  rcases ng.eq_zero_or_pos with rfl | h0
  --> hQ : ∀ r < nr, ∀ (x : ℕ → ℝ), 0 ≤ ∑ i ∈ range (n * d r), ∑ j ∈ range (n * d r), (x i * ∑ k ∈ range 0, …) * x j
  --> hρ : ∀ h < 0, ∀ g < 0, ∀ k < 0, … = if quot h g = k then ↑0 else 0
  --> hc : ∀ k < 0, (∑ h ∈ range 0, ∑ g ∈ range 0, if quot h g = k then 1 else 0) = 0
  --> hX : ∀ a ∈ S, ∀ b ∈ S, ∀ h < 0, ∀ g < 0, (B (X a h)) (X b g) = (B (X a 0)) (X b (quot h g))
  --> ⊢ 0 ≤ ∑ a ∈ S, ∑ b ∈ S, ∑ k ∈ range 0, Q k (idx a) (idx b) * (B (X a 0)) (X b k)
  · simp
  --> h0 : ng > 0
  refine nonneg_of_mul_nonneg_left (b := (ng * ng : ℝ)) ?_ (by positivity)
  --> ⊢ 0 ≤ (∑ a ∈ S, ∑ b ∈ S, ∑ k ∈ range ng, Q k (idx a) (idx b) * (B (X a 0)) (X b k)) * (↑ng * ↑ng)
  have pos (r) (hr : r < nr) (c) : 0 ≤ ∑ α ∈ S, ∑ β ∈ S, ∑ a ∈ range (d r), ∑ b ∈ range (d r),
      ∑ k ∈ range ng, ∑ h ∈ range ng, ∑ g ∈ range ng,
        d r * ρ r k a b * ρ r h c a * ρ r g c b * (Q k (idx α) (idx β) * B (X α h) (X β g)) := by
    refine (mul_nonneg (d r).cast_nonneg <| psd_form hs hp (hQ r hr) (S ×ˢ range (d r))
      (fun a => a.2 + idx a.1 * d r) (fun a h => ?_)
      fun a => ∑ h ∈ range ng, ρ r h c a.2 • X a.1 h).trans_eq ?_
    --> a : ι × ℕ;  h : a ∈ S ×ˢ range (d r)  ⊢ a.2 + idx a.1 * d r < n * d r
    · rw [mem_product, mem_range] at h
      --> h : a.1 ∈ S ∧ a.2 < d r
      nlinarith [hi _ h.1, h.2]
    --> ⊢ ↑(d r) * ∑ a ∈ S ×ˢ range (d r), ∑ b ∈ S ×ˢ range (d r), (∑ k ∈ range ng, ρ r k ((a.2 + idx a.1 * d r) % d r) ((b.2 + idx b.1 * d r) % d r) * Q k ((a.2 + idx a.1 * d r) / d r) ((b.2 + idx b.1 * d r) / d r)) * (B (∑ h ∈ range ng, ρ r h c a.2 • X a.1 h)) (∑ h ∈ range ng, ρ r h c b.2 • X b.1 h) = …
    simp only [sum_product, mul_sum]
    --> ⊢ ∑ x ∈ S, ∑ x_1 ∈ range (d r), ∑ x_2 ∈ S, ∑ i ∈ range (d r), ↑(d r) * ((∑ x_3 ∈ range ng, ρ r x_3 ((x_1 + idx x * d r) % d r) ((i + idx x_2 * d r) % d r) * Q x_3 ((x_1 + idx x * d r) / d r) ((i + idx x_2 * d r) / d r)) * (B (∑ x_3 ∈ range ng, ρ r x_3 c x_1 • X x x_3)) (∑ x ∈ range ng, ρ r x c i • X x_2 x)) = …
    refine sum_congr rfl fun α _ => sum_comm.trans <| sum_congr rfl fun β _ =>
      sum_congr rfl fun a ha => sum_congr rfl fun b hb => ?_
    --> α : ι;  x✝¹ : α ∈ S;  β : ι;  x✝ : β ∈ S;  a : ℕ;  ha : a ∈ range (d r);  b : ℕ;  hb : b ∈ range (d r)
    --> ⊢ ↑(d r) * ((∑ x ∈ range ng, ρ r x ((a + idx α * d r) % d r) ((b + idx β * d r) % d r) * Q x ((a + idx α * d r) / d r) ((b + idx β * d r) / d r)) * (B (∑ x ∈ range ng, ρ r x c a • X α x)) (∑ x ∈ range ng, ρ r x c b • X β x)) = …
    rw [mem_range] at ha hb
    --> ha : a < d r;  hb : b < d r
    rw [LinearMap.map_sum₂, sum_mul]
    --> ⊢ ↑(d r) * ∑ i ∈ range ng, ρ r i ((a + idx α * d r) % d r) ((b + idx β * d r) % d r) * Q i ((a + idx α * d r) / d r) ((b + idx β * d r) / d r) * ∑ i ∈ range ng, (B (ρ r i c a • X α i)) (∑ x ∈ range ng, ρ r x c b • X β x) = …
    simp only [Nat.add_mul_mod_self_right, Nat.add_mul_div_right _ _ (pos_of_gt ha),
      Nat.mod_eq_of_lt, Nat.div_eq_of_lt, ha, hb, zero_add, map_sum, map_smul, mul_sum,
      LinearMap.smul_apply, smul_eq_mul]
    --> ⊢ ∑ x ∈ range ng, ∑ x_1 ∈ range ng, ∑ i ∈ range ng, ↑(d r) * (ρ r x a b * Q x (idx α) (idx β) * (ρ r i c b * (ρ r x_1 c a * (B (X α x_1)) (X β i)))) = …
    exact sum_congr rfl fun _ _ => sum_congr rfl fun _ _ => sum_congr rfl fun _ _ => by ring
  refine (sum_nonneg fun r hr => sum_nonneg fun c (_ : c ∈ range (d r)) =>
    pos r (mem_range.1 hr) c).trans_eq ?_
  --> ⊢ ∑ i ∈ range nr, ∑ i_1 ∈ range (d i), ∑ α ∈ S, ∑ β ∈ S, ∑ a ∈ range (d i), ∑ b ∈ range (d i), ∑ k ∈ range ng, ∑ h ∈ range ng, ∑ g ∈ range ng, ↑(d i) * ρ i k a b * ρ i h i_1 a * ρ i g i_1 b * (Q k (idx α) (idx β) * (B (X α h)) (X β g)) = …
  have c0 (m) (f : ℕ → ι → ℝ) := sum_comm (s := range m) (t := S) (f := f)
  --> c0 : ∀ (m : ℕ) (f : ℕ → ι → ℝ), ∑ x ∈ range m, ∑ y ∈ S, f x y = ∑ y ∈ S, ∑ x ∈ range m, f x y
  simp only [c0, sum_mul (R := ℝ) S]
  --> ⊢ ∑ x ∈ S, ∑ y ∈ S, ∑ x_1 ∈ range nr, ∑ x_2 ∈ range (d x_1), ∑ a ∈ range (d x_1), ∑ b ∈ range (d x_1), ∑ k ∈ range ng, ∑ h ∈ range ng, ∑ g ∈ range ng, ↑(d x_1) * ρ x_1 k a b * ρ x_1 h x_2 a * ρ x_1 g x_2 b * (Q k (idx x) (idx y) * (B (X x h)) (X y g)) = ∑ x ∈ S, ∑ i ∈ S, (∑ k ∈ range ng, Q k (idx x) (idx i) * (B (X x 0)) (X i k)) * (↑ng * ↑ng)
  refine sum_congr rfl fun α hα => sum_congr rfl fun β hβ => ?_
  --> α : ι;  hα : α ∈ S;  β : ι;  hβ : β ∈ S
  --> ⊢ ∑ x ∈ range nr, ∑ x_1 ∈ range (d x), ∑ a ∈ range (d x), ∑ b ∈ range (d x), ∑ k ∈ range ng, ∑ h ∈ range ng, ∑ g ∈ range ng, ↑(d x) * ρ x k a b * ρ x h x_1 a * ρ x g x_1 b * (Q k (idx α) (idx β) * (B (X α h)) (X β g)) = (∑ k ∈ range ng, Q k (idx α) (idx β) * (B (X α 0)) (X β k)) * (↑ng * ↑ng)
  have c1 (r) (f : ℕ → ℕ → ℝ) := sum_comm (s := range (d r)) (t := range ng) (f := f)
  --> c1 : ∀ (r : ℕ) (f : ℕ → ℕ → ℝ), ∑ x ∈ range (d r), ∑ y ∈ range ng, f x y = ∑ y ∈ range ng, ∑ x ∈ range (d r), f x y
  have c2 (f : ℕ → ℕ → ℝ) := sum_comm (s := range nr) (t := range ng) (f := f)
  --> c2 : ∀ (f : ℕ → ℕ → ℝ), ∑ x ∈ range nr, ∑ y ∈ range ng, f x y = ∑ y ∈ range ng, ∑ x ∈ range nr, f x y
  rw [sum_mul]
  --> ⊢ … = ∑ i ∈ range ng, Q i (idx α) (idx β) * (B (X α 0)) (X β i) * (↑ng * ↑ng)
  simp only [c1, c2]
  --> ⊢ ∑ x ∈ range ng, ∑ x_1 ∈ range ng, ∑ y ∈ range ng, ∑ x_2 ∈ range nr, ∑ x_3 ∈ range (d x_2), ∑ x_4 ∈ range (d x_2), ∑ x_5 ∈ range (d x_2), ↑(d x_2) * ρ x_2 x x_4 x_5 * ρ x_2 x_1 x_3 x_4 * ρ x_2 y x_3 x_5 * (Q x (idx α) (idx β) * (B (X α x_1)) (X β y)) = …
  refine sum_congr rfl fun k hk => ?_
  --> k : ℕ;  hk : k ∈ range ng
  --> ⊢ ∑ x ∈ range ng, ∑ y ∈ range ng, ∑ x_1 ∈ range nr, ∑ x_2 ∈ range (d x_1), ∑ x_3 ∈ range (d x_1), ∑ x_4 ∈ range (d x_1), ↑(d x_1) * ρ x_1 k x_3 x_4 * ρ x_1 x x_2 x_3 * ρ x_1 y x_2 x_4 * (Q k (idx α) (idx β) * (B (X α x)) (X β y)) = Q k (idx α) (idx β) * (B (X α 0)) (X β k) * (↑ng * ↑ng)
  rw [mem_range] at hk
  --> hk : k < ng
  trans Q k (idx α) (idx β) * B (X α 0) (X β k) *
    (ng * ((∑ h ∈ range ng, ∑ g ∈ range ng, if quot h g = k then 1 else 0 : ℕ) : ℝ))
  --> ⊢ … = … * (↑ng * ↑(∑ h ∈ range ng, ∑ g ∈ range ng, if quot h g = k then 1 else 0))
  · simp only [Nat.cast_sum, mul_sum, ← sum_mul]
    --> ⊢ ∑ x ∈ range ng, ∑ x_1 ∈ range ng, (∑ i ∈ range nr, ∑ i_1 ∈ range (d i), ∑ i_2 ∈ range (d i), ∑ i_3 ∈ range (d i), ↑(d i) * ρ i k i_2 i_3 * ρ i x i_1 i_2 * ρ i x_1 i_1 i_3) * (Q k (idx α) (idx β) * (B (X α x)) (X β x_1)) = ∑ x ∈ range ng, ∑ i ∈ range ng, … * (↑ng * ↑(if quot x i = k then 1 else 0))
    refine sum_congr rfl fun h hh => sum_congr rfl fun g hg => ?_
    --> h : ℕ;  hh : h ∈ range ng;  g : ℕ;  hg : g ∈ range ng
    --> ⊢ (∑ i ∈ range nr, ∑ i_1 ∈ range (d i), ∑ i_2 ∈ range (d i), ∑ i_3 ∈ range (d i), ↑(d i) * ρ i k i_2 i_3 * ρ i h i_1 i_2 * ρ i g i_1 i_3) * (Q k (idx α) (idx β) * (B (X α h)) (X β g)) = … * (↑ng * ↑(if quot h g = k then 1 else 0))
    rw [mem_range] at hh hg
    --> hh : h < ng;  hg : g < ng
    rw [hρ h hh g hg k hk, hX α hα β hβ h hh g hg]
    --> ⊢ (if quot h g = k then ↑ng else 0) * (Q k (idx α) (idx β) * (B (X α 0)) (X β (quot h g))) = …
    split_ifs with e <;> simp [e, mul_comm]
  --> ⊢ … * (↑ng * ↑(∑ h ∈ range ng, ∑ g ∈ range ng, if quot h g = k then 1 else 0)) = Q k (idx α) (idx β) * (B (X α 0)) (X β k) * (↑ng * ↑ng)
  · rw [hc k hk]

end

end Sos
end

section -- Gap.Letters
/-! Letters on sites, as operators. -/

namespace GapSos
open Finset Dimer Sos
open_gap
open scoped Matrix

noncomputable section

/-- The `n`-th conjunct of `h`, from 0. -/
macro "gfact% " h:term:max n:num : term => do
  let mut t := h
  for _ in [0:n.getNat] do t ← `(And.right $t)
  `(And.left $t)

variable {L : ℕ} {A : Type} [Ring A] [Algebra ℝ A] [StarRing A] (S : Gap.State (ZMod L) A)

def pos (s : ℕ) : ZMod L × ZMod L := ((s / 64 % 64 : ℕ), (s % 64 : ℕ))

def EM (l m : ℕ) : M4 := .of fun p q => E l m p q

def op (s l m : ℕ) : A := S.st (pos s) (EM l m)

theorem pos_mod (s) : (pos (s % 4096) : ZMod L × _) = pos s := by
  unfold pos; /-> ⊢ (↑(s % 4096 / 64 % 64), ↑(s % 4096 % 64)) = (↑(s / 64 % 64), ↑(s % 64)) -/ congr 2 <;> omega

theorem of_flag {p} [Decidable p] (h : (if p then 1 else 0) = 1) : p := by simpa using h

theorem pos_inj (hL : 16 ≤ L) {s r} (hs : window s = 1) (hr : window r = 1)
    (h : (pos s : ZMod L × _) = pos r) : s % 4096 = r % 4096 := by
  replace hs := of_flag hs
  --> hs : 24 ≤ s % 64 ∧ s % 64 < 40 ∧ 24 ≤ s / 64 % 64 ∧ s / 64 % 64 < 40
  replace hr := of_flag hr
  --> hr : 24 ≤ r % 64 ∧ r % 64 < 40 ∧ 24 ≤ r / 64 % 64 ∧ r / 64 % 64 < 40
  simp only [pos, Prod.mk.injEq, ZMod.natCast_eq_natCast_iff] at h
  --> h : s / 64 % 64 ≡ r / 64 % 64 [MOD L] ∧ s % 64 ≡ r % 64 [MOD L]
  have a := h.1.eq_of_abs_lt (abs_lt.2 (by omega))
  --> a : s / 64 % 64 = r / 64 % 64
  have b := h.2.eq_of_abs_lt (abs_lt.2 (by omega))
  --> b : s % 64 = r % 64
  omega

theorem op_comm (hL : 16 ≤ L) {s r} (hs : window s = 1) (hr : window r = 1) (h : s % 4096 ≠ r % 4096)
    (l m l' m') : Commute (op S s l m) (op S r l' m') := S.comm (mt (pos_inj hL hs hr) h) _ _

theorem oprod_comm' {M} [Monoid M] {n m} (a : ℕ → ℕ → M)
    (h : ∀ c d i j, c ≠ d → i < m → j < m → Commute (a c i) (a d j)) :
    (oprod n fun c => oprod m (a c)) = oprod m fun i => oprod n (a · i) :=
  (oprod_congr fun c _ => oprod_congr fun i hi => (if_pos hi).symm).trans <|
    (oprod_comm (fun c i => if i < m then a c i else 1) fun c d i j e => by split_ifs <;> simp [*]).trans <|
    oprod_congr fun i hi => oprod_congr fun c _ => if_pos hi

theorem exists_sym (g) : ∃ φ : A →⋆ₐ[ℝ] A, φ S.H = S.H ∧ (∀ X, S.ω (φ X) = S.ω X) ∧
    ∀ s r, maps g s r = 1 → ∀ l m, φ (op S s l m) = op S r l m := by
  obtain ⟨φ, a, b, c⟩ := S.sym g ((g / 8 % 128 : ℕ) - (if g % 2 = 0 then 64 else 0),
    (g / 1024 : ℕ) - if g / 2 % 2 = 0 then 64 else 0)
  --> φ : A →⋆ₐ[ℝ] A;  a : φ S.H = S.H;  b : ∀ (X : A), S.ω (φ X) = S.ω X
  --> c : ∀ (x : ZMod L × ZMod L) (M : M4), φ ((S.st x) M) = (S.st (turn g x + (↑(g / 8 % 128) - if g % 2 = 0 then 64 else 0, ↑(g / 1024) - if g / 2 % 2 = 0 then 64 else 0))) M
  refine ⟨φ, a, b, fun s r h l m => (c ..).trans (congrArg (S.st · _) ?_)⟩
  --> s r : ℕ;  h : Numerics.g_maps g s r = 1;  l m : ℕ
  --> ⊢ turn g (pos s) + (↑(g / 8 % 128) - if g % 2 = 0 then 64 else 0, ↑(g / 1024) - if g / 2 % 2 = 0 then 64 else 0) = pos r
  obtain ⟨h1, h2⟩ : mx g s = r / 64 % 64 + 64 ∧ my g s = r % 64 + 64 := by simpa [maps] using h
  have e (x : ℕ) : ((64 - x % 64 : ℕ) : ZMod L) = 64 - (x % 64 : ℕ) := Nat.cast_sub (by omega)
  apply_fun (Nat.cast : ℕ → ZMod L) at h1 h2
  --> h1 : ↑(Numerics.g_mx g s) = ↑(r / 64 % 64 + 64);  h2 : ↑(Numerics.g_my g s) = ↑(r % 64 + 64)
  simp only [mx, my] at h1 h2
  --> h1 : ↑((if g % 2 = 0 then if g / 4 % 2 = 0 then s / 64 % 64 else s % 64 else 64 - if g / 4 % 2 = 0 then s / 64 % 64 else s % 64) + g / 8 % 128) = ↑(r / 64 % 64 + 64)
  --> h2 : ↑((if g / 2 % 2 = 0 then if g / 4 % 2 = 0 then s % 64 else s / 64 % 64 else 64 - if g / 4 % 2 = 0 then s % 64 else s / 64 % 64) + g / 1024) = ↑(r % 64 + 64)
  ext <;> simp only [turn, pos, Prod.fst_add, Prod.snd_add]
  --> ⊢ (if g % 2 = 0 then (if g / 4 % 2 = 0 then (↑(s / 64 % 64), ↑(s % 64)) else (↑(s / 64 % 64), ↑(s % 64)).swap).1 else -(if g / 4 % 2 = 0 then (↑(s / 64 % 64), ↑(s % 64)) else (↑(s / 64 % 64), ↑(s % 64)).swap).1) + (↑(g / 8 % 128) - if g % 2 = 0 then 64 else 0) = ↑(r / 64 % 64)
  · split_ifs at h1 ⊢ <;> simp only [Nat.cast_add, e, Prod.swap] at h1 ⊢ <;> linear_combination h1
  --> ⊢ (if g / 2 % 2 = 0 then (if g / 4 % 2 = 0 then (↑(s / 64 % 64), ↑(s % 64)) else (↑(s / 64 % 64), ↑(s % 64)).swap).2 else -(if g / 4 % 2 = 0 then (↑(s / 64 % 64), ↑(s % 64)) else (↑(s / 64 % 64), ↑(s % 64)).swap).2) + (↑(g / 1024) - if g / 2 % 2 = 0 then 64 else 0) = ↑(r % 64)
  · split_ifs at h2 ⊢ <;> simp only [Nat.cast_add, e, Prod.swap] at h2 ⊢ <;> linear_combination h2

theorem signed_eq (n x) : signed n x = (-1) ^ n * x := by
  rw [signed, neg_one_pow_eq_pow_mod_two]
  --> ⊢ (if n % 2 = 0 then x else -x) = (-1) ^ (n % 2) * x
  rcases Nat.mod_two_eq_zero_or_one n with h | h <;> simp [h]

theorem abs_le_one_of_sq {X : A} (h : S.ω (star X * X) ≤ 1) : |S.ω X| ≤ 1 := by
  have a := S.pos (1 + X)
  --> a : 0 ≤ S.ω (star (1 + X) * (1 + X))
  have b := S.pos (1 - X)
  --> b : 0 ≤ S.ω (star (1 - X) * (1 - X))
  simp only [star_add, star_sub, star_one, mul_add, add_mul, mul_sub, sub_mul, one_mul, mul_one,
    map_add, map_sub, S.one, S.real] at a b
  --> a : 0 ≤ 1 + S.ω X + (S.ω X + S.ω (star X * X));  b : 0 ≤ 1 - S.ω X - (S.ω X - S.ω (star X * X))
  exact abs_le.2 ⟨by linarith, by linarith⟩

variable (hF : Facts)
include hF

theorem op_zero (s) {m} (h : m < 16) : op S s 0 m = 1 := by
  have : EM 0 m = 1 := by
    ext p q
    --> p q : Fin 4  ⊢ EM 0 m p q = 1 p q
    exact ((gfact% hF 3) m h p p.2 q q.2).trans (if_congr Fin.val_inj rfl rfl)
  rw [op, this, map_one]

theorem star_op (s) {l m} (hl : l < 16) (hm : m < 16) :
    star (op S s l m) = (-1 : ℝ) ^ SG l • op S s (TL l) m := by
  rw [op, S.star_st, op, ← map_smul]
  --> ⊢ (S.st (pos s)) (EM l m)ᵀ = (S.st (pos s)) ((-1) ^ Numerics.g_SG l • EM (Numerics.g_TL l) m)
  congr 1
  --> ⊢ (EM l m)ᵀ = (-1) ^ Numerics.g_SG l • EM (Numerics.g_TL l) m
  ext p q
  --> p q : Fin 4  ⊢ (EM l m)ᵀ p q = ((-1) ^ Numerics.g_SG l • EM (Numerics.g_TL l) m) p q
  exact ((gfact% hF 5) l hl m hm p p.2 q q.2).1.trans (signed_eq ..)

theorem op_contracts (s) {l m} (hl : l < 16) (hm : m < 16) (X : A) :
    S.ω (star (op S s l m * X) * (op S s l m * X)) ≤ S.ω (star X * X) := by
  obtain ⟨C, hC⟩ : ∃ C : M4, (EM l m)ᵀ * EM l m = 1 - Cᵀ * C := by
    have h (p q) : (p = q ∨ ((EM l m)ᵀ * EM l m) p q = 0) ∧ ((EM l m)ᵀ * EM l m) p q ≤ 1 := by
      have := ((gfact% hF 5) l hl m hm p p.2 q q.2).2.2
      --> this : (↑p = ↑q ∨ ∑ r ∈ range 4, Numerics.g_E l m r ↑p * Numerics.g_E l m r ↑q = 0) ∧ ∑ r ∈ range 4, Numerics.g_E l m r ↑p * Numerics.g_E l m r ↑q ≤ 1
      rwa [sum_range, Fin.val_inj] at this
    generalize (EM l m)ᵀ * EM l m = M at h
    --> M : Matrix (Fin 4) (Fin 4) ℝ;  h : ∀ (p q : Fin 4), (p = q ∨ M p q = 0) ∧ M p q ≤ 1
    --> ⊢ ∃ C, M = 1 - Cᵀ * C
    refine ⟨.diagonal fun p => √(1 - M p p), ?_⟩
    --> ⊢ M = 1 - (Matrix.diagonal fun p => √(1 - M p p))ᵀ * Matrix.diagonal fun p => √(1 - M p p)
    ext p q
    --> p q : Fin 4
    --> ⊢ M p q = (1 - (Matrix.diagonal fun p => √(1 - M p p))ᵀ * Matrix.diagonal fun p => √(1 - M p p)) p q
    rcases eq_or_ne p q with rfl | e
    --> ⊢ M p p = (1 - (Matrix.diagonal fun p => √(1 - M p p))ᵀ * Matrix.diagonal fun p => √(1 - M p p)) p p
    · simp [(h p p).2]
    --> e : p ≠ q
    · simp [e, (h p q).1.resolve_left e]
  have e (C : M4) : star (S.st (pos s) C * X) * (S.st (pos s) C * X) =
      star X * S.st (pos s) (Cᵀ * C) * X := by simp only [star_mul, S.star_st, map_mul, mul_assoc]
  rw [op, e, hC, map_sub, mul_sub, sub_mul, map_sub, ← e, map_one, mul_one]
  --> ⊢ S.ω (star X * X) - S.ω (star ((S.st (pos s)) C * X) * ((S.st (pos s)) C * X)) ≤ S.ω (star X * X)
  exact sub_le_self _ (S.pos _)

theorem abs_word_le (n) (s l m : ℕ → ℕ) (hl : ∀ c, l c < 16) (hm : ∀ c, m c < 16) :
    |S.ω (oprod n fun c => op S (s c) (l c) (m c))| ≤ 1 := by
  apply abs_le_one_of_sq
  --> ⊢ S.ω (star (oprod n fun c => op S (s c) (l c) (m c)) * oprod n fun c => op S (s c) (l c) (m c)) ≤ 1
  induction n generalizing s l m with
  --> ⊢ S.ω (star (oprod 0 fun c => op S (s c) (l c) (m c)) * oprod 0 fun c => op S (s c) (l c) (m c)) ≤ 1
  | zero => simp [S.one]
  | succ n ih =>
    --> ih : ∀ (s l m : ℕ → ℕ), (∀ (c : ℕ), l c < 16) → (∀ (c : ℕ), m c < 16) → S.ω (star (oprod n fun c => op S (s c) (l c) (m c)) * oprod n fun c => op S (s c) (l c) (m c)) ≤ 1
    --> ⊢ S.ω (star (oprod (n + 1) fun c => op S (s c) (l c) (m c)) * oprod (n + 1) fun c => op S (s c) (l c) (m c)) ≤ 1
    rw [oprod_succ']
    --> ⊢ S.ω (star (op S (s 0) (l 0) (m 0) * oprod n fun c => op S (s (c + 1)) (l (c + 1)) (m (c + 1))) * (op S (s 0) (l 0) (m 0) * oprod n fun c => op S (s (c + 1)) (l (c + 1)) (m (c + 1)))) ≤ 1
    exact (op_contracts S hF _ (hl 0) (hm 0) _).trans (ih _ _ _ (fun _ => hl _) fun _ => hm _)

theorem word_odd (n) (s l m : ℕ → ℕ) (hl : ∀ c, l c < 16) (hm : ∀ c, m c < 16) {a} (ha : a < 2)
    (h : (∑ c ∈ range n, PAR a (l c) (m c)) % 2 = 1) :
    S.ω (oprod n fun c => op S (s c) (l c) (m c)) = 0 := by
  obtain ⟨φ, h1, h2⟩ := S.flip a (by omega)
  --> φ : A →ₐ[ℝ] A;  h1 : ∀ (X : A), S.ω (φ X) = S.ω X
  --> h2 : ∀ (x : ZMod L × ZMod L) (M : M4), φ ((S.st x) M) = (S.st x) (flipM a M)
  have e (c) : φ (op S (s c) (l c) (m c)) = (-1 : ℝ) ^ PAR a (l c) (m c) • op S (s c) (l c) (m c) := by
    rw [op, h2, ← map_smul]
    --> ⊢ (S.st (pos (s c))) (flipM a (EM (l c) (m c))) = (S.st (pos (s c))) ((-1) ^ Numerics.g_PAR a (l c) (m c) • EM (l c) (m c))
    congr 1
    --> ⊢ flipM a (EM (l c) (m c)) = (-1) ^ Numerics.g_PAR a (l c) (m c) • EM (l c) (m c)
    ext p q
    --> p q : Fin 4
    --> ⊢ flipM a (EM (l c) (m c)) p q = ((-1) ^ Numerics.g_PAR a (l c) (m c) • EM (l c) (m c)) p q
    simp only [flipM, EM, Matrix.of_apply, Matrix.smul_apply, smul_eq_mul, ← signed_eq, signed]
    --> ⊢ ((if ↑p = a + 1 then -1 else 1) * Numerics.g_E (l c) (m c) ↑p ↑q * if ↑q = a + 1 then -1 else 1) = if Numerics.g_PAR a (l c) (m c) % 2 = 0 then Numerics.g_E (l c) (m c) ↑p ↑q else -Numerics.g_E (l c) (m c) ↑p ↑q
    rcases ((gfact% hF 5) _ (hl c) _ (hm c) p p.2 q q.2).2.1 with h | h
    --> h : Numerics.g_E (l c) (m c) ↑p ↑q = 0
    · simp [h]
    --> h : ∀ a < 2, ((Numerics.g_PAR a (l c) (m c) + if ↑p = a + 1 then 1 else 0) + if ↑q = a + 1 then 1 else 0) % 2 = 0
    · have := h a ha
      --> this : ((Numerics.g_PAR a (l c) (m c) + if ↑p = a + 1 then 1 else 0) + if ↑q = a + 1 then 1 else 0) % 2 = 0
      split_ifs at this ⊢ <;> first | omega | ring
  have := h1 (oprod n fun c => op S (s c) (l c) (m c))
  --> this : S.ω (φ (oprod n fun c => op S (s c) (l c) (m c))) = S.ω (oprod n fun c => op S (s c) (l c) (m c))
  simp only [map_oprod, e, oprod_smul, prod_pow_eq_pow_sum, (Nat.odd_iff.2 h).neg_one_pow,
    map_smul, smul_eq_mul] at this
  --> this : -1 * S.ω (oprod n fun c => op S (s c) (l c) (m c)) = S.ω (oprod n fun c => op S (s c) (l c) (m c))
  linarith

end

end GapSos
end

section -- Gap.Engine
/-! The engine: `|Σ items| ≤ TOTAL`. A polynomial variable records the components of the slots. -/

namespace GapSos
open Finset Dimer Sos
open_gap
open scoped Polynomial TensorProduct

noncomputable section
attribute [local irreducible] NS BO NB PERM KEY EH ES Numerics.g_ST

variable {L : ℕ} {A : Type} [Ring A] [Algebra ℝ A] [StarRing A] (S : Gap.State (ZMod L) A)

def mono (n : ℕ) : ℝ[X] := .X ^ n

theorem mono_mul (m n) : mono m * mono n = mono (m + n) := (pow_add ..).symm

theorem mono_zero : mono 0 = 1 := pow_zero _

def lin (g : ℕ → ℝ) : ℝ[X] →ₗ[ℝ] ℝ := Polynomial.lsum fun n => g n • .id

theorem lin_mono (g n) : lin g (mono n) = g n := by
  simp [lin, mono, Polynomial.X_pow_eq_monomial]

def ev (g : ℕ → ℝ) : ℝ[X] ⊗[ℝ] A →ₗ[ℝ] ℝ := TensorProduct.lift ((lin g).smulRight S.ω)

theorem ev_tmul (g f a) : ev S g (f ⊗ₜ a) = lin g f * S.ω a := rfl

/-- Letter `l` on site `s`, with its component in place `a`. -/
def sp (s l a : ℕ) : ℝ[X] ⊗[ℝ] A := ∑ m ∈ range (DIM l), mono (m * 5 ^ a) ⊗ₜ op S s l m

def cp (s x : ℕ) := sp S s (x % 8) (x / 8)

def slotp (x : ℕ) := cp S (x % 4096) (x / 4096 % 256)

/-- The value of an item. -/
def item (t : ℕ) : ℝ := ev S (G t) (oprod W fun c => slotp S (SLOT t c))

def colp (s x : ℕ) := cp S s (x / 65536) * cp S s (x / 256 % 256) * cp S s (x % 256)

def coef (x l m : ℕ) : ℝ[X] := ∑ r ∈ range (RN (trip x) l m),
  CF (RS (trip x) l m + r) • mono (shift x (MM (RS (trip x) l m + r) % 125))

def outp (t c l : ℕ) : ℝ[X] ⊗[ℝ] A := ∑ m ∈ range (DIM l), coef (COL t c) l m ⊗ₜ op S (sit t c) l m

def part (p : ℕ) : ℝ := ev S (G (ST p)) (oprod W fun c => outp S (ST p) c (dg (OUTS p) c))

omit [StarRing A] in
theorem commute_sum_tmul {s t : Finset ℕ} {f g : ℕ → ℝ[X]} {a b : ℕ → A}
    (h : ∀ i ∈ s, ∀ j ∈ t, Commute (a i) (b j)) :
    Commute (∑ i ∈ s, f i ⊗ₜ[ℝ] a i) (∑ j ∈ t, g j ⊗ₜ b j) :=
  .sum_left _ _ _ fun i hi => .sum_right _ _ _ fun j hj => .tmul (.all ..) (h i hi j hj)

omit [StarRing A] in
theorem oprod_tmul (n) (f : ℕ → ℝ[X]) (a : ℕ → A) :
    (oprod n fun c => f c ⊗ₜ[ℝ] a c) = (∏ c ∈ range n, f c) ⊗ₜ oprod n a := by
  induction n with
  --> ⊢ (oprod 0 fun c => f c ⊗ₜ[ℝ] a c) = (∏ c ∈ range 0, f c) ⊗ₜ[ℝ] oprod 0 a
  | zero => rfl
  --> ih : (oprod n fun c => f c ⊗ₜ[ℝ] a c) = (∏ c ∈ range n, f c) ⊗ₜ[ℝ] oprod n a
  --> ⊢ (oprod (n + 1) fun c => f c ⊗ₜ[ℝ] a c) = (∏ c ∈ range (n + 1), f c) ⊗ₜ[ℝ] oprod (n + 1) a
  | succ n ih => rw [oprod_succ, ih, Algebra.TensorProduct.tmul_mul_tmul, oprod_succ, prod_range_succ]

theorem dg_lt (x c) : dg x c < 16 := Nat.mod_lt _ (by omega)

theorem last_spec (t) {n c} (h : c < n) : last n t (sit t c) < n ∧ sit t (last n t (sit t c)) = sit t c := by
  induction n with
  --> h : c < 0
  --> ⊢ Numerics.g_last 0 t (Numerics.g_sit t c) < 0 ∧ Numerics.g_sit t (Numerics.g_last 0 t (Numerics.g_sit t c)) = Numerics.g_sit t c
  | zero => omega
  | succ n ih =>
    --> ih : c < n → Numerics.g_last n t (Numerics.g_sit t c) < n ∧ Numerics.g_sit t (Numerics.g_last n t (Numerics.g_sit t c)) = Numerics.g_sit t c
    --> h : c < n + 1
    --> ⊢ Numerics.g_last (n + 1) t (Numerics.g_sit t c) < n + 1 ∧ Numerics.g_sit t (Numerics.g_last (n + 1) t (Numerics.g_sit t c)) = Numerics.g_sit t c
    rw [last, if_neg n.succ_ne_zero, Nat.add_sub_cancel]
    --> ⊢ (if Numerics.g_sit t n = Numerics.g_sit t c then n else Numerics.g_last n t (Numerics.g_sit t c)) < n + 1 ∧ Numerics.g_sit t (if Numerics.g_sit t n = Numerics.g_sit t c then n else Numerics.g_last n t (Numerics.g_sit t c)) = Numerics.g_sit t c
    split_ifs with e
    --> e : Numerics.g_sit t n = Numerics.g_sit t c  ⊢ n < n + 1 ∧ Numerics.g_sit t n = Numerics.g_sit t c
    · omega
    --> e : ¬Numerics.g_sit t n = Numerics.g_sit t c
    --> ⊢ … < n + 1 ∧ Numerics.g_sit t (Numerics.g_last n t (Numerics.g_sit t c)) = Numerics.g_sit t c
    · have := ih (lt_of_le_of_ne (by omega) (by rintro rfl; /-> ih : c < c → Numerics.g_last c t (Numerics.g_sit t c) < c ∧ Numerics.g_sit t (Numerics.g_last c t (Numerics.g_sit t c)) = Numerics.g_sit t c;  h : c < c + 1;  e : ¬Numerics.g_sit t c = Numerics.g_sit t c  ⊢ False -/ exact e rfl))
      --> this : Numerics.g_last n t (Numerics.g_sit t c) < n ∧ Numerics.g_sit t (Numerics.g_last n t (Numerics.g_sit t c)) = Numerics.g_sit t c
      omega

theorem gather_eq (n t o s k y) : gather n t o s k y =
    lin (G t) (mono y * ∏ c ∈ range n, coef (COL t c) (dg o c) (dg k (dg s c))) := by
  induction n generalizing y with
  --> ⊢ Numerics.g_gather 0 t o s k y = (lin (Numerics.g_G t)) (mono y * ∏ c ∈ range 0, …)
  | zero => rw [gather, if_pos rfl, prod_range_zero, mul_one, lin_mono]
  | succ n ih =>
    --> ih : ∀ (y : ℕ), Numerics.g_gather n t o s k y = (lin (Numerics.g_G t)) (mono y * ∏ c ∈ range n, coef (Numerics.g_COL t c) (Numerics.g_dg o c) (Numerics.g_dg k (Numerics.g_dg s c)))
    --> ⊢ Numerics.g_gather (n + 1) t o s k y = (lin (Numerics.g_G t)) (mono y * ∏ c ∈ range (n + 1), …)
    rw [gather, if_neg n.succ_ne_zero, prod_range_succ_comm, ← mul_assoc, coef, mul_sum, sum_mul]
    simp only [map_sum, mul_smul_comm, smul_mul_assoc, map_smul, mono_mul, ← ih, smul_eq_mul,
      Nat.add_sub_cancel, ite_eq_right_iff, and_imp, UNIT]
    intro h1 h2
    --> h1 : Numerics.g_RN (Numerics.g_trip (Numerics.g_COL t n)) (Numerics.g_dg o n) (Numerics.g_dg k (Numerics.g_dg s n)) = 1
    --> h2 : (if Numerics.g_CF6 (Numerics.g_RS (Numerics.g_trip (Numerics.g_COL t n)) (Numerics.g_dg o n) (Numerics.g_dg k (Numerics.g_dg s n))) = 6 then 1 else 0) = 1
    --> ⊢ (long)
    simp [h1, CF, by_contra fun h => zero_ne_one ((if_neg h).symm.trans h2)]

variable (hF : Facts) (hL : 16 ≤ L)
include hF

theorem sp_zero (s a) : sp S s 0 a = 1 := by
  rw [sp, (gfact% hF 1).1, sum_range_one, zero_mul, mono_zero, op_zero S hF _ (by omega)]
  --> ⊢ 1 ⊗ₜ[ℝ] 1 = 1
  rfl

theorem dim_le {l} (h : l < 16) : DIM l ≤ 5 := ((gfact% hF 2) l h).1

theorem colp_pack (n t s) (h : pack n t s < 16777216) : colp S s (pack n t s) =
    oprod n fun c => if sit t c = s then slotp S (SLOT t c) else 1 := by
  have z : cp S s 0 = 1 := sp_zero S hF ..
  induction n with
  --> h : Numerics.g_pack 0 t s < 16777216  ⊢ colp S s (Numerics.g_pack 0 t s) = oprod 0 …
  | zero => rw [pack]; /-> ⊢ colp S s (if 0 = 0 then 0 else if Numerics.g_sit t (0 - 1) = s then Numerics.g_SLOT t (0 - 1) / 4096 % 256 + 256 * Numerics.g_pack (0 - 1) t s else Numerics.g_pack (0 - 1) t s) = … -/ simp [colp, z]
  | succ n ih =>
    --> ih : Numerics.g_pack n t s < 16777216 → colp S s (Numerics.g_pack n t s) = oprod n fun c => if Numerics.g_sit t c = s then slotp S (Numerics.g_SLOT t c) else 1
    --> h : Numerics.g_pack (n + 1) t s < 16777216
    --> ⊢ colp S s (Numerics.g_pack (n + 1) t s) = oprod (n + 1) …
    rw [pack, if_neg n.succ_ne_zero, Nat.add_sub_cancel] at h ⊢
    --> h : (if Numerics.g_sit t n = s then Numerics.g_SLOT t n / 4096 % 256 + 256 * Numerics.g_pack n t s else Numerics.g_pack n t s) < 16777216
    --> ⊢ colp S s (if Numerics.g_sit t n = s then Numerics.g_SLOT t n / 4096 % 256 + 256 * Numerics.g_pack n t s else Numerics.g_pack n t s) = …
    rw [oprod_succ, ← ih (by split_ifs at h <;> omega)]
    --> ⊢ … = colp S s (Numerics.g_pack n t s) * if Numerics.g_sit t n = s then slotp S (Numerics.g_SLOT t n) else 1
    split_ifs at h ⊢ with e
    --> e : Numerics.g_sit t n = s
    --> h : Numerics.g_SLOT t n / 4096 % 256 + 256 * Numerics.g_pack n t s < 16777216
    --> ⊢ colp S s (Numerics.g_SLOT t n / 4096 % 256 + 256 * Numerics.g_pack n t s) = colp S s (Numerics.g_pack n t s) * slotp S (Numerics.g_SLOT t n)
    · rw [colp, colp, show pack n t s / 65536 = 0 by omega, z, one_mul, slotp, ← sit, e]
      --> ⊢ cp S s (… / 65536) * cp S s ((Numerics.g_SLOT t n / 4096 % 256 + 256 * Numerics.g_pack n t s) / 256 % 256) * cp S s ((Numerics.g_SLOT t n / 4096 % 256 + 256 * Numerics.g_pack n t s) % 256) = cp S s (Numerics.g_pack n t s / 256 % 256) * cp S s (Numerics.g_pack n t s % 256) * cp S s (Numerics.g_SLOT t n / 4096 % 256)
      refine congrArg₂ _ (congrArg₂ _ (congrArg _ ?_) (congrArg _ ?_)) (congrArg _ ?_) <;> omega
    --> e : ¬Numerics.g_sit t n = s;  h : Numerics.g_pack n t s < 16777216
    --> ⊢ colp S s (Numerics.g_pack n t s) = colp S s (Numerics.g_pack n t s) * 1
    · rw [mul_one]

theorem colp_eq (t c) : colp S (sit t c) (COL t c) =
    ∑ o ∈ range (NO (trip (COL t c))), outp S t c (OL (trip (COL t c)) o % 16) := by
  unfold outp
  --> ⊢ … = ∑ o ∈ …, ∑ m ∈ range (Numerics.g_DIM …), coef (Numerics.g_COL t c) (Numerics.g_OL (Numerics.g_trip (Numerics.g_COL t c)) o % 16) m ⊗ₜ[ℝ] op S (Numerics.g_sit t c) (Numerics.g_OL (Numerics.g_trip (Numerics.g_COL t c)) o % 16) m
  generalize sit t c = s, COL t c = x
  --> s x : ℕ
  --> ⊢ colp S s x = ∑ o ∈ range (Numerics.g_NO (Numerics.g_trip x)), ∑ m ∈ range (Numerics.g_DIM (Numerics.g_OL (Numerics.g_trip x) o % 16)), coef x (Numerics.g_OL (Numerics.g_trip x) o % 16) m ⊗ₜ[ℝ] op S s (Numerics.g_OL (Numerics.g_trip x) o % 16) m
  have h (y : ℕ) : y % 8 < 8 := by omega
  have h5 (y : ℕ) := sum_range_ite (M := ℝ[X] ⊗[ℝ] A) (dim_le hF (l := y % 8) (by omega))
  --> h5 : ∀ (y : ℕ) (F : ℕ → ℝ[X] ⊗[ℝ] A), ∑ i ∈ range (Numerics.g_DIM (y % 8)), F i = ∑ i ∈ range 5, if i < Numerics.g_DIM (y % 8) then F i else 0
  have key (y) (hy : y ∈ range 125) : (if y / 25 < DIM (x / 65536 % 8) ∧
      y / 5 % 5 < DIM (x / 256 % 256 % 8) ∧ y % 5 < DIM (x % 256 % 8) then
      EM (x / 65536 % 8) (y / 25) * EM (x / 256 % 256 % 8) (y / 5 % 5) * EM (x % 256 % 8) (y % 5) else 0) =
      ∑ o ∈ range (NO (trip x)), let l := OL (trip x) o % 16
      ∑ m ∈ range (DIM l), ∑ r ∈ range (RN (trip x) l m),
        if MM (RS (trip x) l m + r) % 125 = y then CF (RS (trip x) l m + r) • EM l m else 0 := by
    ext p q
    --> p q : Fin 4  ⊢ … p q = (∑ o ∈ …, …) p q
    have := congrArg (· / 6) <| (gfact% hF 6) _ (h (x / 65536)) _ (h (x / 256 % 256)) _ (h (x % 256)) y
      (mem_range.1 hy) p p.2 q q.2
    simp only [expansion, sum_div, ite_div, zero_div, sum_range (n := 4),
      mul_div_cancel_left₀ _ (show (6 : ℝ) ≠ 0 by simp)] at this
    simp only [Matrix.sum_apply, apply_ite fun M : M4 => M p q, Matrix.mul_apply, sum_mul,
      Matrix.smul_apply, smul_eq_mul, CF, div_mul_eq_mul_div]
    exact this
  refine Eq.trans ?_ ((sum_congr rfl fun y hy => congrArg
    (mono (shift x y) ⊗ₜ[ℝ] S.st (pos s) ·) (key y hy)).trans ?_)
  --> ⊢ colp S s x = ∑ y ∈ range 125, mono (Numerics.g_shift x y) ⊗ₜ[ℝ] (S.st (pos s)) (if y / 25 < Numerics.g_DIM (x / 65536 % 8) ∧ y / 5 % 5 < Numerics.g_DIM (x / 256 % 256 % 8) ∧ y % 5 < Numerics.g_DIM (x % 256 % 8) then EM (x / 65536 % 8) (y / 25) * EM (x / 256 % 256 % 8) (y / 5 % 5) * EM (x % 256 % 8) (y % 5) else 0)
  · simp only [colp, cp, sp]
    --> ⊢ ((∑ m ∈ range (Numerics.g_DIM (x / 65536 % 8)), mono (m * 5 ^ (x / 65536 / 8)) ⊗ₜ[ℝ] op S s (x / 65536 % 8) m) * ∑ m ∈ range (Numerics.g_DIM (x / 256 % 256 % 8)), mono (m * 5 ^ (x / 256 % 256 / 8)) ⊗ₜ[ℝ] op S s (x / 256 % 256 % 8) m) * ∑ m ∈ range (Numerics.g_DIM (x % 256 % 8)), mono (m * 5 ^ (x % 256 / 8)) ⊗ₜ[ℝ] op S s (x % 256 % 8) m = …
    rw [h5, h5, h5, sum_mul_sum, ← sum_divMod, sum_mul_sum, ← sum_divMod]
    refine sum_congr rfl fun y _ => ?_
    --> y : ℕ;  x✝ : y ∈ range 125  ⊢ (long)
    simp only [ite_zero_mul_ite_zero, Nat.div_div_eq_div_mul y, and_assoc, Nat.reduceMul]
    split_ifs
    --> h✝ : y / 25 < Numerics.g_DIM (x / 65536 % 8) ∧ y / 5 % 5 < Numerics.g_DIM (x / 256 % 256 % 8) ∧ y % 5 < Numerics.g_DIM (x % 256 % 8)
    --> ⊢ mono (y / 25 * 5 ^ (x / 65536 / 8)) ⊗ₜ[ℝ] op S s (x / 65536 % 8) (y / 25) * mono (y / 5 % 5 * 5 ^ (x / 256 % 256 / 8)) ⊗ₜ[ℝ] op S s (x / 256 % 256 % 8) (y / 5 % 5) * mono (y % 5 * 5 ^ (x % 256 / 8)) ⊗ₜ[ℝ] op S s (x % 256 % 8) (y % 5) = mono (Numerics.g_shift x y) ⊗ₜ[ℝ] (S.st (pos s)) (… * EM (x % 256 % 8) (y % 5))
    · simp only [Algebra.TensorProduct.tmul_mul_tmul, mono_mul, map_mul, op, shift, P5]
    --> h✝ : ¬(y / 25 < Numerics.g_DIM (x / 65536 % 8) ∧ y / 5 % 5 < Numerics.g_DIM (x / 256 % 256 % 8) ∧ y % 5 < Numerics.g_DIM (x % 256 % 8))
    --> ⊢ 0 = mono (Numerics.g_shift x y) ⊗ₜ[ℝ] (S.st (pos s)) 0
    · rw [map_zero, TensorProduct.tmul_zero]
  --> ⊢ ∑ y ∈ range 125, mono (Numerics.g_shift x y) ⊗ₜ[ℝ] (S.st (pos s)) (∑ o ∈ …, let l := Numerics.g_OL (Numerics.g_trip x) o % 16; ∑ m ∈ range (Numerics.g_DIM l), ∑ r ∈ range (Numerics.g_RN (Numerics.g_trip x) l m), if Numerics.g_MM (Numerics.g_RS (Numerics.g_trip x) l m + r) % 125 = y then Numerics.g_CF (Numerics.g_RS (Numerics.g_trip x) l m + r) • EM l m else 0) = ∑ o ∈ range (Numerics.g_NO (Numerics.g_trip x)), …
  · simp only [map_sum, TensorProduct.tmul_sum, coef, TensorProduct.sum_tmul]
    refine sum_comm.trans <| sum_congr rfl fun o _ => sum_comm.trans <| sum_congr rfl fun m _ =>
      sum_comm.trans <| sum_congr rfl fun r _ => ?_
    --> o : ℕ;  x✝² : o ∈ range (Numerics.g_NO (Numerics.g_trip x));  m : ℕ
    --> x✝¹ : m ∈ range (Numerics.g_DIM (Numerics.g_OL (Numerics.g_trip x) o % 16));  r : ℕ
    --> x✝ : r ∈ range (Numerics.g_RN (Numerics.g_trip x) (Numerics.g_OL (Numerics.g_trip x) o % 16) m)
    --> ⊢ (long)
    simp only [apply_ite (S.st _), map_zero, TensorProduct.tmul_ite, sum_ite_eq, mem_range,
      Nat.mod_lt _ (show 0 < 125 by omega), if_true, map_smul, TensorProduct.smul_tmul, op]

include hL

theorem slots_eq_cols {t} (ht : t < NI) :
    (oprod W fun c => slotp S (SLOT t c)) = oprod W fun c => colp S (sit t c) (COL t c) := by
  refine (oprod_congr fun d hd => (oprod_single (last_spec t hd).1 _).symm).trans <|
    (oprod_comm' (fun c d => if last W t (sit t d) = c then slotp S (SLOT t d) else 1)
      fun c c' d d' h hd hd' => ?_).symm.trans (oprod_congr fun c hc => ?_)
  --> c c' d d' : ℕ;  h : c ≠ c';  hd : d < Numerics.g_W;  hd' : d' < Numerics.g_W
  --> ⊢ Commute (if Numerics.g_last Numerics.g_W t (Numerics.g_sit t d) = c then slotp S (Numerics.g_SLOT t d) else 1) (if Numerics.g_last Numerics.g_W t (Numerics.g_sit t d') = c' then slotp S (Numerics.g_SLOT t d') else 1)
  · split_ifs with a b
    --> a : Numerics.g_last Numerics.g_W t (Numerics.g_sit t d) = c
    --> b : Numerics.g_last Numerics.g_W t (Numerics.g_sit t d') = c'
    --> ⊢ Commute (slotp S (Numerics.g_SLOT t d)) (slotp S (Numerics.g_SLOT t d'))
    · unfold slotp cp sp
      refine commute_sum_tmul (A := A) fun _ _ _ _ => ?_
      --> x✝² : x✝³ ∈ range (Numerics.g_DIM (Numerics.g_SLOT t d / 4096 % 256 % 8))
      --> x✝ : x✝¹ ∈ range (Numerics.g_DIM (Numerics.g_SLOT t d' / 4096 % 256 % 8))
      --> ⊢ Commute (op S (Numerics.g_SLOT t d % 4096) (Numerics.g_SLOT t d / 4096 % 256 % 8) x✝³) (op S (Numerics.g_SLOT t d' % 4096) (Numerics.g_SLOT t d' / 4096 % 256 % 8) x✝¹)
      apply op_comm S hL ((gfact% hF 23) t ht d hd) ((gfact% hF 23) t ht d' hd')
      --> ⊢ Numerics.g_sit t d % 4096 ≠ Numerics.g_sit t d' % 4096
      rw [sit, sit, Nat.mod_mod, Nat.mod_mod]
      --> ⊢ Numerics.g_SLOT t d % 4096 ≠ Numerics.g_SLOT t d' % 4096
      exact fun e : sit t d = sit t d' => h (by rw [← a, e, b])
    --> a : Numerics.g_last Numerics.g_W t (Numerics.g_sit t d) = c
    --> b : ¬Numerics.g_last Numerics.g_W t (Numerics.g_sit t d') = c'
    --> ⊢ Commute (slotp S (Numerics.g_SLOT t d)) 1
    all_goals simp only [Commute.one_left, Commute.one_right]
  --> c : ℕ;  hc : c < Numerics.g_W
  --> ⊢ (oprod Numerics.g_W fun d => if Numerics.g_last Numerics.g_W t (Numerics.g_sit t d) = c then slotp S (Numerics.g_SLOT t d) else 1) = …
  have := (gfact% hF 17) t ht c hc
  --> this : Numerics.g_COL t c < 16777216
  rw [COL] at this ⊢
  --> this : (if Numerics.g_last Numerics.g_W t (Numerics.g_sit t c) = c then Numerics.g_pack Numerics.g_W t (Numerics.g_sit t c) else 0) < 16777216
  --> ⊢ … = colp S (Numerics.g_sit t c) (if Numerics.g_last Numerics.g_W t (Numerics.g_sit t c) = c then Numerics.g_pack Numerics.g_W t (Numerics.g_sit t c) else 0)
  split_ifs at this ⊢ with e
  --> e : Numerics.g_last Numerics.g_W t (Numerics.g_sit t c) = c
  --> this : Numerics.g_pack Numerics.g_W t (Numerics.g_sit t c) < 16777216
  --> ⊢ … = colp S (Numerics.g_sit t c) (Numerics.g_pack Numerics.g_W t (Numerics.g_sit t c))
  · rw [colp_pack S hF _ _ _ this]
    --> ⊢ … = oprod Numerics.g_W fun c_1 => if Numerics.g_sit t c_1 = Numerics.g_sit t c then slotp S (Numerics.g_SLOT t c_1) else 1
    exact oprod_congr fun d hd => if_congr ⟨fun h => by rw [← h, (last_spec t hd).2],
      fun h => by rw [h, e]⟩ rfl rfl
  --> e : ¬Numerics.g_last Numerics.g_W t (Numerics.g_sit t c) = c;  this : 0 < 16777216
  --> ⊢ … = colp S (Numerics.g_sit t c) 0
  · rw [oprod_congr fun d hd => if_neg fun h => e (by rw [← h, (last_spec t hd).2])]
    --> ⊢ (oprod Numerics.g_W fun d => 1) = colp S (Numerics.g_sit t c) 0
    simp [colp, cp, sp_zero S hF]

theorem sum_items : ∑ t ∈ range NI, item S t = ∑ p ∈ range N, part S p := by
  refine (sum_congr rfl fun t ht => ?_).trans (sum_ragged (fun t e =>
    ev S (G t) (oprod W fun c => outp S t c (dg (letters W t e) c))) Numerics.g_SO.eq_def (gfact% hF 18)).symm
  --> t : ℕ;  ht : t ∈ range Numerics.g_NI
  --> ⊢ item S t = ∑ e ∈ range (Numerics.g_CNT t), (ev S (Numerics.g_G t)) (oprod Numerics.g_W fun c => outp S t c (Numerics.g_dg (Numerics.g_letters Numerics.g_W t e) c))
  rw [item, slots_eq_cols S hF hL (mem_range.1 ht), ← map_sum]
  --> ⊢ (ev S (Numerics.g_G t)) (oprod Numerics.g_W fun c => colp S (Numerics.g_sit t c) (Numerics.g_COL t c)) = (ev S (Numerics.g_G t)) (∑ x ∈ range (Numerics.g_CNT t), oprod Numerics.g_W fun c => outp S t c (Numerics.g_dg (Numerics.g_letters Numerics.g_W t x) c))
  simp only [colp_eq S hF]
  --> ⊢ (ev S (Numerics.g_G t)) (oprod Numerics.g_W fun c => ∑ o ∈ range (Numerics.g_NO (Numerics.g_trip (Numerics.g_COL t c))), outp S t c (Numerics.g_OL (Numerics.g_trip (Numerics.g_COL t c)) o % 16)) = …
  exact congrArg _ (oprod_sum (outp S t) _ (fun c => OL (trip (COL t c))) (letters · t ·)
    (fun _ _ => Numerics.g_letters.eq_def ..) W)

theorem part_eq {p q g z s} (hp : p < N) (hz : z < 2) (h : Numerics.g_matches p q g z s = 1) :
    part S p = ∑ e ∈ range (∏ c ∈ range W, DIM (dg (OUTS q) c)),
      signed (z * PSG p) (gather W (ST p) (OUTS p) s (colours W (OUTS q) e) 0) *
      S.ω (oprod W fun c => op S (sit (ST q) c) (dg (OUTS q) c) (dg (colours W (OUTS q) e) c)) := by
  replace h := by_contra fun e => zero_ne_one ((if_neg e).symm.trans h)
  --> h : ∀ c < Numerics.g_W, Numerics.g_dg s c < Numerics.g_W ∧ (∀ d < c, Numerics.g_dg s d ≠ Numerics.g_dg s c) ∧ Numerics.g_dg (Numerics.g_OUTS q) (Numerics.g_dg s c) = Numerics.g_tl z (Numerics.g_dg (Numerics.g_OUTS p) c) ∧ (Numerics.g_dg (Numerics.g_OUTS p) c = 0 ∨ Numerics.g_maps g (Numerics.g_sit (Numerics.g_ST p) c) (Numerics.g_sit (Numerics.g_ST q) (Numerics.g_dg s c)) = 1)
  have hσ := range_perm (fun c hc => (h c hc).1) fun c hc => (h c hc).2.1
  --> hσ : (List.map (Numerics.g_dg s) (List.range Numerics.g_W)).Perm (List.range Numerics.g_W)
  obtain ⟨π, hπ, hi⟩ := exists_inverse hσ
  --> π : ℕ → ℕ;  hπ : (List.map π (List.range Numerics.g_W)).Perm (List.range Numerics.g_W)
  --> hi : ∀ c < Numerics.g_W, π c < Numerics.g_W ∧ Numerics.g_dg s (π c) = c
  have h' (c) (hc : c < W) := (hi c hc).2 ▸ (h _ (hi c hc).1).2.2
  --> h' : ∀ c < Numerics.g_W, Numerics.g_dg (Numerics.g_OUTS q) c = Numerics.g_tl z (Numerics.g_dg (Numerics.g_OUTS p) (π c)) ∧ (Numerics.g_dg (Numerics.g_OUTS p) (π c) = 0 ∨ Numerics.g_maps g (Numerics.g_sit (Numerics.g_ST p) (π c)) (Numerics.g_sit (Numerics.g_ST q) c) = 1)
  have hm {c m} (h : m ∈ range (DIM (dg (OUTS p) c))) : m < 16 :=
    (mem_range.1 h).trans_le ((dim_le hF (dg_lt ..)).trans (by omega))
  have hc {c d m n} (hc : c < W) (hd : d < c) (hm : m < 16) (hn : n < 16) :
      Commute (op S (sit (ST p) d) (dg (OUTS p) d) m) (op S (sit (ST p) c) (dg (OUTS p) c) n) := by
    rcases ((gfact% hF 19) p hp c hc).imp_right (· d hd) with e | e | e
    --> e : Numerics.g_dg (Numerics.g_OUTS p) c = 0
    · rw [e, op_zero S hF _ hn]; /-> ⊢ Commute (op S (Numerics.g_sit (Numerics.g_ST p) d) (Numerics.g_dg (Numerics.g_OUTS p) d) m) 1 -/ exact .one_right _
    --> e : Numerics.g_sit (Numerics.g_ST p) d ≠ Numerics.g_sit (Numerics.g_ST p) c
    · have w := (gfact% hF 23) _ ((gfact% hF 25) p hp)
      --> w : ∀ c < Numerics.g_W, Numerics.g_window (Numerics.g_sit (Numerics.g_ST p) c) = 1
      exact op_comm S hL (w d (hd.trans hc)) (w c hc) (by simpa only [sit, Nat.mod_mod] using e) ..
    --> e : Numerics.g_dg (Numerics.g_OUTS p) d = 0
    · rw [e, op_zero S hF _ hm]; /-> ⊢ Commute 1 (op S (Numerics.g_sit (Numerics.g_ST p) c) (Numerics.g_dg (Numerics.g_OUTS p) c) n) -/ exact .one_left _
  rw [part, oprod_perm (f := fun c => outp S (ST p) c (dg (OUTS p) c)) hπ
    fun c h d hd => commute_sum_tmul fun _ a _ b => hc h hd (hm a) (hm b)]
  --> ⊢ (ev S (Numerics.g_G (Numerics.g_ST p))) (oprod Numerics.g_W fun c => outp S (Numerics.g_ST p) (π c) (Numerics.g_dg (Numerics.g_OUTS p) (π c))) = …
  refine (congrArg _ ((oprod_congr fun c hc => ?_).trans <| oprod_sum (fun c m =>
    coef (COL (ST p) (π c)) (dg (OUTS p) (π c)) m ⊗ₜ op S (sit (ST p) (π c)) (dg (OUTS p) (π c)) m)
    (fun c => DIM (dg (OUTS q) c)) (fun _ m => m) (colours · (OUTS q) ·)
    (fun _ _ => Numerics.g_colours.eq_def ..) W)).trans ((map_sum ..).trans <| sum_congr rfl fun e _ => ?_)
  --> c : ℕ;  hc : c < Numerics.g_W
  --> ⊢ … = ∑ o ∈ range (Numerics.g_DIM …), coef (Numerics.g_COL (Numerics.g_ST p) (π c)) (Numerics.g_dg (Numerics.g_OUTS p) (π c)) (o % 16) ⊗ₜ[ℝ] op S (Numerics.g_sit (Numerics.g_ST p) (π c)) (Numerics.g_dg (Numerics.g_OUTS p) (π c)) (o % 16)
  · have : DIM (dg (OUTS q) c) = DIM (dg (OUTS p) (π c)) := by
      rw [(h' c hc).1, tl, apply_ite DIM, ((gfact% hF 2) _ (dg_lt ..)).2, ite_self]
    exact this ▸ sum_congr rfl fun m h => by rw [Nat.mod_eq_of_lt (hm h)]
  --> e : ℕ
  --> x✝ : e ∈ range (∏ c ∈ range Numerics.g_W, Numerics.g_DIM (Numerics.g_dg (Numerics.g_OUTS q) c))
  --> ⊢ … (oprod Numerics.g_W fun c => coef (Numerics.g_COL (Numerics.g_ST p) (π c)) … (Numerics.g_colours Numerics.g_W (Numerics.g_OUTS q) e / 16 ^ c % 16) ⊗ₜ[ℝ] op S (Numerics.g_sit (Numerics.g_ST p) (π c)) (Numerics.g_dg (Numerics.g_OUTS p) (π c)) (Numerics.g_colours Numerics.g_W (Numerics.g_OUTS q) e / 16 ^ c % 16)) = …
  generalize colours W (OUTS q) e = k
  --> k : ℕ
  --> ⊢ … (oprod Numerics.g_W fun c => coef … … (k / 16 ^ c % 16) ⊗ₜ[ℝ] op S … … (k / 16 ^ c % 16)) = Numerics.g_signed (z * Numerics.g_PSG p) (Numerics.g_gather Numerics.g_W (Numerics.g_ST p) (Numerics.g_OUTS p) s k 0) * S.ω (oprod Numerics.g_W fun c => op S … … (Numerics.g_dg k c))
  simp only [show ∀ c, k / 16 ^ c % 16 = dg k c from fun _ => rfl]
  --> ⊢ … (oprod Numerics.g_W fun c => coef … … (Numerics.g_dg k c) ⊗ₜ[ℝ] op S … … (Numerics.g_dg k c)) = …
  rw [oprod_tmul, ev_tmul, signed_eq, gather_eq, mono_zero, one_mul, mul_comm (_ ^ _), mul_assoc]
  --> ⊢ (lin (Numerics.g_G (Numerics.g_ST p))) (∏ c ∈ range Numerics.g_W, …) * S.ω (oprod Numerics.g_W fun c => …) = (lin (Numerics.g_G (Numerics.g_ST p))) (∏ c ∈ range Numerics.g_W, coef (Numerics.g_COL (Numerics.g_ST p) c) (Numerics.g_dg (Numerics.g_OUTS p) c) (Numerics.g_dg k (Numerics.g_dg s c))) * ((-1) ^ (z * Numerics.g_PSG p) * …)
  refine congrArg₂ _ (congrArg _ (Eq.trans ?_ (prod_perm hπ _).symm)) ?_
  --> ⊢ ∏ c ∈ range Numerics.g_W, … = ∏ c ∈ range Numerics.g_W, coef (Numerics.g_COL (Numerics.g_ST p) (π c)) … (Numerics.g_dg k (Numerics.g_dg s (π c)))
  · exact prod_congr rfl fun c hc => by rw [(hi c (mem_range.1 hc)).2]
  --> ⊢ … = (-1) ^ (z * Numerics.g_PSG p) * …
  obtain ⟨φ, -, a, b⟩ := exists_sym S g
  --> φ : A →⋆ₐ[ℝ] A;  a : ∀ (X : A), S.ω (φ X) = S.ω X
  --> b : ∀ (s r : ℕ), Numerics.g_maps g s r = 1 → ∀ (l m : ℕ), φ (op S s l m) = op S r l m
  trans (-1) ^ (z * PSG p) *
    S.ω (oprod W fun c => op S (sit (ST p) (π c)) (tl z (dg (OUTS p) (π c))) (dg k c))
  --> ⊢ … = (-1) ^ (z * Numerics.g_PSG p) * S.ω (oprod Numerics.g_W fun c => op S (Numerics.g_sit (Numerics.g_ST p) (π c)) (Numerics.g_tl z (Numerics.g_dg (Numerics.g_OUTS p) (π c))) (Numerics.g_dg k c))
  · interval_cases z
    --> hz : 0 < 2;  h : ∀ c < Numerics.g_W, Numerics.g_dg s c < Numerics.g_W ∧ … ∧ … = Numerics.g_tl 0 … ∧ …
    --> h' : ∀ c < Numerics.g_W, Numerics.g_dg (Numerics.g_OUTS q) c = Numerics.g_tl 0 … ∧ …
    --> ⊢ … = (-1) ^ (0 * Numerics.g_PSG p) * S.ω (oprod Numerics.g_W fun c => op S … (Numerics.g_tl 0 …) (Numerics.g_dg k c))
    · simp [tl]
    --> hz : 1 < 2;  h : ∀ c < Numerics.g_W, Numerics.g_dg s c < Numerics.g_W ∧ … ∧ … = Numerics.g_tl 1 … ∧ …
    --> h' : ∀ c < Numerics.g_W, Numerics.g_dg (Numerics.g_OUTS q) c = Numerics.g_tl 1 … ∧ …
    --> ⊢ … = (-1) ^ (1 * Numerics.g_PSG p) * S.ω (oprod Numerics.g_W fun c => op S … (Numerics.g_tl 1 …) (Numerics.g_dg k c))
    rw [← S.real, star_oprod fun c h d hd => ?_]
    --> ⊢ S.ω (oprod Numerics.g_W fun c => star (op S … … (Numerics.g_dg k c))) = …
    · simp only [star_op S hF _ (dg_lt ..) (dg_lt ..), oprod_smul, prod_pow_eq_pow_sum, map_smul]
      --> ⊢ ((-1) ^ ∑ i ∈ range Numerics.g_W, Numerics.g_SG (Numerics.g_dg (Numerics.g_OUTS p) (π i))) • S.ω (oprod Numerics.g_W fun c => op S … (Numerics.g_TL …) (Numerics.g_dg k c)) = …
      rw [one_mul, PSG, ← sum_perm hπ fun c => SG (dg (OUTS p) c)]
      --> ⊢ ((-1) ^ ∑ c ∈ range Numerics.g_W, Numerics.g_SG (Numerics.g_dg (Numerics.g_OUTS p) c)) • … = ((-1) ^ ∑ c ∈ range Numerics.g_W, Numerics.g_SG (Numerics.g_dg (Numerics.g_OUTS p) c)) * …
      rfl
    --> c : ℕ;  h : c < Numerics.g_W;  d : ℕ;  hd : d < c
    --> ⊢ Commute (op S (Numerics.g_sit (Numerics.g_ST p) (π d)) (Numerics.g_dg (Numerics.g_OUTS p) (π d)) (Numerics.g_dg k d)) (op S … … (Numerics.g_dg k c))
    have hd' := hi d (hd.trans h)
    --> hd' : π d < Numerics.g_W ∧ Numerics.g_dg s (π d) = d
    rcases lt_trichotomy (π d) (π c) with e | e | e
    --> x✝ : e✝ ∈ range (∏ c ∈ range Numerics.g_W, Numerics.g_DIM (Numerics.g_dg (Numerics.g_OUTS q) c))
    --> e : π d < π c
    · exact hc (hi c h).1 e (dg_lt ..) (dg_lt ..)
    --> x✝ : e✝ ∈ range (∏ c ∈ range Numerics.g_W, Numerics.g_DIM (Numerics.g_dg (Numerics.g_OUTS q) c))
    --> e : π d = π c
    · exact (hd.ne (by rw [← hd'.2, e, (hi c h).2])).elim
    --> x✝ : e✝ ∈ range (∏ c ∈ range Numerics.g_W, Numerics.g_DIM (Numerics.g_dg (Numerics.g_OUTS q) c))
    --> e : π c < π d
    · exact (hc hd'.1 e (dg_lt ..) (dg_lt ..)).symm
  --> ⊢ (-1) ^ (z * Numerics.g_PSG p) * S.ω (oprod Numerics.g_W fun c => op S … (Numerics.g_tl z …) (Numerics.g_dg k c)) = …
  rw [← a, map_oprod]
  --> ⊢ (-1) ^ (z * Numerics.g_PSG p) * S.ω (oprod Numerics.g_W fun c => φ (op S … … (Numerics.g_dg k c))) = …
  refine congrArg _ (congrArg _ (oprod_congr fun c hc => ?_))
  --> c : ℕ;  hc : c < Numerics.g_W
  --> ⊢ φ (op S (Numerics.g_sit (Numerics.g_ST p) (π c)) (Numerics.g_tl z (Numerics.g_dg (Numerics.g_OUTS p) (π c))) (Numerics.g_dg k c)) = op S (Numerics.g_sit (Numerics.g_ST q) c) (Numerics.g_dg (Numerics.g_OUTS q) c) (Numerics.g_dg k c)
  obtain ⟨e, h | h⟩ := h' c hc
  --> x✝ : e✝ ∈ range (∏ c ∈ range Numerics.g_W, Numerics.g_DIM (Numerics.g_dg (Numerics.g_OUTS q) c))
  --> e : Numerics.g_dg (Numerics.g_OUTS q) c = Numerics.g_tl z (Numerics.g_dg (Numerics.g_OUTS p) (π c))
  --> h : Numerics.g_dg (Numerics.g_OUTS p) (π c) = 0
  · simp only [e, h, tl, (gfact% hF 1).2.2.2.2.1, ite_self, op_zero S hF _ (dg_lt ..), map_one]
  --> x✝ : e✝ ∈ range (∏ c ∈ range Numerics.g_W, Numerics.g_DIM (Numerics.g_dg (Numerics.g_OUTS q) c))
  --> e : Numerics.g_dg (Numerics.g_OUTS q) c = Numerics.g_tl z (Numerics.g_dg (Numerics.g_OUTS p) (π c))
  --> h : Numerics.g_maps g (Numerics.g_sit (Numerics.g_ST p) (π c)) (Numerics.g_sit (Numerics.g_ST q) c) = 1
  · rw [e, b _ _ h]

theorem bucket_le {b} (hb : b < NB) (hN : BO (b + 1) ≤ N) :
    |∑ e ∈ range (BO (b + 1) - BO b), part S (PERM (BO b + e))| ≤ RES b := by
  obtain ⟨-, h0, h⟩ := (gfact% hF 22).2.2 b hb
  --> h0 : Numerics.g_NS b ≠ 0
  --> h : ∀ e < Numerics.g_BO (b + 1) - Numerics.g_BO b, ∀ r < Numerics.g_NS b, Numerics.g_entry (Numerics.g_PERM (Numerics.g_BO b + e)) (Numerics.g_PERM (Numerics.g_BO b)) (Numerics.g_EO b + e * Numerics.g_NS b + r) = 1
  have h1 (x : ℝ) : x * NS b = ∑ r ∈ range (NS b), x := by simp [mul_comm]
  rw [RES, le_div_iff₀ (Nat.cast_pos.2 (Nat.pos_of_ne_zero h0)), ← Nat.abs_cast (NS b), ← abs_mul, sum_mul]
  --> ⊢ |∑ i ∈ …, part S (Numerics.g_PERM (Numerics.g_BO b + i)) * ↑(Numerics.g_NS b)| ≤ ∑ e ∈ range (∏ c ∈ range Numerics.g_W, Numerics.g_DIM (Numerics.g_dg (Numerics.g_OUTS (Numerics.g_PERM (Numerics.g_BO b))) c)), Numerics.g_residual b (Numerics.g_OUTS (Numerics.g_PERM (Numerics.g_BO b))) (Numerics.g_colours Numerics.g_W (Numerics.g_OUTS (Numerics.g_PERM (Numerics.g_BO b))) e)
  simp only [h1]
  --> ⊢ |∑ x ∈ …, ∑ r ∈ range (Numerics.g_NS b), part S (Numerics.g_PERM (Numerics.g_BO b + x))| ≤ …
  rw [sum_congr rfl fun e he => sum_congr rfl fun r hr => part_eq S hF hL
    ((gfact% hF 20) (BO b + e) (by have := mem_range.1 he; omega)) (Nat.mod_lt _ two_pos)
    (h e (mem_range.1 he) r (mem_range.1 hr)), sum_comm_cycle]
  refine (abs_sum_le_sum_abs ..).trans (sum_le_sum fun k _ => ?_)
  --> k : ℕ
  --> x✝ : k ∈ range (∏ c ∈ range Numerics.g_W, Numerics.g_DIM (Numerics.g_dg (Numerics.g_OUTS (Numerics.g_PERM (Numerics.g_BO b))) c))
  --> ⊢ (long)
  simp only [← sum_mul, Numerics.g_residual]
  split_ifs with h
  --> h : Numerics.g_charge 0 (Numerics.g_OUTS (Numerics.g_PERM (Numerics.g_BO b))) (Numerics.g_colours Numerics.g_W (Numerics.g_OUTS (Numerics.g_PERM (Numerics.g_BO b))) k) = 1 ∨ Numerics.g_charge 1 (Numerics.g_OUTS (Numerics.g_PERM (Numerics.g_BO b))) (Numerics.g_colours Numerics.g_W (Numerics.g_OUTS (Numerics.g_PERM (Numerics.g_BO b))) k) = 1
  --> ⊢ (long)
  · rcases h with h | h <;>
      rw [word_odd S hF _ _ _ _ (dg_lt _) (dg_lt _) (by omega) h, mul_zero, abs_zero]
  --> h : ¬(Numerics.g_charge 0 (Numerics.g_OUTS (Numerics.g_PERM (Numerics.g_BO b))) (Numerics.g_colours Numerics.g_W (Numerics.g_OUTS (Numerics.g_PERM (Numerics.g_BO b))) k) = 1 ∨ Numerics.g_charge 1 (Numerics.g_OUTS (Numerics.g_PERM (Numerics.g_BO b))) (Numerics.g_colours Numerics.g_W (Numerics.g_OUTS (Numerics.g_PERM (Numerics.g_BO b))) k) = 1)
  --> ⊢ (long)
  · rw [abs_mul]
    exact mul_le_of_le_one_right (abs_nonneg _) (abs_word_le S hF _ _ _ _ (dg_lt _) (dg_lt _))

theorem engine : |∑ t ∈ range NI, item S t| ≤ TOTAL := by
  obtain ⟨h0, h1, h2⟩ := gfact% hF 22
  --> h0 : Numerics.g_BO 0 = 0;  h1 : Numerics.g_BO Numerics.g_NB = Numerics.g_N
  --> h2 : ∀ b < Numerics.g_NB, Numerics.g_BO b ≤ Numerics.g_BO (b + 1) ∧ Numerics.g_NS b ≠ 0 ∧ ∀ e < Numerics.g_BO (b + 1) - Numerics.g_BO b, ∀ r < Numerics.g_NS b, Numerics.g_entry (Numerics.g_PERM (Numerics.g_BO b + e)) (Numerics.g_PERM (Numerics.g_BO b)) (Numerics.g_EO b + e * Numerics.g_NS b + r) = 1
  have mono (d c) (h : d < c) : c < N →
      KEY (PERM d) < KEY (PERM c) ∨ KEY (PERM d) = KEY (PERM c) ∧ PERM d < PERM c := by
    induction c, h using Nat.le_induction with
    --> ⊢ d.succ < Numerics.g_N → Numerics.g_KEY (Numerics.g_PERM d) < Numerics.g_KEY (Numerics.g_PERM d.succ) ∨ Numerics.g_KEY (Numerics.g_PERM d) = Numerics.g_KEY (Numerics.g_PERM d.succ) ∧ Numerics.g_PERM d < Numerics.g_PERM d.succ
    | base => exact fun h => (gfact% hF 21) d (by omega)
    --> hmn✝ : d.succ ≤ c
    --> ih : c < Numerics.g_N → Numerics.g_KEY (Numerics.g_PERM d) < Numerics.g_KEY (Numerics.g_PERM c) ∨ Numerics.g_KEY (Numerics.g_PERM d) = Numerics.g_KEY (Numerics.g_PERM c) ∧ Numerics.g_PERM d < Numerics.g_PERM c
    --> ⊢ c + 1 < Numerics.g_N → Numerics.g_KEY (Numerics.g_PERM d) < Numerics.g_KEY (Numerics.g_PERM (c + 1)) ∨ Numerics.g_KEY (Numerics.g_PERM d) = Numerics.g_KEY (Numerics.g_PERM (c + 1)) ∧ Numerics.g_PERM d < Numerics.g_PERM (c + 1)
    | succ c _ ih => have := (gfact% hF 21) c; /-> this : c < Numerics.g_N - 1 → Numerics.g_KEY (Numerics.g_PERM c) < Numerics.g_KEY (Numerics.g_PERM (c + 1)) ∨ Numerics.g_KEY (Numerics.g_PERM c) = Numerics.g_KEY (Numerics.g_PERM (c + 1)) ∧ Numerics.g_PERM c < Numerics.g_PERM (c + 1) -/ omega
  have le (b) (h : b ≤ NB) : BO b ≤ N := by
    induction h using Nat.decreasingInduction with
    --> ⊢ Numerics.g_BO Numerics.g_NB ≤ Numerics.g_N
    | self => exact h1.le
    --> h : b < Numerics.g_NB;  ih : Numerics.g_BO (b + 1) ≤ Numerics.g_N
    | of_succ b h ih => exact (h2 b h).1.trans ih
  rw [sum_items S hF hL, sum_perm (range_perm (gfact% hF 20) fun c hc d hd e => by
    --> c : ℕ;  hc : c < Numerics.g_N;  d : ℕ;  hd : d < c;  e : Numerics.g_PERM d = Numerics.g_PERM c
    --> ⊢ False
    simpa [e] using mono d c hd hc), ← h1,
    sum_blocks _ NB fun b hb => (Nat.add_sub_cancel' (h2 b hb).1).symm, h0, sum_range_zero, zero_add]
  --> ⊢ |∑ i ∈ range Numerics.g_NB, ∑ e ∈ range (Numerics.g_BO (i + 1) - Numerics.g_BO i), part S (Numerics.g_PERM (Numerics.g_BO i + e))| ≤ Numerics.g_TOTAL
  exact (abs_sum_le_sum_abs ..).trans <| sum_le_sum fun b hb =>
    bucket_le S hF hL (mem_range.1 hb) (le _ (mem_range.1 hb))

end

end GapSos
end

section -- Gap.Items
/-! The items of a pair of words add up to a Gram entry times a moment. -/

namespace GapSos
open Finset Dimer Sos
open_gap
open scoped Polynomial TensorProduct
open Algebra.TensorProduct (tmul_mul_tmul)

noncomputable section
attribute [local irreducible] PI IP gram

variable {L : ℕ} {A : Type} [Ring A] [Algebra ℝ A]

def ex : ℝ[X] ⊗[ℝ] A →ₐ[ℝ] ℝ[X] ⊗[ℝ] A := Algebra.TensorProduct.map (Polynomial.expand ℝ 25) (.id ℝ A)

theorem ex_mono (n) (a : A) : ex (mono n ⊗ₜ a) = mono (25 * n) ⊗ₜ a := by
  simp [ex, mono, pow_mul]

@[elab_as_elim]
theorem mono_induction {P : ℝ[X] ⊗[ℝ] A → Prop} (U) (add : ∀ U V, P U → P V → P (U + V))
    (one : ∀ n a, P (mono n ⊗ₜ a)) : P U := by
  refine U.induction_on (by simpa using one 0 0) (fun f a => ?_) add
  --> f : ℝ[X];  a : A  ⊢ P (f ⊗ₜ[ℝ] a)
  induction f using Polynomial.induction_on' with
  --> g : ℝ[X];  hf : P (f ⊗ₜ[ℝ] a);  hg : P (g ⊗ₜ[ℝ] a)  ⊢ P ((f + g) ⊗ₜ[ℝ] a)
  | add f g hf hg => rw [TensorProduct.add_tmul]; /-> ⊢ P (f ⊗ₜ[ℝ] a + g ⊗ₜ[ℝ] a) -/ exact add _ _ hf hg
  --> n : ℕ;  r : ℝ  ⊢ P ((Polynomial.monomial n) r ⊗ₜ[ℝ] a)
  | monomial n r => rw [← Polynomial.smul_X_eq_monomial, TensorProduct.smul_tmul]; /-> ⊢ P ((Polynomial.X ^ n) ⊗ₜ[ℝ] (r • a)) -/ exact one ..

variable [StarRing A] (S : Gap.State (ZMod L) A)

theorem contract (r : ℝ) (g : ℕ → ℝ) (U V) (Z : A) {m n} (hm : m < 5) (hn : n < 5) :
    ev S (fun x => if x % 5 = x / 5 % 5 then r * g (x / 25) else 0)
      (ex U * (mono (m * 5 ^ 0 + n * 5 ^ 1) ⊗ₜ Z * ex V)) =
    if m = n then r * ev S g (U * (1 ⊗ₜ Z * V)) else 0 := by
  induction U using mono_induction with
  --> a : (ev S fun x => if x % 5 = x / 5 % 5 then r * g (x / 25) else 0) (ex U✝ * (mono (m * 5 ^ 0 + n * 5 ^ 1) ⊗ₜ[ℝ] Z * ex V)) = if m = n then r * (ev S g) (U✝ * (1 ⊗ₜ[ℝ] Z * V)) else 0
  --> b : (ev S fun x => if x % 5 = x / 5 % 5 then r * g (x / 25) else 0) (ex V✝ * (mono (m * 5 ^ 0 + n * 5 ^ 1) ⊗ₜ[ℝ] Z * ex V)) = if m = n then r * (ev S g) (V✝ * (1 ⊗ₜ[ℝ] Z * V)) else 0
  --> ⊢ … (ex (U✝ + V✝) * …) = if m = n then r * (ev S g) ((U✝ + V✝) * (1 ⊗ₜ[ℝ] Z * V)) else 0
  | add _ _ a b => simp only [map_add, add_mul, mul_add, a, b, ite_add_zero]
  | one i a =>
    --> i : ℕ;  a : A
    --> ⊢ … (ex (mono i ⊗ₜ[ℝ] a) * …) = if m = n then r * (ev S g) (mono i ⊗ₜ[ℝ] a * (1 ⊗ₜ[ℝ] Z * V)) else 0
    induction V using mono_induction with
    --> a : (ev S fun x => if x % 5 = x / 5 % 5 then r * g (x / 25) else 0) (ex (mono i ⊗ₜ[ℝ] a✝) * (mono (m * 5 ^ 0 + n * 5 ^ 1) ⊗ₜ[ℝ] Z * ex U✝)) = if m = n then r * (ev S g) (mono i ⊗ₜ[ℝ] a✝ * (1 ⊗ₜ[ℝ] Z * U✝)) else 0
    --> b : (ev S fun x => if x % 5 = x / 5 % 5 then r * g (x / 25) else 0) (ex (mono i ⊗ₜ[ℝ] a✝) * (mono (m * 5 ^ 0 + n * 5 ^ 1) ⊗ₜ[ℝ] Z * ex V✝)) = if m = n then r * (ev S g) (mono i ⊗ₜ[ℝ] a✝ * (1 ⊗ₜ[ℝ] Z * V✝)) else 0
    --> ⊢ … (ex (mono i ⊗ₜ[ℝ] a✝) * (… * ex (U✝ + V✝))) = if m = n then r * (ev S g) (mono i ⊗ₜ[ℝ] a✝ * (1 ⊗ₜ[ℝ] Z * (U✝ + V✝))) else 0
    | add _ _ a b => simp only [map_add, mul_add, a, b, ite_add_zero]
    | one j b =>
      --> j : ℕ;  b : A
      --> ⊢ … (ex (mono i ⊗ₜ[ℝ] a) * (… * ex (mono j ⊗ₜ[ℝ] b))) = if m = n then r * (ev S g) (mono i ⊗ₜ[ℝ] a * (1 ⊗ₜ[ℝ] Z * mono j ⊗ₜ[ℝ] b)) else 0
      simp only [ex_mono, tmul_mul_tmul, one_mul, mono_mul, ev_tmul, lin_mono, ite_mul, zero_mul,
        mul_assoc]
      --> ⊢ (if (25 * i + (m * 5 ^ 0 + n * 5 ^ 1 + 25 * j)) % 5 = (25 * i + (m * 5 ^ 0 + n * 5 ^ 1 + 25 * j)) / 5 % 5 then r * (g ((25 * i + (m * 5 ^ 0 + n * 5 ^ 1 + 25 * j)) / 25) * S.ω (a * (Z * b))) else 0) = if m = n then r * (g (i + j) * S.ω (a * (Z * b))) else 0
      generalize e : 25 * i + _ = x
      --> x : ℕ;  e : 25 * i + (m * 5 ^ 0 + n * 5 ^ 1 + 25 * j) = x
      --> ⊢ (if x % 5 = x / 5 % 5 then r * (g (x / 25) * S.ω (a * (Z * b))) else 0) = …
      rw [show x % 5 = m by omega, show x / 5 % 5 = n by omega, show x / 25 = i + j by omega]

def hop (s u : ℕ) : A := ∑ m ∈ range (if u < 8 then 3 else 1),
  op S s (if u < 4 then 7 else if u < 8 then 4 else if u = 8 then 3 else 0) m *
  op S (if u < 8 then nbr s (u % 4) else 1560) (if u < 4 then 7 else if u < 8 then 4 else 0) m

def leftp (n i : ℕ) := oprod (LEN i) fun c => sp S (WS i 0 c) (TL (WL i c % 8)) (n + c)

def rp (j k c : ℕ) := sp S (WS j k c) (WL j c % 8) c

def term (j k h : ℕ) := ins (LEN j) (tplace j h) (rp S j k)
  (1 ⊗ₜ (HC (tuse j h) (tkind j h) • hop S (tsite j k h) (tkind j h)))

def gram' (n i j k x : ℕ) := gram i j k (x / 5 ^ n) (x % 5 ^ n)

def op' (s l m : ℕ) : A := if m < DIM l then op S s l m else 0

/-- A coloured word. -/
def cw (j k y : ℕ) : A := oprod (LEN j) fun c => op' S (WS j k c) (WL j c % 8) (y / 5 ^ c % 5)

def lft (m : ℕ) : A := if m = 1 then S.H else 0

def rgt (m : ℕ) : A := if m = 0 then 1 else if m = 1 then -S.H else
  S.st (pos 2080) nM + (1 / 2 : ℝ) • bondsAt S.st (pos 2080) - TARGET • 1

def pairv (i j k : ℕ) : ℝ := ∑ x ∈ range (5 ^ LEN i), ∑ y ∈ range (5 ^ LEN j), gram i j k x y *
  S.ω (star (cw S i 0 x) * (lft S (MODE j) * cw S j k y + cw S j k y * rgt S (MODE j)))

theorem slotp_mk (s) {l a} (hl : l < 8) (ha : a < 32) : slotp S (Numerics.g_mk s l a) = sp S s l a := by
  trans sp S (s % 4096) l a
  --> ⊢ slotp S (Numerics.g_mk s l a) = sp S (s % 4096) l a
  · rw [slotp, cp, Numerics.g_mk]
    --> ⊢ sp S ((s % 4096 + 4096 * (l + 8 * a)) % 4096) ((s % 4096 + 4096 * (l + 8 * a)) / 4096 % 256 % 8) ((s % 4096 + 4096 * (l + 8 * a)) / 4096 % 256 / 8) = sp S (s % 4096) l a
    congr 1 <;> omega
  --> ⊢ sp S (s % 4096) l a = sp S s l a
  · simp only [sp, op, pos_mod]

theorem pos_nbr {s} (h : inside s = 1) : (pos (nbr s 0) : ZMod L × _) = pos s + (1, 0) ∧
    (pos (nbr s 1) : ZMod L × _) = pos s + (0, 1) ∧ (pos (nbr s 2) : ZMod L × _) = pos s + (-1, 0) ∧
    (pos (nbr s 3) : ZMod L × _) = pos s + (0, -1) := by
  replace h := by_contra fun e => zero_ne_one ((if_neg e).symm.trans h)
  --> h : 64 ≤ s ∧ s < 4032 ∧ s % 64 ≠ 0 ∧ s % 64 ≠ 63
  have e (s r a b : ℕ) (h : r / 64 % 64 = s / 64 % 64 + a ∧ r % 64 = s % 64 + b) :
      (pos r : ZMod L × _) = pos s + ((a : ZMod L), (b : ZMod L)) := by
    simp only [pos, h, Nat.cast_add, Prod.mk_add_mk]
  --> e : ∀ (s r a b : ℕ), r / 64 % 64 = s / 64 % 64 + a ∧ r % 64 = s % 64 + b → pos r = pos s + (↑a, ↑b)
  refine ⟨?_, ?_, ?_, ?_⟩
  --> ⊢ pos (Numerics.g_nbr s 0) = pos s + (1, 0)
  · simp [nbr, e s (s + 64) 1 0 (by omega)]
  --> ⊢ pos (Numerics.g_nbr s 1) = pos s + (0, 1)
  · simp [nbr, e s (s + 1) 0 1 (by omega)]
  --> ⊢ pos (Numerics.g_nbr s 2) = pos s + (-1, 0)
  · simp [nbr, e (s - 64) s 1 0 (by omega), add_assoc]
  --> ⊢ pos (Numerics.g_nbr s 3) = pos s + (0, -1)
  · simp [nbr, e (s - 1) s 0 1 (by omega), add_assoc]

variable (hF : Facts) (hL : 16 ≤ L)
include hF

theorem slots_eq {i j h} (k) (hi : LEN i ≤ 12) (hj : LEN j ≤ 12) (hW : LEN i + LEN j + 2 ≤ W)
    (ha : tplace j h ≤ LEN j) : (oprod W fun c => slotp S (slot i j k h c)) =
    ex (leftp S 12 i * oprod (tplace j h) (rp S j k)) *
      ((oprod 2 fun c => slotp S (hslot (tsite j k h) (tkind j h) c)) *
      ex (oprod (LEN j - tplace j h) fun c => rp S j k (tplace j h + c))) := by
  have e (s) {l a} (hl : l < 8) (ha : a < 24) : slotp S (Numerics.g_mk s l (2 + a)) = ex (sp S s l a) := by
    rw [slotp_mk S s hl (by omega), sp, sp, map_sum]
    --> ⊢ ∑ m ∈ range (Numerics.g_DIM l), mono (m * 5 ^ (2 + a)) ⊗ₜ[ℝ] op S s l m = ∑ x ∈ range (Numerics.g_DIM l), ex (mono (x * 5 ^ a) ⊗ₜ[ℝ] op S s l x)
    exact sum_congr rfl fun m _ => by rw [ex_mono]; congr 2; /-> m : ℕ;  x✝ : m ∈ range (Numerics.g_DIM l)  ⊢ m * 5 ^ (2 + a) = 25 * (m * 5 ^ a) -/ ring
  have z : slotp S 1561 = 1 := sp_zero S hF ..
  simp only [slot, apply_ite (slotp S)]
  iterate 4
    rw [oprod_ite (by omega)]
    simp only [Nat.add_sub_cancel_left, z, oprod_one]
  simp only [map_mul, leftp, map_oprod, mul_one, mul_assoc]
  refine congrArg₂ _ ?_ (congrArg₂ _ ?_ (congrArg _ ?_)) <;> refine oprod_congr fun c hc => ?_
  --> c : ℕ;  hc : c < Numerics.g_LEN i
  --> ⊢ slotp S (Numerics.g_mk (Numerics.g_WS i 0 c) (Numerics.g_TL (Numerics.g_WL i c % 8)) (14 + c)) = ex (sp S (Numerics.g_WS i 0 c) (Numerics.g_TL (Numerics.g_WL i c % 8)) (12 + c))
  · rw [← e _ ((gfact% hF 1).2.2.2.2.2 _ (by omega)) (by omega), ← add_assoc]
  --> c : ℕ;  hc : c < Numerics.g_tplace j h  ⊢ slotp S (Numerics.g_rslot j k c) = ex (rp S j k c)
  all_goals exact e _ (by omega) (by omega)

theorem item_eq {p h} (hp : p < NP) (hh : h < nterms (PJ p)) : item S (Numerics.g_IO p + h) =
    (-1) ^ WSG (PI p) * ev S (gram' 12 (PI p) (PJ p) (PK p)) (leftp S 12 (PI p) * term S (PJ p) (PK p) h) := by
  obtain ⟨a, b, c, -⟩ := (gfact% hF 15) p hp
  --> a : Numerics.g_LEN (Numerics.g_PI p) ≤ 12;  b : Numerics.g_LEN (Numerics.g_PJ p) ≤ 12
  --> c : Numerics.g_LEN (Numerics.g_PI p) + Numerics.g_LEN (Numerics.g_PJ p) + 2 ≤ Numerics.g_W
  have e := (gfact% hF 16) p hp h hh
  --> e : Numerics.g_IP (Numerics.g_IO p + h) = p
  have hG : G (Numerics.g_IO p + h) = fun x => if x % 5 = x / 5 % 5 then (-1) ^ WSG (PI p) *
      HC (tuse (PJ p) h) (tkind (PJ p) h) * gram' 12 (PI p) (PJ p) (PK p) (x / 25) else 0 := by
    ext x
    --> x : ℕ  ⊢ Numerics.g_G (Numerics.g_IO p + h) x = …
    simp only [G, e, Nat.add_sub_cancel_left, signed_eq, gram', Nat.div_div_eq_div_mul,
      Nat.reducePow, Nat.reduceMul]
  simp only [item, SLOT, e, Nat.add_sub_cancel_left]
  --> ⊢ (ev S (Numerics.g_G (Numerics.g_IO p + h))) (oprod Numerics.g_W fun c => slotp S (Numerics.g_slot (Numerics.g_PI p) (Numerics.g_PJ p) (Numerics.g_PK p) h c)) = …
  rw [slots_eq S hF _ a b c (by rw [nterms] at hh; rw [tplace]; split_ifs at hh ⊢ <;> omega), hG,
    term, ins, ← mul_assoc (leftp S _ _)]
  generalize leftp S _ _ * oprod _ _ = U, oprod (M := ℝ[X] ⊗[ℝ] A) (LEN _ - _) _ = V, tkind _ _ = u,
    tsite _ _ _ = s
  --> U V : ℝ[X] ⊗[ℝ] A;  u s : ℕ
  --> ⊢ (ev S fun x => if x % 5 = x / 5 % 5 then … * Numerics.g_HC (Numerics.g_tuse (Numerics.g_PJ p) h) u * gram' 12 (Numerics.g_PI p) (Numerics.g_PJ p) (Numerics.g_PK p) (x / 25) else 0) (ex U * ((oprod 2 fun c => slotp S (Numerics.g_hslot s u c)) * ex V)) = (-1) ^ Numerics.g_WSG (Numerics.g_PI p) * … (U * (1 ⊗ₜ[ℝ] (Numerics.g_HC (Numerics.g_tuse (Numerics.g_PJ p) h) u • hop S s u) * V))
  obtain ⟨d0, d3, d4, d7, -⟩ := gfact% hF 1
  --> d0 : Numerics.g_DIM 0 = 1;  d3 : Numerics.g_DIM 3 = 1;  d4 : Numerics.g_DIM 4 = 3
  --> d7 : Numerics.g_DIM 7 = 3
  have d (l) (h : DIM l = 1) : DIM (if u < 4 then 7 else if u < 8 then 4 else l) =
      if u < 8 then 3 else 1 := by split_ifs <;> omega
  have lt {m} (h : m ∈ range (if u < 8 then 3 else 1)) : m < 5 := by
    rw [mem_range] at h; /-> h : m < if u < 8 then 3 else 1 -/ split_ifs at h <;> omega
  rw [oprod_succ, oprod_succ, oprod_zero, one_mul, hslot, hslot, if_pos rfl, if_neg one_ne_zero,
    slotp_mk S _ (by split_ifs <;> omega) (by omega), slotp_mk S _ (by split_ifs <;> omega) (by omega),
    sp, sp, d 0 d0, d _ (by split_ifs <;> assumption), sum_mul_sum, hop]
  simp only [TensorProduct.tmul_smul, smul_mul_assoc, mul_smul_comm, map_smul, smul_eq_mul]
  simp only [TensorProduct.tmul_sum, sum_mul, mul_sum, map_sum, tmul_mul_tmul, mono_mul]
  refine sum_congr rfl fun m hm => ?_
  --> m : ℕ;  hm : m ∈ range (if u < 8 then 3 else 1)  ⊢ (long)
  rw [sum_congr rfl fun n hn => contract S _ _ _ _ _ (lt hm) (lt hn), sum_ite_eq, if_pos hm, mul_assoc]

theorem sum_hop {s} (h : inside s = 1) (r r' : ℝ) : ∑ u ∈ range 9,
    ((if u < 4 then 11 / 100 else if u < 8 then -(19 / 100) else 1) * if u < 8 then r else r') • hop S s u =
    r' • S.st (pos s) nM + r • bondsAt S.st (pos s) := by
  have e (m : Fin 3) (p q : Fin 4) := (gfact% hF 4) m m.2 p p.2 q q.2
  --> e : ∀ (m : Fin 3) (p q : Fin 4), (Numerics.g_E 3 0 ↑p ↑q = if ↑p = ↑q ∧ ↑p ≠ 0 then 1 else 0) ∧ (Numerics.g_E 7 ↑m ↑p ↑q = if ↑p = 0 ∧ ↑q = ↑m + 1 ∨ ↑q = 0 ∧ ↑p = ↑m + 1 then 1 else 0) ∧ Numerics.g_E 4 ↑m ↑p ↑q = (if ↑p = (↑m + 1) % 3 + 1 ∧ ↑q = (↑m + 2) % 3 + 1 then 1 else 0) - if ↑q = (↑m + 1) % 3 + 1 ∧ ↑p = (↑m + 2) % 3 + 1 then 1 else 0
  have hn : EM 3 0 = nM := Matrix.ext fun p q => (e 0 p q).1.trans (by simp [nM, Fin.val_inj])
  have hD (m : Fin 3) : EM 7 m = DM m := Matrix.ext fun p q => (e m p q).2.1.trans (by
    --> m : Fin 3;  p q : Fin 4  ⊢ (if ↑p = 0 ∧ ↑q = ↑m + 1 ∨ ↑q = 0 ∧ ↑p = ↑m + 1 then 1 else 0) = DM m p q
    simp only [DM, Fin.ext_iff]; /-> ⊢ … = Matrix.of (fun p q => if ↑p = ↑0 ∧ ↑q = ↑m.succ ∨ ↑q = ↑0 ∧ ↑p = ↑m.succ then 1 else 0) p q -/ rfl)
  have hK (m : Fin 3) : EM 4 m = KM m := Matrix.ext fun p q => (e m p q).2.2.trans (by
    --> m : Fin 3;  p q : Fin 4
    --> ⊢ ((if ↑p = (↑m + 1) % 3 + 1 ∧ ↑q = (↑m + 2) % 3 + 1 then 1 else 0) - if ↑q = (↑m + 1) % 3 + 1 ∧ ↑p = (↑m + 2) % 3 + 1 then 1 else 0) = KM m p q
    simp only [KM, Fin.ext_iff]; /-> ⊢ … = Matrix.of (fun p q => (if ↑p = ↑(m + 1).succ ∧ ↑q = ↑(m + 2).succ then 1 else 0) - if ↑q = ↑(m + 1).succ ∧ ↑p = ↑(m + 2).succ then 1 else 0) p q -/ rfl)
  obtain ⟨a, b, c, d⟩ := pos_nbr (L := L) h
  --> a : pos (Numerics.g_nbr s 0) = pos s + (1, 0);  b : pos (Numerics.g_nbr s 1) = pos s + (0, 1)
  --> c : pos (Numerics.g_nbr s 2) = pos s + (-1, 0);  d : pos (Numerics.g_nbr s 3) = pos s + (0, -1)
  simp only [sum_range_succ, sum_range_zero]
  simp only [hop, Nat.reduceLT, if_true, if_false, Nat.reduceMod, sum_range_one,
    op_zero S hF _ (show 0 < 16 by omega), mul_one]
  simp only [sum_range, op, hn, hD, hK, a, b, c, d, bondsAt, bondOf, sum_sub_distrib, ← smul_sum]
  module

theorem sum_terms {j k} (h : ∀ c < LEN j, inside (WS j k c) = 1) :
    ∑ h ∈ range (nterms j), term S j k h = 1 ⊗ₜ lft S (MODE j) * oprod (LEN j) (rp S j k) +
      oprod (LEN j) (rp S j k) * 1 ⊗ₜ rgt S (MODE j) := by
  have h9 (s) : hop S s 9 = 1 := by simp [hop, op_zero S hF]
  have lin (n a) (Z : ℕ → A) : ∑ u ∈ range n, ins (LEN j) a (rp S j k) (1 ⊗ₜ Z u) =
      ins (LEN j) a (rp S j k) (1 ⊗ₜ ∑ u ∈ range n, Z u) := by
    simp only [ins, TensorProduct.tmul_sum, sum_mul, mul_sum]
  have last (Z) : ins (LEN j) (LEN j) (rp S j k) Z = oprod (LEN j) (rp S j k) * Z := by simp [ins]
  have mn (U V : ℝ[X] ⊗[ℝ] A) : U * -V = -(U * V) := mul_neg U V
  have nm (U V : ℝ[X] ⊗[ℝ] A) : -U * V = -(U * V) := neg_mul U V
  by_cases h0 : MODE j = 0 <;> by_cases h1 : MODE j = 1
  --> h0 : Numerics.g_MODE j = 0;  h1 : Numerics.g_MODE j = 1
  · omega
  --> h0 : Numerics.g_MODE j = 0;  h1 : ¬Numerics.g_MODE j = 1
  all_goals simp only [nterms, term, tplace, tuse, tkind, tsite, lft, rgt, h0, h1, if_true, if_false,
    zero_ne_one, one_ne_zero, lin, TensorProduct.tmul_zero, zero_mul, zero_add]
  --> ⊢ ins (Numerics.g_LEN j) (Numerics.g_LEN j) (rp S j k) (1 ⊗ₜ[ℝ] ∑ u ∈ range 1, Numerics.g_HC 0 9 • hop S 1560 9) = oprod (Numerics.g_LEN j) (rp S j k) * 1 ⊗ₜ[ℝ] 1
  · simp [last, h9, HC]
  --> h0 : ¬Numerics.g_MODE j = 0;  h1 : Numerics.g_MODE j = 1
  --> ⊢ ∑ h ∈ range (Numerics.g_LEN j * 18), ins (Numerics.g_LEN j) (h / 18 + h / 9 % 2) (rp S j k) (1 ⊗ₜ[ℝ] (Numerics.g_HC (h / 9 % 2) (h % 9) • hop S (Numerics.g_WS j k (h / 18)) (h % 9))) = 1 ⊗ₜ[ℝ] S.H * oprod (Numerics.g_LEN j) (rp S j k) + oprod (Numerics.g_LEN j) (rp S j k) * 1 ⊗ₜ[ℝ] (-S.H)
  · rw [TensorProduct.tmul_neg, mn, ← sub_eq_add_neg, leibniz
      (K := fun c => 1 ⊗ₜ (S.st (pos (WS j k c)) nM + bondsAt S.st (pos (WS j k c)))) fun c _ => by
        --> c : ℕ;  x✝ : c < Numerics.g_LEN j
        --> ⊢ Commute (1 ⊗ₜ[ℝ] S.H - 1 ⊗ₜ[ℝ] ((S.st (pos (Numerics.g_WS j k c))) nM + bondsAt S.st (pos (Numerics.g_WS j k c)))) (rp S j k c)
        rw [← TensorProduct.tmul_sub, rp, sp]
        --> ⊢ Commute (1 ⊗ₜ[ℝ] (S.H - …)) (∑ m ∈ range (Numerics.g_DIM (Numerics.g_WL j c % 8)), mono (m * 5 ^ c) ⊗ₜ[ℝ] op S (Numerics.g_WS j k c) (Numerics.g_WL j c % 8) m)
        apply Commute.sum_right
        --> ⊢ ∀ i ∈ …, Commute (1 ⊗ₜ[ℝ] (S.H - ((S.st (pos (Numerics.g_WS j k c))) nM + bondsAt S.st (pos (Numerics.g_WS j k c))))) (mono (i * 5 ^ c) ⊗ₜ[ℝ] op S (Numerics.g_WS j k c) (Numerics.g_WL j c % 8) i)
        exact fun m _ => (Commute.one_left _).tmul (S.eom _ _)]
    --> ⊢ … = ∑ c ∈ range (Numerics.g_LEN j), (ins (Numerics.g_LEN j) c (rp S j k) (1 ⊗ₜ[ℝ] ((S.st (pos (Numerics.g_WS j k c))) nM + bondsAt S.st (pos (Numerics.g_WS j k c)))) - ins (Numerics.g_LEN j) (c + 1) (rp S j k) (1 ⊗ₜ[ℝ] ((S.st (pos (Numerics.g_WS j k c))) nM + bondsAt S.st (pos (Numerics.g_WS j k c)))))
    refine Eq.trans (sum_congr rfl fun h _ => ?_) ((sum_divMod (fun c h => ins (LEN j) (c + h / 9)
      (rp S j k) (1 ⊗ₜ (HC (h / 9) (h % 9) • hop S (WS j k c) (h % 9)))) _ (2 * 9)).trans <|
      sum_congr rfl fun c hc => ?_)
    --> h : ℕ;  x✝ : h ∈ range (Numerics.g_LEN j * 18)
    --> ⊢ … = ins (Numerics.g_LEN j) (h / (2 * 9) + h % (2 * 9) / 9) (rp S j k) (1 ⊗ₜ[ℝ] (Numerics.g_HC (h % (2 * 9) / 9) (h % (2 * 9) % 9) • hop S (Numerics.g_WS j k (h / (2 * 9))) (h % (2 * 9) % 9)))
    · rw [Nat.mod_mul_left_div_self, Nat.mod_mul_left_mod]
    --> c : ℕ;  hc : c ∈ range (Numerics.g_LEN j)
    --> ⊢ ∑ e ∈ range (2 * 9), ins (Numerics.g_LEN j) (c + e / 9) (rp S j k) (1 ⊗ₜ[ℝ] (Numerics.g_HC (e / 9) (e % 9) • hop S (Numerics.g_WS j k c) (e % 9))) = … - …
    have e (r) := sum_hop S hF (h c (mem_range.1 hc)) r r
    --> e : ∀ (r : ℝ), ∑ u ∈ range 9, ((if u < 4 then 11 / 100 else if u < 8 then -(19 / 100) else 1) * if u < 8 then r else r) • hop S (Numerics.g_WS j k c) u = r • (S.st (pos (Numerics.g_WS j k c))) nM + r • bondsAt S.st (pos (Numerics.g_WS j k c))
    simp only [ite_self] at e
    --> e : ∀ (r : ℝ), ∑ x ∈ range 9, ((if x < 4 then 11 / 100 else if x < 8 then -(19 / 100) else 1) * r) • hop S (Numerics.g_WS j k c) x = …
    rw [sum_divMod fun z u => ins (LEN j) (c + z) (rp S j k) (1 ⊗ₜ (HC z u • hop S (WS j k c) u)),
      sum_range_succ, sum_range_one, lin, lin]
    --> ⊢ ins (Numerics.g_LEN j) (c + 0) (rp S j k) (1 ⊗ₜ[ℝ] ∑ u ∈ range 9, Numerics.g_HC 0 u • hop S (Numerics.g_WS j k c) u) + ins (Numerics.g_LEN j) (c + 1) (rp S j k) (1 ⊗ₜ[ℝ] ∑ u ∈ range 9, Numerics.g_HC 1 u • hop S (Numerics.g_WS j k c) u) = …
    simp only [HC, if_true, one_ne_zero, if_false, e]
    --> ⊢ ins (Numerics.g_LEN j) (c + 0) (rp S j k) (1 ⊗ₜ[ℝ] (1 • … + 1 • …)) + ins (Numerics.g_LEN j) (c + 1) (rp S j k) (1 ⊗ₜ[ℝ] (-1 • … + -1 • …)) = ins (Numerics.g_LEN j) c (rp S j k) (1 ⊗ₜ[ℝ] ((S.st (pos (Numerics.g_WS j k c))) nM + bondsAt S.st (pos (Numerics.g_WS j k c)))) - ins (Numerics.g_LEN j) (c + 1) (rp S j k) (1 ⊗ₜ[ℝ] ((S.st (pos (Numerics.g_WS j k c))) nM + bondsAt S.st (pos (Numerics.g_WS j k c))))
    simp only [one_smul, neg_smul, ← neg_add, TensorProduct.tmul_neg, ins, nm, mn,
      add_zero, sub_eq_add_neg]
  --> h0 : ¬Numerics.g_MODE j = 0
  --> ⊢ ins (Numerics.g_LEN j) (Numerics.g_LEN j) (rp S j k) (1 ⊗ₜ[ℝ] ∑ u ∈ range 10, Numerics.g_HC 2 u • hop S 2080 u) = oprod (Numerics.g_LEN j) (rp S j k) * 1 ⊗ₜ[ℝ] ((S.st (pos 2080)) nM + (1 / 2) • bondsAt S.st (pos 2080) - Numerics.g_TARGET • 1)
  · rw [last, sum_range_succ, h9, ← one_smul ℝ (S.st _ nM), ← sum_hop S hF rfl, sub_eq_add_neg]
    --> ⊢ oprod (Numerics.g_LEN j) (rp S j k) * 1 ⊗ₜ[ℝ] (∑ x ∈ range 9, Numerics.g_HC 2 x • hop S 2080 x + Numerics.g_HC 2 9 • 1) = oprod (Numerics.g_LEN j) (rp S j k) * 1 ⊗ₜ[ℝ] (∑ u ∈ range 9, ((if u < 4 then 11 / 100 else if u < 8 then -(19 / 100) else 1) * if u < 8 then 1 / 2 else 1) • hop S 2080 u + -(Numerics.g_TARGET • 1))
    refine congrArg _ (congrArg _ (congrArg₂ _ (sum_congr rfl fun u hu => ?_) (by simp [HC])))
    --> u : ℕ;  hu : u ∈ range 9  ⊢ Numerics.g_HC 2 u • hop S 2080 u = …
    rw [mem_range] at hu
    --> hu : u < 9
    interval_cases u <;> rfl

theorem expand_word (n a) (s l : ℕ → ℕ) (hl : ∀ c, l c < 8) :
    (oprod n fun c => sp S (s c) (l c) (a + c)) =
    ∑ y ∈ range (5 ^ n), mono (y * 5 ^ a) ⊗ₜ oprod n fun c => op' S (s c) (l c) (y / 5 ^ c % 5) := by
  induction n generalizing a s l with
  --> ⊢ (oprod 0 fun c => sp S (s c) (l c) (a + c)) = ∑ y ∈ range (5 ^ 0), mono (y * 5 ^ a) ⊗ₜ[ℝ] oprod 0 …
  | zero => simp [mono_zero, Algebra.TensorProduct.one_def]
  | succ n ih =>
    --> ih : ∀ (a : ℕ) (s l : ℕ → ℕ), (∀ (c : ℕ), l c < 8) → (oprod n fun c => sp S (s c) (l c) (a + c)) = ∑ y ∈ range (5 ^ n), mono (y * 5 ^ a) ⊗ₜ[ℝ] oprod n fun c => op' S (s c) (l c) (y / 5 ^ c % 5)
    --> ⊢ (oprod (n + 1) fun c => sp S (s c) (l c) (a + c)) = ∑ y ∈ range (5 ^ (n + 1)), mono (y * 5 ^ a) ⊗ₜ[ℝ] oprod (n + 1) …
    rw [oprod_succ', oprod_congr fun c _ => congrArg (sp S (s (c + 1)) (l (c + 1)))
      (show a + (c + 1) = a + 1 + c by omega)]
    --> ⊢ (sp S (s 0) (l 0) (a + 0) * oprod n fun c => sp S (s (c + 1)) (l (c + 1)) (a + 1 + c)) = …
    simp only [oprod_succ']
    --> ⊢ … = ∑ x ∈ range (5 ^ (n + 1)), mono (x * 5 ^ a) ⊗ₜ[ℝ] (op' S (s 0) (l 0) (x / 5 ^ 0 % 5) * oprod n fun c => op' S (s (c + 1)) (l (c + 1)) (x / 5 ^ (c + 1) % 5))
    rw [ih _ _ _ fun _ => hl _, sp, sum_range_ite (dim_le hF ((hl 0).trans (by omega))),
      sum_mul_sum, sum_comm, ← sum_divMod]
    --> ⊢ (∑ p ∈ range (5 ^ n * 5), (if p % 5 < Numerics.g_DIM (l 0) then mono (p % 5 * 5 ^ (a + 0)) ⊗ₜ[ℝ] op S (s 0) (l 0) (p % 5) else 0) * mono (p / 5 * 5 ^ (a + 1)) ⊗ₜ[ℝ] oprod n fun c => op' S (s (c + 1)) (l (c + 1)) (p / 5 / 5 ^ c % 5)) = …
    refine sum_congr rfl fun y _ => ?_
    --> y : ℕ;  x✝ : y ∈ range (5 ^ (n + 1))
    --> ⊢ ((if y % 5 < Numerics.g_DIM (l 0) then mono (y % 5 * 5 ^ (a + 0)) ⊗ₜ[ℝ] op S (s 0) (l 0) (y % 5) else 0) * mono (y / 5 * 5 ^ (a + 1)) ⊗ₜ[ℝ] oprod n fun c => op' S (s (c + 1)) (l (c + 1)) (y / 5 / 5 ^ c % 5)) = mono (y * 5 ^ a) ⊗ₜ[ℝ] (op' S (s 0) (l 0) (y / 5 ^ 0 % 5) * oprod n fun c => op' S (s (c + 1)) (l (c + 1)) (y / 5 ^ (c + 1) % 5))
    simp only [← TensorProduct.tmul_ite, tmul_mul_tmul, mono_mul, Nat.div_div_eq_div_mul, pow_succ',
      pow_zero, Nat.div_one, add_zero, ← mul_assoc, ← add_mul, Nat.mod_add_div']
    --> ⊢ mono (y * 5 ^ a) ⊗ₜ[ℝ] ((if y % 5 < Numerics.g_DIM (l 0) then op S (s 0) (l 0) (y % 5) else 0) * oprod n fun c => op' S (s (c + 1)) (l (c + 1)) (y / (5 * 5 ^ c) % 5)) = mono (y * 5 ^ a) ⊗ₜ[ℝ] (op' S (s 0) (l 0) (y % 5) * oprod n fun c => op' S (s (c + 1)) (l (c + 1)) (y / (5 * 5 ^ c) % 5))
    rfl

include hL

theorem ev_pair {n i j} (k) (hi : i < FO NF) (hj : LEN j ≤ n) : (-1) ^ WSG i *
    ev S (gram' n i j k) (leftp S n i * (1 ⊗ₜ lft S (MODE j) * oprod (LEN j) (rp S j k) +
      oprod (LEN j) (rp S j k) * 1 ⊗ₜ rgt S (MODE j))) = pairv S i j k := by
  have a : oprod (LEN j) (rp S j k) = ∑ y ∈ range (5 ^ LEN j), mono y ⊗ₜ cw S j k y := by
    have := expand_word S hF (LEN j) 0 (WS j k) (WL j · % 8) (by omega)
    --> this : (oprod (Numerics.g_LEN j) fun c => sp S (Numerics.g_WS j k c) (Numerics.g_WL j c % 8) (0 + c)) = ∑ y ∈ range (5 ^ Numerics.g_LEN j), mono (y * 5 ^ 0) ⊗ₜ[ℝ] oprod (Numerics.g_LEN j) fun c => op' S (Numerics.g_WS j k c) (Numerics.g_WL j c % 8) (y / 5 ^ c % 5)
    simp only [zero_add, pow_zero, mul_one] at this
    --> this : (oprod (Numerics.g_LEN j) fun c => sp S (Numerics.g_WS j k c) (Numerics.g_WL j c % 8) c) = ∑ x ∈ range (5 ^ Numerics.g_LEN j), mono x ⊗ₜ[ℝ] oprod (Numerics.g_LEN j) fun c => op' S (Numerics.g_WS j k c) (Numerics.g_WL j c % 8) (x / 5 ^ c % 5)
    exact this
  have b (x) : star (cw S i 0 x) = (-1 : ℝ) ^ WSG i •
      oprod (LEN i) fun c => op' S (WS i 0 c) (TL (WL i c % 8)) (x / 5 ^ c % 5) := by
    rw [cw, star_oprod fun c hc d hd => ?_, WSG, ← prod_pow_eq_pow_sum, ← oprod_smul]
    --> ⊢ (oprod (Numerics.g_LEN i) fun c => star (op' S (Numerics.g_WS i 0 c) (Numerics.g_WL i c % 8) (x / 5 ^ c % 5))) = oprod (Numerics.g_LEN i) fun c => (-1) ^ Numerics.g_SG (Numerics.g_WL i c % 8) • …
    · refine oprod_congr fun c _ => ?_
      --> c : ℕ;  x✝ : c < Numerics.g_LEN i
      --> ⊢ star (op' S (Numerics.g_WS i 0 c) (Numerics.g_WL i c % 8) (x / 5 ^ c % 5)) = (-1) ^ Numerics.g_SG (Numerics.g_WL i c % 8) • op' S (Numerics.g_WS i 0 c) (Numerics.g_TL (Numerics.g_WL i c % 8)) (x / 5 ^ c % 5)
      have hl : WL i c % 8 < 16 := by omega
      have hm (y : ℕ) : y % 5 < 16 := by omega
      rw [op', op', ((gfact% hF 2) _ hl).2, apply_ite star, star_op S hF _ hl (hm _), smul_ite,
        smul_zero, star_zero]
    --> c : ℕ;  hc : c < Numerics.g_LEN i;  d : ℕ;  hd : d < c
    --> ⊢ Commute (op' S (Numerics.g_WS i 0 d) (Numerics.g_WL i d % 8) (x / 5 ^ d % 5)) (op' S (Numerics.g_WS i 0 c) (Numerics.g_WL i c % 8) (x / 5 ^ c % 5))
    unfold op'
    --> ⊢ Commute (if x / 5 ^ d % 5 < Numerics.g_DIM (Numerics.g_WL i d % 8) then op S (Numerics.g_WS i 0 d) (Numerics.g_WL i d % 8) (x / 5 ^ d % 5) else 0) (if x / 5 ^ c % 5 < Numerics.g_DIM (Numerics.g_WL i c % 8) then op S (Numerics.g_WS i 0 c) (Numerics.g_WL i c % 8) (x / 5 ^ c % 5) else 0)
    split_ifs
    --> h✝¹ : x / 5 ^ d % 5 < Numerics.g_DIM (Numerics.g_WL i d % 8)
    --> h✝ : x / 5 ^ c % 5 < Numerics.g_DIM (Numerics.g_WL i c % 8)
    --> ⊢ Commute (op S (Numerics.g_WS i 0 d) (Numerics.g_WL i d % 8) (x / 5 ^ d % 5)) (op S (Numerics.g_WS i 0 c) (Numerics.g_WL i c % 8) (x / 5 ^ c % 5))
    · have w := (gfact% hF 24) i hi
      --> w : ∀ c < Numerics.g_LEN i, Numerics.g_window (Numerics.g_WS i 0 c) = 1
      exact op_comm S hL (w d (hd.trans hc)) (w c hc) ((gfact% hF 12) i hi c hc d hd) ..
    --> h✝¹ : x / 5 ^ d % 5 < Numerics.g_DIM (Numerics.g_WL i d % 8)
    --> h✝ : ¬x / 5 ^ c % 5 < Numerics.g_DIM (Numerics.g_WL i c % 8)
    --> ⊢ Commute (op S (Numerics.g_WS i 0 d) (Numerics.g_WL i d % 8) (x / 5 ^ d % 5)) 0
    all_goals simp only [Commute.zero_left, Commute.zero_right]
  rw [a, leftp, expand_word S hF _ _ _ _ fun c => (gfact% hF 1).2.2.2.2.2 _ (by omega), mul_sum,
    sum_mul (range (5 ^ LEN j)), ← sum_add_distrib, sum_mul_sum]
  simp only [map_sum, mul_sum]
  --> ⊢ ∑ x ∈ range (5 ^ Numerics.g_LEN i), ∑ i_1 ∈ range (5 ^ Numerics.g_LEN j), (-1) ^ Numerics.g_WSG i * (ev S (gram' n i j k)) ((mono (x * 5 ^ n) ⊗ₜ[ℝ] oprod (Numerics.g_LEN i) fun c => op' S (Numerics.g_WS i 0 c) (Numerics.g_TL (Numerics.g_WL i c % 8)) (x / 5 ^ c % 5)) * (1 ⊗ₜ[ℝ] lft S (Numerics.g_MODE j) * mono i_1 ⊗ₜ[ℝ] cw S j k i_1 + mono i_1 ⊗ₜ[ℝ] cw S j k i_1 * 1 ⊗ₜ[ℝ] rgt S (Numerics.g_MODE j))) = pairv S i j k
  refine sum_congr rfl fun x _ => sum_congr rfl fun y hy => ?_
  --> x : ℕ;  x✝ : x ∈ range (5 ^ Numerics.g_LEN i);  y : ℕ;  hy : y ∈ range (5 ^ Numerics.g_LEN j)
  --> ⊢ (-1) ^ Numerics.g_WSG i * (ev S (gram' n i j k)) (… * (1 ⊗ₜ[ℝ] lft S (Numerics.g_MODE j) * mono y ⊗ₜ[ℝ] cw S j k y + mono y ⊗ₜ[ℝ] cw S j k y * 1 ⊗ₜ[ℝ] rgt S (Numerics.g_MODE j))) = Numerics.g_gram i j k x y * S.ω (star (cw S i 0 x) * (lft S (Numerics.g_MODE j) * cw S j k y + cw S j k y * rgt S (Numerics.g_MODE j)))
  rw [mem_range] at hy
  --> hy : y < 5 ^ Numerics.g_LEN j
  simp only [tmul_mul_tmul, one_mul, mul_one, ← TensorProduct.tmul_add, mono_mul, ev_tmul, lin_mono,
    b, smul_mul_assoc, map_smul, smul_eq_mul, gram']
  --> ⊢ (-1) ^ Numerics.g_WSG i * (Numerics.g_gram i j k ((x * 5 ^ n + y) / 5 ^ n) ((x * 5 ^ n + y) % 5 ^ n) * S.ω ((oprod (Numerics.g_LEN i) …) * …)) = Numerics.g_gram i j k x y * ((-1) ^ Numerics.g_WSG i * S.ω ((oprod (Numerics.g_LEN i) fun c => op' S (Numerics.g_WS i 0 c) (Numerics.g_TL (Numerics.g_WL i c % 8)) (x / 5 ^ c % 5)) * (lft S (Numerics.g_MODE j) * cw S j k y + cw S j k y * rgt S (Numerics.g_MODE j))))
  replace hy := hy.trans_le (Nat.pow_le_pow_right (by decide) hj)
  --> hy : y < 5 ^ n
  rw [mul_left_comm, add_comm _ y, Nat.add_mul_div_right _ _ (pos_of_gt hy), Nat.div_eq_of_lt hy,
    zero_add, Nat.add_mul_mod_self_right, Nat.mod_eq_of_lt hy]

theorem pair_eq {p} (hp : p < NP) (hi : PI p < FO NF) :
    ∑ h ∈ range (nterms (PJ p)), item S (Numerics.g_IO p + h) = pairv S (PI p) (PJ p) (PK p) := by
  rw [sum_congr rfl fun h hh => item_eq S hF hp (mem_range.1 hh), ← mul_sum, ← map_sum, ← mul_sum,
    sum_terms S hF ((gfact% hF 15) p hp).2.2.2, ev_pair S hF hL _ hi ((gfact% hF 15) p hp).2.1]

theorem sum_pairs : ∑ t ∈ range NI, item S t =
    ∑ i ∈ range (FO NF), ∑ e ∈ range (NJ i), ∑ k ∈ range (NG (FAM i)), pairv S i (LO i + e) k := by
  have hP (i) : PO (i + 1) = PO i + NJ i * NG (FAM i) := Numerics.g_PO.eq_def _
  rw [NI, sum_blocks _ NP (cnt := fun p => nterms (PJ p)) fun _ _ => Numerics.g_IO.eq_def _,
    Numerics.g_IO, NP, sum_blocks _ _ fun i _ => hP i, PO]
  simp only [if_true, sum_range_zero, zero_add]
  --> ⊢ ∑ i ∈ range (Numerics.g_FO Numerics.g_NF), ∑ e ∈ range (Numerics.g_NJ i * Numerics.g_NG (Numerics.g_FAM i)), ∑ e_1 ∈ range (Numerics.g_nterms (Numerics.g_PJ (Numerics.g_PO i + e))), item S (Numerics.g_IO (Numerics.g_PO i + e) + e_1) = …
  refine sum_congr rfl fun i hi => ?_
  --> i : ℕ;  hi : i ∈ range (Numerics.g_FO Numerics.g_NF)
  --> ⊢ ∑ e ∈ range (Numerics.g_NJ i * Numerics.g_NG (Numerics.g_FAM i)), ∑ e_1 ∈ range (Numerics.g_nterms (Numerics.g_PJ (Numerics.g_PO i + e))), item S (Numerics.g_IO (Numerics.g_PO i + e) + e_1) = ∑ e ∈ range (Numerics.g_NJ i), ∑ k ∈ range (Numerics.g_NG (Numerics.g_FAM i)), pairv S i (Numerics.g_LO i + e) k
  rw [← sum_divMod]
  --> ⊢ … = ∑ p ∈ range (Numerics.g_NJ i * Numerics.g_NG (Numerics.g_FAM i)), pairv S i (Numerics.g_LO i + p / Numerics.g_NG (Numerics.g_FAM i)) (p % Numerics.g_NG (Numerics.g_FAM i))
  refine sum_congr rfl fun e he => ?_
  --> e : ℕ;  he : e ∈ range (Numerics.g_NJ i * Numerics.g_NG (Numerics.g_FAM i))
  --> ⊢ … = pairv S i (Numerics.g_LO i + e / Numerics.g_NG (Numerics.g_FAM i)) (e % Numerics.g_NG (Numerics.g_FAM i))
  rw [mem_range] at hi he
  --> hi : i < Numerics.g_FO Numerics.g_NF;  he : e < Numerics.g_NJ i * Numerics.g_NG (Numerics.g_FAM i)
  have a := (gfact% hF 14) i hi e he
  --> a : Numerics.g_PI (Numerics.g_PO i + e) = i
  have b : PO (i + 1) ≤ NP := monotone_nat_of_le_succ (f := PO) (fun i => Nat.le.intro (hP i).symm) hi
  rw [pair_eq S hF hL (by rw [hP] at b; omega) (by rwa [a]), PJ, PK, a, Nat.add_sub_cancel_left]

end

end GapSos
end

section -- Gap.Squares
/-! Each family is a sum of squares; the bound follows. -/

namespace GapSos
open Finset Dimer Sos
open_gap

noncomputable section
attribute [local irreducible] Numerics.g_Q cidx TOTAL

variable {L : ℕ} {A : Type} [Ring A] [Algebra ℝ A] [StarRing A] [StarModule ℝ A]
  (S : Gap.State (ZMod L) A)

def form (m : ℕ) : A →ₗ[ℝ] A →ₗ[ℝ] ℝ :=
  ((LinearMap.mul ℝ A).compl₁₂ ⟨⟨star, star_add⟩, by simp⟩
    (.mulLeft ℝ (lft S m) + .mulRight ℝ (rgt S m))).compr₂ S.ω

theorem form_apply (m X Y) : form S m X Y = S.ω (star X * (lft S m * Y + Y * rgt S m)) := rfl

theorem form_symm {m} (h : m = 0) (X Y) : form S m X Y = form S m Y X := by
  rw [form_apply, form_apply, ← S.real]
  --> ⊢ S.ω (star (star X * (lft S m * Y + Y * rgt S m))) = S.ω (star Y * (lft S m * X + X * rgt S m))
  simp [lft, rgt, h]

theorem form_pos {m} (h : m = 0) (X) : 0 ≤ form S m X X := by
  simpa [form_apply, lft, rgt, h] using S.pos X

theorem gsum_eq (n i j k x y) :
    gsum n i j k x y = ∑ b ∈ range n, gterm i j k (BS b % 8) (x + b) (y + b) := by
  induction n with
  --> ⊢ Numerics.g_gsum 0 i j k x y = ∑ b ∈ range 0, Numerics.g_gterm i j k (Numerics.g_BS b % 8) (x + b) (y + b)
  | zero => rw [gsum]; /-> ⊢ (if 0 = 0 then 0 else if Numerics.g_CN (x + (0 - 1)) = 0 ∨ Numerics.g_CN (y + (0 - 1)) = 0 then Numerics.g_gsum (0 - 1) i j k x y else Numerics.g_gsum (0 - 1) i j k x y + Numerics.g_gterm i j k (Numerics.g_BS (0 - 1) % 8) (x + (0 - 1)) (y + (0 - 1))) = … -/ rfl
  | succ n ih =>
    --> ih : Numerics.g_gsum n i j k x y = ∑ b ∈ range n, Numerics.g_gterm i j k (Numerics.g_BS b % 8) (x + b) (y + b)
    --> ⊢ Numerics.g_gsum (n + 1) i j k x y = ∑ b ∈ range (n + 1), …
    rw [gsum, if_neg n.succ_ne_zero, Nat.add_sub_cancel, ih, sum_range_succ, ite_eq_right_iff]
    --> ⊢ Numerics.g_CN (x + n) = 0 ∨ Numerics.g_CN (y + n) = 0 → ∑ b ∈ range n, … = ∑ b ∈ range n, Numerics.g_gterm i j k (Numerics.g_BS b % 8) (x + b) (y + b) + Numerics.g_gterm i j k (Numerics.g_BS n % 8) (x + n) (y + n)
    rintro (h | h) <;> simp [gterm, h]

theorem family_nonneg (hF : Facts) {f} (hf : f < NF) : 0 ≤ ∑ e ∈ range (FO (f + 1) - FO f),
    ∑ d ∈ range (NJ (FO f + e)), ∑ k ∈ range (NG (FAM (FO f + e))),
      pairv S (FO f + e) (LO (FO f + e) + d) k := by
  have hm := ((gfact% hF 8) f hf).2.1
  --> hm : Numerics.g_MODE (Numerics.g_FO f) = 0
  have h0 (e) : FO f + e ≠ 0 := fun h => ((gfact% hF 8) f hf).2.2 (Nat.eq_zero_of_add_eq_zero_right h)
  have hw := (gfact% hF 9) f hf
  generalize FO (f + 1) - FO f = n at hw
  --> n : ℕ  ⊢ 0 ≤ ∑ e ∈ range n, …
  have h8 : NR f ≤ 8 := by simpa using ((gfact% hF 13) (f * 64) (by omega)).2
  have key (b s) (hs : s < 8) := psd_group (form_symm S hm) (form_pos S hm) (n := NROW f s)
    (fun k x y => if RW (R0 f s + y) ≤ RW (R0 f s + x) then Q f s k x y else 0)
    (fun r hr => by
      --> b s : ℕ;  hs : s < 8;  r : ℕ;  hr : r < Numerics.g_NR f  ⊢ (long)
      have := ((gfact% hF 13) (f * 64 + s * 8 + r) (by omega)).1
      --> this : Numerics.psd (Numerics.g_NROW ((f * 64 + s * 8 + r) / 64) ((f * 64 + s * 8 + r) / 8 % 8) * Numerics.g_RD ((f * 64 + s * 8 + r) / 64) ((f * 64 + s * 8 + r) % 8)) fun a b => Numerics.g_block ((f * 64 + s * 8 + r) / 64) ((f * 64 + s * 8 + r) / 8 % 8) ((f * 64 + s * 8 + r) % 8) a b
      --> ⊢ (long)
      rw [show (f * 64 + s * 8 + r) / 64 = f by omega, show (f * 64 + s * 8 + r) / 8 % 8 = s by omega,
        show (f * 64 + s * 8 + r) % 8 = r by omega] at this
      --> this : Numerics.psd (Numerics.g_NROW f s * Numerics.g_RD f r) fun a b => Numerics.g_block f s r a b
      --> ⊢ (long)
      simp only [mul_ite _ (RHO ..), mul_zero, sum_ite_irrel, sum_const_zero]
      exact this)
    (fun h a g b k c => ((gfact% hF 10) f hf h a g b k c).2.2) ((gfact% hF 11) f hf)
    ((range n).sigma fun e => (range (5 ^ LEN (FO f + e))).sigma fun x =>
      range (min (CN (cidx (FO f + e) x + b)) (NCH (FO f + e) s)))
    (fun a => RO (FO f + a.1) s + a.2.2)
    (fun a h => by
      --> b s : ℕ;  hs : s < 8;  a : (_ : ℕ) × (_ : ℕ) × ℕ
      --> h : a ∈ (range n).sigma fun e => (range (5 ^ Numerics.g_LEN (Numerics.g_FO f + e))).sigma fun x => range (min (Numerics.g_CN (Numerics.g_cidx (Numerics.g_FO f + e) x + b)) (Numerics.g_NCH (Numerics.g_FO f + e) s))
      --> ⊢ Numerics.g_RO (Numerics.g_FO f + a.fst) s + a.snd.snd < Numerics.g_NROW f s
      simp only [mem_sigma, mem_range, lt_min_iff] at h
      --> h : a.fst < n ∧ a.snd.fst < 5 ^ Numerics.g_LEN (Numerics.g_FO f + a.fst) ∧ a.snd.snd < Numerics.g_CN (Numerics.g_cidx (Numerics.g_FO f + a.fst) a.snd.fst + b) ∧ a.snd.snd < Numerics.g_NCH (Numerics.g_FO f + a.fst) s
      exact ((hw _ h.1).2.2.2.2.1 s hs _ h.2.2.2).1)
    (fun a k => CV (CO (cidx (FO f + a.1) a.2.1 + b) + a.2.2) • cw S (FO f + a.1) k a.2.1)
    (fun α hα β hβ h hh g hg => by
      --> b s : ℕ;  hs : s < 8;  α : (_ : ℕ) × (_ : ℕ) × ℕ
      --> hα : α ∈ (range n).sigma fun e => (range (5 ^ Numerics.g_LEN (Numerics.g_FO f + e))).sigma fun x => range (min (Numerics.g_CN (Numerics.g_cidx (Numerics.g_FO f + e) x + b)) (Numerics.g_NCH (Numerics.g_FO f + e) s))
      --> β : (_ : ℕ) × (_ : ℕ) × ℕ
      --> hβ : β ∈ (range n).sigma fun e => (range (5 ^ Numerics.g_LEN (Numerics.g_FO f + e))).sigma fun x => range (min (Numerics.g_CN (Numerics.g_cidx (Numerics.g_FO f + e) x + b)) (Numerics.g_NCH (Numerics.g_FO f + e) s))
      --> h : ℕ;  hh : h < Numerics.g_NG f;  g : ℕ;  hg : g < Numerics.g_NG f  ⊢ (long)
      obtain ⟨φ, a, b, c⟩ := exists_sym S (AFF f h)
      --> hα : α ∈ (range n).sigma fun e => … fun x => range (min (Numerics.g_CN (… + b✝)) …)
      --> hβ : β ∈ (range n).sigma fun e => … fun x => range (min (Numerics.g_CN (… + b✝)) …);  φ : A →⋆ₐ[ℝ] A
      --> a : φ S.H = S.H;  b : ∀ (X : A), S.ω (φ X) = S.ω X
      --> c : ∀ (s r : ℕ), Numerics.g_maps (Numerics.g_AFF f h) s r = 1 → ∀ (l m : ℕ), φ (op S s l m) = op S r l m
      --> ⊢ (long)
      have e {e} (he : e ∈ range n) {g} (hg : g < NG f) (x) :
          cw S (FO f + e) g x = φ (cw S (FO f + e) (QUOT f h g) x) := by
        rw [cw, cw, map_oprod]
        --> ⊢ (oprod (Numerics.g_LEN (Numerics.g_FO f + e)) fun c => op' S (Numerics.g_WS (Numerics.g_FO f + e) g c) (Numerics.g_WL (Numerics.g_FO f + e) c % 8) (x / 5 ^ c % 5)) = oprod (Numerics.g_LEN (Numerics.g_FO f + e)) fun c => φ (op' S (Numerics.g_WS (Numerics.g_FO f + e) (Numerics.g_QUOT f h g) c) (Numerics.g_WL (Numerics.g_FO f + e) c % 8) (x / 5 ^ c % 5))
        refine oprod_congr fun i hi => ?_
        --> i : ℕ;  hi : i < Numerics.g_LEN (Numerics.g_FO f + e)
        --> ⊢ op' S (Numerics.g_WS (Numerics.g_FO f + e) g i) (Numerics.g_WL (Numerics.g_FO f + e) i % 8) (x / 5 ^ i % 5) = φ (op' S (Numerics.g_WS (Numerics.g_FO f + e) (Numerics.g_QUOT f h g) i) (Numerics.g_WL (Numerics.g_FO f + e) i % 8) (x / 5 ^ i % 5))
        rw [op', op', apply_ite φ, map_zero, c _ _ ((hw e (mem_range.1 he)).2.2.2.2.2 h hh g hg i hi)]
      have inv (X Y) : form S (MODE (FO f)) (φ X) (φ Y) = form S (MODE (FO f)) X Y := by
        refine Eq.trans (congrArg S.ω ?_) (b _)
        simp [hm, lft, rgt, map_star]
      simp only [map_smul, LinearMap.smul_apply]
      rw [e (mem_sigma.1 hα).1 hh, e (mem_sigma.1 hβ).1 hg, inv, ((gfact% hF 10) f hf h hh h hh h hh).1])
  refine (sum_nonneg fun b (_ : b ∈ range NBL) => key b (BS b % 8) (by omega)).trans_eq ?_
  clear key
  simp only [sum_sigma (range n)]
  refine sum_comm.trans <| sum_congr rfl fun e he => ?_
  --> e : ℕ;  he : e ∈ range n  ⊢ (long)
  rw [mem_range] at he
  --> he : e < n  ⊢ (long)
  obtain ⟨h1, h2, h3, -, h4, -⟩ := hw e he
  --> h1 : Numerics.g_FAM (Numerics.g_FO f + e) = f
  --> h2 : Numerics.g_LO (Numerics.g_FO f + e) = Numerics.g_FO f
  --> h3 : Numerics.g_NJ (Numerics.g_FO f + e) = e + 1
  --> h4 : ∀ s < 8, ∀ u < Numerics.g_NCH (Numerics.g_FO f + e) s, Numerics.g_RO (Numerics.g_FO f + e) s + u < Numerics.g_NROW f s ∧ Numerics.g_RW (Numerics.g_R0 f s + (Numerics.g_RO (Numerics.g_FO f + e) s + u)) = Numerics.g_FO f + e
  --> ⊢ (long)
  rw [h1, h2, h3, sum_range_ite (m := e + 1) he, sum_congr rfl fun _ _ => sum_comm]
  refine sum_comm.trans <| sum_congr rfl fun d hd => ?_
  --> d : ℕ;  hd : d ∈ range n  ⊢ (long)
  obtain ⟨-, -, -, h5, h6, -⟩ := hw d (mem_range.1 hd)
  --> h5 : Numerics.g_MODE (Numerics.g_FO f + d) = Numerics.g_MODE (Numerics.g_FO f)
  --> h6 : ∀ s < 8, ∀ u < Numerics.g_NCH (Numerics.g_FO f + d) s, Numerics.g_RO (Numerics.g_FO f + d) s + u < Numerics.g_NROW f s ∧ Numerics.g_RW (Numerics.g_R0 f s + (Numerics.g_RO (Numerics.g_FO f + d) s + u)) = Numerics.g_FO f + d
  --> ⊢ (long)
  simp only [sum_sigma, pairv, h5, ← form_apply, gram, if_neg (h0 e), gsum_eq, gterm, h1, sum_mul, mul_sum,
    ite_sum_zero]
  symm
  rw [← sum_comm_cycle, sum_congr rfl fun _ _ => sum_comm_cycle]
  refine sum_comm.trans <| sum_congr rfl fun b _ => sum_congr rfl fun x _ => sum_comm_cycle.trans <|
    sum_congr rfl fun u hu => sum_congr rfl fun y _ => sum_comm.trans <| sum_congr rfl fun v hv =>
    sum_congr rfl fun k _ => ?_
  --> b : ℕ;  x✝³ : b ∈ range Numerics.g_NBL;  x : ℕ
  --> x✝² : x ∈ range (5 ^ Numerics.g_LEN (Numerics.g_FO f + e));  u : ℕ
  --> hu : u ∈ range (min (Numerics.g_CN (Numerics.g_cidx (Numerics.g_FO f + e) x + b)) (Numerics.g_NCH (Numerics.g_FO f + e) (Numerics.g_BS b % 8)))
  --> y : ℕ;  x✝¹ : y ∈ range (5 ^ Numerics.g_LEN (Numerics.g_FO f + d));  v : ℕ
  --> hv : v ∈ range (min (Numerics.g_CN (Numerics.g_cidx (Numerics.g_FO f + d) y + b)) (Numerics.g_NCH (Numerics.g_FO f + d) (Numerics.g_BS b % 8)))
  --> k : ℕ;  x✝ : k ∈ range (Numerics.g_NG f)  ⊢ (long)
  rw [mem_range, lt_min_iff] at hu hv
  --> hu : u < Numerics.g_CN … ∧ u < Numerics.g_NCH (Numerics.g_FO f + e) (Numerics.g_BS b % 8)
  --> hv : v < Numerics.g_CN … ∧ v < Numerics.g_NCH (Numerics.g_FO f + d) (Numerics.g_BS b % 8)  ⊢ (long)
  rw [(h4 _ (by omega) u hu.2).2, (h6 _ (by omega) v hv.2).2, ite_mul, zero_mul]
  refine if_congr (by omega) ?_ rfl
  simp only [map_smul, LinearMap.smul_apply, smul_eq_mul]
  ring

theorem energy_bound (hF : Facts) (hL : 16 ≤ L) :
    ELO + ∑ e ∈ range (NJ 0), pairv S 0 (LO 0 + e) 0 ≤ S.e := by
  have a := le_of_abs_le (engine S hF hL)
  --> a : ∑ t ∈ range Numerics.g_NI, item S t ≤ Numerics.g_TOTAL
  obtain ⟨h0, -, h2, h3, h4, h5, h6, h7, h1, -⟩ := gfact% hF 7
  --> h0 : Numerics.g_FO 0 = 2;  h2 : Numerics.g_LEN 1 = 0;  h3 : Numerics.g_LO 1 = 1
  --> h4 : Numerics.g_NJ 1 = 1;  h5 : Numerics.g_NG (Numerics.g_FAM 1) = 1;  h6 : Numerics.g_MODE 1 = 2
  --> h7 : Numerics.g_gram 1 1 0 0 0 = -1;  h1 : Numerics.g_NG (Numerics.g_FAM 0) = 1
  rw [sum_pairs S hF hL, sum_blocks _ NF fun f hf => (Nat.add_sub_cancel' ((gfact% hF 8) f hf).1).symm] at a
  replace a := le_of_add_le_of_nonneg_left a (sum_nonneg fun f hf => family_nonneg S hF (mem_range.1 hf))
  --> a : ∑ p ∈ range (Numerics.g_FO 0), ∑ e ∈ range (Numerics.g_NJ p), ∑ k ∈ range (Numerics.g_NG (Numerics.g_FAM p)), pairv S p (Numerics.g_LO p + e) k ≤ Numerics.g_TOTAL
  have b : pairv S 1 1 0 = TARGET - S.e := by
    simp [pairv, cw, h2, h6, h7, lft, rgt, S.one, ← S.energy (pos 2080)]
  rw [h0, sum_range_succ] at a
  --> a : ∑ x ∈ range 1, ∑ e ∈ range (Numerics.g_NJ x), ∑ k ∈ range (Numerics.g_NG (Numerics.g_FAM x)), pairv S x (Numerics.g_LO x + e) k + ∑ e ∈ range (Numerics.g_NJ 1), ∑ k ∈ range (Numerics.g_NG (Numerics.g_FAM 1)), pairv S 1 (Numerics.g_LO 1 + e) k ≤ Numerics.g_TOTAL
  simp only [sum_range_one, h1, h3, h4, h5, add_zero, b] at a
  --> a : ∑ x ∈ range (Numerics.g_NJ 0), pairv S 0 (Numerics.g_LO 0 + x) 0 + (Numerics.g_TARGET - S.e) ≤ Numerics.g_TOTAL
  linarith [gfact% hF 30]

theorem pairv_K (hF : Facts) {e} (he : e < NJ 0) : pairv S 0 (LO 0 + e) 0 = ∑ c : Fin 3, COUPLING *
    let b (v) := bcoef v • S.st (pos (bsite v)) (if v = 0 then .single 0 c.succ 1 else .single c.succ 0 1)
    S.ω (star (b (e / (NV + 1))) * S.st (pos 2080) (.single 0 0 1) * b (e % (NV + 1))) := by
  obtain ⟨-, h0, -, -, -, -, -, -, -, -, h⟩ := gfact% hF 7
  --> h0 : Numerics.g_LEN 0 = 0
  obtain ⟨d1, d2, d6, hE⟩ := gfact% hF 26
  --> d1 : Numerics.g_DIM 1 = 3;  d2 : Numerics.g_DIM 2 = 3;  d6 : Numerics.g_DIM 6 = 1
  --> hE : ∀ m < 3, ∀ p < 4, ∀ q < 4, (Numerics.g_E 6 0 p q = if 0 = p ∧ 0 = q then 1 else 0) ∧ (Numerics.g_E 1 m p q = if 0 = p ∧ m + 1 = q then 1 else 0) ∧ Numerics.g_E 2 m p q = if m + 1 = p ∧ 0 = q then 1 else 0
  have hE (m : Fin 3) (p q : Fin 4) := hE m m.2 p p.2 q q.2
  --> hE : ∀ (m : Fin 3) (p q : Fin 4), (Numerics.g_E 6 0 ↑p ↑q = if 0 = ↑p ∧ 0 = ↑q then 1 else 0) ∧ (Numerics.g_E 1 ↑m ↑p ↑q = if 0 = ↑p ∧ ↑m + 1 = ↑q then 1 else 0) ∧ Numerics.g_E 2 ↑m ↑p ↑q = if ↑m + 1 = ↑p ∧ 0 = ↑q then 1 else 0
  have e6 : EM 6 0 = .single 0 0 1 := Matrix.ext fun p q => (hE 0 p q).1.trans (by
    --> p q : Fin 4  ⊢ (if 0 = ↑p ∧ 0 = ↑q then 1 else 0) = Matrix.single 0 0 1 p q
    simp only [Matrix.single_apply, Fin.ext_iff]; /-> ⊢ (if 0 = ↑p ∧ 0 = ↑q then 1 else 0) = if ↑0 = ↑p ∧ ↑0 = ↑q then 1 else 0 -/ rfl)
  have e1 (m) (h : m < 3) : EM 1 m = .single 0 (.succ ⟨m, h⟩) 1 := Matrix.ext fun p q =>
    (hE ⟨m, h⟩ p q).2.1.trans (by simp only [Matrix.single_apply, Fin.ext_iff]; /-> m : ℕ;  h : m < 3;  p q : Fin 4  ⊢ (if 0 = ↑p ∧ m + 1 = ↑q then 1 else 0) = if ↑0 = ↑p ∧ ↑⟨m, h⟩.succ = ↑q then 1 else 0 -/ rfl)
  have e2 (m) (h : m < 3) : EM 2 m = .single (.succ ⟨m, h⟩) 0 1 := Matrix.ext fun p q =>
    (hE ⟨m, h⟩ p q).2.2.trans (by simp only [Matrix.single_apply, Fin.ext_iff]; /-> m : ℕ;  h : m < 3;  p q : Fin 4  ⊢ (if m + 1 = ↑p ∧ 0 = ↑q then 1 else 0) = if ↑⟨m, h⟩.succ = ↑p ∧ ↑0 = ↑q then 1 else 0 -/ rfl)
  simp only [pairv, cw, h0, h e he, oprod_succ, oprod_zero, pow_zero, sum_range_one, gram, kgram,
    if_true, lft, rgt, Nat.add_sub_cancel_left]
  generalize e / (NV + 1) = u, e % (NV + 1) = v
  --> u v : ℕ  ⊢ (long)
  refine (sum_of_injOn (fun c : Fin 3 => 26 * c.1) (fun _ _ _ _ _ => by grind) (fun _ _ => by simp; /-> x✝¹ : Fin 3;  x✝ : x✝¹ ∈ ↑univ  ⊢ 26 * ↑x✝¹ < 125 -/ omega)
    (fun y hy hn => ?_) fun c _ => ?_).symm
  --> y : ℕ;  hy : y ∈ range (5 ^ 3);  hn : y ∉ (fun c => 26 * ↑c) '' ↑univ  ⊢ (long)
  · have : y % 5 ≠ y / 25 ∨ y / 5 % 5 ≠ 0 ∨ ¬y % 5 < 3 := by
      simp at hy hn
      --> hy : y < 125;  hn : ∀ (x : Fin 3), ¬26 * ↑x = y
      revert y
      --> ⊢ ∀ y < 125, (∀ (x : Fin 3), ¬26 * ↑x = y) → y % 5 ≠ y / 25 ∨ y / 5 % 5 ≠ 0 ∨ ¬y % 5 < 3
      decide
    rcases this with h | h | h <;> simp [h, op', d6, apply_ite (· % 8), apply_ite DIM, d1, d2]
  --> c : Fin 3;  x✝ : c ∈ univ  ⊢ (long)
  · fin_cases c <;> by_cases hu : u = 0 <;> by_cases hv : v = 0 <;>
      simp [hu, hv, op', op, d1, d2, d6, e1, e2, e6, S.star_st] <;> ring

def offset (v : Fin NV) : Tor L := pos (OS v) - pos 2080

theorem stencil (hF : Facts) (hL : 16 ≤ L) : Gap.Stencil (offset (L := L)) (TV ·) := by
  have h (v : Fin NV) := (gfact% hF 27) v v.2
  --> h : ∀ (v : Fin Numerics.g_NV), Numerics.g_window (Numerics.g_OS ↑v) = 1 ∧ Numerics.g_OS ↑v % 4096 ≠ 2080 ∧ (∀ u < Numerics.g_NV, u = ↑v ∨ Numerics.g_OS u % 4096 ≠ Numerics.g_OS ↑v % 4096) ∧ Numerics.g_listed (Numerics.g_OS ↑v % 64) (Numerics.g_OS ↑v / 64 % 64) (Numerics.g_TV ↑v) ≠ 0 ∧ Numerics.g_listed (64 - Numerics.g_OS ↑v / 64 % 64) (Numerics.g_OS ↑v % 64) (Numerics.g_TV ↑v) ≠ 0
  have key {x y t} (h : listed x y t ≠ 0) : ∃ u, offset u = ((x - 32, y - 32) : Tor L) ∧ TV u = t := by
    obtain ⟨u, hu, h⟩ := exists_ne_zero_of_sum_ne_zero h
    --> u : ℕ;  hu : u ∈ range Numerics.g_NV
    --> h : (if Numerics.g_OS u / 64 % 64 = x ∧ Numerics.g_OS u % 64 = y ∧ Numerics.g_TV u = t then 1 else 0) ≠ 0
    exact ⟨⟨u, mem_range.1 hu⟩, by simp [offset, pos, (ite_ne_right_iff.1 h).1]⟩
  refine ⟨fun u v e => Fin.ext (((h v).2.2.1 u u.2).neg_resolve_right
    (pos_inj hL (h u).1 (h v).1 (sub_left_injective e))),
    fun v e => (h v).2.1 (pos_inj hL (h v).1 rfl (sub_eq_zero.1 e)),
    fun v => key (h v).2.2.2.1, fun v => (key (h v).2.2.2.2).imp fun u h => ⟨h.1.trans ?_, h.2⟩⟩
  --> v u : Fin Numerics.g_NV
  --> h : offset u = (↑(64 - Numerics.g_OS ↑v / 64 % 64) - 32, ↑(Numerics.g_OS ↑v % 64) - 32) ∧ Numerics.g_TV ↑u = Numerics.g_TV ↑v
  --> ⊢ (↑(64 - Numerics.g_OS ↑v / 64 % 64) - 32, ↑(Numerics.g_OS ↑v % 64) - 32) = (-(offset v).1, (offset v).2)
  rw [Nat.cast_sub (by omega)]
  --> ⊢ (↑64 - ↑(Numerics.g_OS ↑v / 64 % 64) - 32, ↑(Numerics.g_OS ↑v % 64) - 32) = (-(offset v).1, (offset v).2)
  simp [offset, pos]
  --> ⊢ 64 - ↑(Numerics.g_OS ↑v / 64 % 64) - 32 = 32 - ↑(Numerics.g_OS ↑v / 64 % 64)
  ring

/-- The pair amplitudes of the parent Hamiltonian. -/
def amp (L) (x y : Tor L) : ℝ := Function.extend offset (TV ·) 0 (y - x)

theorem small [NeZero L] (hF : Facts) (hL : 16 ≤ L) : Gap.Small (amp L) TAU GAMMA :=
  (stencil hF hL).small ((sum_range _).ge.trans (gfact% hF 28) :) ((sum_range _).ge.trans (gfact% hF 29) :)

theorem parent_bound [NeZero L] (hF : Facts) (hL : 16 ≤ L) :
    ELO * (L : ℝ) ^ 2 ≤ lowest (Htor L - COUPLING • Gap.opK (amp L)) := by
  obtain ⟨S, h1, h2⟩ := Gap.exists_symmetric (by omega) (stencil hF hL).turn COUPLING
  --> S : Gap.State (ZMod L) (Op (Tor L));  h1 : S.st = site
  --> h2 : ∀ (x : Tor L), lowest (Htor L - Numerics.g_COUPLING • ∑ x, Gap.kAt (Function.extend offset (fun x => Numerics.g_TV ↑x) 0) x) = (S.e - Numerics.g_COUPLING * S.ω (Gap.kAt (Function.extend offset (fun x => Numerics.g_TV ↑x) 0) x)) * ↑L ^ 2
  unfold amp
  --> ⊢ Numerics.g_ELO * ↑L ^ 2 ≤ lowest (Htor L - Numerics.g_COUPLING • Gap.opK fun x y => Function.extend offset (fun x => Numerics.g_TV ↑x) 0 (y - x))
  rw [Gap.K_eq_sum, h2 (pos 2080)]
  --> ⊢ Numerics.g_ELO * ↑L ^ 2 ≤ (S.e - Numerics.g_COUPLING * S.ω (Gap.kAt (Function.extend offset (fun x => Numerics.g_TV ↑x) 0) (pos 2080))) * ↑L ^ 2
  refine mul_le_mul_of_nonneg_right (le_sub_iff_add_le.2 (le_trans (congrArg _ ?_).ge
    (energy_bound S hF hL))) (sq_nonneg _)
  --> ⊢ ∑ e ∈ range (Numerics.g_NJ 0), pairv S 0 (Numerics.g_LO 0 + e) 0 = …
  rw [sum_congr rfl fun e he => pairv_K S hF (mem_range.1 he), sum_comm, Gap.kAt, map_sum, mul_sum,
    gfact% (gfact% hF 7) 9]
  refine sum_congr rfl fun c _ => ?_
  --> c : Fin 3;  x✝ : c ∈ univ  ⊢ (long)
  extract_lets b
  --> b : ℕ → Op (Tor L)  ⊢ (long)
  have : Gap.opb (amp L) (pos 2080) c = ∑ v ∈ range (NV + 1), b v := by
    unfold amp
    --> ⊢ Gap.opb (fun x y => Function.extend offset (fun x => Numerics.g_TV ↑x) 0 (y - x)) (pos 2080) c = …
    rw [Gap.opb_eq, (stencil hF hL).sum (fun d t => t • Gap.cr (pos 2080 + d) c) fun _ => zero_smul ..,
      sum_range_succ', sum_range]
    --> ⊢ Gap.an (pos 2080) c - ∑ v, Numerics.g_TV ↑v • Gap.cr (pos 2080 + offset v) c = ∑ i, b (↑i + 1) + b 0
    simp [b, bcoef, bsite, h1, offset, Gap.an, Gap.cr, neg_add_eq_sub]
  change _ = COUPLING * S.ω (star (Gap.opb (amp L) _ c) * _ * Gap.opb (amp L) _ c)
  --> ⊢ ∑ x ∈ range ((Numerics.g_NV + 1) * (Numerics.g_NV + 1)), Numerics.g_COUPLING * S.ω (star (b (x / (Numerics.g_NV + 1))) * (S.st (pos 2080)) (Matrix.single 0 0 1) * b (x % (Numerics.g_NV + 1))) = Numerics.g_COUPLING * S.ω (star (Gap.opb (amp L) (pos 2080) c) * Gap.vac (pos 2080) * Gap.opb (amp L) (pos 2080) c)
  rw [this, star_sum, sum_mul, sum_mul_sum, ← sum_divMod, map_sum, mul_sum, h1, Gap.vac]

theorem parentCert [NeZero L] (hF : Facts) (hL : 16 ≤ L) :
    Gap.ParentCert (amp L) TAU GAMMA COUPLING (ELO * (L : ℝ) ^ 2) :=
  ⟨small hF hL, by norm_num [COUPLING], parent_bound hF hL⟩

end

end GapSos
end

section -- Occ.Omega
/-! The a priori bound. `ω` is data; only the final assembly needs the proof of `Occ.Holds`, or its checks. -/

namespace MC
open Dimer.CC Finset
noncomputable section

def Occ.claim (a b : ℕ) : ℕ := Numerics.occ_bound (101 * min a 100 + min b 100) % 2 ^ 22 + 1

theorem Occ.claim_mem (a b) : 0 < claim a b ∧ claim a b ≤ 2 ^ 22 := ⟨Nat.succ_pos _, Nat.mod_lt _ (by decide)⟩

/-- `ω` in units of `2 ^ -40`. -/
def om (a b : ℕ) : ℕ := 2 ^ 18 * Occ.claim a b

def ω (a b : ℕ) : ℝ := om a b / 2 ^ 40

theorem om_pos (a b) : 0 < om a b := mul_pos (by decide) (Occ.claim_mem a b).1

theorem om_le (a b) : om a b ≤ 2 ^ 40 := Nat.mul_le_mul_left _ (Occ.claim_mem a b).2

theorem ω_pos (a b) : 0 < ω a b := by have := om_pos a b; unfold ω; /-> this : 0 < om a b  ⊢ 0 < ↑(om a b) / 2 ^ 40 -/ positivity

theorem ω_le_one (a b) : ω a b ≤ 1 := div_le_one_of_le₀ (mod_cast om_le a b) (by positivity)

variable {V : Type*} [Fintype V] [DecidableEq V] {ψ : Alg V} {d : Dia V} {ν μ g : ℝ} {t : Ten} {E : Ends V}

def Occ.Holds (ψ : Alg V) : Prop := ∀ (d : Dia V) ν, d.Ok ν → |d.val ψ| ≤ ν * ω d.ket.card d.bra.card

theorem Dia.Ok.bound (h : d.Ok ν) (w : Occ.Holds ψ) : |d.val ψ| ≤ ν * ω d.ket.card d.bra.card := w d ν h

/-- The bound for a child that is never built, in which `j` legs close. -/
theorem Dia.Ok.boundBy (h : d.Ok ν) (w : Occ.Holds ψ) (ht : t.Fits E) (hμ : ‖t.poly E‖ ≤ μ)
    (hg : d.Gains (t.poly E) (sites E) g) {j} (e : #(sites d.ket ∩ sites E) = j) :
    |d.valBy ψ (t.poly E)| ≤ g * μ * ν * ω (d.ket.card - j) (E.card + d.bra.card - j) := by
  rw [valBy_poly h.1]
  --> ⊢ |val ψ (d.attach t E)| ≤ g * μ * ν * ω (Multiset.card d.ket - j) (Multiset.card E + Multiset.card d.bra - j)
  by_cases k : (d.attach t E).Alive
  --> k : (d.attach t E).Alive
  · obtain ⟨d', m, k⟩ := Alive.exists_meets k
    --> d' : Dia V;  m : (d.attach t E).Meets d';  k : d'.Clean
    have := m.card k h.2
    --> this : Multiset.card d'.ket + #(sites d.ket ∩ sites E) = Multiset.card d.ket ∧ Multiset.card d'.bra + #(sites d.ket ∩ sites E) = Multiset.card E + Multiset.card d.bra
    exact m.val (ψ := ψ) ▸ ((h.attach ht hμ hg m k).bound w).trans_eq (by congr 2 <;> omega)
  --> k : ¬(d.attach t E).Alive
  · have := hg.nonneg; have := h.nonneg; have := (norm_nonneg _).trans hμ
    --> this✝¹ : 0 ≤ g;  this✝ : 0 ≤ ν;  this : 0 ≤ μ
    rw [val_eq_zero k, abs_zero]; /-> ⊢ 0 ≤ g * μ * ν * ω (Multiset.card d.ket - j) (Multiset.card E + Multiset.card d.bra - j) -/ exact mul_nonneg (by positivity) (ω_pos ..).le

end
end MC
end

section -- Res.Arith
/-! Program: signed fixed point, packed tables, loops, and finding the set bits of a bitmap. -/

namespace MC.Res
open Finset Ex
noncomputable section

/-- Evaluated at compile time if `i` is a numeral, and otherwise looked up. -/
def known (N : ℕ) (f : ℕ → ℕ) (i : ℕ) : ℕ := f i

@[code] def array (N : ℕ) (f : ℕ → ℕ) (i : ℕ) : ℕ := note "inline" 8 (switch N i f (2 ^ 64 + f i - 2 ^ 64))

@[code] theorem known_code (N f i) : known N f i = array N f i := by rw [array]; generalize 2 ^ 64 = K; /-> K : ℕ  ⊢ known N f i = note "inline" 8 (switch N i f (K + f i - K)) -/ simp [known, note]

@[code] theorem known_lit (N f i) : known N f (lit i) = f i := rfl

def packedWord (b m : ℕ) (f : ℕ → ℕ → ℕ) (e : ℕ) : ℕ :=
  let S := m / lanes b + 1
  ofLanes b (lanes b) <| once fun l => let p := lanes b * (e % S) + l; (if p < m then f (e / S) p else 0) % 2 ^ b

/-- The low `b` bits of `f r p`, for `r < N` and `p < m`. -/
def packed (b N m : ℕ) (f : ℕ → ℕ → ℕ) (r p : ℕ) : ℕ :=
  let S := m / lanes b + 1
  getLane b (topTab (S * N) (packedWord b m f) (S * r + p / lanes b)) p

/-- The same with one word for each entry. -/
def grid (b N m : ℕ) (f : ℕ → ℕ → ℕ) (r p : ℕ) : ℕ := topTab (m * N) (fun e => f (e / m) (e % m)) (m * r + p) % 2 ^ b

@[code] def hiMul (a y : ℕ) : ℕ := inlined (sealed (a * (y / 2 ^ 32) + a * (y % 2 ^ 32) / 2 ^ 32))

/-- About `x * y / 2 ^ 32`. -/
def mulHi (x y : ℤ) : ℤ :=
  let m := hiMul x.natAbs y.natAbs
  m - ((min (-x).toNat 1 + min (-y).toNat 1) % 2 * 2 * m : ℕ)

def enc (z : ℤ) : ℕ := encInt (2 ^ 62) z

def dec (w : ℕ) : ℤ := decInt (2 ^ 62) w

def encDiff (p n : ℕ) : ℕ := encInt 0 (diff p n 0 0)

@[code] theorem encDiff_fn : Fn encDiff := ⟨⟩

@[code] def unclip (a b : ℕ) : ℕ := enc (2 * dec a - dec b)

@[code] def slowMac (a w : ℕ) : ℤ := mulHi (a - 2 ^ 30) (dec w)

@[code] def macPos (a w : ℕ) : ℕ := note "inline" 30 (if w ≤ 2 ^ 64 - 1 then hiMul a w else (slowMac a w - 2 ^ 60).toNat)

@[code] def macNeg (a w : ℕ) : ℕ := note "inline" 20 (if w ≤ 2 ^ 64 - 1 then 2 ^ 30 * a + w / 4 else (2 ^ 60 - slowMac a w).toNat)

def mac (a w : ℕ) : ℤ := macPos a w + 2 ^ 60 - macNeg a w

def clip (B u : ℕ) (z : ℤ) : ℕ := (z + B).toNat + (if u = 0 then 2 ^ 64 else u - 1) * (-(z + B)).toNat

@[code] theorem clip_code (B u p n c d) : clip B u (diff p n c d) = let a := p + (c + B - d); let b := n + (d - (c + B))
    if a < b then (if u = 0 then 2 ^ 64 else u - 1) * (b - a) else a - b := by
  rw [clip]; generalize ite (u = 0) _ (u - 1) = K; extract_lets a b
  --> K a b : ℕ
  --> ⊢ (diff p n c d + ↑B).toNat + K * (-(diff p n c d + ↑B)).toNat = if a < b then K * (b - a) else a - b
  rw [show diff p n c d + B = a - b by unfold diff; omega, neg_sub, Int.toNat_sub, Int.toNat_sub]; clear_value a b; /-> ⊢ a - b + K * (b - a) = if a < b then K * (b - a) else a - b -/ split <;> simp (disch := omega) [Nat.sub_eq_zero_of_le]

@[code] def settle (u c x : ℕ) : ℕ := if x ≤ 2 ^ 64 - 1 ∨ u ≠ 0 then enc (x - c) else x

/-- A sum in which the parts of terms below `-B` count `1 - u` times. If there are any and `u = 0`, the check fails. -/
def clipped (B u n : ℕ) (f : ℕ → ℤ) : ℕ := settle u (B * n) (∑ i ∈ range n, clip B u (f i))

/-- The true sum, from two `clipped` ones, or from one if `h = 0`. -/
def total (h : ℕ) (F : ℕ → ℕ) : ℕ := let w := if h = 0 then F 0 else 0; if h = 0 ∧ w ≤ 2 ^ 64 - 1 then w else unclip (F 1) (F 2)

def pick (e : ℕ) : ℕ := let m := e / 16 % 1024; if e % 16 < popcount m then let b := 10 * (e / 16 / 1024) + nthBit m (e % 16); b / 2 + 15 * (b % 2) else 0

@[code] theorem pick_table : Table pick 49152 := ⟨⟩

@[code] def ifLt (i j x y : ℕ) : ℕ := let x := x % 2 ^ 32; let y := y % 2 ^ 32; keep x (keep y (if i < j then x else y))

@[code] def counts (y : ℕ) : ℕ := ofLanes 8 3 fun i => topTab 1024 popcount (lane 10 y i)

/-- The sum over the two-bit lanes below 30 that are 1. -/
def sumLanes (B u x : ℕ) (f : (Unit → ℕ) → ℤ) : ℕ :=
  let y := x % 2 ^ 30 + x / 2 ^ 30 * 2; let m := lane 10 y; let c := lane 8 (counts y)
  let a := c 0; let b := a + c 1; let X := 16 * m 0; let Y := 16 * (1024 + m 1) - a; let Z := 16 * (2048 + m 2) - b
  clipped B u (b + c 2) fun k => f fun _ => pick (ifLt k a X (ifLt k b Y Z) + k)

@[simp] theorem dec_enc {x} : dec (enc x) = x := by rw [dec, enc, decInt_encInt]

/-- In code, an integer that stays encoded, so that each operation is one call. -/
abbrev box (w : ℕ) : ℤ := dec w

/-- A boxed zero. -/
abbrev naught : ℤ := 0

section
variable (a b c d : ℕ) (x : ℤ)
local notation "𝟘" => 4611686018427387904

@[code] def recode : ℕ := enc (decInt (2 ^ 62) a)
@[code] def addEnc : ℕ := enc (dec a + dec b)
@[code] def subEnc : ℕ := enc (dec a - dec b)
@[code] def mulEnc : ℕ := enc (reduced (dec a) * reduced (dec b))
@[code] def hiEnc : ℕ := enc (mulHi (dec a) (dec b))
def divEnc : ℕ := enc (dec b / a)

@[code] theorem divEnc_fn : Fn (divEnc (lit c)) := ⟨⟩
@[code] theorem box_ctor : Ctor box := ⟨⟩
@[code] theorem enc_diff : enc (diff a b c d) = encDiff (a + (c + 2 ^ 62 - d)) (b + (d - (c + 2 ^ 62))) := by
  have (k : ℕ) : diff a b c d + k = diff (a + (c + k - d)) (b + (d - (c + k))) 0 0 + (0 : ℕ) := by unfold diff; /-> ⊢ ↑a - ↑b + ↑c - ↑d + ↑k = ↑(a + (c + k - d)) - ↑(b + (d - (c + k))) + ↑0 - ↑0 + ↑0 -/ omega
  rw [enc, encDiff, encInt, encInt, this]
@[code] theorem enc_lit : enc (diff 0 0 c d) = encInt (2 ^ 62) (diff 0 0 c d) := enc.eq_1 _
@[code] theorem enc_box : enc (box a) = recode a := by rw [recode, box, dec]
@[code] theorem naught_code : naught = box 𝟘 := by decide
@[code] theorem box_add : box a + box b = box (addEnc a b) := by simp [addEnc]
@[code] theorem box_sub : box a - box b = box (subEnc a b) := by simp [subEnc]
@[code] theorem box_mul : box a * box b = box (mulEnc a b) := by simp [mulEnc]
@[code] theorem box_scale (p n) : diff p n c d * box b = box (enc (diff p n c d)) * box b := by simp
@[code] theorem diff_add_box (p n) : diff p n c d + box b = box (enc (diff p n c d)) + box b := by simp
@[code] theorem neg_box : -box a = -dec a := rfl
@[code] theorem hi_box : mulHi x (box a) = mulHi x (dec a) := rfl
@[code] theorem box_div : box a / diff 0 0 c 0 = box (divEnc c a) := by simp [divEnc, diff]
@[code] theorem box_hi' : mulHi (box a) x = box (hiEnc a (enc x)) := by simp [hiEnc]
@[code] theorem box_hi : mulHi (box a) (box b) = box (hiEnc a b) := by simp [hiEnc]
@[code] theorem enc_naught : enc (box 𝟘) = 𝟘 := by decide
@[code] theorem add_naught : x + box 𝟘 = x := by rw [← naught_code, add_zero]
@[code] theorem box_add_zero : box a + diff 0 0 0 0 = box a := add_zero _
@[code] theorem naught_add : box 𝟘 + x = x := by rw [← naught_code, zero_add]
@[code] theorem sub_naught : x - box 𝟘 = x := by rw [← naught_code, sub_zero]
@[code] theorem mul_naught : x * box 𝟘 = box 𝟘 := by rw [← naught_code, mul_zero]
@[code] theorem naught_mul : box 𝟘 * x = box 𝟘 := by rw [← naught_code, zero_mul]
@[code] theorem naught_div : box 𝟘 / x = box 𝟘 := by rw [← naught_code, Int.zero_ediv]
@[code] theorem hi_naught : mulHi x (box 𝟘) = box 𝟘 := by simp [← naught_code, mulHi, hiMul]
@[code] theorem naught_hi : mulHi (box 𝟘) x = box 𝟘 := by simp [← naught_code, mulHi, hiMul]

end

@[code] def leap (f : ℕ → ℕ) (x a d : ℕ) : ℕ := if f (a + d) ≤ x then a + d else a

/-- The last `j < a + 2 ^ K` with `f j ≤ x`. Recursion would cost Lean a second for each `f`. -/
def search (f : ℕ → ℕ) (K a x : ℕ) : ℕ := foldU K (fun i a => leap f x a (2 ^ (K - 1 - i))) a

@[code] def leaps (f : ℕ → ℕ) (x a d : ℕ) : ℕ := foldU 5 (fun i a => leap f x a (d * 2 ^ (4 - i))) a

@[code] def locate (f : ℕ → ℕ) (a x : ℕ) : ℕ :=
  if x < f (a + 1) then a else if x < f (a + 4) then search f 2 a x else leaps f x (if x < f (a + 32) then a else foldU 4 (fun i a => leaps f x a (32 ^ (4 - i))) 0) 1

/-- Like `ragged`, but nothing is proved about `owner`. It has a table of every `G`th value, unless `G = 0`. -/
def jagged (G n : ℕ) (count : ℕ → ℕ) : Ragged :=
  let S := prefixSums n count; let f := locate fun i => S (min i n)
  ⟨S, fun p => f (if G = 0 then 0 else topTab (S n / G + 1) (fun q => f 0 (G * q)) (p / G)) p⟩

/-- `1 + 64 * v + k`, if set bit `r` from word `u` on is set bit `k` of word `v`, and word `u` has `W u` of them. Gives up with 0. -/
@[code] def seek (W : ℕ → ℕ) (u r : ℕ) : ℕ := foldU 8 (fun _ k u r => let c := once W u; if r < c then 64 * u + r + 1 else k (u + 1) (r - c)) (fun _ _ => 0) u r

section
variable (N : ℕ) (W : ℕ → ℕ)

def ones (u : ℕ) : ℕ := getLane 8 (topTab (N / 8 + 4) (fun q => ofLanes 8 8 <| once fun l => popcount (W (8 * q + l))) (u / 8)) u

def pages : Ragged := jagged 32 (N / 8 + 1) fun q => sumU 8 fun u => ones N W (8 * assume (q < 2 ^ 32) q + u)

def rankAt (u : ℕ) : ℕ := (pages N W).start (u / 8) + ∑ v ∈ range (u % 8), ones N W (8 * (u / 8) + v)

def farSeek (i : ℕ) : ℕ := let q := (pages N W).owner i; let a := (pages N W).start q; if a ≤ i then seek (ones N W) (8 * q) (i - a) else 0

@[code] theorem farSeek_fn : Fn (farSeek N W) := ⟨⟩

/-- One more than the position of set bit `i`, or 0. -/
def select (i : ℕ) : ℕ :=
  let g := topTab ((rankAt N W N + 7) / 8) (fun q => farSeek N W (8 * q)) (i / 8)
  let z := if g = 0 then 0 else seek (ones N W) ((g - 1) / 64) ((g - 1) % 64 + i % 8)
  let z := if z = 0 then farSeek N W i else z
  if z = 0 then 0 else 64 * ((z - 1) / 64) + nthBit (W ((z - 1) / 64)) ((z - 1) % 64) + 1

end

attribute [irreducible] enc dec mac mulHi packed grid total clipped sumLanes select rankAt seek

end
end MC.Res
end

section -- Tab.Src
/-! Where the shapes come from. No proof unfolds anything here: `Tab.Checks` checks what matters. -/

namespace MC.Src
open Numerics Ex
noncomputable section

/-- For development: reads the results of lean/Res from /tmp/data instead of computing them. `Res.Checks` is then false. -/
def dumped : Bool := true

/-- The number of shapes with `k` legs. Shapes are numbered consecutively, by increasing `k`. -/
def count (k : ℕ) : ℕ := res_count k

/-- Byte `i` is `x + 11 * y` for leg `i`. Legs 8 and 9 follow the last shape. -/
def cells : ℕ → ℕ := tabledRec (res_count 0 + res_count 10) fun t e => sealed (t (e - 1) + res_step e - 0x8080808080808080)

/-- Hexadecimal digit `i` is the coordinate of leg `i`, at most 10. The legs are sorted by `(y, x)`. -/
def coords (e : ℕ) : ℕ := ∑ i ∈ .range (if e / 2 + res_count 10 < res_count 0 then 8 else 10),
  let c := cells (e / 2 + i / 8 * res_count 10) / pow2 (i % 8 * 8) % 256; (if e % 2 = 0 then c % 11 else c / 11) * pow2 (4 * i)

@[code] theorem coords_table : Table coords (2 * res_count 0) := ⟨⟩

irreducible_def xs (s : ℕ) : ℕ := coords (2 * s)

irreducible_def ys (s : ℕ) : ℕ := coords (2 * s + 1)

attribute [irreducible] dumped count
attribute [code] xs_def ys_def

end
end MC.Src
end

section -- Tab.Site
/-! Site codes, the plane and the torus. -/

namespace MC
open Dimer Finset Ex
noncomputable section

abbrev Plane := ℤ × ℤ

/-- The point with code `x + 256 * y`. -/
def pl (c : ℕ) : Plane := (c % 256, c / 256)

/-- The code of `(10, 10)`. -/
notation "ORG" => (2570 : ℕ)

/-- The offset with code `c`. -/
def offset (c : ℕ) : Plane := (c % 256 - 10, c / 256 - 10)

/-- Two sites of a cluster can differ by `d`. -/
def Short (d : Plane) : Prop := -10 ≤ d.1 ∧ d.1 ≤ 10 ∧ -10 ≤ d.2 ∧ d.2 ≤ 10
deriving Decidable

def Valid (c : ℕ) : Prop := c % 256 < MM ∧ c / 256 < MM
deriving Decidable

/-- Short offsets can be added to `c`. -/
def Central (c : ℕ) : Prop := lowerSide = true ∨ 10 ≤ c % 256 ∧ c % 256 < 118 ∧ 10 ≤ c / 256 ∧ c / 256 < 118
deriving Decidable

/-- `x + offset o`. -/
def shift (x o : ℕ) : ℕ := (x % 256 + o % 256 + (MM - 10)) % MM + 256 * ((x / 256 + o / 256 + (MM - 10)) % MM)

/-- The code of the offset `y - x`. -/
def rel (x y : ℕ) : ℕ := (y % 256 + (MM + 10) - x % 256) % MM + 256 * ((y / 256 + (MM + 10) - x / 256) % MM)

variable {x y o : ℕ} {d e : Plane}

theorem pl_injective : pl.Injective := fun a b h => by simp only [pl, Prod.ext_iff] at h; /-> h : ↑a % 256 = ↑b % 256 ∧ ↑a / 256 = ↑b / 256  ⊢ a = b -/ omega

theorem offset_eq (c) : offset c = pl c - pl ORG := rfl

@[simp] theorem offset_org : offset ORG = 0 := rfl

theorem offset_injective : offset.Injective := sub_left_injective (b := pl ORG).comp pl_injective

theorem short_offset : Short (offset o) ↔ o % 256 ≤ 20 ∧ o / 256 ≤ 20 := by simp only [Short, offset]; /-> ⊢ -10 ≤ ↑o % 256 - 10 ∧ ↑o % 256 - 10 ≤ 10 ∧ -10 ≤ ↑o / 256 - 10 ∧ ↑o / 256 - 10 ≤ 10 ↔ o % 256 ≤ 20 ∧ o / 256 ≤ 20 -/ omega

@[simp] theorem short_zero : Short 0 := by decide

@[simp] theorem short_neg : Short (-d) ↔ Short d := by simp only [Short, Prod.fst_neg, Prod.snd_neg]; /-> ⊢ -10 ≤ -d.1 ∧ -d.1 ≤ 10 ∧ -10 ≤ -d.2 ∧ -d.2 ≤ 10 ↔ -10 ≤ d.1 ∧ d.1 ≤ 10 ∧ -10 ≤ d.2 ∧ d.2 ≤ 10 -/ omega

@[simp] theorem short_turn : Short (turn o d) ↔ Short d := by
  unfold turn Short; split_ifs <;> dsimp <;> omega

theorem Short.valid (h : Short (offset o)) : Valid o := by
  have := MM_cases; rw [short_offset] at h; unfold Valid; /-> h : o % 256 ≤ 20 ∧ o / 256 ≤ 20;  this : lowerSide = true ∧ MM = 22 ∨ lowerSide = false ∧ MM = 128  ⊢ o % 256 < MM ∧ o / 256 < MM -/ omega

theorem Short.exists_code (h : Short d) : ∃ o, offset o = d :=
  ⟨(d.1 + 256 * d.2 + 2570).toNat, by simp only [Short, offset, Prod.ext_iff] at h ⊢; /-> h : -10 ≤ d.1 ∧ d.1 ≤ 10 ∧ -10 ≤ d.2 ∧ d.2 ≤ 10  ⊢ ↑(d.1 + 256 * d.2 + 2570).toNat % 256 - 10 = d.1 ∧ ↑(d.1 + 256 * d.2 + 2570).toNat / 256 - 10 = d.2 -/ omega⟩

theorem Valid.lt (h : Valid x) : x < 32768 := by have := MM_cases; unfold Valid at h; /-> h : x % 256 < MM ∧ x / 256 < MM;  this : lowerSide = true ∧ MM = 22 ∨ lowerSide = false ∧ MM = 128 -/ omega

theorem digits_MM (a b) : (a % MM + 256 * b) % 256 = a % MM ∧ (a % MM + 256 * b) / 256 = b ∧ a % MM < MM := by
  obtain ⟨-, h⟩ | ⟨-, h⟩ := MM_cases <;> rw [h] <;> omega

theorem valid_shift (x o) : Valid (shift x o) := by simp only [Valid, shift, digits_MM, (digits_MM _ 0).2.2, and_self]

theorem valid_rel (x y) : Valid (rel x y) := by simp only [Valid, rel, digits_MM, (digits_MM _ 0).2.2, and_self]

@[simp] theorem rel_self (x) : rel x x = ORG := by
  obtain ⟨-, h⟩ | ⟨-, h⟩ := MM_cases <;> simp [rel, h]

theorem shift_rel (hx : Valid x) (hy : Valid y) : shift x (rel x y) = y ∧ rel x (shift x y) = y := by
  have {a b} (_ : a < MM) (_ : b < MM) :
      (a + (b + (MM + 10) - a) % MM + (MM - 10)) % MM = b ∧ ((a + b + (MM - 10)) % MM + (MM + 10) - a) % MM = b := by
    obtain ⟨-, h⟩ | ⟨-, h⟩ := MM_cases <;> rw [h] <;> omega
  simp only [shift, rel, digits_MM, this hx.1 hy.1, this hx.2 hy.2, Nat.mod_add_div, and_self]

/-- Hexadecimal digit `i`. -/
def nib (w i : ℕ) : ℕ := w / 16 ^ i % 16

@[code] theorem nib_code (w i) : nib w i = w / pow2 (4 * i) % 16 := by simp [nib, pow_mul]

@[code] theorem nib_lit (w i) : nib w (lit i) = w / 16 ^ i % 16 := rfl

theorem nib_lt (w i) : nib w i < 16 := Nat.mod_lt _ (by decide)

theorem digit_sum {B n i : ℕ} {f : ℕ → ℕ} (h : ∀ j < n, f j < B) (l : i < n) :
    (∑ j ∈ range n, f j * B ^ j) / B ^ i % B = f i := …  -- left out, as it's proved elsewhere

variable [World]

def wrap : Plane →+ Pt := (Int.castAddHom _).prodMap (Int.castAddHom _)

def pt (c : ℕ) : Pt := wrap (pl c)

theorem wrap_apply (d) : wrap d = (↑d.1, ↑d.2) := rfl

theorem pt_apply (c) : pt c = (↑(c % 256), ↑(c / 256)) := Prod.ext (Int.cast_natCast (c % 256)) (Int.cast_natCast (c / 256))

@[simp] theorem wrap_turn (o d) : wrap (turn o d) = turn o (wrap d) := by
  unfold turn; /-> ⊢ wrap (have y := if o / 4 % 2 = 0 then d else d.swap; (if o % 2 = 0 then y.1 else -y.1, if o / 2 % 2 = 0 then y.2 else -y.2)) = have y := if o / 4 % 2 = 0 then wrap d else Prod.swap (wrap d); (if o % 2 = 0 then y.1 else -y.1, if o / 2 % 2 = 0 then y.2 else -y.2) -/ split_ifs <;> simp [wrap_apply]

@[simp] theorem wrap_mov (o v d) : wrap (mov o v d) = mov o (wrap v) (wrap d) := by simp [mov_apply]

@[simp] theorem wrap_dir (i) : wrap (dir i) = dir i := by fin_cases i <;> simp [dir, wrap_apply]

theorem wrap_surjective : Function.Surjective wrap := ZMod.intCast_surjective.prodMap ZMod.intCast_surjective

theorem wrap_inj (h : wrap d = wrap e) (l : d.1 < e.1 + MM ∧ e.1 < d.1 + MM ∧ d.2 < e.2 + MM ∧ e.2 < d.2 + MM) : d = e := by
  have := World.le
  --> this : MM ≤ World.L
  simp only [wrap_apply, Prod.ext_iff, ZMod.intCast_eq_intCast_iff_dvd_sub] at h ⊢
  --> h : ↑World.L ∣ e.1 - d.1 ∧ ↑World.L ∣ e.2 - d.2  ⊢ d.1 = e.1 ∧ d.2 = e.2
  have := Int.eq_zero_of_abs_lt_dvd h.1 (abs_lt.2 (by omega))
  --> this : e.1 - d.1 = 0
  have := Int.eq_zero_of_abs_lt_dvd h.2 (abs_lt.2 (by omega))
  --> this : e.2 - d.2 = 0
  omega

theorem Short.eq_offset (hd : Short d) (ho : Valid o) (h : wrap d = wrap (offset o)) : d = offset o :=
  wrap_inj h (by have := MM_cases; simp only [Short, Valid, offset] at hd ho ⊢; /-> hd : -10 ≤ d.1 ∧ d.1 ≤ 10 ∧ -10 ≤ d.2 ∧ d.2 ≤ 10;  ho : o % 256 < MM ∧ o / 256 < MM;  this : lowerSide = true ∧ MM = 22 ∨ lowerSide = false ∧ MM = 128  ⊢ d.1 < ↑o % 256 - 10 + ↑MM ∧ ↑o % 256 - 10 < d.1 + ↑MM ∧ d.2 < ↑o / 256 - 10 + ↑MM ∧ ↑o / 256 - 10 < d.2 + ↑MM -/ omega)

theorem Short.wrap_inj (hd : Short d) (he : Short e) : wrap d = wrap e ↔ d = e := by
  obtain ⟨o, rfl⟩ := he.exists_code
  --> o : ℕ;  he : Short (offset o)  ⊢ wrap d = wrap (offset o) ↔ d = offset o
  exact ⟨hd.eq_offset he.valid, congrArg _⟩

theorem pt_inj (hx : Valid x) (hy : Valid y) : pt x = pt y ↔ x = y :=
  ⟨fun h => pl_injective (wrap_inj h (by simp only [Valid, pl] at hx hy ⊢; omega)), congrArg _⟩

theorem pt_shift (hx : Central x) (ho : Short (offset o)) : pt (shift x o) = pt x + wrap (offset o) := by
  rw [pt, pt, ← map_add]
  --> ⊢ wrap (pl (shift x o)) = wrap (pl x + offset o)
  simp only [wrap_apply, pl, offset, Prod.ext_iff, Prod.mk_add_mk, shift]
  --> ⊢ ↑(↑((x % 256 + o % 256 + (MM - 10)) % MM + 256 * ((x / 256 + o / 256 + (MM - 10)) % MM)) % 256) = ↑(↑x % 256 + (↑o % 256 - 10)) ∧ ↑(↑((x % 256 + o % 256 + (MM - 10)) % MM + 256 * ((x / 256 + o / 256 + (MM - 10)) % MM)) / 256) = ↑(↑x / 256 + (↑o / 256 - 10))
  rw [short_offset] at ho
  --> ho : o % 256 ≤ 20 ∧ o / 256 ≤ 20
  obtain ⟨s, h⟩ | ⟨s, h⟩ := MM_cases
  --> s : lowerSide = true;  h : MM = 22
  · simp only [ZMod.intCast_eq_intCast_iff']
    --> ⊢ … % 256 % ↑World.L = (↑x % 256 + (↑o % 256 - 10)) % ↑World.L ∧ … / 256 % ↑World.L = (↑x / 256 + (↑o / 256 - 10)) % ↑World.L
    rw [World.eq s, h]; /-> ⊢ ↑((x % 256 + o % 256 + (22 - 10)) % 22 + 256 * ((x / 256 + o / 256 + (22 - 10)) % 22)) % 256 % ↑22 = (↑x % 256 + (↑o % 256 - 10)) % ↑22 ∧ ↑((x % 256 + o % 256 + (22 - 10)) % 22 + 256 * ((x / 256 + o / 256 + (22 - 10)) % 22)) / 256 % ↑22 = (↑x / 256 + (↑o / 256 - 10)) % ↑22 -/ omega
  --> s : lowerSide = false;  h : MM = 128
  · have := hx.resolve_left (by simp [s])
    --> this : 10 ≤ x % 256 ∧ x % 256 < 118 ∧ 10 ≤ x / 256 ∧ x / 256 < 118
    rw [h]; /-> ⊢ ↑(↑((x % 256 + o % 256 + (128 - 10)) % 128 + 256 * ((x / 256 + o / 256 + (128 - 10)) % 128)) % 256) = ↑(↑x % 256 + (↑o % 256 - 10)) ∧ ↑(↑((x % 256 + o % 256 + (128 - 10)) % 128 + 256 * ((x / 256 + o / 256 + (128 - 10)) % 128)) / 256) = ↑(↑x / 256 + (↑o / 256 - 10)) -/ constructor <;> apply congrArg <;> omega

theorem Short.add_eq_pt (hd : Short d) (hx : Valid x) (hy : Valid y) (h : Central x) : pt x + wrap d = pt y ↔ d = offset (rel x y) := by
  obtain ⟨o, rfl⟩ := hd.exists_code
  --> o : ℕ;  hd : Short (offset o)  ⊢ pt x + wrap (offset o) = pt y ↔ offset o = offset (rel x y)
  rw [← pt_shift h hd, pt_inj (valid_shift ..) hy, offset_injective.eq_iff]
  --> ⊢ shift x o = y ↔ o = rel x y
  exact ⟨(· ▸ (shift_rel hx hd.valid).2.symm), (· ▸ (shift_rel hx hy).1)⟩

end
end MC
end

section -- Tab.Pair
/-! Pairings of the legs `0, …, k - 1`, numbered as in work/cc/cc.h, and their tensors. -/

namespace MC
open Dimer Dimer.CC Finset Ex
noncomputable section

/-- The number of pairings. -/
def np : ℕ → ℕ
  | 0 => 1
  | 1 => 0
  | k + 2 => (k + 1) * np k

def skip (j i : ℕ) : ℕ := i + if j ≤ i then 1 else 0

def unskip (j i : ℕ) : ℕ := i - if j < i then 1 else 0

def Pairing (k : ℕ) (m : ℕ → ℕ) : Prop := ∀ i < k, m i < k ∧ m i ≠ i ∧ m (m i) = i

/-- Inserts `a` at position `j` and `b` at the end. -/
def addTwo {α : Type*} (k j : ℕ) (a b : α) (f : ℕ → α) (i : ℕ) : α := if i = k + 1 then b else if i = j then a else f (unskip j i)

def addPair (k j : ℕ) (m : ℕ → ℕ) : ℕ → ℕ := addTwo k j (k + 1) j fun i => skip j (m i)

def dropPair (j : ℕ) (m : ℕ → ℕ) (i : ℕ) : ℕ := unskip j (m (skip j i))

/-- The partner of each leg in pairing `p < np k`. Programs should use `mateAt`. -/
def mate : (k p : ℕ) → ℕ → ℕ
  | 0, _ | 1, _ => id
  | k + 2, p => addPair k (p / np k) (mate k (p % np k))

/-- The number of a pairing. For a numeral `k`, this compiles to `k / 2 - 1` copies of `m`. -/
def rank : ℕ → (ℕ → ℕ) → ℕ
  | 0, _ | 1, _ => 0
  | k + 2, m => if k = 0 then 0 else np k * m (k + 1) + rank k (dropPair (m (k + 1)) m)

/-- Pairing `p` after renaming leg `i` to `σ i`, where `τ` is the inverse. -/
def act (k : ℕ) (σ τ : ℕ → ℕ) (m : ℕ → ℕ) : ℕ := rank k fun i => σ (m (τ i))

/-- `σ` and `τ` are inverse permutations of `0, …, k - 1`. -/
def Perms (k : ℕ) (σ τ : ℕ → ℕ) : Prop := ∀ i < k, σ i < k ∧ τ i < k ∧ σ (τ i) = i ∧ τ (σ i) = i

variable {k j p q : ℕ} {m m' σ τ : ℕ → ℕ} {M : Type*} [AddCommMonoid M]

@[simp] theorem unskip_skip (j i) : unskip j (skip j i) = i := by grind [skip, unskip]

theorem skip_unskip {i} (h : i ≠ j) : skip j (unskip j i) = i := by grind [skip, unskip]

theorem forall_skip (h : j ≤ k) {P : ℕ → Prop} : (∀ i < k + 2, P i) ↔ P j ∧ P (k + 1) ∧ ∀ i < k, P (skip j i) := by
  refine ⟨fun h => ⟨h _ (by omega), h _ (by omega), fun i l => h _ (by grind [skip])⟩, fun ⟨a, b, c⟩ i l => ?_⟩
  --> x✝ : P j ∧ P (k + 1) ∧ ∀ i < k, P (skip j i);  i : ℕ;  l : i < k + 2;  a : P j;  b : P (k + 1)
  --> c : ∀ i < k, P (skip j i)  ⊢ P i
  obtain rfl | rfl | n : i = j ∨ i = k + 1 ∨ i ≠ j ∧ i ≤ k := by omega
  exacts [a, b, skip_unskip n.1 ▸ c _ (by unfold unskip; /-> h : j ≤ k;  x✝ : P j ∧ P (k + 1) ∧ ∀ i < k, P (skip j i);  a : P j;  c : ∀ i < k, P (skip j i);  n : i ≠ j ∧ i ≤ k  ⊢ (i - if j < i then 1 else 0) < k -/ split <;> omega)]

theorem addTwo_eq {α} (h : j ≤ k) (a b : α) (f) :
    addTwo k j a b f j = a ∧ addTwo k j a b f (k + 1) = b ∧ ∀ i < k, addTwo k j a b f (skip j i) = f i := by
  simp only [addTwo, unskip_skip]; /-> ⊢ (if j = k + 1 then b else if True then a else f (unskip j j)) = a ∧ (if True then b else if k + 1 = j then a else f (unskip j (k + 1))) = b ∧ ∀ i < k, (if skip j i = k + 1 then b else if skip j i = j then a else f i) = f i -/ grind [skip]

theorem Pairing.add (h : Pairing k m) (l : j ≤ k) : Pairing (k + 2) (addPair k j m) := by
  simp +contextual only [Pairing, forall_skip l, addPair, addTwo_eq l, fun i l => (h i l).1]
  --> ⊢ (k + 1 < k + 2 ∧ k + 1 ≠ j ∧ True) ∧ (j < k + 2 ∧ j ≠ k + 1 ∧ True) ∧ ∀ i < k, skip j (m i) < k + 2 ∧ skip j (m i) ≠ skip j i ∧ skip j (m (m i)) = skip j i
  exact ⟨by grind, by grind, fun i l => by have := h i l; /-> i : ℕ;  l : i < k;  this : m i < k ∧ m i ≠ i ∧ m (m i) = i -/ grind [skip]⟩

theorem Pairing.top (h : Pairing (k + 2) m) : m (k + 1) ≤ k ∧ m (m (k + 1)) = k + 1 := by have := h (k + 1); /-> this : k + 1 < k + 2 → m (k + 1) < k + 2 ∧ m (k + 1) ≠ k + 1 ∧ m (m (k + 1)) = k + 1 -/ omega

theorem Pairing.skip_drop (h : Pairing (k + 2) m) {i} (l : i < k) :
    m (skip (m (k + 1)) i) = skip (m (k + 1)) (dropPair (m (k + 1)) m i) :=
  (skip_unskip (by have := h.top; have := h (skip (m (k + 1)) i); grind [skip])).symm

theorem Pairing.drop (h : Pairing (k + 2) m) : Pairing k (dropPair (m (k + 1)) m) := fun i l => by
  --> ⊢ dropPair (m (k + 1)) m i < k ∧ dropPair (m (k + 1)) m i ≠ i ∧ dropPair (m (k + 1)) m (dropPair (m (k + 1)) m i) = i
  have := h.top; have := h (skip (m (k + 1)) i) (by grind [skip])
  --> this✝ : m (k + 1) ≤ k ∧ m (m (k + 1)) = k + 1
  --> this : m (skip (m (k + 1)) i) < k + 2 ∧ m (skip (m (k + 1)) i) ≠ skip (m (k + 1)) i ∧ m (m (skip (m (k + 1)) i)) = skip (m (k + 1)) i
  rw [dropPair, dropPair, skip_unskip] <;> grind [skip, unskip]

theorem split_np (h : p < np (k + 2)) : p / np k ≤ k ∧ p % np k < np k :=
  ⟨Nat.le_of_lt_succ (Nat.div_lt_of_lt_mul (by rwa [mul_comm])), p.mod_lt (Nat.pos_of_mul_pos_left h.pos)⟩

theorem pairing_mate (h : p < np k) : Pairing k (mate k p) := by
  fun_induction mate with
  --> h : p✝ < np 0  ⊢ Pairing 0 id
  | case1 => simp [Pairing]
  --> h : p✝ < np 1  ⊢ Pairing 1 id
  | case2 => contradiction
  --> ih : p % np k < np k → Pairing k (mate k (p % np k));  h : p < np k.succ.succ
  --> ⊢ Pairing k.succ.succ (addPair k (p / np k) (mate k (p % np k)))
  | case3 k p ih => exact (ih (split_np h).2).add (split_np h).1

theorem rank_eq (h : p < np k) (e : ∀ i < k, m i = mate k p i) : rank k m = p := by
  fun_induction mate k p generalizing m with
  --> h : p✝ < np 0;  e : ∀ i < 0, m i = id i  ⊢ rank 0 m = p✝
  | case1 => exact (Nat.lt_one_iff.1 h).symm
  --> h : p✝ < np 1;  e : ∀ i < 1, m i = id i  ⊢ rank 1 m = p✝
  | case2 => contradiction
  | case3 k p ih =>
    --> ih : ∀ {m : ℕ → ℕ}, p % np k < np k → (∀ i < k, m i = mate k (p % np k) i) → rank k m = p % np k
    --> h : p < np k.succ.succ;  e : ∀ i < k.succ.succ, m i = addPair k (p / np k) (mate k (p % np k)) i
    --> ⊢ rank k.succ.succ m = p
    have ⟨l, r⟩ := split_np h
    --> l : p / np k ≤ k;  r : p % np k < np k
    simp +contextual only [forall_skip l, addPair, addTwo_eq l] at e
    --> e : m (p / np k) = k + 1 ∧ m (k + 1) = p / np k ∧ ∀ i < k, m (skip (p / np k) i) = skip (p / np k) (mate k (p % np k) i)
    rw [rank, e.2.1, ih r fun i l => by simp [dropPair, e.2.2 i l], Nat.div_add_mod]
    --> ⊢ (if k = 0 then 0 else p) = p
    grind [np]

theorem rank_mate (h : p < np k) : rank k (mate k p) = p := rank_eq h fun _ _ => rfl

theorem mate_add (h : q < np k) (j) : mate (k + 2) (np k * j + q) = addPair k j (mate k q) := by
  simp [mate, Nat.mul_add_div h.pos, Nat.div_eq_of_lt h, Nat.mod_eq_of_lt h]

theorem Pairing.rank (h : Pairing k m) : rank k m < np k ∧ ∀ i < k, mate k (rank k m) i = m i := by
  suffices ∃ p < np k, ∀ i < k, m i = mate k p i by
    --> this : ∃ p < np k, ∀ i < k, m i = mate k p i
    obtain ⟨p, l, e⟩ := this
    --> p : ℕ;  l : p < np k;  e : ∀ i < k, m i = mate k p i
    simp +contextual [rank_eq l e, l, e]
  fun_induction np k generalizing m with
  --> h : Pairing 0 m  ⊢ ∃ p < 1, ∀ i < 0, m i = mate 0 p i
  | case1 => simp
  --> h : Pairing 1 m  ⊢ ∃ p < 0, ∀ i < 1, m i = mate 1 p i
  | case2 => have := h 0; /-> this : 0 < 1 → m 0 < 1 ∧ m 0 ≠ 0 ∧ m (m 0) = 0 -/ omega
  | case3 k ih =>
    --> ih : ∀ {m : ℕ → ℕ}, Pairing k m → ∃ p < np k, ∀ i < k, m i = mate k p i;  h : Pairing k.succ.succ m
    --> ⊢ ∃ p < (k + 1) * np k, ∀ i < k.succ.succ, m i = mate k.succ.succ p i
    obtain ⟨⟨q, r, e⟩, l, t⟩ := ih h.drop, h.top
    --> q : ℕ;  r : q < np k;  e : ∀ i < k, dropPair (m (k + 1)) m i = mate k q i;  l : m (k + 1) ≤ k
    --> t : m (m (k + 1)) = k + 1
    refine ⟨np k * m (k + 1) + q, by nlinarith, ?_⟩
    --> ⊢ ∀ i < k.succ.succ, m i = mate k.succ.succ (np k * m (k + 1) + q) i
    simp +contextual only [forall_skip l, mate_add r, addPair, addTwo_eq l, t, ← e, true_and]
    --> ⊢ ∀ i < k, m (skip (m (k + 1)) i) = skip (m (k + 1)) (dropPair (m (k + 1)) m i)
    exact fun _ => h.skip_drop

theorem Perms.symm (h : Perms k σ τ) : Perms k τ σ := fun i l => by simp [h i l]

def swapNat (a b i : ℕ) : ℕ := if i = a then b else if i = b then a else i

theorem perms_swap (h : p < k) (h' : q < k) : Perms k (swapNat p q) (swapNat p q) := fun i l =>
  have a : swapNat p q i < k := by unfold swapNat; /-> ⊢ (if i = p then q else if i = q then p else i) < k -/ split_ifs <;> assumption
  ⟨a, a, Equiv.swap_apply_self p q i, Equiv.swap_apply_self p q i⟩

theorem Pairing.conj (h : Pairing k m) (s : Perms k σ τ) : Pairing k fun i => σ (m (τ i)) := fun i l => by
  --> ⊢ (fun i => σ (m (τ i))) i < k ∧ (fun i => σ (m (τ i))) i ≠ i ∧ (fun i => σ (m (τ i))) ((fun i => σ (m (τ i))) i) = i
  have a := s i l; have b := h _ a.2.1; have := s _ b.1; /-> a : σ i < k ∧ τ i < k ∧ σ (τ i) = i ∧ τ (σ i) = i;  b : m (τ i) < k ∧ m (τ i) ≠ τ i ∧ m (m (τ i)) = τ i;  this : σ (m (τ i)) < k ∧ τ (m (τ i)) < k ∧ σ (τ (m (τ i))) = m (τ i) ∧ τ (σ (m (τ i))) = m (τ i) -/ grind

theorem Perms.act (s : Perms k σ τ) : Perms (np k) (fun p => act k σ τ (mate k p)) fun p => act k τ σ (mate k p) := by
  intro p l
  --> p : ℕ;  l : p < np k
  --> ⊢ (fun p => MC.act k σ τ (mate k p)) p < np k ∧ (fun p => MC.act k τ σ (mate k p)) p < np k ∧ (fun p => MC.act k σ τ (mate k p)) ((fun p => MC.act k τ σ (mate k p)) p) = p ∧ (fun p => MC.act k τ σ (mate k p)) ((fun p => MC.act k σ τ (mate k p)) p) = p
  have h := pairing_mate l
  --> h : Pairing k (mate k p)
  have {σ τ} (s : Perms k σ τ) : MC.act k τ σ (mate k (MC.act k σ τ (mate k p))) = p :=
    rank_eq l fun i l => by simp [MC.act, (h.conj s).rank.2, s i l, s _ (h i l).1]
  exact ⟨(h.conj s).rank.1, (h.conj s.symm).rank.1, this s.symm, this s⟩

@[to_additive] theorem Perms.prod {M} [CommMonoid M] (s : Perms k σ τ) (f : ℕ → M) : ∏ i ∈ range k, f (σ i) = ∏ i ∈ range k, f i := by
  unfold Perms at s
  --> s : ∀ i < k, σ i < k ∧ τ i < k ∧ σ (τ i) = i ∧ τ (σ i) = i
  apply prod_nbij' σ τ <;> simp +contextual [s]

/-! ### Tensors -/

/-- Partners have the same colour. -/
def Agree (k : ℕ) (m : ℕ → ℕ) (c : Col) : Prop := ∀ i < k, c (m i) = c i
deriving Decidable

/-- `∑ p, f p * δ_p`. -/
def pairTen (k : ℕ) (f : ℕ → ℝ) : Ten := ⟨k, fun c => ∑ p ∈ range (np k), if Agree k (mate k p) c then f p else 0⟩

@[simp] theorem pairTen_n (k f) : (pairTen k f).n = k := rfl

theorem smul_pairTen (r : ℝ) (k f) : r • pairTen k f = pairTen k fun p => r * f p := by
  ext <;> simp [pairTen, mul_sum]

theorem pairTen_congr {f g} (h : ∀ p < np k, f p = g p) : pairTen k f = pairTen k g := by
  unfold pairTen; congr! 4 with c p l; /-> c : Col;  p : ℕ;  l : p ∈ range (np k);  a✝ : Agree k (mate k p) c  ⊢ f p = g p -/ exact h p (mem_range.1 l)

theorem Pairing.agree_congr (h : Pairing k m) {c c' : Col} (e : ∀ i < k, c i = c' i) : Agree k m c ↔ Agree k m c' :=
  forall₂_congr fun i l => by rw [e i l, e _ (h i l).1]

theorem Pairing.agree_rank (h : Pairing k m) (c) : Agree k (mate k (MC.rank k m)) c ↔ Agree k m c :=
  forall₂_congr fun i l => by rw [h.rank.2 i l]

theorem local_pairTen (k f) : (pairTen k f).Local := fun _ _ e =>
  sum_congr rfl fun _ l => if_congr ((pairing_mate (mem_range.1 l)).agree_congr e) rfl rfl

theorem sum_cols_addTwo (l : j ≤ k) (F : Col → M) :
    ∑ c ∈ cols (range (k + 2)), F c = ∑ c ∈ cols (range k), ∑ a, ∑ b, F (addTwo k j a b c) := by
  simp only [← sum_product']
  --> ⊢ ∑ c ∈ cols (range (k + 2)), F c = ∑ x ∈ cols (range k) ×ˢ univ ×ˢ univ, F (addTwo k j x.2.1 x.2.2 x.1)
  refine (sum_nbij' (fun p => addTwo k j p.2.1 p.2.2 p.1) (fun c => (fun i => if i < k then c (skip j i) else 0, c j, c (k + 1)))
    ?_ ?_ ?_ ?_ fun _ _ => rfl).symm <;> simp +contextual [mem_cols, funext_iff, addTwo_eq l] <;> grind [addTwo, unskip, skip]

theorem Pairing.agree_add (h : Pairing k m) (l : j ≤ k) (a b c) :
    Agree (k + 2) (addPair k j m) (addTwo k j a b c) ↔ a = b ∧ Agree k m c := by
  simp +contextual only [Agree, forall_skip l, addPair, addTwo_eq l, fun i l => (h i l).1, eq_comm (a := b), and_self_left]

theorem Perms.sum_cols (s : Perms k σ τ) (F G : Col → M) (h : ∀ c c', (∀ i < k, c' i = c (σ i)) → F c = G c') :
    ∑ c ∈ cols (range k), F c = ∑ c ∈ cols (range k), G c := by
  unfold Perms at s
  --> s : ∀ i < k, σ i < k ∧ τ i < k ∧ σ (τ i) = i ∧ τ (σ i) = i
  refine sum_nbij' (fun c i => if i < k then c (σ i) else 0) (fun c i => if i < k then c (τ i) else 0) ?_ ?_ ?_ ?_
    (fun _ _ => h _ _ fun _ l => if_pos l) <;> simp +contextual [mem_cols, funext_iff, s]

theorem Perms.agree (s : Perms k σ τ) (c : Col) : Agree k (fun i => σ (m (τ i))) c ↔ Agree k m fun i => c (σ i) :=
  ⟨fun h i l => by simpa [s i l] using h _ (s i l).1, fun h i l => by simpa [s i l] using h _ (s i l).2.1⟩

section
variable {V : Type*} [Fintype V] [DecidableEq V] (x : ℕ → V)

/-- `δ_p` with leg `i` on `x i`. -/
def dots : (k p : ℕ) → (ℕ → V) → Alg V
  | 0, _, _ | 1, _, _ => 1
  | k + 2, p, x => dot (x (p / np k)) (x (k + 1)) * dots k (p % np k) fun i => x (skip (p / np k) i)

@[to_additive] theorem prod_skip {M} [CommMonoid M] (l : j ≤ k) (f : ℕ → M) :
    ∏ i ∈ range (k + 2), f i = f j * f (k + 1) * ∏ i ∈ range k, f (skip j i) := by
  rw [prod_range_succ, mul_right_comm]; congr 1
  --> ⊢ ∏ x ∈ range (k + 1), f x = f j * ∏ i ∈ range k, f (skip j i)
  induction k, l using Nat.le_induction with
  --> ⊢ ∏ x ∈ range (j + 1), f x = f j * ∏ i ∈ range j, f (skip j i)
  | base => rw [prod_range_succ_comm]; congr! 3; /-> a✝ : x✝ ∈ range j  ⊢ x✝ = skip j x✝ -/ grind [skip]
  --> ih : ∏ x ∈ range (k + 1), f x = f j * ∏ i ∈ range k, f (skip j i)
  --> ⊢ ∏ x ∈ range (k + 1 + 1), f x = f j * ∏ i ∈ range (k + 1), f (skip j i)
  | succ k l ih => rw [prod_range_succ, ih, prod_range_succ, mul_assoc, skip, if_pos l]

theorem dots_eq_prod (h : p < np k) : dots k p x = ∏ i ∈ range k with mate k p i < i, dot (x (mate k p i)) (x i) := by
  rw [prod_filter]
  --> ⊢ dots k p x = ∏ a ∈ range k, if mate k p a < a then dot (x (mate k p a)) (x a) else 1
  fun_induction dots with
  --> h : p✝ < np 0  ⊢ 1 = ∏ a ∈ range 0, if mate 0 p✝ a < a then dot (x✝ (mate 0 p✝ a)) (x✝ a) else 1
  | case1 => rfl
  --> h : p✝ < np 1  ⊢ 1 = ∏ a ∈ range 1, if mate 1 p✝ a < a then dot (x✝ (mate 1 p✝ a)) (x✝ a) else 1
  | case2 => contradiction
  | case3 k p x ih =>
    --> ih : p % np k < np k → (dots k (p % np k) fun i => x (skip (p / np k) i)) = ∏ a ∈ range k, if mate k (p % np k) a < a then dot ((fun i => x (skip (p / np k) i)) (mate k (p % np k) a)) ((fun i => x (skip (p / np k) i)) a) else 1
    --> h : p < np k.succ.succ
    --> ⊢ (dot (x (p / np k)) (x (k + 1)) * dots k (p % np k) fun i => x (skip (p / np k) i)) = ∏ a ∈ range k.succ.succ, if mate k.succ.succ p a < a then dot (x (mate k.succ.succ p a)) (x a) else 1
    have ⟨l, r⟩ := split_np h
    --> l : p / np k ≤ k;  r : p % np k < np k
    rw [ih r, prod_skip l]
    refine congrArg₂ _ ?_ (prod_congr rfl fun i hi => ?_)
    --> ⊢ dot (x (p / np k)) (x (k + 1)) = (if mate k.succ.succ p (p / np k) < p / np k then dot (x (mate k.succ.succ p (p / np k))) (x (p / np k)) else 1) * if mate k.succ.succ p (k + 1) < k + 1 then dot (x (mate k.succ.succ p (k + 1))) (x (k + 1)) else 1
    · simp [mate, addPair, addTwo_eq l, l, (l.trans k.le_succ).not_gt]
    --> i : ℕ;  hi : i ∈ range k
    --> ⊢ (if mate k (p % np k) i < i then dot ((fun i => x (skip (p / np k) i)) (mate k (p % np k) i)) ((fun i => x (skip (p / np k) i)) i) else 1) = if mate k.succ.succ p (skip (p / np k) i) < skip (p / np k) i then dot (x (mate k.succ.succ p (skip (p / np k) i))) (x (skip (p / np k) i)) else 1
    · simp only [mate, addPair, addTwo_eq l, mem_range.1 hi]
      --> ⊢ (if mate k (p % np k) i < i then dot (x (skip (p / np k) (mate k (p % np k) i))) (x (skip (p / np k) i)) else 1) = if skip (p / np k) (mate k (p % np k) i) < skip (p / np k) i then dot (x (skip (p / np k) (mate k (p % np k) i))) (x (skip (p / np k) i)) else 1
      exact if_congr (by unfold skip; split_ifs <;> omega) rfl rfl

theorem dots_eq_sum (h : p < np k) :
    dots k p x = ∑ c ∈ cols (range k), if Agree k (mate k p) c then ∏ i ∈ range k, z (x i) (c i) else 0 := by
  fun_induction dots with
  --> h : p✝ < np 0
  --> ⊢ 1 = ∑ c ∈ cols (range 0), if Agree 0 (mate 0 p✝) c then ∏ i ∈ range 0, z (x✝ i) (c i) else 0
  | case1 => simp [Agree]
  --> h : p✝ < np 1
  --> ⊢ 1 = ∑ c ∈ cols (range 1), if Agree 1 (mate 1 p✝) c then ∏ i ∈ range 1, z (x✝ i) (c i) else 0
  | case2 => contradiction
  | case3 k p x ih =>
    --> ih : p % np k < np k → (dots k (p % np k) fun i => x (skip (p / np k) i)) = ∑ c ∈ cols (range k), if Agree k (mate k (p % np k)) c then ∏ i ∈ range k, z ((fun i => x (skip (p / np k) i)) i) (c i) else 0
    --> h : p < np k.succ.succ
    --> ⊢ (dot (x (p / np k)) (x (k + 1)) * dots k (p % np k) fun i => x (skip (p / np k) i)) = ∑ c ∈ cols (range k.succ.succ), if Agree k.succ.succ (mate k.succ.succ p) c then ∏ i ∈ range k.succ.succ, z (x i) (c i) else 0
    have ⟨l, r⟩ := split_np h
    --> l : p / np k ≤ k;  r : p % np k < np k
    simp only [ih r, sum_cols_addTwo l, mate, (pairing_mate r).agree_add l, ite_and, sum_ite_eq, mem_univ, if_true, mul_sum]
    --> ⊢ (∑ i ∈ cols (range k), dot (x (p / np k)) (x (k + 1)) * if Agree k (mate k (p % np k)) i then ∏ x_1 ∈ range k, z (x (skip (p / np k) x_1)) (i x_1) else 0) = ∑ x_1 ∈ cols (range k), ∑ x_2, if Agree k (mate k (p % np k)) x_1 then ∏ i ∈ range k.succ.succ, z (x i) (addTwo k (p / np k) x_2 x_2 x_1 i) else 0
    simp only [dot, sum_mul, mul_ite, mul_zero, prod_skip l, addTwo_eq l, sum_ite_irrel, sum_const_zero]
    --> ⊢ (∑ i ∈ cols (range k), if Agree k (mate k (p % np k)) i then ∑ i_1, z (x (p / np k)) i_1 * z (x (k + 1)) i_1 * … else 0) = ∑ x_1 ∈ cols (range k), if Agree k (mate k (p % np k)) x_1 then ∑ x_2, z (x (p / np k)) x_2 * z (x (k + 1)) x_2 * ∏ i ∈ range k, z (x (skip (p / np k) i)) (addTwo k (p / np k) x_2 x_2 x_1 (skip (p / np k) i)) else 0
    congr! 6 with c _ _ a _ i hi
    --> c : Col;  a✝² : c ∈ cols (range k);  a✝¹ : Agree k (mate k (p % np k)) c;  a : Fin 3;  a✝ : a ∈ univ
    --> i : ℕ;  hi : i ∈ range k  ⊢ c i = addTwo k (p / np k) a a c (skip (p / np k) i)
    exact ((addTwo_eq l ..).2.2 i (mem_range.1 hi)).symm

theorem place_pairTen (k f) : (pairTen k f).place x = ∑ p ∈ range (np k), f p • dots k p x := by
  simp only [Ten.place_eq, pairTen, sum_smul]
  --> ⊢ ∑ x_1 ∈ cols (range k), ∑ i ∈ range (np k), (if Agree k (mate k i) x_1 then f i else 0) • ∏ i ∈ range k, z (x i) (x_1 i) = …
  exact sum_comm.trans (sum_congr rfl fun p l => by simp [dots_eq_sum x (mem_range.1 l), smul_sum])

theorem singlet_dots (k p) : dots k p x ∈ Singlet := by
  fun_induction dots <;> simp [singlet_one, singlet_dot_mul, *]

theorem singlet_pairTen (k f) : (pairTen k f).place x ∈ Singlet :=
  place_pairTen x k f ▸ sum_mem fun _ _ => Submodule.smul_mem _ _ (singlet_dots x k _)

theorem Perms.dots (s : Perms k σ τ) (h : p < np k) : dots k (MC.act k σ τ (mate k p)) x = dots k p fun i => x (σ i) := by
  have m := pairing_mate h
  --> m : Pairing k (mate k p)
  rw [dots_eq_sum _ h, dots_eq_sum _ (s.act p h).1]
  --> ⊢ (∑ c ∈ cols (range k), if Agree k (mate k ((fun p => MC.act k σ τ (mate k p)) p)) c then ∏ i ∈ range k, z (x i) (c i) else 0) = ∑ c ∈ cols (range k), if Agree k (mate k p) c then ∏ i ∈ range k, z (x (σ i)) (c i) else 0
  refine s.sum_cols _ _ fun c c' e => if_congr ?_ ?_ rfl
  --> c c' : Col;  e : ∀ i < k, c' i = c (σ i)
  --> ⊢ Agree k (mate k ((fun p => MC.act k σ τ (mate k p)) p)) c ↔ Agree k (mate k p) c'
  · rw [m.agree_congr e, ← s.agree]; /-> ⊢ Agree k (mate k ((fun p => MC.act k σ τ (mate k p)) p)) c ↔ Agree k (fun i => σ (mate k p (τ i))) c -/ exact (m.conj s).agree_rank c
  --> c c' : Col;  e : ∀ i < k, c' i = c (σ i)
  --> ⊢ ∏ i ∈ range k, z (x i) (c i) = ∏ i ∈ range k, z (x (σ i)) (c' i)
  · exact (s.prod _).symm.trans (prod_congr rfl fun i l => by rw [e i (mem_range.1 l)])

theorem Perms.place (s : Perms k σ τ) (f : ℕ → ℝ) :
    (pairTen k fun p => f (MC.act k σ τ (mate k p))).place (fun i => x (σ i)) = (pairTen k f).place x := by
  rw [place_pairTen, place_pairTen]
  --> ⊢ (∑ p ∈ range (np k), f (MC.act k σ τ (mate k p)) • MC.dots k p fun i => x (σ i)) = ∑ p ∈ range (np k), f p • MC.dots k p x
  exact (sum_congr rfl fun p l => by rw [s.dots x (mem_range.1 l)]).trans (s.act.sum _)

end

/-! ### For programs -/

/-- The possible numbers of legs of a shape. -/
abbrev IsSize (k : ℕ) : Prop := k = 2 ∨ k = 4 ∨ k = 6 ∨ k = 8 ∨ k = 10

/-- Compiles `f` once for each size. -/
def bySize {α : Type*} (k : ℕ) (f : ℕ → α) : α :=
  if k = 4 then f 4 else if k = 6 then f 6 else if k = 8 then f 8 else if k = 10 then f 10 else f 2

theorem bySize_eq {α} (h : IsSize k) (f : ℕ → α) : bySize k f = f k := by grind [bySize]

def AllSizes (P : ℕ → Prop) : Prop := P 2 ∧ P 4 ∧ P 6 ∧ P 8 ∧ P 10

theorem AllSizes.get {P} (h : AllSizes P) (s : IsSize k) : P k := by grind [AllSizes]

def Tab.npTab (k : ℕ) : ℕ := np k

@[code] theorem Tab.npTab_table : Table npTab 17 := ⟨⟩

@[code] theorem Tab.npTab_code (k) : npTab k = if k - 2 < k then (k - 1) * npTab (k - 2) else 1 := by
  rcases k with _ | _ | k <;> simp [npTab, np]

@[code] theorem np_code (k) : np k = Tab.npTab k := rfl

@[code] theorem np_lit (k) : np (lit k) = if k - 2 < k then (k - 1) * np (k - 2) else 1 := Tab.npTab_code k

end
end MC
end

section -- Tab.Key
/-! One word that determines up to ten sites, modulo translations. -/

namespace MC
open Dimer Finset Ex
noncomputable section

namespace Tab

def ins (a : ℕ) : List ℕ → List ℕ
  | [] => [a]
  | b :: l => min a b :: ins (max a b) l

def sort : List ℕ → List ℕ
  | [] => []
  | a :: l => ins a (sort l)

def lin (d : Plane) : ℤ := d.1 + 272 * d.2

def strides (e : ℕ) : ℕ := (lin (turn (e / 2) (1 - e % 2, e % 2)) + 2 ^ 32).toNat

@[code] theorem strides_table : Table strides 16 := ⟨⟩

/-- Orders the sites after turning them. -/
def line (o c : ℕ) : ℕ :=
  (c % 256 * (strides (2 * (o % 8)) % 2 ^ 32) + c / 256 % 256 * (strides (2 * (o % 8) + 1) % 2 ^ 32) + 2 ^ 20) % 2 ^ 32

/-- The combinatorial number system, on the short offsets. -/
@[irreducible] def gapTab (e : ℕ) : ℕ :=
  let d := e % 2732 + 10
  if d % 272 ≤ 20 then foldU 9 (fun i r => if i ≤ e / 2732 then r * (230 - d % 272 - d / 272 * 21 + i) / (i + 1) else r) 1 else 2 ^ 52

@[code] theorem gapTab_table : Table gapTab (9 * 2732) := ⟨⟩

def gap (n d : ℕ) : ℕ := gapTab (2732 * n + min d 2731)

def gaps : List ℕ → ℕ
  | [] => 0
  | d :: l => gap l.length d + gaps l

def encode : List ℕ → ℕ
  | [] => 0
  | a :: l => gaps (l.map (· - a))

def lines (o : ℕ) (c : ℕ → ℕ) : ℕ → List ℕ
  | 0 => []
  | k + 1 => line o (c k) :: lines o c k

/-- The turn that brings the centroid to a fundamental domain. -/
@[irreducible] def frameTab (e : ℕ) : ℕ :=
  let k := e / 100 * 2; let x := e % 10; let y := e / 10 % 10
  let flips a b := (if k < 2 * a then 1 else 0) + if k < 2 * b then 2 else 0
  if min x (k - x) < min y (k - y) then 4 + flips y x else flips x y

@[code] theorem frameTab_table : Table frameTab 600 := ⟨⟩

def frame (k : ℕ) (c : ℕ → ℕ) : ℕ :=
  frameTab (50 * k + (sumU k fun i => c i % 256) % k + 10 * ((sumU k fun i => c i / 256 % 256) % k)) % 8

def keyOf (k : ℕ) (c : ℕ → ℕ) : ℕ := 8 * encode (sort (lines (frame k c) c k)) + frame k c

/-- A subtraction without a test. -/
def less (a b : ℕ) : ℕ := sealed ((2 ^ 32 + a - b) % 2 ^ 32)

/-- g++ would branch on a `min` and `max` of the same numbers. -/
def quickIns (a : ℕ) : List ℕ → List ℕ
  | [] => [a]
  | b :: l => min a b :: quickIns (less (a + b) (min a b)) l

def quickEncode : List ℕ → ℕ
  | [] => 0
  | a :: l => keep (gapTab (24586 + a % 2)) <| gaps (l.map (less · a))

@[code] theorem inv8_code (g) : inv8 g = g % 2 * (1 + g / 4 % 2) + g / 2 % 2 * (2 - g / 4 % 2) + 4 * (g / 4 % 2) := by
  simp only [inv8, show g / 4 % 2 = g % 8 / 4 ∧ g / 2 % 2 = g % 8 % 4 / 2 by omega]
  --> ⊢ (if g % 8 = 5 then 6 else if g % 8 = 6 then 5 else g % 8) = g % 2 * (1 + g % 8 / 4) + g % 8 % 4 / 2 * (2 - g % 8 / 4) + 4 * (g % 8 / 4)
  rw [show g % 2 = g % 8 % 2 by omega]
  --> ⊢ … = g % 8 % 2 * (1 + g % 8 / 4) + g % 8 % 4 / 2 * (2 - g % 8 / 4) + 4 * (g % 8 / 4)
  have : g % 8 < 8 := by omega
  generalize g % 8 = o at *; revert o; /-> ⊢ ∀ o < 8, (if o = 5 then 6 else if o = 6 then 5 else o) = o % 2 * (1 + o / 4) + o % 4 / 2 * (2 - o / 4) + 4 * (o / 4) -/ decide

def keyWords (k u v w : ℕ) : ℕ := keyOf k fun i => (if i / 4 = 0 then u else if i / 4 = 1 then v else w) / 65536 ^ (i % 4) % 65536

@[code] theorem keyWords_fn (k) : Fn (keyWords (lit k)) := ⟨⟩

@[code] def keyAny (k u v w : ℕ) : ℕ := bySize k (keyWords · u v w)

@[code] theorem keyAny_lit (k u v w) : keyAny (lit k) u v w = bySize k (keyWords · u v w) := rfl

/-- Evaluates `c` below `k`, inline, and touches only small tables. -/
def key (k : ℕ) (c : ℕ → ℕ) : ℕ :=
  let word a := sumUpTo 4 (k - 4 * a) fun i => c (4 * a + i) % 65536 * 65536 ^ i
  keyAny k (word 0) (word 1) (word 2)

def KeyChecks : Prop := ∀ n < 9, 2 ^ 52 ≤ gap n 2731 ∧
  ∀ d < 2731, gap n d < 2 ^ 52 → let s := ∑ m ∈ range (n + 1), gap m d; ∀ e < d, s < gap n e

/-- The rank of site `i`, after turning. -/
def order (k o : ℕ) (c : ℕ → ℕ) (i : ℕ) : ℕ := let a := line o (c i); sumUpTo 10 k fun j => if line o (c j) < a then 1 else 0

def pts (k : ℕ) (c : ℕ → ℕ) : Multiset Plane := (Multiset.range k).map fun i => pl (c i)

def Like (A B : Multiset Plane) : Prop := ∃ v, A.map (· + v) = B

variable {k o a b : ℕ} {l l' : List ℕ} {c c' : ℕ → ℕ} {A B C : Multiset Plane}

theorem Like.symm : Like A B → Like B A := fun ⟨v, h⟩ => ⟨-v, by simp [← h]⟩

theorem Like.trans : Like A B → Like B C → Like A C := fun ⟨v, h⟩ ⟨w, e⟩ => ⟨v + w, by simp [← h, ← e, add_assoc]⟩

theorem Like.turn (o) : Like A B → Like (A.map (turn o)) (B.map (turn o)) := fun ⟨v, h⟩ => ⟨Dimer.turn o v, by simp [← h, turn_add]⟩

theorem sort_eq (l) : sort l = l.insertionSort (· ≤ ·) := by
  have (a l) (h : l.Pairwise (· ≤ ·)) : ins a l = l.orderedInsert (· ≤ ·) a := by
    fun_induction ins with
    --> h : List.Pairwise (fun x1 x2 => x1 ≤ x2) []  ⊢ [a✝] = List.orderedInsert (fun x1 x2 => x1 ≤ x2) a✝ []
    | case1 => rfl
    --> b : ℕ
    --> ih : List.Pairwise (fun x1 x2 => x1 ≤ x2) l → ins (max a b) l = List.orderedInsert (fun x1 x2 => x1 ≤ x2) (max a b) l
    --> h : List.Pairwise (fun x1 x2 => x1 ≤ x2) (b :: l)
    --> ⊢ min a b :: ins (max a b) l = List.orderedInsert (fun x1 x2 => x1 ≤ x2) a (b :: l)
    | case2 a b l ih => rw [ih h.tail]; /-> ⊢ min a b :: List.orderedInsert (fun x1 x2 => x1 ≤ x2) (max a b) l = … -/ cases l <;> grind
  induction l with
  --> ⊢ sort [] = List.insertionSort (fun x1 x2 => x1 ≤ x2) []
  | nil => rfl
  --> a : ℕ;  ih : sort l = List.insertionSort (fun x1 x2 => x1 ≤ x2) l
  --> ⊢ sort (a :: l) = List.insertionSort (fun x1 x2 => x1 ≤ x2) (a :: l)
  | cons a l ih => rw [sort, ih, this _ _ (l.pairwise_insertionSort _)]; /-> ⊢ List.orderedInsert (fun x1 x2 => x1 ≤ x2) a (List.insertionSort (fun x1 x2 => x1 ≤ x2) l) = … -/ rfl

theorem pairwise_sort (l) : (sort l).Pairwise (· ≤ ·) := sort_eq l ▸ l.pairwise_insertionSort _

theorem quickSort_eq (h : ∀ a ∈ l, a < 2 ^ 32) : l.foldr quickIns [] = sort l := by
  have (a l) (h : ∀ b ∈ a :: l, b < 2 ^ 32) : quickIns a l = ins a l := by
    fun_induction ins with
    --> h : ∀ b ∈ [a✝], b < 2 ^ 32  ⊢ quickIns a✝ [] = [a✝]
    | case1 => rfl
    | case2 a b l ih =>
      --> b : ℕ;  ih : (∀ b_1 ∈ max a b :: l, b_1 < 2 ^ 32) → quickIns (max a b) l = ins (max a b) l
      --> h : ∀ b_1 ∈ a :: b :: l, b_1 < 2 ^ 32  ⊢ quickIns a (b :: l) = min a b :: ins (max a b) l
      simp only [List.forall_mem_cons] at h ih
      --> h : a < 2 ^ 32 ∧ b < 2 ^ 32 ∧ ∀ x ∈ l, x < 2 ^ 32
      --> ih : (max a b < 2 ^ 32 ∧ ∀ x ∈ l, x < 2 ^ 32) → quickIns (max a b) l = ins (max a b) l
      rw [quickIns, show less (a + b) (min a b) = max a b by rw [less, sealed_eq]; omega, ih ⟨by omega, h.2.2⟩]
  induction l with
  --> h : ∀ a ∈ [], a < 2 ^ 32  ⊢ List.foldr quickIns [] [] = sort []
  | nil => rfl
  --> a : ℕ;  ih : (∀ a ∈ l, a < 2 ^ 32) → List.foldr quickIns [] l = sort l
  --> h : ∀ a_1 ∈ a :: l, a_1 < 2 ^ 32  ⊢ List.foldr quickIns [] (a :: l) = sort (a :: l)
  | cons a l ih => rw [List.foldr_cons, ih (List.forall_mem_cons.1 h).2, this _ _ (by simpa [sort_eq] using h), sort]

@[code] theorem keyOf_code (k c) : keyOf k c = 8 * quickEncode ((lines (frame k c) c k).foldr quickIns []) + frame k c := by
  have h (o) : ∀ a ∈ lines o c k, a < 2 ^ 32 := k.rec (by simp [lines]) fun _ h => List.forall_mem_cons.2 ⟨Nat.mod_lt _ (by decide), h⟩
  suffices ∀ l : List ℕ, l.Pairwise (· ≤ ·) → (∀ a ∈ l, a < 2 ^ 32) → quickEncode l = encode l by
    --> this : ∀ (l : List ℕ), List.Pairwise (fun x1 x2 => x1 ≤ x2) l → (∀ a ∈ l, a < 2 ^ 32) → quickEncode l = encode l
    rw [keyOf, quickSort_eq (h _), this _ (pairwise_sort _) (by simpa [sort_eq] using h _)]
  rintro _ (_ | ⟨p, _⟩) h; /-> h : ∀ a ∈ [], a < 2 ^ 32  ⊢ quickEncode [] = encode [] -/ rfl
  --> l✝ : List ℕ;  p : ∀ a' ∈ l✝, a✝¹ ≤ a';  a✝ : List.Pairwise (fun x1 x2 => x1 ≤ x2) l✝
  --> h : ∀ a ∈ a✝¹ :: l✝, a < 2 ^ 32  ⊢ quickEncode (a✝¹ :: l✝) = encode (a✝¹ :: l✝)
  rw [quickEncode, keep_eq, encode, List.map_congr_left fun b m => ?_]
  --> b : ℕ;  m : b ∈ l✝  ⊢ less b a✝¹ = b - a✝¹
  have := p b m; have := h b (.tail _ m); rw [less, sealed_eq]; /-> this✝ : a✝¹ ≤ b;  this : b < 2 ^ 32  ⊢ (2 ^ 32 + b - a✝¹) % 2 ^ 32 = b - a✝¹ -/ omega

theorem line_eq (h : a < 65536) (o) : line o a = lin (turn o (pl a)) + 2 ^ 20 := by
  have l : a / 256 < 256 := by omega
  have e (o : ℕ) : strides (2 * o) = (lin (turn o (1, 0)) + 2 ^ 32).toNat ∧ strides (2 * o + 1) = (lin (turn o (0, 1)) + 2 ^ 32).toNat := by
    simp [strides, Nat.mul_add_div]
  have b {x y : ℤ} (h : 0 ≤ x ∧ x < 256 ∧ 0 ≤ y ∧ y < 256) : -2 ^ 20 ≤ lin (turn o (x, y)) ∧ lin (turn o (x, y)) < 2 ^ 20 := by
    simp only [turn, lin]; split_ifs <;> dsimp only [Prod.swap] <;> omega
  have c (x y : ℤ) : x * lin (turn o (1, 0)) + y * lin (turn o (0, 1)) = lin (turn o (x, y)) := by
    simp only [turn, lin]; split_ifs <;> dsimp only [Prod.swap] <;> ring
  have m {z : ℤ} (h : -2 ^ 20 ≤ z) : ((z + 2 ^ 32).toNat % 2 ^ 32 : ℕ) ≡ z [ZMOD 2 ^ 32] := by unfold Int.ModEq; /-> ⊢ ↑((z + 2 ^ 32).toNat % 2 ^ 32) % 2 ^ 32 = z % 2 ^ 32 -/ omega
  rw [line, (e _).1, (e _).2, turn_mod, turn_mod, Nat.mod_eq_of_lt l, Int.natCast_mod, Nat.cast_add, Nat.cast_add, Nat.cast_mul, Nat.cast_mul]
  --> ⊢ (↑(a % 256) * ↑((lin (turn o (1, 0)) + 2 ^ 32).toNat % 2 ^ 32) + ↑(a / 256) * ↑((lin (turn o (0, 1)) + 2 ^ 32).toNat % 2 ^ 32) + ↑(2 ^ 20)) % ↑(2 ^ 32) = lin (turn o (pl a)) + 2 ^ 20
  refine Eq.trans ((((m (b (by decide)).1).mul_left _).add ((m (b (by decide)).1).mul_left _)).add_right _) ?_
  --> ⊢ (↑(a % 256) * lin (turn o (1, 0)) + ↑(a / 256) * lin (turn o (0, 1)) + ↑(2 ^ 20)) % 2 ^ 32 = lin (turn o (pl a)) + 2 ^ 20
  have := @b ↑(a % 256) ↑(a / 256) (by omega)
  --> this : -2 ^ 20 ≤ lin (turn o (↑(a % 256), ↑(a / 256))) ∧ lin (turn o (↑(a % 256), ↑(a / 256))) < 2 ^ 20
  rw [c]; /-> ⊢ (lin (turn o (↑(a % 256), ↑(a / 256))) + ↑(2 ^ 20)) % 2 ^ 32 = lin (turn o (pl a)) + 2 ^ 20 -/ exact Int.emod_eq_of_lt (by omega) (by omega)

theorem sort_lines (h : ∀ i < k, c i < 65536) (o) (a : ℕ) :
    Multiset.map Nat.cast ((sort (lines o c k)).map (· + a)) = (pts k c).map fun p => lin (turn o p) + (2 ^ 20 + a) := by
  rw [sort_eq, Multiset.coe_eq_coe.2 ((List.perm_insertionSort ..).map _)]
  --> ⊢ Multiset.map Nat.cast ↑(List.map (fun x => x + a) (lines o c k)) = …
  induction k with
  --> h : ∀ i < 0, c i < 65536
  --> ⊢ Multiset.map Nat.cast ↑(List.map (fun x => x + a) (lines o c 0)) = Multiset.map … (pts 0 c)
  | zero => rfl
  | succ k ih =>
    --> ih : (∀ i < k, c i < 65536) → Multiset.map Nat.cast ↑(List.map (fun x => x + a) (lines o c k)) = Multiset.map (fun p => lin (turn o p) + (2 ^ 20 + ↑a)) (pts k c)
    --> h : ∀ i < k + 1, c i < 65536
    --> ⊢ Multiset.map Nat.cast ↑(List.map (fun x => x + a) (lines o c (k + 1))) = Multiset.map … (pts (k + 1) c)
    rw [Nat.forall_lt_succ_right] at h
    --> h : (∀ m < k, c m < 65536) ∧ c k < 65536
    rw [lines, List.map_cons, ← Multiset.cons_coe, Multiset.map_cons, ih h.1]
    --> ⊢ ↑(line o (c k) + a) ::ₘ Multiset.map … (pts k c) = Multiset.map (fun p => lin (turn o p) + (2 ^ 20 + ↑a)) (pts (k + 1) c)
    rw [pts, pts, Multiset.range_succ, Multiset.map_cons, Multiset.map_cons, Nat.cast_add, line_eq h.2, add_assoc]

theorem encode_map (l : List ℕ) (a) : encode (l.map (· + a)) = encode l := by
  cases l <;> simp [encode, Function.comp_def, Nat.add_sub_add_right]

theorem KeyChecks.lt (K : KeyChecks) (l : k < 9) (h : gap k b < 2 ^ 52) : a < b → ∑ m ∈ range (k + 1), gap m b < gap k a :=
  (K k l).2 b (not_le.1 fun e => (K k l).1.not_gt (by rwa [gap, min_eq_right e] at h)) h a

theorem gaps_le (K : KeyChecks) (s : (a :: l).Pairwise (· ≤ ·)) (n : l.length < 10) (h : gaps l < 2 ^ 52) :
    gaps (a :: l) ≤ ∑ m ∈ range (l.length + 1), gap m a := by
  induction l generalizing a with
  --> s : List.Pairwise (fun x1 x2 => x1 ≤ x2) [a];  n : [].length < 10;  h : gaps [] < 2 ^ 52
  --> ⊢ gaps [a] ≤ ∑ m ∈ range ([].length + 1), gap m a
  | nil => rfl
  | cons b l ih =>
    --> b : ℕ
    --> ih : ∀ {a : ℕ}, List.Pairwise (fun x1 x2 => x1 ≤ x2) (a :: l) → l.length < 10 → gaps l < 2 ^ 52 → gaps (a :: l) ≤ ∑ m ∈ range (l.length + 1), gap m a
    --> s : List.Pairwise (fun x1 x2 => x1 ≤ x2) (a :: b :: l);  n : (b :: l).length < 10
    --> h : gaps (b :: l) < 2 ^ 52  ⊢ gaps (a :: b :: l) ≤ ∑ m ∈ range ((b :: l).length + 1), gap m a
    grw [gaps, sum_range_succ_comm, ih s.tail (Nat.lt_of_succ_lt n) (le_add_self.trans_lt h), add_le_add_iff_left]
    --> ⊢ ∑ m ∈ range (l.length + 1), gap m b ≤ ∑ x ∈ range (b :: l).length, gap x a
    obtain rfl | e := (List.rel_of_pairwise_cons s List.mem_cons_self).eq_or_lt; /-> s : List.Pairwise (fun x1 x2 => x1 ≤ x2) (a :: a :: l);  n : (a :: l).length < 10;  h : gaps (a :: l) < 2 ^ 52  ⊢ ∑ m ∈ range (l.length + 1), gap m a ≤ ∑ x ∈ range (a :: l).length, gap x a -/ rfl
    --> e : a < b
    grw [K.lt (Nat.lt_of_succ_lt_succ n) (le_self_add.trans_lt h) e]; /-> ⊢ gap l.length a ≤ ∑ x ∈ range (b :: l).length, gap x a -/ simp [sum_range_succ]

theorem gaps_inj (K : KeyChecks) (s : l.Pairwise (· ≤ ·)) (s' : l'.Pairwise (· ≤ ·)) (n : l.length < 10) (m : l.length = l'.length)
    (h : gaps l < 2 ^ 52) (e : gaps l = gaps l') : l = l' := by
  induction l generalizing l' with
  --> s : List.Pairwise (fun x1 x2 => x1 ≤ x2) [];  n : [].length < 10;  m : [].length = l'.length
  --> h : gaps [] < 2 ^ 52;  e : gaps [] = gaps l'  ⊢ [] = l'
  | nil => exact (List.length_eq_zero_iff.1 m.symm).symm
  | cons a l ih =>
    --> a : ℕ
    --> ih : ∀ {l' : List ℕ}, List.Pairwise (fun x1 x2 => x1 ≤ x2) l → List.Pairwise (fun x1 x2 => x1 ≤ x2) l' → l.length < 10 → l.length = l'.length → gaps l < 2 ^ 52 → gaps l = gaps l' → l = l'
    --> s : List.Pairwise (fun x1 x2 => x1 ≤ x2) (a :: l);  n : (a :: l).length < 10
    --> m : (a :: l).length = l'.length;  h : gaps (a :: l) < 2 ^ 52;  e : gaps (a :: l) = gaps l'
    --> ⊢ a :: l = l'
    obtain _ | ⟨b, l'⟩ := l'; /-> s' : List.Pairwise (fun x1 x2 => x1 ≤ x2) [];  m : (a :: l).length = [].length;  e : gaps (a :: l) = gaps []  ⊢ a :: l = [] -/ cases m
    --> b : ℕ;  s' : List.Pairwise (fun x1 x2 => x1 ≤ x2) (b :: l');  m : (a :: l).length = (b :: l').length
    --> e : gaps (a :: l) = gaps (b :: l')  ⊢ a :: l = b :: l'
    replace m : l.length = l'.length := Nat.succ.inj m
    have p := gaps_le K s; have q := gaps_le K s'; have := @K.lt l'.length a b; have := @K.lt l'.length b a
    --> p : l.length < 10 → gaps l < 2 ^ 52 → gaps (a :: l) ≤ ∑ m ∈ range (l.length + 1), gap m a
    --> q : l'.length < 10 → gaps l' < 2 ^ 52 → gaps (b :: l') ≤ ∑ m ∈ range (l'.length + 1), gap m b
    --> this✝ : l'.length < 9 → gap l'.length b < 2 ^ 52 → a < b → ∑ m ∈ range (l'.length + 1), gap m b < gap l'.length a
    --> this : l'.length < 9 → gap l'.length a < 2 ^ 52 → b < a → ∑ m ∈ range (l'.length + 1), gap m a < gap l'.length b
    simp only [gaps, m, List.length_cons] at p q h e n
    --> q : l'.length < 10 → gaps l' < 2 ^ 52 → gap l'.length b + gaps l' ≤ ∑ m ∈ range (l'.length + 1), gap m b
    --> p : l'.length < 10 → gaps l < 2 ^ 52 → gap l'.length a + gaps l ≤ ∑ x ∈ range (l'.length + 1), gap x a
    --> h : gap l'.length a + gaps l < 2 ^ 52;  e : gap l'.length a + gaps l = gap l'.length b + gaps l'
    --> n : l'.length + 1 < 10
    obtain rfl : a = b := by clear ih; omega
    --> ⊢ a :: l = a :: l'
    clear * - ih s s' h e n m
    rw [ih s.tail s'.tail (by omega) m (by omega) (Nat.add_left_cancel e)]; /-> ⊢ a :: (a :: l').tail = a :: l' -/ rfl

theorem encode_inj (K : KeyChecks) (s : l.Pairwise (· ≤ ·)) (s' : l'.Pairwise (· ≤ ·)) (n : l.length ≤ 10) (m : l.length = l'.length)
    (h : encode l < 2 ^ 52) (e : encode l = encode l') : ∃ a b, l.map (· + a) = l'.map (· + b) := by
  obtain ⟨_ | @⟨a, l, p, t⟩, _ | @⟨b, l', q, t'⟩⟩ := And.intro s s'
  --> s : List.Pairwise (fun x1 x2 => x1 ≤ x2) [];  n : [].length ≤ 10;  h : encode [] < 2 ^ 52
  --> s' : List.Pairwise (fun x1 x2 => x1 ≤ x2) [];  m : [].length = [].length;  e : encode [] = encode []
  --> ⊢ ∃ a b, List.map (fun x => x + a) [] = List.map (fun x => x + b) []
  · exact ⟨0, 0, rfl⟩
  --> s : List.Pairwise (fun x1 x2 => x1 ≤ x2) [];  n : [].length ≤ 10;  h : encode [] < 2 ^ 52;  b : ℕ
  --> q : ∀ a' ∈ l', b ≤ a';  t' : List.Pairwise (fun x1 x2 => x1 ≤ x2) l'
  --> s' : List.Pairwise (fun x1 x2 => x1 ≤ x2) (b :: l');  m : [].length = (b :: l').length
  --> e : encode [] = encode (b :: l')
  --> ⊢ ∃ a b_1, List.map (fun x => x + a) [] = List.map (fun x => x + b_1) (b :: l')
  · cases m
  --> a : ℕ;  p : ∀ a' ∈ l, a ≤ a';  t : List.Pairwise (fun x1 x2 => x1 ≤ x2) l
  --> s : List.Pairwise (fun x1 x2 => x1 ≤ x2) (a :: l);  n : (a :: l).length ≤ 10
  --> h : encode (a :: l) < 2 ^ 52;  s' : List.Pairwise (fun x1 x2 => x1 ≤ x2) []
  --> m : (a :: l).length = [].length;  e : encode (a :: l) = encode []
  --> ⊢ ∃ a_1 b, List.map (fun x => x + a_1) (a :: l) = List.map (fun x => x + b) []
  · cases m
  --> a : ℕ;  p : ∀ a' ∈ l, a ≤ a';  t : List.Pairwise (fun x1 x2 => x1 ≤ x2) l
  --> s : List.Pairwise (fun x1 x2 => x1 ≤ x2) (a :: l);  n : (a :: l).length ≤ 10
  --> h : encode (a :: l) < 2 ^ 52;  b : ℕ;  q : ∀ a' ∈ l', b ≤ a'
  --> t' : List.Pairwise (fun x1 x2 => x1 ≤ x2) l';  s' : List.Pairwise (fun x1 x2 => x1 ≤ x2) (b :: l')
  --> m : (a :: l).length = (b :: l').length;  e : encode (a :: l) = encode (b :: l')
  --> ⊢ ∃ a_1 b_1, List.map (fun x => x + a_1) (a :: l) = List.map (fun x => x + b_1) (b :: l')
  have {l : List ℕ} {a} (h : ∀ x ∈ l, a ≤ x) (b) : l.map (· + b) = (l.map (· - a)).map (· + (a + b)) := by simp; /-> ⊢ ∀ a_1 ∈ l, a_1 + b = a_1 - a + (a + b) -/ grind
  refine ⟨b, a, ?_⟩
  --> ⊢ List.map (fun x => x + b) (a :: l) = List.map (fun x => x + a) (b :: l')
  rw [List.map_cons, List.map_cons, this p, this q, add_comm a, gaps_inj K (t.map (· - a) fun _ _ h => Nat.sub_le_sub_right h a)
    (t'.map (· - b) fun _ _ h => Nat.sub_le_sub_right h b) (by rwa [List.length_map]) (by simpa using m) h e]

theorem key_ext (h : ∀ i < k, c i = c' i) : key k c = key k c' := by
  simp only [key, sumUpTo_eq]; congr! 4 with i m i m i m <;> exact h _ (by rw [mem_range] at m; omega)

theorem key_eq (n : IsSize k) : key k c / 8 = encode (sort (lines (frame k c) c k)) ∧ key k c % 8 = frame k c := by
  suffices key k c = keyOf k c from (Nat.div_mod_unique (by decide)).2 ⟨this ▸ add_comm .., Nat.mod_lt _ (by decide)⟩
  --> ⊢ key k c = keyOf k c
  have {c' : ℕ → ℕ} (h : ∀ i < k, c' i = c i % 65536) : keyOf k c' = keyOf k c := by
    replace h (i) (l : i ∈ range k) : c' i % 256 = c i % 256 ∧ c' i / 256 % 256 = c i / 256 % 256 := by rw [h i (mem_range.1 l)]; /-> ⊢ c i % 65536 % 256 = c i % 256 ∧ c i % 65536 / 256 % 256 = c i / 256 % 256 -/ omega
    have (o : ℕ) : lines o c' k = lines o c k := by clear n; induction k <;> simp_all [lines, line, le_of_lt]
    simp +contextual only [keyOf, this, frame, sumU_eq, h]
  rw [key, keyAny, bySize_eq n]
  --> ⊢ keyWords k ((fun a => sumUpTo 4 (k - 4 * a) fun i => c (4 * a + i) % 65536 * 65536 ^ i) 0) ((fun a => sumUpTo 4 (k - 4 * a) fun i => c (4 * a + i) % 65536 * 65536 ^ i) 1) ((fun a => sumUpTo 4 (k - 4 * a) fun i => c (4 * a + i) % 65536 * 65536 ^ i) 2) = keyOf k c
  refine this fun i l => ?_
  --> i : ℕ;  l : i < k
  --> ⊢ (if i / 4 = 0 then … 0 else if i / 4 = 1 then … 1 else … 2) / 65536 ^ (i % 4) % 65536 = c i % 65536
  have := digit_sum (B := 65536) (f := fun j => c (4 * (i / 4) + j) % 65536) (by omega) (show i % 4 < min (k - 4 * (i / 4)) 4 by omega)
  --> this : (∑ j ∈ range (min (k - 4 * (i / 4)) 4), c (4 * (i / 4) + j) % 65536 * 65536 ^ j) / 65536 ^ (i % 4) % 65536 = c (4 * (i / 4) + i % 4) % 65536
  rw [Nat.div_add_mod] at this
  --> this : … = c i % 65536
  rw [← this, ← sumUpTo_eq]
  --> ⊢ … = (sumUpTo 4 (k - 4 * (i / 4)) fun j => c (4 * (i / 4) + j) % 65536 * 65536 ^ j) / 65536 ^ (i % 4) % 65536
  obtain e | e | e : i / 4 = 0 ∨ i / 4 = 1 ∨ i / 4 = 2 := by omega
  all_goals rw [e]; rfl

theorem keyAny_eq (n : IsSize k) (w : ℕ → ℕ) (h : ∀ i < k, w (i / 4) / 2 ^ (16 * (i % 4)) % 2 ^ 16 = c i) : keyAny k (w 0) (w 1) (w 2) = key k c := by
  have e (c) : keyOf k c = key k c := by have := key_eq (c := c) n; unfold keyOf; /-> this : key k c / 8 = encode (sort (lines (frame k c) c k)) ∧ key k c % 8 = frame k c  ⊢ 8 * encode (sort (lines (frame k c) c k)) + frame k c = key k c -/ omega
  rw [keyAny, bySize_eq n, keyWords, e, ← key_ext h]
  --> ⊢ (key k fun i => (if i / 4 = 0 then w 0 else if i / 4 = 1 then w 1 else w 2) / 65536 ^ (i % 4) % 65536) = key k fun i => w (i / 4) / 2 ^ (16 * (i % 4)) % 2 ^ 16
  exact key_ext fun i l => have : i < 10 := (by omega); by interval_cases i <;> rfl

theorem key_congr (n : IsSize k) (h : ∀ i < k, c i < 65536) (h' : ∀ i < k, c' i < 65536) (e : Like (pts k c) (pts k c')) :
    key k c = key k c' := by
  obtain ⟨v, e⟩ := e
  --> v : Plane;  e : Multiset.map (fun x => x + v) (pts k c) = pts k c'
  have f : frame k c' = frame k c := by
    have {c : ℕ → ℕ} (h : ∀ i < k, c i < 65536) : (pts k c).sum = (↑(sumU k (c · % 256)), ↑(sumU k (c · / 256 % 256))) := by
      simp only [sumU_eq, Nat.cast_sum, prod_mk_sum]
      --> ⊢ (pts k c).sum = ∑ x ∈ range k, (↑(c x % 256), ↑(c x / 256 % 256))
      exact sum_congr (s₁ := range k) rfl fun i l => by rw [Nat.mod_eq_of_lt (Nat.div_lt_of_lt_mul (h i (mem_range.1 l)))]; /-> i : ℕ;  l : i ∈ range k  ⊢ pl (c i) = (↑(c i % 256), ↑(c i / 256)) -/ rfl
    have e := congrArg Multiset.sum e
    --> e : (Multiset.map (fun x => x + v) (pts k c)).sum = (pts k c').sum
    rw [Multiset.sum_map_add, Multiset.map_id', this h, this h'] at e
    --> e : (↑(sumU k fun x => c x % 256), ↑(sumU k fun x => c x / 256 % 256)) + (Multiset.map (fun x => v) (pts k c)).sum = (↑(sumU k fun x => c' x % 256), ↑(sumU k fun x => c' x / 256 % 256))
    have {a b : ℕ} {z : ℤ} (h : a + k * z = b) : b % k = a % k := by zify; /-> ⊢ ↑b % ↑k = ↑a % ↑k -/ simp [← h]
    simp [pts, Prod.ext_iff, -sumU_eq] at e
    --> e : ↑(sumU k fun x => c x % 256) + ↑k * v.1 = ↑(sumU k fun x => c' x % 256) ∧ ↑(sumU k fun x => c x / 256 % 256) + ↑k * v.2 = ↑(sumU k fun x => c' x / 256 % 256)
    rw [frame, this e.1, this e.2, frame]
  refine Nat.ext_div_mod (n := 8) ?_ ?_ <;> simp only [key_eq n, f]
  --> ⊢ encode (sort (lines (frame k c) c k)) = encode (sort (lines (frame k c) c' k))
  generalize frame k c = o
  --> o : ℕ  ⊢ encode (sort (lines o c k)) = encode (sort (lines o c' k))
  rw [← encode_map _ (lin (turn o v)).toNat, ← encode_map (sort (lines o c' k)) (-lin (turn o v)).toNat]
  --> ⊢ encode (List.map (fun x => x + (lin (turn o v)).toNat) (sort (lines o c k))) = encode (List.map (fun x => x + (-lin (turn o v)).toNat) (sort (lines o c' k)))
  refine congrArg _ (List.Perm.eq_of_pairwise' (r := (· ≤ ·)) ((pairwise_sort _).map _ (by simp)) ((pairwise_sort _).map _ (by simp))
    (Multiset.coe_eq_coe.1 (Multiset.map_injective (Nat.cast_injective (R := ℤ)) ?_)))
  --> ⊢ Multiset.map Nat.cast ↑… = Multiset.map Nat.cast ↑…
  rw [sort_lines h, sort_lines h', ← e, Multiset.map_map]
  --> ⊢ Multiset.map (fun p => lin (turn o p) + (2 ^ 20 + ↑(lin (turn o v)).toNat)) (pts k c) = Multiset.map ((fun p => lin (turn o p) + (2 ^ 20 + ↑(-lin (turn o v)).toNat)) ∘ fun x => x + v) (pts k c)
  exact Multiset.map_congr rfl fun p _ => by simp only [Function.comp, turn_add, lin, Prod.fst_add, Prod.snd_add]; /-> p : ℤ × ℤ;  x✝ : p ∈ pts k c  ⊢ (turn o p).1 + 272 * (turn o p).2 + (2 ^ 20 + ↑((turn o v).1 + 272 * (turn o v).2).toNat) = (turn o p).1 + (turn o v).1 + 272 * ((turn o p).2 + (turn o v).2) + (2 ^ 20 + ↑(-((turn o v).1 + 272 * (turn o v).2)).toNat) -/ omega

theorem key_inj (K : KeyChecks) (n : IsSize k) (h : ∀ i < k, c i % 256 < 16 ∧ c i < 4096) (h' : ∀ i < k, c' i < 65536)
    (l : key k c / 8 < 2 ^ 52) (e : key k c / 8 = key k c' / 8) : Like ((pts k c).map (turn (key k c))) ((pts k c').map (turn (key k c'))) := by
  have len (o c) : (sort (lines o c k)).length = k := by rw [sort_eq, List.length_insertionSort]; clear * -; /-> ⊢ (lines o c k).length = k -/ induction k <;> simp [lines, *]
  simp only [key_eq n] at l e
  --> l : encode (sort (lines (frame k c) c k)) < 2 ^ 52
  --> e : encode (sort (lines (frame k c) c k)) = encode (sort (lines (frame k c') c' k))
  obtain ⟨a, b, e⟩ := encode_inj K (pairwise_sort _) (pairwise_sort _) (by rw [len]; clear * - n; omega) (by rw [len, len]) l e
  --> a b : ℕ
  --> e : List.map (fun x => x + a) (sort (lines (frame k c) c k)) = List.map (fun x => x + b) (sort (lines (frame k c') c' k))
  replace e := (e ▸ sort_lines (fun i l => (h i l).2.trans (by decide)) _ a).symm.trans (sort_lines h' _ b)
  --> e : Multiset.map (fun p => lin (turn (frame k c) p) + (2 ^ 20 + ↑a)) (pts k c) = Multiset.map (fun p => lin (turn (frame k c') p) + (2 ^ 20 + ↑b)) (pts k c')
  simp only [← (key_eq n).2, turn_mod] at e
  --> e : Multiset.map (fun x => lin (turn (key k c) x) + (2 ^ 20 + ↑a)) (pts k c) = Multiset.map (fun x => lin (turn (key k c') x) + (2 ^ 20 + ↑b)) (pts k c')
  generalize key k c = o, key k c' = o' at e ⊢
  --> o o' : ℕ
  --> e : Multiset.map (fun x => lin (turn o x) + (2 ^ 20 + ↑a)) (pts k c) = Multiset.map (fun x => lin (turn o' x) + (2 ^ 20 + ↑b)) (pts k c')
  --> ⊢ Like (Multiset.map (turn o) (pts k c)) (Multiset.map (turn o') (pts k c'))
  rw [← Multiset.rel_eq, Multiset.rel_map] at e
  --> e : Multiset.Rel (fun a_1 b_1 => lin (turn o a_1) + (2 ^ 20 + ↑a) = lin (turn o' b_1) + (2 ^ 20 + ↑b)) (pts k c) (pts k c')
  obtain z | ⟨p, hp⟩ := (pts k c).empty_or_exists_mem
  --> z : pts k c = 0
  · exact ⟨0, by simp_all⟩
  --> p : Plane;  hp : p ∈ pts k c
  obtain ⟨q, hq, f⟩ := Multiset.exists_mem_of_rel_of_mem e hp
  --> q : ℤ × ℤ;  hq : q ∈ pts k c';  f : lin (turn o p) + (2 ^ 20 + ↑a) = lin (turn o' q) + (2 ^ 20 + ↑b)
  refine ⟨turn o' q - turn o p, ?_⟩
  --> ⊢ Multiset.map (fun x => x + (turn o' q - turn o p)) (Multiset.map (turn o) (pts k c)) = Multiset.map (turn o') (pts k c')
  rw [Multiset.map_map, ← Multiset.rel_eq, Multiset.rel_map]
  --> ⊢ Multiset.Rel (fun a b => ((fun x => x + (turn o' q - turn o p)) ∘ turn o) a = turn o' b) (pts k c) (pts k c')
  refine e.mono fun x hx y hy g => ?_
  --> x : ℤ × ℤ;  hx : x ∈ pts k c;  y : ℤ × ℤ;  hy : y ∈ pts k c'
  --> g : lin (turn o x) + (2 ^ 20 + ↑a) = lin (turn o' y) + (2 ^ 20 + ↑b)
  --> ⊢ ((fun x => x + (turn o' q - turn o p)) ∘ turn o) x = turn o' y
  have r {c : ℕ → ℕ} (m) (h : ∀ i < k, c i % 256 < m ∧ c i < 256 * m) (o) {p q} (hp : p ∈ pts k c) (hq : q ∈ pts k c) :
      (turn o p).1 < (turn o q).1 + m := by
    obtain ⟨⟨i, hi, rfl⟩, j, hj, rfl⟩ := And.intro (Multiset.mem_map.1 hp) (Multiset.mem_map.1 hq)
    --> hp✝ : p ∈ pts k c✝;  q : ℤ × ℤ;  f : lin (turn o✝ p) + (2 ^ 20 + ↑a) = lin (turn o' q) + (2 ^ 20 + ↑b)
    --> i : ℕ;  hi : i ∈ Multiset.range k;  hp : pl (c i) ∈ pts k c;  j : ℕ;  hj : j ∈ Multiset.range k
    --> hq : pl (c j) ∈ pts k c  ⊢ (turn o (pl (c i))).1 < (turn o (pl (c j))).1 + ↑m
    have a := h i (Multiset.mem_range.1 hi); have b := h j (Multiset.mem_range.1 hj); clear * - a b
    --> a : c i % 256 < m ∧ c i < 256 * m;  b : c j % 256 < m ∧ c j < 256 * m
    simp only [turn, pl]; split_ifs <;> dsimp <;> omega
  have s := @r c' 256 (fun i l => ⟨Nat.mod_lt _ (by decide), h' i l⟩) o'
  --> s : ∀ {p q : Plane}, p ∈ pts k c' → q ∈ pts k c' → (turn o' p).1 < (turn o' q).1 + ↑256
  have := And.intro (And.intro (r 16 h o hp hx) (r 16 h o hx hp)) (And.intro (s hq hy) (s hy hq))
  --> this : ((turn o p).1 < (turn o x).1 + ↑16 ∧ (turn o x).1 < (turn o p).1 + ↑16) ∧ (turn o' q).1 < (turn o' y).1 + ↑256 ∧ (turn o' y).1 < (turn o' q).1 + ↑256
  clear * - f g this
  simp only [lin, Function.comp, Prod.ext_iff, Prod.fst_add, Prod.snd_add, Prod.fst_sub, Prod.snd_sub] at *; /-> f : (turn o p).1 + 272 * (turn o p).2 + (2 ^ 20 + ↑a) = (turn o' q).1 + 272 * (turn o' q).2 + (2 ^ 20 + ↑b);  g : (turn o x).1 + 272 * (turn o x).2 + (2 ^ 20 + ↑a) = (turn o' y).1 + 272 * (turn o' y).2 + (2 ^ 20 + ↑b)  ⊢ (turn o x).1 + ((turn o' q).1 - (turn o p).1) = (turn o' y).1 ∧ (turn o x).2 + ((turn o' q).2 - (turn o p).2) = (turn o' y).2 -/ omega

attribute [irreducible] key line order

end Tab

end
end MC
end

section -- Tab.Urn
/-! Sampling with integer weights, and small utilities. -/

namespace MC
open Finset Ex
noncomputable section

namespace Tab

theorem div_mod {n a : ℕ} (h : a < n) (b) : (n * b + a) / n = b ∧ (n * b + a) % n = a := (Nat.div_mod_unique h.pos).2 ⟨add_comm .., h⟩

theorem mul_add_lt {n a b c : ℕ} (h : b < c) (l : a < n) : n * b + a < n * c := (Nat.add_lt_add_left l _).trans_le (Nat.mul_le_mul_left n h)

theorem sum_range_mul {M} [AddCommMonoid M] (m n) (f : ℕ → M) : ∑ i ∈ range (m * n), f i = ∑ b ∈ range m, ∑ a ∈ range n, f (n * b + a) := by
  induction m <;> simp [Nat.succ_mul, sum_range_add, mul_comm n, *]

/-- The last `j` in `[a, a + n)` with `f j ≤ x`. -/
def bisect (f : ℕ → ℕ) (n a x : ℕ) : ℕ := advance f (a + n) (x + 1) (a + 1) - 1

@[code] def log2 (n : ℕ) : ℕ := foldU 6 (fun i e => if pow2 (e + 2 ^ (5 - i)) ≤ n then e + 2 ^ (5 - i) else e) 0

@[code] def sqrtUp (n : ℕ) : ℕ :=
  let r := foldU 4 (fun _ r => (r + n / r) / 2 + 1) (pow2 ((log2 n + 1) / 2))
  if n ≤ r * r then r else n

theorem le_sqrtUp (n) : n ≤ sqrtUp n * sqrtUp n := by
  unfold sqrtUp; extract_lets; split; /-> h✝ : n ≤ r✝ * r✝  ⊢ n ≤ r✝ * r✝ -/ exacts [‹_›, n.le_mul_self]

attribute [irreducible] log2 sqrtUp

end Tab

/-- Items `j < n` with weights `w j`. The guide table has one entry per `cell` of weight; use a power of 2. -/
structure Urn where
  (n cell : ℕ)
  w : ℕ → ℕ

namespace Urn
variable (U : Urn) {a b j u v : ℕ} {M : Type} [AddCommMonoid M]

def cum : ℕ → ℕ
  | 0 => 0
  | j + 1 => cum j + U.w j

@[simp] theorem cum_zero : U.cum 0 = 0 := rfl

theorem cum_succ (j) : U.cum (j + 1) = U.cum j + U.w j := rfl

theorem cum_eq (n) : U.cum n = ∑ j ∈ range n, U.w j := by induction n <;> simp [cum, sum_range_succ, *]

@[code] theorem cum_code : U.cum j = partialSums false U.n U.w j := by rw [cum_eq, partialSums_eq]

theorem cum_mono : Monotone U.cum := monotone_nat_of_le_succ fun _ => Nat.le_add_right ..

def guide (g : ℕ) : ℕ := advance U.cum U.n (g * U.cell + 1) 0 - 1

@[code] theorem guide_table : Table U.guide (U.cum U.n / U.cell + 2) := ⟨⟩

/-- The `j` with `cum j ≤ u < cum (j + 1)`. -/
def draw (u : ℕ) : ℕ :=
  let j := U.guide (u / U.cell)
  let j := j + if U.cum (j + 1) ≤ u then 1 else 0
  if u < U.cum (j + 1) then j else advance U.cum U.n (u + 1) (min U.n (j + 2)) - 1

@[code] theorem draw_fn : Fn U.draw := ⟨⟩

variable {U}

theorem cum_le_iff (l : v < U.w j) : U.cum a ≤ U.cum j + v ↔ a ≤ j := by
  have := @U.cum_mono a j; have := @U.cum_mono (j + 1) a; have := U.cum_succ j; /-> this✝¹ : a ≤ j → U.cum a ≤ U.cum j;  this✝ : j + 1 ≤ a → U.cum (j + 1) ≤ U.cum a;  this : U.cum (j + 1) = U.cum j + U.w j -/ omega

theorem exists_cum (l : U.cum a ≤ u) (h : u < U.cum b) : ∃ j ∈ Ico a b, ∃ v < U.w j, u = U.cum j + v := by
  induction b with
  --> h : u < U.cum 0  ⊢ ∃ j ∈ Ico a 0, ∃ v < U.w j, u = U.cum j + v
  | zero => cases h
  | succ b ih =>
    --> ih : u < U.cum b → ∃ j ∈ Ico a b, ∃ v < U.w j, u = U.cum j + v;  h : u < U.cum (b + 1)
    --> ⊢ ∃ j ∈ Ico a (b + 1), ∃ v < U.w j, u = U.cum j + v
    obtain r | r := lt_or_ge u (U.cum b)
    --> r : u < U.cum b
    · exact (ih r).imp fun j h => ⟨Ico_subset_Ico_right b.le_succ h.1, h.2⟩
    --> r : U.cum b ≤ u
    obtain ⟨v, rfl⟩ := Nat.le.dest r
    --> v : ℕ;  l : U.cum a ≤ U.cum b + v
    --> ih : U.cum b + v < U.cum b → ∃ j ∈ Ico a b, ∃ v_1 < U.w j, U.cum b + v = U.cum j + v_1
    --> h : U.cum b + v < U.cum (b + 1);  r : U.cum b ≤ U.cum b + v
    --> ⊢ ∃ j ∈ Ico a (b + 1), ∃ v_1 < U.w j, U.cum b + v = U.cum j + v_1
    exact ⟨b, mem_Ico.2 ⟨(cum_le_iff (Nat.lt_of_add_lt_add_left h)).1 l, b.lt_succ_self⟩, v, Nat.lt_of_add_lt_add_left h, rfl⟩

theorem draw_eq [NeZero U.cell] (h : j < U.n) (l : v < U.w j) : U.draw (U.cum j + v) = j := by
  have e := @cum_le_iff U (l := l)
  --> e : ∀ (a : ℕ), U.cum a ≤ U.cum j + v ↔ a ≤ j
  generalize U.cum j + v = u at e
  --> u : ℕ;  e : ∀ (a : ℕ), U.cum a ≤ u ↔ a ≤ j  ⊢ U.draw u = j
  have c {j u} (h : j < U.n) (e : ∀ a, U.cum a ≤ u ↔ a ≤ j) : Cut U.cum U.n (u + 1) (j + 1) := ⟨h, fun a _ => by simp only [Nat.lt_add_one_iff, e]⟩
  have a : U.guide (u / U.cell) ≤ j := by
    obtain ⟨i, m, v, l, r⟩ := exists_cum (a := 0) (Nat.zero_le _) ((u.div_mul_le_self U.cell).trans_lt (not_le.1 ((e _).not.2 j.not_succ_le_self)))
    --> l✝ : v✝ < U.w j;  i : ℕ;  m : i ∈ Ico 0 j.succ;  l : v < U.w i;  r : u / U.cell * U.cell = U.cum i + v
    rw [mem_Ico] at m; rw [guide, r, (c (by omega) fun _ => cum_le_iff l).advance (Nat.zero_le _)]; /-> m : 0 ≤ i ∧ i < j.succ  ⊢ i + 1 - 1 ≤ j -/ omega
  unfold draw; extract_lets g i
  --> g i : ℕ  ⊢ (if u < U.cum (i + 1) then i else advance U.cum U.n (u + 1) (min U.n (i + 2)) - 1) = j
  have : i ≤ j := by simp only [i, e]; /-> ⊢ (g + if g + 1 ≤ j then 1 else 0) ≤ j -/ split <;> omega
  simp only [← not_le, e]
  --> ⊢ (if ¬i + 1 ≤ j then i else advance U.cum U.n (u + 1) (min U.n (i + 2)) - 1) = j
  split; /-> h✝ : ¬i + 1 ≤ j  ⊢ i = j -/ omega
  --> h✝ : ¬¬i + 1 ≤ j  ⊢ advance U.cum U.n (u + 1) (min U.n (i + 2)) - 1 = j
  rw [(c h e).advance (by omega)]; /-> ⊢ j + 1 - 1 = j -/ rfl

theorem sum_cum (U : Urn) (a b) (f : ℕ → M) :
    ∑ u ∈ Ico (U.cum a) (U.cum b), f u = ∑ j ∈ Ico a b, ∑ v ∈ range (U.w j), f (U.cum j + v) := by
  obtain h | h := le_total b a
  --> h : b ≤ a
  · simp [h, U.cum_mono h]
  --> h : a ≤ b
  induction b, h using Nat.le_induction with
  --> ⊢ ∑ u ∈ Ico (U.cum a) (U.cum a), f u = ∑ j ∈ Ico a a, ∑ v ∈ range (U.w j), f (U.cum j + v)
  | base => simp
  | succ b h ih =>
    --> ih : ∑ u ∈ Ico (U.cum a) (U.cum b), f u = ∑ j ∈ Ico a b, ∑ v ∈ range (U.w j), f (U.cum j + v)
    --> ⊢ ∑ u ∈ Ico (U.cum a) (U.cum (b + 1)), f u = ∑ j ∈ Ico a (b + 1), ∑ v ∈ range (U.w j), f (U.cum j + v)
    rw [sum_Ico_succ_top h, ← ih, ← sum_Ico_consecutive _ (U.cum_mono h) (U.cum_mono b.le_succ), sum_Ico_eq_sum_range _ (U.cum b),
      cum_succ, Nat.add_sub_cancel_left]

theorem draw_mem [NeZero U.cell] (hb : b ≤ U.n) (l : U.cum a ≤ u) (h : u < U.cum b) : U.draw u ∈ Ico a b ∧ 0 < U.w (U.draw u) := by
  obtain ⟨j, m, v, r, rfl⟩ := exists_cum l h
  --> j : ℕ;  m : j ∈ Ico a b;  v : ℕ;  r : v < U.w j;  l : U.cum a ≤ U.cum j + v
  --> h : U.cum j + v < U.cum b  ⊢ U.draw (U.cum j + v) ∈ Ico a b ∧ 0 < U.w (U.draw (U.cum j + v))
  rw [draw_eq ((mem_Ico.1 m).2.trans_le hb) r]; /-> ⊢ j ∈ Ico a b ∧ 0 < U.w j -/ exact ⟨m, r.pos⟩

theorem sum_draw [NeZero U.cell] (hb : b ≤ U.n) (a) (f : ℕ → M) :
    ∑ u ∈ Ico (U.cum a) (U.cum b), f (U.draw u) = ∑ j ∈ Ico a b, U.w j • f j := (U.sum_cum ..).trans <| sum_congr rfl fun j m => by
  --> ⊢ ∑ v ∈ range (U.w j), f (U.draw (U.cum j + v)) = U.w j • f j
  rw [sum_congr rfl fun v l => congrArg f (draw_eq ((mem_Ico.1 m).2.trans_le hb) (mem_range.1 l)), sum_const, card_range]

attribute [irreducible] cum draw

end Urn
end
end MC
end

section -- Tab.Shape
/-! The shapes of the table, as sets in the plane, and how to look them up. -/

namespace MC
open Dimer Finset Ex Tab
noncomputable section

def Tab.sizes : Urn := ⟨12, 1, fun k => if IsSize k then Src.count k else 0⟩

/-- The shapes with `k` legs are `Ico (first k) (first (k + 1))`. -/
def first (k : ℕ) : ℕ := sizes.cum k

@[code] theorem first_fn (k) : Fn (first (lit k)) := ⟨⟩

def nShapes : ℕ := first 11

def legs (s : ℕ) : ℕ := 2 + 2 * sumU 4 fun h => if first (2 * h + 3) ≤ s then 1 else 0

/-- The code of the site of leg `i`. -/
def spot (s i : ℕ) : ℕ := nib (Src.xs s) i + 256 * nib (Src.ys s) i

def pos (s i : ℕ) : Plane := pl (spot s i)

def shape (s : ℕ) : Finset Plane := (range (legs s)).image (pos s)

/-- A turned shape with a root leg. -/
structure Cluster where
  (s leg xs ys : ℕ)

def Tab.mirror (o w : ℕ) : ℕ := if o % 2 = 0 then w else 0xAAAAAAAAAA - w

@[code] theorem Tab.mirror_code (o w) : mirror o w = (1 - o % 2) * w + o % 2 * (0xAAAAAAAAAA - w) := by
  rw [mirror]; generalize _ - w = v; /-> v : ℕ  ⊢ (if o % 2 = 0 then w else v) = (1 - o % 2) * w + o % 2 * v -/ obtain h | h := o.mod_two_eq_zero_or_one <;> simp [h]

def Tab.orient (s o leg x y : ℕ) : Cluster :=
  ⟨s, leg, mirror o (if o / 4 % 2 = 0 then x else y), mirror (o / 2) (if o / 4 % 2 = 0 then y else x)⟩

def rooted (s o leg : ℕ) : Cluster := orient s o leg (Src.xs s) (Src.ys s)

namespace Cluster
variable (C : Cluster)

def Ok : Prop := C.s < nShapes ∧ C.leg < legs C.s ∧ ∃ o, C = rooted C.s o C.leg

def spot (i : ℕ) : ℕ := nib C.xs i + 256 * nib C.ys i

/-- The offset of leg `i` from the root. -/
def off (i : ℕ) : Plane := pl (C.spot i) - pl (C.spot C.leg)

def offs : Finset Plane := (range (legs C.s)).image C.off

/-- The plane code of leg `i`, if the root is at `base`. -/
def codeAt (base i : ℕ) : ℕ := base - C.spot C.leg + C.spot i

end Cluster

/-! ### The hash table. An entry is `8 * s + o`, and a slot also holds the quotient of its key. -/

namespace Tab

def keyTab (e : ℕ) : ℕ := let C := rooted (e / 8) e 0; key (legs (e / 8)) C.spot

@[code] theorem keyTab_table : Table keyTab (8 * nShapes) := ⟨⟩

def regions : Urn := ⟨12, 1, fun k => if IsSize k then Src.count k * 2 / 3 * 2 + 16411 else 0⟩

def region (k : ℕ) : ℕ := regions.cum k

def buckets (k : ℕ) : ℕ := region (k + 1) - region k

def used : Filtered := filtered (8 * nShapes) fun e =>
  keyTab e % 8 = 0 ∧ (∑ o ∈ range (e % 8), if keyTab (e - 1 - o) = keyTab e then 1 else 0) = 0

@[code] def nUsed : ℕ := used.len

def tagged (i : ℕ) : ℕ := let e := used.get i; let k := legs (e / 8); (region k + keyTab e / 8 % buckets k) * 2 ^ 26 + e

@[code] theorem tagged_table : Table tagged nUsed := ⟨⟩

/-- Enough for 3.2 million shapes. -/
@[irreducible] def hashed : Buckets := sealed <| Ex.buckets 46 4 nUsed (· / 2 ^ 26) tagged

def entries (j : ℕ) : ℕ := let e := hashed.item j % 2 ^ 26; keyTab e / 8 / buckets (legs (e / 8)) * 2 ^ 26 + e

@[code] theorem entries_table : Table entries nUsed := ⟨⟩

def bucketStart (b : ℕ) : ℕ := hashed.start b

/-- The shift by 2 aligns the buckets with cache lines. The last slot of an overfull bucket points into `entries`. -/
def slots (i : ℕ) : ℕ :=
  let j := bucketStart ((i - 2) / 4) + (i - 2) % 4
  let n := bucketStart ((i - 2) / 4 + 1) - j
  if n = 0 then 2 ^ 26 - 1 else if i % 4 = 1 ∧ 1 < n then (2 ^ 38 - 65 + n) * 2 ^ 26 + j else entries j

@[code] theorem slots_table : Table slots (4 * region 12 + 2) := ⟨⟩

def slot (k b j : ℕ) : ℕ := slots (4 * ((region k + b) % 2 ^ 32) + (2 + j))

@[code] def spill (w q : ℕ) : ℕ :=
  let n := w / 2 ^ 26 % 64
  entries (w % 2 ^ 26 + min n (∑ j ∈ range n, if entries (w % 2 ^ 26 + j + 1) / 2 ^ 26 = q then j + 1 else 0))

/-- The cache miss. -/
@[code] def probe (k z : ℕ) : ℕ :=
  let q := z / buckets k
  let w := slot k (z % buckets k)
  let hit w r := if w / 2 ^ 26 = q then w else r
  keep (w 3) <| hit (w 0) (hit (w 1) (hit (w 2) (hit (if w 3 / 2 ^ 32 = 2 ^ 32 - 1 then spill (w 3) q else w 3) (2 ^ 26 - 1)))) % 2 ^ 26

def Good (k b w : ℕ) : Prop := let e := w % 2 ^ 26; e / 8 < nShapes → legs (e / 8) = k ∧ keyTab e = 8 * (buckets k * (w / 2 ^ 26) + b)

def ShapeChecks : Prop := KeyChecks ∧ nShapes < 2 ^ 23 ∧
  (∀ s < nShapes, ∀ i < legs s, (∀ j < i, spot s j < spot s i) ∧
    nib (mirror 1 (Src.xs s)) i + nib (Src.xs s) i = 10 ∧ nib (mirror 1 (Src.ys s)) i + nib (Src.ys s) i = 10) ∧
  (∀ e < 8 * nShapes, keyTab e / 8 < 2 ^ 52 ∧ probe (legs (e / 8)) (keyTab e / 8) / 8 = e / 8) ∧
  ∀ k < 6, k ≠ 0 → ∀ b < buckets (2 * k), ∀ j < 4, let w := slot (2 * k) b j
    if j = 3 ∧ w / 2 ^ 32 = 2 ^ 32 - 1 then ∀ i < w / 2 ^ 26 % 64 + 1, Good (2 * k) b (entries (w % 2 ^ 26 + i)) else Good (2 * k) b w

end Tab

/-- The answer of a lookup: the sites are shape `s`, turned by `o` and translated. If they are not in the table, `nShapes ≤ s`. -/
structure Hit where
  (key entry : ℕ)

def Hit.s (h : Hit) : ℕ := h.entry / 8

def Hit.o (h : Hit) : ℕ := mul8 (inv8 (h.key % 8)) (h.entry % 8)

@[code] theorem Hit.o_code (h : Hit) : h.o = tabled 64 (fun e => mul8 (inv8 (e / 8)) (e % 8)) (8 * (h.key % 8) + h.entry % 8) % 8 := by
  simp only [tabled_eq, div_mod (h.entry.mod_lt (y := 8) (by decide)), Nat.mod_eq_of_lt (mul8_lt ..), o]

/-- The same, rooted at site 0. -/
def Hit.cluster (h : Hit) (k : ℕ) (c : ℕ → ℕ) : Cluster := rooted h.s h.o (order k (inv8 h.o) c 0)

/-- Looks up the plane codes `c 0, …, c (k - 1)`. To overlap cache misses, run `key` and `probe` as separate stages. -/
def find (k : ℕ) (c : ℕ → ℕ) : Hit := ⟨key k c, probe k (key k c / 8)⟩

/-- The rank of leg `i`, after turning. -/
@[code] def Tab.legRank (s o i : ℕ) : ℕ := order (legs s) o (spot s) i

/-- The size of the stabiliser. -/
def stab (s : ℕ) : ℕ := ∑ o ∈ range 8, if keyTab (8 * s + o) = keyTab (8 * s) then 1 else 0

@[code] theorem stab_table : Table stab nShapes := ⟨⟩

variable {k s t o i j leg base : ℕ} {v : Plane} {c : ℕ → ℕ} {C : Cluster}

theorem first_succ (k) : first (k + 1) = first k + if IsSize k then Src.count k else 0 := sizes.cum_succ k

theorem first_mono : Monotone first := sizes.cum_mono

@[simp] theorem first_two : first 2 = 0 := by rw [first_succ, first_succ]; /-> ⊢ ((first 0 + if IsSize 0 then Src.count 0 else 0) + if IsSize 1 then Src.count 1 else 0) = 0 -/ exact sizes.cum_zero

theorem first_le (k) : first k ≤ nShapes := by
  induction k with
  --> ⊢ first 0 ≤ nShapes
  | zero => exact first_mono (by decide)
  | succ k ih =>
    --> ih : first k ≤ nShapes  ⊢ first (k + 1) ≤ nShapes
    by_cases h : IsSize k
    --> h : IsSize k
    exacts [first_mono (by omega), by rwa [first_succ, if_neg h]]

theorem isSize_legs (s) : IsSize (legs s) := by
  have : (sumU 4 fun h => if first (2 * h + 3) ≤ s then 1 else 0) ≤ 4 := by rw [sumU_eq, ← card_filter]; /-> ⊢ #({i ∈ range 4 | first (2 * i + 3) ≤ s}) ≤ 4 -/ exact card_filter_le ..
  unfold legs; /-> ⊢ IsSize (2 + 2 * sumU 4 fun h => if first (2 * h + 3) ≤ s then 1 else 0) -/ omega

theorem lt_first : s < first k ↔ s < nShapes ∧ legs s < k := by
  refine (and_iff_right_of_imp (lt_of_lt_of_le · (first_le k))).symm.trans (and_congr_right fun h => ?_)
  --> h : s < nShapes  ⊢ s < first k ↔ legs s < k
  obtain ⟨j, -, v, l, rfl⟩ := sizes.exists_cum (first_two.trans_le s.zero_le) h
  --> j v : ℕ;  l : v < sizes.w j;  h : sizes.cum j + v < nShapes
  --> ⊢ sizes.cum j + v < first k ↔ legs (sizes.cum j + v) < k
  simp only [legs, first, ← not_le, Urn.cum_le_iff l]
  --> ⊢ ¬k ≤ j ↔ ¬k ≤ 2 + 2 * sumU 4 fun h => if 2 * h + 3 ≤ j then 1 else 0
  obtain rfl | rfl | rfl | rfl | rfl : IsSize j := (ite_ne_right_iff.1 l.ne_bot).1
  --> ⊢ ¬k ≤ 2 ↔ ¬k ≤ 2 + 2 * sumU 4 fun h => if 2 * h + 3 ≤ 2 then 1 else 0
  all_goals rfl

theorem mem_Ico_first {l} : s ∈ Ico (first k) (first l) ↔ s < nShapes ∧ k ≤ legs s ∧ legs s < l := by rw [mem_Ico, ← not_lt, lt_first, lt_first]; /-> ⊢ ¬(s < nShapes ∧ legs s < k) ∧ s < nShapes ∧ legs s < l ↔ s < nShapes ∧ k ≤ legs s ∧ legs s < l -/ omega

theorem Tab.pl_nib (x y i) : pl (nib x i + 256 * y) = (↑(nib x i), ↑y) := by
  have := nib_lt x i; simp only [pl, Prod.ext_iff]; /-> this : nib x i < 16  ⊢ ↑(nib x i + 256 * y) % 256 = ↑(nib x i) ∧ ↑(nib x i + 256 * y) / 256 = ↑y -/ omega

theorem Cluster.spot_lt (C : Cluster) (i) : (C.spot i % 256 < 16 ∧ C.spot i < 4096) ∧ C.spot i < 65536 := by
  have := nib_lt C.xs i; have := nib_lt C.ys i; unfold spot; /-> this✝ : nib C.xs i < 16;  this : nib C.ys i < 16  ⊢ ((nib C.xs i + 256 * nib C.ys i) % 256 < 16 ∧ nib C.xs i + 256 * nib C.ys i < 4096) ∧ nib C.xs i + 256 * nib C.ys i < 65536 -/ omega

theorem spot_lt (s i) : spot s i < 65536 := ((rooted s 0 0).spot_lt i).2

theorem legs_le (s) : legs s ≤ 10 := by have := isSize_legs s; /-> this : IsSize (legs s) -/ omega

theorem legs_pos (s) : 0 < legs s := by have := isSize_legs s; omega

theorem stab_pos (s) : 0 < stab s := by rw [stab, sum_range_succ']; /-> ⊢ 0 < (∑ k ∈ range 7, if keyTab (8 * s + (k + 1)) = keyTab (8 * s) then 1 else 0) + if keyTab (8 * s + 0) = keyTab (8 * s) then 1 else 0 -/ simp

theorem pos_eq (s i) : pos s i = (↑(nib (Src.xs s) i), ↑(nib (Src.ys s) i)) := pl_nib ..

@[simp] theorem rooted_s (s o leg) : (rooted s o leg).s = s := rfl

@[simp] theorem rooted_leg (s o leg) : (rooted s o leg).leg = leg := rfl

theorem ok_rooted (h : s < nShapes) (o) (l : leg < legs s) : (rooted s o leg).Ok := ⟨h, l, o, rfl⟩

@[simp] theorem Cluster.off_leg (C : Cluster) : C.off C.leg = 0 := sub_self _

variable [Fact ShapeChecks]

theorem nShapes_lt : nShapes < 2 ^ 23 := (Fact.out : ShapeChecks).2.1

theorem Tab.nib_mirror (h : s < nShapes) (l : i < legs s) :
    nib (mirror 1 (Src.xs s)) i + nib (Src.xs s) i = 10 ∧ nib (mirror 1 (Src.ys s)) i + nib (Src.ys s) i = 10 :=
  ((Fact.out : ShapeChecks).2.2.1 s h i l).2

theorem pos_le (h : s < nShapes) (l : i < legs s) : 0 ≤ (pos s i).1 ∧ (pos s i).1 ≤ 10 ∧ 0 ≤ (pos s i).2 ∧ (pos s i).2 ≤ 10 := by
  have := nib_mirror h l; simp only [pos_eq]; /-> this : nib (mirror 1 (Src.xs s)) i + nib (Src.xs s) i = 10 ∧ nib (mirror 1 (Src.ys s)) i + nib (Src.ys s) i = 10  ⊢ 0 ≤ ↑(nib (Src.xs s) i) ∧ ↑(nib (Src.xs s) i) ≤ 10 ∧ 0 ≤ ↑(nib (Src.ys s) i) ∧ ↑(nib (Src.ys s) i) ≤ 10 -/ omega

theorem short_pos (h : s < nShapes) (l : i < legs s) (l' : j < legs s) : Short (pos s i - pos s j) := by
  have := pos_le h l; have := pos_le h l'; simp only [Short, Prod.fst_sub, Prod.snd_sub]; /-> this✝ : 0 ≤ (pos s i).1 ∧ (pos s i).1 ≤ 10 ∧ 0 ≤ (pos s i).2 ∧ (pos s i).2 ≤ 10;  this : 0 ≤ (pos s j).1 ∧ (pos s j).1 ≤ 10 ∧ 0 ≤ (pos s j).2 ∧ (pos s j).2 ≤ 10  ⊢ -10 ≤ (pos s i).1 - (pos s j).1 ∧ (pos s i).1 - (pos s j).1 ≤ 10 ∧ -10 ≤ (pos s i).2 - (pos s j).2 ∧ (pos s i).2 - (pos s j).2 ≤ 10 -/ omega

theorem spot_lt_spot (h : s < nShapes) (l : i < legs s) (l' : j < legs s) : spot s i < spot s j ↔ i < j := StrictMonoOn.lt_iff_lt
  (s := Set.Iio (legs s)) (fun i _ j l => ((Fact.out : ShapeChecks).2.2.1 s h j l).1 i) l l'

theorem pos_inj (h : s < nShapes) (l : i < legs s) (l' : j < legs s) : pos s i = pos s j ↔ i = j := by
  simp only [pos, pl_injective.eq_iff, Nat.le_antisymm_iff, ← not_lt, spot_lt_spot, *]

theorem shape_val (h : s < nShapes) : (shape s).1 = pts (legs s) (spot s) :=
  image_val_of_injOn fun _ l _ l' => (pos_inj h (mem_range.1 l) (mem_range.1 l')).1

theorem card_shape (h : s < nShapes) : #(shape s) = legs s := by simp [card_def, shape_val h, pts, -card_val]

theorem Tab.image_shape_iff (h : s < nShapes) :
    (shape s).image (mov o v) = (range (legs s)).image (fun i => pl (c i)) ↔ ((shape s).1.map (turn o)).map (· + v) = pts (legs s) c := by
  rw [Multiset.map_map, show (· + v) ∘ turn o = mov o v from rfl, ← image_val_of_injOn (mov o v).injective.injOn]
  --> ⊢ … ↔ (image (⇑(mov o v)) (shape s)).val = pts (legs s) c
  refine ⟨fun e => e ▸ image_val_of_injOn (card_image_iff.1 ?_), fun e => (val_toFinset _).symm.trans (congrArg _ e)⟩
  --> e : image (⇑(mov o v)) (shape s) = image (fun i => pl (c i)) (range (legs s))
  --> ⊢ #(image (fun i => pl (c i)) (range (legs s))) = #(range (legs s))
  rw [← e, card_image_of_injective _ (mov o v).injective, card_shape h, card_range]

theorem rooted_spot (h : s < nShapes) (o leg) : ∃ v, ∀ i < legs s, pl ((rooted s o leg).spot i) = mov o v (pos s i) := by
  refine ⟨(if o % 2 = 0 then 0 else 10, if o / 2 % 2 = 0 then 0 else 10), fun i l => ?_⟩
  --> i : ℕ;  l : i < legs s
  --> ⊢ pl ((rooted s o leg).spot i) = (mov o (if o % 2 = 0 then 0 else 10, if o / 2 % 2 = 0 then 0 else 10)) (pos s i)
  have {w} (h : nib (mirror 1 w) i + nib w i = 10) (o) :
      (nib (mirror o w) i : ℤ) = (if o % 2 = 0 then ↑(nib w i) else -↑(nib w i)) + if o % 2 = 0 then 0 else 10 := by
    rw [mirror] at h ⊢; rw [if_neg (by decide)] at h; /-> h : nib (733007751850 - w) i + nib w i = 10  ⊢ ↑(nib (if o % 2 = 0 then w else 733007751850 - w) i) = … -/ split <;> omega
  have ⟨a, b⟩ := nib_mirror h l
  --> a : nib (mirror 1 (Src.xs s)) i + nib (Src.xs s) i = 10
  --> b : nib (mirror 1 (Src.ys s)) i + nib (Src.ys s) i = 10
  by_cases e : o / 4 % 2 = 0 <;> simp only [Cluster.spot, pl_nib, rooted, orient, mov_apply, turn, pos_eq, e, ↓reduceIte, this a, this b] <;> rfl

theorem rooted_off (h : s < nShapes) (l : leg < legs s) (l' : i < legs s) (o) :
    (rooted s o leg).off i = turn o (pos s i - pos s leg) := by
  obtain ⟨v, e⟩ := rooted_spot h o leg
  --> v : ℤ × ℤ;  e : ∀ i < legs s, pl ((rooted s o leg).spot i) = (mov o v) (pos s i)
  simp [Cluster.off, e, l, l', mov_apply, turn_sub]

theorem Cluster.Ok.short (h : C.Ok) (l : i < legs C.s) : Short (C.off i) := by
  obtain ⟨h, r, o, e⟩ := h
  --> h : C.s < nShapes;  r : C.leg < legs C.s;  o : ℕ;  e : C = rooted C.s o C.leg
  rw [e, rooted_off h r l, short_turn]; /-> ⊢ Short (pos C.s i - pos C.s C.leg) -/ exact short_pos h l r

theorem Cluster.Ok.off_inj (h : C.Ok) (l : i < legs C.s) (l' : j < legs C.s) : C.off i = C.off j ↔ i = j := by
  obtain ⟨h, r, o, e⟩ := h
  --> h : C.s < nShapes;  r : C.leg < legs C.s;  o : ℕ;  e : C = rooted C.s o C.leg
  rw [e, rooted_off h r l, rooted_off h r l', (turn_injective o).eq_iff, sub_left_inj, pos_inj h l l']

theorem Cluster.Ok.pl_codeAt (h : C.Ok) (l : i < legs C.s) (b : 10 ≤ base % 256 ∧ base % 256 < 246 ∧ 10 ≤ base / 256) :
    pl (C.codeAt base i) = pl base + C.off i := by
  have s := h.short l
  --> s : Short (C.off i)
  have : C.spot C.leg ≤ ORG := by
    obtain ⟨h, r, o, e⟩ := h
    --> h : C.s < nShapes;  r : C.leg < legs C.s;  o : ℕ;  e : C = rooted C.s o C.leg
    have {w} (h : nib (mirror 1 w) C.leg + nib w C.leg = 10) (o) : nib (mirror o w) C.leg ≤ 10 := by
      rw [← h, mirror]; split; /-> h✝ : o % 2 = 0  ⊢ nib w C.leg ≤ nib (mirror 1 w) C.leg + nib w C.leg -/ exacts [le_add_self, le_self_add]
    have ⟨a, b⟩ := nib_mirror h r
    --> a : nib (mirror 1 (Src.xs C.s)) C.leg + nib (Src.xs C.s) C.leg = 10
    --> b : nib (mirror 1 (Src.ys C.s)) C.leg + nib (Src.ys C.s) C.leg = 10
    rw [e]; /-> ⊢ (rooted C.s o C.leg).spot (rooted C.s o C.leg).leg ≤ 2570 -/ apply Nat.add_le_add (b := 10) _ (Nat.mul_le_mul_left (m := 10) _ _) <;> apply this <;> split <;> assumption
  clear h l; simp only [Short, off, pl, codeAt, Prod.mk_sub_mk, Prod.mk_add_mk, Prod.ext_iff] at *; /-> s : -10 ≤ ↑(C.spot i) % 256 - ↑(C.spot C.leg) % 256 ∧ ↑(C.spot i) % 256 - ↑(C.spot C.leg) % 256 ≤ 10 ∧ -10 ≤ ↑(C.spot i) / 256 - ↑(C.spot C.leg) / 256 ∧ ↑(C.spot i) / 256 - ↑(C.spot C.leg) / 256 ≤ 10  ⊢ ↑(base - C.spot C.leg + C.spot i) % 256 = ↑base % 256 + (↑(C.spot i) % 256 - ↑(C.spot C.leg) % 256) ∧ ↑(base - C.spot C.leg + C.spot i) / 256 = ↑base / 256 + (↑(C.spot i) / 256 - ↑(C.spot C.leg) / 256) -/ omega

theorem Cluster.Ok.offset_codeAt (h : C.Ok) (l : i < legs C.s) : offset (C.codeAt ORG i) = C.off i := by
  rw [offset_eq, h.pl_codeAt l (by decide), add_sub_cancel_left]

theorem Tab.like_rooted (h : s < nShapes) (o) : Like ((shape s).1.map (turn o)) (pts (legs s) (rooted s o 0).spot) :=
  (rooted_spot h o 0).imp fun _ e => (image_shape_iff h).1 (image_image.trans (image_congr fun i l => (e i (mem_range.1 l)).symm))

theorem Tab.keyTab_of_like {e} (h : e / 8 < nShapes) (hc : ∀ i < legs (e / 8), c i < 65536)
    (l : Like ((shape (e / 8)).1.map (turn e)) (pts (legs (e / 8)) c)) : keyTab e = key (legs (e / 8)) c := by
  exact key_congr (isSize_legs _) (fun _ _ => (Cluster.spot_lt ..).2) hc ((like_rooted h e).symm.trans l)

theorem Tab.probe_keyTab {e} (h : e / 8 < nShapes) : keyTab e / 8 < 2 ^ 52 ∧ probe (legs (e / 8)) (keyTab e / 8) / 8 = e / 8 :=
  (Fact.out : ShapeChecks).2.2.2.1 e (by omega)

theorem Tab.like_of_keyTab {e} (h : e / 8 < nShapes) (hc : ∀ i < legs (e / 8), c i < 65536) (l : keyTab e / 8 = key (legs (e / 8)) c / 8) :
    Like ((shape (e / 8)).1.map fun p => turn (inv8 (key (legs (e / 8)) c)) (turn (keyTab e) (turn e p))) (pts (legs (e / 8)) c) := by
  have r := (probe_keyTab h).1
  --> r : keyTab e / 8 < 2 ^ 52
  rw [keyTab] at l r ⊢
  --> l : key (legs (e / 8)) (rooted (e / 8) e 0).spot / 8 = key (legs (e / 8)) c / 8
  --> r : key (legs (e / 8)) (rooted (e / 8) e 0).spot / 8 < 2 ^ 52
  --> ⊢ Like (Multiset.map (fun p => turn (inv8 (key (legs (e / 8)) c)) (turn (key (legs (e / 8)) (rooted (e / 8) e 0).spot) (turn e p))) (shape (e / 8)).val) (pts (legs (e / 8)) c)
  simpa using (((like_rooted h e).turn _).trans
    (key_inj (Fact.out : ShapeChecks).1 (isSize_legs _) (fun _ _ => (Cluster.spot_lt ..).1) hc r l)).turn (inv8 (key (legs (e / 8)) c))

theorem Tab.probe_sound (hk : IsSize k) (z) : probe k z / 8 < nShapes → legs (probe k z / 8) = k ∧ keyTab (probe k z) = 8 * z := by
  have h := (Fact.out : ShapeChecks).2.2.2.2 (k / 2) (by omega) (by omega)
  --> h : ∀ b < buckets (2 * (k / 2)), ∀ j < 4, let w := slot (2 * (k / 2)) b j; if j = 3 ∧ w / 2 ^ 32 = 2 ^ 32 - 1 then ∀ i < w / 2 ^ 26 % 64 + 1, Good (2 * (k / 2)) b (entries (w % 2 ^ 26 + i)) else Good (2 * (k / 2)) b w
  rw [show 2 * (k / 2) = k by omega] at h
  --> h : ∀ b < buckets k, ∀ j < 4, let w := slot k b j; if j = 3 ∧ w / 2 ^ 32 = 2 ^ 32 - 1 then ∀ i < w / 2 ^ 26 % 64 + 1, Good k b (entries (w % 2 ^ 26 + i)) else Good k b w
  specialize h (z % buckets k) (z.mod_lt (by rw [buckets, region, Urn.cum_succ]; /-> ⊢ 0 < regions.cum k + regions.w k - region k -/ simp [region, regions, hk]))
  --> h : ∀ j < 4, let w := slot k (z % buckets k) j; if j = 3 ∧ w / 2 ^ 32 = 2 ^ 32 - 1 then ∀ i < w / 2 ^ 26 % 64 + 1, Good k (z % buckets k) (entries (w % 2 ^ 26 + i)) else Good k (z % buckets k) w
  let P (w : ℕ) := w % 2 ^ 26 / 8 < nShapes → legs (w % 2 ^ 26 / 8) = k ∧ keyTab (w % 2 ^ 26) = 8 * z
  have hit {w r} (h : Good k (z % buckets k) w) (p : P r) : P (if w / 2 ^ 26 = z / buckets k then w else r) := by
    split_ifs with e; rwa [Good, e, z.div_add_mod] at h; /-> e : ¬w / 2 ^ 26 = z / buckets k  ⊢ P r -/ exact p
  have g (j : ℕ) (l : j < 3 := by decide) := (if_neg (l.ne ·.1)).mp (h j l.step)
  --> g : ∀ (j : ℕ), autoParam (j < 3) probe_sound._auto_1_8 → Good k (z % buckets k) (slot k (z % buckets k) j)
  refine hit (g 0) (hit (g 1) (hit (g 2) (hit ?_ fun l => absurd nShapes_lt (not_lt.2 l))))
  --> ⊢ Good k (z % buckets k) (if slot k (z % buckets k) 3 / 2 ^ 32 = 2 ^ 32 - 1 then spill (slot k (z % buckets k) 3) (z / buckets k) else slot k (z % buckets k) 3)
  have := h 3 (by decide)
  --> this : let w := slot k (z % buckets k) 3; if 3 = 3 ∧ w / 2 ^ 32 = 2 ^ 32 - 1 then ∀ i < w / 2 ^ 26 % 64 + 1, Good k (z % buckets k) (entries (w % 2 ^ 26 + i)) else Good k (z % buckets k) w
  simp only [true_and] at this
  --> this : if slot k (z % buckets k) 3 / 2 ^ 32 = 2 ^ 32 - 1 then ∀ i < slot k (z % buckets k) 3 / 2 ^ 26 % 64 + 1, Good k (z % buckets k) (entries (slot k (z % buckets k) 3 % 2 ^ 26 + i)) else Good k (z % buckets k) (slot k (z % buckets k) 3)
  split_ifs at this ⊢
  --> h✝ : slot k (z % buckets k) 3 / 2 ^ 32 = 2 ^ 32 - 1
  --> this : ∀ i < slot k (z % buckets k) 3 / 2 ^ 26 % 64 + 1, Good k (z % buckets k) (entries (slot k (z % buckets k) 3 % 2 ^ 26 + i))
  --> ⊢ Good k (z % buckets k) (spill (slot k (z % buckets k) 3) (z / buckets k))
  exacts [this _ (Nat.lt_succ_of_le (min_le_left ..)), this]

theorem find_sound (hk : IsSize k) (hc : ∀ i < k, c i < 65536) (h : (find k c).s < nShapes) :
    legs (find k c).s = k ∧ ∃ v, (shape (find k c).s).image (mov (find k c).o v) = (range k).image fun i => pl (c i) := by
  simp only [Hit.s, Hit.o, find] at h ⊢
  --> h : probe k (key k c / 8) / 8 < nShapes
  --> ⊢ legs (probe k (key k c / 8) / 8) = k ∧ ∃ v, image (⇑(mov (mul8 (inv8 (key k c % 8)) (probe k (key k c / 8) % 8)) v)) (shape (probe k (key k c / 8) / 8)) = image (fun i => pl (c i)) (range k)
  obtain ⟨a, b⟩ := probe_sound hk _ h
  --> a : legs (probe k (key k c / 8) / 8) = k;  b : keyTab (probe k (key k c / 8)) = 8 * (key k c / 8)
  generalize probe .. = e at *
  --> e : ℕ;  h : e / 8 < nShapes;  a : legs (e / 8) = k;  b : keyTab e = 8 * (key k c / 8)
  --> ⊢ legs (e / 8) = k ∧ ∃ v, image (⇑(mov (mul8 (inv8 (key k c % 8)) (e % 8)) v)) (shape (e / 8)) = image (fun i => pl (c i)) (range k)
  subst a
  --> hk : IsSize (legs (e / 8));  hc : ∀ i < legs (e / 8), c i < 65536
  --> b : keyTab e = 8 * (key (legs (e / 8)) c / 8)
  --> ⊢ legs (e / 8) = legs (e / 8) ∧ ∃ v, image (⇑(mov (mul8 (inv8 (key (legs (e / 8)) c % 8)) (e % 8)) v)) (shape (e / 8)) = image (fun i => pl (c i)) (range (legs (e / 8)))
  refine ⟨rfl, (like_of_keyTab h hc (by simp [b])).imp fun v l => (image_shape_iff h).2 (.trans ?_ l)⟩
  --> v : ℤ × ℤ
  --> l : Multiset.map (fun x => x + v) (Multiset.map (fun p => turn (inv8 (key (legs (e / 8)) c)) (turn (keyTab e) (turn e p))) (shape (e / 8)).val) = pts (legs (e / 8)) c
  --> ⊢ Multiset.map (fun x => x + v) (Multiset.map (turn …) (shape (e / 8)).val) = Multiset.map (fun x => x + v) (Multiset.map (fun p => turn (inv8 (key (legs (e / 8)) c)) (turn (keyTab e) (turn e p))) (shape (e / 8)).val)
  congr! 2 with p
  --> p : ℤ × ℤ;  a✝ : p ∈ (shape (e / 8)).val  ⊢ turn … p = …
  rw [← turn_mod (keyTab e), ← turn_turn]; /-> ⊢ turn (inv8 (key (legs (e / 8)) c % 8)) (turn (e % 8) p) = turn (inv8 (key (legs (e / 8)) c)) (turn (keyTab e % 8) (turn e p)) -/ simp [b, inv8]

theorem Tab.keyTab_eq_key (h : s < nShapes) (l : o < 8) (hc : ∀ i < legs s, c i < 65536) :
    keyTab (8 * s + o) = key (legs s) c ↔ ∃ v, (shape s).image (mov o v) = (range (legs s)).image fun i => pl (c i) := by
  simp only [image_shape_iff h]
  --> ⊢ keyTab (8 * s + o) = key (legs s) c ↔ ∃ v, Multiset.map (fun x => x + v) (Multiset.map (turn o) (shape s).val) = pts (legs s) c
  generalize r : 8 * s + o = e
  --> e : ℕ;  r : 8 * s + o = e  ⊢ keyTab e = key (legs s) c ↔ …
  obtain ⟨rfl, rfl⟩ : e / 8 = s ∧ e % 8 = o := by omega
  --> ⊢ keyTab e = key (legs (e / 8)) c ↔ ∃ v, Multiset.map (fun x => x + v) (Multiset.map (turn (e % 8)) (shape (e / 8)).val) = pts (legs (e / 8)) c
  simp only [turn_mod]
  --> ⊢ keyTab e = key (legs (e / 8)) c ↔ ∃ v, Multiset.map (fun x => x + v) (Multiset.map (fun x => turn e x) (shape (e / 8)).val) = pts (legs (e / 8)) c
  exact ⟨fun l => by simpa only [l, turn_inv] using! like_of_keyTab h hc (by rw [l]), keyTab_of_like h hc⟩

theorem find_complete (h : s < nShapes) (hk : legs s = k) (hc : ∀ i < k, c i < 65536)
    (e : (shape s).image (mov o v) = (range k).image fun i => pl (c i)) : (find k c).s = s := by
  subst hk
  --> hc : ∀ i < legs s, c i < 65536
  --> e : image (⇑(mov o v)) (shape s) = image (fun i => pl (c i)) (range (legs s))
  --> ⊢ (find (legs s) c).s = s
  have p := @probe_keyTab _ (8 * s + o % 8)
  --> p : (8 * s + o % 8) / 8 < nShapes → keyTab (8 * s + o % 8) / 8 < 2 ^ 52 ∧ probe (legs ((8 * s + o % 8) / 8)) (keyTab (8 * s + o % 8) / 8) / 8 = (8 * s + o % 8) / 8
  rw [(keyTab_eq_key h (o.mod_lt (by decide)) hc).2 ⟨v, e ▸ image_congr fun _ _ => by simp [mov_apply]⟩,
    show (8 * s + o % 8) / 8 = s by omega] at p
  --> p : s < nShapes → key (legs s) c / 8 < 2 ^ 52 ∧ probe (legs s) (key (legs s) c / 8) / 8 = s
  exact (p h).2

/-- Site `i` is leg `order k (inv8 o) c i`. -/
theorem order_spec (h : s < nShapes) (hk : legs s = k) (hc : ∀ i < k, c i < 65536)
    (e : (shape s).image (mov o v) = (range k).image fun i => pl (c i)) (l : i < k) :
    order k (inv8 o) c i < k ∧ mov o v (pos s (order k (inv8 o) c i)) = pl (c i) := by
  subst hk
  --> hc : ∀ i < legs s, c i < 65536
  --> e : image (⇑(mov o v)) (shape s) = image (fun i => pl (c i)) (range (legs s));  l : i < legs s
  --> ⊢ order (legs s) (inv8 o) c i < legs s ∧ (mov o v) (pos s (order (legs s) (inv8 o) c i)) = pl (c i)
  obtain ⟨j, r, f⟩ := mem_image.1 ((image_image.symm.trans e).ge (mem_image_of_mem _ (mem_range.2 l)))
  --> j : ℕ;  r : j ∈ range (legs s);  f : (⇑(mov o v) ∘ pos s) j = pl (c i)
  rw [mem_range] at r
  --> r : j < legs s
  suffices order (legs s) (inv8 o) c i = j from this ▸ ⟨r, f⟩
  let F (p : Plane) := if lin (turn (inv8 o) p) < lin (turn (inv8 o) (pl (c i))) then 1 else 0
  have := congr((($((image_shape_iff h).1 e)).map F).sum)
  --> this : (Multiset.map F (Multiset.map (fun x => x + v) (Multiset.map (turn o) (shape s).val))).sum = (Multiset.map F (pts (legs s) c)).sum
  simp only [shape_val h, pts, Multiset.map_map] at this
  --> this : (Multiset.map ((fun x => F x) ∘ (fun x => x + v) ∘ turn o ∘ fun i => pl (spot s i)) (Multiset.range (legs s))).sum = (Multiset.map (F ∘ fun i => pl (c i)) (Multiset.range (legs s))).sum
  rw [order, sumUpTo_eq, min_eq_left (legs_le s)]
  --> ⊢ (∑ i_1 ∈ range (legs s), if line (inv8 o) (c i_1) < line (inv8 o) (c i) then 1 else 0) = j
  refine (sum_congr rfl fun a m => ?_).trans (this.symm.trans ((sum_congr (g := fun a => if a ∈ range j then 1 else 0) (Eq.refl (range _)) fun a m => ?_).trans ?_))
  --> a : ℕ;  m : a ∈ range (legs s)
  --> ⊢ (if line (inv8 o) (c a) < line (inv8 o) (c i) then 1 else 0) = (F ∘ fun i => pl (c i)) a
  · exact if_congr (by rw [← Int.ofNat_lt, line_eq (hc i l), line_eq (hc a (mem_range.1 m)), add_lt_add_iff_right]) rfl rfl
  --> a : ℕ;  m : a ∈ range (legs s)
  --> ⊢ ((fun x => F x) ∘ (fun x => x + v) ∘ turn o ∘ fun i => pl (spot s i)) a = if a ∈ range j then 1 else 0
  · refine if_congr ?_ rfl rfl
    --> ⊢ lin (turn (inv8 o) (((fun x => x + v) ∘ turn o ∘ fun i => pl (spot s i)) a)) < lin (turn (inv8 o) (pl (c i))) ↔ a ∈ range j
    rw [← f, mem_range, ← spot_lt_spot h (mem_range.1 m) r]
    --> ⊢ … < lin (turn (inv8 o) ((⇑(mov o v) ∘ pos s) j)) ↔ spot s a < spot s j
    have := nib_lt (Src.xs s) a; have := nib_lt (Src.xs s) j
    --> this✝ : nib (Src.xs s) a < 16;  this : nib (Src.xs s) j < 16
    simp only [Function.comp, mov_apply, turn_add, turn_inv, lin, Prod.fst_add, Prod.snd_add, pos, pl_nib, spot]; /-> ⊢ ↑(nib (Src.xs s) a) + (turn (inv8 o) v).1 + 272 * (↑(nib (Src.ys s) a) + (turn (inv8 o) v).2) < ↑(nib (Src.xs s) j) + (turn (inv8 o) v).1 + 272 * (↑(nib (Src.ys s) j) + (turn (inv8 o) v).2) ↔ nib (Src.xs s) a + 256 * nib (Src.ys s) a < nib (Src.xs s) j + 256 * nib (Src.ys s) j -/ omega
  --> ⊢ (∑ a ∈ range (legs s), if a ∈ range j then 1 else 0) = j
  · rw [sum_ite_mem]; /-> ⊢ ∑ i ∈ range (legs s) ∩ range j, 1 = j -/ simp [r.le]

theorem rooted_offs (h : s < nShapes) (l : leg < legs s) (o) : (rooted s o leg).offs = (shape s).image (mov o (-turn o (pos s leg))) :=
  (image_congr fun i r => by simp [rooted_off h l (mem_range.1 r), turn_sub, mov_apply, ← sub_eq_add_neg]).trans image_image.symm

theorem find_cluster (hk : IsSize k) (hc : ∀ i < k, c i < 65536) (h : (find k c).s < nShapes) :
    ((find k c).cluster k c).Ok ∧ ((find k c).cluster k c).offs = (range k).image fun i => pl (c i) - pl (c 0) := by
  obtain ⟨n, v, e⟩ := find_sound hk hc h
  --> n : legs (find k c).s = k;  v : ℤ × ℤ
  --> e : image (⇑(mov (find k c).o v)) (shape (find k c).s) = image (fun i => pl (c i)) (range k)
  obtain ⟨l, r⟩ := order_spec h n hc e (i := 0) (by omega)
  --> l : order k (inv8 (find k c).o) c 0 < k
  --> r : (mov (find k c).o v) (pos (find k c).s (order k (inv8 (find k c).o) c 0)) = pl (c 0)
  refine ⟨ok_rooted h _ (l.trans_eq n.symm), (rooted_offs h (l.trans_eq n.symm) _).trans (.trans ?_ (image_image (g := (· - pl (c 0)))))⟩
  --> ⊢ image (⇑(mov (find k c).o (-turn (find k c).o (pos (find k c).s (order k (inv8 (find k c).o) c 0))))) (shape (find k c).s) = image (fun x => x - pl (c 0)) (image (fun i => pl (c i)) (range k))
  rw [← e, ← r, image_image]
  --> ⊢ … = image ((fun x => x - (mov (find k c).o v) (pos (find k c).s (order k (inv8 (find k c).o) c 0))) ∘ ⇑(mov (find k c).o v)) (shape (find k c).s)
  exact image_congr fun _ _ => by simp [mov_apply, ← sub_eq_add_neg]

theorem Cluster.Ok.find (h : C.Ok) (hk : legs C.s = k) (hc : ∀ i < k, c i < 65536)
    (e : C.offs = (range k).image fun i => pl (c i) - v) : (find k c).s = C.s := by
  obtain ⟨h, r, o, f⟩ := h
  --> h : C.s < nShapes;  r : C.leg < legs C.s;  o : ℕ;  f : C = rooted C.s o C.leg
  rw [f, rooted_offs h r] at e
  --> e : image (⇑(mov o (-turn o (pos C.s C.leg)))) (shape C.s) = image (fun i => pl (c i) - v) (range k)
  replace e := congrArg (image (· + v)) e
  --> e : image (fun x => x + v) (image … (shape C.s)) = image (fun x => x + v) (image (fun i => pl (c i) - v) (range k))
  simp only [image_image, Function.comp_def, sub_add_cancel, mov_apply, add_assoc] at e
  --> e : image (fun x => turn o x + (-turn o (pos C.s C.leg) + v)) (shape C.s) = image (fun x => pl (c x)) (range k)
  exact find_complete h hk hc e

theorem shape_inj (h : s < nShapes) (h' : t < nShapes) (e : (shape s).image (mov o v) = shape t) : s = t := by
  have : legs s = legs t := by rw [← card_shape h, ← card_shape h', ← e, card_image_of_injective _ (mov o v).injective]
  exact (find_complete h this (fun i _ => spot_lt t i) e).symm.trans
    (find_complete (o := 0) (v := 0) h' rfl (fun i _ => spot_lt t i) (by rw [mov_zero]; /-> ⊢ image (⇑1) (shape t) = image (fun i => pl (spot t i)) (range (legs t)) -/ exact image_id))

theorem Tab.keyTab_eq_iff (h : s < nShapes) (l : o < 8) :
    keyTab (8 * s + o) = keyTab (8 * s) ↔ ∃ v, (shape s).image (mov o v) = shape s := by
  erw [(keyTab_eq_key (o := 0) h (by decide) fun i _ => spot_lt s i).2 ⟨0, by rw [mov_zero]; /-> ⊢ image (⇑1) (shape s) = image (fun i => pl (spot s i)) (range (legs s)) -/ exact image_id⟩]
  --> ⊢ keyTab (8 * s + o) = key (legs s) (spot s) ↔ ∃ v, image (⇑(mov o v)) (shape s) = shape s
  exact keyTab_eq_key h l fun i _ => spot_lt s i

attribute [irreducible] first legs keyTab probe

end
end MC
end

section -- Res.Tables
/-! Program: pairings, positions, and finding amplitudes. Sizes `n`, `j`, `h` count edges, and must be numerals where they choose a table.
A position is `x + 23 * y`, with the origin at 264. An amplitude is `(a - 2 ^ 30) / 2 ^ 27`. -/

namespace MC.Res
open Numerics Finset Ex Tab
open scoped Nat
noncomputable section

abbrev Edges := List (ℕ × ℕ)

def pairs : (n p : ℕ) → Edges
  | 0, _ => []
  | n + 1, p => (p / np (2 * n), 2 * n + 1) :: (pairs n (p % np (2 * n))).map (Prod.map (skip (p / np (2 * n))) (skip (p / np (2 * n))))

def unpack (m w : ℕ) : Edges := (List.range m).map fun i => (nib w (2 * i), nib w (2 * i + 1))

def word (n p : ℕ) : ℕ := res_pairs (np (2 * n) + p)

@[code] def codeOf (m w σ : ℕ) : ℕ := ∑ i ∈ range m, res_code (16 * nib σ (nib w (2 * i)) + nib σ (nib w (2 * i + 1))) % 65536

/-- The matching whose codes add up to `c`: the number of its pairing, and the slot of its set of legs. -/
def desc (j c : ℕ) : ℕ × ℕ := let d := res_desc (65536 * j + c); (d % 65536, d / 65536)

def bits (m : ℕ) : ℕ := res_nth m / 2 ^ 60

def maskAt (h slot : ℕ) : ℕ := res_mask (256 * (2 * h - 1) + slot) % 1024

@[code] def moved (n j p σ : ℕ) : ℕ := (desc j (codeOf n (word n p) σ)).1

@[code] def crossings (n p m : ℕ) : ℕ := ∑ i ∈ range n, (m / pow2 (nib (word n p) (2 * i)) + m / pow2 (nib (word n p) (2 * i + 1))) % 2

def width (h : ℕ) : ℕ := if h < 2 then 1 else if h = 4 then 128 else np (2 * h) + 1

/-- If one edge of `p` leaves the mask, cutting it gives a pairing on each side. -/
@[code] def splitAt (n h m p : ℕ) : ℕ :=
  if m < pow2 (2 * n) ∧ crossings n p m = 1 then width h * moved n (n + 1 - h) p (res_loc (pow2 (2 * n) - 1 - m)) + moved n h p (res_loc m) else np (2 * h)

def split (n h slot p : ℕ) : ℕ := withLit n fun n => withLit h fun h =>
  if n < 5 then grid 16 (np (2 * n)) 256 (fun p slot => splitAt n h (maskAt h slot) p) p slot else packed 16 256 (np (2 * n)) (fun slot => splitAt n h (maskAt h slot)) slot p

@[code] def extend (k d σ : ℕ) : ℕ := ∑ i ∈ range (k + 1), (if i = k then d else skip d (nib σ i)) * pow2 (4 * i)

def lehmer (k : ℕ) (f : ℕ → ℕ) : ℕ := sumU k fun i => i ! * sumU i fun l => if f l < f i then 1 else 0

/-- The permutation with Lehmer code `c`. -/
def perm : (k c : ℕ) → ℕ
  | 0, _ => 0
  | k + 1, c => extend k (c / k !) (perm k (c % k !))

@[code] theorem factorial_lit (k) : (litSucc k)! = (k + 1) * k ! := rfl

@[code] theorem perm_lit (k c) : perm (litSucc k) c = extend k (c / k !) (perm k (c % k !)) := rfl

@[code] theorem perm_table (k) : Table (perm (lit k)) k ! := ⟨⟩

def acted (j N : ℕ) (σ : ℕ → ℕ) (c p : ℕ) : ℕ :=
  if j = 1 then 0 else if j < 4 then grid 8 N (np (2 * j) + 1) (fun c p => moved j j (p % np (2 * j)) (σ c)) c p
  else packed (if j < 5 then 8 else 16) N (np (2 * j)) (fun c p => moved j j p (σ c)) c p

/-- Ten legs are permuted in two stages. -/
def stage (c : ℕ) : ℕ := perm 10 (if c < 720 then c + 3628080 else 720 * (c - 719) - 1)

def permuted (j c p : ℕ) : ℕ := withLit j fun j =>
  if j < 5 then acted j (2 * j)! (perm (2 * j)) c p else acted j 5760 stage (c / 720 + 720) (acted j 5760 stage (c % 720) p)

@[code] def transposition (a b : ℕ) : ℕ := ∑ i ∈ range 10, swapNat a b i * pow2 (4 * i)

def transposed (j p y : ℕ) : ℕ → ℕ := withLit j fun j =>
  packed (if j < 5 then 8 else 16) (2 * j * np (2 * j)) (2 * j) (fun r l => moved j j (r / (2 * j)) (transposition (r % (2 * j)) l)) (2 * j * p + y)

def radix (j : ℕ) : ℕ := if j < 3 then 32 else 2 ^ (6 * j - 8)

def wide (P : ℕ) : ℕ := P + 233 * (P / 23)

/-- Sites that are not in the table point to an extra row of zeros. -/
def pointer (j : ℕ) (P : ℕ → ℕ) : ℕ :=
  let h := find (2 * j) fun i => wide (P i)
  if h.s < nShapes then radix j * (h.s - first (2 * j)) + lehmer (2 * j) fun i => line (inv8 h.o) (wide (P i)) else radix j * Src.count (2 * j)

def read (j : ℕ) (g : ℕ → ℕ → ℕ) (w p : ℕ) : ℕ := g (w / radix j) (permuted j (w % radix j) p)

def stock (j : ℕ) (f : ℕ → ℕ → ℕ) (t p : ℕ) : ℕ :=
  packed 32 (Src.count (2 * j) + 1) (np (2 * j)) (fun t p => if t < Src.count (2 * j) then f t p else 2 ^ 30) t p % 2 ^ 31

def given (j t p : ℕ) : ℕ := if j = 1 then res_amp2 t else res_amp4 (3 * t + p)

def entry (j p w : ℕ) : ℕ := 2 ^ 31 * w + read j (stock j (given j)) w p

/-- The index in `smallTab` of one or two edges. -/
def cell (x y : ℕ) : Edges → ℕ
  | [] => x % 512 + (776 - y % 512)
  | (a, b) :: _ => let l := min (a % 512) (b % 512); x % 512 + 529 * (y % 512) + (279841 * min (max (a % 512) (b % 512) - l) 240 + 530 * (776 - l))

def smallTab (e : ℕ) : ℕ := sealed <|
  if e = 0 then 2 ^ 30 else if e < 271360 then entry 1 0 (pointer 1 fun i => if i = 0 then 264 else min (e - 512) 528)
  else let f := e - 271360; entry 2 2 (pointer 2 fun i => if i = 0 then 264 else if i = 1 then f / 279841 + 264 else if i = 2 then f / 529 % 529 else f % 529)

@[code] theorem smallTab_table : Table smallTab (243 * 279841) := ⟨⟩

def locTab (e : ℕ) : ℕ :=
  let s := e / 10; let f i := nib (Src.xs s) i + 23 * nib (Src.ys s) i
  if e % 10 < legs s then f (e % 10) + 264 - f 0 else 1023

@[code] theorem locTab_table : Table locTab (10 * nShapes) := ⟨⟩

/-- Leg 0 is at the origin. -/
def loc (s i : ℕ) : ℕ := sealed (locTab (10 * (s % 2 ^ 32) + i) % 1024)

def locWord (e : ℕ) : ℕ := ofLanes 10 6 fun l => locTab (10 * (e / 2) + min (6 * (e % 2) + l) 9) % 1024

@[code] theorem locWord_table : Table locWord (2 * nShapes) := ⟨⟩

@[code] theorem loc_lit (s i) : loc s (lit i) = sealed (if i < 10 then lane 10 (locWord (2 * (s % 2 ^ 32) + i / 6)) (i % 6) else locTab (10 * (s % 2 ^ 32) + i) % 1024) := by
  rw [loc, lit]; generalize s % _ = t; congr 1; split; swap; /-> t : ℕ;  h✝ : ¬i < 10  ⊢ locTab (10 * t + i) % 1024 = locTab (10 * t + i) % 1024 -/ rfl
  --> t : ℕ;  h✝ : i < 10  ⊢ locTab (10 * t + i) % 1024 = lane 10 (locWord (2 * t + i / 6)) (i % 6)
  rw [locWord, lane_ofLanes fun _ _ => by omega, if_pos (by omega)]; congr 2; /-> ⊢ 10 * t + i = 10 * ((2 * t + i / 6) / 2) + min (6 * ((2 * t + i / 6) % 2) + i % 6) 9 -/ omega

def nbr (P d : ℕ) : ℕ := P + known 5 (fun d => if d = 0 then 24 else if d = 1 then 46 else if d = 2 then 22 else if d = 3 then 0 else 23) d - 23

def aroundTab (e : ℕ) : ℕ := sumU 5 fun d => if e = nbr 1024 d then 16 ^ d else 0

@[code] theorem aroundTab_table : Table aroundTab 2050 := ⟨⟩

/-- Digit `d` is one more than the leg at `nbr P d`, or 0. -/
@[code] def around (s P : ℕ) : ℕ := let e := aroundTab (2048 + s % 2); keep e <| sumU 10 fun i => aroundTab (loc s i + (1024 - P % 1024)) % 2 ^ 32 * (i + 1)

attribute [irreducible] split

end
end MC.Res
end

section -- Res.Model
/-! Program: how large a shape is, and how its amplitudes are stored. Nothing is proved about this. -/

namespace MC.Res
open Numerics Finset Ex Tab
noncomputable section

/-- `256 + 4 log₂` of the norm at which an item is worth a microsecond. -/
def gradeOf (s : ℕ) : ℕ := res_floor s

/-- The same for the norm of the shape. -/
def level (s : ℕ) : ℕ := gradeOf s + res_class s

@[code] theorem level_table : Table level nShapes := ⟨⟩
def rule (n i : ℕ) : ℕ := res_rule (8 * n + i) % 2 ^ 32

/-- An amplitude: two steps of a solver, each with a factor that depends on the shape, plus digits for the heavy shapes. -/
@[code] def adjusted (n e s L S : ℕ) : ℕ := sealed <|
  let r := rule n; let b := res_scale s % 65536
  let a : ℤ := 2 ^ 54 + 2 ^ 23 + (64 - (b % 256 : ℕ)) * r 5 * ((L / 2 ^ 28 : ℕ) - 2 ^ 34) + ((b / 256 + 1) * r 7 : ℕ) * ((S / 2 ^ 28 : ℕ) - 2 ^ 34)
  if r 1 ≤ e then a.toNat / 2 ^ 24 else
    let q := getLane 8 (res_low ((r 2 + e) / 8)) (r 2 + e) + 256 * if e < r 3 then res_high (r 4 + e) else 0x808080
    (a + 2 ^ 24 * res_unit (256 * n + gradeOf s) * reduced (q - 0x80808080)).toNat / 2 ^ 24

def corrected (n t p L S : ℕ) : ℕ := adjusted n (np (2 * n) * t + p) (first (2 * n) + t) L S

end
end MC.Res
end

section -- Res.Select
/-! Program: the bitmap of the items that are worth summing; see docs/res.md. Nothing is proved about this choice. -/

namespace MC.Res
open Numerics Finset Ex Tab
noncomputable section

/-- An item of class `c` leaves `2 * degree c - 1` legs to the vertex. -/
def degree : ℕ → ℕ := known 8 (nib 0x01132432)

def Marked (c : ℕ) : Prop := 3 ≤ c ∧ c ≠ 5
deriving Decidable

def Used (n c : ℕ) : Prop := known 8 (nib 0x12153532) c ≤ n ∧ n < 5 + degree c
deriving Decidable

def param (τ i : ℕ) : ℕ := res_param (16 * (τ % 64) + i) % 2 ^ 32

namespace Select

def plan (ℓ : ℕ) : ℕ :=
  let s := ℓ % nShapes; let τ := 5 * (ℓ / nShapes % 8) + legs s / 2 - 1
  let b := res_grade (256 * τ + gradeOf s) + res_level (256 * τ + level s)
  let ρ := min (param τ 2) (b / 2 ^ 40 - 128)
  2 ^ 14 * param τ 1 + 2 ^ 32 * τ + 2 ^ 40 * (b % 2 ^ 24) + if ρ < 2 then 1 + 512 * 23 + 2 ^ 22 * (ρ * legs s) else
    let x := once fun i => loc s (min i (legs s - 1)) % 23
    let side a b := let l := max (a + 2 - ρ) (b - 10); (l, min (b + ρ - 2) (a + 10) + 1 - l)
    let (X, w) := side (foldU 10 (fun i => min (x i)) 11) (foldU 10 (fun i => max (x i)) 0)
    let (Y, h) := side 11 (loc s (legs s - 1) / 23)
    X + 23 * Y + 512 * w + 2 ^ 22 * (w * h)

@[code] theorem plan_table : Table plan (8 * nShapes + 1) := ⟨⟩

def sites (ℓ : ℕ) : ℕ := plan ℓ / 2 ^ 22 % 1024

def setting (ℓ : ℕ) : ℕ → ℕ := param (plan ℓ / 2 ^ 32)

def words : Ragged := jagged 8 (8 * nShapes) fun ℓ => (sites ℓ * (plan ℓ / 2 ^ 14 % 256) + 7) / 8

def groups : Ragged := jagged 0 (8 * nShapes) fun ℓ => min (sites ℓ) 1 * setting ℓ 3

def byLane (g : ℕ) (f : ℕ → ℕ) : ℕ := ∑ l ∈ range 8, f (res_lanes (8 * (g % 168) + l)) * pow2 (8 * l)

def meets (e : ℕ) : ℕ := byLane e fun m => min 1 (∑ i ∈ range 11, m / pow2 i * (e / 168 / pow2 i) % 2)

@[code] theorem meets_table : Table meets (168 * 2048) := ⟨⟩

def pairLanes (e : ℕ) : ℕ :=
  let i := e / 168 / 256; let δ := e / 168 % 256; let σ := res_nth (res_mask (512 + i))
  byLane e fun m => res_pair (1024 * (m / 2048) + 4 * δ + m / pow2 (nib σ 0) % 2 + m / pow2 (nib σ 1) % 2)

@[code] theorem pairLanes_table : Table pairLanes (168 * 256 * 45) := ⟨⟩

/-- Digit `i` says how crowded leg `i` is. -/
def crowding (s : ℕ) : ℕ := ∑ i ∈ range (legs s), let d := ∑ j ∈ range 10, res_ring (1024 - loc s i + loc s j) / 256; (d * d).log2 * pow2 (4 * i)

@[code] theorem crowding_table : Table crowding nShapes := ⟨⟩

def kind : ℕ → ℕ → ℕ := packed 8 nShapes 45 fun s e =>
  let σ := res_nth (res_mask (512 + e)); let i := nib σ 1; let j := nib σ 0
  res_ring (1024 - loc s j + loc s i) % 256 + (nib (crowding s) i + nib (crowding s) j) / 4

def pairScores (e : ℕ) : ℕ :=
  let ℓ := groups.owner e; let s := ℓ % nShapes; let g := (setting ℓ 4 + e - groups.start ℓ) % 256
  let total := once fun u => ∑ i ∈ range (legs s * (legs s - 1) / 2), field 16 0 8 (pairLanes (168 * (256 * i + kind s i) + g) / u)
  let a := total 1; let b := total 256
  ofLanes 8 8 fun l => once (fun x => min (setting ℓ 6) ((x - setting ℓ 5) / 4)) (lane 16 (if l % 2 = 0 then a else b) (l / 2))

@[code] theorem pairScores_table : Table pairScores (groups.start (8 * nShapes)) := ⟨⟩

@[code] def position (ℓ s i : ℕ) : ℕ := let w := plan ℓ / 512 % 32; if w = 23 then loc s i else plan ℓ % 512 + i + (23 - w) * (i / w)

@[code] def levelOf (k s σ X Y : ℕ) : ℕ :=
  let h := find k <| once fun i => wide ((if i = 0 then Y else if i + 1 < k ∨ i ≤ legs s then loc s (nib σ (i - 1)) else X) % 512)
  if h.s < nShapes then level h.s else 0

/-- A closer look at a doubtful item with score `v`: the norm of its main factor, or else whether it can share a row. -/
@[code] def passes (τ s e slot v X Y : ℕ) : Bool :=
  let m := res_lanes (8 * param τ 4 + slot) % 1024; let k := param τ 11
  let z := ∑ i ∈ range 10, res_test (2 * (e % 2 ^ 20 + loc s i) + m / pow2 i % 2)
  let T i x := res_vote (1024 * (τ % 64) + 256 * i + x % 256)
  14 * 2 ^ 12 ≤ z / 1024 + T 0 (gradeOf s) + T 1 (level s) + T 2 v +
    T 3 (if k = 0 then ifEq (stab s) 1 z 0 else levelOf k s (res_nth (pow2 (legs s) - 1 - m)) X Y)

def rootBits (ℓ s g l d X Y : ℕ) : ℕ :=
  let τ := plan ℓ / 2 ^ 32 % 64; let e := 2048 * (4 * τ + d % 4) + (1024 - Y % 1024)
  let N i := res_near (e + loc s i)
  let z := sumU 10 (N · % 2 ^ 40) / 2 ^ 16
  let t := (z - plan ℓ / 2 ^ 40) / 32
  if 127 < t then 0 else
    let m := sumU 10 fun i => N i / 2 ^ 40 * 2 ^ i
    let a := groups.start ℓ + g; let G := (setting ℓ 4 + g) % 256; let x := 1024 + pow2 l / 2
    let inner := min (m % 1024) 1; let bonus := setting ℓ (7 + inner); let T := min 128 ((z + setting ℓ 10 - plan ℓ / 2 ^ 40) / 32)
    ∑ b ∈ range (min 8 (setting ℓ 3 - g)),
      let M m := meets (168 * m + (G + b % 8))
      let v := pairScores (a + b) + M (m / 4096 % 1024) * bonus + sumU 10 fun i => M (2 ^ i) * (N i % 256)
      let above t :=
        let v := field 8 2 1 (atLeast 8 t (field 8 1 7 v) + M (m % 1024) + splat 8 (3 - inner) - M (x % 2048))
        v % 2 ^ 56 % 254 + v / 2 ^ 56 * 128
      let sure := above T; let r := above t - sure
      pow2 (8 * b) * if r = 0 then sure else
        sure + ∑ i ∈ range (bits r), let l := nib (res_nth r) i; (passes τ s e (8 * (g + b) + l) (getLane 8 v l) X Y).toNat * pow2 l

def chosen (u : ℕ) : ℕ :=
  let ℓ := words.owner u; let s := ℓ % nShapes; let c := ℓ / nShapes; let g := 8 * (u - words.start ℓ); let G := setting ℓ 0
  ∑ i ∈ range (7 / G + 1),
    let r := g / G + i; let k := if Marked c then r / 4 else r
    if sites ℓ ≤ k then 0 else
      let X := position ℓ s k; let l := if Marked c then nib (around s X) 4 else 0
      if c = 7 ∧ l ≠ 0 then 0 else rootBits ℓ s (g % G) l (if Marked c then r else 0) X (if Marked c then nbr X (r % 4) else X) * pow2 (8 * G * i)

/-- The `Key` of bit `b`. -/
@[code] def decode (b : ℕ) : ℕ :=
  let ℓ := words.owner (b / 64); let c := plan ℓ / 2 ^ 32 % 64 / 5; let s := ℓ - nShapes * c; let t := b - 64 * words.start ℓ
  let G := 8 * setting ℓ 0; let q := t / G; let r := if Marked c then q else 4 * q
  t - G * q + 256 * (r % 4) + 1024 * position ℓ s (r / 4) + 2 ^ 19 * c + 2 ^ 22 * s

attribute [irreducible] plan chosen decode

end Select

@[code] def nWords : ℕ := Select.words.start (8 * nShapes)

def bitmapTab (u : ℕ) : ℕ := if u < nWords then Select.chosen u else 0

@[code] theorem bitmapTab_table : Table bitmapTab (nWords + 32) := ⟨⟩

/-- List `nShapes * c + s` has a box of sites (corner and width) or the legs (1, 23), a number of bytes per site, and a first word. -/
def headTab (ℓ : ℕ) : ℕ := 2 ^ 22 * Select.words.start ℓ + Select.plan ℓ % 2 ^ 22

@[code] theorem headTab_table : Table headTab (8 * nShapes + 1) := ⟨⟩

def bitmap (u : ℕ) : ℕ := if Src.dumped then res_bits u else bitmapTab u

def head (ℓ : ℕ) : ℕ := if Src.dumped then res_head ℓ else headTab ℓ

end
end MC.Res
end

section -- Res.Query
/-! Program: an item is listed if `member (address (query ..))`. Each of the last two stages has one cache miss. -/

namespace MC.Res
open Numerics Dimer Finset Ex Tab
noncomputable section

@[irreducible] def slotOf (m : ℕ) : ℕ := ∑ i ∈ range m, if bits i = bits m then 1 else 0

@[code] theorem slotOf_table : Table slotOf 1024 := ⟨⟩

/-- The offset of a mask and direction among the bits of a site. -/
def column (n c m d : ℕ) : ℕ :=
  let G := 8 * param (5 * c + n - 1) 0
  if slotOf m < G ∧ maskAt (degree c) (slotOf m) = m then G * d + slotOf m else 2048

def ticket (u ℓ X l : ℕ) : ℕ := sealed (16 * (1024 * (2 ^ 32 * u + ℓ) + X) + l)

@[code] def address (q : ℕ) : ℕ := inlined <|
  let ℓ := q / 16 / 1024 % 2 ^ 32; let u := q / 16 / 1024 / 2 ^ 32; let H := head ℓ
  let Z := ifEq (H % 512) 1 (q % 16) (q / 16 % 1024); let e := Z - H % 512; let w := H / 512 % 32; let G := 8 * (H / 2 ^ 14 % 256)
  let b := 64 * (H / 2 ^ 22) + (G * (w * (e / 23) + e % 23) + u)
  ifEq (H % 512 - Z + (e % 23 + 1 - w) + (u + 1 - G) + (b + 1 - 64 * (head (ℓ + 1) / 2 ^ 22))) 0 b (64 * nWords)

def member (b : ℕ) : Bool := getLane 1 (bitmap (b / 64)) b = 1

def classOf (h : ℕ) (marked : Prop) [Decidable marked] : ℕ := known 16 (nib 0x3333436700021050) (h % 8 + if marked then 8 else 0)

/-- The position of a site, from its `line` and that of leg 0. -/
def land (L O : ℕ) : ℕ := let D := L + 3003 - O; min (D % 272) 22 + 23 * min (D / 272) 22

def heading (X Y : ℕ) : ℕ := 4 - sumU 5 fun d => if Y = nbr X d then 4 - d % 4 else 0

/-- Adds up to the mask, the leg at `x`, and the `line` of leg 0. -/
def legKey (k : ℕ) (c : ℕ → ℕ) (o m x i : ℕ) : ℕ :=
  let σ := order k o c i; 1024 * (16 * ifEq σ 0 (line o (c i)) 0 + ifEq (c i) x (σ + 1) 0) + lane 1 m i * pow2 σ

def ticketFor (n s m X Y l : ℕ) : ℕ := let c := classOf ((bits m + 1) / 2) (X ≠ Y); ticket (column n c m (heading X Y)) (nShapes * c + s) X l

@[code] def ask (n s t x y : ℕ) : ℕ := ticketFor n s (t % 1024) (land x (t / 1024 / 16)) (land y (t / 1024 / 16)) (t / 1024 % 16)

/-- The `k` sites with plane codes `c` are shape `s`, turned by `o`. The main factor consists of `x`, its root `y`, and the sites whose bit in `m` is 0. -/
def query (k : ℕ) (c : ℕ → ℕ) (s o m x y : ℕ) : ℕ :=
  ask (k / 2) s (bySize k fun k => sumU k (legKey k c (inv8 o) m x)) (line (inv8 o) x) (line (inv8 o) y)

end
end MC.Res
end

section -- Res.Items
/-! Program: one word for each set bit, with a pointer to its main factor and the number of its row of vertices. -/

namespace MC.Res
open Numerics Finset Ex Tab
noncomputable section

def start (ℓ : ℕ) : ℕ := rankAt nWords bitmap (head ℓ / 2 ^ 22)

@[code] theorem start_table : Table start (8 * nShapes + 1) := ⟨⟩

@[code] def bitOf (i : ℕ) : ℕ := select nWords bitmap i

/-- A pattern has up to seven positions, with the root at the origin, and five flags. -/
def spotOf (w i : ℕ) : ℕ := w / 2 ^ 48 % 512 + getLane 8 (w % 2 ^ 48 * 256) i

@[code] theorem spotOf_lit (w i) : spotOf w (lit i) = w / 2 ^ 48 % 512 + lane 8 (w % 2 ^ 48 * 256) (i % 8) := rfl

def encode (r f : ℕ) (P : ℕ → ℕ) : ℕ := 2 ^ 57 * (f % 32) + sumUpTo 7 r fun i =>
  if i = 0 then P 0 % 512 * 2 ^ 48 else (P i - P 0) % 256 * 256 ^ (i - 1)

structure Key where
  z : ℕ

namespace Key
variable (κ : Key)

def slot : ℕ := κ.z % 256
def X : ℕ := κ.z / 1024 % 512
def c : ℕ := κ.z / 2 ^ 19 % 8
def s : ℕ := κ.z / 2 ^ 22
def d : ℕ := if Marked κ.c then κ.z / 256 % 4 else 4
def Y : ℕ := nbr κ.X κ.d
def n : ℕ := legs κ.s / 2
def h : ℕ := degree κ.c
def τ : ℕ := 5 * κ.c + κ.n - 1
def mask : ℕ := maskAt κ.h κ.slot
def leg (i : ℕ) : ℕ := loc κ.s (nib (res_nth κ.mask) i)

/-- Which of the root's neighbours are legs, or else the direction of `X`. Bit 4 is for the root itself. -/
def flags : ℕ := let f d := min (nib (around κ.s κ.Y) d) 1; 16 * f 4 + if Marked κ.c then (κ.d + 2) % 4 else ofLanes 1 4 f

def pattern : ℕ := encode (2 * κ.h - 1) κ.flags fun i => κ.leg i + 264 - κ.Y

end Key

def keyAt (i : ℕ) : Key := ⟨Select.decode (bitOf i - 1)⟩

/-! ### Rows. Common patterns share a row, and the others get their own. Nothing is proved about this. -/
namespace Rows

def entry (τ P : ℕ) : ℕ := res_cost (512 * (τ % 64) + P) % 65536

def cost (τ P : ℕ) : ℕ := entry τ P % 256

/-- The flag that a position implies. -/
def flag (τ P : ℕ) : ℕ := entry τ P / 256

def index (τ i L P : ℕ) : ℕ := 512 * (64 * (8 * τ + i) + L) + P

/-- The number of increasing lists of flags (below 16) and `i` positions, all below `P`, that cost less than `L`. -/
def ways : ℕ → ℕ := topRec (index 40 0 0 0) fun T e =>
  let P := e % 512 - 1; let c := cost (e / 2 ^ 18) P; let i := e / 2 ^ 15 % 8
  if e % 512 = 0 then 0 else T (e - 1) + if c < e / 512 % 64 ∧ min i 1 = min (P / 16) 1 then if i = 0 then 1 else T (e - index 0 1 c 1) else 0

def shared : ℕ → ℕ := topTab 40 fun τ => ways (index τ (2 * degree (τ / 5) - 1) (param τ 9) 511)

/-- The allowance that is left, and the shared row unless that is 0. -/
def rank (τ r f : ℕ) (P : ℕ → ℕ) : ℕ × ℕ :=
  let step i P (x : ℕ × ℕ × ℕ) := (x.1 - cost τ P, x.2.1 - flag τ P, x.2.2 + ways (index (τ % 64) i (x.1 % 64) P))
  let x := foldU 7 (fun i x => if 6 - i < r then step (7 - i) (P (6 - i)) x else x) (param τ 9, f, 0)
  let x := step 0 x.2.1 x
  (x.1, x.2.2)

def _root_.MC.Res.Key.rank (κ : Key) := Rows.rank κ.τ (2 * κ.h - 1) κ.flags fun i => κ.leg i + 264 - κ.Y

@[code] def peel (τ r i E : ℕ) : ℕ := if r < i then E else
  let x := E / 512; let e := search ways 9 (index τ i (x % 64) 0) (x / 64)
  e % 512 + 512 * (x - 64 * ways e - cost τ (e % 512))

def unrank (τ k : ℕ) : ℕ :=
  let r := 2 * degree (τ / 5) - 1; let E i := foldU (8 - i) (fun j => peel τ r (7 - j)) (512 * (64 * k + param τ 9)); let f := E 0
  encode r (f + sumUpTo 7 r fun i => once (flag τ) (E (i + 1) % 512)) fun i => E (i + 1) % 512

@[code] def nRare : ℕ := start (5 * nShapes) / 64 + 1

def rareBits : ℕ → ℕ := topTab nRare fun v => ∑ l ∈ range (min 64 (start (5 * nShapes) - 64 * v)),
  let κ := keyAt (64 * v + l); (1 - κ.rank.1) * pow2 l

def rare : Ragged := jagged 0 nRare fun v => popcount (rareBits v)

@[code] def rareBelow (i : ℕ) : ℕ := rare.start (i / 64) + popcount (rareBits (i / 64) % pow2 (i % 64))

def firstRare : ℕ → ℕ := topTab 41 fun τ => let τ := min τ 25; rareBelow (start (nShapes * (τ / 5) + first (τ % 5 * 2 + 2)))

@[irreducible] def offset : ℕ → ℕ := topTab 41 fun τ => firstRare τ + ∑ i ∈ range τ, shared i

@[irreducible] def pattern (e : ℕ) : ℕ :=
  let τ := ∑ i ∈ range 39, if offset (i + 1) ≤ e then 1 else 0; let k := e - offset τ
  if k < shared τ then unrank τ k else
    let p := k - shared τ + firstRare τ; let v := rare.owner p
    Key.pattern (keyAt (64 * v + nthBit (rareBits v) (p - rare.start v)))

@[code] theorem pattern_table : Table pattern (offset 40) := ⟨⟩

end Rows

/-- An item is `slot + slots * mark + 16 * slots * row + base * pointer`, without `mark` unless it is marked. -/
def slots (h : ℕ) : ℕ := if h < 2 then 16 else 256

def fields : ℕ → ℕ := known 8 fun c => slots (degree c) * if Marked c then if c < 5 then 8 else 16 else 1

def base : ℕ → ℕ := known 6 fun j => if j < 3 then 2 ^ 42 else if j = 3 then 2 ^ 33 else if j = 4 then 2 ^ 27 else 2 ^ 21

/-- The legs of the main factor: those in the list `σ`, except for the root, and `X` if it is outside. -/
def mainSite (s σ root X Y i : ℕ) : ℕ := ifEq i root Y (if i < legs s then loc s (min (nib σ i) 9) else X) % 512

def pointTo (j s σ root X Y : ℕ) : ℕ :=
  let P := mainSite s σ root X Y; if j = 2 ∧ P 0 ≤ P 1 then smallTab (cell (P 3) (P 2) [(P 0, P 1)]) / 2 ^ 31 else pointer j P

@[code] theorem pointTo_fn (j) : Fn (pointTo (lit j)) := ⟨⟩

/-- Bytes: the least and greatest coordinates that are within 10 of every leg. -/
@[irreducible] def reach (s : ℕ) : ℕ :=
  let x := once fun i => loc s (min i (legs s - 1)) % 23
  foldU 10 (fun i => max (x i)) 0 - 10 + 256 * (foldU 10 (fun i => min (x i)) 11 + 10) + 65536 * (loc s (legs s - 1) / 23 - 10)

@[code] theorem reach_table : Table reach nShapes := ⟨⟩

def Reaches (s P : ℕ) : Prop := lane 8 (reach s) 0 ≤ P % 23 ∧ P % 23 ≤ lane 8 (reach s) 1 ∧ lane 8 (reach s) 2 ≤ P / 23 ∧ P / 23 ≤ 21
deriving Decidable

namespace Key
variable (κ : Key)

def root : ℕ := if κ.h = 1 then κ.slot else 2 * (κ.n - κ.h) + 1

def σ : ℕ := res_nth (pow2 (legs κ.s) - 1 - if κ.h = 1 then 0 else κ.mask)

def legAt : ℕ := nib (if Marked κ.c then around κ.s κ.X else around κ.s κ.Y) 4

@[irreducible] def hint (i : ℕ) : ℕ :=
  let k := κ.rank; let l := κ.legAt - 1
  κ.slot + fields κ.c * (if k.1 = 0 then Rows.shared κ.τ + Rows.rareBelow i - Rows.firstRare κ.τ else k.2) +
    if Marked κ.c then slots κ.h * if κ.h = 0 then legs κ.s else if κ.h = 1 then l else l - bits (κ.mask % pow2 l) else 0

def Ok : Prop := κ.s < nShapes ∧ Used κ.n κ.c ∧ κ.mask < pow2 (legs κ.s) ∧ bits κ.mask = 2 * κ.h - 1 ∧ Reaches κ.s κ.Y ∧
  (let l := nib (around κ.s κ.Y) 4; getLane 1 (if κ.h < 2 then 1 else 2 * κ.mask + 1) l = 1) ∧
  (Marked κ.c → Reaches κ.s κ.X ∧ getLane 1 (2 * κ.mask + 1) κ.legAt = 1 - κ.h)
deriving Decidable

def Fits (w : ℕ) : Prop :=
  let π := Rows.pattern (Rows.offset κ.τ + w / fields κ.c); let mark := w % fields κ.c / slots κ.h
  w < base (κ.n + 1 - κ.h) ∧ w % slots κ.h = κ.slot ∧ π / 2 ^ 57 = κ.flags ∧
    (sumUpTo 7 (2 * κ.h - 1) fun i => if spotOf π i + κ.Y = κ.leg i + 264 then 0 else 1) = 0 ∧
    (Marked κ.c → mark < 2 * (κ.n + 1 - κ.h) ∧ mainSite κ.s κ.σ κ.root κ.X κ.Y mark = κ.X)
deriving Decidable

def ticket : ℕ := Res.ticket (column κ.n κ.c κ.mask (κ.d % 4)) (nShapes * κ.c + κ.s) κ.X κ.legAt

end Key

def item (i : ℕ) : ℕ :=
  let κ := keyAt i; let w := κ.hint i; let j := κ.n + 1 - κ.h
  if κ.Ok ∧ address κ.ticket + 1 = bitOf i ∧ κ.Fits w then base j * bySize (2 * j) (fun k => pointTo (k / 2) κ.s κ.σ κ.root κ.X κ.Y) + w else 2 ^ 64 - 1

@[code] theorem item_table : Table item (start (8 * nShapes)) := ⟨⟩

def classStart (c : ℕ) : ℕ := start (nShapes * c)

@[code] theorem classStart_fn (c) : Fn (classStart (lit c)) := ⟨⟩

def maskOfItem (i : ℕ) : ℕ := chainU (fun c rest => if i < classStart (c + 1) then degree c else rest ()) (fun _ => degree 4) 4 0 |> (maskAt · (item i % 256))

/-- Word `9 * b + i` says which of the items from `30 * b` on leave leg `i` to the vertex. -/
def members (e : ℕ) : ℕ :=
  let a := 30 * (e / 9); let u := pow2 (8 - e % 9)
  ∑ l ∈ range (min 30 (classStart 5 - a)), let u := u % 512; keep u (maskOfItem (a + l) * u / 256 % 2 * unitAt 2 l)

@[code] theorem members_table : Table members (9 * (classStart 5 / 30 + 1)) := ⟨⟩

end
end MC.Res
end

section -- Res.Vertex
/-! Program: the vertices of Res/Formula in fixed point. Amplitudes have units of `2 ^ -28`, their products `2 ^ -56`, and vertices `2 ^ -52`. -/

namespace MC.Res
open Numerics Finset Ex Tab
noncomputable section

/-- `f x l`, compiled once for each length. -/
def call {α β : Type} (f : α → Edges → β) (x : α) (l : Edges) : β := f x l

theorem call_eq {α β} (f : α → Edges → β) : call f = f := rfl

section
variable {α : Type} (f : α → Edges → ℤ) (x : α) (a b : ℕ × ℕ)

@[code] def call0 : ℕ := enc (f x [])
@[code] def call1 : ℕ := enc (f x [a])
@[code] def call2 : ℕ := enc (f x [a, b])

@[code] theorem call_0 : call f x [] = box (call0 f x) := by simp [call0, call]
@[code] theorem call_1 : call f x [a] = box (call1 f x a) := by simp [call1, call]
@[code] theorem call_2 : call f x [a, b] = box (call2 f x a b) := by simp [call2, call]

end

@[code] def nearBits (P : ℕ) : ℕ := aroundTab (P + 760) % 65536

def Near (P : ℕ) : Prop := nearBits P ≠ 0
deriving Decidable

abbrev Fix := Edges → ℤ

namespace Fix

def halves (f : Edges → Edges → ℤ) : Fix
  | [] => f [] []
  | e :: l => halves (fun A B => f (e :: A) B) l + halves (fun A B => f A (e :: B)) l

def conv (f g : Fix) : Fix := halves (f · * g ·)

def cubic (f g : Fix) : Fix := halves fun A B => if A.length < 2 then mulHi (f A) (g B) else naught

def cut (f : ℕ → ℕ → Fix) : Fix
  | [] => 0
  | e :: l => f e.1 e.2 l + f e.2 e.1 l + cut (fun a b R => f a b (e :: R)) l

def cutAll (f : ℕ → ℕ → Fix) : Fix := cut fun a b => call (fun x => f x.1 x.2) (a, b)

def cutIf {α : Type} (p : ℕ → Prop) [DecidablePred p] (f : α → ℕ → ℕ → Fix) (x : α) : Fix :=
  cut fun a b R => if p a then call (fun e => f x e.1 e.2) (a, b) R else naught

def weighted (μ : ℕ) (f : Fix) (R : Edges) : ℤ := let w := min 2 (min μ 4 - 2 * R.length); if w = 0 then 0 else w * f R

def amp (x y : ℕ) (R : Edges) : ℤ := diff (smallTab (cell x y R) % 2 ^ 31) 0 0 (2 ^ 30)

def ampSum (f y : ℕ) (R : Edges) : ℤ := diff (sumU 4 fun d => smallTab ((1 - lane 1 f d) * (nbr 264 d + cell 0 y R)) % 2 ^ 31) 0 0 (2 ^ 32)

def small (μ x y : ℕ) : Fix := weighted μ (amp x y)

/-- The sum of `small` over the free neighbours of the root. -/
def free (μ f y : ℕ) : Fix := weighted μ (ampSum f y)

section
variable (F : ℕ → ℕ → Fix) (f g : Fix) (μ x y : ℕ) (a b c : ℕ × ℕ) (R : Edges)

@[code] def thin0 : ℕ := enc (weighted μ (F x y) [])
@[code] def thin1 : ℕ := enc (weighted μ (F x y) [a])

@[code] theorem small_2 : small μ x y (a :: b :: R) = naught := if_pos (by simp; /-> ⊢ min μ 4 - 2 * (List.length R + 1 + 1) = 0 -/ omega)
@[code] theorem small_1 : small μ x y [a] = box (thin1 amp μ x y a) := by simp [thin1, small]
@[code] theorem small_0 : small μ x y [] = box (thin0 amp μ x y) := by simp [thin0, small]
@[code] theorem free_2 : free μ x y (a :: b :: R) = naught := if_pos (by simp; omega)
@[code] theorem free_1 : free μ x y [a] = box (thin1 ampSum μ x y a) := by simp [thin1, free]
@[code] theorem free_0 : free μ x y [] = box (thin0 ampSum μ x y) := by simp [thin0, free]
@[code] theorem halves_0 (f) : halves f [] = f [] [] := rfl
@[code] theorem halves_1 (f) : halves f [a] = f [a] [] + f [] [a] := rfl
@[code] theorem halves_2 (f) : halves f [a, b] = f [a, b] [] + f [a] [b] + (f [b] [a] + f [] [a, b]) := rfl
@[code] theorem conv_0 : conv f g [] = f [] * g [] := rfl
@[code] theorem conv_1 : conv f g [a] = f [a] * g [] + f [] * g [a] := rfl
@[code] theorem cut_0 : cut F [] = naught := rfl
@[code] theorem cut_1 : cut F [a] = F a.1 a.2 [] + F a.2 a.1 [] := add_zero _
@[code] theorem cut_2 : cut F (a :: b :: R) = F a.1 a.2 (b :: R) + F a.2 a.1 (b :: R) + cut (fun x y R => F x y (a :: R)) (b :: R) := rfl

end

def trace (μ x y : ℕ) (R : Edges) : ℤ := 3 * small μ x y R + cut (fun a b R => small μ y b ((x, a) :: R)) R

def join (f g : ℕ → Fix) : Fix := cutAll fun a b => conv (f a) (g b)

def ratio : ℤ := (1216 * 2 ^ 56 / 11 : ℕ)

variable (μ f x b : ℕ)

def outside (R : Edges) : ℤ := 2 ^ 24 * free (μ + 1) f b R + (if R.length = 0 ∧ Near b then box (enc (2 ^ 58)) else naught) -
  cutIf Near (fun b y e R => conv (small μ y e) (small μ y b) R / 16) b R

def selfBond (y e : ℕ) (R : Edges) : ℤ :=
  let g ν := call (fun ν => cubic (small ν y e) (join (small (μ + 1) 264) (small ν y))) ν R
  conv (small (μ + 1) y e) (trace (μ + 2) 264 y) R / 16 - 2 ^ 30 * small (μ + 1) 264 e R + (g μ + g (μ + 2)) / 2

def self (R : Edges) : ℤ := cutIf Near (fun (_ : Unit) => selfBond μ) () R - 3 * 2 ^ 24 * free (μ + 2) f 264 R -
  cutAll (fun a b R => 2 ^ 24 * free (μ + 2) f b ((264, a) :: R) + conv (small (μ + 1) 264 a) (free (μ + 2) f b) R / 16) R

def edgeBond (a y e : ℕ) (R : Edges) : ℤ :=
  let g ν := call (fun ν => cubic (small (μ + 1) 264 a) (conv (small ν y e) (small ν y b))) ν R
  (g μ + g (μ + 2)) / 2 - conv (fun R => small (μ + 2) y e ((264, a) :: R)) (small (μ + 1) y b) R / 16

def edge (a : ℕ) (R : Edges) : ℤ :=
  let U := small (μ + 1) 264 a; let V := small (μ + 1) a b
  cutIf Near (fun (b, a) => edgeBond μ b a) (b, a) R - conv U (free (μ + 2) f b) R / 16 +
    (if Near b then mulHi (V R) ratio - 2 ^ 30 * U R else naught) - if Near a then mulHi (V R) ratio + conv (small (μ + 2) 264 a) V R / 16 else naught

def single (R : Edges) : ℤ :=
  if f < 16 then outside μ f b R else if b = 264 then self μ f R else cutIf (· = 264) (fun (f, b) _ => edge μ f b) (f, b) R

/-- A sum over the size of a factor that is smaller than the main one. -/
def bySecond (F : (ℕ → Fix) → (ℕ → Fix) → ℤ) : ℤ :=
  sumU 2 fun l => if 2 * l < μ then F (fun a R => if R.length = l then small 4 x a R else naught) (small (2 * l + 1) 264) / 16 else naught

def double (R : Edges) : ℤ := if b = 264 then -2 ^ 23 * trace (μ + 1) x 264 R - bySecond μ x (join · · R) else naught

def traced (R : Edges) : ℤ := if f < 16 then -2 ^ 24 * small μ x b R else
  cutIf (· = 264) (fun (x, b) _ e R => bySecond μ x fun U V => conv (U b) (V e) R) (x, b) R - 2 ^ 23 * small (μ + 1) x b R

end Fix

@[code] def tip (w i : ℕ) : ℕ := spotOf w i

def tips (m w u : ℕ) : Edges := (unpack m u).map (Prod.map (spotOf w) (spotOf w))

@[code] theorem tips_code (m w u) : tips m w u = (List.range m).map fun i => (tip w (nib u (2 * i)), tip w (nib u (2 * i + 1))) := List.map_map

/-- Pairing `q` of pattern `w`: the coefficient of the main factor, or if `k = 1` of its trace. -/
def vertex (c μ w q k : ℕ) : ℤ :=
  let l := tips (degree c) w (word (degree c) q)
  let f := w / 2 ^ 57; let b := (l.headD (0, 0)).1; let x := nbr 264 (f % 4)
  if c = 7 then 2 ^ 51 else if ¬Marked c then Fix.single μ f b l.tail else if k = 0 then Fix.double μ x b l.tail else Fix.traced μ f x b l.tail

def vertexAt (c μ τ e : ℕ) : ℕ :=
  let h := degree c; let v := if Marked c then e / 2 else e
  if v % width h < np (2 * h) then enc (vertex c μ (Rows.pattern (Rows.offset τ + v / width h)) (v % width h) (e % 2)) else enc 0

@[code] theorem vertexAt_fn (c) : Fn (vertexAt (lit c)) := ⟨⟩

def vertexTab (n c e : ℕ) : ℕ := vertexAt c (min (2 * (n - degree c)) 4) (5 * c + n - 1) e

@[code] def nRows (τ : ℕ) : ℕ := Rows.offset τ - Rows.offset (τ - 1)

@[code] theorem vertexTab_table (n c) :
    Table (vertexTab (lit n) (lit c)) ((if Marked c then 2 else 1) * width (degree c) * nRows (5 * c + n)) := ⟨⟩

end
end MC.Res
end

section -- Tab.Gram
/-! The Gram matrix of the pairings is a product of partial traces. -/

namespace MC
open Dimer Dimer.CC Finset Ex
noncomputable section

def Ten.normSq (t : Ten) : ℝ := ∑ c ∈ cols (range t.n), t.f c ^ 2

/-- The contraction of `t` along the pairing `m`. -/
def Ten.dual (t : Ten) (m : ℕ → ℕ) : ℝ := ∑ c ∈ cols (range t.n), if Agree t.n m c then t.f c else 0

theorem Ten.norm_place_le {V} [Fintype V] [DecidableEq V] {t : Ten} {r : ℝ} (p : 0 ≤ r) (h : t.normSq ≤ r ^ 2) (x : ℕ → V) :
    ‖t.place x‖ ≤ r := by
  by_cases d : Distinct (legsAt t.n x)
  --> d : Distinct (legsAt t.n x)
  · exact le_of_sq_le_sq ((norm_place d).trans_le h) p
  --> d : ¬Distinct (legsAt t.n x)
  · rwa [place, poly_eq_zero _ d, norm_zero]

theorem inner_pairTen (k f g) :
    ∑ c ∈ cols (range k), (pairTen k f).f c * (pairTen k g).f c = ∑ p ∈ range (np k), f p * (pairTen k g).dual (mate k p) := by
  simp only [Ten.dual, mul_sum]
  --> ⊢ … = ∑ p ∈ range (np k), ∑ i ∈ cols (range (pairTen k g).n), f p * if Agree (pairTen k g).n (mate k p) i then (pairTen k g).f i else 0
  refine (sum_congr rfl fun c _ => (sum_mul (range (np k)) (fun p => ite _ (f p) 0) _).trans ?_).trans sum_comm
  --> c : Col;  x✝ : c ∈ cols (range k)
  --> ⊢ ∑ i ∈ range (np k), (if Agree k (mate k i) c then f i else 0) * (pairTen k g).f c = ∑ y ∈ range (np k), f y * if Agree (pairTen k g).n (mate k y) c then (pairTen k g).f c else 0
  simp only [ite_mul, zero_mul, mul_ite, mul_zero]; /-> ⊢ (∑ x ∈ range (np k), if Agree k (mate k x) c then f x * (pairTen k g).f c else 0) = ∑ x ∈ range (np k), if Agree (pairTen k g).n (mate k x) c then f x * (pairTen k g).f c else 0 -/ rfl

theorem normSq_pairTen (k f) : (pairTen k f).normSq = ∑ p ∈ range (np k), f p * (pairTen k f).dual (mate k p) :=
  (sum_congr rfl fun _ _ => sq _).trans (inner_pairTen ..)

/-- Pairing `p` after exchanging leg `i` with the last. -/
def swapped (k i p : ℕ) : ℕ := act (k + 2) (swapNat i (k + 1)) (swapNat i (k + 1)) (mate (k + 2) p)

variable {a j k p q w : ℕ} {m σ τ : ℕ → ℕ}

theorem perms_skip (l : j ≤ k) (h : a < k) : let σ := swapNat (skip j a) (k + 1); Perms (k + 2) σ σ ∧ σ j = j :=
  ⟨perms_swap (by unfold skip; split <;> omega) (by omega), Equiv.swap_apply_of_ne_of_ne (by unfold skip; split <;> omega) (by omega)⟩

theorem sum_swapped (l : j ≤ k) (F : ℕ → ℝ) : ∑ p ∈ range (np (k + 2)), F p =
    ∑ p ∈ range (np k), (F (np k * j + p) + ∑ a ∈ range k, F (swapped k (skip j a) (np k * j + p))) := by
  have m {p} (h : p ∈ range (np (k + 2))) := pairing_mate (mem_range.1 h)
  --> m : ∀ {p : ℕ}, p ∈ range (np (k + 2)) → Pairing (k + 2) (mate (k + 2) p)
  have lt : j < k + 2 := by omega
  have top (F : ℕ → ℝ) : ∑ p ∈ range (np (k + 2)) with mate (k + 2) p j = k + 1, F p = ∑ p ∈ range (np k), F (np k * j + p) := by
    have (p) (h : p ∈ range (np (k + 2))) : mate (k + 2) p j = k + 1 ↔ p / np k = j := by
      rw [← show mate (k + 2) p (k + 1) = p / np k from if_pos rfl]
      --> ⊢ mate (k + 2) p j = k + 1 ↔ mate (k + 2) p (k + 1) = j
      exact ⟨fun e => e ▸ (m h j lt).2.2, fun e => e ▸ (m h).top.2⟩
    rw [filter_congr this, sum_filter, np, Tab.sum_range_mul, sum_comm]
    --> ⊢ (∑ y ∈ range (np k), ∑ x ∈ range (k + 1), if (np k * x + y) / np k = j then F (np k * x + y) else 0) = …
    exact sum_congr rfl fun p h => by simp [Tab.div_mod (mem_range.1 h), l]
  rw [← sum_fiberwise_of_maps_to fun p h => mem_range.2 (m h j lt).1, sum_skip l, top, filter_false_of_mem fun p h => (m h j lt).2.1,
    sum_empty, zero_add, sum_add_distrib, sum_comm (t := range k)]
  --> ⊢ ∑ p ∈ range (np k), F (np k * j + p) + ∑ i ∈ range k, ∑ i ∈ range (np (k + 2)) with mate (k + 2) i j = skip j i, F i = ∑ x ∈ range (np k), F (np k * j + x) + ∑ y ∈ range k, ∑ x ∈ range (np k), F (swapped k (skip j y) (np k * j + x))
  refine congrArg _ (sum_congr rfl fun a h => ?_)
  --> a : ℕ;  h : a ∈ range k
  --> ⊢ ∑ i ∈ range (np (k + 2)) with mate (k + 2) i j = skip j a, F i = ∑ x ∈ range (np k), F (swapped k (skip j a) (np k * j + x))
  have ⟨s, e⟩ := perms_skip l (mem_range.1 h)
  --> s : Perms (k + 2) (swapNat (skip j a) (k + 1)) (swapNat (skip j a) (k + 1))
  --> e : swapNat (skip j a) (k + 1) j = j
  rw [← top fun p => F (swapped _ _ p), sum_filter, sum_filter, ← s.act.sum]
  --> ⊢ (∑ i ∈ range (np (k + 2)), if mate (k + 2) (act (k + 2) (swapNat (skip j a) (k + 1)) (swapNat (skip j a) (k + 1)) (mate (k + 2) i)) j = skip j a then F (act (k + 2) (swapNat (skip j a) (k + 1)) (swapNat (skip j a) (k + 1)) (mate (k + 2) i)) else 0) = ∑ a_1 ∈ range (np (k + 2)), if mate (k + 2) a_1 j = k + 1 then F (swapped k (skip j a) a_1) else 0
  refine sum_congr rfl fun p h => if_congr ?_ rfl rfl
  --> p : ℕ;  h : p ∈ range (np (k + 2))
  --> ⊢ mate (k + 2) (act (k + 2) (swapNat (skip j a) (k + 1)) (swapNat (skip j a) (k + 1)) (mate (k + 2) p)) j = skip j a ↔ mate (k + 2) p j = k + 1
  rw [act, ((m h).conj s).rank.2 j lt, e]
  --> ⊢ swapNat (skip j a) (k + 1) (mate (k + 2) p j) = skip j a ↔ mate (k + 2) p j = k + 1
  exact Equiv.swap_apply_eq_iff.trans (by rw [Equiv.swap_apply_left])

theorem dual_succ (h : q < np (k + 2)) (f) : (pairTen (k + 2) f).dual (mate (k + 2) q) = (pairTen k fun p =>
    3 * f (np k * (q / np k) + p) + ∑ a ∈ range k, f (swapped k (skip (q / np k) a) (np k * (q / np k) + p))).dual (mate k (q % np k)) := by
  have ⟨l, r⟩ := split_np h
  --> l : q / np k ≤ k;  r : q % np k < np k
  rw [mate]; generalize q / np k = j at l
  --> j : ℕ;  l : j ≤ k
  --> ⊢ (pairTen (k + 2) f).dual (addPair k j (mate k (q % np k))) = (pairTen k fun p => 3 * f (np k * j + p) + ∑ a ∈ range k, f (swapped k (skip j a) (np k * j + p))).dual (mate k (q % np k))
  refine (sum_cols_addTwo l _).trans (sum_congr rfl fun c _ => ?_)
  --> c : Col
  --> x✝ : c ∈ cols (range (pairTen k fun p => 3 * f (np k * j + p) + ∑ a ∈ range k, f (swapped k (skip j a) (np k * j + p))).n)
  --> ⊢ (∑ a, ∑ b, if Agree (pairTen (k + 2) f).n (addPair k j (mate k (q % np k))) (addTwo k j a b c) then (pairTen (k + 2) f).f (addTwo k j a b c) else 0) = if Agree ….n (mate k (q % np k)) c then (pairTen k fun p => 3 * f (np k * j + p) + ∑ a ∈ range k, f (swapped k (skip j a) (np k * j + p))).f c else 0
  trans if Agree k (mate k (q % np k)) c then ∑ x, (pairTen (k + 2) f).f (addTwo k j x x c) else 0
  --> ⊢ … = if Agree k (mate k (q % np k)) c then ∑ x, (pairTen (k + 2) f).f (addTwo k j x x c) else 0
  · simp [(pairing_mate r).agree_add l, ite_and]
  --> ⊢ (if Agree k (mate k (q % np k)) c then ∑ x, (pairTen (k + 2) f).f (addTwo k j x x c) else 0) = …
  refine if_congr .rfl (sum_comm.trans ((sum_swapped l _).trans (sum_congr rfl fun p h => ?_))) rfl
  --> p : ℕ;  h : p ∈ range (np k)
  --> ⊢ ((∑ x, if Agree (k + 2) (mate (k + 2) (np k * j + p)) (addTwo k j x x c) then f (np k * j + p) else 0) + ∑ a ∈ range k, ∑ x, if Agree (k + 2) (mate (k + 2) …) (addTwo k j x x c) then … else 0) = if Agree k (mate k p) c then (fun p => 3 * f (np k * j + p) + ∑ a ∈ range k, f (swapped k (skip j a) (np k * j + p))) p else 0
  rw [mem_range] at h
  --> h : p < np k
  have m := pairing_mate h
  --> m : Pairing k (mate k p)
  have (a) (r : a < k) (x) :
      Agree (k + 2) (mate (k + 2) (swapped k (skip j a) (np k * j + p))) (addTwo k j x x c) ↔ x = c a ∧ Agree k (mate k p) c := by
    have ⟨s, e⟩ := perms_skip l r
    --> s : Perms (k + 2) (swapNat (skip j a) (k + 1)) (swapNat (skip j a) (k + 1))
    --> e : swapNat (skip j a) (k + 1) j = j
    rw [swapped, mate_add h, act, ((m.add l).conj s).agree_rank, s.agree]
    --> ⊢ (Agree (k + 2) (addPair k j (mate k p)) fun i => addTwo k j x x c (swapNat (skip j a) (k + 1) i)) ↔ x = c a ∧ Agree k (mate k p) c
    refine (and_iff_right_of_imp fun h : Agree .. => ?_).symm.trans (and_congr_right fun t => ?_)
    --> h : Agree (k + 2) (addPair k j (mate k p)) fun i => addTwo k j x x c (swapNat (skip j a) (k + 1) i)
    --> ⊢ x = c a
    · simpa only [addPair, addTwo_eq l, e, r, show swapNat (skip j a) (k + 1) (k + 1) = _ from Equiv.swap_apply_right ..] using h (k + 1) (by omega)
    --> t : x = c a  ⊢ … ↔ Agree k (mate k p) c
    · exact .trans (.of_eq (congrArg _ (funext (Equiv.apply_swap_eq_self (by simp only [addTwo_eq l, r, t]))))) ((m.agree_add l ..).trans (by simp))
  simp +contextual only [fun a l => this a (mem_range.1 l), mate_add h, m.agree_add l]
  --> ⊢ ((∑ x, if True ∧ Agree k (mate k p) c then f (np k * j + p) else 0) + ∑ x ∈ range k, ∑ x_1, if x_1 = c x ∧ Agree k (mate k p) c then f (swapped k (skip j x) (np k * j + p)) else 0) = if Agree k (mate k p) c then … else 0
  by_cases e : Agree k (mate k p) c <;> simp [e]

theorem abs_dual_le {f r} (h : ∀ p < np k, |f p| ≤ r) (l : q < np k) : |(pairTen k f).dual (mate k q)| ≤ np (k + 2) * r := by
  induction k using Nat.twoStepInduction generalizing q f r with
  --> h : ∀ p < np 0, |f p| ≤ r;  l : q < np 0  ⊢ |(pairTen 0 f).dual (mate 0 q)| ≤ ↑(np (0 + 2)) * r
  | zero => simpa [Ten.dual, pairTen, Agree, np] using h
  --> h : ∀ p < np 1, |f p| ≤ r;  l : q < np 1  ⊢ |(pairTen 1 f).dual (mate 1 q)| ≤ ↑(np (1 + 2)) * r
  | one => contradiction
  | more k ih =>
    --> ih : ∀ {q : ℕ} {f : ℕ → ℝ} {r : ℝ}, (∀ p < np k, |f p| ≤ r) → q < np k → |(pairTen k f).dual (mate k q)| ≤ ↑(np (k + 2)) * r
    --> a✝ : ∀ {q : ℕ} {f : ℕ → ℝ} {r : ℝ}, (∀ p < np (k + 1), |f p| ≤ r) → q < np (k + 1) → |(pairTen (k + 1) f).dual (mate (k + 1) q)| ≤ ↑(np (k + 1 + 2)) * r
    --> h : ∀ p < np (k + 2), |f p| ≤ r;  l : q < np (k + 2)
    --> ⊢ |(pairTen (k + 2) f).dual (mate (k + 2) q)| ≤ ↑(np (k + 2 + 2)) * r
    have ⟨a, b⟩ := split_np l
    --> a : q / np k ≤ k;  b : q % np k < np k
    rw [dual_succ l]
    --> ⊢ |(pairTen k fun p => 3 * f (np k * (q / np k) + p) + ∑ a ∈ range k, f (swapped k (skip (q / np k) a) (np k * (q / np k) + p))).dual (mate k (q % np k))| ≤ ↑(np (k + 2 + 2)) * r
    refine (@ih _ _ ((3 + k) * r) (fun p l => ?_) b).trans_eq (by rw [np.eq_3 (k + 2)]; push_cast; /-> ⊢ ↑(np (k + 2)) * ((3 + ↑k) * r) = (↑k + 2 + 1) * ↑(np (k + 2)) * r -/ ring)
    --> p : ℕ;  l : p < np k  ⊢ |…| ≤ (3 + ↑k) * r
    have l : _ < np (k + 2) := (Tab.mul_add_lt (Nat.lt_succ_of_le a) l).trans_eq (mul_comm ..)
    --> l : np k * (q / np k) + p < np (k + 2)
    grw [abs_add_le, abs_mul, h _ l, abs_sum_le_sum_abs, sum_le_card_nsmul _ _ r fun i m => h (swapped ..) ((perms_skip a (mem_range.1 m)).1.act _ l).1]
    --> ⊢ |3| * r + #(range k) • r ≤ (3 + ↑k) * r
    simp [add_mul]

theorem normSq_pairTen_le {f r} (h : ∀ p < np k, |f p| ≤ r) : (pairTen k f).normSq ≤ r ^ 2 * ↑(np k * np (k + 2)) := by
  grw [normSq_pairTen, sum_le_card_nsmul _ _ (r * (np (k + 2) * r)) fun p l => ?_]
  --> ⊢ #(range (np k)) • (r * (↑(np (k + 2)) * r)) ≤ r ^ 2 * ↑(np k * np (k + 2))
  · simp; /-> ⊢ ↑(np k) * (r * (↑(np (k + 2)) * r)) ≤ r ^ 2 * (↑(np k) * ↑(np (k + 2))) -/ exact le_of_eq (by ring)
  --> p : ℕ;  l : p ∈ range (np k)  ⊢ f p * (pairTen k f).dual (mate k p) ≤ r * (↑(np (k + 2)) * r)
  · rw [mem_range] at l; /-> l : p < np k -/ exact (le_abs_self _).trans (norm_mul_le_of_le (α := ℝ) (h p l) (abs_dual_le h l))

theorem normSq_add_le {f g} {r s : ℝ} (a : (pairTen k f).normSq ≤ r ^ 2) (b : (pairTen k g).normSq ≤ s ^ 2) (p : 0 ≤ r) (q : 0 ≤ s) :
    (pairTen k fun p => f p + g p).normSq ≤ (r + s) ^ 2 := by
  have e (c) : (pairTen k fun p => f p + g p).f c = (pairTen k f).f c + (pairTen k g).f c := by simp only [pairTen, ite_add_zero, sum_add_distrib]
  have := le_of_sq_le_sq ((sum_mul_sq_le_sq_mul_sq ..).trans ((mul_le_mul a b (sum_nonneg fun _ _ => sq_nonneg _) (sq_nonneg _)).trans
    (mul_pow ..).ge)) (mul_nonneg p q)
  --> this : ∑ i ∈ cols (range (pairTen k f).n), (pairTen k f).f i * (pairTen k g).f i ≤ r * s
  simp only [Ten.normSq, pairTen_n, e, add_sq, sum_add_distrib, mul_assoc, ← mul_sum] at *
  --> a : ∑ c ∈ cols (range k), (pairTen k f).f c ^ 2 ≤ r ^ 2
  --> b : ∑ c ∈ cols (range k), (pairTen k g).f c ^ 2 ≤ s ^ 2
  --> this : ∑ i ∈ cols (range k), (pairTen k f).f i * (pairTen k g).f i ≤ r * s;  e : ∀ (c : Col), True
  --> ⊢ ∑ x ∈ cols (range k), (pairTen k f).f x ^ 2 + 2 * ∑ i ∈ cols (range k), (pairTen k f).f i * (pairTen k g).f i + ∑ x ∈ cols (range k), (pairTen k g).f x ^ 2 ≤ r ^ 2 + 2 * (r * s) + s ^ 2
  gcongr

namespace Tab

def mateTab (e : ℕ) : ℕ := mate 10 (e / 10) (e % 10)

@[code] theorem mateTab_table : Table mateTab 9450 := ⟨⟩

def mateAt (k p i : ℕ) : ℕ := mateTab (10 * (np 10 - np k + p) + i)

theorem mateAt_eq (s : IsSize k) (h : p < np k) (l : a < k) : mateAt k p a = mate k p a := by
  suffices ∀ n, ∃ q < np (k + 2 * n), np (k + 2 * n) + p = q + np k ∧ p ≤ q ∧ mate (k + 2 * n) q a = mate k p a by
    --> this : ∀ (n : ℕ), ∃ q < np (k + 2 * n), np (k + 2 * n) + p = q + np k ∧ p ≤ q ∧ mate (k + 2 * n) q a = mate k p a
    obtain ⟨q, _, e, r, f⟩ := show k + 2 * (5 - k / 2) = 10 by omega ▸ this (5 - k / 2)
    --> q : ℕ;  left✝ : q < np 10;  e : np 10 + p = q + np k;  r : p ≤ q;  f : mate 10 q a = mate k p a
    simp only [mateAt, mateTab, div_mod (show a < 10 by omega), ← f, show np 10 - np k + p = q by omega]
  refine Nat.rec ⟨p, h, add_comm .., le_rfl, rfl⟩ fun n ⟨q, r, e, t, f⟩ => ⟨np (k + 2 * n) * (k + 2 * n) + q, ?_⟩
  --> n : ℕ
  --> x✝ : ∃ q < np (k + 2 * n), np (k + 2 * n) + p = q + np k ∧ p ≤ q ∧ mate (k + 2 * n) q a = mate k p a
  --> q : ℕ;  r : q < np (k + 2 * n);  e : np (k + 2 * n) + p = q + np k;  t : p ≤ q
  --> f : mate (k + 2 * n) q a = mate k p a
  --> ⊢ np (k + 2 * n) * (k + 2 * n) + q < np (k + 2 * n.succ) ∧ np (k + 2 * n.succ) + p = np (k + 2 * n) * (k + 2 * n) + q + np k ∧ p ≤ np (k + 2 * n) * (k + 2 * n) + q ∧ mate (k + 2 * n.succ) (np (k + 2 * n) * (k + 2 * n) + q) a = mate k p a
  have := (pairing_mate h a l).1
  --> this : mate k p a < k
  rw [Nat.mul_succ, ← add_assoc, mate_add r, np, add_one_mul, mul_comm (np _)]
  --> ⊢ (k + 2 * n) * np (k + 2 * n) + q < (k + 2 * n) * np (k + 2 * n) + np (k + 2 * n) ∧ (k + 2 * n) * np (k + 2 * n) + np (k + 2 * n) + p = (k + 2 * n) * np (k + 2 * n) + q + np k ∧ p ≤ (k + 2 * n) * np (k + 2 * n) + q ∧ addPair (k + 2 * n) (k + 2 * n) (mate (k + 2 * n) q) a = mate k p a
  refine ⟨by omega, by omega, by omega, ?_⟩
  --> ⊢ addPair (k + 2 * n) (k + 2 * n) (mate (k + 2 * n) q) a = mate k p a
  rw [addPair, addTwo, unskip, if_neg, if_neg, if_neg, a.sub_zero, f, skip, if_neg] <;> omega

def mateIn (w l : ℕ) : ℕ := getLane 6 w l

@[code] theorem mateIn_lit (w l) : mateIn w (lit l) = lane 6 w (l % 10) := rfl

@[code] def rankOf (k w : ℕ) : ℕ := bySize k (rank · (mateIn w))

theorem rankOf_eq (s : IsSize k) (h : Pairing k m) (e : ∀ i < k, lane 6 w i = m i) : rankOf k w = rank k m :=
  (bySize_eq s _).trans (rank_eq h.rank.1 fun i l => by rw [h.rank.2 i l, ← e i l]; /-> ⊢ mateIn w i = lane 6 w i -/ exact congrArg _ (Nat.mod_eq_of_lt (show i < 10 by omega)))

def sumLanes (b n : ℕ) (f : ℕ → ℕ) : ℕ := ∑ i ∈ range n, f i * pow2 (b * i)

theorem lanes_sum {b} (h : ∀ i < k, m i < 2 ^ b) : Lanes b k (sumLanes b k m) m := .of_modEq h (by simp [sumLanes, ofLanes]; /-> ⊢ ∑ x ∈ range k, m x * 2 ^ (b * x) ≡ ∑ x ∈ range k, m x * 2 ^ (b * x) [MOD 2 ^ (b * k)] -/ rfl)

/-- `act`, for programs. -/
def actAt (k : ℕ) (σ τ : ℕ → ℕ) (p : ℕ) : ℕ := rankOf k (sumLanes 6 k fun i => σ (mateAt k p (τ i)))

theorem actAt_eq {σ' τ'} (s : IsSize k) (h : p < np k) (P : Perms k σ τ) (e : ∀ i < k, σ' i = σ i ∧ τ' i = τ i) :
    actAt k σ' τ' p = act k σ τ (mate k p) := by
  have m := pairing_mate h
  --> m : Pairing k (mate k p)
  have (i) (l : i < k) : σ' (mateAt k p (τ' i)) = σ (mate k p (τ i)) := by
    rw [(e i l).2, mateAt_eq s h (P i l).2.1, (e _ (m _ (P i l).2.1).1).1]
  exact rankOf_eq s (m.conj P) ((lanes_sum fun i l => this i l ▸ (m.conj P i l).1.trans (by omega)).congr this)

@[code] def swapAt (k a b p : ℕ) : ℕ := actAt k (swapNat a b) (swapNat a b) p

def swapTab (k e : ℕ) : ℕ := let j := k - 2; swapAt k (skip (e / j / np j) (e % j)) (j + 1) (e / j)

@[code] theorem swapTab_table (k) : Table (swapTab (lit k)) ((k - 2) * np k) := ⟨⟩

theorem swapTab_eq (s : IsSize (k + 2)) (h : p < np (k + 2)) (l : a < k) : swapTab (k + 2) (k * p + a) = swapped k (skip (p / np k) a) p := by
  simp only [swapTab, Nat.add_sub_cancel, div_mod l]
  --> ⊢ swapAt (k + 2) (skip (p / np k) a) (k + 1) p = swapped k (skip (p / np k) a) p
  exact actAt_eq s h (perms_skip (split_np h).1 l).1 fun _ _ => ⟨rfl, rfl⟩

attribute [irreducible] rankOf swapTab

def swapIn (k e a : ℕ) : ℕ := e - e % np (k + 2) + swapTab (k + 2) (k * (e % np (k + 2)) + a)

theorem swapIn_eq (s : IsSize (k + 2)) (h : p < np (k + 2)) (l : a < k) :
    swapIn k (np (k + 2) * j + p) a = np (k + 2) * j + swapped k (skip (p / np k) a) p := by
  rw [swapIn, (div_mod h j).2, swapTab_eq s h l, Nat.add_sub_cancel]

theorem swapIn_lt (s : IsSize (k + 2)) (d : np (k + 2) ∣ w) (h : q < w) (l : a < k) : swapIn k q a < w := by
  obtain ⟨w, rfl⟩ := d
  --> h : q < np (k + 2) * w  ⊢ swapIn k q a < np (k + 2) * w
  have m := q.mod_lt (Nat.pos_of_mul_pos_right h.pos)
  --> m : q % np (k + 2) < np (k + 2)
  rw [← q.div_add_mod (np (k + 2)), swapIn_eq s m l]
  --> ⊢ np (k + 2) * (q / np (k + 2)) + swapped k (skip (q % np (k + 2) / np k) a) (q % np (k + 2)) < np (k + 2) * w
  exact mul_add_lt (Nat.div_lt_of_lt_mul h) ((perms_skip (split_np m).1 l).1.act _ m).1

def traced (k : ℕ) (f : ℕ → ℝ) (e : ℕ) : ℝ := 3 * f e + ∑ a ∈ range k, f (swapIn k e a)

/-- The inner product of two arrays of `n` tensors. -/
def paired (k n : ℕ) (f g : ℕ → ℝ) : ℝ :=
  ∑ b ∈ range n, ∑ p ∈ range (np k), f (np k * b + p) * (pairTen k fun p => g (np k * b + p)).dual (mate k p)

theorem paired_comm (k n f g) : paired k n f g = paired k n g f := sum_congr rfl fun _ _ =>
  (inner_pairTen ..).symm.trans ((sum_congr rfl fun _ _ => mul_comm ..).trans (inner_pairTen ..))

theorem paired_succ (k n f g) (s : IsSize (k + 2) := by decide) : paired (k + 2) n f g = paired k (n * (k + 1)) (traced k g) f := by
  rw [paired_comm k, paired.eq_1 k, sum_range_mul]
  --> ⊢ paired (k + 2) n f g = ∑ b ∈ range n, ∑ a ∈ range (k + 1), ∑ p ∈ range (np k), f (np k * ((k + 1) * b + a) + p) * (pairTen k fun p => traced k g (np k * ((k + 1) * b + a) + p)).dual (mate k p)
  refine sum_congr rfl fun b _ => (sum_range_mul ..).trans (sum_congr rfl fun j l => sum_congr rfl fun p h => ?_)
  --> b : ℕ;  x✝ : b ∈ range n;  j : ℕ;  l : j ∈ range (k + 1);  p : ℕ;  h : p ∈ range (np k)
  --> ⊢ f (np (k + 2) * b + (np k * j + p)) * (pairTen (k + 2) fun p => g (np (k + 2) * b + p)).dual (mate (k + 2) (np k * j + p)) = f (np k * ((k + 1) * b + j) + p) * (pairTen k fun p => traced k g (np k * ((k + 1) * b + j) + p)).dual (mate k p)
  rw [mem_range] at l h
  --> l : j < k + 1;  h : p < np k
  have lt {p} (h : p < np k) : _ < np (k + 2) := (mul_add_lt l h).trans_eq (mul_comm ..)
  --> lt : ∀ {p : ℕ}, p < np k → np k * j + p < np (k + 2)
  have e (p) : np k * ((k + 1) * b + j) + p = np (k + 2) * b + (np k * j + p) := by rw [np]; /-> ⊢ np k * ((k + 1) * b + j) + p = (k + 1) * np k * b + (np k * j + p) -/ ring
  simp only [dual_succ (lt h), div_mod h, e]
  --> ⊢ f (np (k + 2) * b + (np k * j + p)) * (pairTen k fun p => 3 * g (np (k + 2) * b + (np k * j + p)) + ∑ x ∈ range k, g (np (k + 2) * b + swapped k (skip j x) (np k * j + p))).dual (mate k p) = f (np (k + 2) * b + (np k * j + p)) * (pairTen k fun p => traced k g (np (k + 2) * b + (np k * j + p))).dual (mate k p)
  rw [pairTen_congr fun p h => ?_]
  --> h✝ : p✝ < np k
  --> ⊢ 3 * g (np (k + 2) * b + (np k * j + p)) + ∑ x ∈ range k, g (np (k + 2) * b + swapped k (skip j x) (np k * j + p)) = traced k g (np (k + 2) * b + (np k * j + p))
  exact congrArg _ (sum_congr rfl fun a l => by rw [swapIn_eq s (lt h) (mem_range.1 l), (div_mod h j).1])

theorem paired_four (n f g) : paired 4 n f g = 3 * ∑ b ∈ range n,
    (2 * ∑ i ∈ range 3, f (3 * b + i) * g (3 * b + i) + (∑ i ∈ range 3, f (3 * b + i)) * ∑ i ∈ range 3, g (3 * b + i)) := by
  have (f : ℕ → ℝ) : (pairTen 0 f).dual (mate 0 0) = f 0 := by simp [Ten.dual, pairTen, Agree, np]
  have e : ∀ p < 3, ∀ a < 2, swapped 2 (skip p a) p = skip p (1 - a) := by decide
  rw [mul_sum]
  --> ⊢ paired 4 n f g = ∑ i ∈ range n, 3 * (2 * ∑ i_1 ∈ range 3, f (3 * i + i_1) * g (3 * i + i_1) + (∑ i_1 ∈ range 3, f (3 * i + i_1)) * ∑ i_1 ∈ range 3, g (3 * i + i_1))
  refine sum_congr rfl fun b _ => ?_
  --> b : ℕ;  x✝ : b ∈ range n
  --> ⊢ ∑ p ∈ range (np 4), f (np 4 * b + p) * (pairTen 4 fun p => g (np 4 * b + p)).dual (mate 4 p) = 3 * (2 * ∑ i ∈ range 3, f (3 * b + i) * g (3 * b + i) + (∑ i ∈ range 3, f (3 * b + i)) * ∑ i ∈ range 3, g (3 * b + i))
  simp [sum_range_succ, np, @dual_succ 2, @dual_succ 0, this, e]; simp [skip]; /-> ⊢ f (3 * b) * (3 * (3 * g (3 * b) + (g (3 * b + 2) + g (3 * b + 1)))) + f (3 * b + 1) * (3 * (3 * g (3 * b + 1) + (g (3 * b + 2) + g (3 * b)))) + f (3 * b + 2) * (3 * (3 * g (3 * b + 2) + (g (3 * b + 1) + g (3 * b)))) = 3 * (2 * (f (3 * b) * g (3 * b) + f (3 * b + 1) * g (3 * b + 1) + f (3 * b + 2) * g (3 * b + 2)) + (f (3 * b) + f (3 * b + 1) + f (3 * b + 2)) * (g (3 * b) + g (3 * b + 1) + g (3 * b + 2))) -/ ring

end Tab
end
end MC
end

section -- Res.Kernel
/-! Program: the residual of one pairing of one shape, in units of `2 ^ -47`. -/

namespace MC.Res
open Numerics Finset Ex Tab
noncomputable section

/-- Joins leg `y` to its partner. -/
def traceAt (j : ℕ) (g : ℕ → ℕ → ℕ) (t p y : ℕ) : ℕ :=
  let g := g (assume (t < 2 ^ 32) t); let p := assume (p < 1024) p; g p + sumU (2 * j) fun l => g (transposed j p (assume (y < 16) y) l)

@[code] theorem traceAt_fn (j g) : Fn (traceAt (lit j) g) := ⟨⟩

def mulTrace (j a : ℕ) (z : ℤ) : ℤ := mulHi (diff a 0 0 ((2 * j + 1) * 2 ^ 30)) z

def traceOf (j : ℕ) (g : ℕ → ℕ → ℕ) (w p y : ℕ) : ℕ := traceAt j g (w / radix j) (permuted j (w % radix j) p) (nib (perm (2 * j) (w % radix j)) y)

@[code] theorem traceOf_fn (j g) : Fn (traceOf (lit j) g) := ⟨⟩

section
variable (n c : ℕ) (g : ℕ → ℕ → ℕ)

def term (p i : ℕ) : ℤ :=
  let h := degree c; let j := n + 1 - h; let w := item i % base j; let u := item i / base j
  let e := if h = 0 then np (2 * n) * (2 * n) + p else if h = 1 then p else split n h (w % slots h) p
  let q := e / width h; let v := width h * (w / fields c) + e % width h; let y := if h = 1 then w % slots h else 2 * j - 1
  if ¬Marked c then mac (read j g u q) (vertexTab n c v) else if np (2 * h) ≤ e % width h then 0 else
    (if h < 2 then 0 else mac (read j g u q) (vertexTab n c (2 * v))) +
      if mateAt (2 * j) q y = w % fields c / slots h then mulTrace j (traceOf j g u q y) (dec (vertexTab n c (2 * v + 1))) else 0

/-- Adds a bit to counters that stop at 2. -/
def bump (i s e : ℕ) : ℕ := if i < 3 then s + e else s + field 2 1 1 (e + field 2 1 1 (minus (splat 2 3) s))

def cutCount (w b : ℕ) : ℕ :=
  let M i := members (9 * assume (b < 2 ^ 32) b + nib w i)
  foldU (n - 1) (fun i s => bump i s (field 2 0 1 (M (2 * i + 2) + M (2 * i + 3)))) 0

@[code] def lanesBelow (m : ℕ) : ℕ := unitAt 2 (min m 30) / 3

/-- Those items of block `b`, from `a` to `e`, that cut at most one edge of `p` besides the first. -/
def active (p a e b : ℕ) : ℕ :=
  field 2 1 1 (minus (lanesBelow (e - 30 * b)) (lanesBelow (a - 30 * b)) + field 2 1 1 (minus (splat 2 3) (cutCount n (word n p) b)))

@[code] theorem active_fn : Fn (active (lit n)) := ⟨⟩

/-- g++ only hoists the loads that come before the first test. -/
def termAt (p a : ℕ) (l : Unit → ℕ) : ℤ := let p := p % 1024; term n c g p (keep p (keep a (a + l ())))

def blockSum (p a e k u : ℕ) : ℕ :=
  if c < 5 then let b := a / 30 + k; sumLanes (2 ^ 58) u (active n p a e b) (termAt n c g p (30 * b))
  else let a := a + 64 * k; clipped (2 ^ 57) u (min 64 (e - a)) fun l => termAt n c g p a fun _ => l

@[code] theorem blockSum_fn : Fn (blockSum (lit n) (lit c) g) := ⟨⟩

@[code] def blockTotal (F : ℕ → ℕ → ℕ → ℕ → ℕ → ℕ) (p a e k h : ℕ) : ℕ := note "inline" 1 (total h (F p a e k))

@[code] def blocksSum (F : ℕ → ℕ → ℕ → ℕ → ℕ → ℕ) (p a e K h u : ℕ) : ℕ := clipped (2 ^ 63 / K) u K fun k => dec (blockTotal F p a e k h)

@[code] def nBlocks (c a e : ℕ) : ℕ := if c < 5 then (e + 29) / 30 - a / 30 else (e - a + 63) / 64

/-- Only heavy shapes have very negative terms. If the check overflows, raise `res_rule n` (data); see work/res/heavy.py. -/
@[code] def heavy (s : ℕ) : ℕ := level s + res_rule n - known 6 (lane 8 0x96A6B8C8C800) n

def listSum (s p : ℕ) : ℤ := box <|
  let ℓ := nShapes * c + s; let a := start ℓ; let e := start (ℓ + 1)
  if e ≤ a then enc 0 else
    let K := nBlocks c a e; let h := heavy n s
    withLit n fun n => withLit c fun c => if K = 1 then blockTotal (blockSum n c g) p a e 0 h else total h (blocksSum (blockSum n c g) p a e K h)

/-- One more than the neighbour of leg `e / 2` in direction `e % 2`, or 0. -/
def beside : ℕ → ℕ → ℕ := packed 8 nShapes 20 fun s e => if e < legs s * 2 then nib (around s (loc s (e / 2))) (e % 2) else 0

def bondBits (s : ℕ) : ℕ := ∑ e ∈ range (legs s * 2), min (beside s e) 1 * unitAt 2 e

@[code] theorem bondBits_table : Table bondBits nShapes := ⟨⟩

def swapAt (e p : ℕ) : ℕ := if e / 16 < 2 * n ∧ e % 16 < 2 * n then 1024 * ifEq (mateAt (2 * n) p (e / 16)) (e % 16) 1 0 + transposed n p (e / 16) (e % 16) else 0

@[code] def bondTrace (a d : ℕ) : ℕ := enc (mulTrace n a ((1216 * 2 ^ 52 / 11 : ℕ) + 2 ^ 24 * Fix.small (2 * n - 1) (nbr 264 d) 264 []))

def bond (t p i d j : ℕ) : ℤ :=
  let q := grid 16 (32 * n) (np (2 * n)) (swapAt n) (16 * i + j) p
  (if n = 1 then 2 ^ 59 else 0) + mac (g t (q % 1024)) (enc (1216 * 2 ^ 52 / 11 : ℕ)) - dec (if q / 1024 = 1 then bondTrace n (traceAt n g t p i) d else enc 0)

/-- The terms whose main factor is the shape itself, except the diagonal. -/
def bondSum (t p u : ℕ) : ℕ :=
  let s := first (2 * n) + t
  sumLanes (if n = 5 then 2 ^ 59 else 2 ^ 60) u (bondBits s) fun e => let t := t % 2 ^ 23; let p := p % 1024; let e := keep t (keep p (e ())); bond n g t p (e / 2) (e % 2) (beside s e - 1)

@[code] theorem bondSum_fn : Fn (bondSum (lit n) g) := ⟨⟩

def bonds (t p : ℕ) : ℤ := box (total 0 (bondSum n g t p))

/-- In units of `2 ^ -49`. -/
def diagTab (s : ℕ) : ℕ := enc <| ∑ e ∈ range (legs s * 4),
  let w := if nib (around s (loc s (e / 4))) (e % 4) = 0 then 4 else min (legs s / 2) 2
  ((1600 * 2 ^ 49 / 11 : ℕ) - (3 * 2 ^ 19 * w : ℕ) * Fix.small 2 (nbr 264 (e % 4)) 264 [])

@[code] theorem diagTab_table : Table diagTab nShapes := ⟨⟩

end

/-- A table, passed in this way so that functions of it are compiled only once. -/
abbrev Store := ((ℕ → ℕ → ℕ) → ℤ) → ℤ

def stored (g : ℕ → ℕ → ℕ) : Store := (· g)

section
variable (n : ℕ) (A : ℕ → Store)

def classSum (t p c : ℕ) : ℤ := withLit c fun c => if Used n c then A (n + 1 - degree c) (listSum n c · (first (2 * n) + t) p) else naught

/-- The terms whose factors are all smaller than the shape. -/
def lowerTab (e : ℕ) : ℕ := enc (if e / np (2 * n) < Src.count (2 * n) then sumU 5 (classSum n A (e / np (2 * n)) (e % np (2 * n))) else naught)

@[code] theorem lowerTab_table : Table (lowerTab (lit n) A) (np (2 * n) * (Src.count (2 * n) + 1)) := ⟨⟩

def lowerAmp (t p : ℕ) : ℕ := lowerTab n A (np (2 * n) * t + p) / 2 ^ 32 % 2 ^ 31

/-- The least pairing that is equivalent to `p`. -/
@[code] def least (s p : ℕ) : ℕ :=
  let k := legs s
  let f := once fun o q => if keyTab (8 * s + o + 1) = keyTab (8 * s) then
    let l := memo k fun i => line (o + 1) (spot s i)
    min q (moved (k / 2) (k / 2) p (∑ i ∈ range k, ∑ j ∈ range k, if l j < l i then pow2 (4 * i) else 0)) else q
  foldU 7 f p

/-- Nothing is proved about this. -/
@[irreducible] def guess (t p : ℕ) : ℕ :=
  let s := first (2 * n) + t; let p := if stab s = 1 then p else least s p
  corrected n t p (lowerTab n A (np (2 * n) * t + p)) (enc (if rule n 0 ≤ t ∧ t < rule n 6 then listSum n 5 (lowerAmp n A) s p + bonds n (lowerAmp n A) t p else naught))

end

def upTo2 (j : ℕ) : Store := withLit j fun j => stored (stock j (given j))

def upTo3 (j : ℕ) : Store := if j = 3 then stored (stock 3 (guess 3 upTo2)) else upTo2 j

def upTo4 (j : ℕ) : Store := if j = 4 then stored (stock 4 (guess 4 upTo3)) else upTo3 j

def upTo5 (j : ℕ) : Store := if j = 5 then stored (stock 5 (guess 5 upTo4)) else upTo4 j

def amps (j t p : ℕ) : ℕ := (upTo5 j fun g => g t p).toNat

def below (n : ℕ) (f : (ℕ → Store) → ℕ) : ℕ := if n = 5 then f upTo4 else if n = 4 then f upTo3 else f upTo2

@[code] def diagTerm (a s : ℕ) : ℕ := enc (8 * reduced (mac a (diagTab s)))

def residual (n t p : ℕ) : ℤ :=
  box (below n (lowerTab n · (np (2 * n) * t + p))) + sumU 3 (fun c => classSum n upTo5 t p (c + 5)) +
    box (diagTerm (amps n t p) (first (2 * n) + t)) + upTo5 n (bonds n · t p)

@[code] def scaled (m d o w : ℕ) : ℕ := sealed <|
  let v := (m * reduced (dec w) + (d / 2 + d * o : ℕ)).toNat / d
  if v = 0 then 0 else 2 ^ 42 - o + v

/-- The residual in units of `2 ^ -66`, plus `2 ^ 42`. -/
def rounded (n t p : ℕ) : ℕ := scaled (11 * 2 ^ (12 - 6 * n)) (50 * 2 ^ (6 * n - 12)) (if n = 5 then 2 ^ 38 else 2 ^ 42) (enc (residual n t p))

@[code] theorem rounded_fn (n) : Fn (rounded (lit n)) := ⟨⟩

def left (n t p : ℕ) : ℕ :=
  let v := packed 32 (Src.count (2 * n)) (np (2 * n)) (fun t p => let v := rounded n t p - 2047 * 2 ^ 31; if v < 2 ^ 32 then v else 0) t p
  if v = 0 then rounded n t p else 2047 * 2 ^ 31 + v

def LeftChecks : Prop := (∀ i < start (8 * nShapes), item i ≠ 2 ^ 64 - 1) ∧ AllSizes fun k => ∀ t < Src.count k, ∀ p < np k, left (k / 2) t p ≠ 0

end
end MC.Res
end

section -- Tab.Raw
/-! Where the coefficients come from. Tab never unfolds this. `k` is `legs s`, as a numeral. -/

namespace MC.Src
open Numerics
noncomputable section

/-- The coefficient of pairing `p`, plus `2 ^ 30`, in units of `2 ^ -(27 + 3 * k)`. -/
irreducible_def raw (k s p : ℕ) : ℕ :=
  let t := s - first k; (if dumped then res_raw (res_raw k + (np k * t + p)) else Res.amps (k / 2) t p) % 2 ^ 31

/-- The leftover, plus `2 ^ 46`, in units of `2 ^ -70`. -/
irreducible_def left (k s p : ℕ) : ℕ :=
  let t := s - first k; if dumped then res_left (res_raw k + (np k * t + p)) else 16 * Res.left (k / 2) t p

attribute [code] raw_def left_def

end
end MC.Src
end

section -- Tab.Norm
/-! The norm of a tensor. Its coefficients are scaled to 25 bits, and the rest is exact. -/

namespace MC.Tab
open Finset Ex
noncomputable section

def swapWord (j e : ℕ) : ℕ := ofLanes 7 j (swapIn j e)

@[code] theorem swapWord_table (j) : Table (swapWord (lit j)) 129 := ⟨⟩

def swapHalf (e : ℕ) : ℕ := ofLanes 10 4 fun a => swapIn 8 (e / 2) (4 * (e % 2) + a)

@[code] theorem swapHalf_table : Table swapHalf 1890 := ⟨⟩

def traceUp (k j : ℕ) (g : ℕ → ℕ) (e : ℕ) : ℕ :=
  let x := g e
  if j < k then 3 * x + sumU j fun a => g (if j = 8 then lane 10 (swapHalf (2 * e + a / 4)) (a % 4) else lane 7 (swapWord j e) a) else x

def gain (k j : ℕ) : ℕ := if j < k then 3 + j else 1

def triple (Z B C : ℕ) (u v : ℕ → ℕ) : ℕ :=
  Z + 15 * (B * C) + 2 * sumU 3 (fun i => u i * v i) + sumU 3 u * sumU 3 v - 5 * (C * sumU 3 u + B * sumU 3 v)

def triples (k : ℕ) : ℕ := np (min k 8) / 3

/-- The kept lookups let g++ drop the other bounds checks. -/
def products (Z n B C : ℕ) (Y : ℕ → ℕ) (k : ℕ) : ℕ :=
  let B := gain k 4 * B; let C := gain k 6 * C
  ∑ b ∈ range n, let e := 3 * min b 34; let t := 127 + b % 2; keep (Y t) <| keep (swapWord 4 t) <| keep (swapWord 6 t) <|
    triple Z B C (fun i => traceUp k 4 (low (2 ^ 32) ∘ Y) (e + i)) fun i => traceUp k 6 (high (2 ^ 32) ∘ Y) (e + i)

def block (Z k B C : ℕ) (x y : ℕ → ℕ) : ℕ :=
  let n := triples k
  let Y := memo 129 fun e => if e < 3 * n then pack (2 ^ 32) (x e) (y e) else 0
  if 6 < k then products Z n B C Y 8 else products Z n B C Y k

def squareUp (Z k B : ℕ) (x : ℕ → ℕ) : ℕ :=
  let n := if 8 < k then 9 else 1
  let X := memo (if 8 < k then 945 else 0) x
  let x e := if 8 < k then X e else x e
  3 * (∑ j ∈ range n, block Z k (gain k 8 * B) B (fun e => if 8 < k then traceUp 10 8 X (105 * j + e) else x (105 * j + e))
    (fun e => x (105 * j + e)) - n * (triples k * Z))

/-- At least the norm of `∑ p, (g p - B) δ_p`. Each use generates much code. -/
def normUp (k B : ℕ) (g : ℕ → ℕ) : ℕ := sealed <|
  let R := ∑ p ∈ range (np k), (max (g p) B - min (g p) B)
  let S := R / 2 ^ 24 + 1
  if k = 2 then 113512 * R / 65536 + 1 else
    S * (sqrtUp (squareUp (2 ^ 55) k (2 ^ 24) fun p => (g p + 2 ^ 24 * S - B) / S) + np k * 10 / 3)

def Biased (n B : ℕ) (g : ℕ → ℕ) (f : ℕ → ℝ) : Prop := ∀ e < n, g e = f e + B

variable {j k n B C : ℕ} {x y : ℕ → ℕ} {f g : ℕ → ℝ}

theorem sub_le_cast (a b : ℕ) : (a - b : ℝ) ≤ (a - b : ℕ) := sub_le_iff_le_add.2 (mod_cast le_tsub_add)

theorem Biased.trace (h : Biased n B x f) (c : j < k → IsSize (j + 2) ∧ np (j + 2) ∣ n ∧ n ≤ if j = 8 then 945 else 128) :
    Biased n (gain k j * B) (traceUp k j x) (if j < k then traced j f else f) := by
  intro e l
  --> e : ℕ;  l : e < n  ⊢ ↑(traceUp k j x e) = (if j < k then traced j f else f) e + ↑(gain k j * B)
  by_cases p : j < k; swap; /-> p : ¬j < k -/ simp [traceUp, gain, p, h e l]
  --> p : j < k
  obtain ⟨s, d, r⟩ := c p
  --> s : IsSize (j + 2);  d : np (j + 2) ∣ n;  r : n ≤ if j = 8 then 945 else 128
  have lt (a) := @swapIn_lt a _ _ _ s d l
  --> lt : ∀ a < j, swapIn j e a < n
  have (a : ℕ) (m : a < j) : (if j = 8 then lane 10 (swapHalf (2 * e + a / 4)) (a % 4) else lane 7 (swapWord j e) a) = swapIn j e a := by
    split_ifs at r ⊢ with z
    --> z : j = 8;  r : n ≤ 945  ⊢ lane 10 (swapHalf (2 * e + a / 4)) (a % 4) = swapIn j e a
    · subst z; rw [swapHalf, show (2 * e + a / 4) / 2 = e by omega, lane_ofLanes fun a _ => (lt _ (by omega)).trans (by omega), if_pos (by omega)]; congr 1; /-> c : 8 < k → IsSize (8 + 2) ∧ np (8 + 2) ∣ n ∧ n ≤ if 8 = 8 then 945 else 128;  p : 8 < k;  s : IsSize (8 + 2);  d : np (8 + 2) ∣ n;  lt : ∀ a < 8, swapIn 8 e a < n;  m : a < 8  ⊢ 4 * ((2 * e + a / 4) % 2) + a % 4 = a -/ omega
    --> z : ¬j = 8;  r : n ≤ 128  ⊢ lane 7 (swapWord j e) a = swapIn j e a
    · exact (lane_ofLanes fun a m => (lt a m).trans_le r).trans (if_pos m)
  simp only [traceUp, gain, traced, if_pos p, sumU_eq]; push_cast
  --> ⊢ 3 * ↑(x e) + ∑ x_1 ∈ range j, ↑(x (if j = 8 then lane 10 (swapHalf (2 * e + x_1 / 4)) (x_1 % 4) else lane 7 (swapWord j e) x_1)) = 3 * f e + ∑ a ∈ range j, f (swapIn j e a) + (3 + ↑j) * ↑B
  rw [sum_congr rfl fun a m => by rw [this a (mem_range.1 m), h _ (lt a (mem_range.1 m))], h e l]
  --> ⊢ 3 * (f e + ↑B) + ∑ a ∈ range j, (f (swapIn j e a) + ↑B) = …
  simp [sum_add_distrib]; /-> ⊢ 3 * (f e + ↑B) + (∑ x ∈ range j, f (swapIn j e x) + ↑j * ↑B) = 3 * f e + ∑ x ∈ range j, f (swapIn j e x) + (3 + ↑j) * ↑B -/ ring

theorem Biased.block (hx : Biased (np (min k 8)) B x f) (hy : Biased (np (min k 8)) C y g) (s : IsSize k ∧ k ≠ 2) (Z : ℕ) :
    paired (min k 8) 1 f g ≤ 3 * (block Z k B C x y - triples k * Z) := by
  obtain ⟨e, l, c, d⟩ := (by decide : ∀ k < 11, IsSize k ∧ k ≠ 2 → let n := np (min k 8); 3 * triples k = n ∧ n ≤ 105 ∧
    (4 < k → 15 ∣ n) ∧ (6 < k → 105 ∣ n)) k (by omega) s
  --> e : 3 * triples k = np (min k 8);  l : np (min k 8) ≤ 105;  c : 4 < k → 15 ∣ np (min k 8)
  --> d : 6 < k → 105 ∣ np (min k 8)
  unfold Tab.block; extract_lets n Y
  --> n : ℕ;  Y : ℕ → ℕ
  --> ⊢ paired (min k 8) 1 f g ≤ 3 * (↑(if 6 < k then products Z n B C Y 8 else products Z n B C Y k) - ↑(triples k) * ↑Z)
  rw [ite_eq_right_iff.2 fun p => by simp only [products, traceUp, gain, p, (by decide : 4 < 6).trans p, Nat.reduceLT], products]
  --> ⊢ paired (min k 8) 1 f g ≤ 3 * (↑(∑ b ∈ range n, have e := 3 * min b 34; have t := 127 + b % 2; keep (Y t) (keep (swapWord 4 t) (keep (swapWord 6 t) (triple Z (gain k 4 * B) (gain k 6 * C) (fun i => traceUp k 4 (low (2 ^ 32) ∘ Y) (e + i)) fun i => traceUp k 6 (high (2 ^ 32) ∘ Y) (e + i))))) - ↑(triples k) * ↑Z)
  have u := Biased.trace (k := k) (j := 4) (x := low (2 ^ 32) ∘ Y) (fun i l => .trans (by simp [Y, n, e, l]) (hx i l)) fun p => ⟨by decide, c p, l.trans (by decide)⟩
  --> u : Biased (np (min k 8)) (gain k 4 * B) (traceUp k 4 (low (2 ^ 32) ∘ Y)) (if 4 < k then traced 4 f else f)
  have v := Biased.trace (k := k) (j := 6) (x := high (2 ^ 32) ∘ Y) (fun i l => .trans (by simp [Y, n, e, l]) (hy i l)) fun p => ⟨by decide, d p, l.trans (by decide)⟩
  --> v : Biased (np (min k 8)) (gain k 6 * C) (traceUp k 6 (high (2 ^ 32) ∘ Y)) (if 6 < k then traced 6 g else g)
  rw [show paired (min k 8) 1 f g = paired 4 n (if 4 < k then traced 4 f else f) (if 6 < k then traced 6 g else g) by
    obtain rfl | rfl | rfl | rfl := s.1.resolve_left s.2
    --> hx : Biased (np (min 4 8)) B x f;  hy : Biased (np (min 4 8)) C y g;  s : IsSize 4 ∧ 4 ≠ 2
    --> e : 3 * triples 4 = np (min 4 8);  l : np (min 4 8) ≤ 105;  c : 4 < 4 → 15 ∣ np (min 4 8)
    --> d : 6 < 4 → 105 ∣ np (min 4 8)
    --> u : Biased (np (min 4 8)) (gain 4 4 * B) (traceUp 4 4 (low (2 ^ 32) ∘ Y)) (if 4 < 4 then traced 4 f else f)
    --> v : Biased (np (min 4 8)) (gain 4 6 * C) (traceUp 4 6 (high (2 ^ 32) ∘ Y)) (if 6 < 4 then traced 6 g else g)
    --> ⊢ paired (min 4 8) 1 f g = paired 4 n (if 4 < 4 then traced 4 f else f) (if 6 < 4 then traced 6 g else g)
    rfl; exact (paired_comm ..).trans (paired_succ 4 1 g f)
    --> hx : Biased (np (min 8 8)) B x f;  hy : Biased (np (min 8 8)) C y g;  s : IsSize 8 ∧ 8 ≠ 2
    --> e : 3 * triples 8 = np (min 8 8);  l : np (min 8 8) ≤ 105;  c : 4 < 8 → 15 ∣ np (min 8 8)
    --> d : 6 < 8 → 105 ∣ np (min 8 8)
    --> u : Biased (np (min 8 8)) (gain 8 4 * B) (traceUp 8 4 (low (2 ^ 32) ∘ Y)) (if 4 < 8 then traced 4 f else f)
    --> v : Biased (np (min 8 8)) (gain 8 6 * C) (traceUp 8 6 (high (2 ^ 32) ∘ Y)) (if 6 < 8 then traced 6 g else g)
    --> ⊢ paired (min 8 8) 1 f g = paired 4 n (if 4 < 8 then traced 4 f else f) (if 6 < 8 then traced 6 g else g)
    all_goals exact (paired_succ 6 1 f g).trans (paired_succ 4 7 _ f), paired_four]
  --> ⊢ 3 * ∑ b ∈ range n, (2 * ∑ i ∈ range 3, (if 4 < k then traced 4 f else f) (3 * b + i) * (if 6 < k then traced 6 g else g) (3 * b + i) + (∑ i ∈ range 3, (if 4 < k then traced 4 f else f) (3 * b + i)) * ∑ i ∈ range 3, (if 6 < k then traced 6 g else g) (3 * b + i)) ≤ …
  rw [show (triples k * Z : ℝ) = ∑ _ ∈ range n, (Z : ℝ) by simp [n], Nat.cast_sum, ← sum_sub_distrib]
  --> ⊢ … ≤ 3 * ∑ x ∈ range n, (↑(have e := 3 * min x 34; have t := 127 + x % 2; …) - ↑Z)
  gcongr with b m
  --> b : ℕ;  m : b ∈ range n  ⊢ … + … ≤ ↑(have e := 3 * min b 34; have t := 127 + b % 2; …) - ↑Z
  rw [mem_range] at m
  --> m : b < n
  have lt (i) (l : i < 3) : 3 * b + i < np (min k 8) := e ▸ mul_add_lt m l
  simp only [keep_eq, triple, show min b 34 = b by omega]
  grw [← sub_le_cast]
  generalize traceUp k 4 _ = U, traceUp k 6 _ = V at u v
  --> U V : ℕ → ℕ;  u : Biased (np (min k 8)) (gain k 4 * B) U (if 4 < k then traced 4 f else f)
  --> v : Biased (np (min k 8)) (gain k 6 * C) V (if 6 < k then traced 6 g else g)
  --> ⊢ … ≤ ↑((Z + 15 * (gain k 4 * B * (gain k 6 * C)) + 2 * sumU 3 fun i => U (3 * b + i) * V (3 * b + i)) + (sumU 3 fun i => U (3 * b + i)) * sumU 3 fun i => V (3 * b + i)) - ↑(5 * ((gain k 6 * C * sumU 3 fun i => U (3 * b + i)) + gain k 4 * B * sumU 3 fun i => V (3 * b + i))) - ↑Z
  simp only [sumU_eq, sum_range_succ, sum_range_zero]
  push_cast [fun i l => u _ (lt i l), fun i l => v _ (lt i l), Nat.reduceLT]
  exact le_of_eq (by ring)

attribute [irreducible] block

theorem le_squareUp (s : IsSize k ∧ k ≠ 2) (Z B : ℕ) (x : ℕ → ℕ) : (pairTen k (x · - B)).normSq ≤ squareUp Z k B x := by
  have h (n) : Biased n B x (x · - B) := fun _ _ => (sub_add_cancel ..).symm
  generalize (x · - B : ℕ → ℝ) = f at h
  --> f : ℕ → ℝ;  h : ∀ (n : ℕ), Biased n B x f  ⊢ (pairTen k f).normSq ≤ ↑(squareUp Z k B x)
  rw [show (pairTen k f).normSq = paired k 1 f f by simp [paired, normSq_pairTen]]
  --> ⊢ paired k 1 f f ≤ ↑(squareUp Z k B x)
  simp only [squareUp, memo_eq, ite_self]
  --> ⊢ paired k 1 f f ≤ ↑(3 * ((∑ x_1 ∈ range (if 8 < k then 9 else 1), block Z k (gain k 8 * B) B (fun e => if 8 < k then traceUp 10 8 x (105 * x_1 + e) else x (105 * x_1 + e)) fun e => x (105 * x_1 + e)) - (if 8 < k then 9 else 1) * (triples k * Z)))
  grw [Nat.cast_mul, ← sub_le_cast]
  --> ⊢ paired k 1 f f ≤ ↑3 * (↑… - ↑((if 8 < k then 9 else 1) * (triples k * Z)))
  by_cases l : 8 < k
  swap; /-> l : ¬8 < k -/ simpa [l, gain, not_lt.1 l] using Biased.block (k := k) (h _) (h _) s Z
  --> l : 8 < k
  obtain rfl : k = 10 := by omega
  --> ⊢ paired 10 1 f f ≤ ↑3 * (↑(∑ x_1 ∈ range (if 8 < 10 then 9 else 1), block Z 10 (gain 10 8 * B) B (fun e => if 8 < 10 then traceUp 10 8 x (105 * x_1 + e) else x (105 * x_1 + e)) fun e => x (105 * x_1 + e)) - ↑((if 8 < 10 then 9 else 1) * (triples 10 * Z)))
  have cut {B x f j} (h : Biased 945 B x f) (m : j ∈ range 9) : Biased 105 B (fun e => x (105 * j + e)) fun e => f (105 * j + e) :=
    fun e l => h _ (mul_add_lt (mem_range.1 m) l)
  rw [paired_succ 8]
  --> ⊢ paired 8 (1 * (8 + 1)) (traced 8 f) f ≤ …
  simpa [paired, np, ← mul_sum] using sum_le_sum fun j (m : j ∈ range 9) =>
    Biased.block (k := 10) (cut ((h 945).trace (k := 10) (j := 8) (by decide)) m) (cut (h _) m) s Z

theorem le_normUp (s : IsSize k) (B : ℕ) (g : ℕ → ℕ) (r : ℝ) : (pairTen k fun p => (g p - B) / r).normSq ≤ (normUp k B g / r) ^ 2 := by
  have scale (r : ℝ) (f : ℕ → ℝ) : (pairTen k (r * f ·)).normSq = r ^ 2 * (pairTen k f).normSq := by
    simp [← smul_pairTen, Ten.normSq, mul_pow, mul_sum]
  simp only [div_eq_inv_mul, scale, mul_pow]; gcongr
  --> ⊢ (pairTen k fun x => ↑(g x) - ↑B).normSq ≤ ↑(normUp k B g) ^ 2
  rw [normUp, sealed_eq]; extract_lets R S
  --> R S : ℕ
  --> ⊢ … ≤ ↑(if k = 2 then 113512 * R / 65536 + 1 else S * (sqrtUp (squareUp (2 ^ 55) k (2 ^ 24) fun p => (g p + 2 ^ 24 * S - B) / S) + np k * 10 / 3)) ^ 2
  have lt (p) (l : p < np k) : max (g p) B - min (g p) B ≤ R := single_le_sum (f := fun p => max (g p) B - min (g p) B) (by simp) (mem_range.2 l)
  clear_value R
  split_ifs with z
  --> z : k = 2  ⊢ (pairTen k fun x => ↑(g x) - ↑B).normSq ≤ ↑(113512 * R / 65536 + 1) ^ 2
  · have : 113512 * R ≤ 65536 * (113512 * R / 65536 + 1) := by omega
    generalize _ + 1 = n at this; rify at this
    --> n : ℕ;  this : 113512 * ↑R ≤ 65536 * ↑n  ⊢ (pairTen k fun x => ↑(g x) - ↑B).normSq ≤ ↑n ^ 2
    grw [normSq_pairTen_le (r := R) fun p l => .trans (by simp [max_sub_min_eq_abs']) (Nat.cast_le.2 (lt p l)), ← (div_le_iff₀' (by simp)).2 this]
    --> ⊢ ↑R ^ 2 * ↑(np k * np (k + 2)) ≤ (113512 * ↑R / 65536) ^ 2
    norm_num [z, np]; /-> ⊢ ↑R ^ 2 * 3 ≤ (113512 * ↑R / 65536) ^ 2 -/ linarith only [sq_nonneg (R : ℝ)]
  --> z : ¬k = 2  ⊢ … ≤ ↑(S * …) ^ 2
  have e (p) (l : p < np k) : B ≤ g p + 2 ^ 24 * S := by have := lt p l; /-> this : max (g p) B - min (g p) B ≤ R -/ omega
  have o : 0 < S := Nat.succ_pos _
  clear_value S; generalize 2 ^ 24 = C, 2 ^ 55 = Z at e
  --> C Z : ℕ;  e : ∀ p < np k, B ≤ g p + C * S
  --> ⊢ … ≤ ↑(S * (sqrtUp (squareUp Z k C fun p => (g p + C * S - B) / S) + np k * 10 / 3)) ^ 2
  have a := (le_squareUp ⟨s, z⟩ Z C fun p => (g p + C * S - B) / S).trans (Nat.cast_le.2 (le_sqrtUp _))
  --> a : (pairTen k fun x => ↑((g x + C * S - B) / S) - ↑C).normSq ≤ ↑(sqrtUp (squareUp Z k C fun p => (g p + C * S - B) / S) * sqrtUp (squareUp Z k C fun p => (g p + C * S - B) / S))
  have b := @normSq_pairTen_le k (fun p => ↑((g p + C * S - B) % S) / S) 1 fun p _ => by simpa [abs_div, div_le_one, o] using (Nat.mod_lt _ o).le
  --> b : (pairTen k fun p => ↑((g p + C * S - B) % S) / ↑S).normSq ≤ 1 ^ 2 * ↑(np k * np (k + 2))
  grw [one_pow, one_mul, (by decide : ∀ k < 11, np k * np (k + 2) ≤ np k * 10 / 3 * (np k * 10 / 3)) k (by omega)] at b
  --> b : (pairTen k fun p => ↑((g p + C * S - B) % S) / ↑S).normSq ≤ ↑(np k * 10 / 3 * (np k * 10 / 3))
  rw [Nat.cast_mul, ← sq] at a b
  --> a : … ≤ ↑(sqrtUp …) ^ 2
  --> b : (pairTen k fun p => ↑((g p + C * S - B) % S) / ↑S).normSq ≤ ↑(np k * 10 / 3) ^ 2
  rw [pairTen_congr (g := fun p => S * (↑((g p + C * S - B) / S) - C + ↑((g p + C * S - B) % S) / S)) fun p l => by
    --> p : ℕ;  l : p < np k
    --> ⊢ ↑(g p) - ↑B = ↑S * (↑((g p + C * S - B) / S) - ↑C + ↑((g p + C * S - B) % S) / ↑S)
    have := congrArg (Nat.cast (R := ℝ)) ((g p + C * S - B).div_add_mod S)
    --> this : ↑(S * ((g p + C * S - B) / S) + (g p + C * S - B) % S) = ↑(g p + C * S - B)
    push_cast [e p l] at this; field_simp; linarith only [this], scale, Nat.cast_mul, mul_pow, Nat.cast_add]
  --> ⊢ ↑S ^ 2 * (pairTen k fun p => ↑((g p + C * S - B) / S) - ↑C + ↑((g p + C * S - B) % S) / ↑S).normSq ≤ ↑S ^ 2 * (↑(sqrtUp …) + ↑(np k * 10 / 3)) ^ 2
  gcongr
  --> ⊢ (pairTen k fun p => ↑((g p + C * S - B) / S) - ↑C + ↑((g p + C * S - B) % S) / ↑S).normSq ≤ (↑(sqrtUp (squareUp Z k C fun p => (g p + C * S - B) / S)) + ↑(np k * 10 / 3)) ^ 2
  exact normSq_add_le a b (by simp) (by simp)

attribute [irreducible] normUp

end
end MC.Tab
end

section -- Tab.Vertex
/-! The wirings of the Hamiltonian (helper4). Tab never unfolds this. -/

namespace MC
open Ex
noncomputable section

/-- A monomial on the ordered bond `x y`. The legs of its vertex are the first `outs` of `x`, `y`, and then those of the factors.
Digit `i` of `tys` says whether factor `i` is missing (0), or has a leg on `x` (1), on `y` (2), or on `y` and `x` (3).
Digit `p` of `signs` says whether pairing `p` has the coefficient `coef` (1) or `-coef` (2). -/
structure Term.Form where
  (outs tys coef signs : ℕ)

def Term.forms : List Form := [
  ⟨2, 0x0, 11, 0x1⟩, ⟨0, 0x3, 11, 0x1⟩, ⟨2, 0x3, 19, 0x210⟩, ⟨1, 0x2, 11, 0x1⟩,
  ⟨0, 0x12, 11, 0x1⟩, ⟨2, 0x… (a table of numbers)

/-- From 16 on, the forms are like number 5, with coefficients from the data. -/
def Term.form (f : ℕ) : Form := forms.getD f ⟨2, 0x21, 0, 0⟩

def Term.wiring (e : ℕ) : ℕ :=
  let F := form (e / 16)
  2 ^ 30 + 2 ^ 20 * F.coef * ((nib F.signs (e % 16) + 1) % 3) - 2 ^ 20 * F.coef

/-- The leaf tabulates `vraw k v p` for `v < nVertices`, `k ≤ 6` and `p < np k`. -/
def nVertices : ℕ := 2065

@[code] theorem Term.wiring_table : Table wiring 256 := ⟨⟩

/-- The coefficient of pairing `p` in vertex `v`, plus `2 ^ 30`, in units of `2 ^ -24`. At most 4 are nonzero, and `k ≤ 6`. -/
@[irreducible] def vraw (_k v p : ℕ) : ℕ := if v < 16 then Term.wiring (16 * v + p) else Numerics.term_vertex (3 * (v - 16) + p)

end
end MC
end

section -- Tab.Table
/-! The tensors of the table, and the operator `T`. -/

namespace MC
open Dimer Dimer.CC Finset Ex Tab
noncomputable section

/-- In units of `2 ^ -(27 + 3 * k)`. `k` is `legs s`, as a numeral. -/
def coef (k s p : ℕ) : ℤ := Src.raw k s p - 2 ^ 30

def tens (s : ℕ) : Ten := pairTen (legs s) fun p => coef (legs s) s p / 2 ^ (27 + 3 * legs s)

def leftTen (s : ℕ) : Ten := pairTen (legs s) fun p => (Src.left (legs s) s p - 2 ^ 46) / 2 ^ 70

/-- About `32 * (log₂ w - 4)`. -/
def grade (w : ℕ) : ℕ := let e := log2 w - 5; 32 * e + w / pow2 e

def ungrade (g : ℕ) : ℕ := if g < 64 then g else (32 + g % 32) * pow2 (g / 32 - 1)

/-! The tensors in nets have an id, and `id % 16` is the number of legs. -/

def shapeId (k s : ℕ) : ℕ := 64 * s + k

def leftId (k s : ℕ) : ℕ := 64 * s + (16 + k)

def vertexId (k v : ℕ) : ℕ := 64 * v + (32 + k)

def Tab.byKind {α : Type} (id : ℕ) (f g h : ℕ → α) : α :=
  if id / 16 % 4 = 0 then f (id / 64) else if id / 16 % 4 = 1 then g (id / 64) else h (id / 64)

def Tab.rawOf (k id p : ℕ) : ℕ := byKind id (Src.raw k · p) (Src.left k · p) (vraw k · p)

def Tab.biasOf (id : ℕ) : ℕ := if id / 16 % 4 = 1 then 2 ^ 46 else 2 ^ 30

@[code] def Tab.rawAt (id p : ℕ) : ℕ := bySize (id % 16) (rawOf · id p)

@[code] def Tab.normOf (id : ℕ) : ℕ := let g := Ex.memo (np (id % 16)) (rawAt id); normUp (id % 16) (biasOf id) g

/-- The norm divided by `stab s`, rounded up, in units of `2 ^ -40`. -/
@[code] def fineWt (s : ℕ) : ℕ := normOf (shapeId (legs s) s) * 2 ^ 13 / (pow2 (3 * legs s) * stab s) + 1

/-- The weight of each of the `8 * legs s` rooted clusters. It has 6 significant bits. -/
def wt (s : ℕ) : ℕ := max (fineWt s) (ungrade (grade (fineWt s - 1) + 1))

@[code] theorem wt_table : Table wt nShapes := ⟨⟩

/-- At least the Frobenius norm, in units of `2 ^ -40`. -/
def nrm (s : ℕ) : ℕ := wt s * stab s

@[code] theorem nrm_table : Table nrm nShapes := ⟨⟩

/-- The same for the leftover. -/
def lnrm (s : ℕ) : ℕ := normOf (leftId (legs s) s) / 2 ^ 30 + 1

@[code] theorem lnrm_table : Table lnrm nShapes := ⟨⟩

def Tab.TableChecks : Prop := ShapeChecks ∧ ∀ e < 8 * nShapes, let s := e / 8; e % 8 ≠ 0 → keyTab e = keyTab (8 * s) →
  let σ := memo (2 * legs s) fun i => legRank s (if i % 2 = 0 then e % 8 else inv8 (e % 8)) (i / 2)
  let f := rawAt (shapeId (legs s) s)
  ∀ p < np (legs s), f (actAt (legs s) (fun i => σ (2 * i)) (fun i => σ (2 * i + 1)) p) = f p

instance Tab.factShape [h : Fact TableChecks] : Fact ShapeChecks := ⟨h.1.1⟩

variable {k s t o i j leg : ℕ} {C : Cluster} {M : Type*} [AddCommGroup M] [Module ℝ M]

theorem id_mod (h : k < 16) (s) : shapeId k s % 16 = k ∧ leftId k s % 16 = k ∧ vertexId k s % 16 = k := by
  unfold shapeId leftId vertexId; /-> ⊢ (64 * s + k) % 16 = k ∧ (64 * s + (16 + k)) % 16 = k ∧ (64 * s + (32 + k)) % 16 = k -/ omega

theorem Tab.id_div (h : k < 16) (s) : (shapeId k s / 64 = s ∧ shapeId k s / 16 % 4 = 0) ∧
    (leftId k s / 64 = s ∧ leftId k s / 16 % 4 = 1) ∧ vertexId k s / 64 = s ∧ vertexId k s / 16 % 4 = 2 := by
  unfold shapeId leftId vertexId; /-> ⊢ ((64 * s + k) / 64 = s ∧ (64 * s + k) / 16 % 4 = 0) ∧ ((64 * s + (16 + k)) / 64 = s ∧ (64 * s + (16 + k)) / 16 % 4 = 1) ∧ (64 * s + (32 + k)) / 64 = s ∧ (64 * s + (32 + k)) / 16 % 4 = 2 -/ omega

theorem legs_lt (s) : legs s < 16 := (legs_le s).trans_lt (by decide)

theorem Tab.rawAt_eq {id} (s : IsSize (id % 16)) : rawAt id = rawOf (id % 16) id := funext fun _ => bySize_eq s _

theorem Tab.le_normOf {id} (e : id % 16 = k) (s : IsSize k) (r : ℝ) :
    (pairTen k fun p => (rawOf k id p - biasOf id) / r).normSq ≤ (normOf id / r) ^ 2 := by
  subst e; simp only [normOf, Ex.memo_eq, rawAt_eq s]; /-> s : IsSize (id % 16)  ⊢ (pairTen (id % 16) fun p => (↑(rawOf (id % 16) id p) - ↑(biasOf id)) / r).normSq ≤ (↑(normUp (id % 16) (biasOf id) (rawOf (id % 16) id)) / r) ^ 2 -/ exact le_normUp s ..

section
variable {V : Type*} [Fintype V] [DecidableEq V]

@[simp] theorem tens_n (s) : (tens s).n = legs s := rfl

theorem wt_pos (s) : 0 < wt s := lt_max_of_lt_left (Nat.succ_pos _)

theorem nrm_pos (s) : 0 < nrm s := mul_pos (wt_pos s) (stab_pos s)

theorem Tab.image_eq_congr {α β γ δ} [DecidableEq γ] [DecidableEq δ] {A : Finset α} {B : Finset β} {f : α → γ} {f' : α → δ} {g g'}
    (h : ∀ a ∈ A, ∀ b ∈ B, f a = g b ↔ f' a = g' b) : A.image f = B.image g ↔ A.image f' = B.image g' := by
  simp only [Subset.antisymm_iff, image_subset_iff, mem_image]
  --> ⊢ ((∀ x ∈ A, ∃ a ∈ B, g a = f x) ∧ ∀ x ∈ B, ∃ a ∈ A, f a = g x) ↔ (∀ x ∈ A, ∃ a ∈ B, g' a = f' x) ∧ ∀ x ∈ B, ∃ a ∈ A, f' a = g' x
  exact and_congr (forall₂_congr fun a p => exists_congr fun b => and_congr_right fun q => by rw [eq_comm, h a p b q, eq_comm])
    (forall₂_congr fun b q => exists_congr fun a => and_congr_right (h a · b q))

theorem Tab.mov_unique {v w} (e : (shape s).image (mov o v) = (shape s).image (mov o w)) : v = w := by
  have := congr(∑ p ∈ $e, p)
  --> this : ∑ p ∈ image (⇑(mov o v)) (shape s), p = ∑ p ∈ image (⇑(mov o w)) (shape s), p
  simp only [sum_image (Equiv.injective _).injOn] at this
  --> this : ∑ x ∈ shape s, (mov o v) x = ∑ x ∈ shape s, (mov o w) x
  simp only [mov_apply, sum_add_distrib, add_right_inj, sum_const] at this
  --> this : #(shape s) • v = #(shape s) • w
  exact nsmul_right_injective (by simp [shape, (legs_pos s).ne']) this

theorem lnrm_pos (s) : 0 < lnrm s := Nat.succ_pos _

theorem normSq_fine (s) : (tens s).normSq ≤ (fineWt s * stab s / 2 ^ 40) ^ 2 := by
  refine ((le_normOf (id_mod (legs_lt s) s).1 (isSize_legs s) (2 ^ (27 + 3 * legs s))).trans_eq' ?_).trans (pow_le_pow_left₀ (by positivity) ?_ _)
  --> ⊢ (pairTen (legs s) fun p => (↑(rawOf (legs s) (shapeId (legs s) s) p) - ↑(biasOf (shapeId (legs s) s))) / 2 ^ (27 + 3 * legs s)).normSq = (tens s).normSq
  · simp [tens, coef, rawOf, biasOf, byKind, id_mod (legs_lt s), id_div (legs_lt s)]
  --> ⊢ ↑(normOf (shapeId (legs s) s)) / 2 ^ (27 + 3 * legs s) ≤ ↑(fineWt s) * ↑(stab s) / 2 ^ 40
  have := (fineWt.eq_1 s).ge
  --> this : normOf (shapeId (legs s) s) * 2 ^ 13 / (pow2 (3 * legs s) * stab s) + 1 ≤ fineWt s
  rw [Nat.add_one_le_iff, Nat.div_lt_iff_lt_mul (by simp [stab_pos]), pow2_eq] at this
  --> this : normOf (shapeId (legs s) s) * 2 ^ 13 < fineWt s * (2 ^ (3 * legs s) * stab s)
  rw [div_le_div_iff₀ (by positivity) (by positivity), pow_add]; norm_cast; /-> ⊢ normOf (shapeId (legs s) s) * 2 ^ 40 ≤ fineWt s * stab s * (2 ^ 27 * 2 ^ (3 * legs s)) -/ linarith

theorem normSq_tens (s) : (tens s).normSq ≤ (nrm s / 2 ^ 40) ^ 2 := by
  grw [normSq_fine s, nrm, Nat.cast_mul, wt, ← le_max_left]

theorem normSq_leftTen (s) : (leftTen s).normSq ≤ (lnrm s / 2 ^ 40) ^ 2 := by
  refine ((le_normOf (id_mod (legs_lt s) s).2.1 (isSize_legs s) (2 ^ 70)).trans_eq' ?_).trans (pow_le_pow_left₀ (by positivity) ?_ _)
  --> ⊢ (pairTen (legs s) fun p => (↑(rawOf (legs s) (leftId (legs s) s) p) - ↑(biasOf (leftId (legs s) s))) / 2 ^ 70).normSq = (leftTen s).normSq
  · norm_num [leftTen, rawOf, biasOf, byKind, id_mod (legs_lt s), id_div (legs_lt s)]
  --> ⊢ ↑(normOf (leftId (legs s) s)) / 2 ^ 70 ≤ ↑(lnrm s) / 2 ^ 40
  rw [div_le_div_iff₀ (by positivity) (by positivity), lnrm]
  --> ⊢ ↑(normOf (leftId (legs s) s)) * 2 ^ 40 ≤ ↑(normOf (leftId (legs s) s) / 2 ^ 30 + 1) * 2 ^ 70
  have (n : ℕ) : n * 2 ^ 40 ≤ (n / 2 ^ 30 + 1) * 2 ^ 70 := by omega
  simpa only [Nat.cast_mul, Nat.cast_pow] using! (Nat.cast_le (α := ℝ)).2 (this (normOf (leftId (legs s) s)))

theorem norm_tens (s) (x : ℕ → V) : ‖(tens s).place x‖ ≤ nrm s / 2 ^ 40 :=
  Ten.norm_place_le (by positivity) (normSq_tens s) x

variable [Fact TableChecks]

theorem Tab.stab_order {v} (h : s < nShapes) (e : (shape s).image (mov o v) = shape s) (i) (l : i < legs s) :
    let σ := order (legs s) (o % 8) (spot s); let τ := order (legs s) (inv8 o) (spot s)
    (σ i < legs s ∧ pos s (σ i) = mov o v (pos s i)) ∧ τ i < legs s ∧ mov o v (pos s (τ i)) = pos s i := by
  have a {o v} (e) := order_spec (o := o) (v := v) h rfl (fun i _ => spot_lt s i) e l
  --> a : ∀ {o : ℕ} {v : Plane}, image (⇑(mov o v)) (shape s) = image (fun i => pl (spot s i)) (range (legs s)) → order (legs s) (inv8 o) (spot s) i < legs s ∧ (mov o v) (pos s (order (legs s) (inv8 o) (spot s) i)) = pl (spot s i)
  have b := @a (inv8 o) (-turn (inv8 o) v)
  --> b : image (⇑(mov (inv8 o) (-turn (inv8 o) v))) (shape s) = image (fun i => pl (spot s i)) (range (legs s)) → order (legs s) (inv8 (inv8 o)) (spot s) i < legs s ∧ (mov (inv8 o) (-turn (inv8 o) v)) (pos s (order (legs s) (inv8 (inv8 o)) (spot s) i)) = pl (spot s i)
  rw [← mov_inv, show inv8 (inv8 o) = o % 8 by clear * -; grind [inv8], Equiv.Perm.inv_eq_iff_eq] at b
  --> b : image (⇑(mov o v)⁻¹) (shape s) = … → order (legs s) (o % 8) (spot s) i < legs s ∧ pos s (order (legs s) (o % 8) (spot s) i) = (mov o v) (pl (spot s i))
  exact ⟨b (by rw [← e, image_image]; simp; rfl), a e⟩


theorem raw_stab {v σ τ p} (h : s < nShapes) (hk : legs s = k) (P : Perms k σ τ) (e : ∀ i < k, mov o v (pos s i) = pos s (σ i))
    (l : p < np k) : Src.raw k s (act k σ τ (mate k p)) = Src.raw k s p := by
  subst hk
  --> P : Perms (legs s) σ τ;  e : ∀ i < legs s, (mov o v) (pos s i) = pos s (σ i);  l : p < np (legs s)
  --> ⊢ Src.raw (legs s) s (act (legs s) σ τ (mate (legs s) p)) = Src.raw (legs s) s p
  have f : (shape s).image (mov o v) = shape s := eq_of_subset_of_card_le
    (image_subset_iff.2 (forall_mem_image.2 fun i l => e i (mem_range.1 l) ▸ mem_image_of_mem _ (mem_range.2 (P i (mem_range.1 l)).1)))
    (card_image_of_injective _ (mov o v).injective).ge
  have m := pairing_mate l
  --> m : Pairing (legs s) (mate (legs s) p)
  have z (v : Plane) : mov (o % 8) v = mov o v := Equiv.ext (by simp [mov_apply])
  by_cases n : o % 8 = 0
  --> n : o % 8 = 0
  · rw [← z, n] at e f
    --> e : ∀ i < legs s, (mov 0 v) (pos s i) = pos s (σ i);  f : image (⇑(mov 0 v)) (shape s) = shape s
    obtain rfl : v = 0 := mov_unique (f.trans (by simp))
    have (i : ℕ) (l) : σ i = i := (pos_inj h (P i l).1 l).1 (by simp [← e i l])
    refine congrArg _ (rank_eq l fun i l => ?_)
    --> i : ℕ;  l : i < legs s  ⊢ σ (mate (legs s) p (τ i)) = mate (legs s) p i
    rw [← this _ (P i l).2.1, (P i l).2.2.1, this _ (m i l).1]
  --> n : ¬o % 8 = 0
  have lt : o % 8 < 8 := by omega
  have := (Fact.out : TableChecks).2 _ (mul_add_lt h lt)
  --> this : have s_1 := (8 * s + o % 8) / 8; (8 * s + o % 8) % 8 ≠ 0 → keyTab (8 * s + o % 8) = keyTab (8 * s_1) → have σ := memo (2 * legs s_1) fun i => legRank s_1 (if i % 2 = 0 then (8 * s + o % 8) % 8 else inv8 ((8 * s + o % 8) % 8)) (i / 2); have f := rawAt (shapeId (legs s_1) s_1); ∀ p < np (legs s_1), f (actAt (legs s_1) (fun i => σ (2 * i)) (fun i => σ (2 * i + 1)) p) = f p
  simp only [div_mod lt] at this
  --> this : o % 8 ≠ 0 → keyTab (8 * s + o % 8) = keyTab (8 * s) → ∀ p < np (legs s), rawAt (shapeId (legs s) s) (actAt (legs s) (fun i => memo (2 * legs s) (fun i => legRank s (if i % 2 = 0 then o % 8 else inv8 (o % 8)) (i / 2)) (2 * i)) (fun i => memo (2 * legs s) (fun i => legRank s (if i % 2 = 0 then o % 8 else inv8 (o % 8)) (i / 2)) (2 * i + 1)) p) = rawAt (shapeId (legs s) s) p
  specialize this n ((keyTab_eq_iff h lt).2 ⟨v, z v ▸ f⟩) p l
  --> this : rawAt (shapeId (legs s) s) (actAt (legs s) (fun i => memo (2 * legs s) (fun i => legRank s (if i % 2 = 0 then o % 8 else inv8 (o % 8)) (i / 2)) (2 * i)) (fun i => memo (2 * legs s) (fun i => legRank s (if i % 2 = 0 then o % 8 else inv8 (o % 8)) (i / 2)) (2 * i + 1)) p) = rawAt (shapeId (legs s) s) p
  rw [actAt_eq (isSize_legs s) l P fun i r => ?_] at this
  --> this : rawAt (shapeId (legs s) s) (act (legs s) σ τ (mate (legs s) p)) = rawAt (shapeId (legs s) s) p
  · simpa [rawAt_eq, isSize_legs s, id_mod (legs_lt s), id_div (legs_lt s), rawOf, byKind] using this
  --> i : ℕ;  r : i < legs s
  --> ⊢ memo (2 * legs s) (fun i => legRank s (if i % 2 = 0 then o % 8 else inv8 (o % 8)) (i / 2)) (2 * i) = σ i ∧ memo (2 * legs s) (fun i => legRank s (if i % 2 = 0 then o % 8 else inv8 (o % 8)) (i / 2)) (2 * i + 1) = τ i
  have ⟨a, b, c, _⟩ := P i r
  --> a : σ i < legs s;  b : τ i < legs s;  c : σ (τ i) = i;  right✝ : τ (σ i) = i
  have ⟨⟨x, y⟩, u, w⟩ := stab_order h f i r
  --> x : order (legs s) (o % 8) (spot s) i < legs s
  --> y : pos s (order (legs s) (o % 8) (spot s) i) = (mov o v) (pos s i)
  --> u : order (legs s) (inv8 o) (spot s) i < legs s
  --> w : (mov o v) (pos s (order (legs s) (inv8 o) (spot s) i)) = pos s i
  simpa [show inv8 (o % 8) = inv8 o by simp [inv8], Nat.mul_add_div, legRank] using
    And.intro ((pos_inj h x a).1 (y.trans (e i r))) ((pos_inj h u b).1 ((mov o v).injective (by rw [w, e _ b, c])))

/-- Tensors are invariant under their stabilisers. -/
theorem tens_stab {v} (h : s < nShapes) (e : (shape s).image (mov o v) = shape s) (x : Plane → V) :
    (tens s).place (fun i => x (mov o v (pos s i))) = (tens s).place fun i => x (pos s i) := by
  have a := stab_order h e
  --> a : ∀ i < legs s, have σ := order (legs s) (o % 8) (spot s); have τ := order (legs s) (inv8 o) (spot s); (σ i < legs s ∧ pos s (σ i) = (mov o v) (pos s i)) ∧ τ i < legs s ∧ (mov o v) (pos s (τ i)) = pos s i
  generalize order _ (o % 8) _ = σ, order _ (inv8 o) _ = τ at a
  --> σ τ : ℕ → ℕ;  a : ∀ i < legs s, have σ := σ; have τ := τ; …
  have P : Perms (legs s) σ τ := fun i l => by
    --> i : ℕ;  l : i < legs s  ⊢ σ i < legs s ∧ τ i < legs s ∧ σ (τ i) = i ∧ τ (σ i) = i
    have ⟨⟨p, q⟩, r, t⟩ := a i l
    --> p : σ i < legs s;  q : pos s (σ i) = (mov o v) (pos s i);  r : τ i < legs s
    --> t : (mov o v) (pos s (τ i)) = pos s i
    exact ⟨p, r, (pos_inj h (a _ r).1.1 l).1 ((a _ r).1.2.trans t), (pos_inj h (a _ p).2.1 l).1 ((mov o v).injective ((a _ p).2.2.trans q))⟩
  refine .trans ?_ (P.place _ _)
  --> ⊢ … = (pairTen (legs s) fun p => ↑(coef (legs s) s (act (legs s) σ τ (mate (legs s) p))) / 2 ^ (27 + 3 * legs s)).place fun i => x (pos s (σ i))
  rw [pairTen_congr fun p l => by rw [coef, raw_stab h rfl P (fun i l => (a i l).1.2.symm) l], Ten.place_eq, Ten.place_eq]
  exact sum_congr rfl fun c _ => congrArg _ (prod_congr rfl fun i l => by rw [(a i (mem_range.1 l)).1.2])

end

attribute [irreducible] fineWt wt lnrm

variable [World]

/-- Shape `s` in its stored position. -/
def suppOf (s : ℕ) : Finset Pt := (shape s).image wrap

def tOf (s : ℕ) : Alg Pt := (tens s).place fun i => wrap (pos s i)

def T : Alg Pt := sym (∑ s ∈ range nShapes, (stab s : ℝ)⁻¹ • tOf s)

def InTab (X : Finset Pt) : Prop := ∃ s < nShapes, ∃ o v, (suppOf s).image (mov o v) = X

/-- The site of leg `i`, if the root is at `x`. -/
def Cluster.site (C : Cluster) (x : Pt) (i : ℕ) : Pt := x + wrap (C.off i)

def Cluster.supp (C : Cluster) (x : Pt) : Finset Pt := (range (legs C.s)).image (C.site x)

variable {x v : Pt} {X : Finset Pt}

@[simp] theorem Cluster.site_leg (C : Cluster) (x) : C.site x C.leg = x := by simp [site]

theorem Cluster.supp_eq (C : Cluster) (x) : C.supp x = C.offs.image (x + wrap ·) := by rw [offs, image_image]; /-> ⊢ C.supp x = image ((fun x_1 => x + wrap x_1) ∘ C.off) (range (legs C.s)) -/ rfl

theorem on_tOf (s) : tOf s ∈ On (suppOf s) := by rw [suppOf, shape, image_image]; /-> ⊢ tOf s ∈ On (image (⇑wrap ∘ pos s) (range (legs s))) -/ exact on_place _ (tens s)

@[simp] theorem ren_T (o v) : ren (mov o v) T = T := ren_sym ..

variable [Fact TableChecks]

theorem wrap_pos_inj (h : s < nShapes) : Set.InjOn (fun i => wrap (pos s i)) (range (legs s)) := fun i l j r e => by
  --> ⊢ i = j
  rw [mem_coe, mem_range] at l r
  --> l : i < legs s;  r : j < legs s
  rwa [← pos_inj h l r, ← sub_eq_zero, ← (short_pos h l r).wrap_inj short_zero, map_sub, map_zero, sub_eq_zero]

theorem card_suppOf (h : s < nShapes) : #(suppOf s) = legs s := by
  rw [suppOf, shape, image_image]; /-> ⊢ #(image (⇑wrap ∘ pos s) (range (legs s))) = legs s -/ exact (card_image_of_injOn (wrap_pos_inj h)).trans (card_range _)

theorem suppOf_lift (h : s < nShapes) (h' : t < nShapes) (e : (suppOf s).image (mov o v) = suppOf t) :
    ∃ w, wrap w = v ∧ (shape s).image (mov o w) = shape t := by
  simp only [suppOf, shape, image_image] at e ⊢
  --> e : image (⇑(mov o v) ∘ ⇑wrap ∘ pos s) (range (legs s)) = image (⇑wrap ∘ pos t) (range (legs t))
  --> ⊢ ∃ w, wrap w = v ∧ image (⇑(mov o w) ∘ pos s) (range (legs s)) = image (pos t) (range (legs t))
  obtain ⟨a, l, f⟩ := mem_image.1 (e.ge (mem_image_of_mem _ (mem_range.2 (legs_pos t))))
  --> a : ℕ;  l : a ∈ range (legs s);  f : (⇑(mov o v) ∘ ⇑wrap ∘ pos s) a = (⇑wrap ∘ pos t) 0
  obtain rfl := eq_sub_of_add_eq' f
  --> e : image (⇑(mov o ((⇑wrap ∘ pos t) 0 - turn o ((⇑wrap ∘ pos s) a))) ∘ ⇑wrap ∘ pos s) (range (legs s)) = …
  --> f : (⇑(mov o ((⇑wrap ∘ pos t) 0 - turn o ((⇑wrap ∘ pos s) a))) ∘ ⇑wrap ∘ pos s) a = (⇑wrap ∘ pos t) 0
  --> ⊢ ∃ w, wrap w = (⇑wrap ∘ pos t) 0 - turn o ((⇑wrap ∘ pos s) a) ∧ …
  refine ⟨pos t 0 - turn o (pos s a), by simp, (image_eq_congr fun i p j q => ?_).1 e⟩
  --> i : ℕ;  p : i ∈ range (legs s);  j : ℕ;  q : j ∈ range (legs t)
  --> ⊢ (⇑(mov o ((⇑wrap ∘ pos t) 0 - turn o ((⇑wrap ∘ pos s) a))) ∘ ⇑wrap ∘ pos s) i = (⇑wrap ∘ pos t) j ↔ (⇑(mov o (pos t 0 - turn o (pos s a))) ∘ pos s) i = pos t j
  rw [mem_range] at l p q
  --> l : a < legs s;  p : i < legs s;  q : j < legs t
  convert ((short_turn (o := o)).2 (short_pos h p l)).wrap_inj (short_pos h' q (legs_pos t)) using 1 <;>
    simp only [Function.comp, mov_apply, turn_sub, map_sub, wrap_turn, eq_sub_iff_add_eq, sub_add_eq_add_sub, add_sub]

theorem T_even : scale (-1) T = T := by
  simp only [T, sym_apply, map_sum, map_smul]
  --> ⊢ ∑ x ∈ range nShapes, (↑(stab x))⁻¹ • ∑ x_1 ∈ range 8, ∑ x_2, (scale (-1)) ((ren (mov x_1 x_2)) (tOf x)) = ∑ x ∈ range nShapes, (↑(stab x))⁻¹ • ∑ g ∈ range 8, ∑ v, (ren (mov g v)) (tOf x)
  congr! 4 with s l o _ v
  --> s : ℕ;  l : s ∈ range nShapes;  o : ℕ;  a✝¹ : o ∈ range 8;  v : ZMod World.L × ZMod World.L
  --> a✝ : v ∈ univ  ⊢ (scale (-1)) ((ren (mov o v)) (tOf s)) = (ren (mov o v)) (tOf s)
  rw [scale_on (on_ren _ (on_tOf s)), prod_eq_pow_card (f := -1) (b := -1) fun _ _ => rfl, card_image_of_injective _ (mov o v).injective, card_suppOf (mem_range.1 l),
    Even.neg_one_pow (Nat.even_iff.2 (by have := isSize_legs s; omega)), one_smul]

theorem suppOf_inj (h : s < nShapes) (h' : t < nShapes) (e : (suppOf s).image (mov o v) = suppOf t) : s = t := (suppOf_lift h h' e).elim fun _ e => shape_inj h h' e.2

theorem ren_tOf_eq {g w} (h : s < nShapes) (h' : t < nShapes) (e : (suppOf s).image (mov o v) = (suppOf t).image (mov g w)) :
    s = t ∧ ren (mov o v) (tOf s) = ren (mov g w) (tOf t) := by
  obtain ⟨a, u, f⟩ : ∃ a u, mov o v = mov g w * mov a u := ⟨_, _, by rw [← inv_mul_eq_iff_eq_mul, mov_inv, mov_mul]⟩
  rw [f, Equiv.Perm.coe_mul, ← image_image, (image_injective (mov g w).injective).eq_iff] at e
  --> e : image (⇑(mov a u)) (suppOf s) = suppOf t
  obtain rfl := suppOf_inj h h' e
  --> h' : s < nShapes;  e : image (⇑(mov a u)) (suppOf s) = suppOf s
  --> ⊢ s = s ∧ (ren (mov o v)) (tOf s) = (ren (mov g w)) (tOf s)
  obtain ⟨u, rfl, r⟩ := suppOf_lift h h e
  --> u : Plane;  r : image (⇑(mov a u)) (shape s) = shape s;  f : mov o v = mov g w * mov a (wrap u)
  --> e : image (⇑(mov a (wrap u))) (suppOf s) = suppOf s
  rw [f, ← ren_ren, tOf, ren_place]
  --> ⊢ s = s ∧ (ren (mov g w)) ((tens s).place fun i => (mov a (wrap u)) (wrap (pos s i))) = (ren (mov g w)) ((tens s).place fun i => wrap (pos s i))
  simp only [← wrap_mov, tens_stab h r wrap, and_self]

theorem InTab.count (h : InTab X) (m : M) :
    ∑ s ∈ range nShapes, (stab s : ℝ)⁻¹ • ∑ o ∈ range 8, ∑ v, (if (suppOf s).image (mov o v) = X then m else 0) = m := by
  obtain ⟨s, h, g, w, rfl⟩ := h
  --> s : ℕ;  h : s < nShapes;  g : ℕ;  w : ZMod World.L × ZMod World.L
  --> ⊢ (∑ s_1 ∈ range nShapes, (↑(stab s_1))⁻¹ • ∑ o ∈ range 8, ∑ v, if image (⇑(mov o v)) (suppOf s_1) = image (⇑(mov g w)) (suppOf s) then m else 0) = m
  rw [sum_eq_single_of_mem s (mem_range.2 h) fun t l n => by
    --> t : ℕ;  l : t ∈ range nShapes;  n : t ≠ s
    --> ⊢ ((↑(stab t))⁻¹ • ∑ o ∈ range 8, ∑ v, if image (⇑(mov o v)) (suppOf t) = image (⇑(mov g w)) (suppOf s) then m else 0) = 0
    simp only [if_neg fun e => n (ren_tOf_eq (o := _) (v := _) (g := g) (w := w) (mem_range.1 l) h e).1, sum_const_zero, smul_zero],
    inv_smul_eq_iff₀ (mod_cast (stab_pos s).ne'), Nat.cast_smul_eq_nsmul, stab, sum_smul,
    ← sum_mul_mov g w fun e => if (suppOf s).image e = _ then m else 0]
  --> ⊢ (∑ g_1 ∈ range 8, ∑ v, if image (⇑(mov g w * mov g_1 v)) (suppOf s) = image (⇑(mov g w)) (suppOf s) then m else 0) = ∑ i ∈ range 8, (if keyTab (8 * s + i) = keyTab (8 * s) then 1 else 0) • m
  refine sum_congr rfl fun o l => ?_
  --> o : ℕ;  l : o ∈ range 8
  --> ⊢ (∑ v, if image (⇑(mov g w * mov o v)) (suppOf s) = image (⇑(mov g w)) (suppOf s) then m else 0) = (if keyTab (8 * s + o) = keyTab (8 * s) then 1 else 0) • m
  simp only [Equiv.Perm.coe_mul, ← image_image, (image_injective (mov g w).injective).eq_iff]
  --> ⊢ (∑ x, if image (⇑(mov o x)) (suppOf s) = suppOf s then m else 0) = …
  have k := keyTab_eq_iff h (mem_range.1 l)
  --> k : keyTab (8 * s + o) = keyTab (8 * s) ↔ ∃ v, image (⇑(mov o v)) (shape s) = shape s
  split_ifs with e
  --> e : keyTab (8 * s + o) = keyTab (8 * s)
  --> ⊢ (∑ x, if image (⇑(mov o x)) (suppOf s) = suppOf s then m else 0) = 1 • m
  · obtain ⟨u, e⟩ := k.1 e
    --> u : ℤ × ℤ;  e : image (⇑(mov o u)) (shape s) = shape s
    rw [Fintype.sum_eq_single (wrap u) fun v n => if_neg fun f => ?_, if_pos, one_smul]
    --> ⊢ image (⇑(mov o (wrap u))) (suppOf s) = suppOf s
    · rw [suppOf, ← image_comm (wrap_mov o u), e]
    --> v : Pt;  n : v ≠ wrap u;  f : image (⇑(mov o v)) (suppOf s) = suppOf s  ⊢ False
    · obtain ⟨v, rfl, r⟩ := suppOf_lift h h f
      --> v : Plane;  r : image (⇑(mov o v)) (shape s) = shape s;  n : wrap v ≠ wrap u
      --> f : image (⇑(mov o (wrap v))) (suppOf s) = suppOf s
      exact n (congrArg _ (mov_unique (r.trans e.symm)))
  --> e : ¬keyTab (8 * s + o) = keyTab (8 * s)
  --> ⊢ (∑ x, if image (⇑(mov o x)) (suppOf s) = suppOf s then m else 0) = 0 • m
  · rw [zero_smul]; /-> ⊢ (∑ x, if image (⇑(mov o x)) (suppOf s) = suppOf s then m else 0) = 0 -/ exact sum_eq_zero fun v _ => if_neg fun f => e (k.2 ((suppOf_lift h h f).imp fun _ => And.right))

theorem comp_T (h : s < nShapes) (o v) : comp ((suppOf s).image (mov o v)) T = ren (mov o v) (tOf s) := by
  refine .trans ?_ (InTab.count ⟨s, h, o, v, rfl⟩ _)
  --> ⊢ … = ∑ s_1 ∈ range nShapes, (↑(stab s_1))⁻¹ • ∑ o_1 ∈ range 8, ∑ v_1, if image (⇑(mov o_1 v_1)) (suppOf s_1) = image (⇑(mov o v)) (suppOf s) then (ren (mov o v)) (tOf s) else 0
  simp only [T, map_sum, map_smul, sym_apply, comp_on (on_ren _ (on_tOf _))]
  --> ⊢ (∑ x ∈ range nShapes, (↑(stab x))⁻¹ • ∑ x_1 ∈ range 8, ∑ x_2, if image (⇑(mov x_1 x_2)) (suppOf x) = image (⇑(mov o v)) (suppOf s) then (ren (mov x_1 x_2)) (tOf x) else 0) = …
  congr! 5 with t l g _ w _ e
  --> t : ℕ;  l : t ∈ range nShapes;  g : ℕ;  a✝¹ : g ∈ range 8;  w : ZMod World.L × ZMod World.L
  --> a✝ : w ∈ univ;  e : image (⇑(mov g w)) (suppOf t) = image (⇑(mov o v)) (suppOf s)
  --> ⊢ (ren (mov g w)) (tOf t) = (ren (mov o v)) (tOf s)
  exact (ren_tOf_eq (mem_range.1 l) h e).2

theorem comp_T_eq_zero (h : ¬InTab X) : comp X T = 0 := by
  simp only [T, map_sum, map_smul, sym_apply, comp_on (on_ren _ (on_tOf _))]
  --> ⊢ (∑ x ∈ range nShapes, (↑(stab x))⁻¹ • ∑ x_1 ∈ range 8, ∑ x_2, if image (⇑(mov x_1 x_2)) (suppOf x) = X then (ren (mov x_1 x_2)) (tOf x) else 0) = 0
  exact sum_eq_zero fun s l => smul_eq_zero_of_right _ <|
    sum_eq_zero fun o _ => sum_eq_zero fun v _ => if_neg fun e => h ⟨s, mem_range.1 l, o, v, e⟩

theorem InTab.isSize (h : InTab X) : IsSize #X := by
  obtain ⟨s, h, o, v, rfl⟩ := h
  --> s : ℕ;  h : s < nShapes;  o : ℕ;  v : ZMod World.L × ZMod World.L
  --> ⊢ IsSize #(image (⇑(mov o v)) (suppOf s))
  rw [card_image_of_injective _ (mov o v).injective, card_suppOf h]; /-> ⊢ IsSize (legs s) -/ exact isSize_legs s

/-- Each support is counted `stab s` times. -/
theorem sum_inTab (f : Finset Pt → M) (h : ∀ X, ¬InTab X → f X = 0) :
    ∑ X, f X = ∑ s ∈ range nShapes, (stab s : ℝ)⁻¹ • ∑ o ∈ range 8, ∑ v, f ((suppOf s).image (mov o v)) := by
  simp only [← Fintype.sum_ite_eq (image _ _) f, sum_comm (t := (univ : Finset (Finset Pt))), smul_sum (s := univ)]
  --> ⊢ ∑ X, f X = ∑ y, ∑ x ∈ range nShapes, (↑(stab x))⁻¹ • ∑ x_1 ∈ range 8, ∑ x_2, if image (⇑(mov x_1 x_2)) (suppOf x) = y then f y else 0
  refine sum_congr rfl fun X _ => ?_
  --> X : Finset Pt;  x✝ : X ∈ univ
  --> ⊢ f X = ∑ x ∈ range nShapes, (↑(stab x))⁻¹ • ∑ x_1 ∈ range 8, ∑ x_2, if image (⇑(mov x_1 x_2)) (suppOf x) = X then f X else 0
  by_cases e : InTab X
  --> e : InTab X
  exacts [(e.count _).symm, by simp [h X e]]

theorem rooted_site (h : s < nShapes) (l : leg < legs s) (l' : i < legs s) (o x) :
    (rooted s o leg).site x i = mov o (x - turn o (wrap (pos s leg))) (wrap (pos s i)) := by
  rw [Cluster.site, rooted_off h l l', wrap_turn, map_sub, turn_sub, mov_apply]; /-> ⊢ x + (turn o (wrap (pos s i)) - turn o (wrap (pos s leg))) = turn o (wrap (pos s i)) + (x - turn o (wrap (pos s leg))) -/ abel

theorem rooted_supp (h : s < nShapes) (l : leg < legs s) (o x) :
    (rooted s o leg).supp x = (suppOf s).image (mov o (x - turn o (wrap (pos s leg)))) := by
  rw [suppOf, shape, image_image, image_image]; /-> ⊢ (rooted s o leg).supp x = image ((⇑(mov o (x - turn o (wrap (pos s leg)))) ∘ ⇑wrap) ∘ pos s) (range (legs s)) -/ exact image_congr fun i r => rooted_site h l (mem_range.1 r) o x

theorem Cluster.Ok.site_inj (h : C.Ok) (l : i < legs C.s) (l' : j < legs C.s) : C.site x i = C.site x j ↔ i = j := by
  rw [site, site, add_right_inj, (h.short l).wrap_inj (h.short l'), h.off_inj l l']

theorem Cluster.Ok.card (h : C.Ok) (x) : #(C.supp x) = legs C.s := (card_image_of_injOn
  fun _ l _ r => (h.site_inj (mem_range.1 l) (mem_range.1 r)).1).trans (card_range _)

theorem Cluster.Ok.comp (h : C.Ok) (x) : comp (C.supp x) T = (tens C.s).place (C.site x) := by
  obtain ⟨h, l, o, e⟩ := h
  --> h : C.s < nShapes;  l : C.leg < legs C.s;  o : ℕ;  e : C = rooted C.s o C.leg
  rw [e, rooted_supp h l, comp_T h, tOf, ren_place, Ten.place_eq, Ten.place_eq]
  --> ⊢ ∑ c ∈ cols (range (tens C.s).n), (tens C.s).f c • ∏ i ∈ range (tens C.s).n, z ((mov o (x - turn o (wrap (pos C.s C.leg)))) (wrap (pos C.s i))) (c i) = ∑ c ∈ cols (range (tens (rooted C.s o C.leg).s).n), (tens (rooted C.s o C.leg).s).f c • ∏ i ∈ range (tens (rooted C.s o C.leg).s).n, z ((rooted C.s o C.leg).site x i) (c i)
  exact sum_congr rfl fun c _ => congrArg _ (prod_congr rfl fun i r => by rw [rooted_site h l (mem_range.1 r)])

theorem inTab_iff : InTab X ∧ x ∈ X ↔ ∃ C : Cluster, C.Ok ∧ C.supp x = X := by
  constructor
  --> ⊢ InTab X ∧ x ∈ X → ∃ C, C.Ok ∧ C.supp x = X
  · rintro ⟨⟨s, h, o, v, rfl⟩, m⟩
    --> s : ℕ;  h : s < nShapes;  o : ℕ;  v : ZMod World.L × ZMod World.L
    --> m : x ∈ image (⇑(mov o v)) (suppOf s)  ⊢ ∃ C, C.Ok ∧ C.supp x = image (⇑(mov o v)) (suppOf s)
    simp only [suppOf, shape, image_image, mem_image, mem_range] at m
    --> m : ∃ a < legs s, (⇑(mov o v) ∘ ⇑wrap ∘ pos s) a = x
    obtain ⟨i, l, rfl⟩ := m
    --> i : ℕ;  l : i < legs s
    --> ⊢ ∃ C, C.Ok ∧ C.supp ((⇑(mov o v) ∘ ⇑wrap ∘ pos s) i) = image (⇑(mov o v)) (suppOf s)
    exact ⟨_, ok_rooted h o l, by simp [rooted_supp h l, mov_apply]⟩
  --> ⊢ (∃ C, C.Ok ∧ C.supp x = X) → InTab X ∧ x ∈ X
  · rintro ⟨C, ⟨h, l, o, e⟩, rfl⟩
    --> C : Cluster;  h : C.s < nShapes;  l : C.leg < legs C.s;  o : ℕ;  e : C = rooted C.s o C.leg
    --> ⊢ InTab (C.supp x) ∧ x ∈ C.supp x
    exact ⟨⟨_, h, o, _, by rw [← rooted_supp h l o x, ← e]⟩, mem_image.2 ⟨_, mem_range.2 l, C.site_leg x⟩⟩

theorem sum_rooted (x) (f : Finset Pt → M) (h : ∀ X, ¬InTab X → f X = 0) :
    ∑ X with x ∈ X, f X = ∑ s ∈ range nShapes, (stab s : ℝ)⁻¹ • ∑ o ∈ range 8, ∑ leg ∈ range (legs s), f ((rooted s o leg).supp x) := by
  rw [sum_filter, sum_inTab _ fun X n => by simp [h X n]]
  --> ⊢ (∑ s ∈ range nShapes, (↑(stab s))⁻¹ • ∑ o ∈ range 8, ∑ v, if x ∈ image (⇑(mov o v)) (suppOf s) then f (image (⇑(mov o v)) (suppOf s)) else 0) = …
  refine sum_congr rfl fun s l => congrArg _ (sum_congr rfl fun o _ => ?_)
  --> s : ℕ;  l : s ∈ range nShapes;  o : ℕ;  x✝ : o ∈ range 8
  --> ⊢ (∑ v, if x ∈ image (⇑(mov o v)) (suppOf s) then f (image (⇑(mov o v)) (suppOf s)) else 0) = ∑ leg ∈ range (legs s), f ((rooted s o leg).supp x)
  rw [mem_range] at l
  --> l : s < nShapes
  rw [← ((mov o 0).trans (.subLeft x)).sum_comp]
  --> ⊢ (∑ i, if x ∈ image (⇑(mov o ((Equiv.trans (mov o 0) (Equiv.subLeft x)) i))) (suppOf s) then f (image (⇑(mov o ((Equiv.trans (mov o 0) (Equiv.subLeft x)) i))) (suppOf s)) else 0) = …
  have (y : Pt) : x ∈ (suppOf s).image (mov o (x - turn o y)) ↔ y ∈ suppOf s := by
    rw [← (mov o (x - turn o y)).injective.mem_finset_image (a := y), mov_apply, add_sub_cancel]
  simp only [Equiv.trans_apply, Equiv.subLeft_apply, mov_apply, add_zero, this, Fintype.sum_ite_mem]
  --> ⊢ ∑ i ∈ suppOf s, f (image (⇑(mov o (x - turn o i))) (suppOf s)) = …
  nth_rw 1 [suppOf, shape, image_image]
  --> ⊢ ∑ i ∈ image (⇑wrap ∘ pos s) (range (legs s)), … = …
  exact (sum_image (wrap_pos_inj l)).trans (sum_congr rfl fun i r => by rw [rooted_supp l (mem_range.1 r)])

/-- A lookup on the torus. -/
theorem find_rel {y : ℕ → ℕ} (hk : IsSize k) (hy : ∀ i < k, Valid (y i)) (h : Central (y 0)) :
    let c i := rel (y 0) (y i)
    let X := (range k).image fun i => pt (y i)
    let C := (find k c).cluster k c
    if (find k c).s < nShapes then C.Ok ∧ legs C.s = k ∧ C.supp (pt (y 0)) = X else #X = k → ¬InTab X := by
  intro c X C
  --> c : ℕ → ℕ;  X : Finset Pt;  C : Cluster
  --> ⊢ if (find k c).s < nShapes then C.Ok ∧ legs C.s = k ∧ C.supp (pt (y 0)) = X else #X = k → ¬InTab X
  have hc (i) (_ : i < k) : c i < 65536 := (valid_rel ..).lt.trans (by decide)
  have {C : Cluster} (ok : C.Ok) : C.supp (pt (y 0)) = X ↔ C.offs = (range k).image fun i => pl (c i) - pl (c 0) := by
    rw [show c 0 = ORG from rel_self _]
    --> ⊢ C.supp (pt (y 0)) = X ↔ C.offs = image (fun i => pl (c i) - pl 2570) (range k)
    exact image_eq_congr fun i l j r => (ok.short (mem_range.1 l)).add_eq_pt (hy 0 (by omega)) (hy j (mem_range.1 r)) h
  split_ifs with l
  --> l : (find k c).s < nShapes  ⊢ C.Ok ∧ legs C.s = k ∧ C.supp (pt (y 0)) = X
  · have ⟨a, b⟩ := find_cluster hk hc l
    --> a : ((find k c).cluster k c).Ok
    --> b : ((find k c).cluster k c).offs = image (fun i => pl (c i) - pl (c 0)) (range k)
    exact ⟨a, (find_sound hk hc l).1, (this a).2 b⟩
  --> l : ¬(find k c).s < nShapes  ⊢ #X = k → ¬InTab X
  · intro n t
    --> n : #X = k;  t : InTab X  ⊢ False
    obtain ⟨C, ok, e⟩ := inTab_iff.1 ⟨t, mem_image_of_mem _ (mem_range.2 (by omega : 0 < k))⟩
    --> ok : C.Ok;  e : C.supp (pt (y 0)) = X
    exact l ((ok.find (by rw [← n, ← e, ok.card]) hc ((this ok).1 e)).trans_lt ok.1)

attribute [irreducible] T

end
end MC
end

section -- Tab.Blind
/-! Drawing clusters and looking them up. Both give a handle `16 * (8 * j + o) + leg`, where `j` is a record. -/

namespace MC
open Dimer Finset Ex Tab
noncomputable section

namespace Tab

@[irreducible] def classed (s : ℕ) : ℕ := sealed (2 ^ 24 * (1024 * legs s - 1 - grade (wt s)) + s)

@[code] theorem classed_table : Table classed nShapes := ⟨⟩

@[irreducible] def byClass : Buckets := sealed <| Ex.buckets 102 2 nShapes (· / 2 ^ 24) classed

def classAt (j : ℕ) : ℕ := byClass.item j / 2 ^ 24

def classWt (g : ℕ) : ℕ := ungrade (min 1152 (2047 - g % 2048))

@[code] theorem classWt_table : Table classWt 10240 := ⟨⟩

def classes : Urn := ⟨10240, 2 ^ 24, fun g => classWt g * (8 * byClass.size g)⟩

@[code] def locate (u : ℕ) : ℕ := let g := classes.draw u; 8 * byClass.start g + (u - classes.cum g) / classWt g

/-- The shapes by increasing size, then decreasing weight. -/
def _root_.MC.sorted (j : ℕ) : ℕ := byClass.item j % 2 ^ 24

/-- `wt (sorted j)`, from the same word. -/
def _root_.MC.wtAt (j : ℕ) : ℕ := classWt (classAt j)

def items : Urn := ⟨nShapes, 1, fun j => 8 * wtAt j⟩

def massTo (k : ℕ) : ℕ := items.cum (first k)

@[code] theorem massTo_table : Table massTo 13 := ⟨⟩

/-- The total weight of the turned shapes with `k` legs. -/
def _root_.MC.massPer (k : ℕ) : ℕ := massTo (k + 1) - massTo k

def cellScale (k : ℕ) : ℕ := 2 ^ 52 / (massPer (min k 10) + 1)

@[code] theorem cellScale_table : Table cellScale 13 := ⟨⟩

/-- Each size is cut into 1024 cells. -/
@[irreducible] def cellAt (k u : ℕ) : ℕ := (512 * k + u * cellScale k / 2 ^ 42) % 8192

@[irreducible] def cellClass (i : ℕ) : ℕ := sealed <|
  let k := i / 1024 * 2; classes.draw (min (massTo k + 2 ^ 42 * (i % 1024) / cellScale k) (massTo 11 - 1))

def cellTab (e : ℕ) : ℕ :=
  let g := cellClass (e / 2) % 10240
  if e % 2 = 0 then pack (2 ^ 23) (byClass.start g) (classes.cum g) else pack (2 ^ 23) (byClass.size g) (classWt g)

@[code] theorem cellTab_table : Table cellTab 12290 := ⟨⟩

def locateIn (i u : ℕ) : ℕ := sealed <|
  let a := cellTab (2 * i); let b := cellTab (2 * i + 1)
  let v := u - high (2 ^ 23) a
  if high (2 ^ 23) a ≤ u ∧ v < high (2 ^ 23) b * (8 * low (2 ^ 23) b) then 8 * low (2 ^ 23) a + v / high (2 ^ 23) b else locate u

/-- The turns 0, 1, 4, 5. The others give the opposite orders. -/
def upright (p : ℕ) : ℕ := p + 2 * (p / 2)

/-- The legs in the orders 1, 4 and 5, in two words. -/
@[irreducible] def orderWord (s h : ℕ) : ℕ := let k := legs s; ∑ e ∈ range (2 * k),
  let p := h + e % 2; let n := 10 * p + legRank s (upright (p + 1)) (e / 2); (n / 16 + h + 1) % 2 * (e / 2) * unitAt 4 (n % 16)

/-- Each shape has a record at its sorted position, and another at `nShapes + s`. -/
def recordWord (j i : ℕ) : ℕ :=
  let s := if j < nShapes then sorted j else j - nShapes
  if i < 2 then 2 ^ 23 * (if i = 0 then Src.xs s else Src.ys s) + s else if j < nShapes then orderWord s (i - 2) else nrm s

/-- The first two words hold the order 0, and align the rest with cache lines. -/
def records (e : ℕ) : ℕ := if e < 2 then 0x9876543210000000 else recordWord ((e - 2) / 4) ((e - 2) % 4)

@[code] theorem records_table : Table records (8 * nShapes + 2) := ⟨⟩

def recordAt (j i : ℕ) : ℕ := records (4 * j + i + 2)

def ranked (j p r : ℕ) : ℕ := let n := 10 * p + r + 22; getLane 4 (records ((p + 3) / 4 * (4 * j + n / 16 + 2))) n

@[code] theorem nib_lane (w i) : nib w i = if i < 16 then getLane 4 w i else w / slowPow 16 i % 16 := by
  split <;> simp [nib, getLane, lane, slowPow, pow_mul, Nat.mod_eq_of_lt, *]

@[code] theorem nib_fixed (w i) : nib w (lit i) = w / 16 ^ i % 16 := rfl

/-- Twice an upright order, plus 1 if it is reversed. -/
def twist (e : ℕ) : ℕ := nib 0x57641320 (mul8 (e / 8) (e % 8))

@[code] theorem twist_table : Table twist 64 := ⟨⟩

def rootLeg (k j t r : ℕ) : ℕ := ranked j (t / 2 % 4) ((1 - t % 2) * r + t % 2 * (k - 1 - r))

def BlindChecks : Prop := TableChecks ∧ ∀ j < nShapes, let g := classAt j; let s := sorted j; let k := legs j
  (s < nShapes ∧ legs s = k ∧ wtAt j = wt s) ∧ (j ≠ 0 → classed (sorted (j - 1)) < classed s) ∧
  (g < 10240 ∧ byClass.start g ≤ j ∧ j < byClass.start (g + 1) ∧ items.cum j = classes.cum g + wtAt j * (8 * (j - byClass.start g))) ∧
  ∀ e < 4 * k, let l := ranked j (e % 4) (e / 4); l < k ∧ legRank s (upright (e % 4)) l = e / 4

instance factTable [h : Fact BlindChecks] : Fact TableChecks := ⟨h.1.1⟩

end Tab

/-- The turned shape `8 * j + o` at weight `u < massPer k`. Starts to load its record. -/
def blind (k u : ℕ) : ℕ :=
  let v := massTo k + u; let i := cellAt k u
  let e := locateIn (i + if high (2 ^ 23) (cellTab (2 * i + 2)) ≤ v then 1 else 0) v
  keep (recordAt (e / 8) 0) e

/-- The handle whose root has rank `r` in the order `line g`. -/
def rootAt (k e g r : ℕ) : ℕ := 16 * e + rootLeg k (e / 8) (twist (8 * (g % 8) + e % 8)) r

def decode (h : ℕ) : Cluster :=
  let e := h / 16; let w := recordAt (e / 8); let o := e % 8
  ⟨w (o / 4) % 2 ^ 23, h % 16, mirror o (w (o / 4) / 2 ^ 23), mirror (o / 2) (w (1 - o / 4) / 2 ^ 23)⟩

/-- The handle of `k` sites, rooted at the first, or else `2 ^ 31`. -/
@[code] def lookup (k : ℕ) (v : Vec 16 3) : ℕ :=
  let v := Vec.addSite ⟨k, v.words⟩ MM (rel (v.get 0) 0)
  let z := keyAny k (v.word 0) (v.word 1) (v.word 2)
  let h : Hit := ⟨z, probe k (z / 8)⟩
  if h.s < nShapes then let j := nShapes + h.s; keep (recordAt j 2) (16 * (8 * j + h.o) + (h.cluster k v.get).leg) else 2 ^ 31

/-- The norm, for a handle from `lookup`. -/
def nrmAt (h : ℕ) : ℕ := recordAt (h / 16 / 8) 2

def Tab.sizeUrn : Urn := ⟨11, 2 ^ 36, fun k => massPer k * k⟩

instance : NeZero sizeUrn.cell := ⟨show 2 ^ 36 ≠ 0 by decide⟩

/-- The weight of the rooted clusters with fewer than `k` legs. -/
def mass (k : ℕ) : ℕ := sizeUrn.cum k

@[code] def Tab.picked (u : ℕ) : ℕ := let k := sizeUrn.draw u; let v := u - mass k; rootAt k (blind k (v / k)) 0 (v % k)

/-- The rooted cluster at weight `u < mass 11`. -/
def pick (u : ℕ) : Cluster := decode (picked u)

variable {e g i j k l o r s t u v : ℕ} {M : Type} [AddCommMonoid M]

theorem mass_mono : Monotone mass := sizeUrn.cum_mono

theorem Tab.locateIn_eq : locateIn i u = locate u := by
  have a := cellTab.eq_1 (2 * i); have b := cellTab.eq_1 (2 * i + 1)
  --> a : cellTab (2 * i) = if 2 * i % 2 = 0 then pack (2 ^ 23) (byClass.start (cellClass (2 * i / 2) % 10240)) (classes.cum (cellClass (2 * i / 2) % 10240)) else pack (2 ^ 23) (byClass.size (cellClass (2 * i / 2) % 10240)) (classWt (cellClass (2 * i / 2) % 10240))
  --> b : cellTab (2 * i + 1) = if (2 * i + 1) % 2 = 0 then pack (2 ^ 23) (byClass.start (cellClass ((2 * i + 1) / 2) % 10240)) (classes.cum (cellClass ((2 * i + 1) / 2) % 10240)) else pack (2 ^ 23) (byClass.size (cellClass ((2 * i + 1) / 2) % 10240)) (classWt (cellClass ((2 * i + 1) / 2) % 10240))
  rw [if_pos (by omega)] at a; rw [if_neg (by omega), show (2 * i + 1) / 2 = 2 * i / 2 by omega] at b
  --> a : cellTab (2 * i) = …
  --> b : cellTab (2 * i + 1) = pack (2 ^ 23) (byClass.size (cellClass (2 * i / 2) % 10240)) (classWt (cellClass (2 * i / 2) % 10240))
  have l := (cellClass (2 * i / 2)).mod_lt (y := 10240) (by decide)
  --> l : cellClass (2 * i / 2) % 10240 < 10240
  generalize _ % 10240 = g at a b l
  --> g : ℕ;  a : cellTab (2 * i) = pack (2 ^ 23) (byClass.start g) (classes.cum g)
  --> b : cellTab (2 * i + 1) = pack (2 ^ 23) (byClass.size g) (classWt g);  l : g < 10240
  rw [locateIn, sealed_eq, a, b]
  --> ⊢ (have a := pack (2 ^ 23) (byClass.start g) (classes.cum g); have b := pack (2 ^ 23) (byClass.size g) (classWt g); have v := u - high (2 ^ 23) a; if high (2 ^ 23) a ≤ u ∧ v < high (2 ^ 23) b * (8 * low (2 ^ 23) b) then 8 * low (2 ^ 23) a + v / high (2 ^ 23) b else locate u) = locate u
  simp only [low_pack, high_pack, ite_eq_right_iff]
  --> ⊢ classes.cum g ≤ u ∧ u - classes.cum g < classWt g * (8 * byClass.size g) → 8 * byClass.start g + (u - classes.cum g) / classWt g = locate u
  have : NeZero classes.cell := ⟨show 2 ^ 24 ≠ 0 by decide⟩
  intro h
  --> h : classes.cum g ≤ u ∧ u - classes.cum g < classWt g * (8 * byClass.size g)
  have := classes.draw_eq l h.2
  --> this : classes.draw (classes.cum g + (u - classes.cum g)) = g
  rw [Nat.add_sub_cancel' h.1] at this
  --> this : classes.draw u = g
  rw [locate, this]

theorem Tab.blind_eq : blind k u = locate (massTo k + u) := by rw [blind, keep_eq, locateIn_eq]

theorem Tab.recordAt_eq (h : i < 4) : recordAt j i = recordWord j i := by
  simp only [recordAt, records, if_neg le_add_self.not_gt, Nat.add_sub_cancel, div_mod h]

theorem Tab.lin_twist (h : o < 8) (g p q) : let t := twist (8 * (g % 8) + o)
    lin (turn g (turn o (p - q))) = (-1) ^ (t % 2) * (lin (turn (upright (t / 2 % 4)) p) - lin (turn (upright (t / 2 % 4)) q)) := by
  rw [← turn_mod g]
  --> ⊢ let t := twist (8 * (g % 8) + o); lin (turn (g % 8) (turn o (p - q))) = …
  simp only [twist, div_mod h, turn_turn]
  --> ⊢ lin (turn (mul8 (g % 8) o) (p - q)) = (-1) ^ (nib 1466176288 (mul8 (g % 8) o) % 2) * (lin (turn (upright (nib 1466176288 (mul8 (g % 8) o) / 2 % 4)) p) - lin (turn (upright (nib 1466176288 (mul8 (g % 8) o) / 2 % 4)) q))
  have := mul8_lt (g % 8) o
  --> this : mul8 (g % 8) o < 8
  generalize mul8 _ o = t at this
  --> t : ℕ;  this : t < 8
  --> ⊢ lin (turn t (p - q)) = (-1) ^ (nib 1466176288 t % 2) * (lin (turn (upright (nib 1466176288 t / 2 % 4)) p) - lin (turn (upright (nib 1466176288 t / 2 % 4)) q))
  interval_cases t <;> simp [nib, upright, turn, lin] <;> ring

variable [Fact BlindChecks]

theorem sorted_spec (h : j < nShapes) : sorted j < nShapes ∧ legs (sorted j) = legs j ∧ wtAt j = wt (sorted j) := ((Fact.out : BlindChecks).2 j h).1

theorem sum_sorted (k l) (f : ℕ → M) : ∑ j ∈ Ico (first k) (first l), f (sorted j) = ∑ s ∈ Ico (first k) (first l), f s := by
  have m (j : ℕ) (h : j ∈ Ico (first k) (first l)) : sorted j ∈ Ico (first k) (first l) := by
    rw [mem_Ico_first] at *; /-> h : j < nShapes ∧ k ≤ legs j ∧ legs j < l  ⊢ sorted j < nShapes ∧ k ≤ legs (sorted j) ∧ legs (sorted j) < l -/ simp only [sorted_spec h.1, h, and_self]
  have : StrictMonoOn (classed ∘ sorted) (Set.Iic (nShapes - 1)) := strictMonoOn_Iic_of_lt_succ fun j l =>
    ((Fact.out : BlindChecks).2 (j + 1) (by omega)).2.1 j.succ_ne_zero
  have i : Set.InjOn sorted (Ico (first k) (first l)) := this.injOn.of_comp.mono fun j h => Nat.le_sub_one_of_lt (mem_Ico_first.1 h).1
  exact sum_nbij _ m i (surjOn_of_injOn_of_card_le _ m i le_rfl) fun _ _ => rfl

namespace Tab

theorem locate_eq (h : j < nShapes) (l : v < items.w j) : locate (items.cum j + v) = 8 * j + v / wtAt j := by
  obtain ⟨g, a, b, e⟩ := ((Fact.out : BlindChecks).2 j h).2.2.1
  --> g : classAt j < 10240;  a : byClass.start (classAt j) ≤ j;  b : j < byClass.start (classAt j + 1)
  --> e : items.cum j = classes.cum (classAt j) + wtAt j * (8 * (j - byClass.start (classAt j)))
  have : NeZero classes.cell := ⟨show 2 ^ 24 ≠ 0 by decide⟩
  rw [locate, e, add_assoc, classes.draw_eq g, ← wtAt, Nat.add_sub_cancel_left, Nat.mul_add_div (Nat.pos_of_mul_pos_left l.pos)]; /-> ⊢ 8 * byClass.start (classAt j) + (8 * (j - byClass.start (classAt j)) + v / wtAt j) = 8 * j + v / wtAt j -/ omega
  --> ⊢ wtAt j * (8 * (j - byClass.start (classAt j))) + v < classes.w (classAt j)
  have := mul_add_lt (n := 8 * wtAt j) (Nat.sub_lt_sub_right a b) l
  --> this : 8 * wtAt j * (j - byClass.start (classAt j)) + v < 8 * wtAt j * (byClass.start (classAt j + 1) - byClass.start (classAt j))
  change _ < wtAt j * (8 * (_ - _)); /-> ⊢ … < wtAt j * (8 * (byClass.start (classAt j + 1) - byClass.start (classAt j))) -/ linarith only [this]

theorem decode_eq (h : s < nShapes) (e : (if j < nShapes then sorted j else j - nShapes) = s) (ho : o < 8) (l : i < legs s) :
    decode (16 * (8 * j + o) + i) = rooted s o i := by
  simp only [decode, div_mod (l.trans (legs_lt s)), div_mod ho, recordAt_eq (show o / 4 < 4 by omega), recordAt_eq (show 1 - o / 4 < 4 by omega),
    recordWord, e, show o / 4 < 2 ∧ 1 - o / 4 < 2 by omega, ↓reduceIte, div_mod (h.trans nShapes_lt), rooted, orient]
  --> ⊢ { s := s, leg := i, xs := mirror o (if o / 4 = 0 then Src.xs s else Src.ys s), ys := mirror (o / 2) (if 1 - o / 4 = 0 then Src.xs s else Src.ys s) } = { s := s, leg := i, xs := mirror o (if o / 4 % 2 = 0 then Src.xs s else Src.ys s), ys := mirror (o / 2) (if o / 4 % 2 = 0 then Src.ys s else Src.xs s) }
  obtain e | e : o / 4 = 0 ∨ o / 4 = 1 := by omega
  all_goals simp [e]

theorem ranked_spec (h : j < nShapes) (p : t < 4) (l : r < legs j) : ranked j t r < legs j ∧
    ∀ i < r, lin (turn (upright t) (pos (sorted j) (ranked j t i))) < lin (turn (upright t) (pos (sorted j) (ranked j t r))) := by
  have c {r} (l : r < legs j) := ((Fact.out : BlindChecks).2 j h).2.2.2 _ (mul_add_lt l p)
  --> c : ∀ {r : ℕ}, r < legs j → have l := ranked j ((4 * r + t) % 4) ((4 * r + t) / 4); l < legs j ∧ legRank (sorted j) (upright ((4 * r + t) % 4)) l = (4 * r + t) / 4
  simp only [div_mod p] at c
  --> c : ∀ {r : ℕ}, r < legs j → ranked j t r < legs j ∧ legRank (sorted j) (upright t) (ranked j t r) = r
  refine ⟨(c l).1, fun i m => not_le.1 fun e => m.not_ge ((c l).2.ge.trans (.trans ?_ (c (m.trans l)).2.le))⟩
  --> i : ℕ;  m : i < r
  --> e : lin (turn (upright t) (pos (sorted j) (ranked j t r))) ≤ lin (turn (upright t) (pos (sorted j) (ranked j t i)))
  --> ⊢ legRank (sorted j) (upright t) (ranked j t r) ≤ legRank (sorted j) (upright t) (ranked j t i)
  simp only [legRank, order, sumUpTo_eq, ← card_filter]
  --> ⊢ #({i ∈ range (min (legs (sorted j)) 10) | line (upright t) (spot (sorted j) i) < line (upright t) (spot (sorted j) (ranked j t r))}) ≤ #({i_1 ∈ range (min (legs (sorted j)) 10) | line (upright t) (spot (sorted j) i_1) < line (upright t) (spot (sorted j) (ranked j t i))})
  refine card_le_card (monotone_filter_right _ fun _ _ h => h.trans_le ?_)
  --> x✝ : x✝¹ ∈ range (min (legs (sorted j)) 10)
  --> h : line (upright t) (spot (sorted j) x✝¹) < line (upright t) (spot (sorted j) (ranked j t r))
  --> ⊢ line (upright t) (spot (sorted j) (ranked j t r)) ≤ line (upright t) (spot (sorted j) (ranked j t i))
  rwa [← Int.ofNat_le, line_eq (spot_lt ..), line_eq (spot_lt ..), add_le_add_iff_right]

theorem rootLeg_spec (m : j ∈ Ico (first k) (first (k + 1))) (ho : o < 8) (l : r < k) (g) : let σ := rootLeg k j (twist (8 * (g % 8) + o))
    σ r < k ∧ decode (rootAt k (8 * j + o) g r) = rooted (sorted j) o (σ r) ∧
    ∀ i < r, lin (turn g (turn o (pos (sorted j) (σ i) - pos (sorted j) (σ r)))) < 0 := by
  obtain ⟨h, n⟩ := mem_Ico_first.1 m
  --> h : j < nShapes;  n : k ≤ legs j ∧ legs j < k + 1
  obtain rfl : k = legs j := by omega
  --> ⊢ let σ := rootLeg (legs j) j (twist (8 * (g % 8) + o)); σ r < legs j ∧ decode (rootAt (legs j) (8 * j + o) g r) = rooted (sorted j) o (σ r) ∧ …
  have ⟨s, e, _⟩ := sorted_spec h
  --> s : sorted j < nShapes;  e : legs (sorted j) = legs j;  right✝ : wtAt j = wt (sorted j)
  simp only [rootAt, div_mod ho, lin_twist ho]
  generalize twist _ = t
  --> t : ℕ
  --> ⊢ rootLeg (legs j) j t r < legs j ∧ decode (16 * (8 * j + o) + rootLeg (legs j) j t r) = rooted (sorted j) o (rootLeg (legs j) j t r) ∧ ∀ i < r, (-1) ^ (t % 2) * (lin (turn (upright (t / 2 % 4)) (pos (sorted j) (rootLeg (legs j) j t i))) - lin (turn (upright (t / 2 % 4)) (pos (sorted j) (rootLeg (legs j) j t r)))) < 0
  refine (fun h : _ ∧ _ => ⟨h.1, decode_eq s (if_pos ‹_›) ho (e ▸ h.1), h.2⟩) ?_
  --> ⊢ rootLeg (legs j) j t r < legs j ∧ …
  have c (r) := ranked_spec (r := r) h ((t / 2).mod_lt four_pos)
  --> c : ∀ r < legs j, ranked j (t / 2 % 4) r < legs j ∧ ∀ i < r, lin (turn (upright (t / 2 % 4)) (pos (sorted j) (ranked j (t / 2 % 4) i))) < lin (turn (upright (t / 2 % 4)) (pos (sorted j) (ranked j (t / 2 % 4) r)))
  obtain e | e := t.mod_two_eq_zero_or_one <;> simp [rootLeg, e]
  --> e : t % 2 = 0
  --> ⊢ ranked j (t / 2 % 4) r < legs j ∧ ∀ i < r, lin (turn (upright (t / 2 % 4)) (pos (sorted j) (ranked j (t / 2 % 4) i))) < lin (turn (upright (t / 2 % 4)) (pos (sorted j) (ranked j (t / 2 % 4) r)))
  exacts [c r l, ⟨(c _ (by omega)).1, fun i _ => (c _ (by omega)).2 _ (by omega)⟩]

theorem rootLeg_inj (m : j ∈ Ico (first k) (first (k + 1))) (ho : o < 8) (g) : Set.InjOn (rootLeg k j (twist (8 * (g % 8) + o))) (range k) := by
  intro a p b q e
  --> a : ℕ;  p : a ∈ ↑(range k);  b : ℕ;  q : b ∈ ↑(range k)
  --> e : rootLeg k j (twist (8 * (g % 8) + o)) a = rootLeg k j (twist (8 * (g % 8) + o)) b  ⊢ a = b
  have x := (rootLeg_spec m ho (mem_range.1 p) g).2.2 b; have y := (rootLeg_spec m ho (mem_range.1 q) g).2.2 a
  --> x : b < a → lin (turn g (turn o (pos (sorted j) (rootLeg k j (twist (8 * (g % 8) + o)) b) - pos (sorted j) (rootLeg k j (twist (8 * (g % 8) + o)) a)))) < 0
  --> y : a < b → lin (turn g (turn o (pos (sorted j) (rootLeg k j (twist (8 * (g % 8) + o)) a) - pos (sorted j) (rootLeg k j (twist (8 * (g % 8) + o)) b)))) < 0
  simp [e, lin] at x y; /-> x : a ≤ b;  y : b ≤ a -/ exact x.antisymm y

theorem sorted_size (m : j ∈ Ico (first k) (first (k + 1))) : j < nShapes ∧ sorted j < nShapes ∧ legs (sorted j) = k := by
  rw [mem_Ico_first] at m; have := sorted_spec m.1; /-> m : j < nShapes ∧ k ≤ legs j ∧ legs j < k + 1;  this : sorted j < nShapes ∧ legs (sorted j) = legs j ∧ wtAt j = wt (sorted j) -/ omega

end Tab

theorem blind_ok (l : r < k) (h : u < massPer k) (g) : let C := decode (rootAt k (blind k u) g r)
    C.Ok ∧ legs C.s = k ∧ r ≤ #{i ∈ range k | line g (C.codeAt ORG i) < line g ORG} := by
  obtain ⟨j, m, v, w, e⟩ := items.exists_cum (u := massTo k + u) le_self_add (Nat.add_lt_of_lt_sub' h)
  --> j : ℕ;  m : j ∈ Ico (first k) (first (k + 1));  v : ℕ;  w : v < items.w j
  --> e : massTo k + u = items.cum j + v
  obtain ⟨n, s, rfl⟩ := sorted_size m
  --> n : j < nShapes;  s : sorted j < nShapes;  l : r < legs (sorted j);  h : u < massPer (legs (sorted j))
  --> m : j ∈ Ico (first (legs (sorted j))) (first (legs (sorted j) + 1))
  --> e : massTo (legs (sorted j)) + u = items.cum j + v
  --> ⊢ let C := decode (rootAt (legs (sorted j)) (blind (legs (sorted j)) u) g r); C.Ok ∧ legs C.s = legs (sorted j) ∧ r ≤ #({i ∈ range (legs (sorted j)) | …})
  have ho : v / wtAt j < 8 := Nat.div_lt_of_lt_mul (w.trans_eq (mul_comm ..))
  have c {r} (l) := rootLeg_spec (r := r) m ho l g
  --> c : ∀ {r : ℕ}, r < legs (sorted j) → have σ := rootLeg (legs (sorted j)) j (twist (8 * (g % 8) + v / wtAt j)); σ r < legs (sorted j) ∧ decode (rootAt (legs (sorted j)) (8 * j + v / wtAt j) g r) = rooted (sorted j) (v / wtAt j) (σ r) ∧ ∀ i < r, lin (turn g (turn (v / wtAt j) (pos (sorted j) (σ i) - pos (sorted j) (σ r)))) < 0
  have ok := ok_rooted s (v / wtAt j) (c l).1
  --> ok : (rooted (sorted j) (v / wtAt j) (rootLeg (legs (sorted j)) j (twist (8 * (g % 8) + v / wtAt j)) r)).Ok
  rw [blind_eq, e, locate_eq n w, (c l).2.1]
  --> ⊢ let C := rooted (sorted j) (v / wtAt j) (rootLeg (legs (sorted j)) j (twist (8 * (g % 8) + v / wtAt j)) r); …
  refine ⟨ok, rfl, (card_range r).ge.trans (card_le_card_of_injOn _ (fun i p => ?_) ((rootLeg_inj m ho g).mono (range_mono l.le)))⟩
  --> i : ℕ;  p : i ∈ ↑(range r)
  --> ⊢ rootLeg (legs (sorted j)) j (twist (8 * (g % 8) + v / wtAt j)) i ∈ ↑({i ∈ range (legs (sorted j)) | line g ((rooted (sorted j) (v / wtAt j) …).codeAt 2570 i) < line g 2570})
  have q := (c ((mem_range.1 p).trans l)).1
  --> q : rootLeg (legs (sorted j)) j (twist (8 * (g % 8) + v / wtAt j)) i < legs (sorted j)
  have b := ok.offset_codeAt q
  --> b : offset ((rooted (sorted j) (v / wtAt j) (rootLeg (legs (sorted j)) j (twist (8 * (g % 8) + v / wtAt j)) r)).codeAt 2570 (rootLeg (legs (sorted j)) j (twist (8 * (g % 8) + v / wtAt j)) i)) = (rooted (sorted j) (v / wtAt j) (rootLeg (legs (sorted j)) j (twist (8 * (g % 8) + v / wtAt j)) r)).off (rootLeg (legs (sorted j)) j (twist (8 * (g % 8) + v / wtAt j)) i)
  refine mem_filter.2 ⟨mem_range.2 q, ?_⟩
  --> ⊢ line g (… 2570 (rootLeg (legs (sorted j)) j (twist (8 * (g % 8) + v / wtAt j)) i)) < line g 2570
  have := (c l).2.2 i (mem_range.1 p)
  --> this : lin (turn g (turn (v / wtAt j) (pos (sorted j) (rootLeg (legs (sorted j)) j (twist (8 * (g % 8) + v / wtAt j)) i) - pos (sorted j) (rootLeg (legs (sorted j)) j (twist (8 * (g % 8) + v / wtAt j)) r)))) < 0
  rw [← rooted_off s (c l).1 q, ← b, offset_eq, turn_sub] at this
  --> this : lin (turn g (pl ((rooted (sorted j) (v / wtAt j) …).codeAt 2570 (rootLeg (legs (sorted j)) j (twist (8 * (g % 8) + v / wtAt j)) i))) - turn g (pl 2570)) < 0
  rw [← Int.ofNat_lt, line_eq ((b ▸ ok.short q).valid.lt.trans (by decide)), line_eq (by decide)]
  --> ⊢ lin (turn g (pl …)) + 2 ^ 20 < lin (turn g (pl 2570)) + 2 ^ 20
  simp only [lin, Prod.fst_sub, Prod.snd_sub] at this ⊢; linarith only [this]

theorem Tab.pick_eq (h : k < 11) (l : v < sizeUrn.w k) : pick (sizeUrn.cum k + v) = decode (rootAt k (blind k (v / k)) 0 (v % k)) := by
  simp only [pick, picked, sizeUrn.draw_eq h l, mass, Nat.add_sub_cancel_left]

theorem pick_ok (h : mass k ≤ u) (h' : u < mass l) (n : l ≤ 11 := by omega) : (pick u).Ok ∧ k ≤ legs (pick u).s ∧ legs (pick u).s < l := by
  obtain ⟨j, m, v, w, rfl⟩ := sizeUrn.exists_cum h h'
  --> j : ℕ;  m : j ∈ Ico k l;  v : ℕ;  w : v < sizeUrn.w j;  h : mass k ≤ sizeUrn.cum j + v
  --> h' : sizeUrn.cum j + v < mass l
  --> ⊢ (pick (sizeUrn.cum j + v)).Ok ∧ k ≤ legs (pick (sizeUrn.cum j + v)).s ∧ legs (pick (sizeUrn.cum j + v)).s < l
  have ⟨a, b, _⟩ := blind_ok (v.mod_lt (Nat.pos_of_mul_pos_left w.pos)) (Nat.div_lt_of_lt_mul (w.trans_eq (mul_comm ..))) 0
  --> a : (decode (rootAt j (blind j (v / j)) 0 (v % j))).Ok
  --> b : legs (decode (rootAt j (blind j (v / j)) 0 (v % j))).s = j
  --> right✝ : v % j ≤ #({i ∈ range j | line 0 ((decode (rootAt j (blind j (v / j)) 0 (v % j))).codeAt 2570 i) < line 0 2570})
  rw [mem_Ico] at m
  --> m : k ≤ j ∧ j < l
  rw [pick_eq (m.2.trans_le n) w, b]; /-> ⊢ (decode (rootAt j (blind j (v / j)) 0 (v % j))).Ok ∧ k ≤ j ∧ j < l -/ exact ⟨a, m⟩

variable [World] {M : Type} [AddCommGroup M] [Module ℝ M]

/-- A blind draw gives each support the weight `nrm`. -/
theorem sum_rootAt (x k g) (f : Finset Pt → M) (h : ∀ X, ¬InTab X → f X = 0) : ∑ X with x ∈ X ∧ #X = k, f X =
    ∑ u ∈ range (massPer k), ∑ r ∈ range k, let C := decode (rootAt k (blind k u) g r); (nrm C.s : ℝ)⁻¹ • f (C.supp x) := by
  rw [← filter_filter, sum_filter, sum_rooted x _ fun X n => by simp [h X n]]
  --> ⊢ (∑ s ∈ range nShapes, (↑(stab s))⁻¹ • ∑ o ∈ range 8, ∑ leg ∈ range (legs s), if #((rooted s o leg).supp x) = k then f ((rooted s o leg).supp x) else 0) = …
  trans ∑ s ∈ Ico (first k) (first (k + 1)), (stab s : ℝ)⁻¹ • ∑ o ∈ range 8, ∑ leg ∈ range (legs s), f ((rooted s o leg).supp x)
  --> ⊢ … = ∑ s ∈ Ico (first k) (first (k + 1)), (↑(stab s))⁻¹ • ∑ o ∈ range 8, ∑ leg ∈ range (legs s), f ((rooted s o leg).supp x)
  · rw [show Ico (first k) (first (k + 1)) = {s ∈ range nShapes | legs s = k} by ext; rw [mem_Ico_first]; simp; omega, sum_filter]
    --> ⊢ … = ∑ a ∈ range nShapes, if legs a = k then (↑(stab a))⁻¹ • ∑ o ∈ range 8, ∑ leg ∈ range (legs a), f ((rooted a o leg).supp x) else 0
    refine sum_congr rfl fun s h => ?_
    --> s : ℕ;  h : s ∈ range nShapes
    --> ⊢ ((↑(stab s))⁻¹ • …) = if legs s = k then (↑(stab s))⁻¹ • ∑ o ∈ range 8, ∑ leg ∈ range (legs s), f ((rooted s o leg).supp x) else 0
    simp +contextual only [fun o i l => (ok_rooted (leg := i) (mem_range.1 h) o (mem_range.1 l)).card, rooted_s, sum_ite_irrel]
    --> ⊢ ((↑(stab s))⁻¹ • if legs s = k then ∑ x_1 ∈ range 8, ∑ x_2 ∈ range k, f ((rooted s x_1 x_2).supp x) else ∑ x ∈ range 8, ∑ x ∈ range (legs s), 0) = if legs s = k then (↑(stab s))⁻¹ • ∑ x_1 ∈ range 8, ∑ x_2 ∈ range k, f ((rooted s x_1 x_2).supp x) else 0
    simp
  --> ⊢ ∑ s ∈ Ico (first k) (first (k + 1)), (↑(stab s))⁻¹ • ∑ o ∈ range 8, ∑ leg ∈ range (legs s), f ((rooted s o leg).supp x) = …
  let F (u) := ∑ r ∈ range k, let C := decode (rootAt k (locate u) g r); (nrm C.s : ℝ)⁻¹ • f (C.supp x)
  simp only [blind_eq]
  --> ⊢ … = ∑ x_1 ∈ range (massPer k), ∑ x_2 ∈ range k, (↑(nrm (decode (rootAt k (locate (massTo k + x_1)) g x_2)).s))⁻¹ • f ((decode (rootAt k (locate (massTo k + x_1)) g x_2)).supp x)
  refine .trans ?_ ((items.sum_cum _ _ F).symm.trans (sum_Ico_eq_sum_range ..))
  --> ⊢ … = ∑ j ∈ Ico (first k) (first (k + 1)), ∑ v ∈ range (items.w j), F (items.cum j + v)
  refine (sum_sorted ..).symm.trans (sum_congr rfl fun j m => smul_sum.trans (.trans (sum_congr rfl fun o ho => ?_) (Tab.sum_range_mul ..).symm))
  --> j : ℕ;  m : j ∈ Ico (first k) (first (k + 1));  o : ℕ;  ho : o ∈ range 8
  --> ⊢ (↑(stab (sorted j)))⁻¹ • ∑ leg ∈ range (legs (sorted j)), f ((rooted (sorted j) o leg).supp x) = ∑ a ∈ range (wtAt j), F (items.cum j + (wtAt j * o + a))
  have ⟨n, _, e⟩ := sorted_size m
  --> n : j < nShapes;  left✝ : sorted j < nShapes;  e : legs (sorted j) = k
  rw [mem_range] at ho
  --> ho : o < 8
  have c (r : ℕ) (l) := rootLeg_spec (r := r) m ho (mem_range.1 l) g
  --> c : ∀ r ∈ range k, have σ := rootLeg k j (twist (8 * (g % 8) + o)); σ r < k ∧ decode (rootAt k (8 * j + o) g r) = rooted (sorted j) o (σ r) ∧ ∀ i < r, lin (turn g (turn o (pos (sorted j) (σ i) - pos (sorted j) (σ r)))) < 0
  have a (r l) := mem_range.2 (c r l).1
  --> a : ∀ r ∈ range k, rootLeg k j (twist (8 * (g % 8) + o)) r ∈ range k
  have i := rootLeg_inj m ho g
  --> i : Set.InjOn (rootLeg k j (twist (8 * (g % 8) + o))) ↑(range k)
  rw [e, ← sum_nbij _ a i (surjOn_of_injOn_of_card_le _ a i le_rfl) fun _ _ => rfl]
  --> ⊢ (↑(stab (sorted j)))⁻¹ • ∑ x_1 ∈ range k, f ((rooted (sorted j) o (rootLeg k j (twist (8 * (g % 8) + o)) x_1)).supp x) = …
  have (v : ℕ) (l : v ∈ range (wtAt j)) : locate (items.cum j + (wtAt j * o + v)) = 8 * j + o := by
    rw [locate_eq n ((mul_add_lt ho (mem_range.1 l)).trans_eq (mul_comm ..)), (div_mod (mem_range.1 l) o).1]
  simp +contextual only [F, this, fun r l => (c r l).2.1]
  --> ⊢ … = ∑ x_1 ∈ range (wtAt j), ∑ x_2 ∈ range k, (↑(nrm (rooted (sorted j) o (rootLeg k j (twist (8 * (g % 8) + o)) x_2)).s))⁻¹ • f ((rooted (sorted j) o (rootLeg k j (twist (8 * (g % 8) + o)) x_2)).supp x)
  simp [sorted_spec n, ← smul_sum, ← Nat.cast_smul_eq_nsmul ℝ, smul_smul, nrm, mul_left_comm, (wt_pos _).ne']

theorem sum_blind (x k l) (f : Finset Pt → M) (h : ∀ X, ¬InTab X → f X = 0) (n : l ≤ 11 := by omega) :
    ∑ X with x ∈ X ∧ k ≤ #X ∧ #X < l, f X = ∑ u ∈ Ico (mass k) (mass l), (nrm (pick u).s : ℝ)⁻¹ • f ((pick u).supp x) := by
  simp only [← mem_Ico]
  --> ⊢ ∑ x with x ∈ x ∧ #x ∈ Ico k l, f x = ∑ u ∈ Ico (mass k) (mass l), (↑(nrm (pick u).s))⁻¹ • f ((pick u).supp x)
  rw [← filter_filter, ← sum_fiberwise_eq_sum_filter, mass, mass, Urn.sum_cum]
  --> ⊢ ∑ j ∈ Ico k l, ∑ i ∈ {x_1 | x ∈ x_1} with #i = j, f i = ∑ j ∈ Ico k l, ∑ v ∈ range (sizeUrn.w j), (↑(nrm (pick (sizeUrn.cum j + v)).s))⁻¹ • f ((pick (sizeUrn.cum j + v)).supp x)
  refine sum_congr rfl fun j m => .trans ?_ (Tab.sum_range_mul ..).symm
  --> j : ℕ;  m : j ∈ Ico k l
  --> ⊢ … = ∑ b ∈ range (massPer j), ∑ a ∈ range j, (↑(nrm (pick (sizeUrn.cum j + (j * b + a))).s))⁻¹ • f ((pick (sizeUrn.cum j + (j * b + a))).supp x)
  rw [filter_filter, sum_rootAt x j 0 f h]
  --> ⊢ (∑ u ∈ range (massPer j), ∑ r ∈ range j, have C := decode (rootAt j (blind j u) 0 r); (↑(nrm C.s))⁻¹ • f (C.supp x)) = …
  refine sum_congr rfl fun u a => sum_congr rfl fun r b => ?_
  --> u : ℕ;  a : u ∈ range (massPer j);  r : ℕ;  b : r ∈ range j
  --> ⊢ (have C := decode (rootAt j (blind j u) 0 r); (↑(nrm C.s))⁻¹ • f (C.supp x)) = (↑(nrm (pick (sizeUrn.cum j + (j * u + r))).s))⁻¹ • f ((pick (sizeUrn.cum j + (j * u + r))).supp x)
  rw [mem_range] at a b
  --> a : u < massPer j;  b : r < j
  simp only [pick_eq ((mem_Ico.1 m).2.trans_le n) ((mul_add_lt a b).trans_eq (mul_comm ..)), div_mod b]

theorem lookup_spec {v : Vec 16 3} {X} (hk : IsSize k) (hv : ∀ i < k, Valid (v.get i)) (hx : Central (v.get 0))
    (e : (range k).image (pt <| v.get ·) = X) (n : #X = k) : let C := decode (lookup k v)
    if lookup k v < 2 ^ 31 then C.Ok ∧ legs C.s = k ∧ C.supp (pt (v.get 0)) = X ∧ nrmAt (lookup k v) = nrm C.s else ¬InTab X := by
  have := find_rel hk hv hx
  --> this : have c := fun i => rel (v.get 0) (v.get i); have X := image (fun i => pt (v.get i)) (range k); have C := (find k c).cluster k c; if (find k c).s < nShapes then C.Ok ∧ legs C.s = k ∧ C.supp (pt (v.get 0)) = X else #X = k → ¬InTab X
  have z := lookup.eq_1 k v
  generalize a : Vec.addSite .. = w at z
  --> w : Vec 16 3;  a : { len := k, words := v.words }.addSite MM (rel (v.get 0) 0) = w
  replace a (i) (l : i < k) : w.get i = rel (v.get 0) (v.get i) := by
    have m := MM_cases
    --> m : lowerSide = true ∧ MM = 22 ∨ lowerSide = false ∧ MM = 128
    have b := Lanes.addSites (m := MM) (.self 16 (i % 4 + 1) (v.word (i / 4))) (by omega) (by omega) (fun j r => InBox.succ <| by
      --> j : ℕ;  r : j < i % 4 + 1  ⊢ InBox MM (lane 16 (v.word (i / 4)) j)
      simpa [Vec.get, div_mod (show j < 4 by omega), -Nat.mul_add_mod_self_left] using! hv (4 * (i / 4) + j) (by omega)) (valid_rel (v.get 0) 0) (i % 4) (by omega)
    --> b : lane 16 (addSites MM (v.word (i / 4)) (rel (v.get 0) 0)) (i % 4) = (fun l => addXY MM (lane 16 (v.word (i / 4)) l) (rel (v.get 0) 0)) (i % 4)
    refine .trans ?_ (b.trans (b := addXY MM (v.get i) _) ?_)
    --> ⊢ w.get i = lane 16 (addSites MM (v.word (i / 4)) (rel (v.get 0) 0)) (i % 4)
    · simp [← a, Vec.get, Vec.addSite, Vec.mapWords, Vec.word, Vec.ofWords, Words.ofFn, Words.lazy, Words.get, whenLt, show i / 4 < 3 ∧ 4 * (i / 4) < k by omega]
    --> ⊢ addXY MM (v.get i) (rel (v.get 0) 0) = rel (v.get 0) (v.get i)
    have ⟨p, q⟩ := hv 0 l.pos
    --> p : v.get 0 % 256 < MM;  q : v.get 0 / 256 < MM
    simp only [addXY, rel, digits_MM, Nat.add_mod_mod]; clear * - p q; congr 2; omega; congr 1; /-> ⊢ v.get i / 256 + (0 / 256 + (MM + 10) - v.get 0 / 256) = v.get i / 256 + (MM + 10) - v.get 0 / 256 -/ omega
  have b (o) : order k o w.get 0 = order k o (fun i => rel (v.get 0) (v.get i)) 0 := by
    simp only [order, sumUpTo_eq]
    --> ⊢ (∑ j ∈ range (min k 10), if line o (w.get j) < line o (w.get 0) then 1 else 0) = ∑ j ∈ range (min k 10), if line o (rel (v.get 0) (v.get j)) < line o (rel (v.get 0) (v.get 0)) then 1 else 0
    exact sum_congr rfl fun i m => by rw [mem_range] at m; /-> i : ℕ;  m : i < min k 10  ⊢ (if line o (w.get i) < line o (w.get 0) then 1 else 0) = if line o (rel (v.get 0) (v.get i)) < line o (rel (v.get 0) (v.get 0)) then 1 else 0 -/ rw [a i (by omega), a 0 (by omega)]
  simp only [keyAny_eq hk w.word a, ← find.eq_1, Hit.cluster, b] at z
  rw [← Hit.cluster] at z
  --> z : lookup k v = if (find k fun i => rel (v.get 0) (v.get i)).s < nShapes then keep (recordAt (nShapes + (find k fun i => rel (v.get 0) (v.get i)).s) 2) (16 * (8 * (nShapes + (find k fun i => rel (v.get 0) (v.get i)).s) + (find k fun i => rel (v.get 0) (v.get i)).o) + ((find k fun i => rel (v.get 0) (v.get i)).cluster k fun i => rel (v.get 0) (v.get i)).leg) else 2 ^ 31
  dsimp only at this ⊢
  --> ⊢ if lookup k v < 2 ^ 31 then (decode (lookup k v)).Ok ∧ legs (decode (lookup k v)).s = k ∧ (decode (lookup k v)).supp (pt (v.get 0)) = X ∧ nrmAt (lookup k v) = nrm (decode (lookup k v)).s else ¬InTab X
  generalize find k _ = h at this z
  --> h : Hit
  --> this : if h.s < nShapes then (h.cluster k fun i => rel (v.get 0) (v.get i)).Ok ∧ legs (h.cluster k fun i => rel (v.get 0) (v.get i)).s = k ∧ (h.cluster k fun i => rel (v.get 0) (v.get i)).supp (pt (v.get 0)) = … else #(image (fun i => pt (v.get i)) (range k)) = k → ¬InTab (image (fun i => pt (v.get i)) (range k))
  --> z : lookup k v = if h.s < nShapes then keep (recordAt (nShapes + h.s) 2) (16 * (8 * (nShapes + h.s) + h.o) + (h.cluster k fun i => rel (v.get 0) (v.get i)).leg) else 2 ^ 31
  rw [z]; clear z
  by_cases l : h.s < nShapes <;> simp only [l, e, keep_eq, ↓reduceIte, lt_irrefl] at this ⊢
  swap; /-> l : ¬h.s < nShapes;  this : #X = k → ¬InTab X  ⊢ ¬InTab X -/ exact this n
  --> l : h.s < nShapes
  --> this : (h.cluster k fun i => rel (v.get 0) (v.get i)).Ok ∧ legs (h.cluster k fun i => rel (v.get 0) (v.get i)).s = k ∧ (h.cluster k fun i => rel (v.get 0) (v.get i)).supp (pt (v.get 0)) = X
  --> ⊢ (long)
  obtain ⟨ok, r, s⟩ := this
  --> ok : (h.cluster k fun i => rel (v.get 0) (v.get i)).Ok
  --> r : legs (h.cluster k fun i => rel (v.get 0) (v.get i)).s = k
  --> s : (h.cluster k fun i => rel (v.get 0) (v.get i)).supp (pt (v.get 0)) = X  ⊢ (long)
  have a := ok.2.1.trans (legs_lt _); have b : h.o < 8 := mul8_lt ..; have := nShapes_lt
  --> a : (h.cluster k fun i => rel (v.get 0) (v.get i)).leg < 16;  this : nShapes < 2 ^ 23  ⊢ (long)
  rw [if_pos (by omega), decode_eq l (by simp) b ok.2.1]
  --> ⊢ (rooted h.s h.o (h.cluster k fun i => rel (v.get 0) (v.get i)).leg).Ok ∧ legs (rooted h.s h.o (h.cluster k fun i => rel (v.get 0) (v.get i)).leg).s = k ∧ (rooted h.s h.o (h.cluster k fun i => rel (v.get 0) (v.get i)).leg).supp (pt (v.get 0)) = X ∧ nrmAt (16 * (8 * (nShapes + h.s) + h.o) + (h.cluster k fun i => rel (v.get 0) (v.get i)).leg) = nrm (rooted h.s h.o (h.cluster k fun i => rel (v.get 0) (v.get i)).leg).s
  refine ⟨ok, r, s, ?_⟩
  --> ⊢ nrmAt (16 * (8 * (nShapes + h.s) + h.o) + (h.cluster k fun i => rel (v.get 0) (v.get i)).leg) = nrm (rooted h.s h.o (h.cluster k fun i => rel (v.get 0) (v.get i)).leg).s
  simp only [nrmAt, div_mod a, div_mod b]; /-> ⊢ recordAt (nShapes + h.s) 2 = nrm (rooted h.s h.o (h.cluster k fun i => rel (v.get 0) (v.get i)).leg).s -/ simp [recordAt_eq, recordWord]

attribute [irreducible] sorted wtAt massPer blind rootAt decode lookup nrmAt mass pick

end
end MC
end

section -- Tab.Row
/-! Rows of the Gram matrix, and a fast way to rank a pairing. -/

namespace MC
open Dimer Dimer.CC Finset Ex Tab
noncomputable section

variable {j k n p q : ℕ} {m : ℕ → ℕ}

/-- What is left of a pairing when the legs `j` and `k + 1` are linked. -/
def joinPair (k j : ℕ) (m : ℕ → ℕ) : ℕ → ℕ := let σ := swapNat j (m (k + 1)); dropPair j fun i => σ (m (σ i))

theorem Pairing.join (h : Pairing (k + 2) m) (l : j ≤ k) : Pairing k (joinPair k j m) ∧ ∀ a c,
    Agree (k + 2) m (addTwo k j a a c) ↔ addTwo k j a a c (m (k + 1)) = a ∧ Agree k (joinPair k j m) c := by
  have s := perms_swap (show j < k + 2 by omega) (h _ (k + 1).lt_succ_self).1
  --> s : Perms (k + 2) (swapNat j (m (k + 1))) (swapNat j (m (k + 1)))
  have {n} (h : Pairing (k + 2) n) (e : n (k + 1) = j) :
      Pairing k (dropPair j n) ∧ ∀ a c, Agree k (dropPair j n) c ↔ Agree (k + 2) n (addTwo k j a a c) := by
    subst e
    --> l : n (k + 1) ≤ k
    --> s : Perms (k + 2) (swapNat (n (k + 1)) (m (k + 1))) (swapNat (n (k + 1)) (m (k + 1)))
    --> ⊢ Pairing k (dropPair (n (k + 1)) n) ∧ ∀ (a : Fin 3) (c : Col), Agree k (dropPair (n (k + 1)) n) c ↔ Agree (k + 2) n (addTwo k (n (k + 1)) a a c)
    simp +contextual [Agree, forall_skip l, addTwo_eq l, h.top, h.skip_drop, h.drop, fun i l => (h.drop i l).1]
  have ⟨p, e⟩ := this (h.conj s) (by have := h.top; clear * - this l; /-> this : m (k + 1) ≤ k ∧ m (m (k + 1)) = k + 1  ⊢ swapNat j (m (k + 1)) (m (swapNat j (m (k + 1)) (k + 1))) = j -/ grind [swapNat])
  --> p : Pairing k (dropPair j fun i => swapNat j (m (k + 1)) (m (swapNat j (m (k + 1)) i)))
  --> e : ∀ (a : Fin 3) (c : Col), Agree k (dropPair j fun i => swapNat j (m (k + 1)) (m (swapNat j (m (k + 1)) i))) c ↔ Agree (k + 2) (fun i => swapNat j (m (k + 1)) (m (swapNat j (m (k + 1)) i))) (addTwo k j a a c)
  refine ⟨p, fun a c => (and_iff_right_of_imp fun h : Agree .. => (h (k + 1) (by omega)).trans (if_pos rfl)).symm.trans ?_⟩
  --> a : Fin 3;  c : ℕ → Fin 3
  --> ⊢ addTwo k j a a c (m (k + 1)) = a ∧ Agree (k + 2) m (addTwo k j a a c) ↔ …
  refine and_congr_right fun t => .symm (((e a c).trans (s.agree _)).trans (.of_eq (congrArg _ (funext ?_))))
  --> t : addTwo k j a a c (m (k + 1)) = a
  --> ⊢ ∀ (x : ℕ), addTwo k j a a c (swapNat j (m (k + 1)) x) = addTwo k j a a c x
  exact Equiv.apply_swap_eq_self ((addTwo_eq l ..).1.trans t.symm)

theorem Pairing.dual_rank (h : Pairing k m) (f) : (pairTen k f).dual (mate k (MC.rank k m)) = (pairTen k f).dual m :=
  sum_congr rfl fun c _ => if_congr (h.agree_rank c) rfl rfl

theorem pairTen_succ (k f c) : (pairTen (k + 2) f).f c =
    ∑ l ∈ range (k + 1), if c l = c (k + 1) then (pairTen k fun p => f (np k * l + p)).f fun i => c (skip l i) else 0 := by
  refine (sum_range_mul ..).trans (sum_congr rfl fun j l => ?_)
  --> j : ℕ;  l : j ∈ range (k + 1)
  --> ⊢ (∑ a ∈ range (np k), if Agree (k + 2) (mate (k + 2) (np k * j + a)) c then f (np k * j + a) else 0) = if c j = c (k + 1) then (pairTen k fun p => f (np k * j + p)).f fun i => c (skip j i) else 0
  rw [mem_range_succ_iff] at l
  --> l : j ≤ k
  simp +contextual only [Agree, forall_skip l, fun p h => @mate_add k p (mem_range.1 h), addPair, addTwo_eq l, eq_comm (a := c (k + 1)),
    and_self_left, ite_and, sum_ite_irrel, sum_const_zero, pairTen]
  --> ⊢ (if c j = c (k + 1) then ∑ x ∈ range (np k), if ∀ i < k, c (skip j (mate k x i)) = c (skip j i) then f (np k * j + x) else 0 else 0) = if c j = c (k + 1) then ∑ x ∈ range (np k), if ∀ i < k, c (skip j (mate k x i)) = c (skip j i) then f (np k * j + x) else 0 else 0
  congr!

theorem Pairing.dual_join (h : Pairing (k + 2) m) (f) : (pairTen (k + 2) f).dual m =
    ∑ l ∈ range (k + 1), (if m (k + 1) = l then 3 else 1) * (pairTen k fun p => f (np k * l + p)).dual (joinPair k l m) := by
  simp only [Ten.dual, pairTen_n, pairTen_succ, ite_sum_zero, mul_sum]
  --> ⊢ (∑ c ∈ cols (range (k + 2)), ∑ x ∈ range (k + 1), if Agree (k + 2) m c then if c x = c (k + 1) then (pairTen k fun p => f (np k * x + p)).f fun i => c (skip x i) else 0 else 0) = ∑ l ∈ range (k + 1), ∑ i ∈ cols (range k), (if m (k + 1) = l then 3 else 1) * if Agree k (joinPair k l m) i then ….f i else 0
  refine sum_comm.trans (sum_congr rfl fun j l => ?_)
  --> j : ℕ;  l : j ∈ range (k + 1)
  --> ⊢ (∑ x ∈ cols (range (k + 2)), if Agree (k + 2) m x then if x j = x (k + 1) then (pairTen k fun p => f (np k * j + p)).f fun i => x (skip j i) else 0 else 0) = ∑ i ∈ cols (range k), (if m (k + 1) = j then 3 else 1) * if Agree k (joinPair k j m) i then (pairTen k fun p => f (np k * j + p)).f i else 0
  rw [mem_range_succ_iff] at l
  --> l : j ≤ k
  refine (sum_cols_addTwo l _).trans (sum_congr rfl fun c _ => ?_)
  --> c : Col;  x✝ : c ∈ cols (range k)
  --> ⊢ (∑ a, ∑ b, if Agree (k + 2) m (addTwo k j a b c) then if addTwo k j a b c j = addTwo k j a b c (k + 1) then … fun i => addTwo k j a b c (skip j i) else 0 else 0) = (if m (k + 1) = j then 3 else 1) * if Agree k (joinPair k j m) c then … c else 0
  have {g a} : (pairTen k g).f (fun i => addTwo k j a a c (skip j i)) = (pairTen k g).f c := local_pairTen k g _ _ (addTwo_eq l ..).2.2
  rw [sum_congr rfl fun a _ => Fintype.sum_eq_single a fun b n => by simp [addTwo_eq l, n.symm]]
  --> ⊢ (∑ a, if Agree (k + 2) m (addTwo k j a a c) then if addTwo k j a a c j = addTwo k j a a c (k + 1) then … fun i => addTwo k j a a c (skip j i) else 0 else 0) = …
  simp only [this, (h.join l).2, addTwo_eq l]
  --> ⊢ (∑ x, if addTwo k j x x c (m (k + 1)) = x ∧ Agree k (joinPair k j m) c then if True then … else 0 else 0) = (if m (k + 1) = j then 3 else 1) * if Agree k (joinPair k j m) c then (pairTen k fun p => f (np k * j + p)).f c else 0
  by_cases e : m (k + 1) = j <;> by_cases a : Agree k (joinPair k j m) c <;> simp [addTwo, e, a, h (k + 1)]

namespace Tab

def joinAt (k q l : ℕ) : ℕ := swapAt (k + 2) l (q / np k) q % np k

theorem dual_joinAt (s : IsSize (k + 2)) (z : k ≠ 0) (h : q < np (k + 2)) (f) : (pairTen (k + 2) f).dual (mate (k + 2) q) =
    2 * (pairTen k fun p => f (np k * (q / np k) + p)).dual (mate k (q % np k)) +
      ∑ l ∈ range (k + 1), (pairTen k fun p => f (np k * l + p)).dual (mate k (joinAt k q l)) := by
  have P := pairing_mate h
  --> P : Pairing (k + 2) (mate (k + 2) q)
  have l := Nat.lt_succ_of_le (split_np h).1
  --> l : q / np k < k.succ
  have sum (F : ℕ → ℝ) : ∑ l ∈ range (k + 1), (if q / np k = l then 3 else 1) * F l = 2 * F (q / np k) + ∑ l ∈ range (k + 1), F l := by
    simp [sum_ite, filter_eq, filter_ne, (split_np h).1]; /-> ⊢ 3 * F (q / np k) + (∑ x ∈ range (k + 1), F x - F (q / np k)) = 2 * F (q / np k) + ∑ x ∈ range (k + 1), F x -/ ring
  rw [show q % np k = joinAt k q (q / np k) from congrArg (· % _) <| .symm <|
    (actAt_eq s h (perms_swap l.step l.step) fun _ _ => ⟨rfl, rfl⟩).trans (rank_eq h fun _ _ => by
      --> x✝ : x✝¹ < k + 2
      --> ⊢ swapNat (q / np k) (q / np k) (mate (k + 2) q (swapNat (q / np k) (q / np k) x✝¹)) = mate (k + 2) q x✝¹
      simp only [show ∀ a i, swapNat a a i = i from fun _ _ => Equiv.swapCore_self ..])]
  --> ⊢ … = 2 * … (mate k (joinAt k q (q / np k))) + …
  refine (P.dual_join f).trans (.trans (sum_congr rfl fun j l => ?_) (sum fun l => (pairTen k fun p => f (np k * l + p)).dual (mate k (joinAt k q l))))
  --> j : ℕ;  l : j ∈ range (k + 1)
  --> ⊢ (if mate (k + 2) q (k + 1) = j then 3 else 1) * (pairTen k fun p => f (np k * j + p)).dual (joinPair k j (mate (k + 2) q)) = (if q / np k = j then 3 else 1) * (pairTen k fun p => f (np k * j + p)).dual (mate k (joinAt k q j))
  rw [mem_range_succ_iff] at l
  --> l : j ≤ k
  have J := (P.join l).1
  --> J : Pairing k (joinPair k j (mate (k + 2) q))
  have e {m} (h : Pairing (k + 2) m) : swapNat j (m (k + 1)) (m (swapNat j (m (k + 1)) (k + 1))) = j := by
    have := h.top; clear * - this l; /-> this : m (k + 1) ≤ k ∧ m (m (k + 1)) = k + 1 -/ grind [swapNat]
  rw [joinAt, swapAt, ← show mate (k + 2) q (k + 1) = q / np k from if_pos rfl, actAt_eq s h (perms_swap (by omega) (P _ (by omega)).1) fun _ _ => ⟨rfl, rfl⟩,
    act, rank, if_neg z, Nat.mul_add_mod, e P, ← joinPair, Nat.mod_eq_of_lt J.rank.1, J.dual_rank]

def joinRow (k q : ℕ) : ℕ := sumLanes 7 (k + 1) (joinAt k q)

@[code] theorem joinRow_table (k) : Table (joinRow (lit k)) (np (k + 2)) := ⟨⟩

/-- `joinAt 4`, in a form that the extractor evaluates. -/
def joinLit (q l : ℕ) : ℕ := lane 2 (if q < 5 then 0x958002a61650 else if q < 10 then 0x2aa8544056a else 0x2a052416a9558) (q % 5 * 5 + l)

theorem dual_two (f) : (pairTen 2 f).dual (mate 2 0) = 3 * f 0 := by rw [dual_succ (by decide)]; /-> ⊢ (pairTen 0 fun p => 3 * f (np 0 * (0 / np 0) + p) + ∑ a ∈ range 0, f (swapped 0 (skip (0 / np 0) a) (np 0 * (0 / np 0) + p))).dual (mate 0 (0 % np 0)) = 3 * f 0 -/ simp [Ten.dual, pairTen, Agree, np]

theorem dual_four (h : q < 3) (f) : (pairTen 4 f).dual (mate 4 q) = 3 * (2 * f q + ∑ l ∈ range 3, f l) := by
  simp [dual_joinAt (k := 2) (by decide) (by decide) h, joinAt, np, Nat.mod_one, dual_two, ← mul_sum]; /-> ⊢ 2 * (3 * f q) + 3 * ∑ i ∈ range 3, f i = 3 * (2 * f q + ∑ i ∈ range 3, f i) -/ ring

theorem dual_const (l : q < np k) (r : ℝ) : (pairTen k fun _ => r).dual (mate k q) = np (k + 2) * r := by
  induction k using Nat.twoStepInduction generalizing q r with
  --> l : q < np 0  ⊢ (pairTen 0 fun x => r).dual (mate 0 q) = ↑(np (0 + 2)) * r
  | zero => simp [Ten.dual, pairTen, Agree, np]
  --> l : q < np 1  ⊢ (pairTen 1 fun x => r).dual (mate 1 q) = ↑(np (1 + 2)) * r
  | one => contradiction
  --> ih : ∀ {q : ℕ}, q < np k → ∀ (r : ℝ), (pairTen k fun x => r).dual (mate k q) = ↑(np (k + 2)) * r
  --> a✝ : ∀ {q : ℕ}, q < np (k + 1) → ∀ (r : ℝ), (pairTen (k + 1) fun x => r).dual (mate (k + 1) q) = ↑(np (k + 1 + 2)) * r
  --> l : q < np (k + 2)  ⊢ (pairTen (k + 2) fun x => r).dual (mate (k + 2) q) = ↑(np (k + 2 + 2)) * r
  | more k ih => rw [dual_succ l, ih (split_np l).2, np.eq_3 (k + 2)]; simp; /-> ⊢ ↑(np (k + 2)) * (3 * r + ↑k * r) = (↑k + 2 + 1) * ↑(np (k + 2)) * r -/ ring

theorem dual_affine (h : q < np k) (f : ℕ → ℝ) (B r : ℝ) :
    (pairTen k fun p => (f p - B) / r).dual (mate k q) = ((pairTen k f).dual (mate k q) - np (k + 2) * B) / r := by
  simp only [← dual_const h, Ten.dual, pairTen, ← sum_filter, ← sum_div, sum_sub_distrib]

def exchangeTab (e : ℕ) : ℕ := let k := e / 10 / 10 / 1024 * 2; swapAt k (e % 10) (e / 10 % 10) (e / 10 / 10 % 1024 % np k)

@[code] theorem exchangeTab_table : Table exchangeTab 614400 := ⟨⟩

def exchanged (k a b p : ℕ) : ℕ := exchangeTab (10 * (10 * (1024 * (k / 2) + p % 1024) + b) + a)

theorem np_lt (s : IsSize k) : np k < 1024 := (by decide : ∀ k < 11, np k < 1024) k (by omega)

theorem exchanged_eq {a} (s : IsSize k) (h : p < np k) (l : a < k) (r : j < k) : exchanged k a j p = act k (swapNat a j) (swapNat a j) (mate k p) := by
  have b := h.trans (np_lt s)
  --> b : p < 1024
  simp only [exchanged, exchangeTab, div_mod (show a < 10 by omega), div_mod (show j < 10 by omega), Nat.mod_eq_of_lt b, div_mod b,
    show k / 2 * 2 = k by omega, Nat.mod_eq_of_lt h]
  --> ⊢ swapAt k a j p = act k (swapNat a j) (swapNat a j) (mate k p)
  exact actAt_eq s h (perms_swap l r) fun _ _ => ⟨rfl, rfl⟩

def traceOut (k i j : ℕ) (f : ℕ → ℝ) (p : ℕ) : ℝ :=
  if mate k p i = j then ∑ a ∈ (range k).erase i, (if a = j then 3 else 1) * f (act k (swapNat a j) (swapNat a j) (mate k p)) else 0

/-- `f L` is `f 0` after tracing out pairs of legs `i < j`, which are the digits `10 * i + j` of `L` in base 100. -/
def Traces (k : ℕ) (f : ℕ → ℕ → ℝ) : Prop := ∀ L i j, i < j → j < k → ∀ p < np k, f (100 * L + (10 * i + j)) p = traceOut k i j (f L) p

open Function in
theorem sum_pairTen {i} (l : i < j) (r : j < k) (f c) :
    ∑ x, (pairTen k f).f (update (update c j x) i x) = (pairTen k (traceOut k i j f)).f (update (update c j 0) i 0) := by
  have P {p} (h : p ∈ range (np k)) := pairing_mate (mem_range.1 h)
  --> P : ∀ {p : ℕ}, p ∈ range (np k) → Pairing k (mate k p)
  have σ {a} (h : a ∈ (range k).erase i) := perms_swap (mem_range.1 (mem_of_mem_erase h)) r
  --> σ : ∀ {a : ℕ}, a ∈ (range k).erase i → Perms k (swapNat a j) (swapNat a j)
  have lt := l.trans r
  --> lt : i < k
  have (F : ℕ → ℝ) : ∑ p ∈ range (np k), F p =
      ∑ p ∈ range (np k), if mate k p i = j then ∑ a ∈ (range k).erase i, F (act k (swapNat a j) (swapNat a j) (mate k p)) else 0 := by
    simp only [ite_sum_zero]
    --> ⊢ ∑ p ∈ range (np k), F p = ∑ x ∈ range (np k), ∑ x_1 ∈ (range k).erase i, if mate k x i = j then F (act k (swapNat x_1 j) (swapNat x_1 j) (mate k x)) else 0
    rw [sum_comm, ← sum_fiberwise_of_maps_to fun p h => mem_erase.2 ⟨(P h i lt).2.1, mem_range.2 (P h i lt).1⟩]
    --> ⊢ ∑ j ∈ (range k).erase i, ∑ i ∈ range (np k) with mate k i i = j, F i = ∑ y ∈ (range k).erase i, ∑ x ∈ range (np k), if mate k x i = j then F (act k (swapNat y j) (swapNat y j) (mate k x)) else 0
    refine sum_congr rfl fun a m => ?_
    --> a : ℕ;  m : a ∈ (range k).erase i
    --> ⊢ ∑ i ∈ range (np k) with mate k i i = a, F i = ∑ x ∈ range (np k), if mate k x i = j then F (act k (swapNat a j) (swapNat a j) (mate k x)) else 0
    rw [sum_filter, ← (σ m).act.sum]
    --> ⊢ (∑ i_1 ∈ range (np k), if mate k (act k (swapNat a j) (swapNat a j) (mate k i_1)) i = a then F (act k (swapNat a j) (swapNat a j) (mate k i_1)) else 0) = …
    refine sum_congr rfl fun p h => if_congr ?_ rfl rfl
    --> p : ℕ;  h : p ∈ range (np k)
    --> ⊢ mate k (act k (swapNat a j) (swapNat a j) (mate k p)) i = a ↔ mate k p i = j
    rw [act, ((P h).conj (σ m)).rank.2 i lt, show swapNat a j i = i from Equiv.swap_apply_of_ne_of_ne (ne_of_mem_erase m).symm l.ne]
    --> ⊢ swapNat a j (mate k p i) = a ↔ mate k p i = j
    exact Equiv.swap_apply_eq_iff.trans (by rw [Equiv.swap_apply_left])
  refine sum_comm.trans ((this _).trans (sum_congr rfl fun p h => ?_))
  --> p : ℕ;  h : p ∈ range (np k)
  --> ⊢ (if mate k p i = j then ∑ a ∈ (range k).erase i, ∑ x, if Agree k (mate k (act k (swapNat a j) (swapNat a j) (mate k p))) (update (update c j x) i x) then f (act k (swapNat a j) (swapNat a j) (mate k p)) else 0 else 0) = if Agree k (mate k p) (update (update c j 0) i 0) then traceOut k i j f p else 0
  by_cases e : mate k p i = j; swap; /-> e : ¬mate k p i = j -/ simp [traceOut, e]
  --> e : mate k p i = j
  rw [traceOut, if_pos e, if_pos e, ite_sum_zero]
  --> ⊢ (∑ a ∈ (range k).erase i, …) = ∑ x ∈ (range k).erase i, if … then (if x = j then 3 else 1) * f (act k (swapNat x j) (swapNat x j) (mate k p)) else 0
  refine sum_congr rfl fun a m => ?_
  --> a : ℕ;  m : a ∈ (range k).erase i
  --> ⊢ (∑ x, …) = if … then (if a = j then 3 else 1) * f (act k (swapNat a j) (swapNat a j) (mate k p)) else 0
  have n := ne_of_mem_erase m
  --> n : a ≠ i
  have {x} : Agree k (mate k (act k (swapNat a j) (swapNat a j) (mate k p))) (update (update c j x) i x) ↔
      update c j x a = x ∧ Agree k (mate k p) (update (update c j 0) i 0) := by
    rw [act, ((P h).conj (σ m)).agree_rank, (σ m).agree]
    --> ⊢ (Agree k (mate k p) fun i_1 => update (update c j x) i x (swapNat a j i_1)) ↔ …
    refine (and_iff_right_of_imp fun h : Agree .. => ?_).symm.trans (and_congr_right fun t => forall₂_congr fun b m => ?_)
    --> h : Agree k (mate k p) fun i_1 => update (update c j x) i x (swapNat a j i_1)  ⊢ update c j x a = x
    · simpa [e, swapNat, n, n.symm, l.ne, ite_eq_right_iff.2] using h i lt
    --> t : update c j x a = x;  b : ℕ;  m : b < k
    --> ⊢ (fun i_1 => …) (mate k p b) = (fun i_1 => update (update c j x) i x (swapNat a j i_1)) b ↔ update (update c j 0) i 0 (mate k p b) = update (update c j 0) i 0 b
    · have u := P h b m; have v := P h i lt
      --> u : mate k p b < k ∧ mate k p b ≠ b ∧ mate k p (mate k p b) = b
      --> v : mate k p i < k ∧ mate k p i ≠ i ∧ mate k p (mate k p i) = i
      have (b : ℕ) : update (update c j x) i x (swapNat a j b) = _ := Equiv.apply_swap_eq_self (by simp [n, t, l.ne']) b
      --> this : ∀ (b : ℕ), update (update c j x) i x (swapNat a j b) = update (update c j x) i x b
      simp only [this]; clear * - u v e
      --> ⊢ update (update c j x) i x (mate k p b) = update (update c j x) i x b ↔ …
      grind only [update_apply]
  by_cases u : a = j <;> by_cases v : Agree k (mate k p) (update (update c j 0) i 0) <;> simp only [this] <;> simp [u, v]

@[irreducible] def hashPair (a b : ℕ) : ℕ := let i := b * (b - 1) / 2 + a
  switch 9 (i / 5) (List.getD [0x2000000000, 0x1000001002001, 0x600b002009, 0x1200000400d009, 0x3e08406d000010, 0x1901b703305c018,
    0x60100097000141, 0x5b942218c6103e, 0x59ca6075d385] · 0) 0 / pow2 (i % 5 * 12) % 4096

/-- The sum of this over the legs and their mates determines a pairing. -/
@[code] def pairCode (a b : ℕ) : ℕ := if a < b ∧ b < 10 then hashPair a b else 0

def codeTab (e : ℕ) : ℕ := let k := e / 1024 * 2; ∑ i ∈ range k, pairCode i (mateAt k (e % 1024 % np k) i)

@[code] theorem codeTab_table : Table codeTab 6144 := ⟨⟩

@[irreducible] def rankTab (e : ℕ) : ℕ := let k := e / 4096 * 2; ∑ p ∈ range (np k), if codeTab (512 * k + p) = e % 4096 then p else 0

@[code] theorem rankTab_table : Table rankTab 24576 := ⟨⟩

def rankBy (k code : ℕ) : ℕ := rankTab (2048 * k + code) % 1024

def RowChecks : Prop := ∀ e < 6144, let k := e / 1024 * 2; rankBy k (codeTab e) = e % 1024 % np k ∧ joinLit (e % 15) (e / 15 % 5) = joinAt 4 (e % 15) (e / 15 % 5)

theorem rankBy_eq [c : Fact RowChecks] (s : IsSize k) (h : Pairing k m) : rankBy k (∑ i ∈ range k, pairCode i (m i)) = rank k m := by
  have ⟨l, e⟩ := h.rank
  --> l : rank k m < np k;  e : ∀ i < k, mate k (rank k m) i = m i
  have b := l.trans (np_lt s)
  --> b : rank k m < 1024
  simpa +contextual only [codeTab, div_mod b, show k / 2 * 2 = k by omega, Nat.mod_eq_of_lt l,
    fun i m => (mateAt_eq s l (mem_range.1 m)).trans (e i (mem_range.1 m))] using (c.1 (1024 * (k / 2) + rank k m) (by omega)).1

theorem joinLit_eq [c : Fact RowChecks] (h : q < 15) (l : j < 5) : joinLit q j = joinAt 4 q j := by
  simpa only [div_mod h, Nat.mod_eq_of_lt l] using (c.1 (15 * j + q) (by omega)).2

attribute [irreducible] rankBy joinLit exchanged

end Tab
end
end MC
end

section -- Tab.Main
/-! The pairs, and the tensors in nets. -/

namespace MC
open Dimer Dimer.CC Finset Ex Tab
noncomputable section

/-! ### Pairs, by the code of their offset -/

def Tab.rawPair (o : ℕ) : ℕ :=
  let s := (find 2 fun i => if i = 0 then ORG else o).s
  if s < nShapes then Src.raw 2 s 0 else 2 ^ 30

@[code] theorem Tab.rawPair_table : Table rawPair 32768 := ⟨⟩

/-- The absolute value of the amplitude, in units of `2 ^ -40`. -/
def amp (o : ℕ) : ℕ := 128 * (rawPair o - 2 ^ 30 + (2 ^ 30 - rawPair o))

@[code] theorem amp_table : Table amp 32768 := ⟨⟩

def ampSign (o : ℕ) : ℕ := if rawPair o < 2 ^ 30 then 1 else 0

def t2 (o : ℕ) : ℝ := (-1) ^ ampSign o * (amp o / 2 ^ 40)

@[code] def Tab.hopKey (i : ℕ) : ℕ := let o := i % 21 + 256 * (i / 21); 65536 * amp o + o

/-- The 441 short offsets, by decreasing amplitude. `ORG` is one of them. -/
def hop (j : ℕ) : ℕ := sealed <| ∑ i ∈ range 441, if (∑ l ∈ range 441, if hopKey i < hopKey l then 1 else 0) = j then hopKey i % 65536 else 0

@[code] theorem hop_table : Table hop 441 := ⟨⟩

def hops : Urn := ⟨441, 2 ^ 29, fun j => amp (hop j)⟩

instance : NeZero hops.cell := ⟨show 2 ^ 29 ≠ 0 by decide⟩

/-! ### Tensors in nets. They are normalised, and `id % 16` is the number of legs. -/

def Tab.denOf (k id : ℕ) : ℝ := byKind id (nrm · * 2 ^ (3 * k) / 2 ^ 13) (lnrm · * 2 ^ 30) fun _ => 2 ^ 24

def ten (id : ℕ) : Ten := pairTen (id % 16) fun p => (rawOf (id % 16) id p - biasOf id) / denOf (id % 16) id

def Tab.Checks : Prop := (BlindChecks ∧ RowChecks) ∧ ∀ j < 441, Short (offset (hop j)) ∧ ∀ i < j, hop i ≠ hop j

instance Tab.factBlind [h : Fact Checks] : Fact BlindChecks := ⟨h.1.1.1⟩

instance Tab.factRow [h : Fact Checks] : Fact RowChecks := ⟨h.1.1.2⟩

variable {a b k o : ℕ}

@[simp] theorem ten_n (id) : (ten id).n = id % 16 := rfl

theorem local_ten (id) : (ten id).Local := local_pairTen _ _

theorem singlet_ten {V} [Fintype V] [DecidableEq V] (id) (x : ℕ → V) : (ten id).place x ∈ Singlet := singlet_pairTen x _ _

theorem ten_shapeId (s) : (nrm s / 2 ^ 40 : ℝ) • ten (shapeId (legs s) s) = tens s := by
  have := nrm_pos s
  --> this : 0 < nrm s
  simp only [ten, smul_pairTen, rawOf, biasOf, denOf, byKind, id_mod (legs_lt s), id_div (legs_lt s)]
  --> ⊢ (pairTen (legs s) fun p => ↑(nrm s) / 2 ^ 40 * ((↑(if True then Src.raw (legs s) s p else if 0 = 1 then Src.left (legs s) s p else vraw (legs s) s p) - ↑(if 0 = 1 then 2 ^ 46 else 2 ^ 30)) / if True then ↑(nrm s) * 2 ^ (3 * legs s) / 2 ^ 13 else if 0 = 1 then ↑(lnrm s) * 2 ^ 30 else 2 ^ 24)) = tens s
  exact pairTen_congr fun p _ => by simp [coef]; /-> p : ℕ;  x✝ : p < np (legs s)  ⊢ ↑(nrm s) / 2 ^ 40 * ((↑(Src.raw (legs s) s p) - 1073741824) / (↑(nrm s) * 2 ^ (3 * legs s) / 2 ^ 13)) = (↑(Src.raw (legs s) s p) - 1073741824) / 2 ^ (27 + 3 * legs s) -/ field

theorem ten_leftId (s) : (lnrm s / 2 ^ 40 : ℝ) • ten (leftId (legs s) s) = leftTen s := by
  have := lnrm_pos s
  --> this : 0 < lnrm s
  simp only [ten, smul_pairTen, rawOf, biasOf, denOf, byKind, id_mod (legs_lt s), id_div (legs_lt s)]
  --> ⊢ (pairTen (legs s) fun p => ↑(lnrm s) / 2 ^ 40 * ((↑(if 1 = 0 then Src.raw (legs s) s p else if True then Src.left (legs s) s p else vraw (legs s) s p) - ↑(if True then 2 ^ 46 else 2 ^ 30)) / if 1 = 0 then ↑(nrm s) * 2 ^ (3 * legs s) / 2 ^ 13 else if True then ↑(lnrm s) * 2 ^ 30 else 2 ^ 24)) = leftTen s
  exact pairTen_congr fun p _ => by simp; /-> p : ℕ;  x✝ : p < np (legs s)  ⊢ ↑(lnrm s) / 2 ^ 40 * ((↑(Src.left (legs s) s p) - 70368744177664) / (↑(lnrm s) * 2 ^ 30)) = (↑(Src.left (legs s) s p) - 2 ^ 46) / 2 ^ 70 -/ field

theorem ten_vertexId (h : k < 16) (v) : ten (vertexId k v) = pairTen k fun p => (vraw k v p - 2 ^ 30) / 2 ^ 24 := by
  norm_num [ten, rawOf, biasOf, denOf, byKind, id_mod h, id_div h]

theorem normSq_vertex (s : IsSize k) (v) : (ten (vertexId k v)).normSq ≤ (normOf (vertexId k v) / 2 ^ 24) ^ 2 := by
  convert! le_normOf (id := vertexId k v) rfl (by unfold vertexId; omega) _ using 3
  --> ⊢ 2 ^ 24 = denOf (vertexId k v % 16) (vertexId k v)
  exact ((if_neg (by unfold vertexId; omega)).trans (if_neg (by unfold vertexId; omega))).symm

theorem normSq_ten (s) : (ten (shapeId (legs s) s)).normSq ≤ 1 ∧ (ten (leftId (legs s) s)).normSq ≤ 1 := by
  have {t : Ten} {r : ℕ} (p : 0 < r) (h : ((r / 2 ^ 40 : ℝ) • t).normSq ≤ (r / 2 ^ 40) ^ 2) : t.normSq ≤ 1 := by
    simp only [Ten.normSq, Ten.smul_f, mul_pow, ← mul_sum] at h
    --> h : (↑r / 2 ^ 40) ^ 2 * ∑ i ∈ cols (range ((↑r / 2 ^ 40) • t).n), t.f i ^ 2 ≤ (↑r / 2 ^ 40) ^ 2
    exact (mul_le_iff_le_one_right (by positivity)).1 h
  exact ⟨this (nrm_pos s) (ten_shapeId s ▸ normSq_tens s), this (lnrm_pos s) (ten_leftId s ▸ normSq_leftTen s)⟩

theorem norm_ten {V} [Fintype V] [DecidableEq V] (s) (x : ℕ → V) :
    ‖(ten (shapeId (legs s) s)).place x‖ ≤ 1 ∧ ‖(ten (leftId (legs s) s)).place x‖ ≤ 1 := by
  constructor <;> exact Ten.norm_place_le zero_le_one (by simp [normSq_ten s]) x

variable [Fact Checks]

theorem hop_inj (ha : a < 441) (hb : b < 441) : hop a = hop b ↔ a = b := by
  have := ((Fact.out : Checks).2 a ha).2 b; have := ((Fact.out : Checks).2 b hb).2 a
  --> this✝ : b < a → hop b ≠ hop a;  this : a < b → hop a ≠ hop b
  exact ⟨by omega, congrArg _⟩

theorem short_iff_hop : Short (offset o) ↔ ∃ j < 441, hop j = o := by
  have s (j : ℕ) (l) := ((Fact.out : Checks).2 j l).1
  --> s : ∀ j < 441, Short (offset (hop j))
  have {o} (h : Short (offset o)) : o ∈ (range 21 ×ˢ range 21).image fun p => p.1 + 256 * p.2 :=
    mem_image.2 ⟨(_, _), by simpa [short_offset, Nat.lt_succ_iff] using h, o.mod_add_div _⟩
  refine ⟨fun h => ?_, fun ⟨j, l, e⟩ => e ▸ s j l⟩
  --> h : Short (offset o)  ⊢ ∃ j < 441, hop j = o
  simpa using surjOn_of_injOn_of_card_le (s := range 441) hop (fun j l => this (s j (mem_range.1 l)))
    (fun _ a _ b => (hop_inj (mem_range.1 a) (mem_range.1 b)).1) (card_image_le.trans (by simp)) (this h)

theorem Tab.rawPair_eq {C : Cluster} (h : o < 65536) (ok : C.Ok) (e : C.offs = {0, offset o}) :
    legs C.s = 2 ∧ o ≠ ORG ∧ rawPair o = Src.raw 2 C.s 0 := by
  have c : #C.offs = _ := card_image_of_injOn fun _ l _ r => (ok.off_inj (mem_range.1 l) (mem_range.1 r)).1
  --> c : #C.offs = #(range (legs C.s))
  rw [e, card_range] at c
  --> c : #{0, offset o} = legs C.s
  have l : legs C.s = 2 := by have := isSize_legs C.s; have := c ▸ card_le_two; /-> this✝ : IsSize (legs C.s);  this : legs C.s ≤ 2 -/ omega
  refine ⟨l, by rintro rfl; simp [l] at c, ?_⟩
  --> ⊢ rawPair o = Src.raw 2 C.s 0
  rw [rawPair, ok.find (v := pl ORG) l (by grind) (by simp [e, range_add_one, offset_eq, pair_comm]), if_pos ok.1]

theorem Tab.rawPair_cases (h : o < 65536) : rawPair o = 2 ^ 30 ∨ ∃ C : Cluster, C.Ok ∧ C.offs = {0, offset o} := by
  rw [rawPair]; split_ifs with l
  --> l : (find 2 fun i => if i = 0 then 2570 else o).s < nShapes
  --> ⊢ Src.raw 2 (find 2 fun i => if i = 0 then 2570 else o).s 0 = 2 ^ 30 ∨ ∃ C, C.Ok ∧ C.offs = {0, offset o}
  · exact .inr ⟨_, (find_cluster (.inl rfl) (by grind) l).imp_right (·.trans (by simp [range_add_one, offset_eq, pair_comm]))⟩
  --> l : ¬(find 2 fun i => if i = 0 then 2570 else o).s < nShapes
  --> ⊢ 2 ^ 30 = 2 ^ 30 ∨ ∃ C, C.Ok ∧ C.offs = {0, offset o}
  · exact .inl rfl

theorem Cluster.Ok.short_mem {C : Cluster} (h : C.Ok) : ∀ d ∈ C.offs, Short d := forall_mem_image.2 fun _ l => h.short (mem_range.1 l)

theorem amp_eq_zero (h : o < 65536) (n : o = ORG ∨ ¬Short (offset o)) : amp o = 0 := by
  obtain e | ⟨C, ok, e⟩ := rawPair_cases h
  --> e : rawPair o = 2 ^ 30
  · rw [amp, e]; /-> ⊢ 128 * (2 ^ 30 - 2 ^ 30 + (2 ^ 30 - 2 ^ 30)) = 0 -/ rfl
  --> C : Cluster;  ok : C.Ok;  e : C.offs = {0, offset o}
  · exact (n.elim (rawPair_eq h ok e).2.1 (· (ok.short_mem _ (by simp [e])))).elim

theorem t2_turn {o' g} (h : o < 65536) (h' : o' < 65536) (e : turn g (offset o) = offset o') : t2 o = t2 o' := by
  have {o o' g} (h : o < 65536) (h' : o' < 65536) (e : turn g (offset o) = offset o') : rawPair o = 2 ^ 30 ∨ rawPair o = rawPair o' := by
    refine (rawPair_cases h).imp_right fun ⟨C, ok, f⟩ => (rawPair_eq h ok f).2.2.trans ?_
    --> x✝ : ∃ C, C.Ok ∧ C.offs = {0, offset o};  C : Cluster;  ok : C.Ok;  f : C.offs = {0, offset o}
    --> ⊢ Src.raw 2 C.s 0 = rawPair o'
    obtain ⟨s, l, a, c⟩ := ok
    --> s : C.s < nShapes;  l : C.leg < legs C.s;  a : ℕ;  c : C = rooted C.s a C.leg
    refine (rawPair_eq h' (ok_rooted s (mul8 g a) l) ?_).2.2.symm
    --> ⊢ (rooted C.s (mul8 g a) C.leg).offs = {0, offset o'}
    rw [c] at f
    --> f : (rooted C.s a C.leg).offs = {0, offset o}
    rw [← e, ← turn_zero g, ← image_singleton, ← image_insert, ← f]
    --> ⊢ (rooted C.s (mul8 g a) C.leg).offs = image (turn g) (rooted C.s a C.leg).offs
    exact .trans (image_congr fun i r => by simp [rooted_off s l (mem_range.1 r), turn_turn]) image_image.symm
  have a := this h h' e; have b := this h' h (e ▸ (turn_inv ..).2)
  --> a : rawPair o = 2 ^ 30 ∨ rawPair o = rawPair o';  b : rawPair o' = 2 ^ 30 ∨ rawPair o' = rawPair o
  simp only [t2, amp, ampSign, show rawPair o = rawPair o' by omega]

variable [World] {M : Type} [AddCommGroup M] [Module ℝ M]

theorem Cluster.Ok.comp_ten {C : Cluster} (h : C.Ok) (x) :
    MC.comp (C.supp x) T = (nrm C.s / 2 ^ 40 : ℝ) • (ten (shapeId (legs C.s) C.s)).place (C.site x) := by
  rw [← smul_place, ten_shapeId, h.comp]

theorem Cluster.Ok.supp_pair {C : Cluster} (ok : C.Ok) (h : Valid o) (x) : C.supp x = {x, x + wrap (offset o)} ↔ C.offs = {0, offset o} := by
  have := @image_eq_congr _ _ _ _ _ _ C.offs {0, offset o} (x + wrap ·) id (x + wrap ·) id fun a l b m => ⟨by
    --> a : Plane;  l : a ∈ C.offs;  b : Plane;  m : b ∈ {0, offset o}
    --> ⊢ x + wrap a = x + wrap b → id a = id b
    simp only [mem_insert, mem_singleton, add_right_inj] at m ⊢
    --> m : b = 0 ∨ b = offset o  ⊢ wrap a = wrap b → id a = id b
    obtain rfl | rfl := m
    --> ⊢ wrap a = wrap 0 → id a = id 0
    exacts [((ok.short_mem a l).wrap_inj short_zero).1, (ok.short_mem a l).eq_offset h], congrArg (x + wrap ·)⟩
  --> this : image (fun x_1 => x + wrap x_1) C.offs = image (fun x_1 => x + wrap x_1) {0, offset o} ↔ image id C.offs = image id {0, offset o}
  simpa [C.supp_eq] using this

theorem comp_pair (h : Valid o) (x) : comp {x, x + wrap (offset o)} T = t2 o • dot x (x + wrap (offset o)) := by
  have t : t2 o = (rawPair o - (2 ^ 30 : ℕ)) / 2 ^ 33 := by
    rw [t2, amp, ampSign]; generalize 2 ^ 30 = B; split_ifs with l
    --> B : ℕ;  l : rawPair o < B
    --> ⊢ (-1) ^ 1 * (↑(128 * (rawPair o - B + (B - rawPair o))) / 2 ^ 40) = (↑(rawPair o) - ↑B) / 2 ^ 33
    · simp [l.le]; /-> ⊢ -(128 * (↑B - ↑(rawPair o)) / 2 ^ 40) = (↑(rawPair o) - ↑B) / 2 ^ 33 -/ ring
    --> B : ℕ;  l : ¬rawPair o < B
    --> ⊢ (-1) ^ 0 * (↑(128 * (rawPair o - B + (B - rawPair o))) / 2 ^ 40) = (↑(rawPair o) - ↑B) / 2 ^ 33
    · simp [not_lt.1 l]; /-> ⊢ 128 * (↑(rawPair o) - ↑B) / 2 ^ 40 = (↑(rawPair o) - ↑B) / 2 ^ 33 -/ ring
  have l : o < 65536 := h.lt.trans (by decide)
  by_cases n : InTab {x, x + wrap (offset o)}
  --> n : InTab {x, x + wrap (offset o)}
  · obtain ⟨C, ok, e⟩ := inTab_iff.1 ⟨n, mem_insert_self ..⟩
    --> C : Cluster;  ok : C.Ok;  e : C.supp x = {x, x + wrap (offset o)}
    have ⟨a, _, b⟩ := rawPair_eq l ok ((ok.supp_pair h x).1 e)
    --> a : legs C.s = 2;  left✝ : o ≠ 2570;  b : rawPair o = Src.raw 2 C.s 0
    rw [← e, ok.comp, tens, place_pairTen, a, t, b]
    --> ⊢ ∑ p ∈ range (np 2), (↑(coef 2 C.s p) / 2 ^ (27 + 3 * 2)) • dots 2 p (C.site x) = ((↑(Src.raw 2 C.s 0) - ↑(2 ^ 30)) / 2 ^ 33) • dot x (x + wrap (offset o))
    refine (sum_range_one _).trans (congrArg₂ _ (by simp [coef]) ((mul_one (dot (C.site x 0) (C.site x 1))).trans ?_))
    --> ⊢ dot (C.site x 0) (C.site x 1) = dot x (x + wrap (offset o))
    rw [Cluster.supp, a, show range 2 = {0, 1} from rfl, image_insert, image_singleton, ← coe_inj, coe_pair, coe_pair] at e
    --> e : {C.site x 0, C.site x 1} = {x, x + wrap (offset o)}
    obtain e | e := Set.pair_eq_pair_iff.1 e <;> simp [e, dot, mul_comm]
  --> n : ¬InTab {x, x + wrap (offset o)}
  · rw [comp_T_eq_zero n, t, (rawPair_cases l).resolve_right fun ⟨C, ok, e⟩ => n (inTab_iff.2 ⟨C, ok, (ok.supp_pair h x).2 e⟩).1,
      sub_self, zero_div, zero_smul]

theorem InTab.short {X} {x y : Pt} (h : InTab X) (a : x ∈ X) (b : y ∈ X) : ∃ d, Short d ∧ x + wrap d = y := by
  obtain ⟨C, ok, rfl⟩ := inTab_iff.1 ⟨h, a⟩
  --> C : Cluster;  ok : C.Ok;  h : InTab (C.supp x);  a : x ∈ C.supp x;  b : y ∈ C.supp x
  obtain ⟨i, l, e⟩ := mem_image.1 b
  --> i : ℕ;  l : i ∈ range (legs C.s);  e : C.site x i = y
  exact ⟨_, ok.short (mem_range.1 l), e⟩

theorem comp_pair_rel {x y} (hx : Valid x) (hy : Valid y) (h : Central x) : comp {pt x, pt y} T = t2 (rel x y) • dot (pt x) (pt y) := by
  by_cases s : Short (offset (rel x y))
  --> s : Short (offset (rel x y))
  · rw [← (s.add_eq_pt hx hy h).2 rfl, comp_pair (valid_rel x y)]
  --> s : ¬Short (offset (rel x y))
  rw [t2, amp_eq_zero ((valid_rel x y).lt.trans (by decide)) (.inr s), comp_T_eq_zero fun t => ?_]; /-> ⊢ 0 = ((-1) ^ ampSign (rel x y) * (↑0 / 2 ^ 40)) • dot (pt x) (pt y) -/ simp
  --> t : InTab {pt x, pt y}  ⊢ False
  obtain ⟨d, r, e⟩ := t.short (x := pt x) (y := pt y) (by simp) (by simp)
  --> d : Plane;  r : Short d;  e : pt x + wrap d = pt y
  exact s ((r.add_eq_pt hx hy h).1 e ▸ r)

theorem sum_pairs (x) (f : Finset Pt → M) (h : ∀ X, ¬InTab X → f X = 0) :
    ∑ X with x ∈ X ∧ #X = 2, f X = ∑ j ∈ range 441, f {x, x + wrap (offset (hop j))} := by
  refine (sum_bij_ne_zero (fun j _ _ => {x, x + wrap (offset (hop j))}) (fun j _ n => ?_) (fun i a _ j b _ e => ?_) (fun X m n => ?_)
    fun _ _ _ => rfl).symm
  --> j : ℕ;  x✝ : j ∈ range 441;  n : f {x, x + wrap (offset (hop j))} ≠ 0
  --> ⊢ {x, x + wrap (offset (hop j))} ∈ {X | x ∈ X ∧ #X = 2}
  · have := (not_imp_comm.1 (h _) n).isSize; have := @card_le_two _ _ x (x + wrap (offset (hop j)))
    --> this✝ : IsSize #{x, x + wrap (offset (hop j))};  this : #{x, x + wrap (offset (hop j))} ≤ 2
    exact mem_filter.2 ⟨mem_univ _, mem_insert_self .., by omega⟩
  --> i : ℕ;  a : i ∈ range 441;  x✝¹ : f {x, x + wrap (offset (hop i))} ≠ 0;  j : ℕ;  b : j ∈ range 441
  --> x✝ : f {x, x + wrap (offset (hop j))} ≠ 0
  --> e : {x, x + wrap (offset (hop i))} = {x, x + wrap (offset (hop j))}  ⊢ i = j
  · rw [mem_range] at a b
    --> a : i < 441;  b : j < 441
    rw [← hop_inj a b, ← offset_injective.eq_iff, ← (short_iff_hop.2 ⟨i, a, rfl⟩).wrap_inj (short_iff_hop.2 ⟨j, b, rfl⟩), ← add_right_inj x]
    --> ⊢ x + wrap (offset (hop i)) = x + wrap (offset (hop j))
    rw [← coe_inj, coe_pair, coe_pair, Set.pair_eq_pair_iff] at e
    --> e : x = x ∧ x + wrap (offset (hop i)) = x + wrap (offset (hop j)) ∨ x = x + wrap (offset (hop j)) ∧ x + wrap (offset (hop i)) = x
    exact e.elim (·.2) fun e => e.2.trans e.1
  --> X : Finset Pt;  m : X ∈ {X | x ∈ X ∧ #X = 2};  n : f X ≠ 0
  --> ⊢ ∃ a, ∃ (_ : a ∈ range 441) (_ : f {x, x + wrap (offset (hop a))} ≠ 0), {x, x + wrap (offset (hop a))} = X
  · obtain ⟨-, a, b⟩ := mem_filter.1 m
    --> a : x ∈ X;  b : #X = 2
    obtain ⟨y, e⟩ := card_eq_one.1 ((card_erase_of_mem a).trans (by rw [b]))
    --> y : Pt;  e : X.erase x = {y}
    obtain rfl := e ▸ insert_erase a
    --> m : {x, y} ∈ {X | x ∈ X ∧ #X = 2};  n : f {x, y} ≠ 0;  a : x ∈ {x, y};  b : #{x, y} = 2
    --> e : {x, y}.erase x = {y}
    --> ⊢ ∃ a, ∃ (_ : a ∈ range 441) (_ : f {x, x + wrap (offset (hop a))} ≠ 0), {x, x + wrap (offset (hop a))} = {x, y}
    obtain ⟨d, r, rfl⟩ := (not_imp_comm.1 (h _) n).short (y := y) a (by simp)
    --> d : Plane;  r : Short d;  m : {x, x + wrap d} ∈ {X | x ∈ X ∧ #X = 2};  n : f {x, x + wrap d} ≠ 0
    --> a : x ∈ {x, x + wrap d};  b : #{x, x + wrap d} = 2;  e : {x, x + wrap d}.erase x = {x + wrap d}
    --> ⊢ ∃ a, ∃ (_ : a ∈ range 441) (_ : …), {x, x + wrap (offset (hop a))} = {x, x + wrap d}
    obtain ⟨o, rfl⟩ := r.exists_code
    --> o : ℕ;  r : Short (offset o);  m : {x, x + wrap (offset o)} ∈ {X | x ∈ X ∧ #X = 2}
    --> n : f {x, x + wrap (offset o)} ≠ 0;  a : x ∈ {x, x + wrap (offset o)}
    --> b : #{x, x + wrap (offset o)} = 2;  e : {x, x + wrap (offset o)}.erase x = {x + wrap (offset o)}
    --> ⊢ ∃ a, ∃ (_ : a ∈ range 441) (_ : …), {x, x + wrap (offset (hop a))} = {x, x + wrap (offset o)}
    obtain ⟨j, l, rfl⟩ := short_iff_hop.1 r
    --> j : ℕ;  l : j < 441;  r : Short (offset (hop j))
    --> m : {x, x + wrap (offset (hop j))} ∈ {X | x ∈ X ∧ #X = 2};  n : f {x, x + wrap (offset (hop j))} ≠ 0
    --> a : x ∈ {x, x + wrap (offset (hop j))};  b : #{x, x + wrap (offset (hop j))} = 2
    --> e : {x, x + wrap (offset (hop j))}.erase x = {x + wrap (offset (hop j))}
    --> ⊢ ∃ a, ∃ (_ : a ∈ range 441) (_ : …), {x, x + wrap (offset (hop a))} = {x, x + wrap (offset (hop j))}
    exact ⟨j, mem_range.2 l, n, rfl⟩

attribute [irreducible] amp ampSign hop Checks

end
end MC
end

section -- Occ.Prog
/-! The program that checks the a priori bound.  Masses are in units of `2 ^ -40`, bounds in units of `2 ^ -22`. -/

namespace MC.Occ
open Dimer Finset Ex Numerics
noncomputable section

/-! ### Masks -/

def bits : ℕ ≃ Finset ℕ := equivBitIndices

def Has (m i : ℕ) : Prop := i ∈ bits m
deriving Decidable

@[code] theorem has_code (m i) : Has m i ↔ m / pow2 i % 2 = 1 := by simp [Has, bits, Nat.testBit_eq_decide_div_mod_eq]

@[code] theorem has_lit (m i) : Has m (lit i) ↔ m / 2 ^ i % 2 = 1 := by rw [has_code, pow2_eq]

def overBits (m : ℕ) (f : ℕ → ℕ) : ℕ := ∑ i ∈ range 10, if Has m i then f i else 0

def size (m : ℕ) : ℕ := overBits m fun _ => 1

@[code] theorem size_table : Table size 1024 := ⟨⟩

def subAt : ℕ → ℕ := tabledRec 1048576 fun T e => let r := e / 1024 % 2 + 1; 2 * T (1024 * (e / 1024 / 2) + e % 1024 / r) + e % 1024 % r

def overSubs (m : ℕ) (f : ℕ → ℕ) : ℕ := ∑ t ∈ range (pow2 (size m)), f (subAt (1024 * m + t))

def minU (N : ℕ) (f : ℕ → ℕ) : ℕ := foldU N (fun i r => min r (f (i + 1))) (f 0)

def dig (w i : ℕ) : ℕ := lane 6 w i

@[code] def digAt (w i : ℕ) : ℕ := w / pow2 (6 * i) % 64

@[code] theorem dig_code (w i) : dig w i = digAt w i := by simp [dig, digAt, lane]

@[code] theorem dig_lit (w i) : dig w (lit i) = lane 6 w i := rfl

/-- A cheap way to pass a point to a compiled function. -/
def parts (d : Plane) := (d.1.toNat, (-d.1).toNat, d.2.toNat, (-d.2).toNat)

def Small (d : Plane) : Prop := Short (d + d)
deriving Decidable

def codeOf (d : Plane) : ℕ := (d.1 + 256 * d.2 + 2570).toNat

def whole (q : ℕ × ℕ × ℕ × ℕ) : Plane := (q.1 - q.2.1, q.2.2.1 - q.2.2.2)

theorem by_parts {α} (f : Plane → α) (d) : f d = f (whole (parts d)) := by simp only [whole, parts, Int.toNat_sub_toNat_neg]

/-! ### Small sets, modulo the lattice symmetries -/

def mirror (o x : ℕ) : ℕ := if o = 0 then x else 63 - x

/-- Reflects the coordinates `w`, and makes the least one 0. -/
@[code] def flush (w m o : ℕ) : ℕ :=
  let low := minU 9 fun i => mirror o (dig w i) + if Has m i then 0 else 64
  ofLanes 6 10 fun i => mirror o (dig w i) - low

def cell (e : ℕ) : ℕ := pow2 (if e % 64 < 7 ∧ e / 64 < 7 then 7 * (e / 64) + e % 64 else 49)

@[code] theorem cell_table : Table cell 4096 := ⟨⟩

/-- The points `(dig xs i, dig ys i)`, for `i ∈ bits m`. -/
structure Fig where
  (xs ys m : ℕ)

namespace Fig
variable (F : Fig)

def pos (i : ℕ) : Plane := (dig F.xs i, dig F.ys i)

def sub (m : ℕ) : Fig := { F with m }

def push (n : ℕ) (p : Plane) : Fig := ⟨setLane 6 F.xs n p.1.toNat, setLane 6 F.ys n p.2.toNat, F.m + pow2 n⟩

def turned (o : ℕ) : Fig :=
  ⟨flush (if o / 4 % 2 = 0 then F.xs else F.ys) F.m (o % 2), flush (if o / 4 % 2 = 0 then F.ys else F.xs) F.m (o / 2 % 2), F.m⟩

@[code] def board : ℕ := sumU 10 fun i => (if Has F.m i then 1 else 0) * cell (64 * dig F.xs i + dig F.ys i)

/-- Determines the set, turned by `o`, up to translation, if it fits in a 7 by 7 box. -/
def key (o : ℕ) : ℕ := (F.turned o).board

@[code] def canon : ℕ := minU 7 F.key

def stab : ℕ := let z := F.canon; ∑ o ∈ range 8, if F.key o = z then 1 else 0

end Fig

/-! ### Marginals.  An item is a subset of a heavy shape, and a rep stands for all congruent items. -/

@[code] def overhang (r s : ℕ) : ℕ := ∑ i ∈ range (legs s), (nib (Src.xs s) i - r + (nib (Src.ys s) i - r))

def Boxed (r s : ℕ) : Prop := overhang r s = 0
deriving Decidable

def isHeavy (s : ℕ) : Bool := 2 < legs s ∧ legs s ≤ 8 ∧ occ_knob (legs s) < nrm s ∧ Boxed 6 s

def headWt (s : ℕ) : ℕ := if (delta% isHeavy s) = true then fineWt s else 0

@[code] theorem isHeavy_code (s) : isHeavy s = decide (headWt s ≠ 0) := by
  change _ = decide ((if isHeavy s then fineWt s else 0) ≠ 0); /-> ⊢ isHeavy s = decide ((if isHeavy s = true then fineWt s else 0) ≠ 0) -/ cases isHeavy s <;> simp [fineWt]

@[code] theorem headWt_table : Table headWt nShapes := ⟨⟩

@[code] def headLegs (j : ℕ) : ℕ := legs j

def items : Ragged := ragged 64 nShapes fun j => if isHeavy j then pow2 (headLegs j) - 1 else 0

@[code] def nItems : ℕ := items.start nShapes

@[code] def owner (p : ℕ) : ℕ := items.owner p

@[code] def widen (w : ℕ) : ℕ := ofLanes 6 8 (nib w)

def itemFig (p : ℕ) : Fig := ⟨widen (Src.xs (owner p)), widen (Src.ys (owner p)), p - items.start (owner p) + 1⟩

def itemKey (p : ℕ) : ℕ := 16 * (itemFig p).canon + headLegs (owner p)

@[code] theorem itemKey_table : Table itemKey nItems := ⟨⟩

def hashOf (z : ℕ) : ℕ := z % 15667

def index : Buckets := buckets 127 2 nItems id fun p => 16129 * p + hashOf (itemKey p)

def sortedKey (q : ℕ) : ℕ := itemKey (index.item q / 16129)

@[code] theorem sortedKey_table : Table sortedKey nItems := ⟨⟩

def totalWt (z : ℕ) : ℕ :=
  let q := index.start (hashOf z)
  ∑ i ∈ range (index.size (hashOf z)), if sortedKey (q + i) = z then headWt (owner (index.item (q + i) / 16129)) else 0

@[code] def repeats (q n : ℕ) : ℕ :=
  let z := sortedKey q; ∑ i ∈ range (min n (q - index.start (hashOf z))), if sortedKey (q - 1 - i) = z then 1 else 0

def reps : Filtered := filtered nItems fun q => repeats q 3 = 0 ∧ repeats q 24 = 0 ∧ repeats q 200 = 0 ∧ repeats q 2000 = 0 ∧ repeats q q = 0

@[code] def nReps : ℕ := reps.len

def repItem (j : ℕ) : ℕ := index.item (reps.get j) / 16129

def repKey (j : ℕ) : ℕ := itemKey (repItem j)

def repWt (j : ℕ) : ℕ := totalWt (repKey j)

def repFig (j : ℕ) : Fig := itemFig (repItem j)

def repStab (j : ℕ) : ℕ := (repFig j).stab

def repLegs (j : ℕ) : ℕ := headLegs (owner (repItem j))

def repKind (j : ℕ) : ℕ := 16 * repLegs j + size (repFig j).m

@[code] theorem repItem_table : Table repItem nReps := ⟨⟩
@[code] theorem repKey_table : Table repKey nReps := ⟨⟩
@[code] theorem repWt_table : Table repWt nReps := ⟨⟩
@[code] theorem repStab_table : Table repStab nReps := ⟨⟩
@[code] theorem repKind_table : Table repKind nReps := ⟨⟩

def repStart : ℕ → ℕ := cuts 1 nReps 16129 fun j => hashOf (repKey j)

@[code] def repOf (z : ℕ) : ℕ :=
  let a := repStart (hashOf z)
  ∑ i ∈ range (repStart (hashOf z + 1) - a), if repKey (a + i) = z then a + i else 0

/-- For `z = 16 * F.canon + k`, the mass of the heavy `k`-clusters that contain `F`. -/
@[code] def look (z : ℕ) : ℕ := let j := repOf z; if j < nReps ∧ repKey j = z then repWt j * repStab j else 0

def RepChecks : Prop := (∀ p < nItems, repOf (itemKey p) < nReps ∧ repKey (repOf (itemKey p)) = itemKey p) ∧
  ∀ j < nReps, repItem j < nItems ∧ repOf (repKey j) = j

/-! ### Caps on the mass of the clusters that meet `p` of `m` unknown sites -/

/-- No unknown site has offset `d` from a known one: a half plane of depth `g < 7`, the king's moves (7), or the rook's steps (8). -/
def Near (g : ℕ) (d : Plane) : Prop := if g < 7 then -g ≤ d.2 ∧ d.2 < 0 ∨ d.2 = 0 ∧ -g ≤ d.1 ∧ d.1 ≤ 0
  else -1 ≤ d.1 ∧ d.1 ≤ 1 ∧ -1 ≤ d.2 ∧ d.2 ≤ 1 ∧ (g = 7 ∨ d.1 = 0 ∨ d.2 = 0)
deriving Decidable

@[code] def nearAt (g q) := decide (delta% Near g (whole q))

@[code] theorem near_code (g d) : Near g d ↔ nearAt g (parts d) := by rw [nearAt, decide_eq_true_iff, by_parts (Near g)]; /-> ⊢ Near g (whole (parts d)) ↔ if g < 7 then -↑g ≤ (whole (parts d)).2 ∧ (whole (parts d)).2 < 0 ∨ (whole (parts d)).2 = 0 ∧ -↑g ≤ (whole (parts d)).1 ∧ (whole (parts d)).1 ≤ 0 else -1 ≤ (whole (parts d)).1 ∧ (whole (parts d)).1 ≤ 1 ∧ -1 ≤ (whole (parts d)).2 ∧ (whole (parts d)).2 ≤ 1 ∧ (g = 7 ∨ (whole (parts d)).1 = 0 ∨ (whole (parts d)).2 = 0) -/ rfl

def splits (F : Fig) (g i : ℕ) : ℕ := ∑ o ∈ range 8,
  let near := memo 64 fun e => if Near g (turn o (F.pos (e % 8) - F.pos (e / 8))) then 1 else 0
  overSubs F.m fun B => if size B = i then 1 - overBits B fun r => overBits (F.m - B) fun j => near (8 * r + j) else 0

def excessOf (g k i p θ : ℕ) : ℕ :=
  ∑ j ∈ range nReps, if repKind j = 16 * k + (i + p) ∧ θ / repStab j < repWt j then (repWt j - θ / repStab j) * splits (repFig j) g i else 0

def group (g k i p : ℕ) : ℕ := 9 * (9 * (9 * g + k) + i) + p

def excess (e : ℕ) : ℕ := if occ_cut e ≠ 0 then excessOf (e / 11664) (e / 1296 % 9) (e / 144 % 9) (e / 16 % 9) (occ_cut e) else 2 ^ 62

@[code] theorem excess_table : Table excess 104976 := ⟨⟩

/-- `2 ^ 62` stands for infinity. -/
@[code] def affine (N θ x : ℕ) : ℕ := if N ≤ 2 ^ 62 / (θ + 1) then N * θ + x else 2 ^ 62

def topSum (N : ℕ) (θ x : ℕ → ℕ) : ℕ := let f := once fun e => affine N (θ e) (x e); minU 15 f

@[code] def binom (k n : ℕ) : ℕ := foldU 9 (once fun i r => if i < k then r * (n - i) / (i + 1) else r) 1

def capOf (G m : ℕ) : ℕ := topSum (binom (G % 9) m) (fun e => occ_cut (16 * G + e)) fun e => excess (16 * G + e)

def caps (e : ℕ) : ℕ := if occ_cut (16 * (e / 160)) = 0 then 2 ^ 62 else capOf (e / 160) (e % 160)

@[code] theorem caps_table : Table caps 1049760 := ⟨⟩

@[code] def cap (g k i m p : ℕ) : ℕ := caps (160 * group g k i p + m)

/-- Bounds the sum of any `m` of the 441 values. -/
def top (v : ℕ → ℕ) (m : ℕ) : ℕ := if m = 0 then 0 else
  let v := memo 441 v
  let bit := once fun e θ => let t := θ + pow2 (44 - e); if m ≤ ∑ j ∈ range 441, min 1 (v j + 1 - t) then t else θ
  let θ := foldU 9 (once fun i θ => foldU 5 (fun j => bit (5 * i + j)) θ) 0
  m * θ + ∑ j ∈ range 441, (v j - θ)

/-! ### Finer caps: each set of unknown sites is charged to the farthest one, which has a budget -/

@[code] def floorOf (κ e : ℕ) : ℕ := occ_knob (254 + κ) * pow2 e

def bigs : Buckets := buckets 12 2 nReps id fun j => 144 * j + (if floorOf (repKind j) 0 / repStab j < repWt j then repKind j else 143) % 144

@[code] def bigRep (t : ℕ) : ℕ := bigs.item t / 144

@[code] def nBigs : ℕ := bigs.start 143

def legCode (e : ℕ) : ℕ := let F := repFig (bigRep (e / 8 / 64)); let u := e / 8 % 64
  if Has F.m (u % 8) ∧ Has F.m (e % 8) then codeOf (turn (u / 8) (F.pos (e % 8) - F.pos (u % 8))) else 5141

@[code] theorem legCode_table : Table legCode (512 * nBigs) := ⟨⟩

/-- `tag` is 64 on the `i` known sites, less than 32 on the free ones, and 32 for a missing leg. -/
def lastRank (tag : ℕ → ℕ) (i u : ℕ) : ℕ := let f l := tag (legCode (8 * u + l))
  if ∑ l ∈ range 8, f l / 64 = i then 31 - minU 7 (once f) else 32

/-- At `32 * j + y`: the most that `j` sites of rank at most `y` can collect. -/
def collect (v : ℕ → ℕ → ℕ) (T : ℕ → ℕ) (e : ℕ) : ℕ := let y := e % 32
  if e < 32 then 0 else max (if y = 0 then 0 else T (e - 1)) (min (2 ^ 62) (T (e - 32 - min 1 (y % 31)) + v (e / 32 - 1) y))

def fineCap (tag : ℕ → ℕ) (k i p m : ℕ) : ℕ :=
  let κ := 16 * k + (i + p); let a := bigs.start κ; let N := bigs.size κ
  let last := memo (64 * N) fun u => lastRank tag i (64 * a + u)
  let hits := memo (32 * N) fun e => ∑ u ∈ range 64, if last (64 * (e / 32) + u) = e % 32 then 1 else 0
  let exc := memo 512 fun e => ∑ t ∈ range N, let c := hits (32 * t + e / 16)
    if c = 0 then 0 else (repWt (bigRep (a + t)) - floorOf κ (e % 16) / repStab (bigRep (a + t))) * c
  memoRec (32 * m + 32) (collect fun j y => topSum (binom (p - 1) j) (floorOf κ) fun e => exc (16 * y + e)) (32 * m + 31)

/-! ### Light clusters: only their number and their pair marginals are used -/

/-- `l = 1` selects the light shapes, and `l = 0` all of them. -/
@[code] def tailWt (l s : ℕ) : ℕ := if l = 1 ∧ isHeavy s then 0 else wt s

def overSize (k : ℕ) (f : ℕ → ℕ) : ℕ := let a := first k; ∑ s ∈ range (first (k + 1) - a), f (a + s)

def radius (c : ℕ) : ℕ := c * c + c + 4

def tier (s : ℕ) : ℕ := if Boxed 4 s then 0 else if Boxed 6 s then 1 else 2

@[code] theorem tier_table : Table tier nShapes := ⟨⟩

@[code] def tailTheta (h e : ℕ) : ℕ := if e = 0 then 0 else pow2 (e + if h = 0 then 8 else 4)

def lightOver (h c θ : ℕ) : ℕ := 8 * (2 * h + 4) * overSize (2 * h + 4) fun s => if tier s = c then tailWt 1 s - θ / stab s else 0

@[code] def tailExcess (h c e : ℕ) : ℕ := tabled 192 (fun i => lightOver (i % 4) (i / 4 / 16) (tailTheta (i % 4) (i / 4 % 16))) (4 * (16 * c + e) + h)

@[code] def tailMass (h : ℕ) : ℕ := sumU 3 (tailExcess h · 0)

/-- Bounds the mass of any `N` light clusters of size `2 * h + 4` and tier `c` with a common site. -/
@[code] def tierCap (h c N : ℕ) : ℕ := topSum N (tailTheta h) (tailExcess h c)

/-- The least number of rows and columns that `n` sites can occupy. -/
@[code] def girth (n : ℕ) : ℕ := ∑ s ∈ range 10, if s * s < 4 * n then 1 else 0

/-- The number of other sites that can share a cluster of tier `c` with `n` given ones. -/
@[code] def elbow (c n : ℕ) : ℕ := let w := 4 * radius c + 4 - girth n; w * w / 4 - n

def tailCap (h p m : ℕ) (N : ℕ → ℕ) : ℕ := let n := binom p m; ∑ c ∈ range 3, tierCap h c (n * N (elbow c (p + 1)))

/-- The class of an offset.  The long ones share three classes. -/
def ring (d : Plane) : ℕ :=
  let x := max d.1.natAbs d.2.natAbs; let r := x * (x + 1) / 2 + min d.1.natAbs d.2.natAbs; min r (15 + r % 3)

@[code] def ringAt (q) := delta% ring (whole q)

@[code] theorem ring_code (d) : ring d = ringAt (parts d) := by_parts ..

def turns (d : Plane) (r : ℕ) : ℕ := (if ring d = r then 1 else 0) * ∑ o ∈ range 8, if turn o d = d then 1 else 0

def turnWord (e : ℕ) : ℕ := ofLanes 10 6 <| once fun l => turns (offset (e % 8192)) (6 * (e / 8192) + l)

@[code] theorem turnWord_table : Table turnWord 24576 := ⟨⟩

def pairWord (e : ℕ) : ℕ := let X := Src.xs (e / 3); let Y := Src.ys (e / 3); let k := legs (e / 3); let c := memo k fun i => nib X i + 256 * nib Y i
  ∑ i ∈ range k, let a := 8192 * (e % 3) + (ORG - c i); ∑ j ∈ range k, turnWord (a + c j)

@[code] theorem pairWord_table : Table pairWord (3 * nShapes) := ⟨⟩

def throughOf (l k r : ℕ) : ℕ := overSize k fun s => tailWt l s * getLane 10 (pairWord (3 * s + r / 6)) r

/-- Bounds the mass of the `k`-clusters through two sites, if their offset has class `r`. -/
@[code] def through (l k r : ℕ) : ℕ := tabled 396 (fun e => throughOf (e % 2) (e / 2 % 11) (e / 2 / 11)) (2 * (11 * r + k) + l)

@[code] def pairUnit (h : ℕ) : ℕ := occ_knob (2 * h + 5) + 1

/-- `through 1`, in each size's unit. -/
def profile (c : ℕ) : ℕ := foldU 4 (fun h r => max r (through 1 (2 * h + 4) (ring (offset c)) / pairUnit h)) 0 + 1

@[code] theorem profile_table : Table profile 5141 := ⟨⟩

/-! ### The pairs that are peeled off 4-clusters -/

/-- The pairing of four legs that joins `i` to `j`. -/
def joining (i j : ℕ) : ℕ := i + j - 3 + (3 - (i + j))

def quadCoef (s p i : ℕ) : ℝ := (Src.raw 4 s ((p + i) % 3) - 2 ^ 30) / 2 ^ 39

def quadSq (α β γ : ℝ) : ℝ := 6 * (α ^ 2 + β ^ 2 + γ ^ 2) + 3 * (α + β + γ) ^ 2

@[code, irreducible] def spare (s p : ℕ) : ℕ := sealed <|
  let a := ∑ i ∈ range 5, Src.raw 4 s ((p + (i - 2)) % 3)
  (1774 * (a - 5 * 2 ^ 30 + (5 * 2 ^ 30 - a)) / stab s - 511 * (fineWt s - 32)) / 1536 + 1

def QuadChecks : Prop := ∀ s < nShapes, legs s = 4 → ∀ p < 4, let f := quadCoef s p
  |3 * f 0 + f 1 + f 2| * √3 ≤ √(quadSq (f 0) (f 1) (f 2)) + 3 * (stab s * (spare s p / 2 ^ 40))

def overPairs (r : ℕ) (f : ℕ → ℕ → ℕ → ℕ) : ℕ := overSize 4 fun s => let p i : Plane := (nib (Src.xs s) i, nib (Src.ys s) i)
  ∑ i ∈ range (legs s), ∑ j ∈ range (legs s), if ring (p j - p i) = r then turns (p j - p i) r * f s i j else 0

def spares (r : ℕ) : ℕ := overPairs r fun s i j => spare s (joining i j)

@[code] theorem spares_table : Table spares 18 := ⟨⟩

@[code] def extra (c : ℕ) : ℕ := spares (ring (offset c))

/-! ### One step of the walk.  The claims are relative to the probability that all the sites are empty, if that is above 0.51. -/

@[code] def entry (r β : ℕ) : ℕ := occ_claim (80 * r + β) % 2 ^ 23 + 1

/-- The zone with which an entry is checked. -/
@[code] def plan (r β : ℕ) : ℕ := occ_claim (80 * r + β) / 2 ^ 23

/-- The claim for `a` ket and `b` bra ends. -/
@[code] def lim (a b : ℕ) : ℕ := if a < 160 ∧ b / 2 < 80 then entry a (b / 2) else 2 ^ 23

/-- The claim for two ends that aren't neighbours, against `b` ends. -/
@[code] def far (b : ℕ) : ℕ := if b / 2 < 80 ∧ plan 160 (b / 2) = 8 then entry 160 (b / 2) else 2 ^ 23

/-- Bounds the mass of the hops that land next to a given site. -/
def nearMass : ℕ := occ_knob 0

@[code] def gainUp (k j r : ℕ) : ℕ := if j = 1 ∨ j + 1 = k ∨ k = 4 ∧ j = 2 then r - 27698 * r / 65536 else r

@[code] def clip (w c : ℕ) : ℕ := if c < 2 ^ 62 then min w c else w

/-- By how much a moment may exceed the total mass `w` and still be used. -/
def leeway (n w : ℕ) : ℕ := if n < occ_knob 10 then 3 * w else 0

def pascal (e : ℕ) : ℕ := binom (e % 10) (e / 10)

@[code] theorem pascal_table : Table pascal 100 := ⟨⟩

/-- The coefficients with which the functions `p.choose (d q)`, on `q ≤ p`, cover `f p`. -/
def level (d f T : ℕ → ℕ) (q : ℕ) : ℕ := f q - ∑ r ∈ range q, T r * pascal (10 * q + d r)

def ten (n : ℕ) (f : ℕ → ℕ) := let f := once fun q => if q ≤ n then f q else 0; (f 0, f 1, f 2, f 3, f 4, f 5, f 6, f 7, f 8, f 9)

def ofTen (t : ℕ × ℕ × ℕ × ℕ × ℕ × ℕ × ℕ × ℕ × ℕ × ℕ) (q : ℕ) : ℕ := let s := t.2.2.2.2.2
  if q < 5 then if q < 2 then if q < 1 then t.1 else t.2.1 else if q < 3 then t.2.2.1 else if q < 4 then t.2.2.2.1 else t.2.2.2.2.1
  else if q < 7 then if q < 6 then s.1 else s.2.1 else if q < 8 then s.2.2.1 else if q < 9 then s.2.2.2.1 else s.2.2.2.2

/-- Bounds the integral of `f p`, if `p ≤ n < 10`, the total mass is `w`, and `c q` caps the integral of `p.choose q`, or for `μ < q` the mass of `q ≤ p`. -/
def layers (μ n w s : ℕ) (c f : ℕ → ℕ) : ℕ :=
  let v := memo (n + 1) fun q => if q = 0 then w else clip (w + s) (c q)
  let d q := if q ≤ μ ∧ v q < w + s then q else 0
  let g := memoRec (n + 1) (level d f)
  ∑ q ∈ range (n + 1), (if d q = 0 then min w (v q) else v q) * g q

/-- A separate function, since Lean can't elaborate a recursive table inside another. -/
@[code] def layersAt (μ n w s c f) := layers μ n w s (ofTen c) (ofTen f)

def cake (μ n w s : ℕ) (c f : ℕ → ℕ) : ℕ := let f := once f; if n = 0 then w * f 0 else layersAt μ n w s (ten n c) (ten n f)

/-- The light clusters, if the profile of the other `m` ket ends is at most `1024 * Φ`. -/
@[code] def tailsOf (m b Φ : ℕ) : ℕ := ∑ h ∈ range 4, let w := tailMass h
  let n := min m (2 * h + 3); let mean := 1024 * Φ * pairUnit h
  let c := memo (n + 1) fun p => if p < 2 then mean else min (mean / p) (tailCap h p m (binom (2 * h + 3 - p)))
  let f := once fun p =>
    gainUp (2 * h + 4) (1 + p) (if b = 0 ∧ p = 2 * h + 1 ∧ far (m - p) < lim (m - p) 2 then far (m - p) else lim (m - p) (b + (2 * h + 3 - p)))
  let slope := foldU 8 (once fun i r => let p := i + 2; if p ≤ n ∧ mean < w + leeway (m + b) w ∧ mean / p ≤ c p then max r (f 0 + (f p - f 0) / p + 1) else r) 0
  cake 1 n w (leeway (m + b) w) c (fun p => max (f p) (if p = 1 then slope else 0)) +
  if b = 0 then clip w (tailCap h (2 * h + 1) m (· * 2)) * (lim (m - (2 * h + 1)) 2 - far (m - (2 * h + 1))) else 0

@[code] def tails (m b Φ : ℕ) : ℕ :=
  if m < 10 ∧ b < 32 ∧ Φ < 64 then tabled 20480 (fun e => tailsOf (e / 64 / 32) (e / 64 % 32) (e % 64)) (64 * (32 * m + b) + Φ) else tailsOf m b Φ

@[code] def up (a : ℕ) : ℕ := a / 2 ^ 32 + 1

@[code] def upSq (a f : ℕ) : ℕ := (a * f / 2 ^ 20 + 1) * f / 2 ^ 4 + 1

/-! The ket ends are the known sites `A`, with root `x`, and `m` unknown ones.  There are `b` bra ends, and `get` bounds the children.
`E h B` is the mass of the heavy clusters of size `2 * h + 4` whose known sites are exactly `B`, and `E₁` weights it by the number of unknown ones.
`U h B p` is a finer cap. -/

section
variable (E E₁ : ℕ → ℕ → ℕ) (U get : ℕ → ℕ → ℕ → ℕ) (P : ℕ → ℕ) (g A x m b : ℕ)

def pairStep : ℕ :=
  let R := A - pow2 x
  let any := get R m (b + 1)
  let hop := if b = 1 then min any (far (size R + m)) else any
  let F b := if m = 0 then 0 else get R (m - 1) b
  let f := F b; let f' := F (b + 2)
  let u := once fun i => up (P i * get (R - pow2 i) m b + P (10 + i) * get (R - pow2 i) m (b + 2))
  let S := overBits R u + up (P 30 * f + P 31 * f')
  let Q := overBits R (fun i => u i * u i) + (upSq (P 33) f + upSq (P 34) f')
  min (P 35) nearMass * (any - hop) + (2 ^ 32 * Tab.sqrtUp (S * S + 2 * Q) + P 35 * hop - P 30 * min hop (4 * f / 7))

def bigStep : ℕ := overSubs A fun B => if Has B x then ∑ h ∈ range 3, if E h B = 0 then 0 else
  cake 9 (min m (2 * h + 4 - size B)) (E h B) (leeway (m + b) (E h B)) (fun p => if p = 1 then E₁ h B else min (cap g (2 * h + 4) (size B) m p) (U h B p)) fun p =>
    gainUp (2 * h + 4) (size B + p) (get (A - B) (m - p) (b + (2 * h + 4 - (size B + p)))) else 0

def step : ℕ := (pairStep get P A x m b + (bigStep E E₁ U get g A x m b +
  tails (size A + m - 1) b ((overBits (A - pow2 x) (fun i => P (20 + i)) + P 32) / 1024 + 1))) / 2 ^ 40 + 1

end

/-! ### The walk on `n` known sites `K` and some unknown ones -/

section
variable (K : Fig) (n g : ℕ)

def Fig.spot (x j : ℕ) : Plane := K.pos x + offset (hop j)

/-- Not 0 if `p` is near one of the first `n` sites. -/
def blocked (p : Plane) : ℕ := ∑ i ∈ range n, if Near g (p - K.pos i) then 1 else 0

@[code] def blockedAt (q) := delta% blocked K n g (whole q)

@[code] theorem blocked_code (p) : blocked K n g p = blockedAt K n g (parts p) := by_parts ..

@[code] def weight (t c : ℕ) : ℕ := if t = 0 then amp c else if t = 1 then extra c else if t = 2 then profile c
  else ((amp c + extra c) / 2 ^ 20 + 1) * ((if t = 3 then amp c else extra c) / 2 ^ 20 + 1)

/-- Seen from `x`: three weights of each site of `K`, five of `m` unknown sites, and the amplitude outside `K`. -/
@[code] def view (x m c : ℕ) : ℕ :=
  if c < 30 then if c % 10 < n then weight (c / 10) (codeOf (K.pos (c % 10) - K.pos x)) else 0
  else if c < 35 then top (fun j => if blocked K n g (K.spot x j) = 0 then weight (c - 30) (hop j) else 0) m
  else hops.cum 441 - ∑ i ∈ range n, weight 0 (codeOf (K.pos i - K.pos x))

@[code] def farness (B x c : ℕ) : ℕ := let p := K.pos x + offset c
  8192 * (1000 * blocked K n g p + overBits B fun i => let d := p - K.pos i; d.1.natAbs * d.1.natAbs + d.2.natAbs * d.2.natAbs) + c

def placeOf (key : ℕ → ℕ) (z : ℕ) : ℕ := ∑ j ∈ range 441, if key j < z then 1 else 0

@[code] def fineCapOf (B k p m : ℕ) : ℕ :=
  let x := minU 4 fun i => if Has B i then i else 4
  let key := memo 441 fun j => farness K n g B x (hop j)
  let tag := memo 5142 fun c => if c = 5141 then 32 else if Small (offset c) then
    if blocked K n g (K.pos x + offset c) = 0 then 31 - placeOf key (farness K n g B x c)
    else if overBits B (fun i => if K.pos x + offset c = K.pos i then 1 else 0) = 0 then 1024 else 64 else 0
  if Has B x then fineCap tag k (size B) p m else 2 ^ 62

/-- The key of the sites `B`, and of the `j`th other one if `j ≠ 0`. -/
@[code] def keyWith (j B : ℕ) : ℕ :=
  if j = 0 then (K.sub B).canon else if blocked K n g (K.spot 0 (j - 1)) = 0 then ((K.sub B).push n (K.spot 0 (j - 1))).canon else 0

/-- Möbius inversion in the first `l` sites, at `33 * (N - B) + 3 * l + h`. -/
def sieve (N : ℕ) (Z T : ℕ → ℕ) (e : ℕ) : ℕ :=
  let B := N - e / 33; let l := e % 33 / 3
  if l = 0 then look (16 * Z B + (2 * (e % 3) + 4)) else if T (e - 3) = 0 ∨ n < l then 0
  else T (e - 3) - if Has B (l - 1) then 0 else T (e - 3 - 33 * pow2 (l - 1))

def Worth (depth todo M A m β : ℕ) : Prop :=
  if A = K.m ∧ m = M then Has todo β else A ≤ K.m ∧ (A % 2 = 0 ∨ 4 < depth) ∧ n + M ≤ size A + m + depth ∧ 8 * todo / pow2 β % 16 ≠ 0
deriving Decidable

@[code] def worth (depth todo M A m β : ℕ) : Bool := Worth K n depth todo M A m β

def sweep (S : (ℕ → ℕ → ℕ → ℕ) → (A x m b : ℕ) → ℕ) (worth : (A m β : ℕ) → Bool) (depth m₀ β₀ : ℕ) (T : ℕ → ℕ) (e : ℕ) : ℕ :=
  let A := e / 16 % 1024; let m := e / 16384 + m₀; let b := 2 * (e % 16 + β₀) + (size A + m) % 2
  if worth A m (e % 16) ∧ m < 160 then
    let get := once fun (A, m, b) =>
      let i := 16384 * (m - m₀) + 16 * A + (b / 2 - β₀)
      if m₀ ≤ m ∧ β₀ ≤ b / 2 ∧ b / 2 < β₀ + 16 ∧ T i ≠ 0 then T i else lim (size A + m) b
    foldU 10 (once fun x r => if Has A x ∧ (A % pow2 x = 0 ∨ 4 < depth) then min r (S (fun A m b => get (A, m, b)) A x m b) else r) (lim (size A + m) b)
  else 0

/-- The entries `β₀ + β` of row `r` that remain to be proved, as a mask.  Each attempt goes deeper. -/
@[code] def solve (M r β₀ : ℕ) : ℕ :=
  let all := ∑ β ∈ range 16, if plan r (β + β₀) = g then pow2 β else 0
  if all = 0 ∨ M ≠ 0 ∧ 5 < n then all else
  let m₀ := if n = 1 then M else 0; let w := pow2 n; let N := (if M = 0 then 0 else w * 441) + K.m
  let Z := memo (N + 1) fun c => keyWith K n g (c / w) (c % w)
  let E := memoRec (33 * N) (sieve n N Z)
  let E h B := E (33 * (N - B) + (3 * n + h))
  let E₁ := memo (96 * (M - m₀ + 1)) fun e => if e / 3 % 32 < w then top (fun j => E (e % 3) (w * (j + 1) + e / 3 % 32)) (e / 96 + m₀) else 0
  let P := memo (360 * (M - m₀ + 1)) fun e => if e / 36 % 10 < n then view K n g (e / 36 % 10) (e / 360 + m₀) (e % 36) else 0
  let fine t := if t = 4 ∧ β₀ = 0 ∧ 8 < n + M ∧ 0 < M ∧ M < 22 then min (M - m₀) (occ_knob 3) + 1 else 0
  let S t (U : ℕ → ℕ) get A x m := step E (fun h B => E₁ (96 * (m - m₀) + (3 * B + h)))
    (fun h B p => if M - m < fine t then U (8 * (3 * (32 * (M - m) + B) + h) + p) else 2 ^ 62) get (fun c => P (360 * (m - m₀) + (36 * x + c))) g A x m
  let last := 16384 * (M - m₀) + 16 * K.m
  flip (foldU 5) all <| once fun t todo => if todo = 0 then 0 else
    let U := memo (768 * fine t) fun e => let B := e / 8 / 3 % 32; let k := 2 * (e / 8 % 3) + 4; let m := M - e / 8 / 3 / 32
      if 0 < B ∧ B < w ∧ 1 < e % 8 ∧ e % 8 ≤ min m (k - size B) then fineCapOf K n g B k (e % 8) m else 2 ^ 62
    let T := memoRec (last + 16) (sweep (S t U) (worth K n (2 * t) todo M) (2 * t) m₀ β₀)
    ∑ β ∈ range 16, if Has todo β ∧ ¬(T (last + β) ≠ 0 ∧ T (last + β) < entry r (β + β₀)) then pow2 β else 0

/-! ### The search through all sets that are connected by the moves of zone 7 or 8 -/

@[code] def test : ℕ := ∑ a ∈ range 11, if a = n ∨ 2 * n ≤ a then solve K n g (a - n) a 0 else 0

/-- Of all the rooted images of a set, only that with the least score is tested. -/
def points (c : ℕ) : ℕ := let x := (offset c).1.natAbs; let y := (offset c).2.natAbs; 65536 * (200 - (x * x + y * y)) + c * c * c % 65521

@[code] theorem points_table : Table points 5141 := ⟨⟩

@[code] def score (x o : ℕ) : ℕ := ∑ i ∈ range n, points (codeOf (turn o (K.pos i - K.pos x)))

def beaten (s i : ℕ) : ℕ := s - score K n (i % n) (i / n)

@[code] def visit : ℕ := let s := score K n 0 0
  if foldU 16 (once fun i r => if r = 0 then beaten K n s (if i < 9 then (i + 1) % n else (i - 8) * n) else r) 0 = 0 ∧
    ∑ i ∈ range (8 * n), beaten K n s i = 0 then test K n g else 0

def move (t : ℕ) : Plane := (t % 3 - 1, t / 3 % 3 - 1)

def Fig.next (t : ℕ) : Plane := K.pos (t / 9) + move t

@[code] def fresh (t : ℕ) : Bool := Near g (move t) ∧ blocked K (t / 9) g (K.next t) = 0 ∧ blocked K n 0 (K.next t) = 0

@[code] def grow (t c : ℕ) : ℕ := let F := K.push n (K.next t); if c = 0 then F.xs else F.ys

end

/-- The candidates before `90 - e` are decided.  The path `u` assigns the work to a task. -/
@[code] def search : (e xs ys w g task : ℕ) → ℕ
  | 0, _, _, _, _, _ => 1
  | e + 1, xs, ys, w, g, task => let t := 90 - e; let n := w % 16; let u := w / 16; let K : Fig := ⟨xs, ys, pow2 n - 1⟩
    if 5 ≤ n ∧ u % 251 ≠ task then 0
    else if 9 * n ≤ t ∨ 2 * g ≤ n + 6 then if u % 251 = task then visit K n g else 0
    else search e xs ys w g task + if fresh K n g t then
      search e (grow K n t 0) (grow K n t 1) (16 * (if 5 ≤ n then u else 91 * u + t) + (n + 1)) g task else 0

def seed : Fig := ⟨32, 32, 1⟩

/-! ### Two ends, by their offset -/

/-- Improving claims for two ends, on the same side if `i ≤ 10` is even and on opposite sides if it is odd.  Row 11 marks the neighbours. -/
def two (i : ℕ) (d : Plane) : ℕ := if d = 0 then 0 else occ_two (8192 * i) + if Small d then occ_two (8192 * i + codeOf d) else 0

def hopTo (i r : ℕ) (d : Plane) : ℕ := ∑ j ∈ range 441, amp (hop j) * if Small (offset (hop j)) then two i (d - offset (hop j)) else r

@[code] def twoAt (i q) := delta% two i (whole q)
@[code] def hopAt (i r q) := delta% hopTo i r (whole q)

@[code] theorem two_code (i d) : two i d = twoAt i (parts d) := by_parts ..
@[code] theorem hopTo_code (i r d) : hopTo i r d = hopAt i r (parts d) := by_parts ..

def freeLeg (i j : ℕ) : ℕ := if i * j ≠ 0 then 0 else if i + j = 1 then 2 else 1

/-- Bounds the child that is left when legs `i` and `j` of a 4-cluster close the only two ends. -/
@[code] def leftPair (n s i j : ℕ) : ℕ := let p i : Plane := (nib (Src.xs s) i, nib (Src.ys s) i); let d := p (freeLeg i j) - p (6 - i - j - freeLeg i j)
  foldU 8 (once fun o r => max r (two n (turn o d))) 0

def relay (e : ℕ) : ℕ := overPairs (e % 18) fun s i j => wt s * gainUp 4 2 (leftPair (2 * (e / 18)) s i j)

@[code] theorem relay_table : Table relay 90 := ⟨⟩

/-- Bounds the chance that a site is occupied, if that at offset `d` is empty. -/
def busy (d : Plane) : ℕ := 3 * ∑ j ∈ range 441, amp (hop j) * gainUp 2 1 (if offset (hop j) = d then 0 else two 10 (offset (hop j))) +
  ∑ h ∈ range 4, through 0 (2 * h + 4) 0 * lim 0 (2 * h + 4)

/-- The step from row `i` to row `i + 1`, without the pair that joins the ends. -/
def rest (i : ℕ) (d : Plane) : ℕ := hopTo i (lim (i % 2) (2 - i % 2)) d + i % 2 * (7 * (spares (ring d) * lim 0 2 / 4 + 1)) + ∑ h ∈ range 4, let k := 2 * h + 4
  through 0 k 0 * gainUp k 1 (lim (i % 2) (k - i % 2)) + i % 2 * if h = 0 then relay (18 * (i / 2) + ring d) else through 0 k (ring d) * gainUp k 2 (lim 0 (k - 2))

def TwoChecks : Prop := lim 0 2 ≤ occ_two 0 ∧
  ∀ j < 441, ∀ i < 10, let d := offset (hop j); d ≠ 0 → let r := rest i d
    (r + i % 2 * (3 * gainUp 2 1 (amp (hop j)) * lim 0 0)) / 2 ^ 40 < two (i + 1) d ∧
    (i = 9 → hopTo 11 1 d ≤ nearMass ∧ two 9 d < lim 1 1 ∧ two 10 d < lim 2 0 ∧
      (Near 8 d → two 11 d ≠ 0 ∧ r / 2 ^ 40 + occ_knob 2 < amp (hop j) / 151349 ∧ busy d / 2 ^ 40 + occ_knob 1 < 2 ^ 22))

@[code] def knob (i : ℕ) : ℝ := occ_knob i / 2 ^ 22

/-- Bounds the probability that `n` sites in at least `s` rows and columns are empty.  One more is empty with probability at least `knob 1`,
and a bond is full with amplitude at least `knob 2`. -/
@[code] def vac (n s : ℕ) : ℝ := knob (12 + (11 * n + s))

@[code] def empty (n : ℕ) : ℝ := vac (min n 21) (girth (min n 21))

def HoleChecks : Prop := knob 1 ≤ 1 ∧ 1 ≤ vac 0 0 ∧ ∀ n < 21, ∀ s < 11, ∀ t < 3,
  0.51 ≤ vac (n + 1) s * knob 1 ^ (t + 2) ∧ vac n (s - t) ≤ vac (n + 1) s * (1 + knob 2 ^ 2 * ∑ i ∈ range (t + 2), knob 1 ^ (i + 1))

/-! ### The check -/

@[code] def planned (a b : ℕ) : Bool := let g := plan a (b / 2)
  if a = 0 then b = 0 ∧ 2 ^ 22 < lim 0 0 else a + b = 2 ∨ if g < 7 then a * g < MM else g < 9 ∧ a + 6 ≤ 2 * g ∧ b / 2 < 16

def Checks : Prop := (RepChecks ∧ TwoChecks ∧ HoleChecks ∧ QuadChecks) ∧ (∀ e < 502, search 91 seed.xs seed.ys 1 (e % 2 + 7) (e / 2) = 0) ∧
  (∀ a < 161, let m := if a = 160 then 1 else a - 1; ∀ g < 9, ∀ i < 5, g < 7 ∨ a = 160 → solve seed 1 g m a (16 * i) = 0) ∧
  ∀ a < 160, ∀ b < 160, (claim a b = 2 ^ 22 ∨ a < 100 ∧ b < 100 ∧ ((a + b) % 2 = 0 → empty (a + b) * lim a b ≤ claim a b)) ∧
    ((a + b) % 2 = 0 → lim a b = 2 ^ 23 ∨ planned a b ∨ planned b a ∧ lim b a = lim a b)

end
end MC.Occ
end

section -- Occ.Fig
/-! Masks, congruence, and why `canon` decides it. -/

namespace MC.Occ
open Dimer Finset Ex
noncomputable section

variable {m n i j B e o : ℕ} {D : Finset ℕ} {F G : Fig} {d : Plane} {P Q : Finset Plane}

@[simp] theorem has_iff : Has m i ↔ i ∈ bits m := .rfl

theorem mem_bits : i ∈ bits m ↔ m.testBit i := by simp [bits]

theorem sum_bits (m) : ∑ i ∈ bits m, 2 ^ i = m := bits.symm_apply_apply m

theorem bits_eq : bits m = D ↔ m = ∑ i ∈ D, 2 ^ i := bits.eq_symm_apply.symm

@[simp] theorem bits_eq_empty : bits m = ∅ ↔ m = 0 := bits_eq

@[simp] theorem bits_pow : bits (2 ^ i) = {i} := bits_eq.2 (sum_singleton _ _).symm

theorem bits_ones : bits (2 ^ n - 1) = range n := by ext; /-> ⊢ a✝ ∈ bits (2 ^ n - 1) ↔ a✝ ∈ range n -/ simp [mem_bits]

theorem bits_lt (h : m < 2 ^ n) : bits m ⊆ range n := fun _ l =>
  mem_range.2 ((Nat.pow_lt_pow_iff_right one_lt_two).1 ((Nat.ge_two_pow_of_testBit (mem_bits.1 l)).trans_lt h))

theorem le_of_bits (h : bits B ⊆ bits m) : B ≤ m := by rw [← sum_bits B, ← sum_bits m]; /-> ⊢ ∑ i ∈ bits B, 2 ^ i ≤ ∑ i ∈ bits m, 2 ^ i -/ exact sum_le_sum_of_subset h

theorem bits_sub (h : bits B ⊆ bits m) : bits (m - B) = bits m \ bits B := by
  have := sum_sdiff (f := (2 ^ ·)) h; simp only [sum_bits, bits_eq] at *; /-> this : ∑ x ∈ bits m \ bits B, 2 ^ x + B = m  ⊢ m - B = ∑ i ∈ bits m \ bits B, 2 ^ i -/ omega

theorem bits_add (h : i ∉ bits m) : bits (m + 2 ^ i) = insert i (bits m) := by rw [bits_eq, sum_insert h, sum_bits, add_comm]

theorem bits_half : i ∈ bits (m / 2) ↔ i + 1 ∈ bits m := by simp only [mem_bits, Nat.testBit_add_one]

theorem overBits_eq (h : m < 1024) (f) : overBits m f = ∑ i ∈ bits m, f i := by simp [overBits, inter_eq_right.2 (bits_lt (n := 10) h)]

theorem size_eq (h : m < 1024) : size m = #(bits m) := by simp [size, overBits_eq h]

theorem size_le (m) : size m ≤ 10 := by rw [size, overBits, ← card_filter]; /-> ⊢ #({i ∈ range 10 | Has m i}) ≤ 10 -/ exact card_filter_le ..

theorem size_half (h : m < 1024) : size m = size (m / 2) + m % 2 := by
  rw [size_eq h, ← inter_eq_right.2 (bits_lt (n := 11) (h.trans (by decide))), ← filter_mem_eq_inter, card_filter, sum_range_succ']
  --> ⊢ ((∑ k ∈ range 10, if k + 1 ∈ bits m then 1 else 0) + if 0 ∈ bits m then 1 else 0) = size (m / 2) + m % 2
  simp only [size, overBits, has_iff, bits_half, add_right_inj]
  --> ⊢ (if 0 ∈ bits m then 1 else 0) = m % 2
  obtain e | e := m.mod_two_eq_zero_or_one <;> simp [mem_bits, e]

def subs (m : ℕ) : Finset ℕ := {B ∈ range (m + 1) | bits B ⊆ bits m}

@[simp] theorem mem_subs : B ∈ subs m ↔ bits B ⊆ bits m := by simpa [subs] using le_of_bits

theorem subs_half : B ∈ subs m ↔ B / 2 ∈ subs (m / 2) ∧ B % 2 < m % 2 + 1 := by
  rw [mem_subs, mem_subs, subset_iff, subset_iff, ← Nat.and_forall_add_one, and_comm]
  --> ⊢ (∀ (n : ℕ), n + 1 ∈ bits B → n + 1 ∈ bits m) ∧ (0 ∈ bits B → 0 ∈ bits m) ↔ (∀ ⦃x : ℕ⦄, x ∈ bits (B / 2) → x ∈ bits (m / 2)) ∧ B % 2 < m % 2 + 1
  exact and_congr (by simp only [bits_half]) (by simp [mem_bits]; /-> ⊢ B % 2 = 1 → m % 2 = 1 ↔ B % 2 ≤ m % 2 -/ omega)

theorem overSubs_eq (h : m < 1024) (f) : overSubs m f = ∑ B ∈ subs m, f B := by
  simp only [overSubs, pow2_eq, subAt, tabledRec_eq]
  --> ⊢ ∑ t ∈ range (2 ^ size m), f (fixT (fun T e => 2 * T (1024 * (e / 1024 / 2) + e % 1024 / (e / 1024 % 2 + 1)) + e % 1024 % (e / 1024 % 2 + 1)) (1024 * m + t)) = ∑ B ∈ subs m, f B
  induction m using Nat.strong_induction_on generalizing f with | _ m ih =>
  --> ih : ∀ m_1 < m, m_1 < 1024 → ∀ (f : ℕ → ℕ), ∑ t ∈ range (2 ^ size m_1), f (fixT (fun T e => 2 * T (1024 * (e / 1024 / 2) + e % 1024 / (e / 1024 % 2 + 1)) + e % 1024 % (e / 1024 % 2 + 1)) (1024 * m_1 + t)) = ∑ B ∈ subs m_1, f B
  obtain rfl | p := m.eq_zero_or_pos
  --> ih : ∀ m < 0, m < 1024 → ∀ (f : ℕ → ℕ), ∑ t ∈ range (2 ^ size m), f (fixT … (1024 * m + t)) = ∑ B ∈ subs m, f B
  --> h : 0 < 1024  ⊢ ∑ t ∈ range (2 ^ size 0), f (fixT … (1024 * 0 + t)) = ∑ B ∈ subs 0, f B
  · rw [size_eq h, bits_eq_empty.2 rfl, card_empty, pow_zero, sum_range_one, fixT]; /-> ⊢ f (2 * (fun j => if j < 1024 * 0 + 0 then fixT … j else 0) (1024 * ((1024 * 0 + 0) / 1024 / 2) + (1024 * 0 + 0) % 1024 / ((1024 * 0 + 0) / 1024 % 2 + 1)) + (1024 * 0 + 0) % 1024 % ((1024 * 0 + 0) / 1024 % 2 + 1)) = ∑ B ∈ subs 0, f B -/ simp [subs, sum_filter]
  --> p : m > 0
  have s := Nat.pow_le_pow_right two_pos (size_le m)
  --> s : 2 ^ size m ≤ 2 ^ 10
  rw [size_half h, pow_add, show 2 ^ (m % 2) = m % 2 + 1 by obtain e | e := m.mod_two_eq_zero_or_one <;> simp [e]] at s ⊢
  --> s : 2 ^ size (m / 2) * (m % 2 + 1) ≤ 2 ^ 10
  --> ⊢ ∑ t ∈ range (2 ^ size (m / 2) * (m % 2 + 1)), … = ∑ B ∈ subs m, f B
  refine .trans ?_ ((ih (m / 2) (by omega) (by omega) fun B => ∑ a ∈ range (m % 2 + 1), f (2 * B + a)).trans ?_)
  --> ⊢ … = ∑ t ∈ range (2 ^ size (m / 2)), ∑ a ∈ range (m % 2 + 1), f (2 * fixT (fun T e => 2 * T (1024 * (e / 1024 / 2) + e % 1024 / (e / 1024 % 2 + 1)) + e % 1024 % (e / 1024 % 2 + 1)) (1024 * (m / 2) + t) + a)
  · rw [Tab.sum_range_mul]
    --> ⊢ ∑ b ∈ range (2 ^ size (m / 2)), ∑ a ∈ range (m % 2 + 1), f (fixT … (1024 * m + ((m % 2 + 1) * b + a))) = …
    refine sum_congr rfl fun t l => sum_congr rfl fun a r => ?_
    --> t : ℕ;  l : t ∈ range (2 ^ size (m / 2));  a : ℕ;  r : a ∈ range (m % 2 + 1)
    --> ⊢ f (fixT … (1024 * m + ((m % 2 + 1) * t + a))) = …
    rw [mem_range] at l r
    --> l : t < 2 ^ size (m / 2);  r : a < m % 2 + 1
    have u : _ < 1024 := (Tab.mul_add_lt l r).trans_le ((mul_comm ..).trans_le s)
    --> u : (m % 2 + 1) * t + a < 1024
    rw [fixT]; simp only [Tab.div_mod u, Tab.div_mod r]
    --> ⊢ f ((2 * if 1024 * (m / 2) + t < 1024 * m + ((m % 2 + 1) * t + a) then … else 0) + a) = f (2 * fixT (fun T e => 2 * T (1024 * (e / 1024 / 2) + e % 1024 / (e / 1024 % 2 + 1)) + e % 1024 % (e / 1024 % 2 + 1)) (1024 * (m / 2) + t) + a)
    rw [if_pos (by rw [add_mul] at u; /-> u : m % 2 * t + 1 * t + a < 1024  ⊢ 1024 * (m / 2) + t < 1024 * m + ((m % 2 + 1) * t + a) -/ omega)]
  --> ⊢ ∑ B ∈ subs (m / 2), ∑ a ∈ range (m % 2 + 1), f (2 * B + a) = ∑ B ∈ subs m, f B
  rw [← sum_product']
  --> ⊢ ∑ x ∈ subs (m / 2) ×ˢ range (m % 2 + 1), f (2 * x.1 + x.2) = ∑ B ∈ subs m, f B
  refine sum_nbij' (fun p => 2 * p.1 + p.2) (fun B => (B / 2, B % 2)) ?_ ?_ ?_ (fun B _ => B.div_add_mod 2) fun _ _ => rfl <;>
    simp only [@subs_half m, mem_product, mem_range] <;> clear * - <;> grind

theorem minU_spec (n f) : ∃ r ≤ n, minU n f = f r ∧ ∀ i ≤ n, f r ≤ f i :=
  foldU_induct n (fun n s => ∃ r ≤ n, s = f r ∧ ∀ i ≤ n, f r ≤ f i) (by simp) fun n _ s ⟨r, h⟩ => ⟨if f r ≤ f (n + 1) then r else n + 1, by grind⟩

def Within (e : ℕ) (d : Plane) : Prop := -e ≤ d.1 ∧ d.1 ≤ e ∧ -e ≤ d.2 ∧ d.2 ≤ e

/-- Linear arithmetic in the plane, with some more facts. -/
scoped syntax "plane" "[" term,* "]" : tactic
macro_rules
  | `(tactic| plane [$t, $ts,*]) => `(tactic| (have := $t; revert this; plane [$ts,*]))
  | `(tactic| plane [$t]) => `(tactic| (have := $t; revert this; simp -failIfUnchanged only [Within, Short, Small, Prod.ext_iff, ite_prop_iff_or,
    Prod.fst_add, Prod.snd_add, Prod.fst_sub, Prod.snd_sub, Prod.fst_neg, Prod.snd_neg, Prod.fst_zero, Prod.snd_zero] <;> omega))

theorem MM_ge : 22 ≤ MM := by have := MM_cases; /-> this : lowerSide = true ∧ MM = 22 ∨ lowerSide = false ∧ MM = 128 -/ omega

theorem Within.turn (h : Within e d) (o) : Within e (turn o d) := by unfold Dimer.turn; /-> ⊢ Within e (have y := if o / 4 % 2 = 0 then d else Prod.swap d; (if o % 2 = 0 then y.1 else -y.1, if o / 2 % 2 = 0 then y.2 else -y.2)) -/ split_ifs <;> dsimp <;> plane [h]

def slot (p : Plane) : ℕ := if p.1 < 7 ∧ p.2 < 7 then (7 * p.1 + p.2).toNat else 49

def boardOf (P : Finset Plane) : ℕ := ∑ p ∈ P, 2 ^ slot p

structure Flush (e : ℕ) (P : Finset Plane) : Prop where
  box : ∀ p ∈ P, 0 ≤ p.1 ∧ 0 ≤ p.2 ∧ Within e p
  left : ∃ p ∈ P, p.1 = 0
  down : ∃ p ∈ P, p.2 = 0

theorem Flush.decode (h : Flush e P) (l : ∀ p ∈ P, slot p < 49) :
    bits (boardOf P) = P.image slot ∧ (P.image slot).image (fun i : ℕ => ((i / 7, i % 7) : Plane)) = P := by
  have (p) (m : p ∈ P) : ((slot p / 7, slot p % 7) : Plane) = p := by
    specialize l p m; unfold slot at *; /-> l : (if p.1 < 7 ∧ p.2 < 7 then (7 * p.1 + p.2).toNat else 49) < 49  ⊢ (↑(if p.1 < 7 ∧ p.2 < 7 then (7 * p.1 + p.2).toNat else 49) / 7, ↑(if p.1 < 7 ∧ p.2 < 7 then (7 * p.1 + p.2).toNat else 49) % 7) = p -/ split_ifs at * <;> plane [h.box p m]
  exact ⟨bits_eq.2 (sum_image fun p a q b e => by rw [← this p a, e, this q b]).symm, image_image.trans ((image_congr this).trans image_id)⟩

theorem Flush.board_inj (a : Flush 6 P) (b : Flush e Q) (h : boardOf P = boardOf Q) : P = Q := by
  have l (p) (m : p ∈ P) : slot p < 49 := by rw [slot, if_pos] <;> plane [a.box p m]
  have ⟨p, q⟩ := a.decode l
  --> p : bits (boardOf P) = image slot P;  q : image (fun i => (↑i / 7, ↑i % 7)) (image slot P) = P
  have ⟨r, s⟩ := b.decode fun q m => (Nat.pow_lt_pow_iff_right one_lt_two).1 <| (single_le_sum_of_canonicallyOrdered (f := (2 ^ slot ·)) m).trans_lt <| by
    --> q : Plane;  m : q ∈ Q  ⊢ ∑ j ∈ Q, 2 ^ slot j < 2 ^ 49
    rw [← boardOf, ← h, bits_eq.1 p]; /-> ⊢ ∑ i ∈ image slot P, 2 ^ i < 2 ^ 49 -/ exact Nat.geomSum_lt le_rfl (forall_mem_image.2 l)
  --> r : bits (boardOf Q) = image slot Q;  s : image (fun i => (↑i / 7, ↑i % 7)) (image slot Q) = Q
  rw [← q, ← p, h, r, s]

theorem flush_eq (n : m ≠ 0) (h : m < 1024) (w o) : ∃ r ∈ bits m, ∀ i ∈ bits m,
    (dig (flush w m o) i : ℤ) = if o = 0 then (dig w i - dig w r : ℤ) else -(dig w i - dig w r : ℤ) := by
  have b (i : ℕ) (a) := mem_range.1 (@bits_lt m 10 h i a)
  --> b : ∀ i ∈ bits m, i < 10
  have d (i) : dig w i < 64 := lane_lt ..
  have c (i) : mirror o (dig w i) < 64 := by have := d i; unfold mirror; /-> this : dig w i < 64  ⊢ (if o = 0 then dig w i else 63 - dig w i) < 64 -/ split <;> omega
  obtain ⟨r, -, e, l⟩ := minU_spec 9 fun i => mirror o (dig w i) + if Has m i then 0 else 64
  --> r : ℕ
  --> e : (minU 9 fun i => mirror o (dig w i) + if Has m i then 0 else 64) = mirror o (dig w r) + if Has m r then 0 else 64
  --> l : ∀ i ≤ 9, (mirror o (dig w r) + if Has m r then 0 else 64) ≤ mirror o (dig w i) + if Has m i then 0 else 64
  replace l (i : ℕ) (a : Has m i) := (l i (Nat.le_of_lt_succ (b i a))).trans_eq (add_eq_left.2 (if_pos a))
  --> l : ∀ (i : ℕ), Has m i → (mirror o (dig w r) + if Has m r then 0 else 64) ≤ mirror o (dig w i)
  have a : Has m r := by
    obtain ⟨i, a⟩ := nonempty_of_ne_empty (bits_eq_empty.not.2 n)
    --> i : ℕ;  a : i ∈ bits m
    by_contra n; /-> n : ¬Has m r  ⊢ False -/ exact ((l i a).trans_lt (c i)).not_ge (if_neg n ▸ le_add_self)
  refine ⟨r, a, fun i p => ?_⟩
  --> i : ℕ;  p : i ∈ bits m
  rw [dig, flush, e, lane_ofLanes fun i _ => tsub_lt_of_lt (c i), if_pos (b i p)]
  --> ⊢ ↑(mirror o (dig w i) - (mirror o (dig w r) + if Has m r then 0 else 64)) = …
  have := d i; have := d r; have := l i p
  --> this✝¹ : dig w i < 64;  this✝ : dig w r < 64
  --> this : (mirror o (dig w r) + if Has m r then 0 else 64) ≤ mirror o (dig w i)
  simp only [mirror, if_pos a] at this ⊢; /-> this : (if o = 0 then dig w r else 63 - dig w r) + 0 ≤ if o = 0 then dig w i else 63 - dig w i  ⊢ ↑((if o = 0 then dig w i else 63 - dig w i) - ((if o = 0 then dig w r else 63 - dig w r) + 0)) = … -/ split_ifs at * <;> omega

@[simp] theorem Fig.sub_m : (F.sub B).m = B := rfl

@[simp] theorem Fig.sub_sub : (F.sub m).sub B = F.sub B := rfl

/-- Distinct points, of extent at most `e`. -/
structure Fig.Ok (F : Fig) (e : ℕ) : Prop where
  ne : F.m ≠ 0
  lt : F.m < 1024
  le : e ≤ 15
  inj : Set.InjOn F.pos (bits F.m)
  near : ∀ i ∈ bits F.m, ∀ j ∈ bits F.m, Within e (F.pos i - F.pos j)

namespace Fig.Ok
variable (h : F.Ok e)
include h

theorem small (l : bits B ⊆ bits F.m) : B < 1024 := (le_of_bits l).trans_lt h.lt

theorem sub (l : bits B ⊆ bits F.m) (n : B ≠ 0) : (F.sub B).Ok e := ⟨n, h.small l, h.le, h.inj.mono l, fun i a j b => h.near i (l a) j (l b)⟩

theorem turned (o) : ∃ r ∈ bits F.m, ∃ s ∈ bits F.m, ∀ i ∈ bits F.m,
    (F.turned o).pos i = ((turn o (F.pos i - F.pos r)).1, (turn o (F.pos i - F.pos s)).2) := by
  obtain ⟨r, a, p⟩ := flush_eq h.ne h.lt (if o / 4 % 2 = 0 then F.xs else F.ys) (o % 2)
  --> r : ℕ;  a : r ∈ bits F.m
  --> p : ∀ i ∈ bits F.m, ↑(dig (flush (if o / 4 % 2 = 0 then F.xs else F.ys) F.m (o % 2)) i) = if o % 2 = 0 then ↑(dig (if o / 4 % 2 = 0 then F.xs else F.ys) i) - ↑(dig (if o / 4 % 2 = 0 then F.xs else F.ys) r) else -(↑(dig (if o / 4 % 2 = 0 then F.xs else F.ys) i) - ↑(dig (if o / 4 % 2 = 0 then F.xs else F.ys) r))
  obtain ⟨s, b, q⟩ := flush_eq h.ne h.lt (if o / 4 % 2 = 0 then F.ys else F.xs) (o / 2 % 2)
  --> s : ℕ;  b : s ∈ bits F.m
  --> q : ∀ i ∈ bits F.m, ↑(dig (flush (if o / 4 % 2 = 0 then F.ys else F.xs) F.m (o / 2 % 2)) i) = if o / 2 % 2 = 0 then ↑(dig (if o / 4 % 2 = 0 then F.ys else F.xs) i) - ↑(dig (if o / 4 % 2 = 0 then F.ys else F.xs) s) else -(↑(dig (if o / 4 % 2 = 0 then F.ys else F.xs) i) - ↑(dig (if o / 4 % 2 = 0 then F.ys else F.xs) s))
  refine ⟨r, a, s, b, fun i m => Prod.ext ((p i m).trans ?_) ((q i m).trans ?_)⟩ <;>
    by_cases c : o / 4 % 2 = 0 <;> simp only [turn, c, ↓reduceIte] <;> rfl

end Fig.Ok

variable [World] {S X Y : Finset Pt} {x y v : Pt}

def Cong (S X : Finset Pt) : Prop := ∃ o v, S.image (mov o v) = X

/-- The number of symmetries that take `S` to `X`. -/
def cnt (S X : Finset Pt) : ℕ := ∑ o ∈ range 8, ∑ v, if S.image (mov o v) = X then 1 else 0

theorem Cong.symm : Cong S X → Cong X S := fun ⟨o, v, e⟩ => ⟨_, _, by rw [← mov_inv o v, ← e]; /-> ⊢ image (⇑(mov o v)⁻¹) (image (⇑(mov o v)) S) = S -/ simp [image_image]⟩

theorem Cong.right (h : Cong X Y) (S) : cnt S X = cnt S Y := by
  obtain ⟨g, w, rfl⟩ := h
  --> g : ℕ;  w : ZMod World.L × ZMod World.L  ⊢ cnt S X = cnt S (image (⇑(mov g w)) X)
  refine .trans ?_ (sum_mul_mov g w fun e => if S.image e = _ then 1 else 0)
  --> ⊢ cnt S X = ∑ g_1 ∈ range 8, ∑ v, if image (⇑(mov g w * mov g_1 v)) S = image (⇑(mov g w)) X then 1 else 0
  simp only [cnt, Equiv.Perm.coe_mul, ← image_image, (image_injective (mov g w).injective).eq_iff]

theorem Cong.left (h : Cong X Y) (S) : cnt X S = cnt Y S := by
  obtain ⟨g, w, rfl⟩ := h
  --> g : ℕ;  w : ZMod World.L × ZMod World.L  ⊢ cnt X S = cnt (image (⇑(mov g w)) X) S
  simp only [cnt, image_image]; /-> ⊢ (∑ o ∈ range 8, ∑ v, if image (⇑(mov o v)) X = S then 1 else 0) = ∑ x ∈ range 8, ∑ x_1, if image (⇑(mov x x_1) ∘ ⇑(mov g w)) X = S then 1 else 0 -/ exact (sum_mov_mul g w fun e => if X.image e = _ then 1 else 0).symm

theorem cnt_ne_zero : cnt S X ≠ 0 ↔ Cong S X := by
  simp only [cnt, ← Nat.pos_iff_ne_zero, sum_pos_iff]
  --> ⊢ (∃ x ∈ range 8, ∃ x_1 ∈ univ, 0 < if image (⇑(mov x x_1)) S = X then 1 else 0) ↔ Cong S X
  refine ⟨fun ⟨o, _, v, _, e⟩ => ⟨o, v, (ite_ne_right_iff.1 e.ne').1⟩, fun ⟨o, v, e⟩ => ⟨o % 8, by grind, v, mem_univ _, ?_⟩⟩
  --> x✝ : Cong S X;  o : ℕ;  v : ZMod World.L × ZMod World.L;  e : image (⇑(mov o v)) S = X
  --> ⊢ 0 < if image (⇑(mov (o % 8) v)) S = X then 1 else 0
  rw [if_pos (.trans (image_congr fun _ _ => by simp [mov_apply]) e)]; /-> ⊢ 0 < 1 -/ decide

theorem cnt_comm (S X) : cnt S X = cnt X S := by
  by_cases h : Cong S X
  --> h : Cong S X
  · rw [h.left, h.right]
  --> h : ¬Cong S X
  · rw [cnt_ne_zero.not_right.2 h, cnt_ne_zero.not_right.2 (mt Cong.symm h)]

theorem sum_cnt (S) (f : Finset Pt → ℕ) : ∑ X, cnt S X * f X = ∑ o ∈ range 8, ∑ v, f (S.image (mov o v)) := by
  simp only [cnt, sum_mul]; rw [← sum_comm_cycle]; /-> ⊢ ∑ x ∈ range 8, ∑ y, ∑ z, (if image (⇑(mov x y)) S = z then 1 else 0) * f z = … -/ simp

theorem Flush.unique (a : Flush 6 P) (b : Flush e Q) (l : e ≤ 15) :
    P.image (x + wrap ·) = Q.image (y + wrap ·) ↔ x = y ∧ boardOf P = boardOf Q := by
  refine ⟨fun h => ?_, fun h => by rw [h.1, a.board_inj b h.2]⟩
  --> h : image (fun x_1 => x + wrap x_1) P = image (fun x => y + wrap x) Q
  --> ⊢ x = y ∧ boardOf P = boardOf Q
  obtain ⟨a, ⟨p, i, u⟩, r, j, v⟩ := a
  --> a : ∀ p ∈ P, 0 ≤ p.1 ∧ 0 ≤ p.2 ∧ Within 6 p;  p : Plane;  i : p ∈ P;  u : p.1 = 0;  r : Plane
  --> j : r ∈ P;  v : r.2 = 0
  obtain ⟨q, k, f⟩ := mem_image.1 (h.le (mem_image_of_mem _ i))
  --> q : Plane;  k : q ∈ Q;  f : y + wrap q = x + wrap p
  obtain ⟨d, rfl⟩ := add_left_surjective p q
  --> d : Plane;  k : (fun x => p + x) d ∈ Q;  f : y + wrap ((fun x => p + x) d) = x + wrap p
  obtain rfl : y + wrap d = x := by rw [map_add] at f; /-> f : y + (wrap p + wrap d) = x + wrap p -/ linear_combination f
  --> ⊢ y + wrap d = y ∧ boardOf P = boardOf Q
  rw [Tab.image_eq_congr (f' := (d + ·)) (g' := id) fun p' m q n => ?_, image_id] at h; swap
  --> p' : Plane;  m : p' ∈ P;  n : q ∈ Q  ⊢ y + wrap d + wrap p' = y + wrap q ↔ d + p' = id q
  · rw [add_assoc, add_right_inj, ← map_add]; /-> ⊢ wrap (d + p') = wrap q ↔ d + p' = id q -/ exact ⟨(wrap_inj · (by dsimp; plane [a p i, a p' m, b.1 _ k, b.1 q n, MM_ge])), congrArg _⟩
  --> h : image (fun x => d + x) P = Q
  subst h
  --> b : Flush e (image (fun x => d + x) P);  k : (fun x => p + x) d ∈ image (fun x => d + x) P
  --> ⊢ y + wrap d = y ∧ boardOf P = boardOf (image (fun x => d + x) P)
  obtain ⟨b, s, t⟩ := b
  --> b : ∀ p ∈ image (fun x => d + x) P, 0 ≤ p.1 ∧ 0 ≤ p.2 ∧ Within e p
  --> s : ∃ p ∈ image (fun x => d + x) P, p.1 = 0;  t : ∃ p ∈ image (fun x => d + x) P, p.2 = 0
  simp only [forall_mem_image, exists_mem_image] at b s t
  --> b : ∀ ⦃x : Plane⦄, x ∈ P → 0 ≤ (d + x).1 ∧ 0 ≤ (d + x).2 ∧ Within e (d + x)
  --> s : ∃ x ∈ P, (d + x).1 = 0;  t : ∃ x ∈ P, (d + x).2 = 0
  obtain ⟨⟨_, m, s⟩, _, n, t⟩ := And.intro s t
  --> m : w✝¹ ∈ P;  s : (d + w✝¹).1 = 0;  n : w✝ ∈ P;  t : (d + w✝).2 = 0
  obtain rfl : d = 0 := by plane [b i, b j, a _ m, a _ n, s, t]
  --> ⊢ y + wrap 0 = y ∧ boardOf P = boardOf (image (fun x => 0 + x) P)
  simp only [map_zero, zero_add, add_zero, image_id', and_self]

namespace Fig

def site (F : Fig) (i : ℕ) : Pt := wrap (F.pos i)

def set (F : Fig) : Finset Pt := (bits F.m).image F.site

theorem set_sub : (F.sub B).set = (bits B).image F.site := rfl

theorem sub_subset (l : bits B ⊆ bits F.m) : (F.sub B).set ⊆ F.set := image_subset_image l

namespace Ok
variable (h : F.Ok e)
include h

theorem site_inj : Set.InjOn F.site (bits F.m) := fun i a j b e => h.inj a b (wrap_inj e (by plane [h.near i a j b, h.le, MM_ge]))

theorem set_ne : F.set ≠ ∅ := by simp [set, h.ne]

theorem within (c : Cong F.set X) (a : x ∈ X) (b : y ∈ X) : ∃ d, Within e d ∧ x + wrap d = y := by
  obtain ⟨o, v, rfl⟩ := c
  --> o : ℕ;  v : ZMod World.L × ZMod World.L;  a : x ∈ image (⇑(mov o v)) F.set
  --> b : y ∈ image (⇑(mov o v)) F.set
  simp only [set, image_image, mem_image] at a b
  --> a : ∃ a ∈ bits F.m, (⇑(mov o v) ∘ F.site) a = x;  b : ∃ a ∈ bits F.m, (⇑(mov o v) ∘ F.site) a = y
  obtain ⟨⟨i, a, rfl⟩, j, b, rfl⟩ := a, b
  --> i : ℕ;  a : i ∈ bits F.m;  j : ℕ;  b : j ∈ bits F.m
  --> ⊢ ∃ d, Within e d ∧ (⇑(mov o v) ∘ F.site) i + wrap d = (⇑(mov o v) ∘ F.site) j
  exact ⟨_, (h.near j b i a).turn o, by simp [mov_apply, turn_sub, site]; /-> ⊢ turn o (wrap (F.pos i)) + v + (turn o (wrap (F.pos j)) - turn o (wrap (F.pos i))) = turn o (wrap (F.pos j)) + v -/ abel⟩

theorem card (l : bits B ⊆ bits F.m) : #(F.sub B).set = size B :=
  (card_image_of_injOn (h.site_inj.mono l)).trans (size_eq (h.small l)).symm

theorem card_set : #F.set = size F.m := h.card subset_rfl

theorem mem_sub (l : bits B ⊆ bits F.m) (a : i ∈ bits F.m) : F.site i ∈ (F.sub B).set ↔ i ∈ bits B := by
  rw [set_sub, ← mem_coe, coe_image]; /-> ⊢ F.site i ∈ F.site '' ↑(bits B) ↔ i ∈ bits B -/ exact h.site_inj.mem_image_iff l a

theorem sdiff (l : bits B ⊆ bits F.m) : (F.sub (F.m - B)).set = F.set \ (F.sub B).set := by
  rw [set_sub, bits_sub l]; /-> ⊢ image F.site (bits F.m \ bits B) = F.set \ (F.sub B).set -/ exact image_sdiff_of_injOn h.site_inj l

theorem sum_subs (f : Finset Pt → ℕ) : ∑ X ∈ F.set.powerset, f X = ∑ B ∈ subs F.m, f (F.sub B).set := by
  refine (sum_nbij _ (fun B l => mem_powerset.2 (sub_subset (mem_subs.1 l))) (fun A a B b e => bits.injective ?_) (fun X l => ?_) fun _ _ => rfl).symm
  --> h : F.Ok e✝;  A : ℕ;  a : A ∈ ↑(subs F.m);  B : ℕ;  b : B ∈ ↑(subs F.m)
  --> e : (F.sub A).set = (F.sub B).set  ⊢ bits A = bits B
  · exact (image_eq_image_iff_of_injOn h.site_inj (mem_subs.1 a) (mem_subs.1 b)).1 e
  --> X : Finset Pt;  l : X ∈ ↑F.set.powerset  ⊢ X ∈ (fun B => (F.sub B).set) '' ↑(subs F.m)
  · obtain ⟨D, l, e⟩ := subset_image_iff.1 (mem_powerset.1 l)
    --> h : F.Ok e✝;  D : Finset ℕ;  l : D ⊆ bits F.m;  e : image F.site D = X
    obtain ⟨B, rfl⟩ := bits.surjective D
    --> B : ℕ;  l : bits B ⊆ bits F.m;  e : image F.site (bits B) = X
    exact ⟨B, mem_subs.2 l, e⟩

theorem keyed (o) : ∃ x P, Flush e P ∧ boardOf P = F.key o ∧ ∀ v, F.set.image (mov o v) = P.image (v + x + wrap ·) := by
  obtain ⟨r, a, s, b, l⟩ := h.turned o
  --> r : ℕ;  a : r ∈ bits F.m;  s : ℕ;  b : s ∈ bits F.m
  --> l : ∀ i ∈ bits F.m, (F.turned o).pos i = ((turn o (F.pos i - F.pos r)).1, (turn o (F.pos i - F.pos s)).2)
  let w : Plane := ((turn o (F.pos r)).1, (turn o (F.pos s)).2)
  have t (i) (m : i ∈ bits F.m) : w + (F.turned o).pos i = turn o (F.pos i) := by simp [l i m, w, turn_sub]
  refine ⟨wrap w, (bits F.m).image (F.turned o).pos, ⟨forall_mem_image.2 fun i m => ⟨Nat.cast_nonneg _, Nat.cast_nonneg _, ?_⟩,
    ⟨_, mem_image_of_mem _ a, by simp [l r a]⟩, _, mem_image_of_mem _ b, by simp [l s b]⟩, ?_, fun v => ?_⟩
  --> i : ℕ;  m : i ∈ bits F.m  ⊢ Within e ((F.turned o).pos i)
  · rw [l i m]; /-> ⊢ Within e ((turn o (F.pos i - F.pos r)).1, (turn o (F.pos i - F.pos s)).2) -/ plane [(h.near i m r a).turn o, (h.near i m s b).turn o]
  --> ⊢ boardOf (image (F.turned o).pos (bits F.m)) = F.key o
  · rw [boardOf, sum_image fun i a j b e => h.inj a b (turn_injective o (by rw [← t i a, e, t j b])), ← overBits_eq h.lt, key, board, sumU_eq]
    --> ⊢ (overBits F.m fun x => 2 ^ slot ((F.turned o).pos x)) = ∑ i ∈ range 10, (if Has (F.turned o).m i then 1 else 0) * cell (64 * dig (F.turned o).xs i + dig (F.turned o).ys i)
    refine sum_congr rfl fun i _ => .trans (if_congr .rfl ?_ rfl) (boole_mul ..).symm
    --> i : ℕ;  x✝ : i ∈ range 10
    --> ⊢ (fun x => 2 ^ slot ((F.turned o).pos x)) i = cell (64 * dig (F.turned o).xs i + dig (F.turned o).ys i)
    simp only [cell, pow2_eq, slot, pos, Tab.div_mod (show dig _ i < 64 from lane_lt ..), and_comm]; /-> ⊢ (2 ^ if ↑(dig (F.turned o).xs i) < 7 ∧ ↑(dig (F.turned o).ys i) < 7 then (7 * ↑(dig (F.turned o).xs i) + ↑(dig (F.turned o).ys i)).toNat else 49) = 2 ^ if dig (F.turned o).xs i < 7 ∧ dig (F.turned o).ys i < 7 then 7 * dig (F.turned o).xs i + dig (F.turned o).ys i else 49 -/ norm_cast
  --> v : ZMod World.L × ZMod World.L
  --> ⊢ image (⇑(mov o v)) F.set = image (fun x => v + wrap w + wrap x) (image (F.turned o).pos (bits F.m))
  · simp only [set, image_image]
    --> ⊢ image (⇑(mov o v) ∘ F.site) (bits F.m) = image ((fun x => v + wrap w + wrap x) ∘ (F.turned o).pos) (bits F.m)
    exact image_congr fun i a => by simp only [Function.comp, add_assoc, ← map_add, t i a, mov_apply, site, wrap_turn, add_comm v (turn ..)]

end Ok

namespace Ok
variable (h : F.Ok 6)
include h

theorem mov_inj (e : F.set.image (mov o x) = F.set.image (mov o y)) : x = y := by
  obtain ⟨_, _, a, -, l⟩ := h.keyed o
  --> w✝¹ : ZMod World.L × ZMod World.L;  w✝ : Finset Plane;  a : Flush 6 w✝
  --> l : ∀ (v : ZMod World.L × ZMod World.L), image (⇑(mov o v)) F.set = image (fun x => v + w✝¹ + wrap x) w✝
  simpa [l, a.unique a h.le] using e

theorem cnt_eq (k : G.Ok e) (g) : cnt F.set G.set = ∑ o ∈ range 8, if F.key o = G.key g then 1 else 0 := by
  refine (Cong.right ⟨g, 0, rfl⟩ _).trans (sum_congr rfl fun o _ => ?_)
  --> o : ℕ;  x✝ : o ∈ range 8
  --> ⊢ (∑ v, if image (⇑(mov o v)) F.set = image (⇑(mov g 0)) G.set then 1 else 0) = if F.key o = G.key g then 1 else 0
  obtain ⟨⟨x, _, a, e, l⟩, y, _, b, f, r⟩ := And.intro (h.keyed o) (k.keyed g)
  --> k : G.Ok e✝;  x : ZMod World.L × ZMod World.L;  w✝¹ : Finset Plane;  a : Flush 6 w✝¹
  --> e : boardOf w✝¹ = F.key o
  --> l : ∀ (v : ZMod World.L × ZMod World.L), image (⇑(mov o v)) F.set = image (fun x_1 => v + x + wrap x_1) w✝¹
  --> y : ZMod World.L × ZMod World.L;  w✝ : Finset Plane;  b : Flush e✝ w✝;  f : boardOf w✝ = G.key g
  --> r : ∀ (v : ZMod World.L × ZMod World.L), image (⇑(mov g v)) G.set = image (fun x => v + y + wrap x) w✝
  simp [l, r, a.unique b k.le, e, f, ← eq_sub_iff_add_eq, ite_and]

attribute [local irreducible] key

theorem stab_eq : F.stab = cnt F.set F.set := by
  obtain ⟨o, -, e, -⟩ := minU_spec 7 F.key
  --> o : ℕ;  e : minU 7 F.key = F.key o
  simp only [h.cnt_eq h o, stab, canon, e]

theorem canon_eq (k : G.Ok e) : F.canon = G.canon ↔ Cong F.set G.set := by
  obtain ⟨⟨o, a, e, l⟩, g, -, f, r⟩ := And.intro (minU_spec 7 F.key) (minU_spec 7 G.key)
  --> k : G.Ok e✝;  o : ℕ;  a : o ≤ 7;  e : minU 7 F.key = F.key o;  l : ∀ i ≤ 7, F.key o ≤ F.key i;  g : ℕ
  --> f : minU 7 G.key = G.key g;  r : ∀ i ≤ 7, G.key g ≤ G.key i
  have (g : ℕ) : Cong F.set G.set ↔ ∃ o ≤ 7, F.key o = G.key g := by
    rw [← cnt_ne_zero, h.cnt_eq k g, ← card_filter, card_ne_zero, filter_nonempty_iff]; /-> ⊢ (∃ a ∈ range 8, F.key a = G.key g) ↔ ∃ o ≤ 7, F.key o = G.key g -/ simp only [mem_range_succ_iff]
  rw [canon, canon, e, f]
  --> ⊢ F.key o = G.key g ↔ Cong F.set G.set
  refine ⟨fun e => (this g).2 ⟨o, a, e⟩, fun c => le_antisymm (((this g).1 c).elim fun i h => h.2 ▸ l i h.1) ?_⟩
  --> c : Cong F.set G.set  ⊢ G.key g ≤ F.key o
  obtain ⟨i, v, t⟩ := cnt_ne_zero.1 (Cong.right ⟨o, 0, rfl⟩ G.set ▸ cnt_ne_zero.2 c.symm)
  --> i : ℕ;  v : ZMod World.L × ZMod World.L;  t : image (⇑(mov i v)) G.set = image (⇑(mov o 0)) F.set
  obtain ⟨⟨x, _, a, e, p⟩, y, _, b, f, q⟩ := And.intro (h.keyed o) (k.keyed (i % 8))
  --> k : G.Ok e✝¹;  x : ZMod World.L × ZMod World.L;  w✝¹ : Finset Plane;  a : Flush 6 w✝¹
  --> e : boardOf w✝¹ = F.key o
  --> p : ∀ (v : ZMod World.L × ZMod World.L), image (⇑(mov o v)) F.set = image (fun x_1 => v + x + wrap x_1) w✝¹
  --> y : ZMod World.L × ZMod World.L;  w✝ : Finset Plane;  b : Flush e✝¹ w✝
  --> f : boardOf w✝ = G.key (i % 8)
  --> q : ∀ (v : ZMod World.L × ZMod World.L), image (⇑(mov (i % 8) v)) G.set = image (fun x => v + y + wrap x) w✝
  rw [show mov i v = mov (i % 8) v by simp [Equiv.ext_iff, mov_apply], p, q, eq_comm, a.unique b k.le, e, f] at t
  --> t : 0 + x = v + y ∧ F.key o = G.key (i % 8)
  exact t.2 ▸ r _ (by omega)

end Ok
end Fig

end
end MC.Occ
end

section -- Occ.Marg
/-! The masses of the clusters, and why `look` gives their marginals. -/

namespace MC.Occ
open Dimer Finset Ex
noncomputable section

variable [World] {n j k p s e θ : ℕ} {w c : ℕ → ℕ} {S : ℕ → Finset Pt} {X Y : Finset Pt} {F G : Fig}

/-- The measure that puts `w j` on each image of `S j`. -/
def orb (n : ℕ) (w : ℕ → ℕ) (S : ℕ → Finset Pt) (X : Finset Pt) : ℕ := ∑ j ∈ range n, w j * cnt (S j) X

theorem Cong.orb (h : Cong X Y) : orb n w S X = orb n w S Y := by simp only [Occ.orb, h.right]

theorem sum_orb {ι} (I : Finset ι) (f : ι → Finset Pt) : ∑ i ∈ I, orb n w S (f i) = ∑ j ∈ range n, w j * ∑ i ∈ I, cnt (S j) (f i) := by
  simp only [orb, mul_sum]; /-> ⊢ ∑ i ∈ I, ∑ j ∈ range n, w j * cnt (S j) (f i) = ∑ x ∈ range n, ∑ i ∈ I, w x * cnt (S x) (f i) -/ exact sum_comm

theorem orb_sub (h : ∀ j < n, w j ≠ 0 → orb n w S (S j) = w j * c j) : orb n w S X - θ ≤ orb n (fun j => w j - θ / c j) S X := by
  obtain e | e := (orb n w S X).eq_zero_or_pos; /-> e : orb n w S X = 0 -/ simp [e]
  --> e : orb n w S X > 0
  refine tsub_le_iff_right.2 (le_of_mul_le_mul_left ?_ e)
  --> ⊢ orb n w S X * orb n w S X ≤ orb n w S X * (orb n (fun j => w j - θ / c j) S X + θ)
  generalize u : orb n w S X = U
  --> U : ℕ;  u : orb n w S X = U  ⊢ U * U ≤ U * (orb n (fun j => w j - θ / c j) S X + θ)
  rw [mul_add, mul_comm U θ]; nth_rw 2 4 [← u]
  --> ⊢ U * orb n w S X ≤ U * orb n (fun j => w j - θ / c j) S X + θ * orb n w S X
  simp only [orb, mul_sum, ← sum_add_distrib, ← mul_assoc, ← add_mul]
  --> ⊢ ∑ x ∈ range n, U * w x * cnt (S x) X ≤ ∑ x ∈ range n, (U * (w x - θ / c x) + θ * w x) * cnt (S x) X
  refine sum_le_sum fun j l => ?_
  --> j : ℕ;  l : j ∈ range n  ⊢ U * w j * cnt (S j) X ≤ (U * (w j - θ / c j) + θ * w j) * cnt (S j) X
  by_cases a : w j = 0; /-> a : w j = 0 -/ simp [a]
  --> a : ¬w j = 0
  by_cases b : cnt (S j) X = 0; /-> b : cnt (S j) X = 0 -/ simp [b]
  --> b : ¬cnt (S j) X = 0
  rw [← u, ← (cnt_ne_zero.1 b).orb, h j (mem_range.1 l) a]; gcongr
  --> ⊢ w j * c j * w j ≤ w j * c j * (w j - θ / c j) + θ * w j
  have := θ.div_mul_le_self (c j); have : w j ≤ w j - θ / c j + θ / c j := le_tsub_add
  nlinarith [Nat.mul_le_mul_left (w j * c j) this]

theorem sum_supersets (S X : Finset Pt) : ∑ C with X ⊆ C, cnt S C = ∑ B ∈ S.powerset, cnt B X := by
  rw [sum_filter]; simp only [← mul_boole _ (cnt _ _), sum_cnt]
  --> ⊢ (∑ o ∈ range 8, ∑ v, if X ⊆ image (⇑(mov o v)) S then 1 else 0) = ∑ B ∈ S.powerset, cnt B X
  unfold cnt; rw [← sum_comm_cycle]; congr! 2 with o _ v
  --> o : ℕ;  a✝¹ : o ∈ range 8;  v : ZMod World.L × ZMod World.L;  a✝ : v ∈ univ
  --> ⊢ (if X ⊆ image (⇑(mov o v)) S then 1 else 0) = ∑ z ∈ S.powerset, if image (⇑(mov o v)) z = X then 1 else 0
  obtain ⟨X, rfl⟩ := (image_injective (mov o v).injective).bijective_of_finite.2 X
  --> X : Finset (ZMod World.L × ZMod World.L)
  --> ⊢ (if image (⇑(mov o v)) X ⊆ image (⇑(mov o v)) S then 1 else 0) = ∑ z ∈ S.powerset, if image (⇑(mov o v)) z = image (⇑(mov o v)) X then 1 else 0
  simp [image_subset_image_iff (mov o v).injective, (image_injective (mov o v).injective).eq_iff]

def head (k : ℕ) : Finset Pt → ℕ := orb nShapes (fun s => if isHeavy s ∧ legs s = k then fineWt s else 0) suppOf

def tail (l k : ℕ) : Finset Pt → ℕ := orb nShapes (fun s => if legs s = k then tailWt l s else 0) suppOf

def marg (k : ℕ) (X : Finset Pt) : ℕ := ∑ C with X ⊆ C, head k C

theorem orb_ne_zero (h : orb n w S X ≠ 0) : ∃ j < n, Cong (S j) X :=
  (exists_ne_zero_of_sum_ne_zero h).imp fun _ e => ⟨mem_range.1 e.1, cnt_ne_zero.1 (right_ne_zero_of_mul e.2)⟩

theorem Fig.Ok.key_iff (h : F.Ok 6) (g : G.Ok e) (a : j < 16) (b : k < 16) : 16 * F.canon + j = 16 * G.canon + k ↔ j = k ∧ Cong F.set G.set := by
  rw [← h.canon_eq g]; /-> ⊢ 16 * F.canon + j = 16 * G.canon + k ↔ j = k ∧ F.canon = G.canon -/ omega

omit [World] in
theorem totalWt_eq (z) : totalWt z = ∑ p ∈ range nItems, if itemKey p = z then headWt (owner p) else 0 := by
  have l (z : ℕ) : hashOf z < 16129 := by unfold hashOf; /-> ⊢ z % 15667 < 16129 -/ omega
  refine (buckets_sum (R := 127) (k := 2) (by decide) (l z) fun w => if itemKey (w / 16129) = z then headWt (owner (w / 16129)) else 0).trans ?_
  --> ⊢ (∑ i ∈ range nItems, if id (16129 * i + hashOf (itemKey i)) % 127 ^ 2 = hashOf z then if itemKey ((16129 * i + hashOf (itemKey i)) / 16129) = z then headWt (owner ((16129 * i + hashOf (itemKey i)) / 16129)) else 0 else 0) = …
  refine sum_congr rfl fun p _ => ?_
  --> p : ℕ;  x✝ : p ∈ range nItems
  --> ⊢ (if id (16129 * p + hashOf (itemKey p)) % 127 ^ 2 = hashOf z then if itemKey ((16129 * p + hashOf (itemKey p)) / 16129) = z then headWt (owner ((16129 * p + hashOf (itemKey p)) / 16129)) else 0 else 0) = …
  simp only [id, Nat.reducePow, Tab.div_mod (l _)]
  --> ⊢ (if hashOf (itemKey p) = hashOf z then … else 0) = if itemKey p = z then headWt (owner p) else 0
  by_cases e : itemKey p = z <;> simp [e]

variable [Fact Tab.Checks]

theorem orb_shapes (h : s < nShapes) (w) : orb nShapes w suppOf (suppOf s) = w s * stab s := by
  have z (t : ℕ) (l : t ∈ range nShapes) (n : t ≠ s) : cnt (suppOf t) (suppOf s) = 0 :=
    cnt_ne_zero.not_right.2 fun ⟨_, _, e⟩ => n (suppOf_inj (mem_range.1 l) h e)
  have : ∑ t ∈ range nShapes, (stab t : ℝ)⁻¹ * cnt (suppOf t) (suppOf s) = 1 := by
    simpa [cnt] using InTab.count (X := suppOf s) ⟨s, h, 0, 0, by simp⟩ (1 : ℝ)
  rw [sum_eq_single_of_mem s (mem_range.2 h) fun t l n => by simp [z t l n], inv_mul_eq_one₀ (mod_cast (stab_pos s).ne')] at this
  --> this : ↑(stab s) = ↑(cnt (suppOf s) (suppOf s))
  rw [orb, sum_eq_single_of_mem s (mem_range.2 h) fun t l n => by simp [z t l n], Nat.cast_injective this]

theorem norm_fine (s) : ‖tOf s‖ ≤ (fineWt s * stab s : ℕ) / 2 ^ 40 := Ten.norm_place_le (by positivity) (by rw [Nat.cast_mul]; exact normSq_fine s) _

theorem norm_comp (l C) : (l = 1 ∧ #C ≤ 8) ∧ ‖comp C T‖ ≤ head #C C / 2 ^ 40 ∨ ‖comp C T‖ ≤ tail l #C C / 2 ^ 40 := by
  by_cases n : InTab C; swap
  --> n : ¬InTab C
  · right; rw [comp_T_eq_zero n, norm_zero]; /-> ⊢ 0 ≤ ↑(tail l (#C) C) / 2 ^ 40 -/ positivity
  --> n : InTab C
  obtain ⟨s, h, o, v, rfl⟩ := n
  --> s : ℕ;  h : s < nShapes;  o : ℕ;  v : ZMod World.L × ZMod World.L
  --> ⊢ (l = 1 ∧ #(image (⇑(mov o v)) (suppOf s)) ≤ 8) ∧ ‖(comp (image (⇑(mov o v)) (suppOf s))) T‖ ≤ ↑(head (#(image (⇑(mov o v)) (suppOf s))) (image (⇑(mov o v)) (suppOf s))) / 2 ^ 40 ∨ ‖(comp (image (⇑(mov o v)) (suppOf s))) T‖ ≤ ↑(tail l (#(image (⇑(mov o v)) (suppOf s))) (image (⇑(mov o v)) (suppOf s))) / 2 ^ 40
  simp only [head, tail, ← Cong.orb ⟨o, v, rfl⟩, orb_shapes h, comp_T h, norm_ren, card_image_of_injective _ (mov o v).injective, card_suppOf h, tailWt, if_true]
  --> ⊢ (l = 1 ∧ legs s ≤ 8) ∧ ‖tOf s‖ ≤ ↑((if isHeavy s = true ∧ True then fineWt s else 0) * stab s) / 2 ^ 40 ∨ ‖tOf s‖ ≤ ↑((if l = 1 ∧ isHeavy s = true then 0 else wt s) * stab s) / 2 ^ 40
  by_cases e : l = 1 ∧ isHeavy s
  --> e : l = 1 ∧ isHeavy s = true
  · exact .inl ⟨⟨e.1, (of_decide_eq_true e.2).2.1⟩, by rw [if_pos ⟨e.2, trivial⟩]; /-> ⊢ ‖tOf s‖ ≤ ↑(fineWt s * stab s) / 2 ^ 40 -/ exact norm_fine s⟩
  --> e : ¬(l = 1 ∧ isHeavy s = true)
  · rw [if_neg e]; /-> ⊢ … ∨ ‖tOf s‖ ≤ ↑(wt s * stab s) / 2 ^ 40 -/ exact .inr (norm_tens s _)

def headFig (j : ℕ) : Fig := ⟨widen (Src.xs j), widen (Src.ys j), 2 ^ headLegs j - 1⟩

theorem headFig_ok (h : j < nShapes) (v : isHeavy j) : ((headFig j).Ok 6 ∧ (headFig j).m < 256) ∧ suppOf j = (headFig j).set := by
  obtain ⟨-, l : headLegs j ≤ 8, -, s⟩ := of_decide_eq_true v
  --> l : headLegs j ≤ 8;  s : Boxed 6 j
  have w {i} (r : i ∈ range (headLegs j)) (w) : dig (widen w) i = nib w i :=
    (lane_ofLanes fun _ _ => (nib_lt ..).trans (by decide)).trans (if_pos ((mem_range.1 r).trans_le l))
  have e (i) (r : i ∈ range (headLegs j)) : (headFig j).pos i = pos j i := by simp only [Fig.pos, headFig, w r, pos_eq]
  have b : bits (headFig j).m = _ := bits_ones
  --> b : bits (headFig j).m = range (headLegs j)
  have m : (headFig j).m < 256 := Nat.sub_one_lt_of_le (Nat.two_pow_pos _) (Nat.pow_le_pow_right two_pos l)
  refine ⟨⟨⟨Nat.sub_ne_zero_of_lt (Nat.one_lt_two_pow (legs_pos _).ne'), m.trans (by decide), by decide, b ▸ fun i p j q => ?_, b ▸ fun i p j q => ?_⟩, m⟩, image_image.trans ?_⟩
  --> h : j✝ < nShapes;  v : isHeavy j✝ = true;  l : headLegs j✝ ≤ 8;  s : Boxed 6 j✝
  --> w : ∀ {i : ℕ}, i ∈ range (headLegs j✝) → ∀ (w : ℕ), dig (widen w) i = nib w i
  --> e : ∀ i ∈ range (headLegs j✝), (headFig j✝).pos i = pos j✝ i
  --> b : bits (headFig j✝).m = range (headLegs j✝);  m : (headFig j✝).m < 256;  i : ℕ
  --> p : i ∈ ↑(range (headLegs j✝));  q : j ∈ ↑(range (headLegs j✝))
  --> ⊢ (headFig j✝).pos i = (headFig j✝).pos j → i = j
  · rw [e i p, e j q]; /-> ⊢ pos j✝ i = pos j✝ j → i = j -/ exact (pos_inj h (mem_range.1 p) (mem_range.1 q)).1
  --> h : j✝ < nShapes;  v : isHeavy j✝ = true;  l : headLegs j✝ ≤ 8;  s : Boxed 6 j✝
  --> w : ∀ {i : ℕ}, i ∈ range (headLegs j✝) → ∀ (w : ℕ), dig (widen w) i = nib w i
  --> e : ∀ i ∈ range (headLegs j✝), (headFig j✝).pos i = pos j✝ i
  --> b : bits (headFig j✝).m = range (headLegs j✝);  m : (headFig j✝).m < 256;  i : ℕ
  --> p : i ∈ range (headLegs j✝);  q : j ∈ range (headLegs j✝)
  --> ⊢ Within 6 ((headFig j✝).pos i - (headFig j✝).pos j)
  · rw [e i p, e j q, pos_eq, pos_eq]; /-> ⊢ Within 6 ((↑(nib (Src.xs j✝) i), ↑(nib (Src.ys j✝) i)) - (↑(nib (Src.xs j✝) j), ↑(nib (Src.ys j✝) j))) -/ plane [sum_eq_zero_iff.1 s i p, sum_eq_zero_iff.1 s j q]
  --> ⊢ image (⇑wrap ∘ pos j) (range (legs j)) = (headFig j).set
  · rw [Fig.set, b]; /-> ⊢ image (⇑wrap ∘ pos j) (range (legs j)) = image (headFig j).site (range (headLegs j)) -/ exact image_congr fun i p => congrArg wrap (e i p).symm

theorem itemFig_ok (h : p < nItems) : (itemFig p).Ok 6 ∧ (itemFig p).m < 256 := by
  obtain ⟨j, a, B, b, e, f : owner p = j⟩ := ragged_mem h
  --> j : ℕ;  a : j < nShapes;  B : ℕ;  b : B < if isHeavy j = true then pow2 (headLegs j) - 1 else 0
  --> e : p = (∑ j ∈ range j, if isHeavy j = true then pow2 (headLegs j) - 1 else 0) + B;  f : owner p = j
  rw [itemFig, f, items, ragged_start, e, Nat.add_sub_cancel_left]
  --> ⊢ { xs := widen (Src.xs j), ys := widen (Src.ys j), m := B + 1 }.Ok 6 ∧ { xs := widen (Src.xs j), ys := widen (Src.ys j), m := B + 1 }.m < 256
  have v := (ite_ne_right_iff.1 b.ne_zero).1
  --> v : isHeavy j = true
  have ⟨ok, m⟩ := (headFig_ok a v).1
  --> ok : (headFig j).Ok 6;  m : (headFig j).m < 256
  rw [if_pos v, pow2_eq] at b
  --> b : B < 2 ^ headLegs j - 1
  exact ⟨ok.sub ((bits_lt (by omega)).trans bits_ones.ge) B.succ_ne_zero, m.trans_le' b⟩

theorem marg_items (n : X ≠ ∅) : marg k X = ∑ p ∈ range nItems, headWt (owner p) * if headLegs (owner p) = k then cnt (itemFig p).set X else 0 := by
  refine .trans ?_ (ragged_sum (fun j B => headWt j * if headLegs j = k then cnt ((headFig j).sub (B + 1)).set X else 0) le_rfl).symm
  --> ⊢ marg k X = ∑ i ∈ range nShapes, ∑ j ∈ range (if isHeavy i = true then pow2 (headLegs i) - 1 else 0), headWt i * if headLegs i = k then cnt ((headFig i).sub (j + 1)).set X else 0
  rw [marg, head, sum_orb _ fun C => C]
  --> ⊢ ∑ j ∈ range nShapes, (if isHeavy j = true ∧ legs j = k then fineWt j else 0) * ∑ i with X ⊆ i, cnt (suppOf j) i = …
  simp only [ite_and, ite_mul, zero_mul, sum_supersets]
  --> ⊢ (∑ x ∈ range nShapes, if isHeavy x = true then if legs x = k then fineWt x * ∑ B ∈ (suppOf x).powerset, cnt B X else 0 else 0) = …
  refine sum_congr rfl fun j l => ?_
  --> j : ℕ;  l : j ∈ range nShapes
  --> ⊢ (if isHeavy j = true then if legs j = k then fineWt j * ∑ B ∈ (suppOf j).powerset, cnt B X else 0 else 0) = ∑ j_1 ∈ range (if isHeavy j = true then pow2 (headLegs j) - 1 else 0), headWt j * if headLegs j = k then cnt ((headFig j).sub (j_1 + 1)).set X else 0
  split; swap; /-> h✝ : ¬isHeavy j = true  ⊢ 0 = ∑ x ∈ range 0, headWt j * if headLegs j = k then cnt ((headFig j).sub (x + 1)).set X else 0 -/ rfl
  --> h✝ : isHeavy j = true
  --> ⊢ (if legs j = k then … else 0) = ∑ x ∈ range (pow2 (headLegs j) - 1), headWt j * if headLegs j = k then cnt ((headFig j).sub (x + 1)).set X else 0
  have a := headFig_ok (mem_range.1 l) ‹_›
  --> a : ((headFig j).Ok 6 ∧ (headFig j).m < 256) ∧ suppOf j = (headFig j).set
  have b : subs (headFig j).m = range (2 ^ headLegs j - 1 + 1) :=
    filter_true_of_mem fun B l => (bits_lt (by rwa [headFig, Nat.sub_add_cancel Nat.one_le_two_pow, mem_range] at l)).trans bits_ones.ge
  rw [show headWt j = _ from if_pos ‹_›, ← headLegs, a.2, a.1.1.sum_subs, b, sum_range_succ',
    cnt_ne_zero.not_right.2 fun ⟨_, _, e⟩ => n (by simp [← e, Fig.set])]
  --> ⊢ (if headLegs j = k then fineWt j * (∑ k ∈ range (2 ^ headLegs j - 1), cnt ((headFig j).sub (k + 1)).set X + 0) else 0) = ∑ x ∈ range (pow2 (headLegs j) - 1), fineWt j * …
  simp [mul_sum]

variable [R : Fact RepChecks]

theorem rep_unique (h : j < nReps) {z} : repKey j = z ↔ j = repOf z ∧ repKey (repOf z) = z := by have := (R.1.2 j h).2; /-> this : repOf (repKey j) = j -/ grind only

theorem marg_eq (n : X ≠ ∅) : marg k X = orb nReps (fun j => if repLegs j = k then repWt j else 0) (fun j => (repFig j).set) X := by
  let G p := if headLegs (owner p) = k then cnt (itemFig p).set X else 0
  trans ∑ j ∈ range nReps, repWt j * G (repItem j); swap
  --> ⊢ ∑ j ∈ range nReps, repWt j * G (repItem j) = …
  · simp only [orb, G, mul_ite, ite_mul, zero_mul]; /-> ⊢ (∑ x ∈ range nReps, if headLegs (owner (repItem x)) = k then repWt x * cnt (itemFig (repItem x)).set X else repWt x * 0) = ∑ x ∈ range nReps, if repLegs x = k then repWt x * cnt (repFig x).set X else 0 -/ rfl
  --> ⊢ marg k X = ∑ j ∈ range nReps, repWt j * G (repItem j)
  simp only [marg_items n, repWt, totalWt_eq, sum_mul]; rw [sum_comm]
  --> ⊢ (∑ p ∈ range nItems, headWt (owner p) * if headLegs (owner p) = k then cnt (itemFig p).set X else 0) = ∑ y ∈ range nItems, ∑ x ∈ range nReps, (if itemKey y = repKey x then headWt (owner y) else 0) * G (repItem x)
  refine sum_congr rfl fun p l => ?_
  --> p : ℕ;  l : p ∈ range nItems
  --> ⊢ (headWt (owner p) * …) = ∑ x ∈ range nReps, (if itemKey p = repKey x then headWt (owner p) else 0) * G (repItem x)
  rw [mem_range] at l
  --> l : p < nItems
  have ⟨a, b⟩ := R.1.1 p l
  --> a : repOf (itemKey p) < nReps;  b : repKey (repOf (itemKey p)) = itemKey p
  have ⟨c, d⟩ := ((itemFig_ok (R.1.2 _ a).1).1.key_iff (itemFig_ok l).1 (legs_lt _) (legs_lt _)).1 b
  --> c : legs (owner (repItem (repOf (itemKey p)))) = legs (owner p)
  --> d : Cong (itemFig (repItem (repOf (itemKey p)))).set (itemFig p).set
  rw [sum_eq_single_of_mem _ (mem_range.2 a) fun j l n => by simp [rep_unique (mem_range.1 l), n, eq_comm (a := itemKey p)], if_pos b.symm]
  --> ⊢ … = headWt (owner p) * G (repItem (repOf (itemKey p)))
  exact congrArg _ (if_congr c.congr_left (d.left X) rfl).symm

theorem repFig_ok (h : j < nReps) : (repFig j).Ok 6 := (itemFig_ok (R.1.2 _ h).1).1

theorem marg_ne_zero {x y} (h : marg k X ≠ 0) (a : x ∈ X) (b : y ∈ X) : ∃ d, Within 6 d ∧ x + wrap d = y :=
  (orb_ne_zero (marg_eq (ne_empty_of_mem a) ▸ h)).elim fun _ h => (repFig_ok h.1).within h.2 a b

theorem Fig.Ok.look (h : F.Ok e) (l : k < 16) : look (16 * F.canon + k) = marg k F.set := by
  trans ∑ j ∈ range nReps, if repKey j = 16 * F.canon + k then repWt j * repStab j else 0
  --> ⊢ Occ.look (16 * F.canon + k) = ∑ j ∈ range nReps, if repKey j = 16 * F.canon + k then repWt j * repStab j else 0
  · rw [sum_congr rfl fun j l => if_congr (rep_unique (mem_range.1 l)) rfl rfl]; /-> ⊢ Occ.look (16 * F.canon + k) = ∑ j ∈ range nReps, if j = repOf (16 * F.canon + k) ∧ repKey (repOf (16 * F.canon + k)) = 16 * F.canon + k then repWt j * repStab j else 0 -/ simp [Occ.look, ite_and]
  --> ⊢ (∑ j ∈ range nReps, if repKey j = 16 * F.canon + k then repWt j * repStab j else 0) = marg k F.set
  refine .trans (sum_congr rfl fun j a => ?_) (marg_eq h.set_ne).symm
  --> j : ℕ;  a : j ∈ range nReps
  --> ⊢ (if repKey j = 16 * F.canon + k then repWt j * repStab j else 0) = (fun j => if repLegs j = k then repWt j else 0) j * cnt ((fun j => (repFig j).set) j) F.set
  have g := repFig_ok (mem_range.1 a)
  --> g : (repFig j).Ok 6
  have : repKey j = _ ↔ repLegs j = k ∧ _ := g.key_iff h (legs_lt _) l
  --> this : repKey j = 16 * F.canon + k ↔ repLegs j = k ∧ Cong (repFig j).set F.set
  by_cases c : Cong (repFig j).set F.set
  --> c : Cong (repFig j).set F.set
  · simp [this, c, repStab, g.stab_eq, c.right]
  --> c : ¬Cong (repFig j).set F.set
  · simp [this, c, cnt_ne_zero.not_right.2 c]

theorem marg_sub (n : X ≠ ∅) :
    marg k X - θ ≤ orb nReps (fun j => (if repLegs j = k then repWt j else 0) - θ / repStab j) (fun j => (repFig j).set) X := by
  rw [marg_eq n]
  --> ⊢ orb nReps (fun j => if repLegs j = k then repWt j else 0) (fun j => (repFig j).set) X - θ ≤ …
  refine orb_sub fun j l e => ?_
  --> j : ℕ;  l : j < nReps;  e : (if repLegs j = k then repWt j else 0) ≠ 0
  --> ⊢ orb nReps … (fun j => (repFig j).set) (repFig j).set = … * repStab j
  obtain rfl := (ite_ne_right_iff.1 e).1
  --> e : (if repLegs j = repLegs j then repWt j else 0) ≠ 0
  --> ⊢ orb nReps (fun j_1 => if repLegs j_1 = repLegs j then repWt j_1 else 0) (fun j => (repFig j).set) (repFig j).set = (if repLegs j = repLegs j then repWt j else 0) * repStab j
  have g := repFig_ok l
  --> g : (repFig j).Ok 6
  rw [← marg_eq g.set_ne, ← g.look (k := repLegs j) (legs_lt _)]
  --> ⊢ look (16 * (repFig j).canon + repLegs j) = (if repLegs j = repLegs j then repWt j else 0) * repStab j
  change look (repKey j) = _
  --> ⊢ look (repKey j) = (if repLegs j = repLegs j then repWt j else 0) * repStab j
  simp [look, R.1.2 j l, l]

end
end MC.Occ
end

section -- Occ.Offsets
/-! Offsets on the torus, and the mass of the clusters through two sites. -/

namespace MC.Occ
open Dimer Finset Ex
noncomputable section

variable {g h j k l r s : ℕ} {d e : Plane} {f : ℕ → ℕ}

@[simp] theorem codeOf_offset (c) : codeOf (offset c) = c := by simp only [codeOf, offset]; /-> ⊢ (↑c % 256 - 10 + 256 * (↑c / 256 - 10) + 2570).toNat = c -/ omega

theorem offset_codeOf (h : Short d) : offset (codeOf d) = d := h.exists_code.elim fun _ e => by rw [← e, codeOf_offset]

theorem near_zero (g) : Near g 0 := by simp [Near]

theorem Near.turn (h : Near g d) (l : 7 ≤ g) (o) : Near g (turn o d) := by
  rw [Near, if_neg l.not_gt] at *; unfold Dimer.turn; /-> h : -1 ≤ d.1 ∧ d.1 ≤ 1 ∧ -1 ≤ d.2 ∧ d.2 ≤ 1 ∧ (g = 7 ∨ d.1 = 0 ∨ d.2 = 0)  ⊢ (long) -/ split_ifs <;> dsimp <;> omega

theorem Near.within (h : Near g d) (l : 7 ≤ g) : Within 1 d := by unfold Near at h; /-> h : if g < 7 then -↑g ≤ d.2 ∧ d.2 < 0 ∨ d.2 = 0 ∧ -↑g ≤ d.1 ∧ d.1 ≤ 0 else -1 ≤ d.1 ∧ d.1 ≤ 1 ∧ -1 ≤ d.2 ∧ d.2 ≤ 1 ∧ (g = 7 ∨ d.1 = 0 ∨ d.2 = 0) -/ plane [h]

theorem Near.rook (h : Near 8 d) (n : d ≠ 0) : ∃ i, d = dir i ∨ d = -dir i := by
  rw [Fin.exists_fin_two]; dsimp only [dir, Near, Matrix.cons_val] at *; /-> h : if 8 < 7 then -↑8 ≤ d.2 ∧ d.2 < 0 ∨ d.2 = 0 ∧ -↑8 ≤ d.1 ∧ d.1 ≤ 0 else -1 ≤ d.1 ∧ d.1 ≤ 1 ∧ -1 ≤ d.2 ∧ d.2 ≤ 1 ∧ (8 = 7 ∨ d.1 = 0 ∨ d.2 = 0)  ⊢ (d = (1, 0) ∨ d = -(1, 0)) ∨ d = (0, 1) ∨ d = -(0, 1) -/ plane [h, Prod.ext_iff.not.1 n]

theorem ring_lt (d) : ring d < 18 := min_lt_of_right_lt (Nat.add_lt_add_left (Nat.mod_lt _ three_pos) 15)

theorem le_turns (d e) : ∑ o ∈ range 8, (if turn o d = e then 1 else 0) ≤ turns d (ring e) := by
  by_cases h : ∃ g, turn g d = e; swap
  --> h : ¬∃ g, turn g d = e
  · simp only [not_exists.1 h, if_false, sum_const_zero, Nat.zero_le]
  --> h : ∃ g, turn g d = e
  obtain ⟨g, rfl⟩ := h
  --> g : ℕ  ⊢ (∑ o ∈ range 8, if turn o d = turn g d then 1 else 0) ≤ turns d (ring (turn g d))
  rw [turns, if_pos, ← (sum_mul8 g _).2]
  --> ⊢ (∑ g_1 ∈ range 8, if turn (mul8 g g_1) d = turn g d then 1 else 0) ≤ 1 * ∑ o ∈ range 8, if turn o d = d then 1 else 0
  · simp only [← turn_turn, (turn_injective g).eq_iff, one_mul, le_rfl]
  --> ⊢ ring d = ring (turn g d)
  · unfold turn ring; split_ifs <;> simp only [Int.natAbs_neg, Prod.swap, max_comm d.2.natAbs, min_comm d.2.natAbs]

theorem overSize_eq (k f) : overSize k f = ∑ s ∈ range nShapes, if legs s = k then f s else 0 := by
  rw [overSize, ← sum_Ico_eq_sum_range, ← sum_filter]
  --> ⊢ ∑ k ∈ Ico (first k) (first (k + 1)), f k = ∑ a ∈ range nShapes with legs a = k, f a
  exact sum_congr (by ext; rw [mem_Ico_first, mem_filter, mem_range]; omega) fun _ _ => rfl

abbrev breadth {α} [DecidableEq α] (X : Finset (α × α)) : ℕ := #(X.image (·.1)) + #(X.image (·.2))

theorem girth_lt (n) : girth n < 11 := Nat.lt_succ_of_le ((card_filter ..).ge.trans (card_filter_le ..))

theorem girth_le {α} [DecidableEq α] (X : Finset (α × α)) (l : k ≤ #X) : girth k ≤ breadth X := by
  grw [card_le_card (subset_product (s := X)), card_product] at l
  --> l : k ≤ #(image Prod.fst X) * #(image Prod.snd X)
  rw [girth, ← card_filter, ← card_range (breadth X)]
  --> ⊢ #({i ∈ range 10 | i * i < 4 * k}) ≤ #(range (breadth X))
  refine card_le_card fun s m => mem_range.2 (Nat.mul_self_lt_mul_self_iff.1 ((mem_filter.1 m).2.trans_le ?_))
  --> s : ℕ;  m : s ∈ {i ∈ range 10 | i * i < 4 * k}  ⊢ 4 * k ≤ breadth X * breadth X
  grw [l, ← mul_assoc, ← sq]; /-> ⊢ 4 * #(image Prod.fst X) * #(image Prod.snd X) ≤ breadth X ^ 2 -/ exact four_mul_le_sq_add ..

open Pointwise in
theorem exists_band {U : Finset ℤ} (n : 0 ∈ U) (r : ℕ) : ∃ V : Finset ℤ, ∀ v, (∀ u ∈ U, -r ≤ v - u ∧ v - u ≤ r) → v ∈ V ∧ #V + #U ≤ 2 * r + 2 := by
  let V := {v ∈ Icc (-r : ℤ) r | ∀ u ∈ U, -r ≤ v - u ∧ v - u ≤ r}
  refine ⟨V, fun v h => ?_⟩
  --> v : ℤ;  h : ∀ u ∈ U, -↑r ≤ v - u ∧ v - u ≤ ↑r
  have m : v ∈ V := mem_filter.2 ⟨by simpa using h 0 n, h⟩
  have a := cauchy_davenport_add_of_linearOrder_isCancelAdd ⟨v, m⟩ (Nonempty.neg ⟨0, n⟩)
  --> a : #V + #(-U) - 1 ≤ #(V + -U)
  grw [← sub_eq_add_neg, card_le_card (sub_subset_iff.2 fun v a u b => mem_Icc.2 ((mem_filter.1 a).2 u b) : V - U ⊆ _), Int.card_Icc, card_neg] at a
  --> a : #V + #U - 1 ≤ (↑r + 1 - -↑r).toNat
  exact ⟨m, by omega⟩

variable [World] {x y : Pt}

theorem exists_lift (x y : Pt) : ∃ d, Short d ∧ (Small d → x + wrap d = y) ∧ ∀ e, Short e → x + wrap e = y → d = e := by
  by_cases h : ∃ d, Short d ∧ x + wrap d = y
  --> h : ∃ d, Short d ∧ x + wrap d = y
  · exact h.imp fun d ⟨s, h⟩ => ⟨s, fun _ => h, fun e t k => (s.wrap_inj t).1 (add_left_cancel (h.trans k.symm))⟩
  --> h : ¬∃ d, Short d ∧ x + wrap d = y
  · exact ⟨(10, 10), by decide, (absurd · (by decide)), fun e s k => (h ⟨e, s, k⟩).elim⟩

/-- The short offset from `x` to `y`, if there is one. -/
def lift (x y : Pt) : Plane := (exists_lift x y).choose

theorem short_lift (x y) : Short (lift x y) := (exists_lift x y).choose_spec.1

theorem Small.add_lift : Small (lift x y) → x + wrap (lift x y) = y := (exists_lift x y).choose_spec.2.1

theorem lift_eq : Short d → x + wrap d = y → lift x y = d := (exists_lift x y).choose_spec.2.2 d

theorem lift_self (x) : lift x x = 0 := lift_eq short_zero (by simp)

theorem lift_ne (n : x ≠ y) : lift x y ≠ 0 := fun e => n (by simpa [e, Small] using @Small.add_lift _ x y)

def push (f : ℕ → ℕ) (x y : Pt) : ℕ := if x + wrap (lift x y) = y then f (codeOf (lift x y)) else 0

theorem push_eq (s : Short d) (e : x + wrap d = y) : push f x y = f (codeOf d) := by rw [push, lift_eq s e, if_pos e]

def arm (x : Pt) (j : ℕ) : Pt := x + wrap (offset (hop j))

theorem push_le : push f x y ≤ f (codeOf (lift x y)) := (ite_le_sup ..).trans (Nat.max_zero _).le

variable [Fact Tab.Checks]

omit [World] in
theorem exists_hop (s : Short d) : ∃ j < 441, offset (hop j) = d := by
  simpa only [← offset_injective.eq_iff, offset_codeOf s, s, true_iff] using short_iff_hop (o := codeOf d)

theorem push_arm (l : j < 441) : push f x (arm x j) = f (hop j) := by rw [arm, push_eq (short_iff_hop.2 ⟨j, l, rfl⟩) rfl, codeOf_offset]

theorem exists_arm (h : ∃ d, Short d ∧ x + wrap d = y) : ∃ j < 441, arm x j = y :=
  h.elim fun _ h => (exists_hop h.1).imp fun _ e => ⟨e.1, by rw [arm, e.2, h.2]⟩

theorem push_ne_zero (h : push f x y ≠ 0) : ∃ j < 441, arm x j = y := exists_arm ⟨_, short_lift x y, (ite_ne_right_iff.1 h).1⟩

theorem Cong.boxed {C} (c : Cong (suppOf s) C) (l : s < nShapes) (m : x ∈ C) :
    ∀ y ∈ C, x + wrap (lift x y) = y ∧ ∀ z ∈ C, Within (radius (tier s)) (lift x y - lift x z) := by
  have b : Boxed (radius (tier s)) s := by
    unfold tier; split_ifs with a b
    --> a : Boxed 4 s  ⊢ Boxed (radius 0) s
    exacts [a, b, sum_eq_zero fun i m => by have := pos_le l (mem_range.1 m); simp only [pos_eq, radius] at *; /-> a : ¬Boxed 4 s;  b : ¬Boxed 6 s;  i : ℕ;  m : i ∈ range (legs s);  this : 0 ≤ ↑(nib (Src.xs s) i) ∧ ↑(nib (Src.xs s) i) ≤ 10 ∧ 0 ≤ ↑(nib (Src.ys s) i) ∧ ↑(nib (Src.ys s) i) ≤ 10  ⊢ nib (Src.xs s) i - (2 * 2 + 2 + 4) + (nib (Src.ys s) i - (2 * 2 + 2 + 4)) = 0 -/ omega]
  obtain ⟨o, v, rfl⟩ := c
  --> o : ℕ;  v : ZMod World.L × ZMod World.L;  m : x ∈ image (⇑(mov o v)) (suppOf s)
  --> ⊢ ∀ y ∈ image (⇑(mov o v)) (suppOf s), x + wrap (lift x y) = y ∧ ∀ z ∈ image (⇑(mov o v)) (suppOf s), …
  simp only [suppOf, shape, image_image, forall_mem_image] at m ⊢
  --> m : x ∈ image (⇑(mov o v) ∘ ⇑wrap ∘ pos s) (range (legs s))
  --> ⊢ ∀ ⦃x_1 : ℕ⦄, x_1 ∈ range (legs s) → x + wrap (lift x ((⇑(mov o v) ∘ ⇑wrap ∘ pos s) x_1)) = (⇑(mov o v) ∘ ⇑wrap ∘ pos s) x_1 ∧ ∀ ⦃x_2 : ℕ⦄, x_2 ∈ range (legs s) → Within (radius (tier s)) (lift x ((⇑(mov o v) ∘ ⇑wrap ∘ pos s) x_1) - lift x ((⇑(mov o v) ∘ ⇑wrap ∘ pos s) x_2))
  obtain ⟨i, p, e⟩ := mem_image.1 m
  --> i : ℕ;  p : i ∈ range (legs s);  e : (⇑(mov o v) ∘ ⇑wrap ∘ pos s) i = x
  have t {j} (q : j ∈ range (legs s)) : lift x (mov o v (wrap (pos s j))) = turn o (pos s j - pos s i) :=
    lift_eq (short_turn.2 (by plane [pos_le l (mem_range.1 p), pos_le l (mem_range.1 q)])) (by simp [← e, mov_apply, turn_sub]; /-> j : ℕ;  q : j ∈ range (legs s)  ⊢ turn o (wrap (pos s i)) + v + (turn o (wrap (pos s j)) - turn o (wrap (pos s i))) = turn o (wrap (pos s j)) + v -/ abel)
  refine fun j q => ⟨?_, fun k r => ?_⟩ <;> simp only [Function.comp, t q]
  --> j : ℕ;  q : j ∈ range (legs s)  ⊢ x + wrap (turn o (pos s j - pos s i)) = (mov o v) (wrap (pos s j))
  · simp [← e, mov_apply, turn_sub]; /-> ⊢ turn o (wrap (pos s i)) + v + (turn o (wrap (pos s j)) - turn o (wrap (pos s i))) = turn o (wrap (pos s j)) + v -/ abel
  --> j : ℕ;  q : j ∈ range (legs s);  k : ℕ;  r : k ∈ range (legs s)
  --> ⊢ Within (radius (tier s)) (turn o (pos s j - pos s i) - lift x ((mov o v) (wrap (pos s k))))
  rw [t r, ← turn_sub, sub_sub_sub_cancel_right, pos_eq, pos_eq]
  --> ⊢ Within (radius (tier s)) (turn o ((↑(nib (Src.xs s) j), ↑(nib (Src.ys s) j)) - (↑(nib (Src.xs s) k), ↑(nib (Src.ys s) k))))
  exact .turn (by plane [sum_eq_zero_iff.1 b k r, sum_eq_zero_iff.1 b j q]) o

theorem exists_room {S : Finset Pt} (m : x ∈ S) (c) : ∃ B, ∀ s < nShapes, tier s = c → ∀ C, Cong (suppOf s) C → S ⊆ C → C \ S ⊆ B ∧ #B ≤ elbow c #S := by
  have t (f : Plane → ℤ) (e : f 0 = 0) := exists_band (e ▸ mem_image_of_mem f (lift_self x ▸ mem_image_of_mem (lift x) m)) (radius c)
  --> t : ∀ (f : Plane → ℤ), f 0 = 0 → ∃ V, ∀ (v : ℤ), (∀ u ∈ image f (image (lift x) S), -↑(radius c) ≤ v - u ∧ v - u ≤ ↑(radius c)) → v ∈ V ∧ #V + #(image f (image (lift x) S)) ≤ 2 * radius c + 2
  obtain ⟨⟨U, u⟩, V, v⟩ := t (·.1) rfl, t (·.2) rfl
  --> U : Finset ℤ
  --> u : ∀ (v : ℤ), (∀ u ∈ image (fun x => x.1) (image (lift x) S), -↑(radius c) ≤ v - u ∧ v - u ≤ ↑(radius c)) → v ∈ U ∧ #U + #(image (fun x => x.1) (image (lift x) S)) ≤ 2 * radius c + 2
  --> V : Finset ℤ
  --> v : ∀ (v : ℤ), (∀ u ∈ image (fun x => x.2) (image (lift x) S), -↑(radius c) ≤ v - u ∧ v - u ≤ ↑(radius c)) → v ∈ V ∧ #V + #(image (fun x => x.2) (image (lift x) S)) ≤ 2 * radius c + 2
  use (U ×ˢ V).image (x + wrap ·) \ S
  --> ⊢ ∀ s < nShapes, tier s = c → ∀ (C : Finset Pt), Cong (suppOf s) C → S ⊆ C → C \ S ⊆ image (fun x_1 => x + wrap x_1) (U ×ˢ V) \ S ∧ #(image (fun x_1 => x + wrap x_1) (U ×ˢ V) \ S) ≤ elbow c #S
  rintro s l rfl C c a
  --> s : ℕ;  l : s < nShapes
  --> t : ∀ (f : Plane → ℤ), f 0 = 0 → ∃ V, ∀ (v : ℤ), (∀ u ∈ image f (image (lift x) S), -↑(radius (tier s)) ≤ v - u ∧ v - u ≤ ↑(radius (tier s))) → v ∈ V ∧ #V + #(image f (image (lift x) S)) ≤ 2 * radius (tier s) + 2
  --> u : ∀ (v : ℤ), (∀ u ∈ …, -↑(radius (tier s)) ≤ v - u ∧ v - u ≤ ↑(radius (tier s))) → v ∈ U ∧ … ≤ 2 * radius (tier s) + 2
  --> v : ∀ (v : ℤ), (∀ u ∈ …, -↑(radius (tier s)) ≤ v - u ∧ v - u ≤ ↑(radius (tier s))) → v ∈ V ∧ … ≤ 2 * radius (tier s) + 2
  --> C : Finset Pt;  c : Cong (suppOf s) C;  a : S ⊆ C  ⊢ … ∧ … ≤ elbow (tier s) #S
  replace c := c.boxed l (a m)
  --> c : ∀ y ∈ C, x + wrap (lift x y) = y ∧ ∀ z ∈ C, Within (radius (tier s)) (lift x y - lift x z)
  simp only [forall_mem_image] at u v
  --> u : ∀ (v : ℤ), (∀ ⦃x_1 : Pt⦄, x_1 ∈ S → -↑(radius (tier s)) ≤ v - (lift x x_1).1 ∧ v - (lift x x_1).1 ≤ ↑(radius (tier s))) → …
  --> v : ∀ (v : ℤ), (∀ ⦃x_1 : Pt⦄, x_1 ∈ S → -↑(radius (tier s)) ≤ v - (lift x x_1).2 ∧ v - (lift x x_1).2 ≤ ↑(radius (tier s))) → …
  replace u {y} (n : y ∈ C) := u (lift x y).1 fun z k => by plane [(c y n).2 z (a k)]
  --> u : ∀ {y : Pt}, y ∈ C → (lift x y).1 ∈ U ∧ …
  replace v {y} (n : y ∈ C) := v (lift x y).2 fun z k => by plane [(c y n).2 z (a k)]
  --> v : ∀ {y : Pt}, y ∈ C → (lift x y).2 ∈ V ∧ …
  have b : C ⊆ (U ×ˢ V).image (x + wrap ·) := fun y n => mem_image.2 ⟨_, mem_product.2 ⟨(u n).1, (v n).1⟩, (c y n).1⟩
  have g := girth_le _ (card_image_of_injOn (Set.LeftInvOn.injOn (f₁' := (x + wrap ·)) (f := lift x) fun y n => (c y (a n)).1)).ge
  --> g : girth #S ≤ breadth (image (lift x) S)
  rw [card_sdiff_of_subset (a.trans b)]
  --> ⊢ … ∧ #(image (fun x_1 => x + wrap x_1) (U ×ˢ V)) - #S ≤ elbow (tier s) #S
  refine ⟨by gcongr, Nat.sub_le_sub_right ((Nat.le_div_iff_mul_le four_pos).2 ?_) _⟩
  --> ⊢ … * 4 ≤ (4 * radius (tier s) + 4 - girth #S) * (4 * radius (tier s) + 4 - girth #S)
  grw [card_image_le, card_product, ← mul_rotate, four_mul_le_sq_add, sq]
  --> ⊢ (#U + #V) * (#U + #V) ≤ (4 * radius (tier s) + 4 - girth #S) * (4 * radius (tier s) + 4 - girth #S)
  exact Nat.mul_self_le_mul_self (by have := (u (a m)).2; have := (v (a m)).2; change _ ≤ #((S.image (lift x)).image (·.1)) + #((S.image (lift x)).image (·.2)) at g; /-> this✝ : #U + #(image (fun x => x.1) (image (lift x) S)) ≤ 2 * radius (tier s) + 2;  this : #V + #(image (fun x => x.2) (image (lift x) S)) ≤ 2 * radius (tier s) + 2;  g : girth #S ≤ #(image (fun x => x.1) (image (lift x) S)) + #(image (fun x => x.2) (image (lift x) S))  ⊢ #U + #V ≤ 4 * radius (tier s) + 4 - girth #S -/ omega)

theorem sum_push (F : Pt → ℕ) : ∑ y, push f x y * F y = ∑ j ∈ range 441, f (hop j) * F (arm x j) := by
  refine (sum_of_injOn (arm x) (fun i a j b e => ?_) (fun _ _ => mem_univ _) (fun y _ n => mul_eq_zero_of_left ?_ _) fun j l => ?_).symm
  --> i : ℕ;  a : i ∈ ↑(range 441);  j : ℕ;  b : j ∈ ↑(range 441);  e : arm x i = arm x j  ⊢ i = j
  · rw [mem_coe, mem_range] at a b
    --> a : i < 441;  b : j < 441
    simpa only [push_arm a, push_arm b, id, hop_inj a b] using congrArg (push id x) e
  --> y : Pt;  x✝ : y ∈ univ;  n : y ∉ arm x '' ↑(range 441)  ⊢ push f x y = 0
  · exact not_imp_comm.1 push_ne_zero (by simpa using n)
  --> j : ℕ;  l : j ∈ range 441  ⊢ f (hop j) * F (arm x j) = push f x (arm x j) * F (arm x j)
  · rw [push_arm (mem_range.1 l)]

attribute [irreducible] lift

theorem sum_cnt_rooted (h : s < nShapes) (x) (F : Finset Pt → ℕ) :
    ∑ C with x ∈ C, cnt (suppOf s) C * F C = ∑ o ∈ range 8, ∑ i ∈ range (legs s), F ((rooted s o i).supp x) := by
  trans ∑ C, cnt (suppOf s) C * ∑ y ∈ C, if y = x then F C else 0
  --> ⊢ ∑ C with x ∈ C, cnt (suppOf s) C * F C = ∑ C, cnt (suppOf s) C * ∑ y ∈ C, if y = x then F C else 0
  · simp only [sum_filter, sum_ite_eq', mul_ite, mul_zero]
  --> ⊢ (∑ C, cnt (suppOf s) C * ∑ y ∈ C, if y = x then F C else 0) = …
  simp only [sum_cnt, sum_image (Equiv.injective _).injOn, sum_comm (s := univ) (t := suppOf s), mov_apply, ← eq_sub_iff_add_eq', Fintype.sum_ite_eq']
  --> ⊢ ∑ x_1 ∈ range 8, ∑ x_2 ∈ suppOf s, F (image (⇑(mov x_1 (x - turn x_1 x_2))) (suppOf s)) = …
  refine sum_congr rfl fun o _ => (sum_congr image_image fun _ _ => rfl).trans ((sum_image (wrap_pos_inj h)).trans (sum_congr rfl fun i l => ?_))
  --> o : ℕ;  x✝ : o ∈ range 8;  i : ℕ;  l : i ∈ range (legs s)
  --> ⊢ F (image (⇑(mov o (x - turn o (wrap (pos s i))))) (suppOf s)) = F ((rooted s o i).supp x)
  rw [rooted_supp h (mem_range.1 l)]

omit [World] in
theorem pairWord_eq (h : s < nShapes) (l : r < 18) :
    getLane 10 (pairWord (3 * s + r / 6)) r = ∑ i ∈ range (legs s), ∑ j ∈ range (legs s), turns (pos s j - pos s i) r := by
  have k := legs_le s
  --> k : legs s ≤ 10
  suffices pairWord (3 * s + r / 6) = ofLanes 10 6 fun l => ∑ i ∈ range (legs s), ∑ j ∈ range (legs s), turns (pos s j - pos s i) (6 * (r / 6) + l) by
    --> this : pairWord (3 * s + r / 6) = ofLanes 10 6 fun l => ∑ i ∈ range (legs s), ∑ j ∈ range (legs s), turns (pos s j - pos s i) (6 * (r / 6) + l)
    rw [this, getLane, lane_ofLanes fun _ _ => ?_, show lanes 10 = 6 from rfl, if_pos (by omega), r.div_add_mod]
    --> x✝ : x✝¹ < 6
    --> ⊢ ∑ i ∈ range (legs s), ∑ j ∈ range (legs s), turns (pos s j - pos s i) (6 * (r / 6) + x✝¹) < 2 ^ 10
    have (d : Plane) (r) : turns d r ≤ 1 * 8 := Nat.mul_le_mul (ite_le_sup ..) ((card_filter ..).ge.trans (card_filter_le ..))
    grw [this]; simp only [sum_const, card_range, smul_eq_mul]; grw [k]; /-> ⊢ 10 * (10 * (1 * 8)) < 2 ^ 10 -/ decide
  simp only [pairWord, Tab.div_mod (show r / 6 < 3 by omega), memo_eq, once_eq, turnWord, ofLanes, sealed_eq, sumU_eq, sum_mul]
  rw [← sum_comm_cycle (u := range 6)]
  refine sum_congr rfl fun i a => sum_congr rfl fun j b => ?_
  --> i : ℕ;  a : i ∈ range (legs s);  j : ℕ;  b : j ∈ range (legs s)
  --> ⊢ ∑ l ∈ range 6, turns (offset ((8192 * (r / 6) + (2570 - (nib (Src.xs s) i + 256 * nib (Src.ys s) i)) + (nib (Src.xs s) j + 256 * nib (Src.ys s) j)) % 8192)) (6 * ((8192 * (r / 6) + (2570 - (nib (Src.xs s) i + 256 * nib (Src.ys s) i)) + (nib (Src.xs s) j + 256 * nib (Src.ys s) j)) / 8192) + l) * 2 ^ (10 * l) = ∑ z ∈ range 6, turns (pos s j - pos s i) (6 * (r / 6) + z) * 2 ^ (10 * z)
  rw [mem_range] at a b
  --> a : i < legs s;  b : j < legs s
  have p := ((ok_rooted h 0 a).offset_codeAt b).trans (rooted_off h a b 0)
  --> p : offset ((rooted s 0 i).codeAt 2570 j) = turn 0 (pos s j - pos s i)
  have q : ORG - spot s i + spot s j < 8192 := Nat.add_lt_add_of_le_of_lt (b := 4096) (by omega) ((rooted s 0 0).spot_lt j).1.2
  change offset (ORG - spot s i + spot s j) = _ at p
  --> p : offset (2570 - spot s i + spot s j) = turn 0 (pos s j - pos s i)
  simp only [← spot.eq_1, add_assoc (8192 * _), Tab.div_mod q, p, turn_id]

theorem le_overPairs (x y) (f : ℕ → ℕ → ℕ → ℕ) : (∑ s ∈ range nShapes, if legs s = 4 then ∑ o ∈ range 8, ∑ i ∈ range (legs s), ∑ j ∈ range (legs s),
    if (rooted s o i).site x j = y then f s i j else 0 else 0) ≤ push (fun c => overPairs (ring (offset c)) f) x y := by
  simp only [push, offset_codeOf (short_lift x y), overPairs, overSize_eq, ← pos_eq]
  --> ⊢ … ≤ if x + wrap (lift x y) = y then ∑ s ∈ range nShapes, if legs s = 4 then ∑ x_1 ∈ range (legs s), ∑ x_2 ∈ range (legs s), if ring (pos s x_2 - pos s x_1) = ring (lift x y) then turns (pos s x_2 - pos s x_1) (ring (lift x y)) * f s x_1 x_2 else 0 else 0 else 0
  rw [ite_sum_zero]
  --> ⊢ … ≤ ∑ x_1 ∈ range nShapes, if x + wrap (lift x y) = y then if legs x_1 = 4 then ∑ x_2 ∈ range (legs x_1), ∑ x_3 ∈ range (legs x_1), if ring (pos x_1 x_3 - pos x_1 x_2) = ring (lift x y) then turns (pos x_1 x_3 - pos x_1 x_2) (ring (lift x y)) * f x_1 x_2 x_3 else 0 else 0 else 0
  refine sum_le_sum fun s h => ?_
  --> s : ℕ;  h : s ∈ range nShapes
  --> ⊢ (if legs s = 4 then … else 0) ≤ if x + wrap (lift x y) = y then if legs s = 4 then ∑ x_1 ∈ range (legs s), ∑ x_2 ∈ range (legs s), if ring (pos s x_2 - pos s x_1) = ring (lift x y) then turns (pos s x_2 - pos s x_1) (ring (lift x y)) * f s x_1 x_2 else 0 else 0 else 0
  by_cases e : legs s = 4 <;> simp only [if_neg, e, not_false_eq_true, Nat.zero_le, if_true]
  --> e : legs s = 4
  --> ⊢ (∑ x_1 ∈ range 8, ∑ x_2 ∈ range 4, ∑ x_3 ∈ range 4, if (rooted s x_1 x_2).site x x_3 = y then f s x_2 x_3 else 0) ≤ if x + wrap (lift x y) = y then ∑ x_1 ∈ range 4, ∑ x_2 ∈ range 4, … else 0
  rw [← sum_comm_cycle]; simp only [ite_sum_zero]; gcongr with i a j b
  --> i : ℕ;  a : i ∈ range 4;  j : ℕ;  b : j ∈ range 4
  --> ⊢ (∑ z ∈ range 8, if (rooted s z i).site x j = y then f s i j else 0) ≤ if x + wrap (lift x y) = y then if ring (pos s j - pos s i) = ring (lift x y) then turns (pos s j - pos s i) (ring (lift x y)) * f s i j else 0 else 0
  rw [mem_range] at h a b; rw [← e] at a b
  --> h : s < nShapes;  a : i < legs s;  b : j < legs s
  have t {o} (e : (rooted s o i).site x j = y) := lift_eq ((ok_rooted h o a).short b) e
  --> t : ∀ {o : ℕ}, (rooted s o i).site x j = y → lift x y = (rooted s o i).off j
  refine iteInduction (fun _ => ?_) fun n => (sum_eq_zero fun o _ => if_neg fun e => n (t e ▸ e)).le
  --> x✝ : x + wrap (lift x y) = y
  --> ⊢ (∑ z ∈ range 8, if (rooted s z i).site x j = y then f s i j else 0) ≤ if ring (pos s j - pos s i) = ring (lift x y) then turns (pos s j - pos s i) (ring (lift x y)) * f s i j else 0
  refine .trans (?_ : _ ≤ turns (pos s j - pos s i) (ring (lift x y)) * f s i j) (by split; rfl; /-> h✝ : ¬ring (pos s j - pos s i) = ring (lift x y)  ⊢ turns (pos s j - pos s i) (ring (lift x y)) * f s i j ≤ 0 -/ simp [turns, *])
  --> ⊢ (∑ z ∈ range 8, if (rooted s z i).site x j = y then f s i j else 0) ≤ turns (pos s j - pos s i) (ring (lift x y)) * f s i j
  grw [← le_turns, sum_mul]; gcongr
  --> z : ℕ;  a✝ : z ∈ range 8
  --> ⊢ (if (rooted s z i).site x j = y then f s i j else 0) ≤ (if turn z (pos s j - pos s i) = lift x y then 1 else 0) * f s i j
  split_ifs with p q <;> simp; /-> p : (rooted s z i).site x j = y;  q : ¬turn z (pos s j - pos s i) = lift x y  ⊢ f s i j = 0 -/ exact (q ((t p).trans (rooted_off h a b _)).symm).elim

theorem quads_le {F : Finset Pt → ℕ} {f : ℕ → ℕ → ℕ → ℕ}
    (h : ∀ s < nShapes, legs s = 4 → ∀ o < 8, ∀ i < legs s, ∀ j < legs s, (rooted s o i).site x j = y → F ((rooted s o i).supp x) ≤ f s i j) :
    ∑ C with x ∈ C, tail 0 4 C * (if y ∈ C then F C else 0) ≤ overPairs (ring (lift x y)) fun s i j => wt s * f s i j := by
  rw [← offset_codeOf (short_lift x y)]
  --> ⊢ … ≤ overPairs (ring (offset (codeOf (lift x y)))) fun s i j => wt s * f s i j
  refine .trans ?_ ((le_overPairs x y _).trans push_le)
  --> ⊢ … ≤ ∑ s ∈ range nShapes, if legs s = 4 then ∑ o ∈ range 8, ∑ i ∈ range (legs s), ∑ j ∈ range (legs s), if (rooted s o i).site x j = y then wt s * f s i j else 0 else 0
  simp only [tail, orb, sum_mul, mul_assoc]
  --> ⊢ ∑ x with x ∈ x, ∑ x_1 ∈ range nShapes, (if legs x_1 = 4 then tailWt 0 x_1 else 0) * (cnt (suppOf x_1) x * if y ∈ x then F x else 0) ≤ …
  refine sum_comm.trans_le (sum_le_sum fun s l => ?_)
  --> s : ℕ;  l : s ∈ range nShapes
  --> ⊢ ∑ x with x ∈ x, (if legs s = 4 then tailWt 0 s else 0) * (cnt (suppOf s) x * if y ∈ x then F x else 0) ≤ …
  rw [← mul_sum, sum_cnt_rooted (mem_range.1 l), tailWt, if_neg (c := _ ∧ _) (by simp)]
  --> ⊢ ((if legs s = 4 then wt s else 0) * ∑ o ∈ range 8, ∑ i ∈ range (legs s), if y ∈ (rooted s o i).supp x then F ((rooted s o i).supp x) else 0) ≤ …
  split; swap; /-> h✝ : ¬legs s = 4  ⊢ (0 * ∑ o ∈ range 8, ∑ i ∈ range (legs s), if y ∈ (rooted s o i).supp x then F ((rooted s o i).supp x) else 0) ≤ 0 -/ rw [zero_mul]
  --> h✝ : legs s = 4
  --> ⊢ (wt s * ∑ o ∈ range 8, ∑ i ∈ range (legs s), if y ∈ (rooted s o i).supp x then F ((rooted s o i).supp x) else 0) ≤ ∑ o ∈ range 8, ∑ i ∈ range (legs s), ∑ j ∈ range (legs s), if (rooted s o i).site x j = y then wt s * f s i j else 0
  simp only [mul_sum]; gcongr with o a i b
  --> o : ℕ;  a : o ∈ range 8;  i : ℕ;  b : i ∈ range (legs s)
  --> ⊢ (wt s * if y ∈ (rooted s o i).supp x then F ((rooted s o i).supp x) else 0) ≤ ∑ j ∈ range (legs s), if (rooted s o i).site x j = y then wt s * f s i j else 0
  split_ifs with m; swap; /-> m : y ∉ (rooted s o i).supp x  ⊢ wt s * 0 ≤ ∑ j ∈ range (legs s), if (rooted s o i).site x j = y then wt s * f s i j else 0 -/ omega
  --> m : y ∈ (rooted s o i).supp x  ⊢ wt s * F ((rooted s o i).supp x) ≤ …
  obtain ⟨j, r, e⟩ := mem_image.1 m
  --> j : ℕ;  r : j ∈ range (legs (rooted s o i).s);  e : (rooted s o i).site x j = y
  simp only [← mem_range] at h
  --> h : ∀ s ∈ range nShapes, legs s = 4 → ∀ o ∈ range 8, ∀ i ∈ range (legs s), ∀ j ∈ range (legs s), …
  exact (single_le_sum_of_canonicallyOrdered r).trans' (by grw [if_pos e, h s l ‹_› o a i b j r e])

def both (l k : ℕ) (x y : Pt) : ℕ := ∑ C with x ∈ C, tail l k C * if y ∈ C then 1 else 0

theorem both_le (a : l < 2) (b : k < 11) (x y) : both l k x y ≤ through l k (ring (lift x y)) := by
  simp only [through, tabled_eq, Tab.div_mod a, Tab.div_mod b, throughOf, overSize_eq, both, tail, orb, sum_mul, mul_assoc]
  --> ⊢ ∑ x with x ∈ x, ∑ x_1 ∈ range nShapes, (if legs x_1 = k then tailWt l x_1 else 0) * (cnt (suppOf x_1) x * if y ∈ x then 1 else 0) ≤ ∑ x_1 ∈ range nShapes, if legs x_1 = k then tailWt l x_1 * getLane 10 (pairWord (3 * x_1 + ring (lift x y) / 6)) (ring (lift x y)) else 0
  refine sum_comm.trans_le (sum_le_sum fun s h => ?_)
  --> s : ℕ;  h : s ∈ range nShapes
  --> ⊢ ∑ x with x ∈ x, (if legs s = k then tailWt l s else 0) * (cnt (suppOf s) x * if y ∈ x then 1 else 0) ≤ if legs s = k then tailWt l s * getLane 10 (pairWord (3 * s + ring (lift x y) / 6)) (ring (lift x y)) else 0
  rw [mem_range] at h
  --> h : s < nShapes
  rw [← mul_sum, ← ite_zero_mul, sum_cnt_rooted h, pairWord_eq h (ring_lt _), sum_comm]
  --> ⊢ (… * ∑ y_1 ∈ range (legs s), ∑ x_1 ∈ range 8, if y ∈ (rooted s x_1 y_1).supp x then 1 else 0) ≤ (if legs s = k then tailWt l s else 0) * ∑ i ∈ range (legs s), ∑ j ∈ range (legs s), turns (pos s j - pos s i) (ring (lift x y))
  gcongr with i l
  --> a : l✝ < 2;  i : ℕ;  l : i ∈ range (legs s)
  --> ⊢ (∑ x_1 ∈ range 8, if y ∈ (rooted s x_1 i).supp x then 1 else 0) ≤ …
  refine .trans (sum_le_sum fun o _ => ?_) (sum_comm.trans_le (sum_le_sum fun _ _ => le_turns ..))
  --> o : ℕ;  x✝ : o ∈ range 8
  --> ⊢ (if y ∈ (rooted s o i).supp x then 1 else 0) ≤ ∑ y_1 ∈ range (legs s), if turn o (pos s y_1 - pos s i) = lift x y then 1 else 0
  refine iteInduction (motive := (· ≤ _)) (fun m => ?_) fun _ => Nat.zero_le _
  --> m : y ∈ (rooted s o i).supp x
  --> ⊢ 1 ≤ ∑ y_1 ∈ range (legs s), if turn o (pos s y_1 - pos s i) = lift x y then 1 else 0
  obtain ⟨j, r, e⟩ := mem_image.1 m
  --> j : ℕ;  r : j ∈ range (legs (rooted s o i).s);  e : (rooted s o i).site x j = y
  refine (single_le_sum_of_canonicallyOrdered r).trans' (if_pos ?_).ge
  --> ⊢ turn o (pos s j - pos s i) = lift x y
  rw [mem_range] at l r
  --> l : i < legs s;  r : j < legs (rooted s o i).s
  rw [lift_eq ((ok_rooted h o l).short r) e, rooted_off h l r]

theorem both_le_profile (l : h < 4) (x y) : both 1 (2 * h + 4) x y ≤ push profile x y * pairUnit h := by
  obtain e | n := eq_or_ne (both 1 (2 * h + 4) x y) 0; /-> e : both 1 (2 * h + 4) x y = 0 -/ omega
  --> n : both 1 (2 * h + 4) x y ≠ 0
  obtain ⟨C, m, n⟩ := exists_ne_zero_of_sum_ne_zero n
  --> C : Finset Pt;  m : C ∈ {C | x ∈ C};  n : (tail 1 (2 * h + 4) C * if y ∈ C then 1 else 0) ≠ 0
  rw [mul_ne_zero_iff, ite_ne_right_iff] at n
  --> n : tail 1 (2 * h + 4) C ≠ 0 ∧ y ∈ C ∧ 1 ≠ 0
  obtain ⟨d, s, e⟩ := InTab.short (orb_ne_zero n.1) (mem_filter.1 m).2 n.2.1
  --> d : Plane;  s : Short d;  e : x + wrap d = y
  grw [both_le one_lt_two (by omega), lift_eq s e, push_eq s e, profile, offset_codeOf s]
  --> ⊢ through 1 (2 * h + 4) (ring d) ≤ (foldU 4 (fun h r => max r (through 1 (2 * h + 4) (ring d) / pairUnit h)) 0 + 1) * pairUnit h
  refine (Nat.lt_mul_of_div_lt (Nat.lt_succ_of_le ?_) (Nat.succ_pos _)).le
  --> ⊢ through 1 (2 * h + 4) (ring d) / (Numerics.occ_knob (2 * h + 5)).succ ≤ …
  simp only [foldU, le_max_iff]; interval_cases h <;> simp only [pairUnit, le_refl, or_true, true_or]

end
end MC.Occ
end

section -- Occ.Caps
/-! Bounds on the mass of the clusters that meet several unknown sites. -/

namespace MC.Occ
open Dimer Finset Ex Numerics
noncomputable section

variable {ι : Type*} {I : Finset ι} {a c e g h k n p r w θ μ : ℕ} {f : ι → ℕ}

def Capped (a c : ℕ) : Prop := min a (2 ^ 62) ≤ c

theorem Capped.mono (h : Capped a c) (l : w ≤ a) : Capped w c := (min_le_min_right _ l).trans h

theorem Capped.clip (h : Capped a c) (l : a ≤ w) : a ≤ clip w c := by unfold Capped Occ.clip at *; /-> h : min a (2 ^ 62) ≤ c  ⊢ a ≤ if c < 2 ^ 62 then min w c else w -/ split <;> omega

theorem sum_ite_le {P : ι → Prop} [DecidablePred P] (u : ∀ i ∈ I, ∀ j ∈ I, P i → P j → i = j) (h : ∀ i ∈ I, P i → a ≤ r) :
    ∑ i ∈ I, (if P i then a else 0) ≤ r := by
  rw [sum_ite_zero _ _ u]; split_ifs with e; /-> e : ∃ i ∈ I, P i  ⊢ a ≤ r -/ exacts [e.elim fun i e => h i e.1 e.2, r.zero_le]

theorem sum_le_cut (θ) : ∑ i ∈ I, f i ≤ #I * θ + ∑ i ∈ I, (f i - θ) := by
  rw [← smul_eq_mul, ← sum_const, ← sum_add_distrib]; /-> ⊢ ∑ i ∈ I, f i ≤ ∑ x ∈ I, (θ + (f x - θ)) -/ exact sum_le_sum fun _ _ => le_add_tsub

theorem le_top {g : ℕ → ι} {v} (h : ∀ i ∈ I, f i ≠ 0 → ∃ j < 441, g j = i) (l : ∀ j < 441, g j ∈ I → f (g j) ≤ v j) : ∑ i ∈ I, f i ≤ top v #I := by
  classical
  refine iteInduction (fun e => by rw [card_eq_zero.1 e, sum_empty]) fun _ => ?_
  --> x✝ : ¬#I = 0
  --> ⊢ ∑ i ∈ I, f i ≤ have v := memo 441 v; have bit := once fun e θ => have t := θ + pow2 (44 - e); if #I ≤ ∑ j ∈ range 441, min 1 (v j + 1 - t) then t else θ; have θ := foldU 9 (once fun i θ => foldU 5 (fun j => bit (5 * i + j)) θ) 0; #I * θ + ∑ j ∈ range 441, (v j - θ)
  extract_lets _ _ θ; clear_value θ
  --> bit✝ : ℕ → ℕ → ℕ;  θ : ℕ  ⊢ ∑ i ∈ I, f i ≤ #I * θ + ∑ j ∈ range 441, (v✝ j - θ)
  refine (sum_le_cut θ).trans (add_le_add_right (.trans (sum_le_sum fun i a => ?_) (sum_fiberwise_le_sum_of_sum_fiber_nonneg (g := g) fun _ _ => Nat.zero_le _)) _)
  --> i : ι;  a : i ∈ I  ⊢ f i - θ ≤ ∑ x ∈ range 441 with g x = i, (v✝ x - θ)
  obtain e | e := eq_or_ne (f i) 0; /-> e : f i = 0 -/ omega
  --> e : f i ≠ 0
  obtain ⟨j, b, rfl⟩ := h i a e
  --> j : ℕ;  b : j < 441;  a : g j ∈ I;  e : f (g j) ≠ 0
  --> ⊢ f (g j) - θ ≤ ∑ x ∈ range 441 with g x = g j, (v✝ x - θ)
  exact (single_le_sum_of_canonicallyOrdered (f := (v · - θ)) (i := j) (by simp [b])).trans' (Nat.sub_le_sub_right (l j b a) θ)

theorem capped_topSum {θ x : ℕ → ℕ} (l : #I ≤ n) (h : ∀ e < 16, Capped (∑ i ∈ I, (f i - θ e)) (x e)) : Capped (∑ i ∈ I, f i) (topSum n θ x) := by
  obtain ⟨e, a, b : topSum n θ x = affine .., -⟩ := minU_spec 15 fun e => affine n (θ e) (x e)
  --> e : ℕ;  a : e ≤ 15;  b : topSum n θ x = affine n (θ e) (x e)
  have := @sum_le_cut _ I f (θ e); grw [l] at this
  --> this : ∑ i ∈ I, f i ≤ n * θ e + ∑ i ∈ I, (f i - θ e)
  specialize h e (by omega)
  --> h : Capped (∑ i ∈ I, (f i - θ e)) (x e)
  rw [b, affine]; unfold Capped at *; /-> h : min (∑ i ∈ I, (f i - θ e)) (2 ^ 62) ≤ x e  ⊢ min (∑ i ∈ I, f i) (2 ^ 62) ≤ if n ≤ 2 ^ 62 / (θ e + 1) then n * θ e + x e else 2 ^ 62 -/ split <;> omega

theorem gainUp_le {j} (l : a ≤ r + c) : gainUp k j a ≤ gainUp k j r + c := by
  have (a b : ℕ) (l : a ≤ b) : 27698 * a / 65536 ≤ 27698 * b / 65536 ∧ 27698 * b / 65536 ≤ 27698 * a / 65536 + (b - a) :=
    ⟨by gcongr, by rw [← Nat.add_mul_div_left _ _ (by decide)]; gcongr ?_ / _; /-> l✝ : a✝ ≤ r + c;  b : ℕ;  l : a ≤ b  ⊢ 27698 * b ≤ 27698 * a + 65536 * (b - a) -/ omega⟩
  unfold gainUp; split; swap; /-> h✝ : ¬(j = 1 ∨ j + 1 = k ∨ k = 4 ∧ j = 2)  ⊢ a ≤ r + c -/ exact l
  --> h✝ : j = 1 ∨ j + 1 = k ∨ k = 4 ∧ j = 2  ⊢ a - 27698 * a / 65536 ≤ r - 27698 * r / 65536 + c
  have p := this a r; have q := this r a
  --> p : a ≤ r → 27698 * a / 65536 ≤ 27698 * r / 65536 ∧ 27698 * r / 65536 ≤ 27698 * a / 65536 + (r - a)
  --> q : r ≤ a → 27698 * r / 65536 ≤ 27698 * a / 65536 ∧ 27698 * a / 65536 ≤ 27698 * r / 65536 + (a - r)
  generalize 27698 * a / _ = u, 27698 * r / _ = v at p q ⊢; /-> u v : ℕ;  p : a ≤ r → u ≤ v ∧ v ≤ u + (r - a);  q : r ≤ a → v ≤ u ∧ u ≤ v + (a - r)  ⊢ a - u ≤ r - v + c -/ omega

theorem binom_eq (l : k < 10) : binom k n = n.choose k :=
  (foldU_induct 9 (fun i r => r = n.choose (min i k)) (by simp) fun i _ r e => by
    --> ⊢ once (fun i r => if i < k then r * (n - i) / (i + 1) else r) i r = n.choose (min (i + 1) k)
    rw [once_eq, e]; split; rw [min_eq_left (by omega), min_eq_left ‹_›]; simp [← Nat.choose_succ_right_eq]; congr 1; omega).trans (by congr 1; /-> ⊢ min 9 k = k -/ omega)

theorem le_cake {c F : ℕ → ℕ} (b : n < 10) (p : ι → ℕ) (l : ∀ i ∈ I, p i ≤ n) (a : ∑ i ∈ I, f i ≤ w)
    (h : ∀ q < n, Capped (∑ i ∈ I with q < p i, f i * (p i).choose (if q < μ then q + 1 else 0)) (c (q + 1))) :
    ∑ i ∈ I, f i * F (p i) ≤ cake μ n w r c F := by
  rw [cake, once_eq]
  --> ⊢ ∑ i ∈ I, f i * F (p i) ≤ if n = 0 then w * F 0 else layersAt μ n w r (ten n c) (ten n F)
  refine iteInduction (fun e => ?_) fun _ => ?_
  --> e : n = 0  ⊢ ∑ i ∈ I, f i * F (p i) ≤ w * F 0
  · grw [← a, sum_mul]; /-> ⊢ ∑ i ∈ I, f i * F (p i) ≤ ∑ i ∈ I, f i * F 0 -/ exact sum_le_sum fun i m => by rw [Nat.le_zero.1 ((l i m).trans_eq e)]
  --> x✝ : ¬n = 0  ⊢ ∑ i ∈ I, f i * F (p i) ≤ layersAt μ n w r (ten n c) (ten n F)
  have t {q} (l : q ≤ n) (f) : ofTen (ten n f) q = f q := by have := l.trans_lt b; /-> this : q < 10 -/ interval_cases q <;> exact if_pos (e := 0) l
  replace h := fun q l => show Capped _ _ from (h q l).trans_eq (t (q := q + 1) l c).symm
  --> h : ∀ q < n, Capped … (ofTen (ten n c) (q + 1))
  rw [sum_congr rfl fun i m => congrArg _ (t (l i m) F).symm, layersAt]
  --> ⊢ ∑ i ∈ I, f i * ofTen (ten n F) (p i) ≤ layers μ n w r (ofTen (ten n c)) (ofTen (ten n F))
  clear t; generalize ofTen (ten n c) = c, ofTen (ten n F) = F at h ⊢
  --> h : ∀ q < n, Capped (∑ i ∈ I with q < p i, f i * (p i).choose (if q < μ then q + 1 else 0)) (c (q + 1))
  --> ⊢ ∑ i ∈ I, f i * F (p i) ≤ layers μ n w r c F
  unfold layers; extract_lets v d g
  --> v d g : ℕ → ℕ
  --> ⊢ ∑ i ∈ I, f i * F (p i) ≤ ∑ q ∈ range (n + 1), (if d q = 0 then min w (v q) else v q) * g q
  have t {p} (l : p ≤ n) : F p ≤ ∑ q ∈ range (p + 1), p.choose (d q) * g q := by
    have e : g p = F p - ∑ q ∈ range p, p.choose (d q) * g q := by
      rw [show g = fixT (level d F) from rfl, fixT, level]; congr! 2 with q m
      --> q : ℕ;  m : q ∈ range p
      --> ⊢ (if q < p then fixT (level d F) q else 0) * pascal (10 * p + d q) = p.choose (d q) * fixT (level d F) q
      rw [mem_range] at m
      --> m : q < p
      have : d q < 10 := (ite_le_sup ..).trans_lt (by omega)
      simp only [if_pos m, pascal, Tab.div_mod this, binom_eq this]; /-> ⊢ fixT (level d F) q * p.choose (d q) = p.choose (d q) * fixT (level d F) q -/ exact mul_comm ..
    rw [sum_range_succ, show p.choose (d p) = 1 by unfold d; split <;> simp]; /-> ⊢ F p ≤ ∑ x ∈ range p, p.choose (d x) * g x + 1 * g p -/ omega
  grw [sum_le_sum fun i m => Nat.mul_le_mul_left (f i) (t (l i m))]
  --> ⊢ ∑ i ∈ I, f i * ∑ q ∈ range (p i + 1), (p i).choose (d q) * g q ≤ …
  simp only [mul_sum, ← mul_assoc]
  --> ⊢ ∑ x ∈ I, ∑ x_1 ∈ range (p x + 1), f x * (p x).choose (d x_1) * g x_1 ≤ …
  rw [sum_comm' (t' := range (n + 1)) (s' := fun q => {i ∈ I | q ≤ p i}) (by clear * - l; /-> ⊢ ∀ (x : ι) (y : ℕ), x ∈ I ∧ y ∈ range (p x + 1) ↔ x ∈ {i ∈ I | y ≤ p i} ∧ y ∈ range (n + 1) -/ grind)]
  --> ⊢ ∑ y ∈ range (n + 1), ∑ x ∈ I with y ≤ p x, f x * (p x).choose (d y) * g y ≤ …
  gcongr with q m; rw [← sum_mul]; refine Nat.mul_le_mul_right _ ?_
  --> q : ℕ;  m : q ∈ range (n + 1)
  --> ⊢ ∑ i ∈ I with q ≤ p i, f i * (p i).choose (d q) ≤ if d q = 0 then min w (v q) else v q
  replace a := (sum_le_sum_of_subset (filter_subset (q ≤ p ·) I)).trans a
  --> a : ∑ x ∈ I with q ≤ p x, f x ≤ w
  obtain _ | q := q; /-> m : 0 ∈ range (n + 1);  a : ∑ x ∈ I with 0 ≤ p x, f x ≤ w  ⊢ ∑ i ∈ I with 0 ≤ p i, f i * (p i).choose (d 0) ≤ if d 0 = 0 then min w (v 0) else v 0 -/ simpa [d, v] using a
  --> m : q + 1 ∈ range (n + 1);  a : ∑ x ∈ I with q + 1 ≤ p x, f x ≤ w
  --> ⊢ ∑ i ∈ I with q + 1 ≤ p i, f i * (p i).choose (d (q + 1)) ≤ if d (q + 1) = 0 then min w (v (q + 1)) else v (q + 1)
  specialize h q (by simpa using m)
  --> h : Capped (∑ i ∈ I with q < p i, f i * (p i).choose (if q < μ then q + 1 else 0)) (c (q + 1))
  have e : v (q + 1) = clip (w + r) (c (q + 1)) := rfl
  split_ifs with z
  --> z : d (q + 1) = 0  ⊢ ∑ i ∈ I with q + 1 ≤ p i, f i * (p i).choose (d (q + 1)) ≤ min w (v (q + 1))
  · simp only [z, Nat.choose_zero_right, mul_one]
    --> ⊢ ∑ x ∈ I with q + 1 ≤ p x, f x ≤ min w (v (q + 1))
    exact le_min a ((h.mono (sum_le_sum fun i m => Nat.le_mul_of_pos_right _ (Nat.choose_pos (by have := (mem_filter.1 m).2; split <;> omega)))).clip (a.trans (by omega)))
  --> z : ¬d (q + 1) = 0  ⊢ ∑ i ∈ I with q + 1 ≤ p i, f i * (p i).choose (d (q + 1)) ≤ v (q + 1)
  replace z := (ite_ne_right_iff.1 z).1
  --> z : q + 1 ≤ μ ∧ v (q + 1) < w + r
  rw [if_pos (Nat.lt_of_succ_le z.1), Capped] at h
  --> h : min (∑ i ∈ I with q < p i, f i * (p i).choose (q + 1)) (2 ^ 62) ≤ c (q + 1)
  simp only [show d (q + 1) = q + 1 from if_pos z, Nat.add_one_le_iff]
  --> ⊢ ∑ x ∈ I with q < p x, f x * (p x).choose (q + 1) ≤ v (q + 1)
  unfold clip at e; /-> e : v (q + 1) = if c (q + 1) < 2 ^ 62 then min (w + r) (c (q + 1)) else w + r -/ split at e <;> omega

theorem Capped.min (h : Capped a c) (l : a ≤ w) : Capped a (min w c) := le_min (min_le_of_left_le l) h

theorem Capped.sum {g : ι → ℕ} (h : ∀ i ∈ I, Capped (f i) (g i)) : Capped (∑ i ∈ I, f i) (∑ i ∈ I, g i) :=
  (le_sum_of_subadditive (· ⊓ 2 ^ 62) le_rfl (by omega) I f).trans (sum_le_sum h)

variable [World] {K X Y : Finset Pt} {F : Fig} {x : Pt}

def Clear (g : ℕ) (K Y : Finset Pt) : Prop := ∀ x ∈ K, ∀ d, Near g d → x + wrap d ∉ Y

theorem Clear.disjoint (h : Clear g K Y) : Disjoint K Y := disjoint_left.2 fun x l => by simpa using h x l 0 (near_zero g)

theorem Clear.mono (h : Clear g K Y) (l : X ⊆ K) : Clear g X Y := fun x a => h x (l a)

theorem Clear.right (h : Clear g K Y) (l : X ⊆ Y) : Clear g K X := fun x a d n m => h x a d n (l m)

def Apart (B : Finset Pt) : Prop := #B = 2 ∧ ∀ y i, {y, y + dir i} ≠ B
deriving Decidable

theorem apart_pair {y} : Apart {x, y} ↔ ∀ d, Near 8 d → x + wrap d ≠ y := by
  constructor
  --> ⊢ Apart {x, y} → ∀ (d : Plane), Near 8 d → x + wrap d ≠ y
  · rintro ⟨c, h⟩ d n rfl
    --> d : Plane;  n : Near 8 d;  c : #{x, x + wrap d} = 2
    --> h : ∀ (y : Pt) (i : Fin 2), {y, y + dir i} ≠ {x, x + wrap d}  ⊢ False
    obtain ⟨i, rfl | rfl⟩ := n.rook fun e => by simp [e] at c
    --> i : Fin 2;  n : Near 8 (dir i);  c : #{x, x + wrap (dir i)} = 2
    --> h : ∀ (y : Pt) (i_1 : Fin 2), {y, y + dir i_1} ≠ {x, x + wrap (dir i)}
    exacts [h x i (by simp), h (x + -dir i) i (by simp [pair_comm])]
  --> ⊢ (∀ (d : Plane), Near 8 d → x + wrap d ≠ y) → Apart {x, y}
  refine fun h => ⟨card_pair (by simpa using h 0 (near_zero 8)), fun v i e => ?_⟩
  --> h : ∀ (d : Plane), Near 8 d → x + wrap d ≠ y;  v : Pt;  i : Fin 2;  e : {v, v + dir i} = {x, y}
  --> ⊢ False
  have : Near 8 (dir i) ∧ Near 8 (-dir i) := by clear e; revert i; /-> ⊢ ∀ (i : Fin 2), Near 8 (dir i) ∧ Near 8 (-dir i) -/ decide
  rw [← coe_inj, coe_pair, coe_pair] at e
  obtain ⟨rfl, rfl⟩ | ⟨rfl, rfl⟩ := Set.pair_eq_pair_iff.1 e
  --> h : ∀ (d : Plane), Near 8 d → v + wrap d ≠ v + dir i;  e : {v, v + dir i} = {v, v + dir i}
  exacts [h _ this.1 (by simp), h _ this.2 (by simp)]

def best (a b : ℕ) (P : Prop) [Decidable P] : ℕ := if P ∧ far a < lim a 2 then far a else lim a b

theorem Fig.Ok.splits (h : F.Ok 6) (w : F.m < 256) (c : Clear g K Y) (n : K ≠ ∅) :
    ∑ X ∈ Y.powersetCard p, cnt F.set (K ∪ X) ≤ if size F.m = #K + p then splits F g #K else 0 := by
  have d {X} (l : X ∈ Y.powersetCard p) := c.disjoint.mono_right (mem_powersetCard.1 l).1
  --> d : ∀ {X : Finset Pt}, X ∈ powersetCard p Y → Disjoint K X
  split_ifs with s; swap
  --> s : ¬size F.m = #K + p  ⊢ ∑ X ∈ powersetCard p Y, cnt F.set (K ∪ X) ≤ 0
  · refine (sum_eq_zero fun X l => cnt_ne_zero.not_right.2 fun ⟨o, v, e⟩ => s ?_).le
    --> X : Finset Pt;  l : X ∈ powersetCard p Y;  x✝ : Cong F.set (K ∪ X);  o : ℕ
    --> v : ZMod World.L × ZMod World.L;  e : image (⇑(mov o v)) F.set = K ∪ X  ⊢ size F.m = #K + p
    rw [← (mem_powersetCard.1 l).2, ← card_union_of_disjoint (d l), ← e, card_image_of_injective _ (mov o v).injective, h.card_set]
  --> s : size F.m = #K + p  ⊢ ∑ X ∈ powersetCard p Y, cnt F.set (K ∪ X) ≤ Occ.splits F g #K
  refine sum_comm.trans_le (sum_le_sum fun o _ => ?_)
  --> o : ℕ;  x✝ : o ∈ range 8
  --> ⊢ (∑ x ∈ powersetCard p Y, ∑ v, if image (⇑(mov o v)) F.set = K ∪ x then 1 else 0) ≤ have near := memo 64 fun e => if Near g (turn o (F.pos (e % 8) - F.pos (e / 8))) then 1 else 0; overSubs F.m fun B => if size B = #K then 1 - overBits B fun r => overBits (F.m - B) fun j => near (8 * r + j) else 0
  rw [overSubs_eq h.lt]
  --> ⊢ … ≤ ∑ B ∈ subs F.m, if size B = #K then 1 - overBits B fun r => overBits (F.m - B) fun j => memo 64 (fun e => …) (8 * r + j) else 0
  refine .trans ?_ (sum_le_sum fun B l => sum_ite_le (I := univ) (P := fun v => (F.sub B).set.image (mov o v) = K) (fun v _ w _ a b =>
    (h.sub (mem_subs.1 l) fun e => n (by simp [← a, e, set])).mov_inj (a.trans b.symm)) fun _ _ _ => le_rfl)
  --> ⊢ … ≤ ∑ i ∈ subs F.m, ∑ i_1, if image (⇑(mov o i_1)) (F.sub i).set = K then if size i = #K then 1 - overBits i fun r => overBits (F.m - i) … else 0 else 0
  rw [sum_comm, sum_comm (s := subs _)]
  --> ⊢ (∑ y, ∑ x ∈ powersetCard p Y, if image (⇑(mov o y)) F.set = K ∪ x then 1 else 0) ≤ ∑ y, ∑ x ∈ subs F.m, if image (⇑(mov o y)) (F.sub x).set = K then if size x = #K then 1 - overBits x fun r => overBits (F.m - x) … else 0 else 0
  refine sum_le_sum fun v _ => sum_ite_le (fun X a Z b e f => by rw [← union_sdiff_cancel_left (d a), ← e, f, union_sdiff_cancel_left (d b)]) fun X a e => ?_
  --> v : ZMod World.L × ZMod World.L;  x✝ : v ∈ univ;  X : Finset Pt;  a : X ∈ powersetCard p Y
  --> e : image (⇑(mov o v)) F.set = K ∪ X
  --> ⊢ 1 ≤ ∑ x ∈ subs F.m, if image (⇑(mov o v)) (F.sub x).set = K then … else 0
  rw [set, image_image] at e
  --> e : image (⇑(mov o v) ∘ F.site) (bits F.m) = K ∪ X
  obtain ⟨D, l, f⟩ := subset_image_iff.1 (subset_union_left.trans e.ge)
  --> D : Finset ℕ;  l : D ⊆ bits F.m;  f : image (⇑(mov o v) ∘ F.site) D = K
  obtain ⟨B, rfl⟩ := bits.surjective D
  --> B : ℕ;  l : bits B ⊆ bits F.m;  f : image (⇑(mov o v) ∘ F.site) (bits B) = K
  replace f : (F.sub B).set.image _ = K := image_image.trans f
  --> f : image (⇑(mov o v)) (F.sub B).set = K
  refine le_trans ?_ (single_le_sum_of_canonicallyOrdered (mem_subs.2 l))
  --> ⊢ 1 ≤ if image (⇑(mov o v)) (F.sub B).set = K then if size B = #K then 1 - overBits B fun r => overBits (F.m - B) … else 0 else 0
  rw [if_pos f, if_pos (by rw [← f, card_image_of_injective _ (mov o v).injective, h.card l])]
  --> ⊢ 1 ≤ 1 - overBits B fun r => overBits (F.m - B) fun j => memo 64 (fun e => if Near g (turn o (F.pos (e % 8) - F.pos (e / 8))) then 1 else 0) (8 * r + j)
  simp only [overBits_eq (h.small l), overBits_eq (tsub_lt_of_lt h.lt), bits_sub l, memo_eq]
  --> ⊢ 1 ≤ 1 - ∑ r ∈ bits B, ∑ j ∈ bits F.m \ bits B, if Near g (turn o (F.pos ((8 * r + j) % 8) - F.pos ((8 * r + j) / 8))) then 1 else 0
  refine (congrArg (1 - ·) (sum_eq_zero fun i p => sum_eq_zero fun j q => if_neg fun k => ?_)).ge
  --> d : ∀ {X : Finset Pt}, X ∈ powersetCard p✝ Y → Disjoint K X;  s : size F.m = #K + p✝
  --> a : X ∈ powersetCard p✝ Y;  i : ℕ;  p : i ∈ bits B;  j : ℕ;  q : j ∈ bits F.m \ bits B
  --> k : Near g (turn o (F.pos ((8 * i + j) % 8) - F.pos ((8 * i + j) / 8)))  ⊢ False
  rw [mem_sdiff] at q
  --> q : j ∈ bits F.m ∧ j ∉ bits B
  simp only [Tab.div_mod (mem_range.1 (bits_lt (n := 8) w q.1))] at k
  --> k : Near g (turn o (F.pos j - F.pos i))
  obtain m | m := mem_union.1 (e.le (mem_image_of_mem _ q.1))
  --> m : (⇑(mov o v) ∘ F.site) j ∈ K
  · exact q.2 ((h.mem_sub l q.1).1 ((mov o v).injective.mem_finset_image.1 (f.ge m)))
  --> m : (⇑(mov o v) ∘ F.site) j ∈ X
  refine c _ (f.le (mem_image_of_mem _ (mem_image_of_mem F.site p))) _ k ?_
  --> ⊢ (mov o v) (F.site i) + wrap (turn o (F.pos j - F.pos i)) ∈ Y
  convert (mem_powersetCard.1 a).1 m; simp [mov_apply, turn_sub, site]; abel

theorem sum_le_margs {I : Finset (Finset Pt)} (h : ∀ C ∈ I, K ⊆ C) : ∑ C ∈ I, head k C * (#(Y ∩ C)).choose p ≤ ∑ X ∈ Y.powersetCard p, marg k (K ∪ X) := by
  simp only [marg, sum_filter]; rw [sum_comm]
  --> ⊢ ∑ C ∈ I, head k C * (#(Y ∩ C)).choose p ≤ ∑ y, ∑ x ∈ powersetCard p Y, if K ∪ x ⊆ y then head k y else 0
  refine (sum_le_sum fun C l => ?_).trans (sum_le_sum_of_subset I.subset_univ)
  --> C : Finset Pt;  l : C ∈ I
  --> ⊢ head k C * (#(Y ∩ C)).choose p ≤ ∑ x ∈ powersetCard p Y, if K ∪ x ⊆ C then head k C else 0
  rw [← sum_filter, sum_const, smul_eq_mul, mul_comm, ← card_powersetCard]
  --> ⊢ #(powersetCard p (Y ∩ C)) * head k C ≤ #({a ∈ powersetCard p Y | K ∪ a ⊆ C}) * head k C
  gcongr; intro X; /-> X : Finset Pt  ⊢ X ∈ powersetCard p (Y ∩ C) → X ∈ {a ∈ powersetCard p Y | K ∪ a ⊆ C} -/ simp +contextual [subset_inter_iff, union_subset_iff, h C l]

theorem sum_mul_card (I : Finset (Finset Pt)) (f : Finset Pt → ℕ) : ∑ C ∈ I, f C * #(Y ∩ C) = ∑ y ∈ Y, ∑ C ∈ I, f C * if y ∈ C then 1 else 0 := by
  simp only [← filter_mem_eq_inter, card_filter, mul_sum]; /-> ⊢ (∑ x ∈ I, ∑ i ∈ Y, f x * if i ∈ x then 1 else 0) = ∑ y ∈ Y, ∑ C ∈ I, f C * if y ∈ C then 1 else 0 -/ exact sum_comm

variable [Fact Tab.Checks]

open Classical in
def inTier (c : ℕ) (I : Finset (Finset Pt)) : Finset (Finset Pt) := {C ∈ I | ∃ s < nShapes, Cong (suppOf s) C ∧ tier s = c}

theorem le_tiers (I) : ∑ C ∈ I, tail 1 k C ≤ ∑ c ∈ range 3, ∑ C ∈ inTier c I, tail 1 k C := by
  simp only [inTier, sum_filter]; rw [sum_comm]; gcongr with C
  --> C : Finset Pt;  a✝ : C ∈ I
  --> ⊢ tail 1 k C ≤ ∑ x ∈ range 3, if ∃ s < nShapes, Cong (suppOf s) C ∧ tier s = x then tail 1 k C else 0
  by_cases e : tail 1 k C = 0; /-> e : tail 1 k C = 0 -/ omega
  --> e : ¬tail 1 k C = 0
  obtain ⟨s, l, c⟩ := orb_ne_zero e
  --> s : ℕ;  l : s < nShapes;  c : Cong (suppOf s) C
  exact (single_le_sum_of_canonicallyOrdered (i := tier s) (by unfold tier; split_ifs <;> decide)).trans' (if_pos ⟨s, l, c, rfl⟩).ge

theorem le_tailExcess {I : Finset (Finset Pt)} (a : ∀ C ∈ I, x ∈ C) (k : h < 4) (l : e < 16) :
    ∑ C ∈ inTier c I, (tail 1 (2 * h + 4) C - tailTheta h e) ≤ tailExcess h c e := by
  classical
  simp only [tailExcess, tabled_eq, Tab.div_mod l, Tab.div_mod k, lightOver]
  --> ⊢ … ≤ 8 * (2 * h + 4) * overSize (2 * h + 4) fun s => if tier s = c then tailWt 1 s - tailTheta h e / stab s else 0
  generalize 2 * h + 4 = k, tailTheta h e = θ
  --> k θ : ℕ
  --> ⊢ ∑ C ∈ inTier c I, (tail 1 k C - θ) ≤ 8 * k * overSize k fun s => if tier s = c then tailWt 1 s - θ / stab s else 0
  trans ∑ C with x ∈ C, orb nShapes (fun s => if legs s = k then if tier s = c then tailWt 1 s - θ / stab s else 0 else 0) suppOf C
  --> ⊢ ∑ C ∈ inTier c I, (tail 1 k C - θ) ≤ ∑ C with x ∈ C, orb nShapes (fun s => if legs s = k then … else 0) suppOf C
  · refine .trans (sum_le_sum fun C m => (orb_sub fun s l _ => orb_shapes l _).trans (sum_le_sum fun s l => ?_))
      (sum_le_sum_of_subset fun C l => mem_filter.2 ⟨mem_univ _, a C (filter_subset _ _ l)⟩)
    --> C : Finset Pt;  m : C ∈ inTier c I;  s : ℕ;  l : s ∈ range nShapes
    --> ⊢ (fun j => (if legs j = k then tailWt 1 j else 0) - θ / stab j) s * cnt (suppOf s) C ≤ … s * cnt (suppOf s) C
    by_cases e : cnt (suppOf s) C = 0; /-> l✝ : e✝ < 16;  e : cnt (suppOf s) C = 0 -/ simp [e]
    --> l✝ : e✝ < 16;  e : ¬cnt (suppOf s) C = 0
    obtain ⟨-, t, p, q, rfl⟩ := mem_filter.1 m
    --> t : ℕ;  p : t < nShapes;  q : Cong (suppOf t) C;  m : C ∈ inTier (tier t) I
    --> ⊢ … ≤ (fun s => if legs s = k then if tier s = tier t then tailWt 1 s - θ / stab s else 0 else 0) s * cnt (suppOf s) C
    obtain ⟨o, v, e⟩ := cnt_ne_zero.1 ((q.right _).trans_ne e)
    --> l✝ : e✝¹ < 16;  o : ℕ;  v : ZMod World.L × ZMod World.L;  e : image (⇑(mov o v)) (suppOf s) = suppOf t
    cases suppOf_inj (mem_range.1 l) p e
    --> p : s < nShapes;  q : Cong (suppOf s) C;  m : C ∈ inTier (tier s) I
    --> e : image (⇑(mov o v)) (suppOf s) = suppOf s
    --> ⊢ … ≤ (fun s_1 => if legs s_1 = k then if tier s_1 = tier s then tailWt 1 s_1 - θ / stab s_1 else 0 else 0) s * cnt (suppOf s) C
    by_cases e : legs s = k <;> simp [e]
  --> ⊢ ∑ C with x ∈ C, orb nShapes (fun s => if legs s = k then … else 0) suppOf C ≤ 8 * k * overSize k fun s => if tier s = c then tailWt 1 s - θ / stab s else 0
  rw [sum_orb _ fun C => C, overSize_eq, mul_sum]
  --> ⊢ ∑ j ∈ range nShapes, (if legs j = k then if tier j = c then tailWt 1 j - θ / stab j else 0 else 0) * ∑ i with x ∈ i, cnt (suppOf j) i ≤ ∑ i ∈ range nShapes, 8 * k * if legs i = k then if tier i = c then tailWt 1 i - θ / stab i else 0 else 0
  refine sum_le_sum fun s l => ?_
  --> s : ℕ;  l : s ∈ range nShapes
  --> ⊢ (if legs s = k then if tier s = c then tailWt 1 s - θ / stab s else 0 else 0) * ∑ i with x ∈ i, cnt (suppOf s) i ≤ 8 * k * if legs s = k then if tier s = c then tailWt 1 s - θ / stab s else 0 else 0
  have := sum_cnt_rooted (mem_range.1 l) x fun _ => 1
  --> this : ∑ C with x ∈ C, cnt (suppOf s) C * 1 = ∑ o ∈ range 8, ∑ i ∈ range (legs s), 1
  simp only [mul_one, sum_const, card_range, smul_eq_mul] at this
  --> this : ∑ x with x ∈ x, cnt (suppOf s) x = 8 * legs s
  by_cases e : legs s = k <;> simp [this, e, mul_comm]

theorem capped_tail {I : Finset (Finset Pt)} {N : ℕ → ℕ} (o : x ∉ X) (k : h < 4) (J : Finset Pt → Finset (Finset Pt)) (n : ∀ B r, #B ≤ r → #(J B) ≤ N r)
    (a : ∀ C ∈ I, x ∈ C ∧ ∃ A ⊆ X ∩ C, #A = p ∧ ∀ {B}, C \ insert x A ⊆ B → C \ insert x A ∈ J B) (b : p < 10 := by omega) :
    Capped (∑ C ∈ I, tail 1 (2 * h + 4) C) (tailCap h p #X N) := by
  classical
  refine .mono (.sum fun c _ => capped_topSum ?_ fun e l => min_le_of_left_le (le_tailExcess (a · · |>.1) k l)) (le_tiers I)
  --> c : ℕ;  x✝ : c ∈ range 3  ⊢ #(inTier c I) ≤ binom p #X * N (elbow c (p + 1))
  choose B r using fun A => exists_room (mem_insert_self x A) c
  --> B : Finset Pt → Finset Pt
  --> r : ∀ (A : Finset Pt), ∀ s < nShapes, tier s = c → ∀ (C : Finset Pt), Cong (suppOf s) C → insert x A ⊆ C → C \ insert x A ⊆ B A ∧ #(B A) ≤ elbow c #(insert x A)
  grw [binom_eq b, ← card_powersetCard, ← card_biUnion_le_card_mul _ (fun A => if #(B A) ≤ elbow c (p + 1) then (J (B A)).image (insert x A ∪ ·) else ∅)]
  swap; intro A _; split; exact card_image_le.trans (n _ _ ‹_›); /-> A : Finset Pt;  a✝ : A ∈ powersetCard p X;  h✝ : ¬#(B A) ≤ elbow c (p + 1)  ⊢ #∅ ≤ N (elbow c (p + 1)) -/ simp
  --> ⊢ #(inTier c I) ≤ #((powersetCard p X).biUnion fun A => if #(B A) ≤ elbow c (p + 1) then image (fun x_1 => insert x A ∪ x_1) (J (B A)) else ∅)
  refine card_le_card fun C l => ?_
  --> C : Finset Pt;  l : C ∈ inTier c I  ⊢ C ∈ (powersetCard p X).biUnion …
  obtain ⟨m, s, t, c, k⟩ := mem_filter.1 l
  --> x✝ : c✝ ∈ range 3
  --> r : ∀ (A : Finset Pt), ∀ s < nShapes, tier s = c✝ → ∀ (C : Finset Pt), Cong (suppOf s) C → insert x A ⊆ C → C \ insert x A ⊆ B A ∧ #(B A) ≤ elbow c✝ #(insert x A)
  --> l : C ∈ inTier c✝ I;  m : C ∈ I;  s : ℕ;  t : s < nShapes;  c : Cong (suppOf s) C;  k : tier s = c✝
  --> ⊢ C ∈ (powersetCard p X).biUnion fun A => if #(B A) ≤ elbow c✝ (p + 1) then … else ∅
  obtain ⟨m, A, l, e, j⟩ := a C m
  --> m : x ∈ C;  A : Finset Pt;  l : A ⊆ X ∩ C;  e : #A = p
  --> j : ∀ {B : Finset Pt}, C \ insert x A ⊆ B → C \ insert x A ∈ J B
  rw [subset_inter_iff] at l
  --> l : A ⊆ X ∧ A ⊆ C
  replace r := r A s t k C c (insert_subset m l.2)
  --> r : C \ insert x A ⊆ B A ∧ #(B A) ≤ elbow c✝ #(insert x A)
  rw [card_insert_of_notMem (o <| l.1 ·), e] at r
  --> r : C \ insert x A ⊆ B A ∧ #(B A) ≤ elbow c✝ (p + 1)
  exact mem_biUnion.2 ⟨A, mem_powersetCard.2 ⟨l.1, e⟩, by rw [if_pos r.2]; /-> ⊢ C ∈ image (fun x_1 => insert x A ∪ x_1) (J (B A)) -/ exact mem_image.2 ⟨_, j r.1, union_sdiff_of_subset (insert_subset m l.2)⟩⟩

def star (x : Pt) (k : ℕ) : Finset (Finset Pt) := {C | x ∈ C ∧ #C = k}

omit [Fact Tab.Checks] in
@[simp] theorem mem_star : X ∈ star x k ↔ x ∈ X ∧ #X = k := mem_filter_univ X

theorem le_tails (n : x ∉ X) {Φ} (l : ∑ y ∈ X, push profile x y ≤ 1024 * Φ) (b) : ∑ h ∈ range 4, ∑ C ∈ star x (2 * h + 4),
    tail 1 (2 * h + 4) C * gainUp (2 * h + 4) (1 + #(X ∩ C))
      (best (#X - #(X ∩ C)) (b + (2 * h + 3 - #(X ∩ C))) (b = 0 ∧ Apart (C \ insert x X))) ≤ tails #X b Φ := by
  rw [tails, ite_eq_right_iff.2 fun h => by simp only [tabled_eq, Tab.div_mod h.2.2, Tab.div_mod h.2.1], tailsOf]
  refine sum_le_sum fun h r => ?_
  --> h : ℕ;  r : h ∈ range 4  ⊢ (long)
  rw [mem_range] at r
  --> r : h < 4  ⊢ (long)
  have w {I} (l : I ⊆ star x (2 * h + 4)) : ∑ C ∈ I, tail 1 (2 * h + 4) C ≤ tailMass h := by
    grw [le_tiers, tailMass, sumU_eq]
    --> ⊢ ∑ c ∈ range 3, ∑ C ∈ inTier c I, tail 1 (2 * h + 4) C ≤ ∑ i ∈ range 3, tailExcess h i 0
    exact sum_le_sum fun c _ => le_tailExcess (e := 0) (fun C m => (mem_star.1 (l m)).1) r (by decide)
  have c {A C} (m : C ∈ star x (2 * h + 4)) (l : A ⊆ X ∩ C) : #(C \ insert x A) + #A = 2 * h + 3 := by
    rw [subset_inter_iff] at l; rw [mem_star] at m
    --> m : x ∈ C ∧ #C = 2 * h + 4;  l : A ⊆ X ∧ A ⊆ C
    have := card_sdiff_add_card_eq_card (insert_subset m.1 l.2)
    --> this : #(C \ insert x A) + #(insert x A) = #C
    rw [card_insert_of_notMem (n <| l.1 ·)] at this; /-> this : #(C \ insert x A) + (#A + 1) = #C -/ omega
  have s (C : Finset Pt) : C \ insert x (X ∩ C) = C \ insert x X := by clear * -; grind
  have t {a c : ℕ} (l : a ≤ c) : (if b = 0 then a else 0) ≤ if b = 0 then c else 0 := by split; /-> h✝ : b = 0  ⊢ a ≤ c -/ exacts [l, le_rfl]
  extract_lets W N M κ G σ; clear_value σ
  --> W N M : ℕ;  κ G : ℕ → ℕ;  σ : ℕ
  --> ⊢ … ≤ (cake 1 N W (leeway (#X + b) W) κ fun p => max (G p) (if p = 1 then σ else 0)) + if b = 0 then clip W (tailCap h (2 * h + 1) (#X) fun x => x * 2) * (lim (#X - (2 * h + 1)) 2 - far (#X - (2 * h + 1))) else 0
  refine .trans ?_ (add_le_add ((sum_le_sum fun C _ => Nat.mul_le_mul_left (tail 1 (2 * h + 4) C) (le_max_left (G #(X ∩ C)) _)).trans
    (le_cake (n := N) (F := fun p => max (G p) (if p = 1 then σ else 0)) (by omega) (fun C => #(X ∩ C)) (fun C m => le_min (card_le_card inter_subset_left) (c m le_rfl ▸ le_add_self)) (w le_rfl) fun q _ => ?_))
    (t (Nat.mul_le_mul_right _ (Capped.clip ?_ (w (filter_subset (fun C => #(X ∩ C) = 2 * h + 1 ∧ ¬Apart (C \ insert x X)) _))))))
  --> ⊢ … ≤ ∑ i ∈ star x (2 * h + 4), tail 1 (2 * h + 4) i * G #(X ∩ i) + if b = 0 then (∑ C ∈ star x (2 * h + 4) with #(X ∩ C) = 2 * h + 1 ∧ ¬Apart (C \ insert x X), tail 1 (2 * h + 4) C) * … else 0
  · simp only [G, once_eq]; obtain e | rfl := ne_or_eq b 0
    --> e : b ≠ 0
    --> ⊢ … ≤ ∑ i ∈ star x (2 * h + 4), tail 1 (2 * h + 4) i * gainUp (2 * h + 4) (1 + #(X ∩ i)) (if b = 0 ∧ #(X ∩ i) = 2 * h + 1 ∧ far (#X - #(X ∩ i)) < lim (#X - #(X ∩ i)) 2 then far (#X - #(X ∩ i)) else lim (#X - #(X ∩ i)) (b + (2 * h + 3 - #(X ∩ i)))) + …
    · simp only [best, e, false_and, if_false, add_zero, le_rfl]
    --> t : ∀ {a c : ℕ}, a ≤ c → (if 0 = 0 then a else 0) ≤ if 0 = 0 then c else 0  ⊢ (long)
    rw [if_pos rfl, sum_mul, sum_filter, ← sum_add_distrib]
    refine sum_le_sum fun C m => ?_
    --> C : Finset Pt;  m : C ∈ star x (2 * h + 4)
    --> ⊢ tail 1 (2 * h + 4) C * gainUp (2 * h + 4) (1 + #(X ∩ C)) (best (#X - #(X ∩ C)) (0 + (2 * h + 3 - #(X ∩ C))) (0 = 0 ∧ Apart (C \ insert x X))) ≤ tail 1 (2 * h + 4) C * gainUp (2 * h + 4) (1 + #(X ∩ C)) (if 0 = 0 ∧ #(X ∩ C) = 2 * h + 1 ∧ far (#X - #(X ∩ C)) < lim (#X - #(X ∩ C)) 2 then far (#X - #(X ∩ C)) else lim (#X - #(X ∩ C)) (0 + (2 * h + 3 - #(X ∩ C)))) + if … then tail 1 (2 * h + 4) C * … else 0
    rw [← mul_ite_zero, ← mul_add]; gcongr
    --> ⊢ … ≤ … + if … then lim (#X - (2 * h + 1)) 2 - far (#X - (2 * h + 1)) else 0
    by_cases e : #(X ∩ C) = 2 * h + 1
    --> e : #(X ∩ C) = 2 * h + 1
    · simp only [e, show 2 * h + 3 - (2 * h + 1) = 2 by omega, if_false, best, true_and, zero_add]
      --> ⊢ gainUp (2 * h + 4) (1 + (2 * h + 1)) (if Apart (C \ insert x X) ∧ far (#X - (2 * h + 1)) < lim (#X - (2 * h + 1)) 2 then far (#X - (2 * h + 1)) else lim (#X - (2 * h + 1)) 2) ≤ gainUp (2 * h + 4) (1 + (2 * h + 1)) (if far (#X - (2 * h + 1)) < lim (#X - (2 * h + 1)) 2 then far (#X - (2 * h + 1)) else lim (#X - (2 * h + 1)) 2) + if ¬Apart (C \ insert x X) then … else 0
      refine gainUp_le ?_
      --> ⊢ (if Apart (C \ insert x X) ∧ far (#X - (2 * h + 1)) < lim (#X - (2 * h + 1)) 2 then far (#X - (2 * h + 1)) else lim (#X - (2 * h + 1)) 2) ≤ (if far (#X - (2 * h + 1)) < lim (#X - (2 * h + 1)) 2 then far (#X - (2 * h + 1)) else lim (#X - (2 * h + 1)) 2) + if ¬Apart (C \ insert x X) then lim (#X - (2 * h + 1)) 2 - far (#X - (2 * h + 1)) else 0
      by_cases a : Apart (C \ insert x X) <;> simp only [a, true_and, false_and, not_true, not_false_eq_true, ↓reduceIte] <;> (try split) <;> omega
    --> e : ¬#(X ∩ C) = 2 * h + 1
    · simp only [best, e, show ¬Apart (C \ insert x X) from fun a => by have := s C ▸ c m le_rfl; have := a.1; omega, false_and, and_false, if_false, add_zero, le_rfl]
  --> q : ℕ;  x✝ : q < N
  --> ⊢ Capped (∑ i ∈ star x (2 * h + 4) with q < #(X ∩ i), tail 1 (2 * h + 4) i * (#(X ∩ i)).choose (if q < 1 then q + 1 else 0)) (κ (q + 1))
  · have u {I} (a : I ⊆ star x (2 * h + 4)) : ∑ C ∈ I, tail 1 (2 * h + 4) C * #(X ∩ C) ≤ M := by
      unfold M; grw [← l, sum_mul, ← sum_le_sum fun y _ => both_le_profile r x y]
      --> ⊢ ∑ C ∈ I, tail 1 (2 * h + 4) C * #(X ∩ C) ≤ ∑ i ∈ X, both 1 (2 * h + 4) x i
      exact (sum_le_sum_of_subset fun C m => mem_filter.2 ⟨mem_univ _, (mem_star.1 (a m)).1⟩).trans (sum_mul_card ..).le
    obtain rfl | z := eq_or_ne q 0; /-> x✝ : 0 < N  ⊢ Capped (∑ i ∈ star x (2 * h + 4) with 0 < #(X ∩ i), tail 1 (2 * h + 4) i * (#(X ∩ i)).choose (if 0 < 1 then 0 + 1 else 0)) (κ (0 + 1)) -/ exact min_le_of_left_le (by simpa [κ] using u (filter_subset (fun C => 0 < #(X ∩ C)) _))
    --> z : q ≠ 0
    simp only [κ, memo_eq, show ¬q < 1 ∧ ¬q + 1 < 2 by omega, if_false, Nat.choose_zero_right, mul_one]
    --> ⊢ Capped (∑ x ∈ star x (2 * h + 4) with q < #(X ∩ x), tail 1 (2 * h + 4) x) (min (M / (q + 1)) (tailCap h (q + 1) (#X) (binom (2 * h + 3 - (q + 1)))))
    refine (capped_tail n r (powersetCard (2 * h + 3 - (q + 1))) (fun _ _ l => ?_) fun C m => ?_).min ((Nat.le_div_iff_mul_le q.succ_pos).2 ?_)
    --> l : #x✝¹ ≤ x✝  ⊢ #(powersetCard (2 * h + 3 - (q + 1)) x✝¹) ≤ binom (2 * h + 3 - (q + 1)) x✝
    · rw [card_powersetCard, binom_eq (by omega)]; /-> ⊢ (#x✝¹).choose (2 * h + 3 - (q + 1)) ≤ x✝.choose (2 * h + 3 - (q + 1)) -/ exact Nat.choose_le_choose _ l
    --> C : Finset Pt;  m : C ∈ {i ∈ star x (2 * h + 4) | q < #(X ∩ i)}
    --> ⊢ x ∈ C ∧ ∃ A ⊆ X ∩ C, #A = q + 1 ∧ ∀ {B : Finset Pt}, C \ insert x A ⊆ B → C \ insert x A ∈ powersetCard (2 * h + 3 - (q + 1)) B
    · obtain ⟨m, l⟩ := mem_filter.1 m
      --> m : C ∈ star x (2 * h + 4);  l : q < #(X ∩ C)
      exact ⟨(mem_star.1 m).1, (exists_subset_card_eq l).imp fun A ⟨l, e⟩ => ⟨l, e, fun b => mem_powersetCard.2 ⟨b, by have := c m l; /-> t : ∀ {a c : ℕ}, a ≤ c → (if b✝ = 0 then a else 0) ≤ if b✝ = 0 then c else 0;  A : Finset Pt;  x✝ : A ⊆ X ∩ C ∧ #A = q.succ;  l : A ⊆ X ∩ C;  e : #A = q.succ;  b : C \ insert x A ⊆ B✝;  this : #(C \ insert x A) + #A = 2 * h + 3  ⊢ #(C \ insert x A) = 2 * h + 3 - (q + 1) -/ omega⟩⟩⟩
    --> ⊢ (∑ C ∈ star x (2 * h + 4) with q < #(X ∩ C), tail 1 (2 * h + 4) C) * q.succ ≤ M
    rw [sum_mul]; /-> ⊢ ∑ i ∈ star x (2 * h + 4) with q < #(X ∩ i), tail 1 (2 * h + 4) i * q.succ ≤ M -/ exact (sum_le_sum fun C m => Nat.mul_le_mul_left _ (mem_filter.1 m).2).trans (u (filter_subset ..))
  --> ⊢ Capped (∑ C ∈ star x (2 * h + 4) with #(X ∩ C) = 2 * h + 1 ∧ ¬Apart (C \ insert x X), tail 1 (2 * h + 4) C) …
  refine capped_tail n r (image₂ (fun y i => {y, y + dir i}) · univ) (fun _ _ l => (card_image₂_le ..).trans (Nat.mul_le_mul_right _ l)) fun C m => ?_
  --> C : Finset Pt;  m : C ∈ {C ∈ star x (2 * h + 4) | #(X ∩ C) = 2 * h + 1 ∧ ¬Apart (C \ insert x X)}
  --> ⊢ x ∈ C ∧ ∃ A ⊆ X ∩ C, #A = 2 * h + 1 ∧ ∀ {B : Finset Pt}, C \ insert x A ⊆ B → C \ insert x A ∈ image₂ (fun y i => {y, y + dir i}) B univ
  obtain ⟨m, e, a⟩ := mem_filter.1 m
  --> m : C ∈ star x (2 * h + 4);  e : #(X ∩ C) = 2 * h + 1;  a : ¬Apart (C \ insert x X)
  refine ⟨(mem_star.1 m).1, ⟨_, le_rfl, e, s C ▸ fun b => by_contra fun n => a ⟨by have := s C ▸ c m le_rfl; omega, fun y i e => ?_⟩⟩⟩
  --> t : ∀ {a c : ℕ}, a ≤ c → (if b✝ = 0 then a else 0) ≤ if b✝ = 0 then c else 0;  b : C \ insert x X ⊆ B✝
  --> n : C \ insert x X ∉ image₂ (fun y i => {y, y + dir i}) B✝ univ;  y : Pt;  i : Fin 2
  --> e : {y, y + dir i} = C \ insert x X  ⊢ False
  exact n (e ▸ mem_image₂_of_mem (b (e.le (mem_insert_self ..))) (mem_univ i))

variable [R : Fact RepChecks]

theorem le_excess (c : Clear g K Y) (n : K ≠ ∅) (l : k < 9 ∧ #K < 9 ∧ p < 9 ∧ e < 16) (u : occ_cut (16 * group g k #K p + e) ≠ 0) :
    ∑ X ∈ Y.powersetCard p, (marg k (K ∪ X) - occ_cut (16 * group g k #K p + e)) ≤ excess (16 * group g k #K p + e) := by
  rw [excess, if_pos u]; clear u
  --> ⊢ … ≤ excessOf ((16 * group g k (#K) p + e) / 11664) ((16 * group g k (#K) p + e) / 1296 % 9) ((16 * group g k (#K) p + e) / 144 % 9) ((16 * group g k (#K) p + e) / 16 % 9) (occ_cut (16 * group g k (#K) p + e))
  generalize occ_cut _ = θ
  --> θ : ℕ  ⊢ ∑ X ∈ powersetCard p Y, (marg k (K ∪ X) - θ) ≤ excessOf … … … … θ
  trans excessOf g k #K p θ; swap
  --> ⊢ excessOf g k (#K) p θ ≤ …
  · apply le_of_eq; unfold group; /-> ⊢ excessOf g k (#K) p θ = excessOf ((16 * (9 * (9 * (9 * g + k) + #K) + p) + e) / 11664) ((16 * (9 * (9 * (9 * g + k) + #K) + p) + e) / 1296 % 9) ((16 * (9 * (9 * (9 * g + k) + #K) + p) + e) / 144 % 9) ((16 * (9 * (9 * (9 * g + k) + #K) + p) + e) / 16 % 9) θ -/ congr 1 <;> omega
  --> ⊢ ∑ X ∈ powersetCard p Y, (marg k (K ∪ X) - θ) ≤ excessOf g k (#K) p θ
  grw [sum_le_sum fun X _ => marg_sub (by simp [n]), sum_orb]
  --> ⊢ ∑ j ∈ range nReps, ((if repLegs j = k then repWt j else 0) - θ / repStab j) * ∑ i ∈ powersetCard p Y, cnt (repFig j).set (K ∪ i) ≤ excessOf g k (#K) p θ
  refine sum_le_sum fun j l => ?_
  --> j : ℕ;  l : j ∈ range nReps
  --> ⊢ … ≤ if repKind j = 16 * k + (#K + p) ∧ θ / repStab j < repWt j then (repWt j - θ / repStab j) * splits (repFig j) g #K else 0
  grw [(repFig_ok (mem_range.1 l)).splits (itemFig_ok (R.1.2 _ (mem_range.1 l)).1).2 c n, repKind]
  --> ⊢ (… * if size (repFig j).m = #K + p then splits (repFig j) g #K else 0) ≤ if 16 * repLegs j + size (repFig j).m = 16 * k + (#K + p) ∧ θ / repStab j < repWt j then … else 0
  clear * -; split_ifs <;> simp_all

theorem capped_cap (c : Clear g K Y) (n : K ≠ ∅) (l : k < 9 ∧ #K < 9 ∧ p < 9) (m : #Y < 160) :
    Capped (∑ X ∈ Y.powersetCard p, marg k (K ∪ X)) (cap g k #K #Y p) := by
  simp only [cap, caps, Tab.div_mod m]
  --> ⊢ Capped … (if occ_cut (16 * group g k (#K) p) = 0 then 2 ^ 62 else capOf (group g k (#K) p) #Y)
  split; /-> h✝ : occ_cut (16 * group g k (#K) p) = 0  ⊢ Capped (∑ X ∈ powersetCard p Y, marg k (K ∪ X)) (2 ^ 62) -/ exact min_le_right ..
  --> h✝ : ¬occ_cut (16 * group g k (#K) p) = 0
  --> ⊢ Capped (∑ X ∈ powersetCard p Y, marg k (K ∪ X)) (capOf (group g k (#K) p) #Y)
  refine capped_topSum (by simp only [group, Tab.div_mod l.2.2, binom_eq l.2.2.step, card_powersetCard, le_rfl]) fun e a => ?_
  --> e : ℕ;  a : e < 16
  --> ⊢ Capped (∑ i ∈ powersetCard p Y, (marg k (K ∪ i) - occ_cut (16 * group g k (#K) p + e))) (excess (16 * group g k (#K) p + e))
  by_cases u : occ_cut (16 * group g k #K p + e) ≠ 0
  --> u : occ_cut (16 * group g k (#K) p + e) ≠ 0
  exacts [min_le_of_left_le (le_excess c n (by omega) u), min_le_of_right_le (if_neg u).ge]

end
end MC.Occ
end

section -- Occ.Dump
/-! The input of work/occ/fit. -/

namespace MC.Occ
open Ex

noncomputable def dump (e : ℕ) : ℕ := let s := e / 6; let i := e % 6
  if i = 0 then legs s + 16 * spares (s % 18) else if i = 1 then Src.xs s else if i = 2 then Src.ys s else if i = 3 then stab s else if i = 4 then wt s
  else if nrm s < 256 ∨ 8 < legs s then 0 else fineWt s

@[code] theorem dump_table : Table dump (6 * nShapes) := ⟨⟩

def Dump : Prop := amp 0 < dump 0

end MC.Occ
end

section -- Occ.Quad
/-! Closing two legs: of a pair, or of a 4-cluster.  The latter gains `1 / √3`, once a multiple of `dot x y` is peeled off. -/

namespace MC.Occ
open Dimer Dimer.CC Finset
open scoped RealInnerProductSpace
noncomputable section

section
variable {V : Type*} [DecidableEq V] [Fintype V] {x y u v w : V} {A B : Alg V} {α β γ r : ℝ}

def trace (x y : V) (G : Alg V) : Alg V := ∑ i, D y i (D x i G)

theorem inner_dot_mul : ⟪dot x y * A, B⟫ = ⟪A, trace x y B⟫ := by
  simp only [dot, trace, sum_mul, sum_inner, inner_sum, mul_assoc, inner_z_mul]

theorem norm_dot_eq (n : y ≠ x) : ‖dot x y‖ = √3 := by
  rw [norm_eq_sqrt_real_inner]; nth_rw 1 [← mul_one (dot x y)]
  --> ⊢ √⟪dot x y * 1, dot x y⟫ = √3
  rw [inner_dot_mul]; simp only [trace, D_dot n, inner_sum]; /-> ⊢ √(∑ i, ⟪1, (D y i) (z y i)⟫) = √3 -/ simp [D_z]

theorem inner_dots_le (hy : y ≠ x) (hw : w ≠ x) (a : ‖A‖ ≤ 1) (b : ‖B‖ ≤ 1) : ⟪dot x y * A, dot x w * B⟫ ≤ 1 + if y = w then 2 else 0 := by
  split_ifs with e
  --> e : y = w  ⊢ ⟪dot x y * A, dot x w * B⟫ ≤ 1 + 2
  · grw [real_inner_le_norm, norm_mul_le_on (on_dot x y), norm_mul_le_on (on_dot x w), a, b, norm_dot_eq hy, norm_dot_eq hw]; /-> ⊢ √3 * 1 * (√3 * 1) ≤ 1 + 2 -/ norm_num
  --> e : ¬y = w  ⊢ ⟪dot x y * A, dot x w * B⟫ ≤ 1 + 0
  have (i : Fin 3) : ⟪A, D y i (D x i (dot x w * B))⟫ ≤ (‖D w i A‖ ^ 2 + ‖D y i (P {x} B)‖ ^ 2) / 2 := by
    rw [show D x i (dot x w * B) = z w i * P {x} B by simp [D_mul, D_dot hw, P_on (on_dot x w)], D_z_mul, if_neg (Ne.symm e), ← inner_D]
    --> ⊢ ⟪(D w i) A, (D y i) ((P {x}) B)⟫ ≤ (‖(D w i) A‖ ^ 2 + ‖(D y i) ((P {x}) B)‖ ^ 2) / 2
    linarith [real_inner_le_norm (D w i A) (D y i (P {x} B)), sq_nonneg (‖D w i A‖ - ‖D y i (P {x} B)‖)]
  grw [inner_dot_mul, trace, inner_sum, sum_le_sum fun i _ => this i, ← sum_div, sum_add_distrib, sum_norm_D_le, sum_norm_D_le, norm_P_le, a, b]
  --> ⊢ (1 ^ 2 + 1 ^ 2) / 2 ≤ 1 + 0
  norm_num

/-- Different pairings are nearly orthogonal. -/
theorem sum_trace_le {Y : Finset V} (n : ∀ y ∈ Y, y ≠ x) {u : V → ℕ} {R : ℕ} (h : (∑ y ∈ Y, u y) ^ 2 + 2 * ∑ y ∈ Y, u y ^ 2 ≤ R ^ 2) (G) :
    ∑ y ∈ Y, u y * ‖trace x y G‖ ≤ R * ‖G‖ := by
  let A (y : V) := ‖trace x y G‖⁻¹ • trace x y G
  have a (y) : ‖A y‖ ≤ 1 := by simp [A, norm_smul, inv_mul_le_one]
  suffices l : ‖∑ y ∈ Y, (u y : ℝ) • (dot x y * A y)‖ ≤ R by
    --> l : ‖∑ y ∈ Y, ↑(u y) • (dot x y * A y)‖ ≤ ↑R
    grw [← l, ← real_inner_le_norm]
    --> ⊢ ∑ y ∈ Y, ↑(u y) * ‖trace x y G‖ ≤ ⟪∑ y ∈ Y, ↑(u y) • (dot x y * A y), G⟫
    simp only [sum_inner, real_inner_smul_left, inner_dot_mul, A, real_inner_self_eq_norm_mul_norm, ← mul_assoc _⁻¹, inv_mul_mul_self, le_rfl]
  refine le_of_sq_le_sq ?_ (by positivity)
  --> ⊢ ‖∑ y ∈ Y, ↑(u y) • (dot x y * A y)‖ ^ 2 ≤ ↑R ^ 2
  rify at h
  --> h : (∑ x ∈ Y, ↑(u x)) ^ 2 + 2 * ∑ x ∈ Y, ↑(u x) ^ 2 ≤ ↑R ^ 2
  grw [← real_inner_self_eq_norm_sq, ← h]
  --> ⊢ ⟪∑ y ∈ Y, ↑(u y) • (dot x y * A y), ∑ y ∈ Y, ↑(u y) • (dot x y * A y)⟫ ≤ (∑ x ∈ Y, ↑(u x)) ^ 2 + 2 * ∑ x ∈ Y, ↑(u x) ^ 2
  trans ∑ y ∈ Y, ∑ w ∈ Y, u w * (u y * (1 + if y = w then 2 else 0))
  --> ⊢ … ≤ ∑ y ∈ Y, ∑ w ∈ Y, ↑(u w) * (↑(u y) * (1 + if y = w then 2 else 0))
  · rw [sum_inner]; simp only [inner_sum, real_inner_smul_left, real_inner_smul_right]
    --> ⊢ ∑ x_1 ∈ Y, ∑ x_2 ∈ Y, ↑(u x_2) * (↑(u x_1) * ⟪dot x x_1 * A x_1, dot x x_2 * A x_2⟫) ≤ …
    gcongr with y p w q; /-> y : V;  p : y ∈ Y;  w : V;  q : w ∈ Y  ⊢ ⟪dot x y * A y, dot x w * A w⟫ ≤ 1 + if y = w then 2 else 0 -/ exact inner_dots_le (n y p) (n w q) (a y) (a w)
  --> ⊢ ∑ y ∈ Y, ∑ w ∈ Y, ↑(u w) * (↑(u y) * (1 + if y = w then 2 else 0)) ≤ …
  · simp [mul_add, sum_add_distrib, sq, ← mul_assoc, ← sum_mul, ← mul_sum, mul_comm (2 : ℝ)]

def peel (x y : V) (F : Alg V) : Alg V := ((1 - min 1 (‖F‖ / ‖trace x y F‖)) / 3) • trace x y F

theorem norm_peel (p : 0 ≤ r) (h : ‖trace x y A‖ ≤ ‖A‖ + 3 * r) : ‖peel x y A‖ ≤ r := by
  rw [peel, norm_smul_of_nonneg (by linarith [min_le_left 1 (‖A‖ / ‖trace x y A‖)])]
  --> ⊢ (1 - min 1 (‖A‖ / ‖trace x y A‖)) / 3 * ‖trace x y A‖ ≤ r
  by_cases e : ‖trace x y A‖ = 0; /-> e : ‖trace x y A‖ = 0 -/ rwa [e, mul_zero]
  --> e : ¬‖trace x y A‖ = 0
  rw [min_def]; /-> ⊢ (1 - if 1 ≤ ‖A‖ / ‖trace x y A‖ then 1 else ‖A‖ / ‖trace x y A‖) / 3 * ‖trace x y A‖ ≤ r -/ split <;> linarith [div_mul_cancel₀ ‖A‖ e]

def quad (α β γ : ℝ) (x y u v : V) : Alg V := α • (dot x y * dot u v) + β • (dot x u * dot y v) + γ • (dot x v * dot y u)

theorem quad_rotate : quad α β γ x y u v = quad β γ α x u v y := by simp only [quad, dot_comm]; /-> ⊢ α • (dot x y * dot u v) + β • (dot x u * dot y v) + γ • (dot x v * dot y u) = β • (dot x u * dot y v) + γ • (dot x v * dot y u) + α • (dot x y * dot u v) -/ ring

def mix {M} [AddCommGroup M] [Module ℝ M] (α β γ : ℝ) (g : Fin 3 → Fin 3 → M) (a b : Fin 3) : M :=
  (if a = b then α else 0) • ∑ c, g c c + β • g a b + γ • g b a

theorem sum_mix_le (p : (3 * α + β + γ) ^ 2 ≤ r) (q : (β + γ) ^ 2 + (β - γ) ^ 2 ≤ r) (G : Fin 3 → Fin 3 → Alg V) :
    ∑ a, ∑ b, ‖mix α β γ G a b‖ ^ 2 ≤ r * ∑ a, ∑ b, ‖G a b‖ ^ 2 := by
  have (g : Fin 3 → Fin 3 → ℝ) : ∑ a, ∑ b, mix α β γ g a b ^ 2 ≤ r * ∑ a, ∑ b, g a b ^ 2 := by
    have s := (le_add_of_nonneg_right (sq_nonneg _)).trans q; have t := (le_add_of_nonneg_left (sq_nonneg _)).trans q
    --> s : (β + γ) ^ 2 ≤ r;  t : (β - γ) ^ 2 ≤ r
    linear_combination (norm := exact le_of_eq (by simp [mix, Fin.sum_univ_three]; ring)) (∑ c, g c c) ^ 2 / 3 * p +
      (∑ c, ((g c c - g (c + 1) (c + 1)) ^ 2 / 3 + (g c (c + 1) + g (c + 1) c) ^ 2 / 2)) * s + (∑ c, (g c (c + 1) - g (c + 1) c) ^ 2 / 2) * t
  simp only [norm_sq_eq, sum_comm_cycle (u := (univ : Finset (Conf V)))]; rw [mul_sum]
  --> ⊢ ∑ z, ∑ x, ∑ y, co (mix α β γ G x y) z ^ 2 ≤ ∑ i, r * ∑ x, ∑ y, co (G x y) i ^ 2
  exact sum_le_sum fun s _ => by simpa [mix, -ite_smul] using this (fun a b => co (G a b) s)

variable (n : [x, y, u, v].Nodup)
include n

theorem D_quad (a b) : D y b (D x a (quad α β γ x y u v)) = mix α β γ (z u · * z v ·) a b := by
  have m := List.nodup_reverse.2 n
  --> m : [x, y, u, v].reverse.Nodup
  simp at m
  --> m : (¬v = u ∧ ¬v = y ∧ ¬v = x) ∧ (¬u = y ∧ ¬u = x) ∧ ¬y = x
  simp [quad, mix, D_mul, P_on (on_dot _ _), D_on (on_dot _ _), D_dot, D_z, P_z, m, eq_comm (a := x), eq_comm (a := y), eq_comm (a := b), mul_comm (z v a)]; /-> ⊢ (if a = b then α • dot u v else 0) = if a = b then α • ∑ x, z u x * z v x else 0 -/ rfl

theorem trace_quad : trace x y (quad α β γ x y u v) = (3 * α + β + γ) • dot u v := by
  simp only [trace, D_quad n, mix, dot, Fin.sum_univ_three, if_true]; /-> ⊢ α • (z u 0 * z v 0 + z u 1 * z v 1 + z u 2 * z v 2) + β • (z u 0 * z v 0) + γ • (z u 0 * z v 0) + (α • (z u 0 * z v 0 + z u 1 * z v 1 + z u 2 * z v 2) + β • (z u 1 * z v 1) + γ • (z u 1 * z v 1)) + (α • (z u 0 * z v 0 + z u 1 * z v 1 + z u 2 * z v 2) + β • (z u 2 * z v 2) + γ • (z u 2 * z v 2)) = (3 * α + β + γ) • (z u 0 * z v 0 + z u 1 * z v 1 + z u 2 * z v 2) -/ module

theorem norm_trace_quad : ‖trace x y (quad α β γ x y u v)‖ = |3 * α + β + γ| * √3 := by
  rw [trace_quad n, norm_smul, norm_dot_eq (by rintro rfl; simp at n)]; /-> ⊢ ‖3 * α + β + γ‖ * √3 = |3 * α + β + γ| * √3 -/ rfl

theorem norm_quad : ‖quad α β γ x y u v‖ ^ 2 = quadSq α β γ := by
  have f {α β γ y u v} (n : [x, y, u, v].Nodup) : ⟪dot x y * dot u v, quad α β γ x y u v⟫ = (3 * α + β + γ) * 3 := by
    simp [inner_dot_mul, trace_quad n, real_inner_smul_right, norm_dot_eq (show v ≠ u by rintro rfl; /-> n✝ : [x, y✝, u, v✝].Nodup;  n : [x, y, v, v].Nodup  ⊢ False -/ simp at n)]
  have g {y u v} (n : [x, y, u, v].Nodup) : [x, u, v, y].Nodup := n.perm (.cons _ (List.rotate_perm _ 1).symm)
  have a := @f β γ α _ _ _ (g n); have b := @f γ α β _ _ _ (g (g n))
  --> a : ⟪dot x u * dot v y, quad β γ α x u v y⟫ = (3 * β + γ + α) * 3
  --> b : ⟪dot x v * dot y u, quad γ α β x v y u⟫ = (3 * γ + α + β) * 3
  rw [← quad_rotate, dot_comm v] at a; rw [quad_rotate] at b
  --> a : ⟪dot x u * dot y v, quad α β γ x y u v⟫ = (3 * β + γ + α) * 3
  --> b : ⟪dot x v * dot y u, quad α β γ x y u v⟫ = (3 * γ + α + β) * 3
  rw [← real_inner_self_eq_norm_sq]; nth_rw 1 [quad]
  --> ⊢ ⟪α • (dot x y * dot u v) + β • (dot x u * dot y v) + γ • (dot x v * dot y u), quad α β γ x y u v⟫ = quadSq α β γ
  simp only [inner_add_left, real_inner_smul_left, a, b, f n, quadSq]; /-> ⊢ α * ((3 * α + β + γ) * 3) + β * ((3 * β + γ + α) * 3) + γ * ((3 * γ + α + β) * 3) = 6 * (α ^ 2 + β ^ 2 + γ ^ 2) + 3 * (α + β + γ) ^ 2 -/ ring

theorem norm_con_dot (G) : ‖con [x, y] (quad α 0 0 x y u v) G‖ ≤ ‖α • dot u v‖ * ‖trace x y G‖ := by
  grw [← norm_mul_le_on (Submodule.smul_mem _ α (on_dot u v))]
  --> ⊢ ‖((con [x, y]) (quad α 0 0 x y u v)) G‖ ≤ ‖α • dot u v * trace x y G‖
  apply le_of_eq; congr 1; simp [D_quad n, mix, trace, dot, Fin.sum_univ_three, Algebra.smul_def]; ring

theorem norm_con_core {F} (e : F = quad α β γ x y u v) (G) : ‖con [x, y] (F - dot x y * peel x y F) G‖ ≤ (√3)⁻¹ * ‖F‖ * ‖G‖ := by
  have p : min 1 (‖F‖ / ‖trace x y F‖) * ‖trace x y F‖ ≤ ‖F‖ := mul_le_of_le_div₀ (by simp) (by simp) (min_le_right ..)
  replace p := pow_le_pow_left₀ (by positivity) p 2
  --> p : (min 1 (‖F‖ / ‖trace x y F‖) * ‖trace x y F‖) ^ 2 ≤ ‖F‖ ^ 2
  unfold peel; generalize (min 1 _ : ℝ) = θ at *; subst e
  --> θ : ℝ;  p : (θ * ‖trace x y (quad α β γ x y u v)‖) ^ 2 ≤ ‖quad α β γ x y u v‖ ^ 2
  --> ⊢ ‖((con [x, y]) (quad α β γ x y u v - dot x y * ((1 - θ) / 3) • trace x y (quad α β γ x y u v))) G‖ ≤ (√3)⁻¹ * ‖quad α β γ x y u v‖ * ‖G‖
  rw [norm_trace_quad n] at p; simp [mul_pow] at p
  --> p : θ ^ 2 * ((3 * α + β + γ) ^ 2 * 3) ≤ ‖quad α β γ x y u v‖ ^ 2
  refine le_of_sq_le_sq ?_ (by positivity)
  --> ⊢ … ^ 2 ≤ ((√3)⁻¹ * ‖quad α β γ x y u v‖ * ‖G‖) ^ 2
  trans ‖∑ c, z u c * ∑ d, z v d * mix (α - (1 - θ) / 3 * (3 * α + β + γ)) β γ (fun a b => D y b (D x a G)) c d‖ ^ 2
  --> ⊢ … ≤ ‖∑ c, z u c * ∑ d, z v d * mix (α - (1 - θ) / 3 * (3 * α + β + γ)) β γ (fun a b => (D y b) ((D x a) G)) c d‖ ^ 2
  · rw [trace_quad n, smul_smul]; generalize _ * (3 * α + β + γ) = c
    --> c : ℝ
    --> ⊢ ‖((con [x, y]) (quad α β γ x y u v - dot x y * c • dot u v)) G‖ ^ 2 ≤ ‖∑ c_1, z u c_1 * ∑ d, z v d * mix (α - c) β γ (fun a b => (D y b) ((D x a) G)) c_1 d‖ ^ 2
    rw [show _ - dot x y * _ = quad (α - c) β γ x y u v by simp only [quad, mul_smul_comm]; /-> ⊢ α • (dot x y * dot u v) + β • (dot x u * dot y v) + γ • (dot x v * dot y u) - c • (dot x y * dot u v) = (α - c) • (dot x y * dot u v) + β • (dot x u * dot y v) + γ • (dot x v * dot y u) -/ module]
    --> ⊢ ‖((con [x, y]) (quad (α - c) β γ x y u v)) G‖ ^ 2 ≤ …
    apply le_of_eq; congr 2; simp [D_quad n, mix, Fin.sum_univ_three, Algebra.smul_def]; ring
  --> ⊢ ‖∑ c, z u c * ∑ d, z v d * mix (α - (1 - θ) / 3 * (3 * α + β + γ)) β γ (fun a b => (D y b) ((D x a) G)) c d‖ ^ 2 ≤ …
  grw [norm_sq_sum_z_mul, norm_sq_sum_z_mul, sum_mix_le (r := ‖quad α β γ x y u v‖ ^ 2 / 3) (by linarith)
    (by rw [norm_quad n, quadSq]; linarith [sq_nonneg α, sq_nonneg (α + β + γ)]), sum_norm_D_le, sum_norm_D_le]
  --> ⊢ ‖quad α β γ x y u v‖ ^ 2 / 3 * ‖G‖ ^ 2 ≤ ((√3)⁻¹ * ‖quad α β γ x y u v‖ * ‖G‖) ^ 2
  simp [mul_pow, div_eq_inv_mul]

omit n

theorem con_pair {l : List V} (n : l.Nodup) (e : l.toFinset = {x, y}) (o : x ≠ y) : con l A B = con [x, y] A B := by
  obtain rfl | rfl := List.perm_pair.1 (List.perm_of_nodup_nodup_toFinset_eq (l' := [x, y]) n (by simpa) (by simpa)); /-> n : [x, y].Nodup;  e : [x, y].toFinset = {x, y}  ⊢ ((con [x, y]) A) B = ((con [x, y]) A) B -/ rfl
  --> n : [y, x].Nodup;  e : [y, x].toFinset = {x, y}  ⊢ ((con [y, x]) A) B = ((con [x, y]) A) B
  simp only [con_cons, D_comm _ x y]; /-> ⊢ ∑ x_1, ∑ x_2, ((con []) ((D y x_1) ((D x x_2) A))) ((D y x_1) ((D x x_2) B)) = ∑ x_1, ∑ c, ((con []) ((D y c) ((D x x_1) A))) ((D y c) ((D x x_1) B)) -/ exact sum_comm

theorem place_four {i j k l} (h : [i, j, k, l].Perm (.range 4)) (f) (q : ℕ → V) :
    (pairTen 4 f).place q = quad (f (joining i j)) (f (joining i k)) (f (joining i l)) (q i) (q j) (q k) (q l) := by
  rw [← List.mem_permutations'] at h
  --> h : [i, j, k, l] ∈ (List.range 4).permutations'
  simp [List.range_succ] at h; simp [place_pairTen, np, sum_range_succ, dots, skip, quad]
  --> ⊢ f 0 • (dot (q 0) (q 3) * dot (q 1) (q 2)) + f 1 • (dot (q 1) (q 3) * dot (q 0) (q 2)) + f 2 • (dot (q 2) (q 3) * dot (q 0) (q 1)) = f (joining i j) • (dot (q i) (q j) * dot (q k) (q l)) + f (joining i k) • (dot (q i) (q k) * dot (q j) (q l)) + f (joining i l) • (dot (q i) (q l) * dot (q j) (q k))
  casesm* _ ∨ _ <;> obtain ⟨rfl, rfl, rfl, rfl⟩ := ‹_› <;> simp only [joining, Nat.reduceAdd, Nat.reduceSub, dot_comm, mul_comm] <;> ac_rfl

def Drawn (F : Alg V) (C : Finset V) : Prop := ∃ (t : Ten) (E : Ends V), t.Fits E ∧ F = t.poly E ∧ sites E = C

theorem drawn_quad : Drawn (quad α β γ x y u v) ((range 4).image ([x, y, u, v].getD · x)) :=
  ⟨_, _, (local_pairTen _ _).fits _, (place_four (.refl [0, 1, 2, 3]) ([γ, β, α].getD · 0) ([x, y, u, v].getD · x)).symm, sites_legsAt ..⟩
end

variable [World] [Fact Tab.Checks] {x y : Pt} {C : Cluster}

theorem comp_quad (h : C.Ok) (e : legs C.s = 4) (m : y ∈ C.supp x) (o : y ≠ x) : ∃ j < 4, C.site x j = y ∧ ∃ u v, [x, y, u, v].Nodup ∧
    let f := quadCoef C.s (joining C.leg j); comp (C.supp x) T = quad (f 0) (f 1) (f 2) x y u v := by
  obtain ⟨j, a, rfl⟩ := mem_image.1 m
  --> j : ℕ;  a : j ∈ range (legs C.s);  m : C.site x j ∈ C.supp x;  o : C.site x j ≠ x
  --> ⊢ ∃ j_1 < 4, C.site x j_1 = C.site x j ∧ ∃ u v, [x, C.site x j, u, v].Nodup ∧ let f := quadCoef C.s (joining C.leg j_1); (comp (C.supp x)) T = quad (f 0) (f 1) (f 2) x (C.site x j) u v
  rw [e, mem_range] at a
  --> a : j < 4
  obtain ⟨k, -, l, -, p, q⟩ := (by decide : ∀ i < 4, ∀ j < 4, j ≠ i → ∃ k < 4, ∃ l < 4, [i, j, k, l].Perm (.range 4) ∧
    (joining i j + 0) % 3 = joining i j ∧ (joining i j + 1) % 3 = joining i k ∧ (joining i j + 2) % 3 = joining i l) _ (e ▸ h.2.1) j a (by rintro rfl; /-> a : C.leg < 4;  m : C.site x C.leg ∈ C.supp x;  o : C.site x C.leg ≠ x  ⊢ False -/ simp at o)
  --> k l : ℕ;  p : [C.leg, j, k, l].Perm (List.range 4)
  --> q : (joining C.leg j + 0) % 3 = joining C.leg j ∧ (joining C.leg j + 1) % 3 = joining C.leg k ∧ (joining C.leg j + 2) % 3 = joining C.leg l
  have n := (p.nodup_iff.2 List.nodup_range).map_on fun i a j b => (h.site_inj (x := x) (e ▸ List.mem_range.1 (p.subset a)) (e ▸ List.mem_range.1 (p.subset b))).1
  --> n : (List.map (fun i => C.site x i) [C.leg, j, k, l]).Nodup
  refine ⟨j, a, rfl, C.site x k, C.site x l, by simpa using n, ?_⟩
  --> ⊢ let f := quadCoef C.s (joining C.leg j); (comp (C.supp x)) T = quad (f 0) (f 1) (f 2) x (C.site x j) (C.site x k) (C.site x l)
  simp only [h.comp, tens, e, place_four p, quadCoef, q]; norm_num [coef]

theorem exists_quad {C} (z : comp C T ≠ 0) (k : #C = 4) (a : x ∈ C) (b : y ∈ C) (o : y ≠ x) : ∃ u v α β γ δ, [x, y, u, v].Nodup ∧
    (∀ α β γ, Drawn (quad α β γ x y u v) C) ∧ comp C T = quad α β γ x y u v ∧ peel x y (comp C T) = (δ : ℝ) • dot u v := by
  obtain ⟨C, h, rfl⟩ : ∃ D : Cluster, D.Ok ∧ D.supp x = C := by
    obtain ⟨s, l, g, v, rfl⟩ := not_imp_comm.1 comp_T_eq_zero z
    --> s : ℕ;  l : s < nShapes;  g : ℕ;  v : ZMod World.L × ZMod World.L
    --> z : (comp (image (⇑(mov g v)) (suppOf s))) T ≠ 0;  k : #(image (⇑(mov g v)) (suppOf s)) = 4
    --> a : x ∈ image (⇑(mov g v)) (suppOf s);  b : y ∈ image (⇑(mov g v)) (suppOf s)
    --> ⊢ ∃ D, D.Ok ∧ D.supp x = image (⇑(mov g v)) (suppOf s)
    simp only [suppOf, shape, image_image, mem_image, mem_range] at a
    --> a : ∃ a < legs s, (⇑(mov g v) ∘ ⇑wrap ∘ pos s) a = x
    obtain ⟨i, m, rfl⟩ := a
    --> i : ℕ;  m : i < legs s;  o : y ≠ (⇑(mov g v) ∘ ⇑wrap ∘ pos s) i
    --> ⊢ ∃ D, D.Ok ∧ D.supp ((⇑(mov g v) ∘ ⇑wrap ∘ pos s) i) = image (⇑(mov g v)) (suppOf s)
    exact ⟨_, ok_rooted l g m, by rw [rooted_supp l m]; congr 3; /-> ⊢ (⇑(mov g v) ∘ ⇑wrap ∘ pos s) i - turn g (wrap (pos s i)) = v -/ simp [mov_apply]⟩
  --> ⊢ ∃ u v α β γ δ, [x, y, u, v].Nodup ∧ (∀ (α β γ : ℝ), Drawn (quad α β γ x y u v) (C.supp x)) ∧ (comp (C.supp x)) T = quad α β γ x y u v ∧ peel x y ((comp (C.supp x)) T) = δ • dot u v
  obtain ⟨j, -, -, u, v, n, e : _ = _⟩ := comp_quad h (by rwa [h.card] at k) b o
  --> j : ℕ;  u v : Pt;  n : [x, y, u, v].Nodup
  --> e : (comp (C.supp x)) T = quad (quadCoef C.s (joining C.leg j) 0) (quadCoef C.s (joining C.leg j) 1) (quadCoef C.s (joining C.leg j) 2) x y u v
  refine ⟨u, v, _, _, _, _, n, fun _ _ _ => ?_, e, by rw [peel, e, trace_quad n, smul_smul]⟩
  --> x✝² x✝¹ x✝ : ℝ  ⊢ Drawn (quad x✝² x✝¹ x✝ x y u v) (C.supp x)
  obtain ⟨t, E, -, p, q⟩ := (congrArg (Drawn · _) e).mpr drawn_quad
  --> t : Ten;  E : Ends Pt;  p : (comp (C.supp x)) T = t.poly E
  --> q : sites E = image (fun x_1 => [x, y, u, v].getD x_1 x) (range 4)
  rw [← (comp_on (on_comp T _) _).trans (if_pos rfl), p, comp_on (on_poly E t), ite_ne_right_iff] at z
  --> z : sites E = C.supp x ∧ t.poly E ≠ 0
  rw [← z.1, q]; /-> ⊢ Drawn (quad x✝² x✝¹ x✝ x y u v) (image (fun x_1 => [x, y, u, v].getD x_1 x) (range 4)) -/ exact drawn_quad

open Classical in
/-- What is peeled off `C`, if the ket ends are `x` and `X`. -/
def piece (X : Finset Pt) (x y : Pt) (C : Finset Pt) : Alg Pt := if (#C = 4 ∧ X ∩ C = {y}) ∧ comp C T ≠ 0 then dot x y * peel x y (comp C T) else 0

def core (X : Finset Pt) (x : Pt) (C : Finset Pt) : Alg Pt := comp C T - ∑ y ∈ X, piece X x y C

theorem sum_core (X x) : ∑ h ∈ range 4, ∑ C ∈ star x (2 * h + 4), comp C T =
    ∑ y ∈ X, ∑ C ∈ star x 4, piece X x y C + ∑ h ∈ range 4, ∑ C ∈ star x (2 * h + 4), core X x C := by
  simp only [← sub_eq_iff_eq_add, ← sum_sub_distrib, core, sub_sub_cancel]
  --> ⊢ ∑ x_1 ∈ range 4, ∑ x_2 ∈ star x (2 * x_1 + 4), ∑ y ∈ X, piece X x y x_2 = …
  exact (sum_eq_single_of_mem 0 (by decide) fun h _ n => sum_eq_zero fun C m => by simp [piece, mem_star.1 m, n]).trans sum_comm

theorem sum_peel_le [H : Fact Checks] (o : y ≠ x) : ∑ C ∈ star x 4 with y ∈ C, ‖peel x y (comp C T)‖ ≤ push extra x y / 2 ^ 40 := by
  rw [star, ← filter_filter, filter_filter, sum_filter, sum_rooted _ _ fun C n => by simp [comp_T_eq_zero n, peel, trace]]
  --> ⊢ (∑ s ∈ range nShapes, (↑(stab s))⁻¹ • ∑ o ∈ range 8, ∑ leg ∈ range (legs s), if #((rooted s o leg).supp x) = 4 ∧ y ∈ (rooted s o leg).supp x then ‖peel x y ((comp ((rooted s o leg).supp x)) T)‖ else 0) ≤ ↑(push extra x y) / 2 ^ 40
  unfold extra spares; grw [← le_overPairs]; push_cast [sum_div]
  --> ⊢ … ≤ ∑ i ∈ range nShapes, (if legs i = 4 then ∑ x_1 ∈ range 8, ∑ x_2 ∈ range (legs i), ∑ x_3 ∈ range (legs i), if (rooted i x_1 x_2).site x x_3 = y then ↑(spare i (joining x_2 x_3)) else 0 else 0) / 2 ^ 40
  refine sum_le_sum fun s l => ?_
  --> s : ℕ;  l : s ∈ range nShapes
  --> ⊢ ((↑(stab s))⁻¹ • …) ≤ (if legs s = 4 then ∑ x_1 ∈ range 8, ∑ x_2 ∈ range (legs s), ∑ x_3 ∈ range (legs s), if (rooted s x_1 x_2).site x x_3 = y then ↑(spare s (joining x_2 x_3)) else 0 else 0) / 2 ^ 40
  rw [mem_range] at l
  --> l : s < nShapes
  have ok (g) {i} (m : i ∈ range (legs s)) := ok_rooted l g (mem_range.1 m)
  --> ok : ∀ (g : ℕ) {i : ℕ}, i ∈ range (legs s) → (rooted s g i).Ok
  split_ifs with e; swap
  --> e : ¬legs s = 4  ⊢ … ≤ 0 / 2 ^ 40
  · simp +contextual [fun g i m => (@ok g i m).card, e]
  --> e : legs s = 4  ⊢ … ≤ (∑ x_1 ∈ range 8, …) / 2 ^ 40
  rw [inv_smul_le_iff_of_pos (mod_cast stab_pos s)]; simp only [smul_eq_mul, sum_div, mul_sum]
  --> ⊢ (∑ o ∈ range 8, …) ≤ ∑ x_1 ∈ range 8, ∑ x_2 ∈ range (legs s), ∑ i ∈ range (legs s), ↑(stab s) * ((if (rooted s x_1 x_2).site x i = y then ↑(spare s (joining x_2 i)) else 0) / 2 ^ 40)
  refine sum_le_sum fun g _ => sum_le_sum fun i m => ?_
  --> g : ℕ;  x✝ : g ∈ range 8;  i : ℕ;  m : i ∈ range (legs s)
  --> ⊢ (if #((rooted s g i).supp x) = 4 ∧ y ∈ (rooted s g i).supp x then ‖peel x y ((comp ((rooted s g i).supp x)) T)‖ else 0) ≤ ∑ i_1 ∈ range (legs s), ↑(stab s) * ((if (rooted s g i).site x i_1 = y then ↑(spare s (joining i i_1)) else 0) / 2 ^ 40)
  split_ifs with c; swap; /-> c : ¬(#((rooted s g i).supp x) = 4 ∧ y ∈ (rooted s g i).supp x)  ⊢ 0 ≤ ∑ i_1 ∈ range (legs s), ↑(stab s) * ((if (rooted s g i).site x i_1 = y then ↑(spare s (joining i i_1)) else 0) / 2 ^ 40) -/ positivity
  --> c : #((rooted s g i).supp x) = 4 ∧ y ∈ (rooted s g i).supp x
  --> ⊢ ‖peel x y ((comp ((rooted s g i).supp x)) T)‖ ≤ ∑ i_1 ∈ range (legs s), ↑(stab s) * ((if (rooted s g i).site x i_1 = y then ↑(spare s (joining i i_1)) else 0) / 2 ^ 40)
  obtain ⟨j, a, b, u, v, n, q⟩ := comp_quad (ok g m) e c.2 o
  --> j : ℕ;  a : j < 4;  b : (rooted s g i).site x j = y;  u v : Pt;  n : [x, y, u, v].Nodup
  --> q : have f := quadCoef (rooted s g i).s (joining (rooted s g i).leg j); (comp ((rooted s g i).supp x)) T = quad (f 0) (f 1) (f 2) x y u v
  refine (single_le_sum (fun _ _ => by positivity) (mem_range.2 (e ▸ a))).trans' (norm_peel (by positivity) ?_)
  --> ⊢ ‖trace x y ((comp ((rooted s g i).supp x)) T)‖ ≤ ‖(comp ((rooted s g i).supp x)) T‖ + 3 * (↑(stab s) * ((if (rooted s g i).site x j = y then ↑(spare s (joining i j)) else 0) / 2 ^ 40))
  rw [if_pos b, show comp _ T = _ from q, norm_trace_quad n, ← Real.sqrt_sq (norm_nonneg _), norm_quad n]
  exact H.1.1.2.2.2 s l e _ (by rw [e, mem_range] at m; simp only [joining, rooted_leg]; /-> m : i < 4  ⊢ i + j - 3 + (3 - (i + j)) < 4 -/ omega)

end
end MC.Occ
end

section -- Occ.Step
/-! Bounds on all diagrams with given ends, and on their children. -/

namespace MC.Occ
open Dimer Dimer.CC Finset Dia
open scoped RealInnerProductSpace
noncomputable section

section
variable {V : Type*} [DecidableEq V] {x y w : V} {A B : Alg V}

theorem meets_holes {d d' : Dia V} (m : Meets d d') : d.holes ∪ sites d.ket = d'.holes ∪ sites d'.ket := by
  induction m with | refl => rfl | head _ _ ih => simp [← ih]

variable [Fintype V]

theorem vacant_anti {H K : Finset V} (l : H ⊆ K) : vacant A K ≤ vacant A H := by
  rw [vacant_eq, vacant_eq, ← union_eq_left.2 l, ← P_P]; /-> ⊢ ‖(P K) ((P H) A)‖ ^ 2 ≤ ‖(P H) A‖ ^ 2 -/ grw [norm_P_le K]

theorem val_odd {d : Dia V} (h : scale (-1) A = A) (o : Odd (#(sites d.ket) + #(sites d.bra))) : d.val A = 0 := by
  refine sum_eq_zero fun c _ => smul_eq_zero_of_right _ (self_eq_neg.1 ?_)
  --> c : Col;  x✝ : c ∈ cols (range d.net.n)
  --> ⊢ (fun c => ((mom A d.holes) (zs d.bra c)) (zs d.ket c)) c = -(fun c => ((mom A d.holes) (zs d.bra c)) (zs d.ket c)) c
  have (G F : Alg V) : mom A d.holes G F = mom A d.holes (scale (-1) G) (scale (-1) F) := by
    rw [mom_eq, mom_eq]; /-> ⊢ ⟪G * A, (P d.holes) (F * A)⟫ = ⟪(scale (-1)) G * A, (P d.holes) ((scale (-1)) F * A)⟫ -/ conv_rhs => rw [← h, ← map_mul, ← map_mul, P_scale, scale_eq, inner_dg, ← scale_eq, scale_scale, neg_mul_neg, mul_one, scale_one]
  exact (this ..).trans (by simp [scale_on (on_zs _ _), ← mul_assoc, ← pow_add, o])
end

theorem le_gainUp (k j r : ℕ) : (if k = 4 ∧ j = 2 then (√3)⁻¹ else gain k j) * r ≤ gainUp k j r := by
  rw [gain, ← ite_or]; simp only [gainUp, or_rotate (a := _ ∧ _)]; split; swap; /-> h✝ : ¬(j = 1 ∨ j + 1 = k ∨ k = 4 ∧ j = 2)  ⊢ 1 * ↑r ≤ ↑r -/ simp
  --> h✝ : j = 1 ∨ j + 1 = k ∨ k = 4 ∧ j = 2  ⊢ (√3)⁻¹ * ↑r ≤ ↑(r - 27698 * r / 65536)
  have : (√3)⁻¹ ≤ 37838 / 65536 := by rw [← Real.sqrt_inv, Real.sqrt_le_iff]; /-> ⊢ 0 ≤ 37838 / 65536 ∧ 3⁻¹ ≤ (37838 / 65536) ^ 2 -/ norm_num
  grw [this, div_mul_eq_mul_div, div_le_iff₀ (by simp)]; norm_cast; /-> ⊢ 37838 * r ≤ (r - 27698 * r / 65536) * 65536 -/ omega

variable [World]

class State where
  ψ : Alg Pt
  exp : IsExp T ψ
  unit : ‖ψ‖ = 1

/-- Bounds are in units of `c`, and are for the diagrams whose sites are all empty with probability at most `z`. -/
class Ctx where
  (z c : ℝ)
  big : 0.51 ≤ z
  le : z ≤ c * 2 ^ 22

variable [σ : State] [Γ : Ctx] {X B Z C : Finset Pt} {r s w : ℕ} {F G : Alg Pt} {x y : Pt} {d : Dia Pt} {ν : ℝ}

omit [World] σ in
theorem Ctx.pos : 0 < Γ.c := by linarith [Γ.big, Γ.le]

/-- The ket ends are on `X`, the bra ends on `B`, and the rest of `Z` is holes. -/
structure Sits (d : Dia Pt) (ν : ℝ) (X B Z : Finset Pt) : Prop where
  ok : d.Ok ν
  alive : d.Alive
  ket : sites d.ket = X
  bra : sites d.bra = B
  holes : Z ⊆ d.holes ∪ X
  rare : vacant σ.ψ (d.holes ∪ X ∪ B) ≤ Γ.z

def Bnd (X B Z : Finset Pt) (r : ℕ) : Prop := ∀ d ν, Sits d ν X B Z → |d.val σ.ψ| ≤ ν * Γ.c * r

def By (X B Z : Finset Pt) (F : Alg Pt) (r : ℕ) : Prop := ∀ d ν, Sits d ν X B Z → |d.valBy σ.ψ F| ≤ ν * Γ.c / 2 ^ 40 * r

def Claim (X B : Finset Pt) (r : ℕ) : Prop := r = lim #X #B ∨ Apart B ∧ r = far #X

class Claims : Prop where
  bnd : ∀ {X B r}, Claim X B r → Bnd X B ∅ r

theorem Bnd.mono (h : Bnd X B Z r) (l : r ≤ s) : Bnd X B Z s := fun d ν a => by have := a.ok.nonneg; have := Γ.pos; /-> this✝ : 0 ≤ ν;  this : 0 < Ctx.c  ⊢ |Dia.val State.ψ d| ≤ ν * Ctx.c * ↑s -/ grw [h d ν a, l]

theorem Bnd.min (h : Bnd X B Z r) (k : Bnd X B Z s) : Bnd X B Z (min r s) := min_rec' _ h k

theorem Bnd.free (h : Bnd X B C r) (l : C ⊆ X) : Bnd X B Z r := fun d ν a => h d ν { a with holes := l.trans subset_union_right }

theorem bnd_lim [h : Claims] {a b} (e : #X = a) (f : #B = b) : Bnd X B Z (lim a b) := (h.bnd (.inl (by rw [e, f]))).free X.empty_subset

theorem bnd_far [h : Claims] {a} (e : #X = a) (f : Apart B) : Bnd X B Z (far a) := (h.bnd (.inr ⟨f, by rw [e]⟩)).free X.empty_subset

theorem Bnd.flip (h : Bnd X B ∅ r) : Bnd B X ∅ r := fun d ν a => d.val_flip (ψ := σ.ψ) ▸
  h _ ν ⟨a.ok.flip, (Clean.flip ⟨a.alive, a.ok.apart⟩).1, a.bra, a.ket, empty_subset _, by rw [union_right_comm]; /-> ⊢ vacant State.ψ (d.flip.holes ∪ B ∪ X) ≤ Ctx.z -/ exact a.rare⟩

theorem Bnd.of_mov (o v) (h : Bnd (X.image (mov o v)) (B.image (mov o v)) ∅ r) : Bnd X B ∅ r := fun d ν a => by
  --> ⊢ |Dia.val State.ψ d| ≤ ν * Ctx.c * ↑r
  have e := ren_exp _ σ.exp (ren_T o v)
  --> e : (ren (mov o v)) State.ψ = State.ψ
  refine val_map (d := d) e ▸ h _ ν ⟨a.ok.map _, (Clean.map ⟨a.alive, a.ok.apart⟩ _).1, by simp [Dia.map, a.ket], by simp [Dia.map, a.bra], by simp, ?_⟩
  --> ⊢ vacant State.ψ ((Dia.map (⇑(mov o v)) d).holes ∪ image (⇑(mov o v)) X ∪ image (⇑(mov o v)) B) ≤ Ctx.z
  simpa only [map_one, image_union] using! (mom_ren _ _ _ _ e).trans_le a.rare

omit Γ in
theorem val_le_norm (ok : d.Ok ν) : |d.val σ.ψ| ≤ ν := by
  have := ok.nonneg; grw [ok.abs_val_le, norm_occ_le, norm_occ_le, σ.unit]; /-> this : 0 ≤ ν  ⊢ ν * (1 * 1) ≤ ν -/ simp

theorem bnd_top : Bnd X B Z (2 ^ 23 - 1) := fun d ν a => by
  --> ⊢ |Dia.val State.ψ d| ≤ ν * Ctx.c * ↑(2 ^ 23 - 1)
  grw [val_le_norm a.ok, mul_assoc]; /-> ⊢ ν ≤ ν * (Ctx.c * ↑(2 ^ 23 - 1)) -/ exact le_mul_of_one_le_right a.ok.nonneg (by push_cast; /-> ⊢ 1 ≤ Ctx.c * 8388607 -/ linarith [Γ.big, Γ.le])

theorem bnd_leaf : Bnd ∅ ∅ Z (2 ^ 22) := by
  rintro ⟨u, K, B, H⟩ ν ⟨ok, -, k, b, -, l⟩
  --> u : Ten;  K B : Ends Pt;  H : Finset Pt;  ν : ℝ
  --> ok : { net := u, ket := K, bra := B, holes := H }.Ok ν
  --> k : sites { net := u, ket := K, bra := B, holes := H }.ket = ∅
  --> b : sites { net := u, ket := K, bra := B, holes := H }.bra = ∅
  --> l : vacant State.ψ ({ net := u, ket := K, bra := B, holes := H }.holes ∪ ∅ ∪ ∅) ≤ Ctx.z
  --> ⊢ |Dia.val State.ψ { net := u, ket := K, bra := B, holes := H }| ≤ ν * Ctx.c * ↑(2 ^ 22)
  simp only [sites, Multiset.toFinset_eq_empty, Multiset.map_eq_zero, union_empty] at k b l; subst k b
  --> l : vacant State.ψ H ≤ Ctx.z;  ok : { net := u, ket := 0, bra := 0, holes := H }.Ok ν
  --> ⊢ |Dia.val State.ψ { net := u, ket := 0, bra := 0, holes := H }| ≤ ν * Ctx.c * ↑(2 ^ 22)
  have n : |u.total| ≤ ν := by simpa [Ten.poly, funext (zs_zero (V := Pt)), norm_smul] using ok.norm
  have := ok.nonneg
  --> this : 0 ≤ ν
  grw [val_leaf, abs_mul, n, abs_of_nonneg vacant_nonneg, l, Γ.le, mul_assoc]; /-> ⊢ ν * (Ctx.c * 2 ^ 22) ≤ ν * (Ctx.c * ↑(2 ^ 22)) -/ norm_num

theorem By.mono (h : By X B Z F r) (l : r ≤ s) : By X B Z F s := fun d ν a => by have := a.ok.nonneg; have := Γ.pos; /-> this✝ : 0 ≤ ν;  this : 0 < Ctx.c  ⊢ |(valBy State.ψ d) F| ≤ ν * Ctx.c / 2 ^ 40 * ↑s -/ grw [h d ν a, l]

theorem By.zero : By X B Z 0 r := .mono (by simp [By]) r.zero_le

theorem By.add (h : By X B Z F r) (k : By X B Z G s) : By X B Z (F + G) (r + s) := fun d ν a => by
  --> ⊢ |(valBy State.ψ d) (F + G)| ≤ ν * Ctx.c / 2 ^ 40 * ↑(r + s)
  grw [map_add, abs_add_le, h d ν a, k d ν a, Nat.cast_add, mul_add]

theorem By.sum {ι} {I : Finset ι} {F : ι → Alg Pt} {r : ι → ℕ} (h : ∀ i ∈ I, By X B Z (F i) (r i)) : By X B Z (∑ i ∈ I, F i) (∑ i ∈ I, r i) := by
  induction I using Finset.cons_induction <;> simp_all [By.zero, By.add]

theorem By.blocked (n : ¬Disjoint C (Z \ X ∪ B)) : By X B Z (comp C T) r := .mono (l := r.zero_le) fun d ν a => by
  --> ⊢ |(valBy State.ψ d) ((comp C) T)| ≤ ν * Ctx.c / 2 ^ 40 * ↑0
  rw [valBy_eq_zero (on_comp T C) fun h => n (h.mono_right (union_subset_union (sdiff_le_iff'.2 a.holes) a.bra.ge))]; /-> ⊢ |0| ≤ ν * Ctx.c / 2 ^ 40 * ↑0 -/ simp

theorem Sits.expand (a : Sits d ν X B Z) (h : x ∈ X) : d.val σ.ψ = d.valBy σ.ψ (occ {x} T) :=
  d.expand σ.exp (a.ket.ge h) (disjoint_left.1 a.ok.apart (a.ket.ge h))

theorem By.bnd (h : By X B Z (occ {x} T) r) (hx : x ∈ X) : Bnd X B Z (r / 2 ^ 40 + 1) := fun d ν a => by
  --> ⊢ |Dia.val State.ψ d| ≤ ν * Ctx.c * ↑(r / 2 ^ 40 + 1)
  grw [a.expand hx, h.mono (Nat.lt_mul_div_succ r (Nat.two_pow_pos 40)).le d ν a]
  --> ⊢ ν * Ctx.c / 2 ^ 40 * ↑(2 ^ 40 * (r / 2 ^ 40 + 1)) ≤ ν * Ctx.c * ↑(r / 2 ^ 40 + 1)
  generalize _ + 1 = n; push_cast; /-> n : ℕ  ⊢ ν * Ctx.c / 2 ^ 40 * (1099511627776 * ↑n) ≤ ν * Ctx.c * ↑n -/ linarith

variable [Fact Tab.Checks]

theorem Bnd.of_even (h : (#X + #B) % 2 = 0 → Bnd X B Z r) : Bnd X B Z r := by
  refine (Nat.mod_two_eq_zero_or_one _).elim h fun e => .mono (fun d ν a => ?_) r.zero_le
  --> e : (#X + #B) % 2 = 1;  d : Dia Pt;  ν : ℝ;  a : Sits d ν X B Z
  --> ⊢ |Dia.val State.ψ d| ≤ ν * Ctx.c * ↑0
  rw [val_odd (co.injective ((co_scale_neg _).trans (σ.exp.even T_even))) (by rwa [a.ket, a.bra, Nat.odd_iff])]; /-> ⊢ |0| ≤ ν * Ctx.c * ↑0 -/ simp

omit σ Γ in
theorem exists_ten : InTab C → ∃ (t : Ten) (E : Ends Pt), t.Fits E ∧ Distinct E ∧ t.poly E ∈ Singlet ∧ comp C T = t.poly E ∧ sites E = C := by
  rintro ⟨s, k, o, v, rfl⟩
  --> s : ℕ;  k : s < nShapes;  o : ℕ;  v : ZMod World.L × ZMod World.L
  --> ⊢ ∃ t E, t.Fits E ∧ Distinct E ∧ t.poly E ∈ Singlet ∧ (comp (image (⇑(mov o v)) (suppOf s))) T = t.poly E ∧ sites E = image (⇑(mov o v)) (suppOf s)
  refine ⟨tens s, _, (local_pairTen _ _).fits _, ?_, singlet_pairTen _ _ _, (comp_T k o v).trans (ren_place ..), by simp [suppOf, shape, image_image]; /-> ⊢ image (fun i => (mov o v) (wrap (pos s i))) (range (legs s)) = image (⇑(mov o v) ∘ ⇑wrap ∘ pos s) (range (legs s)) -/ rfl⟩
  --> ⊢ Distinct (legsAt (pairTen (legs s) fun p => ↑(coef (legs s) s p) / 2 ^ (27 + 3 * legs s)).n fun i => (mov o v) (wrap (pos s i)))
  exact (distinct_legsAt ..).2 fun i a j b e => wrap_pos_inj k (mem_range.2 a) (mem_range.2 b) ((mov o v).injective e)

/-- `r` bounds the child that has the cluster `C` attached. -/
def Child (X B Z C : Finset Pt) (r : ℕ) : Prop := Disjoint C B → #(C \ X ∪ B) = #B + (#C - #(X ∩ C)) → Bnd (X \ C) (C \ X ∪ B) Z r

theorem Child.blocked (n : ¬Z ∩ C ⊆ X) : Child X B Z C 0 := fun _ _ d _ a => n.elim fun y m => by_contra fun o => by
  --> ⊢ False
  rw [mem_inter] at m
  --> m : y ∈ Z ∧ y ∈ C
  have b := a.bra.ge (mem_union_left _ (mem_sdiff.2 ⟨m.2, o⟩))
  --> b : y ∈ sites d.bra
  simpa [o, disjoint_right.1 a.alive.2.2.2 b] using a.holes m.1

theorem Child.con {μ} (h : Child X B Z C r) (a : Sits d ν X B Z) (e : Drawn F C)
    (l : ∀ l : List Pt, l.Nodup → l.toFinset = X ∩ C → ‖con l F (d.net.poly (d.ket + d.bra))‖ ≤ μ) : |d.valBy σ.ψ F| ≤ μ * Γ.c * r := by
  have := (norm_nonneg _).trans (l _ (nodup_toList _) (toList_toFinset _)); have := Γ.pos
  --> this✝ : 0 ≤ μ;  this : 0 < Ctx.c
  obtain ⟨⟨t, E, f, rfl, rfl⟩, ok, -, rfl, rfl, z, v⟩ := e, a
  --> t : Ten;  E : Ends Pt;  f : t.Fits E;  ok : d.Ok ν
  --> l : ∀ (l : List Pt), l.Nodup → l.toFinset = sites d.ket ∩ sites E → ‖((MC.con l) (t.poly E)) (d.net.poly (d.ket + d.bra))‖ ≤ μ
  --> z : Z ⊆ d.holes ∪ sites d.ket;  h : Child (sites d.ket) (sites d.bra) Z (sites E) r
  --> v : vacant State.ψ (d.holes ∪ sites d.ket ∪ sites d.bra) ≤ Ctx.z
  --> ⊢ |(valBy State.ψ d) (t.poly E)| ≤ μ * Ctx.c * ↑r
  rw [valBy_poly ok.1]
  --> ⊢ |Dia.val State.ψ (d.attach t E)| ≤ μ * Ctx.c * ↑r
  by_cases k : (d.attach t E).Alive; swap; rw [val_eq_zero k, abs_zero]; /-> k : ¬(d.attach t E).Alive  ⊢ 0 ≤ μ * Ctx.c * ↑r -/ positivity
  --> k : (d.attach t E).Alive
  have c := ((distinct_add ..).1 k.2.1).2.2
  --> c : Disjoint (sites (shiftLegs d.net.n E)) (sites d.bra)
  rw [sites_shiftLegs] at c
  --> c : Disjoint (sites E) (sites d.bra)
  specialize h c (by rw [card_union_of_disjoint (c.mono_left sdiff_subset), card_sdiff, add_comm])
  --> h : Bnd (sites d.ket \ sites E) (sites E \ sites d.ket ∪ sites d.bra) Z r
  obtain ⟨d', m, k⟩ := k.exists_meets
  --> d' : Dia Pt;  m : (d.attach t E).Meets d';  k : d'.Clean
  have ⟨p, q⟩ := m.sites_attach k ok.2
  --> p : sites d'.ket = sites d.ket \ sites E;  q : sites d'.bra = sites E \ sites d.ket ∪ sites d.bra
  have u := p ▸ meets_holes m
  --> u : (d.attach t E).holes ∪ sites (d.attach t E).ket = d'.holes ∪ sites d.ket \ sites E
  refine m.val (ψ := σ.ψ) ▸ h d' _ ⟨⟨(ok.attach f le_rfl (.inl le_rfl) m k).1, k.2, ?_⟩, k.1, p, q, u ▸ z, (vacant_anti (union_subset_union u.le subset_union_right)).trans v⟩
  --> ⊢ ‖d'.net.poly (d'.ket + d'.bra)‖ ≤ μ
  obtain ⟨s, n, e, v⟩ := m.con k rfl ok.2
  --> s : List Pt;  n : s.Nodup;  e : s.toFinset = sites (d.attach t E).ket ∩ sites (shiftLegs d.net.n E)
  --> v : d'.net.poly (d'.ket + d'.bra) = (d.attach t E).net.sum fun c => ((MC.con s) (zs (shiftLegs d.net.n E) c)) (zs ((d.attach t E).ket + d.bra) c)
  simp only [Dia.attach, sites_shiftLegs, ← map_poly₂ _ ok.1] at e v
  --> e : s.toFinset = sites d.ket ∩ sites E
  --> v : d'.net.poly (d'.ket + d'.bra) = ((MC.con s) (t.poly E)) (d.net.poly (d.ket + d.bra))
  exact v ▸ l s n e

theorem Child.bound {μ : ℝ} (h : Child X B Z C r) (e : Drawn F C)
    (l : ∀ G (l : List Pt), l.Nodup → l.toFinset = X ∩ C → ‖MC.con l F G‖ ≤ μ * ‖G‖) (p : 0 ≤ μ) (k : μ * r ≤ s / 2 ^ 40) : By X B Z F s := fun d ν a => by
  --> ⊢ |(valBy State.ψ d) F| ≤ ν * Ctx.c / 2 ^ 40 * ↑s
  have := a.ok.nonneg; have := Γ.pos
  --> this✝ : 0 ≤ ν;  this : 0 < Ctx.c
  grw [h.con a e (l _), a.ok.norm]; /-> ⊢ μ * ν * Ctx.c * ↑r ≤ ν * Ctx.c / 2 ^ 40 * ↑s -/ linear_combination ν * Γ.c * k

theorem Child.attach (h : Child X B Z C r) (l : gain #C #(X ∩ C) * r * ‖comp C T‖ ≤ s / 2 ^ 40) : By X B Z (comp C T) s := by
  by_cases n : InTab C; swap; /-> n : ¬InTab C -/ exact comp_T_eq_zero n ▸ .zero
  --> n : InTab C
  obtain ⟨t, E, f, -, s, e⟩ := exists_ten n
  --> l : gain (#C) #(X ∩ C) * ↑r * ‖(comp C) T‖ ≤ ↑s✝ / 2 ^ 40;  t : Ten;  E : Ends Pt;  f : t.Fits E
  --> s : t.poly E ∈ Singlet;  e : (comp C) T = t.poly E ∧ sites E = C  ⊢ By X B Z ((comp C) T) s✝
  refine h.bound ⟨t, E, f, e⟩ (fun G l n k => ?_) (mul_nonneg (gain_pos ..).le (norm_nonneg _)) ((mul_right_comm ..).trans_le l)
  --> G : Alg Pt;  l : List Pt;  n : l.Nodup;  k : l.toFinset = X ∩ C
  --> ⊢ ‖((MC.con l) ((comp C) T)) G‖ ≤ gain (#C) #(X ∩ C) * ‖(comp C) T‖ * ‖G‖
  grw [norm_con_singlet (on_comp T C) (e.1 ▸ s) n (k ▸ inter_subset_right), ← List.toFinset_card_of_nodup n, k]

theorem Child.by (h : Child X B Z C r) (l : ‖comp C T‖ ≤ w / 2 ^ 40) (n : ¬(#C = 4 ∧ #(X ∩ C) = 2) := by simp) : By X B Z (comp C T) (w * gainUp #C #(X ∩ C) r) :=
  h.attach (by grw [Nat.cast_mul, ← le_gainUp, if_neg n, mul_div_right_comm, mul_comm]; have := gain_pos #C #(X ∩ C); /-> this : 0 < gain (#C) #(X ∩ C)  ⊢ ‖(comp C) T‖ * (gain (#C) #(X ∩ C) * ↑r) ≤ ↑w / 2 ^ 40 * (gain (#C) #(X ∩ C) * ↑r) -/ gcongr)

theorem Child.core {K} (h : Child K B Z C r) (a : x ∉ X ∧ insert x X = K ∧ x ∈ C) (l : ‖comp C T‖ ≤ w / 2 ^ 40) :
    By K B Z (core X x C) (w * gainUp #C #(K ∩ C) r) := by
  obtain ⟨a, rfl, m⟩ := a
  --> a : x ∉ X;  m : x ∈ C;  h : Child (insert x X) B Z C r
  --> ⊢ By (insert x X) B Z (Occ.core X x C) (w * gainUp (#C) (#(insert x X ∩ C)) r)
  by_cases z : comp C T = 0; /-> z : (comp C) T = 0 -/ simp [Occ.core, piece, z, By.zero]
  --> z : ¬(comp C) T = 0
  by_cases k : #C = 4 ∧ #(insert x X ∩ C) = 2; swap
  --> k : ¬(#C = 4 ∧ #(insert x X ∩ C) = 2)
  · convert h.by l k; /-> ⊢ Occ.core X x C = (comp C) T -/ exact sub_eq_self.2 (sum_eq_zero fun y _ => if_neg fun e => k ⟨e.1.1, by simp [m, a, congrArg card e.1.2]⟩)
  --> k : #C = 4 ∧ #(insert x X ∩ C) = 2
  obtain ⟨y, e⟩ := card_eq_one.1 (show #(X ∩ C) = 1 by simpa [m, a] using k.2)
  --> y : Pt;  e : X ∩ C = {y}
  have b := mem_inter.1 (e.ge (mem_singleton_self y)); have o := ne_of_mem_of_not_mem b.1 a
  --> b : y ∈ X ∧ y ∈ C;  o : y ≠ x
  obtain ⟨u, v, α, β, γ, δ, n, t, p, q⟩ := exists_quad z k.1 m b.2 o
  --> u v : Pt;  α β γ δ : ℝ;  n : [x, y, u, v].Nodup;  t : ∀ (α β γ : ℝ), Drawn (quad α β γ x y u v) C
  --> p : (comp C) T = quad α β γ x y u v;  q : peel x y ((comp C) T) = δ • dot u v
  rw [show Occ.core X x C = comp C T - dot x y * peel x y (comp C T) by simp [Occ.core, piece, z, k.1, e, b]]
  --> ⊢ By (insert x X) B Z ((comp C) T - dot x y * peel x y ((comp C) T)) (w * gainUp (#C) (#(insert x X ∩ C)) r)
  refine h.bound (μ := (√3)⁻¹ * ‖comp C T‖) ?_ (fun G l i j => ?_) (by positivity) ?_
  --> ⊢ Drawn ((comp C) T - dot x y * peel x y ((comp C) T)) C
  · convert t (α - δ) β γ; rw [q, p]; simp only [quad, mul_smul_comm]; /-> ⊢ α • (dot x y * dot u v) + β • (dot x u * dot y v) + γ • (dot x v * dot y u) - δ • (dot x y * dot u v) = (α - δ) • (dot x y * dot u v) + β • (dot x u * dot y v) + γ • (dot x v * dot y u) -/ module
  --> G : Alg Pt;  l : List Pt;  i : l.Nodup;  j : l.toFinset = insert x X ∩ C
  --> ⊢ ‖((MC.con l) ((comp C) T - dot x y * peel x y ((comp C) T))) G‖ ≤ (√3)⁻¹ * ‖(comp C) T‖ * ‖G‖
  · rw [insert_inter_of_mem m, e] at j; rw [con_pair i j o.symm]; /-> j : l.toFinset = {x, y}  ⊢ ‖((MC.con [x, y]) ((comp C) T - dot x y * peel x y ((comp C) T))) G‖ ≤ (√3)⁻¹ * ‖(comp C) T‖ * ‖G‖ -/ exact norm_con_core n p G
  --> ⊢ (√3)⁻¹ * ‖(comp C) T‖ * ↑r ≤ ↑(w * gainUp (#C) (#(insert x X ∩ C)) r) / 2 ^ 40
  grw [Nat.cast_mul, ← le_gainUp, if_pos k, l]; /-> ⊢ (√3)⁻¹ * (↑w / 2 ^ 40) * ↑r ≤ ↑w * ((√3)⁻¹ * ↑r) / 2 ^ 40 -/ linarith

theorem pieces_le [Fact Checks] (a : Sits d ν (insert x X) B Z) (o : y ≠ x) (h : ∀ D, #D = #B + 2 → Bnd (insert x X \ {x, y}) D Z r) :
    |d.valBy σ.ψ (∑ C ∈ star x 4, piece X x y C)| ≤ push extra x y / 2 ^ 40 * ‖trace x y (d.net.poly (d.ket + d.bra))‖ * Γ.c * r := by
  have := Γ.pos
  --> this : 0 < Ctx.c
  grw [← sum_peel_le o, map_sum, abs_sum_le_sum_abs, sum_filter]; simp only [sum_mul]; gcongr with C m
  --> C : Finset Pt;  m : C ∈ star x 4
  --> ⊢ |(valBy State.ψ d) (piece X x y C)| ≤ (if y ∈ C then ‖peel x y ((comp C) T)‖ else 0) * … * Ctx.c * ↑r
  rw [piece]; split; swap; rw [map_zero, abs_zero]; /-> h✝ : ¬((#C = 4 ∧ X ∩ C = {y}) ∧ (comp C) T ≠ 0)  ⊢ 0 ≤ (if y ∈ C then ‖peel x y ((comp C) T)‖ else 0) * ‖trace x y (d.net.poly (d.ket + d.bra))‖ * Ctx.c * ↑r -/ positivity
  --> h✝ : (#C = 4 ∧ X ∩ C = {y}) ∧ (comp C) T ≠ 0
  --> ⊢ |(valBy State.ψ d) (dot x y * peel x y ((comp C) T))| ≤ …
  rename _ ∧ _ => k
  --> k : (#C = 4 ∧ X ∩ C = {y}) ∧ (comp C) T ≠ 0
  have b := inter_subset_right (k.1.2.ge (mem_singleton_self y))
  --> b : y ∈ C
  have e : insert x X ∩ C = {x, y} := by simp [mem_star.1 m, k]
  obtain ⟨u, v, -, -, -, δ, n, t, -, q⟩ := exists_quad k.2 k.1.1 (mem_star.1 m).1 b o
  --> u v : Pt;  δ : ℝ;  n : [x, y, u, v].Nodup;  t : ∀ (α β γ : ℝ), Drawn (quad α β γ x y u v) C
  --> q : peel x y ((comp C) T) = δ • dot u v
  rw [if_pos b, q, show dot x y * _ = quad δ 0 0 x y u v by simp [quad]]
  --> ⊢ |(valBy State.ψ d) (quad δ 0 0 x y u v)| ≤ ‖δ • dot u v‖ * … * Ctx.c * ↑r
  refine Child.con (fun _ c => ?_) a (t ..) fun l i j => con_pair i (j.trans e) o.symm ▸ norm_con_dot n _
  --> x✝ : Disjoint C B;  c : #(C \ insert x X ∪ B) = #B + (#C - #(insert x X ∩ C))
  --> ⊢ Bnd (insert x X \ C) (C \ insert x X ∪ B) Z r
  rw [← sdiff_inter_self_left, e]; /-> ⊢ Bnd (insert x X \ {x, y}) (C \ insert x X ∪ B) Z r -/ exact h _ (by rw [c, e, k.1.1, card_pair o.symm])

omit σ Γ in
theorem exists_amp (x y : Pt) : ∃ t : ℝ, comp {x, y} T = t • dot x y ∧ |t| = push amp x y / 2 ^ 40 := by
  by_cases n : ∃ d, Short d ∧ x + wrap d = y
  --> n : ∃ d, Short d ∧ x + wrap d = y
  · obtain ⟨d, s, rfl⟩ := n
    --> d : Plane;  s : Short d
    --> ⊢ ∃ t, (comp {x, x + wrap d}) T = t • dot x (x + wrap d) ∧ |t| = ↑(push amp x (x + wrap d)) / 2 ^ 40
    obtain ⟨o, rfl⟩ := s.exists_code
    --> o : ℕ;  s : Short (offset o)
    --> ⊢ ∃ t, (comp {x, x + wrap (offset o)}) T = t • dot x (x + wrap (offset o)) ∧ |t| = ↑(push amp x (x + wrap (offset o))) / 2 ^ 40
    exact ⟨_, comp_pair s.valid x, by simp [push_eq s rfl, t2, abs_div]⟩
  --> n : ¬∃ d, Short d ∧ x + wrap d = y
  · rw [comp_T_eq_zero fun t => n (t.short (by simp) (by simp)), push, if_neg fun e => n ⟨_, short_lift x y, e⟩]; /-> ⊢ ∃ t, 0 = t • dot x y ∧ |t| = ↑0 / 2 ^ 40 -/ simp

omit σ Γ in
theorem norm_pair (n : y ≠ x) : ‖comp {x, y} T‖ = √3 * (push amp x y / 2 ^ 40) := by
  obtain ⟨t, e, a⟩ := exists_amp x y
  --> t : ℝ;  e : (comp {x, y}) T = t • dot x y;  a : |t| = ↑(push amp x y) / 2 ^ 40
  rw [e, norm_smul, norm_dot_eq n, ← a, mul_comm]; /-> ⊢ √3 * ‖t‖ = √3 * |t| -/ rfl

omit σ Γ in
theorem comp_self (x : Pt) : comp {x, x} T = 0 := comp_T_eq_zero fun n => by simpa [IsSize] using n.isSize

omit σ Γ in
theorem occ_T (x) : occ {x} T = ∑ y, comp {x, y} T + ∑ h ∈ range 4, ∑ C ∈ star x (2 * h + 4), comp C T := by
  trans ∑ h ∈ range 5, ∑ C ∈ star x (2 * h + 2), comp C T
  --> ⊢ (occ {x}) T = ∑ h ∈ range 5, ∑ C ∈ star x (2 * h + 2), (comp C) T
  · simp only [occ_eq_sum, star, sum_filter]; rw [sum_comm]; congr! 1 with C
    --> C : Finset Pt;  a✝ : C ∈ univ
    --> ⊢ (if x ∈ C then (comp C) T else 0) = ∑ x_1 ∈ range 5, if x ∈ C ∧ #C = 2 * x_1 + 2 then (comp C) T else 0
    by_cases n : InTab C
    --> n : InTab C
    · obtain e | e | e | e | e := n.isSize <;> simp only [e, sum_range_succ] <;> simp
    --> n : ¬InTab C
    · simp [comp_T_eq_zero n]
  --> ⊢ ∑ h ∈ range 5, ∑ C ∈ star x (2 * h + 2), (comp C) T = …
  refine (sum_range_succ' ..).trans ((add_comm ..).trans (congrArg (· + _) (.trans (.symm ?_) (sum_erase _ (comp_self x)))))
  --> ⊢ ∑ x_1 ∈ univ.erase x, (comp {x, x_1}) T = ∑ C ∈ star x (2 * 0 + 2), (comp C) T
  refine sum_nbij ({x, ·}) (by simp +contextual [eq_comm]) (fun y l _ _ e => ?_) (fun C l => ?_) fun _ _ => rfl
  --> y : Pt;  l : y ∈ ↑(univ.erase x);  x✝ : x✝¹ ∈ ↑(univ.erase x)
  --> e : (fun x_1 => {x, x_1}) y = (fun x_1 => {x, x_1}) x✝¹  ⊢ y = x✝¹
  · simpa [ne_of_mem_erase l] using congrArg (y ∈ ·) e
  --> C : Finset Pt;  l : C ∈ ↑(star x (2 * 0 + 2))  ⊢ C ∈ (fun x_1 => {x, x_1}) '' ↑(univ.erase x)
  obtain ⟨a, b⟩ := mem_star.1 l
  --> a : x ∈ C;  b : #C = 2 * 0 + 2
  obtain ⟨y, e⟩ := card_eq_one.1 ((card_erase_of_mem a).trans (by rw [b]))
  --> y : Pt;  e : C.erase x = {y}
  exact ⟨y, erase_subset_erase x C.subset_univ (by simp [e]), (e ▸ insert_erase a :)⟩

theorem By.hop (a : x ∉ X) (b : y ∉ X) (h : y ∉ B → Bnd X (insert y B) Z r) : By (insert x X) B Z (comp {x, y} T) (push amp x y * r) := by
  obtain rfl | n := eq_or_ne y x; /-> a : y ∉ X  ⊢ By (insert y X) B Z ((comp {y, y}) T) (push amp y y * r) -/ exact comp_self y ▸ .zero
  --> n : y ≠ x
  refine Child.attach (r := r) (fun d _ => ?_) (le_of_eq ?_)
  --> d : Disjoint {x, y} B;  x✝ : #({x, y} \ insert x X ∪ B) = #B + (#{x, y} - #(insert x X ∩ {x, y}))
  --> ⊢ Bnd (insert x X \ {x, y}) ({x, y} \ insert x X ∪ B) Z r
  · convert h (disjoint_left.1 d (by simp)) using 1 <;> clear * - a b n <;> grind
  --> ⊢ gain (#{x, y}) #(insert x X ∩ {x, y}) * ↑r * ‖(comp {x, y}) T‖ = ↑(push amp x y * r) / 2 ^ 40
  · simp [norm_pair n, gain, b, n, field]

theorem Bnd.close (h : Bnd (X \ {x, y}) B Z r) (a : Sits d ν X B Z) (hx : x ∈ X) (hy : y ∈ X.erase x) :
    |d.valBy σ.ψ (dot x y)| ≤ ‖trace x y (d.net.poly (d.ket + d.bra))‖ * Γ.c * r := by
  obtain ⟨u, K, B, H⟩ := d
  --> h : Bnd (X \ {x, y}) B✝ Z r;  u : Ten;  K B : Ends Pt;  H : Finset Pt
  --> a : Sits { net := u, ket := K, bra := B, holes := H } ν X B✝ Z
  --> ⊢ |(valBy State.ψ { net := u, ket := K, bra := B, holes := H }) (dot x y)| ≤ ‖trace x y ({ net := u, ket := K, bra := B, holes := H }.net.poly ({ net := u, ket := K, bra := B, holes := H }.ket + { net := u, ket := K, bra := B, holes := H }.bra))‖ * Ctx.c * ↑r
  obtain ⟨ok, k, rfl, rfl, z, v⟩ := a
  --> ok : { net := u, ket := K, bra := B, holes := H }.Ok ν
  --> k : { net := u, ket := K, bra := B, holes := H }.Alive
  --> hx : x ∈ sites { net := u, ket := K, bra := B, holes := H }.ket
  --> hy : y ∈ (sites { net := u, ket := K, bra := B, holes := H }.ket).erase x
  --> z : Z ⊆ { net := u, ket := K, bra := B, holes := H }.holes ∪ sites { net := u, ket := K, bra := B, holes := H }.ket
  --> h : Bnd (sites { net := u, ket := K, bra := B, holes := H }.ket \ {x, y}) (sites { net := u, ket := K, bra := B, holes := H }.bra) Z r
  --> v : vacant State.ψ ({ net := u, ket := K, bra := B, holes := H }.holes ∪ sites { net := u, ket := K, bra := B, holes := H }.ket ∪ sites { net := u, ket := K, bra := B, holes := H }.bra) ≤ Ctx.z
  obtain ⟨i, p⟩ := mem_sites.1 hx
  --> i : ℕ;  p : (x, i) ∈ { net := u, ket := K, bra := B, holes := H }.ket
  obtain ⟨K, rfl⟩ := Multiset.exists_cons_of_mem p
  --> K : Multiset (Pt × ℕ);  ok : { net := u, ket := (x, i) ::ₘ K, bra := B, holes := H }.Ok ν
  --> k : { net := u, ket := (x, i) ::ₘ K, bra := B, holes := H }.Alive
  --> hx : x ∈ sites { net := u, ket := (x, i) ::ₘ K, bra := B, holes := H }.ket
  --> hy : y ∈ (sites { net := u, ket := (x, i) ::ₘ K, bra := B, holes := H }.ket).erase x
  --> z : Z ⊆ { net := u, ket := (x, i) ::ₘ K, bra := B, holes := H }.holes ∪ sites { net := u, ket := (x, i) ::ₘ K, bra := B, holes := H }.ket
  --> h : Bnd (sites { net := u, ket := (x, i) ::ₘ K, bra := B, holes := H }.ket \ {x, y}) (sites { net := u, ket := (x, i) ::ₘ K, bra := B, holes := H }.bra) Z r
  --> v : vacant State.ψ ({ net := u, ket := (x, i) ::ₘ K, bra := B, holes := H }.holes ∪ sites { net := u, ket := (x, i) ::ₘ K, bra := B, holes := H }.ket ∪ sites { net := u, ket := (x, i) ::ₘ K, bra := B, holes := H }.bra) ≤ Ctx.z
  --> p : (x, i) ∈ { net := u, ket := (x, i) ::ₘ K, bra := B, holes := H }.ket
  --> ⊢ |(valBy State.ψ { net := u, ket := (x, i) ::ₘ K, bra := B, holes := H }) (dot x y)| ≤ ‖trace x y ({ net := u, ket := (x, i) ::ₘ K, bra := B, holes := H }.net.poly ({ net := u, ket := (x, i) ::ₘ K, bra := B, holes := H }.ket + { net := u, ket := (x, i) ::ₘ K, bra := B, holes := H }.bra))‖ * Ctx.c * ↑r
  obtain ⟨j, q⟩ := mem_sites.1 (show y ∈ sites K by simp at hy; /-> hy : ¬y = x ∧ y ∈ sites K -/ exact hy.2)
  --> j : ℕ;  q : (y, j) ∈ K
  obtain ⟨K, rfl⟩ := Multiset.exists_cons_of_mem q
  --> ok : { net := u, ket := (x, i) ::ₘ (y, j) ::ₘ K, bra := B, holes := H }.Ok ν
  --> k : { net := u, ket := (x, i) ::ₘ (y, j) ::ₘ K, bra := B, holes := H }.Alive
  --> hx : x ∈ sites { net := u, ket := (x, i) ::ₘ (y, j) ::ₘ K, bra := B, holes := H }.ket
  --> hy : y ∈ (sites { net := u, ket := (x, i) ::ₘ (y, j) ::ₘ K, bra := B, holes := H }.ket).erase x
  --> z : Z ⊆ { net := u, ket := (x, i) ::ₘ (y, j) ::ₘ K, bra := B, holes := H }.holes ∪ sites { net := u, ket := (x, i) ::ₘ (y, j) ::ₘ K, bra := B, holes := H }.ket
  --> h : Bnd (sites { net := u, ket := (x, i) ::ₘ (y, j) ::ₘ K, bra := B, holes := H }.ket \ {x, y}) (sites { net := u, ket := (x, i) ::ₘ (y, j) ::ₘ K, bra := B, holes := H }.bra) Z r
  --> v : vacant State.ψ ({ net := u, ket := (x, i) ::ₘ (y, j) ::ₘ K, bra := B, holes := H }.holes ∪ sites { net := u, ket := (x, i) ::ₘ (y, j) ::ₘ K, bra := B, holes := H }.ket ∪ sites { net := u, ket := (x, i) ::ₘ (y, j) ::ₘ K, bra := B, holes := H }.bra) ≤ Ctx.z
  --> p : (x, i) ∈ { net := u, ket := (x, i) ::ₘ (y, j) ::ₘ K, bra := B, holes := H }.ket
  --> q : (y, j) ∈ (y, j) ::ₘ K
  --> ⊢ |(valBy State.ψ { net := u, ket := (x, i) ::ₘ (y, j) ::ₘ K, bra := B, holes := H }) (dot x y)| ≤ ‖trace x y ({ net := u, ket := (x, i) ::ₘ (y, j) ::ₘ K, bra := B, holes := H }.net.poly ({ net := u, ket := (x, i) ::ₘ (y, j) ::ₘ K, bra := B, holes := H }.ket + { net := u, ket := (x, i) ::ₘ (y, j) ::ₘ K, bra := B, holes := H }.bra))‖ * Ctx.c * ↑r
  have o := ok.close k.1 (insert y (insert x H))
  --> o : { net := u.link i j, ket := K, bra := B, holes := insert y (insert x H) }.Ok (√3 * ν)
  have s := ok.2
  --> s : Disjoint (sites { net := u, ket := (x, i) ::ₘ (y, j) ::ₘ K, bra := B, holes := H }.ket) (sites { net := u, ket := (x, i) ::ₘ (y, j) ::ₘ K, bra := B, holes := H }.bra)
  clear p q hx hy ok
  simp [Alive] at k s z
  --> k : ((¬x = y ∧ x ∉ sites K) ∧ y ∉ sites K ∧ Distinct K) ∧ Distinct B ∧ (x ∉ H ∧ y ∉ H ∧ Disjoint H (sites K)) ∧ Disjoint H (sites B)
  --> s : x ∉ sites B ∧ y ∉ sites B ∧ Disjoint (sites K) (sites B)
  --> z : Z ⊆ insert x (insert y (H ∪ sites K))
  rw [valBy_dot (by tauto), (Meets.head (by simp; tauto) (.refl _)).val, Ten.link_comm]
  --> ⊢ |Dia.val State.ψ { net := u.link i j, ket := K, bra := B, holes := insert y (insert x H) }| ≤ …
  refine h _ _ ⟨⟨o.1, o.2, ?_⟩, by simp [Alive, k, s], by simp; grind, rfl, by simp; grind, (vacant_anti (by simp; grind)).trans v⟩
  --> ⊢ ‖….net.poly ({ net := u.link i j, ket := K, bra := B, holes := insert y (insert x H) }.ket + { net := u.link i j, ket := K, bra := B, holes := insert y (insert x H) }.bra)‖ ≤ …
  simp [poly_link (x := x) (y := y) i j, k, s, trace]

theorem By.traced {K} {F : Pt → Alg Pt} {u : Pt → ℕ} (n : x ∉ X) (l : (∑ y ∈ X, u y) ^ 2 + 2 * ∑ y ∈ X, u y ^ 2 ≤ r ^ 2)
    (h : ∀ d ν, Sits d ν K B Z → ∀ y ∈ X, |d.valBy σ.ψ (F y)| ≤ Γ.c / 2 ^ 40 * (u y * ‖trace x y (d.net.poly (d.ket + d.bra))‖)) :
    By K B Z (∑ y ∈ X, F y) r := fun d ν a => by
  --> ⊢ |(valBy State.ψ d) (∑ y ∈ X, F y)| ≤ ν * Ctx.c / 2 ^ 40 * ↑r
  have := Γ.pos
  --> this : 0 < Ctx.c
  grw [map_sum, abs_sum_le_sum_abs, sum_le_sum (h d ν a), ← mul_sum, sum_trace_le (fun _ m => ne_of_mem_of_not_mem m n) l, a.ok.norm]; /-> ⊢ Ctx.c / 2 ^ 40 * (↑r * ν) ≤ ν * Ctx.c / 2 ^ 40 * ↑r -/ linarith

theorem By.pairs [Fact Checks] (n : x ∉ X) (f : ℕ → Pt → ℕ) (h : ∀ y ∈ X, ∀ D, Bnd (X.erase y) D Z (f #D y))
    (l : let u y := push amp x y * f #B y + push extra x y * f (#B + 2) y; (∑ y ∈ X, u y) ^ 2 + 2 * ∑ y ∈ X, u y ^ 2 ≤ r ^ 2) :
    By (insert x X) B Z (∑ y ∈ X, (comp {x, y} T + ∑ C ∈ star x 4, piece X x y C)) r := .traced n l fun d ν a y m => by
  --> ⊢ |(valBy State.ψ d) ((comp {x, y}) T + ∑ C ∈ star x 4, piece X x y C)| ≤ Ctx.c / 2 ^ 40 * (↑(push amp x y * f (#B) y + push extra x y * f (#B + 2) y) * ‖trace x y (d.net.poly (d.ket + d.bra))‖)
  specialize h y m
  --> h : ∀ (D : Finset Pt), Bnd (X.erase y) D Z (f (#D) y)
  rw [show X.erase y = insert x X \ {x, y} by simp [insert_sdiff_of_mem, sdiff_insert_of_notMem n, erase_eq]] at h
  --> h : ∀ (D : Finset Pt), Bnd (insert x X \ {x, y}) D Z (f (#D) y)
  obtain ⟨s, e, p⟩ := exists_amp x y
  --> s : ℝ;  e : (comp {x, y}) T = s • dot x y;  p : |s| = ↑(push amp x y) / 2 ^ 40
  grw [map_add, abs_add_le, pieces_le (r := f (#B + 2) y) a (ne_of_mem_of_not_mem m n) fun D e => e ▸ h D,
    e, map_smul, smul_eq_mul, abs_mul, (h B).close a (mem_insert_self ..) (by rwa [erase_insert n]), p]
  --> ⊢ ↑(push amp x y) / 2 ^ 40 * (… * Ctx.c * ↑(f (#B) y)) + ↑(push extra x y) / 2 ^ 40 * ‖trace x y (d.net.poly (d.ket + d.bra))‖ * Ctx.c * ↑(f (#B + 2) y) ≤ Ctx.c / 2 ^ 40 * (↑(push amp x y * f (#B) y + push extra x y * f (#B + 2) y) * ‖trace x y (d.net.poly (d.ket + d.bra))‖)
  push_cast; /-> ⊢ … ≤ Ctx.c / 2 ^ 40 * ((↑(push amp x y) * ↑(f (#B) y) + ↑(push extra x y) * ↑(f (#B + 2) y)) * …) -/ linarith

end
end MC.Occ
end

section -- Occ.Ends
/-! Two ends, by their offset, and the hops that land next to a single bra end. -/

namespace MC.Occ
open Dimer Dimer.CC Finset Numerics
noncomputable section

variable [World] {i k r : ℕ} {x y : Pt} {X B Z C : Finset Pt}

def side (i : ℕ) (y : Pt) : Finset Pt := if i % 2 = 0 then ∅ else {y}

theorem side_cases (i y) : i % 2 = 0 ∧ side i y = ∅ ∧ side (i + 1) y = {y} ∨ i % 2 = 1 ∧ side i y = {y} ∧ side (i + 1) y = ∅ := by
  obtain e | e := i.mod_two_eq_zero_or_one <;> simp [side, Nat.add_mod, e]

theorem notMem_side (n : x ≠ y) : x ∉ side i y := by obtain e | e := side_cases i y <;> simp [e, n]

variable [Fact Tab.Checks]

theorem le_hopTo (i r x y) : ∑ w, push amp x w * min r (two i (lift w y)) ≤ hopTo i r (lift x y) := by
  rw [sum_push]
  --> ⊢ ∑ j ∈ range 441, amp (hop j) * min r (two i (lift (arm x j) y)) ≤ hopTo i r (lift x y)
  refine sum_le_sum fun j _ => Nat.mul_le_mul_left _ (iteInduction (fun s => min_le_of_right_le ?_) fun _ => min_le_left ..)
  --> j : ℕ;  x✝ : j ∈ range 441;  s : Small (offset (hop j))
  --> ⊢ two i (lift (arm x j) y) ≤ two i (lift x y - offset (hop j))
  by_cases t : Small (lift (arm x j) y)
  --> t : Small (lift (arm x j) y)
  · rw [lift_eq (x := x) (d := offset (hop j) + lift (arm x j) y) (by plane [s, t]) (by rw [map_add, ← add_assoc]; exact t.add_lift), add_sub_cancel_left]
  --> t : ¬Small (lift (arm x j) y)
  · have : lift x y - offset (hop j) ≠ 0 := sub_ne_zero.2 fun e => t (by rw [arm, ← e, Small.add_lift (e ▸ s), lift_self]; /-> e : lift x y = offset (hop j)  ⊢ Small 0 -/ decide)
    grw [two, if_neg t, ite_le_sup, two, if_neg this]; /-> ⊢ max 0 (occ_two (8192 * i) + 0) ≤ occ_two (8192 * i) + if Small (lift x y - offset (hop j)) then occ_two (8192 * i + codeOf (lift x y - offset (hop j))) else 0 -/ simp

theorem le_through (l : k < 11) (x y) : ∑ C ∈ star x k, tail 0 k C * (if y ∈ C then 1 else 0) ≤ through 0 k (ring (lift x y)) :=
  (sum_le_sum_of_subset fun _ => by simp +contextual).trans (both_le two_pos l x y)

theorem mass_le (l : k < 11) (x) : ∑ C ∈ star x k, tail 0 k C ≤ through 0 k 0 := by
  convert le_through l x x with C m
  --> C : Finset Pt;  m : C ∈ star x k  ⊢ tail 0 k C = tail 0 k C * if x ∈ C then 1 else 0
  · simp [mem_star.1 m]
  --> ⊢ 0 = ring (lift x x)
  · rw [lift_self]; /-> ⊢ 0 = ring 0 -/ rfl

attribute [local irreducible] through hopTo two lim far tail

variable [H : Fact Checks]

theorem twoChecks (n : x ≠ y) (l : i < 10) : let d := lift x y
    (rest i d + i % 2 * (3 * gainUp 2 1 (push amp x y) * lim 0 0)) / 2 ^ 40 < two (i + 1) d ∧
    (i = 9 → hopTo 11 1 d ≤ nearMass ∧ two 9 d < lim 1 1 ∧ two 10 d < lim 2 0 ∧
      (Near 8 d → two 11 d ≠ 0 ∧ rest i d / 2 ^ 40 + occ_knob 2 < amp (codeOf d) / 151349 ∧ busy d / 2 ^ 40 + occ_knob 1 < 2 ^ 22)) := by
  obtain ⟨j, a, e⟩ := exists_hop (short_lift x y)
  --> j : ℕ;  a : j < 441;  e : offset (hop j) = lift x y
  have := H.1.1.2.1.2 j a i l
  --> this : have d := offset (hop j); d ≠ 0 → have r := rest i d; (r + i % 2 * (3 * gainUp 2 1 (amp (hop j)) * lim 0 0)) / 2 ^ 40 < two (i + 1) d ∧ (i = 9 → hopTo 11 1 d ≤ nearMass ∧ two 9 d < lim 1 1 ∧ two 10 d < lim 2 0 ∧ (Near 8 d → two 11 d ≠ 0 ∧ r / 2 ^ 40 + occ_knob 2 < amp (hop j) / 151349 ∧ busy d / 2 ^ 40 + occ_knob 1 < 2 ^ 22))
  rw [← codeOf_offset (hop j), e, offset_codeOf (short_lift x y)] at this
  --> this : have d := lift x y; d ≠ 0 → have r := rest i d; (r + i % 2 * (3 * gainUp 2 1 (amp (codeOf (lift x y))) * lim 0 0)) / 2 ^ 40 < two (i + 1) d ∧ (i = 9 → hopTo 11 1 d ≤ nearMass ∧ two 9 d < lim 1 1 ∧ two 10 d < lim 2 0 ∧ (Near 8 d → two 11 d ≠ 0 ∧ r / 2 ^ 40 + occ_knob 2 < amp (codeOf (lift x y)) / 151349 ∧ …))
  refine (this (lift_ne n)).imp_left (lt_of_le_of_lt ?_)
  --> ⊢ (rest i (lift x y) + …) / 2 ^ 40 ≤ (rest i (lift x y) + i % 2 * (3 * gainUp 2 1 (amp (codeOf (lift x y))) * lim 0 0)) / 2 ^ 40
  gcongr; simp only [gainUp, true_or, if_true, push]; /-> ⊢ (if x + wrap (lift x y) = y then amp (codeOf (lift x y)) else 0) - (27698 * if x + wrap (lift x y) = y then amp (codeOf (lift x y)) else 0) / 65536 ≤ amp (codeOf (lift x y)) - 27698 * amp (codeOf (lift x y)) / 65536 -/ split <;> omega

variable [State] [Ctx] [Claims]

omit [Fact Tab.Checks] H in
theorem child_lim : Child X B Z C (lim (#X - #(X ∩ C)) (#B + (#C - #(X ∩ C)))) := fun _ => bnd_lim (by rw [card_sdiff, inter_comm])

def Two (i : ℕ) : Prop := ∀ {x y}, x ≠ y → Bnd (side i y) (insert x (side (i + 1) y)) ∅ (two i (lift x y))

def sharp (X B : Finset Pt) : ℕ := sInf {r | Bnd X B ∅ r}

omit H [Claims] in
theorem Two.relay (h : Two (2 * i)) (n : x ≠ y) :
    ∑ C ∈ star x 4, tail 0 4 C * (if y ∈ C then gainUp 4 2 (sharp ∅ (C \ {x, y})) else 0) ≤ relay (18 * i + ring (lift x y)) := by
  simp only [Occ.relay, Tab.div_mod (ring_lt _)]
  --> ⊢ … ≤ overPairs (ring (lift x y)) fun s i_1 j => wt s * gainUp 4 2 (leftPair (2 * i) s i_1 j)
  refine (sum_le_sum_of_subset fun _ => by simp +contextual).trans (quads_le (x := x) fun s l k o p a b j c e => gainUp_le (c := 0) (Nat.sInf_le ?_))
  --> s : ℕ;  l : s < nShapes;  k : legs s = 4;  o : ℕ;  p : o < 8;  a : ℕ;  b : a < legs s;  j : ℕ
  --> c : j < legs s;  e : (rooted s o a).site x j = y
  --> ⊢ leftPair (2 * i) s a j + 0 ∈ {r | Bnd ∅ ((rooted s o a).supp x \ {x, y}) ∅ r}
  have ok := ok_rooted l o b
  --> ok : (rooted s o a).Ok
  have t := (by decide : ∀ a < 4, ∀ j < 4, a ≠ j → let u := freeLeg a j; let v := 6 - a - j - u; (u < 4 ∧ v < 4 ∧ v ≠ u) ∧ range 4 \ {a, j} = {v, u})
  --> t : ∀ a < 4, ∀ j < 4, a ≠ j → let u := freeLeg a j; let v := 6 - a - j - u; (u < 4 ∧ v < 4 ∧ v ≠ u) ∧ range 4 \ {a, j} = {v, u}
  rw [← k] at t
  --> t : ∀ a < legs s, ∀ j < legs s, a ≠ j → let u := freeLeg a j; let v := 6 - a - j - u; (u < legs s ∧ v < legs s ∧ v ≠ u) ∧ range (legs s) \ {a, j} = {v, u}
  have ⟨⟨u, v, w⟩, t⟩ := t a b j c fun f => n ((rooted s o a).site_leg x ▸ by rw [← e, ← f]; /-> f : a = j  ⊢ (rooted s o a).site x (rooted s o a).leg = (rooted s o a).site x a -/ rfl)
  --> u : freeLeg a j < legs s;  v : 6 - a - j - freeLeg a j < legs s
  --> w : 6 - a - j - freeLeg a j ≠ freeLeg a j
  --> t : range (legs s) \ {a, j} = {6 - a - j - freeLeg a j, freeLeg a j}
  replace t := congrArg (image ((rooted s o a).site x)) t
  --> t : image ((rooted s o a).site x) (range (legs s) \ {a, j}) = image ((rooted s o a).site x) …
  rw [image_sdiff_of_injOn (s := range (legs s)) (f := (rooted s o a).site x) (fun _ a _ b => (ok.site_inj (mem_range.1 a) (mem_range.1 b)).1) (by simp [insert_subset_iff, b, c])] at t
  --> t : image ((rooted s o a).site x) (range (legs s)) \ image ((rooted s o a).site x) {a, j} = …
  simp only [image_insert, image_singleton, e, show (rooted s o a).site x a = x from Cluster.site_leg ..] at t
  --> t : … \ {x, y} = {(rooted s o a).site x (6 - a - j - freeLeg a j), (rooted s o a).site x (freeLeg a j)}
  replace h := h (mt (ok.site_inj (x := x) v u).1 w)
  --> h : Bnd (side (2 * i) ((rooted s o a).site x (freeLeg a j))) (insert ((rooted s o a).site x (6 - a - j - freeLeg a j)) (side (2 * i + 1) ((rooted s o a).site x (freeLeg a j)))) ∅ (two (2 * i) (lift ((rooted s o a).site x (6 - a - j - freeLeg a j)) ((rooted s o a).site x (freeLeg a j))))
  rw [lift_eq ((ok_rooted l o v).short u) (by simp [Cluster.site, rooted_off, l, b, u, v, turn_sub]; abel), rooted_off l v u] at h
  --> h : Bnd … … ∅ (two (2 * i) (turn o (pos s (freeLeg a j) - pos s (6 - a - j - freeLeg a j))))
  simp [side] at h
  --> h : Bnd ∅ {(rooted s o a).site x (6 - a - j - freeLeg a j), (rooted s o a).site x (freeLeg a j)} ∅ …
  refine (t ▸ h).mono ?_
  --> ⊢ two (2 * i) (turn o (pos s (freeLeg a j) - pos s (6 - a - j - freeLeg a j))) ≤ leftPair (2 * i) s a j + 0
  simp only [leftPair, ← pos_eq, Ex.foldU, Ex.once_eq, add_zero, le_max_iff]; clear * - p; interval_cases o <;> simp only [le_refl, or_true, true_or]

theorem Two.rest (h : ∀ j ≤ i, Two j) (n : x ≠ y) : By (insert x (side i y)) (side (i + 1) y) ∅ (occ {x} T - comp {x, y} T) (rest i (lift x y)) := by
  rw [occ_T, add_sub_right_comm, ← sum_erase_eq_sub (mem_univ y), sum_core (side i y), ← add_assoc]
  --> ⊢ By (insert x (side i y)) (side (i + 1) y) ∅ (∑ x_1 ∈ univ.erase y, (comp {x, x_1}) T + ∑ y_1 ∈ side i y, ∑ C ∈ star x 4, piece (side i y) x y_1 C + ∑ h ∈ range 4, ∑ C ∈ star x (2 * h + 4), core (side i y) x C) (Occ.rest i (lift x y))
  refine .add (.add (.mono (.sum fun w m => ?_) ((sum_le_sum_of_subset (subset_univ _)).trans (le_hopTo ..)))
    (.traced (u := fun _ => spares (ring (lift x y)) * lim 0 2) (notMem_side n) ?_ fun d ν a w m => ?_)) (.sum fun k l => ?_)
  --> w : Pt;  m : w ∈ univ.erase y
  --> ⊢ By (insert x (side i y)) (side (i + 1) y) ∅ ((comp {x, w}) T) (push amp x w * min (lim (i % 2) (2 - i % 2)) (two i (lift w y)))
  · replace m := ne_of_mem_erase m
    --> m : w ≠ y
    refine .hop (notMem_side n) (notMem_side m) fun _ => .min (bnd_lim ?_ ?_) (h i le_rfl m) <;> obtain e | e := side_cases i y <;> simp [e, m]
  --> ⊢ (∑ y_1 ∈ side i y, spares (ring (lift x y)) * lim 0 2) ^ 2 + 2 * ∑ y_1 ∈ side i y, (spares (ring (lift x y)) * lim 0 2) ^ 2 ≤ (i % 2 * (7 * (spares (ring (lift x y)) * lim 0 2 / 4 + 1))) ^ 2
  · generalize _ * lim 0 2 = a
    --> a : ℕ  ⊢ (∑ y ∈ side i y, a) ^ 2 + 2 * ∑ y ∈ side i y, a ^ 2 ≤ (i % 2 * (7 * (a / 4 + 1))) ^ 2
    obtain e | e := side_cases i y <;> simp [e]
    --> e : i % 2 = 1 ∧ side i y = {y} ∧ side (i + 1) y = ∅  ⊢ a ^ 2 + 2 * a ^ 2 ≤ (7 * (a / 4 + 1)) ^ 2
    linarith [Nat.pow_le_pow_left (Nat.lt_mul_div_succ a four_pos).le 2, (a ^ 2).zero_le]
  --> d : Dia Pt;  ν : ℝ;  a : Sits d ν (insert x (side i y)) (side (i + 1) y) ∅;  w : Pt;  m : w ∈ side i y
  --> ⊢ |(Dia.valBy State.ψ d) (∑ C ∈ star x 4, piece (side i y) x w C)| ≤ Ctx.c / 2 ^ 40 * (↑(spares (ring (lift x y)) * lim 0 2) * ‖trace x w (d.net.poly (d.ket + d.bra))‖)
  · obtain e | e := side_cases i y <;> simp only [e, notMem_empty, mem_singleton] at m a ⊢
    --> e : i % 2 = 1 ∧ side i y = {y} ∧ side (i + 1) y = ∅;  m : w = y;  a : Sits d ν {x, y} ∅ ∅
    --> ⊢ |(Dia.valBy State.ψ d) (∑ x_1 ∈ star x 4, piece {y} x w x_1)| ≤ …
    subst m; have := Ctx.pos
    --> n : x ≠ w;  e : i % 2 = 1 ∧ side i w = {w} ∧ side (i + 1) w = ∅;  a : Sits d ν {x, w} ∅ ∅
    --> this : 0 < Ctx.c
    --> ⊢ |(Dia.valBy State.ψ d) (∑ x_1 ∈ star x 4, piece {w} x w x_1)| ≤ Ctx.c / 2 ^ 40 * (↑(spares (ring (lift x w)) * lim 0 2) * …)
    grw [pieces_le (r := lim 0 2) a n.symm fun _ => bnd_lim (by simp), push_le, extra, offset_codeOf (short_lift ..), Nat.cast_mul]; /-> ⊢ ↑(spares (ring (lift x w))) / 2 ^ 40 * … * Ctx.c * ↑(lim 0 2) ≤ Ctx.c / 2 ^ 40 * (↑(spares (ring (lift x w))) * ↑(lim 0 2) * ‖trace x w (d.net.poly (d.ket + d.bra))‖) -/ linarith
  --> k : ℕ;  l : k ∈ range 4
  --> ⊢ By (insert x (side i y)) (side (i + 1) y) ∅ (∑ C ∈ star x (2 * k + 4), core (side i y) x C) (have k_1 := 2 * k + 4; through 0 k_1 0 * gainUp k_1 1 (lim (i % 2) (k_1 - i % 2)) + i % 2 * if k = 0 then Occ.relay (18 * (i / 2) + ring (lift x y)) else through 0 k_1 (ring (lift x y)) * gainUp k_1 2 (lim 0 (k_1 - 2)))
  replace l : 2 * k + 4 < 11 := by rw [mem_range] at l; /-> l : k < 4 -/ omega
  refine .mono ?_ (add_le_add (Nat.mul_le_mul_right _ (mass_le l x)) (Nat.mul_le_mul_left _
    (?_ : ∑ C ∈ star x (2 * k + 4), tail 0 (2 * k + 4) C * (if y ∈ C then gainUp (2 * k + 4) 2 (if k = 0 then sharp ∅ (C \ {x, y}) else lim 0 (2 * k + 2)) else 0) ≤ _)))
  --> ⊢ By (insert x (side i y)) (side (i + 1) y) ∅ … ((∑ C ∈ star x (2 * k + 4), tail 0 (2 * k + 4) C) * gainUp (2 * k + 4) 1 (lim (i % 2) (2 * k + 4 - i % 2)) + i % 2 * ∑ C ∈ star x (2 * k + 4), tail 0 (2 * k + 4) C * if y ∈ C then gainUp (2 * k + 4) 2 (if k = 0 then sharp ∅ (C \ {x, y}) else lim 0 (2 * k + 2)) else 0)
  · simp only [sum_mul, mul_sum, mul_left_comm (i % 2), ← sum_add_distrib, ← mul_add]
    --> ⊢ By (insert x (side i y)) (side (i + 1) y) ∅ … (∑ x_1 ∈ star x (2 * k + 4), tail 0 (2 * k + 4) x_1 * (… + i % 2 * if y ∈ x_1 then gainUp (2 * k + 4) 2 (if k = 0 then sharp ∅ (x_1 \ {x, y}) else lim 0 (2 * k + 2)) else 0))
    refine .sum fun C m => ?_
    --> C : Finset Pt;  m : C ∈ star x (2 * k + 4)
    --> ⊢ By (insert x (side i y)) (side (i + 1) y) ∅ (core (side i y) x C) (tail 0 (2 * k + 4) C * (… + i % 2 * if y ∈ C then gainUp (2 * k + 4) 2 (if k = 0 then sharp ∅ (C \ {x, y}) else lim 0 (2 * k + 2)) else 0))
    rw [mem_star] at m
    --> m : x ∈ C ∧ #C = 2 * k + 4
    have t {r} (h : Child (insert x (side i y)) (side (i + 1) y) ∅ C r) := h.core ⟨notMem_side n, rfl, m.1⟩ ((norm_comp 0 C).resolve_left (by simp))
    --> t : ∀ {r : ℕ}, Child (insert x (side i y)) (side (i + 1) y) ∅ C r → By (insert x (side i y)) (side (i + 1) y) ∅ (core (side i y) x C) (tail 0 (#C) C * gainUp (#C) (#(insert x (side i y) ∩ C)) r)
    refine (t fun a b => (child_lim a b).min (Nat.sInf_mem (s := {r | Bnd _ _ ∅ r}) ⟨_, bnd_top⟩)).mono ?_
    --> ⊢ tail 0 (#C) C * gainUp (#C) (#(insert x (side i y) ∩ C)) (min (lim (#(insert x (side i y)) - #(insert x (side i y) ∩ C)) (#(side (i + 1) y) + (#C - #(insert x (side i y) ∩ C)))) (sInf {r | Bnd (insert x (side i y) \ C) (C \ insert x (side i y) ∪ side (i + 1) y) ∅ r})) ≤ tail 0 (2 * k + 4) C * …
    rw [m.2, ← sharp]; gcongr
    --> ⊢ gainUp (2 * k + 4) (#(insert x (side i y) ∩ C)) (min (lim … (#(side (i + 1) y) + (2 * k + 4 - #(insert x (side i y) ∩ C)))) (sharp (insert x (side i y) \ C) …)) ≤ … + …
    have t {k j a b} : gainUp k j (min a b) = min (gainUp k j a) (gainUp k j b) := Monotone.map_min fun _ _ => gainUp_le (c := 0)
    clear * - t m n
    by_cases a : y ∈ C <;> obtain e | e := side_cases i y <;> simp [e, m, a, n, add_comm 1, t, insert_sdiff_of_mem, -inf_le_iff]
    --> a : y ∈ C;  e : i % 2 = 1 ∧ side i y = {y} ∧ side (i + 1) y = ∅
    --> ⊢ min (gainUp (2 * k + 4) 2 (lim 0 (2 * k + 2))) (gainUp (2 * k + 4) 2 (sharp ({y} \ C) (C \ {x, y}))) ≤ gainUp (2 * k + 4) 1 (lim 1 (2 * k + 3)) + …
    rw [sdiff_eq_empty_iff_subset.2 (by simpa)]; /-> ⊢ min … (gainUp (2 * k + 4) 2 (sharp ∅ (C \ {x, y}))) ≤ … -/ split <;> omega
  --> ⊢ (∑ C ∈ star x (2 * k + 4), tail 0 (2 * k + 4) C * if y ∈ C then gainUp (2 * k + 4) 2 (if k = 0 then sharp ∅ (C \ {x, y}) else lim 0 (2 * k + 2)) else 0) ≤ if k = 0 then … else through 0 (2 * k + 4) (ring (lift x y)) * gainUp (2 * k + 4) 2 (lim 0 (2 * k + 4 - 2))
  obtain _ | k := k; /-> l : 2 * 0 + 4 < 11  ⊢ (∑ C ∈ star x (2 * 0 + 4), tail 0 (2 * 0 + 4) C * if y ∈ C then gainUp (2 * 0 + 4) 2 (if 0 = 0 then sharp ∅ (C \ {x, y}) else lim 0 (2 * 0 + 2)) else 0) ≤ if 0 = 0 then … else through 0 (2 * 0 + 4) (ring (lift x y)) * gainUp (2 * 0 + 4) 2 (lim 0 (2 * 0 + 4 - 2)) -/ exact Two.relay (h _ (i.mul_div_le 2)) n
  --> l : 2 * (k + 1) + 4 < 11
  --> ⊢ (∑ C ∈ star x (2 * (k + 1) + 4), tail 0 (2 * (k + 1) + 4) C * if y ∈ C then gainUp (2 * (k + 1) + 4) 2 (if k + 1 = 0 then sharp ∅ (C \ {x, y}) else lim 0 (2 * (k + 1) + 2)) else 0) ≤ if k + 1 = 0 then … else through 0 (2 * (k + 1) + 4) (ring (lift x y)) * gainUp (2 * (k + 1) + 4) 2 (lim 0 (2 * (k + 1) + 4 - 2))
  simpa [sum_mul] using Nat.mul_le_mul_right (gainUp (2 * (k + 1) + 4) 2 (lim 0 (2 * (k + 1) + 2))) (le_through l x y)

theorem two_le (l : i ≤ 10) : Two i := by
  induction i using Nat.strong_induction_on with | _ i ih =>
  --> ih : ∀ m < i, m ≤ 10 → Two m
  obtain _ | i := i
  --> ih : ∀ m < 0, m ≤ 10 → Two m;  l : 0 ≤ 10  ⊢ Two 0
  · exact fun n => (bnd_lim rfl (card_pair n)).mono (by rw [two, if_neg (lift_ne n)]; /-> x✝ y✝ : Pt;  n : x✝ ≠ y✝  ⊢ lim (#(side 0 y✝)) 2 ≤ occ_two (8192 * 0) + if Small (lift x✝ y✝) then occ_two (8192 * 0 + codeOf (lift x✝ y✝)) else 0 -/ exact le_add_right H.1.1.2.1.1)
  --> ih : ∀ m < i + 1, m ≤ 10 → Two m;  l : i + 1 ≤ 10  ⊢ Two (i + 1)
  · intro x y n
    --> x y : Pt;  n : x ≠ y
    --> ⊢ Bnd (side (i + 1) y) (insert x (side (i + 1 + 1) y)) ∅ (two (i + 1) (lift x y))
    rw [show side (i + 1 + 1) y = side i y by simp [side, add_assoc]]
    --> ⊢ Bnd (side (i + 1) y) (insert x (side i y)) ∅ (two (i + 1) (lift x y))
    refine ((By.bnd ?_ (mem_insert_self ..)).mono (twoChecks n l).1).flip
    --> ⊢ By (insert x (side i y)) (side (i + 1) y) ∅ ((occ {x}) T) (rest i (lift x y) + i % 2 * (3 * gainUp 2 1 (push amp x y) * lim 0 0))
    rw [← sub_add_cancel (occ _ _) (comp {x, y} T)]
    --> ⊢ By (insert x (side i y)) (side (i + 1) y) ∅ ((occ {x}) T - (comp {x, y}) T + (comp {x, y}) T) …
    refine (Two.rest (fun j _ => ih j (by omega) (by omega)) n).add ?_
    --> ⊢ By (insert x (side i y)) (side (i + 1) y) ∅ ((comp {x, y}) T) (i % 2 * …)
    obtain e | e := side_cases i y <;> simp only [e]
    --> e : i % 2 = 0 ∧ side i y = ∅ ∧ side (i + 1) y = {y}
    --> ⊢ By (insert x ∅) {y} ∅ ((comp {x, y}) T) (0 * (3 * gainUp 2 1 (push amp x y) * lim 0 0))
    · exact .blocked (by simp)
    --> e : i % 2 = 1 ∧ side i y = {y} ∧ side (i + 1) y = ∅
    --> ⊢ By {x, y} ∅ ∅ ((comp {x, y}) T) (1 * (3 * gainUp 2 1 (push amp x y) * lim 0 0))
    refine (child_lim.by (w := 3 * gainUp 2 1 (push amp x y)) ?_ (by simp [n])).mono (by simp [n, gainUp])
    --> ⊢ ‖(comp {x, y}) T‖ ≤ ↑(3 * gainUp 2 1 (push amp x y)) / 2 ^ 40
    grw [norm_pair n.symm, Nat.cast_mul, ← le_gainUp]; /-> ⊢ √3 * (↑(push amp x y) / 2 ^ 40) ≤ ↑3 * ((if 2 = 4 ∧ 1 = 2 then (√3)⁻¹ else gain 2 1) * ↑(push amp x y)) / 2 ^ 40 -/ simp [gain, ← mul_assoc, ← div_eq_mul_inv, mul_div]

theorem le_nearMass (n : x ∉ B) : ∑ y with #B = 1 ∧ y ∉ B ∧ ¬Apart (insert y B), push amp x y ≤ nearMass := by
  by_cases e : #B = 1; swap; /-> e : ¬#B = 1 -/ simp [e]
  --> e : #B = 1
  obtain ⟨w, rfl⟩ := card_eq_one.1 e
  --> w : Pt;  n : x ∉ {w};  e : #{w} = 1
  --> ⊢ ∑ y with #{w} = 1 ∧ y ∉ {w} ∧ ¬Apart {y, w}, push amp x y ≤ nearMass
  grw [← ((twoChecks (notMem_singleton.1 n) (Nat.lt_add_one 9)).2 rfl).1, ← le_hopTo]
  --> ⊢ … ≤ ∑ w_1, push amp x w_1 * min 1 (two 11 (lift w_1 w))
  refine (sum_le_sum fun y m => Nat.le_mul_of_pos_right _ (lt_min one_pos ?_)).trans (sum_le_sum_of_subset (subset_univ _))
  --> y : Pt;  m : y ∈ {y | #{w} = 1 ∧ y ∉ {w} ∧ ¬Apart {y, w}}  ⊢ 0 < two 11 (lift y w)
  simp only [mem_filter, apart_pair, not_forall, not_not, mem_singleton] at m
  --> m : y ∈ univ ∧ #{w} = 1 ∧ ¬y = w ∧ ∃ x, ∃ (_ : Near 8 x), y + wrap x = w
  obtain ⟨-, -, n, d, a, e⟩ := m
  --> n : ¬y = w;  d : Plane;  a : Near 8 d;  e : y + wrap d = w
  refine Nat.pos_of_ne_zero (((twoChecks n (Nat.lt_add_one 9)).2 rfl).2.2.2 ?_).1
  --> ⊢ Near 8 (lift y w)
  rwa [lift_eq (by plane [a.within (by decide)]) e]

theorem By.hops {hop} (n : x ∉ X) (a : ∀ D, #D = #B + 1 → Bnd X D Z r) (e : (if #B = 1 then min r (far #X) else r) = hop) :
    By (insert x X) B Z (∑ y ∈ Xᶜ, comp {x, y} T)
      ((∑ y ∈ Xᶜ \ Z, push amp x y) * hop + min (∑ y ∈ Xᶜ \ Z, push amp x y) nearMass * (r - hop)) := by
  by_cases b : x ∈ B; /-> b : x ∈ B -/ exact fun _ _ a => (disjoint_left.1 a.ok.apart (a.ket.ge (mem_insert_self ..)) (a.bra.ge b)).elim
  --> b : x ∉ B
  refine .mono ?_ (add_le_add_right (Nat.mul_le_mul_right _ (le_min (sum_le_sum_of_subset (filter_subset ..))
    ((sum_le_sum_of_subset (filter_subset_filter _ (subset_univ _))).trans (le_nearMass b)))) _)
  --> ⊢ By (insert x X) B Z (∑ y ∈ Xᶜ, (comp {x, y}) T) ((∑ y ∈ Xᶜ \ Z, push amp x y) * hop + (∑ x_1 ∈ Xᶜ \ Z with #B = 1 ∧ x_1 ∉ B ∧ ¬Apart (insert x_1 B), push amp x x_1) * (r - hop))
  rw [sum_mul, sum_mul, sum_filter, ← sum_add_distrib, sdiff_eq_filter, sum_filter]
  --> ⊢ By (insert x X) B Z (∑ y ∈ Xᶜ, (comp {x, y}) T) (∑ a ∈ Xᶜ, if a ∉ Z then push amp x a * hop + if #B = 1 ∧ a ∉ B ∧ ¬Apart (insert a B) then push amp x a * (r - hop) else 0 else 0)
  refine .sum fun y m => iteInduction (fun _ => ?_) fun z => ?_
  --> y : Pt;  m : y ∈ Xᶜ;  x✝ : y ∉ Z
  --> ⊢ By (insert x X) B Z ((comp {x, y}) T) (push amp x y * hop + if #B = 1 ∧ y ∉ B ∧ ¬Apart (insert y B) then push amp x y * (r - hop) else 0)
  · rw [← mul_ite_zero, ← mul_add]
    --> ⊢ By (insert x X) B Z ((comp {x, y}) T) (push amp x y * (hop + if … then r - hop else 0))
    refine .hop n (mem_compl.1 m) fun b => ?_
    --> b : y ∉ B  ⊢ Bnd X (insert y B) Z (hop + if #B = 1 ∧ y ∉ B ∧ ¬Apart (insert y B) then r - hop else 0)
    specialize a _ (card_insert_of_notMem b)
    --> a : Bnd X (insert y B) Z r
    by_cases c : Apart (insert y B)
    --> c : Apart (insert y B)
    · exact (a.min (bnd_far rfl c)).mono (le_add_right (by split at e <;> omega))
    --> c : ¬Apart (insert y B)
    · exact a.mono (by simp only [b, c, not_false_eq_true, and_true]; /-> ⊢ r ≤ hop + if #B = 1 then r - hop else 0 -/ split_ifs at * <;> omega)
  --> y : Pt;  m : y ∈ Xᶜ;  z : ¬y ∉ Z  ⊢ By (insert x X) B Z ((comp {x, y}) T) 0
  obtain rfl | o := eq_or_ne y x; /-> n : y ∉ X;  b : y ∉ B  ⊢ By (insert y X) B Z ((comp {y, y}) T) 0 -/ exact comp_self y ▸ .zero
  --> o : y ≠ x
  exact .blocked (by simp [o, mem_compl.1 m, not_not.1 z])

end
end MC.Occ
end

section -- Occ.Fine
/-! The finer caps. -/

namespace MC.Occ
open Dimer Finset Ex
noncomputable section

variable {i k p t : ℕ} {tag : ℕ → ℕ}

theorem le_collect {ι} [DecidableEq ι] {f : Finset ι → ℕ} (ρ : ι → ℕ) {Y S : Finset ι} {v y} (inj : ∀ a ∈ Y, ∀ b ∈ Y, ρ a = ρ b → ρ a % 31 ≠ 0 → a = b)
    (h : ∀ a S, insert a S ⊆ Y → a ∉ S → (∀ b ∈ S, ρ b ≤ ρ a) → Capped (∑ X ∈ S.powersetCard p, f (insert a X)) (v #S (ρ a)))
    (s : S ⊆ Y) (l : y < 32) (r : ∀ a ∈ S, ρ a ≤ y) : Capped (∑ X ∈ S.powersetCard (p + 1), f X) (fixT (collect v) (32 * #S + y)) := by
  induction S using induction_on_max_value ρ generalizing y with
  --> s : ∅ ⊆ Y;  r : ∀ a ∈ ∅, ρ a ≤ y
  --> ⊢ Capped (∑ X ∈ powersetCard (p + 1) ∅, f X) (fixT (collect v) (32 * #∅ + y))
  | empty => rw [powersetCard_eq_empty.2 p.succ_pos]; /-> ⊢ Capped (∑ X ∈ ∅, f X) (fixT (collect v) (32 * #∅ + y)) -/ exact Nat.zero_le _
  | insert a S n m ih =>
  --> a : ι;  n : a ∉ S;  m : ∀ x ∈ S, ρ x ≤ ρ a
  --> ih : ∀ {y : ℕ}, S ⊆ Y → y < 32 → (∀ a ∈ S, ρ a ≤ y) → Capped (∑ X ∈ powersetCard (p + 1) S, f X) (fixT (collect v) (32 * #S + y))
  --> s : insert a S ⊆ Y;  r : ∀ a_1 ∈ insert a S, ρ a_1 ≤ y
  --> ⊢ Capped (∑ X ∈ powersetCard (p + 1) (insert a S), f X) (fixT (collect v) (32 * #(insert a S) + y))
  replace r := r a (mem_insert_self ..)
  --> r : ρ a ≤ y
  rw [card_insert_of_notMem n]
  --> ⊢ Capped (∑ X ∈ powersetCard (p + 1) (insert a S), f X) (fixT (collect v) (32 * (#S + 1) + y))
  induction y, r using Nat.le_induction <;> rw [fixT, collect] <;> simp only [Tab.div_mod l] <;> rw [if_neg (by omega)]
  case succ y _ ih => exact le_max_of_le_left (by rw [if_neg y.add_one_ne_zero, if_pos (by omega)]; /-> ih : y < 32 → Capped (∑ X ∈ powersetCard (p + 1) (insert a S), f X) (fixT (collect v) (32 * (#S + 1) + y));  l : y + 1 < 32  ⊢ min (∑ X ∈ powersetCard (p + 1) (insert a S), f X) (2 ^ 62) ≤ fixT (collect v) (32 * (#S + 1) + (y + 1) - 1) -/ exact ih (by omega))
  --> l : ρ a < 32
  --> ⊢ Capped … (max (if ρ a = 0 then 0 else if 32 * (#S + 1) + ρ a - 1 < 32 * (#S + 1) + ρ a then fixT (collect v) (32 * (#S + 1) + ρ a - 1) else 0) (min (2 ^ 62) ((if 32 * (#S + 1) + ρ a - 32 - min 1 (ρ a % 31) < 32 * (#S + 1) + ρ a then fixT (collect v) (32 * (#S + 1) + ρ a - 32 - min 1 (ρ a % 31)) else 0) + v (#S + 1 - 1) (ρ a))))
  have ⟨u, w⟩ := insert_subset_iff.1 s
  --> u : a ∈ Y;  w : S ⊆ Y
  replace ih := @ih (ρ a - min 1 (ρ a % 31)) w (by omega) fun b c => by
    --> b : ι;  c : b ∈ S  ⊢ ρ b ≤ ρ a - min 1 (ρ a % 31)
    have := m b c; have : ¬(ρ a = ρ b ∧ ρ a % 31 ≠ 0) := fun e => n (inj a u b (w c) e.1 e.2 ▸ c); omega
  --> ih : Capped (∑ X ∈ powersetCard (p + 1) S, f X) (fixT (collect v) (32 * #S + (ρ a - min 1 (ρ a % 31))))
  refine .mono (le_max_of_le_right ?_) (powersetCard_succ_insert n p ▸ (le_self_add.trans_eq sum_union_inter).trans (add_le_add_right (sum_image_le_of_nonneg fun _ _ => Nat.zero_le _) _))
  --> ⊢ min (∑ x ∈ powersetCard p.succ S, f x + ∑ u ∈ powersetCard p S, f (insert a u)) (2 ^ 62) ≤ min (2 ^ 62) …
  rw [if_pos (by omega), Nat.add_sub_cancel, show _ - 32 - _ = 32 * #S + (ρ a - min 1 (ρ a % 31)) by omega]
  --> ⊢ … ≤ min (2 ^ 62) (fixT (collect v) (32 * #S + (ρ a - min 1 (ρ a % 31))) + v (#S) (ρ a))
  have t {a b c d N : ℕ} (h : min a N ≤ c) (k : min b N ≤ d) : min (a + b) N ≤ min N (c + d) := by clear * - h k; omega
  exact t ih (h a S s n m)

theorem placeOf_lt {key : ℕ → ℕ} (a : i < 441) (l : key i < t) : placeOf key (key i) < placeOf key t :=
  sum_lt_sum (fun _ _ => by split_ifs <;> omega) ⟨i, mem_range.2 a, by simp [l]⟩

theorem codeOf_lt {d} (s : Short d) : codeOf d < 5141 := by rw [codeOf]; /-> ⊢ (d.1 + 256 * d.2 + 2570).toNat < 5141 -/ plane [s]

variable [World] [Fact Tab.Checks] [R : Fact RepChecks] {K Y : Finset Pt} {I : Finset (Finset Pt)} {x a : Pt}

def EndsAt (tag : ℕ → ℕ) (i : ℕ) (x a : Pt) (C : Finset Pt) : Prop :=
  x ∈ C ∧ a ∈ C ∧ ∑ v ∈ C, push tag x v / 64 = i ∧ ∀ v ∈ C, 31 - push tag x v ≤ 31 - push tag x a

theorem le_hits (z : tag 5141 = 32) (l : bigRep t < nReps) (h : ∀ C ∈ I, EndsAt tag i x a C) :
    ∑ C ∈ I, cnt (repFig (bigRep t)).set C ≤ ∑ u ∈ range 64, if lastRank tag i (64 * t + u) = 31 - push tag x a then 1 else 0 := by
  have ⟨ok, w⟩ := itemFig_ok (R.1.2 _ l).1
  --> ok : (itemFig (repItem (bigRep t))).Ok 6;  w : (itemFig (repItem (bigRep t))).m < 256
  replace w := bits_lt (n := 8) w
  --> w : bits (itemFig (repItem (bigRep t))).m ⊆ range 8
  rw [← repFig] at ok w; generalize e : repFig (bigRep t) = F at *
  --> F : Fig;  e : repFig (bigRep t) = F;  ok : F.Ok 6;  w : bits F.m ⊆ range 8
  --> ⊢ ∑ C ∈ I, cnt F.set C ≤ ∑ u ∈ range 64, if lastRank tag i (64 * t + u) = 31 - push tag x a then 1 else 0
  have := sum_cnt F.set fun C => if C ∈ I then 1 else 0
  --> this : (∑ X, cnt F.set X * if X ∈ I then 1 else 0) = ∑ o ∈ range 8, ∑ v, if image (⇑(mov o v)) F.set ∈ I then 1 else 0
  simp only [mul_boole, sum_ite_mem, univ_inter] at this
  --> this : ∑ x ∈ I, cnt F.set x = ∑ o ∈ range 8, ∑ v, if image (⇑(mov o v)) F.set ∈ I then 1 else 0
  rw [this, ← sum_product', ← card_filter, ← card_filter]
  --> ⊢ #({i ∈ range 8 ×ˢ univ | image (⇑(mov i.1 i.2)) F.set ∈ I}) ≤ #({i_1 ∈ range 64 | lastRank tag i (64 * t + i_1) = 31 - push tag x a})
  refine card_le_card_of_surjOn (fun u => (u / 8, x - turn (u / 8) (F.site (u % 8)))) fun (o, v) m => ?_
  --> x✝ : ℕ × ZMod World.L × ZMod World.L;  o : ℕ;  v : ZMod World.L × ZMod World.L
  --> m : (o, v) ∈ ↑({i ∈ range 8 ×ˢ univ | image (⇑(mov i.1 i.2)) F.set ∈ I})
  --> ⊢ (o, v) ∈ (fun u => (u / 8, x - turn (u / 8) (F.site (u % 8)))) '' ↑…
  simp only [coe_filter, mem_product, mem_range] at m
  --> m : (o, v) ∈ {x | (x.1 < 8 ∧ x.2 ∈ univ) ∧ image (⇑(mov x.1 x.2)) F.set ∈ I}
  obtain ⟨p, q, s, n⟩ := h _ m.2
  --> p : x ∈ image (⇑(mov (o, v).1 (o, v).2)) F.set;  q : a ∈ image (⇑(mov (o, v).1 (o, v).2)) F.set
  --> s : ∑ v ∈ image (⇑(mov (o, v).1 (o, v).2)) F.set, push tag x v / 64 = i
  --> n : ∀ v_1 ∈ image (⇑(mov (o, v).1 (o, v).2)) F.set, 31 - push tag x v_1 ≤ 31 - push tag x a
  rw [sum_image (mov o v).injective.injOn, Fig.set, sum_image ok.site_inj] at s
  --> s : ∑ x_1 ∈ bits F.m, push tag x ((mov o v) (F.site x_1)) / 64 = i
  simp only [Fig.set, image_image, mem_image, forall_exists_index, and_imp, Function.comp] at p q n
  --> p : ∃ a ∈ bits F.m, (mov o v) (F.site a) = x;  q : ∃ a_1 ∈ bits F.m, (mov o v) (F.site a_1) = a
  --> n : ∀ (v_1 : Pt), ∀ x_1 ∈ bits F.m, (mov o v) (F.site x_1) = v_1 → 31 - push tag x v_1 ≤ 31 - push tag x a
  obtain ⟨⟨r, p, c⟩, j, q, rfl⟩ := p, q
  --> r : ℕ;  p : r ∈ bits F.m;  c : (mov o v) (F.site r) = x;  j : ℕ;  q : j ∈ bits F.m
  --> h : ∀ C ∈ I, EndsAt tag i x ((mov o v) (F.site j)) C
  --> n : ∀ (v_1 : Pt), ∀ x_1 ∈ bits F.m, (mov o v) (F.site x_1) = v_1 → 31 - push tag x v_1 ≤ 31 - push tag x ((mov o v) (F.site j))
  --> ⊢ (o, v) ∈ … '' ↑({i_1 ∈ range 64 | lastRank tag i (64 * t + i_1) = 31 - push tag x ((mov o v) (F.site j))})
  have b := mem_range.1 (w p); have u : 8 * o + r < 64 := by have : o < 8 := m.1.1; /-> b : r < 8 -/ omega
  --> b : r < 8
  refine ⟨8 * o + r, mem_filter.2 ⟨mem_range.2 u, ?_⟩, by simp only [Tab.div_mod b, ← c, mov_apply, add_sub_cancel_left]⟩
  --> ⊢ lastRank tag i (64 * t + (8 * o + r)) = 31 - push tag x ((mov o v) (F.site j))
  unfold lastRank; extract_lets f
  --> f : ℕ → ℕ
  --> ⊢ (if ∑ l ∈ range 8, f l / 64 = i then 31 - minU 7 (once f) else 32) = 31 - push tag x ((mov o v) (F.site j))
  have k (l) (a : l ∈ range 8) : f l = if l ∈ bits F.m then push tag x (mov o v (F.site l)) else 32 := by
    simp only [f, legCode, Tab.div_mod (mem_range.1 a), Tab.div_mod u, Tab.div_mod b, e, has_iff, p, true_and]
    --> ⊢ tag (if l ∈ bits F.m then codeOf (turn o (F.pos l - F.pos r)) else 5141) = …
    split_ifs with m; swap; /-> m : l ∉ bits F.m  ⊢ tag 5141 = 32 -/ exact z
    --> m : l ∈ bits F.m  ⊢ tag (codeOf (turn o (F.pos l - F.pos r))) = push tag x ((mov o v) (F.site l))
    exact (push_eq (short_turn.2 (by plane [ok.near l m r p])) (by simp [← c, mov_apply, turn_sub, Fig.site]; abel)).symm
  obtain ⟨l, d, g, y⟩ := minU_spec 7 f
  --> l : ℕ;  d : l ≤ 7;  g : minU 7 f = f l;  y : ∀ i ≤ 7, f l ≤ f i
  rw [if_pos, once_eq, g]
  --> ⊢ 31 - f l = 31 - push tag x ((mov o v) (F.site j))
  · specialize y j (mem_range_succ_iff.1 (w q))
    --> y : f l ≤ f j
    rw [k j (w q), if_pos q] at y
    --> y : f l ≤ push tag x ((mov o v) (F.site j))
    refine le_antisymm ?_ (Nat.sub_le_sub_left y _)
    --> ⊢ 31 - f l ≤ 31 - push tag x ((mov o v) (F.site j))
    rw [k l (mem_range_succ_iff.2 d)]; split; /-> h✝ : l ∈ bits F.m  ⊢ 31 - push tag x ((mov o v) (F.site l)) ≤ 31 - push tag x ((mov o v) (F.site j)) -/ exacts [n _ l ‹_› rfl, Nat.zero_le _]
  --> ⊢ ∑ l ∈ range 8, f l / 64 = i
  rw [← s, ← inter_eq_right.2 w, ← sum_ite_mem]
  --> ⊢ ∑ l ∈ range 8, f l / 64 = ∑ i ∈ range 8, if i ∈ bits F.m then push tag x ((mov o v) (F.site i)) / 64 else 0
  exact sum_congr rfl fun l m => by rw [k l m]; /-> d : l✝ ≤ 7;  g : minU 7 f = f l✝;  y : ∀ i ≤ 7, f l✝ ≤ f i;  m : l ∈ range 8  ⊢ (if l ∈ bits F.m then push tag x ((mov o v) (F.site l)) else 32) / 64 = if l ∈ bits F.m then push tag x ((mov o v) (F.site l)) / 64 else 0 -/ split <;> rfl

theorem le_bigs {e} (l : k < 9 ∧ p < 16) (h : ∀ C ∈ I, C ≠ ∅ ∧ #C = p) : letI κ := 16 * k + p
    ∑ C ∈ I, (marg k C - floorOf κ e) ≤ ∑ t ∈ range (bigs.size κ), letI j := bigRep (bigs.start κ + t)
      if j < nReps then (repWt j - floorOf κ e / repStab j) * ∑ C ∈ I, cnt (repFig j).set C else 0 := by
  let f j := if j < nReps then (repWt j - floorOf (16 * k + p) e / repStab j) * ∑ C ∈ I, cnt (repFig j).set C else 0
  grw [sum_le_sum fun C m => marg_sub (h C m).1, sum_orb _ fun C => C]
  --> ⊢ ∑ j ∈ range nReps, ((if repLegs j = k then repWt j else 0) - floorOf (16 * k + p) e / repStab j) * ∑ i ∈ I, cnt (repFig j).set i ≤ …
  refine .trans (sum_le_sum fun j m => ?_) (buckets_sum (R := 12) (k := 2) (by decide) (by omega) fun w => f (w / 144)).ge
  --> j : ℕ;  m : j ∈ range nReps
  --> ⊢ … ≤ if id (144 * j + (if floorOf (repKind j) 0 / repStab j < repWt j then repKind j else 143) % 144) % 12 ^ 2 = 16 * k + p then f ((144 * j + (if floorOf (repKind j) 0 / repStab j < repWt j then repKind j else 143) % 144) / 144) else 0
  rw [mem_range] at m
  --> m : j < nReps
  simp only [id, Nat.reducePow, Tab.div_mod (Nat.mod_lt _ (show 0 < 144 by decide)), f, if_pos m]
  --> ⊢ … ≤ if … = 16 * k + p then (repWt j - floorOf (16 * k + p) e / repStab j) * ∑ i ∈ I, cnt (repFig j).set i else 0
  refine le_of_not_gt fun n => ?_
  --> n : (if (if floorOf (repKind j) 0 / repStab j < repWt j then repKind j else 143) % 144 = 16 * k + p then (repWt j - floorOf (16 * k + p) e / repStab j) * ∑ i ∈ I, cnt (repFig j).set i else 0) < ((if repLegs j = k then repWt j else 0) - floorOf (16 * k + p) e / repStab j) * ∑ i ∈ I, cnt (repFig j).set i
  --> ⊢ False
  have ⟨a, b⟩ := mul_ne_zero_iff.1 n.ne_zero
  --> a : (if repLegs j = k then repWt j else 0) - floorOf (16 * k + p) e / repStab j ≠ 0
  --> b : ∑ i ∈ I, cnt (repFig j).set i ≠ 0
  obtain ⟨C, c, b⟩ := exists_ne_zero_of_sum_ne_zero b
  --> C : Finset Pt;  c : C ∈ I;  b : cnt (repFig j).set C ≠ 0
  obtain ⟨o, v, rfl⟩ := cnt_ne_zero.1 b
  --> o : ℕ;  v : ZMod World.L × ZMod World.L;  c : image (⇑(mov o v)) (repFig j).set ∈ I
  --> b : cnt (repFig j).set (image (⇑(mov o v)) (repFig j).set) ≠ 0
  replace a := Nat.lt_of_sub_ne_zero a
  --> a : floorOf (16 * k + p) e / repStab j < if repLegs j = k then repWt j else 0
  have q := (ite_ne_right_iff.1 a.ne_zero).1
  --> q : repLegs j = k
  have r : repKind j = 16 * k + p := by rw [← (h _ c).2, card_image_of_injective _ (mov o v).injective, (repFig_ok m).card_set, repKind, q]
  rw [if_pos q] at a n
  --> n : … < (repWt j - floorOf (16 * k + p) e / repStab j) * ∑ i ∈ I, cnt (repFig j).set i
  --> a : floorOf (16 * k + p) e / repStab j < repWt j
  rw [r, if_pos (a.trans_le' (by simp only [floorOf, pow2_eq]; gcongr <;> simp)), if_pos (Nat.mod_eq_of_lt (by omega))] at n
  --> n : (repWt j - floorOf (16 * k + p) e / repStab j) * ∑ i ∈ I, cnt (repFig j).set i < (repWt j - floorOf (16 * k + p) e / repStab j) * ∑ i ∈ I, cnt (repFig j).set i
  exact n.false

theorem le_fineCap (z : tag 5141 = 32) (l : k < 9 ∧ #K < 9 ∧ p < 7) (m : x ∈ K) (u : ∀ v ∈ K, push tag x v = 64) (w : ∀ v ∈ Y, push tag x v < 32)
    (inj : ∀ a ∈ Y, ∀ b ∈ Y, push tag x a = push tag x b → push tag x a ≠ 0 → a = b) :
    Capped (∑ X ∈ Y.powersetCard (p + 1), marg k (K ∪ X)) (fineCap tag k #K (p + 1) #Y) := by
  unfold fineCap; extract_lets κ A N last hits exc
  --> κ A N : ℕ;  last hits exc : ℕ → ℕ
  --> ⊢ Capped … (memoRec (32 * #Y + 32) (collect fun j y => topSum (binom (p + 1 - 1) j) (floorOf κ) fun e => exc (16 * y + e)) (32 * #Y + 31))
  refine le_collect (31 - push tag x ·) (fun a i b j _ _ => by have := w a i; have := w b j; /-> a : Pt;  i : a ∈ Y;  b : Pt;  j : b ∈ Y;  x✝¹ : 31 - push tag x a = 31 - push tag x b;  x✝ : (31 - push tag x a) % 31 ≠ 0;  this✝ : push tag x a < 32;  this : push tag x b < 32  ⊢ a = b -/ apply inj a i b j <;> omega)
    (fun a S s n r => capped_topSum (by rw [binom_eq (by omega), card_powersetCard]; rfl) fun e b => ?_) le_rfl (by decide) (by simp)
  --> a : Pt;  S : Finset Pt;  s : insert a S ⊆ Y;  n : a ∉ S
  --> r : ∀ b ∈ S, 31 - push tag x b ≤ 31 - push tag x a;  e : ℕ;  b : e < 16
  --> ⊢ Capped (∑ i ∈ powersetCard p S, (marg k (K ∪ insert a i) - floorOf κ e)) (exc (16 * (31 - push tag x a) + e))
  have t {X} (c : X ∈ S.powersetCard p) : a ∉ X ∧ insert a X ⊆ Y := have c := (mem_powersetCard.1 c).1; ⟨(n <| c ·), by grw [c]; /-> X : Finset Pt;  c✝ : X ∈ powersetCard p S;  c : X ⊆ S  ⊢ insert a S ⊆ Y -/ exact s⟩
  have d {X} (c) : Disjoint K (insert a X) := disjoint_left.2 fun v i j => absurd (u v i ▸ w v ((t c).2 j)) (by decide)
  rw [← sum_image (f := (marg k · - floorOf κ e)) (g := (K ∪ insert a ·)) fun X i Z j e => by
    --> b : e✝ < 16;  X : Finset Pt;  i : X ∈ ↑(powersetCard p S);  Z : Finset Pt
    --> j : Z ∈ ↑(powersetCard p S);  e : (fun x => K ∪ insert a x) X = (fun x => K ∪ insert a x) Z  ⊢ X = Z
    simpa only [union_sdiff_cancel_left (d i), union_sdiff_cancel_left (d j), erase_insert (t i).1, erase_insert (t j).1] using congrArg (fun C => (C \ K).erase a) e]
  --> ⊢ Capped (∑ x ∈ image (fun x => K ∪ insert a x) (powersetCard p S), (marg k x - floorOf κ e)) …
  refine min_le_of_left_le <| (le_bigs (k := k) (I := image (K ∪ insert a ·) _) (p := #K + (p + 1)) (by omega) (forall_mem_image.2 fun X c => ⟨by simp, ?_⟩)).trans (sum_le_sum fun j _ => ?_)
  --> X : Finset Pt;  c : X ∈ powersetCard p S  ⊢ #(K ∪ insert a X) = #K + (p + 1)
  · rw [card_union_of_disjoint (d c), card_insert_of_notMem (t c).1, (mem_powersetCard.1 c).2]
  --> j : ℕ;  x✝ : j ∈ range (bigs.size (16 * k + (#K + (p + 1))))  ⊢ (long)
  split; swap; /-> h✝ : ¬bigRep (bigs.start (16 * k + (#K + (p + 1))) + j) < nReps  ⊢ 0 ≤ have c := hits (32 * j + (16 * (31 - push tag x a) + e) / 16); if c = 0 then 0 else (repWt (bigRep (A + j)) - floorOf κ ((16 * (31 - push tag x a) + e) % 16) / repStab (bigRep (A + j))) * c -/ exact Nat.zero_le _
  --> h✝ : bigRep (bigs.start (16 * k + (#K + (p + 1))) + j) < nReps  ⊢ (long)
  simp only [Tab.div_mod b]
  --> ⊢ (repWt (bigRep (bigs.start (16 * k + (#K + (p + 1))) + j)) - floorOf (16 * k + (#K + (p + 1))) e / repStab (bigRep (bigs.start (16 * k + (#K + (p + 1))) + j))) * ∑ C ∈ …, cnt (repFig (bigRep (bigs.start (16 * k + (#K + (p + 1))) + j))).set C ≤ if hits (32 * j + (31 - push tag x a)) = 0 then 0 else (repWt (bigRep (A + j)) - floorOf κ e / repStab (bigRep (A + j))) * hits (32 * j + (31 - push tag x a))
  rw [ite_eq_right_iff.2 fun e => by rw [e, mul_zero]]
  --> ⊢ (repWt (bigRep (bigs.start (16 * k + (#K + (p + 1))) + j)) - floorOf (16 * k + (#K + (p + 1))) e / repStab (bigRep (bigs.start (16 * k + (#K + (p + 1))) + j))) * ∑ C ∈ image (fun x => K ∪ insert a x) (powersetCard p S), cnt (repFig (bigRep (bigs.start (16 * k + (#K + (p + 1))) + j))).set C ≤ (repWt (bigRep (A + j)) - floorOf κ e / repStab (bigRep (A + j))) * hits (32 * j + (31 - push tag x a))
  simp only [hits, last, memo_eq, Tab.div_mod (show 31 - push tag x a < 32 by omega), ← add_assoc (64 * A), ← mul_add]
  --> ⊢ … ≤ … * ∑ x_1 ∈ range 64, if lastRank tag (#K) (64 * (A + j) + x_1) = 31 - push tag x a then 1 else 0
  refine Nat.mul_le_mul_left _ (le_hits z ‹_› (forall_mem_image.2 fun X c => ⟨mem_union_left _ m, by simp, ?_, fun v i => ?_⟩))
  --> X : Finset Pt;  c : X ∈ powersetCard p S  ⊢ ∑ v ∈ K ∪ insert a X, push tag x v / 64 = #K
  · rw [sum_union (d c), sum_eq_zero (s := insert a X) fun v i => Nat.div_eq_of_lt ((w v ((t c).2 i)).trans (by decide))]; /-> ⊢ ∑ x_1 ∈ K, push tag x x_1 / 64 + 0 = #K -/ simp +contextual [u]
  --> X : Finset Pt;  c : X ∈ powersetCard p S;  v : Pt;  i : v ∈ K ∪ insert a X
  --> ⊢ 31 - push tag x v ≤ 31 - push tag x a
  rw [mem_union, mem_insert] at i
  --> i : v ∈ K ∨ v = a ∨ v ∈ X
  obtain i | rfl | i := i
  --> i : v ∈ K
  exacts [u v i ▸ Nat.zero_le _, le_rfl, r v ((mem_powersetCard.1 c).1 i)]

end
end MC.Occ
end

section -- Occ.Setup
/-! Why `step` gives a bound. -/

namespace MC.Occ
open Dimer Dimer.CC Finset Ex Numerics
noncomputable section

theorem le_up (a) : a ≤ 2 ^ 32 * up a := (Nat.lt_mul_div_succ _ (by decide)).le

theorem le_upSq (a f) : a * f ^ 2 ≤ 2 ^ 24 * upSq a f := by
  rw [upSq]; linear_combination f * (Nat.lt_mul_div_succ (a * f) (Nat.two_pow_pos 20)).le +
    2 ^ 20 * (Nat.lt_mul_div_succ ((a * f / 2 ^ 20 + 1) * f) (Nat.two_pow_pos 4)).le

theorem le_weight (c f g) : (amp c * f + extra c * g) ^ 2 ≤ 2 ^ 40 * (weight 3 c * f ^ 2 + weight 4 c * g ^ 2) := by
  have l (a : ℕ) := (Nat.lt_mul_div_succ a (Nat.two_pow_pos 20)).le
  --> l : ∀ (a : ℕ), a ≤ 2 ^ 20 * (a / 2 ^ 20 + 1)
  have m (a : ℕ) := Nat.mul_le_mul (l (amp c + extra c)) (l a)
  --> m : ∀ (a : ℕ), (amp c + extra c) * a ≤ 2 ^ 20 * ((amp c + extra c) / 2 ^ 20 + 1) * (2 ^ 20 * (a / 2 ^ 20 + 1))
  simp only [weight, Nat.reduceEqDiff, ↓reduceIte]
  --> ⊢ (amp c * f + extra c * g) ^ 2 ≤ 2 ^ 40 * (((amp c + extra c) / 2 ^ 20 + 1) * (amp c / 2 ^ 20 + 1) * f ^ 2 + ((amp c + extra c) / 2 ^ 20 + 1) * (extra c / 2 ^ 20 + 1) * g ^ 2)
  linear_combination f ^ 2 * m (amp c) + g ^ 2 * m (extra c) + amp c * extra c * two_mul_le_add_sq f g

theorem weight_eq : weight 0 = amp ∧ weight 2 = profile ∧ weight 1 = extra := by simp [funext_iff, weight]

instance [H : Fact Checks] : Fact RepChecks := ⟨H.1.1.1⟩

theorem slope {s q d e R : ℕ} (l : q ≤ s ^ 2) (k : 3 * d ^ 2 ≤ e ^ 2) (h : (s + e) ^ 2 + 2 * q ≤ R ^ 2) : ∃ r, R = d + r ∧ s ^ 2 + 2 * q ≤ r ^ 2 := by
  have := (d ^ 2).zero_le
  --> this : 0 ≤ d ^ 2
  obtain ⟨r, rfl⟩ := Nat.le.dest (le_of_pow_le_pow_left₀ (a := d) two_ne_zero R.zero_le (by linarith [(s * e).zero_le, q.zero_le]))
  --> r : ℕ;  h : (s + e) ^ 2 + 2 * q ≤ (d + r) ^ 2  ⊢ ∃ r_1, d + r = d + r_1 ∧ s ^ 2 + 2 * q ≤ r_1 ^ 2
  refine ⟨r, rfl, le_of_not_gt fun n => ?_⟩
  --> n : r ^ 2 < s ^ 2 + 2 * q  ⊢ False
  have : d * r ≤ s * e := le_of_pow_le_pow_left₀ two_ne_zero (Nat.zero_le _) (by linear_combination d ^ 2 * (n.le + 2 * l) + s ^ 2 * k)
  linarith

attribute [local irreducible] cap up clip head tail tails lim far

variable [World] {E E₁ : ℕ → ℕ → ℕ} {V get : ℕ → ℕ → ℕ → ℕ} {P : ℕ → ℕ} {g x A B w e h i : ℕ} {F : Fig} {X Y Z C D : Finset Pt} {y : Pt}

theorem Fig.Ok.erase (h : F.Ok e) (l : bits A ⊆ bits F.m) (a : i ∈ bits A) :
    bits (A - pow2 i) ⊆ bits F.m ∧ (F.sub (A - pow2 i)).set = (F.sub A).set.erase (F.site i) := by
  have b : bits (pow2 i) ⊆ bits A := by simpa
  exact ⟨(bits_sub b).trans_le (sdiff_subset.trans l), ((h.sub l (bits_eq_empty.not.1 (ne_empty_of_mem a))).sdiff b).trans (by simp [set_sub, erase_eq])⟩

variable [State] [Ctx]

def Good (g : ℕ) (F : Fig) (Z : Finset Pt) (m b r : ℕ) : Prop := ∀ Y D, Clear g Z Y → #Y = m → #D = b → Bnd (F.set ∪ Y) D Z r

def Masses (E E₁ : ℕ → ℕ → ℕ) (F : Fig) (Z Y : Finset Pt) : Prop := ∀ h < 3, ∀ B, bits B ⊆ bits F.m → B ≠ 0 →
  ∑ C with Z ∩ C = (F.sub B).set, head (2 * h + 4) C ≤ E h B ∧ ∑ C with Z ∩ C = (F.sub B).set, head (2 * h + 4) C * #(Y ∩ C) ≤ E₁ h B

structure View (P : ℕ → ℕ) (F : Fig) (x : Pt) (Z Y : Finset Pt) : Prop where
  known : ∀ i ∈ bits F.m, push amp x (F.site i) = P i ∧ push profile x (F.site i) = P (20 + i) ∧ push extra x (F.site i) = P (10 + i)
  unknown : ∀ t < 5, ∑ y ∈ Y, push (weight t) x y ≤ P (30 + t)
  out : ∑ y ∈ Zᶜ, push amp x y = P 35

structure Setup (E E₁ : ℕ → ℕ → ℕ) (V get : ℕ → ℕ → ℕ → ℕ) (P : ℕ → ℕ) (g e : ℕ) (F : Fig) (x : ℕ) (Z Y : Finset Pt) : Prop where
  ok : F.Ok e
  root : x ∈ bits F.m
  sub : F.set ⊆ Z
  clear : Clear g Z Y
  few : #Y < 160
  mass : Masses E E₁ F Z Y
  fine : ∀ h < 3, ∀ B, bits B ⊆ bits F.m → ∀ p < 7, Capped (∑ X ∈ Y.powersetCard (p + 1), marg (2 * h + 4) ((F.sub B).set ∪ X)) (V h B (p + 1))
  view : View P F (F.site x) Z Y
  good : ∀ A m b, bits A ⊆ bits F.m → m ≤ #Y → Good g (F.sub A) Z m b (get A m b)

theorem By.tail [Fact Tab.Checks] [Claims] (n : y ∉ X) (m : C ∈ star y (2 * h + 4)) (l : ‖comp C T‖ ≤ w / 2 ^ 40) : By (insert y X) D Z (core X y C)
    (w * gainUp (2 * h + 4) (1 + #(X ∩ C)) (best (#X - #(X ∩ C)) (#D + (2 * h + 3 - #(X ∩ C))) (#D = 0 ∧ Apart (C \ insert y X)))) := by
  obtain ⟨m, k⟩ := mem_star.1 m
  --> m : y ∈ C;  k : #C = 2 * h + 4
  have a : #(insert y X ∩ C) = 1 + #(X ∩ C) := by simp [m, n, add_comm]
  have b : #(insert y X \ C) = #X - #(X ∩ C) := by rw [insert_sdiff_of_mem _ m, card_sdiff, inter_comm]
  rw [← a, ← k]
  --> ⊢ By (insert y X) D Z (core X y C) (w * gainUp (#C) (#(insert y X ∩ C)) …)
  refine Child.core (fun _ e => iteInduction (fun p => bnd_far b ?_) fun _ => bnd_lim b (by omega)) ⟨n, rfl, m⟩ l
  --> x✝ : Disjoint C D;  e : #(C \ insert y X ∪ D) = #D + (#C - #(insert y X ∩ C))
  --> p : (#D = 0 ∧ Apart (C \ insert y X)) ∧ far (#X - #(X ∩ C)) < lim (#X - #(X ∩ C)) 2
  --> ⊢ Apart (C \ insert y X ∪ D)
  rw [card_eq_zero.1 p.1.1, union_empty]; /-> ⊢ Apart (C \ insert y X) -/ exact p.1.2

namespace Setup
variable (S : Setup E E₁ V get P g e F x Z Y)
include S

theorem mem : F.site x ∈ F.set := mem_image_of_mem _ S.root

theorem notMem (l : i ∈ bits F.m) : F.site i ∉ Y := disjoint_left.1 S.clear.disjoint (S.sub (mem_image_of_mem _ l))

theorem sum (l : bits A ⊆ bits F.m) (f : Pt → ℕ) : ∑ y ∈ (F.sub A).set ∪ Y, f y = ∑ i ∈ bits A, f (F.site i) + ∑ y ∈ Y, f y := by
  rw [sum_union (S.clear.mono ((F.sub_subset l).trans S.sub)).disjoint, Fig.set_sub, sum_image (S.ok.site_inj.mono l)]

theorem rest : let R := F.m - pow2 x; let X := (F.sub R).set ∪ Y
    bits R ⊆ bits F.m ∧ F.site x ∉ X ∧ insert (F.site x) X = F.set ∪ Y ∧ #X = size R + #Y := by
  have ⟨l, e⟩ := S.ok.erase le_rfl S.root
  --> S : Setup E E₁ V get P g e✝ F x Z Y;  l : bits (F.m - pow2 x) ⊆ bits F.m
  --> e : (F.sub (F.m - pow2 x)).set = (F.sub F.m).set.erase (F.site x)
  refine ⟨l, by simp [e, S.notMem S.root, -pow2_eq], ?_, by simp only [card_eq_sum_ones, S.sum l, size, overBits_eq (S.ok.small l)]⟩
  --> ⊢ insert (F.site x) ((F.sub (F.m - pow2 x)).set ∪ Y) = F.set ∪ Y
  rw [e, ← insert_union]; /-> ⊢ insert (F.site x) ((F.sub F.m).set.erase (F.site x)) ∪ Y = F.set ∪ Y -/ exact congrArg (· ∪ Y) (insert_erase S.mem)

variable [Fact Tab.Checks]

theorem cluster (a : y ∉ X ∧ insert y X = F.set ∪ Y ∧ y ∈ C) (l : bits B ⊆ bits F.m) (e : Z ∩ C = (F.sub B).set) (n : ‖comp C T‖ ≤ w / 2 ^ 40) : By (F.set ∪ Y) D Z (core X y C)
    (w * gainUp #C (size B + #(Y ∩ C)) (get (F.m - B) (#Y - #(Y ∩ C)) (#D + (#C - (size B + #(Y ∩ C)))))) := by
  have : F.set ∩ C = (F.sub B).set := le_antisymm (e ▸ inter_subset_inter_right S.sub) (subset_inter (F.sub_subset l) (e ▸ inter_subset_right))
  rw [← S.ok.card l, ← this, ← card_union_of_disjoint (S.clear.disjoint.mono (inter_subset_left.trans S.sub) inter_subset_left),
    ← union_inter_distrib_right]
  --> ⊢ By (F.set ∪ Y) D Z (core X y C) (w * gainUp (#C) (#((F.set ∪ Y) ∩ C)) (get (F.m - B) (#Y - #(Y ∩ C)) (#D + (#C - #((F.set ∪ Y) ∩ C)))))
  refine Child.core (fun _ => ?_) a n
  --> x✝ : Disjoint C D
  --> ⊢ #(C \ (F.set ∪ Y) ∪ D) = #D + (#C - #((F.set ∪ Y) ∩ C)) → Bnd ((F.set ∪ Y) \ C) (C \ (F.set ∪ Y) ∪ D) Z …
  rw [union_sdiff_distrib, ← sdiff_inter_self_left F.set, this, ← S.ok.sdiff l]
  --> ⊢ … → Bnd ((F.sub (F.m - B)).set ∪ Y \ C) (C \ (F.set ∪ Y) ∪ D) Z …
  exact S.good _ _ _ ((bits_sub l).trans_le sdiff_subset) (Nat.sub_le ..) _ _ (S.clear.right sdiff_subset) (by rw [card_sdiff, inter_comm])

variable [Claims] [Fact Checks]

theorem big (o : F.site x ∉ X) (u : insert (F.site x) X = F.set ∪ Y) (l : ∑ y ∈ X, push profile (F.site x) y ≤ 1024 * w) :
    By (F.set ∪ Y) D Z (∑ h ∈ range 4, ∑ C ∈ star (F.site x) (2 * h + 4), core X (F.site x) C) (bigStep E E₁ V get g F.m x #Y #D + tails #X #D w) := by
  let f k B p := gainUp k (size B + p) (get (F.m - B) (#Y - p) (#D + (k - (size B + p))))
  let r (h) C := if h ≠ 3 then ∑ B ∈ subs F.m with Z ∩ C = (F.sub B).set, head (2 * h + 4) C * f (2 * h + 4) B #(Y ∩ C) else 0
  refine .mono ?_ (add_le_add (a := ∑ h ∈ range 4, ∑ C ∈ star (F.site x) (2 * h + 4), r h C) ?_ (le_tails o l _))
  --> ⊢ By (F.set ∪ Y) D Z … (∑ h ∈ range 4, ∑ C ∈ star (F.site x) (2 * h + 4), r h C + ∑ h ∈ range 4, ∑ C ∈ star (F.site x) (2 * h + 4), tail 1 (2 * h + 4) C * gainUp (2 * h + 4) (1 + #(X ∩ C)) (best (#X - #(X ∩ C)) (#D + (2 * h + 3 - #(X ∩ C))) (#D = 0 ∧ Apart (C \ insert (F.site x) X))))
  · simp only [← sum_add_distrib]
    --> ⊢ By (F.set ∪ Y) D Z … (∑ x_1 ∈ range 4, ∑ x_2 ∈ star (F.site x) (2 * x_1 + 4), (r x_1 x_2 + tail 1 (2 * x_1 + 4) x_2 * gainUp (2 * x_1 + 4) (1 + #(X ∩ x_2)) (best (#X - #(X ∩ x_2)) (#D + (2 * x_1 + 3 - #(X ∩ x_2))) (#D = 0 ∧ Apart (x_2 \ insert (F.site x) X)))))
    refine .sum fun h _ => .sum fun C m => ?_
    --> h : ℕ;  x✝ : h ∈ range 4;  C : Finset Pt;  m : C ∈ star (F.site x) (2 * h + 4)
    --> ⊢ By (F.set ∪ Y) D Z (core X (F.site x) C) (r h C + tail 1 (2 * h + 4) C * gainUp (2 * h + 4) (1 + #(X ∩ C)) (best (#X - #(X ∩ C)) (#D + (2 * h + 3 - #(X ∩ C))) (#D = 0 ∧ Apart (C \ insert (F.site x) X))))
    have k := (mem_star.1 m).2
    --> k : #C = 2 * h + 4
    obtain ⟨n, l⟩ | l := norm_comp 1 C; swap; /-> l : ‖(comp C) T‖ ≤ ↑(tail 1 (#C) C) / 2 ^ 40 -/ exact u ▸ (By.tail o m (k ▸ l)).mono le_add_self
    --> n : 1 = 1 ∧ #C ≤ 8;  l : ‖(comp C) T‖ ≤ ↑(head (#C) C) / 2 ^ 40
    have t := And.intro o (And.intro u (mem_star.1 m).1)
    --> t : F.site x ∉ X ∧ insert (F.site x) X = F.set ∪ Y ∧ F.site x ∈ C
    by_cases a : Z ∩ C ⊆ F.set ∪ Y; swap; /-> a : ¬Z ∩ C ⊆ F.set ∪ Y -/ exact ((Child.blocked a).core t l).mono (by simp [gainUp])
    --> a : Z ∩ C ⊆ F.set ∪ Y
    obtain ⟨B, a, e⟩ := bits.surjective.exists.1 (subset_image_iff.1 ((S.clear.mono inter_subset_left).disjoint.left_le_of_le_sup_right a))
    --> S : Setup E E₁ V get P g e✝ F x Z Y;  B : ℕ;  a : bits B ⊆ bits F.m
    --> e : image F.site (bits B) = Z ∩ C
    refine (S.cluster t a e.symm l).mono (le_add_right (.trans ?_ (if_pos (by omega)).ge))
    --> ⊢ head (#C) C * gainUp (#C) (size B + #(Y ∩ C)) (get (F.m - B) (#Y - #(Y ∩ C)) (#D + (#C - (size B + #(Y ∩ C))))) ≤ ∑ B ∈ subs F.m with Z ∩ C = (F.sub B).set, head (2 * h + 4) C * f (2 * h + 4) B #(Y ∩ C)
    exact (single_le_sum_of_canonicallyOrdered (mem_filter.2 ⟨mem_subs.2 a, e.symm⟩)).trans' (by rw [k])
  --> ⊢ ∑ h ∈ range 4, ∑ C ∈ star (F.site x) (2 * h + 4), r h C ≤ bigStep E E₁ V get g F.m x (#Y) #D
  rw [sum_range_succ, add_eq_left.2 (sum_eq_zero fun _ _ => if_neg (· rfl)),
    sum_congr rfl fun h l => (sum_congr rfl fun C _ => (if_pos (mem_range.1 l).ne).trans (sum_filter ..)).trans sum_comm, sum_comm, bigStep, overSubs_eq S.ok.lt]
  refine sum_le_sum fun B a => ?_
  --> B : ℕ;  a : B ∈ subs F.m  ⊢ (long)
  rw [mem_subs] at a
  --> a : bits B ⊆ bits F.m  ⊢ (long)
  simp only [← sum_filter]
  split_ifs with m; swap
  --> m : ¬Has B x
  --> ⊢ ∑ x_1 ∈ range 3, ∑ a ∈ star (F.site x) (2 * x_1 + 4) with Z ∩ a = (F.sub B).set, head (2 * x_1 + 4) a * f (2 * x_1 + 4) B #(Y ∩ a) ≤ 0
  · exact (sum_eq_zero fun h _ => sum_eq_zero fun C e => by
      --> S : Setup E E₁ V get P g e✝ F x Z Y;  h : ℕ;  x✝ : h ∈ range 3;  C : Finset Pt
      --> e : C ∈ {a ∈ star (F.site x) (2 * h + 4) | Z ∩ a = (F.sub B).set}
      --> ⊢ head (2 * h + 4) C * f (2 * h + 4) B #(Y ∩ C) = 0
      simp at e; exact (m ((S.ok.mem_sub a S.root).1 (e.2 ▸ mem_inter.2 ⟨S.sub S.mem, e.1.1⟩))).elim).le
  --> m : Has B x  ⊢ (long)
  refine sum_le_sum fun h l => ?_
  --> h : ℕ;  l : h ∈ range 3
  --> ⊢ ∑ a ∈ star (F.site x) (2 * h + 4) with Z ∩ a = (F.sub B).set, head (2 * h + 4) a * f (2 * h + 4) B #(Y ∩ a) ≤ if E h B = 0 then 0 else cake 9 (min (#Y) (2 * h + 4 - size B)) (E h B) (leeway (#Y + #D) (E h B)) (fun p => if p = 1 then E₁ h B else min (cap g (2 * h + 4) (size B) (#Y) p) (V h B p)) fun p => gainUp (2 * h + 4) (size B + p) (get (F.m - B) (#Y - p) (#D + (2 * h + 4 - (size B + p))))
  rw [mem_range] at l
  --> l : h < 3
  have n : B ≠ 0 := bits_eq_empty.not.1 (ne_empty_of_mem m)
  have z := S.fine h l B a
  --> z : ∀ p < 7, Capped (∑ X ∈ powersetCard (p + 1) Y, marg (2 * h + 4) ((F.sub B).set ∪ X)) (V h B (p + 1))
  have c := S.clear.mono ((F.sub_subset a).trans S.sub)
  --> c : Clear g (F.sub B).set Y
  have ⟨u, v⟩ := S.mass h l B a n
  --> u : ∑ C with Z ∩ C = (F.sub B).set, head (2 * h + 4) C ≤ E h B
  --> v : ∑ C with Z ∩ C = (F.sub B).set, head (2 * h + 4) C * #(Y ∩ C) ≤ E₁ h B
  have s := filter_subset_filter (Z ∩ · = (F.sub B).set) (star (F.site x) (2 * h + 4)).subset_univ
  --> s : {x ∈ star (F.site x) (2 * h + 4) | Z ∩ x = (F.sub B).set} ⊆ {x | Z ∩ x = (F.sub B).set}
  replace u := (sum_le_sum_of_subset s).trans u
  --> u : ∑ x ∈ star (F.site x) (2 * h + 4) with Z ∩ x = (F.sub B).set, head (2 * h + 4) x ≤ E h B
  refine iteInduction (fun e => (sum_eq_zero fun C m => mul_eq_zero_of_left (sum_eq_zero_iff.1 (Nat.le_zero.1 (e ▸ u)) C m) _).le) fun _ =>
    le_cake (F := f _ B) (by omega) (fun C => #(Y ∩ C)) (fun C e => le_min (card_le_card inter_subset_left) (le_tsub_of_add_le_left ?_)) u fun p l => ?_
  --> S : Setup E E₁ V get P g e✝ F x Z Y;  x✝ : ¬E h B = 0;  C : Finset Pt
  --> e : C ∈ {a ∈ star (F.site x) (2 * h + 4) | Z ∩ a = (F.sub B).set}  ⊢ size B + #(Y ∩ C) ≤ 2 * h + 4
  · simp at e
    --> e : (F.site x ∈ C ∧ #C = 2 * h + 4) ∧ Z ∩ C = (F.sub B).set
    rw [← S.ok.card a, ← card_union_of_disjoint (c.disjoint.mono_right inter_subset_left), ← e.1.2, ← e.2]
    --> ⊢ #(Z ∩ C ∪ Y ∩ C) ≤ #C
    exact card_le_card (union_subset inter_subset_right inter_subset_right)
  --> x✝ : ¬E h B = 0;  p : ℕ;  l : p < min (#Y) (2 * h + 4 - size B)
  --> ⊢ Capped (∑ i ∈ {a ∈ star (F.site x) (2 * h + 4) | Z ∩ a = (F.sub B).set} with p < #(Y ∩ i), head (2 * h + 4) i * (#(Y ∩ i)).choose (if p < 9 then p + 1 else 0)) (if p + 1 = 1 then E₁ h B else min (cap g (2 * h + 4) (size B) (#Y) (p + 1)) (V h B (p + 1)))
  rw [← S.ok.card a] at l ⊢
  --> l : p < min (#Y) (2 * h + 4 - #(F.sub B).set)
  --> ⊢ Capped … (if p + 1 = 1 then E₁ h B else min (cap g (2 * h + 4) (#(F.sub B).set) (#Y) (p + 1)) (V h B (p + 1)))
  rw [if_pos (show p < 9 by omega)]
  --> ⊢ Capped (∑ i ∈ … with p < #(Y ∩ i), head (2 * h + 4) i * (#(Y ∩ i)).choose (p + 1)) …
  refine .mono ?_ (sum_le_sum_of_subset ((filter_subset ..).trans s))
  --> ⊢ Capped (∑ x with Z ∩ x = (F.sub B).set, head (2 * h + 4) x * (#(Y ∩ x)).choose (p + 1)) …
  split_ifs with e; /-> S : Setup E E₁ V get P g e✝ F x Z Y;  e : p + 1 = 1  ⊢ Capped (∑ x with Z ∩ x = (F.sub B).set, head (2 * h + 4) x * (#(Y ∩ x)).choose (p + 1)) (E₁ h B) -/ exact min_le_of_left_le (by simpa only [e, Nat.choose_one_right])
  --> S : Setup E E₁ V get P g e✝ F x Z Y;  e : ¬p + 1 = 1  ⊢ Capped … (min … (V h B (p + 1)))
  have t := (S.ok.sub a n).set_ne; have := card_eq_zero.not.2 t
  --> t : (F.sub B).set ≠ ∅;  this : ¬#(F.sub B).set = 0
  exact .mono (le_min (capped_cap c t (by omega) S.few) (z p (by omega))) (sum_le_margs fun C e => (mem_filter.1 e).2 ▸ inter_subset_right)

theorem pair : By (F.set ∪ Y) D Z (∑ y, comp {F.site x, y} T + letI X := (F.sub (F.m - pow2 x)).set ∪ Y
    ∑ y ∈ X, ∑ C ∈ star (F.site x) 4, piece X (F.site x) y C) (pairStep get P F.m x #Y #D) := by
  have ⟨l, o, e, c⟩ := S.rest
  --> S : Setup E E₁ V get P g e✝ F x Z Y;  l : bits (F.m - pow2 x) ⊆ bits F.m
  --> o : F.site x ∉ (F.sub (F.m - pow2 x)).set ∪ Y
  --> e : insert (F.site x) ((F.sub (F.m - pow2 x)).set ∪ Y) = F.set ∪ Y
  --> c : #((F.sub (F.m - pow2 x)).set ∪ Y) = size (F.m - pow2 x) + #Y
  unfold pairStep; generalize F.m - pow2 x = R at *; extract_lets R' any hop G f f' u U Q
  --> R : ℕ;  l : bits R ⊆ bits F.m;  o : F.site x ∉ (F.sub R).set ∪ Y
  --> e : insert (F.site x) ((F.sub R).set ∪ Y) = F.set ∪ Y;  c : #((F.sub R).set ∪ Y) = size R + #Y
  --> R' any hop : ℕ;  G : ℕ → ℕ;  f f' : ℕ;  u : ℕ → ℕ;  U Q : ℕ
  --> ⊢ By (F.set ∪ Y) D Z (∑ y, (comp {F.site x, y}) T + ∑ y ∈ (F.sub R).set ∪ Y, ∑ C ∈ star (F.site x) 4, piece ((F.sub R).set ∪ Y) (F.site x) y C) (min (P 35) nearMass * (any - hop) + (2 ^ 32 * Tab.sqrtUp (U * U + 2 * Q) + P 35 * hop - P 30 * min hop (4 * f / 7)))
  let t := push amp (F.site x)
  let V b y := if y ∈ Y then G b else get (R - pow2 (F.site.invFunOn (bits F.m) y)) #Y b
  let v y := t y * V #D y + push extra (F.site x) y * V (#D + 2) y
  have w {i b} (m : i ∈ bits R) : V b (F.site i) = get (R - pow2 i) #Y b := (if_neg (S.notMem (l m))).trans (by rw [S.ok.site_inj.leftInvOn_invFunOn (l m)])
  have known (i : ℕ) (m : i ∈ bits R) : v (F.site i) ≤ 2 ^ 32 * u i := by simp only [v, t, w m, S.view.known i (l m), u, R', once_eq, le_up]
  have vy (y) (m : y ∈ Y) : v y = t y * f + push extra (F.site x) y * f' := by simp only [v, V, if_pos m, f, f']
  have tq : ∑ y ∈ Y, v y ^ 2 ≤ 2 ^ 40 * (P (30 + 3) * f ^ 2 + P (30 + 4) * f' ^ 2) := by
    grw [← S.view.unknown 3 (by decide), ← S.view.unknown 4 (by decide), sum_mul, sum_mul, ← sum_add_distrib, mul_sum]
    --> ⊢ ∑ y ∈ Y, v y ^ 2 ≤ ∑ i ∈ Y, 2 ^ 40 * (push (weight 3) (F.site x) i * f ^ 2 + push (weight 4) (F.site x) i * f' ^ 2)
    refine sum_le_sum fun y m => ?_
    --> y : Pt;  m : y ∈ Y
    --> ⊢ v y ^ 2 ≤ 2 ^ 40 * (push (weight 3) (F.site x) y * f ^ 2 + push (weight 4) (F.site x) y * f' ^ 2)
    rw [vy y m]; unfold t push; split; exact le_weight ..; /-> h✝ : ¬F.site x + wrap (lift (F.site x) y) = y  ⊢ (0 * f + 0 * f') ^ 2 ≤ 2 ^ 40 * (0 * f ^ 2 + 0 * f' ^ 2) -/ simp
  obtain ⟨δ, hs : ∑ y ∈ Y, t y + δ = P 30⟩ := Nat.le.dest (weight_eq.1 ▸ S.view.unknown 0 (by decide) :)
  --> δ : ℕ;  hs : ∑ y ∈ Y, t y + δ = P 30
  obtain ⟨r, hr, q⟩ := slope (d := δ * min hop (4 * f / 7)) (e := δ * f) (R := 2 ^ 32 * Tab.sqrtUp (U * U + 2 * Q))
      (sum_sq_le_sq_sum_of_nonneg (s := (F.sub R).set ∪ Y) fun y _ => (v y).zero_le)
      (by grw [min_le_right]; linear_combination δ ^ 2 * (by linarith only [Nat.pow_le_pow_left ((4 * f).mul_div_le 7) 2, (f ^ 2).zero_le] : 3 * (4 * f / 7) ^ 2 ≤ f ^ 2)) <| by
    --> ⊢ (∑ i ∈ (F.sub R).set ∪ Y, v i + δ * f) ^ 2 + 2 * ∑ i ∈ (F.sub R).set ∪ Y, v i ^ 2 ≤ (2 ^ 32 * Tab.sqrtUp (U * U + 2 * Q)) ^ 2
    trans (2 ^ 32 * U) ^ 2 + 2 * ((2 ^ 32) ^ 2 * Q); swap
    --> ⊢ (2 ^ 32 * U) ^ 2 + 2 * ((2 ^ 32) ^ 2 * Q) ≤ (2 ^ 32 * Tab.sqrtUp (U * U + 2 * Q)) ^ 2
    · clear_value U Q; linear_combination (2 ^ 32) ^ 2 * Tab.le_sqrtUp (U * U + 2 * Q)
    --> ⊢ … ≤ (2 ^ 32 * U) ^ 2 + 2 * ((2 ^ 32) ^ 2 * Q)
    simp only [S.sum l, U, Q, R', overBits_eq (S.ok.small l)]
    --> ⊢ (∑ i ∈ bits R, v (F.site i) + ∑ i ∈ Y, v i + δ * f) ^ 2 + 2 * (∑ i ∈ bits R, v (F.site i) ^ 2 + ∑ i ∈ Y, v i ^ 2) ≤ (2 ^ 32 * (∑ i ∈ bits R, u i + up (P 30 * f + P 31 * f'))) ^ 2 + 2 * ((2 ^ 32) ^ 2 * (∑ i ∈ bits R, u i * u i + (upSq (P 33) f + upSq (P 34) f')))
    gcongr ?_ ^ 2 + 2 * ?_
    --> ⊢ ∑ i ∈ bits R, v (F.site i) + ∑ i ∈ Y, v i + δ * f ≤ 2 ^ 32 * (∑ i ∈ bits R, u i + up (P 30 * f + P 31 * f'))
    · grw [sum_le_sum known, ← mul_sum, sum_congr rfl vy, sum_add_distrib, ← sum_mul, ← sum_mul, ← weight_eq.2.2, S.view.unknown 1 (by decide)]
      --> ⊢ 2 ^ 32 * ∑ i ∈ bits R, u i + ((∑ i ∈ Y, t i) * f + P (30 + 1) * f') + δ * f ≤ …
      linear_combination le_up (P 30 * f + P 31 * f') + f * hs
    --> ⊢ ∑ i ∈ bits R, v (F.site i) ^ 2 + ∑ i ∈ Y, v i ^ 2 ≤ (2 ^ 32) ^ 2 * …
    · grw [sum_le_sum fun i l => Nat.pow_le_pow_left (known i l) 2, tq]
      --> ⊢ ∑ i ∈ bits R, (2 ^ 32 * u i) ^ 2 + 2 ^ 40 * (P (30 + 3) * f ^ 2 + P (30 + 4) * f' ^ 2) ≤ …
      simp only [mul_pow, ← mul_sum, ← sq]
      --> ⊢ (2 ^ 32) ^ 2 * ∑ i ∈ bits R, u i ^ 2 + … ≤ (2 ^ 32) ^ 2 * (∑ x ∈ bits R, u x ^ 2 + (upSq (P 33) f + upSq (P 34) f'))
      linear_combination 2 ^ 40 * (le_upSq (P 33) f + le_upSq (P 34) f')
  --> r : ℕ;  hr : 2 ^ 32 * Tab.sqrtUp (U * U + 2 * Q) = δ * min hop (4 * f / 7) + r
  --> q : (∑ i ∈ (F.sub R).set ∪ Y, v i) ^ 2 + 2 * ∑ i ∈ (F.sub R).set ∪ Y, v i ^ 2 ≤ r ^ 2
  rw [← sum_compl_add_sum ((F.sub R).set ∪ Y), add_assoc, ← sum_add_distrib, ← e]
  --> ⊢ By (insert (F.site x) ((F.sub R).set ∪ Y)) D Z (∑ i ∈ ((F.sub R).set ∪ Y)ᶜ, (comp {F.site x, i}) T + ∑ x_1 ∈ (F.sub R).set ∪ Y, ((comp {F.site x, x_1}) T + ∑ C ∈ star (F.site x) 4, piece ((F.sub R).set ∪ Y) (F.site x) x_1 C)) …
  refine ((By.hops (hop := hop) (r := any) o (S.good R _ _ l le_rfl Y · S.clear rfl) (by rw [c])).add (.pairs o V (fun y m D => ?_) q)).mono ?_
  --> y : Pt;  m : y ∈ (F.sub R).set ∪ Y  ⊢ Bnd (((F.sub R).set ∪ Y).erase y) D Z (V (#D) y)
  · rw [erase_union_distrib]
    --> ⊢ Bnd ((F.sub R).set.erase y ∪ Y.erase y) D Z (V (#D) y)
    obtain k | m := mem_union.1 m
    --> k : y ∈ (F.sub R).set
    · clear m; obtain ⟨i, m : i ∈ bits R, rfl : F.site i = y⟩ := mem_image.1 k
      --> i : ℕ;  m : i ∈ bits R;  k : F.site i ∈ (F.sub R).set
      --> ⊢ Bnd ((F.sub R).set.erase (F.site i) ∪ Y.erase (F.site i)) D Z (V (#D) (F.site i))
      have ⟨a, b⟩ := S.ok.erase l m
      --> a : bits (R - pow2 i) ⊆ bits F.m;  b : (F.sub (R - pow2 i)).set = (F.sub R).set.erase (F.site i)
      rw [w m, ← b, erase_eq_of_notMem (S.notMem (l m))]; /-> ⊢ Bnd ((F.sub (R - pow2 i)).set ∪ Y) D Z (get (R - pow2 i) (#Y) #D) -/ exact S.good _ _ _ a le_rfl _ _ S.clear rfl rfl
    --> m : y ∈ Y
    rw [erase_eq_of_notMem fun a => disjoint_left.1 S.clear.disjoint (S.sub (F.sub_subset l a)) m, show V _ y = _ from (if_pos m).trans (if_neg (card_ne_zero_of_mem m))]
    --> ⊢ Bnd ((F.sub R).set ∪ Y.erase y) D Z (get R' (#Y - 1) #D)
    exact S.good _ _ _ l (Nat.sub_le ..) _ _ (S.clear.right (erase_subset ..)) (card_erase_of_mem m) rfl
  --> ⊢ (∑ y ∈ ((F.sub R).set ∪ Y)ᶜ \ Z, push amp (F.site x) y) * hop + min (∑ y ∈ ((F.sub R).set ∪ Y)ᶜ \ Z, push amp (F.site x) y) nearMass * (any - hop) + r ≤ min (P 35) nearMass * (any - hop) + …
  have : ∑ y ∈ ((F.sub R).set ∪ Y)ᶜ \ Z, t y + ∑ y ∈ Y, t y ≤ P 35 := by
    rw [← S.view.out, ← sum_sdiff S.clear.disjoint.le_compl_left]; gcongr ?_ + _
    --> ⊢ ∑ y ∈ ((F.sub R).set ∪ Y)ᶜ \ Z, t y ≤ ∑ x_1 ∈ Zᶜ \ Y, push amp (F.site x) x_1
    exact sum_le_sum_of_subset fun _ => by simp +contextual
  rw [add_right_comm, add_comm, hr, ← hs]
  --> ⊢ … + ((∑ y ∈ ((F.sub R).set ∪ Y)ᶜ \ Z, push amp (F.site x) y) * hop + r) ≤ min (P 35) nearMass * (any - hop) + (δ * min hop (4 * f / 7) + r + P 35 * hop - (∑ y ∈ Y, t y + δ) * min hop (4 * f / 7))
  refine add_le_add (by grw [← this, ← le_self_add]) (le_tsub_of_add_le_left ?_)
  --> ⊢ … + ((∑ y ∈ ((F.sub R).set ∪ Y)ᶜ \ Z, push amp (F.site x) y) * hop + r) ≤ δ * min hop (4 * f / 7) + r + P 35 * hop
  linear_combination hop * this + (∑ y ∈ Y, t y) * min_le_left hop (4 * f / 7)

theorem step : Bnd (F.set ∪ Y) D Z (step E E₁ V get P g F.m x #Y #D) := by
  have ⟨l, o, e, _⟩ := S.rest
  --> S : Setup E E₁ V get P g e✝ F x Z Y;  l : bits (F.m - pow2 x) ⊆ bits F.m
  --> o : F.site x ∉ (F.sub (F.m - pow2 x)).set ∪ Y
  --> e : insert (F.site x) ((F.sub (F.m - pow2 x)).set ∪ Y) = F.set ∪ Y
  --> right✝ : #((F.sub (F.m - pow2 x)).set ∪ Y) = size (F.m - pow2 x) + #Y
  refine By.bnd ?_ (mem_union_left _ S.mem)
  --> ⊢ By (F.set ∪ Y) D Z ((occ {F.site x}) T) (pairStep get P F.m x (#Y) #D + (bigStep E E₁ V get g F.m x (#Y) #D + tails (size F.m + #Y - 1) (#D) (((overBits (F.m - pow2 x) fun i => P (20 + i)) + P 32) / 1024 + 1)))
  rw [occ_T, sum_core ((F.sub (F.m - pow2 x)).set ∪ Y), ← add_assoc, ← S.ok.card_set, ← card_union_of_disjoint (S.clear.mono S.sub).disjoint, ← congrArg card e, card_insert_of_notMem o, Nat.add_sub_cancel]
  --> ⊢ By (F.set ∪ Y) D Z (∑ y, (comp {F.site x, y}) T + ∑ y ∈ (F.sub (F.m - pow2 x)).set ∪ Y, ∑ C ∈ star (F.site x) 4, piece ((F.sub (F.m - pow2 x)).set ∪ Y) (F.site x) y C + ∑ h ∈ range 4, ∑ C ∈ star (F.site x) (2 * h + 4), core ((F.sub (F.m - pow2 x)).set ∪ Y) (F.site x) C) (pairStep get P F.m x (#Y) #D + (bigStep E E₁ V get g F.m x (#Y) #D + tails (#((F.sub (F.m - pow2 x)).set ∪ Y)) (#D) …))
  refine S.pair.add (S.big o e (.trans ?_ (Nat.lt_mul_div_succ _ (by decide)).le))
  --> ⊢ ∑ y ∈ (F.sub (F.m - pow2 x)).set ∪ Y, push profile (F.site x) y ≤ … + P 32
  rw [S.sum l, overBits_eq (S.ok.small l)]
  --> ⊢ ∑ i ∈ bits (F.m - pow2 x), push profile (F.site x) (F.site i) + ∑ y ∈ Y, push profile (F.site x) y ≤ ∑ i ∈ bits (F.m - pow2 x), P (20 + i) + P 32
  exact add_le_add (sum_le_sum fun i m => (S.view.known i (l m)).2.1.le) (weight_eq.2.1 ▸ S.view.unknown 2 (by decide))

end Setup

end
end MC.Occ
end

section -- Occ.Solve
/-! Why `solve` proves its claims. -/

namespace MC.Occ
open Dimer Finset Ex
noncomputable section

attribute [local irreducible] head top look step lim entry plan Fig.canon profile size fineCap placeOf

structure Grown (K : Fig) (n : ℕ) : Prop where
  mask : K.m + 1 = 2 ^ n
  le : 0 < n ∧ n ≤ 10
  ok : K.Ok (n - 1)
  root : K.pos 0 = (32, 32)

variable {K : Fig} {n g e i j k x m b r A B M N m₀ β₀ : ℕ} {p : Plane}

theorem blocked_iff : blocked K n g p = 0 ↔ ∀ i < n, ¬Near g (p - K.pos i) := by simp [blocked]

namespace Grown
variable (h : Grown K n)
include h

theorem range : bits K.m = range n := by rw [← bits_ones, ← h.mask]; /-> ⊢ bits K.m = bits (K.m + 1 - 1) -/ rfl

theorem mem : i ∈ bits K.m ↔ i < n := h.range ▸ mem_range

theorem sub : bits B ⊆ bits K.m ↔ B < 2 ^ n := ⟨fun l => h.mask ▸ Nat.lt_succ_of_le (le_of_bits l), h.range ▸ bits_lt⟩

theorem near (a : i < n) (b : j < n) : Within (n - 1) (K.pos i - K.pos j) := h.ok.near i (h.mem.2 a) j (h.mem.2 b)

theorem pos_push (l : n < 10) (w : Short (p - K.pos 0)) (i) : (K.push n p).pos i = if i = n then p else K.pos i := by
  simp only [Fig.pos, Fig.push, dig, setLane, lane_setLaneAt, show n % lanes 6 = n from Nat.mod_eq_of_lt l]
  --> ⊢ (↑(if i = n then p.1.toNat % 2 ^ 6 else lane 6 K.xs i), ↑(if i = n then p.2.toNat % 2 ^ 6 else lane 6 K.ys i)) = if i = n then p else (↑(lane 6 K.xs i), ↑(lane 6 K.ys i))
  split; plane [w, h.root]; /-> h✝ : ¬i = n  ⊢ (↑(lane 6 K.xs i), ↑(lane 6 K.ys i)) = (↑(lane 6 K.xs i), ↑(lane 6 K.ys i)) -/ rfl

theorem mask_push : (K.push n p).m + 1 = 2 ^ (n + 1) := by have := h.mask; simp only [Fig.push, pow2_eq]; /-> this : K.m + 1 = 2 ^ n  ⊢ K.m + 2 ^ n + 1 = 2 ^ (n + 1) -/ omega

theorem ok_push (l : n < 10 ∧ n ≤ e ∧ e ≤ 15) (s : Short (p - K.pos 0)) (b : blocked K n g p = 0) (w : ∀ i < n, Within e (p - K.pos i)) : (K.push n p).Ok e := by
  have m := h.mask_push (p := p)
  --> m : (K.push n p).m + 1 = 2 ^ (n + 1)
  have t {i} (a : i ∈ bits (K.push n p).m) : i = n ∧ (K.push n p).pos i = p ∨ i < n ∧ (K.push n p).pos i = K.pos i := by
    rw [h.pos_push l.1 s]; have := mem_range.1 (bits_lt m.le a); split; /-> this : i < n + 1;  h✝ : i = n  ⊢ i = n ∧ p = p ∨ i < n ∧ p = K.pos i -/ exacts [.inl ⟨‹_›, rfl⟩, .inr ⟨by omega, rfl⟩]
  have u {i} (a : i < n) (e : p = K.pos i) : False := blocked_iff.1 b i a (sub_eq_zero.2 e ▸ near_zero g)
  refine ⟨by omega, m.le.trans (Nat.pow_le_pow_right two_pos l.1), l.2.2, fun i a j b => ?_, fun i a j b => ?_⟩ <;>
    obtain ⟨⟨a, c⟩ | ⟨a, c⟩, ⟨b, d⟩ | ⟨b, d⟩⟩ := t a, t b <;> rw [c, d]
  --> i : ℕ;  a✝ : i ∈ ↑(bits (K.push n p).m);  j : ℕ;  b✝ : j ∈ ↑(bits (K.push n p).m);  a : i = n
  --> c : (K.push n p).pos i = p;  b : j = n;  d : (K.push n p).pos j = p  ⊢ p = p → i = j
  exacts [by omega, fun e => (u b e).elim, fun e => (u a e.symm).elim, h.ok.inj (h.mem.2 a) (h.mem.2 b),
    by plane [l], by plane [w j b], by plane [w i a], by plane [h.near a b]]

variable [World] {X Y : Finset Pt}

theorem sum (f : Pt → ℕ) : ∑ y ∈ K.set, f y = ∑ i ∈ .range n, f (K.site i) := by rw [Fig.set, sum_image h.ok.site_inj, h.range]

theorem card : #K.set = n := by simpa using h.sum fun _ => 1

theorem set_push (l : n < 10) (w : Short (p - K.pos 0)) (b : bits B ⊆ bits K.m) : ((K.sub B).push n p).set = insert (wrap p) (K.sub B).set := by
  have m : n ∉ bits B := fun m => (h.mem.1 (b m)).false
  change (bits (B + pow2 n)).image (fun i => wrap ((K.push n p).pos i)) = _
  --> ⊢ image (fun i => wrap ((K.push n p).pos i)) (bits (B + pow2 n)) = insert (wrap p) (K.sub B).set
  simp only [pow2_eq, bits_add m, image_insert, h.pos_push l w, if_true]
  --> ⊢ insert (wrap p) (image (fun i => wrap (if i = n then p else K.pos i)) (bits B)) = insert (wrap p) (K.sub B).set
  exact congrArg _ (image_congr fun i a => congrArg _ (if_neg (ne_of_mem_of_not_mem a m)))

theorem push_turn (a : i < n) (b : j < n) (o f) {x y} (e : x + turn o (K.site i - K.site j) = y) : push f x y = f (codeOf (turn o (K.pos i - K.pos j))) :=
  push_eq (short_turn.2 (by plane [h.near a b, h.le])) (by rwa [wrap_turn, map_sub])

theorem free (c : Clear g K.set Y) (m : wrap p ∈ Y) : blocked K n g p = 0 :=
  blocked_iff.2 fun i l n => c _ (mem_image_of_mem _ (h.mem.2 l)) _ n (by rwa [Fig.site, ← map_add, add_sub_cancel])

theorem sieve_eq {Z : ℕ → ℕ} (l : k < 3) (u : 2 ^ n * m + K.m ≤ N)
    (t : ∀ B < 2 ^ n, B ≠ 0 → look (16 * Z (2 ^ n * m + B) + (2 * k + 4)) = marg (2 * k + 4) (X ∪ (K.sub B).set)) (a : j ≤ n) (b : B < 2 ^ n) (z : B ≠ 0) :
    fixT (sieve n N Z) (33 * (N - (2 ^ n * m + B)) + (3 * j + k)) =
      ∑ C with X ⊆ C ∧ (∀ i ∈ bits B, K.site i ∈ C) ∧ ∀ i < j, K.site i ∈ C → i ∈ bits B, head (2 * k + 4) C := by
  have := h.mask; have := h.le
  --> this✝ : K.m + 1 = 2 ^ n;  this : 0 < n ∧ n ≤ 10
  induction j using Nat.strong_induction_on generalizing B with | _ j ih =>
  --> ih : ∀ m_1 < j, ∀ {B : ℕ}, m_1 ≤ n → B < 2 ^ n → B ≠ 0 → fixT (sieve n N Z) (33 * (N - (2 ^ n * m + B)) + (3 * m_1 + k)) = ∑ C with X ⊆ C ∧ (∀ i ∈ bits B, K.site i ∈ C) ∧ ∀ i < m_1, K.site i ∈ C → i ∈ bits B, head (2 * k + 4) C
  rw [fixT, sieve]
  simp only [Tab.div_mod (show 3 * j + k < 33 by omega), ← Nat.mod_mod_of_dvd (33 * _ + _) (show 3 ∣ 33 by decide), Tab.div_mod l]
  obtain _ | j := j
  --> ih : ∀ m_1 < 0, …;  a : 0 ≤ n  ⊢ (long)
  · rw [if_pos rfl, Nat.sub_sub_self (by omega), t B b z]; /-> ⊢ marg (2 * k + 4) (X ∪ (K.sub B).set) = ∑ C with X ⊆ C ∧ (∀ i ∈ bits B, K.site i ∈ C) ∧ ∀ i < 0, K.site i ∈ C → i ∈ bits B, head (2 * k + 4) C -/ simp [marg, Fig.set_sub, image_subset_iff, union_subset_iff]
  --> ih : ∀ m_1 < j + 1, …;  a : j + 1 ≤ n  ⊢ (long)
  replace ih {B} := @ih j j.lt_add_one B (by omega)
  --> ih : ∀ {B : ℕ}, B < 2 ^ n → B ≠ 0 → fixT (sieve n N Z) (33 * (N - (2 ^ n * m + B)) + (3 * j + k)) = ∑ C with X ⊆ C ∧ (∀ i ∈ bits B, K.site i ∈ C) ∧ ∀ i < j, K.site i ∈ C → i ∈ bits B, head (2 * k + 4) C
  --> ⊢ (long)
  rw [if_neg j.succ_ne_zero, ite_eq_right_iff.2 (by omega), if_pos (by omega), show ∀ a, a + (3 * (j + 1) + k) - 3 = a + (3 * j + k) by omega,
    ih b z, j.add_sub_cancel, Nat.sub_sub_self (by omega)]
  --> ⊢ (… - if Has (2 ^ n * m + B) j then 0 else if 33 * (N - (2 ^ n * m + B)) + (3 * j + k) - 33 * pow2 j < 33 * (N - (2 ^ n * m + B)) + (3 * (j + 1) + k) then fixT (sieve n N Z) (33 * (N - (2 ^ n * m + B)) + (3 * j + k) - 33 * pow2 j) else 0) = ∑ C with X ⊆ C ∧ (∀ i ∈ bits B, K.site i ∈ C) ∧ ∀ i < j + 1, K.site i ∈ C → i ∈ bits B, head (2 * k + 4) C
  simp only [show Has (2 ^ n * m + B) j ↔ j ∈ bits B by rw [has_iff, mem_bits, mem_bits, Nat.testBit_two_pow_mul_add _ b, if_pos (Nat.lt_of_succ_le a)]]
  --> ⊢ (… - if j ∈ bits B then 0 else …) = …
  by_cases r : j ∈ bits B
  --> r : j ∈ bits B
  · simp only [r, Nat.forall_lt_succ_right]; /-> ⊢ (… - if True then 0 else …) = ∑ C with X ⊆ C ∧ (∀ i ∈ bits B, K.site i ∈ C) ∧ (∀ m < j, K.site m ∈ C → m ∈ bits B) ∧ (K.site j ∈ C → True), head (2 * k + 4) C -/ simp
  --> r : j ∉ bits B
  have c := h.sub.1 ((bits_add r).trans_le (insert_subset (h.mem.2 a) (h.sub.2 b)))
  --> c : B + 2 ^ j < 2 ^ n
  rw [if_neg r, if_pos (by omega), show _ - 33 * pow2 j = 33 * (N - (2 ^ n * m + (B + 2 ^ j))) + (3 * j + k) by rw [pow2_eq]; omega, ih c (by simp)]
  --> ⊢ … - ∑ C with X ⊆ C ∧ (∀ i ∈ bits (B + 2 ^ j), K.site i ∈ C) ∧ ∀ i < j, K.site i ∈ C → i ∈ bits (B + 2 ^ j), head (2 * k + 4) C = …
  refine Nat.sub_eq_of_eq_add ?_
  --> ⊢ … = … + ∑ C with X ⊆ C ∧ (∀ i ∈ bits (B + 2 ^ j), K.site i ∈ C) ∧ ∀ i < j, K.site i ∈ C → i ∈ bits (B + 2 ^ j), head (2 * k + 4) C
  simp only [sum_filter, ← sum_add_distrib, bits_add r, forall_mem_insert, Nat.forall_lt_succ_right]
  --> ⊢ (∑ a, if X ⊆ a ∧ (∀ i ∈ bits B, K.site i ∈ a) ∧ ∀ i < j, K.site i ∈ a → i ∈ bits B then head (2 * k + 4) a else 0) = ∑ x, ((if X ⊆ x ∧ (∀ i ∈ bits B, K.site i ∈ x) ∧ (∀ m < j, K.site m ∈ x → m ∈ bits B) ∧ (K.site j ∈ x → j ∈ bits B) then head (2 * k + 4) x else 0) + if X ⊆ x ∧ (K.site j ∈ x ∧ ∀ x_1 ∈ bits B, K.site x_1 ∈ x) ∧ ∀ i < j, K.site i ∈ x → i ∈ insert j (bits B) then head (2 * k + 4) x else 0)
  congr! 1 with C
  --> C : Finset Pt;  a✝ : C ∈ univ
  --> ⊢ (if X ⊆ C ∧ (∀ i ∈ bits B, K.site i ∈ C) ∧ ∀ i < j, K.site i ∈ C → i ∈ bits B then head (2 * k + 4) C else 0) = (if X ⊆ C ∧ (∀ i ∈ bits B, K.site i ∈ C) ∧ (∀ m < j, K.site m ∈ C → m ∈ bits B) ∧ (K.site j ∈ C → j ∈ bits B) then head (2 * k + 4) C else 0) + if X ⊆ C ∧ (K.site j ∈ C ∧ ∀ x ∈ bits B, K.site x ∈ C) ∧ ∀ i < j, K.site i ∈ C → i ∈ insert j (bits B) then head (2 * k + 4) C else 0
  by_cases p : K.site j ∈ C <;> simp +contextual [p, r, Nat.ne_of_lt]

variable [Fact Tab.Checks]

theorem view {P : ℕ → ℕ} (c : Clear g K.set Y) (a : x < n) (l : bits A ⊆ bits K.m) (e : ∀ c < 36, P c = view K n g x #Y c) :
    View P (K.sub A) (K.site x) K.set Y := by
  have p {i} (l) (f) := h.push_turn (i := i) l a 0 f (add_sub_cancel ..)
  --> p : ∀ {i : ℕ}, i < n → ∀ (f : ℕ → ℕ), push f (K.site x) (K.site i) = f (codeOf (turn 0 (K.pos i - K.pos x)))
  have := h.le
  --> this : 0 < n ∧ n ≤ 10
  refine ⟨fun i m => ?_, fun t b => ?_, ?_⟩
  --> i : ℕ;  m : i ∈ bits (K.sub A).m
  --> ⊢ push amp (K.site x) ((K.sub A).site i) = P i ∧ push profile (K.site x) ((K.sub A).site i) = P (20 + i) ∧ push extra (K.site x) ((K.sub A).site i) = P (10 + i)
  · replace m := h.mem.1 (l m)
    --> m : i < n
    rw [e i (by omega), e (10 + i) (by omega), e _ (by omega), show (K.sub A).site = K.site from rfl]
    --> ⊢ push amp (K.site x) (K.site i) = Occ.view K n g x (#Y) i ∧ push profile (K.site x) (K.site i) = Occ.view K n g x (#Y) (20 + i) ∧ push extra (K.site x) (K.site i) = Occ.view K n g x (#Y) (10 + i)
    simp only [Occ.view, p m, show i < 30 ∧ 10 + i < 30 ∧ 20 + i < 30 ∧ i % 10 = i ∧ (10 + i) % 10 = i ∧ (20 + i) % 10 = i ∧
      i / 10 = 0 ∧ (10 + i) / 10 = 1 ∧ (20 + i) / 10 = 2 by omega,
      m, if_true, weight_eq, turn_id, and_self]
  --> t : ℕ;  b : t < 5  ⊢ ∑ y ∈ Y, push (weight t) (K.site x) y ≤ P (30 + t)
  · rw [e _ (by omega), Occ.view, if_neg (by omega), if_pos (by omega), Nat.add_sub_cancel_left]
    --> ⊢ … ≤ top (fun j => if blocked K n g (K.spot x j) = 0 then weight t (hop j) else 0) #Y
    exact le_top (fun _ _ => push_ne_zero) fun j l m => by rw [push_arm l, if_pos (h.free c (by rwa [Fig.spot, map_add]))]
  --> ⊢ ∑ y ∈ K.setᶜ, push amp (K.site x) y = P 35
  have := sum_push (f := amp) (x := K.site x) fun _ => 1
  --> this : ∑ y, push amp (K.site x) y * 1 = ∑ j ∈ Finset.range 441, amp (hop j) * 1
  simp only [mul_one] at this
  --> this : ∑ x_1, push amp (K.site x) x_1 = ∑ x ∈ Finset.range 441, amp (hop x)
  rw [e 35 (by decide), Occ.view, if_neg (by decide), if_neg (by decide), Urn.cum_eq, weight_eq.1]
  --> ⊢ ∑ y ∈ K.setᶜ, push amp (K.site x) y = ∑ j ∈ Finset.range 441, hops.w j - ∑ i ∈ Finset.range n, amp (codeOf (K.pos i - K.pos x))
  refine Nat.eq_sub_of_add_eq (.trans ?_ ((sum_compl_add_sum K.set _).trans this))
  --> ⊢ ∑ y ∈ K.setᶜ, push amp (K.site x) y + … = ∑ i ∈ K.setᶜ, push amp (K.site x) i + ∑ i ∈ K.set, push amp (K.site x) i
  rw [h.sum]; /-> ⊢ … = ∑ i ∈ K.setᶜ, push amp (K.site x) i + ∑ i ∈ Finset.range n, push amp (K.site x) (K.site i) -/ exact congrArg _ (sum_congr rfl fun i l => (p (mem_range.1 l) amp).symm)

theorem masses [Fact RepChecks] (c : Clear g K.set Y) (u : K.m ≤ N ∧ (#Y ≠ 0 → n ≤ 5 ∧ 2 ^ n * 441 + K.m ≤ N)) :
    let E k B := fixT (sieve n N fun c => keyWith K n g (c / pow2 n) (c % pow2 n)) (33 * (N - B) + (3 * n + k))
    Masses E (fun k B => top (fun j => E k (pow2 n * (j + 1) + B)) #Y) K K.set Y := by
  simp only [pow2_eq]
  --> ⊢ Masses (fun k B => fixT (sieve n N fun c => keyWith K n g (c / 2 ^ n) (c % 2 ^ n)) (33 * (N - B) + (3 * n + k))) (fun k B => top (fun j => fixT (sieve n N fun c => keyWith K n g (c / 2 ^ n) (c % 2 ^ n)) (33 * (N - (2 ^ n * (j + 1) + B)) + (3 * n + k))) #Y) K K.set Y
  intro k l B b z
  --> k : ℕ;  l : k < 3;  B : ℕ;  b : bits B ⊆ bits K.m;  z : B ≠ 0
  --> ⊢ ∑ C with K.set ∩ C = (K.sub B).set, head (2 * k + 4) C ≤ … k B ∧ ∑ C with K.set ∩ C = (K.sub B).set, head (2 * k + 4) C * #(Y ∩ C) ≤ … k B
  have s {C} (f : K.set ∩ C = (K.sub B).set) : (∀ i ∈ bits B, K.site i ∈ C) ∧ ∀ i < n, K.site i ∈ C → i ∈ bits B :=
    have {i} (l) := f ▸ h.ok.mem_sub (i := i) b l
    ⟨fun i l => inter_subset_right ((this (b l)).2 l), fun i l m => have l := h.mem.2 l; (this l).1 (mem_inter.2 ⟨mem_image_of_mem _ l, m⟩)⟩
  constructor
  --> ⊢ ∑ C with K.set ∩ C = (K.sub B).set, head (2 * k + 4) C ≤ (fun k B => fixT (sieve n N fun c => keyWith K n g (c / 2 ^ n) (c % 2 ^ n)) (33 * (N - B) + (3 * n + k))) k B
  · conv_rhs => rw [show B = 2 ^ n * 0 + B by omega]
    --> ⊢ … ≤ … k (2 ^ n * 0 + B)
    refine .trans (sum_le_sum_of_subset (monotone_filter_right _ fun C _ f => ⟨C.empty_subset, s f⟩)) (h.sieve_eq l (by omega) (fun B b z => ?_) le_rfl (h.sub.1 b) z).ge
    --> b✝ : bits B✝ ⊆ bits K.m;  z✝ : B✝ ≠ 0
    --> s : ∀ {C : Finset Pt}, K.set ∩ C = (K.sub B✝).set → (∀ i ∈ bits B✝, K.site i ∈ C) ∧ ∀ i < n, K.site i ∈ C → i ∈ bits B✝
    --> b : B < 2 ^ n
    --> ⊢ look (16 * keyWith K n g ((2 ^ n * 0 + B) / 2 ^ n) ((2 ^ n * 0 + B) % 2 ^ n) + (2 * k + 4)) = marg (2 * k + 4) (∅ ∪ (K.sub B).set)
    simp only [Tab.div_mod b, keyWith, if_true, empty_union]; /-> ⊢ look (16 * (K.sub B).canon + (2 * k + 4)) = marg (2 * k + 4) (K.sub B).set -/ exact (h.ok.sub (h.sub.2 b) z).look (by omega)
  --> ⊢ ∑ C with K.set ∩ C = (K.sub B).set, head (2 * k + 4) C * #(Y ∩ C) ≤ (fun k B => top (fun j => fixT (sieve n N fun c => keyWith K n g (c / 2 ^ n) (c % 2 ^ n)) (33 * (N - (2 ^ n * (j + 1) + B)) + (3 * n + k))) #Y) k B
  rw [sum_mul_card]
  --> ⊢ (∑ y ∈ Y, ∑ C with K.set ∩ C = (K.sub B).set, head (2 * k + 4) C * if y ∈ C then 1 else 0) ≤ …
  refine le_top (g := arm (K.site 0)) (fun y m n => exists_arm ?_) fun j a m => ?_ <;> replace u := u.2 (card_ne_zero_of_mem m)
  --> h : Grown K n✝
  --> s : ∀ {C : Finset Pt}, K.set ∩ C = (K.sub B).set → (∀ i ∈ bits B, K.site i ∈ C) ∧ ∀ i < n✝, K.site i ∈ C → i ∈ bits B
  --> y : Pt;  m : y ∈ Y
  --> n : (∑ C with K.set ∩ C = (K.sub B).set, head (2 * k + 4) C * if y ∈ C then 1 else 0) ≠ 0
  --> u : n✝ ≤ 5 ∧ 2 ^ n✝ * 441 + K.m ≤ N  ⊢ ∃ d, Short d ∧ K.site 0 + wrap d = y
  · obtain ⟨C, e, n⟩ := exists_ne_zero_of_sum_ne_zero n
    --> h : Grown K n✝¹
    --> s : ∀ {C : Finset Pt}, K.set ∩ C = (K.sub B).set → (∀ i ∈ bits B, K.site i ∈ C) ∧ ∀ i < n✝¹, K.site i ∈ C → i ∈ bits B
    --> u : n✝¹ ≤ 5 ∧ 2 ^ n✝¹ * 441 + K.m ≤ N;  C : Finset Pt;  e : C ∈ {C | K.set ∩ C = (K.sub B).set}
    --> n : (head (2 * k + 4) C * if y ∈ C then 1 else 0) ≠ 0
    rw [mul_ne_zero_iff, ite_ne_right_iff] at n
    --> n : head (2 * k + 4) C ≠ 0 ∧ y ∈ C ∧ 1 ≠ 0
    obtain ⟨i, a⟩ := nonempty_of_ne_empty (bits_eq_empty.not.2 z)
    --> i : ℕ;  a : i ∈ bits B
    obtain ⟨d, w, e⟩ := marg_ne_zero (X := C) (fun e => n.1 (sum_eq_zero_iff.1 e C (by simp)))
      (inter_subset_right ((mem_filter.1 e).2.ge (mem_image_of_mem K.site a))) n.2.1
    --> d : Plane;  w : Within 6 d;  e : K.site i + wrap d = y
    exact ⟨K.pos i - K.pos 0 + d, by plane [w, h.near (h.mem.1 (b a)) h.le.1], by simp [← e, Fig.site, ← add_assoc]⟩
  --> j : ℕ;  a : j < 441;  m : arm (K.site 0) j ∈ Y;  u : n ≤ 5 ∧ 2 ^ n * 441 + K.m ≤ N
  --> ⊢ (∑ C with K.set ∩ C = (K.sub B).set, head (2 * k + 4) C * if arm (K.site 0) j ∈ C then 1 else 0) ≤ …
  have t := short_iff_hop.2 ⟨j, a, rfl⟩
  --> t : Short (offset (hop j))
  have e : wrap (K.spot 0 j) = arm (K.site 0) j := map_add ..
  have w : Short (K.spot 0 j - K.pos 0) := by rwa [Fig.spot, add_sub_cancel_left]
  rw [h.sieve_eq (X := {arm (K.site 0) j}) l (by grw [← u.2, ← Nat.succ_le_of_lt a]) (fun B b z => ?_) le_rfl (h.sub.1 b) z]
  --> ⊢ … ≤ ∑ C with {arm (K.site 0) j} ⊆ C ∧ (∀ i ∈ bits B, K.site i ∈ C) ∧ ∀ i < n, K.site i ∈ C → i ∈ bits B, head (2 * k + 4) C
  · simp only [mul_boole, ← sum_filter, filter_filter]
    --> ⊢ ∑ x with K.set ∩ x = (K.sub B).set ∧ arm (K.site 0) j ∈ x, head (2 * k + 4) x ≤ ∑ x with {arm (K.site 0) j} ⊆ x ∧ (∀ i ∈ bits B, K.site i ∈ x) ∧ ∀ i < n, K.site i ∈ x → i ∈ bits B, head (2 * k + 4) x
    exact sum_le_sum_of_subset (monotone_filter_right _ fun C _ f => ⟨singleton_subset_iff.2 f.2, s f.1⟩)
  --> b✝ : bits B✝ ⊆ bits K.m;  z✝ : B✝ ≠ 0
  --> s : ∀ {C : Finset Pt}, K.set ∩ C = (K.sub B✝).set → (∀ i ∈ bits B✝, K.site i ∈ C) ∧ ∀ i < n, K.site i ∈ C → i ∈ bits B✝
  --> b : B < 2 ^ n
  --> ⊢ look (16 * keyWith K n g ((2 ^ n * (j + 1) + B) / 2 ^ n) ((2 ^ n * (j + 1) + B) % 2 ^ n) + (2 * k + 4)) = marg (2 * k + 4) ({arm (K.site 0) j} ∪ (K.sub B).set)
  simp only [Tab.div_mod b, keyWith, j.add_one_ne_zero, j.add_sub_cancel, h.free c (e ▸ m), ↓reduceIte]
  --> ⊢ look (16 * ((K.sub B).push n (K.spot 0 j)).canon + (2 * k + 4)) = …
  rw [← insert_eq, ← e, ← h.set_push (by omega) w (h.sub.2 b)]
  --> ⊢ … = marg (2 * k + 4) ((K.sub B).push n (K.spot 0 j)).set
  refine ((h.ok_push (e := 15) (by omega) w (h.free c (e ▸ m)) fun i l => ?_).sub (B := B + pow2 n) ?_ (by omega)).look (by omega)
  --> i : ℕ;  l : i < n  ⊢ Within 15 (K.spot 0 j - K.pos i)
  · rw [Fig.spot]; /-> ⊢ Within 15 (K.pos 0 + offset (hop j) - K.pos i) -/ plane [t, h.near l h.le.1]
  --> ⊢ bits (B + pow2 n) ⊆ bits (K.push n (K.spot 0 j)).m
  · rw [Nat.eq_sub_of_add_eq h.mask_push, bits_ones, pow2_eq]; /-> ⊢ bits (B + 2 ^ n) ⊆ Finset.range (n + 1) -/ exact bits_lt (by omega)

theorem fine [Fact RepChecks] (c : Clear g K.set Y) (l : n ≤ 5 ∧ k < 9 ∧ r < 7) (b : bits B ⊆ bits K.m) :
    Capped (∑ X ∈ Y.powersetCard (r + 1), marg k ((K.sub B).set ∪ X)) (fineCapOf K n g B k (r + 1) #Y) := by
  unfold fineCapOf; extract_lets x key tag
  --> x : ℕ;  key tag : ℕ → ℕ  ⊢ Capped … (if Has B x then fineCap tag k (size B) (r + 1) #Y else 2 ^ 62)
  refine iteInduction (fun m => ?_) fun _ => min_le_right ..
  --> m : Has B x
  --> ⊢ Capped (∑ X ∈ powersetCard (r + 1) Y, marg k ((K.sub B).set ∪ X)) (fineCap tag k (size B) (r + 1) #Y)
  have o {j} (a : j < 441) : hop j < 5141 := codeOf_offset (hop j) ▸ codeOf_lt (short_iff_hop.2 ⟨j, a, rfl⟩)
  have t {v} (a : v ∈ Y) (z : push tag (K.site x) v ≠ 0) : ∃ j < 441, arm (K.site x) j = v ∧ push tag (K.site x) v = 31 - placeOf key (key j) := by
    obtain ⟨j, l, rfl⟩ := push_ne_zero z
    --> j : ℕ;  l : j < 441;  a : arm (K.site x) j ∈ Y;  z : push tag (K.site x) (arm (K.site x) j) ≠ 0
    --> ⊢ ∃ j_1 < 441, arm (K.site x) j_1 = arm (K.site x) j ∧ push tag (K.site x) (arm (K.site x) j) = 31 - placeOf key (key j_1)
    refine ⟨j, l, rfl, ?_⟩
    --> ⊢ push tag (K.site x) (arm (K.site x) j) = 31 - placeOf key (key j)
    simp only [push_arm l, tag, memo_eq, if_neg (o l).ne, if_pos (h.free (p := K.pos x + offset (hop j)) c (by rwa [map_add]))] at z ⊢
    --> z : (if Small (offset (hop j)) then 31 - placeOf key (farness K n g B x (hop j)) else 0) ≠ 0
    --> ⊢ (if Small (offset (hop j)) then 31 - placeOf key (farness K n g B x (hop j)) else 0) = 31 - placeOf key (key j)
    exact if_pos (ite_ne_right_iff.1 z).1
  have := card_le_card (K.sub_subset b); rw [h.card] at this
  --> this : #(K.sub B).set ≤ n
  rw [← h.ok.card b]
  --> ⊢ Capped (∑ X ∈ powersetCard (r + 1) Y, marg k ((K.sub B).set ∪ X)) (fineCap tag k (#(K.sub B).set) (r + 1) #Y)
  refine le_fineCap (x := K.site x) (by simp only [tag, memo_eq, if_true]) (by omega) (mem_image_of_mem _ m) (forall_mem_image.2 fun i (a : i ∈ bits B) => ?_) (fun v a => ?_) fun u a v b e z => ?_
  --> i : ℕ;  a : i ∈ bits B  ⊢ push tag (K.site x) ((K.sub B).site i) = 64
  · have p := h.mem.1 (b a); have q := h.mem.1 (b m)
    --> p : i < n;  q : x < n
    refine (h.push_turn p q 0 tag (add_sub_cancel ..)).trans ?_
    --> ⊢ tag (codeOf (turn 0 (K.pos i - K.pos x))) = 64
    simp only [tag, memo_eq, turn_id]
    --> ⊢ (if codeOf (K.pos i - K.pos x) = 5141 then 32 else if Small (offset (codeOf (K.pos i - K.pos x))) then if blocked K n g (K.pos x + offset (codeOf (K.pos i - K.pos x))) = 0 then 31 - placeOf key (farness K n g B x (codeOf (K.pos i - K.pos x))) else if (overBits B fun i_1 => if K.pos x + offset (codeOf (K.pos i - K.pos x)) = K.pos i_1 then 1 else 0) = 0 then 1024 else 64 else 0) = 64
    rw [if_neg (codeOf_lt _).ne, offset_codeOf, add_sub_cancel, if_pos, if_neg fun e => blocked_iff.1 e i p (by simp [near_zero]), if_neg]
    --> ⊢ ¬(overBits B fun i_1 => if K.pos i = K.pos i_1 then 1 else 0) = 0
    · rw [overBits_eq (h.ok.small b), sum_eq_zero_iff]; /-> ⊢ ¬∀ i_1 ∈ bits B, (if K.pos i = K.pos i_1 then 1 else 0) = 0 -/ exact fun e => by simpa using e i a
    --> ⊢ Small (K.pos i - K.pos x)
    all_goals (try unfold Small); plane [h.near p q, l.1]
  --> v : Pt;  a : v ∈ Y  ⊢ push tag (K.site x) v < 32
  · by_contra; obtain ⟨j, -, -, e⟩ := t a (by omega); /-> this : ¬push tag (K.site x) v < 32;  j : ℕ;  e : push tag (K.site x) v = 31 - placeOf key (key j)  ⊢ False -/ omega
  --> u : Pt;  a : u ∈ Y;  v : Pt;  b : v ∈ Y;  e : push tag (K.site x) u = push tag (K.site x) v
  --> z : push tag (K.site x) u ≠ 0  ⊢ u = v
  obtain ⟨⟨i, p, rfl, f⟩, j, q, rfl, g⟩ := t a z, t b (e ▸ z)
  --> c : Clear g✝ K.set Y;  i : ℕ;  p : i < 441;  a : arm (K.site x) i ∈ Y
  --> z : push tag (K.site x) (arm (K.site x) i) ≠ 0
  --> f : push tag (K.site x) (arm (K.site x) i) = 31 - placeOf key (key i);  j : ℕ;  q : j < 441
  --> b : arm (K.site x) j ∈ Y
  --> e : push tag (K.site x) (arm (K.site x) i) = push tag (K.site x) (arm (K.site x) j)
  --> g : push tag (K.site x) (arm (K.site x) j) = 31 - placeOf key (key j)
  --> ⊢ arm (K.site x) i = arm (K.site x) j
  have := @placeOf_lt i (key j) key p; have := @placeOf_lt j (key i) key q
  --> this✝ : key i < key j → placeOf key (key i) < placeOf key (key j)
  --> this : key j < key i → placeOf key (key j) < placeOf key (key i)
  replace e : key i % 8192 = key j % 8192 := congrArg (· % 8192) (by omega)
  simp only [key, memo_eq, farness, Tab.div_mod ((o p).trans (show 5141 < 8192 by decide)), Tab.div_mod ((o q).trans (show 5141 < 8192 by decide))] at e
  --> e : hop i = hop j
  rw [arm, e, arm]

end Grown

variable [World] [Fact Tab.Checks] [State] [Ctx] [Claims]

attribute [local irreducible] fineCapOf

theorem sweep_good {S w d} (ok : K.Ok e) (h : ∀ get A x m b, bits A ⊆ bits K.m → x ∈ bits A → m₀ ≤ m ∧ m ≤ M ∧ m < 160 →
      (∀ A m b, bits A ⊆ bits K.m → m ≤ M → Good g (K.sub A) K.set m b (get A m b)) → Good g (K.sub A) K.set m b (S get A x m b))
    (l : bits A ⊆ bits K.m) (p : m ≤ M ∧ m₀ ≤ m ∧ β₀ ≤ b / 2 ∧ b / 2 < β₀ + 16 ∧ 16384 * (m - m₀) + 16 * A + (b / 2 - β₀) = i)
    (z : fixT (sweep S w d m₀ β₀) i ≠ 0) : Good g (K.sub A) K.set m b (fixT (sweep S w d m₀ β₀) i) := by
  have c {A m b} (l : bits A ⊆ bits K.m) : Good g (K.sub A) K.set m b (lim (size A + m) b) := fun Y D c e =>
    bnd_lim (by rw [← e, ← ok.card l, ← card_union_of_disjoint (c.mono (K.sub_subset l)).disjoint])
  induction i using Nat.strong_induction_on generalizing A m b with | _ i ih =>
  --> ih : ∀ m < i, ∀ {m_1 b A : ℕ}, bits A ⊆ bits K.m → m_1 ≤ M ∧ m₀ ≤ m_1 ∧ β₀ ≤ b / 2 ∧ b / 2 < β₀ + 16 ∧ 16384 * (m_1 - m₀) + 16 * A + (b / 2 - β₀) = m → fixT (sweep S w d m₀ β₀) m ≠ 0 → Good g (K.sub A) K.set m_1 b (fixT (sweep S w d m₀ β₀) m)
  have e : i / 16 % 1024 = A ∧ i / 16384 + m₀ = m ∧ i % 16 + β₀ = b / 2 := by have := ok.small l; /-> this : A < 1024 -/ omega
  refine fun Y D d u v => .of_even fun o => ?_
  --> ih : ∀ m < i, ∀ {m_1 b A : ℕ}, bits A ⊆ bits K.m → … → fixT (sweep S w d✝ m₀ β₀) m ≠ 0 → Good g (K.sub A) K.set m_1 b (fixT (sweep S w d✝ m₀ β₀) m)
  --> z : fixT (sweep S w d✝ m₀ β₀) i ≠ 0;  Y D : Finset Pt;  d : Clear g K.set Y;  u : #Y = m;  v : #D = b
  --> o : (#((K.sub A).set ∪ Y) + #D) % 2 = 0
  --> ⊢ Bnd ((K.sub A).set ∪ Y) D K.set (fixT (sweep S w d✝ m₀ β₀) i)
  rw [card_union_of_disjoint (d.mono (K.sub_subset l)).disjoint, ok.card l] at o
  --> o : (size A + #Y + #D) % 2 = 0
  rw [fixT, sweep] at z ⊢
  simp only [e, show 2 * (b / 2) + (size A + m) % 2 = b by omega, once_eq] at z ⊢
  replace z := (ite_ne_right_iff.1 z).1
  --> z : w A m (i % 16) = true ∧ m < 160  ⊢ (long)
  rw [if_pos z]
  refine foldU_induct _ (fun _ => Bnd _ _ _) (c l Y D d u v) fun x _ r a => iteInduction (fun t => a.min ?_) fun _ => a
  --> x : ℕ;  x✝ : x < 10;  r : ℕ;  a : Bnd ((K.sub A).set ∪ Y) D K.set r
  --> t : Has A x ∧ (A % pow2 x = 0 ∨ 4 < d✝)
  --> ⊢ Bnd ((K.sub A).set ∪ Y) D K.set (S (fun A m b => if m₀ ≤ m ∧ β₀ ≤ b / 2 ∧ b / 2 < β₀ + 16 ∧ (if 16384 * (m - m₀) + 16 * A + (b / 2 - β₀) < i then fixT (sweep S w d✝ m₀ β₀) (16384 * (m - m₀) + 16 * A + (b / 2 - β₀)) else 0) ≠ 0 then if 16384 * (m - m₀) + 16 * A + (b / 2 - β₀) < i then fixT (sweep S w d✝ m₀ β₀) (16384 * (m - m₀) + 16 * A + (b / 2 - β₀)) else 0 else lim (size A + m) b) A x m b)
  refine h _ A x m b l t.1 ⟨p.2.1, p.1, z.2⟩ (fun A m b l a => iteInduction (fun ⟨p, q, r, s⟩ => ?_) fun _ => c l) Y D d u v
  --> l✝ : bits A✝ ⊆ bits K.m
  --> p✝ : m✝ ≤ M ∧ m₀ ≤ m✝ ∧ β₀ ≤ b✝ / 2 ∧ b✝ / 2 < β₀ + 16 ∧ 16384 * (m✝ - m₀) + 16 * A✝ + (b✝ / 2 - β₀) = i
  --> e : i / 16 % 1024 = A✝ ∧ i / 16384 + m₀ = m✝ ∧ i % 16 + β₀ = b✝ / 2;  u : #Y = m✝;  v : #D = b✝
  --> o : (size A✝ + #Y + #D) % 2 = 0;  z : w A✝ m✝ (i % 16) = true ∧ m✝ < 160
  --> a✝ : Bnd ((K.sub A✝).set ∪ Y) D K.set r✝;  t : Has A✝ x ∧ (A✝ % pow2 x = 0 ∨ 4 < d✝);  a : m ≤ M
  --> x✝ : m₀ ≤ m ∧ β₀ ≤ b / 2 ∧ b / 2 < β₀ + 16 ∧ (if 16384 * (m - m₀) + 16 * A + (b / 2 - β₀) < i then fixT (sweep S w d✝ m₀ β₀) (16384 * (m - m₀) + 16 * A + (b / 2 - β₀)) else 0) ≠ 0
  --> p : m₀ ≤ m;  q : β₀ ≤ b / 2;  r : b / 2 < β₀ + 16
  --> s : (if 16384 * (m - m₀) + 16 * A + (b / 2 - β₀) < i then fixT (sweep S w d✝ m₀ β₀) (16384 * (m - m₀) + 16 * A + (b / 2 - β₀)) else 0) ≠ 0
  --> ⊢ Good g (K.sub A) K.set m b …
  have ⟨s, t⟩ := ite_ne_right_iff.1 s
  --> s : 16384 * (m - m₀) + 16 * A + (b / 2 - β₀) < i
  --> t : fixT (sweep S w d✝ m₀ β₀) (16384 * (m - m₀) + 16 * A + (b / 2 - β₀)) ≠ 0
  rw [if_pos s]; /-> ⊢ Good g (K.sub A) K.set m b (fixT (sweep S w d✝ m₀ β₀) (16384 * (m - m₀) + 16 * A + (b / 2 - β₀))) -/ exact ih _ s l ⟨a, p, q, r, rfl⟩ t

theorem Grown.solve [Fact Checks] (h : Grown K n) (z : solve K n g M r β₀ = 0) (l : β₀ ≤ b / 2 ∧ b / 2 < β₀ + 16) (p : plan r (b / 2) = g) :
    Good g K K.set M b (entry r (b / 2) - 1) := by
  obtain ⟨β, e⟩ := Nat.exists_eq_add_of_le' l.1
  --> β : ℕ;  e : b / 2 = β + β₀
  have has {P : ℕ → Prop} [DecidablePred P] (p : P β) : Has (∑ β ∈ .range 16, if P β then pow2 β else 0) β := by
    simp only [has_iff, ← sum_filter, pow2_eq]; rw [bits_eq.2 rfl]; /-> ⊢ β ∈ {a ∈ Finset.range 16 | P a} -/ exact mem_filter.2 ⟨mem_range.2 (by omega), p⟩
  have ne {m} (a : Has m β) : m ≠ 0 := bits_eq_empty.not.1 (ne_empty_of_mem a)
  rw [e] at p ⊢
  --> p : plan r (β + β₀) = g  ⊢ Good g K K.set M b (entry r (β + β₀) - 1)
  refine by_contra fun no => ne ?_ z
  --> no : ¬Good g K K.set M b (entry r (β + β₀) - 1)  ⊢ Has (Occ.solve K n g M r β₀) β
  unfold Occ.solve; extract_lets all m₀ w N Z _ E E₁ P fine S last
  --> all m₀ w N : ℕ;  Z E✝ : ℕ → ℕ;  E : ℕ → ℕ → ℕ;  E₁ P fine : ℕ → ℕ
  --> S : ℕ → (ℕ → ℕ) → (ℕ → ℕ → ℕ → ℕ) → ℕ → ℕ → ℕ → ℕ → ℕ;  last : ℕ  ⊢ (long)
  refine iteInduction (motive := (Has · β)) (fun _ => has p) fun o => ?_
  --> o : ¬(all = 0 ∨ M ≠ 0 ∧ 5 < n)  ⊢ (long)
  rw [flip, once_eq]; refine foldU_induct 5 (fun _ m => Has m β) (has p) fun t _ todo ih => ?_
  --> t : ℕ;  x✝ : t < 5;  todo : ℕ;  ih : Has todo β  ⊢ (long)
  refine iteInduction (motive := (Has · β)) (absurd · (ne ih)) fun _ => ?_
  --> x✝ : ¬todo = 0  ⊢ (long)
  refine has ⟨ih, fun ⟨z, a⟩ => no fun Y D c u v => .mono ?_ (Nat.le_sub_one_of_lt a)⟩
  --> z : memoRec (last + 16) (sweep (S t (memo (768 * fine t) fun e => have B := e / 8 / 3 % 32; have k := 2 * (e / 8 % 3) + 4; have m := M - e / 8 / 3 / 32; if 0 < B ∧ B < w ∧ 1 < e % 8 ∧ e % 8 ≤ min m (k - size B) then fineCapOf K n g B k (e % 8) m else 2 ^ 62)) (worth K n (2 * t) todo M) (2 * t) m₀ β₀) (last + β) ≠ 0
  --> a : memoRec (last + 16) (sweep (S t (memo (768 * fine t) fun e => have B := e / 8 / 3 % 32; have k := 2 * (e / 8 % 3) + 4; have m := M - e / 8 / 3 / 32; if 0 < B ∧ B < w ∧ 1 < e % 8 ∧ e % 8 ≤ min m (k - size B) then fineCapOf K n g B k (e % 8) m else 2 ^ 62)) (worth K n (2 * t) todo M) (2 * t) m₀ β₀) (last + β) < entry r (β + β₀)
  --> Y D : Finset Pt;  c : Clear g K.set Y;  u : #Y = M;  v : #D = b
  --> ⊢ Bnd (K.set ∪ Y) D K.set (memoRec (last + 16) (sweep (S t (memo (768 * fine t) fun e => have B := e / 8 / 3 % 32; have k := 2 * (e / 8 % 3) + 4; have m := M - e / 8 / 3 / 32; if 0 < B ∧ B < w ∧ 1 < e % 8 ∧ e % 8 ≤ min m (k - size B) then fineCapOf K n g B k (e % 8) m else 2 ^ 62)) (worth K n (2 * t) todo M) (2 * t) m₀ β₀) (last + β))
  refine sweep_good h.ok (fun get A x m b l a r t Y D c u v => ?_) le_rfl ⟨le_rfl, (ite_le_sup ..).trans (Nat.max_zero _).le, by omega⟩ z Y D c u v
  --> z✝ : Occ.solve K n g M r✝ β₀ = 0;  l✝ : β₀ ≤ b✝ / 2 ∧ b✝ / 2 < β₀ + 16;  p : plan r✝ (β + β₀) = g
  --> e : b✝ / 2 = β + β₀;  no : ¬Good g K K.set M b✝ (entry r✝ (β + β₀) - 1);  x✝² : t✝ < 5
  --> z : memoRec (last + 16) (sweep (S t✝ (memo (768 * fine t✝) …)) (worth K n (2 * t✝) todo M) (2 * t✝) m₀ β₀) (last + β) ≠ 0
  --> a✝ : memoRec (last + 16) (sweep (S t✝ (memo (768 * fine t✝) fun e => have B := e / 8 / 3 % 32; have k := 2 * (e / 8 % 3) + 4; have m := M - e / 8 / 3 / 32; if 0 < B ∧ B < w ∧ 1 < e % 8 ∧ e % 8 ≤ min m (k - size B) then fineCapOf K n g B k (e % 8) m else 2 ^ 62)) (worth K n (2 * t✝) todo M) (2 * t✝) m₀ β₀) (last + β) < entry r✝ (β + β₀)
  --> c✝ : Clear g K.set Y✝;  u✝ : #Y✝ = M;  v✝ : #D✝ = b✝;  get : ℕ → ℕ → ℕ → ℕ;  A x m : ℕ
  --> l : bits A ⊆ bits K.m;  a : x ∈ bits A;  r : (if n = 1 then M else 0) ≤ m ∧ m ≤ M ∧ m < 160
  --> t : ∀ (A m b : ℕ), bits A ⊆ bits K.m → m ≤ M → Good g (K.sub A) K.set m b (get A m b);  u : #Y = m
  --> ⊢ Bnd ((K.sub A).set ∪ Y) D K.set (S t✝ (memo (768 * fine t✝) …) get A x m b)
  subst u v
  --> e : b / 2 = β + β₀;  no : ¬Good g K K.set M b (entry r✝ (β + β₀) - 1);  u : #Y✝ = M;  v : #D✝ = b
  --> r : (if n = 1 then M else 0) ≤ #Y ∧ #Y ≤ M ∧ #Y < 160
  --> ⊢ Bnd ((K.sub A).set ∪ Y) D K.set (S t✝ … get A x (#Y) #D)
  have s := h.mem.1 (l a); have := h.le
  --> s : x < n;  this : 0 < n ∧ n ≤ 10
  refine Setup.step (F := K.sub A) ⟨h.ok.sub l (bits_eq_empty.not.1 (ne_empty_of_mem a)), a, K.sub_subset l, c, r.2.2,
    fun k i B b z => ?_, fun k i B b p z => iteInduction (fun f => ?_) fun _ => min_le_right .., h.view c s l fun i u => ?_, fun A m b a i => t A m b (a.trans l) (i.trans r.2.1)⟩
  --> e : b✝ / 2 = β + β₀;  no : ¬Good g K K.set M b✝ (entry r✝ (β + β₀) - 1);  v : #D✝ = b✝;  k : ℕ
  --> i : k < 3;  B : ℕ;  b : bits B ⊆ bits (K.sub A).m;  z : B ≠ 0
  --> ⊢ ∑ C with K.set ∩ C = ((K.sub A).sub B).set, head (2 * k + 4) C ≤ E k B ∧ ∑ C with K.set ∩ C = ((K.sub A).sub B).set, head (2 * k + 4) C * #(Y ∩ C) ≤ E₁ (96 * (#Y - m₀) + (3 * B + k))
  · replace b := b.trans l
    --> b : bits B ⊆ bits K.m
    refine (h.masses (N := N) c ⟨le_add_self, fun _ => ⟨by omega, ?_⟩⟩ k i B b z).imp_right fun t => ?_
    --> x✝ : #Y ≠ 0  ⊢ 2 ^ n * 441 + K.m ≤ N
    · simp only [N, w, pow2_eq]; /-> ⊢ 2 ^ n * 441 + K.m ≤ (if M = 0 then 0 else 2 ^ n * 441) + K.m -/ rw [if_neg (by omega)]
    --> x✝² : t✝¹ < 5
    --> z✝ : memoRec (last + 16) (sweep (S t✝¹ (memo (768 * fine t✝¹) fun e => have B := e / 8 / 3 % 32; have k := 2 * (e / 8 % 3) + 4; have m := M - e / 8 / 3 / 32; if 0 < B ∧ B < w ∧ 1 < e % 8 ∧ e % 8 ≤ min m (k - size B) then fineCapOf K n g B k (e % 8) m else 2 ^ 62)) (worth K n (2 * t✝¹) todo M) (2 * t✝¹) m₀ β₀) (last + β) ≠ 0
    --> a✝ : memoRec (last + 16) (sweep (S t✝¹ (memo (768 * fine t✝¹) …)) (worth K n (2 * t✝¹) todo M) (2 * t✝¹) m₀ β₀) (last + β) < entry r✝ (β + β₀)
    --> t : ∑ C with K.set ∩ C = (K.sub B).set, head (2 * k + 4) C * #(Y ∩ C) ≤ (fun k B => top (fun j => (fun k B => fixT (sieve n N fun c => keyWith K n g (c / pow2 n) (c % pow2 n)) (33 * (N - B) + (3 * n + k))) k (pow2 n * (j + 1) + B)) #Y) k B
    --> ⊢ ∑ C with K.set ∩ C = ((K.sub A).sub B).set, head (2 * k + 4) C * #(Y ∩ C) ≤ E₁ (96 * (#Y - m₀) + (3 * B + k))
    obtain e | e := eq_or_ne #Y 0; /-> e : #Y = 0 -/ simp [card_eq_zero.1 e]
    --> e : #Y ≠ 0
    have : B < 32 := (h.sub.1 b).trans_le (Nat.pow_le_pow_right two_pos (show n ≤ 5 by omega))
    simp only [E₁, memo_eq]
    --> ⊢ … ≤ if (96 * (#Y - m₀) + (3 * B + k)) / 3 % 32 < w then top (fun j => E ((96 * (#Y - m₀) + (3 * B + k)) % 3) (w * (j + 1) + (96 * (#Y - m₀) + (3 * B + k)) / 3 % 32)) ((96 * (#Y - m₀) + (3 * B + k)) / 96 + m₀) else 0
    generalize e : 96 * (#Y - m₀) + (3 * B + k) = j
    --> j : ℕ;  e : 96 * (#Y - m₀) + (3 * B + k) = j
    --> ⊢ … ≤ if j / 3 % 32 < w then top (fun j_1 => E (j % 3) (w * (j_1 + 1) + j / 3 % 32)) (j / 96 + m₀) else 0
    simp only [show j / 3 % 32 = B ∧ j % 3 = k ∧ j / 96 + m₀ = #Y by clear * - e this i r; /-> b : ℕ -/ omega]
    --> ⊢ … ≤ if B < w then top (fun j => E k (w * (j + 1) + B)) #Y else 0
    exact t.trans (if_pos ((h.sub.1 b).trans_eq (pow2_eq n).symm)).ge
  --> e : b✝ / 2 = β + β₀;  no : ¬Good g K K.set M b✝ (entry r✝ (β + β₀) - 1);  v : #D✝ = b✝;  k : ℕ
  --> i : k < 3;  B : ℕ;  b : bits B ⊆ bits (K.sub A).m;  p : ℕ;  z : p < 7;  f : M - #Y < fine t✝
  --> ⊢ Capped (∑ X ∈ powersetCard (p + 1) Y, marg (2 * k + 4) (((K.sub A).sub B).set ∪ X)) (memo (768 * fine t✝) (fun e => …) (8 * (3 * (32 * (M - #Y) + B) + k) + (p + 1)))
  · have u : n ≤ 5 := by have := (ite_ne_right_iff.1 f.ne_zero).1; /-> this : t✝ = 4 ∧ β₀ = 0 ∧ 8 < n + M ∧ 0 < M ∧ M < 22 -/ omega
    simp only [memo_eq, Tab.div_mod (Nat.add_lt_add_right z 1), Tab.div_mod i, Nat.sub_sub_self r.2.1,
      Tab.div_mod (show B < 32 from (h.sub.1 (b.trans l)).trans_le (Nat.pow_le_pow_right two_pos u))]
    --> ⊢ Capped … (if 0 < B ∧ B < w ∧ 1 < p + 1 ∧ p + 1 ≤ min (#Y) (2 * k + 4 - size B) then fineCapOf K n g B (2 * k + 4) (p + 1) #Y else 2 ^ 62)
    exact iteInduction (fun _ => h.fine c (by omega) (b.trans l)) fun _ => min_le_right ..
  --> i : ℕ;  u : i < 36  ⊢ P (360 * (#Y - m₀) + (36 * x + i)) = Occ.view K n g x (#Y) i
  simp only [P, memo_eq]
  --> ⊢ (if (360 * (#Y - m₀) + (36 * x + i)) / 36 % 10 < n then Occ.view K n g ((360 * (#Y - m₀) + (36 * x + i)) / 36 % 10) ((360 * (#Y - m₀) + (36 * x + i)) / 360 + m₀) ((360 * (#Y - m₀) + (36 * x + i)) % 36) else 0) = Occ.view K n g x (#Y) i
  generalize e : 360 * (#Y - m₀) + (36 * x + i) = j
  --> j : ℕ;  e : 360 * (#Y - m₀) + (36 * x + i) = j
  --> ⊢ (if j / 36 % 10 < n then Occ.view K n g (j / 36 % 10) (j / 360 + m₀) (j % 36) else 0) = Occ.view K n g x (#Y) i
  simp only [show j / 36 % 10 = x ∧ j % 36 = i ∧ j / 360 + m₀ = #Y by clear * - e this u r s; omega, if_pos s]

end
end MC.Occ
end

section -- Occ.Search
/-! Every set of ends is one of the checked cases, so the claims improve themselves. -/

namespace MC.Occ
open Dimer Dimer.CC Finset Ex
noncomputable section

theorem exists_gap {L g : ℕ} [NeZero L] {S : Finset (ZMod L)} (n : S.Nonempty) (l : #S * g < L) : ∃ s ∈ S, ∀ d : ℤ, -g ≤ d ∧ d < 0 → s + d ∉ S := by
  obtain ⟨s, m⟩ := n
  --> s : ZMod L;  m : s ∈ S
  contrapose! l
  --> l : ∀ s ∈ S, ∃ d, (-↑g ≤ d ∧ d < 0) ∧ s + ↑d ∈ S  ⊢ L ≤ #S * g
  have (n : ℕ) : ∃ t ∈ S, ∃ j < g, t + j = s - n := by
    induction n with
    --> ⊢ ∃ t ∈ S, ∃ j < g, t + ↑j = s - ↑0
    | zero => exact ⟨s, m, 0, (l s m).elim fun _ h => by omega, by simp⟩
    | succ n ih =>
      --> ih : ∃ t ∈ S, ∃ j < g, t + ↑j = s - ↑n  ⊢ ∃ t ∈ S, ∃ j < g, t + ↑j = s - ↑(n + 1)
      obtain ⟨t, m, _ | j, a, e⟩ := ih
      --> t : ZMod L;  m : t ∈ S;  a : 0 < g;  e : t + ↑0 = s - ↑n
      · obtain ⟨d, a, m⟩ := l t m
        --> d : ℤ;  a : -↑g ≤ d ∧ d < 0;  m : t + ↑d ∈ S
        obtain ⟨j, rfl⟩ := Int.eq_negSucc_of_lt_zero a.2
        --> j : ℕ;  a : -↑g ≤ Int.negSucc j ∧ Int.negSucc j < 0;  m : t + ↑(Int.negSucc j) ∈ S
        exact ⟨_, m, j, by omega, by push_cast at *; /-> e : t + 0 = s - ↑n;  m : t + -(↑j + 1) ∈ S  ⊢ t + -(↑j + 1) + ↑j = s - (↑n + 1) -/ linear_combination e⟩
      --> t : ZMod L;  m : t ∈ S;  j : ℕ;  a : j + 1 < g;  e : t + ↑(j + 1) = s - ↑n
      · exact ⟨t, m, j, by omega, by push_cast at *; /-> e : t + (↑j + 1) = s - ↑n  ⊢ t + ↑j = s - (↑n + 1) -/ linear_combination e⟩
  simpa using card_le_card_of_surjOn (s := S ×ˢ range g) (t := univ) (fun p => p.1 + p.2) fun u _ => by simpa [and_assoc] using this (s - u).val

variable [World] {S X Y B : Finset Pt} {a b g i n e r t u o : ℕ} {K : Fig} {x v : Pt}

theorem exists_corner (n : X.Nonempty) (l : #X * g < World.L) (e : g < 7) : ∃ x ∈ X, ∀ d, Near g d → x + wrap d ∈ X → d = 0 := by
  obtain ⟨y, m, a⟩ := exists_gap (g := g) (n.image Prod.snd) (by grw [card_image_le]; /-> ⊢ #X * g < World.L -/ exact l)
  --> y : ZMod World.L;  m : y ∈ image Prod.snd X
  --> a : ∀ (d : ℤ), -↑g ≤ d ∧ d < 0 → y + ↑d ∉ image Prod.snd X
  obtain ⟨x, m, b⟩ := exists_gap (g := g) ((filter_nonempty_iff.2 (mem_image.1 m)).image Prod.fst) (by grw [card_image_le, card_filter_le]; exact l)
  --> x : ZMod World.L;  m : x ∈ image Prod.fst ({a ∈ X | a.2 = y})
  --> b : ∀ (d : ℤ), -↑g ≤ d ∧ d < 0 → x + ↑d ∉ image Prod.fst ({a ∈ X | a.2 = y})
  refine ⟨(x, y), by simpa using m, fun d n h => ?_⟩
  --> d : Plane;  n : Near g d;  h : (x, y) + wrap d ∈ X
  replace a := mt (a d.2) (· (mem_image_of_mem _ h))
  --> a : ¬(-↑g ≤ d.2 ∧ d.2 < 0)
  replace b (e : d.2 = 0) := mt (b d.1) (· (by simpa [wrap_apply, e] using h))
  --> b : d.2 = 0 → ¬(-↑g ≤ d.1 ∧ d.1 < 0)
  rw [Near, if_pos e] at n; /-> n : -↑g ≤ d.2 ∧ d.2 < 0 ∨ d.2 = 0 ∧ -↑g ≤ d.1 ∧ d.1 ≤ 0 -/ ext <;> dsimp <;> omega

def Closed (g : ℕ) (S X : Finset Pt) : Prop := S ⊆ X ∧ Clear g S (X \ S)

theorem Closed.refl (g X) : Closed g X X := by simp [Closed, Clear]

theorem Closed.trans (h : Closed g S X) (k : Closed g X Y) : Closed g S Y :=
  ⟨h.1.trans k.1, fun x m d n => by have := h.2 x m d n; have := k.2 x (h.1 m) d n; /-> this✝ : x + wrap d ∉ X \ S;  this : x + wrap d ∉ Y \ X  ⊢ x + wrap d ∉ Y \ S -/ simp_all⟩

theorem Closed.compl (h : Closed g S X) (l : 7 ≤ g) : Closed g (X \ S) X := ⟨sdiff_subset, fun x m d n a =>
  h.2 _ ((Finset.sdiff_sdiff_eq_self h.1).le a) (-d) (n.turn l 3) (by simpa using m)⟩

theorem Closed.mov (h : Closed g S X) (l : 7 ≤ g ∨ o = 0) (v) : Closed g (S.image (mov o v)) (X.image (mov o v)) := by
  refine ⟨image_subset_image h.1, forall_mem_image.2 fun x m d n a => h.2 x m (turn (inv8 o) d) (l.elim (n.turn · _) (· ▸ n)) ?_⟩
  --> x : ZMod World.L × ZMod World.L;  m : x ∈ S;  d : Plane;  n : Near g d
  --> a : (MC.mov o v) x + wrap d ∈ image (⇑(MC.mov o v)) X \ image (⇑(MC.mov o v)) S
  --> ⊢ x + wrap (turn (inv8 o) d) ∈ X \ S
  rw [← (MC.mov o v).injective.mem_finset_image, image_sdiff _ _ (Equiv.injective _)]
  --> ⊢ (MC.mov o v) (x + wrap (turn (inv8 o) d)) ∈ image (⇑(MC.mov o v)) X \ image (⇑(MC.mov o v)) S
  simpa only [mov_apply, turn_add, wrap_turn, turn_inv, add_right_comm _ v] using a

def Decided (g : ℕ) (K : Fig) (S : Finset Pt) (t : ℕ) : Prop := ∀ s < t, Near g (move s) → wrap (K.next s) ∉ S \ K.set

theorem Decided.get {d} (h : Decided g K S t) (l : 7 ≤ g) (a : i < t / 9) (n : Near g d) : wrap (K.pos i + d) ∉ S \ K.set := by
  obtain ⟨s, rfl, rfl⟩ : ∃ s, s / 9 = i ∧ move s = d := ⟨9 * i + (d.1 + 3 * d.2 + 4).toNat, by rw [move]; /-> ⊢ (9 * i + (d.1 + 3 * d.2 + 4).toNat) / 9 = i ∧ (↑(9 * i + (d.1 + 3 * d.2 + 4).toNat) % 3 - 1, ↑(9 * i + (d.1 + 3 * d.2 + 4).toNat) / 3 % 3 - 1) = d -/ plane [n.within l]⟩
  --> ⊢ wrap (K.pos (s / 9) + move s) ∉ S \ K.set
  exact h s (by omega) n

theorem Grown.search (h : Grown K n) (l : 7 ≤ g ∧ g < 9 ∧ #S + 6 ≤ 2 * g) (s : K.set ⊆ S) (d : Decided g K S (91 - e))
    (z : ∀ task < 251, ¬(5 ≤ n ∧ u % 251 ≠ task) → search e K.xs K.ys (16 * u + n) g task = 0) :
    ∃ K n, Grown K n ∧ Closed g K.set S ∧ visit K n g = 0 := by
  induction e generalizing K n u with | zero => cases z (u % 251) (by omega) (by omega) | succ e ih =>
  --> ih : ∀ {n u : ℕ} {K : Fig}, Grown K n → K.set ⊆ S → Decided g K S (91 - e) → (∀ task < 251, ¬(5 ≤ n ∧ u % 251 ≠ task) → Occ.search e K.xs K.ys (16 * u + n) g task = 0) → ∃ K n, Grown K n ∧ Closed g K.set S ∧ visit K n g = 0
  --> d : Decided g K S (91 - (e + 1))
  --> z : ∀ task < 251, ¬(5 ≤ n ∧ u % 251 ≠ task) → Occ.search (e + 1) K.xs K.ys (16 * u + n) g task = 0
  simp +contextual only [Occ.search, Tab.div_mod (h.le.2.trans_lt (show 10 < 16 by decide)), pow2_eq, ← h.mask, Nat.add_sub_cancel, show Fig.mk K.xs K.ys K.m = K from rfl, ↓reduceIte] at z
  --> z : ∀ task < 251, ¬(5 ≤ n ∧ u % 251 ≠ task) → (if 9 * n ≤ 90 - e ∨ 2 * g ≤ n + 6 then if u % 251 = task then visit K n g else 0 else Occ.search e K.xs K.ys (16 * u + n) g task + if fresh K n g (90 - e) = true then Occ.search e (grow K n (90 - e) 0) (grow K n (90 - e) 1) ((16 * if 5 ≤ n then u else 91 * u + (90 - e)) + (n + 1)) g task else 0) = 0
  rw [Nat.add_sub_add_right 90 1] at d
  --> d : Decided g K S (90 - e)
  generalize f : 90 - e = t at d z
  --> t : ℕ;  f : 90 - e = t;  d : Decided g K S t
  --> z : ∀ task < 251, ¬(5 ≤ n ∧ u % 251 ≠ task) → (if 9 * n ≤ t ∨ 2 * g ≤ n + 6 then … else … + if fresh K n g t = true then Occ.search e (grow K n t 0) (grow K n t 1) ((16 * if 5 ≤ n then u else 91 * u + t) + (n + 1)) g task else 0) = 0
  by_cases a : 9 * n ≤ t ∨ 2 * g ≤ n + 6 <;> simp only [a, ↓reduceIte] at z
  --> a : 9 * n ≤ t ∨ 2 * g ≤ n + 6
  --> z : ∀ task < 251, ¬(5 ≤ n ∧ u % 251 ≠ task) → (if u % 251 = task then visit K n g else 0) = 0
  · refine ⟨K, n, h, ?_, (if_pos rfl).symm.trans (z (u % 251) (by omega) (by omega))⟩
    --> ⊢ Closed g K.set S
    obtain a | a := a
    --> a : 9 * n ≤ t
    · exact ⟨s, forall_mem_image.2 fun i m _ n => map_add wrap _ _ ▸ d.get l.1 (by have := h.mem.1 m; omega) n⟩
    --> a : 2 * g ≤ n + 6
    · exact eq_of_subset_of_card_le s (by rw [h.card]; omega) ▸ .refl ..
  --> a : ¬(9 * n ≤ t ∨ 2 * g ≤ n + 6);  z : ∀ task < 251, ¬(5 ≤ n ∧ u % 251 ≠ task) → (… + …) = 0
  by_cases m : Near g (move t) → wrap (K.next t) ∉ S \ K.set
  --> m : Near g (move t) → wrap (K.next t) ∉ S \ K.set
  · exact ih h s (fun s a => (show s < t ∨ s = t by omega).elim (d s) (· ▸ m)) fun i a b => Nat.eq_zero_of_add_eq_zero_right (z i a b)
  --> m : ¬(Near g (move t) → wrap (K.next t) ∉ S \ K.set)
  rw [Classical.not_imp, not_not] at m
  --> m : Near g (move t) ∧ wrap (K.next t) ∈ S \ K.set
  have p := sdiff_subset m.2
  --> p : wrap (K.next t) ∈ S
  have c : blocked K (t / 9) g (K.next t) = 0 ∧ blocked K n 0 (K.next t) = 0 := by
    refine ⟨blocked_iff.2 fun i a n => d.get l.1 a n (by rw [add_sub_cancel]; exact m.2), h.free (fun x a d n => ?_) m.2⟩
    --> h : Grown K n✝;  a✝ : ¬(9 * n✝ ≤ t ∨ 2 * g ≤ n✝ + 6)
    --> z : ∀ task < 251, ¬(5 ≤ n✝ ∧ u % 251 ≠ task) → (Occ.search e K.xs K.ys (16 * u + n✝) g task + if fresh K n✝ g t = true then Occ.search e (grow K n✝ t 0) (grow K n✝ t 1) ((16 * if 5 ≤ n✝ then u else 91 * u + t) + (n✝ + 1)) g task else 0) = 0
    --> x : Pt;  a : x ∈ K.set;  d : Plane;  n : Near 0 d  ⊢ x + wrap d ∉ S \ K.set
    simp [show d = 0 by unfold Near at n; plane [n], a]
  simp only [if_pos (show fresh K n g t from decide_eq_true ⟨m.1, c⟩)] at z
  --> z : ∀ task < 251, ¬(5 ≤ n ∧ u % 251 ≠ task) → … + … = 0
  have w (i) (r : i < n) : Within n (K.next t - K.pos i) := by rw [Fig.next]; /-> ⊢ Within n (K.pos (t / 9) + move t - K.pos i) -/ plane [m.1.within l.1, h.near (i := t / 9) (by omega) r]
  have k : n < 10 := by omega
  have v : Short (K.next t - K.pos 0) := by plane [w 0 h.le.1]
  have j : (K.push n _).set = insert _ K.set := h.set_push k v le_rfl
  --> j : (K.push n (K.next t)).set = insert (wrap (K.next t)) K.set
  refine ih ⟨h.mask_push, by omega, h.ok_push (by omega) v c.2 w, by rw [h.pos_push k v, if_neg h.le.1.ne, h.root]⟩ (j ▸ insert_subset p s)
    (fun s r n => ?_) fun i a b => Nat.eq_zero_of_add_eq_zero_left (z i a fun c => b ⟨by omega, by rw [if_pos c.1]; /-> i : ℕ;  a : i < 251;  b : ¬(5 ≤ n + 1 ∧ (if 5 ≤ n then u else 91 * u + t) % 251 ≠ i);  c : 5 ≤ n ∧ u % 251 ≠ i  ⊢ u % 251 ≠ i -/ exact c.2⟩)
  --> h : Grown K n✝;  a : ¬(9 * n✝ ≤ t ∨ 2 * g ≤ n✝ + 6)
  --> c : blocked K (t / 9) g (K.next t) = 0 ∧ blocked K n✝ 0 (K.next t) = 0
  --> z : ∀ task < 251, ¬(5 ≤ n✝ ∧ u % 251 ≠ task) → Occ.search e K.xs K.ys (16 * u + n✝) g task + Occ.search e (grow K n✝ t 0) (grow K n✝ t 1) ((16 * if 5 ≤ n✝ then u else 91 * u + t) + (n✝ + 1)) g task = 0
  --> w : ∀ i < n✝, Within n✝ (K.next t - K.pos i);  k : n✝ < 10
  --> j : (K.push n✝ (K.next t)).set = insert (wrap (K.next t)) K.set;  s : ℕ;  r : s < 91 - e
  --> n : Near g (move s)  ⊢ wrap ((K.push n✝ (K.next t)).next s) ∉ S \ (K.push n✝ (K.next t)).set
  rw [j, Fig.next.eq_1 _ s, h.pos_push k v, if_neg (by omega), sdiff_insert]
  --> ⊢ wrap (K.pos (s / 9) + move s) ∉ (S \ K.set).erase (wrap (K.next t))
  obtain r | rfl : s < t ∨ s = t := by omega
  exacts [mt mem_of_mem_erase (d s r n), notMem_erase _ _]

omit [World] in
theorem visit_zero (h : visit K n g = 0) : test K n g = 0 ∨ ∃ e, score K n (e % n) (e / n) < score K n 0 0 := by
  contrapose! h; have (i : ℕ) : beaten K n (score K n 0 0) i = 0 := Nat.sub_eq_zero_of_le (h.2 i)
  --> h : test K n g ≠ 0 ∧ ∀ (e : ℕ), score K n 0 0 ≤ score K n (e % n) (e / n)  ⊢ visit K n g ≠ 0
  rw [visit, if_pos ⟨Ex.foldU_induct 16 (fun _ r => r = 0) rfl fun _ _ _ e => (if_pos e).trans (this _), sum_eq_zero fun i _ => this i⟩]; /-> ⊢ test K n g ≠ 0 -/ exact h.1

omit [World] in
theorem grown_seed : Grown seed 1 := by
  have : bits seed.m = {0} := bits_pow (i := 0)
  exact ⟨rfl, by decide, ⟨by decide, by decide, by decide, by simp [this], by simp [this, Within]⟩, rfl⟩

theorem seed_set : seed.set = {seed.site 0} := by rw [Fig.set, grown_seed.range]; /-> ⊢ image seed.site (range 1) = {seed.site 0} -/ rfl

theorem exists_root (o) (x : Pt) : ∃ v, mov o v x = seed.site 0 := add_left_surjective ..

theorem card_mov : #(X.image (mov o v)) = #X := card_image_of_injective _ (Equiv.injective _)

attribute [local irreducible] solve entry plan visit search score two

variable [H : Fact Checks] [Fact Tab.Checks] [State] [Ctx] [Claims]

theorem bnd_seed (c : Closed g {x} X) (l : r < 161 ∧ b / 2 < 80) (k : g < 7 ∧ r < 160 ∧ #X = r ∨ g = 8 ∧ r = 160 ∧ #X = 2)
    (p : plan r (b / 2) = g) (e : #B = b) : Bnd X B ∅ (entry r (b / 2) - 1) := by
  obtain ⟨v, t⟩ := exists_root 0 x
  --> v : ZMod World.L × ZMod World.L;  t : (mov 0 v) x = seed.site 0
  replace c := c.mov (.inr rfl) v
  --> c : Closed g (image ⇑(mov 0 v) {x}) (image (⇑(mov 0 v)) X)
  rw [image_singleton, t, ← seed_set] at c
  --> c : Closed g seed.set (image (⇑(mov 0 v)) X)
  refine .of_mov 0 v (union_sdiff_of_subset c.1 ▸ (grown_seed.solve (H.1.2.2.1 r l.1 g (by omega) (b / 32) (by omega) (by omega))
    (by omega) p _ _ c.2 ?_ (card_mov.trans e)).free subset_union_left)
  --> ⊢ #(image (⇑(mov 0 v)) X \ seed.set) = if r = 160 then 1 else r - 1
  rw [card_sdiff_of_subset c.1, card_mov, grown_seed.card]; /-> ⊢ #X - 1 = if r = 160 then 1 else r - 1 -/ split <;> omega

theorem bnd_closed (l : 7 ≤ g ∧ g < 9 ∧ a + 6 ≤ 2 * g ∧ b / 2 < 16) (p : plan a (b / 2) = g) (c : Closed g S X) (m : x ∈ S)
    (e : #X = a ∧ #B = b ∧ #S = t ∧ ∑ y ∈ S, push points 0 (turn o (y - x)) = u) : Bnd X B ∅ (entry a (b / 2) - 1) := by
  induction t using Nat.strong_induction_on generalizing X B S x o u with | _ t fewer =>
  --> fewer : ∀ m < t, ∀ {S X B : Finset Pt} {u o : ℕ} {x : Pt}, Closed g S X → x ∈ S → #X = a ∧ #B = b ∧ #S = m ∧ ∑ y ∈ S, push points 0 (turn o (y - x)) = u → Bnd X B ∅ (entry a (b / 2) - 1)
  induction u using Nat.strong_induction_on generalizing X B S x o with | _ u less =>
  --> less : ∀ m < u, ∀ {S X B : Finset Pt} {o : ℕ} {x : Pt}, Closed g S X → x ∈ S → #X = a ∧ #B = b ∧ #S = t ∧ ∑ y ∈ S, push points 0 (turn o (y - x)) = m → Bnd X B ∅ (entry a (b / 2) - 1)
  obtain ⟨v, r⟩ := exists_root o x
  --> v : ZMod World.L × ZMod World.L;  r : (mov o v) x = seed.site 0
  have q : ∑ y ∈ S.image (mov o v), push points 0 (turn 0 (y - seed.site 0)) = u := by
    simpa only [sum_image (mov o v).injective.injOn, ← r, mov_apply, add_sub_add_right_eq_sub, turn_sub, turn_id] using e.2.2.2
  replace e : #(X.image (mov o v)) = a ∧ #(B.image (mov o v)) = b ∧ #(S.image (mov o v)) = t := by simp only [card_mov, e, and_self]
  replace c := c.mov (o := o) (.inl l.1) v
  --> c : Closed g (image (⇑(mov o v)) S) (image (⇑(mov o v)) X)
  replace m : seed.set ⊆ S.image (mov o v) := by rw [seed_set, ← r]; /-> ⊢ {(mov o v) x} ⊆ image (⇑(mov o v)) S -/ exact singleton_subset_iff.2 (mem_image_of_mem _ m)
  refine .of_mov o v ?_
  --> ⊢ Bnd (image (⇑(mov o v)) X) (image (⇑(mov o v)) B) ∅ (entry a (b / 2) - 1)
  generalize X.image (mov o v) = X, B.image (mov o v) = B, S.image (mov o v) = S at c e q m
  --> X B S : Finset (ZMod World.L × ZMod World.L);  c : Closed g S X;  e : #X = a ∧ #B = b ∧ #S = t
  --> q : ∑ y ∈ S, push points 0 (turn 0 (y - seed.site 0)) = u;  m : seed.set ⊆ S
  --> ⊢ Bnd X B ∅ (entry a (b / 2) - 1)
  have k := card_sdiff_add_card_eq_card c.1
  --> k : #(X \ S) + #S = #X
  obtain ⟨K, n, h, d, z⟩ := grown_seed.search (S := S) (g := g) (e := 91) (u := 0) (by omega) m nofun fun i a _ => by
    --> l : 7 ≤ g ∧ g < 9 ∧ a✝ + 6 ≤ 2 * g ∧ b / 2 < 16;  p : plan a✝ (b / 2) = g
    --> fewer : ∀ m < t, ∀ {S X B : Finset Pt} {u o : ℕ} {x : Pt}, Closed g S X → x ∈ S → #X = a✝ ∧ … → Bnd X B ∅ (entry a✝ (b / 2) - 1)
    --> less : ∀ m < u, ∀ {S X B : Finset Pt} {o : ℕ} {x : Pt}, Closed g S X → x ∈ S → #X = a✝ ∧ … → Bnd X B ∅ (entry a✝ (b / 2) - 1)
    --> e : #X = a✝ ∧ #B = b ∧ #S = t;  i : ℕ;  a : i < 251;  x✝ : ¬(5 ≤ 1 ∧ 0 % 251 ≠ i)
    --> ⊢ search 91 seed.xs seed.ys (16 * 0 + 1) g i = 0
    simpa only [Tab.div_mod (show g - 7 < 2 by omega), Nat.sub_add_cancel l.1] using H.1.2.1 (2 * i + (g - 7)) (by omega)
  --> K : Fig;  n : ℕ;  h : Grown K n;  d : Closed g K.set S;  z : visit K n g = 0
  have mem {i} (a : i < n) : K.site i ∈ K.set := mem_image_of_mem _ (h.mem.2 a)
  obtain s | rfl := d.1.ssubset_or_eq
  --> s : K.set ⊂ S
  · exact fewer _ (e.2.2 ▸ card_lt_card s) (o := 0) (d.trans c) (mem h.le.1) ⟨e.1, e.2.1, rfl, rfl⟩
  --> S : Finset Pt;  c : Closed g K.set X;  e : #X = a ∧ #B = b ∧ #K.set = t
  --> q : ∑ y ∈ K.set, push points 0 (turn 0 (y - seed.site 0)) = u;  m : seed.set ⊆ K.set
  --> k : #(X \ K.set) + #K.set = #X;  d : Closed g K.set K.set
  by_cases s : 0 < #(X \ K.set) ∧ #(X \ K.set) < t
  --> s : 0 < #(X \ K.set) ∧ #(X \ K.set) < t
  · exact (card_pos.1 s.1).elim fun x m => fewer _ s.2 (o := 0) (c.compl l.1) m ⟨e.1, e.2.1, rfl, rfl⟩
  --> s : ¬(0 < #(X \ K.set) ∧ #(X \ K.set) < t)
  have := h.card
  --> this : #K.set = n
  obtain z | ⟨j, z⟩ := visit_zero z
  --> z : test K n g = 0
  · replace z := ite_eq_right_iff.1 (sum_eq_zero_iff.1 z a (mem_range.2 (by omega))) (by omega)
    --> z : solve K n g (a - n) a 0 = 0
    exact union_sdiff_of_subset c.1 ▸ (h.solve z (by omega) p _ _ c.2 (by omega) e.2.1).free subset_union_left
  --> j : ℕ;  z : score K n (j % n) (j / n) < score K n 0 0
  have sc {i} (a : i < n) (o) : ∑ y ∈ K.set, push points 0 (turn o (y - K.site i)) = score K n i o := by
    rw [h.sum, score]; /-> ⊢ ∑ i_1 ∈ range n, push points 0 (turn o (K.site i_1 - K.site i)) = ∑ i_1 ∈ range n, points (codeOf (turn o (K.pos i_1 - K.pos i))) -/ exact sum_congr rfl fun j l => h.push_turn (mem_range.1 l) a o _ (zero_add _)
  have a := j.mod_lt h.le.1
  --> l : 7 ≤ g ∧ g < 9 ∧ a✝ + 6 ≤ 2 * g ∧ b / 2 < 16;  p : plan a✝ (b / 2) = g
  --> fewer : ∀ m < t, ∀ {S X B : Finset Pt} {u o : ℕ} {x : Pt}, Closed g S X → x ∈ S → #X = a✝ ∧ … → Bnd X B ∅ (entry a✝ (b / 2) - 1)
  --> less : ∀ m < u, ∀ {S X B : Finset Pt} {o : ℕ} {x : Pt}, Closed g S X → x ∈ S → #X = a✝ ∧ … → Bnd X B ∅ (entry a✝ (b / 2) - 1)
  --> e : #X = a✝ ∧ #B = b ∧ #K.set = t;  a : j % n < n  ⊢ Bnd X B ∅ (entry a✝ (b / 2) - 1)
  exact less _ (z.trans_eq (by rw [← sc h.le.1, Fig.site, h.root]; exact q)) c (mem a) ⟨e.1, e.2.1, e.2.2, sc a _⟩

theorem bnd_planned (p : planned #X #B) (l : #X < 160 ∧ #B / 2 < 80) : Bnd X B ∅ (lim #X #B - 1) := by
  rw [planned] at p; split at p <;> replace p := of_decide_eq_true p
  --> h✝ : #X = 0;  p : #B = 0 ∧ 2 ^ 22 < lim 0 0
  · rw [card_eq_zero.1 ‹#X = 0›, card_eq_zero.1 p.1]; /-> ⊢ Bnd ∅ ∅ ∅ (lim (#∅) #∅ - 1) -/ exact bnd_leaf.mono (Nat.le_sub_one_of_lt p.2)
  --> h✝ : ¬#X = 0
  --> p : #X + #B = 2 ∨ if plan (#X) (#B / 2) < 7 then #X * plan (#X) (#B / 2) < MM else plan (#X) (#B / 2) < 9 ∧ #X + 6 ≤ 2 * plan (#X) (#B / 2) ∧ #B / 2 < 16
  obtain ⟨x, m⟩ := card_ne_zero.1 ‹#X ≠ 0›
  --> x : Pt;  m : x ∈ X
  obtain p | p := p
  --> p : #X + #B = 2
  · have t {x y} (n : x ≠ y) := ((twoChecks n (Nat.lt_add_one 9)).2 rfl).2
    --> t : ∀ {x y : Pt}, x ≠ y → two 9 (lift x y) < lim 1 1 ∧ two 10 (lift x y) < lim 2 0 ∧ (Near 8 (lift x y) → two 11 (lift x y) ≠ 0 ∧ rest 9 (lift x y) / 2 ^ 40 + Numerics.occ_knob 2 < amp (codeOf (lift x y)) / 151349 ∧ busy (lift x y) / 2 ^ 40 + Numerics.occ_knob 1 < 2 ^ 22)
    obtain ⟨a, b⟩ | ⟨a, b⟩ : #X = 1 ∧ #B = 1 ∨ #X = 2 ∧ #B = 0 := by omega
    · obtain ⟨⟨y, rfl⟩, x, rfl⟩ := card_eq_one.1 a, card_eq_one.1 b
      --> y : Pt;  h✝ : ¬#{y} = 0;  m : x✝ ∈ {y};  a : #{y} = 1;  b : #{x} = 1;  l : #{y} < 160 ∧ #{x} / 2 < 80
      --> p : #{y} + #{x} = 2  ⊢ Bnd {y} {x} ∅ (lim (#{y}) #{x} - 1)
      intro d ν s
      --> d : Dia Pt;  ν : ℝ;  s : Sits d ν {y} {x} ∅
      --> ⊢ |Dia.val State.ψ d| ≤ ν * Ctx.c * ↑(lim (#{y}) #{x} - 1)
      have n : x ≠ y := by simpa [s.ket, s.bra] using s.ok.apart.symm
      exact (two_le (i := 9) (by decide) n).mono (Nat.le_sub_one_of_lt (t n).1) d ν s
    rw [a, card_eq_zero.1 b]
    --> ⊢ Bnd X ∅ ∅ (lim 2 #∅ - 1)
    obtain ⟨x, y, n, rfl⟩ := card_eq_two.1 a
    --> y : Pt;  n : x ≠ y;  l : #{x, y} < 160 ∧ #B / 2 < 80;  h✝ : ¬#{x, y} = 0;  m : x✝ ∈ {x, y}
    --> p : #{x, y} + #B = 2;  a : #{x, y} = 2  ⊢ Bnd {x, y} ∅ ∅ (lim 2 #∅ - 1)
    exact (two_le le_rfl n).flip.mono (Nat.le_sub_one_of_lt (t n).2.1)
  --> p : if plan (#X) (#B / 2) < 7 then #X * plan (#X) (#B / 2) < MM else plan (#X) (#B / 2) < 9 ∧ #X + 6 ≤ 2 * plan (#X) (#B / 2) ∧ #B / 2 < 16
  rw [lim, if_pos l]; split_ifs at p with g; swap
  --> g : ¬plan (#X) (#B / 2) < 7
  --> p : plan (#X) (#B / 2) < 9 ∧ #X + 6 ≤ 2 * plan (#X) (#B / 2) ∧ #B / 2 < 16
  --> ⊢ Bnd X B ∅ (entry (#X) (#B / 2) - 1)
  · exact bnd_closed (o := 0) ⟨not_lt.1 g, p⟩ rfl (.refl _ X) m ⟨rfl, rfl, rfl, rfl⟩
  --> g : plan (#X) (#B / 2) < 7;  p : #X * plan (#X) (#B / 2) < MM  ⊢ Bnd X B ∅ (entry (#X) (#B / 2) - 1)
  obtain ⟨x, m, c⟩ := exists_corner ⟨x, m⟩ (p.trans_le World.le) g
  --> m✝ : x✝ ∈ X;  c : ∀ (d : Plane), Near (plan (#X) (#B / 2)) d → x + wrap d ∈ X → d = 0
  refine bnd_seed ⟨singleton_subset_iff.2 m, fun y e d n a => ?_⟩ (by omega) (.inl ⟨g, l.1, rfl⟩) rfl rfl
  --> y : Pt;  e : y ∈ {x};  d : Plane;  n : Near (plan (#X) (#B / 2)) d;  a : y + wrap d ∈ X \ {x}
  --> ⊢ False
  rw [mem_singleton.1 e] at a; /-> a : x + wrap d ∈ X \ {x} -/ simp [c d n (sdiff_subset a)] at a

theorem Claim.improves (h : Claim X B r) : Bnd X B ∅ (r - 1) := by
  obtain rfl | ⟨a, rfl⟩ := h
  --> ⊢ Bnd X B ∅ (lim (#X) #B - 1)
  · refine .of_even fun e => ?_
    --> e : (#X + #B) % 2 = 0
    by_cases l : #X < 160 ∧ #B / 2 < 80; swap; rw [lim, if_neg l]; /-> l : ¬(#X < 160 ∧ #B / 2 < 80)  ⊢ Bnd X B ∅ (2 ^ 23 - 1) -/ exact bnd_top
    --> l : #X < 160 ∧ #B / 2 < 80
    obtain p | p | p := (H.1.2.2.2 #X l.1 #B (by omega)).2 e
    --> p : lim (#X) #B = 2 ^ 23
    exacts [p ▸ bnd_top, bnd_planned p l, p.2 ▸ (bnd_planned p.1 (by omega)).flip]
  --> a : Apart B  ⊢ Bnd X B ∅ (far #X - 1)
  rw [far]; split_ifs with p; swap; /-> p : ¬(#X / 2 < 80 ∧ plan 160 (#X / 2) = 8)  ⊢ Bnd X B ∅ (2 ^ 23 - 1) -/ exact bnd_top
  --> p : #X / 2 < 80 ∧ plan 160 (#X / 2) = 8  ⊢ Bnd X B ∅ (entry 160 (#X / 2) - 1)
  obtain ⟨x, y, -, rfl⟩ := card_eq_two.1 a.1
  --> x y : Pt;  a : Apart {x, y}  ⊢ Bnd X {x, y} ∅ (entry 160 (#X / 2) - 1)
  refine (bnd_seed (x := x) ⟨by simp, fun _ e d n => ?_⟩ (by omega) (.inr ⟨rfl, rfl, a.1⟩) p.2 rfl).flip
  --> e : x✝ ∈ {x};  d : Plane;  n : Near 8 d  ⊢ x✝ + wrap d ∉ {x, y} \ {x}
  simp [mem_singleton.1 e, apart_pair.1 a d n]

end
end MC.Occ
end

section -- Occ.Main
/-! The maximum principle, the probability that given sites are empty, and the a priori bound. -/

namespace MC.Occ
open Dimer Dimer.CC Finset Numerics
open scoped RealInnerProductSpace
noncomputable section

theorem knob_nonneg (i) : 0 ≤ knob i := by unfold knob; /-> ⊢ 0 ≤ ↑(occ_knob i) / 2 ^ 22 -/ positivity

variable [K : Fact Checks]

theorem of_le_knob {z : ℝ} {n : ℕ} (p : 0 ≤ z) (h : 0.51 ≤ z * knob 1 ^ n) : 0.51 ≤ z :=
  h.trans (mul_le_of_le_one_right p (pow_le_one₀ (knob_nonneg 1) K.1.1.2.2.1.1))

theorem le_empty (n) : 0.51 ≤ empty n := by
  obtain _ | n := n; /-> ⊢ 0.51 ≤ empty 0 -/ exact K.1.1.2.2.1.2.1.trans' (by norm_num)
  --> ⊢ 0.51 ≤ empty (n + 1)
  rw [empty, Nat.add_min_add_right n 20 1]
  --> ⊢ 0.51 ≤ vac (min n 20 + 1) (girth (min n 20 + 1))
  exact of_le_knob (knob_nonneg _) (K.1.1.2.2.1.2.2 _ (by omega) _ (girth_lt _) 0 three_pos).1

variable [World] {X B H C : Finset Pt} {x y : Pt} {r : ℕ}

theorem Claim.mem (h : Claim X B r) : 1 ≤ r ∧ r ≤ 2 ^ 23 := by
  obtain rfl | ⟨-, rfl⟩ := h <;> simp only [lim, far, entry] <;> split <;> omega

variable [Fact Tab.Checks]

section
variable [σ : State]

theorem exists_ctx {z : ℝ} (l : 0.51 ≤ z) : ∃ Γ : Ctx, Claims ∧ Γ.z = z ∧ Γ.c = z / 2 ^ 22 := by
  let Γ (k : ℕ) : Ctx := ⟨z, z / 2 ^ 22 + k / 2 ^ 46, l, by linarith [k.cast_nonneg (α := ℝ)]⟩
  refine ⟨Γ 0, Nat.decreasingInduction (motive := fun k _ => Claims (Γ := Γ k)) (fun k _ ih => ?_) ?_ (2 ^ 46).zero_le, rfl, by simp [Γ, Ctx.c]⟩ <;>
    refine Claims.mk (Γ := Γ _) ?_ <;> rintro X B r h d ν ⟨ok, a, b, c, e, f⟩
  --> k : ℕ;  x✝ : k < 2 ^ 46;  ih : Claims;  X B : Finset Pt;  r : ℕ;  h : Claim X B r;  d : Dia Pt;  ν : ℝ
  --> ok : d.Ok ν;  a : d.Alive;  b : sites d.ket = X;  c : sites d.bra = B;  e : ∅ ⊆ d.holes ∪ X
  --> f : vacant State.ψ (d.holes ∪ X ∪ B) ≤ Ctx.z  ⊢ |Dia.val State.ψ d| ≤ ν * Ctx.c * ↑r
  all_goals have p := ok.nonneg; have ⟨u, v⟩ := h.mem; change _ ≤ ν * (_ + _) * _
  --> p : 0 ≤ ν;  u : 1 ≤ r;  v : r ≤ 2 ^ 23  ⊢ |Dia.val State.ψ d| ≤ ν * (z / 2 ^ 22 + ↑k / 2 ^ 46) * ↑r
  · let := Γ (k + 1)
    refine (h.improves d ν ⟨ok, a, b, c, e, f⟩).trans (?_ : ν * (_ + _) * _ ≤ _)
    --> ⊢ ν * (z / 2 ^ 22 + ↑(k + 1) / 2 ^ 46) * ↑(r - 1) ≤ ν * (z / 2 ^ 22 + ↑k / 2 ^ 46) * ↑r
    rw [Nat.cast_pred u, Nat.cast_succ]; rify at v
    --> v : ↑r ≤ 2 ^ 23
    --> ⊢ ν * (z / 2 ^ 22 + (↑k + 1) / 2 ^ 46) * (↑r - 1) ≤ ν * (z / 2 ^ 22 + ↑k / 2 ^ 46) * ↑r
    linear_combination ν / 2 ^ 46 * (v + k.cast_nonneg (α := ℝ)) + ν / 2 ^ 22 * l + p * (1 / 2 ^ 46 + 0.01 / 2 ^ 22)
  --> p : 0 ≤ ν;  u : 1 ≤ r;  v : r ≤ 2 ^ 23
  --> ⊢ |Dia.val State.ψ d| ≤ ν * (z / 2 ^ 22 + ↑(2 ^ 46) / 2 ^ 46) * ↑r
  · grw [val_le_norm ok, ← u, ← l]; push_cast; /-> ⊢ ν ≤ ν * (0.51 / 2 ^ 22 + 70368744177664 / 2 ^ 46) * 1 -/ linarith

omit K in
theorem exists_dia [Γ : Ctx] (n : InTab C) (a : Disjoint H C) (l : vacant σ.ψ (H ∪ C) ≤ Γ.z) :
    ∃ d, Sits d ‖comp C T‖ C ∅ ∅ ∧ d.val σ.ψ = mom σ.ψ H 1 (comp C T) ∧ ∀ F, d.valBy σ.ψ F = mom σ.ψ H F (comp C T) := by
  obtain ⟨t, E, f, d, -, e, rfl⟩ := exists_ten n
  --> t : Ten;  E : Ends Pt;  f : t.Fits E;  d : Distinct E;  n : InTab (sites E);  a : Disjoint H (sites E)
  --> l : vacant State.ψ (H ∪ sites E) ≤ Ctx.z;  e : (comp (sites E)) T = t.poly E
  --> ⊢ ∃ d, Sits d ‖(comp (sites E)) T‖ (sites E) ∅ ∅ ∧ Dia.val State.ψ d = ((mom State.ψ H) 1) ((comp (sites E)) T) ∧ ∀ (F : Alg Pt), (Dia.valBy State.ψ d) F = ((mom State.ψ H) F) ((comp (sites E)) T)
  exact e ▸ ⟨_, ⟨Dia.ok_ket f le_rfl H, by simp [Dia.Alive, a, d], rfl, rfl, empty_subset _, by rwa [union_empty]⟩, Dia.val_ket, Dia.valBy_ket⟩

theorem vacant_more {d} (l : 0.51 ≤ vacant σ.ψ H) (m : Near 8 d) (e : x + wrap d ∈ H) (n : x ∉ H) : vacant σ.ψ H * knob 1 ≤ vacant σ.ψ (insert x H) := by
  obtain ⟨Γ, _, z, c⟩ := exists_ctx l
  --> Γ : Ctx;  left✝ : Claims;  z : Ctx.z = vacant State.ψ H;  c : Ctx.c = vacant State.ψ H / 2 ^ 22
  have := Γ.pos
  --> this : 0 < Ctx.c
  have := gain_pos 2 1
  --> this : 0 < gain 2 1
  have a {C r} (b : InTab C → Disjoint H C → Bnd ∅ C ∅ r) : mom σ.ψ H 1 (comp C T) ≤ ‖comp C T‖ * Γ.c * r := by
    by_cases n : InTab C; swap; rw [comp_T_eq_zero n, map_zero]; /-> n : ¬InTab C  ⊢ 0 ≤ ‖0‖ * Ctx.c * ↑r -/ positivity
    --> n : InTab C
    by_cases a : Disjoint H C; swap; rw [← mom_P, P_on (on_comp T C), if_neg a, map_zero]; /-> a : ¬Disjoint H C  ⊢ 0 ≤ ‖(comp C) T‖ * Ctx.c * ↑r -/ positivity
    --> a : Disjoint H C
    obtain ⟨d, s, e, -⟩ := exists_dia n a (z ▸ vacant_anti subset_union_left)
    --> m : Near 8 d✝;  e✝ : x + wrap d✝ ∈ H;  d : Dia Pt;  s : Sits d ‖(comp C) T‖ C ∅ ∅
    --> e : Dia.val State.ψ d = ((mom State.ψ H) 1) ((comp C) T)
    exact e ▸ le_of_abs_le ((b n a).flip d _ s)
  have b : mom σ.ψ H 1 (occ {x} T) ≤ Γ.c / 2 ^ 40 * busy d := by
    rw [occ_T, busy, Nat.cast_add, mul_add, map_add]; simp only [map_sum]
    --> ⊢ ∑ x_1, ((mom State.ψ H) 1) ((comp {x, x_1}) T) + ∑ x_1 ∈ range 4, ∑ x ∈ star x (2 * x_1 + 4), ((mom State.ψ H) 1) ((comp x) T) ≤ Ctx.c / 2 ^ 40 * ↑(3 * ∑ j ∈ range 441, amp (hop j) * gainUp 2 1 (if offset (hop j) = d then 0 else two 10 (offset (hop j)))) + Ctx.c / 2 ^ 40 * ↑(∑ h ∈ range 4, through 0 (2 * h + 4) 0 * lim 0 (2 * h + 4))
    apply add_le_add
    --> ⊢ ∑ x_1, ((mom State.ψ H) 1) ((comp {x, x_1}) T) ≤ Ctx.c / 2 ^ 40 * ↑(3 * ∑ j ∈ range 441, amp (hop j) * gainUp 2 1 (if offset (hop j) = d then 0 else two 10 (offset (hop j))))
    · let F y := if y = x + wrap d then 0 else two 10 (lift x y)
      have t (j) (l : j ∈ range 441) : gainUp 2 1 (F (arm x j)) ≤ gainUp 2 1 (if offset (hop j) = d then 0 else two 10 (offset (hop j))) := by
        refine gainUp_le (c := 0) ?_
        --> ⊢ F (arm x j) ≤ (if offset (hop j) = d then 0 else two 10 (offset (hop j))) + 0
        simp only [F, arm, lift_eq (short_iff_hop.2 ⟨j, mem_range.1 l, rfl⟩) rfl]; clear * -; /-> ⊢ (if x + wrap (offset (hop j)) = x + wrap d then 0 else two 10 (offset (hop j))) ≤ … -/ split_ifs <;> simp_all
      grw [← (sum_push (f := amp) fun y => gainUp 2 1 (F y)).trans_le (sum_le_sum fun j l => Nat.mul_le_mul_left _ (t j l))]
      --> ⊢ ∑ x_1, ((mom State.ψ H) 1) ((comp {x, x_1}) T) ≤ Ctx.c / 2 ^ 40 * ↑(3 * ∑ y, push amp x y * gainUp 2 1 (F y))
      push_cast [mul_sum]; gcongr with y
      --> y : Pt;  a✝ : y ∈ univ
      --> ⊢ ((mom State.ψ H) 1) ((comp {x, y}) T) ≤ Ctx.c / 2 ^ 40 * (3 * (↑(push amp x y) * ↑(gainUp 2 1 (F y))))
      grw [← le_gainUp, if_neg (by decide)]
      --> ⊢ ((mom State.ψ H) 1) ((comp {x, y}) T) ≤ Ctx.c / 2 ^ 40 * (3 * (↑(push amp x y) * (gain 2 1 * ↑(F y))))
      obtain rfl | o := eq_or_ne x y; rw [comp_self, map_zero]; /-> a✝ : x ∈ univ  ⊢ 0 ≤ Ctx.c / 2 ^ 40 * (3 * (↑(push amp x x) * (gain 2 1 * ↑(F x)))) -/ positivity
      --> o : x ≠ y
      grw [a (C := {x, y}) (r := F y) fun _ h => iteInduction (by rintro rfl; simp [e] at h) fun _ => two_le le_rfl o, norm_pair o.symm]
      --> ⊢ √3 * (↑(push amp x y) / 2 ^ 40) * Ctx.c * ↑(F y) ≤ …
      apply le_of_eq; simp [gain]; field_simp; simp; /-> ⊢ 3 * ↑(push amp x y) * ↑(F y) = ↑(push amp x y) * ↑(F y) * 3 -/ ring
    --> ⊢ ∑ x_1 ∈ range 4, ∑ x ∈ star x (2 * x_1 + 4), ((mom State.ψ H) 1) ((comp x) T) ≤ Ctx.c / 2 ^ 40 * ↑(∑ h ∈ range 4, through 0 (2 * h + 4) 0 * lim 0 (2 * h + 4))
    rw [Nat.cast_sum, mul_sum]; gcongr with h l
    --> h : ℕ;  l : h ∈ range 4
    --> ⊢ ∑ x ∈ star x (2 * h + 4), ((mom State.ψ H) 1) ((comp x) T) ≤ Ctx.c / 2 ^ 40 * ↑(through 0 (2 * h + 4) 0 * lim 0 (2 * h + 4))
    grw [← mass_le (by rw [mem_range] at l; omega) x]; push_cast [sum_mul, mul_sum]; gcongr with C m
    --> C : Finset Pt;  m : C ∈ star x (2 * h + 4)
    --> ⊢ ((mom State.ψ H) 1) ((comp C) T) ≤ Ctx.c / 2 ^ 40 * (↑(tail 0 (2 * h + 4) C) * ↑(lim 0 (2 * h + 4)))
    grw [a fun _ _ => bnd_lim card_empty rfl, (norm_comp 0 C).resolve_left (by simp), (mem_star.1 m).2]; /-> ⊢ ↑(tail 0 (2 * h + 4) C) / 2 ^ 40 * Ctx.c * ↑(lim 0 (2 * h + 4)) ≤ … -/ linarith
  have k := ((twoChecks (ne_of_mem_of_not_mem e n).symm (Nat.lt_add_one 9)).2 rfl).2.2.2
  --> k : Near 8 (lift x (x + wrap d)) → two 11 (lift x (x + wrap d)) ≠ 0 ∧ rest 9 (lift x (x + wrap d)) / 2 ^ 40 + occ_knob 2 < amp (codeOf (lift x (x + wrap d))) / 151349 ∧ busy (lift x (x + wrap d)) / 2 ^ 40 + occ_knob 1 < 2 ^ 22
  rw [lift_eq (by plane [m.within (by decide)]) rfl] at k
  --> k : Near 8 d → two 11 d ≠ 0 ∧ rest 9 d / 2 ^ 40 + occ_knob 2 < amp (codeOf d) / 151349 ∧ busy d / 2 ^ 40 + occ_knob 1 < 2 ^ 22
  replace k := (k m).2.2
  --> k : busy d / 2 ^ 40 + occ_knob 1 < 2 ^ 22
  generalize busy d = s at b k
  --> s : ℕ;  b : ((mom State.ψ H) 1) ((occ {x}) T) ≤ Ctx.c / 2 ^ 40 * ↑s
  --> k : s / 2 ^ 40 + occ_knob 1 < 2 ^ 22
  replace k : s + 2 ^ 40 * occ_knob 1 ≤ 2 ^ 62 := by omega
  rify at k; rw [c] at b; rw [vacant_insert σ.exp, knob]
  --> b : ((mom State.ψ H) 1) ((occ {x}) T) ≤ vacant State.ψ H / 2 ^ 22 / 2 ^ 40 * ↑s
  --> k : ↑s + 2 ^ 40 * ↑(occ_knob 1) ≤ 2 ^ 62
  --> ⊢ vacant State.ψ H * (↑(occ_knob 1) / 2 ^ 22) ≤ vacant State.ψ H - ((mom State.ψ H) 1) ((occ {x}) T)
  linear_combination b + vacant σ.ψ H / 2 ^ 62 * k

theorem vacant_pair {d} (a : Disjoint H {x, y}) (m : Near 8 d) (e : x + wrap d = y) (n : x ≠ y) (l : 0.51 ≤ vacant σ.ψ (H ∪ {x, y})) :
    knob 2 ^ 2 * vacant σ.ψ (H ∪ {x, y}) ≤ vacant σ.ψ H - vacant σ.ψ (insert x H) - vacant σ.ψ (insert y H) + vacant σ.ψ (H ∪ {x, y}) := by
  trans ‖occ {x, y} (P H σ.ψ)‖ ^ 2; swap
  --> ⊢ ‖(occ {x, y}) ((P H) State.ψ)‖ ^ 2 ≤ …
  · simp only [vacant_eq, norm_sq_eq, ← sum_sub_distrib, ← sum_add_distrib]
    --> ⊢ ∑ s, co ((occ {x, y}) ((P H) State.ψ)) s ^ 2 ≤ ∑ x_1, (co ((P H) State.ψ) x_1 ^ 2 - co ((P (insert x H)) State.ψ) x_1 ^ 2 - co ((P (insert y H)) State.ψ) x_1 ^ 2 + co ((P (H ∪ {x, y})) State.ψ) x_1 ^ 2)
    refine sum_le_sum fun s _ => ?_
    --> s : Conf Pt;  x✝ : s ∈ univ
    --> ⊢ … ≤ co ((P H) State.ψ) s ^ 2 - co ((P (insert x H)) State.ψ) s ^ 2 - co ((P (insert y H)) State.ψ) s ^ 2 + co ((P (H ∪ {x, y})) State.ψ) s ^ 2
    by_cases a : s x = 0 <;> by_cases b : s y = 0 <;> simp [occ, insert_subset_iff, a, b]
  --> ⊢ knob 2 ^ 2 * vacant State.ψ (H ∪ {x, y}) ≤ ‖(occ {x, y}) ((P H) State.ψ)‖ ^ 2
  obtain ⟨Γ, _, z, c⟩ := exists_ctx l
  --> Γ : Ctx;  left✝ : Claims;  z : Ctx.z = vacant State.ψ (H ∪ {x, y})
  --> c : Ctx.c = vacant State.ψ (H ∪ {x, y}) / 2 ^ 22
  have k := (((twoChecks n (Nat.lt_add_one 9)).2 rfl).2.2.2 ((lift_eq (by plane [m.within (by decide)]) e).symm ▸ m)).2.1
  --> k : rest 9 (lift x y) / 2 ^ 40 + occ_knob 2 < amp (codeOf (lift x y)) / 151349
  have b : By {x, y} ∅ _ _ _ := Two.rest (i := 9) (fun _ l => two_le l.step) n
  --> b : By {x, y} ∅ ∅ ((occ {x}) T - (comp {x, y}) T) (rest 9 (lift x y))
  rw [← push_eq (f := amp) (short_lift x y) ((lift_eq (by plane [m.within (by decide)]) e).symm ▸ e)] at k
  --> k : rest 9 (lift x y) / 2 ^ 40 + occ_knob 2 < push amp x y / 151349
  generalize rest 9 _ = r at k b
  --> r : ℕ;  k : r / 2 ^ 40 + occ_knob 2 < push amp x y / 151349
  --> b : By {x, y} ∅ ∅ ((occ {x}) T - (comp {x, y}) T) r
  replace k : (r + 2 ^ 40 * occ_knob 2) * 151349 < push amp x y * 2 ^ 40 := by omega
  replace k : knob 2 + r / 2 ^ 62 < ‖comp {x, y} T‖ := by
    grw [norm_pair n.symm, knob, ← Real.le_sqrt_of_sq_le (x := 2 ^ 18 / 151349) (by norm_num)]; rify at k; /-> k : (↑r + 2 ^ 40 * ↑(occ_knob 2)) * 151349 < ↑(push amp x y) * 2 ^ 40  ⊢ ↑(occ_knob 2) / 2 ^ 22 + ↑r / 2 ^ 62 < 2 ^ 18 / 151349 * (↑(push amp x y) / 2 ^ 40) -/ linarith only [k]
  have := knob_nonneg 2
  --> this : 0 ≤ knob 2
  have p := k.trans_le' (by positivity : (0 : ℝ) ≤ _)
  --> p : 0 < ‖(comp {x, y}) T‖
  obtain ⟨d, s, u, v⟩ := exists_dia (not_imp_comm.1 comp_T_eq_zero (norm_pos_iff.1 p)) a z.ge
  --> m : Near 8 d✝;  e : x + wrap d✝ = y;  d : Dia Pt;  s : Sits d ‖(comp {x, y}) T‖ {x, y} ∅ ∅
  --> u : Dia.val State.ψ d = ((mom State.ψ H) 1) ((comp {x, y}) T)
  --> v : ∀ (F : Alg Pt), (Dia.valBy State.ψ d) F = ((mom State.ψ H) F) ((comp {x, y}) T)
  replace b := neg_le_of_abs_le (b d _ s)
  --> b : -(‖(comp {x, y}) T‖ * Ctx.c / 2 ^ 40 * ↑r) ≤ (Dia.valBy State.ψ d) ((occ {x}) T - (comp {x, y}) T)
  have f := on_comp T {x, y}
  --> f : (comp {x, y}) T ∈ On {x, y}
  generalize comp {x, y} T = F at *
  --> F : Alg Pt;  k : knob 2 + ↑r / 2 ^ 62 < ‖F‖;  p : 0 < ‖F‖;  s : Sits d ‖F‖ {x, y} ∅ ∅
  --> u : Dia.val State.ψ d = ((mom State.ψ H) 1) F
  --> v : ∀ (F_1 : Alg Pt), (Dia.valBy State.ψ d) F_1 = ((mom State.ψ H) F_1) F
  --> b : -(‖F‖ * Ctx.c / 2 ^ 40 * ↑r) ≤ (Dia.valBy State.ψ d) ((occ {x}) T - F);  f : F ∈ On {x, y}
  have t := norm_mul_on f (P H σ.ψ)
  --> t : ‖F * (P H) State.ψ‖ = ‖F‖ * ‖(P {x, y}) ((P H) State.ψ)‖
  have w := real_inner_le_norm (occ {x, y} (P H σ.ψ)) (F * P H σ.ψ)
  --> w : ⟪(occ {x, y}) ((P H) State.ψ), F * (P H) State.ψ⟫ ≤ ‖(occ {x, y}) ((P H) State.ψ)‖ * ‖F * (P H) State.ψ‖
  rw [P_P, union_comm] at t
  --> t : ‖F * (P H) State.ψ‖ = ‖F‖ * ‖(P (H ∪ {x, y})) State.ψ‖
  rw [occ, inner_dg, ← occ, occ_mul f, Finset.sdiff_self, occ_empty, t] at w
  --> w : ⟪(P H) State.ψ, F * (P H) State.ψ⟫ ≤ ‖(occ {x, y}) ((P H) State.ψ)‖ * (‖F‖ * ‖(P (H ∪ {x, y})) State.ψ‖)
  rw [map_sub, ← s.expand (mem_insert_self ..)] at b
  --> b : -(‖F‖ * Ctx.c / 2 ^ 40 * ↑r) ≤ Dia.val State.ψ d - (Dia.valBy State.ψ d) F
  simp only [u, v, mom_eq', P_on f, if_pos a, map_one, one_mul, real_inner_self_eq_norm_sq, t, c, vacant_eq] at b l ⊢
  --> b : -(‖F‖ * (‖(P (H ∪ {x, y})) State.ψ‖ ^ 2 / 2 ^ 22) / 2 ^ 40 * ↑r) ≤ ⟪(P H) State.ψ, F * (P H) State.ψ⟫ - (‖F‖ * ‖(P (H ∪ {x, y})) State.ψ‖) ^ 2
  --> l : 0.51 ≤ ‖(P (H ∪ {x, y})) State.ψ‖ ^ 2
  --> ⊢ knob 2 ^ 2 * ‖(P (H ∪ {x, y})) State.ψ‖ ^ 2 ≤ ‖(occ {x, y}) ((P H) State.ψ)‖ ^ 2
  have : 0 < ‖P (H ∪ {x, y}) σ.ψ‖ := lt_of_pow_lt_pow_left₀ 2 (norm_nonneg _) (by linarith only [l])
  rw [← mul_pow]; gcongr
  --> ⊢ knob 2 * ‖(P (H ∪ {x, y})) State.ψ‖ ≤ ‖(occ {x, y}) ((P H) State.ψ)‖
  exact le_of_mul_le_mul_left (by linear_combination b + w + ‖F‖ * ‖P (H ∪ {x, y}) σ.ψ‖ ^ 2 * k.le) (mul_pos p this)

def around (x : Pt) : Finset Pt := image (x + wrap ·) {(1, 0), (0, 1), (-1, 0), (0, -1)}

theorem vacant_less {k} (n : x ∉ H) (a : k ≤ #(around x \ insert x H)) (l : 0.51 ≤ vacant σ.ψ (insert x H) * knob 1 ^ k) :
    vacant σ.ψ (insert x H) * (1 + knob 2 ^ 2 * ∑ i ∈ range k, knob 1 ^ (i + 1)) ≤ vacant σ.ψ H := by
  induction k generalizing H with | zero => simpa using vacant_anti (subset_insert x H) | succ k ih =>
  --> ih : ∀ {H : Finset Pt}, x ∉ H → k ≤ #(around x \ insert x H) → 0.51 ≤ vacant State.ψ (insert x H) * knob 1 ^ k → vacant State.ψ (insert x H) * (1 + knob 2 ^ 2 * ∑ i ∈ range k, knob 1 ^ (i + 1)) ≤ vacant State.ψ H
  --> a : k + 1 ≤ #(around x \ insert x H);  l : 0.51 ≤ vacant State.ψ (insert x H) * knob 1 ^ (k + 1)
  --> ⊢ vacant State.ψ (insert x H) * (1 + knob 2 ^ 2 * ∑ i ∈ range (k + 1), knob 1 ^ (i + 1)) ≤ vacant State.ψ H
  obtain ⟨y, m⟩ := card_pos.1 (k.succ_pos.trans_le a)
  --> y : Pt;  m : y ∈ around x \ insert x H
  have c := card_erase_add_one m
  --> c : #((around x \ insert x H).erase y) + 1 = #(around x \ insert x H)
  rw [← sdiff_insert, insert_comm] at c
  --> c : #(around x \ insert x (insert y H)) + 1 = #(around x \ insert x H)
  rw [mem_sdiff, mem_insert, not_or, eq_comm] at m
  --> m : y ∈ around x ∧ ¬x = y ∧ y ∉ H
  obtain ⟨d, s, e⟩ := mem_image.1 m.1
  --> d : Plane;  s : d ∈ {(1, 0), (0, 1), (-1, 0), (0, -1)};  e : x + wrap d = y
  have p := vacant_more (of_le_knob vacant_nonneg l) (x := y) (d := -d) (by clear * - s; revert d; decide) (by simp [← e]) (by simp [m, Ne.symm m.2.1])
  --> p : vacant State.ψ (insert x H) * knob 1 ≤ vacant State.ψ (insert y (insert x H))
  have := knob_nonneg 1
  --> this : 0 ≤ knob 1
  rw [insert_comm] at p; grw [pow_succ', ← mul_assoc, p] at l
  --> l : 0.51 ≤ vacant State.ψ (insert x (insert y H)) * knob 1 ^ k
  --> p : vacant State.ψ (insert x H) * knob 1 ≤ vacant State.ψ (insert x (insert y H))
  have q := vacant_pair (H := H) (by simp [n, m]) (by clear * - s; revert d; decide) e m.2.1
  --> q : 0.51 ≤ vacant State.ψ (H ∪ {x, y}) → knob 2 ^ 2 * vacant State.ψ (H ∪ {x, y}) ≤ vacant State.ψ H - vacant State.ψ (insert x H) - vacant State.ψ (insert y H) + vacant State.ψ (H ∪ {x, y})
  rw [union_insert, union_singleton] at q
  --> q : 0.51 ≤ vacant State.ψ (insert x (insert y H)) → knob 2 ^ 2 * vacant State.ψ (insert x (insert y H)) ≤ … + vacant State.ψ (insert x (insert y H))
  simp only [pow_succ _ (_ + 1), sum_range_succ', ← sum_mul]
  --> ⊢ vacant State.ψ (insert x H) * (1 + knob 2 ^ (0 + 1) * knob 2 * ((∑ i ∈ range k, knob 1 ^ (i + 1)) * knob 1 + knob 1 ^ (0 + 1))) ≤ vacant State.ψ H
  linear_combination ih (by simp [n, m]) (by omega) l + q (of_le_knob vacant_nonneg l) + knob 2 ^ 2 * (1 + ∑ i ∈ range k, knob 1 ^ (i + 1)) * p

theorem vacant_le_empty (H) : vacant σ.ψ H ≤ empty #H := by
  suffices ∀ n ≤ 21, ∀ X, #X = n → ∀ s < 11, s ≤ breadth X → vacant σ.ψ X ≤ vac n s by
    --> this : ∀ n ≤ 21, ∀ (X : Finset (ZMod World.L × ZMod World.L)), #X = n → ∀ s < 11, s ≤ breadth X → vacant State.ψ X ≤ vac n s
    obtain ⟨X, l, e⟩ := exists_subset_card_eq (min_le_left #H 21)
    --> X : Finset Pt;  l : X ⊆ H;  e : #X = min (#H) 21
    exact (vacant_anti l).trans (this _ (min_le_right ..) X e _ (girth_lt _) (girth_le X e.ge))
  intro n l X e s r q
  --> n : ℕ;  l : n ≤ 21;  X : Finset (ZMod World.L × ZMod World.L);  e : #X = n;  s : ℕ;  r : s < 11
  --> q : s ≤ breadth X
  induction n generalizing X s with | zero => cases card_eq_zero.1 e; cases Nat.le_zero.1 q; exact (vacant_le σ.unit).trans K.1.1.2.2.1.2.1 | succ n ih =>
  --> ih : n ≤ 21 → ∀ (X : Finset (ZMod World.L × ZMod World.L)), #X = n → ∀ s < 11, s ≤ breadth X → vacant State.ψ X ≤ vac n s
  --> l : n + 1 ≤ 21;  e : #X = n + 1  ⊢ vacant State.ψ X ≤ vac (n + 1) s
  obtain ⟨x, m, c⟩ := exists_corner (X := X) (g := 1) (card_pos.1 (by omega)) (by have := World.big; omega) (by decide)
  --> x : Pt;  m : x ∈ X;  c : ∀ (d : Plane), Near 1 d → x + wrap d ∈ X → d = 0
  let f (d : Plane) := if x + wrap d ∉ X then 1 else 0
  have p : #(around x \ X) = f (1, 0) + f (0, 1) + 2 := by
    have s : ∀ d ∈ ({(1, 0), (0, 1), (-1, 0), (0, -1)} : Finset Plane), Short d := by decide
    rw [sdiff_eq_filter, card_filter, around, sum_image fun _ a _ b e => ((s _ a).wrap_inj (s _ b)).1 (add_left_cancel e),
      sum_insert, sum_insert, sum_pair, if_pos (mt (c (-1, 0) _) _), if_pos (mt (c (0, -1) _) _), ← add_assoc] <;> decide
  have i (g : Pt → ZMod World.L) (d) (n : Short d ∧ d ≠ 0) (e : g (x + wrap d) = g x) : #(X.image g) ≤ #((X.erase x).image g) + f d ∧ f d ≤ 1 := by
    nth_rw 1 [← insert_erase m, image_insert]
    --> ⊢ #(insert (g x) (image g (X.erase x))) ≤ #(image g (X.erase x)) + f d ∧ f d ≤ 1
    unfold f; split_ifs with a; swap; /-> a : x + wrap d ∉ X  ⊢ #(insert (g x) (image g (X.erase x))) ≤ #(image g (X.erase x)) + 1 ∧ 1 ≤ 1 -/ exact ⟨card_insert_le .., le_rfl⟩
    --> a : x + wrap d ∈ X  ⊢ #(insert (g x) (image g (X.erase x))) ≤ #(image g (X.erase x)) + 0 ∧ 0 ≤ 1
    rw [insert_eq_of_mem (mem_image.2 ⟨_, mem_erase.2 ⟨by simpa [n.2] using n.1.wrap_inj short_zero, a⟩, e⟩)]; /-> ⊢ #(image g (X.erase x)) ≤ #(image g (X.erase x)) + 0 ∧ 0 ≤ 1 -/ simp
  have u := i (·.1) (0, 1) (by decide) (by simp [wrap_apply]); have w := i (·.2) (1, 0) (by decide) (by simp [wrap_apply])
  --> u : #(image (fun x => x.1) X) ≤ #(image (fun x => x.1) (X.erase x)) + f (0, 1) ∧ f (0, 1) ≤ 1
  --> w : #(image (fun x => x.2) X) ≤ #(image (fun x => x.2) (X.erase x)) + f (1, 0) ∧ f (1, 0) ≤ 1
  have ⟨a, b⟩ := K.1.1.2.2.1.2.2 n l s r (f (1, 0) + f (0, 1)) (by omega)
  --> a : 0.51 ≤ vac (n + 1) s * knob 1 ^ (f (1, 0) + f (0, 1) + 2)
  --> b : vac n (s - (f (1, 0) + f (0, 1))) ≤ vac (n + 1) s * (1 + knob 2 ^ 2 * ∑ i ∈ range (f (1, 0) + f (0, 1) + 2), knob 1 ^ (i + 1))
  have v {k} := vacant_less (k := k) (notMem_erase x X)
  --> v : ∀ {k : ℕ}, k ≤ #(around x \ insert x (X.erase x)) → 0.51 ≤ vacant State.ψ (insert x (X.erase x)) * knob 1 ^ k → vacant State.ψ (insert x (X.erase x)) * (1 + knob 2 ^ 2 * ∑ i ∈ range k, knob 1 ^ (i + 1)) ≤ vacant State.ψ (X.erase x)
  rw [insert_erase m] at v
  --> v : ∀ {k : ℕ}, k ≤ #(around x \ X) → 0.51 ≤ vacant State.ψ X * knob 1 ^ k → vacant State.ψ X * … ≤ vacant State.ψ (X.erase x)
  have := knob_nonneg 1
  --> this : 0 ≤ knob 1
  refine le_of_not_gt fun h => ((v p.ge (by grw [a, h])).trans ((ih (by omega) _ (by simp [m, e]) _ (by omega) (Nat.sub_le_of_le_add (by rw [breadth] at q ⊢; linarith only [q, u.1, w.1]))).trans b)).not_gt ?_
  --> h : vac (n + 1) s < vacant State.ψ X
  --> ⊢ vac (n + 1) s * (1 + knob 2 ^ 2 * ∑ i ∈ range (f (1, 0) + f (0, 1) + 2), knob 1 ^ (i + 1)) < vacant State.ψ X * (1 + knob 2 ^ 2 * ∑ i ∈ range (f (1, 0) + f (0, 1) + 2), knob 1 ^ (i + 1))
  gcongr

end

/-- The a priori bound. -/
theorem holds {ψ : Alg Pt} (h : IsExp T ψ) (n : ‖ψ‖ = 1) : Holds ψ := fun d ν ok => by
  --> ⊢ |Dia.val ψ d| ≤ ν * ω (Multiset.card d.ket) (Multiset.card d.bra)
  let σ : State := ⟨ψ, h, n⟩
  have := ok.nonneg; have := ω_pos d.ket.card d.bra.card
  --> this✝ : 0 ≤ ν;  this : 0 < ω (Multiset.card d.ket) (Multiset.card d.bra)
  by_cases k : d.Alive; swap; rw [d.val_eq_zero k, abs_zero]; /-> k : ¬d.Alive  ⊢ 0 ≤ ν * ω (Multiset.card d.ket) (Multiset.card d.bra) -/ positivity
  --> k : d.Alive
  rw [← k.1.card, ← k.2.1.card, ω, om]
  --> ⊢ |Dia.val ψ d| ≤ ν * (↑(2 ^ 18 * claim (#(sites d.ket)) #(sites d.bra)) / 2 ^ 40)
  obtain e | ⟨a, b, e⟩ := (K.1.2.2.2 (min #(sites d.ket) 100) (by omega) (min #(sites d.bra) 100) (by omega)).1
  --> e : claim (min (#(sites d.ket)) 100) (min (#(sites d.bra)) 100) = 2 ^ 22
  · rw [show claim _ _ = 2 ^ 22 by simpa only [claim, min_assoc, min_self] using e]
    --> ⊢ |Dia.val ψ d| ≤ ν * (↑(2 ^ 18 * 2 ^ 22) / 2 ^ 40)
    exact (val_le_norm ok).trans (by norm_num)
  --> a : min (#(sites d.ket)) 100 < 100;  b : min (#(sites d.bra)) 100 < 100
  --> e : (min (#(sites d.ket)) 100 + min (#(sites d.bra)) 100) % 2 = 0 → empty (min (#(sites d.ket)) 100 + min (#(sites d.bra)) 100) * ↑(lim (min (#(sites d.ket)) 100) (min (#(sites d.bra)) 100)) ≤ ↑(claim (min (#(sites d.ket)) 100) (min (#(sites d.bra)) 100))
  rw [min_eq_left (by omega), min_eq_left (by omega)] at e
  --> e : (#(sites d.ket) + #(sites d.bra)) % 2 = 0 → empty (#(sites d.ket) + #(sites d.bra)) * ↑(lim (#(sites d.ket)) #(sites d.bra)) ≤ ↑(claim (#(sites d.ket)) #(sites d.bra))
  obtain ⟨Γ, _, z, c⟩ := exists_ctx (le_empty (#(sites d.ket) + #(sites d.bra)))
  --> Γ : Ctx;  left✝ : Claims;  z : Ctx.z = empty (#(sites d.ket) + #(sites d.bra))
  --> c : Ctx.c = empty (#(sites d.ket) + #(sites d.bra)) / 2 ^ 22
  have s : Sits d ν _ _ ∅ := ⟨ok, k, rfl, rfl, empty_subset _, by
    --> ⊢ vacant State.ψ (d.holes ∪ sites d.ket ∪ sites d.bra) ≤ Ctx.z
    grw [z, ← card_union_of_disjoint ok.apart, union_assoc, vacant_anti subset_union_right, vacant_le_empty]⟩
  --> s : Sits d ν (sites d.ket) (sites d.bra) ∅
  by_cases o : (#(sites d.ket) + #(sites d.bra)) % 2 = 0
  --> o : (#(sites d.ket) + #(sites d.bra)) % 2 = 0
  · refine (bnd_lim rfl rfl d ν s).trans ?_
    --> ⊢ ν * Ctx.c * ↑(lim (#(sites d.ket)) #(sites d.bra)) ≤ …
    push_cast [c]; /-> ⊢ ν * (empty (#(sites d.ket) + #(sites d.bra)) / 2 ^ 22) * … ≤ ν * (262144 * ↑(claim (#(sites d.ket)) #(sites d.bra)) / 2 ^ 40) -/ linear_combination ν / 2 ^ 22 * e o
  --> o : ¬(#(sites d.ket) + #(sites d.bra)) % 2 = 0
  · exact (Bnd.of_even (r := 0) (absurd · o) d ν s).trans (by rw [Nat.cast_zero, mul_zero]; /-> ⊢ 0 ≤ ν * (↑(2 ^ 18 * claim (#(sites d.ket)) #(sites d.bra)) / 2 ^ 40) -/ positivity)

end
end MC.Occ
end

section -- Pack.Arith
/-! Checkers for linear arithmetic and for ring identities.  Pack/Slim.lean puts them in place of long proofs.
A vector of integers is one number: `n` digits in base `B`, and above them a bound on the digits.
The statements use bare recursors, so that the kernel has no reason to unfold an atom. -/

namespace Arith
noncomputable section
open Finset Mathlib.Meta.NormNum

theorem digits_zero {B : ℤ} {c : ℕ → ℤ} (h : ∀ i, |c i| < B) {n} (d : B ^ n ∣ ∑ i ∈ range n, c i * B ^ i) : ∀ i ∈ range n, c i = 0 := by
  induction n with
  --> d : B ^ 0 ∣ ∑ i ∈ range 0, c i * B ^ i  ⊢ ∀ i ∈ range 0, c i = 0
  | zero => nofun
  | succ n ih =>
    --> ih : B ^ n ∣ ∑ i ∈ range n, c i * B ^ i → ∀ i ∈ range n, c i = 0
    --> d : B ^ (n + 1) ∣ ∑ i ∈ range (n + 1), c i * B ^ i  ⊢ ∀ i ∈ range (n + 1), c i = 0
    rw [sum_range_succ, pow_succ'] at d
    --> d : B * B ^ n ∣ ∑ x ∈ range n, c x * B ^ x + c n * B ^ n
    have z := ih ((dvd_add_left (dvd_mul_left ..)).1 (dvd_of_mul_left_dvd d))
    --> z : ∀ i ∈ range n, c i = 0
    rw [sum_eq_zero fun i hi => by rw [z i hi, zero_mul], zero_add] at d
    --> d : B * B ^ n ∣ c n * B ^ n
    rw [range_add_one, forall_mem_insert]
    --> ⊢ c n = 0 ∧ ∀ x ∈ range n, c x = 0
    exact ⟨Int.eq_zero_of_abs_lt_dvd (Int.dvd_of_mul_dvd_mul_right (Int.pow_pos ((abs_nonneg _).trans_lt (h n))).ne' d) (h n), z⟩

variable (B n : ℕ)
def Packs (S : ℕ) (c : ℕ → ℤ) : Prop := (∀ i, |c i| * B ^ n ≤ S) ∧ S ≡ ∑ i ∈ range n, c i * B ^ i [ZMOD B ^ n]
def unit (i y : ℕ) : ℕ := Bool.rec ((B.pow n).add y) (B.mul (B.pow n)) (n.ble i)
def plus (i) := unit B n i (B.pow i)
def minus (i) := unit B n i ((B.pow n).sub (B.pow i))

section
variable {B n} {S T i : ℕ} {c d : ℕ → ℤ}
theorem Packs.zero : Packs B n 0 fun _ => 0 := by simp [Packs]
theorem Packs.add (h : Packs B n S c) (k : Packs B n T d) : Packs B n (S + T) fun i => c i + d i := by
  refine ⟨fun i => (Int.mul_le_mul_of_nonneg_right (abs_add_le ..) (Int.pow_nonneg B.cast_nonneg)).trans ?_, ?_⟩ <;>
    simp only [add_mul, sum_add_distrib]
  --> i : ℕ  ⊢ |c i| * ↑B ^ n + |d i| * ↑B ^ n ≤ ↑(S + T)
  exacts [Int.add_le_add (h.1 i) (k.1 i), h.2.add k.2]
theorem Packs.lt (h : Packs B n S c) (s : S < B * B ^ n) (i) : |c i| < B :=
  Int.lt_of_mul_lt_mul_right ((h.1 i).trans_lt (Int.ofNat_lt.2 s)) (Int.pow_nonneg B.cast_nonneg)
theorem packs_unit {y : ℕ} (s : ℤ) (h : unit B n i y < B * B ^ n) (a : |s| = 1) (e : B ^ i ≤ B ^ n → y ≡ s * B ^ i [ZMOD B ^ n]) :
    i < n ∧ Packs B n (unit B n i y) fun j => if j = i then s else 0 := by
  unfold unit at *
  --> h : Bool.rec ((B.pow n).add y) (B.mul (B.pow n)) (n.ble i) < B * B ^ n
  --> ⊢ i < n ∧ Packs B n (Bool.rec ((B.pow n).add y) (B.mul (B.pow n)) (n.ble i)) fun j => if j = i then s else 0
  cases b : n.ble i <;> rw [b] at h <;> [skip; exact h.false.elim]
  --> h : Bool.rec ((B.pow n).add y) (B.mul (B.pow n)) false < B * B ^ n;  b : n.ble i = false
  --> ⊢ i < n ∧ Packs B n (Bool.rec ((B.pow n).add y) (B.mul (B.pow n)) false) fun j => if j = i then s else 0
  have l : i < n := Nat.lt_of_not_le fun l => by simp [Nat.ble_eq_true_of_le l] at b
  refine ⟨l, fun j => ?_, ?_⟩
  --> j : ℕ
  --> ⊢ |(fun j => if j = i then s else 0) j| * ↑B ^ n ≤ ↑(Bool.rec ((B.pow n).add y) (B.mul (B.pow n)) false)
  · by_cases j = i <;> simp [*, Int.add_nonneg]
  --> ⊢ ↑… ≡ ∑ i_1 ∈ range n, (fun j => if j = i then s else 0) i_1 * ↑B ^ i_1 [ZMOD ↑B ^ n]
  · simpa [l] using e (Nat.pow_le_pow_right (Nat.pos_of_lt_mul_right h) l.le)
end

local macro "nth " v:term:max d:term:max : term => `(List.rec (motive := fun _ => ℕ → type_of% $d)
  (fun _ => $d) (fun a _ r => Nat.rec (motive := fun _ => type_of% $d) a fun j _ => r j) $v)

/-! ### Linear arithmetic -/
inductive N | atom (i : ℕ) | lit (k : ℕ) | add (a b : N) | mul (k : ℕ) (a : N) | lum (k : ℕ) (a : N)
inductive Z | atom (i : ℕ) | cast (a : N) | add (a b : Z) | mul (k : ℕ) (a : Z) | lum (k : ℕ) (a : Z) | sub (a b : Z) | neg (a : Z)
inductive F
  | atom (i : ℕ) | yes | no | le (a b : N) | lt (a b : N) | eq (a b : N) | zle (a b : Z) | zlt (a b : Z) | zeq (a b : Z)
  | not (p : F) | and (p q : F) | or (p q : F) | imp (p q : F) | iff (p q : F)
/-- `fact S` says that the form `S` is nonnegative. -/
inductive D | fact (S : ℕ) | and (a b : D) | or (a b : D)
inductive Path | root | l (p : Path) | r (p : Path)
inductive Cert | done | use (k : ℕ) (p : Path) (c : Cert) | pos (k i : ℕ) (c : Cert) | split (p : Path) (a b : Cert) | cut (f : F) (a b : Cert)

local macro "valN " v:term:max : term => `(@N.rec (fun _ => ℕ) (nth $v Nat.zero) (fun k => k) (fun _ _ => Nat.add)
  (fun k _ => Nat.mul k) (fun k _ a => Nat.mul a k))
local macro "valZ " w:term:max v:term:max : term => `(@Z.rec (fun _ => ℤ) (nth $w (0 : ℤ)) (fun a => Int.ofNat ((valN $v) a)) (fun _ _ => Int.add)
  (fun k _ => Int.mul (.ofNat k)) (fun k _ a => Int.mul a (.ofNat k)) (fun _ _ => Int.sub) (fun _ => Int.neg))
local macro "valF " u:term:max w:term:max v:term:max : term => do
  let (n, z) := (← `(valN $v), ← `(valZ $w $v))
  `(@F.rec (fun _ => Prop) (nth $u True) True False (fun a b => Nat.le ($n a) ($n b)) (fun a b => Nat.lt ($n a) ($n b)) (fun a b => @Eq ℕ ($n a) ($n b))
    (fun a b => Int.le ($z a) ($z b)) (fun a b => Int.lt ($z a) ($z b)) (fun a b => @Eq ℤ ($z a) ($z b))
    (fun _ => Not) (fun _ _ => And) (fun _ _ => Or) (fun _ _ (p q : Prop) => p → q) (fun _ _ => Iff))

/-- Digit 0 is the constant term.  Then propositions, integers and natural numbers alternate. -/
def N.code (P : ℕ → ℕ) : N → ℕ := N.rec (fun i => P (Nat.mul 3 i.succ)) (P 0).mul (fun _ _ => .add) (fun k _ a => a.mul k) (fun k _ a => a.mul k)
def Z.code : Z → (ℕ → ℕ) → (ℕ → ℕ) → ℕ := Z.rec (fun i P _ => P ((Nat.mul 3 i).add 2)) (fun a P _ => a.code P) (fun _ _ a b P M => (a P M).add (b P M))
  (fun k _ a P M => (a P M).mul k) (fun k _ a P M => (a P M).mul k) (fun _ _ a b P M => (a P M).add (b M P)) (fun _ a P M => a M P)
def gap (a b : Z) := (b.code (plus B n) (minus B n)).add (a.code (minus B n) (plus B n))
def sign (p m : ℕ) : Bool → D := Bool.rec (.fact (m.add (minus B n 0))) (.fact p)
def le (a b : Z) := sign B n (gap B n a b) (gap B n b a)
def non (g : Bool → D) : Bool → D := Bool.rec (g true) (g false)
def both (g h : Bool → D) : Bool → D := Bool.rec (.or (g false) (h false)) (.and (g true) (h true))
def imply (g h : Bool → D) : Bool → D := Bool.rec (.and (g true) (h false)) (.or (g false) (h true))
def eq (a b : Z) := both (le B n a b) (le B n b a)
def F.code : F → Bool → D := F.rec (fun i => sign B n (plus B n (Nat.mul 3 i).succ) (minus B n (Nat.mul 3 i).succ)) (sign B n 0 0) (non (sign B n 0 0))
  (fun a b => Arith.le B n (.cast a) (.cast b)) (fun a b => non (Arith.le B n (.cast b) (.cast a))) (fun a b => Arith.eq B n (.cast a) (.cast b))
  (Arith.le B n) (fun a b => non (Arith.le B n b a)) (Arith.eq B n)
  (fun _ => non) (fun _ _ => both) (fun _ _ g => imply (non g)) (fun _ _ => imply) (fun _ _ g h => both (imply g h) (imply h g))
def Path.get (d : D) : Path → D := Path.rec d
  (fun _ => D.rec .fact (fun a _ _ _ => a) fun a b _ _ => .or a b) (fun _ => D.rec .fact (fun _ b _ _ => b) fun a b _ _ => .or a b)
def fork (a b : D → ℕ → Bool) (d : D) (S : ℕ) (x y : D) := (a (x.and d) S).and' (b (y.and d) S)
/-- Refutes `d` together with `S ≥ 1`. -/
def Cert.check : Cert → D → ℕ → Bool := Cert.rec (fun _ S => (S.succ.ble (B.mul (B.pow n))).and' ((S.mod (B.pow n)).beq 0))
  (fun k p _ c d S => c d (S.add (Nat.mul (D.rec (·) (fun _ _ _ _ => 0) (fun _ _ _ _ => 0) (p.get d)) k)))
  (fun k i _ c d S => c d (S.add ((plus B n (Nat.mul 3 i)).mul k)))
  (fun p _ _ a b d S => D.rec (fun _ => false) (fun _ _ _ _ => false) (fun x y _ _ => fork a b d S x y) (p.get d))
  (fun f _ _ a b d S => fork a b d S (f.code B n false) (f.code B n true))

section
variable (x : ℕ → ℤ)
def Ge (S : ℕ) (y : ℤ) := S < B * B ^ n → ∃ c, Packs B n S c ∧ y ≤ ∑ i ∈ range n, c i * x i
def D.Holds : D → Prop := D.rec (Ge B n x · 0) (fun _ _ => And) fun _ _ => Or
def Says (g : Bool → D) (p : Prop) := (p → (g true).Holds B n x) ∧ (¬p → (g false).Holds B n x)

variable {B n x} {S T : ℕ} {y z : ℤ} {g g' : Bool → D} {p q : Prop}
theorem Ge.zero : Ge B n x 0 0 := fun _ => ⟨_, .zero, by simp⟩
theorem Ge.mono (h : Ge B n x S y) (l : z ≤ y) : Ge B n x S z := fun s => (h s).imp fun _ h => ⟨h.1, l.trans h.2⟩
theorem Ge.add (h : Ge B n x S y) (k : Ge B n x T z) : Ge B n x (S.add T) (y + z) := fun s => by
  --> ⊢ ∃ c, Packs B n (S.add T) c ∧ y + z ≤ ∑ i ∈ range n, c i * x i
  obtain ⟨c, a, b⟩ := h (Nat.lt_of_add_right_lt s); obtain ⟨d, e, f⟩ := k (Nat.lt_of_add_left_lt s)
  --> c : ℕ → ℤ;  a : Packs B n S c;  b : y ≤ ∑ i ∈ range n, c i * x i;  d : ℕ → ℤ;  e : Packs B n T d
  --> f : z ≤ ∑ i ∈ range n, d i * x i
  exact ⟨_, a.add e, by simp only [add_mul, sum_add_distrib]; /-> ⊢ y + z ≤ ∑ x_1 ∈ range n, c x_1 * x x_1 + ∑ x_1 ∈ range n, d x_1 * x x_1 -/ exact Int.add_le_add b f⟩
theorem Ge.mul (h : Ge B n x S y) (k : ℕ) : Ge B n x (S.mul k) (y * k) := by
  induction k with
  --> ⊢ Ge B n x (S.mul 0) (y * ↑0)
  | zero => exact Ge.zero.mono y.mul_zero.le
  --> ih : Ge B n x (S.mul k) (y * ↑k)  ⊢ Ge B n x (S.mul (k + 1)) (y * ↑(k + 1))
  | succ k ih => exact (ih.add h).mono (mul_add_one y k).le
theorem Ge.plus (i) : Ge B n x (plus B n i) (x i) := fun s =>
  have h := packs_unit 1 s rfl (by simp); ⟨_, h.2, by simp [h.1]⟩
theorem Ge.minus (i) : Ge B n x (minus B n i) (-x i) := fun s =>
  have h := packs_unit (-1) s rfl fun l => by simp [l, sub_eq_add_neg]
  ⟨_, h.2, by simp [h.1]⟩
theorem Says.sign (o : x 0 = 1) (h : Ge B n x S y) (k : Ge B n x T (-y)) (e : 0 ≤ y ↔ p) : Says B n x (sign B n S T) p :=
  ⟨fun a => h.mono (e.2 a), fun a => (k.add (.minus 0)).mono (o ▸ Int.sub_nonneg.2 (Int.neg_pos_of_neg (Int.not_le.1 (mt e.1 a))))⟩
theorem Says.of (h : Says B n x g p) (e : p ↔ q) : Says B n x g q := propext e ▸ h
theorem Says.non (h : Says B n x g p) : Says B n x (non g) ¬p := ⟨h.2, h.1 ∘ of_not_not⟩
theorem Says.both (h : Says B n x g p) (k : Says B n x g' q) : Says B n x (both g g') (p ∧ q) :=
  ⟨And.imp h.1 k.1, fun a => (not_and_or.1 a).imp h.2 k.2⟩
theorem Says.imply (h : Says B n x g p) (k : Says B n x g' q) : Says B n x (imply g g') (p → q) :=
  ⟨fun a => (not_or_of_imp a).imp h.2 k.1, fun a => (Classical.not_imp.1 a).imp h.1 k.2⟩

theorem Cert.sound (pos : ∀ i, 0 ≤ x (3 * i)) (all : ∀ f : F, ∃ p, Says B n x (f.code B n) p) (c : Cert) {d : D}
    (h : d.Holds B n x) (s : Ge B n x S 1) (ok : c.check B n d S) : False := by
  have get {d : D} (h : d.Holds B n x) (p : Path) : (p.get d).Holds B n x := by
    induction p with
    --> ⊢ D.Holds B n x (Path.get d Path.root)
    | root => exact h
    | _ p ih => change D.Holds B n x (D.rec _ _ _ (p.get d)); generalize p.get d = e at ih; cases e <;> first | exact ih | exact ih.1 | exact ih.2
  have two {a b : Bool} (h : a.and' b) : a ∧ b := by simpa using h
  induction c generalizing d S with
  | done =>
    --> ok : check B n done d S = true
    have l := Nat.le_of_ble_eq_true (two ok).1
    --> l : S.succ ≤ B.mul (B.pow n)
    obtain ⟨c, p, o⟩ := s l
    --> c : ℕ → ℤ;  p : Packs B n S c;  o : 1 ≤ ∑ i ∈ range n, c i * x i
    have z := digits_zero (p.lt l) (p.2.dvd_iff.1 (Int.ofNat_dvd.2 (Nat.dvd_of_mod_eq_zero (Nat.eq_of_beq_eq_true (two ok).2))))
    --> z : ∀ i ∈ range n, c i = 0
    rw [sum_eq_zero fun i hi => by rw [z i hi, zero_mul]] at o; /-> o : 1 ≤ 0 -/ contradiction
  | use k p c ih =>
    --> k : ℕ;  p : Path
    --> ih : ∀ {S : ℕ} {d : D}, D.Holds B n x d → Ge B n x S 1 → check B n c d S = true → False
    --> ok : check B n (use k p c) d S = true
    have (e : D) (h : e.Holds B n x) : Ge B n x (D.rec (·) (fun _ _ _ _ => 0) (fun _ _ _ _ => 0) e) 0 := by cases e; /-> h : D.Holds B n x (D.fact S✝)  ⊢ Ge B n x (D.rec (fun x => x) (fun x x_1 x_2 x_3 => 0) (fun x x_1 x_2 x_3 => 0) (D.fact S✝)) 0 -/ exacts [h, .zero, .zero]
    --> this : ∀ (e : D), D.Holds B n x e → Ge B n x (D.rec (fun x => x) (fun x x_1 x_2 x_3 => 0) (fun x x_1 x_2 x_3 => 0) e) 0
    exact ih h ((s.add ((this _ (get h p)).mul k)).mono (by simp)) ok
  --> k i : ℕ;  ih : ∀ {S : ℕ} {d : D}, D.Holds B n x d → Ge B n x S 1 → check B n c d S = true → False
  --> ok : check B n (Cert.pos k i c) d S = true
  | pos k i c ih => exact ih h ((s.add ((Ge.plus _).mul k)).mono (Int.le_add_of_nonneg_right (Int.mul_nonneg (pos i) k.cast_nonneg))) ok
  | split p a b ia ib =>
    --> p : Path;  a b : Cert
    --> ia : ∀ {S : ℕ} {d : D}, D.Holds B n x d → Ge B n x S 1 → check B n a d S = true → False
    --> ib : ∀ {S : ℕ} {d : D}, D.Holds B n x d → Ge B n x S 1 → check B n b d S = true → False
    --> ok : check B n (split p a b) d S = true
    have g := get h p
    --> g : D.Holds B n x (Path.get d p)
    change @Eq Bool (D.rec _ _ _ (p.get d)) _ at ok; generalize p.get d = e at g ok
    --> e : D;  g : D.Holds B n x e
    cases e with
    --> pos : ∀ (i : ℕ), 0 ≤ x✝ (3 * i);  all : ∀ (f : F), ∃ p, Says B n x✝ (F.code B n f) p
    --> get : ∀ {d : D}, D.Holds B n x✝ d → ∀ (p : Path), D.Holds B n x✝ (Path.get d p)
    --> ia : ∀ {S : ℕ} {d : D}, D.Holds B n x✝ d → Ge B n x✝ S 1 → check B n a d S = true → False
    --> ib : ∀ {S : ℕ} {d : D}, D.Holds B n x✝ d → Ge B n x✝ S 1 → check B n b d S = true → False
    --> h : D.Holds B n x✝ d;  s : Ge B n x✝ S 1;  x y : D;  g : D.Holds B n x✝ (x.or y)
    | or x y => exact g.elim (fun g => ia (d := x.and d) ⟨g, h⟩ s (two ok).1) fun g => ib (d := y.and d) ⟨g, h⟩ s (two ok).2
    | _ => cases ok
  | cut f a b ia ib =>
    --> f : F;  a b : Cert
    --> ia : ∀ {S : ℕ} {d : D}, D.Holds B n x d → Ge B n x S 1 → check B n a d S = true → False
    --> ib : ∀ {S : ℕ} {d : D}, D.Holds B n x d → Ge B n x S 1 → check B n b d S = true → False
    --> ok : check B n (cut f a b) d S = true
    obtain ⟨p, t, f⟩ := all f
    --> ok : check B n (cut f✝ a b) d S = true;  p : Prop;  t : p → D.Holds B n x (F.code B n f✝ true)
    --> f : ¬p → D.Holds B n x (F.code B n f✝ false)
    exact ia (d := .and _ d) ⟨f fun p => ib (d := .and _ d) ⟨t p, h⟩ s (two ok).2, h⟩ s (two ok).1
end

section
variable (u : List Prop) (w : List ℤ) (v : List ℕ)
open Classical in
def point (i : ℕ) : ℤ := [Nat.rec 1 (fun i _ => Int.ofNat ((nth v Nat.zero) i)) (i / 3), if (nth u True) (i / 3) then 0 else -1].getD (i % 3) ((nth w (0 : ℤ)) (i / 3))

theorem Z.ge (a : Z) {P M} (s : ℤ) (p : ∀ i, Ge B n (point u w v) (P i) (s * point u w v i))
    (m : ∀ i, Ge B n (point u w v) (M i) (-s * point u w v i)) : Ge B n (point u w v) (a.code P M) (s * (valZ w v) a) := by
  have swap (s y k : ℤ) : s * (k * y) ≤ s * y * k := by rw [mul_comm k, mul_assoc]
  induction a generalizing P M s with
  --> i : ℕ
  --> ⊢ Ge B n (point u w v) ((atom i).code P M) (s * rec … … (fun x x_1 => Int.add) (fun k x => (Int.ofNat k).mul) (fun k x a => a.mul (Int.ofNat k)) (fun x x_1 => Int.sub) (fun x => Int.neg) (atom i))
  | atom i => exact (p _).mono (by simp [point, Nat.mul_add_div])
  | cast a =>
    --> a : N
    --> ⊢ Ge B n (point u w v) ((cast a).code P M) (s * rec … … (fun x x_1 => Int.add) (fun k x => (Int.ofNat k).mul) (fun k x a => a.mul (Int.ofNat k)) (fun x x_1 => Int.sub) (fun x => Int.neg) (cast a))
    induction a with
    --> i : ℕ
    --> ⊢ Ge B n (point u w v) ((cast (N.atom i)).code P M) (s * rec … … (fun x x_1 => Int.add) (fun k x => (Int.ofNat k).mul) (fun k x a => a.mul (Int.ofNat k)) (fun x x_1 => Int.sub) (fun x => Int.neg) (cast (N.atom i)))
    | atom i => exact (p _).mono (by simp [point])
    --> k : ℕ
    --> ⊢ Ge B n (point u w v) ((cast (N.lit k)).code P M) (s * rec … … (fun x x_1 => Int.add) (fun k x => (Int.ofNat k).mul) (fun k x a => a.mul (Int.ofNat k)) (fun x x_1 => Int.sub) (fun x => Int.neg) (cast (N.lit k)))
    | lit k => exact ((p 0).mul k).mono (by simp [point])
    --> b : N
    --> ⊢ Ge B n (point u w v) ((cast (a.add b)).code P M) (s * rec … … (fun x x_1 => Int.add) (fun k x => (Int.ofNat k).mul) (fun k x a => a.mul (Int.ofNat k)) (fun x x_1 => Int.sub) (fun x => Int.neg) (cast (a.add b)))
    | add a b ia ib => exact (ia.add ib).mono (Eq.ge (mul_add ..).symm)
    --> k : ℕ
    --> ⊢ Ge B n (point u w v) ((cast (N.mul k a)).code P M) (s * rec … … (fun x x_1 => Int.add) (fun k x => (Int.ofNat k).mul) (fun k x a => a.mul (Int.ofNat k)) (fun x x_1 => Int.sub) (fun x => Int.neg) (cast (N.mul k a)))
    | mul k a ih => exact (ih.mul k).mono (swap ..)
    --> k : ℕ
    --> ⊢ Ge B n (point u w v) ((cast (N.lum k a)).code P M) (s * rec … … (fun x x_1 => Int.add) (fun k x => (Int.ofNat k).mul) (fun k x a => a.mul (Int.ofNat k)) (fun x x_1 => Int.sub) (fun x => Int.neg) (cast (N.lum k a)))
    | lum k a ih => exact (ih.mul k).mono (by rw [mul_assoc]; rfl)
  --> b : Z
  --> ⊢ Ge B n (point u w v) ((a.add b).code P M) (s * rec … … (fun x x_1 => Int.add) (fun k x => (Int.ofNat k).mul) (fun k x a => a.mul (Int.ofNat k)) (fun x x_1 => Int.sub) (fun x => Int.neg) (a.add b))
  | add a b ia ib => exact ((ia s p m).add (ib s p m)).mono (mul_add ..).le
  --> k : ℕ
  --> ⊢ Ge B n (point u w v) ((mul k a).code P M) (s * rec … … (fun x x_1 => Int.add) (fun k x => (Int.ofNat k).mul) (fun k x a => a.mul (Int.ofNat k)) (fun x x_1 => Int.sub) (fun x => Int.neg) (mul k a))
  | mul k a ih => exact ((ih s p m).mul k).mono (swap ..)
  --> k : ℕ
  --> ⊢ Ge B n (point u w v) ((lum k a).code P M) (s * rec … … (fun x x_1 => Int.add) (fun k x => (Int.ofNat k).mul) (fun k x a => a.mul (Int.ofNat k)) (fun x x_1 => Int.sub) (fun x => Int.neg) (lum k a))
  | lum k a ih => exact ((ih s p m).mul k).mono (mul_assoc ..).ge
  --> b : Z
  --> ⊢ Ge B n (point u w v) ((a.sub b).code P M) (s * rec … … (fun x x_1 => Int.add) (fun k x => (Int.ofNat k).mul) (fun k x a => a.mul (Int.ofNat k)) (fun x x_1 => Int.sub) (fun x => Int.neg) (a.sub b))
  | sub a b ia ib => exact ((ia s p m).add (ib (-s) m (by rwa [neg_neg]))).mono (by rw [neg_mul_comm, ← mul_add]; rfl)
  --> ⊢ Ge B n (point u w v) (a.neg.code P M) (s * rec … … (fun x x_1 => Int.add) (fun k x => (Int.ofNat k).mul) (fun k x a => a.mul (Int.ofNat k)) (fun x x_1 => Int.sub) (fun x => Int.neg) a.neg)
  | neg a ih => exact (ih (-s) m (by rwa [neg_neg])).mono (neg_mul_comm ..).ge

theorem F.says (f : F) : Says B n (point u w v) (f.code B n) ((valF u w v) f) := by
  have gap (a b : Z) : Ge B n (point u w v) (gap B n a b) (Int.sub ((valZ w v) b) ((valZ w v) a)) :=
    ((b.sub a).ge B n u w v 1 (fun i => (Ge.plus i).mono (one_mul _).le) fun i => (Ge.minus i).mono (neg_one_mul _).le).mono (one_mul _).ge
  have le (a b) := Says.sign rfl (gap a b) ((gap b a).mono (neg_sub ..).le) Int.sub_nonneg
  have lt (a b) := (le b a).non.of Int.not_le
  have eq (a b) := ((le a b).both (le b a)).of le_antisymm_iff.symm
  induction f with
  --> i : ℕ
  --> ⊢ Says B n (point u w v) (code B n (atom i)) (rec … True False … … … … … … (fun x => Not) (fun x x_1 => And) (fun x x_1 => Or) (fun x x_1 p q => p → q) (fun x x_1 => Iff) (atom i))
  | atom i => exact .sign rfl (.plus _) (.minus _) (by rw [point, Nat.succ_eq_add_one, Nat.mul_eq, Nat.mul_add_div (by decide)]; simp [apply_ite ((0 : ℤ) ≤ ·)])
  --> ⊢ Says B n (point u w v) (code B n yes) (rec … True False … … … … … … (fun x => Not) (fun x x_1 => And) (fun x x_1 => Or) (fun x x_1 p q => p → q) (fun x x_1 => Iff) yes)
  | yes => exact .sign rfl .zero .zero (iff_true_intro le_rfl)
  --> ⊢ Says B n (point u w v) (code B n no) (rec … True False … … … … … … (fun x => Not) (fun x x_1 => And) (fun x x_1 => Or) (fun x x_1 p q => p → q) (fun x x_1 => Iff) no)
  | no => exact (Says.sign rfl .zero .zero .rfl).non.of (iff_false_intro (· le_rfl))
  --> a b : N
  --> ⊢ Says B n (point u w v) (code B n (F.le a b)) (rec … True False … … … … … … (fun x => Not) (fun x x_1 => And) (fun x x_1 => Or) (fun x x_1 p q => p → q) (fun x x_1 => Iff) (F.le a b))
  | le a b => exact (le (.cast a) (.cast b)).of Int.ofNat_le
  --> a b : N
  --> ⊢ Says B n (point u w v) (code B n (F.lt a b)) (rec … True False … … … … … … (fun x => Not) (fun x x_1 => And) (fun x x_1 => Or) (fun x x_1 p q => p → q) (fun x x_1 => Iff) (F.lt a b))
  | lt a b => exact (lt (.cast a) (.cast b)).of Int.ofNat_lt
  --> a b : N
  --> ⊢ Says B n (point u w v) (code B n (F.eq a b)) (rec … True False … … … … … … (fun x => Not) (fun x x_1 => And) (fun x x_1 => Or) (fun x x_1 p q => p → q) (fun x x_1 => Iff) (F.eq a b))
  | eq a b => exact (eq (.cast a) (.cast b)).of Int.ofNat_inj
  --> a b : Z
  --> ⊢ Says B n (point u w v) (code B n (zle a b)) (rec … True False … … … … … … (fun x => Not) (fun x x_1 => And) (fun x x_1 => Or) (fun x x_1 p q => p → q) (fun x x_1 => Iff) (zle a b))
  | zle a b => exact le a b
  --> a b : Z
  --> ⊢ Says B n (point u w v) (code B n (zlt a b)) (rec … True False … … … … … … (fun x => Not) (fun x x_1 => And) (fun x x_1 => Or) (fun x x_1 p q => p → q) (fun x x_1 => Iff) (zlt a b))
  | zlt a b => exact lt a b
  --> a b : Z
  --> ⊢ Says B n (point u w v) (code B n (zeq a b)) (rec … True False … … … … … … (fun x => Not) (fun x x_1 => And) (fun x x_1 => Or) (fun x x_1 p q => p → q) (fun x x_1 => Iff) (zeq a b))
  | zeq a b => exact eq a b
  --> ⊢ Says B n (point u w v) (code B n p✝.not) (rec … True False … … … … … … (fun x => Not) (fun x x_1 => And) (fun x x_1 => Or) (fun x x_1 p q => p → q) (fun x x_1 => Iff) p✝.not)
  | not _ p => exact p.non
  --> ⊢ Says B n (point u w v) (code B n (p✝.and q✝)) (rec … True False … … … … … … (fun x => Not) (fun x x_1 => And) (fun x x_1 => Or) (fun x x_1 p q => p → q) (fun x x_1 => Iff) (p✝.and q✝))
  | and _ _ p q => exact p.both q
  --> ⊢ Says B n (point u w v) (code B n (p✝.or q✝)) (rec … True False … … … … … … (fun x => Not) (fun x x_1 => And) (fun x x_1 => Or) (fun x x_1 p q => p → q) (fun x x_1 => Iff) (p✝.or q✝))
  | or _ _ p q => exact (p.non.imply q).of or_iff_not_imp_left.symm
  --> ⊢ Says B n (point u w v) (code B n (p✝.imp q✝)) (rec … True False … … … … … … (fun x => Not) (fun x x_1 => And) (fun x x_1 => Or) (fun x x_1 p q => p → q) (fun x x_1 => Iff) (p✝.imp q✝))
  | imp _ _ p q => exact p.imply q
  --> ⊢ Says B n (point u w v) (code B n (p✝.iff q✝)) (rec … True False … … … … … … (fun x => Not) (fun x x_1 => And) (fun x x_1 => Or) (fun x x_1 p q => p → q) (fun x x_1 => Iff) (p✝.iff q✝))
  | iff _ _ p q => exact ((p.imply q).both (q.imply p)).of iff_def.symm

theorem linear (c : Cert) (f : F) (h : c.check B n (f.code B n false) (plus B n 0)) (u w v) : (valF u w v) f := by_contra fun k =>
  c.sound (fun i => by cases i <;> simp [point]) (fun f => ⟨_, f.says B n u w v⟩) ((f.says B n u w v).2 k) (.plus 0) h
end

/-! What is known about atoms.  Each lemma takes the atom's operands. -/
namespace Nat
variable (a b : ℕ)
theorem div_0 : b * (a / b) + a % b = a := a.div_add_mod b
theorem div_1 (h : Nat.ble 1 b) : a % b < b := a.mod_lt (Nat.le_of_ble_eq_true h)
theorem div_2 : 0 < b → a % b < b := a.mod_lt
theorem sub_0 : a ≤ a - b + b := le_tsub_add
theorem sub_1 : a - b ≤ a := a.sub_le b
theorem sub_2 : a - b = 0 ∨ a - b + b = a := (le_total a b).imp Nat.sub_eq_zero_of_le Nat.sub_add_cancel
theorem pow_0 : 0 < a → 0 < a ^ b := Nat.pow_pos
theorem min_0 : min a b ≤ a ∧ min a b ≤ b := ⟨a.min_le_left b, a.min_le_right b⟩
theorem min_1 : min a b = a ∨ min a b = b := min_choice a b
theorem max_0 : a ≤ max a b ∧ b ≤ max a b := ⟨a.le_max_left b, a.le_max_right b⟩
theorem max_1 : max a b = a ∨ max a b = b := max_choice a b
theorem shiftRight_0 : a >>> b = a / 2 ^ b := a.shiftRight_eq_div_pow b
theorem shiftLeft_0 : a <<< b = a * 2 ^ b := a.shiftLeft_eq b
theorem dvd_0 : a ∣ b ↔ b % a = 0 := Nat.dvd_iff_mod_eq_zero
end Nat
namespace Int
variable (a b : ℤ)
theorem div_0 : b * (a / b) + a % b = a := a.mul_ediv_add_emod b
theorem div_1 (h : decide (0 < b)) : 0 ≤ a % b ∧ a % b < b := have h := of_decide_eq_true h; ⟨a.emod_nonneg h.ne', a.emod_lt_of_pos h⟩
theorem div_2 : 0 < b → 0 ≤ a % b ∧ a % b < b := fun h => div_1 a b (decide_eq_true h)
theorem pow_0 (b : ℕ) : 0 < a → 0 < a ^ b := Int.pow_pos
theorem min_0 : min a b ≤ a ∧ min a b ≤ b := ⟨a.min_le_left b, a.min_le_right b⟩
theorem min_1 : min a b = a ∨ min a b = b := min_choice a b
theorem max_0 : a ≤ max a b ∧ b ≤ max a b := ⟨a.le_max_left b, a.le_max_right b⟩
theorem max_1 : max a b = a ∨ max a b = b := max_choice a b
theorem dvd_0 : a ∣ b ↔ b % a = 0 := Int.dvd_iff_emod_eq_zero
theorem toNat_0 : a ≤ a.toNat := a.self_le_toNat
theorem toNat_1 : a.toNat = 0 ∨ a.toNat = a := (le_total a 0).imp Int.toNat_of_nonpos Int.toNat_of_nonneg
theorem abs_0 : a ≤ |a| ∧ -a ≤ |a| := ⟨le_abs_self a, neg_le_abs a⟩
theorem abs_1 : |a| = a ∨ |a| = -a := abs_choice a
theorem natAbs_0 : |a| = a.natAbs := a.abs_eq_natAbs
end Int
theorem ite_cases {α : Sort _} (p) [Decidable p] (a b : α) : p ∧ a = ite p a b ∨ ¬p ∧ b = ite p a b := ite_eq_iff.1 rfl
theorem witness (p : ℕ → Prop) : Exists p → p (Classical.epsilon p) := Classical.epsilon_spec
theorem prop_eq (p q : Prop) : p = q ↔ (p ↔ q) := eq_iff_iff

/-! ### Ring identities -/
/-- `(p - q) / d`. -/
structure Q where (p q d : ℕ)
inductive P | nil | cons (m : ℕ) (c : Q) (r : P)

def Q.add (a b : Q) : Q := ⟨(a.1.mul b.3).add (b.1.mul a.3), (a.2.mul b.3).add (b.2.mul a.3), a.3.mul b.3⟩
def Q.mul (a b : Q) : Q := ⟨(a.1.mul b.1).add (a.2.mul b.2), (a.2.mul b.1).add (a.1.mul b.2), a.3.mul b.3⟩
def P.add : P → P → P := P.rec (·) fun m c r ih => P.rec (cons m c r) fun m' c' r' ih' =>
  Bool.rec (cons m' c' ih') (Bool.rec (cons m c (ih (cons m' c' r'))) (cons m (c.add c') (ih r')) (m'.ble m)) (m.ble m')
def P.scale (m : ℕ) (c : Q) : P → P := P.rec nil fun m' c' _ => cons (m.add m') (c.mul c')
def P.mul (a b : P) : P := a.rec nil fun m c _ r => r.add (b.scale m c)
def P.neg := scale 0 ⟨0, 1, 1⟩
def P.const (k d) := cons 0 ⟨k, 0, d⟩ nil
def P.zero : P → Bool := P.rec true fun m c _ => ((m.succ.ble (B.mul (B.pow n))).and' (c.1.beq c.2)).and'

universe u
variable {R : Type u} [CommRing R] (v : List R)
inductive E : R → Type u
  | atom (i) : E ((nth v (0 : R)) i)
  | nat (a k) (h : IsNat a k) : E a
  | rat (a k d) (h : IsNNRat a k d) : E a
  | add (a) (p : E a) (b) (q : E b) : E (a + b)
  | sub (a) (p : E a) (b) (q : E b) : E (a - b)
  | mul (a) (p : E a) (b) (q : E b) : E (a * b)
  | neg (a) (p : E a) : E (-a)
  | pow (k : ℕ) (a) (p : E a) : E (a ^ k)
  | via (a b) (p : E b) (h : a = b) : E a

def E.poly {a} (e : E v a) : P := e.rec (fun i => .cons (plus B n i) ⟨1, 0, 1⟩ .nil) (fun _ k _ => .const k 1) (fun _ k d _ => .const k d)
  (fun _ _ _ _ => .add) (fun _ _ _ _ p q => p.add q.neg) (fun _ _ _ _ => .mul) (fun _ _ => .neg)
  (fun k _ _ p => k.rec (.const 1 1) fun _ => p.mul) (fun _ _ _ _ p => p)

def Q.Is (c : Q) (r : R) := IsUnit (c.3 : R) ∧ r * c.3 = c.1 - c.2
def Term (m : ℕ) (c : Q) (a : R) :=
  m < B * B ^ n → ∃ (k : ℕ → ℕ) (r : R), Packs B n m (k ·) ∧ c.Is r ∧ a = r * ∏ i ∈ range n, (nth v (0 : R)) i ^ k i
inductive P.Is : P → R → Prop | nil : Is nil 0 | cons {m c r a b} : Term B n v m c a → Is r b → Is (cons m c r) (a + b)

section
variable {B n v} {m m' : ℕ} {c d : Q} {a b : R} {p q : P}
theorem Term.const (h : c.Is a) : Term B n v 0 c a := fun _ => ⟨0, a, .zero, h, by simp⟩
theorem Term.add (h : Term B n v m c a) (h' : Term B n v m d b) : Term B n v m (c.add d) (a + b) := fun l => by
  --> ⊢ ∃ k r, (Packs B n m fun x => ↑(k x)) ∧ (c.add d).Is r ∧ a + b = r * ∏ i ∈ range n, List.rec (motive := fun x => ℕ → R) (fun x => 0) (fun a x r => Nat.rec a fun j x => r j) v i ^ k i
  obtain ⟨k, r, p, ⟨u, e⟩, rfl⟩ := h l; obtain ⟨j, s, q, ⟨w, f⟩, rfl⟩ := h' l
  --> k : ℕ → ℕ;  r : R;  p : Packs B n m fun x => ↑(k x);  u : IsUnit ↑c.d;  e : r * ↑c.d = ↑c.p - ↑c.q
  --> h : Term B n v m c (r * ∏ i ∈ range n, List.rec (motive := fun x => ℕ → R) (fun x => 0) (fun a x r => Nat.rec a fun j x => r j) v i ^ k i)
  --> j : ℕ → ℕ;  s : R;  q : Packs B n m fun x => ↑(j x);  w : IsUnit ↑d.d;  f : s * ↑d.d = ↑d.p - ↑d.q
  --> h' : Term B n v m d (s * ∏ i ∈ range n, List.rec (motive := fun x => ℕ → R) (fun x => 0) (fun a x r => Nat.rec a fun j x => r j) v i ^ j i)
  --> ⊢ ∃ k_1 r_1, (Packs B n m fun x => ↑(k_1 x)) ∧ (c.add d).Is r_1 ∧ … + s * ∏ i ∈ range n, List.rec (motive := fun x => ℕ → R) (fun x => 0) (fun a x r => Nat.rec a fun j x => r j) v i ^ j i = r_1 * ∏ i ∈ range n, List.rec (motive := fun x => ℕ → R) (fun x => 0) (fun a x r => Nat.rec a fun j x => r j) v i ^ k_1 i
  have z := digits_zero (n := n) (fun i => abs_sub_lt_of_nonneg_of_lt (k i).cast_nonneg (lt_of_abs_lt (p.lt l i)) (j i).cast_nonneg (lt_of_abs_lt (q.lt l i)))
    (by simp only [sub_mul, sum_sub_distrib]; /-> ⊢ ↑B ^ n ∣ ∑ x ∈ range n, ↑(k x) * ↑B ^ x - ∑ x ∈ range n, ↑(j x) * ↑B ^ x -/ exact (q.2.symm.trans p.2).dvd)
  --> z : ∀ i ∈ range n, ↑(k i) - ↑(j i) = 0
  refine ⟨k, r + s, p, ?_, by rw [add_mul]; congr 2; /-> ⊢ … = ∏ i ∈ range n, … ^ k i -/ exact prod_congr rfl fun i h => by rw [Int.ofNat_inj.1 (sub_eq_zero.1 (z i h))]⟩
  --> ⊢ (c.add d).Is (r + s)
  simp only [Q.Is, Q.add, Nat.add_eq, Nat.mul_eq, Nat.cast_add, Nat.cast_mul]
  --> ⊢ IsUnit (↑c.d * ↑d.d) ∧ (r + s) * (↑c.d * ↑d.d) = ↑c.p * ↑d.d + ↑d.p * ↑c.d - (↑c.q * ↑d.d + ↑d.q * ↑c.d)
  exact ⟨u.mul w, by rw [add_sub_add_comm, ← sub_mul, ← sub_mul, ← e, ← f, mul_right_comm s, ← mul_assoc, add_mul, add_mul]⟩
theorem Term.mul (h : Term B n v m c a) (h' : Term B n v m' d b) : Term B n v (m.add m') (c.mul d) (a * b) := fun l => by
  --> ⊢ ∃ k r, (Packs B n (m.add m') fun x => ↑(k x)) ∧ (c.mul d).Is r ∧ a * b = r * ∏ i ∈ range n, List.rec (motive := fun x => ℕ → R) (fun x => 0) (fun a x r => Nat.rec a fun j x => r j) v i ^ k i
  obtain ⟨k, r, p, ⟨u, e⟩, rfl⟩ := h (Nat.lt_of_add_right_lt l); obtain ⟨j, s, q, ⟨w, f⟩, rfl⟩ := h' (Nat.lt_of_add_left_lt l)
  --> k : ℕ → ℕ;  r : R;  p : Packs B n m fun x => ↑(k x);  u : IsUnit ↑c.d;  e : r * ↑c.d = ↑c.p - ↑c.q
  --> h : Term B n v m c (r * ∏ i ∈ range n, List.rec (motive := fun x => ℕ → R) (fun x => 0) (fun a x r => Nat.rec a fun j x => r j) v i ^ k i)
  --> j : ℕ → ℕ;  s : R;  q : Packs B n m' fun x => ↑(j x);  w : IsUnit ↑d.d;  f : s * ↑d.d = ↑d.p - ↑d.q
  --> h' : Term B n v m' d (s * ∏ i ∈ range n, List.rec (motive := fun x => ℕ → R) (fun x => 0) (fun a x r => Nat.rec a fun j x => r j) v i ^ j i)
  --> ⊢ ∃ k_1 r_1, (Packs B n (m.add m') fun x => ↑(k_1 x)) ∧ (c.mul d).Is r_1 ∧ (r * …) * (s * ∏ i ∈ range n, List.rec (motive := fun x => ℕ → R) (fun x => 0) (fun a x r => Nat.rec a fun j x => r j) v i ^ j i) = r_1 * ∏ i ∈ range n, List.rec (motive := fun x => ℕ → R) (fun x => 0) (fun a x r => Nat.rec a fun j x => r j) v i ^ k_1 i
  refine ⟨fun i => k i + j i, r * s, p.add q, ?_, by simp only [pow_add, prod_mul_distrib]; /-> ⊢ … = r * s * ((∏ i ∈ range n, … ^ k i) * ∏ i ∈ range n, List.rec (motive := fun x => ℕ → R) (fun x => 0) (fun a x r => Nat.rec a fun j x => r j) v i ^ j i) -/ apply mul_mul_mul_comm⟩
  --> ⊢ (c.mul d).Is (r * s)
  simp only [Q.Is, Q.mul, Nat.add_eq, Nat.mul_eq, Nat.cast_add, Nat.cast_mul]
  --> ⊢ IsUnit (↑c.d * ↑d.d) ∧ r * s * (↑c.d * ↑d.d) = ↑c.p * ↑d.p + ↑c.q * ↑d.q - (↑c.q * ↑d.p + ↑c.p * ↑d.q)
  exact ⟨u.mul w, by rw [mul_mul_mul_comm, e, f, mul_sub, sub_mul, sub_mul, sub_sub_sub_eq]⟩

theorem P.Is.of (h : p.Is B n v a) (e : b = a) : p.Is B n v b := e ▸ h
theorem P.Is.add (h : p.Is B n v a) (k : q.Is B n v b) : (p.add q).Is B n v (a + b) := by
  induction h generalizing q b with
  --> ⊢ Is B n v (P.nil.add q) (0 + b)
  | nil => exact k.of (zero_add _)
  | @cons m c r _ _ t h ih =>
    --> m : ℕ;  c : Q;  r : P;  t : Term B n v m c a✝;  h : Is B n v r b✝
    --> ih : ∀ {b : R} {q : P}, Is B n v q b → Is B n v (r.add q) (b✝ + b)
    --> ⊢ Is B n v ((P.cons m c r).add q) (a✝ + b✝ + b)
    induction k with
    --> ⊢ Is B n v ((P.cons m c r).add P.nil) (a✝ + b✝ + 0)
    | nil => exact (h.cons t).of (add_zero _)
    | @cons m' _ _ _ _ t' k ik =>
      --> t : Term B n v m c a✝¹;  h : Is B n v r b✝¹
      --> ih : ∀ {b : R} {q : P}, Is B n v q b → Is B n v (r.add q) (b✝¹ + b);  m' : ℕ
      --> t' : Term B n v m' c✝ a✝;  k : Is B n v r✝ b✝;  ik : Is B n v ((P.cons m c r).add r✝) (a✝¹ + b✝¹ + b✝)
      --> ⊢ Is B n v ((P.cons m c r).add (P.cons m' c✝ r✝)) (a✝¹ + b✝¹ + (a✝ + b✝))
      change Is B n v (Bool.rec _ (Bool.rec _ _ (m'.ble m)) (m.ble m')) _
      cases e : m.ble m'; /-> e : m.ble m' = false  ⊢ (long) -/ · exact (ik.cons t').of (add_left_comm ..)
      --> e : m.ble m' = true  ⊢ (long)
      cases f : m'.ble m; /-> f : m'.ble m = false  ⊢ (long) -/ · exact ((ih (k.cons t')).cons t).of (add_assoc ..)
      --> f : m'.ble m = true  ⊢ (long)
      obtain rfl := (Nat.le_of_ble_eq_true e).antisymm (Nat.le_of_ble_eq_true f)
      --> t' : Term B n v m c✝ a✝;  e f : m.ble m = true  ⊢ (long)
      exact ((ih k).cons (t.add t')).of (add_add_add_comm ..)
theorem P.Is.scale (h : p.Is B n v b) (t : Term B n v m c a) : (p.scale m c).Is B n v (a * b) := by
  induction h with
  --> ⊢ Is B n v (P.scale m c P.nil) (a * 0)
  | nil => exact nil.of (mul_zero _)
  --> t' : Term B n v m✝ c✝ a✝¹;  a✝ : Is B n v r✝ b✝;  ih : Is B n v (P.scale m c r✝) (a * b✝)
  --> ⊢ Is B n v (P.scale m c (P.cons m✝ c✝ r✝)) (a * (a✝¹ + b✝))
  | cons t' _ ih => exact (ih.cons (t.mul t')).of (mul_add ..)
theorem P.Is.mul (h : p.Is B n v a) (k : q.Is B n v b) : (p.mul q).Is B n v (a * b) := by
  induction h with
  --> ⊢ Is B n v (P.nil.mul q) (0 * b)
  | nil => exact nil.of (zero_mul _)
  --> c✝ : Q;  t : Term B n v m✝ c✝ a✝¹;  a✝ : Is B n v r✝ b✝;  ih : Is B n v (r✝.mul q) (b✝ * b)
  --> ⊢ Is B n v ((P.cons m✝ c✝ r✝).mul q) ((a✝¹ + b✝) * b)
  | cons t _ ih => exact (ih.add (k.scale t)).of ((add_mul ..).trans (add_comm ..))
theorem P.Is.neg (h : p.Is B n v a) : p.neg.Is B n v (-a) := (h.scale (.const (by simp [Q.Is]))).of (neg_eq_neg_one_mul a)
theorem P.Is.zero (h : p.Is B n v a) (z : p.zero B n) : a = 0 := by
  induction h with
  --> z : P.zero B n P.nil = true  ⊢ 0 = 0
  | nil => rfl
  | cons t _ ih =>
    --> c✝ : Q;  t : Term B n v m✝ c✝ a✝¹;  a✝ : Is B n v r✝ b✝;  ih : P.zero B n r✝ = true → b✝ = 0
    --> z : P.zero B n (P.cons m✝ c✝ r✝) = true  ⊢ a✝¹ + b✝ = 0
    change (Bool.and' _ _).and' (P.zero B n _) at z
    --> z : ((m✝.succ.ble (B.mul (B.pow n))).and' (c✝.p.beq c✝.q)).and' (P.zero B n r✝) = true
    simp only [Bool.and'_eq_and, Bool.and_eq_true, Nat.ble_eq, Nat.beq_eq] at z
    --> z : (m✝.succ ≤ B.mul (B.pow n) ∧ c✝.p = c✝.q) ∧ P.zero B n r✝ = true
    obtain ⟨k, r, -, ⟨u, e⟩, rfl⟩ := t z.1.1
    --> k : ℕ → ℕ;  r : R;  u : IsUnit ↑c✝.d;  e : r * ↑c✝.d = ↑c✝.p - ↑c✝.q
    --> t : Term B n v m✝ c✝ (r * ∏ i ∈ range n, List.rec (motive := fun x => ℕ → R) (fun x => 0) (fun a x r => Nat.rec a fun j x => r j) v i ^ k i)
    --> ⊢ r * ∏ i ∈ range n, List.rec (motive := fun x => ℕ → R) (fun x => 0) (fun a x r => Nat.rec a fun j x => r j) v i ^ k i + b✝ = 0
    rw [z.1.2, sub_self, u.mul_left_eq_zero] at e
    --> e : r = 0
    rw [e, ih z.2, zero_mul, add_zero]
theorem E.is (e : E v a) : (e.poly B n v).Is B n v a := by
  have one {m c a} (t : Term B n v m c a) := (P.Is.nil.cons t).of (add_zero a).symm
  --> one : ∀ {m : ℕ} {c : Q} {a : R}, Term B n v m c a → P.Is B n v (P.cons m c P.nil) a
  induction e with
  | atom i =>
    --> i : ℕ
    --> ⊢ P.Is B n v (poly B n v (atom i)) (List.rec (motive := fun x => ℕ → R) (fun x => 0) (fun a x r => Nat.rec a fun j x => r j) v i)
    refine one fun s => ?_
    --> s : plus B n i < B * B ^ n
    --> ⊢ ∃ k r, (Packs B n (plus B n i) fun x => ↑(k x)) ∧ { p := 1, q := 0, d := 1 }.Is r ∧ List.rec (motive := fun x => ℕ → R) (fun x => 0) … v i = r * ∏ i ∈ range n, List.rec (motive := fun x => ℕ → R) (fun x => 0) (fun a x r => Nat.rec a fun j x => r j) v i ^ k i
    have h := packs_unit 1 s rfl (by simp)
    --> h : i < n ∧ Packs B n (unit B n i (B.pow i)) fun j => if j = i then 1 else 0
    exact ⟨fun j => if j = i then 1 else 0, 1, by push_cast; exact h.2, by simp [Q.Is], by simp [h.1]⟩
  --> k : ℕ;  h : IsNat a k  ⊢ P.Is B n v (poly B n v (nat a k h)) a
  | nat a k h => exact one (.const (by simp [Q.Is, h.1]))
  --> k d : ℕ;  h : IsNNRat a k d  ⊢ P.Is B n v (poly B n v (rat a k d h)) a
  | rat a k d h => obtain ⟨_, rfl⟩ := h; /-> inv✝ : Invertible ↑d  ⊢ P.Is B n v (poly B n v (rat (↑k * ⅟↑d) k d ⋯)) (↑k * ⅟↑d) -/ exact one (.const ⟨isUnit_of_invertible (d : R), by simp⟩)
  --> p✝ : E v a✝;  q✝ : E v b✝;  p : P.Is B n v (poly B n v p✝) a✝;  q : P.Is B n v (poly B n v q✝) b✝
  --> ⊢ P.Is B n v (poly B n v (add a✝ p✝ b✝ q✝)) (a✝ + b✝)
  | add _ _ _ _ p q => exact p.add q
  --> p✝ : E v a✝;  q✝ : E v b✝;  p : P.Is B n v (poly B n v p✝) a✝;  q : P.Is B n v (poly B n v q✝) b✝
  --> ⊢ P.Is B n v (poly B n v (sub a✝ p✝ b✝ q✝)) (a✝ - b✝)
  | sub _ _ _ _ p q => exact (p.add q.neg).of (sub_eq_add_neg ..)
  --> p✝ : E v a✝;  q✝ : E v b✝;  p : P.Is B n v (poly B n v p✝) a✝;  q : P.Is B n v (poly B n v q✝) b✝
  --> ⊢ P.Is B n v (poly B n v (mul a✝ p✝ b✝ q✝)) (a✝ * b✝)
  | mul _ _ _ _ p q => exact p.mul q
  --> p✝ : E v a✝;  p : P.Is B n v (poly B n v p✝) a✝  ⊢ P.Is B n v (poly B n v (neg a✝ p✝)) (-a✝)
  | neg _ _ p => exact p.neg
  | pow k _ _ p =>
    --> k : ℕ;  p✝ : E v a✝;  p : P.Is B n v (poly B n v p✝) a✝
    --> ⊢ P.Is B n v (poly B n v (pow k a✝ p✝)) (a✝ ^ k)
    induction k with
    --> ⊢ P.Is B n v (poly B n v (pow 0 a✝ p✝)) (a✝ ^ 0)
    | zero => exact one (.const (by simp [Q.Is]))
    --> ih : P.Is B n v (poly B n v (pow k a✝ p✝)) (a✝ ^ k)
    --> ⊢ P.Is B n v (poly B n v (pow (k + 1) a✝ p✝)) (a✝ ^ (k + 1))
    | succ k ih => exact (p.mul ih).of (pow_succ' ..)
  --> p✝ : E v b✝;  h : a✝ = b✝;  p : P.Is B n v (poly B n v p✝) b✝
  --> ⊢ P.Is B n v (poly B n v (via a✝ b✝ p✝ h)) a✝
  | via _ _ _ h p => exact p.of h
end

theorem ring (a) (p : E v a) (b) (q : E v b) (h : ((p.sub a b q).poly B n v).zero B n) : a = b := sub_eq_zero.1 ((E.is _).zero h)

end
end Arith
end

section -- Prob.Reads
/-! Which random numbers a program reads, and a tactic that proves it. -/

namespace Prob
open MeasureTheory Chance

abbrev Key := List ℕ × ℕ

/-- The keys of the draw's own numbers in `J`, and of everything in its parts in `I`. -/
def Owns (J I : ℕ → Prop) : Key → Prop
  | ([], j) => J j
  | (i :: _, _) => I i

/-- `randint` at any key. -/
noncomputable def ask (d : Draw) (q : Key × ℕ) : ℕ := ⌊(q.2 : ℝ) * d q.1⌋₊ % q.2

/-- `f` is a function of finitely many `randint`s, of own numbers in `J` and of parts in `I`. -/
def Reads (J I : ℕ → Prop) {α : Type} (f : Draw → α) : Prop :=
  ∃ Q : Finset (Key × ℕ), (∀ q ∈ Q, Owns J I q.1) ∧ ∀ d e, (∀ q ∈ Q, ask d q = ask e q) → f d = f e

/-- `f` is a function of finitely many `randint`s. -/
abbrev Tame {α : Type} (f : Draw → α) : Prop := Reads (fun _ => True) (fun _ => True) f

/-- `f` reads only the draw's own numbers in `J`. -/
abbrev Own (J : ℕ → Prop) {α : Type} (f : Draw → α) : Prop := Reads J (fun _ => False) f

variable {J I J' I' : ℕ → Prop} {α β γ : Type} {f : Draw → α}

theorem ask_lt (d : Draw) (q : Key × ℕ) : ask d q < q.2 + 1 := by
  rcases Nat.eq_zero_or_pos q.2 with h | h
  --> h : q.2 = 0
  · simp [ask, h]
  --> h : q.2 > 0
  · exact (Nat.mod_lt _ h).trans (Nat.lt_succ_self _)

theorem measurable_ask (q : Key × ℕ) : Measurable (ask · q) :=
  (measurable_from_nat (f := … (left out)

theorem Reads.factor (h : Reads J I f) : ∃ (σ : Type) (_ : Finite σ) (X : Draw → σ) (g : σ → α),
    (∀ x, MeasurableSet (X ⁻¹' {x})) ∧ f = g ∘ X := by
  obtain ⟨Q, -, h⟩ := h
  --> Q : Finset (Key × ℕ);  h : ∀ (d e : Draw), (∀ q ∈ Q, ask d q = ask e q) → f d = f e
  let X (d : Draw) (q : Q) : Fin (q.1.2 + 1) := ⟨ask d q, ask_lt d q⟩
  have : Nonempty α := ⟨f 0⟩
  obtain ⟨g, hg⟩ := (Function.factorsThrough_iff (f := X) f).1 fun d e he =>
    h d e fun q hq => congrArg Fin.val (congrFun he ⟨q, hq⟩)
  --> g : ((q : ↥Q) → Fin ((↑q).2 + 1)) → α;  hg : f = g ∘ X
  refine ⟨_, inferInstance, X, g, fun x => ?_, hg⟩
  --> x : (q : ↥Q) → Fin ((↑q).2 + 1)  ⊢ MeasurableSet (X ⁻¹' {x})
  convert MeasurableSet.iInter fun q : Q => measurable_ask q (measurableSet_singleton (x q).1)
  --> ⊢ X ⁻¹' {x} = ⋂ b, (fun x => ask x ↑b) ⁻¹' {↑(x b)}
  ext d
  --> d : Draw  ⊢ d ∈ X ⁻¹' {x} ↔ d ∈ ⋂ b, (fun x => ask x ↑b) ⁻¹' {↑(x b)}
  simp only [Set.mem_preimage, Set.mem_singleton_iff, Set.mem_iInter, funext_iff, Fin.ext_iff, X]

theorem Reads.finite (h : Reads J I f) : (Set.range f).Finite := by
  obtain ⟨σ, _, X, g, -, rfl⟩ := h.factor
  --> σ : Type;  w✝ : Finite σ;  X : Draw → σ;  g : σ → α;  h : Reads J I (g ∘ X)
  --> ⊢ (Set.range (g ∘ X)).Finite
  exact (Set.finite_range g).subset (Set.range_comp_subset_range _ _)

theorem Reads.measurable [MeasurableSpace α] (h : Reads J I f) : Measurable f := by
  obtain ⟨σ, _, X, g, hX, rfl⟩ := h.factor
  --> σ : Type;  w✝ : Finite σ;  X : Draw → σ;  g : σ → α;  hX : ∀ (x : σ), MeasurableSet (X ⁻¹' {x})
  --> h : Reads J I (g ∘ X)  ⊢ Measurable (g ∘ X)
  intro s _
  --> s : Set α;  a✝ : MeasurableSet s  ⊢ MeasurableSet (g ∘ X ⁻¹' s)
  rw [Set.preimage_comp, ← Set.biUnion_preimage_singleton]
  --> ⊢ MeasurableSet (⋃ y ∈ g ⁻¹' s, X ⁻¹' {y})
  exact .biUnion (Set.to_countable _) fun x _ => hX x

theorem Reads.const (a : α) : Reads J I fun _ => a := ⟨∅, by simp, fun _ _ _ => rfl⟩

theorem Reads.mono (h : Reads J' I' f) (hJ : ∀ j, J' j → J j) (hI : ∀ i, I' i → I i) : Reads J I f := by
  obtain ⟨Q, hQ, h⟩ := h
  --> Q : Finset (Key × ℕ);  hQ : ∀ q ∈ Q, Owns J' I' q.1
  --> h : ∀ (d e : Draw), (∀ q ∈ Q, ask d q = ask e q) → f d = f e
  refine ⟨Q, fun q hq => ?_, h⟩
  --> q : Key × ℕ;  hq : q ∈ Q  ⊢ Owns J I q.1
  obtain ⟨⟨_ | _, _⟩, _⟩ := q
  --> snd✝¹ snd✝ : ℕ;  hq : (([], snd✝), snd✝¹) ∈ Q  ⊢ Owns J I (([], snd✝), snd✝¹).1
  exacts [hJ _ (hQ _ hq), hI _ (hQ _ hq)]

theorem Reads.tame (h : Reads J I f) : Tame f := h.mono (by simp) (by simp)

theorem Reads.bind (F : α → Draw → β) (h : Reads J I f) (hF : ∀ x, Reads J I (F x)) :
    Reads J I fun d => F (f d) d := by
  have hf := h.finite
  --> hf : (Set.range f).Finite
  obtain ⟨Q, hQ, h⟩ := h
  --> Q : Finset (Key × ℕ);  hQ : ∀ q ∈ Q, Owns J I q.1
  --> h : ∀ (d e : Draw), (∀ q ∈ Q, ask d q = ask e q) → f d = f e
  choose R hR hF using hF
  --> R : α → Finset (Key × ℕ);  hR : ∀ (x : α), ∀ q ∈ R x, Owns J I q.1
  --> hF : ∀ (x : α) (d e : Draw), (∀ q ∈ R x, ask d q = ask e q) → F x d = F x e
  refine ⟨Q ∪ hf.toFinset.biUnion R, fun q hq => ?_, fun d e he => ?_⟩
  --> q : Key × ℕ;  hq : q ∈ Q ∪ hf.toFinset.biUnion R  ⊢ Owns J I q.1
  · obtain hq | hq := Finset.mem_union.1 hq
    --> hq : q ∈ Q
    · exact hQ q hq
    --> hq : q ∈ hf.toFinset.biUnion R
    · obtain ⟨x, -, hq⟩ := Finset.mem_biUnion.1 hq
      --> x : α;  hq : q ∈ R x
      exact hR x q hq
  --> d e : Draw;  he : ∀ q ∈ Q ∪ hf.toFinset.biUnion R, ask d q = ask e q
  --> ⊢ (fun d => F (f d) d) d = (fun d => F (f d) d) e
  · dsimp only
    --> ⊢ F (f d) d = F (f e) e
    rw [← h d e fun q hq => he q (Finset.mem_union_left _ hq)]
    --> ⊢ F (f d) d = F (f d) e
    exact hF _ d e fun q hq => he q (Finset.mem_union_right _ (Finset.mem_biUnion.2 ⟨f d, by simp, hq⟩))

theorem Reads.comp (h : Reads J I f) (g : α → β) : Reads J I fun d => g (f d) :=
  h.bind (fun x _ => g x) fun _ => .const _

theorem Reads.comp₂ {f' : Draw → β} (h : Reads J I f) (h' : Reads J I f') (g : α → β → γ) :
    Reads J I fun d => g (f d) (f' d) := h.bind _ fun x => h'.comp (g x)

protected theorem Reads.randint (j n : ℕ) (h : J j) : Reads J I fun d => randint d j n :=
  ⟨{(([], j), n)}, by simpa [Owns] using h, fun _ _ he => he _ (Finset.mem_singleton_self _)⟩

protected theorem Reads.part (i : ℕ) (hi : I i) (h : Tame f) : Reads J I fun d => f (part d i) := by
  obtain ⟨Q, -, h⟩ := h
  --> Q : Finset (Key × ℕ);  h : ∀ (d e : Draw), (∀ q ∈ Q, ask d q = ask e q) → f d = f e
  exact ⟨Q.image fun q => ((i :: q.1.1, q.1.2), q.2), Finset.forall_mem_image.2 fun _ _ => hi,
    fun d e he => h _ _ fun q hq => he ((i :: q.1.1, q.1.2), q.2) (Finset.mem_image_of_mem _ hq)⟩

protected theorem Reads.ite {c : Draw → Prop} (s : DecidablePred c) {g : Draw → α} (hc : Reads J I c)
    (hf : Reads J I f) (hg : Reads J I g) : Reads J I fun d => if c d then f d else g d := by
  classical
  convert hc.bind _ fun p => hf.comp₂ hg (ite p)

theorem Reads.cases {c : Prop} (s : Decidable c) {g : Draw → α} (hf : c → Reads J I f)
    (hg : ¬c → Reads J I g) : Reads J I fun d => if c then f d else g d := by
  by_cases h : c <;> simp only [h, ↓reduceIte]
  --> h : c  ⊢ Reads J I fun d => f d
  exacts [hf h, hg h]

/-- Any function of the first `n` entries of a random table. -/
theorem Reads.table (n : ℕ) {F : Draw → ℕ → α} (h : ∀ i < n, Reads J I (F · i)) (g : (ℕ → α) → β)
    (hg : ∀ a b, (∀ i < n, a i = b i) → g a = g b) : Reads J I fun d => g (F d) := by
  choose! R hR hF using h
  --> R : ℕ → Finset (Key × ℕ);  hR : ∀ i < n, ∀ q ∈ R i, Owns J I q.1
  --> hF : ∀ i < n, ∀ (d e : Draw), (∀ q ∈ R i, ask d q = ask e q) → (fun x => F x i) d = (fun x => F x i) e
  refine ⟨(Finset.range n).biUnion R, fun q hq => ?_, fun d e he => hg _ _ fun i hi =>
    hF i hi d e fun q hq => he q (Finset.mem_biUnion.2 ⟨i, Finset.mem_range.2 hi, hq⟩)⟩
  --> q : Key × ℕ;  hq : q ∈ (Finset.range n).biUnion R  ⊢ Owns J I q.1
  obtain ⟨i, hi, hq⟩ := Finset.mem_biUnion.1 hq
  --> i : ℕ;  hi : i ∈ Finset.range n;  hq : q ∈ R i
  exact hR i (Finset.mem_range.1 hi) q hq

protected theorem Reads.sum (s : AddCommMonoid α) (n : ℕ) (F : Draw → ℕ → α)
    (h : ∀ i < n, Reads J I (F · i)) : Reads J I fun d => (Finset.range n).sum (F d) :=
  .table n h _ fun _ _ h => Finset.sum_congr rfl fun i hi => h i (Finset.mem_range.1 hi)

protected theorem Reads.prod (s : CommMonoid α) (n : ℕ) (F : Draw → ℕ → α)
    (h : ∀ i < n, Reads J I (F · i)) : Reads J I fun d => (Finset.range n).prod (F d) :=
  .table n h _ fun _ _ h => Finset.prod_congr rfl fun i hi => h i (Finset.mem_range.1 hi)

protected theorem Reads.all (n : ℕ) (F : Draw → ℕ → Prop) (h : ∀ i < n, Reads J I (F · i)) :
    Reads J I fun d => ∀ i < n, F d i :=
  .table n h (fun a => ∀ i < n, a i) fun _ _ h => forall_congr fun i => forall_congr (h i)

end Prob

namespace Prob.Tactic
open Lean Meta Elab Tactic

abbrev M := StateRefT (Array MVarId) MetaM

def side (t : Expr) : M Expr := do
  let g ← mkFreshExprSyntheticOpaqueMVar (← Core.betaReduce (← instantiateMVars t))
  modify (·.push g.mvarId!)
  return g

def drawT := mkConst ``Chance.Draw
def natT := mkConst ``Nat
def top := mkLambda `i .default natT (mkConst ``True)

def parse (t : Expr) : MetaM (Option (Expr × Expr × Expr)) := do
  let_expr Reads J I _ f := ← whnfR t | return none
  return some (J, I, f)

/-- `reads` proves `Reads J I (fun d => e)` from the lemma `h`, if it is about `e`. -/
def useLemma (J I d e h : Expr) : M (Option Expr) := do
  let (xs, _, t) ← forallMetaTelescope (← instantiateMVars (← inferType h)).cleanupAnnotations
  unless [``Reads, ``Tame, ``Own].any t.cleanupAnnotations.isAppOf do return none
  let some (J', I', f) ← parse t | return none
  unless ← withReducible (isDefEq (f.beta #[d]) e) do return none
  for x in xs do
    unless ← x.mvarId!.isAssigned do x.mvarId!.assign (← side (← inferType x))
  let sub (A B : Expr) : M Expr := do
    side (← withLocalDeclD `k natT fun k => do mkForallFVars #[k] (← mkArrow (A.beta #[k]) (B.beta #[k])))
  return mkAppN (mkConst ``Reads.mono)
    #[J, I, J', I', ← inferType e, ← instantiateMVars f, ← instantiateMVars (mkAppN h xs), ← sub J' J, ← sub I' I]

/-- The indices of nested `part`s, innermost first. -/
partial def path (e : Expr) (acc : List Expr := []) : List Expr :=
  match e.consumeMData.app2? ``Chance.part with
  | some (p, i) => path p (i :: acc)
  | none => acc

/-- A proof of `Reads J I fun d => e`. -/
partial def go (J I d e : Expr) : M Expr := withIncRecDepth do
  let e := e.consumeMData.headBeta.consumeMData
  let lam (e : Expr) := mkLambda `d .default drawT (e.abstract #[d])
  let has (e : Expr) := e.containsFVar d.fvarId!
  let α ← inferType e
  let next := go J I d
  let rule (n : Name) (args : Array Expr) := mkAppN (mkConst n) (#[J, I] ++ args)
  let under (n : Name) (t : Expr) (k : Expr → M Expr) : M Expr :=
    withLocalDeclD n t fun x => do mkLambdaFVars #[x] (← k x)
  let bind (n : Name) (v : Expr) (k : Expr → Expr) : M Expr := do
    let t ← inferType v
    return rule ``Reads.bind #[t, α, lam v, ← under n t (pure <| lam <| k ·), ← next v, ← under n t (next <| k ·)]
  let swap (v x : Expr) := e.replace fun s => if s == v then some x else none
  let name (v : Expr) := bind `x v (swap v)
  let loop (r : Name) (args : Array Expr) (n F : Expr) : M Expr := do
    if has n then return ← name n
    return rule r (args ++ #[n, lam F, ← under `i natT fun i => do under `hi (← mkLt i n) fun _ => next (.app F i)])
  unless has e do return rule ``Reads.const #[α, e]
  if let .letE n t v b _ := e then
    unless has v || t == drawT || t.isForall && (t.find? (· == drawT)).isSome do
      return ← withLetDecl n t v fun x => do mkLetFVars #[x] (← next (b.instantiate1 x))
    if t == drawT || t.isForall then return ← next (b.instantiateBetaRevRange 0 1 #[v])
    return ← bind n v b.instantiate1
  if let .forallE _ _ (.forallE _ c p _) _ := e then
    return ← loop ``Reads.all #[] c.appArg! (mkLambda `i .default natT (p.lowerLooseBVars 1 1))
  let args := e.getAppArgs
  if e.isAppOfArity ``ite 5 then
    let #[_, c, s, a, b] := args | failure
    if has c then return rule ``Reads.ite #[α, lam a, lam c, lam s, lam b, ← next c, ← next a, ← next b]
    return rule ``Reads.cases #[α, lam a, c, s, lam b, ← under `h c fun _ => next a, ← under `h (mkNot c) fun _ => next b]
  for (op, r) in [(``Finset.sum, ``Reads.sum), (``Finset.prod, ``Reads.prod)] do
    if e.isAppOfArity op 5 && args[3]!.isAppOf ``Finset.range then
      return ← loop r #[α, args[2]!] args[3]!.appArg! args[4]!
  let mut paths := []
  for a in args.filter has do
    unless ← isDefEq (← inferType a) drawT do
      if a.isLambda then throwError "reads: the argument{indentExpr a}\nis a random function"
      return ← name a
    if let some i := (path a).find? has then return ← name i
    paths := (path a).head? :: paths
  if let [some i] := paths.eraseDups then
    let g := swap (mkApp2 (mkConst ``Chance.part) d i) d
    return rule ``Reads.part #[α, lam g, i, ← side (I.beta #[i]), ← go top top d g]
  if e.isAppOfArity ``Chance.randint 3 && args[0]! == d then
    return rule ``Reads.randint #[args[1]!, args[2]!, ← side (J.beta #[args[1]!])]
  for h in (← getLocalHyps).reverse do
    if let some p ← useLemma J I d e h then return p
  if let some c := e.getAppFn.constName? then
    if ← hasConst (c ++ `reads) then
      if let some p ← useLemma J I d e (mkConst (c ++ `reads)) then return p
    unless ← isRecursiveDefinition c do
      if let some e' ← delta? e then return ← next e'
  if let .fvar x := e.getAppFn then
    if let some v ← x.getValue? then return ← next (v.beta args)
  throwError "reads: no hypothesis and no lemma `{e.getAppFn}.reads` for{indentExpr e}"

theorem withDraw {p : Prop} (h : Chance.Draw → p) : p := h 0

/-- Proves `Reads J I fun d => e` by following the syntax of `e`. A call of a recursive function `f` needs a
hypothesis or a lemma named `f.reads`. What `omega` can't prove about the indices is left as goals. -/
elab "reads" : tactic => do
  let (_, g) ← (← getMainGoal).intros
  let [g] ← g.withContext do g.apply (.app (mkConst ``withDraw) (← g.getType)) | failure
  let (d, g) ← g.intro1
  g.withContext do
    let some (J, I, f) ← parse (← instantiateMVars (← g.getType)) | throwError "reads: the goal is not `Reads ..`"
    let (p, gs) ← (go J I (.fvar d) (← Core.betaReduce (.app f (.fvar d)))).run #[]
    g.assign p
    let tac ← `(tactic| (intros; try first
      | with_reducible first | exact trivial | assumption | exact False.elim (by assumption)
      | omega))
    replaceMainGoal (← gs.toList.mapM (evalTacticAt tac)).flatten

end Prob.Tactic
end

section -- Prob.Ex
/-! Expectations of programs. Every side condition is proved by `reads`. -/

namespace Prob
open MeasureTheory Chance Finset
noncomputable section

/-- The expectation. -/
def Ex (f : Draw → ℝ) : ℝ := ∫ d, f d ∂law

/-- The mean over `0, …, n - 1`. -/
def avg (n : ℕ) (f : ℕ → ℝ) : ℝ := (∑ u ∈ range n, f u) / n

variable {J I : ℕ → Prop} {α : Type} {f g : Draw → ℝ} {c : ℝ}

theorem Reads.integrable (h : Reads J I f) : Integrable f law :=
  SimpleFunc.integrable_of_isFiniteMeasure ⟨f, fun _ => h.measurable (measurableSet_singleton _), h.finite⟩

@[simp] theorem Ex_const (c : ℝ) : Ex (fun _ => c) = c := by simp [Ex]

theorem Ex_const_mul (c : ℝ) (f : Draw → ℝ) : Ex (fun d => c * f d) = c * Ex f := integral_const_mul _ _

theorem Ex_mul_const (c : ℝ) (f : Draw → ℝ) : Ex (fun d => f d * c) = Ex f * c := integral_mul_const _ _

theorem Ex_div_const (c : ℝ) (f : Draw → ℝ) : Ex (fun d => f d / c) = Ex f / c := integral_mul_const _ _

theorem Ex_neg (f : Draw → ℝ) : Ex (fun d => -f d) = -Ex f := integral_neg _

theorem Ex_ite (p : Prop) [Decidable p] (f g : Draw → ℝ) :
    Ex (fun d => if p then f d else g d) = if p then Ex f else Ex g := by split <;> rfl

theorem Ex_nonneg (h : ∀ d, 0 ≤ f d) : 0 ≤ Ex f := integral_nonneg h

theorem Ex_add (hf : Tame f := by reads) (hg : Tame g := by reads) : Ex (fun d => f d + g d) = Ex f + Ex g :=
  integral_add hf.integrable hg.integrable

theorem Ex_sub (hf : Tame f := by reads) (hg : Tame g := by reads) : Ex (fun d => f d - g d) = Ex f - Ex g :=
  integral_sub hf.integrable hg.integrable

theorem Ex_sum {n : ℕ} {F : ℕ → Draw → ℝ} (h : ∀ i < n, Tame (F i) := by reads) :
    Ex (fun d => ∑ i ∈ range n, F i d) = ∑ i ∈ range n, Ex (F i) :=
  integral_finsetSum _ fun i hi => (h i (mem_range.1 hi)).integrable

theorem Ex_mono (h : ∀ d, f d ≤ g d) (hf : Tame f := by reads) (hg : Tame g := by reads) : Ex f ≤ Ex g :=
  integral_mono hf.integrable hg.integrable h

/-- Rounding down is sound. -/
theorem Ex_nat_div {f : Draw → ℕ} (n : ℕ) (hf : Tame f := by reads) :
    Ex (fun d => (f d / n : ℕ)) ≤ Ex (fun d => f d) / n := by
  rw [← Ex_div_const]
  --> ⊢ (Ex fun d => ↑(f d / n)) ≤ Ex fun d => ↑(f d) / ↑n
  exact Ex_mono fun _ => Nat.cast_div_le

theorem Ex_part (f : Draw → ℝ) (i : ℕ) (hf : Tame f := by reads) : Ex (fun d => f (part d i)) = Ex f := by
  … (left out)

theorem markov (h : ∀ d, 0 ≤ f d) (t : ℝ) (hf : Tame f := by reads) : t * law.real {d | t ≤ f d} ≤ Ex f :=
  mul_meas_ge_le_integral_of_nonneg (.of_forall h) hf.integrable t

open Classical in
/-- `e` on own numbers `J` and parts `I`, and `d` elsewhere. -/
def mix (J I : ℕ → Prop) (e d : Draw) : Draw := fun k => if Owns J I k then e k else d k

theorem part_mix (J I : ℕ → Prop) (e d : Draw) (i : ℕ) [Decidable (I i)] :
    part (mix J I e d) i = if I i then part e i else part d i := by
  funext k
  --> k : List ℕ × ℕ  ⊢ part (mix J I e d) i k = (if I i then part e i else part d i) k
  split <;> simp [part, mix, Owns, *]

theorem randint_mix (J I : ℕ → Prop) (e d : Draw) (j n : ℕ) [Decidable (J j)] :
    randint (mix J I e d) j n = if J j then randint e j n else randint d j n := by
  split <;> simp [randint, uniform, mix, Owns, *]

theorem law_mix (J I : ℕ → Prop) : MeasurePreserving (fun p : Draw × Draw => mix J I p.1 p.2) (law.prod law) law := by
  classical
  have hm : Measurable fun p : Draw × Draw => mix J I p.1 p.2 := by
    refine measurable_pi_lambda _ fun k => ?_
    --> k : List ℕ × ℕ  ⊢ Measurable fun c => mix J I c.1 c.2 k
    by_cases h : Owns J I k <;> simp only [mix, h, ↓reduceIte]
    --> h : Owns J I k  ⊢ Measurable fun c => c.1 k
    exacts [(measurable_pi_apply k).comp measurable_fst, (measurable_pi_apply k).comp measurable_snd]
  refine ⟨hm, Measure.eq_infinitePi _ fun s t ht => ?_⟩
  --> s : Finset (List ℕ × ℕ);  t : List ℕ × ℕ → Set ↑unitInterval
  --> ht : ∀ (i : List ℕ × ℕ), MeasurableSet (t i)
  --> ⊢ (Measure.map (fun p => mix J I p.1 p.2) (law.prod law)) ((↑s).pi t) = ∏ i ∈ s, volume (t i)
  have : (fun p : Draw × Draw => mix J I p.1 p.2) ⁻¹' Set.pi s t
      = Set.pi (s.filter (Owns J I)) t ×ˢ Set.pi (s.filter (¬Owns J I ·)) t := by
    ext p
    --> p : Draw × Draw
    --> ⊢ p ∈ (fun p => mix J I p.1 p.2) ⁻¹' (↑s).pi t ↔ p ∈ (↑(filter (Owns J I) s)).pi t ×ˢ (↑({x ∈ s | ¬Owns J I x})).pi t
    simp only [Set.mem_preimage, Set.mem_pi, Set.mem_prod, mem_coe, mem_filter, mix, ← forall_and]
    --> ⊢ (∀ i ∈ s, (if Owns J I i then p.1 i else p.2 i) ∈ t i) ↔ ∀ (x : List ℕ × ℕ), (x ∈ s ∧ Owns J I x → p.1 x ∈ t x) ∧ (x ∈ s ∧ ¬Owns J I x → p.2 x ∈ t x)
    exact forall_congr' fun k => by split <;> simp [*]
  rw [Measure.map_apply hm (.pi s.countable_toSet fun _ _ => ht _), this, Measure.prod_prod, law,
    Measure.infinitePi_pi _ fun _ _ => ht _, Measure.infinitePi_pi _ fun _ _ => ht _, prod_filter_mul_prod_filter_not]

theorem Reads.mix_left {f : Draw → α} (h : Reads J I f) (e d : Draw) : f (mix J I e d) = f e := by
  obtain ⟨Q, hQ, h⟩ := h
  --> Q : Finset (Key × ℕ);  hQ : ∀ q ∈ Q, Owns J I q.1
  --> h : ∀ (d e : Draw), (∀ q ∈ Q, ask d q = ask e q) → f d = f e
  exact h _ _ fun q hq => by simp [ask, mix, hQ q hq]

theorem owns_not (k : Key) : Owns (¬J ·) (¬I ·) k ↔ ¬Owns J I k := by
  obtain ⟨_ | _, _⟩ := k <;> rfl

theorem Reads.mix_right {f : Draw → α} (h : Reads (¬J ·) (¬I ·) f) (e d : Draw) : f (mix J I e d) = f d := by
  obtain ⟨Q, hQ, h⟩ := h
  --> Q : Finset (Key × ℕ);  hQ : ∀ q ∈ Q, Owns (fun x => ¬J x) (fun x => ¬I x) q.1
  --> h : ∀ (d e : Draw), (∀ q ∈ Q, ask d q = ask e q) → f d = f e
  exact h _ _ fun q hq => by simp [ask, mix, (owns_not _).1 (hQ q hq)]

theorem Reads.inner {f : Draw → α} (h : Tame f) (J I : ℕ → Prop) (e : Draw) :
    Reads (¬J ·) (¬I ·) fun d => f (mix J I e d) := by
  classical
  obtain ⟨Q, -, h⟩ := h
  --> Q : Finset (Key × ℕ);  h : ∀ (d e : Draw), (∀ q ∈ Q, ask d q = ask e q) → f d = f e
  refine ⟨Q.filter (¬Owns J I ·.1), by simp [owns_not], fun d d' hd => h _ _ fun q hq => ?_⟩
  --> d d' : Draw;  hd : ∀ q ∈ {x ∈ Q | ¬Owns J I x.1}, ask d q = ask d' q;  q : Key × ℕ;  hq : q ∈ Q
  --> ⊢ ask (mix J I e d) q = ask (mix J I e d') q
  unfold ask mix
  split
  exacts [rfl, hd q (by simp [*])]

theorem Reads.outer (h : Tame f) (J I : ℕ → Prop) : Reads J I fun e => Ex fun d => f (mix J I e d) := by
  classical
  obtain ⟨Q, -, h⟩ := h
  --> Q : Finset (Key × ℕ);  h : ∀ (d e : Draw), (∀ q ∈ Q, ask d q = ask e q) → f d = f e
  refine ⟨Q.filter (Owns J I ·.1), by simp, fun e e' he => congrArg Ex (funext fun d => h _ _ fun q hq => ?_)⟩
  --> e e' : Draw;  he : ∀ q ∈ {x ∈ Q | Owns J I x.1}, ask e q = ask e' q;  d : Draw;  q : Key × ℕ
  --> hq : q ∈ Q  ⊢ ask (mix J I e d) q = ask (mix J I e' d) q
  unfold ask mix
  split
  exacts [he q (by simp [*]), rfl]

/-- Fubini. -/
theorem Ex_mix (J I : ℕ → Prop) (hf : Tame f := by reads) : Ex f = Ex fun e => Ex fun d => f (mix J I e d) := by
  have h := law_mix J I
  --> h : MeasurePreserving (fun p => mix J I p.1 p.2) (law.prod law) law
  refine .trans ?_ (integral_prod _ (h.integrable_comp_of_integrable hf.integrable))
  --> ⊢ Ex f = ∫ (z : Draw × Draw), (f ∘ fun p => mix J I p.1 p.2) z ∂law.prod law
  exact .trans (by rw [h.map_eq]; rfl) (integral_map h.aemeasurable hf.measurable.aestronglyMeasurable)

/-- Conditioning on a whole pool of numbers and parts. Continue with `simp [part_mix, randint_mix]`. -/
theorem Ex_le_of_mix (J I : ℕ → Prop) (h : ∀ e, (Ex fun d => f (mix J I e d)) ≤ g e)
    (hf : Tame f := by reads) (hg : Tame g := by reads) : Ex f ≤ Ex g :=
  (Ex_mix J I hf).trans_le (Ex_mono h (hf.outer J I).tame hg)

/-- Conditioning on a value that the rest is independent of. -/
theorem Ex_bind (J I : ℕ → Prop) (X : Draw → α) (F : α → Draw → ℝ) (hX : Reads J I X := by reads)
    (hF : ∀ x, Reads (¬J ·) (¬I ·) (F x) := by reads) : Ex (fun d => F (X d) d) = Ex fun e => Ex (F (X e)) := by
  rw [Ex_mix J I (hX.tame.bind F fun x => (hF x).tame)]
  --> ⊢ (Ex fun e => Ex fun d => F (X (mix J I e d)) (mix J I e d)) = Ex fun e => Ex (F (X e))
  simp only [hX.mix_left, (hF _).mix_right]

theorem Ex_mul (J I : ℕ → Prop) (hf : Reads J I f := by reads) (hg : Reads (¬J ·) (¬I ·) g := by reads) :
    Ex (fun d => f d * g d) = Ex f * Ex g := by
  rw [Ex_bind J I f fun x d => x * g d]
  --> ⊢ (Ex fun e => Ex fun d => f e * g d) = Ex f * Ex g
  simp only [Ex_const_mul, Ex_mul_const]

theorem Ex_fun_randint (g : ℕ → ℝ) (j : ℕ) {n : ℕ} (hn : 0 < n) : Ex (fun d => g (randint d j n)) = avg n g := by
  have h (d : Draw) : g (randint d j n) = ∑ u ∈ range n, if randint d j n = u then g u else 0 := by
    simp [randint_lt d j hn]
  simp only [h]
  --> ⊢ (Ex fun d => ∑ u ∈ range n, if randint d j n = u then g u else 0) = avg n g
  rw [Ex_sum, avg, sum_div]
  --> ⊢ (∑ i ∈ range n, Ex fun d => if randint d j n = i then g i else 0) = ∑ i ∈ range n, g i / ↑n
  refine sum_congr rfl fun u hu => ?_
  --> u : ℕ;  hu : u ∈ range n  ⊢ (Ex fun d => if randint d j n = u then g u else 0) = g u / ↑n
  have := integral_indicator_const (μ := law) (s := {d | randint d j n = u}) (g u)
    (measurable_randint j n (measurableSet_singleton u))
  --> this : ∫ (x : Draw), {d | randint d j n = u}.indicator (fun x => g u) x ∂law = law.real {d | randint d j n = u} • g u
  simpa [law_randint j (mem_range.1 hu), Set.indicator_apply, inv_mul_eq_div, Ex] using this

theorem Ex_randint (F : ℕ → Draw → ℝ) (j n : ℕ) (hn : 0 < n := by omega)
    (hF : ∀ u, Reads (· ≠ j) (fun _ => True) (F u) := by reads) :
    Ex (fun d => F (randint d j n) d) = avg n fun u => Ex (F u) := by
  rw [Ex_bind (· = j) (fun _ => False) (randint · j n) F (.randint j n rfl) (by simpa using hF)]
  --> ⊢ (Ex fun e => Ex (F (randint e j n))) = avg n fun u => Ex (F u)
  exact Ex_fun_randint (fun u => Ex (F u)) j hn

end
end Prob

namespace Prob.Tactic
open Lean Meta Elab Tactic

/-- Rewrites the first `Ex fun d => …` that has a closed subterm `c d …`, by `lem`. -/
def pull (c : Name) (arity : Nat) (lem : Name) (index : Option Term) : TacticM Unit := withMainContext do
  let g ← getMainGoal
  let t ← Core.betaReduce (← instantiateMVars (← g.getType))
  let index ← index.mapM (elabTermEnsuringType · natT)
  let found ← IO.mkRef #[]
  t.forEach fun s => do if s.isAppOfArity ``Ex 1 && !s.hasLooseBVars then found.modify (·.push s)
  for s in ← found.get do
    let r ← withLocalDeclD `d drawT fun d => do
      let e := s.appArg!.beta #[d]
      let calls ← IO.mkRef #[]
      e.forEach fun v => do
        if v.isAppOfArity c arity && !v.hasLooseBVars && v.getArg! 0 == d
          && !(v.getAppArgs.drop 1).any (·.containsFVar d.fvarId!) then calls.modify (·.push v)
      let some v ← (← calls.get).findM? fun v => index.elim (pure true) (withReducible <| isDefEq (v.getArg! 1) ·)
        | return none
      withLocalDeclD `u (← inferType v) fun u => do
        let b := e.replace fun x => if x == v then some u else none
        if arity == 2 && b.containsFVar d.fvarId! then return none
        let F ← if arity == 2 then mkLambdaFVars #[d] (b.replaceFVar u d) else mkLambdaFVars #[u, d] b
        return some (mkAppN (mkConst lem) (#[F] ++ v.getAppArgs.drop 1))
    let some p := r | continue
    let (xs, _, eq) ← forallMetaTelescope (← inferType p)
    let r ← withLocalDeclD `x (mkConst ``Real) fun x => do
      let m ← mkLambdaFVars #[x] (t.replace fun y => if y == s then some x else none)
      return (m.beta #[← Core.betaReduce eq.appArg!], ← mkCongrArg m (mkAppN p xs))
    let g' ← g.replaceTargetEq r.1 r.2
    let tac ← `(tactic| first | reads | assumption | omega | skip)
    let gs ← xs.toList.mapM fun x => do
      let t ← Core.betaReduce (← inferType x).cleanupAnnotations
      let m ← mkFreshExprSyntheticOpaqueMVar t
      x.mvarId!.assign m
      evalTacticAt (← if t.isAppOf ``LT.lt then pure tac else `(tactic| reads)) m.mvarId!
    return ← replaceMainGoal (g' :: gs.flatten)
  throwError "no `Ex` that `{lem}` applies to"

/-- Rewrites `Ex fun d => F (randint d j n) d` to `avg n fun u => Ex (F u)`. The argument selects `j`. -/
elab "ex_randint" j:(ppSpace colGt term)? : tactic => pull ``Chance.randint 3 ``Ex_randint j

/-- Rewrites `Ex fun d => f (part d i)` to `Ex f`. -/
elab "ex_part" : tactic => pull ``Chance.part 2 ``Ex_part none

end Prob.Tactic
end

section -- Pack.Cheap
/-! Both kernels replay all of Mathlib that we use.  So Pack/Save replaces `n` by `Cheap.n`, or uses it as a rewrite rule.
work/lang/dear.py finds candidates. -/

namespace Cheap
open Matrix Finset Real MeasureTheory

theorem Module.Flat.isTorsionFree {M b c d} : @Module.Flat.isTorsionFree ℝ M Real.instCommSemiring b c d = @DivisionSemiring.to_moduleIsTorsionFree ℝ M _ b c := rfl

theorem MeasureTheory.sigmaFinite_of_locallyFinite {a b c} : @sigmaFinite_of_locallyFinite _ _ Chance.law a b c = IsFiniteMeasure.toSigmaFinite _ := rfl

theorem instMeasurableSingletonClassOfMeasurableEq : @instMeasurableSingletonClassOfMeasurableEq ℝ _ _ = OpensMeasurableSpace.toMeasurableSingletonClass := rfl

theorem Function.wellFoundedLT {ι b c} [a : Finite ι] : @Function.wellFoundedLT ι (Fin 4) a b c = @Finite.to_wellFoundedLT (ι → Fin 4) _ (@Pi.preorder _ _ fun _ => b) := rfl

theorem IsFormallyReal.instIsReduced : @IsFormallyReal.instIsReduced ℝ _ _ = isReduced_of_noZeroDivisors := rfl

theorem stablyFinite : IsStablyFiniteRing ℂ := ⟨fun n => ⟨fun {A B} h => ext_iff_mulVec.2 fun x => by
  --> ⊢ (B * A) *ᵥ x = 1 *ᵥ x
  have := Module.Finite.self ℂ
  --> this : Module.Finite ℂ ℂ
  have l : Function.LeftInverse A.mulVec B.mulVecLin := fun x => by simp [h]
  obtain ⟨x, rfl⟩ := LinearMap.surjective_of_injective l.injective x
  --> ⊢ (B * A) *ᵥ B.mulVecLin x = 1 *ᵥ B.mulVecLin x
  rw [← mulVec_mulVec, l, one_mulVec]; /-> ⊢ B *ᵥ x = B.mulVecLin x -/ rfl⟩⟩

theorem instIsStablyFiniteRingOfOrzechProperty : @instIsStablyFiniteRingOfOrzechProperty ℂ _ _ = stablyFinite := rfl

theorem sq_sum_le {ι} (s : Finset ι) (f : ι → ℝ) : (∑ i ∈ s, f i) ^ 2 ≤ #s * ∑ i ∈ s, f i ^ 2 := by simpa using sum_mul_sq_le_sq_mul_sq s 1 f

theorem sq_sum_le_card_mul_sum_sq {ι s f} : @sq_sum_le_card_mul_sum_sq ι ℝ _ _ _ _ s f = sq_sum_le s f := rfl

/-! ### The spectral theorem -/

variable {ι : Type*} [Fintype ι] [DecidableEq ι] {M : Matrix ι ι ℝ}

theorem reflection {u v : ι → ℝ} (h : u ⬝ᵥ u = v ⬝ᵥ v) : ∃ H : Matrix ι ι ℝ, Hᵀ = H ∧ H * H = 1 ∧ H *ᵥ u = v ∧ ∀ x, (u - v) ⬝ᵥ x = 0 → H *ᵥ x = x := by
  have e : (u - v) ⬝ᵥ (u - v) = 2 * (u - v) ⬝ᵥ u := by simp only [sub_dotProduct, dotProduct_sub, h, dotProduct_comm u v]; /-> ⊢ v ⬝ᵥ v - v ⬝ᵥ u - (v ⬝ᵥ u - v ⬝ᵥ v) = 2 * (v ⬝ᵥ v - v ⬝ᵥ u) -/ ring
  by_cases z : (u - v) ⬝ᵥ u = 0
  --> z : (u - v) ⬝ᵥ u = 0
  · rw [z, mul_zero, dotProduct_self_eq_zero, sub_eq_zero] at e; /-> e : u = v -/ exact ⟨1, by simp [e]⟩
  --> z : ¬(u - v) ⬝ᵥ u = 0
  generalize hw : u - v = w at *
  --> w : ι → ℝ;  hw : u - v = w;  e : w ⬝ᵥ w = 2 * w ⬝ᵥ u;  z : ¬w ⬝ᵥ u = 0
  --> ⊢ ∃ H, Hᵀ = H ∧ H * H = 1 ∧ H *ᵥ u = v ∧ ∀ (x : ι → ℝ), w ⬝ᵥ x = 0 → H *ᵥ x = x
  have m (x) : (1 - (w ⬝ᵥ u)⁻¹ • vecMulVec w w) *ᵥ x = x - ((w ⬝ᵥ u)⁻¹ * w ⬝ᵥ x) • w := by
    rw [sub_mulVec, one_mulVec, smul_mulVec, vecMulVec_mulVec, op_smul_eq_smul, smul_smul]
  refine ⟨_, by simp, ext_iff_mulVec.2 fun x => ?_, (m u).trans ?_, fun x h => by simp [m, h]⟩
  --> x : ι → ℝ  ⊢ ((1 - (w ⬝ᵥ u)⁻¹ • vecMulVec w w) * (1 - (w ⬝ᵥ u)⁻¹ • vecMulVec w w)) *ᵥ x = 1 *ᵥ x
  · rw [← mulVec_mulVec, m, m, one_mulVec]; ext; simp [e, field]; /-> x✝ : ι  ⊢ x x✝ * w ⬝ᵥ u - w ⬝ᵥ x * w x✝ - w ⬝ᵥ x * w x✝ * (1 - 2) = x x✝ * w ⬝ᵥ u -/ ring
  --> ⊢ u - ((w ⬝ᵥ u)⁻¹ * w ⬝ᵥ u) • w = v
  · rw [inv_mul_cancel₀ z, one_smul, ← hw, sub_sub_cancel]

/-- The ground state, once the known eigenvalues have been raised. -/
theorem eigenvector (h : Mᵀ = M) (i) (s : Finset ι) (hi : i ∈ s) (d : ι → ℝ) (hs : ∀ j ∉ s, M *ᵥ Pi.single j 1 = d j • Pi.single j 1) :
    ∃ (v : ι → ℝ) (c : ℝ), v ⬝ᵥ v = 1 ∧ M *ᵥ v = c • v ∧ ∀ j ∉ s, v j = 0 := by
  have := Nonempty.intro i
  --> this : Nonempty ι
  let N := M + diagonal fun j => if j ∈ s then 0 else M i i + 1 - d j
  obtain ⟨v, n, e⟩ := Dimer.exists_ground (M := N) (by simp [N, h])
  --> v : ι → ℝ;  n : v ⬝ᵥ v = 1;  e : N *ᵥ v = Dimer.lowest N • v
  have l : Dimer.lowest N ≤ M i i := by simpa [N, hi] using Dimer.lowest_le_of_unit N (ψ := Pi.single i 1) (by simp)
  generalize Dimer.lowest N = c at e l
  --> c : ℝ;  e : N *ᵥ v = c • v;  l : c ≤ M i i
  simp only [funext_iff, N, add_mulVec, Pi.add_apply, mulVec_diagonal] at e
  --> e : ∀ (x : ι), (M *ᵥ v) x + (if x ∈ s then 0 else M i i + 1 - d x) * v x = (c • v) x
  have z (j) (m : j ∉ s) : v j = 0 := by
    have a := congrArg (v ⬝ᵥ ·) (hs j m)
    --> a : v ⬝ᵥ M *ᵥ Pi.single j 1 = v ⬝ᵥ d j • Pi.single j 1
    simp only [dotProduct_mulVec, ← mulVec_transpose, h, dotProduct_smul, dotProduct_single_one] at a
    --> a : (M *ᵥ v) j = d j • v j
    simpa [m, a, ← add_mul, (l.trans_lt (lt_add_one _)).ne'] using e j
  exact ⟨v, c, n, funext fun j => .trans (by by_cases m : j ∈ s <;> simp [m, z]) (e j), z⟩

theorem spectral (h : Mᵀ = M) (s : Finset ι := univ) (hs : ∀ j ∉ s, ∃ d : ℝ, M *ᵥ Pi.single j 1 = d • Pi.single j 1 := by simp) :
    ∃ (φ : Matrix ι ι ℝ ≃⋆ₐ[ℝ] Matrix ι ι ℝ) (v : ι → ι → ℝ), M = φ (diagonal fun i => v i ⬝ᵥ M *ᵥ v i) := by
  induction s using Finset.induction generalizing M <;> choose! d hs using hs
  --> d : ι → ℝ;  hs : ∀ j ∉ ∅, M *ᵥ Pi.single j 1 = d j • Pi.single j 1
  case empty =>
    refine ⟨.refl .., (Pi.single · 1), ext_of_mulVec_single fun j => ?_⟩
    --> j : ι
    --> ⊢ M *ᵥ Pi.single j 1 = (StarAlgEquiv.refl ℝ (Matrix ι ι ℝ)) (diagonal fun i => (fun x => Pi.single x 1) i ⬝ᵥ M *ᵥ (fun x => Pi.single x 1) i) *ᵥ Pi.single j 1
    simp [hs, -mulVec_single, diagonal_mulVec_single, ← Pi.single_smul]
  --> a✝² : ι;  a✝¹ : a✝² ∉ s✝
  --> a✝ : ∀ {M : Matrix ι ι ℝ}, Mᵀ = M → (∀ j ∉ s✝, ∃ d, M *ᵥ Pi.single j 1 = d • Pi.single j 1) → ∃ φ v, M = φ (diagonal fun i => v i ⬝ᵥ M *ᵥ v i)
  --> d : ι → ℝ;  hs : ∀ j ∉ insert a✝² s✝, M *ᵥ Pi.single j 1 = d j • Pi.single j 1
  case insert i s _ ih =>
  --> i : ι;  a✝ : i ∉ s
  --> ih : ∀ {M : Matrix ι ι ℝ}, Mᵀ = M → (∀ j ∉ s, ∃ d, M *ᵥ Pi.single j 1 = d • Pi.single j 1) → ∃ φ v, M = φ (diagonal fun i => v i ⬝ᵥ M *ᵥ v i)
  --> hs : ∀ j ∉ insert i s, M *ᵥ Pi.single j 1 = d j • Pi.single j 1
  obtain ⟨v, c, n, e, z⟩ := eigenvector h i _ (mem_insert_self ..) d hs
  --> v : ι → ℝ;  c : ℝ;  n : v ⬝ᵥ v = 1;  e : M *ᵥ v = c • v;  z : ∀ j ∉ insert i s, v j = 0
  obtain ⟨H, t, o, a, b⟩ := reflection (u := Pi.single i 1) (v := v) (by simp [n])
  --> H : Matrix ι ι ℝ;  t : Hᵀ = H;  o : H * H = 1;  a : H *ᵥ Pi.single i 1 = v
  --> b : ∀ (x : ι → ℝ), (Pi.single i 1 - v) ⬝ᵥ x = 0 → H *ᵥ x = x
  have inv (X) : H * (H * X * H) * H = X := by rw [← mul_assoc, ← mul_assoc, o, one_mul, mul_assoc, o, mul_one]
  have eig {x} {c : ℝ} (e : M *ᵥ H *ᵥ x = c • H *ᵥ x) : (H * M * H) *ᵥ x = c • x := by
    rw [← mulVec_mulVec, ← mulVec_mulVec, e, mulVec_smul, mulVec_mulVec, o, one_mulVec]
  obtain ⟨φ, w, p⟩ := @ih (H * M * H) (by simp [t, h, mul_assoc]) fun j m => by
    --> j : ι;  m : j ∉ s  ⊢ ∃ d, (H * M * H) *ᵥ Pi.single j 1 = d • Pi.single j 1
    obtain rfl | k := eq_or_ne j i
    --> hs : ∀ j_1 ∉ insert j s, M *ᵥ Pi.single j_1 1 = d j_1 • Pi.single j_1 1
    --> z : ∀ j_1 ∉ insert j s, v j_1 = 0;  a : H *ᵥ Pi.single j 1 = v
    --> b : ∀ (x : ι → ℝ), (Pi.single j 1 - v) ⬝ᵥ x = 0 → H *ᵥ x = x
    exacts [⟨c, eig (a ▸ e)⟩, ⟨d j, eig (by rw [b, hs] <;> simp [z, k, m])⟩]
  --> φ : Matrix ι ι ℝ ≃⋆ₐ[ℝ] Matrix ι ι ℝ;  w : ι → ι → ℝ
  --> p : H * M * H = φ (diagonal fun i => w i ⬝ᵥ (H * M * H) *ᵥ w i)
  refine ⟨φ.trans ⟨⟨⟨⟨(H * · * H), (H * · * H), inv, inv⟩, fun X Y => ?_, by simp [mul_add, add_mul]⟩,
    by simp [star_eq_conjTranspose, t, mul_assoc]⟩, by simp⟩, (H *ᵥ w ·), (inv M).symm.trans (congrArg (H * · * H) (p.trans ?_))⟩
  --> X Y : Matrix ι ι ℝ
  --> ⊢ { toFun := fun x => H * x * H, invFun := fun x => H * x * H, left_inv := inv, right_inv := inv }.toFun (X * Y) = { toFun := fun x => H * x * H, invFun := fun x => H * x * H, left_inv := inv, right_inv := inv }.toFun X * { toFun := fun x => H * x * H, invFun := fun x => H * x * H, left_inv := inv, right_inv := inv }.toFun Y
  · simp only [mul_assoc, ← mul_assoc H H, o, one_mul]
  --> ⊢ φ (diagonal fun i => w i ⬝ᵥ (H * M * H) *ᵥ w i) = φ.toMulEquiv.toEquiv (diagonal fun i => (fun x => H *ᵥ w x) i ⬝ᵥ M *ᵥ (fun x => H *ᵥ w x) i)
  · simp only [← mulVec_mulVec, Dimer.dot_mulVec_eq H, t]; /-> ⊢ φ (diagonal fun i => H *ᵥ w i ⬝ᵥ M *ᵥ H *ᵥ w i) = φ.toEquiv (diagonal fun i => H *ᵥ w i ⬝ᵥ M *ᵥ H *ᵥ w i) -/ rfl

theorem spectral_psd (h : M.PosSemidef) : ∃ (φ : Matrix ι ι ℝ ≃⋆ₐ[ℝ] Matrix ι ι ℝ) (d : ι → ℝ), M = φ (diagonal d) ∧ ∀ i, 0 ≤ d i :=
  have ⟨φ, v, e⟩ := spectral (M := M) h.1; ⟨φ, _, e, fun i => h.dotProduct_mulVec_nonneg (v i)⟩

theorem Dimer.exists_diagonal (h : Mᵀ = M) : ∃ (φ : Matrix ι ι ℝ ≃⋆ₐ[ℝ] Matrix ι ι ℝ) (d : ι → ℝ), M = φ (diagonal d) :=
  have ⟨φ, _, e⟩ := spectral h; ⟨φ, _, e⟩

theorem Sos.exists_root (h : M.PosSemidef) : ∃ C : Matrix ι ι ℝ, M = star C * C := by
  obtain ⟨φ, d, rfl, p⟩ := spectral_psd h
  exact ⟨φ (diagonal fun i => √(d i)), by rw [← map_star, ← map_mul]; simp [star_eq_conjTranspose, p]⟩

theorem Dimer.RP.exists_balanced (M : Matrix ι ι ℝ) : ∃ P Q : Matrix ι ι ℝ, M = Q * Pᵀ ∧ Qᵀ * Q = Pᵀ * P := …  -- left out, as it's proved elsewhere

/-! ### Without derivatives -/

theorem exp_mul_le {x c : ℝ} (hx : 0 ≤ x) (hc : c ≤ 1) : exp (x * c) - (1 + x * c) ≤ c ^ 2 * (exp x - (1 + x)) := by
  obtain l | l := le_total c 0
  --> l : c ≤ 0
  · have a := quadratic_le_exp_of_nonneg (neg_nonneg.2 (mul_nonpos_of_nonneg_of_nonpos hx l))
    --> a : 1 + -(x * c) + (-(x * c)) ^ 2 / 2 ≤ rexp (-(x * c))
    have e : exp (-(x * c)) * exp (x * c) = 1 := by simp [← exp_add]
    linear_combination ((x * c + 1) ^ 2 + 1) / 2 * (exp (x * c) * a + e) + exp (x * c) / 4 * sq_nonneg ((x * c) ^ 2) + c ^ 2 * quadratic_le_exp_of_nonneg hx
  --> l : 0 ≤ c
  have lim (x : ℝ) := ((Complex.continuous_re.tendsto _).comp (Complex.exp' x).tendsto_limit).sub_const (1 + x)
  --> lim : ∀ (x : ℝ), Filter.Tendsto (fun x_1 => (Complex.re ∘ ↑(Complex.exp' ↑x)) x_1 - (1 + x)) Filter.atTop (nhds ((Complex.exp' ↑x).lim.re - (1 + x)))
  simp only [exp, Complex.exp]
  --> ⊢ (Complex.exp' ↑(x * c)).lim.re - (1 + x * c) ≤ c ^ 2 * ((Complex.exp' ↑x).lim.re - (1 + x))
  refine le_of_tendsto_of_tendsto (lim _) ((lim _).const_mul _) (Filter.eventually_atTop.2 ⟨2, fun n h => ?_⟩)
  --> n : ℕ;  h : 2 ≤ n
  --> ⊢ (fun x_1 => (Complex.re ∘ ↑(Complex.exp' ↑(x * c))) x_1 - (1 + x * c)) n ≤ (fun x_1 => c ^ 2 * ((Complex.re ∘ ↑(Complex.exp' ↑x)) x_1 - (1 + x))) n
  dsimp only [Function.comp, Complex.exp']; norm_cast
  --> ⊢ ∑ i ∈ range n, (x * c) ^ i / ↑i.factorial - (1 + x * c) ≤ c ^ 2 * (∑ i ∈ range n, x ^ i / ↑i.factorial - (1 + x))
  induction n, h using Nat.le_induction with
  --> ⊢ ∑ i ∈ range 2, (x * c) ^ i / ↑i.factorial - (1 + x * c) ≤ c ^ 2 * (∑ i ∈ range 2, x ^ i / ↑i.factorial - (1 + x))
  | base => simp [sum_range_succ]
  --> ih : ∑ i ∈ range n, (x * c) ^ i / ↑i.factorial - (1 + x * c) ≤ c ^ 2 * (∑ i ∈ range n, x ^ i / ↑i.factorial - (1 + x))
  --> ⊢ ∑ i ∈ range (n + 1), (x * c) ^ i / ↑i.factorial - (1 + x * c) ≤ c ^ 2 * (∑ i ∈ range (n + 1), x ^ i / ↑i.factorial - (1 + x))
  | succ n h ih => rw [sum_range_succ, sum_range_succ]; /-> ⊢ ∑ x_1 ∈ range n, (x * c) ^ x_1 / ↑x_1.factorial + (x * c) ^ n / ↑n.factorial - (1 + x * c) ≤ c ^ 2 * (∑ x_1 ∈ range n, x ^ x_1 / ↑x_1.factorial + x ^ n / ↑n.factorial - (1 + x)) -/ linear_combination ih + x ^ n / n.factorial * pow_le_pow_of_le_one l hc h

theorem Prob.neg_log_le {x : ℝ} (hx : x < 1) : -Real.log (1 - x) ≤ x + x ^ 2 / (2 * (1 - max x 0)) := by
  have h1 : 0 < 1 - x := by linarith
  rcases le_total x 0 with h | h
  --> h : x ≤ 0
  · have := Real.le_log_one_add_of_nonneg (neg_nonneg.2 h)
    --> this : 2 * -x / (-x + 2) ≤ log (1 + -x)
    rw [← sub_eq_add_neg, div_le_iff₀ (by linarith)] at this
    --> this : 2 * -x ≤ log (1 - x) * (-x + 2)
    rw [max_eq_right h]
    --> ⊢ -log (1 - x) ≤ x + x ^ 2 / (2 * (1 - 0))
    by_contra! hc
    --> hc : x + x ^ 2 / (2 * (1 - 0)) < -log (1 - x)  ⊢ False
    nlinarith [mul_nonneg (sq_nonneg x) (neg_nonneg.2 h)]
  --> h : 0 ≤ x
  · have := exp_mul_le (c := -1) (neg_nonneg.2 (Real.log_nonpos h1.le (by linarith))) (by simp)
    --> this : rexp (-log (1 - x) * -1) - (1 + -log (1 - x) * -1) ≤ (-1) ^ 2 * (rexp (-log (1 - x)) - (1 + -log (1 - x)))
    rw [mul_neg_one, neg_neg, Real.exp_neg, Real.exp_log h1] at this
    --> this : 1 - x - (1 + log (1 - x)) ≤ (-1) ^ 2 * ((1 - x)⁻¹ - (1 + -log (1 - x)))
    replace this : (1 - x - (1 - x)⁻¹) / 2 ≤ Real.log (1 - x) := by linarith
    rw [max_eq_left h]
    --> ⊢ -log (1 - x) ≤ x + x ^ 2 / (2 * (1 - x))
    refine (neg_le_neg this).trans_eq ?_
    --> ⊢ -((1 - x - (1 - x)⁻¹) / 2) = x + x ^ 2 / (2 * (1 - x))
    field_simp
    --> ⊢ -((1 - x) ^ 2 - 1) = x * ((1 - x) * 2 + x)
    ring

theorem MC.Var.exp_clip_le {x : ℝ} (hx : 0 ≤ x) (z) : exp (-max (x * z) 0) ≤ 1 + (exp (-x) - 1) * z + (1 - exp (-x) * (x + 1)) * (z ^ 2 + -1 * z) := by
  have e : exp (-x) * exp x = 1 := by simp [← exp_add]
  obtain l | l := le_total z 0
  --> l : z ≤ 0
  · rw [max_eq_right (mul_nonpos_of_nonneg_of_nonpos hx l)]
    --> ⊢ rexp (-0) ≤ 1 + (rexp (-x) - 1) * z + (1 - rexp (-x) * (x + 1)) * (z ^ 2 + -1 * z)
    have : 0 ≤ z ^ 2 + -1 * z := by nlinarith
    grw [add_one_le_exp x, e]
    --> ⊢ rexp (-0) ≤ 1 + (rexp (-x) - 1) * z + (1 - 1) * (z ^ 2 + -1 * z)
    simpa using mul_nonneg_of_nonpos_of_nonpos (a := exp (-x) - 1) (by simpa) l
  --> l : 0 ≤ z
  have := exp_mul_le hx (sub_le_self 1 l)
  --> this : rexp (x * (1 - z)) - (1 + x * (1 - z)) ≤ (1 - z) ^ 2 * (rexp x - (1 + x))
  rw [max_eq_left (by positivity), show -(x * z) = -x + x * (1 - z) by ring, exp_add]
  --> ⊢ rexp (-x) * rexp (x * (1 - z)) ≤ 1 + (rexp (-x) - 1) * z + (1 - rexp (-x) * (x + 1)) * (z ^ 2 + -1 * z)
  linear_combination exp (-x) * this + (1 - z) ^ 2 * e

/-! ### Fubini from Tonelli -/

theorem integral_eq {α} [MeasurableSpace α] {μ : Measure α} [IsProbabilityMeasure μ] {f : α → ℝ} {c} (m : Measurable f) (b : ∀ x, |f x| ≤ c) :
    ∫⁻ x, .ofReal (f x + c) ∂μ = .ofReal (∫ x, f x ∂μ + c) ∧ |∫ x, f x ∂μ| ≤ c := by
  have i : Integrable f μ := .of_bound m.aestronglyMeasurable c (.of_forall b)
  refine ⟨?_, abs_le.2 ⟨by simpa using integral_mono (integrable_const (-c)) i (neg_le_of_abs_le <| b ·),
    by simpa using integral_mono i (integrable_const c) (le_of_abs_le <| b ·)⟩⟩
  --> ⊢ ∫⁻ (x : α), ENNReal.ofReal (f x + c) ∂μ = ENNReal.ofReal (∫ (x : α), f x ∂μ + c)
  rw [← ofReal_integral_eq_lintegral_ofReal (f := (f · + c)) (i.add (integrable_const c)) (.of_forall fun x => neg_le_iff_add_nonneg.1 (neg_le_of_abs_le (b x))),
    integral_add i (integrable_const c)]
  --> ⊢ ENNReal.ofReal (∫ (a : α), f a ∂μ + ∫ (a : α), c ∂μ) = ENNReal.ofReal (∫ (x : α), f x ∂μ + c)
  simp

open _root_.Prob Chance in
theorem Prob.Ex_mix : type_of% @Ex_mix := by
  intro f J I hf
  --> f : Draw → ℝ;  J I : ℕ → Prop;  hf : autoParam (Tame f) Ex_mix._auto_1
  obtain ⟨c, b⟩ := (hf.finite.image abs).bddAbove
  --> c : ℝ;  b : c ∈ upperBounds (abs '' Set.range f)
  replace b (d) : |f d| ≤ c := b ⟨_, ⟨d, rfl⟩, rfl⟩
  have e {f} (m : Measurable f) (b : ∀ x, |f x| ≤ c) : Ex f = (∫⁻ x, .ofReal (f x + c) ∂law).toReal - c := by
    have ⟨p, q⟩ := integral_eq (μ := law) m b
    --> p : ∫⁻ (x : Draw), ENNReal.ofReal (f x + c) ∂law = ENNReal.ofReal (∫ (x : Draw), f x ∂law + c)
    --> q : |∫ (x : Draw), f x ∂law| ≤ c
    rw [p, ENNReal.toReal_ofReal (neg_le_iff_add_nonneg.1 (neg_le_of_abs_le q)), add_sub_cancel_right, Ex]
  have h := law_mix J I
  --> h : MeasurePreserving (fun p => mix J I p.1 p.2) (law.prod law) law
  have m := hf.measurable.comp h.measurable
  --> m : Measurable (f ∘ fun p => mix J I p.1 p.2)
  have s (e) := m.comp (measurable_prodMk_left (x := e))
  --> s : ∀ (e : Draw), Measurable ((f ∘ fun p => mix J I p.1 p.2) ∘ Prod.mk e)
  have M := (m.add_const c).ennreal_ofReal
  --> M : Measurable fun x => ENNReal.ofReal ((f ∘ fun p => mix J I p.1 p.2) x + c)
  rw [e hf.measurable b, e ?_ ?_, ← h.lintegral_comp (hf.measurable.add_const c).ennreal_ofReal]
  --> ⊢ (∫⁻ (a : Draw × Draw), ENNReal.ofReal (f (mix J I a.1 a.2) + c) ∂law.prod law).toReal - c = (∫⁻ (x : Draw), ENNReal.ofReal ((Ex fun d => f (mix J I x d)) + c) ∂law).toReal - c
  · exact congrArg (·.toReal - c) ((lintegral_prod _ M.aemeasurable).trans (lintegral_congr fun _ => (integral_eq (μ := law) (s _) fun _ => b _).1))
  --> ⊢ Measurable fun e => Ex fun d => f (mix J I e d)
  · exact (congrArg Measurable (funext fun _ => e (s _) fun _ => b _)).mpr (M.lintegral_prod_right'.ennreal_toReal.sub_const c)
  --> ⊢ ∀ (x : Draw), |Ex fun d => f (mix J I x d)| ≤ c
  · exact fun _ => (integral_eq (μ := law) (s _) fun _ => b _).2

end Cheap
end

section -- Pack.Load
/-! Reads elaborated declarations, as work/lang/pack.cpp writes them, and hands them to the kernel. -/

namespace Pack
open Lean

/-- The instructions of a stack machine. Levels are held as sorts, names as constants, and binder names as projections. -/
partial def exec (env : Environment) : Nat → List Expr → List Expr
  | 0, .proj n 1002 t :: b :: s => .lam (n.appendAfter s!"{b.getNumHeadLambdas}_") t b .default :: s
  | 0, .proj n 1000 t :: b :: s => .lam n t b .default :: s
  | 1, .proj n 1000 t :: b :: s => .forallE n t b .default :: s
  | 2, .proj n 1000 t :: v :: b :: s => .letE n t v b false :: s
  | 2, .proj n 1001 t :: v :: b :: s => .letE n t v b true :: s
  | 0, t :: b :: s => .lam `x t b .default :: s
  | 1, t :: b :: s => .forallE `x t b .default :: s
  | 2, t :: v :: b :: s => .letE `x t v b false :: s
  | 3, .lit (.natVal i) :: s => .bvar i :: s
  | 4, .lit (.natVal i) :: .const n _ :: e :: s => .proj n i e :: s
  | 5, .lit (.natVal k) :: e :: a :: s => (k / 2).repeat (if k % 2 == 0 then (.app · a) else fun b => (exec env 0 [a, b]).head!) e :: s
  | 3, .lit (.strVal w) :: s => .lit (.natVal w.toNat!) :: s
  | 4, .lit (.strVal w) :: s => .const (.mkSimple w) [] :: s
  | 5, .lit (.strVal w) :: s => .sort (if w == "0" then .zero else .param (.mkSimple w)) :: s
  | 3, .const n _ :: .lit (.strVal w) :: s => .const (n.str w) [] :: s
  | 3, .const n _ :: .lit (.natVal i) :: s => .const (n.num i) [] :: s
  | 3, .const n l :: .sort u :: s => .const n (l ++ [u]) :: s
  | 4, .const n@(.str _ "_unary") _ :: s => (env.find? n).get!.value!.getLambdaBody.appArg! :: s
  | 4, .const n _ :: s => (env.find? n).get!.value! :: s
  | 3, .sort u :: s => .sort u.succ :: s
  | 4, .sort u :: .sort v :: s => .sort (.max u v) :: s
  | 5, .sort u :: .sort v :: s => .sort (.imax u v) :: s
  | _, _ => []

def declaration (s : Array Expr) : Declaration :=
  let c : ConstantVal := ⟨s[1]!.constName!, s[1]!.constLevels!.map (if let .param n := · then n else default), s[2]!⟩
  match s[0]!.rawNatLit?.get! with
  | 0 => .thmDecl ⟨c, s[3]!, [c.name]⟩
  | 1 => .opaqueDecl ⟨c, s[3]!, false, [c.name]⟩
  | 2 => .inductDecl c.levelParams s[3]!.rawNatLit?.get!
    [⟨c.name, c.type, (List.range' 4 (s.size / 2 - 2) 2).map fun i => ⟨s[i]!.constName!, s[i + 1]!⟩⟩] false
  | k => .defnDecl ⟨c, s[3]!, if k == 3 then .opaque else if k == 4 then .abbrev else .regular (k - 5).toUInt32, .safe, [c.name]⟩

/-- Reads one declaration.  `k` applications are pending, and `n` is the number read so far. -/
partial def decode (env : Environment) (b : ByteArray) (i k n : Nat) (w : List String) (t : Array Expr) (s : List Expr) :
    Nat × List String × Array Expr × List Expr :=
  match k, s with
  | k + 1, f :: a :: s => let e := f.app a; decode env b i k 0 w (t.push e) (e :: s)
  | _, s =>
    if i == b.size then default else
    let c := (b.get! i).toNat
    if c < 35 then decode env b (i + 1) 0 n w t s else
    if c > 80 then decode env b (i + 1) 0 (46 * (n + c - 80)) w t s else
    let n := n + c - 35
    if n > 16 then let e := t[t.size + 16 - n]!; decode env b (i + 1) 0 0 w (if n < 2162 then t else t.push e) (e :: s)
    else if n > 7 then decode env b (i + 1) (n - 7) 0 w t s
    else if n == 7 then (i + 1, w, t, s)
    else
      let s := if n == 6 then mkStrLit w.head! :: s else exec env n s
      decode env b (i + 1) 0 0 (if n == 6 then w.tail else w) (t.push s.head!) s

partial def load (b : ByteArray) (i : Nat) (w : List String) (t : Array Expr) : CoreM Unit := do
  let (i, w, t, s) := decode (← getEnv) b i 0 0 w t []
  unless s.isEmpty do addDecl (declaration s.toArray); load b i w t

elab "#load " words:str program:str : command => Elab.Command.liftCoreM do
  load program.getString.toUTF8 0 (words.getString.splitOn "\n") #[]

end Pack
end

section -- Pack.Save
/-! Writes a theorem and the declarations that it needs, for work/lang/pack.cpp.  Running the tactics again would take too long. -/

namespace Pack
open Lean Meta

/-- Kind 1: `given` is the type of this proof.  2: it is a proof if the first level is 0.  3: `given` is a value that the hand-in has. -/
structure Item where
  (old new : Name) (label : String) (levels : List Name) (kind : Nat) (given : Expr) (declaration : List Expr)

/-- Applies Pack/Cheap.  Each argument in a rule is a variable, an instance or closed. -/
partial def cheapen (env : Environment) (e : Expr) : Expr := if !e.getUsedConstants.any (env.contains <| Name.appendCore `Cheap ·) then e else
  e.replace fun e => do
    let .const n us := e.getAppFn | none
    let (r, c) := (← env.find? (Name.appendCore `Cheap n), ← env.find? n)
    if e.isConst && r.instantiateTypeLevelParams us == c.instantiateTypeLevelParams us then return .const r.name us
    let (_, l, v) ← r.type.getForallBody.eq?
    guard (l.isAppOfArity n e.getAppNumArgs)
    let mut (σ, t) := (Array.replicate r.type.getNumHeadForalls default, c.type)
    for p in l.getAppArgs, a in e.getAppArgs do
      if p.isBVar then σ := σ.set! p.bvarIdx! a else guard (p == a || t.binderInfo.isInstImplicit)
      t := t.bindingBody!
    return cheapen env ((v.instantiateLevelParamsCore fun u => (l.getAppFn.constLevels!.zip us).lookup (.param u)).instantiate σ)

/-- `f` gives the names in the hand-in.  Those in the namespace `S` are copied. -/
partial def visit (f : Name → Name) (n : Name) : StateRefT (NameHashSet × List Item) MetaM Unit := do
  if (← get).1.contains n then return
  modify fun (s, l) => (s.insert n, l)
  let c ← getConstInfo n
  if c matches .axiomInfo _ && n ∉ [``propext, ``Classical.choice, ``Quot.sound] then logError s!"uses {n}"
  let copy (kind : Nat) (rest : List Expr) := mkRawNatLit kind :: .const n (c.levelParams.map .param) :: c.type :: rest
  let l ← if (f n).getRoot != `S then pure [] else match c with
    | .thmInfo v => pure (copy 0 [(((← getEnv).find? (n.str "_slim")).bind (·.value? true)).getD v.value])
    | .opaqueInfo v => pure (copy 1 [v.value])
    | .inductInfo v => pure (copy 2 (mkRawNatLit v.numParams :: (← v.ctors.flatMapM fun k => return [mkConst k, (← getConstInfo k).type])))
    | .defnInfo v => pure (copy (match v.hints with | .opaque => 3 | .abbrev => 4 | .regular h => h.toNat + 5) [v.value])
    | .ctorInfo v => visit f v.induct *> pure []
    | _ => visit f n.getPrefix *> pure []
  let l := l.map (cheapen (← getEnv))
  let used := (mkAppN c.type l.toArray).getUsedConstants
  if used.contains ``sorryAx then logError s!"sorry in {n}"
  if n.getRoot == `Numerics && (← hasConst (n.str "_unary")) then visit f (n.str "_unary")
  used.forM (visit f)
  let (kind, given) ← if ← isProp c.type then pure (1, c.type)
    else if n != ``eagerReduce && (← isProp (c.type.instantiateLevelParams (c.levelParams.take 1) [0])) then pure (2, c.type)
    else if (f n).getRoot == `Numerics && n matches .str _ "_unary" then pure (3, c.value!.getLambdaBody.appArg!)
    else if let (.str `Numerics _, some v) := (f n, c.value?) then pure (3 * (v.getUsedConstants.all fun k => f k == k).toNat, v)
    else pure (0, default)
  let label := s!"{(← findModuleOf? n).getD `Bridge} {n}"
  modify fun (s, items) => (s, ⟨n, f n, label, c.levelParams, kind, given, l⟩ :: items)

/-- The hand-in starts with the definitions of the modules `given`. -/
def save (file : String) (root : Name) (given : List Name) : MetaM Unit := do
  let env ← getEnv
  let first := (env.getModuleIdx? `Mathlib).get!.toNat + 1
  let given := env.header.moduleNames.map given.contains
  let copy (n : Name) := Name.str `S ((n.toString false).map fun c => if c == '.' then '\'' else c)
  let f (n : Name) := Id.run do
    let m := (env.getModuleIdxFor? n).map (·.toNat)
    if m.any (· < first) then return n
    if n == `NewFacts then return `Facts
    let c := (env.find? n).get!
    if c matches .recInfo _ then return n.updatePrefix (copy n.getPrefix)
    return if m.any (given[·]!) && (!c.isTheorem || n.getRoot == `Numerics && n matches .str _ "eq_def") && n != `Facts then n else copy n
  discard <| unsafe CompactedRegion.save file `Pack (← (visit f root).run ({}, [])).2.2 #[] none

end Pack
end

section -- Pack.Slim
/-! Gives theorems a shorter proof `<name>._slim`, which Pack/Save.lean prefers.  work/lang/lia.py finds the certificates. -/

namespace Slim
open Lean Meta

/-- A problem: its subterms, as rows `[sort, operation, operands]`, and its hypotheses. -/
structure Table where
  more : Bool
  memo : ExprMap Nat := {}
  rows : Array (Expr × String) := #[]
  atoms : Array (Expr × Nat) := #[]
  hyps : Array (Expr × Nat) := #[]

def isNumber (t : Expr) := t.isConstOf ``Nat || t.isConstOf ``Int
partial def value? (e : Expr) : Option Int := do
  match e.consumeMData.getAppFnArgs with
  | (``OfNat.ofNat, #[_, a, _]) | (``Nat.cast, #[_, _, a]) | (``NatCast.natCast, #[_, _, a]) => value? a
  | (``Neg.neg, #[_, _, a]) => return -(← value? a)
  | (``Nat.succ, #[a]) => return (← value? a) + 1
  | (``Nat.zero, _) => return 0
  | (f, #[s, t, _, _, a, b]) =>
    guard (isNumber s && isNumber t)
    let (b, a) := (← value? b, ← value? a)
    match f with
    | ``HAdd.hAdd => a + b | ``HMul.hMul => a * b | ``HDiv.hDiv => a / b | ``HMod.hMod => a % b
    | ``HSub.hSub => return if s.isConstOf ``Nat then max 0 (a - b) else a - b
    | ``HPow.hPow => guard (b < 999); return a ^ b.toNat
    | _ => none
  | _ => e.rawNatLit?.map .ofNat

/-- Lemmas about an atom, with their arguments.  Most won't apply. -/
def facts (more : Bool) (t : Name) (e : Expr) : MetaM (List (Name × Array Expr)) := do
  let own (op : String) xs (t := t) := (List.range 3).map fun i => ((`Arith ++ t).str s!"{op}_{i}", xs)
  let cast (n : Name) xs := if more && t == ``Nat then [(n, xs)] else []
  match e.getAppFnArgs with
  | (``HDiv.hDiv, #[_, _, _, _, a, b]) | (``HMod.hMod, #[_, _, _, _, a, b]) =>
    let l := own "div" #[a, b]
    return [l[0]!, if (value? b).any (· > 0) then (l[1]!.1, #[a, b, reflBoolTrue]) else l[2]!] ++ cast ``Int.natCast_ediv #[a, b] ++ cast ``Int.natCast_emod #[a, b]
  | (``HMul.hMul, #[_, _, _, _, a, b]) =>
    return if a.isAppOf ``Neg.neg then [(``Int.neg_mul, #[a.appArg!, b])] else if b.isAppOf ``Neg.neg then [(``Int.mul_neg, #[a, b.appArg!])]
      else cast ``Int.natCast_mul #[a, b] ++ cast ``Nat.mul_comm #[a, b]
  | (``HPow.hPow, #[_, _, _, _, a, b]) =>
    return own "pow" #[a, b] ++ cast ``Int.natCast_pow #[a, b] ++ if b.isAppOf ``HAdd.hAdd then [(t ++ `pow_add, #[a] ++ b.getBoundedAppArgs 2)] else []
  | (``ite, xs) => return [(``Arith.ite_cases, xs)]
  | (``Fin.val, xs) => return [(``Fin.isLt, xs)]
  | (``Subtype.val, xs) => return [(``Subtype.property, xs)]
  | (``Exists, xs) => return [(``Arith.witness, xs.drop 1)].filter fun _ => xs[0]!.isConstOf ``Nat
  | (``Dvd.dvd, #[α, _, a, b]) => return own "dvd" #[a, b] α.constName
  | (``Eq, #[α, a, b]) =>
    let α ← whnfD α
    return ([(``Fin, ``Fin.ext_iff), (``Prod, ``Prod.ext_iff), (``Bool, ``Bool.eq_iff_iff), (.anonymous, ``Arith.prop_eq)].filter
      (·.1 == α.getAppFn.constName && (α.isProp || α.getAppFn.isConst) && !b.isConstOf ``true)).map (·.2, α.getAppArgs ++ #[a, b])
  | (f, xs) =>
    return [(``HSub.hSub, "sub", 2), (``min, "min", 2), (``max, "max", 2), (``HShiftRight.hShiftRight, "shiftRight", 2),
      (``HShiftLeft.hShiftLeft, "shiftLeft", 2), (``Int.toNat, "toNat", 1), (``Int.natAbs, "natAbs", 1), (``abs, "abs", 1)].flatMap
      fun (g, op, k) => if f == g then own op (e.getBoundedAppArgs k) (if k == 1 then ``Int else t) else []

def apply (n : Name) (xs : Array Expr) : MetaM Expr := do
  let f ← mkConstWithFreshMVarLevels n
  for i in [:f.constLevels!.length] do discard <| isDefEq (← inferType (mkAppN f (xs.take i))).bindingDomain! (← inferType xs[i]!)
  return mkAppN (← instantiateMVars f) xs

partial def reify (s : Char) (e : Expr) : StateRefT Table MetaM Nat := do
  if let some i := (← get).memo[e]? then return i
  let row (op : String) (l : List Int) := modifyGet fun t : Table =>
    (t.rows.size, { t with rows := t.rows.push (e, s!"('{s}','{op}',*{l})"), memo := t.memo.insert e t.rows.size })
  let node (op) (l : List Expr) (s := s) := do row op (← l.mapM fun a => return ← reify s a)
  let compare (op : String) (α a b) := do
    let α ← whnfD α
    if α.isAppOf ``Fin && op != "eq" then node op ([a, b].map (mkApp2 (mkConst ``Fin.val) α.appArg!)) 'N'
    else if α.isConstOf ``Nat then node op [a, b] 'N' else guard (isNumber α); node ("z" ++ op) [a, b] 'Z'
  if let some k := value? e then return ← row "lit" [k]
  try match e, e.getAppFnArgs with
    | .mdata _ a, _ | _, (``autoParam, #[a, _]) | _, (``Fin.val, #[_, mkApp3 (.const ``Fin.mk _) _ a _])
    | _, (``Prod.fst, #[_, _, mkApp4 (.const ``Prod.mk _) _ _ a _]) | _, (``Prod.snd, #[_, _, mkApp4 (.const ``Prod.mk _) _ _ _ a]) => reify s a
    | .letE _ _ v b _, _ => reify s (b.instantiate1 v)
    | .forallE _ a b _, _ => guard (e.isArrow && (← isProp a)); node "imp" [a, b]
    | _, (``HAdd.hAdd, #[_, _, _, _, a, b]) | _, (``Nat.add, #[a, b]) => node "add" [a, b]
    | _, (``HSub.hSub, #[_, _, _, _, a, b]) => guard (s == 'Z'); node "sub" [a, b]
    | _, (``HMul.hMul, #[_, _, _, _, a, b]) => if (value? a).any (0 ≤ ·) then node "mul" [a, b] else guard ((value? b).any (0 ≤ ·)); node "lum" [b, a]
    | _, (``Neg.neg, #[_, _, a]) => node "neg" [a]
    | _, (``Nat.succ, #[a]) => node "add" [a, mkNatLit 1]
    | _, (``Nat.cast, #[_, _, a]) | _, (``NatCast.natCast, #[_, _, a]) | _, (``Int.ofNat, #[a]) => if s == 'N' then reify s a else node "cast" [a] 'N'
    | _, (``LE.le, #[α, _, a, b]) | _, (``GE.ge, #[α, _, b, a]) => compare "le" α a b
    | _, (``LT.lt, #[α, _, a, b]) | _, (``GT.gt, #[α, _, b, a]) => compare "lt" α a b
    | _, (``Nat.le, #[a, b]) | _, (``Nat.lt, #[a, b]) => node e.getAppFn.constName.getString! [a, b] 'N'
    | _, (``Eq, #[α, a, b]) => compare "eq" α a b
    | _, (``Ne, xs) => node "not" [mkAppN (.const ``Eq e.getAppFn.constLevels!) xs]
    | _, (f, xs) =>
      if e.isHeadBetaTarget then return ← reify s e.headBeta
      node (← ([(``Not, "not"), (``And, "and"), (``Or, "or"), (``Iff, "iff"), (``True, "yes"), (``False, "no")].lookup f).getM) xs.toList
  catch _ =>
    if s == 'F' then
      let r ← whnfR e
      if r != e && r.getAppFn.isConst then return ← reify s r
    for (a, i) in (← get).atoms do
      if a.getAppFn.constName == e.getAppFn.constName then if ← withReducibleAndInstances (isDefEq a e) then return i
    let i ← row "atom" []
    modify fun t => { t with atoms := t.atoms.push (e, i) }
    let mut l ← facts (← get).more (if s == 'N' then ``Nat else ``Int) e
    if let some (α, a, b) := e.eq? then l := if a == b then [(``Eq.refl, #[α, a])] else if a.isConstOf ``false then (``Bool.false_ne_true, #[]) :: l else l
    for (n, xs) in l do
      unless ← hasConst n do continue
      let p ← apply n xs
      let j ← reify 'F' (← inferType p)
      modify fun t => { t with hyps := t.hyps.push (p, j) }
    return i

partial def term : Json → Expr
  | .arr l => mkAppN (mkConst (`Arith ++ l[0]!.getStr?.toOption.get!.toName)) ((l.drop 1).map term)
  | n => mkRawNatLit n.getNat?.toOption.get!

def linear (solver : Solver) (type : Expr) (more : Bool) : MetaM Expr := forallTelescope type fun xs goal => do
  let last := (← inferType (xs.back?.getD goal)).not?.filter fun _ => goal.isFalse
  let (g, t) ← StateRefT'.run (s := { more }) do
    for h in if last.isSome then xs.pop else xs do
      if ← isProof h then let i ← reify 'F' (← inferType h); modify fun t : Table => { t with hyps := t.hyps.push (h, i) }
    reify 'F' (last.getD goal)
  solver.stdin.putStrLn s!"{t.rows.toList.map (·.2)},{t.hyps.toList.map (·.2)},{g}"; solver.stdin.flush
  let (p, u, w, v, hs) : Json × List Nat × List Nat × List Nat × Array Nat ← ofExcept (Json.parse (← solver.stdout.getLine) >>= fromJson?)
  let lists ← #[(mkSort 0, u), (Int.mkType, w), (Nat.mkType, v)].mapM fun (α, l) => mkListLit α (l.map (t.rows[·]!.1))
  let p := mkAppN (.app (term p) reflBoolTrue) (lists ++ hs.map (t.hyps[·]!.1))
  mkLambdaFVars xs (if last.isSome then .app xs.back! p else p)

def eager := mkApp2 (mkConst ``eagerReduce [0]) (mkApp3 (mkConst ``Eq [1]) (toTypeExpr Bool) (toExpr true) (toExpr true)) reflBoolTrue

open Mathlib.Meta.NormNum in
partial def tree (u : Level) (R : Expr) (mk : Name → Array Expr → Expr) (e : Expr) : StateRefT (ExprMap Expr) Mathlib.Tactic.AtomM Expr := do
  let e := e.consumeMData
  if let some r := (← get)[e]? then return r
  let node (n) (l : Array Expr) (xs := #[]) := return mk n (xs ++ (← l.flatMapM fun a => return #[a, ← tree u R mk a]))
  let r ← (do
    guard ([``OfNat.ofNat, ``OfScientific.ofScientific, ``Inv.inv, ``Nat.cast, ``Int.cast].any e.isAppOf)
    match ← derive (u := u) (α := R) e with
    | .isNat _ k p => pure (mk `E.nat #[e, k, p])
    | .isNNRat _ _ k d p => pure (mk `E.rat #[e, k, d, p])
    | _ => failure) <|> (do
    let via (p) := do
      let b := (← inferType p).appArg!
      return .app (← node `E.via #[b] #[e]) p
    match (← whnfR e).getAppFnArgs with
    | (``HAdd.hAdd, #[_, _, _, _, a, b]) => node `E.add #[a, b]
    | (``HSub.hSub, #[_, _, _, _, a, b]) => node `E.sub #[a, b]
    | (``HMul.hMul, #[_, _, _, _, a, b]) => node `E.mul #[a, b]
    | (``Neg.neg, #[_, _, a]) => node `E.neg #[a]
    | (``HDiv.hDiv, #[_, _, _, _, a, b]) => via (← mkAppM ``div_eq_mul_inv #[a, b])
    | (``Inv.inv, #[_, _, mkApp6 (.const f _) _ _ _ _ a b]) =>
      let p ← mkAppM (← ([(``HMul.hMul, ``mul_inv), (``HDiv.hDiv, ``inv_div), (``HPow.hPow, ``inv_pow)].lookup f).getM) #[a, b]
      via (← if f == ``HPow.hPow then mkEqSymm p else pure p)
    | (``HPow.hPow, #[_, .const ``Nat _, _, _, a, k]) =>
      if let some k := value? k then node `E.pow #[a] #[mkNatLit k.toNat]
      else guard (k.isAppOf ``HAdd.hAdd); via (← mkAppM ``pow_add (#[a] ++ k.getBoundedAppArgs 2))
    | (``Nat.rawCast, xs) => pure (mk `E.nat #[e, xs[2]!, ← apply ``IsNat.of_raw xs])
    | _ => failure) <|> (return mk `E.atom #[mkRawNatLit (← Mathlib.Tactic.AtomM.addAtom e).1])
  modify (·.insert e r)
  return r

def ring (p : Expr) : MetaM Expr := do
  let (R, a, b) ← (← inferType p).eq?.getM
  let u ← getDecLevel R
  let inst ← synthInstance (.app (mkConst ``CommRing [u]) R)
  withLocalDeclD `v (.app (mkConst ``List [u]) R) fun v => Mathlib.Tactic.AtomM.run .reducible <| StateRefT'.run' (s := {}) do
    let xs ← #[a, b].flatMapM fun a => return #[a, ← tree u R (fun n => mkAppN (mkApp3 (mkConst (`Arith ++ n) [u]) R inst v)) a]
    let l := (← getThe Mathlib.Tactic.AtomM.State).atoms.toList
    return (mkAppN (mkConst ``Arith.ring [u]) (#[mkRawNatLit 64, mkRawNatLit l.length, R, inst, v] ++ xs.push eager)).replaceFVar v (← mkListLit R l)

def accepts (levelParams : List Name) (type value : Expr) (limit : USize) : MetaM Unit := do
  let deadline := (← IO.monoMsNow) + 2000 + limit.toNat / 10000
  if let .error e := (← getEnv).addDeclCore limit 0 (.opaqueDecl { name := `_test, levelParams, type, value, isUnsafe := false }) none then
    throwError if e matches .deterministicTimeout then "slow" else "refused"
  if (← IO.monoMsNow) > deadline then throwError "slow"

/-- Inlines the lemmas `m`, and drops a needless `byContradiction`. -/
partial def inline (m : Std.HashMap Name (List Name × Expr)) (e : Expr) : Expr := e.replace fun e => do
  let .const c us := e.getAppFn | none
  if let some (ls, v) := m[c]? then return (v.instantiateLevelParams ls us).beta (e.getAppArgs.map (inline m))
  guard (c == ``Decidable.byContradiction || c == ``Classical.byContradiction)
  let .app _ (.lam _ _ b _) := e | none
  guard (m.contains b.getAppFn.constName)
  let .app (.bvar 0) p := inline m b | none
  guard !(p.hasLooseBVar 0); p.lowerLooseBVars 1 1

end Slim
end

section -- Pack.Test
/-! A trivial bound, for trying the bridge in both kernels. -/
end

section -- Prob.Avg
/-! What can be done with one uniform integer. -/

namespace Prob
open Finset

variable {n m : ℕ} {f g : ℕ → ℝ} {c : ℝ}

theorem avg_const (c : ℝ) (hn : 0 < n := by omega) : avg n (fun _ => c) = c := by
  simp [avg, hn.ne']

@[gcongr] theorem avg_le_avg (h : ∀ u < n, f u ≤ g u) : avg n f ≤ avg n g :=
  div_le_div_of_nonneg_right (sum_le_sum fun u hu => h u (mem_range.1 hu)) n.cast_nonneg

theorem avg_congr (h : ∀ u < n, f u = g u) : avg n f = avg n g :=
  (avg_le_avg fun u hu => (h u hu).le).antisymm (avg_le_avg fun u hu => (h u hu).ge)

theorem avg_le (h : ∀ u < n, f u ≤ c) (hn : 0 < n := by omega) : avg n f ≤ c :=
  (avg_le_avg h).trans_eq (avg_const c hn)

theorem avg_add (f g : ℕ → ℝ) : avg n (fun u => f u + g u) = avg n f + avg n g := by
  simp only [avg, sum_add_distrib, add_div]

theorem avg_sub (f g : ℕ → ℝ) : avg n (fun u => f u - g u) = avg n f - avg n g := by
  simp only [avg, sum_sub_distrib, sub_div]

theorem avg_const_mul (c : ℝ) (f : ℕ → ℝ) : avg n (fun u => c * f u) = c * avg n f := by
  simp only [avg, ← mul_sum, mul_div_assoc]

theorem avg_sum {ι : Type} (s : Finset ι) (F : ι → ℕ → ℝ) :
    avg n (fun u => ∑ i ∈ s, F i u) = ∑ i ∈ s, avg n (F i) := by
  simp only [avg, ← sum_div, sum_comm (t := s)]

section cum
variable {C : ℕ → ℕ} (hC : ∀ i < m, C i ≤ C (i + 1))
include hC

theorem cum_le {i k : ℕ} (h : i ≤ k) (hk : k ≤ m) : C i ≤ C k := by
  induction k, h using Nat.le_induction with
  --> hk : i ≤ m  ⊢ C i ≤ C i
  | base => rfl
  --> ih : k ≤ m → C i ≤ C k;  hk : k + 1 ≤ m  ⊢ C i ≤ C (k + 1)
  | succ k _ ih => exact (ih (by omega)).trans (hC k hk)

/-- A checked search has only one possible answer. -/
theorem cum_unique {i k u : ℕ} (hi : i < m ∧ C i ≤ u ∧ u < C (i + 1)) (hk : k < m ∧ C k ≤ u ∧ u < C (k + 1)) :
    i = k := by
  have := cum_le hC (i := i + 1) (k := k)
  --> this : i + 1 ≤ k → k ≤ m → C (i + 1) ≤ C k
  have := cum_le hC (i := k + 1) (k := i)
  --> this : k + 1 ≤ i → i ≤ m → C (k + 1) ≤ C i
  omega

theorem sum_cum {M : Type} [AddCommMonoid M] (f : ℕ → M) :
    ∑ u ∈ Ico (C 0) (C m), f u = ∑ i ∈ range m, ∑ u ∈ Ico (C i) (C (i + 1)), f u := by
  induction m with
  --> hC : ∀ i < 0, C i ≤ C (i + 1)
  --> ⊢ ∑ u ∈ Ico (C 0) (C 0), f u = ∑ i ∈ range 0, ∑ u ∈ Ico (C i) (C (i + 1)), f u
  | zero => simp
  | succ m ih =>
    --> ih : (∀ i < m, C i ≤ C (i + 1)) → ∑ u ∈ Ico (C 0) (C m), f u = ∑ i ∈ range m, ∑ u ∈ Ico (C i) (C (i + 1)), f u
    --> hC : ∀ i < m + 1, C i ≤ C (i + 1)
    --> ⊢ ∑ u ∈ Ico (C 0) (C (m + 1)), f u = ∑ i ∈ range (m + 1), ∑ u ∈ Ico (C i) (C (i + 1)), f u
    rw [sum_range_succ, ← ih fun i hi => hC i (by omega),
      sum_Ico_consecutive f (cum_le hC m.zero_le m.le_succ) (hC m m.lt_succ_self)]

/-- Sampling from a cumulative table. What is left of `u` is again uniform. -/
theorem avg_le_of_cum' (b : ℝ) (x : ℕ → ℝ) (h0 : C 0 = 0) (hm : C m ≤ n)
    (h : ∀ i < m, ∑ v ∈ range (C (i + 1) - C i), (f (C i + v) - b) ≤ x i)
    (rest : ∀ u, C m ≤ u → u < n → f u ≤ b) (hn : 0 < n := by omega) :
    avg n f ≤ b + (∑ i ∈ range m, x i) / n := by
  rw [← sub_le_iff_le_add', ← avg_const b hn, ← avg_sub, avg, range_eq_Ico,
    ← sum_Ico_consecutive _ (C m).zero_le hm, ← h0, sum_cum hC]
  --> ⊢ (∑ i ∈ range m, ∑ u ∈ Ico (C i) (C (i + 1)), (f u - b) + ∑ i ∈ Ico (C m) n, (f i - b)) / ↑n ≤ (∑ i ∈ range m, x i) / ↑n
  refine div_le_div_of_nonneg_right (add_le_of_le_of_nonpos (sum_le_sum fun i hi => ?_)
    (sum_nonpos fun u hu => sub_nonpos.2 (rest u (mem_Ico.1 hu).1 (mem_Ico.1 hu).2))) n.cast_nonneg
  --> i : ℕ;  hi : i ∈ range m  ⊢ ∑ u ∈ Ico (C i) (C (i + 1)), (f u - b) ≤ x i
  rw [sum_Ico_eq_sum_range]
  --> ⊢ ∑ k ∈ range (C (i + 1) - C i), (f (C i + k) - b) ≤ x i
  exact h i (mem_range.1 hi)

end cum

/-- Sampling `i` with probability `w i / n`, from the cumulative table `C`. `b` is the value of doing nothing. -/
theorem avg_le_of_cum (C w : ℕ → ℕ) (m : ℕ) (b : ℝ) (x : ℕ → ℝ) (h0 : C 0 = 0)
    (hC : ∀ i < m, C (i + 1) = C i + w i) (hm : C m ≤ n)
    (h : ∀ i < m, ∀ u < C m, (∀ k, k < m ∧ C k ≤ u ∧ u < C (k + 1) ↔ k = i) → f u ≤ b + x i)
    (rest : ∀ u, C m ≤ u → u < n → f u ≤ b) (hn : 0 < n := by omega) :
    avg n f ≤ b + (∑ i ∈ range m, w i * x i) / n := by
  have mono : ∀ i < m, C i ≤ C (i + 1) := fun i hi => by simp [hC i hi]
  refine avg_le_of_cum' mono b _ h0 hm (fun i hi => ?_) rest hn
  --> i : ℕ;  hi : i < m  ⊢ ∑ v ∈ range (C (i + 1) - C i), (f (C i + v) - b) ≤ ↑(w i) * x i
  have e := hC i hi
  --> e : C (i + 1) = C i + w i
  have := cum_le mono (i := i + 1) hi le_rfl
  --> this : C (i + 1) ≤ C m
  refine (sum_le_card_nsmul _ _ (x i) fun v hv => ?_).trans (by simp [e])
  --> v : ℕ;  hv : v ∈ range (C (i + 1) - C i)  ⊢ f (C i + v) - b ≤ x i
  have hv := mem_range.1 hv
  --> hv : v < C (i + 1) - C i
  exact sub_le_iff_le_add'.2 <| h i hi _ (by omega) fun k =>
    ⟨fun hk => cum_unique mono hk (by omega), by rintro rfl; /-> k : ℕ;  hi : k < m;  e : C (k + 1) = C k + w k;  this : C (k + 1) ≤ C m;  hv✝ : v ∈ range (C (k + 1) - C k);  hv : v < C (k + 1) - C k  ⊢ k < m ∧ C k ≤ C k + v ∧ C k + v < C (k + 1) -/ omega⟩

/-- Stratified sampling. -/
theorem sum_avg_strata (f : ℕ → ℝ) : ∑ s ∈ range m, avg n (fun u => f (s * n + u)) = (∑ v ∈ range (m * n), f v) / n := by
  induction m with
  --> ⊢ (∑ s ∈ range 0, avg n fun u => f (s * n + u)) = (∑ v ∈ range (0 * n), f v) / ↑n
  | zero => simp
  --> ih : (∑ s ∈ range m, avg n fun u => f (s * n + u)) = (∑ v ∈ range (m * n), f v) / ↑n
  --> ⊢ (∑ s ∈ range (m + 1), avg n fun u => f (s * n + u)) = (∑ v ∈ range ((m + 1) * n), f v) / ↑n
  | succ m ih => rw [sum_range_succ, ih, Nat.succ_mul, sum_range_add, add_div, avg]

/-- The digits of a uniform number are independent. -/
theorem avg_digits (m n : ℕ) (F : ℕ → ℕ → ℝ) :
    avg (m * n) (fun u => F (u / n) (u % n)) = avg m fun a => avg n (F a) := by
  rw [avg, Nat.cast_mul, div_mul_eq_div_div_swap, ← sum_avg_strata]
  --> ⊢ (∑ s ∈ range m, avg n fun u => F ((s * n + u) / n) ((s * n + u) % n)) / ↑m = avg m fun a => avg n (F a)
  refine avg_congr fun a _ => avg_congr fun u hu => ?_
  --> a : ℕ;  x✝ : a < m;  u : ℕ;  hu : u < n  ⊢ F ((a * n + u) / n) ((a * n + u) % n) = F a u
  rw [Nat.mul_add_mod_of_lt hu, add_comm, Nat.add_mul_div_right _ _ (by omega), Nat.div_eq_of_lt hu, zero_add]

theorem avg_mod (m n : ℕ) (f : ℕ → ℝ) (hm : 0 < m := by omega) : avg (m * n) (fun u => f (u % n)) = avg n f :=
  (avg_digits m n fun _ => f).trans (avg_const _ hm)

theorem avg_div (m n : ℕ) (f : ℕ → ℝ) (hn : 0 < n := by omega) : avg (m * n) (fun u => f (u / n)) = avg m f :=
  (avg_digits m n fun a _ => f a).trans (avg_congr fun _ _ => avg_const _ hn)

theorem avg_perm (p : ℕ → ℕ) (hp : ∀ u < n, p u < n) (hi : ∀ u < n, ∀ v < n, p u = p v → u = v) (f : ℕ → ℝ) :
    avg n (fun u => f (p u)) = avg n f := by
  have hi : Set.InjOn p (range n) := fun u hu v hv => hi u (mem_range.1 hu) v (mem_range.1 hv)
  rw [avg, ← sum_image hi, eq_of_subset_of_card_le (s := image p (range n)) (t := range n)
    (image_subset_iff.2 (by simpa using hp)) (card_image_of_injOn hi).ge, avg]

/-- A congruential step is uniform again. That is enough for the terms of a sum, which needn't be independent. -/
theorem avg_affine (a b : ℕ) (h : n.Coprime a) (f : ℕ → ℝ) : avg n (fun u => f ((a * u + b) % n)) = avg n f :=
  avg_perm _ (fun _ _ => Nat.mod_lt _ (by omega))
    (fun _ hu _ hv e => ((Nat.ModEq.add_right_cancel' b e).cancel_left_of_coprime h).eq_of_lt_of_lt hu hv) f

theorem avg_shift (b : ℕ) (f : ℕ → ℝ) : avg n (fun u => f ((u + b) % n)) = avg n f := by
  simpa using avg_affine 1 b n.coprime_one_right f

/-- Russian roulette. -/
theorem avg_roulette {p : ℕ} (a b : ℝ) (hp : p ≤ n) (hn : 0 < n := by omega) :
    avg n (fun u => if u < p then a else b) = b + p / n * (a - b) := by
  have : (range n).filter (· < p) = range p := by ext; simp; /-> ⊢ a✝ < p → a✝ < n -/ omega
  rw [← sub_eq_iff_eq_add', ← avg_const (n := n) b hn, ← avg_sub, avg_const b hn]
  --> ⊢ (avg n fun u => (if u < p then a else b) - b) = ↑p / ↑n * (a - b)
  simp only [avg, ite_sub, sub_self, ← sum_filter, this, sum_const, card_range, nsmul_eq_mul, div_mul_eq_mul_div]

/-- Random rounding. -/
theorem avg_round (x : ℕ) (hn : 0 < n := by omega) : avg n (fun u => ((x + u) / n : ℕ)) = x / n := by
  rw [avg, ← Nat.cast_sum]
  --> ⊢ ↑(∑ x_1 ∈ range n, (x + x_1) / n) / ↑n = ↑x / ↑n
  congr
  --> ⊢ ∑ x_1 ∈ range n, (x + x_1) / n = x
  induction x with
  --> ⊢ ∑ x ∈ range n, (0 + x) / n = 0
  | zero => exact sum_eq_zero fun u hu => Nat.div_eq_of_lt (by simpa using hu)
  | succ x ih =>
    --> ih : ∑ x_1 ∈ range n, (x + x_1) / n = x  ⊢ ∑ x_1 ∈ range n, (x + 1 + x_1) / n = x + 1
    have := (sum_range_succ' (fun u => (x + u) / n) n).symm.trans (sum_range_succ _ n)
    --> this : ∑ k ∈ range n, (x + (k + 1)) / n + (x + 0) / n = ∑ x_1 ∈ range n, (x + x_1) / n + (x + n) / n
    simp only [ih, Nat.add_div_right _ hn, add_zero, ← add_assoc, add_right_comm x _ 1] at this
    --> this : ∑ x_1 ∈ range n, (x + 1 + x_1) / n + x / n = x + 1 + x / n
    omega

end Prob
end

section -- Prob.Test
/-! The statistical test: a product of e-values, written as a sum. -/

namespace Prob
open MeasureTheory Chance Finset

/-- The random `f` is at least `m`, except by `k Δ` with probability at most `exp (-k)`. -/
structure Above (Δ : ℝ) (f : Draw → ℝ) (m : ℝ) : Prop where
  pos : 0 < Δ
  tame : Tame f
  ex : Ex (fun d => Real.exp ((m - f d) / Δ)) ≤ 1

variable {Δ Δ' m m' t : ℝ} {f g : Draw → ℝ}

/-- The conclusion. `hP` is the last conjunct of `Facts`. -/
theorem Above.le {P : Draw → Prop} (h : Above Δ f m) (hP : (1 : ℝ) / 10 ^ 9 < law.real {d | P d})
    (ht : ∀ d, P d → f d ≤ t) : m ≤ t + 20.7233 * Δ := by
  obtain ⟨hΔ, hf, h⟩ := h
  --> hΔ : 0 < Δ;  hf : Tame f;  h : (Ex fun d => Real.exp ((m - f d) / Δ)) ≤ 1
  by_contra! hm
  --> hm : t + 20.7233 * Δ < m  ⊢ False
  have big : (10 : ℝ) ^ 9 ≤ Real.exp 20.7233 := by
    rw [show (20.7233 : ℝ) = (9 : ℕ) * (207233 / 90000) by norm_num, Real.exp_nat_mul]
    --> ⊢ 10 ^ 9 ≤ Real.exp (207233 / 90000) ^ 9
    gcongr
    --> ⊢ 10 ≤ Real.exp (207233 / 90000)
    refine le_trans ?_ (Real.sum_le_exp_of_nonneg (by norm_num) 14)
    --> ⊢ 10 ≤ ∑ i ∈ range 14, (207233 / 90000) ^ i / ↑i.factorial
    norm_num [sum_range_succ, Nat.factorial]
  have h1 := (markov (f := fun d => Real.exp ((m - f d) / Δ)) (fun _ => Real.exp_nonneg _) (10 ^ 9)).trans h
  --> h1 : 10 ^ 9 * law.real {d | 10 ^ 9 ≤ Real.exp ((m - f d) / Δ)} ≤ 1
  have h2 : law.real {d | P d} ≤ law.real {d | 10 ^ 9 ≤ Real.exp ((m - f d) / Δ)} :=
    measureReal_mono fun d hd => big.trans (Real.exp_le_exp.2 ((le_div_iff₀ hΔ).2 (by linarith [ht d hd])))
  linarith

theorem Above.const (hΔ : 0 < Δ) (m : ℝ) : Above Δ (fun _ => m) m := ⟨hΔ, .const _, by simp⟩

theorem Above.mono (h : Above Δ f m) (hg : ∀ d, f d - m ≤ g d - m') (tame : Tame g := by reads) : Above Δ g m' := by
  obtain ⟨hΔ, hf, h⟩ := h
  --> hΔ : 0 < Δ;  hf : Tame f;  h : (Ex fun d => Real.exp ((m - f d) / Δ)) ≤ 1
  exact ⟨hΔ, tame, le_trans (Ex_mono fun d =>
    Real.exp_le_exp.2 (div_le_div_of_nonneg_right (by linarith [hg d]) hΔ.le)) h⟩

theorem Above.of_le (h : Above Δ f m) (hm : m' ≤ m) : Above Δ f m' := h.mono (fun _ => by linarith) h.tame

protected theorem Above.part (h : Above Δ f m) (i : ℕ) : Above Δ (fun d => f (part d i)) m := by
  obtain ⟨hΔ, hf, h⟩ := h
  --> hΔ : 0 < Δ;  hf : Tame f;  h : (Ex fun d => Real.exp ((m - f d) / Δ)) ≤ 1
  exact ⟨hΔ, by reads, by ex_part; /-> ⊢ (Ex fun d => Real.exp ((m - f d) / Δ)) ≤ 1 -/ exact h⟩

theorem Above.const_mul (h : Above Δ f m) {a : ℝ} (ha : 0 < a) : Above (a * Δ) (fun d => a * f d) (a * m) :=
  ⟨mul_pos ha h.pos, h.tame.comp _, by simpa only [← mul_sub, mul_div_mul_left _ _ ha.ne'] using h.ex⟩

theorem Above.widen (h : Above Δ f m) (h' : Δ ≤ Δ') : Above Δ' f m := by
  obtain ⟨hΔ, hf, h⟩ := h
  --> hΔ : 0 < Δ;  hf : Tame f;  h : (Ex fun d => Real.exp ((m - f d) / Δ)) ≤ 1
  have hΔ' := hΔ.trans_le h'
  --> hΔ' : 0 < Δ'
  have p0 : 0 ≤ Δ / Δ' := by positivity
  refine ⟨hΔ', hf, (Ex_mono (g := fun d => Δ / Δ' * Real.exp ((m - f d) / Δ) + (1 - Δ / Δ')) fun d => ?_).trans ?_⟩
  --> d : Draw  ⊢ Real.exp ((m - f d) / Δ') ≤ Δ / Δ' * Real.exp ((m - f d) / Δ) + (1 - Δ / Δ')
  · simpa [div_mul_div_cancel₀' hΔ.ne'] using convexOn_exp.2 (Set.mem_univ ((m - f d) / Δ)) (Set.mem_univ 0) p0
      (sub_nonneg.2 ((div_le_one hΔ').2 h')) (by ring)
  --> ⊢ (Ex fun d => Δ / Δ' * Real.exp ((m - f d) / Δ) + (1 - Δ / Δ')) ≤ 1
  · rw [Ex_add, Ex_const_mul, Ex_const]
    --> ⊢ (Δ / Δ' * Ex fun d => Real.exp ((m - f d) / Δ)) + (1 - Δ / Δ') ≤ 1
    nlinarith

/-- Independent terms: `f` reads own numbers `J` and parts `I`, and `g` reads the others. -/
theorem Above.add (J I : ℕ → Prop) (h : Above Δ f m) (h' : Above Δ g m') (hf : Reads J I f := by reads)
    (hg : Reads (¬J ·) (¬I ·) g := by reads) : Above Δ (fun d => f d + g d) (m + m') := by
  refine ⟨h.pos, h.tame.comp₂ h'.tame _, ?_⟩
  --> ⊢ (Ex fun d => Real.exp ((m + m' - (f d + g d)) / Δ)) ≤ 1
  simp only [add_sub_add_comm, add_div, Real.exp_add]
  --> ⊢ (Ex fun d => Real.exp ((m - f d) / Δ) * Real.exp ((m' - g d) / Δ)) ≤ 1
  rw [Ex_mul J I]
  --> ⊢ ((Ex fun d => Real.exp ((m - f d) / Δ)) * Ex fun d => Real.exp ((m' - g d) / Δ)) ≤ 1
  exact mul_le_one₀ h.ex (Ex_nonneg fun _ => Real.exp_nonneg _) h'.ex

/-- Independent terms: own number `j` belongs to term `a j`, and part `p` to term `b p`. -/
theorem Above.sum {n : ℕ} {F : ℕ → Draw → ℝ} {m : ℕ → ℝ} (a b : ℕ → ℕ) (hΔ : 0 < Δ)
    (h : ∀ i < n, Above Δ (F i) (m i)) (hF : ∀ i < n, Reads (a · = i) (b · = i) (F i) := by reads) :
    Above Δ (fun d => ∑ i ∈ range n, F i d) (∑ i ∈ range n, m i) := by
  induction n with
  --> h : ∀ i < 0, Above Δ (F i) (m i);  hF : ∀ i < 0, Reads (fun x => a x = i) (fun x => b x = i) (F i)
  --> ⊢ Above Δ (fun d => ∑ i ∈ range 0, F i d) (∑ i ∈ range 0, m i)
  | zero => exact .const hΔ 0
  | succ n ih =>
    --> ih : (∀ i < n, Above Δ (F i) (m i)) → (∀ i < n, Reads (fun x => a x = i) (fun x => b x = i) (F i)) → Above Δ (fun d => ∑ i ∈ range n, F i d) (∑ i ∈ range n, m i)
    --> h : ∀ i < n + 1, Above Δ (F i) (m i)
    --> hF : ∀ i < n + 1, Reads (fun x => a x = i) (fun x => b x = i) (F i)
    --> ⊢ Above Δ (fun d => ∑ i ∈ range (n + 1), F i d) (∑ i ∈ range (n + 1), m i)
    simp only [sum_range_succ]
    --> ⊢ Above Δ (fun d => ∑ i ∈ range n, F i d + F n d) (∑ i ∈ range n, m i + m n)
    exact .add (a · < n) (b · < n) (ih (fun i hi => h i (by omega)) fun i hi => hF i (by omega)) (h n n.lt_succ_self)

theorem Above.sum_part {n : ℕ} {F : ℕ → Draw → ℝ} {m : ℕ → ℝ} (hΔ : 0 < Δ) (h : ∀ i < n, Above Δ (F i) (m i)) :
    Above Δ (fun d => ∑ i ∈ range n, F i (part d i)) (∑ i ∈ range n, m i) :=
  .sum id id hΔ (fun i hi => (h i hi).part i) fun i hi => .part i rfl (h i hi).tame

theorem Above.replicate (h : Above Δ f m) (n : ℕ) : Above Δ (fun d => ∑ i ∈ range n, f (part d i)) (n * m) := by
  simpa using sum_part (n := n) h.pos fun _ _ => h

theorem Above.replicate_nat {f : Draw → ℕ} (h : Above Δ (fun d => f d) m) (n : ℕ) :
    Above Δ (fun d => (∑ i ∈ range n, f (part d i) : ℕ)) (n * m) := by
  simpa using h.replicate n

theorem Above.sub_const (h : Above Δ f m) (c : ℝ) : Above Δ (fun d => f d - c) (m - c) :=
  h.mono (by simp) (h.tame.comp (· - c))

/-- Nesting: given the pool `J`, `I`, `f` is above `g`, which needn't be computable. -/
theorem Above.nest (J I : ℕ → Prop) (h : Above Δ g m) (h' : ∀ e, Above Δ (fun d => f (mix J I e d)) (g e))
    (hf : Tame f := by reads) : Above Δ f m := by
  obtain ⟨hΔ, hg, h⟩ := h
  --> hΔ : 0 < Δ;  hg : Tame g;  h : (Ex fun d => Real.exp ((m - g d) / Δ)) ≤ 1
  refine ⟨hΔ, hf, le_trans (Ex_le_of_mix J I fun e => ?_) h⟩
  --> e : Draw  ⊢ (Ex fun d => Real.exp ((m - f (mix J I e d)) / Δ)) ≤ Real.exp ((m - g e) / Δ)
  refine le_of_eq_of_le ?_ (mul_le_of_le_one_right (Real.exp_nonneg _) (h' e).ex)
  --> ⊢ … = Real.exp ((m - g e) / Δ) * Ex fun d => Real.exp ((g e - f (mix J I e d)) / Δ)
  simp only [← Ex_const_mul, ← Real.exp_add, ← add_div, sub_add_sub_cancel]

/-- One sample `f`, which is bounded above and has mean at least `m`. -/
theorem Above.of_log (hΔ : 0 < Δ) (hb : ∀ d, f d < Δ) (hm : m ≤ Ex f) (hf : Tame f := by reads) :
    Above Δ (fun d => -Δ * Real.log (1 - f d / Δ)) m := by
  refine ⟨hΔ, by reads, ?_⟩
  --> ⊢ (Ex fun d => Real.exp ((m - -Δ * Real.log (1 - f d / Δ)) / Δ)) ≤ 1
  have e (d : Draw) : Real.exp ((m - -Δ * Real.log (1 - f d / Δ)) / Δ) = Real.exp (m / Δ) * (1 - f d / Δ) := by
    rw [neg_mul, sub_neg_eq_add, add_div, mul_div_cancel_left₀ _ hΔ.ne', Real.exp_add,
      Real.exp_log (sub_pos.2 ((div_lt_one hΔ).2 (hb d)))]
  simp only [e]
  --> ⊢ (Ex fun d => Real.exp (m / Δ) * (1 - f d / Δ)) ≤ 1
  rw [Ex_const_mul, Ex_sub, Ex_const, Ex_div_const, ← le_inv_mul_iff₀ (Real.exp_pos _), ← Real.exp_neg]
  --> ⊢ 1 - Ex f / Δ ≤ Real.exp (-(m / Δ)) * 1
  linarith [Real.add_one_le_exp (-(m / Δ)), div_le_div_of_nonneg_right hm hΔ.le]

theorem neg_log_le {x : ℝ} (hx : x < 1) : -Real.log (1 - x) ≤ x + x ^ 2 / (2 * (1 - max x 0)) := …  -- left out, as it's proved elsewhere

theorem Above.of_mean (hΔ : 0 < Δ) (hb : ∀ d, f d < Δ) (hm : m ≤ Ex f) (hf : Tame f := by reads) :
    Above Δ (fun d => f d + f d ^ 2 / (2 * (Δ - max (f d) 0))) m := by
  refine (of_log hΔ hb hm).mono fun d => sub_le_sub_right ?_ _
  --> d : Draw  ⊢ -Δ * Real.log (1 - f d / Δ) ≤ f d + f d ^ 2 / (2 * (Δ - max (f d) 0))
  have := mul_le_mul_of_nonneg_left (neg_log_le ((div_lt_one hΔ).2 (hb d))) hΔ.le
  --> this : Δ * -Real.log (1 - f d / Δ) ≤ Δ * (f d / Δ + (f d / Δ) ^ 2 / (2 * (1 - max (f d / Δ) 0)))
  rw [← zero_div Δ, max_div_div_right hΔ.le] at this
  --> this : Δ * -Real.log (1 - f d / Δ) ≤ Δ * (f d / Δ + (f d / Δ) ^ 2 / (2 * (1 - max (f d) 0 / Δ)))
  exact le_of_eq_of_le (by ring) (this.trans_eq (by field_simp))

/-- Pays for the variance. The same text in numerics.py translates to this by `rfl`. -/
def penalty (x B D : ℕ) : ℕ :=
  if x = B then 0 else (B - x + (x - B)) * (B - x + (x - B)) / (2 * (D - (B - x))) + 1

/-- One sample `X`, a `Nat` with mean at most `B - m`. -/
theorem Above.of_nat {X : Draw → ℕ} {B D : ℕ} (hD : B < D) (hm : Ex (fun d => X d) ≤ B - m)
    (hX : Tame X := by reads) : Above D (fun d => B - X d + penalty (X d) B D) m := by
  have hB : (B : ℝ) < D := by exact_mod_cast hD
  refine (of_mean (f := fun d => B - X d) (m := m) (B.cast_nonneg.trans_lt hB)
    (fun d => (sub_le_self _ (X d).cast_nonneg).trans_lt hB) (by rw [Ex_sub, Ex_const]; linarith)).mono fun d => ?_
  --> d : Draw
  --> ⊢ ↑B - ↑(X d) + (↑B - ↑(X d)) ^ 2 / (2 * (↑D - max (↑B - ↑(X d)) 0)) - m ≤ ↑B - ↑(X d) + ↑(penalty (X d) B D) - m
  generalize X d = x
  --> x : ℕ  ⊢ ↑B - ↑x + (↑B - ↑x) ^ 2 / (2 * (↑D - max (↑B - ↑x) 0)) - m ≤ ↑B - ↑x + ↑(penalty x B D) - m
  rw [sub_le_sub_iff_right, add_le_add_iff_left, penalty]
  --> ⊢ … ≤ ↑(if x = B then 0 else (B - x + (x - B)) * (B - x + (x - B)) / (2 * (D - (B - x))) + 1)
  split
  --> h✝ : x = B  ⊢ (↑B - ↑x) ^ 2 / (2 * (↑D - max (↑B - ↑x) 0)) ≤ ↑0
  · simp [*]
  --> h✝ : ¬x = B
  --> ⊢ (↑B - ↑x) ^ 2 / (2 * (↑D - max (↑B - ↑x) 0)) ≤ ↑((B - x + (x - B)) * (B - x + (x - B)) / (2 * (D - (B - x))) + 1)
  have up (a b : ℕ) : (a : ℝ) / b ≤ (a / b + 1 : ℕ) := by
    simpa [Nat.floor_div_eq_div] using (Nat.lt_floor_add_one ((a : ℝ) / b)).le
  refine le_of_eq_of_le ?_ (up _ _)
  --> ⊢ (↑B - ↑x) ^ 2 / (2 * (↑D - max (↑B - ↑x) 0)) = ↑((B - x + (x - B)) * (B - x + (x - B))) / ↑(2 * (D - (B - x)))
  have : B - x ≤ D := by omega
  rcases le_total x B with h | h <;> simp [h, this] <;> ring

end Prob
end

section -- Prob.Example
/-! The proof for the example in Prob/Num.py. -/

namespace ProbExample
open Prob Numerics Finset

theorem _root_.Numerics.walk.reads (fuel i s : ℕ) : Own (· ≤ fuel) fun d => walk d fuel i s := by
  induction fuel using Nat.strong_induction_on generalizing i s
  --> a✝ : ∀ m < n✝, ∀ (i s : ℕ), Own (fun x => x ≤ m) fun d => walk d m i s
  --> ⊢ Own (fun x => x ≤ n✝) fun d => walk d n✝ i s
  unfold walk
  --> ⊢ Own (fun x => x ≤ n✝) fun d => have u := Chance.randint d n✝ ONE; have k := search i u 0 n; have here := if s % 2 = 0 then ONE - source i else ONE + source i; if n✝ = 0 then 0 else here + if i = i ∧ CUM i n ≤ u then n✝ * ONE else if k < n ∧ CUM i k ≤ u ∧ u < CUM i (k + 1) then walk d (n✝ - 1) k (s + sign i k) else 0
  reads

variable {x : ℕ → ℝ} (bound : ∀ i < n, |x i| ≤ 1)
  (eq : ∀ i < n, ONE * x i = source i + ∑ k ∈ range n, size i k * (-1) ^ sign i k * x k) (hF : Facts)
include bound eq hF

theorem ex_walk (fuel s : ℕ) {i : ℕ} (hi : i < n) :
    Ex (fun d => walk d fuel i s) ≤ ONE * (fuel + 1 - (-1) ^ s * x i) := by
  have one : ONE = 1048576 := rfl
  have giveUp (fuel s k : ℕ) (hk : k < n) : (0 : ℝ) ≤ ONE * (fuel + 1 - (-1) ^ s * x k) := by
    have : (-1) ^ s * x k ≤ 1 := le_of_abs_le (by simpa using bound k hk)
    exact mul_nonneg ONE.cast_nonneg (by linarith [fuel.cast_nonneg (α := ℝ)])
  induction fuel generalizing i s with
  --> ⊢ (Ex fun d => ↑(walk d 0 i s)) ≤ ↑ONE * (↑0 + 1 - (-1) ^ s * x i)
  | zero => simpa [walk] using giveUp 0 s i hi
  | succ fuel ih =>
    --> ih : ∀ (s : ℕ) {i : ℕ}, i < n → (Ex fun d => ↑(walk d fuel i s)) ≤ ↑ONE * (↑fuel + 1 - (-1) ^ s * x i)
    --> ⊢ (Ex fun d => ↑(walk d (fuel + 1) i s)) ≤ ↑ONE * (↑(fuel + 1) + 1 - (-1) ^ s * x i)
    unfold walk
    --> ⊢ (Ex fun d => ↑(have u := Chance.randint d (fuel + 1) ONE; have k := search i u 0 n; have here := if s % 2 = 0 then ONE - source i else ONE + source i; if fuel + 1 = 0 then 0 else here + if i = i ∧ CUM i n ≤ u then (fuel + 1) * ONE else if k < n ∧ CUM i k ≤ u ∧ u < CUM i (k + 1) then walk d (fuel + 1 - 1) k (s + sign i k) else 0)) ≤ …
    simp only [Nat.add_one_ne_zero, ↓reduceIte, Nat.add_sub_cancel, Nat.cast_add]
    rw [Ex_add, Ex_const]
    ex_randint
    --> ⊢ (↑(if s % 2 = 0 then ONE - source i else ONE + source i) + avg ONE fun u => Ex fun d => ↑(if True ∧ CUM i n ≤ u then (fuel + 1) * ONE else if search i u 0 n < n ∧ CUM i (search i u 0 n) ≤ u ∧ u < CUM i (search i u 0 n + 1) then walk d fuel (search i u 0 n) (s + sign i (search i u 0 n)) else 0)) ≤ ↑ONE * (↑fuel + ↑1 + 1 - (-1) ^ s * x i)
    grw [avg_le_of_cum (CUM i) (size i) n ((fuel + 1) * ONE) (fun k => -ONE * (-1) ^ s * ((-1) ^ sign i k * x k))
      (by rw [CUM]; rfl) (fun k _ => by rw [CUM]; rfl) (hF.1 i hi) ?hit (fun u hu _ => by simp [hu])]
    case hit =>
      --> ⊢ ∀ i_1 < n, ∀ u < CUM i n, (∀ (k : ℕ), k < n ∧ CUM i k ≤ u ∧ u < CUM i (k + 1) ↔ k = i_1) → (Ex …) ≤ (↑fuel + 1) * ↑ONE + -↑ONE * (-1) ^ s * ((-1) ^ sign i i_1 * x i_1)
      intro k hk u hu found
      --> k : ℕ;  hk : k < n;  u : ℕ;  hu : u < CUM i n
      --> found : ∀ (k_1 : ℕ), k_1 < n ∧ CUM i k_1 ≤ u ∧ u < CUM i (k_1 + 1) ↔ k_1 = k
      --> ⊢ … ≤ (↑fuel + 1) * ↑ONE + -↑ONE * (-1) ^ s * ((-1) ^ sign i k * x k)
      simp only [found, hu.not_ge, and_false, ↓reduceIte]
      --> ⊢ (Ex fun d => ↑(if search i u 0 n = k then … else 0)) ≤ …
      split
      --> h✝ : search i u 0 n = k
      --> ⊢ (Ex fun d => ↑(walk d fuel (search i u 0 n) (s + sign i (search i u 0 n)))) ≤ …
      · rw [‹search _ _ _ _ = k›]
        --> ⊢ (Ex fun d => ↑(walk d fuel k (s + sign i k))) ≤ …
        linear_combination ih (s + sign i k) hk
      --> h✝ : ¬search i u 0 n = k
      --> ⊢ (Ex fun d => ↑0) ≤ (↑fuel + 1) * ↑ONE + -↑ONE * (-1) ^ s * ((-1) ^ sign i k * x k)
      · rw [Ex_const]
        --> ⊢ ↑0 ≤ (↑fuel + 1) * ↑ONE + -↑ONE * (-1) ^ s * ((-1) ^ sign i k * x k)
        linear_combination (norm := skip) giveUp fuel (s + sign i k) k hk
        --> ⊢ ↑0 + ↑ONE * (↑fuel + 1 - (-1) ^ (s + sign i k) * x k) - (… + 0) ≤ 0
        exact le_of_eq (by push_cast; /-> ⊢ 0 + ↑ONE * (↑fuel + 1 - (-1) ^ (s + sign i k) * x k) - ((↑fuel + 1) * ↑ONE + -↑ONE * (-1) ^ s * ((-1) ^ sign i k * x k) + 0) = 0 -/ ring)
    --> ⊢ … + ((↑fuel + 1) * ↑ONE + (∑ i_1 ∈ range n, ↑(size i i_1) * (-↑ONE * (-1) ^ s * ((-1) ^ sign i i_1 * x i_1))) / ↑ONE) ≤ …
    have hs : source i ≤ ONE := by unfold source; /-> ⊢ (i + 1) * 15485863 % 300007 ≤ ONE -/ omega
    simp only [mul_left_comm (size i _ : ℝ) (_ * _), ← mul_sum]
    --> ⊢ … + ((↑fuel + 1) * ↑ONE + (-↑ONE * (-1) ^ s * ∑ i_1 ∈ range n, ↑(size i i_1) * ((-1) ^ sign i i_1 * x i_1)) / ↑ONE) ≤ …
    simp only [← mul_assoc, eq_sub_of_add_eq' (eq i hi).symm]
    --> ⊢ … + ((↑fuel + 1) * ↑ONE + -↑ONE * (-1) ^ s * (↑ONE * x i - ↑(source i)) / ↑ONE) ≤ …
    rw [neg_one_pow_eq_pow_mod_two]
    --> ⊢ … + ((↑fuel + 1) * ↑ONE + -↑ONE * (-1) ^ (s % 2) * (↑ONE * x i - ↑(source i)) / ↑ONE) ≤ ↑ONE * (↑fuel + ↑1 + 1 - (-1) ^ (s % 2) * x i)
    rcases Nat.mod_two_eq_zero_or_one s with h | h <;> simp [h, hs] <;> simp [one] <;> linarith

theorem above_loss : Above (100 * ONE) (fun d => loss d) (ONE * x 0 + 31 * ONE) := by
  have one : ONE = 1048576 := rfl
  have h := Above.of_nat (X := (walk · 30 0 0)) (B := 31 * ONE) (D := 100 * ONE) (m := ONE * x 0) (by omega)
    ((ex_walk bound eq hF 30 0 (by decide)).trans_eq (by push_cast; /-> ⊢ ↑ONE * (30 + 1 - (-1) ^ 0 * x 0) = 31 * ↑ONE - ↑ONE * x 0 -/ ring))
  --> h : Above (↑(100 * ONE)) (fun d => ↑(31 * ONE) - ↑(walk d 30 0 0) + ↑(Prob.penalty (walk d 30 0 0) (31 * ONE) (100 * ONE))) (↑ONE * x 0)
  push_cast at h
  --> h : Above (100 * ↑ONE) (fun d => 31 * ↑ONE - ↑(walk d 30 0 0) + …) (↑ONE * x 0)
  refine h.mono fun d => ?_
  --> d : Chance.Draw
  --> ⊢ 31 * ↑ONE - ↑(walk d 30 0 0) + ↑(Prob.penalty (walk d 30 0 0) (31 * ONE) (100 * ONE)) - ↑ONE * x 0 ≤ ↑(loss d) - (↑ONE * x 0 + 31 * ↑ONE)
  have : 62 * ONE + Prob.penalty (walk d 30 0 0) (31 * ONE) (100 * ONE) ≤ loss d + walk d 30 0 0 := le_tsub_add
  rify at this
  --> this : 62 * ↑ONE + ↑(Prob.penalty (walk d 30 0 0) (31 * ONE) (100 * ONE)) ≤ ↑(loss d) + ↑(walk d 30 0 0)
  linarith

theorem result : x 0 ≤ 0.2533 := by
  have one : (ONE : ℝ) = 1048576 := by norm_num [ONE]
  have h : Above _ block _ := ((above_loss bound eq hF).replicate_nat 100000).sub_const _
  --> h : Above (100 * ↑ONE) block (↑100000 * (↑ONE * x 0 + 31 * ↑ONE) - ↑(100000 * (31 * ONE)))
  have := (h.replicate 100).le hF.2.1 fun d hd => (div_le_iff₀ (by simp [one])).1 hd.1
  --> this : ↑100 * (↑100000 * (↑ONE * x 0 + 31 * ↑ONE) - ↑(100000 * (31 * ONE))) ≤ 2530000 * ↑ONE + 20.7233 * (100 * ↑ONE)
  norm_num [one] at this
  --> this : 100 * (100000 * (1048576 * x 0 + 32505856) - 3250585600000) ≤ 66376756887552 / 25
  linarith

end ProbExample
end

section -- Res.Series
/-! Polynomials in the variables `dot a b / 64`, given by their coefficients. -/

namespace MC.Res
open Dimer Dimer.CC Finset
noncomputable section

abbrev Mat (V : Type) := Multiset (Sym2 V)

abbrev Ser (V : Type) := Mat V → ℝ

variable {V : Type} [DecidableEq V] {M A B : Mat V} {f g f' g' : Ser V} {a b x y : V} {e : Sym2 V}

def ends (M : Mat V) : Multiset V := M.bind Sym2.toMultiset

def verts (M : Mat V) : Finset V := (ends M).toFinset

@[simp] theorem ends_zero : ends (0 : Mat V) = 0 := rfl
@[simp] theorem ends_cons : ends (s(a, b) ::ₘ M) = a ::ₘ b ::ₘ ends M := by
  simp [ends, Sym2.toMultiset, ← Multiset.cons_coe]
@[simp] theorem ends_add : ends (A + B) = ends A + ends B := Multiset.add_bind ..
@[simp] theorem verts_zero : verts (0 : Mat V) = ∅ := rfl
@[simp] theorem verts_cons : verts (s(a, b) ::ₘ M) = insert a (insert b (verts M)) := by simp [verts]
theorem mem_ends : x ∈ ends M ↔ ∃ e ∈ M, x ∈ e := by simp [ends]
theorem mem_verts : x ∈ verts M ↔ x ∈ ends M := Multiset.mem_toFinset

def one : Ser V := fun M => if M = 0 then 1 else 0

def der (a b : V) (f : Ser V) : Ser V := fun M => f (s(a, b) ::ₘ M)

/-- The sum over all ways to write `M = A + B`. -/
def halves (F : Mat V → Mat V → ℝ) : Ser V := fun M => (M.antidiagonal.map fun p => F p.1 p.2).sum

def conv (f g : Ser V) : Ser V := halves fun A B => f A * g B

/-- The sum over all ways to write `M = s(a, b) ::ₘ R`. -/
def cut (F : V → V → Ser V) : Ser V := fun M =>
  (M.map fun e => Sym2.lift ⟨fun a b => F a b (M.erase e) + F b a (M.erase e), fun _ _ => add_comm ..⟩ e).sum

section
variable {F G : Mat V → Mat V → ℝ}

@[simp] theorem halves_zero : halves F 0 = F 0 0 := by simp [halves]

theorem halves_cons : halves F (e ::ₘ M) = halves (fun A B => F (e ::ₘ A) B) M + halves (fun A B => F A (e ::ₘ B)) M := by
  simp [halves, add_comm]

theorem halves_congr (h : ∀ A B, A + B = M → F A B = G A B) : halves F M = halves G M :=
  congrArg _ (Multiset.map_congr rfl fun _ m => h _ _ (Multiset.mem_antidiagonal.1 m))

theorem halves_swap : halves (fun A B => F B A) M = halves F M := by
  induction M using Multiset.induction generalizing F <;> simp only [halves_zero, halves_cons]; /-> a✝¹ : Sym2 V;  s✝ : Multiset (Sym2 V);  a✝ : ∀ {F : Mat V → Mat V → ℝ}, halves (fun A B => F B A) s✝ = halves F s✝  ⊢ halves (fun A B => F B (a✝¹ ::ₘ A)) s✝ + halves (fun A B => F (a✝¹ ::ₘ B) A) s✝ = halves (fun A B => F (a✝¹ ::ₘ A) B) s✝ + halves (fun A B => F A (a✝¹ ::ₘ B)) s✝ -/ grind

theorem conv_comm (f g : Ser V) : conv f g = conv g f := funext fun _ => (halves_congr fun _ _ _ => mul_comm ..).trans halves_swap

theorem der_comm (a b) (f : Ser V) : der a b f = der b a f := by unfold der; /-> ⊢ (fun M => f (s(a, b) ::ₘ M)) = fun M => f (s(b, a) ::ₘ M) -/ rw [Sym2.eq_swap]

theorem der_der (a b x y) (f : Ser V) : der a b (der x y f) = der x y (der a b f) := funext fun _ => congrArg f (Multiset.cons_swap ..)

theorem halves_eq_zero (h : ∀ A B, A + B = M → F A B = 0) : halves F M = 0 := (halves_congr h).trans (by simp [halves])

theorem halves_single (d : Disjoint A B) (h : ∀ A' B', A' + B' = A + B → A' ≠ A → F A' B' = 0) : halves F (A + B) = F A B := by
  generalize m : A + B = M at h
  --> M : Mat V;  m : A + B = M;  h : ∀ (A' B' : Mat V), A' + B' = M → A' ≠ A → F A' B' = 0
  --> ⊢ halves F M = F A B
  induction M using Multiset.induction generalizing A B F with
  --> m : A + B = 0;  h : ∀ (A' B' : Mat V), A' + B' = 0 → A' ≠ A → F A' B' = 0  ⊢ halves F 0 = F A B
  | empty => simp_all
  | cons e M ih =>
    --> e : Sym2 V;  M : Multiset (Sym2 V)
    --> ih : ∀ {A B : Mat V} {F : Mat V → Mat V → ℝ}, Disjoint A B → A + B = M → (∀ (A' B' : Mat V), A' + B' = M → A' ≠ A → F A' B' = 0) → halves F M = F A B
    --> m : A + B = e ::ₘ M;  h : ∀ (A' B' : Mat V), A' + B' = e ::ₘ M → A' ≠ A → F A' B' = 0
    --> ⊢ halves F (e ::ₘ M) = F A B
    rw [halves_cons]
    --> ⊢ halves (fun A B => F (e ::ₘ A) B) M + halves (fun A B => F A (e ::ₘ B)) M = F A B
    obtain i | i := Multiset.mem_add.1 (m ▸ M.mem_cons_self e) <;> obtain ⟨C, rfl⟩ := Multiset.exists_cons_of_mem i <;> simp at m d
    --> C : Multiset (Sym2 V);  h : ∀ (A' B' : Mat V), A' + B' = e ::ₘ M → A' ≠ e ::ₘ C → F A' B' = 0
    --> i : e ∈ e ::ₘ C;  m : C + B = M;  d : e ∉ B ∧ Disjoint C B
    --> ⊢ halves (fun A B => F (e ::ₘ A) B) M + halves (fun A B => F A (e ::ₘ B)) M = F (e ::ₘ C) B
    · rw [ih d.2 m fun _ _ a b => h _ _ (by simpa) (by simpa), halves_eq_zero fun _ _ a => h _ _ (by simpa) ?_, add_zero]
      --> a : x✝¹ + x✝ = M  ⊢ x✝¹ ≠ e ::ₘ C
      rintro rfl; have := congr(($a).count e); simp [← m, d] at this; /-> a : e ::ₘ C + x✝ = M;  this : Multiset.count e C + Multiset.count e x✝ + 1 = Multiset.count e C  ⊢ False -/ omega
    --> C : Multiset (Sym2 V);  i : e ∈ e ::ₘ C;  m : A + C = M;  d : e ∉ A ∧ Disjoint A C
    --> ⊢ halves (fun A B => F (e ::ₘ A) B) M + halves (fun A B => F A (e ::ₘ B)) M = F A (e ::ₘ C)
    · rw [ih (F := fun A B => F A (e ::ₘ B)) d.2 m fun _ _ a b => h _ _ (by simpa) b, halves_eq_zero fun _ _ a => h _ _ (by simpa) ?_, zero_add]
      --> a : x✝¹ + x✝ = M  ⊢ e ::ₘ x✝¹ ≠ A
      rintro rfl; /-> h : ∀ (A' B' : Mat V), A' + B' = e ::ₘ M → A' ≠ e ::ₘ x✝¹ → F A' B' = 0;  m : e ::ₘ x✝¹ + C = M;  d : e ∉ e ::ₘ x✝¹ ∧ Disjoint (e ::ₘ x✝¹) C  ⊢ False -/ simp at d

end

section
variable {F G : V → V → Ser V}

@[simp] theorem cut_zero : cut F 0 = 0 := rfl

theorem cut_cons : cut F (s(x, y) ::ₘ M) = F x y M + F y x M + cut (fun a b => der x y (F a b)) M := by
  simp [cut]
  --> ⊢ (Multiset.map (fun e => Sym2.lift ⟨fun a b => F a b ((s(x, y) ::ₘ M).erase e) + F b a ((s(x, y) ::ₘ M).erase e), ⋯⟩ e) M).sum = (Multiset.map (fun x_1 => Sym2.lift ⟨fun a b => der x y (F a b) (Multiset.erase M x_1) + der x y (F b a) (Multiset.erase M x_1), ⋯⟩ x_1) M).sum
  exact congrArg _ (M.map_congr rfl (Sym2.ind fun _ _ m => by simp [der, M.erase_cons_tail_of_mem m]))

theorem cut_congr (h : ∀ a b R, s(a, b) ::ₘ R = M → F a b R = G a b R) : cut F M = cut G M :=
  congrArg _ <| Multiset.map_congr rfl <| Sym2.ind fun _ _ m =>
    congr($(h _ _ _ (M.cons_erase m)) + $(h _ _ _ (Sym2.eq_swap ▸ M.cons_erase m)))

theorem cut_add : cut (fun a b R => F a b R + G a b R) M = cut F M + cut G M :=
  .symm <| Multiset.sum_map_add.symm.trans <| congrArg _ (M.map_congr rfl (Sym2.ind fun _ _ _ => add_add_add_comm ..))

theorem cut_mul (r : ℝ) : cut (fun a b R => r * F a b R) M = r * cut F M :=
  .symm <| Multiset.sum_map_mul_left.symm.trans <| congrArg _ (M.map_congr rfl (Sym2.ind fun _ _ _ => mul_add ..))

theorem cut_eq_zero (h : ∀ a b R, s(a, b) ::ₘ R = M → F a b R = 0) : cut F M = 0 :=
  (cut_congr h).trans (by simpa using cut_mul (F := F) 0)

theorem cut_ends (w : V → ℝ) (h : ∀ a b R, s(a, b) ::ₘ R = M → F a b R = w a) : cut F M = ((ends M).map w).sum := by
  rw [cut_congr h, ends, Multiset.map_bind, Multiset.sum_bind]
  --> ⊢ cut (fun a b R => w a) M = (Multiset.map (fun a => (Multiset.map w a.toMultiset).sum) M).sum
  exact congrArg _ (M.map_congr rfl (Sym2.ind fun _ _ _ => by simp [Sym2.toMultiset]))

theorem cut_single (n : x ∉ y ::ₘ ends M) (h : ∀ a b R, s(a, b) ::ₘ R = s(x, y) ::ₘ M → a ≠ x → F a b R = 0) :
    cut F (s(x, y) ::ₘ M) = F x y M := by
  rw [cut_cons, h y x M (by rw [Sym2.eq_swap]) (by grind), cut_eq_zero, add_zero, add_zero]
  --> ⊢ ∀ (a b : V) (R : Multiset (Sym2 V)), s(a, b) ::ₘ R = M → der x y (F a b) R = 0
  rintro a b R rfl
  --> a b : V;  R : Multiset (Sym2 V);  n : x ∉ y ::ₘ ends (s(a, b) ::ₘ R)
  --> h : ∀ (a_1 b_1 : V) (R_1 : Multiset (Sym2 V)), s(a_1, b_1) ::ₘ R_1 = s(x, y) ::ₘ s(a, b) ::ₘ R → a_1 ≠ x → F a_1 b_1 R_1 = 0
  exact h _ _ _ (Multiset.cons_swap ..) (by simp at n; /-> n : ¬x = y ∧ ¬x = a ∧ ¬x = b ∧ x ∉ ends R  ⊢ a ≠ x -/ grind)

end

/-- The edge at `x`. -/
def hook (x : V) (F : V → Ser V) : Ser V := cut fun a b => if a = x then F b else 0

theorem hook_cons {F : V → Ser V} (n : x ∉ y ::ₘ ends M) : hook x F (s(x, y) ::ₘ M) = F y M :=
  (cut_single n (by simp +contextual)).trans (by simp)

/-- Only matchings have coefficients. -/
def Thin (f : Ser V) : Prop := ∀ M, f M ≠ 0 → (ends M).Nodup

def only (w : Finset V → ℝ) (f : Ser V) : Ser V := fun M => w (verts M) * f M

theorem Thin.der (h : Thin f) (a b) : Thin (der a b f) := fun M n => by have := h _ n; /-> this : (ends (s(a, b) ::ₘ M)).Nodup  ⊢ (ends M).Nodup -/ simp_all

theorem Thin.only (h : Thin f) (w) : Thin (only w f) := fun M n => h M (right_ne_zero_of_mul n)

def trace (f : Ser V) (x y : V) : Ser V := (3 : ℝ) • der x y f + cut fun a b => der x a (der y b f)

def join (f g : Ser V) (x y : V) : Ser V := cut fun a b => conv (der x a f) (der y b g)

theorem cut_swap (F : V → V → Ser V) : cut (fun a b => F b a) = cut F :=
  funext fun M => congrArg _ (M.map_congr rfl (Sym2.ind fun _ _ _ => add_comm ..))

theorem trace_comm (x y) : trace f x y = trace f y x := by rw [trace, ← cut_swap, der_comm]; simp only [der_der x]; /-> ⊢ (3 • der y x f + cut fun a b => der y a (der x b f)) = trace f y x -/ rfl

theorem one_conv : conv one f M = f M := by
  simpa [one, conv] using halves_single (F := fun A B => one A * f B) (A := 0) (B := M) (by simp) (by simp +contextual [one])

theorem exists_cons (h : x ∈ ends M) : ∃ a R, M = s(x, a) ::ₘ R := by
  obtain ⟨e, m, a, rfl⟩ := mem_ends.1 h; /-> a : V;  m : s(x, a) ∈ M -/ exact ⟨a, M.exists_cons_of_mem m⟩

def swapped (x y : V) (M : Mat V) : Mat V := M.map (Sym2.map (Equiv.swap x y))

theorem swapped_cons : swapped x y (s(a, b) ::ₘ M) = s(Equiv.swap x y a, Equiv.swap x y b) ::ₘ swapped x y M := Multiset.map_cons ..

theorem swapped_eq (h : ∀ a ∈ ends M, Equiv.swap x y a = a) : swapped x y M = M :=
  (M.map_congr rfl fun e m => (Sym2.map_congr fun a i => h a (mem_ends.2 ⟨e, m, i⟩)).trans (by simp)).trans M.map_id

theorem swapped_one (d : (ends (s(x, y) ::ₘ M)).Nodup) : swapped x y (s(x, y) ::ₘ M) = s(x, y) ::ₘ M := by
  simp at d; rw [swapped_cons, swapped_eq (by grind)]; /-> d : (¬x = y ∧ x ∉ ends M) ∧ y ∉ ends M ∧ (ends M).Nodup  ⊢ s((Equiv.swap x y) x, (Equiv.swap x y) y) ::ₘ M = s(x, y) ::ₘ M -/ simp

theorem swapped_two (d : (ends (s(x, a) ::ₘ s(y, b) ::ₘ M)).Nodup) : swapped x y (s(x, a) ::ₘ s(y, b) ::ₘ M) = s(y, a) ::ₘ s(x, b) ::ₘ M := by
  simp at d; rw [swapped_cons, swapped_cons, swapped_eq (by grind)]; /-> d : (¬x = a ∧ ¬x = y ∧ ¬x = b ∧ x ∉ ends M) ∧ (¬a = y ∧ ¬a = b ∧ a ∉ ends M) ∧ (¬y = b ∧ y ∉ ends M) ∧ b ∉ ends M ∧ (ends M).Nodup  ⊢ s((Equiv.swap x y) x, (Equiv.swap x y) a) ::ₘ s((Equiv.swap x y) y, (Equiv.swap x y) b) ::ₘ M = s(y, a) ::ₘ s(x, b) ::ₘ M -/ congr <;> grind

theorem sum_swapped (e : s(x, y) ::ₘ A = M) (d : (ends M).Nodup) : f M + ((ends M).map fun a => f (swapped y a M)).sum = trace f x y A := by
  rw [Sym2.eq_swap] at e; subst e
  --> d : (ends (s(y, x) ::ₘ A)).Nodup
  --> ⊢ f (s(y, x) ::ₘ A) + (Multiset.map (fun a => f (swapped y a (s(y, x) ::ₘ A))) (ends (s(y, x) ::ₘ A))).sum = trace f x y A
  rw [ends_cons, Multiset.map_cons, Multiset.map_cons, Multiset.sum_cons, Multiset.sum_cons, swapped_eq (by simp), swapped_one d,
    ← cut_ends (F := fun a b => der x a (der y b f))]
  --> ⊢ f (s(y, x) ::ₘ A) + (f (s(y, x) ::ₘ A) + (f (s(y, x) ::ₘ A) + cut (fun a b => der x a (der y b f)) A)) = trace f x y A
  · simp [trace, der, Sym2.eq_swap]; /-> ⊢ f (s(x, y) ::ₘ A) + (f (s(x, y) ::ₘ A) + (f (s(x, y) ::ₘ A) + …)) = 3 * f (s(x, y) ::ₘ A) + cut (fun a b => der x a (der y b f)) A -/ ring
  --> ⊢ ∀ (a b : V) (R : Multiset (Sym2 V)), s(a, b) ::ₘ R = A → der x a (der y b f) R = f (swapped y a (s(y, x) ::ₘ A))
  · rintro a b R rfl; rw [swapped_two d, Multiset.cons_swap, Sym2.eq_swap (a := a)]; /-> a b : V;  R : Multiset (Sym2 V);  d : (ends (s(y, x) ::ₘ s(a, b) ::ₘ R)).Nodup  ⊢ der x a (der y b f) R = f (s(y, b) ::ₘ s(x, a) ::ₘ R) -/ rfl

/-- The ways to cut one edge, so that the sites `C` are on one side. -/
def parted (C : Finset V) (F : V → V → Mat V → Mat V → ℝ) : Ser V := cut fun a b => halves fun A B => if insert a (verts A) = C then F a b A B else 0

theorem parted_eq {C F} (e : s(a, b) ::ₘ (A + B) = M) (d : (ends M).Nodup) (h : insert a (verts A) = C) : parted C F M = F a b A B := by
  have k {A B a b} (e : s(a, b) ::ₘ (A + B) = M) (h : insert a (verts A) = C) : A = M.filter (· ∈ C.sym2) ∧ {a} = C \ verts A ∧ Disjoint A B := by
    subst e h; simp [Multiset.nodup_add, Multiset.disjoint_left] at d
    --> e : s(a✝, b✝) ::ₘ (A✝ + B✝) = s(a, b) ::ₘ (A + B);  h : insert a✝ (verts A✝) = insert a (verts A)
    --> d : (¬a = b ∧ a ∉ ends A ∧ a ∉ ends B) ∧ (b ∉ ends A ∧ b ∉ ends B) ∧ (ends A).Nodup ∧ (ends B).Nodup ∧ ∀ {a : V}, a ∈ ends A → a ∉ ends B
    --> ⊢ A = Multiset.filter (fun x => x ∈ (insert a (verts A)).sym2) (s(a, b) ::ₘ (A + B)) ∧ {a} = insert a (verts A) \ verts A ∧ Disjoint A B
    have p : ∀ e ∈ A, e ∈ (insert a (verts A)).sym2 := by grind [mem_verts, mem_ends]
    have q : ∀ e ∈ s(a, b) ::ₘ B, e ∉ (insert a (verts A)).sym2 := Sym2.ind fun v w m => by
      --> v w : V;  m : s(v, w) ∈ s(a, b) ::ₘ B  ⊢ s(v, w) ∉ (insert a (verts A)).sym2
      have := fun m => mem_ends (M := B).2 ⟨_, m, Sym2.mem_mk_left v w⟩
      --> this : s(v, w) ∈ B → v ∈ ends B
      clear p; rw [mk_mem_sym2_iff]; simp [mem_verts] at m ⊢; /-> m : (v = a ∧ w = b ∨ v = b ∧ w = a) ∨ s(v, w) ∈ B  ⊢ v = a ∨ v ∈ ends A → ¬w = a ∧ w ∉ ends A -/ grind
    rw [← Multiset.add_cons, Multiset.filter_add, Multiset.filter_eq_self.2 p, Multiset.filter_eq_nil.2 q]
    --> ⊢ A = A + 0 ∧ {a} = insert a (verts A) \ verts A ∧ Disjoint A B
    exact ⟨by simp, by clear p q; grind [mem_verts], Multiset.disjoint_left.2 fun i j => q _ (by simp [j]) (p _ i)⟩
  subst e; have o := k rfl h
  --> d : (ends (s(a, b) ::ₘ (A + B))).Nodup
  --> k : ∀ {A_1 B_1 : Multiset (Sym2 V)} {a_1 b_1 : V}, s(a_1, b_1) ::ₘ (A_1 + B_1) = s(a, b) ::ₘ (A + B) → insert a_1 (verts A_1) = C → A_1 = Multiset.filter (fun x => x ∈ C.sym2) (s(a, b) ::ₘ (A + B)) ∧ {a_1} = C \ verts A_1 ∧ Disjoint A_1 B_1
  --> o : A = Multiset.filter (fun x => x ∈ C.sym2) (s(a, b) ::ₘ (A + B)) ∧ {a} = C \ verts A ∧ Disjoint A B
  --> ⊢ parted C F (s(a, b) ::ₘ (A + B)) = F a b A B
  rw [parted, cut_single (Multiset.nodup_cons.1 (ends_cons (V := V) ▸ d)).1, halves_single o.2.2, if_pos h]
  --> ⊢ ∀ (A' B' : Mat V), A' + B' = A + B → A' ≠ A → (if insert a (verts A') = C then F a b A' B' else 0) = 0
  · exact fun _ _ e n => if_neg fun h => n ((k (congrArg _ e) h).1.trans o.1.symm)
  --> ⊢ ∀ (a_1 b_1 : V) (R : Multiset (Sym2 V)), s(a_1, b_1) ::ₘ R = s(a, b) ::ₘ (A + B) → a_1 ≠ a → halves (fun A B => if insert a_1 (verts A) = C then F a_1 b_1 A B else 0) R = 0
  · refine fun _ _ _ e n => halves_eq_zero fun _ _ f => if_neg fun h => n (singleton_injective ?_)
    --> x✝² : Multiset (Sym2 V);  e : s(x✝⁴, x✝³) ::ₘ x✝² = s(a, b) ::ₘ (A + B);  n : x✝⁴ ≠ a
    --> f : x✝¹ + x✝ = x✝²;  h : insert x✝⁴ (verts x✝¹) = C  ⊢ {x✝⁴} = {a}
    have p := k (f ▸ e) h
    --> p : x✝¹ = Multiset.filter (fun x => x ∈ C.sym2) (s(a, b) ::ₘ (A + B)) ∧ {x✝⁴} = C \ verts x✝¹ ∧ Disjoint x✝¹ x✝
    simp only [p.2.1, o.2.1, p.1.trans o.1.symm]

def Crosses (C : Finset V) (e : Sym2 V) : Prop := e.toMultiset.countP (· ∈ C) = 1
deriving Decidable

theorem crosses_iff {C} : Crosses C s(a, b) ↔ (a ∈ C ↔ b ∉ C) := by simp [Crosses, Sym2.toMultiset]; /-> ⊢ List.countP (fun b => decide (b ∈ C)) [a, b] = 1 ↔ (a ∈ C ↔ b ∉ C) -/ grind

theorem parted_eq_zero {C F} (d : (ends M).Nodup) (h : M.countP (Crosses C) ≠ 1) : parted C F M = 0 := by
  refine cut_eq_zero fun a b R e => halves_eq_zero fun A B f => if_neg fun g => h ?_
  --> a b : V;  R : Multiset (Sym2 V);  e : s(a, b) ::ₘ R = M;  A B : Mat V;  f : A + B = R
  --> g : insert a (verts A) = C  ⊢ Multiset.countP (Crosses C) M = 1
  subst e f g; clear h; simp [Multiset.nodup_add, Multiset.disjoint_left] at d
  --> d : (¬a = b ∧ a ∉ ends A ∧ a ∉ ends B) ∧ (b ∉ ends A ∧ b ∉ ends B) ∧ (ends A).Nodup ∧ (ends B).Nodup ∧ ∀ {a : V}, a ∈ ends A → a ∉ ends B
  --> ⊢ Multiset.countP (Crosses (insert a (verts A))) (s(a, b) ::ₘ (A + B)) = 1
  rw [Multiset.countP_cons_of_pos _ (by simp [crosses_iff, mem_verts]; grind), Multiset.countP_eq_zero.2 (Sym2.ind fun v w m => ?_)]
  --> v w : V;  m : s(v, w) ∈ A + B  ⊢ ¬Crosses (insert a (verts A)) s(v, w)
  have (A) (m : s(v, w) ∈ A) : v ∈ ends A ∧ w ∈ ends A := by obtain ⟨_, rfl⟩ := Multiset.exists_cons_of_mem m; /-> d : (¬a = b ∧ a ∉ ends A ∧ a ∉ ends B) ∧ (b ∉ ends A ∧ b ∉ ends B) ∧ (ends A).Nodup ∧ (ends B).Nodup ∧ ∀ {a : V}, a ∈ ends A → a ∉ ends B;  m✝ : s(v, w) ∈ A + B;  m : s(v, w) ∈ s(v, w) ::ₘ w✝  ⊢ v ∈ ends (s(v, w) ::ₘ w✝) ∧ w ∈ ends (s(v, w) ::ₘ w✝) -/ simp
  grind [mem_verts, crosses_iff]

theorem trace_mul {r} (h : ∀ A, ends A = x ::ₘ y ::ₘ ends M → g A = r * f A) : trace g x y M = r * trace f x y M := by
  simp only [trace, Pi.add_apply, Pi.smul_apply, mul_add, ← cut_mul]
  --> ⊢ 3 • der x y g M + cut (fun a b => der x a (der y b g)) M = r * 3 • der x y f M + cut (fun a b R => r * der x a (der y b f) R) M
  refine congr($(by simp [der, h, mul_left_comm]) + $(cut_congr ?_))
  --> ⊢ ∀ (a b : V) (R : Multiset (Sym2 V)), s(a, b) ::ₘ R = M → der x a (der y b g) R = r * der x a (der y b f) R
  rintro a b R rfl
  --> a b : V;  R : Multiset (Sym2 V)
  --> h : ∀ (A : Mat V), ends A = x ::ₘ y ::ₘ ends (s(a, b) ::ₘ R) → g A = r * f A
  exact h _ (by ext; simp [Multiset.count_cons]; /-> ⊢ ((((Multiset.count a✝ (ends R) + if a✝ = a then 1 else 0) + if a✝ = x then 1 else 0) + if a✝ = b then 1 else 0) + if a✝ = y then 1 else 0) = (((Multiset.count a✝ (ends R) + if a✝ = b then 1 else 0) + if a✝ = a then 1 else 0) + if a✝ = y then 1 else 0) + if a✝ = x then 1 else 0 -/ omega)

/-- The edges `l`, with leg `i` on the site `x i`. -/
def und (x : ℕ → V) (l : Edges) : Mat V := l.map fun e => s(x e.1, x e.2)

@[simp] theorem und_nil (x : ℕ → V) : und x [] = 0 := rfl
@[simp] theorem und_cons (x : ℕ → V) (e l) : und x (e :: l) = s(x e.1, x e.2) ::ₘ und x l := rfl
@[simp] theorem und_append (x : ℕ → V) (l m) : und x (l ++ m) = und x l + und x m := by simp [und]
@[simp] theorem card_und (x : ℕ → V) (l) : (und x l).card = l.length := by simp [und]
theorem und_map (x : ℕ → V) (σ) (l : Edges) : und x (l.map (Prod.map σ σ)) = und (fun i => x (σ i)) l := by
  rw [und, List.map_map]; /-> ⊢ ↑(List.map ((fun e => s(x e.1, x e.2)) ∘ Prod.map σ σ) l) = und (fun i => x (σ i)) l -/ rfl

variable [Fintype V]

def edge : Sym2 V → Alg V := Sym2.lift ⟨fun a b => (64 : ℝ)⁻¹ • dot a b, by simp [dot_comm]⟩

theorem edge_mk : edge s(a, b) = (64 : ℝ)⁻¹ • ∑ c, z a c * z b c := rfl

theorem on_edge (a b : V) : edge s(a, b) ∈ On {a, b} := Submodule.smul_mem _ _ (on_dot a b)

theorem edge_sq (e : Sym2 V) : edge e * edge e = 0 := e.ind fun a b => mul_on (on_edge a b) (on_edge a b) (by simp)

def evOn (G : Finset (Sym2 V)) : Ser V →ₗ[ℝ] Alg V := ∑ M ∈ G.powerset, (LinearMap.proj M.1).smulRight (∏ e ∈ M, edge e)

def ev : Ser V →ₗ[ℝ] Alg V := evOn univ

@[simp] theorem evOn_empty : evOn ∅ f = f 0 • 1 := by simp [evOn]

theorem evOn_insert {G} (h : s(a, b) ∉ G) : evOn (insert s(a, b) G) f = evOn G f + edge s(a, b) * evOn G (der a b f) := by
  simp [evOn, sum_powerset_insert h, mul_sum, der]
  --> ⊢ ∑ c ∈ G.powerset, f (Multiset.ndinsert s(a, b) c.val) • ∏ e ∈ insert s(a, b) c, edge e = ∑ x ∈ G.powerset, f (s(a, b) ::ₘ x.val) • (edge s(a, b) * ∏ e ∈ x, edge e)
  exact sum_congr rfl fun M l => by simp [notMem_mono (mem_powerset.1 l) h]

@[elab_as_elim] theorem edges_ind {p : Finset (Sym2 V) → Prop} (G) (empty : p ∅)
    (insert : ∀ a b G, s(a, b) ∉ G → p G → p (insert s(a, b) G)) : p G := G.induction empty (Sym2.ind insert)

@[simp] theorem ev_one : ev (one : Ser V) = 1 := by simp [ev, evOn, one]

@[simp] theorem ev_conv : ev (conv f g) = ev f * ev g := by
  unfold ev
  --> ⊢ (evOn univ) (conv f g) = (evOn univ) f * (evOn univ) g
  induction (univ : Finset (Sym2 V)) using edges_ind generalizing f g with
  --> ⊢ (evOn ∅) (conv f g) = (evOn ∅) f * (evOn ∅) g
  | empty => simp [conv, smul_smul, mul_comm]
  | insert a b G h ih =>
    --> a b : V;  G : Finset (Sym2 V);  h : s(a, b) ∉ G
    --> ih : ∀ {f g : Ser V}, (evOn G) (conv f g) = (evOn G) f * (evOn G) g
    --> ⊢ (evOn (insert s(a, b) G)) (conv f g) = (evOn (insert s(a, b) G)) f * (evOn (insert s(a, b) G)) g
    have : der a b (conv f g) = conv (der a b f) g + conv f (der a b g) := by ext; /-> x✝ : Mat V  ⊢ der a b (conv f g) x✝ = (conv (der a b f) g + conv f (der a b g)) x✝ -/ simp [der, conv, halves_cons]
    simp only [evOn_insert h, this, map_add, ih]
    --> ⊢ (evOn G) f * (evOn G) g + edge s(a, b) * ((evOn G) (der a b f) * (evOn G) g + (evOn G) f * (evOn G) (der a b g)) = ((evOn G) f + edge s(a, b) * (evOn G) (der a b f)) * ((evOn G) g + edge s(a, b) * (evOn G) (der a b g))
    linear_combination -(evOn G (der a b f) * evOn G (der a b g)) * edge_sq s(a, b)

theorem ev_cut {F : V → V → Ser V} : ev (cut F) = ∑ a, ∑ b, edge s(a, b) * ev (F a b) := by
  suffices ∀ G, evOn G (cut F) = ∑ a, ∑ b, if s(a, b) ∈ G then edge s(a, b) * evOn G (F a b) else 0 by simpa using! this univ
  intro G
  --> G : Finset (Sym2 V)
  induction G using edges_ind generalizing F with
  --> ⊢ (evOn ∅) (cut F) = ∑ a, ∑ b, if s(a, b) ∈ ∅ then edge s(a, b) * (evOn ∅) (F a b) else 0
  | empty => simp
  | insert x y G h ih =>
    --> x y : V;  h : s(x, y) ∉ G
    --> ih : ∀ {F : V → V → Ser V}, (evOn G) (cut F) = ∑ a, ∑ b, if s(a, b) ∈ G then edge s(a, b) * (evOn G) (F a b) else 0
    --> ⊢ (evOn (insert s(x, y) G)) (cut F) = ∑ a, ∑ b, if s(a, b) ∈ insert s(x, y) G then edge s(a, b) * (evOn (insert s(x, y) G)) (F a b) else 0
    simp only [evOn_insert h, show der x y (cut F) = F x y + F y x + cut _ from funext fun _ => cut_cons, map_add, ih]
    --> ⊢ (∑ a, ∑ b, if s(a, b) ∈ G then edge s(a, b) * (evOn G) (F a b) else 0) + edge s(x, y) * ((evOn G) (F x y) + (evOn G) (F y x) + ∑ a, ∑ b, if s(a, b) ∈ G then edge s(a, b) * (evOn G) (der x y (F a b)) else 0) = ∑ x_1, ∑ x_2, if s(x_1, x_2) ∈ insert s(x, y) G then edge s(x_1, x_2) * ((evOn G) (F x_1 x_2) + edge s(x, y) * (evOn G) (der x y (F x_1 x_2))) else 0
    have k x y : evOn G (F x y) = ∑ a, ∑ b, if a = x ∧ b = y then evOn G (F a b) else 0 := by simp [ite_and]
    simp only [k x y, k y x, ← sum_add_distrib, mul_sum]
    --> ⊢ ∑ x_1, ∑ x_2, ((if s(x_1, x_2) ∈ G then edge s(x_1, x_2) * (evOn G) (F x_1 x_2) else 0) + edge s(x, y) * (((if x_1 = x ∧ x_2 = y then (evOn G) (F x_1 x_2) else 0) + if x_1 = y ∧ x_2 = x then (evOn G) (F x_1 x_2) else 0) + if s(x_1, x_2) ∈ G then edge s(x_1, x_2) * (evOn G) (der x y (F x_1 x_2)) else 0)) = …
    refine sum_congr rfl fun a _ => sum_congr rfl fun b _ => ?_
    --> a : V;  x✝¹ : a ∈ univ;  b : V;  x✝ : b ∈ univ
    --> ⊢ (if s(a, b) ∈ G then edge s(a, b) * (evOn G) (F a b) else 0) + edge s(x, y) * (((if a = x ∧ b = y then (evOn G) (F a b) else 0) + if a = y ∧ b = x then (evOn G) (F a b) else 0) + if s(a, b) ∈ G then edge s(a, b) * (evOn G) (der x y (F a b)) else 0) = if s(a, b) ∈ insert s(x, y) G then edge s(a, b) * ((evOn G) (F a b) + edge s(x, y) * (evOn G) (der x y (F a b))) else 0
    by_cases e : s(a, b) = s(x, y) <;> simp only [mem_insert, e, h] <;> rw [Sym2.eq_iff] at e
    --> e : a = x ∧ b = y ∨ a = y ∧ b = x
    --> ⊢ (if False then edge s(x, y) * (evOn G) (F a b) else 0) + edge s(x, y) * (… + if False then … else 0) = if True ∨ False then edge s(x, y) * ((evOn G) (F a b) + edge s(x, y) * (evOn G) (der x y (F a b))) else 0
    · rcases eq_or_ne x y with rfl | n
      --> h : s(x, x) ∉ G;  e : a = x ∧ b = x ∨ a = x ∧ b = x
      --> ⊢ (if False then edge s(x, x) * (evOn G) (F a b) else 0) + edge s(x, x) * (((if a = x ∧ b = x then (evOn G) (F a b) else 0) + if a = x ∧ b = x then (evOn G) (F a b) else 0) + if False then edge s(x, x) * (evOn G) (der x x (F a b)) else 0) = if True ∨ False then edge s(x, x) * ((evOn G) (F a b) + edge s(x, x) * (evOn G) (der x x (F a b))) else 0
      · simp [edge_mk]
      --> n : x ≠ y
      · rcases e with e | e <;> simp [e, n, mul_add, ← mul_assoc, edge_sq]
    --> e : ¬(a = x ∧ b = y ∨ a = y ∧ b = x)  ⊢ … = if False ∨ s(a, b) ∈ G then … else 0
    · simp only [not_or.1 e, false_or, if_false]; /-> ⊢ … + edge s(x, y) * (0 + 0 + …) = if s(a, b) ∈ G then … else 0 -/ split <;> ring

theorem dg_ev (w) (f : Ser V) : dg w (ev f) = ev (only w f) := by
  unfold ev
  --> ⊢ (dg w) ((evOn univ) f) = (evOn univ) (only w f)
  induction (univ : Finset (Sym2 V)) using edges_ind generalizing f w with
  --> ⊢ (dg w) ((evOn ∅) f) = (evOn ∅) (only w f)
  | empty => simp [dg_on on_one, only, smul_smul, mul_comm]
  --> a b : V;  G : Finset (Sym2 V);  h : s(a, b) ∉ G
  --> ih : ∀ (w : Finset V → ℝ) (f : Ser V), (dg w) ((evOn G) f) = (evOn G) (only w f)
  --> ⊢ (dg w) ((evOn (insert s(a, b) G)) f) = (evOn (insert s(a, b) G)) (only w f)
  | insert a b G h ih => simp only [evOn_insert h, map_add, dg_mul (on_edge a b), ih]; congr 3; ext; /-> x✝ : Mat V  ⊢ only (fun S => w ({a, b} ∪ S)) (der a b f) x✝ = der a b (only w f) x✝ -/ simp [only, der]

theorem D_ev (x c) (f : Ser V) : D x c (ev f) = (64 : ℝ)⁻¹ • ∑ a, P {x} (z a c * ev (der x a f)) := by
  suffices ∀ G, D x c (evOn G f) = ∑ a, if s(x, a) ∈ G then (64 : ℝ)⁻¹ • P {x} (z a c) * P {x} (evOn G (der x a f)) else 0 by
    --> this : ∀ (G : Finset (Sym2 V)), (D x c) ((evOn G) f) = ∑ a, if s(x, a) ∈ G then 64⁻¹ • (P {x}) (z a c) * (P {x}) ((evOn G) (der x a f)) else 0
    simpa [smul_sum] using! this univ
  intro G
  --> G : Finset (Sym2 V)
  induction G using edges_ind generalizing f with
  --> ⊢ (D x c) ((evOn ∅) f) = ∑ a, if s(x, a) ∈ ∅ then 64⁻¹ • (P {x}) (z a c) * (P {x}) ((evOn ∅) (der x a f)) else 0
  | empty => simp
  | insert u v G h ih =>
    --> u v : V;  h : s(u, v) ∉ G
    --> ih : ∀ (f : Ser V), (D x c) ((evOn G) f) = ∑ a, if s(x, a) ∈ G then 64⁻¹ • (P {x}) (z a c) * (P {x}) ((evOn G) (der x a f)) else 0
    --> ⊢ (D x c) ((evOn (insert s(u, v) G)) f) = ∑ a, if s(x, a) ∈ insert s(u, v) G then 64⁻¹ • (P {x}) (z a c) * (P {x}) ((evOn (insert s(u, v) G)) (der x a f)) else 0
    have : D x c (edge s(u, v)) = ∑ a, if s(x, a) = s(u, v) then (64 : ℝ)⁻¹ • P {x} (z a c) else 0 := by
      by_cases p : x = u <;> by_cases q : x = v <;> subst_vars <;> simp [edge_mk, D_z_mul, D_z, P_z, *, Ne.symm]
    simp only [evOn_insert h, map_add, map_mul, D_mul, ih, this, sum_mul, mul_sum, ← sum_add_distrib]
    congr! 1 with a
    --> a : V;  a✝ : a ∈ univ  ⊢ (long)
    rw [der_der u v]
    by_cases e : s(x, a) = s(u, v)
    --> e : s(x, a) = s(u, v)  ⊢ (long)
    · unfold der; rw [← e] at h ⊢; /-> h : s(x, a) ∉ G  ⊢ (long) -/ simp [h, P_on (on_edge x a)]
    --> e : ¬s(x, a) = s(u, v)  ⊢ (long)
    · simp only [mem_insert, e, false_or, if_false]; /-> ⊢ (if s(x, a) ∈ G then 64⁻¹ • (P {x}) (z a c) * (P {x}) ((evOn G) (der x a f)) else 0) + (0 * (P {x}) ((evOn G) (der u v f)) + (P {x}) (edge s(u, v)) * if s(x, a) ∈ G then 64⁻¹ • (P {x}) (z a c) * (P {x}) ((evOn G) (der x a (der u v f))) else 0) = if s(x, a) ∈ G then 64⁻¹ • (P {x}) (z a c) * ((P {x}) ((evOn G) (der x a f)) + (P {x}) (edge s(u, v)) * (P {x}) ((evOn G) (der x a (der u v f)))) else 0 -/ split <;> ring

theorem Thin.D (h : Thin f) (x c) : D x c (ev f) = (64 : ℝ)⁻¹ • ∑ a, z a c * ev (Res.der x a f) := by
  rw [D_ev]; congr! 2 with a
  --> a : V;  a✝ : a ∈ univ  ⊢ (P {x}) (z a c * ev (Res.der x a f)) = z a c * ev (Res.der x a f)
  have k (M) := not_imp_comm.1 (h (s(x, a) ::ₘ M))
  --> k : ∀ (M : Multiset (Sym2 V)), ¬(ends (s(x, a) ::ₘ M)).Nodup → f (s(x, a) ::ₘ M) = 0
  by_cases e : a = x
  --> e : a = x
  · rw [show Res.der x a f = 0 from funext fun M => k M (by simp [e])]; /-> ⊢ (P {x}) (z a c * ev 0) = z a c * ev 0 -/ simp
  --> e : ¬a = x
  · rw [map_mul, P_z, if_neg (by simpa), P_eq, dg_ev]; congr 2; ext M
    --> M : Mat V
    --> ⊢ Res.only (fun x_1 => if Disjoint {x} x_1 then 1 else 0) (Res.der x a f) M = Res.der x a f M
    by_cases i : x ∈ ends M <;> simp [Res.only, Res.der, mem_verts, i, k]

theorem ev_hook {F : V → Ser V} : ev (hook x F) = ∑ a, edge s(x, a) * ev (F a) := by simp [hook, ev_cut, apply_ite ev]

theorem Thin.DD (h : Thin f) (x y c d) : CC.D x c (CC.D y d (ev f)) =
    (64 : ℝ)⁻¹ • ((if c = d then ev (Res.der x y f) else 0) + (64 : ℝ)⁻¹ • ∑ a, ∑ b, z a c * z b d * ev (Res.der x a (Res.der y b f))) := by
  have e (a) : Res.der x a (Res.der y x f) = 0 := funext fun M => not_imp_comm.1 (h _) (by simp)
  have k b : CC.D x c (z b d * ev (Res.der y b f)) =
      (if b = x then if c = d then ev (Res.der y x f) else 0 else 0) + z b d * CC.D x c (ev (Res.der y b f)) := by
    by_cases q : b = x <;> simp [D_z_mul, q, P_single, (h.der _ _).D, e]
  rw [h.D, sum_comm, der_comm x y]
  --> ⊢ (CC.D x c) (64⁻¹ • ∑ a, z a d * ev (Res.der y a f)) = 64⁻¹ • ((if c = d then ev (Res.der y x f) else 0) + 64⁻¹ • ∑ y_1, ∑ x_1, z x_1 c * z y_1 d * ev (Res.der x x_1 (Res.der y y_1 f)))
  simp [k, sum_add_distrib, (h.der _ _).D, ← smul_sum, mul_sum, mul_assoc, mul_left_comm]

theorem Thin.trace (h : Thin f) (x y) : ∑ c, CC.D x c (CC.D y c (ev f)) = (64 : ℝ)⁻¹ • ev (trace f x y) := by
  simp [h.DD, Res.trace, ev_cut, edge_mk, ← smul_sum, sum_add_distrib, sum_mul, sum_comm (γ := Fin 3)]
  --> ⊢ 3 * ev (Res.der x y f) = 3 • ev (Res.der x y f)
  simp [ofNat_smul_eq_nsmul]

theorem comp_mul_on {F : Alg V} {A} (h : F ∈ On A) (S G) : comp S (F * G) = if A ⊆ S then F * comp (S \ A) G else 0 := by
  rw [← sum_comp G]
  --> ⊢ (comp S) (F * ∑ C, (comp C) G) = if A ⊆ S then F * (comp (S \ A)) (∑ C, (comp C) G) else 0
  simp only [mul_sum, map_sum, comp_on (on_mul h (on_comp G _)), comp_on (on_comp G _), ite_sum_zero]
  --> ⊢ (∑ x, if A ∪ x = S then F * (comp x) G else 0) = ∑ x, if A ⊆ S then F * if x = S \ A then (comp x) G else 0 else 0
  refine sum_congr rfl fun C _ => ?_
  --> C : Finset V;  x✝ : C ∈ univ
  --> ⊢ (if A ∪ C = S then F * (comp C) G else 0) = if A ⊆ S then F * if C = S \ A then (comp C) G else 0 else 0
  by_cases d : Disjoint A C
  --> d : Disjoint A C
  · rw [mul_ite, mul_zero, ← ite_and]; /-> ⊢ (if A ∪ C = S then F * (comp C) G else 0) = if A ⊆ S ∧ C = S \ A then F * (comp C) G else 0 -/ exact if_congr (by rw [disjoint_left] at d; grind) rfl rfl
  --> d : ¬Disjoint A C
  · simp [mul_on h (on_comp G C) d]

theorem comp_P_mem {S} {F : Alg V} (h : x ∈ S) : comp S (P {x} F) = 0 := by ext; simp; /-> s✝ : Conf V  ⊢ supp s✝ = S → s✝ x = 0 → co F s✝ = 0 -/ grind

theorem comp_ev {n} {x : ℕ → V} (h : ∀ i < 2 * n, ∀ j < 2 * n, x i = x j → i = j) (f : Ser V) :
    comp ((range (2 * n)).image x) (ev f) = ∑ p ∈ range (np (2 * n)), (f (und x (pairs n p)) / 64 ^ n) • dots (2 * n) p x := by
  induction n generalizing x f with
  | zero =>
    --> h : ∀ i < 2 * 0, ∀ j < 2 * 0, x i = x j → i = j
    --> ⊢ (comp (image x (range (2 * 0)))) (ev f) = ∑ p ∈ range (np (2 * 0)), (f (und x (pairs 0 p)) / 64 ^ 0) • dots (2 * 0) p x
    rw [comp, dg_ev, show only _ f = f 0 • one from funext fun M => ?_]; /-> ⊢ ev (f 0 • one) = ∑ p ∈ range (np (2 * 0)), (f (und x (pairs 0 p)) / 64 ^ 0) • dots (2 * 0) p x -/ · simp [np, pairs, dots]
    --> M : Mat V  ⊢ only (fun x_1 => if x_1 = image x (range (2 * 0)) then 1 else 0) f M = (f 0 • one) M
    induction M using Multiset.induction with
    --> ⊢ only (fun x_1 => if x_1 = image x (range (2 * 0)) then 1 else 0) f 0 = (f 0 • one) 0
    | empty => simp [only, one]
    --> e : Sym2 V;  s✝ : Multiset (Sym2 V)
    --> a✝ : only (fun x_1 => if x_1 = image x (range (2 * 0)) then 1 else 0) f s✝ = (f 0 • one) s✝
    --> ⊢ only (fun x_1 => if x_1 = image x (range (2 * 0)) then 1 else 0) f (e ::ₘ s✝) = (f 0 • one) (e ::ₘ s✝)
    | cons e => induction e; /-> x✝ y✝ : V  ⊢ only … f (s(x✝, y✝) ::ₘ s✝) = (f 0 • one) (s(x✝, y✝) ::ₘ s✝) -/ simp [only, one]
  | succ n ih =>
    --> ih : ∀ {x : ℕ → V}, (∀ i < 2 * n, ∀ j < 2 * n, x i = x j → i = j) → ∀ (f : Ser V), (comp (image x (range (2 * n)))) (ev f) = ∑ p ∈ range (np (2 * n)), (f (und x (pairs n p)) / 64 ^ n) • dots (2 * n) p x
    --> h : ∀ i < 2 * (n + 1), ∀ j < 2 * (n + 1), x i = x j → i = j
    --> ⊢ (comp (image x (range (2 * (n + 1))))) (ev f) = ∑ p ∈ range (np (2 * (n + 1))), (f (und x (pairs (n + 1) p)) / 64 ^ (n + 1)) • dots (2 * (n + 1)) p x
    set S := (range _).image x
    --> ⊢ (comp S) (ev f) = …
    have e : comp S (ev f) = ∑ a, comp S (edge s(a, x (2 * n + 1)) * ev (der a (x (2 * n + 1)) f)) := by
      conv_lhs => rw [← split_at (ev f) (x (2 * n + 1))]
      --> ⊢ (comp S) ((P {x (2 * n + 1)}) (ev f) + ∑ c, z (x (2 * n + 1)) c * (D (x (2 * n + 1)) c) (ev f)) = …
      have : comp S (P {x (2 * n + 1)} (ev f)) = 0 := comp_P_mem (mem_image_of_mem _ (by grind))
      unfold der; simp only [Sym2.eq_swap (b := x _)]
      --> ⊢ … = ∑ x_1, (comp S) (edge s(x (2 * n + 1), x_1) * ev fun M => f (s(x (2 * n + 1), x_1) ::ₘ M))
      simp only [map_add, this, D_ev, mul_smul_comm, mul_sum, z_mul_P]
      --> ⊢ 0 + (comp S) (∑ x_1, 64⁻¹ • ∑ x_2, z (x (2 * n + 1)) x_1 * (z x_2 x_1 * ev (der (x (2 * n + 1)) x_2 f))) = …
      simp [edge_mk, ← smul_sum, sum_mul, sum_comm (γ := Fin 3), mul_assoc]; /-> ⊢ ∑ x_1, ∑ x_2, (comp S) (z (x (2 * n + 1)) x_2 * (z x_1 x_2 * ev (der (x (2 * n + 1)) x_1 f))) = ∑ x_1, ∑ x_2, (comp S) (z (x (2 * n + 1)) x_2 * (z x_1 x_2 * …)) -/ rfl
    simp only [e, comp_mul_on (on_edge _ _)]
    --> ⊢ (∑ x_1, if {x_1, x (2 * n + 1)} ⊆ S then edge s(x_1, x (2 * n + 1)) * (comp (S \ {x_1, x (2 * n + 1)})) (ev (der x_1 (x (2 * n + 1)) f)) else 0) = …
    rw [← sum_subset (subset_univ ((range (2 * n + 1)).image x)) fun a _ m => ?_, sum_image (by intro; /-> ⊢ x₁✝ ∈ ↑(range (2 * n + 1)) → ∀ ⦃x₂ : ℕ⦄, x₂ ∈ ↑(range (2 * n + 1)) → x x₁✝ = x x₂ → x₁✝ = x₂ -/ grind)]
    --> ⊢ (∑ x_1 ∈ range (2 * n + 1), if {x x_1, x (2 * n + 1)} ⊆ S then edge s(x x_1, x (2 * n + 1)) * (comp (S \ {x x_1, x (2 * n + 1)})) (ev (der (x x_1) (x (2 * n + 1)) f)) else 0) = …
    · rw [show 2 * (n + 1) = 2 * n + 2 from rfl, np, sum_range, sum_range, ← finProdFinEquiv.sum_comp, Fintype.sum_prod_type]
      --> ⊢ (∑ i, if {x ↑i, x (2 * n + 1)} ⊆ S then edge s(x ↑i, x (2 * n + 1)) * (comp (S \ {x ↑i, x (2 * n + 1)})) (ev (der (x ↑i) (x (2 * n + 1)) f)) else 0) = ∑ x_1, ∑ y, (f (und x (pairs (n + 1) ↑(finProdFinEquiv (x_1, y)))) / 64 ^ (n + 1)) • dots (2 * n + 2) (↑(finProdFinEquiv (x_1, y))) x
      refine sum_congr rfl fun ⟨j, l⟩ _ => ?_
      --> x✝¹ : Fin (2 * n + 1);  j : ℕ;  l : j < 2 * n + 1;  x✝ : ⟨j, l⟩ ∈ univ
      --> ⊢ (if {x ↑⟨j, l⟩, x (2 * n + 1)} ⊆ S then edge s(x ↑⟨j, l⟩, x (2 * n + 1)) * (comp (S \ {x ↑⟨j, l⟩, x (2 * n + 1)})) (ev (der (x ↑⟨j, l⟩) (x (2 * n + 1)) f)) else 0) = ∑ y, (f (und x (pairs (n + 1) ↑(finProdFinEquiv (⟨j, l⟩, y)))) / 64 ^ (n + 1)) • dots (2 * n + 2) (↑(finProdFinEquiv (⟨j, l⟩, y))) x
      have : S \ {x j, x (2 * n + 1)} = (range (2 * n)).image fun i => x (skip j i) := by
        refine subset_antisymm ?_ (image_subset_iff.2 (by clear ih e; /-> ⊢ ∀ x_1 ∈ range (2 * n), x (skip j x_1) ∈ S \ {x j, x (2 * n + 1)} -/ grind [skip]))
        --> ⊢ S \ {x j, x (2 * n + 1)} ⊆ image (fun i => x (skip j i)) (range (2 * n))
        refine sdiff_le_iff.2 (image_subset_iff.2 ?_)
        --> ⊢ ∀ x_1 ∈ range (2 * (n + 1)), x x_1 ∈ {x j, x (2 * n + 1)} ⊔ image (fun i => x (skip j i)) (range (2 * n))
        simp only [mem_range]; /-> ⊢ ∀ x_1 < 2 * (n + 1), x x_1 ∈ {x j, x (2 * n + 1)} ⊔ image (fun i => x (skip j i)) (range (2 * n)) -/ exact (forall_skip (Nat.le_of_lt_succ l)).2 (by simp; /-> ⊢ ∀ i < 2 * n, x (skip j i) = x j ∨ x (skip j i) = x (2 * n + 1) ∨ ∃ a < 2 * n, x (skip j a) = x (skip j i) -/ grind)
      rw [if_pos (by grind), this, ih (by clear ih e this; grind [skip]), sum_range, mul_sum]
      --> ⊢ (∑ i, edge s(x ↑⟨j, l⟩, x (2 * n + 1)) * (der (x ↑⟨j, l⟩) (x (2 * n + 1)) f (und (fun i => x (skip j i)) (pairs n ↑i)) / 64 ^ n) • dots (2 * n) ↑i fun i => x (skip j i)) = …
      refine sum_congr rfl fun ⟨p, l⟩ _ => ?_
      --> x✝² : ⟨j, l✝⟩ ∈ univ;  x✝¹ : Fin (np (2 * n));  p : ℕ;  l : p < np (2 * n);  x✝ : ⟨p, l⟩ ∈ univ
      --> ⊢ (edge s(x ↑⟨j, l✝⟩, x (2 * n + 1)) * (der (x ↑⟨j, l✝⟩) (x (2 * n + 1)) f (und (fun i => x (skip j i)) (pairs n ↑⟨p, l⟩)) / 64 ^ n) • dots (2 * n) ↑⟨p, l⟩ fun i => x (skip j i)) = (f (und x (pairs (n + 1) ↑(finProdFinEquiv (⟨j, l✝⟩, ⟨p, l⟩)))) / 64 ^ (n + 1)) • dots (2 * n + 2) (↑(finProdFinEquiv (⟨j, l✝⟩, ⟨p, l⟩))) x
      simp [pairs, dots, und_map, der, edge, Nat.add_mul_div_left _ _ l.pos, Nat.div_eq_of_lt l, Nat.mod_eq_of_lt l]; /-> ⊢ (f (s(x j, x (2 * n + 1)) ::ₘ und (fun i => x (skip j i)) (pairs n p)) / 64 ^ n) • 64⁻¹ • (dot (x j) (x (2 * n + 1)) * dots (2 * n) p fun i => x (skip j i)) = (f (s(x j, x (2 * n + 1)) ::ₘ und (fun i => x (skip j i)) (pairs n p)) / 64 ^ (n + 1)) • (dot (x j) (x (2 * n + 1)) * dots (2 * n) p fun i => x (skip j i)) -/ module
    --> a : V;  x✝ : a ∈ univ;  m : a ∉ image x (range (2 * n + 1))
    --> ⊢ (if {a, x (2 * n + 1)} ⊆ S then edge s(a, x (2 * n + 1)) * (comp (S \ {a, x (2 * n + 1)})) (ev (der a (x (2 * n + 1)) f)) else 0) = 0
    · exact ite_eq_right_iff.2 fun i => by simp [show a = x (2 * n + 1) by simp [S, insert_subset_iff] at i m; grind, edge_mk]

attribute [irreducible] ev edge

end
end MC.Res
end

section -- Res.Bits
/-! What Res/Arith computes. -/

namespace MC.Res
open Finset Ex Tab

variable {a b e i m n p r u w z N U : ℕ} {x y : ℤ} {X Y ε δ : ℝ}

@[simp] theorem known_eq (f) : known N f = f := rfl

theorem packed_eq {f} (h : p < m) : packed b N m f r p = f r p % 2 ^ b := by
  simp only [packed, topTab, packedWord, div_mod (Nat.lt_add_one_of_le (Nat.div_le_div_right h.le)), getLane, once_eq]
  --> ⊢ lane b (ofLanes b (lanes b) fun l => (if lanes b * (p / lanes b) + l < m then f r (lanes b * (p / lanes b) + l) else 0) % 2 ^ b) (p % lanes b) = f r p % 2 ^ b
  rw [lane_ofLanes fun _ _ => Nat.mod_lt _ b.two_pow_pos, if_pos (p.mod_lt (lanes_pos b)), p.div_add_mod, if_pos h]

theorem grid_eq {f} (h : p < m) : grid b N m f r p = f r p % 2 ^ b := by simp only [grid, topTab, div_mod h]

@[simp] theorem jagged_start {f} : (jagged U n f).start i = ∑ j ∈ range i, f j := prefixSums_eq (n := n)

theorem testBit_iff : w.testBit i ↔ lane 1 w i = 1 := by simp [lane, Nat.testBit_eq_decide_div_mod_eq]

theorem lane_one : lane 1 w i = (w.testBit i).toNat := by simp [lane, Nat.toNat_testBit]

def Approx (x : ℤ) (X ε : ℝ) : Prop := |x - X| ≤ ε

namespace Approx

theorem exact : Approx x X 0 ↔ x = X := abs_nonpos_iff.trans sub_eq_zero

theorem nonneg (h : Approx x X ε) : 0 ≤ ε := (abs_nonneg _).trans h

theorem as (h : Approx x X ε) (e : X = Y) (l : ε ≤ δ := by rfl) : Approx x Y δ := e ▸ h.trans l

theorem add (h : Approx x X ε) (k : Approx y Y δ) : Approx (x + y) (X + Y) (ε + δ) := by
  rw [Approx, Int.cast_add, add_sub_add_comm]; /-> ⊢ |↑x - X + (↑y - Y)| ≤ ε + δ -/ exact (abs_add_le ..).trans (add_le_add h k)

theorem mul (c : ℤ) (h : Approx x X ε) : Approx (c * x) (c * X) (|(c : ℝ)| * ε) := by
  rw [Approx, Int.cast_mul, ← mul_sub, abs_mul]; gcongr; /-> ⊢ |↑x - X| ≤ ε -/ exact h

theorem sub (h : Approx x X ε) (k : Approx y Y δ) : Approx (x - y) (X - Y) (ε + δ) := by simpa [sub_eq_add_neg] using h.add (k.mul (-1))

theorem sum {f : ℕ → ℤ} {F ε : ℕ → ℝ} (h : ∀ i < n, Approx (f i) (F i) (ε i)) : Approx (∑ i ∈ range n, f i) (∑ i ∈ range n, F i) (∑ i ∈ range n, ε i) := by
  simpa [Approx] using norm_sum_le_of_le (E := ℝ) _ fun i l => h i (mem_range.1 l)

theorem when {p q} [Decidable p] [Decidable q] (e : p ↔ q) (z : 0 ≤ ε) (h : q → Approx x X ε) : Approx (if p then x else 0) (if q then X else 0) ε := by
  simp only [e]; split; /-> h✝ : q  ⊢ Approx x X ε -/ exacts [h ‹_›, by simpa [Approx]]

theorem div (h : Approx x X ε) (p : 1 ≤ y) : Approx (x / y) (X / y) (1 + ε) := by
  have q : (1 : ℝ) ≤ y := mod_cast p
  refine (abs_sub_le _ (x / y : ℝ) _).trans (add_le_add ?_ ?_)
  --> ⊢ |↑(x / y) - ↑x / ↑y| ≤ 1
  · rw [abs_sub_comm, show x / y = ⌊(x / y : ℝ)⌋ by simp [Int.floor_div_cast_of_nonneg (zero_le_one.trans p)]]
    --> ⊢ |↑x / ↑y - ↑⌊↑x / ↑y⌋| ≤ 1
    exact Int.abs_fract.trans_le (Int.fract_lt_one _).le
  --> ⊢ |↑x / ↑y - X / ↑y| ≤ ε
  · rw [← sub_div, abs_div]; /-> ⊢ |↑x - X| / |↑y| ≤ ε -/ exact (div_le_self (abs_nonneg _) (q.trans (le_abs_self _))).trans h

theorem of_int (h : |2 ^ 32 * x - y| ≤ 2 ^ 32) : Approx x (y / 2 ^ 32) 1 := by
  rify at h; rw [Approx]; rw [abs_le] at h ⊢; /-> h : -2 ^ 32 ≤ 2 ^ 32 * ↑x - ↑y ∧ 2 ^ 32 * ↑x - ↑y ≤ 2 ^ 32  ⊢ -1 ≤ ↑x - ↑y / 2 ^ 32 ∧ ↑x - ↑y / 2 ^ 32 ≤ 1 -/ constructor <;> linarith only [h]

theorem prod {z : ℤ} (k : ℝ) (h : Approx z (↑(x * y) / 2 ^ 32) 1) (e : x = X) (l : |(x : ℝ)| ≤ k * 2 ^ 32) (g : Approx y Y ε) : Approx z (X * Y / 2 ^ 32) (1 + k * ε) := by
  refine (abs_sub_le ..).trans (add_le_add h ?_)
  --> ⊢ |↑(x * y) / 2 ^ 32 - X * Y / 2 ^ 32| ≤ k * ε
  have := g.nonneg; unfold Approx at g
  --> g : |↑y - Y| ≤ ε;  this : 0 ≤ ε
  grw [← e, Int.cast_mul, ← sub_div, ← mul_sub, abs_div, abs_mul, g, l]; norm_num; /-> ⊢ k * 4294967296 * ε / 4294967296 ≤ k * ε -/ linarith only []

end Approx

theorem hiMul_eq : hiMul a w = a * w / 2 ^ 32 := by
  rw [hiMul, inlined_eq, sealed_eq, ← Nat.mul_add_div (by decide), mul_left_comm, ← mul_add, Nat.div_add_mod]

theorem mulHi_spec (x y) : Approx (mulHi x y) (↑(x * y) / 2 ^ 32) 1 := .of_int <| by
  --> ⊢ |2 ^ 32 * mulHi x y - x * y| ≤ 2 ^ 32
  have a := mul_neg_iff (a := x) (b := y); have b := mul_pos_iff (a := x) (b := y)
  --> a : x * y < 0 ↔ 0 < x ∧ y < 0 ∨ x < 0 ∧ 0 < y;  b : 0 < x * y ↔ 0 < x ∧ 0 < y ∨ x < 0 ∧ y < 0
  rw [mulHi, hiMul_eq, ← Int.natAbs_mul, abs_le]; generalize x * y = z at *
  --> z : ℤ;  a : z < 0 ↔ 0 < x ∧ y < 0 ∨ x < 0 ∧ 0 < y;  b : 0 < z ↔ 0 < x ∧ 0 < y ∨ x < 0 ∧ y < 0
  --> ⊢ -2 ^ 32 ≤ 2 ^ 32 * (↑(z.natAbs / 2 ^ 32) - ↑((min (-x).toNat 1 + min (-y).toNat 1) % 2 * 2 * (z.natAbs / 2 ^ 32))) - z ∧ 2 ^ 32 * (↑(z.natAbs / 2 ^ 32) - ↑((min (-x).toNat 1 + min (-y).toNat 1) % 2 * 2 * (z.natAbs / 2 ^ 32))) - z ≤ 2 ^ 32
  obtain e | e := (min (-x).toNat 1 + min (-y).toNat 1).mod_two_eq_zero_or_one <;> rw [e] <;> omega

theorem mac_eq : mac a w = if w ≤ 18446744073709551615 then (a * w / 2 ^ 32 : ℕ) + (2 : ℤ) ^ 60 - (2 ^ 30 * a + w / 4 : ℕ) else slowMac a w := by
  rw [mac, macPos, macNeg, Core.noted, Core.noted, hiMul_eq, show 2 ^ 64 - 1 = 18446744073709551615 from rfl]; split; rfl; /-> h✝ : ¬w ≤ 18446744073709551615  ⊢ ↑(slowMac a w - 2 ^ 60).toNat + 2 ^ 60 - ↑(2 ^ 60 - slowMac a w).toNat = slowMac a w -/ omega

theorem mac_spec (a w) : Approx (mac a w) (((a - 2 ^ 30) * dec w : ℤ) / 2 ^ 32) 1 := by
  rw [mac_eq]; split_ifs with h
  --> h : w ≤ 18446744073709551615
  --> ⊢ Approx (↑(a * w / 2 ^ 32) + 2 ^ 60 - ↑(2 ^ 30 * a + w / 4)) (↑((↑a - 2 ^ 30) * dec w) / 2 ^ 32) 1
  · apply Approx.of_int; change w ≤ 2 ^ 64 - 1 at h
    --> ⊢ |2 ^ 32 * (↑(a * w / 2 ^ 32) + 2 ^ 60 - ↑(2 ^ 30 * a + w / 4)) - (↑a - 2 ^ 30) * dec w| ≤ 2 ^ 32
    rw [dec, decInt, if_pos h, if_pos h, abs_le]; simp only [diff, mul_sub, mul_add, sub_mul, ← Nat.cast_mul]; /-> ⊢ -2 ^ 32 ≤ 2 ^ 32 * ↑(a * w / 2 ^ 32) + 2 ^ 32 * 2 ^ 60 - 2 ^ 32 * ↑(2 ^ 30 * a + w / 4) - (↑(a * w) - 2 ^ 30 * ↑w - (↑(a * 0) - 2 ^ 30 * ↑0) + (↑(a * 0) - 2 ^ 30 * ↑0) - (↑(a * 2 ^ 62) - 2 ^ 30 * ↑(2 ^ 62))) ∧ 2 ^ 32 * ↑(a * w / 2 ^ 32) + 2 ^ 32 * 2 ^ 60 - 2 ^ 32 * ↑(2 ^ 30 * a + w / 4) - (↑(a * w) - 2 ^ 30 * ↑w - (↑(a * 0) - 2 ^ 30 * ↑0) + (↑(a * 0) - 2 ^ 30 * ↑0) - (↑(a * 2 ^ 62) - 2 ^ 30 * ↑(2 ^ 62))) ≤ 2 ^ 32 -/ omega
  --> h : ¬w ≤ 18446744073709551615  ⊢ Approx (slowMac a w) (↑((↑a - 2 ^ 30) * dec w) / 2 ^ 32) 1
  · exact mulHi_spec ..

theorem total_clipped {f} : dec (total m (clipped b · n f)) = ∑ i ∈ range n, f i := by
  have : ∑ i ∈ range n, f i = (∑ i ∈ range n, (f i + b).toNat : ℕ) - (∑ i ∈ range n, (-(f i + b)).toNat : ℕ) - (b * n : ℕ) := by
    simp only [Nat.cast_sum, ← sum_sub_distrib, Int.toNat_sub_toNat_neg]; /-> ⊢ ∑ i ∈ range n, f i = ∑ x ∈ range n, (f x + ↑b) - ↑(b * n) -/ simp [sum_add_distrib, mul_comm]
  simp only [this, total, clipped, clip, sum_add_distrib, ← mul_sum, settle, unclip]; clear this
  have l : 2 ^ 64 - 1 < 2 ^ 64 := by decide
  generalize 2 ^ 64 - 1 = M at *; generalize 2 ^ 64 = K, ∑ i ∈ range n, (f i + b).toNat = P, ∑ i ∈ range n, (-(f i + b)).toNat = Q, b * n = c at *
  --> M K P Q c : ℕ;  l : M < K  ⊢ (long)
  rw [apply_ite dec, ite_eq_iff']; refine ⟨?_, fun _ => by simp; /-> x✝ : ¬(m = 0 ∧ (if m = 0 then if P + (if True then K else 0 - 1) * Q ≤ M ∨ 0 ≠ 0 then enc (↑(P + (if True then K else 0 - 1) * Q) - ↑c) else P + (if True then K else 0 - 1) * Q else 0) ≤ M)  ⊢ 2 * (↑P - ↑c) - (↑P + ↑Q - ↑c) = ↑P - ↑Q - ↑c -/ ring⟩
  --> ⊢ m = 0 ∧ (if m = 0 then if P + (if True then K else 0 - 1) * Q ≤ M ∨ 0 ≠ 0 then enc (↑(P + (if True then K else 0 - 1) * Q) - ↑c) else P + (if True then K else 0 - 1) * Q else 0) ≤ M → dec (if m = 0 then if P + (if True then K else 0 - 1) * Q ≤ M ∨ 0 ≠ 0 then enc (↑(P + (if True then K else 0 - 1) * Q) - ↑c) else P + (if True then K else 0 - 1) * Q else 0) = ↑P - ↑Q - ↑c
  rintro ⟨rfl, h⟩; by_cases e : P + K * Q ≤ M <;> simp [e] at h ⊢
  --> e : P + K * Q ≤ M;  h : enc (↑P + ↑K * ↑Q - ↑c) ≤ M  ⊢ ↑P + ↑K * ↑Q = ↑P - ↑Q
  simp [show Q = 0 by by_contra z; have := Nat.le_mul_of_pos_right K (Nat.pos_of_ne_zero z); /-> z : ¬Q = 0;  this : K ≤ K * Q  ⊢ False -/ omega]

theorem popcount_lane (w i) : popcount (lane 10 w i) = Nat.count ((lane 10 w i).testBit ·) 10 := by
  rw [popcount, count_bits_add (m := 10) (n := 54), Nat.div_eq_of_lt (lane_lt ..)]; /-> ⊢ … + Nat.count (fun x => Nat.testBit 0 x = true) 54 = Nat.count (fun x => (lane 10 w i).testBit x = true) 10 -/ simp

theorem sum_pick (f : ℕ → ℤ) : let m := lane 10 w i; ∑ k ∈ range (popcount m), f (pick (16 * (1024 * i + m) + k)) =
    ∑ a ∈ range 10, if lane 1 w (10 * i + a) = 1 then f ((10 * i + a) / 2 + 15 * ((10 * i + a) % 2)) else 0 := by
  intro m
  --> m : ℕ
  --> ⊢ ∑ k ∈ range (popcount m), f (pick (16 * (1024 * i + m) + k)) = ∑ a ∈ range 10, if lane 1 w (10 * i + a) = 1 then f ((10 * i + a) / 2 + 15 * ((10 * i + a) % 2)) else 0
  have c := popcount_lane w i; have l : m < 1024 := lane_lt ..
  --> c : popcount (lane 10 w i) = Nat.count (fun x => (lane 10 w i).testBit x = true) 10
  rw [c]; refine (sum_range_induction _ (fun n => ∑ k ∈ range (n.count (m.testBit ·)), f (pick (16 * (1024 * i + m) + k))) rfl 10 fun n h => ?_).symm
  --> n : ℕ;  h : n < 10
  --> ⊢ ∑ k ∈ range (Nat.count (fun x => m.testBit x = true) (n + 1)), f (pick (16 * (1024 * i + m) + k)) = ∑ k ∈ range (Nat.count (fun x => m.testBit x = true) n), f (pick (16 * (1024 * i + m) + k)) + if lane 1 w (10 * i + n) = 1 then f ((10 * i + n) / 2 + 15 * ((10 * i + n) % 2)) else 0
  have e : lane 1 w (10 * i + n) = 1 ↔ m.testBit n := by rw [testBit_iff, add_comm, ← lane_lane h]
  simp only [e, Nat.count_succ]; split_ifs with t; swap; /-> t : ¬m.testBit n = true  ⊢ ∑ x ∈ range (Nat.count (fun x => m.testBit x = true) n + 0), f (pick (16 * (1024 * i + m) + x)) = ∑ x ∈ …, f (pick (16 * (1024 * i + m) + x)) + 0 -/ · simp
  --> t : m.testBit n = true
  --> ⊢ ∑ x ∈ range (Nat.count (fun x => m.testBit x = true) n + 1), f (pick (16 * (1024 * i + m) + x)) = ∑ x ∈ …, f (pick (16 * (1024 * i + m) + x)) + …
  have k := (Nat.count_strict_mono (p := (m.testBit ·)) t h).trans_eq c.symm
  --> k : Nat.count (fun x => m.testBit x = true) n < popcount (lane 10 w i)
  rw [sum_range_succ]; congr 2
  --> ⊢ pick (16 * (1024 * i + m) + …) = (10 * i + n) / 2 + 15 * ((10 * i + n) % 2)
  simp only [pick, div_mod ((n.count_le (m.testBit ·)).trans_lt (show n < 16 by omega)), div_mod l, nthBit_count (by omega) t]; /-> ⊢ (if … < popcount m then … else 0) = (10 * i + n) / 2 + 15 * ((10 * i + n) % 2) -/ exact if_pos k

theorem total_sumLanes {f g} (h : Lanes 2 32 w g) (l : ∀ i, g i < 2) : dec (total m (sumLanes b · w f)) = ∑ i ∈ range 30, if g i = 1 then f fun _ => i else 0 := by
  have A : Lanes 2 15 (w % 2 ^ 30) _ := fun l r => (lane_mod (b := 2) (k := 15)).trans ((if_pos r).trans (h l (by omega)))
  --> A : Lanes 2 15 (w % 2 ^ 30) g
  have B : Lanes 2 15 (w / 2 ^ 30) _ := fun l r => (lane_div (b := 2) (k := 15)).trans (h _ (by omega))
  --> B : Lanes 2 15 (w / 2 ^ 30) fun l => g (l + 15)
  replace h := ((A.add (B.mul 2)).halves (b := 1)).congr (g := fun i => g (i / 2 + 15 * (i % 2))) fun i _ => by
    --> i : ℕ;  x✝ : i < 2 * 15
    --> ⊢ (if i % 2 = 0 then (g (i / 2) + g (i / 2 + 15) * 2) % 2 ^ 1 else (g (i / 2) + g (i / 2 + 15) * 2) / 2 ^ 1 % 2 ^ 1) = g (i / 2 + 15 * (i % 2))
    have := l (i / 2); have := l (i / 2 + 15); /-> this✝ : g (i / 2) < 2;  this : g (i / 2 + 15) < 2 -/ obtain e | e := i.mod_two_eq_zero_or_one <;> simp [e] <;> omega
  --> h : Lanes 1 (2 * 15) (w % 2 ^ 30 + w / 2 ^ 30 * 2) fun i => g (i / 2 + 15 * (i % 2))
  simp only [sumLanes, total_clipped, ifLt, keep_eq]; clear A B; generalize w % _ + _ = y at *
  --> y : ℕ;  h : Lanes 1 (2 * 15) y fun i => g (i / 2 + 15 * (i % 2))
  --> ⊢ (∑ k ∈ range (lane 8 (counts y) 0 + lane 8 (counts y) 1 + lane 8 (counts y) 2), f fun x => pick ((if k < lane 8 (counts y) 0 then 16 * lane 10 y 0 % 2 ^ 32 else (if k < lane 8 (counts y) 0 + lane 8 (counts y) 1 then (16 * (1024 + lane 10 y 1) - lane 8 (counts y) 0) % 2 ^ 32 else (16 * (2048 + lane 10 y 2) - (lane 8 (counts y) 0 + lane 8 (counts y) 1)) % 2 ^ 32) % 2 ^ 32) + k)) = …
  have p i : popcount (lane 10 y i) ≤ 10 ∧ lane 10 y i < 1024 := ⟨(popcount_lane ..).trans_le (Nat.count_le _), lane_lt ..⟩
  have c i (l : i < 3) : lane 8 (counts y) i = popcount (lane 10 y i) := (lane_ofLanes fun i _ => (p i).1.trans_lt (by decide)).trans (if_pos l)
  trans ∑ i ∈ range (3 * 10), if lane 1 y i = 1 then f fun _ => i / 2 + 15 * (i % 2) else 0; swap
  --> ⊢ (∑ i ∈ range (3 * 10), if lane 1 y i = 1 then f fun x => i / 2 + 15 * (i % 2) else 0) = …
  · apply sum_nbij' (fun i => i / 2 + 15 * (i % 2)) (fun i => 2 * (i % 15) + i / 15) <;> simp only [mem_range] <;> intro i r
    --> i : ℕ;  r : i < 3 * 10  ⊢ i / 2 + 15 * (i % 2) < 30
    omega; omega; omega; omega; /-> i : ℕ;  r : i < 3 * 10  ⊢ (if lane 1 y i = 1 then f fun x => i / 2 + 15 * (i % 2) else 0) = if g (i / 2 + 15 * (i % 2)) = 1 then f fun x => i / 2 + 15 * (i % 2) else 0 -/ rw [h i r]
  --> ⊢ … = ∑ i ∈ range (3 * 10), if lane 1 y i = 1 then f fun x => i / 2 + 15 * (i % 2) else 0
  simp only [sum_range_mul, ← sum_pick fun i => f fun _ => i]
  --> ⊢ … = ∑ x ∈ range 3, ∑ k ∈ range (popcount (lane 10 y x)), f fun x_1 => pick (16 * (1024 * x + lane 10 y x) + k)
  simp (disch := decide) only [c, sum_range_succ, sum_range_add, sum_range_zero, zero_add]
  have := p 0; have := p 1; have := p 2
  --> this✝¹ : popcount (lane 10 y 0) ≤ 10 ∧ lane 10 y 0 < 1024
  --> this✝ : popcount (lane 10 y 1) ≤ 10 ∧ lane 10 y 1 < 1024
  --> this : popcount (lane 10 y 2) ≤ 10 ∧ lane 10 y 2 < 1024  ⊢ (long)
  refine congrArg₂ _ (congrArg₂ _ ?_ ?_) ?_ <;> refine sum_congr rfl fun k r => congrArg (fun e => f fun _ => pick e) ?_ <;> rw [mem_range] at r <;> split_ifs <;> omega

variable {W : ℕ → ℕ}

theorem ones_eq : ones N W = (popcount <| W ·) := funext fun u => by
  --> ⊢ ones N W u = popcount (W u)
  rw [ones, getLane, topTab, once_eq, lane_ofLanes (f := fun l => popcount (W (8 * (u / 8) + l))) fun _ _ => (Nat.count_le _).trans_lt (by decide)]
  --> ⊢ (if u % lanes 8 < 8 then popcount (W (8 * (u / 8) + u % lanes 8)) else 0) = popcount (W u)
  exact (if_pos (u.mod_lt (lanes_pos 8))).trans (congrArg (popcount <| W ·) (u.div_add_mod 8))

theorem count_word (l : b ≤ 64) : (64 * u + b).count (fun b => getLane 1 (W (b / 64)) b = 1) = ∑ v ∈ range u, popcount (W v) + b.count ((W u).testBit ·) := by
  have (u : ℕ) {b} (l : b ≤ 64) : (64 * u + b).count (fun b => getLane 1 (W (b / 64)) b = 1) = _ + b.count ((W u).testBit ·) := (Nat.count_add ..).trans <| congrArg _ <| by
    --> l✝ : b✝ ≤ 64  ⊢ Nat.count (fun k => getLane 1 (W ((64 * u + k) / 64)) (64 * u + k) = 1) b = …
    simp only [Nat.count_eq_card_filter_range]; congr! 2 with i r; /-> i : ℕ;  r : i ∈ range b  ⊢ getLane 1 (W ((64 * u + i) / 64)) (64 * u + i) = 1 ↔ (W u).testBit i = true -/ simp only [getLane, lanes_lit, div_mod ((mem_range.1 r).trans_le l), testBit_iff]
  --> this : ∀ (u : ℕ) {b : ℕ}, b ≤ 64 → Nat.count (fun b => getLane 1 (W (b / 64)) b = 1) (64 * u + b) = Nat.count (fun b => getLane 1 (W (b / 64)) b = 1) (64 * u) + Nat.count (fun x => (W u).testBit x = true) b
  rw [this u l, sum_range_induction (popcount <| W ·) (fun u => (64 * u).count _) rfl u fun u _ => this u le_rfl]

theorem rankAt_eq : rankAt N W u = (64 * u).count fun b => getLane 1 (W (b / 64)) b = 1 := by
  refine .trans ?_ (count_word (b := 0) (by decide)).symm
  --> ⊢ rankAt N W u = ∑ v ∈ range u, popcount (W v) + Nat.count (fun x => (W u).testBit x = true) 0
  conv_rhs => rw [← u.div_add_mod' 8, sum_range_add, sum_range_mul, mul_comm]
  --> ⊢ rankAt N W u = ∑ b ∈ range (u / 8), ∑ a ∈ range 8, popcount (W (8 * b + a)) + ∑ x ∈ range (u % 8), popcount (W (8 * (u / 8) + x)) + Nat.count (fun x => (W (8 * (u / 8) + u % 8)).testBit x = true) 0
  simp [rankAt, pages, ones_eq]

theorem select_spec (h : select N W i = b + 1) : getLane 1 (W (b / 64)) b = 1 ∧ b.count (fun b => getLane 1 (W (b / 64)) b = 1) = i := by
  let Q z i := z ≠ 0 → (z - 1) % 64 < popcount (W ((z - 1) / 64)) ∧ ∑ v ∈ range ((z - 1) / 64), popcount (W v) + (z - 1) % 64 = i
  have s {u r i} (e : ∑ v ∈ range u, popcount (W v) + r = i) : Q (seek (ones N W) u r) i := by
    rw [seek, ones_eq, once_eq]
    --> ⊢ Q (foldU 8 (fun x k u r => have c := popcount (W u); if r < c then 64 * u + r + 1 else k (u + 1) (r - c)) (fun x x_1 => 0) u r) i
    refine foldU_induct 8 (fun _ (k : ℕ → ℕ → ℕ) => ∀ u r, ∑ v ∈ range u, popcount (W v) + r = i → Q (k u r) i) (fun _ _ _ n => (n rfl).elim) (fun _ _ k h u r e => ?_) u r e; dsimp only; split
    --> e✝ : ∑ v ∈ range u✝, popcount (W v) + r✝ = i;  x✝ : x✝¹ < 8;  k : ℕ → ℕ → ℕ
    --> h : ∀ (u r : ℕ), ∑ v ∈ range u, popcount (W v) + r = i → Q (k u r) i;  h✝ : r < popcount (W u)
    --> ⊢ Q (64 * u + r + 1) i
    exacts [fun _ => by simp only [Nat.add_sub_cancel, div_mod (lt_of_lt_of_le ‹r < _› (Nat.count_le _))]; exact ⟨‹_›, e⟩, h _ _ (by rw [sum_range_succ]; /-> h✝ : ¬r < popcount (W u)  ⊢ ∑ x ∈ range u, popcount (W x) + popcount (W u) + (r - popcount (W u)) = i -/ omega)]
  have f i : Q (farSeek N W i) i := by
    rw [farSeek]; generalize Ragged.owner .. = q; split_ifs with l; swap; /-> q : ℕ;  l : ¬(pages N W).start q ≤ i  ⊢ Q 0 i -/ nofun
    --> q : ℕ;  l : (pages N W).start q ≤ i  ⊢ Q (seek (ones N W) (8 * q) (i - (pages N W).start q)) i
    exact s (.trans (by rw [mul_comm, sum_range_mul]; simp [pages, ones_eq]) (Nat.add_sub_cancel' l))
  unfold select at h; extract_lets g y z at h
  --> g y z : ℕ
  --> h : (if z = 0 then 0 else 64 * ((z - 1) / 64) + nthBit (W ((z - 1) / 64)) ((z - 1) % 64) + 1) = b + 1
  have q : Q z i := by
    unfold z; split; /-> h✝ : y = 0  ⊢ Q (farSeek N W i) i -/ exact f i
    --> h✝ : ¬y = 0  ⊢ Q y i
    unfold y; split; /-> h✝ : g = 0  ⊢ Q 0 i -/ nofun
    --> h✝ : ¬g = 0  ⊢ Q (seek (ones N W) ((g - 1) / 64) ((g - 1) % 64 + i % 8)) i
    exact s (by rw [← add_assoc, ((show Q g _ from f _) ‹_›).2, i.div_add_mod])
  clear_value z; split_ifs at h with n
  --> n : ¬z = 0;  h : 64 * ((z - 1) / 64) + nthBit (W ((z - 1) / 64)) ((z - 1) % 64) + 1 = b + 1
  obtain ⟨l, rfl⟩ := q n; obtain rfl := Nat.add_right_cancel h; clear * - l
  --> l : (z - 1) % 64 < popcount (W ((z - 1) / 64))
  --> ⊢ getLane 1 (W ((64 * ((z - 1) / 64) + nthBit (W ((z - 1) / 64)) ((z - 1) % 64)) / 64)) (64 * ((z - 1) / 64) + nthBit (W ((z - 1) / 64)) ((z - 1) % 64)) = 1 ∧ Nat.count … (64 * ((z - 1) / 64) + nthBit (W ((z - 1) / 64)) ((z - 1) % 64)) = ∑ v ∈ range ((z - 1) / 64), popcount (W v) + (z - 1) % 64
  generalize (z - 1) / 64 = u, (z - 1) % 64 = k at *
  --> u k : ℕ;  l : k < popcount (W u)
  --> ⊢ getLane 1 (W ((64 * u + nthBit (W u) k) / 64)) (64 * u + nthBit (W u) k) = 1 ∧ Nat.count … (64 * u + nthBit (W u) k) = ∑ v ∈ range u, popcount (W v) + k
  have c (f : Set.Finite {i | (W u).testBit i}) := l.trans_le (Nat.count_le_card f 64)
  --> c : ∀ (f : {i | (W u).testBit i = true}.Finite), k < #f.toFinset
  have t := Nat.nth_mem k c; have r := Nat.nth_lt_of_lt_count l
  --> t : (W u).testBit (Nat.nth (fun i => (W u).testBit i = true) k) = true
  --> r : Nat.nth (fun x => (W u).testBit x = true) k < 64
  rw [← Nat.count_nth c, nthBit_count r t]
  --> ⊢ getLane 1 (W ((64 * u + Nat.nth (fun x => (W u).testBit x = true) k) / 64)) (64 * u + Nat.nth (fun x => (W u).testBit x = true) k) = 1 ∧ Nat.count … (64 * u + Nat.nth (fun x => (W u).testBit x = true) k) = ∑ v ∈ range u, popcount (W v) + Nat.count (fun i => (W u).testBit i = true) (Nat.nth (fun i => (W u).testBit i = true) k)
  exact ⟨by simp only [getLane, lanes_lit, div_mod r, ← testBit_iff, t], count_word r.le⟩

end MC.Res
end

section -- Res.Check
/-! Program: the checks. -/

namespace MC.Res
open Numerics Dimer Finset Ex Tab
noncomputable section

@[code] def hit (x y a b : ℕ) : ℕ := if a = x ∧ b = y ∨ a = y ∧ b = x then 1 else 0

@[code] def tally (m w σ a b : ℕ) : ℕ := ∑ i ∈ range m, hit (nib σ (nib w (2 * i))) (nib σ (nib w (2 * i + 1))) a b

def Tally (n p σ : ℕ) (T : ℕ → ℕ → ℕ) : Prop :=
  ∀ i < n, let w := word n p; let a := nib σ (nib w (2 * i)); let b := nib σ (nib w (2 * i + 1)); tally n w σ a b ≤ T a b

def WordChecks : Prop := ∀ n < 5, ∀ p < np (2 * (n + 1)), let w := word (n + 1) p; let a := p / np (2 * n)
  nib w 0 = a ∧ nib w 1 = 2 * n + 1 ∧ ∀ i < 2 * n, nib w (i + 2) = skip a (nib (word n (p % np (2 * n))) i) ∧ nib w (i + 2) ≤ 2 * n

@[code] def occurs (m a : ℕ) : ℕ := ∑ i ∈ range (bits m), if a = nib (res_nth m) i then 1 else 0

def MaskChecks : Prop := ∀ m < 1024, ∀ a < 16, let σ := nib (res_nth m)
  occurs m a = lane 1 m a ∧ (a ≤ 10 → m < pow2 a → bits (pow2 a - 1 - m) + bits m = a) ∧ (a < bits m → σ (bits m - 1) < bits m → σ a = a) ∧
  (m < 256 → bits (maskAt 1 m) = 1 → nib (res_nth (maskAt 1 m)) 0 = m)

def SplitChecks : Prop := ∀ j < 5, ∀ h < 5 - j, let n := j + h + 1; ∀ m < pow2 (2 * n), 0 < h → h < 4 → bits m = 2 * h + 1 → ∀ p < np (2 * n),
  let e := splitAt n (h + 1) m p % 2 ^ 16; let q := e / width (h + 1); let r := e % width (h + 1)
  q < np (2 * (j + 1)) ∧ if r < np (2 * (h + 1)) then
    let τ := res_nth (pow2 (2 * n) - 1 - m); let u := word (j + 1) q; let v := word (h + 1) r
    Tally n p 0xFEDCBA9876543210 fun a b => tally j (u / 256) τ a b + tally h (v / 256) (res_nth m) a b + hit (nib τ (nib u 0)) (nib (res_nth m) (nib v 0)) a b
  else crossings n p m ≠ 1

def Known (j c : ℕ) : Prop := c < 65536 ∧ (desc j c).1 < np (2 * j)

def maskOf (j c : ℕ) : ℕ := res_mask (512 * j + (desc j c).2) % 1024

def DescChecks : Prop := Known 0 0 ∧ ∀ j < 6, ∀ c < 65536, Known j c → let m := maskOf j c
  bits m = 2 * j ∧ ∀ a < 10, occurs m a = 0 → ∀ b < 10, occurs m b = 0 → a ≠ b → let d := res_code (16 * a + b) % 65536 + c
    Known (j + 1) d ∧ Tally (j + 1) (desc (j + 1) d).1 (res_nth (maskOf (j + 1) d)) fun x y => tally j (word j (desc j c).1) (res_nth m) x y + hit a b x y

def StageChecks : Prop := ∀ c < 3628800, ∀ i < 10, nib (stage (c / 720 + 720)) (nib (stage (c % 720)) i) = nib (perm 10 c) i ∧
  (c < 5760 → nib (stage c) i < 10 ∧ ∀ l < i, nib (stage c) l ≠ nib (stage c) i)

def ItemChecks : Prop := ∀ s < nShapes,
  (∀ i < legs s, let P := loc s i; let r := lane 8 (reach s); P % 23 ≤ r 0 + 10 ∧ r 1 ≤ P % 23 + 10 ∧ P / 23 ≤ r 2 + 10 ∧ 11 ≤ P / 23) ∧
  ∀ o < 8, o ≠ 0 → keyTab (8 * s + o) = keyTab (8 * s) → let P := memo 10 fun i => wide (loc s i)
    ∀ c < 8, let a := start (nShapes * c + s); ∀ i < start (nShapes * c + s + 1) - a, let κ := keyAt (a + i)
      member (address (ask (legs s / 2) s (∑ i ∈ range (legs s), legKey (legs s) P o κ.mask (wide κ.X) i) (line o (wide κ.X)) (line o (wide κ.Y))))

def ListChecks : Prop := WordChecks ∧ MaskChecks ∧ SplitChecks ∧ DescChecks ∧ StageChecks ∧ ItemChecks

def Checks : Prop := Src.dumped = false ∧ ListChecks ∧ LeftChecks

end
end MC.Res
end

section -- Res.Index
/-! What the checks say about the combinatorial tables. -/

namespace MC.Res
open Numerics Finset Ex Tab
open scoped Nat

variable {V : Type} [DecidableEq V] {a b c i j k m n p w : ℕ} {σ f : ℕ → ℕ} {l l' : Edges} {x y : ℕ → V}

def flat (l : Edges) : Multiset ℕ := ends (und id l)

@[simp] theorem flat_nil : flat [] = 0 := rfl

@[simp] theorem flat_cons (e) : flat (e :: l) = e.1 ::ₘ e.2 ::ₘ flat l := by simp [flat]

theorem ends_und : ends (und x l) = (flat l).map x := by induction l <;> simp [*]

theorem card_flat : (flat l).card = 2 * l.length := by induction l <;> simp [*, mul_add]

theorem flat_map : flat (l.map (Prod.map σ σ)) = (flat l).map σ := by rw [flat, und_map, ends_und]; /-> ⊢ Multiset.map (fun i => id (σ i)) (flat l) = Multiset.map σ (flat l) -/ rfl

theorem und_congr (h : ∀ i ∈ flat l, x i = y i) : und x l = und y l := by induction l <;> simp_all

theorem und_eq (h : und σ l = und id l') (x : ℕ → V) : und (fun i => x (σ i)) l = und x l' := by
  simpa only [und, Multiset.map_coe, List.map_map] using! congrArg (Multiset.map (Sym2.map x)) h

@[simp] theorem length_pairs : (pairs n p).length = n := by induction n generalizing p <;> simp [pairs, *]

@[simp] theorem length_unpack : (unpack n w).length = n := by simp [unpack]

theorem flat_pairs (h : p < np (2 * n)) : flat (pairs n p) = (range (2 * n)).1 := by
  induction n generalizing p with
  --> h : p < np (2 * 0)  ⊢ flat (pairs 0 p) = (range (2 * 0)).val
  | zero => rfl
  | succ n ih =>
    --> ih : ∀ {p : ℕ}, p < np (2 * n) → flat (pairs n p) = (range (2 * n)).val;  h : p < np (2 * (n + 1))
    --> ⊢ flat (pairs (n + 1) p) = (range (2 * (n + 1))).val
    have ⟨a, b⟩ := split_np (k := 2 * n) h
    --> a : p / np (2 * n) ≤ 2 * n;  b : p % np (2 * n) < np (2 * n)
    rw [pairs, flat_cons, flat_map, ih b, ← sum_multiset_singleton (range (2 * (n + 1))), mul_add, sum_skip a, ← Multiset.bind_singleton]
    --> ⊢ ((p / np (2 * n), 2 * n + 1).1 ::ₘ (p / np (2 * n), 2 * n + 1).2 ::ₘ (range (2 * n)).val.bind fun x => {skip (p / np (2 * n)) x}) = {p / np (2 * n)} + {2 * n + 1} + ∑ i ∈ range (2 * n), {skip (p / np (2 * n)) i}
    simp [Multiset.bind, Multiset.join, Finset.sum]

theorem und_pairs (h : p < np (2 * n)) (e : ∀ i < 2 * n, x i = y i) : und x (pairs n p) = und y (pairs n p) :=
  und_congr (by simpa [flat_pairs h])

theorem verts_pairs (h : p < np (2 * n)) : verts (und x (pairs n p)) = (range (2 * n)).image x := by rw [verts, ends_und, flat_pairs h]; /-> ⊢ (Multiset.map x (range (2 * n)).val).toFinset = image x (range (2 * n)) -/ rfl

theorem forall_pairs (h : p < np (2 * n)) (P : Sym2 V → Prop) : (∀ e ∈ und x (pairs n p), P e) ↔ ∀ i < 2 * n, P s(x i, x (mate (2 * n) p i)) := by
  induction n generalizing p x with
  --> h : p < np (2 * 0)  ⊢ (∀ e ∈ und x (pairs 0 p), P e) ↔ ∀ i < 2 * 0, P s(x i, x (mate (2 * 0) p i))
  | zero => simp [pairs]
  | succ n ih =>
    --> ih : ∀ {p : ℕ} {x : ℕ → V}, p < np (2 * n) → ((∀ e ∈ und x (pairs n p), P e) ↔ ∀ i < 2 * n, P s(x i, x (mate (2 * n) p i)))
    --> h : p < np (2 * (n + 1))
    --> ⊢ (∀ e ∈ und x (pairs (n + 1) p), P e) ↔ ∀ i < 2 * (n + 1), P s(x i, x (mate (2 * (n + 1)) p i))
    have ⟨a, b⟩ := split_np (k := 2 * n) h
    --> a : p / np (2 * n) ≤ 2 * n;  b : p % np (2 * n) < np (2 * n)
    simp +contextual [pairs, und_map, ih b, mul_add, forall_skip a, mate, addPair, addTwo_eq a, Sym2.eq_swap (a := x (2 * n + 1))]

theorem hit_eq : hit i j a b = if s(a, b) = s(i, j) then 1 else 0 := by simp [hit]

theorem tally_eq : tally m w c a b = (und (nib c) (unpack m w)).count s(a, b) := by
  unfold tally unpack; induction m <;> simp [sum_range_succ, List.range_succ, *]; /-> a✝ : ∑ i ∈ range n✝, hit (nib c (nib w (2 * i))) (nib c (nib w (2 * i + 1))) a b = Multiset.count s(a, b) (und (nib c) (List.map (fun i => (nib w (2 * i), nib w (2 * i + 1))) (List.range n✝)))  ⊢ hit (nib c (nib w (2 * n✝))) (nib c (nib w (2 * n✝ + 1))) a b = Multiset.count s(a, b) {s(nib c (nib w (2 * n✝)), nib c (nib w (2 * n✝ + 1)))} -/ simp [hit_eq, Multiset.count_singleton]

theorem unpack_succ : unpack (n + 1) w = (nib w 0, nib w 1) :: unpack n (w / 256) := by
  have (i : ℕ) : nib (w / 256) i = nib w (i + 2) := by simp only [nib, Nat.div_div_eq_div_mul]; /-> ⊢ w / (256 * 16 ^ i) % 16 = w / 16 ^ (i + 2) % 16 -/ ring_nf
  simp [unpack, List.range_succ_eq_map, this, mul_add]

theorem mateAt_iff (s : IsSize (2 * n)) (h : p < np (2 * n)) (d : Set.InjOn x (range (2 * n))) (l : a < 2 * n) (r : b < 2 * n) :
    mateAt (2 * n) p b = a ↔ s(x a, x b) ∈ und x (pairs n p) := by
  rw [mateAt_eq s h r, ← not_iff_not, ← forall_eq (p := (· ∉ und x _))]; simp only [imp_not_comm (a := _ = _), forall_pairs h, Sym2.eq_iff]
  --> ⊢ ¬mate (2 * n) p b = a ↔ ∀ i < 2 * n, ¬(x i = x a ∧ x (mate (2 * n) p i) = x b ∨ x i = x b ∧ x (mate (2 * n) p i) = x a)
  have := pairing_mate h; clear s h; simp [Set.InjOn] at d
  --> this : Pairing (2 * n) (mate (2 * n) p)
  --> d : ∀ ⦃x₁ : ℕ⦄, x₁ < 2 * n → ∀ ⦃x₂ : ℕ⦄, x₂ < 2 * n → x x₁ = x x₂ → x₁ = x₂
  refine ⟨fun n i l => ?_, fun h => ?_⟩
  --> l✝ : a < 2 * n✝;  r : b < 2 * n✝;  this : Pairing (2 * n✝) (mate (2 * n✝) p)
  --> d : ∀ ⦃x₁ : ℕ⦄, x₁ < 2 * n✝ → ∀ ⦃x₂ : ℕ⦄, x₂ < 2 * n✝ → x x₁ = x x₂ → x₁ = x₂
  --> n : ¬mate (2 * n✝) p b = a;  i : ℕ;  l : i < 2 * n✝
  --> ⊢ ¬(x i = x a ∧ x (mate (2 * n✝) p i) = x b ∨ x i = x b ∧ x (mate (2 * n✝) p i) = x a)
  · have := this i l; /-> this : mate (2 * n✝) p i < 2 * n✝ ∧ mate (2 * n✝) p i ≠ i ∧ mate (2 * n✝) p (mate (2 * n✝) p i) = i -/ grind
  --> h : ∀ i < 2 * n, ¬(x i = x a ∧ x (mate (2 * n) p i) = x b ∨ x i = x b ∧ x (mate (2 * n) p i) = x a)
  --> ⊢ ¬mate (2 * n) p b = a
  · have := h b r; /-> this : ¬(x b = x a ∧ x (mate (2 * n) p b) = x b ∨ x b = x b ∧ x (mate (2 * n) p b) = x a) -/ grind

/-- `σ` permutes `0, …, k - 1`. -/
def Shuffle (k : ℕ) (σ : ℕ → ℕ) : Prop := ∀ i < k, σ i < k ∧ ∀ l < i, σ l ≠ σ i

theorem nodup_map (h : ∀ i < k, ∀ l < i, x l ≠ x i) : ((range k).1.map x).Nodup :=
  (range k).2.map_on fun a i b j => by simp at i j; /-> i : a < k;  j : b < k  ⊢ x a = x b → a = b -/ grind

theorem injOn_range (h : ∀ i < k, ∀ l < i, x l ≠ x i) : Set.InjOn x (range k) := nodup_map_iff_injOn.1 (nodup_map h)

theorem perm_lehmer (n : k ≤ 10) (h : ∀ i < k, ∀ l < i, f l ≠ f i) :
    lehmer k f < k ! ∧ ∀ i < k, nib (perm k (lehmer k f)) i = #{l ∈ range k | f l < f i} := by
  induction k with
  --> n : 0 ≤ 10;  h : ∀ i < 0, ∀ l < i, f l ≠ f i
  --> ⊢ lehmer 0 f < 0! ∧ ∀ i < 0, nib (perm 0 (lehmer 0 f)) i = #({l ∈ range 0 | f l < f i})
  | zero => simp [lehmer]
  | succ k ih =>
    --> ih : k ≤ 10 → (∀ i < k, ∀ l < i, f l ≠ f i) → lehmer k f < k ! ∧ ∀ i < k, nib (perm k (lehmer k f)) i = #({l ∈ range k | f l < f i})
    --> n : k + 1 ≤ 10;  h : ∀ i < k + 1, ∀ l < i, f l ≠ f i
    --> ⊢ lehmer (k + 1) f < (k + 1)! ∧ ∀ i < k + 1, nib (perm (k + 1) (lehmer (k + 1) f)) i = #({l ∈ range (k + 1) | f l < f i})
    have ⟨a, b⟩ := ih (by omega) fun i l => h i (by omega)
    --> a : lehmer k f < k !;  b : ∀ i < k, nib (perm k (lehmer k f)) i = #({l ∈ range k | f l < f i})
    have r i : #{l ∈ range k | f l < f i} ≤ k := (card_filter_le ..).trans (card_range k).le
    rw [show lehmer (k + 1) f = k ! * #{l ∈ range k | f l < f k} + lehmer k f by simp [lehmer, sum_range_succ_comm], perm, (div_mod a _).1, (div_mod a _).2]
    --> ⊢ k ! * #({l ∈ range k | f l < f k}) + lehmer k f < (k + 1)! ∧ ∀ i < k + 1, nib (extend k (#({l ∈ range k | f l < f k})) (perm k (lehmer k f))) i = #({l ∈ range (k + 1) | f l < f i})
    refine ⟨(mul_add_lt (Nat.lt_succ_of_le (r k)) a).trans_eq (mul_comm ..), fun i l => ?_⟩
    --> i : ℕ;  l : i < k + 1
    rw [nib, extend]; simp only [pow2_eq, pow_mul]
    --> ⊢ (∑ x ∈ range (k + 1), (if x = k then #({l ∈ range k | f l < f k}) else skip (#({l ∈ range k | f l < f k})) (nib (perm k (lehmer k f)) x)) * (2 ^ 4) ^ x) / 16 ^ i % 16 = #({l ∈ range (k + 1) | f l < f i})
    refine (digit_sum (fun j l => ?_) l).trans ?_
    --> j : ℕ;  l : j < k + 1
    --> ⊢ (if j = k then #({l ∈ range k | f l < f k}) else skip (#({l ∈ range k | f l < f k})) (nib (perm k (lehmer k f)) j)) < 2 ^ 4
    · have := r k; have := r j; have := b j; unfold skip; /-> this✝¹ : #({l ∈ range k | f l < f k}) ≤ k;  this✝ : #({l ∈ range k | f l < f j}) ≤ k;  this : j < k → nib (perm k (lehmer k f)) j = #({l ∈ range k | f l < f j})  ⊢ (if j = k then #({l ∈ range k | f l < f k}) else nib (perm k (lehmer k f)) j + if #({l ∈ range k | f l < f k}) ≤ nib (perm k (lehmer k f)) j then 1 else 0) < 2 ^ 4 -/ split_ifs <;> omega
    --> ⊢ (if i = k then #({l ∈ range k | f l < f k}) else skip (#({l ∈ range k | f l < f k})) (nib (perm k (lehmer k f)) i)) = #({l ∈ range (k + 1) | f l < f i})
    rw [card_filter _ (range (k + 1)), sum_range_succ, ← card_filter]
    --> ⊢ … = #({i_1 ∈ range k | f i_1 < f i}) + if f k < f i then 1 else 0
    obtain l | rfl := Nat.lt_succ_iff_lt_or_eq.1 l; swap; · simp
    --> l : i < k
    rw [if_neg l.ne, b i l, skip]
    --> ⊢ (#({l ∈ range k | f l < f i}) + if #({l ∈ range k | f l < f k}) ≤ #({l ∈ range k | f l < f i}) then 1 else 0) = …
    refine congrArg _ (if_congr ⟨fun e => ?_, fun e => by gcongr⟩ rfl rfl)
    --> e : #({l ∈ range k | f l < f k}) ≤ #({l ∈ range k | f l < f i})  ⊢ f k < f i
    refine (h k k.lt_succ_self i l).lt_or_gt.resolve_left fun g => e.not_gt (card_lt_card ((ssubset_iff_of_subset (by gcongr)).2 ⟨i, by simp [l, g]⟩))

theorem nodup_pairs (h : p < np (2 * n)) : (ends (und x (pairs n p))).Nodup ↔ Set.InjOn x (range (2 * n)) := by
  rw [ends_und, flat_pairs h, nodup_map_iff_injOn]

theorem crossings_eq : crossings n p m = ∑ i ∈ range n, (lane 1 m (nib (word n p) (2 * i)) + lane 1 m (nib (word n p) (2 * i + 1))) % 2 := by
  simp [crossings, lane]

variable [ck : Fact Checks]

theorem unpack_word (l : n ≤ 5) (h : p < np (2 * n)) : unpack n (word n p) = pairs n p := by
  induction n generalizing p with
  --> l : 0 ≤ 5;  h : p < np (2 * 0)  ⊢ unpack 0 (word 0 p) = pairs 0 p
  | zero => rfl
  | succ n ih =>
    --> ih : ∀ {p : ℕ}, n ≤ 5 → p < np (2 * n) → unpack n (word n p) = pairs n p;  l : n + 1 ≤ 5
    --> h : p < np (2 * (n + 1))  ⊢ unpack (n + 1) (word (n + 1) p) = pairs (n + 1) p
    have ⟨a, b, c⟩ := ck.1.2.1.1 n l p h
    --> a : nib (word (n + 1) p) 0 = p / np (2 * n);  b : nib (word (n + 1) p) 1 = 2 * n + 1
    --> c : ∀ i < 2 * n, nib (word (n + 1) p) (i + 2) = skip (p / np (2 * n)) (nib (word n (p % np (2 * n))) i) ∧ nib (word (n + 1) p) (i + 2) ≤ 2 * n
    rw [pairs, ← ih (by omega) (split_np (k := 2 * n) h).2]
    --> ⊢ unpack (n + 1) (word (n + 1) p) = (p / np (2 * n), 2 * n + 1) :: List.map (Prod.map (skip (p / np (2 * n))) (skip (p / np (2 * n)))) (unpack n (word n (p % np (2 * n))))
    simpa [unpack, List.range_succ_eq_map, a, b] using! fun i (_ : i < n) => And.intro (c (2 * i) (by omega)).1 (c (2 * i + 1) (by omega)).1

theorem Tally.und {T} (h : Tally n p c T) (hn : n ≤ 5) (hp : p < np (2 * n)) (l : Edges) (m : l.length = n)
    (e : ∀ a b, T a b = (und id l).count s(a, b)) (x : ℕ → V) : und (fun i => x (nib c i)) (pairs n p) = und x l := by
  refine und_eq (Multiset.eq_of_le_of_card_le (Multiset.le_iff_count.2 fun s => ?_) (by simp [m])) x
  --> s : Sym2 ℕ  ⊢ Multiset.count s (Res.und (nib c) (pairs n p)) ≤ Multiset.count s (Res.und id l)
  rw [← unpack_word hn hp]
  --> ⊢ Multiset.count s (Res.und (nib c) (unpack n (word n p))) ≤ Multiset.count s (Res.und id l)
  by_cases i : s ∈ Res.und (nib c) (unpack n (word n p)); swap; /-> i : s ∉ Res.und (nib c) (unpack n (word n p)) -/ · simp [i]
  --> i : s ∈ Res.und (nib c) (unpack n (word n p))
  simp only [Res.und, unpack, List.map_map, Multiset.mem_coe, List.mem_map, List.mem_range] at i
  --> i : ∃ a < n, ((fun e => s(nib c e.1, nib c e.2)) ∘ fun i => (nib (word n p) (2 * i), nib (word n p) (2 * i + 1))) a = s
  obtain ⟨i, l, rfl⟩ := i
  --> m : List.length l✝ = n;  e : ∀ (a b : ℕ), T a b = Multiset.count s(a, b) (Res.und id l✝);  i : ℕ
  --> l : i < n
  --> ⊢ Multiset.count (((fun e => s(nib c e.1, nib c e.2)) ∘ fun i => (nib (word n p) (2 * i), nib (word n p) (2 * i + 1))) i) … ≤ Multiset.count (((fun e => s(nib c e.1, nib c e.2)) ∘ fun i => (nib (word n p) (2 * i), nib (word n p) (2 * i + 1))) i) (Res.und id l✝)
  simpa only [e, tally_eq] using! h i l

theorem countP_crosses {C} (l : n ≤ 5) (h : p < np (2 * n)) (e : ∀ i < 2 * n, lane 1 m i = 0 ↔ x i ∈ C) :
    (und x (pairs n p)).countP (Crosses C) = crossings n p m := by
  simp only [← mem_range, ← mem_val (s := range _), ← flat_pairs h] at e
  --> e : ∀ i ∈ flat (pairs n p), lane 1 m i = 0 ↔ x i ∈ C
  rw [← unpack_word l h, unpack] at e ⊢; rw [crossings_eq]; generalize nib (word n p) = w at e ⊢; clear * - e
  --> w : ℕ → ℕ
  --> e : ∀ i ∈ flat (List.map (fun i => (w (2 * i), w (2 * i + 1))) (List.range n)), lane 1 m i = 0 ↔ x i ∈ C
  --> ⊢ Multiset.countP (Crosses C) (und x (List.map (fun i => (w (2 * i), w (2 * i + 1))) (List.range n))) = ∑ i ∈ range n, (lane 1 m (w (2 * i)) + lane 1 m (w (2 * i + 1))) % 2
  induction n with | zero => rfl | succ n ih => ?_
  --> ih : (∀ i ∈ flat (List.map (fun i => (w (2 * i), w (2 * i + 1))) (List.range n)), lane 1 m i = 0 ↔ x i ∈ C) → Multiset.countP (Crosses C) (und x (List.map (fun i => (w (2 * i), w (2 * i + 1))) (List.range n))) = ∑ i ∈ range n, (lane 1 m (w (2 * i)) + lane 1 m (w (2 * i + 1))) % 2
  --> e : ∀ i ∈ flat (List.map (fun i => (w (2 * i), w (2 * i + 1))) (List.range (n + 1))), lane 1 m i = 0 ↔ x i ∈ C
  --> ⊢ Multiset.countP (Crosses C) (und x (List.map … (List.range (n + 1)))) = ∑ i ∈ range (n + 1), …
  simp [List.range_succ, flat, or_imp, forall_and, -Multiset.cons_zero] at e
  --> e : (lane 1 m (w (2 * n)) = 0 ↔ x (w (2 * n)) ∈ C) ∧ (lane 1 m (w (2 * n + 1)) = 0 ↔ x (w (2 * n + 1)) ∈ C) ∧ ∀ x_1 ∈ ends (und id (List.map … (List.range n))), lane 1 m x_1 = 0 ↔ x x_1 ∈ C
  simp [List.range_succ, sum_range_succ, -Multiset.cons_zero, Multiset.countP_cons, ih e.2.2, crosses_iff, ← e.1, ← e.2.1, lane_one]; clear * -; /-> ⊢ (if m.testBit (w (2 * n)) = !m.testBit (w (2 * n + 1)) then 1 else 0) = ((m.testBit (w (2 * n))).toNat + (m.testBit (w (2 * n + 1))).toNat) % 2 -/ grind

theorem nth_spec (l : m < 1024) : Set.InjOn (nib (res_nth m)) (range (bits m)) ∧ ∀ a, m.testBit a ↔ ∃ i < bits m, nib (res_nth m) i = a := by
  have (a : ℕ) : ((range (bits m)).1.map (nib (res_nth m))).count a = (m.testBit a).toNat := by
    obtain r | r := lt_or_ge a 16
    --> r : a < 16
    · rw [← lane_one, ← (ck.1.2.1.2.1 m l a r).1, occurs, ← card_filter, Multiset.count_map]; /-> ⊢ (Multiset.filter (fun a_1 => a = nib (res_nth m) a_1) (range (bits m)).val).card = #({i ∈ range (bits m) | a = nib (res_nth m) i}) -/ rfl
    --> r : 16 ≤ a
    · simp [Nat.testBit_lt_two_pow (l.trans_le (le_trans (by decide) (Nat.pow_le_pow_right two_pos r))), fun w i => ((nib_lt w i).trans_le r).ne]
  refine ⟨nodup_map_iff_injOn.1 (Multiset.nodup_iff_count_le_one.2 fun a => this a ▸ Bool.toNat_le _), fun a => ?_⟩
  --> a : ℕ
  simpa using (this a ▸ Multiset.count_ne_zero : (m.testBit a).toNat ≠ 0 ↔ a ∈ (range (bits m)).1.map (nib (res_nth m)))

theorem nth_lt (l : k ≤ 10) (h : m < 2 ^ k) (r : i < bits m) : nib (res_nth m) i < k :=
  (Nat.pow_lt_pow_iff_right one_lt_two).1 ((Nat.ge_two_pow_of_testBit (((nth_spec (h.trans_le (Nat.pow_le_pow_right two_pos l))).2 _).2 ⟨i, r, rfl⟩)).trans_lt h)

theorem nth_full (l : m < 1024) (e : bits m = k) (b : k ≤ 10) (h : ∀ i < k, nib (res_nth m) i < k) (r : i < k) : nib (res_nth m) i = i := by
  subst e; /-> b : bits m ≤ 10;  h : ∀ i < bits m, nib (res_nth m) i < bits m;  r : i < bits m -/ exact (ck.1.2.1.2.1 m l i (by omega)).2.2.1 r (h _ (by omega))

theorem bits_compl (l : k ≤ 10) (h : m < 2 ^ k) : bits (2 ^ k - 1 - m) + bits m = k := by
  simpa [l, h] using (ck.1.2.1.2.1 m (h.trans_le (Nat.pow_le_pow_right two_pos l)) k (by omega)).2.1

theorem split_spec {h} (l : j + h < 5 ∧ 0 < h ∧ h < 4) (hm : m < 2 ^ (2 * (j + h + 1))) (b : bits m = 2 * h + 1) (hp : p < np (2 * (j + h + 1)))
    (e : splitAt (j + h + 1) (h + 1) m p % 2 ^ 16 = w) (hy : ∀ i < 2 * j + 1, y i = x (nib (res_nth (2 ^ (2 * (j + h + 1)) - 1 - m)) i)) :
    let q := w / width (h + 1); let r := w % width (h + 1); let z i := x (nib (res_nth m) i)
    q < np (2 * (j + 1)) ∧ if r < np (2 * (h + 1)) then ∃ a A, s(a, y (2 * j + 1)) ::ₘ A = und y (pairs (j + 1) q) ∧
      s(a, z (r / np (2 * h))) ::ₘ (A + und z (pairs (h + 1) r).tail) = und x (pairs (j + h + 1) p) else crossings (j + h + 1) p m ≠ 1 := by
  have k := ck.1.2.1.2.2.1 j (by omega) h (by omega) m (by rwa [pow2_eq]) l.2.1 l.2.2 b p hp
  simp only [e, pow2_eq] at k ⊢; generalize w / _ = q, w % _ = r, res_nth (_ - m) = τ at *
  --> q r τ : ℕ;  hy : ∀ i < 2 * j + 1, y i = x (nib τ i)
  --> k : q < np (2 * (j + 1)) ∧ if r < np (2 * (h + 1)) then Tally (j + h + 1) p 18364758544493064720 fun a b => tally j (word (j + 1) q / 256) τ a b + tally h (word (h + 1) r / 256) (res_nth m) a b + hit (nib τ (nib (word (j + 1) q) 0)) (nib (res_nth m) (nib (word (h + 1) r) 0)) a b else crossings (j + h + 1) p m ≠ 1
  --> ⊢ q < np (2 * (j + 1)) ∧ if r < np (2 * (h + 1)) then ∃ a A, … ∧ s(a, x (nib (res_nth m) (r / np (2 * h)))) ::ₘ (A + und (fun i => x (nib (res_nth m) i)) (List.tail (pairs (h + 1) r))) = und x (pairs (j + h + 1) p) else crossings (j + h + 1) p m ≠ 1
  refine ⟨k.1, ?_⟩; split_ifs at k ⊢ with c; swap; /-> c : ¬r < np (2 * (h + 1));  k : q < np (2 * (j + 1)) ∧ crossings (j + h + 1) p m ≠ 1  ⊢ crossings (j + h + 1) p m ≠ 1 -/ exact k.2
  --> c : r < np (2 * (h + 1));  k : q < np (2 * (j + 1)) ∧ …
  --> ⊢ ∃ a A, s(a, y (2 * j + 1)) ::ₘ A = und y (pairs (j + 1) q) ∧ s(a, x (nib (res_nth m) (r / np (2 * h)))) ::ₘ (A + und (fun i => x (nib (res_nth m) i)) (List.tail (pairs (h + 1) r))) = und x (pairs (j + h + 1) p)
  have ⟨a, b⟩ := List.cons.inj (unpack_succ ▸ unpack_word (by omega) k.1); have ⟨c, d⟩ := List.cons.inj (unpack_succ ▸ unpack_word (by omega) c)
  --> a : (nib (word (j + 1) q) 0, nib (word (j + 1) q) 1) = (q / np (2 * j), 2 * j + 1)
  --> b : unpack j (word (j + 1) q / 256) = List.map (Prod.map (skip (q / np (2 * j))) (skip (q / np (2 * j)))) (pairs j (q % np (2 * j)))
  --> c : (nib (word (h + 1) r) 0, nib (word (h + 1) r) 1) = (r / np (2 * h), 2 * h + 1)
  --> d : unpack h (word (h + 1) r / 256) = List.map (Prod.map (skip (r / np (2 * h))) (skip (r / np (2 * h)))) (pairs h (r % np (2 * h)))
  have ⟨u, v⟩ := split_np (k := 2 * j) k.1
  --> u : q / np (2 * j) ≤ 2 * j;  v : q % np (2 * j) < np (2 * j)
  refine ⟨_, _, (und_cons y (_, _) _).symm, .trans ?_ ((k.2.und l.1 hp ((nib τ (q / np (2 * j)), nib (res_nth m) (r / np (2 * h))) ::
    ((pairs (j + 1) q).tail.map (Prod.map (nib τ) (nib τ)) ++ (pairs (h + 1) r).tail.map (Prod.map (nib (res_nth m)) (nib (res_nth m))))) (by simp) ?_ x).symm.trans
    (und_pairs hp fun i r => congrArg x ((by decide : ∀ i < 10, nib 0xFEDCBA9876543210 i = i) i (by omega))))⟩
  --> ⊢ s(y (q / np (2 * j), 2 * j + 1).1, …) ::ₘ (und y (List.map (Prod.map (skip (q / np (2 * j))) (skip (q / np (2 * j)))) (pairs j (q % np (2 * j)))) + …) = und x ((nib τ (q / np (2 * j)), nib (res_nth m) (r / np (2 * h))) :: (List.map (Prod.map (nib τ) (nib τ)) (List.tail (pairs (j + 1) q)) ++ List.map (Prod.map (nib (res_nth m)) (nib (res_nth m))) (List.tail (pairs (h + 1) r))))
  · simp only [und_cons, und_append, und_map, pairs, List.tail_cons]
    rw [hy _ (Nat.lt_add_one_of_le u), und_pairs v fun i l => hy _ (by unfold skip; /-> i : ℕ;  l : i < 2 * j  ⊢ (i + if q / np (2 * j) ≤ i then 1 else 0) < 2 * j + 1 -/ split <;> omega)]
  · simp only [tally_eq, hit_eq, Prod.mk.inj a, b, Prod.mk.inj c, d, und_cons, und_append, und_map, pairs, List.tail_cons, id, Multiset.count_cons, Multiset.count_add, implies_true]

theorem desc_spec (h : flat l ≤ (range 10).1) (hj : l.length = j) (hc : c = (l.map fun e => res_code (16 * e.1 + e.2) % 65536).sum) (le : j ≤ 5) :
    Known j c ∧ und (nib (res_nth (maskOf j c))) (pairs j (desc j c).1) = und id l := by
  have m {j c l σ} (k : Known j c) (e : und σ (pairs j (desc j c).1) = und id l) i (h : i < 2 * j) : σ i ∈ flat l := by
    rw [flat, ← e, ends_und, flat_pairs k.2]; /-> ⊢ σ i ∈ Multiset.map σ (range (2 * j)).val -/ exact Multiset.mem_map_of_mem _ (mem_range.2 h)
  induction l generalizing j c with
  --> h : flat [] ≤ (range 10).val;  hj : [].length = j
  --> hc : c = (List.map (fun e => res_code (16 * e.1 + e.2) % 65536) []).sum
  --> ⊢ Known j c ∧ und (nib (res_nth (maskOf j c))) (pairs j (desc j c).1) = und id []
  | nil => subst hj hc; /-> le : [].length ≤ 5  ⊢ Known [].length (List.map (fun e => res_code (16 * e.1 + e.2) % 65536) []).sum ∧ und (nib (res_nth (maskOf [].length (List.map (fun e => res_code (16 * e.1 + e.2) % 65536) []).sum))) (pairs [].length (desc [].length (List.map (fun e => res_code (16 * e.1 + e.2) % 65536) []).sum).1) = und id [] -/ exact ⟨ck.1.2.1.2.2.2.1.1, rfl⟩
  | cons e l ih =>
    --> e : ℕ × ℕ;  l : List (ℕ × ℕ)
    --> ih : ∀ {c j : ℕ}, flat l ≤ (range 10).val → l.length = j → c = (List.map (fun e => res_code (16 * e.1 + e.2) % 65536) l).sum → j ≤ 5 → Known j c ∧ und (nib (res_nth (maskOf j c))) (pairs j (desc j c).1) = und id l
    --> h : flat (e :: l) ≤ (range 10).val;  hj : (e :: l).length = j
    --> hc : c = (List.map (fun e => res_code (16 * e.1 + e.2) % 65536) (e :: l)).sum
    --> ⊢ Known j c ∧ und (nib (res_nth (maskOf j c))) (pairs j (desc j c).1) = und id (e :: l)
    obtain rfl : l.length + 1 = j := hj
    --> ⊢ Known (l.length + 1) c ∧ und (nib (res_nth (maskOf (l.length + 1) c))) (pairs (l.length + 1) (desc (l.length + 1) c).1) = und id (e :: l)
    rw [List.map_cons, List.sum_cons] at hc; generalize List.sum (α := ℕ) _ = d at hc ih; subst hc
    --> d : ℕ;  ih : ∀ {c j : ℕ}, flat l ≤ (range 10).val → l.length = j → c = d → …
    --> ⊢ Known (l.length + 1) (res_code (16 * e.1 + e.2) % 65536 + d) ∧ und (nib (res_nth (maskOf (l.length + 1) (res_code (16 * e.1 + e.2) % 65536 + d)))) (pairs (l.length + 1) (desc (l.length + 1) (res_code (16 * e.1 + e.2) % 65536 + d)).1) = und id (e :: l)
    rw [flat_cons] at h
    --> h : e.1 ::ₘ e.2 ::ₘ flat l ≤ (range 10).val
    have ⟨k, u⟩ := ih (((Multiset.le_cons_self ..).trans (Multiset.le_cons_self ..)).trans h) rfl rfl (by omega)
    --> k : Known l.length d
    --> u : und (nib (res_nth (maskOf l.length d))) (pairs l.length (desc l.length d).1) = und id l
    have a := Multiset.nodup_of_le h (range _).2; have b := Multiset.subset_of_le h
    --> a : (e.1 ::ₘ e.2 ::ₘ flat l).Nodup;  b : e.1 ::ₘ e.2 ::ₘ flat l ⊆ (range 10).val
    simp at a b; replace m := m k u
    --> a : (¬e.1 = e.2 ∧ e.1 ∉ flat l) ∧ e.2 ∉ flat l ∧ (flat l).Nodup
    --> b : (e.1 = 9 ∨ e.1 = 8 ∨ e.1 = 7 ∨ e.1 = 6 ∨ e.1 = 5 ∨ e.1 = 4 ∨ e.1 = 3 ∨ e.1 = 2 ∨ e.1 = 1 ∨ e.1 = 0) ∧ (e.2 = 9 ∨ e.2 = 8 ∨ e.2 = 7 ∨ e.2 = 6 ∨ e.2 = 5 ∨ e.2 = 4 ∨ e.2 = 3 ∨ e.2 = 2 ∨ e.2 = 1 ∨ e.2 = 0) ∧ flat l ⊆ 9 ::ₘ 8 ::ₘ 7 ::ₘ 6 ::ₘ 5 ::ₘ 4 ::ₘ 3 ::ₘ 2 ::ₘ 1 ::ₘ {0}
    --> m : ∀ i < 2 * l.length, nib (res_nth (maskOf l.length d)) i ∈ flat l
    have ⟨z, t⟩ := ck.1.2.1.2.2.2.1.2 _ (by omega) d k.1 k
    --> z : bits (maskOf l.length d) = 2 * l.length
    --> t : ∀ a < 10, occurs (maskOf l.length d) a = 0 → ∀ b < 10, occurs (maskOf l.length d) b = 0 → a ≠ b → have d_1 := res_code (16 * a + b) % 65536 + d; Known (l.length + 1) d_1 ∧ Tally (l.length + 1) (desc (l.length + 1) d_1).1 (res_nth (maskOf (l.length + 1) d_1)) fun x y => tally l.length (word l.length (desc l.length d).1) (res_nth (maskOf l.length d)) x y + hit a b x y
    have ⟨K, t⟩ := t e.1 (by omega) (by simp [occurs]; clear t; grind) e.2 (by omega) (by simp [occurs]; clear t; grind) a.1.1
    --> K : Known (l.length + 1) (res_code (16 * e.1 + e.2) % 65536 + d)
    --> t : Tally (l.length + 1) (desc (l.length + 1) (res_code (16 * e.1 + e.2) % 65536 + d)).1 (res_nth (maskOf (l.length + 1) (res_code (16 * e.1 + e.2) % 65536 + d))) fun x y => … + hit e.1 e.2 x y
    exact ⟨K, t.und le K.2 (e :: l) rfl (by simp [tally_eq, unpack_word (by omega) k.2, u, hit_eq, Multiset.count_cons]) id⟩

def Acts (j : ℕ) (σ : ℕ → ℕ) (x : ℕ → V) (p q : ℕ) : Prop := q < np (2 * j) ∧ und x (pairs j q) = und (fun i => x (σ i)) (pairs j p)

theorem Shuffle.moved (s : Shuffle (2 * j) (nib c)) (l : j ≤ 5) (h : p < np (2 * j)) (x : ℕ → V) :
    Acts j (nib c) x p (moved j j p c % 2 ^ if j < 5 then 8 else 16) := by
  have f := flat_pairs h ▸ flat_map (l := pairs j p) (σ := nib c)
  --> f : flat (List.map (Prod.map (nib c) (nib c)) (pairs j p)) = Multiset.map (nib c) (range (2 * j)).val
  have m : ∀ a ∈ (range (2 * j)).1.map (nib c), a < 2 * j := Multiset.forall_mem_map_iff.2 fun i l => (s i (mem_range.1 l)).1
  have ⟨k, u⟩ := desc_spec (j := j) (c := codeOf j (word j p) c) (f.trans_le ((Multiset.le_iff_subset (nodup_map fun i l => (s i l).2)).2
    fun a i => mem_range.2 ((m a i).trans_le (by omega)))) (by simp) (by rw [← unpack_word l h, unpack, List.map_map, List.map_map]; rfl) l
  --> k : Known j (codeOf j (word j p) c)
  --> u : und (nib (res_nth (maskOf j (codeOf j (word j p) c)))) (pairs j (desc j (codeOf j (word j p) c)).1) = und id (List.map (Prod.map (nib c) (nib c)) (pairs j p))
  rw [Res.moved, Nat.mod_eq_of_lt (k.2.trans (by clear * - l; revert j; /-> ⊢ ∀ {j : ℕ}, j ≤ 5 → np (2 * j) < 2 ^ if j < 5 then 8 else 16 -/ decide))]
  --> ⊢ Acts j (nib c) x p (desc j (codeOf j (word j p) c)).1
  refine ⟨k.2, .trans (und_pairs k.2 fun i r => ?_) ((und_eq u x).trans (und_map ..))⟩
  --> i : ℕ;  r : i < 2 * j  ⊢ x i = x (nib (res_nth (maskOf j (codeOf j (word j p) c))) i)
  rw [← f, flat, ← u, ends_und, flat_pairs k.2] at m
  --> m : ∀ a ∈ Multiset.map (nib (res_nth (maskOf j (codeOf j (word j p) c)))) (range (2 * j)).val, a < 2 * j
  exact congrArg x (nth_full (m := maskOf ..) (Nat.mod_lt _ (by decide)) (ck.1.2.1.2.2.2.1.2 _ (by omega) _ k.1 k).1 (by omega) (by simpa using m) r).symm

theorem Shuffle.acted (s : Shuffle (2 * j) (nib (σ c))) (l : j ≤ 5) (h : p < np (2 * j)) (x : ℕ → V) (N) : Acts j (nib (σ c)) x p (acted j N σ c p) := by
  rw [Res.acted, packed_eq h, grid_eq h.step, Nat.mod_eq_of_lt h]; have m := s.moved l h x
  --> m : Acts j (nib (σ c)) x p (Res.moved j j p (σ c) % 2 ^ if j < 5 then 8 else 16)
  --> ⊢ Acts j (nib (σ c)) x p (if j = 1 then 0 else if j < 4 then Res.moved j j p (σ c) % 2 ^ 8 else Res.moved j j p (σ c) % 2 ^ if j < 5 then 8 else 16)
  split; swap; /-> h✝ : ¬j = 1  ⊢ Acts j (nib (σ c)) x p (if j < 4 then Res.moved j j p (σ c) % 2 ^ 8 else …) -/ · split; rwa [if_pos (by omega)] at m; /-> h✝ : ¬j < 4  ⊢ Acts j (nib (σ c)) x p (Res.moved j j p (σ c) % 2 ^ if j < 5 then 8 else 16) -/ exact m
  --> h✝ : j = 1  ⊢ Acts j (nib (σ c)) x p 0
  clear m
  subst j; obtain rfl := Nat.lt_one_iff.1 h
  --> s : Shuffle (2 * 1) (nib (σ c));  l : 1 ≤ 5;  h : 0 < np (2 * 1)  ⊢ Acts 1 (nib (σ c)) x 0 0
  have := (s 0 (by decide)).1; have ⟨_, a⟩ := s 1 (by decide); have := a 0 one_pos
  --> this✝ : nib (σ c) 0 < 2 * 1;  left✝ : nib (σ c) 1 < 2 * 1;  a : ∀ l < 1, nib (σ c) l ≠ nib (σ c) 1
  --> this : nib (σ c) 0 ≠ nib (σ c) 1
  simp [Acts, pairs, np]; /-> ⊢ x 0 = x (nib (σ c) 0) ∧ x 1 = x (nib (σ c) 1) ∨ x 0 = x (nib (σ c) 1) ∧ x 1 = x (nib (σ c) 0) -/ grind

theorem Shuffle.permuted (s : Shuffle (2 * j) (nib (perm (2 * j) c))) (l : j ≤ 5) (h : p < np (2 * j)) (hc : c < (2 * j)!) (x : ℕ → V) :
    Acts j (nib (perm (2 * j) c)) x p (permuted j c p) := by
  rw [Res.permuted, withLit]; split; /-> h✝ : j < 5  ⊢ Acts j (nib (perm (2 * j) c)) x p (Res.acted j (2 * j)! (perm (2 * j)) c p) -/ exact s.acted l h ..
  --> h✝ : ¬j < 5
  --> ⊢ Acts j (nib (perm (2 * j) c)) x p (Res.acted j 5760 stage (c / 720 + 720) (Res.acted j 5760 stage (c % 720) p))
  obtain rfl : j = 5 := by omega
  --> ⊢ Acts 5 (nib (perm (2 * 5) c)) x p (Res.acted 5 5760 stage (c / 720 + 720) (Res.acted 5 5760 stage (c % 720) p))
  have e := ck.1.2.1.2.2.2.2.1
  --> e : StageChecks
  have S c (l : c < 5760) : Shuffle (2 * 5) (nib (stage c)) := fun i r => (e c (by omega) i r).2 l
  change c < 3628800 at hc
  have a := (S (c % 720) (by omega)).acted l h (fun i => x (nib (stage (c / 720 + 720)) i)) 5760
  --> a : Acts 5 (nib (stage (c % 720))) (fun i => x (nib (stage (c / 720 + 720)) i)) p (Res.acted 5 5760 stage (c % 720) p)
  have b := (S (c / 720 + 720) (by omega)).acted l a.1 x 5760
  --> b : Acts 5 (nib (stage (c / 720 + 720))) x (Res.acted 5 5760 stage (c % 720) p) (Res.acted 5 5760 stage (c / 720 + 720) (Res.acted 5 5760 stage (c % 720) p))
  exact ⟨b.1, b.2.trans (a.2.trans (und_pairs h fun i l => congrArg x (e c hc i l).1))⟩

theorem _root_.MC.Perms.shuffle (P : Perms k σ f) : Shuffle k σ :=
  fun i l => ⟨(P i l).1, fun a r e => r.ne (by rw [← (P i l).2.2.2, ← e, (P a (r.trans l)).2.2.2])⟩

theorem Shuffle.congr (s : Shuffle k σ) (e : ∀ i < k, f i = σ i) : Shuffle k f := fun i l => by have := s i l; /-> this : σ i < k ∧ ∀ l < i, σ l ≠ σ i  ⊢ f i < k ∧ ∀ l < i, f l ≠ f i -/ grind

theorem transposed_spec (l : j ≤ 5) (h : p < np (2 * j)) (d : Set.InjOn x (range (2 * j))) (ha : a < 2 * j) (hb : b < 2 * j) :
    transposed j p a b < np (2 * j) ∧ und x (pairs j (transposed j p a b)) = swapped (x a) (x b) (und x (pairs j p)) := by
  have e i (r : i < 2 * j) : nib (transposition a b) i = swapNat a b i := by
    simp only [nib, transposition, pow2_eq, pow_mul]; /-> ⊢ (∑ x ∈ range 10, swapNat a b x * (2 ^ 4) ^ x) / 16 ^ i % 16 = swapNat a b i -/ exact digit_sum (by grind [swapNat]) (by omega)
  simp only [transposed, withLit, packed_eq hb, div_mod ha]
  --> ⊢ (moved j j p (transposition a b) % 2 ^ if j < 5 then 8 else 16) < np (2 * j) ∧ und x (pairs j (moved j j p (transposition a b) % 2 ^ if j < 5 then 8 else 16)) = …
  refine (((perms_swap ha hb).shuffle.congr e).moved l h x).imp_right (·.trans (.trans (und_pairs (y := fun i => Equiv.swap (x a) (x b) (x i)) h fun i r => ?_) ?_))
  --> x✝ : und x (pairs j (moved j j p (transposition a b) % 2 ^ if j < 5 then 8 else 16)) = und (fun i => x (nib (transposition a b) i)) (pairs j p)
  --> i : ℕ;  r : i < 2 * j  ⊢ x (nib (transposition a b) i) = (Equiv.swap (x a) (x b)) (x i)
  · simp [e i r, swapNat, Equiv.swap_apply_def, d.eq_iff, ha, hb, r, apply_ite x]
  --> x✝ : und x (pairs j (moved j j p (transposition a b) % 2 ^ if j < 5 then 8 else 16)) = und (fun i => x (nib (transposition a b) i)) (pairs j p)
  --> ⊢ und (fun i => (Equiv.swap (x a) (x b)) (x i)) (pairs j p) = swapped (x a) (x b) (und x (pairs j p))
  · simp only [swapped, und, Multiset.map_coe, List.map_map]; /-> ⊢ ↑(List.map (fun e => s((Equiv.swap (x a) (x b)) (x e.1), (Equiv.swap (x a) (x b)) (x e.2))) (pairs j p)) = ↑(List.map (Sym2.map ⇑(Equiv.swap (x a) (x b)) ∘ fun e => s(x e.1, x e.2)) (pairs j p)) -/ rfl

end MC.Res
end

section -- Res.Place
/-! Positions and the torus. -/

namespace MC.Res
open Dimer Finset Ex Tab
noncomputable section

def Within (r : ℤ) (d : Plane) : Prop := -r ≤ d.1 ∧ d.1 ≤ r ∧ -r ≤ d.2 ∧ d.2 ≤ r

def xy (P : ℕ) : Plane := (↑(P % 23) - 11, ↑(P / 23) - 11)

def Reach (s P : ℕ) : Prop := ∀ i < legs s, Short (xy P + pos s 0 - pos s i)

def stride (d : ℕ) : Plane := xy (nbr 264 d)

variable {d i s P Q : ℕ} {u v : Plane}

theorem xy_inj : xy P = xy Q ↔ P = Q := by simp only [xy, Prod.ext_iff]; /-> ⊢ ↑(P % 23) - 11 = ↑(Q % 23) - 11 ∧ ↑(P / 23) - 11 = ↑(Q / 23) - 11 ↔ P = Q -/ omega

theorem within_xy (h : P < 529) : Within 11 (xy P) := by simp only [xy, Within]; /-> ⊢ -11 ≤ ↑(P % 23) - 11 ∧ ↑(P % 23) - 11 ≤ 11 ∧ -11 ≤ ↑(P / 23) - 11 ∧ ↑(P / 23) - 11 ≤ 11 -/ omega

theorem short_xy (h : Short (xy P)) : 23 < P ∧ P < 512 := by simp only [xy, Short] at h; /-> h : -10 ≤ ↑(P % 23) - 11 ∧ ↑(P % 23) - 11 ≤ 10 ∧ -10 ≤ ↑(P / 23) - 11 ∧ ↑(P / 23) - 11 ≤ 10 -/ omega

theorem Within.mono (h : Within 10 u) : Within 11 u := by unfold Within at *; /-> h : -10 ≤ u.1 ∧ u.1 ≤ 10 ∧ -10 ≤ u.2 ∧ u.2 ≤ 10  ⊢ -11 ≤ u.1 ∧ u.1 ≤ 11 ∧ -11 ≤ u.2 ∧ u.2 ≤ 11 -/ omega

theorem Within.rel (h : Within 11 (xy P - xy Q)) : ∃ R < 529, P + 264 = R + Q ∧ xy P = xy R + xy Q := by
  refine ⟨P + 264 - Q, ?_⟩
  --> ⊢ P + 264 - Q < 529 ∧ P + 264 = P + 264 - Q + Q ∧ xy P = xy (P + 264 - Q) + xy Q
  simp only [xy, Within, Prod.ext_iff, Prod.mk_add_mk, Prod.mk_sub_mk] at *; /-> h : -11 ≤ ↑(P % 23) - 11 - (↑(Q % 23) - 11) ∧ ↑(P % 23) - 11 - (↑(Q % 23) - 11) ≤ 11 ∧ -11 ≤ ↑(P / 23) - 11 - (↑(Q / 23) - 11) ∧ ↑(P / 23) - 11 - (↑(Q / 23) - 11) ≤ 11  ⊢ P + 264 - Q < 529 ∧ P + 264 = P + 264 - Q + Q ∧ ↑(P % 23) - 11 = ↑((P + 264 - Q) % 23) - 11 + (↑(Q % 23) - 11) ∧ ↑(P / 23) - 11 = ↑((P + 264 - Q) / 23) - 11 + (↑(Q / 23) - 11) -/ omega

theorem wide_eq (P) : wide P = P % 23 + 256 * (P / 23) := by unfold wide; /-> ⊢ P + 233 * (P / 23) = P % 23 + 256 * (P / 23) -/ omega

theorem pl_wide (P) : pl (wide P) = xy P + (11, 11) := by simp only [xy, pl, wide_eq, Prod.ext_iff, Prod.mk_add_mk]; /-> ⊢ ↑(P % 23 + 256 * (P / 23)) % 256 = ↑(P % 23) - 11 + 11 ∧ ↑(P % 23 + 256 * (P / 23)) / 256 = ↑(P / 23) - 11 + 11 -/ omega

theorem short_stride : ∀ d < 4, Short (stride d) := by decide

theorem xy_nbr (h : Short (xy P)) (l : d < 5) : nbr P d < 529 ∧ xy (nbr P d) = xy P + stride d ∧ nbr P d + 1024 = nbr 1024 d + P := by
  simp only [xy, Short] at h; interval_cases d <;> simp [nbr, stride, xy] <;> omega

theorem land_spec {a b} (ha : a < 65536) (hb : b < 65536) (h : Short (xy P)) (o) : xy P + turn o (pl b) = turn o (pl a) ↔ P = land (line o a) (line o b) := by
  have : (turn o (pl a)).1 < (turn o (pl b)).1 + 256 ∧ (turn o (pl b)).1 < (turn o (pl a)).1 + 256 := by simp only [turn, pl]; split_ifs <;> dsimp <;> omega
  have := line_eq ha o; have := line_eq hb o; generalize line o = L, turn o (pl a) = u, turn o (pl b) = v, (2 ^ 20 : ℤ) = z at *
  --> L : ℕ → ℕ;  u v : ℤ × ℤ;  z : ℤ;  this✝¹ : u.1 < v.1 + 256 ∧ v.1 < u.1 + 256
  --> this✝ : ↑(L a) = lin u + z;  this : ↑(L b) = lin v + z  ⊢ xy P + v = u ↔ P = land (L a) (L b)
  obtain ⟨D, e, f⟩ : ∃ D, land (L a) (L b) = min (D % 272) 22 + 23 * min (D / 272) 22 ∧ D = 3003 + L a - L b := ⟨_, by rw [land, add_comm 3003], rfl⟩
  rw [e]; clear e ha hb; simp only [xy, Short] at h
  --> h : -10 ≤ ↑(P % 23) - 11 ∧ ↑(P % 23) - 11 ≤ 10 ∧ -10 ≤ ↑(P / 23) - 11 ∧ ↑(P / 23) - 11 ≤ 10
  --> ⊢ xy P + v = u ↔ P = min (D % 272) 22 + 23 * min (D / 272) 22
  trans D = 272 * (P / 23) + P % 23; swap; /-> ⊢ D = 272 * (P / 23) + P % 23 ↔ P = min (D % 272) 22 + 23 * min (D / 272) 22 -/ · clear * - h; grind
  --> ⊢ xy P + v = u ↔ D = 272 * (P / 23) + P % 23
  simp only [xy, lin, Prod.ext_iff, Prod.fst_add, Prod.snd_add] at *; /-> this✝ : ↑(L a) = u.1 + 272 * u.2 + z;  this : ↑(L b) = v.1 + 272 * v.2 + z  ⊢ ↑(P % 23) - 11 + v.1 = u.1 ∧ ↑(P / 23) - 11 + v.2 = u.2 ↔ D = 272 * (P / 23) + P % 23 -/ grind

theorem heading_iff (h : 23 < P) (l : d < 5) : heading P Q = d % 4 ∧ (P = Q ↔ d = 4) ↔ Q = nbr P d := by
  simp [heading, sum_range_succ, nbr]; /-> ⊢ 4 - (((((if Q = P + 1 then 4 else 0) + if Q = P + 23 then 3 else 0) + if Q = P - 1 then 2 else 0) + if Q = P - 23 then 1 else 0) + if Q = P then 4 else 0) = d % 4 ∧ (P = Q ↔ d = 4) ↔ Q = (P + if d = 0 then 24 else if d = 1 then 46 else if d = 2 then 22 else if d = 3 then 0 else 23) - 23 -/ interval_cases d <;> simp <;> split_ifs <;> simp <;> omega

section
variable [Fact ShapeChecks] (h : s < nShapes)
include h

theorem loc_eq (l : i < 10) : loc s i = locTab (10 * s + i) % 1024 := by rw [loc, sealed_eq, Nat.mod_eq_of_lt (h.trans (nShapes_lt.trans (by decide)))]

theorem xy_loc (l : i < legs s) : xy (loc s i) + pos s 0 = pos s i := by
  have a := pos_le h l; have b := pos_le h l.pos; have r := l.trans_le (legs_le s)
  --> a : 0 ≤ (pos s i).1 ∧ (pos s i).1 ≤ 10 ∧ 0 ≤ (pos s i).2 ∧ (pos s i).2 ≤ 10
  --> b : 0 ≤ (pos s 0).1 ∧ (pos s 0).1 ≤ 10 ∧ 0 ≤ (pos s 0).2 ∧ (pos s 0).2 ≤ 10;  r : i < 10
  simp only [loc_eq h r, locTab, div_mod r, if_pos l, xy, pos_eq, Prod.ext_iff, Prod.mk_add_mk] at a b ⊢; clear * - a b
  --> a : 0 ≤ ↑(nib (Src.xs s) i) ∧ ↑(nib (Src.xs s) i) ≤ 10 ∧ 0 ≤ ↑(nib (Src.ys s) i) ∧ ↑(nib (Src.ys s) i) ≤ 10
  --> b : 0 ≤ ↑(nib (Src.xs s) 0) ∧ ↑(nib (Src.xs s) 0) ≤ 10 ∧ 0 ≤ ↑(nib (Src.ys s) 0) ∧ ↑(nib (Src.ys s) 0) ≤ 10
  --> ⊢ ↑((nib (Src.xs s) i + 23 * nib (Src.ys s) i + 264 - (nib (Src.xs s) 0 + 23 * nib (Src.ys s) 0)) % 1024 % 23) - 11 + ↑(nib (Src.xs s) 0) = ↑(nib (Src.xs s) i) ∧ ↑((nib (Src.xs s) i + 23 * nib (Src.ys s) i + 264 - (nib (Src.xs s) 0 + 23 * nib (Src.ys s) 0)) % 1024 / 23) - 11 + ↑(nib (Src.ys s) 0) = ↑(nib (Src.ys s) i)
  rw [Nat.mod_eq_of_lt (b := 1024)] <;> omega

theorem reach_loc (l : i < legs s) : Reach s (loc s i) := fun _ r => xy_loc h l ▸ short_pos h l r

theorem Reaches.reach [ck : Fact Checks] (r : Reaches s P) : Reach s P := fun i l => by
  --> ⊢ Short (xy P + pos s 0 - pos s i)
  have := (ck.1.2.1.2.2.2.2.2 s h).1 i l
  --> this : have P := loc s i; have r := lane 8 (Res.reach s); P % 23 ≤ r 0 + 10 ∧ r 1 ≤ P % 23 + 10 ∧ P / 23 ≤ r 2 + 10 ∧ 11 ≤ P / 23
  rw [← xy_loc h l, add_sub_add_right_eq_sub]; simp only [Reaches, xy, Short, Prod.mk_sub_mk] at *; omega

end

theorem Reach.short (h : Reach s P) : Short (xy P) := by simpa using h 0 (legs_pos s)

variable [World] {x y : Pt}

def point (P : ℕ) : Pt := wrap (xy P)

abbrev leg (s i : ℕ) : Pt := wrap (pos s i)

def site (s P : ℕ) : Pt := point P + leg s 0

/-- One more than the leg at `x`, or 0. -/
def legNo (s : ℕ) (x : Pt) : ℕ := ∑ i ∈ range (legs s), if leg s i = x then i + 1 else 0

def Adj (x y : Pt) : Prop := ∃ i, y = x + dir i ∨ x = y + dir i
deriving Decidable

theorem Within.inj (h : Within 11 v) (s : Short u) : wrap u = wrap v ↔ u = v :=
  ⟨fun e => wrap_inj e (by have := MM_cases; simp only [Within, Short] at h s; omega), congrArg _⟩

theorem point_inj (h : Short (xy P)) (l : Q < 529) : point P = point Q ↔ P = Q := ((within_xy l).inj h).trans xy_inj

theorem Reach.inj (h : Reach s P) (l : Q < 529) : site s P = site s Q ↔ P = Q := (add_left_inj _).trans (point_inj h.short l)

omit [World] in
theorem Reach.lt (h : Reach s P) : P < 529 := (short_xy h.short).2.trans (by decide)

theorem Reach.nbr (h : Reach s P) (l : d < 5) : site s (nbr P d) = site s P + wrap (stride d) := by
  rw [site, point, (xy_nbr h.short l).2.1, map_add, add_right_comm]; /-> ⊢ wrap (xy P) + leg s 0 + wrap (stride d) = site s P + wrap (stride d) -/ rfl

theorem mem_suppOf : x ∈ suppOf s ↔ ∃ i < legs s, leg s i = x := by simp [suppOf, shape, -Prod.exists]

theorem adj_comm (x y) : Adj x y ↔ Adj y x := exists_congr fun _ => or_comm

theorem adj_iff : Adj x y ↔ ∃ d < 4, wrap (stride d) = y - x := by
  simp only [Adj, ← sub_eq_iff_eq_add', ← neg_sub y x]
  --> ⊢ (∃ i, y - x = dir i ∨ -(y - x) = dir i) ↔ ∃ d < 4, wrap (stride d) = y - x
  generalize y - x = z
  --> z : Pt  ⊢ (∃ i, z = dir i ∨ -z = dir i) ↔ ∃ d < 4, wrap (stride d) = z
  simp only [Nat.exists_lt_succ_right]; simp [stride, nbr, xy, wrap_apply, dir, neg_eq_iff_eq_neg]; /-> ⊢ (z = (1, 0) ∨ z = (-1, 0)) ∨ z = (0, 1) ∨ z = (0, -1) ↔ (((1, 0) = z ∨ (0, 1) = z) ∨ (-1, 0) = z) ∨ (0, -1) = z -/ grind

theorem adj_irrefl (x) : ¬Adj x x := by
  rw [adj_iff, sub_self, ← map_zero wrap]
  --> ⊢ ¬∃ d < 4, wrap (stride d) = wrap 0
  rintro ⟨d, l, e⟩; rw [(short_stride d l).wrap_inj short_zero] at e; revert d; /-> ⊢ ∀ d < 4, stride d = 0 → False -/ decide

@[simp] theorem adj_mov (o v) : Adj (mov o v x) (mov o v y) ↔ Adj x y := by
  have (o : ℕ) z : (∃ d < 4, wrap (stride d) = z) → ∃ d < 4, wrap (stride d) = turn o z := fun ⟨d, l, e⟩ =>
    ((by decide : ∀ o < 8, ∀ d < 4, ∃ e < 4, stride e = turn o (stride d)) _ (o.mod_lt (by decide)) d l).imp (by simp +contextual [e])
  rw [adj_iff, adj_iff, mov_apply, mov_apply, add_sub_add_right_eq_sub, ← turn_sub]
  --> ⊢ (∃ d < 4, wrap (stride d) = turn o (y - x)) ↔ ∃ d < 4, wrap (stride d) = y - x
  exact ⟨fun h => by simpa using this (inv8 o) _ h, this o _⟩

theorem sum_adj (f : Pt → ℝ) : ∑ y with Adj x y, f y = ∑ d ∈ range 4, f (x + wrap (stride d)) := by
  rw [← sum_image (injOn_range fun i l j r => ?_)]
  --> ⊢ ∑ y with Adj x y, f y = ∑ x ∈ image (fun d => x + wrap (stride d)) (range 4), f x
  · congr 1; ext; /-> ⊢ a✝ ∈ {y | Adj x y} ↔ a✝ ∈ image (fun d => x + wrap (stride d)) (range 4) -/ simp [adj_iff, eq_sub_iff_add_eq']
  --> i : ℕ;  l : i < 4;  j : ℕ;  r : j < i  ⊢ x + wrap (stride j) ≠ x + wrap (stride i)
  rw [Ne, add_right_inj, (short_stride j (r.trans l)).wrap_inj (short_stride i l)]; revert j; revert i; /-> ⊢ ∀ i < 4, ∀ j < i, ¬stride j = stride i -/ decide

variable [Fact TableChecks] (h : s < nShapes)
include h

theorem leg_inj (l : i < legs s) (r : d < legs s) : leg s i = leg s d ↔ i = d := (wrap_pos_inj h).eq_iff (mem_range.2 l) (mem_range.2 r)

theorem site_loc (l : i < legs s) : site s (loc s i) = leg s i := (map_add ..).symm.trans (congrArg wrap (xy_loc h l))

theorem legNo_cases (x) : x ∉ suppOf s ∧ legNo s x = 0 ∨ ∃ i < legs s, leg s i = x ∧ legNo s x = i + 1 := by
  by_cases m : x ∈ suppOf s; swap; /-> m : x ∉ suppOf s -/ exact .inl ⟨m, by simpa [legNo, mem_suppOf] using m⟩
  --> m : x ∈ suppOf s
  obtain ⟨i, l, rfl⟩ := mem_suppOf.1 m
  --> i : ℕ;  l : i < legs s;  m : leg s i ∈ suppOf s
  --> ⊢ leg s i ∉ suppOf s ∧ legNo s (leg s i) = 0 ∨ ∃ i_1 < legs s, leg s i_1 = leg s i ∧ legNo s (leg s i) = i_1 + 1
  exact .inr ⟨i, l, rfl, (sum_congr rfl fun _ r => if_congr (leg_inj h (mem_range.1 r) l) rfl rfl).trans (by simpa)⟩

theorem legNo_eq_zero : legNo s x = 0 ↔ x ∉ suppOf s := by simp [legNo, mem_suppOf]

theorem legNo_lt (x) : legNo s x < 16 := by have := legNo_cases h x; have := legs_le s; /-> this✝ : x ∉ suppOf s ∧ legNo s x = 0 ∨ ∃ i < legs s, leg s i = x ∧ legNo s x = i + 1;  this : legs s ≤ 10 -/ grind

theorem Reach.around (r : Reach s P) (l : d < 5) : nib (around s P) d = legNo s (site s P + wrap (stride d)) := by
  rw [← r.nbr l, ← digit_sum (fun d _ => legNo_lt h (site s (Res.nbr P d))) l]
  --> ⊢ nib (Res.around s P) d = (∑ j ∈ range 5, legNo s (site s (Res.nbr P j)) * 16 ^ j) / 16 ^ d % 16
  simp only [nib, Res.around, keep_eq, aroundTab, sumU_eq, legNo, sum_mul, P.mod_eq_of_lt (r.lt.trans (by decide : _ < 1024))]
  --> ⊢ (∑ i ∈ range 10, (∑ d ∈ range 5, if loc s i + (1024 - P) = Res.nbr 1024 d then 16 ^ d else 0) % 2 ^ 32 * (i + 1)) / 16 ^ d % 16 = (∑ j ∈ range 5, ∑ i ∈ range (legs s), (if leg s i = site s (Res.nbr P j) then i + 1 else 0) * 16 ^ j) / 16 ^ d % 16
  rw [sum_comm, ← sum_subset (range_mono (legs_le s)) fun i a b => ?_]; swap
  --> i : ℕ;  a : i ∈ range 10;  b : i ∉ range (legs s)
  --> ⊢ (∑ d ∈ range 5, if loc s i + (1024 - P) = Res.nbr 1024 d then 16 ^ d else 0) % 2 ^ 32 * (i + 1) = 0
  · simp only [mem_range] at a b; rw [sum_eq_zero fun d l => if_neg ?_]; /-> a : i < 10;  b : ¬i < legs s  ⊢ 0 % 2 ^ 32 * (i + 1) = 0 -/ simp
    --> l✝ : d✝ < 5;  a : i < 10;  b : ¬i < legs s;  l : d ∈ range 5
    --> ⊢ ¬loc s i + (1024 - P) = Res.nbr 1024 d
    have := r.lt; simp [loc_eq h a, locTab, div_mod a, b, Res.nbr]; /-> this : P < 529  ⊢ ¬1023 + (1024 - P) = (1024 + if d = 0 then 24 else if d = 1 then 46 else if d = 2 then 22 else if d = 3 then 0 else 23) - 23 -/ split_ifs <;> omega
  --> ⊢ (∑ x ∈ range (legs s), (∑ d ∈ range 5, if loc s x + (1024 - P) = Res.nbr 1024 d then 16 ^ d else 0) % 2 ^ 32 * (x + 1)) / 16 ^ d % 16 = (∑ y ∈ range (legs s), ∑ x ∈ range 5, (if leg s y = site s (Res.nbr P x) then y + 1 else 0) * 16 ^ x) / 16 ^ d % 16
  congr! 3 with i m; rw [mem_range] at m
  --> i : ℕ;  m : i < legs s
  --> ⊢ (∑ d ∈ range 5, if loc s i + (1024 - P) = Res.nbr 1024 d then 16 ^ d else 0) % 2 ^ 32 * (i + 1) = ∑ x ∈ range 5, (if leg s i = site s (Res.nbr P x) then i + 1 else 0) * 16 ^ x
  rw [Nat.mod_eq_of_lt ((sum_le_sum (g := (16 ^ ·)) (by grind)).trans_lt (by decide)), sum_mul]
  --> ⊢ ∑ i_1 ∈ range 5, (if loc s i + (1024 - P) = Res.nbr 1024 i_1 then 16 ^ i_1 else 0) * (i + 1) = …
  congr! 1 with d l; have ⟨a, _, b⟩ := xy_nbr r.short (mem_range.1 l); have := r.lt
  --> l✝ : d✝ < 5;  l : d ∈ range 5;  a : Res.nbr P d < 529;  left✝ : xy (Res.nbr P d) = xy P + stride d
  --> b : Res.nbr P d + 1024 = Res.nbr 1024 d + P;  this : P < 529
  --> ⊢ (if loc s i + (1024 - P) = Res.nbr 1024 d then 16 ^ d else 0) * (i + 1) = (if leg s i = site s (Res.nbr P d) then i + 1 else 0) * 16 ^ d
  simp only [← site_loc h m, (reach_loc h m).inj a, ite_zero_mul]; /-> ⊢ (if … then 16 ^ d * (i + 1) else 0) = if loc s i = Res.nbr P d then (i + 1) * 16 ^ d else 0 -/ exact if_congr (by omega) (mul_comm ..) rfl

theorem Reach.legAt (r : Reach s P) : nib (Res.around s P) 4 = legNo s (site s P) := by simp [r.around h, show stride 4 = 0 from rfl]

end
end MC.Res
end

section -- Res.Factor
/-! The main factor that a key stands for. -/

namespace MC.Res
open Numerics Dimer Finset Ex Tab
noncomputable section

variable {i m m' s : ℕ} {κ : Key}

theorem marked_classOf {p} [Decidable p] : classOf i p < 8 ∧ (Marked (classOf i p) ↔ p) := by
  rw [classOf]; have := i.mod_lt (y := 8) (by decide); generalize i % 8 = i at *
  --> this : i < 8
  --> ⊢ known 16 (nib 3689366629407395920) (i + if p then 8 else 0) < 8 ∧ (Marked (known 16 (nib 3689366629407395920) (i + if p then 8 else 0)) ↔ p)
  split <;> rename_i h <;> simp only [h] <;> revert i <;> decide

theorem Key.d_lt (κ : Key) : κ.d < 5 ∧ (κ.d = 4 ↔ ¬Marked κ.c) := by unfold d; split <;> simp [*]; /-> h✝ : Marked κ.c  ⊢ κ.z / 256 % 4 < 5 ∧ ¬κ.z / 256 % 4 = 4 -/ omega

theorem Key.Ok.sizes (h : κ.Ok) : legs κ.s = 2 * κ.n ∧ 0 < κ.n ∧ κ.n ≤ 5 ∧ κ.h ≤ κ.n ∧ κ.n < 5 + κ.h ∧ κ.h < 5 := by
  have a := isSize_legs κ.s; have ⟨b, c⟩ := h.2.1
  --> a : IsSize (legs κ.s);  b : known 8 (nib 303379762) κ.c ≤ κ.n;  c : κ.n < 5 + degree κ.c
  have := (by decide : ∀ c < 8, degree c ≤ known 8 (nib 0x12153532) c ∧ degree c < 5) κ.c (Nat.mod_lt _ (by decide))
  --> this : degree κ.c ≤ known 8 (nib 303379762) κ.c ∧ degree κ.c < 5
  unfold n Key.h at *; /-> b : known 8 (nib 303379762) κ.c ≤ legs κ.s / 2;  c : legs κ.s / 2 < 5 + degree κ.c  ⊢ legs κ.s = 2 * (legs κ.s / 2) ∧ 0 < legs κ.s / 2 ∧ legs κ.s / 2 ≤ 5 ∧ degree κ.c ≤ legs κ.s / 2 ∧ legs κ.s / 2 < 5 + degree κ.c ∧ degree κ.c < 5 -/ omega

theorem Key.Ok.mask_lt (h : κ.Ok) : κ.mask < 2 ^ legs κ.s := pow2_eq _ ▸ h.2.2.1

theorem Key.classes (κ : Key) : classOf κ.h (Marked κ.c) = κ.c ∧ (κ.h = 0 ↔ κ.c = 7) ∧ (κ.h = 0 → Marked κ.c) ∧ (κ.c < 5 ↔ 2 ≤ κ.h) := by
  have : κ.c < 8 := Nat.mod_lt _ (by decide)
  unfold h; generalize κ.c = c at *; revert c; /-> ⊢ ∀ c < 8, classOf (degree c) (Marked c) = c ∧ (degree c = 0 ↔ c = 7) ∧ (degree c = 0 → Marked c) ∧ (c < 5 ↔ 2 ≤ degree c) -/ decide

def Key.j (κ : Key) : ℕ := κ.n + 1 - κ.h

variable [World]

def Key.site (κ : Key) (i : ℕ) : Pt := Res.site κ.s (mainSite κ.s κ.σ κ.root κ.X κ.Y i)

def Key.C (κ : Key) : Finset Pt := (range (2 * κ.j)).image κ.site

def Key.x (κ : Key) : Pt := Res.site κ.s κ.X

def Key.y (κ : Key) : Pt := Res.site κ.s κ.Y

variable {C C' : Finset Pt} {x y : Pt}

def Spans (S C : Finset Pt) (x y : Pt) : Prop := x ∈ C ∧ y ∈ C ∧ C ⊆ insert x (insert y S)

def Parts (s m : ℕ) (C : Finset Pt) (x y : Pt) : Prop := m < 2 ^ legs s ∧ Spans (suppOf s) C x y ∧ ∀ l < legs s, lane 1 m l = 0 ↔ leg s l ∈ C.erase y

theorem Parts.unique (h : Parts s m C x y) (k : Parts s m' C' x y) : m = m' ↔ C = C' := by
  constructor <;> rintro rfl
  --> k : Parts s m C' x y  ⊢ C = C'
  · have {C C'} (h : Parts s m C x y) (k : Parts s m C' x y) : C ⊆ C' := fun z i => by
      --> h✝ : Parts s m C✝ x y;  k✝ : Parts s m C'✝ x y;  z : Pt;  i : z ∈ C  ⊢ z ∈ C'
      have := h.2.1.2.2 i; have := h.2.2; have := k.2.2; have ⟨_, _, _⟩ := k.2.1; /-> this✝¹ : z ∈ insert x (insert y (suppOf s));  this✝ : ∀ l < legs s, lane 1 m l = 0 ↔ leg s l ∈ C.erase y;  this : ∀ l < legs s, lane 1 m l = 0 ↔ leg s l ∈ C'.erase y;  left✝¹ : x ∈ C';  left✝ : y ∈ C';  right✝ : C' ⊆ insert x (insert y (suppOf s)) -/ grind [mem_suppOf]
    exact (this h k).antisymm (this k h)
  --> k : Parts s m' C x y  ⊢ m = m'
  rw [← m.mod_eq_of_lt h.1, ← m'.mod_eq_of_lt k.1]
  --> ⊢ m % 2 ^ legs s = m' % 2 ^ legs s
  exact Nat.eq_of_testBit_eq fun i => by have := h.2.2 i; have := k.2.2 i; simp only [lane_one, Nat.testBit_mod_two_pow] at *; /-> i : ℕ;  this✝ : i < legs s → ((m.testBit i).toNat = 0 ↔ leg s i ∈ C.erase y);  this : i < legs s → ((m'.testBit i).toNat = 0 ↔ leg s i ∈ C.erase y)  ⊢ (decide (i < legs s) && m.testBit i) = (decide (i < legs s) && m'.testBit i) -/ grind

variable [Fact TableChecks] [ck : Fact Checks]

namespace Key.Ok
variable (h : κ.Ok)
include h

theorem whole (l : κ.h < 2) : (∀ i < legs κ.s, nib κ.σ i = i) ∧ ∀ i, κ.mask.testBit i ↔ κ.h = 1 ∧ κ.slot = i := by
  have b := h.2.2.2.1
  --> b : bits κ.mask = 2 * κ.h - 1
  have t i : κ.mask.testBit i ↔ κ.h = 1 ∧ κ.slot = i := by
    have := (ck.1.2.1.2.1 κ.slot (by unfold slot; omega) 0 (by decide)).2.2.2 (Nat.mod_lt _ (by decide))
    --> this : bits (maskAt 1 κ.slot) = 1 → nib (res_nth (maskAt 1 κ.slot)) 0 = κ.slot
    rw [(nth_spec (m := κ.mask) (Nat.mod_lt _ (by decide))).2]; rw [mask] at b ⊢; /-> b : bits (maskAt κ.h κ.slot) = 2 * κ.h - 1  ⊢ (∃ i_1 < bits (maskAt κ.h κ.slot), nib (res_nth (maskAt κ.h κ.slot)) i_1 = i) ↔ κ.h = 1 ∧ κ.slot = i -/ interval_cases κ.h <;> simp [b, this]
  have p := Nat.sub_one_lt (legs κ.s).two_pow_pos.ne'
  --> p : 2 ^ legs κ.s - 1 < 2 ^ legs κ.s
  rw [σ, ite_eq_left_iff.2 fun n => Nat.zero_of_testBit_eq_false (by simp [← Bool.not_eq_true, t, n]), pow2_eq]
  --> ⊢ (∀ i < legs κ.s, nib (res_nth (2 ^ legs κ.s - 1 - 0)) i = i) ∧ …
  have e := bits_compl (legs_le κ.s) (Nat.two_pow_pos _); rw [Nat.eq_zero_of_add_eq_zero_left (bits_compl (Nat.zero_le _) Nat.one_pos)] at e
  --> e : bits (2 ^ legs κ.s - 1 - 0) + 0 = legs κ.s
  exact ⟨fun i => nth_full (p.trans_le (Nat.pow_le_pow_right two_pos (legs_le _))) e (legs_le _) fun _ r => nth_lt (legs_le _) p (r.trans_eq e.symm), t⟩

theorem enum : κ.root < 2 * κ.j ∧ Set.BijOn (nib κ.σ) {i | i < 2 * κ.j ∧ i ≠ κ.root ∧ i < legs κ.s} {l | l < legs κ.s ∧ ¬κ.mask.testBit l} := by
  have s := h.sizes; unfold root j
  --> s : legs κ.s = 2 * κ.n ∧ 0 < κ.n ∧ κ.n ≤ 5 ∧ κ.h ≤ κ.n ∧ κ.n < 5 + κ.h ∧ κ.h < 5
  --> ⊢ (if κ.h = 1 then κ.slot else 2 * (κ.n - κ.h) + 1) < 2 * (κ.n + 1 - κ.h) ∧ Set.BijOn (nib κ.σ) {i | i < 2 * (κ.n + 1 - κ.h) ∧ (i ≠ if κ.h = 1 then κ.slot else 2 * (κ.n - κ.h) + 1) ∧ i < legs κ.s} …
  obtain l | l := lt_or_ge κ.h 2
  --> l : κ.h < 2
  · have ⟨a, b⟩ := h.whole l
    --> a : ∀ i < legs κ.s, nib κ.σ i = i;  b : ∀ (i : ℕ), κ.mask.testBit i = true ↔ κ.h = 1 ∧ κ.slot = i
    have (e : κ.h = 1) := (Nat.pow_lt_pow_iff_right one_lt_two).1 ((Nat.ge_two_pow_of_testBit ((b _).2 ⟨e, rfl⟩)).trans_lt h.mask_lt)
    --> this : κ.h = 1 → κ.slot < legs κ.s
    refine ⟨by split <;> omega, .congr (f₁ := id) ?_ fun i m => (a i m.2.2).symm⟩
    --> ⊢ Set.BijOn id … …
    convert Set.bijOn_id _ using 3; rw [b]; /-> x✝ : ℕ  ⊢ x✝ < legs κ.s ∧ ¬(κ.h = 1 ∧ κ.slot = x✝) ↔ x✝ < 2 * (κ.n + 1 - κ.h) ∧ (x✝ ≠ …) ∧ x✝ < legs κ.s -/ split <;> omega
  --> l : 2 ≤ κ.h
  have c := bits_compl (legs_le _) h.mask_lt; rw [h.2.2.2.1] at c
  --> c : bits (2 ^ legs κ.s - 1 - κ.mask) + (2 * κ.h - 1) = legs κ.s
  have ⟨a, b⟩ := nth_spec (m := 2 ^ legs κ.s - 1 - κ.mask) (by have := Nat.pow_le_pow_right two_pos (legs_le κ.s); /-> this : 2 ^ legs κ.s ≤ 2 ^ 10  ⊢ 2 ^ legs κ.s - 1 - κ.mask < 1024 -/ omega)
  --> a : Set.InjOn (nib (res_nth (2 ^ legs κ.s - 1 - κ.mask))) ↑(range (bits (2 ^ legs κ.s - 1 - κ.mask)))
  --> b : ∀ (a : ℕ), (2 ^ legs κ.s - 1 - κ.mask).testBit a = true ↔ ∃ i < bits (2 ^ legs κ.s - 1 - κ.mask), nib (res_nth (2 ^ legs κ.s - 1 - κ.mask)) i = a
  rw [σ, pow2_eq, if_neg (by omega), if_neg (by omega)]
  --> ⊢ 2 * (κ.n - κ.h) + 1 < 2 * (κ.n + 1 - κ.h) ∧ Set.BijOn (nib (res_nth (2 ^ legs κ.s - 1 - κ.mask))) {i | i < 2 * (κ.n + 1 - κ.h) ∧ i ≠ 2 * (κ.n - κ.h) + 1 ∧ i < legs κ.s} …
  refine ⟨by omega, ?_⟩
  --> ⊢ Set.BijOn (nib (res_nth (2 ^ legs κ.s - 1 - κ.mask))) {i | i < 2 * (κ.n + 1 - κ.h) ∧ i ≠ 2 * (κ.n - κ.h) + 1 ∧ i < legs κ.s} {l | l < legs κ.s ∧ ¬κ.mask.testBit l = true}
  convert a.bijOn_image <;> ext i
  --> i : ℕ  ⊢ i ∈ … ↔ i ∈ ↑(range (bits (2 ^ legs κ.s - 1 - κ.mask)))
  · simp; /-> ⊢ i < 2 * (κ.n + 1 - κ.h) ∧ ¬i = 2 * (κ.n - κ.h) + 1 ∧ i < legs κ.s ↔ i < bits (2 ^ legs κ.s - 1 - κ.mask) -/ omega
  --> i : ℕ
  --> ⊢ i ∈ … ↔ i ∈ nib (res_nth (2 ^ legs κ.s - 1 - κ.mask)) '' ↑(range (bits (2 ^ legs κ.s - 1 - κ.mask)))
  · specialize b i; nth_rw 1 [Nat.sub_sub, add_comm, Nat.testBit_two_pow_sub_succ h.mask_lt] at b; /-> b : (decide (i < legs κ.s) && !κ.mask.testBit i) = true ↔ ∃ i_1 < bits (2 ^ legs κ.s - 1 - κ.mask), nib … i_1 = i -/ simpa using b

theorem reach : Reach κ.s κ.X ∧ Reach κ.s κ.Y := by
  obtain ⟨l, -, -, -, a, -, b⟩ := h
  --> l : κ.s < nShapes;  a : Reaches κ.s κ.Y
  --> b : Marked κ.c → Reaches κ.s κ.X ∧ getLane 1 (2 * κ.mask + 1) κ.legAt = 1 - κ.h
  refine ⟨Reaches.reach l ?_, a.reach l⟩
  --> ⊢ Reaches κ.s κ.X
  by_cases m : Marked κ.c; /-> m : Marked κ.c -/ exacts [(b m).1, by simpa [Y, d, m, nbr] using a]

theorem marked : κ.x = κ.y ↔ ¬Marked κ.c :=
  ((h.reach.1.inj h.reach.2.lt).trans ((heading_iff (short_xy h.reach.1.short).1 κ.d_lt.1).2 rfl).2).trans κ.d_lt.2

theorem y_eq : κ.y = κ.x + wrap (stride κ.d) := h.reach.1.nbr κ.d_lt.1

theorem adj (m : Marked κ.c) : Adj κ.x κ.y := adj_iff.2 ⟨κ.d, by have := κ.d_lt; grind, by rw [h.y_eq, add_sub_cancel_left]⟩

theorem tips : (∀ l < legs κ.s, Res.leg κ.s l = κ.y → 2 ≤ κ.h ∧ κ.mask.testBit l) ∧
    (Marked κ.c → if κ.h = 0 then κ.x ∉ suppOf κ.s else ∃ l < legs κ.s, Res.leg κ.s l = κ.x ∧ ¬κ.mask.testBit l) := by
  have g m l (r : l < legs κ.s) : getLane 1 (2 * m + 1) (l + 1) = (m.testBit l).toNat := by
    rw [getLane, lanes_lit.1, Nat.mod_eq_of_lt (by have := legs_le κ.s; omega), lane_one, Nat.testBit_succ, (div_mod one_lt_two m).1]
  have ⟨a, b⟩ := h.2.2.2.2.2
  --> a : have l := nib (around κ.s κ.Y) 4; getLane 1 (if κ.h < 2 then 1 else 2 * κ.mask + 1) l = 1
  --> b : Marked κ.c → Reaches κ.s κ.X ∧ getLane 1 (2 * κ.mask + 1) κ.legAt = 1 - κ.h
  refine ⟨fun l r e => ?_, fun m => ?_⟩
  --> l : ℕ;  r : l < legs κ.s;  e : Res.leg κ.s l = κ.y  ⊢ 2 ≤ κ.h ∧ κ.mask.testBit l = true
  · obtain ⟨i, p, f, n⟩ := (legNo_cases h.1 κ.y).resolve_left (·.1 (mem_suppOf.2 ⟨l, r, e⟩))
    --> i : ℕ;  p : i < legs κ.s;  f : Res.leg κ.s i = κ.y;  n : legNo κ.s κ.y = i + 1
    obtain rfl := (leg_inj h.1 r p).1 (e.trans f.symm)
    --> p : l < legs κ.s;  f : Res.leg κ.s l = κ.y;  n : legNo κ.s κ.y = l + 1
    rw [h.reach.2.legAt h.1, ← y, n] at a; have := g 0 l r; have := g κ.mask l r; clear b g; /-> a : have l := l + 1; getLane 1 (if κ.h < 2 then 1 else 2 * κ.mask + 1) l = 1;  this✝ : getLane 1 (2 * 0 + 1) (l + 1) = (Nat.testBit 0 l).toNat;  this : getLane 1 (2 * κ.mask + 1) (l + 1) = (κ.mask.testBit l).toNat -/ grind
  --> m : Marked κ.c
  --> ⊢ if κ.h = 0 then κ.x ∉ suppOf κ.s else ∃ l < legs κ.s, Res.leg κ.s l = κ.x ∧ ¬κ.mask.testBit l = true
  replace b := (b m).2; rw [legAt, if_pos m, h.reach.1.legAt h.1, ← x] at b
  --> b : getLane 1 (2 * κ.mask + 1) (legNo κ.s κ.x) = 1 - κ.h
  obtain ⟨n, e⟩ | ⟨l, r, f, e⟩ := legNo_cases h.1 κ.x <;> rw [e] at b
  --> b : getLane 1 (2 * κ.mask + 1) 0 = 1 - κ.h;  n : κ.x ∉ suppOf κ.s;  e : legNo κ.s κ.x = 0
  · rwa [if_pos (by simp [getLane, lane] at b; /-> b : 1 = 1 - κ.h  ⊢ κ.h = 0 -/ omega)]
  --> l : ℕ;  b : getLane 1 (2 * κ.mask + 1) (l + 1) = 1 - κ.h;  r : l < legs κ.s;  f : Res.leg κ.s l = κ.x
  --> e : legNo κ.s κ.x = l + 1
  rw [g _ l r] at b
  --> b : (κ.mask.testBit l).toNat = 1 - κ.h
  have n : κ.h ≠ 0 := fun n => by simp [n, (h.whole (by omega)).2] at b
  rw [if_neg n]; /-> ⊢ ∃ l < legs κ.s, Res.leg κ.s l = κ.x ∧ ¬κ.mask.testBit l = true -/ exact ⟨l, r, f, by clear * - b n; /-> ⊢ ¬κ.mask.testBit l = true -/ grind⟩

theorem site (l : i < 2 * κ.j) : Reach κ.s (mainSite κ.s κ.σ κ.root κ.X κ.Y i) ∧
    κ.site i = if i = κ.root then κ.y else if i < legs κ.s then Res.leg κ.s (nib κ.σ i) else κ.x := by
  have {P z} (r : Reach κ.s P) (e : Res.site κ.s P = z) : Reach κ.s (P % 512) ∧ Res.site κ.s (P % 512) = z := by rw [P.mod_eq_of_lt (short_xy r.short).2]; /-> ⊢ Reach κ.s P ∧ Res.site κ.s P = z -/ exact ⟨r, e⟩
  rw [Key.site, mainSite, ifEq]; split_ifs with a b
  --> a : i = κ.root  ⊢ Reach κ.s (κ.Y % 512) ∧ Res.site κ.s (κ.Y % 512) = κ.y
  exacts [this h.reach.2 rfl, have r := (h.enum.2.1 ⟨l, a, b⟩).1
    (min_eq_left (Nat.le_of_lt_succ (r.trans_le (legs_le _)))).symm ▸ this (reach_loc h.1 r) (site_loc h.1 r), this h.reach.1 rfl]

theorem spec : Set.InjOn κ.site (range (2 * κ.j)) ∧ Parts κ.s κ.mask κ.C κ.x κ.y := by
  have ⟨r, a, b, c⟩ := h.enum; have ⟨y, x⟩ := h.tips; have e i l := (h.site (i := i) l).2
  --> r : κ.root < 2 * κ.j
  --> a : Set.MapsTo (nib κ.σ) {i | i < 2 * κ.j ∧ i ≠ κ.root ∧ i < legs κ.s} {l | l < legs κ.s ∧ ¬κ.mask.testBit l = true}
  --> b : Set.InjOn (nib κ.σ) {i | i < 2 * κ.j ∧ i ≠ κ.root ∧ i < legs κ.s}
  --> c : Set.SurjOn (nib κ.σ) {i | i < 2 * κ.j ∧ i ≠ κ.root ∧ i < legs κ.s} {l | l < legs κ.s ∧ ¬κ.mask.testBit l = true}
  --> y : ∀ l < legs κ.s, Res.leg κ.s l = κ.y → 2 ≤ κ.h ∧ κ.mask.testBit l = true
  --> x : Marked κ.c → if κ.h = 0 then κ.x ∉ suppOf κ.s else ∃ l < legs κ.s, Res.leg κ.s l = κ.x ∧ ¬κ.mask.testBit l = true
  --> e : ∀ i < 2 * κ.j, κ.site i = if i = κ.root then κ.y else if i < legs κ.s then Res.leg κ.s (nib κ.σ i) else κ.x
  have inj i j := leg_inj (i := i) (d := j) h.1
  --> inj : ∀ (i j : ℕ), i < legs κ.s → j < legs κ.s → (Res.leg κ.s i = Res.leg κ.s j ↔ i = j)
  have z i (_ : i < 2 * κ.j) (_ : ¬i < legs κ.s) (n : i ≠ κ.root) : i = legs κ.s ∧ κ.x ≠ κ.y ∧ ∀ l < legs κ.s, Res.leg κ.s l ≠ κ.x := by
    have ⟨a, b⟩ : i = legs κ.s ∧ κ.h = 0 := by have := h.sizes; unfold root j at *; split at n <;> omega
    have m := κ.classes.2.2.1 b
    --> m : Marked κ.c
    simpa [a, b, h.marked, m, mem_suppOf] using x
  have m l (r : l < legs κ.s) (t : ¬κ.mask.testBit l) : Res.leg κ.s l ∈ κ.C := by
    obtain ⟨i, ⟨p, q⟩, rfl⟩ := c ⟨r, t⟩; /-> i : ℕ;  p : i < 2 * κ.j;  q : i ≠ κ.root ∧ i < legs κ.s;  r : nib κ.σ i < legs κ.s;  t : ¬κ.mask.testBit (nib κ.σ i) = true  ⊢ Res.leg κ.s (nib κ.σ i) ∈ κ.C -/ exact mem_image.2 ⟨i, mem_range.2 p, by simp [e i p, q]⟩
  have Y : κ.y ∈ κ.C := mem_image.2 ⟨_, mem_range.2 r, by simp [e _ r]⟩
  simp only [Set.MapsTo, Set.InjOn, Set.mem_setOf] at a b
  --> a : ∀ ⦃x : ℕ⦄, x < 2 * κ.j ∧ x ≠ κ.root ∧ x < legs κ.s → nib κ.σ x < legs κ.s ∧ ¬κ.mask.testBit (nib κ.σ x) = true
  --> b : ∀ ⦃x₁ : ℕ⦄, x₁ < 2 * κ.j ∧ x₁ ≠ κ.root ∧ x₁ < legs κ.s → ∀ ⦃x₂ : ℕ⦄, x₂ < 2 * κ.j ∧ x₂ ≠ κ.root ∧ x₂ < legs κ.s → nib κ.σ x₁ = nib κ.σ x₂ → x₁ = x₂
  refine ⟨injOn_range fun i l j r => ?_, h.mask_lt, ⟨?_, Y, image_subset_iff.2 fun i l => ?_⟩, fun l r => ?_⟩
  --> i : ℕ;  l : i < 2 * κ.j;  j : ℕ;  r : j < i  ⊢ κ.site j ≠ κ.site i
  · clear * - a b y e inj z l r; have := @a i; have := @a j; have := @b i; rw [e i l, e j (r.trans l)]; clear a b e; split_ifs <;> grind
  --> ⊢ κ.x ∈ κ.C
  · by_cases M : Marked κ.c; swap; /-> M : ¬Marked κ.c -/ rwa [h.marked.2 M]
    --> M : Marked κ.c
    specialize x M; split_ifs at x with n; swap; /-> n : ¬κ.h = 0;  x : ∃ l < legs κ.s, Res.leg κ.s l = κ.x ∧ ¬κ.mask.testBit l = true -/ exact have ⟨l, r, e, t⟩ := x; e ▸ m l r t
    --> n : κ.h = 0;  x : κ.x ∉ suppOf κ.s
    have l : legs κ.s < 2 * κ.j := by simp [h.sizes, j, n]
    exact mem_image.2 ⟨_, mem_range.2 l, by rw [e _ l]; /-> ⊢ (if legs κ.s = κ.root then κ.y else if legs κ.s < legs κ.s then Res.leg κ.s (nib κ.σ (legs κ.s)) else κ.x) = κ.x -/ simp [root, n, h.sizes]⟩
  --> i : ℕ;  l : i ∈ range (2 * κ.j)  ⊢ κ.site i ∈ insert κ.x (insert κ.y (suppOf κ.s))
  · rw [mem_range] at l; rw [e i l]; split_ifs with p q <;> simp; /-> l : i < 2 * κ.j;  p : ¬i = κ.root;  q : i < legs κ.s  ⊢ Res.leg κ.s (nib κ.σ i) = κ.x ∨ Res.leg κ.s (nib κ.σ i) = κ.y ∨ Res.leg κ.s (nib κ.σ i) ∈ suppOf κ.s -/ exact .inr (.inr (mem_suppOf.2 ⟨_, (a ⟨l, p, q⟩).1, rfl⟩))
  --> l : ℕ;  r : l < legs κ.s  ⊢ lane 1 κ.mask l = 0 ↔ Res.leg κ.s l ∈ κ.C.erase κ.y
  rw [lane_one, Bool.toNat_eq_zero, ← Bool.not_eq_true, mem_erase]
  --> ⊢ ¬κ.mask.testBit l = true ↔ Res.leg κ.s l ≠ κ.y ∧ Res.leg κ.s l ∈ κ.C
  refine ⟨fun t => ⟨fun e => t (y l r e).2, m l r t⟩, fun ⟨n, m⟩ => ?_⟩
  --> x✝ : Res.leg κ.s l ≠ κ.y ∧ Res.leg κ.s l ∈ κ.C;  n : Res.leg κ.s l ≠ κ.y;  m : Res.leg κ.s l ∈ κ.C
  --> ⊢ ¬κ.mask.testBit l = true
  have ⟨i, p, f⟩ := mem_image.1 m
  --> i : ℕ;  p : i ∈ range (2 * κ.j);  f : κ.site i = Res.leg κ.s l
  rw [mem_range] at p; rw [e i p] at f; specialize @a i; specialize z i p; clear * - a z p f n r inj; /-> z : ¬i < legs κ.s → i ≠ κ.root → i = legs κ.s ∧ κ.x ≠ κ.y ∧ ∀ l < legs κ.s, Res.leg κ.s l ≠ κ.x;  a : i < 2 * κ.j ∧ i ≠ κ.root ∧ i < legs κ.s → nib κ.σ i < legs κ.s ∧ ¬κ.mask.testBit (nib κ.σ i) = true;  p : i < 2 * κ.j;  f : (if i = κ.root then κ.y else if i < legs κ.s then Res.leg κ.s (nib κ.σ i) else κ.x) = Res.leg κ.s l -/ grind

theorem cases : #κ.C = 2 * κ.j ∧ κ.C ≠ suppOf κ.s ∧ (κ.y ∈ suppOf κ.s → 2 ≤ κ.h) ∧ (Marked κ.c → (κ.x ∈ suppOf κ.s ↔ κ.h ≠ 0)) := by
  have a : #κ.C = 2 * κ.j := (card_image_of_injOn h.spec.1).trans (card_range _)
  have b (m : κ.y ∈ suppOf κ.s) : 2 ≤ κ.h := have ⟨l, r, e⟩ := mem_suppOf.1 m; (h.tips.1 l r e).1
  refine ⟨a, fun e => ?_, b, fun m => by have := h.tips.2 m; /-> m : Marked κ.c;  this : if κ.h = 0 then κ.x ∉ suppOf κ.s else ∃ l < legs κ.s, Res.leg κ.s l = κ.x ∧ ¬κ.mask.testBit l = true  ⊢ κ.x ∈ suppOf κ.s ↔ κ.h ≠ 0 -/ grind [mem_suppOf]⟩
  --> e : κ.C = suppOf κ.s  ⊢ False
  rw [e, card_suppOf h.1, j] at a; have := b (e ▸ h.spec.2.2.1.2.1); have := h.sizes; /-> a : legs κ.s = 2 * (κ.n + 1 - κ.h);  this✝ : 2 ≤ κ.h;  this : legs κ.s = 2 * κ.n ∧ 0 < κ.n ∧ κ.n ≤ 5 ∧ κ.h ≤ κ.n ∧ κ.n < 5 + κ.h ∧ κ.h < 5 -/ omega

theorem legAt : κ.legAt = legNo κ.s κ.x := .trans (by simp +contextual [Key.legAt, Y, d, nbr]) (h.reach.1.legAt h.1)

theorem ticket : κ.ticket = ticketFor κ.n κ.s κ.mask κ.X κ.Y (legNo κ.s κ.x) := by
  have ⟨a, b⟩ := (heading_iff (Q := κ.Y) (short_xy h.reach.1.short).1 κ.d_lt.1).2 rfl
  --> a : heading κ.X κ.Y = κ.d % 4;  b : κ.X = κ.Y ↔ κ.d = 4
  simp only [ticketFor, Ne, a, b, κ.d_lt, not_not, h.2.2.2.1, show (2 * κ.h - 1 + 1) / 2 = κ.h by omega, κ.classes.1, Key.ticket, h.legAt]

end Key.Ok
end
end MC.Res
end

section -- Res.Listed
/-! The set bits are the items, and the items of a shape are its listed factors. -/

namespace MC.Res
open Numerics Dimer Finset Ex Tab
noncomputable section

attribute [local irreducible] start item address ticket bitmap head keyAt nWords

variable {a b c d i k l m n o s u ℓ X Y : ℕ} {κ : Key}

def bitRank (b : ℕ) : ℕ := b.count (member ·)

def list (s c : ℕ) : Finset ℕ := Ico (start (nShapes * c + s)) (start (nShapes * c + s + 1))

theorem start_eq : start ℓ = bitRank (64 * (head ℓ / 2 ^ 22)) := by simp only [start, rankAt_eq, bitRank, member, decide_eq_true_eq]

theorem column_inj (e : column n c m d = column n c a b) (l : column n c m d < 2048) : m = a ∧ d = b := by
  have {m d} (l : column n c m d < 2048) : let G := 8 * param (5 * c + n - 1) 0; maskAt (degree c) (column n c m d % G) = m ∧ column n c m d / G = d := by
    rw [column] at l ⊢; split_ifs at l ⊢ with h; simp only [div_mod h.1, h.2, and_self]; /-> h : ¬(slotOf m < 8 * param (5 * c + n - 1) 0 ∧ maskAt (degree c) (slotOf m) = m);  l : 2048 < 2048  ⊢ have G := 8 * param (5 * c + n - 1) 0; maskAt (degree c) (2048 % G) = m ∧ 2048 / G = d -/ omega
  have := And.intro (this l) (this (e ▸ l)); /-> this : (let G := 8 * param (5 * c + n - 1) 0; …) ∧ let G := 8 * param (5 * c + n - 1) 0; maskAt (degree c) (column n c a b % G) = a ∧ column n c a b / G = b -/ grind

theorem exists_perms [Fact ShapeChecks] {c : ℕ → ℕ} {v} (h : s < nShapes) (hk : legs s = k) (hc : ∀ i < k, c i < 65536)
    (e : (shape s).image (mov o v) = (range k).image fun i => pl (c i)) : ∃ τ, Perms k (order k (inv8 o) c) τ := by
  have σ i := order_spec (i := i) h hk hc e; generalize order k _ c = f at σ ⊢; subst hk
  --> f : ℕ → ℕ;  hc : ∀ i < legs s, c i < 65536
  --> e : image (⇑(mov o v)) (shape s) = image (fun i => pl (c i)) (range (legs s))
  --> σ : ∀ i < legs s, f i < legs s ∧ (mov o v) (pos s (f i)) = pl (c i)  ⊢ ∃ τ, Perms (legs s) f τ
  have (l : ℕ) (r : l < legs s) : ∃ i < legs s, f i = l := by
    have ⟨i, m, g⟩ := mem_image.1 (e.le (mem_image_of_mem _ (mem_image_of_mem _ (mem_range.2 r))))
    --> i : ℕ;  m : i ∈ range (legs s);  g : pl (c i) = (mov o v) (pos s l)
    rw [mem_range] at m; /-> m : i < legs s -/ exact ⟨i, m, (pos_inj h (σ i m).1 r).1 ((mov o v).injective ((σ i m).2.trans g))⟩
  choose! τ a b using this
  --> τ : ℕ → ℕ;  a : ∀ l < legs s, τ l < legs s;  b : ∀ l < legs s, f (τ l) = l
  refine ⟨τ, fun i l => have p := (σ i l).1; ⟨p, a i l, b i l, card_image_iff.1 (e ▸ (card_image_of_injective _ (mov o v).injective).trans ((card_shape h).trans (card_range _).symm))
    (mem_range.2 (a _ p)) (mem_range.2 l) ((σ _ (a _ p)).2.symm.trans (by rw [b _ p, (σ i l).2]))⟩⟩

variable [Fact TableChecks] [ck : Fact Checks]

theorem head_eq : head ℓ / 2 ^ 22 = Select.words.start ℓ := by rw [head, ck.1.1, if_neg Bool.false_ne_true, headTab]; /-> ⊢ (2 ^ 22 * Select.words.start ℓ + Select.plan ℓ % 2 ^ 22) / 2 ^ 22 = Select.words.start ℓ -/ exact (div_mod (Nat.mod_lt _ (by decide)) _).1

theorem start_mono : Monotone start := fun a b l => by
  --> ⊢ start a ≤ start b
  simp only [start_eq, head_eq, Select.words, jagged_start]; /-> ⊢ bitRank (64 * ∑ ℓ ∈ range a, (Select.sites ℓ * (Select.plan ℓ / 2 ^ 14 % 256) + 7) / 8) ≤ bitRank (64 * ∑ ℓ ∈ range b, (Select.sites ℓ * (Select.plan ℓ / 2 ^ 14 % 256) + 7) / 8) -/ exact Nat.count_monotone _ (Nat.mul_le_mul_left _ (sum_le_sum_of_subset (range_mono l)))

theorem address_spec (h : s < nShapes) (hc : c < 8) (hX : X < 529) (hl : l < 16) (e : address (ticket u (nShapes * c + s) X l) = b) (m : member b) :
    let H := head (nShapes * c + s); let G := 8 * (H / 2 ^ 14 % 256); let w := H / 512 % 32; let t := b - 64 * (H / 2 ^ 22)
    bitRank b ∈ list s c ∧ u < 2048 ∧ t % G = u ∧ H % 512 + (23 * (t / G / w) + t / G % w) = ifEq (H % 512) 1 l X := by
  have r : nShapes * c + s < 2 ^ 32 := (mul_add_lt hc h).trans (by have := nShapes_lt; /-> this : nShapes < 2 ^ 23  ⊢ nShapes * 8 < 2 ^ 32 -/ omega)
  rw [address, inlined_eq, ticket, sealed_eq] at e
  simp only [div_mod hl, div_mod (hX.trans (by decide : _ < 1024)), div_mod r, list, start_eq] at e ⊢
  generalize ifEq _ 1 l X = Z, head (_ + 1) / _ = E at e ⊢; generalize head _ = H at e ⊢
  --> Z E H : ℕ
  --> e : ifEq (H % 512 - Z + ((Z - H % 512) % 23 + 1 - H / 512 % 32) + (u + 1 - 8 * (H / 2 ^ 14 % 256)) + (64 * (H / 2 ^ 22) + (8 * (H / 2 ^ 14 % 256) * (H / 512 % 32 * ((Z - H % 512) / 23) + (Z - H % 512) % 23) + u) + 1 - 64 * E)) 0 (64 * (H / 2 ^ 22) + (8 * (H / 2 ^ 14 % 256) * (H / 512 % 32 * ((Z - H % 512) / 23) + (Z - H % 512) % 23) + u)) (64 * nWords) = b
  --> ⊢ bitRank b ∈ Ico (bitRank (64 * (H / 2 ^ 22))) (bitRank (64 * E)) ∧ u < 2048 ∧ (b - 64 * (H / 2 ^ 22)) % (8 * (H / 2 ^ 14 % 256)) = u ∧ H % 512 + (23 * ((b - 64 * (H / 2 ^ 22)) / (8 * (H / 2 ^ 14 % 256)) / (H / 512 % 32)) + (b - 64 * (H / 2 ^ 22)) / (8 * (H / 2 ^ 14 % 256)) % (H / 512 % 32)) = Z
  rw [ifEq] at e; split_ifs at e with z; swap
  --> z : ¬H % 512 - Z + ((Z - H % 512) % 23 + 1 - H / 512 % 32) + (u + 1 - 8 * (H / 2 ^ 14 % 256)) + (64 * (H / 2 ^ 22) + (8 * (H / 2 ^ 14 % 256) * (H / 512 % 32 * ((Z - H % 512) / 23) + (Z - H % 512) % 23) + u) + 1 - 64 * E) = 0
  --> e : 64 * nWords = b
  · rw [member, ← e, Nat.mul_div_cancel_left _ (by decide), bitmap, ck.1.1, bitmapTab, if_neg (lt_irrefl _)] at m; /-> m : decide (getLane 1 (if false = true then res_bits nWords else 0) (64 * nWords) = 1) = true -/ simp [getLane] at m
  --> z : H % 512 - Z + ((Z - H % 512) % 23 + 1 - H / 512 % 32) + (u + 1 - 8 * (H / 2 ^ 14 % 256)) + (64 * (H / 2 ^ 22) + (8 * (H / 2 ^ 14 % 256) * (H / 512 % 32 * ((Z - H % 512) / 23) + (Z - H % 512) % 23) + u) + 1 - 64 * E) = 0
  --> e : 64 * (H / 2 ^ 22) + (8 * (H / 2 ^ 14 % 256) * (H / 512 % 32 * ((Z - H % 512) / 23) + (Z - H % 512) % 23) + u) = b
  simp only [Nat.add_eq_zero_iff, Nat.sub_eq_zero_iff_le, Nat.add_one_le_iff] at z
  --> z : ((H % 512 ≤ Z ∧ (Z - H % 512) % 23 < H / 512 % 32) ∧ u < 8 * (H / 2 ^ 14 % 256)) ∧ … < 64 * E
  subst e; simp only [Nat.add_sub_cancel_left, div_mod z.1.2, div_mod z.1.1.2, Nat.div_add_mod]
  --> m : member (64 * (H / 2 ^ 22) + (8 * (H / 2 ^ 14 % 256) * (H / 512 % 32 * ((Z - H % 512) / 23) + (Z - H % 512) % 23) + u)) = true
  --> ⊢ bitRank (64 * (H / 2 ^ 22) + (8 * (H / 2 ^ 14 % 256) * (H / 512 % 32 * ((Z - H % 512) / 23) + (Z - H % 512) % 23) + u)) ∈ … ∧ u < 2048 ∧ True ∧ H % 512 + (Z - H % 512) = Z
  exact ⟨mem_Ico.2 ⟨Nat.count_monotone _ le_self_add, Nat.count_strict_mono m z.2⟩, z.1.2.trans (by clear * -; omega), trivial, Nat.add_sub_cancel' z.1.1.1⟩

variable [World] {S C : Finset Pt} {x y v : Pt}

theorem item_spec (h : s < nShapes) (l : c < 8) (m : i ∈ list s c) : ∃ κ, keyAt i = κ ∧ κ.Ok ∧ κ.s = s ∧ κ.c = c ∧ member (address κ.ticket) ∧
    bitRank (address κ.ticket) = i ∧ ∃ w, κ.Fits w ∧ item i = base κ.j * pointTo κ.j κ.s κ.σ κ.root κ.X κ.Y + w := by
  rw [list, mem_Ico] at m
  --> m : start (nShapes * c + s) ≤ i ∧ i < start (nShapes * c + s + 1)
  have n := ck.1.2.2.1 i (m.2.trans_le (start_mono ((mul_add_lt l h).trans_eq (mul_comm ..))))
  --> n : item i ≠ 2 ^ 64 - 1
  rw [item] at n ⊢; generalize keyAt i = κ at n ⊢
  --> κ : Key
  --> n : (if κ.Ok ∧ address κ.ticket + 1 = bitOf i ∧ κ.Fits (κ.hint i) then (base (κ.n + 1 - κ.h) * bySize (2 * (κ.n + 1 - κ.h)) fun k => pointTo (k / 2) κ.s κ.σ κ.root κ.X κ.Y) + κ.hint i else 2 ^ 64 - 1) ≠ 2 ^ 64 - 1
  --> ⊢ ∃ κ_1, κ = κ_1 ∧ κ_1.Ok ∧ κ_1.s = s ∧ κ_1.c = c ∧ member (address κ_1.ticket) = true ∧ bitRank (address κ_1.ticket) = i ∧ ∃ w, κ_1.Fits w ∧ (if κ.Ok ∧ address κ.ticket + 1 = bitOf i ∧ κ.Fits (κ.hint i) then (base (κ.n + 1 - κ.h) * bySize (2 * (κ.n + 1 - κ.h)) fun k => pointTo (k / 2) κ.s κ.σ κ.root κ.X κ.Y) + κ.hint i else 2 ^ 64 - 1) = base κ_1.j * pointTo κ_1.j κ_1.s κ_1.σ κ_1.root κ_1.X κ_1.Y + w
  replace n := (ite_ne_right_iff.1 n).1; rw [if_pos n]; obtain ⟨k, e, f⟩ := n
  --> k : κ.Ok;  e : address κ.ticket + 1 = bitOf i;  f : κ.Fits (κ.hint i)
  --> ⊢ ∃ κ_1, κ = κ_1 ∧ κ_1.Ok ∧ κ_1.s = s ∧ κ_1.c = c ∧ member (address κ_1.ticket) = true ∧ bitRank (address κ_1.ticket) = i ∧ ∃ w, κ_1.Fits w ∧ … = …
  obtain ⟨a, b⟩ : member (address κ.ticket) ∧ bitRank (address κ.ticket) = i := by simpa only [bitRank, member, decide_eq_true_eq] using select_spec e.symm
  have p := mem_Ico.1 (b ▸ (address_spec k.1 (show κ.c < 8 from Nat.mod_lt _ (by decide)) k.reach.1.lt
    (show κ.legAt < 16 from nib_lt ..) (congrArg address (Key.ticket.eq_1 κ).symm) a).1)
  --> p : start (nShapes * κ.c + κ.s) ≤ i ∧ i < start (nShapes * κ.c + κ.s + 1)
  have q : nShapes * κ.c + κ.s = nShapes * c + s :=
    (Nat.le_of_lt_succ (start_mono.reflect_lt (p.1.trans_lt m.2))).antisymm (Nat.le_of_lt_succ (start_mono.reflect_lt (m.1.trans_lt p.2)))
  have r := q ▸ div_mod k.1 κ.c; simp only [div_mod h] at r
  --> r : c = κ.c ∧ s = κ.s
  exact ⟨κ, rfl, k, r.2.symm, r.1.symm, a, b, _, f, by rw [bySize_eq (by have := k.sizes; clear * - this; omega), Nat.mul_div_cancel_left _ two_pos, Key.j]⟩

def factors (s : ℕ) : Finset (Pt × Pt × Finset Pt) := ((range 8).sigma (list s)).image fun e => ((keyAt e.2).x, (keyAt e.2).y, (keyAt e.2).C)

/-- The main factor `C`, with root `y`, is in a list of `S`. If it has no leg at the other end of the bond, `x = y`. -/
def Listed (S C : Finset Pt) (x y : Pt) : Prop := ∃ s < nShapes, ∃ o v, S.image (mov o v) = suppOf s ∧ (mov o v x, mov o v y, C.image (mov o v)) ∈ factors s

theorem mem_factors : (x, y, C) ∈ factors s ↔ ∃ c < 8, ∃ i ∈ list s c, (keyAt i).x = x ∧ (keyAt i).y = y ∧ (keyAt i).C = C := by simp [factors, and_assoc]

theorem sum_factors {M} [AddCommMonoid M] (h : s < nShapes) (f : _ → M) :
    ∑ e ∈ factors s, f e = ∑ c ∈ range 8, ∑ i ∈ list s c, f ((keyAt i).x, (keyAt i).y, (keyAt i).C) := by
  rw [factors, sum_image, sum_sigma]
  --> ⊢ Set.InjOn (fun e => ((keyAt e.snd).x, (keyAt e.snd).y, (keyAt e.snd).C)) ↑((range 8).sigma (list s))
  rintro ⟨c, i⟩ p ⟨d, j⟩ q e
  --> c i : ℕ;  p : ⟨c, i⟩ ∈ ↑((range 8).sigma (list s));  d j : ℕ
  --> q : ⟨d, j⟩ ∈ ↑((range 8).sigma (list s))
  --> e : (fun e => ((keyAt e.snd).x, (keyAt e.snd).y, (keyAt e.snd).C)) ⟨c, i⟩ = (fun e => ((keyAt e.snd).x, (keyAt e.snd).y, (keyAt e.snd).C)) ⟨d, j⟩
  --> ⊢ ⟨c, i⟩ = ⟨d, j⟩
  simp at p q e
  --> p : c < 8 ∧ i ∈ list s c;  q : d < 8 ∧ j ∈ list s d
  --> e : (keyAt i).x = (keyAt j).x ∧ (keyAt i).y = (keyAt j).y ∧ (keyAt i).C = (keyAt j).C
  obtain ⟨κ, a, k, rfl, rfl, -, r, -⟩ := item_spec h p.1 p.2; obtain ⟨μ, b, m, s, rfl, -, t, -⟩ := item_spec h q.1 q.2
  --> κ : Key;  a : keyAt i = κ;  k : κ.Ok;  h : κ.s < nShapes;  p : κ.c < 8 ∧ i ∈ list κ.s κ.c
  --> r : bitRank (address κ.ticket) = i;  μ : Key;  b : keyAt j = μ;  m : μ.Ok;  s : μ.s = κ.s
  --> q : μ.c < 8 ∧ j ∈ list κ.s μ.c;  t : bitRank (address μ.ticket) = j  ⊢ ⟨κ.c, i⟩ = ⟨μ.c, j⟩
  rw [a, b] at e; obtain ⟨x, y, C⟩ := e
  --> x : κ.x = μ.x;  y : κ.y = μ.y;  C : κ.C = μ.C
  have w := (k.spec.2.unique (by rw [x, y, ← s]; exact m.spec.2)).2 C
  --> w : κ.mask = μ.mask
  obtain rfl : i = j := by
    rw [← r, ← t, k.ticket, m.ticket, Key.n, Key.n, s, w, x, (k.reach.1.inj m.reach.1.lt).1 (x.trans (by rw [Key.x, s])), (k.reach.2.inj m.reach.2.lt).1 (y.trans (by rw [Key.y, s]))]
  --> ⊢ ⟨κ.c, i⟩ = ⟨μ.c, i⟩
  rw [← a, ← b]

def Tracks (s X : ℕ) (x : Pt) : Prop := ∀ P, Reach s P → (site s P = x ↔ P = X)

theorem ticketFor_iff (h : s < nShapes) (p : Parts s m C x y) (l : X < 529) (hx : Tracks s X x) (hy : Tracks s Y y) :
    member (address (ticketFor (legs s / 2) s m X Y (legNo s x))) ↔ (x, y, C) ∈ factors s := by
  rw [mem_factors]; refine ⟨fun b => ?_, fun ⟨c, l, i, r, e⟩ => ?_⟩; swap
  --> x✝ : ∃ c < 8, ∃ i ∈ list s c, (keyAt i).x = x ∧ (keyAt i).y = y ∧ (keyAt i).C = C;  c : ℕ;  l : c < 8
  --> i : ℕ;  r : i ∈ list s c;  e : (keyAt i).x = x ∧ (keyAt i).y = y ∧ (keyAt i).C = C
  --> ⊢ member (address (ticketFor (legs s / 2) s m X Y (legNo s x))) = true
  · obtain ⟨κ, a, k, rfl, -, b, -⟩ := item_spec h l r
    --> κ : Key;  a : keyAt i = κ;  k : κ.Ok;  h : κ.s < nShapes;  p : Parts κ.s m C x y;  hx : Tracks κ.s X x
    --> hy : Tracks κ.s Y y
    --> x✝ : ∃ c < 8, ∃ i ∈ list κ.s c, (keyAt i).x = x ∧ (keyAt i).y = y ∧ (keyAt i).C = C
    --> r : i ∈ list κ.s c;  b : member (address κ.ticket) = true
    --> ⊢ member (address (ticketFor (legs κ.s / 2) κ.s m X Y (legNo κ.s x))) = true
    obtain ⟨rfl, rfl, rfl⟩ := a ▸ e
    --> hx : Tracks κ.s X κ.x;  hy : Tracks κ.s Y κ.y
    --> e : (keyAt i).x = κ.x ∧ (keyAt i).y = κ.y ∧ (keyAt i).C = κ.C;  p : Parts κ.s m κ.C κ.x κ.y
    --> x✝ : ∃ c < 8, ∃ i ∈ list κ.s c, (keyAt i).x = κ.x ∧ (keyAt i).y = κ.y ∧ (keyAt i).C = κ.C
    --> ⊢ member (address (ticketFor (legs κ.s / 2) κ.s m X Y (legNo κ.s κ.x))) = true
    rwa [← (hx _ k.reach.1).1 rfl, ← (hy _ k.reach.2).1 rfl, (p.unique k.spec.2).2 rfl, ← Key.n, ← k.ticket]
  --> b : member (address (ticketFor (legs s / 2) s m X Y (legNo s x))) = true
  --> ⊢ ∃ c < 8, ∃ i ∈ list s c, (keyAt i).x = x ∧ (keyAt i).y = y ∧ (keyAt i).C = C
  have ⟨r, M⟩ := @marked_classOf ((bits m + 1) / 2) (X ≠ Y) inferInstance
  --> r : classOf ((bits m + 1) / 2) (X ≠ Y) < 8;  M : Marked (classOf ((bits m + 1) / 2) (X ≠ Y)) ↔ X ≠ Y
  rw [ticketFor] at b; generalize classOf _ (X ≠ Y) = c at b r M
  --> c : ℕ
  --> b : member (address (ticket (column (legs s / 2) c m (heading X Y)) (nShapes * c + s) X (legNo s x))) = true
  --> r : c < 8;  M : Marked c ↔ X ≠ Y
  have ⟨i, lt, u, z⟩ := address_spec h r l (legNo_lt h x) rfl b
  --> i : bitRank (address (ticket (column (legs s / 2) c m (heading X Y)) (nShapes * c + s) X (legNo s x))) ∈ list s c
  --> lt : column (legs s / 2) c m (heading X Y) < 2048
  --> u : (address (ticket (column (legs s / 2) c m (heading X Y)) (nShapes * c + s) X (legNo s x)) - 64 * (head (nShapes * c + s) / 2 ^ 22)) % (8 * (head (nShapes * c + s) / 2 ^ 14 % 256)) = column (legs s / 2) c m (heading X Y)
  obtain ⟨κ, a, k, rfl, rfl, t, e, -⟩ := item_spec h r i
  --> κ : Key;  k : κ.Ok;  h : κ.s < nShapes;  p : Parts κ.s m C x y;  hx : Tracks κ.s X x
  --> hy : Tracks κ.s Y y;  r : κ.c < 8;  M : Marked κ.c ↔ X ≠ Y
  --> b : member (address (ticket (column (legs κ.s / 2) κ.c m (heading X Y)) (nShapes * κ.c + κ.s) X (legNo κ.s x))) = true
  --> i : bitRank (address (ticket (column (legs κ.s / 2) κ.c m (heading X Y)) (nShapes * κ.c + κ.s) X (legNo κ.s x))) ∈ list κ.s κ.c
  --> lt : column (legs κ.s / 2) κ.c m (heading X Y) < 2048
  --> u : (address (ticket (column (legs κ.s / 2) κ.c m (heading X Y)) (nShapes * κ.c + κ.s) X (legNo κ.s x)) - 64 * (head (nShapes * κ.c + κ.s) / 2 ^ 22)) % (8 * (head (nShapes * κ.c + κ.s) / 2 ^ 14 % 256)) = column (legs κ.s / 2) κ.c m (heading X Y)
  --> a : keyAt (bitRank (address (ticket (column (legs κ.s / 2) κ.c m (heading X Y)) (nShapes * κ.c + κ.s) X (legNo κ.s x)))) = κ
  --> t : member (address κ.ticket) = true
  --> e : bitRank (address κ.ticket) = bitRank (address (ticket (column (legs κ.s / 2) κ.c m (heading X Y)) (nShapes * κ.c + κ.s) X (legNo κ.s x)))
  --> ⊢ ∃ c < 8, ∃ i ∈ list κ.s c, (keyAt i).x = x ∧ (keyAt i).y = y ∧ (keyAt i).C = C
  have ⟨_, _, w, Z⟩ := address_spec h r k.reach.1.lt (show κ.legAt < 16 from nib_lt ..) (Nat.count_injective (p := (member ·)) t b e) b
  --> left✝ : column κ.n κ.c κ.mask (κ.d % 4) < 2048
  --> w : (address (ticket (column (legs κ.s / 2) κ.c m (heading X Y)) (nShapes * κ.c + κ.s) X (legNo κ.s x)) - 64 * (head (nShapes * κ.c + κ.s) / 2 ^ 22)) % (8 * (head (nShapes * κ.c + κ.s) / 2 ^ 14 % 256)) = column κ.n κ.c κ.mask (κ.d % 4)
  have ⟨f, d⟩ := column_inj (u.symm.trans w) lt
  --> f : m = κ.mask;  d : heading X Y = κ.d % 4
  refine ⟨_, r, _, i, ?_⟩; rw [a]; have n := le_self_add.trans z.le; replace z := Z.symm.trans z; clear * - n z f d k hx hy p M h
  --> n : head (nShapes * κ.c + κ.s) % 512 ≤ ifEq (head (nShapes * κ.c + κ.s) % 512) 1 (legNo κ.s x) X
  --> z : ifEq (head (nShapes * κ.c + κ.s) % 512) 1 κ.legAt κ.X = ifEq (head (nShapes * κ.c + κ.s) % 512) 1 (legNo κ.s x) X
  --> ⊢ κ.x = x ∧ κ.y = y ∧ κ.C = C
  obtain rfl : κ.x = x := by
    rw [ifEq, ifEq, k.legAt] at z; split_ifs at z with e; swap; /-> e : ¬head (nShapes * κ.c + κ.s) % 512 = 1;  z : κ.X = X -/ exact (hx _ k.reach.1).2 z
    --> e : head (nShapes * κ.c + κ.s) % 512 = 1;  z : legNo κ.s κ.x = legNo κ.s x
    rw [e] at n; have a := legNo_cases h x; have b := legNo_cases h κ.x; clear * - a b n z; /-> n : 1 ≤ ifEq 1 1 (legNo κ.s x) X;  a : x ∉ suppOf κ.s ∧ legNo κ.s x = 0 ∨ ∃ i < legs κ.s, leg κ.s i = x ∧ legNo κ.s x = i + 1;  b : κ.x ∉ suppOf κ.s ∧ legNo κ.s κ.x = 0 ∨ ∃ i < legs κ.s, leg κ.s i = κ.x ∧ legNo κ.s κ.x = i + 1 -/ grind [ifEq]
  --> ⊢ κ.x = κ.x ∧ κ.y = y ∧ κ.C = C
  obtain rfl := (hx _ k.reach.1).1 rfl
  --> M : Marked κ.c ↔ κ.X ≠ Y;  d : heading κ.X Y = κ.d % 4;  hx : Tracks κ.s κ.X κ.x
  --> n : head (nShapes * κ.c + κ.s) % 512 ≤ ifEq (head (nShapes * κ.c + κ.s) % 512) 1 (legNo κ.s κ.x) κ.X
  --> z : … = ifEq (head (nShapes * κ.c + κ.s) % 512) 1 (legNo κ.s κ.x) κ.X
  obtain rfl : κ.y = y := (hy _ k.reach.2).2 ((heading_iff (short_xy k.reach.1.short).1 κ.d_lt.1).1 ⟨d, by simp [κ.d_lt, M]⟩).symm
  --> ⊢ κ.x = κ.x ∧ κ.y = κ.y ∧ κ.C = C
  exact ⟨rfl, rfl, (k.spec.2.unique p).1 f.symm⟩

theorem ask_iff {c : ℕ → ℕ} {v} (h : s < nShapes) (hk : legs s = k) (hc : ∀ i < k, c i < 65536) (e : (shape s).image (mov o v) = (range k).image fun i => pl (c i))
    (H : ∀ e ∈ [(a, x), (b, y)], e.1 < 65536 ∧ ∀ P, Reach s P → (site s P = e.2 ↔ mov o v (xy P + pos s 0) = pl e.1)) (hC : Spans (suppOf s) C x y)
    (hm : ∀ i < k, ∀ l < k, mov o v (pos s l) = pl (c i) → (lane 1 m i = 0 ↔ leg s l ∈ C.erase y)) :
    member (address (ask (k / 2) s (∑ i ∈ range k, legKey k c (inv8 o) m a i) (line (inv8 o) a) (line (inv8 o) b))) ↔ (x, y, C) ∈ factors s := by
  have ⟨τ, P⟩ := exists_perms h hk hc e
  --> τ : ℕ → ℕ;  P : Perms k (order k (inv8 o) c) τ
  have σ l (r : l < k) := (P l r).2.2.1 ▸ (order_spec h hk hc e (P l r).2.1).2
  --> σ : ∀ l < k, (mov o v) (pos s l) = pl (c (τ l))
  subst hk; have z := legs_pos s
  --> hc : ∀ i < legs s, c i < 65536
  --> e : image (⇑(mov o v)) (shape s) = image (fun i => pl (c i)) (range (legs s))
  --> hm : ∀ i < legs s, ∀ l < legs s, (mov o v) (pos s l) = pl (c i) → (lane 1 m i = 0 ↔ leg s l ∈ C.erase y)
  --> P : Perms (legs s) (order (legs s) (inv8 o) c) τ
  --> σ : ∀ l < legs s, (mov o v) (pos s l) = pl (c (τ l));  z : 0 < legs s
  --> ⊢ member (address (ask (legs s / 2) s (∑ i ∈ range (legs s), legKey (legs s) c (inv8 o) m a i) (line (inv8 o) a) (line (inv8 o) b))) = true ↔ (x, y, C) ∈ factors s
  have lt l (_ : l < legs s) := lane_lt 1 m (τ l)
  --> lt : ∀ l < legs s, lane 1 m (τ l) < 2 ^ 1
  have : ∑ i ∈ range (legs s), legKey (legs s) c (inv8 o) m a i = 1024 * (16 * line (inv8 o) (c (τ 0)) + legNo s x) + ofLanes 1 (legs s) (lane 1 m <| τ ·) := by
    have (l : ℕ) (r : l < legs s) : c (τ l) = a ↔ leg s l = x := by rw [← site_loc h r, (H (a, x) (by simp)).2 _ (reach_loc h r), xy_loc h r, σ l r, pl_injective.eq_iff]
    rw [← P.symm.sum]; unfold Perms at P; simp only [← mem_range] at this P
    --> this : ∀ l ∈ range (legs s), c (τ l) = a ↔ leg s l = x
    --> P : ∀ i ∈ range (legs s), order (legs s) (inv8 o) c i ∈ range (legs s) ∧ τ i ∈ range (legs s) ∧ order (legs s) (inv8 o) c (τ i) = i ∧ τ (order (legs s) (inv8 o) c i) = i
    --> ⊢ ∑ i ∈ range (legs s), legKey (legs s) c (inv8 o) m a (τ i) = …
    simp +contextual only [legKey, ifEq, this, P, sum_add_distrib, ← mul_sum]; /-> ⊢ 1024 * ((16 * ∑ i ∈ range (legs s), if i = 0 then line (inv8 o) (c (τ 0)) else 0) + ∑ x_1 ∈ range (legs s), if leg s x_1 = x then x_1 + 1 else 0) + ∑ x ∈ range (legs s), lane 1 m (τ x) * pow2 x = … -/ simp [z, legNo, ofLanes]
  simp only [this, ask, div_mod (show _ < 1024 from (ofLanes_lt lt).trans_le (Nat.pow_le_pow_right two_pos ((one_mul _).trans_le (legs_le s)))), div_mod (legNo_lt h x)]
  --> ⊢ member (address (ticketFor (legs s / 2) s (ofLanes 1 (legs s) fun x => lane 1 m (τ x)) (land (line (inv8 o) a) (line (inv8 o) (c (τ 0)))) (land (line (inv8 o) b) (line (inv8 o) (c (τ 0)))) (legNo s x))) = true ↔ (x, y, C) ∈ factors s
  have t e (m : e ∈ _) : Tracks s (land (line (inv8 o) e.1) (line (inv8 o) (c (τ 0)))) (e : ℕ × Pt).2 := fun Q r => by
    --> hm : ∀ i < legs s, ∀ l < legs s, (mov o v) (pos s l) = pl (c i) → (lane 1 m✝ i = 0 ↔ leg s l ∈ C.erase y)
    --> lt : ∀ l < legs s, lane 1 m✝ (τ l) < 2 ^ 1
    --> this : ∑ i ∈ range (legs s), legKey (legs s) c (inv8 o) m✝ a i = … + ofLanes 1 (legs s) fun x => lane 1 m✝ (τ x)
    --> e : ℕ × Pt;  m : e ∈ ?m.287 e;  Q : ℕ;  r : Reach s Q
    --> ⊢ site s Q = e.2 ↔ Q = land (line (inv8 o) e.1) (line (inv8 o) (c (τ 0)))
    rw [(H e m).2 Q r, ← land_spec (H e m).1 (hc _ (P 0 z).2.1) r.short, ← σ 0 z, ← (turn_injective (inv8 o)).eq_iff]; /-> m : e ∈ [(a, x), (b, y)]  ⊢ turn (inv8 o) ((mov o v) (xy Q + pos s 0)) = turn (inv8 o) (pl e.1) ↔ xy Q + turn (inv8 o) ((mov o v) (pos s 0)) = turn (inv8 o) (pl e.1) -/ simp [mov_apply, turn_add, add_assoc]
  exact ticketFor_iff h ⟨by simpa using ofLanes_lt lt, hC, fun l r => by rw [lane_ofLanes lt, if_pos r, hm _ (P l r).2.1 l r (σ l r)]⟩
    (by rw [land]; generalize _ - line .. = D; clear * -; omega) (t (a, x) (by simp)) (t (b, y) (by simp))

theorem factors_stab (h : s < nShapes) (e : (suppOf s).image (mov o v) = suppOf s) (m : (mov o v x, mov o v y, C.image (mov o v)) ∈ factors s) : (x, y, C) ∈ factors s := by
  obtain ⟨v, rfl, f⟩ := suppOf_lift h h e
  --> v : Plane;  f : image (⇑(mov o v)) (shape s) = shape s
  --> e : image (⇑(mov o (wrap v))) (suppOf s) = suppOf s
  --> m : ((mov o (wrap v)) x, (mov o (wrap v)) y, image (⇑(mov o (wrap v))) C) ∈ factors s
  have ⟨l, z⟩ : inv8 o < 8 ∧ (inv8 o = 0 → o % 8 = 0) := by clear * -; grind [inv8]
  by_cases n : inv8 o = 0
  --> n : inv8 o = 0
  · have z {R} [CommRing R] (v : R × R) : mov o v = mov 0 v := Equiv.ext (by simp [mov_apply, ← z n])
    rw [z] at f m; /-> f : image (⇑(mov 0 v)) (shape s) = shape s;  m : ((mov 0 (wrap v)) x, (mov 0 (wrap v)) y, image (⇑(mov 0 (wrap v))) C) ∈ factors s -/ simpa [mov_unique (w := 0) (f.trans (by simp))] using m
  --> n : ¬inv8 o = 0
  obtain ⟨c, r, i, m, g⟩ := mem_factors.1 m
  --> c : ℕ;  r : c < 8;  i : ℕ;  m : i ∈ list s c
  --> g : (keyAt i).x = (mov o (wrap v)) x ∧ (keyAt i).y = (mov o (wrap v)) y ∧ (keyAt i).C = image (⇑(mov o (wrap v))) C
  obtain ⟨κ, a, k, rfl, -⟩ := item_spec h r m
  --> κ : Key;  a : keyAt i = κ;  k : κ.Ok;  h : κ.s < nShapes
  --> f : image (⇑(mov o v)) (shape κ.s) = shape κ.s
  --> e : image (⇑(mov o (wrap v))) (suppOf κ.s) = suppOf κ.s
  --> m✝ : ((mov o (wrap v)) x, (mov o (wrap v)) y, image (⇑(mov o (wrap v))) C) ∈ factors κ.s
  --> m : i ∈ list κ.s c  ⊢ (x, y, C) ∈ factors κ.s
  rw [list, mem_Ico] at m
  --> m : start (nShapes * c + κ.s) ≤ i ∧ i < start (nShapes * c + κ.s + 1)
  have t := (ck.1.2.1.2.2.2.2.2 _ h).2 _ l n ((keyTab_eq_iff h l).2 ⟨-turn (inv8 o) v, by nth_rw 1 [← f]; simp [← mov_inv, image_image]⟩) c r _ (Nat.sub_lt_sub_right m.1 m.2)
  --> t : have κ_1 := keyAt (start (nShapes * c + κ.s) + (i - start (nShapes * c + κ.s))); member (address (ask (legs κ.s / 2) κ.s (∑ i ∈ range (legs κ.s), legKey (legs κ.s) (memo 10 fun i => wide (loc κ.s i)) (inv8 o) κ_1.mask (wide κ_1.X) i) (line (inv8 o) (wide κ_1.X)) (line (inv8 o) (wide κ_1.Y)))) = true
  rw [Nat.add_sub_cancel' m.1] at t; rw [a] at t g
  --> g : κ.x = (mov o (wrap v)) x ∧ κ.y = (mov o (wrap v)) y ∧ κ.C = image (⇑(mov o (wrap v))) C
  --> t : have κ_1 := κ; …
  have ⟨_, p, q⟩ := k.spec.2; simp only [g] at p q
  --> left✝ : κ.mask < 2 ^ legs κ.s
  --> p : Spans (suppOf κ.s) (image (⇑(mov o (wrap v))) C) ((mov o (wrap v)) x) ((mov o (wrap v)) y)
  --> q : ∀ l < legs κ.s, lane 1 κ.mask l = 0 ↔ leg κ.s l ∈ (image (⇑(mov o (wrap v))) C).erase ((mov o (wrap v)) y)
  have w {P} (r : Reach κ.s P) : wide P < 65536 := by have := r.lt; clear * - this; unfold wide; /-> this : P < 529  ⊢ P + 233 * (P / 23) < 65536 -/ omega
  have u d P : mov o (v + (11, 11) - pos κ.s 0) d = pl (wide P) ↔ mov o v d = xy P + pos κ.s 0 := by simp only [mov_apply, pl_wide]; clear * -; /-> ⊢ turn o d + (v + (11, 11) - pos κ.s 0) = xy P + (11, 11) ↔ turn o d + v = xy P + pos κ.s 0 -/ grind
  have H {X x} (r : Reach κ.s X) (e : site κ.s X = mov o (wrap v) x) P (p : Reach κ.s P) : site κ.s P = x ↔ mov o v (xy P + pos κ.s 0) = xy X + pos κ.s 0 := by
    have ⟨a, b⟩ := (stab_order h f 0 (legs_pos _)).1
    --> a : order (legs κ.s) (o % 8) (spot κ.s) 0 < legs κ.s
    --> b : pos κ.s (order (legs κ.s) (o % 8) (spot κ.s) 0) = (mov o v) (pos κ.s 0)
    have := ((short_turn (o := o)).2 p.short).wrap_inj (r _ a)
    --> this : wrap (turn o (xy P)) = wrap (xy X + pos κ.s 0 - pos κ.s (order (legs κ.s) (o % 8) (spot κ.s) 0)) ↔ turn o (xy P) = xy X + pos κ.s 0 - pos κ.s (order (legs κ.s) (o % 8) (spot κ.s) 0)
    rw [← (mov o (wrap v)).injective.eq_iff, ← e]; /-> ⊢ (mov o (wrap v)) (site κ.s P) = site κ.s X ↔ (mov o v) (xy P + pos κ.s 0) = xy X + pos κ.s 0 -/ simpa [b, site, point, mov_apply, turn_add, eq_sub_iff_add_eq, add_assoc] using this
  refine (ask_iff (v := v + (11, 11) - pos κ.s 0) (c := (wide <| loc κ.s ·)) h rfl (fun i l => w (reach_loc h l)) ?_ ?_ ?_ fun i a l b e => ?_).1 t
  --> ⊢ image (⇑(mov o (v + (11, 11) - pos κ.s 0))) (shape κ.s) = image (fun i => pl (wide (loc κ.s i))) (range (legs κ.s))
  · rw [shape, image_image] at f ⊢; /-> f : image (⇑(mov o v) ∘ pos κ.s) (range (legs κ.s)) = image (pos κ.s) (range (legs κ.s))  ⊢ image (⇑(mov o (v + (11, 11) - pos κ.s 0)) ∘ pos κ.s) (range (legs κ.s)) = … -/ exact (image_eq_congr fun _ _ i l => by simp [u, xy_loc h (mem_range.1 l)]).1 f
  --> ⊢ ∀ e ∈ [(wide κ.X, x), (wide κ.Y, y)], e.1 < 65536 ∧ ∀ (P : ℕ), Reach κ.s P → (site κ.s P = e.2 ↔ (mov o (v + (11, 11) - pos κ.s 0)) (xy P + pos κ.s 0) = pl e.1)
  · simp only [List.forall_mem_cons, u]; /-> ⊢ (wide κ.X < 65536 ∧ ∀ (P : ℕ), Reach κ.s P → (site κ.s P = x ↔ (mov o v) (xy P + pos κ.s 0) = xy κ.X + pos κ.s 0)) ∧ (wide κ.Y < 65536 ∧ ∀ (P : ℕ), Reach κ.s P → (site κ.s P = y ↔ (mov o v) (xy P + pos κ.s 0) = xy κ.Y + pos κ.s 0)) ∧ ∀ x ∈ [], x.1 < 65536 ∧ ∀ (P : ℕ), Reach κ.s P → (site κ.s P = x.2 ↔ … = pl x.1) -/ exact ⟨⟨w k.reach.1, H k.reach.1 g.1⟩, ⟨w k.reach.2, H k.reach.2 g.2.1⟩, nofun⟩
  --> ⊢ Spans (suppOf κ.s) C x y
  · rw [← e] at p; /-> p : Spans (image (⇑(mov o (wrap v))) (suppOf κ.s)) (image (⇑(mov o (wrap v))) C) ((mov o (wrap v)) x) ((mov o (wrap v)) y) -/ simpa only [Spans, ← image_insert, (mov _ _).injective.mem_finset_image, image_subset_image_iff (mov _ _).injective] using p
  --> a✝ : keyAt i✝ = κ;  m : start (nShapes * c + κ.s) ≤ i✝ ∧ i✝ < start (nShapes * c + κ.s + 1)
  --> a : i < legs κ.s;  l : ℕ;  b : l < legs κ.s
  --> e : (mov o (v + (11, 11) - pos κ.s 0)) (pos κ.s l) = pl (wide (loc κ.s i))
  --> ⊢ lane 1 κ.mask i = 0 ↔ leg κ.s l ∈ C.erase y
  rw [u, ← xy_loc h b, xy_loc h a, xy_loc h b] at e
  --> e : (mov o v) (pos κ.s l) = pos κ.s i
  rw [q i a, leg, ← e, wrap_mov, ← image_erase (mov _ _).injective, (mov _ _).injective.mem_finset_image]

theorem listed_suppOf (h : s < nShapes) : Listed (suppOf s) C x y ↔ (x, y, C) ∈ factors s :=
  ⟨fun ⟨_, l, _, _, e, m⟩ => by obtain rfl := suppOf_inj h l e; exact factors_stab h e m, fun m => ⟨s, h, 0, 0, by simpa⟩⟩

@[simp] theorem listed_mov (o v) : Listed (S.image (mov o v)) (C.image (mov o v)) (mov o v x) (mov o v y) ↔ Listed S C x y := by
  simp only [Listed, image_image, ← Equiv.Perm.coe_mul, ← Equiv.Perm.mul_apply]
  --> ⊢ (∃ s < nShapes, ∃ o_1 v_1, image (⇑(mov o_1 v_1 * mov o v)) S = suppOf s ∧ ((mov o_1 v_1 * mov o v) x, (mov o_1 v_1 * mov o v) y, image (⇑(mov o_1 v_1 * mov o v)) C) ∈ factors s) ↔ ∃ s < nShapes, ∃ o v, image (⇑(mov o v)) S = suppOf s ∧ ((mov o v) x, (mov o v) y, image (⇑(mov o v)) C) ∈ factors s
  refine exists_congr fun s => and_congr_right' ⟨fun ⟨g, w, h⟩ => ⟨_, _, mov_mul g o w v ▸ h⟩, fun ⟨g, w, h⟩ => ?_⟩
  --> s : ℕ
  --> x✝ : ∃ o v, image (⇑(mov o v)) S = suppOf s ∧ ((mov o v) x, (mov o v) y, image (⇑(mov o v)) C) ∈ factors s
  --> g : ℕ;  w : ZMod World.L × ZMod World.L
  --> h : image (⇑(mov g w)) S = suppOf s ∧ ((mov g w) x, (mov g w) y, image (⇑(mov g w)) C) ∈ factors s
  --> ⊢ ∃ o_1 v_1, image (⇑(mov o_1 v_1 * mov o v)) S = suppOf s ∧ ((mov o_1 v_1 * mov o v) x, (mov o_1 v_1 * mov o v) y, image (⇑(mov o_1 v_1 * mov o v)) C) ∈ factors s
  obtain ⟨a, u, f⟩ : ∃ a u, mov g w = mov a u * mov o v := ⟨_, _, by rw [← mul_inv_eq_iff_eq_mul, mov_inv, mov_mul]⟩
  exact ⟨a, u, f ▸ h⟩

theorem Listed.cases (h : Listed S C x y) : InTab S ∧ C ≠ S ∧ (y ∈ S → x ∈ S) := by
  obtain ⟨s, h, o, v, e, m⟩ := h
  --> s : ℕ;  h : s < nShapes;  o : ℕ;  v : ZMod World.L × ZMod World.L
  --> e : image (⇑(mov o v)) S = suppOf s;  m : ((mov o v) x, (mov o v) y, image (⇑(mov o v)) C) ∈ factors s
  refine ⟨⟨s, h, inv8 o, -turn (inv8 o) v, by simp [← e, ← mov_inv, image_image]⟩, ?_⟩
  --> ⊢ C ≠ S ∧ (y ∈ S → x ∈ S)
  obtain ⟨c, r, i, m, g⟩ := mem_factors.1 m
  --> c : ℕ;  r : c < 8;  i : ℕ;  m : i ∈ list s c
  --> g : (keyAt i).x = (mov o v) x ∧ (keyAt i).y = (mov o v) y ∧ (keyAt i).C = image (⇑(mov o v)) C
  obtain ⟨κ, a, k, rfl, -⟩ := item_spec h r m
  --> κ : Key;  a : keyAt i = κ;  k : κ.Ok;  h : κ.s < nShapes;  e : image (⇑(mov o v)) S = suppOf κ.s
  --> m✝ : ((mov o v) x, (mov o v) y, image (⇑(mov o v)) C) ∈ factors κ.s;  m : i ∈ list κ.s c
  simp only [← (mov o v).injective.mem_finset_image (s := S)]
  --> ⊢ C ≠ S ∧ ((mov o v) y ∈ image (⇑(mov o v)) S → (mov o v) x ∈ image (⇑(mov o v)) S)
  have b := k.cases; have c := k.marked; clear * - a b c e g; /-> b : #κ.C = 2 * κ.j ∧ κ.C ≠ suppOf κ.s ∧ (κ.y ∈ suppOf κ.s → 2 ≤ κ.h) ∧ (Marked κ.c → (κ.x ∈ suppOf κ.s ↔ κ.h ≠ 0));  c : κ.x = κ.y ↔ ¬Marked κ.c -/ grind only

/-- The plane code `a` stands for `x`, if `b` stands for `u`. -/
def Lifts (u : Pt) (b : ℕ) (x : Pt) (a : ℕ) : Prop := a < 65536 ∧ ∀ d, Short d → (u + wrap d = x ↔ d = pl a - pl b)

theorem listed_iff {p : ℕ → Pt} {c : ℕ → ℕ} (hk : IsSize k) (f : (find k c).s < nShapes) (hS : (range k).image p = S)
    (hp : ∀ i < k, Lifts (p 0) (c 0) (p i) (c i)) (hx : Lifts (p 0) (c 0) x a) (hy : Lifts (p 0) (c 0) y b)
    (hC : x ∈ C ∧ y ∈ C ∧ C ⊆ insert x (insert y S)) (hm : ∀ i < k, lane 1 m i = 0 ↔ p i ∈ C.erase y) :
    member (address (query k c (find k c).s (find k c).o m a b)) ↔ Listed S C x y := by
  have hc i l := (hp i l).1
  --> hc : ∀ i < k, c i < 65536
  obtain ⟨n, v, e⟩ := find_sound hk hc f
  --> n : legs (find k c).s = k;  v : ℤ × ℤ
  --> e : image (⇑(mov (find k c).o v)) (shape (find k c).s) = image (fun i => pl (c i)) (range k)
  generalize (find k c).s = s, (find k c).o = o at *
  --> s o : ℕ;  f : s < nShapes;  n : legs s = k
  --> e : image (⇑(mov o v)) (shape s) = image (fun i => pl (c i)) (range k)
  --> ⊢ member (address (query k c s o m a b)) = true ↔ Listed S C x y
  obtain ⟨r, z⟩ := order_spec f n hc e (i := 0) (by omega)
  --> r : order k (inv8 o) c 0 < k;  z : (mov o v) (pos s (order k (inv8 o) c 0)) = pl (c 0)
  generalize order .. = l at r z
  --> l : ℕ;  r : l < k;  z : (mov o v) (pos s l) = pl (c 0)
  obtain ⟨g, w, φ⟩ : ∃ g w, mov g w = (mov o (p 0 - turn o (leg s l)))⁻¹ := ⟨_, _, (mov_inv ..).symm⟩
  subst n
  --> hk : IsSize (legs s);  hS : image p (range (legs s)) = S
  --> hp : ∀ i < legs s, Lifts (p 0) (c 0) (p i) (c i);  hm : ∀ i < legs s, lane 1 m i = 0 ↔ p i ∈ C.erase y
  --> hc : ∀ i < legs s, c i < 65536
  --> e : image (⇑(mov o v)) (shape s) = image (fun i => pl (c i)) (range (legs s));  r : l < legs s
  --> ⊢ member (address (query (legs s) c s o m a b)) = true ↔ Listed S C x y
  have H {x a} (h : Lifts (p 0) (c 0) x a) d (t : Short (d - pos s l)) : wrap d = mov g w x ↔ mov o v d = pl a := by
    rw [φ, Equiv.Perm.eq_inv_iff_eq]
    --> ⊢ (mov o (p 0 - turn o (leg s l))) (wrap d) = x ↔ (mov o v) d = pl a
    convert h.2 _ ((short_turn (o := o)).2 t) using 1 <;> simp only [← z, mov_apply, turn_sub, map_sub, wrap_turn, leg] <;> clear * - <;> grind
  have K l a i b := H (hp i b) (pos s l) (short_pos f a r)
  --> K : ∀ l < legs s, ∀ i < legs s, wrap (pos s l) = (mov g w) (p i) ↔ (mov o v) (pos s l) = pl (c i)
  have E : S.image (mov g w) = suppOf s := by
    simp only [← hS, suppOf, shape, image_image] at e ⊢
    --> e : image (⇑(mov o v) ∘ pos s) (range (legs s)) = image (fun i => pl (c i)) (range (legs s))
    --> ⊢ image (⇑(mov g w) ∘ p) (range (legs s)) = image (⇑wrap ∘ pos s) (range (legs s))
    exact ((image_eq_congr fun l a i b => K l (mem_range.1 a) i (mem_range.1 b)).2 e).symm
  rw [← listed_mov g w, E, listed_suppOf f, query, bySize_eq hk, sumU_eq]
  --> ⊢ member (address (ask (legs s / 2) s (∑ i ∈ range (legs s), legKey (legs s) c (inv8 o) m a i) (line (inv8 o) a) (line (inv8 o) b))) = true ↔ ((mov g w) x, (mov g w) y, image (⇑(mov g w)) C) ∈ factors s
  refine ask_iff f rfl hc e ?_ ⟨mem_image_of_mem _ hC.1, mem_image_of_mem _ hC.2.1, by simpa [E] using image_mono (mov g w) hC.2.2⟩ fun i a l b e => ?_
  --> ⊢ ∀ e ∈ [(a, (mov g w) x), (b, (mov g w) y)], e.1 < 65536 ∧ ∀ (P : ℕ), Reach s P → (site s P = e.2 ↔ (mov o v) (xy P + pos s 0) = pl e.1)
  · simp only [List.forall_mem_cons, site, point, ← map_add]; /-> ⊢ (a < 65536 ∧ ∀ (P : ℕ), Reach s P → (wrap (xy P + pos s 0) = (mov g w) x ↔ (mov o v) (xy P + pos s 0) = pl a)) ∧ (b < 65536 ∧ ∀ (P : ℕ), Reach s P → (wrap (xy P + pos s 0) = (mov g w) y ↔ (mov o v) (xy P + pos s 0) = pl b)) ∧ ∀ x ∈ [], x.1 < 65536 ∧ ∀ (P : ℕ), Reach s P → (wrap (xy P + pos s 0) = x.2 ↔ (mov o v) (xy P + pos s 0) = pl x.1) -/ exact ⟨⟨hx.1, fun _ h => H hx _ (h l r)⟩, ⟨hy.1, fun _ h => H hy _ (h l r)⟩, nofun⟩
  --> hx : Lifts (p 0) (c 0) x a✝;  hy : Lifts (p 0) (c 0) y b✝;  z : (mov o v) (pos s l✝) = pl (c 0)
  --> φ : mov g w = (mov o (p 0 - turn o (leg s l✝)))⁻¹;  r : l✝ < legs s
  --> H : ∀ {x : Pt} {a : ℕ}, Lifts (p 0) (c 0) x a → ∀ (d : Plane), Short (d - pos s l✝) → …;  i : ℕ
  --> a : i < legs s;  b : l < legs s;  e : (mov o v) (pos s l) = pl (c i)
  --> ⊢ lane 1 m i = 0 ↔ leg s l ∈ (image (⇑(mov g w)) C).erase ((mov g w) y)
  rw [hm i a, leg, (K l b i a).2 e, ← image_erase (mov _ _).injective, (mov _ _).injective.mem_finset_image]

attribute [irreducible] Listed

end
end MC.Res
end

section -- Res.Amp
/-! The coefficients of `T`, and that the lookups find them. -/

namespace MC.Res
open Numerics Dimer Dimer.CC Finset Ex Tab
noncomputable section

structure Shape (n t : ℕ) : Prop where
  pos : 0 < n
  le : n ≤ 5
  count : t < Src.count (2 * n)

variable {a b c i j n o p q s t w P : ℕ}

theorem Shape.lt (h : Shape n t) : first (2 * n) + t < nShapes ∧ legs (first (2 * n) + t) = 2 * n := by
  have ⟨_, _, l⟩ := h
  --> pos✝ : 0 < n;  le✝ : n ≤ 5;  l : t < Src.count (2 * n)
  have := (@mem_Ico_first (2 * n) (first (2 * n) + t) (2 * n + 1)).1 (by rw [first_succ, if_pos (by omega)]; simpa); /-> this : first (2 * n) + t < nShapes ∧ 2 * n ≤ legs (first (2 * n) + t) ∧ legs (first (2 * n) + t) < 2 * n + 1 -/ omega

theorem exists_shape (h : s < nShapes) : ∃ n t, Shape n t ∧ s = first (2 * n) + t := by
  obtain ⟨n, a, b, e⟩ : ∃ n, 0 < n ∧ n ≤ 5 ∧ legs s = 2 * n := ⟨legs s / 2, by have := isSize_legs s; /-> this : IsSize (legs s)  ⊢ 0 < legs s / 2 ∧ legs s / 2 ≤ 5 ∧ legs s = 2 * (legs s / 2) -/ omega⟩
  have := mem_Ico.1 (mem_Ico_first.2 ⟨h, le_rfl, Nat.lt_add_one _⟩)
  --> this : first (legs s) ≤ s ∧ s < first (legs s + 1)
  rw [first_succ, if_pos (isSize_legs s), e] at this
  --> this : first (2 * n) ≤ s ∧ s < first (2 * n) + Src.count (2 * n)
  exact ⟨n, s - first (2 * n), ⟨a, b, by omega⟩, by omega⟩

theorem upTo5_eq : upTo5 j = stored (amps j) := by unfold amps upTo5 upTo4 upTo3; split_ifs <;> rfl

theorem amps_eq (j) : ∃ f, amps j = stock j f := by unfold amps upTo5 upTo4 upTo3; split_ifs <;> subst_vars <;> exact ⟨_, rfl⟩

theorem amps_lt (j t p) : amps j t p < 2 ^ 31 := by obtain ⟨f, e⟩ := amps_eq j; rw [e]; /-> f : ℕ → ℕ → ℕ;  e : amps j = stock j f  ⊢ stock j f t p < 2 ^ 31 -/ exact Nat.mod_lt _ (by decide)

theorem amps_zero (l : p < np (2 * j)) : amps j (Src.count (2 * j)) p = 2 ^ 30 := by obtain ⟨f, e⟩ := amps_eq j; /-> f : ℕ → ℕ → ℕ;  e : amps j = stock j f -/ simp [e, stock, packed_eq l]

theorem entry_eq (h : j = 1 ∨ j = 2) : entry j p w / 2 ^ 31 = w ∧ entry j p w % 2 ^ 31 = read j (amps j) w p := by
  rw [entry, show stock j (given j) = amps j by obtain rfl | rfl := h <;> rfl]; /-> ⊢ (2 ^ 31 * w + read j (amps j) w p) / 2 ^ 31 = w ∧ (2 ^ 31 * w + read j (amps j) w p) % 2 ^ 31 = read j (amps j) w p -/ exact div_mod (amps_lt ..) w

/-- A sum of `k` amplitudes. -/
def Amps (k a : ℕ) (r : ℝ) : Prop := a ≤ 2 ^ 31 * k ∧ a = 2 ^ 30 * k + 2 ^ 27 * r

theorem Amps.add {r s} (h : Amps i a r) (k : Amps j b s) : Amps (j + i) (a + b) (r + s) := ⟨by linarith only [h.1, k.1], by push_cast [h.2, k.2]; /-> ⊢ 2 ^ 30 * ↑i + 2 ^ 27 * r + (2 ^ 30 * ↑j + 2 ^ 27 * s) = 2 ^ 30 * (↑j + ↑i) + 2 ^ 27 * (r + s) -/ ring⟩

theorem Amps.sum {f} {r : ℕ → ℝ} (h : ∀ i < n, Amps 1 (f i) (r i)) : Amps n (sumU n f) (∑ i ∈ range n, r i) :=
  foldU_induct n (fun n a => Amps n a (∑ i ∈ range n, r i)) (by simp [Amps]) fun i l _ k => sum_range_succ_comm r i ▸ (h i l).add k

variable [World]

def IsCoef (M : Mat Pt) (r : ℝ) : Prop := ∃ s < nShapes, ∃ n, legs s = 2 * n ∧ ∃ p < np (2 * n), ∃ o v,
  und (fun i => mov o v (wrap (pos s i))) (pairs n p) = M ∧ r = coef (2 * n) s p / 2 ^ 27

open Classical in
def ser : Ser Pt := fun M => if h : ∃ r, IsCoef M r then h.choose else 0

def Points (j w : ℕ) (x : ℕ → Pt) : Prop := ∀ p < np (2 * j), Amps 1 (read j (amps j) w p) (ser (und x (pairs j p))) ∧
  ∀ y < 2 * j, ∀ u A, s(u, x y) ::ₘ A = und x (pairs j p) → Amps (2 * j + 1) (traceOf j (amps j) w p y) (trace ser u (x y) A)

theorem verts_shape (e : legs s = 2 * n) (l : p < np (2 * n)) (f : Pt → Pt) : verts (und (fun i => f (wrap (pos s i))) (pairs n p)) = (suppOf s).image f := by
  rw [verts_pairs l, suppOf, shape, image_image, image_image, e]; /-> ⊢ image (fun i => f (wrap (pos s i))) (range (2 * n)) = image ((f ∘ ⇑wrap) ∘ pos s) (range (2 * n)) -/ rfl

variable [Fact TableChecks] {v : Pt} {M : Mat Pt}

theorem ser_eq (h : s < nShapes) (k : legs s = 2 * n) (l : p < np (2 * n)) (o v) :
    ser (und (fun i => mov o v (wrap (pos s i))) (pairs n p)) = coef (2 * n) s p / 2 ^ 27 := by
  have x : ∃ r, IsCoef _ r := ⟨_, s, h, n, k, p, l, o, v, rfl, rfl⟩
  --> x : ∃ r, IsCoef (und (fun i => (mov o v) (wrap (pos s i))) (pairs n p)) r
  obtain ⟨s', h', n', k', q, r, g, w, e, f⟩ := x.choose_spec
  --> s' : ℕ;  h' : s' < nShapes;  n' : ℕ;  k' : legs s' = 2 * n';  q : ℕ;  r : q < np (2 * n');  g : ℕ
  --> w : ZMod World.L × ZMod World.L
  --> e : und (fun i => (mov g w) (wrap (pos s' i))) (pairs n' q) = und (fun i => (mov o v) (wrap (pos s i))) (pairs n p)
  --> f : x.choose = ↑(coef (2 * n') s' q) / 2 ^ 27
  refine (dif_pos x).trans (f.trans ?_); clear f x
  --> ⊢ ↑(coef (2 * n') s' q) / 2 ^ 27 = ↑(coef (2 * n) s p) / 2 ^ 27
  obtain ⟨a, u, f⟩ : ∃ a u, mov g w = mov o v * mov a u := ⟨_, _, by rw [← inv_mul_eq_iff_eq_mul, mov_inv, mov_mul]⟩
  replace e : und (fun i => mov a u (wrap (pos s' i))) (pairs n' q) = und (fun i => id (wrap (pos s i))) (pairs n p) := by
    simpa [und, f, Function.comp_def] using congrArg (Multiset.map (Sym2.map (mov o v).symm)) e
  have v := congrArg verts e
  --> f : mov g w = mov o v✝ * mov a u
  --> v : verts (und (fun i => (mov a u) (wrap (pos s' i))) (pairs n' q)) = verts (und (fun i => id (wrap (pos s i))) (pairs n p))
  rw [verts_shape k' r, verts_shape k l, image_id] at v
  --> v : image (⇑(mov a u)) (suppOf s') = suppOf s
  obtain rfl := suppOf_inj h' h v
  --> h : s' < nShapes;  k : legs s' = 2 * n
  --> e : und (fun i => (mov a u) (wrap (pos s' i))) (pairs n' q) = und (fun i => id (wrap (pos s' i))) (pairs n p)
  --> v : image (⇑(mov a u)) (suppOf s') = suppOf s'
  --> ⊢ ↑(coef (2 * n') s' q) / 2 ^ 27 = ↑(coef (2 * n) s' p) / 2 ^ 27
  obtain rfl : n' = n := by omega
  --> ⊢ ↑(coef (2 * n') s' q) / 2 ^ 27 = ↑(coef (2 * n') s' p) / 2 ^ 27
  obtain ⟨u, rfl, b⟩ := suppOf_lift h h v
  --> u : Plane;  b : image (⇑(mov a u)) (shape s') = shape s';  f : mov g w = mov o v✝ * mov a (wrap u)
  --> v : image (⇑(mov a (wrap u))) (suppOf s') = suppOf s'
  --> e : und (fun i => (mov a (wrap u)) (wrap (pos s' i))) (pairs n' q) = …
  replace b := stab_order h b
  --> b : ∀ i < legs s', have σ := order (legs s') (a % 8) (spot s'); have τ := order (legs s') (inv8 a) (spot s'); (σ i < legs s' ∧ pos s' (σ i) = (mov a u) (pos s' i)) ∧ τ i < legs s' ∧ (mov a u) (pos s' (τ i)) = pos s' i
  generalize order _ (a % 8) _ = σ, order _ (inv8 a) _ = τ at b
  --> σ τ : ℕ → ℕ;  b : ∀ i < legs s', have σ := σ; have τ := τ; …
  have P : Perms (legs s') σ τ := fun i l => by
    --> i : ℕ;  l : i < legs s'  ⊢ σ i < legs s' ∧ τ i < legs s' ∧ σ (τ i) = i ∧ τ (σ i) = i
    have ⟨⟨p, q⟩, r, t⟩ := b i l
    --> r✝ : q✝ < np (2 * n');  l✝ : p✝ < np (2 * n')
    --> e : und … (pairs n' q✝) = und (fun i => id (wrap (pos s' i))) (pairs n' p✝);  p : σ i < legs s'
    --> q : pos s' (σ i) = (mov a u) (pos s' i);  r : τ i < legs s';  t : (mov a u) (pos s' (τ i)) = pos s' i
    exact ⟨p, r, (pos_inj h (b _ r).1.1 l).1 ((b _ r).1.2.trans t), (pos_inj h (b _ p).2.1 l).1 ((mov a u).injective ((b _ p).2.2.trans q))⟩
  have inj := wrap_pos_inj h; rw [k] at P b inj
  --> b : ∀ i < 2 * n', have σ := σ; have τ := τ; (σ i < 2 * n' ∧ pos s' (σ i) = (mov a u) (pos s' i)) ∧ τ i < 2 * n' ∧ (mov a u) (pos s' (τ i)) = pos s' i
  --> P : Perms (2 * n') σ τ;  inj : Set.InjOn (fun i => wrap (pos s' i)) ↑(range (2 * n'))
  replace b i l := (b i l).1.2.symm
  --> b : ∀ i < 2 * n', (mov a u) (pos s' i) = pos s' (σ i)
  rw [coef, ← raw_stab h k P b r, act, rank_eq l fun i c => ?_]; /-> ⊢ ↑(↑(Src.raw (2 * n') s' p) - 2 ^ 30) / 2 ^ 27 = ↑(coef (2 * n') s' p) / 2 ^ 27 -/ rfl
  --> i : ℕ;  c : i < 2 * n'  ⊢ σ (mate (2 * n') q (τ i)) = mate (2 * n') p i
  have m := pairing_mate l
  --> m : Pairing (2 * n') (mate (2 * n') p)
  have := (forall_pairs (x := fun i => id (wrap (pos s' i))) l fun e => ∃ i < 2 * n', e = s(id (wrap (pos s' i)), id (wrap (pos s' (mate (2 * n') p i))))).2 fun i l => ⟨i, l, rfl⟩
  --> this : ∀ e ∈ und (fun i => id (wrap (pos s' i))) (pairs n' p), ∃ i < 2 * n', e = s(id (wrap (pos s' i)), id (wrap (pos s' (mate (2 * n') p i))))
  rw [← e, forall_pairs r] at this
  --> this : ∀ i < 2 * n', ∃ i_1 < 2 * n', s((mov a (wrap u)) (wrap (pos s' i)), (mov a (wrap u)) (wrap (pos s' (mate (2 * n') q i)))) = s(id (wrap (pos s' i_1)), id (wrap (pos s' (mate (2 * n') p i_1))))
  have ⟨_, t, z, _⟩ := P i c; have d := (pairing_mate r _ t).1
  --> left✝ : σ i < 2 * n';  t : τ i < 2 * n';  z : σ (τ i) = i;  right✝ : τ (σ i) = i
  --> d : mate (2 * n') q (τ i) < 2 * n'
  obtain ⟨j, y, e⟩ := this _ t
  --> j : ℕ;  y : j < 2 * n'
  --> e : s((mov a (wrap u)) (wrap (pos s' (τ i))), (mov a (wrap u)) (wrap (pos s' (mate (2 * n') q (τ i))))) = s(id (wrap (pos s' j)), id (wrap (pos s' (mate (2 * n') p j))))
  have inj {a b} (p : a < 2 * n') (q : b < 2 * n') := inj.eq_iff (mem_range.2 p) (mem_range.2 q)
  --> inj : ∀ {a b : ℕ}, a < 2 * n' → b < 2 * n' → (wrap (pos s' a) = wrap (pos s' b) ↔ a = b)
  simp only [← wrap_mov, b _ t, b _ d, z, Sym2.eq_iff, id, inj, c, y, (m j y).1, (P _ d).1] at e
  --> e : i = j ∧ σ (mate (2 * n') q (τ i)) = mate (2 * n') p j ∨ i = mate (2 * n') p j ∧ σ (mate (2 * n') q (τ i)) = j
  obtain ⟨rfl, e⟩ | ⟨rfl, e⟩ := e; /-> y : i < 2 * n';  e : σ (mate (2 * n') q (τ i)) = mate (2 * n') p i -/ exacts [e, e.trans (m j y).2.2.symm]

theorem ser_ne_zero (z : ser M ≠ 0) : (ends M).Nodup ∧ InTab (verts M) := by classical
  obtain ⟨_, s, h, n, k, p, l, o, v, rfl, -⟩ := (dite_ne_right_iff.1 z).1
  --> w✝ : ℝ;  s : ℕ;  h : s < nShapes;  n : ℕ;  k : legs s = 2 * n;  p : ℕ;  l : p < np (2 * n);  o : ℕ
  --> v : ZMod World.L × ZMod World.L;  z : ser (und (fun i => (mov o v) (wrap (pos s i))) (pairs n p)) ≠ 0
  --> ⊢ (ends (und (fun i => (mov o v) (wrap (pos s i))) (pairs n p))).Nodup ∧ InTab (verts (und (fun i => (mov o v) (wrap (pos s i))) (pairs n p)))
  refine ⟨?_, s, h, o, v, (verts_shape k l _).symm⟩
  --> ⊢ (ends (und (fun i => (mov o v) (wrap (pos s i))) (pairs n p))).Nodup
  rw [ends_und, flat_pairs l, ← k]; /-> ⊢ (Multiset.map (fun i => (mov o v) (wrap (pos s i))) (range (legs s)).val).Nodup -/ exact nodup_map_iff_injOn.2 ((mov o v).injective.comp_injOn (wrap_pos_inj h))

theorem thin_ser : Thin ser := fun _ h => (ser_ne_zero h).1

theorem comp_ev_shape (h : s < nShapes) (k : legs s = 2 * n) (e : Equiv.Perm Pt) (f : Ser Pt) : comp ((suppOf s).image e) (ev f) =
    (pairTen (2 * n) fun p => f (und (fun i => e (wrap (pos s i))) (pairs n p)) / 64 ^ n).place fun i => e (wrap (pos s i)) := by
  rw [place_pairTen, ← comp_ev fun i a j b c => wrap_pos_inj h (by simpa [k]) (by simpa [k]) (e.injective c), suppOf, shape, image_image, image_image, k]; /-> ⊢ (comp (image ((⇑e ∘ ⇑wrap) ∘ pos s) (range (2 * n)))) (ev f) = (comp (image (fun i => e ((fun i => wrap (pos s i)) i)) (range (2 * n)))) (ev f) -/ rfl

theorem ev_ser : ev ser = T := by
  rw [← sum_comp T, ← sum_comp (ev _)]; congr! 1 with X
  --> X : Finset Pt;  a✝ : X ∈ univ  ⊢ (comp X) (ev ser) = (comp X) T
  by_cases h : InTab X
  --> h : InTab X
  · obtain ⟨s, h, o, v, rfl⟩ := h
    --> s : ℕ;  h : s < nShapes;  o : ℕ;  v : ZMod World.L × ZMod World.L
    --> a✝ : image (⇑(mov o v)) (suppOf s) ∈ univ
    --> ⊢ (comp (image (⇑(mov o v)) (suppOf s))) (ev ser) = (comp (image (⇑(mov o v)) (suppOf s))) T
    obtain ⟨n, t, S, rfl⟩ := exists_shape h
    --> n t : ℕ;  S : Shape n t;  h : first (2 * n) + t < nShapes
    --> a✝ : image (⇑(mov o v)) (suppOf (first (2 * n) + t)) ∈ univ
    --> ⊢ (comp (image (⇑(mov o v)) (suppOf (first (2 * n) + t)))) (ev ser) = (comp (image (⇑(mov o v)) (suppOf (first (2 * n) + t)))) T
    rw [comp_T h, comp_ev_shape h S.lt.2, tOf, ren_place, MC.tens, S.lt.2, pairTen_congr fun p l => ?_]
    --> p : ℕ;  l : p < np (2 * n)
    --> ⊢ ser (und (fun i => (mov o v) (wrap (pos (first (2 * n) + t) i))) (pairs n p)) / 64 ^ n = ↑(coef (2 * n) (first (2 * n) + t) p) / 2 ^ (27 + 3 * (2 * n))
    rw [ser_eq h S.lt.2 l, div_div, pow_add, ← mul_assoc, pow_mul]; /-> ⊢ … / (2 ^ 27 * 64 ^ n) = ↑(coef (2 * n) (first (2 * n) + t) p) / (2 ^ 27 * (2 ^ (3 * 2)) ^ n) -/ norm_num
  --> h : ¬InTab X
  rw [comp_T_eq_zero h, comp, dg_ev, ← map_zero ev]; congr 1; ext M
  --> M : Mat Pt  ⊢ only (fun x => if x = X then 1 else 0) ser M = 0 M
  simpa [only] using fun e : verts M = X => by_contra fun n => h (e ▸ (ser_ne_zero n).2)

attribute [irreducible] ser

variable [ck : Fact Checks]

section
variable {x : ℕ → Pt}

theorem Shape.amp (h : Shape n t) (l : p < np (2 * n)) (o v) :
    Amps 1 (amps n t p) (ser (und (fun i => mov o v (leg (first (2 * n) + t) i)) (pairs n p))) := by
  have := amps_lt n t p
  --> this : amps n t p < 2 ^ 31
  rw [ser_eq h.lt.1 h.lt.2 l, coef, show Src.raw .. = amps n t p by simpa [Src.raw_def, ck.1.1]]
  --> ⊢ Amps 1 (amps n t p) (↑(↑(amps n t p) - 2 ^ 30) / 2 ^ 27)
  generalize amps .. = a at *; /-> a : ℕ;  this : a < 2 ^ 31  ⊢ Amps 1 a (↑(↑a - 2 ^ 30) / 2 ^ 27) -/ exact ⟨this.le, by push_cast; /-> ⊢ ↑a = 2 ^ 30 * 1 + 2 ^ 27 * ((↑a - 1073741824) / 2 ^ 27) -/ ring⟩

theorem Shape.inj (h : Shape n t) : Set.InjOn (leg (first (2 * n) + t)) (range (2 * n)) := by simpa only [h.lt.2] using wrap_pos_inj h.lt.1

theorem traceAt_spec {g u A} (h : ∀ p < np (2 * n), Amps 1 (g t p) (ser (und x (pairs n p)))) (d : Set.InjOn x (range (2 * n))) (k : n ≤ 5) (l : p < np (2 * n))
    (r : i < 2 * n) (e : s(u, x i) ::ₘ A = und x (pairs n p)) : Amps (2 * n + 1) (traceAt n g t p i) (trace ser u (x i) A) := by
  rw [← sum_swapped e ((nodup_pairs l).2 d), ends_und, flat_pairs l, Multiset.map_map]
  --> ⊢ Amps (2 * n + 1) (traceAt n g t p i) (ser (und x (pairs n p)) + (Multiset.map ((fun a => ser (swapped (x i) a (und x (pairs n p)))) ∘ x) (range (2 * n)).val).sum)
  exact (h p l).add (.sum fun _ b => have ⟨a, b⟩ := transposed_spec k l d r b; (b ▸ h _ a :))

theorem pointer_spec {P : ℕ → ℕ} (hj : IsSize (2 * j)) (v) (h : ∀ i < 2 * j, P i < 529 ∧ Within 11 (xy (P i) - xy (P 0)) ∧ x i = point (P i) + v) :
    Points j (pointer j P) x := fun p l => by
  --> ⊢ Amps 1 (read j (amps j) (pointer j P) p) (ser (und x (pairs j p))) ∧ ∀ y < 2 * j, ∀ (u : Pt) (A : Multiset (Sym2 Pt)), s(u, x y) ::ₘ A = und x (pairs j p) → Amps (2 * j + 1) (traceOf j (amps j) (pointer j P) p y) (trace ser u (x y) A)
  have hc i (l : i < 2 * j) : wide (P i) < 65536 := by have := (h i l).1; unfold wide; /-> this : P i < 529  ⊢ P i + 233 * (P i / 23) < 65536 -/ omega
  have z : 0 < 2 * j := by omega
  rw [pointer]; split_ifs with f
  --> f : (find (2 * j) fun i => wide (P i)).s < nShapes  ⊢ (long)
  · obtain ⟨k, u, e⟩ := find_sound hj hc f
    --> k : legs (find (2 * j) fun i => wide (P i)).s = 2 * j;  u : ℤ × ℤ
    --> e : image (⇑(mov (find (2 * j) fun i => wide (P i)).o u)) (shape (find (2 * j) fun i => wide (P i)).s) = image (fun i => pl (wide (P i))) (range (2 * j))
    --> ⊢ (long)
    generalize (find ..).s = s, (find ..).o = o at *
    --> s o : ℕ;  f : s < nShapes;  k : legs s = 2 * j
    --> e : image (⇑(mov o u)) (shape s) = image (fun i => pl (wide (P i))) (range (2 * j))
    --> ⊢ Amps 1 (read j (amps j) (radix j * (s - first (2 * j)) + lehmer (2 * j) fun i => line (inv8 o) (wide (P i))) p) (ser (und x (pairs j p))) ∧ ∀ y < 2 * j, ∀ (u : Pt) (A : Multiset (Sym2 Pt)), s(u, x y) ::ₘ A = und x (pairs j p) → Amps (2 * j + 1) (traceOf j (amps j) (radix j * (s - first (2 * j)) + lehmer (2 * j) fun i => line (inv8 o) (wide (P i))) p y) (trace ser u (x y) A)
    obtain ⟨n, t, S, rfl⟩ := exists_shape f
    --> n t : ℕ;  S : Shape n t;  f : first (2 * n) + t < nShapes;  k : legs (first (2 * n) + t) = 2 * j
    --> e : image (⇑(mov o u)) (shape (first (2 * n) + t)) = image (fun i => pl (wide (P i))) (range (2 * j))
    --> ⊢ Amps 1 (read j (amps j) (radix j * (first (2 * n) + t - first (2 * j)) + …) p) (ser (und x (pairs j p))) ∧ ∀ y < 2 * j, ∀ (u : Pt) (A : Multiset (Sym2 Pt)), s(u, x y) ::ₘ A = und x (pairs j p) → Amps (2 * j + 1) (traceOf j (amps j) (radix j * (first (2 * n) + t - first (2 * j)) + …) p y) (trace ser u (x y) A)
    obtain rfl : n = j := by have := S.lt.2; /-> this : legs (first (2 * n) + t) = 2 * n -/ omega
    --> ⊢ Amps 1 (read n (amps n) (radix n * (first (2 * n) + t - first (2 * n)) + lehmer (2 * n) fun i => line (inv8 o) (wide (P i))) p) (ser (und x (pairs n p))) ∧ ∀ y < 2 * n, ∀ (u : Pt) (A : Multiset (Sym2 Pt)), s(u, x y) ::ₘ A = und x (pairs n p) → Amps (2 * n + 1) (traceOf n (amps n) (radix n * (first (2 * n) + t - first (2 * n)) + lehmer (2 * n) fun i => line (inv8 o) (wide (P i))) p y) (trace ser u (x y) A)
    have ten : 2 * n ≤ 10 := by omega
    have σ i (l : i < _) := (order_spec f k hc e l).2
    --> σ : ∀ i < 2 * n, (mov o u) (pos (first (2 * n) + t) (order (2 * n) (inv8 o) (fun i => wide (P i)) i)) = pl (wide (P i))
    have s := (exists_perms f k hc e).choose_spec.shuffle
    --> s : Shuffle (2 * n) (order (2 * n) (inv8 o) fun i => wide (P i))
    have O i : order (2 * n) (inv8 o) (wide <| P ·) i = #{l ∈ range (2 * n) | line (inv8 o) (wide (P l)) < line (inv8 o) (wide (P i))} := by
      rw [order, sumUpTo_eq, min_eq_left ten, card_filter]
    have ⟨a, b⟩ := perm_lehmer (f := fun i => line (inv8 o) (wide (P i))) ten fun i l a r e => (s i l).2 a r (by rw [O, O, e])
    --> a : (lehmer (2 * n) fun i => line (inv8 o) (wide (P i))) < (2 * n).factorial
    --> b : ∀ i < 2 * n, nib (perm (2 * n) (lehmer (2 * n) fun i => line (inv8 o) (wide (P i)))) i = #({l ∈ range (2 * n) | line (inv8 o) (wide (P l)) < line (inv8 o) (wide (P i))})
    simp only [← O] at b; generalize lehmer .. = c at a b ⊢
    --> c : ℕ;  a : c < (2 * n).factorial
    --> b : ∀ i < 2 * n, nib (perm (2 * n) c) i = order (2 * n) (inv8 o) (fun x => wide (P x)) i
    --> ⊢ Amps 1 (read n (amps n) (… + c) p) (ser (und x (pairs n p))) ∧ ∀ y < 2 * n, ∀ (u : Pt) (A : Multiset (Sym2 Pt)), s(u, x y) ::ₘ A = und x (pairs n p) → Amps (2 * n + 1) (traceOf n (amps n) (… + c) p y) (trace ser u (x y) A)
    let y i := mov o (wrap (u - (11, 11)) + v) (leg (first (2 * n) + t) i)
    have Y i (l : i < 2 * n) : y (nib (perm (2 * n) c) i) = x i := by
      rw [b i l, (h i l).2.2, point, ← sub_eq_of_eq_add ((σ i l).trans (pl_wide _))]; simp [y, mov_apply]; /-> ⊢ turn o (leg (first (2 * n) + t) (order (2 * n) (inv8 o) (fun x => wide (P x)) i)) + (wrap u - wrap (11, 11) + v) = turn o (wrap (pos (first (2 * n) + t) (order (2 * n) (inv8 o) (fun x => wide (P x)) i))) + wrap u - wrap (11, 11) + v -/ abel
    have ⟨r, d⟩ := (s.congr b).permuted S.le l a y
    --> r : permuted n c p < np (2 * n)
    --> d : und y (pairs n (permuted n c p)) = und (fun i => y (nib (perm (2 * n) c) i)) (pairs n p)
    simp only [Nat.add_sub_cancel_left, read, traceOf, div_mod (a.trans_le ((by decide : ∀ j ≤ 5, (2 * j).factorial ≤ radix j) n S.le)), ← d.trans (und_pairs l Y)]
    --> ⊢ Amps 1 (amps n t (permuted n c p)) (ser (und y (pairs n (permuted n c p)))) ∧ ∀ y_1 < 2 * n, ∀ (u : Pt) (A : Multiset (Sym2 Pt)), s(u, x y_1) ::ₘ A = und y (pairs n (permuted n c p)) → Amps (2 * n + 1) (traceAt n (amps n) t (permuted n c p) (nib (perm (2 * n) c) y_1)) (trace ser u (x y_1) A)
    exact ⟨S.amp r .., fun i l _ _ => Y i l ▸ traceAt_spec (fun _ l => S.amp l ..) ((mov _ _).injective.comp_injOn S.inj) S.le r (s.congr b i l).1⟩
  --> f : ¬(find (2 * j) fun i => wide (P i)).s < nShapes
  --> ⊢ Amps 1 (read j (amps j) (radix j * Src.count (2 * j)) p) (ser (und x (pairs j p))) ∧ ∀ y < 2 * j, ∀ (u : Pt) (A : Multiset (Sym2 Pt)), s(u, x y) ::ₘ A = und x (pairs j p) → Amps (2 * j + 1) (traceOf j (amps j) (radix j * Src.count (2 * j)) p y) (trace ser u (x y) A)
  suffices ∀ M, ends M = ends (und x (pairs j p)) → ser M = 0 by
    --> this : ∀ (M : Mat Pt), ends M = ends (und x (pairs j p)) → ser M = 0
    have ⟨a, b⟩ := perm_lehmer (k := 2 * j) (f := (10 - ·)) (by omega) (by omega)
    --> a : (lehmer (2 * j) fun x => 10 - x) < (2 * j).factorial
    --> b : ∀ i < 2 * j, nib (perm (2 * j) (lehmer (2 * j) fun x => 10 - x)) i = #({l ∈ range (2 * j) | 10 - l < 10 - i})
    rw [show lehmer .. = 0 by simp [lehmer, Nat.factorial_ne_zero]; omega] at a b
    --> a : 0 < (2 * j).factorial
    --> b : ∀ i < 2 * j, nib (perm (2 * j) 0) i = #({l ∈ range (2 * j) | 10 - l < 10 - i})
    replace b i (l : i < 2 * j) := (b i l).trans (.trans (congrArg _ (by clear * - l hj; grind)) (Nat.card_Ioo i (2 * j)))
    --> b : ∀ i < 2 * j, nib (perm (2 * j) 0) i = 2 * j - i - 1
    have s : Shuffle (2 * j) _ := .congr (by clear * -; unfold Shuffle; grind) b
    --> s : Shuffle (2 * j) (nib (perm (2 * j) 0))
    have r := (s.permuted (by omega) l a x).1
    --> r : permuted j 0 p < np (2 * j)
    have Z {q} (l : q < np (2 * j)) : Amps 1 (amps j (Src.count (2 * j)) q) 0 := by rw [amps_zero l]; /-> ⊢ Amps 1 (2 ^ 30) 0 -/ norm_num [Amps]
    simp only [read, traceOf, Nat.mul_mod_right, Nat.mul_div_cancel_left _ (show 0 < radix j by unfold radix; split <;> positivity), this]
    --> ⊢ Amps 1 (amps j (Src.count (2 * j)) (permuted j 0 p)) 0 ∧ ∀ y < 2 * j, ∀ (u : Pt) (A : Multiset (Sym2 Pt)), s(u, x y) ::ₘ A = und x (pairs j p) → Amps (2 * j + 1) (traceAt j (amps j) (Src.count (2 * j)) (permuted j 0 p) (nib (perm (2 * j) 0) y)) (trace ser u (x y) A)
    refine ⟨Z r, fun i l u A e => ?_⟩
    --> i : ℕ;  l : i < 2 * j;  u : Pt;  A : Multiset (Sym2 Pt);  e : s(u, x i) ::ₘ A = und x (pairs j p)
    --> ⊢ Amps (2 * j + 1) (traceAt j (amps j) (Src.count (2 * j)) (permuted j 0 p) (nib (perm (2 * j) 0) i)) (trace ser u (x i) A)
    rw [trace_mul (r := 0) (f := 0) fun M m => by simp [this M, m, ← e]]
    --> ⊢ Amps (2 * j + 1) … (0 * trace 0 u (x i) A)
    simpa [traceAt] using (Z r).add (.sum fun _ b => Z (transposed_spec (x := id) (by omega) r (Set.injOn_id _) (s i l).1 b).1)
  refine fun M m => by_contra fun n => f ?_
  --> M : Mat Pt;  m : ends M = ends (und x (pairs j p));  n : ¬ser M = 0
  --> ⊢ (find (2 * j) fun i => wide (P i)).s < nShapes
  have ⟨a, b⟩ := ser_ne_zero n
  --> a : (ends M).Nodup;  b : InTab (verts M)
  rw [m, nodup_pairs l] at a; rw [verts, m, ← verts, verts_pairs l] at b
  --> a : Set.InjOn x ↑(range (2 * j));  b : InTab (image x (range (2 * j)))
  obtain ⟨C, ok, e⟩ := inTab_iff.1 ⟨b, mem_image_of_mem _ (mem_range.2 z)⟩
  --> C : Cluster;  ok : C.Ok;  e : C.supp (x 0) = image x (range (2 * j))
  refine (ok.find (v := pl (wide (P 0))) (by rw [← ok.card, e, card_image_of_injOn a, card_range]) hc ((image_eq_congr fun i p j q => ?_).1 e)).trans_lt ok.1
  --> hj : IsSize (2 * j✝)
  --> h : ∀ i < 2 * j✝, P i < 529 ∧ Within 11 (xy (P i) - xy (P 0)) ∧ x i = point (P i) + v
  --> l : p✝ < np (2 * j✝);  hc : ∀ i < 2 * j✝, wide (P i) < 65536;  z : 0 < 2 * j✝
  --> f : ¬(find (2 * j✝) fun i => wide (P i)).s < nShapes;  m : ends M = ends (und x (pairs j✝ p✝))
  --> a : Set.InjOn x ↑(range (2 * j✝));  b : InTab (image x (range (2 * j✝)))
  --> e : C.supp (x 0) = image x (range (2 * j✝));  i : ℕ;  p : i ∈ range (legs C.s)
  --> q : j ∈ range (2 * j✝)  ⊢ C.site (x 0) i = x j ↔ C.off i = pl (wide (P j)) - pl (wide (P 0))
  have ⟨_, w, e⟩ := h j (mem_range.1 q)
  --> left✝ : P j < 529;  w : Within 11 (xy (P j) - xy (P 0));  e : x j = point (P j) + v
  rw [pl_wide, pl_wide, add_sub_add_right_eq_sub, ← w.inj (ok.short (mem_range.1 p)), Cluster.site, ← eq_sub_iff_add_eq', e, (h 0 z).2.2]; /-> ⊢ wrap (C.off i) = point (P j) + v - (point (P 0) + v) ↔ wrap (C.off i) = wrap (xy (P j) - xy (P 0)) -/ simp [point]

end

theorem cell_spec {x y} (l : a ≤ b ∧ b < 512 ∧ x < 512 ∧ y < 512) (hb : Short (xy b - xy a)) (hx : Within 11 (xy x - xy a)) (hy : Short (xy y - xy a)) :
    ∃ w, smallTab (cell x y [(a, b)]) = entry 2 2 w ∧ ∀ v z, (∀ i < 4, z i = point [a, b, y, x][i]! + v) → Points 2 w z := by
  obtain ⟨A, a1, a2, a3⟩ := hx.rel
  --> A : ℕ;  a1 : A < 529;  a2 : x + 264 = A + a;  a3 : xy x = xy A + xy a
  obtain ⟨B, b1, b2, b3⟩ := (Within.mono hy).rel
  --> B : ℕ;  b1 : B < 529;  b2 : y + 264 = B + a;  b3 : xy y = xy B + xy a
  obtain ⟨C, c1, c2, c3⟩ := (Within.mono hb).rel
  --> C : ℕ;  c1 : C < 529;  c2 : b + 264 = C + a;  c3 : xy b = xy C + xy a
  have : C < 505 := by rw [c3, add_sub_cancel_right] at hb; simp only [Short, xy] at hb; clear * - hb; /-> hb : -10 ≤ ↑(C % 23) - 11 ∧ ↑(C % 23) - 11 ≤ 10 ∧ -10 ≤ ↑(C / 23) - 11 ∧ ↑(C / 23) - 11 ≤ 10 -/ omega
  obtain ⟨C, rfl⟩ : ∃ D, C = 264 + D := Nat.exists_eq_add_of_le (by omega)
  rw [show cell x y [(a, b)] = 271360 + (529 * (529 * C + B) + A) by simp (disch := omega) only [cell, Nat.mod_eq_of_lt]; /-> ⊢ x + 529 * y + (279841 * min (max a b - min a b) 240 + 530 * (776 - min a b)) = 271360 + (529 * (529 * C + B) + A) -/ omega,
    smallTab, sealed_eq, if_neg (by omega), if_neg le_self_add.not_gt, Nat.add_sub_cancel_left]
  --> ⊢ ∃ w, (have f := 529 * (529 * C + B) + A; entry 2 2 (pointer 2 fun i => if i = 0 then 264 else if i = 1 then f / 279841 + 264 else if i = 2 then f / 529 % 529 else f % 529)) = entry 2 2 w ∧ …
  simp only [show 279841 = 529 * 529 from rfl, ← Nat.div_div_eq_div_mul, div_mod a1, div_mod b1, add_comm C]
  --> ⊢ ∃ w, entry 2 2 (pointer 2 fun i => if i = 0 then 264 else if i = 1 then 264 + C else if i = 2 then B else A) = entry 2 2 w ∧ …
  generalize 264 + C = C at *
  --> c1 : C < 529;  c2 : b + 264 = C + a;  c3 : xy b = xy C + xy a;  this : C < 505
  --> ⊢ ∃ w, entry 2 2 (pointer 2 fun i => if i = 0 then 264 else if i = 1 then C else if i = 2 then B else A) = entry 2 2 w ∧ …
  refine ⟨_, rfl, fun v z h => pointer_spec (by decide) (point a + v) fun i l => ?_⟩
  --> v : Pt;  z : ℕ → Pt;  h : ∀ i < 4, z i = point [a, b, y, x][i]! + v;  i : ℕ;  l : i < 2 * 2
  --> ⊢ (if i = 0 then 264 else …) < 529 ∧ Within 11 (xy (if i = 0 then 264 else if i = 1 then C else if i = 2 then B else A) - xy (if 0 = 0 then 264 else if 0 = 1 then C else if 0 = 2 then B else A)) ∧ z i = point (if i = 0 then 264 else if i = 1 then C else if i = 2 then B else A) + (point a + v)
  rw [h i l]; /-> ⊢ … ∧ … ∧ point [a, b, y, x][i]! + v = … -/ interval_cases i <;> simp [show xy 264 = 0 from rfl, show Within 11 0 by simp [Within], within_xy, point, a1, b1, c1, a3, b3, c3, add_assoc]

theorem Key.Ok.points {κ : Key} (h : κ.Ok) : Points κ.j (pointTo κ.j κ.s κ.σ κ.root κ.X κ.Y) κ.site := by
  have ⟨k, z⟩ : IsSize (2 * κ.j) ∧ (κ.root < 2 → 2 * κ.j ≤ legs κ.s) ∧ 2 ≤ legs κ.s := by have := h.sizes; unfold Key.j root; /-> this : legs κ.s = 2 * κ.n ∧ 0 < κ.n ∧ κ.n ≤ 5 ∧ κ.h ≤ κ.n ∧ κ.n < 5 + κ.h ∧ κ.h < 5  ⊢ IsSize (2 * (κ.n + 1 - κ.h)) ∧ ((if κ.h = 1 then κ.slot else 2 * (κ.n - κ.h) + 1) < 2 → 2 * (κ.n + 1 - κ.h) ≤ legs κ.s) ∧ 2 ≤ legs κ.s -/ split <;> omega
  have H i := h.site (i := i); unfold Key.site at H ⊢; rw [pointTo]; generalize mainSite κ.s κ.σ κ.root κ.X κ.Y = P at H ⊢
  --> P : ℕ → ℕ
  --> H : ∀ i < 2 * κ.j, Reach κ.s (P i) ∧ Res.site κ.s (P i) = if i = κ.root then κ.y else if i < legs κ.s then Res.leg κ.s (nib κ.σ i) else κ.x
  --> ⊢ Points κ.j (if κ.j = 2 ∧ P 0 ≤ P 1 then smallTab (cell (P 3) (P 2) [(P 0, P 1)]) / 2 ^ 31 else pointer κ.j P) fun i => Res.site κ.s (P i)
  have L i (l : i < 2 * κ.j) (n : i ≠ κ.root) (r : i < legs κ.s) a (b : a < 2 * κ.j) : Short (xy (P a) - xy (P i)) := by
    have m := (h.enum.2.1 ⟨l, n, r⟩).1
    --> m : nib κ.σ i < legs κ.s
    rw [((H i l).1.inj (reach_loc h.1 m).lt).1 (by simp [H i l, n, r, site_loc h.1 m])]; /-> ⊢ Short (xy (P a) - xy (loc κ.s (nib κ.σ i))) -/ simpa [← xy_loc h.1 m] using (H a b).1 _ m
  have S i (l : i < 2 * κ.j) : Short (xy (P i) - xy (P 0)) := by
    by_cases n : 0 = κ.root; swap; /-> n : ¬0 = κ.root -/ exact L 0 l.pos n (legs_pos _) i l
    --> n : 0 = κ.root
    by_cases m : i = 0; simp [m]; rw [← short_neg, neg_sub]; /-> m : ¬i = 0  ⊢ Short (xy (P 0) - xy (P i)) -/ exact L i l (by omega) (by omega) 0 l.pos
  split_ifs with c; swap; /-> c : ¬(κ.j = 2 ∧ P 0 ≤ P 1)  ⊢ Points κ.j (pointer κ.j P) fun i => Res.site κ.s (P i) -/ exact pointer_spec k _ fun i l => ⟨(H i l).1.lt, .mono (S i l), rfl⟩
  --> c : κ.j = 2 ∧ P 0 ≤ P 1
  --> ⊢ Points κ.j (smallTab (cell (P 3) (P 2) [(P 0, P 1)]) / 2 ^ 31) fun i => Res.site κ.s (P i)
  rw [c.1] at H S ⊢
  --> H : ∀ i < 2 * 2, …;  S : ∀ i < 2 * 2, Short (xy (P i) - xy (P 0))
  --> ⊢ Points 2 (smallTab (cell (P 3) (P 2) [(P 0, P 1)]) / 2 ^ 31) fun i => Res.site κ.s (P i)
  have ⟨w, e, p⟩ := cell_spec (by simp [c, fun i l => short_xy (H i l).1.short]) (S 1 (by decide)) (.mono (S 3 (by decide))) (S 2 (by decide))
  --> w : ℕ;  e : smallTab (cell (P 3) (P 2) [(P 0, P 1)]) = entry 2 2 w
  --> p : ∀ (v : Pt) (z : ℕ → Pt), (∀ i < 4, z i = point [P 0, P 1, P 2, P 3][i]! + v) → Points 2 w z
  rw [e, (entry_eq (.inr rfl)).1]; /-> ⊢ Points 2 w fun i => Res.site κ.s (P i) -/ exact p (Res.leg κ.s 0) _ fun i l => by interval_cases i <;> rfl

/-- The positions `L`, with the origin at `y`, are `y` and some legs of `S`. -/
structure Frame (L : ℕ → Prop) (S : Finset Pt) (y : Pt) : Prop where
  root : L 264
  short {a b : ℕ} : L a → L b → Short (xy a - xy b)
  mem {a : ℕ} : L a → a ≠ 264 → point a + y ∈ S

variable {L : ℕ → Prop} {S : Finset Pt}

theorem Frame.lt (F : Frame L S v) (h : L a) : a < 512 := (short_xy (sub_zero (xy a) ▸ F.short h F.root)).2

theorem Frame.smallTab {x y R} (F : Frame L S v) (l : x < 512) (hx : ∀ a, L a → Within 11 (xy x - xy a)) (hy : L y) (f : ∀ a ∈ flat R, L a) (r : R.length < 2) :
    Amps 1 (smallTab (cell x y R) % 2 ^ 31) (der (point x + v) (point y + v) ser (und (point · + v) R)) := by
  have Y := F.lt hy
  --> Y : y < 512
  obtain _ | ⟨⟨a, b⟩, _ | _⟩ := R; rotate_right; /-> a b : ℕ;  head✝ : ℕ × ℕ;  tail✝ : List (ℕ × ℕ);  f : ∀ a_1 ∈ flat ((a, b) :: head✝ :: tail✝), L a_1;  r : ((a, b) :: head✝ :: tail✝).length < 2  ⊢ Amps 1 (Res.smallTab (cell x y ((a, b) :: head✝ :: tail✝)) % 2 ^ 31) (der (point x + v) (point y + v) ser (und (fun x => point x + v) ((a, b) :: head✝ :: tail✝))) -/ · simp at r
  --> f : ∀ a ∈ flat [], L a;  r : [].length < 2
  --> ⊢ Amps 1 (Res.smallTab (cell x y []) % 2 ^ 31) (der (point x + v) (point y + v) ser (und (fun x => point x + v) []))
  · obtain ⟨Q, r, e, d⟩ := (hx y hy).rel
    --> Q : ℕ;  r : Q < 529;  e : x + 264 = Q + y;  d : xy x = xy Q + xy y
    rw [show cell x y [] = 512 + Q by rw [cell]; omega, Res.smallTab, sealed_eq, if_neg (by omega), if_pos (by omega), Nat.add_sub_cancel_left,
      min_eq_left (Nat.le_of_lt_succ r), (entry_eq (.inl rfl)).2]
    --> ⊢ Amps 1 (read 1 (amps 1) (pointer 1 fun i => if i = 0 then 264 else Q) 0) …
    have z : xy 264 = 0 := rfl
    have (i : ℕ) : (if i = 0 then 264 else Q) < 529 := by split <;> omega
    convert (pointer_spec (j := 1) (by decide) (point y + v) (fun i _ => ⟨this i, by simpa [z] using within_xy (this i), rfl⟩) 0 (by decide)).1 using 1
    --> ⊢ der (point x + v) (point y + v) ser (und (fun x => point x + v) []) = ser (und (fun i => point (if i = 0 then 264 else Q) + (point y + v)) (pairs 1 0))
    simp [pairs, np, der, point, d, z, Sym2.eq_swap, add_assoc]
  --> a b : ℕ;  f : ∀ a_1 ∈ flat [(a, b)], L a_1;  r : [(a, b)].length < 2
  --> ⊢ Amps 1 (Res.smallTab (cell x y [(a, b)]) % 2 ^ 31) (der (point x + v) (point y + v) ser (und (fun x => point x + v) [(a, b)]))
  simp at f; clear r
  --> f : L a ∧ L b
  wlog o : a ≤ b generalizing a b
  --> this : ∀ (a b : ℕ), L a ∧ L b → a ≤ b → Amps 1 (Res.smallTab (cell x y [(a, b)]) % 2 ^ 31) (der (point x + v) (point y + v) ser (und (fun x => point x + v) [(a, b)]))
  --> o : ¬a ≤ b
  · simpa only [cell, min_comm (b % _), max_comm (b % _), und_cons, Sym2.eq_swap (a := point b + v)] using this b a f.symm (by omega)
  --> o : a ≤ b
  have ⟨w, e, p⟩ := cell_spec ⟨o, F.lt f.2, l, Y⟩ (F.short f.2 f.1) (hx a f.1) (F.short hy f.1)
  --> w : ℕ;  e : Res.smallTab (cell x y [(a, b)]) = entry 2 2 w
  --> p : ∀ (v : Pt) (z : ℕ → Pt), (∀ i < 4, z i = point [a, b, y, x][i]! + v) → Points 2 w z
  rw [e, (entry_eq (.inr rfl)).2, der_comm]; /-> ⊢ Amps 1 (read 2 (amps 2) w 2) (der (point y + v) (point x + v) ser (und (fun x => point x + v) [(a, b)])) -/ exact (p v _ (fun _ _ => rfl) 2 (by decide)).1

end
end MC.Res
end

section -- Tab.Entry
/-! Coefficients and contractions of the tensors `ten id`, rounded, and mostly tabulated. -/

namespace MC.Leaf
open Finset Ex Tab
noncomputable section

/-- `e` is twice `2 ^ 27 * |x|` rounded up, plus the sign. -/
def Rounds (e : ℕ) (x : ℝ) : Prop := 0 ≤ (-1) ^ e * x ∧ ⌈2 ^ 27 * ((-1) ^ e * x)⌉₊ = e / 2

def Up (U : ℕ) (x : ℝ) : Prop := 2 ^ 52 + 2 ^ 27 * x ≤ U

def divUp (x d : ℕ) : ℕ := (x + d - 1) / d

def longDiv (d : ℕ) : ℕ → ℕ → ℕ
  | 0, x => divUp x d
  | n + 1, x => 512 ^ (n + 1) * (x / d) + longDiv d n (512 * (x % d))

/-- `m * (x - B) / d`. -/
@[code] def ratio (m d B x : ℕ) : ℕ :=
  let s := if x < B then 1 else 0
  let y := m * (x - B + (B - x))
  2 * (if y < 2 ^ 36 then divUp (2 ^ 27 * y) d else longDiv d 3 y) + s

theorem longDiv_eq (d n x) : longDiv d n x = ⌈(512 ^ n * x / d : ℝ)⌉₊ := by
  obtain rfl | p := d.eq_zero_or_pos
  --> ⊢ longDiv 0 n x = ⌈512 ^ n * ↑x / ↑0⌉₊
  · fun_induction longDiv <;> simp_all [divUp]
  --> p : d > 0
  fun_induction longDiv with
  | case1 x =>
    --> ⊢ divUp x d = ⌈512 ^ 0 * ↑x / ↑d⌉₊
    refine eq_of_forall_ge_iff fun c => (ceilDiv_le_iff_le_mul p).trans ?_
    --> c : ℕ  ⊢ x ≤ d * c ↔ ⌈512 ^ 0 * ↑x / ↑d⌉₊ ≤ c
    rw [Nat.ceil_le, div_le_iff₀' (by simpa), pow_zero, one_mul]; /-> ⊢ x ≤ d * c ↔ ↑x ≤ ↑d * ↑c -/ norm_cast
  | case2 n x ih =>
    --> ih : longDiv d n (512 * (x % d)) = ⌈512 ^ n * ↑(512 * (x % d)) / ↑d⌉₊
    --> ⊢ 512 ^ (n + 1) * (x / d) + longDiv d n (512 * (x % d)) = ⌈512 ^ n.succ * ↑x / ↑d⌉₊
    rw [ih, add_comm, ← Nat.ceil_add_natCast (by positivity)]
    --> ⊢ ⌈512 ^ n * ↑(512 * (x % d)) / ↑d + ↑(512 ^ (n + 1) * (x / d))⌉₊ = ⌈512 ^ n.succ * ↑x / ↑d⌉₊
    conv_rhs => rw [← x.mod_add_div d]
    --> ⊢ … = ⌈512 ^ n.succ * ↑(x % d + d * (x / d)) / ↑d⌉₊
    congr 1; push_cast; /-> ⊢ 512 ^ n * (512 * ↑(x % d)) / ↑d + 512 ^ (n + 1) * ↑(x / d) = 512 ^ n.succ * (↑(x % d) + ↑d * ↑(x / d)) / ↑d -/ field

theorem rounds_ratio (m d B x : ℕ) {r : ℝ} (h : r = d / m) : Rounds (ratio m d B x) ((x - B) / r) := by
  unfold ratio; extract_lets s y
  --> s y : ℕ
  --> ⊢ Rounds ((2 * if y < 2 ^ 36 then divUp (2 ^ 27 * y) d else longDiv d 3 y) + s) ((↑x - ↑B) / r)
  have e : s < 2 ∧ (-1) ^ s * ((x - B) / r) = y / d := by
    rw [h, div_div_eq_mul_div, mul_div, ← mul_assoc, mul_comm]; unfold y s; split
    --> h✝ : x < B  ⊢ 1 < 2 ∧ ↑m * ((-1) ^ 1 * (↑x - ↑B)) / ↑d = ↑(m * (x - B + (B - x))) / ↑d
    · simp [le_of_lt, *]
    --> h✝ : ¬x < B  ⊢ 0 < 2 ∧ ↑m * ((-1) ^ 0 * (↑x - ↑B)) / ↑d = ↑(m * (x - B + (B - x))) / ↑d
    · simp [not_lt.1 ‹_›]
  have := longDiv_eq d 0 (2 ^ 27 * y)
  --> this : longDiv d 0 (2 ^ 27 * y) = ⌈512 ^ 0 * ↑(2 ^ 27 * y) / ↑d⌉₊
  rw [longDiv, pow_zero, one_mul, Nat.cast_mul, Nat.cast_pow, Nat.cast_two] at this
  --> this : divUp (2 ^ 27 * y) d = ⌈2 ^ 27 * ↑y / ↑d⌉₊
  rw [this, longDiv_eq, show (512 ^ 3 : ℝ) = 2 ^ 27 by norm_num, ite_self, Rounds, (div_mod e.1 _).1, pow_add, (even_two_mul _).neg_one_pow, one_mul, e.2]
  --> ⊢ 0 ≤ ↑y / ↑d ∧ ⌈2 ^ 27 * (↑y / ↑d)⌉₊ = ⌈2 ^ 27 * ↑y / ↑d⌉₊
  exact ⟨by positivity, by rw [mul_div]⟩

/-- Normalises a sum `x` of raw coefficients, with bias `B`. -/
@[code] def scale (id B x : ℕ) : ℕ :=
  ratio (byKind id (fun _ => pow2 (13 - 3 * (id % 16))) (fun _ => 1) fun _ => 1)
    (byKind id (pow2 (3 * (id % 16) - 13) * nrm ·) (2 ^ 30 * lnrm ·) fun _ => 2 ^ 24) B x

variable {L S T U V W Z a b e id k n p q σ : ℕ} {x y : ℝ} {f : ℕ → ℝ}

theorem rounds_scale (id B x : ℕ) : Rounds (scale id B x) ((x - B) / denOf (id % 16) id) := by
  apply rounds_ratio
  --> ⊢ denOf (id % 16) id = ↑(byKind id (fun x => pow2 (3 * (id % 16) - 13) * nrm x) (fun x => 2 ^ 30 * lnrm x) fun x => 2 ^ 24) / ↑(byKind id (fun x => pow2 (13 - 3 * (id % 16))) (fun x => 1) fun x => 1)
  have (a b : ℕ) (x : ℝ) : x * 2 ^ a / 2 ^ b = 2 ^ (a - b) * x / 2 ^ (b - a) := by
    rw [div_eq_div_iff (by simp) (by simp), mul_comm _ x, mul_assoc, mul_assoc, ← pow_add, ← pow_add, add_tsub_eq_max, tsub_add_eq_max]
  unfold denOf byKind; split_ifs <;> simp only [this] <;> norm_num [mul_comm]

@[code] def scaled (a U : ℕ) : ℕ := inlined <| sealed <|
  2 ^ 52 + (a * (U / 2 ^ 27) + (a * (U % 2 ^ 27) + (2 ^ 52 - min U (2 ^ 52))) / 2 ^ 27 + 1) - 2 ^ 25 * a

theorem up_sub (h : 2 ^ 52 + 2 ^ 27 * x + n ≤ U) : Up (U - n) x := le_of_add_le_add_right (h.trans (mod_cast le_tsub_add))

theorem sign_twice (σ e : ℕ) (x : ℝ) : (-1) ^ σ * x = (-1) ^ (σ + e) * ((-1) ^ e * x) := by
  obtain h | h := neg_one_pow_eq_or ℝ e <;> simp [pow_add, h]

theorem Rounds.le (h : Rounds e x) : 2 ^ 27 * ((-1) ^ e * x) ≤ (e / 2 : ℕ) ∧ (e / 2 : ℕ) < 2 ^ 27 * ((-1) ^ e * x) + 1 :=
  h.2 ▸ ⟨Nat.le_ceil _, Nat.ceil_lt_add_one (mul_nonneg (by positivity) h.1)⟩

theorem Rounds.scaled (h : Rounds e x) (u : Up U y) : Up (scaled (e / 2) U) ((-1) ^ e * x * y) := by
  obtain ⟨p, q, r⟩ := And.intro h.1 h.le
  --> p : 0 ≤ (-1) ^ e * x;  q : 2 ^ 27 * ((-1) ^ e * x) ≤ ↑(e / 2)
  --> r : ↑(e / 2) < 2 ^ 27 * ((-1) ^ e * x) + 1
  rw [Leaf.scaled, inlined_eq, sealed_eq]
  --> ⊢ Up (2 ^ 52 + (e / 2 * (U / 2 ^ 27) + (e / 2 * (U % 2 ^ 27) + (2 ^ 52 - min U (2 ^ 52))) / 2 ^ 27 + 1) - 2 ^ 25 * (e / 2)) ((-1) ^ e * x * y)
  generalize (-1) ^ e * x = c, e / 2 = a at p q r
  --> c : ℝ;  a : ℕ;  p : 0 ≤ c;  q : 2 ^ 27 * c ≤ ↑a;  r : ↑a < 2 ^ 27 * c + 1
  --> ⊢ Up (2 ^ 52 + (a * (U / 2 ^ 27) + (a * (U % 2 ^ 27) + (2 ^ 52 - min U (2 ^ 52))) / 2 ^ 27 + 1) - 2 ^ 25 * a) (c * y)
  generalize d : a * _ + _ + 1 = T
  --> T : ℕ;  d : a * (U / 2 ^ 27) + (a * (U % 2 ^ 27) + (2 ^ 52 - min U (2 ^ 52))) / 2 ^ 27 + 1 = T
  --> ⊢ Up (2 ^ 52 + T - 2 ^ 25 * a) (c * y)
  have l : a * U + (2 ^ 52 - U) ≤ 2 ^ 27 * T := by
    nth_rw 1 [← U.div_add_mod (2 ^ 27), mul_add, mul_left_comm]; /-> ⊢ 2 ^ 27 * (a * (U / 2 ^ 27)) + a * (U % 2 ^ 27) + (2 ^ 52 - U) ≤ 2 ^ 27 * T -/ omega
  have : 2 ^ 27 * c * y + 2 ^ 25 * a ≤ T := by
    replace u := mul_le_mul_of_nonneg_left u p
    --> u : c * (2 ^ 52 + 2 ^ 27 * y) ≤ c * ↑U
    obtain k | k := le_total U (2 ^ 52)
    --> k : U ≤ 2 ^ 52
    · rw [← Nat.cast_le (α := ℝ), Nat.cast_add, Nat.cast_sub k] at l; rify at k; push_cast at l
      --> k : ↑U ≤ 2 ^ 52;  l : ↑a * ↑U + (4503599627370496 - ↑U) ≤ 134217728 * ↑T
      linarith only [u, l, mul_le_mul_of_nonneg_left r.le (sub_nonneg.2 k)]
    --> k : 2 ^ 52 ≤ U
    · replace l := le_of_add_le_left l; rify at k l
      --> k : 2 ^ 52 ≤ ↑U;  l : ↑a * ↑U ≤ 2 ^ 27 * ↑T
      linarith only [u, l, mul_le_mul_of_nonneg_left q (sub_nonneg.2 k)]
  exact up_sub (by push_cast; /-> ⊢ 2 ^ 52 + 2 ^ 27 * (c * y) + 33554432 * ↑a ≤ 4503599627370496 + ↑T -/ linarith only [this])

attribute [irreducible] scale scaled

/-! ### Coefficients, after tracing out the pairs `L` as in `Traces` -/

@[code] def biasAt (L k B : ℕ) : ℕ := if L / 100 < L then biasAt (L / 100) k B * (k + 1) else B

def Misses (L k p : ℕ) : Prop := L ≠ 0 ∧ mateAt k p (L / 10 % 10) ≠ L % 10
deriving Decidable

@[code] def traces (L id p : ℕ) : ℕ :=
  if L / 100 < L then
    if Misses L (id % 16) p then biasAt L (id % 16) (biasOf id) else ∑ a ∈ range (id % 16 - 1),
      let a := skip (L / 10 % 10) a; (if a = L % 10 then 3 else 1) * traces (L / 100) id (exchanged (id % 16) a (L % 10) p)
  else rawAt id p

@[code] def compute (id L p : ℕ) : ℕ := scale id (biasAt L (id % 16) (biasOf id)) (traces L id p)

/-- The `L` of slot `np k * mask + p`. -/
@[irreducible] def patterns (e : ℕ) : ℕ :=
  let k := e / 128 * 2; let b := e % 128 / np k
  foldU 5 (fun i s => let j := mateAt k (e % 128 % np k) i
    if i < j ∧ j < k then 8 * (s / 8 + s % 2 * (s / 8 * 99 + 10 * i + j)) + s % 8 / 2 else s) (if b < min 7 (pow2 (k / 2)) then b else 0) / 8

@[code] theorem patterns_table : Table patterns 512 := ⟨⟩

/-- 128 means none, and 129 that the coefficient is zero. -/
def slotTab (e : ℕ) : ℕ :=
  let k := e / 16 / 4096 * 2; let L := e / 16 % 4096; let p := e % 16 % np k
  let t := np k * (∑ b ∈ range (pow2 (k / 2)), if patterns (64 * k + np k * b + p) = L then b else 0) + p
  if Misses L k p then 129 else if t < 128 ∧ patterns (64 * k + t) = L then t else 128

@[code] theorem slotTab_table : Table slotTab (2 ^ 18) := ⟨⟩

/-- Shapes below this have tabulated coefficients. So do the vertices. -/
@[code, irreducible] def kept : ℕ := min (first 7) (first 5 + 30000)

def coefTab (e : ℕ) : ℕ :=
  let s := e / 128
  let id := if s < kept then shapeId (legs s) s else vertexId ((s - kept) % 4 * 2) ((s - kept) / 4)
  let L := patterns (64 * (id % 16) + e % 128)
  compute id L (e % 128 % np (id % 16))

@[code] theorem coefTab_table : Table coefTab (128 * (kept + 4 * nVertices)) := ⟨⟩

/-- 0 means none. -/
@[code] def handle (id : ℕ) : ℕ := inlined <|
  if id / 8 % 8 = 4 then kept + (4 * (id / 64) + id % 8 / 2) else if id / 64 < kept ∧ legs (id / 64) = id % 64 then id / 64 else 0

def coefAt (small id H L p : ℕ) : ℕ := inlined <|
  let k := if small = 0 then id % 16 else small
  let t := if k ≤ 6 ∧ L < 4096 then slotTab (16 * (4096 * (k / 2) + L) + p % 16) else if small = 0 ∧ Misses L k (p % 1024) then 129 else 128
  let e := if 128 < t then 0 else if t = 128 ∨ H = 0 then compute id L p else coefTab (128 * assume (H < 2 ^ 32) H + t)
  assume (e < 2 ^ 37) e

@[code] theorem coefAt_fn (k) : Fn (coefAt (lit k)) := ⟨⟩

def coefs (id L p : ℕ) : ℝ := (traces L id p - biasAt L (id % 16) (biasOf id)) / denOf (id % 16) id

theorem ten_raw (s : IsSize (id % 16)) : ten id = pairTen (id % 16) fun p => (rawAt id p - biasOf id) / denOf (id % 16) id := by
  simp only [ten, rawAt, bySize_eq s]

theorem ten_coefs (s : IsSize (id % 16)) : ten id = pairTen (id % 16) (coefs id 0) :=
  (ten_raw s).trans (pairTen_congr fun p _ => by rw [coefs, traces, biasAt]; rfl)

theorem Misses.zero (h : Misses L (id % 16) p) : coefs id L p = 0 := by
  rw [coefs, traces, if_pos (by have := h.1; omega), if_pos h, sub_self, zero_div]

theorem traces_coefs (s : IsSize (id % 16)) : Traces (id % 16) (coefs id) := by
  intro L i j l r p h
  --> L i j : ℕ;  l : i < j;  r : j < id % 16;  p : ℕ;  h : p < np (id % 16)
  --> ⊢ coefs id (100 * L + (10 * i + j)) p = traceOut (id % 16) i j (coefs id L) p
  generalize e : 100 * L + _ = N
  --> N : ℕ;  e : 100 * L + (10 * i + j) = N  ⊢ coefs id N p = traceOut (id % 16) i j (coefs id L) p
  replace e : N / 100 = L ∧ N / 10 % 10 = i ∧ N % 10 = j ∧ N ≠ 0 ∧ L < N := by omega
  have m : Misses N (id % 16) p ↔ mate (id % 16) p i ≠ j := by simp [Misses, e, mateAt_eq s h (l.trans r)]
  rw [traceOut]; split_ifs with t; swap; /-> t : ¬mate (id % 16) p i = j  ⊢ coefs id N p = 0 -/ exact (m.2 t).zero
  --> t : mate (id % 16) p i = j
  --> ⊢ coefs id N p = ∑ a ∈ (range (id % 16)).erase i, (if a = j then 3 else 1) * coefs id L (act (id % 16) (swapNat a j) (swapNat a j) (mate (id % 16) p))
  have (k) (l : i < k) (F : ℕ → ℝ) : ∑ a ∈ (range k).erase i, F a = ∑ a ∈ range (k - 1), F (skip i a) := by
    clear * - l; apply sum_nbij' (unskip i) (skip i) <;> simp +contextual [skip_unskip] <;> grind only [skip, unskip]
  have w : ∑ a ∈ (range (id % 16)).erase i, (if a = j then 3 else 1 : ℝ) = ↑(id % 16 + 1) := by
    rw [sum_erase_eq_sub (mem_range.2 (l.trans r)), if_neg l.ne, sum_ite]; simp [filter_eq', filter_ne', r, r.pos]; /-> ⊢ 3 + (↑(id % 16) - 1) - 1 = ↑(id % 16) + 1 -/ ring
  rw [coefs, traces, biasAt]
  simp only [e, m, t, ne_eq, not_true, if_true, if_false, coefs, mul_div, ← sum_div, mul_sub, sum_sub_distrib, ← sum_mul, w]
  --> ⊢ (↑(∑ x ∈ range (id % 16 - 1), (if skip i x = j then 3 else 1) * traces L id (exchanged (id % 16) (skip i x) j p)) - ↑(biasAt L (id % 16) (biasOf id) * (id % 16 + 1))) / denOf (id % 16) id = (∑ x ∈ (range (id % 16)).erase i, (if x = j then 3 else 1) * ↑(traces L id (act (id % 16) (swapNat x j) (swapNat x j) (mate (id % 16) p))) - ↑(id % 16 + 1) * ↑(biasAt L (id % 16) (biasOf id))) / denOf (id % 16) id
  rw [← sum_congr rfl fun a m => congrArg (_ * traces L id · : ℕ → ℝ) (exchanged_eq s h (mem_range.1 (mem_of_mem_erase m)) r), this _ (l.trans r)]
  --> ⊢ … = (∑ a ∈ range (id % 16 - 1), (if skip i a = j then 3 else 1) * ↑(traces L id (exchanged (id % 16) (skip i a) j p)) - …) / denOf (id % 16) id
  push_cast; /-> ⊢ (∑ x ∈ range (id % 16 - 1), (if skip i x = j then 3 else 1) * ↑(traces L id …) - ↑(biasAt L (id % 16) (biasOf id)) * (↑(id % 16) + 1)) / denOf (id % 16) id = (… - (↑(id % 16) + 1) * ↑(biasAt L (id % 16) (biasOf id))) / denOf (id % 16) id -/ ring

theorem rounds_coefAt (s : IsSize (id % 16)) (e : k = 0 ∨ k = id % 16) (h : p < np (id % 16)) (L) :
    Rounds (coefAt k id (handle id) L p) (coefs id L p) := by
  rw [coefAt, show (if k = 0 then id % 16 else k) = id % 16 by split <;> omega, Nat.mod_eq_of_lt (h.trans (np_lt s))]
  --> ⊢ Rounds (inlined (have k_1 := id % 16; have t := if k_1 ≤ 6 ∧ L < 4096 then slotTab (16 * (4096 * (k_1 / 2) + L) + p % 16) else if k = 0 ∧ Misses L k_1 p then 129 else 128; have e := if 128 < t then 0 else if t = 128 ∨ handle id = 0 then compute id L p else coefTab (128 * Ex.assume (handle id < 2 ^ 32) (handle id) + t); Ex.assume (e < 2 ^ 37) e)) (coefs id L p)
  extract_lets n t
  --> n t : ℕ  ⊢ Rounds (inlined (Ex.assume (e✝ < 2 ^ 37) e✝)) (coefs id L p)
  have ⟨u, v⟩ : (128 < t → Misses L n p) ∧ (t < 128 → patterns (64 * n + t) = L ∧ t % np n = p) := by
    unfold t; split; swap; /-> h✝ : ¬(n ≤ 6 ∧ L < 4096)  ⊢ ((128 < if k = 0 ∧ Misses L n p then 129 else 128) → Misses L n p) ∧ ((if k = 0 ∧ Misses L n p then 129 else 128) < 128 → patterns (64 * n + if k = 0 ∧ Misses L n p then 129 else 128) = L ∧ (if k = 0 ∧ Misses L n p then 129 else 128) % np n = p) -/ split <;> simp [*]
    --> h✝ : n ≤ 6 ∧ L < 4096
    --> ⊢ (128 < slotTab (16 * (4096 * (n / 2) + L) + p % 16) → Misses L n p) ∧ (slotTab (16 * (4096 * (n / 2) + L) + p % 16) < 128 → patterns (64 * n + slotTab (16 * (4096 * (n / 2) + L) + p % 16)) = L ∧ slotTab (16 * (4096 * (n / 2) + L) + p % 16) % np n = p)
    rename_i l
    --> l : n ≤ 6 ∧ L < 4096
    replace h : p < np n := h
    have b := h.trans ((by decide : ∀ k ≤ 6, np k < 16) n l.1)
    --> b : p < 16
    simp only [slotTab, Nat.mod_eq_of_lt b, div_mod b, div_mod l.2, show n / 2 * 2 = n by omega, Nat.mod_eq_of_lt h]
    generalize @Finset.sum ℕ ℕ _ _ _ = x
    --> x : ℕ  ⊢ (long)
    split_ifs with u v
    --> u : Misses L n p
    --> ⊢ (128 < 129 → Misses L n p) ∧ (129 < 128 → patterns (64 * n + 129) = L ∧ 129 % np n = p)
    exacts [by simp [u], ⟨by omega, fun _ => ⟨v.2, (div_mod h x).2⟩⟩, by simp]
  change Rounds (if _ then _ else if _ then _ else coefTab (128 * handle id + t)) _
  --> ⊢ Rounds (if 128 < t then 0 else if t = 128 ∨ handle id = 0 then compute id L p else coefTab (128 * handle id + t)) (coefs id L p)
  clear * - u v s; clear_value t
  split_ifs with a b
  --> a : 128 < t  ⊢ Rounds 0 (coefs id L p)
  · simp [(u a).zero, Rounds]
  --> a : ¬128 < t;  b : t = 128 ∨ handle id = 0  ⊢ Rounds (compute id L p) (coefs id L p)
  · exact rounds_scale ..
  --> a : ¬128 < t;  b : ¬(t = 128 ∨ handle id = 0)
  --> ⊢ Rounds (coefTab (128 * handle id + t)) (coefs id L p)
  have l : t < 128 := by omega
  have : let H := handle id; H ≠ 0 → (if H < kept then shapeId (legs H) H else vertexId ((H - kept) % 4 * 2) ((H - kept) / 4)) = id := by
    simp only [handle, inlined_eq, shapeId, vertexId]; clear * - s; split_ifs <;> omega
  simp only [coefTab, div_mod l, this (b <| .inr ·)]
  --> ⊢ Rounds (compute id (patterns (64 * (id % 16) + t)) (t % np (id % 16))) (coefs id L p)
  rw [(v l).1, (v l).2]; /-> ⊢ Rounds (compute id L p) (coefs id L p) -/ exact rounds_scale ..

attribute [irreducible] coefAt handle coefs

/-! ### Contractions. A block of 15 coefficients is a tensor with 6 legs, whose 15 contractions fill 8 words. -/

/-- Fails if a subtraction may have saturated. -/
def nonzero (y b : ℕ) : ℕ := if y = 0 then 2 ^ 64 + b else y

def biased (Z e : ℕ) : ℕ := nonzero (Z + e / 2 - e % 2 * (e / 2 * 2)) e

def four (g : ℕ → ℕ) (q : ℕ) : ℕ := 2 * g q + sumU 3 fun i => g (3 * (q / 3) + i)

def spread (k : ℕ) (g : ℕ → ℕ → ℕ) (J : ℕ → ℕ) (q : ℕ) : ℕ := 2 * g (q / np k) (q % np k) + sumU (k + 1) fun l => g l (J l)

def six (g : ℕ → ℕ) : ℕ → ℕ :=
  let u := Words.ofFn 15 (four g)
  fun q => 3 * switch 15 q (fun q => spread 4 (fun l r => u.get (3 * l + r)) (joinLit q) q) 0

@[code] def anyBlock (id b q : ℕ) : ℕ :=
  if id % 16 < 6 then let q := min q 2; if id % 16 = 2 then scale id (3 * biasOf id) (3 * rawAt id 0) else scale id (15 * biasOf id) (3 * four (rawAt id) q) else
    scale id (105 * biasOf id) (six (fun p => rawAt id (15 * (b % 64) + p)) q)

@[code] def fresh (a q : ℕ) : ℕ := biased (2 ^ 40) (anyBlock (a / 512) (a / 8) q)

def stride (k : ℕ) : ℕ := np k / 15 * 8

def base (k : ℕ) : ℕ := if k = 6 then 0 else first (k - 1)

def duals (g : ℕ → ℕ) (b m B d : ℕ) : ℕ → ℕ :=
  let X := six fun p => g (15 * b + p)
  fun q => nonzero ((2 ^ 31 * d + m * X q - m * (105 * B)) / d) (m * (105 * B))

/-- The leftovers with 10 legs follow the shapes. -/
def tabBlock (k s b : ℕ) (f : (ℕ → ℕ) → ℕ) : ℕ :=
  if k = 6 then f fun q => biased (2 ^ 31) (anyBlock (shapeId (legs s) s) b q)
  else if k = 8 ∨ s < nShapes then f (duals (Src.raw k s) b (2 ^ (40 - 3 * k)) (2 ^ 30) (nrm s))
  else let s := s - nShapes + base 10; f (duals (Src.left 10 (assume (s < 2 ^ 26) s)) b 1 (2 ^ 46) (8 * lnrm s))

/-- `k` is 6, 8 or 10. The shift by 6 aligns the blocks with cache lines. -/
def dualTab (k e : ℕ) : ℕ :=
  let s := base k + (e - 6) / stride k; let j := (e - 6) % stride k
  tabBlock k (assume (s < 2 ^ 26) s) (j / 8) fun f => pack (2 ^ 32) (f (j % 8 * 2)) (f (min (j % 8 * 2 + 1) 14))

@[code] theorem dualTab_table (k) : Table (dualTab (lit k)) ((k / 10 + 1) * stride k * (first (k + 1) - base k) + 6) := ⟨⟩

def byLarge {α : Type} (k : ℕ) (f : ℕ → α) : α := if k ≤ 6 then f 6 else if k = 8 then f 8 else f 10

/-- 32 times the address of the first word, plus 16 if it isn't tabulated, plus the size. Starts the cache misses. -/
def address (id : ℕ) : ℕ := id % 16 +
  if legs (id / 64) = id % 16 ∧ id / 64 < nShapes ∧ (id % 64 < 16 ∨ id % 64 = 26) then 32 * byLarge (id % 16) fun k =>
    let a := stride k * ((if id % 64 = 26 then id / 64 - base 10 + nShapes else id / 64) - base k) + 6
    assume ((sumU (stride k / 8 % 63) fun l => dualTab k (a + 8 * l) / 8) ≠ 2 ^ 61 - 3) a
  else 32 * (512 * id) + 16

def half (T : ℕ → ℕ) (a q : ℕ) : ℕ := let w := T (a + q / 2); ifEq (q % 2) 0 (low (2 ^ 32) w) (high (2 ^ 32) w)

def large (g : ℕ → ℕ → ℕ) (k a q : ℕ) : ℕ :=
  let a := assume (a < 2 ^ 48) a; let q := assume (q < 1024) q
  spread k (fun l => g (a + stride k * l)) (lane 7 (joinRow k q)) q

@[code] theorem large_fn (g k) : Fn (large g (lit k)) := ⟨⟩

def signed (σ Z W S : ℕ) : ℕ := sealed <|
  if S ≤ 2 ^ 64 - 1 then ifEq (σ % 2) 0 (2 ^ 52 + W - Z * W + S) (2 ^ 52 + W + Z * W - S) else 2 ^ 52 + W + Z * W + S

def dualUp (g : ℕ → ℕ → ℕ) (σ Z k a q : ℕ) : ℕ :=
  signed σ Z (np (k + 2) / 105) (if k = 6 then g a q else if k = 8 then large g 6 a q else large (large g 6) 8 a q)

@[code] def final (D σ code : ℕ) : ℕ :=
  let q := rankBy (D % 16) code
  byLarge (D % 16) fun k => if D % 32 < 16 then dualUp (half (dualTab k)) σ (2 ^ 31) k (D / 32) q else dualUp fresh σ (2 ^ 40) k (D / 32) q

/-- `S` is a sum of `W` rounded numbers with bias `Z`. -/
def Near (Z W S : ℕ) (x : ℝ) : Prop := 
  Z * W + 2 ^ 27 * x ≤ S + W ∧ -(2 ^ 27 * x) ≤ Z * W + S + W ∧ (S ≤ 2 ^ 64 - 1 → S ≤ Z * W + 2 ^ 27 * x + W)

theorem Near.add (h : Near Z W S x) (k : Near Z V T y) : Near Z (W + V) (S + T) (x + y) := by
  refine ⟨?_, ?_, fun l => ?_⟩ <;> push_cast
  --> ⊢ ↑Z * (↑W + ↑V) + 2 ^ 27 * (x + y) ≤ ↑S + ↑T + (↑W + ↑V)
  exacts [by linarith only [h.1, k.1], by linarith only [h.2.1, k.2.1], by linarith only [h.2.2 (le_of_add_le_left l), k.2.2 (le_of_add_le_right l)]]

theorem Near.up (h : Near Z W S x) (σ) : Up (signed σ Z W S) ((-1) ^ σ * x) := by
  rw [signed, sealed_eq, neg_one_pow_eq_pow_mod_two, Up]
  --> ⊢ 2 ^ 52 + 2 ^ 27 * ((-1) ^ (σ % 2) * x) ≤ ↑(if S ≤ 2 ^ 64 - 1 then ifEq (σ % 2) 0 (2 ^ 52 + W - Z * W + S) (2 ^ 52 + W + Z * W - S) else 2 ^ 52 + W + Z * W + S)
  obtain ⟨a, b, c⟩ := h
  --> a : ↑Z * ↑W + 2 ^ 27 * x ≤ ↑S + ↑W;  b : -(2 ^ 27 * x) ≤ ↑Z * ↑W + ↑S + ↑W
  --> c : S ≤ 2 ^ 64 - 1 → ↑S ≤ ↑Z * ↑W + 2 ^ 27 * x + ↑W
  have : (0 : ℝ) ≤ Z * W := by positivity
  split_ifs with l <;> obtain e | e := σ.mod_two_eq_zero_or_one <;> simp only [ifEq, e, if_true, one_ne_zero, if_false, Nat.cast_add]
  --> l : S ≤ 2 ^ 64 - 1;  e : σ % 2 = 0  ⊢ 2 ^ 52 + 2 ^ 27 * ((-1) ^ 0 * x) ≤ ↑(2 ^ 52 + W - Z * W) + ↑S
  iterate 2 grw [← sub_le_cast]; push_cast; linarith only [a, c l]
  --> l : ¬S ≤ 2 ^ 64 - 1;  e : σ % 2 = 0
  --> ⊢ 2 ^ 52 + 2 ^ 27 * ((-1) ^ 0 * x) ≤ ↑(2 ^ 52) + ↑W + ↑(Z * W) + ↑S
  all_goals push_cast; linarith only [a, b, this]

theorem near_nonzero (h : Z + 2 ^ 27 * x ≤ S + 1) (l : -(2 ^ 27 * x) ≤ b) (r : S ≠ 0 → S ≤ Z + 2 ^ 27 * x + 1) : Near Z 1 (nonzero S b) x := by
  have p := Z.cast_nonneg (α := ℝ); have q := S.cast_nonneg (α := ℝ); have t := b.cast_nonneg (α := ℝ)
  --> p : 0 ≤ ↑Z;  q : 0 ≤ ↑S;  t : 0 ≤ ↑b
  simp only [nonzero, Near, Nat.cast_one, mul_one]; split_ifs with e
  --> e : S = 0
  --> ⊢ ↑Z + 2 ^ 27 * x ≤ ↑(2 ^ 64 + b) + 1 ∧ -(2 ^ 27 * x) ≤ ↑Z + ↑(2 ^ 64 + b) + 1 ∧ (2 ^ 64 + b ≤ 2 ^ 64 - 1 → ↑(2 ^ 64 + b) ≤ ↑Z + 2 ^ 27 * x + 1)
  · refine ⟨?_, ?_, by omega⟩ <;> push_cast [e] at h ⊢ <;> linarith only [h, l, p, t]
  --> e : ¬S = 0
  --> ⊢ ↑Z + 2 ^ 27 * x ≤ ↑S + 1 ∧ -(2 ^ 27 * x) ≤ ↑Z + ↑S + 1 ∧ (S ≤ 2 ^ 64 - 1 → ↑S ≤ ↑Z + 2 ^ 27 * x + 1)
  · exact ⟨h, by linarith only [r e, q], fun _ => r e⟩

theorem Rounds.near (h : Rounds e x) (Z) : Near Z 1 (biased Z e) x := by
  obtain ⟨p, q, r⟩ := And.intro h.1 h.le
  --> p : 0 ≤ (-1) ^ e * x;  q : 2 ^ 27 * ((-1) ^ e * x) ≤ ↑(e / 2)
  --> r : ↑(e / 2) < 2 ^ 27 * ((-1) ^ e * x) + 1
  rw [neg_one_pow_eq_pow_mod_two] at p q r
  --> p : 0 ≤ (-1) ^ (e % 2) * x;  q : 2 ^ 27 * ((-1) ^ (e % 2) * x) ≤ ↑(e / 2)
  --> r : ↑(e / 2) < 2 ^ 27 * ((-1) ^ (e % 2) * x) + 1
  have l := (Nat.cast_le (α := ℝ)).2 (e.div_le_self 2)
  --> l : ↑(e / 2) ≤ ↑e
  refine near_nonzero ?_ ?_ fun n => ?_
  --> ⊢ ↑Z + 2 ^ 27 * x ≤ ↑(Z + e / 2 - e % 2 * (e / 2 * 2)) + 1
  on_goal 1 => grw [← sub_le_cast]
  on_goal 3 => rw [Nat.cast_sub (Nat.lt_of_sub_ne_zero n).le]
  --> ⊢ ↑Z + 2 ^ 27 * x ≤ ↑(Z + e / 2) - ↑(e % 2 * (e / 2 * 2)) + 1
  all_goals obtain s | s := e.mod_two_eq_zero_or_one <;> push_cast [s] at p q r ⊢ <;> linarith only [p, q, r, l]

theorem near_div {d m X B : ℕ} (p : 0 < d) (h : 2 ^ 27 * x = m * (X - B) / d) : Near Z 1 (nonzero ((Z * d + m * X - m * B) / d) (m * B)) x := by
  have e : Z + 2 ^ 27 * x = (↑(Z * d + m * X) - ↑(m * B)) / d := by rw [h]; push_cast; /-> ⊢ ↑Z + ↑m * (↑X - ↑B) / ↑d = (↑Z * ↑d + ↑m * ↑X - ↑m * ↑B) / ↑d -/ field
  refine near_nonzero ?_ ?_ fun n => ?_
  --> ⊢ ↑Z + 2 ^ 27 * x ≤ ↑((Z * d + m * X - m * B) / d) + 1
  · grw [e, sub_le_cast, ← Nat.floor_div_eq_div (K := ℝ)]; /-> ⊢ ↑(Z * d + m * X - m * B) / ↑d ≤ ↑⌊↑(Z * d + m * X - m * B) / ↑d⌋₊ + 1 -/ exact (Nat.lt_floor_add_one _).le
  --> ⊢ -(2 ^ 27 * x) ≤ ↑(m * B)
  · grw [h, ← X.zero_le]; /-> ⊢ -(↑m * (↑0 - ↑B) / ↑d) ≤ ↑(m * B) -/ simpa [neg_div] using div_le_self (a := (m * B : ℝ)) (by positivity) (Nat.one_le_cast.2 p)
  --> n : (Z * d + m * X - m * B) / d ≠ 0  ⊢ ↑((Z * d + m * X - m * B) / d) ≤ ↑Z + 2 ^ 27 * x + 1
  · grw [e, Nat.cast_div_le, Nat.cast_sub (Nat.lt_of_sub_ne_zero fun e => n (e ▸ d.zero_div)).le]; /-> ⊢ (↑(Z * d + m * X) - ↑(m * B)) / ↑d ≤ (↑(Z * d + m * X) - ↑(m * B)) / ↑d + 1 -/ simp

def Duals (Z W k : ℕ) (g : ℕ → ℕ) (f : ℕ → ℝ) : Prop := ∀ q < np k, Near Z W (g q) ((pairTen k f).dual (mate k q))

theorem duals_large {g} (s : k = 6 ∨ k = 8) (h : ∀ l < k + 1, Duals Z W k (g (a + stride k * l)) fun p => f (np k * l + p)) :
    Duals Z (W + W + (k + 1) * W) (k + 2) (large g k a) f := by
  intro q l
  --> q : ℕ;  l : q < np (k + 2)
  --> ⊢ Near Z (W + W + (k + 1) * W) (large g k a q) ((pairTen (k + 2) f).dual (mate (k + 2) q))
  have ⟨u, v⟩ := split_np l
  --> u : q / np k ≤ k;  v : q % np k < np k
  have lt (l : ℕ) : joinAt k q l < np k := Nat.mod_lt _ v.pos
  have := h _ (Nat.lt_succ_of_le u) _ v
  --> this : Near Z W (g (a + stride k * (q / np k)) (q % np k)) ((pairTen k fun p => f (np k * (q / np k) + p)).dual (mate k (q % np k)))
  simp only [large, assume_eq, spread, dual_joinAt (by omega) (by omega) l, two_mul]
  refine (this.add this).add (foldU_induct _ (fun n S => Near Z (n * W) S (∑ l ∈ range n, (pairTen k fun p => f (np k * l + p)).dual (mate k (joinAt k q l))))
    (by simp [Near]) fun i l S ih => ?_)
  --> i : ℕ;  l : i < k + 1;  S : ℕ
  --> ih : Near Z (i * W) S (∑ l ∈ range i, (pairTen k fun p => f (np k * l + p)).dual (mate k (joinAt k q l)))
  --> ⊢ Near Z ((i + 1) * W) ((fun l => g (a + stride k * l) (lane 7 (joinRow k q) l)) i + S) (∑ l ∈ range (i + 1), (pairTen k fun p => f (np k * l + p)).dual (mate k (joinAt k q l)))
  beta_reduce; rw [joinRow, lanes_sum (fun l _ => (lt l).trans (by obtain rfl | rfl := s <;> decide)) i l, sum_range_succ, add_one_mul, add_comm _ S]
  --> ⊢ Near Z (i * W + W) (S + g (a + stride k * i) (joinAt k q i)) (∑ x ∈ range i, (pairTen k fun p => f (np k * x + p)).dual (mate k (joinAt k q x)) + (pairTen k fun p => f (np k * i + p)).dual (mate k (joinAt k q i)))
  exact ih.add (h i l _ (lt i))

theorem up_dualUp {g} (s : IsSize k) (l : q < np k) (h : ∀ b < np (max k 6) / 15, Duals Z 1 (min k 6) (g (a + 8 * b)) fun p => f (15 * b + p)) :
    Up (dualUp g σ Z (max k 6) a q) ((-1) ^ σ * (pairTen k f).dual (mate k q)) := by
  apply Near.up
  --> ⊢ Near Z (np (max k 6 + 2) / 105) (if max k 6 = 6 then g a q else if max k 6 = 8 then large g 6 a q else large (large g 6) 8 a q) ((pairTen k f).dual (mate k q))
  obtain r | rfl | rfl : k ≤ 6 ∨ k = 8 ∨ k = 10 := by omega
  · rw [max_eq_right r, min_eq_left r] at h; /-> h : ∀ b < np 6 / 15, Duals Z 1 k (g (a + 8 * b)) fun p => f (15 * b + p) -/ simpa [r, np] using h 0 (by decide) q l
  --> ⊢ Near Z (np (max 8 6 + 2) / 105) (if max 8 6 = 6 then g a q else if max 8 6 = 8 then large g 6 a q else large (large g 6) 8 a q) ((pairTen 8 f).dual (mate 8 q))
  · exact duals_large (.inl rfl) h q l
  --> ⊢ Near Z (np (max 10 6 + 2) / 105) (if max 10 6 = 6 then g a q else if max 10 6 = 8 then large g 6 a q else large (large g 6) 8 a q) ((pairTen 10 f).dual (mate 10 q))
  refine duals_large (g := large g 6) (.inr rfl) (fun i u => duals_large (W := 1) (.inl rfl) fun j v => ?_) q l
  --> i : ℕ;  u : i < 8 + 1;  j : ℕ;  v : j < 6 + 1
  --> ⊢ Duals Z 1 6 (g (a + stride 8 * i + stride 6 * j)) fun p => f (np 8 * i + (np 6 * j + p))
  simpa [stride, np, mul_add, ← mul_assoc, add_assoc] using h (7 * i + j) (mul_add_lt u v)

variable [Fact Checks]

theorem six_eq (h : q < 15) (g : ℕ → ℕ) : (pairTen 6 (g ·)).dual (mate 6 q) = six g q := by
  have {l r} (a : l < 5) (b : r < 3) : (pairTen 4 fun p => g (3 * l + p)).dual (mate 4 r) = 3 * (Words.ofFn 15 (four g)).get (3 * l + r) := by
    rw [dual_four b, Words.get_ofFn, if_pos (mul_add_lt a b), four, (div_mod b l).1]; /-> ⊢ 3 * (2 * ↑(g (3 * l + r)) + ∑ l_1 ∈ range 3, ↑(g (3 * l + l_1))) = 3 * ↑(2 * g (3 * l + r) + sumU 3 fun i => g (3 * l + i)) -/ simp
  simp only [dual_joinAt (k := 4) (by decide) (by decide) h, six, switch_eq, if_pos h, spread, sumU_eq, show np 4 = 3 from rfl]
  --> ⊢ 2 * (pairTen 4 fun p => ↑(g (3 * (q / 3) + p))).dual (mate 4 (q % 3)) + ∑ x ∈ range (4 + 1), (pairTen 4 fun p => ↑(g (3 * x + p))).dual (mate 4 (joinAt 4 q x)) = ↑(3 * (2 * (Words.ofFn 15 (four g)).get (3 * (q / 3) + q % 3) + ∑ l ∈ range (4 + 1), (Words.ofFn 15 (four g)).get (3 * l + joinLit q l)))
  rw [this (by omega) (by omega), sum_congr rfl fun l m => this (r := joinAt 4 q l) (mem_range.1 m) (Nat.mod_lt _ (by decide)), ← mul_sum]
  --> ⊢ 2 * (3 * ↑((Words.ofFn 15 (four g)).get (3 * (q / 3) + q % 3))) + 3 * ∑ i ∈ range 5, ↑((Words.ofFn 15 (four g)).get (3 * i + joinAt 4 q i)) = …
  simp +contextual only [fun l m => joinLit_eq (j := l) h (mem_range.1 m)]
  --> ⊢ … = ↑(3 * (… + ∑ x ∈ range (4 + 1), (Words.ofFn 15 (four g)).get (3 * x + joinAt 4 q x)))
  push_cast; /-> ⊢ … = 3 * (2 * ↑((Words.ofFn 15 (four g)).get (3 * (q / 3) + q % 3)) + ∑ x ∈ range 5, ↑((Words.ofFn 15 (four g)).get (3 * x + joinAt 4 q x))) -/ ring

def blockOf (id b p : ℕ) : ℝ := (rawAt id (15 * b + p) - biasOf id) / denOf (id % 16) id

theorem duals_anyBlock (s : IsSize (id % 16)) (l : b < np (max (id % 16) 6) / 15) (e : a % 64 = b) :
    Duals Z 1 (min (id % 16) 6) (fun q => biased Z (anyBlock id a q)) (blockOf id b) := by
  refine fun q h => Rounds.near ?_ Z
  --> q : ℕ;  h : q < np (min (id % 16) 6)
  --> ⊢ Rounds (anyBlock id a q) ((pairTen (min (id % 16) 6) (blockOf id b)).dual (mate (min (id % 16) 6) q))
  have {W x : ℕ} {y : ℝ} (e : y = x) : Rounds (scale id (W * biasOf id) x) ((y - W * biasOf id) / denOf (id % 16) id) := by
    rw [e, ← Nat.cast_mul]; /-> ⊢ Rounds (scale id (W * biasOf id) x) ((↑x - ↑(W * biasOf id)) / denOf (id % 16) id) -/ exact rounds_scale ..
  unfold blockOf; rw [dual_affine h, anyBlock, e]
  --> ⊢ Rounds (if id % 16 < 6 then have q := min q 2; if id % 16 = 2 then scale id (3 * biasOf id) (3 * rawAt id 0) else scale id (15 * biasOf id) (3 * four (rawAt id) q) else scale id (105 * biasOf id) (six (fun p => rawAt id (15 * b + p)) q)) (((pairTen (min (id % 16) 6) fun p => ↑(rawAt id (15 * b + p))).dual (mate (min (id % 16) 6) q) - ↑(np (min (id % 16) 6 + 2)) * ↑(biasOf id)) / denOf (id % 16) id)
  obtain r | r := lt_or_ge (id % 16) 6
  --> r : id % 16 < 6
  · obtain rfl : b = 0 := by simpa [r.le, np] using l
    --> ⊢ Rounds (if id % 16 < 6 then … else scale id (105 * biasOf id) (six (fun p => rawAt id (15 * 0 + p)) q)) (((pairTen (min (id % 16) 6) fun p => ↑(rawAt id (15 * 0 + p))).dual (mate (min (id % 16) 6) q) - …) / denOf (id % 16) id)
    obtain e | e : id % 16 = 2 ∨ id % 16 = 4 := by omega
    all_goals rw [e] at h this ⊢; apply this
    --> h : q < np (min 2 6)
    --> this : ∀ {W x : ℕ} {y : ℝ}, y = ↑x → Rounds (scale id (W * biasOf id) x) ((y - ↑W * ↑(biasOf id)) / denOf 2 id)
    --> ⊢ (pairTen (min 2 6) fun p => ↑(rawAt id (15 * 0 + p))).dual (mate (min 2 6) q) = ↑(3 * rawAt id 0)
    · simp [Nat.lt_one_iff.1 h, dual_two]
    --> h : q < np (min 4 6)
    --> this : ∀ {W x : ℕ} {y : ℝ}, y = ↑x → Rounds (scale id (W * biasOf id) x) ((y - ↑W * ↑(biasOf id)) / denOf 4 id)
    --> e : id % 16 = 4
    --> ⊢ (pairTen (min 4 6) fun p => ↑(rawAt id (15 * 0 + p))).dual (mate (min 4 6) q) = ↑(3 * four (rawAt id) (min q 2))
    · simp [dual_four h, four, show q ≤ 2 from Nat.le_of_lt_succ h, Nat.div_eq_of_lt (b := 3) h]
  --> r : 6 ≤ id % 16
  rw [min_eq_right r] at h ⊢
  --> h : q < np 6
  --> ⊢ Rounds … (((pairTen 6 fun p => ↑(rawAt id (15 * b + p))).dual (mate 6 q) - ↑(np (6 + 2)) * ↑(biasOf id)) / denOf (id % 16) id)
  rw [if_neg r.not_gt]
  --> ⊢ Rounds (scale id (105 * biasOf id) …) …
  exact this (six_eq h _)

theorem duals_duals {g} {m B d : ℕ} (p : 0 < d) (e : x * m = 2 ^ 27 * d) : Duals (2 ^ 31) 1 6 (duals g b m B d) fun p => (g (15 * b + p) - B) / x := by
  refine fun q r => near_div p ?_
  --> q : ℕ;  r : q < np 6
  --> ⊢ 2 ^ 27 * (pairTen 6 …).dual (mate 6 q) = ↑m * (↑(six (fun p => g (15 * b + p)) q) - ↑(105 * B)) / ↑d
  rw [dual_affine r, six_eq r, ← mul_div_assoc, div_eq_div_iff (left_ne_zero_of_mul (e.trans_ne (by positivity))) (by positivity)]
  --> ⊢ 2 ^ 27 * (↑(six (fun p => g (15 * b + p)) q) - ↑(np (6 + 2)) * ↑B) * ↑d = … * x
  generalize six _ _ = X; push_cast [np]; /-> X : ℕ  ⊢ 2 ^ 27 * (↑X - 105 * ↑B) * ↑d = ↑m * (↑X - 105 * ↑B) * x -/ linear_combination (105 * B - X) * e

omit [Fact Checks] in
theorem half_dualTab {s} (h : base k ≤ s) (l : b < np k / 15) (r : q < 15) : half (dualTab k) (stride k * (s - base k) + 6 + 8 * b) q = tabBlock k s b (· q) := by
  have e (f) : tabBlock k s b f = f fun q => tabBlock k s b (· q) := by unfold tabBlock; split_ifs <;> rfl
  have {x} : x + 6 + 8 * b + q / 2 - 6 = x + (8 * b + q / 2) := by omega
  simp only [half, dualTab, this, div_mod (show 8 * b + q / 2 < stride k by unfold stride; omega), div_mod (show q / 2 < 8 by omega),
    Nat.add_sub_cancel' h, assume_eq]
  --> ⊢ ifEq (q % 2) 0 (low (2 ^ 32) (tabBlock k s b fun f => pack (2 ^ 32) (f (q / 2 * 2)) (f (min (q / 2 * 2 + 1) 14)))) (high (2 ^ 32) (tabBlock k s b fun f => pack (2 ^ 32) (f (q / 2 * 2)) (f (min (q / 2 * 2 + 1) 14)))) = tabBlock k s b fun x => x q
  rw [e, low_pack, high_pack, ifEq]
  --> ⊢ (if q % 2 = 0 then (fun q => tabBlock k s b fun x => x q) (q / 2 * 2) else (fun q => tabBlock k s b fun x => x q) (min (q / 2 * 2 + 1) 14)) = tabBlock k s b fun x => x q
  split <;> exact congrArg (fun q => tabBlock k s b (· q)) (by omega)

theorem up_final {M} (s : IsSize (id % 16)) (h : Pairing (id % 16) M) (σ) :
    Up (final (address id) σ (∑ i ∈ range (id % 16), pairCode i (M i))) ((-1) ^ σ * (ten id).dual M) := by
  have e (f : ℕ → ℕ) : byLarge (id % 16) f = f (max (id % 16) 6) := by obtain s | s | s | s | s := s <;> rw [s] <;> rfl
  have ⟨u, v⟩ := (by decide : ∀ k < 11, np (max k 6) / 15 < 64 ∧ np (min k 6) ≤ 15) (id % 16) (by omega)
  --> u : np (max (id % 16) 6) / 15 < 64;  v : np (min (id % 16) 6) ≤ 15
  have d (a : ℕ) : let D := id % 16 + 32 * a; let E := id % 16 + (32 * a + 16)
      D % 16 = id % 16 ∧ D % 32 < 16 ∧ D / 32 = a ∧ E % 16 = id % 16 ∧ ¬E % 32 < 16 ∧ E / 32 = a := by omega
  rw [ten_raw s, ← h.dual_rank]
  --> ⊢ Up … ((-1) ^ σ * (pairTen (id % 16) fun p => (↑(rawAt id p) - ↑(biasOf id)) / denOf (id % 16) id).dual (mate (id % 16) (rank (id % 16) M)))
  simp only [address, e, assume_eq]
  --> ⊢ Up (final (id % 16 + if legs (id / 64) = id % 16 ∧ id / 64 < nShapes ∧ (id % 64 < 16 ∨ id % 64 = 26) then 32 * (stride (max (id % 16) 6) * ((if id % 64 = 26 then id / 64 - base 10 + nShapes else id / 64) - base (max (id % 16) 6)) + 6) else 32 * (512 * id) + 16) σ …) …
  by_cases t : legs (id / 64) = id % 16 ∧ id / 64 < nShapes ∧ (id % 64 < 16 ∨ id % 64 = 26) <;> simp only [t, and_self, final, d, e, if_true, if_false, rankBy_eq s h] <;> refine up_dualUp s h.rank.1 fun b l => ?_ <;> clear d e h
  swap
  --> t : ¬(legs (id / 64) = id % 16 ∧ id / 64 < nShapes ∧ (id % 64 < 16 ∨ id % 64 = 26));  b : ℕ
  --> l : b < np (max (id % 16) 6) / 15
  --> ⊢ Duals (2 ^ 40) 1 (min (id % 16) 6) (fresh (512 * id + 8 * b)) fun p => (↑(rawAt id (15 * b + p)) - ↑(biasOf id)) / denOf (id % 16) id
  · unfold fresh; rw [(div_mod (show 8 * b < 512 by omega) _).1]; /-> ⊢ Duals (2 ^ 40) 1 (min (id % 16) 6) (fun q => biased (2 ^ 40) (anyBlock id ((512 * id + 8 * b) / 8) q)) … -/ exact duals_anyBlock s l (by omega)
  --> t : legs (id / 64) = id % 16 ∧ id / 64 < nShapes ∧ (id % 64 < 16 ∨ id % 64 = 26);  b : ℕ
  --> l : b < np (max (id % 16) 6) / 15
  --> ⊢ Duals (2 ^ 31) 1 (min (id % 16) 6) (half (dualTab (max (id % 16) 6)) (… + 6 + 8 * b)) fun p => (↑(rawAt id (15 * b + p)) - ↑(biasOf id)) / denOf (id % 16) id
  intro q r
  --> q : ℕ;  r : q < np (min (id % 16) 6)
  --> ⊢ Near (2 ^ 31) 1 (half (dualTab (max (id % 16) 6)) … q) ((pairTen (min (id % 16) 6) …).dual (mate (min (id % 16) 6) q))
  have := legs_le (id / 64)
  --> this : legs (id / 64) ≤ 10
  have w : base (max (id % 16) 6) ≤ id / 64 := by unfold base; split; simp; rw [← not_lt, lt_first]; /-> h✝ : ¬max (id % 16) 6 = 6  ⊢ ¬(id / 64 < nShapes ∧ legs (id / 64) < max (id % 16) 6 - 1) -/ omega
  obtain z | ⟨e, z⟩ | ⟨e, z⟩ | ⟨e, z⟩ : max (id % 16) 6 = 6 ∧ id % 64 ≠ 26 ∨ id % 16 = 8 ∧ id / 16 % 4 = 0 ∧ id % 64 ≠ 26 ∨
    id % 16 = 10 ∧ id / 16 % 4 = 0 ∧ id % 64 ≠ 26 ∨ id % 16 = 10 ∧ id / 16 % 4 = 1 ∧ id % 64 = 26 := by omega
  · rw [if_neg z.2, half_dualTab w l (r.trans_le v), tabBlock, if_pos z.1, shapeId, show 64 * _ + legs _ = id by omega]; /-> ⊢ Near (2 ^ 31) 1 ((fun q => biased (2 ^ 31) (anyBlock id b q)) q) … -/ exact duals_anyBlock s l (by omega) q r
  all_goals
    rw [half_dualTab (by split <;> omega) l (r.trans_le v)]
    simp only [rawAt, bySize_eq s]; simp only [e, Nat.max_def, Nat.reduceLeDiff, if_false] at w
    simp +decide only [e, z, t, tabBlock, assume_eq, rawOf, denOf, biasOf, byKind, if_true, if_false, Nat.max_def, Nat.min_def, true_or,
      (Nat.le_add_left ..).not_gt, Nat.add_sub_cancel, Nat.sub_add_cancel w]
    exact duals_duals (by simp [nrm_pos, lnrm_pos]) (by push_cast; ring) q (r.trans_le v)

attribute [irreducible] final address signed

end
end MC.Leaf
end

section -- Tab.Join
/-! A pairing of the legs `range K ∪ Ico pos 64`, in lanes of 6 bits, and what happens when the tensor on `Ico pos (pos + k)` is expanded. -/

namespace MC.Leaf
open Finset Ex Tab Function
noncomputable section

def units (e : ℕ) : ℕ := if (e + 6) / 10 = 6 then pow2 (6 * ((e + 6) % 10)) else 0

@[code] theorem units_table : Table units 136 := ⟨⟩

/-- The weight of leg `a` in word `j`. -/
def unit (j a : ℕ) : ℕ := units (10 * j + a) % 2 ^ 55

def put (j w i a v : ℕ) : ℕ := w - a * unit j i + v * unit j i

def foldLegs (k : ℕ) (f : ℕ → ℕ → ℕ) : ℕ → ℕ := foldUpTo 5 (k / 2) fun w h => f (f w (2 * h)) (2 * h + 1)

/-- `m` holds the mates of the `k` legs, and `n` their new mates. -/
@[code] def relink (j w k pos m n : ℕ) : ℕ := keep (units (134 + w % 2)) <|
  foldLegs k (fun w i => put (j % 8) w (lane 6 m i) (pos % 64 + i) (lane 6 n i)) w

def pairTab (e : ℕ) : ℕ := pairCode (e / 64) (e % 64)

@[code] theorem pairTab_table : Table pairTab 4098 := ⟨⟩

def recode (k m n code : ℕ) : ℕ := keep (pairTab (4096 + m % 2)) <| foldLegs k (fun w i => w + pairTab (64 * lane 6 m i + lane 6 n i)) code

@[code] def recoded (k m n code : ℕ) : ℕ := inlined (recode k m n code)

def permute (k : ℕ) (P : ℕ → ℕ) (m : ℕ) : ℕ := foldLegs k (fun w i => w + lane 6 m i * P i) 0

@[code] def permuted (k p m : ℕ) : ℕ := permute k (fun i => unit 0 (54 + mateAt k p i)) m

/-- The links among the `k` legs, as digits. -/
def loops (N k pos m : ℕ) : ℕ :=
  let pos := pos % 64
  foldU N (fun i L => let a := lane 6 m i; L + (if pos + i < a then 1 else 0) * (if a < pos + k then 1 else 0) * (99 * L + (10 * i + (a + 64 - pos) % 64))) 0

@[code] def allLoops (k pos m : ℕ) : ℕ := loops 9 (k % 16) pos m

def PairingOn (S : Finset ℕ) (M : ℕ → ℕ) : Prop := ∀ i ∈ S, M i ∈ S ∧ M i ≠ i ∧ M (M i) = i

def tied (S : Finset ℕ) (M : ℕ → ℕ) (F : Col → ℝ) : ℝ := ∑ c ∈ cols S, if ∀ i ∈ S, c (M i) = c i then F c else 0

def Stores (S : Finset ℕ) (M : ℕ → ℕ) (j w : ℕ) : Prop := ∀ a ∈ S, (a + 6) / 10 + j = 6 → lane 6 w ((a + 6) % 10) = M a

def codeOf (S : Finset ℕ) (M : ℕ → ℕ) : ℕ := ∑ a ∈ S, pairCode a (M a)

def alive (K pos : ℕ) : Finset ℕ := range K ∪ Ico pos 64

def rewired (O : Finset ℕ) (Q M : ℕ → ℕ) (a : ℕ) : ℕ := if M a ∈ O then M (Q (M a)) else M a

variable {O R S : Finset ℕ} {M P Q : ℕ → ℕ} {K N a b i j k m n p pos w : ℕ} {F G : Col → ℝ}

theorem mem_alive : a ∈ alive K pos ↔ a < K ∨ pos ≤ a ∧ a < 64 := by simp [alive]

theorem unit_eq (j a) : unit j a = if (a + 6) / 10 + j = 6 then 2 ^ (6 * ((a + 6) % 10)) else 0 := by
  rw [unit, units, add_assoc, Nat.mul_add_mod, Nat.mul_add_div (by decide), add_comm j, pow2_eq]
  --> ⊢ (if (a + 6) / 10 + j = 6 then 2 ^ (6 * ((a + 6) % 10)) else 0) % 2 ^ 55 = …
  split; /-> h✝ : (a + 6) / 10 + j = 6  ⊢ 2 ^ (6 * ((a + 6) % 10)) % 2 ^ 55 = 2 ^ (6 * ((a + 6) % 10)) -/ exacts [Nat.mod_eq_of_lt (Nat.pow_lt_pow_right one_lt_two (by omega)), rfl]

theorem Stores.put (h : Stores S M j w) (m : i ∈ S) (e : M i = a) (hb : b < 64) : Stores S (update M i b) j (put j w i a b) := by
  intro r p q
  --> r : ℕ;  p : r ∈ S;  q : (r + 6) / 10 + j = 6
  --> ⊢ lane 6 (Leaf.put j w i a b) ((r + 6) % 10) = update M i b r
  rw [Leaf.put, unit_eq]; split_ifs with f
  --> f : (i + 6) / 10 + j = 6
  --> ⊢ lane 6 (w - a * 2 ^ (6 * ((i + 6) % 10)) + b * 2 ^ (6 * ((i + 6) % 10))) ((r + 6) % 10) = update M i b r
  · conv_lhs => rw [← e, ← h i m f, ← Nat.mod_eq_of_lt hb, ← sealed_eq (_ - _ + _)]
    --> ⊢ lane 6 (sealed (w - lane 6 w ((i + 6) % 10) * 2 ^ (6 * ((i + 6) % 10)) + b % 64 * 2 ^ (6 * ((i + 6) % 10)))) ((r + 6) % 10) = update M i b r
    rw [update_apply]; /-> ⊢ … = if r = i then b else M r -/ exact lane_setLaneAt.trans (if_congr (by omega) (Nat.mod_eq_of_lt hb) (h r p q))
  --> f : ¬(i + 6) / 10 + j = 6  ⊢ lane 6 (w - a * 0 + b * 0) ((r + 6) % 10) = update M i b r
  · exact (h r p q).trans (update_of_ne (by omega) ..).symm

theorem foldLegs_eq (s : IsSize k) (f w) : foldLegs k f w = foldU k (fun i w => f w i) w := by
  obtain rfl | rfl | rfl | rfl | rfl := s <;> rfl

theorem foldLegs_add (s : IsSize k) (f : ℕ → ℕ) (w) : foldLegs k (fun w i => w + f i) w = w + ∑ i ∈ range k, f i := by
  rw [foldLegs_eq s]; clear s
  --> ⊢ foldU k (fun i w => w + f i) w = w + ∑ i ∈ range k, f i
  induction k <;> simp [foldU, sum_range_succ, add_assoc, *]

theorem lanes_permute (s : IsSize k) (h : Pairing k P) (m) : Lanes 6 k (permute k (64 ^ P ·) m) fun i => lane 6 m (P i) := by
  convert lanes_sum (k := k) fun i _ => lane_lt 6 m (P i)
  --> ⊢ permute k (fun x => 64 ^ P x) m = sumLanes 6 k fun i => lane 6 m (P i)
  rw [permute, foldLegs_add s, zero_add, ← Perms.sum (σ := P) (τ := P) fun i l => by simp [h i l]]
  --> ⊢ ∑ i ∈ range k, lane 6 m (P i) * 64 ^ P (P i) = sumLanes 6 k fun i => lane 6 m (P i)
  exact sum_congr rfl fun i l => by rw [(h i (mem_range.1 l)).2.2, pow2_eq, pow_mul]; /-> i : ℕ;  l : i ∈ range k  ⊢ lane 6 m (P i) * 64 ^ i = (fun i => lane 6 m (P i)) i * (2 ^ 6) ^ i -/ rfl

theorem permuted_eq (s : IsSize k) (h : p < np k) (m) : permuted k p m = permute k (64 ^ mate k p ·) m := by
  simp only [permuted, permute, foldLegs_add s]
  --> ⊢ 0 + ∑ i ∈ range k, lane 6 m i * unit 0 (54 + mateAt k p i) = 0 + ∑ i ∈ range k, lane 6 m i * 64 ^ mate k p i
  refine congrArg _ (sum_congr rfl fun i l => congrArg _ ?_)
  --> i : ℕ;  l : i ∈ range k  ⊢ unit 0 (54 + mateAt k p i) = 64 ^ mate k p i
  have := (pairing_mate h i (mem_range.1 l)).1
  --> this : mate k p i < k
  rw [mateAt_eq s h (mem_range.1 l), unit_eq, if_pos (by omega), pow_mul]
  --> ⊢ (2 ^ 6) ^ ((54 + mate k p i + 6) % 10) = 64 ^ mate k p i
  exact congrArg _ (by omega)

theorem PairingOn.congr (h : PairingOn S M) (m : a ∈ S)
    (e : ∀ c, ∑ x, F (update (update c (M a) x) a x) = ∑ x, G (update (update c (M a) x) a x)) : tied S M F = tied S M G := by
  have ⟨p, q, r⟩ := h a m
  --> p : M a ∈ S;  q : M a ≠ a;  r : M (M a) = a
  obtain ⟨R, ha, hb, rfl⟩ : ∃ R : Finset ℕ, a ∉ insert (M a) R ∧ M a ∉ R ∧ S = insert a (insert (M a) R) :=
    ⟨(S.erase a).erase (M a), by simp [p, q, m]⟩
  --> ⊢ tied (insert a (insert (M a) R)) M F = tied (insert a (insert (M a) R)) M G
  simp only [tied, sum_cols_insert ha, sum_cols_insert hb]
  --> ⊢ (∑ c ∈ cols R, ∑ a_1, ∑ a_2, if ∀ i ∈ insert a (insert (M a) R), update (update c (M a) a_1) a a_2 (M i) = update (update c (M a) a_1) a a_2 i then F (update (update c (M a) a_1) a a_2) else 0) = ∑ c ∈ cols R, ∑ a_1, ∑ a_2, if ∀ i ∈ insert a (insert (M a) R), update (update c (M a) a_1) a a_2 (M i) = update (update c (M a) a_1) a a_2 i then G (update (update c (M a) a_1) a a_2) else 0
  refine sum_congr rfl fun c _ => ?_
  --> c : Col;  x✝ : c ∈ cols R  ⊢ (∑ a_1, …) = …
  have {x y} : (∀ i ∈ R, update (update c (M a) x) a y (M i) = update (update c (M a) x) a y i) ↔ ∀ i ∈ R, c (M i) = c i :=
    forall₂_congr fun i m => by
      --> x y : Fin 3;  i : ℕ;  m : i ∈ R
      --> ⊢ update (update c (M a) x) a y (M i) = update (update c (M a) x) a y i ↔ c (M i) = c i
      have := (h i (by simp [m])).2.2
      --> this : M (M i) = i
      rw [mem_insert] at ha
      --> ha : ¬(a = M a ∨ a ∈ R)
      rw [update_of_ne, update_of_ne, update_of_ne, update_of_ne] <;> clear * - this ha hb m r <;> grind only
  simp [this, r, q, ite_and, e]

theorem PairingOn.rewire (h : PairingOn (R ∪ O) M) (q : PairingOn O Q) (d : ∀ a ∈ O, a ∉ R) (e : ∀ a ∈ O, M a ∈ O → a < M a → Q a = M a)
    (hG : DependsOn G R) : PairingOn R (rewired O Q M) ∧
    tied (R ∪ O) M (fun c => if ∀ a ∈ O, (M a ∈ O → a < M a → c a = 0) ∧ c (Q a) = c a then G c else 0) = tied R (rewired O Q M) G := by
  simp only [PairingOn, mem_union] at h q
  --> q : ∀ i ∈ O, Q i ∈ O ∧ Q i ≠ i ∧ Q (Q i) = i
  --> h : ∀ (i : ℕ), i ∈ R ∨ i ∈ O → (M i ∈ R ∨ M i ∈ O) ∧ M i ≠ i ∧ M (M i) = i
  replace e (a) (m : a ∈ O) (n : M a ∈ O) : Q a = M a := by
    have := e a m; have := e _ n; have := h a (.inr m); have := q _ n; clear h q e d; /-> this✝² : M a ∈ O → a < M a → Q a = M a;  this✝¹ : M (M a) ∈ O → M a < M (M a) → Q (M a) = M (M a);  this✝ : (M a ∈ R ∨ M a ∈ O) ∧ M a ≠ a ∧ M (M a) = a;  this : Q (M a) ∈ O ∧ Q (M a) ≠ M a ∧ Q (Q (M a)) = M a -/ grind only
  have P (a) (m : a ∈ R) : M (M a) = a ∧ M a ≠ a ∧ if M a ∈ O then let b := Q (M a); b ∈ O ∧ b ≠ M a ∧ Q b = M a ∧ M b ∈ R ∧ M (M b) = b else M a ∈ R := by
    have := h a (.inl m); have := q (M a); have := h (Q (M a)); have := e (Q (M a)); have := d a; clear h q e d; /-> this✝³ : (M a ∈ R ∨ M a ∈ O) ∧ M a ≠ a ∧ M (M a) = a;  this✝² : M a ∈ O → Q (M a) ∈ O ∧ Q (M a) ≠ M a ∧ Q (Q (M a)) = M a;  this✝¹ : Q (M a) ∈ R ∨ Q (M a) ∈ O → (M (Q (M a)) ∈ R ∨ M (Q (M a)) ∈ O) ∧ M (Q (M a)) ≠ Q (M a) ∧ M (M (Q (M a))) = Q (M a);  this✝ : Q (M a) ∈ O → M (Q (M a)) ∈ O → Q (Q (M a)) = M (Q (M a));  this : a ∈ O → a ∉ R -/ grind only
  refine ⟨fun a m => by have := P a m; have := d a; clear h q e d P; grind only [rewired], ?_⟩
  --> ⊢ (tied (R ∪ O) M fun c => if ∀ a ∈ O, (M a ∈ O → a < M a → c a = 0) ∧ c (Q a) = c a then G c else 0) = tied R (rewired O Q M) G
  generalize e' : rewired O Q M = M'
  --> M' : ℕ → ℕ;  e' : rewired O Q M = M'  ⊢ … = tied R M' G
  replace e' (a) : M' a = ite .. := (congrFun e' a).symm
  simp only [tied, ← sum_filter]
  --> ⊢ ∑ a ∈ {a ∈ cols (R ∪ O) | ∀ i ∈ R ∪ O, a (M i) = a i} with ∀ a_1 ∈ O, (M a_1 ∈ O → a_1 < M a_1 → a a_1 = 0) ∧ a (Q a_1) = a a_1, G a = ∑ a ∈ cols R with ∀ i ∈ R, a (M' i) = a i, G a
  refine sum_nbij' (fun c a => if a ∈ R then c a else 0) (fun c a => if a ∈ O then c (M a) else c a) ?_ ?_ ?_ ?_
    (fun c _ => hG fun a m => (if_pos m).symm) <;> simp only [mem_filter, mem_cols, mem_union, funext_iff, e']
  --> ⊢ ∀ (a : Col), (((∀ (i : ℕ), ¬(i ∈ R ∨ i ∈ O) → a i = 0) ∧ ∀ (i : ℕ), i ∈ R ∨ i ∈ O → a (M i) = a i) ∧ …) → (∀ i ∉ R, (if i ∈ R then a i else 0) = 0) ∧ ∀ i ∈ R, (if (if M i ∈ O then M (Q (M i)) else M i) ∈ R then a (if M i ∈ O then M (Q (M i)) else M i) else 0) = if i ∈ R then a i else 0
  · refine fun c ⟨⟨_, u⟩, v⟩ => ⟨fun _ n => if_neg n, fun a m => ?_⟩
    --> c : Col
    --> x✝ : ((∀ (i : ℕ), ¬(i ∈ R ∨ i ∈ O) → c i = 0) ∧ ∀ (i : ℕ), i ∈ R ∨ i ∈ O → c (M i) = c i) ∧ ∀ a ∈ O, (M a ∈ O → a < M a → c a = 0) ∧ c (Q a) = c a
    --> left✝ : ∀ (i : ℕ), ¬(i ∈ R ∨ i ∈ O) → c i = 0;  u : ∀ (i : ℕ), i ∈ R ∨ i ∈ O → c (M i) = c i
    --> v : ∀ a ∈ O, (M a ∈ O → a < M a → c a = 0) ∧ c (Q a) = c a;  a : ℕ;  m : a ∈ R
    --> ⊢ (if (if M a ∈ O then M (Q (M a)) else M a) ∈ R then c (if M a ∈ O then M (Q (M a)) else M a) else 0) = if a ∈ R then c a else 0
    have := P a m; have := u a; have := u (Q (M a)); have := v (M a); clear h q e d P u v; /-> this✝² : M (M a) = a ∧ M a ≠ a ∧ if M a ∈ O then let b := Q (M a); b ∈ O ∧ b ≠ M a ∧ Q b = M a ∧ M b ∈ R ∧ M (M b) = b else M a ∈ R;  this✝¹ : a ∈ R ∨ a ∈ O → c (M a) = c a;  this✝ : Q (M a) ∈ R ∨ Q (M a) ∈ O → c (M (Q (M a))) = c (Q (M a));  this : M a ∈ O → (M (M a) ∈ O → M a < M (M a) → c (M a) = 0) ∧ c (Q (M a)) = c (M a) -/ grind only
  · intro c ⟨u, v⟩
    --> c : Col;  u : ∀ i ∉ R, c i = 0;  v : ∀ i ∈ R, c (if M i ∈ O then M (Q (M i)) else M i) = c i
    --> ⊢ ((∀ (i : ℕ), ¬(i ∈ R ∨ i ∈ O) → (if i ∈ O then c (M i) else c i) = 0) ∧ ∀ (i : ℕ), i ∈ R ∨ i ∈ O → (if M i ∈ O then c (M (M i)) else c (M i)) = if i ∈ O then c (M i) else c i) ∧ ∀ a ∈ O, (M a ∈ O → a < M a → (if a ∈ O then c (M a) else c a) = 0) ∧ (if Q a ∈ O then c (M (Q a)) else c (Q a)) = if a ∈ O then c (M a) else c a
    have (a) (m : a ∈ O) : c a = 0 := u a (d a m)
    refine ⟨⟨by clear * - u; grind only, fun a m => ?_⟩, fun a m => ?_⟩
    --> a : ℕ;  m : a ∈ R ∨ a ∈ O
    --> ⊢ (if M a ∈ O then c (M (M a)) else c (M a)) = if a ∈ O then c (M a) else c a
    · have := h a m; have := v a; clear h q e d P u v; /-> this✝ : (M a ∈ R ∨ M a ∈ O) ∧ M a ≠ a ∧ M (M a) = a;  this : a ∈ R → c (if M a ∈ O then M (Q (M a)) else M a) = c a -/ grind only
    --> a : ℕ;  m : a ∈ O
    · have := h a (.inr m); have := q a m; have := v (M a); have := e a m; clear h q e d P u v; /-> this✝² : (M a ∈ R ∨ M a ∈ O) ∧ M a ≠ a ∧ M (M a) = a;  this✝¹ : Q a ∈ O ∧ Q a ≠ a ∧ Q (Q a) = a;  this✝ : M a ∈ R → c (if M (M a) ∈ O then M (Q (M (M a))) else M (M a)) = c (M a);  this : M a ∈ O → Q a = M a -/ grind only
  --> ⊢ ∀ (a : Col), (((∀ (i : ℕ), ¬(i ∈ R ∨ i ∈ O) → a i = 0) ∧ ∀ (i : ℕ), i ∈ R ∨ i ∈ O → a (M i) = a i) ∧ …) → ∀ (x : ℕ), (if x ∈ O then if M x ∈ R then a (M x) else 0 else if x ∈ R then a x else 0) = a x
  · intro c ⟨⟨t, u⟩, v⟩ a
    --> c : Col;  t : ∀ (i : ℕ), ¬(i ∈ R ∨ i ∈ O) → c i = 0;  u : ∀ (i : ℕ), i ∈ R ∨ i ∈ O → c (M i) = c i
    --> v : ∀ a ∈ O, (M a ∈ O → a < M a → c a = 0) ∧ c (Q a) = c a;  a : ℕ
    --> ⊢ (if a ∈ O then if M a ∈ R then c (M a) else 0 else if a ∈ R then c a else 0) = c a
    have := h a; have := u a; have := v a; have := v (M a); have := t a; clear h q e d P t u v; /-> this✝³ : a ∈ R ∨ a ∈ O → (M a ∈ R ∨ M a ∈ O) ∧ M a ≠ a ∧ M (M a) = a;  this✝² : a ∈ R ∨ a ∈ O → c (M a) = c a;  this✝¹ : a ∈ O → (M a ∈ O → a < M a → c a = 0) ∧ c (Q a) = c a;  this✝ : M a ∈ O → (M (M a) ∈ O → M a < M (M a) → c (M a) = 0) ∧ c (Q (M a)) = c (M a);  this : ¬(a ∈ R ∨ a ∈ O) → c a = 0 -/ grind only
  --> ⊢ ∀ (a : Col), ((∀ i ∉ R, a i = 0) ∧ ∀ i ∈ R, a (if M i ∈ O then M (Q (M i)) else M i) = a i) → ∀ (x : ℕ), (if x ∈ R then if x ∈ O then a (M x) else a x else 0) = a x
  · clear * - d; grind only

theorem PairingOn.code (h : PairingOn (R ∪ O) M) (l : ∀ a ∈ O, 10 ≤ a) :
    codeOf R (rewired O Q M) = codeOf (R ∪ O) M + ∑ a ∈ O, pairCode (M a) (M (Q a)) := by
  have z {a b} (h : a ∈ O ∨ b ∈ O) : pairCode a b = 0 := if_neg (by have := h.imp (l a) (l b); /-> a b : ℕ;  h : a ∈ O ∨ b ∈ O;  this : 10 ≤ a ∨ 10 ≤ b  ⊢ ¬(a < b ∧ b < 10) -/ omega)
  have (f : ℕ → ℕ) : ∑ a ∈ O, f a = ∑ a ∈ R ∪ O with M a ∈ O, f (M a) := by
    have u (a) (m) := h a (mem_union_right _ m)
    --> u : ∀ a ∈ O, M a ∈ R ∪ O ∧ M a ≠ a ∧ M (M a) = a
    apply sum_nbij' M M <;> simp +contextual [-mem_union, u, h _]
  rw [this, sum_filter, codeOf, codeOf, ← sum_add_distrib, sum_subset subset_union_left fun a m n => z (.inl ((mem_union.1 m).resolve_left n))]
  --> ⊢ ∑ x ∈ R ∪ O, pairCode x (rewired O Q M x) = ∑ x ∈ R ∪ O, (pairCode x (M x) + if M x ∈ O then pairCode (M (M x)) (M (Q (M x))) else 0)
  refine sum_congr rfl fun a m => ?_
  --> a : ℕ;  m : a ∈ R ∪ O
  --> ⊢ pairCode a (rewired O Q M a) = pairCode a (M a) + if M a ∈ O then pairCode (M (M a)) (M (Q (M a))) else 0
  rw [rewired, (h a m).2.2]; /-> ⊢ pairCode a (if M a ∈ O then M (Q (M a)) else M a) = pairCode a (M a) + if M a ∈ O then pairCode a (M (Q (M a))) else 0 -/ split_ifs with e <;> simp [e, z]

section
variable (s : IsSize k) (l : K ≤ 10 ∧ 10 ≤ pos ∧ pos + k ≤ 64) (h : PairingOn (alive K pos) M) (hm : Lanes 6 k m fun i => M (pos + i))
include s l h hm

theorem Stores.relink (hw : Stores (alive K pos) M j w) (hn : Lanes 6 k n fun i => M (Q (pos + i))) :
    Stores (alive K pos) (rewired (Ico pos (pos + k)) Q M) j (relink j w k pos m n) := by
  by_cases hj : j < 8; swap; /-> hj : ¬j < 8 -/ exact fun _ _ _ => by omega
  --> hj : j < 8
  rw [Leaf.relink, keep_eq, foldLegs_eq s, Nat.mod_eq_of_lt hj, Nat.mod_eq_of_lt (show pos < 64 by omega)]
  --> ⊢ Stores (alive K pos) (rewired (Ico pos (pos + k)) Q M) j (foldU k (fun i w => Leaf.put j w (lane 6 m i) (pos + i) (lane 6 n i)) w)
  refine foldU_induct k (fun i => Stores _ (rewired (Ico pos (pos + i)) Q M) j) (by simpa [Stores, rewired] using hw) fun i r w hw a m e => ?_
  --> hm : Lanes 6 k m✝ fun i => M (pos + i);  hw✝ : Stores (alive K pos) M j w✝;  i : ℕ;  r : i < k
  --> hw : Stores (alive K pos) (rewired (Ico pos (pos + i)) Q M) j w;  a : ℕ;  m : a ∈ alive K pos
  --> e : (a + 6) / 10 + j = 6
  --> ⊢ lane 6 (Leaf.put j w (lane 6 m✝ i) (pos + i) (lane 6 n i)) ((a + 6) % 10) = rewired (Ico pos (pos + (i + 1))) Q M a
  have b := h (pos + i) (mem_alive.2 (by omega))
  --> b : M (pos + i) ∈ alive K pos ∧ M (pos + i) ≠ pos + i ∧ M (M (pos + i)) = pos + i
  rw [hm i r, hn i r, hw.put b.1 (by simp [rewired, b.2.2]) (hn.lt i r) a m e]
  --> ⊢ update (rewired (Ico pos (pos + i)) Q M) (M (pos + i)) (M (Q (pos + i))) a = …
  have := (h a m).2.2; clear * - b this
  --> m : ℕ;  this : M (M a) = a
  grind only [rewired, update_apply, mem_Ico]

variable {f : ℕ → ℕ → ℝ} (hf : Traces k f) (hG : DependsOn G (alive K (pos + k)))
include hf hG

theorem loops_spec (N) : let S i := pos + i < M (pos + i) ∧ M (pos + i) < pos + k; let g := f (loops N k pos m)
    (∀ p < np k, g p ≠ 0 → ∀ i < N, S i → pos + mate k p i = M (pos + i)) ∧
    tied (alive K pos) M (fun c => (pairTen k (f 0)).f (c <| pos + ·) * G c) =
      tied (alive K pos) M fun c => if ∀ i < N, S i → c (pos + i) = 0 then (pairTen k g).f (c <| pos + ·) * G c else 0 := by
  intro S
  --> S : ℕ → Prop
  --> ⊢ let g := f (loops N k pos m); (∀ p < np k, g p ≠ 0 → ∀ i < N, S i → pos + mate k p i = M (pos + i)) ∧ (tied (alive K pos) M fun c => ((pairTen k (f 0)).f fun x => c (pos + x)) * G c) = tied (alive K pos) M fun c => if ∀ i < N, S i → c (pos + i) = 0 then ((pairTen k g).f fun x => c (pos + x)) * G c else 0
  induction N with
  --> ⊢ let g := f (loops 0 k pos m); (∀ p < np k, g p ≠ 0 → ∀ i < 0, …) ∧ … = tied (alive K pos) M fun c => if ∀ i < 0, S i → c (pos + i) = 0 then … else 0
  | zero => simp [loops, foldU]
  | succ n ih =>
    --> n : ℕ
    --> ih : let g := f (loops n k pos m); (∀ p < np k, g p ≠ 0 → ∀ i < n, S i → pos + mate k p i = M (pos + i)) ∧ (tied (alive K pos) M fun c => ((pairTen k (f 0)).f fun x => c (pos + x)) * G c) = tied (alive K pos) M fun c => if ∀ i < n, S i → c (pos + i) = 0 then ((pairTen k g).f fun x => c (pos + x)) * G c else 0
    --> ⊢ let g := f (loops (n + 1) k pos m); (∀ p < np k, g p ≠ 0 → ∀ i < n + 1, …) ∧ … = tied (alive K pos) M fun c => if ∀ i < n + 1, S i → c (pos + i) = 0 then … else 0
    have e : loops (n + 1) k pos m = if S n then 100 * loops n k pos m + (10 * n + (M (pos + n) - pos)) else loops n k pos m := by
      have := hm n
      --> this : n < k → lane 6 m n = (fun i => M (pos + i)) n
      simp only [loops, foldU, Nat.mod_eq_of_lt (show pos < 64 by omega), S] at this ⊢
      --> this : n < k → lane 6 m n = M (pos + n)  ⊢ (long)
      split_ifs <;> omega
    simp only [e, Nat.forall_lt_succ_right]; clear e
    generalize loops n k pos m = L at ih
    --> L : ℕ;  ih : let g := f L; …
    --> ⊢ (∀ p < np k, f (if S n then 100 * L + (10 * n + (M (pos + n) - pos)) else L) p ≠ 0 → (∀ m < n, S m → pos + mate k p m = M (pos + m)) ∧ (S n → pos + mate k p n = M (pos + n))) ∧ … = tied (alive K pos) M fun c => if (∀ m < n, S m → c (pos + m) = 0) ∧ (S n → c (pos + n) = 0) then ((pairTen k (f (if S n then 100 * L + (10 * n + (M (pos + n) - pos)) else L))).f fun x => c (pos + x)) * G c else 0
    by_cases t : S n; swap; /-> t : ¬S n -/ simpa [t] using ih
    --> t : S n
    obtain ⟨j, e⟩ := exists_add_of_le (le_of_add_le_left t.1.le)
    --> j : ℕ;  e : M (pos + n) = pos + j
    have ⟨a, b⟩ : n < j ∧ j < k := by omega
    have inv (i) (t : S i) := (h (pos + i) (mem_alive.2 (by omega))).2.2
    --> inv : ∀ (i : ℕ), S i → M (M (pos + i)) = pos + i
    have ne (i) (r : i < n) (u : S i) : i ≠ n ∧ i ≠ j ∧ M (pos + i) ≠ pos + n ∧ M (pos + i) ≠ pos + j := by
      have u := inv i u; have t := inv n t; clear * - u t e a r; /-> u : M (M (pos + i)) = pos + i;  t : M (M (pos + n)) = pos + n -/ grind only
    simp only [t, if_true, e, Nat.add_sub_cancel_left, true_imp_iff, pairTen_congr (hf L n j a b), ih.2]
    --> ⊢ (∀ p < np k, f (100 * L + (10 * n + j)) p ≠ 0 → … ∧ pos + mate k p n = pos + j) ∧ (tied (alive K pos) M fun c => if ∀ i < n, S i → c (pos + i) = 0 then ((pairTen k (f L)).f fun x => c (pos + x)) * G c else 0) = tied (alive K pos) M fun c => if (∀ m < n, S m → c (pos + m) = 0) ∧ c (pos + n) = 0 then ((pairTen k (traceOut k n j (f L))).f fun x => c (pos + x)) * G c else 0
    refine ⟨fun p hp z => ?_, h.congr (a := pos + n) (mem_alive.2 (by omega)) fun c => ?_⟩
    --> p : ℕ;  hp : p < np k;  z : f (100 * L + (10 * n + j)) p ≠ 0
    --> ⊢ (∀ m < n, S m → pos + mate k p m = M (pos + m)) ∧ pos + mate k p n = pos + j
    · obtain ⟨u, z⟩ := ite_ne_right_iff.1 (hf L n j a b p hp ▸ z)
      --> u : mate k p n = j
      --> z : ∑ a ∈ (range k).erase n, (if a = j then 3 else 1) * f L (act k (swapNat a j) (swapNat a j) (mate k p)) ≠ 0
      obtain ⟨x, m, z⟩ := exists_ne_zero_of_sum_ne_zero z
      --> hm : Lanes 6 k m✝ fun i => M (pos + i);  x : ℕ;  m : x ∈ (range k).erase n
      --> z : (if x = j then 3 else 1) * f L (act k (swapNat x j) (swapNat x j) (mate k p)) ≠ 0
      have σ := perms_swap (mem_range.1 (mem_of_mem_erase m)) b
      --> σ : Perms k (swapNat x j) (swapNat x j)
      refine ⟨fun i r t => ?_, by rw [u]⟩
      --> i : ℕ;  r : i < n;  t : S i  ⊢ pos + mate k p i = M (pos + i)
      have v := ih.1 _ (σ.act p hp).1 (right_ne_zero_of_mul z) i r t
      --> v : pos + mate k ((fun p => act k (swapNat x j) (swapNat x j) (mate k p)) p) i = M (pos + i)
      have P := pairing_mate hp
      --> P : Pairing k (mate k p)
      simp only [act, (P.conj σ).rank.2 i (by omega)] at v
      --> v : pos + swapNat x j (mate k p (swapNat x j i)) = M (pos + i)
      have w := ne i r t; have y := P i (by omega); have z := P n (by omega); clear * - u v w y z
      --> m : ℕ;  w : i ≠ n ∧ i ≠ j ∧ M (pos + i) ≠ pos + n ∧ M (pos + i) ≠ pos + j
      --> y : mate k p i < k ∧ mate k p i ≠ i ∧ mate k p (mate k p i) = i
      --> z : mate k p n < k ∧ mate k p n ≠ n ∧ mate k p (mate k p n) = n
      grind only [swapNat]
    --> c : ℕ → Fin 3  ⊢ (long)
    have u (x) : G (update (update c (pos + j) x) (pos + n) x) = G c := hG fun i m => by
      --> hm : Lanes 6 k m✝ fun i => M (pos + i);  x : Fin 3;  i : ℕ;  m : i ∈ ↑(alive K (pos + k))
      --> ⊢ update (update c (pos + j) x) (pos + n) x i = c i
      rw [mem_coe, mem_alive] at m; /-> m : i < K ∨ pos + k ≤ i ∧ i < 64 -/ rw [update_of_ne, update_of_ne] <;> omega
    have v (c : Col) (i x) : (fun a => update c (pos + i) x (pos + a)) = _ := update_comp_eq_of_injective' c (add_right_injective pos) i x
    --> v : ∀ (c : Col) (i : ℕ) (x : Fin 3), (fun a => update c (pos + i) x (pos + a)) = update (fun i => c (pos + i)) i x
    --> ⊢ (long)
    simp only [e, u, v]
    --> ⊢ (∑ x, if ∀ i < n, S i → update (update c (pos + j) x) (pos + n) x (pos + i) = 0 then (pairTen k (f L)).f (update (update (fun i => c (pos + i)) j x) n x) * G c else 0) = ∑ x, if (∀ m < n, S m → update (update c (pos + j) x) (pos + n) x (pos + m) = 0) ∧ update (update c (pos + j) x) (pos + n) x (pos + n) = 0 then … (update (update (fun i => c (pos + i)) j x) n x) * G c else 0
    simp +contextual [ne, ite_and, ← sum_mul, sum_pairTen a b]

theorem expand_spec (hN : k ≤ N + 1) : ∃ M' : ℕ → ℕ → ℕ, let g := f (loops N k pos m); let R := alive K (pos + k)
    tied (alive K pos) M (fun c => (pairTen k (f 0)).f (c <| pos + ·) * G c) = ∑ p ∈ range (np k), g p * tied R (M' p) G ∧
    ∀ p < np k, g p ≠ 0 → let n := permute k (64 ^ mate k p ·) m
      PairingOn R (M' p) ∧ recode k m n (codeOf (alive K pos) M) = codeOf R (M' p) ∧
      ∀ j w, Stores (alive K pos) M j w → Stores R (M' p) j (relink j w k pos m n) := by
  obtain ⟨u, v⟩ := loops_spec s l h hm hf hG N
  --> u : ∀ p < np k, f (loops N k pos m) p ≠ 0 → ∀ i < N, (fun i => pos + i < M (pos + i) ∧ M (pos + i) < pos + k) i → pos + mate k p i = M (pos + i)
  --> v : (tied (alive K pos) M fun c => ((pairTen k (f 0)).f fun x => c (pos + x)) * G c) = tied (alive K pos) M fun c => if ∀ i < N, (fun i => pos + i < M (pos + i) ∧ M (pos + i) < pos + k) i → c (pos + i) = 0 then ((pairTen k (f (loops N k pos m))).f fun x => c (pos + x)) * G c else 0
  have e : alive K pos = alive K (pos + k) ∪ Ico pos (pos + k) := by ext; simp [mem_alive]; /-> ⊢ a✝ < K ∨ pos ≤ a✝ ∧ a✝ < 64 ↔ (a✝ < K ∨ pos + k ≤ a✝ ∧ a✝ < 64) ∨ pos ≤ a✝ ∧ a✝ < pos + k -/ omega
  have all (P : ℕ → Prop) : (∀ a ∈ Ico pos (pos + k), P a) ↔ ∀ i < k, P (pos + i) := by
    rw [show Ico pos _ = _ from (image_add_left_Ico 0 k pos).symm, forall_mem_image]; /-> ⊢ (∀ ⦃x : ℕ⦄, x ∈ Ico 0 k → P (pos + x)) ↔ ∀ i < k, P (pos + i) -/ simp
  let Q p a := pos + mate k p (a - pos)
  have H {p} (hp : p < np k) (z) := (e ▸ h).rewire (Q := Q p) ((all _).2 (by simpa [Q, Pairing] using pairing_mate hp))
    ((all _).2 fun _ _ => by rw [mem_alive]; omega) ((all _).2 fun i _ m r => by
      --> hm : Lanes 6 k m✝ fun i => M (pos + i);  u : ∀ p < np k, f (loops N k pos m✝) p ≠ 0 → …
      --> v : … = tied (alive K pos) M fun c => if … then ((pairTen k (f (loops N k pos m✝))).f fun x => c (pos + x)) * G c else 0
      --> p : ℕ;  hp : p < np k;  z : ?m.207 hp;  i : ℕ;  x✝ : i < k;  m : M (pos + i) ∈ Ico pos (pos + k)
      --> r : pos + i < M (pos + i)  ⊢ Q p (pos + i) = M (pos + i)
      simpa [Q] using u p hp z i (by rw [mem_Ico] at m; omega) ⟨r, (mem_Ico.1 m).2⟩) hG
  --> H : ∀ {p : ℕ}, p < np k → f (loops N k pos m) p ≠ 0 → PairingOn (alive K (pos + k)) (rewired (Ico pos (pos + k)) (Q p) M) ∧ (tied (alive K (pos + k) ∪ Ico pos (pos + k)) M fun c => if ∀ a ∈ Ico pos (pos + k), (M a ∈ Ico pos (pos + k) → a < M a → c a = 0) ∧ c (Q p a) = c a then G c else 0) = tied (alive K (pos + k)) (rewired (Ico pos (pos + k)) (Q p) M) G
  refine ⟨fun p => rewired (Ico pos (pos + k)) (Q p) M, v.trans ?_, fun p hp z => ?_⟩
  --> ⊢ (tied (alive K pos) M fun c => if ∀ i < N, (fun i => pos + i < M (pos + i) ∧ M (pos + i) < pos + k) i → c (pos + i) = 0 then ((pairTen k (f (loops N k pos m))).f fun x => c (pos + x)) * G c else 0) = ∑ p ∈ range (np k), f (loops N k pos m) p * tied (alive K (pos + k)) ((fun p => rewired (Ico pos (pos + k)) (Q p) M) p) G
  · rw [← sum_congr rfl fun p m => mul_eq_mul_left_iff.2 (or_iff_not_imp_right.2 fun z => (H (mem_range.1 m) z).2), ← e]
    --> ⊢ … = ∑ p ∈ range (np k), f (loops N k pos m) p * tied (alive K pos) M fun c => if ∀ a ∈ Ico pos (pos + k), (M a ∈ Ico pos (pos + k) → a < M a → c a = 0) ∧ c (Q p a) = c a then G c else 0
    simp only [tied, mul_sum, all]
    refine (sum_congr rfl fun c _ => ?_).trans sum_comm
    --> c : Col;  x✝ : c ∈ cols (alive K pos)
    --> ⊢ (if ∀ i ∈ alive K pos, c (M i) = c i then if ∀ i < N, … → c (pos + i) = 0 then … else 0 else 0) = ∑ y ∈ range (np k), f (loops N k pos m) y * if ∀ i ∈ alive K pos, c (M i) = c i then if ∀ i < k, (M (pos + i) ∈ Ico pos (pos + k) → pos + i < M (pos + i) → c (pos + i) = 0) ∧ c (Q y (pos + i)) = c (pos + i) then G c else 0 else 0
    simp only [pairTen, sum_mul, ite_sum_zero, ite_mul, mul_ite, zero_mul, mul_zero, ← ite_and, imp_and, forall_and]
    --> ⊢ (∑ x ∈ range (np k), if (∀ i ∈ alive K pos, c (M i) = c i) ∧ (∀ i < N, …) ∧ Agree k (mate k x) fun x => c (pos + x) then f (loops N k pos m) x * G c else 0) = ∑ x ∈ range (np k), if (∀ i ∈ alive K pos, c (M i) = c i) ∧ (∀ x < k, M (pos + x) ∈ Ico pos (pos + k) → pos + x < M (pos + x) → c (pos + x) = 0) ∧ ∀ x_1 < k, c (Q x (pos + x_1)) = c (pos + x_1) then f (loops N k pos m) x * G c else 0
    refine sum_congr rfl fun p _ => if_congr (and_congr .rfl (and_congr (forall_congr' fun i => ?_) (by simp [Agree, Q]))) rfl rfl
    --> p : ℕ;  x✝ : p ∈ range (np k);  i : ℕ
    --> ⊢ i < N → … ↔ i < k → M (pos + i) ∈ Ico pos (pos + k) → pos + i < M (pos + i) → c (pos + i) = 0
    clear * - hN; grind only [mem_Ico]
  --> p : ℕ;  hp : p < np k;  z : f (loops N k pos m) p ≠ 0
  --> ⊢ let n := …; PairingOn (alive K (pos + k)) ((fun p => rewired (Ico pos (pos + k)) (Q p) M) p) ∧ … = codeOf (alive K (pos + k)) ((fun p => rewired (Ico pos (pos + k)) (Q p) M) p) ∧ ∀ (j w : ℕ), Stores (alive K pos) M j w → Stores (alive K (pos + k)) ((fun p => rewired (Ico pos (pos + k)) (Q p) M) p) j (relink j w k pos m n)
  have P := pairing_mate hp
  --> P : Pairing k (mate k p)
  have hn := (lanes_permute s P m).congr (g := fun i => M (Q p (pos + i))) fun i r => by simp [Q, hm _ (P i r).1]
  --> hn : Lanes 6 k (permute k (fun x => 64 ^ mate k p x) m) fun i => M (Q p (pos + i))
  refine ⟨(H hp z).1, ?_, fun j w hw a m => hw.relink s l h hm hn a (e ▸ mem_union_left _ m)⟩
  --> ⊢ recode k m (permute k (fun x => 64 ^ mate k p x) m) (codeOf (alive K pos) M) = …
  rw [PairingOn.code (e ▸ h) ((all _).2 (by omega)), ← e, recode, keep_eq, foldLegs_add s, sum_Ico_eq_sum_range, Nat.add_sub_cancel_left]
  --> ⊢ codeOf (alive K pos) M + ∑ i ∈ range k, pairTab (64 * lane 6 m i + lane 6 … i) = codeOf (alive K pos) M + ∑ k ∈ range k, pairCode (M (pos + k)) (M (Q p (pos + k)))
  refine congrArg _ (sum_congr rfl fun i r => ?_)
  --> i : ℕ;  r : i ∈ range k  ⊢ … = pairCode (M (pos + i)) (M (Q p (pos + i)))
  rw [mem_range] at r
  --> r : i < k
  simp only [pairTab, hm i r, hn i r, div_mod (n := 64) (hn.lt i r)]

end

attribute [irreducible] unit relink recode permuted loops

end
end MC.Leaf
end

section -- Walk.Bits
/-! Sets as bit masks, and extending a packed list by the values of a function. -/

namespace MC
open Finset Ex
noncomputable section

/-- In programs, `i ∈ bits m` needs `i < 64`. -/
def bits (m : ℕ) : Finset ℕ := equivBitIndices m

def mask (S : Finset ℕ) : ℕ := ∑ i ∈ S, 2 ^ i

/-- `mask (range n)`, if `n < 64`. -/
def ones (n : ℕ) : ℕ := pow2 (n % 64) - 1

def bitList (m : ℕ) : ℕ := let n := popcount m; ofLanes 4 16 fun l => (if l < n then nthBit m l else 0) % 2 ^ 4

@[code] theorem bitList_table : Table bitList 65536 := ⟨⟩

/-- Element `i < popcount m` of `bits m`. -/
@[code] def nth (m i : ℕ) : ℕ := inlined (if m < 65536 then getLane 4 (bitList m) i else nthBit m i)

variable {m n i : ℕ} {S : Finset ℕ}

theorem mem_bits : i ∈ bits m ↔ m.testBit i := by simp [bits]

@[code] theorem bits_ctor : Ctor bits := ⟨⟩

@[code] theorem mem_bits_code : i ∈ bits m ↔ (if i < 64 then getLane 1 m i else m / slowPow 2 i % 2) = 1 := by
  split <;> simp [mem_bits, Nat.testBit_eq_decide_div_mod_eq, getLane, lane, slowPow, Nat.mod_eq_of_lt, *]

@[simp] theorem bits_mask (S) : bits (mask S) = S := equivBitIndices.right_inv S

@[simp] theorem mask_bits (m) : mask (bits m) = m := equivBitIndices.left_inv m

@[simp] theorem bits_zero : bits 0 = ∅ := bits_mask ∅

theorem bits_sub (h : S ⊆ bits m) : bits (m - mask S) = bits m \ S := by
  rw [← bits_mask (_ \ S), ← mask_bits m, bits_mask (bits m), mask, ← sum_sdiff h, mask, Nat.add_sub_cancel, mask]

theorem bits_add (h : Disjoint (bits m) (bits n)) : bits (m + n) = bits m ∪ bits n := by
  rw [← bits_mask (_ ∪ _), mask, sum_union h, ← mask, ← mask, mask_bits, mask_bits]

theorem ones_eq (h : n < 64) : ones n = mask (range n) := by simp [ones, mask, Nat.mod_eq_of_lt h, Nat.geomSum_eq]

theorem lane_bitList : lane 4 (bitList m) i = if i < 16 ∧ i < popcount m then nthBit m i % 16 else 0 := by
  rw [bitList, lane_ofLanes fun _ _ => Nat.mod_lt _ (by decide)]; /-> ⊢ (if i < 16 then (if i < popcount m then nthBit m i else 0) % 2 ^ 4 else 0) = … -/ grind

theorem nth_count (l : n < 64) (h : m.testBit n) : nth m (Nat.count (m.testBit ·) n) = n := by
  rw [nth, inlined_eq, nthBit_count l h, ite_eq_right_iff]
  --> ⊢ m < 65536 → getLane 4 (bitList m) (Nat.count (fun x => m.testBit x = true) n) = n
  intro e
  --> e : m < 65536
  have a : n < 16 := (Nat.pow_lt_pow_iff_right one_lt_two).1 ((Nat.ge_two_pow_of_testBit h).trans_lt e)
  have b := (Nat.count_le (m.testBit ·)).trans_lt a
  --> b : Nat.count (fun x => m.testBit x = true) n < 16
  simp [getLane, Nat.mod_eq_of_lt, lane_bitList, nthBit_count l h, popcount, Nat.count_strict_mono (p := (m.testBit ·)) h l, a, b]

theorem map_nth (h : bits m ⊆ range 64) : (Multiset.range (popcount m)).map (nth m) = (bits m).1 := by
  suffices ∀ n ≤ 64, (Multiset.range (Nat.count (m.testBit ·) n)).map (nth m) = ((range n).filter (m.testBit ·)).1 from
    (this 64 le_rfl).trans (by congr; /-> this : ∀ n ≤ 64, Multiset.map (nth m) (Multiset.range (Nat.count (fun x => m.testBit x = true) n)) = {x ∈ range n | m.testBit x = true}.val  ⊢ {x ∈ range 64 | m.testBit x = true} = bits m -/ grind [mem_bits])
  intro n l
  --> n : ℕ;  l : n ≤ 64
  induction n with
  --> l : 0 ≤ 64
  --> ⊢ Multiset.map (nth m) (Multiset.range (Nat.count (fun x => m.testBit x = true) 0)) = {x ∈ range 0 | m.testBit x = true}.val
  | zero => rfl
  --> ih : n ≤ 64 → Multiset.map (nth m) (Multiset.range (Nat.count (fun x => m.testBit x = true) n)) = {x ∈ range n | m.testBit x = true}.val
  --> l : n + 1 ≤ 64
  --> ⊢ Multiset.map (nth m) (Multiset.range (Nat.count (fun x => m.testBit x = true) (n + 1))) = {x ∈ range (n + 1) | m.testBit x = true}.val
  | succ n ih => by_cases e : m.testBit n <;> simpa [Nat.count_succ, e, nth_count l] using ih (by omega)

theorem popcount_eq (h : bits m ⊆ range 64) : popcount m = #(bits m) := by simpa using congrArg Multiset.card (map_nth h)

theorem nth_mem (h : bits m ⊆ range 64) (l : i < #(bits m)) : nth m i ∈ bits m := by
  rw [← mem_val, ← map_nth h, popcount_eq h]; /-> ⊢ nth m i ∈ Multiset.map (nth m) (Multiset.range #(bits m)) -/ exact Multiset.mem_map_of_mem _ (by simpa)

theorem sum_nth {M} [AddCommMonoid M] (h : bits m ⊆ range 64) (f : ℕ → M) : ∑ i ∈ range #(bits m), f (nth m i) = ∑ i ∈ bits m, f i := by
  rw [← popcount_eq h, sum_eq_multiset_sum (bits m), ← map_nth h, Multiset.map_map]; /-> ⊢ ∑ i ∈ range (popcount m), f (nth m i) = (Multiset.map (f ∘ nth m) (Multiset.range (popcount m))).sum -/ rfl

attribute [irreducible] bits bitList nth

end
end MC

namespace Ex.Vec
noncomputable section
variable {α : Type} {b k k' : ℕ}

@[code] def entry (f : α → ℕ → ℕ) (a : α) (i : ℕ) : ℕ := f a i

def extendWord (b : ℕ) (f : α → ℕ → ℕ) (a : α) (m n i w : ℕ) : ℕ :=
  ofLanes b (lanes b) fun l => (if i + l < n then if i + l < m then lane b w l else entry f a (i + l - m) else 0) % 2 ^ b

@[code] theorem extendWord_fn (f : α → _) : Fn (extendWord (lit b) f) := ⟨⟩

/-- Appends `f a 0, …, f a (e - 1)`. -/
def extend (v : Vec b k) (e : ℕ) (f : α → ℕ → ℕ) (a : α) : Vec b k :=
  let n := v.len + e
  let W := once fun (i, w) => if i < n ∧ v.len < i + lanes b then extendWord b f a v.len n i w else w
  ofWords b k n fun j => W (lanes b * j, v.word j)

def Extends (u v : Vec b k) (e : ℕ) (f : ℕ → ℕ) : Prop :=
  u.len = v.len + e ∧ ∀ i < v.len + e, i < lanes b * k → u.get i = if i < v.len then v.get i else f (i - v.len) % 2 ^ b

theorem extends_extend (v : Vec b k) (e) (f : α → ℕ → ℕ) (a) : (v.extend e f a).Extends v e (f a) := by
  refine ⟨rfl, fun i hi hc => ?_⟩
  --> i : ℕ;  hi : i < v.len + e;  hc : i < lanes b * k
  --> ⊢ (v.extend e f a).get i = if i < v.len then v.get i else f a (i - v.len) % 2 ^ b
  obtain ⟨j, l, hl, rfl⟩ := split b i
  --> j l : ℕ;  hl : l < lanes b;  hi : lanes b * j + l < v.len + e;  hc : lanes b * j + l < lanes b * k
  --> ⊢ (v.extend e f a).get (lanes b * j + l) = if lanes b * j + l < v.len then v.get (lanes b * j + l) else f a (lanes b * j + l - v.len) % 2 ^ b
  simp only [extend, get_ofWords hc, div_mod hl, get_add hl, once_eq, extendWord, apply_ite (lane b · l),
    lane_ofLanes fun _ _ => Nat.mod_lt _ b.two_pow_pos, entry]
  --> ⊢ (if lanes b * j < v.len + e ∧ v.len < lanes b * j + lanes b then if l < lanes b then (if lanes b * j + l < v.len + e then if lanes b * j + l < v.len then lane b (v.word j) l else f a (lanes b * j + l - v.len) else 0) % 2 ^ b else 0 else lane b (v.word j) l) = if lanes b * j + l < v.len then lane b (v.word j) l else …
  have := Nat.mod_eq_of_lt (lane_lt b (v.word j) l)
  --> this : lane b (v.word j) l % 2 ^ b = lane b (v.word j) l
  grind

theorem extends_push (v : Vec b k) (x) : (v.push x).Extends v 1 fun _ => x := ⟨rfl, fun i _ h => by rw [get_push h]; /-> ⊢ (if i = v.len then x % 2 ^ b else v.get i) = if i < v.len then v.get i else (fun x_1 => x) (i - v.len) % 2 ^ b -/ grind⟩

theorem extends_append (v : Vec b k) (u : Vec b k') : (v.append u).Extends v u.len u.get :=
  ⟨rfl, fun i l h => by rw [get_append h l, Nat.mod_eq_of_lt (get_lt ..)]⟩

theorem Extends.toList {u v : Vec b k} {e f} (h : u.Extends v e f) (l : u.len ≤ lanes b * k) (hf : ∀ i < e, f i < 2 ^ b) :
    u.toList = v.toList ++ (List.range e).map f := by
  refine List.ext_getElem (by simp [Vec.toList, h.1]) fun i _ _ => ?_
  --> i : ℕ;  x✝¹ : i < u.toList.length;  x✝ : i < (v.toList ++ List.map f (List.range e)).length
  --> ⊢ u.toList[i] = (v.toList ++ List.map f (List.range e))[i]
  have := @Nat.mod_eq_of_lt (f (i - v.len)) (2 ^ b)
  --> this : f (i - v.len) < 2 ^ b → f (i - v.len) % 2 ^ b = f (i - v.len)
  grind [Vec.toList, Extends]

end
end Ex.Vec
end

section -- Walk.Net
/-! Packed nets. -/

namespace MC
open Ex
noncomputable section

def Ten.links (u : Ten) (L : Multiset (ℕ × ℕ)) : Ten := ⟨u.n, fun c => if ∀ e ∈ L, c e.1 = c e.2 then u.f c else 0⟩

@[simp] theorem Ten.links_zero (u : Ten) : u.links 0 = u := by simp [links]

theorem Ten.links_cons (u : Ten) (e L) : u.links (e ::ₘ L) = (u.link e.1 e.2).links L := by
  simp only [links, link, Multiset.forall_mem_cons, ← ite_and, and_comm]

theorem Ten.links_add (u : Ten) (L L') : u.links (L + L') = (u.links L).links L' := by
  induction L using Multiset.induction generalizing u <;> simp [links_cons, *]

/-- The size class of the walker and the leaf. -/
abbrev CAP : ℕ := 7

/-- A link is `a + 256 * b`. -/
structure Net (c : ℕ) where
  ids : Vec 32 (c + 1)
  links : Vec 16 (c + 1)
  (n sign : ℕ)

namespace Net
variable {α : Type} {c c' : ℕ} (m : Net c)

def one : Net c := ⟨.nil, .nil, 0, 0⟩

def push (id : ℕ) : Net c := { m with ids := m.ids.push id, n := m.n + id % 16 }

def link (a b : ℕ) : Net c := { m with links := m.links.push (a + 256 * b) }

def linkAll (k : ℕ) (f : α → ℕ → ℕ × ℕ) (a : α) : Net c :=
  { m with links := m.links.extend k (fun a i => (f a i).1 + 256 * (f a i).2) a }

def neg (e : ℕ) : Net c := { m with sign := m.sign + e }

def mul (m' : Net c') : Net c :=
  (linkAll { m with ids := m.ids.append m'.ids, n := m.n + m'.n } m'.links.len
    (fun (n, v) i => (n + Vec.get v i % 256, n + v.get i / 256)) (m.n, m'.links)).neg m'.sign

def resize (c' : ℕ) : Net c' := ⟨m.ids.resize _, m.links.resize _, m.n, m.sign⟩

def Fits : Prop := m.ids.len ≤ 2 * (c + 1) ∧ m.links.len ≤ 4 * (c + 1) ∧ m.n ≤ 256
deriving Decidable

def pairs : Multiset (ℕ × ℕ) := m.links.toList.map fun e => (e % 256, e / 256)

def toTen : Ten := (-1 : ℝ) ^ m.sign • (m.ids.toList.map ten).prod.links m.pairs

/-- `m` is `u`, with open legs `A`, unless it has overflowed.  Every other leg is in exactly one link. -/
structure Rep (u : Ten) (A : Multiset ℕ) : Prop where
  n : m.n = u.n
  eq : m.Fits → m.toTen = u ∧ m.pairs.map Prod.fst + m.pairs.map Prod.snd + A = .range u.n

variable {m} {m' : Net c'} {u u' : Ten} {A A' : Multiset ℕ} {a b k id : ℕ}

theorem rep_one : (one : Net c).Rep 1 0 := ⟨rfl, fun _ => ⟨by ext <;> simp [toTen, pairs, one, Vec.toList], rfl⟩⟩

namespace Rep

theorem cast (h : m.Rep u A) (e : A = A') : m.Rep u A' := e ▸ h

theorem lt (h : m.Rep u A) (f : m.Fits) (l : a ∈ A) : a < m.n := by simp only [h.n, ← Multiset.mem_range, ← (h.eq f).2, Multiset.mem_add, l, or_true]

theorem neg (h : m.Rep u A) (e) : (m.neg e).Rep ((-1 : ℝ) ^ e • u) A :=
  ⟨h.n, fun f => (h.eq f).imp_left <| by rintro rfl; ext; rfl; simp only [toTen, Net.neg, pairs, Ten.smul_f]; /-> h : m.Rep m.toTen A;  x✝ : Col  ⊢ (-1) ^ (m.sign + e) * ((List.map ten m.ids.toList).prod.links ↑(List.map (fun e => (e % 256, e / 256)) m.links.toList)).f x✝ = (-1) ^ e * ((-1) ^ m.sign * ((List.map ten m.ids.toList).prod.links ↑(List.map (fun e => (e % 256, e / 256)) m.links.toList)).f x✝) -/ ring⟩

theorem ids (h : m.Rep u A) {v : Vec 32 (c + 1)} {n} (hn : n = u'.n) (l : m.ids.len ≤ v.len)
    (e : Fits { m with ids := v, n := m.n + n } → (v.toList.map ten).prod = (m.ids.toList.map ten).prod * u') :
    Rep { m with ids := v, n := m.n + n } (u * u') (A + (Multiset.range n).map (u.n + ·)) := by
  refine ⟨congr($h.n + $hn), fun f => ?_⟩
  --> f : { ids := v, links := m.links, n := m.n + n, sign := m.sign }.Fits
  --> ⊢ ….toTen = u * u' ∧ Multiset.map Prod.fst { ids := v, links := m.links, n := m.n + n, sign := m.sign }.pairs + Multiset.map Prod.snd { ids := v, links := m.links, n := m.n + n, sign := m.sign }.pairs + … = Multiset.range (u * u').n
  obtain ⟨p, q⟩ := h.eq (by simp only [Fits] at f ⊢; /-> f : v.len ≤ 2 * (c + 1) ∧ m.links.len ≤ 4 * (c + 1) ∧ m.n + n ≤ 256  ⊢ m.ids.len ≤ 2 * (c + 1) ∧ m.links.len ≤ 4 * (c + 1) ∧ m.n ≤ 256 -/ omega)
  --> p : m.toTen = u
  --> q : Multiset.map Prod.fst m.pairs + Multiset.map Prod.snd m.pairs + A = Multiset.range u.n
  refine ⟨?_, by rw [Ten.mul_n, Multiset.range_add, ← q, hn, add_assoc _ A]; /-> ⊢ Multiset.map Prod.fst { ids := v, links := m.links, n := m.n + u'.n, sign := m.sign }.pairs + Multiset.map Prod.snd { ids := v, links := m.links, n := m.n + u'.n, sign := m.sign }.pairs + (A + Multiset.map (fun x => u.n + x) (Multiset.range u'.n)) = Multiset.map Prod.fst m.pairs + Multiset.map Prod.snd m.pairs + (A + Multiset.map (fun x => u.n + x) (Multiset.range u'.n)) -/ rfl⟩
  --> ⊢ { ids := v, links := m.links, n := m.n + n, sign := m.sign }.toTen = u * u'
  ext <;> simp [← p, toTen, e f, Ten.links, pairs, mul_assoc]

theorem push (h : m.Rep u A) (l : id < 2 ^ 32) : (m.push id).Rep (u * ten id) (A + (Multiset.range (id % 16)).map (u.n + ·)) :=
  h.ids (ten_n id).symm (by simp) fun f => by simp [(m.ids.extends_push id).toList f.1 fun _ _ => l]

theorem links {g L} (hL : L = (Multiset.range k).map g) (h : m.Rep u (L.map Prod.fst + L.map Prod.snd + A)) {v : Vec 16 (c + 1)}
    (e : v.Extends m.links k fun i => (g i).1 + 256 * (g i).2) : Rep { m with links := v } (u.links L) A := by
  subst hL
  --> h : m.Rep u (Multiset.map Prod.fst (Multiset.map g (Multiset.range k)) + Multiset.map Prod.snd (Multiset.map g (Multiset.range k)) + A)
  --> ⊢ { ids := m.ids, links := v, n := m.n, sign := m.sign }.Rep (u.links (Multiset.map g (Multiset.range k))) A
  refine ⟨h.n, fun f => ?_⟩
  --> f : { ids := m.ids, links := v, n := m.n, sign := m.sign }.Fits
  --> ⊢ ….toTen = u.links (Multiset.map g (Multiset.range k)) ∧ Multiset.map Prod.fst { ids := m.ids, links := v, n := m.n, sign := m.sign }.pairs + Multiset.map Prod.snd { ids := m.ids, links := v, n := m.n, sign := m.sign }.pairs + A = Multiset.range ….n
  have f' : m.Fits := by simp only [Fits, e.1] at f ⊢; /-> f : m.ids.len ≤ 2 * (c + 1) ∧ m.links.len + k ≤ 4 * (c + 1) ∧ m.n ≤ 256  ⊢ m.ids.len ≤ 2 * (c + 1) ∧ m.links.len ≤ 4 * (c + 1) ∧ m.n ≤ 256 -/ omega
  have lt (i) (l : i < k) : (g i).1 < 256 ∧ (g i).2 < 256 := by constructor <;> exact (h.lt f' (by simp; grind)).trans_le f.2.2
  have : pairs { m with links := v } = m.pairs + (Multiset.range k).map g := by
    simp only [pairs, e.toList f.2.1 (by grind), List.map_append, List.map_map]
    --> ⊢ ↑(List.map (fun e => (e % 256, e / 256)) m.links.toList ++ List.map ((fun e => (e % 256, e / 256)) ∘ fun i => (g i).1 + 256 * (g i).2) (List.range k)) = ↑(List.map (fun e => (e % 256, e / 256)) m.links.toList) + Multiset.map g (Multiset.range k)
    exact congrArg (fun l => Multiset.ofList (_ ++ l)) (List.map_congr_left fun i l => by grind)
  obtain ⟨rfl, q⟩ := h.eq f'
  --> h : m.Rep m.toTen …
  --> q : Multiset.map Prod.fst m.pairs + Multiset.map Prod.snd m.pairs + (Multiset.map Prod.fst (Multiset.map g (Multiset.range k)) + Multiset.map Prod.snd (Multiset.map g (Multiset.range k)) + A) = Multiset.range m.toTen.n
  --> ⊢ … = m.toTen.links (Multiset.map g (Multiset.range k)) ∧ … = Multiset.range (m.toTen.links (Multiset.map g (Multiset.range k))).n
  rw [toTen, this, Ten.links_add]
  --> ⊢ (-1) ^ ….sign • ((List.map ten ….ids.toList).prod.links m.pairs).links (Multiset.map g (Multiset.range k)) = m.toTen.links (Multiset.map g (Multiset.range k)) ∧ Multiset.map Prod.fst (m.pairs + Multiset.map g (Multiset.range k)) + Multiset.map Prod.snd (m.pairs + Multiset.map g (Multiset.range k)) + A = …
  exact ⟨by ext <;> simp [toTen, Ten.links], .trans (by simp; abel) q⟩

theorem link (h : m.Rep u (a ::ₘ b ::ₘ A)) : (m.link a b).Rep (u.link a b) A := by
  simpa [Net.link, Ten.links_cons, -Multiset.cons_zero] using Rep.links (g := fun _ => (a, b)) (A := A) rfl (h.cast (by simp)) (m.links.extends_push _)

theorem resize (h : m.Rep u A) (f : m.Fits) (c') : (m.resize c').Rep u A := ⟨h.n, fun f' => by
  --> ⊢ (m.resize c').toTen = u ∧ Multiset.map Prod.fst (m.resize c').pairs + Multiset.map Prod.snd (m.resize c').pairs + A = Multiset.range u.n
  simpa only [toTen, pairs, Net.resize, (m.ids.rep_toList.resize (.inr f.1)).toList f'.1,
    (m.links.rep_toList.resize (.inr f.2.1)).toList f'.2.1] using h.eq f⟩

theorem mul (h : m.Rep u A) (h' : m'.Rep u' A') (f : m'.Fits) : (m.mul m').Rep (u * u') (A + A'.map (u.n + ·)) := by
  obtain ⟨rfl, q⟩ := h'.eq f
  --> h' : m'.Rep m'.toTen A'
  --> q : Multiset.map Prod.fst m'.pairs + Multiset.map Prod.snd m'.pairs + A' = Multiset.range m'.toTen.n
  --> ⊢ (m.mul m').Rep (u * m'.toTen) (A + Multiset.map (fun x => u.n + x) A')
  have := h.ids (u' := (m'.ids.toList.map ten).prod) (v := m.ids.append m'.ids) h'.n (by simp) fun f => by
    --> f : { ids := m.ids.append m'.ids, links := m.links, n := m.n + m'.n, sign := m.sign }.Fits
    --> ⊢ (List.map ten (m.ids.append m'.ids).toList).prod = (List.map ten m.ids.toList).prod * (List.map ten m'.ids.toList).prod
    rw [(m.ids.extends_append _).toList f.1 fun _ _ => Vec.get_lt .., List.map_append, List.prod_append]; /-> ⊢ (List.map ten m.ids.toList).prod * (List.map ten (List.map m'.ids.get (List.range m'.ids.len))).prod = … -/ rfl
  --> this : { ids := m.ids.append m'.ids, links := m.links, n := m.n + m'.n, sign := m.sign }.Rep (u * (List.map ten m'.ids.toList).prod) (A + Multiset.map (fun x => u.n + x) (Multiset.range m'.n))
  convert (Rep.links (g := fun i => (m.n + m'.links.get i % 256, m.n + m'.links.get i / 256)) (v := (m.mul m').links)
    rfl (this.cast ?_) (m.links.extends_extend ..)).neg m'.sign using 1
  --> ⊢ m.mul m' = { ids := { ids := m.ids.append m'.ids, links := m.links, n := m.n + m'.n, sign := m.sign }.ids, links := (m.mul m').links, n := { ids := m.ids.append m'.ids, links := m.links, n := m.n + m'.n, sign := m.sign }.n, sign := { ids := m.ids.append m'.ids, links := m.links, n := m.n + m'.n, sign := m.sign }.sign }.neg m'.sign
  · rfl
  --> ⊢ u * m'.toTen = (-1) ^ m'.sign • (u * (List.map ten m'.ids.toList).prod).links (Multiset.map (fun i => (m.n + m'.links.get i % 256, m.n + m'.links.get i / 256)) (Multiset.range m'.links.len))
  · ext <;> simp [toTen, Ten.links, pairs, Vec.toList, h.n, mul_left_comm, -Prod.forall]
  --> ⊢ A + Multiset.map (fun x => u.n + x) (Multiset.range m'.n) = Multiset.map Prod.fst (Multiset.map (fun i => (m.n + m'.links.get i % 256, m.n + m'.links.get i / 256)) (Multiset.range m'.links.len)) + Multiset.map Prod.snd (Multiset.map (fun i => (m.n + m'.links.get i % 256, m.n + m'.links.get i / 256)) (Multiset.range m'.links.len)) + …
  · simp only [h'.n, ← q, h.n, pairs, Vec.toList, ← Multiset.map_coe, Multiset.coe_range, Multiset.map_add, Multiset.map_map]
    exact add_left_comm ..

end Rep
end Net
end
end MC
end

section -- Walk.Rnd
/-! A monad of random programs.  Independence is by construction, and costs no `part`. -/

namespace MC
open Prob Chance Finset
noncomputable section

/-- A program that uses the numbers and parts of a draw whose indices start with the binary digits of `j`. -/
def Rnd (α : Type) := Draw → (j : ℕ) → α

instance : Monad Rnd where
  pure a := fun _ _ => a
  bind m f := fun d j => f (m d (2 * j)) d (2 * j + 1)

namespace Rnd
variable {α β : Type} {m : Rnd α} {f : α → Rnd β} {g h : α → ℝ} {j k n : ℕ}

/-- Uniform on `0, …, n - 1`. -/
def int (n : ℕ) : Rnd ℕ := fun d j => randint d j n

def run (m : Rnd α) (d : Draw) : α := m d 1

/-- Any program on a `Draw`, for the price of a `part`. -/
def lift (f : Draw → α) : Rnd α := fun d j => f (part d j)

/-- Resets the index, which gains a bit at each `>>=`. -/
def fresh (m : Rnd α) : Rnd α := lift m.run

/-- The expectation of `g`. -/
def E (m : Rnd α) (g : α → ℝ) : ℝ := Prob.Ex fun d => g (m.run d)

def Under (j i : ℕ) : Prop := ∃ n, i / 2 ^ n = j

theorem Under.self (j) : Under j j := ⟨0, by simp⟩

theorem Under.up {i} (h : Under (2 ^ k * j + n) i) (hn : n < 2 ^ k) : Under j i := by
  obtain ⟨a, h⟩ := h
  --> a : ℕ;  h : i / 2 ^ a = 2 ^ k * j + n
  exact ⟨a + k, by rw [pow_add, ← Nat.div_div_eq_div_mul, h, Nat.mul_add_div (by omega), Nat.div_eq_of_lt hn]; /-> ⊢ j + 0 = j -/ rfl⟩

theorem Under.apart {i} (h : Under j i) (h' : Under k i) (l : j < k) : 2 * j ≤ k := by
  obtain ⟨⟨a, rfl⟩, b, rfl⟩ := h, h'
  --> a b : ℕ;  l : i / 2 ^ a < i / 2 ^ b  ⊢ 2 * (i / 2 ^ a) ≤ i / 2 ^ b
  have mono {a b} (l : a ≤ b) : i / 2 ^ b ≤ i / 2 ^ a := by gcongr; /-> ⊢ 1 ≤ 2 -/ decide
  obtain e | e := le_or_gt a b
  --> e : a ≤ b
  · exact absurd (mono e) l.not_ge
  --> e : b < a
  · have := mono e
    --> this : i / 2 ^ a ≤ i / 2 ^ b.succ
    rw [pow_succ, ← Nat.div_div_eq_div_mul] at this
    --> this : i / 2 ^ a ≤ i / 2 ^ b / 2
    omega

/-- Holds for whatever is built from the operations in this file. -/
structure Fair (m : Rnd α) : Prop where
  own : ∀ j, 0 < j → Reads (Under j) (Under j) (m · j)
  same : ∀ j, 0 < j → ∀ g, (Prob.Ex fun d => g (m d j)) = m.E g

theorem Fair.tame (h : m.Fair) : Tame m.run := (h.own 1 one_pos).tame

theorem fair_of (e : (α → ℝ) → ℝ) (h : ∀ j, 0 < j → Reads (Under j) (Under j) (m · j) ∧ ∀ g, (Prob.Ex fun d => g (m d j)) = e g) :
    m.Fair ∧ ∀ g, m.E g = e g :=
  ⟨⟨fun j p => (h j p).1, fun j p g => ((h j p).2 g).trans ((h 1 one_pos).2 g).symm⟩, (h 1 one_pos).2⟩

theorem Fair.pure (a : α) : Fair (pure a) := ⟨fun _ _ => .const a, fun _ _ _ => rfl⟩

@[simp] theorem E_pure (a : α) (g) : E (pure a) g = g a := Ex_const (g a)

theorem E_int (g) (hn : 0 < n := by omega) : E (int n) g = avg n g := Ex_fun_randint g 1 hn

theorem Fair.int (n) : Fair (int n) := by
  refine ⟨fun j _ => .randint j n (.self j), fun j _ g => ?_⟩
  --> j : ℕ;  x✝ : 0 < j;  g : ℕ → ℝ  ⊢ (Ex fun d => g (Rnd.int n d j)) = (Rnd.int n).E g
  obtain rfl | hn := n.eq_zero_or_pos
  --> ⊢ (Ex fun d => g (Rnd.int 0 d j)) = (Rnd.int 0).E g
  · simp [E, run, Rnd.int, randint]
  --> hn : n > 0
  · exact (Ex_fun_randint g j hn).trans (E_int g hn).symm

theorem lift_spec {f : Draw → α} (h : Tame f) : (lift f).Fair ∧ ∀ g, (lift f).E g = Prob.Ex fun d => g (f d) :=
  fair_of _ fun j _ => ⟨.part j (.self j) h, fun g => Ex_part _ j (h.comp g)⟩

theorem Fair.lift {f : Draw → α} (h : Tame f := by reads) : (lift f).Fair := (lift_spec h).1

theorem Fair.fresh (h : m.Fair) : m.fresh.Fair := .lift h.tame

theorem E_fresh (h : m.Fair) (g) : m.fresh.E g = m.E g := (lift_spec h.tame).2 g

/-- Only the values that `m` can take matter. -/
theorem bind_spec (hm : m.Fair) (hf : ∀ d j, (f (m d j)).Fair) :
    (m >>= f).Fair ∧ ∀ g, (m >>= f).E g = m.E fun a => (f a).E g := by
  classical
  obtain ⟨F, hF, e⟩ : ∃ F : α → Rnd β, (∀ a, (F a).Fair) ∧ ∀ d j, f (m d j) = F (m d j) :=
    ⟨fun a => if (f a).Fair then f a else f (m 0 0), fun a => by dsimp only; split <;> simp [*], by simp [hf]⟩
  refine fair_of _ fun j p => ?_
  --> j : ℕ;  p : 0 < j
  --> ⊢ (Reads (Under j) (Under j) fun x => (m >>= f) x j) ∧ ∀ (g : β → ℝ), (Ex fun d => g ((m >>= f) d j)) = m.E fun a => (f a).E g
  have a := hm.own (2 * j) (by omega)
  --> a : Reads (Under (2 * j)) (Under (2 * j)) fun x => m x (2 * j)
  have b (x) := (hF x).own (2 * j + 1) (by omega)
  --> b : ∀ (x : α), Reads (Under (2 * j + 1)) (Under (2 * j + 1)) fun x_1 => F x x_1 (2 * j + 1)
  have l (i) (h : Under (2 * j) i) : Under j i := .up (k := 1) (n := 0) h (by simp)
  have r (i) (h : Under (2 * j + 1) i) : Under j i := .up (k := 1) h (by simp)
  have s (i) (h : Under (2 * j + 1) i) (k : Under (2 * j) i) : False := by have := k.apart h; /-> this : 2 * j < 2 * j + 1 → 2 * (2 * j) ≤ 2 * j + 1 -/ omega
  conv => enter [2, g, 2]; rw [E]
  --> ⊢ … ∧ ∀ (g : β → ℝ), (Ex fun d => g ((m >>= f) d j)) = Ex fun d => (f (m.run d)).E g
  simp only [bind, run, e]
  --> ⊢ (Reads (Under j) (Under j) fun x => F (m x (2 * j)) x (2 * j + 1)) ∧ ∀ (g : β → ℝ), (Ex fun d => g (F (m d (2 * j)) d (2 * j + 1))) = Ex fun d => (F (m d 1)).E g
  refine ⟨(a.mono l l).bind _ fun x => (b x).mono r r, fun g => ?_⟩
  --> g : β → ℝ
  rw [Ex_bind _ _ _ _ a fun x => ((b x).mono s s).comp g]
  --> ⊢ (Ex fun e => Ex fun d => g (F (m e (2 * j)) d (2 * j + 1))) = Ex fun d => (F (m d 1)).E g
  simp only [(hF _).same _ (2 * j).succ_pos]
  --> ⊢ (Ex fun e => (F (m e (2 * j))).E g) = Ex fun d => (F (m d 1)).E g
  exact hm.same _ (by omega) fun a => (F a).E g

theorem Fair.bind (hm : m.Fair) (hf : ∀ a, (f a).Fair) : (m >>= f).Fair := (bind_spec hm fun _ _ => hf _).1

theorem Fair.ite {c : Prop} [Decidable c] {m' : Rnd α} (h : c → m.Fair) (h' : ¬c → m'.Fair) : (if c then m else m').Fair := by
  split; /-> h✝ : c  ⊢ m.Fair -/ exacts [h ‹_›, h' ‹_›]

/-- A sum of `n ≤ 2 ^ k` independent terms. -/
def sum [AddCommMonoid α] (k n : ℕ) (F : ℕ → Rnd α) : Rnd α := fun d j => ∑ i ∈ range n, F i d (2 ^ k * j + i)

/-- `F 0 a >>= F 1 >>= … >>= F (n - 1)`, for `n ≤ 2 ^ k`.  It compiles to a table, so `F` may use local tables. -/
def fold (k : ℕ) (F : ℕ → α → Rnd α) (a : α) : ℕ → Rnd α
  | 0 => pure a
  | n + 1 => fun d j => F n (fold k F a n d j) d (2 ^ k * j + n)

@[code] theorem fold_code (k F) (a n : ℕ) (d j) : fold k F a n d j =
    Ex.memoRec (n + 1) (fun T i => if i = 0 then a else F (i - 1) (T (i - 1)) d (2 ^ k * j + (i - 1))) n := by
  induction n <;> rw [Ex.memoRec_eq, Ex.fixT] <;> simp [fold, pure, *]

theorem fold_spec {F : ℕ → α → Rnd α} {a} (hn : n < 2 ^ k) (h : ∀ i ≤ n, ∀ a, (F i a).Fair) :
    (fold k F a (n + 1)).Fair ∧ ∀ g, (fold k F a (n + 1)).E g = (fold k F a n).E fun a => (F n a).E g := by
  induction n using Nat.strong_induction_on with | _ n ih =>
  --> ih : ∀ m < n, m < 2 ^ k → (∀ i ≤ m, ∀ (a : α), (F i a).Fair) → (fold k F a (m + 1)).Fair ∧ ∀ (g : α → ℝ), (fold k F a (m + 1)).E g = (fold k F a m).E fun a => (F m a).E g
  let S (j n i : ℕ) := ∃ t < n, Under (2 ^ k * j + t) i
  have own (j) (p : 0 < j) : ∀ t ≤ n + 1, Reads (S j t) (S j t) (fold k F a t · j) := by
    intro t l
    --> t : ℕ;  l : t ≤ n + 1
    induction t with
    --> l : 0 ≤ n + 1  ⊢ Reads (S j 0) (S j 0) fun x => fold k F a 0 x j
    | zero => exact .const a
    | succ t ih =>
      --> ih : t ≤ n + 1 → Reads (S j t) (S j t) fun x => fold k F a t x j;  l : t + 1 ≤ n + 1
      --> ⊢ Reads (S j (t + 1)) (S j (t + 1)) fun x => fold k F a (t + 1) x j
      have u (i) : S j t i → S j (t + 1) i := fun ⟨s, a, b⟩ => ⟨s, by omega, b⟩
      have v (i) (h : Under _ i) : S j (t + 1) i := ⟨t, by omega, h⟩
      exact ((ih (by omega)).mono u u).bind _ fun x => ((h t (by omega) x).own _ (by positivity)).mono v v
  have prev : (fold k F a n).Fair := by
    cases n
    --> ih : ∀ m < 0, m < 2 ^ k → (∀ i ≤ m, ∀ (a : α), (F i a).Fair) → (fold k F a (m + 1)).Fair ∧ ∀ (g : α → ℝ), (fold k F a (m + 1)).E g = (fold k F a m).E fun a => (F m a).E g
    --> hn : 0 < 2 ^ k;  h : ∀ i ≤ 0, ∀ (a : α), (F i a).Fair
    --> own : ∀ (j : ℕ), 0 < j → ∀ t ≤ 0 + 1, Reads (S j t) (S j t) fun x => fold k F a t x j
    --> ⊢ (fold k F a 0).Fair
    exacts [.pure a, (ih _ (by omega) (by omega) fun i l => h i (by omega)).1]
  refine fair_of _ fun j p => ?_
  --> j : ℕ;  p : 0 < j
  --> ⊢ (Reads (Under j) (Under j) fun x => fold k F a (n + 1) x j) ∧ ∀ (g : α → ℝ), (Ex fun d => g (fold k F a (n + 1) d j)) = …
  have u (i) : S j (n + 1) i → Under j i := fun ⟨t, l, h⟩ => h.up (by omega)
  have s (i) (h : Under (2 ^ k * j + n) i) : ¬S j n i := fun ⟨t, l, h'⟩ => by
    --> i : ℕ;  h : Under (2 ^ k * j + n) i;  x✝ : S j n i;  t : ℕ;  l : t < n;  h' : Under (2 ^ k * j + t) i
    --> ⊢ False
    have := h'.apart h; have := Nat.le_mul_of_pos_right (2 ^ k) p; /-> this✝ : 2 ^ k * j + t < 2 ^ k * j + n → 2 * (2 ^ k * j + t) ≤ 2 ^ k * j + n;  this : 2 ^ k ≤ 2 ^ k * j -/ omega
  have q : 0 < 2 ^ k * j + n := by positivity
  refine ⟨(own j p _ le_rfl).mono u u, fun g =>
    (Ex_bind _ _ _ _ (own j p n n.le_succ) fun x => (((h n le_rfl x).own _ q).mono s s).comp g).trans ?_⟩
  --> g : α → ℝ
  --> ⊢ (Ex fun e => Ex fun d => g (F n (fold k F a n e j) d (2 ^ k * j + n))) = (fold k F a n).E fun a => (F n a).E g
  simp only [(h n le_rfl _).same _ q]
  --> ⊢ (Ex fun e => (F n (fold k F a n e j)).E g) = (fold k F a n).E fun a => (F n a).E g
  exact prev.same _ p fun a => (F n a).E g

theorem Fair.fold {F : ℕ → α → Rnd α} {a} (h : ∀ i < n, ∀ a, (F i a).Fair) (hn : n ≤ 2 ^ k := by omega) :
    (fold k F a n).Fair := by
  cases n
  --> h : ∀ i < 0, ∀ (a : α), (F i a).Fair;  hn : 0 ≤ 2 ^ k  ⊢ (Rnd.fold k F a 0).Fair
  exacts [.pure a, (fold_spec hn fun i l => h i (by omega)).1]

theorem sum_eq_fold [AddCommMonoid α] (F : ℕ → Rnd α) : sum k n F = fold k (fun i a d j => a + F i d j) 0 n := by
  funext d j
  --> d : Draw;  j : ℕ  ⊢ sum k n F d j = fold k (fun i a d j => a + F i d j) 0 n d j
  induction n with
  --> ⊢ sum k 0 F d j = fold k (fun i a d j => a + F i d j) 0 0 d j
  | zero => rfl
  --> ih : sum k n F d j = fold k (fun i a d j => a + F i d j) 0 n d j
  --> ⊢ sum k (n + 1) F d j = fold k (fun i a d j => a + F i d j) 0 (n + 1) d j
  | succ n ih => exact (sum_range_succ ..).trans (congrArg (· + _) ih)

theorem Fair.comp (h : m.Fair) (f : α → β) : Fair fun d j => f (m d j) :=
  ⟨fun j p => (h.own j p).comp f, fun j p g => h.same j p (g ∘ f)⟩

theorem Fair.sum [AddCommMonoid α] {F : ℕ → Rnd α} (h : ∀ i < n, (F i).Fair) (hn : n ≤ 2 ^ k := by omega) : (sum k n F).Fair :=
  sum_eq_fold F ▸ .fold (fun i l a => (h i l).comp (a + ·)) hn

/-- Proves `Fair m` from the syntax of `m` and hypotheses.  Unfold your definitions first. -/
macro "fair" : tactic => `(tactic| repeat' first
  | with_reducible first
    | intro _ | exact Fair.pure _ | exact Fair.int _ | apply Fair.bind | apply Fair.ite | apply Fair.fresh
    | refine Fair.sum ?_ | refine Fair.fold ?_ | exact Fair.lift | apply_assumption -exfalso -symm
  | extract_lets +onlyGivenNames _)

theorem E_bind (g) (hm : m.Fair := by fair) (hf : ∀ a, (f a).Fair := by fair) :
    (m >>= f).E g = m.E fun a => (f a).E g := (bind_spec hm fun _ _ => hf _).2 g

theorem E_sum_succ [AddCommMonoid α] {F : ℕ → Rnd α} (h : ∀ i ≤ n, (F i).Fair) (hn : n < 2 ^ k) (g) :
    (sum k (n + 1) F).E g = (sum k n F).E fun a => (F n).E fun b => g (a + b) := by
  simp only [sum_eq_fold]
  --> ⊢ (fold k (fun i a d j => a + F i d j) 0 (n + 1)).E g = (fold k (fun i a d j => a + F i d j) 0 n).E fun a => (F n).E fun b => g (a + b)
  exact (fold_spec hn fun i l a => (h i l).comp (a + ·)).2 g

@[simp] theorem E_const (c) : m.E (fun _ => c) = c := Ex_const c

theorem E_const_mul (c g) : m.E (fun a => c * g a) = c * m.E g := Ex_const_mul ..

theorem E_mul_const (c g) : m.E (fun a => g a * c) = m.E g * c := Ex_mul_const ..

theorem Fair.E_add (hm : m.Fair) (g h) : m.E (fun a => g a + h a) = m.E g + m.E h :=
  Ex_add (hm.tame.comp g) (hm.tame.comp h)

theorem Fair.E_mono (hm : m.Fair) (l : ∀ d j, g (m d j) ≤ h (m d j)) : m.E g ≤ m.E h :=
  Ex_mono (l · 1) (hm.tame.comp g) (hm.tame.comp h)

/-- The test, for independent units.  `φ` is the identity or a cast. -/
theorem above_sum [AddCommMonoid α] (φ : α →+ ℝ) {F : ℕ → Rnd α} {Δ} {x : ℕ → ℝ} (hΔ : 0 < Δ) (hF : ∀ i < n, (F i).Fair)
    (h : ∀ i < n, Above Δ (fun d => φ ((F i).run d)) (x i)) (hn : n ≤ 2 ^ k := by omega) :
    Above Δ (fun d => φ ((sum k n F).run d)) (∑ i ∈ range n, x i) := by
  refine ⟨hΔ, (Fair.sum hF).tame.comp φ, (?_ : (sum k n F).E (fun a => Real.exp ((_ - φ a) / Δ)) ≤ 1)⟩
  --> ⊢ ((sum k n F).E fun a => Real.exp ((∑ i ∈ range n, x i - φ a) / Δ)) ≤ 1
  induction n with
  --> hF : ∀ i < 0, (F i).Fair;  h : ∀ i < 0, Above Δ (fun d => φ ((F i).run d)) (x i);  hn : 0 ≤ 2 ^ k
  --> ⊢ ((sum k 0 F).E fun a => Real.exp ((∑ i ∈ range 0, x i - φ a) / Δ)) ≤ 1
  | zero => simp [E, run, sum]
  | succ n ih =>
    --> ih : (∀ i < n, (F i).Fair) → (∀ i < n, Above Δ (fun d => φ ((F i).run d)) (x i)) → n ≤ 2 ^ k → ((sum k n F).E fun a => Real.exp ((∑ i ∈ range n, x i - φ a) / Δ)) ≤ 1
    --> hF : ∀ i < n + 1, (F i).Fair;  h : ∀ i < n + 1, Above Δ (fun d => φ ((F i).run d)) (x i)
    --> hn : n + 1 ≤ 2 ^ k
    --> ⊢ ((sum k (n + 1) F).E fun a => Real.exp ((∑ i ∈ range (n + 1), x i - φ a) / Δ)) ≤ 1
    rw [E_sum_succ (fun i l => hF i (by omega)) hn]
    --> ⊢ ((sum k n F).E fun a => (F n).E fun b => Real.exp ((∑ i ∈ range (n + 1), x i - φ (a + b)) / Δ)) ≤ 1
    simp only [sum_range_succ, map_add, add_sub_add_comm, add_div, Real.exp_add, E_const_mul, E_mul_const]
    --> ⊢ (((sum k n F).E fun a => Real.exp ((∑ i ∈ range n, x i - φ a) / Δ)) * (F n).E fun a => Real.exp ((x n - φ a) / Δ)) ≤ 1
    exact mul_le_one₀ (ih (fun i l => hF i (by omega)) (fun i l => h i (by omega)) (by omega))
      (Ex_nonneg fun _ => Real.exp_nonneg _) (h n n.lt_succ_self).ex

end Rnd
end
end MC
end

section -- Walk.Pay
/-! The contract: a program is given a budget, and returns what is left after paying the value, on average. -/

namespace MC
open Prob Finset Rnd
noncomputable section

/-- The mean of `m` is at most `c`. -/
structure Mean (m : Rnd ℕ) (c : ℝ) : Prop where
  isFair : m.Fair
  le : m.E (↑) ≤ c

abbrev Run := (b : ℕ) → Rnd ℕ

/-- With any budget `b ≥ x`, at most `b - x` is left on average. -/
def Pays (R : Run) (x : ℝ) : Prop := ∀ b : ℕ, x ≤ b → Mean (R b) (b - x)

/-- `R w` pays `w * x`. -/
def Walks (R : (w : ℕ) → Run) (x : ℝ) : Prop := ∀ w : ℕ, Pays (R w) (w * x)

variable {α : Type} {m : Rnd ℕ} {R S : Run} {K K' : ℕ → Run} {c c' x y : ℝ} {n v v' Ω : ℕ}

theorem Mean.tame (h : Mean m c) : Tame m.run := h.1.tame

/-- Continue with `Above.of_nat`. -/
theorem Mean.ex (h : Mean m c) : Prob.Ex (fun d => m.run d) ≤ c := h.2

theorem Mean.mono (h : Mean m c) (l : c ≤ c') : Mean m c' := ⟨h.1, h.2.trans l⟩

theorem Mean.pure {a : ℕ} (h : a ≤ c) : Mean (pure a) c := ⟨.pure a, by simpa⟩

theorem Mean.zero (h : x ≤ c) : Mean (Pure.pure 0) (c - x) := .pure (by simpa)

theorem Mean.lift {f : Chance.Draw → ℕ} (h : Prob.Ex (fun d => f d) ≤ c) (hf : Tame f := by reads) : Mean (lift f) c :=
  ⟨.lift hf, ((lift_spec hf).2 _).trans_le h⟩

theorem Mean.fresh (h : Mean m c) : Mean m.fresh c := .lift h.2 h.tame

theorem Mean.ite {p : Prop} [Decidable p] {m'} (h : p → Mean m c) (h' : ¬p → Mean m' c) : Mean (if p then m else m') c := by
  split; /-> h✝ : p  ⊢ Mean m c -/ exacts [h ‹_›, h' ‹_›]

theorem Mean.bind' {m : Rnd α} {f : α → Rnd ℕ} (g : α → ℝ) (hm : m.Fair) (h : ∀ d j, Mean (f (m d j)) (g (m d j)))
    (l : m.E g ≤ c) : Mean (m >>= f) c :=
  have s := bind_spec hm fun d j => (h d j).1
  ⟨s.1, (s.2 _).trans_le ((hm.E_mono fun d j => (h d j).2).trans l)⟩

theorem Mean.bind {f : ℕ → Rnd ℕ} (hm : Mean m c) (h : ∀ a : ℕ, Mean (f a) (a + (c' - c))) : Mean (m >>= f) c' :=
  .bind' (fun a : ℕ => a + (c' - c)) hm.1 (fun _ _ => h _) (by rw [hm.1.E_add, E_const]; /-> ⊢ m.E Nat.cast + (c' - c) ≤ c' -/ linarith [hm.2])

theorem Mean.int {f : ℕ → Rnd ℕ} (g : ℕ → ℝ) (h : ∀ u < n, Mean (f u) (g u)) (l : avg n g ≤ c) (hn : 0 < n := by omega) :
    Mean (int n >>= f) c :=
  .bind' g (.int n) (fun d j => h _ (Chance.randint_lt d j hn)) ((E_int g hn).trans_le l)

/-- One sample `u`, of value `y u`.  The budget must cover every outcome. -/
theorem Mean.choose {F : ℕ → Run} {b : ℕ} (y : ℕ → ℝ) (h : ∀ u < n, Pays (F u) (y u) ∧ y u ≤ b) (l : x ≤ avg n y)
    (hn : 0 < n := by omega) : Mean (Rnd.int n >>= (F · b)) (b - x) :=
  .int (b - y ·) (fun u l => (h u l).1 b (h u l).2) (by rw [avg_sub, avg_const _ hn]; linarith) hn

theorem cast_tsub_le {b : ℕ} (h : x ≤ v) (l : x ≤ b) : ((b - v : ℕ) : ℝ) ≤ b - x := by
  obtain k | k := le_total b v <;> simp [k] <;> linarith

/-- Giving up. -/
theorem Pays.sub (h : x ≤ v) : Pays (fun b => pure (b - v)) x := fun _ l => .pure (cast_tsub_le h l)

theorem Pays.pure (h : x ≤ 0) : Pays pure x := .sub (v := 0) (by simpa)

theorem Pays.cast (h : Pays R x) (e : x = y) : Pays R y := e ▸ h

theorem Walks.cast (h : Walks K x) (e : x = y) : Walks K y := e ▸ h

/-- `R`, then `S`.  `v` and `v'` bound what they pay. -/
def andThen (v : ℕ) (R : Run) (v' : ℕ) (S : Run) : Run := fun b =>
  if v + v' ≤ b then R (b - v') >>= fun r => S (r + v') else pure 0

theorem Pays.andThen (h : Pays R x) (l : x ≤ v) (h' : Pays S y) (l' : y ≤ v') : Pays (andThen v R v' S) (x + y) := by
  refine fun b hb => .ite (fun k => ?_) fun _ => .zero hb
  --> b : ℕ;  hb : x + y ≤ ↑b;  k : v + v' ≤ b  ⊢ Mean (do let r ← R (b - v') S (r + v')) (↑b - (x + y))
  refine (h _ (l.trans (Nat.cast_le.2 (by omega)))).bind fun a => (h' _ (l'.trans (by simp))).mono ?_
  --> a : ℕ  ⊢ ↑(a + v') - y ≤ ↑a + (↑b - (x + y) - (↑(b - v') - x))
  rw [Nat.cast_sub (by omega), Nat.cast_add]
  --> ⊢ ↑a + ↑v' - y ≤ ↑a + (↑b - (x + y) - (↑b - ↑v' - x))
  linarith

theorem weight_le (h : x ≤ Ω) (w : ℕ) : w * x ≤ (w * Ω : ℕ) := by grw [h, Nat.cast_mul]

/-- Portions without recursion.  `rest i` is the weight that remains before round `i < n ≤ 2 ^ k`.  `rest n` is given up. -/
def portions (k n Ω : ℕ) (rest : ℕ → ℕ) (K : ℕ → Run) : Run := fun b =>
  if rest 0 * Ω ≤ b then Rnd.fold k (fun i s => let w := rest i - rest (i + 1); K w (s + w * Ω)) (b - rest 0 * Ω) n else pure 0

theorem Walks.portions {k} {rest : ℕ → ℕ} (h : Walks K x) (l : x ≤ Ω) (anti : ∀ i < n, rest (i + 1) ≤ rest i)
    (hn : n ≤ 2 ^ k := by omega) : Pays (portions k n Ω rest K) (rest 0 * x) := by
  refine fun b hb => .ite (fun e => ?_) fun _ => .zero hb
  --> b : ℕ;  hb : ↑(rest 0) * x ≤ ↑b;  e : rest 0 * Ω ≤ b
  --> ⊢ Mean (Rnd.fold k (fun i s => have w := rest i - rest (i + 1); K w (s + w * Ω)) (b - rest 0 * Ω) n) (↑b - ↑(rest 0) * x)
  have step (w s : ℕ) := h w (s + w * Ω) ((weight_le l w).trans (by simp))
  --> step : ∀ (w s : ℕ), Mean (K w (s + w * Ω)) (↑(s + w * Ω) - ↑w * x)
  refine .mono (c := b - rest 0 * x - rest n * (Ω - x)) ?_ (sub_le_self _ (mul_nonneg (by simp) (by simpa)))
  --> ⊢ Mean … (↑b - ↑(rest 0) * x - ↑(rest n) * (↑Ω - x))
  induction n with
  --> anti : ∀ i < 0, rest (i + 1) ≤ rest i;  hn : 0 ≤ 2 ^ k
  --> ⊢ Mean (Rnd.fold k … (b - rest 0 * Ω) 0) (↑b - ↑(rest 0) * x - ↑(rest 0) * (↑Ω - x))
  | zero => exact .pure (by push_cast [e]; /-> ⊢ ↑b - ↑(rest 0) * ↑Ω ≤ ↑b - ↑(rest 0) * x - ↑(rest 0) * (↑Ω - x) -/ linarith)
  | succ n ih =>
    --> ih : (∀ i < n, rest (i + 1) ≤ rest i) → n ≤ 2 ^ k → Mean (Rnd.fold k (fun i s => have w := rest i - rest (i + 1); K w (s + w * Ω)) (b - rest 0 * Ω) n) (↑b - ↑(rest 0) * x - ↑(rest n) * (↑Ω - x))
    --> anti : ∀ i < n + 1, rest (i + 1) ≤ rest i;  hn : n + 1 ≤ 2 ^ k
    --> ⊢ Mean (Rnd.fold k … (b - rest 0 * Ω) (n + 1)) (↑b - ↑(rest 0) * x - ↑(rest (n + 1)) * (↑Ω - x))
    replace ih := ih (fun i l => anti i (by omega)) (by omega)
    --> ih : Mean (Rnd.fold k (fun i s => have w := rest i - rest (i + 1); K w (s + w * Ω)) (b - rest 0 * Ω) n) (↑b - ↑(rest 0) * x - ↑(rest n) * (↑Ω - x))
    refine ⟨.fold fun _ _ _ => (step ..).1, ((fold_spec hn fun _ _ _ => (step ..).1).2 _).trans_le ?_⟩
    --> ⊢ ((Rnd.fold k (fun x x_1 => K (rest x - rest (x + 1)) (x_1 + (rest x - rest (x + 1)) * Ω)) (b - rest 0 * Ω) n).E fun a => (K (rest n - rest (n + 1)) (a + (rest n - rest (n + 1)) * Ω)).E Nat.cast) ≤ ↑b - ↑(rest 0) * x - ↑(rest (n + 1)) * (↑Ω - x)
    refine (ih.1.E_mono (h := fun s : ℕ => s + (rest n - rest (n + 1) : ℕ) * (Ω - x)) fun _ _ => ?_).trans ?_
    --> x✝¹ : Chance.Draw
    --> ⊢ (K (rest n - rest (n + 1)) (Rnd.fold k (fun i s => have w := rest i - rest (i + 1); K w (s + w * Ω)) (b - rest 0 * Ω) n x✝¹ x✝ + (rest n - rest (n + 1)) * Ω)).E Nat.cast ≤ ↑(Rnd.fold k (fun i s => have w := rest i - rest (i + 1); K w (s + w * Ω)) (b - rest 0 * Ω) n x✝¹ x✝) + ↑(rest n - rest (n + 1)) * (↑Ω - x)
    · exact (step ..).2.trans_eq (by push_cast; /-> ⊢ ↑(Rnd.fold k (fun i s => K (rest i - rest (i + 1)) (s + (rest i - rest (i + 1)) * Ω)) (b - rest 0 * Ω) n x✝¹ x✝) + ↑(rest n - rest (n + 1)) * ↑Ω - ↑(rest n - rest (n + 1)) * x = ↑(Rnd.fold k (fun i s => K (rest i - rest (i + 1)) (s + (rest i - rest (i + 1)) * Ω)) (b - rest 0 * Ω) n x✝¹ x✝) + ↑(rest n - rest (n + 1)) * (↑Ω - x) -/ ring)
    --> ⊢ ((Rnd.fold k (fun i s => have w := rest i - rest (i + 1); K w (s + w * Ω)) (b - rest 0 * Ω) n).E fun s => ↑s + ↑(rest n - rest (n + 1)) * (↑Ω - x)) ≤ …
    · rw [ih.1.E_add, E_const, Nat.cast_sub (anti n n.lt_succ_self)]
      --> ⊢ … Nat.cast + (↑(rest n) - ↑(rest (n + 1))) * (↑Ω - x) ≤ …
      linarith [ih.2]

/-- Independent copies with their own budgets. -/
theorem Mean.sum {k} {F : ℕ → Rnd ℕ} {c : ℕ → ℝ} (h : ∀ i < n, Mean (F i) (c i)) (hn : n ≤ 2 ^ k := by omega) :
    Mean (Rnd.sum k n F) (∑ i ∈ range n, c i) := by
  induction n with
  --> h : ∀ i < 0, Mean (F i) (c i);  hn : 0 ≤ 2 ^ k  ⊢ Mean (Rnd.sum k 0 F) (∑ i ∈ range 0, c i)
  | zero => exact .pure (a := 0) (by simp)
  | succ n ih =>
    --> ih : (∀ i < n, Mean (F i) (c i)) → n ≤ 2 ^ k → Mean (Rnd.sum k n F) (∑ i ∈ range n, c i)
    --> h : ∀ i < n + 1, Mean (F i) (c i);  hn : n + 1 ≤ 2 ^ k
    --> ⊢ Mean (Rnd.sum k (n + 1) F) (∑ i ∈ range (n + 1), c i)
    replace ih := ih (fun i l => h i (by omega)) (by omega)
    --> ih : Mean (Rnd.sum k n F) (∑ i ∈ range n, c i)
    have e := h n n.lt_succ_self
    --> e : Mean (F n) (c n)
    refine ⟨.sum fun i l => (h i l).1, ?_⟩
    --> ⊢ (Rnd.sum k (n + 1) F).E Nat.cast ≤ ∑ i ∈ range (n + 1), c i
    rw [E_sum_succ (fun i l => (h i (by omega)).1) hn]
    --> ⊢ ((Rnd.sum k n F).E fun a => (F n).E fun b => ↑(a + b)) ≤ ∑ i ∈ range (n + 1), c i
    simpa [sum_range_succ, e.1.E_add, ih.1.E_add] using add_le_add ih.2 e.2

theorem hermite (w : ℕ) (hn : 0 < n) : ∑ i ∈ range n, (((w + i) / n : ℕ) : ℝ) = w :=
  (div_left_inj' (by positivity)).1 (avg_round w hn)

/-- `z` is the weight `W`, rounded down to 16 more bits. -/
def Fine (z : ℕ) (W : ℝ) : Prop := z ≤ 65536 * W ∧ 65536 * W ≤ z + 1

theorem Fine.div (a n : ℕ) : Fine (a / n) (a / n / 65536) := by
  rw [Fine, mul_div_cancel₀ _ (by simp)]
  --> ⊢ ↑(a / n) ≤ ↑a / ↑n ∧ ↑a / ↑n ≤ ↑(a / n) + 1
  exact ⟨Nat.cast_div_le, by simpa [Nat.floor_div_eq_div] using (Nat.lt_floor_add_one ((a : ℝ) / n)).le⟩

/-- The weight `w` times `a / 2 ^ 40`.  No overflow if `w < 2 ^ 47` and `a ≤ 2 ^ 40`. -/
def times (w a : ℕ) : ℕ := w % 2 ^ 24 * a / 2 ^ 24 + w / 2 ^ 24 * a

theorem Fine.times (w a : ℕ) : Fine (times w a) (w * (a / 2 ^ 40)) := by
  convert Fine.div (w * a) (2 ^ 24) using 1
  --> ⊢ MC.times w a = w * a / 2 ^ 24
  · rw [MC.times, ← Nat.add_mul_div_left _ _ (by simp), ← mul_assoc, ← add_mul, Nat.mod_add_div]
  --> ⊢ ↑w * (↑a / 2 ^ 40) = ↑(w * a) / ↑(2 ^ 24) / 65536
  · push_cast; /-> ⊢ ↑w * (↑a / 2 ^ 40) = ↑w * ↑a / 16777216 / 65536 -/ ring

/-! ### Recursion -/

/-- The recursive function with body `step again job`.  `step` must be closed.  Start with a large odd fuel `n`.
It resets the index when that gets long, so a step may use 20 bits of it. -/
@[code] def recur (step : (α → Rnd ℕ) → α → Rnd ℕ) (n : ℕ) (s : α) (d : Chance.Draw) (j : ℕ) : ℕ :=
  if j < 2 ^ 43 ∨ n % 2 = 0 then
    step (fun t d j => if n / 2 = 0 then 0 else if 2 * (n / 2) - 1 < n then recur step (2 * (n / 2) - 1) t d j else 0) s d j
  else if n = 0 then 0 else recur step (n - 1) s (Chance.part d j) 1

/-- `P job c` says that the job's mean should be at most `c`. -/
theorem Mean.recur {step : (α → Rnd ℕ) → α → Rnd ℕ} (P : α → ℝ → Prop) (pos : ∀ s c, P s c → 0 ≤ c)
    (h : ∀ again, (∀ s c, P s c → Mean (again s) c) → ∀ s c, P s c → Mean (step again s) c) (n) :
    ∀ s c, P s c → Mean (recur step n s) c := by
  induction n using Nat.strong_induction_on with | _ n ih =>
  --> ih : ∀ m < n, ∀ (s : α) (c : ℝ), P s c → Mean (MC.recur step m s) c
  let again (t) : Rnd ℕ := fun d j => if n / 2 = 0 then 0 else MC.recur step (2 * (n / 2) - 1) t d j
  intro s c p
  --> s : α;  c : ℝ;  p : P s c
  have a := h again (fun s c p => by
    --> p✝ : P s✝ c✝  ⊢ Mean (again s) c
    unfold again; split
    --> h✝ : n / 2 = 0  ⊢ Mean (fun d j => 0) c
    exacts [.pure (by simpa using pos s c p), ih _ (by omega) s c p]) s c p
  --> a : Mean (step again s) c
  have e (k d j) (l : j < 2 ^ 43 ∨ k % 2 = 0) (e : k / 2 = n / 2) : MC.recur step k s d j = step again s d j := by
    rw [MC.recur, if_pos l, e]
    --> ⊢ step (fun t d j => if n / 2 = 0 then 0 else if 2 * (n / 2) - 1 < k then MC.recur step (2 * (n / 2) - 1) t d j else 0) s d j = step again s d j
    congr; funext t d j
    --> l : j✝ < 2 ^ 43 ∨ k % 2 = 0;  t : α  ⊢ (if n / 2 = 0 then 0 else …) = again t d j
    exact ite_congr rfl (fun _ => rfl) fun _ => if_pos (by omega)
  have k (j) : ∃ m : Rnd ℕ, m.Fair ∧ m.E = (step again s).E ∧ ∀ d, MC.recur step n s d j = m d j := by
    by_cases l : j < 2 ^ 43 ∨ n % 2 = 0
    --> l : j < 2 ^ 43 ∨ n % 2 = 0
    · exact ⟨_, a.1, rfl, fun d => e n d j l rfl⟩
    --> l : ¬(j < 2 ^ 43 ∨ n % 2 = 0)
    refine ⟨_, a.1.fresh, funext (E_fresh a.1), fun d => ?_⟩
    --> d : Chance.Draw  ⊢ MC.recur step n s d j = (step again s).fresh d j
    rw [MC.recur, if_neg l, if_neg (by omega)]
    --> ⊢ MC.recur step (n - 1) s (Chance.part d j) 1 = (step again s).fresh d j
    exact e _ _ _ (by simp) (by omega)
  have f := fair_of (m := MC.recur step n s) (step again s).E fun j p => by
    --> j : ℕ;  p : 0 < j
    --> ⊢ (Reads (Under j) (Under j) fun x => MC.recur step n s x j) ∧ ∀ (g : ℕ → ℝ), (Ex fun d => g (MC.recur step n s d j)) = (step again s).E g
    obtain ⟨m, f, a, b⟩ := k j
    --> m : Rnd ℕ;  f : m.Fair;  a : m.E = (step again s).E
    --> b : ∀ (d : Chance.Draw), MC.recur step n s d j = m d j
    simpa only [b, ← a] using ⟨f.own j p, f.same j p⟩
  --> f : Fair (MC.recur step n s) ∧ ∀ (g : ℕ → ℝ), E (MC.recur step n s) g = (step again s).E g
  exact ⟨f.1, (f.2 _).trans_le a.2⟩

end
end MC
end

section -- Tab.Leaf
/-! The value of a closed net. The legs of the largest tensor are renamed `0, 1, …`, and the others `…, 62, 63`.
The other tensors are expanded in pairings, in order. The pairing that results on the largest is identified by its additive `code`. -/

namespace MC
open Finset Ex Tab
noncomputable section
variable {c : ℕ}

namespace Leaf

/-- What leg `a` with mate `b` adds to the code (`j = 0`) or to word `j - 1`. -/
@[code] def share (j a b : ℕ) : ℕ := if j = 0 then pairCode a b else b * unit (j - 1) a

def relabel (o k a : ℕ) : ℕ := if a < o then a + k else if a < o + k then a - o else a

def sheet (j o k : ℕ) : ℕ := let u := 5 * j + k / 2 - 1; 2 ^ 20 * (u / 4) + 16384 * o + 64 * (u % 4)

/-- Entry `sheet j o k + a + 256 * b` is the share of a link, if the largest tensor has the legs `Ico o (o + k)`. -/
def linkTab (e : ℕ) : ℕ :=
  let u := e / 2 ^ 20 * 4 + e / 64 % 4
  let f := relabel (e / 16384 % 64) (u % 5 * 2 + 2)
  share (u / 5) (f (e % 64)) (f (e / 256 % 64)) + share (u / 5) (f (e / 256 % 64)) (f (e % 64))

@[code] theorem linkTab_table : Table linkTab 9600002 := ⟨⟩

/-- The kept lookup lets g++ drop the other bounds checks. -/
@[code] def someLinks (o n w : ℕ) : ℕ := inlined <| keep (linkTab (9600000 + o % 2)) <|
  sumU 4 fun l => linkTab ((min o 9500000 + lane 16 w l) * if l < n then 1 else 0)

def allLinks (v : Vec 16 c) (o : ℕ) : ℕ := sumUpTo c ((v.len + 3) / 4) fun j => someLinks o (v.len - 4 * j) (v.word j)

@[code] theorem allLinks_fn : Fn (@allLinks c) := ⟨⟩

def deepRow (W : Words c) (pos : ℕ) : ℕ := funnel 6 ((pos + 6) % 10) (W.get ((63 - pos) / 10)) (W.get ((53 - pos) / 10))

@[code] theorem deepRow_fn : Fn (@deepRow c) := ⟨⟩

def row (W : Words c) (pos : ℕ) : ℕ := if 54 ≤ pos then W.get 0 / unitAt 6 (pos - 54) else deepRow W pos

def visit (S : ℕ → (ℕ → ℕ) → ℕ) (next : (σ n : ℕ) → ℕ) (n : ℕ → ℕ) (σ small k id L : ℕ) : ℕ :=
  let H := handle id
  sealed <| S (np k) (fun p => let e := coefAt small id H L p; if e < 2 then 2 ^ 52 else scaled (e / 2) (next (σ + e) (n p))) - 2 ^ 52 * (np k - 1)

/-- `k` is 2, 4, or 0 for any size. -/
def expand (next : (k σ n : ℕ) → ℕ) (k σ id pos m : ℕ) : ℕ :=
  let id := assume (id < 2 ^ 32) id
  if k = 0 then visit Total (next (id % 16)) (permuted (id % 16) · m) σ 0 (id % 16) id (allLoops id pos m)
  else visit sumU (next k) (fun p => permute k (64 ^ mate k p ·) m) σ k k id (loops (k - 1) k pos m)

def bySmall (k : ℕ) (f : ℕ → ℕ) : ℕ := if k = 4 then f 4 else if k = 2 then f 2 else f 0

def last (k D code σ id m : ℕ) : ℕ := expand (fun k σ n => final D σ (recode k m n code)) k σ id (64 - if k = 0 then id % 16 else k) m

@[code] theorem last_fn (k) : Fn (last (lit k)) := ⟨⟩

/-- The tensor `id` is next, and starts at leg `pos`. Then comes number `t` of `ids`, not counting `top`, whose address is `D`. -/
structure Job (c : ℕ) where
  (D code σ id top t pos : ℕ)
  ids : Words (c + 1)
  W : Words c

def Job.call (again : Job c → ℕ) (s : Job c) : ℕ :=
  if s.pos + s.id % 16 = 64 then bySmall (s.id % 16) fun k => last k s.D s.code s.σ s.id (s.W.get 0 / unitAt 6 (10 - if k = 0 then s.id % 16 else k)) else again s

def live (c a : ℕ) (f : ℕ → ℕ) : Words c := .ofFn c fun j => if j = 0 ∨ a < 64 - 10 * j then f j else 0

def step (again : Job c → ℕ) (_ : ℕ) (s : Job c) : ℕ :=
  let id := wordsGet 32 s.ids (skip s.top s.t); let k := s.id % 16; let m := row s.W s.pos
  let go := once fun σ n => Job.call again { s with
    id, σ, t := s.t + 1, pos := s.pos + k, code := recoded k m n s.code, W := live c (s.pos + k) fun j => relink j (s.W.get j) k s.pos m n }
  bySmall k fun k => expand (fun _ => go) k s.σ s.id s.pos m

@[code] def priority (k : ℕ) : ℕ := switch 16 k (fun k => if IsSize k then k else 256) 0

/-- Tensor 0 is usually a vertex, which is sparse. -/
def survey (i id o : ℕ) : ℕ := 2 ^ 32 * (16 * (256 * (priority (id % 16) * if i = 0 then 1 else 16) + (255 - o % 256)) + i) + id

def largest (v : Vec 32 c) : ℕ := (foldUpTo (2 * c) v.len (fun s i => (max (survey i (v.get i) s.2) s.1, s.2 + v.get i % 16)) (0, 0)).1

def start (m : Net c) (main top o : ℕ) : ℕ :=
  let D := address main
  let z := 64 - m.n; let pos := z + main % 16
  let f j := allLinks m.links (sheet j (z + o) (main % 16) + 257 * z)
  let code := f 0
  if pos = 64 then final D m.sign code else
    Job.call (loop step 16) ⟨D, code, m.sign, ifEq top 0 (m.ids.get 1) (m.ids.get 0), top, 1, pos, m.ids.words, live c pos fun j => f (j + 1)⟩

variable {K id j k main n o pos σ : ℕ} {M f g π τ : ℕ → ℕ} {t u v : Ten} {W : Words c} {R S : Finset ℕ}

structure Holds (K pos : ℕ) (M : ℕ → ℕ) (W : Words c) : Prop where
  le : K ≤ 10 ∧ 10 ≤ pos ∧ 64 ≤ pos + 10 * c
  pairing : PairingOn (alive K pos) M
  stores : ∀ j, pos < 64 - 10 * j → Stores (alive K pos) M j (W.get j)

theorem get_live (l : 64 ≤ pos + 10 * c) (h : pos < 64 - 10 * j) : (live c pos f).get j = f j := (if_pos (by omega)).trans (if_pos (.inr h))

theorem Holds.row (h : Holds K pos M W) (s : k ≤ 10) (l : pos + k ≤ 64) : Lanes 6 k (row W pos) fun i => M (pos + i) := by
  intro i r
  --> i : ℕ;  r : i < k  ⊢ lane 6 (Leaf.row W pos) i = (fun i => M (pos + i)) i
  have {j l} (e : pos + i + 10 * j = 54 + l ∧ l < 10) : lane 6 (W.get j) l = M (pos + i) :=
    (congrArg _ (by omega)).trans (h.stores j (by omega) _ (mem_alive.2 (by omega)) (by omega))
  have e : lanes 6 = 10 := rfl
  rw [Leaf.row, unitAt_eq (by omega)]; split
  --> h✝ : 54 ≤ pos  ⊢ lane 6 (W.get 0 / 2 ^ (6 * (pos - 54))) i = (fun i => M (pos + i)) i
  · exact lane_div.trans (this (by omega))
  --> h✝ : ¬54 ≤ pos  ⊢ lane 6 (deepRow W pos) i = (fun i => M (pos + i)) i
  · rw [deepRow, lane_funnel (by omega) (by omega)]; /-> ⊢ (if i + (pos + 6) % 10 < lanes 6 then lane 6 (W.get ((63 - pos) / 10)) (i + (pos + 6) % 10) else lane 6 (W.get ((53 - pos) / 10)) (i + (pos + 6) % 10 - lanes 6)) = (fun i => M (pos + i)) i -/ split <;> exact this (by omega)

def chain (g : ℕ → ℕ) (o n : ℕ) : Ten := (((List.range' o n).map g).map ten).prod

theorem chain_succ : chain g o (n + 1) = ten (g o) * chain g (o + 1) n := rfl

theorem chain_add : chain g 0 (o + n) = chain g 0 o * chain g o n := by simp [chain, ← List.range'_append_1]

theorem local_chain (g o n) : (chain g o n).Local := by
  induction n generalizing o with
  --> ⊢ (chain g o 0).Local
  | zero => exact fun _ _ _ => rfl
  --> ih : ∀ (o : ℕ), (chain g o n).Local  ⊢ (chain g o (n + 1)).Local
  | succ n ih => exact (local_ten _).mul (ih _)

def rest (u v : Ten) (pos : ℕ) (c : Col) : ℝ := u.f (c <| pos + ·) * v.f c

theorem rest_mul : rest (t * u) v pos = fun c => t.f (c <| pos + ·) * rest u v (pos + t.n) c := by ext; /-> x✝ : Col  ⊢ rest (t * u) v pos x✝ = (t.f fun x => x✝ (pos + x)) * rest u v (pos + t.n) x✝ -/ simp [rest, mul_assoc, add_assoc]

theorem rest_depends (e : pos + (chain g o n).n = 64) (id) : DependsOn (rest (chain g o n) (ten id) pos) (alive (id % 16) pos) := fun _ _ h =>
  congrArg₂ HMul.hMul (local_chain g o n _ _ fun i _ => h (pos + i) (mem_alive.2 (by omega))) (local_ten id _ _ fun _ l => h _ (mem_alive.2 (.inl l)))

theorem exists_mates {L : Multiset (ℕ × ℕ)} (h : L.map Prod.fst + L.map Prod.snd = S.1) : ∃ M, PairingOn S M ∧
    (∀ c : Col, (∀ a ∈ S, c (M a) = c a) ↔ ∀ e ∈ L, c e.1 = c e.2) ∧ ∀ F : ℕ → ℕ → ℕ, ∑ a ∈ S, F a (M a) = (L.map fun e => F e.1 e.2 + F e.2 e.1).sum := by
  obtain ⟨M, hM⟩ : ∃ M : ℕ → ℕ × ℕ, ∀ e ∈ L + L.map Prod.swap, M e.1 = e :=
    have := Multiset.inj_on_of_nodup_map (f := Prod.fst) (s := L + L.map Prod.swap) (by simp [h, S.2])
    ⟨_, Set.InjOn.leftInvOn_invFunOn (s := {e | e ∈ L + L.map Prod.swap}) this⟩
  have e (e) (m : e ∈ L) : M e.1 = e ∧ M e.2 = (e.2, e.1) :=
    ⟨hM e (by simp [m]), hM e.swap (Multiset.mem_add.2 (.inr (Multiset.mem_map_of_mem _ m)))⟩
  have all (P : ℕ → Prop) : (∀ a ∈ S, P a) ↔ ∀ e ∈ L, P e.1 ∧ P e.2 := by
    simp only [← mem_val, ← h, Multiset.mem_add, or_imp, forall_and, Multiset.forall_mem_map_iff]
  refine ⟨fun i => (M i).2, (all _).2 fun x m => ?_, fun c => ?_, fun F => ?_⟩
  --> x : ℕ × ℕ;  m : x ∈ L
  --> ⊢ ((fun i => (M i).2) x.1 ∈ S ∧ (fun i => (M i).2) x.1 ≠ x.1 ∧ (fun i => (M i).2) ((fun i => (M i).2) x.1) = x.1) ∧ (fun i => (M i).2) x.2 ∈ S ∧ (fun i => (M i).2) x.2 ≠ x.2 ∧ (fun i => (M i).2) ((fun i => (M i).2) x.2) = x.2
  · have := Multiset.disjoint_map_map.1 (Multiset.nodup_add.1 (h ▸ S.2)).2.2 x m x m
    --> this : x.1 ≠ x.2
    simp [e x m, (all (· ∈ S)).1 (by simp) x m, this, this.symm]
  --> c : Col  ⊢ (∀ a ∈ S, c ((fun i => (M i).2) a) = c a) ↔ ∀ e ∈ L, c e.1 = c e.2
  · simp +contextual only [all, e, eq_comm (a := c (Prod.snd _)), and_self]
  --> F : ℕ → ℕ → ℕ
  --> ⊢ ∑ a ∈ S, F a ((fun i => (M i).2) a) = (Multiset.map (fun e => F e.1 e.2 + F e.2 e.1) L).sum
  · rw [sum_eq_multiset_sum, ← h]; /-> ⊢ (Multiset.map (fun a => F a ((fun i => (M i).2) a)) (Multiset.map Prod.fst L + Multiset.map Prod.snd L)).sum = … -/ simp +contextual [e]

theorem stores_sum (h : ∀ a ∈ S, M a < 64) : Stores S M j (∑ a ∈ S, M a * unit j a) := by
  suffices ∀ R ⊆ S, Stores S (R.piecewise M 0) j (∑ a ∈ R, M a * unit j a) from fun a m e => (this S le_rfl a m e).trans (if_pos m)
  refine Finset.induction (fun _ _ _ _ => zero_lane) fun a R n ih s => ?_
  --> a : ℕ;  R : Finset ℕ;  n : a ∉ R;  ih : R ⊆ S → Stores S (R.piecewise M 0) j (∑ a ∈ R, M a * unit j a)
  --> s : insert a R ⊆ S  ⊢ Stores S ((insert a R).piecewise M 0) j (∑ a ∈ insert a R, M a * unit j a)
  rw [insert_subset_iff] at s
  --> s : a ∈ S ∧ R ⊆ S
  simpa [put, n, piecewise_insert, add_comm] using (ih s.2).put s.1 (if_neg n) (h a s.1)

theorem allLinks_eq {v : Vec 16 c} (l : v.len ≤ 4 * c) (r : o ≤ 9500000) : allLinks v o = ∑ i ∈ range v.len, linkTab (o + v.get i) := by
  rw [allLinks, sumUpTo_eq]
  --> ⊢ ∑ i ∈ range (min ((v.len + 3) / 4) c), someLinks o (v.len - 4 * i) (v.word i) = …
  generalize e : min _ c = n
  --> n : ℕ;  e : min ((v.len + 3) / 4) c = n
  --> ⊢ ∑ i ∈ range n, someLinks o (v.len - 4 * i) (v.word i) = ∑ i ∈ range v.len, linkTab (o + v.get i)
  rw [← inter_eq_right.2 (range_subset_range.2 (show v.len ≤ n * 4 by omega)), ← sum_ite_mem, sum_range_mul]
  --> ⊢ … = ∑ b ∈ range n, ∑ a ∈ range 4, if 4 * b + a ∈ range v.len then linkTab (o + v.get (4 * b + a)) else 0
  refine sum_congr rfl fun j _ => (sumU_eq ..).trans (sum_congr rfl fun l m => ?_)
  --> j : ℕ;  x✝ : j ∈ range n;  l : ℕ;  m : l ∈ range 4
  --> ⊢ linkTab ((min o 9500000 + lane 16 (v.word j) l) * if l < v.len - 4 * j then 1 else 0) = if 4 * j + l ∈ range v.len then linkTab (o + v.get (4 * j + l)) else 0
  simp only [min_eq_left r, lt_tsub_iff_left, mem_range, show v.get (4 * j + l) = _ from Vec.get_add (b := 16) (mem_range.1 m)]
  --> ⊢ linkTab ((o + lane 16 (v.word j) l) * if 4 * j + l < v.len then 1 else 0) = if 4 * j + l < v.len then linkTab (o + lane 16 (v.word j) l) else 0
  split <;> simp [show linkTab 0 = 0 from rfl]

theorem linkTab_eq {a b} (s : IsSize k) (l : a < 64 ∧ b < 64 ∧ o < 64) : let f := relabel o k
    linkTab (sheet j o k + (256 * b + a)) = share j (f a) (f b) + share j (f b) (f a) := by
  have p : let u := 5 * j + k / 2 - 1; u % 5 * 2 + 2 = k ∧ u / 5 = j := by omega
  dsimp only [sheet] at p ⊢
  --> p : (5 * j + k / 2 - 1) % 5 * 2 + 2 = k ∧ (5 * j + k / 2 - 1) / 5 = j
  --> ⊢ linkTab (2 ^ 20 * ((5 * j + k / 2 - 1) / 4) + 16384 * o + 64 * ((5 * j + k / 2 - 1) % 4) + (256 * b + a)) = share j (relabel o k a) (relabel o k b) + share j (relabel o k b) (relabel o k a)
  generalize _ - 1 = u at p
  --> u : ℕ;  p : u % 5 * 2 + 2 = k ∧ u / 5 = j
  --> ⊢ linkTab (2 ^ 20 * (u / 4) + 16384 * o + 64 * (u % 4) + (256 * b + a)) = …
  generalize h : _ + (_ + a) = e
  --> e : ℕ;  h : 2 ^ 20 * (u / 4) + 16384 * o + 64 * (u % 4) + (256 * b + a) = e
  --> ⊢ linkTab e = share j (relabel o k a) (relabel o k b) + share j (relabel o k b) (relabel o k a)
  have : e / 2 ^ 20 * 4 + e / 64 % 4 = u ∧ e / 16384 % 64 = o ∧ e % 64 = a ∧ e / 256 % 64 = b := by clear p s; omega
  simp only [linkTab, this, p]

theorem exists_relabel {m : Net c} (ht : t.Local) (hu : u.Local) (s : IsSize (id % 16)) (l : m.links.len ≤ 4 * (c + 1)) {z}
    (e : z + (t * (ten id * u)).n = 64) (h : m.pairs.map Prod.fst + m.pairs.map Prod.snd = .range (t * (ten id * u)).n) :
    let S := alive (id % 16) (z + id % 16); ∃ M, PairingOn S M ∧ ((t * (ten id * u)).links m.pairs).total = tied S M (rest (t * u) (ten id) (z + id % 16)) ∧
      ∀ j < 7, allLinks m.links (sheet j (z + t.n) (id % 16) + 257 * z) = ∑ a ∈ S, share j a (M a) := by
  have hv := local_ten id; have hk := ten_n id
  --> hv : (ten id).Local;  hk : (ten id).n = id % 16
  generalize ten id = v, id % 16 = k at *
  --> v : Ten;  k : ℕ;  s : IsSize k;  e : z + (t * (v * u)).n = 64
  --> h : Multiset.map Prod.fst m.pairs + Multiset.map Prod.snd m.pairs = Multiset.range (t * (v * u)).n
  --> hv : v.Local;  hk : v.n = k
  --> ⊢ let S := alive k (z + k); ∃ M, PairingOn S M ∧ ((t * (v * u)).links m.pairs).total = tied S M (rest (t * u) v (z + k)) ∧ ∀ j < 7, allLinks m.links (sheet j (z + t.n) k + 257 * z) = ∑ a ∈ S, share j a (M a)
  intro S
  --> S : Finset ℕ
  --> ⊢ ∃ M, PairingOn S M ∧ ((t * (v * u)).links m.pairs).total = tied S M (rest (t * u) v (z + k)) ∧ ∀ j < 7, allLinks m.links (sheet j (z + t.n) k + 257 * z) = ∑ a ∈ S, share j a (M a)
  have hn : (t * (v * u)).n = t.n + (k + u.n) := hk ▸ rfl
  rw [hn] at e h
  --> e : z + (t.n + (k + u.n)) = 64
  --> h : Multiset.map Prod.fst m.pairs + Multiset.map Prod.snd m.pairs = Multiset.range (t.n + (k + u.n))
  let π a := relabel (z + t.n) k (z + a); let τ b := if b < k then t.n + b else if b < z + t.n + k then b - (z + k) else b - z
  have p : ∀ a ∈ range (t.n + (k + u.n)), π a ∈ S ∧ τ (π a) = a := by simp only [S, π, τ, relabel, mem_alive, mem_range]; clear * - e; grind only
  have q : ∀ b ∈ S, τ b ∈ range (t.n + (k + u.n)) ∧ π (τ b) = b := by simp only [S, π, τ, relabel, mem_alive, mem_range]; clear * - e; grind only
  have mem (e) (i : e ∈ m.pairs) : e.1 ∈ range (t.n + (k + u.n)) ∧ e.2 ∈ range (t.n + (k + u.n)) := by
    simp only [← mem_val, range_val, ← h, Multiset.mem_add, Multiset.mem_map_of_mem _ i, or_true, true_or, and_self]
  obtain ⟨M, P, a, b⟩ := @exists_mates S (m.pairs.map fun e => (π e.1, π e.2)) <| by
    --> ⊢ Multiset.map Prod.fst (Multiset.map (fun e => (π e.1, π e.2)) m.pairs) + Multiset.map Prod.snd (Multiset.map (fun e => (π e.1, π e.2)) m.pairs) = S.val
    rw [← S.1.map_id', Multiset.map_eq_map_of_bij_of_nodup _ π S.2 (range _).2 (fun b _ => τ b) (fun b m => (q b m).1)
      (fun a m b n e => (q a m).2.symm.trans (e ▸ (q b n).2)) (fun a m => ⟨_, (p a m).1, (p a m).2⟩) fun b m => (q b m).2.symm, range_val, ← h]
    --> ⊢ … = Multiset.map π (Multiset.map Prod.fst m.pairs + Multiset.map Prod.snd m.pairs)
    simp
  --> M : ℕ → ℕ;  P : PairingOn S M
  --> a : ∀ (c_1 : Col), (∀ a ∈ S, c_1 (M a) = c_1 a) ↔ ∀ e ∈ Multiset.map (fun e => (π e.1, π e.2)) m.pairs, c_1 e.1 = c_1 e.2
  --> b : ∀ (F : ℕ → ℕ → ℕ), ∑ a ∈ S, F a (M a) = (Multiset.map (fun e => F e.1 e.2 + F e.2 e.1) (Multiset.map (fun e => (π e.1, π e.2)) m.pairs)).sum
  refine ⟨M, P, ?_, fun j r => ?_⟩
  --> ⊢ ((t * (v * u)).links m.pairs).total = tied S M (rest (t * u) v (z + k))
  · refine .trans (congrArg (fun n => ∑ c ∈ cols (range n), ((t * (v * u)).links m.pairs).f c) hn) (.symm ?_)
    --> ⊢ tied S M (rest (t * u) v (z + k)) = ∑ c_1 ∈ cols (range (t.n + (k + u.n))), ((t * (v * u)).links m.pairs).f c_1
    refine sum_nbij' (fun c a => if a ∈ range (t.n + (k + u.n)) then c (π a) else 0) (fun c b => if b ∈ S then c (τ b) else 0) ?_ ?_ ?_ ?_ fun c _ => ?_
    --> ⊢ ∀ a ∈ cols S, (fun a_2 => if a_2 ∈ range (t.n + (k + u.n)) then a (π a_2) else 0) ∈ cols (range (t.n + (k + u.n)))
    iterate 4 simp +contextual [mem_cols, funext_iff, p, q, -mem_range]
    --> m : Net c✝;  l : m.links.len ≤ 4 * (c✝ + 1)
    --> a : ∀ (c : Col), (∀ a ∈ S, c (M a) = c a) ↔ ∀ e ∈ Multiset.map (fun e => (π e.1, π e.2)) m.pairs, c e.1 = c e.2
    --> c : Col;  x✝ : c ∈ cols S
    --> ⊢ (if ∀ i ∈ S, c (M i) = c i then rest (t * u) v (z + k) c else 0) = ((t * (v * u)).links m.pairs).f fun a => if a ∈ range (t.n + (k + u.n)) then c (π a) else 0
    refine if_congr (by simp +contextual only [a, Multiset.forall_mem_map_iff, mem, if_true]) (((mul_right_comm ..).trans (mul_assoc ..)).trans ?_) rfl
    --> ⊢ (t.f fun x => c (z + k + x)) * (v.f c * u.f fun i => (fun x => c (z + k + x)) (t.n + i)) = (t * (v * u)).f …
    refine congrArg₂ _ (ht _ _ ?_) (congrArg₂ _ (hv _ _ ?_) (hu _ _ ?_)) <;> clear * - hk <;>
      exact fun i l => .symm ((if_pos (mem_range.2 (by omega))).trans (congrArg c (by unfold π relabel; split_ifs <;> omega)))
  --> j : ℕ;  r : j < 7
  rw [b, allLinks_eq l (by grw [sheet, show (5 * j + k / 2 - 1) / 4 ≤ 8 by omega]; omega), Multiset.map_map, Multiset.map_congr rfl (g := fun e => linkTab (sheet j (z + t.n) k + 257 * z + (256 * e.2 + e.1)))]
  --> ⊢ ∑ i ∈ range m.links.len, linkTab (sheet j (z + t.n) k + 257 * z + m.links.get i) = (Multiset.map (fun e => linkTab (sheet j (z + t.n) k + 257 * z + (256 * e.2 + e.1))) m.pairs).sum
  · simp only [Net.pairs, Vec.toList, ← Multiset.map_coe, Multiset.map_map, Function.comp_def, Nat.div_add_mod]; /-> ⊢ … = (Multiset.map (fun i => linkTab (sheet j (z + t.n) k + 257 * z + m.links.get i)) ↑(List.range m.links.len)).sum -/ rfl
  --> ⊢ ∀ x ∈ m.pairs, ((fun e => share j e.1 e.2 + share j e.2 e.1) ∘ fun e => (π e.1, π e.2)) x = linkTab (sheet j (z + t.n) k + 257 * z + (256 * x.2 + x.1))
  · simp only [mem_range] at mem
    --> mem : ∀ e ∈ m.pairs, e.1 < t.n + (k + u.n) ∧ e.2 < t.n + (k + u.n)
    exact fun e m => (linkTab_eq s (by have := mem e m; omega)).symm.trans (congrArg _ (by ring))

theorem largest_spec {v : Vec 32 c} (l : v.len ≤ 2 * c ∧ c ≤ 8 ∧ v.len ≠ 0) (h : largest v / 2 ^ 32 < 2 ^ 20) : (∀ i < v.len, IsSize (v.get i % 16)) ∧
    ∃ i < v.len, largest v % 2 ^ 32 = v.get i ∧ largest v / 2 ^ 32 % 16 = i ∧ 255 - largest v / 2 ^ 32 / 16 % 256 = (chain v.get 0 i).n % 256 := by
  let f i := survey i (v.get i) (chain v.get 0 i).n
  have e : largest v = (range v.len).sup f := by
    refine congrArg Prod.fst (a₂ := ((range v.len).sup f, (chain v.get 0 v.len).n)) ?_
    --> ⊢ foldUpTo (2 * c) v.len (fun s i => (max (survey i (v.get i) s.2) s.1, s.2 + v.get i % 16)) (0, 0) = ((range v.len).sup f, (chain v.get 0 v.len).n)
    rw [foldUpTo_eq, min_eq_left l.1]
    --> ⊢ List.foldl … (0, 0) (List.range v.len) = …
    induction v.len with
    --> ⊢ List.foldl … (0, 0) (List.range 0) = ((range 0).sup f, (chain v.get 0 0).n)
    | zero => rfl
    --> n : ℕ
    --> ih : List.foldl (fun s i => (max (survey i (v.get i) s.2) s.1, s.2 + v.get i % 16)) (0, 0) (List.range n) = ((range n).sup f, (chain v.get 0 n).n)
    --> ⊢ List.foldl … (0, 0) (List.range (n + 1)) = ((range (n + 1)).sup f, (chain v.get 0 (n + 1)).n)
    | succ n ih => rw [List.range_succ, List.foldl_append, ih, range_add_one, sup_insert, chain_add]; /-> ⊢ List.foldl … ((range n).sup f, (chain v.get 0 n).n) [n] = (max (f n) ((range n).sup f), (chain v.get 0 n * chain v.get n 1).n) -/ rfl
  have d (i : ℕ) : f i / 2 ^ 32 = _ ∧ f i % 2 ^ 32 = _ := div_mod (v.get_lt i) _
  --> d : ∀ (i : ℕ), f i / 2 ^ 32 = 16 * (256 * (priority (v.get i % 16) * if i = 0 then 1 else 16) + (255 - (chain v.get 0 i).n % 256)) + i ∧ f i % 2 ^ 32 = v.get i
  clear_value f; generalize 2 ^ 32 = B at d h
  --> B : ℕ;  d : ∀ (i : ℕ), f i / B = … ∧ f i % B = v.get i;  h : largest v / B < 2 ^ 20
  --> ⊢ … ∧ ∃ i < v.len, largest v % B = v.get i ∧ largest v / B % 16 = i ∧ 255 - largest v / B / 16 % 256 = (chain v.get 0 i).n % 256
  refine ⟨fun i l => ?_, ?_⟩
  --> i : ℕ;  l : i < v.len  ⊢ IsSize (v.get i % 16)
  · replace h := (Nat.div_le_div_right (e ▸ le_sup (mem_range.2 l) : f i ≤ _)).trans_lt h
    --> h : f i / B < 2 ^ 20
    rw [(d i).1, priority, switch_eq] at h; /-> h : 16 * (256 * ((if v.get i % 16 < 16 then if IsSize (v.get i % 16) then v.get i % 16 else 256 else 0) * if i = 0 then 1 else 16) + (255 - (chain v.get 0 i).n % 256)) + i < 2 ^ 20 -/ split_ifs at h <;> omega
  --> ⊢ ∃ i < v.len, largest v % B = v.get i ∧ largest v / B % 16 = i ∧ 255 - largest v / B / 16 % 256 = (chain v.get 0 i).n % 256
  · obtain ⟨i, m, r⟩ := exists_mem_eq_sup _ (nonempty_range_iff.2 l.2.2) f
    --> i : ℕ;  m : i ∈ range v.len;  r : (range v.len).sup f = f i
    rw [mem_range] at m; rw [e, r, (d i).1]; /-> m : i < v.len  ⊢ ∃ i_1 < v.len, f i % B = v.get i_1 ∧ (16 * (256 * (priority (v.get i % 16) * if i = 0 then 1 else 16) + (255 - (chain v.get 0 i).n % 256)) + i) % 16 = i_1 ∧ 255 - (16 * (256 * (priority (v.get i % 16) * if i = 0 then 1 else 16) + (255 - (chain v.get 0 i).n % 256)) + i) / 16 % 256 = (chain v.get 0 i_1).n % 256 -/ exact ⟨i, m, (d i).2, by omega⟩

variable [Fact Checks]

theorem up_visit {next L} {x : ℕ → ℝ} (s : IsSize (id % 16)) (e : k = 0 ∨ k = id % 16)
    (h : ∀ p < np (id % 16), coefs id L p ≠ 0 → ∀ σ, Up (next σ (f p)) ((-1) ^ σ * x p)) :
    Up (visit Total next f σ k (id % 16) id L) ((-1) ^ σ * ∑ p ∈ range (np (id % 16)), coefs id L p * x p) := by
  have {n g} {x : ℕ → ℝ} (l : 1 ≤ n) (h : ∀ p < n, Up (g p) (x p)) : Up (Total n g - 2 ^ 52 * (n - 1)) (∑ p ∈ range n, x p) := by
    have := sum_le_sum fun p l => h p (mem_range.1 l)
    --> this : ∑ i ∈ range n, (2 ^ 52 + 2 ^ 27 * x i) ≤ ∑ i ∈ range n, ↑(g i)
    rw [sum_add_distrib, ← mul_sum, sum_const, card_range, nsmul_eq_mul] at this
    --> this : ↑n * 2 ^ 52 + 2 ^ 27 * ∑ i ∈ range n, x i ≤ ∑ i ∈ range n, ↑(g i)
    exact up_sub (by push_cast [Ex.Total, l]; /-> ⊢ 2 ^ 52 + 2 ^ 27 * ∑ p ∈ range n, x p + 4503599627370496 * (↑n - 1) ≤ ∑ x ∈ range n, ↑(g x) -/ linarith only [this])
  rw [mul_sum, visit, sealed_eq]
  --> ⊢ Up ((Ex.Total (np (id % 16)) fun p => have e := coefAt k id (handle id) L p; if e < 2 then 2 ^ 52 else scaled (e / 2) (next (σ + e) (f p))) - 2 ^ 52 * (np (id % 16) - 1)) (∑ i ∈ range (np (id % 16)), (-1) ^ σ * (coefs id L i * x i))
  refine this (AllSizes.get (P := (1 ≤ np ·)) (by unfold AllSizes; decide) s) fun p l => ?_
  --> p : ℕ;  l : p < np (id % 16)
  --> ⊢ Up (have e := coefAt k id (handle id) L p; …) ((-1) ^ σ * (coefs id L p * x p))
  have r := rounds_coefAt s e l L
  --> r : Rounds (coefAt k id (handle id) L p) (coefs id L p)
  generalize coefAt .. = e at r
  --> e : ℕ;  r : Rounds e (coefs id L p)  ⊢ Up (have e := e; …) ((-1) ^ σ * (coefs id L p * x p))
  have : e < 2 ↔ coefs id L p = 0 := by
    rw [← Nat.div_eq_zero_iff_lt two_pos, ← r.2, Nat.ceil_eq_zero, (mul_nonneg (by simp) r.1).ge_iff_eq']; /-> ⊢ 2 ^ 27 * ((-1) ^ e * coefs id L p) = 0 ↔ coefs id L p = 0 -/ simp
  simp only [this]; split_ifs with z
  --> z : coefs id L p = 0  ⊢ Up (2 ^ 52) ((-1) ^ σ * (coefs id L p * x p))
  · norm_num [Up, z]
  --> z : ¬coefs id L p = 0  ⊢ Up (scaled (e / 2) (next (σ + e) (f p))) ((-1) ^ σ * (coefs id L p * x p))
  · convert r.scaled (h p l z (σ + e)) using 1; rw [sign_twice σ e]; /-> ⊢ (-1) ^ (σ + e) * ((-1) ^ e * (coefs id L p * x p)) = (-1) ^ e * coefs id L p * ((-1) ^ (σ + e) * x p) -/ ring

theorem Holds.expand {next G} (h : Holds K pos M W) (s : IsSize (id % 16)) (e : k = 0 ∨ k = id % 16) (l : pos + id % 16 ≤ 64)
    (hG : DependsOn G (alive K (pos + id % 16)))
    (H : ∀ σ n M', Holds K (pos + id % 16) M' (live c (pos + id % 16) fun j => relink j (W.get j) (id % 16) pos (Leaf.row W pos) n) →
      recode (id % 16) (Leaf.row W pos) n (codeOf (alive K pos) M) = codeOf (alive K (pos + id % 16)) M' →
      Up (next (id % 16) σ n) ((-1) ^ σ * tied (alive K (pos + id % 16)) M' G)) :
    Up (expand next k σ id pos (Leaf.row W pos)) ((-1) ^ σ * tied (alive K pos) M fun c => (ten id).f (c <| pos + ·) * G c) := by
  have ⟨a, b, d⟩ := h.le
  --> a : K ≤ 10;  b : 10 ≤ pos;  d : 64 ≤ pos + 10 * c
  have {N f} (hN : id % 16 ≤ N + 1) (hf : ∀ p < np (id % 16), f p = permute (id % 16) (64 ^ mate (id % 16) p ·) (Leaf.row W pos)) :
      Up (visit Total (next (id % 16)) f σ k (id % 16) id (loops N (id % 16) pos (Leaf.row W pos)))
        ((-1) ^ σ * tied (alive K pos) M fun c => (ten id).f (c <| pos + ·) * G c) := by
    obtain ⟨M', u, v⟩ := expand_spec s ⟨a, b, l⟩ h.pairing (h.row (by omega) l) (traces_coefs s) hG hN
    --> M' : ℕ → ℕ → ℕ
    --> u : (tied (alive K pos) M fun c => ((pairTen (id % 16) (coefs id 0)).f fun x => c (pos + x)) * G c) = ∑ p ∈ range (np (id % 16)), coefs id (loops N (id % 16) pos (Leaf.row W pos)) p * tied (alive K (pos + id % 16)) (M' p) G
    rw [ten_coefs s, u]
    --> ⊢ Up … ((-1) ^ σ * ∑ p ∈ range (np (id % 16)), coefs id (loops N (id % 16) pos (Leaf.row W pos)) p * tied (alive K (pos + id % 16)) (M' p) G)
    refine up_visit s e fun p l z σ => ?_
    --> p : ℕ;  l : p < np (id % 16);  z : coefs id (loops N (id % 16) pos (Leaf.row W pos)) p ≠ 0
    --> ⊢ Up (next (id % 16) σ (f p)) ((-1) ^ σ * tied (alive K (pos + id % 16)) (M' p) G)
    obtain ⟨P, e, w⟩ := v p l z
    --> P : PairingOn (alive K (pos + id % 16)) (M' p)
    --> e : recode (id % 16) (Leaf.row W pos) (permute (id % 16) (fun x => 64 ^ mate (id % 16) p x) (Leaf.row W pos)) (codeOf (alive K pos) M) = codeOf (alive K (pos + id % 16)) (M' p)
    --> w : ∀ (j w : ℕ), Stores (alive K pos) M j w → Stores (alive K (pos + id % 16)) (M' p) j (relink j w (id % 16) pos (Leaf.row W pos) (permute (id % 16) (fun x => 64 ^ mate (id % 16) p x) (Leaf.row W pos)))
    rw [hf p l]
    --> ⊢ Up (next (id % 16) σ (permute (id % 16) (fun x => 64 ^ mate (id % 16) p x) (Leaf.row W pos))) …
    exact H σ _ _ ⟨by omega, P, fun j r => get_live (c := c) (by omega) r ▸ w j _ (h.stores j (by omega))⟩ e
  rw [Leaf.expand, show @sumU ℕ _ = Ex.Total from funext₂ sumU_eq]
  obtain rfl | rfl := e
  --> this : ∀ {N : ℕ} {f : ℕ → ℕ}, id % 16 ≤ N + 1 → … → Up (visit Ex.Total (next (id % 16)) f σ 0 (id % 16) id …) …
  --> ⊢ (long)
  · exact this (N := 9) (by omega) fun p l => permuted_eq s l _
  --> this : ∀ {N : ℕ} {f : ℕ → ℕ}, id % 16 ≤ N + 1 → … → Up (visit Ex.Total (next (id % 16)) f σ (id % 16) (id % 16) id …) …
  --> ⊢ (long)
  · rw [if_neg (by omega)]; /-> ⊢ Up (visit Ex.Total (next (id % 16)) (fun p => permute (id % 16) (fun x => 64 ^ mate (id % 16) p x) (Leaf.row W pos)) σ (id % 16) (id % 16) (Ex.assume (id < 2 ^ 32) id) (loops (id % 16 - 1) (id % 16) pos (Leaf.row W pos))) … -/ exact this (by omega) fun _ _ => rfl

theorem PairingOn.final (h : PairingOn (alive (id % 16) pos) M) (s : IsSize (id % 16)) (e : pos = 64) :
    Up (final (address id) σ (codeOf (alive (id % 16) pos) M)) ((-1) ^ σ * tied (alive (id % 16) pos) M (rest 1 (ten id) pos)) := by
  rw [show alive (id % 16) pos = range (id % 16) by simp [alive, e]] at h ⊢
  --> h : PairingOn (range (id % 16)) M
  --> ⊢ Up (Leaf.final (address id) σ (codeOf (range (id % 16)) M)) ((-1) ^ σ * tied (range (id % 16)) M (rest 1 (ten id) pos))
  convert! up_final (M := M) s (by simpa [PairingOn, Pairing] using h) σ using 2
  --> ⊢ tied (range (id % 16)) M (rest 1 (ten id) pos) = (ten id).dual M
  exact sum_congr rfl fun _ _ => if_congr (by simp [Agree]) (one_mul _) rfl

attribute [irreducible] expand allLinks largest

theorem Holds.call {ids top} (hg : ∀ i, wordsGet 32 ids (skip top i) = g i) (t : IsSize (main % 16)) (s : ∀ i ≤ o + n, IsSize (g i % 16))
    (l : n ≤ j) (e : pos + (chain g o (n + 1)).n = 64) (h : Holds (main % 16) pos M W) :
    Up (Job.call (loop step j) ⟨address main, codeOf (alive (main % 16) pos) M, σ, g o, top, o + 1, pos, ids, W⟩)
      ((-1) ^ σ * tied (alive (main % 16) pos) M (rest (chain g o (n + 1)) (ten main) pos)) := by
  induction n using Nat.strongRec generalizing j o pos M W σ with | _ n ih
  --> ih : ∀ m < n, ∀ {j o pos σ : ℕ} {M : ℕ → ℕ} {W : Words c}, (∀ i ≤ o + m, IsSize (g i % 16)) → m ≤ j → pos + (chain g o (m + 1)).n = 64 → Holds (main % 16) pos M W → Up (Job.call (loop step j) { D := address main, code := codeOf (alive (main % 16) pos) M, σ := σ, id := g o, top := top, t := o + 1, pos := pos, ids := ids, W := W }) ((-1) ^ σ * tied (alive (main % 16) pos) M (rest (chain g o (m + 1)) (ten main) pos))
  have small {n f x} (h : ∀ k, k = 0 ∨ k = n → Up (f k) x) : Up (bySmall n f) x := by unfold bySmall; /-> ⊢ Up (if n = 4 then f 4 else if n = 2 then f 2 else f 0) x -/ split_ifs <;> exact h _ (by omega)
  replace e : pos + g o % 16 + (chain g (o + 1) n).n = 64 := (add_assoc ..).trans e
  have E {k next} (r) := h.expand (k := k) (next := next) (σ := σ) (s o le_self_add) r (le_of_add_le_left e.le) (rest_depends e main)
  rw [chain_succ, rest_mul, Job.call]
  obtain _ | n := n
  --> ih : ∀ m < 0, ∀ {j o pos σ : ℕ} {M : ℕ → ℕ} {W : Words c}, (∀ i ≤ o + m, IsSize (g i % 16)) → m ≤ j → pos + (chain g o (m + 1)).n = 64 → Holds (main % 16) pos M W → Up (Job.call (loop step j) { D := address main, code := codeOf (alive (main % 16) pos) M, σ := σ, id := g o, top := top, t := o + 1, pos := pos, ids := ids, W := W }) ((-1) ^ σ * tied (alive (main % 16) pos) M (rest (chain g o (m + 1)) (ten main) pos))
  --> s : ∀ i ≤ o + 0, IsSize (g i % 16);  l : 0 ≤ j;  e : pos + g o % 16 + (chain g (o + 1) 0).n = 64
  --> ⊢ (long)
  · replace e : pos + g o % 16 = 64 := e
    rw [if_pos e]; refine small fun k r => ?_
    --> k : ℕ
    --> r : k = 0 ∨ k = { D := address main, code := codeOf (alive (main % 16) pos) M, σ := σ, id := g o, top := top, t := o + 1, pos := pos, ids := ids, W := W }.id % 16
    --> ⊢ (long)
    have u : (if k = 0 then g o % 16 else k) = g o % 16 := by dsimp at r; /-> r : k = 0 ∨ k = g o % 16 -/ split <;> omega
    have v : 64 - g o % 16 = pos ∧ 10 - g o % 16 = pos - 54 ∧ 54 ≤ pos := by have := s o le_rfl; /-> this : IsSize (g o % 16) -/ omega
    simp only [last, u, v, ← show Leaf.row W pos = _ from if_pos v.2.2]
    --> ⊢ Up (Leaf.expand (fun k σ n => final (address main) σ (recode k (Leaf.row W pos) n (codeOf (alive (main % 16) pos) M))) k σ (g o) pos (Leaf.row W pos)) ((-1) ^ σ * tied (alive (main % 16) pos) M fun c => ((ten (g o)).f fun x => c (pos + x)) * rest (chain g (o + 1) 0) (ten main) (pos + (ten (g o)).n) c)
    exact E r fun σ n M' h c => c ▸ h.pairing.final t e
  --> ih : ∀ m < n + 1, …;  s : ∀ i ≤ o + (n + 1), IsSize (g i % 16);  l : n + 1 ≤ j
  --> e : pos + g o % 16 + (chain g (o + 1) (n + 1)).n = 64  ⊢ (long)
  rw [if_neg (by have := s (o + 1) (by omega); simp only [chain_succ, Ten.mul_n, ten_n] at e ⊢; omega), loop]
  --> ⊢ Up (step (fun t => if j = 0 then 0 else loop step (j - 1) t) j …) ((-1) ^ σ * tied (alive (main % 16) pos) M fun c => ((ten (g o)).f fun x => c (pos + x)) * rest (chain g (o + 1) (n + 1)) (ten main) (pos + (ten (g o)).n) c)
  simp only [step, if_neg (show j ≠ 0 by omega), once_eq, recoded, inlined_eq, hg]
  --> ⊢ Up (bySmall (g o % 16) fun k => Leaf.expand (fun x σ n => Job.call (fun t => loop step (j - 1) t) { D := address main, code := recode (g o % 16) (Leaf.row W pos) n (codeOf (alive (main % 16) pos) M), σ := σ, id := g (o + 1), top := top, t := o + 1 + 1, pos := pos + g o % 16, ids := ids, W := live c (pos + g o % 16) fun j => relink j (W.get j) (g o % 16) pos (Leaf.row W pos) n }) k σ (g o) pos (Leaf.row W pos)) …
  exact small fun k r => E r fun σ _ M' h c => c ▸ ih n n.lt_succ_self (fun i _ => s i (by omega)) (by omega) e h

theorem up_start {m : Net c} (f : m.Fits) (s : ∀ i < m.ids.len, IsSize (m.ids.get i % 16)) (l : o < m.ids.len) (hn : m.n = (chain m.ids.get 0 m.ids.len).n)
    (h : m.pairs.map Prod.fst + m.pairs.map Prod.snd = .range m.n) (r : c ≤ 7 ∧ max 10 (64 - 10 * c) ≤ 64 - m.n + m.ids.get o % 16) :
    Up (start m (m.ids.get o) o ((chain m.ids.get 0 o).n % 256)) ((-1) ^ m.sign * ((chain m.ids.get 0 m.ids.len).links m.pairs).total) := by
  have : m.links.len + m.links.len = m.n := by simpa [Net.pairs, Vec.toList] using congrArg Multiset.card h
  obtain ⟨n, e⟩ := Nat.exists_eq_add_of_lt l
  --> n : ℕ;  e : m.ids.len = o + n + 1
  have t := s o l
  --> t : IsSize (m.ids.get o % 16)
  obtain ⟨a, b, -⟩ := f
  --> a : m.ids.len ≤ 2 * (c + 1);  b : m.links.len ≤ 4 * (c + 1)
  rw [e, add_assoc, chain_add, chain_succ] at hn ⊢
  --> hn : m.n = (chain m.ids.get 0 o * (ten (m.ids.get o) * chain m.ids.get (o + 1) n)).n
  --> ⊢ Up … ((-1) ^ m.sign * ((chain m.ids.get 0 o * (ten (m.ids.get o) * chain m.ids.get (o + 1) n)).links m.pairs).total)
  obtain ⟨M, P, v, w⟩ := exists_relabel (z := 64 - m.n) (local_chain _ _ _) (local_chain _ _ _) t b (by rw [← hn]; omega) (hn ▸ h)
  --> M : ℕ → ℕ;  P : PairingOn (alive (m.ids.get o % 16) (64 - m.n + m.ids.get o % 16)) M
  --> v : ((chain m.ids.get 0 o * (ten (m.ids.get o) * chain m.ids.get (o + 1) n)).links m.pairs).total = tied (alive (m.ids.get o % 16) (64 - m.n + m.ids.get o % 16)) M (rest (chain m.ids.get 0 o * chain m.ids.get (o + 1) n) (ten (m.ids.get o)) (64 - m.n + m.ids.get o % 16))
  --> w : ∀ j < 7, allLinks m.links (sheet j (64 - m.n + (chain m.ids.get 0 o).n) (m.ids.get o % 16) + 257 * (64 - m.n)) = ∑ a ∈ alive (m.ids.get o % 16) (64 - m.n + m.ids.get o % 16), share j a (M a)
  let g i := m.ids.get (skip o i)
  have u : chain m.ids.get 0 o * chain m.ids.get (o + 1) n = chain g 0 (o + n) := by
    rw [chain_add]; unfold chain; /-> ⊢ (List.map ten (List.map m.ids.get (List.range' 0 o))).prod * (List.map ten (List.map m.ids.get (List.range' (o + 1) n))).prod = (List.map ten (List.map g (List.range' 0 o))).prod * (List.map ten (List.map g (List.range' o n))).prod -/ congr 3 <;> apply List.ext_getElem <;> simp +contextual [g, skip, not_le.2, add_right_comm]
  have d := congrArg Ten.n u
  --> d : (chain m.ids.get 0 o * chain m.ids.get (o + 1) n).n = (chain g 0 (o + n)).n
  simp only [Ten.mul_n, ten_n] at hn d
  --> hn : m.n = (chain m.ids.get 0 o).n + (m.ids.get o % 16 + (chain m.ids.get (o + 1) n).n)
  --> d : (chain m.ids.get 0 o).n + (chain m.ids.get (o + 1) n).n = (chain g 0 (o + n)).n
  replace s (i) (l : i < o + n) : IsSize (g i % 16) := s _ (by unfold skip; /-> i : ℕ;  l : i < o + n  ⊢ (i + if o ≤ i then 1 else 0) < m.ids.len -/ split <;> omega)
  rw [v, u, Nat.mod_eq_of_lt (by omega), start]
  simp only [w 0 (by omega)]
  obtain z | ⟨n, z⟩ := (o + n).eq_zero_or_pos.imp_right Nat.exists_eq_add_one.2 <;> rw [z] at d s ⊢
  --> d : (chain m.ids.get 0 o).n + (chain m.ids.get (o + 1) n).n = (chain g 0 0).n
  --> s : ∀ i < 0, IsSize (g i % 16);  z : o + n = 0  ⊢ (long)
  · replace d : _ = 0 := d
    --> d : (chain m.ids.get 0 o).n + (chain m.ids.get (o + 1) n).n = 0  ⊢ (long)
    rw [if_pos (by omega)]; /-> ⊢ Up (final (address (m.ids.get o)) m.sign (∑ a ∈ alive (m.ids.get o % 16) (64 - m.n + m.ids.get o % 16), share 0 a (M a))) ((-1) ^ m.sign * tied (alive (m.ids.get o % 16) (64 - m.n + m.ids.get o % 16)) M (rest (chain g 0 0) (ten (m.ids.get o)) (64 - m.n + m.ids.get o % 16))) -/ exact P.final t (by omega)
  --> hn : m.n = (chain m.ids.get 0 o).n + (m.ids.get o % 16 + (chain m.ids.get (o + 1) n✝).n)
  --> e : m.ids.len = o + n✝ + 1
  --> v : ((chain m.ids.get 0 o * (ten (m.ids.get o) * chain m.ids.get (o + 1) n✝)).links m.pairs).total = tied … M (rest (chain m.ids.get 0 o * chain m.ids.get (o + 1) n✝) (ten (m.ids.get o)) (64 - m.n + m.ids.get o % 16))
  --> u : chain m.ids.get 0 o * chain m.ids.get (o + 1) n✝ = chain g 0 (o + n✝)
  --> s : ∀ i < n + 1, IsSize (g i % 16)
  --> d : (chain m.ids.get 0 o).n + (chain m.ids.get (o + 1) n✝).n = (chain g 0 (n + 1)).n
  --> z : o + n✝ = n + 1  ⊢ (long)
  rw [if_neg (by have := s 0 n.succ_pos; simp only [chain_succ, Ten.mul_n, ten_n] at d; omega), show ifEq o .. = g 0 by cases o <;> rfl]
  refine Holds.call (g := g) (fun _ => rfl) t (fun i _ => s i (by omega)) (by omega) (by omega) ⟨by omega, P, fun j l => ?_⟩
  --> j : ℕ;  l : 64 - m.n + m.ids.get o % 16 < 64 - 10 * j
  --> ⊢ Stores (alive (m.ids.get o % 16) (64 - m.n + m.ids.get o % 16)) M j ((live c (64 - m.n + m.ids.get o % 16) fun j => allLinks m.links (sheet (j + 1) (64 - m.n + (chain m.ids.get 0 o).n) (m.ids.get o % 16) + 257 * (64 - m.n))).get j)
  rw [get_live (by omega) l, w _ (by omega)]
  --> ⊢ Stores … M j (∑ a ∈ alive (m.ids.get o % 16) (64 - m.n + m.ids.get o % 16), share (j + 1) a (M a))
  exact stores_sum fun a m => by have := mem_alive.1 (P a m).1; omega

end Leaf
open Leaf

/-- At least `2 ^ 52 + 2 ^ 27 * value`, and typically 10 more. -/
def Net.upper (m : Net c) : ℕ :=
  if m.n = 0 ∧ m.ids.len = 0 then signed m.sign 0 0 (2 ^ 27) else
  let b := largest m.ids
  if b / 2 ^ 32 < 2 ^ 20 ∧ c ≤ 7 ∧ max 10 (64 - 10 * c) ≤ 64 - m.n + b % 2 ^ 32 % 16 then
    start m (b % 2 ^ 32) (b / 2 ^ 32 % 16) (255 - b / 2 ^ 32 / 16 % 256)
  else 2 ^ 64 - 1

@[code] theorem Net.upper_fn : Fn (@upper c) := ⟨⟩

def leaf (m : Net c) (_Ω w : ℕ) : Run := fun b => pure <|
  let U := m.upper
  sealed (if U = 2 ^ 64 - 1 then 0 else (8 * b + w * (2 ^ 52 - U) - w * (U - 2 ^ 52)) / 8)

variable [Fact Checks] {m : Net c} {u : Ten}

theorem Net.Rep.upper (h : m.Rep u 0) (f : m.Fits) (e : m.upper ≠ 2 ^ 64 - 1) : Up m.upper u.total := by
  obtain ⟨rfl, p⟩ := h.eq f
  --> h : m.Rep m.toTen 0
  --> p : Multiset.map Prod.fst m.pairs + Multiset.map Prod.snd m.pairs + 0 = Multiset.range m.toTen.n
  --> ⊢ Up m.upper m.toTen.total
  have t : m.toTen = (-1 : ℝ) ^ m.sign • (chain m.ids.get 0 m.ids.len).links m.pairs := by rw [chain, ← List.range_eq_range']; /-> ⊢ m.toTen = (-1) ^ m.sign • (List.map ten (List.map m.ids.get (List.range m.ids.len))).prod.links m.pairs -/ rfl
  have n : m.n = (chain m.ids.get 0 m.ids.len).n := (t ▸ h).n
  rw [add_zero, ← h.n] at p
  --> p : Multiset.map Prod.fst m.pairs + Multiset.map Prod.snd m.pairs = Multiset.range m.n
  rw [show m.toTen.total = (-1) ^ m.sign * ((chain m.ids.get 0 m.ids.len).links m.pairs).total from t ▸ (mul_sum ..).symm]
  --> ⊢ Up m.upper ((-1) ^ m.sign * ((chain m.ids.get 0 m.ids.len).links m.pairs).total)
  rw [Net.upper] at e ⊢
  --> e : (if m.n = 0 ∧ m.ids.len = 0 then signed m.sign 0 0 (2 ^ 27) else let b := largest m.ids; if b / 2 ^ 32 < 2 ^ 20 ∧ c ≤ 7 ∧ max 10 (64 - 10 * c) ≤ 64 - m.n + b % 2 ^ 32 % 16 then start m (b % 2 ^ 32) (b / 2 ^ 32 % 16) (255 - b / 2 ^ 32 / 16 % 256) else 2 ^ 64 - 1) ≠ 2 ^ 64 - 1
  --> ⊢ Up (if m.n = 0 ∧ m.ids.len = 0 then signed m.sign 0 0 (2 ^ 27) else let b := largest m.ids; if b / 2 ^ 32 < 2 ^ 20 ∧ c ≤ 7 ∧ max 10 (64 - 10 * c) ≤ 64 - m.n + b % 2 ^ 32 % 16 then start m (b % 2 ^ 32) (b / 2 ^ 32 % 16) (255 - b / 2 ^ 32 / 16 % 256) else 2 ^ 64 - 1) …
  by_cases z : m.ids.len = 0
  --> z : m.ids.len = 0
  · replace n : m.n = 0 := by rwa [z] at n
    replace p : m.pairs = 0 := by simpa [n] using p
    rw [if_pos ⟨n, z⟩]; apply Near.up; /-> ⊢ Near 0 0 (2 ^ 27) ((chain m.ids.get 0 m.ids.len).links m.pairs).total -/ norm_num [Near, z, p, chain, Ten.total]
  --> z : ¬m.ids.len = 0
  rw [if_neg (z ·.2)] at e ⊢
  --> e : (let b := largest m.ids; …) ≠ 2 ^ 64 - 1  ⊢ Up (let b := largest m.ids; …) …
  replace e := (ite_ne_right_iff.1 e).1
  --> e : largest m.ids / 2 ^ 32 < 2 ^ 20 ∧ c ≤ 7 ∧ max 10 (64 - 10 * c) ≤ 64 - m.n + largest m.ids % 2 ^ 32 % 16
  obtain ⟨s, i, l, a, b, d⟩ := largest_spec ⟨f.1, Nat.succ_le_succ e.2.1, z⟩ e.1
  --> s : ∀ i < m.ids.len, IsSize (m.ids.get i % 16);  i : ℕ;  l : i < m.ids.len
  --> a : largest m.ids % 2 ^ 32 = m.ids.get i;  b : largest m.ids / 2 ^ 32 % 16 = i
  --> d : 255 - largest m.ids / 2 ^ 32 / 16 % 256 = (chain m.ids.get 0 i).n % 256
  simp only [if_pos e]
  --> ⊢ Up (start m (largest m.ids % 2 ^ 32) (largest m.ids / 2 ^ 32 % 16) (255 - largest m.ids / 2 ^ 32 / 16 % 256)) …
  rw [a, b, d]; /-> ⊢ Up (start m (m.ids.get i) i ((chain m.ids.get 0 i).n % 256)) … -/ exact up_start f s l n p (a ▸ e.2)

attribute [irreducible] Net.upper

theorem Net.Rep.leaf (h : m.Rep u 0) (f : m.Fits) (Ω) : Walks (leaf m Ω) (2 ^ 24 * u.total) := by
  refine fun w b l => .pure ?_
  --> w b : ℕ;  l : ↑w * (2 ^ 24 * u.total) ≤ ↑b
  --> ⊢ ↑(have U := m.upper; sealed (if U = 2 ^ 64 - 1 then 0 else (8 * b + w * (2 ^ 52 - U) - w * (U - 2 ^ 52)) / 8)) ≤ ↑b - ↑w * (2 ^ 24 * u.total)
  rw [sealed_eq]; split; /-> h✝ : m.upper = 2 ^ 64 - 1  ⊢ ↑0 ≤ ↑b - ↑w * (2 ^ 24 * u.total) -/ simpa
  --> h✝ : ¬m.upper = 2 ^ 64 - 1
  --> ⊢ ↑((8 * b + w * (2 ^ 52 - m.upper) - w * (m.upper - 2 ^ 52)) / 8) ≤ ↑b - ↑w * (2 ^ 24 * u.total)
  have {Z U : ℕ} (h : Z + 2 ^ 27 * u.total ≤ U) : ((8 * b + w * (Z - U) - w * (U - Z)) / 8 : ℕ) ≤ b - w * (2 ^ 24 * u.total) := by
    have e : (w * ((Z - U : ℕ) + U) : ℝ) = w * ((U - Z : ℕ) + Z) := by norm_cast; congr 1; /-> ⊢ Z - U + U = U - Z + Z -/ omega
    grw [Nat.cast_div_le, cast_tsub_le (x := w * (2 ^ 27 * u.total + (Z - U : ℕ)))] <;> push_cast <;>
      linarith only [mul_le_mul_of_nonneg_left h w.cast_nonneg, l, e]
  exact this (by rw [Nat.cast_pow, Nat.cast_two]; /-> ⊢ 2 ^ 52 + 2 ^ 27 * u.total ≤ ↑m.upper -/ exact h.upper f ‹_›)

attribute [irreducible] leaf

end
end MC
end

section -- Tab.Code
/-! Rules that make the extracted program and its proof smaller. -/

noncomputable section
namespace MC.Leaf
open Finset Ex Tab

@[code] theorem getD_zero {α : Type} (a d : α) (l) : (a :: l).getD 0 d = a := rfl

@[code] theorem getD_succ {α : Type} (a d : α) (l n) : (a :: l).getD (litSucc n) d = l.getD n d := rfl

@[code] theorem legs_fn : Fn legs := ⟨⟩

@[code] theorem less_code (a b) : less a b = (4294967296 + a - b) % 4294967296 := sealed_eq _

@[code] theorem quickIns_cons (a b l) : quickIns a (b :: l) = min a b :: quickIns ((4294967296 + (a + b) - min a b) % 4294967296) l := by
  rw [quickIns, less_code]

@[code] theorem lines_succ (o c k) : lines o c (litSucc k) = line o (c k) :: lines o c k := rfl

@[code] theorem gaps_cons (d l) : gaps (d :: l) = gap l.length d + gaps l := rfl

attribute [code] List.foldr_cons List.map_cons List.length_cons

@[code] theorem strides_code (e) : strides e =
    if e % 2 = e / 2 / 4 % 2 then if e / 2 % 2 = 0 then 2 ^ 32 + 1 else 2 ^ 32 - 1 else if e / 2 / 2 % 2 = 0 then 2 ^ 32 + 272 else 2 ^ 32 - 272 := by
  rw [strides, Dimer.turn, show (e % 2 : ℤ) = (e % 2 : ℕ) from rfl]
  have h (x : ℕ) := x.mod_lt two_pos
  --> h : ∀ (x : ℕ), x % 2 < 2  ⊢ (long)
  have a := h e; have b := h (e / 2); have c := h (e / 2 / 2); have d := h (e / 2 / 4)
  --> a : e % 2 < 2;  b : e / 2 % 2 < 2;  c : e / 2 / 2 % 2 < 2;  d : e / 2 / 4 % 2 < 2  ⊢ (long)
  generalize e % 2 = x, e / 2 % 2 = y, e / 2 / 2 % 2 = z, e / 2 / 4 % 2 = w at *
  --> x y z w : ℕ;  a : x < 2;  b : y < 2;  c : z < 2;  d : w < 2
  --> ⊢ (lin (if y = 0 then (if w = 0 then (1 - ↑x, ↑x) else (1 - ↑x, ↑x).swap).1 else -(if w = 0 then (1 - ↑x, ↑x) else (1 - ↑x, ↑x).swap).1, if z = 0 then (if w = 0 then (1 - ↑x, ↑x) else (1 - ↑x, ↑x).swap).2 else -(if w = 0 then (1 - ↑x, ↑x) else (1 - ↑x, ↑x).swap).2) + 2 ^ 32).toNat = if x = w then if y = 0 then 2 ^ 32 + 1 else 2 ^ 32 - 1 else if z = 0 then 2 ^ 32 + 272 else 2 ^ 32 - 272
  revert x; revert y; revert z; revert w; /-> ⊢ ∀ w < 2, ∀ z < 2, ∀ y < 2, ∀ x < 2, … -/ decide +kernel

/-- `eab` adds up the pairings that join `a` and `b`. -/
@[code] theorem six_code (g) : six g =
    let e01 := g 8 + g 11 + g 14; let e02 := g 5 + g 10 + g 13; let e03 := g 4 + g 7 + g 12; let e04 := g 3 + g 6 + g 9
    let e05 := g 0 + g 1 + g 2; let e12 := g 2 + g 9 + g 12; let e13 := g 1 + g 6 + g 13; let e14 := g 0 + g 7 + g 10
    let e15 := g 3 + g 4 + g 5; let e23 := g 0 + g 3 + g 14; let e24 := g 1 + g 4 + g 11; let e25 := g 6 + g 7 + g 8
    let e34 := g 2 + g 5 + g 8; let e35 := g 9 + g 10 + g 11; let e45 := g 12 + g 13 + g 14
    let S := e05 + e15 + e25 + e35 + e45
    fun q => if q < 15 then 3 * (S + 2 *
      if q = 0 then g 0 + e05 + e14 + e23 else if q = 1 then g 1 + e05 + e13 + e24 else if q = 2 then g 2 + e05 + e12 + e34 else
      if q = 3 then g 3 + e04 + e15 + e23 else if q = 4 then g 4 + e03 + e15 + e24 else if q = 5 then g 5 + e02 + e15 + e34 else
      if q = 6 then g 6 + e04 + e13 + e25 else if q = 7 then g 7 + e03 + e14 + e25 else if q = 8 then g 8 + e01 + e25 + e34 else
      if q = 9 then g 9 + e04 + e12 + e35 else if q = 10 then g 10 + e02 + e14 + e35 else if q = 11 then g 11 + e01 + e24 + e35 else
      if q = 12 then g 12 + e03 + e12 + e45 else if q = 13 then g 13 + e02 + e13 + e45 else g 14 + e01 + e23 + e45) else 0 := by
  ext q; dsimp only [six]; rw [switch_eq]
  --> q : ℕ  ⊢ (long)
  by_cases h : q < 15; swap; /-> h : ¬q < 15  ⊢ (long) -/ rw [if_neg h, if_neg h]
  --> h : q < 15  ⊢ (long)
  interval_cases q <;> simp only [spread, sumU, foldU, Words.ofFn, Words.lazy, Words.get, four, joinLit, lane, np, Nat.reduceMul, Nat.reduceAdd, Nat.reduceDiv,
    Nat.reduceMod, Nat.reducePow, Nat.reduceLT, Nat.reduceEqDiff, ↓reduceIte] <;> simp +arith only

@[code] theorem recoded_code (k m n code) : recoded k m n code = recode k m n code := rfl

/-! Each recursive function takes Lean a second, and more if many arguments vary. -/

@[code] theorem npTab_prod (k) : npTab k = (1 - k % 2) * ∏ i ∈ range (k / 2), (2 * i + 1) := by
  unfold npTab
  --> ⊢ np k = (1 - k % 2) * ∏ i ∈ range (k / 2), (2 * i + 1)
  fun_induction np with
  | case3 k ih =>
    --> ih : np k = (1 - k % 2) * ∏ i ∈ range (k / 2), (2 * i + 1)
    --> ⊢ (k + 1) * np k = (1 - k.succ.succ % 2) * ∏ i ∈ range (k.succ.succ / 2), (2 * i + 1)
    rw [ih, Nat.add_mod_right k 2, show k.succ.succ / 2 = _ from Nat.add_div_right k two_pos, prod_range_succ, Nat.mul_div_self_eq_mod_sub_self]
    --> ⊢ (k + 1) * ((1 - k % 2) * ∏ i ∈ range (k / 2), (2 * i + 1)) = (1 - k % 2) * ((∏ x ∈ range (k / 2), (2 * x + 1)) * (k - k % 2 + 1))
    obtain e | e := k.mod_two_eq_zero_or_one <;> simp [e, mul_comm]
  | _ => rfl

@[code] theorem biasAt_code (L k B) : biasAt L k B =
    if L = 0 then B else if L < 100 then B * (k + 1) else B * ∏ i ∈ range (if L < 100 ^ 5 then 5 else L), if 100 ^ i ≤ L then k + 1 else 1 := by
  have {n} (h : L < 100 ^ n) : biasAt L k B = B * ∏ i ∈ range n, if 100 ^ i ≤ L then k + 1 else 1 := by
    induction n generalizing L with rw [biasAt]
    --> h : L < 100 ^ 0
    --> ⊢ (if L / 100 < L then biasAt (L / 100) k B * (k + 1) else B) = B * ∏ i ∈ range 0, if 100 ^ i ≤ L then k + 1 else 1
    | zero => simp [Nat.lt_one_iff.1 h]
    | succ n ih =>
      --> ih : ∀ L < 100 ^ n, biasAt L k B = B * ∏ i ∈ range n, if 100 ^ i ≤ L then k + 1 else 1
      --> h : L < 100 ^ (n + 1)
      --> ⊢ (if L / 100 < L then biasAt (L / 100) k B * (k + 1) else B) = B * ∏ i ∈ range (n + 1), if 100 ^ i ≤ L then k + 1 else 1
      obtain rfl | p := L.eq_zero_or_pos; /-> h : 0 < 100 ^ (n + 1)  ⊢ (if 0 / 100 < 0 then biasAt (0 / 100) k B * (k + 1) else B) = B * ∏ i ∈ range (n + 1), if 100 ^ i ≤ 0 then k + 1 else 1 -/ simp
      --> p : L > 0
      rw [if_pos (Nat.div_lt_self p (by decide)), ih _ (Nat.div_lt_of_lt_mul (pow_succ' 100 n ▸ h)), prod_range_succ', if_pos (c := 100 ^ 0 ≤ L) p, mul_assoc]
      --> ⊢ B * ((∏ i ∈ range n, if 100 ^ i ≤ L / 100 then k + 1 else 1) * (k + 1)) = B * ((∏ k_1 ∈ range n, if 100 ^ (k_1 + 1) ≤ L then k + 1 else 1) * (k + 1))
      simp [Nat.le_div_iff_mul_le, pow_succ]
  split_ifs with a b c
  --> a : L = 0  ⊢ biasAt L k B = B
  exacts [by simpa using @this 0 (by omega), by simpa [Nat.one_le_iff_ne_zero, a] using @this 1 b, this c, this (Nat.lt_pow_self (by decide))]

instance {c} : Code (Job c) (ℕ × ℕ × Words (c + 1) × Words c × ℕ × ℕ) where
  enc s := (s.D, s.top, s.ids, s.W, pack (2 ^ 32) s.id s.code, pack 4096 (pack 128 s.pos s.t) s.σ)
  dec e := let a := e.2.2.2.2; ⟨e.1, high (2 ^ 32) a.1, high 4096 a.2, low (2 ^ 32) a.1, e.2.1, high 128 (low 4096 a.2), low 128 (low 4096 a.2), e.2.2.1, e.2.2.2.1⟩
  dec_enc s := by simp only [low_pack, high_pack]

def supOf (n : ℕ) (f : ℕ → ℕ) : ℕ :=
  let top := memo n fun i => 1 - ∑ j ∈ range n, (f j - f i)
  (∑ i ∈ range n, top i * f i) / ∑ i ∈ range n, top i

theorem supOf_eq (n f) : supOf n f = (range n).sup f := by
  obtain rfl | p := eq_or_ne n 0; /-> ⊢ supOf 0 f = (range 0).sup f -/ simp [supOf]
  --> p : n ≠ 0
  obtain ⟨k, m, e⟩ := exists_mem_eq_sup _ (nonempty_range_iff.2 p) f
  --> k : ℕ;  m : k ∈ range n;  e : (range n).sup f = f k
  have l (i) (m : i ∈ range n) : f i ≤ f k := e ▸ le_sup m
  simp only [supOf, memo_eq, e]
  --> ⊢ (∑ i ∈ range n, (1 - ∑ j ∈ range n, (f j - f i)) * f i) / ∑ i ∈ range n, (1 - ∑ j ∈ range n, (f j - f i)) = f k
  refine Nat.div_eq_of_eq_mul_right (sum_pos' (by simp) ⟨k, m, by simpa [Nat.sub_eq_zero_iff_le] using l⟩) ((sum_congr rfl fun i r => ?_).trans (sum_mul ..).symm)
  --> i : ℕ;  r : i ∈ range n
  --> ⊢ (1 - ∑ j ∈ range n, (f j - f i)) * f i = (1 - ∑ j ∈ range n, (f j - f i)) * f k
  have := single_le_sum_of_canonicallyOrdered (f := (f · - f i)) m; have := l i r
  --> this✝ : f k - f i ≤ ∑ j ∈ range n, (f j - f i);  this : f i ≤ f k
  exact mul_eq_mul_left_iff.2 (by omega)

@[code] theorem largest_code {c} (v : Vec 32 c) : largest v = let n := min v.len (2 * c)
    if n ≤ 6 then (foldUpTo 6 n (fun s i => (max (survey i (v.get i) s.2) s.1, s.2 + v.get i % 16)) (0, 0)).1 else
    let g := memo n v.get; supOf n (memo n fun i => survey i (g i) (∑ j ∈ range i, g j % 16)) := by
  simp only [largest, foldUpTo_eq, memo_eq, supOf_eq]
  --> ⊢ (List.foldl … (0, 0) (List.range (min v.len (2 * c)))).1 = if min v.len (2 * c) ≤ 6 then (List.foldl (fun s i => (max (survey i (v.get i) s.2) s.1, s.2 + v.get i % 16)) (0, 0) (List.range (min (min v.len (2 * c)) 6))).1 else (range (min v.len (2 * c))).sup fun i => survey i (v.get i) (∑ j ∈ range i, v.get j % 16)
  split; /-> h✝ : min v.len (2 * c) ≤ 6  ⊢ (List.foldl (fun s i => (max (survey i (v.get i) s.2) s.1, s.2 + v.get i % 16)) (0, 0) (List.range (min v.len (2 * c)))).1 = (List.foldl (fun s i => (max (survey i (v.get i) s.2) s.1, s.2 + v.get i % 16)) (0, 0) (List.range (min (min v.len (2 * c)) 6))).1 -/ rw [min_eq_left ‹_ ≤ 6›]
  --> h✝ : ¬min v.len (2 * c) ≤ 6
  --> ⊢ (List.foldl (fun s i => (max (survey i (v.get i) s.2) s.1, s.2 + v.get i % 16)) (0, 0) (List.range (min v.len (2 * c)))).1 = (range (min v.len (2 * c))).sup fun i => survey i (v.get i) (∑ j ∈ range i, v.get j % 16)
  generalize min v.len _ = n, survey = f
  --> n : ℕ;  f : ℕ → ℕ → ℕ → ℕ
  --> ⊢ (List.foldl (fun s i => (max (f i (v.get i) s.2) s.1, s.2 + v.get i % 16)) (0, 0) (List.range n)).1 = (range n).sup fun i => f i (v.get i) (∑ j ∈ range i, v.get j % 16)
  refine congrArg Prod.fst (a₂ := ((range n).sup _, ∑ j ∈ range n, v.get j % 16)) ?_
  --> ⊢ List.foldl … (0, 0) (List.range n) = (…, ∑ j ∈ range n, v.get j % 16)
  induction n with | zero => rfl | succ n ih => rw [List.range_succ, List.foldl_append, ih, sum_range_succ, range_add_one, sup_insert]; /-> ih : List.foldl (fun s i => (max (f i (v.get i) s.2) s.1, s.2 + v.get i % 16)) (0, 0) (List.range n) = ((range n).sup fun i => f i (v.get i) (∑ j ∈ range i, v.get j % 16), ∑ j ∈ range n, v.get j % 16)  ⊢ List.foldl … … [n] = (max (f n (v.get n) (∑ j ∈ range n, v.get j % 16)) ((range n).sup fun i => f i (v.get i) (∑ j ∈ range i, v.get j % 16)), ∑ x ∈ range n, v.get x % 16 + v.get n % 16) -/ rfl

end MC.Leaf
end
end

section -- Term.Grid
/-! Quadruples, and lists of boxes of them. -/

namespace MC.Term
open Ex Finset
noncomputable section

def quad {α : Type} (a b c d : α) (i : ℕ) : α := if i = 0 then a else if i = 1 then b else if i = 2 then c else d

open Classical in
def grid (s : ℕ → Finset ℕ) : Finset (ℕ → ℕ) := (s 0 ×ˢ s 1 ×ˢ s 2 ×ˢ s 3).image fun p => quad p.1 p.2.1 p.2.2.1 p.2.2.2

/-- Tabulates `f o i` for `o < n` and `i < m`. -/
@[irreducible] def rows (n m : ℕ) (f : ℕ → ℕ → ℕ) (o i : ℕ) : ℕ :=
  sealed <| topTab (m * n) (fun e => f (e / m) (e % m)) (m * assume (o < 2 ^ 32) o + i)

@[simp] theorem rows_eq {n m f o i} (h : i < m) : rows n m f o i = f o i := by
  simp [rows, topTab, Nat.mul_add_div h.pos, Nat.div_eq_of_lt h, Nat.mod_eq_of_lt h]

def digits (n : ℕ → ℕ) (r : ℕ) : ℕ → ℕ := quad (r / n 3 / n 2 / n 1) (r / n 3 / n 2 % n 1) (r / n 3 % n 2) (r % n 3)

/-- Numbers the owners `o < n` with digits `a i < radix o i`. -/
structure Grid where
  (guide n : ℕ)
  radix : ℕ → ℕ → ℕ

namespace Grid
variable (g : Grid)

def list : Ragged := sealed <| ragged (few := true) g.guide g.n fun o => g.radix o 0 * g.radix o 1 * g.radix o 2 * g.radix o 3

def len : ℕ := g.list.start g.n

def owner (p : ℕ) : ℕ := g.list.owner p

def digit (p : ℕ) : ℕ → ℕ := let o := g.owner p; digits (g.radix o) (p - g.list.start o)

@[code] theorem len_fn : Fn g.len := ⟨⟩

end Grid

/-- Numbers the set bits of `n` words. -/
structure Bits where
  (n guide : ℕ)
  word : ℕ → ℕ

namespace Bits
variable (B : Bits)

def urn : Urn := ⟨B.n, max 1 B.guide, fun i => popcount (B.word i)⟩

def len : ℕ := B.urn.cum B.n

@[code] theorem len_fn : Fn B.len := ⟨⟩

def bit (n : ℕ) : ℕ := let i := B.urn.draw n; nthBit (B.word i) (n - B.urn.cum i)

end Bits

variable {α M : Type} [AddCommMonoid M] {s S : ℕ → Finset ℕ} {e n : ℕ → ℕ}

@[simp] theorem quad_eq (a b c d : α) : quad a b c d 0 = a ∧ quad a b c d 1 = b ∧ quad a b c d 2 = c ∧ quad a b c d 3 = d := ⟨rfl, rfl, rfl, rfl⟩

theorem all_four {P : ℕ → Prop} : (∀ i < 4, P i) ↔ P 0 ∧ P 1 ∧ P 2 ∧ P 3 := by simp only [Nat.forall_lt_succ_left]; simp

theorem mem_grid : e ∈ grid s ↔ quad (e 0) (e 1) (e 2) (e 3) = e ∧ ∀ i < 4, e i ∈ s i := by
  simp only [grid, mem_image, mem_product, all_four]
  --> ⊢ (∃ a, (a.1 ∈ s 0 ∧ a.2.1 ∈ s 1 ∧ a.2.2.1 ∈ s 2 ∧ a.2.2.2 ∈ s 3) ∧ quad a.1 a.2.1 a.2.2.1 a.2.2.2 = e) ↔ quad (e 0) (e 1) (e 2) (e 3) = e ∧ e 0 ∈ s 0 ∧ e 1 ∈ s 1 ∧ e 2 ∈ s 2 ∧ e 3 ∈ s 3
  exact ⟨by rintro ⟨p, h, rfl⟩; exact ⟨rfl, h⟩, fun h => ⟨(_, _, _, _), h.2, h.1⟩⟩

theorem grid_congr (h : ∀ i < 4, s i = S i) : grid s = grid S := by simp [grid, h]

theorem sum_grid (f : (ℕ → ℕ) → M) : ∑ e ∈ grid s, f e = ∑ a ∈ s 0, ∑ b ∈ s 1, ∑ c ∈ s 2, ∑ d ∈ s 3, f (quad a b c d) := by
  classical
  rw [grid, sum_image fun _ _ _ _ h => congrArg (fun e => (e 0, e 1, e 2, e 3)) h]; /-> ⊢ ∑ x ∈ s 0 ×ˢ s 1 ×ˢ s 2 ×ˢ s 3, f (quad x.1 x.2.1 x.2.2.1 x.2.2.2) = … -/ simp only [sum_product]

theorem sum_div_mod (m k) (f : ℕ → ℕ → M) : ∑ r ∈ range (m * k), f (r / k) (r % k) = ∑ a ∈ range m, ∑ b ∈ range k, f a b := by
  simp only [sum_range]; exact (finProdFinEquiv.symm.sum_comp fun p => f p.1 p.2).trans (Fintype.sum_prod_type _)

theorem Grid.sum (g : Grid) (F : ℕ → (ℕ → ℕ) → M) :
    ∑ p ∈ range g.len, F (g.owner p) (g.digit p) = ∑ o ∈ range g.n, ∑ a ∈ grid fun i => range (g.radix o i), F o a := by
  simp only [len, owner, digit, list, sealed_eq]
  refine (ragged_sum (fun o r => F o (digits (g.radix o) r)) le_rfl).trans (sum_congr rfl fun o _ => ?_)
  --> o : ℕ;  x✝ : o ∈ range g.n
  --> ⊢ ∑ j ∈ range (g.radix o 0 * g.radix o 1 * g.radix o 2 * g.radix o 3), F o (digits (g.radix o) j) = …
  rw [sum_grid, ← sum_div_mod, ← sum_div_mod, ← sum_div_mod]; /-> ⊢ … = ∑ r ∈ range (g.radix o 0 * g.radix o 1 * g.radix o 2 * g.radix o 3), F o (quad (r / g.radix o 3 / g.radix o 2 / g.radix o 1) (r / g.radix o 3 / g.radix o 2 % g.radix o 1) (r / g.radix o 3 % g.radix o 2) (r % g.radix o 3)) -/ rfl

theorem Grid.slice {g : Grid} {o} (h : o < g.n) : let I := Ico (g.list.start o) (g.list.start (o + 1)); g.list.start (o + 1) ≤ g.len ∧ (∀ p ∈ I, g.owner p = o) ∧
    ∀ F : _ → ℝ, ∑ p ∈ I, F (digits (g.radix o) (p - g.list.start o)) = ∑ a ∈ grid fun i => range (g.radix o i), F a := by
  simp only [len, owner, list, sealed_eq, ragged_start]
  refine ⟨sum_le_sum_of_subset (range_mono h), fun p m => ?_, fun F => ?_⟩
  --> p : ℕ
  --> m : p ∈ Ico (∑ o ∈ range o, g.radix o 0 * g.radix o 1 * g.radix o 2 * g.radix o 3) (∑ o ∈ range (o + 1), g.radix o 0 * g.radix o 1 * g.radix o 2 * g.radix o 3)
  --> ⊢ (ragged g.guide g.n (fun o => g.radix o 0 * g.radix o 1 * g.radix o 2 * g.radix o 3) true).owner p = o
  · obtain ⟨j, rfl⟩ := (mem_Ico.1 m).1.dest
    --> j : ℕ
    --> m : ∑ o ∈ range o, … + j ∈ Ico (∑ o ∈ range o, …) (∑ o ∈ range (o + 1), g.radix o 0 * g.radix o 1 * g.radix o 2 * g.radix o 3)
    --> ⊢ … (∑ o ∈ range o, g.radix o 0 * g.radix o 1 * g.radix o 2 * g.radix o 3 + j) = o
    exact ragged_owner h (by simpa [sum_range_succ] using m)
  --> F : (ℕ → ℕ) → ℝ
  --> ⊢ ∑ x ∈ Ico (∑ o ∈ range o, g.radix o 0 * g.radix o 1 * g.radix o 2 * g.radix o 3) (∑ o ∈ range (o + 1), g.radix o 0 * g.radix o 1 * g.radix o 2 * g.radix o 3), F (digits (g.radix o) (x - ∑ o ∈ range o, g.radix o 0 * g.radix o 1 * g.radix o 2 * g.radix o 3)) = …
  · simp only [sum_Ico_eq_sum_range, sum_range_succ, Nat.add_sub_cancel_left]
    --> ⊢ ∑ x ∈ range (… * g.radix o 3), F (digits (g.radix o) x) = …
    rw [sum_grid, ← sum_div_mod, ← sum_div_mod, ← sum_div_mod]; /-> ⊢ … = ∑ r ∈ range (g.radix o 0 * g.radix o 1 * g.radix o 2 * g.radix o 3), F (quad (r / g.radix o 3 / g.radix o 2 / g.radix o 1) (r / g.radix o 3 / g.radix o 2 % g.radix o 1) (r / g.radix o 3 % g.radix o 2) (r % g.radix o 3)) -/ rfl

theorem Grid.mem {g : Grid} {p} (h : p < g.len) : g.owner p < g.n ∧ ∀ i < 4, g.digit p i < g.radix (g.owner p) i := by
  classical
  have := (g.sum fun o a => if o < g.n ∧ ∀ i < 4, a i < g.radix o i then 0 else 1).trans (c := 0) (by simp +contextual [mem_grid])
  --> this : (∑ p ∈ range g.len, if g.owner p < g.n ∧ ∀ i < 4, g.digit p i < g.radix (g.owner p) i then 0 else 1) = 0
  simpa using sum_eq_zero_iff.1 this p (mem_range.2 h)

theorem filtered_mem {F m p k} (e : F = sealed (filtered m p)) (h : k < F.len) : F.get k < m ∧ p (F.get k) := by
  rw [sealed_eq] at e; subst e
  --> h : k < (filtered m p).len  ⊢ (filtered m p).get k < m ∧ p ((filtered m p).get k) = true
  rw [← List.mem_range, ← List.mem_filter, ← filtered_list]; /-> ⊢ (filtered m p).get k ∈ (filtered m p).toList -/ exact List.mem_map_of_mem (List.mem_range.2 h)

theorem all_of_sum {s : Finset α} {P : α → Prop} [DecidablePred P] (h : (∑ a ∈ s, if P a then 0 else 1) = 0) : ∀ a ∈ s, P a := by simpa using h

theorem sum_twice (a b) (f : ℕ → M) : ∑ e ∈ Ico (2 * a) (2 * b), f e = ∑ n ∈ Ico a b, (f (2 * n) + f (2 * n + 1)) := by
  simpa [Urn.cum_eq, mul_comm, sum_range_succ] using Urn.sum_cum ⟨0, 0, fun _ => 2⟩ a b f

theorem testBit_sum {m r} (h : ∀ i, e i ≤ 1) : (∑ i ∈ range m, e i * pow2 i).testBit r ↔ r < m ∧ e r ≠ 0 := by
  have := @lane_ofLanes 1 r m e (by grind)
  --> this : lane 1 (ofLanes 1 m e) r = if r < m then e r else 0
  simp [lane, ofLanes] at this; simp [Nat.testBit_eq_decide_div_mod_eq, this]; /-> this : (∑ l ∈ range m, e l * 2 ^ l) / 2 ^ r % 2 = if r < m then e r else 0  ⊢ (if r < m then e r else 0) = 1 ↔ r < m ∧ ¬e r = 0 -/ grind

instance (B : Bits) : NeZero B.urn.cell := ⟨by simp [Bits.urn]⟩

theorem Bits.sum (B : Bits) {b} (h : b ≤ B.n) (a) (g : ℕ → ℕ → M) : ∑ n ∈ Ico (B.urn.cum a) (B.urn.cum b), g (B.urn.draw n) (B.bit n) =
    ∑ i ∈ Ico a b, ∑ r ∈ range 64, if (B.word i).testBit r then g i r else 0 := (Urn.sum_cum ..).trans <| sum_congr rfl fun i m => by
  --> ⊢ ∑ v ∈ range (B.urn.w i), g (B.urn.draw (B.urn.cum i + v)) (B.bit (B.urn.cum i + v)) = ∑ r ∈ range 64, if (B.word i).testBit r = true then g i r else 0
  simp +contextual only [bit, B.urn.draw_eq ((mem_Ico.1 m).2.trans_le h), ← mem_range, Nat.add_sub_cancel_left]
  --> ⊢ ∑ x ∈ range (B.urn.w i), g i (nthBit (B.word i) x) = …
  simp only [urn, popcount]; generalize l : 64 = n; replace l := l.ge
  --> n : ℕ;  l : n ≤ 64
  --> ⊢ ∑ x ∈ range (Nat.count (fun x => (B.word i).testBit x = true) n), g i (nthBit (B.word i) x) = ∑ r ∈ range n, …
  induction n with
  --> l : 0 ≤ 64  ⊢ ∑ x ∈ range (Nat.count … 0), g i (nthBit (B.word i) x) = ∑ r ∈ range 0, …
  | zero => rfl
  --> ih : n ≤ 64 → ∑ x ∈ range (Nat.count (fun x => (B.word i).testBit x = true) n), g i (nthBit (B.word i) x) = ∑ r ∈ range n, if (B.word i).testBit r = true then g i r else 0
  --> l : n + 1 ≤ 64
  --> ⊢ ∑ x ∈ range (Nat.count … (n + 1)), g i (nthBit (B.word i) x) = ∑ r ∈ range (n + 1), …
  | succ n ih => rw [sum_range_succ, Nat.count_succ, ← ih (by omega)]; /-> ⊢ ∑ x ∈ range (Nat.count … n + if (B.word i).testBit n = true then 1 else 0), g i (nthBit (B.word i) x) = ∑ x ∈ range (Nat.count (fun x => (B.word i).testBit x = true) n), g i (nthBit (B.word i) x) + if (B.word i).testBit n = true then g i n else 0 -/ split <;> simp [sum_range_succ, nthBit_count l, *]

def Tiles [DecidableEq α] (I : Finset α) (s : α → Finset α) (S : Finset α) : Prop := ∀ e (m : ℕ), ∑ a ∈ I, (if e ∈ s a then m else 0) = if e ∈ S then m else 0

theorem Tiles.sum [DecidableEq α] {I s} {S : Finset α} (h : Tiles I s S) (f : α → M) : ∑ a ∈ I, ∑ e ∈ s a, f e = ∑ e ∈ S, f e := by
  have : S.1 = I.1.bind fun a => (s a).1 := by ext e; simp only [Multiset.count_bind, Multiset.count_eq_of_nodup (nodup _)]; /-> e : α  ⊢ (if e ∈ S.val then 1 else 0) = (Multiset.map (fun x => if e ∈ (s x).val then 1 else 0) I.val).sum -/ exact (h e 1).symm
  simp only [Finset.sum, this, Multiset.map_bind, Multiset.sum_bind]

theorem tiles_Ico (h : Monotone e) (m) : Tiles (range m) (fun a => Ico (e a) (e (a + 1))) (Ico (e 0) (e m)) := fun x _ => by
  --> ⊢ (∑ a ∈ range m, if x ∈ (fun a => Ico (e a) (e (a + 1))) a then x✝ else 0) = if x ∈ Ico (e 0) (e m) then x✝ else 0
  induction m with
  --> ⊢ (∑ a ∈ range 0, …) = if x ∈ Ico (e 0) (e 0) then x✝ else 0
  | zero => simp
  --> ih : (∑ a ∈ range m, if x ∈ (fun a => Ico (e a) (e (a + 1))) a then x✝ else 0) = if x ∈ Ico (e 0) (e m) then x✝ else 0
  --> ⊢ (∑ a ∈ range (m + 1), …) = if x ∈ Ico (e 0) (e (m + 1)) then x✝ else 0
  | succ m ih => rw [sum_range_succ, ih]; have := h m.zero_le; have := h m.le_succ; /-> this✝ : e 0 ≤ e m;  this : e m ≤ e m.succ  ⊢ ((if x ∈ Ico (e 0) (e m) then x✝ else 0) + if x ∈ (fun a => Ico (e a) (e (a + 1))) m then x✝ else 0) = … -/ grind

open Classical in
theorem tiles_grid {σ : ℕ → ℕ → ℕ → Finset ℕ} (h : ∀ i < 4, ∀ k, Tiles (s i) (σ i k) (S i)) :
    Tiles (grid s) (fun a => grid fun i => σ i (∑ l ∈ range i, a l) (a i)) (grid S) := fun e m => by
  --> ⊢ (∑ a ∈ grid s, if e ∈ (fun a => grid fun i => σ i (∑ l ∈ range i, a l) (a i)) a then m else 0) = if e ∈ grid S then m else 0
  simp only [all_four, Tiles] at h
  --> h : (∀ (k e m : ℕ), (∑ a ∈ s 0, if e ∈ σ 0 k a then m else 0) = if e ∈ S 0 then m else 0) ∧ (∀ (k e m : ℕ), (∑ a ∈ s 1, if e ∈ σ 1 k a then m else 0) = if e ∈ S 1 then m else 0) ∧ (∀ (k e m : ℕ), (∑ a ∈ s 2, if e ∈ σ 2 k a then m else 0) = if e ∈ S 2 then m else 0) ∧ ∀ (k e m : ℕ), (∑ a ∈ s 3, if e ∈ σ 3 k a then m else 0) = if e ∈ S 3 then m else 0
  simp only [sum_grid, mem_grid, all_four, ite_and, sum_range_succ, sum_range_zero, quad_eq, sum_ite_irrel, sum_const_zero, h]

attribute [irreducible] grid Grid.list Grid.len Grid.owner Grid.digit

open Lean Meta in
def evalLit : Simp.DSimproc := fun e => do
  if e.hasFVar then return .continue
  let some n := (← withTransparency .all (reduce e)).rawNatLit? | return .continue
  return .done (mkNatLit n)

end
end MC.Term
end

section -- Term.Lanes
/-! Lists of sites as two words, one for each coordinate, with 5 bits for each site. -/

namespace MC.Term
open Ex Finset
noncomputable section

def upTo (N n : ℕ) (f : ℕ → ℕ) : ℕ := ofLanes 5 N fun j => if j < n then f j else 0

def peek (w r : ℕ) : ℕ := w / pow2 (5 * r) % 32

/-- Removes lane `r`. Lane 0 takes its place. -/
def pop (w r : ℕ) : ℕ := (w - peek w r * pow2 (5 * r) + w % 32 * pow2 (5 * r)) / 32

def hole (r j : ℕ) : ℕ := if j + 1 = r then 0 else j + 1

def evens (x y : ℕ) : ℕ := field 10 0 5 x + field 10 0 5 y * 22

def differ (w c : ℕ) : ℕ := atLeast 10 1 (field 10 0 9 (w % 2 ^ (10 * 6) + splat 10 (512 - c % 512)))

@[code] def against (e o x y : ℕ) : ℕ := let c := x % 32 + y % 32 * 22; differ e c + differ o c

@[code] def unequal (x y x' y' n : ℕ) : ℕ := inlined <|
  let e := evens x y; let o := evens (x / 2 ^ (5 * 1)) (y / 2 ^ (5 * 1))
  sumUpTo 12 n fun l => against e o (x' / 2 ^ (5 * l)) (y' / 2 ^ (5 * l))

/-- The number of times that the first `n` sites of `x' y'` occur in `x y`. -/
def meets (x y x' y' n : ℕ) : ℕ := 12 * n - unequal x y x' y' n % 1023

/-- The word that starts at lane `p`, after `v` is moved up by `n` lanes. -/
@[macro_inline] def window (p v n : ℕ) : ℕ := if p + 12 ≤ n ∨ n + 9 ≤ p then 0 else v / pow2 (5 * (p - n)) % pow2 (5 * (12 - (n - p))) * pow2 (5 * (n - p))

/-- The first 4 lanes of `w`, with `b` bits each. -/
def widen (b w : ℕ) : ℕ := let x := w % 1024 + 4 ^ b * (w / 1024 % 1024); field (2 * b) 0 5 x + 2 ^ b * field (2 * b) 5 5 x

variable {a b c k l m n p r v w x y x' y' N : ℕ} {f g f' g' : ℕ → ℕ}

theorem upTo_eq (h : n ≤ N) : upTo N n f = ofLanes 5 n f := by
  simp only [upTo, ofLanes, sumU_eq, ite_mul, zero_mul, ← sum_filter]; congr 2; /-> ⊢ {a ∈ range N | a < n} = range n -/ grind

theorem ofLanes_eq : ofLanes b n f = ∑ l ∈ range n, f l * 2 ^ (b * l) := by simp [ofLanes]

theorem ofLanes_congr {g} (h : ∀ l < n, f l = g l) : ofLanes b n f = ofLanes b n g := by
  simp only [ofLanes_eq]; /-> ⊢ ∑ l ∈ range n, f l * 2 ^ (b * l) = ∑ l ∈ range n, g l * 2 ^ (b * l) -/ exact sum_congr rfl (by simp +contextual [h])

theorem ofLanes_add {g} : ofLanes b n f + ofLanes b n g = ofLanes b n fun l => f l + g l := by simp [ofLanes_eq, add_mul, sum_add_distrib]

theorem ofLanes_mul : ofLanes b n f * k = ofLanes b n fun l => f l * k := by simp [ofLanes_eq, sum_mul, mul_right_comm _ k]

theorem ofLanes_mod (h : ∀ l < n, f l < 2 ^ 5) (l : 5 * n ≤ m) : ofLanes 5 n f % 2 ^ m = ofLanes 5 n f :=
  Nat.mod_eq_of_lt ((ofLanes_lt h).trans_le (Nat.pow_le_pow_right two_pos l))

def Packs (n w : ℕ) (f : ℕ → ℕ) : Prop := ∀ l, lane 5 w l = if l < n then f l else 0

theorem Packs.eq (h : Packs n w f) : w = ofLanes 5 n f := by
  rw [← upTo_eq (n.le_add_right w), upTo, ← Lanes.mod_eq fun l _ => h l, Nat.mod_eq_of_lt]
  --> ⊢ w < 2 ^ (5 * (n + w))
  exact w.lt_two_pow_self.trans_le (by gcongr <;> omega)

theorem Packs.mk (e : w = ofLanes 5 n f) (h : ∀ l < n, f l < 2 ^ 5) : Packs n w f := fun _ => e ▸ lane_ofLanes h

theorem Packs.pop (h : Packs (n + 1) w f) (l : r ≤ n) : peek w r = f r ∧ Packs n (pop w r) (f <| hole r ·) := by
  rw [show Term.pop w r = setLaneAt 5 w r w / 2 ^ (5 * 1) by simp [Term.pop, peek, setLaneAt, lane], peek, pow2_eq]
  --> ⊢ w / 2 ^ (5 * r) % 32 = f r ∧ Packs n (setLaneAt 5 w r w / 2 ^ (5 * 1)) fun x => f (hole r x)
  refine ⟨(h r).trans (if_pos (by omega)), fun j => ?_⟩
  --> j : ℕ  ⊢ lane 5 (setLaneAt 5 w r w / 2 ^ (5 * 1)) j = if j < n then (fun x => f (hole r x)) j else 0
  rw [lane_div, lane_setLaneAt, ← lane_zero, h, h]; /-> ⊢ (if j + 1 = r then if 0 < n + 1 then f 0 else 0 else if j + 1 < n + 1 then f (j + 1) else 0) = … -/ grind [hole]

theorem range_hole (h : r ≤ k) : Multiset.range (k + 1) = r ::ₘ (Multiset.range k).map (hole r) := by
  induction k, h using Nat.le_induction with
  | base =>
    --> ⊢ Multiset.range (r + 1) = r ::ₘ Multiset.map (hole r) (Multiset.range r)
    obtain _ | r := r; /-> ⊢ Multiset.range (0 + 1) = 0 ::ₘ Multiset.map (hole 0) (Multiset.range 0) -/ rfl
    --> ⊢ Multiset.range (r + 1 + 1) = (r + 1) ::ₘ Multiset.map (hole (r + 1)) (Multiset.range (r + 1))
    rw [Multiset.range_succ]; nth_rw 2 [Multiset.range_succ]
    --> ⊢ (r + 1) ::ₘ Multiset.range (r + 1) = (r + 1) ::ₘ Multiset.map (hole (r + 1)) (r ::ₘ Multiset.range r)
    rw [Multiset.map_cons, Multiset.map_congr (g := (1 + ·)) rfl (by simp [hole]; grind), hole, if_pos rfl, add_comm r, Multiset.range_add]; /-> ⊢ (1 + r) ::ₘ (Multiset.range 1 + Multiset.map (fun x => 1 + x) (Multiset.range r)) = (1 + r) ::ₘ 0 ::ₘ Multiset.map (fun x => 1 + x) (Multiset.range r) -/ rfl
  --> ih : Multiset.range (k + 1) = r ::ₘ Multiset.map (hole r) (Multiset.range k)
  --> ⊢ Multiset.range (k + 1 + 1) = r ::ₘ Multiset.map (hole r) (Multiset.range (k + 1))
  | succ k h ih => rw [Multiset.range_succ]; nth_rw 1 [ih]; /-> ⊢ (k + 1) ::ₘ r ::ₘ Multiset.map (hole r) (Multiset.range k) = … -/ simp [hole, (Nat.lt_succ_of_le h).ne', Multiset.cons_swap]

/-- `w` is the word at lane `p`, after `v` is moved up by `n` lanes. -/
def Shows (p w v n : ℕ) : Prop := Lanes 5 12 w fun l => if p + l < n then 0 else lane 5 v (p + l - n)

theorem shows_mul : Shows 0 (v * pow2 (5 * min 12 n)) v n := fun l _ => by rw [pow2_eq, lane_mul]; /-> ⊢ (if l < min 12 n then 0 else lane 5 v (l - min 12 n)) = (fun l => if 0 + l < n then 0 else lane 5 v (0 + l - n)) l -/ grind

theorem Packs.window (h : Packs m v f) (r : m ≤ 9) : Shows p (window p v n) v n := fun l _ => by
  --> ⊢ lane 5 (Term.window p v n) l = (fun l => if p + l < n then 0 else lane 5 v (p + l - n)) l
  simp only [Term.window, apply_ite (lane 5 · l), pow2_eq, lane_mul, lane_mod, lane_div, h _, zero_lane]; /-> ⊢ (if p + 12 ≤ n ∨ n + 9 ≤ p then 0 else if l < n - p then 0 else if l - (n - p) < 12 - (n - p) then if l - (n - p) + (p - n) < m then f (l - (n - p) + (p - n)) else 0 else 0) = if p + l < n then 0 else if p + l - n < m then f (p + l - n) else 0 -/ grind

theorem widen_eq (h : b = 8 ∨ b = 16) : widen b w = ofLanes b 4 (lane 5 w) := by
  have e {a c} (l : a < 1024) (r : c < 1024) : let x := a + 4 ^ b * c
      field (2 * b) 0 5 x = a % 32 + c % 32 * 4 ^ b ∧ field (2 * b) 5 5 x = a / 32 + c / 32 * 4 ^ b := by
    obtain rfl | rfl := h <;> simp [field, lowBits_eq, ofLanes_eq, sum_range_succ, ↓Nat.div_right_comm _ 32] <;>
      simp (disch := omega) only [Nat.add_mul_div_left, Nat.div_eq_of_lt, zero_add] <;> omega
  have (w : ℕ) : w % 1024 / 32 = w / 32 % 32 := Nat.mod_mul_right_div_self w 32 32
  simp (disch := omega) only [widen, e, this]
  --> ⊢ w % 1024 % 32 + w / 1024 % 1024 % 32 * 4 ^ b + 2 ^ b * (w / 32 % 32 + w / 1024 / 32 % 32 * 4 ^ b) = ofLanes b 4 (lane 5 w)
  obtain rfl | rfl := h <;> simp [ofLanes_eq, sum_range_succ, lane, Nat.div_div_eq_div_mul] <;> ring

theorem differ_eq (h : ∀ l < 6, lane 5 x (2 * l) + lane 5 y (2 * l) * 22 < 512) (hc : c < 512) :
    differ (evens x y) c ≡ ∑ l ∈ range 6, if lane 5 x (2 * l) + lane 5 y (2 * l) * 22 = c then 0 else 1 [MOD 1023] := by
  have e (x) : Lanes 10 6 (field 10 0 5 x) fun l => lane 5 x (2 * l) :=
    ((Lanes.self 10 6 x).field le_rfl 0 5).congr fun l _ => (lane_lane (b := 5) two_pos).trans (by rw [zero_add])
  have a : Lanes 10 6 (evens x y % 2 ^ (10 * 6)) _ := fun l r =>
    (lane_mod.trans (if_pos r)).trans ((e x).add ((e y).mul 22 (by grind)) (by grind) l r)
  --> a : Lanes 10 6 (evens x y % 2 ^ (10 * 6)) fun l => lane 5 x (2 * l) + lane 5 y (2 * l) * 22
  have b : differ (evens x y) c < 2 ^ (10 * 6) := (lowBits_eq (by decide)).trans_lt (ofLanes_lt fun _ _ => by omega)
  rw [← Nat.mod_eq_of_lt b, differ, Nat.mod_eq_of_lt hc,
    (((a.add (.splat le_rfl _ (by omega)) (by clear a b e; grind)).field le_rfl 0 9).atLeast le_rfl 1 fun _ _ => by omega).mod_eq, ofLanes_eq]
  --> ⊢ ∑ l ∈ range 6, (if 1 ≤ (… + (512 - c)) / 2 ^ 0 % 2 ^ 9 then 1 else 0) * 2 ^ (10 * l) ≡ ∑ l ∈ range 6, if lane 5 x (2 * l) + lane 5 y (2 * l) * 22 = c then 0 else 1 [MOD 1023]
  refine .sum fun l r => ?_
  --> l : ℕ;  r : l ∈ range 6  ⊢ … ≡ … [MOD 1023]
  have := h l (mem_range.1 r)
  --> this : lane 5 x (2 * l) + lane 5 y (2 * l) * 22 < 512
  grw [pow_mul, show 2 ^ 10 ≡ 1 [MOD 1023] from rfl, one_pow]; clear a b; /-> ⊢ … * 1 ≡ … [MOD 1023] -/ split_ifs <;> first | rfl | omega

theorem meets_eq (h : ∀ l < 12, lane 5 x l + lane 5 y l * 22 = f l ∧ f l < 512) (h' : ∀ l < n, lane 5 x' l + lane 5 y' l * 22 = g l ∧ g l < 512)
    (r : n ≤ 12) : meets x y x' y' n = ∑ l ∈ range n, ∑ j ∈ range 12, if f j = g l then 1 else 0 := by
  have a : unequal x y x' y' n ≡ ∑ l ∈ range n, ∑ j ∈ range 12, if f j = g l then 0 else 1 [MOD 1023] := by
    rw [unequal, inlined_eq, sumUpTo_eq, min_eq_left r]
    --> ⊢ ∑ i ∈ range n, against (evens x y) (evens (x / 2 ^ (5 * 1)) (y / 2 ^ (5 * 1))) (x' / 2 ^ (5 * i)) (y' / 2 ^ (5 * i)) ≡ … [MOD 1023]
    refine .sum fun l r => ?_
    --> l : ℕ;  r : l ∈ range n  ⊢ against (evens x y) … (x' / 2 ^ (5 * l)) (y' / 2 ^ (5 * l)) ≡ … [MOD 1023]
    have ⟨e, c⟩ := h' l (mem_range.1 r)
    --> e : lane 5 x' l + lane 5 y' l * 22 = g l;  c : g l < 512
    rw [against, show _ % 32 + _ % 32 * _ = _ from e]
    --> ⊢ differ (evens x y) (g l) + differ … (g l) ≡ … [MOD 1023]
    grw [differ_eq (by grind) c, differ_eq (by simp only [lane_div]; grind) c]
    --> ⊢ ((∑ l_1 ∈ range 6, if lane 5 x (2 * l_1) + lane 5 y (2 * l_1) * 22 = g l then 0 else 1) + ∑ l_1 ∈ range 6, if lane 5 (x / 2 ^ (5 * 1)) (2 * l_1) + lane 5 (y / 2 ^ (5 * 1)) (2 * l_1) * 22 = g l then 0 else 1) ≡ … [MOD 1023]
    simp only [lane_div]; simp [sum_range_succ, h]; ring_nf; rfl
  have : (∑ l ∈ range n, ∑ j ∈ range 12, if f j = g l then 0 else 1) + (∑ l ∈ range n, ∑ j ∈ range 12, if f j = g l then 1 else 0) = n * 12 := by
    simp only [← sum_add_distrib, ite_add_ite]; /-> ⊢ (∑ x ∈ range n, ∑ x_1 ∈ range 12, if f x_1 = g x then 0 + 1 else 1 + 0) = n * 12 -/ simp
  unfold meets Nat.ModEq at *; /-> a : unequal x y x' y' n % 1023 = (∑ l ∈ range n, ∑ j ∈ range 12, if f j = g l then 0 else 1) % 1023  ⊢ 12 * n - unequal x y x' y' n % 1023 = ∑ l ∈ range n, ∑ j ∈ range 12, if f j = g l then 1 else 0 -/ omega

theorem count_le (h : ∀ l < n, l < g l) :
    (∑ l ∈ Ico a n, ∑ j ∈ range (g l), if f j = f l then 1 else 0) ≤ n - a ↔ ∀ l ∈ Ico a n, ∀ j < g l, f j = f l → j = l := by
  rw [sum_congr rfl fun l r => (sum_erase_add _ _ (mem_range.2 (h l (mem_Ico.1 r).2))).symm]
  --> ⊢ ∑ l ∈ Ico a n, ((∑ x ∈ (range (g l)).erase l, if f x = f l then 1 else 0) + if f l = f l then 1 else 0) ≤ n - a ↔ …
  simp [sum_add_distrib, -sum_boole]; /-> ⊢ (∀ (i : ℕ), a ≤ i → i < n → ∀ (i_1 : ℕ), ¬i_1 = i → i_1 < g i → ¬f i_1 = f i) ↔ ∀ (l : ℕ), a ≤ l → l < n → ∀ j < g l, f j = f l → j = l -/ grind

theorem sum_twelves (F : ℕ → ℕ → ℕ) : ∑ p ∈ range m, ∑ l ∈ range (min 12 (n - 12 * p) - (a - 12 * p)), F p (12 * p + (l + (a - 12 * p))) =
    ∑ l ∈ Ico a (min n (12 * m)), F (l / 12) l := by
  rw [sum_sigma']
  --> ⊢ ∑ x ∈ (range m).sigma fun p => …, F x.fst (12 * x.fst + (x.snd + (a - 12 * x.fst))) = …
  refine sum_nbij' (fun ⟨p, l⟩ => 12 * p + (l + (a - 12 * p))) (fun l => ⟨l / 12, l - max a (12 * (l / 12))⟩) ?_ ?_ ?_ ?_ ?_ <;>
    simp only [Sigma.forall, mem_sigma, mem_range, mem_Ico, Sigma.mk.injEq, heq_eq_eq] <;> intros <;> first | omega | congr 1; omega

end
end MC.Term
end

section -- Term.Bag
/-! Weighted lists of the factors that touch the bond from `(10, 11)` to `(11, 11)`. -/

namespace MC.Term
open Ex Finset Numerics
open Tab hiding Checks
noncomputable section

def pairAt (e h : ℕ) : ℕ := lane 5 (term_site e) h

/-- The coordinates (`h < 2`) of the legs of shape `sorted j`. Then that number. -/
def record : ℕ → ℕ → ℕ := rows nShapes 3 fun j h => let s := sorted j
  if h = 2 then s else upTo 10 (legs s) (nib (if h = 0 then Src.xs s else Src.ys s))

/-- The cluster with the code `64 * j + 4 * leg + o`, turned by `g`. -/
def turned (g a : ℕ) : Cluster := rooted (sorted (a / 64)) (mul8 g (a % 2 + 4 * (a / 2 % 2))) (a / 4 % 16)

/-- Bit 0 of `e` reflects the cluster in the bond. -/
def placed (ty e : ℕ) : Cluster := turned (ty / 2 + 2 * (e % 2)) (e / 2)

/-- The legs other than the root, which is at `(10 + a, 11)`: their coordinates (`h < 2`) and numbers (`h = 2`). -/
def block (h e a ones : ℕ) : ℕ := if h = 2 then pop (ofLanes 5 10 id % (992 * ones + 32)) (e / 8 % 16) else
  let w := record (e / 128) ((e / 4 + h) % 2) % 2 ^ 50; let ones := ones % 2 ^ 45
  let u := peek w (e / 8 % 16) * ones; let v := pop w (e / 8 % 16)
  (if h = 0 then 10 + a % 2 else 11) * ones + u + v - 2 * if (if h = 0 then e / 2 + a else e) % 2 = 0 then u else v

/-- Bits `4 * i`, …, `4 * i + 3`: whether leg `i` has a neighbour at `(1, 0)`, `(-1, 0)`, `(0, 1)`, `(0, -1)`. -/
def crowded (j : ℕ) : ℕ :=
  let s := sorted j; let p := (Words.ofFn 10 (spot s)).get
  ∑ r ∈ range (4 * legs j), let d := 1 + r / 2 % 2 * 255; let a := spot s (r / 4) + d; let b := r % 2 * (2 * d)
    min 1 (sumUpTo 10 (legs j) fun i => if p i + b = a then 1 else 0) * pow2 r

@[code] theorem crowded_table : Table crowded nShapes := ⟨⟩

/-- The lane of the leg at `(10, 11)`. -/
@[code] def spotted (e ones : ℕ) : ℕ := let x := block 0 e 1 ones; let y := block 1 e 1 ones; sumU 9 fun l => if lane 5 x l + 32 * lane 5 y l = 362 then l else 0

def seconds (a : ℕ) : ℕ := let m := crowded (a / 4) / pow2 (a % 4); let u := upTo 9 (legs (sorted (a / 4)) - 1) fun _ => 1
  ofLanes 4 10 fun l => if lane 4 m l % 2 = 0 then 15 else spotted (2 * (64 * (a / 4) + 4 * l + a % 4)) u % 16

@[code] theorem seconds_table : Table seconds (4 * nShapes) := ⟨⟩

@[code] def second (e ones : ℕ) : ℕ := let l := getLane 4 (seconds (4 * (e / 128) + e / 2 % 4)) (e / 8); if l = 15 then spotted e ones else l

def blockOf (h e ty ones : ℕ) : ℕ := inlined <| let v := block h e (ty / 2) ones; if ty = 3 then pop v (second e ones) else v

@[code] theorem blockOf_fn (h) : Fn (blockOf (lit h)) := ⟨⟩

/-- The entries are 8192 pairs, the empty factor, and the shapes three times: with one leg on the bond, with two, and as leftovers. -/
def tier (i : ℕ) : ℕ := if i ≤ 8192 then 3 else (i - 8193) / nShapes

def inTier (i : ℕ) : ℕ := if i ≤ 8192 then i else (i - 8193) % nShapes

/-- Except for leftovers, it has 7 significant bits. -/
@[code] def heft (i : ℕ) : ℕ := if i < 8192 then term_weight i else if i = 8192 then 1 else
  let j := inTier i; if tier i = 2 then lnrm (sorted j) * (8 / stab (sorted j)) else 2 * wtAt j

/-- Bit `r` of entry `i` stands for the code `128 * inTier i + 2 * r`. -/
def roots : Bits := ⟨sealed (8193 + 3 * nShapes), 16, fun i =>
  if 2 ≤ tier i then 4 - tier i else let m := crowded (inTier i); if tier i = 1 then m else pow2 (4 * legs (inTier i)) - (m + 1)⟩

@[code] def rootCode (n : ℕ) : ℕ := if n < roots.len then 128 * inTier (roots.urn.draw n) + 2 * roots.bit n else 0

def rootPair (n : ℕ) : ℕ := pack (2 ^ 32) (rootCode (2 * n)) (rootCode (2 * n + 1))

@[code] theorem rootPair_table : Table rootPair (roots.len / 2 + 1) := ⟨⟩

/-- Root `n` is shared by the items `2 * n` and `2 * n + 1`. -/
def itemCode (bag f : ℕ) : ℕ := if bag = 0 then 0 else
  let w := rootPair (f / 2 / 2); (if f / 2 % 2 = 0 then low (2 ^ 32) w else high (2 ^ 32) w) + if bag = 4 then f % 2 else 0

def weight (f : ℕ) : ℕ := heft (roots.urn.draw (f / 2))

def stock : Urn := ⟨roots.n, 1, tabled roots.n fun i => 2 * roots.urn.w i * heft i⟩

def breaks : Filtered := filtered (roots.n + 1) fun i => i % roots.n = 0 ∨ heft i ≠ heft (i - 1)

/-- The first root of a run of equal weights, and that weight. -/
@[irreducible] def run : ℕ → ℕ → ℕ := sealed <| rows breaks.len 2 fun g h => let i := breaks.get g; if h = 0 then roots.urn.cum i else heft (i % roots.n)

def runs : Urn := ⟨sealed (breaks.len - 1), 2 ^ 30, fun g => 2 * (run (g + 1) 0 - run g 0) * run g 1⟩

/-- Factors with `k` legs that touch the bond as `ty` says. The bags are: no factor (0), pairs (1), merged pairs (2), leftovers (3),
clusters (4), clusters up to reflection (5). -/
structure Kind where
  (bag ty k : ℕ)

namespace Kind
variable (κ : Kind)

/-- The entries are `Ico (κ.edge 0) (κ.edge 1)`. -/
@[code] def edge (h : ℕ) : ℕ := if κ.bag = 0 then 8192 + h else if κ.bag ≤ 2 then 2048 * (κ.bag % 2 * κ.ty + h)
  else 8193 + nShapes * (if κ.bag = 3 then 2 else κ.ty / 3) + first (κ.k + h)

/-- The weight of an item is in units of `2 ^ -bits`. -/
def bits : ℕ := if κ.bag = 0 then 1 else 41

def len : ℕ := κ.k - (κ.ty + 1) / 2

def id (s : ℕ) : ℕ := if κ.bag = 3 then leftId κ.k s else shapeId κ.k s

def number : ℕ := 8 * (κ.ty + 2 * κ.k) + κ.bag

def ofNumber (n : ℕ) : Kind := ⟨n % 8, n / 8 % 4, n / 32 * 2⟩

abbrev Proper : Prop := IsSize κ.k ∧ (κ.ty = 1 ∨ κ.ty = 2 ∨ κ.ty = 3)

def Ok : Prop := κ.bag = 0 ∧ κ.ty = 0 ∧ κ.k = 0 ∨ κ.Proper ∧ (κ.k = 2 ∧ (κ.bag = 1 ∨ κ.bag = 2 ∧ κ.ty = 2) ∨ κ.bag = 3 ∧ κ.ty = 1 ∨ κ.bag = 4 ∨ κ.bag = 5)

end Kind

@[irreducible] def top : ℕ → ℕ := tabled 192 fun n => stock.cum ((Kind.ofNumber n).edge 1)

/-- It is finer near the end of a bag. -/
@[irreducible] def guide : ℕ → ℕ → ℕ := rows 192 6144 fun n i => runs.draw (top n - foldU 5 (fun l => max ((i + 1 - 1024 * l) * 2 ^ (17 + 4 * l))) 0)

@[irreducible] def guess (n u : ℕ) : ℕ :=
  let v := top n - u
  let g := guide n (foldU 4 (fun l => min (v / 2 ^ (21 + 4 * l) + 1024 * (l + 1))) (v / 2 ^ 17)) % 2 ^ 31
  g + if runs.cum (g + 1) ≤ u then 1 else 0

def inRun (g u : ℕ) : ℕ := 2 * run g 0 + (u - runs.cum g) / run g 1

def runEnd (g : ℕ) : ℕ := if g < runs.n then runs.cum (g + 1) else 0

/-- The item at the cumulative weight `u`, which should be in the kind with the number `n`. -/
def locate (n u : ℕ) : ℕ :=
  let g := guess n u; let g := if runs.cum g ≤ u ∧ u < runs.cum (g + 1) then g else runs.draw u
  inRun g u

theorem locate_eq {n g u} (l : g < runs.n) (p : runs.cum g ≤ u) (q : u < runs.cum (g + 1)) : locate n u = inRun g u := by
  obtain ⟨v, rfl⟩ := p.dest
  --> v : ℕ;  p : runs.cum g ≤ runs.cum g + v;  q : runs.cum g + v < runs.cum (g + 1)
  --> ⊢ locate n (runs.cum g + v) = inRun g (runs.cum g + v)
  rw [Urn.cum_succ, add_lt_add_iff_left] at q
  --> q : v < runs.w g
  have : NeZero runs.cell := ⟨(Nat.two_pow_pos _).ne'⟩
  simp only [locate, ← not_le, runs.cum_le_iff q, runs.draw_eq l q]; /-> ⊢ inRun (if guess n (runs.cum g + v) ≤ g ∧ ¬guess n (runs.cum g + v) + 1 ≤ g then guess n (runs.cum g + v) else g) (runs.cum g + v) = inRun g (runs.cum g + v) -/ rw [ite_eq_right_iff.2 (by omega)]

theorem locate_near {n g u} (p : runs.cum g ≤ u) (q : u < runEnd g) : locate n u = inRun g u := by
  rw [runEnd] at q; split at q; /-> h✝ : g < runs.n;  q : u < runs.cum (g + 1) -/ exacts [locate_eq ‹_› p q, (u.not_lt_zero q).elim]

end
end MC.Term
end

section -- Term.Class
/-! A class is a monomial with the sizes of its factors. Symmetric ones are merged, so that the largest factor comes first. -/

namespace MC.Term
open Ex Finset Tab
noncomputable section

def ty (f i : ℕ) : ℕ := nib (form f).tys i

/-- The first leg of the vertex that belongs to factor `i`. -/
def port (f i : ℕ) : ℕ := (form f).outs + sumUpTo 4 i fun l => (ty f l + 1) / 2

dsimproc ty_lit (ty _ _) := evalLit
dsimproc port_lit (port _ _) := evalLit

theorem port_zero (f) : port f 0 = (form f).outs := rfl

theorem port_succ (f) {i} (h : i < 4) : port f (i + 1) = port f i + (ty f i + 1) / 2 := by
  simp [port, h.le, Nat.add_one_le_of_lt h, sum_range_succ, add_assoc]

theorem ty_le : ∀ f < 16, ∀ i < 4, ty f i ≤ 3 ∧ (f = 15 → ty f i ≤ 1) ∧ (f ≠ 5 ∨ i = 0 ∨ ty f i % 2 = 0) := by decide +kernel

@[simp] theorem ty_add (i) : ty (i + 16) = ty 5 ∧ port (i + 16) = port 5 := ⟨rfl, rfl⟩

def ahead (a b : ℕ) : ℕ := if b < a then 2 else if a = b then 1 else 0

/-- In units of `1 / 8`. -/
def mult (f : ℕ) (k : ℕ → ℕ) : ℕ :=
  if f = 3 ∨ f = 15 then 8 else if f = 4 ∨ f = 5 ∨ f = 6 then 4 * ahead (k 0) (k 1)
  else if f = 7 then if k 0 < k 1 then 0 else 8 else if f = 8 then if k 1 < k 0 then 8 else 0
  else if f = 9 then 2 * ahead (k 0) (k 1)
  else if f = 10 ∨ f = 12 then ahead (k 0) (k 1) * if max (k 0) (k 1) < k 2 then 0 else 4
  else if f = 11 ∨ f = 13 then ahead (k 1) (k 2) * if max (k 1) (k 2) < k 0 then 4 else 0
  else if f = 14 then ahead (k 0) (k 1) * ahead (k 2) (k 3) * ahead (max (k 0) (k 1)) (max (k 2) (k 3)) else 4

/-- A term is covered if its support is in the table (0), if its first factor is listed (1), or never (2). -/
def rule (f : ℕ) (k : ℕ → ℕ) : ℕ :=
  if f = 15 ∨ 4 < k 1 ∨ 4 < k 2 ∨ 4 < k 3 then 2 else if f = 0 ∨ f = 2 then 0 else 1

def bagOf (f i k : ℕ) : ℕ := if ty f i = 0 then 0 else if f = 15 then 3 else if i = 0 then 5 else if 2 < k then 4 else if f = 5 then 2 else 1

/-- Linking a factor multiplies the squared norm by a third of this. -/
def Kind.gain (κ : Kind) : ℕ := (if κ.ty % 3 = 0 then 3 else 1) * if κ.bag = 1 ∨ κ.bag = 2 then 3 else 1

def vertexNorm (k v : ℕ) : ℕ := normOf (vertexId k v)

def radix (f i : ℕ) : ℕ := if ty f i = 0 then 1 else 5

def sizeAt (f : ℕ) (a : ℕ → ℕ) (i : ℕ) : ℕ := if ty f i = 0 then 0 else 2 * a i + 2

def classes : Grid := ⟨1, 16, rows 16 4 radix⟩

structure Class where
  c : ℕ

namespace Class
variable (c : Class)

def column (g : Class → ℕ) : ℕ := sealed <| tabled classes.len (g ⟨·⟩) c.c

def row (g : Class → ℕ → ℕ) : ℕ → ℕ := rows classes.len 5 (g ⟨·⟩) c.c

def f : ℕ := c.column fun c => classes.owner c.c

def ty : ℕ → ℕ := c.row fun c => Term.ty c.f

def k : ℕ → ℕ := c.row fun c => sizeAt c.f (classes.digit c.c)

def bag : ℕ → ℕ := c.row fun c i => bagOf c.f i (c.k i)

def kind (i : ℕ) : Kind := ⟨c.bag i, c.ty i, c.k i⟩

def port : ℕ → ℕ := c.row fun c => Term.port c.f

def len : ℕ → ℕ := c.row fun c i => (c.kind i).len

/-- The first end of factor `i`. -/
def pos : ℕ → ℕ := c.row fun c i => c.port 0 + sumUpTo 4 i c.len

def size : ℕ := c.pos 4

def rule : ℕ := c.column fun c => if IsSize c.size then Term.rule c.f c.k else 2

/-- The ends that are not in the first factor, or are its root. -/
def others : ℕ := c.column fun c => ofLanes 1 10 fun j => if j < c.pos 1 ∧ (j < c.pos 0 → j = 0 ∧ c.ty 0 = 3) then 0 else 1

def scale : ℕ → ℕ := c.row fun c i => pow2 (5 * min 12 (c.pos i))

/-- The first leg of factor `i` in the net. Pairs are not in the net. -/
def off : ℕ → ℕ := c.row fun c i => c.port 4 + sumUpTo 4 i fun l => if c.bag l ≤ 2 then 0 else c.k l

def ones : ℕ → ℕ := c.row fun c i => upTo 9 (c.k i - 1) fun _ => 1

/-- End `j` stores its leg minus `bias + j`, mod 128. -/
def bias : ℕ := if c.bag 3 = 1 then 104 else 112

/-- The end of a pair inherits a leg of the vertex. -/
def base (i : ℕ) : ℕ := if c.bag i ≤ 2 then c.port i else c.off i

def bases : ℕ → ℕ := c.row fun c i => upTo 9 (c.len i) (c.base i + 128 - c.bias - c.pos i - ·)

/-- Leaves out the energy, the classes that are always covered, and the one that is merged into form 5. -/
def weight : ℕ := c.column fun c => if c.f = 2 ∨ c.f = 1 ∧ c.k 0 = 2 ∨ (c.f = 6 ∨ c.f = 7 ∨ c.f = 9) ∧ c.k 1 = 2 then 0 else mult c.f c.k

def v : ℕ := if c.f = 5 then 16 else c.f

/-- The norm of a term with normalised factors, in units of `2 ^ -16`. -/
def nu : ℕ := c.column fun c =>
  vertexNorm (c.port 4) c.v * sqrtUp (foldU 4 (fun i g => g * (c.kind i).gain) (2 ^ 32)) / (9 * 2 ^ 24) + 1

def Ok : Prop := c.c < classes.len

variable {i : ℕ}

@[simp] theorem column_eq (g) : c.column g = g c := sealed_eq _

@[simp] theorem row_eq (h : i ≤ 4) (g) : c.row g i = g c i := rows_eq (Nat.lt_succ_of_le h)

theorem port_eq (h : i ≤ 4) : c.port i = Term.port c.f i := c.row_eq h _

theorem kind_eq (h : i < 4) : c.kind i = ⟨bagOf c.f i (c.k i), Term.ty c.f i, c.k i⟩ := by simp [kind, bag, ty, h.le]

theorem ty_eq (h : i < 4) : Term.ty c.f i = (c.kind i).ty := by rw [c.kind_eq h]

theorem k_eq (h : i < 4) : c.k i = sizeAt c.f (classes.digit c.c) i := c.row_eq h.le _

theorem start : c.pos 0 = Term.port c.f 0 ∧ c.off 0 = Term.port c.f 4 := by simp [pos, off, port_eq]

theorem next (h : i < 4) : c.pos (i + 1) = c.pos i + (c.kind i).len ∧ c.off (i + 1) = c.off i + if (c.kind i).bag ≤ 2 then 0 else (c.kind i).k := by
  simp [pos, off, len, Nat.add_one_le_of_lt h, h.le, c.row_eq h, sum_range_succ, add_assoc, kind]; /-> ⊢ (if c.bag i ≤ 2 then 0 else c.k i) = if c.bag i ≤ 2 then 0 else c.k i -/ rfl

variable {c}

theorem Ok.f_lt (h : c.Ok) : c.f < 16 := (c.column_eq _).trans_lt (Grid.mem h).1

theorem Ok.port (h : c.Ok) : let p := Term.port c.f; p 0 ≤ 2 ∧ p 4 ≤ p 0 + 4 ∧ (p 4 = 2 ∨ p 4 = 4 ∨ p 4 = 6) := by
  have := h.f_lt; generalize c.f = f at *; revert f; /-> ⊢ ∀ f < 16, let p := Term.port f; p 0 ≤ 2 ∧ p 4 ≤ p 0 + 4 ∧ (p 4 = 2 ∨ p 4 = 4 ∨ p 4 = 6) -/ decide +kernel

theorem Ok.kind (h : c.Ok) (l : i < 4) : (c.kind i).Ok := by
  have d : _ < radix c.f i := (Grid.mem h).2 i l |>.trans_eq (by simp [classes, f, l])
  --> d : classes.digit c.c i < radix c.f i
  have := ty_le _ h.f_lt i l
  --> this : Term.ty c.f i ≤ 3 ∧ (c.f = 15 → Term.ty c.f i ≤ 1) ∧ (c.f ≠ 5 ∨ i = 0 ∨ Term.ty c.f i % 2 = 0)
  simp only [Kind.Ok, Kind.Proper, c.kind_eq l, c.k_eq l, bagOf, sizeAt, radix] at d ⊢
  --> d : classes.digit c.c i < if Term.ty c.f i = 0 then 1 else 5  ⊢ (long)
  split_ifs at d ⊢ <;> simp only [true_and, true_or, or_true, and_true, false_and, false_or] <;> omega

attribute [irreducible] column row

end Class
end
end MC.Term
end

section -- Walk.Slots
/-! The sites of a packed diagram. -/

namespace MC
open Ex Finset
noncomputable section

/-- Slot `i < n` has a site and a leg.  It is a ket end, a bra end, or else a hole. -/
structure Slots (c : ℕ) where
  codes : Vec 16 (2 * c)
  wires : Words c
  (ket bra : ℕ)

namespace Slots
variable {c c' : ℕ} (s : Slots c)

def n : ℕ := s.codes.len

def site (i : ℕ) : ℕ := s.codes.get i

def legVec : Vec 8 c := ⟨s.n, s.wires⟩

def leg (i : ℕ) : ℕ := s.legVec.get i

/-- The slot on site `y`, or else `n`. -/
def index (y : ℕ) : ℕ := s.codes.idxOf y

def flip : Slots c := { s with ket := s.bra, bra := s.ket }

def drop (m : ℕ) : Slots c := { s with ket := s.ket - m }

/-- The new slots are bra ends if `o`, and otherwise holes. -/
def grow (o : Bool) (v : Vec 16 (2 * c)) (w : Vec 8 c) : Slots c := ⟨v, w.words, s.ket, s.bra + if o then ones v.len - ones s.n else 0⟩

theorem index_spec (f : s.n ≤ 8 * c) (y) : s.index y ≤ s.n ∧ (s.index y < s.n → s.site (s.index y) = y) ∧
    (s.index y < s.n ↔ ∃ i < s.n, s.site i = y) := by
  rw [index, s.codes.rep_toList.idxOf y (f.trans_eq (mul_assoc 4 2 c))]
  --> ⊢ List.idxOf y s.codes.toList ≤ s.n ∧ (List.idxOf y s.codes.toList < s.n → s.site (List.idxOf y s.codes.toList) = y) ∧ (List.idxOf y s.codes.toList < s.n ↔ ∃ i < s.n, s.site i = y)
  have a := s.codes.toList.idxOf_le_length (a := y)
  --> a : List.idxOf y s.codes.toList ≤ s.codes.toList.length
  have b := @List.getElem_idxOf _ _ _ y s.codes.toList
  --> b : ∀ (h : List.idxOf y s.codes.toList < s.codes.toList.length), s.codes.toList[List.idxOf y s.codes.toList] = y
  have c := s.codes.toList.idxOf_lt_length_iff (a := y)
  --> s : Slots c✝;  f : s.n ≤ 8 * c✝
  --> c : List.idxOf y s.codes.toList < s.codes.toList.length ↔ y ∈ s.codes.toList
  generalize s.codes.toList.idxOf y = i at *
  --> i : ℕ;  a : i ≤ s.codes.toList.length;  b : ∀ (h : i < s.codes.toList.length), s.codes.toList[i] = y
  --> c : i < s.codes.toList.length ↔ y ∈ s.codes.toList
  --> ⊢ i ≤ s.n ∧ (i < s.n → s.site i = y) ∧ (i < s.n ↔ ∃ i < s.n, s.site i = y)
  simp [Vec.toList] at a b c
  --> a : i ≤ s.codes.len;  b : i < s.codes.len → s.codes.get i = y
  --> c : i < s.codes.len ↔ ∃ a < s.codes.len, s.codes.get a = y
  exact ⟨a, b, c⟩

variable [World]

abbrev slot (i : ℕ) : Pt × ℕ := (pt (s.site i), s.leg i)

def ends (S : Finset ℕ) : Ends Pt := S.1.map s.slot

structure Holds (K B : Ends Pt) (H : Finset Pt) : Prop where
  le : s.n ≤ 8 * min c 7
  valid : ∀ i < s.n, Valid (s.site i)
  inj : ∀ i < s.n, ∀ j < s.n, pt (s.site i) = pt (s.site j) → i = j
  lt : ∀ i, i ∈ bits s.ket ∨ i ∈ bits s.bra → i < s.n ∧ ¬(i ∈ bits s.ket ∧ i ∈ bits s.bra)
  ket : K = s.ends (bits s.ket)
  bra : B = s.ends (bits s.bra)
  holes : H = sites (s.ends (range s.n \ (bits s.ket ∪ bits s.bra)))

variable {s} {K B : Ends Pt} {H : Finset Pt} {S S' : Finset ℕ} {i y : ℕ}

theorem mem_ends {x} : x ∈ sites (s.ends S) ↔ ∃ i ∈ S, pt (s.site i) = x := by simp [sites, ends]

theorem ends_insert (h : i ∉ S) : s.ends (insert i S) = s.slot i ::ₘ s.ends S := by simp [ends, h]

theorem ends_union (h : Disjoint S S') : s.ends (S ∪ S') = s.ends S + s.ends S' := by
  rw [← disjUnion_eq_union _ _ h]; /-> ⊢ s.ends (S.disjUnion S' h) = s.ends S + s.ends S' -/ exact Multiset.map_add ..

theorem distinct_map (f : ℕ → Pt × ℕ) : Distinct (S.1.map f) ↔ ∀ i ∈ S, ∀ j ∈ S, (f i).1 = (f j).1 → i = j := by
  simp [Distinct, Multiset.nodup_map_iff_inj_on S.2]

namespace Holds

theorem flip (h : s.Holds K B H) : s.flip.Holds B K H :=
  ⟨h.le, h.valid, h.inj, fun i l => (h.lt i l.symm).imp_right (mt .symm), h.bra, h.ket, union_comm (bits s.ket) _ ▸ h.holes⟩

theorem clean (h : s.Holds K B H) (u) : Dia.Clean ⟨u, K, B, H⟩ := by
  obtain ⟨-, -, inj, lt, rfl, rfl, rfl⟩ := h
  --> inj : ∀ i < s.n, ∀ j < s.n, pt (s.site i) = pt (s.site j) → i = j
  --> lt : ∀ (i : ℕ), i ∈ bits s.ket ∨ i ∈ bits s.bra → i < s.n ∧ ¬(i ∈ bits s.ket ∧ i ∈ bits s.bra)
  --> ⊢ { net := u, ket := s.ends (bits s.ket), bra := s.ends (bits s.bra), holes := sites (s.ends (range s.n \ (bits s.ket ∪ bits s.bra))) }.Clean
  simp only [Dia.Clean, Dia.Alive, disjoint_left, mem_ends]
  --> ⊢ (Distinct (s.ends (bits s.ket)) ∧ Distinct (s.ends (bits s.bra)) ∧ (∀ ⦃a : Pt⦄, (∃ i ∈ range s.n \ (bits s.ket ∪ bits s.bra), pt (s.site i) = a) → ¬∃ i ∈ bits s.ket, pt (s.site i) = a) ∧ ∀ ⦃a : Pt⦄, (∃ i ∈ range s.n \ (bits s.ket ∪ bits s.bra), pt (s.site i) = a) → ¬∃ i ∈ bits s.bra, pt (s.site i) = a) ∧ ∀ ⦃a : Pt⦄, (∃ i ∈ bits s.ket, pt (s.site i) = a) → ¬∃ i ∈ bits s.bra, pt (s.site i) = a
  simp only [ends, distinct_map]
  --> ⊢ ((∀ i ∈ bits s.ket, ∀ j ∈ bits s.ket, pt (s.site i) = pt (s.site j) → i = j) ∧ (∀ i ∈ bits s.bra, ∀ j ∈ bits s.bra, pt (s.site i) = pt (s.site j) → i = j) ∧ …) ∧ …
  and_intros <;> grind

theorem subset (h : s.Holds K B H) : bits s.ket ⊆ range 64 := fun i l => by have := h.lt i (.inl l); have := h.le; /-> this✝ : i < s.n ∧ ¬(i ∈ bits s.ket ∧ i ∈ bits s.bra);  this : s.n ≤ 8 * min c 7  ⊢ i ∈ range 64 -/ grind

theorem mem (h : s.Holds K B H) (l : i ∈ bits s.ket) : i < s.n ∧ s.slot i ∈ K :=
  ⟨(h.lt i (.inl l)).1, h.ket ▸ Multiset.mem_map_of_mem _ l⟩

theorem mem_iff (h : s.Holds K B H) (l : i < s.n) : pt (s.site i) ∈ sites K ↔ i ∈ bits s.ket := by
  have := h.inj i l; have := h.lt; rw [h.ket, mem_ends]; /-> this✝ : ∀ j < s.n, pt (s.site i) = pt (s.site j) → i = j;  this : ∀ (i : ℕ), i ∈ bits s.ket ∨ i ∈ bits s.bra → i < s.n ∧ ¬(i ∈ bits s.ket ∧ i ∈ bits s.bra)  ⊢ (∃ i_1 ∈ bits s.ket, pt (s.site i_1) = pt (s.site i)) ↔ i ∈ bits s.ket -/ grind

theorem site_index (h : s.Holds K B H) (l : s.index y < s.n) : s.site (s.index y) = y :=
  (s.index_spec (by have := h.le; omega) y).2.1 l

theorem index (h : s.Holds K B H) (v : Valid y) :
    (s.index y ∈ bits s.ket ↔ pt y ∈ sites K) ∧ (s.index y = s.n ↔ pt y ∉ sites K ∧ pt y ∉ H ∪ sites B) := by
  obtain ⟨le, valid, inj, lt, rfl, rfl, rfl⟩ := h
  --> le : s.n ≤ 8 * min c 7;  valid : ∀ i < s.n, Valid (s.site i)
  --> inj : ∀ i < s.n, ∀ j < s.n, pt (s.site i) = pt (s.site j) → i = j
  --> lt : ∀ (i : ℕ), i ∈ bits s.ket ∨ i ∈ bits s.bra → i < s.n ∧ ¬(i ∈ bits s.ket ∧ i ∈ bits s.bra)
  --> ⊢ (s.index y ∈ bits s.ket ↔ pt y ∈ sites (s.ends (bits s.ket))) ∧ (s.index y = s.n ↔ pt y ∉ sites (s.ends (bits s.ket)) ∧ pt y ∉ sites (s.ends (range s.n \ (bits s.ket ∪ bits s.bra))) ∪ sites (s.ends (bits s.bra)))
  have := s.index_spec (by omega) y
  --> this : s.index y ≤ s.n ∧ (s.index y < s.n → s.site (s.index y) = y) ∧ (s.index y < s.n ↔ ∃ i < s.n, s.site i = y)
  have (i) (l) := pt_inj (valid i l) v
  --> this : ∀ i < s.n, pt (s.site i) = pt y ↔ s.site i = y
  simp only [mem_union, mem_ends]
  --> ⊢ (s.index y ∈ bits s.ket ↔ ∃ i ∈ bits s.ket, pt (s.site i) = pt y) ∧ (s.index y = s.n ↔ (¬∃ i ∈ bits s.ket, pt (s.site i) = pt y) ∧ ¬((∃ i ∈ range s.n \ (bits s.ket ∪ bits s.bra), pt (s.site i) = pt y) ∨ ∃ i ∈ bits s.bra, pt (s.site i) = pt y))
  constructor <;> grind

theorem drop (h : s.Holds (s.slot i ::ₘ K) B H) (l : i < s.n) : (s.drop (2 ^ i)).Holds K B (insert (pt (s.site i)) H) := by
  have m := (h.mem_iff l).1 (by simp)
  --> m : i ∈ bits s.ket
  have e : bits (s.ket - 2 ^ i) = bits s.ket \ {i} := bits_sub (S := {i}) (by simpa)
  have lt := h.lt
  --> lt : ∀ (i : ℕ), i ∈ bits s.ket ∨ i ∈ bits s.bra → i < s.n ∧ ¬(i ∈ bits s.ket ∧ i ∈ bits s.bra)
  refine ⟨h.le, h.valid, h.inj, show ∀ i, _ → i < s.n ∧ _ by grind [Slots.drop], ?_, h.bra, ?_⟩
  --> ⊢ K = (s.drop (2 ^ i)).ends (bits (s.drop (2 ^ i)).ket)
  · exact (Multiset.cons_inj_right _).1 (h.ket.trans (.trans (by congr; grind [Slots.drop]) (s.ends_insert (by simp [Slots.drop, e]))))
  --> ⊢ insert (pt (s.site i)) H = sites ((s.drop (2 ^ i)).ends (range (s.drop (2 ^ i)).n \ (bits (s.drop (2 ^ i)).ket ∪ bits (s.drop (2 ^ i)).bra)))
  · rw [h.holes, ← sites_cons _ (s.slot i), ← ends_insert (by simp [m])]
    --> ⊢ sites (s.ends (insert i (range s.n \ (bits s.ket ∪ bits s.bra)))) = …
    exact congrArg (sites <| s.ends ·) (show _ = range s.n \ _ by grind [Slots.drop])

theorem meets {L : Multiset ℕ} {p : ℕ → ℕ} (h : s.Holds (L.map (s.slot <| p ·) + K) B H) (hp : ∀ l ∈ L, p l < s.n) (u B') (b : ℕ → ℕ) :
    ∃ H', (s.drop (L.map (2 ^ p ·)).sum).Holds K B H' ∧ Dia.Meets ⟨u, L.map (s.slot <| p ·) + K, L.map (fun l => (pt (s.site (p l)), b l)) + B', H⟩
      ⟨u.links (L.map fun l => (s.leg (p l), b l)), K, B', H'⟩ := by
  induction L using Multiset.induction generalizing s H u with
  --> h : s.Holds (Multiset.map (fun x => s.slot (p x)) 0 + K) B H;  hp : ∀ l ∈ 0, p l < s.n
  --> ⊢ ∃ H', (s.drop (Multiset.map (fun x => 2 ^ p x) 0).sum).Holds K B H' ∧ { net := u, ket := Multiset.map (fun x => s.slot (p x)) 0 + K, bra := Multiset.map (fun l => (pt (s.site (p l)), b l)) 0 + B', holes := H }.Meets { net := u.links (Multiset.map (fun l => (s.leg (p l), b l)) 0), ket := K, bra := B', holes := H' }
  | empty => exact ⟨H, by simpa [Slots.drop] using h, by simpa using .refl _⟩
  | cons l L ih =>
    --> l : ℕ;  h : s.Holds (Multiset.map (fun x => s.slot (p x)) (l ::ₘ L) + K) B H
    --> hp : ∀ l_1 ∈ l ::ₘ L, p l_1 < s.n
    --> ⊢ ∃ H', (s.drop (Multiset.map (fun x => 2 ^ p x) (l ::ₘ L)).sum).Holds K B H' ∧ { net := u, ket := Multiset.map (fun x => s.slot (p x)) (l ::ₘ L) + K, bra := Multiset.map (fun l => (pt (s.site (p l)), b l)) (l ::ₘ L) + B', holes := H }.Meets { net := u.links (Multiset.map (fun l => (s.leg (p l), b l)) (l ::ₘ L)), ket := K, bra := B', holes := H' }
    simp only [Multiset.map_cons, Multiset.cons_add, Multiset.forall_mem_cons, Ten.links_cons] at h hp ⊢
    --> h : s.Holds (s.slot (p l) ::ₘ (Multiset.map (fun x => s.slot (p x)) L + K)) B H
    --> hp : p l < s.n ∧ ∀ x ∈ L, p x < s.n
    --> ⊢ ∃ H', (s.drop (2 ^ p l ::ₘ Multiset.map (fun x => 2 ^ p x) L).sum).Holds K B H' ∧ { net := u, ket := s.slot (p l) ::ₘ (Multiset.map (fun x => s.slot (p x)) L + K), bra := (pt (s.site (p l)), b l) ::ₘ (Multiset.map (fun l => (pt (s.site (p l)), b l)) L + B'), holes := H }.Meets { net := (u.link (s.leg (p l)) (b l)).links (Multiset.map (fun l => (s.leg (p l), b l)) L), ket := K, bra := B', holes := H' }
    obtain ⟨H', a, m⟩ := ih (h.drop hp.1) hp.2 (u.link (s.leg (p l)) (b l))
    --> H' : Finset Pt;  a : ((s.drop (2 ^ p l)).drop (Multiset.map (fun x => 2 ^ p x) L).sum).Holds K B H'
    --> m : { net := u.link (s.leg (p l)) (b l), ket := Multiset.map (fun x => (s.drop (2 ^ p l)).slot (p x)) L + K, bra := Multiset.map (fun l_1 => (pt ((s.drop (2 ^ p l)).site (p l_1)), b l_1)) L + B', holes := insert (pt (s.site (p l))) H }.Meets { net := (u.link (s.leg (p l)) (b l)).links (Multiset.map (fun l_1 => ((s.drop (2 ^ p l)).leg (p l_1), b l_1)) L), ket := K, bra := B', holes := H' }
    exact ⟨H', by simpa [Slots.drop, Nat.sub_sub] using a, .head (disjoint_right.1 (h.clean u).1.2.2.1 (by simp)) m⟩

theorem grow {v w e y a} (h : s.Holds K B H) (o) (hv : Vec.Extends v s.codes e y) (hw : Vec.Extends w s.legVec e a) (f : v.len ≤ 8 * min c 7)
    (hy : ∀ i < e, Valid (y i) ∧ s.index (y i) = s.n) {E} (hE : E = (Multiset.range e).map fun i => (pt (y i), a i))
    (d : Distinct E) (ha : ∀ x ∈ E, x.2 < 256) : (s.grow o v w).Holds K (if o then E + B else B) (if o then H else sites E ∪ H) := by
  obtain ⟨le, valid, inj, lt, rfl, rfl, rfl⟩ := h
  --> le : s.n ≤ 8 * min c 7;  valid : ∀ i < s.n, Valid (s.site i)
  --> inj : ∀ i < s.n, ∀ j < s.n, pt (s.site i) = pt (s.site j) → i = j
  --> lt : ∀ (i : ℕ), i ∈ bits s.ket ∨ i ∈ bits s.bra → i < s.n ∧ ¬(i ∈ bits s.ket ∧ i ∈ bits s.bra)
  --> ⊢ (s.grow o v w).Holds (s.ends (bits s.ket)) (if o = true then E + s.ends (bits s.bra) else s.ends (bits s.bra)) (if o = true then sites (s.ends (range s.n \ (bits s.ket ∪ bits s.bra))) else sites E ∪ sites (s.ends (range s.n \ (bits s.ket ∪ bits s.bra))))
  have hn : (s.grow o v w).n = s.n + e := hv.1
  have hk : (s.grow o v w).ket = s.ket := rfl
  change (s.grow o v w).n ≤ _ at f
  --> f : (s.grow o v w).n ≤ 8 * min c 7
  have hb : bits (s.grow o v w).bra = bits s.bra ∪ if o then Ico s.n (s.n + e) else ∅ := by
    have : bits (ones (s.grow o v w).n - ones s.n) = Ico s.n (s.n + e) := by
      rw [ones_eq (by omega), ones_eq (by omega), bits_sub] <;> grind [bits_mask]
    cases o
    --> hn : (s.grow false v w).n = s.n + e;  hk : (s.grow false v w).ket = s.ket
    --> f : (s.grow false v w).n ≤ 8 * min c 7
    --> this : bits (ones (s.grow false v w).n - ones s.n) = Ico s.n (s.n + e)
    --> ⊢ bits (s.grow false v w).bra = bits s.bra ∪ if false = true then Ico s.n (s.n + e) else ∅
    exacts [(union_empty _).symm, this ▸ bits_add (this ▸ by grind [disjoint_left])]
  have get (i) (l : i < s.n + e) : (s.grow o v w).site i = (if i < s.n then s.site i else y (i - s.n)) ∧
      (s.grow o v w).leg i = if i < s.n then s.leg i else a (i - s.n) := by
    refine ⟨(hv.2 i l (by simp; omega)).trans ?_, (hw.2 i l (by simp; omega)).trans ?_⟩ <;>
      refine ite_congr rfl (fun _ => rfl) fun (_ : ¬i < s.n) => Nat.mod_eq_of_lt ?_
    --> x✝ : ¬i < s.n  ⊢ y (i - s.codes.len) < 2 ^ 16
    exacts [(hy (i - s.n) (by omega)).1.lt.trans (by simp), ha _ (hE ▸ Multiset.mem_map_of_mem _ (a := i - s.n) (by simp; /-> ⊢ i - s.n < e -/ omega))]
  have fresh (i) (l : i < e) (j) (k : j < s.n) : pt (s.site j) ≠ pt (y i) := by
    have := s.index_spec (by omega) (y i); have := hy i l; rw [Ne, pt_inj (valid j k) this.1]; clear get; /-> this✝ : s.index (y i) ≤ s.n ∧ (s.index (y i) < s.n → s.site (s.index (y i)) = y i) ∧ (s.index (y i) < s.n ↔ ∃ i_1 < s.n, s.site i_1 = y i);  this : Valid (y i) ∧ s.index (y i) = s.n  ⊢ ¬s.site j = y i -/ grind
  generalize s.grow o v w = t at *
  --> t : Slots c;  hn : t.n = s.n + e;  hk : t.ket = s.ket;  f : t.n ≤ 8 * min c 7
  --> hb : bits t.bra = bits s.bra ∪ if o = true then Ico s.n (s.n + e) else ∅
  --> get : ∀ i < s.n + e, (t.site i = …) ∧ t.leg i = …  ⊢ t.Holds (s.ends (bits s.ket)) … …
  have old (S) (l : ∀ i ∈ S, i < s.n) : t.ends S = s.ends S := Multiset.map_congr rfl fun i m => by simp [get i ((l i m).trans_le le_self_add), l i m]
  have new (S) (l : ∀ i ∈ S, i < s.n) : t.ends (S ∪ Ico s.n (s.n + e)) = E + s.ends S := by
    rw [ends_union (by grind [disjoint_left]), old S l, add_comm, hE, ends, Nat.Ico_eq_range']
    --> ⊢ Multiset.map t.slot { val := ↑(List.range' s.n (s.n + e - s.n)), nodup := ⋯ }.val + s.ends S = Multiset.map (fun i => (pt (y i), a i)) (Multiset.range e) + s.ends S
    simp only [List.range'_eq_map_range, ← Multiset.map_coe, Multiset.map_map, Nat.add_sub_cancel_left]
    --> ⊢ Multiset.map (t.slot ∘ fun x => s.n + x) ↑(List.range e) + s.ends S = …
    exact congrArg (· + _) (Multiset.map_congr rfl fun i m => by simp [get (s.n + i) (by simpa using m)])
  rw [hE, ← range_val, distinct_map] at d
  --> d : ∀ i ∈ range e, ∀ j ∈ range e, (pt (y i), a i).1 = (pt (y j), a j).1 → i = j
  refine ⟨f, by grind, fun i l j k => ?_, by grind, by rw [hk, old _ (by grind)], ?_, ?_⟩
  --> i : ℕ;  l : i < t.n;  j : ℕ;  k : j < t.n  ⊢ pt (t.site i) = pt (t.site j) → i = j
  · rw [(get i (hn ▸ l)).1, (get j (hn ▸ k)).1]
    --> ⊢ pt (if i < s.n then s.site i else y (i - s.n)) = pt (if j < s.n then s.site j else y (j - s.n)) → i = j
    have := d (i - s.n); clear get old new; /-> this : i - s.n ∈ range e → ∀ j ∈ range e, (pt (y (i - s.n)), a (i - s.n)).1 = (pt (y j), a j).1 → i - s.n = j -/ grind
  --> ⊢ (if o = true then E + s.ends (bits s.bra) else s.ends (bits s.bra)) = t.ends (bits t.bra)
  · cases o <;> simp [hb, old (bits s.bra) (by grind), new (bits s.bra) (by grind)]
  --> ⊢ … = sites (t.ends (range t.n \ (bits t.ket ∪ bits t.bra)))
  · cases o
    --> hb : bits t.bra = bits s.bra ∪ if false = true then Ico s.n (s.n + e) else ∅
    --> ⊢ (if false = true then … else …) = …
    · rw [if_neg (by simp), ← sites_add, ← new _ (by grind)]; congr 2; clear old new; /-> ⊢ range s.n \ (bits s.ket ∪ bits s.bra) ∪ Ico s.n (s.n + e) = range t.n \ (bits t.ket ∪ bits t.bra) -/ grind
    --> hb : bits t.bra = bits s.bra ∪ if true = true then Ico s.n (s.n + e) else ∅
    --> ⊢ (if true = true then … else …) = …
    · rw [if_pos rfl, ← old _ (by grind)]; congr 2; clear old new; /-> ⊢ range s.n \ (bits s.ket ∪ bits s.bra) = range t.n \ (bits t.ket ∪ bits t.bra) -/ grind

theorem map {t : Slots c'} (h : s.Holds K B H) (e : Equiv.Perm Pt) (f : t.n ≤ 8 * min c' 7) (hn : t.n = s.n ∧ t.ket = s.ket ∧ t.bra = s.bra)
    (get : ∀ i < s.n, Valid (t.site i) ∧ pt (t.site i) = e (pt (s.site i)) ∧ t.leg i = s.leg i) :
    t.Holds (mapSites e K) (mapSites e B) (H.image e) := by
  obtain ⟨-, -, inj, lt, rfl, rfl, rfl⟩ := h
  --> inj : ∀ i < s.n, ∀ j < s.n, pt (s.site i) = pt (s.site j) → i = j
  --> lt : ∀ (i : ℕ), i ∈ bits s.ket ∨ i ∈ bits s.bra → i < s.n ∧ ¬(i ∈ bits s.ket ∧ i ∈ bits s.bra)
  --> ⊢ t.Holds (mapSites (⇑e) (s.ends (bits s.ket))) (mapSites (⇑e) (s.ends (bits s.bra))) (image (⇑e) (sites (s.ends (range s.n \ (bits s.ket ∪ bits s.bra)))))
  have (S) (l : ∀ i ∈ S, i < s.n) : mapSites e (s.ends S) = t.ends S :=
    (Multiset.map_map ..).trans (Multiset.map_congr rfl fun i m => by simp [get i (l i m)])
  rw [← sites_mapSites, this _ (by grind), this _ (by grind), this _ (by grind)]
  --> ⊢ t.Holds (t.ends (bits s.ket)) (t.ends (bits s.bra)) (sites (t.ends (range s.n \ (bits s.ket ∪ bits s.bra))))
  refine ⟨f, by grind, by simpa +contextual [hn, get] using inj, by simpa only [hn], ?_, ?_, ?_⟩ <;> simp only [hn]

end Holds
end Slots
end
end MC
end

section -- Walk.State
/-! Packed diagrams, and the steps with a pair. -/

namespace MC
open Ex Finset Dimer Dimer.CC
noncomputable section

namespace Dia
variable {V : Type*} (d : Dia V) (e : ℕ)

def neg : Dia V := { d with net := (-1 : ℝ) ^ e • d.net }

variable [Fintype V] [DecidableEq V]

@[simp] theorem val_neg (ψ) : (d.neg e).val ψ = (-1) ^ e * d.val ψ := Ten.smul_sum ..

theorem Ok.neg {d : Dia V} {ν} (h : d.Ok ν) (e) : (d.neg e).Ok ν := ⟨⟨h.1.1.smul _, h.1.2⟩, h.2, by simpa [Dia.neg, norm_smul] using h.3⟩

end Dia

/-- The product, with `a` in units of `2 ^ -16`. -/
def mulUp (a b : ℕ) : ℕ := a * b / 65536 + 1

theorem le_mulUp (a b : ℕ) : (a / 65536 * b : ℝ) ≤ mulUp a b := by
  rw [div_mul_eq_mul_div, div_le_iff₀ (by simp), mulUp]; norm_cast; /-> ⊢ a * b ≤ (a * b / 65536 + 1) * 65536 -/ omega

theorem mul_le_mulUp {x y : ℝ} {a b : ℕ} (h : x ≤ a / 65536) (l : y ≤ b / 65536) (p : 0 ≤ y) : x * y ≤ mulUp a b / 65536 := by
  grw [← le_mulUp, h, l, mul_div_assoc]

theorem sqrt_three_le : √3 ≤ (113512 : ℕ) / 65536 ∧ (√3)⁻¹ ≤ (37838 : ℕ) / 65536 := by
  simp only [← Real.sqrt_inv, Real.sqrt_le_iff]; /-> ⊢ (0 ≤ ↑113512 / 65536 ∧ 3 ≤ (↑113512 / 65536) ^ 2) ∧ 0 ≤ ↑37838 / 65536 ∧ 3⁻¹ ≤ (↑37838 / 65536) ^ 2 -/ norm_num

/-- `ω` in units of `2 ^ -24`. -/
def omUp (a b : ℕ) : ℕ := mulUp 1 (om a b)

theorem le_omUp (a b) : 2 ^ 24 * ω a b ≤ omUp a b := by grw [omUp, ← le_mulUp, ω]; /-> ⊢ 2 ^ 24 * (↑(om a b) / 2 ^ 40) ≤ ↑1 / 65536 * ↑(om a b) -/ exact le_of_eq (by ring)

/-- The bound that the walker uses, in units of `2 ^ -24`. -/
def boundOf (nu a b : ℕ) : ℕ := mulUp nu (omUp a b) + 3

theorem le_boundOf (nu a b : ℕ) : 2 ^ 24 * (nu / 65536 * ω a b) ≤ boundOf nu a b := by
  grw [mul_left_comm, le_omUp, le_mulUp]; /-> ⊢ ↑(mulUp nu (omUp a b)) ≤ ↑(boundOf nu a b) -/ simp [boundOf]

/-- Room for `8 * c ≤ 56` sites, `2 * (c + 1)` tensors and `4 * (c + 1)` links. -/
structure St (c : ℕ) extends Slots c where
  net : Net c
  (nk nb nu : ℕ)

namespace St
variable {c : ℕ} (s : St c)

def ν : ℝ := s.nu / 65536

def bound : ℕ := boundOf s.nu s.nk s.nb

def Fits : Prop := s.n ≤ 8 * min c 7 ∧ s.net.Fits
deriving Decidable

/-- Leg `w.get i` is a ket end on `v.get i`. -/
def ofKet (m : Net c) (v : Vec 16 (2 * c)) (w : Vec 8 c) (nu : ℕ) : St c := ⟨⟨v, w.words, ones v.len, 0⟩, m, v.len, 0, nu⟩

def flip : St c := ⟨s.toSlots.flip, s.net, s.nb, s.nk, s.nu⟩

def neg (e : ℕ) : St c := { s with net := s.net.neg e }

/-- The ket end `i` becomes a hole, and its leg a bra end on the free site `y`. -/
def hop (i y : ℕ) : St c := ⟨(s.drop (pow2 i)).grow true (s.codes.push y) (s.legVec.push (s.leg i)), s.net, s.nk - 1, s.nb + 1, s.nu⟩

/-- Two ket ends are linked and become holes. -/
def close (i j : ℕ) : St c := ⟨(s.drop (pow2 i)).drop (pow2 j), s.net.link (s.leg i) (s.leg j), s.nk - 2, s.nb, mulUp 113512 s.nu⟩

def move (g v : ℕ) : St c := { s with codes := s.codes.move MM g v }

def resize (c' : ℕ) : St c' := ⟨⟨s.codes.resize _, (s.legVec.resize _).words, s.ket, s.bra⟩, s.net.resize _, s.nk, s.nb, s.nu⟩

variable [World]

def dia : Dia Pt := ⟨s.net.toTen, s.ends (bits s.ket), s.ends (bits s.bra), sites (s.ends (range s.n \ (bits s.ket ∪ bits s.bra)))⟩

/-- After an overflow only the counts and `ν` are right, which is enough to give up. -/
structure Rep (D : Dia Pt) : Prop where
  ok : D.Ok s.ν
  nk : s.nk = D.ket.card
  nb : s.nb = D.bra.card
  net : s.Fits → s.net.Rep D.net ((D.ket + D.bra).map Prod.snd)
  holds : s.Fits → s.Holds D.ket D.bra D.holes

variable {s} {D : Dia Pt} {u : Ten} {K B : Ends Pt} {H : Finset Pt} {i j y nu : ℕ} {ψ : Alg Pt} {m : Net c} {v : Vec 16 (2 * c)} {w : Vec 8 c}

theorem rep_ofKet (e : K = (Multiset.range v.len).map fun i => (pt (v.get i), w.get i)) (hv : ∀ i < v.len, Valid (v.get i)) (d : Distinct K)
    (hm : m.Rep u (K.map Prod.snd)) (ok : Dia.Ok ⟨u, K, 0, ∅⟩ (nu / 65536)) : (ofKet m v w nu).Rep ⟨u, K, 0, ∅⟩ := by
  refine ⟨ok, by simp [e, ofKet], rfl, fun _ => by simpa, fun ⟨(f : v.len ≤ _), _⟩ => ?_⟩
  --> x✝ : (ofKet m v w nu).Fits;  f : v.len ≤ 8 * min c 7;  right✝ : (ofKet m v w nu).net.Fits
  --> ⊢ (ofKet m v w nu).Holds ….ket { net := u, ket := K, bra := 0, holes := ∅ }.bra { net := u, ket := K, bra := 0, holes := ∅ }.holes
  rw [e, ← range_val, Slots.distinct_map] at d
  --> d : ∀ i ∈ range v.len, ∀ j ∈ range v.len, (pt (v.get i), w.get i).1 = (pt (v.get j), w.get j).1 → i = j
  refine ⟨f, hv, by simpa [ofKet, Slots.n, Slots.site] using d, ?_, ?_, ?_, ?_⟩ <;>
    simp [ofKet, ones_eq (show v.len < 64 by omega), Slots.n, Slots.ends, e, Slots.slot, Slots.site]
  --> ⊢ Multiset.map (fun i => (pt (v.get i), w.get i)) (Multiset.range v.len) = Multiset.map { codes := v, wires := w.words, ket := mask (range v.len), bra := 0 }.slot (Multiset.range v.len)
  rfl

theorem pt_move (l : lowerSide = true) {x} (hx : Valid x) (g y) : pt (addXY MM (turnXY MM g x) y) = mov g (pt y) (pt x) := by
  obtain ⟨a, b⟩ := hx
  --> a : x % 256 < MM;  b : x / 256 < MM
  have c := MM_cases
  --> c : lowerSide = true ∧ MM = 22 ∨ lowerSide = false ∧ MM = 128
  have e {a} (b) (_ : a ≤ MM) : (a + 256 * b) % 256 = a ∧ (a + 256 * b) / 256 = b := by omega
  have m (a) : ((a % MM : ℕ) : ZMod World.L) = a := World.eq l ▸ ZMod.natCast_mod ..
  simp only [pt_apply, addXY, digits_MM, m, mov_apply, turn, turnXY]
  split_ifs <;> simp only [e, a.le, b.le, Nat.sub_le] <;> simp [a.le, b.le, ← m MM]

namespace Rep

theorem val_le (h : s.Rep D) (w : Occ.Holds ψ) : 2 ^ 24 * |D.val ψ| ≤ s.bound := by grw [h.ok.bound w, ν, le_boundOf, bound, h.nk, h.nb]

theorem clean (h : s.Rep D) (f : s.Fits) : D.Clean := (h.holds f).clean _

theorem eq (h : s.Rep D) (f : s.Fits) : D = s.dia := have k := h.holds f; Dia.ext ((h.net f).eq f.2).1.symm k.ket k.bra k.holes

/-- The ket ends are the slots `nth s.ket i`, `i < s.nk`. -/
theorem ket_eq (h : s.Rep D) (f : s.Fits) :
    #(bits s.ket) = s.nk ∧ (∀ i < s.nk, nth s.ket i ∈ bits s.ket) ∧ D.ket = (Multiset.range s.nk).map fun i => s.slot (nth s.ket i) := by
  have k := (h.holds f).subset
  --> k : bits s.ket ⊆ range 64
  rw [h.nk, (h.holds f).ket, Slots.ends, Multiset.card_map, card_val]
  --> ⊢ #(bits s.ket) = #(bits s.ket) ∧ (∀ i < #(bits s.ket), nth s.ket i ∈ bits s.ket) ∧ Multiset.map s.slot (bits s.ket).val = Multiset.map (fun i => s.slot (nth s.ket i)) (Multiset.range #(bits s.ket))
  exact ⟨rfl, fun _ => nth_mem k, by rw [← map_nth k, popcount_eq k]; /-> ⊢ Multiset.map s.slot (Multiset.map (nth s.ket) (Multiset.range #(bits s.ket))) = … -/ simp⟩

theorem lt (h : s.Rep D) (f : s.Fits) {x} (l : x ∈ D.ket + D.bra) : x.2 < 256 :=
  ((h.net f).lt f.2 (Multiset.mem_map_of_mem _ l)).trans_le f.2.2.2

theorem flip (h : s.Rep D) : s.flip.Rep D.flip := ⟨h.ok.flip, h.nb, h.nk, fun f => (h.net f).cast (congrArg _ (add_comm ..)), fun f => (h.holds f).flip⟩

theorem neg (h : s.Rep D) (e) : (s.neg e).Rep (D.neg e) := ⟨h.ok.neg e, h.nk, h.nb, fun f => (h.net f).neg e, h.holds⟩

theorem hop (h : s.Rep ⟨u, s.slot i ::ₘ K, B, H⟩) (f : s.Fits) (hi : i < s.n) (hy : Valid y) (e : s.index y = s.n) :
    (s.hop i y).Rep ⟨u, K, (pt y, s.leg i) ::ₘ B, insert (pt (s.site i)) H⟩ := by
  refine ⟨h.ok.hop ((distinct_cons ..).1 (h.clean f).1.1).1 ?_ _, by simp [St.hop, h.nk], by simp [St.hop, h.nb],
    fun _ => (h.net f).cast (by simp), fun f' => ?_⟩
  --> ⊢ pt y ∉ sites K
  · exact mt (by simp +contextual) (((h.holds f).index hy).2.1 e).1
  --> f' : (s.hop i y).Fits
  --> ⊢ (s.hop i y).Holds ….ket { net := u, ket := K, bra := (pt y, s.leg i) ::ₘ B, holes := insert (pt (s.site i)) H }.bra { net := u, ket := K, bra := (pt y, s.leg i) ::ₘ B, holes := insert (pt (s.site i)) H }.holes
  · simpa [St.hop] using ((h.holds f).drop hi).grow true (s.codes.extends_push y) (s.legVec.extends_push (s.leg i)) f'.1
      (fun _ _ => ⟨hy, e⟩) rfl (by simp [Distinct]) (by simpa [Slots.leg, -Prod.forall] using s.legVec.get_lt i)

theorem close (h : s.Rep ⟨u, s.slot i ::ₘ s.slot j ::ₘ K, B, H⟩) (f : s.Fits) (hi : i < s.n) (hj : j < s.n) :
    (s.close i j).Rep ⟨u.link (s.leg i) (s.leg j), K, B, insert (pt (s.site j)) (insert (pt (s.site i)) H)⟩ :=
  ⟨(h.ok.close (h.clean f).1.1 _).mono (mul_le_mulUp sqrt_three_le.1 le_rfl h.ok.nonneg), by simp [St.close, h.nk], h.nb,
    fun _ => .link (by simpa using h.net f), fun _ => by simp only [St.close, pow2_eq]; /-> ⊢ ((s.drop (2 ^ i)).drop (2 ^ j)).Holds K B (insert (pt (s.site j)) (insert (pt (s.site i)) H)) -/ exact ((h.holds f).drop hi).drop hj⟩

theorem move (h : s.Rep D) (l : lowerSide = true) (g) (hy : Valid y) : (s.move g y).Rep (D.map (mov g (pt y))) := by
  refine ⟨h.ok.map _, h.nk.trans (card_mapSites ..).symm, h.nb.trans (card_mapSites ..).symm,
    fun f => (h.net f).cast (by simp [Dia.map, mapSites]), fun f => (h.holds f).map _ f.1 ⟨rfl, rfl, rfl⟩ fun i hi => ?_⟩
  --> f : (s.move g y).Fits;  i : ℕ;  hi : i < s.n
  --> ⊢ Valid ((s.move g y).site i) ∧ pt ((s.move g y).site i) = (mov g (pt y)) (pt (s.site i)) ∧ (s.move g y).leg i = s.leg i
  have ⟨le, v, _, _, _, _, _⟩ := h.holds f
  --> le : s.n ≤ 8 * min c 7;  v : ∀ i < s.n, Valid (s.site i)
  --> inj✝ : ∀ i < s.n, ∀ j < s.n, pt (s.site i) = pt (s.site j) → i = j
  --> lt✝ : ∀ (i : ℕ), i ∈ bits s.ket ∨ i ∈ bits s.bra → i < s.n ∧ ¬(i ∈ bits s.ket ∧ i ∈ bits s.bra)
  --> ket✝ : D.ket = s.ends (bits s.ket);  bra✝ : D.bra = s.ends (bits s.bra)
  --> holes✝ : D.holes = sites (s.ends (range s.n \ (bits s.ket ∪ bits s.bra)))
  have m : MM ≤ 128 := by have := MM_cases; omega
  have := (s.codes.rep_toList.move m (List.forall_mem_map.2 fun i l => v i (List.mem_range.1 l)) hy g).get i (by simpa [Vec.toList])
    (by simp [Vec.cap]; /-> ⊢ i < 4 * (2 * c) -/ omega)
  --> this : (s.codes.move MM g y).get i = (List.map (fun s => addXY MM (turnXY MM g s) y) s.codes.toList)[i]
  rw [show (s.move g y).site i = addXY MM (turnXY MM g (s.site i)) y from this.trans (by simp [Vec.toList, Slots.site])]
  --> ⊢ Valid (addXY MM (turnXY MM g (s.site i)) y) ∧ pt (addXY MM (turnXY MM g (s.site i)) y) = (mov g (pt y)) (pt (s.site i)) ∧ (s.move g y).leg i = s.leg i
  exact ⟨InBox.add hy m, pt_move l (v i hi) .., rfl⟩

theorem resize (h : s.Rep D) (f : s.Fits) (c') : (s.resize c').Rep D := by
  refine ⟨h.ok, h.nk, h.nb, fun _ => (h.net f).resize f.2 _, fun ⟨(l : s.n ≤ _), _⟩ => ?_⟩
  --> x✝ : (s.resize c').Fits;  l : s.n ≤ 8 * min c' 7;  right✝ : (s.resize c').net.Fits
  --> ⊢ (s.resize c').Holds D.ket D.bra D.holes
  simpa [mapSites] using (h.holds f).map (t := (s.resize c').1) 1 l ⟨rfl, rfl, rfl⟩ fun i hi => by
    --> i : ℕ;  hi : i < s.n
    --> ⊢ Valid ((s.resize c').site i) ∧ pt ((s.resize c').site i) = 1 (pt (s.site i)) ∧ (s.resize c').leg i = s.leg i
    rw [show (s.resize c').site i = s.site i from Vec.get_resize (by simp; /-> ⊢ i < 4 * (2 * c') -/ omega)]
    --> ⊢ Valid (s.site i) ∧ pt (s.site i) = 1 (pt (s.site i)) ∧ (s.resize c').leg i = s.leg i
    exact ⟨(h.holds f).valid i hi, rfl, s.legVec.get_resize (by simp; /-> ⊢ i < 8 * c' -/ omega)⟩

end Rep
end St
end
end MC
end

section -- Term.Ket
/-! From the factors of a term to a state of the walker. -/

namespace MC.Term
open Ex Finset
noncomputable section

/-- Moves the evaluation of `y` out of the loops in `x`. -/
@[macro_inline] def hoist {α β : Type} (y : β) (x : α) : α := let _y := y; x

theorem hoist_eq {α β} (y : β) (x : α) : hoist y x = x := (rfl)

def centred (a : ℕ) : ℕ := a + 257 * (MM / 2 - 11)

@[code] def siteWord (x y : ℕ) : ℕ := widen 16 x + 256 * widen 16 y + splat 16 (centred 0)

@[code] def legWord (w q : ℕ) : ℕ := field 8 0 7 (widen 8 w + widen 8 (w / 2 ^ 20) * 2 ^ 32 + ofLanes 8 8 id + splat 8 (q % 256))

/-- The ends of factor `i`, which has the code `e`: their coordinates (`h < 2`) and legs (`h = 2`). -/
def Class.part (h : ℕ) (c : Class) (i e : ℕ) : ℕ := if c.len i = 0 then 0 else (if h = 2 then c.bases i else 0) +
  if c.bag i ≤ 2 then if h = 2 then 0 else pairAt (e / 128) h else blockOf h e (c.ty i) (c.ones i)

def Class.outs (c : Class) : ℕ → ℕ := c.row fun c h => upTo 2 (c.pos 0) fun j => if h = 0 then 10 + j else if h = 1 then 11 else 128 - c.bias

def Class.codes (c : Class) (x y : ℕ) : Vec 16 3 := .ofWords 16 3 c.size fun q => if 4 * q < c.size then siteWord (x / 2 ^ (5 * (4 * q))) (y / 2 ^ (5 * (4 * q))) else 0

/-- The sites, lifted to the plane. -/
def Class.flat (c : Class) (x y : ℕ) : Vec 16 3 := let v := c.codes x y; if lowerSide ∧ c.pos 0 = 0 then v.addSite MM (rel (v.get 0) 0) else v

def Class.lookup (c : Class) (x y : ℕ) : ℕ := let v := c.flat x y; Tab.keyAny c.size (v.word 0) (v.word 1) (v.word 2)

/-- Adds the links of factor `i`, which has the code `e`. -/
def Class.link (c : Class) (i e w : ℕ) : ℕ :=
  let w := if c.ty i = 3 then c.port i + 1 + 256 * (if 2 < c.bag i then c.off i + hole (e / 8 % 16) (second e (c.ones i)) else c.port i) + 65536 * w else w
  if 2 < c.bag i then c.port i + 256 * (c.off i + e / 8 % 16) + 65536 * w else w

def Kind.sign (κ : Kind) (e : ℕ) : ℕ := if κ.bag = 1 then pairAt (e / 128) 2 else 0

def Class.lift (c : Class) (a b : ℕ) : ℕ := if lowerSide ∧ c.pos 0 = 0 then rel a b else b

/-- For a term with its support in the table. The result is 0 if it is covered, 1 if it is live, and otherwise a question. -/
def Class.ask (c : Class) (x y : ℕ) (h : Hit) : ℕ := if c.rule = 0 then 0 else
  let tip j := c.lift (centred (x % 32 + 256 * (y % 32))) (centred (10 + j % 2 + 256 * 11))
  Res.query c.size (c.flat x y).get h.s h.o c.others (tip (c.ty 0 + 1)) (tip (c.ty 0 / 2)) + 2

def flatOf (n z x y : ℕ) : Vec 16 3 :=
  let v := Vec.ofWords 16 3 n fun q => if 4 * q < n then siteWord (x / 2 ^ (5 * (4 * q))) (y / 2 ^ (5 * (4 * q))) else 0
  hoist (sumU 3 v.word) <| if lowerSide ∧ z = 0 then v.addSite MM (rel (v.get 0) 0) else v

@[code] def keyFrom (n z x y : ℕ) : ℕ := inlined <| let v := flatOf n z x y; Tab.keyAny n (v.word 0) (v.word 1) (v.word 2)

theorem Class.flat_eq (c : Class) (x y) : c.flat x y = flatOf c.size (c.pos 0) x y := by rw [flat, flatOf, hoist_eq, codes]

@[code] theorem Class.lookup_code (c : Class) (x y) : c.lookup x y = keyFrom c.size (c.pos 0) x y := by rw [lookup, flat_eq, keyFrom, inlined_eq]

def legKeys (k : ℕ) (c : ℕ → ℕ) (o m x : ℕ) : ℕ :=
  let L i := Tab.line o (c i); let M := foldU k (fun i => min (L i)) (L 0); let rank a := sumU k fun j => if L j < a then 1 else 0
  1024 * (16 * (M * sumU k fun i => if L i ≤ M then 1 else 0) + (rank (Tab.line o x) + 1) * sumU k fun i => if c i = x then 1 else 0) +
    sumU k fun i => if lane 1 m i = 0 then 0 else pow2 (rank (L i))

theorem legKeys_eq {k} (l : k ≤ 10) (c o m x) : sumU k (Res.legKey k c o m x) = legKeys k c o m x := by
  have (L : ℕ → ℕ) (a b k) : a ≤ foldU k (fun i => min (L i)) b ↔ a ≤ b ∧ ∀ i < k, a ≤ L i := by
    induction k with | zero => simp [foldU] | succ k ih => rw [foldU, le_min_iff, ih, Nat.forall_lt_succ_right, and_rotate]
  simp only [legKeys, sumU_eq, mul_sum, ← sum_add_distrib, this]; refine sum_congr rfl fun i r => congrArg₂ _ (congrArg _ (congrArg₂ _ ?_ ?_)) ?_
  --> i : ℕ;  r : i ∈ range k
  --> ⊢ 16 * ifEq (Tab.order k o c i) 0 (Tab.line o (c i)) 0 = 16 * (foldU k (fun i => min (Tab.line o (c i))) (Tab.line o (c 0)) * if Tab.line o (c i) ≤ Tab.line o (c 0) ∧ ∀ i_1 < k, Tab.line o (c i) ≤ Tab.line o (c i_1) then 1 else 0)
  · simp [ifEq, Tab.order, l, -sum_boole, and_iff_right_of_imp fun h : ∀ j < k, Tab.line o (c i) ≤ Tab.line o (c j) => h 0 (mem_range.1 r).pos]
    --> ⊢ (if … then 16 * Tab.line o (c i) else 0) = if ∀ i_1 < k, Tab.line o (c i) ≤ Tab.line o (c i_1) then 16 * foldU k (fun i => min (Tab.line o (c i))) (Tab.line o (c 0)) else 0
    exact if_ctx_congr .rfl (fun h => congrArg _ (((this ..).2 ⟨h 0 (mem_range.1 r).pos, h⟩).antisymm (((this (Tab.line o <| c ·) ..).1 le_rfl).2 i (mem_range.1 r)))) fun _ => rfl
  --> i : ℕ;  r : i ∈ range k
  --> ⊢ ifEq (c i) x (Tab.order k o c i + 1) 0 = ((∑ j ∈ range k, if Tab.line o (c j) < Tab.line o x then 1 else 0) + 1) * if c i = x then 1 else 0
  · rw [ifEq]; /-> ⊢ (if c i = x then Tab.order k o c i + 1 else 0) = … -/ split <;> simp [Tab.order, *]
  --> i : ℕ;  r : i ∈ range k
  --> ⊢ lane 1 m i * pow2 (Tab.order k o c i) = if lane 1 m i = 0 then 0 else pow2 (∑ j ∈ range k, if Tab.line o (c j) < Tab.line o (c i) then 1 else 0)
  · obtain e | e := Nat.le_one_iff_eq_zero_or_eq_one.1 (Nat.le_of_lt_succ (lane_lt 1 m i)) <;> simp [Tab.order, l, e]

@[code] def bearing (X Y : ℕ) : ℕ := 4 - sumU 5 fun d => if Y = Res.nbr X d then 4 - d % 4 else 0

@[code] theorem heading_code (X Y) : Res.heading X Y = if Y = 0 then bearing X Y else tabled 49 (bearing 24) (min (Y + 24 - X) 48) := by
  rw [tabled_eq]; split; /-> h✝ : Y = 0  ⊢ Res.heading X Y = bearing X Y -/ rfl
  --> h✝ : ¬Y = 0  ⊢ Res.heading X Y = bearing 24 (min (Y + 24 - X) 48)
  simp only [Res.heading, bearing, sumU_eq]; refine congrArg _ (sum_congr rfl fun d _ => if_congr ?_ rfl rfl)
  --> d : ℕ;  x✝ : d ∈ range 5  ⊢ Y = Res.nbr X d ↔ min (Y + 24 - X) 48 = Res.nbr 24 d
  simp only [Res.nbr, Res.known_eq]; /-> ⊢ Y = (X + if d = 0 then 24 else if d = 1 then 46 else if d = 2 then 22 else if d = 3 then 0 else 23) - 23 ↔ min (Y + 24 - X) 48 = (24 + if d = 0 then 24 else if d = 1 then 46 else if d = 2 then 22 else if d = 3 then 0 else 23) - 23 -/ split_ifs <;> omega

def legsOf (k : ℕ) (v : Vec 16 3) (o m x : ℕ) : ℕ := legKeys k v.get o m x

@[code] theorem legsOf_fn (k) : Fn (legsOf (lit k)) := ⟨⟩

@[code] def askFrom (n z ty m x y : ℕ) (h : Hit) : ℕ :=
  let v := flatOf n z x y; let o := inv8 h.o
  let tip j := let b := centred (10 + j % 2 + 256 * 11); if lowerSide ∧ z = 0 then rel (centred (x % 32 + 256 * (y % 32))) b else b
  hoist (sumU 3 v.word) <| Res.ask (n / 2) h.s (bySize n (legsOf · v o m (tip (ty + 1)))) (Tab.line o (tip (ty + 1))) (Tab.line o (tip (ty / 2)))

@[code] theorem Class.ask_code (c : Class) (x y h) : c.ask x y h = if c.rule = 0 then 0 else askFrom c.size (c.pos 0) (c.ty 0) c.others x y h + 2 := by
  simp (disch := decide) only [ask, askFrom, Res.query, bySize, legsOf, legKeys_eq, flat_eq, lift, hoist_eq]

@[code] def quickProbe (k z : ℕ) : ℕ := inlined <|
  let w := Tab.slot k (z % Tab.buckets k); let q := z / Tab.buckets k; let hit w r := if w / 2 ^ 26 = q then w else r
  let v := if w 3 / 2 ^ 32 = 2 ^ 32 - 1 ∧ w 0 / 2 ^ 26 ≠ q ∧ w 1 / 2 ^ 26 ≠ q ∧ w 2 / 2 ^ 26 ≠ q then Tab.spill (w 3) q else w 3
  hit (w 0) (hit (w 1) (hit (w 2) (hit v (2 ^ 26 - 1)))) % 2 ^ 26

theorem quickProbe_eq : quickProbe = Tab.probe := by
  funext k z; /-> k z : ℕ  ⊢ quickProbe k z = Tab.probe k z -/ simp +contextual only [quickProbe, Tab.probe, inlined_eq, keep, note, ne_eq, not_false_eq_true, and_true]

def route (q : ℕ) : ℕ := if q < 2 then q else Res.address (q - 2) + 2

def verdict (b : ℕ) : ℕ := if b < 2 then b else 1 - getLane 1 (Res.bitmap ((b - 2) / 64)) (b - 2)

def quickVerdict (b : ℕ) : ℕ := min b (max (2 - b) (1 - getLane 1 (Res.bitmap ((b - 2) / 64)) (b - 2)))

theorem quickVerdict_eq (b) : quickVerdict b = verdict b := by rw [quickVerdict, verdict]; /-> ⊢ min b (max (2 - b) (1 - getLane 1 (Res.bitmap ((b - 2) / 64)) (b - 2))) = if b < 2 then b else 1 - getLane 1 (Res.bitmap ((b - 2) / 64)) (b - 2) -/ split <;> omega

def answer (q : ℕ) : Bool := verdict (route q) ≠ 0

/-- A class, and the code of an item for each factor. -/
structure Tuple extends Class where
  (e0 e1 e2 e3 : ℕ)

def Class.of (c : Class) (e : ℕ → ℕ) : Tuple := ⟨c, e 0, e 1, e 2, e 3⟩

namespace Tuple
variable (t : Tuple) (i : ℕ)

def e : ℕ → ℕ := quad t.e0 t.e1 t.e2 t.e3

def ends (h : ℕ) : ℕ := Class.part h t.1 i (t.e i)

/-- All ends, if they fit in one word. -/
def whole (h : ℕ) (t : Tuple) : ℕ := if 12 < t.size then 0 else 
  let f i := t.ends i h * t.scale i; t.outs h + f 0 + f 1 + if t.pos 2 = t.size then 0 else f 2 + f 3

def chunk (h : ℕ) (t : Tuple) (p : ℕ) : ℕ := if p < t.size then window p (t.outs h) 0 + ∑ i ∈ range 4, window p (t.ends i h) (t.pos i) else 0

@[code] theorem chunk_fn (h) : Fn (chunk (lit h)) := ⟨⟩

def vec (h : ℕ) : Vec 5 4 := .ofWords 5 4 t.size fun q => chunk h t (12 * q)

@[code] def clashes : ℕ := let x := t.vec 0; let y := t.vec 1
  ∑ p ∈ range ((t.size + 11) / 12), let a := t.pos 1 - 12 * p
    ∑ q ∈ range (p + 1), meets (x.word q) (y.word q) (x.word p / pow2 (5 * a)) (y.word p / pow2 (5 * a)) (min 12 (t.size - 12 * p) - a)

def apart (x y : ℕ) : Bool := let n := t.size - t.pos 1; (if 12 < t.size then t.clashes else meets x y (x / t.scale 1) (y / t.scale 1) n) ≤ n

/-- The number of the vertex. -/
def vertex : ℕ := t.v + if t.bag 1 = 2 then t.e1 / 128 + 1 else 0

def net : Net 5 :=
  let ids := foldU 4 (fun n (v : Vec 32 3) => let i := 3 - n; hoist (v.word 0, v.word 1) <| if 2 < t.bag i then v.cons ((t.kind i).id (record (t.e i / 128) 2)) else v) .nil
  ⟨(ids.cons (vertexId (t.port 4) t.vertex)).resize 6, (Vec.ofWords 16 1 ((t.off 4 - t.size) / 2) fun _ => foldU 4 (fun n => t.link (3 - n) (t.e (3 - n))) 0).resize 6, t.off 4, 0⟩

def sign : ℕ := sumU 4 fun i => (t.kind i).sign (t.e i)

def bigWord (j : ℕ) : ℕ := let f h := chunk h t (12 * (j / 3)) / 2 ^ (5 * (j % 3 * 4))
  if j < 10 then siteWord (f 0) (f 1) else legWord (chunk 2 t (8 * (j - 10))) (t.bias + 8 * (j - 10))

@[irreducible] def stateAt (x y : ℕ) : St 5 :=
  let n := t.size; let v := t.codes x y; let w := whole 2 t
  (St.ofKet t.net (.ofWords 16 10 n fun j => if 12 < n then t.bigWord j else v.word j)
    (.ofWords 8 5 n fun j => if 12 < n then t.bigWord (j + 10) else if j < 2 ∧ 8 * j < n then legWord (w / 2 ^ (5 * (8 * j))) (t.bias + 8 * j) else 0) t.nu).neg t.sign

@[irreducible] def state : St 5 := t.stateAt (t.whole 0) (t.whole 1)

@[irreducible] def live : Bool :=
  let x := t.whole 0; let y := t.whole 1
  t.apart x y ∧ (t.rule = 2 ∨ let k := t.lookup x y; let h : Hit := ⟨k, Tab.probe t.size (k / 8)⟩; nShapes ≤ h.s ∨ answer (t.ask x y h))

end Tuple

def touch (k z : ℕ) : ℕ := Tab.slots (4 * (Tab.region k + z % Tab.buckets k) + 2)

/-- 1 if `c.of (e i)` is wanted and live. The loops with a cache miss are short, so that the misses overlap. -/
def Class.sift (c : Class) (n : ℕ) (want : ℕ → Bool) (e : ℕ → ℕ → ℕ) (x y : ℕ → ℕ) : ℕ → ℕ :=
  let k := c.size; let m := if c.rule = 2 then 0 else n
  hoist (k - c.pos 1, c.scale 1, c.pos 0, c.others, Tab.region (min k 10), Tab.buckets (min k 10)) <|
  let K := memo n fun i => let x := x i; let y := y i; if want i ∧ (c.of (e i)).apart x y then if c.rule = 2 then 1 else c.lookup x y + 1 else 0
  let Q := memo (keep (∑ i ∈ range m, touch (min k 10) ((K i - 1) / 8) / 256) m) fun i =>
    if K i = 0 then 0 else let h : Hit := ⟨K i - 1, quickProbe k ((K i - 1) / 8)⟩; if nShapes ≤ h.s then 1 else c.ask (x i) (y i) h
  let B := memo (keep (∑ i ∈ range m, Res.head (Q i / 2 ^ 14 % 2 ^ 32) / 256) m) fun i => route (Q i)
  let r := keep (∑ i ∈ range m, Res.bitmap ((B i - 2) / 64) / 256) c.rule
  fun i => if r = 2 then K i else quickVerdict (B i)

def Class.wholes (c : Class) (h n : ℕ) (e : ℕ → ℕ → ℕ) : ℕ → ℕ :=
  hoist (c.size, c.pos 2, c.outs h, sumU 4 fun i => c.scale i + c.len i + c.bag i + c.ty i + c.ones i) <| memo n fun i => (c.of (e i)).whole h

theorem Class.sift_eq (c : Class) (n want e r) : c.sift n want e (c.wholes 0 n e) (c.wholes 1 n e) r = if want r ∧ (c.of (e r)).live then 1 else 0 := by
  have (b : ℕ) : (if verdict b = 0 then 0 else 1) = verdict b := by unfold verdict; /-> ⊢ (if (if b < 2 then b else 1 - getLane 1 (Res.bitmap ((b - 2) / 64)) (b - 2)) = 0 then 0 else 1) = if b < 2 then b else 1 - getLane 1 (Res.bitmap ((b - 2) / 64)) (b - 2) -/ split_ifs <;> omega
  have v : verdict (route 0) = 0 ∧ verdict (route 1) = 1 := ⟨rfl, rfl⟩
  unfold sift; rw [quickProbe_eq]; simp only [wholes, hoist, keep, note, memo_eq, Tuple.live, quickVerdict_eq, show (c.of (e r)).1 = c from rfl]
  by_cases w : want r <;> by_cases a : (c.of (e r)).apart ((c.of (e r)).whole 0) ((c.of (e r)).whole 1) <;> by_cases h : c.rule = 2 <;> simp [w, a, h, v, answer]
  --> w : want r = true
  --> a : (c.of (e r)).apart (Tuple.whole 0 (c.of (e r))) (Tuple.whole 1 (c.of (e r))) = true
  --> h : ¬c.rule = 2  ⊢ (long)
  split <;> simp only [*, true_or, false_or, ite_not, if_true]

end
end MC.Term
end

section -- Term.Part
/-! The terms are cut into boxes by the octaves of their weights. Those in heavy boxes are tested in advance. -/

namespace MC.Term
open Ex Finset
noncomputable section

/-- About `8 * log₂ w`. -/
@[code] def eighths (w : ℕ) : ℕ := grade (32 * w) / 4 - 8

@[code] def Kind.weightAt (κ : Kind) (e : ℕ) : ℕ := if e < κ.edge 1 then heft e else 0

@[irreducible] def above (e : ℕ) : ℕ :=
  let κ := Kind.ofNumber (e / 64)
  let w := κ.weightAt (κ.edge 0) / pow2 (e % 64)
  advance (fun i => 2 ^ 62 - heft i) (κ.edge 1) (2 ^ 62 - w) (κ.edge 0) - κ.edge 0

@[code] theorem above_table : Table above 12288 := ⟨⟩

@[irreducible] def Kind.width (κ : Kind) (a : ℕ) : ℕ := let e := a + 64 * κ.number; above (e + 1) - above e

def Kind.octave (κ : Kind) (a : ℕ) : ℕ := min (κ.edge 1) (κ.edge 0 + ∑ b ∈ range a, κ.width b)

/-- So many items in a row are the same. -/
def Kind.step (κ : Kind) : ℕ := if κ.bag = 4 then 1 else 2

/-- Boxes whose octaves add up to less than this are heavy. -/
@[irreducible] def Class.depth (c : Class) : ℕ := c.column fun c =>
  if c.f = 15 then 0 else (eighths (c.weight * c.nu) + Numerics.term_head (if c.rule = 2 then 12 else c.size) +
    (sumU 4 fun i => eighths ((c.kind i).weightAt ((c.kind i).edge 0))) - (120 + sumU 4 fun i => (c.kind i).bits / 40 * 324 + 8 * (2 - (c.kind i).step))) / 8

def boxes : Grid :=
  ⟨16, classes.len, rows classes.len 4 fun c i => let c : Class := ⟨c⟩; if c.weight = 0 then 0 else min (c.depth + 1) ((c.kind i).edge 1 - (c.kind i).edge 0)⟩

/-- The octaves from `h` on are merged. -/
def Kind.cut (κ : Kind) (h a : ℕ) : ℕ := if a ≤ h ∧ a < κ.edge 1 - κ.edge 0 then κ.octave a else κ.edge 1

/-- Factor `i` of a box is in `Ico (border b (2 * i)) (border b (2 * i + 1))`. -/
@[code] def border (b j : ℕ) : ℕ :=
  let c : Class := ⟨boxes.owner b⟩; let a := (Words.ofFn 4 (boxes.digit b)).get
  (c.kind (j / 2)).cut (c.depth - sumUpTo 3 (j / 2) a) (a (j / 2) + j % 2)

def parts : Filtered := sealed <| filtered boxes.len fun b => (sumU 4 fun i => border b (2 * i) + 1 - border b (2 * i + 1)) = 0

def partClass (p : ℕ) : Class := ⟨sealed <| tabled parts.len (fun p => boxes.owner (parts.get p)) p⟩

def side : ℕ → ℕ → ℕ := rows parts.len 8 fun p => border (parts.get p)

@[irreducible] def heavy (p : ℕ) : Bool := tabled parts.len (fun p => (partClass p).depth - sumU 4 (boxes.digit (parts.get p))) p ≠ 0

def Kind.count (κ : Kind) (a b : ℕ) : ℕ := (roots.urn.cum b - roots.urn.cum a) * (3 - κ.step)

def choices : ℕ → ℕ → ℕ := rows parts.len 4 fun p i => ((partClass p).kind i).count (side p (2 * i)) (side p (2 * i + 1))

/-- A word has 64 choices for the first factor of a heavy part, and one for each of the others. -/
def words : Grid := ⟨64, parts.len, rows parts.len 4 fun p i => if heavy p then if i = 0 then choices p 0 / 64 + 1 else choices p i else 0⟩

@[code] def choice (p w r i : ℕ) : ℕ := let d := digits (words.radix p) (w - words.list.start p) i; if i = 0 then 64 * d + r else d

def chosen (p i d : ℕ) : ℕ := 2 * roots.urn.cum (side p (2 * i)) + ((partClass p).kind i).step * d

@[code] def corner (p i d : ℕ) : ℕ := itemCode ((partClass p).bag i) (chosen p i d)

def mask (w : ℕ) : ℕ :=
  let p := words.owner w; let c := partClass p; let d := choice p w 0 0; let n := min 64 (choices p 0 - d)
  let a := (Words.ofFn 4 fun i => corner p i (choice p w 0 i)).get
  hoist (c.bag 0, chosen p 0 d, sumU 2 fun h => sumU 3 fun i => c.part h (i + 1) (a (i + 1))) <|
  let E := memo n fun r => itemCode (c.bag 0) (chosen p 0 (d + r))
  let e r i := if i = 0 then E r else a i
  let v := c.sift n ⊤ e (c.wholes 0 n e) (c.wholes 1 n e)
  ∑ r ∈ range n, v r * pow2 r

@[code] theorem mask_table : Table mask words.len := ⟨⟩

def lives : Bits := ⟨words.len, 1, mask⟩

def drop : ℕ → ℕ → ℕ := rows parts.len 4 fun p i => if heavy p then (((partClass p).kind i).step * heft (side p (2 * i))).log2 else 7

@[code] def scaled (p i d : ℕ) : ℕ := 128 * (((partClass p).kind i).step * weight (chosen p i d))

def liveUrn : Urn := ⟨lives.len, 2 ^ 29, tabled lives.len fun n =>
  let w := lives.urn.draw n; let p := words.owner w; let r := lives.bit n
  let a := (Words.ofFn 4 fun i => scaled p i (choice p w r i)).get
  if (sumU 4 fun i => a i % pow2 (drop p i)) = 0 then ∏ i ∈ range 4, a i / pow2 (drop p i) else 2 ^ 63⟩

/-- The sides of a part, as cumulative weights. -/
def wall : ℕ → ℕ → ℕ := rows parts.len 8 fun p j =>
  if heavy p then if j < 2 then liveUrn.cum (lives.urn.cum (words.list.start (p + j))) else j else stock.cum (side p j)

def span (p i : ℕ) : ℕ := wall p (2 * i + 1) - wall p (2 * i)

def heavyItem (p i u : ℕ) : ℕ := let n := liveUrn.draw u; corner p i (choice p (lives.urn.draw n) (lives.bit n) i)

def numberAt : ℕ → ℕ → ℕ := rows parts.len 4 fun p i => ((partClass p).kind i).number

@[code] def lightItem (n u : ℕ) : ℕ := if n % 8 = 0 then 0 else itemCode (n % 8) (locate n u)

/-- Quick if `u` is in the run `g`. -/
def nearItem (g n u : ℕ) : ℕ := if runs.cum g ≤ u ∧ u < runEnd g then itemCode (n % 8) (inRun g u) else lightItem n u

/-- The code plus 1, if it is the same in the whole cell. -/
@[irreducible] def pairCell (c : ℕ) : ℕ := let a := 2 ^ 29 * c; let b := 2 ^ 29 + a; let g := runs.draw a
  if runs.cum g ≤ a ∧ b < runEnd g ∧ inRun g b / 2 = inRun g a / 2 then itemCode 1 (inRun g a) + 1 else 0

@[code] theorem pairCell_table : Table pairCell (top 0 / 2 ^ 29 + 1) := ⟨⟩

def smallItem (n u : ℕ) : ℕ := if n % 8 = 0 then 0 else
  let e := if n % 8 ≤ 2 then pairCell (u / 2 ^ 29) else 0; if e = 0 then lightItem n u else e - 1

theorem nearItem_eq (g) : nearItem g = lightItem := funext₂ fun n u => ite_eq_right_iff.2 fun h => by
  --> ⊢ itemCode (n % 8) (inRun g u) = lightItem n u
  rw [lightItem, locate_near h.1 h.2]; /-> ⊢ itemCode (n % 8) (inRun g u) = if n % 8 = 0 then 0 else itemCode (n % 8) (inRun g u) -/ exact (ite_eq_right_iff.2 fun e => (if_pos e).symm).symm

theorem smallItem_eq : smallItem = lightItem := by
  funext n u; simp only [smallItem, pairCell, lightItem]
  --> n u : ℕ  ⊢ (long)
  have : 2 ^ 29 * (u / 2 ^ 29) ≤ u ∧ u ≤ 2 ^ 29 + 2 ^ 29 * (u / 2 ^ 29) := by omega
  generalize 2 ^ 29 + _ = b at *; generalize 2 ^ 29 * _ = a at *; generalize runs.draw a = g
  --> b a : ℕ;  this : a ≤ u ∧ u ≤ b;  g : ℕ  ⊢ (long)
  have m {a b} (l : a ≤ b) : inRun g a ≤ inRun g b := Nat.add_le_add_left (Nat.div_le_div_right (Nat.sub_le_sub_right l _)) _
  have l := m this.1; have r := m this.2
  --> l : inRun g a ≤ inRun g u;  r : inRun g u ≤ inRun g b  ⊢ (long)
  split_ifs with z k h <;> try first | contradiction | with_reducible rfl
  --> z : ¬n % 8 = 0;  k : n % 8 ≤ 2;  h : runs.cum g ≤ a ∧ b < runEnd g ∧ inRun g b / 2 = inRun g a / 2
  --> h✝ : ¬False  ⊢ itemCode 1 (inRun g a) + 1 - 1 = itemCode (n % 8) (locate n u)
  rw [locate_near (h.1.trans this.1) (by omega)]
  --> ⊢ itemCode 1 (inRun g a) + 1 - 1 = itemCode (n % 8) (inRun g u)
  simp [itemCode, z, show n % 8 ≠ 4 by omega, show inRun g u / 2 = inRun g a / 2 by omega]

def used : Filtered := sealed <| filtered parts.len fun p => (sumU 4 fun i => 1 - span p i) = 0

def usedAt (n : ℕ) : ℕ := sealed <| tabled used.len used.get n

end
end MC.Term
end

section -- Term.Draw
/-! Independent trials, each of which draws at most one term. All weights are exact. -/

namespace MC.Term
open Ex Finset Rnd
noncomputable section

@[code, irreducible] def expo (n : ℕ) : ℕ := n.log2 - 6

@[code] def mant (n : ℕ) : ℕ := (n - 1) / pow2 (expo n) + 1

def below (n : ℕ) : Rnd ℕ := if n = 1 then pure 0 else int n

def below₂ (n m : ℕ) : Rnd (ℕ × ℕ) := do
  let one := n < 2 ^ 40 ∧ (n / 2 ^ 18 + 1) * m < 2 ^ 46
  let a ← below (if one then n * m else n)
  if one then pure (a / m, a % m) else below m >>= fun b => pure (a, b)

/-- Weights are in units of `1 / (100 * 2 ^ shift)`. A term with `n` ends and the norm `nu` gets nearly the weight `cap n nu`,
which should be above `2 ^ 32`. -/
structure Scheme where
  shift : ℕ
  cap : (n nu : ℕ) → ℕ
  /-- The number of trials in a batch. -/
  batch : ℕ

/-- `w = 0` means that there is no term. -/
structure Pick extends Tuple where
  w : ℕ

/-- Small leftovers come close to their bound, and the score pays for the square. -/
def Class.thin (c : Class) (q : ℕ) : ℕ := min q (q / (if c.f = 15 ∧ c.size ≤ 4 then 256 / c.size / c.size else 1) + 1)

namespace Scheme
variable (Q : Scheme)

/-- The range of the random number for each factor in part `p`. Then the weight of a draw. -/
def plan : ℕ → ℕ → ℕ := rows parts.len 5 fun p j =>
  let c := partClass p
  let up := Q.shift + sumU 4 (drop p) + sumU 3 fun i => expo (span p (i + 1))
  let down := 28 + sumU 4 fun i => (c.kind i).bits
  let w := c.weight * mant (span p 1) * mant (span p 2) * mant (span p 3) * pow2 (up - down)
  if j % 4 ≠ 0 then mant (span p j) * pow2 (expo (span p j))
  else if (sumU 4 fun i => 1 - span p i) = 0 then c.thin (Q.cap c.size c.nu / w) * if j = 4 then w else pow2 (down - up) else 0

def cells : Ragged := sealed <| ragged (few := true) 16 used.len fun n => (span (usedAt n) 0 - 1) / (Q.batch * Q.plan (usedAt n) 0) + 1

def batches : ℕ := Q.cells.start used.len

@[code] theorem batches_fn : Fn Q.batches := ⟨⟩

/-- Later trials give nothing. -/
@[irreducible] def trials : ℕ := Q.batches * Q.batch

def toss (p q : ℕ) : Rnd (ℕ × ℕ) := below₂ (Q.plan p (2 * q)) (Q.plan p (2 * q + 1))

/-- The codes of factors `2 * q` and `2 * q + 1` in trial `t`, or 0. -/
def half (p t q : ℕ) (a : ℕ → ℕ × ℕ) (F := fun _ : ℕ => lightItem) : ℕ :=
  let r := if heavy p then 0 else q % 2; let a := a r
  let u := wall p (4 * r) + ((1 - r) * t * Q.plan p 0 + a.1); let v := wall p (4 * r + 2) + a.2
  let f i v := if heavy p then heavyItem p (2 * q + i) u else F i (numberAt p (2 * r + i)) v
  if u < wall p (4 * r + 1) ∧ v < wall p (4 * r + 3) then pack (2 ^ 32) (f 0 u) (f 1 v) + 1 else 0

@[code] def halfAt (p t : ℕ) (d : Chance.Draw) (j q : ℕ) : ℕ := Q.half p t q fun r => Q.toss p r d (2 * j + r)

def halves (p t : ℕ) (d : Chance.Draw) (j q n : ℕ) : ℕ → ℕ :=
  let g := runs.draw (if heavy p then 0 else min (wall p 0 + t * Q.plan p 0) (wall p 1 - 1))
  hoist (runs.cum g, runEnd g, 2 * run g 0, run g 1, Q.half p t q (Q.toss p · d 0), sumU 2 fun i => numberAt p (2 * (if heavy p then 0 else q % 2) + i)) <|
  memo n fun i => Q.half p (t + i) q (fun r => Q.toss p r d (2 * (2 * (j + i)) + r)) fun l => if q + l = 0 then nearItem g else smallItem

theorem halves_eq (p t d j q n i) : Q.halves p t d j q n i = Q.halfAt p (t + i) d (2 * (j + i)) q := by
  simp only [halves, halfAt, hoist_eq, memo_eq, nearItem_eq, smallItem_eq, ite_self]

/-- Whether the second half is always 1. -/
def short (p : ℕ) : Bool := sumU 2 (fun i => (partClass p).bag (i + 2) + (Q.plan p (i + 2) - span p (i + 2))) = 0

def pick (p : ℕ) (h : ℕ → ℕ) : Pick :=
  let c := partClass p; let a := h 0; let b := if Q.short p then 1 else h 1
  ⟨⟨c, low (2 ^ 32) (a - 1), high (2 ^ 32) (a - 1), low (2 ^ 32) (b - 1), high (2 ^ 32) (b - 1)⟩, if min a b = 0 then 0 else Q.plan p 4⟩

/-- The part of batch `b`, and its first trial there. -/
def place (b : ℕ) : ℕ × ℕ := let n := Q.cells.owner (min b (Q.batches - 1)); (usedAt n, Q.batch * (min b Q.batches - Q.cells.start n))

/-- Trial `i`. It uses 3 bits of the index. -/
@[irreducible] def draw (i : ℕ) : Rnd Pick := fun d j => let a := Q.place (i / Q.batch); Q.pick a.1 (Q.halfAt a.1 (a.2 + i % Q.batch) d j)

@[irreducible] def Checks : Prop := Q.trials < 2 ^ 48 ∧ ∀ n < used.len, 0 < Q.batch * Q.plan (usedAt n) 0

end Scheme
end
end MC.Term
end

section -- Term.Form
/-! The monomials add up to the residual of a bond. -/

namespace MC.Term
open Dimer.CC Finset
noncomputable section
variable {A M : Type} [CommRing A] [Algebra ℝ A] [AddCommGroup M] [Module ℝ M]

dsimproc_decl vraw_lit (vraw _ _ _) := evalLit

def along : (k p : ℕ) → (Col → M) → M
  | 0, _, F | 1, _, F => F 0
  | k + 2, p, F => ∑ a, along k (p % np k) fun c => F (addTwo k (p / np k) a a c)

theorem pairTen_sum (k f) (F : Col → M) : (pairTen k f).sum F = ∑ p ∈ range (np k), f p • along k p F := by
  have (p) (h : p < np k) : along k p F = ∑ c ∈ cols (range k), if Agree k (mate k p) c then F c else 0 := by
    fun_induction along with
    --> h : p✝ < np 0  ⊢ F✝ 0 = ∑ c ∈ cols (range 0), if Agree 0 (mate 0 p✝) c then F✝ c else 0
    | case1 => simp [Agree]
    --> h : p✝ < np 1  ⊢ F✝ 0 = ∑ c ∈ cols (range 1), if Agree 1 (mate 1 p✝) c then F✝ c else 0
    | case2 => contradiction
    | case3 k p F ih =>
      --> ih : ∀ (a : Fin 3), p % np k < np k → (along k (p % np k) fun c => F (addTwo k (p / np k) a a c)) = ∑ c ∈ cols (range k), if Agree k (mate k (p % np k)) c then (fun c => F (addTwo k (p / np k) a a c)) c else 0
      --> h : p < np k.succ.succ
      --> ⊢ (∑ a, along k (p % np k) fun c => F (addTwo k (p / np k) a a c)) = ∑ c ∈ cols (range k.succ.succ), if Agree k.succ.succ (mate k.succ.succ p) c then F c else 0
      have ⟨l, r⟩ := split_np h
      --> l : p / np k ≤ k;  r : p % np k < np k
      simp only [ih _ r, sum_cols_addTwo l, mate, (pairing_mate r).agree_add l, ite_and, sum_ite_eq, mem_univ, if_true]
      --> ⊢ (∑ x, ∑ x_1 ∈ cols (range k), if Agree k (mate k (p % np k)) x_1 then F (addTwo k (p / np k) x x x_1) else 0) = ∑ x ∈ cols (range k), ∑ x_1, if Agree k (mate k (p % np k)) x then F (addTwo k (p / np k) x_1 x_1 x) else 0
      exact sum_comm
  simp only [Ten.sum, pairTen, sum_smul]
  --> ⊢ ∑ c ∈ cols (range k), ∑ i ∈ range (np k), (if Agree k (mate k i) c then f i else 0) • F c = …
  exact sum_comm.trans (sum_congr rfl fun p l => by simp [this p (mem_range.1 l), smul_sum])

section
variable {s : Finset ℕ}

theorem swap₂ {ι} {s : Finset ι} {F G : ι → ι → M} (h : ∀ a b, F a b + F b a = G a b + G b a) :
    ∑ a ∈ s, ∑ b ∈ s, F a b = ∑ a ∈ s, ∑ b ∈ s, G a b := by
  have := congr((2 : ℝ)⁻¹ • ∑ a ∈ s, ∑ b ∈ s, $(h a b))
  --> this : 2⁻¹ • ∑ a ∈ s, ∑ b ∈ s, (F a b + F b a) = 2⁻¹ • ∑ a ∈ s, ∑ b ∈ s, (G a b + G b a)
  simp only [sum_add_distrib, ← sum_comm (f := F), ← sum_comm (f := G), ← two_smul ℝ] at this
  --> this : 2⁻¹ • 2 • ∑ x ∈ s, ∑ x_1 ∈ s, F x x_1 = 2⁻¹ • 2 • ∑ x ∈ s, ∑ x_1 ∈ s, G x x_1
  simpa using this

theorem swap₃ {F F' G : ℕ → ℕ → ℕ → M} (h : ∀ a b c, F a b c + F' c a b + (F b a c + F' c b a) = G a b c + G b a c) :
    ∑ a ∈ s, ∑ b ∈ s, ∑ c ∈ s, (F a b c + F' a b c) = ∑ a ∈ s, ∑ b ∈ s, ∑ c ∈ s, G a b c := by
  refine .trans ?_ (swap₂ (F := fun a b => ∑ c ∈ s, (F a b c + F' c a b)) (by simp [← sum_add_distrib, h]))
  --> ⊢ ∑ a ∈ s, ∑ b ∈ s, ∑ c ∈ s, (F a b c + F' a b c) = ∑ a ∈ s, ∑ b ∈ s, ∑ c ∈ s, (F a b c + F' c a b)
  simp only [sum_add_distrib]; /-> ⊢ ∑ x ∈ s, ∑ x_1 ∈ s, ∑ x_2 ∈ s, F x x_1 x_2 + ∑ x ∈ s, ∑ x_1 ∈ s, ∑ x_2 ∈ s, F' x x_1 x_2 = ∑ x ∈ s, ∑ x_1 ∈ s, ∑ x_2 ∈ s, F x x_1 x_2 + ∑ x ∈ s, ∑ x_1 ∈ s, ∑ x_2 ∈ s, F' x_2 x x_1 -/ exact congrArg _ sum_comm_cycle.symm

theorem swap₄ {F F' G : ℕ → ℕ → ℕ → ℕ → M} (h : ∀ a b c d,
    let H (F : ℕ → ℕ → ℕ → ℕ → M) := F a b c d + F b a c d + (F a b d c + F b a d c); H (fun a b c d => F a b c d + F' c d a b) = H G) :
    ∑ a ∈ s, ∑ b ∈ s, ∑ c ∈ s, ∑ d ∈ s, (F a b c d + F' a b c d) = ∑ a ∈ s, ∑ b ∈ s, ∑ c ∈ s, ∑ d ∈ s, G a b c d := by
  refine .trans ?_ (swap₂ (F := fun a b => ∑ c ∈ s, ∑ d ∈ s, (F a b c d + F' c d a b)) fun a b => ?_)
  --> ⊢ … = ∑ a ∈ s, ∑ b ∈ s, ∑ c ∈ s, ∑ d ∈ s, (F a b c d + F' c d a b)
  · simp only [sum_add_distrib]; /-> ⊢ ∑ x ∈ s, ∑ x_1 ∈ s, ∑ x_2 ∈ s, ∑ x_3 ∈ s, F x x_1 x_2 x_3 + ∑ x ∈ s, ∑ x_1 ∈ s, ∑ x_2 ∈ s, ∑ x_3 ∈ s, F' x x_1 x_2 x_3 = ∑ x ∈ s, ∑ x_1 ∈ s, ∑ x_2 ∈ s, ∑ x_3 ∈ s, F x x_1 x_2 x_3 + ∑ x ∈ s, ∑ x_1 ∈ s, ∑ x_2 ∈ s, ∑ x_3 ∈ s, F' x_2 x_3 x x_1 -/ exact congrArg _ (sum_comm_cycle.trans (sum_congr rfl fun _ _ => sum_comm_cycle))
  --> a b : ℕ
  --> ⊢ ∑ c ∈ s, ∑ d ∈ s, (F a b c d + F' c d a b) + ∑ c ∈ s, ∑ d ∈ s, (F b a c d + F' c d b a) = ∑ c ∈ s, ∑ d ∈ s, G a b c d + ∑ c ∈ s, ∑ d ∈ s, G b a c d
  · simp only [← sum_add_distrib]; /-> ⊢ ∑ x ∈ s, ∑ x_1 ∈ s, (F a b x x_1 + F' x x_1 a b + (F b a x x_1 + F' x x_1 b a)) = ∑ x ∈ s, ∑ x_1 ∈ s, (G a b x x_1 + G b a x x_1) -/ exact swap₂ (h a b)

end

variable (X Y : Fin 3 → A) (u v : ℕ → Fin 3 → A) (w : ℕ → Fin 3 → Fin 3 → A) (f : ℕ)

def vertex : Ten := ten (vertexId (port f 4) f)

/-- What is plugged into the legs of the vertex below `port f n`. -/
def plugs (G : ℕ → Fin 3 → Fin 3 → A) (n : ℕ) (c : Col) : A :=
  (∏ j ∈ range (port f 0), (if j = 0 then X else Y) (c j)) * ∏ i ∈ range n, G i (c (port f i)) (c (port f i + 1))

def term (G : ℕ → Fin 3 → Fin 3 → A) : A := (vertex f).sum (plugs X Y f G 4)

theorem term_congr {G G'} (h : ∀ i < 4, G i = G' i) : term X Y f G = term X Y f G' := by
  unfold term plugs; congr! 4 with c i l; /-> c : Col;  i : ℕ;  l : i ∈ range 4  ⊢ G i (c (port f i)) (c (port f i + 1)) = G' i (c (port f i)) (c (port f i + 1)) -/ rw [h i (mem_range.1 l)]

theorem term_smul (r : ℕ → ℝ) (G : ℕ → Fin 3 → Fin 3 → A) : term X Y f (fun i => r i • G i) = (∏ i ∈ range 4, r i) • term X Y f G := by
  simp only [term, Ten.sum, smul_sum, smul_comm (∏ i ∈ _, r i), plugs, Pi.smul_apply, prod_smul, mul_smul_comm]

theorem term_sum (s) (G : ℕ → ℕ → Fin 3 → Fin 3 → A) : ∑ e ∈ grid s, term X Y f (fun i => G i (e i)) = term X Y f fun i => ∑ e ∈ s i, G i e := by
  simp only [term, ← Ten.sum_sum]; congr 1; funext c
  --> c : Col
  --> ⊢ ∑ i ∈ grid s, plugs X Y f (fun i_1 => G i_1 (i i_1)) 4 c = plugs X Y f (fun i => ∑ e ∈ s i, G i e) 4 c
  simp only [plugs, Finset.sum_apply, sum_grid, prod_range_succ, prod_range_zero, quad_eq, ← mul_sum, ← sum_mul]

def sizes : Finset (ℕ → ℕ) := grid fun i => range (radix f i)

def typed (τ a : ℕ) (c d : Fin 3) : A := quad 1 (u a c) (v a c) (w a d c) τ

def mono (a : ℕ → ℕ) : A := term X Y f fun i => typed u v w (ty f i) (a i)

def merged : A := ∑ a ∈ sizes f, mult f (sizeAt f a) • mono X Y u v w f a

theorem sum_mono : ∑ a ∈ sizes f, mono X Y u v w f a =
    mono X Y (fun _ => ∑ a ∈ range 5, u a) (fun _ => ∑ a ∈ range 5, v a) (fun _ => ∑ a ∈ range 5, w a) f 0 := by
  refine (term_sum X Y f _ (typed u v w <| ty f ·)).trans (congrArg _ ?_)
  --> ⊢ (fun i => ∑ e ∈ range (radix f i), typed u v w (ty f i) e) = fun i => typed (fun x => ∑ a ∈ range 5, u a) (fun x => ∑ a ∈ range 5, v a) (fun x => ∑ a ∈ range 5, w a) (ty f i) (0 i)
  ext; simp [typed, quad, radix]; /-> x✝¹ x✝ : Fin 3  ⊢ (long) -/ split_ifs <;> simp

theorem mono_eq (a : ℕ → ℕ) :
    let m f := mono X Y u v w f a; let α : ℝ := 11 / 16; let β : ℝ := 19 / 16
    let U i := u (a i); let V i := v (a i); let t i := ∑ c, w (a i) c c; let W i := ∑ c, ∑ d, X c * Y d * w (a i) c d
    let p i j k := X ⬝ᵥ U i * U j ⬝ᵥ V k + X ⬝ᵥ U j * U i ⬝ᵥ V k; let q i j k := X ⬝ᵥ U i * Y ⬝ᵥ V j * t k - W k * U i ⬝ᵥ V j
    m 0 = α • (X ⬝ᵥ Y) ∧ m 1 = α • t 0 ∧ m 2 = β • (∑ c, ∑ d, X c * Y d * w (a 0) d c - X ⬝ᵥ Y * t 0) ∧ m 3 = α • (X ⬝ᵥ V 0) ∧
    m 4 = α • (U 1 ⬝ᵥ V 0) ∧ m 5 = β • (X ⬝ᵥ V 1 * Y ⬝ᵥ U 0 - X ⬝ᵥ Y * U 0 ⬝ᵥ V 1) ∧ m 6 = -α • (X ⬝ᵥ U 0 * Y ⬝ᵥ U 1 + X ⬝ᵥ U 1 * Y ⬝ᵥ U 0) ∧
    m 7 = -α • (X ⬝ᵥ U 0 * t 1) ∧ m 8 = -α • (X ⬝ᵥ U 1 * t 0) ∧ m 9 = -α • (W 0 * t 1 + W 1 * t 0) ∧ m 10 = -α • p 0 1 2 ∧ m 11 = -α • p 1 2 0 ∧
    m 12 = α • q 0 1 2 ∧ m 13 = α • q 1 2 0 ∧ m 14 = α • (p 0 1 2 * Y ⬝ᵥ V 3 + p 0 1 3 * Y ⬝ᵥ V 2) := by
  simp [mono, term, vertex, ten_vertexId, pairTen_sum, np]
  simp only [sum_range_succ, sum_range_zero, vraw_lit]
  norm_num only [zero_smul, zero_add, add_zero]
  simp only [along, np, Nat.reduceAdd, Nat.reduceMul, Nat.reduceDiv, Nat.reduceMod]
  simp only [plugs, prod_range_succ, prod_range_zero, port_lit, ty_lit, typed, quad_eq, one_ne_zero, ↓reduceIte]
  simp only [addTwo, unskip, ↓reduceIte, Nat.reduceAdd, Nat.reduceSub, Nat.reduceLT, Nat.reduceEqDiff]
  simp only [dotProduct, Fin.sum_univ_three, Algebra.smul_def, neg_div, map_neg]
  and_intros <;> ring

theorem merged_eq : let S := merged X Y u v w; let S' := merged Y X v u fun a c d => w a d c; let P f := ∑ a ∈ sizes f, mono X Y u v w f a
    (S 0 = 4 • P 0 ∧ S 1 = 4 • P 1 ∧ S 2 = 4 • P 2 ∧ S 3 = 8 • P 3) ∧
    (S 7 + S 8 = 8 • P 7 ∧ S 6 + S 9 = 4 • P 6 + 2 • P 9 ∧ S 4 + S' 4 + S 5 + S' 5 = 8 • P 4 + 8 • P 5) ∧
    (S 10 + S 11 = 4 • P 10 ∧ S 12 + S' 12 + (S 13 + S' 13) = 8 • P 12) ∧ S 14 + S' 14 = 2 • P 14 := by
  obtain ⟨lt, e⟩ : ∃ lt : ℕ → ℕ → A, ∀ a b, ahead a b = 1 + lt b a - lt a b :=
    ⟨(if · < · then 1 else 0), fun a b => by dsimp [ahead]; /-> a b : ℕ  ⊢ ↑(if b < a then 2 else if a = b then 1 else 0) = (1 + if b < a then 1 else 0) - if a < b then 1 else 0 -/ split_ifs <;> first | omega | norm_num⟩
  refine ⟨by simp [merged, mult, mul_sum], ?_⟩
  simp [merged, sizes, sum_grid, radix, mul_sum, ← sum_add_distrib]
  refine ⟨⟨swap₂ ?_, swap₂ ?_, swap₂ ?_⟩, ⟨swap₃ ?_, swap₃ ?_⟩, swap₄ ?_⟩ <;> intro a b <;>
    simp [mult, sizeAt, mono_eq, e, max_comm, dotProduct_comm] <;> intros <;>
    (try simp only [Fin.sum_univ_three, Algebra.smul_def]) <;> (try split_ifs) <;> ring

theorem sum_merged : ∑ f ∈ range 15, (merged X Y u v w f + merged Y X v u (fun a c d => w a d c) f) =
    (50 : ℝ) • eBond X Y (∑ a ∈ range 5, u a) (∑ a ∈ range 5, v a) (∑ a ∈ range 5, w a) := by
  have ⟨⟨a, b, c, d⟩, ⟨e, f, g⟩, ⟨h, i⟩, j⟩ := merged_eq X Y u v w
  --> a : merged X Y u v w 0 = 4 • (fun f => ∑ a ∈ sizes f, mono X Y u v w f a) 0
  --> b : merged X Y u v w 1 = 4 • (fun f => ∑ a ∈ sizes f, mono X Y u v w f a) 1
  --> c : merged X Y u v w 2 = 4 • (fun f => ∑ a ∈ sizes f, mono X Y u v w f a) 2
  --> d : merged X Y u v w 3 = 8 • (fun f => ∑ a ∈ sizes f, mono X Y u v w f a) 3
  --> e : merged X Y u v w 7 + merged X Y u v w 8 = 8 • (fun f => ∑ a ∈ sizes f, mono X Y u v w f a) 7
  --> f : merged X Y u v w 6 + merged X Y u v w 9 = 4 • (fun f => ∑ a ∈ sizes f, mono X Y u v w f a) 6 + 2 • (fun f => ∑ a ∈ sizes f, mono X Y u v w f a) 9
  --> g : merged X Y u v w 4 + merged Y X v u (fun a c d => w a d c) 4 + merged X Y u v w 5 + merged Y X v u (fun a c d => w a d c) 5 = 8 • (fun f => ∑ a ∈ sizes f, mono X Y u v w f a) 4 + 8 • (fun f => ∑ a ∈ sizes f, mono X Y u v w f a) 5
  --> h : merged X Y u v w 10 + merged X Y u v w 11 = 4 • (fun f => ∑ a ∈ sizes f, mono X Y u v w f a) 10
  --> i : merged X Y u v w 12 + merged Y X v u (fun a c d => w a d c) 12 + (merged X Y u v w 13 + merged Y X v u (fun a c d => w a d c) 13) = 8 • (fun f => ∑ a ∈ sizes f, mono X Y u v w f a) 12
  --> j : merged X Y u v w 14 + merged Y X v u (fun a c d => w a d c) 14 = 2 • (fun f => ∑ a ∈ sizes f, mono X Y u v w f a) 14
  have ⟨⟨k, l, m, n⟩, ⟨o, p, _⟩, ⟨q, _⟩, _⟩ := merged_eq Y X v u fun a c d => w a d c
  --> k : merged Y X v u (fun a c d => w a d c) 0 = 4 • (fun f => ∑ a ∈ sizes f, mono Y X v u (fun a c d => w a d c) f a) 0
  --> l : merged Y X v u (fun a c d => w a d c) 1 = 4 • (fun f => ∑ a ∈ sizes f, mono Y X v u (fun a c d => w a d c) f a) 1
  --> m : merged Y X v u (fun a c d => w a d c) 2 = 4 • (fun f => ∑ a ∈ sizes f, mono Y X v u (fun a c d => w a d c) f a) 2
  --> n : merged Y X v u (fun a c d => w a d c) 3 = 8 • (fun f => ∑ a ∈ sizes f, mono Y X v u (fun a c d => w a d c) f a) 3
  --> o : merged Y X v u (fun a c d => w a d c) 7 + merged Y X v u (fun a c d => w a d c) 8 = 8 • (fun f => ∑ a ∈ sizes f, mono Y X v u (fun a c d => w a d c) f a) 7
  --> p : merged Y X v u (fun a c d => w a d c) 6 + merged Y X v u (fun a c d => w a d c) 9 = 4 • (fun f => ∑ a ∈ sizes f, mono Y X v u (fun a c d => w a d c) f a) 6 + 2 • (fun f => ∑ a ∈ sizes f, mono Y X v u (fun a c d => w a d c) f a) 9
  --> right✝² : merged Y X v u (fun a c d => w a d c) 4 + merged X Y u v (fun a c d => w a c d) 4 + merged Y X v u (fun a c d => w a d c) 5 + merged X Y u v (fun a c d => w a c d) 5 = 8 • (fun f => ∑ a ∈ sizes f, mono Y X v u (fun a c d => w a d c) f a) 4 + 8 • (fun f => ∑ a ∈ sizes f, mono Y X v u (fun a c d => w a d c) f a) 5
  --> q : merged Y X v u (fun a c d => w a d c) 10 + merged Y X v u (fun a c d => w a d c) 11 = 4 • (fun f => ∑ a ∈ sizes f, mono Y X v u (fun a c d => w a d c) f a) 10
  --> right✝¹ : merged Y X v u (fun a c d => w a d c) 12 + merged X Y u v (fun a c d => w a c d) 12 + (merged Y X v u (fun a c d => w a d c) 13 + merged X Y u v (fun a c d => w a c d) 13) = 8 • (fun f => ∑ a ∈ sizes f, mono Y X v u (fun a c d => w a d c) f a) 12
  --> right✝ : merged Y X v u (fun a c d => w a d c) 14 + merged X Y u v (fun a c d => w a c d) 14 = 2 • (fun f => ∑ a ∈ sizes f, mono Y X v u (fun a c d => w a d c) f a) 14
  iterate 15 rw [sum_range_succ]
  rw [sum_range_zero]
  linear_combination (norm := skip) a + b + c + d + e + f + g + h + i + j + k + l + m + n + o + p + q
  have (r : ℝ) : 50 * (r / 100) = 8 * (r / 16) := by ring
  rw [eBond, smul_add, smul_smul, smul_smul, this, this]
  simp only [sum_mono]; simp only [mono_eq, neg_smul, Finset.sum_apply, dotProduct_comm]
  simp only [Fin.sum_univ_three, Algebra.smul_def, map_mul, map_ofNat]; ring

end
end MC.Term
end

section -- Term.Plug
/-! Plugging factors into a vertex: the net, and its norm. -/

namespace MC.Term
open Dimer.CC Finset
noncomputable section
variable {V : Type} [Fintype V] [DecidableEq V] {x y : V} {a i l l' m m' n τ : ℕ} {u v : Ten} {L L' : Multiset (ℕ × ℕ)} {K K' : Ends V}
  {F F' : Col → Alg V} {g g' : ℝ} {p : ℕ → V}

/-- Removes the legs of a factor that are on the bond. -/
def piece (x y : V) (τ : ℕ) : Alg V →ₗ[ℝ] Fin 3 → Fin 3 → Alg V := .pi fun c => .pi fun d => quad .id (D x c) (D y c) (D x d ∘ₗ D y c) τ

theorem piece_apply (F c d) : piece x y τ F c d = quad F (D x c F) (D y c F) (D x d (D y c F)) τ := by
  simp only [piece, LinearMap.pi_apply, quad]; /-> ⊢ (if τ = 0 then LinearMap.id else if τ = 1 then D x c else if τ = 2 then D y c else D x d ∘ₗ D y c) F = if τ = 0 then F else if τ = 1 then (D x c) F else if τ = 2 then (D y c) F else (D x d) ((D y c) F) -/ split_ifs <;> rfl

def wires (L : Multiset (ℕ × ℕ)) (K : Ends V) : Multiset ℕ := L.map Prod.fst + L.map Prod.snd + K.map Prod.snd

def zl (L : Multiset (ℕ × ℕ)) (K : Ends V) (c : Col) : Alg V := if ∀ e ∈ L, c e.1 = c e.2 then zs K c else 0

theorem zl_congr {c c'} (h : ∀ i ∈ wires L K, c i = c' i) : zl L K c = zl L K c' := by
  simp only [wires, Multiset.mem_add, or_imp, forall_and, Multiset.forall_mem_map_iff] at h
  --> h : ((∀ x ∈ L, c x.1 = c' x.1) ∧ ∀ x ∈ L, c x.2 = c' x.2) ∧ ∀ x ∈ K, c x.2 = c' x.2
  simp +contextual only [zl, zs, h]

/-- With its legs numbered from `n`, the links `L` and the ends `K`, `u` acts as `F` on the `m` legs from `a`. -/
structure Plug (a m n : ℕ) (u : Ten) (L : Multiset (ℕ × ℕ)) (K : Ends V) (F : Col → Alg V) : Prop where
  loc : u.Local
  wires : wires L K = (Multiset.range m).map (a + ·) + (Multiset.range u.n).map (n + ·)
  sum : a + m ≤ n → ∀ c, u.sum (fun c' => zl L K (glue n c c')) = F c

theorem Plug.mul (h : Plug 0 m n u L K F) (k : Plug m m' (n + u.n) v L' K' F') : Plug 0 (m + m') n (u * v) (L + L') (K + K') (F * F') := by
  refine ⟨h.1.mul k.1, .trans ?_ (congr($(h.2) + $(k.2)).trans ?_), fun l c => ?_⟩
  --> ⊢ Term.wires (L + L') (K + K') = Term.wires L K + Term.wires L' K'
  · simp [Term.wires]; /-> ⊢ Multiset.map Prod.fst L + Multiset.map Prod.fst L' + (Multiset.map Prod.snd L + Multiset.map Prod.snd L') + (Multiset.map Prod.snd K + Multiset.map Prod.snd K') = Multiset.map Prod.fst L + Multiset.map Prod.snd L + Multiset.map Prod.snd K + (Multiset.map Prod.fst L' + Multiset.map Prod.snd L' + Multiset.map Prod.snd K') -/ abel
  --> ⊢ Multiset.map (fun x => 0 + x) (Multiset.range m) + Multiset.map (fun x => n + x) (Multiset.range u.n) + (Multiset.map (fun x => m + x) (Multiset.range m') + Multiset.map (fun x => n + u.n + x) (Multiset.range v.n)) = Multiset.map (fun x => 0 + x) (Multiset.range (m + m')) + Multiset.map (fun x => n + x) (Multiset.range (u * v).n)
  · simp [Multiset.range_add, add_assoc n]; /-> ⊢ Multiset.range m + … + (… + Multiset.map (fun x => n + (u.n + x)) (Multiset.range v.n)) = Multiset.range m + Multiset.map (fun x => m + x) (Multiset.range m') + (Multiset.map (fun x => n + x) (Multiset.range u.n) + Multiset.map (fun x => n + (u.n + x)) (Multiset.range v.n)) -/ abel
  --> l : 0 + (m + m') ≤ n;  c : Col
  --> ⊢ ((u * v).sum fun c' => zl (L + L') (K + K') (glue n c c')) = (F * F') c
  rw [Ten.mul_sum _ h.1, Pi.mul_apply, ← h.3 (by omega), ← k.3 (by omega)]
  --> ⊢ (u.sum fun c_1 => v.sum fun c' => zl (L + L') (K + K') (glue n c (glue u.n c_1 c'))) = (u.sum fun c' => zl L K (glue n c c')) * v.sum fun c' => zl L' K' (glue (n + u.n) c c')
  simp only [Ten.sum, sum_mul_sum, smul_sum, smul_mul_smul, mul_smul]
  --> ⊢ ∑ x ∈ cols (range u.n), ∑ x_1 ∈ cols (range v.n), u.f x • v.f x_1 • zl (L + L') (K + K') (glue n c (glue u.n x x_1)) = ∑ x ∈ cols (range u.n), ∑ x_1 ∈ cols (range v.n), u.f x • v.f x_1 • (zl L K (glue n c x) * zl L' K' (glue (n + u.n) c x_1))
  congr! 4 with d _ e _
  --> d : Col;  a✝¹ : d ∈ cols (range u.n);  e : Col;  a✝ : e ∈ cols (range v.n)
  --> ⊢ zl (L + L') (K + K') (glue n c (glue u.n d e)) = zl L K (glue n c d) * zl L' K' (glue (n + u.n) c e)
  rw [zl_congr (L := L) (c' := glue n c (glue u.n d e)), zl_congr (L := L') (c' := glue n c (glue u.n d e))]
  --> ⊢ … = zl L K (glue n c (glue u.n d e)) * zl L' K' (glue n c (glue u.n d e))
  · simp only [zl, Multiset.mem_add, or_imp, forall_and, zs_add, ite_zero_mul_ite_zero]
  --> ⊢ ∀ i ∈ Term.wires L' K', glue (n + u.n) c e i = glue n c (glue u.n d e) i
  all_goals simp [h.2, k.2]; clear h k; grind [glue]

theorem plug_one (e : wires L K = (Multiset.range m).map (a + ·)) (h : ∀ c, zl L K c = F c) : Plug a m n 1 L K F :=
  ⟨fun _ _ _ => rfl, by simpa, fun l c => by rw [Ten.one_sum, ← h]; /-> ⊢ zl L K (glue n c 0) = zl L K c -/ exact zl_congr (by simp [e, glue]; /-> ⊢ ∀ a_1 < m, n ≤ a + a_1 → 0 = c (a + a_1) -/ omega)⟩

theorem plug_place (h : u.Local) (e : legsAt u.n p = (x, l) ::ₘ K) (hx : x ∉ sites K) :
    Plug a 1 n u {(a, n + l)} (shiftLegs n K) fun c => D x (c a) (u.place p) := by
  refine ⟨h, by simpa [wires, legsAt, shiftLegs] using congr(($e.symm).map (n + ·.2)), fun (l : a < n) c => ?_⟩
  --> e : legsAt u.n p = (x, l✝) ::ₘ K;  l : a < n;  c : Col
  --> ⊢ (u.sum fun c' => zl {(a, n + l✝)} (shiftLegs n K) (glue n c c')) = (D x (c a)) (u.place p)
  simp [Ten.place, e, D_poly _ hx, zl, show ∀ d, glue n c d a = c a from fun _ => if_pos l]

theorem plug_place₂ (h : u.Local) (e : legsAt u.n p = (y, l) ::ₘ (x, l') ::ₘ K) (hx : x ∉ sites K) (hy : y ∉ sites ((x, l') ::ₘ K)) :
    Plug a 2 n u {(a, n + l), (a + 1, n + l')} (shiftLegs n K) fun c => D x (c (a + 1)) (D y (c a) (u.place p)) := by
  refine ⟨h, ?_, fun l c => ?_⟩
  --> ⊢ wires {(a, n + l), (a + 1, n + l')} (shiftLegs n K) = Multiset.map (fun x => a + x) (Multiset.range 2) + Multiset.map (fun x => n + x) (Multiset.range u.n)
  · have := congr(($e).map (n + ·.2))
    --> this : Multiset.map (fun x => n + x.2) (legsAt u.n p) = Multiset.map (fun x => n + x.2) ((y, l) ::ₘ (x, l') ::ₘ K)
    simp [legsAt] at this; /-> this : Multiset.map (fun x => n + x) (Multiset.range u.n) = (n + l) ::ₘ (n + l') ::ₘ Multiset.map (fun x => n + x.2) K -/ simp [wires, this, shiftLegs, Multiset.cons_swap]
  --> e : legsAt u.n p = (y, l✝) ::ₘ (x, l') ::ₘ K;  l : a + 2 ≤ n;  c : Col
  --> ⊢ (u.sum fun c' => zl {(a, n + l✝), (a + 1, n + l')} (shiftLegs n K) (glue n c c')) = …
  have (d : Col) : glue n c d a = c a ∧ glue n c d (a + 1) = c (a + 1) := ⟨if_pos (by omega), if_pos l⟩
  simp [Ten.place, e, D_poly _ hy, zl, this, Ten.map_sum, apply_ite (D x _), D_zs_cons hx, ite_and, -zs_cons]

theorem Plug.close (h : Plug 0 v.n v.n u L K F) (l : v.Local) :
    Term.wires L K = .range (v * u).n ∧ ((v * u).links L).Fits K ∧ ((v * u).links L).poly K = v.sum F := by
  have e : Term.wires L K = .range (v * u).n := by simp [h.2, Multiset.range_add]
  have m (i) (h : i ∈ Term.wires L K) := Multiset.mem_range.1 (e ▸ h)
  --> m : ∀ i ∈ Term.wires L K, i < (v * u).n
  simp only [Term.wires, Multiset.mem_add, or_imp, forall_and, Multiset.forall_mem_map_iff] at m
  --> m : ((∀ x ∈ L, x.1 < (v * u).n) ∧ ∀ x ∈ L, x.2 < (v * u).n) ∧ ∀ x ∈ K, x.2 < (v * u).n
  refine ⟨e, ⟨fun c d e => if_congr (forall₂_congr fun _ l => ?_) (l.mul h.1 c d e) rfl, m.2⟩, ?_⟩
  --> c d : Col;  e : ∀ i < ((v * u).links L).n, c i = d i;  x✝ : ℕ × ℕ;  l : x✝ ∈ L
  --> ⊢ c x✝.1 = c x✝.2 ↔ d x✝.1 = d x✝.2
  · rw [e _ (m.1.1 _ l), e _ (m.1.2 _ l)]
  --> ⊢ ((v * u).links L).poly K = v.sum F
  rw [← funext (h.3 (by simp)), ← Ten.mul_sum _ l]; /-> ⊢ ((v * u).links L).poly K = (v * u).sum (zl L K) -/ simp [Ten.poly, Ten.sum, Ten.links, zl]

/-- `g` bounds the squared norm of `F`, as an operator on `m` legs. -/
structure Bound (m : ℕ) (F : Col → Alg V) (g : ℝ) : Prop where
  pos : 0 ≤ g
  loc : ∀ c c', (∀ i < m, c i = c' i) → F c = F c'
  le : ∀ G : Col → Alg V, ‖∑ c ∈ cols (range m), F c * G c‖ ^ 2 ≤ g * ∑ c ∈ cols (range m), ‖G c‖ ^ 2

theorem Bound.mul (h : Bound m F g) (k : Bound m' F' g') : Bound (m + m') (fun c => F c * F' fun i => c (m + i)) (g * g') := by
  refine ⟨mul_nonneg h.1 k.1, fun c d e => congr($(h.2 _ _ fun _ _ => e _ (by omega)) * $(k.2 _ _ fun _ _ => e _ (by omega))), fun G => ?_⟩
  --> G : Col → Alg V
  --> ⊢ ‖∑ c ∈ cols (range (m + m')), (F c * F' fun i => c (m + i)) * G c‖ ^ 2 ≤ g * g' * ∑ c ∈ cols (range (m + m')), ‖G c‖ ^ 2
  have := h.1
  --> this : 0 ≤ g
  simp only [sum_cols_add, glue_add, fun c d => h.2 (glue m c d) c fun _ l => if_pos l, mul_assoc, ← mul_sum]
  --> ⊢ ‖∑ x ∈ cols (range m), F x * ∑ i ∈ cols (range m'), (F' fun i_1 => i i_1) * G (glue m x i)‖ ^ 2 ≤ g * (g' * ∑ c ∈ cols (range m), ∑ c' ∈ cols (range m'), ‖G (glue m c c')‖ ^ 2)
  grw [h.3, mul_sum _ _ g']; gcongr; /-> c : Col;  a✝ : c ∈ cols (range m)  ⊢ ‖∑ i ∈ cols (range m'), (F' fun i_1 => i i_1) * G (glue m c i)‖ ^ 2 ≤ g' * … -/ exact k.3 _

theorem bound_one : Bound 0 (fun _ => (1 : Alg V)) 1 := by constructor <;> simp

theorem bound_leg {U : Fin 3 → Alg V} (p : 0 ≤ g) (h : ∀ G : _ → Alg V, ‖∑ c, U c * G c‖ ^ 2 ≤ g * ∑ c, ‖G c‖ ^ 2) : Bound 1 (fun c => U (c 0)) g :=
  ⟨p, by simp +contextual, fun G => by simp only [range_add_one, sum_cols_insert notMem_range_self]; /-> ⊢ ‖∑ c ∈ cols (range 0), ∑ a, U (Function.update c 0 a 0) * G (Function.update c 0 a)‖ ^ 2 ≤ g * ∑ c ∈ cols (range 0), ∑ a, ‖G (Function.update c 0 a)‖ ^ 2 -/ simp [h]⟩

theorem bound_piece {F S} (o : F ∈ On S) (s : F ∈ Singlet) (l : ‖F‖ ^ 2 ≤ g) (h : τ = 1 ∨ τ = 2 ∨ τ = 3) :
    Bound ((τ + 1) / 2) (fun c => piece x y τ F (c 0) (c 1)) ((if τ % 3 = 0 then 3 else 1) * g / 3) := by
  have p := (sq_nonneg _).trans l
  --> p : 0 ≤ g
  have (x : V) := bound_leg (U := (D x · F)) (g := g / 3) (by positivity) fun G => by grw [norm_sq_sum_D_mul o s, l]
  --> this : ∀ (x : V), Bound 1 (fun c => (D x (c 0)) F) (g / 3)
  obtain rfl | rfl | rfl := h <;> simp [piece_apply, this]
  --> ⊢ Bound 2 (fun c => (D x (c 1)) ((D y (c 0)) F)) g
  refine ⟨p, by simp +contextual, fun G => (pow_le_pow_left₀ (norm_nonneg _)
    (norm_sum_le_of_le _ fun _ _ => norm_mul_le_on (on_D (on_D o _ _) _ _) _) 2).trans ?_⟩
  --> G : Col → Alg V
  --> ⊢ (∑ b ∈ cols (range 2), ‖(D x (b 1)) ((D y (b 0)) F)‖ * ‖G b‖) ^ 2 ≤ g * ∑ c ∈ cols (range 2), ‖G c‖ ^ 2
  grw [sum_mul_sq_le_sq_mul_sq, ← l, ← sum_norm_D_le F y]; gcongr ?_ * _
  --> ⊢ ∑ i ∈ cols (range 2), ‖(D x (i 1)) ((D y (i 0)) F)‖ ^ 2 ≤ ∑ c, ‖(D y c) F‖ ^ 2
  simp only [range_add_one (n := 1), range_add_one (n := 0), sum_cols_insert (show 1 ∉ insert 0 (range 0) by simp), sum_cols_insert notMem_range_self]
  --> ⊢ ∑ c ∈ cols (range 0), ∑ a, ∑ a_1, ‖(D x (Function.update (Function.update c 0 a) 1 a_1 1)) ((D y (Function.update (Function.update c 0 a) 1 a_1 0)) F)‖ ^ 2 ≤ ∑ c, ‖(D y c) F‖ ^ 2
  simpa using sum_le_sum fun c _ => sum_norm_D_le (D y c F) x

theorem norm_term {f G} {g : ℕ → ℝ} (e : (vertex f).n = port f 4) (h : ∀ i < 4, Bound ((ty f i + 1) / 2) (fun c => G i (c 0) (c 1)) (g i)) :
    ‖term (z x) (z y) f G‖ ^ 2 ≤ (∏ i ∈ range 4, g i) * (vertex f).normSq := by
  have a (p : ℕ → V) (n) : Bound n (fun c => ∏ j ∈ range n, z (p j) (c j)) 1 := by
    induction n with
    --> ⊢ Bound 0 (fun c => ∏ j ∈ range 0, z (p j) (c j)) 1
    | zero => exact bound_one
    --> ih : Bound n (fun c => ∏ j ∈ range n, z (p j) (c j)) 1
    --> ⊢ Bound (n + 1) (fun c => ∏ j ∈ range (n + 1), z (p j) (c j)) 1
    | succ n ih => simpa [prod_range_succ] using ih.mul (bound_leg zero_le_one (by simpa using norm_sq_sum_z_mul (p n)))
  have (n) (l : n ≤ 4) : Bound (port f n) (plugs (z x) (z y) f G n) (∏ i ∈ range n, g i) := by
    unfold plugs
    --> ⊢ Bound (port f n) (fun c => (∏ j ∈ range (port f 0), (if j = 0 then z x else z y) (c j)) * ∏ i ∈ range n, G i (c (port f i)) (c (port f i + 1))) (∏ i ∈ range n, g i)
    induction n with
    --> l : 0 ≤ 4  ⊢ Bound (port f 0) (fun c => … * ∏ i ∈ range 0, …) (∏ i ∈ range 0, g i)
    | zero => simpa [← apply_ite z] using a _ _
    --> ih : n ≤ 4 → Bound (port f n) (fun c => (∏ j ∈ range (port f 0), (if j = 0 then z x else z y) (c j)) * ∏ i ∈ range n, G i (c (port f i)) (c (port f i + 1))) (∏ i ∈ range n, g i)
    --> l : n + 1 ≤ 4
    --> ⊢ Bound (port f (n + 1)) (fun c => … * ∏ i ∈ range (n + 1), …) (∏ i ∈ range (n + 1), g i)
    | succ n ih => simpa [prod_range_succ, port_succ f l, mul_assoc] using (ih (by omega)).mul (h n l)
  simpa [norm_smul, mul_pow, norm_sq_eq 1, term, Ten.sum, Ten.normSq, e] using (this 4 le_rfl).3 ((vertex f).f · • 1)

end
end MC.Term
end

section -- Term.Check
/-! What is checked instead of proved. -/

namespace MC.Term
open Ex Finset Numerics
noncomputable section

def pairSite (i : ℕ) : ℕ := 32 * pairAt i 1 + pairAt i 0

def hopSite (τ j : ℕ) : ℕ := 32 * (hop j / 256 + 1) + if τ = 1 then hop j % 256 else 21 - hop j % 256

def IsPair (τ i : ℕ) : Prop := pairAt i 0 ≤ 21 ∧ pairAt i 1 ≤ 21 ∧ 0 < pairAt i 1 ∧ pairSite i ≠ 363 ∧ (pairSite i = 362 ↔ τ = 3)

@[code] def vcoef (v p : ℕ) : ℝ := (vraw 4 v p - 2 ^ 30) / 2 ^ 24

/-- The part of the bond's amplitude that is absorbed into vertex 16. -/
@[code] def hi : ℝ := term_hi 0 / 2 ^ 20 - 1

def fibre (l : ℕ) (c : ℕ → ℝ) (z : ℕ) : ℝ := ∑ i ∈ range 2048, let i := 2048 * l + i; if pairSite i = z then term_weight i / 2 ^ 40 * c i else 0

@[code] def plain (l z : ℕ) : ℝ := fibre l ((-1) ^ pairAt · 2) z

@[irreducible] def Checks : Prop := (∀ j < nShapes, 8 % stab j = 0 ∧ crowded j / 2 % 2 = 0) ∧
  (∀ i < roots.n, 0 < stock.w i → let u := stock.cum i; let g := runs.draw u
    g < runs.n ∧ run g 1 = heft i ∧ run g 0 ≤ roots.urn.cum i ∧ u = runs.cum g + heft i * (2 * (roots.urn.cum i - run g 0)) ∧ u + stock.w i ≤ runs.cum (g + 1)) ∧
  (∀ i < 8192, IsPair (i / 2048) i) ∧
  (∀ z < 1024, ∀ p < 3, fibre 0 (fun i => vcoef (i + 17) p) z = plain 2 z * vcoef 16 p + plain 1 z * vcoef 6 p ∧
    plain (p + 1) z + (if 362 = z ∧ p + 1 = 3 then hi else 0) = ∑ j ∈ range 441, if hopSite (p + 1) j = z ∧ (hop j = ORG + 1 ↔ p + 1 = 3) then t2 (hop j) else 0) ∧
  (vcoef 16 0 = 19 / 16 ∧ vcoef 16 1 = 3 * (11 / 16) * hi ∧ vcoef 16 2 = -(19 / 16 + 11 / 16 * hi)) ∧
  (∀ i < 2048, vertexNorm 4 (i + 17) ≤ vertexNorm 4 16) ∧
  (∀ c < classes.len, let c : Class := ⟨c⟩; (c.weight ≠ 0 → c.rule = 1 → c.ty 0 / 2 < c.pos 0 → c.k 0 ≠ c.size) ∧
    ∀ i < 4, 0 < c.len i → let a := c.base i + 128; let b := c.bias + c.pos (i + 1); b ≤ a + 1 ∧ a + c.k i < b + 32) ∧
  0 < used.len ∧ liveUrn.cum lives.len < 2 ^ 63

theorem checks [Fact Checks] : type_of% (Checks.eq_1.mp Fact.out) := Checks.eq_1.mp Fact.out

end
end MC.Term
end

section -- Term.Item
/-! What the records hold, and which of them are in each bag. -/

namespace MC.Term
open Dimer Ex Finset Numerics
noncomputable section
variable {M : Type} [AddCommMonoid M] {a b e h i j r τ : ℕ}

def coord (h : ℕ) (d : Plane) : ℕ := ((if h = 0 then d.1 else d.2) + (10 + h)).toNat

/-- The leg to the right of the root, or else the number of legs. -/
@[irreducible] def beside (a : ℕ) : ℕ := (List.range (legs (sorted (a / 64)))).findIdx fun i => (turned 0 a).off i = (1, 0)

def unhole (r i : ℕ) : ℕ := (if i = 0 then r else i) - 1

def itemsOf (a b : ℕ) : Finset ℕ := Ico (2 * roots.urn.cum a) (2 * roots.urn.cum b)

@[simp] theorem turned_s (g a) : (turned g a).s = sorted (a / 64) ∧ (turned g a).leg = a / 4 % 16 := ⟨rfl, rfl⟩

theorem testBit_crowded : (crowded j).testBit r ↔ r < 4 * legs j ∧
    ∃ i < legs j, let d := 1 + r / 2 % 2 * 255; spot (sorted j) i + r % 2 * (2 * d) = spot (sorted j) (r / 4) + d := by
  have := legs_le j
  --> this : legs j ≤ 10
  rw [crowded, testBit_sum fun _ => min_le_left ..]; simp [-sum_boole]; /-> ⊢ r < 4 * legs j → ((∃ x < legs j, x < 10 ∧ ¬(if (if x < 10 then spot (sorted j) x else 0) + r % 2 * (2 * (1 + r / 2 % 2 * 255)) = spot (sorted j) (r / 4) + (1 + r / 2 % 2 * 255) then 1 else 0) = 0) ↔ ∃ i < legs j, spot (sorted j) i + r % 2 * (2 * (1 + r / 2 % 2 * 255)) = spot (sorted j) (r / 4) + (1 + r / 2 % 2 * 255)) -/ grind only

namespace Kind
variable (κ : Kind)

def Has (a : ℕ) : Prop :=
  sorted (a / 64) < nShapes ∧ legs (sorted (a / 64)) = κ.k ∧ a / 4 % 16 < κ.k ∧ (beside a < κ.k ↔ κ.ty = 3) ∧ (κ.ty = 1 ∨ κ.ty = 2 ∨ κ.ty = 3)
deriving Decidable

structure Holds (e : ℕ) : Prop where
  ok : κ.Ok
  pair : κ.bag ≠ 0 → κ.bag ≤ 2 → IsPair κ.ty (e / 128) ∧ (κ.bag = 2 → e / 128 < 2048)
  has : ¬κ.bag ≤ 2 → κ.Has (e / 2)

def opens (a j : ℕ) : ℕ := hole (a / 4 % 16) (if κ.ty = 3 then hole (unhole (a / 4 % 16) (beside a)) j else j)

def items : Finset ℕ := itemsOf (κ.edge 0) (κ.edge 1)

variable {κ}

theorem edge_le : κ.edge 0 ≤ κ.edge 1 := by unfold edge; /-> ⊢ (if κ.bag = 0 then 8192 + 0 else if κ.bag ≤ 2 then 2048 * (κ.bag % 2 * κ.ty + 0) else (8193 + nShapes * if κ.bag = 3 then 2 else κ.ty / 3) + first (κ.k + 0)) ≤ if κ.bag = 0 then 8192 + 1 else if κ.bag ≤ 2 then 2048 * (κ.bag % 2 * κ.ty + 1) else (8193 + nShapes * if κ.bag = 3 then 2 else κ.ty / 3) + first (κ.k + 1) -/ split_ifs <;> simp [first_mono κ.k.le_succ]

theorem Ok.edge_le (k : κ.Ok) : κ.edge 1 ≤ roots.n := by
  have := first_le (κ.k + 1)
  --> this : first (κ.k + 1) ≤ nShapes
  simp only [edge, roots, sealed_eq]
  --> ⊢ (if κ.bag = 0 then 8192 + 1 else if κ.bag ≤ 2 then 2048 * (κ.bag % 2 * κ.ty + 1) else (8193 + nShapes * if κ.bag = 3 then 2 else κ.ty / 3) + first (κ.k + 1)) ≤ 8193 + 3 * nShapes
  obtain t | ⟨⟨-, t | t | t⟩, -⟩ := k <;> simp only [t] <;> split_ifs <;> omega

theorem has_self (p : sorted (a / 64) < nShapes) (q : a / 4 % 16 < legs (sorted (a / 64))) :
    let k := legs (sorted (a / 64)); Has ⟨0, if beside a < k then 3 else 1, k⟩ a := ⟨p, rfl, q, by split <;> simp [*]⟩

theorem Has.ok (H : κ.Has a) (g) : (turned g a).Ok := ok_rooted H.1 _ (H.2.1 ▸ H.2.2.1)

theorem Has.lt (H : κ.Has a) (l : i < κ.k) : i < legs (sorted (a / 64)) := H.2.1 ▸ l

theorem Has.le (H : κ.Has a) : κ.k ≤ 10 := H.2.1 ▸ legs_le _

variable [Fact Tab.Checks]

namespace Has

theorem off (H : κ.Has a) (l : i < κ.k) (g) : (turned g a).off i = turn g ((turned 0 a).off i) := by
  simp only [turned, rooted_off H.1 (H.lt H.2.2.1) (H.lt l), ← turn_turn, turn_id]

theorem beside (H : κ.Has a) : beside a ≤ κ.k ∧ ∀ i < κ.k, (turned 0 a).off i = (1, 0) ↔ i = beside a := by
  have inj (i j) (l : i < κ.k) (r : j < κ.k) := (H.ok 0).off_inj (H.lt l) (H.lt r)
  --> inj : ∀ (i j : ℕ), i < κ.k → j < κ.k → ((turned 0 a).off i = (turned 0 a).off j ↔ i = j)
  simp only [Term.beside, H.2.1]
  --> ⊢ List.findIdx (fun i => decide ((turned 0 a).off i = (1, 0))) (List.range κ.k) ≤ κ.k ∧ ∀ i < κ.k, (turned 0 a).off i = (1, 0) ↔ i = List.findIdx (fun i => decide ((turned 0 a).off i = (1, 0))) (List.range κ.k)
  generalize e : List.findIdx .. = b
  --> b : ℕ;  e : List.findIdx (fun i => decide ((turned 0 a).off i = (1, 0))) (List.range κ.k) = b
  --> ⊢ b ≤ κ.k ∧ ∀ i < κ.k, (turned 0 a).off i = (1, 0) ↔ i = b
  have p := e ▸ List.findIdx_lt_length
  --> p : b < (List.range κ.k).length ↔ ∃ x ∈ List.range κ.k, decide ((turned 0 a).off x = (1, 0)) = true
  have q (l) := ((List.findIdx_eq l).1 e).1
  --> q : ∀ (l : b < (List.range κ.k).length), decide ((turned 0 a).off (List.range κ.k)[b] = (1, 0)) = true
  simp only [List.length_range, List.mem_range, List.getElem_range, decide_eq_true_eq] at p q
  --> p : b < κ.k ↔ ∃ x < κ.k, (turned 0 a).off x = (1, 0);  q : b < κ.k → (turned 0 a).off b = (1, 0)
  exact ⟨e ▸ List.findIdx_le_length.trans (by simp), by clear e; /-> ⊢ ∀ i < κ.k, (turned 0 a).off i = (1, 0) ↔ i = b -/ grind only⟩

theorem unhole (H : κ.Has a) : let m := unhole (a / 4 % 16) (Term.beside a)
    (∀ l, hole (a / 4 % 16) l = Term.beside a ↔ l = m) ∧ if κ.ty = 3 then m ≤ κ.len ∧ κ.k = κ.len + 2 else κ.k = κ.len + 1 := by
  have n := H.beside.2 _ H.2.2.1
  --> n : (turned 0 a).off (a / 4 % 16) = (1, 0) ↔ a / 4 % 16 = Term.beside a
  rw [show (turned 0 a).off (a / 4 % 16) = 0 from sub_self _] at n
  --> n : 0 = (1, 0) ↔ a / 4 % 16 = Term.beside a
  replace n := mt n.2 (by decide)
  --> n : ¬a / 4 % 16 = Term.beside a
  replace H := H.2.2; generalize a / 4 % 16 = l at *; /-> l : ℕ;  n : ¬l = Term.beside a;  H : l < κ.k ∧ (Term.beside a < κ.k ↔ κ.ty = 3) ∧ (κ.ty = 1 ∨ κ.ty = 2 ∨ κ.ty = 3)  ⊢ let m := Term.unhole l (Term.beside a); (∀ (l_1 : ℕ), hole l l_1 = Term.beside a ↔ l_1 = m) ∧ … -/ grind only [Term.unhole, hole, len]

theorem opens_lt (H : κ.Has a) (l : j < κ.len) : κ.opens a j + κ.len ≤ j + κ.k ∧ κ.opens a j < κ.k := by
  have := H.unhole.2; unfold opens; generalize a / 4 % 16 = l; /-> this : if κ.ty = 3 then Term.unhole (a / 4 % 16) (Term.beside a) ≤ κ.len ∧ κ.k = κ.len + 2 else κ.k = κ.len + 1;  l : ℕ  ⊢ hole l (if κ.ty = 3 then hole (Term.unhole l (Term.beside a)) j else j) + κ.len ≤ j + κ.k ∧ hole l (if κ.ty = 3 then hole (Term.unhole l (Term.beside a)) j else j) < κ.k -/ grind only [hole]

theorem block (H : κ.Has (e / 2)) (l : h ≤ 2) (t : τ ≤ 1) : Packs (κ.k - 1) (block h e τ (upTo 9 (κ.k - 1) fun _ => 1)) fun j =>
    let i := hole (e / 2 / 4 % 16) j; if h = 2 then i else coord h (((τ, 0) : Plane) + (turned (τ + 2 * (e % 2)) (e / 2)).off i) := by
  have k := H.le; have r := H.2.2.1
  --> k : κ.k ≤ 10;  r : e / 2 / 4 % 16 < κ.k
  have o (j) (_ : j < κ.k - 1) : hole (e / 2 / 4 % 16) j < κ.k := by unfold hole; /-> ⊢ (if j + 1 = e / 2 / 4 % 16 then 0 else j + 1) < κ.k -/ split <;> omega
  have p {w f} (q : w = ofLanes 5 κ.k f) (h : ∀ l < κ.k, f l < 2 ^ 5) := (show Packs (κ.k - 1 + 1) w f by rw [Nat.sub_add_cancel r.pos]; exact .mk q h).pop (Nat.le_sub_one_of_lt r)
  --> p : ∀ {w : ℕ} {f : ℕ → ℕ}, w = ofLanes 5 κ.k f → (∀ l < κ.k, f l < 2 ^ 5) → peek w (e / 2 / 4 % 16) = f (e / 2 / 4 % 16) ∧ Packs (κ.k - 1) (pop w (e / 2 / 4 % 16)) fun x => f (hole (e / 2 / 4 % 16) x)
  rw [Term.block, upTo_eq (by omega), show e / 8 = e / 2 / 4 by omega, show e / 128 = e / 2 / 64 by omega]
  obtain rfl | l := l.eq_or_lt
  --> l : 2 ≤ 2  ⊢ (long)
  · exact (p (f := _root_.id) ((by simp only [ofLanes_eq]; decide +kernel : ∀ k ≤ 10, ofLanes 5 10 _root_.id % (992 * ofLanes 5 (k - 1) (fun _ => 1) + 32) = ofLanes 5 k _root_.id) _ k)
      fun _ l => l.trans (by omega)).2
  --> l : h < 2  ⊢ (long)
  have n (w l) (_ : l < κ.k) : nib w l < 2 ^ 5 := (nib_lt w l).trans (by decide)
  simp (disch := omega) only [if_neg l.ne, record, rows_eq, if_neg (Nat.mod_lt _ two_pos).ne, H.2.1, upTo_eq k, ofLanes_mod (n _), ofLanes_mod (f := fun _ => 1) (by simp),
    (p rfl (n _)).1, (p rfl (n _)).2.eq]
  refine .mk (Nat.sub_eq_of_eq_add ?_) fun j l => by
    --> j : ℕ;  l : j < κ.k - 1
    --> ⊢ coord h ((↑τ, 0) + (turned (τ + 2 * (e % 2)) (e / 2)).off (hole (e / 2 / 4 % 16) j)) < 2 ^ 5
    have := (H.ok (τ + 2 * (e % 2))).short (H.lt (o j l)); dsimp only [coord, Short, Prod.fst_add, Prod.snd_add] at *; split <;> omega
  simp only [← apply_ite (ofLanes 5 _), ofLanes_add, fun a n f => (mul_comm a _).trans (@ofLanes_mul 5 a n f)]
  refine ofLanes_congr fun j m => ?_
  --> j : ℕ;  m : j < κ.k - 1  ⊢ (long)
  have s := short_pos H.1 (H.lt (o j m)) (H.lt r)
  --> s : Short (pos (sorted (e / 2 / 64)) (hole (e / 2 / 4 % 16) j) - pos (sorted (e / 2 / 64)) (e / 2 / 4 % 16))
  --> ⊢ (long)
  rw [turned, rooted_off H.1 (H.lt r) (H.lt (o j m)), ← turn_turn]
  simp only [pos_eq, Short, Prod.mk_sub_mk, show e / 4 = e / 2 / 2 by omega] at s ⊢
  clear p n o H r k m
  generalize hole _ j = i, e / 2 / 4 % 16 = r, sorted _ = x at *
  --> i r x : ℕ
  --> s : -10 ≤ ↑(nib (Src.xs x) (hole r j)) - ↑(nib (Src.xs x) r) ∧ ↑(nib (Src.xs x) (hole r j)) - ↑(nib (Src.xs x) r) ≤ 10 ∧ -10 ≤ ↑(nib (Src.ys x) (hole r j)) - ↑(nib (Src.ys x) r) ∧ ↑(nib (Src.ys x) (hole r j)) - ↑(nib (Src.ys x) r) ≤ 10
  --> ⊢ (long)
  obtain ⟨a | a, b | b, c | c⟩ := And.intro e.mod_two_eq_zero_or_one (And.intro (e / 2).mod_two_eq_zero_or_one (e / 2 / 2).mod_two_eq_zero_or_one) <;>
    interval_cases h <;> interval_cases τ <;> simp [turn, coord, Nat.succ_mod_two_eq_zero_iff, a, b, c] <;> clear * - s <;> omega

theorem spotted (H : κ.Has (e / 2)) (t : κ.ty = 3) : spotted e (upTo 9 (κ.k - 1) fun _ => 1) = Term.unhole (e / 2 / 4 % 16) (Term.beside (e / 2)) := by
  have ⟨p, q⟩ := H.unhole; have k := H.le
  --> p : ∀ (l : ℕ), hole (e / 2 / 4 % 16) l = Term.beside (e / 2) ↔ l = Term.unhole (e / 2 / 4 % 16) (Term.beside (e / 2))
  --> q : if κ.ty = 3 then Term.unhole (e / 2 / 4 % 16) (Term.beside (e / 2)) ≤ κ.len ∧ κ.k = κ.len + 2 else κ.k = κ.len + 1
  --> k : κ.k ≤ 10
  rw [if_pos t] at q
  --> q : Term.unhole (e / 2 / 4 % 16) (Term.beside (e / 2)) ≤ κ.len ∧ κ.k = κ.len + 2
  generalize Term.unhole .. = m at *
  --> m : ℕ;  p : ∀ (l : ℕ), hole (e / 2 / 4 % 16) l = Term.beside (e / 2) ↔ l = m
  --> q : m ≤ κ.len ∧ κ.k = κ.len + 2  ⊢ Term.spotted e (upTo 9 (κ.k - 1) fun x => 1) = m
  rw [Term.spotted, sumU_eq, sum_congr rfl fun l _ => if_congr (Q := l = m) ?_ rfl rfl]; simp; /-> ⊢ 9 ≤ m → 0 = m -/ omega
  --> l : ℕ;  x✝ : l ∈ range 9
  --> ⊢ lane 5 (Term.block 0 e 1 (upTo 9 (κ.k - 1) fun x => 1)) l + 32 * lane 5 (Term.block 1 e 1 (upTo 9 (κ.k - 1) fun x => 1)) l = 362 ↔ l = m
  rw [H.block (by decide) le_rfl, H.block (by decide) le_rfl]; split; swap; /-> h✝ : ¬l < κ.k - 1  ⊢ 0 + 32 * 0 = 362 ↔ l = m -/ omega
  --> h✝ : l < κ.k - 1
  --> ⊢ (fun j => have i := hole (e / 2 / 4 % 16) j; if 0 = 2 then i else coord 0 ((↑1, 0) + (turned (1 + 2 * (e % 2)) (e / 2)).off i)) l + 32 * (fun j => have i := hole (e / 2 / 4 % 16) j; if 1 = 2 then i else coord 1 ((↑1, 0) + (turned (1 + 2 * (e % 2)) (e / 2)).off i)) l = 362 ↔ l = m
  have o : hole (e / 2 / 4 % 16) l < κ.k := by unfold hole; /-> ⊢ (if l + 1 = e / 2 / 4 % 16 then 0 else l + 1) < κ.k -/ split <;> omega
  have s := (H.ok 0).short (H.lt o)
  --> s : Short ((turned 0 (e / 2)).off (hole (e / 2 / 4 % 16) l))
  dsimp only; rw [← p, ← H.beside.2 _ o, H.off o]; generalize Cluster.off .. = d at *; clear * - s; unfold Short at s
  --> d : Plane;  s : -10 ≤ d.1 ∧ d.1 ≤ 10 ∧ -10 ≤ d.2 ∧ d.2 ≤ 10
  --> ⊢ ((if 0 = 2 then hole (e / 2 / 4 % 16) l else coord 0 ((↑1, 0) + turn (1 + 2 * (e % 2)) d)) + 32 * if 1 = 2 then hole (e / 2 / 4 % 16) l else coord 1 ((↑1, 0) + turn (1 + 2 * (e % 2)) d)) = 362 ↔ d = (1, 0)
  obtain t | t := e.mod_two_eq_zero_or_one <;> simp [t, turn, coord, Prod.ext_iff] <;> omega

theorem second (H : κ.Has (e / 2)) (t : κ.ty = 3) : second e (upTo 9 (κ.k - 1) fun _ => 1) = Term.unhole (e / 2 / 4 % 16) (Term.beside (e / 2)) := by
  have k := H.le; have r := H.2.2.1; have q := H.unhole.2; have s := spotted (κ := κ) (e := 2 * (e / 2))
  --> k : κ.k ≤ 10;  r : e / 2 / 4 % 16 < κ.k
  --> q : if κ.ty = 3 then Term.unhole (e / 2 / 4 % 16) (Term.beside (e / 2)) ≤ κ.len ∧ κ.k = κ.len + 2 else κ.k = κ.len + 1
  --> s : κ.Has (2 * (e / 2) / 2) → κ.ty = 3 → Term.spotted (2 * (e / 2)) (upTo 9 (κ.k - 1) fun x => 1) = Term.unhole (2 * (e / 2) / 2 / 4 % 16) (Term.beside (2 * (e / 2) / 2))
  rw [if_pos t] at q; rw [Nat.mul_div_cancel_left _ two_pos] at s
  --> q : Term.unhole (e / 2 / 4 % 16) (Term.beside (e / 2)) ≤ κ.len ∧ κ.k = κ.len + 2
  --> s : κ.Has (e / 2) → κ.ty = 3 → … = Term.unhole (e / 2 / 4 % 16) (Term.beside (e / 2))
  rw [Term.second, seconds, getLane, show lanes 4 = 16 from rfl]
  simp only [Tab.div_mod (Nat.mod_lt _ four_pos), show 64 * (e / 128) + 4 * (e / 8 % 16) + e / 2 % 4 = e / 2 by omega, s H t, H.spotted t,
    show legs (sorted (e / 128)) = κ.k from Nat.div_div_eq_div_mul e 2 64 ▸ H.2.1, if_pos (by omega : e / 8 % 16 < 10),
    fun (p f : ℕ → ℕ) l => lane_ofLanes (b := 4) (n := 10) (l := l) (f := fun l => if p l = 0 then 15 else f l % 16) fun _ _ => by split <;> omega]
  --> ⊢ (if (if lane 4 (crowded (e / 128) / pow2 (e / 2 % 4)) (e / 8 % 16) % 2 = 0 then 15 else … % 16) = 15 then Term.unhole (e / 2 / 4 % 16) (Term.beside (e / 2)) else if lane 4 (crowded (e / 128) / pow2 (e / 2 % 4)) (e / 8 % 16) % 2 = 0 then 15 else Term.unhole (e / 2 / 4 % 16) (Term.beside (e / 2)) % 16) = Term.unhole (e / 2 / 4 % 16) (Term.beside (e / 2))
  split_ifs <;> first | contradiction | omega

theorem blockOf (H : κ.Has (e / 2)) (l : h ≤ 2) : Packs κ.len (blockOf h e κ.ty (upTo 9 (κ.k - 1) fun _ => 1)) fun j =>
    let i := κ.opens (e / 2) j; if h = 2 then i else coord h (((↑(κ.ty / 2), 0) : Plane) + (placed κ.ty e).off i) := by
  have p := H.block (τ := κ.ty / 2) l (by have := H.2.2.2.2; omega); have q := H.unhole.2
  --> p : Packs (κ.k - 1) (Term.block h e (κ.ty / 2) (upTo 9 (κ.k - 1) fun x => 1)) fun j => have i := hole (e / 2 / 4 % 16) j; if h = 2 then i else coord h ((↑(κ.ty / 2), 0) + (turned (κ.ty / 2 + 2 * (e % 2)) (e / 2)).off i)
  --> q : if κ.ty = 3 then Term.unhole (e / 2 / 4 % 16) (Term.beside (e / 2)) ≤ κ.len ∧ κ.k = κ.len + 2 else κ.k = κ.len + 1
  unfold Term.blockOf opens; rw [inlined_eq]; split at q <;> rename_i t
  --> t : κ.ty = 3;  q : Term.unhole (e / 2 / 4 % 16) (Term.beside (e / 2)) ≤ κ.len ∧ κ.k = κ.len + 2
  --> ⊢ Packs κ.len (have v := Term.block h e (κ.ty / 2) (upTo 9 (κ.k - 1) fun x => 1); if κ.ty = 3 then pop v (Term.second e (upTo 9 (κ.k - 1) fun x => 1)) else v) fun j => let i := hole (e / 2 / 4 % 16) (if κ.ty = 3 then hole (Term.unhole (e / 2 / 4 % 16) (Term.beside (e / 2))) j else j); …
  · simp only [if_pos t, H.second t]; rw [q.2] at p ⊢; exact (p.pop q.1).2
  --> t : ¬κ.ty = 3;  q : κ.k = κ.len + 1
  --> ⊢ Packs κ.len (have v := Term.block h e (κ.ty / 2) (upTo 9 (κ.k - 1) fun x => 1); if κ.ty = 3 then pop v (Term.second e (upTo 9 (κ.k - 1) fun x => 1)) else v) fun j => let i := hole (e / 2 / 4 % 16) (if κ.ty = 3 then hole (Term.unhole (e / 2 / 4 % 16) (Term.beside (e / 2))) j else j); …
  · simp only [if_neg t]; /-> ⊢ Packs κ.len (Term.block h e (κ.ty / 2) (upTo 9 (κ.k - 1) fun x => 1)) fun j => if h = 2 then hole (e / 2 / 4 % 16) j else coord h ((↑(κ.ty / 2), 0) + (placed κ.ty e).off (hole (e / 2 / 4 % 16) j)) -/ rwa [q] at p ⊢

end Has

theorem crowded_spec (l : j < nShapes) (h : r < 64) : (crowded j).testBit r ↔ r < 4 * legs j ∧ beside (64 * j + r) < legs j := by
  have ⟨s, k, _⟩ := sorted_spec l
  --> s : sorted j < nShapes;  k : legs (sorted j) = legs j;  right✝ : wtAt j = wt (sorted j)
  refine testBit_crowded.trans (and_congr_right fun m => ?_)
  --> m : r < 4 * legs j
  --> ⊢ (∃ i < legs j, have d := 1 + r / 2 % 2 * 255; spot (sorted j) i + r % 2 * (2 * d) = spot (sorted j) (r / 4) + d) ↔ beside (64 * j + r) < legs j
  rw [beside, turned]; generalize e : 64 * j + r = a
  --> a : ℕ;  e : 64 * j + r = a
  --> ⊢ … ↔ List.findIdx (fun i => decide ((rooted (sorted (a / 64)) (mul8 0 (a % 2 + 4 * (a / 2 % 2))) (a / 4 % 16)).off i = (1, 0))) (List.range (legs (sorted (a / 64)))) < legs j
  simp only [show a / 64 = j ∧ a / 4 % 16 = r / 4 ∧ a % 2 = r % 2 ∧ a / 2 % 2 = r / 2 % 2 by omega, k]
  --> ⊢ (∃ i < legs j, spot (sorted j) i + r % 2 * (2 * (1 + r / 2 % 2 * 255)) = spot (sorted j) (r / 4) + (1 + r / 2 % 2 * 255)) ↔ List.findIdx (fun i => decide ((rooted (sorted j) (mul8 0 (r % 2 + 4 * (r / 2 % 2))) (r / 4)).off i = (1, 0))) (List.range (legs j)) < legs j
  nth_rw 3 [← @List.length_range (legs j)]; simp only [List.findIdx_lt_length, List.mem_range, decide_eq_true_eq]
  --> ⊢ … ↔ ∃ x < legs j, … x = (1, 0)
  refine exists_congr fun i => and_congr_right fun n => ?_
  --> i : ℕ;  n : i < legs j  ⊢ … ↔ … i = (1, 0)
  rw [rooted_off s (by omega) (k ▸ n)]
  --> ⊢ … ↔ turn (mul8 0 (r % 2 + 4 * (r / 2 % 2))) (pos (sorted j) i - pos (sorted j) (r / 4)) = (1, 0)
  have p := nib_lt (Src.xs (sorted j)); have q := And.intro (p i) (p (r / 4)); clear * - q
  --> q : nib (Src.xs (sorted j)) i < 16 ∧ nib (Src.xs (sorted j)) (r / 4) < 16
  obtain ⟨a | a, b | b⟩ := And.intro r.mod_two_eq_zero_or_one (r / 2).mod_two_eq_zero_or_one <;> simp [a, b, pos_eq, spot, ← turn_turn, turn.eq_1 1, turn.eq_1 4, turn.eq_1 5] <;> omega

theorem Ok.sum (k : κ.Ok) (G : ℕ → ℕ → M) : ∑ f ∈ κ.items, G (weight f) (itemCode κ.bag f) = if κ.bag = 0 then 2 • G 1 0 else
    if κ.bag ≤ 2 then ∑ i ∈ range 2048, let i := 2048 * (κ.bag % 2 * κ.ty) + i; 2 • G (term_weight i) (128 * i) else
    ∑ j ∈ Ico (first κ.k) (first (κ.k + 1)), let s := sorted j; if κ.bag = 3 then 2 • G (lnrm s * (8 / stab s)) (128 * j + 2) else
      ∑ r ∈ range 64, let a := 64 * j + r; if κ.Has a then G (2 * wt s) (2 * a + 0) + G (2 * wt s) (2 * a + (5 - κ.bag)) else 0 := by
  let F i r m := G (heft i) (if κ.bag = 0 then 0 else 128 * inTier i + 2 * r + if κ.bag = 4 then m else 0)
  rw [items, itemsOf, sum_twice]
  --> ⊢ ∑ n ∈ Ico (roots.urn.cum (κ.edge 0)) (roots.urn.cum (κ.edge 1)), (G (weight (2 * n)) (itemCode κ.bag (2 * n)) + G (weight (2 * n + 1)) (itemCode κ.bag (2 * n + 1))) = …
  refine ((sum_congr rfl fun n m => ?_).trans (roots.sum k.edge_le _ fun i r => F i r 0 + F i r 1)).trans ?_
  --> n : ℕ;  m : n ∈ Ico (roots.urn.cum (κ.edge 0)) (roots.urn.cum (κ.edge 1))
  --> ⊢ … + … = F (roots.urn.draw n) (roots.bit n) 0 + F (roots.urn.draw n) (roots.bit n) 1
  · have l : n < roots.len := (mem_Ico.1 m).2.trans_le (Urn.cum_mono _ k.edge_le)
    have : (if n % 2 = 0 then 2 * (n / 2) else 2 * (n / 2) + 1) = n := by split <;> omega
    simp [weight, itemCode, rootPair, Nat.mul_add_div, ← apply_ite rootCode, this, rootCode.eq_1 n, l, F]
  --> ⊢ (∑ i ∈ Ico (κ.edge 0) (κ.edge 1), ∑ r ∈ range 64, if (roots.word i).testBit r = true then F i r 0 + F i r 1 else 0) = …
  have one (f : ℕ → M) (n) (l : n < 64) : ∑ r ∈ range 64, (if (2 ^ n).testBit r then f r else 0) = f n := by simp [Nat.testBit_two_pow, l]
  simp only [edge, two_nsmul]
  by_cases z : κ.bag = 0
  --> z : κ.bag = 0  ⊢ (long)
  · simp only [if_pos z, Nat.Ico_succ_singleton, sum_singleton]; /-> ⊢ (∑ r ∈ range 64, if (roots.word (8192 + 0)).testBit r = true then F (8192 + 0) r 0 + F (8192 + 0) r 1 else 0) = G 1 0 + G 1 0 -/ exact (one _ 0 (by decide)).trans (by simp [F, z, heft])
  --> z : ¬κ.bag = 0  ⊢ (long)
  obtain ⟨p, k⟩ := k.resolve_left (z ·.1)
  --> p : κ.Proper
  --> k : κ.k = 2 ∧ (κ.bag = 1 ∨ κ.bag = 2 ∧ κ.ty = 2) ∨ κ.bag = 3 ∧ κ.ty = 1 ∨ κ.bag = 4 ∨ κ.bag = 5
  --> ⊢ (long)
  by_cases b : κ.bag ≤ 2 <;> simp only [z, b, ↓reduceIte, add_zero]
  --> b : κ.bag ≤ 2
  --> ⊢ (∑ x ∈ Ico (2048 * (κ.bag % 2 * κ.ty)) (2048 * (κ.bag % 2 * κ.ty + 1)), ∑ r ∈ range 64, if (roots.word x).testBit r = true then F x r 0 + F x r 1 else 0) = ∑ x ∈ range 2048, (G (term_weight (2048 * (κ.bag % 2 * κ.ty) + x)) (128 * (2048 * (κ.bag % 2 * κ.ty) + x)) + G (term_weight (2048 * (κ.bag % 2 * κ.ty) + x)) (128 * (2048 * (κ.bag % 2 * κ.ty) + x)))
  · rw [sum_Ico_eq_sum_range]; refine sum_congr (congrArg _ (by omega)) fun i m => ?_
    --> i : ℕ;  m : i ∈ range 2048
    --> ⊢ (∑ r ∈ range 64, if (roots.word (2048 * (κ.bag % 2 * κ.ty) + i)).testBit r = true then F (2048 * (κ.bag % 2 * κ.ty) + i) r 0 + F (2048 * (κ.bag % 2 * κ.ty) + i) r 1 else 0) = G (term_weight (2048 * (κ.bag % 2 * κ.ty) + i)) (128 * (2048 * (κ.bag % 2 * κ.ty) + i)) + G (term_weight (2048 * (κ.bag % 2 * κ.ty) + i)) (128 * (2048 * (κ.bag % 2 * κ.ty) + i))
    have l : 2048 * (κ.bag % 2 * κ.ty) + i < 8192 := by have := mem_range.1 m; /-> this : i < 2048 -/ obtain t | t | t := p.2 <;> rw [t] <;> omega
    generalize 2048 * _ + i = i at l
    --> m : i✝ ∈ range 2048;  l : i < 8192
    --> ⊢ (∑ r ∈ range 64, if (roots.word i).testBit r = true then F i r 0 + F i r 1 else 0) = G (term_weight i) (128 * i) + G (term_weight i) (128 * i)
    rw [show roots.word i = 2 ^ 0 by simp [roots, tier, l.le], one _ 0 (by decide)]; /-> ⊢ F i 0 0 + F i 0 1 = G (term_weight i) (128 * i) + G (term_weight i) (128 * i) -/ simp [F, z, heft, inTier, l, l.le, show κ.bag ≠ 4 by omega]
  --> b : ¬κ.bag ≤ 2  ⊢ (long)
  generalize e : (if κ.bag = 3 then 2 else κ.ty / 3) = t
  --> t : ℕ;  e : (if κ.bag = 3 then 2 else κ.ty / 3) = t  ⊢ (long)
  rw [add_comm _ (first _), add_comm _ (first _), ← sum_Ico_add]; refine sum_congr rfl fun j m => ?_
  --> j : ℕ;  m : j ∈ Ico (first κ.k) (first (κ.k + 1))  ⊢ (long)
  have ⟨l, n⟩ := mem_Ico_first.1 m
  --> l : j < nShapes;  n : κ.k ≤ legs j ∧ legs j < κ.k + 1  ⊢ (long)
  have : let i := 8193 + nShapes * t + j; tier i = t ∧ inTier i = j ∧ ¬i < 8192 ∧ i ≠ 8192 := by
    simp (disch := omega) only [tier, inTier, if_neg, add_assoc, Nat.add_sub_cancel_left, Tab.div_mod l, true_and]; /-> ⊢ ¬8193 + (nShapes * t + j) < 8192 ∧ 8193 + (nShapes * t + j) ≠ 8192 -/ omega
  generalize 8193 + _ + j = i at this; subst e
  --> i : ℕ
  --> this : let i := i; (tier i = if κ.bag = 3 then 2 else κ.ty / 3) ∧ inTier i = j ∧ ¬i < 8192 ∧ i ≠ 8192
  --> ⊢ (∑ r ∈ range 64, …) = if κ.bag = 3 then G (lnrm (sorted j) * (8 / stab (sorted j))) (128 * j + 2) + G (lnrm (sorted j) * (8 / stab (sorted j))) (128 * j + 2) else ∑ x ∈ range 64, if κ.Has (64 * j + x) then G (2 * wt (sorted j)) (2 * (64 * j + x)) + G (2 * wt (sorted j)) (2 * (64 * j + x) + (5 - κ.bag)) else 0
  split <;> rename_i c
  --> c : κ.bag = 3
  --> ⊢ (∑ r ∈ range 64, if (roots.word i).testBit r = true then F i r 0 + F i r 1 else 0) = G (lnrm (sorted j) * (8 / stab (sorted j))) (128 * j + 2) + G (lnrm (sorted j) * (8 / stab (sorted j))) (128 * j + 2)
  · rw [show roots.word i = 2 ^ 1 by simp [roots, this, c], one _ 1 (by decide)]; /-> ⊢ F i 1 0 + F i 1 1 = … -/ simp [F, heft, this, c]
  --> c : ¬κ.bag = 3
  --> ⊢ (∑ r ∈ range 64, if (roots.word i).testBit r = true then F i r 0 + F i r 1 else 0) = ∑ x ∈ range 64, if κ.Has (64 * j + x) then G (2 * wt (sorted j)) (2 * (64 * j + x)) + G (2 * wt (sorted j)) (2 * (64 * j + x) + (5 - κ.bag)) else 0
  refine sum_congr rfl fun r m => if_congr ?_ ?_ rfl; swap
  --> r : ℕ;  m : r ∈ range 64
  --> ⊢ F i r 0 + F i r 1 = G (2 * wt (sorted j)) (2 * (64 * j + r)) + G (2 * wt (sorted j)) (2 * (64 * j + r) + (5 - κ.bag))
  · obtain b | b : κ.bag = 4 ∨ κ.bag = 5 := by omega
    all_goals simp [F, heft, this, b, sorted_spec l, show κ.ty / 3 ≠ 2 by omega, mul_add, ← mul_assoc]
  --> r : ℕ;  m : r ∈ range 64  ⊢ (roots.word i).testBit r = true ↔ κ.Has (64 * j + r)
  rw [mem_range] at m
  --> m : r < 64
  have s := Nat.testBit_two_pow_sub_succ (Nat.lt_pow_two_of_testBit _ fun r l => eq_false_of_ne_true fun h => (testBit_crowded (j := j).1 h).1.not_ge l) r
  --> s : (2 ^ (4 * legs j) - (crowded j + 1)).testBit r = (decide (r < 4 * legs j) && !(crowded j).testBit r)
  clear k
  --> k : κ.Ok
  obtain t | t | t := p.2 <;> simp [roots, this, c, t, s, Bool.eq_false_iff, -Bool.not_eq_true, crowded_spec l m, Has, Tab.div_mod m, sorted_spec l] <;> clear * - n m <;> omega

variable [Fact Checks]

theorem has_left (l : j < nShapes) : Has ⟨3, 1, legs j⟩ (64 * j + 1) := by
  have := crowded_spec (r := 1) l (by decide); have p := legs_pos j
  --> this : (crowded j).testBit 1 = true ↔ 1 < 4 * legs j ∧ beside (64 * j + 1) < legs j;  p : 0 < legs j
  simp [Nat.testBit_eq_decide_div_mod_eq, checks.1 j l] at this
  --> this : 1 < 4 * legs j → legs j ≤ beside (64 * j + 1)
  simp [Has, Nat.mul_add_div, sorted_spec l]; /-> ⊢ (64 * j + 1) / 4 % 16 < legs j ∧ legs j ≤ beside (64 * j + 1) -/ omega

theorem Ok.holds (k : κ.Ok) : ∀ f ∈ κ.items, κ.Holds (itemCode κ.bag f) := by
  classical
  apply all_of_sum
  --> ⊢ (∑ a ∈ κ.items, if κ.Holds (itemCode κ.bag a) then 0 else 1) = 0
  rw [k.sum fun _ e => if κ.Holds e then 0 else 1]
  have p := k; unfold Ok at p
  --> p : κ.bag = 0 ∧ κ.ty = 0 ∧ κ.k = 0 ∨ κ.Proper ∧ (κ.k = 2 ∧ (κ.bag = 1 ∨ κ.bag = 2 ∧ κ.ty = 2) ∨ κ.bag = 3 ∧ κ.ty = 1 ∨ κ.bag = 4 ∨ κ.bag = 5)
  --> ⊢ (long)
  split; /-> h✝ : κ.bag = 0  ⊢ (2 • if κ.Holds 0 then 0 else 1) = 0 -/ simpa using ⟨k, by omega, by omega⟩
  --> h✝ : ¬κ.bag = 0
  --> ⊢ (if κ.bag ≤ 2 then ∑ i ∈ range 2048, have i := 2048 * (κ.bag % 2 * κ.ty) + i; 2 • if κ.Holds (128 * i) then 0 else 1 else ∑ j ∈ Ico (first κ.k) (first (κ.k + 1)), have s := sorted j; if κ.bag = 3 then 2 • if κ.Holds (128 * j + 2) then 0 else 1 else ∑ r ∈ range 64, have a := 64 * j + r; if κ.Has a then (if κ.Holds (2 * a + 0) then 0 else 1) + if κ.Holds (2 * a + (5 - κ.bag)) then 0 else 1 else 0) = 0
  split <;> refine sum_eq_zero fun j m => ?_
  --> h✝ : κ.bag ≤ 2;  j : ℕ;  m : j ∈ range 2048
  --> ⊢ (have i := 2048 * (κ.bag % 2 * κ.ty) + j; 2 • if κ.Holds (128 * i) then 0 else 1) = 0
  · have l : κ.bag % 2 * κ.ty = if κ.bag = 2 then 0 else κ.ty := by interval_cases κ.bag <;> simp at *
    have := checks.2.2.1 (2048 * (κ.bag % 2 * κ.ty) + j)
    --> this : 2048 * (κ.bag % 2 * κ.ty) + j < 8192 → IsPair ((2048 * (κ.bag % 2 * κ.ty) + j) / 2048) (2048 * (κ.bag % 2 * κ.ty) + j)
    rw [mem_range] at m
    --> m : j < 2048
    simpa using ⟨k, fun _ _ => by rw [Nat.mul_div_right _ (by decide)]; unfold IsPair at *; split at l <;> omega, by omega⟩
  --> h✝ : ¬κ.bag ≤ 2;  j : ℕ;  m : j ∈ Ico (first κ.k) (first (κ.k + 1))
  --> ⊢ (if κ.bag = 3 then … else …) = 0
  have ⟨l, n⟩ := mem_Ico_first.1 m
  --> l : j < nShapes;  n : κ.k ≤ legs j ∧ legs j < κ.k + 1
  split
  --> h✝ : κ.bag = 3  ⊢ (2 • if κ.Holds (128 * j + 2) then 0 else 1) = 0
  · simpa using ⟨k, by omega, fun _ => by convert has_left l; cases κ; congr; all_goals dsimp -failIfUnchanged only at *; omega⟩
  --> h✝ : ¬κ.bag = 3  ⊢ (∑ r ∈ range 64, …) = 0
  · simp; /-> ⊢ ∀ i < 64, κ.Has (64 * j + i) → κ.Holds (2 * (64 * j + i)) ∧ κ.Holds (2 * (64 * j + i) + (5 - κ.bag)) -/ exact fun r _ H => by constructor <;> exact ⟨k, by omega, fun _ => by convert H; omega⟩

end Kind

theorem sum_locate [Fact Checks] (h : b ≤ roots.n) (n a) (f : ℕ → M) : ∑ u ∈ Ico (stock.cum a) (stock.cum b), f (locate n u) = ∑ e ∈ itemsOf a b, weight e • f e := by
  rw [Urn.sum_cum, itemsOf, sum_twice, Urn.sum_cum]; refine sum_congr rfl fun i m => ?_
  --> i : ℕ;  m : i ∈ Ico a b
  --> ⊢ ∑ v ∈ range (stock.w i), f (locate n (stock.cum i + v)) = ∑ v ∈ range (roots.urn.w i), (weight (2 * (roots.urn.cum i + v)) • f (2 * (roots.urn.cum i + v)) + weight (2 * (roots.urn.cum i + v) + 1) • f (2 * (roots.urn.cum i + v) + 1))
  have l := (mem_Ico.1 m).2.trans_le h
  --> l : i < roots.n
  have (v) (m : v ∈ range (stock.w i)) : locate n (stock.cum i + v) = 2 * roots.urn.cum i + v / heft i := by
    rw [mem_range] at m
    --> m : v < stock.w i
    have ⟨g, w, p, q, r⟩ := checks.2.1 i l m.pos
    --> g : runs.draw (stock.cum i) < runs.n;  w : run (runs.draw (stock.cum i)) 1 = heft i
    --> p : run (runs.draw (stock.cum i)) 0 ≤ roots.urn.cum i
    --> q : stock.cum i = runs.cum (runs.draw (stock.cum i)) + heft i * (2 * (roots.urn.cum i - run (runs.draw (stock.cum i)) 0))
    --> r : stock.cum i + stock.w i ≤ runs.cum (runs.draw (stock.cum i) + 1)
    generalize runs.draw _ = x at *
    --> x : ℕ;  g : x < runs.n;  w : run x 1 = heft i;  p : run x 0 ≤ roots.urn.cum i
    --> q : stock.cum i = runs.cum x + heft i * (2 * (roots.urn.cum i - run x 0))
    --> r : stock.cum i + stock.w i ≤ runs.cum (x + 1)
    rw [locate_eq g (by omega) (by omega), inRun, q, add_assoc, Nat.add_sub_cancel_left, w, Nat.mul_add_div (Nat.pos_of_mul_pos_left m.pos)]; /-> ⊢ 2 * run x 0 + (2 * (roots.urn.cum i - run x 0) + v / heft i) = 2 * roots.urn.cum i + v / heft i -/ omega
  simp +contextual only [this]
  --> ⊢ ∑ x ∈ range (stock.w i), f (2 * roots.urn.cum i + x / heft i) = …
  rw [show stock.w i = 2 * _ * _ from rfl, sum_div_mod _ _ fun e _ => f (_ + e), mul_comm 2, Tab.sum_range_mul]
  --> ⊢ ∑ b ∈ range (roots.urn.w i), ∑ a ∈ range 2, ∑ b_1 ∈ range (heft i), f (2 * roots.urn.cum i + (2 * b + a)) = …
  refine sum_congr rfl fun v m => ?_
  --> v : ℕ;  m : v ∈ range (roots.urn.w i)
  --> ⊢ ∑ a ∈ range 2, ∑ b ∈ range (heft i), f (2 * roots.urn.cum i + (2 * v + a)) = … + …
  simp [sum_range_succ, weight, Nat.mul_add_div, roots.urn.draw_eq l (mem_range.1 m), ← add_assoc, ← mul_add]

end
end MC.Term
end

section -- Term.Poly
/-! What the terms mean. -/

namespace MC.Term
open Dimer Dimer.CC Finset
noncomputable section
variable {κ : Kind} {a b e i τ : ℕ}

def Kind.wt (κ : Kind) (e : ℕ) : ℝ := weight e / 2 ^ κ.bits

def Class.mass (c : Class) (e : ℕ → ℕ) : ℝ := c.weight * ∏ i ∈ range 4, (c.kind i).wt (e i)

def Class.terms (c : Class) : Finset (ℕ → ℕ) := grid fun i => (c.kind i).items

def Class.at (c : Class) (e : ℕ → ℕ) : Tuple := c.of fun i => itemCode (c.bag i) (e i)

structure Tuple.Good (t : Tuple) : Prop where
  ok : t.Ok
  holds : ∀ i < 4, (t.kind i).Holds (t.e i)

@[simp] theorem Class.at_toClass (c : Class) (e) : (c.at e).toClass = c := rfl

theorem Class.at_e (c : Class) (e) : ∀ i < 4, (c.at e).e i = itemCode (c.kind i).bag (e i) := all_four.2 ⟨rfl, rfl, rfl, rfl⟩

theorem Class.Ok.good [Fact Tab.Checks] [Fact Checks] {c : Class} {e : ℕ → ℕ} (h : c.Ok) (m : ∀ i < 4, e i ∈ (c.kind i).items) : (c.at e).Good :=
  ⟨h, fun i l => c.at_e e i l ▸ (h.kind l).holds _ (m i l)⟩

theorem centred_eq (h : a ≤ 21) (b) : centred (a + 256 * b) % 256 = a + (MM / 2 - 11) ∧ centred (a + 256 * b) / 256 = b + (MM / 2 - 11) := by
  have := MM_cases; unfold centred; /-> this : lowerSide = true ∧ MM = 22 ∨ lowerSide = false ∧ MM = 128  ⊢ (a + 256 * b + 257 * (MM / 2 - 11)) % 256 = a + (MM / 2 - 11) ∧ (a + 256 * b + 257 * (MM / 2 - 11)) / 256 = b + (MM / 2 - 11) -/ omega

variable [World]

/-- The ends of the bond are `tip 0` and `tip 1`. -/
@[irreducible] def tip (j : ℕ) : Pt := pt (centred (10 + j + 256 * 11))

def pairPt (z : ℕ) : Pt := pt (centred (z % 32 + 256 * (z / 32)))

def flipBy (τ e : ℕ) : Equiv.Perm Pt := let g := τ / 2 + 2 * (e % 2); mov g (tip (τ / 2) - turn g (tip 0))

/-- The factor with the code `e`, divided by its norm or amplitude. -/
def Kind.unit (κ : Kind) (e : ℕ) : Alg Pt :=
  let C := placed κ.ty e; let x := tip (κ.ty / 2)
  if κ.bag = 0 then 1 else if κ.bag ≤ 2 then dot x (pairPt (pairSite (e / 128))) else (ten (κ.id C.s)).place (C.site x)

def Kind.supp (κ : Kind) (e : ℕ) : Finset Pt := if κ.bag = 0 then ∅ else if κ.bag ≤ 2 then {tip (κ.ty / 2), pairPt (pairSite (e / 128))} else (placed κ.ty e).supp (tip (κ.ty / 2))

def termOf (x y : Pt) (f : ℕ) (F : ℕ → Alg Pt) : Alg Pt := term (z x) (z y) f fun i => piece x y (ty f i) (F i)

@[irreducible] def Tuple.poly (t : Tuple) : Alg Pt := (-1 : ℝ) ^ t.sign • termOf (tip 0) (tip 1) t.vertex fun i => (t.kind i).unit (t.e i)

@[irreducible] def R₀ : Alg Pt := (100 : ℝ)⁻¹ • ∑ c ∈ range classes.len, let c : Class := ⟨c⟩
  ∑ e ∈ c.terms, c.mass e • if (c.at e).live then (c.at e).poly else 0

/-- A term is covered if its support `S` is in the table, and keeps each of its factors. -/
def Keeps (x y : Pt) (f i : ℕ) (S C : Finset Pt) : Prop :=
  if i = 0 then f = 0 ∨ f = 2 ∨ f ≠ 15 ∧ (C = S ∨ Res.Listed S C (if ty f 0 = 2 then y else x) (if ty f 0 = 1 then x else y)) else #C ≤ 4

open Classical in
def cull (p : Finset Pt → Prop) : Alg Pt →ₗ[ℝ] Alg Pt := dg (if p · then 1 else 0)

open Classical in
def uncovered (x y : Pt) (f : ℕ) (F : ℕ → Alg Pt) : Alg Pt :=
  termOf x y f F - ∑ S with InTab S, comp S (termOf x y f fun i => cull (Keeps x y f i S) (F i))

theorem pt_centred (h : a ≤ 21) (b) : pt (centred (a + 256 * b)) = tip 0 + wrap (a - 10, b - 11) := by
  simp only [tip, pt_apply, centred_eq h, centred_eq (show 10 + 0 ≤ 21 by decide)]
  --> ⊢ (↑(a + (MM / 2 - 11)), ↑(b + (MM / 2 - 11))) = (↑(10 + 0 + (MM / 2 - 11)), ↑(11 + (MM / 2 - 11))) + wrap (↑a - 10, ↑b - 11)
  ext <;> simp [wrap_apply] <;> ring

theorem tip_eq (h : a ≤ 1) : tip a = tip 0 + wrap (a, 0) := by rw [tip, pt_centred (by omega)]; /-> ⊢ tip 0 + wrap (↑(10 + a) - 10, ↑11 - 11) = tip 0 + wrap (↑a, 0) -/ simp

theorem tip_ne : tip 0 ≠ tip 1 := by rw [tip_eq le_rfl, Ne, left_eq_add, ← wrap.map_zero, Short.wrap_inj] <;> decide

theorem IsPair.pt (h : IsPair τ i) : let p := pairPt (pairSite i); pt (centred (pairAt i 0 + 256 * pairAt i 1)) = p ∧ p ≠ tip 1 ∧ (p = tip 0 ↔ τ = 3) := by
  have v {a b} (l : a ≤ 21) (r : b ≤ 21) : Valid (centred (a + 256 * b)) := by have := MM_cases; simp only [Valid, centred_eq l]; /-> this : lowerSide = true ∧ MM = 22 ∨ lowerSide = false ∧ MM = 128  ⊢ a + (MM / 2 - 11) < MM ∧ b + (MM / 2 - 11) < MM -/ omega
  unfold IsPair pairSite at *
  --> h : pairAt i 0 ≤ 21 ∧ pairAt i 1 ≤ 21 ∧ 0 < pairAt i 1 ∧ 32 * pairAt i 1 + pairAt i 0 ≠ 363 ∧ (32 * pairAt i 1 + pairAt i 0 = 362 ↔ τ = 3)
  --> ⊢ let p := pairPt (32 * pairAt i 1 + pairAt i 0); …
  simp only [pairPt, Tab.div_mod (h.1.trans_lt (by decide : 21 < 32)), tip, Ne, fun a l => pt_inj (v h.1 h.2.1) (@v a 11 l (by decide)), Nat.reduceAdd, Nat.reduceLeDiff]
  --> ⊢ True ∧ ¬centred (pairAt i 0 + 256 * pairAt i 1) = centred (11 + 256 * 11) ∧ (centred (pairAt i 0 + 256 * pairAt i 1) = centred (10 + 256 * 11) ↔ τ = 3)
  simp only [centred, true_and]; /-> ⊢ ¬pairAt i 0 + 256 * pairAt i 1 + 257 * (MM / 2 - 11) = 11 + 256 * 11 + 257 * (MM / 2 - 11) ∧ (pairAt i 0 + 256 * pairAt i 1 + 257 * (MM / 2 - 11) = 10 + 256 * 11 + 257 * (MM / 2 - 11) ↔ τ = 3) -/ omega

theorem flipBy_add (d) : flipBy τ e (tip 0 + wrap d) = tip (τ / 2) + wrap (turn (τ / 2 + 2 * (e % 2)) d) := by
  rw [flipBy, mov_apply, turn_add, wrap_turn]; /-> ⊢ turn (τ / 2 + 2 * (e % 2)) (tip 0) + turn (τ / 2 + 2 * (e % 2)) (wrap d) + (tip (τ / 2) - turn (τ / 2 + 2 * (e % 2)) (tip 0)) = tip (τ / 2) + turn (τ / 2 + 2 * (e % 2)) (wrap d) -/ abel

theorem turn_flip (h : τ = 1 ∨ τ = 2 ∨ τ = 3) (d : Plane) :
    turn (τ / 2 + 2 * (e % 2)) d = (if τ = 1 then d.1 else -d.1, if e % 2 = 0 then d.2 else -d.2) := by
  obtain k | k := e.mod_two_eq_zero_or_one <;> rw [k] <;> obtain rfl | rfl | rfl := h <;> rfl

theorem flipBy_tip (h : τ = 1 ∨ τ = 2 ∨ τ = 3) (e) : flipBy τ e (tip 0) = tip (τ / 2) ∧ flipBy τ e (tip 1) = tip (1 - τ / 2) := by
  refine ⟨by simpa using flipBy_add 0, ?_⟩
  --> ⊢ (flipBy τ e) (tip 1) = tip (1 - τ / 2)
  rw [tip_eq le_rfl, flipBy_add, turn_flip h]
  --> ⊢ tip (τ / 2) + wrap (if τ = 1 then (↑1, 0).1 else -(↑1, 0).1, if e % 2 = 0 then (↑1, 0).2 else -(↑1, 0).2) = tip (1 - τ / 2)
  obtain rfl | rfl | rfl := h <;> simp [tip_eq le_rfl, add_assoc, wrap_apply]

variable [Fact Tab.Checks]

namespace Kind.Has

theorem site (H : κ.Has a) (l : i < κ.k) : (turned (τ / 2 + 2 * (e % 2)) a).site (tip (τ / 2)) i = flipBy τ e ((turned 0 a).site (tip 0) i) := by
  rw [Cluster.site, Cluster.site, flipBy_add, H.off l]

theorem supp (H : κ.Has a) (τ e) : (turned (τ / 2 + 2 * (e % 2)) a).supp (tip (τ / 2)) = ((turned 0 a).supp (tip 0)).image (flipBy τ e) :=
  .trans (image_congr fun _ l => H.site (H.2.1 ▸ mem_range.1 l)) image_image.symm

theorem site_eq (H : κ.Has a) (l : i < κ.k) : (turned 0 a).site (tip 0) i = tip 1 ↔ i = Term.beside a := by
  rw [tip_eq le_rfl, Cluster.site, add_right_inj, ((H.ok 0).short (H.lt l)).wrap_inj (by decide)]; /-> ⊢ (turned 0 a).off i = (↑1, 0) ↔ i = Term.beside a -/ exact H.beside.2 i l

theorem mem_supp (H : κ.Has a) : tip 1 ∈ (turned 0 a).supp (tip 0) ↔ κ.ty = 3 := by
  simp [Cluster.supp, H.2.1, fun i => and_congr_right (H.site_eq (i := i)), ← H.2.2.2.1]

end Kind.Has
end
end MC.Term
end

section -- Term.Tile
/-! The parts tile the live terms, and the trials tile the parts. -/

namespace MC.Term
open Ex Finset Rnd Prob
noncomputable section
variable {κ : Kind} {F : Tuple → ℝ} {Q : Scheme} {a b h i m n p q : ℕ}

def boxSum (F : Tuple → ℝ) (c : Class) (w : ℕ → ℕ) : ℝ := ∑ e ∈ grid fun i => itemsOf (w (2 * i)) (w (2 * i + 1)), c.mass e * F (c.at e)

def inside (p : ℕ) (u : ℕ → ℕ) : Tuple :=
  (partClass p).of fun i => if heavy p then heavyItem p i (wall p 0 + u 0) else lightItem (numberAt p i) (wall p (2 * i) + u i)

theorem Kind.cut_spec (κ : Kind) (h) : Monotone (κ.cut h) ∧ κ.cut h 0 = κ.edge 0 ∧ ∀ a, κ.edge 0 ≤ κ.cut h a ∧ κ.cut h a ≤ κ.edge 1 := by
  have := κ.edge_le
  --> this : κ.edge 0 ≤ κ.edge 1
  simp only [Monotone, cut, octave, sum_range_zero]
  refine ⟨fun a b l => have := sum_le_sum_of_subset (f := κ.width) (range_mono l); ?_, ?_, fun _ => ?_⟩ <;> split_ifs <;> omega

theorem side_eq (l : i < 4) (b) : let c : Class := ⟨boxes.owner b⟩; let f := (c.kind i).cut (c.depth - ∑ l ∈ range i, boxes.digit b l)
    border b (2 * i) = f (boxes.digit b i) ∧ border b (2 * i + 1) = f (boxes.digit b i + 1) := by
  simp (disch := omega) [border, Nat.mul_add_div, min_eq_left, if_pos, sum_ite_of_true fun _ m => (mem_range.1 m).trans l]

theorem sum_boxes : ∑ b ∈ range boxes.len, boxSum F ⟨boxes.owner b⟩ (border b) =
    ∑ c ∈ range classes.len, let c : Class := ⟨c⟩; ∑ e ∈ c.terms, c.mass e * F (c.at e) := by
  let σ (c : Class) i k a := itemsOf ((c.kind i).cut (c.depth - k) a) ((c.kind i).cut (c.depth - k) (a + 1))
  refine (sum_congr rfl fun b _ => sum_congr (grid_congr fun i l => by simp only [side_eq l, σ]) fun _ _ => rfl).trans
    ((boxes.sum fun c a => ∑ e ∈ grid fun i => σ ⟨c⟩ i (∑ l ∈ range i, a l) (a i), Class.mass ⟨c⟩ e * F (Class.at ⟨c⟩ e)).trans (sum_congr rfl fun c _ => ?_))
  --> c : ℕ;  x✝ : c ∈ range classes.len
  --> ⊢ ∑ a ∈ grid fun i => range (boxes.radix c i), ∑ e ∈ grid fun i => σ { c := c } i (∑ l ∈ range i, a l) (a i), { c := c }.mass e * F ({ c := c }.at e) = …
  rw [grid_congr (s := fun i => range (boxes.radix c i)) fun _ l => congrArg _ (rows_eq l)]; dsimp only; generalize Class.mk c = c
  --> x✝ : c✝ ∈ range classes.len;  c : Class
  --> ⊢ ∑ a ∈ grid fun x => range (if c.weight = 0 then 0 else min (c.depth + 1) ((c.kind x).edge 1 - (c.kind x).edge 0)), ∑ e ∈ grid fun i => σ c i (∑ l ∈ range i, a l) (a i), c.mass e * F (c.at e) = …
  split; /-> h✝ : c.weight = 0  ⊢ ∑ x ∈ grid fun x => range 0, ∑ e ∈ grid fun i => σ c i (∑ l ∈ range i, x l) (x i), c.mass e * F (c.at e) = … -/ simp [Class.mass, *]
  --> h✝ : ¬c.weight = 0
  --> ⊢ ∑ x ∈ grid fun x => range (min (c.depth + 1) …), ∑ e ∈ grid fun i => σ c i (∑ l ∈ range i, x l) (x i), c.mass e * F (c.at e) = …
  refine @Tiles.sum _ _ _ (_) _ _ _ (tiles_grid fun i _ k => ?_) _
  --> i : ℕ;  x✝ : i < 4;  k : ℕ
  --> ⊢ Tiles (range (min (c.depth + 1) ((c.kind i).edge 1 - (c.kind i).edge 0))) (σ c i k) (c.kind i).items
  have ⟨m, e, _⟩ := (c.kind i).cut_spec (c.depth - k)
  --> m : Monotone ((c.kind i).cut (c.depth - k));  e : (c.kind i).cut (c.depth - k) 0 = (c.kind i).edge 0
  --> right✝ : ∀ (a : ℕ), (c.kind i).edge 0 ≤ (c.kind i).cut (c.depth - k) a ∧ (c.kind i).cut (c.depth - k) a ≤ (c.kind i).edge 1
  simp only [σ, Kind.items, itemsOf]
  --> ⊢ Tiles … (fun a => Ico (2 * roots.urn.cum ((c.kind i).cut (c.depth - k) a)) (2 * roots.urn.cum ((c.kind i).cut (c.depth - k) (a + 1)))) (Ico (2 * roots.urn.cum ((c.kind i).edge 0)) (2 * roots.urn.cum ((c.kind i).edge 1)))
  convert tiles_Ico ((roots.urn.cum_mono.comp m).const_mul' 2) _ using 3 <;> dsimp only [Function.comp]
  --> ⊢ roots.urn.cum ((c.kind i).edge 0) = roots.urn.cum ((c.kind i).cut (c.depth - k) 0)
  · rw [e]
  --> ⊢ roots.urn.cum ((c.kind i).edge 1) = roots.urn.cum ((c.kind i).cut (c.depth - k) …)
  · rw [Kind.cut, if_neg (by omega)]

theorem sum_parts : ∑ p ∈ range parts.len, boxSum F (partClass p) (side p) = ∑ b ∈ range boxes.len, boxSum F ⟨boxes.owner b⟩ (border b) := by
  have (c p : _) : boxSum F c (side p) = boxSum F c (border (parts.get p)) := by simp [boxSum, sum_grid, side]
  simp only [this, partClass, parts, sealed_eq, tabled_eq]
  --> ⊢ ∑ x ∈ range (filtered boxes.len fun b => decide ((sumU 4 fun i => border b (2 * i) + 1 - border b (2 * i + 1)) = 0)).len, boxSum F { c := boxes.owner ((filtered boxes.len fun b => decide ((sumU 4 fun i => border b (2 * i) + 1 - border b (2 * i + 1)) = 0)).get x) } (border ((filtered boxes.len fun b => decide ((sumU 4 fun i => border b (2 * i) + 1 - border b (2 * i + 1)) = 0)).get x)) = …
  refine (filtered_sum _ _ fun b => boxSum F ⟨boxes.owner b⟩ (border b)).trans (sum_congr rfl fun b _ => ite_eq_left_iff.2 fun n => .symm (sum_eq_zero fun e m => (n ?_).elim))
  --> b : ℕ;  x✝ : b ∈ range boxes.len
  --> n : ¬decide ((sumU 4 fun i => border b (2 * i) + 1 - border b (2 * i + 1)) = 0) = true;  e : ℕ → ℕ
  --> m : e ∈ grid fun i => itemsOf (border b (2 * i)) (border b (2 * i + 1))
  --> ⊢ decide ((sumU 4 fun i => border b (2 * i) + 1 - border b (2 * i + 1)) = 0) = true
  simp [Nat.sub_eq_zero_iff_le]
  --> ⊢ ∀ i < 4, border b (2 * i) < border b (2 * i + 1)
  exact fun i l => roots.urn.cum_mono.reflect_lt (by have := mem_Ico.1 ((mem_grid.1 m).2 i l); /-> i : ℕ;  l : i < 4;  this : 2 * roots.urn.cum (border b (2 * i)) ≤ e i ∧ e i < 2 * roots.urn.cum (border b (2 * i + 1))  ⊢ roots.urn.cum (border b (2 * i)) < roots.urn.cum (border b (2 * i + 1)) -/ omega)

theorem part_spec (l : p < parts.len) : (partClass p).Ok ∧ ∀ i < 4, let κ := (partClass p).kind i; κ.edge 0 ≤ side p (2 * i) ∧ side p (2 * i + 1) ≤ κ.edge 1 := by
  simp only [partClass, sealed_eq, tabled_eq]
  --> ⊢ { c := boxes.owner (parts.get p) }.Ok ∧ ∀ i < 4, ({ c := boxes.owner (parts.get p) }.kind i).edge 0 ≤ side p (2 * i) ∧ side p (2 * i + 1) ≤ ({ c := boxes.owner (parts.get p) }.kind i).edge 1
  exact ⟨(Grid.mem (filtered_mem parts.eq_1 l).1).1, fun i l => by simp (disch := omega) only [side, rows_eq, side_eq l, Kind.cut_spec, and_self]⟩

theorem sum_of {s s' : ℕ → Finset ℕ} (w w' x x' : ℕ → ℕ → ℕ) (c : Class) (h : ∀ i < 4, ∀ f : ℕ → ℝ, ∑ e ∈ s i, w i e • f (x i e) = ∑ e ∈ s' i, w' i e • f (x' i e)) :
    ∑ e ∈ grid s, (∏ i ∈ range 4, w i (e i)) • F (c.of fun i => x i (e i)) = ∑ e ∈ grid s', (∏ i ∈ range 4, w' i (e i)) • F (c.of fun i => x' i (e i)) := by
  have ⟨p, q, r, t⟩ := all_four.1 h
  --> p : ∀ (f : ℕ → ℝ), ∑ e ∈ s 0, w 0 e • f (x 0 e) = ∑ e ∈ s' 0, w' 0 e • f (x' 0 e)
  --> q : ∀ (f : ℕ → ℝ), ∑ e ∈ s 1, w 1 e • f (x 1 e) = ∑ e ∈ s' 1, w' 1 e • f (x' 1 e)
  --> r : ∀ (f : ℕ → ℝ), ∑ e ∈ s 2, w 2 e • f (x 2 e) = ∑ e ∈ s' 2, w' 2 e • f (x' 2 e)
  --> t : ∀ (f : ℕ → ℝ), ∑ e ∈ s 3, w 3 e • f (x 3 e) = ∑ e ∈ s' 3, w' 3 e • f (x' 3 e)
  simp only [sum_grid, prod_range_succ, prod_range_zero, one_mul, mul_smul, quad_eq, ← smul_sum, Class.of]
  --> ⊢ ∑ x_1 ∈ s 0, w 0 x_1 • ∑ x_2 ∈ s 1, w 1 x_2 • ∑ x_3 ∈ s 2, w 2 x_3 • ∑ x_4 ∈ s 3, w 3 x_4 • F { toClass := c, e0 := x 0 x_1, e1 := x 1 x_2, e2 := x 2 x_3, e3 := x 3 x_4 } = ∑ x ∈ s' 0, w' 0 x • ∑ x_1 ∈ s' 1, w' 1 x_1 • ∑ x_2 ∈ s' 2, w' 2 x_2 • ∑ x_3 ∈ s' 3, w' 3 x_3 • F { toClass := c, e0 := x' 0 x, e1 := x' 1 x_1, e2 := x' 2 x_2, e3 := x' 3 x_3 }
  simp only [fun a b d => t (F ⟨c, a, b, d, ·⟩)]
  --> ⊢ ∑ x_1 ∈ s 0, w 0 x_1 • ∑ x_2 ∈ s 1, w 1 x_2 • ∑ x_3 ∈ s 2, w 2 x_3 • ∑ e ∈ s' 3, w' 3 e • F { toClass := c, e0 := x 0 x_1, e1 := x 1 x_2, e2 := x 2 x_3, e3 := x' 3 e } = …
  simp only [fun a b => r fun d => ∑ e ∈ s' 3, w' 3 e • F ⟨c, a, b, d, x' 3 e⟩]
  --> ⊢ ∑ x_1 ∈ s 0, w 0 x_1 • ∑ x_2 ∈ s 1, w 1 x_2 • ∑ e ∈ s' 2, w' 2 e • ∑ e_1 ∈ s' 3, w' 3 e_1 • F { toClass := c, e0 := x 0 x_1, e1 := x 1 x_2, e2 := x' 2 e, e3 := x' 3 e_1 } = …
  let G a b := ∑ d ∈ s' 2, w' 2 d • ∑ e ∈ s' 3, w' 3 e • F ⟨c, a, b, x' 2 d, x' 3 e⟩
  exact (sum_congr rfl fun _ _ => congrArg _ (q (G _))).trans (p fun a => ∑ b ∈ s' 1, w' 1 b • G a (x' 1 b))

theorem pick_half {t} {a b : ℕ × ℕ} (l : b.1 < Q.plan p 2) (r : b.2 < Q.plan p 3) :
    let s := Q.pick p (Q.half p t · (if · = 0 then a else b)); let u := quad (t * Q.plan p 0 + a.1) a.2 b.1 b.2
    if u 0 < span p 0 ∧ u 1 < span p 1 ∧ u 2 < span p 2 ∧ u 3 < span p 3 then s = ⟨inside p u, Q.plan p 4⟩ else s.w = 0 := by
  have z (i) (l : i < 4) (e : (partClass p).bag i = 0) (u) : lightItem (numberAt p i) u = 0 := by simp [lightItem, numberAt, l, Kind.number, Class.kind, e]
  have o (h : heavy p) : b.1 < span p 2 ∧ b.2 < span p 3 := by
    have : span p 2 = 1 ∧ span p 3 = 1 := by simp [span, wall, h]
    simp [Scheme.plan, this, mant, show expo 1 = 0 by unfold expo; rfl] at l r; /-> l : b.1 = 0;  r : b.2 = 0 -/ omega
  have y (i u : ℕ) (e : (partClass p).bag i = 0) : heavyItem p i u = 0 := if_pos e
  have s : Q.short p → (partClass p).bag 2 = 0 ∧ (partClass p).bag 3 = 0 ∧ b.1 < span p 2 ∧ b.2 < span p 3 := by simp [Scheme.short, sum_range_succ]; /-> ⊢ (partClass p).bag 2 = 0 → Q.plan p 2 - span p 2 = 0 → (partClass p).bag 3 = 0 → Q.plan p 3 - span p 3 = 0 → … -/ omega
  have w (i) (_ : i < 4) (u) : u < span p i ↔ wall p (2 * i) + u < wall p (2 * i + 1) := lt_tsub_iff_left
  simp only [all_four, Nat.reduceMul, Nat.reduceAdd] at w
  --> w : (∀ (u : ℕ), u < span p 0 ↔ wall p 0 + u < wall p 1) ∧ (∀ (u : ℕ), u < span p 1 ↔ wall p 2 + u < wall p 3) ∧ (∀ (u : ℕ), u < span p 2 ↔ wall p 4 + u < wall p 5) ∧ ∀ (u : ℕ), u < span p 3 ↔ wall p 6 + u < wall p 7
  simp [Scheme.pick, Scheme.half, inside, Class.of, ← w.1, ← w.2.1]
  by_cases h : heavy p <;> by_cases k : Q.short p <;> simp [h, k, o, s, z, y, ← w.1, ← w.2.1, ← w.2.2.1, ← w.2.2.2] <;> clear * - <;> split <;> first | omega | simp [*, low.eq_1 _ 0, high.eq_1 _ 0]

theorem fair_below (n) : (below n).Fair := by unfold below; /-> ⊢ (if n = 1 then pure 0 else int n).Fair -/ fair

theorem fair_below₂ (n m) : (below₂ n m).Fair := by have := fair_below; dsimp only [below₂]; /-> this : ∀ (n : ℕ), (below n).Fair  ⊢ (do let a ← below (if n < 2 ^ 40 ∧ (n / 2 ^ 18 + 1) * m < 2 ^ 46 then n * m else n) if n < 2 ^ 40 ∧ (n / 2 ^ 18 + 1) * m < 2 ^ 46 then pure (a / m, a % m) else do let b ← below m pure (a, b)).Fair -/ fair

def Scheme.inPart (Q : Scheme) (p t : ℕ) : Rnd Pick := Q.toss p 0 >>= fun a d j => Q.pick p (Q.half p t · (if · = 0 then a else Q.toss p 1 d j))

theorem Scheme.draw_eq : Q.draw i = let a := Q.place (i / Q.batch); Q.inPart a.1 (a.2 + i % Q.batch) := by
  unfold draw; generalize Q.place _ = a; funext d j; dsimp only [inPart, bind]; refine congrArg _ (funext fun q => ?_)
  --> a : ℕ × ℕ;  d : Chance.Draw;  j q : ℕ
  --> ⊢ Q.halfAt a.1 (a.2 + i % Q.batch) d j q = Q.half a.1 (a.2 + i % Q.batch) q fun x => if x = 0 then Q.toss a.1 0 d (2 * j) else Q.toss a.1 1 d (2 * j + 1)
  obtain e | e := q.mod_two_eq_zero_or_one <;> cases h : heavy a.1 <;> simp only [halfAt, half, e, h] <;> rfl

theorem Scheme.inPart_spec (p t) : (Q.inPart p t).Fair ∧
    ∀ g, (Q.inPart p t).E g = (Q.toss p 0).E fun a => (Q.toss p 1).E fun b => g (Q.pick p (Q.half p t · (if · = 0 then a else b))) :=
  bind_spec (fair_below₂ ..) fun _ _ => (fair_below₂ ..).comp fun b => Q.pick p (Q.half p t · (if · = 0 then _ else b))

theorem Scheme.fair_draw (Q : Scheme) (i) : (Q.draw i).Fair := draw_eq ▸ (inPart_spec ..).1

theorem E_below (l : 0 < n) (g) : (below n).E g = avg n g := by unfold below; split; simp [avg, *]; /-> h✝ : ¬n = 1  ⊢ (int n).E g = avg n g -/ exact E_int g

theorem E_below₂ (l : 0 < n) (r : 0 < m) (g) : (below₂ n m).E g = avg n fun a => avg m fun b => g (a, b) := by
  have := fair_below
  --> this : ∀ (n : ℕ), (below n).Fair
  simp only [below₂]; split <;> rw [E_bind, E_below (by positivity)]
  --> h✝ : n < 2 ^ 40 ∧ (n / 2 ^ 18 + 1) * m < 2 ^ 46
  --> ⊢ (avg (n * m) fun a => (pure (a / m, a % m)).E g) = avg n fun a => avg m fun b => g (a, b)
  · simpa using avg_digits n m fun a b => g (a, b)
  --> h✝ : ¬(n < 2 ^ 40 ∧ (n / 2 ^ 18 + 1) * m < 2 ^ 46)
  --> ⊢ (avg n fun a => (do let b ← below m pure (a, b)).E g) = avg n fun a => avg m fun b => g (a, b)
  · exact avg_congr fun _ _ => by rw [E_bind, E_below r]; /-> x✝ : x✝¹ < n  ⊢ (avg m fun a => (pure (x✝¹, a)).E g) = avg m fun b => g (x✝¹, b) -/ simp

theorem sum_lt (l : n ≤ m) (f : ℕ → ℝ) : ∑ u ∈ range m, (if u < n then f u else 0) = ∑ u ∈ range n, f u := by
  rw [← sum_filter]; congr; ext; simp; /-> ⊢ a✝ < n → a✝ < m -/ omega

theorem sum_ceil (l : 0 < q) (f : ℕ → ℝ) : ∑ u ∈ range (((n - 1) / q + 1) * q), (if u < n then f u else 0) = ∑ u ∈ range n, f u :=
  sum_lt (Nat.le_of_pred_lt (Nat.succ_mul .. ▸ Nat.lt_div_mul_add l)) f

namespace Scheme

theorem plan_eq (Q : Scheme) (p) : let c := partClass p
    Q.plan p 4 * 2 ^ (28 + ∑ i ∈ range 4, (c.kind i).bits) = 2 ^ Q.shift * (∏ i ∈ range 4, 2 ^ drop p i) * c.weight * ∏ i ∈ range 4, Q.plan p i := by
  simp [prod_range_succ (Q.plan p), prod_pow_eq_pow_sum]; simp [plan]
  generalize Class.thin .. = a, 28 + ∑ i ∈ range 4, ((partClass p).kind i).bits = d
  --> a d : ℕ  ⊢ (long)
  have (u : ℕ) : 2 ^ (u - d) * 2 ^ d = 2 ^ (d - u) * 2 ^ u := by simp only [← pow_add]; congr 1; /-> ⊢ u - d + d = d - u + u -/ omega
  simp only [mul_assoc, this]; generalize d - _ = e; simp only [sum_range_succ, sum_range_zero]; congr 1; /-> e : ℕ  ⊢ (long) -/ ring

theorem plan_pos (Q : Scheme) (p i) (l : 0 < i ∧ i < 4) : 0 < Q.plan p i ∧
    ∀ f : ℕ → ℝ, ∑ u ∈ range (Q.plan p i), (if u < span p i then f u else 0) = ∑ u ∈ range (span p i), f u := by
  rw [plan, rows_eq l.2.step]; simp [show i % 4 ≠ 0 by omega, mant, sum_ceil]

def given (Q : Scheme) (F : Tuple → ℝ) (p a : ℕ) : ℝ := if a < span p 0 then
  (∑ b ∈ range (span p 1), ∑ c ∈ range (span p 2), ∑ d ∈ range (span p 3), Q.plan p 4 * F (inside p (quad a b c d))) / Q.plan p 3 / Q.plan p 2 / Q.plan p 1 else 0

theorem E_inPart (l : 0 < Q.plan p 0) (t) : (Q.inPart p t).E (fun t => t.w * F t.1) = avg (Q.plan p 0) fun a => Q.given F p (t * Q.plan p 0 + a) := by
  have r := Q.plan_pos p
  --> r : ∀ (i : ℕ), 0 < i ∧ i < 4 → 0 < Q.plan p i ∧ ∀ (f : ℕ → ℝ), (∑ u ∈ range (Q.plan p i), if u < span p i then f u else 0) = ∑ u ∈ range (span p i), f u
  simp (disch := simp [r, l]) only [inPart_spec, toss, E_below₂, Nat.reduceMul, Nat.reduceAdd]
  --> ⊢ (avg (Q.plan p 0) fun a => avg (Q.plan p 1) fun b => avg (Q.plan p 2) fun a_1 => avg (Q.plan p 3) fun b_1 => ↑(Q.pick p fun x => Q.half p t x fun x => if x = 0 then (a, b) else (a_1, b_1)).w * F (Q.pick p fun x => Q.half p t x fun x => if x = 0 then (a, b) else (a_1, b_1)).toTuple) = …
  refine avg_congr fun a _ => (avg_congr fun b _ => avg_congr fun c l => avg_congr fun d r => ?_).trans
    (b := avg _ fun b => avg _ fun c => avg _ fun d => let a := t * Q.plan p 0 + a
      if a < span p 0 ∧ b < span p 1 ∧ c < span p 2 ∧ d < span p 3 then Q.plan p 4 * F (inside p (quad a b c d)) else 0) ?_
  --> a : ℕ;  x✝¹ : a < Q.plan p 0;  b : ℕ;  x✝ : b < Q.plan p 1;  c : ℕ;  l : c < Q.plan p 2;  d : ℕ
  --> r : d < Q.plan p 3
  --> ⊢ ↑(Q.pick p fun x => Q.half p t x fun x => if x = 0 then (a, b) else (c, d)).w * F (Q.pick p fun x => Q.half p t x fun x => if x = 0 then (a, b) else (c, d)).toTuple = let a := t * Q.plan p 0 + a; if a < span p 0 ∧ b < span p 1 ∧ c < span p 2 ∧ d < span p 3 then ↑(Q.plan p 4) * F (inside p (quad a b c d)) else 0
  · have := pick_half (t := t) (a := (a, b)) (b := (c, d)) l r
    --> this : have s := Q.pick p fun x => Q.half p t x fun x => if x = 0 then (a, b) else (c, d); have u := quad (t * Q.plan p 0 + (a, b).1) (a, b).2 (c, d).1 (c, d).2; if u 0 < span p 0 ∧ u 1 < span p 1 ∧ u 2 < span p 2 ∧ u 3 < span p 3 then s = { toTuple := inside p u, w := Q.plan p 4 } else s.w = 0
    simp only [quad_eq] at this ⊢; /-> this : if t * Q.plan p 0 + a < span p 0 ∧ b < span p 1 ∧ c < span p 2 ∧ d < span p 3 then (Q.pick p …) = { toTuple := inside p (quad (t * Q.plan p 0 + a) b c d), w := Q.plan p 4 } else (Q.pick p fun x => Q.half p t x fun x => if x = 0 then (a, b) else (c, d)).w = 0  ⊢ … = if t * Q.plan p 0 + a < span p 0 ∧ … then ↑(Q.plan p 4) * F (inside p (quad (t * Q.plan p 0 + a) b c d)) else 0 -/ split_ifs at this ⊢ <;> simp [this]
  --> a : ℕ;  x✝ : a < Q.plan p 0
  --> ⊢ (avg (Q.plan p 1) fun b => avg (Q.plan p 2) fun c => avg (Q.plan p 3) fun d => let a := t * Q.plan p 0 + a; if a < span p 0 ∧ b < span p 1 ∧ c < span p 2 ∧ d < span p 3 then ↑(Q.plan p 4) * F (inside p (quad a b c d)) else 0) = Q.given F p (t * Q.plan p 0 + a)
  · simp (disch := decide) only [given, avg, ite_and, sum_ite_irrel, sum_const_zero, ← sum_div, r]; split <;> simp

theorem exists_owner (h : 0 < used.len) (b) : let n := Q.cells.owner (min b (Q.batches - 1)); n < used.len ∧ Q.cells.start (n + 1) ≤ Q.batches := by
  have l : min b (Q.batches - 1) < Q.batches := min_lt_of_right_lt (by simp [batches, cells, sum_add_distrib, h])
  generalize min b _ = b at *; simp only [batches, cells, sealed_eq] at l ⊢
  --> l : b < (ragged 16 used.len (fun n => (span (usedAt n) 0 - 1) / (Q.batch * Q.plan (usedAt n) 0) + 1) true).start used.len
  --> ⊢ (long)
  obtain ⟨_, l, -, -, -, rfl⟩ := ragged_mem l
  --> l : ….owner b < used.len  ⊢ (long)
  exact ⟨l, by simp only [ragged_start]; /-> ⊢ ∑ n ∈ range ((ragged 16 used.len (fun n => (span (usedAt n) 0 - 1) / (Q.batch * Q.plan (usedAt n) 0) + 1) true).owner b + 1), ((span (usedAt n) 0 - 1) / (Q.batch * Q.plan (usedAt n) 0) + 1) ≤ ∑ n ∈ range used.len, ((span (usedAt n) 0 - 1) / (Q.batch * Q.plan (usedAt n) 0) + 1) -/ exact sum_le_sum_of_subset (range_mono l)⟩

theorem Checks.sum_trials (h : Q.Checks) (u : 0 < used.len) (l : Q.trials ≤ n) : ∑ i ∈ range n, (Q.draw i).E (fun t => t.w * F t.1) =
    ∑ m ∈ range used.len, let p := usedAt m; Q.plan p 4 * (∑ u ∈ grid fun i => range (span p i), F (inside p u)) / ∏ i ∈ range 4, Q.plan p i := by
  rw [Checks] at h; rw [trials] at l
  --> h : Q.trials < 2 ^ 48 ∧ ∀ n < used.len, 0 < Q.batch * Q.plan (usedAt n) 0
  --> l : Q.batches * Q.batch ≤ n
  have b := Nat.pos_of_mul_pos_right (h.2 0 u); have p (m l) := Nat.pos_of_mul_pos_left (h.2 m l)
  --> b : 0 < Q.batch;  p : ∀ m < used.len, 0 < Q.plan (usedAt m) 0
  rw [← sum_subset (range_mono l) fun i _ n => ?_]; swap
  --> l : Q.batches * Q.batch ≤ n✝;  i : ℕ;  x✝ : i ∈ range n✝;  n : i ∉ range (Q.batches * Q.batch)
  --> ⊢ ((Q.draw i).E fun t => ↑t.w * F t.toTuple) = 0
  · rw [mem_range, not_lt, ← Nat.le_div_iff_mul_le b] at n
    --> n : Q.batches ≤ i / Q.batch
    have ⟨l, r⟩ := Q.exists_owner u (i / Q.batch)
    --> l : Q.cells.owner (min (i / Q.batch) (Q.batches - 1)) < used.len
    --> r : Q.cells.start (Q.cells.owner (min (i / Q.batch) (Q.batches - 1)) + 1) ≤ Q.batches
    simp only [draw_eq, place, min_eq_right n]; generalize Ragged.owner .. = m at *
    --> m : ℕ;  l : m < used.len;  r : Q.cells.start (m + 1) ≤ Q.batches
    --> ⊢ ((Q.inPart (usedAt m) (Q.batch * (Q.batches - Q.cells.start m) + i % Q.batch)).E fun t => ↑t.w * F t.toTuple) = 0
    rw [E_inPart (p m l)]; refine div_eq_zero_iff.2 (.inl (sum_eq_zero fun a _ => if_neg (not_lt.2 ?_)))
    --> a : ℕ;  x✝ : a ∈ range (Q.plan (usedAt m) 0)
    --> ⊢ span (usedAt m) 0 ≤ (Q.batch * (Q.batches - Q.cells.start m) + i % Q.batch) * Q.plan (usedAt m) 0 + a
    grw [← r]; simp only [cells, sealed_eq, ragged_start, sum_range_succ, Nat.add_sub_cancel_left]
    --> ⊢ span (usedAt m) 0 ≤ (Q.batch * ((span (usedAt m) 0 - 1) / (Q.batch * Q.plan (usedAt m) 0) + 1) + i % Q.batch) * Q.plan (usedAt m) 0 + a
    exact Nat.le_of_pred_lt ((Nat.lt_div_mul_add (h.2 m l)).trans_le (by rw [Nat.pred_eq_sub_one]; generalize (span _ 0 - 1) / (Q.batch * _) = x; ring_nf; /-> x : ℕ  ⊢ x * Q.batch * Q.plan (usedAt m) 0 + Q.batch * Q.plan (usedAt m) 0 ≤ x * Q.batch * Q.plan (usedAt m) 0 + Q.batch * Q.plan (usedAt m) 0 + Q.plan (usedAt m) 0 * (i % Q.batch) + a -/ omega))
  --> ⊢ (∑ x ∈ range (Q.batches * Q.batch), (Q.draw x).E fun t => ↑t.w * F t.toTuple) = …
  rw [Tab.sum_range_mul]
  --> ⊢ (∑ b ∈ range Q.batches, ∑ a ∈ range Q.batch, (Q.draw (Q.batch * b + a)).E fun t => ↑t.w * F t.toTuple) = …
  let G m t := (Q.inPart (usedAt m) t).E fun t => t.w * F t.1
  trans ∑ x ∈ range Q.batches, let m := Q.cells.owner x; ∑ i ∈ range Q.batch, G m (Q.batch * (x - Q.cells.start m) + i)
  --> ⊢ … = ∑ x ∈ range Q.batches, let m := Q.cells.owner x; ∑ i ∈ range Q.batch, G m (Q.batch * (x - Q.cells.start m) + i)
  · refine sum_congr rfl fun x l => sum_congr rfl fun i r => ?_
    --> x : ℕ;  l : x ∈ range Q.batches;  i : ℕ;  r : i ∈ range Q.batch
    --> ⊢ ((Q.draw (Q.batch * x + i)).E fun t => ↑t.w * F t.toTuple) = G (Q.cells.owner x) (Q.batch * (x - Q.cells.start (Q.cells.owner x)) + i)
    rw [mem_range] at l r
    --> l : x < Q.batches;  r : i < Q.batch
    simp only [G, draw_eq, place, Tab.div_mod r, min_eq_left l.le, min_eq_left (Nat.le_sub_one_of_lt l)]
  --> ⊢ (∑ x ∈ range Q.batches, let m := Q.cells.owner x; ∑ i ∈ range Q.batch, G m (Q.batch * (x - Q.cells.start m) + i)) = …
  simp only [batches, cells, sealed_eq]
  refine (ragged_sum (fun m x => ∑ i ∈ range Q.batch, G m (Q.batch * x + i)) le_rfl).trans (sum_congr rfl fun m l => ?_)
  --> m : ℕ;  l : m ∈ range used.len
  --> ⊢ ∑ j ∈ range ((span (usedAt m) 0 - 1) / (Q.batch * Q.plan (usedAt m) 0) + 1), ∑ i ∈ range Q.batch, G m (Q.batch * j + i) = (↑(Q.plan (usedAt m) 4) * ∑ u ∈ grid fun i => range (span (usedAt m) i), F (inside (usedAt m) u)) / ↑(∏ i ∈ range 4, Q.plan (usedAt m) i)
  rw [mem_range] at l
  --> l : m < used.len
  rw [← Tab.sum_range_mul, sum_congr rfl fun t _ => E_inPart (p m l) t]
  --> ⊢ (∑ t ∈ range (… * Q.batch), avg (Q.plan (usedAt m) 0) fun a => Q.given F (usedAt m) (t * Q.plan (usedAt m) 0 + a)) = …
  rw [sum_avg_strata, mul_assoc]
  --> ⊢ (∑ v ∈ range (… * (Q.batch * Q.plan (usedAt m) 0)), Q.given F (usedAt m) v) / ↑(Q.plan (usedAt m) 0) = …
  simp only [given, sum_ceil (h.2 m l), sum_grid, ← sum_div, ← mul_sum, prod_range_succ, prod_range_zero]; push_cast; ring

end Scheme

variable [Fact Term.Checks]

theorem sum_heavy (l : p < parts.len) (h : heavy p) (z : ∀ t : Tuple, ¬t.live → F t = 0) :
    ∑ d ∈ grid fun i => range (choices p i), (∏ i ∈ range 4, scaled p i (d i)) • F ((partClass p).of fun i => corner p i (d i)) =
    (∏ i ∈ range 4, 2 ^ drop p i) • ∑ u ∈ Ico (wall p 0) (wall p 1), F ((partClass p).of (heavyItem p · u)) := by
  let t (d : ℕ → ℕ) := (partClass p).of fun i => corner p i (d i)
  let G d := (∏ i ∈ range 4, scaled p i (d i)) • F (t d)
  have ⟨a, o, s⟩ := words.slice l; have b := lives.urn.cum_mono a
  --> a : words.list.start (p + 1) ≤ words.len
  --> o : ∀ p_1 ∈ Ico (words.list.start p) (words.list.start (p + 1)), words.owner p_1 = p
  --> s : ∀ (F : (ℕ → ℕ) → ℝ), ∑ p_1 ∈ Ico (words.list.start p) (words.list.start (p + 1)), F (digits (words.radix p) (p_1 - words.list.start p)) = ∑ a ∈ grid fun i => range (words.radix p i), F a
  --> b : lives.urn.cum (words.list.start (p + 1)) ≤ lives.urn.cum words.len
  have : NeZero liveUrn.cell := ⟨(Nat.two_pow_pos _).ne'⟩
  simp (disch := decide) only [wall, rows_eq, h, if_pos, add_zero, heavyItem]
  --> ⊢ … = (∏ i ∈ range 4, 2 ^ drop p i) • ∑ u ∈ Ico (liveUrn.cum (lives.urn.cum (words.list.start p))) (liveUrn.cum (lives.urn.cum (words.list.start (p + 1)))), F ((partClass p).of fun x => corner p x (choice p (lives.urn.draw (liveUrn.draw u)) (lives.bit (liveUrn.draw u)) x))
  rw [liveUrn.sum_draw b _ fun n => F (t (choice p (lives.urn.draw n) (lives.bit n))), smul_sum]; symm
  --> ⊢ ∑ x ∈ Ico … …, (∏ i ∈ range 4, 2 ^ drop p i) • liveUrn.w x • F (t (choice p (lives.urn.draw x) (lives.bit x))) = ∑ d ∈ grid fun i => range (choices p i), (∏ i ∈ range 4, scaled p i (d i)) • F ((partClass p).of fun i => corner p i (d i))
  refine (sum_congr rfl fun n m => ?_).trans ((lives.sum a _ fun w r => G (choice p w r)).trans ((sum_congr rfl fun w m => sum_congr rfl fun r l => ?_).trans
    ((s fun d => ∑ r ∈ range 64, if 64 * d 0 + r < choices p 0 then G (quad (64 * d 0 + r) (d 1) (d 2) (d 3)) else 0).trans ?_)))
  --> n : ℕ;  m : n ∈ Ico (lives.urn.cum (words.list.start p)) (lives.urn.cum (words.list.start (p + 1)))
  --> ⊢ (∏ i ∈ range 4, 2 ^ drop p i) • liveUrn.w n • F (t (choice p (lives.urn.draw n) (lives.bit n))) = G (choice p (lives.urn.draw n) (lives.bit n))
  · have c := (le_add_self.trans (liveUrn.cum_succ n ▸ liveUrn.cum_mono ((mem_Ico.1 m).2.trans_le b))).trans_lt checks.2.2.2.2.2.2.2.2
    --> c : liveUrn.w n < 2 ^ 63
    simp +contextual only [liveUrn, tabled_eq, o _ (lives.urn.draw_mem a (mem_Ico.1 m).1 (mem_Ico.1 m).2).1, Words.get_ofFn, sumU_eq, ← @mem_range 4, if_true, pow2_eq] at c ⊢
    --> c : (if ∑ x ∈ range 4, scaled p x (choice p (lives.urn.draw n) (lives.bit n) x) % 2 ^ drop p x = 0 then ∏ x ∈ range 4, scaled p x (choice p (lives.urn.draw n) (lives.bit n) x) / 2 ^ drop p x else 2 ^ 63) < 2 ^ 63
    --> ⊢ (∏ i ∈ range 4, 2 ^ drop p i) • (if ∑ x ∈ range 4, scaled p x (choice p (lives.urn.draw n) (lives.bit n) x) % 2 ^ drop p x = 0 then ∏ x ∈ range 4, scaled p x (choice p (lives.urn.draw n) (lives.bit n) x) / 2 ^ drop p x else 2 ^ 63) • … = …
    split_ifs at c ⊢ with e; swap; /-> e : ¬∑ x ∈ range 4, scaled p x (choice p (lives.urn.draw n) (lives.bit n) x) % 2 ^ drop p x = 0;  c : 2 ^ 63 < 2 ^ 63  ⊢ (∏ i ∈ range 4, 2 ^ drop p i) • 2 ^ 63 • … = … -/ exact c.false.elim
    --> e : ∑ x ∈ range 4, scaled p x (choice p (lives.urn.draw n) (lives.bit n) x) % 2 ^ drop p x = 0
    --> c : ∏ x ∈ range 4, scaled p x (choice p (lives.urn.draw n) (lives.bit n) x) / 2 ^ drop p x < 2 ^ 63
    --> ⊢ (∏ i ∈ range 4, 2 ^ drop p i) • (∏ x ∈ range 4, …) • … = …
    rw [smul_smul, ← prod_mul_distrib, prod_congr rfl fun i m => Nat.mul_div_cancel' (Nat.dvd_of_mod_eq_zero (sum_eq_zero_iff.1 e i m))]
  --> w : ℕ;  m : w ∈ Ico (words.list.start p) (words.list.start (p + 1));  r : ℕ;  l : r ∈ range 64
  --> ⊢ (if (lives.word w).testBit r = true then G (choice p w r) else 0) = if 64 * digits (words.radix p) (w - words.list.start p) 0 + r < choices p 0 then G (quad (64 * digits (words.radix p) (w - words.list.start p) 0 + r) (digits (words.radix p) (w - words.list.start p) 1) (digits (words.radix p) (w - words.list.start p) 2) (digits (words.radix p) (w - words.list.start p) 3)) else 0
  · have (c : Class) (n e) := @testBit_sum _ n r fun i => (c.sift_eq n ⊤ e i).trans_le (ite_le_one le_rfl zero_le_one)
    --> this : ∀ (c : Class) (n : ℕ) (e : ℕ → ℕ → ℕ), (∑ i ∈ range n, c.sift n ⊤ e (c.wholes 0 n e) (c.wholes 1 n e) i * pow2 i).testBit r = true ↔ r < n ∧ c.sift n ⊤ e (c.wholes 0 n e) (c.wholes 1 n e) r ≠ 0
    simp only [lives, mask, hoist_eq, o w m, this]; simp only [Class.sift_eq]
    --> ⊢ (if r < min 64 (choices p 0 - choice p w 0 0) ∧ (if ⊤ r = true ∧ ((partClass p).of fun i => if i = 0 then memo (min 64 (choices p 0 - choice p w 0 0)) (fun r => itemCode ((partClass p).bag 0) (chosen p 0 (choice p w 0 0 + r))) r else (Words.ofFn 4 fun i => corner p i (choice p w 0 i)).get i).live = true then 1 else 0) ≠ 0 then G (choice p w r) else 0) = …
    simp [G, t, corner, choice, Class.of, prod_range_succ, mem_range.1 l, lt_tsub_iff_left]
    generalize Tuple.mk .. = t; /-> t : Tuple  ⊢ (long) -/ by_cases e : t.live <;> simp [e, z]
  --> ⊢ (∑ a ∈ grid fun i => range (words.radix p i), ∑ r ∈ range 64, if 64 * a 0 + r < choices p 0 then G (quad (64 * a 0 + r) (a 1) (a 2) (a 3)) else 0) = …
  · simp [sum_grid, words, h, -sum_ite_irrel, -nsmul_eq_mul, sum_comm (t := range 64)]
    simp only [sum_ite_irrel, sum_const_zero]
    rw [← sum_lt (n := choices p 0) (m := (choices p 0 / 64 + 1) * 64) (by omega), Tab.sum_range_mul, sum_comm]

theorem sum_inside (l : p < parts.len) (z : ∀ t : Tuple, ¬t.live → F t = 0) :
    ∑ e ∈ grid fun i => itemsOf (side p (2 * i)) (side p (2 * i + 1)), (∏ i ∈ range 4, 128 * weight (e i)) • F ((partClass p).at e) =
    (∏ i ∈ range 4, 2 ^ drop p i) • ∑ u ∈ grid fun i => range (span p i), F (inside p u) := by
  by_cases h : heavy p
  --> h : heavy p = true
  · refine (sum_of (fun _ e => 128 * weight e) _ (itemCode <| (partClass p).bag ·) _ _ fun i l f => ?_).trans ((sum_heavy l h z).trans ?_)
    --> i : ℕ;  l : i < 4;  f : ℕ → ℝ
    --> ⊢ ∑ e ∈ …, (128 * weight e) • f (itemCode ((partClass p).bag i) e) = ∑ e ∈ range (choices p i), scaled p i e • f (corner p i e)
    · rw [itemsOf, sum_twice, sum_Ico_eq_sum_range]
      --> ⊢ ∑ k ∈ range (roots.urn.cum (side p (2 * i + 1)) - roots.urn.cum (side p (2 * i))), ((128 * weight (2 * (roots.urn.cum (side p (2 * i)) + k))) • f (itemCode ((partClass p).bag i) (2 * (roots.urn.cum (side p (2 * i)) + k))) + (128 * weight (2 * (roots.urn.cum (side p (2 * i)) + k) + 1)) • f (itemCode ((partClass p).bag i) (2 * (roots.urn.cum (side p (2 * i)) + k) + 1))) = …
      by_cases b : (partClass p).bag i = 4 <;>
        simp [choices, l, Kind.count, scaled, corner, chosen, Kind.step, Class.kind, b, Tab.sum_range_mul, sum_range_succ, ← add_assoc, ← mul_add]
      --> b : ¬(partClass p).bag i = 4  ⊢ (long)
      simp [itemCode, b, weight, Nat.mul_add_div, -mul_ite]; congr! 1; /-> a✝ : x✝ ∈ range (roots.urn.cum (side p (2 * i + 1)) - roots.urn.cum (side p (2 * i)))  ⊢ (long) -/ ring
    --> ⊢ (∏ i ∈ range 4, 2 ^ drop p i) • ∑ u ∈ Ico (wall p 0) (wall p 1), F ((partClass p).of fun x => heavyItem p x u) = …
    · simp [sum_grid, sum_Ico_eq_sum_range, inside, span, wall, h]
  --> h : ¬heavy p = true
  refine (sum_of (s' := fun i => range (span p i)) (fun _ e => 128 * weight e) (fun _ _ => 128) (itemCode <| (partClass p).bag ·)
    (fun i u => lightItem (numberAt p i) (wall p (2 * i) + u)) _ fun i r f => ?_).trans (by simp [inside, drop, h, prod_range_succ, mul_sum])
  --> i : ℕ;  r : i < 4;  f : ℕ → ℝ
  --> ⊢ ∑ e ∈ …, (128 * weight e) • f (itemCode ((partClass p).bag i) e) = ∑ e ∈ range (span p i), 128 • f (lightItem (numberAt p i) (wall p (2 * i) + e))
  have k := (part_spec l).1.kind r
  --> k : ((partClass p).kind i).Ok
  have : numberAt p i % 8 = ((partClass p).kind i).bag := by rw [numberAt, rows_eq r, Kind.number]; unfold Kind.Ok at k; omega
  simp only [mul_smul, ← smul_sum, ← sum_locate (((part_spec l).2 i r).2.trans k.edge_le) (numberAt p i), sum_Ico_eq_sum_range, lightItem, this]
  --> ⊢ 128 • ∑ k ∈ range (stock.cum (side p (2 * i + 1)) - stock.cum (side p (2 * i))), f (itemCode ((partClass p).bag i) (locate (numberAt p i) (stock.cum (side p (2 * i)) + k))) = 128 • ∑ x ∈ range (span p i), f (if ((partClass p).kind i).bag = 0 then 0 else itemCode ((partClass p).kind i).bag (locate (numberAt p i) (wall p (2 * i) + x)))
  simp (disch := omega) only [span, wall, rows_eq, if_neg h]
  --> ⊢ … = 128 • ∑ x ∈ range (stock.cum (side p (2 * i + 1)) - stock.cum (side p (2 * i))), f (if ((partClass p).kind i).bag = 0 then 0 else itemCode ((partClass p).kind i).bag (locate (numberAt p i) (stock.cum (side p (2 * i)) + x)))
  congr! 3; /-> a✝ : x✝ ∈ range (stock.cum (side p (2 * i + 1)) - stock.cum (side p (2 * i)))  ⊢ itemCode ((partClass p).bag i) (locate (numberAt p i) (stock.cum (side p (2 * i)) + x✝)) = if ((partClass p).kind i).bag = 0 then 0 else itemCode ((partClass p).kind i).bag (locate (numberAt p i) (stock.cum (side p (2 * i)) + x✝)) -/ exact (ite_eq_right_iff.2 fun e => (if_pos e).symm).symm

theorem Scheme.Checks.sum (h : Q.Checks) (l : Q.trials ≤ n) (z : ∀ t : Tuple, ¬t.live → F t = 0) : ∑ i ∈ range n, (Q.draw i).E (fun t => t.w * F t.1) =
    2 ^ Q.shift * ∑ c ∈ range classes.len, let c : Class := ⟨c⟩; ∑ e ∈ c.terms, c.mass e * F (c.at e) := by
  have b (p) (l : p < parts.len) : let c := partClass p; boxSum F c (side p) =
      c.weight / 2 ^ (28 + ∑ i ∈ range 4, (c.kind i).bits) * (∏ i ∈ range 4, 2 ^ drop p i) • ∑ u ∈ grid fun i => range (span p i), F (inside p u) := by
    simp only [← sum_inside l z, mul_sum]; refine sum_congr rfl fun e _ => ?_
    --> e : ℕ → ℕ;  x✝ : e ∈ grid fun i => itemsOf (side p (2 * i)) (side p (2 * i + 1))
    --> ⊢ (partClass p).mass e * F ((partClass p).at e) = ↑(partClass p).weight / 2 ^ (28 + ∑ i ∈ range 4, ((partClass p).kind i).bits) * (∏ i ∈ range 4, 128 * weight (e i)) • F ((partClass p).at e)
    simp [Class.mass, Kind.wt, prod_range_succ, sum_range_succ]; field
  rw [h.sum_trials checks.2.2.2.2.2.2.2.1 l, ← sum_boxes, ← sum_parts, mul_sum]
  --> ⊢ (∑ m ∈ range used.len, have p := usedAt m; (↑(Q.plan p 4) * ∑ u ∈ grid fun i => range (span p i), F (inside p u)) / ↑(∏ i ∈ range 4, Q.plan p i)) = ∑ i ∈ range parts.len, 2 ^ Q.shift * boxSum F (partClass i) (side i)
  let G p := 2 ^ Q.shift * boxSum F (partClass p) (side p)
  trans ∑ m ∈ range used.len, G (used.get m)
  --> ⊢ … = ∑ m ∈ range used.len, G (used.get m)
  · refine sum_congr rfl fun m l => ?_
    --> m : ℕ;  l : m ∈ range used.len  ⊢ (have p := usedAt m; …) = G (used.get m)
    rw [mem_range] at l; rw [Scheme.Checks] at h
    --> h : Q.trials < 2 ^ 48 ∧ ∀ n < used.len, 0 < Q.batch * Q.plan (usedAt n) 0;  l : m < used.len
    have k : 0 < ∏ i ∈ range 4, Q.plan (usedAt m) i := by simp [prod_range_succ, Q.plan_pos, Nat.pos_of_mul_pos_left (h.2 m l)]
    have e := Q.plan_eq (used.get m)
    --> e : have c := partClass (used.get m); Q.plan (used.get m) 4 * 2 ^ (28 + ∑ i ∈ range 4, (c.kind i).bits) = (2 ^ Q.shift * ∏ i ∈ range 4, 2 ^ drop (used.get m) i) * c.weight * ∏ i ∈ range 4, Q.plan (used.get m) i
    simp only [usedAt, sealed_eq, tabled_eq, G, b _ (filtered_mem used.eq_1 l).1, nsmul_eq_mul] at k ⊢
    --> k : 0 < ∏ x ∈ range 4, Q.plan (used.get m) x
    --> ⊢ (↑(Q.plan (used.get m) 4) * ∑ x ∈ grid fun i => range (span (used.get m) i), F (inside (used.get m) x)) / ↑(∏ x ∈ range 4, Q.plan (used.get m) x) = 2 ^ Q.shift * (↑(partClass (used.get m)).weight / 2 ^ (28 + ∑ i ∈ range 4, ((partClass (used.get m)).kind i).bits) * (↑(∏ i ∈ range 4, 2 ^ drop (used.get m) i) * ∑ x ∈ grid fun i => range (span (used.get m) i), F (inside (used.get m) x)))
    generalize ∏ i ∈ _, Q.plan _ i = x, ∏ i ∈ _, 2 ^ drop _ i = y at *
    --> x y : ℕ;  e : have c := partClass (used.get m); … = 2 ^ Q.shift * y * c.weight * x;  k : 0 < x
    --> ⊢ … / ↑x = 2 ^ Q.shift * (… * (↑y * …))
    rify at e; field_simp; rw [mul_right_comm, e]; /-> e : ↑(Q.plan (used.get m) 4) * 2 ^ (28 + ∑ i ∈ range 4, ((partClass (used.get m)).kind i).bits) = 2 ^ Q.shift * ↑y * ↑(partClass (used.get m)).weight * ↑x  ⊢ 2 ^ Q.shift * ↑y * ↑(partClass (used.get m)).weight * ↑x * … = (∑ x ∈ …, F (inside (used.get m) x)) * ↑x * 2 ^ Q.shift * ↑(partClass (used.get m)).weight * ↑y -/ ring
  --> ⊢ ∑ m ∈ range used.len, G (used.get m) = ∑ i ∈ range parts.len, 2 ^ Q.shift * boxSum F (partClass i) (side i)
  rw [used, sealed_eq, filtered_sum]; refine sum_congr rfl fun p l => ite_eq_left_iff.2 fun n => ?_
  --> l✝ : Q.trials ≤ n✝;  p : ℕ;  l : p ∈ range parts.len
  --> n : ¬decide ((sumU 4 fun i => 1 - span p i) = 0) = true  ⊢ 0 = G p
  unfold G; rw [b p (mem_range.1 l), sum_eq_zero (s := grid _) fun u m => (n ?_).elim]
  swap; /-> u : ℕ → ℕ;  m : u ∈ grid fun i => range (span p i)  ⊢ decide ((sumU 4 fun i => 1 - span p i) = 0) = true -/ exact decide_eq_true ((sumU_eq ..).trans (sum_eq_zero fun i l => Nat.sub_eq_zero_of_le (mem_range.1 ((mem_grid.1 m).2 i (mem_range.1 l))).pos))
  --> ⊢ 0 = 2 ^ Q.shift * (↑(partClass p).weight / 2 ^ (28 + ∑ i ∈ range 4, ((partClass p).kind i).bits) * (∏ i ∈ range 4, 2 ^ drop p i) • 0)
  simp

theorem Scheme.good_draw [Fact Tab.Checks] {d j t} (e : Q.draw i d j = t) (n : t.w ≠ 0) (v : t.live) : t.w ≤ Q.cap t.size t.nu ∧ t.Good := by
  classical
  have l : (Q.place (i / Q.batch)).1 < parts.len := (sealed_eq _).trans_lt (filtered_mem used.eq_1 (exists_owner checks.2.2.2.2.2.2.2.1 _).1).1
  rw [draw_eq] at e; dsimp only at e; generalize (Q.place _).1 = p, _ + i % _ = x at *
  --> p x : ℕ;  e : Q.inPart p x d j = t;  l : p < parts.len
  have a (n j) (l : 0 < n) : below n d j < n := by unfold below; split; /-> h✝ : n = 1  ⊢ pure 0 d j < n -/ exacts [l, Chance.randint_lt d j l]
  have b (n m j) (l : 0 < n) (r : 0 < m) : (below₂ n m d j).1 < n ∧ (below₂ n m d j).2 < m := by
    simp only [below₂]; split; /-> h✝ : n < 2 ^ 40 ∧ (n / 2 ^ 18 + 1) * m < 2 ^ 46  ⊢ ((below (n * m) >>= fun a => pure (a / m, a % m)) d j).1 < n ∧ ((below (n * m) >>= fun a => pure (a / m, a % m)) d j).2 < m -/ exacts [⟨(Nat.div_lt_iff_lt_mul r).2 (a _ _ (mul_pos l r)), Nat.mod_lt _ r⟩, ⟨a _ _ l, a _ _ r⟩]
  replace b := b _ _ (2 * j + 1) (Q.plan_pos p 2 (by decide)).1 (Q.plan_pos p 3 (by decide)).1
  --> b : (below₂ (Q.plan p 2) (Q.plan p 3) d (2 * j + 1)).1 < Q.plan p 2 ∧ (below₂ (Q.plan p 2) (Q.plan p 3) d (2 * j + 1)).2 < Q.plan p 3
  obtain ⟨u, m, rfl⟩ : ∃ u ∈ grid fun i => range (span p i), t = ⟨inside p u, Q.plan p 4⟩ := by
    have := pick_half (t := x) (a := Q.toss p 0 d (2 * j)) b.1 b.2
    subst e; dsimp only at this; split_ifs at this with h
    --> n : (Q.inPart p x d j).w ≠ 0;  v : (Q.inPart p x d j).live = true
    --> this : (Q.pick p fun x_1 => Q.half p x x_1 fun x => if x = 0 then Q.toss p 0 d (2 * j) else below₂ (Q.plan p 2) (Q.plan p 3) d (2 * j + 1)) = { toTuple := inside p (quad (x * Q.plan p 0 + (Q.toss p 0 d (2 * j)).1) (Q.toss p 0 d (2 * j)).2 (below₂ (Q.plan p 2) (Q.plan p 3) d (2 * j + 1)).1 (below₂ (Q.plan p 2) (Q.plan p 3) d (2 * j + 1)).2), w := Q.plan p 4 }
    --> ⊢ ∃ u ∈ grid fun i => range (span p i), Q.inPart p x d j = { toTuple := inside p u, w := Q.plan p 4 }
    exacts [⟨quad _ _ _ _, mem_grid.2 ⟨rfl, by simpa only [all_four, mem_range] using h⟩, this⟩, (n this).elim]
  --> ⊢ { toTuple := inside p u, w := Q.plan p 4 }.w ≤ Q.cap { toTuple := inside p u, w := Q.plan p 4 }.size { toTuple := inside p u, w := Q.plan p 4 }.nu ∧ { toTuple := inside p u, w := Q.plan p 4 }.Good
  have ⟨k, s⟩ := part_spec l
  --> k : (partClass p).Ok
  --> s : ∀ i < 4, have κ := (partClass p).kind i; κ.edge 0 ≤ side p (2 * i) ∧ side p (2 * i + 1) ≤ κ.edge 1
  refine ⟨by simp [plan]; split; exacts [Nat.mul_le_of_le_div _ _ _ (min_le_left ..), Nat.zero_le _], ?_⟩
  --> ⊢ { toTuple := inside p u, w := Q.plan p 4 }.Good
  have := (sum_inside (F := fun t => ↑(if t.live → t.Good then 0 else 1 : ℕ)) l (by simp +contextual)).symm.trans (sum_eq_zero fun e m => by
    --> e : ℕ → ℕ;  m : e ∈ grid fun i => itemsOf (side p (2 * i)) (side p (2 * i + 1))
    --> ⊢ (∏ i ∈ range 4, 128 * weight (e i)) • ↑(if ((partClass p).at e).live = true → ((partClass p).at e).Good then 0 else 1) = 0
    simp [k.good fun i l => Ico_subset_Ico (Nat.mul_le_mul_left 2 (Urn.cum_mono _ (s i l).1)) (Nat.mul_le_mul_left 2 (Urn.cum_mono _ (s i l).2)) ((mem_grid.1 m).2 i l)])
  --> this : (∏ i ∈ range 4, 2 ^ drop p i) • ∑ u ∈ grid fun i => range (span p i), ↑(if (inside p u).live = true → (inside p u).Good then 0 else 1) = 0
  rw [← Nat.cast_sum, smul_eq_zero_iff_right (by positivity), Nat.cast_eq_zero] at this
  --> this : (∑ x ∈ grid fun i => range (span p i), if (inside p x).live = true → (inside p x).Good then 0 else 1) = 0
  exact all_of_sum this u m v

end
end MC.Term
end

section -- Term.Factor
/-! What one factor adds to the state. -/

namespace MC.Term
open Dimer Dimer.CC Ex Finset
noncomputable section

namespace Kind
variable (κ : Kind) (e a n : ℕ)

/-- End `j` has two coordinates (`h < 2`) and a leg (`h = 2`). -/
def digit (h j : ℕ) : ℕ := if κ.bag ≤ 2 then if h = 2 then 0 else pairAt (e / 128) h else
  let i := κ.opens (e / 2) j; if h = 2 then i else coord h (((↑(κ.ty / 2), 0) : Plane) + (placed κ.ty e).off i)

def ends [World] : Ends Pt := (Multiset.range κ.len).map fun j => (pt (centred (κ.digit e 0 j + 256 * κ.digit e 1 j)), a + κ.digit e 2 j)

def links : List (ℕ × ℕ) :=
  (if 2 < κ.bag then [(a, n + e / 2 / 4 % 16)] else []) ++ if κ.ty = 3 then [(a + 1, if 2 < κ.bag then n + beside (e / 2) else a)] else []

def ids : List ℕ := if 2 < κ.bag then [κ.id (sorted (e / 2 / 64))] else []

variable {κ e} {j : ℕ}

theorem Ok.le (h : κ.Ok) : κ.len ≤ 9 ∧ κ.k ≤ 10 ∧ κ.ty ≤ 3 ∧ (κ.bag = 0 → κ.len = 0) ∧ (κ.bag ≤ 2 → κ.len ≤ 1) := by unfold Ok len at *; /-> h : κ.bag = 0 ∧ κ.ty = 0 ∧ κ.k = 0 ∨ κ.Proper ∧ (κ.k = 2 ∧ (κ.bag = 1 ∨ κ.bag = 2 ∧ κ.ty = 2) ∨ κ.bag = 3 ∧ κ.ty = 1 ∨ κ.bag = 4 ∨ κ.bag = 5)  ⊢ κ.k - (κ.ty + 1) / 2 ≤ 9 ∧ κ.k ≤ 10 ∧ κ.ty ≤ 3 ∧ (κ.bag = 0 → κ.k - (κ.ty + 1) / 2 = 0) ∧ (κ.bag ≤ 2 → κ.k - (κ.ty + 1) / 2 ≤ 1) -/ omega

theorem Ok.pair (h : κ.Ok) (n : κ.bag ≠ 0) (l : κ.bag ≤ 2) : κ.k = 2 ∧ (κ.ty = 1 ∨ κ.ty = 2 ∨ κ.ty = 3) := by unfold Ok at h; /-> h : κ.bag = 0 ∧ κ.ty = 0 ∧ κ.k = 0 ∨ κ.Proper ∧ (κ.k = 2 ∧ (κ.bag = 1 ∨ κ.bag = 2 ∧ κ.ty = 2) ∨ κ.bag = 3 ∧ κ.ty = 1 ∨ κ.bag = 4 ∨ κ.bag = 5) -/ omega

theorem Has.ten_n {a} (H : κ.Has a) (s) : (ten (κ.id s)).n = κ.k := by unfold id; /-> ⊢ (ten (if κ.bag = 3 then leftId κ.k s else shapeId κ.k s)).n = κ.k -/ split <;> simp [id_mod (H.2.1 ▸ legs_lt _)]

variable [Fact Tab.Checks]

theorem Holds.count (h : κ.Holds e) : (κ.links e a n).length ≤ (κ.ty + 1) / 2 ∧ (κ.ids e).length ≤ 1 ∧ ∀ x ∈ κ.ids e, x < 2 ^ 32 := by
  refine ⟨by have := h.1; unfold links Ok at *; split_ifs <;> dsimp <;> omega, ?_⟩
  --> ⊢ (κ.ids e).length ≤ 1 ∧ ∀ x ∈ κ.ids e, x < 2 ^ 32
  unfold ids; split; swap; /-> h✝ : ¬2 < κ.bag  ⊢ [].length ≤ 1 ∧ ∀ x ∈ [], x < 2 ^ 32 -/ simp
  --> h✝ : 2 < κ.bag
  --> ⊢ [κ.id (sorted (e / 2 / 64))].length ≤ 1 ∧ ∀ x ∈ [κ.id (sorted (e / 2 / 64))], x < 2 ^ 32
  have H := h.has (by omega); have := H.1.trans nShapes_lt; have := H.le
  --> H : κ.Has (e / 2);  this✝ : sorted (e / 2 / 64) < 2 ^ 23;  this : κ.k ≤ 10
  simp [id, leftId, shapeId]; /-> ⊢ (if κ.bag = 3 then 64 * sorted (e / 2 / 64) + (16 + κ.k) else 64 * sorted (e / 2 / 64) + κ.k) < 4294967296 -/ split <;> omega

theorem Holds.small (h : κ.Holds e) (l : j < κ.len) : let v := (κ.digit e · j); (v 0 ≤ 21 ∧ v 1 ≤ 21 ∧ 0 < v 1) ∧ v 2 + κ.len ≤ j + κ.k := by
  by_cases b : κ.bag ≤ 2 <;> simp only [digit, b, Nat.reduceEqDiff, ↓reduceIte, coord, Prod.fst_add, Prod.snd_add]
  --> b : κ.bag ≤ 2
  --> ⊢ (pairAt (e / 128) 0 ≤ 21 ∧ pairAt (e / 128) 1 ≤ 21 ∧ 0 < pairAt (e / 128) 1) ∧ 0 + κ.len ≤ j + κ.k
  · have := (h.pair (l.ne_bot <| h.1.le.2.2.2.1 ·) b).1; unfold IsPair len at *; /-> l : j < κ.k - (κ.ty + 1) / 2;  this : pairAt (e / 128) 0 ≤ 21 ∧ pairAt (e / 128) 1 ≤ 21 ∧ 0 < pairAt (e / 128) 1 ∧ pairSite (e / 128) ≠ 363 ∧ (pairSite (e / 128) = 362 ↔ κ.ty = 3)  ⊢ … ∧ 0 + (κ.k - (κ.ty + 1) / 2) ≤ j + κ.k -/ omega
  --> b : ¬κ.bag ≤ 2
  --> ⊢ ((↑(κ.ty / 2) + ((placed κ.ty e).off (κ.opens (e / 2) j)).1 + (10 + ↑0)).toNat ≤ 21 ∧ (0 + ((placed κ.ty e).off (κ.opens (e / 2) j)).2 + (10 + ↑1)).toNat ≤ 21 ∧ 0 < (0 + ((placed κ.ty e).off (κ.opens (e / 2) j)).2 + (10 + ↑1)).toNat) ∧ κ.opens (e / 2) j + κ.len ≤ j + κ.k
  · have H := h.has b; have o := H.opens_lt l
    --> H : κ.Has (e / 2);  o : κ.opens (e / 2) j + κ.len ≤ j + κ.k ∧ κ.opens (e / 2) j < κ.k
    have s : Short ((placed κ.ty e).off _) := (H.ok _).short (H.lt o.2)
    --> s : Short ((placed κ.ty e).off (κ.opens (e / 2) j))
    have := h.1.le.2.2.1; unfold Short at s; /-> s : -10 ≤ ….1 ∧ ((placed κ.ty e).off (κ.opens (e / 2) j)).1 ≤ 10 ∧ -10 ≤ ((placed κ.ty e).off (κ.opens (e / 2) j)).2 ∧ ((placed κ.ty e).off (κ.opens (e / 2) j)).2 ≤ 10;  this : κ.ty ≤ 3 -/ omega

variable [World]

def opened (κ : Kind) (e : ℕ) : Ends Pt := (Multiset.range κ.len).map fun j => let l := κ.opens (e / 2) j; ((placed κ.ty e).site (tip (κ.ty / 2)) l, l)

theorem Holds.ends (h : κ.Holds e) (b : ¬κ.bag ≤ 2) : κ.ends e a = shiftLegs a (κ.opened e) := by
  refine .trans (Multiset.map_congr rfl fun j l => ?_) (Multiset.map_map ..).symm
  --> j : ℕ;  l : j ∈ Multiset.range κ.len
  --> ⊢ (pt (centred (κ.digit e 0 j + 256 * κ.digit e 1 j)), a + κ.digit e 2 j) = ((fun e => (e.1, a + e.2)) ∘ fun j => have l := κ.opens (e / 2) j; ((placed κ.ty e).site (tip (κ.ty / 2)) l, l)) j
  have H := h.has b
  --> H : κ.Has (e / 2)
  have s : Short ((placed κ.ty e).off _) := (H.ok _).short (H.lt (H.opens_lt (List.mem_range.1 l)).2)
  --> s : Short ((placed κ.ty e).off (κ.opens (e / 2) j))
  have t : κ.ty / 2 ≤ 1 := Nat.div_le_div_right h.1.le.2.2.1
  dsimp only [digit, coord, Cluster.site, Short, Prod.fst_add, Prod.snd_add, Function.comp] at s ⊢
  --> s : -10 ≤ ….1 ∧ ((placed κ.ty e).off (κ.opens (e / 2) j)).1 ≤ 10 ∧ -10 ≤ ((placed κ.ty e).off (κ.opens (e / 2) j)).2 ∧ ((placed κ.ty e).off (κ.opens (e / 2) j)).2 ≤ 10
  --> ⊢ (long)
  generalize κ.ty / 2 = τ at *
  --> τ : ℕ;  t : τ ≤ 1  ⊢ (long)
  simp only [Nat.reduceEqDiff, ↓reduceIte, b]
  --> ⊢ (pt (centred ((↑τ + ((placed κ.ty e).off (κ.opens (e / 2) j)).1 + (10 + ↑0)).toNat + 256 * (0 + ((placed κ.ty e).off (κ.opens (e / 2) j)).2 + (10 + ↑1)).toNat)), a + κ.opens (e / 2) j) = (tip τ + wrap ((placed κ.ty e).off (κ.opens (e / 2) j)), a + κ.opens (e / 2) j)
  rw [pt_centred (by omega), tip_eq t, add_assoc (tip 0), ← map_add]
  --> ⊢ (tip 0 + wrap (↑… - 10, ↑… - 11), a + κ.opens (e / 2) j) = (tip 0 + wrap ((↑τ, 0) + (placed κ.ty e).off (κ.opens (e / 2) j)), a + κ.opens (e / 2) j)
  exact congrArg (_ + wrap ·, _) (by ext <;> dsimp <;> omega)

theorem Has.partner (H : κ.Has (e / 2)) (t : κ.ty = 3) : (placed 3 e).site (tip 1) (Term.beside (e / 2)) = tip 0 := by
  have l := H.2.2.2.1.2 t
  --> l : Term.beside (e / 2) < κ.k
  rw [placed, H.site l, (H.site_eq l).2 rfl, (flipBy_tip (by simp) e).2]

theorem Has.split (H : κ.Has (e / 2)) : let a := e / 2; legsAt κ.k ((placed κ.ty e).site (tip (κ.ty / 2))) =
    (tip (κ.ty / 2), a / 4 % 16) ::ₘ if κ.ty = 3 then (tip 0, Term.beside a) ::ₘ κ.opened e else κ.opened e := by
  have ⟨p, q⟩ := H.unhole; have := H.2.2.1
  --> p : ∀ (l : ℕ), hole (e / 2 / 4 % 16) l = Term.beside (e / 2) ↔ l = Term.unhole (e / 2 / 4 % 16) (Term.beside (e / 2))
  --> q : if κ.ty = 3 then Term.unhole (e / 2 / 4 % 16) (Term.beside (e / 2)) ≤ κ.len ∧ κ.k = κ.len + 2 else κ.k = κ.len + 1
  --> this : e / 2 / 4 % 16 < κ.k
  dsimp only; split_ifs at q ⊢ with t <;> rw [legsAt, ← Nat.sub_add_cancel this.pos, range_hole (Nat.le_sub_one_of_lt this), Multiset.map_cons] <;>
    refine congrArg₂ _ (Prod.ext (Cluster.site_leg ..) rfl) ?_
  --> t : κ.ty = 3;  q : Term.unhole (e / 2 / 4 % 16) (Term.beside (e / 2)) ≤ κ.len ∧ κ.k = κ.len + 2
  --> ⊢ Multiset.map (fun i => ((placed κ.ty e).site (tip (κ.ty / 2)) i, i)) (Multiset.map (hole (e / 2 / 4 % 16)) (Multiset.range (κ.k - 1))) = (tip 0, Term.beside (e / 2)) ::ₘ κ.opened e
  · rw [q.2, Nat.succ_sub_one, range_hole q.1]; /-> ⊢ Multiset.map … (Multiset.map (hole (e / 2 / 4 % 16)) (Term.unhole (e / 2 / 4 % 16) (Term.beside (e / 2)) ::ₘ Multiset.map (hole (Term.unhole (e / 2 / 4 % 16) (Term.beside (e / 2)))) (Multiset.range κ.len))) = … -/ simp [opened, opens, (p _).2, t, H.partner t]
  --> t : ¬κ.ty = 3;  q : κ.k = κ.len + 1
  --> ⊢ Multiset.map (fun i => ((placed κ.ty e).site (tip (κ.ty / 2)) i, i)) (Multiset.map (hole (e / 2 / 4 % 16)) (Multiset.range (κ.k - 1))) = κ.opened e
  · simp [opened, opens, q, t]

theorem Has.sites (H : κ.Has (e / 2)) :
    Distinct (κ.opened e) ∧ sites (κ.opened e) = (placed κ.ty e).supp (tip (κ.ty / 2)) \ {tip 0, tip 1} := by
  have d := H.split ▸ (distinct_legsAt ..).2 fun _ l _ r => ((H.ok _).site_inj (H.lt l) (H.lt r)).1
  --> d : Distinct ((tip (κ.ty / 2), e / 2 / 4 % 16) ::ₘ if κ.ty = 3 then (tip 0, Term.beside (e / 2)) ::ₘ κ.opened e else κ.opened e)
  have m := (flipBy κ.ty e).injective.mem_finset_image.trans H.mem_supp
  --> m : (flipBy κ.ty e) (tip 1) ∈ image (⇑(flipBy κ.ty e)) ((turned 0 (e / 2)).supp (tip 0)) ↔ κ.ty = 3
  rw [← H.supp, (flipBy_tip H.2.2.2.2 e).2, ← placed] at m
  --> m : tip (1 - κ.ty / 2) ∈ (placed κ.ty e).supp (tip (κ.ty / 2)) ↔ κ.ty = 3
  rw [Cluster.supp, ← sites_legsAt, show legs (placed κ.ty e).s = _ from H.2.1, H.split] at m ⊢
  --> m : tip (1 - κ.ty / 2) ∈ MC.sites ((tip (κ.ty / 2), e / 2 / 4 % 16) ::ₘ if κ.ty = 3 then (tip 0, Term.beside (e / 2)) ::ₘ κ.opened e else κ.opened e) ↔ κ.ty = 3
  --> ⊢ Distinct (κ.opened e) ∧ MC.sites (κ.opened e) = MC.sites ((tip (κ.ty / 2), e / 2 / 4 % 16) ::ₘ if κ.ty = 3 then (tip 0, Term.beside (e / 2)) ::ₘ κ.opened e else κ.opened e) \ {tip 0, tip 1}
  obtain t | t | t := H.2.2.2.2 <;> simp [t, tip_ne, tip_ne.symm] at d m <;> simp [t, d, m, sdiff_insert, sdiff_singleton_eq_erase, tip_ne.symm]

theorem Holds.sites (h : κ.Holds e) : Distinct (κ.ends e a) ∧ sites (κ.ends e a) = κ.supp e \ {tip 0, tip 1} := by
  unfold supp; split_ifs with b c
  --> b : κ.bag = 0  ⊢ Distinct (κ.ends e a) ∧ MC.sites (κ.ends e a) = ∅ \ {tip 0, tip 1}
  · simp [Kind.ends, h.1.le, b]
  --> b : ¬κ.bag = 0;  c : κ.bag ≤ 2
  --> ⊢ Distinct (κ.ends e a) ∧ MC.sites (κ.ends e a) = {tip (κ.ty / 2), pairPt (pairSite (e / 128))} \ {tip 0, tip 1}
  · have p := (h.pair b c).1.pt
    --> p : have p := pairPt (pairSite (e / 128)); pt (centred (pairAt (e / 128) 0 + 256 * pairAt (e / 128) 1)) = p ∧ p ≠ tip 1 ∧ (p = tip 0 ↔ κ.ty = 3)
    obtain ⟨k, t | t | t⟩ := h.1.pair b c <;> simp [t] at p <;> simp [Kind.ends, digit, len, k, t, c, p, Distinct, MC.sites, insert_sdiff_of_mem, eq_comm (b := _ \ _)]
  --> b : ¬κ.bag = 0;  c : ¬κ.bag ≤ 2
  --> ⊢ Distinct (κ.ends e a) ∧ MC.sites (κ.ends e a) = (placed κ.ty e).supp (tip (κ.ty / 2)) \ {tip 0, tip 1}
  · simpa [h.ends a c, shiftLegs, Distinct, MC.sites] using (h.has c).sites

theorem Holds.tips (h : κ.Holds e) (b : ¬κ.bag ≤ 2) : tip (κ.ty / 2) ∈ κ.supp e ∧ (tip (1 - κ.ty / 2) ∈ κ.supp e ↔ κ.ty = 3) := by
  have H := h.has b
  --> H : κ.Has (e / 2)
  rw [supp, if_neg (by omega), if_neg b]
  --> ⊢ tip (κ.ty / 2) ∈ (placed κ.ty e).supp (tip (κ.ty / 2)) ∧ (tip (1 - κ.ty / 2) ∈ (placed κ.ty e).supp (tip (κ.ty / 2)) ↔ κ.ty = 3)
  refine ⟨mem_image.2 ⟨_, mem_range.2 (H.lt H.2.2.1), Cluster.site_leg ..⟩, ?_⟩
  --> ⊢ tip (1 - κ.ty / 2) ∈ (placed κ.ty e).supp (tip (κ.ty / 2)) ↔ κ.ty = 3
  rw [placed, H.supp, ← (flipBy_tip H.2.2.2.2 e).2, (flipBy ..).injective.mem_finset_image, H.mem_supp]

theorem Holds.plug (h : κ.Holds e) : Plug a ((κ.ty + 1) / 2) n ((κ.ids e).map ten).prod (κ.links e a n) (κ.ends e (if κ.bag ≤ 2 then a else n))
    fun c => piece (tip 0) (tip 1) κ.ty (κ.unit e) (c a) (c (a + 1)) := by
  simp only [ids, links, unit, piece_apply]
  by_cases b : κ.bag = 0
  --> b : κ.bag = 0  ⊢ (long)
  · have := h.1.resolve_right (by omega)
    --> this : κ.bag = 0 ∧ κ.ty = 0 ∧ κ.k = 0  ⊢ (long)
    simp [this, Kind.ends, len]; /-> ⊢ Plug a 0 n 1 0 0 fun c => 1 -/ exact plug_one rfl (by simp [zl])
  --> b : ¬κ.bag = 0  ⊢ (long)
  by_cases c : κ.bag ≤ 2
  --> c : κ.bag ≤ 2  ⊢ (long)
  · have p := (h.pair b c).1.pt
    --> p : have p := pairPt (pairSite (e / 128)); pt (centred (pairAt (e / 128) 0 + 256 * pairAt (e / 128) 1)) = p ∧ p ≠ tip 1 ∧ (p = tip 0 ↔ κ.ty = 3)
    --> ⊢ (long)
    obtain ⟨k, t | t | t⟩ := h.1.pair b c <;> simp [t] at p <;> simp [Kind.ends, digit, len, k, t, b, c, c.not_gt, p] <;>
      exact plug_one (by simp [wires]) (by simp [zl, zs, D_dot, p, tip_ne, D_z])
  --> c : ¬κ.bag ≤ 2  ⊢ (long)
  have H := h.has c
  --> H : κ.Has (e / 2)  ⊢ (long)
  have s := (congrArg (legsAt · _) (H.ten_n (sorted (e / 2 / 64)))).trans H.split
  --> s : legsAt (ten (κ.id (sorted (e / 2 / 64)))).n ((placed κ.ty e).site (tip (κ.ty / 2))) = (tip (κ.ty / 2), e / 2 / 4 % 16) ::ₘ if κ.ty = 3 then (tip 0, beside (e / 2)) ::ₘ κ.opened e else κ.opened e
  --> ⊢ (long)
  obtain t | t | t := H.2.2.2.2 <;> rw [t] at s <;> simp [t, b, c, not_le.1 c, h.ends _ c]
  --> s : legsAt … ((placed 1 e).site (tip (1 / 2))) = (tip (1 / 2), e / 2 / 4 % 16) ::ₘ if 1 = 3 then … else κ.opened e
  --> t : κ.ty = 1
  --> ⊢ Plug a 1 n (ten (κ.id (sorted (e / 2 / 64)))) {(a, n + e / 2 / 4 % 16)} (shiftLegs n (κ.opened e)) fun c => (D (tip 0) (c a)) ((ten (κ.id (placed 1 e).s)).place ((placed 1 e).site (tip 0)))
  iterate 2 exact plug_place (local_ten _) s (by simp [H.sites])
  --> s : legsAt … ((placed 3 e).site (tip (3 / 2))) = (tip (3 / 2), e / 2 / 4 % 16) ::ₘ if 3 = 3 then … else κ.opened e
  --> t : κ.ty = 3
  --> ⊢ Plug a 2 n (ten (κ.id (sorted (e / 2 / 64)))) (↑[(a, n + e / 2 / 4 % 16), (a + 1, n + beside (e / 2))]) (shiftLegs n (κ.opened e)) fun c => (D (tip 0) (c (a + 1))) ((D (tip 1) (c a)) ((ten (κ.id (placed 3 e).s)).place ((placed 3 e).site (tip 1))))
  exact plug_place₂ (local_ten _) s (by simp [H.sites]) (by simp [H.sites, tip_ne.symm])

theorem Holds.on (h : κ.Holds e) : κ.unit e ∈ On (κ.supp e) ∧ #(κ.supp e) = κ.k := by
  by_cases b : κ.bag = 0
  --> b : κ.bag = 0
  · simp [unit, supp, on_one, h.1.resolve_right (by omega)]
  --> b : ¬κ.bag = 0
  simp only [unit, supp, if_neg b]; split_ifs with c
  --> c : κ.bag ≤ 2
  --> ⊢ dot (tip (κ.ty / 2)) (pairPt (pairSite (e / 128))) ∈ On {tip (κ.ty / 2), pairPt (pairSite (e / 128))} ∧ #{tip (κ.ty / 2), pairPt (pairSite (e / 128))} = κ.k
  · have p := (h.pair b c).1.pt
    --> p : have p := pairPt (pairSite (e / 128)); pt (centred (pairAt (e / 128) 0 + 256 * pairAt (e / 128) 1)) = p ∧ p ≠ tip 1 ∧ (p = tip 0 ↔ κ.ty = 3)
    refine ⟨on_dot _ _, (card_pair (.symm ?_)).trans (h.1.pair b c).1.symm⟩
    --> ⊢ pairPt (pairSite (e / 128)) ≠ tip (κ.ty / 2)
    obtain ⟨-, t | t | t⟩ := h.1.pair b c <;> simp [t, p]
  --> c : ¬κ.bag ≤ 2
  --> ⊢ (ten (κ.id (placed κ.ty e).s)).place ((placed κ.ty e).site (tip (κ.ty / 2))) ∈ On ((placed κ.ty e).supp (tip (κ.ty / 2))) ∧ #((placed κ.ty e).supp (tip (κ.ty / 2))) = κ.k
  have H := h.has c
  --> H : κ.Has (e / 2)
  refine ⟨?_, ((H.ok _).card _).trans H.2.1⟩
  --> ⊢ (ten (κ.id (placed κ.ty e).s)).place ((placed κ.ty e).site (tip (κ.ty / 2))) ∈ On ((placed κ.ty e).supp (tip (κ.ty / 2)))
  rw [Cluster.supp, show legs (placed κ.ty e).s = _ from H.2.1]
  --> ⊢ … ∈ On (image ((placed κ.ty e).site (tip (κ.ty / 2))) (range κ.k))
  exact H.ten_n (placed κ.ty e).s ▸ on_place _ _

theorem Holds.bound (h : κ.Holds e) (x y) : Bound ((κ.ty + 1) / 2) (fun c => piece x y κ.ty (κ.unit e) (c 0) (c 1)) (κ.gain / 3) := by
  by_cases b : κ.bag = 0
  --> b : κ.bag = 0
  · simpa [unit, gain, piece_apply, h.1.resolve_right (by omega)] using bound_one
  --> b : ¬κ.bag = 0
  push_cast [gain, show κ.bag = 1 ∨ κ.bag = 2 ↔ κ.bag ≤ 2 by omega]
  --> ⊢ Bound ((κ.ty + 1) / 2) … (((if κ.ty % 3 = 0 then 3 else 1) * if κ.bag ≤ 2 then 3 else 1) / 3)
  refine bound_piece h.on.1 ?_ ?_ (h.1.resolve_left (b ·.1)).1.2 <;> simp only [unit, if_neg b] <;> split
  --> h✝ : κ.bag ≤ 2  ⊢ dot (tip (κ.ty / 2)) (pairPt (pairSite (e / 128))) ∈ Singlet
  · simpa using singlet_dot_mul (V := Pt) singlet_one _ _
  --> h✝ : ¬κ.bag ≤ 2
  --> ⊢ (ten (κ.id (placed κ.ty e).s)).place ((placed κ.ty e).site (tip (κ.ty / 2))) ∈ Singlet
  · exact singlet_ten _ _
  --> h✝ : κ.bag ≤ 2  ⊢ ‖dot (tip (κ.ty / 2)) (pairPt (pairSite (e / 128)))‖ ^ 2 ≤ 3
  · exact (norm_sq_sum_z_mul ..).trans (by simp [norm_sq_eq, z])
  --> h✝ : ¬κ.bag ≤ 2
  --> ⊢ ‖(ten (κ.id (placed κ.ty e).s)).place ((placed κ.ty e).site (tip (κ.ty / 2)))‖ ^ 2 ≤ 1
  · simp only [id, ← (h.has ‹_›).2.1]; /-> ⊢ ‖(ten (if κ.bag = 3 then leftId (legs (sorted (e / 2 / 64))) (placed κ.ty e).s else shapeId (legs (sorted (e / 2 / 64))) (placed κ.ty e).s)).place …‖ ^ 2 ≤ 1 -/ split <;> simp [placed, norm_ten]

end Kind
end
end MC.Term
end

section -- Term.State
/-! The state of a term, and its test, are right. -/

namespace MC.Term
open Dimer Dimer.CC Ex Finset
noncomputable section

theorem lane_siteWord {x y l} (h : l < 4) : lane 16 (siteWord x y) l = centred (lane 5 x l + 256 * lane 5 y l) := by
  simp [siteWord, widen_eq, splat, mul_comm 256, ofLanes_mul, ofLanes_add]
  --> ⊢ lane 16 (ofLanes 16 4 fun l => lane 5 x l + lane 5 y l * 256 + centred 0) l = centred (lane 5 x l + lane 5 y l * 256)
  rw [lane_ofLanes, if_pos h]; /-> ⊢ lane 5 x l + lane 5 y l * 256 + centred 0 = centred (lane 5 x l + lane 5 y l * 256) -/ simp [centred]
  --> ⊢ ∀ l < 4, lane 5 x l + lane 5 y l * 256 + centred 0 < 2 ^ 16
  have := lane_lt 5; unfold centred; /-> this : ∀ (w l : ℕ), lane 5 w l < 2 ^ 5  ⊢ ∀ l < 4, lane 5 x l + lane 5 y l * 256 + (0 + 257 * (MM / 2 - 11)) < 2 ^ 16 -/ grind [MM_cases]

theorem lane_legWord {w q l} (h : l < 8) (r : q < 200) : lane 8 (legWord w q) l = (lane 5 w l + (q + l)) % 128 := by
  have : widen 8 w + widen 8 (w / 2 ^ (5 * 4)) * 2 ^ 32 = ofLanes 8 8 (lane 5 w) := by
    simp only [widen_eq (.inl rfl), ofLanes_succ, ofLanes_zero, lane_div]; ring
  rw [legWord, this, (Lanes.self 8 8 _).field le_rfl 0 7 (by decide) l h, splat, ofLanes_mul, show lanes 8 = 8 from rfl, ofLanes_add, ofLanes_add]
  --> ⊢ (fun l => lane 8 (ofLanes 8 8 fun l => lane 5 w l + id l + 1 * (q % 256)) l / 2 ^ 0 % 2 ^ 7) l = (lane 5 w l + (q + l)) % 128
  dsimp only [id]; rw [lane_ofLanes fun l _ => by have := lane_lt 5 w l; omega, if_pos h]; /-> ⊢ (lane 5 w l + l + 1 * (q % 256)) / 2 ^ 0 % 2 ^ 7 = (lane 5 w l + (q + l)) % 128 -/ omega

theorem lane_ofDigits {L : List ℕ} (h : ∀ x ∈ L, x < 2 ^ (16 * 1)) (i) : lane 16 (Nat.ofDigits 65536 L) i = L.getD i 0 := by
  induction L generalizing i with
  --> h : ∀ x ∈ [], x < 2 ^ (16 * 1)  ⊢ lane 16 (Nat.ofDigits 65536 []) i = [].getD i 0
  | nil => simp
  | cons a L ih =>
    --> a : ℕ;  ih : (∀ x ∈ L, x < 2 ^ (16 * 1)) → ∀ (i : ℕ), lane 16 (Nat.ofDigits 65536 L) i = L.getD i 0
    --> h : ∀ x ∈ a :: L, x < 2 ^ (16 * 1)  ⊢ lane 16 (Nat.ofDigits 65536 (a :: L)) i = (a :: L).getD i 0
    rw [List.forall_mem_cons] at h; rw [Nat.ofDigits_cons, mul_comm]
    --> h : a < 2 ^ (16 * 1) ∧ ∀ x ∈ L, x < 2 ^ (16 * 1)
    --> ⊢ lane 16 (a + Nat.ofDigits 65536 L * 65536) i = (a :: L).getD i 0
    exact (lane_concat h.1).trans (by cases i; /-> ⊢ (if 0 < 1 then lane 16 a 0 else lane 16 (Nat.ofDigits 65536 L) (0 - 1)) = (a :: L).getD 0 0 -/ exacts [lane_zero.trans (Nat.mod_eq_of_lt h.1), ih h.2 _])

theorem find_near [World] [Fact Tab.Checks] {k} {c : ℕ → ℕ} {p : ℕ → Pt} (hk : IsSize k) (hc : ∀ i < k, c i < 65536)
    (h : ∀ j < k, ∀ d, Short d → (p 0 + wrap d = p j ↔ d = pl (c j) - pl (c 0))) : let X := (range k).image p; let C := (find k c).cluster k c
    if (find k c).s < nShapes then C.Ok ∧ C.supp (p 0) = X else #X = k → ¬InTab X := by
  intro X C
  --> X : Finset Pt;  C : Cluster
  --> ⊢ if (find k c).s < nShapes then C.Ok ∧ C.supp (p 0) = X else #X = k → ¬InTab X
  have {C : Cluster} (ok : C.Ok) : C.supp (p 0) = X ↔ C.offs = (range k).image fun i => pl (c i) - pl (c 0) :=
    Tab.image_eq_congr fun i l j r => h j (mem_range.1 r) _ (ok.short (mem_range.1 l))
  split_ifs with l
  --> l : (find k c).s < nShapes  ⊢ C.Ok ∧ C.supp (p 0) = X
  · have ⟨a, b⟩ := find_cluster hk hc l; /-> a : ((find k c).cluster k c).Ok;  b : ((find k c).cluster k c).offs = image (fun i => pl (c i) - pl (c 0)) (range k) -/ exact ⟨a, (this a).2 b⟩
  --> l : ¬(find k c).s < nShapes  ⊢ #X = k → ¬InTab X
  intro n t
  --> n : #X = k;  t : InTab X  ⊢ False
  obtain ⟨C, ok, e⟩ := inTab_iff.1 ⟨t, mem_image_of_mem _ (mem_range.2 (by omega : 0 < k))⟩
  --> ok : C.Ok;  e : C.supp (p 0) = X
  exact l ((ok.find (by rw [← n, ← e, ok.card]) hc ((this ok).1 e)).trans_lt ok.1)

theorem Class.lookup_eq {c : Class} (k : IsSize c.size) (x y) : (⟨c.lookup x y, Tab.probe c.size (c.lookup x y / 8)⟩ : Hit) = find c.size (c.flat x y).get := by
  suffices c.lookup x y = Tab.key c.size (c.flat x y).get by rw [this, find]
  have e (f) : Tab.keyOf c.size f = Tab.key c.size f := by have := Tab.key_eq (c := f) k; unfold Tab.keyOf; /-> this : Tab.key c.size f / 8 = Tab.encode (Tab.sort (Tab.lines (Tab.frame c.size f) f c.size)) ∧ Tab.key c.size f % 8 = Tab.frame c.size f  ⊢ 8 * Tab.encode (Tab.sort (Tab.lines (Tab.frame c.size f) f c.size)) + Tab.frame c.size f = Tab.key c.size f -/ omega
  simp only [lookup, Tab.keyAny, bySize_eq k, Tab.keyWords, e]; generalize c.flat x y = v
  --> v : Vec 16 3
  --> ⊢ (Tab.key c.size fun i => (if i / 4 = 0 then v.word 0 else if i / 4 = 1 then v.word 1 else v.word 2) / 65536 ^ (i % 4) % 65536) = Tab.key c.size v.get
  exact Tab.key_ext fun i l => have : i < 10 := (by omega); by interval_cases i <;> rfl

namespace Tuple
variable (t : Tuple) (n : ℕ)

/-- End `j`, if there are only so many factors. -/
def digit (h j : ℕ) : ℕ → ℕ
  | 0 => lane 5 (t.outs h) j
  | n + 1 => if j < t.pos n then digit h j n else lane 5 (t.ends n h) (j - t.pos n)

def links : List (ℕ × ℕ) := (List.range n).flatMap fun i => (t.kind i).links (t.e i) (t.port i) (t.off i)

def ids : List ℕ := (List.range n).flatMap fun i => (t.kind i).ids (t.e i)

def spot (j : ℕ) : ℕ := centred (t.digit 0 j n + 256 * t.digit 1 j n)

def ket [World] : Ends Pt := (Multiset.range (t.pos n)).map fun j => (pt (t.spot n j), (t.digit 2 j n + (t.bias + j)) % 128)

theorem ends_succ : t.links (n + 1) = t.links n ++ (t.kind n).links (t.e n) (t.port n) (t.off n) ∧ t.ids (n + 1) = t.ids n ++ (t.kind n).ids (t.e n) := by
  simp [links, ids, List.range_succ]

theorem bias_le : 104 ≤ t.bias ∧ t.bias ≤ 112 := by unfold Class.bias; /-> ⊢ (104 ≤ if t.bag 3 = 1 then 104 else 112) ∧ (if t.bag 3 = 1 then 104 else 112) ≤ 112 -/ split <;> decide

variable {t n} {h i j p : ℕ}

theorem digit_eq (r : j < t.pos i) (l : i ≤ n) (m : n ≤ 4) : j < t.pos n ∧ ∀ h, t.digit h j n = t.digit h j i := by
  induction n, l using Nat.le_induction with
  --> m : i ≤ 4  ⊢ j < t.pos i ∧ ∀ (h : ℕ), t.digit h j i = t.digit h j i
  | base => simpa
  --> ih : n ≤ 4 → j < t.pos n ∧ ∀ (h : ℕ), t.digit h j n = t.digit h j i;  m : n + 1 ≤ 4
  --> ⊢ j < t.pos (n + 1) ∧ ∀ (h : ℕ), t.digit h j (n + 1) = t.digit h j i
  | succ n _ ih => have := ih (by omega); simp [digit, t.next m, this]; /-> this : j < t.pos n ∧ ∀ (h : ℕ), t.digit h j n = t.digit h j i  ⊢ j < t.pos n + (t.kind n).len -/ omega

variable [Fact Tab.Checks]

namespace Good

theorem count (g : t.Good) (l : n ≤ 4) : (t.pos n ≤ 2 + 9 * n ∧ t.off n ≤ 6 + 10 * n ∧ port t.f n ≤ 2 + 2 * n ∧
    port t.f 0 + (t.links n).length ≤ port t.f n ∧ (t.ids n).length ≤ n) ∧ ∀ x ∈ t.ids n, x < 2 ^ 32 := by
  induction n with
  --> l : 0 ≤ 4
  --> ⊢ (t.pos 0 ≤ 2 + 9 * 0 ∧ t.off 0 ≤ 6 + 10 * 0 ∧ port t.f 0 ≤ 2 + 2 * 0 ∧ port t.f 0 + (t.links 0).length ≤ port t.f 0 ∧ (t.ids 0).length ≤ 0) ∧ ∀ x ∈ t.ids 0, x < 2 ^ 32
  | zero => have := g.1.port; simp [t.start, links, ids] at this ⊢; /-> this : port t.f 0 ≤ 2 ∧ port t.f 4 ≤ port t.f 0 + 4 ∧ (port t.f 4 = 2 ∨ port t.f 4 = 4 ∨ port t.f 4 = 6)  ⊢ port t.f 0 ≤ 2 ∧ port t.f 4 ≤ 6 ∧ port t.f 0 ≤ 2 -/ omega
  | succ n ih =>
    --> ih : n ≤ 4 → (t.pos n ≤ 2 + 9 * n ∧ t.off n ≤ 6 + 10 * n ∧ port t.f n ≤ 2 + 2 * n ∧ port t.f 0 + (t.links n).length ≤ port t.f n ∧ (t.ids n).length ≤ n) ∧ ∀ x ∈ t.ids n, x < 2 ^ 32
    --> l : n + 1 ≤ 4
    --> ⊢ (t.pos (n + 1) ≤ 2 + 9 * (n + 1) ∧ t.off (n + 1) ≤ 6 + 10 * (n + 1) ∧ port t.f (n + 1) ≤ 2 + 2 * (n + 1) ∧ port t.f 0 + (t.links (n + 1)).length ≤ port t.f (n + 1) ∧ (t.ids (n + 1)).length ≤ n + 1) ∧ ∀ x ∈ t.ids (n + 1), x < 2 ^ 32
    have ⟨a, b⟩ := ih (by omega); have ⟨c, d, e⟩ := (g.2 n l).count (t.port n) (t.off n); have := (g.2 n l).1.le
    --> a : t.pos n ≤ 2 + 9 * n ∧ t.off n ≤ 6 + 10 * n ∧ port t.f n ≤ 2 + 2 * n ∧ port t.f 0 + (t.links n).length ≤ port t.f n ∧ (t.ids n).length ≤ n
    --> b : ∀ x ∈ t.ids n, x < 2 ^ 32
    --> c : ((t.kind n).links (t.e n) (t.port n) (t.off n)).length ≤ ((t.kind n).ty + 1) / 2
    --> d : ((t.kind n).ids (t.e n)).length ≤ 1;  e : ∀ x ∈ (t.kind n).ids (t.e n), x < 2 ^ 32
    --> this : (t.kind n).len ≤ 9 ∧ (t.kind n).k ≤ 10 ∧ (t.kind n).ty ≤ 3 ∧ ((t.kind n).bag = 0 → (t.kind n).len = 0) ∧ ((t.kind n).bag ≤ 2 → (t.kind n).len ≤ 1)
    simp only [ends_succ, t.next l, port_succ _ l, List.length_append, List.forall_mem_append, t.ty_eq l]
    exact ⟨by split <;> omega, b, e⟩

theorem rep_ids (g : t.Good) (h : vertexId (t.port 4) t.vertex < 2 ^ 32) : t.net.ids.Rep (vertexId (t.port 4) t.vertex :: t.ids 4) := by
  have s (i) (l : i < 4) {v : Vec 32 3} {L} (r : v.Rep L) :
      (if 2 < t.bag i then v.cons ((t.kind i).id (record (t.e i / 128) 2)) else v).Rep ((t.kind i).ids (t.e i) ++ L) := by
    have := ((g.2 i l).count 0 0).2.2
    --> this : ∀ x ∈ (t.kind i).ids (t.e i), x < 2 ^ 32
    by_cases b : 2 < t.bag i <;> simp [Kind.ids, show (t.kind i).bag = t.bag i from rfl, b, r, record, Nat.div_div_eq_div_mul] at this ⊢
    --> b : 2 < t.bag i;  this : (t.kind i).id (sorted (t.e i / 128)) < 4294967296
    --> ⊢ (v.cons ((t.kind i).id (sorted (t.e i / 128)))).Rep ((t.kind i).id (sorted (t.e i / 128)) :: L)
    exact r.cons this
  have r : Vec.Rep _ (t.ids 4) := s 0 (by decide) (s 1 (by decide) (s 2 (by decide) (s 3 (by decide) .nil)))
  exact (r.cons h).resize (.inr (Nat.succ_le_succ (r.len.trans_le (g.count le_rfl).1.2.2.2.2.step)))

theorem rep_links (g : t.Good) (h : ∀ l ∈ t.links 4, l.1 < 256 ∧ l.2 < 256) (n : (t.off 4 - t.size) / 2 = (t.links 4).length) :
    t.net.links.Rep ((t.links 4).map fun l => l.1 + 256 * l.2) := by
  let W (L : List (ℕ × ℕ)) := Nat.ofDigits 65536 (L.map fun l => l.1 + 256 * l.2)
  have s (i) (l : i < 4) {w L} (r : w = W L) : t.link i (t.e i) w = W ((t.kind i).links (t.e i) (t.port i) (t.off i) ++ L) := by
    have (b : 2 < t.bag i) (c : t.ty i = 3) := have H := (g.2 i l).has b.not_ge; (H.unhole.1 _).2 (H.second c)
    --> this : 2 < t.bag i → t.ty i = 3 → hole (t.e i / 2 / 4 % 16) (second (t.e i) (upTo 9 ((t.kind i).k - 1) fun x => 1)) = beside (t.e i / 2)
    simp only [Class.kind, Nat.div_div_eq_div_mul] at this
    --> this : 2 < t.bag i → t.ty i = 3 → hole (t.e i / (2 * 4) % 16) (second (t.e i) (upTo 9 (t.k i - 1) fun x => 1)) = beside (t.e i / 2)
    by_cases b : 2 < t.bag i <;> by_cases c : t.ty i = 3 <;> simp [r, W, Class.link, Kind.links, Class.kind, Class.ones, l.le, b, c, this, Nat.ofDigits_cons, Nat.div_div_eq_div_mul]
  have r : _ = W (t.links 4) := s 0 (by decide) (s 1 (by decide) (s 2 (by decide) (s 3 (by decide) (w := 0) rfl)))
  --> r : t.link 0 (t.e 0) (t.link 1 (t.e 1) (t.link 2 (t.e 2) (t.link 3 (t.e 3) 0))) = W (t.links 4)
  refine ⟨n.trans (by simp), fun i l c => ?_⟩
  --> i : ℕ;  l : i < (List.map (fun l => l.1 + 256 * l.2) (t.links 4)).length;  c : i < Vec.cap 16 (5 + 1)
  --> ⊢ t.net.links.get i = (List.map (fun l => l.1 + 256 * l.2) (t.links 4))[i]
  have m : i < lanes 16 := by have := (g.count le_rfl).1; have := g.1.port; simp at *; /-> c : i < Vec.cap 16 6;  this✝ : t.pos 4 ≤ 38 ∧ t.off 4 ≤ 46 ∧ port t.f 4 ≤ 10 ∧ port t.f 0 + (t.links 4).length ≤ port t.f 4 ∧ (t.ids 4).length ≤ 4;  this : port t.f 0 ≤ 2 ∧ port t.f 4 ≤ port t.f 0 + 4 ∧ (port t.f 4 = 2 ∨ port t.f 4 = 4 ∨ port t.f 4 = 6);  h : ∀ (a b : ℕ), (a, b) ∈ t.links 4 → a < 256 ∧ b < 256;  l : i < (t.links 4).length  ⊢ i < 4 -/ omega
  rw [net, Vec.get_resize c, Vec.get_ofWords (by exact m), Nat.mod_eq_of_lt m]
  --> ⊢ lane 16 (foldU 4 (fun n => t.link (3 - n) (t.e (3 - n))) 0) i = …
  exact (congrArg (lane 16 · i) r).trans ((lane_ofDigits (List.forall_mem_map.2 fun l m => by have := h l m; omega) i).trans (List.getD_eq_getElem ..))

theorem vertex (g : t.Good) : t.vertex = t.f ∧ t.v = t.f ∨ t.f = 5 ∧ ∃ i ≤ 2048, t.vertex = i + 16 := by
  have p := (g.2 1 (by decide)).pair
  --> p : (t.kind 1).bag ≠ 0 → (t.kind 1).bag ≤ 2 → IsPair (t.kind 1).ty (t.e 1 / 128) ∧ ((t.kind 1).bag = 2 → t.e 1 / 128 < 2048)
  have : t.bag 1 = 2 → t.f = 5 := by simp [Class.bag, bagOf]; /-> ⊢ (if ty t.f 1 = 0 then 0 else if t.f = 15 then 3 else if 2 < t.k 1 then 4 else if t.f = 5 then 2 else 1) = 2 → t.f = 5 -/ grind only
  simp only [Class.kind, e, quad_eq] at p; unfold Tuple.vertex Class.v
  --> p : t.bag 1 ≠ 0 → t.bag 1 ≤ 2 → IsPair (t.ty 1) (t.e1 / 128) ∧ (t.bag 1 = 2 → t.e1 / 128 < 2048)
  --> ⊢ ((if t.f = 5 then 16 else t.f) + if t.bag 1 = 2 then t.e1 / 128 + 1 else 0) = t.f ∧ (if t.f = 5 then 16 else t.f) = t.f ∨ t.f = 5 ∧ ∃ i ≤ 2048, ((if t.f = 5 then 16 else t.f) + if t.bag 1 = 2 then t.e1 / 128 + 1 else 0) = i + 16
  by_cases f : t.f = 5; swap; /-> f : ¬t.f = 5 -/ simp [f, mt this f]
  --> f : t.f = 5
  rw [if_pos f]; refine .inr ⟨f, _, ?_, add_comm ..⟩; /-> ⊢ (if t.bag 1 = 2 then t.e1 / 128 + 1 else 0) ≤ 2048 -/ split <;> omega

theorem shape (g : t.Good) : ty t.vertex = ty t.f ∧ port t.vertex = port t.f := by obtain e | ⟨f, i, -, e⟩ := g.vertex <;> simp [*]

theorem outs (g : t.Good) (h) : Packs (t.pos 0) (t.outs (min h 2)) fun j => if h = 0 then 10 + j else if h = 1 then 11 else 128 - t.bias := by
  have : t.pos 0 ≤ 2 := t.start.1 ▸ g.1.port.1
  refine .mk (((t.row_eq (by omega) _).trans (upTo_eq this)).trans (ofLanes_congr (by grind))) (by have := t.bias_le; /-> this : 104 ≤ t.bias ∧ t.bias ≤ 112  ⊢ ∀ l < t.pos 0, (if h = 0 then 10 + l else if h = 1 then 11 else 128 - t.bias) < 2 ^ 5 -/ grind only)

variable [Fact Checks]

theorem base (g : t.Good) (l : i < 4) (r : j < (t.kind i).len) :
    let a := t.base i + 128; let b := t.bias + t.pos i + j; b ≤ a ∧ a + (t.kind i).digit (t.e i) 2 j < b + 32 := by
  have := (checks.2.2.2.2.2.2.1 t.c g.1).2 i l (r.pos.trans_eq (t.row_eq l.le fun c i => (c.kind i).len).symm); have s := ((g.2 i l).small r).2
  --> this : have a := { c := t.c }.base i + 128; have b := { c := t.c }.bias + { c := t.c }.pos (i + 1); b ≤ a + 1 ∧ a + { c := t.c }.k i < b + 32
  --> s : (fun x => (t.kind i).digit (t.e i) x j) 2 + (t.kind i).len ≤ j + (t.kind i).k
  simp only [show ⟨t.c⟩ = t.1 from rfl, show t.k i = (t.kind i).k from rfl, t.next l] at this s ⊢; /-> s : (t.kind i).digit (t.e i) 2 j + (t.kind i).len ≤ j + (t.kind i).k;  this : t.bias + (t.pos i + (t.kind i).len) ≤ t.base i + 128 + 1 ∧ t.base i + 128 + (t.kind i).k < t.bias + (t.pos i + (t.kind i).len) + 32  ⊢ t.bias + t.pos i + j ≤ t.base i + 128 ∧ t.base i + 128 + (t.kind i).digit (t.e i) 2 j < t.bias + t.pos i + j + 32 -/ omega

theorem part (g : t.Good) (l : i < 4) (w : h ≤ 2) :
    Packs (t.kind i).len (t.ends i h) fun j => (if h = 2 then t.base i + 128 - t.bias - t.pos i - j else 0) + (t.kind i).digit (t.e i) h j := by
  have k := g.2 i l
  --> k : (t.kind i).Holds (t.e i)
  refine .mk ?_ fun j r => by have := g.base l r; have := (k.small r).1; /-> j : ℕ;  r : j < (t.kind i).len;  this✝ : have a := t.base i + 128; have b := t.bias + t.pos i + j; b ≤ a ∧ a + (t.kind i).digit (t.e i) 2 j < b + 32;  this : (fun x => (t.kind i).digit (t.e i) x j) 0 ≤ 21 ∧ (fun x => (t.kind i).digit (t.e i) x j) 1 ≤ 21 ∧ 0 < (fun x => (t.kind i).digit (t.e i) x j) 1  ⊢ (if h = 2 then t.base i + 128 - t.bias - t.pos i - j else 0) + (t.kind i).digit (t.e i) h j < 2 ^ 5 -/ interval_cases h <;> dsimp at * <;> omega
  --> ⊢ t.ends i h = ofLanes 5 (t.kind i).len …
  simp only [ends, Class.part, Class.ones, Class.bases, Class.len, t.row_eq l.le, upTo_eq k.1.le.1, ← ofLanes_add, Kind.digit, show t.bag i = (t.kind i).bag from rfl]
  split; /-> h✝ : (t.kind i).len = 0  ⊢ 0 = (ofLanes 5 (t.kind i).len fun l => if h = 2 then t.base i + 128 - t.bias - t.pos i - l else 0) + ofLanes 5 (t.kind i).len fun l => if (t.kind i).bag ≤ 2 then if h = 2 then 0 else pairAt (t.e i / 128) h else if h = 2 then (t.kind i).opens (t.e i / 2) l else coord h ((↑((t.kind i).ty / 2), 0) + (placed (t.kind i).ty (t.e i)).off ((t.kind i).opens (t.e i / 2) l)) -/ simp [*]
  --> h✝ : ¬(t.kind i).len = 0  ⊢ (long)
  refine congrArg₂ _ (by split <;> simp [ofLanes_eq]) ?_
  --> ⊢ (if (t.kind i).bag ≤ 2 then if h = 2 then 0 else pairAt (t.e i / 128) h else blockOf h (t.e i) (t.ty i) (upTo 9 (t.k i - 1) fun x => 1)) = ofLanes 5 (t.kind i).len fun l => if (t.kind i).bag ≤ 2 then if h = 2 then 0 else pairAt (t.e i / 128) h else if h = 2 then (t.kind i).opens (t.e i / 2) l else coord h ((↑((t.kind i).ty / 2), 0) + (placed (t.kind i).ty (t.e i)).off ((t.kind i).opens (t.e i / 2) l))
  split; swap; /-> h✝ : ¬(t.kind i).bag ≤ 2  ⊢ … = ofLanes 5 (t.kind i).len fun l => … -/ exact ((k.has ‹_›).blockOf w).eq
  --> h✝ : (t.kind i).bag ≤ 2
  --> ⊢ (if h = 2 then 0 else pairAt (t.e i / 128) h) = ofLanes 5 (t.kind i).len fun l => …
  rw [show (t.kind i).len = 1 by have := k.1.le; omega]; /-> ⊢ … = ofLanes 5 1 … -/ simp [ofLanes_eq]

theorem small (g : t.Good) (l : n ≤ 4) (j) :
    (t.digit 0 j n ≤ 21 ∧ t.digit 1 j n ≤ 21 ∧ (0 < t.digit 1 j n ↔ j < t.pos n)) ∧ ∀ h ≤ 2, t.pos n ≤ j → t.digit h j n = 0 := by
  induction n with
  | zero =>
    --> l : 0 ≤ 4
    --> ⊢ (t.digit 0 j 0 ≤ 21 ∧ t.digit 1 j 0 ≤ 21 ∧ (0 < t.digit 1 j 0 ↔ j < t.pos 0)) ∧ ∀ h ≤ 2, t.pos 0 ≤ j → t.digit h j 0 = 0
    have : t.pos 0 ≤ 2 := t.start.1 ▸ g.1.port.1
    have (h) (l : h ≤ 2) := min_eq_left l ▸ g.outs h j
    --> this : ∀ h ≤ 2, lane 5 (t.outs h) j = if j < t.pos 0 then (fun j => if h = 0 then 10 + j else if h = 1 then 11 else 128 - t.bias) j else 0
    simp +contextual [digit, this]; /-> ⊢ (if j < t.pos 0 then 10 + j else 0) ≤ 21 ∧ (if j < t.pos 0 then 11 else 0) ≤ 21 ∧ ((0 < if j < t.pos 0 then 11 else 0) ↔ j < t.pos 0) -/ grind only
  | succ n ih =>
    --> ih : n ≤ 4 → (t.digit 0 j n ≤ 21 ∧ t.digit 1 j n ≤ 21 ∧ (0 < t.digit 1 j n ↔ j < t.pos n)) ∧ ∀ h ≤ 2, t.pos n ≤ j → t.digit h j n = 0
    --> l : n + 1 ≤ 4
    --> ⊢ (t.digit 0 j (n + 1) ≤ 21 ∧ t.digit 1 j (n + 1) ≤ 21 ∧ (0 < t.digit 1 j (n + 1) ↔ j < t.pos (n + 1))) ∧ ∀ h ≤ 2, t.pos (n + 1) ≤ j → t.digit h j (n + 1) = 0
    have := ih (by omega); have s := (g.2 n l).small (j := j - t.pos n)
    --> this : (t.digit 0 j n ≤ 21 ∧ t.digit 1 j n ≤ 21 ∧ (0 < t.digit 1 j n ↔ j < t.pos n)) ∧ ∀ h ≤ 2, t.pos n ≤ j → t.digit h j n = 0
    --> s : j - t.pos n < (t.kind n).len → have v := fun x => (t.kind n).digit (t.e n) x (j - t.pos n); (v 0 ≤ 21 ∧ v 1 ≤ 21 ∧ 0 < v 1) ∧ v 2 + (t.kind n).len ≤ j - t.pos n + (t.kind n).k
    simp +contextual [digit, fun h w => g.part (h := h) l w (j - t.pos n), t.next l] at s ⊢; clear ih; /-> s : j - t.pos n < (t.kind n).len → ((t.kind n).digit (t.e n) 0 (j - t.pos n) ≤ 21 ∧ (t.kind n).digit (t.e n) 1 (j - t.pos n) ≤ 21 ∧ 0 < (t.kind n).digit (t.e n) 1 (j - t.pos n)) ∧ (t.kind n).digit (t.e n) 2 (j - t.pos n) + (t.kind n).len ≤ j - t.pos n + (t.kind n).k  ⊢ (long) -/ grind only

theorem joined (g : t.Good) (l : n ≤ 4) (w : h ≤ 2) {v} {u : ℕ → ℕ} (a : Shows p v (t.outs h) 0) (b : ∀ i < 4, Shows p (u i) (t.ends i h) (t.pos i)) :
    Lanes 5 12 (v + ∑ i ∈ range n, u i) fun l => t.digit h (p + l) n := by
  induction n with
  --> l : 0 ≤ 4  ⊢ Lanes 5 12 (v + ∑ i ∈ range 0, u i) fun l => t.digit h (p + l) 0
  | zero => exact a
  | succ n ih =>
    --> ih : n ≤ 4 → Lanes 5 12 (v + ∑ i ∈ range n, u i) fun l => t.digit h (p + l) n;  l : n + 1 ≤ 4
    --> ⊢ Lanes 5 12 (v + ∑ i ∈ range (n + 1), u i) fun l => t.digit h (p + l) (n + 1)
    have z (j) := (g.small (le_of_lt l) j).2 h w
    --> z : ∀ (j : ℕ), t.pos n ≤ j → t.digit h j n = 0
    have c := ih (by omega); clear ih
    --> c : Lanes 5 12 (v + ∑ i ∈ range n, u i) fun l => t.digit h (p + l) n
    rw [sum_range_succ, ← add_assoc]
    --> ⊢ Lanes 5 12 (v + ∑ x ∈ range n, u x + u n) fun l => t.digit h (p + l) (n + 1)
    refine (c.add (b n l) fun j r => ?_).congr fun j _ => by rw [digit]; /-> j : ℕ;  x✝ : j < 12  ⊢ (t.digit h (p + j) n + if p + j < t.pos n then 0 else lane 5 (t.ends n h) (p + j - t.pos n)) = if p + j < t.pos n then t.digit h (p + j) n else lane 5 (t.ends n h) (p + j - t.pos n) -/ grind only
    --> j : ℕ;  r : j < 12
    --> ⊢ (t.digit h (p + j) n + if p + j < t.pos n then 0 else lane 5 (t.ends n h) (p + j - t.pos n)) < 2 ^ 5
    have := c.lt j r; have := Lanes.lt (b n l) j r; /-> this✝ : t.digit h (p + j) n < 2 ^ 5;  this : (if p + j < t.pos n then 0 else lane 5 (t.ends n h) (p + j - t.pos n)) < 2 ^ 5 -/ grind only

theorem chunk (g : t.Good) (w : h ≤ 2) (l : j < 12) : lane 5 (t.chunk h p) j = t.digit h (p + j) 4 := by
  rw [Tuple.chunk]; split
  --> h✝ : p < t.size
  --> ⊢ lane 5 (window p (t.outs h) 0 + ∑ i ∈ range 4, window p (t.ends i h) (t.pos i)) j = t.digit h (p + j) 4
  · exact g.joined le_rfl w ((min_eq_left w ▸ g.outs h).window (by have := g.1.port.1; rw [t.start.1]; omega)) (fun i l => (g.part l w).window (g.2 i l).1.le.1) j l
  --> h✝ : ¬p < t.size  ⊢ lane 5 0 j = t.digit h (p + j) 4
  · rw [zero_lane, (g.small le_rfl _).2 h w ((not_lt.1 ‹_›).trans le_self_add)]

theorem whole (g : t.Good) (n : ¬12 < t.size) (w : h ≤ 2) (l : j < 12) : lane 5 (t.whole h) j = t.digit h j 4 := by
  have (n) (r : n ≤ 4) := g.joined r w (v := t.outs h) (by simp [Shows, Lanes]) (fun _ _ => shows_mul) j l
  --> this : ∀ n ≤ 4, lane 5 (t.outs h + ∑ i ∈ range n, t.ends i h * pow2 (5 * min 12 (t.pos i))) j = (fun l => t.digit h (0 + l) n) j
  rw [Tuple.whole, if_neg n]; dsimp only; split_ifs with e
  --> e : t.pos 2 = t.size
  --> ⊢ lane 5 (t.outs h + t.ends 0 h * t.scale 0 + t.ends 1 h * t.scale 1 + 0) j = t.digit h j 4
  · refine .trans (by simp [sum_range_succ, Class.scale, add_assoc]) ((this 2 (by decide)).trans ?_)
    --> ⊢ (fun l => t.digit h (0 + l) 2) j = t.digit h j 4
    have a := (g.small le_rfl j).2 h w; have b := (g.small (n := 2) (by decide) j).2 h w
    --> a : t.pos 4 ≤ j → t.digit h j 4 = 0;  b : t.pos 2 ≤ j → t.digit h j 2 = 0
    simp only [zero_add]; obtain l | l := j.lt_or_ge (t.pos 2); swap; /-> l : j ≥ t.pos 2  ⊢ t.digit h j 2 = t.digit h j 4 -/ rw [b l, a (e ▸ l :)]
    --> l : j < t.pos 2  ⊢ t.digit h j 2 = t.digit h j 4
    rw [(digit_eq l (by decide) le_rfl).2]
  --> e : ¬t.pos 2 = t.size
  --> ⊢ lane 5 (t.outs h + t.ends 0 h * t.scale 0 + t.ends 1 h * t.scale 1 + (t.ends 2 h * t.scale 2 + t.ends 3 h * t.scale 3)) j = t.digit h j 4
  · simpa [sum_range_succ, Class.scale, add_assoc] using this 4

theorem codes (g : t.Good) (n : ¬12 < t.size) (l : j < t.size) : (t.codes (t.whole 0) (t.whole 1)).get j = t.spot 4 j := by
  rw [Class.codes, Vec.get_ofWords (by simp; /-> ⊢ j < 12 -/ omega)]
  --> ⊢ lane 16 (if 4 * (j / lanes 16) < t.size then siteWord (Tuple.whole 0 t / 2 ^ (5 * (4 * (j / lanes 16)))) (Tuple.whole 1 t / 2 ^ (5 * (4 * (j / lanes 16)))) else 0) (j % lanes 16) = t.spot 4 j
  simp (disch := omega) only [lanes_lit, if_pos, lane_siteWord, lane_div, Nat.mod_add_div, g.whole n, spot]

theorem valid (g : t.Good) (j) : Valid (t.spot 4 j) := by
  have := (g.small le_rfl j).1
  --> this : t.digit 0 j 4 ≤ 21 ∧ t.digit 1 j 4 ≤ 21 ∧ (0 < t.digit 1 j 4 ↔ j < t.pos 4)
  simp only [Valid, spot, centred_eq this.1]; have := MM_cases; /-> this : lowerSide = true ∧ MM = 22 ∨ lowerSide = false ∧ MM = 128  ⊢ t.digit 0 j 4 + (MM / 2 - 11) < MM ∧ t.digit 1 j 4 + (MM / 2 - 11) < MM -/ omega

theorem apart_iff (g : t.Good) : t.apart (t.whole 0) (t.whole 1) ↔
    ∀ l ∈ Ico (t.pos 1) t.size, ∀ j < (l / 12 + 1) * 12, t.spot 4 j = t.spot 4 l → j = l := by
  have s (j) := (g.small le_rfl j).1
  --> s : ∀ (j : ℕ), t.digit 0 j 4 ≤ 21 ∧ t.digit 1 j 4 ≤ 21 ∧ (0 < t.digit 1 j 4 ↔ j < t.pos 4)
  let f j := t.digit 0 j 4 + t.digit 1 j 4 * 22
  have b (j) : f j < 512 := by have := s j; unfold f; /-> this : t.digit 0 j 4 ≤ 21 ∧ t.digit 1 j 4 ≤ 21 ∧ (0 < t.digit 1 j 4 ↔ j < t.pos 4)  ⊢ t.digit 0 j 4 + t.digit 1 j 4 * 22 < 512 -/ omega
  have e (i j) : t.spot 4 i = t.spot 4 j ↔ f i = f j := by have := s i; have := s j; unfold spot centred f; /-> this✝ : t.digit 0 i 4 ≤ 21 ∧ t.digit 1 i 4 ≤ 21 ∧ (0 < t.digit 1 i 4 ↔ i < t.pos 4);  this : t.digit 0 j 4 ≤ 21 ∧ t.digit 1 j 4 ≤ 21 ∧ (0 < t.digit 1 j 4 ↔ j < t.pos 4)  ⊢ t.digit 0 i 4 + 256 * t.digit 1 i 4 + 257 * (MM / 2 - 11) = t.digit 0 j 4 + 256 * t.digit 1 j 4 + 257 * (MM / 2 - 11) ↔ t.digit 0 i 4 + t.digit 1 i 4 * 22 = t.digit 0 j 4 + t.digit 1 j 4 * 22 -/ omega
  have c : t.size ≤ 38 := (g.count le_rfl).1.1
  simp only [e, apart, decide_eq_true_eq]; rw [← count_le (by omega)]; clear s e
  --> ⊢ (if 12 < t.size then t.clashes else meets (Tuple.whole 0 t) (Tuple.whole 1 t) (Tuple.whole 0 t / t.scale 1) (Tuple.whole 1 t / t.scale 1) (t.size - t.pos 1)) ≤ t.size - t.pos 1 ↔ (∑ l ∈ Ico (t.pos 1) t.size, ∑ j ∈ range ((l / 12 + 1) * 12), if f j = f l then 1 else 0) ≤ t.size - t.pos 1
  refine iff_of_eq (congrArg (· ≤ _) ?_); split_ifs with n
  --> n : 12 < t.size
  --> ⊢ t.clashes = ∑ l ∈ Ico (t.pos 1) t.size, ∑ j ∈ range ((l / 12 + 1) * 12), if f j = f l then 1 else 0
  · refine .trans (sum_congr rfl fun p m => ?_) ((sum_twelves fun p l => ∑ j ∈ range ((p + 1) * 12), if f j = f l then 1 else 0).trans
      (sum_congr (congrArg _ (min_eq_left (by omega))) fun _ _ => rfl))
    --> p : ℕ;  m : p ∈ range ((t.size + 11) / 12)
    --> ⊢ (have a := t.pos 1 - 12 * p; ∑ q ∈ range (p + 1), meets ((t.vec 0).word q) ((t.vec 1).word q) ((t.vec 0).word p / pow2 (5 * a)) ((t.vec 1).word p / pow2 (5 * a)) (min 12 (t.size - 12 * p) - a)) = ∑ l ∈ range (min 12 (t.size - 12 * p) - (t.pos 1 - 12 * p)), ∑ j ∈ range ((p + 1) * 12), if f j = f (12 * p + (l + (t.pos 1 - 12 * p))) then 1 else 0
    simp only [Tab.sum_range_mul]; rw [sum_comm]; refine sum_congr rfl fun q r => ?_
    --> q : ℕ;  r : q ∈ range (p + 1)
    --> ⊢ meets ((t.vec 0).word q) ((t.vec 1).word q) ((t.vec 0).word p / pow2 (5 * (t.pos 1 - 12 * p))) ((t.vec 1).word p / pow2 (5 * (t.pos 1 - 12 * p))) … = ∑ x ∈ range (min 12 (t.size - 12 * p) - (t.pos 1 - 12 * p)), ∑ a ∈ range 12, if f (12 * q + a) = f (12 * p + (x + (t.pos 1 - 12 * p))) then 1 else 0
    rw [mem_range] at m r
    --> m : p < (t.size + 11) / 12;  r : q < p + 1
    refine meets_eq (fun l _ => ⟨?_, b _⟩) (fun l _ => ⟨?_, b _⟩) (by omega) <;>
      simp (disch := omega) only [vec, Vec.word, Vec.ofWords, Words.get_ofFn, if_pos, pow2_eq, lane_div, g.chunk, f]
  --> n : ¬12 < t.size  ⊢ … = ∑ l ∈ Ico (t.pos 1) t.size, …
  · rw [sum_Ico_eq_sum_range, meets_eq (f := f) (g := fun l => f (t.pos 1 + l)) (fun l _ => ⟨?_, b _⟩) (fun l _ => ⟨?_, b _⟩) (by omega)]
    --> ⊢ (∑ l ∈ range (t.size - t.pos 1), ∑ j ∈ range 12, if f j = f (t.pos 1 + l) then 1 else 0) = ∑ k ∈ range (t.size - t.pos 1), ∑ j ∈ range (((t.pos 1 + k) / 12 + 1) * 12), if f j = f (t.pos 1 + k) then 1 else 0
    · exact sum_congr rfl fun l m => by rw [mem_range] at m; /-> l : ℕ;  m : l < t.size - t.pos 1  ⊢ (∑ j ∈ range 12, …) = ∑ j ∈ range (((t.pos 1 + l) / 12 + 1) * 12), if f j = f (t.pos 1 + l) then 1 else 0 -/ rw [Nat.div_eq_of_lt (by omega)]
    --> l : ℕ;  x✝ : l < 12  ⊢ lane 5 (Tuple.whole 0 t) l + lane 5 (Tuple.whole 1 t) l * 22 = f l
    all_goals simp (disch := omega) only [Class.scale, t.row_eq, pow2_eq, lane_div, min_eq_right, g.whole n, f, add_comm l]

variable [World]

theorem ket_zero (g : t.Good) : t.ket 0 = legsAt (port t.f 0) tip := by
  refine Multiset.map_congr (congrArg _ t.start.1) fun j l => ?_
  --> j : ℕ;  l : j ∈ Multiset.range (port t.f 0)
  --> ⊢ (pt (t.spot 0 j), (t.digit 2 j 0 + (t.bias + j)) % 128) = (tip j, j)
  have := g.1.port.1; have := t.bias_le; have (h) (l : h ≤ 2) := min_eq_left l ▸ g.outs h j
  --> this✝¹ : port t.f 0 ≤ 2;  this✝ : 104 ≤ t.bias ∧ t.bias ≤ 112
  --> this : ∀ h ≤ 2, lane 5 (t.outs h) j = if j < t.pos 0 then (fun j => if h = 0 then 10 + j else if h = 1 then 11 else 128 - t.bias) j else 0
  rw [Multiset.mem_range] at l
  --> l : j < port t.f 0
  simp [spot, digit, this, t.start, l, tip]; /-> ⊢ (128 - t.bias + (t.bias + j)) % 128 = j -/ omega

theorem ket_succ (g : t.Good) (l : n < 4) : t.ket (n + 1) = t.ket n + (t.kind n).ends (t.e n) (t.base n) := by
  rw [ket, (t.next l).1, Multiset.range_add, Multiset.map_add, Multiset.map_map]
  --> ⊢ Multiset.map (fun j => (pt (t.spot (n + 1) j), (t.digit 2 j (n + 1) + (t.bias + j)) % 128)) (Multiset.range (t.pos n)) + Multiset.map ((fun j => (pt (t.spot (n + 1) j), (t.digit 2 j (n + 1) + (t.bias + j)) % 128)) ∘ fun x => t.pos n + x) (Multiset.range (t.kind n).len) = …
  refine congrArg₂ _ ?_ ?_ <;> refine Multiset.map_congr rfl fun j r => ?_ <;> rw [Multiset.mem_range] at r
  --> j : ℕ;  r : j < t.pos n  ⊢ … = (pt (t.spot n j), (t.digit 2 j n + (t.bias + j)) % 128)
  · simp [spot, digit, r]
  --> j : ℕ;  r : j < (t.kind n).len
  --> ⊢ … j = (pt (centred ((t.kind n).digit (t.e n) 0 j + 256 * (t.kind n).digit (t.e n) 1 j)), t.base n + (t.kind n).digit (t.e n) 2 j)
  · have := g.base l r; have := (g.count l.le).1; have := ((g.2 n l).small r).2; have := (g.2 n l).1.le.2.1
    --> this✝² : have a := t.base n + 128; have b := t.bias + t.pos n + j; b ≤ a ∧ a + (t.kind n).digit (t.e n) 2 j < b + 32
    --> this✝¹ : t.pos n ≤ 2 + 9 * n ∧ t.off n ≤ 6 + 10 * n ∧ port t.f n ≤ 2 + 2 * n ∧ port t.f 0 + (t.links n).length ≤ port t.f n ∧ (t.ids n).length ≤ n
    --> this✝ : (fun x => (t.kind n).digit (t.e n) x j) 2 + (t.kind n).len ≤ j + (t.kind n).k
    --> this : (t.kind n).k ≤ 10
    have : t.base n < 64 := by rw [Class.base, t.port_eq l.le]; /-> ⊢ (if t.bag n ≤ 2 then port t.f n else t.off n) < 64 -/ split <;> omega
    simp [spot, digit, fun h w => g.part (h := h) l w j, r]; dsimp only at *; /-> this✝³ : t.bias + t.pos n + j ≤ t.base n + 128 ∧ t.base n + 128 + (t.kind n).digit (t.e n) 2 j < t.bias + t.pos n + j + 32;  this✝¹ : (t.kind n).digit (t.e n) 2 j + (t.kind n).len ≤ j + (t.kind n).k  ⊢ (t.base n + 128 - t.bias - t.pos n - j + (t.kind n).digit (t.e n) 2 j + (t.bias + (t.pos n + j))) % 128 = … -/ omega

theorem plug (g : t.Good) (l : n ≤ 4) : let u := ((t.ids n).map ten).prod; t.off n = port t.f 4 + u.n ∧
    Plug 0 (port t.f n) (port t.f 4) u (t.links n) (t.ket n)
      (plugs (z (tip 0)) (z (tip 1)) t.f (fun i => piece (tip 0) (tip 1) (ty t.f i) ((t.kind i).unit (t.e i))) n) := by
  induction n with
  | zero =>
    --> l : 0 ≤ 4
    --> ⊢ let u := (List.map ten (t.ids 0)).prod; t.off 0 = port t.f 4 + u.n ∧ Plug 0 (port t.f 0) (port t.f 4) u (↑(t.links 0)) (t.ket 0) (plugs (z (tip 0)) (z (tip 1)) t.f … 0)
    refine ⟨t.start.2, g.ket_zero ▸ plug_one (L := 0) (by simp [wires, legsAt]) fun c => ?_⟩
    --> c : Col  ⊢ zl 0 (legsAt (port t.f 0) tip) c = plugs (z (tip 0)) (z (tip 1)) t.f … 0 c
    have := g.1.port.1
    --> this : port t.f 0 ≤ 2
    simp only [zl, zs_legsAt, plugs]; /-> ⊢ (if ∀ e ∈ 0, c e.1 = c e.2 then ∏ i ∈ range (port t.f 0), z (tip i) (c i) else 0) = (∏ j ∈ range (port t.f 0), (if j = 0 then z (tip 0) else z (tip 1)) (c j)) * ∏ x ∈ range 0, (piece (tip 0) (tip 1) (ty t.f x)) ((t.kind x).unit (t.e x)) (c (port t.f x)) (c (port t.f x + 1)) -/ interval_cases port t.f 0 <;> simp [prod_range_succ]
  | succ n ih =>
    --> ih : n ≤ 4 → let u := (List.map ten (t.ids n)).prod; t.off n = port t.f 4 + u.n ∧ Plug 0 (port t.f n) (port t.f 4) u (↑(t.links n)) (t.ket n) (plugs (z (tip 0)) (z (tip 1)) t.f (fun i => (piece (tip 0) (tip 1) (ty t.f i)) ((t.kind i).unit (t.e i))) n)
    --> l : n + 1 ≤ 4
    --> ⊢ let u := (List.map ten (t.ids (n + 1))).prod; t.off (n + 1) = port t.f 4 + u.n ∧ Plug 0 (port t.f (n + 1)) (port t.f 4) u (↑(t.links (n + 1))) (t.ket (n + 1)) (plugs (z (tip 0)) (z (tip 1)) t.f … (n + 1))
    obtain ⟨⟨a, b⟩, k⟩ := ih (by omega), g.2 n l
    --> k : (t.kind n).Holds (t.e n);  a : t.off n = port t.f 4 + (List.map ten (t.ids n)).prod.n
    --> b : Plug 0 (port t.f n) (port t.f 4) (List.map ten (t.ids n)).prod (↑(t.links n)) (t.ket n) (plugs (z (tip 0)) (z (tip 1)) t.f (fun i => (piece (tip 0) (tip 1) (ty t.f i)) ((t.kind i).unit (t.e i))) n)
    simp only [ends_succ, List.map_append, List.prod_append, t.next l, a, port_succ _ l, t.ty_eq l, g.ket_succ l, Class.base, t.port_eq (le_of_lt l)]
    constructor
    --> ⊢ (port t.f 4 + (List.map ten (t.ids n)).prod.n + if (t.kind n).bag ≤ 2 then 0 else (t.kind n).k) = port t.f 4 + ((List.map ten (t.ids n)).prod * (List.map ten ((t.kind n).ids (t.e n))).prod).n
    · rw [Ten.mul_n, add_assoc, Kind.ids]; congr 2; /-> ⊢ (if (t.kind n).bag ≤ 2 then 0 else (t.kind n).k) = (List.map ten (if 2 < (t.kind n).bag then [(t.kind n).id (sorted (t.e n / 2 / 64))] else [])).prod.n -/ split_ifs <;> first | omega | rfl | simp [(k.has (by omega)).ten_n, -ten_n]
    --> ⊢ Plug 0 (port t.f n + ((t.kind n).ty + 1) / 2) (port t.f 4) ((List.map ten (t.ids n)).prod * (List.map ten ((t.kind n).ids (t.e n))).prod) (↑(t.links n ++ (t.kind n).links (t.e n) (port t.f n) (port t.f 4 + (List.map ten (t.ids n)).prod.n))) (t.ket n + (t.kind n).ends (t.e n) (if t.bag n ≤ 2 then port t.f n else port t.f 4 + (List.map ten (t.ids n)).prod.n)) …
    · convert b.mul (k.plug ..) using 1; rfl; rfl; funext c; /-> c : Col  ⊢ plugs (z (tip 0)) (z (tip 1)) t.f … (n + 1) c = (plugs (z (tip 0)) (z (tip 1)) t.f (fun i => (piece (tip 0) (tip 1) (ty t.f i)) ((t.kind i).unit (t.e i))) n * fun c => (piece (tip 0) (tip 1) (t.kind n).ty) ((t.kind n).unit (t.e n)) (c (port t.f n)) (c (port t.f n + 1))) c -/ simp [plugs, prod_range_succ, t.ty_eq l, mul_assoc]

theorem net (g : t.Good) : let K := t.ket 4; ∃ u, t.net.Fits ∧ t.net.Rep u (K.map Prod.snd) ∧ u.Fits K ∧
    u.poly K = termOf (tip 0) (tip 1) t.vertex fun i => (t.kind i).unit (t.e i) := by
  obtain ⟨⟨o, p⟩, ⟨c, d⟩, v⟩ := g.plug le_rfl, g.count le_rfl, g.1.port
  --> v : have p := port t.f; p 0 ≤ 2 ∧ p 4 ≤ p 0 + 4 ∧ (p 4 = 2 ∨ p 4 = 4 ∨ p 4 = 6)
  --> o : t.off 4 = port t.f 4 + (List.map ten (t.ids 4)).prod.n
  --> p : Plug 0 (port t.f 4) (port t.f 4) (List.map ten (t.ids 4)).prod (↑(t.links 4)) (t.ket 4) (plugs (z (tip 0)) (z (tip 1)) t.f (fun i => (piece (tip 0) (tip 1) (ty t.f i)) ((t.kind i).unit (t.e i))) 4)
  --> c : t.pos 4 ≤ 2 + 9 * 4 ∧ t.off 4 ≤ 6 + 10 * 4 ∧ port t.f 4 ≤ 2 + 2 * 4 ∧ port t.f 0 + (t.links 4).length ≤ port t.f 4 ∧ (t.ids 4).length ≤ 4
  --> d : ∀ x ∈ t.ids 4, x < 2 ^ 32
  dsimp only at v
  --> v : port t.f 0 ≤ 2 ∧ port t.f 4 ≤ port t.f 0 + 4 ∧ (port t.f 4 = 2 ∨ port t.f 4 = 4 ∨ port t.f 4 = 6)
  have n : (Term.vertex t.vertex).n = port t.f 4 := by rw [Term.vertex, g.shape.2]; /-> ⊢ (ten (vertexId (port t.f 4) t.vertex)).n = port t.f 4 -/ exact (id_mod (by omega) _).2.2
  obtain ⟨w, r⟩ := (n ▸ p).close (local_ten _)
  --> w : wires (↑(t.links 4)) (t.ket 4) = Multiset.range (Term.vertex t.vertex * (List.map ten (t.ids 4)).prod).n
  --> r : ((Term.vertex t.vertex * (List.map ten (t.ids 4)).prod).links ↑(t.links 4)).Fits (t.ket 4) ∧ ((Term.vertex t.vertex * (List.map ten (t.ids 4)).prod).links ↑(t.links 4)).poly (t.ket 4) = (Term.vertex t.vertex).sum (plugs (z (tip 0)) (z (tip 1)) t.f (fun i => (piece (tip 0) (tip 1) (ty t.f i)) ((t.kind i).unit (t.e i))) 4)
  have m (i) (h : i ∈ wires (t.links 4) (t.ket 4)) : i < 256 := by simp [w, n, -Multiset.range_succ] at h; /-> h : i < port t.f 4 + (List.map ten (t.ids 4)).prod.n -/ omega
  simp only [wires, Multiset.mem_add, or_imp, forall_and, Multiset.forall_mem_map_iff] at m
  --> m : ((∀ x ∈ ↑(t.links 4), x.1 < 256) ∧ ∀ x ∈ ↑(t.links 4), x.2 < 256) ∧ ∀ x ∈ t.ket 4, x.2 < 256
  have k (l h) := And.intro (m.1.1 l h) (m.1.2 l h)
  --> k : ∀ l ∈ ↑(t.links 4), l.1 < 256 ∧ l.2 < 256
  have a := g.rep_ids (by have := g.1.f_lt; rw [t.port_eq le_rfl, vertexId]; /-> this : t.f < 16  ⊢ 64 * t.vertex + (32 + port t.f 4) < 2 ^ 32 -/ obtain e | ⟨-, _, e⟩ := g.vertex <;> omega)
  --> a : t.net.ids.Rep (vertexId (t.port 4) t.vertex :: t.ids 4)
  have b := g.rep_links k (by have := congrArg Multiset.card w; simp [wires, ket, n] at this; rw [Class.size]; /-> this : (t.links 4).length + (t.links 4).length + t.pos 4 = port t.f 4 + (List.map ten (t.ids 4)).prod.n  ⊢ (t.off 4 - t.pos 4) / 2 = (t.links 4).length -/ omega)
  --> b : t.net.links.Rep (List.map (fun l => l.1 + 256 * l.2) (t.links 4))
  have f : t.net.Fits := by simp [Net.Fits, a.len, b.len, show t.net.n = t.off 4 from rfl]; /-> ⊢ (t.ids 4).length < 12 ∧ (t.links 4).length ≤ 24 ∧ t.off 4 ≤ 256 -/ omega
  refine ⟨_, f, ⟨o.trans (n ▸ rfl), fun _ => ?_⟩, r.1, r.2.trans (by unfold termOf term plugs; simp only [g.shape])⟩
  --> ⊢ t.net.toTen = (Term.vertex t.vertex * (List.map ten (t.ids 4)).prod).links ↑(t.links 4) ∧ Multiset.map Prod.fst t.net.pairs + Multiset.map Prod.snd t.net.pairs + Multiset.map Prod.snd (t.ket 4) = Multiset.range ((Term.vertex t.vertex * (List.map ten (t.ids 4)).prod).links ↑(t.links 4)).n
  rw [Net.toTen, Net.pairs, a.toList f.1, b.toList f.2.1, List.map_map, List.map_congr_left (g := id), List.map_id, show t.net.sign = 0 from rfl]
  --> ⊢ (-1) ^ 0 • (List.map ten (vertexId (t.port 4) t.vertex :: t.ids 4)).prod.links ↑(t.links 4) = … ∧ Multiset.map Prod.fst ↑(t.links 4) + Multiset.map Prod.snd ↑(t.links 4) + Multiset.map Prod.snd (t.ket 4) = …
  · exact ⟨by ext <;> simp [t.port_eq, Term.vertex, g.shape], w⟩
  --> ⊢ ∀ a ∈ t.links 4, ((fun e => (e % 256, e / 256)) ∘ fun l => l.1 + 256 * l.2) a = id a
  · intro l h; have := k l h; simp [Prod.ext_iff]; /-> l : ℕ × ℕ;  h : l ∈ t.links 4;  this : l.1 < 256 ∧ l.2 < 256  ⊢ l.1 < 256 ∧ (l.1 + 256 * l.2) / 256 = l.2 -/ omega

theorem norm (g : t.Good) : ‖termOf (tip 0) (tip 1) t.vertex fun i => (t.kind i).unit (t.e i)‖ ≤ t.nu / 65536 := by
  let N := vertexNorm (port t.f 4) t.v
  let G := foldU 4 (fun i g => g * (t.kind i).gain) (2 ^ 32)
  have v := g.1.port.2.2
  --> v : port t.f 4 = 2 ∨ port t.f 4 = 4 ∨ port t.f 4 = 6
  have n : vertexNorm (port t.f 4) t.vertex ≤ N := by
    obtain e | ⟨f, _ | i, l, e⟩ := g.vertex; /-> e : t.vertex = t.f ∧ t.v = t.f -/ simp [N, e]
    --> f : t.f = 5;  l : 0 ≤ 2048;  e : t.vertex = 0 + 16
    all_goals simp [N, Class.v, e, f]
    --> i : ℕ;  l : i + 1 ≤ 2048;  e : t.vertex = i + 1 + 16  ⊢ vertexNorm 4 (i + 1 + 16) ≤ vertexNorm 4 16
    exact checks.2.2.2.2.2.1 i l
  have a : (Term.vertex t.vertex).normSq ≤ (N / 2 ^ 24) ^ 2 := by
    grw [← n, Term.vertex, g.shape.2, normSq_vertex (by omega), vertexNorm]
  have b : N * Tab.sqrtUp G ≤ 9 * 2 ^ 24 * t.nu :=
    (Nat.lt_mul_div_succ _ (b := 9 * 2 ^ 24) (by decide)).le.trans_eq (congrArg _ (by simp [Class.nu, t.port_eq, N, G]))
  have c : ∏ i ∈ range 4, ((t.kind i).gain / 3 : ℝ) = G / (9 * 2 ^ 16) ^ 2 := by simp [G, foldU, prod_range_succ]; /-> ⊢ ↑(t.kind 0).gain * ↑(t.kind 1).gain * ↑(t.kind 2).gain * ↑(t.kind 3).gain / 3 ^ 4 = 4294967296 * ↑(t.kind 0).gain * ↑(t.kind 1).gain * ↑(t.kind 2).gain * ↑(t.kind 3).gain / (9 * 2 ^ 16) ^ 2 -/ ring
  rify at b
  --> b : ↑N * ↑(Tab.sqrtUp G) ≤ 9 * 2 ^ 24 * ↑t.nu
  refine (le_of_sq_le_sq (b := N * Tab.sqrtUp G / (9 * 2 ^ 40 : ℝ)) ?_ (by positivity)).trans (by linarith)
  --> ⊢ … ^ 2 ≤ (↑N * ↑(Tab.sqrtUp G) / (9 * 2 ^ 40)) ^ 2
  refine (norm_term (id_mod (by rw [g.shape.2]; omega) _).2.2 fun i l => g.shape.1 ▸ t.ty_eq l ▸ (g.2 i l).bound ..).trans ?_
  --> ⊢ (∏ i ∈ range 4, ↑(t.kind i).gain / 3) * (Term.vertex t.vertex).normSq ≤ …
  grw [a, c]; nth_grw 1 [Tab.le_sqrtUp G]; /-> ⊢ ↑(Tab.sqrtUp G * Tab.sqrtUp G) / (9 * 2 ^ 16) ^ 2 * (↑N / 2 ^ 24) ^ 2 ≤ … -/ exact le_of_eq (by push_cast; /-> ⊢ ↑(Tab.sqrtUp G) * ↑(Tab.sqrtUp G) / (9 * 2 ^ 16) ^ 2 * (↑N / 2 ^ 24) ^ 2 = … -/ ring)

theorem apart (g : t.Good) : t.apart (t.whole 0) (t.whole 1) ↔ Distinct (t.ket 4) := by
  have d : Distinct (t.ket 1) := by
    simp only [g.ket_succ four_pos, g.ket_zero, distinct_add, (g.2 0 four_pos).sites]
    --> ⊢ Distinct (legsAt (port t.f 0) tip) ∧ True ∧ Disjoint (sites (legsAt (port t.f 0) tip)) ((t.kind 0).supp (t.e 0) \ {tip 0, tip 1})
    have := g.1.port.1
    --> this : port t.f 0 ≤ 2
    interval_cases port t.f 0 <;> simp [legsAt_succ, tip_ne.symm, -Multiset.cons_zero]
  have a (j) (l : j < t.pos 1) : t.spot 1 j = t.spot 4 j := by simp only [spot, digit_eq l (by decide) le_rfl]
  have b (i j) (e : t.spot 4 i = t.spot 4 j) : j < t.pos 4 → i < t.pos 4 := by
    have := (g.small le_rfl i).1; have := (g.small le_rfl j).1; unfold spot centred at e; /-> e : t.digit 0 i 4 + 256 * t.digit 1 i 4 + 257 * (MM / 2 - 11) = t.digit 0 j 4 + 256 * t.digit 1 j 4 + 257 * (MM / 2 - 11);  this✝ : t.digit 0 i 4 ≤ 21 ∧ t.digit 1 i 4 ≤ 21 ∧ (0 < t.digit 1 i 4 ↔ i < t.pos 4);  this : t.digit 0 j 4 ≤ 21 ∧ t.digit 1 j 4 ≤ 21 ∧ (0 < t.digit 1 j 4 ↔ j < t.pos 4) -/ omega
  simp +contextual only [ket, ← range_val, Slots.distinct_map, mem_range, a, pt_inj (g.valid _) (g.valid _), g.apart_iff, mem_Ico, Class.size] at d ⊢
  --> d : ∀ i < t.pos 1, ∀ j < t.pos 1, t.spot 4 i = t.spot 4 j → i = j
  --> ⊢ (∀ (l : ℕ), t.pos 1 ≤ l ∧ l < t.pos 4 → ∀ j < (l / 12 + 1) * 12, t.spot 4 j = t.spot 4 l → j = l) ↔ ∀ i < t.pos 4, ∀ j < t.pos 4, t.spot 4 i = t.spot 4 j → i = j
  refine ⟨fun h i l j r e => ?_, fun h l m j _ e => h j (b j l e m.2) l m.2 e⟩
  --> h : ∀ (l : ℕ), t.pos 1 ≤ l ∧ l < t.pos 4 → ∀ j < (l / 12 + 1) * 12, t.spot 4 j = t.spot 4 l → j = l
  --> i : ℕ;  l : i < t.pos 4;  j : ℕ;  r : j < t.pos 4;  e : t.spot 4 i = t.spot 4 j
  have := (h j · i · e); have := (h i · j · e.symm); have := (d i · j · e); /-> this✝¹ : t.pos 1 ≤ j ∧ j < t.pos 4 → i < (j / 12 + 1) * 12 → i = j;  this✝ : t.pos 1 ≤ i ∧ i < t.pos 4 → j < (i / 12 + 1) * 12 → j = i;  this : i < t.pos 1 → j < t.pos 1 → i = j -/ omega

theorem rep (g : t.Good) (d : t.apart (t.whole 0) (t.whole 1)) : t.state.Fits ∧ ∃ u K, t.state.Rep ⟨u, K, 0, ∅⟩ ∧ u.poly K = t.poly := by
  obtain ⟨u, f, r, k, e⟩ := g.net
  --> u : Ten;  f : t.net.Fits;  r : t.net.Rep u (Multiset.map Prod.snd (t.ket 4));  k : u.Fits (t.ket 4)
  --> e : u.poly (t.ket 4) = termOf (tip 0) (tip 1) t.vertex fun i => (t.kind i).unit (t.e i)
  have c : t.size ≤ 38 := (g.count le_rfl).1.1
  refine ⟨by rw [state, stateAt]; exact ⟨c.trans (by decide), f⟩, (-1 : ℝ) ^ t.sign • u, t.ket 4, ?_, by rw [smul_poly, e, poly]⟩
  --> ⊢ t.state.Rep { net := (-1) ^ t.sign • u, ket := t.ket 4, bra := 0, holes := ∅ }
  rw [state, stateAt]; generalize hv : Vec.ofWords 16 .. = v
  --> v : Vec 16 10
  --> hv : (Vec.ofWords 16 10 t.size fun j => if 12 < t.size then t.bigWord j else (t.codes (Tuple.whole 0 t) (Tuple.whole 1 t)).word j) = v
  --> ⊢ ((St.ofKet t.net v (Vec.ofWords 8 5 t.size fun j => if 12 < t.size then t.bigWord (j + 10) else if j < 2 ∧ 8 * j < t.size then legWord (Tuple.whole 2 t / 2 ^ (5 * (8 * j))) (t.bias + 8 * j) else 0) t.nu).neg t.sign).Rep …
  have n : v.len = t.size := hv ▸ rfl
  have a (j) (l : j < t.size) : v.get j = t.spot 4 j := by
    rw [← hv, Vec.get_ofWords (by simp; omega)]; split; swap; /-> h✝ : ¬12 < t.size  ⊢ lane 16 ((t.codes (Tuple.whole 0 t) (Tuple.whole 1 t)).word (j / lanes 16)) (j % lanes 16) = t.spot 4 j -/ exact g.codes ‹_› l
    --> h✝ : 12 < t.size  ⊢ lane 16 (t.bigWord (j / lanes 16)) (j % lanes 16) = t.spot 4 j
    simp (disch := omega) only [lanes_lit, bigWord, if_pos, lane_siteWord, lane_div, g.chunk, show 12 * (j / 4 / 3) + (j % 4 + j / 4 % 3 * 4) = j by clear * -; omega, spot]
  refine (St.rep_ofKet (K := t.ket 4) (Multiset.map_congr (by rw [n]; rfl) fun j l => ?_) (fun j l => a j (n ▸ l) ▸ g.valid j) (g.apart.1 d) r
    (Dia.ok_ket k (e ▸ g.norm) _)).neg _
  --> j : ℕ;  l : j ∈ Multiset.range v.len
  --> ⊢ (pt (t.spot 4 j), (t.digit 2 j 4 + (t.bias + j)) % 128) = (pt (v.get j), ….get j)
  rw [Multiset.mem_range, n] at l; have := t.bias_le
  --> l : j < t.size;  this : 104 ≤ t.bias ∧ t.bias ≤ 112
  rw [a j l, Vec.get_ofWords (by simp; omega)]; clear * - l this c g
  --> ⊢ … = (pt (t.spot 4 j), lane 8 (if 12 < t.size then t.bigWord (j / lanes 8 + 10) else if j / lanes 8 < 2 ∧ 8 * (j / lanes 8) < t.size then legWord (Tuple.whole 2 t / 2 ^ (5 * (8 * (j / lanes 8)))) (t.bias + 8 * (j / lanes 8)) else 0) (j % lanes 8))
  split <;> simp (disch := omega) only [lanes_lit, bigWord, if_pos, if_neg, lane_legWord, lane_div, g.chunk, g.whole, Nat.add_sub_cancel, add_assoc, Nat.div_add_mod, Nat.mod_add_div]

theorem mem_sites (g : t.Good) (l : n ≤ 4) {x} : x ∈ sites (t.ket n) ↔
    (∃ j < port t.f 0, tip j = x) ∨ ∃ i < n, x ∈ (t.kind i).supp (t.e i) \ {tip 0, tip 1} := by
  induction n with
  --> l : 0 ≤ 4
  --> ⊢ x ∈ sites (t.ket 0) ↔ (∃ j < port t.f 0, tip j = x) ∨ ∃ i < 0, x ∈ (t.kind i).supp (t.e i) \ {tip 0, tip 1}
  | zero => simp [g.ket_zero]
  --> ih : n ≤ 4 → (x ∈ sites (t.ket n) ↔ (∃ j < port t.f 0, tip j = x) ∨ ∃ i < n, x ∈ (t.kind i).supp (t.e i) \ {tip 0, tip 1})
  --> l : n + 1 ≤ 4  ⊢ x ∈ sites (t.ket (n + 1)) ↔ (∃ j < port t.f 0, tip j = x) ∨ ∃ i < n + 1, …
  | succ n ih => simp only [g.ket_succ l, sites_add, mem_union, ih (by omega), (g.2 n l).sites, Nat.exists_lt_succ_right, or_assoc]

theorem flat (g : t.Good) (n : ¬12 < t.size) (l : j < t.size) : (t.flat (t.whole 0) (t.whole 1)).get j = t.lift (t.spot 4 0) (t.spot 4 j) := by
  simp only [Class.flat, Class.lift, g.codes n l.pos]; split_ifs with h; swap; /-> h : ¬(lowerSide = true ∧ t.pos 0 = 0)  ⊢ (t.codes (Tuple.whole 0 t) (Tuple.whole 1 t)).get j = t.spot 4 j -/ exact g.codes n l
  --> h : lowerSide = true ∧ t.pos 0 = 0
  --> ⊢ ((t.codes (Tuple.whole 0 t) (Tuple.whole 1 t)).addSite MM (rel (t.spot 4 0) 0)).get j = rel (t.spot 4 0) (t.spot 4 j)
  have m := (MM_cases.resolve_right (by simp [h])).2
  --> m : MM = 22
  rw [Vec.addSite, Vec.get_mapWords Valid (addXY MM · _) (fun _ _ _ a b c => a.addSites b (by omega) (fun l r => (c l r).imp .step .step) (valid_rel ..)) (by simp [Vec.cap]; omega) l
    fun j r => g.codes n (r.trans_lt l) ▸ g.valid j, g.codes n l]
  --> ⊢ addXY MM (t.spot 4 j) (rel (t.spot 4 0) 0) = rel (t.spot 4 0) (t.spot 4 j)
  have := g.valid 0; simp only [Valid, addXY, rel, digits_MM] at this ⊢; rw [m] at this ⊢; clear * - this; /-> this : t.spot 4 0 % 256 < 22 ∧ t.spot 4 0 / 256 < 22  ⊢ (t.spot 4 j % 256 + (0 % 256 + (22 + 10) - t.spot 4 0 % 256) % 22) % 22 + 256 * ((t.spot 4 j / 256 + (0 / 256 + (22 + 10) - t.spot 4 0 / 256) % 22) % 22) = (t.spot 4 j % 256 + (22 + 10) - t.spot 4 0 % 256) % 22 + 256 * ((t.spot 4 j / 256 + (22 + 10) - t.spot 4 0 / 256) % 22) -/ congr 1 <;> omega

theorem spot_out (g : t.Good) (l : j < t.pos 0) : t.spot 4 j = centred (10 + j + 256 * 11) := by
  have (h) (l : h ≤ 2) := min_eq_left l ▸ g.outs h j
  --> this : ∀ h ≤ 2, lane 5 (t.outs h) j = if j < t.pos 0 then (fun j => if h = 0 then 10 + j else if h = 1 then 11 else 128 - t.bias) j else 0
  simp [spot, ↓digit_eq l (by decide) le_rfl, digit, this, l]

theorem lifts (g : t.Good) (a : i ≤ 21) (b : j ≤ 21) : let x := t.spot 4 0; let y := centred (i + 256 * j); Res.Lifts (pt x) (t.lift x x) (pt y) (t.lift x y) := by
  have s := (g.small le_rfl 0).1
  --> s : t.digit 0 0 4 ≤ 21 ∧ t.digit 1 0 4 ≤ 21 ∧ (0 < t.digit 1 0 4 ↔ 0 < t.pos 4)
  have p := centred_eq s.1 (t.digit 1 0 4); have q := centred_eq a j; have o := g.spot_out (j := 0)
  --> p : centred (t.digit 0 0 4 + 256 * t.digit 1 0 4) % 256 = t.digit 0 0 4 + (MM / 2 - 11) ∧ centred (t.digit 0 0 4 + 256 * t.digit 1 0 4) / 256 = t.digit 1 0 4 + (MM / 2 - 11)
  --> q : centred (i + 256 * j) % 256 = i + (MM / 2 - 11) ∧ centred (i + 256 * j) / 256 = j + (MM / 2 - 11)
  --> o : 0 < t.pos 0 → t.spot 4 0 = centred (10 + 0 + 256 * 11)
  have v : Valid (centred (i + 256 * j)) := by simp only [Valid, q]; clear * - a b; have := MM_cases; /-> this : lowerSide = true ∧ MM = 22 ∨ lowerSide = false ∧ MM = 128  ⊢ i + (MM / 2 - 11) < MM ∧ j + (MM / 2 - 11) < MM -/ omega
  simp only [Class.lift]; split_ifs with h
  --> h : lowerSide = true ∧ t.pos 0 = 0
  --> ⊢ Res.Lifts (pt (t.spot 4 0)) (rel (t.spot 4 0) (t.spot 4 0)) (pt (centred (i + 256 * j))) (rel (t.spot 4 0) (centred (i + 256 * j)))
  · rw [rel_self]; /-> ⊢ Res.Lifts (pt (t.spot 4 0)) 2570 (pt (centred (i + 256 * j))) (rel (t.spot 4 0) (centred (i + 256 * j))) -/ exact ⟨(valid_rel ..).lt.trans (by decide), fun d s => s.add_eq_pt (g.valid 0) v (.inl h.1)⟩
  --> h : ¬(lowerSide = true ∧ t.pos 0 = 0)
  --> ⊢ Res.Lifts (pt (t.spot 4 0)) (t.spot 4 0) (pt (centred (i + 256 * j))) (centred (i + 256 * j))
  refine ⟨v.lt.trans (by decide), fun d r => ?_⟩
  --> d : Plane;  r : Short d
  --> ⊢ pt (t.spot 4 0) + wrap d = pt (centred (i + 256 * j)) ↔ d = pl (centred (i + 256 * j)) - pl (t.spot 4 0)
  rw [pt, pt, ← map_add, eq_sub_iff_add_eq']
  --> ⊢ wrap (pl (t.spot 4 0) + d) = wrap (pl (centred (i + 256 * j))) ↔ pl (t.spot 4 0) + d = pl (centred (i + 256 * j))
  refine ⟨(wrap_inj · ?_), congrArg _⟩
  --> x✝ : wrap (pl (t.spot 4 0) + d) = wrap (pl (centred (i + 256 * j)))
  --> ⊢ (pl (t.spot 4 0) + d).1 < (pl (centred (i + 256 * j))).1 + ↑MM ∧ (pl (centred (i + 256 * j))).1 < (pl (t.spot 4 0) + d).1 + ↑MM ∧ (pl (t.spot 4 0) + d).2 < (pl (centred (i + 256 * j))).2 + ↑MM ∧ (pl (centred (i + 256 * j))).2 < (pl (t.spot 4 0) + d).2 + ↑MM
  simp only [pl, spot, Prod.fst_add, Prod.snd_add]; simp only [spot, centred, add_left_inj] at o
  --> o : 0 < t.pos 0 → t.digit 0 0 4 + 256 * t.digit 1 0 4 = 10 + 0 + 256 * 11
  --> ⊢ ↑(centred (t.digit 0 0 4 + 256 * t.digit 1 0 4)) % 256 + d.1 < ↑(centred (i + 256 * j)) % 256 + ↑MM ∧ ↑(centred (i + 256 * j)) % 256 < ↑(centred (t.digit 0 0 4 + 256 * t.digit 1 0 4)) % 256 + d.1 + ↑MM ∧ ↑(centred (t.digit 0 0 4 + 256 * t.digit 1 0 4)) / 256 + d.2 < ↑(centred (i + 256 * j)) / 256 + ↑MM ∧ ↑(centred (i + 256 * j)) / 256 < ↑(centred (t.digit 0 0 4 + 256 * t.digit 1 0 4)) / 256 + d.2 + ↑MM
  unfold Short at r
  --> r : -10 ≤ d.1 ∧ d.1 ≤ 10 ∧ -10 ≤ d.2 ∧ d.2 ≤ 10
  obtain e | e := MM_cases <;> simp only [e, true_and] at h ⊢ <;> omega

theorem listed [Fact Res.Checks] (g : t.Good) (d : Distinct (t.ket 4)) (k : IsSize t.size) (b : ¬(t.kind 0).bag ≤ 2) (r : t.rule ≠ 0) :
    let h := find t.size (t.flat (t.whole 0) (t.whole 1)).get; let S := sites (t.ket 4); let κ := t.kind 0; let C := κ.supp (t.e 0)
    h.s < nShapes → (C = S → κ.ty / 2 < t.pos 0) ∧
      (¬answer (t.ask (t.whole 0) (t.whole 1) h) ↔ Res.Listed S C (if κ.ty = 2 then tip 1 else tip 0) (if κ.ty = 1 then tip 0 else tip 1)) := by
  intro h S κ C f
  --> h : Hit;  S : Finset Pt;  κ : Kind;  C : Finset Pt;  f : h.s < nShapes
  have n : ¬12 < t.size := by omega
  have o : t.pos 0 ≤ 2 := t.start.1 ▸ g.1.port.1
  have τ : κ.ty = 1 ∨ κ.ty = 2 ∨ κ.ty = 3 := ((g.2 0 four_pos).has b).2.2.2.2
  have c : tip (κ.ty / 2) ∈ C ∧ (tip (1 - κ.ty / 2) ∈ C ↔ κ.ty = 3) := (g.2 0 four_pos).tips b
  have tips (j) (l : j < 2) : tip j ∈ S → j < t.pos 0 := by
    rw [g.mem_sites le_rfl, ← t.start.1]; /-> ⊢ ((∃ j_1 < t.pos 0, tip j_1 = tip j) ∨ ∃ i < 4, tip j ∈ (t.kind i).supp (t.e i) \ {tip 0, tip 1}) → j < t.pos 0 -/ interval_cases j <;> interval_cases t.pos 0 <;> simp [tip_ne]
  have mem (n) (l : n ≤ 4) (x) : x ∈ sites (t.ket n) ↔ ∃ j < t.size, j < t.pos n ∧ pt (t.spot 4 j) = x := by
    simp [sites, ket]; refine exists_congr fun j => ?_
    --> j : ℕ  ⊢ j < t.pos n ∧ pt (t.spot n j) = x ↔ j < t.size ∧ j < t.pos n ∧ pt (t.spot 4 j) = x
    by_cases r : j < t.pos n <;> simp [r]; /-> r : j < t.pos n  ⊢ pt (t.spot n j) = x ↔ j < t.size ∧ pt (t.spot 4 j) = x -/ simp [spot, Class.size, digit_eq r l le_rfl]
  refine ⟨fun e => tips _ (by omega) (e ▸ c.1), ?_⟩
  --> ⊢ ¬answer (t.ask (Tuple.whole 0 t) (Tuple.whole 1 t) h) = true ↔ Res.Listed S C (if κ.ty = 2 then tip 1 else tip 0) (if κ.ty = 1 then tip 0 else tip 1)
  have z := g.flat n (j := 0) (by omega)
  --> z : (t.flat (Tuple.whole 0 t) (Tuple.whole 1 t)).get 0 = t.lift (t.spot 4 0) (t.spot 4 0)
  have p (j : ℕ) := g.lifts (i := 10 + j % 2) (j := 11) (by omega) (by decide)
  --> p : ∀ (j : ℕ), have x := t.spot 4 0; have y := centred (10 + j % 2 + 256 * 11); Res.Lifts (pt x) (t.lift x x) (pt y) (t.lift x y)
  simp only [← z, ← tip.eq_1] at p
  --> p : ∀ (j : ℕ), Res.Lifts (pt (t.spot 4 0)) ((t.flat (Tuple.whole 0 t) (Tuple.whole 1 t)).get 0) (tip (j % 2)) (t.lift (t.spot 4 0) (centred (10 + j % 2 + 256 * 11)))
  have m (x : Pt) := (mem 1 (by decide) x).symm.trans (g.mem_sites (by decide))
  --> m : ∀ (x : Pt), (∃ j < t.size, j < t.pos 1 ∧ pt (t.spot 4 j) = x) ↔ (∃ j < port t.f 0, tip j = x) ∨ ∃ i < 1, x ∈ (t.kind i).supp (t.e i) \ {tip 0, tip 1}
  simp only [← t.start.1, Nat.lt_one_iff, exists_eq_left, mem_sdiff, mem_insert, mem_singleton] at m
  --> m : ∀ (x : Pt), … ↔ (∃ j < t.pos 0, tip j = x) ∨ x ∈ (t.kind 0).supp (t.e 0) ∧ ¬(x = tip 0 ∨ x = tip 1)
  have s := mem 4 le_rfl
  --> s : ∀ (x : Pt), x ∈ sites (t.ket 4) ↔ ∃ j < t.size, j < t.pos 4 ∧ pt (t.spot 4 j) = x
  have e (j) (l : j < t.pos 0) : pt (t.spot 4 j) = tip j := by rw [g.spot_out l, tip]
  simp only [ket, ← range_val, Slots.distinct_map, mem_range, ← Class.size.eq_1] at d
  --> d : ∀ i < t.size, ∀ j < t.size, pt (t.spot 4 i) = pt (t.spot 4 j) → i = j
  have := Res.listed_iff (p := (pt <| t.spot 4 ·)) (S := S) (C := C) (m := t.others) k f (by ext; /-> a✝ : Pt  ⊢ a✝ ∈ image (fun x => pt (t.spot 4 x)) (range t.size) ↔ a✝ ∈ S -/ simp [S, sites, ket, Class.size])
    (fun i l => by rw [z, g.flat n l]; have := (g.small le_rfl i).1; exact g.lifts this.1 this.2.1) (p (κ.ty + 1)) (p (κ.ty / 2)) ?_ fun i l => ?_
  · have w (h) (l : h ≤ 2) : t.whole h % 32 = _ := lane_zero.symm.trans (g.whole n l (by decide))
    --> w : ∀ h ≤ 2, Tuple.whole h t % 32 = t.digit h 0 4
    have b (w l) : getLane 1 w l = 1 ↔ ¬getLane 1 w l = 0 := by simp [getLane, lane]
    simp [w, b, ← spot.eq_1, answer, Class.ask, r, route, verdict, Res.member, show t.ty 0 = κ.ty from rfl, h, Nat.sub_eq_zero_iff_le] at this ⊢
    obtain τ | τ | τ := τ <;> simpa [τ] using this
  --> ⊢ tip ((κ.ty + 1) % 2) ∈ C ∧ tip (κ.ty / 2 % 2) ∈ C ∧ C ⊆ insert (tip ((κ.ty + 1) % 2)) (insert (tip (κ.ty / 2 % 2)) S)
  · obtain τ | τ | τ := τ <;> simp [τ] at c <;> simp [τ, c, subset_iff, S, s, ← Class.size.eq_1] <;> clear * - m c <;> grind only
  --> i : ℕ;  l : i < t.size  ⊢ lane 1 t.others i = 0 ↔ pt (t.spot 4 i) ∈ C.erase (tip (κ.ty / 2 % 2))
  rw [Class.others, t.column_eq, lane_ofLanes (by grind only), if_pos (by omega), ite_eq_left_iff, show t.ty 0 = κ.ty from rfl]
  --> ⊢ ¬(i < t.pos 1 ∧ (i < t.pos 0 → i = 0 ∧ κ.ty = 3)) → 1 = 0 ↔ pt (t.spot 4 i) ∈ C.erase (tip (κ.ty / 2 % 2))
  by_cases a : i < t.pos 0
  --> a : i < t.pos 0
  · simp only [e i a, a, (digit_eq a zero_le_one (by decide)).1]; replace a := a.trans_le o
    --> a : i < 2  ⊢ ¬(True ∧ (True → i = 0 ∧ κ.ty = 3)) → 1 = 0 ↔ tip i ∈ C.erase (tip (κ.ty / 2 % 2))
    interval_cases i <;> obtain τ | τ | τ := τ <;> simp [τ] at c <;> simp [τ, c, tip_ne]
  --> a : ¬i < t.pos 0
  have (j) (r : j < 2) : pt (t.spot 4 i) ≠ tip j := fun h =>
    have r := tips j r ((s _).2 ⟨i, l, l, h⟩); a (d i l j (digit_eq r (by decide) le_rfl).1 (h.trans (e j r).symm) ▸ r)
  simp [a, this, Nat.mod_lt]; specialize m (pt (t.spot 4 i)); clear * - m this d l o; /-> m : (∃ j < t.size, j < t.pos 1 ∧ pt (t.spot 4 j) = pt (t.spot 4 i)) ↔ (∃ j < t.pos 0, tip j = pt (t.spot 4 i)) ∨ pt (t.spot 4 i) ∈ (t.kind 0).supp (t.e 0) ∧ ¬(pt (t.spot 4 i) = tip 0 ∨ pt (t.spot 4 i) = tip 1)  ⊢ i < t.pos 1 ↔ ¬pt (t.spot 4 i) = tip (κ.ty / 2 % 2) ∧ pt (t.spot 4 i) ∈ C -/ grind only

theorem covered [Fact Res.Checks] (g : t.Good) (w : t.weight ≠ 0) (d : t.apart (t.whole 0) (t.whole 1)) : let S := sites (t.ket 4)
    ¬t.live ↔ InTab S ∧ ∀ i < 4, Keeps (tip 0) (tip 1) t.f i S ((t.kind i).supp (t.e i)) := by
  intro S
  --> S : Finset Pt
  --> ⊢ ¬t.live = true ↔ InTab S ∧ ∀ i < 4, Keeps (tip 0) (tip 1) t.f i S ((t.kind i).supp (t.e i))
  have n : #S = t.size := by simp [S, (g.apart.1 d).card]; /-> ⊢ Multiset.card (t.ket 4) = t.size -/ simp [ket, Class.size]
  have c (i) (l : i < 4) : #((t.kind i).supp (t.e i)) = t.k i := (g.2 i l).on.2
  have r : t.rule = _ := t.column_eq _
  --> r : t.rule = if IsSize t.size then rule t.f t.k else 2
  simp only [live, d, true_and, decide_eq_true_eq]
  --> ⊢ ¬(t.rule = 2 ∨ nShapes ≤ { key := t.lookup (Tuple.whole 0 t) (Tuple.whole 1 t), entry := Tab.probe t.size (t.lookup (Tuple.whole 0 t) (Tuple.whole 1 t) / 8) }.s ∨ answer (t.ask (Tuple.whole 0 t) (Tuple.whole 1 t) { key := t.lookup (Tuple.whole 0 t) (Tuple.whole 1 t), entry := Tab.probe t.size (t.lookup (Tuple.whole 0 t) (Tuple.whole 1 t) / 8) }) = true) ↔ …
  split_ifs at r with k; swap; /-> k : ¬IsSize t.size;  r : t.rule = 2 -/ exact iff_of_false (by simp [r]) (k <| n ▸ ·.1.isSize)
  --> k : IsSize t.size;  r : t.rule = rule t.f t.k
  have F := find_near (c := (t.flat (t.whole 0) (t.whole 1)).get) (p := (pt <| t.spot 4 ·)) k (fun _ _ => Vec.get_lt ..) fun i l => by
    --> i : ℕ;  l : i < t.size
    --> ⊢ ∀ (d : Plane), Short d → (pt (t.spot 4 0) + wrap d = pt (t.spot 4 i) ↔ d = pl ((t.flat (Tuple.whole 0 t) (Tuple.whole 1 t)).get i) - pl ((t.flat (Tuple.whole 0 t) (Tuple.whole 1 t)).get 0))
    rw [g.flat (by omega) l, g.flat (by omega) l.pos]; have := (g.small le_rfl i).1; /-> this : t.digit 0 i 4 ≤ 21 ∧ t.digit 1 i 4 ≤ 21 ∧ (0 < t.digit 1 i 4 ↔ i < t.pos 4)  ⊢ ∀ (d : Plane), Short d → (… ↔ d = pl (t.lift (t.spot 4 0) (t.spot 4 i)) - pl (t.lift (t.spot 4 0) (t.spot 4 0))) -/ exact (g.lifts this.1 this.2.1).2
  --> F : have X := image (fun x => pt (t.spot 4 x)) (range t.size); have C := (find t.size (t.flat (Tuple.whole 0 t) (Tuple.whole 1 t)).get).cluster t.size (t.flat (Tuple.whole 0 t) (Tuple.whole 1 t)).get; if (find t.size (t.flat (Tuple.whole 0 t) (Tuple.whole 1 t)).get).s < nShapes then C.Ok ∧ C.supp (pt (t.spot 4 0)) = X else #X = t.size → ¬InTab X
  simp only [show (range t.size).image (pt <| t.spot 4 ·) = S by ext; simp [S, sites, ket, Class.size]] at F
  --> F : if … then ((find t.size (t.flat (Tuple.whole 0 t) (Tuple.whole 1 t)).get).cluster t.size (t.flat (Tuple.whole 0 t) (Tuple.whole 1 t)).get).Ok ∧ ((find t.size (t.flat (Tuple.whole 0 t) (Tuple.whole 1 t)).get).cluster t.size (t.flat (Tuple.whole 0 t) (Tuple.whole 1 t)).get).supp (pt (t.spot 4 0)) = S else #S = t.size → ¬InTab S
  rw [Class.lookup_eq k]
  --> ⊢ ¬(t.rule = 2 ∨ nShapes ≤ (find t.size (t.flat (Tuple.whole 0 t) (Tuple.whole 1 t)).get).s ∨ answer (t.ask (Tuple.whole 0 t) (Tuple.whole 1 t) (find t.size (t.flat (Tuple.whole 0 t) (Tuple.whole 1 t)).get)) = true) ↔ …
  split_ifs at F with l; swap; /-> l : ¬(find t.size (t.flat (Tuple.whole 0 t) (Tuple.whole 1 t)).get).s < nShapes;  F : #S = t.size → ¬InTab S -/ simp [not_lt.1 l, F n]
  --> l : (find t.size (t.flat (Tuple.whole 0 t) (Tuple.whole 1 t)).get).s < nShapes
  --> F : ((find t.size (t.flat (Tuple.whole 0 t) (Tuple.whole 1 t)).get).cluster t.size (t.flat (Tuple.whole 0 t) (Tuple.whole 1 t)).get).Ok ∧ ((find t.size (t.flat (Tuple.whole 0 t) (Tuple.whole 1 t)).get).cluster t.size (t.flat (Tuple.whole 0 t) (Tuple.whole 1 t)).get).supp (pt (t.spot 4 0)) = S
  have a (b r) := g.listed (g.apart.1 d) k b r l
  --> a : ¬(t.kind 0).bag ≤ 2 → t.rule ≠ 0 → ((t.kind 0).supp (t.e 0) = sites (t.ket 4) → (t.kind 0).ty / 2 < t.pos 0) ∧ (¬answer (t.ask (Tuple.whole 0 t) (Tuple.whole 1 t) (find t.size (t.flat (Tuple.whole 0 t) (Tuple.whole 1 t)).get)) = true ↔ Res.Listed (sites (t.ket 4)) ((t.kind 0).supp (t.e 0)) (if (t.kind 0).ty = 2 then tip 1 else tip 0) (if (t.kind 0).ty = 1 then tip 0 else tip 1))
  have b : t.f ≠ 0 → ¬(t.kind 0).bag ≤ 2 := t.kind_eq four_pos ▸ (by decide +kernel : ∀ f < 16, f ≠ 0 → ¬bagOf f 0 0 ≤ 2) _ g.1.f_lt
  have e : t.rule = 1 → (t.kind 0).ty / 2 < t.pos 0 → t.k 0 ≠ t.size := (checks.2.2.2.2.2.2.1 t.c g.1).1 w
  simp only [l.not_ge, (inTab_iff.2 ⟨_, F⟩).1, all_four, Keeps, t.ty_eq four_pos, rule, Nat.reduceEqDiff, ↓reduceIte] at c r ⊢
  --> r : t.rule = if t.f = 15 ∨ 4 < t.k 1 ∨ 4 < t.k 2 ∨ 4 < t.k 3 then 2 else if t.f = 0 ∨ t.f = 2 then 0 else 1
  --> c : #((t.kind 0).supp (t.e 0)) = t.k 0 ∧ #((t.kind 1).supp (t.e 1)) = t.k 1 ∧ #((t.kind 2).supp (t.e 2)) = t.k 2 ∧ #((t.kind 3).supp (t.e 3)) = t.k 3
  --> ⊢ ¬(t.rule = 2 ∨ False ∨ …) ↔ True ∧ (t.f = 0 ∨ t.f = 2 ∨ t.f ≠ 15 ∧ ((t.kind 0).supp (t.e 0) = S ∨ Res.Listed S ((t.kind 0).supp (t.e 0)) (if (t.kind 0).ty = 2 then tip 1 else tip 0) (if (t.kind 0).ty = 1 then tip 0 else tip 1))) ∧ #((t.kind 1).supp (t.e 1)) ≤ 4 ∧ #((t.kind 2).supp (t.e 2)) ≤ 4 ∧ #((t.kind 3).supp (t.e 3)) ≤ 4
  generalize find .. = h at a ⊢
  --> h : Hit
  --> a : ¬(t.kind 0).bag ≤ 2 → t.rule ≠ 0 → … ∧ (¬answer (t.ask (Tuple.whole 0 t) (Tuple.whole 1 t) h) = true ↔ …)
  --> ⊢ ¬(t.rule = 2 ∨ False ∨ answer (t.ask (Tuple.whole 0 t) (Tuple.whole 1 t) h) = true) ↔ …
  have z (r : t.rule = 0) : ¬answer (t.ask (t.whole 0) (t.whole 1) h) := by rw [Class.ask, if_pos r]; /-> ⊢ ¬answer 0 = true -/ nofun
  generalize answer _ = q, Res.Listed .. = p at a z ⊢
  --> q : Bool;  p : Prop;  a : ¬(t.kind 0).bag ≤ 2 → t.rule ≠ 0 → … ∧ (¬q = true ↔ p)
  --> z : t.rule = 0 → ¬q = true
  --> ⊢ ¬(t.rule = 2 ∨ False ∨ q = true) ↔ True ∧ (t.f = 0 ∨ t.f = 2 ∨ t.f ≠ 15 ∧ ((t.kind 0).supp (t.e 0) = S ∨ p)) ∧ …
  clear * - a b c e n r z; grind only

open Classical in
theorem live [Fact Res.Checks] (g : t.Good) (w : t.weight ≠ 0) :
    (if t.live then t.poly else 0) = (-1 : ℝ) ^ t.sign • uncovered (tip 0) (tip 1) t.vertex fun i => (t.kind i).unit (t.e i) := by
  obtain ⟨u, -, -, -, e⟩ := g.net
  --> u : Ten;  e : u.poly (t.ket 4) = termOf (tip 0) (tip 1) t.vertex fun i => (t.kind i).unit (t.e i)
  have (p : ℕ → Finset Pt → ℝ) : (termOf (tip 0) (tip 1) t.vertex fun i => dg (p i) ((t.kind i).unit (t.e i))) =
      (∏ i ∈ range 4, p i ((t.kind i).supp (t.e i))) • u.poly (t.ket 4) := by
    rw [e, termOf, termOf, ← term_smul]; /-> ⊢ (term (z (tip 0)) (z (tip 1)) t.vertex fun i => (piece (tip 0) (tip 1) (ty t.vertex i)) ((dg (p i)) ((t.kind i).unit (t.e i)))) = term (z (tip 0)) (z (tip 1)) t.vertex fun i => p i ((t.kind i).supp (t.e i)) • (piece (tip 0) (tip 1) (ty t.vertex i)) ((t.kind i).unit (t.e i)) -/ exact term_congr _ _ _ fun i l => by rw [dg_on (g.2 i l).on.1, map_smul]
  simp only [uncovered, cull, this, poly, ← e, map_smul, comp_on (on_poly _ _), smul_ite_zero, sum_ite_eq, prod_boole]
  --> ⊢ (if t.live = true then (-1) ^ t.sign • u.poly (t.ket 4) else 0) = (-1) ^ t.sign • (u.poly (t.ket 4) - if sites (t.ket 4) ∈ {S | InTab S} then (if ∀ i ∈ range 4, Keeps (tip 0) (tip 1) t.vertex i (sites (t.ket 4)) ((t.kind i).supp (t.e i)) then 1 else 0) • u.poly (t.ket 4) else 0)
  have k : Keeps (tip 0) (tip 1) t.vertex = Keeps (tip 0) (tip 1) t.f := by obtain e | ⟨f, i, -, e⟩ := g.vertex; rw [e.1]; unfold Keeps; simp [e, f]
  by_cases d : t.apart (t.whole 0) (t.whole 1)
  --> d : t.apart (Tuple.whole 0 t) (Tuple.whole 1 t) = true
  · simp only [ite_smul, zero_smul, ← ite_and, mem_filter_univ, mem_range, k, ← g.covered w d]; /-> ⊢ … = (-1) ^ t.sign • (u.poly (t.ket 4) - if ¬t.live = true then 1 • u.poly (t.ket 4) else 0) -/ cases t.live <;> simp
  --> d : ¬t.apart (Tuple.whole 0 t) (Tuple.whole 1 t) = true
  · simp [poly_eq_zero _ (g.apart.not.1 d)]

end Good
end Tuple
end
end MC.Term
end

section -- Term.Total
/-! The items of a bag add up to a slice of `T`. -/

namespace MC.Term
open Dimer Dimer.CC Ex Finset
noncomputable section
variable {κ : Kind} {a e τ : ℕ}

theorem Ico_first (k) : Ico (first k) (first (k + 1)) = {s ∈ range nShapes | legs s = k} := by ext; rw [mem_Ico_first]; simp; /-> ⊢ a✝ < nShapes → (k ≤ legs a✝ ∧ legs a✝ ≤ k ↔ legs a✝ = k) -/ omega

variable [World]

def slice (x y : Pt) (τ k : ℕ) : Alg Pt := if τ = 0 then 1 else dg (fun C => if (x ∈ C ↔ τ ≠ 2) ∧ (y ∈ C ↔ τ ≠ 1) ∧ #C = k then 1 else 0) T

def Kind.slice (κ : Kind) : Alg Pt := Term.slice (tip 0) (tip 1) κ.ty κ.k

def Kind.light (κ : Kind) : Alg Pt := κ.slice - if κ.bag = 1 ∧ κ.ty = 3 then hi • dot (tip (κ.ty / 2)) (tip 0) else 0

def Kind.item (κ : Kind) (w e : ℕ) : Alg Pt := (w / 2 ^ κ.bits * (-1) ^ κ.sign e : ℝ) • κ.unit e

def Kind.total (κ : Kind) : Alg Pt := ∑ e ∈ κ.items, κ.item (weight e) (itemCode κ.bag e)

theorem ren_slice (o v x y τ k) : ren (mov o v) (slice x y τ k) = slice (mov o v x) (mov o v y) τ k := by
  rw [slice, slice, apply_ite (ren _)]; nth_rw 2 [← ren_T o v]; rw [dg_ren]; /-> ⊢ (if τ = 0 then (ren (mov o v)) 1 else (ren (mov o v)) ((dg fun C => if (x ∈ C ↔ τ ≠ 2) ∧ (y ∈ C ↔ τ ≠ 1) ∧ #C = k then 1 else 0) T)) = if τ = 0 then 1 else (ren (mov o v)) ((dg fun S => if ((mov o v) x ∈ image (⇑(mov o v)) S ↔ τ ≠ 2) ∧ ((mov o v) y ∈ image (⇑(mov o v)) S ↔ τ ≠ 1) ∧ #(image (⇑(mov o v)) S) = k then 1 else 0) T) -/ simp [card_image_of_injective _ (mov o v).injective]

theorem sum_fibre [Fact Checks] {l} (h : l < 4) (c : ℕ → ℝ) (G : ℕ → Alg Pt) :
    ∑ i ∈ range 2048, (let i := 2048 * l + i; 2 • (Numerics.term_weight i / 2 ^ 41 * c i : ℝ) • G (pairSite i)) = ∑ z ∈ range 1024, fibre l c z • G z := by
  simp only [fibre, sum_smul, ite_smul, zero_smul]; rw [sum_comm]; refine sum_congr rfl fun i m => ?_
  --> i : ℕ;  m : i ∈ range 2048
  --> ⊢ 2 • (↑(Numerics.term_weight (2048 * l + i)) / 2 ^ 41 * c (2048 * l + i)) • G (pairSite (2048 * l + i)) = ∑ x ∈ range 1024, if pairSite (2048 * l + i) = x then (↑(Numerics.term_weight (2048 * l + i)) / 2 ^ 40 * c (2048 * l + i)) • G x else 0
  rw [sum_ite_eq, if_pos (by simp only [mem_range, pairSite, pairAt, lane]; omega)]; /-> ⊢ … = … • G (pairSite (2048 * l + i)) -/ module

theorem flipBy_mul (h : τ = 1 ∨ τ = 2 ∨ τ = 3) (e) : flipBy τ 0 * flipBy 1 e = flipBy τ e ∧ flipBy 1 e * flipBy τ 0 = flipBy τ e := by
  simp only [flipBy]
  obtain k | k := e.mod_two_eq_zero_or_one <;> rw [k] <;> obtain rfl | rfl | rfl := h <;>
    simp [Equiv.ext_iff, mov_apply, turn, tip_eq le_rfl, wrap_apply, Prod.ext_iff]

namespace Kind

theorem Proper.slice (p : κ.Proper) :
    κ.slice = ren (flipBy κ.ty 0) (∑ C with tip 0 ∈ C ∧ #C = κ.k, if tip 1 ∈ C ↔ κ.ty = 3 then comp C T else 0) := by
  rw [Kind.slice, Term.slice, if_neg (by omega)]; nth_rw 1 [← show ren (flipBy κ.ty 0) T = T from ren_T ..]
  --> ⊢ (dg fun C => if (tip 0 ∈ C ↔ κ.ty ≠ 2) ∧ (tip 1 ∈ C ↔ κ.ty ≠ 1) ∧ #C = κ.k then 1 else 0) ((ren (flipBy κ.ty 0)) T) = …
  rw [dg_ren, dg_eq_sum, sum_filter]; congr! 2 with C
  --> C : Finset Pt;  a✝ : C ∈ univ
  --> ⊢ (if (tip 0 ∈ image (⇑(flipBy κ.ty 0)) C ↔ κ.ty ≠ 2) ∧ (tip 1 ∈ image (⇑(flipBy κ.ty 0)) C ↔ κ.ty ≠ 1) ∧ #(image (⇑(flipBy κ.ty 0)) C) = κ.k then 1 else 0) • (comp C) T = if tip 0 ∈ C ∧ #C = κ.k then … else 0
  have := flipBy_tip p.2 0
  --> this : (flipBy κ.ty 0) (tip 0) = tip (κ.ty / 2) ∧ (flipBy κ.ty 0) (tip 1) = tip (1 - κ.ty / 2)
  simp only [← (flipBy κ.ty 0).injective.mem_finset_image (s := C), this, ite_smul, one_smul, zero_smul, ← ite_and,
    card_image_of_injective _ (flipBy κ.ty 0).injective]
  --> ⊢ (if … ∧ … ∧ #C = κ.k then (comp C) T else 0) = if (tip (κ.ty / 2) ∈ image (⇑(flipBy κ.ty 0)) C ∧ #C = κ.k) ∧ (tip (1 - κ.ty / 2) ∈ image (⇑(flipBy κ.ty 0)) C ↔ κ.ty = 3) then (comp C) T else 0
  generalize C.image (flipBy _ _) = S
  --> S : Finset Pt
  --> ⊢ (if (tip 0 ∈ S ↔ κ.ty ≠ 2) ∧ (tip 1 ∈ S ↔ κ.ty ≠ 1) ∧ #C = κ.k then (comp C) T else 0) = if (tip (κ.ty / 2) ∈ S ∧ #C = κ.k) ∧ (tip (1 - κ.ty / 2) ∈ S ↔ κ.ty = 3) then (comp C) T else 0
  refine if_congr ?_ rfl rfl; /-> ⊢ (tip 0 ∈ S ↔ κ.ty ≠ 2) ∧ (tip 1 ∈ S ↔ κ.ty ≠ 1) ∧ #C = κ.k ↔ (tip (κ.ty / 2) ∈ S ∧ #C = κ.k) ∧ (tip (1 - κ.ty / 2) ∈ S ↔ κ.ty = 3) -/ obtain t | t | t := p.2 <;> simp [t] <;> clear * - <;> tauto

variable [Fact Tab.Checks] [Fact Checks]

theorem Proper.pairs (p : κ.Proper) (k : κ.k = 2) :
    ∑ z ∈ range 1024, plain κ.ty z • dot (tip (κ.ty / 2)) (pairPt z) = κ.slice - if κ.ty = 3 then hi • dot (tip (κ.ty / 2)) (tip 0) else 0 := by
  have (z) (m : z ∈ range 1024) := congr($((checks.2.2.2.1 z (mem_range.1 m) (κ.ty - 1) (by omega)).2) • dot (tip (κ.ty / 2)) (pairPt z))
  --> this : ∀ z ∈ range 1024, (plain (κ.ty - 1 + 1) z + if 362 = z ∧ κ.ty - 1 + 1 = 3 then hi else 0) • dot (tip (κ.ty / 2)) (pairPt z) = (∑ j ∈ range 441, if hopSite (κ.ty - 1 + 1) j = z ∧ (hop j = 2570 + 1 ↔ κ.ty - 1 + 1 = 3) then t2 (hop j) else 0) • dot (tip (κ.ty / 2)) (pairPt z)
  replace := sum_congr rfl this
  --> this : ∑ x ∈ range 1024, (plain (κ.ty - 1 + 1) x + if 362 = x ∧ κ.ty - 1 + 1 = 3 then hi else 0) • dot (tip (κ.ty / 2)) (pairPt x) = ∑ x ∈ range 1024, (∑ j ∈ range 441, if hopSite (κ.ty - 1 + 1) j = x ∧ … then t2 (hop j) else 0) • dot (tip (κ.ty / 2)) (pairPt x)
  simp only [show κ.ty - 1 + 1 = κ.ty by omega, add_smul, sum_add_distrib, sum_smul, ite_smul, zero_smul, ite_and, sum_comm (t := range 441), sum_ite_eq] at this
  --> this : (∑ x ∈ range 1024, plain κ.ty x • dot (tip (κ.ty / 2)) (pairPt x) + if 362 ∈ range 1024 then if κ.ty = 3 then hi • dot (tip (κ.ty / 2)) (pairPt 362) else 0 else 0) = ∑ x ∈ range 441, if hopSite κ.ty x ∈ range 1024 then if hop x = 2570 + 1 ↔ κ.ty = 3 then t2 (hop x) • dot (tip (κ.ty / 2)) (pairPt (hopSite κ.ty x)) else 0 else 0
  rw [if_pos (mem_range.2 (by decide)), show pairPt 362 = tip 0 by rw [tip, pairPt]] at this
  --> this : (… + if κ.ty = 3 then hi • dot (tip (κ.ty / 2)) (tip 0) else 0) = …
  rw [eq_sub_iff_add_eq, this, p.slice, k, sum_pairs _ _ fun X n => by simp [comp_T_eq_zero n], map_sum]; clear this
  --> ⊢ (∑ x ∈ range 441, if hopSite κ.ty x ∈ range 1024 then if hop x = 2570 + 1 ↔ κ.ty = 3 then t2 (hop x) • dot (tip (κ.ty / 2)) (pairPt (hopSite κ.ty x)) else 0 else 0) = ∑ x ∈ range 441, (ren (flipBy κ.ty 0)) (if tip 1 ∈ {tip 0, tip 0 + wrap (offset (hop x))} ↔ κ.ty = 3 then (comp {tip 0, tip 0 + wrap (offset (hop x))}) T else 0)
  refine sum_congr rfl fun j l => ?_
  --> j : ℕ;  l : j ∈ range 441
  --> ⊢ (if hopSite κ.ty j ∈ range 1024 then if hop j = 2570 + 1 ↔ κ.ty = 3 then t2 (hop j) • dot (tip (κ.ty / 2)) (pairPt (hopSite κ.ty j)) else 0 else 0) = (ren (flipBy κ.ty 0)) (if tip 1 ∈ {tip 0, tip 0 + wrap (offset (hop j))} ↔ κ.ty = 3 then (comp {tip 0, tip 0 + wrap (offset (hop j))}) T else 0)
  have s := short_iff_hop.2 ⟨j, mem_range.1 l, rfl⟩; have r := short_offset.1 s
  --> s : Short (offset (hop j));  r : hop j % 256 ≤ 20 ∧ hop j / 256 ≤ 20
  have : tip 1 = tip 0 + wrap (offset (hop j)) ↔ hop j = ORG + 1 := by
    rw [tip_eq le_rfl, eq_comm, add_right_inj, s.wrap_inj (by decide), ← offset_injective.eq_iff]; /-> ⊢ offset (hop j) = (↑1, 0) ↔ offset (hop j) = offset (2570 + 1) -/ rfl
  have b : (if κ.ty = 1 then hop j % 256 else 21 - hop j % 256) ≤ 21 := by split <;> omega
  have e : pairPt (hopSite κ.ty j) = flipBy κ.ty 0 (tip 0 + wrap (offset (hop j))) := by
    simp only [pairPt, hopSite, Tab.div_mod (b.trans_lt (by decide : 21 < 32)), pt_centred b]
    --> ⊢ tip 0 + wrap (↑(if κ.ty = 1 then hop j % 256 else 21 - hop j % 256) - 10, ↑(hop j / 256 + 1) - 11) = …
    rw [flipBy_add, turn_flip p.2, tip_eq (a := _ / 2) (by omega), add_assoc, ← map_add]; congr 2
    --> ⊢ … = (↑(κ.ty / 2), 0) + (if κ.ty = 1 then (offset (hop j)).1 else -(offset (hop j)).1, if 0 % 2 = 0 then (offset (hop j)).2 else -(offset (hop j)).2)
    obtain t | t | t := p.2 <;> simp [t, offset] <;> omega
  rw [if_pos (by rw [mem_range, hopSite]; /-> ⊢ (32 * (hop j / 256 + 1) + if κ.ty = 1 then hop j % 256 else 21 - hop j % 256) < 1024 -/ omega)]
  --> ⊢ (if hop j = 2570 + 1 ↔ κ.ty = 3 then … else 0) = …
  simp [tip_ne.symm, this, comp_pair s.valid, apply_ite (ren _), e, flipBy_tip p.2, ren_dot]

def rootTerm (g a : ℕ) : Alg Pt := (stab (sorted (a / 64)) : ℝ)⁻¹ • comp ((turned g a).supp (tip 0)) T

def half (κ : Kind) : Alg Pt := ∑ j ∈ Ico (first κ.k) (first (κ.k + 1)), ∑ r ∈ range 64, if κ.Has (64 * j + r) then rootTerm 0 (64 * j + r) else 0

theorem Proper.half (p : κ.Proper) : ren (flipBy κ.ty 0) κ.half + ren (flipBy κ.ty 1) κ.half = κ.slice := by
  let F s l o := let X := (rooted s o l).supp (tip 0); if tip 1 ∈ X ↔ κ.ty = 3 then comp X T else 0
  rw [p.slice, ← (flipBy_mul p.2 1).1, ← ren_ren, ← map_add, ← filter_filter, sum_filter, sum_rooted _ _ fun X n => by simp [comp_T_eq_zero n]]
  --> ⊢ (ren (flipBy κ.ty 0)) (κ.half + (ren (flipBy 1 1)) κ.half) = (ren (flipBy κ.ty 0)) (∑ s ∈ range nShapes, (↑(stab s))⁻¹ • ∑ o ∈ range 8, ∑ leg ∈ range (legs s), if #((rooted s o leg).supp (tip 0)) = κ.k then if tip 1 ∈ (rooted s o leg).supp (tip 0) ↔ κ.ty = 3 then (comp ((rooted s o leg).supp (tip 0))) T else 0 else 0)
  congr 1; trans ∑ s ∈ Ico (first κ.k) (first (κ.k + 1)), ∑ l ∈ range κ.k, (stab s : ℝ)⁻¹ • ∑ o ∈ range 8, F s l o; swap
  --> ⊢ ∑ s ∈ Ico (first κ.k) (first (κ.k + 1)), ∑ l ∈ range κ.k, (↑(stab s))⁻¹ • ∑ o ∈ range 8, F s l o = ∑ s ∈ range nShapes, …
  · rw [Ico_first, sum_filter]; refine sum_congr rfl fun s m => ?_
    --> s : ℕ;  m : s ∈ range nShapes  ⊢ (if legs s = κ.k then … else 0) = …
    simp +contextual only [fun o i l => (ok_rooted (leg := i) (mem_range.1 m) o (mem_range.1 l)).card, rooted_s, ← smul_sum, sum_comm (s := range 8)]
    --> ⊢ (if legs s = κ.k then (↑(stab s))⁻¹ • ∑ x ∈ range κ.k, ∑ o ∈ range 8, F s x o else 0) = (↑(stab s))⁻¹ • ∑ y ∈ range (legs s), ∑ x ∈ range 8, if legs s = κ.k then if tip 1 ∈ (rooted s x y).supp (tip 0) ↔ κ.ty = 3 then (comp ((rooted s x y).supp (tip 0))) T else 0 else 0
    split <;> simp [F, *]
  --> ⊢ κ.half + (ren (flipBy 1 1)) κ.half = ∑ s ∈ Ico (first κ.k) (first (κ.k + 1)), ∑ l ∈ range κ.k, (↑(stab s))⁻¹ • ∑ o ∈ range 8, F s l o
  simp only [← sum_sorted _ _ fun s => ∑ l ∈ _, (stab s : ℝ)⁻¹ • _, Kind.half, map_sum, ← sum_add_distrib]
  --> ⊢ ∑ x ∈ Ico (first κ.k) (first (κ.k + 1)), ∑ x_1 ∈ range 64, ((if κ.Has (64 * x + x_1) then rootTerm 0 (64 * x + x_1) else 0) + (ren (flipBy 1 1)) (if κ.Has (64 * x + x_1) then rootTerm 0 (64 * x + x_1) else 0)) = ∑ j ∈ Ico (first κ.k) (first (κ.k + 1)), ∑ l ∈ range κ.k, (↑(stab (sorted j)))⁻¹ • ∑ o ∈ range 8, F (sorted j) l o
  refine sum_congr rfl fun j n => ?_
  --> j : ℕ;  n : j ∈ Ico (first κ.k) (first (κ.k + 1))
  --> ⊢ ∑ x ∈ range 64, ((if κ.Has (64 * j + x) then rootTerm 0 (64 * j + x) else 0) + (ren (flipBy 1 1)) (if κ.Has (64 * j + x) then rootTerm 0 (64 * j + x) else 0)) = …
  rw [Ico_first, mem_filter, mem_range] at n
  --> n : j < nShapes ∧ legs j = κ.k
  have ⟨m, k, _⟩ := n.2 ▸ sorted_spec n.1
  --> m : sorted j < nShapes;  k : legs (sorted j) = κ.k;  right✝ : wtAt j = MC.wt (sorted j)
  rw [Tab.sum_range_mul 16 4, show range κ.k = {l ∈ range 16 | l < κ.k} by ext; simp; omega, sum_filter]
  --> ⊢ ∑ b ∈ range 16, ∑ a ∈ range 4, ((if κ.Has (64 * j + (4 * b + a)) then rootTerm 0 (64 * j + (4 * b + a)) else 0) + (ren (flipBy 1 1)) (if κ.Has (64 * j + (4 * b + a)) then rootTerm 0 (64 * j + (4 * b + a)) else 0)) = ∑ a ∈ range 16, if a < κ.k then (↑(stab (sorted j)))⁻¹ • ∑ o ∈ range 8, F (sorted j) a o else 0
  refine sum_congr rfl fun l b => (sum_congr rfl fun o q => ?_).trans (b := ∑ o ∈ range 4, if l < κ.k then
    let o := o % 2 + 4 * (o / 2); (stab (sorted j) : ℝ)⁻¹ • (F (sorted j) l (mul8 0 o) + F (sorted j) l (mul8 2 o)) else 0) ?_
  swap; clear_value F; split <;> simp [sum_range_succ, mul8]; /-> l : ℕ;  b : l ∈ range 16;  h✝ : l < κ.k  ⊢ (long) -/ abel
  --> l : ℕ;  b : l ∈ range 16;  o : ℕ;  q : o ∈ range 4
  --> ⊢ (if κ.Has (64 * j + (4 * l + o)) then rootTerm 0 (64 * j + (4 * l + o)) else 0) + (ren (flipBy 1 1)) (if κ.Has (64 * j + (4 * l + o)) then rootTerm 0 (64 * j + (4 * l + o)) else 0) = if l < κ.k then let o := o % 2 + 4 * (o / 2); (↑(stab (sorted j)))⁻¹ • (F (sorted j) l (mul8 0 o) + F (sorted j) l (mul8 2 o)) else 0
  generalize e : 64 * j + _ = a
  --> a : ℕ;  e : 64 * j + (4 * l + o) = a
  --> ⊢ (if κ.Has a then rootTerm 0 a else 0) + (ren (flipBy 1 1)) (if κ.Has a then rootTerm 0 a else 0) = …
  obtain ⟨rfl, rfl, f⟩ : a / 64 = j ∧ a / 4 % 16 = l ∧ o % 2 = a % 2 ∧ o / 2 = a / 2 % 2 := by rw [mem_range] at b q; clear p; /-> b : l < 16;  q : o < 4 -/ omega
  --> ⊢ … = if a / 4 % 16 < κ.k then let o := o % 2 + 4 * (o / 2); (↑(stab (sorted (a / 64))))⁻¹ • (F (sorted (a / 64)) (a / 4 % 16) (mul8 0 o) + F (sorted (a / 64)) (a / 4 % 16) (mul8 2 o)) else 0
  by_cases r : a / 4 % 16 < κ.k; swap; /-> r : ¬a / 4 % 16 < κ.k -/ simp [Has, r]
  --> r : a / 4 % 16 < κ.k
  have H := has_self m (k ▸ r)
  --> H : have k := legs (sorted (a / 64)); { bag := 0, ty := if beside a < k then 3 else 1, k := k }.Has a
  have := H.supp 1 1
  --> this : (turned (1 / 2 + 2 * (1 % 2)) a).supp (tip (1 / 2)) = image (⇑(flipBy 1 1)) ((turned 0 a).supp (tip 0))
  simp only [f, F, ← turned.eq_1, rootTerm]
  have t (C : Finset Pt) := (flipBy_tip (.inl rfl) 1).2 ▸ (flipBy 1 1).injective.mem_finset_image (s := C) (a := tip 1)
  --> t : ∀ (C : Finset Pt), tip (1 - 1 / 2) ∈ image (⇑(flipBy 1 1)) C ↔ tip 1 ∈ C  ⊢ (long)
  simp [this, t, H.mem_supp, Has, m, p.2, k, r, -mem_image]; /-> ⊢ (ren (flipBy 1 1)) (if beside a < κ.k ↔ κ.ty = 3 then (↑(stab (sorted (a / 64))))⁻¹ • (comp ((turned 0 a).supp (tip 0))) T else 0) = if beside a < κ.k ↔ κ.ty = 3 then (↑(stab (sorted (a / 64))))⁻¹ • (comp (image (⇑(flipBy 1 1)) ((turned 0 a).supp (tip 0)))) T else 0 -/ split <;> simp [ren_comp, show ren (flipBy 1 1) T = T from ren_T ..]

theorem Proper.total (p : κ.Proper) (b : κ.bag = 4 ∨ κ.bag = 5) : κ.total = ren (flipBy κ.ty 0) κ.half + ren (flipBy κ.ty (5 - κ.bag)) κ.half := by
  have {a m} (H : κ.Has a) (l : m < 2) : κ.item (2 * MC.wt (sorted (a / 64))) (2 * a + m) = ren (flipBy κ.ty m) (rootTerm 0 a) := by
    rw [rootTerm, map_smul, ren_comp, ← H.supp, flipBy, ren_T, (H.ok _).comp_ten, smul_smul, item]
    --> ⊢ (↑(2 * MC.wt (sorted (a / 64))) / 2 ^ κ.bits * (-1) ^ κ.sign (2 * a + m)) • κ.unit (2 * a + m) = ((↑(stab (sorted (a / 64))))⁻¹ * (↑(nrm (turned (κ.ty / 2 + 2 * (m % 2)) a).s) / 2 ^ 40)) • (ten (shapeId (legs (turned (κ.ty / 2 + 2 * (m % 2)) a).s) (turned (κ.ty / 2 + 2 * (m % 2)) a).s)).place ((turned (κ.ty / 2 + 2 * (m % 2)) a).site (tip (κ.ty / 2)))
    have := stab_pos (sorted (a / 64))
    --> this : 0 < stab (sorted (a / 64))
    refine congrArg₂ _ ?_ ?_ <;> obtain b | b := b <;> simp [nrm, bits, sign, unit, id, b, placed, (Tab.div_mod l _).1, H.2.1] <;> field_simp
  simp (disch := omega) only [Kind.total, Ok.sum (.inr ⟨p, .inr (.inr b)⟩), if_neg, Kind.half, map_sum, ← sum_add_distrib]
  refine sum_congr rfl fun j _ => sum_congr rfl fun r l => ?_; split; swap; /-> j : ℕ;  x✝ : j ∈ Ico (first κ.k) (first (κ.k + 1));  r : ℕ;  l : r ∈ range 64;  h✝ : ¬κ.Has (64 * j + r)  ⊢ 0 = (ren (flipBy κ.ty 0)) 0 + (ren (flipBy κ.ty (5 - κ.bag))) 0 -/ simp
  --> j : ℕ;  x✝ : j ∈ Ico (first κ.k) (first (κ.k + 1));  r : ℕ;  l : r ∈ range 64
  --> h✝ : κ.Has (64 * j + r)
  --> ⊢ κ.item (2 * MC.wt (sorted j)) (2 * (64 * j + r) + 0) + κ.item (2 * MC.wt (sorted j)) (2 * (64 * j + r) + (5 - κ.bag)) = (ren (flipBy κ.ty 0)) (rootTerm 0 (64 * j + r)) + (ren (flipBy κ.ty (5 - κ.bag))) (rootTerm 0 (64 * j + r))
  rw [← this ‹_› two_pos, ← this ‹_› (by omega), (Tab.div_mod (mem_range.1 l) j).1]

theorem Ok.total (k : κ.Ok) (n : κ.bag < 2 ∨ κ.bag = 4) : κ.total = κ.light := by
  rw [light]
  --> ⊢ κ.total = κ.slice - if κ.bag = 1 ∧ κ.ty = 3 then hi • dot (tip (κ.ty / 2)) (tip 0) else 0
  obtain b | ⟨p, ⟨b, t⟩ | b⟩ : κ.bag = 0 ∧ κ.ty = 0 ∨ κ.Proper ∧ (κ.bag = 1 ∧ κ.k = 2 ∨ κ.bag = 4) := by unfold Ok at k; /-> k : κ.bag = 0 ∧ κ.ty = 0 ∧ κ.k = 0 ∨ κ.Proper ∧ (κ.k = 2 ∧ (κ.bag = 1 ∨ κ.bag = 2 ∧ κ.ty = 2) ∨ κ.bag = 3 ∧ κ.ty = 1 ∨ κ.bag = 4 ∨ κ.bag = 5) -/ omega
  · simp [Kind.total, ↓k.sum, item, slice, Term.slice, bits, sign, unit, b, -nsmul_eq_mul]; /-> ⊢ 2 • 2⁻¹ • 1 = 1 -/ module
  · simpa [Kind.total, ↓k.sum, item, bits, sign, unit, b] using (sum_fibre (by omega) ((-1) ^ pairAt · 2) _).trans (p.pairs t)
  · simp [p.total (.inl b), b, p.half]

theorem Ok.mirror (k : κ.Ok) (n : κ.bag = 5) : κ.total + ren (flipBy 1 1) κ.total = κ.slice + κ.slice := by
  have p := (k.resolve_left (by omega)).1
  --> p : κ.Proper
  simp only [p.total (.inr n), n, map_add, ren_ren, flipBy_mul p.2 1, ← p.half]; /-> ⊢ (ren (flipBy κ.ty 0)) κ.half + (ren (flipBy κ.ty (5 - 5))) κ.half + ((ren (flipBy κ.ty 1)) κ.half + (ren (flipBy κ.ty 1)) κ.half) = (ren (flipBy κ.ty 0)) κ.half + (ren (flipBy κ.ty 1)) κ.half + ((ren (flipBy κ.ty 0)) κ.half + (ren (flipBy κ.ty 1)) κ.half) -/ abel

theorem left_total {k} (h : Ok ⟨3, 1, k⟩) : sym (occ {tip 0} (total ⟨3, 1, k⟩)) =
    (8 : ℝ) • sym (∑ s ∈ Ico (first k) (first (k + 1)), (stab s : ℝ)⁻¹ • (leftTen s).place fun i => wrap (pos s i)) := by
  rw [← sum_sorted, total, h.sum]
  simp only [Nat.reduceEqDiff, Nat.reduceLeDiff, ↓reduceIte, map_sum, smul_sum]; refine sum_congr rfl fun j m => ?_
  --> j : ℕ;  m : j ∈ Ico (first k) (first (k + 1))
  --> ⊢ sym ((occ {tip 0}) (2 • { bag := 3, ty := 1, k := k }.item (lnrm (sorted j) * (8 / stab (sorted j))) (128 * j + 2))) = 8 • sym ((↑(stab (sorted j)))⁻¹ • (leftTen (sorted j)).place fun i => wrap (pos (sorted j) i))
  rw [Ico_first, mem_filter, mem_range] at m
  --> m : j < nShapes ∧ legs j = k
  obtain ⟨l, rfl, -⟩ := m.2 ▸ sorted_spec m.1
  --> l : sorted j < nShapes;  h : { bag := 3, ty := 1, k := legs (sorted j) }.Ok
  --> m : j < nShapes ∧ legs j = legs (sorted j)
  --> ⊢ sym ((occ {tip 0}) (2 • { bag := 3, ty := 1, k := legs (sorted j) }.item … (128 * j + 2))) = …
  have e : (128 * j + 2) / 2 / 64 = j ∧ (128 * j + 2) / 2 / 4 % 16 = 0 := by omega
  simp only [item, unit, placed, turned, e]; generalize sorted j = s at l ⊢
  --> s : ℕ;  l : s < nShapes  ⊢ (long)
  have r := legs_pos s; have d := (checks.1 s l).1
  --> r : 0 < legs s;  d : 8 % stab s = 0  ⊢ (long)
  have n : (ten (leftId (legs s) s)).n = legs s := (id_mod (legs_lt s) _).2.1
  simp [bits, sign, id, ← ten_leftId, smul_smul, ← Nat.cast_smul_eq_nsmul ℝ, -nsmul_eq_mul]
  --> ⊢ (2 * (↑(lnrm s) * ↑(8 / stab s) / 2 ^ 41)) • sym ((occ {tip 0}) ((ten (leftId (legs s) s)).place ((rooted s (mul8 (2 * (128 * j % 2)) ((128 * j / 2 + 1) % 2 + 4 * ((128 * j / 2 + 1) / 2 % 2))) 0).site (tip 0)))) = (8 * ((↑(stab s))⁻¹ * (↑(lnrm s) / 2 ^ 40))) • sym ((ten (leftId (legs s) s)).place fun i => wrap (pos s i))
  refine congrArg₂ _ (by rw [Nat.cast_div_charZero (Nat.dvd_of_mod_eq_zero d)]; ring) ?_
  --> ⊢ sym ((occ {tip 0}) ((ten (leftId (legs s) s)).place ((rooted s (mul8 (2 * (128 * j % 2)) ((128 * j / 2 + 1) % 2 + 4 * ((128 * j / 2 + 1) / 2 % 2))) 0).site (tip 0)))) = sym ((ten (leftId (legs s) s)).place fun i => wrap (pos s i))
  rw [occ, dg_on (on_place _ _), if_pos (singleton_subset_iff.2 (mem_image.2 ⟨_, mem_range.2 (r.trans_eq n.symm), Cluster.site_leg ..⟩)), one_smul]
  --> ⊢ sym ((ten (leftId (legs s) s)).place ((rooted s (mul8 (2 * (128 * j % 2)) ((128 * j / 2 + 1) % 2 + 4 * ((128 * j / 2 + 1) / 2 % 2))) 0).site (tip 0))) = sym ((ten (leftId (legs s) s)).place fun i => wrap (pos s i))
  simp +contextual only [Ten.place_eq, n, fun i m => rooted_site (i := i) l r (mem_range.1 m), ← ren_z, ← map_prod, map_sum, map_smul, sym_ren]

end Kind
end
end MC.Term
end

section -- Res.Vertices
/-! The terms of a bond that contain a main factor `F` with `μ + 2` legs, one of them at `y`, divided by `11 / 100`.
The other factors come from `t μ`, `t (μ + 1)` or `t (μ + 2)`, in which a factor as large as `F` counts 0, 1/2 or 1. -/

namespace MC.Res
open Dimer Dimer.CC Finset
noncomputable section

variable {V : Type} [DecidableEq V] [Fintype V] (S : Finset V) (t e : ℕ → Alg V) (μ : ℕ) (x y : V) (F G : Alg V)

def hop : Alg V := ∑ c, z x c * D y c F

def tr : Alg V := ∑ c, D x c (D y c F)

def link : Alg V := ∑ c, D x c F * D y c G

def both : Alg V := ∑ c, ∑ d, z x c * z y d * D x c (D y d F)

def crossed : Alg V := ∑ c, ∑ d, z y c * z x d * D x c (D y d F)

def bare : Alg V := (1 / 2 : ℝ) • (dot x y + (19 / 11 : ℝ) • (crossed x y F - dot x y * tr x y F))

/-- `F` has no leg at `x`. -/
def single : Alg V :=
  let L := t μ; let H := t (μ + 1); let G := t (μ + 2); let ρ : ℝ := 19 / 11
  let p G := hop y y F * link y x H G + hop y y H * link y x F G
  if y ∈ S then
    if x ∈ S then hop y y F * (hop x x H * tr y x G - hop x y H) + hop x y F * (ρ • hop y x H - hop y y H) -
      (ρ • dot y x + both y x G) * link y x F H + (1 / 2 : ℝ) • (hop x x L * p L + hop x x G * p G)
    else -hop y y F * tr y x G - p G
  else if x ∈ S then hop x y F - hop x x L * link y x F L else link y x F H

/-- `F` has a leg at `x`. The factors in `e l` have `2 * l + 2` legs. -/
def double : Alg V :=
  if y ∈ S then
    if x ∈ S then ∑ l ∈ range 2 with 2 * l < μ, (tr x y F * (hop x x (e l) * hop y y (t (2 * l + 1))) - both x y F * link x y (e l) (t (2 * l + 1))) -
      (1 / 2 : ℝ) • (tr x y F * both x y (t (μ + 1)) + both x y F * tr x y (t (μ + 1)))
    else 0
  else if x ∈ S then -tr x y F * hop x x (t μ) else (1 / 2 : ℝ) • tr x y F

def share (μ k : ℕ) : ℝ := (min 2 (min μ 4 + 2 - k) : ℕ) / 2

end
end MC.Res
end

section -- Res.Formula
/-! The coefficients of the covered terms, divided by `11 / 6400`. The root is `y`, and its neighbours are `N`. -/

namespace MC.Res
open Dimer Dimer.CC Finset
noncomputable section

variable {V : Type} [DecidableEq V] [Fintype V] (N S : Finset V) (f : Ser V) (t e : ℕ → Ser V) (μ : ℕ) (C : Finset V) (x y a b : V)

def ratio : ℝ := 1216 / 11

def ind : ℝ := if x ∈ S then 1 else 0

namespace Ser

def free : Ser V := ∑ x, ind (N \ S) x • der x b (t μ)

def cutIn (F : V → V → Ser V) : Ser V := cut fun x e => ind S x • F x e

def outside : Ser V := free N S t (μ + 1) b + ind (N ∩ S) b • (64 : ℝ) • one - cutIn (N ∩ S) fun x e => conv (der x e (t μ)) (der x b (t μ))

def selfBond (x e : V) : Ser V :=
  let g ν := conv (der x e (t ν)) (join (t (μ + 1)) (t ν) y x)
  conv (der x e (t (μ + 1))) (trace (t (μ + 2)) y x) - (64 : ℝ) • der y e (t (μ + 1)) + (1 / 2 : ℝ) • (g μ + g (μ + 2))

def self : Ser V := cutIn (N ∩ S) (selfBond t μ y) - (3 : ℝ) • free N S t (μ + 2) y -
  cut fun a b => der y a (free N S t (μ + 2) b) + conv (der y a (t (μ + 1))) (free N S t (μ + 2) b)

def edgeBond (x e : V) : Ser V :=
  let g ν := conv (der y a (t (μ + 1))) (conv (der x e (t ν)) (der x b (t ν)))
  (1 / 2 : ℝ) • (g μ + g (μ + 2)) - conv (der y a (der x e (t (μ + 2)))) (der x b (t (μ + 1)))

def edge : Ser V :=
  let U := der y a (t (μ + 1)); let W := der a b (t (μ + 1))
  cutIn (N ∩ S) (edgeBond t μ y a b) - conv U (free N S t (μ + 2) b) +
    ind (N ∩ S) b • (ratio • W - (64 : ℝ) • U) - ind (N ∩ S) a • (ratio • W + conv (der y a (t (μ + 2))) W)

def single : Ser V := if y ∈ S then (if b = y then self N S t μ y else 0) + hook y (edge N S t μ y · b) else outside N S t μ b

def bySecond (F : Ser V → Ser V → Ser V) : Ser V := ∑ l ∈ range 2, (if 2 * l < μ then 1 else 0 : ℝ) • F (e l) (t (2 * l + 1))

def double : Ser V := if y ∈ S ∧ b = y then (-1 / 2 : ℝ) • trace (t (μ + 1)) x y - bySecond t e μ (join · · x y) else 0

def traced : Ser V :=
  if y ∈ S then hook y (fun a => bySecond t e μ fun U W => conv (der x b U) (der y a W)) - (1 / 2 : ℝ) • der x b (t (μ + 1)) else (-1 : ℝ) • der x b (t μ)

/-- The terms with main factor `C`. The edge `a b` joins it to the other factors. -/
def term : Ser V :=
  if x ≠ y ∧ x ∉ S then fun M => if insert x (verts M) = C.erase y then 1 / 2 * trace f x y M else 0 else parted (C.erase y) fun a b A B =>
    if x = y then der a y f A * single N S t μ y b B else der a y f A * double S t e μ x y b B + if a = x then trace f x y A * traced S t e μ x y b B else 0

def bare : Ser V := hook y fun a => (if a = x then (4096 : ℝ) • one + ratio • (der y x f - trace f x y) else 0) + ratio • hook x fun b => der x a (der y b f)

def bond : Ser V := fun M => (if M.card = 1 then 4096 else 0) + f (swapped y x M) * ratio -
  if s(x, y) ∈ M then trace f x y (M.erase s(x, y)) * (ratio + der x y (t (μ + 1)) 0) else 0

end Ser

def vec (F : V → Alg V) (c : Fin 3) : Alg V := ∑ b, z b c * F b

variable {N S f t e μ C x y a b} {M : Mat V} {c : Fin 3}

theorem vec_sum {ι : Type} (s : Finset ι) (F : ι → V → _) : vec (∑ x ∈ s, F x ·) c = ∑ x ∈ s, vec (F x) c := by simp only [vec, mul_sum]; /-> ⊢ ∑ x, ∑ i ∈ s, z x c * F i x = ∑ x ∈ s, ∑ b, z b c * F x b -/ exact sum_comm

theorem der_free : der y a (.free N S t μ b) = ∑ x, ind (N \ S) x • der y a (der x b (t μ)) := by ext; /-> x✝ : Mat V  ⊢ der y a (Ser.free N S t μ b) x✝ = (∑ x, ind (N \ S) x • der y a (der x b (t μ))) x✝ -/ simp [Ser.free, der]

theorem vec_linear : (∀ F G : V → _, vec (fun b => F b + G b) c = vec F c + vec G c ∧ vec (fun b => F b - G b) c = vec F c - vec G c) ∧
    vec (fun _ : V => 0) c = 0 ∧ ∀ F : V → _, (∀ r : ℝ, vec (r • F ·) c = r • vec F c) ∧
    (∀ H, vec (H * F ·) c = H * vec F c ∧ vec (F · * H) c = vec F c * H) ∧ (∀ y, vec (fun b => if b = y then F b else 0) c = z y c * F y) ∧
    ∀ S, vec (fun b => ind S b • F b) c = ∑ x, ind S x • (z x c * F x) := by
  simp [vec, mul_add, mul_sub, sum_add_distrib, smul_sum, mul_sum, sum_mul, mul_left_comm, mul_assoc]

theorem ev_vec : (∀ F : V → _, ev (cut F) = (64 : ℝ)⁻¹ • ∑ c, vec (fun a => vec (ev <| F a ·) c) c) ∧
    ∀ (x : V) G, ev (hook x G) = (64 : ℝ)⁻¹ • ∑ c, z x c * vec (ev <| G ·) c := by
  simp [ev_cut, ev_hook, vec, edge_mk, ← smul_sum, mul_sum, sum_mul, sum_comm (γ := Fin 3), mul_assoc]

theorem vec_der (h : Thin f) : vec (fun b => ev (der x b f)) c = (64 : ℝ) • D x c (ev f) ∧ vec (fun b => ev (der b x f)) c = (64 : ℝ) • D x c (ev f) ∧
    ∀ y, (∀ a, vec (fun b => ev (der y a (der x b f))) c = (64 : ℝ) • D x c (ev (der y a f))) ∧
    ∀ d, vec (fun a => D x c (ev (der y a f))) d = (64 : ℝ) • D x c (D y d (ev f)) - if c = d then ev (der x y f) else 0 := by
  refine and_assoc.1 ⟨by simp [vec, h.D, der_comm _ x], fun y => ⟨?_, fun d => ?_⟩⟩; swap; rw [h.DD, sum_comm]
  --> y : V;  d : Fin 3
  --> ⊢ … = 64 • 64⁻¹ • ((if c = d then ev (der x y f) else 0) + 64⁻¹ • ∑ y_1, ∑ x_1, z x_1 c * z y_1 d * ev (der x x_1 (der y y_1 f))) - if c = d then ev (der x y f) else 0
  all_goals simp [vec, (h.der _ _).D, der_der y _ x, ← smul_sum, mul_sum, mul_left_comm, mul_assoc]

local macro "expand" : tactic => `(tactic| simp only [Ser.single, Ser.outside, Ser.self, Ser.selfBond, Ser.edge, Ser.edgeBond, Ser.free, Ser.cutIn, Ser.double, Ser.traced, Ser.bySecond,
  Ser.bare, single, double, bare, hop, tr, link, both, crossed, dot, trace, join, ev_vec, ev_conv, ev_one, vec_linear, vec_sum, ↓der_free, vec_der, Thin.der, apply_ite ev, map_add, map_sub, map_smul, map_sum, map_zero,
  sum_range_succ, sum_range_zero, zero_add, true_and, false_and, ↓reduceIte, *])

local macro "collect" x:ident y:ident : tactic => `(tactic| (
  simp only [Fin.sum_univ_three, Fin.reduceEq, ↓reduceIte, D_comm _ $x $y, der_comm $x $y, ratio]; algebra with ℝ))

theorem ev_bare (h : Thin f) : ev (Ser.bare f x y) = (128 : ℝ) • bare x y (ev f) := by expand; collect x y

theorem ev_single (h : Thin f) (ht : ∀ μ, Thin (t μ)) : ev (cut fun a b => conv (der a y f) (.single N S t μ y b)) = (64 : ℝ) • ∑ x ∈ N, single S (ev <| t ·) μ x y (ev f) := by
  have (F G : V → Alg V) : ∑ x ∈ N, (if x ∈ S then F x else G x) = ∑ x, (ind (N ∩ S) x • F x + ind (N \ S) x • G x) := by
    rw [← Fintype.sum_ite_mem N]; congr! 1; /-> a✝ : x✝ ∈ univ  ⊢ (if x✝ ∈ N then if x✝ ∈ S then F x✝ else G x✝ else 0) = ind (N ∩ S) x✝ • F x✝ + ind (N \ S) x✝ • G x✝ -/ split_ifs <;> simp [ind, *]
  by_cases y ∈ S <;> expand <;> simp only [mul_sum (ι := V), sum_mul (ι := V), smul_sum (γ := V), ← sum_add_distrib (ι := V), ← sum_sub_distrib (ι := V), sum_comm (γ := Fin 3) (α := V)] <;>
    (apply Fintype.sum_congr; intro x) <;> collect x y

theorem ev_double (h : Thin f) (ht : ∀ μ, Thin (t μ)) (he : ∀ l, Thin (e l)) (m : x ∈ S) (o : both x y (ev f) = hop y y (ev f)) :
    ev (cut (fun a b => conv (der a y f) (.double S t e μ x y b)) + hook x fun b => conv (trace f x y) (.traced S t e μ x y b)) =
    (64 : ℝ) • double S (ev <| t ·) (ev <| e ·) μ x y (ev f) + if y ∈ S then (32 : ℝ) • (tr x y (ev f) * (both x y (ev (t (μ + 1))) - hop x x (ev (t (μ + 1))))) else 0 := by
  have (F : ℕ → Alg V) : ∑ l ∈ range 2 with 2 * l < μ, F l = ∑ l ∈ range 2, (if 2 * l < μ then 1 else 0 : ℝ) • F l := by simp [sum_filter]
  rw [double, o]; clear o; /-> ⊢ … = (64 • if y ∈ S then if x ∈ S then ∑ l ∈ range 2 with 2 * l < μ, (tr x y (ev f) * (hop x x (ev (e l)) * hop y y (ev (t (2 * l + 1)))) - hop y y (ev f) * link x y (ev (e l)) (ev (t (2 * l + 1)))) - (1 / 2) • (tr x y (ev f) * both x y (ev (t (μ + 1))) + hop y y (ev f) * tr x y (ev (t (μ + 1)))) else 0 else if x ∈ S then -tr x y (ev f) * hop x x (ev (t μ)) else (1 / 2) • tr x y (ev f)) + … -/ by_cases y ∈ S <;> expand <;> collect x y

theorem both_eq (n : x ≠ y) (F) : both x y F = hop y y F - P {x} (hop y y F) := by
  rw [eq_sub_iff_add_eq', both, sum_comm]; /-> ⊢ (P {x}) (hop y y F) + ∑ y_1, ∑ x_1, z x x_1 * z y y_1 * (D x x_1) ((D y y_1) F) = hop y y F -/ simpa [hop, D_z_mul, n, n.symm, mul_sum, mul_assoc, sum_comm (f := fun c d => z x c * (z y d * _))] using split_at (hop y y F) x

theorem ev_term (h : Thin f) (ht : ∀ μ, Thin (t μ)) (he : ∀ l, Thin (e l)) (n : x ∈ C) (m : y ∈ C) (i : y ∈ S → x ∈ S) : comp S (ev (Ser.term N S f t e μ C x y)) =
    comp S ((64 : ℝ) • if x = y then ∑ x ∈ N, single S (ev <| t ·) μ x y (comp C (ev f)) else double S (ev <| t ·) (ev <| e ·) μ x y (comp C (ev f))) := by
  have k := h.only (if ·.erase y = C.erase y then 1 else 0)
  --> k : Thin (only (fun x => if x.erase y = C.erase y then 1 else 0) f)
  have d c : D y c (comp C (ev f)) = D y c (ev (only (if ·.erase y = C.erase y then 1 else 0) f)) := by
    simp only [comp, dg_ev, D_ev]; congr! 5; ext M; /-> a✝ : x✝ ∈ univ;  M : Mat V  ⊢ der y x✝ (only (fun x => if x = C then 1 else 0) f) M = der y x✝ … M -/ simp [der, only, (erase_injOn' y).eq_iff (mem_insert_self ..) m, -erase_insert_eq_erase]
  generalize hv : only _ f = v at k d
  --> v : Ser V;  hv : only (fun x => if x.erase y = C.erase y then 1 else 0) f = v;  k : Thin v
  --> d : ∀ (c : Fin 3), (D y c) ((comp C) (ev f)) = (D y c) (ev v)
  have p a A B (e : ends B = a ::ₘ y ::ₘ ends A) : v B = (if insert a (verts A) = C.erase y then 1 else 0) * f B := by
    refine hv ▸ mul_eq_mul_right_iff.2 (or_iff_not_imp_right.2 fun n => if_congr (Eq.congr_left ?_) rfl rfl)
    --> n : ¬f B = 0  ⊢ (verts B).erase y = insert a (verts A)
    have := e ▸ h _ n; rw [verts, e]; clear * - this; ext; simp [mem_verts] at *; /-> e : ℕ → Ser V;  this : (¬a = y ∧ a ∉ ends A) ∧ y ∉ ends A ∧ (ends A).Nodup  ⊢ ¬a✝ = y ∧ (a✝ = a ∨ a✝ = y ∨ a✝ ∈ ends A) ↔ a✝ = a ∨ a✝ ∈ ends A -/ grind
  have q A := trace_mul (p x A); replace p a A : der a y v A = _ * der a y f A := p a A _ ends_cons
  --> q : ∀ (A : Mat V), trace v x y A = (if insert x (verts A) = C.erase y then 1 else 0) * trace f x y A
  --> p : ∀ (a : V) (A : Mat V), der a y v A = (if insert a (verts A) = C.erase y then 1 else 0) * der a y f A
  trans comp S ((64 : ℝ) • if x = y then ∑ x ∈ N, single S (ev <| t ·) μ x y (ev v) else double S (ev <| t ·) (ev <| e ·) μ x y (ev v)); swap
  --> ⊢ (comp S) (64 • if x = y then ∑ x ∈ N, single S (fun x => ev (t x)) μ x y (ev v) else double S (fun x => ev (t x)) (fun x => ev (e x)) μ x y (ev v)) = …
  · simp only [single, double, hop, tr, link, both, d]
  --> ⊢ … = (comp S) (64 • if x = y then ∑ x ∈ N, single S (fun x => ev (t x)) μ x y (ev v) else double S (fun x => ev (t x)) (fun x => ev (e x)) μ x y (ev v))
  rw [Ser.term]; split; rename_i a
  --> a : x ≠ y ∧ x ∉ S
  --> ⊢ (comp S) (ev fun M => if insert x (verts M) = C.erase y then 1 / 2 * trace f x y M else 0) = …
  · simp only [a, mt i a.2, double, if_false, tr, k.trace, ← map_smul]; congr 2; ext; simp [q]; /-> x✝ : Mat V  ⊢ (if insert x (verts x✝) = C.erase y then 2⁻¹ * trace f x y x✝ else 0) = if insert x (verts x✝) = C.erase y then 64 * (2⁻¹ * (64⁻¹ * trace f x y x✝)) else 0 -/ split <;> ring
  --> h✝ : ¬(x ≠ y ∧ x ∉ S)
  --> ⊢ (comp S) (ev (parted (C.erase y) fun a b A B => if x = y then der a y f A * Ser.single N S t μ y b B else der a y f A * Ser.double S t e μ x y b B + if a = x then trace f x y A * Ser.traced S t e μ x y b B else 0)) = …
  split_ifs with a
  --> a : x = y  ⊢ (comp S) (ev (parted (C.erase y) fun a b A B => …)) = (comp S) (64 • …)
  · rw [← ev_single k ht]; simp only [conv, p, ite_zero_mul, one_mul]; /-> ⊢ … = (comp S) (ev (cut fun a b => halves fun A B => if insert a (verts A) = C.erase y then der a y f A * Ser.single N S t μ y b B else 0)) -/ rfl
  --> a : ¬x = y  ⊢ (comp S) (ev (parted (C.erase y) fun a b A B => …)) = (comp S) (64 • …)
  trans comp S (ev (cut (fun a b => conv (der a y v) (.double S t e μ x y b)) + hook x fun b => conv (trace v x y) (.traced S t e μ x y b)))
  --> ⊢ … = (comp S) (ev ((cut fun a b => conv (der a y v) (Ser.double S t e μ x y b)) + hook x fun b => conv (trace v x y) (Ser.traced S t e μ x y b)))
  · congr 2; ext M; refine (cut_congr fun a b R _ => ?_).trans cut_add
    --> M : Mat V;  a b : V;  R : Multiset (Sym2 V);  x✝ : s(a, b) ::ₘ R = M
    --> ⊢ halves (fun A B => if insert a (verts A) = C.erase y then (fun a b A B => …) a b A B else 0) R = conv (der a y v) (Ser.double S t e μ x y b) R + (if a = x then (fun b => …) b else 0) R
    split <;> rename_i c <;> simp [conv, p, q, halves, ite_add_zero, c]
  --> ⊢ (comp S) (ev ((cut fun a b => conv (der a y v) (Ser.double S t e μ x y b)) + hook x fun b => conv (trace v x y) (Ser.traced S t e μ x y b))) = …
  rw [ev_double k ht he (by tauto) (by simp [both_eq a, hop, ← d, fun c => P_on (on_D (on_comp (ev f) C) y c), n, a]), map_add, add_eq_left]
  --> ⊢ (comp S) (if y ∈ S then 32 • (tr x y (ev v) * (both x y (ev (t (μ + 1))) - hop x x (ev (t (μ + 1))))) else 0) = 0
  split; swap; /-> h✝ : y ∉ S  ⊢ (comp S) 0 = 0 -/ · simp
  --> h✝ : y ∈ S
  --> ⊢ (comp S) (32 • (tr x y (ev v) * (both x y (ev (t (μ + 1))) - hop x x (ev (t (μ + 1)))))) = 0
  rw [show both x y = both y x by ext1; rw [both, sum_comm]; simp [both, D_comm _ x y, mul_comm], both_eq (Ne.symm a),
    show tr x y (ev v) = P {y} (tr x y (ev v)) by simp [tr, D_comm _ x y]]
  --> ⊢ (comp S) (32 • ((P {y}) (tr x y (ev v)) * (hop x x (ev (t (μ + 1))) - (P {y}) (hop x x (ev (t (μ + 1)))) - hop x x (ev (t (μ + 1)))))) = 0
  simp [← map_mul, comp_P_mem ‹y ∈ S›]

theorem term_self (d : ends M = S.1) (m : y ∈ S) : Ser.term N S f t e μ S y y M = ∑ x ∈ N \ S, -3 * der x y (t (μ + 2)) 0 * f M := by
  obtain ⟨a, A, rfl⟩ := exists_cons (d ▸ m : y ∈ ends M); have n := d ▸ S.2
  --> a : V;  A : Multiset (Sym2 V);  d : ends (s(y, a) ::ₘ A) = S.val;  n : (ends (s(y, a) ::ₘ A)).Nodup
  --> ⊢ Ser.term N S f t e μ S y y (s(y, a) ::ₘ A) = ∑ x ∈ N \ S, -3 * der x y (t (μ + 2)) 0 * f (s(y, a) ::ₘ A)
  rw [Ser.term, if_neg (by simp), parted_eq (a := a) (b := y) (A := A) (B := 0) (by simp) n (by rw [← S.val_toFinset, ← d]; simp at n; /-> n : (¬y = a ∧ y ∉ ends A) ∧ a ∉ ends A ∧ (ends A).Nodup  ⊢ insert a (verts A) = (ends (s(y, a) ::ₘ A)).toFinset.erase y -/ simp [verts, n])]
  --> ⊢ (if y = y then der a y f A * Ser.single N S t μ y y 0 else der a y f A * Ser.double S t e μ y y y 0 + if a = y then trace f y y A * Ser.traced S t e μ y y y 0 else 0) = …
  simp [Ser.single, m, Ser.self, hook, Ser.cutIn, Ser.free, ind, der, Sym2.eq_swap (a := a), ← sum_mul, ← mul_sum, -mem_sdiff]; /-> ⊢ f (s(y, a) ::ₘ A) * (3 * ∑ c ∈ N \ S, t (μ + 2) {s(c, y)}) = (3 * ∑ c ∈ N \ S, t (μ + 2) {s(c, y)}) * f (s(y, a) ::ₘ A) -/ ring

theorem term_bond (d : ends M = S.1) (m : y ∈ S) (i : x ∈ S) (h : x ≠ y) :
    Ser.bare f x y M / 2 + Ser.term N S f t e μ S x y M = (Ser.bond f t μ x y M - 3 * der x y (t (μ + 1)) 0 * f M) / 2 := by
  obtain ⟨a, A, rfl⟩ := exists_cons (d ▸ m : y ∈ ends M); have n := d ▸ S.2
  --> a : V;  A : Multiset (Sym2 V);  d : ends (s(y, a) ::ₘ A) = S.val;  n : (ends (s(y, a) ::ₘ A)).Nodup
  --> ⊢ f.bare x y (s(y, a) ::ₘ A) / 2 + Ser.term N S f t e μ S x y (s(y, a) ::ₘ A) = (f.bond t μ x y (s(y, a) ::ₘ A) - 3 * der x y (t (μ + 1)) 0 * f (s(y, a) ::ₘ A)) / 2
  rw [Ser.term, if_neg (·.2 i), parted_eq (a := a) (b := y) (A := A) (B := 0) (by simp) n (by rw [← S.val_toFinset, ← d]; simp at n; simp [verts, n]),
    Ser.bare, hook_cons (by simp at n; simp [n]), Ser.bond, Sym2.eq_swap (a := x)]
  have p : Ser.double S t e μ x y y 0 = -3 / 2 * der x y (t (μ + 1)) 0 := by simp [Ser.double, m, Ser.bySecond, trace, join, -ite_smul]; /-> ⊢ -1 / 2 * (3 * der x y (t (μ + 1)) 0) = -3 / 2 * der x y (t (μ + 1)) 0 -/ ring
  have q : Ser.traced S t e μ x y y 0 = -(1 / 2 * der x y (t (μ + 1)) 0) := by simp [Ser.traced, m, hook]
  obtain rfl | c := eq_or_ne a x
  --> i : a ∈ S;  h : a ≠ y;  p : Ser.double S t e μ a y y 0 = -3 / 2 * der a y (t (μ + 1)) 0
  --> q : Ser.traced S t e μ a y y 0 = -(1 / 2 * der a y (t (μ + 1)) 0)  ⊢ (long)
  · rw [swapped_one n]; simp [h, p, q]
    --> ⊢ (4096 * one A + ratio * (der y a f A - trace f a y A) + ratio * hook a (fun b => der a a (der y b f)) A) / 2 + (der a y f A * (-3 / 2 * der a y (t (μ + 1)) 0) + -(trace f a y A * (2⁻¹ * der a y (t (μ + 1)) 0))) = ((if A = 0 then 4096 else 0) + f (s(y, a) ::ₘ A) * ratio - trace f a y A * (ratio + der a y (t (μ + 1)) 0) - 3 * der a y (t (μ + 1)) 0 * f (s(y, a) ::ₘ A)) / 2
    rw [hook, cut_eq_zero (by rintro _ _ _ rfl; rw [if_neg (by rintro rfl; simp at n)]; rfl)]; simp [one, der, Sym2.eq_swap (b := y)]; /-> ⊢ ((if A = 0 then 4096 else 0) + ratio * (f (s(y, a) ::ₘ A) - trace f a y A)) / 2 + (f (s(y, a) ::ₘ A) * (-3 / 2 * t (μ + 1) {s(y, a)}) + -(trace f a y A * (2⁻¹ * t (μ + 1) {s(y, a)}))) = (… - trace f a y A * (ratio + t (μ + 1) {s(y, a)}) - 3 * t (μ + 1) {s(y, a)} * f (s(y, a) ::ₘ A)) / 2 -/ ring
  --> c : a ≠ x  ⊢ (long)
  obtain ⟨b, B, rfl⟩ := exists_cons (x := x) (M := A) (by simpa [← d, h, c.symm] using mem_def.1 i)
  --> b : V;  B : Multiset (Sym2 V);  d : ends (s(y, a) ::ₘ s(x, b) ::ₘ B) = S.val
  --> n : (ends (s(y, a) ::ₘ s(x, b) ::ₘ B)).Nodup  ⊢ (long)
  rw [swapped_two n]; simp at n
  --> n : (¬y = a ∧ ¬y = x ∧ ¬y = b ∧ y ∉ ends B) ∧ (¬a = x ∧ ¬a = b ∧ a ∉ ends B) ∧ (¬x = b ∧ x ∉ ends B) ∧ b ∉ ends B ∧ (ends B).Nodup
  --> ⊢ (long)
  have : s(y, x) ∉ B := fun i => n.1.2.2.2 (mem_ends.2 ⟨_, i, by simp⟩)
  simp [h, p, q, c, c.symm, this, n, hook_cons]; simp [der, Sym2.eq_swap (a := a), Multiset.cons_swap s(x, a)]; /-> ⊢ ratio * f (s(y, b) ::ₘ s(x, a) ::ₘ B) / 2 + f (s(y, a) ::ₘ s(x, b) ::ₘ B) * (-3 / 2 * t (μ + 1) {s(x, y)}) = (f (s(y, b) ::ₘ s(x, a) ::ₘ B) * ratio - 3 * t (μ + 1) {s(x, y)} * f (s(y, a) ::ₘ s(x, b) ::ₘ B)) / 2 -/ ring

end
end MC.Res
end

section -- Res.Fixed
/-! Res/Vertex computes the vertices of Res/Formula. -/

namespace MC.Res
open Numerics Dimer Finset Ex Tab
noncomputable section

variable {a b c d k u w x μ : ℕ} {f g : Fix} {R : Edges}

theorem near_iff : Near a ↔ ∃ d < 4, nbr 264 d = a := by
  simp only [Nat.exists_lt_succ_right]; simp [Near, nearBits, aroundTab, sum_range_succ, nbr]; /-> ⊢ ¬(((((if a = 265 then 1 else 0) + if a = 287 then 16 else 0) + if a = 263 then 256 else 0) + if a = 241 then 4096 else 0) + if a = 264 then 65536 else 0) % 65536 = 0 ↔ ((265 = a ∨ 287 = a) ∨ 263 = a) ∨ 241 = a -/ grind

theorem weighted_eq : Fix.weighted μ f R = 2 * share μ (2 * R.length + 2) * f R := by
  rw [Fix.weighted, share, Nat.add_sub_add_right]; generalize min 2 _ = w; /-> w : ℕ  ⊢ ↑(if w = 0 then 0 else ↑w * f R) = 2 * (↑w / 2) * ↑(f R) -/ split <;> simp [*, mul_div_cancel₀]

theorem share_eq_zero (h : ¬k < 2) : share μ (2 * k + 2) = 0 := by rw [share, Nat.sub_eq_zero_of_le (by omega)]; /-> ⊢ ↑(min 2 0) / 2 = 0 -/ simp

theorem Amps.cast {r} (h : Amps k a r) (e : b = k * 2 ^ 30) : diff a 0 0 b = 2 ^ 27 * r ∧ |(diff a 0 0 b : ℝ)| ≤ k / 4 * 2 ^ 32 := by
  have ⟨p, q⟩ := h; have z := a.zero_le; rify at p z e
  --> q : ↑a = 2 ^ 30 * ↑k + 2 ^ 27 * r;  p : ↑a ≤ 2 ^ 31 * ↑k;  z : 0 ≤ ↑a;  e : ↑b = ↑k * 2 ^ 30
  push_cast [diff, abs_le]; /-> ⊢ ↑a - 0 + 0 - ↑b = 2 ^ 27 * r ∧ -(↑k / 4 * 2 ^ 32) ≤ ↑a - 0 + 0 - ↑b ∧ ↑a - 0 + 0 - ↑b ≤ ↑k / 4 * 2 ^ 32 -/ refine ⟨?_, ?_, ?_⟩ <;> linarith only [p, q, z, e]

theorem abs_small : |(Fix.small μ a b R : ℝ)| ≤ 1 * 2 ^ 32 := by
  have (w : ℕ) : |diff (w % 2 ^ 31) 0 0 (2 ^ 30)| ≤ 2 ^ 30 := by rw [diff, abs_le]; /-> ⊢ -2 ^ 30 ≤ ↑(w % 2 ^ 31) - ↑0 + ↑0 - ↑(2 ^ 30) ∧ ↑(w % 2 ^ 31) - ↑0 + ↑0 - ↑(2 ^ 30) ≤ 2 ^ 30 -/ omega
  rw [Fix.small, weighted_eq, Fix.amp, share, mul_div_cancel₀ _ two_ne_zero, abs_mul, Nat.abs_cast, ← Int.cast_abs]
  --> ⊢ ↑(min 2 (min μ 4 + 2 - (2 * List.length R + 2))) * ↑|diff (smallTab (cell a b R) % 2 ^ 31) 0 0 (2 ^ 30)| ≤ 1 * 2 ^ 32
  grw [this, min_le_left]; /-> ⊢ ↑2 * ↑(2 ^ 30) ≤ 1 * 2 ^ 32 -/ norm_num

variable [World] {L : ℕ → Prop} {S : Finset Pt} {y : Pt} {F G : Ser Pt} {ε δ : ℕ → ℕ}

def nbrs (y : Pt) : Finset Pt := {x | Adj y x}

def sharedSer (μ : ℕ) : Ser Pt := only (share μ #·) ser

def sizedSer (l : ℕ) : Ser Pt := only (if #· = 2 * l + 2 then 1 else 0) ser

theorem point_root : point 264 = 0 := map_zero wrap

/-- On `r` edges between positions in `L`, with the origin at `y`, `f` is within `ε r` of `2 ^ u * F`. -/
def Reads (L : ℕ → Prop) (y : Pt) (u : ℕ) (f : Fix) (F : Ser Pt) (ε : ℕ → ℕ := fun _ => 0) : Prop :=
  ∀ R, (∀ a ∈ flat R, L a) → Approx (f R) (2 ^ u * F (und (point · + y) R)) (ε R.length)

local notation "⟪" a "⟫" => point a + y

namespace Reads

theorem add (h : Reads L y u f F ε) (k : Reads L y u g G δ) : Reads L y u (fun R => f R + g R) (F + G) fun r => ε r + δ r :=
  fun R m => by simpa [mul_add] using (h R m).add (k R m)

theorem sub (h : Reads L y u f F ε) (k : Reads L y u g G δ) : Reads L y u (fun R => f R - g R) (F - G) fun r => ε r + δ r :=
  fun R m => by simpa [mul_sub] using (h R m).sub (k R m)

theorem mul {c : ℤ} {r : ℝ} (h : Reads L y 28 f F) (e : c * 2 ^ 28 = 2 ^ u * r := by norm_num) : Reads L y u (c * f ·) (r • F) :=
  fun R m => by simpa [← mul_assoc, e] using (h R m).mul c

theorem div {c : ℤ} {r : ℝ} (h : Reads L y w f F ε) (e : 1 ≤ c ∧ 2 ^ w / c = 2 ^ u * r := by norm_num) : Reads L y u (f · / c) (r • F) (1 + ε ·) :=
  fun R m => by simpa [mul_div_right_comm, mul_assoc, e] using (h R m).div e.1

theorem up (h : Reads L y 28 f F) : Reads L y 52 (2 ^ 24 * f ·) F := one_smul ℝ F ▸ h.mul

theorem down (h : Reads L y 56 f F) : Reads L y 52 (f · / 16) F fun _ => 1 := one_smul ℝ F ▸ h.div

theorem half (h : Reads L y 52 f F ε) : Reads L y 52 (f · / 2) ((1 / 2 : ℝ) • F) (1 + ε ·) := h.div

theorem when {p q} [Decidable p] [Decidable q] (h : Reads L y u f F ε) (e : p ↔ q) : Reads L y u (if p then f · else 0) ((if q then 1 else 0 : ℝ) • F) ε :=
  fun R m => (Approx.when e (Nat.cast_nonneg _) fun _ => h R m).as (by split <;> simp)

theorem cons (h : Reads L y u f F ε) (p : L a) (q : L b) : Reads L y u (fun R => f ((a, b) :: R)) (der ⟪a⟫ ⟪b⟫ F) fun r => ε (r + 1) :=
  fun R m => h ((a, b) :: R) (by simpa [p, q])

theorem halves {f F} (h : ∀ A, (∀ a ∈ flat A, L a) → Reads L y u (f A) (F (und (⟪·⟫) A)) fun _ => k) : Reads L y u (.halves f) (halves F) (2 ^ · * k) := fun R m => by
  --> ⊢ Approx (Fix.halves f R) (2 ^ u * Res.halves F (und (fun x => point x + y) R)) ↑((fun x => 2 ^ x * k) (List.length R))
  induction R generalizing f F with | nil => simpa using! h [] m [] m | cons e R ih => ?_
  --> e : ℕ × ℕ;  R : List (ℕ × ℕ)
  --> ih : ∀ {f : Edges → Edges → ℤ} {F : Mat Pt → Mat Pt → ℝ}, (∀ (A : Edges), (∀ a ∈ flat A, L a) → Reads L y u (f A) (F (und (fun x => point x + y) A)) fun x => k) → (∀ a ∈ flat R, L a) → Approx (Fix.halves f R) (2 ^ u * Res.halves F (und (fun x => point x + y) R)) ↑((fun x => 2 ^ x * k) R.length)
  --> m : ∀ a ∈ flat (e :: R), L a
  --> ⊢ Approx (Fix.halves f (e :: R)) (2 ^ u * Res.halves F (und (fun x => point x + y) (e :: R))) ↑((fun x => 2 ^ x * k) (e :: R).length)
  simp at m
  --> m : L e.1 ∧ L e.2 ∧ ∀ a ∈ flat R, L a
  exact ((ih (F := fun A => F (_ ::ₘ A)) (fun A _ => h (e :: A) (by simpa [m])) m.2.2).add
    (ih (F := fun A => der _ _ (F A)) (fun A l => (h A l).cons m.1 m.2.1) m.2.2)).as (by rw [und_cons, halves_cons, mul_add]; rfl) (by simp [pow_succ]; /-> ⊢ 2 ^ R.length * ↑k + 2 ^ R.length * ↑k ≤ 2 ^ R.length * 2 * ↑k -/ linarith only [])

theorem conv (h : Reads L y 28 f F) (k : Reads L y 28 g G) : Reads L y 56 (.conv f g) (conv F G) := halves (k := 0) fun A p B q => by
  --> ⊢ Approx (f A * g B) (2 ^ 56 * (F (und (fun x => point x + y) A) * G (und (fun x => point x + y) B))) ↑((fun x => 0) (List.length B))
  specialize h A p; specialize k B q; simp only [Nat.cast_zero, Approx.exact] at h k ⊢; rw [Int.cast_mul, h, k]; /-> h : ↑(f A) = 2 ^ 28 * F (und (fun x => point x + y) A);  k : ↑(g B) = 2 ^ 28 * G (und (fun x => point x + y) B)  ⊢ 2 ^ 28 * F (und (fun x => point x + y) A) * (2 ^ 28 * G (und (fun x => point x + y) B)) = 2 ^ 56 * … -/ ring

theorem cubic (h : Reads L y 28 (.small μ a b) F) (k : Reads L y 56 g G) : Reads L y 52 (.cubic (.small μ a b) g) (Res.conv F G) (2 ^ · * 1) := halves fun A p B q => by
  --> ⊢ Approx (if List.length A < 2 then mulHi (Fix.small μ a b A) (g B) else naught) (2 ^ 52 * (F (und (fun x => point x + y) A) * G (und (fun x => point x + y) B))) ↑((fun x => 1) (List.length B))
  specialize h A p; rw [Nat.cast_zero, Approx.exact] at h; dsimp only; split_ifs with l
  --> h : ↑(Fix.small μ a b A) = 2 ^ 28 * F (und (fun x => point x + y) A);  l : List.length A < 2
  --> ⊢ Approx (mulHi (Fix.small μ a b A) (g B)) … ↑1
  · exact ((mulHi_spec ..).prod 1 h abs_small (k B q)).as (by ring) (by simp)
  --> h : ↑(Fix.small μ a b A) = 2 ^ 28 * F (und (fun x => point x + y) A);  l : ¬List.length A < 2
  --> ⊢ Approx naught (2 ^ 52 * (F (und (fun x => point x + y) A) * G (und (fun x => point x + y) B))) ↑1
  · rw [Fix.small, weighted_eq, share_eq_zero l] at h; simp at h; /-> h : F (und (fun x => point x + y) A) = 0 -/ simp [Approx, h]

theorem cut {f F} (h : ∀ {a b}, L a → L b → Reads L y u (f a b) (F ⟪a⟫ ⟪b⟫) ε) : Reads L y u (.cut f) (cut F) fun r => 2 * r * ε (r - 1) := fun R m => by
  --> ⊢ Approx (Fix.cut f R) (2 ^ u * Res.cut F (und (fun x => point x + y) R)) ↑((fun r => 2 * r * ε (r - 1)) (List.length R))
  induction R generalizing f F ε with | nil => simp [Approx, Fix.cut] | cons e R ih => ?_
  --> e : ℕ × ℕ;  R : List (ℕ × ℕ)
  --> ih : ∀ {ε : ℕ → ℕ} {f : ℕ → ℕ → Fix} {F : Pt → Pt → Ser Pt}, (∀ {a b : ℕ}, L a → L b → Reads L y u (f a b) (F (point a + y) (point b + y)) ε) → (∀ a ∈ flat R, L a) → Approx (Fix.cut f R) (2 ^ u * Res.cut F (und (fun x => point x + y) R)) ↑((fun r => 2 * r * ε (r - 1)) R.length)
  --> m : ∀ a ∈ flat (e :: R), L a
  --> ⊢ Approx (Fix.cut f (e :: R)) (2 ^ u * Res.cut F (und (fun x => point x + y) (e :: R))) ↑((fun r => 2 * r * ε (r - 1)) (e :: R).length)
  simp at m; have ⟨p, q, m⟩ := m
  --> m✝ : L e.1 ∧ L e.2 ∧ ∀ a ∈ flat R, L a;  p : L e.1;  q : L e.2;  m : ∀ a ∈ flat R, L a
  exact (((h p q R m).add (h q p R m)).add (ih (F := fun a b => der _ _ (F a b)) (fun a b => (h a b).cons p q) m)).as
    (by simp [cut_cons, mul_add]) (by cases R <;> simp <;> linarith only [])

theorem join {f g x z} (h : ∀ {a}, L a → Reads L y 28 (f a) (der x ⟪a⟫ F)) (k : ∀ {a}, L a → Reads L y 28 (g a) (der z ⟪a⟫ G)) : Reads L y 56 (.join f g) (join F G x z) :=
  cut (ε := 0) fun p q => (h p).conv (k q)

theorem cutIf {α p q f} {F : Pt → Pt → _} {x : α} [DecidablePred p] [DecidablePred q] (e : ∀ {a}, L a → (p a ↔ q ⟪a⟫)) (h : ∀ {a b}, L a → L b → Reads L y u (f x a b) (F ⟪a⟫ ⟪b⟫) ε) :
    Reads L y u (.cutIf p f x) (Res.cut fun a b => (if q a then 1 else 0 : ℝ) • F a b) fun r => 2 * r * ε (r - 1) := by
  rw [Fix.cutIf, call_eq]; /-> ⊢ Reads L y u (Fix.cut fun a b R => if p a then f x (a, b).1 (a, b).2 R else naught) … fun r => 2 * r * ε (r - 1) -/ exact cut fun a b => (h a b).when (e a)

theorem weighted (e : ∀ R, G (und (⟪·⟫) R) = share μ (2 * R.length + 2) * F (und (⟪·⟫) R)) (h : ∀ R, (∀ a ∈ flat R, L a) → R.length < 2 → f R = 2 ^ 27 * F (und (⟪·⟫) R)) :
    Reads L y 28 (.weighted μ f) G := fun R m => by
  --> ⊢ Approx (Fix.weighted μ f R) (2 ^ 28 * G (und (fun x => point x + y) R)) ↑((fun x => 0) (List.length R))
  rw [Nat.cast_zero, Approx.exact, weighted_eq, e]; /-> ⊢ 2 * share μ (2 * List.length R + 2) * ↑(f R) = 2 ^ 28 * (share μ (2 * List.length R + 2) * F (und (fun x => point x + y) R)) -/ by_cases l : R.length < 2 <;> [rw [h R m l]; rw [share_eq_zero l]] <;> ring

end Reads

variable [Fact TableChecks]

theorem only_card (w : ℕ → ℝ) (x y v R) : der x y (only (w #·) ser) (und v R) = w (2 * R.length + 2) * der x y ser (und v R) :=
  mul_eq_mul_right_iff.2 <| or_iff_not_imp_right.2 fun e => by simp only [verts, Multiset.toFinset_card_of_nodup (thin_ser _ e)]; /-> ⊢ w (ends (s(x, y) ::ₘ und v R)).card = w (2 * List.length R + 2) -/ simp [ends_und, card_flat]

def Flags (S : Finset Pt) (y : Pt) (w : ℕ) : Prop := ∀ d < 4, lane 1 w d = if y + wrap (stride d) ∈ S then 1 else 0

variable [Fact Checks]

namespace Frame
variable (h : Frame L S y)
include h

theorem inj (p : L a) (l : b < 529) : point a = point b ↔ a = b := point_inj (sub_zero (xy a) ▸ h.short p h.root) l

theorem eq_root (p : L a) : a = 264 ↔ ⟪a⟫ = ⟪264⟫ := by rw [add_left_inj, h.inj p (by decide)]

theorem near (p : L a) : Near a ↔ ⟪a⟫ ∈ nbrs y ∩ S := by
  have : ⟪a⟫ ∈ nbrs y ↔ Near a := by
    simpa [nbrs, adj_iff, near_iff, @eq_comm _ _ a, @eq_comm _ _ (point a)] using! exists_congr fun d => and_congr_right fun l => h.inj p ((by decide : ∀ d < 4, nbr 264 d < 529) d l)
  rw [mem_inter, this, iff_self_and]; /-> ⊢ Near a → point a + y ∈ S -/ exact fun n => h.mem p fun e => absurd (e ▸ n : Near 264) (by decide)

theorem small (p : L a) (q : L b) : Reads L y 28 (.small μ a b) (der ⟪a⟫ ⟪b⟫ (sharedSer μ)) := .weighted (only_card _ _ _ _) fun R m l => by
  --> ⊢ ↑(Fix.amp a b R) = 2 ^ 27 * der (point a + y) (point b + y) ser (und (fun x => point x + y) R)
  rw [Fix.amp]; /-> ⊢ ↑(diff (Res.smallTab (cell a b R) % 2 ^ 31) 0 0 (2 ^ 30)) = … -/ exact ((h.smallTab (h.lt p) (fun _ r => .mono (h.short p r)) q m l).cast rfl).1

theorem free (f : Flags S y w) (q : L b) : Reads L y 28 (.free μ w b) (.free (nbrs y) S sharedSer μ ⟪b⟫) := by
  refine .weighted (F := fun M => ∑ x ∈ nbrs y, if x ∈ S then 0 else der x ⟪b⟫ ser M) (fun R => ?_) fun R m l => ?_
  --> R : Edges
  --> ⊢ Ser.free (nbrs y) S sharedSer μ (point b + y) (und (fun x => point x + y) R) = share μ (2 * List.length R + 2) * ∑ x ∈ nbrs y, if x ∈ S then 0 else der x (point b + y) ser (und (fun x => point x + y) R)
  · simp [Ser.free, sharedSer, only_card, ind, ite_and, mul_sum, -ite_smul]
  --> R : Edges;  m : ∀ a ∈ flat R, L a;  l : List.length R < 2
  --> ⊢ ↑(Fix.ampSum w b R) = 2 ^ 27 * ∑ x ∈ nbrs y, if x ∈ S then 0 else der x (point b + y) ser (und (fun x => point x + y) R)
  rw [Fix.ampSum, nbrs, sum_adj]; refine (Amps.cast (.sum fun d r => ?_) rfl).1
  --> d : ℕ;  r : d < 4
  --> ⊢ Amps 1 (Res.smallTab ((1 - lane 1 w d) * (nbr 264 d + cell 0 b R)) % 2 ^ 31) (if y + wrap (stride d) ∈ S then 0 else der (y + wrap (stride d)) (point b + y) ser (und (fun x => point x + y) R))
  have ⟨a, s⟩ := (by unfold Within; decide : ∀ d < 4, nbr 264 d < 512 ∧ Within 1 (xy (nbr 264 d))) d r
  --> a : nbr 264 d < 512;  s : Within 1 (xy (nbr 264 d))
  rw [f d r]; split_ifs; /-> h✝ : y + wrap (stride d) ∈ S  ⊢ Amps 1 (Res.smallTab ((1 - 1) * (nbr 264 d + cell 0 b R)) % 2 ^ 31) 0 -/ · rw [Nat.sub_self, zero_mul, Res.smallTab, sealed_eq, if_pos rfl]; /-> ⊢ Amps 1 (2 ^ 30 % 2 ^ 31) 0 -/ norm_num [Amps]
  --> h✝ : y + wrap (stride d) ∉ S
  --> ⊢ Amps 1 (Res.smallTab ((1 - 0) * (nbr 264 d + cell 0 b R)) % 2 ^ 31) (der (y + wrap (stride d)) (point b + y) ser (und (fun x => point x + y) R))
  rw [stride, add_comm y]; generalize nbr 264 d = x at a s
  --> x : ℕ;  a : x < 512;  s : Within 1 (xy x)
  --> ⊢ Amps 1 (Res.smallTab ((1 - 0) * (x + cell 0 b R)) % 2 ^ 31) (der (wrap (xy x) + y) (point b + y) ser (und (fun x => point x + y) R))
  rw [show (1 - 0) * (x + cell 0 b R) = cell x b R by unfold cell; split <;> simp [Nat.mod_eq_of_lt a, add_assoc]]
  --> ⊢ Amps 1 (Res.smallTab (cell x b R) % 2 ^ 31) …
  exact h.smallTab a (fun c p => by have : Short (xy c) := sub_zero (xy c) ▸ h.short p h.root; simp only [Within, Short, Prod.fst_sub, Prod.snd_sub] at s this ⊢; omega) q m l

theorem trace (p : L a) (q : L b) : Reads L y 28 (Fix.trace μ a b) (trace (sharedSer μ) ⟪a⟫ ⟪b⟫) :=
  (h.small p q).mul.add (.cut (ε := fun _ => 0) fun r s => ((h.small q s).cons p r :))

theorem conv {ν} (p : L a) (q : L b) (r : L c) (s : L d) : Reads L y 56 (.conv (.small μ a b) (.small ν c d)) (conv (der ⟪a⟫ ⟪b⟫ (sharedSer μ)) (der ⟪c⟫ ⟪d⟫ (sharedSer ν))) :=
  (h.small p q).conv (h.small r s)

theorem hook {α f F} {x : α} (k : ∀ {a b}, L b → Reads L y u (f x a b) (F ⟪b⟫) ε) : Reads L y u (.cutIf (· = 264) f x) (hook ⟪264⟫ F) fun r => 2 * r * ε (r - 1) := by
  simpa [Res.hook] using Reads.cutIf (q := (· = ⟪264⟫)) (F := fun _ => F) h.eq_root fun _ => k

theorem single (f : Flags S y w) (i : w < 16 ↔ y ∉ S) (q : L b) (m : ∀ a ∈ flat R, L a) (n : ⟪b⟫ ∉ ends (und (⟪·⟫) R)) (l : R.length < 4) :
    Approx (Fix.single μ w b R) (2 ^ 52 * Ser.single (nbrs y) S sharedSer μ ⟪264⟫ ⟪b⟫ (und (⟪·⟫) R)) (16 * R.length ^ 3 : ℕ) := by
  have fin {f F ε} (h : Reads L y 52 f F ε) (e : ∀ r < 4, ε r ≤ 16 * r ^ 3) := (h R m).as rfl (Nat.cast_le.2 (e _ l))
  --> fin : ∀ {f : Fix} {F : Ser Pt} {ε : ℕ → ℕ}, Reads L y 52 f F ε → (∀ r < 4, ε r ≤ 16 * r ^ 3) → Approx (f R) (2 ^ 52 * F (und (fun x => point x + y) R)) ↑(16 * List.length R ^ 3)
  have o := h.root
  --> o : L 264
  simp only [Fix.single, Ser.single, i, ← h.eq_root q, show ⟪264⟫ ∈ S ↔ y ∈ S by simp [point_root], ite_not]; split_ifs with _ e
  --> _ : y ∈ S;  e : b = 264
  --> ⊢ Approx (Fix.self μ w R) (2 ^ 52 * (Ser.self (nbrs y) S sharedSer μ (point 264 + y) + Res.hook (point 264 + y) fun x => Ser.edge (nbrs y) S sharedSer μ (point 264 + y) x (point b + y)) (und (fun x => point x + y) R)) ↑(16 * List.length R ^ 3)
  · subst e; rw [Pi.add_apply, Res.hook, cut_eq_zero fun _ _ _ e => by rw [if_neg (by rintro rfl; simp [← e] at n)]; rfl, add_zero]
    --> q : L 264;  n : point 264 + y ∉ ends (und (fun x => point x + y) R)
    --> ⊢ Approx (Fix.self μ w R) (2 ^ 52 * Ser.self (nbrs y) S sharedSer μ (point 264 + y) (und (fun x => point x + y) R)) ↑(16 * List.length R ^ 3)
    have g {a b ν} (p : L a) (q : L b) := (h.small (μ := ν) p q).cubic (.join (h.small (μ := μ + 1) o) (h.small (μ := ν) p))
    --> g : ∀ {a b ν : ℕ}, L a → L b → Reads L y 52 ((Fix.small ν a b).cubic (Fix.join (fun {a} => Fix.small (μ + 1) 264 a) fun {a_1} => Fix.small ν a a_1)) (Res.conv (der (point a + y) (point b + y) (sharedSer ν)) (join (sharedSer (μ + 1)) (sharedSer ν) (point 264 + y) (point a + y))) fun x => 2 ^ x * 1
    exact fin (.sub (.sub (.cutIf h.near fun p q => (((h.small p q).conv (h.trace o p)).down.sub (h.small o q).mul).add ((g p q).add (g p q)).half) (h.free f o).mul)
      (.cut fun p q => ((h.free f q).cons o p).up.add ((h.small o p).conv (h.free f q)).down)) (by decide)
  --> _ : y ∈ S;  e : ¬b = 264
  --> ⊢ Approx (Fix.cutIf (fun x => x = 264) (fun x x_1 => Fix.edge μ x.1 x.2) (w, b) R) (2 ^ 52 * (0 + Res.hook (point 264 + y) fun x => Ser.edge (nbrs y) S sharedSer μ (point 264 + y) x (point b + y)) (und (fun x => point x + y) R)) ↑(16 * List.length R ^ 3)
  · rw [zero_add]
    --> ⊢ Approx … (2 ^ 52 * Res.hook (point 264 + y) (fun x => …) (und (fun x => point x + y) R)) ↑(16 * List.length R ^ 3)
    have g {a c d ν} (p : L a) (r : L c) (s : L d) := (h.small (μ := μ + 1) o p).cubic (h.conv (μ := ν) (ν := ν) r s r q)
    --> g : ∀ {a c d ν : ℕ}, L a → L c → L d → Reads L y 52 ((Fix.small (μ + 1) 264 a).cubic ((Fix.small ν c d).conv (Fix.small ν c b))) (Res.conv (der (point 264 + y) (point a + y) (sharedSer (μ + 1))) (Res.conv (der (point c + y) (point d + y) (sharedSer ν)) (der (point c + y) (point b + y) (sharedSer ν)))) fun x => 2 ^ x * 1
    have k {a} (p : L a) : Reads L y 52 (fun R => mulHi (Fix.small (μ + 1) a b R) Fix.ratio) (ratio • der ⟪a⟫ ⟪b⟫ (sharedSer (μ + 1))) fun _ => 2 := fun R m =>
      ((mulHi_spec ..).prod 1 (Approx.exact.1 ((h.small p q R m).as rfl (by simp))) abs_small
        (by norm_num [Approx, ratio, Fix.ratio] : Approx Fix.ratio (2 ^ 56 * ratio) 1)).as (by dsimp; ring) (by norm_num)
    --> k : ∀ {a : ℕ}, L a → Reads L y 52 (fun R => mulHi (Fix.small (μ + 1) a b R) Fix.ratio) (ratio • der (point a + y) (point b + y) (sharedSer (μ + 1))) fun x => 2
    exact fin (h.hook fun p => .sub (.add (.sub (.cutIf h.near fun r s => ((g p r s).add (g p r s)).half.sub (((h.small r s).cons o p).conv (h.small r q)).down)
      ((h.small o p).conv (h.free f q)).down) (((k p).sub (h.small o p).mul).when (h.near q))) (((k p).add (h.conv o p p q).down).when (h.near p))) (by decide)
  --> _ : y ∉ S
  --> ⊢ Approx (Fix.outside μ w b R) (2 ^ 52 * Ser.outside (nbrs y) S sharedSer μ (point b + y) (und (fun x => point x + y) R)) ↑(16 * List.length R ^ 3)
  have : Reads L y 52 (fun R => if R.length = 0 ∧ Near b then box (enc (2 ^ 58)) else 0) (ind (nbrs y ∩ S) ⟪b⟫ • (64 : ℝ) • one) := fun R _ => by
    --> m : ∀ a ∈ flat R✝, L a;  n : point b + y ∉ ends (und (fun x => point x + y) R✝)
    --> l : List.length R✝ < 4
    --> fin : ∀ {f : Fix} {F : Ser Pt} {ε : ℕ → ℕ}, Reads L y 52 f F ε → (∀ r < 4, ε r ≤ 16 * r ^ 3) → Approx (f R✝) (2 ^ 52 * F (und (fun x => point x + y) R✝)) ↑(16 * List.length R✝ ^ 3)
    --> ⊢ Approx ((fun R => if List.length R = 0 ∧ Near b then box (enc (2 ^ 58)) else 0) R) (2 ^ 52 * (ind (nbrs y ∩ S) (point b + y) • 64 • one) (und (fun x => point x + y) R)) ↑((fun x => 0) (List.length R))
    cases R <;> norm_num [Approx, ind, one, h.near q, -ite_smul]
  exact fin (((h.free f q).up.add this).sub (.cutIf h.near fun r s => (h.conv r s r q).down)) (by decide)

theorem bySecond {f : _ → _ → Fix} {F} (p : L x) (k : ∀ u w U W, (∀ {a}, L a → Reads L y 28 (u a) (der ⟪x⟫ ⟪a⟫ U)) → (∀ {a}, L a → Reads L y 28 (w a) (der ⟪264⟫ ⟪a⟫ W)) →
    Reads L y 56 (f u w) (F U W)) : Reads L y 52 (fun R => Fix.bySecond μ x (f · · R)) (.bySecond sharedSer sizedSer μ F) fun _ => 2 := fun R m => by
  --> ⊢ Approx ((fun R => Fix.bySecond μ x fun x1 x2 => f x1 x2 R) R) (2 ^ 52 * Ser.bySecond sharedSer sizedSer μ F (und (fun x => point x + y) R)) ↑((fun x => 2) (List.length R))
  rw [Ser.bySecond, Finset.sum_apply, mul_sum]; simp only [Fix.bySecond, sumU_eq]
  --> ⊢ Approx (∑ l ∈ range 2, if 2 * l < μ then f (fun a R => if List.length R = l then Fix.small 4 x a R else naught) (Fix.small (2 * l + 1) 264) R / 16 else naught) (∑ i ∈ range 2, 2 ^ 52 * ((if 2 * i < μ then 1 else 0) • F (sizedSer i) (sharedSer (2 * i + 1))) (und (fun x => point x + y) R)) ↑2
  refine (Approx.sum fun l r => (k _ _ _ _ (fun q R m => ?_) (h.small h.root)).down.when .rfl R m).as rfl (by simp)
  --> m✝ : ∀ a ∈ flat R✝, L a;  l : ℕ;  r : l < 2;  q : L a✝
  --> ⊢ Approx (if List.length R = l then Fix.small 4 x a✝ R else naught) (2 ^ 28 * der (point x + y) (point a✝ + y) (sizedSer l) (und (fun x => point x + y) R)) ↑((fun x => 0) (List.length R))
  refine (Approx.when .rfl (by simp) fun _ => h.small p q R m).as ?_
  --> ⊢ (if List.length R = l then 2 ^ 28 * der (point x + y) (point a✝ + y) (sharedSer 4) (und (fun x => point x + y) R) else 0) = 2 ^ 28 * …
  rw [sharedSer, only_card, sizedSer, only_card (if · = _ then 1 else 0)]; split <;> rename_i e <;> simp [e]; /-> e : List.length R = l  ⊢ share 4 (2 * l + 2) * der (point x + y) (point a✝ + y) ser (und (fun x => point x + y) R) = der (point x + y) (point a✝ + y) ser (und (fun x => point x + y) R) -/ interval_cases l <;> simp [share]

theorem double (p : L x) (q : L b) (i : ⟪b⟫ ∈ S) : Reads L y 52 (Fix.double μ x b) (.double S sharedSer sizedSer μ ⟪x⟫ ⟪264⟫ ⟪b⟫) fun _ => 2 := by
  rw [Ser.double, ← one_smul ℝ (_ - _), ← ite_zero_smul]
  --> ⊢ Reads L y 52 (Fix.double μ x b) ((if point 264 + y ∈ S ∧ point b + y = point 264 + y then 1 else 0) • ((-1 / 2) • Res.trace (sharedSer (μ + 1)) (point x + y) (point 264 + y) - Ser.bySecond sharedSer sizedSer μ fun x1 x2 => join x1 x2 (point x + y) (point 264 + y))) fun x => 2
  exact ((h.trace p h.root).mul.sub (h.bySecond p fun _ _ _ _ => .join)).when ((h.eq_root q).trans (iff_and_self.2 (· ▸ i)))

theorem traced (i : w < 16 ↔ y ∉ S) (p : L x) (q : L b) : Reads L y 52 (Fix.traced μ w x b) (.traced S sharedSer sizedSer μ ⟪x⟫ ⟪264⟫ ⟪b⟫) (2 * · * 2 + 0) := by
  unfold Fix.traced; simp only [Ser.traced, i, show ⟪264⟫ ∈ S ↔ y ∈ S by simp [point_root], ite_not]; split_ifs
  --> h✝ : y ∈ S
  --> ⊢ Reads L y 52 (fun R => Fix.cutIf (fun x => x = 264) (fun x x_1 e R => Fix.bySecond μ x.1 fun U V => (U x.2).conv (V e) R) (x, b) R - 2 ^ 23 * Fix.small (μ + 1) x b R) ((Res.hook (point 264 + y) fun a => Ser.bySecond sharedSer sizedSer μ fun U W => Res.conv (der (point x + y) (point b + y) U) (der (point 264 + y) a W)) - (1 / 2) • der (point x + y) (point b + y) (sharedSer (μ + 1))) fun x => 2 * x * 2 + 0
  · exact .sub (h.hook (ε := fun _ => 2) fun r => by apply h.bySecond p; exact fun _ _ _ _ u w => (u q).conv (w r)) (h.small p q).mul
  --> h✝ : y ∉ S
  --> ⊢ Reads L y 52 (fun R => -2 ^ 24 * Fix.small μ x b R) (-1 • der (point x + y) (point b + y) (sharedSer μ)) fun x => 2 * x * 2 + 0
  · exact fun R m => ((h.small p q).mul (by norm_num) R m).as rfl (by simp)

end Frame

theorem small_nbr (l : d < 4) (y μ) : Fix.small μ (nbr 264 d) 264 [] = 2 ^ 28 * der (y + wrap (stride d)) y (sharedSer μ) 0 := by
  have h : Frame (· ∈ [264, nbr 264 d]) univ y := ⟨by simp, fun p q => (by decide : ∀ d < 4, ∀ a ∈ [264, nbr 264 d], ∀ b ∈ [264, nbr 264 d], Short (xy a - xy b)) d l _ p _ q, by simp⟩
  simpa [Approx.exact, point_root, add_comm y] using! h.small (μ := μ) (.tail _ (.head _)) h.root [] nofun

end
end MC.Res
end

section -- Res.Item
/-! What one item contributes. -/

namespace MC.Res
open Numerics Dimer Finset Ex Tab
noncomputable section

attribute [local irreducible] item amps

/-- The rounding error of an item of class `c`. -/
def lapse (c : ℕ) : ℕ := let r := degree c - 1; if c = 7 then 1 else if Marked c then 13 * r + 9 else 4 * (r * r * r) + 1

def Key.part (κ : Key) (p : ℕ) : ℕ := if κ.h = 0 then np (2 * κ.n) * (2 * κ.n) + p else if κ.h = 1 then p else split κ.n κ.h κ.slot p

variable {a i j k p r u w : ℕ} {κ : Key} {X Y ε : ℝ}

theorem split_eq (l : p < np (2 * κ.n)) : split κ.n κ.h κ.slot p = splitAt κ.n κ.h (maskAt κ.h κ.slot) p % 2 ^ 16 := by
  rw [split, withLit, withLit, packed_eq l, grid_eq (p := κ.slot) (Nat.mod_lt _ (by decide)), ite_self]

theorem mac_zero : mac a (enc 0) = 0 := by
  rw [mac_eq, mul_comm a, show enc 0 = 2 ^ 62 by unfold enc; decide, if_pos (by decide)]; /-> ⊢ ↑(2 ^ 62 * a / 2 ^ 32) + 2 ^ 60 - ↑(2 ^ 30 * a + 2 ^ 62 / 4) = 0 -/ omega

theorem Amps.mac (h : Amps 1 a X) {z} (k : Approx z Y ε) : Approx (mac a (enc z)) (X * Y / 32) (1 + ε / 4) :=
  (Approx.prod _ (by simpa [diff] using mac_spec a (enc z)) (h.cast rfl).1 (h.cast rfl).2 k).as (by ring) (by push_cast; /-> ⊢ 1 + 1 / 4 * ε ≤ 1 + ε / 4 -/ linarith only [])

theorem Amps.mulTrace (h : Amps (2 * j + 1) a X) (l : j ≤ 5) {z} (k : Approx z Y ε) : Approx (mulTrace j a z) (X * Y / 32) (1 + 3 * ε) :=
  ((mulHi_spec ..).prod 3 (h.cast rfl).1 ((h.cast rfl).2.trans (by grw [l]; norm_num)) k).as (by ring)

theorem Key.Fits.term (f : κ.Fits w) (e : item i = base κ.j * u + w) (g p) : let q := κ.part p / width κ.h; let r := κ.part p % width κ.h
    let V := vertex κ.c (min (2 * (κ.n - κ.h)) 4) (Rows.pattern (Rows.offset κ.τ + w / fields κ.c)) r
    term κ.n κ.c g p i = if r < np (2 * κ.h) then if Marked κ.c then (if κ.h < 2 then 0 else mac (read κ.j g u q) (enc (V 0))) +
      if mateAt (2 * κ.j) q (if κ.h = 1 then κ.slot else 2 * κ.j - 1) = w % fields κ.c / slots κ.h then mulTrace κ.j (traceOf κ.j g u q (if κ.h = 1 then κ.slot else 2 * κ.j - 1)) (V 1) else 0
      else mac (read κ.j g u q) (enc (V ((width κ.h * (w / fields κ.c) + r) % 2))) else 0 := by
  have z := (κ.part p).mod_lt (y := width κ.h) (by grind [width])
  --> z : κ.part p % width κ.h < width κ.h
  simp only [Res.term, vertexTab, vertexAt, ← h.eq_1, ← Key.j.eq_1, ← τ.eq_1, e, div_mod (show w < base κ.j from f.1), f.2.1, ← part.eq_1, ← not_lt]; generalize κ.part p % _ = r at *
  --> r : ℕ;  z : r < width κ.h  ⊢ (long)
  by_cases Marked κ.c <;> by_cases r < np (2 * κ.h) <;> simp only [↓reduceIte, not_true, not_false_iff, div_mod z, div_mod one_lt_two, Nat.mul_div_right _ two_pos, Nat.mul_mod_right, dec_enc, mac_zero, *]

variable [World]

def termSer (S : Finset Pt) (e : Pt × Pt × Finset Pt) : Ser Pt := .term (nbrs e.2.1) S ser sharedSer sizedSer (min (#e.2.2 - 2) 4) e.2.2 e.1 e.2.1

def Key.rest (κ : Key) (i : ℕ) : Pt := Res.leg κ.s (nib (res_nth κ.mask) i)

variable [Fact TableChecks] [Fact Checks]

namespace Key.Ok
variable (h : κ.Ok)
include h

theorem flags : (κ.flags < 16 ↔ κ.y ∉ suppOf κ.s) ∧ if Marked κ.c then nbr 264 (κ.flags % 4) + κ.Y = κ.X + 264 else Flags (suppOf κ.s) κ.y κ.flags := by
  unfold Key.flags; extract_lets f
  --> f : ℕ → ℕ
  --> ⊢ ((16 * f 4 + if Marked κ.c then (κ.d + 2) % 4 else ofLanes 1 4 f) < 16 ↔ κ.y ∉ suppOf κ.s) ∧ if Marked κ.c then nbr 264 ((16 * f 4 + if Marked κ.c then (κ.d + 2) % 4 else ofLanes 1 4 f) % 4) + κ.Y = κ.X + 264 else Flags (suppOf κ.s) κ.y (16 * f 4 + if Marked κ.c then (κ.d + 2) % 4 else ofLanes 1 4 f)
  have e d (l : d < 5) : f d = if κ.y + wrap (stride d) ∈ suppOf κ.s then 1 else 0 := by
    unfold f; rw [h.reach.2.around h.1 l, ← y]; have := legNo_eq_zero (x := κ.y + wrap (stride d)) h.1; clear * - this; /-> this : legNo κ.s (κ.y + wrap (stride d)) = 0 ↔ κ.y + wrap (stride d) ∉ suppOf κ.s  ⊢ min (legNo κ.s (κ.y + wrap (stride d))) 1 = if κ.y + wrap (stride d) ∈ suppOf κ.s then 1 else 0 -/ grind
  have lt k l (_ : l < k) : f l < 2 ^ 1 := Nat.lt_succ_of_le (min_le_right ..)
  clear_value f; have a := e 4 (by decide); have b := ofLanes_lt (lt 4); simp [show stride 4 = 0 from rfl] at a
  --> b : ofLanes 1 4 f < 2 ^ (1 * 4);  a : f 4 = if κ.y ∈ suppOf κ.s then 1 else 0
  refine ⟨by clear * - a b; grind, ?_⟩; split_ifs with m
  --> m : Marked κ.c  ⊢ nbr 264 ((16 * f 4 + (κ.d + 2) % 4) % 4) + κ.Y = κ.X + 264
  · have l : κ.d < 4 := by have := κ.d_lt; /-> this : κ.d < 5 ∧ (κ.d = 4 ↔ ¬Marked κ.c) -/ grind only
    have := (short_xy h.reach.1.short).1
    --> this : 23 < κ.X
    rw [Key.Y, show (16 * f 4 + (κ.d + 2) % 4) % 4 = (κ.d + 2) % 4 by omega]; clear * - l this; /-> ⊢ nbr 264 ((κ.d + 2) % 4) + nbr κ.X κ.d = κ.X + 264 -/ interval_cases κ.d <;> simp [nbr] <;> omega
  --> m : ¬Marked κ.c  ⊢ Flags (suppOf κ.s) κ.y (16 * f 4 + ofLanes 1 4 f)
  intro d l; /-> d : ℕ;  l : d < 4  ⊢ lane 1 (16 * f 4 + ofLanes 1 4 f) d = if κ.y + wrap (stride d) ∈ suppOf κ.s then 1 else 0 -/ rw [show _ + ofLanes 1 4 f = ofLanes 1 5 f by rw [ofLanes_succ (n := 4)]; omega, lane_ofLanes (lt 5), if_pos (by omega), e d l.step]

theorem vertex (f : κ.Fits w) (e : κ.h ≠ 0) (l : r < np (2 * κ.h)) (μ i) : let b := κ.rest (r / np (2 * (κ.h - 1))); let B := und κ.rest (pairs κ.h r).tail
    b ∉ ends B → Approx (vertex κ.c μ (Rows.pattern (Rows.offset κ.τ + w / fields κ.c)) r i) (2 ^ 52 * if Marked κ.c then
      (if i = 0 then Ser.double else .traced) (suppOf κ.s) sharedSer sizedSer μ κ.x κ.y b B else Ser.single (nbrs κ.y) (suppOf κ.s) sharedSer μ κ.y b B)
      (if Marked κ.c then 4 * (κ.h - 1) + 2 else 16 * (κ.h - 1) ^ 3 : ℕ) := by
  obtain ⟨-, -, f, s, -⟩ := f; generalize Rows.pattern _ = π at *
  --> π : ℕ;  f : π / 2 ^ 57 = κ.flags
  --> s : (sumUpTo 7 (2 * κ.h - 1) fun i => if spotOf π i + κ.Y = κ.leg i + 264 then 0 else 1) = 0
  --> ⊢ let b := κ.rest (r / np (2 * (κ.h - 1))); let B := …; b ∉ ends B → Approx (Res.vertex κ.c μ π r i) … …
  let L a := a = 264 ∨ ∃ i < legs κ.s, xy a = xy (loc κ.s i) - xy κ.Y
  have v {a i} (l : i < legs κ.s) (e : xy a = xy (loc κ.s i) - xy κ.Y) : point a + κ.y = Res.leg κ.s i := by simp [← site_loc h.1 l, y, Res.site, point, e, ← add_assoc]
  have S {P i} (r : Reach κ.s P) (l : i < legs κ.s) : Short (xy P - xy (loc κ.s i)) ∧ Short (xy (loc κ.s i) - xy P) := by
    rw [← neg_sub (xy P), short_neg]; /-> ⊢ Short (xy P - xy (loc κ.s i)) ∧ Short (xy P - xy (loc κ.s i)) -/ simpa [← xy_loc h.1 l] using r i l
  have F : Frame L (suppOf κ.s) κ.y := ⟨.inl rfl, by
    --> ⊢ ∀ {a b : ℕ}, L a → L b → Short (xy a - xy b)
    rintro a b (rfl | ⟨i, l, e⟩) (rfl | ⟨j, r, f⟩) <;> simp [show xy 264 = 0 from rfl, e, f]
    --> l : r✝ < np (2 * κ.h);  b j : ℕ;  r : j < legs κ.s;  f : xy b = xy (loc κ.s j) - xy κ.Y
    --> ⊢ Short (xy κ.Y - xy (loc κ.s j))
    exacts [(S h.reach.2 r).1, (S h.reach.2 l).2, (S (reach_loc h.1 l) r).1], fun p n => have ⟨i, l, e⟩ := p.resolve_left n; mem_suppOf.2 ⟨i, l, (v l e).symm⟩⟩
  have rel {a i} (l : i < legs κ.s) (e : a + κ.Y = loc κ.s i + 264) : L a ∧ point a + κ.y = Res.leg κ.s i := by
    have ⟨R, _, p, q⟩ := (Within.mono (S h.reach.2 l).2).rel
    --> R : ℕ;  left✝ : R < 529;  p : loc κ.s i + 264 = R + κ.Y;  q : xy (loc κ.s i) = xy R + xy κ.Y
    obtain rfl := Nat.add_right_cancel (e.trans p); have q := eq_sub_of_add_eq q.symm; /-> left✝ : a < 529;  p : loc κ.s i + 264 = a + κ.Y;  q✝ : xy (loc κ.s i) = xy a + xy κ.Y;  q : xy a = xy (loc κ.s i) - xy κ.Y -/ exact ⟨.inr ⟨i, l, q⟩, v l q⟩
  clear_value L; have five := h.sizes.2.2.2.2.2
  --> five : κ.h < 5
  rw [sumUpTo_eq, min_eq_left (by omega), sum_eq_zero_iff] at s
  --> s : ∀ i ∈ range (2 * κ.h - 1), (if spotOf π i + κ.Y = κ.leg i + 264 then 0 else 1) = 0
  replace s i (l : i < 2 * κ.h - 1) : _ ∧ _ = κ.rest i := rel (nth_lt (legs_le _) h.mask_lt (h.2.2.2.1 ▸ l)) (by_contra fun n => one_ne_zero ((if_neg n).symm.trans (s i (mem_range.2 l))))
  --> s : ∀ i < 2 * κ.h - 1, L (spotOf π i) ∧ point (spotOf π i) + κ.y = κ.rest i
  have x (m : Marked κ.c) : L (nbr 264 (κ.flags % 4)) ∧ point (nbr 264 (κ.flags % 4)) + κ.y = κ.x :=
    have ⟨i, l, e, _⟩ := (if_neg e).mp (h.tips.2 m)
    e ▸ rel l (((reach_loc h.1 l).inj h.reach.1.lt).1 ((site_loc h.1 l).trans e) ▸ (if_pos m).mp h.flags.2)
  rw [Res.vertex, if_neg (mt κ.classes.2.1.2 e), ← Key.h, Res.tips, unpack_word five.le l, f]
  have bit := h.2.2.2.1; generalize κ.h = k at *; obtain _ | k := k; /-> e : 0 ≠ 0;  l : r < np (2 * 0);  five : 0 < 5;  s : ∀ i < 2 * 0 - 1, L (spotOf π i) ∧ point (spotOf π i) + κ.y = κ.rest i;  bit : bits κ.mask = 2 * 0 - 1  ⊢ (long) -/ · cases e rfl
  --> k : ℕ;  e : k + 1 ≠ 0;  l : r < np (2 * (k + 1));  five : k + 1 < 5
  --> s : ∀ i < 2 * (k + 1) - 1, L (spotOf π i) ∧ point (spotOf π i) + κ.y = κ.rest i
  --> bit : bits κ.mask = 2 * (k + 1) - 1  ⊢ (long)
  have m := flat_pairs l; rw [pairs] at m ⊢; generalize (pairs k _).map _ = R at m ⊢
  --> R : List (ℕ × ℕ);  m : flat ((r / np (2 * k), 2 * k + 1) :: R) = (range (2 * (k + 1))).val  ⊢ (long)
  replace m : r / np (2 * k) ::ₘ flat R = .range (2 * k + 1) := (Multiset.cons_inj_right _).1 ((Multiset.cons_swap ..).trans ((flat_cons _ ▸ m :).trans (Multiset.range_succ _)))
  have len : R.length = k := by simpa [card_flat] using congrArg Multiset.card m
  have ⟨b, s⟩ := Multiset.forall_mem_cons.1 fun i l => s i (Multiset.mem_range.1 (m ▸ l))
  --> b : L (spotOf π (r / np (2 * k))) ∧ point (spotOf π (r / np (2 * k))) + κ.y = κ.rest (r / np (2 * k))
  --> s : ∀ x ∈ flat R, L (spotOf π x) ∧ point (spotOf π x) + κ.y = κ.rest x  ⊢ (long)
  have u := (und_map (point · + κ.y) ..).trans (und_congr fun i l => (s i l).2)
  --> u : und (fun x => point x + κ.y) (List.map (Prod.map (spotOf π) (spotOf π)) R) = und κ.rest R
  --> ⊢ (long)
  have m : ∀ a ∈ flat (R.map (Prod.map (spotOf π) (spotOf π))), L a := by simpa [flat_map] using fun i l => (s i l).1
  intro _ _ n; by_cases M : Marked κ.c <;> simp only [M, not_true, not_false_iff, ↓reduceIte]; split_ifs
  --> b✝ : Pt;  B✝ : Mat Pt;  n : b✝ ∉ ends B✝;  M : Marked κ.c;  h✝ : i = 0
  --> ⊢ Approx (Fix.double μ (nbr 264 (κ.flags % 4)) ((List.map (Prod.map (spotOf π) (spotOf π)) ((r / np (2 * k), 2 * k + 1) :: R)).headD (0, 0)).1 (List.map (Prod.map (spotOf π) (spotOf π)) ((r / np (2 * k), 2 * k + 1) :: R)).tail) (2 ^ 52 * Ser.double (suppOf κ.s) sharedSer sizedSer μ κ.x κ.y b✝ B✝) ↑(4 * (k + 1 - 1) + 2)
  on_goal 1 => refine (F.double (x M).1 b.1 (b.2 ▸ mem_suppOf.2 ⟨_, nth_lt (legs_le _) h.mask_lt ?_, rfl⟩) _ m).as ?_ ?_
  on_goal 4 => refine (F.traced h.flags.1 (x M).1 b.1 _ m).as ?_ ?_
  on_goal 6 => refine (F.single ((if_neg M).mp h.flags.2) h.flags.1 b.1 m (by rwa [u, b.2]) (by simp; omega)).as ?_ ?_
  --> ⊢ r / np (2 * k) < bits κ.mask
  · exact bit ▸ Nat.lt_succ_of_le (split_np (k := 2 * k) l).1
  --> ⊢ 2 ^ 52 * Ser.double (suppOf κ.s) sharedSer sizedSer μ (point (nbr 264 (κ.flags % 4)) + κ.y) (point 264 + κ.y) (point (spotOf π (r / np (2 * k))) + κ.y) (und (fun x => point x + κ.y) (List.map (Prod.map (spotOf π) (spotOf π)) R)) = 2 ^ 52 * …
  all_goals first | (rw [Nat.cast_le]; simp [len] <;> omega) | (simp only [u, b, x, M, point_root, zero_add]; rfl)

local notation "𝔐" => und (Res.leg κ.s) (pairs κ.n p)

theorem split (l : p < np (2 * κ.n)) : let q := κ.part p / width κ.h; let r := κ.part p % width κ.h
    q < np (2 * κ.j) ∧ if r < np (2 * κ.h) then ∃ a A, s(a, κ.site κ.root) ::ₘ A = und κ.site (pairs κ.j q) ∧
      if κ.h = 0 then a = κ.x ∧ A = 𝔐 else s(a, κ.rest (r / np (2 * (κ.h - 1)))) ::ₘ (A + und κ.rest (pairs κ.h r).tail) = 𝔐
    else κ.h ≠ 0 ∧ crossings κ.n p κ.mask ≠ 1 := by
  have S i l := (h.site (i := i) l).2; have W := h.whole; have ⟨k, s⟩ := h.sizes; have b := h.2.2.2.1; have m := h.mask_lt; have r := h.enum.1; have t := h.tips.1
  --> S : ∀ i < 2 * κ.j, κ.site i = if i = κ.root then κ.y else if i < legs κ.s then Res.leg κ.s (nib κ.σ i) else κ.x
  --> W : κ.h < 2 → (∀ i < legs κ.s, nib κ.σ i = i) ∧ ∀ (i : ℕ), κ.mask.testBit i = true ↔ κ.h = 1 ∧ κ.slot = i
  --> k : legs κ.s = 2 * κ.n;  s : 0 < κ.n ∧ κ.n ≤ 5 ∧ κ.h ≤ κ.n ∧ κ.n < 5 + κ.h ∧ κ.h < 5
  --> b : bits κ.mask = 2 * κ.h - 1;  m : κ.mask < 2 ^ legs κ.s;  r : κ.root < 2 * κ.j
  --> t : ∀ l < legs κ.s, Res.leg κ.s l = κ.y → 2 ≤ κ.h ∧ κ.mask.testBit l = true
  have inj := wrap_pos_inj h.1
  --> inj : Set.InjOn (fun i => wrap (pos κ.s i)) ↑(range (legs κ.s))
  rw [part, split_eq l, ← mask]
  --> ⊢ let q := (if κ.h = 0 then np (2 * κ.n) * (2 * κ.n) + p else if κ.h = 1 then p else splitAt κ.n κ.h κ.mask p % 2 ^ 16) / width κ.h; let r := (if κ.h = 0 then np (2 * κ.n) * (2 * κ.n) + p else if κ.h = 1 then p else splitAt κ.n κ.h κ.mask p % 2 ^ 16) % width κ.h; …
  unfold root Key.j σ at *; rw [k] at S W m t inj; generalize κ.h = d, κ.n = n at *
  --> d n : ℕ;  l : p < np (2 * n)
  --> S : ∀ i < 2 * (n + 1 - d), κ.site i = if i = if d = 1 then κ.slot else 2 * (n - d) + 1 then κ.y else if i < 2 * n then Res.leg κ.s (nib (res_nth (pow2 (2 * n) - 1 - if d = 1 then 0 else κ.mask)) i) else κ.x
  --> W : d < 2 → (∀ i < 2 * n, nib (res_nth (pow2 (2 * n) - 1 - if d = 1 then 0 else κ.mask)) i = i) ∧ ∀ (i : ℕ), κ.mask.testBit i = true ↔ d = 1 ∧ κ.slot = i
  --> k : legs κ.s = 2 * n;  s : 0 < n ∧ n ≤ 5 ∧ d ≤ n ∧ n < 5 + d ∧ d < 5;  b : bits κ.mask = 2 * d - 1
  --> m : κ.mask < 2 ^ (2 * n);  r : (if d = 1 then κ.slot else 2 * (n - d) + 1) < 2 * (n + 1 - d)
  --> t : ∀ l < 2 * n, Res.leg κ.s l = κ.y → 2 ≤ d ∧ κ.mask.testBit l = true
  --> inj : Set.InjOn (fun i => wrap (pos κ.s i)) ↑(range (2 * n))  ⊢ (long)
  obtain _ | _ | d := d
  --> S : ∀ i < 2 * (n + 1 - 0), κ.site i = if i = if 0 = 1 then κ.slot else 2 * (n - 0) + 1 then κ.y else if i < 2 * n then Res.leg κ.s (nib (res_nth (pow2 (2 * n) - 1 - if 0 = 1 then 0 else κ.mask)) i) else κ.x
  --> W : 0 < 2 → (∀ i < 2 * n, nib (res_nth (pow2 (2 * n) - 1 - if 0 = 1 then 0 else κ.mask)) i = i) ∧ ∀ (i : ℕ), κ.mask.testBit i = true ↔ 0 = 1 ∧ κ.slot = i
  --> s : 0 < n ∧ n ≤ 5 ∧ 0 ≤ n ∧ n < 5 + 0 ∧ 0 < 5;  b : bits κ.mask = 2 * 0 - 1
  --> r : (if 0 = 1 then κ.slot else 2 * (n - 0) + 1) < 2 * (n + 1 - 0)
  --> t : ∀ l < 2 * n, Res.leg κ.s l = κ.y → 2 ≤ 0 ∧ κ.mask.testBit l = true  ⊢ (long)
  · refine ⟨by simpa [width] using! (mul_add_lt (Nat.lt_add_one _) l).trans_eq (mul_comm ..), ?_⟩
    simp [width, Nat.mod_one, np, pairs, div_mod l, und_map, S (2 * n)] at W ⊢
    --> W : (∀ i < 2 * n, nib (res_nth (2 ^ (2 * n) - 1 - κ.mask)) i = i) ∧ ∀ (i : ℕ), κ.mask.testBit i = false
    --> ⊢ und (Res.leg κ.s) (pairs n p) = und (fun i => κ.site (skip (2 * n) i)) (pairs n p)
    exact und_pairs l fun i l => by simp [skip, l.not_ge, S i (by omega), l, W, show i ≠ 2 * n + 1 by omega]
  --> S : ∀ i < 2 * (n + 1 - (0 + 1)), κ.site i = if i = if 0 + 1 = 1 then κ.slot else 2 * (n - (0 + 1)) + 1 then κ.y else if i < 2 * n then Res.leg κ.s (nib (res_nth (pow2 (2 * n) - 1 - if 0 + 1 = 1 then 0 else κ.mask)) i) else κ.x
  --> W : 0 + 1 < 2 → (∀ i < 2 * n, nib (res_nth (pow2 (2 * n) - 1 - if 0 + 1 = 1 then 0 else κ.mask)) i = i) ∧ ∀ (i : ℕ), κ.mask.testBit i = true ↔ 0 + 1 = 1 ∧ κ.slot = i
  --> s : 0 < n ∧ n ≤ 5 ∧ 0 + 1 ≤ n ∧ n < 5 + (0 + 1) ∧ 0 + 1 < 5;  b : bits κ.mask = 2 * (0 + 1) - 1
  --> r : (if 0 + 1 = 1 then κ.slot else 2 * (n - (0 + 1)) + 1) < 2 * (n + 1 - (0 + 1))
  --> t : ∀ l < 2 * n, Res.leg κ.s l = κ.y → 2 ≤ 0 + 1 ∧ κ.mask.testBit l = true  ⊢ (long)
  · simp [width, Nat.mod_one, np, pairs, l, -Prod.exists] at S W r t ⊢
    --> S : ∀ i < 2 * n, κ.site i = if i = κ.slot then κ.y else if i < 2 * n then Res.leg κ.s (nib (res_nth (2 ^ (2 * n) - 1)) i) else κ.x
    --> W : (∀ i < 2 * n, nib (res_nth (2 ^ (2 * n) - 1)) i = i) ∧ ∀ (i : ℕ), κ.mask.testBit i = true ↔ κ.slot = i
    --> r : κ.slot < 2 * n;  t : ∀ l < 2 * n, ¬Res.leg κ.s l = κ.y
    --> ⊢ ∃ a A, s(a, κ.site κ.slot) ::ₘ A = und κ.site (pairs n p) ∧ s(a, κ.rest 0) ::ₘ A = und (Res.leg κ.s) (pairs n p)
    have ⟨a, A, e⟩ := exists_cons (mem_verts.1 ((verts_pairs (x := Res.leg κ.s) l).ge (mem_image_of_mem _ (mem_range.2 r))))
    --> a : Pt;  A : Multiset (Sym2 Pt);  e : und (Res.leg κ.s) (pairs n p) = s(Res.leg κ.s κ.slot, a) ::ₘ A
    have d : (κ.y ::ₘ ends (und (Res.leg κ.s) (pairs n p))).Nodup := .cons (by simpa [ends_und, flat_pairs l] using t) ((nodup_pairs l).2 inj)
    refine ⟨a, A, ?_, by rw [e, rest, ← (W.2 _).1 (((nth_spec (m := κ.mask) (Nat.mod_lt _ (by decide))).2 _).2 ⟨0, by omega, rfl⟩), Sym2.eq_swap]⟩
    --> ⊢ s(a, κ.site κ.slot) ::ₘ A = und κ.site (pairs n p)
    rw [und_pairs (y := fun i => Equiv.swap (Res.leg κ.s κ.slot) κ.y (Res.leg κ.s i)) l fun i l => by simp [S, W, l, t, Equiv.swap_apply_def, leg_inj h.1, k, r]]
    --> ⊢ s(a, κ.site κ.slot) ::ₘ A = und (fun i => (Equiv.swap (Res.leg κ.s κ.slot) κ.y) (Res.leg κ.s i)) (pairs n p)
    trans swapped (Res.leg κ.s κ.slot) κ.y (und (Res.leg κ.s) (pairs n p)); swap; /-> ⊢ swapped (Res.leg κ.s κ.slot) κ.y (und (Res.leg κ.s) (pairs n p)) = … -/ · simp only [swapped, und, Multiset.map_coe, List.map_map]; /-> ⊢ ↑(List.map (Sym2.map ⇑… ∘ fun e => s(Res.leg κ.s e.1, Res.leg κ.s e.2)) (pairs n p)) = ↑(List.map (fun e => s((Equiv.swap (Res.leg κ.s κ.slot) κ.y) (Res.leg κ.s e.1), (Equiv.swap (Res.leg κ.s κ.slot) κ.y) (Res.leg κ.s e.2))) (pairs n p)) -/ rfl
    --> ⊢ s(a, κ.site κ.slot) ::ₘ A = swapped (Res.leg κ.s κ.slot) κ.y (und (Res.leg κ.s) (pairs n p))
    simp [e] at d; rw [S _ r, e, swapped_cons]; clear * - d; rw [swapped_eq (by grind), Sym2.eq_swap]; /-> d : (¬κ.y = Res.leg κ.s κ.slot ∧ ¬κ.y = a ∧ κ.y ∉ ends A) ∧ (¬Res.leg κ.s κ.slot = a ∧ Res.leg κ.s κ.slot ∉ ends A) ∧ a ∉ ends A ∧ (ends A).Nodup  ⊢ s(if κ.slot = κ.slot then κ.y else if κ.slot < 2 * n then Res.leg κ.s (nib (res_nth (2 ^ (2 * n) - 1)) κ.slot) else κ.x, a) ::ₘ A = s((Equiv.swap (Res.leg κ.s κ.slot) κ.y) (Res.leg κ.s κ.slot), (Equiv.swap (Res.leg κ.s κ.slot) κ.y) a) ::ₘ A -/ grind
  --> S : ∀ i < 2 * (n + 1 - (d + 1 + 1)), κ.site i = if i = if d + 1 + 1 = 1 then κ.slot else 2 * (n - (d + 1 + 1)) + 1 then κ.y else if i < 2 * n then Res.leg κ.s (nib (res_nth (pow2 (2 * n) - 1 - if d + 1 + 1 = 1 then 0 else κ.mask)) i) else κ.x
  --> W : d + 1 + 1 < 2 → (∀ i < 2 * n, nib (res_nth (pow2 (2 * n) - 1 - if d + 1 + 1 = 1 then 0 else κ.mask)) i = i) ∧ ∀ (i : ℕ), κ.mask.testBit i = true ↔ d + 1 + 1 = 1 ∧ κ.slot = i
  --> s : 0 < n ∧ n ≤ 5 ∧ d + 1 + 1 ≤ n ∧ n < 5 + (d + 1 + 1) ∧ d + 1 + 1 < 5
  --> b : bits κ.mask = 2 * (d + 1 + 1) - 1
  --> r : (if d + 1 + 1 = 1 then κ.slot else 2 * (n - (d + 1 + 1)) + 1) < 2 * (n + 1 - (d + 1 + 1))
  --> t : ∀ l < 2 * n, Res.leg κ.s l = κ.y → 2 ≤ d + 1 + 1 ∧ κ.mask.testBit l = true  ⊢ (long)
  obtain ⟨j, rfl⟩ := Nat.exists_eq_add_of_le' s.2.2.1
  --> j : ℕ;  l : p < np (2 * (j + (d + 1 + 1)));  k : legs κ.s = 2 * (j + (d + 1 + 1))
  --> m : κ.mask < 2 ^ (2 * (j + (d + 1 + 1)))
  --> inj : Set.InjOn (fun i => wrap (pos κ.s i)) ↑(range (2 * (j + (d + 1 + 1))))
  --> S : ∀ i < 2 * (j + (d + 1 + 1) + 1 - (d + 1 + 1)), κ.site i = if i = if d + 1 + 1 = 1 then κ.slot else 2 * (j + (d + 1 + 1) - (d + 1 + 1)) + 1 then κ.y else if i < 2 * (j + (d + 1 + 1)) then Res.leg κ.s (nib (res_nth (pow2 (2 * (j + (d + 1 + 1))) - 1 - if d + 1 + 1 = 1 then 0 else κ.mask)) i) else κ.x
  --> W : d + 1 + 1 < 2 → (∀ i < 2 * (j + (d + 1 + 1)), nib (res_nth (pow2 (2 * (j + (d + 1 + 1))) - 1 - if d + 1 + 1 = 1 then 0 else κ.mask)) i = i) ∧ …
  --> s : 0 < j + (d + 1 + 1) ∧ j + (d + 1 + 1) ≤ 5 ∧ d + 1 + 1 ≤ j + (d + 1 + 1) ∧ j + (d + 1 + 1) < 5 + (d + 1 + 1) ∧ d + 1 + 1 < 5
  --> r : (if d + 1 + 1 = 1 then κ.slot else 2 * (j + (d + 1 + 1) - (d + 1 + 1)) + 1) < 2 * (j + (d + 1 + 1) + 1 - (d + 1 + 1))
  --> t : ∀ l < 2 * (j + (d + 1 + 1)), Res.leg κ.s l = κ.y → 2 ≤ d + 1 + 1 ∧ κ.mask.testBit l = true
  --> ⊢ (long)
  simp only [Nat.add_sub_cancel, show j + (d + 1 + 1) + 1 - (d + 1 + 1) = j + 1 by omega] at S ⊢
  --> S : ∀ i < 2 * (j + 1), κ.site i = if i = if d + 1 + 1 = 1 then κ.slot else 2 * j + 1 then κ.y else …
  --> ⊢ (long)
  simpa using! split_spec (x := Res.leg κ.s) (y := κ.site) (j := j) (h := d + 1) (by omega) m b l rfl fun i l => by
    --> i : ℕ;  l : i < 2 * j + 1
    --> ⊢ κ.site i = Res.leg κ.s (nib (res_nth (2 ^ (2 * (j + (d + 1) + 1)) - 1 - κ.mask)) i)
    rw [S i (by omega), if_neg (by simpa using l.ne), if_pos (by omega), pow2_eq]; /-> ⊢ Res.leg κ.s (nib (res_nth (2 ^ (2 * (j + (d + 1 + 1))) - 1 - if d + 1 + 1 = 1 then 0 else κ.mask)) i) = … -/ rfl

theorem term_eq_zero (f : κ.Fits w) (e : item i = base κ.j * u + w) (l : p < np (2 * κ.n)) (c : κ.c < 5) (n : crossings κ.n p (maskAt κ.h (item i % 256)) ≠ 1) (g) :
    term κ.n κ.c g p i = 0 := by
  have b : 256 ∣ base κ.j := by rw [base, known_eq]; /-> ⊢ 256 ∣ if κ.j < 3 then 2 ^ 42 else if κ.j = 3 then 2 ^ 33 else if κ.j = 4 then 2 ^ 27 else 2 ^ 21 -/ split_ifs <;> decide
  have s := f.2.1; rw [κ.classes.2.2.2] at c; rw [slots, if_neg c.not_gt] at s
  --> c : 2 ≤ κ.h;  s : w % 256 = κ.slot
  rw [e, ← Nat.mod_add_mod, Nat.mod_eq_zero_of_dvd (b.mul_right u), zero_add, s] at n
  --> n : crossings κ.n p (maskAt κ.h κ.slot) ≠ 1
  refine (f.term e ..).trans (if_neg ?_)
  --> ⊢ ¬κ.part p % width κ.h < np (2 * κ.h)
  rw [part, if_neg (by omega), if_neg (by omega), split_eq l, splitAt, if_neg (n ·.2)]
  --> ⊢ ¬np (2 * κ.h) % 2 ^ 16 % width κ.h < np (2 * κ.h)
  have := h.sizes.2.2.2.2.2; clear * - c this; /-> this : κ.h < 5 -/ interval_cases κ.h <;> decide

theorem term (f : κ.Fits w) (e : item i = base κ.j * pointTo κ.j κ.s κ.σ κ.root κ.X κ.Y + w) (l : p < np (2 * κ.n)) :
    Approx (term κ.n κ.c (amps κ.j) p i) (2 ^ 47 * termSer (suppOf κ.s) (κ.x, κ.y, κ.C) 𝔐) (lapse κ.c) := by
  have ⟨k, s⟩ := h.sizes; have ⟨c, _, y, x⟩ := h.cases; have r := h.enum.1; have ⟨inj, _, _, m⟩ := h.spec; have ⟨q, t⟩ := h.split l
  --> k : legs κ.s = 2 * κ.n;  s : 0 < κ.n ∧ κ.n ≤ 5 ∧ κ.h ≤ κ.n ∧ κ.n < 5 + κ.h ∧ κ.h < 5
  --> c : #κ.C = 2 * κ.j;  left✝² : κ.C ≠ suppOf κ.s;  y : κ.y ∈ suppOf κ.s → 2 ≤ κ.h
  --> x : Marked κ.c → (κ.x ∈ suppOf κ.s ↔ κ.h ≠ 0);  r : κ.root < 2 * κ.j
  --> inj : Set.InjOn κ.site ↑(range (2 * κ.j));  left✝¹ : κ.mask < 2 ^ legs κ.s
  --> left✝ : Spans (suppOf κ.s) κ.C κ.x κ.y
  --> m : ∀ l < legs κ.s, lane 1 κ.mask l = 0 ↔ Res.leg κ.s l ∈ κ.C.erase κ.y
  --> q : κ.part p / width κ.h < np (2 * κ.j)
  --> t : if κ.part p % width κ.h < np (2 * κ.h) then ∃ a A, s(a, κ.site κ.root) ::ₘ A = und κ.site (pairs κ.j (κ.part p / width κ.h)) ∧ if κ.h = 0 then a = κ.x ∧ A = und (Res.leg κ.s) (pairs κ.n p) else s(a, κ.rest (κ.part p % width κ.h / np (2 * (κ.h - 1)))) ::ₘ (A + und κ.rest (List.tail (pairs κ.h (κ.part p % width κ.h)))) = und (Res.leg κ.s) (pairs κ.n p) else κ.h ≠ 0 ∧ crossings κ.n p κ.mask ≠ 1
  have d : (ends 𝔐).Nodup := (nodup_pairs l).2 (k ▸ wrap_pos_inj h.1 :)
  have o : κ.x ≠ κ.y ∧ κ.x ∉ suppOf κ.s ↔ κ.h = 0 := by have := κ.classes.2.2.1; rw [Ne, h.marked]; clear * - this x; /-> this : κ.h = 0 → Marked κ.c  ⊢ ¬¬Marked κ.c ∧ κ.x ∉ suppOf κ.s ↔ κ.h = 0 -/ tauto
  have ⟨a, b, five⟩ : 2 * κ.j - 1 = 2 * (κ.n - κ.h) + 1 ∧ 2 * κ.j - 2 = 2 * (κ.n - κ.h) ∧ κ.j ≤ 5 := by unfold Key.j; /-> ⊢ 2 * (κ.n + 1 - κ.h) - 1 = 2 * (κ.n - κ.h) + 1 ∧ 2 * (κ.n + 1 - κ.h) - 2 = 2 * (κ.n - κ.h) ∧ κ.n + 1 - κ.h ≤ 5 -/ omega
  simp only [f.term e, termSer, Ser.term, o, c, a, b, ← root.eq_1]; simp only [h.marked]
  generalize κ.part p / _ = Q, κ.part p % _ = R, min (2 * _) 4 = μ at *
  --> Q R μ : ℕ;  q : Q < np (2 * κ.j)
  --> t : if R < np (2 * κ.h) then ∃ a A, s(a, κ.site κ.root) ::ₘ A = und κ.site (pairs κ.j Q) ∧ if κ.h = 0 then … else s(a, κ.rest (R / np (2 * (κ.h - 1)))) ::ₘ (A + und κ.rest (List.tail (pairs κ.h R))) = und (Res.leg κ.s) (pairs κ.n p) else …
  --> ⊢ (long)
  by_cases c : R < np (2 * κ.h) <;> simp only [c, ↓reduceIte] at t ⊢; swap
  --> c : ¬R < np (2 * κ.h);  t : κ.h ≠ 0 ∧ crossings κ.n p κ.mask ≠ 1  ⊢ (long)
  · rw [if_neg t.1, parted_eq_zero d (countP_crosses s.2.1 l (k ▸ m :) ▸ t.2)]; /-> ⊢ Approx 0 (2 ^ 47 * 0) ↑(lapse κ.c) -/ simp [Approx]
  --> c : R < np (2 * κ.h)
  --> t : ∃ a A, s(a, κ.site κ.root) ::ₘ A = und κ.site (pairs κ.j Q) ∧ if κ.h = 0 then a = κ.x ∧ A = und (Res.leg κ.s) (pairs κ.n p) else s(a, κ.rest (R / np (2 * (κ.h - 1)))) ::ₘ (A + und κ.rest (List.tail (pairs κ.h R))) = und (Res.leg κ.s) (pairs κ.n p)
  --> ⊢ (long)
  obtain ⟨a, A, e, t⟩ := t
  --> a : Pt;  A : Multiset (Sym2 Pt);  e : s(a, κ.site κ.root) ::ₘ A = und κ.site (pairs κ.j Q)
  --> t : if κ.h = 0 then a = κ.x ∧ A = und (Res.leg κ.s) (pairs κ.n p) else s(a, κ.rest (R / np (2 * (κ.h - 1)))) ::ₘ (A + und κ.rest (List.tail (pairs κ.h R))) = und (Res.leg κ.s) (pairs κ.n p)
  --> ⊢ (long)
  have ⟨P, T⟩ := h.points Q q; specialize T _ r a A e
  --> P : Amps 1 (read κ.j (amps κ.j) (pointTo κ.j κ.s κ.σ κ.root κ.X κ.Y) Q) (ser (und κ.site (pairs κ.j Q)))
  --> T : Amps (2 * κ.j + 1) (traceOf κ.j (amps κ.j) (pointTo κ.j κ.s κ.σ κ.root κ.X κ.Y) Q κ.root) (trace ser a (κ.site κ.root) A)
  --> ⊢ (long)
  have Y : κ.site κ.root = κ.y := (h.site r).2.trans (if_pos rfl)
  have n := (nodup_pairs q).2 inj; rw [Y] at e T; rw [← e] at P n; simp at n
  --> e : s(a, κ.y) ::ₘ A = und κ.site (pairs κ.j Q)
  --> P : Amps 1 (read κ.j (amps κ.j) (pointTo κ.j κ.s κ.σ κ.root κ.X κ.Y) Q) (ser (s(a, κ.y) ::ₘ A))
  --> T : Amps (2 * κ.j + 1) (traceOf κ.j (amps κ.j) (pointTo κ.j κ.s κ.σ κ.root κ.X κ.Y) Q κ.root) (trace ser a κ.y A)
  --> n : (¬a = κ.y ∧ a ∉ ends A) ∧ κ.y ∉ ends A ∧ (ends A).Nodup  ⊢ (long)
  have C : insert a (verts A) = κ.C.erase κ.y := by rw [Key.C, ← verts_pairs q, ← e, verts_cons, insert_comm, erase_insert]; /-> ⊢ κ.y ∉ insert a (verts A) -/ simp [mem_verts, n, Ne.symm]
  have X (M : Marked κ.c) : mateAt (2 * κ.j) Q κ.root = w % fields κ.c / slots κ.h ↔ a = κ.x := by
    have ⟨l, x⟩ := f.2.2.2.2 M
    --> l : w % fields κ.c / slots κ.h < 2 * (κ.n + 1 - κ.h)
    --> x : mainSite κ.s κ.σ κ.root κ.X κ.Y (w % fields κ.c / slots κ.h) = κ.X
    rw [mateAt_iff (by omega) q inj l r, Y, ← e, Key.site, x, Multiset.mem_cons, or_iff_left fun m => n.2.1 (mem_ends.2 ⟨_, m, by simp⟩), Sym2.congr_left]; /-> ⊢ Res.site κ.s κ.X = a ↔ a = κ.x -/ exact eq_comm
  by_cases z : κ.h = 0
  --> z : κ.h = 0  ⊢ (long)
  · obtain ⟨rfl, rfl⟩ := (if_pos z).mp t; have M := κ.classes.2.2.1 z
    --> a : 2 * κ.j - 1 = 2 * (κ.n - κ.h) + 1
    --> X : Marked κ.c → (mateAt (2 * κ.j) Q κ.root = w % fields κ.c / slots κ.h ↔ κ.x = κ.x)
    --> e : s(κ.x, κ.y) ::ₘ und (Res.leg κ.s) (pairs κ.n p) = und κ.site (pairs κ.j Q)
    --> t : if κ.h = 0 then κ.x = κ.x ∧ und (Res.leg κ.s) (pairs κ.n p) = und (Res.leg κ.s) (pairs κ.n p) else s(κ.x, κ.rest (R / np (2 * (κ.h - 1)))) ::ₘ (und (Res.leg κ.s) (pairs κ.n p) + …) = und (Res.leg κ.s) (pairs κ.n p)
    --> P : Amps 1 … (ser (s(κ.x, κ.y) ::ₘ und (Res.leg κ.s) (pairs κ.n p)))
    --> T : Amps (2 * κ.j + 1) … (trace ser κ.x κ.y (und (Res.leg κ.s) (pairs κ.n p)))
    --> n : (¬κ.x = κ.y ∧ κ.x ∉ ends (und (Res.leg κ.s) (pairs κ.n p))) ∧ κ.y ∉ ends (und (Res.leg κ.s) (pairs κ.n p)) ∧ (ends (und (Res.leg κ.s) (pairs κ.n p))).Nodup
    --> C : insert κ.x (verts (und (Res.leg κ.s) (pairs κ.n p))) = κ.C.erase κ.y;  M : Marked κ.c  ⊢ (long)
    rw [if_pos M, if_pos (by omega), if_pos ((X M).2 rfl), if_pos z, if_pos C, zero_add, κ.classes.2.1.1 z, Res.vertex, if_pos rfl]
    --> ⊢ Approx (mulTrace κ.j (traceOf κ.j (amps κ.j) (pointTo κ.j κ.s κ.σ κ.root κ.X κ.Y) Q κ.root) (2 ^ 51)) (2 ^ 47 * (1 / 2 * trace ser κ.x κ.y (und (Res.leg κ.s) (pairs κ.n p)))) ↑(lapse 7)
    exact (T.mulTrace five (Approx.exact.2 rfl)).as (by push_cast; ring) (by norm_num; /-> ⊢ 1 ≤ lapse 7 -/ decide)
  --> z : ¬κ.h = 0  ⊢ (long)
  rw [if_neg z] at t ⊢; rw [parted_eq t d C, lapse, if_neg (mt κ.classes.2.1.2 z), ← Key.h]
  --> t : s(a, κ.rest (R / np (2 * (κ.h - 1)))) ::ₘ (A + und κ.rest (List.tail (pairs κ.h R))) = und (Res.leg κ.s) (pairs κ.n p)
  --> ⊢ (long)
  have V i := h.vertex f z c μ i (by have := (Multiset.nodup_cons.1 (ends_cons (V := Pt) ▸ t ▸ d).of_cons).1; simp at this; /-> e✝ : item i✝ = base κ.j * pointTo κ.j κ.s κ.σ κ.root κ.X κ.Y + w;  this : κ.rest (R / np (2 * (κ.h - 1))) ∉ ends A ∧ κ.rest (R / np (2 * (κ.h - 1))) ∉ ends (und κ.rest (List.tail (pairs κ.h R)))  ⊢ κ.rest (R / np (2 * (κ.h - 1))) ∉ ends (und κ.rest (List.tail (pairs κ.h R))) -/ exact this.2)
  generalize κ.h - 1 = k at V ⊢
  --> k : ℕ  ⊢ (long)
  by_cases M : Marked κ.c <;> simp only [M, X, not_true, not_false_iff, ↓reduceIte] at V ⊢; swap
  --> M : ¬Marked κ.c
  --> V : ∀ (i : ℕ), Approx (Res.vertex κ.c μ (Rows.pattern (Rows.offset κ.τ + w / fields κ.c)) R i) (2 ^ 52 * Ser.single (nbrs κ.y) (suppOf κ.s) sharedSer μ κ.y (κ.rest (R / np (2 * k))) (und κ.rest (List.tail (pairs κ.h R)))) ↑(16 * k ^ 3)
  --> ⊢ Approx (mac (read κ.j (amps κ.j) (pointTo κ.j κ.s κ.σ κ.root κ.X κ.Y) Q) (enc (Res.vertex κ.c μ (Rows.pattern (Rows.offset κ.τ + w / fields κ.c)) R ((width κ.h * (w / fields κ.c) + R) % 2)))) (2 ^ 47 * (der a κ.y ser A * Ser.single (nbrs κ.y) (suppOf κ.s) sharedSer μ κ.y (κ.rest (R / np (2 * k))) (und κ.rest (List.tail (pairs κ.h R))))) ↑(4 * (k * k * k) + 1)
  · exact (P.mac (V _)).as (by unfold der; ring) (by push_cast; /-> ⊢ 1 + 16 * ↑k ^ 3 / 4 ≤ 4 * (↑k * ↑k * ↑k) + 1 -/ linarith only [])
  --> M : Marked κ.c
  --> V : ∀ (i : ℕ), Approx (Res.vertex κ.c μ (Rows.pattern (Rows.offset κ.τ + w / fields κ.c)) R i) (2 ^ 52 * (if i = 0 then Ser.double else Ser.traced) (suppOf κ.s) sharedSer sizedSer μ κ.x κ.y (κ.rest (R / np (2 * k))) (und κ.rest (List.tail (pairs κ.h R)))) ↑(4 * k + 2)
  --> ⊢ (long)
  rw [← ite_not (κ.h < 2)]
  refine ((Approx.when .rfl (by positivity) fun _ => P.mac (V 0)).add (.when .rfl (by positivity) fun e => (e ▸ T :).mulTrace five (V 1))).as ?_ (by push_cast; /-> ⊢ 1 + (4 * ↑k + 2) / 4 + (1 + 3 * (4 * ↑k + 2)) ≤ 13 * ↑k + 9 -/ linarith only [])
  by_cases l : 1 < κ.h <;> [simp [der, l]; simp [Ser.double, mt y l, l]] <;> split <;> ring

end Key.Ok
end
end MC.Res
end

section -- Res.Sound
/-! Res/Kernel computes the covered terms. -/

namespace MC.Res
open Numerics Dimer Finset Ex Tab
noncomputable section

attribute [local irreducible] start item amps members term keyAt

variable {b c d i k n p s t w μ ν : ℕ}

theorem share_congr (e : min μ 4 = min ν 4) : share μ = share ν := by unfold share; /-> ⊢ (fun k => ↑(min 2 (min μ 4 + 2 - k)) / 2) = fun k => ↑(min 2 (min ν 4 + 2 - k)) / 2 -/ rw [e]

theorem bump_le {l} {f : ℕ → ℕ} (h : ∀ l < 32, lane 2 s l ≤ i) (e : Lanes 2 32 w (f · % 2)) (r : l < 32) : lane 2 (bump i s w) l ≤ lane 2 s l + f l % 2 := by
  have S := Lanes.self 2 32 s; have := lane_lt 2 s
  --> S : Lanes 2 32 s (lane 2 s);  this : ∀ (l : ℕ), lane 2 s l < 2 ^ 2
  rw [bump]; split; /-> h✝ : i < 3  ⊢ lane 2 (s + w) l ≤ lane 2 s l + f l % 2 -/ rw [S.add e (by grind) l r]
  --> h✝ : ¬i < 3
  --> ⊢ lane 2 (s + field 2 1 1 (w + field 2 1 1 (minus (splat 2 3) s))) l ≤ lane 2 s l + f l % 2
  rw [S.add ((e.add (((Lanes.splat (b := 2) le_rfl 3).minus S (hn := le_rfl)).field le_rfl 1 1)).field le_rfl 1 1) (fun l _ => by have := this l; omega) l r]; dsimp only; /-> ⊢ lane 2 s l + (f l % 2 + (3 - lane 2 s l) / 2 ^ 1 % 2 ^ 1) / 2 ^ 1 % 2 ^ 1 ≤ lane 2 s l + f l % 2 -/ omega

theorem np_lt : ∀ n ≤ 5, np (2 * n) < 1024 := by decide

theorem lane_units {f : ℕ → ℕ} (l : n ≤ 32) (h : ∀ i, f i < 2) : lane 2 (∑ i ∈ range n, f i * unitAt 2 i) k = if k < n then f k else 0 := by
  rw [← lane_ofLanes (b := 2) fun i _ => (h i).trans (by decide), ofLanes, sealed_eq, sumU_eq]
  --> ⊢ lane 2 (∑ i ∈ range n, f i * unitAt 2 i) k = lane 2 (∑ i ∈ range n, f i * 2 ^ (2 * i)) k
  congr! 3 with k r; /-> r : k ∈ range n  ⊢ unitAt 2 k = 2 ^ (2 * k) -/ exact unitAt_eq ((mem_range.1 r).trans_le l)

theorem members_spec (b) (h : i < 9) : Lanes 2 32 (members (9 * b + i)) fun l => lane 1 (if l < min 30 (classStart 5 - 30 * b) then maskOfItem (30 * b + l) else 0) i := fun l _ => by
  --> ⊢ lane 2 (members (9 * b + i)) l = (fun l => lane 1 (if l < min 30 (classStart 5 - 30 * b) then maskOfItem (30 * b + l) else 0) i) l
  have u (m : ℕ) : m * (2 ^ (8 - i) % 512) / 256 % 2 = lane 1 m i := by
    have ⟨a, b⟩ := (by decide : ∀ i < 9, 2 ^ (8 - i) % 512 = 2 ^ (8 - i) ∧ 256 = 2 ^ (1 * i) * 2 ^ (8 - i)) i h
    --> a : 2 ^ (8 - i) % 512 = 2 ^ (8 - i);  b : 256 = 2 ^ (1 * i) * 2 ^ (8 - i)
    rw [a, b, Nat.mul_div_mul_right _ _ (Nat.two_pow_pos _), lane, pow_one]
  simp only [members, div_mod h, keep_eq, pow2_eq, u, apply_ite (lane 1 · i), zero_lane]
  --> ⊢ lane 2 (∑ l ∈ range (min 30 (classStart 5 - 30 * b)), lane 1 (maskOfItem (30 * b + l)) i * unitAt 2 l) l = if l < min 30 (classStart 5 - 30 * b) then lane 1 (maskOfItem (30 * b + l)) i else 0
  exact lane_units (by omega) fun _ => lane_lt ..

theorem active_spec (h : w ≤ t) : Lanes 2 32 (active n p w t b) fun l => if (w ≤ 30 * b + l ∧ 30 * b + l < t) ∧ l < 30 ∧ lane 2 (cutCount n (word n p) b) l < 2 then 1 else 0 := by
  have o m : 2 ^ (2 * m) = 3 * ofLanes 2 m (fun _ => 1) + 1 := by induction m; simp; rw [ofLanes_succ, mul_add, pow_add]; /-> a✝ : 2 ^ (2 * n✝) = (3 * ofLanes 2 n✝ fun x => 1) + 1  ⊢ 2 ^ (2 * n✝) * 2 ^ (2 * 1) = 3 * ((ofLanes 2 n✝ fun x => 1) + 1 * 2 ^ (2 * n✝)) + 1 -/ omega
  --> o : ∀ (m : ℕ), 2 ^ (2 * m) = (3 * ofLanes 2 m fun x => 1) + 1
  have B m : Lanes 2 32 (lanesBelow m) fun l => if l < min m 30 then 1 else 0 := fun _ _ => by
    --> m : ℕ;  x✝ : x✝¹ < 32  ⊢ lane 2 (lanesBelow m) x✝¹ = (fun l => if l < min m 30 then 1 else 0) x✝¹
    rw [lanesBelow, unitAt_eq ((min_le_right ..).trans_lt (by decide)), o, (div_mod (by decide) _).1, lane_ofLanes (by simp)]
  rw [active]; generalize cutCount .. = s; have := lane_lt 2 s
  --> s : ℕ;  this : ∀ (l : ℕ), lane 2 s l < 2 ^ 2
  --> ⊢ Lanes 2 32 (field 2 1 1 (minus (lanesBelow (t - 30 * b)) (lanesBelow (w - 30 * b)) + field 2 1 1 (minus (splat 2 3) s))) fun l => if (w ≤ 30 * b + l ∧ 30 * b + l < t) ∧ l < 30 ∧ lane 2 s l < 2 then 1 else 0
  refine ((((B _).minus (B _) ?_).add (((Lanes.splat (b := 2) le_rfl 3).minus (.self 2 32 s) (hn := le_rfl)).field le_rfl 1 1) ?_).field le_rfl 1 1).congr ?_ <;>
    intro l _ <;> specialize this l <;> split_ifs <;> omega

variable [ck : Fact Checks]

theorem cutCount_le {M : ℕ → ℕ} (hn : n < 5) (hp : p < np (2 * (n + 1))) (h : ∀ g < 9, Lanes 2 32 (members (9 * b + g)) fun l => lane 1 (M l) g)
    (r : k < 32) : lane 2 (cutCount (n + 1) (word (n + 1) p) b) k ≤ crossings (n + 1) p (M k) := by
  replace h i l := h _ (((ck.1.2.1.1 n hn p hp).2.2 i l).2.trans_lt (by omega))
  --> h : ∀ i < 2 * n, Lanes 2 32 (members (9 * b + nib (word (n + 1) p) (i + 2))) fun l => lane 1 (M l) (nib (word (n + 1) p) (i + 2))
  rw [cutCount, crossings_eq, sum_range_succ', assume_eq, Nat.add_sub_cancel]; generalize nib (word ..) = w at h ⊢
  --> w : ℕ → ℕ
  --> h : ∀ i < 2 * n, Lanes 2 32 (members (9 * b + w (i + 2))) fun l => lane 1 (M l) (w (i + 2))
  --> ⊢ lane 2 (foldU n (fun i s => bump i s (field 2 0 1 ((fun i => members (9 * b + w i)) (2 * i + 2) + (fun i => members (9 * b + w i)) (2 * i + 3)))) 0) k ≤ ∑ k_1 ∈ range n, (lane 1 (M k) (w (2 * (k_1 + 1))) + lane 1 (M k) (w (2 * (k_1 + 1) + 1))) % 2 + (lane 1 (M k) (w (2 * 0)) + lane 1 (M k) (w (2 * 0 + 1))) % 2
  let E k i := (lane 1 (M k) (w (2 * (i + 1))) + lane 1 (M k) (w (2 * (i + 1) + 1))) % 2
  refine le_add_right (foldU_induct n (fun i s => ∀ l < 32, lane 2 s l ≤ i ∧ lane 2 s l ≤ ∑ i ∈ range i, E l i) (by simp) (fun i m s p l r => ?_) k r).2
  --> hp : p✝ < np (2 * (n + 1));  i : ℕ;  m : i < n;  s : ℕ
  --> p : ∀ l < 32, lane 2 s l ≤ i ∧ lane 2 s l ≤ ∑ i ∈ range i, E l i;  l : ℕ;  r : l < 32
  --> ⊢ lane 2 (bump i s …) l ≤ i + 1 ∧ lane 2 (bump i s (field 2 0 1 ((fun i => members (9 * b + w i)) (2 * i + 2) + (fun i => members (9 * b + w i)) (2 * i + 3)))) l ≤ ∑ i ∈ range (i + 1), E l i
  have := bump_le (fun l r => (p l r).1) (((h (2 * i) (by omega)).add (h (2 * i + 1) (by omega)) (by simp only [lane]; omega)).field le_rfl 0 1) r
  --> this : lane 2 (bump i s (field 2 0 1 (members (9 * b + w (2 * i + 2)) + members (9 * b + w (2 * i + 1 + 2))))) l ≤ lane 2 s l + (lane 1 (M l) (w (2 * i + 2)) + lane 1 (M l) (w (2 * i + 1 + 2))) / 2 ^ 0 % 2
  simp only [pow_zero, Nat.div_one] at this
  --> this : … ≤ lane 2 s l + … % 2
  exact ⟨this.trans (add_le_add (p l r).1 (by omega)), this.trans (by grw [sum_range_succ, (p l r).2]; /-> ⊢ ∑ i ∈ range i, E l i + (lane 1 (M l) (w (2 * i + 2)) + lane 1 (M l) (w (2 * i + 1 + 2))) % 2 ≤ ∑ x ∈ range i, E l x + E l i -/ rfl)⟩

theorem maskOfItem_eq [Fact TableChecks] (h : s < nShapes) (l : c < 5) (m : i ∈ list s c) : i < classStart 5 ∧ maskOfItem i = maskAt (degree c) (item i % 256) := by
  have ⟨a, b⟩ := mem_Ico.1 m
  --> a : start (nShapes * c + s) ≤ i;  b : i < start (nShapes * c + s + 1)
  have (k : ℕ) : i < classStart k ↔ c < k := ⟨fun r => not_le.1 fun e => r.not_ge ((start_mono (le_add_right (Nat.mul_le_mul_left _ e))).trans a), fun r => b.trans_le (start_mono (mul_add_lt r h))⟩
  simp only [maskOfItem, this]; /-> ⊢ c < 5 ∧ maskAt (chainU (fun c_1 rest => if c < c_1 + 1 then degree c_1 else rest ()) (fun x => degree 4) 4 0) (item i % 256) = maskAt (degree c) (item i % 256) -/ exact ⟨l, congrArg (maskAt · _) (by clear * - l; revert c; /-> ⊢ ∀ {c : ℕ}, c < 5 → chainU … (fun x => degree 4) 4 0 = degree c -/ decide)⟩

theorem listSum_eq [Fact TableChecks] {g} (h : Shape n t) (hs : s < nShapes) (hp : p < np (2 * n))
    (z : c < 5 → ∀ i ∈ list s c, crossings n p (maskAt (degree c) (item i % 256)) ≠ 1 → term n c g p i = 0) : listSum n c g s p = ∑ i ∈ list s c, term n c g p i := by
  replace z (l : c < 5) b k (r : k < 30) (m : 30 * b + k ∈ list s c) (e : ¬lane 2 (cutCount n (word n p) b) k < 2) := z l _ m <| by
    --> l : c < 5;  b k : ℕ;  r : k < 30;  m : 30 * b + k ∈ list s c
    --> e : ¬lane 2 (cutCount n (word n p) b) k < 2
    --> ⊢ crossings n p (maskAt (degree c) (item (30 * b + k) % 256)) ≠ 1
    obtain ⟨n, rfl⟩ := Nat.exists_eq_add_one.2 h.pos
    --> h : Shape (n + 1) t;  hp : p < np (2 * (n + 1))
    --> z : c < 5 → ∀ i ∈ list s c, crossings (n + 1) p (maskAt (degree c) (item i % 256)) ≠ 1 → term (n + 1) c g p i = 0
    --> e : ¬lane 2 (cutCount (n + 1) (word (n + 1) p) b) k < 2
    --> ⊢ crossings (n + 1) p (maskAt (degree c) (item (30 * b + k) % 256)) ≠ 1
    have ⟨u, v⟩ := maskOfItem_eq hs l m; have := cutCount_le h.le hp (fun _ => members_spec b) r.step.step
    --> u : 30 * b + k < classStart 5
    --> v : maskOfItem (30 * b + k) = maskAt (degree c) (item (30 * b + k) % 256)
    --> this : lane 2 (cutCount (n + 1) (word (n + 1) p) b) k ≤ crossings (n + 1) p (if k < min 30 (classStart 5 - 30 * b) then maskOfItem (30 * b + k) else 0)
    rw [if_pos (by omega), v] at this; /-> this : … ≤ crossings (n + 1) p (maskAt (degree c) (item (30 * b + k) % 256)) -/ omega
  --> z : c < 5 → ∀ (b k : ℕ), k < 30 → 30 * b + k ∈ list s c → ¬lane 2 (cutCount n (word n p) b) k < 2 → term n c g p (30 * b + k) = 0
  have P : p % 1024 = p := Nat.mod_eq_of_lt (hp.trans (np_lt _ h.le))
  simp only [listSum, withLit, list, mem_Ico, box] at z ⊢; generalize start (_ + s) = a, start (_ + 1) = e, heavy n s = u at *; clear * - z P
  --> a e u : ℕ;  z : c < 5 → ∀ (b k : ℕ), k < 30 → a ≤ 30 * b + k ∧ 30 * b + k < e → …
  --> ⊢ dec (if e ≤ a then enc 0 else if nBlocks c a e = 1 then blockTotal (blockSum n c g) p a e 0 u else total u (blocksSum (blockSum n c g) p a e (nBlocks c a e) u)) = ∑ i ∈ Ico a e, term n c g p i
  split; /-> h✝ : e ≤ a  ⊢ dec (enc 0) = ∑ i ∈ Ico a e, term n c g p i -/ · simp [*]
  --> h✝ : ¬e ≤ a  ⊢ dec (if nBlocks c a e = 1 then … else …) = ∑ i ∈ Ico a e, term n c g p i
  rename_i l; let T i := if a ≤ i ∧ i < e then term n c g p i else 0
  --> l : ¬e ≤ a
  obtain ⟨G, o, r, B⟩ : ∃ G o, (o ≤ a ∧ e ≤ o + nBlocks c a e * G) ∧ ∀ k, dec (blockTotal (blockSum n c g) p a e k u) = ∑ l ∈ range G, T (o + (G * k + l)) := by
    unfold blockTotal blockSum nBlocks T; by_cases r : c < 5 <;> simp only [r, ↓reduceIte]
    --> r : c < 5
    --> ⊢ ∃ G o, (o ≤ a ∧ e ≤ o + ((e + 29) / 30 - a / 30) * G) ∧ ∀ (k : ℕ), dec (note "inline" 1 (total u fun u => sumLanes (2 ^ 58) u (active n p a e (a / 30 + k)) (termAt n c g p (30 * (a / 30 + k))))) = ∑ l ∈ range G, if a ≤ o + (G * k + l) ∧ o + (G * k + l) < e then term n c g p (o + (G * k + l)) else 0
    · refine ⟨30, 30 * (a / 30), by omega, fun k => (total_sumLanes (active_spec (le_of_not_ge l)) fun _ => by split <;> decide).trans (sum_congr rfl fun i m => ?_)⟩
      --> k i : ℕ;  m : i ∈ range 30
      --> ⊢ (if (if (a ≤ 30 * (a / 30 + k) + i ∧ 30 * (a / 30 + k) + i < e) ∧ i < 30 ∧ lane 2 (cutCount n (word n p) (a / 30 + k)) i < 2 then 1 else 0) = 1 then termAt n c g p (30 * (a / 30 + k)) fun x => i else 0) = if a ≤ 30 * (a / 30) + (30 * k + i) ∧ 30 * (a / 30) + (30 * k + i) < e then term n c g p (30 * (a / 30) + (30 * k + i)) else 0
      rw [mem_range] at m; specialize z r (a / 30 + k) i m
      --> z : a ≤ 30 * (a / 30 + k) + i ∧ 30 * (a / 30 + k) + i < e → ¬lane 2 (cutCount n (word n p) (a / 30 + k)) i < 2 → term n c g p (30 * (a / 30 + k) + i) = 0
      --> m : i < 30
      simp only [termAt, keep_eq, P, ← add_assoc, ← mul_add, m, true_and]; generalize 30 * _ + i = j at *
      --> j : ℕ;  z : a ≤ j ∧ j < e → ¬lane 2 (cutCount n (word n p) (a / 30 + k)) i < 2 → term n c g p j = 0
      --> ⊢ (if (if (a ≤ j ∧ j < e) ∧ … then 1 else 0) = 1 then term n c g p j else 0) = if a ≤ j ∧ j < e then term n c g p j else 0
      by_cases m : a ≤ j ∧ j < e <;> simp only [one_ne_zero.ite_eq_left_iff (α := ℕ), m, true_and, false_and, if_false, zero_ne_one]
      --> m : a ≤ j ∧ j < e  ⊢ (if … then term n c g p j else 0) = if True then term n c g p j else 0
      exact ite_eq_left_iff.2 (z m · |>.symm)
    --> r : ¬c < 5
    --> ⊢ ∃ G o, (o ≤ a ∧ e ≤ o + (e - a + 63) / 64 * G) ∧ ∀ (k : ℕ), dec (note "inline" 1 (total u fun u => clipped (2 ^ 57) u (min 64 (e - (a + 64 * k))) fun l => termAt n c g p (a + 64 * k) fun x => l)) = ∑ l ∈ range G, if a ≤ o + (G * k + l) ∧ o + (G * k + l) < e then term n c g p (o + (G * k + l)) else 0
    · refine ⟨64, a, by omega, fun k => total_clipped.trans ?_⟩
      --> k : ℕ
      --> ⊢ (∑ i ∈ range (min 64 (e - (a + 64 * k))), termAt n c g p (a + 64 * k) fun x => i) = ∑ l ∈ range 64, if a ≤ a + (64 * k + l) ∧ a + (64 * k + l) < e then term n c g p (a + (64 * k + l)) else 0
      rw [← sum_filter]; /-> ⊢ … = ∑ a_1 ∈ range 64 with a ≤ a + (64 * k + a_1) ∧ a + (64 * k + a_1) < e, term n c g p (a + (64 * k + a_1)) -/ exact sum_congr (by ext; simp only [mem_filter, mem_range]; omega) fun _ _ => by simp only [termAt, keep_eq, P, add_assoc]
  generalize nBlocks c a e = K at *
  --> K : ℕ;  r : o ≤ a ∧ e ≤ o + K * G
  --> ⊢ dec (if K = 1 then … else total u (blocksSum (blockSum n c g) p a e K u)) = ∑ i ∈ Ico a e, term n c g p i
  trans ∑ k ∈ range K, dec (blockTotal (blockSum n c g) p a e k u)
  --> ⊢ … = ∑ k ∈ range K, dec (blockTotal (blockSum n c g) p a e k u)
  · split; subst K; rw [sum_range_one]; /-> h✝ : ¬K = 1  ⊢ dec (total u …) = … -/ exact total_clipped
  --> ⊢ ∑ k ∈ range K, dec (blockTotal (blockSum n c g) p a e k u) = ∑ i ∈ Ico a e, term n c g p i
  simp only [B, ← sum_range_mul K G fun i => T (o + i)]
  --> ⊢ ∑ i ∈ range (K * G), T (o + i) = ∑ i ∈ Ico a e, term n c g p i
  rw [← o.add_sub_cancel_left (K * G), ← sum_Ico_eq_sum_range, ← sum_filter]; congr 1; ext; simp only [mem_filter, mem_Ico]; /-> ⊢ (o ≤ a✝ ∧ a✝ < o + K * G) ∧ a ≤ a✝ ∧ a✝ < e ↔ a ≤ a✝ ∧ a✝ < e -/ omega

variable [World] {S : Finset Pt} {M : Mat Pt}

/-- The terms whose main factor is the whole support, with its root at `y`. -/
def ownSer (S : Finset Pt) (y : Pt) : Ser Pt := (6400 / 11 : ℝ) • ser + termSer S (y, y, S) + ∑ x ∈ nbrs y with x ∈ S, ((1 / 2 : ℝ) • .bare ser x y + termSer S (x, y, S))

def totalSer (s : ℕ) : Ser Pt := ∑ e ∈ factors s, termSer (suppOf s) e + ∑ y ∈ suppOf s, ownSer (suppOf s) y

def diag (S : Finset Pt) (n : ℕ) (x y : Pt) : ℝ := 1600 / 11 - 3 / 4 * (if x ∉ S then 4 else min n 2 : ℕ) * der x y (sharedSer 2) 0

omit ck in
theorem sum_half {G : Pt → Pt → ℝ} (h : ∀ x y, G x y = G y x) :
    ∑ y ∈ S, ∑ x ∈ nbrs y, ind S x * G x y = 2 * ∑ y ∈ S, ∑ d ∈ range 2, ind S (y + wrap (stride d)) * G (y + wrap (stride d)) y := by
  have (v : Pt) : ∑ y ∈ S, ind S (y + -v) * G (y + -v) y = ∑ y ∈ S, ind S (y + v) * G (y + v) y := by
    simp only [ind, boole_mul, ← sum_filter]; /-> ⊢ ∑ a ∈ S with a + -v ∈ S, G (a + -v) a = ∑ a ∈ S with a + v ∈ S, G (a + v) a -/ exact (sum_equiv (.addRight v) (by simp [and_comm]) (by simp [h])).symm
  simp [nbrs, sum_adj, sum_range_succ, sum_add_distrib, show stride 2 = -stride 0 from rfl, show stride 3 = -stride 1 from rfl, this]; /-> ⊢ ∑ x ∈ S, ind S (x + wrap (stride 0)) * G (x + wrap (stride 0)) x + ∑ x ∈ S, ind S (x + wrap (stride 1)) * G (x + wrap (stride 1)) x + ∑ x ∈ S, ind S (x + wrap (stride 0)) * G (x + wrap (stride 0)) x + ∑ x ∈ S, ind S (x + wrap (stride 1)) * G (x + wrap (stride 1)) x = 2 * (∑ x ∈ S, ind S (x + wrap (stride 0)) * G (x + wrap (stride 0)) x + ∑ x ∈ S, ind S (x + wrap (stride 1)) * G (x + wrap (stride 1)) x) -/ ring

variable [Fact TableChecks]

omit ck in
theorem sum_ownSer (d : ends M = S.1) (e : #S = 2 * n) (z : 0 < n) : ∑ y ∈ S, ownSer S y M = ser M * ∑ y ∈ S, ∑ x ∈ nbrs y, diag S n x y +
    ∑ y ∈ S, ∑ d ∈ range 2, ind S (y + wrap (stride d)) * Ser.bond ser sharedSer (min (2 * n - 2) 4) (y + wrap (stride d)) y M := by
  trans ∑ y ∈ S, ∑ x ∈ nbrs y, (ser M * diag S n x y + ind S x * Ser.bond ser sharedSer (min (2 * n - 2) 4) x y M / 2); swap
  --> ⊢ ∑ y ∈ S, ∑ x ∈ nbrs y, (ser M * diag S n x y + ind S x * ser.bond sharedSer (min (2 * n - 2) 4) x y M / 2) = …
  · simp only [sum_add_distrib, ← mul_sum, ← sum_div]
    --> ⊢ ser M * ∑ i ∈ S, ∑ i_1 ∈ nbrs i, diag S n i_1 i + (∑ i ∈ S, ∑ i_1 ∈ nbrs i, ind S i_1 * ser.bond sharedSer (min (2 * n - 2) 4) i_1 i M) / 2 = …
    rw [sum_half fun x y => by simp only [Ser.bond, swapped, Equiv.swap_comm x, Sym2.eq_swap (a := x), trace_comm x, der_comm x]]; /-> ⊢ … + (2 * …) / 2 = ser M * ∑ y ∈ S, ∑ x ∈ nbrs y, diag S n x y + ∑ y ∈ S, ∑ d ∈ range 2, ind S (y + wrap (stride d)) * ser.bond sharedSer (min (2 * n - 2) 4) (y + wrap (stride d)) y M -/ simp
  --> ⊢ ∑ y ∈ S, ownSer S y M = ∑ y ∈ S, ∑ x ∈ nbrs y, (ser M * diag S n x y + ind S x * ser.bond sharedSer (min (2 * n - 2) 4) x y M / 2)
  congr! 1 with y m
  --> y : Pt;  m : y ∈ S  ⊢ ownSer S y M = …
  simp only [ownSer, termSer, e, Pi.add_apply, Finset.sum_apply, Pi.smul_apply, smul_eq_mul, term_self d m]
  --> ⊢ 6400 / 11 * ser M + ∑ x ∈ nbrs y \ S, -3 * der x y (sharedSer (min (2 * n - 2) 4 + 2)) 0 * ser M + ∑ x ∈ nbrs y with x ∈ S, (1 / 2 * ser.bare x y M + Ser.term (nbrs y) S ser sharedSer sizedSer (min (2 * n - 2) 4) S x y M) = …
  simp only [show (6400 / 11 : ℝ) = ∑ _ ∈ nbrs y, 1600 / 11 by rw [nbrs, sum_adj]; norm_num, sum_mul, sdiff_eq_filter, sum_filter, ← sum_add_distrib]
  --> ⊢ ∑ x ∈ nbrs y, ((1600 / 11 * ser M + if x ∉ S then … else 0) + if x ∈ S then 1 / 2 * ser.bare x y M + … else 0) = …
  congr! 1 with x a; rw [one_div_mul_eq_div]
  --> x : Pt;  a : x ∈ nbrs y
  --> ⊢ (… + if x ∈ S then ser.bare x y M / 2 + … else 0) = ser M * diag S n x y + …
  have o μ : der x y (sharedSer μ) 0 = (min 2 μ : ℕ) / 2 * der x y ser 0 := (only_card (share μ) x y 0 []).trans (by rw [share]; congr 3; simp; /-> μ : ℕ  ⊢ min 2 (min μ 4) = min 2 μ -/ omega)
  by_cases i : x ∈ S; rw [term_bond d m i (by rintro rfl; /-> i m : x ∈ S;  a : x ∈ nbrs x;  o : ∀ (μ : ℕ), der x x (sharedSer μ) 0 = ↑(min 2 μ) / 2 * der x x ser 0  ⊢ False -/ simp [nbrs, adj_irrefl] at a)]
  --> i : x ∈ S
  --> ⊢ (… + if x ∈ S then (… - 3 * der x y (sharedSer (min (2 * n - 2) 4 + 1)) 0 * ser M) / 2 else 0) = ser M * diag S n x y + ind S x * ser.bond sharedSer (min (2 * n - 2) 4) x y M / 2
  all_goals simp only [o, diag, show min 2 (min (2 * n - 2) 4 + 1) = min n 2 by omega]; simp [i, ind]; ring

local notation "𝔰" => first (2 * n) + t
local notation "𝔐" => und (leg (first (2 * n) + t)) (pairs n p)

omit ck in
theorem sum_suppOf (h : s < nShapes) (f : Pt → ℕ → ℝ) : ∑ y ∈ suppOf s, ∑ d ∈ range k, f y d = ∑ e ∈ range (legs s * k), f (leg s (e / k)) (e % k) := by
  rw [sum_range_mul, suppOf, shape, image_image]
  --> ⊢ ∑ y ∈ image (⇑wrap ∘ pos s) (range (legs s)), ∑ d ∈ range k, f y d = ∑ b ∈ range (legs s), ∑ a ∈ range k, f (leg s ((k * b + a) / k)) ((k * b + a) % k)
  exact (sum_image (wrap_pos_inj h)).trans (sum_congr rfl fun _ _ => sum_congr rfl fun _ l => by simp only [div_mod (mem_range.1 l)])

theorem diag_spec (h : s < nShapes) : ∃ z, diagTab s = enc z ∧ Approx z (2 ^ 49 * ∑ y ∈ suppOf s, ∑ x ∈ nbrs y, diag (suppOf s) (legs s / 2) x y) (legs s * 4) := by
  simp only [nbrs, sum_adj, sum_suppOf h]
  --> ⊢ ∃ z, diagTab s = enc z ∧ Approx z (2 ^ 49 * ∑ e ∈ range (legs s * 4), diag (suppOf s) (legs s / 2) (leg s (e / 4) + wrap (stride (e % 4))) (leg s (e / 4))) (↑(legs s) * 4)
  refine ⟨_, diagTab.eq_1 s, (Approx.sum (ε := 1) fun e l => ?_).as (mul_sum ..).symm (by simp)⟩
  --> e : ℕ;  l : e < legs s * 4
  --> ⊢ Approx (have w := if nib (around s (loc s (e / 4))) (e % 4) = 0 then 4 else min (legs s / 2) 2; ↑(1600 * 2 ^ 49 / 11) - ↑(3 * 2 ^ 19 * w) * Fix.small 2 (nbr 264 (e % 4)) 264 []) (2 ^ 49 * …) (1 e)
  have r := e.mod_lt four_pos; replace l : e / 4 < legs s := by omega
  --> r : e % 4 < 4
  simp only [(reach_loc h l).around h r.step, legNo_eq_zero h, site_loc h l, diag]; generalize ite (_ ∉ suppOf s) 4 (_ : ℕ) = w
  --> w : ℕ
  --> ⊢ Approx (↑(1600 * 2 ^ 49 / 11) - …) (2 ^ 49 * (1600 / 11 - 3 / 4 * ↑w * der … (leg s (e / 4)) (sharedSer 2) 0)) (1 e)
  push_cast [Approx, small_nbr r (leg s (e / 4))]; ring_nf; /-> ⊢ |-8 / 11| ≤ 1 e -/ norm_num

namespace Shape
variable (h : Shape n t) (l : p < np (2 * n))
include h l

theorem classSum (r : c < 8) : Approx (classSum n upTo5 t p c) (2 ^ 47 * ∑ i ∈ list 𝔰 c, termSer (suppOf 𝔰) ((keyAt i).x, (keyAt i).y, (keyAt i).C) 𝔐) (#(list 𝔰 c) * lapse c) := by
  have ⟨a, k⟩ := h.lt
  --> a : first (2 * n) + t < nShapes;  k : legs (first (2 * n) + t) = 2 * n
  simp only [Res.classSum, withLit, upTo5_eq, stored]; generalize 𝔰 = s at *
  --> s : ℕ;  a : s < nShapes;  k : legs s = 2 * n
  --> ⊢ Approx (if Used n c then listSum n c (amps (n + 1 - degree c)) s p else naught) (2 ^ 47 * ∑ i ∈ list s c, termSer (suppOf s) … (und (leg s) (pairs n p))) (↑(#(list s c)) * ↑(lapse c))
  obtain rfl : legs s / 2 = n := by omega
  --> ⊢ Approx (if Used (legs s / 2) c then listSum (legs s / 2) c (amps (legs s / 2 + 1 - degree c)) s p else naught) (2 ^ 47 * ∑ i ∈ list s c, termSer (suppOf s) … (und (leg s) (pairs (legs s / 2) p))) (↑(#(list s c)) * ↑(lapse c))
  have I {i} := item_spec (i := i) a r
  --> I : ∀ {i : ℕ}, i ∈ list s c → ∃ κ, keyAt i = κ ∧ κ.Ok ∧ κ.s = s ∧ κ.c = c ∧ member (address κ.ticket) = true ∧ bitRank (address κ.ticket) = i ∧ ∃ w, κ.Fits w ∧ item i = base κ.j * pointTo κ.j κ.s κ.σ κ.root κ.X κ.Y + w
  split_ifs with u; swap
  --> u : ¬Used (legs s / 2) c  ⊢ Approx naught … (↑(#(list s c)) * ↑(lapse c))
  · rw [eq_empty_of_forall_notMem (s := list s c) fun _ m => by obtain ⟨κ, -, o, rfl, rfl, -⟩ := I m; exact u o.2.1]; /-> ⊢ Approx naught (2 ^ 47 * ∑ i ∈ ∅, …) (↑(#∅) * ↑(lapse c)) -/ simp [Approx]
  --> u : Used (legs s / 2) c
  --> ⊢ Approx (listSum (legs s / 2) c (amps (legs s / 2 + 1 - degree c)) s p) … (↑(#(list s c)) * ↑(lapse c))
  rw [listSum_eq h a l fun b i m n => by obtain ⟨κ, -, o, rfl, rfl, -, -, w, f, e⟩ := I m; exact o.term_eq_zero f e l b n _,
    Approx, Int.cast_sum, mul_sum, ← sum_sub_distrib, ← nsmul_eq_mul]
  --> ⊢ |∑ x ∈ list s c, (↑(term (legs s / 2) c (amps (legs s / 2 + 1 - degree c)) p x) - 2 ^ 47 * termSer (suppOf s) ((keyAt x).x, (keyAt x).y, (keyAt x).C) …)| ≤ #(list s c) • ↑(lapse c)
  refine (abs_sum_le_sum_abs ..).trans (sum_le_card_nsmul _ _ _ fun i m => ?_)
  --> i : ℕ;  m : i ∈ list s c
  --> ⊢ |↑(term (legs s / 2) c (amps (legs s / 2 + 1 - degree c)) p i) - 2 ^ 47 * termSer (suppOf s) ((keyAt i).x, (keyAt i).y, (keyAt i).C) …| ≤ ↑(lapse c)
  obtain ⟨κ, rfl, o, rfl, rfl, -, -, w, f, e⟩ := I m; exact o.term f e l

theorem bonds : Approx (bonds n (amps n) t p) (2 ^ 47 * ∑ y ∈ suppOf 𝔰, ∑ d ∈ range 2,
    ind (suppOf 𝔰) (y + wrap (stride d)) * Ser.bond ser sharedSer (min (2 * n - 2) 4) (y + wrap (stride d)) y 𝔐) (6 * (4 * n : ℕ)) := by
  have ⟨a, k⟩ := h.lt; have ⟨_, five, _⟩ := h
  --> a : first (2 * n) + t < nShapes;  k : legs (first (2 * n) + t) = 2 * n;  pos✝ : 0 < n;  five : n ≤ 5
  --> count✝ : t < Src.count (2 * n)
  have A q (l : q < np (2 * n)) : Amps 1 (amps n t q) (ser (und (leg 𝔰) (pairs n q))) := by simpa using h.amp l 0 0
  rw [sum_suppOf a, k, show 2 * n * 2 = 4 * n by omega, Res.bonds, box]; unfold bondSum
  rw [total_sumLanes (w := bondBits _) (fun _ _ => lane_units (by omega) fun _ => by omega) fun _ => by split <;> omega,
    ← sum_subset (range_mono (show 4 * n ≤ 30 by omega)) fun i _ r => if_neg (by rw [mem_range] at r; /-> i : ℕ;  x✝ : i ∈ range 30;  r : ¬i < 4 * n  ⊢ ¬(if i < legs (first (2 * n) + t) * 2 then min (beside (first (2 * n) + t) i) 1 else 0) = 1 -/ split <;> omega)]
  refine (Approx.sum (ε := fun _ => 6) fun e r => ?_).as (mul_sum ..).symm (by simp [mul_comm])
  --> e : ℕ;  r : e < 4 * n  ⊢ (long)
  simp only [keep_eq, beside, packed_eq (show e < 20 by omega), if_pos (show e < legs 𝔰 * 2 by omega), Nat.mod_eq_of_lt (l.trans (np_lt n five)),
    fun w i => Nat.mod_eq_of_lt (b := 2 ^ 8) ((nib_lt w i).trans (by decide)), Nat.mod_eq_of_lt (le_add_self.trans_lt (a.trans nShapes_lt))]
  have b := e.mod_lt two_pos; replace r : e / 2 < 2 * n := by omega
  --> b : e % 2 < 2  ⊢ (long)
  generalize e / 2 = i, e % 2 = d at b r ⊢; have m := r.trans_eq k.symm
  --> i d : ℕ;  b : d < 2;  r : i < 2 * n;  m : i < legs (first (2 * n) + t)
  --> ⊢ Approx (if min (nib (around (first (2 * n) + t) (loc (first (2 * n) + t) i)) d) 1 = 1 then bond n (amps n) t p i d (nib (around (first (2 * n) + t) (loc (first (2 * n) + t) i)) d - 1) else 0) (2 ^ 47 * (ind (suppOf (first (2 * n) + t)) (leg (first (2 * n) + t) i + wrap (stride d)) * ser.bond sharedSer (min (2 * n - 2) 4) (leg (first (2 * n) + t) i + wrap (stride d)) (leg (first (2 * n) + t) i) 𝔐)) 6
  rw [(reach_loc a m).around a (by omega), site_loc a m]
  --> ⊢ Approx (if min (legNo (first (2 * n) + t) …) 1 = 1 then bond n (amps n) t p i d (legNo (first (2 * n) + t) … - 1) else 0) (2 ^ 47 * (ind (suppOf (first (2 * n) + t)) (leg (first (2 * n) + t) i + wrap (stride d)) * ser.bond sharedSer (min (2 * n - 2) 4) (leg (first (2 * n) + t) i + wrap (stride d)) (leg (first (2 * n) + t) i) 𝔐)) 6
  have s := small_nbr (d := d) (by omega) (leg 𝔰 i) (2 * n - 1)
  --> s : ↑(Fix.small (2 * n - 1) (nbr 264 d) 264 []) = 2 ^ 28 * der (leg (first (2 * n) + t) i + wrap (stride d)) (leg (first (2 * n) + t) i) (sharedSer (2 * n - 1)) 0
  rw [sharedSer, share_congr (ν := min (2 * n - 2) 4 + 1) (by omega), ← sharedSer] at s
  --> s : … = 2 ^ 28 * der … (leg (first (2 * n) + t) i) (sharedSer (min (2 * n - 2) 4 + 1)) 0
  obtain ⟨m, e⟩ | ⟨j, m, f, e⟩ := legNo_cases a (leg 𝔰 i + wrap (stride d)) <;> rw [e]; /-> m : leg (first (2 * n) + t) i + wrap (stride d) ∉ suppOf (first (2 * n) + t);  e : legNo (first (2 * n) + t) (leg (first (2 * n) + t) i + wrap (stride d)) = 0  ⊢ Approx (if min 0 1 = 1 then bond n (amps n) t p i d (0 - 1) else 0) … 6 -/ · simp [Approx, ind, m]
  --> j : ℕ;  m : j < legs (first (2 * n) + t)
  --> f : leg (first (2 * n) + t) j = leg (first (2 * n) + t) i + wrap (stride d)
  --> e : legNo (first (2 * n) + t) (leg (first (2 * n) + t) i + wrap (stride d)) = j + 1
  --> ⊢ Approx (if min (j + 1) 1 = 1 then bond n (amps n) t p i d (j + 1 - 1) else 0) … 6
  rw [← f] at s ⊢; rw [ind, if_pos (mem_suppOf.2 ⟨j, m, rfl⟩), if_pos (by omega), bond, Nat.add_sub_cancel, grid_eq l, swapAt]; rw [k] at m
  --> s : … = 2 ^ 28 * der (leg (first (2 * n) + t) j) (leg (first (2 * n) + t) i) (sharedSer (min (2 * n - 2) 4 + 1)) 0
  --> m : j < 2 * n  ⊢ (long)
  have ρ : Approx (1216 * 2 ^ 52 / 11 : ℕ) (2 ^ 52 * ratio) 1 := by norm_num [Approx, ratio]
  have ⟨q, e⟩ := transposed_spec five l h.inj r m
  --> q : transposed n p i j < np (2 * n)
  --> e : und (leg (first (2 * n) + t)) (pairs n (transposed n p i j)) = swapped (leg (first (2 * n) + t) i) (leg (first (2 * n) + t) j) 𝔐
  --> ⊢ (long)
  have z := q.trans (np_lt n five)
  --> z : transposed n p i j < 1024  ⊢ (long)
  simp only [div_mod (show j < 16 by omega), r, m, and_self, ↓reduceIte, ifEq]; rw [Nat.mod_eq_of_lt (b := 2 ^ 16) (by split <;> omega)]
  simp only [div_mod z, apply_ite dec, bondTrace, dec_enc, one_ne_zero.ite_eq_left_iff (α := ℕ)]
  --> ⊢ Approx ((if n = 1 then 2 ^ 59 else 0) + mac (amps n t (transposed n p i j)) (enc ↑(1216 * 2 ^ 52 / 11)) - if mateAt (2 * n) p i = j then mulTrace n (traceAt n (amps n) t p i) (↑(1216 * 2 ^ 52 / 11) + 2 ^ 24 * Fix.small (2 * n - 1) (nbr 264 d) 264 []) else 0) (2 ^ 47 * (1 * ser.bond sharedSer (min (2 * n - 2) 4) (leg (first (2 * n) + t) j) (leg (first (2 * n) + t) i) 𝔐)) 6
  refine (((Approx.exact.2 rfl).add ((A _ q).mac ρ)).sub (.when (mateAt_iff (by omega) l h.inj m r) (by norm_num) fun m =>
    (traceAt_spec A h.inj five l r (Multiset.cons_erase m)).mulTrace five (ρ.add ((Approx.exact.2 s).mul _)))).as ?_ (by norm_num)
  rw [Ser.bond, e, card_und, length_pairs]; split_ifs <;> push_cast <;> ring

theorem residual : Approx (residual n t p) (2 ^ 47 * totalSer 𝔰 𝔐) (48 * n + ∑ c ∈ range 8, #(list 𝔰 c) * lapse c : ℕ) := by
  have ⟨a, k⟩ := h.lt; have ⟨z, five, _⟩ := h
  --> a : first (2 * n) + t < nShapes;  k : legs (first (2 * n) + t) = 2 * n;  z : 0 < n;  five : n ≤ 5
  --> count✝ : t < Src.count (2 * n)
  have ⟨d, e, D⟩ := diag_spec a
  --> d : ℤ;  e : diagTab (first (2 * n) + t) = enc d
  --> D : Approx d (2 ^ 49 * ∑ y ∈ suppOf (first (2 * n) + t), ∑ x ∈ nbrs y, diag (suppOf (first (2 * n) + t)) (legs (first (2 * n) + t) / 2) x y) (↑(legs (first (2 * n) + t)) * 4)
  have A : Amps 1 (amps n t p) (ser 𝔐) := by simpa using h.amp l 0 0
  have B : below n (lowerTab n · (np (2 * n) * t + p)) = enc (∑ c ∈ range 5, Res.classSum n upTo5 t p c) := by
    simp only [lowerTab, div_mod l, if_pos h.count, sumU_eq, below, Res.classSum, withLit]
    have (c) (l : c ∈ range 5) : n + 1 - degree c < n := by have := (by decide : ∀ c ∈ range 5, 2 ≤ degree c) c l; /-> this : 2 ≤ degree c -/ omega
    split_ifs <;> refine congrArg _ (sum_congr rfl fun c l => ?_) <;> specialize this c l <;> simp (disch := omega) only [upTo5, upTo4, upTo3, if_neg]
  rw [Res.residual, B, diagTerm, e, box, box, dec_enc, dec_enc, reduced_eq, upTo5_eq, sumU_eq]; simp only [add_comm _ 5, ← sum_range_add]
  --> ⊢ Approx (∑ c ∈ range (5 + 3), Res.classSum n upTo5 t p c + 8 * mac (amps n t p) (enc d) + stored (amps n) fun x => Res.bonds n x t p) … …
  refine (((Approx.sum fun _ => h.classSum l).add ((A.mac D).mul 8)).add (h.bonds l)).as ?_ (by rw [← Nat.add_one_le_iff] at z; rify at z; norm_num [k]; /-> z : 0 + 1 ≤ ↑n  ⊢ ∑ i ∈ range 8, ↑(#(list (first (2 * n) + t) i)) * ↑(lapse i) + 8 * (1 + 2 * ↑n) + 6 * (4 * ↑n) ≤ 48 * ↑n + ∑ x ∈ range 8, ↑(#(list (first (2 * n) + t) x)) * ↑(lapse x) -/ linarith only [z])
  simp only [totalSer, Pi.add_apply, Finset.sum_apply, sum_factors a]
  rw [sum_ownSer (by rw [← image_id (s := suppOf _), ← verts_shape k l id]; exact ((nodup_pairs l).2 h.inj).dedup.symm) ((card_suppOf a).trans k) z, ← mul_sum, k, Nat.mul_div_right _ two_pos]
  push_cast; ring

end Shape
end
end MC.Res
end

section -- Res.Main
/-! The exact part of the residual. -/

namespace MC.Res
open Dimer Dimer.CC Finset Ex
noncomputable section

attribute [local irreducible] start residual

def slack (s : ℕ) : ℕ := 11 * 2 ^ 17 * (24 * legs s + ∑ c ∈ range 8, (start (nShapes * c + s + 1) - start (nShapes * c + s)) * lapse c) / (100 * pow2 (3 * legs s)) + 9

/-- At least the norm of the rounding error, in units of `2 ^ -70`. -/
@[code] def enrm (s : ℕ) : ℕ := sealed (slack s * Tab.sqrtUp (np (legs s) * np (legs s + 2)))

theorem left_spec {n t p} (h : Shape n t) (l : p < np (2 * n)) : left n t p ≠ 0 → |50 * 64 ^ n * (left n t p - 2 ^ 42) - 11 * 2 ^ 12 * residual n t p| ≤ 25 * 64 ^ n := by
  rw [show left n t p = rounded n t p by rw [left, packed_eq l]; generalize rounded = r, 2047 * _ = K; grind, rounded, scaled, sealed_eq, reduced_eq, dec_enc, abs_le]
  generalize residual .. = z; obtain ⟨a, b, -⟩ := h; interval_cases n <;> extract_lets v
  --> z : ℤ;  l : p < np (2 * 1);  a : 0 < 1;  b : 1 ≤ 5;  v : ℕ
  --> ⊢ (if v = 0 then 0 else (2 ^ 42 - if 1 = 5 then 2 ^ 38 else 2 ^ 42) + v) ≠ 0 → -(25 * 64 ^ 1) ≤ 50 * 64 ^ 1 * (↑(if v = 0 then 0 else (2 ^ 42 - if 1 = 5 then 2 ^ 38 else 2 ^ 42) + v) - 2 ^ 42) - 11 * 2 ^ 12 * z ∧ 50 * 64 ^ 1 * (↑(if v = 0 then 0 else (2 ^ 42 - if 1 = 5 then 2 ^ 38 else 2 ^ 42) + v) - 2 ^ 42) - 11 * 2 ^ 12 * z ≤ 25 * 64 ^ 1
  all_goals have e : v = _ / _ := rfl; clear_value v; split; simp; simp only [Nat.reduceEqDiff, ↓reduceIte] at e ⊢; push_cast at e; omega

variable [World]

def shared (μ : ℕ) : Alg Pt := dg (share μ #·) T

def sized (l : ℕ) : Alg Pt := dg (if #· = 2 * l + 2 then 1 else 0) T

open Classical in
/-- The covered terms with support `S`, on the ordered bond `x y`. -/
def cover (S : Finset Pt) (x y : Pt) : Alg Pt := comp S <| (11 / 100 : ℝ) • (bare x y T +
  ∑ C with C = S ∨ Listed S C y y, single S shared (#C - 2) x y (comp C T) + ∑ C with C = S ∨ Listed S C x y, double S shared sized (#C - 2) x y (comp C T))

open Classical in
def covered : Alg Pt := ∑ S with InTab S, ∑ x, ∑ y with Adj x y, cover S x y

def errTen (s : ℕ) : Ten := pairTen (legs s) fun p =>
  11 / 6400 * totalSer s (und (leg s) (pairs (legs s / 2) p)) / 64 ^ (legs s / 2) - (Src.left (legs s) s p - 2 ^ 46) / 2 ^ 70

variable [Fact Tab.Checks] [ck : Fact Checks] {s : ℕ} {S C : Finset Pt} {x y : Pt}

theorem ren_cover (o v S x y) : ren (mov o v) (cover S x y) = cover (S.image (mov o v)) (mov o v x) (mov o v y) := by
  have i := (mov o v).injective
  --> i : Function.Injective ⇑(mov o v)
  have (w : ℕ → ℝ) : ren (mov o v) (dg (w #·) T) = dg (w #·) T := by nth_rw 2 [← ren_T o v]; /-> ⊢ (ren (mov o v)) ((dg fun x => w #x) T) = (dg fun x => w #x) ((ren (mov o v)) T) -/ simp only [dg_ren, card_image_of_injective _ i]
  simp only [cover, ren_comp, map_smul (ren _), map_add (ren _), map_sum (ren _)]; congr 3; congr 1; /-> ⊢ (ren (mov o v)) (bare x y T) = bare ((mov o v) x) ((mov o v) y) T -/ simp [bare, crossed, tr, ren_D]
  --> ⊢ ∑ x_1 with x_1 = S ∨ Listed S x_1 y y, (ren (mov o v)) (single S shared (#x_1 - 2) x y ((comp x_1) T)) = ∑ C with C = image (⇑(mov o v)) S ∨ Listed (image (⇑(mov o v)) S) C ((mov o v) y) ((mov o v) y), single (image (⇑(mov o v)) S) shared (#C - 2) ((mov o v) x) ((mov o v) y) ((comp C) T)
  all_goals exact sum_bijective _ (image_injective i).bijective_of_finite (by simp [(image_injective i).eq_iff]) (by
    simp [single, double, hop, tr, link, both, shared, sized, this, fun l => this (if · = l then 1 else 0), apply_ite (ren _), ren_D, ren_comp, card_image_of_injective _ i])

theorem normSq_errTen (h : s < nShapes) : (errTen s).normSq ≤ (enrm s / 2 ^ 70) ^ 2 := by
  refine (normSq_pairTen_le (r := slack s / 2 ^ 70) fun p l => ?_).trans ?_; swap
  --> ⊢ (↑(slack s) / 2 ^ 70) ^ 2 * ↑(np (legs s) * np (legs s + 2)) ≤ (↑(enrm s) / 2 ^ 70) ^ 2
  · grw [Tab.le_sqrtUp (np _ * _), enrm, sealed_eq]; /-> ⊢ (↑(slack s) / 2 ^ 70) ^ 2 * ↑(Tab.sqrtUp (np (legs s) * np (legs s + 2)) * Tab.sqrtUp (np (legs s) * np (legs s + 2))) ≤ (↑(slack s * Tab.sqrtUp (np (legs s) * np (legs s + 2))) / 2 ^ 70) ^ 2 -/ exact le_of_eq (by push_cast; /-> ⊢ (↑(slack s) / 2 ^ 70) ^ 2 * (↑(Tab.sqrtUp (np (legs s) * np (legs s + 2))) * ↑(Tab.sqrtUp (np (legs s) * np (legs s + 2)))) = (↑(slack s) * ↑(Tab.sqrtUp (np (legs s) * np (legs s + 2))) / 2 ^ 70) ^ 2 -/ ring)
  --> p : ℕ;  l : p < np (legs s)
  --> ⊢ |11 / 6400 * totalSer s (und (leg s) (pairs (legs s / 2) p)) / 64 ^ (legs s / 2) - (↑(Src.left (legs s) s p) - 2 ^ 46) / 2 ^ 70| ≤ ↑(slack s) / 2 ^ 70
  obtain ⟨n, t, S, rfl⟩ := exists_shape h
  --> n t : ℕ;  S : Shape n t;  h : first (2 * n) + t < nShapes;  l : p < np (legs (first (2 * n) + t))
  --> ⊢ |11 / 6400 * totalSer (first (2 * n) + t) (und (leg (first (2 * n) + t)) (pairs (legs (first (2 * n) + t) / 2) p)) / 64 ^ (legs (first (2 * n) + t) / 2) - (↑(Src.left (legs (first (2 * n) + t)) (first (2 * n) + t) p) - 2 ^ 46) / 2 ^ 70| ≤ ↑(slack (first (2 * n) + t)) / 2 ^ 70
  have c := AllSizes.get ck.1.2.2.2 (S.lt.2 ▸ isSize_legs _) t S.count p
  --> c : p < np (2 * n) → left (2 * n / 2) t p ≠ 0
  rw [slack, Src.left_def, ck.1.1, if_neg Bool.false_ne_true]
  --> ⊢ |… - (↑(16 * left (legs (first (2 * n) + t) / 2) (first (2 * n) + t - first (legs (first (2 * n) + t))) p) - 2 ^ 46) / 2 ^ 70| ≤ ↑(11 * 2 ^ 17 * (24 * legs (first (2 * n) + t) + ∑ c ∈ range 8, (start (nShapes * c + (first (2 * n) + t) + 1) - start (nShapes * c + (first (2 * n) + t))) * lapse c) / (100 * pow2 (3 * legs (first (2 * n) + t))) + 9) / 2 ^ 70
  simp only [S.lt.2, Nat.mul_div_cancel_left _ two_pos, Nat.add_sub_cancel_left, pow2_eq, ← mul_assoc, Nat.reduceMul] at l c ⊢
  --> l : p < np (2 * n);  c : p < np (2 * n) → left n t p ≠ 0
  --> ⊢ |11 / 6400 * totalSer (first (2 * n) + t) (und (leg (first (2 * n) + t)) (pairs n p)) / 64 ^ n - (↑(16 * left n t p) - 2 ^ 46) / 2 ^ 70| ≤ ↑(11 * 2 ^ 17 * (48 * n + …) / (100 * 2 ^ (6 * n)) + 9) / 2 ^ 70
  have a := S.residual l; have b := left_spec S l (c l); simp only [list, Nat.card_Ico] at a; clear * - a b
  --> b : |50 * 64 ^ n * (↑(left n t p) - 2 ^ 42) - 11 * 2 ^ 12 * residual n t p| ≤ 25 * 64 ^ n
  --> a : Approx (residual n t p) (2 ^ 47 * totalSer (first (2 * n) + t) (und (leg (first (2 * n) + t)) (pairs n p))) ↑(48 * n + ∑ x ∈ range 8, (start (nShapes * x + (first (2 * n) + t) + 1) - start (nShapes * x + (first (2 * n) + t))) * lapse x)
  generalize left .. = y, residual .. = x, totalSer _ _ = r, 48 * n + _ = E at a b ⊢
  --> y : ℕ;  x : ℤ;  r : ℝ;  E : ℕ;  a : Approx x (2 ^ 47 * r) ↑E
  --> b : |50 * 64 ^ n * (↑y - 2 ^ 42) - 11 * 2 ^ 12 * x| ≤ 25 * 64 ^ n
  --> ⊢ |11 / 6400 * r / 64 ^ n - (↑(16 * y) - 2 ^ 46) / 2 ^ 70| ≤ ↑(11 * 2 ^ 17 * E / (100 * 2 ^ (6 * n)) + 9) / 2 ^ 70
  grw [Nat.cast_add, ← Nat.floor_div_eq_div (K := ℝ), ← Nat.sub_one_lt_floor]
  --> ⊢ … ≤ (↑(11 * 2 ^ 17 * E) / ↑(100 * 2 ^ (6 * n)) - 1 + ↑9) / 2 ^ 70
  rify at b; push_cast [Approx, abs_le, pow_mul] at a b ⊢
  --> a : -↑E ≤ ↑x - 2 ^ 47 * r ∧ ↑x - 2 ^ 47 * r ≤ ↑E
  --> b : -(25 * 64 ^ n) ≤ 50 * 64 ^ n * (↑y - 2 ^ 42) - 11 * 2 ^ 12 * ↑x ∧ 50 * 64 ^ n * (↑y - 2 ^ 42) - 11 * 2 ^ 12 * ↑x ≤ 25 * 64 ^ n
  --> ⊢ -((1441792 * ↑E / (100 * 64 ^ n) - 1 + 9) / 2 ^ 70) ≤ 11 / 6400 * r / 64 ^ n - (16 * ↑y - 2 ^ 46) / 2 ^ 70 ∧ 11 / 6400 * r / 64 ^ n - (16 * ↑y - 2 ^ 46) / 2 ^ 70 ≤ (1441792 * ↑E / (100 * 64 ^ n) - 1 + 9) / 2 ^ 70
  have z : 0 < (64 ^ n : ℝ) := by positivity
  generalize (64 ^ n : ℝ) = u at *; /-> u : ℝ;  b : -(25 * u) ≤ 50 * u * (↑y - 2 ^ 42) - 11 * 2 ^ 12 * ↑x ∧ 50 * u * (↑y - 2 ^ 42) - 11 * 2 ^ 12 * ↑x ≤ 25 * u;  z : 0 < u  ⊢ -((1441792 * ↑E / (100 * u) - 1 + 9) / 2 ^ 70) ≤ 11 / 6400 * r / u - (16 * ↑y - 2 ^ 46) / 2 ^ 70 ∧ 11 / 6400 * r / u - (16 * ↑y - 2 ^ 46) / 2 ^ 70 ≤ (1441792 * ↑E / (100 * u) - 1 + 9) / 2 ^ 70 -/ constructor <;> field_simp <;> linarith only [a, b]

theorem ev_termSer (p : x ∈ C) (q : y ∈ C) (i : y ∈ S → x ∈ S) : comp S (ev (termSer S (x, y, C))) =
    comp S ((64 : ℝ) • if x = y then ∑ x ∈ nbrs y, single S shared (#C - 2) x y (comp C T) else double S shared sized (#C - 2) x y (comp C T)) := by
  rw [termSer, ev_term (t := sharedSer) (e := sizedSer) thin_ser (fun _ => thin_ser.only _) (fun _ => thin_ser.only _) p q i]
  --> ⊢ (comp S) (64 • if x = y then ∑ x_1 ∈ nbrs (x, y, C).2.1, single S (fun x => ev (sharedSer x)) (min (#(x, y, C).2.2 - 2) 4) x_1 y ((comp C) (ev ser)) else double S (fun x => ev (sharedSer x)) (fun x => ev (sizedSer x)) (min (#(x, y, C).2.2 - 2) 4) x y ((comp C) (ev ser))) = …
  simp only [sharedSer, sizedSer, ← dg_ev, ev_ser]; generalize #C - 2 = μ
  --> μ : ℕ
  --> ⊢ (comp S) (64 • if x = y then ∑ x ∈ nbrs y, single S (fun x => (dg fun x_1 => share x #x_1) T) (min μ 4) x y ((comp C) T) else double S (fun x => (dg fun x_1 => share x #x_1) T) (fun x => (dg fun x_1 => if #x_1 = 2 * x + 2 then 1 else 0) T) (min μ 4) x y ((comp C) T)) = (comp S) (64 • if x = y then ∑ x ∈ nbrs y, single S shared μ x y ((comp C) T) else double S shared sized μ x y ((comp C) T))
  simp only [single, double, shared, sized, share_congr (min_eq_left (min_le_right μ 4)), fun k => @share_congr (min μ 4 + k) (μ + k) (by omega),
    show {l ∈ range 2 | 2 * l < min μ 4} = {l ∈ range 2 | 2 * l < μ} by grind]

theorem sum_cover (h : s < nShapes) : comp (suppOf s) (dg (#·) T) + ∑ x, ∑ y with Adj x y, cover (suppOf s) x y = (11 / 6400 : ℝ) • comp (suppOf s) (ev (totalSer s)) := by classical
  have m {x y C} (m : Listed (suppOf s) C x y) : x ∈ C ∧ y ∈ C ∧ x ∈ insert y (nbrs y) := by
    obtain ⟨c, l, i, r, rfl, rfl, rfl⟩ := mem_factors.1 ((listed_suppOf h).1 m)
    --> c : ℕ;  l : c < 8;  i : ℕ;  r : i ∈ list s c
    --> m : Listed (suppOf s) (keyAt i).C (keyAt i).x (keyAt i).y
    --> ⊢ (keyAt i).x ∈ (keyAt i).C ∧ (keyAt i).y ∈ (keyAt i).C ∧ (keyAt i).x ∈ insert (keyAt i).y (nbrs (keyAt i).y)
    obtain ⟨κ, e, k, -⟩ := item_spec h l r
    --> κ : Key;  e : keyAt i = κ;  k : κ.Ok
    have ⟨a, b, _⟩ := k.spec.2.2.1; /-> a : κ.x ∈ κ.C;  b : κ.y ∈ κ.C;  right✝ : κ.C ⊆ insert κ.x (insert κ.y (suppOf κ.s)) -/ simpa [e, a, b, k.marked, nbrs, adj_comm κ.y, ← imp_iff_not_or] using k.adj
  rw [totalSer, ← Fintype.sum_ite_mem (factors s), ← Fintype.sum_ite_mem (suppOf s)]; simp only [Fintype.sum_prod_type (α₁ := Pt), ← listed_suppOf h]
  --> ⊢ … = (11 / 6400) • (comp (suppOf s)) (ev ((∑ x, ∑ x_1, ∑ x_2, if Listed (suppOf s) x_2 x x_1 then termSer (suppOf s) (x, x_1, x_2) else 0) + ∑ i, if i ∈ suppOf s then ownSer (suppOf s) i else 0))
  generalize suppOf s = S at m ⊢
  --> S : Finset Pt
  --> m : ∀ {x y : Pt} {C : Finset Pt}, Listed S C x y → x ∈ C ∧ y ∈ C ∧ x ∈ insert y (nbrs y)
  --> ⊢ (comp S) ((dg fun x => ↑(#x)) T) + ∑ x, ∑ y with Adj x y, cover S x y = (11 / 6400) • (comp S) (ev ((∑ x, ∑ x_1, ∑ x_2, if Listed S x_2 x x_1 then termSer S (x, x_1, x_2) else 0) + ∑ i, if i ∈ S then ownSer S i else 0))
  rw [show comp S (dg (#·) T) = ∑ y, ind S y • comp S T by ext; /-> s✝ : Conf Pt  ⊢ co ((comp S) ((dg fun x => ↑(#x)) T)) s✝ = co (∑ y, ind S y • (comp S) T) s✝ -/ simp +contextual [ind, -nsmul_eq_mul, ← Nat.cast_smul_eq_nsmul ℝ],
    sum_comm' (t' := univ) (s' := nbrs) (by simp [nbrs, adj_comm]), sum_comm (γ := Pt), ← sum_add_distrib, ← sum_add_distrib, map_sum, map_sum, smul_sum]
  --> ⊢ ∑ x, (ind S x • (comp S) T + ∑ x_1 ∈ nbrs x, cover S x_1 x) = ∑ x, (11 / 6400) • (comp S) (ev ((∑ x_1, ∑ x_2, if Listed S x_2 x_1 x then termSer S (x_1, x, x_2) else 0) + if x ∈ S then ownSer S x else 0))
  congr! 1 with y
  --> y : Pt;  a✝ : y ∈ univ
  --> ⊢ ind S y • (comp S) T + ∑ x ∈ nbrs y, cover S x y = (11 / 6400) • (comp S) (ev ((∑ x, ∑ x_1, if Listed S x_1 x y then termSer S (x, y, x_1) else 0) + if y ∈ S then ownSer S y else 0))
  have n {x} (m : x ∈ nbrs y) : x ≠ y := by rintro rfl; /-> a✝ : x ∈ univ;  m : x ∈ nbrs x  ⊢ False -/ simp [nbrs, adj_irrefl] at m
  have u x (f : _ → Alg Pt) : ∑ C with C = S ∨ Listed S C x y, f C = f S + ∑ C with Listed S C x y, f C := by
    rw [← sum_insert fun m => (mem_filter.1 m).2.cases.2.1 rfl]; congr 1; ext; /-> ⊢ a✝ ∈ {C | C = S ∨ Listed S C x y} ↔ a✝ ∈ insert S {C | Listed S C x y} -/ simp
  have e {x C} (l : C ∈ univ.filter (Listed S · x y)) := have l := (mem_filter.1 l).2; ev_termSer (m l).1 (m l).2.1 l.cases.2.2
  --> e : ∀ {x : Pt} {C : Finset Pt}, C ∈ {x_1 | Listed S x_1 x y} → (comp S) (ev (termSer S (x, y, C))) = (comp S) (64 • if x = y then ∑ x ∈ nbrs y, single S shared (#C - 2) x y ((comp C) T) else double S shared sized (#C - 2) x y ((comp C) T))
  rw [← sum_subset (subset_univ (insert y (nbrs y))) fun x _ n => sum_eq_zero fun C _ => if_neg fun l => n (m l).2.2, sum_insert (n · rfl)]
  --> ⊢ … = (11 / 6400) • (comp S) (ev (((∑ x, if Listed S x y y then termSer S (y, y, x) else 0) + ∑ x ∈ nbrs y, …) + if y ∈ S then ownSer S y else 0))
  have k {x} (n : x ∉ S) c G : comp S (z x c * G) = 0 := by simp [comp_mul_on (on_z x c), n]
  have Z {x} (n : x ∉ S ∨ y ∉ S) : comp S (bare x y T) = 0 ∧ double S shared sized (#S - 2) x y (comp S T) = 0 := by
    have a c d G : comp S (z x c * z y d * G) = 0 := by obtain n | n := n <;> [skip; rw [mul_comm (z ..)]] <;> rw [mul_assoc, k n]
    have b c d : D x c (D y d (comp S T)) = 0 := by obtain n | n := n <;> [rw [D_comm]; skip] <;> rw [D_on (on_comp T S) n, map_zero]
    have c c := mul_one (z x c * _) ▸ a c c 1
    --> c : ∀ (c : Fin 3), (comp S) (z x c * z y c) = 0
    simp [bare, dot, crossed, sum_mul, mul_comm (z y _), double, tr, both, a, b, c]
  by_cases i : y ∈ S <;> simp +contextual only [cover, u, ownSer, ind, i, ← sum_filter, map_add, map_smul, map_sum, e, n, ↓reduceIte]; swap
  --> i : y ∉ S  ⊢ (long)
  · simp [Z (.inr i), show ∀ x, single S shared (#S - 2) x y (comp S T) = 0 by simp [single, hop, link, D_on (on_comp T S) i], ← smul_sum, sum_add_distrib, sum_comm (t := nbrs y)]; module
  --> i : y ∈ S  ⊢ (long)
  rw [ev_termSer i i id, sum_filter (· ∈ S), sum_congr (g := fun x => (64 : ℝ) • comp S (bare x y T + double S shared sized (#S - 2) x y (comp S T))) (f := (if · ∈ S then _ else _)) rfl]
  · simp [ev_ser, ← smul_sum, sum_add_distrib, sum_comm (t := nbrs y)]; module
  --> ⊢ ∀ x ∈ nbrs y, (if x ∈ S then (1 / 2) • (comp S) (ev (ser.bare x y)) + (comp S) (ev (termSer S (x, y, S))) else 0) = 64 • (comp S) (bare x y T + double S shared sized (#S - 2) x y ((comp S) T))
  intro x m; split <;> rename_i j; swap; /-> x : Pt;  m : x ∈ nbrs y;  j : x ∉ S  ⊢ 0 = 64 • (comp S) (bare x y T + double S shared sized (#S - 2) x y ((comp S) T)) -/ simp [Z (.inl j)]
  --> x : Pt;  m : x ∈ nbrs y;  j : x ∈ S
  --> ⊢ (1 / 2) • (comp S) (ev (ser.bare x y)) + (comp S) (ev (termSer S (x, y, S))) = 64 • (comp S) (bare x y T + double S shared sized (#S - 2) x y ((comp S) T))
  simp [ev_termSer j i fun _ => j, n m, ev_bare thin_ser, ev_ser]; /-> ⊢ 2⁻¹ • 128 • (comp S) (bare x y T) = 64 • (comp S) (bare x y T) -/ module

theorem covered_eq : dg (#·) T + covered = sym (∑ s ∈ range nShapes,
    (stab s : ℝ)⁻¹ • ((leftTen s).place (fun i => wrap (pos s i)) + (errTen s).place fun i => wrap (pos s i))) := by classical
  rw [← sum_comp (dg _ T), covered, sum_filter, ← sum_add_distrib, sum_inTab _ fun X n => ?_, map_sum]; swap
  --> X : Finset Pt;  n : ¬InTab X
  --> ⊢ ((comp X) ((dg fun x => ↑(#x)) T) + if InTab X then ∑ x, ∑ y with Adj x y, cover X x y else 0) = 0
  · rw [if_neg n, add_zero, ← map_zero (dg (#·)), ← comp_T_eq_zero n]; ext; /-> s✝ : Conf Pt  ⊢ co ((comp X) ((dg fun x => ↑(#x)) T)) s✝ = co ((dg fun x => ↑(#x)) ((comp X) T)) s✝ -/ simp
  --> ⊢ ∑ s ∈ range nShapes, (↑(stab s))⁻¹ • ∑ o ∈ range 8, ∑ v, ((comp (image (⇑(mov o v)) (suppOf s))) ((dg fun x => ↑(#x)) T) + if InTab (image (⇑(mov o v)) (suppOf s)) then ∑ x, ∑ y with Adj x y, cover (image (⇑(mov o v)) (suppOf s)) x y else 0) = ∑ x ∈ range nShapes, sym ((↑(stab x))⁻¹ • (((leftTen x).place fun i => wrap (pos x i)) + (errTen x).place fun i => wrap (pos x i)))
  congr! 1 with s l; rw [mem_range] at l
  --> s : ℕ;  l : s < nShapes
  --> ⊢ … = sym ((↑(stab s))⁻¹ • (((leftTen s).place fun i => wrap (pos s i)) + (errTen s).place fun i => wrap (pos s i)))
  have := comp_ev_shape (n := legs s / 2) l (by have := isSize_legs s; omega) (.refl _) ((11 / 6400 : ℝ) • totalSer s)
  --> this : (comp (image (⇑(Equiv.refl Pt)) (suppOf s))) (ev ((11 / 6400) • totalSer s)) = (pairTen (2 * (legs s / 2)) fun p => ((11 / 6400) • totalSer s) (und (fun i => (Equiv.refl Pt) (wrap (pos s i))) (pairs (legs s / 2) p)) / 64 ^ (legs s / 2)).place fun i => (Equiv.refl Pt) (wrap (pos s i))
  rw [Equiv.coe_refl, image_id, map_smul, map_smul, ← sum_cover l, Nat.mul_div_cancel' (by have := isSize_legs s; omega)] at this
  --> this : (comp (suppOf s)) ((dg fun x => ↑(#x)) T) + ∑ x, ∑ y with Adj x y, cover (suppOf s) x y = (pairTen (legs s) fun p => ((11 / 6400) • totalSer s) (und (fun i => id (wrap (pos s i))) (pairs (legs s / 2) p)) / 64 ^ (legs s / 2)).place fun i => id (wrap (pos s i))
  rw [map_smul, sym_apply, ← this.trans (c := (leftTen s).place (leg s) + (errTen s).place (leg s)) (by simp [leftTen, errTen, place_pairTen, sub_smul])]; congr! 3 with o _ v
  --> o : ℕ;  a✝¹ : o ∈ range 8;  v : ZMod World.L × ZMod World.L;  a✝ : v ∈ univ
  --> ⊢ … = (ren (mov o v)) ((comp (suppOf s)) ((dg fun x => ↑(#x)) T) + ∑ x, ∑ y with Adj x y, cover (suppOf s) x y)
  rw [if_pos ⟨s, l, o, v, rfl⟩, map_add, ren_comp]; congr 1
  --> ⊢ … = (comp (image (⇑(mov o v)) (suppOf s))) ((ren (mov o v)) ((dg fun x => ↑(#x)) T))
  · nth_rw 1 [← ren_T o v, dg_ren]; /-> ⊢ … ((ren (mov o v)) ((dg fun S => ↑(#(image (⇑(mov o v)) S))) T)) = … -/ simp only [card_image_of_injective _ (mov o v).injective]
  --> ⊢ … = (ren (mov o v)) (∑ x, …)
  simp only [map_sum, ren_cover]
  --> ⊢ … = ∑ x, ∑ x_1 with Adj x x_1, cover (image (⇑(mov o v)) (suppOf s)) ((mov o v) x) ((mov o v) x_1)
  exact (Fintype.sum_equiv (mov o v) _ _ fun x => sum_equiv (mov o v) (by simp) fun _ _ => rfl).symm

attribute [irreducible] enrm

end
end MC.Res
end

section -- Term.Cover
/-! On one bond, the covered and the uncovered terms add up to `eLoc`. -/

namespace MC.Term
open Dimer Dimer.CC Finset
noncomputable section

theorem map_term {A : Type} [CommRing A] [Algebra ℝ A] (φ : A →ₐ[ℝ] A) (X Y f G) : φ (term X Y f G) = term (φ ∘ X) (φ ∘ Y) f fun i c d => φ (G i c d) := by
  simp only [term, Ten.sum, map_sum, map_smul, plugs, map_mul, map_prod, ite_apply, apply_ite φ, Function.comp]

variable [World] {x y : Pt} {S : Finset Pt} {f j : ℕ}
open Res (sized shared)

def rest (x y : Pt) (f : ℕ) (a : ℕ → ℕ) : Alg Pt := mult f (sizeAt f a) • uncovered x y f fun i => slice x y (ty f i) (sizeAt f a i)

def monoOf (x y : Pt) (f : ℕ) (F : ℕ → Alg Pt) : Alg Pt := mono (z x) (z y) (fun i c => D x c (F i)) (fun i c => D y c (F i)) (fun i c d => D x c (D y d (F i))) f id

/-- The terms whose first factor is `F`, with `2 * j + 2` legs, and whose other factors are small. -/
def lead (S : Finset Pt) (x y : Pt) (j : ℕ) (F : Alg Pt) (f : ℕ) : Alg Pt := let s i := range (min (radix f i) 2)
  if (x ∈ S ↔ 0 < port f 0) ∧ (y ∈ S ↔ 1 < port f 0) then
    ∑ b ∈ s 1, ∑ c ∈ s 2, ∑ d ∈ s 3, mult f (sizeAt f (quad j b c d)) • monoOf x y f (quad F (sized b) (sized c) (sized d)) else 0

def held (S : Finset Pt) (x y : Pt) (f : ℕ) : Alg Pt := ∑ j ∈ range (radix f 0), lead S x y j (cull (Keeps x y f 0 S) (sized j)) f

theorem dg_one (F : Alg Pt) : dg (fun _ => 1) F = F := by ext; /-> s✝ : Conf Pt  ⊢ co ((dg fun x => 1) F) s✝ = co F s✝ -/ simp

theorem comp_P (h : x ∉ S) (F : Alg Pt) : comp S (P {x} F) = comp S F := by
  ext s; by_cases e : supp s = S <;> simp [e]; subst e; /-> s : Conf Pt;  h : x ∉ supp s  ⊢ ¬s x = 0 → 0 = co F s -/ simp_all

theorem piece_slice (n : x ≠ y) {τ δ} (l : τ ≤ 3) (h : τ = 0 → δ ∅ = 1) (a) :
    piece x y τ (dg δ (slice x y τ (if τ = 0 then 0 else 2 * a + 2))) = fun c d =>
      let F := dg δ (sized a); P {x} (P {y} (quad 1 (D x c F) (D y c F) (D x d (D y c F)) τ)) := by
  funext c d; interval_cases τ; /-> c d : Fin 3;  l : 0 ≤ 3;  h : 0 = 0 → δ ∅ = 1  ⊢ (piece x y 0) ((dg δ) (slice x y 0 (if 0 = 0 then 0 else 2 * a + 2))) c d = let F := (dg δ) (sized a); (P {x}) ((P {y}) (quad 1 ((D x c) F) ((D y c) F) ((D x d) ((D y c) F)) 0)) -/ simp [piece_apply, slice, dg_on on_one, h]
  --> c d : Fin 3;  l : 1 ≤ 3;  h : 1 = 0 → δ ∅ = 1
  --> ⊢ (piece x y 1) ((dg δ) (slice x y 1 (if 1 = 0 then 0 else 2 * a + 2))) c d = let F := (dg δ) (sized a); (P {x}) ((P {y}) (quad 1 ((D x c) F) ((D y c) F) ((D x d) ((D y c) F)) 1))
  all_goals ext s; by_cases a : s x = 0 <;> by_cases b : s y = 0 <;> simp [piece_apply, slice, sized, n, n.symm, a, b]

theorem comp_term (n : x ≠ y) (l : port f 0 ≤ 2) (G : ℕ → Fin 3 → Fin 3 → Alg Pt) : comp S (term (z x) (z y) f fun i c d => P {x} (P {y} (G i c d))) =
    if (x ∈ S ↔ 0 < port f 0) ∧ (y ∈ S ↔ 1 < port f 0) then comp S (term (z x) (z y) f G) else 0 := by
  simp only [term, Ten.sum, plugs, ← map_prod, map_sum, map_smul, ite_sum_zero, ← smul_ite_zero]
  --> ⊢ ∑ x_1 ∈ cols (range (vertex f).n), (vertex f).f x_1 • (comp S) ((∏ j ∈ range (port f 0), (if j = 0 then z x else z y) (x_1 j)) * (P {x}) ((P {y}) (∏ x ∈ range 4, G x (x_1 (port f x)) (x_1 (port f x + 1))))) = ∑ x_1 ∈ cols (range (vertex f).n), (vertex f).f x_1 • if … then (comp S) ((∏ j ∈ range (port f 0), (if j = 0 then z x else z y) (x_1 j)) * ∏ i ∈ range 4, G i (x_1 (port f i)) (x_1 (port f i + 1))) else 0
  refine sum_congr rfl fun c _ => congrArg _ ?_
  --> c : Col;  x✝ : c ∈ cols (range (vertex f).n)
  --> ⊢ (comp S) ((∏ j ∈ range (port f 0), (if j = 0 then z x else z y) (c j)) * (P {x}) ((P {y}) (∏ x ∈ range 4, G x (c (port f x)) (c (port f x + 1))))) = if … then (comp S) ((∏ j ∈ range (port f 0), (if j = 0 then z x else z y) (c j)) * ∏ i ∈ range 4, G i (c (port f i)) (c (port f i + 1))) else 0
  generalize ∏ i ∈ range 4, G i (c (port f i)) (c (port f i + 1)) = F
  --> F : Alg Pt  ⊢ (comp S) (… * (P {x}) ((P {y}) F)) = if … then (comp S) (… * F) else 0
  ext s; rw [apply_ite (co · s)]; by_cases e : supp s = S <;> simp [e]; subst e
  --> s : Conf Pt
  --> ⊢ co … s = if (x ∈ supp s ↔ 0 < port f 0) ∧ (y ∈ supp s ↔ 1 < port f 0) then co … s else 0
  interval_cases port f 0 <;> by_cases a : s x = 0 <;> by_cases b : s y = 0 <;> simp [prod_range_succ, mul_assoc, n, n.symm, a, b, (Fin.succ_ne_zero _).symm]

theorem cull_sized {i} (h : i ≠ 0) (a) : cull (Keeps x y f i S) (sized a) = if a < 2 then sized a else 0 := by
  ext s; /-> s : Conf Pt  ⊢ co ((cull (Keeps x y f i S)) (sized a)) s = co (if a < 2 then sized a else 0) s -/ by_cases e : #(supp s) = 2 * a + 2 <;> split <;> simp [cull, Keeps, sized, h, e] <;> omega

theorem comp_held (n : x ≠ y) (l : f ∈ range 15) :
    ∑ a ∈ sizes f, mult f (sizeAt f a) • comp S (termOf x y f fun i => cull (Keeps x y f i S) (slice x y (ty f i) (sizeAt f a i))) = comp S (held S x y f) := by
  have ⟨p, q⟩ := (by decide +kernel : ∀ f ∈ range 15, port f 0 ≤ 2 ∧ (ty f 0 = 0 → f = 0)) f l
  --> p : port f 0 ≤ 2;  q : ty f 0 = 0 → f = 0
  trans ∑ a ∈ sizes f, if a 1 < 2 ∧ a 2 < 2 ∧ a 3 < 2 then mult f (sizeAt f a) • if (x ∈ S ↔ 0 < port f 0) ∧ (y ∈ S ↔ 1 < port f 0) then
    comp S (monoOf x y f (quad (cull (Keeps x y f 0 S) (sized (a 0))) (sized (a 1)) (sized (a 2)) (sized (a 3)))) else 0 else 0
  --> ⊢ … = ∑ a ∈ sizes f, if a 1 < 2 ∧ a 2 < 2 ∧ a 3 < 2 then mult f (sizeAt f a) • if (x ∈ S ↔ 0 < port f 0) ∧ (y ∈ S ↔ 1 < port f 0) then (comp S) (monoOf x y f (quad ((cull (Keeps x y f 0 S)) (sized (a 0))) (sized (a 1)) (sized (a 2)) (sized (a 3)))) else 0 else 0
  · refine sum_congr rfl fun a m => ?_
    --> a : ℕ → ℕ;  m : a ∈ sizes f
    --> ⊢ mult f (sizeAt f a) • (comp S) (termOf x y f fun i => (cull (Keeps x y f i S)) (slice x y (ty f i) (sizeAt f a i))) = if a 1 < 2 ∧ a 2 < 2 ∧ a 3 < 2 then mult f (sizeAt f a) • if (x ∈ S ↔ 0 < port f 0) ∧ (y ∈ S ↔ 1 < port f 0) then (comp S) (monoOf x y f (quad ((cull (Keeps x y f 0 S)) (sized (a 0))) (sized (a 1)) (sized (a 2)) (sized (a 3)))) else 0 else 0
    rw [← smul_ite_zero, monoOf, mono, ← comp_term n p]
    generalize e : (fun i c d => P {x} (P {y} (typed _ _ _ (ty f i) (id i) c d))) = G
    --> G : ℕ → Fin 3 → Fin 3 → Alg Pt
    --> e : (fun i c d => (P {x}) ((P {y}) (typed (fun i c => (D x c) (quad ((cull (Keeps x y f 0 S)) (sized (a 0))) (sized (a 1)) (sized (a 2)) (sized (a 3)) i)) (fun i c => (D y c) (quad ((cull (Keeps x y f 0 S)) (sized (a 0))) (sized (a 1)) (sized (a 2)) (sized (a 3)) i)) (fun i c d => (D x c) ((D y d) (quad ((cull (Keeps x y f 0 S)) (sized (a 0))) (sized (a 1)) (sized (a 2)) (sized (a 3)) i))) (ty f i) (id i) c d))) = G
    --> ⊢ … = mult f (sizeAt f a) • if a 1 < 2 ∧ a 2 < 2 ∧ a 3 < 2 then (comp S) (term (z x) (z y) f G) else 0
    rw [termOf, term_congr _ _ _ (G' := fun i => (if i = 0 ∨ a i < 2 then 1 else 0 : ℝ) • G i) fun i r => ?_]
    --> ⊢ mult f (sizeAt f a) • (comp S) (term (z x) (z y) f fun i => (if i = 0 ∨ a i < 2 then 1 else 0) • G i) = …
    · rw [term_smul, map_smul, prod_boole, ite_smul, one_smul, zero_smul]; /-> ⊢ (mult f (sizeAt f a) • if ∀ i ∈ range 4, i = 0 ∨ a i < 2 then (comp S) (term (z x) (z y) f G) else 0) = … -/ exact congrArg _ (if_congr (by simp [all_four]) rfl rfl)
    --> i : ℕ;  r : i < 4
    --> ⊢ (piece x y (ty f i)) ((cull (Keeps x y f i S)) (slice x y (ty f i) (sizeAt f a i))) = (if i = 0 ∨ a i < 2 then 1 else 0) • G i
    subst e
    have t (h : ty f i = 0) : a i < 2 := by have := (mem_grid.1 m).2 i r; simp [radix, h] at this; /-> this : a i = 0 -/ omega
    refine (piece_slice n (ty_le f (mem_range.1 l).step i r).1 (by cases i <;> simp +contextual [Keeps, q]) _).trans ?_
    rw [← cull]; funext c d
    --> c d : Fin 3  ⊢ (long)
    by_cases h : a i < 2 <;> simp only [h, imp_false] at t <;> interval_cases i <;> simp [typed, cull_sized, h] <;> simp [quad, t]
  --> ⊢ (∑ a ∈ sizes f, if a 1 < 2 ∧ a 2 < 2 ∧ a 3 < 2 then mult f (sizeAt f a) • if (x ∈ S ↔ 0 < port f 0) ∧ (y ∈ S ↔ 1 < port f 0) then (comp S) (monoOf x y f (quad ((cull (Keeps x y f 0 S)) (sized (a 0))) (sized (a 1)) (sized (a 2)) (sized (a 3)))) else 0 else 0) = (comp S) (held S x y f)
  have (n : ℕ) : range (min n 2) = {i ∈ range n | i < 2} := by ext; /-> ⊢ a✝ ∈ range (min n 2) ↔ a✝ ∈ {i ∈ range n | i < 2} -/ simp
  simp only [held, lead, sizes, sum_grid, quad_eq, this, sum_filter]
  split <;> simp only [ite_and, sum_ite_irrel, sum_const_zero, map_sum, map_nsmul, apply_ite (comp S), map_zero, smul_zero, ite_self]

theorem linear (x y : Pt) (F G H : Alg Pt) : Res.link x y (F + G) H = Res.link x y F H + Res.link x y G H ∧ Res.link x y H (F + G) = Res.link x y H F + Res.link x y H G := by
  simp only [Res.link, map_add, mul_add, add_mul, sum_add_distrib, and_self]

theorem linear₂ (x y : Pt) (F : Alg Pt) : (∀ G, Res.hop x y (F + G) = Res.hop x y F + Res.hop x y G ∧ Res.tr x y (F + G) = Res.tr x y F + Res.tr x y G ∧
    Res.both x y (F + G) = Res.both x y F + Res.both x y G) ∧ ∀ r : ℝ, Res.hop x y (r • F) = r • Res.hop x y F ∧ Res.tr x y (r • F) = r • Res.tr x y F ∧
    Res.both x y (r • F) = r • Res.both x y F ∧ ∀ G, Res.link x y (r • F) G = r • Res.link x y F G ∧ Res.link x y G (r • F) = r • Res.link x y G F := by
  simp only [Res.hop, Res.tr, Res.both, Res.link, map_add, map_smul, mul_add, sum_add_distrib, mul_smul_comm, smul_mul_assoc, smul_sum, and_self, implies_true]

variable [Fact Tab.Checks]

theorem co_T {s} (h : ¬InTab (supp s)) : co T s = 0 := by simpa using congr(co $(comp_T_eq_zero h) s)

theorem sum_sized (g : ℕ → ℝ) : dg (g #·) T = ∑ a ∈ range 5, g (2 * a + 2) • sized a := by
  ext s; by_cases h : InTab (supp s)
  --> s : Conf Pt;  h : InTab (supp s)
  --> ⊢ co ((dg fun x => g #x) T) s = co (∑ a ∈ range 5, g (2 * a + 2) • sized a) s
  · obtain e | e | e | e | e := h.isSize <;> simp [sized, e, sum_range_succ]
  --> s : Conf Pt;  h : ¬InTab (supp s)
  --> ⊢ co ((dg fun x => g #x) T) s = co (∑ a ∈ range 5, g (2 * a + 2) • sized a) s
  · simp [sized, co_T h]

theorem T_eq : ∑ a ∈ range 5, sized a = T := by simpa [dg_one] using (sum_sized fun _ => 1).symm

theorem sum_termOf (n : x ≠ y) : let G x y f := ∑ a ∈ sizes f, mult f (sizeAt f a) • termOf x y f fun i => slice x y (ty f i) (sizeAt f a i)
    ∑ f ∈ range 15, (G x y f + G y x f) = (50 : ℝ) • eLoc T x y := by
  intro G
  --> G : Pt → Pt → ℕ → Alg Pt  ⊢ ∑ f ∈ range 15, (G x y f + G y x f) = 50 • eLoc T x y
  have {x y} (n : x ≠ y) (f) (l : f ∈ range 15) : G x y f =
      merged (z x) (z y) (fun a c => P {y} (D x c (sized a))) (fun a c => P {x} (D y c (sized a))) (fun a c d => D x c (D y d (sized a))) f := by
    refine sum_congr rfl fun a _ => congrArg _ (term_congr _ _ _ fun i r => ?_)
    --> n✝ : x✝¹ ≠ y✝;  a : ℕ → ℕ;  x✝ : a ∈ sizes f;  i : ℕ;  r : i < 4
    --> ⊢ (piece x y (ty f i)) ((fun i => slice x y (ty f i) (sizeAt f a i)) i) = typed … … … (ty f i) (a i)
    have := (ty_le f (mem_range.1 l).step i r).1
    --> this : ty f i ≤ 3
    dsimp only; rw [← dg_one (slice ..), sizeAt, piece_slice n this fun _ => rfl]
    --> ⊢ (fun c d => have F := (dg fun x => 1) (sized (a i)); (P {x}) ((P {y}) (quad 1 ((D x c) F) ((D y c) F) ((D x d) ((D y c) F)) (ty f i)))) = …
    generalize ty f i = τ at *; funext c d; interval_cases τ <;> simp [typed, dg_one] <;> rw [P_comm, P_D]; /-> τ : ℕ;  c d : Fin 3;  this : 3 ≤ 3  ⊢ (P {y}) ((D x d) ((D y c) (sized (a i)))) = (D x d) ((D y c) (sized (a i))) -/ rw [D_comm, P_D]
  simp +contextual only [this n, this n.symm]
  --> ⊢ ∑ x_1 ∈ range 15, (merged (z x) (z y) (fun a c => (P {y}) ((D x c) (sized a))) (fun a c => (P {x}) ((D y c) (sized a))) (fun a c d => (D x c) ((D y d) (sized a))) x_1 + merged (z y) (z x) (fun a c => (P {x}) ((D y c) (sized a))) (fun a c => (P {y}) ((D x c) (sized a))) (fun a c d => (D y c) ((D x d) (sized a))) x_1) = 50 • eLoc T x y
  simp only [D_comm _ y x, sum_merged, sum_fn, ← map_sum, T_eq, eLoc]

dsimproc_decl mult_lit (mult _ _) := evalLit
dsimproc_decl min_lit ((min _ _ : ℕ)) := evalLit

seal Res.hop Res.tr Res.link Res.both Res.sized Res.shared dot

theorem lead_eq (l : j ∈ range 5) (F) : let A := lead S x y j F; let B := lead S y x j F
    A 3 + A 4 + A 11 + B 5 + B 6 + B 7 + B 10 + B 12 + B 14 = (11 / 2 : ℝ) • Res.single S shared (2 * j) x y F ∧
    A 1 + A 8 + A 9 + A 13 = (11 / 2 : ℝ) • Res.double S shared sized (2 * j) x y F := by
  have s (μ) : shared μ = Res.share μ 2 • sized 0 + Res.share μ 4 • sized 1 := by
    have (a : ℕ) (l : 6 ≤ a) : Res.share μ a = 0 := by rw [Res.share, Nat.sub_eq_zero_of_le (by omega)]; simp
    simp [shared, sum_sized, sum_range_succ, this]
  have c (F : Alg Pt) : Res.tr y x F = Res.tr x y F ∧ Res.both y x F = Res.both x y F ∧ ∀ G, Res.link y x F G = Res.link x y G F := by
    rw [Res.both, sum_comm]; /-> ⊢ Res.tr y x F = Res.tr x y F ∧ ∑ y_1, ∑ x_1, z y x_1 * z x y_1 * (D y x_1) ((D x y_1) F) = Res.both x y F ∧ … -/ simp only [Res.tr, Res.both, Res.link, D_comm _ y x, mul_comm, and_self, implies_true]
  simp only [lead, monoOf, mono_eq, id, quad_eq, dotProduct, ← dot.eq_1, ← Res.hop.eq_1, ← Res.tr.eq_1, ← Res.both.eq_1, ← Res.link.eq_1, Res.single, Res.double, c]
  simp only [s, linear, linear₂]; clear s c
  simp [radix, sum_filter, sum_range_succ, -nsmul_eq_mul, -smul_add]
  rw [mem_range] at l
  --> l : j < 5  ⊢ (long)
  by_cases a : x ∈ S <;> by_cases b : y ∈ S <;> simp only [a, b, ite_and, not_true, not_false_iff, ↓reduceIte, Res.share] <;> interval_cases j <;>
    simp -failIfUnchanged only [↓mult_lit, ↓min_lit, Nat.reduceLT, ↓reduceIte] <;> constructor <;> algebra with ℝ

theorem sum_main (g : ℕ → Alg Pt → Alg Pt) (h : ∀ μ F G, g μ (F + G) = g μ F + g μ G) (p) {_ : DecidablePred p} :
    ∑ C with p C, g (#C - 2) (comp C T) = ∑ j ∈ range 5, g (2 * j) (cull p (sized j)) := by
  obtain ⟨g, rfl⟩ : ∃ h : ℕ → Alg Pt →+ Alg Pt, (fun μ => ⇑(h μ)) = g := ⟨fun μ => .mk' _ (h μ), rfl⟩
  --> ⊢ ∑ C with p C, (fun μ => ⇑(g μ)) (#C - 2) ((comp C) T) = ∑ j ∈ range 5, (fun μ => ⇑(g μ)) (2 * j) ((cull p) (sized j))
  simp only [cull, sized, dg_dg]; simp only [dg_eq_sum, map_sum, sum_filter]
  --> ⊢ (∑ a, if p a then (g (#a - 2)) ((comp a) T) else 0) = ∑ x ∈ range 5, ∑ x_1, (g (2 * x)) (((if p x_1 then 1 else 0) * if #x_1 = 2 * x + 2 then 1 else 0) • (comp x_1) T)
  rw [sum_comm]; refine sum_congr rfl fun C _ => ?_
  --> C : Finset Pt;  x✝ : C ∈ univ
  --> ⊢ (if p C then (g (#C - 2)) ((comp C) T) else 0) = ∑ x ∈ range 5, (g (2 * x)) (((if p C then 1 else 0) * if #C = 2 * x + 2 then 1 else 0) • (comp C) T)
  by_cases h : InTab C; swap; /-> h : ¬InTab C -/ simp [comp_T_eq_zero h]
  --> h : InTab C
  split <;> rename_i a <;> simp [a]; /-> a : p C  ⊢ (g (#C - 2)) ((comp C) T) = ∑ x ∈ range 5, (g (2 * x)) (if #C = 2 * x + 2 then (comp C) T else 0) -/ obtain e | e | e | e | e := h.isSize <;> simp [e, sum_range_succ]

theorem cover_eq (S x y) : let A := held S x y; let B := held S y x
    (50 : ℝ) • Res.cover S x y = comp S (A 0 + A 2 + (A 3 + A 4 + A 11 + B 5 + B 6 + B 7 + B 10 + B 12 + B 14) + (A 1 + A 8 + A 9 + A 13)) := by
  have : comp S (held S x y 0 + held S x y 2) = (11 / 2 : ℝ) • comp S (Res.bare x y T) := by
    by_cases h : x ∈ S ∧ y ∈ S
    --> h : x ∈ S ∧ y ∈ S
    · rw [← map_smul, ← T_eq]; refine congrArg _ ?_
      --> ⊢ held S x y 0 + held S x y 2 = (11 / 2) • Res.bare x y (∑ a ∈ range 5, sized a)
      simp [held, lead, h, radix, mult, monoOf, mono_eq, cull, Keeps, dg_one, Res.bare, Res.crossed, Res.tr, dot, dotProduct, ← smul_sum, ← mul_sum, sum_comm (s := range 5),
        -nsmul_eq_mul, -smul_add]
      simp only [Fin.sum_univ_three]; algebra with ℝ
    --> h : ¬(x ∈ S ∧ y ∈ S)
    · simp [held, lead, h]
      --> ⊢ 0 = (11 / 2) • (comp S) (Res.bare x y T)
      obtain h | h := not_and_or.1 h <;> rw [← comp_P h] <;> simp [Res.bare, Res.crossed, dot, P_z]
  rw [Res.cover, sum_main (Res.single S shared · x y), sum_main (Res.double S shared sized · x y)]
  --> ⊢ let A := held S x y; let B := held S y x; 50 • (comp S) ((11 / 100) • (Res.bare x y T + ∑ j ∈ range 5, Res.single S shared (2 * j) x y ((cull fun C => C = S ∨ Res.Listed S C y y) (sized j)) + ∑ j ∈ range 5, Res.double S shared sized (2 * j) x y ((cull fun C => C = S ∨ Res.Listed S C x y) (sized j)))) = …
  · dsimp only; generalize held S x y 0 + _ = F at this
    --> F : Alg Pt;  this : (comp S) F = (11 / 2) • (comp S) (Res.bare x y T)
    --> ⊢ … = (comp S) (F + (held S x y 3 + held S x y 4 + held S x y 11 + held S y x 5 + held S y x 6 + held S y x 7 + held S y x 10 + held S y x 12 + held S y x 14) + (held S x y 1 + held S x y 8 + held S x y 9 + held S x y 13))
    unfold held Keeps; simp +contextual [radix, ← sum_add_distrib, lead_eq, -map_add, -mem_range]
    --> ⊢ 50 • (comp S) ((11 / 100) • Res.bare x y T + (11 / 100) • … + (11 / 100) • …) = (comp S) (F + ∑ x_1 ∈ range 5, (11 / 2) • Res.single S shared (2 * x_1) x y ((cull fun C => C = S ∨ Res.Listed S C y y) (sized x_1)) + ∑ x_1 ∈ range 5, (11 / 2) • Res.double S shared sized (2 * x_1) x y ((cull fun C => C = S ∨ Res.Listed S C x y) (sized x_1)))
    simp only [map_add, map_smul, ← smul_sum, this]; /-> ⊢ 50 • ((11 / 100) • (comp S) (Res.bare x y T) + (11 / 100) • (comp S) (∑ j ∈ range 5, …) + (11 / 100) • (comp S) (∑ j ∈ range 5, …)) = (11 / 2) • (comp S) (Res.bare x y T) + (11 / 2) • (comp S) (∑ j ∈ range 5, Res.single S shared (2 * j) x y (… (sized j))) + (11 / 2) • (comp S) (∑ j ∈ range 5, Res.double S shared sized (2 * j) x y (… (sized j))) -/ module
  --> ⊢ ∀ (μ : ℕ) (F G : Alg Pt), Res.double S shared sized μ x y (F + G) = Res.double S shared sized μ x y F + Res.double S shared sized μ x y G
  all_goals intros; simp only [Res.single, Res.double, sum_filter, sum_range_succ, sum_range_zero, linear, linear₂]; split_ifs <;> algebra with ℝ

open Classical in
theorem bond_eq (n : x ≠ y) : let h x y := ∑ f ∈ range 15, ∑ a ∈ sizes f, rest x y f a + (50 : ℝ) • ∑ S with InTab S, Res.cover S x y
    h x y + h y x = (50 : ℝ) • eLoc T x y := by
  simp +contextual only [← sum_termOf n, rest, uncovered, smul_sub, smul_sum, sum_sub_distrib, sum_comm (s := sizes _), comp_held n, comp_held n.symm, cover_eq]
  simp only [map_add, sum_add_distrib, sum_range_succ, sum_range_zero]; abel

end
end MC.Term
end

section -- Term.Residual
/-! The sum over all classes and bonds. -/

namespace MC.Term
open Dimer Dimer.CC Finset Matrix
noncomputable section

def E : ℝ := 66 / 100 * t2 (ORG + 1)

def errMass (β : ℕ → ℝ) : ℝ := Ex.sumU 11 fun k => β k * (∑ s ∈ range (first (k + 1) - first k), Res.enrm (first k + s) : ℕ) / 2 ^ 70

variable [World] {x y v : Pt} {f o : ℕ} {F F' : ℕ → Alg Pt} {S : Finset Pt}

def err : Alg Pt := ∑ s ∈ range nShapes, (stab s : ℝ)⁻¹ • (Res.errTen s).place fun i => wrap (pos s i)

def leftover (s : ℕ) : Alg Pt := (stab s : ℝ)⁻¹ • (leftTen s).place fun i => wrap (pos s i)

theorem sum_bonds (G : Pt → Pt → Alg Pt) : let B := ∑ b : Pt × Fin 2, (G b.1 (b.1 + dir b.2) + G (b.1 + dir b.2) b.1)
    ∑ x, ∑ y with Res.Adj x y, G x y = B ∧ ∑ o ∈ range 8, ∑ v, G (mov o v (tip 0)) (mov o v (tip 1)) = 2 • B := by
  intro B
  --> B : Alg Pt
  --> ⊢ ∑ x, ∑ y with Res.Adj x y, G x y = B ∧ ∑ o ∈ range 8, ∑ v, G ((mov o v) (tip 0)) ((mov o v) (tip 1)) = 2 • B
  obtain ⟨H, e⟩ : ∃ H : Plane → Alg Pt, ∀ d, ∑ x, G x (x + wrap d) = H d := ⟨_, fun _ => rfl⟩
  have a (i) : ∑ x, G (x + dir i) x = H (-dir i) := e _ ▸ Fintype.sum_equiv (.addRight (dir i)) _ _ (by simp)
  have b (o) : ∑ v, G (mov o v (tip 0)) (mov o v (tip 1)) = H (turn o (1, 0)) :=
    e _ ▸ Fintype.sum_equiv (.addLeft (turn o (tip 0))) _ _ (by simp [mov_apply, tip_eq le_rfl, turn_add, add_right_comm])
  have c (x : Pt) : univ.filter (Res.Adj x) = ({dir 0, dir 1, -dir 0, -dir 1} : Finset Plane).image (x + wrap ·) := by
    ext; simp [Res.Adj, eq_add_neg_iff_add_eq, eq_comm (a := x)]; clear * -; /-> ⊢ (a✝ = x + dir 0 ∨ a✝ + dir 0 = x) ∨ a✝ = x + dir 1 ∨ a✝ + dir 1 = x ↔ a✝ = x + dir 0 ∨ a✝ = x + dir 1 ∨ a✝ + dir 0 = x ∨ a✝ + dir 1 = x -/ tauto
  rw [show B = ∑ i, (H (dir i) + H (-dir i)) by simp only [B, Fintype.sum_prod_type_right (α₂ := Fin 2), sum_add_distrib, a, ← e (dir _), wrap_dir]]
  --> ⊢ ∑ x, ∑ y with Res.Adj x y, G x y = ∑ i, (H (dir i) + H (-dir i)) ∧ … = 2 • ∑ i, (H (dir i) + H (-dir i))
  have s : ∀ d ∈ ({dir 0, dir 1, -dir 0, -dir 1} : Finset Plane), Short d := by decide
  simp only [b, c, fun x => sum_image (g := (x + wrap ·)) fun d p e q h => ((s d p).wrap_inj (s e q)).1 (add_left_cancel h)]
  --> ⊢ ∑ x, ∑ x_1 ∈ {dir 0, dir 1, -dir 0, -dir 1}, G x (x + wrap x_1) = ∑ i, (H (dir i) + H (-dir i)) ∧ ∑ x ∈ range 8, H (turn x (1, 0)) = 2 • ∑ i, (H (dir i) + H (-dir i))
  constructor <;> simp [sum_range_succ, turn, dir, sum_add_distrib, e, -nsmul_eq_mul] <;> abel

theorem inTab_image : InTab (S.image (mov o v)) ↔ InTab S := by
  have {S} (o v) : InTab S → InTab (S.image (mov o v)) := by
    rintro ⟨s, l, g, w, rfl⟩; rw [image_image, ← Equiv.Perm.coe_mul, mov_mul]; /-> s : ℕ;  l : s < nShapes;  g : ℕ;  w : ZMod World.L × ZMod World.L  ⊢ InTab (image (⇑(mov (mul8 o g) ((mov o v) w))) (suppOf s)) -/ exact ⟨s, l, _, _, rfl⟩
  exact ⟨fun h => by simpa [← mov_inv, image_image] using this (inv8 o) (-turn (inv8 o) v) h, this o v⟩

theorem uncovered_congr (h : ∀ i < 4, F i = F' i) : uncovered x y f F = uncovered x y f F' := by
  simp +contextual only [uncovered, termOf, term, Ten.sum, plugs, h, ← mem_range]

theorem uncovered_smul (r : ℕ → ℝ) : (uncovered x y f fun i => r i • F i) = (∏ i ∈ range 4, r i) • uncovered x y f F := by
  simp only [uncovered, termOf, map_smul, term_smul, smul_sub, smul_sum]

def small : Alg Pt →ₗ[ℝ] Alg Pt := cull (#· ≤ 4)

theorem small_eq : small 1 = 1 ∧ ∀ x y, small (dot x y) = dot x y := by
  simp [small, cull, dg_on on_one, dg_on (on_dot _ _), card_le_two.trans]

theorem cull_succ (i) : cull (Keeps x y f (i + 1) S) = small := rfl

open Classical in
def excess (G : Alg Pt → Alg Pt) (A : Alg Pt) : Alg Pt := sym (G A - ∑ S with InTab S, comp S (G (cull (Keeps (tip 0) (tip 1) 5 0 S) A)))

variable [Fact Tab.Checks] [Fact Res.Checks] [Fact Checks] {c : Class}

def unc (f : ℕ) (A B C D : Alg Pt) : Alg Pt := sym (uncovered (tip 0) (tip 1) f (quad A B C D))

theorem unc_eq : sym (uncovered (tip 0) (tip 1) f F) = unc f (F 0) (F 1) (F 2) (F 3) := congrArg _ (uncovered_congr (by simp [all_four]))

theorem sum_unc (s) (G : ℕ → Alg Pt) (A B C) : let S := ∑ e ∈ s, G e; ∑ e ∈ s, unc f (G e) A B C = unc f S A B C ∧ ∑ e ∈ s, unc f A (G e) B C = unc f A S B C ∧
    ∑ e ∈ s, unc f A B (G e) C = unc f A B S C ∧ ∑ e ∈ s, unc f A B C (G e) = unc f A B C S := by
  simp only [unc, uncovered, termOf, term, Ten.sum, plugs, prod_range_succ, prod_range_zero, quad_eq]
  simp only [map_sum, Finset.sum_apply, sum_mul, mul_sum, smul_sum, sum_comm (t := s), ← sum_sub_distrib, and_self]

theorem termOf_eq (h : ∀ i < 4, ty f i = 0 → F i = 1) :
    termOf x y f F = monoOf x y f F :=
  term_congr _ _ _ fun i l => by funext c d; /-> c d : Fin 3  ⊢ (piece x y (ty f i)) (F i) c d = typed (fun i c => (D x c) (F i)) (fun i c => (D y c) (F i)) (fun i c d => (D x c) ((D y d) (F i))) (ty f i) (id i) c d -/ simp +contextual [piece_apply, typed, quad, h i l]

theorem slice_bond : slice (tip 0) (tip 1) 3 2 = t2 (ORG + 1) • dot (tip 0) (tip 1) := by
  have o : tip 0 + wrap (offset (ORG + 1)) = tip 1 := (tip_eq le_rfl).symm
  refine .trans (congrArg (dg · T) (funext fun C => if_congr ⟨fun h => ?_, by simp +contextual [tip_ne]⟩ rfl rfl)) (o ▸ comp_pair (Short.valid (by decide)) (tip 0))
  --> C : Finset Pt;  h : (tip 0 ∈ C ↔ 3 ≠ 2) ∧ (tip 1 ∈ C ↔ 3 ≠ 1) ∧ #C = 2  ⊢ C = {tip 0, tip 1}
  exact (eq_of_subset_of_card_le (by simp [insert_subset_iff, h]) (by simp [h, tip_ne])).symm

theorem D_D_dot (c d) : let δ : ℝ := if c = d then 1 else 0
    D (tip 0) c (D (tip 1) d (dot (tip 1) (tip 0))) = δ • 1 ∧ D (tip 0) d (D (tip 1) c (dot (tip 0) (tip 1))) = δ • 1 := by
  rw [D_comm (dot (tip 0) _)]; /-> ⊢ let δ := if c = d then 1 else 0; … ∧ (D (tip 1) c) ((D (tip 0) d) (dot (tip 0) (tip 1))) = δ • 1 -/ simp [D_dot, tip_ne, tip_ne.symm, D_z]

def joint (A : Alg Pt) (V : Fin 3 → Alg Pt) (p : ℕ) : Alg Pt := along 4 p fun c => z (tip 0) (c 0) * z (tip 1) (c 1) * (D (tip 0) (c 2) A * V (c 3))

theorem termOf_four {j} (h : f = 6 ∧ j = 0 ∨ 16 ≤ f ∧ j = 1) (A B) :
    termOf (tip 0) (tip 1) f (quad A B 1 1) = ∑ p ∈ range 3, vcoef f p • joint A (D (tip j) · B) p := by
  unfold termOf term plugs; rw [le_iff_exists_add'] at h
  --> h : f = 6 ∧ j = 0 ∨ (∃ c, f = c + 16) ∧ j = 1
  --> ⊢ ((vertex f).sum fun c => (∏ j ∈ range (port f 0), (if j = 0 then z (tip 0) else z (tip 1)) (c j)) * ∏ i ∈ range 4, (fun i => (piece (tip 0) (tip 1) (ty f i)) (quad A B 1 1 i)) i (c (port f i)) (c (port f i + 1))) = …
  obtain ⟨rfl, rfl⟩ | ⟨⟨i, rfl⟩, rfl⟩ := h <;> simp [vertex, ten_vertexId, pairTen_sum, np, vcoef, joint, prod_range_succ, piece_apply]

open Classical in
theorem unc_two (h : 4 < f ∧ f ≠ 15 ∧ ty f 0 = 1) (A B C) : unc f A B C 1 = sym (termOf (tip 0) (tip 1) f (quad A B C 1) -
    ∑ S with InTab S, comp S (termOf (tip 0) (tip 1) f (quad (cull (Keeps (tip 0) (tip 1) 5 0 S) A) (small B) (small C) 1))) := by
  have : Keeps (tip 0) (tip 1) f = Keeps (tip 0) (tip 1) 5 := by unfold Keeps; /-> ⊢ (fun i S C => if i = 0 then f = 0 ∨ f = 2 ∨ f ≠ 15 ∧ (C = S ∨ Res.Listed S C (if ty f 0 = 2 then tip 1 else tip 0) (if ty f 0 = 1 then tip 0 else tip 1)) else #C ≤ 4) = fun i S C => if i = 0 then 5 = 0 ∨ 5 = 2 ∨ 5 ≠ 15 ∧ (C = S ∨ Res.Listed S C (if ty 5 0 = 2 then tip 1 else tip 0) (if ty 5 0 = 1 then tip 0 else tip 1)) else #C ≤ 4 -/ simp [h, show f ≠ 0 ∧ f ≠ 2 by omega]
  simp only [unc, uncovered, termOf, term, Ten.sum, plugs, prod_range_succ, prod_range_zero, quad_eq, cull_succ, small_eq, this]

theorem termOf_twelve (A B C) : let U f C := termOf (tip 0) (tip 1) f (quad A B C 1); U 12 (C - hi • dot (tip 1) (tip 0)) = U 12 C - (U 16 1 - U 5 1) := by
  dsimp only
  --> ⊢ termOf (tip 0) (tip 1) 12 (quad A B (C - hi • dot (tip 1) (tip 0)) 1) = termOf (tip 0) (tip 1) 12 (quad A B C 1) - (termOf (tip 0) (tip 1) 16 (quad A B 1 1) - termOf (tip 0) (tip 1) 5 (quad A B 1 1))
  rw [termOf_four (.inr ⟨le_rfl, rfl⟩)]
  --> ⊢ … = … - (∑ p ∈ range 3, vcoef 16 p • joint A (fun x => (D (tip 1) x) B) p - …)
  simp (disch := simp [all_four]) only [termOf_eq, monoOf, mono_eq, id, quad_eq, map_sub, map_smul, D_D_dot, sum_range_succ, sum_range_zero, checks.2.2.2.2.1, joint]
  simp only [along, np, addTwo, unskip, ↓reduceIte, Nat.reduceAdd, Nat.reduceMul, Nat.reduceDiv, Nat.reduceMod, Nat.reduceSub, Nat.reduceLT, Nat.reduceEqDiff]
  simp only [dotProduct, Fin.sum_univ_three, Fin.reduceEq, ↓reduceIte]; algebra with ℝ

theorem unc_twelve (A B C) : unc 12 A B (C - hi • dot (tip 1) (tip 0)) 1 = unc 12 A B C 1 - (unc 16 A B 1 1 - unc 5 A B 1 1) := by
  simp [unc_two, small_eq, termOf_twelve]; abel

theorem sum_pair {κ : Kind} (k : κ.Ok) (b : κ.bag ≠ 0 ∧ κ.bag ≤ 2) (v : ℕ → ℕ) (h : ∀ e, v e = 6 ∧ κ.ty = 1 ∨ 16 ≤ v e ∧ κ.ty = 2) (A) :
    ∑ e ∈ κ.items, unc (v (itemCode κ.bag e)) A (κ.item (weight e) (itemCode κ.bag e)) 1 1 = ∑ p ∈ range 3, ∑ s ∈ range 1024,
      fibre (κ.bag % 2 * κ.ty) (fun i => (-1) ^ κ.sign (128 * i) * vcoef (v (128 * i)) p) s • excess (joint · (z (pairPt s)) p) A := by
  have t := (h 0).imp And.right And.right
  --> t : κ.ty = 1 ∨ κ.ty = 2
  have l : κ.bag % 2 * κ.ty < 3 := by obtain t | t := t <;> rw [t] <;> omega
  rw [k.sum fun w e => unc (v e) A (κ.item w e) 1 1, if_neg b.1, if_pos b.2]
  --> ⊢ (∑ i ∈ range 2048, have i := 2048 * (κ.bag % 2 * κ.ty) + i; 2 • unc (v (128 * i)) A (κ.item (Numerics.term_weight i) (128 * i)) 1 1) = …
  simp only [← sum_fibre l.step]; rw [sum_comm]; refine sum_congr rfl fun i m => ?_
  --> i : ℕ;  m : i ∈ range 2048  ⊢ (long)
  replace l : 2048 * (κ.bag % 2 * κ.ty) + i < 6144 := by have := mem_range.1 m; omega
  generalize 2048 * _ + i = i at l
  --> m : i✝ ∈ range 2048;  l : i < 6144
  --> ⊢ … = ∑ x ∈ range 3, 2 • (↑(Numerics.term_weight i) / 2 ^ 41 * ((-1) ^ κ.sign (128 * i) * vcoef (v (128 * i)) x)) • excess (fun x_1 => joint x_1 (z (pairPt (pairSite i))) x) A
  have p := (checks.2.2.1 i (by omega)).pt; have e := termOf_four (f := v (128 * i)) (j := κ.ty / 2) (by have := h (128 * i); /-> p : have p := pairPt (pairSite i); pt (centred (pairAt i 0 + 256 * pairAt i 1)) = p ∧ p ≠ tip 1 ∧ (p = tip 0 ↔ i / 2048 = 3);  this : v (128 * i) = 6 ∧ κ.ty = 1 ∨ 16 ≤ v (128 * i) ∧ κ.ty = 2  ⊢ v (128 * i) = 6 ∧ κ.ty / 2 = 0 ∨ 16 ≤ v (128 * i) ∧ κ.ty / 2 = 1 -/ omega)
  --> p : have p := pairPt (pairSite i); pt (centred (pairAt i 0 + 256 * pairAt i 1)) = p ∧ p ≠ tip 1 ∧ (p = tip 0 ↔ i / 2048 = 3)
  --> e : ∀ (A B : Alg Pt), termOf (tip 0) (tip 1) (v (128 * i)) (quad A B 1 1) = ∑ p ∈ range 3, vcoef (v (128 * i)) p • joint A (fun x => (D (tip (κ.ty / 2)) x) B) p
  have n : pairPt (pairSite i) ≠ tip (κ.ty / 2) := by obtain t | t := t <;> simp [t, p]; /-> t : κ.ty = 1  ⊢ ¬i / 2048 = 3 -/ omega
  have (A p : _) (r : ℝ) : joint A (D (tip (κ.ty / 2)) · (r • dot (tip (κ.ty / 2)) (pairPt (pairSite i)))) p = r • joint A (z (pairPt (pairSite i))) p := by
    simp [D_dot n, joint, along, smul_sum]
  rw [unc_two (by obtain ⟨h, -⟩ | ⟨h, -⟩ := h (128 * i); simp [h]; rw [← Nat.sub_add_cancel h]; /-> h : 16 ≤ v (128 * i)  ⊢ 4 < v (128 * i) - 16 + 16 ∧ v (128 * i) - 16 + 16 ≠ 15 ∧ ty (v (128 * i) - 16 + 16) 0 = 1 -/ simp)]
  --> ⊢ 2 • sym (termOf (tip 0) (tip 1) (v (128 * i)) (quad A … 1 1) - ∑ S with InTab S, (comp S) (termOf (tip 0) (tip 1) (v (128 * i)) (quad ((cull (Keeps (tip 0) (tip 1) 5 0 S)) A) (small (κ.item (Numerics.term_weight i) (128 * i))) (small 1) 1))) = …
  simp only [Kind.item, Kind.unit, Kind.bits, b, ↓reduceIte, small.map_smul, small_eq, e, Nat.mul_div_right i (m := 128) (by decide), this]
  --> ⊢ 2 • sym (∑ x ∈ range 3, vcoef (v (128 * i)) x • (↑(Numerics.term_weight i) / 2 ^ 41 * (-1) ^ κ.sign (128 * i)) • joint A (z (pairPt (pairSite i))) x - ∑ x with InTab x, (comp x) (∑ x_1 ∈ range 3, vcoef (v (128 * i)) x_1 • (↑(Numerics.term_weight i) / 2 ^ 41 * (-1) ^ κ.sign (128 * i)) • joint ((cull (Keeps (tip 0) (tip 1) 5 0 x)) A) (z (pairPt (pairSite i))) x_1)) = …
  simp only [excess, map_sub, map_add, map_smul, sum_range_succ, sum_range_zero, zero_add, sum_add_distrib, ← smul_sum]; module

theorem rest_zero {a : ℕ → ℕ} (h : f = 2 ∨ (f = 7 ∨ f = 9) ∧ a 1 = 0) : rest (tip 0) (tip 1) f a = 0 := by
  classical
  have p (δ) (x : Pt) (c d F) : dg δ (z x c * D x d F) = z x c * D x d (dg δ F) := by ext s; /-> s : Conf Pt  ⊢ co ((dg δ) (z x c * (D x d) F)) s = co (z x c * (D x d) ((dg δ) F)) s -/ by_cases h : s x = c.succ <;> simp [h]
  have q (a b c d F : _) : z (tip 0) a * z (tip 1) b * D (tip 0) c (D (tip 1) d F) = z (tip 0) a * D (tip 0) c (z (tip 1) b * D (tip 1) d F) := by
    simp [D_z_mul, tip_ne.symm, mul_assoc]
  let F i := slice (tip 0) (tip 1) (ty f i) (sizeAt f a i)
  have (δ : ℕ → Finset Pt → Prop) (s : ∀ i, cull (δ (i + 1)) = small) : (termOf (tip 0) (tip 1) f fun i => cull (δ i) (F i)) = cull (δ 0) (termOf (tip 0) (tip 1) f F) := by
    unfold termOf term plugs; obtain rfl | ⟨rfl | rfl, h⟩ := h <;>
      simp [F, Ten.map_sum, prod_range_succ, piece_apply, sizeAt, slice.eq_1 _ _ 0, cull.eq_1 (δ 0), slice_bond, D_D_dot, small_eq, *, -ite_smul]
  have t : cull (¬InTab ·) (F 0) = 0 := by
    ext; /-> s✝ : Conf Pt  ⊢ co ((cull fun x => ¬InTab x) (F 0)) s✝ = co 0 s✝ -/ simp +contextual [F, cull, slice, co_T, show ty f 0 ≠ 0 by obtain rfl | ⟨rfl | rfl, -⟩ := h <;> simp]
  have z := (this (fun i C => if i = 0 then ¬InTab C else #C ≤ 4) fun _ => rfl).symm.trans (c := 0) (by simp [termOf, term, Ten.sum, plugs, prod_range_succ, t])
  --> z : (cull fun C => if 0 = 0 then ¬InTab C else #C ≤ 4) (termOf (tip 0) (tip 1) f F) = 0
  refine smul_eq_zero_of_right _ (.trans (b := uncovered _ _ f F) rfl (.trans ?_ z))
  --> ⊢ uncovered (tip 0) (tip 1) f F = (cull fun C => if 0 = 0 then ¬InTab C else #C ≤ 4) (termOf (tip 0) (tip 1) f F)
  simp only [uncovered, fun S => this (Keeps (tip 0) (tip 1) f · S) cull_succ]
  --> ⊢ termOf (tip 0) (tip 1) f F - ∑ x with InTab x, (comp x) ((cull (Keeps (tip 0) (tip 1) f 0 x)) (termOf (tip 0) (tip 1) f F)) = (cull fun C => if True then ¬InTab C else #C ≤ 4) (termOf (tip 0) (tip 1) f F)
  ext s; /-> s : Conf Pt  ⊢ co (termOf (tip 0) (tip 1) f F - …) s = co (… (termOf (tip 0) (tip 1) f F)) s -/ by_cases e : InTab (supp s) <;> simp [cull, Keeps, e, show f ≠ 15 by omega]

theorem rest_one {a} (h : a 0 = 0) : sym (rest (tip 0) (tip 1) 1 a) = (100 * (World.L ^ 2 * E)) • 1 := by
  have (F : _) : termOf (tip 0) (tip 1) 1 F = (11 / 16 : ℝ) • ∑ c, D (tip 0) c (D (tip 1) c (F 0)) * (F 1 * F 2 * F 3) :=
    .trans (by simp [termOf, mono, term, Ten.sum, plugs, prod_range_succ, piece_apply, typed, mul_assoc])
      (mono_eq 0 0 0 0 (fun _ c d => D (tip 0) c (D (tip 1) d (F 0)) * (F 1 * F 2 * F 3)) 0).2.1
  have n : ¬InTab ∅ := fun h => by simpa [IsSize] using h.isSize
  rw [rest, uncovered, sum_eq_zero fun S m => ?_]
  --> ⊢ sym (mult 1 (sizeAt 1 a) • ((termOf (tip 0) (tip 1) 1 fun i => slice (tip 0) (tip 1) (ty 1 i) (sizeAt 1 a i)) - 0)) = (100 * (↑World.L ^ 2 * E)) • 1
  · simp [this, sizeAt, h, slice_bond, D_D_dot, slice.eq_1 _ _ 0, mult, sym_apply, E, -nsmul_eq_mul, -nsmul_one]; /-> ⊢ 4 • (11 / 16) • 3 • t2 2571 • 8 • (World.L * World.L) • 1 = (100 * (↑World.L ^ 2 * (66 / 100 * t2 2571))) • 1 -/ module
  --> S : Finset Pt;  m : S ∈ {S | InTab S}
  --> ⊢ (comp S) (termOf (tip 0) (tip 1) 1 fun i => (cull (Keeps (tip 0) (tip 1) 1 i S)) (slice (tip 0) (tip 1) (ty 1 i) (sizeAt 1 a i))) = 0
  · simp [this, sizeAt, h, slice_bond, D_D_dot, slice.eq_1 _ _ 0, cull, dg_on (on_dot _ _), dg_on on_one, comp_on on_one, show ∅ ≠ S by rintro rfl; simp [n] at m, -ite_smul, -nsmul_eq_mul]

theorem uncovered_left (h : ∀ i < 4, i ≠ 0 → F i = 1) : uncovered x y 15 F = (25 / 16 : ℝ) • occ {x} (F 0) := by
  simp [uncovered, termOf, term, vertex, ten_vertexId, pairTen_sum, np, along, plugs, prod_range_succ, piece_apply, cull, Keeps, h, vraw_lit, addTwo, occ_single, dg_eq_sum _ fun _ => 0]
  --> ⊢ ((1099956224 - 2 ^ 30) / 2 ^ 24) • ∑ x_1, z x x_1 * (D x x_1) (F 0) = (25 / 16) • ∑ c, z x c * (D x c) (F 0)
  norm_num

theorem ren_uncovered : ren (mov o v) (uncovered x y f F) = uncovered (mov o v x) (mov o v y) f fun i => ren (mov o v) (F i) := by
  classical
  have (e F : _) : ren e (termOf x y f F) = termOf (e x) (e y) f fun i => ren e (F i) := by
    simp only [termOf, map_term, Function.comp_def, ren_z]; congr 1; funext i c d; /-> i : ℕ;  c d : Fin 3  ⊢ (ren e) ((piece x y (ty f i)) (F i) c d) = (piece (e x) (e y) (ty f i)) ((ren e) (F i)) c d -/ simp only [piece_apply, quad, apply_ite (ren e), ren_D]
  simp only [uncovered, map_sub, map_sum, ren_comp, this]
  exact congrArg _ (sum_equiv (mov o v).finsetCongr (by simp [map_eq_image, inTab_image]) (by simp [map_eq_image, cull, dg_ren, Keeps, ← apply_ite (mov o v), image_inj (mov o v).injective, card_image_of_injective _ (mov o v).injective]))

theorem Kind.Ok.unc {κ : Kind} (k : κ.Ok) (b : κ.bag = 5) (B C D : Kind) : unc f κ.total B.light C.light D.light = unc f κ.slice B.light C.light D.light := by
  have h := flipBy_tip (.inl rfl) 1
  --> h : (flipBy 1 1) (tip 0) = tip (1 / 2) ∧ (flipBy 1 1) (tip 1) = tip (1 - 1 / 2)
  have r (κ : Kind) : ren (flipBy 1 1) κ.light = κ.light := by
    rw [light, map_sub, Kind.slice, flipBy, ren_slice, ← flipBy]; /-> ⊢ Term.slice ((flipBy 1 1) (tip 0)) ((flipBy 1 1) (tip 1)) κ.ty κ.k - (ren (flipBy 1 1)) (if κ.bag = 1 ∧ κ.ty = 3 then hi • dot (tip (κ.ty / 2)) (tip 0) else 0) = Term.slice (tip 0) (tip 1) κ.ty κ.k - if κ.bag = 1 ∧ κ.ty = 3 then hi • dot (tip (κ.ty / 2)) (tip 0) else 0 -/ split <;> simp [ren_dot, *]
  have a (A A' : _) := (sum_unc (f := f) (range 2) (quad A A' 0 0) B.light C.light D.light).1
  --> a : ∀ (A A' : Alg Pt), ∑ e ∈ range 2, Term.unc f (quad A A' 0 0 e) B.light C.light D.light = Term.unc f (∑ e ∈ range 2, quad A A' 0 0 e) B.light C.light D.light
  simp only [sum_range_succ, sum_range_zero, zero_add, quad_eq] at a
  --> a : ∀ (A A' : Alg Pt), Term.unc f A B.light C.light D.light + Term.unc f A' B.light C.light D.light = Term.unc f (A + A') B.light C.light D.light
  have := a κ.total (ren (flipBy 1 1) κ.total)
  --> this : Term.unc f κ.total B.light C.light D.light + Term.unc f ((ren (flipBy 1 1)) κ.total) B.light C.light D.light = Term.unc f (κ.total + (ren (flipBy 1 1)) κ.total) B.light C.light D.light
  rw [k.mirror b, ← a, show Term.unc f (ren _ κ.total) _ _ _ = Term.unc f κ.total B.light C.light D.light from ?_] at this
  --> this : … + Term.unc f κ.total B.light C.light D.light = Term.unc f κ.slice B.light C.light D.light + Term.unc f κ.slice B.light C.light D.light
  · linear_combination (norm := module) (2 : ℝ)⁻¹ • this
  --> this : … = Term.unc f κ.slice B.light C.light D.light + Term.unc f κ.slice B.light C.light D.light
  --> ⊢ Term.unc f ((ren (flipBy 1 1)) κ.total) B.light C.light D.light = Term.unc f κ.total B.light C.light D.light
  refine .trans ?_ (show sym (ren (flipBy 1 1) _) = _ from sym_ren ..)
  --> ⊢ … = sym ((ren (flipBy 1 1)) (uncovered (tip 0) (tip 1) f (quad κ.total B.light C.light D.light)))
  rw [flipBy, ren_uncovered, ← flipBy]; /-> ⊢ … = sym (uncovered ((flipBy 1 1) (tip 0)) ((flipBy 1 1) (tip 1)) f fun i => (ren (flipBy 1 1)) (quad κ.total B.light C.light D.light i)) -/ simp [h, unc_eq, r]

theorem Class.Ok.sum (k : c.Ok) : let U f B := unc f (c.kind 0).total (Kind.light B) (c.kind 2).light (c.kind 3).light
    sym (∑ e ∈ c.terms, c.mass e • if (c.at e).live then (c.at e).poly else 0) = c.weight • (U c.v (c.kind 1) + if c.f = 5 ∧ c.k 1 = 2 then U 6 ⟨1, 1, 2⟩ else 0) := by
  by_cases w : c.weight = 0; /-> w : c.weight = 0 -/ simp [mass, w]
  --> w : ¬c.weight = 0
  dsimp only; trans c.weight • ∑ e ∈ c.terms, sym (uncovered (tip 0) (tip 1) (c.at e).vertex fun i => (c.kind i).item (Term.weight (e i)) (itemCode (c.kind i).bag (e i)))
  --> ⊢ … = c.weight • ∑ e ∈ c.terms, sym (uncovered (tip 0) (tip 1) (c.at e).vertex fun i => (c.kind i).item (Term.weight (e i)) (itemCode (c.kind i).bag (e i)))
  · simp only [← Nat.cast_smul_eq_nsmul ℝ, map_sum, smul_sum, ← map_smul, Kind.item, uncovered_smul]
    --> ⊢ ∑ x ∈ c.terms, sym (c.mass x • if (c.at x).live = true then (c.at x).poly else 0) = ∑ x ∈ c.terms, sym (↑c.weight • (∏ i ∈ range 4, ↑(Term.weight (x i)) / 2 ^ (c.kind i).bits * (-1) ^ (c.kind i).sign (itemCode (c.kind i).bag (x i))) • uncovered (tip 0) (tip 1) (c.at x).vertex fun i => (c.kind i).unit (itemCode (c.kind i).bag (x i)))
    refine sum_congr rfl fun e m => congrArg _ ?_
    --> e : ℕ → ℕ;  m : e ∈ c.terms
    --> ⊢ (c.mass e • if (c.at e).live = true then (c.at e).poly else 0) = ↑c.weight • (∏ i ∈ range 4, ↑(Term.weight (e i)) / 2 ^ (c.kind i).bits * (-1) ^ (c.kind i).sign (itemCode (c.kind i).bag (e i))) • uncovered (tip 0) (tip 1) (c.at e).vertex fun i => (c.kind i).unit (itemCode (c.kind i).bag (e i))
    rw [(k.good (mem_grid.1 m).2).live w, smul_smul, smul_smul, prod_mul_distrib, prod_pow_eq_pow_sum, ← mul_assoc]
    --> ⊢ ((c.mass e * (-1) ^ (c.at e).sign) • uncovered (tip 0) (tip 1) (c.at e).vertex fun i => ((c.at e).kind i).unit ((c.at e).e i)) = ((↑c.weight * ∏ x ∈ range 4, ↑(Term.weight (e x)) / 2 ^ (c.kind x).bits) * (-1) ^ ∑ i ∈ range 4, …) • …
    exact congrArg₂ _ (by simp [mass, Kind.wt, Tuple.sign, at_e, sum_range_succ]) (uncovered_congr (by simp +contextual [at_e]))
  --> ⊢ c.weight • ∑ e ∈ c.terms, sym (uncovered (tip 0) (tip 1) (c.at e).vertex fun i => (c.kind i).item (Term.weight (e i)) (itemCode (c.kind i).bag (e i))) = c.weight • (unc c.v (c.kind 0).total (c.kind 1).light (c.kind 2).light (c.kind 3).light + if c.f = 5 ∧ c.k 1 = 2 then unc 6 (c.kind 0).total { bag := 1, ty := 1, k := 2 }.light (c.kind 2).light (c.kind 3).light else 0)
  have t (i) (l : i < 4) (n : i ≠ 0) (b : (c.kind i).bag ≠ 2) := (k.kind l).total (by
    --> i : ℕ;  l : i < 4;  n : i ≠ 0;  b : (c.kind i).bag ≠ 2  ⊢ (c.kind i).bag < 2 ∨ (c.kind i).bag = 4
    have := (by decide +kernel : ∀ i < 4, i ≠ 0 → Term.ty 15 i = 0) i l n; simp only [c.kind_eq l, bagOf] at b ⊢; grind only)
  --> t : ∀ i < 4, i ≠ 0 → (c.kind i).bag ≠ 2 → (c.kind i).total = (c.kind i).light
  have b (i) (l : i < 4) : (c.kind i).bag = 2 ↔ i = 1 ∧ c.f = 5 ∧ c.k 1 = 2 := by
    by_cases f : c.f = 5; swap; simp only [c.kind_eq l, bagOf]; /-> f : ¬c.f = 5  ⊢ (if Term.ty c.f i = 0 then 0 else if c.f = 15 then 3 else if i = 0 then 5 else if 2 < c.k i then 4 else if c.f = 5 then 2 else 1) = 2 ↔ i = 1 ∧ c.f = 5 ∧ c.k 1 = 2 -/ grind only
    --> f : c.f = 5
    interval_cases i <;> simp [c.kind_eq, bagOf, c.k_eq, sizeAt, f]
  simp only [terms, sum_grid, unc_eq, quad_eq, Tuple.vertex, Class.at, Class.of]; rw [sum_comm]
  simp (disch := simp [b]) only [sum_unc, ← Kind.total.eq_1, t 2, t 3, show c.bag 1 = (c.kind 1).bag from rfl, b, true_and]
  --> ⊢ c.weight • ∑ x ∈ (c.kind 1).items, unc (c.v + if c.f = 5 ∧ c.k 1 = 2 then itemCode (c.kind 1).bag x / 128 + 1 else 0) (c.kind 0).total ((c.kind 1).item (Term.weight x) (itemCode (c.kind 1).bag x)) (c.kind 2).light (c.kind 3).light = …
  split_ifs with h; swap; /-> h : ¬(c.f = 5 ∧ c.k 1 = 2)  ⊢ c.weight • ∑ x ∈ (c.kind 1).items, unc (c.v + 0) (c.kind 0).total … (c.kind 2).light (c.kind 3).light = c.weight • (… + 0) -/ simp only [add_zero, sum_unc, ← t 1 (by decide) (by decide) (by simp only [b 1 (by decide), h, Ne, and_false, not_false_iff]), Kind.total]
  --> h : c.f = 5 ∧ c.k 1 = 2
  --> ⊢ c.weight • ∑ x ∈ (c.kind 1).items, unc (c.v + (itemCode (c.kind 1).bag x / 128 + 1)) (c.kind 0).total … (c.kind 2).light (c.kind 3).light = c.weight • (… + …)
  have o : Kind.Ok ⟨2, 2, 2⟩ ∧ Kind.Ok ⟨1, 2, 2⟩ ∧ Kind.Ok ⟨1, 1, 2⟩ := by unfold Kind.Ok; decide
  have e : c.kind 1 = ⟨2, 2, 2⟩ ∧ (c.kind 2).light = 1 ∧ (c.kind 3).light = 1 ∧ c.v = 16 ∧ Kind.light ⟨2, 2, 2⟩ = Kind.light ⟨1, 2, 2⟩ := by
    simp [c.kind_eq, h, bagOf, Kind.light, Kind.slice, slice, Class.v]
  simp only [e, ← o.2.1.total (by decide), ← o.2.2.total (by decide)]; generalize (c.kind 0).total = A
  --> A : Alg Pt
  --> ⊢ c.weight • ∑ x ∈ { bag := 2, ty := 2, k := 2 }.items, unc (16 + (itemCode 2 x / 128 + 1)) A ({ bag := 2, ty := 2, k := 2 }.item (Term.weight x) (itemCode 2 x)) 1 1 = c.weight • (unc 16 A { bag := 1, ty := 2, k := 2 }.total 1 1 + unc 6 A { bag := 1, ty := 1, k := 2 }.total 1 1)
  simp only [Kind.total, ← (sum_unc ..).2.1]
  --> ⊢ … = c.weight • (∑ e ∈ { bag := 1, ty := 2, k := 2 }.items, unc 16 A ({ bag := 1, ty := 2, k := 2 }.item (Term.weight e) (itemCode 1 e)) 1 1 + ∑ e ∈ { bag := 1, ty := 1, k := 2 }.items, unc 6 A ({ bag := 1, ty := 1, k := 2 }.item (Term.weight e) (itemCode 1 e)) 1 1)
  rw [sum_pair o.1 (by decide) (fun e => 16 + (e / 128 + 1)) (by simp), sum_pair o.2.1 (by decide) (fun _ => 16) (by simp), sum_pair o.2.2 (by decide) (fun _ => 6) (by simp)]
  simp only [← sum_add_distrib, ← add_smul]; refine congrArg _ (sum_congr rfl fun p l => sum_congr rfl fun s r => congrArg (· • _) ?_)
  --> p : ℕ;  l : p ∈ range 3;  s : ℕ;  r : s ∈ range 1024
  --> ⊢ fibre (2 % 2 * 2) (fun i => (-1) ^ { bag := 2, ty := 2, k := 2 }.sign (128 * i) * vcoef (16 + (128 * i / 128 + 1)) p) s = fibre (1 % 2 * 2) (fun i => (-1) ^ { bag := 1, ty := 2, k := 2 }.sign (128 * i) * vcoef 16 p) s + fibre (1 % 2 * 1) (fun i => (-1) ^ { bag := 1, ty := 1, k := 2 }.sign (128 * i) * vcoef 6 p) s
  simpa [Kind.sign, plain, fibre, sum_mul, mul_assoc, add_comm 16] using (checks.2.2.2.1 s (mem_range.1 r) p (mem_range.1 l)).1

theorem sym_R₀ : (100 : ℝ) • sym R₀ = sym (∑ f ∈ range 15, ∑ a ∈ sizes f, rest (tip 0) (tip 1) f a) -
    (100 * (World.L ^ 2 * E)) • 1 + (100 : ℝ) • sym (∑ s ∈ range nShapes, leftover s) := by
  rw [R₀, map_smul, smul_inv_smul₀ (by simp), map_sum]
  --> ⊢ ∑ x ∈ range classes.len, sym (have c := { c := x }; ∑ e ∈ c.terms, c.mass e • if (c.at e).live = true then (c.at e).poly else 0) = …
  let U f a b := (4 * ahead (2 * a + 2) (2 * b + 2)) • unc f (slice (tip 0) (tip 1) 1 (2 * a + 2)) (slice (tip 0) (tip 1) (ty f 1) (2 * b + 2)) 1 1
  refine (sum_congr rfl fun c m => ?_).trans ((classes.sum fun f a =>
    let H := U 16 (a 0) (a 1) - U 5 (a 0) (a 1); let K := if a 1 = 0 then U 6 (a 0) 0 else 0
    if f = 15 then (100 : ℝ) • sym (∑ s ∈ range nShapes with legs s = 2 * a 0 + 2, leftover s)
    else sym (rest (tip 0) (tip 1) f a) - ((if f = 1 ∧ a 0 = 0 then (100 * (World.L ^ 2 * E)) • 1 else 0) +
      ((if f = 12 ∧ a 2 = 0 then H else 0) + (if f = 6 then K else 0) - if f = 5 then H + K else 0))).trans ?_)
  --> c : ℕ;  m : c ∈ range classes.len  ⊢ (long)
  · obtain ⟨c, rfl⟩ : ∃ d : Class, d.c = c := ⟨⟨c⟩, rfl⟩
    have k : c.Ok := mem_range.1 m
    have l := k.f_lt; have r := k.kind four_pos
    --> l : c.f < 16;  r : (c.kind 0).Ok  ⊢ (long)
    have : mult c.f c.k = mult c.f (sizeAt c.f (classes.digit c.c)) := by simp only [mult, all_four.1 @c.k_eq]
    rw [← show c.f = classes.owner c.c from c.column_eq _, k.sum]
    simp only [Class.weight, Class.v, c.column_eq, this, all_four.1 @c.kind_eq, all_four.1 @c.k_eq] at r ⊢
    --> r : { bag := bagOf c.f 0 (sizeAt c.f (classes.digit c.c) 0), ty := ty c.f 0, k := sizeAt c.f (classes.digit c.c) 0 }.Ok
    --> ⊢ (long)
    generalize c.f = f, classes.digit c.c = a at l r; clear k m this
    --> f : ℕ;  a : ℕ → ℕ;  l : f < 16
    --> r : { bag := bagOf f 0 (sizeAt f a 0), ty := ty f 0, k := sizeAt f a 0 }.Ok  ⊢ (long)
    by_cases n : f = 15
    --> n : f = 15  ⊢ (long)
    · simp [n, unc, uncovered_left, all_four, Kind.light, Kind.slice, slice, bagOf, sizeAt, mult, Kind.left_total (k := 2 * a 0 + 2) (by subst n; exact r), Ico_first, leftover, -nsmul_eq_mul]; /-> ⊢ 8 • (25 / 16) • 8 • ∑ x ∈ range nShapes with legs x = 2 * a 0 + 2, (↑(stab x))⁻¹ • sym ((leftTen x).place fun i => wrap (pos x i)) = 100 • ∑ x ∈ range nShapes with legs x = 2 * a 0 + 2, (↑(stab x))⁻¹ • sym ((leftTen x).place fun i => wrap (pos x i)) -/ module
    --> n : ¬f = 15  ⊢ (long)
    by_cases d : f = 2 ∨ (f = 7 ∨ f = 9) ∧ a 1 = 0
    --> d : f = 2 ∨ (f = 7 ∨ f = 9) ∧ a 1 = 0  ⊢ (long)
    · rw [rest_zero d]; obtain rfl | ⟨rfl | rfl, d⟩ := d <;> simp [sizeAt, *]
    --> d : ¬(f = 2 ∨ (f = 7 ∨ f = 9) ∧ a 1 = 0)  ⊢ (long)
    by_cases b : f = 1 ∧ a 0 = 0; /-> b : f = 1 ∧ a 0 = 0  ⊢ (long) -/ simp [b, rest_one, sizeAt]
    --> b : ¬(f = 1 ∧ a 0 = 0)  ⊢ (long)
    simp only [if_neg n, if_neg b, rest, map_nsmul, unc_eq, U]
    by_cases z : f = 0; /-> z : f = 0  ⊢ (long) -/ simp [z, bagOf, sizeAt, Kind.Ok.total (κ := ⟨0, 0, 0⟩) (.inl (by simp)), Kind.light, Kind.slice]
    --> z : ¬f = 0  ⊢ (long)
    simp only [↓r.unc ((by decide +kernel : ∀ f < 16, f ≠ 0 → f ≠ 15 → bagOf f 0 0 = 5) f l z n), Kind.light, Kind.slice]; clear r
    interval_cases f <;> simp at n z d b <;> simp [bagOf, sizeAt, slice.eq_1 _ _ 0, d, b, -nsmul_eq_mul] <;> split <;> simp [mult, sizeAt, unc_twelve, *, -nsmul_eq_mul] <;> module
  clear_value U
  have (f : ℕ) : (grid fun i => range (classes.radix f i)) = sizes f := grid_congr fun _ l => congrArg _ (rows_eq l)
  rw [show classes.n = 15 + 1 from rfl, sum_range_succ]
  simp +contextual only [this, if_true, fun f (l : f ∈ range 15) => (mem_range.1 l).ne, if_false, sum_sub_distrib, ← map_sum, ← smul_sum]
  congr 2
  --> ⊢ ∑ x ∈ range 15, ∑ x_1 ∈ sizes x, ((if x = 1 ∧ x_1 0 = 0 then (100 * (↑World.L ^ 2 * E)) • 1 else 0) + (((if x = 12 ∧ x_1 2 = 0 then U 16 (x_1 0) (x_1 1) - U 5 (x_1 0) (x_1 1) else 0) + if x = 6 then if x_1 1 = 0 then U 6 (x_1 0) 0 else 0 else 0) - if x = 5 then U 16 (x_1 0) (x_1 1) - U 5 (x_1 0) (x_1 1) + if x_1 1 = 0 then U 6 (x_1 0) 0 else 0 else 0)) = (100 * (↑World.L ^ 2 * E)) • 1
  · simp [ite_and, sum_add_distrib, sizes, sum_grid, radix]
  --> ⊢ sym (∑ x ∈ sizes 15, ∑ s ∈ range nShapes with legs s = 2 * x 0 + 2, leftover s) = …
  · simp [sizes, sum_grid, radix, sum_filter, sum_comm (s := range 5), -map_sum]
    --> ⊢ sym (∑ y ∈ range nShapes, ∑ x ∈ range 5, if legs y = 2 * x + 2 then leftover y else 0) = …
    refine congrArg _ (sum_congr rfl fun s _ => ?_)
    --> s : ℕ;  x✝ : s ∈ range nShapes
    --> ⊢ (∑ x ∈ range 5, if legs s = 2 * x + 2 then leftover s else 0) = leftover s
    obtain e | e | e | e | e := isSize_legs s <;> simp [e, sum_range_succ]

theorem residual {ψ} (h : IsExp T ψ) : Htor World.L *ᵥ co ψ = (World.L ^ 2 * E) • co ψ + co (sym (R₀ + err) * ψ) := by
  classical
  have n (b : Pt × Fin 2) := ne_add_dir (by have := World.big; omega) b.1 b.2
  --> n : ∀ (b : Pt × Fin 2), b.1 ≠ b.1 + dir b.2
  rw [Htor, h.Hd n, ← map_smul, ← map_add, ← smul_one_mul _ ψ, ← add_mul, eTot]
  --> ⊢ co (((dg fun x => ↑(#x)) T + ∑ b, eLoc T b.1 (b.1 + dir b.2)) * ψ) = co (((↑World.L ^ 2 * E) • 1 + sym (R₀ + err)) * ψ)
  refine congrArg (co <| · * ψ) ?_
  --> ⊢ (dg fun x => ↑(#x)) T + ∑ b, eLoc T b.1 (b.1 + dir b.2) = (↑World.L ^ 2 * E) • 1 + sym (R₀ + err)
  let G x y := ∑ f ∈ range 15, ∑ a ∈ sizes f, rest x y f a
  have g : sym (G (tip 0) (tip 1)) = _ := .trans (by simp only [sym_apply, G, map_sum (ren _), rest, map_nsmul, ren_uncovered, ren_slice]) (sum_bonds G).2
  --> g : sym (G (tip 0) (tip 1)) = 2 • ∑ b, (G b.1 (b.1 + dir b.2) + G (b.1 + dir b.2) b.1)
  have a := congr(∑ b, $(bond_eq (n b))); have b := Res.covered_eq; have c := sym_R₀
  --> a : ∑ b, ((fun x y => ∑ f ∈ range 15, ∑ a ∈ sizes f, rest x y f a + 50 • ∑ S with InTab S, Res.cover S x y) b.1 (b.1 + dir b.2) + (fun x y => ∑ f ∈ range 15, ∑ a ∈ sizes f, rest x y f a + 50 • ∑ S with InTab S, Res.cover S x y) (b.1 + dir b.2) b.1) = ∑ b, 50 • eLoc T b.1 (b.1 + dir b.2)
  --> b : (dg fun x => ↑(#x)) T + Res.covered = sym (∑ s ∈ range nShapes, (↑(stab s))⁻¹ • (((leftTen s).place fun i => wrap (pos s i)) + (Res.errTen s).place fun i => wrap (pos s i)))
  --> c : 100 • sym R₀ = sym (∑ f ∈ range 15, ∑ a ∈ sizes f, rest (tip 0) (tip 1) f a) - (100 * (↑World.L ^ 2 * E)) • 1 + 100 • sym (∑ s ∈ range nShapes, leftover s)
  rw [Res.covered, (sum_bonds _).1.symm.trans (sum_congr rfl fun _ _ => sum_comm) |>.trans sum_comm |>.symm] at b
  --> b : (dg fun x => ↑(#x)) T + ∑ b, (∑ y with InTab y, Res.cover y b.1 (b.1 + dir b.2) + ∑ y with InTab y, Res.cover y (b.1 + dir b.2) b.1) = …
  rw [g] at c
  --> c : 100 • sym R₀ = 2 • ∑ b, (G b.1 (b.1 + dir b.2) + G (b.1 + dir b.2) b.1) - (100 * (↑World.L ^ 2 * E)) • 1 + …
  simp only [smul_add, sum_add_distrib, map_add, ← smul_sum, G, leftover, err] at a b c ⊢
  --> a : ∑ x, ∑ f ∈ range 15, ∑ a ∈ sizes f, rest x.1 (x.1 + dir x.2) f a + 50 • ∑ x, ∑ S with InTab S, Res.cover S x.1 (x.1 + dir x.2) + (∑ x, ∑ f ∈ range 15, ∑ a ∈ sizes f, rest (x.1 + dir x.2) x.1 f a + 50 • ∑ x, ∑ S with InTab S, Res.cover S (x.1 + dir x.2) x.1) = 50 • ∑ x, eLoc T x.1 (x.1 + dir x.2)
  --> b : (dg fun x => ↑(#x)) T + (∑ x, ∑ y with InTab y, Res.cover y x.1 (x.1 + dir x.2) + ∑ x, ∑ y with InTab y, Res.cover y (x.1 + dir x.2) x.1) = sym (∑ x ∈ range nShapes, (↑(stab x))⁻¹ • (leftTen x).place fun i => wrap (pos x i)) + sym (∑ x ∈ range nShapes, (↑(stab x))⁻¹ • (Res.errTen x).place fun i => wrap (pos x i))
  --> c : 100 • sym R₀ = 2 • ∑ x, ∑ f ∈ range 15, ∑ a ∈ sizes f, rest x.1 (x.1 + dir x.2) f a + 2 • ∑ x, ∑ f ∈ range 15, ∑ a ∈ sizes f, rest (x.1 + dir x.2) x.1 f a - (100 * (↑World.L ^ 2 * E)) • 1 + 100 • sym (∑ s ∈ range nShapes, (↑(stab s))⁻¹ • (leftTen s).place fun i => wrap (pos s i))
  --> ⊢ … = (↑World.L ^ 2 * E) • 1 + (sym R₀ + sym (∑ s ∈ range nShapes, (↑(stab s))⁻¹ • (Res.errTen s).place fun i => wrap (pos s i)))
  linear_combination (norm := module) b - (50 : ℝ)⁻¹ • a - (100 : ℝ)⁻¹ • c

theorem err_le (ℓ : Alg Pt →ₗ[ℝ] ℝ) {β} (p : ∀ k, 0 ≤ β k) (h : ∀ (u : Ten) K, u.Fits K → ℓ (u.poly K) ≤ β K.card * ‖u.poly K‖) : ℓ err ≤ errMass β := by
  simp only [errMass, Ex.sumU_eq, ← sum_Ico_eq_sum_range, Ico_first, Nat.cast_sum, mul_sum, sum_div]
  --> ⊢ ℓ err ≤ ∑ k ∈ range 11, ∑ i ∈ range nShapes with legs i = k, β k * ↑(Res.enrm i) / 2 ^ 70
  rw [err, map_sum, ← sum_fiberwise_of_maps_to fun s _ => mem_range_succ_iff.2 (legs_le s)]
  --> ⊢ ∑ j ∈ range (Nat.succ 10), ∑ i ∈ range nShapes with legs i = j, ℓ ((↑(stab i))⁻¹ • (Res.errTen i).place fun i_1 => wrap (pos i i_1)) ≤ …
  gcongr with k _ s m
  --> k : ℕ;  a✝ : k ∈ range (Nat.succ 10);  s : ℕ;  m : s ∈ {i ∈ range nShapes | legs i = k}
  --> ⊢ ℓ ((↑(stab s))⁻¹ • (Res.errTen s).place fun i => wrap (pos s i)) ≤ β k * ↑(Res.enrm s) / 2 ^ 70
  obtain ⟨l, rfl⟩ := mem_filter.1 m
  --> l : s ∈ range nShapes;  a✝ : legs s ∈ range (Nat.succ 10)
  --> m : s ∈ {i ∈ range nShapes | legs i = legs s}
  --> ⊢ ℓ ((↑(stab s))⁻¹ • (Res.errTen s).place fun i => wrap (pos s i)) ≤ β (legs s) * ↑(Res.enrm s) / 2 ^ 70
  have := p (legs s); have n := Ten.norm_place_le (by positivity) (Res.normSq_errTen (mem_range.1 l)) fun i => wrap (pos s i)
  --> this : 0 ≤ β (legs s);  n : ‖(Res.errTen s).place fun i => wrap (pos s i)‖ ≤ ↑(Res.enrm s) / 2 ^ 70
  grw [map_smul, Ten.place, h (Res.errTen s) _ (Ten.Local.fits _ (local_pairTen _ _)), card_legsAt, ← Ten.place, show (Res.errTen s).n = legs s from rfl, n, mul_div_assoc]
  --> ⊢ (↑(stab s))⁻¹ • (β (legs s) * (↑(Res.enrm s) / 2 ^ 70)) ≤ β (legs s) * (↑(Res.enrm s) / 2 ^ 70)
  exact mul_le_of_le_one_left (by positivity) (Nat.cast_inv_le_one _)

attribute [irreducible] err errMass

end
end MC.Term
end

section -- Term.Main
/-! The residual, and its sampler. -/

namespace MC.Term
open Dimer Dimer.CC Finset
noncomputable section

variable [World] [Fact Tab.Checks] [Fact Res.Checks] [Fact Term.Checks] {Q : Scheme} (ℓ : Alg Pt →ₗ[ℝ] ℝ)

theorem Scheme.rep_draw {i d j t} (e : Q.draw i d j = t) (n : t.w ≠ 0) (l : t.live) : t.w ≤ Q.cap t.state.nk t.state.nu ∧ t.state.Fits ∧
    ∃ u K, t.state.Rep ⟨u, K, 0, ∅⟩ ∧ u.poly K = t.poly :=
  (Q.good_draw e n l).imp (by rw [Tuple.state, Tuple.stateAt]; exact id) (·.rep (by simp [Tuple.live] at l; /-> ⊢ t.apart (Tuple.whole 0 t.toTuple) (Tuple.whole 1 t.toTuple) = true -/ exact l.1))

theorem Scheme.Checks.sum_draw (h : Q.Checks) {n} (l : Q.trials ≤ n) :
    ∑ i ∈ range n, (Q.draw i).E (fun t => if t.live then t.w * ℓ t.poly else 0) = 100 * 2 ^ Q.shift * ℓ R₀ := by
  simpa [R₀, apply_ite ℓ, mul_assoc, mul_left_comm (100 : ℝ) (_ ^ _)] using h.sum (F := fun t => if t.live then ℓ t.poly else 0) l fun _ n => if_neg n

end
end MC.Term
end

section -- Walk.Cells
/-! One uniform number, or cell, decides the channel, the item and the rounding of the weight. -/

namespace MC.Walk
open Ex Finset Rnd Prob
noncomputable section

variable {α M : Type} [AddCommMonoid M] {b i k m n q r w Ω : ℕ} {x y : ℝ} {F : ℕ → Rnd ℕ}

theorem sum_cut (h : m ≤ n) (f : ℕ → M) : ∑ u ∈ range n, (if u < m then f u else 0) = ∑ u ∈ range m, f u := by
  simp only [← mem_range, sum_ite_mem, range_inter_range, min_eq_right h]

theorem sum_join (m n) (f : ℕ → M) : ∑ v ∈ range m, ∑ r ∈ range n, f (n * v + r) = ∑ u ∈ range (m * n), f u := (Tab.sum_range_mul ..).symm

theorem sum_digits (m n) (f : ℕ → ℕ → M) : ∑ u ∈ range (m * n), f (u / n) (u % n) = ∑ v ∈ range m, ∑ r ∈ range n, f v r := by
  simp +contextual only [← sum_join, fun r (h : r ∈ range n) => Tab.div_mod (mem_range.1 h)]

theorem sum_regroup (p : 0 < k) (m n) (f : ℕ → M) :
    ∑ v ∈ range m, ∑ r ∈ range n, (if (n * v + r) / k < m * n / k then f ((n * v + r) / k) else 0) = k • ∑ r ∈ range (m * n / k), f r := by
  simp only [Nat.div_lt_iff_lt_mul p]
  --> ⊢ (∑ x ∈ range m, ∑ x_1 ∈ range n, if n * x + x_1 < m * n / k * k then f ((n * x + x_1) / k) else 0) = k • ∑ r ∈ range (m * n / k), f r
  rw [sum_join _ _ fun u => if u < _ then f (u / k) else 0, sum_cut (Nat.div_mul_le_self ..), sum_digits _ _ fun v _ => f v]
  --> ⊢ ∑ v ∈ range (m * n / k), ∑ r ∈ range k, f v = k • ∑ r ∈ range (m * n / k), f r
  simp [smul_sum]

def _root_.MC.Urn.mass (U : Urn) : ℕ := sealed (U.cum U.n)

theorem sum_urn (U : Urn) [NeZero U.cell] (f : ℕ → M) : ∑ u ∈ range U.mass, f (U.draw u) = ∑ j ∈ range U.n, U.w j • f j := by
  simpa [Urn.mass] using U.sum_draw le_rfl 0 f

theorem mass_eq (U : Urn) : U.mass = ∑ j ∈ range U.n, U.w j := (sealed_eq _).trans (U.cum_eq _)

/-- From `64 * u + 63`, finds the piece `i` in which `u` lies, and the position `v` in it, as `64 * v + i`. -/
def seek (t i len : ℕ) : ℕ := if t % 64 = 63 then if t / 64 < len then t - 63 + i else t - 64 * len else t

theorem sum_seek (h : n < 64) {len t : ℕ → ℕ} (ht : ∀ u, t u = foldU n (fun i t => seek t i (len i)) (64 * u + 63)) (m) (f : ℕ → ℕ → M) :
    ∑ u ∈ range (∑ i ∈ range n, len i + m), f (t u % 64) (t u / 64) =
      ∑ i ∈ range n, ∑ v ∈ range (len i), f i v + ∑ v ∈ range m, f 63 v := by
  have e := Tab.div_mod (show 63 < 64 by decide)
  --> e : ∀ (b : ℕ), (64 * b + 63) / 64 = b ∧ (64 * b + 63) % 64 = 63
  suffices ∀ g : ℕ → M, ∑ u ∈ range (∑ i ∈ range n, len i + m), g (foldU n (fun i t => seek t i (len i)) (64 * u + 63)) =
      ∑ i ∈ range n, ∑ v ∈ range (len i), g (64 * v + i) + ∑ v ∈ range m, g (64 * v + 63) by
    --> this : ∀ (g : ℕ → M), ∑ u ∈ range (∑ i ∈ range n, len i + m), g (foldU n (fun i t => seek t i (len i)) (64 * u + 63)) = ∑ i ∈ range n, ∑ v ∈ range (len i), g (64 * v + i) + ∑ v ∈ range m, g (64 * v + 63)
    simpa +contextual only [ht, e, fun i l => Tab.div_mod (a := i) ((mem_range.1 l).trans h)] using this fun t => f (t % 64) (t / 64)
  clear ht
  induction n generalizing m with
  --> h : 0 < 64
  --> ⊢ ∀ (g : ℕ → M), ∑ u ∈ range (∑ i ∈ range 0, len i + m), g (foldU 0 (fun i t => seek t i (len i)) (64 * u + 63)) = ∑ i ∈ range 0, ∑ v ∈ range (len i), g (64 * v + i) + ∑ v ∈ range m, g (64 * v + 63)
  | zero => simp [foldU]
  | succ n ih =>
    --> ih : n < 64 → ∀ (m : ℕ) (g : ℕ → M), ∑ u ∈ range (∑ i ∈ range n, len i + m), g (foldU n (fun i t => seek t i (len i)) (64 * u + 63)) = ∑ i ∈ range n, ∑ v ∈ range (len i), g (64 * v + i) + ∑ v ∈ range m, g (64 * v + 63)
    --> h : n + 1 < 64
    --> ⊢ ∀ (g : ℕ → M), ∑ u ∈ range (∑ i ∈ range (n + 1), len i + m), g (foldU (n + 1) (fun i t => seek t i (len i)) (64 * u + 63)) = ∑ i ∈ range (n + 1), ∑ v ∈ range (len i), g (64 * v + i) + ∑ v ∈ range m, g (64 * v + 63)
    intro g
    --> g : ℕ → M
    rw [sum_range_succ, sum_range_succ, add_assoc, add_assoc]
    --> ⊢ ∑ u ∈ range (∑ x ∈ range n, len x + (len n + m)), … = ∑ x ∈ range n, ∑ v ∈ range (len x), g (64 * v + x) + (∑ v ∈ range (len n), g (64 * v + n) + ∑ v ∈ range m, g (64 * v + 63))
    refine (ih h.le _ (g <| seek · n (len n))).trans ?_
    --> ⊢ ∑ i ∈ range n, ∑ v ∈ range (len i), g (seek (64 * v + i) n (len n)) + ∑ v ∈ range (len n + m), g (seek (64 * v + 63) n (len n)) = …
    rw [sum_range_add]
    --> ⊢ … + (∑ x ∈ range (len n), g (seek (64 * x + 63) n (len n)) + ∑ x ∈ range m, g (seek (64 * (len n + x) + 63) n (len n))) = …
    congr! 4 with i l <;> rw [mem_range] at *
    --> i : ℕ;  l : i < n;  a✝ : x✝ < len i  ⊢ seek (64 * x✝ + i) n (len n) = 64 * x✝ + i
    · exact if_neg (by omega)
    --> a✝ : x✝ < len n  ⊢ seek (64 * x✝ + 63) n (len n) = 64 * x✝ + n
    all_goals simp only [seek, e]; simp [*, mul_add, add_assoc]

@[code] def foldWord (f : ℕ → ℕ → ℕ → ℕ) (g : ℕ → ℕ → ℕ) (a s i m w : ℕ) : ℕ :=
  foldU 4 (fun l s => f s (i + l) (lane 1 m l * g a (lane 16 w l))) s

/-- Folds `f state i` over the values `g a (v.get i)`, which are replaced by 0 outside the mask `m`. -/
@[code] def foldMask (f : ℕ → ℕ → ℕ → ℕ) (g : ℕ → ℕ → ℕ) (a s m : ℕ) (v : Vec 16 k) : ℕ :=
  foldUpTo k ((v.len + 3) / 4) (fun s j => foldWord f g a s (4 * j) (m / 2 ^ (4 * j)) (v.word j)) s

def sumMask (g : ℕ → ℕ → ℕ) (a m : ℕ) (v : Vec 16 k) : ℕ := foldMask (fun s _ x => x + s) g a 0 m v

section
variable {v : Vec 16 k} (l : v.len ≤ 4 * k) (h : bits m ⊆ range v.len)
include l h

theorem foldMask_eq : ∃ n ≤ 4 * k, range n ∩ bits m = bits m ∧
    ∀ f g a s, foldMask f g a s m v = foldU n (fun i s => f s i (if i ∈ bits m then g a (v.get i) else 0)) s := by
  refine ⟨4 * min ((v.len + 3) / 4) k, by simp, inter_eq_right.2 (h.trans (range_mono (by omega))), fun f g a s => ?_⟩
  --> f : ℕ → ℕ → ℕ → ℕ;  g : ℕ → ℕ → ℕ;  a s : ℕ
  --> ⊢ foldMask f g a s m v = foldU (4 * min ((v.len + 3) / 4) k) … s
  have (j l x : ℕ) : lane 1 (m / 2 ^ j) l * x = if j + l ∈ bits m then x else 0 := by
    rw [lane, one_mul, pow_one, ← Nat.toNat_testBit, Nat.testBit_div_two_pow, add_comm]; /-> ⊢ (m.testBit (j + l)).toNat * x = if j + l ∈ bits m then x else 0 -/ simp [mem_bits, Bool.toNat, Bool.cond_eq_ite]
  rw [foldMask, foldUpTo_eq]
  --> ⊢ List.foldl (fun s j => foldWord f g a s (4 * j) (m / 2 ^ (4 * j)) (v.word j)) s (List.range (min ((v.len + 3) / 4) k)) = …
  induction min _ k with
  --> ⊢ List.foldl … s (List.range 0) = foldU (4 * 0) … s
  | zero => rfl
  | succ j ih =>
    --> j : ℕ
    --> ih : List.foldl (fun s j => foldWord f g a s (4 * j) (m / 2 ^ (4 * j)) (v.word j)) s (List.range j) = foldU (4 * j) (fun i s => f s i (if i ∈ bits m then g a (v.get i) else 0)) s
    --> ⊢ List.foldl … s (List.range (j + 1)) = foldU (4 * (j + 1)) … s
    rw [List.range_succ, List.foldl_concat, ih]
    --> ⊢ foldWord f g a (foldU (4 * j) … s) (4 * j) (m / 2 ^ (4 * j)) (v.word j) = foldU (4 * (j + 1)) (fun i s => f s i (if i ∈ bits m then g a (v.get i) else 0)) s
    simp +decide only [foldWord, this, foldU, ← Vec.get_add]; /-> ⊢ f (f (f (f … (4 * j + 0) (if 4 * j + 0 ∈ bits m then g a (v.get (lanes 16 * j + 0)) else 0)) (4 * j + 1) (if 4 * j + 1 ∈ bits m then g a (v.get (lanes 16 * j + 1)) else 0)) (4 * j + 2) (if 4 * j + 2 ∈ bits m then g a (v.get (lanes 16 * j + 2)) else 0)) (4 * j + 3) (if 4 * j + 3 ∈ bits m then g a (v.get (lanes 16 * j + 3)) else 0) = … -/ rfl

theorem sumMask_eq (g a) : sumMask g a m v = ∑ i ∈ bits m, g a (v.get i) := by
  obtain ⟨n, -, e, h⟩ := foldMask_eq l h
  --> n : ℕ;  e : range n ∩ bits m = bits m
  --> h : ∀ (f : ℕ → ℕ → ℕ → ℕ) (g : ℕ → ℕ → ℕ) (a s : ℕ), foldMask f g a s m v = foldU n (fun i s => f s i (if i ∈ bits m then g a (v.get i) else 0)) s
  rw [sumMask, h, ← sumU, sumU_eq, sum_ite_mem, e]

theorem sum_seekMask (hk : k < 16) (g a) (f : ℕ → ℕ → M) :
    ∑ u ∈ range (∑ i ∈ bits m, g a (v.get i)), (let t := foldMask seek g a (64 * u + 63) m v; f (t % 64) (t / 64)) =
      ∑ i ∈ bits m, ∑ u ∈ range (g a (v.get i)), f i u := by
  obtain ⟨n, l, e, h⟩ := foldMask_eq l h
  --> n : ℕ;  l : n ≤ 4 * k;  e : range n ∩ bits m = bits m
  --> h : ∀ (f : ℕ → ℕ → ℕ → ℕ) (g : ℕ → ℕ → ℕ) (a s : ℕ), foldMask f g a s m v = foldU n (fun i s => f s i (if i ∈ bits m then g a (v.get i) else 0)) s
  simpa [e, apply_ite range, sum_ite_index] using sum_seek (n := n) (by omega) (fun _ => h seek g a _) 0 f

end

def maxBelow (n : ℕ) (f : ℕ → ℕ) : ℕ := tabledRec (n + 1) (fun T i => if i = 0 then 0 else max (T (i - 1)) (f (i - 1))) n

theorem le_maxBelow {f} (h : i < n) (l : m ≤ f i) : m ≤ maxBelow n f := by
  rw [maxBelow, tabledRec_eq]
  --> ⊢ m ≤ fixT (fun T i => if i = 0 then 0 else max (T (i - 1)) (f (i - 1))) n
  induction h <;> rw [fixT] <;> simp [*]

theorem mul_le_of_le (h : n * x ≤ b) (l : m ≤ n) : m * x ≤ b := by
  obtain p | p := le_total x 0
  --> p : x ≤ 0
  exacts [by grw [p]; simp, by grw [l, h]]

attribute [irreducible] foldMask maxBelow

end
end MC.Walk
end

section -- Walk.Loop
/-! Loops over masks, and decoding a uniform number. -/

namespace MC.Walk
open Ex Finset
noncomputable section

variable {α M : Type} [AddCommMonoid M] {i k m n x y : ℕ}

@[code] def same (x : ℕ) : ℕ := x

@[code] def third (j x d : ℕ) : ℕ := same (if j < 3 then x else d)

/-- A conditional that is passed on selects an address, without a branch. -/
@[code] def second (j x c d : ℕ) : ℕ := third j (if j / 2 % 2 = 0 then x else c) d

@[code] def quickGet (v : Words 4) (i : ℕ) : ℕ := inlined <|
  getLane 16 (second (i / 4) (if i / 4 % 2 = 0 then v.get 0 else v.get 1) (v.get 2) (v.get 3)) i

@[code] def quickIdx (v : Words 16) (y : ℕ) : ℕ := inlined (firstU 16 16 (v.get · == y))

/-- The difference of two sites, for indexing tables. -/
def delta (x y : ℕ) : ℕ := y + (131200 - x % 131072)

def relOf (d : ℕ) : ℕ := (d % 256 + (128 * MM - 118)) % MM + 256 * ((d / 256 + (128 * MM - 502)) % MM)

/-- Finds the piece `l < N` in which `u` lies, and the position `v` in it, as `64 * v + (i + l)`.  What is beyond them is piece 63. -/
def search (N i : ℕ) (len : ℕ → ℕ) (u : ℕ) : ℕ :=
  chainU (α := ℕ → ℕ) (fun l rest u => let n := len l; if u < n then 64 * u + (i + l) else rest () (u - n)) (fun _ u => 64 * u + 63) N 0 u

def masked (g : α → ℕ → ℕ) (a : α) (m w l : ℕ) : ℕ := lane 1 m l * g a (lane 16 w l)

@[code] def sumWord (g : α → ℕ → ℕ) (a : α) (m w : ℕ) : ℕ := inlined <| sumU 4 (masked g a m w)

/-- The sum of `g a (v.get i)` over the mask `m`. -/
def sumOver (g : α → ℕ → ℕ) (a : α) (m : ℕ) (v : Vec 16 k) : ℕ :=
  chainU (fun j rest => if m < 2 ^ (4 * j) then 0 else sumWord g a (m / 2 ^ (4 * j)) (v.word j) + rest ()) (fun _ => 0) k 0

/-- Goes on with the search, unless `t` is its result. -/
@[code] def seekWord (g : α → ℕ → ℕ) (a : α) (i m w t : ℕ) : ℕ := inlined <| if t % 64 = 63 then search 4 i (masked g a m w) (t / 64) else t

def seekOver (g : α → ℕ → ℕ) (a : α) (m : ℕ) (v : Vec 16 k) (u : ℕ) : ℕ :=
  foldU k (fun j => seekWord g a (4 * j) (m / 2 ^ (4 * j)) (v.word j)) (64 * u + 63)

/-- Entry `8192 * r + 512 * n + S` is the most that the products of `r` out of `n` weights can add up to, if the weights add up to `S`. -/
def waysTab : ℕ → ℕ := tabledRec 81920 fun T i => let n := i / 512 % 16; let κ := i % 512 / n
  if i < 8192 then 1 else if n = 0 then 0 else T (i - (κ + 512)) + κ * T (i - (κ + 8704))

theorem quickGet_eq (v : Vec 16 k) (l : i < 16) : quickGet (.ofFn 4 v.word) i = v.get i := by
  rw [quickGet, inlined_eq]
  --> ⊢ getLane 16 (second (i / 4) (if i / 4 % 2 = 0 then (Words.ofFn 4 v.word).get 0 else (Words.ofFn 4 v.word).get 1) ((Words.ofFn 4 v.word).get 2) ((Words.ofFn 4 v.word).get 3)) i = v.get i
  refine congrArg (lane 16 · _) (show _ = v.word (i / 4) from ?_)
  --> ⊢ second (i / 4) … ((Words.ofFn 4 v.word).get 2) ((Words.ofFn 4 v.word).get 3) = v.word (i / 4)
  have : i / 4 < 4 := by omega
  interval_cases i / 4 <;> rfl

@[code] theorem wordsGet_code (v : Words (2 * 2)) : wordsGet 16 v i = if i < 16 then quickGet v i else 0 := by
  split; /-> h✝ : i < 16  ⊢ wordsGet 16 v i = quickGet v i -/ exact (quickGet_eq ⟨0, v⟩ ‹_›).symm.trans (congrArg (quickGet · i) (Words.ext fun _ l => if_pos l))
  --> h✝ : ¬i < 16  ⊢ wordsGet 16 v i = 0
  rw [wordsGet, Words.get, v.zero (i / lanes 16) (show _ ≤ i / 4 by omega)]; /-> ⊢ getLane 16 0 i = 0 -/ simp [getLane, lane]

theorem quickIdx_eq (v : Vec 16 k) (l : v.len ≤ 16) (h : v.len ≤ 4 * k) : min (quickIdx (.ofFn 16 v.get) y) v.len = v.idxOf y := by
  rw [Vec.idxOf, Vec.findIdx_eq h, quickIdx, inlined_eq, firstU_eq, min_comm, ← List.findIdx_take, List.take_range, min_self, min_eq_left l,
    List.map_congr_left (g := (Words.ofFn 16 v.get).get) fun i m => (if_pos ((List.mem_range.1 m).trans_le l)).symm, List.findIdx_map]; /-> ⊢ List.findIdx (fun x => (Words.ofFn 16 v.get).get x == y) (List.range v.len) = List.findIdx ((fun y_1 => y_1 == y) ∘ (Words.ofFn 16 v.get).get) (List.range v.len) -/ rfl

theorem relOf_delta (hx : Valid x) (hy : Valid y) : relOf (delta x y) = rel x y := by
  have m : 4 ≤ MM ∧ MM ≤ 128 := by have := MM_cases; omega
  have e {a} (h : a < MM) (b c) (_ : 118 ≤ c ∧ c ≤ 502) : (b + (c + 10 - a) + (128 * MM - c)) % MM = (b + (MM + 10) - a) % MM :=
    (congrArg (· % MM) (by omega)).trans (Nat.add_mul_mod_self_right _ 127 _)
  rw [rel, ← e hx.1 _ 118 (by decide), ← e hx.2 _ 502 (by decide), relOf, delta, Nat.mod_eq_of_lt (b := 131072) (hx.lt.trans (by decide))]
  --> ⊢ ((y + (131200 - x)) % 256 + (128 * MM - 118)) % MM + 256 * (((y + (131200 - x)) / 256 + (128 * MM - 502)) % MM) = (y % 256 + (118 + 10 - x % 256) + (128 * MM - 118)) % MM + 256 * ((y / 256 + (502 + 10 - x / 256) + (128 * MM - 502)) % MM)
  generalize h : y + _ = d
  --> d : ℕ;  h : y + (131200 - x) = d
  --> ⊢ (d % 256 + (128 * MM - 118)) % MM + 256 * ((d / 256 + (128 * MM - 502)) % MM) = …
  have := (Nat.div_mod_unique (a := d) (c := y % 256 + (128 - x % 256)) (d := y / 256 + (512 - x / 256)) (b := 256) (by decide)).2 (by
    --> ⊢ y % 256 + (128 - x % 256) + 256 * (y / 256 + (512 - x / 256)) = d ∧ y % 256 + (128 - x % 256) < 256
    have ⟨⟨_, _⟩, _⟩ := And.intro hx hy.1; /-> left✝ : x % 256 < MM;  right✝¹ : x / 256 < MM;  right✝ : y % 256 < MM -/ omega)
  --> this : d / 256 = y / 256 + (512 - x / 256) ∧ d % 256 = y % 256 + (128 - x % 256)
  rw [this.1, this.2]

theorem foldU_seek (h : i + n < 64) (len : ℕ → ℕ) (t) : foldU n (fun l t => seek t (i + l) (len l)) t = if t % 64 = 63 then search n i len (t / 64) else t := by
  trans (List.range' 0 n).foldl (fun t l => seek t (i + l) (len l)) t
  --> ⊢ … = List.foldl (fun t l => seek t (i + l) (len l)) t (List.range' 0 n)
  · clear h; induction n <;> simp [foldU, List.range'_concat, *]
  --> ⊢ List.foldl (fun t l => seek t (i + l) (len l)) t (List.range' 0 n) = …
  rw [search]; rw [← n.zero_add] at h; generalize 0 = k at h
  --> k : ℕ;  h : i + (k + n) < 64
  --> ⊢ List.foldl (fun t l => seek t (i + l) (len l)) t (List.range' k n) = if t % 64 = 63 then chainU (fun l rest u => have n := len l; if u < n then 64 * u + (i + l) else rest () (u - n)) (fun x u => 64 * u + 63) n k (t / 64) else t
  induction n generalizing k t with
  --> h : i + (k + 0) < 64
  --> ⊢ List.foldl (fun t l => seek t (i + l) (len l)) t (List.range' k 0) = if t % 64 = 63 then chainU … (fun x u => 64 * u + 63) 0 k (t / 64) else t
  | zero => simp only [chainU, List.range', List.foldl]; /-> ⊢ t = if t % 64 = 63 then 64 * (t / 64) + 63 else t -/ split <;> omega
  | succ n ih =>
    --> ih : ∀ (t k : ℕ), i + (k + n) < 64 → List.foldl (fun t l => seek t (i + l) (len l)) t (List.range' k n) = if t % 64 = 63 then chainU (fun l rest u => have n := len l; if u < n then 64 * u + (i + l) else rest () (u - n)) (fun x u => 64 * u + 63) n k (t / 64) else t
    --> h : i + (k + (n + 1)) < 64
    --> ⊢ List.foldl (fun t l => seek t (i + l) (len l)) t (List.range' k (n + 1)) = if t % 64 = 63 then chainU … (fun x u => 64 * u + 63) (n + 1) k (t / 64) else t
    rw [List.range', List.foldl, ih _ _ (by omega), chainU, seek]
    dsimp only; split_ifs <;> first | omega | exact congrArg _ (by omega)

theorem sum_found (h : n < 64) {len t : ℕ → ℕ} (ht : ∀ u, t u = foldU n (fun i t => seek t i (len i)) (64 * u + 63)) (l : ∑ i ∈ range n, len i ≤ m)
    (f : ℕ → ℕ → M) (z : ∀ v, f 63 v = 0) : ∑ u ∈ range m, f (t u % 64) (t u / 64) = ∑ i ∈ range n, ∑ v ∈ range (len i), f i v := by
  obtain ⟨m, rfl⟩ := Nat.le.dest l
  --> l : ∑ i ∈ range n, len i ≤ ∑ i ∈ range n, len i + m
  --> ⊢ ∑ u ∈ range (∑ i ∈ range n, len i + m), f (t u % 64) (t u / 64) = ∑ i ∈ range n, ∑ v ∈ range (len i), f i v
  simp [sum_seek h ht, z]

theorem search_eq (h : n < 64) (len u) : search n 0 len u = foldU n (fun i t => seek t i (len i)) (64 * u + 63) := by
  simpa only [Tab.div_mod (show 63 < 64 by decide), zero_add, if_true] using (foldU_seek (i := 0) (n := n) (by omega) len (64 * u + 63)).symm

theorem lane_bits : lane 1 m i = if i ∈ bits m then 1 else 0 := by
  rw [lane, one_mul, pow_one, ← Nat.toNat_testBit]; /-> ⊢ (m.testBit i).toNat = if i ∈ bits m then 1 else 0 -/ simp [mem_bits, Bool.toNat, Bool.cond_eq_ite]

variable (g : α → ℕ → ℕ) (a : α) (v : Vec 16 k)

theorem masked_eq (j) (l : i < 4) : masked g a (m / 2 ^ (4 * j)) (v.word j) i = if 4 * j + i ∈ bits m then g a (v.get (4 * j + i)) else 0 := by
  have := @lane_div 1 (4 * j) i m
  --> this : lane 1 (m / 2 ^ (1 * (4 * j))) i = lane 1 m (i + 4 * j)
  rw [one_mul, add_comm] at this
  --> this : lane 1 (m / 2 ^ (4 * j)) i = lane 1 m (4 * j + i)
  rw [masked, this, lane_bits, ← Vec.get_add l, boole_mul]; /-> ⊢ (if 4 * j + i ∈ bits m then g a (v.get (lanes 16 * j + i)) else 0) = … -/ rfl

variable (h : bits m ⊆ range (4 * k))
include h

theorem sumOver_eq : sumOver g a m v = ∑ i ∈ bits m, g a (v.get i) := by
  rw [← inter_eq_right.2 h, ← sum_ite_mem, sumOver]
  --> ⊢ chainU (fun j rest => if m < 2 ^ (4 * j) then 0 else sumWord g a (m / 2 ^ (4 * j)) (v.word j) + rest ()) (fun x => 0) k 0 = ∑ i ∈ range (4 * k), if i ∈ bits m then g a (v.get i) else 0
  set f := fun j (rest : Unit → ℕ) => if m < 2 ^ (4 * j) then 0 else sumWord g a (m / 2 ^ (4 * j)) (v.word j) + rest () with e
  --> ⊢ chainU f (fun x => 0) k 0 = ∑ i ∈ range (4 * k), if i ∈ bits m then g a (v.get i) else 0
  suffices ∀ N j, chainU f (fun _ => 0) N j = ∑ i ∈ range (4 * N), if 4 * j + i ∈ bits m then g a (v.get (4 * j + i)) else 0 by simp only [this, mul_zero, zero_add]
  --> ⊢ ∀ (N j : ℕ), chainU f (fun x => 0) N j = ∑ i ∈ range (4 * N), if 4 * j + i ∈ bits m then g a (v.get (4 * j + i)) else 0
  intro N j
  --> N j : ℕ
  induction N generalizing j with
  --> ⊢ chainU f (fun x => 0) 0 j = ∑ i ∈ range (4 * 0), if 4 * j + i ∈ bits m then g a (v.get (4 * j + i)) else 0
  | zero => rfl
  | succ N ih =>
    --> ih : ∀ (j : ℕ), chainU f (fun x => 0) N j = ∑ i ∈ range (4 * N), if 4 * j + i ∈ bits m then g a (v.get (4 * j + i)) else 0
    --> ⊢ chainU f (fun x => 0) (N + 1) j = ∑ i ∈ range (4 * (N + 1)), …
    change ite _ 0 (_ + chainU f _ N _) = _; split
    --> h✝ : m < 2 ^ (4 * j)
    --> ⊢ 0 = ∑ i ∈ range (4 * (N + 1)), if 4 * j + i ∈ bits m then g a (v.get (4 * j + i)) else 0
    · exact (sum_eq_zero fun i _ => if_neg fun e => absurd ‹_› (not_lt.2 (by grw [← Nat.ge_two_pow_of_testBit (mem_bits.1 e) |>.le, ← le_self_add]; decide))).symm
    --> h✝ : ¬m < 2 ^ (4 * j)
    --> ⊢ sumWord g a (m / 2 ^ (4 * j)) (v.word j) + chainU f (fun x => 0) N (j + 1) = …
    · rw [ih, sumWord, inlined_eq, sumU_eq, sum_congr rfl fun i l => masked_eq g a v j (mem_range.1 l), mul_add_one 4 N, add_comm _ 4, sum_range_add]
      --> ⊢ ((∑ i ∈ range 4, …) + ∑ i ∈ range (4 * N), if 4 * (j + 1) + i ∈ bits m then g a (v.get (4 * (j + 1) + i)) else 0) = (∑ x ∈ range 4, if 4 * j + x ∈ bits m then g a (v.get (4 * j + x)) else 0) + ∑ x ∈ range (4 * N), if 4 * j + (4 + x) ∈ bits m then g a (v.get (4 * j + (4 + x))) else 0
      simp only [mul_add_one, add_assoc]

theorem sum_seekOver (hk : k < 16) (l : ∑ i ∈ bits m, g a (v.get i) ≤ n) (f : ℕ → ℕ → M) (z : ∀ v, f 63 v = 0) :
    ∑ u ∈ range n, f (seekOver g a m v u % 64) (seekOver g a m v u / 64) = ∑ i ∈ bits m, ∑ u ∈ range (g a (v.get i)), f i u := by
  rw [← inter_eq_right] at h
  --> h : range (4 * k) ∩ bits m = bits m
  refine (sum_found (n := 4 * k) (len := fun i => if i ∈ bits m then g a (v.get i) else 0) (by omega) (fun u => ?_) (by simpa [h]) f z).trans
    (by simp [h, apply_ite range, sum_ite_index])
  --> u : ℕ
  --> ⊢ seekOver g a m v u = foldU (4 * k) (fun i t => seek t i (if i ∈ bits m then g a (v.get i) else 0)) (64 * u + 63)
  refine foldU_induct k (fun j t => t = foldU (4 * j) _ _) rfl fun j l t e => ?_
  --> j : ℕ;  l : j < k;  t : ℕ
  --> e : t = foldU (4 * j) (fun i t => seek t i (if i ∈ bits m then g a (v.get i) else 0)) (64 * u + 63)
  --> ⊢ seekWord g a (4 * j) (m / 2 ^ (4 * j)) (v.word j) t = foldU (4 * (j + 1)) … (64 * u + 63)
  rw [seekWord, inlined_eq, ← foldU_seek (by omega), e]
  --> ⊢ foldU 4 (fun l t => seek t (4 * j + l) (masked g a (m / 2 ^ (4 * j)) (v.word j) l)) (foldU (4 * j) … (64 * u + 63)) = foldU (4 * (j + 1)) (fun i t => seek t i (if i ∈ bits m then g a (v.get i) else 0)) (64 * u + 63)
  simp +decide only [foldU, masked_eq]; /-> ⊢ seek (seek (seek (seek … (4 * j + 0) (if 4 * j + 0 ∈ bits m then g a (v.get (4 * j + 0)) else 0)) (4 * j + 1) (if 4 * j + 1 ∈ bits m then g a (v.get (4 * j + 1)) else 0)) (4 * j + 2) (if 4 * j + 2 ∈ bits m then g a (v.get (4 * j + 2)) else 0)) (4 * j + 3) (if 4 * j + 3 ∈ bits m then g a (v.get (4 * j + 3)) else 0) = … -/ rfl

end
end MC.Walk
end

section -- Walk.Attach
/-! Attaching a cluster or a second diagram: first `scan` the new sites, then `absorb` them. -/

namespace MC
open Ex Finset Dimer Dimer.CC
open scoped RealInnerProductSpace
noncomputable section

variable {α : Type} {c c' K k nu : ℕ}

/-- The slots of up to `8 * K` sites, and the masks of those that are ket ends or unused. -/
structure Scan (K : ℕ) where
  slot : Vec 8 K
  (closed free : ℕ)

def Scan.Alive (z : Scan K) : Prop := z.closed + z.free = ones z.slot.len
deriving Decidable

/-- The number of legs that close. -/
def Scan.j (z : Scan K) : ℕ := popcount z.closed

namespace Slots
variable (s : Slots c) (y leg : α → ℕ → ℕ) (a : α)

def scan (K k : ℕ) : Scan K :=
  let p := Vec.nil.extend k (fun (v, a) l => Vec.idxOf v (y a l)) (s.codes, a)
  ⟨p, p.sum (fun m l i => if i ∈ bits m then pow2 l else 0) s.ket, p.sum (fun n l i => if i = n then pow2 l else 0) s.n⟩

def newCodes (e m : ℕ) : Vec 16 (2 * c) := s.codes.extend e (fun (m, a) i => y a (nth m i)) (m, a)

def newLegs (e m n : ℕ) : Vec 8 c := s.legVec.extend e (fun (n, m, a) i => n + leg a (nth m i)) (n, m, a)

variable {s} [World] {A B : Ends Pt} {H : Finset Pt}

theorem Holds.scan (h : s.Holds A B H) (hk : k ≤ 8 * K) :
    (∀ l < k, (s.scan y a K k).slot.get l = s.index (y a l)) ∧
    (∀ g (m : ℕ), (s.scan y a K k).slot.sum g m = ∑ l ∈ range k, g m l (s.index (y a l))) ∧
    bits (s.scan y a K k).closed = {l ∈ range k | s.index (y a l) ∈ bits s.ket} ∧
    bits (s.scan y a K k).free = {l ∈ range k | s.index (y a l) = s.n} := by
  have p (l) (hl : l < k) : (s.scan y a K k).slot.get l = s.index (y a l) :=
    ((Vec.extends_extend ..).2 l (by simpa) (hl.trans_le hk)).trans <| Nat.mod_eq_of_lt <|
      (s.index_spec (by have := h.le; omega) _).1.trans_lt (by have := h.le; /-> l : ℕ;  hl : l < k;  this : s.n ≤ 8 * min c 7  ⊢ s.n < 2 ^ 8 -/ omega)
  have q (g) (m : ℕ) : (s.scan y a K k).slot.sum g m = ∑ l ∈ range k, g m l (s.index (y a l)) :=
    Vec.sum_eq.trans (sum_congr (congrArg _ (show min (0 + k) (8 * K) = k by omega)) (by grind))
  refine ⟨p, q, ?_, ?_⟩ <;> exact (congrArg _ ((q ..).trans (by simp [mask, sum_filter]))).trans (bits_mask _)

theorem Holds.alive (h : s.Holds A B H) (hk : k ≤ 8 * K) (l : k < 64) :
    (s.scan y a K k).Alive ↔ ∀ l < k, s.index (y a l) ∈ bits s.ket ∨ s.index (y a l) = s.n := by
  obtain ⟨-, -, p, q⟩ := h.scan y a hk
  --> p : bits (s.scan y a K k).closed = {l ∈ range k | s.index (y a l) ∈ bits s.ket}
  --> q : bits (s.scan y a K k).free = {l ∈ range k | s.index (y a l) = s.n}
  rw [Scan.Alive, ← (Function.LeftInverse.injective mask_bits).eq_iff, bits_add (by have := h.lt; grind [disjoint_left]), p, q,
    show (s.scan y a K k).slot.len = k from k.zero_add, ones_eq l, bits_mask, ← filter_or]
  --> ⊢ {a_1 ∈ range k | s.index (y a a_1) ∈ bits s.ket ∨ s.index (y a a_1) = s.n} = range k ↔ …
  simp

end Slots

namespace St
variable (s : St c) (y leg : α → ℕ → ℕ) (a : α)

/-- `m` is the net with the new tensor, whose leg `leg a l` goes to the site `y a l`. -/
def absorb (z : Scan K) (m : Net c) (nu : ℕ) : St c :=
  let e := z.slot.len - z.j
  ⟨(s.drop (z.slot.sum (fun n _ i => if i = n then 0 else pow2 i) s.n)).grow true (s.newCodes y a e z.free) (s.newLegs leg a e z.free s.net.n),
    m.linkAll z.j (fun (w, p, n, m, a) i => (Vec.get w (Vec.get p (nth m i)), n + leg a (nth m i))) (s.legVec, z.slot, s.net.n, z.closed, a),
    s.nk - z.j, s.nb + e, nu⟩

def addHoles (z : Scan K) : St c :=
  let e := popcount z.free
  { s with toSlots := s.grow false (s.newCodes y a e z.free) ⟨s.n + e, s.wires⟩ }

/-- The site of leg `l`, if the root is at `x`. -/
def siteOf : Cluster × ℕ → ℕ → ℕ := fun (C, x) l => shift x (C.codeAt ORG l)

def probe (C : Cluster) (k x : ℕ) : Scan 2 := s.scan siteOf (C, x) 2 k

def gainUp (k j : ℕ) : ℕ := if j = 1 ∨ j + 1 = k then 37838 else 65536

/-- `k` is `legs C.s`, and `z` is `s.probe C k x`. -/
def attach (C : Cluster) (k x : ℕ) (z : Scan 2) : St c :=
  s.absorb siteOf (fun _ l => l) (C, x) z (s.net.push (shapeId k C.s)) (mulUp (gainUp k z.j) s.nu)

def nthSite : Slots c' × ℕ → ℕ → ℕ := fun (t, m) l => t.site (nth m l)

/-- Runs `R` on the inner product of two diagrams without bra ends. -/
def merge (t : St c') (R : St c → Run) : Run := fun b =>
  if t.Fits then
    let a := (t.toSlots, ones t.n - t.ket)
    let z := s.scan nthSite a c' (t.n - t.nk)
    let s := s.addHoles nthSite a z
    if s.Fits then
      let a := (t.toSlots, t.ket)
      let z' := s.scan nthSite a c' t.nk
      if z.closed = 0 ∧ z'.Alive then R (s.absorb nthSite (fun (t, m) l => t.leg (nth m l)) a z' (s.net.mul t.net) (mulUp t.nu s.nu)) b
      else pure b
    else pure 0
  else pure 0

theorem gain_le_gainUp (k j) : gain k j ≤ gainUp k j / 65536 := by
  unfold gain gainUp; split; /-> h✝ : j = 1 ∨ j + 1 = k  ⊢ (√3)⁻¹ ≤ ↑37838 / 65536 -/ exacts [sqrt_three_le.2, by simp]

namespace Rep
variable {s y leg a} [World] {D D' : Dia Pt} {E : Ends Pt} {t : Ten} {m : Net c} {μ g : ℝ} {C : Cluster} {x : ℕ}

section
variable (h : s.Rep D) (f : s.Fits) (hk : k ≤ 8 * K ∧ k < 64) (hy : ∀ l < k, Valid (y a l))
  (hE : E = (Multiset.range k).map fun l => (pt (y a l), leg a l)) (d : Distinct E)
include h f hk hy hE d

theorem scan : ((s.scan y a K k).Alive ↔ Disjoint (sites E) (D.holes ∪ sites D.bra)) ∧
    (s.scan y a K k).j = #(sites D.ket ∩ sites E) ∧ ((s.scan y a K k).closed = 0 ↔ Disjoint (sites E) (sites D.ket)) := by
  replace h := h.holds f
  --> h : s.Holds D.ket D.bra D.holes
  have p := (h.scan y a hk.1).2.2.1
  --> p : bits (s.scan y a K k).closed = {l ∈ range k | s.index (y a l) ∈ bits s.ket}
  have i (l) (hl) := h.index (hy l hl)
  --> i : ∀ l < k, (s.index (y a l) ∈ bits s.ket ↔ pt (y a l) ∈ sites D.ket) ∧ (s.index (y a l) = s.n ↔ pt (y a l) ∉ sites D.ket ∧ pt (y a l) ∉ D.holes ∪ sites D.bra)
  have e : sites E = (range k).image (pt <| y a ·) := by ext; /-> a✝ : Pt  ⊢ a✝ ∈ sites E ↔ a✝ ∈ image (fun x => pt (y a x)) (range k) -/ simp [hE, sites]
  rw [hE, ← range_val, Slots.distinct_map] at d
  --> d : ∀ i ∈ range k, ∀ j ∈ range k, (pt (y a i), leg a i).1 = (pt (y a j), leg a j).1 → i = j
  obtain ⟨⟨-, -, u, -⟩, v⟩ := h.clean 1
  --> v : Disjoint (sites { net := 1, ket := D.ket, bra := D.bra, holes := D.holes }.ket) (sites { net := 1, ket := D.ket, bra := D.bra, holes := D.holes }.bra)
  --> u : Disjoint { net := 1, ket := D.ket, bra := D.bra, holes := D.holes }.holes (sites { net := 1, ket := D.ket, bra := D.bra, holes := D.holes }.ket)
  rw [h.alive y a hk.1 hk.2, Scan.j, popcount_eq (by grind), ← (Function.LeftInverse.injective mask_bits).eq_iff (b := 0), p, e]
  --> ⊢ ((∀ l < k, s.index (y a l) ∈ bits s.ket ∨ s.index (y a l) = s.n) ↔ Disjoint (image (fun x => pt (y a x)) (range k)) (D.holes ∪ sites D.bra)) ∧ #({l ∈ range k | s.index (y a l) ∈ bits s.ket}) = #(sites D.ket ∩ image (fun x => pt (y a x)) (range k)) ∧ ({l ∈ range k | s.index (y a l) ∈ bits s.ket} = bits 0 ↔ Disjoint (image (fun x => pt (y a x)) (range k)) (sites D.ket))
  refine ⟨?_, (card_image_of_injOn (f := (pt <| y a ·)) (by intro; grind)).symm.trans (by congr; grind), ?_⟩ <;>
    simp [disjoint_left] at u v ⊢ <;> grind

theorem addHoles (e : Disjoint (sites E) (sites D.ket)) (b : D.bra = 0) :
    (s.addHoles y a (s.scan y a K k)).Rep { D with holes := sites E ∪ D.holes } := by
  refine ⟨h.ok.holes _, h.nk, h.nb, fun _ => h.net f, fun f' => ?_⟩
  --> f' : (s.addHoles y a (s.scan y a K k)).Fits
  --> ⊢ (s.addHoles y a (s.scan y a K k)).Holds ….ket { net := D.net, ket := D.ket, bra := D.bra, holes := sites E ∪ D.holes }.bra { net := D.net, ket := D.ket, bra := D.bra, holes := sites E ∪ D.holes }.holes
  replace h := h.holds f
  --> h : s.Holds D.ket D.bra D.holes
  have p := (h.scan y a hk.1).2.2.2
  --> p : bits (s.scan y a K k).free = {l ∈ range k | s.index (y a l) = s.n}
  generalize s.scan y a K k = z at *
  --> z : Scan K;  f' : (s.addHoles y a z).Fits;  p : bits z.free = {l ∈ range k | s.index (y a l) = s.n}
  --> ⊢ (s.addHoles y a z).Holds … … …
  have l : bits z.free ⊆ range 64 := by grind
  rw [hE, ← range_val, Slots.distinct_map] at d
  --> d : ∀ i ∈ range k, ∀ j ∈ range k, (pt (y a i), leg a i).1 = (pt (y a j), leg a j).1 → i = j
  refine (congrArg (Slots.Holds _ _ _) ?_).mp <| h.grow false (w := ⟨_, s.wires⟩) (a := (s.legVec.get <| s.n + ·)) (Vec.extends_extend ..)
    ⟨rfl, fun i _ _ => ?_⟩ f'.1 (fun i hi => ?_) rfl ?_ (Multiset.forall_mem_map_iff.2 fun _ _ => s.legVec.get_lt _)
  --> ⊢ (if false = true then D.holes else sites (Multiset.map (fun i => (pt (match (z.free, a) with | (m, a) => y a (nth m i)), s.legVec.get (s.n + i))) (Multiset.range (popcount z.free))) ∪ D.holes) = …
  · have (l) (hl) := h.index (hy l hl)
    --> this : ∀ l < k, (s.index (y a l) ∈ bits s.ket ↔ pt (y a l) ∈ sites D.ket) ∧ (s.index (y a l) = s.n ↔ pt (y a l) ∉ sites D.ket ∧ pt (y a l) ∉ D.holes ∪ sites D.bra)
    trans sites ((bits z.free).1.map fun l => (pt (y a l), 0)) ∪ D.holes
    --> ⊢ … = sites (Multiset.map (fun l => (pt (y a l), 0)) (bits z.free).val) ∪ D.holes
    · simp [sites, ← map_nth l]
    --> ⊢ sites (Multiset.map (fun l => (pt (y a l), 0)) (bits z.free).val) ∪ D.holes = …
    · ext; simp [hE, sites, p, b, Multiset.disjoint_left] at e this ⊢; /-> a✝ : Pt;  e : ∀ a_1 < k, ∀ (x : ℕ), (pt (y a a_1), x) ∉ D.ket;  this : ∀ l < k, (s.index (y a l) ∈ bits s.ket ↔ ∃ x, (pt (y a l), x) ∈ D.ket) ∧ (s.index (y a l) = s.n ↔ (∀ (x : ℕ), (pt (y a l), x) ∉ D.ket) ∧ pt (y a l) ∉ D.holes)  ⊢ (∃ a_1, (a_1 < k ∧ s.index (y a a_1) = s.n) ∧ pt (y a a_1) = a✝) ∨ a✝ ∈ D.holes ↔ (∃ a_1 < k, pt (y a a_1) = a✝) ∨ a✝ ∈ D.holes -/ grind
  --> i : ℕ;  x✝¹ : i < s.legVec.len + popcount z.free;  x✝ : i < lanes 8 * c
  --> ⊢ { len := s.legVec.len + popcount z.free, words := s.wires }.get i = if i < s.legVec.len then s.legVec.get i else (fun x => s.legVec.get (s.n + x)) (i - s.legVec.len) % 2 ^ 8
  · rw [Nat.mod_eq_of_lt (Vec.get_lt ..)]
    --> ⊢ … = if i < s.legVec.len then s.legVec.get i else s.legVec.get (s.n + (i - s.legVec.len))
    split; /-> h✝ : i < s.legVec.len  ⊢ { len := s.legVec.len + popcount z.free, words := s.wires }.get i = s.legVec.get i -/ exacts [rfl, congrArg s.leg (Nat.add_sub_of_le (not_lt.1 ‹_›)).symm]
  --> i : ℕ;  hi : i < popcount z.free
  --> ⊢ Valid (match (z.free, a) with | (m, a) => y a (nth m i)) ∧ s.index (match (z.free, a) with | (m, a) => y a (nth m i)) = s.n
  · have := nth_mem l (popcount_eq l ▸ hi); /-> this : nth z.free i ∈ bits z.free -/ grind
  --> ⊢ Distinct (Multiset.map (fun i => (pt (match (z.free, a) with | (m, a) => y a (nth m i)), s.legVec.get (s.n + i))) (Multiset.range (popcount z.free)))
  · simpa [Distinct, ← map_nth l] using (Slots.distinct_map (S := bits z.free) fun l => (pt (y a l), 0)).2 (by grind)

theorem absorb (al : (s.scan y a K k).Alive) (hm : m.Rep (D.net * t) ((D.ket + D.bra).map Prod.snd + (E.map Prod.snd).map (D.net.n + ·)))
    (ht : t.Fits E) (hμ : ‖t.poly E‖ ≤ μ) (hg : D.Gains (t.poly E) (sites E) g) (hν : g * μ * s.ν ≤ nu / 65536) :
    ∃ D', (D.attach t E).Meets D' ∧ D'.Clean ∧ (s.absorb y leg a (s.scan y a K k) m nu).Rep D' := by
  obtain ⟨p, q, -⟩ := h.scan f hk hy hE d
  --> p : (s.scan y a K k).Alive ↔ Disjoint (sites E) (D.holes ∪ sites D.bra)
  --> q : (s.scan y a K k).j = #(sites D.ket ∩ sites E)
  have hs := h.holds f
  --> hs : s.Holds D.ket D.bra D.holes
  obtain ⟨get, sum, hc, hf⟩ := hs.scan y a hk.1
  --> get : ∀ l < k, (s.scan y a K k).slot.get l = s.index (y a l)
  --> sum : ∀ (g : ℕ → ℕ → ℕ → ℕ) (m : ℕ), Vec.sum g m (s.scan y a K k).slot = ∑ l ∈ range k, g m l (s.index (y a l))
  --> hc : bits (s.scan y a K k).closed = {l ∈ range k | s.index (y a l) ∈ bits s.ket}
  --> hf : bits (s.scan y a K k).free = {l ∈ range k | s.index (y a l) = s.n}
  have all := (hs.alive y a hk.1 hk.2).1 al
  --> all : ∀ l < k, s.index (y a l) ∈ bits s.ket ∨ s.index (y a l) = s.n
  have len : (s.scan y a K k).slot.len = E.card := k.zero_add.trans (by simp [hE])
  generalize s.scan y a K k = z at *
  --> z : Scan K;  al : z.Alive;  p : z.Alive ↔ Disjoint (sites E) (D.holes ∪ sites D.bra)
  --> q : z.j = #(sites D.ket ∩ sites E);  get : ∀ l < k, z.slot.get l = s.index (y a l)
  --> sum : ∀ (g : ℕ → ℕ → ℕ → ℕ) (m : ℕ), Vec.sum g m z.slot = ∑ l ∈ range k, g m l (s.index (y a l))
  --> hc : bits z.closed = {l ∈ range k | s.index (y a l) ∈ bits s.ket}
  --> hf : bits z.free = {l ∈ range k | s.index (y a l) = s.n};  len : z.slot.len = Multiset.card E
  --> ⊢ ∃ D', (D.attach t E).Meets D' ∧ D'.Clean ∧ (s.absorb y leg a z m nu).Rep D'
  set s' := s.absorb y leg a z m nu
  --> ⊢ ∃ D', (D.attach t E).Meets D' ∧ D'.Clean ∧ s'.Rep D'
  suffices ∃ D', (D.attach t E).Meets D' ∧ D'.Clean ∧
      (s'.Fits → s'.net.Rep D'.net ((D'.ket + D'.bra).map Prod.snd) ∧ s'.Holds D'.ket D'.bra D'.holes) by
    --> this : ∃ D', (D.attach t E).Meets D' ∧ D'.Clean ∧ (s'.Fits → s'.net.Rep D'.net (Multiset.map Prod.snd (D'.ket + D'.bra)) ∧ s'.Holds D'.ket D'.bra D'.holes)
    obtain ⟨D', m, k, r⟩ := this
    --> hk : k✝ ≤ 8 * K ∧ k✝ < 64;  hy : ∀ l < k✝, Valid (y a l)
    --> hE : E = Multiset.map (fun l => (pt (y a l), leg a l)) (Multiset.range k✝);  hm : m✝.Rep (D.net * t) …
    --> all : ∀ l < k✝, s.index (y a l) ∈ bits s.ket ∨ s.index (y a l) = s.n
    --> get : ∀ l < k✝, z.slot.get l = s.index (y a l)
    --> sum : ∀ (g : ℕ → ℕ → ℕ → ℕ) (m : ℕ), Vec.sum g m z.slot = ∑ l ∈ range k✝, g m l (s.index (y a l))
    --> hc : bits z.closed = {l ∈ range k✝ | s.index (y a l) ∈ bits s.ket}
    --> hf : bits z.free = {l ∈ range k✝ | s.index (y a l) = s.n};  D' : Dia Pt;  m : (D.attach t E).Meets D'
    --> k : D'.Clean
    --> r : s'.Fits → s'.net.Rep D'.net (Multiset.map Prod.snd (D'.ket + D'.bra)) ∧ s'.Holds D'.ket D'.bra D'.holes
    have := m.card k h.ok.2; have := h.nk; have := h.nb
    --> this✝¹ : Multiset.card D'.ket + #(sites D.ket ∩ sites E) = Multiset.card D.ket ∧ Multiset.card D'.bra + #(sites D.ket ∩ sites E) = Multiset.card E + Multiset.card D.bra
    --> this✝ : s.nk = Multiset.card D.ket;  this : s.nb = Multiset.card D.bra
    have := (card_le_card (inter_subset_right (s₁ := sites D.ket))).trans_eq d.card
    --> this : #(sites D.ket ∩ sites E) ≤ Multiset.card E
    exact ⟨D', m, k, (h.ok.attach ht hμ hg m k).mono hν, show _ - _ = _ by omega, show _ + (_ - _) = _ by omega, (r · |>.1), (r · |>.2)⟩
  by_cases f' : s'.Fits
  swap
  --> f' : ¬s'.Fits
  · refine (Dia.Alive.exists_meets ?_).imp fun _ h => ⟨h.1, h.2, (f' · |>.elim)⟩
    --> ⊢ (D.attach t E).Alive
    obtain ⟨⟨a, b, c, e⟩, u, v⟩ := (h.clean f).1, disjoint_union_right.1 (p.1 al)
    --> s : St c✝;  m : Net c✝;  hy : ∀ l < k, Valid (y a✝ l)
    --> hE : E = Multiset.map (fun l => (pt (y a✝ l), leg a✝ l)) (Multiset.range k)
    --> all : ∀ l < k, s.index (y a✝ l) ∈ bits s.ket ∨ s.index (y a✝ l) = s.n
    --> get : ∀ l < k, z.slot.get l = s.index (y a✝ l)
    --> sum : ∀ (g : ℕ → ℕ → ℕ → ℕ) (m : ℕ), Vec.sum g m z.slot = ∑ l ∈ range k, g m l (s.index (y a✝ l))
    --> hc : bits z.closed = {l ∈ range k | s.index (y a✝ l) ∈ bits s.ket}
    --> hf : bits z.free = {l ∈ range k | s.index (y a✝ l) = s.n};  s' : St c✝;  a : Distinct D.ket
    --> b : Distinct D.bra;  c : Disjoint D.holes (sites D.ket);  e : Disjoint D.holes (sites D.bra)
    --> u : Disjoint (sites E) D.holes;  v : Disjoint (sites E) (sites D.bra)
    simp [Dia.Alive, Dia.attach, a, b, c, d, e, u.symm, v]
  --> f' : s'.Fits
  have ⟨lc, lf⟩ : bits z.closed ⊆ range 64 ∧ bits z.free ⊆ range 64 := by
    rw [hc, hf]; /-> ⊢ {l ∈ range k | s.index (y a l) ∈ bits s.ket} ⊆ range 64 ∧ {l ∈ range k | s.index (y a l) = s.n} ⊆ range 64 -/ constructor <;> exact (filter_subset ..).trans (range_mono hk.2.le)
  let F (m) : Ends Pt := (bits m).1.map fun l => (pt (y a l), s.net.n + leg a l)
  have e : shiftLegs D.net.n E = F z.closed + F z.free := by
    rw [← Multiset.map_add, ← disjUnion_val _ _ (hc ▸ hf ▸ disjoint_filter.2 fun _ _ l => (hs.mem l).1.ne), disjUnion_eq_union, hc, hf,
      ← filter_or, filter_true_of_mem (by simpa using all), hE, (h.net f).n]
    --> ⊢ shiftLegs D.net.n (Multiset.map (fun l => (pt (y a l), leg a l)) (Multiset.range k)) = Multiset.map (fun l => (pt (y a l), D.net.n + leg a l)) (range k).val
    exact Multiset.map_map ..
  have dF := (distinct_add ..).1 (e ▸ (distinct_shiftLegs ..).2 d)
  --> dF : Distinct (F z.closed) ∧ Distinct (F z.free) ∧ Disjoint (sites (F z.closed)) (sites (F z.free))
  simp only [Finset.ext_iff, mem_filter, mem_range] at hc hf
  --> hc : ∀ (a_1 : ℕ), a_1 ∈ bits z.closed ↔ a_1 < k ∧ s.index (y a a_1) ∈ bits s.ket
  --> hf : ∀ (a_1 : ℕ), a_1 ∈ bits z.free ↔ a_1 < k ∧ s.index (y a a_1) = s.n
  have mem (l) (m : l ∈ bits z.closed) := hs.mem ((hc l).1 m).2
  --> mem : ∀ l ∈ bits z.closed, s.index (y a l) < s.n ∧ s.slot (s.index (y a l)) ∈ D.ket
  have site : F z.closed = (bits z.closed).1.map fun l => (pt (s.site (s.index (y a l))), s.net.n + leg a l) :=
    Multiset.map_congr rfl fun l m => by rw [hs.site_index (mem l m).1]
  obtain ⟨A, hA⟩ : ∃ A, D.ket = (bits z.closed).1.map (s.slot <| s.index <| y a ·) + A :=
    exists_add_of_le ((Multiset.le_iff_subset (.of_map Prod.fst (by simpa [site, Distinct] using dF.1))).2
      (Multiset.forall_mem_map_iff.2 (mem · · |>.2)))
  obtain ⟨H, hH, me⟩ := (hA ▸ hs).meets (mem · · |>.1) (D.net * t) (F z.free + D.bra) (s.net.n + leg a ·)
  --> H : Finset Pt
  --> hH : (s.drop (Multiset.map (fun x => 2 ^ s.index (y a x)) (bits z.closed).val).sum).Holds A D.bra H
  --> me : { net := D.net * t, ket := Multiset.map (fun x => s.slot (s.index (y a x))) (bits z.closed).val + A, bra := Multiset.map (fun l => (pt (s.site (s.index (y a l))), s.net.n + leg a l)) (bits z.closed).val + (F z.free + D.bra), holes := D.holes }.Meets { net := (D.net * t).links (Multiset.map (fun l => (s.leg (s.index (y a l)), s.net.n + leg a l)) (bits z.closed).val), ket := A, bra := F z.free + D.bra, holes := H }
  rw [show (E.map Prod.snd).map (D.net.n + ·) = (shiftLegs D.net.n E).map Prod.snd by simp [shiftLegs], e, hA] at hm
  --> hm : m.Rep (D.net * t) (Multiset.map Prod.snd (Multiset.map (fun x => s.slot (s.index (y a x))) (bits z.closed).val + A + D.bra) + Multiset.map Prod.snd (F z.closed + F z.free))
  have hs' : s'.Holds A (F z.free + D.bra) H := by
    have n : z.slot.len - z.j = #(bits z.free) := by rw [len, ← card_shiftLegs, e, Scan.j, popcount_eq lc]; /-> ⊢ Multiset.card (F z.closed + F z.free) - #(bits z.closed) = #(bits z.free) -/ simp [F]
    rw [← sum_eq_multiset_sum, ← (sum (fun n _ i => if i = n then 0 else pow2 i) s.n).trans (sum_subset_zero_on_sdiff (s₁ := bits z.closed)
      (f := fun l => 2 ^ s.index (y a l)) (by grind) (by grind) fun l m => by simp [(mem l m).1.ne]).symm] at hH
    --> hH : (s.drop (Vec.sum (fun n x i => if i = n then 0 else pow2 i) s.n z.slot)).Holds A D.bra H
    refine hH.grow true (Vec.extends_extend ..) (w := s.newLegs leg a _ z.free s.net.n) (Vec.extends_extend ..) f'.1
      (fun i l => ((hf _).1 (nth_mem lf (n ▸ l))).imp_left (hy _)) (by simp [F, ← map_nth lf, n, popcount_eq lf]) dF.2.1
      fun x l => (hm.lt ⟨f'.2.1, le_self_add.trans f'.2.2.1, f'.2.2.2⟩ ?_).trans_le f'.2.2.2
    --> x : Pt × ℕ;  l : x ∈ F z.free
    --> ⊢ x.2 ∈ Multiset.map Prod.snd (Multiset.map (fun x => s.slot (s.index (y a x))) (bits z.closed).val + A + D.bra) + Multiset.map Prod.snd (F z.closed + F z.free)
    simp only [Multiset.map_add, Multiset.mem_add, Multiset.mem_map_of_mem _ l, or_true]
  refine ⟨_, (congrArg (Dia.Meets · _) ?_).mp me, hs'.clean _, fun _ => ⟨?_, hs'⟩⟩
  --> ⊢ { net := D.net * t, ket := Multiset.map (fun x => s.slot (s.index (y a x))) (bits z.closed).val + A, bra := Multiset.map (fun l => (pt (s.site (s.index (y a l))), s.net.n + leg a l)) (bits z.closed).val + (F z.free + D.bra), holes := D.holes } = D.attach t E
  · rw [Dia.attach, e, site, add_assoc, ← hA]
  have : ((bits z.closed).1.map fun l => (s.leg (s.index (y a l)), s.net.n + leg a l)) =
      (Multiset.range z.j).map fun i => (s.leg (z.slot.get (nth z.closed i)), s.net.n + leg a (nth z.closed i)) := by
    rw [← map_nth lc, Multiset.map_map]
    --> ⊢ Multiset.map (… ∘ nth z.closed) (Multiset.range (popcount z.closed)) = …
    exact Multiset.map_congr rfl fun i l => by simp [get _ ((hc _).1 (nth_mem lc ((Multiset.mem_range.1 l).trans_eq (popcount_eq lc)))).1]
  exact .links this (hm.cast (by simp [F]; abel)) (m.links.extends_extend ..)

end

theorem attach (h : s.Rep D) (f : s.Fits) [Fact Tab.Checks] (hC : C.Ok) (hk : legs C.s = k) (hx : Central x) :
    ((s.probe C k x).Alive ↔ Disjoint (C.supp (pt x)) (D.holes ∪ sites D.bra)) ∧ (s.probe C k x).j = #(sites D.ket ∩ C.supp (pt x)) ∧
    ((s.probe C k x).Alive →
      ∃ D', (D.attach (ten (shapeId k C.s)) (legsAt k (C.site (pt x)))).Meets D' ∧ D'.Clean ∧ (s.attach C k x (s.probe C k x)).Rep D') := by
  subst hk
  --> ⊢ ((s.probe C (legs C.s) x).Alive ↔ …) ∧ (s.probe C (legs C.s) x).j = #(sites D.ket ∩ C.supp (pt x)) ∧ ((s.probe C (legs C.s) x).Alive → ∃ D', (D.attach (ten (shapeId (legs C.s) C.s)) (legsAt (legs C.s) (C.site (pt x)))).Meets D' ∧ D'.Clean ∧ (s.attach C (legs C.s) x (s.probe C (legs C.s) x)).Rep D')
  have hk : legs C.s ≤ 8 * 2 ∧ legs C.s < 64 := by have := isSize_legs C.s; /-> this : IsSize (legs C.s) -/ omega
  have hy (l) (_ : l < legs C.s) : Valid (siteOf (C, x) l) := valid_shift ..
  have hE : legsAt (legs C.s) (C.site (pt x)) = (Multiset.range (legs C.s)).map fun l => (pt (siteOf (C, x) l), l) :=
    Multiset.map_congr rfl fun l m => by simp at m; /-> l : ℕ;  m : l < legs C.s  ⊢ (C.site (pt x) l, l) = (pt (siteOf (C, x) l), l) -/ simp [siteOf, pt_shift hx, hC.offset_codeAt m, hC.short m, Cluster.site]
  have d := (distinct_legsAt _ (C.site (pt x))).2 fun i l j m => (hC.site_inj l m).1
  --> d : Distinct (legsAt (legs C.s) (C.site (pt x)))
  have n := (id_mod (show legs C.s < 16 by have := legs_le C.s; omega) C.s).1
  --> n : shapeId (legs C.s) C.s % 16 = legs C.s
  obtain ⟨p, q, -⟩ := h.scan (leg := fun _ l => l) f hk hy hE d
  --> p : (s.scan siteOf (C, x) 2 (legs C.s)).Alive ↔ Disjoint (sites (legsAt (legs C.s) (C.site (pt x)))) (D.holes ∪ sites D.bra)
  --> q : (s.scan siteOf (C, x) 2 (legs C.s)).j = #(sites D.ket ∩ sites (legsAt (legs C.s) (C.site (pt x))))
  refine ⟨by simpa [Cluster.supp, probe] using p, by simpa [Cluster.supp, probe] using q, fun al => h.absorb (μ := 1) f hk hy hE d al
    (((h.net f).push ?_).cast (by simp [n, legsAt])) ?_ ?_ (.inr ⟨?_, le_rfl⟩) (mul_le_mulUp ?_ le_rfl h.ok.nonneg)⟩
  --> al : (s.probe C (legs C.s) x).Alive  ⊢ shapeId (legs C.s) C.s < 2 ^ 32
  · have := hC.1.trans nShapes_lt; unfold shapeId; /-> this : C.s < 2 ^ 23  ⊢ 64 * C.s + legs C.s < 2 ^ 32 -/ omega
  --> al : (s.probe C (legs C.s) x).Alive
  --> ⊢ (ten (shapeId (legs C.s) C.s)).Fits (legsAt (legs C.s) (C.site (pt x)))
  · simpa [n] using (local_ten (shapeId (legs C.s) C.s)).fits _
  --> al : (s.probe C (legs C.s) x).Alive
  --> ⊢ ‖(ten (shapeId (legs C.s) C.s)).poly (legsAt (legs C.s) (C.site (pt x)))‖ ≤ 1
  · simpa [Ten.place, n] using (norm_ten C.s _).1
  --> al : (s.probe C (legs C.s) x).Alive
  --> ⊢ (ten (shapeId (legs C.s) C.s)).poly (legsAt (legs C.s) (C.site (pt x))) ∈ Singlet
  · simpa [Ten.place, n] using singlet_ten (shapeId (legs C.s) C.s) _
  --> al : (s.probe C (legs C.s) x).Alive
  --> ⊢ gain (#(sites (legsAt (legs C.s) (C.site (pt x))))) #(sites D.ket ∩ sites (legsAt (legs C.s) (C.site (pt x)))) * 1 ≤ ↑(gainUp (legs C.s) (s.probe C (legs C.s) x).j) / 65536
  · rw [d.card, card_legsAt, ← q, mul_one]; /-> ⊢ gain (legs C.s) (s.scan siteOf (C, x) 2 (legs C.s)).j ≤ … -/ exact gain_le_gainUp ..

theorem merge {t : St c'} {R ψ r} (h : s.Rep D) (h' : t.Rep D') (b : D.bra = 0) (b' : D'.bra = 0)
    (hR : ∀ u E, Rep u E → u.nk = s.nk - #(sites D.ket ∩ sites D'.ket) → Pays (R u) (r * E.val ψ)) : Pays (s.merge t R) (r * ⟪D'.vec ψ, D.vec ψ⟫) := by
  refine fun _ hb => .ite (fun f' => .ite (fun f₁ => ?_) fun _ => .zero hb) fun _ => .zero hb
  --> hb : r * ⟪Dia.vec ψ D', Dia.vec ψ D⟫ ≤ ↑x✝;  f' : t.Fits
  --> f₁ : (s.addHoles nthSite (t.toSlots, ones t.n - t.ket) (s.scan nthSite (t.toSlots, ones t.n - t.ket) c' (t.n - t.nk))).Fits
  --> ⊢ (long)
  have f : s.Fits := ⟨le_self_add.trans f₁.1, f₁.2⟩
  have ht := h'.holds f'
  --> ht : t.Holds D'.ket D'.bra D'.holes  ⊢ (long)
  have le := ht.le
  --> le : t.n ≤ 8 * min c' 7  ⊢ (long)
  have side {m k} (l : bits m ⊆ range t.n) (e : #(bits m) = k) : (k ≤ 8 * c' ∧ k < 64) ∧ (∀ l < k, Valid (nthSite (t.1, m) l)) ∧
      t.ends (bits m) = (Multiset.range k).map (t.slot <| nth m ·) ∧ Distinct (t.ends (bits m)) := by
    have u := l.trans (range_mono (show _ ≤ 64 by omega))
    --> u : bits m ⊆ range 64
    have := (card_le_card l).trans_eq (card_range _)
    --> this : #(bits m) ≤ t.n
    simp only [subset_iff, mem_range] at l
    --> l : ∀ ⦃x : ℕ⦄, x ∈ bits m → x < t.n
    exact ⟨by omega, fun i k => ht.valid _ (l (nth_mem u (e ▸ k))), by simp [Slots.ends, ← map_nth u, popcount_eq u, e],
      (Slots.distinct_map _).2 fun i a j b => ht.inj i (l a) j (l b)⟩
  have sub : bits t.ket ⊆ range t.n := fun i l => mem_range.2 (ht.mem l).1
  have e : bits (ones t.n - t.ket) = range t.n \ bits t.ket := by
    simpa [ones_eq (show t.n < 64 by omega), sub] using @bits_sub (ones t.n) (bits t.ket)
  obtain ⟨hk, hy, hE, d⟩ := side (k := t.n - t.nk) (e ▸ sdiff_subset) (by rw [e, card_sdiff_of_subset sub, card_range, (h'.ket_eq f').1])
  --> hk : t.n - t.nk ≤ 8 * c' ∧ t.n - t.nk < 64
  --> hy : ∀ l < t.n - t.nk, Valid (nthSite (t.toSlots, ones t.n - t.ket) l)
  --> hE : t.ends (bits (ones t.n - t.ket)) = Multiset.map (fun x => t.slot (nth (ones t.n - t.ket) x)) (Multiset.range (t.n - t.nk))
  --> d : Distinct (t.ends (bits (ones t.n - t.ket)))  ⊢ (long)
  have hH : sites (t.ends (bits (ones t.n - t.ket))) = D'.holes := by
    simp [e, ht.holes, show bits t.bra = ∅ by simpa [Slots.ends, b'] using ht.bra.symm]
  have p := (h.scan (leg := fun (t, m) l => t.leg (nth m l)) f hk hy hE d).2.2
  --> p : (s.scan nthSite (t.toSlots, ones t.n - t.ket) c' (t.n - t.nk)).closed = 0 ↔ Disjoint (sites (t.ends (bits (ones t.n - t.ket)))) (sites D.ket)
  --> ⊢ (long)
  have h₁ := (h.addHoles (leg := fun (t, m) l => t.leg (nth m l)) f hk hy hE d · b)
  --> h₁ : Disjoint (sites (t.ends (bits (ones t.n - t.ket)))) (sites D.ket) → (s.addHoles nthSite (t.toSlots, ones t.n - t.ket) (s.scan nthSite (t.toSlots, ones t.n - t.ket) c' (t.n - t.nk))).Rep { net := D.net, ket := D.ket, bra := D.bra, holes := sites (t.ends (bits (ones t.n - t.ket))) ∪ D.holes }
  --> ⊢ (long)
  rw [hH] at p h₁
  --> p : (s.scan nthSite (t.toSlots, ones t.n - t.ket) c' (t.n - t.nk)).closed = 0 ↔ Disjoint D'.holes (sites D.ket)
  --> h₁ : Disjoint D'.holes (sites D.ket) → … { net := D.net, ket := D.ket, bra := D.bra, holes := D'.holes ∪ D.holes }
  --> ⊢ (long)
  obtain ⟨hk, hy, hE, d⟩ := ht.ket ▸ side sub (h'.ket_eq f').1
  --> hk : t.nk ≤ 8 * c' ∧ t.nk < 64;  hy : ∀ l < t.nk, Valid (nthSite (t.toSlots, t.ket) l)
  --> hE : D'.ket = Multiset.map (fun x => t.slot (nth t.ket x)) (Multiset.range t.nk);  d : Distinct D'.ket
  --> ⊢ (long)
  have ⟨fits, _, norm⟩ := h'.ok
  --> fits : D'.net.Fits (D'.ket + D'.bra);  apart✝ : Disjoint (sites D'.ket) (sites D'.bra)
  --> norm : ‖D'.net.poly (D'.ket + D'.bra)‖ ≤ t.ν  ⊢ (long)
  rw [b', add_zero] at fits norm
  --> fits : D'.net.Fits D'.ket;  norm : ‖D'.net.poly D'.ket‖ ≤ t.ν  ⊢ (long)
  rw [Dia.inner_vec, ← b, Dia.valBy_poly (h.ok.holes _).1] at hb ⊢
  --> hb : r * Dia.val ψ ({ net := D.net, ket := D.ket, bra := D.bra, holes := D'.holes ∪ D.holes }.attach D'.net D'.ket) ≤ ↑x✝
  --> ⊢ (long)
  refine .ite (fun k => ?_) fun k => .pure ?_
  --> k : (s.scan nthSite (t.toSlots, ones t.n - t.ket) c' (t.n - t.nk)).closed = 0 ∧ ((s.addHoles nthSite (t.toSlots, ones t.n - t.ket) (s.scan nthSite (t.toSlots, ones t.n - t.ket) c' (t.n - t.nk))).scan nthSite (t.toSlots, t.ket) c' t.nk).Alive
  --> ⊢ (long)
  · obtain ⟨_, m, -, k⟩ := (h₁ (p.1 k.1)).absorb (leg := fun (t, m) l => t.leg (nth m l)) f₁ hk hy hE d k.2
      ((h.net f).mul (by simpa [b'] using h'.net f') f'.2) fits norm (.inl le_rfl) (mul_le_mulUp (one_mul _).le le_rfl h.ok.nonneg)
    --> m : ({ net := D.net, ket := D.ket, bra := D.bra, holes := D'.holes ∪ D.holes }.attach D'.net D'.ket).Meets w✝
    --> k : (….absorb nthSite (fun x l => match x with | (t, m) => t.leg (nth m l)) (t.toSlots, t.ket) ((s.addHoles nthSite (t.toSlots, ones t.n - t.ket) (s.scan nthSite (t.toSlots, ones t.n - t.ket) c' (t.n - t.nk))).scan nthSite (t.toSlots, t.ket) c' t.nk) (s.net.mul t.net) (mulUp t.nu (s.addHoles nthSite (t.toSlots, ones t.n - t.ket) (s.scan nthSite (t.toSlots, ones t.n - t.ket) c' (t.n - t.nk))).nu)).Rep w✝
    --> ⊢ (long)
    rw [m.val] at hb ⊢
    --> hb : r * Dia.val ψ w✝ ≤ ↑x✝  ⊢ (long)
    exact hR _ _ k (congrArg (s.nk - ·) ((h₁ (p.1 ‹_ = 0 ∧ _›.1)).scan (leg := fun (t, m) l => t.leg (nth m l)) f₁ hk hy hE d).2.1) _ hb
  --> k : ¬((s.scan nthSite (t.toSlots, ones t.n - t.ket) c' (t.n - t.nk)).closed = 0 ∧ ((s.addHoles nthSite (t.toSlots, ones t.n - t.ket) (s.scan nthSite (t.toSlots, ones t.n - t.ket) c' (t.n - t.nk))).scan nthSite (t.toSlots, t.ket) c' t.nk).Alive)
  --> ⊢ ↑x✝ ≤ ↑x✝ - r * Dia.val ψ ({ net := D.net, ket := D.ket, bra := D.bra, holes := D'.holes ∪ D.holes }.attach D'.net D'.ket)
  rw [Dia.val_eq_zero, mul_zero, sub_zero]
  --> ⊢ ¬({ net := D.net, ket := D.ket, bra := D.bra, holes := D'.holes ∪ D.holes }.attach D'.net D'.ket).Alive
  intro ⟨_, u, v, w⟩
  --> left✝ : Distinct ({ net := D.net, ket := D.ket, bra := D.bra, holes := D'.holes ∪ D.holes }.attach D'.net D'.ket).ket
  --> u : Distinct ({ net := D.net, ket := D.ket, bra := D.bra, holes := D'.holes ∪ D.holes }.attach D'.net D'.ket).bra
  --> v : Disjoint ({ net := D.net, ket := D.ket, bra := D.bra, holes := D'.holes ∪ D.holes }.attach D'.net D'.ket).holes (sites ({ net := D.net, ket := D.ket, bra := D.bra, holes := D'.holes ∪ D.holes }.attach D'.net D'.ket).ket)
  --> w : Disjoint ({ net := D.net, ket := D.ket, bra := D.bra, holes := D'.holes ∪ D.holes }.attach D'.net D'.ket).holes (sites ({ net := D.net, ket := D.ket, bra := D.bra, holes := D'.holes ∪ D.holes }.attach D'.net D'.ket).bra)
  --> ⊢ False
  replace v := (disjoint_union_left.1 v).1
  --> v : Disjoint D'.holes …
  simp only [Dia.attach, distinct_add, sites_add, sites_shiftLegs, disjoint_union_right] at u w
  --> u : Distinct (shiftLegs D.net.n D'.ket) ∧ Distinct D.bra ∧ Disjoint (sites D'.ket) (sites D.bra)
  --> w : Disjoint (D'.holes ∪ D.holes) (sites D'.ket) ∧ Disjoint (D'.holes ∪ D.holes) (sites D.bra)
  exact k ⟨p.2 v, ((h₁ v).scan (leg := fun (t, m) l => t.leg (nth m l)) f₁ hk hy hE d).1.2 (disjoint_union_right.2 ⟨w.1.symm, u.2.2⟩)⟩

end Rep
end St
end
end MC
end

section -- Walk.Plan
/-! The heuristics of the walker, with data from work/walk/fit.cpp.  Nothing is proved about them. -/

namespace MC.Walk
open Ex Numerics
noncomputable section

abbrev Codes (Z : ℕ) := Vec 16 (2 * Z)

def par (i : ℕ) : ℕ := plan_par i

@[code] theorem par_fn (i) : Fn (par (lit i)) := ⟨⟩

def centred (a : ℕ) : ℕ := (a + 512 * MM + MM / 2 - 512) % MM + 64 - MM / 2

def dist (a : ℕ) : ℕ := min 15 (centred a - 64 + (64 - centred a))

@[code] def kernelAt (t d : ℕ) : ℕ := plan_kernel (256 * t + 16 * dist (d / 256) + dist (d % 256 + 384))

/-- What is added to the site of a bra end. -/
notation "BRA" => (65496 : ℕ)

abbrev SameSide (d : ℕ) : Prop := 98500 ≤ d ∧ d < 163900

/-- How much two ends help each other to close, and how much they crowd each other. -/
def kernelTab (d : ℕ) : ℕ := kernelAt (if SameSide d then 0 else 1) ((d + 32492) % BRA + 98500) + 2 ^ 32 * kernelAt 2 d

/-- The coordinates of an offset, and its square. -/
def placeTab (d : ℕ) : ℕ := centred (d % 256 + 384) + 65536 * centred (d / 256) + 2 ^ 32 * (dist (d % 256 + 384) ^ 2 + dist (d / 256) ^ 2 + 1)

/-- In sixteenths of a bit. -/
@[code] def logOf (x : ℕ) : ℕ := let e := Tab.log2 x - 6; plan_log (x / pow2 e) + 16 * e

def squeeze (x : ℕ) : ℕ := foldU 3 (fun i => min (x / 64 ^ (i + 1) + 256 * (i + 1))) x

def spare (N : ℕ) : ℕ := if N = 2 then 0 else if N = 4 then 9 else if N = 8 then 32 else 26

def guessTab (i : ℕ) : ℕ := let N := i / 2048 * 2 + 2; let e := i % 2048
  (logOf (foldU 3 (fun j => max ((e - 256 * (j + 1)) * 64 ^ (j + 1))) e) + 16 * spare N) * plan_par (N + 6) + plan_par (N + 7)

def hafnian (g : ℕ → ℕ → ℕ) (n : ℕ) : ℕ :=
  foldU (α := (ℕ → ℕ) → ℕ) n (fun h rest f => (sumU (2 * h + 1) fun j => g (f (j + 1)) (f 0) * rest fun l => f (if l < j then l + 1 else l + 2)) /
    if h = 1 ∧ n = 4 then 256 else 1) (fun _ => 1) id

/-- The logarithm of a budget, and how many 256ths of it to risk: few if it is small, or nested portions would shrink it geometrically. -/
def budgetTab (i : ℕ) : ℕ := let r := min 254 (4 * i + 16); r + 2048 * logOf ((2 * i + 1) * r)

@[code] def classOf (row : ℕ) : ℕ := 16 * min (row / 2 % 64) 15 + min (row / 128) 15

def classAt (row e : ℕ) : ℕ := plan_rates (66 * classOf row + e)

/-- Changes of the level, by how isolated the root is. -/
def isoWord (row : ℕ) : ℕ := ofLanes 4 16 fun z => plan_iso (16 * classOf row + z)

/-- For pairs whose amplitudes add up to `i / 1024`, the isolation and a factor for their rate.
Then the change of `imp` in a move, by the numbers of new sites and of closed ends. -/
def pairTab (i : ℕ) : ℕ := if i < 16384 then let z := min 15 (Tab.log2 ((i + 1) ^ 2)); z + 16 * plan_par (64 + z)
  else plan_par (80 + 6 * min (i / 16 % 16) 3 + min (i % 16) 5)

/-- In units of `2 ^ 25`.  Risking more could make a weight overflow. -/
def stake (nu : ℕ) : ℕ := min (2 ^ 25) (1024 * nu)

/-- The largest weight for which the scale `t` is safe.  `V` bounds the second stage, and `Ω` the rest. -/
def largest (nu w b V Ω t risk : ℕ) : ℕ := min (t * (stake nu - 1))
  (min (mulUp nu w) ((b - (1024 * nu + 2 ^ 27 + nu * w / 65536 * Ω)) / (2 ^ 49 / (t * risk) + V - Ω + 1)) * 65536) / nu

@[code] def holeImp (imp : ℕ) : ℕ := if imp % 2 = 1 then imp else (imp + par 4 - par 0) / 2 * 2 + 1

/-- Adjusts `imp` for a term with `n` ends: the norms of some vertices `v` are far from attained. -/
def hint (imp n v : ℕ) : ℕ := imp + plan_par (24 + min (n / 2) 7) + plan_par (32 + min v 31) - 128

attribute [irreducible] kernelAt classAt isoWord pairTab largest

end
end MC.Walk
end

section -- Walk.Rates
/-! The channels: 0 to 4 draw a cluster blindly, 5 to 8 look up a set of ends, and 9 closes a pair. -/

namespace MC.Walk
open Ex Finset Numerics
noncomputable section

variable {Z : ℕ}

/-- The norm of a cluster is at most `factor k` times the product of these weights. -/
@[code] def kappa (k o : ℕ) : ℕ := if k ≤ 6 then tabled 65536 (fun i => kernelAt (4 + i % 2) (delta ORG (i / 2))) (2 * o + k / 2 % 2) % 32 + 1 else 1

def need (s : ℕ) : ℕ := if 6 < legs s then nrm s else maxBelow (8 * legs s) fun e =>
  nrm s / (∏ i ∈ range (legs s), kappa (legs s) ((rooted s (e % 8) (e / 8)).codeAt ORG i)) + 1

@[code] theorem need_table : Table need nShapes := ⟨⟩

def factor (k : ℕ) : ℕ := maxBelow (first (k + 1) - first k) fun i => need (first k + i)

@[code] theorem factor_table : Table factor 11 := ⟨⟩

/-- The orders `order i` and `order (i + 4)` are opposite. -/
def order (i : ℕ) : ℕ := nib 0x67235410 i

def isBelow (g o : ℕ) : ℕ := if Tab.line g o < Tab.line g ORG then 1 else 0

def profileOf (o : ℕ) : ℕ := amp o / 2 ^ 18 + 1 + 2 ^ 26 * (kappa 4 o + 512 * (kappa 6 o + 512 * ofLanes 4 4 fun i => isBelow (order i) o))

def profileTab (d : ℕ) : ℕ := if SameSide d ∧ d ≠ 131200 then profileOf (relOf d) else 0

/-- An order in which none of the other `e / 512 - 1` ends is below the root, or else 8. -/
def sideTab (e : ℕ) : ℕ := let n := e / 512 - 1
  foldU 2 (fun l g => let i := e / 256 % 2 * 2 + l; if 15 < n then g else if lane 4 e l = 0 then order i else if lane 4 e l = n then order (i + 4) else g) 8

def size (c : ℕ) : ℕ := if c < 5 then 2 * c + 2 else 2 * c - 6

def Looks (a : ℕ) : Prop := a ≤ 16 ∧ a ≠ 0
deriving Decidable

/-- Is channel `c` responsible for a cluster of its size?  `full` says that it lies in the ket. -/
abbrev Takes (a c : ℕ) (full : Prop) : Prop := full ∧ (c = 0 ∨ Looks a) ↔ 5 ≤ c

/-! ### The table of rates.  A row is `e + 2 * a + 128 * b`, where `e = 0` if the root is extreme. -/

/-- Bounds the value, over `ν`, after `j` legs of `k` have closed. -/
@[code] def after (row k j : ℕ) : ℕ := mulUp (St.gainUp k j) (omUp (row / 2 % 64 - j) (k + row / 128 - j))

abbrev Hops (a c : ℕ) : Prop := c = 0 ∧ a ≠ 0

/-- The same, for any child in channel `c` with `ρ` legs below the root. -/
@[code] def worst (row c ρ : ℕ) : ℕ := let a := row / 2 % 64; let k := size c
  if Hops a c then omUp (a - 1) (row / 128 + 1) else
    maxBelow (min a (k - (1 - row % 2) * ρ) + 1) fun j => if j < min a 1 ∨ ¬Takes a c (j = k) then 0 else after row k j

@[code] def quota (row c ρ : ℕ) : ℕ := if size c ≤ ρ then 0 else (if Hops (row / 2 % 64) c ∨ 5 ≤ c then 0 else min 32 (32 * worst row c ρ / worst row c 0)) + 1

@[code] def quotas (row c : ℕ) : ℕ := ∑ ρ ∈ range 10, quota row c ρ

@[code] def least (row e : ℕ) : ℕ :=
  if e < 9 then maxBelow (size e) fun ρ => worst row e ρ / quota row e ρ + 1 else if e = 9 then mulUp 113512 (omUp (row / 2 % 64 - 2) (row / 128))
  else if e = 10 then omUp (row / 2 % 64) (row / 128) else after row (e / 11 * 2) (e % 11)

def massOf (row c : ℕ) : ℕ :=
  if Hops (row / 2 % 64) c then hops.mass else if c < 5 then massPer (size c) * quotas row c
  else if Looks (row / 2 % 64) then factor (size c) * if c < 7 then 1 else waysTab (8192 * (size c - 1) + 513 * (row / 2 % 64 - 1)) else 0

/-- Entry `e` has a safe rate and a rate for noise, then a mass, bound or quota. -/
def baseTab (i : ℕ) : ℕ := let row := i / 132; let e := i / 2 % 66
  if i % 2 = 0 then (least row e + least row e * max 2 (classAt row e % 256) / 64) * 2 ^ 32 +
    plan_exp (classAt row e / 256) * (if e < 5 then 256 * size e / quotas row e else 256) / 256 % 2 ^ 32
  else if e < 9 then massOf row e else if e < 11 then least row e else if e % 11 = 10 then quotas row (e / 11 - 1) else quota row (e / 11 - 1) (e % 11)

@[code] theorem baseTab_table : Table baseTab (132 * 8192) := ⟨⟩

def rateOf (w lam : ℕ) : ℕ := max (w / 2 ^ 32) (w % 2 ^ 32 * (lam % 2 ^ 32) / 2 ^ 22)

def rateAt (row l c : ℕ) : ℕ := if l < 96 then rateOf (baseTab (132 * row + 2 * c)) (plan_exp (64 + 2 * l)) else 2 ^ 14

@[code] def loadAt (row l c : ℕ) : ℕ := let m := baseTab (132 * row + (2 * c + 1)); let r := rateAt row l c; m % 2 ^ 14 * r / 2 ^ 14 + 1 + m / 2 ^ 14 * r

/-- For each level there follow the load of the channels without tickets, and those of 5 and 6 per ticket.  Level 96 gives the masses. -/
def rowTab (i : ℕ) : ℕ := let e := i % 424 - 132; let L := loadAt (i / 424) (e / 3)
  if i % 424 < 132 then baseTab (132 * (i / 424) + i % 424) else if i % 424 = 423 then isoWord (i / 424)
  else if e % 3 = 0 then sumU 9 fun c => if c = 5 ∨ c = 6 then 0 else L c else L (4 + e % 3)

def ampTab (d : ℕ) : ℕ := 2 * amp (relOf d) + ampSign (relOf d) % 2

/-- The hop that a whole cell draws, or else `2 ^ 15`. -/
def hopTab (i : ℕ) : ℕ := let j := hops.guide (min i (hops.mass / 2 ^ 29))
  if j < 441 ∧ hops.cum j ≤ 2 ^ 29 * i ∧ 2 ^ 29 * (i + 1) ≤ hops.cum (j + 1) then hop j else 2 ^ 15

/-- For end `l` of `a + b`: what is added to its site, a factor against the larger side, and the numbers of ends as seen from there. -/
def markTab (i : ℕ) : ℕ := let a := i / 16 % 16; let b := i / 256 - a
  if i % 16 < a then 2 ^ 16 * (1 + min 1 (a - b)) + 2 ^ 32 * (a + 64 * b) else BRA + 2 ^ 16 * (1 + min 1 (b - a)) + 2 ^ 32 * (b + 64 * a + 4096)

/-- `3 t ^ 2`, in units of `2 ^ -40`. -/
def square (o : ℕ) : ℕ := times (3 * amp o) (amp o) / 65536

def squares : Urn := ⟨441, 2 ^ 29, fun j => square (hop j)⟩

def onSide (f : ℕ → ℕ) (d : ℕ) : ℕ := if SameSide d then f d else 0

def tables : List (ℕ × (ℕ → ℕ)) := [(230000, kernelTab), (230000, profileTab), (230000, onSide ampTab), (230000, onSide (square <| relOf ·)),
  (230000, onSide placeTab), (81920, waysTab), (32768, sideTab), (32768, budgetTab), (16640, pairTab), (32768, hopTab), (65536, shift 0),
  (65536, bitList), (4096, markTab), (10240, guessTab), (256, plan_exp)]

@[code] theorem getD_zero {α} (a d : α) (l) : (a :: l).getD 0 d = a := rfl

@[code] theorem getD_succ {α} (a d : α) (l n) : (a :: l).getD (litSucc n) d = l.getD n d := rfl

/-- All of them in one table, so that a single lookup of its end lets g++ drop the other bounds checks. -/
def pool (i : ℕ) : ℕ := switch 15 (i / 230024) (fun k => let t := tables.getD k (0, id); if i % 230024 < t.1 then t.2 (i % 230024) else 0) (rowTab (i - 3450360))

@[code] theorem pool_table : Table pool (3450360 + 424 * 8192) := ⟨⟩

def peek (k i : ℕ) : ℕ := pool (i + 230024 * k)

@[macro_inline] def checked {α} (x : ℕ) (a : α) : α := let e := pool (3450358 + 424 * 8192 + x % 2); keep e a

/-- `k` at the difference of two sites. -/
def between (k x y : ℕ) : ℕ := pool (y + (230024 * k + 131200 - x % 131072))

def ways (r n S : ℕ) : ℕ := peek 5 (8192 * r + 512 * n + S)

/-- From the low end: the amplitudes from the root to the other ket ends (14 bits), their weights `kappa` (9, 9), an order (3), the row (13),
the side (1) and slot (6) of the root, and a level (9). -/
def planFor (S ends i level : ℕ) : ℕ :=
  let side h := peek 6 (512 * (ends % 64) + 256 * h + lane 8 (S / 2 ^ 44) h) % 16
  S / 2 ^ 12 % 2 ^ 32 + 2 ^ 32 * (min (side 0) (side 1) + 16 * (ends % 8192 + 8192 * (i % 64 + 64 * (min (level / 32 - 257) 510 + 1))))

def endAt (N : ℕ) (v : Words 4) (L l : ℕ) : ℕ := if 6 < N ∧ L = ofLanes 4 N id then lane 16 (v.get (l / 4)) (l % 4) else quickGet v (lane 4 L l)

/-- The root is the end with the least `cost`. -/
def planBy (N L : ℕ) (y mark cost : ℕ → ℕ) (level : ℕ) : ℕ :=
  let key i := 2 ^ 17 * (16 * cost i + i) + y i
  let e := foldU (N - 1) (fun i => min (key (i + 1))) (key 0)
  let l := e / 2 ^ 17 % 16
  if Central (e % 2 ^ 17 % BRA) then planFor (sumU N fun i => between 1 e (y i)) (mark l / 2 ^ 32) (L / unitAt 4 l % 16) level else 0

def studyFor (N : ℕ) (v : Words 4) (ket bra a level : ℕ) : ℕ := checked a <|
  let L := peek 11 (ket % 65536) + peek 11 (bra % 65536) * unitAt 4 (a % 16)
  let mark l := peek 12 (256 * N + l + 16 * (a % 16))
  let y := Words.ofFn N fun l => endAt N v L l + mark l % 65536
  let g i j := between 0 (y.get j) (y.get i) % 65536
  let row i := sumU N fun j => if j < i then g i j else if i < j then g j i else 0
  let five i := row i * row (i + 1) / 64 * (row (i + 2) * row (i + 3) / 64) / 2 ^ 32 * row (i + 4) / 2 ^ 17
  let guess := peek 13 (1024 * (N - 2) + squeeze ((if N < 10 then hafnian g (N / 2) else five 0 * five 5) / 2 ^ spare N))
  planBy N L y.get mark (fun i => row i * lane 16 (mark i) 1) (level + guess % 65536 - 8192)

@[code] theorem studyFor_fn (N) : Fn (studyFor (lit N)) := ⟨⟩

@[code] def studyFew (v : Words 4) (ket bra a b level : ℕ) : ℕ :=
  switch 6 ((a + b) / 2) (fun h => if h = 0 ∨ (a + b) % 2 = 1 then 0 else studyFor (2 * h) v ket bra a level) 0

/-- The weights of four sites, `i / 16` of which exist and `i % 16` are on the same side. -/
def sidesTab (i : ℕ) : ℕ := ofLanes 8 4 fun l => min 1 (i / 16 - l) * (10 - 7 * lane 1 i l)

@[code] theorem sidesTab_table : Table sidesTab 1024 := ⟨⟩

@[code] def crowdWord (x i w : ℕ) : ℕ := inlined <| sumU 4 fun l => lane 8 (sidesTab i) l * (between 0 x (lane 16 w l) / 2 ^ 32)

def around (x m : ℕ) (v : Codes Z) : ℕ := checked x <| let n := v.len % 64
  chainU (α := ℕ → ℕ) (fun j rest s => if 4 < j ∧ n ≤ 4 * j then s else rest () (s + crowdWord x (16 * (n - 4 * j) + lane 4 m j) (v.word j))) (fun _ s => s) (2 * Z) 0 0

@[code] theorem around_fn : Fn (@around Z) := ⟨⟩

/-- Very large states take the most crowded end, so that they die before they overflow. -/
def crowded (v : Codes Z) (ket bra : ℕ) : ℕ := maxBelow v.len fun i => if getLane 1 (ket + bra) i = 0 then 0 else
  around (v.get i) (ifEq (getLane 1 bra i) 0 ket bra) v * 64 + i

@[code] theorem crowded_fn : Fn (@crowded Z) := ⟨⟩

@[code] def farWord (x i m m' w : ℕ) : ℕ := inlined <|
  foldU 4 (fun l => max (lane 16 (between 4 x (lane 16 w l)) 2 * (lane 1 m l + lane 1 m' l) * 64 + l)) 0 + i

def outmost (v : Codes Z) (m m' N : ℕ) : ℕ := checked N <|
  let S := sumOver (between 4) (v.get 0) m v
  let mean l := (lane 8 (v.get 0) l + (2 * lane 16 S l / N + 1) / 2 + (64 * MM - 64)) % MM
  let x := mean 0 + 256 * mean 1
  checked x <| chainU (fun j rest => if m < 16 ^ j then 0 else max (farWord x (4 * j) (m / 16 ^ j) (m' / 16 ^ j) (v.word j)) (rest ())) (fun _ => 0) (min (2 * Z) 8) 0

@[code] theorem outmost_fn : Fn (@outmost Z) := ⟨⟩

def studyAt (v : Codes Z) (m ends i x level : ℕ) : ℕ :=
  if Central x then checked i (planFor (sumOver (between 1) x m v) ends i level) else 0

@[code] theorem studyAt_fn : Fn (@studyAt Z) := ⟨⟩

@[code] def slotOf (ket bra a b l : ℕ) : ℕ := if l < a then nth ket l else if l < a + b then nth bra (l - a) else 0

def gather (v : Codes Z) (ket bra a b j : ℕ) : ℕ := ∑ l ∈ range (min 4 (a + b - 4 * j)), v.get (slotOf ket bra a b (4 * j + l)) * pow2 (16 * l)

@[code] theorem gather_fn : Fn (@gather Z) := ⟨⟩

def studyAny (v : Codes Z) (ket bra a b kind level : ℕ) : ℕ :=
  if kind ≠ 0 then studyAt v bra (b + 64 * a + 4096) (v.idxOf (kind / 4)) (kind / 4) (level + plan_par (4 + kind % 4) - (par 4 + 8192)) else
  let p :=
    if Z ≤ 2 ∨ 10 < a + b then (if 2 < Z ∧ par 20 < v.len then crowded v ket bra else outmost v (ket + bra) (ket * min 1 (b - a) + bra * min 1 (a - b)) (a + b)) % 64 +
      64 * (level + par 22 - 8192)
    else let p := studyFew (.ofFn 4 (gather v ket bra a b)) (ones a) (ones (a + b) - ones a) a b level
      slotOf ket bra a b (p / 2 ^ 49 % 64) + 2048 * (p / 2 ^ 55 + 256)
  if p % 64 ∈ bits ket then studyAt v ket (a + 64 * b) (p % 64) (v.get (p % 64)) (p / 64)
  else if p % 64 ∈ bits bra then studyAt v bra (b + 64 * a + 4096) (p % 64) (v.get (p % 64)) (p / 64) else 0

/-- What the numbers of cells depend on. -/
structure Rates where
  (plan level t : ℕ)

namespace Rates
variable (R : Rates) (c : ℕ)

def row : ℕ := R.plan / 2 ^ 35 % 8192

def a : ℕ := R.plan / 2 ^ 36 % 64

def root : ℕ := R.plan / 2 ^ 49 % 64

def others : ℕ := (R.plan / 2 ^ 36 + 15) % 16

def word (i : ℕ) : ℕ := pool (424 * R.row + (3450360 + i % 512))

def info (e : ℕ) : ℕ := R.word (2 * (e % 128) + 1)

def lam : ℕ := peek 14 (64 + 2 * (R.level % 128))

def scaled (r : ℕ) : ℕ := r * R.t / 2 ^ 30 + 1

/-- Cells per unit of mass. -/
def cells : ℕ := R.scaled (rateOf (R.word (2 * (c % 128))) R.lam)

def sum (k : ℕ) : ℕ := if k = 4 then R.plan / 2 ^ 14 % 512 else if k = 6 then R.plan / 2 ^ 23 % 512 else R.others

def tickets : ℕ := if c = 5 ∨ c = 6 then ways (2 * c - 7) R.others (R.sum (2 * c - 6)) else 1

def load (l : ℕ) : ℕ := sumU 3 fun i => R.word (132 + (3 * l + i)) * R.tickets (4 + i)

def pairs : ℕ := R.plan % 2 ^ 14

def closeRate : ℕ := rateOf (R.word 18) (R.lam % 2 ^ 32 * (peek 8 R.pairs / 16 % 65536) / 65536)

/-- Bounds the sum of `tie` over the partners of the root. -/
def ties : ℕ := 4096 * R.pairs + 4160

/-- Bounds the value, over `ν`, of closing with partners whose ties add up to `A`. -/
def closeBound (A : ℕ) : ℕ := R.info 9 * A / 4096000

/-- Enough for `k` draws. -/
def reserve (k nu w A : ℕ) : ℕ := mulUp nu w * (R.closeBound A + k) + 512 * nu * k

/-- Also says how many 256ths of the cells can be in use. -/
def code (whole : Bool) : ℕ := min 256 ((R.t * mulUp 1 (R.load R.level) + R.load 96) / 2 ^ 43 + 1) + 512 * (whole.toNat + 2 * R.level) + 2 ^ 26 * R.t

def of (plan S : ℕ) : Rates := ⟨plan, S / 1024 % 128, S / 2 ^ 26⟩

def locate (u : ℕ) : ℕ := search 9 0 (fun c => R.info c * R.tickets c * R.cells c) u

end Rates

def budgetAt (b : ℕ) : ℕ := peek 7 (b / 2 ^ 40 % 32768) % 2 ^ 32

def wanted (nu w b g : ℕ) : ℕ := nu * w / max (min ((b - 512 * nu) / 2 ^ 25 * (g % 256) / 256) (stake nu)) 1 + 1

@[code] def scale (plan nu w b v n : ℕ) : ℕ := checked n <|
  let R : Rates := ⟨plan, 0, 0⟩
  let level := min ((16 * (plan / 2 ^ 55) + budgetAt b / 256 + n % 4096) / 32 + getLane 4 (R.word 423) (peek 8 R.pairs) - 200) 95
  let most := (2 ^ 51 - R.load 96) / max (mulUp 1 (R.load level)) 8192
  let t := wanted nu w (b - v) (budgetAt b)
  Rates.code ⟨plan, level, min most t⟩ (t ≤ most)

@[code] def portion (R : Rates) (nu w c b : ℕ) : ℕ := checked w <|
  largest nu w (b - R.reserve 2 nu c R.ties) (R.closeBound R.ties + 2) (R.info 10) R.t (budgetAt b % 256)

/-- A safe number of cells per unit of amplitude for closing a pair with nearly all of `b`, or else `2 ^ 33`. -/
@[code] def closeCells (plan level nu w b : ℕ) : ℕ := checked w <|
  let r := Rates.closeRate ⟨plan, level, 0⟩
  let t := wanted nu w b (budgetAt b)
  if nu * w < t * min (2 ^ 25) ((b - b / 256 - 512 * nu) / 2 ^ 25) ∧ t / 2 ^ 21 * (r / 2 ^ 21 + 1) < 2 ^ 21 then Rates.scaled ⟨plan, level, t⟩ r else 2 ^ 33

/-! ### Sets of ends -/

def weightOf (k x y : ℕ) : ℕ := max 1 (between 1 x y / 2 ^ 26 % 2 ^ 18 * (if k = 4 then 512 else if k = 6 then 1 else 0) / 512 % 512)

def weightAt (v : Codes Z) (m k x l : ℕ) : ℕ := inlined (weightOf k x (v.get (nth m l)))

@[code] theorem weightAt_fn : Fn (@weightAt Z) := ⟨⟩

structure Choice where
  (r S Q u J : ℕ)

def Choice.next (l κ : ℕ) (s : Choice) : Choice :=
  let t := s.Q * ways (s.r % 16) l ((s.S - κ) % 512)
  let e := min s.r (if t ≤ s.u then 1 else 0)
  ⟨s.r - e, s.S - κ, s.Q * max 1 (κ * e), s.u - t * e, s.J + e * 2 ^ l⟩

/-- Takes `k - 1` of the `n` ends in `m`, whose weights add up to `S`.  Each subset `J` gets as many values of `u` as the product of its weights.
The result is `2 ^ 16 * v + J`, where `v` numbers these values. -/
def subset (v : Codes Z) (m k x n S u : ℕ) : ℕ := checked u <|
  let s := foldU 15 (fun i s => if 14 - i < n then s.next (14 - i) (weightAt v m k x (14 - i)) else s) (⟨k - 1, S, 1, u, 0⟩ : Choice)
  if s.r = 0 ∧ s.u < s.Q then 2 ^ 16 * s.u + s.J else 0

@[code] theorem subset_fn : Fn (@subset Z) := ⟨⟩

def chosen (v : Codes Z) (m J i : ℕ) : ℕ := inlined (v.get (nth m (nth J i)))

@[code] theorem chosen_fn : Fn (@chosen Z) := ⟨⟩

/-- The cluster on the root and the ends `J`, and the product of their weights. -/
def found (v : Codes Z) (m k x J : ℕ) : ℕ :=
  let y : Vec 16 3 := .ofFn 16 3 k fun i => if i = 0 then x else if i < 4 ∨ i < 10 ∧ i < k then chosen v m J (i - 1) else 0
  pack (2 ^ 32) (lookup k y) (foldUpTo 5 (k - 1) (fun Q i => Q * weightOf k x (y.get (i + 1))) 1)

@[code] theorem found_fn : Fn (@found Z) := ⟨⟩

/-! ### Holes -/

def dilute (E S : ℕ) : ℕ := 2 ^ 32 * E / (2 ^ 32 + (squares.mass - S) / 256)

/-- About `2 ^ 31` times the probability that the sites from `i` on are empty, if the earlier ones are. -/
def emptyFrom (v : Codes Z) (i : ℕ) : ℕ := memoRec (v.len - i + 1) (fun T e => if e = 0 then 2 ^ 31 else
  dilute (T (e - 1)) (sumOver (between 3) (v.get (v.len - e)) (ones (v.len - e)) v)) (v.len - i)

@[code] theorem emptyFrom_fn : Fn (@emptyFrom Z) := ⟨⟩

def empty (v : Codes Z) : ℕ := if 2 < Z then emptyFrom v 0 else
  let E := if v.len ≤ 12 then 2 ^ 31 else emptyFrom v 12
  checked E <| foldU 12 (fun l E => if 11 - l < v.len then dilute E (sumU (11 - l) fun j => between 3 (v.get (11 - l)) (v.get j)) else E) E

@[code] theorem empty_fn : Fn (@empty Z) := ⟨⟩

def Checks : Prop := (∀ o < 32768, amp o < 2 ^ 38 ∧ ∀ i < 4, isBelow (order i) o + isBelow (order (i + 4)) o ≤ 1) ∧
  (squares.mass ≤ 2 ^ 39 ∧ hops.mass ≤ 2 ^ 44 ∧ kappa 4 ORG = 1 ∧ kappa 6 ORG = 1) ∧
  ((om 0 0 = 2 ^ 40 ∧ om 2 0 = om 0 2) ∧ ∀ s < first 3, nrm s ≤ 2 * om 0 2) ∧
  ∀ e < 33 * (481 * (15 * 9)), let r := e / 33 / 481 / 15; let n := e / 33 / 481 % 15; let S := e / 33 % 481
    ways 0 n S = 1 ∧ ways 0 (n + 1) S = 1 ∧ (480 < S + e % 33 ∨ ways (r + 1) n S + e % 33 * ways r n S ≤ ways (r + 1) (n + 1) (S + e % 33))

end
end MC.Walk
end

section -- Walk.Study
/-! What a plan says. -/

namespace MC.Walk
open Ex Finset
noncomputable section

variable {Z : ℕ} {a b e i j k l m n p x y N S : ℕ} {v : Codes Z} {s : St Z}

@[simp] theorem checked_eq {α} (a : α) : checked x a = a := keep_eq ..

theorem peek_eq (k) {f} (e : tables[k]? = some (n, f)) (l : i < n) (h : k < 15 ∧ n ≤ 230024 := by decide) : peek k i = f i := by
  have := Tab.div_mod (l.trans_le h.2) k
  --> this : (230024 * k + i) / 230024 = k ∧ (230024 * k + i) % 230024 = i
  rw [peek, add_comm, pool, this.1, this.2, switch_eq, if_pos h.1, List.getD, e]; /-> ⊢ (have t := (some (n, f)).getD (0, id); if i < t.1 then t.2 i else 0) = f i -/ exact if_pos l

theorem between_eq : between k x y = peek k (delta x y) := by rw [between, peek, delta]; /-> ⊢ pool (y + (230024 * k + 131200 - x % 131072)) = pool (y + (131200 - x % 131072) + 230024 * k) -/ exact congrArg _ (by omega)

theorem _root_.MC.Valid.le (h : Valid x) : x ≤ 32639 := by have := MM_cases; unfold Valid at h; omega

theorem delta_spec (hx : Valid x) (hy : Valid y) : delta x y < 230000 ∧ SameSide (delta x y) ∧ (delta x y ≠ 131200 ↔ y ≠ x) := by
  have := hx.le; have := hy.le; rw [delta]; /-> this✝ : x ≤ 32639;  this : y ≤ 32639  ⊢ y + (131200 - x % 131072) < 230000 ∧ SameSide (y + (131200 - x % 131072)) ∧ (y + (131200 - x % 131072) ≠ 131200 ↔ y ≠ x) -/ omega

theorem between_near (k) {f} (e : tables[k]? = some (230000, onSide f)) (hx : Valid x) (hy : Valid y) (h : k < 15 := by decide) :
    between k x y = f (delta x y) := by
  have := delta_spec hx hy
  --> this : delta x y < 230000 ∧ SameSide (delta x y) ∧ (delta x y ≠ 131200 ↔ y ≠ x)
  rw [between_eq, peek_eq k e this.1 ⟨h, by decide⟩, onSide, if_pos this.2.1]

theorem between_profile (hx : Valid x) (hy : Valid y) : between 1 x y = if y ≠ x then profileOf (rel x y) else 0 := by
  have := delta_spec hx hy
  --> this : delta x y < 230000 ∧ SameSide (delta x y) ∧ (delta x y ≠ 131200 ↔ y ≠ x)
  rw [between_eq, peek_eq 1 rfl this.1, profileTab, relOf_delta hx hy]
  --> ⊢ (if SameSide (delta x y) ∧ delta x y ≠ 131200 then profileOf (rel x y) else 0) = …
  exact if_congr ((and_iff_right this.2.1).trans this.2.2) rfl rfl

theorem between_sides {p q : Prop} [Decidable p] [Decidable q] (hx : Valid x) (hy : Valid y) (h : e % 2 ^ 17 = x + if p then 0 else BRA) :
    between 1 e (y + if q then 0 else BRA) = if p ↔ q then between 1 x y else 0 := by
  have := hx.le; have := hy.le
  --> this✝ : x ≤ 32639;  this : y ≤ 32639
  rw [between_eq, between_eq]
  --> ⊢ peek 1 (delta e (y + if q then 0 else 65496)) = if p ↔ q then peek 1 (delta x y) else 0
  generalize k : delta e _ = d
  --> d : ℕ;  k : delta e (y + if q then 0 else 65496) = d
  --> ⊢ peek 1 d = if p ↔ q then peek 1 (delta x y) else 0
  rw [delta] at k
  --> k : (y + if q then 0 else 65496) + (131200 - e % 131072) = d
  split
  --> h✝ : p ↔ q  ⊢ peek 1 d = peek 1 (delta x y)
  · rw [delta]; /-> ⊢ peek 1 d = peek 1 (y + (131200 - x % 131072)) -/ exact congrArg _ (by grind)
  --> h✝ : ¬(p ↔ q)  ⊢ peek 1 d = 0
  · rw [peek_eq 1 rfl (by grind), profileTab, if_neg (by grind)]

/-- `p` is a plan for the root `x` in slot `i`, on the side `m`. -/
def PlanAt (v : Codes Z) (m ends i x p : ℕ) : Prop := Central x ∧ ∃ l, planFor (∑ j ∈ bits m, between 1 x (v.get j)) ends i l = p

def Planned (s : St Z) (kind p : ℕ) : Prop :=
  if kind = 0 then (∃ i ∈ bits s.ket, PlanAt s.codes s.ket (s.nk + 64 * s.nb) i (s.site i) p) ∨
    ∃ i ∈ bits s.bra, PlanAt s.codes s.bra (s.nb + 64 * s.nk + 4096) i (s.site i) p
  else PlanAt s.codes s.bra (s.nb + 64 * s.nk + 4096) (s.index (kind / 4)) (kind / 4) p

theorem studyAt_spec (h : bits m ⊆ range (4 * (2 * Z))) (n : p ≠ 0) (k : studyAt v m e i x l = p) : PlanAt v m e i x p := by
  rw [studyAt, checked_eq, sumOver_eq _ _ v h] at k
  --> k : (if Central x then planFor (∑ i ∈ bits m, between 1 x (Vec.get v i)) e i l else 0) = p
  split at k; /-> h✝ : Central x;  k : planFor (∑ i ∈ bits m, between 1 x (Vec.get v i)) e i l = p -/ exacts [⟨‹_›, l, k⟩, (n k.symm).elim]

theorem studyAny_spec (hk : bits s.ket ⊆ range (4 * (2 * Z))) (hb : bits s.bra ⊆ range (4 * (2 * Z))) (n : p ≠ 0) (h : studyAny s.codes s.ket s.bra s.nk s.nb k l = p) :
    Planned s k p := by
  unfold studyAny at h; extract_lets _ q at h; clear_value q
  --> q : ℕ
  --> h : (if k ≠ 0 then studyAt s.codes s.bra (s.nb + 64 * s.nk + 4096) (s.codes.idxOf (k / 4)) (k / 4) (l + Numerics.plan_par (4 + k % 4) - (par 4 + 8192)) else if q % 64 ∈ bits s.ket then studyAt s.codes s.ket (s.nk + 64 * s.nb) (q % 64) (s.codes.get (q % 64)) (q / 64) else if q % 64 ∈ bits s.bra then studyAt s.codes s.bra (s.nb + 64 * s.nk + 4096) (q % 64) (s.codes.get (q % 64)) (q / 64) else 0) = p
  rw [ite_not] at h; rw [Planned]
  --> h : (if k = 0 then … else studyAt s.codes s.bra (s.nb + 64 * s.nk + 4096) (s.codes.idxOf (k / 4)) (k / 4) (l + Numerics.plan_par (4 + k % 4) - (par 4 + 8192))) = p
  --> ⊢ if k = 0 then (∃ i ∈ bits s.ket, PlanAt s.codes s.ket (s.nk + 64 * s.nb) i (s.site i) p) ∨ ∃ i ∈ bits s.bra, PlanAt s.codes s.bra (s.nb + 64 * s.nk + 4096) i (s.site i) p else PlanAt s.codes s.bra (s.nb + 64 * s.nk + 4096) (s.index (k / 4)) (k / 4) p
  split_ifs at h ⊢
  --> h✝¹ : k = 0;  h✝ : q % 64 ∈ bits s.ket
  --> h : studyAt s.codes s.ket (s.nk + 64 * s.nb) (q % 64) (s.codes.get (q % 64)) (q / 64) = p
  --> ⊢ (∃ i ∈ bits s.ket, PlanAt s.codes s.ket (s.nk + 64 * s.nb) i (s.site i) p) ∨ ∃ i ∈ bits s.bra, PlanAt s.codes s.bra (s.nb + 64 * s.nk + 4096) i (s.site i) p
  exacts [.inl ⟨_, ‹_›, studyAt_spec hk n h⟩, .inr ⟨_, ‹_›, studyAt_spec hb n h⟩, (n h.symm).elim, studyAt_spec hb n h]

theorem planBy_spec {L y mark cost} (h : planBy N L y mark cost l = p) (n : p ≠ 0) (hN : 0 < N ∧ N ≤ 16) (hy : ∀ i < N, y i < 2 ^ 17) :
    ∃ i < N, ∃ e, e % 2 ^ 17 = y i ∧ Central (y i % BRA) ∧ planFor (∑ j ∈ range N, between 1 e (y j)) (mark i / 2 ^ 32) (lane 4 L i) l = p := by
  unfold planBy at h; extract_lets +onlyGivenNames key e at h
  --> key : ℕ → ℕ;  e : ℕ
  --> h : (have l_1 := e / 2 ^ 17 % 16; if Central (e % 2 ^ 17 % 65496) then planFor (sumU N fun i => between 1 e (y i)) (mark l_1 / 2 ^ 32) (L / unitAt 4 l_1 % 16) l else 0) = p
  obtain ⟨i, l, k⟩ : ∃ i < N, e = key i :=
    foldU_induct _ (fun _ e => ∃ i < N, e = key i) ⟨0, hN.1, rfl⟩ fun i _ _ => min_rec' (∃ i < N, · = key i) ⟨_, by omega, rfl⟩
  --> ⊢ ∃ i < N, ∃ e, e % 2 ^ 17 = y i ∧ Central (y i % 65496) ∧ planFor (∑ j ∈ range N, between 1 e (y j)) (mark i / 2 ^ 32) (lane 4 L i) l✝ = p
  have a : key i / _ = _ ∧ key i % _ = _ := Tab.div_mod (hy i l) _
  --> a : key i / 2 ^ 17 = 16 * cost i + i ∧ key i % 2 ^ 17 = y i
  rw [← k] at a
  --> a : e / 2 ^ 17 = 16 * cost i + i ∧ e % 2 ^ 17 = y i
  have r := l.trans_le hN.2
  --> r : i < 16
  simp only [a, Tab.div_mod r, unitAt_eq (b := 4) r, sumU_eq] at h
  --> h : (if Central (y i % 65496) then planFor (∑ i ∈ range N, between 1 e (y i)) (mark i / 2 ^ 32) (L / 2 ^ (4 * i) % 16) l✝ else 0) = p
  split at h; /-> h✝ : Central (y i % 65496);  h : planFor (∑ i ∈ range N, between 1 e (y i)) (mark i / 2 ^ 32) (L / 2 ^ (4 * i) % 16) l✝ = p -/ exacts [⟨i, l, e, a.2, ‹_›, h⟩, (n h.symm).elim]

theorem bitList_spec (h : bits m ⊆ range 16) (e : #(bits m) = a) (l : a < 16) :
    peek 11 (m % 65536) < 2 ^ (4 * a) ∧ ∀ i < a, lane 4 (peek 11 (m % 65536)) i = nth m i := by
  have r : m < 65536 := mask_bits m ▸ Nat.geomSum_lt (n := 16) le_rfl fun _ l => mem_range.1 (h l)
  rw [Nat.mod_eq_of_lt r, peek_eq 11 rfl r]
  --> ⊢ bitList m < 2 ^ (4 * a) ∧ ∀ i < a, lane 4 (bitList m) i = nth m i
  refine ⟨?_, fun i k => by rw [nth, inlined_eq, if_pos r, getLane, Nat.mod_eq_of_lt (b := lanes 4) (k.trans l)]⟩
  --> ⊢ bitList m < 2 ^ (4 * a)
  rw [bitList, popcount_eq (h.trans (by simp)), e]
  --> ⊢ (ofLanes 4 16 fun l => (if l < a then nthBit m l else 0) % 2 ^ 4) < 2 ^ (4 * a)
  rw [ofLanes, sumU_eq, ← sum_subset (range_mono l.le) (fun i _ n => by simp [mem_range.not.1 n]), ← sumU_eq, ← ofLanes]
  --> ⊢ (ofLanes 4 a fun x => (if x < a then nthBit m x else 0) % 2 ^ 4) < 2 ^ (4 * a)
  exact ofLanes_lt fun _ _ => Nat.mod_lt _ (by decide)

theorem mark_spec (h : a + b < 16) (r : l < a + b) : let w := peek 12 (256 * (a + b) + l + 16 * a)
    w % 65536 = (if l < a then 0 else BRA) ∧ w / 2 ^ 32 = if l < a then a + 64 * b else b + 64 * a + 4096 := by
  generalize e : _ + 16 * a = i
  --> i : ℕ;  e : 256 * (a + b) + l + 16 * a = i  ⊢ let w := peek 12 i; …
  have : i / 16 % 16 = a ∧ i / 256 - a = b ∧ i % 16 = l := by
    simp only [show i / 16 = 16 * (a + b) + a by omega, Tab.div_mod (le_self_add.trans_lt h), true_and]; /-> ⊢ i / 256 - a = b ∧ i % 16 = l -/ omega
  rw [peek_eq 12 rfl (by omega), markTab, this.1, this.2.1, this.2.2]
  --> ⊢ let w := if l < a then 2 ^ 16 * (1 + min 1 (a - b)) + 2 ^ 32 * (a + 64 * b) else 65496 + 2 ^ 16 * (1 + min 1 (b - a)) + 2 ^ 32 * (b + 64 * a + 4096); …
  clear e this
  intro w
  --> w : ℕ
  --> ⊢ (w % 65536 = if l < a then 0 else 65496) ∧ w / 2 ^ 32 = if l < a then a + 64 * b else b + 64 * a + 4096
  have : w = ite .. := rfl
  clear_value w
  split_ifs at * <;> omega

theorem studyFor_spec (hk : bits s.ket ⊆ range s.n ∧ #(bits s.ket) = s.nk) (hb : bits s.bra ⊆ range s.n ∧ #(bits s.bra) = s.nb)
    (hv : ∀ i < s.n, Valid (s.site i)) (hn : s.n ≤ 16) (hN : 0 < s.nk + s.nb ∧ s.nk + s.nb < 16) (n : p ≠ 0)
    (h : studyFor (s.nk + s.nb) (.ofFn 4 s.codes.word) s.ket s.bra s.nk l = p) : Planned s 0 p := by
  unfold studyFor at h
  have ha : s.nk < 16 := by omega
  rw [checked_eq, Nat.mod_eq_of_lt ha] at h
  extract_lets L mark y at h
  --> L : ℕ;  mark : ℕ → ℕ;  y : Words (s.nk + s.nb);  g✝ : ℕ → ℕ → ℕ;  row✝ five✝ : ℕ → ℕ
  --> h : planBy (s.nk + s.nb) L y.get mark (fun i => row✝ i * lane 16 (mark i) 1) (l + guess✝ % 65536 - 8192) = p
  have big : range s.n ⊆ range 64 := range_mono (by omega)
  have hL (i) (_ : i < s.nk + s.nb) : lane 4 L i = if i < s.nk then nth s.ket i else nth s.bra (i - s.nk) := by
    have a := bitList_spec (hk.1.trans (range_mono hn)) hk.2 ha
    --> a : peek 11 (s.ket % 65536) < 2 ^ (4 * s.nk) ∧ ∀ i < s.nk, lane 4 (peek 11 (s.ket % 65536)) i = nth s.ket i
    unfold L; rw [unitAt_eq ha, lane_concat a.1]
    --> ⊢ (if i < s.nk then lane 4 (peek 11 (s.ket % 65536)) i else lane 4 (peek 11 (s.bra % 65536)) (i - s.nk)) = …
    exact ite_congr rfl (a.2 i) fun _ => (bitList_spec (hb.1.trans (range_mono hn)) hb.2 (by omega)).2 _ (by omega)
  have mem (i) (l : i < s.nk + s.nb) : if i < s.nk then lane 4 L i ∈ bits s.ket else lane 4 L i ∈ bits s.bra := by
    rw [hL i l]; split; /-> h✝ : i < s.nk  ⊢ nth s.ket i ∈ bits s.ket -/ exacts [nth_mem (hk.1.trans big) (by omega), nth_mem (hb.1.trans big) (by omega)]
  have lt (i) (l : i < s.nk + s.nb) : lane 4 L i < s.n := mem_range.1 (by have := mem i l; split at this; /-> h : planBy (s.nk + s.nb) L y.get mark (fun i => row✝ i * lane 16 (mark i) 1) (l✝ + guess✝ % 65536 - 8192) = p;  i : ℕ;  l : i < s.nk + s.nb;  h✝ : i < s.nk;  this : lane 4 L i ∈ bits s.ket  ⊢ lane 4 L i ∈ range s.n -/ exacts [hk.1 this, hb.1 this])
  have hy (i) (l : i < s.nk + s.nb) : y.get i = s.site (lane 4 L i) + if i < s.nk then 0 else BRA := by
    rw [Words.get_ofFn, if_pos l, (mark_spec hN.2 l).1, endAt, quickGet_eq _ (lane_lt 4 ..), ite_eq_right_iff.2 fun e => ?_, Slots.site]
    --> e : 6 < s.nk + s.nb ∧ L = ofLanes 4 (s.nk + s.nb) id
    --> ⊢ lane 16 ((Words.ofFn 4 s.codes.word).get (i / 4)) (i % 4) = s.codes.get (lane 4 L i)
    rw [e.2, lane_ofLanes (b := 4) (f := id) fun _ l => l.trans hN.2, if_pos l, Words.get_ofFn, if_pos (by omega)]; /-> ⊢ lane 16 (s.codes.word (i / 4)) (i % 4) = s.codes.get (id i) -/ rfl
  have v (i l) := hv _ (lt i l)
  --> v : ∀ i < s.nk + s.nb, Valid (s.site (lane 4 L i))
  obtain ⟨i, r, e, k, c, h⟩ := planBy_spec h n (by omega) fun i l => by have := (v i l).le; rw [hy i l]; clear * - this; /-> i : ℕ;  this : s.site (lane 4 L i) ≤ 32639  ⊢ (s.site (lane 4 L i) + if i < s.nk then 0 else 65496) < 2 ^ 17 -/ split <;> omega
  --> i : ℕ;  r : i < s.nk + s.nb;  e : ℕ;  k : e % 2 ^ 17 = y.get i;  c : Central (y.get i % 65496)
  --> h : planFor (∑ j ∈ range (s.nk + s.nb), between 1 e (y.get j)) (mark i / 2 ^ 32) (lane 4 L i) (l + guess✝ % 65536 - 8192) = p
  rw [hy i r] at k c
  --> k : e % 2 ^ 17 = s.site (lane 4 L i) + if i < s.nk then 0 else 65496
  --> c : Central ((s.site (lane 4 L i) + if i < s.nk then 0 else 65496) % 65496)
  replace c : Central (s.site (lane 4 L i)) := by convert c using 1; have := (v i r).le; clear * - this; /-> this : s.site (lane 4 L i) ≤ 32639  ⊢ s.site (lane 4 L i) = (s.site (lane 4 L i) + if i < s.nk then 0 else 65496) % 65496 -/ split <;> omega
  rw [(mark_spec hN.2 r).2, sum_congr rfl fun j l => by have l := mem_range.1 l; rw [hy j l, between_sides (v i r) (v j l) k, hL j l], sum_range_add] at h
  specialize mem i r
  --> mem : if i < s.nk then lane 4 L i ∈ bits s.ket else lane 4 L i ∈ bits s.bra
  generalize lane 4 L i = t at c h mem
  --> t : ℕ;  c : Central (s.site t);  mem : if i < s.nk then t ∈ bits s.ket else t ∈ bits s.bra
  by_cases l : i < s.nk <;> simp +contextual only [l, fun j => (@mem_range s.nk j).1, le_self_add.not_gt, iff_true, iff_false, not_true, not_false_eq_true,
    ↓reduceIte, sum_const_zero, add_zero, zero_add, Nat.add_sub_cancel_left] at h mem
  --> h✝ : planBy (s.nk + s.nb) L y.get mark (fun i => row✝ i * lane 16 (mark i) 1) (l✝ + guess✝ % 65536 - 8192) = p
  --> l : i < s.nk
  --> h : planFor (∑ x ∈ range s.nk, between 1 (s.site t) (s.site (nth s.ket x))) (s.nk + 64 * s.nb) t (l✝ + guess✝ % 65536 - 8192) = p
  --> mem : t ∈ bits s.ket
  · exact .inl ⟨t, mem, c, by rw [← sum_nth (hk.1.trans big), hk.2]; /-> ⊢ ∃ l, planFor (∑ i ∈ range s.nk, between 1 (s.site t) (s.codes.get (nth s.ket i))) (s.nk + 64 * s.nb) t l = p -/ exact ⟨_, h⟩⟩
  --> h✝ : planBy (s.nk + s.nb) L y.get mark (fun i => row✝ i * lane 16 (mark i) 1) (l✝ + guess✝ % 65536 - 8192) = p
  --> l : ¬i < s.nk
  --> h : planFor (∑ x ∈ range s.nb, between 1 (s.site t) (s.site (nth s.bra x))) (s.nb + 64 * s.nk + 4096) t (l✝ + guess✝ % 65536 - 8192) = p
  --> mem : t ∈ bits s.bra
  · exact .inr ⟨t, mem, c, by rw [← sum_nth (hb.1.trans big), hb.2]; /-> ⊢ ∃ l, planFor (∑ i ∈ range s.nb, between 1 (s.site t) (s.codes.get (nth s.bra i))) (s.nb + 64 * s.nk + 4096) t l = p -/ exact ⟨_, h⟩⟩

/-! ### Reading a plan -/

def Rates.order (R : Rates) : ℕ := R.plan / 2 ^ 32 % 8

/-- What is known about the offsets `o i`, `i ∈ O`, of the other ket ends. -/
structure Rates.Sums (R : Rates) (O : Finset ℕ) (o : ℕ → ℕ) : Prop where
  pairs : ∑ i ∈ O, amp (o i) / 2 ^ 18 ≤ 4096 * (R.pairs + 1)
  sum : #O < 16 → R.others = #O ∧ ∀ k, IsSize k → k ≠ 2 → R.sum k = ∑ i ∈ O, kappa k (o i)
  side : R.row % 2 = 0 → ∀ i ∈ O, isBelow R.order (o i) = 0

theorem planFor_spec {R : Rates} (h : planFor S (a + 64 * b + 4096 * e) i l = R.plan) (r : a < 64 ∧ b < 64 ∧ e < 2 ∧ i < 64) :
    (R.a = a ∧ R.plan / 2 ^ 42 % 64 = b ∧ R.plan / 2 ^ 48 % 2 = e ∧ R.root = i) ∧ R.plan % 2 ^ 32 = S / 2 ^ 12 % 2 ^ 32 ∧
    ∃ h < 2, R.plan / 2 ^ 32 % 16 = sideTab (512 * a + 256 * h + lane 8 (S / 2 ^ 44) h) % 16 := by
  unfold planFor at h
  --> h : (have side := fun h => peek 6 (512 * ((a + 64 * b + 4096 * e) % 64) + 256 * h + lane 8 (S / 2 ^ 44) h) % 16; S / 2 ^ 12 % 2 ^ 32 + 2 ^ 32 * (min (side 0) (side 1) + 16 * ((a + 64 * b + 4096 * e) % 8192 + 8192 * (i % 64 + 64 * (min (l / 32 - 257) 510 + 1))))) = R.plan
  rw [show (a + 64 * b + 4096 * e) % 64 = a by omega, Nat.mod_eq_of_lt (b := 8192) (by omega), Nat.mod_eq_of_lt r.2.2.2] at h
  --> h : (have side := fun h => peek 6 (512 * a + 256 * h + lane 8 (S / 2 ^ 44) h) % 16; S / 2 ^ 12 % 2 ^ 32 + 2 ^ 32 * (min (side 0) (side 1) + 16 * (a + 64 * b + 4096 * e + 8192 * (i + 64 * (min (l / 32 - 257) 510 + 1))))) = R.plan
  extract_lets side at h
  --> side : ℕ → ℕ;  h : … = R.plan
  obtain ⟨j, k, m⟩ := min_rec' (∃ h < 2, · = side h) ⟨0, two_pos, rfl⟩ ⟨1, one_lt_two, rfl⟩
  --> j : ℕ;  k : j < 2;  m : min (side 0) (side 1) = side j
  have g : side j = sideTab _ % 16 := congrArg (· % 16) (peek_eq 6 rfl (by have := lane_lt 8 (S / 2 ^ 44) j; clear * - this r k; /-> this : lane 8 (S / 2 ^ 44) j < 2 ^ 8  ⊢ 512 * a + 256 * j + lane 8 (S / 2 ^ 44) j < 32768 -/ omega))
  --> g : side j = sideTab (512 * a + 256 * j + lane 8 (S / 2 ^ 44) j) % 16
  have u : side j < 16 := Nat.mod_lt _ (by decide)
  rw [m] at h
  --> h : S / 2 ^ 12 % 2 ^ 32 + 2 ^ 32 * (side j + …) = R.plan
  replace h := (Nat.div_mod_unique (Nat.two_pow_pos 32)).2 ⟨h, Nat.mod_lt _ (by decide)⟩
  --> h : R.plan / 2 ^ 32 = side j + … ∧ R.plan % 2 ^ 32 = S / 2 ^ 12 % 2 ^ 32
  rw [Rates.a, Rates.root]
  --> ⊢ (R.plan / 2 ^ 36 % 64 = a ∧ R.plan / 2 ^ 42 % 64 = b ∧ R.plan / 2 ^ 48 % 2 = e ∧ R.plan / 2 ^ 49 % 64 = i) ∧ …
  generalize min _ 510 + 1 = t, side j = z, R.plan = p at h g u
  --> t z p : ℕ
  --> h : p / 2 ^ 32 = z + 16 * (a + 64 * b + 4096 * e + 8192 * (i + 64 * t)) ∧ p % 2 ^ 32 = S / 2 ^ 12 % 2 ^ 32
  --> g : z = sideTab (512 * a + 256 * j + lane 8 (S / 2 ^ 44) j) % 16;  u : z < 16
  --> ⊢ (p / 2 ^ 36 % 64 = a ∧ p / 2 ^ 42 % 64 = b ∧ p / 2 ^ 48 % 2 = e ∧ p / 2 ^ 49 % 64 = i) ∧ p % 2 ^ 32 = S / 2 ^ 12 % 2 ^ 32 ∧ ∃ h < 2, p / 2 ^ 32 % 16 = …
  refine ⟨?_, h.2, j, k, .trans ?_ g⟩ <;> replace h := h.1 <;> clear * - h u r <;> omega

theorem kappa_mem (k o) : 1 ≤ kappa k o ∧ kappa k o ≤ 32 := by unfold kappa; /-> ⊢ (1 ≤ if k ≤ 6 then tabled 65536 (fun i => kernelAt (4 + i % 2) (delta 2570 (i / 2))) (2 * o + k / 2 % 2) % 32 + 1 else 1) ∧ (if k ≤ 6 then tabled 65536 (fun i => kernelAt (4 + i % 2) (delta 2570 (i / 2))) (2 * o + k / 2 % 2) % 32 + 1 else 1) ≤ 32 -/ split <;> omega

theorem isBelow_le (g o) : isBelow g o ≤ 1 := by unfold isBelow; /-> ⊢ (if Tab.line g o < Tab.line g 2570 then 1 else 0) ≤ 1 -/ split <;> omega

theorem sideTab_spec {B : ℕ → ℕ} (h : sideTab (512 * (n + 1) + 256 * j + lane 8 S j) % 16 = p) (l : p < 8) (r : j < 2) (k : n < 16 → Lanes 4 4 S B) :
    ∃ i < 4, p = order i ∧ B i = 0 ∨ p = order (i + 4) ∧ B i = n := by
  have := lane_lt 8 S j
  --> this : lane 8 S j < 2 ^ 8
  generalize e : _ + lane 8 S j = x at h
  --> x : ℕ;  e : 512 * (n + 1) + 256 * j + lane 8 S j = x;  h : sideTab x % 16 = p
  replace e : x / 512 - 1 = n ∧ x / 256 % 2 = j ∧ x % 2 ^ (4 * 2) = lane (4 * 2) S j := by clear * - this e r; norm_num; /-> ⊢ x / 512 - 1 = n ∧ x / 256 % 2 = j ∧ x % 256 = lane 8 S j -/ omega
  rw [sideTab, e.1, e.2.1] at h
  --> h : foldU 2 (fun l g => have i := j * 2 + l; if 15 < n then g else if lane 4 x l = 0 then order i else if lane 4 x l = n then order (i + 4) else g) 8 % 16 = p
  revert h
  --> ⊢ foldU 2 (fun l g => have i := j * 2 + l; if 15 < n then g else if lane 4 x l = 0 then order i else if lane 4 x l = n then order (i + 4) else g) 8 % 16 = p → …
  refine foldU_induct _ (fun _ g => g % 16 = p → _) (by omega) fun i m g ih => ?_
  --> i : ℕ;  m : i < 2;  g : ℕ
  --> ih : g % 16 = p → ∃ i < 4, p = order i ∧ B i = 0 ∨ p = order (i + 4) ∧ B i = n
  --> ⊢ (have i_1 := j * 2 + i; if 15 < n then g else if lane 4 x i = 0 then order i_1 else if lane 4 x i = n then order (i_1 + 4) else g) % 16 = p → …
  dsimp only
  --> ⊢ (if 15 < n then g else if lane 4 x i = 0 then order (j * 2 + i) else if lane 4 x i = n then order (j * 2 + i + 4) else g) % 16 = p → …
  split; /-> h✝ : 15 < n  ⊢ g % 16 = p → ∃ i < 4, p = order i ∧ B i = 0 ∨ p = order (i + 4) ∧ B i = n -/ exact ih
  --> h✝ : ¬15 < n  ⊢ (if lane 4 x i = 0 then order (j * 2 + i) else …) % 16 = p → …
  have q : j * 2 + i < 4 := by omega
  have : lane 4 x i = B (j * 2 + i) := by rw [← k (by omega) _ q, add_comm, mul_comm, ← lane_lane m, ← e.2.2, lane_mod, if_pos m]
  have o (i) : order i % 16 = order i := Nat.mod_mod ..
  rw [this]; split_ifs
  --> h✝ : B (j * 2 + i) = 0
  --> ⊢ order (j * 2 + i) % 16 = p → ∃ i < 4, p = order i ∧ B i = 0 ∨ p = order (i + 4) ∧ B i = n
  exacts [fun h => ⟨_, q, .inl ⟨h ▸ o _, ‹_›⟩⟩, fun h => ⟨_, q, .inr ⟨h ▸ o _, ‹_›⟩⟩, ih]

variable [Fact Checks]

theorem amp_lt (h : Valid x) : amp x < 2 ^ 38 := ((Fact.out : Checks).1 x h.lt).1

theorem sums_planFor {R : Rates} {O : Finset ℕ} {o : ℕ → ℕ} (h : planFor (∑ i ∈ O, profileOf (o i)) (#O + 1 + 64 * b + 4096 * e) i l = R.plan)
    (r : #O + 1 < 64 ∧ b < 64 ∧ e < 2 ∧ i < 64) (v : ∀ i, Valid (o i)) : R.Sums O o := by
  obtain ⟨⟨a, -⟩, low, j, lj, side⟩ := planFor_spec h r
  --> a : R.a = #O + 1;  low : R.plan % 2 ^ 32 = (∑ i ∈ O, profileOf (o i)) / 2 ^ 12 % 2 ^ 32;  j : ℕ
  --> lj : j < 2
  --> side : R.plan / 2 ^ 32 % 16 = sideTab (512 * (#O + 1) + 256 * j + lane 8 ((∑ i ∈ O, profileOf (o i)) / 2 ^ 44) j) % 16
  clear h
  let B (l) := ∑ i ∈ O, isBelow (order l) (o i)
  have le {f : ℕ → ℕ} {n} (h : ∀ i, f i ≤ n) : ∑ i ∈ O, f i ≤ #O * n := sum_le_card_nsmul _ _ _ fun i _ => h i
  have e : ∑ i ∈ O, profileOf (o i) = ∑ i ∈ O, amp (o i) / 2 ^ 18 + #O +
      2 ^ 26 * (∑ i ∈ O, kappa 4 (o i) + 512 * (∑ i ∈ O, kappa 6 (o i) + 512 * ofLanes 4 4 B)) := by
    simp only [profileOf, sum_add_distrib, ← mul_sum, ofLanes, sealed_eq, sumU_eq, B, sum_mul, card_eq_sum_ones]; /-> ⊢ ∑ x ∈ O, amp (o x) / 2 ^ 18 + ∑ x ∈ O, 1 + 2 ^ 26 * (∑ x ∈ O, kappa 4 (o x) + 512 * (∑ x ∈ O, kappa 6 (o x) + 512 * ∑ i ∈ O, ∑ l ∈ range 4, isBelow (order l) (o i) * 2 ^ (4 * l))) = ∑ x ∈ O, amp (o x) / 2 ^ 18 + ∑ x ∈ O, 1 + 2 ^ 26 * (∑ x ∈ O, kappa 4 (o x) + 512 * (∑ x ∈ O, kappa 6 (o x) + 512 * ∑ l ∈ range 4, ∑ i ∈ O, isBelow (order l) (o i) * 2 ^ (4 * l))) -/ rw [sum_comm]
  generalize ∑ i ∈ O, profileOf (o i) = S at *
  --> S : ℕ;  low : R.plan % 2 ^ 32 = S / 2 ^ 12 % 2 ^ 32
  --> side : R.plan / 2 ^ 32 % 16 = sideTab (512 * (#O + 1) + 256 * j + lane 8 (S / 2 ^ 44) j) % 16
  --> e : S = ∑ i ∈ O, amp (o i) / 2 ^ 18 + #O + 2 ^ 26 * (∑ i ∈ O, kappa 4 (o i) + 512 * (∑ i ∈ O, kappa 6 (o i) + 512 * ofLanes 4 4 B))
  replace e := (Nat.div_mod_unique (Nat.two_pow_pos 26)).2 ⟨e.symm, by
    --> ⊢ ∑ i ∈ O, amp (o i) / 2 ^ 18 + #O < 2 ^ 26
    have := @le (fun i => amp (o i) / 2 ^ 18) (2 ^ 20) fun i => by have := amp_lt (v i); clear * - this; /-> e : ℕ;  this : amp (o i) < 2 ^ 38  ⊢ amp (o i) / 2 ^ 18 ≤ 2 ^ 20 -/ omega
    --> this : ∑ i ∈ O, amp (o i) / 2 ^ 18 ≤ #O * 2 ^ 20
    clear * - this r; /-> e : ℕ;  r : #O + 1 < 64 ∧ b < 64 ∧ e < 2 ∧ i < 64 -/ omega⟩
  --> e : S / 2 ^ 26 = ∑ i ∈ O, kappa 4 (o i) + … ∧ S % 2 ^ 26 = ∑ i ∈ O, amp (o i) / 2 ^ 18 + #O
  have few (n : #O < 16) : R.plan / 2 ^ 14 % 512 = ∑ i ∈ O, kappa 4 (o i) ∧ R.plan / 2 ^ 23 % 512 = ∑ i ∈ O, kappa 6 (o i) ∧ S / 2 ^ 44 = ofLanes 4 4 B := by
    have := And.intro e.1 (And.intro (le fun i => (kappa_mem 4 (o i)).2) (le fun i => (kappa_mem 6 (o i)).2))
    --> this : S / 2 ^ 26 = ∑ i ∈ O, kappa 4 (o i) + 512 * (∑ i ∈ O, kappa 6 (o i) + 512 * ofLanes 4 4 B) ∧ ∑ i ∈ O, kappa 4 (o i) ≤ #O * 32 ∧ ∑ i ∈ O, kappa 6 (o i) ≤ #O * 32
    clear * - this n low; /-> e : ℕ -/ omega
  refine ⟨by rw [Rates.pairs]; have := e.2; clear * - this low; omega, fun n => ?_, fun z => ?_⟩
  --> n : #O < 16  ⊢ R.others = #O ∧ ∀ (k : ℕ), IsSize k → k ≠ 2 → R.sum k = ∑ i ∈ O, kappa k (o i)
  · have : R.others = #O := by rw [Rates.others]; rw [Rates.a] at a; clear * - a n; /-> e : ℕ;  a : R.plan / 2 ^ 36 % 64 = #O + 1  ⊢ (R.plan / 2 ^ 36 + 15) % 16 = #O -/ omega
    refine ⟨this, fun k s t => ?_⟩
    --> k : ℕ;  s : IsSize k;  t : k ≠ 2
    rw [Rates.sum, this, (few n).1, (few n).2.1]
    --> ⊢ (if k = 4 then ∑ i ∈ O, kappa 4 (o i) else if k = 6 then ∑ i ∈ O, kappa 6 (o i) else #O) = ∑ i ∈ O, kappa k (o i)
    split_ifs with a b; rw [a]; /-> r : #O + 1 < 64 ∧ b✝ < 64 ∧ e✝ < 2 ∧ i < 64;  a : ¬k = 4;  b : k = 6  ⊢ ∑ i ∈ O, kappa 6 (o i) = ∑ i ∈ O, kappa k (o i) -/ rw [b]
    --> r : #O + 1 < 64 ∧ b✝ < 64 ∧ e✝ < 2 ∧ i < 64;  a : ¬k = 4;  b : ¬k = 6  ⊢ #O = ∑ i ∈ O, kappa k (o i)
    rw [sum_const_nat (m := 1) fun _ _ => by exact if_neg (by clear * - a b s t; omega), mul_one]
  --> z : R.row % 2 = 0  ⊢ ∀ i ∈ O, isBelow R.order (o i) = 0
  have g : R.plan / 2 ^ 32 % 16 = R.order := by rw [Rates.order]; rw [Rates.row] at z; clear * - z; /-> e : ℕ;  z : R.plan / 2 ^ 35 % 8192 % 2 = 0  ⊢ R.plan / 2 ^ 32 % 16 = R.plan / 2 ^ 32 % 8 -/ omega
  obtain ⟨i, l, ⟨g, e⟩ | ⟨g, e⟩⟩ := sideTab_spec (B := B) (side.symm.trans g) (Nat.mod_lt _ (by decide)) lj fun n =>
    .of_modEq (fun l _ => (le fun _ => isBelow_le ..).trans_lt (by simpa)) (by rw [(few n).2.2])
  --> r : #O + 1 < 64 ∧ b < 64 ∧ e✝¹ < 2 ∧ i✝ < 64;  l : i < 4;  g : R.order = order i;  e : B i = 0
  · exact g ▸ sum_eq_zero_iff.1 e
  --> r : #O + 1 < 64 ∧ b < 64 ∧ e✝¹ < 2 ∧ i✝ < 64;  l : i < 4;  g : R.order = order (i + 4);  e : B i = #O
  · have := le fun j => ((Fact.out : Checks).1 _ (v j).lt).2 i l
    --> this : ∑ i_1 ∈ O, (isBelow (order i) (o i_1) + isBelow (order (i + 4)) (o i_1)) ≤ #O * 1
    rw [sum_add_distrib, ← e, mul_one] at this
    --> this : ∑ x ∈ O, isBelow (order i) (o x) + ∑ x ∈ O, isBelow (order (i + 4)) (o x) ≤ B i
    exact g ▸ sum_eq_zero_iff.1 (Nat.le_zero.1 (Nat.le_of_add_le_add_left this))

theorem weightOf_eq (hx : Valid x) (hy : Valid y) (n : y ≠ x) (s : IsSize k) (t : k ≠ 2) : weightOf k x y = kappa k (rel x y) := by
  have a := amp_lt (valid_rel x y)
  --> a : amp (rel x y) < 2 ^ 38
  rw [weightOf, between_profile hx hy, if_pos n]
  --> ⊢ max 1 ((profileOf (rel x y) / 2 ^ 26 % 2 ^ 18 * if k = 4 then 512 else if k = 6 then 1 else 0) / 512 % 512) = kappa k (rel x y)
  generalize rel x y = o at a
  --> o : ℕ;  a : amp o < 2 ^ 38  ⊢ max 1 ((profileOf o / 2 ^ 26 % 2 ^ 18 * …) / 512 % 512) = kappa k o
  have := kappa_mem 4 o; have := kappa_mem 6 o
  --> this✝ : 1 ≤ kappa 4 o ∧ kappa 4 o ≤ 32;  this : 1 ≤ kappa 6 o ∧ kappa 6 o ≤ 32
  rw [show profileOf o / 2 ^ 26 % 2 ^ 18 = kappa 4 o + 512 * kappa 6 o by rw [profileOf]; /-> ⊢ (amp o / 2 ^ 18 + 1 + 2 ^ 26 * (kappa 4 o + 512 * (kappa 6 o + 512 * ofLanes 4 4 fun i => isBelow (order i) o))) / 2 ^ 26 % 2 ^ 18 = kappa 4 o + 512 * kappa 6 o -/ omega]
  --> ⊢ max 1 (((kappa 4 o + 512 * kappa 6 o) * …) / 512 % 512) = kappa k o
  split_ifs with a b; rw [a]; omega; rw [b]; /-> a : ¬k = 4;  b : k = 6  ⊢ max 1 ((kappa 4 o + 512 * kappa 6 o) * 1 / 512 % 512) = kappa 6 o -/ omega
  --> a : ¬k = 4;  b : ¬k = 6  ⊢ max 1 ((kappa 4 o + 512 * kappa 6 o) * 0 / 512 % 512) = kappa k o
  rw [mul_zero]; /-> ⊢ max 1 (0 / 512 % 512) = kappa k o -/ exact (if_neg (show ¬k ≤ 6 by omega)).symm

theorem ampSign_lt (o) : ampSign o < 2 := by unfold ampSign; /-> ⊢ (if Tab.rawPair o < 2 ^ 30 then 1 else 0) < 2 -/ split <;> decide

theorem between_amp (hx : Valid x) (hy : Valid y) : between 2 x y / 2 % 2 ^ 38 = amp (rel x y) ∧
    between 2 x y / 2 ^ 19 % 2 ^ 20 = amp (rel x y) / 2 ^ 18 ∧ between 2 x y % 2 = ampSign (rel x y) := by
  have := amp_lt (valid_rel x y)
  --> this : amp (rel x y) < 2 ^ 38
  have := ampSign_lt (rel x y)
  --> this : ampSign (rel x y) < 2
  rw [between_near 2 rfl hx hy, ampTab, relOf_delta hx hy]; /-> ⊢ (2 * amp (rel x y) + ampSign (rel x y) % 2) / 2 % 2 ^ 38 = amp (rel x y) ∧ (2 * amp (rel x y) + ampSign (rel x y) % 2) / 2 ^ 19 % 2 ^ 20 = amp (rel x y) / 2 ^ 18 ∧ (2 * amp (rel x y) + ampSign (rel x y) % 2) % 2 = ampSign (rel x y) -/ omega

end
end MC.Walk
end

section -- Walk.Step
/-! The program of the walker.  Lean is slow on a big recursive function, so the choices are made by other functions. -/

namespace MC
open Ex Finset Rnd Numerics
noncomputable section

variable {Z : ℕ}

/-- The first `n` holes, with the net 1. -/
def St.bare {c} (s : St c) (n : ℕ) : St c := ⟨⟨⟨n, s.codes.words⟩, .ofFn c fun _ => 0, 0, 0⟩, .one, 0, 0, 3 * 65536⟩

def St.face {c} (s : St c) (p : ℕ) : St c := let m := ifEq (p / 2 ^ 48 % 2) 0
  ⟨⟨s.codes, s.wires, m s.ket s.bra, m s.bra s.ket⟩, s.net, p / 2 ^ 36 % 64, p / 2 ^ 42 % 64, s.nu⟩

/-- Resets the index unless it is below `n`. -/
def Rnd.short {α} (m : Rnd α) (n : ℕ) : Rnd α := fun d j => if j < n then m d j else m.fresh d j

namespace Walk

/-- Move `p`, in cell `r` of the `q` that share the weight `W`.  0 means that nothing happens. -/
def outcome (p W q r : ℕ) : ℕ := pack (2 ^ 32) p (2 * q + if q ≤ W % q + r then 1 else 0)

@[code] def moveOf (e : ℕ) : ℕ := low (2 ^ 32) e

@[code] def shareOf (e : ℕ) : ℕ := high (2 ^ 32) e

@[code] def weight (W e : ℕ) : ℕ := W / (shareOf e / 2) + shareOf e % 2

@[code] def rareHop (v : ℕ) : ℕ := hop (hops.draw v)

def plus (x o : ℕ) : ℕ := peek 10 ((x + o) % 65536)

def hopAt (v : ℕ) : ℕ := let o := peek 9 (min (v / 2 ^ 29) 32767); if o < 2 ^ 15 then o else rareHop v

/-- Bounds the amplitude of a pair, in units of `2 ^ -22`. -/
def tie (x y : ℕ) : ℕ := between 2 x y / 2 ^ 19 % 2 ^ 20 + 1

def seats : ℕ × ℕ → ℕ → ℕ := fun (x, q) y => tie x y * (q % 2 ^ 34) / 2 ^ 21 + 1

@[code] def nearWord (x i m w : ℕ) : ℕ := inlined (foldU 4 (fun l => max (masked tie x m w l * 64 + l)) 0 + i)

/-- `w * a / 2 ^ 28`, rounded by `u < 2 ^ 51`. -/
def part (w a u : ℕ) : ℕ := ((w % 2 ^ 24 * a + u / 2 ^ 23) / 2 ^ 24 + w / 2 ^ 24 * a) / 16

/-- The number of legs that close, or at least 16 if one is blocked. -/
def tally (v : Codes Z) (m : ℕ) (C : Cluster) (k x : ℕ) : ℕ :=
  let Y := Words.ofFn 16 v.get
  let o := ORG - C.spot C.leg
  checked o <| foldUpTo 10 k (fun j l => if 16 ≤ j then j else
    let y := plus x (o + C.spot l)
    let i := if Z ≤ 2 then quickIdx Y y else v.idxOf y
    if v.len ≤ i then j else j + 16 - 15 * getLane 1 m i) 0

@[code] theorem tally_fn : Fn (@tally Z) := ⟨⟩

/-- What the choices at a node depend on.  `m` is the side of the root. -/
structure View (Z : ℕ) extends Rates where
  (m w kind : ℕ)
  v : Codes Z

namespace View
variable (V : View Z)

def x : ℕ := if V.kind = 0 then V.v.get V.root else V.kind / 4

def rest : ℕ := V.m - pow2 V.root

def cluster (x c h q r : ℕ) : ℕ :=
  let j := tally V.v V.m (decode h) (size c) x
  if j < 16 ∧ Takes V.a c (j = size c) then
    let q := min q (V.cells (11 * (size c / 2) + j))
    if r < q then outcome (2 * h + 1) (2048 * V.w) q r else 0
  else 0

def hopTo (x y q r : ℕ) : ℕ := if V.v.idxOf y = V.v.len then outcome (2 * (2 * y + between 2 x y % 2)) (2048 * V.w) q r else 0

/-- A cluster, the number of its cells per unit of norm, and which of them this is. -/
def drawn (c q z r : ℕ) : ℕ × ℕ × ℕ :=
  let n := V.info (11 * c + 21)
  let e := blind (2 * c + 2) (z / n)
  let t := keep e <| checked e <| search 10 0 (fun ρ => V.info (11 * c + (11 + ρ))) (z % n % 512)
  (rootAt (2 * c + 2) e (V.plan / 2 ^ 32 % 8) (t % 64), V.info (11 * c + (11 + t % 64)) * q, q * (t / 64) + r)

def sought (x k Q e r : ℕ) : ℕ × ℕ × ℕ :=
  let f := if e = 0 then 2 ^ 31 else found V.v V.rest k x (e % 2 ^ 16)
  let h := low (2 ^ 32) f
  if h < 2 ^ 31 then (h, high (2 ^ 32) f * Q / nrmAt h, (Q * (e / 2 ^ 16) + r) / nrmAt h) else (0, 0, 0)

def tried (x c : ℕ) (t : ℕ × ℕ × ℕ) : ℕ := if t.2.2 < t.2.1 then V.cluster x c t.1 t.2.1 t.2.2 else 0

def blindly (x c q u : ℕ) : ℕ := V.tried x c (V.drawn c q (u / q) (u % q))

@[code] theorem blindly_fn : Fn (@blindly Z) := ⟨⟩

def bySet (x c q u : ℕ) : ℕ :=
  let k := 2 * c - 6; let Q := factor k * q
  V.tried x c (V.sought x k Q (subset V.v V.rest k x V.others (V.sum k) (u / Q)) (u % Q))

@[code] theorem bySet_fn : Fn (@bySet Z) := ⟨⟩

def event (x c u : ℕ) : ℕ :=
  let q := V.cells c
  if Hops V.a c then V.hopTo x (plus x (hopAt (u / q))) q (u % q) else if c < 5 then V.blindly x c q u else V.bySet x c q u

def draw (u : ℕ) : ℕ := checked u <| let t := V.locate (u % 2 ^ 51); if t % 64 < 9 then V.event V.x (t % 64) (t / 64) else 0

@[code] theorem draw_fn : Fn (@draw Z) := ⟨⟩

def closeAt (x q u i r : ℕ) : ℕ :=
  let y := V.v.get i
  let a := between 2 x y
  64 * (2 * ((part V.w (a / 2 % 2 ^ 38) u + r) / seats (x, q) y) + a % 2) + i

def tied (m : ℕ) : ℕ := checked m (sumOver tie (V.v.get V.root) m V.v)

@[code] theorem tied_fn : Fn (@tied Z) := ⟨⟩

/-- The weight, sign and slot for closing with one of the partners `m`, or else 63. -/
def pair (m q u d : ℕ) : ℕ := checked u <|
  let x := V.v.get V.root
  let q := if V.ties * q < 2 ^ 33 - 2 ^ 27 then q else min q ((4096 - V.a) * 2 ^ 21 / max (sumOver tie x m V.v) 1)
  let t := seekOver seats (x, q) m V.v (d % 4096)
  if t % 64 = 63 then 63 else V.closeAt x q u (t % 64) (t / 64)

@[code] theorem pair_fn : Fn (@pair Z) := ⟨⟩

/-- A partner that deserves a draw of its own, and a reserve for the others.  Or else 0. -/
def peel (m nu b : ℕ) : ℕ := checked m <|
  let x := V.v.get V.root
  let i := chainU (fun j rest => if m < 16 ^ j then 0 else max (nearWord x (4 * j) (m / 16 ^ j) (V.v.word j)) (rest ())) (fun _ => 0) (2 * Z) 0 % 64
  if i ∈ bits m ∧ m ≠ pow2 i then
    let v := V.reserve 1 nu V.w (sumOver tie x (m - pow2 i) V.v)
    if V.reserve 1 nu V.w (tie x (V.v.get i)) + v ≤ b then 64 * v + i else 0
  else 0

@[code] theorem peel_fn : Fn (@peel Z) := ⟨⟩

end View

/-! ### Leaves.  The plan is the value of the net, in units of `2 ^ -27`, plus `2 ^ 52`. -/

def negative (p : ℕ) : ℕ := min 1 (2 ^ 52 - p)

def absolute (p : ℕ) : ℕ := p - 2 ^ 52 + (2 ^ 52 - p)

@[code] def holeRate (e l W b : ℕ) : ℕ :=
  W / (b / 2 ^ 26 * (peek 7 (b / 2 ^ 40 % 32768) % 256) / 256 + 1) + W / 256 * peek 14 ((l - (par 4 + 4096)) / 32 % 256) / (if e = 0 then par 18 else par 19) + 1

@[code] def holePortion (n l X w b : ℕ) : ℕ :=
  let q e := holeRate e l (w * X / 65536) (b - w * X / 8)
  w * 1800 / (n * (q 0 / 16 + q 1) + 1)

def leafBudget (v : Codes Z) (σ W b r : ℕ) : ℕ := let P := times (64 * W) (empty v); b + σ * P - ((1 - σ) * P + W * v.len / 65536 + 2 + r)

@[code] theorem leafBudget_fn : Fn (@leafBudget Z) := ⟨⟩

def fillAt (v : Codes Z) (W i e x q r : ℕ) : ℕ := if i + 1 - e ≤ v.idxOf x then outcome (64 * (2 * x + e) + i) W q r else 0

def holeAt (v : Codes Z) (W p q i u : ℕ) : ℕ :=
  if u < squares.mass * p then fillAt v W i 0 (shift (v.get i) (hop (squares.draw (u / p)))) p (u % p)
  else fillAt v W i 1 (v.get i) q ((u - squares.mass * p) % q)

@[code] def holeCells (p q : ℕ) : ℕ := squares.mass * p + 2 ^ 40 * q

def holeDraw (v : Codes Z) (W p q u : ℕ) : ℕ := let M := holeCells p q; if u < v.len * M then holeAt v W p q (u / M) (u % M) else 0

@[code] theorem holeDraw_fn : Fn (@holeDraw Z) := ⟨⟩

def studyRest (s : St Z) (kind imp : ℕ) : ℕ :=
  if s.Fits then
    if s.nk + s.nb + kind = 0 then if lowerSide ∨ s.codes.findIdx (fun _ y => ¬Central y) () = s.n then
      let U := (s.net.resize CAP).upper; if U = 2 ^ 64 - 1 then 0 else U else 0
    else studyAny s.codes s.ket s.bra s.nk s.nb kind (imp + 8192 - par 21 * s.n)
  else 0

@[code] theorem studyRest_fn : Fn (@studyRest Z) := ⟨⟩

def early (n : ℕ) (f : ℕ → Rnd ℕ) : Rnd ℕ := int n >>= fun u d j => keep u (f u d j)

theorem early_eq (n f) : early n f = int n >>= f := (rfl)

/-- Kind 0 is the value of `s`.  Kind `4 * x + 2` is a closed net times the probability that `x` is full.
Kinds `4 * x + 1` and `4 * x + 3` are the same, without the term in which a pair closes at `x` at once.
Unless `plan` is 0, it has been computed for an earlier portion. -/
structure Job (Z : ℕ) where
  (kind plan imp w b : ℕ)
  s : St Z

/-- The whole budget is lost.  Walk/Lost reports it. -/
def lost {α : Type} (_ : α) : Rnd ℕ := pure 0

/-- How to run a job of this size class, and one of the largest. -/
structure Next (Z : ℕ) where
  same : Job Z → Rnd ℕ
  big : Job CAP → Rnd ℕ

/-- How to run a job that also owes the weight `c` for closing at the root: with any partner, or if `w = 0` with those in `m`. -/
abbrev Later (Z : ℕ) := (c m : ℕ) → Job Z → Rnd ℕ

def prompt (k : Job Z → Rnd ℕ) : Later Z := fun c _ J => if c = 0 then k J else lost J.w

/-- The compiler must see that `big` is closed. -/
def Next.withBig (k : Next Z) (f : (Job CAP → Rnd ℕ) → Rnd ℕ) : Rnd ℕ := f k.big

@[code] theorem withBig_code (a b f) : @Next.withBig Z ⟨a, b⟩ f = f b := rfl

def spill {α} (big : Job CAP → Rnd ℕ) (op : α → St CAP → St CAP) (a : α) (J : Job Z) (d : Chance.Draw) (j : ℕ) : ℕ :=
  (if J.s.Fits then big ⟨J.kind, 0, J.imp, J.w, J.b, op a (J.s.resize CAP)⟩ else lost J.w) d j

@[code] theorem spill_fn (α : Type) (big op) : Fn (@spill Z α big op) := ⟨⟩

def enlarged (big : Job CAP → Rnd ℕ) : Next Z := ⟨spill big (fun _ s => s) (), big⟩

/-- It will still fit after all pairs have closed. -/
def Roomy (s : St Z) : Prop := s.Fits ∧ s.net.links.len + (s.nk + s.nb) / 2 ≤ 4 * (Z + 1)
deriving Decidable

def hopBy (a : ℕ × ℕ × ℕ) (s : St Z) : St Z := (s.hop a.1 a.2.1).neg a.2.2

def closeBy (a : ℕ × ℕ × ℕ) (s : St Z) : St Z := (s.close a.1 a.2.1).neg a.2.2

def attachBy (a : Cluster × ℕ) (s : St Z) : St Z := let k := legs a.1.s; s.attach a.1 k a.2 (s.probe a.1 k a.2)

def mates (s : St Z) (kind plan : ℕ) : ℕ := if kind = 0 then s.ket - pow2 (plan / 2 ^ 49 % 64) else 0

namespace Job
variable (again : Next Z) (J : Job Z) (R : Rates)

def child {α} (ok : St Z → Bool) (op : ∀ c, α → St c → St c) (a : α) (kind w : ℕ) : Rnd ℕ := let s := op Z a J.s
  if Z = CAP ∨ ok s then again.same ⟨kind, 0, min (J.imp + peek 8 (16384 + (16 * (s.n - J.s.n) + (J.s.nk - s.nk)) % 256) - 512) 16383, w, J.b, s⟩
  else again.withBig fun big => spill big (op CAP) a ⟨kind, 0, J.imp, w, J.b, J.s⟩

def view : View Z := ⟨R, J.s.ket, J.w, J.kind, J.s.codes⟩

def Ample : Prop := J.s.nu * J.w < R.t * min (2 ^ 25) ((J.b - 512 * J.s.nu) / 2 ^ 25)
deriving Decidable

def attach (C : Cluster) (x w : ℕ) : Rnd ℕ := J.child again (Roomy ·) @attachBy (C, x) (if J.kind % 4 = 3 ∧ legs C.s = 2 then 4 * x + 1 else 0) w

def first (e : ℕ) : Rnd ℕ :=
  if shareOf e = 0 then pure J.b
  else if moveOf e % 2 = 0 then J.child again (·.n ≤ 8 * Z) @hopBy (R.root, moveOf e / 2 / 2, moveOf e / 2 % 2) 0 (weight (2048 * J.w) e)
  else J.attach again (decode (moveOf e / 2)) (J.view R).x (weight (2048 * J.w) e)

def second (e : ℕ) : Rnd ℕ := if e = 63 then pure J.b else J.child again (fun _ => true) @closeBy (R.root, e % 64, e / 64 % 2) 0 (e / 64 / 2)

def rest (w b : ℕ) : Rnd ℕ := if w < J.w then again.same { J with w := J.w - w, b } else pure b

def draw (T u : ℕ) : ℕ := if u / 2 ^ 43 < T then (J.view R).draw u else 0

def pair (m A q u d : ℕ) : ℕ := if m ≠ 0 ∧ d < A * q / 2 ^ 21 + R.a then (J.view R).pair m q u d else 63

def resume (later : Later Z) (c m : ℕ) : Rnd ℕ := if J.w = 0 ∧ c = 0 then pure J.b else later c m J

/-- The pairs of all portions wait for the last one if the budget allows it, so that no child is visited twice. -/
def play (later : Later Z) (P : Rates) (s : St Z) (c m A all w T u : ℕ) : Rnd ℕ :=
  let v := if J.w = 0 then J.b else P.reserve 2 s.nu (c + w) A
  let v' := if w < J.w then mulUp s.nu (J.w - w) * R.info 10 else 0
  let K := { J with s, w, b := J.b - (v + v') }
  if J.w = 0 ∧ all ≤ J.b ∨ K.Ample R then
    let wait : Bool := m = 0 ∨ Z ≠ CAP ∧ w < J.w ∧ all < J.b - J.b / 8
    let B := J.b - v'
    let q := if wait then 0 else closeCells R.plan R.level s.nu (c + w) B
    let p := if Z ≠ CAP ∧ par 23 < A * q ∧ w = J.w ∧ 2 < R.a then (view { K with w := c + w } R).peel m s.nu v else 0
    let now := if wait then 0 else if p = 0 then m else pow2 (p % 64)
    let kept := if wait then v else p / 64
    K.first again R (if J.w = 0 then 0 else K.draw R T (u / 4096)) >>= fun r =>
    let K := { K with w := c + w, b := r + (v - kept) }
    K.second again R (K.pair R now A (if p = 0 ∧ B - B / 256 ≤ K.b then q else 2 ^ 33) (u / 4096) (u % 4096)) >>= fun r =>
    resume { J with w := J.w - w, b := r + (v' + kept) } later (if m = now then 0 else c + w) (m - now)
  else lost J

def node (later : Later Z) (c m n u : ℕ) : Rnd ℕ :=
  let P : Rates := ⟨J.plan, 0, 0⟩
  let s := J.s.face J.plan
  let m := if J.w = 0 then m else mates s J.kind J.plan
  let A := if J.w = 0 then (J.view P).tied m else P.ties
  let all := P.reserve (if J.w = 0 then 1 else 2) s.nu (c + J.w) A
  let S := scale J.plan s.nu J.w J.b all n
  let R := Rates.of J.plan S
  let w := if S / 512 % 2 = 0 then min J.w (portion R s.nu J.w c J.b) else J.w
  J.play again R later P s c m A all w (S % 512) u

/-- A correction to `empty`. -/
def fill (σ W e : ℕ) : Rnd ℕ := if shareOf e = 0 then pure J.b else int (2 ^ 31) >>= fun u =>
  let i := moveOf e % 64; let p := moveOf e / 64
  if u < emptyFrom J.s.codes i then again.same ⟨4 * (p / 2) + (2 + p % 2), 0, J.imp, weight W e, J.b, (J.s.bare (i + 1 - p % 2)).neg (σ + p % 2)⟩ else pure J.b

def leaf (n u : ℕ) : Rnd ℕ :=
  let σ := negative J.plan
  let X := absolute J.plan
  let imp := holeImp J.imp
  let w := min J.w (holePortion J.s.n (imp + 2 * n) X J.w J.b)
  let v := (J.w - w) * X / 8 + 1
  let W := w * X / 65536 + (1 - σ)
  let b := leafBudget J.s.codes σ W J.b v
  let p := holeRate 0 (imp + 2 * n) W b
  let q := holeRate 1 (imp + 2 * n) W b
  if J.s.n * holeCells p q ≤ 2 ^ 51 ∧ W < min p q * (b / 2 ^ 25) then
    fill again { J with imp, b } σ W (holeDraw J.s.codes W p q (u / 4096)) >>= fun r => J.rest again w (r + v)
  else lost J

def study : ℕ :=
  if J.s.n ≤ 8 * min Z 2 ∧ J.s.nk + J.s.nb ≤ 10 ∧ J.s.nk + J.s.nb ≠ 0 ∧ J.kind = 0 ∧ J.s.net.Fits then
    studyFew (.ofFn 4 J.s.codes.word) J.s.ket J.s.bra J.s.nk J.s.nb (J.imp + 8192 - par 21 * J.s.n)
  else studyRest J.s J.kind J.imp

def lastLeaf (big : Job CAP → Rnd ℕ) (J : Job Z) (n u : ℕ) (d : Chance.Draw) (j : ℕ) : ℕ := J.leaf (enlarged big) n u d j

@[code] theorem lastLeaf_fn (big) : Fn (@lastLeaf Z big) := ⟨⟩

def step (later : Later Z) (n : ℕ) : Later Z := fun c m J => early (2 ^ 51 * 4096) fun u =>
  let J := { J with plan := if J.plan = 0 then J.study else J.plan }
  if n % 16 = 0 then (later c m J).fresh else if J.plan = 0 then lost J
  else if J.s.nk + J.s.nb + J.kind = 0 then if Z = CAP then J.leaf again n u else again.withBig (lastLeaf · J n u)
  else J.node again later c m n u

end Job

/-! ### The recursions.  Lean's time is cubic in their number of words. -/

/-- 0 if a field is too large. -/
@[code] def header (x n a b i l m imp σ : ℕ) : ℕ :=
  if x < 2 ^ 18 ∧ n < 64 ∧ a < 64 ∧ b < 64 ∧ i < 64 ∧ l < 64 ∧ m < 512 ∧ imp < 2 ^ 15 ∧ σ < 1023 then
    64 * (64 * (64 * (64 * (64 * (512 * (2 ^ 15 * (σ + 1) + imp) + m) + l) + i) + b) + a) + n else 0

structure Packed (Z : ℕ) where
  (head pair p q w b : ℕ)
  codes : Words (2 * Z)
  wires : Words Z
  (ids links : Words (Z + 1))

def Job.packed (J : Job Z) (x y p q : ℕ) : Packed Z := let s := J.s
  ⟨header x s.n s.nk s.nb s.net.ids.len s.net.links.len s.net.n J.imp s.net.sign, 2 ^ 18 * y + x, p, q, J.w, J.b,
    s.codes.words, s.wires, s.net.ids.words, s.net.links.words⟩

/-- `f` gives the kind, plan, masks and `nu`. -/
def Packed.step (f : (x y p q : ℕ) → ℕ × ℕ × ℕ × ℕ × ℕ) (k : Job Z → Rnd ℕ) (P : Packed Z) : Rnd ℕ :=
  if P.head = 0 then lost P.w else
  let a := P.head / 64; let b := a / 64; let i := b / 64; let l := i / 64; let m := l / 64; let imp := m / 512
  let t := f (P.pair % 2 ^ 18) (P.pair / 2 ^ 18) P.p P.q
  k ⟨t.1, t.2.1, imp % 2 ^ 15, P.w, P.b, ⟨⟨P.head % 64, P.codes⟩, P.wires, t.2.2.1, t.2.2.2.1⟩,
    ⟨⟨i % 64, P.ids⟩, ⟨l % 64, P.links⟩, m % 512, imp / 2 ^ 15 - 1⟩, a % 64, b % 64, t.2.2.2.2⟩

def viaLarge (k : Packed CAP × ℕ × Chance.Draw × ℕ → ℕ) (J : Job CAP) : Rnd ℕ := fun d j => k (J.packed J.kind J.s.nu J.s.ket J.s.bra, J.plan, d, j)

/-- The rates for noise double with every 128 units of fuel, and are fitted at 2040. -/
@[irreducible] def wide : Job CAP → Rnd ℕ := viaLarge <| fuel (fun _ => 0) (fun k n a => a.1.step (fun kind nu ket bra => (kind, a.2.1, ket, bra, nu))
  (Job.step ⟨viaLarge k, viaLarge k⟩ (prompt (viaLarge k)) (1020 + n) 0 0) a.2.2.1 a.2.2.2) 1023

/-- A step adds 3 bits to the index, which is reset every 16 steps. -/
@[code] def large (J : Job CAP) (d : Chance.Draw) (j : ℕ) : ℕ := (wide J).short (2 ^ 32) d j

def viaSmall (k : Packed 2 × Chance.Draw × ℕ → ℕ) : Later 2 := fun c m J =>
  if J.kind = 0 then fun d j =>
    k (J.packed (if J.s.bra < 65536 ∧ m < 65536 ∧ J.s.nu < 2 ^ 30 then J.s.ket else 2 ^ 18) (65536 * J.s.nu + J.s.bra) (65536 * c + m) J.plan, d, j)
  else prompt (enlarged large).same c m J

/-- Most nodes fit class 2. -/
@[irreducible] def small : Later 2 := viaSmall <| fuel (fun _ => 0) (fun k n a => a.1.step (fun ket y _ plan => (0, plan, ket, y % 65536, y / 65536))
  (Job.step ⟨viaSmall k 0 0, large⟩ (viaSmall k) n (a.1.p / 65536) (a.1.p % 65536)) a.2.1 a.2.2) 2044

end Walk

open Walk in
@[irreducible] def walk (s : St CAP) (imp w : ℕ) : Run := fun b => let imp := 16 * imp + par 0
  if Roomy (s.resize 2) ∧ s.nu < 2 ^ 23 then small 0 0 ⟨0, 0, imp, w, b, s.resize 2⟩ else large ⟨0, 0, imp, w, b, s⟩

end
end MC
end

section -- Walk.Paid
/-! What a set of cells pays. -/

namespace MC.Walk
open Ex Finset Rnd Prob
noncomputable section

variable {α : Type} {b k n q w : ℕ} {c x y : ℝ} {F : ℕ → Rnd ℕ}

open Classical in
/-- What `m` pays out of `b` on average. -/
def paid (b : ℕ) (m : Rnd ℕ) : WithBot ℝ := if m.Fair then ↑(b - m.E (↑)) else ⊥

abbrev cells (b n : ℕ) (F : ℕ → Rnd ℕ) : WithBot ℝ := ∑ u ∈ range n, paid b (F u)

/-- What cells must pay for the weight `w` on the value `y`. -/
def due (w : ℕ) : ℝ →+ WithBot ℝ := WithBot.addHom.comp (.mulLeft (2 ^ 24 * w))

theorem due_eq : due w y = (2 ^ 24 * w * y : ℝ) := rfl

theorem due_smul {t} (h : due w y ≤ t) (n : ℕ) : due w (n • y) ≤ n • t := by grw [map_nsmul, h]

theorem due_inv {t} (p : 0 < n) (h : due w y ≤ n • t) : due w ((n : ℝ)⁻¹ • y) ≤ t := by
  rw [due_eq] at h ⊢
  --> h : ↑(2 ^ 24 * ↑w * y) ≤ n • t  ⊢ ↑(2 ^ 24 * ↑w * (↑n)⁻¹ • y) ≤ t
  cases t
  --> h : ↑(2 ^ 24 * ↑w * y) ≤ n • ⊥  ⊢ ↑(2 ^ 24 * ↑w * (↑n)⁻¹ • y) ≤ ⊥
  · rw [← n.sub_add_cancel p, succ_nsmul, WithBot.add_bot] at h; /-> h : ↑(2 ^ 24 * ↑w * y) ≤ ⊥ -/ cases h
  --> h : ↑(2 ^ 24 * ↑w * y) ≤ n • ↑a✝  ⊢ ↑(2 ^ 24 * ↑w * (↑n)⁻¹ • y) ≤ ↑a✝
  · rw [← WithBot.coe_nsmul] at h
    --> h : ↑(2 ^ 24 * ↑w * y) ≤ ↑(n • a✝)
    rw [WithBot.coe_le_coe] at h ⊢
    --> h : 2 ^ 24 * ↑w * y ≤ n • a✝  ⊢ 2 ^ 24 * ↑w * (↑n)⁻¹ • y ≤ a✝
    rwa [mul_smul_comm, inv_smul_le_iff_of_pos (by simpa), Nat.cast_smul_eq_nsmul]

@[simp] theorem paid_pure : paid b (pure b) = 0 := by simp [paid, Fair.pure]

@[simp] theorem paid_ite (p : Prop) [Decidable p] (m m') : paid b (if p then m else m') = if p then paid b m else paid b m' := apply_ite ..

theorem le_cells : x ≤ cells b n F ↔ (∀ u < n, (F u).Fair) ∧ x ≤ ∑ u ∈ range n, (b - (F u).E (↑)) := by
  simp only [← mem_range]
  --> ⊢ ↑x ≤ cells b n F ↔ (∀ u ∈ range n, (F u).Fair) ∧ x ≤ ∑ u ∈ range n, (↑b - (F u).E Nat.cast)
  refine (and_iff_right_of_imp fun h u l => by_contra fun e => ?_).symm.trans (and_congr_right fun h => ?_)
  --> h : ↑x ≤ cells b n F;  u : ℕ;  l : u ∈ range n;  e : ¬(F u).Fair  ⊢ False
  · simp [cells, ← add_sum_erase _ _ l, paid, e] at h
  --> h : ∀ u ∈ range n, (F u).Fair  ⊢ ↑x ≤ cells b n F ↔ x ≤ ∑ u ∈ range n, (↑b - (F u).E Nat.cast)
  · rw [← WithBot.coe_le_coe (α := ℝ), WithBot.coe_sum]; /-> ⊢ ↑x ≤ cells b n F ↔ ↑x ≤ ∑ i ∈ range n, ↑(↑b - (F i).E Nat.cast) -/ simp +contextual only [cells, paid, h, if_true]

/-- The weight `w` can be shared by `q` cells. -/
def Safe (w b q : ℕ) (y : ℝ) : Prop := 0 < q ∧ ∃ n : ℕ, w ≤ q * n ∧ n * (2 ^ 24 * y) ≤ b

theorem Safe.walks {K} (h : Safe w b q y) (k : Walks K (2 ^ 24 * y)) : due w y ≤ cells b q fun r => K ((w + r) / q) b := by
  obtain ⟨p, n, e, h⟩ := h
  --> p : 0 < q;  n : ℕ;  e : w ≤ q * n;  h : ↑n * (2 ^ 24 * y) ≤ ↑b
  have (r) (l : r < q) := k ((w + r) / q) b (mul_le_of_le h ((Nat.div_le_iff_le_mul_add_pred p).2 (by omega)))
  --> this : ∀ r < q, Mean (K ((w + r) / q) b) (↑b - ↑((w + r) / q) * (2 ^ 24 * y))
  refine le_cells.2 ⟨(this · · |>.1), le_trans ?_ (sum_le_sum fun r l => le_sub_comm.1 (this r (mem_range.1 l)).2)⟩
  --> ⊢ (AddMonoidHom.mulLeft (2 ^ 24 * ↑w)) y ≤ ∑ i ∈ range q, ↑((w + i) / q) * (2 ^ 24 * y)
  rw [← sum_mul, hermite _ p]; simp; /-> ⊢ 2 ^ 24 * ↑w * y ≤ ↑w * (2 ^ 24 * y) -/ linarith

theorem _root_.MC.Mean.const {m} (h : Mean m c) (p : 0 < n := by omega) : Mean (int n >>= fun _ => m) c := .int _ (fun _ _ => h) (avg_const _ p).le

theorem mean_coin {m : Rnd ℕ} (h : Mean m (b - x)) (l : k ≤ n) (hn : 0 < n := by omega) :
    Mean (int n >>= fun u => if u < k then m else pure b) (b - k / n * x) :=
  .int _ (fun u _ => by split; exacts [h, .pure le_rfl]) ((avg_roulette (b - x) b l hn).trans_le (by linarith)) hn

theorem due_coin (h : due w y ≤ cells b q F) (l : k ≤ 2 ^ 31) : due w (k / 2 ^ 31 * y) ≤ cells b q fun r => int (2 ^ 31) >>= fun u => if u < k then F r else pure b := by
  rw [due_eq, le_cells] at h ⊢
  --> h : (∀ u < q, (F u).Fair) ∧ 2 ^ 24 * ↑w * y ≤ ∑ u ∈ range q, (↑b - (F u).E Nat.cast)
  --> ⊢ (∀ u < q, (do let u_1 ← int (2 ^ 31) if u_1 < k then F u else pure b).Fair) ∧ 2 ^ 24 * ↑w * (↑k / 2 ^ 31 * y) ≤ ∑ u ∈ range q, (↑b - (do let u_1 ← int (2 ^ 31) if u_1 < k then F u else pure b).E Nat.cast)
  have (u) (e) := mean_coin (b := b) ⟨h.1 u e, (sub_sub_cancel ..).ge⟩ l
  --> this : ∀ u < q, Mean (do let u_1 ← int (2 ^ 31) if u_1 < k then F u else pure b) (↑b - ↑k / ↑(2 ^ 31) * (↑b - (F u).E Nat.cast))
  refine ⟨(this · · |>.1), le_trans ?_ (sum_le_sum fun r l => le_sub_comm.1 (this r (mem_range.1 l)).2)⟩
  --> ⊢ 2 ^ 24 * ↑w * (↑k / 2 ^ 31 * y) ≤ ∑ i ∈ range q, ↑k / ↑(2 ^ 31) * (↑b - (F i).E Nat.cast)
  grw [← mul_sum, ← h.2]; push_cast; /-> ⊢ 2 ^ 24 * ↑w * (↑k / 2 ^ 31 * y) ≤ ↑k / 2147483648 * (2 ^ 24 * ↑w * y) -/ linarith

/-- `F u` has a mean of at most `c`, for a uniform `u < n`. -/
def Avg (n : ℕ) (F : ℕ → Rnd ℕ) (c : ℝ) : Prop := (∀ u < n, (F u).Fair) ∧ avg n (fun u => (F u).E (↑)) ≤ c

theorem Avg.of_cells (h : x ≤ cells b n F) (p : 0 < n := by omega) : Avg n F (b - x / n) := by
  rw [le_cells] at h
  --> h : (∀ u < n, (F u).Fair) ∧ x ≤ ∑ u ∈ range n, (↑b - (F u).E Nat.cast)
  exact ⟨h.1, by grw [h.2, ← avg, avg_sub, avg_const _ p, sub_sub_cancel]⟩

theorem Avg.mono (h : Avg n F c) (l : c ≤ x) : Avg n F x := ⟨h.1, h.2.trans l⟩

theorem Avg.intro {g} (h : ∀ u < n, Mean (F u) (g u)) : Avg n F (avg n g) := ⟨(h · · |>.1), avg_le_avg (h · · |>.2)⟩

theorem Avg.bind {H : ℕ → Rnd ℕ} (h : Avg n F c) (k : ∀ r : ℕ, Mean (H r) (r + x)) (p : 0 < n := by omega) : Avg n (F · >>= H) (c + x) :=
  .mono (.intro fun u l => Mean.bind (c' := (F u).E (↑) + x) ⟨h.1 u l, le_rfl⟩ (by simpa)) (by grw [avg_add, avg_const _ p, h.2])

theorem _root_.MC.Rnd.Fair.avg_E {m : Rnd α} (h : m.Fair) (g : ℕ → α → ℝ) : avg n (fun u => m.E (g u)) = m.E fun a => avg n (g · a) := by
  simp only [avg, div_eq_inv_mul, E_const_mul]
  --> ⊢ (↑n)⁻¹ * ∑ x ∈ range n, m.E (g x) = (↑n)⁻¹ * m.E fun a => ∑ x ∈ range n, g x a
  exact congrArg _ (Ex_sum fun i _ => h.tame.comp (g i)).symm

/-- The first stage uses the high digits, and what follows uses all. -/
theorem mean_stages {G : ℕ → ℕ → Run} {g : ℕ → ℝ} (hF : x ≤ cells b n F) (hG : ∀ u < n, ∀ r : ℕ, Avg k (G u · r) (r + g u))
    (l : b - x / n + avg n g ≤ c) (p : 0 < n := by omega) (p' : 0 < k := by omega) :
    Mean (int (n * k) >>= fun u => F (u / k) >>= G (u / k) (u % k)) c := by
  obtain ⟨f, a⟩ := Avg.of_cells hF
  --> f : ∀ u < n, (F u).Fair;  a : (avg n fun u => (F u).E Nat.cast) ≤ ↑b - x / ↑n
  let e (u d r) := (G u d r).E (↑)
  refine .int _ (fun u l => have l := (Nat.div_lt_iff_lt_mul p').2 l
    .bind' (e (u / k) (u % k)) (f _ l) (fun _ _ => ⟨(hG _ l _).1 _ (u.mod_lt p'), le_rfl⟩) le_rfl) ?_ (mul_pos p p')
  --> ⊢ (avg (n * k) fun u => (F (u / k)).E (e (u / k) (u % k))) ≤ c
  grw [avg_digits _ _ fun u d => (F u).E (e u d), ← l, ← a, ← avg_add]
  --> ⊢ (avg n fun a => avg k fun d => (F a).E (e a d)) ≤ avg n fun u => (F u).E Nat.cast + g u
  refine avg_le_avg fun u l => ?_
  --> u : ℕ;  l : u < n  ⊢ (avg k fun d => (F u).E (e u d)) ≤ (F u).E Nat.cast + g u
  grw [(f u l).avg_E, (f u l).E_mono (h := fun r : ℕ => r + g u) fun _ _ => (hG u l _).2, (f u l).E_add, E_const]

attribute [irreducible] paid

end
end MC.Walk
end

section -- Walk.Load
/-! The cells fit, and there are enough of them. -/

namespace MC.Walk
open Ex Finset Prob
noncomputable section

variable {Z : ℕ} {M : Type} [AddCommMonoid M] {a b c e i j k l m n o p q r u w x L N S : ℕ} {g y : ℝ} {J : Job Z}

theorem size_spec : ∀ c < 9, IsSize (size c) ∧ (c < 5 → size c = 2 * c + 2) ∧ (¬c < 5 → size c = 2 * c - 6) := by decide

theorem split_mul (n a b : ℕ) : n * (a / n * b) + a % n * b = a * b := by rw [← mul_assoc, ← add_mul, a.div_add_mod]

namespace Rates
variable (R : Rates)

theorem word_eq (l : i < 424) : R.word i = rowTab (424 * R.row + i) := by
  rw [word, pool, switch_eq, if_neg (by omega)]; /-> ⊢ rowTab (424 * R.row + (3450360 + i % 512) - 3450360) = rowTab (424 * R.row + i) -/ exact congrArg rowTab (by omega)

theorem entry_eq (l : e < 66) (h : j < 2) : let i := 132 * R.row + (2 * e + j)
    R.word (2 * (e % 128) + j) = baseTab i ∧ i / 132 = R.row ∧ i / 2 % 66 = e ∧ i % 2 = j := by
  have r : 2 * e + j < 424 := by omega
  simp only [Nat.mod_eq_of_lt (show e < 128 by omega), R.word_eq r, rowTab, Tab.div_mod r]
  exact ⟨if_pos (by omega), by omega⟩

theorem info_eq (e) (l : e < 66 := by omega) : R.info e = if e < 9 then massOf R.row e else if e < 11 then least R.row e else
    if e % 11 = 10 then quotas R.row (e / 11 - 1) else quota R.row (e / 11 - 1) (e % 11) := by
  simp only [info, R.entry_eq l one_lt_two, baseTab, one_ne_zero, ↓reduceIte]

theorem info_quota (h : c < 5) (l : i < 11) : R.info (11 * c + (11 + i)) = if i = 10 then quotas R.row c else quota R.row c i := by
  rw [R.info_eq (_ + _), if_neg (by omega), if_neg (by omega), ← add_assoc, ← mul_add_one]
  --> ⊢ (if (11 * (c + 1) + i) % 11 = 10 then quotas R.row ((11 * (c + 1) + i) / 11 - 1) else quota R.row ((11 * (c + 1) + i) / 11 - 1) ((11 * (c + 1) + i) % 11)) = …
  simp only [Tab.div_mod l, Nat.add_sub_cancel]

theorem least_le (l : e < 66) (lam) : least R.row e ≤ rateOf (R.word (2 * (e % 128))) lam := by
  rw [← add_zero (2 * _)]
  --> ⊢ least R.row e ≤ rateOf (R.word (2 * (e % 128) + 0)) lam
  simp only [↓R.entry_eq l two_pos, baseTab, ↓reduceIte]
  --> ⊢ least R.row e ≤ rateOf ((least R.row e + least R.row e * max 2 (classAt R.row e % 256) / 64) * 2 ^ 32 + (Numerics.plan_exp (classAt R.row e / 256) * if e < 5 then 256 * size e / quotas R.row e else 256) / 256 % 2 ^ 32) lam
  exact le_max_of_le_left ((Nat.le_div_iff_mul_le (by decide)).2 (le_add_right (Nat.mul_le_mul_right _ le_self_add)))

theorem load_eq (h : l < 97) : R.load l = ∑ c ∈ range 9, loadAt R.row l c * R.tickets c := by
  have (i) (k : i < 3) : R.word (132 + (3 * l + i)) =
      if i = 0 then sumU 9 fun c => if c = 5 ∨ c = 6 then 0 else loadAt R.row l c else loadAt R.row l (4 + i) := by
    have r : 132 + (3 * l + i) < 424 := by omega
    simp only [R.word_eq r, rowTab, Tab.div_mod r, Nat.add_sub_cancel_left, Tab.div_mod k, le_self_add.not_gt, show 132 + (3 * l + i) ≠ 423 by omega, if_false]
  rw [load, sumU_eq, sum_congr rfl fun i l => by rw [this i (mem_range.1 l)]]
  --> ⊢ ∑ i ∈ range 3, (if i = 0 then sumU 9 fun c => if c = 5 ∨ c = 6 then 0 else loadAt R.row l c else loadAt R.row l (4 + i)) * R.tickets (4 + i) = …
  simp +decide only [sumU_eq, sum_range_succ, tickets, ↓reduceIte, sum_range_zero, Nat.reduceAdd]; omega

def total : ℕ := ∑ c ∈ range 9, R.info c * R.tickets c * R.cells c

theorem total_le (h : R.level < 96) : R.total ≤ R.t * mulUp 1 (R.load R.level) + R.load 96 := by
  suffices 65536 * R.total ≤ R.t * R.load R.level + 65536 * R.load 96 by
    --> this : 65536 * R.total ≤ R.t * R.load R.level + 65536 * R.load 96
    grw [show R.load R.level ≤ 65536 * mulUp 1 (R.load R.level) by rw [mulUp]; omega] at this; /-> this : 65536 * R.total ≤ R.t * (65536 * mulUp 1 (R.load R.level)) + 65536 * R.load 96 -/ linarith
  simp only [total, R.load_eq h.step, R.load_eq (lt_add_one 96), mul_sum, ← sum_add_distrib]
  --> ⊢ ∑ i ∈ range 9, 65536 * (R.info i * R.tickets i * R.cells i) ≤ ∑ x ∈ range 9, (R.t * (loadAt R.row R.level x * R.tickets x) + 65536 * (loadAt R.row 96 x * R.tickets x))
  refine sum_le_sum fun c k => ?_
  --> c : ℕ;  k : c ∈ range 9
  --> ⊢ 65536 * (R.info c * R.tickets c * R.cells c) ≤ R.t * (loadAt R.row R.level c * R.tickets c) + 65536 * (loadAt R.row 96 c * R.tickets c)
  replace k : c < 66 := by grind
  have a (l) : R.info c * rateAt R.row l c ≤ 2 ^ 14 * loadAt R.row l c := by
    rw [info, (R.entry_eq k one_lt_two).1, ← split_mul (2 ^ 14)]; simp only [loadAt]; /-> ⊢ 2 ^ 14 * (baseTab (132 * R.row + (2 * c + 1)) / 2 ^ 14 * rateAt R.row l c) + baseTab (132 * R.row + (2 * c + 1)) % 2 ^ 14 * rateAt R.row l c ≤ 2 ^ 14 * (baseTab (132 * R.row + (2 * c + 1)) % 2 ^ 14 * rateAt R.row l c / 2 ^ 14 + 1 + baseTab (132 * R.row + (2 * c + 1)) / 2 ^ 14 * rateAt R.row l c) -/ omega
  have e : R.cells c = R.scaled (rateAt R.row R.level c) := by
    rw [cells, lam, rateAt, if_pos h, Nat.mod_eq_of_lt (a := R.level) (by omega), peek_eq 14 rfl (by omega), ← add_zero (2 * _),
      (R.entry_eq k two_pos).1, add_zero]
  replace e : 2 ^ 30 * R.cells c ≤ rateAt R.row R.level c * R.t + 2 ^ 30 := by grw [e, scaled, mul_add_one, Nat.mul_div_le]
  have q := a 96
  --> q : R.info c * rateAt R.row 96 c ≤ 2 ^ 14 * loadAt R.row 96 c
  rw [rateAt, if_neg (lt_irrefl _)] at q
  --> q : R.info c * 2 ^ 14 ≤ 2 ^ 14 * loadAt R.row 96 c
  linarith only [Nat.mul_le_mul_right (R.t * R.tickets c) (a R.level), Nat.mul_le_mul_right (R.tickets c) q, Nat.mul_le_mul_left (R.info c * R.tickets c) e]

/-- At most `T` 256ths of the cells are in use. -/
def Fits (T : ℕ) : Prop := R.total ≤ 2 ^ 43 * T ∧ T ≤ 256

theorem of_code {o} (e : R.code o = S) (h : R.level < 96) :
    of R.plan S = R ∧ (0 < R.t → R.t * mulUp 1 (R.load R.level) ≤ 2 ^ 51 - R.load 96 → R.Fits (S % 512)) := by
  have {a} (h : R.level < 96) (k : min 256 a + 512 * (o.toNat + 2 * R.level) + 2 ^ 26 * R.t = S) :
      S % 512 = min 256 a ∧ S / 1024 % 128 = R.level ∧ S / 2 ^ 26 = R.t := by
    have := o.toNat_le; have := min_le_left 256 a
    --> this✝ : o.toNat ≤ 1;  this : min 256 a ≤ 256
    generalize min 256 a = a at *; clear e; /-> k : a + 512 * (o.toNat + 2 * R.level) + 2 ^ 26 * R.t = S;  this : a ≤ 256  ⊢ S % 512 = a ∧ S / 1024 % 128 = R.level ∧ S / 2 ^ 26 = R.t -/ omega
  simp only [of, Fits, this h e, true_and]
  --> ⊢ 0 < R.t → … → R.total ≤ 2 ^ 43 * min 256 ((R.t * mulUp 1 (R.load R.level) + R.load 96) / 2 ^ 43 + 1) ∧ min 256 ((R.t * mulUp 1 (R.load R.level) + R.load 96) / 2 ^ 43 + 1) ≤ 256
  intro p l
  --> p : 0 < R.t;  l : R.t * mulUp 1 (R.load R.level) ≤ 2 ^ 51 - R.load 96
  replace h := And.intro (R.total_le h) (mul_pos p (show 0 < mulUp 1 (R.load R.level) from Nat.succ_pos _))
  --> h : R.total ≤ R.t * mulUp 1 (R.load R.level) + R.load 96 ∧ 0 < R.t * mulUp 1 (R.load R.level)
  clear * - h l; omega

theorem load_mk (t) : load ⟨p, a, t⟩ = load ⟨p, 0, 0⟩ := rfl

theorem reserve_mk : reserve ⟨R.plan, 0, 0⟩ = R.reserve := by funext _ _ _ _; /-> x✝³ x✝² x✝¹ x✝ : ℕ  ⊢ { plan := R.plan, level := 0, t := 0 }.reserve x✝³ x✝² x✝¹ x✝ = R.reserve x✝³ x✝² x✝¹ x✝ -/ simp only [reserve, closeBound, info, word, row]

theorem reserve_le (h : a ≤ b) (l : 1 ≤ k) : R.reserve 1 n w a ≤ R.reserve k n w b := by unfold reserve closeBound; /-> ⊢ mulUp n w * (R.info 9 * a / 4096000 + 1) + 512 * n * 1 ≤ mulUp n w * (R.info 9 * b / 4096000 + k) + 512 * n * k -/ gcongr

end Rates

variable {R : Rates}

theorem scale_spec {nu v} (h : scale p nu w b v n = S) (l : 0 < (Rates.of p S).t) : (Rates.of p S).Fits (S % 512) := by
  simp only [scale, checked_eq] at h
  obtain ⟨e, k⟩ := Rates.of_code _ h (min_lt_of_right_lt (by decide))
  dsimp only at e k
  rw [e] at l ⊢
  refine k l ?_
  rw [Rates.load_mk (min ..)]
  exact (Nat.mul_le_mul (min_le_left ..) (le_max_left ..)).trans (Nat.div_mul_le_self ..)

namespace Job

/-- `q` cells are enough for a value of `ν * L`. -/
def Covers (J : Job Z) (L q : ℕ) : Prop := J.s.nu * J.w * L < 32 * q * (J.b - 512 * J.s.nu)

theorem Ample.covers (h : J.Ample R) (l : L ≤ r) : J.Covers L (R.scaled r) := by
  grw [Ample, min_le_right] at h
  --> h : J.s.nu * J.w < R.t * ((J.b - 512 * J.s.nu) / 2 ^ 25)
  grw [Covers, ← Nat.mul_div_le (_ - _) (2 ^ 25), h.le, l]
  --> ⊢ R.t * ((J.b - 512 * J.s.nu) / 2 ^ 25) * r < 32 * R.scaled r * (2 ^ 25 * ((J.b - 512 * J.s.nu) / 2 ^ 25))
  have : _ < 2 ^ 30 * R.scaled r := Nat.lt_mul_div_succ _ (by decide)
  --> this : r * R.t < 2 ^ 30 * R.scaled r
  generalize _ / 2 ^ 25 = d at *
  --> d : ℕ;  h : J.s.nu * J.w < R.t * d  ⊢ R.t * d * r < 32 * R.scaled r * (2 ^ 25 * d)
  linarith only [Nat.mul_lt_mul_of_pos_right this (Nat.pos_of_mul_pos_left h.pos)]

theorem Covers.mul (h : J.Covers L q) (p : 0 < n) (l : a ≤ n * L) (k : n * q ≤ r) : J.Covers a r := by
  grw [Covers, l, ← k]; /-> ⊢ J.s.nu * J.w * (n * L) < 32 * (n * q) * (J.b - 512 * J.s.nu) -/ linarith only [Nat.mul_lt_mul_of_pos_left h p]

theorem Covers.mono (h : J.Covers L q) (l : a ≤ L) (k : q ≤ r) : J.Covers a r := h.mul one_pos (by omega) (by omega)

theorem Covers.pos (h : J.Covers L q) : 0 < q ∧ 512 * J.s.nu < J.b := by simpa using Nat.zero_lt_of_lt h

theorem Covers.safe (h : J.Covers L q) (l : y ≤ J.s.ν * g) (a : g ≤ 2) (b : 2 ^ 24 * g ≤ L) : Safe (2048 * J.w) J.b q y := by
  have ⟨p, k⟩ := h.pos
  --> p : 0 < q;  k : 512 * J.s.nu < J.b
  refine ⟨p, _, (Nat.lt_mul_div_succ _ p).le, ?_⟩
  --> ⊢ ↑(2048 * J.w / q + 1) * (2 ^ 24 * y) ≤ ↑J.b
  have e := Nat.mul_le_mul_right (J.s.nu * L) (Nat.mul_div_le (2048 * J.w) q)
  --> e : q * (2048 * J.w / q) * (J.s.nu * L) ≤ 2048 * J.w * (J.s.nu * L)
  generalize _ / q = n at e ⊢
  --> n : ℕ;  e : q * n * (J.s.nu * L) ≤ 2048 * J.w * (J.s.nu * L)  ⊢ ↑(n + 1) * (2 ^ 24 * y) ≤ ↑J.b
  have : n * J.s.nu * L ≤ 65536 * (J.b - 512 * J.s.nu) := Nat.le_of_mul_le_mul_left (by rw [Covers] at h; linarith only [h, e]) p
  rify [k] at this
  --> this : ↑n * ↑J.s.nu * ↑L ≤ 65536 * (↑J.b - 512 * ↑J.s.nu)
  grw [← b] at this
  --> this : ↑n * ↑J.s.nu * (2 ^ 24 * g) ≤ 65536 * (↑J.b - 512 * ↑J.s.nu)
  grw [l, St.ν]; push_cast
  --> ⊢ (↑n + 1) * (2 ^ 24 * (↑J.s.nu / 65536 * g)) ≤ ↑J.b
  linarith only [this, mul_le_mul_of_nonneg_left a J.s.nu.cast_nonneg]

/-- At `2 ^ 33` some pair is sure to close, which the reserve covers. -/
def Rate (J : Job Z) (R : Rates) (q : ℕ) : Prop := J.Covers (least R.row 9) q ∨ q = 2 ^ 33

theorem rate_close (h : b - b / 256 ≤ J.b) : J.Rate R (closeCells R.plan R.level J.s.nu J.w b) := by
  simp only [closeCells, checked_eq]; split; swap; /-> h✝ : ¬(J.s.nu * J.w < wanted J.s.nu J.w b (budgetAt b) * min (2 ^ 25) ((b - b / 256 - 512 * J.s.nu) / 2 ^ 25) ∧ wanted J.s.nu J.w b (budgetAt b) / 2 ^ 21 * ({ plan := R.plan, level := R.level, t := 0 }.closeRate / 2 ^ 21 + 1) < 2 ^ 21)  ⊢ J.Rate R (2 ^ 33) -/ exact .inr rfl
  --> h✝ : J.s.nu * J.w < wanted J.s.nu J.w b (budgetAt b) * min (2 ^ 25) ((b - b / 256 - 512 * J.s.nu) / 2 ^ 25) ∧ wanted J.s.nu J.w b (budgetAt b) / 2 ^ 21 * ({ plan := R.plan, level := R.level, t := 0 }.closeRate / 2 ^ 21 + 1) < 2 ^ 21
  --> ⊢ J.Rate R ({ plan := R.plan, level := R.level, t := wanted J.s.nu J.w b (budgetAt b) }.scaled { plan := R.plan, level := R.level, t := 0 }.closeRate)
  rename_i l
  --> l : J.s.nu * J.w < wanted J.s.nu J.w b (budgetAt b) * min (2 ^ 25) ((b - b / 256 - 512 * J.s.nu) / 2 ^ 25) ∧ wanted J.s.nu J.w b (budgetAt b) / 2 ^ 21 * ({ plan := R.plan, level := R.level, t := 0 }.closeRate / 2 ^ 21 + 1) < 2 ^ 21
  exact .inl (Ample.covers (l.1.trans_le (by grw [h])) (Rates.least_le ⟨R.plan, R.level, 0⟩ (by decide) _))

theorem covers_close (h : R.reserve 1 J.s.nu J.w a ≤ J.b) (l : 4000 * 2 ^ 21 ≤ a * q) : J.Covers (least R.row 9) q := by
  have u : _ < 65536 * mulUp J.s.nu J.w := Nat.lt_mul_div_succ _ (by decide)
  --> u : J.s.nu * J.w < 65536 * mulUp J.s.nu J.w
  have v : _ < 4096000 * (R.closeBound a + 1) := Nat.lt_mul_div_succ _ (by decide)
  --> v : R.info 9 * a < 4096000 * (R.closeBound a + 1)
  rw [R.info_eq 9, if_neg (by decide), if_pos (by decide)] at v
  --> v : least R.row 9 * a < 4096000 * (R.closeBound a + 1)
  have : 2048 * least R.row 9 < q * (R.closeBound a + 1) := by
    linarith only [Nat.mul_lt_mul_of_pos_left v (Nat.pos_of_mul_pos_left (l.trans_lt' (by decide))), Nat.mul_le_mul_left (least R.row 9) l]
  grw [Covers, ← h, Rates.reserve, mul_one, Nat.add_sub_cancel]; /-> ⊢ J.s.nu * J.w * least R.row 9 < 32 * q * (mulUp J.s.nu J.w * (R.closeBound a + 1)) -/ linarith only [Nat.mul_lt_mul'' u this]

end Job

theorem worst_le (h : c < 9) (l : i < size c) (row) : 0 < quota row c i ∧ worst row c i ≤ quota row c i * least row c := by
  have p : 0 < quota row c i := by rw [quota, if_neg l.not_ge]; /-> ⊢ 0 < (if Hops (row / 2 % 64) c ∨ 5 ≤ c then 0 else min 32 (32 * worst row c i / worst row c 0)) + 1 -/ exact Nat.succ_pos _
  exact ⟨p, by grw [least, if_pos h, ← le_maxBelow l le_rfl]; /-> ⊢ worst row c i ≤ quota row c i * (worst row c i / quota row c i + 1) -/ exact (Nat.lt_mul_div_succ _ p).le⟩

theorem quotas_le (row c) : quotas row c ≤ 512 :=
  (sum_le_card_nsmul _ _ 33 fun _ _ => by rw [quota]; split_ifs <;> simp).trans (by decide)

theorem part_eq : part w a u = (w * a + u / 2 ^ 23) / 2 ^ 28 := by rw [part, ← split_mul (2 ^ 24) w]; /-> ⊢ ((w % 2 ^ 24 * a + u / 2 ^ 23) / 2 ^ 24 + w / 2 ^ 24 * a) / 16 = (2 ^ 24 * (w / 2 ^ 24 * a) + w % 2 ^ 24 * a + u / 2 ^ 23) / 2 ^ 28 -/ omega

theorem avg_part : avg (2 ^ 51) (part w a ·) = w * a / 2 ^ 28 := by
  simp only [part_eq]
  --> ⊢ (avg (2 ^ 51) fun x => ↑((w * a + x / 2 ^ 23) / 2 ^ 28)) = ↑w * ↑a / 2 ^ 28
  rw [pow_add 2 28 23, avg_digits _ _ fun u _ => ((w * a + u) / 2 ^ 28 : ℕ)]
  --> ⊢ (avg (2 ^ 28) fun a_1 => avg (2 ^ 23) fun x => ↑((w * a + a_1) / 2 ^ 28)) = ↑w * ↑a / 2 ^ 28
  simp only [avg_const _ (Nat.two_pow_pos 23), avg_round _ (Nat.two_pow_pos 28)]; /-> ⊢ ↑(w * a) / ↑(2 ^ 28) = ↑w * ↑a / 2 ^ 28 -/ norm_num

theorem Safe.part (h : Safe (2048 * w) b q y) (k : u < 2 ^ 51) (a) : Safe (part w a u) b ((a / 2 ^ 18 + 1) * q / 2 ^ 21 + 1) y := by
  obtain ⟨-, n, e, h⟩ := h
  --> n : ℕ;  e : 2048 * w ≤ q * n;  h : ↑n * (2 ^ 24 * y) ≤ ↑b
  refine ⟨Nat.succ_pos _, n, ?_, h⟩
  --> ⊢ Walk.part w a u ≤ ((a / 2 ^ 18 + 1) * q / 2 ^ 21 + 1) * n
  have : a * q ≤ 2 ^ 39 * ((a / 2 ^ 18 + 1) * q / 2 ^ 21 + 1) := by grw [← split_mul (2 ^ 18) a, a.mod_lt (by decide), add_one_mul]; /-> ⊢ 2 ^ 18 * (a / 2 ^ 18 * q) + 2 ^ 18 * q ≤ 2 ^ 39 * ((a / 2 ^ 18 * q + q) / 2 ^ 21 + 1) -/ omega
  generalize _ / 2 ^ 21 + 1 = m at this ⊢
  --> m : ℕ;  this : a * q ≤ 2 ^ 39 * m  ⊢ Walk.part w a u ≤ m * n
  replace : w * a ≤ 2 ^ 28 * (m * n) := by linarith only [Nat.mul_le_mul_right n this, Nat.mul_le_mul_left a e]
  rw [part_eq]; /-> ⊢ (w * a + u / 2 ^ 23) / 2 ^ 28 ≤ m * n -/ omega

theorem outcome_spec (l : r < q) (p w) : moveOf (outcome p w q r) = p ∧ ¬shareOf (outcome p w q r) = 0 ∧ weight w (outcome p w q r) = (w + r) / q := by
  rw [weight, moveOf, shareOf, outcome, low_pack, high_pack, Nat.add_div l.pos (b := r), Nat.mod_eq_of_lt l, Nat.div_eq_of_lt l]
  --> ⊢ p = p ∧ ¬(2 * q + if q ≤ w % q + r then 1 else 0) = 0 ∧ w / ((2 * q + if q ≤ w % q + r then 1 else 0) / 2) + (2 * q + if q ≤ w % q + r then 1 else 0) % 2 = w / q + 0 + if q ≤ w % q + r then 1 else 0
  split <;> simp [Nat.mul_add_div, l.pos.ne']

theorem plus_eq (hx : Valid x) (ho : Short (offset o)) : plus x o = shift x o := by
  have e : x + o < 65536 ∧ (x + o) % 256 = x % 256 + o % 256 ∧ (x + o) / 256 = x / 256 + o / 256 := by
    have := MM_cases; have := short_offset.1 ho; cases hx; /-> this✝ : lowerSide = true ∧ MM = 22 ∨ lowerSide = false ∧ MM = 128;  this : o % 256 ≤ 20 ∧ o / 256 ≤ 20;  left✝ : x % 256 < MM;  right✝ : x / 256 < MM -/ omega
  rw [plus, Nat.mod_eq_of_lt e.1, peek_eq 10 rfl e.1]; /-> ⊢ shift 0 (x + o) = shift x o -/ simp only [shift, e, Nat.zero_mod, Nat.zero_div, zero_add]

variable [ch : Fact Checks]

theorem hopAt_eq (l : u ∈ range hops.mass) : hopAt u = hop (hops.draw u) := by
  replace l : u / 2 ^ 29 < 32768 := Nat.div_lt_of_lt_mul ((mem_range.1 l).trans_le ch.1.2.1.2.1)
  rw [hopAt, min_eq_left (Nat.le_of_lt_succ l), peek_eq 9 rfl l]
  --> ⊢ (if hopTab (u / 2 ^ 29) < 2 ^ 15 then hopTab (u / 2 ^ 29) else rareHop u) = hop (hops.draw u)
  refine ite_eq_right_iff.2 ?_
  --> ⊢ hopTab (u / 2 ^ 29) < 2 ^ 15 → hopTab (u / 2 ^ 29) = rareHop u
  unfold hopTab; extract_lets j; clear_value j
  --> j : ℕ
  --> ⊢ (if j < 441 ∧ hops.cum j ≤ 2 ^ 29 * (u / 2 ^ 29) ∧ 2 ^ 29 * (u / 2 ^ 29 + 1) ≤ hops.cum (j + 1) then hop j else 2 ^ 15) < 2 ^ 15 → (if j < 441 ∧ hops.cum j ≤ 2 ^ 29 * (u / 2 ^ 29) ∧ 2 ^ 29 * (u / 2 ^ 29 + 1) ≤ hops.cum (j + 1) then hop j else 2 ^ 15) = rareHop u
  split; swap; /-> h✝ : ¬(j < 441 ∧ hops.cum j ≤ 2 ^ 29 * (u / 2 ^ 29) ∧ 2 ^ 29 * (u / 2 ^ 29 + 1) ≤ hops.cum (j + 1))  ⊢ 2 ^ 15 < 2 ^ 15 → 2 ^ 15 = rareHop u -/ simp
  --> h✝ : j < 441 ∧ hops.cum j ≤ 2 ^ 29 * (u / 2 ^ 29) ∧ 2 ^ 29 * (u / 2 ^ 29 + 1) ≤ hops.cum (j + 1)
  --> ⊢ hop j < 2 ^ 15 → hop j = rareHop u
  rename_i h
  --> h : j < 441 ∧ hops.cum j ≤ 2 ^ 29 * (u / 2 ^ 29) ∧ 2 ^ 29 * (u / 2 ^ 29 + 1) ≤ hops.cum (j + 1)
  rw [Urn.cum_succ] at h
  --> h : j < 441 ∧ hops.cum j ≤ 2 ^ 29 * (u / 2 ^ 29) ∧ 2 ^ 29 * (u / 2 ^ 29 + 1) ≤ hops.cum j + hops.w j
  rw [← Nat.add_sub_of_le (h.2.1.trans (u.mul_div_le _)), rareHop, hops.draw_eq h.1 (by omega)]; /-> ⊢ hop j < 2 ^ 15 → hop j = hop j -/ exact fun _ => rfl

/-! ### Sets of ends -/

theorem ways_spec (r) (hn : n < 15) (l : k + S ≤ 480) (hk : k < 33) (hr : r < 9 := by omega) :
    ways 0 n S = 1 ∧ ways 0 (n + 1) S = 1 ∧ ways (r + 1) n S + k * ways r n S ≤ ways (r + 1) (n + 1) (k + S) := by
  have hS : S < 481 := by omega
  simpa only [Tab.div_mod hn, Tab.div_mod hS, Tab.div_mod hk, add_comm S, l.not_gt, false_or] using
    ch.1.2.2.2 _ (Tab.mul_add_lt (Tab.mul_add_lt (Tab.mul_add_lt hr hn) hS) hk)

def Choice.down (κ : ℕ → ℕ) : ℕ → Choice → ℕ
  | 0, s => if s.r = 0 ∧ s.u < s.Q then 2 ^ 16 * s.u + s.J else 0
  | n + 1, s => (s.next n (κ n)).down κ n

theorem subset_eq {v : Codes Z} (l : n < 16) : subset v m k x n S u = Choice.down (weightAt v m k x) n ⟨k - 1, S, 1, u, 0⟩ := by
  rw [subset, checked_eq]
  --> ⊢ (have s := foldU 15 (fun i s => if 14 - i < n then Choice.next (14 - i) (weightAt v m k x (14 - i)) s else s) …; if s.r = 0 ∧ s.u < s.Q then 2 ^ 16 * s.u + s.J else 0) = Choice.down (weightAt v m k x) n { r := k - 1, S := S, Q := 1, u := u, J := 0 }
  generalize weightAt v m k x = κ, Choice.mk .. = t
  --> κ : ℕ → ℕ;  t : Choice
  --> ⊢ (have s := foldU 15 (fun i s => if 14 - i < n then Choice.next (14 - i) (κ (14 - i)) s else s) t; …) = Choice.down κ n t
  refine (congrArg (Choice.down κ · _) n.min_zero.symm).trans
    (foldU_induct 15 (fun i (s : Choice) => s.down κ (min n (15 - i)) = t.down κ n) (by congr; omega) fun i l s h => h ▸ ?_)
  --> i : ℕ;  l : i < 15;  s : Choice;  h : Choice.down κ (min n (15 - i)) s = Choice.down κ n t
  --> ⊢ Choice.down κ (min n (15 - (i + 1))) (if 14 - i < n then Choice.next (14 - i) (κ (14 - i)) s else s) = Choice.down κ (min n (15 - i)) s
  split
  --> h✝ : 14 - i < n
  --> ⊢ Choice.down κ (min n (15 - (i + 1))) (Choice.next (14 - i) (κ (14 - i)) s) = Choice.down κ (min n (15 - i)) s
  · rw [show min n (15 - i) = 14 - i + 1 by omega, Choice.down]; congr 1; /-> ⊢ min n (15 - (i + 1)) = 14 - i -/ omega
  --> h✝ : ¬14 - i < n  ⊢ Choice.down κ (min n (15 - (i + 1))) s = Choice.down κ (min n (15 - i)) s
  · congr 1; /-> ⊢ min n (15 - (i + 1)) = min n (15 - i) -/ omega

theorem sum_down {κ : ℕ → ℕ} (h : ∀ i < N, 1 ≤ κ i ∧ κ i ≤ 32) (J) (f : ℕ → M) (z : f 0 = 0) (hr : r < 10) (hN : N < 16)
    (l : q * ways r N ((range N).sum κ) ≤ n) : ∑ u ∈ range n, f (Choice.down κ N ⟨r, (range N).sum κ, q, u, J⟩) =
      ∑ B ∈ (range N).powersetCard r, ∑ v ∈ range (q * B.prod κ), f (2 ^ 16 * v + (J + mask B)) := by
  induction N generalizing J r n q with
  | zero =>
    --> h : ∀ i < 0, 1 ≤ κ i ∧ κ i ≤ 32;  hN : 0 < 16;  l : q * ways r 0 ((range 0).sum κ) ≤ n
    --> ⊢ ∑ u ∈ range n, f (Choice.down κ 0 { r := r, S := (range 0).sum κ, Q := q, u := u, J := J }) = ∑ B ∈ powersetCard r (range 0), …
    obtain _ | r := r
    --> hr : 0 < 10;  l : q * ways 0 0 ((range 0).sum κ) ≤ n
    --> ⊢ ∑ u ∈ range n, f (Choice.down κ 0 { r := 0, S := (range 0).sum κ, Q := q, u := u, J := J }) = ∑ B ∈ powersetCard 0 (range 0), …
    · rw [sum_range_zero, (@ways_spec 0 0 0 _ 0 (by decide) (by decide) (by decide) (by decide)).1, mul_one] at l
      --> l : q ≤ n
      simp [Choice.down, apply_ite f, z, sum_cut l, mask]
    --> hr : r + 1 < 10;  l : q * ways (r + 1) 0 ((range 0).sum κ) ≤ n
    --> ⊢ ∑ u ∈ range n, f (Choice.down κ 0 { r := r + 1, S := (range 0).sum κ, Q := q, u := u, J := J }) = ∑ B ∈ powersetCard (r + 1) (range 0), …
    · simp [Choice.down, z, powersetCard_eq_empty.2 (show #(∅ : Finset ℕ) < r + 1 from r.succ_pos)]
  | succ N ih =>
    --> ih : ∀ {n q r : ℕ}, (∀ i < N, 1 ≤ κ i ∧ κ i ≤ 32) → ∀ (J : ℕ), r < 10 → N < 16 → q * ways r N ((range N).sum κ) ≤ n → ∑ u ∈ range n, f (Choice.down κ N { r := r, S := (range N).sum κ, Q := q, u := u, J := J }) = ∑ B ∈ powersetCard r (range N), ∑ v ∈ range (q * B.prod κ), f (2 ^ 16 * v + (J + mask B))
    --> h : ∀ i < N + 1, 1 ≤ κ i ∧ κ i ≤ 32;  hN : N + 1 < 16
    --> l : q * ways r (N + 1) ((range (N + 1)).sum κ) ≤ n
    --> ⊢ ∑ u ∈ range n, f (Choice.down κ (N + 1) { r := r, S := (range (N + 1)).sum κ, Q := q, u := u, J := J }) = ∑ B ∈ powersetCard r (range (N + 1)), …
    have d : N ∉ range N := by simp
    have ⟨a, b⟩ := h N N.lt_succ_self
    --> a : 1 ≤ κ N;  b : κ N ≤ 32
    have s : (range (N + 1)).sum κ ≤ 480 := (sum_le_card_nsmul _ _ _ fun i l => (h i (mem_range.1 l)).2).trans (by simp; /-> ⊢ (N + 1) * 32 ≤ 480 -/ omega)
    replace ih {n q r} (J hr) := ih (n := n) (q := q) (r := r) (fun i l => h i l.step) J hr hN.le
    --> ih : ∀ {n q r : ℕ} (J : ℕ), r < 10 → …
    simp only [range_add_one, sum_insert d, Choice.down, Choice.next, Nat.add_sub_cancel_left, Nat.mod_eq_of_lt (show r < 16 by omega)] at l s ⊢
    --> l : q * ways r (N + 1) (κ N + ∑ x ∈ range N, κ x) ≤ n;  s : κ N + ∑ x ∈ range N, κ x ≤ 480  ⊢ (long)
    replace hN := Nat.lt_of_succ_lt_succ hN
    --> hN : N < 15  ⊢ (long)
    generalize range N = A at *
    --> A : Finset ℕ;  d : N ∉ A
    --> ih : ∀ {n q r : ℕ} (J : ℕ), r < 10 → q * ways r N (A.sum κ) ≤ n → ∑ u ∈ range n, f (Choice.down κ N { r := r, S := A.sum κ, Q := q, u := u, J := J }) = ∑ B ∈ powersetCard r A, …
    --> l : q * ways r (N + 1) (κ N + ∑ x ∈ A, κ x) ≤ n;  s : κ N + ∑ x ∈ A, κ x ≤ 480  ⊢ (long)
    rw [Nat.mod_eq_of_lt (b := 512) (by omega)]
    obtain _ | r := r
    --> hr : 0 < 10;  l : q * ways 0 (N + 1) (κ N + ∑ x ∈ A, κ x) ≤ n  ⊢ (long)
    · rw [(ways_spec 0 hN ((zero_add _).trans_le s) (by decide)).2.1, ← (ways_spec 0 hN s (by omega)).1] at l
      --> l : q * ways 0 N (∑ x ∈ A, κ x) ≤ n  ⊢ (long)
      simpa using ih J hr l
    --> hr : r + 1 < 10;  l : q * ways (r + 1) (N + 1) (κ N + ∑ x ∈ A, κ x) ≤ n  ⊢ (long)
    grw [← (ways_spec r hN s (by omega)).2.2, mul_add, ← mul_assoc] at l
    --> l : q * ways (r + 1) N (∑ x ∈ A, κ x) + q * κ N * ways r N (∑ x ∈ A, κ x) ≤ n  ⊢ (long)
    obtain ⟨n, rfl⟩ := Nat.le.dest (le_self_add.trans l)
    --> l : q * ways (r + 1) N (∑ x ∈ A, κ x) + q * κ N * ways r N (∑ x ∈ A, κ x) ≤ q * ways (r + 1) N (∑ x ∈ A, κ x) + n
    --> ⊢ (long)
    rw [sum_range_add, powersetCard_succ_insert d,
      sum_union (by simp only [disjoint_left, mem_powersetCard, mem_image]; rintro _ h ⟨B, -, rfl⟩; /-> B : Finset ℕ;  h : insert N B ⊆ A ∧ #(insert N B) = r.succ  ⊢ False -/ exact d (h.1 (by simp))),
      sum_image (insert_erase_invOn.2.injOn.mono fun B h => mt (@(mem_powersetCard.1 h).1 N) d), ← ih J hr le_rfl]
    refine congrArg₂ _ (sum_congr rfl fun u h => by rw [if_neg (mem_range.1 h).not_ge]; simp) (.trans (by simp only [if_pos (Nat.le_add_right ..)]; /-> ⊢ ∑ x ∈ range n, f (Choice.down κ N { r := r + 1 - min (r + 1) 1, S := ∑ x ∈ A, κ x, Q := q * max 1 (κ N * min (r + 1) 1), u := q * ways (r + 1) N (∑ x ∈ A, κ x) + x - q * ways (r + 1) N (∑ x ∈ A, κ x) * min (r + 1) 1, J := J + min (r + 1) 1 * 2 ^ N }) = ∑ u ∈ range n, f (Choice.down κ N { r := r, S := A.sum κ, Q := q * κ N, u := u, J := J + 2 ^ N }) -/ simp [a])
      ((ih (J + 2 ^ N) hr.le (Nat.le_of_add_le_add_left l)).trans (sum_congr rfl fun B h => ?_)))
    --> B : Finset ℕ;  h : B ∈ powersetCard r A
    --> ⊢ ∑ v ∈ range (q * κ N * B.prod κ), f (2 ^ 16 * v + (J + 2 ^ N + mask B)) = ∑ v ∈ range (q * (insert N B).prod κ), f (2 ^ 16 * v + (J + mask (insert N B)))
    simp [mask, mt (@(mem_powersetCard.1 h).1 N) d, mul_assoc, add_assoc]

theorem found_spec {B} (v : Codes Z) (m) (hx : Valid x) (h : B ⊆ range 16) (s : IsSize k) (e : #B + 1 = k) : mask B < 2 ^ 16 ∧ ∃ y : Vec 16 3, y.get 0 = x ∧
    (range k).1.map y.get = x ::ₘ B.1.map (v.get <| nth m ·) ∧ found v m k x (mask B) = pack (2 ^ 32) (lookup k y) (B.prod (weightAt v m k x)) := by
  have lt : mask B < 65536 := Nat.geomSum_lt (n := 16) le_rfl fun _ m => mem_range.1 (h m)
  unfold found; extract_lets y
  --> y : Vec 16 3
  --> ⊢ mask B < 2 ^ 16 ∧ ∃ y_1, y_1.get 0 = x ∧ Multiset.map y_1.get (range k).val = … ∧ pack (2 ^ 32) (lookup k y) (foldUpTo 5 (k - 1) (fun Q i => Q * weightOf k x (y.get (i + 1))) 1) = pack (2 ^ 32) (lookup k y_1) (B.prod (weightAt v m k x))
  have z : y.get 0 = x := (Vec.get_ofFn (by decide)).trans (Nat.mod_eq_of_lt (hx.lt.trans (by decide)))
  have n : (Multiset.range #B).map (y.get <| · + 1) = B.1.map (v.get <| nth m ·) := by
    replace h := (bits_mask B).le.trans (h.trans (range_mono (show 16 ≤ 64 by decide)))
    --> h : bits (mask B) ⊆ range 64
    have := map_nth h
    --> this : Multiset.map (nth (mask B)) (Multiset.range (popcount (mask B))) = (bits (mask B)).val
    rw [popcount_eq h, bits_mask] at this
    --> this : Multiset.map (nth (mask B)) (Multiset.range #B) = B.val
    rw [← this, Multiset.map_map]
    --> ⊢ … = Multiset.map ((fun x => Vec.get v (nth m x)) ∘ nth (mask B)) (Multiset.range #B)
    refine Multiset.map_congr rfl fun i l => ?_
    --> i : ℕ;  l : i ∈ Multiset.range #B
    --> ⊢ y.get (i + 1) = ((fun x => Vec.get v (nth m x)) ∘ nth (mask B)) i
    rw [Multiset.mem_range] at l
    --> l : i < #B
    rw [Vec.get_ofFn (by simp; omega), if_neg i.succ_ne_zero, if_pos (by omega)]
    --> ⊢ chosen v m (mask B) (i + 1 - 1) % 2 ^ 16 = ((fun x => Vec.get v (nth m x)) ∘ nth (mask B)) i
    exact Nat.mod_eq_of_lt (Vec.get_lt ..)
  clear_value y
  refine ⟨lt, y, z, by rw [← n, ← z, ← e, add_comm, range_val, Multiset.range_add]; simp [add_comm], congrArg _ ?_⟩
  --> ⊢ foldUpTo 5 (k - 1) (fun Q i => Q * weightOf k x (y.get (i + 1))) 1 = B.prod (weightAt v m k x)
  trans ∏ i ∈ range (min (k - 1) 5), weightOf k x (y.get (i + 1))
  --> ⊢ … = ∏ i ∈ range (min (k - 1) 5), weightOf k x (y.get (i + 1))
  · rw [foldUpTo_eq]; induction min _ 5 with
    --> ⊢ List.foldl … 1 (List.range 0) = ∏ i ∈ range 0, weightOf k x (y.get (i + 1))
    | zero => rfl
    --> n : ℕ
    --> ih : List.foldl (fun Q i => Q * weightOf k x (y.get (i + 1))) 1 (List.range n) = ∏ i ∈ range n, weightOf k x (y.get (i + 1))
    --> ⊢ List.foldl … 1 (List.range (n + 1)) = ∏ i ∈ range (n + 1), weightOf k x (y.get (i + 1))
    | succ n ih => rw [List.range_succ, List.foldl_concat, ih, prod_range_succ]
  --> ⊢ ∏ i ∈ range (min (k - 1) 5), weightOf k x (y.get (i + 1)) = B.prod (weightAt v m k x)
  rw [prod_subset (s₂ := range #B) (range_mono (by omega)) fun i a b => by
    --> i : ℕ;  a : i ∈ range #B;  b : i ∉ range (min (k - 1) 5)  ⊢ weightOf k x (y.get (i + 1)) = 1
    rw [mem_range] at a b; rw [weightOf, if_neg (by omega), if_neg (by omega), mul_zero]; /-> a : i < #B;  b : ¬i < min (k - 1) 5  ⊢ max 1 (0 / 512 % 512) = 1 -/ rfl]
  --> ⊢ ∏ x_1 ∈ range #B, weightOf k x (y.get (x_1 + 1)) = B.prod (weightAt v m k x)
  simpa only [Multiset.map_map] using! congr((($n).map (weightOf k x)).prod)

theorem kappa_org (s : IsSize k) (n : k ≠ 2) : kappa k ORG = 1 := by
  obtain e | e | e : k = 4 ∨ k = 6 ∨ ¬k ≤ 6 := by omega
  exacts [e ▸ ch.1.2.1.2.2.1, e ▸ ch.1.2.1.2.2.2, if_neg e]

variable [World] [Fact Tab.Checks]

theorem nrm_le {C : Cluster} {v : Vec 16 3} (h : C.Ok) (hv : ∀ i < legs C.s, Valid (v.get i)) (hx : Central (v.get 0))
    (e : C.supp (pt (v.get 0)) = (range (legs C.s)).image (pt <| v.get ·)) :
    nrm C.s ≤ factor (legs C.s) * ∏ i ∈ range (legs C.s), kappa (legs C.s) (rel (v.get 0) (v.get i)) := by
  have ⟨a, b⟩ := mem_Ico.1 (mem_Ico_first.2 ⟨h.1, le_rfl, lt_add_one _⟩)
  --> a : first (legs C.s) ≤ C.s;  b : C.s < first (legs C.s + 1)
  grw [factor, ← le_maxBelow (Nat.sub_lt_sub_right a b) le_rfl, Nat.add_sub_of_le a, need]
  --> ⊢ nrm C.s ≤ (if 6 < legs C.s then nrm C.s else maxBelow (8 * legs C.s) fun e => nrm C.s / ∏ i ∈ range (legs C.s), kappa (legs C.s) ((rooted C.s (e % 8) (e / 8)).codeAt 2570 i) + 1) * …
  split; /-> h✝ : 6 < legs C.s  ⊢ nrm C.s ≤ nrm C.s * ∏ i ∈ range (legs C.s), kappa (legs C.s) (rel (v.get 0) (v.get i)) -/ rw [prod_eq_one fun _ _ => by exact if_neg (by omega), mul_one]
  --> h✝ : ¬6 < legs C.s  ⊢ nrm C.s ≤ (maxBelow (8 * legs C.s) …) * …
  replace e : (range (legs C.s)).image (C.codeAt ORG) = (range (legs C.s)).image (rel (v.get 0) <| v.get ·) :=
    (Tab.image_eq_congr fun i l j r => by
      --> i : ℕ;  l : i ∈ range (legs C.s);  j : ℕ;  r : j ∈ range (legs C.s)
      --> ⊢ C.site (pt (v.get 0)) i = pt (v.get j) ↔ C.codeAt 2570 i = rel (v.get 0) (v.get j)
      rw [mem_range] at l r
      --> l : i < legs C.s;  r : j < legs C.s
      rw [Cluster.site, (h.short l).add_eq_pt (hv 0 l.pos) (hv j r) hx, ← h.offset_codeAt l, offset_injective.eq_iff]).1 e
  grw [← prod_image_le_of_one_le (f := kappa _) fun _ _ => (kappa_mem ..).1, ← e, prod_image fun i l j r e => by
    --> i : ℕ;  l : i ∈ ↑(range (legs C.s));  j : ℕ;  r : j ∈ ↑(range (legs C.s))
    --> e : C.codeAt 2570 i = C.codeAt 2570 j  ⊢ i = j
    rw [mem_coe, mem_range] at l r; /-> l : i < legs C.s;  r : j < legs C.s -/ rw [← h.off_inj l r, ← h.offset_codeAt l, e, h.offset_codeAt r]]
  --> ⊢ nrm C.s ≤ … * ∏ x ∈ range (legs C.s), kappa (legs C.s) (C.codeAt 2570 x)
  obtain ⟨-, l, o, e⟩ := h
  --> l : C.leg < legs C.s;  o : ℕ;  e : C = rooted C.s o C.leg
  have r := o.mod_lt (show 0 < 8 by decide)
  --> r : o % 8 < 8
  have : rooted C.s (o % 8) C.leg = C := .trans (by
    --> ⊢ rooted C.s (o % 8) C.leg = rooted C.s o C.leg
    simp only [rooted, Tab.orient, Tab.mirror, show o % 8 % 2 = o % 2 ∧ o % 8 / 2 % 2 = o / 2 % 2 ∧ o % 8 / 4 % 2 = o / 4 % 2 by omega]) e.symm
  grw [← le_maxBelow (Tab.mul_add_lt l r) le_rfl, mul_comm]
  --> ⊢ nrm C.s ≤ (∏ x ∈ range (legs C.s), kappa (legs C.s) (C.codeAt 2570 x)) * (nrm C.s / ∏ i ∈ range (legs C.s), kappa (legs C.s) ((rooted C.s ((8 * C.leg + o % 8) % 8) ((8 * C.leg + o % 8) / 8)).codeAt 2570 i) + 1)
  simp only [Tab.div_mod r, this]
  --> ⊢ nrm C.s ≤ … * (nrm C.s / ∏ x ∈ range (legs C.s), kappa (legs C.s) (C.codeAt 2570 x) + 1)
  exact (Nat.lt_mul_div_succ _ (prod_pos fun _ _ => (kappa_mem ..).1)).le

end
end MC.Walk
end

section -- Walk.Share
/-! What each channel has to pay. -/

namespace MC.Walk
open Ex Finset Dimer Dimer.CC
noncomputable section

variable {Z : ℕ} [World] (ψ : Alg Pt) (D : Dia Pt) (H : Finset Pt) (kind : ℕ) (x : Pt) (v : Codes Z)

/-- In units of `2 ^ -40`.  Kind 3 leaves out the pairs that close at once. -/
def term (X : Finset Pt) : ℝ :=
  2 ^ 40 * (D.valBy ψ (comp X T) - if kind = 3 ∧ #X = 2 then D.net.total * mom ψ D.holes (comp X T) (comp X T) else 0)

def share (c : ℕ) (X : Finset Pt) : ℝ := if Takes D.ket.card c (X ⊆ sites D.ket) then term ψ D kind X else 0

def closing : ℝ := ∑ X with x ∈ X ∧ #X = 2, if X ⊆ sites D.ket then term ψ D 0 X else 0

def rest : ℝ := ∑ X with x ∈ X, if #X = 2 ∧ X ⊆ sites D.ket then 0 else term ψ D kind X

def near (j : ℕ) : Pt := x + wrap (offset (hop j))

def pairs (c : ℕ → ℝ) : ℝ := ∑ j ∈ range 441, if near x j ∈ H then 0 else c (hop j) * vacant ψ (insert (near x j) H)

def full : ℝ := vacant ψ H - vacant ψ (insert x H) - if kind = 3 ∧ x ∉ H then pairs ψ (insert x H) x (3 * t2 · ^ 2) else 0

/-- The corrections when `x` is added to the holes, in units of `2 ^ -40`. -/
def correction : ℝ := ∑ j ∈ range 441, square (hop j) * full ψ (insert x H) 2 (near x j) - 2 ^ 40 * full ψ H 3 x

def upTo (i : ℕ) : Finset Pt := (range i).image (pt <| v.get ·)

variable {ψ D H kind x v} {X : Finset Pt} {u : Ten} {i r : ℕ} {ν : ℝ}

theorem term_dead (h : ¬Disjoint X (D.holes ∪ sites D.bra)) (b : kind = 3 → D.bra = 0) : term ψ D kind X = 0 := by
  rw [term, Dia.valBy_eq_zero (on_comp _ _) h]
  --> ⊢ 2 ^ 40 * (0 - if kind = 3 ∧ #X = 2 then D.net.total * ((mom ψ D.holes) ((comp X) T)) ((comp X) T) else 0) = 0
  split_ifs with e
  --> e : kind = 3 ∧ #X = 2  ⊢ 2 ^ 40 * (0 - D.net.total * ((mom ψ D.holes) ((comp X) T)) ((comp X) T)) = 0
  · simp [b e.1, disjoint_comm (a := X)] at h; /-> h : ¬Disjoint D.holes X -/ simp [mom_eq', P_on (on_comp _ _), h]
  --> e : ¬(kind = 3 ∧ #X = 2)  ⊢ 2 ^ 40 * (0 - 0) = 0
  · simp

theorem rest_add_closing (h : kind ≠ 3) : rest ψ D kind x + closing ψ D x = 2 ^ 40 * D.valBy ψ (occ {x} T) := by
  rw [closing, ← filter_filter, sum_filter, rest, ← sum_add_distrib, occ_eq_sum, map_sum, mul_sum]
  --> ⊢ ∑ x with x ∈ x, ((if #x = 2 ∧ x ⊆ sites D.ket then 0 else term ψ D kind x) + if #x = 2 then if x ⊆ sites D.ket then term ψ D 0 x else 0 else 0) = ∑ i with x ∈ i, 2 ^ 40 * (Dia.valBy ψ D) ((comp i) T)
  simp only [← ite_and, ite_add_ite]; /-> ⊢ (∑ x with x ∈ x, if #x = 2 ∧ x ⊆ sites D.ket then 0 + term ψ D 0 x else term ψ D kind x + 0) = … -/ simp [term, h]

theorem poly_zero : u.poly (0 : Ends Pt) = u.total • 1 := u.sum_const _

theorem total_le (h : Dia.Ok ⟨u, 0, 0, H⟩ ν) : |u.total| ≤ ν := by simpa [poly_zero, norm_smul] using h.3

/-- The sites `p i`, `i ∈ O`, are those of `K` other than `x`. -/
def Lists (K : Finset Pt) (x : Pt) (O : Finset ℕ) (p : ℕ → Pt) : Prop := K = insert x (O.image p) ∧ #K = #O + 1

namespace Lists
variable {K : Finset Pt} {p : ℕ → Pt} {O : Finset ℕ} (L : Lists K x O p)

theorem nth {m} (L : Lists K x (bits m) p) (h : bits m ⊆ range 64) : Lists K x (range #(bits m)) (p <| nth m ·) :=
  ⟨L.1.trans (by rw [image, ← map_nth h, popcount_eq h, Multiset.map_map]; rfl), by rw [L.2, card_range]⟩

include L

theorem mem : x ∈ K := by simp [L.1]

theorem inj : Set.InjOn p O ∧ x ∉ O.image p := by
  have e := L.2; have := O.card_image_le (f := p)
  --> e : #K = #O + 1;  this : #(image p O) ≤ #O
  rw [L.1, card_insert_eq_ite] at e
  --> e : (if x ∈ image p O then #(image p O) else #(image p O) + 1) = #O + 1
  split at e; /-> h✝ : x ∈ image p O;  e : #(image p O) = #O + 1 -/ exacts [by omega, ⟨card_image_iff.1 (by omega), ‹_›⟩]

theorem card {A} (h : A ⊆ O) : #(insert x (A.image p)) = #A + 1 := by
  rw [card_insert_of_notMem (mt (image_subset_image h ·) L.inj.2), card_image_of_injOn (L.inj.1.mono h)]

theorem sum (f : Finset Pt → ℝ) (h : ∀ X, ¬X ⊆ K → f X = 0) : ∑ X with x ∈ X ∧ #X = r + 1, f X = ∑ A ∈ O.powersetCard r, f (insert x (A.image p)) := by
  have ⟨inj, n⟩ := L.inj
  --> inj : Set.InjOn p ↑O;  n : x ∉ image p O
  rw [L.1] at h
  --> h : ∀ (X : Finset Pt), ¬X ⊆ insert x (image p O) → f X = 0
  refine (sum_of_injOn _ (fun A a B b e => ?_) (fun A a => ?_) (fun X m e => h X fun l => e ?_) fun _ _ => rfl).symm
  --> A : Finset ℕ;  a : A ∈ ↑(powersetCard r O);  B : Finset ℕ;  b : B ∈ ↑(powersetCard r O)
  --> e : insert x (image p A) = insert x (image p B)  ⊢ A = B
  · have ⟨⟨a, _⟩, b, _⟩ := And.intro (mem_powersetCard.1 a) (mem_powersetCard.1 b)
    --> a : A ⊆ O;  right✝¹ : #A = r;  b : B ⊆ O;  right✝ : #B = r
    exact (image_eq_image_iff_of_injOn inj a b).1 (insert_erase_invOn.2.injOn (mt (image_subset_image a ·) n) (mt (image_subset_image b ·) n) e)
  --> A : Finset ℕ;  a : A ∈ ↑(powersetCard r O)  ⊢ insert x (image p A) ∈ ↑{X | x ∈ X ∧ #X = r + 1}
  · have ⟨a, e⟩ := mem_powersetCard.1 a
    --> a : A ⊆ O;  e : #A = r
    simp [L.card a, e]
  --> X : Finset Pt;  m : X ∈ {X | x ∈ X ∧ #X = r + 1}
  --> e : X ∉ (fun A => insert x (image p A)) '' ↑(powersetCard r O);  l : X ⊆ insert x (image p O)
  --> ⊢ X ∈ (fun A => insert x (image p A)) '' ↑(powersetCard r O)
  · obtain ⟨A, a, e⟩ := subset_image_iff.1 (subset_insert_iff.1 l)
    --> A : Finset ℕ;  a : A ⊆ O;  e : image p A = X.erase x
    obtain ⟨-, m, c⟩ := mem_filter.1 m
    --> m : x ∈ X;  c : #X = r + 1
    obtain rfl := e ▸ insert_erase m
    --> m✝ : insert x (image p A) ∈ {X | x ∈ X ∧ #X = r + 1}
    --> e✝ : insert x (image p A) ∉ (fun A => insert x (image p A)) '' ↑(powersetCard r O)
    --> l : insert x (image p A) ⊆ insert x (image p O);  e : image p A = (insert x (image p A)).erase x
    --> m : x ∈ insert x (image p A);  c : #(insert x (image p A)) = r + 1
    --> ⊢ insert x (image p A) ∈ (fun A => insert x (image p A)) '' ↑(powersetCard r O)
    exact ⟨A, mem_powersetCard.2 ⟨a, Nat.succ_injective ((L.card a).symm.trans c)⟩, rfl⟩

end Lists

variable [Fact Tab.Checks]

theorem term_eq_zero (h : ¬InTab X) : term ψ D kind X = 0 := by simp [term, comp_T_eq_zero h]

theorem share_eq_zero {c} (X) (h : ¬InTab X) : share ψ D kind c X = 0 := by simp [share, term_eq_zero h]

theorem rest_eq : rest ψ D kind x = ∑ c ∈ range 9, ∑ X with x ∈ X ∧ #X = size c, share ψ D kind c X := by
  simp only [← filter_filter, sum_filter (#· = _), share, ← ite_and]
  --> ⊢ rest ψ D kind x = ∑ c ∈ range 9, ∑ x with x ∈ x, if #x = size c ∧ Takes (Multiset.card D.ket) c (x ⊆ sites D.ket) then term ψ D kind x else 0
  refine (sum_congr rfl fun X _ => ?_).trans sum_comm
  --> X : Finset Pt;  x✝ : X ∈ {X | x ∈ X}
  --> ⊢ (if #X = 2 ∧ X ⊆ sites D.ket then 0 else term ψ D kind X) = ∑ y ∈ range 9, if #X = size y ∧ Takes (Multiset.card D.ket) y (X ⊆ sites D.ket) then term ψ D kind X else 0
  by_cases h : InTab X
  swap; /-> h : ¬InTab X -/ simp [term_eq_zero h]
  --> h : InTab X
  have : ∀ f l : Bool, ∀ k < 11, IsSize k → #{c ∈ range 9 | k = size c ∧ (f ∧ (c = 0 ∨ l) ↔ 5 ≤ c)} = if k = 2 ∧ f then 0 else 1 := by decide
  specialize this (X ⊆ sites D.ket) (Looks D.ket.card) #X (by have := h.isSize; omega) h.isSize
  --> this : #({c ∈ range 9 | #X = size c ∧ (decide (X ⊆ sites D.ket) = true ∧ (c = 0 ∨ decide (Looks (Multiset.card D.ket)) = true) ↔ 5 ≤ c)}) = if #X = 2 ∧ decide (X ⊆ sites D.ket) = true then 0 else 1
  simp only [decide_eq_true_eq] at this
  --> this : #({x ∈ range 9 | #X = size x ∧ (X ⊆ sites D.ket ∧ (x = 0 ∨ Looks (Multiset.card D.ket)) ↔ 5 ≤ x)}) = if #X = 2 ∧ X ⊆ sites D.ket then 0 else 1
  rw [← sum_filter, sum_const, this]; /-> ⊢ … = (if #X = 2 ∧ X ⊆ sites D.ket then 0 else 1) • term ψ D kind X -/ simp

theorem term_pair {y o} (h : kind ≠ 3) (e : comp {x, y} T = t2 o • dot x y) :
    term ψ D kind {x, y} = amp o • ((-1) ^ ampSign o * D.valBy ψ (dot x y)) := by simp [term, h, e, t2]; /-> ⊢ 2 ^ 40 * ((-1) ^ ampSign o * (↑(amp o) / 2 ^ 40) * (Dia.valBy ψ D) (dot x y)) = ↑(amp o) * … -/ ring

theorem valBy_cluster {C : Cluster} (h : C.Ok) :
    2 ^ 40 * D.valBy ψ (comp (C.supp x) T) = nrm C.s * D.valBy ψ ((ten (shapeId (legs C.s) C.s)).place (C.site x)) := by
  simp [h.comp_ten]; /-> ⊢ 2 ^ 40 * (↑(nrm C.s) / 2 ^ 40 * …) = ↑(nrm C.s) * (Dia.valBy ψ D) ((ten (shapeId (legs C.s) C.s)).place (C.site x)) -/ ring

theorem cluster_le {C : Cluster} {j} (ok : D.Ok ν) (w : Occ.Holds ψ) (h : C.Ok) (e : #(sites D.ket ∩ C.supp x) = j) :
    |D.valBy ψ ((ten (shapeId (legs C.s) C.s)).place (C.site x))| ≤ ν * (gain (legs C.s) j * ω (D.ket.card - j) (legs C.s + D.bra.card - j)) := by
  have n := (id_mod (legs_lt C.s) C.s).1
  --> n : shapeId (legs C.s) C.s % 16 = legs C.s
  have s : sites (legsAt (ten (shapeId (legs C.s) C.s)).n (C.site x)) = C.supp x := by simp [n, Cluster.supp]
  exact (ok.boundBy w ((local_ten _).fits _) (norm_ten ..).1 (.inr ⟨singlet_ten _ _, le_rfl⟩) rfl).trans_eq (by rw [s, e, h.card]; simp only [card_legsAt, ten_n, n]; /-> ⊢ gain (legs C.s) j * 1 * ν * … = ν * (gain (legs C.s) j * ω (Multiset.card D.ket - j) (legs C.s + Multiset.card D.bra - j)) -/ ring)

theorem short_hop (l : i ∈ range 441) : Short (offset (hop i)) := short_iff_hop.2 ⟨i, mem_range.1 l, rfl⟩

theorem rest_closed (h : IsExp T ψ) (n : x ∉ H) : rest ψ ⟨u, 0, 0, H⟩ kind x = 2 ^ 40 * (u.total * full ψ H kind x) := by
  have a (X : Finset Pt) : ¬(#X = 2 ∧ X ⊆ ∅) := fun ⟨a, b⟩ => by simp [subset_empty.1 b] at a
  have : ∑ X with x ∈ X ∧ #X = 2, mom ψ H (comp X T) (comp X T) = pairs ψ (insert x H) x (3 * t2 · ^ 2) := ?_
  · simp only [rest, sites_zero, a, if_false, term, ← mul_sum, sum_sub_distrib, ← map_sum, ← occ_eq_sum, full, vacant_insert h, ← this]
    --> ⊢ 2 ^ 40 * ((Dia.valBy ψ …) ((occ {x}) T) - ∑ x with x ∈ x, if kind = 3 ∧ #x = 2 then u.total * ((mom ψ H) ((comp x) T)) ((comp x) T) else 0) = 2 ^ 40 * (u.total * (vacant ψ H - (vacant ψ H - ((mom ψ H) 1) ((occ {x}) T)) - if kind = 3 ∧ x ∉ H then ∑ X with x ∈ X ∧ #X = 2, ((mom ψ H) ((comp X) T)) ((comp X) T) else 0))
    simp [n, Dia.valBy_ket, poly_zero, mom_comm _ 1, mul_sub, mul_sum, ite_and, ← filter_filter, sum_filter (#· = 2)]
  --> ⊢ ∑ X with x ∈ X ∧ #X = 2, ((mom ψ H) ((comp X) T)) ((comp X) T) = pairs ψ (insert x H) x fun x => 3 * t2 x ^ 2
  rw [sum_pairs _ _ fun X n => by simp [comp_T_eq_zero n]]
  --> ⊢ ∑ j ∈ range 441, ((mom ψ H) ((comp {x, x + wrap (offset (hop j))}) T)) ((comp {x, x + wrap (offset (hop j))}) T) = …
  refine sum_congr rfl fun j l => ?_
  --> j : ℕ;  l : j ∈ range 441
  --> ⊢ … = if near x j ∈ insert x H then 0 else (fun x => 3 * t2 x ^ 2) (hop j) * vacant ψ (insert (near x j) (insert x H))
  rw [comp_pair (short_hop l).valid, ← near]
  --> ⊢ ((mom ψ H) (t2 (hop j) • dot x (near x j))) (t2 (hop j) • dot x (near x j)) = …
  by_cases e : near x j = x
  --> e : near x j = x
  · simp [e, dot, mul_on (on_z x _) (on_z x _)]
  --> e : ¬near x j = x
  split_ifs with m
  --> m : near x j ∈ insert x H
  --> ⊢ ((mom ψ H) (t2 (hop j) • dot x (near x j))) (t2 (hop j) • dot x (near x j)) = 0
  · simp [mom_eq', P_on (on_dot _ _), mem_of_mem_insert_of_ne m e]
  --> m : near x j ∉ insert x H
  --> ⊢ ((mom ψ H) (t2 (hop j) • dot x (near x j))) (t2 (hop j) • dot x (near x j)) = (fun x => 3 * t2 x ^ 2) (hop j) * vacant ψ (insert (near x j) (insert x H))
  · simp [mom_dot n m]; /-> ⊢ t2 (hop j) * (t2 (hop j) * (3 * …)) = 3 * t2 (hop j) ^ 2 * vacant ψ (insert (near x j) (insert x H)) -/ ring

omit [World] [Fact Tab.Checks] in
theorem square_mem (o) : 2 ^ 40 * (3 * t2 o ^ 2) - square o ∈ Set.Icc 0 1 := by
  obtain ⟨a, b⟩ := Fine.times (3 * amp o) (amp o)
  --> a : ↑(times (3 * amp o) (amp o)) ≤ 65536 * (↑(3 * amp o) * (↑(amp o) / 2 ^ 40))
  --> b : 65536 * (↑(3 * amp o) * (↑(amp o) / 2 ^ 40)) ≤ ↑(times (3 * amp o) (amp o)) + 1
  have ⟨c, d⟩ : 65536 * square o ≤ times (3 * amp o) (amp o) ∧ times (3 * amp o) (amp o) + 1 ≤ 65536 * (square o + 1) :=
    ⟨Nat.mul_div_le .., Nat.lt_mul_div_succ _ (by decide)⟩
  rw [t2, mul_pow, pow_right_comm, neg_one_sq, one_pow]
  --> ⊢ 2 ^ 40 * (3 * (1 * (↑(amp o) / 2 ^ 40) ^ 2)) - ↑(square o) ∈ Set.Icc 0 1
  rify at a b c d
  --> a : ↑(times (3 * amp o) (amp o)) ≤ 65536 * (3 * ↑(amp o) * (↑(amp o) / 2 ^ 40))
  --> b : 65536 * (3 * ↑(amp o) * (↑(amp o) / 2 ^ 40)) ≤ ↑(times (3 * amp o) (amp o)) + 1
  --> c : 65536 * ↑(square o) ≤ ↑(times (3 * amp o) (amp o))
  --> d : ↑(times (3 * amp o) (amp o)) + 1 ≤ 65536 * (↑(square o) + 1)
  constructor <;> linarith

theorem sum_near {x y} (hx : Valid x) (hy : Valid y) (h : Central x) :
    ∑ j ∈ range 441, (if near (pt x) j = pt y then square (hop j) else 0) = square (rel x y) := by
  simp +contextual only [near, fun j l => (short_hop (i := j) l).add_eq_pt hx hy h, offset_injective.eq_iff]
  --> ⊢ (∑ x_1 ∈ range 441, if hop x_1 = rel x y then square (rel x y) else 0) = square (rel x y)
  rw [← sum_image (f := fun o => if o = rel x y then square (rel x y) else 0) fun _ a _ b => (hop_inj (mem_range.1 a) (mem_range.1 b)).1, sum_ite_eq']
  --> ⊢ (if rel x y ∈ image hop (range 441) then square (rel x y) else 0) = square (rel x y)
  refine ite_eq_left_iff.2 fun n => ?_
  --> n : rel x y ∉ image hop (range 441)  ⊢ 0 = square (rel x y)
  simp [square, times, amp_eq_zero ((valid_rel x y).lt.trans (by decide)) (.inr (by simpa [short_iff_hop] using n))]

/-- The squares from site `i` to where none of the earlier ones is. -/
def room (v : Codes Z) (i : ℕ) : ℕ := squares.mass - sumOver (between 3) (v.get i) (ones i) v

instance : NeZero squares.cell := ⟨show 2 ^ 29 ≠ 0 by decide⟩

theorem sumOver_ones (g) (a : ℕ) (l : i ≤ 8 * min Z 7) : sumOver g a (ones i) v = ∑ j ∈ range i, g a (v.get j) := by
  rw [ones_eq (by omega), sumOver_eq _ _ _ (by simp; omega), bits_mask]

theorem empty_eq : emptyFrom v i = if i < v.len then 2 ^ 32 * emptyFrom v (i + 1) / (2 ^ 32 + room v i / 256) else 2 ^ 31 := by
  rw [emptyFrom, memoRec_eq, fixT]
  --> ⊢ (if v.len - i = 0 then 2 ^ 31 else dilute ((fun j => if j < v.len - i then fixT (fun T e => if e = 0 then 2 ^ 31 else dilute (T (e - 1)) (sumOver (between 3) (Vec.get v (v.len - e)) (ones (v.len - e)) v)) j else 0) (v.len - i - 1)) (sumOver (between 3) (Vec.get v (v.len - (v.len - i))) (ones (v.len - (v.len - i))) v)) = …
  by_cases h : i < v.len
  --> h : i < v.len
  · rw [if_neg (by omega), if_pos h, Nat.sub_sub_self h.le, dilute, room]; congr 2; /-> ⊢ … (v.len - i - 1) = emptyFrom v (i + 1) -/ exact if_pos (by omega)
  --> h : ¬i < v.len
  · rw [if_pos (by omega), if_neg h]

theorem empty_le : emptyFrom v i ≤ 2 ^ 31 := by
  induction h : v.len - i generalizing i with
  --> h : v.len - i = 0
  | zero => rw [empty_eq, if_neg (by omega)]
  --> n : ℕ;  ih : ∀ {i : ℕ}, v.len - i = n → emptyFrom v i ≤ 2 ^ 31;  h : v.len - i = n + 1
  | succ n ih => grw [empty_eq, if_pos (by omega), ih (by omega)]; /-> ⊢ 2 ^ 32 * 2 ^ 31 / (2 ^ 32 + room v i / 256) ≤ 2 ^ 31 -/ exact Nat.div_le_of_le_mul (by omega)

theorem empty_zero (h : v.len ≤ 8 * min Z 7) : empty v = emptyFrom v 0 := by
  simp only [empty, checked_eq]; split; /-> h✝ : 2 < Z  ⊢ emptyFrom v 0 = emptyFrom v 0 -/ rfl
  --> h✝ : ¬2 < Z
  --> ⊢ foldU 12 (fun l E => if 11 - l < v.len then dilute E (sumU (11 - l) fun j => between 3 (Vec.get v (11 - l)) (Vec.get v j)) else E) (if v.len ≤ 12 then 2 ^ 31 else emptyFrom v 12) = emptyFrom v 0
  refine foldU_induct 12 (fun l E => E = emptyFrom v (12 - l)) (ite_eq_right_iff.2 fun l => by rw [empty_eq, if_neg l.not_gt]) fun l r E e => ?_
  --> l : ℕ;  r : l < 12;  E : ℕ;  e : E = emptyFrom v (12 - l)
  --> ⊢ (if 11 - l < v.len then … else E) = emptyFrom v (12 - (l + 1))
  rw [e, Nat.add_sub_add_right 11 1, empty_eq (i := 11 - l), show 12 - l = 11 - l + 1 by omega]
  --> ⊢ (if 11 - l < v.len then dilute (emptyFrom v (11 - l + 1)) … else emptyFrom v (11 - l + 1)) = if 11 - l < v.len then 2 ^ 32 * emptyFrom v (11 - l + 1) / (2 ^ 32 + room v (11 - l) / 256) else 2 ^ 31
  split
  --> h✝ : 11 - l < v.len
  --> ⊢ dilute (emptyFrom v (11 - l + 1)) (sumU (11 - l) fun j => between 3 (Vec.get v (11 - l)) (Vec.get v j)) = 2 ^ 32 * emptyFrom v (11 - l + 1) / (2 ^ 32 + room v (11 - l) / 256)
  · rw [dilute, room, sumOver_ones _ _ (by omega), sumU_eq]
  --> h✝ : ¬11 - l < v.len  ⊢ emptyFrom v (11 - l + 1) = 2 ^ 31
  · rw [empty_eq, if_neg (by omega)]

/-- The sites are distinct, and can be roots. -/
structure Spread (v : Codes Z) : Prop where
  le : v.len ≤ 8 * min Z 7
  valid : ∀ i < v.len, Valid (v.get i) ∧ Central (v.get i)
  inj : ∀ i < v.len, ∀ j < v.len, pt (v.get i) = pt (v.get j) → i = j

theorem upTo_succ : upTo v (i + 1) = insert (pt (v.get i)) (upTo v i) := by simp [upTo, range_add_one]

theorem Spread.notMem (h : Spread v) (l : i < v.len) : pt (v.get i) ∉ upTo v i := by
  simpa [upTo] using fun j (r : j < i) e => r.ne (h.inj j (r.trans l) i l e)

theorem Spread.room_eq (h : Spread v) (l : i < v.len) :
    room v i = ∑ j ∈ range 441, if near (pt (v.get i)) j ∈ upTo v (i + 1) then 0 else square (hop j) := by
  have m {j} (r : j ∈ range (i + 1)) : j < v.len := (mem_range.1 r).trans_le l
  have ⟨x, c⟩ := h.valid i l
  --> x : Valid (Vec.get v i);  c : Central (Vec.get v i)
  have z : square (rel (v.get i) (v.get i)) = 0 := by simp [square, times, amp_eq_zero]
  rw [room, sumOver_ones _ _ (l.le.trans h.le), mass_eq]
  --> ⊢ ∑ j ∈ range squares.n, squares.w j - ∑ j ∈ range i, between 3 (Vec.get v i) (Vec.get v j) = …
  refine Nat.sub_eq_of_eq_add (.trans ?_ (congrArg (_ + ·) (show ∑ j ∈ range (i + 1), square (rel (v.get i) (v.get j)) = _ from ?_)))
  swap
  --> ⊢ ∑ j ∈ range (i + 1), square (rel (Vec.get v i) (Vec.get v j)) = …
  · rw [sum_range_succ, z, add_zero]
    --> ⊢ ∑ x ∈ range i, square (rel (Vec.get v i) (Vec.get v x)) = ∑ j ∈ range i, between 3 (Vec.get v i) (Vec.get v j)
    refine sum_congr rfl fun j r => ?_
    --> j : ℕ;  r : j ∈ range i
    --> ⊢ square (rel (Vec.get v i) (Vec.get v j)) = between 3 (Vec.get v i) (Vec.get v j)
    have y := (h.valid j ((mem_range.1 r).trans l)).1
    --> y : Valid (Vec.get v j)
    rw [between_near 3 rfl x y, relOf_delta x y]
  --> ⊢ ∑ j ∈ range squares.n, squares.w j = (∑ j ∈ range 441, …) + ∑ j ∈ range (i + 1), square (rel (Vec.get v i) (Vec.get v j))
  simp +contextual only [fun j r => (sum_near x (h.valid j (m r)).1 c).symm]
  --> ⊢ ∑ j ∈ range squares.n, squares.w j = … + ∑ x ∈ range (i + 1), ∑ j ∈ range 441, if near (pt (Vec.get v i)) j = pt (Vec.get v x) then square (hop j) else 0
  rw [sum_comm, ← sum_add_distrib]
  --> ⊢ ∑ j ∈ range squares.n, squares.w j = ∑ x ∈ range 441, ((if near (pt (Vec.get v i)) x ∈ upTo v (i + 1) then 0 else square (hop x)) + ∑ x_1 ∈ range (i + 1), if near (pt (Vec.get v i)) x = pt (Vec.get v x_1) then square (hop x) else 0)
  refine sum_congr rfl fun j _ => ?_
  --> j : ℕ;  x✝ : j ∈ range 441
  --> ⊢ squares.w j = (if near (pt (Vec.get v i)) j ∈ upTo v (i + 1) then 0 else square (hop j)) + ∑ x ∈ range (i + 1), if near (pt (Vec.get v i)) j = pt (Vec.get v x) then square (hop j) else 0
  rw [← sum_image (f := fun p => if _ = p then _ else 0) fun _ a _ b => h.inj _ (m a) _ (m b), sum_ite_eq, ← upTo, ite_add_ite]
  --> ⊢ squares.w j = if near (pt (Vec.get v i)) j ∈ upTo v (i + 1) then 0 + square (hop j) else square (hop j) + 0
  simp [squares]

variable (one : ‖ψ‖ = 1)
include one

theorem pairs_mem {c d : ℕ → ℝ} (h : ∀ o, c o ∈ Set.Icc 0 (d o)) (H x) : pairs ψ H x c ∈ Set.Icc 0 (∑ j ∈ range 441, d (hop j)) := by
  refine ⟨sum_nonneg fun j _ => ?_, sum_le_sum fun j _ => ?_⟩ <;> have ⟨a, b⟩ := h (hop j) <;> split
  --> j : ℕ;  x✝ : j ∈ range 441;  a : 0 ≤ c (hop j);  b : c (hop j) ≤ d (hop j);  h✝ : near x j ∈ H
  --> ⊢ 0 ≤ 0
  exacts [le_rfl, mul_nonneg a vacant_nonneg, a.trans b, by grw [vacant_le one, b, mul_one]]

variable [Fact Checks]

theorem abs_full_le : |full ψ H kind x| ≤ 2 := by
  have ⟨a, b⟩ := pairs_mem one (c := (3 * t2 · ^ 2)) (d := fun o => (square o + 1) / 2 ^ 40)
    (fun o => ⟨by positivity, by linarith [(square_mem o).2]⟩) (insert x H) x
  --> a : 0 ≤ pairs ψ (insert x H) x fun x => 3 * t2 x ^ 2
  --> b : (pairs ψ (insert x H) x fun x => 3 * t2 x ^ 2) ≤ ∑ j ∈ range 441, (↑(square (hop j)) + 1) / 2 ^ 40
  have c : ∑ j ∈ range 441, square (hop j) ≤ _ := mass_eq squares ▸ (Fact.out : Checks).2.1.1
  --> c : ∑ j ∈ range 441, square (hop j) ≤ 2 ^ 39
  rw [← sum_div, sum_add_distrib, sum_const, card_range, nsmul_one] at b
  --> b : (pairs ψ (insert x H) x fun x => 3 * t2 x ^ 2) ≤ (∑ x ∈ range 441, ↑(square (hop x)) + ↑441) / 2 ^ 40
  have p (H) := And.intro (vacant_nonneg (ψ := ψ) (H := H)) (vacant_le (H := H) one)
  --> p : ∀ (H : Finset Pt), 0 ≤ vacant ψ H ∧ vacant ψ H ≤ 1
  rify at b c
  --> b : (pairs ψ (insert x H) x fun x => 3 * t2 x ^ 2) ≤ (∑ x ∈ range 441, ↑(square (hop x)) + 441) / 2 ^ 40
  --> c : ∑ x ∈ range 441, ↑(square (hop x)) ≤ 2 ^ 39
  rw [full, abs_le]; /-> ⊢ (-2 ≤ vacant ψ H - vacant ψ (insert x H) - if kind = 3 ∧ x ∉ H then pairs ψ (insert x H) x fun x => 3 * t2 x ^ 2 else 0) ∧ (vacant ψ H - vacant ψ (insert x H) - if kind = 3 ∧ x ∉ H then pairs ψ (insert x H) x fun x => 3 * t2 x ^ 2 else 0) ≤ 2 -/ split <;> constructor <;> linarith [p H, p (insert x H)]

theorem Spread.step (h : Spread v) (l : i < v.len) : |emptyFrom v (i + 1) * vacant ψ (upTo v (i + 1)) - emptyFrom v i * vacant ψ (upTo v i) -
    emptyFrom v i * (correction ψ (upTo v i) (pt (v.get i)) / 2 ^ 40)| ≤ 4 := by
  obtain ⟨a, b⟩ := pairs_mem one square_mem (upTo v (i + 1)) (pt (v.get i))
  --> a : 0 ≤ pairs ψ (upTo v (i + 1)) (pt (Vec.get v i)) fun o => 2 ^ 40 * (3 * t2 o ^ 2) - ↑(square o)
  --> b : (pairs ψ (upTo v (i + 1)) (pt (Vec.get v i)) fun o => 2 ^ 40 * (3 * t2 o ^ 2) - ↑(square o)) ≤ ∑ j ∈ range 441, 1
  have e : correction ψ (upTo v i) (pt (v.get i)) = room v i * vacant ψ (upTo v (i + 1)) + pairs ψ (upTo v (i + 1)) (pt (v.get i))
      (fun o => 2 ^ 40 * (3 * t2 o ^ 2) - square o) - 2 ^ 40 * (vacant ψ (upTo v i) - vacant ψ (upTo v (i + 1))) := by
    rw [correction, full, if_pos ⟨rfl, h.notMem l⟩, mul_sub, sub_sub_eq_add_sub, h.room_eq l, ← upTo_succ]
    simp only [pairs, Nat.cast_sum, mul_sum, sum_mul, ← sum_add_distrib]
    congr! 2; split_ifs with m <;> simp [full, m]; ring
  have r : room v i ≤ _ := (Nat.sub_le ..).trans (Fact.out : Checks).2.1.1
  --> r : room v i ≤ 2 ^ 39
  have E := empty_le (i := i) (v := v)
  --> E : emptyFrom v i ≤ 2 ^ 31
  have ⟨p, q⟩ : emptyFrom v i * (2 ^ 32 + room v i / 256) ≤ 2 ^ 32 * emptyFrom v (i + 1) ∧ 2 ^ 32 * emptyFrom v (i + 1) < (2 ^ 32 + room v i / 256) * (emptyFrom v i + 1) := by
    rw [empty_eq (i := i), if_pos l]; /-> ⊢ 2 ^ 32 * emptyFrom v (i + 1) / (2 ^ 32 + room v i / 256) * (2 ^ 32 + room v i / 256) ≤ 2 ^ 32 * emptyFrom v (i + 1) ∧ 2 ^ 32 * emptyFrom v (i + 1) < (2 ^ 32 + room v i / 256) * (2 ^ 32 * emptyFrom v (i + 1) / (2 ^ 32 + room v i / 256) + 1) -/ exact ⟨Nat.div_mul_le_self .., Nat.lt_mul_div_succ _ (by positivity)⟩
  have s := (room v i).div_mul_le_self 256
  --> s : room v i / 256 * 256 ≤ room v i
  have t := Nat.mul_le_mul_left (emptyFrom v i) s
  --> t : emptyFrom v i * (room v i / 256 * 256) ≤ emptyFrom v i * room v i
  have t' := Nat.mul_le_mul_left (emptyFrom v i) (Nat.lt_mul_div_succ (room v i) (show 0 < 256 by decide)).le
  --> t' : emptyFrom v i * room v i ≤ emptyFrom v i * (256 * (room v i / 256 + 1))
  generalize room v i / 256 = d, pairs .. = ε at *
  --> d : ℕ;  ε : ℝ;  a : 0 ≤ ε;  b : ε ≤ ∑ j ∈ range 441, 1
  --> e : correction ψ (upTo v i) (pt (Vec.get v i)) = ↑(room v i) * vacant ψ (upTo v (i + 1)) + ε - 2 ^ 40 * (vacant ψ (upTo v i) - vacant ψ (upTo v (i + 1)))
  --> p : emptyFrom v i * (2 ^ 32 + d) ≤ 2 ^ 32 * emptyFrom v (i + 1)
  --> q : 2 ^ 32 * emptyFrom v (i + 1) < (2 ^ 32 + d) * (emptyFrom v i + 1);  s : d * 256 ≤ room v i
  --> t : emptyFrom v i * (d * 256) ≤ emptyFrom v i * room v i
  --> t' : emptyFrom v i * room v i ≤ emptyFrom v i * (256 * (d + 1))
  rify at r E p q s t t'
  --> r : ↑(room v i) ≤ 2 ^ 39;  E : ↑(emptyFrom v i) ≤ 2 ^ 31
  --> p : ↑(emptyFrom v i) * (2 ^ 32 + ↑d) ≤ 2 ^ 32 * ↑(emptyFrom v (i + 1))
  --> q : 2 ^ 32 * ↑(emptyFrom v (i + 1)) < (2 ^ 32 + ↑d) * (↑(emptyFrom v i) + 1)
  --> s : ↑d * 256 ≤ ↑(room v i);  t : ↑(emptyFrom v i) * (↑d * 256) ≤ ↑(emptyFrom v i) * ↑(room v i)
  --> t' : ↑(emptyFrom v i) * ↑(room v i) ≤ ↑(emptyFrom v i) * (256 * (↑d + 1))
  rw [sum_const, card_range, nsmul_one] at b
  --> b : ε ≤ ↑441
  calc (_ : ℝ) = |(emptyFrom v (i + 1) - (1 + room v i / 2 ^ 40) * emptyFrom v i) * vacant ψ (upTo v (i + 1)) - emptyFrom v i * ε / 2 ^ 40| := by rw [e]; congr 1; /-> ⊢ … - ↑(emptyFrom v i) * ((↑(room v i) * vacant ψ (upTo v (i + 1)) + ε - 2 ^ 40 * (vacant ψ (upTo v i) - vacant ψ (upTo v (i + 1)))) / 2 ^ 40) = … -/ ring
    _ ≤ 3 * 1 + 2 ^ 31 * (441 : ℕ) / 2 ^ 40 := by
      grw [abs_sub, abs_mul, abs_of_nonneg vacant_nonneg, vacant_le one, abs_of_nonneg (a := _ / _) (by positivity)]
      --> ⊢ |↑(emptyFrom v (i + 1)) - …| * 1 + ↑(emptyFrom v i) * ε / 2 ^ 40 ≤ 3 * 1 + 2 ^ 31 * ↑441 / 2 ^ 40
      gcongr; rw [abs_le]; /-> ⊢ -3 ≤ … ∧ ↑(emptyFrom v (i + 1)) - (1 + ↑(room v i) / 2 ^ 40) * ↑(emptyFrom v i) ≤ 3 -/ constructor <;> linarith
    _ ≤ _ := by norm_num

theorem Spread.vacant_near (h : Spread v) : |2 ^ 31 * vacant ψ (upTo v v.len) - emptyFrom v 0 -
    ∑ i ∈ range v.len, emptyFrom v i * (correction ψ (upTo v i) (pt (v.get i)) / 2 ^ 40)| ≤ (v.len * 4 : ℝ) := by
  have := (abs_sum_le_sum_abs ..).trans (sum_le_card_nsmul _ _ _ fun i l => h.step one (mem_range.1 l))
  --> this : |∑ i ∈ range v.len, (↑(emptyFrom v (i + 1)) * vacant ψ (upTo v (i + 1)) - ↑(emptyFrom v i) * vacant ψ (upTo v i) - ↑(emptyFrom v i) * (correction ψ (upTo v i) (pt (Vec.get v i)) / 2 ^ 40))| ≤ #(range v.len) • 4
  rw [sum_sub_distrib, sum_range_sub fun i => emptyFrom v i * vacant ψ (upTo v i), empty_eq (i := v.len)] at this
  --> this : |↑(if v.len < v.len then 2 ^ 32 * emptyFrom v (v.len + 1) / (2 ^ 32 + room v v.len / 256) else 2 ^ 31) * vacant ψ (upTo v v.len) - ↑(emptyFrom v 0) * vacant ψ (upTo v 0) - ∑ x ∈ range v.len, ↑(emptyFrom v x) * (correction ψ (upTo v x) (pt (Vec.get v x)) / 2 ^ 40)| ≤ #(range v.len) • 4
  simpa only [lt_irrefl, if_false, show vacant ψ (upTo v 0) = 1 from vacant_empty one, mul_one, push_cast, card_range, nsmul_eq_mul] using this

end
end MC.Walk
end

section -- Walk.Event
/-! The cells of each item pay its share. -/

namespace MC
open Ex Finset Dimer Dimer.CC
noncomputable section

variable {Z : ℕ} [World] (ψ : Alg Pt)

structure Trial : Prop where
  exp : IsExp T ψ
  norm : ‖ψ‖ = 1
  occ : Occ.Holds ψ

namespace Walk
variable (again : Next Z) (s : St Z) (kind x : ℕ) (R : Rates) (D : Dia Pt) (y : ℝ)

def worth : ℝ := if kind = 0 then D.val ψ else rest ψ D (kind % 4) (pt (kind / 4)) / 2 ^ 40

structure Means : Prop extends s.Rep D where
  le : worth ψ kind D ≤ s.ν * ω s.nk s.nb
  site : kind ≠ 0 → Valid (kind / 4) ∧ (s.nk ≠ 0 → pt (kind / 4) ∈ sites D.ket)
  closed : kind % 4 = 3 → D.ket = 0 ∧ D.bra = 0 ∧ D.Ok (s.ν / 3)

def Worth : Prop := s.Fits → ∃ D, Means ψ s.flip kind D ∧ worth ψ kind D = y

def Studied (p : ℕ) : Prop := p ≠ 0 → s.Fits ∧
  if s.nk + s.nb + kind = 0 then (∀ i < s.n, Central (s.site i)) ∧ (s.net.resize CAP).upper ≠ 2 ^ 64 - 1 ∧ (s.net.resize CAP).upper = p else Planned s kind p

def Runs (again : Job Z → Rnd ℕ) : Prop :=
  ∀ (J : Job Z) y, Worth ψ J.s J.kind y → Studied J.s J.kind J.plan → J.w * (2 ^ 24 * y) ≤ J.b → Mean (again J) (J.b - J.w * (2 ^ 24 * y))

structure Calls : Prop extends Trial ψ where
  small : Z ≤ CAP
  walks : Runs ψ again.same
  big : Runs ψ again.big

def others : ℕ := s.ket - pow2 R.root

/-- What is known inside a node. -/
structure Open : Prop extends Calls ψ again, Means ψ s kind D where
  fits : s.Fits
  row : R.a = s.nk ∧ R.row / 2 % 64 = s.nk ∧ R.row / 128 = s.nb
  valid : Valid x
  central : Central x
  which : if kind = 0 then s.nk ≠ 0 else kind / 4 = x
  root : s.nk ≠ 0 → R.root ∈ bits s.ket ∧ s.site R.root = x
  sums : s.nk ≠ 0 → R.Sums (bits (others s R)) (rel x <| s.site ·)

structure Rooted : Prop where
  kind : kind % 4 ≠ 3
  lt : R.root < s.n
  mem : ∀ i ∈ bits (others s R), i < s.n ∧ Valid (s.site i)
  sub : bits (others s R) ⊆ range (4 * (2 * Z))
  card : #(bits (others s R)) + 1 = s.nk
  ket : Lists (sites D.ket) (pt x) (bits (others s R)) (pt <| s.site ·)
  rep : s.Rep ⟨D.net, s.slot R.root ::ₘ s.ends (bits (others s R)), D.bra, D.holes⟩
  dot (y : Pt) : D.valBy ψ (dot (pt x) y) = Dia.val ψ ⟨D.net, s.ends (bits (others s R)), (y, s.leg R.root) ::ₘ D.bra, insert (pt (s.site R.root)) D.holes⟩

variable {ψ again s kind x R D y} {J : Job Z} {c e i k o q r w ρ : ℕ} {C : Cluster} {u : Ten} {H : Finset Pt}

theorem view_eq : (J.view R).toRates = R ∧ (J.view R).v = J.s.codes ∧ (J.view R).w = J.w ∧ (J.view R).m = J.s.ket ∧ (J.view R).rest = others J.s R := ⟨rfl, rfl, rfl, rfl, rfl⟩

@[simp] theorem first_zero : J.first again R 0 = pure J.b := if_pos (by decide)

theorem first_ite (p : Prop) [Decidable p] : paid J.b (J.first again R (if p then e else 0)) = if p then paid J.b (J.first again R e) else 0 := by
  split <;> simp

theorem Trial.means (t : Trial ψ) (h : s.Rep D) : Means ψ s 0 D := ⟨h, h.nk ▸ h.nb ▸ le_of_abs_le (h.ok.bound t.occ), by simp, by simp⟩

theorem Calls.val (k : Calls ψ again) {Z} {s : St Z} (h : s.Rep D) : Worth ψ s 0 (D.val ψ) := fun _ => ⟨_, Trial.means k.1 h.flip, D.val_flip⟩

theorem worth_rest (h : s.flip.Rep D) (n : e ≠ 0) (k : e < 4) (v : Valid x) (m : s.nb ≠ 0 → pt x ∈ sites D.ket)
    (c : e = 3 → D.ket = 0 ∧ D.bra = 0 ∧ D.Ok (s.ν / 3)) (r : rest ψ D e (pt x) = 2 ^ 40 * y) (l : y ≤ s.ν * ω s.nb s.nk) : Worth ψ s (4 * x + e) y := by
  have ⟨a, b⟩ := Tab.div_mod k x
  --> a : (4 * x + e) / 4 = x;  b : (4 * x + e) % 4 = e
  have : worth ψ (4 * x + e) D = y := by rw [worth, if_neg (by omega), a, b]; /-> ⊢ rest ψ D e (pt x) / 2 ^ 40 = y -/ linarith
  exact fun _ => ⟨D, ⟨h, this ▸ l, fun _ => a.symm ▸ ⟨v, m⟩, b.symm ▸ c⟩, this⟩

theorem Means.resize (h : Means ψ s kind D) (f : s.Fits) (c) : Means ψ (s.resize c) kind D := ⟨h.1.resize f c, h.2, h.3, h.4⟩

theorem fits_resize (l : Z ≤ c) (f : s.Fits) : (s.resize c).Fits := ⟨f.1.trans (by omega), f.2.1.trans (by omega), f.2.2.1.trans (by omega), f.2.2.2⟩

theorem resize_eq (l : Z ≤ CAP) : (s.resize CAP).site = s.site ∧ (s.resize CAP).leg = s.leg := by
  have {b k n} (v : Vec b k) (l : k ≤ n) : (v.resize n).get = v.get :=
    funext fun i => congrArg (lane b · _) (ite_eq_left_iff.2 fun h => (v.words.zero _ (by omega)).symm)
  exact ⟨this s.codes (n := 2 * CAP) (by omega), this s.legVec l⟩

theorem Runs.spill {α big op} {a : α} (k : Runs ψ big) (h : J.s.Fits → Worth ψ (op a (J.s.resize CAP)) J.kind y) (l : J.w * (2 ^ 24 * y) ≤ J.b) :
    Mean (spill big op a J) (J.b - J.w * (2 ^ 24 * y)) :=
  .ite (fun f => k ⟨_, 0, J.imp, _, _, _⟩ y (h f) (absurd rfl) l) fun _ => .zero l

theorem Runs.enlarged {big} (k : Runs ψ big) (t : Trial ψ) (l : Z ≤ CAP) : Calls ψ (@enlarged Z big) :=
  ⟨t, l, fun _ _ w _ => k.spill (op := fun _ s => s) (a := ()) fun f _ => (w f).imp fun _ => .imp_left (·.resize f _), k⟩

theorem Calls.child {α ok} (k : Calls ψ again) (op : ∀ c, α → St c → St c) (a) (h : Worth ψ (op _ a J.s) kind y) (h' : Worth ψ (op _ a (J.s.resize CAP)) kind y)
    (f : Safe w J.b q y) : due w y ≤ cells J.b q fun r => J.child again ok op a kind ((w + r) / q) :=
  f.walks (K := fun w b => Job.child again { J with b } ok op a kind w) fun w b l =>
    .ite (fun _ => k.walks ⟨_, _, _, _, _, _⟩ y h (absurd rfl) l) fun _ => k.big.spill (J := ⟨_, _, _, _, _, _⟩) (fun _ => h') l

theorem sites_ends (A) : sites (s.ends A) = A.image (pt <| s.site ·) := by ext; /-> a✝ : Pt  ⊢ a✝ ∈ sites (s.ends A) ↔ a✝ ∈ image (fun x => pt (s.site x)) A -/ simp [Slots.mem_ends]

theorem bits_others (m : R.root ∈ bits s.ket) : R.root ∉ bits (others s R) ∧ bits s.ket = insert R.root (bits (others s R)) := by
  have : bits (others s R) = (bits s.ket).erase R.root := by simpa [mask, others, m, erase_eq] using @bits_sub s.ket {R.root}
  simp [this, m]

theorem ket_spec (h : s.Rep D) (f : s.Fits) : (bits s.ket ⊆ range s.n ∧ #(bits s.ket) = s.nk) ∧ bits s.ket ⊆ range (4 * (2 * Z)) ∧ s.nk < 64 := by
  have a : bits s.ket ⊆ range s.n := fun i m => mem_range.2 ((h.holds f).mem m).1
  have b := f.1
  --> b : s.n ≤ 8 * min Z 7
  have e := (h.ket_eq f).1
  --> e : #(bits s.ket) = s.nk
  exact ⟨⟨a, e⟩, a.trans (range_mono (by omega)), by grw [← e, a, card_range]; /-> ⊢ s.n < 64 -/ omega⟩

theorem Open.rooted (h : Open ψ again s kind x R D) (a : s.nk ≠ 0) : Rooted ψ s kind x R D := by
  have k := h.holds h.fits
  --> k : s.Holds D.ket D.bra D.holes
  obtain ⟨m, x⟩ := h.root a
  --> h : Open ψ again s kind x✝ R D;  m : R.root ∈ bits s.ket;  x : s.site R.root = x✝
  --> ⊢ Rooted ψ s kind x✝ R D
  obtain ⟨n, o⟩ := bits_others m
  --> n : R.root ∉ bits (others s R);  o : bits s.ket = insert R.root (bits (others s R))
  obtain ⟨⟨l, c⟩, b, -⟩ := ket_spec h.toRep h.fits
  --> l : bits s.ket ⊆ range s.n;  c : #(bits s.ket) = s.nk;  b : bits s.ket ⊆ range (4 * (2 * Z))
  simp only [o, insert_subset_iff, card_insert_of_notMem n] at l c b
  --> l : R.root ∈ range s.n ∧ bits (others s R) ⊆ range s.n;  c : #(bits (others s R)) + 1 = s.nk
  --> b : R.root ∈ range (4 * (2 * Z)) ∧ bits (others s R) ⊆ range (4 * (2 * Z))
  have e : D.ket = s.slot R.root ::ₘ s.ends (bits (others s R)) := by rw [k.ket, o, Slots.ends_insert n]
  obtain ⟨d, -, n, -⟩ := (h.clean h.fits).1
  --> d : Distinct D.ket;  n : Disjoint D.holes (sites D.ket)
  simp only [e, sites_cons, disjoint_insert_right] at n
  --> n : pt (s.site R.root) ∉ D.holes ∧ Disjoint D.holes (sites (s.ends (bits (others s R))))
  refine ⟨fun e => a (by simp [h.nk, h.closed e]), (k.mem m).1, fun i m => have l := mem_range.1 (l.2 m); ⟨l, k.valid i l⟩, b.2, c,
    ⟨by simp [e, sites_ends, x], by rw [d.card, c, h.nk]⟩, e ▸ h.toRep, fun y => ?_⟩
  --> y : Pt
  --> ⊢ (Dia.valBy ψ D) (dot (pt x✝) y) = Dia.val ψ { net := D.net, ket := s.ends (bits (others s R)), bra := (y, s.leg R.root) ::ₘ D.bra, holes := insert (pt (s.site R.root)) D.holes }
  rw [← Dia.valBy_dot n.1, ← e, x]

theorem tally_fold {f : ℕ → ℕ → ℕ} {p q : ℕ → Prop} [DecidablePred p] [DecidablePred q] (l : k < 16)
    (h : ∀ l < k, ∀ j, f j l = if 16 ≤ j then j else if p l then j + 1 else if q l then j else j + 16) :
    ((List.range k).foldl f 0 < 16 ↔ ∀ l < k, p l ∨ q l) ∧ ((List.range k).foldl f 0 < 16 → (List.range k).foldl f 0 = #{l ∈ range k | p l}) := by
  rw [← Nat.count_eq_card_filter_range]
  --> ⊢ … ∧ (List.foldl f 0 (List.range k) < 16 → List.foldl f 0 (List.range k) = Nat.count p k)
  induction k with
  --> l : 0 < 16
  --> h : ∀ l < 0, ∀ (j : ℕ), f j l = if 16 ≤ j then j else if p l then j + 1 else if q l then j else j + 16
  --> ⊢ (List.foldl f 0 (List.range 0) < 16 ↔ ∀ l < 0, p l ∨ q l) ∧ (List.foldl f 0 (List.range 0) < 16 → List.foldl f 0 (List.range 0) = Nat.count p 0)
  | zero => simp
  | succ k ih =>
    --> ih : k < 16 → (∀ l < k, ∀ (j : ℕ), f j l = if 16 ≤ j then j else if p l then j + 1 else if q l then j else j + 16) → (List.foldl f 0 (List.range k) < 16 ↔ ∀ l < k, p l ∨ q l) ∧ (List.foldl f 0 (List.range k) < 16 → List.foldl f 0 (List.range k) = Nat.count p k)
    --> l : k + 1 < 16
    --> h : ∀ l < k + 1, ∀ (j : ℕ), f j l = if 16 ≤ j then j else if p l then j + 1 else if q l then j else j + 16
    --> ⊢ (List.foldl f 0 (List.range (k + 1)) < 16 ↔ ∀ l < k + 1, p l ∨ q l) ∧ (List.foldl f 0 (List.range (k + 1)) < 16 → List.foldl f 0 (List.range (k + 1)) = Nat.count p (k + 1))
    replace ih := ih l.le fun l r => h l r.step
    --> ih : (List.foldl f 0 (List.range k) < 16 ↔ ∀ l < k, p l ∨ q l) ∧ (List.foldl f 0 (List.range k) < 16 → List.foldl f 0 (List.range k) = Nat.count p k)
    have := @Nat.count_le p _ k
    --> this : Nat.count p k ≤ k
    rw [Nat.forall_lt_succ_right, List.range_succ, List.foldl_concat, Nat.count_succ, h k k.lt_succ_self, ← ih.1]
    replace ih := ih.2
    --> ih : List.foldl f 0 (List.range k) < 16 → List.foldl f 0 (List.range k) = Nat.count p k  ⊢ (long)
    clear h; grind

theorem short_code [Fact Tab.Checks] (h : C.Ok) (l : i < legs C.s) : Short (offset (C.codeAt ORG i)) := h.offset_codeAt l ▸ h.short l

variable [Fact Tab.Checks] [ch : Fact Checks]

theorem tally_spec {A B} (h : J.s.Holds A B H) (hC : C.Ok) (hx : Valid x) : let z := J.s.probe C (legs C.s) x; let j := tally J.s.codes J.s.ket C (legs C.s) x
    z.j = #{l ∈ range (legs C.s) | J.s.index (shift x (C.codeAt ORG l)) ∈ bits J.s.ket} ∧ (j < 16 ↔ z.Alive) ∧ (j < 16 → j = z.j) := by
  have k : legs C.s < 8 * 2 := legs_lt C.s
  have e := (h.scan St.siteOf (C, x) k.le).2.2.1
  --> e : bits (J.s.scan St.siteOf (C, x) 2 (legs C.s)).closed = {l ∈ range (legs C.s) | J.s.index (St.siteOf (C, x) l) ∈ bits J.s.ket}
  dsimp only
  --> ⊢ (J.s.probe C (legs C.s) x).j = … ∧ (tally J.s.codes J.s.ket C (legs C.s) x < 16 ↔ (J.s.probe C (legs C.s) x).Alive) ∧ (tally J.s.codes J.s.ket C (legs C.s) x < 16 → tally J.s.codes J.s.ket C (legs C.s) x = (J.s.probe C (legs C.s) x).j)
  rw [St.probe, h.alive _ _ k.le (by omega), Scan.j, popcount_eq (e ▸ (filter_subset ..).trans (range_mono (by omega))), e, tally, checked_eq,
    foldUpTo_eq, min_eq_left (legs_le _)]
  refine ⟨rfl, tally_fold k fun l r j => congrArg _ ?_⟩
  --> l : ℕ;  r : l < legs C.s;  j : ℕ
  --> ⊢ (have y := plus x (2570 - C.spot C.leg + C.spot l); have i := if Z ≤ 2 then quickIdx (Words.ofFn 16 J.s.codes.get) y else J.s.codes.idxOf y; if J.s.codes.len ≤ i then j else j + 16 - 15 * getLane 1 J.s.ket i) = if J.s.index (St.siteOf (C, x) l) ∈ bits J.s.ket then j + 1 else if J.s.index (St.siteOf (C, x) l) = J.s.n then j else j + 16
  rw [← Cluster.codeAt, show plus x _ = St.siteOf (C, x) l from plus_eq hx (short_code hC r)]
  --> ⊢ (have y := St.siteOf (C, x) l; …) = …
  generalize St.siteOf _ l = y
  --> y : ℕ
  --> ⊢ (have y := y; …) = if J.s.index y ∈ bits J.s.ket then j + 1 else if J.s.index y = J.s.n then j else j + 16
  extract_lets _ i
  --> i : ℕ  ⊢ (if J.s.codes.len ≤ i then j else j + 16 - 15 * getLane 1 J.s.ket i) = …
  have n := h.le
  --> n : J.s.n ≤ 8 * min Z 7
  have a := (J.s.index_spec (by omega) y).1
  --> a : J.s.index y ≤ J.s.n
  have e : min i J.s.n = J.s.index y := by
    unfold i; split; /-> h✝ : Z ≤ 2  ⊢ min (quickIdx (Words.ofFn 16 J.s.codes.get) y✝) J.s.n = J.s.index y -/ exacts [quickIdx_eq _ (n.trans (by omega)) (n.trans (by omega)), min_eq_left a]
  have m (l : i < 64) : getLane 1 J.s.ket i = _ := (congrArg _ (Nat.mod_eq_of_lt l)).trans lane_bits
  --> m : i < 64 → getLane 1 J.s.ket i = if i ∈ bits J.s.ket then 1 else 0
  have b := fun m => (h.mem (i := J.s.index y) m).1
  --> b : J.s.index y ∈ bits J.s.ket → J.s.index y < J.s.n
  change (if J.s.n ≤ i then j else j + 16 - 15 * getLane 1 J.s.ket i) = _
  --> ⊢ (if J.s.n ≤ i then j else j + 16 - 15 * getLane 1 J.s.ket i) = …
  clear_value i; clear * - e m b n; grind

theorem ω_small : ω 0 0 = 1 ∧ ω 2 0 = ω 0 2 := by simp only [ω, ch.1.2.2.1.1]; /-> ⊢ ↑(2 ^ 40) / 2 ^ 40 = 1 ∧ True -/ norm_num

/-- The child of kind 1. -/
theorem Calls.pair {ν} (k : Calls ψ again) {Z} {s : St Z} (h : u.Fits (0 : Ends Pt)) (hC : C.Ok) (two : legs C.s = 2) (v : Valid x) (r : s.Rep D)
    (m : (Dia.attach ⟨u, 0, 0, H⟩ (ten (shapeId (legs C.s) C.s)) (legsAt (legs C.s) (C.site (pt x)))).Meets D) (ok : D.Ok (ν / 3)) (le : ν ≤ s.ν) :
    ∃ y, Worth ψ s (4 * x + 1) y ∧ y ≤ ν * ω 0 2 ∧ term ψ ⟨u, 0, 0, H⟩ 3 (C.supp (pt x)) = nrm C.s • y := by
  have {D D' : Dia Pt} (m : D.Meets D') (e : D.ket = 0) : D' = D := by cases m; rfl; simp at e
  replace m := this m rfl
  --> m : D = … (ten (shapeId (legs C.s) C.s)) (legsAt (legs C.s) (C.site (pt x)))
  have ⟨b, c, d⟩ : sites D.flip.ket = C.supp (pt x) ∧ D.ket.card = 0 ∧ D.bra.card = legs C.s := by simp [m, Dia.flip, Dia.attach, Cluster.supp]
  have p := ω_pos 0 2
  --> p : 0 < ω 0 2
  have l : D.val ψ - D.flip.valBy ψ (comp (C.supp (pt x)) T) ≤ ν * ω 0 2 := by
    have := ok.nonneg
    --> this : 0 ≤ ν / 3
    have n : (nrm C.s : ℝ) ≤ 2 * om 0 2 := mod_cast ch.1.2.2.1.2 _ (lt_first.2 ⟨hC.1, by omega⟩)
    grw [le_abs_self (_ - _), abs_sub, ok.bound k.occ, hC.comp_ten, map_smul, smul_eq_mul, abs_mul, cluster_le ok.flip k.occ hC rfl,
      mul_le_one₀ (gain_le ..) (ω_pos ..).le (ω_le_one ..), abs_of_nonneg (by positivity), n, c, d, two, ω]
    --> ⊢ ν / 3 * (↑(om 0 2) / 2 ^ 40) + 2 * ↑(om 0 2) / 2 ^ 40 * (ν / 3 * 1) ≤ ν * (↑(om 0 2) / 2 ^ 40)
    linarith
  have x := (inTab_iff.2 ⟨C, hC, Eq.refl (C.supp (pt x))⟩).2
  --> v : Valid x✝;  m : D = … (ten (shapeId (legs C.s) C.s)) (legsAt (legs C.s) (C.site (pt x✝)))
  --> b : sites D.flip.ket = C.supp (pt x✝)
  --> l : Dia.val ψ D - (Dia.valBy ψ D.flip) ((comp (C.supp (pt x✝))) T) ≤ ν * ω 0 2
  --> x : pt x✝ ∈ C.supp (pt x✝)
  --> ⊢ ∃ y, Worth ψ s (4 * x✝ + 1) y ∧ y ≤ ν * ω 0 2 ∧ term ψ … 3 (C.supp (pt x✝)) = nrm C.s • y
  refine ⟨_, worth_rest r.flip one_ne_zero (by decide) v (fun _ => b ▸ x) (by simp) ?_ (by grw [r.nk, r.nb, c, d, two, ω_small.2, ← le]; exact l), l, ?_⟩
  --> ⊢ rest ψ D.flip 1 (pt x✝) = 2 ^ 40 * (Dia.val ψ D - (Dia.valBy ψ D.flip) ((comp (C.supp (pt x✝))) T))
  · rw [mul_sub, ← D.val_flip, Dia.expand k.exp (b ▸ x) (by simp [m, Dia.flip, Dia.attach]), ← rest_add_closing (kind := 1) (by simp), closing, b,
      sum_eq_single_of_mem (C.supp _) (mem_filter.2 ⟨mem_univ _, x, hC.card _ ▸ two⟩)
        fun X m n => if_neg fun l => n (eq_of_subset_of_card_le l (by rw [(mem_filter.1 m).2.2, hC.card, two]))]
    --> ⊢ rest ψ D.flip 1 (pt x✝) = (rest ψ D.flip 1 (pt x✝) + if C.supp (pt x✝) ⊆ C.supp (pt x✝) then term ψ D.flip 0 (C.supp (pt x✝)) else 0) - 2 ^ 40 * …
    simp [term]
  --> ⊢ … = nrm C.s • (Dia.val ψ D - (Dia.valBy ψ D.flip) ((comp (C.supp (pt x✝))) T))
  have n := (id_mod (legs_lt C.s) C.s).1
  --> n : shapeId (legs C.s) C.s % 16 = legs C.s
  rw [term, if_pos ⟨rfl, hC.card _ ▸ two⟩, m, ← Dia.valBy_poly (by exact h)]
  simp only [Dia.flip, Dia.attach, Dia.valBy_ket, poly_mul h]
  --> ⊢ 2 ^ 40 * (((mom ψ H) ((comp (C.supp (pt x✝))) T)) (u.poly 0) - u.total * ((mom ψ H) ((comp (C.supp (pt x✝))) T)) ((comp (C.supp (pt x✝))) T)) = nrm C.s • (((mom ψ H) ((ten (shapeId (legs C.s) C.s)).poly (legsAt (legs C.s) (C.site (pt x✝))))) (u.poly 0) - ((mom ψ H) ((comp (C.supp (pt x✝))) T)) ((ten (shapeId (legs C.s) C.s)).poly (legsAt (legs C.s) (C.site (pt x✝))) * u.poly 0))
  simp [poly_zero, hC.comp_ten, Ten.place, n]; ring

theorem Calls.attachBy (c : Calls ψ again) {Z} {s : St Z} (h : Means ψ s kind D) (f : s.Fits) (hC : C.Ok) (v : Valid x) (hx : Central x)
    (al : Disjoint (C.supp (pt x)) (D.holes ∪ sites D.bra)) : let j := #(sites D.ket ∩ C.supp (pt x))
    ∃ y, Worth ψ (attachBy (C, x) s) (if kind % 4 = 3 ∧ legs C.s = 2 then 4 * x + 1 else 0) y ∧
      y ≤ s.ν * (gain (legs C.s) j * ω (D.ket.card - j) (legs C.s + D.bra.card - j)) ∧ term ψ D (kind % 4) (C.supp (pt x)) = nrm C.s • y := by
  obtain ⟨a, j, ex⟩ := h.attach f hC rfl hx
  --> a : (s.probe C (legs C.s) x).Alive ↔ Disjoint (C.supp (pt x)) (D.holes ∪ sites D.bra)
  --> j : (s.probe C (legs C.s) x).j = #(sites D.ket ∩ C.supp (pt x))
  --> ex : (s.probe C (legs C.s) x).Alive → ∃ D', (D.attach (ten (shapeId (legs C.s) C.s)) (legsAt (legs C.s) (C.site (pt x)))).Meets D' ∧ D'.Clean ∧ (s.attach C (legs C.s) x (s.probe C (legs C.s) x)).Rep D'
  obtain ⟨D', m, k, r⟩ := ex (a.2 al)
  --> D' : Dia Pt
  --> m : (D.attach (ten (shapeId (legs C.s) C.s)) (legsAt (legs C.s) (C.site (pt x)))).Meets D'
  --> k : D'.Clean;  r : (s.attach C (legs C.s) x (s.probe C (legs C.s) x)).Rep D'
  dsimp only
  --> ⊢ ∃ y, … ∧ y ≤ s.ν * (gain (legs C.s) #(sites D.ket ∩ C.supp (pt x)) * ω (Multiset.card D.ket - #(sites D.ket ∩ C.supp (pt x))) (legs C.s + Multiset.card D.bra - #(sites D.ket ∩ C.supp (pt x)))) ∧ …
  have n := (id_mod (legs_lt C.s) C.s).1
  --> n : shapeId (legs C.s) C.s % 16 = legs C.s
  have p : (ten (shapeId (legs C.s) C.s)).place (C.site (pt x)) = Ten.poly _ (legsAt (legs C.s) _) := congr(Ten.poly _ (legsAt $n _))
  --> p : (ten (shapeId (legs C.s) C.s)).place (C.site (pt x)) = (ten (shapeId (legs C.s) C.s)).poly (legsAt (legs C.s) (C.site (pt x)))
  split_ifs with e
  --> e : kind % 4 = 3 ∧ legs C.s = 2  ⊢ ∃ y, Worth ψ (Walk.attachBy (C, x) s) (4 * x + 1) y ∧ …
  · obtain ⟨u, K, B, H⟩ := D
    --> u : Ten;  K B : Ends Pt;  H : Finset Pt
    --> h : Means ψ s kind { net := u, ket := K, bra := B, holes := H }
    --> al : Disjoint (C.supp (pt x)) ({ net := u, ket := K, bra := B, holes := H }.holes ∪ sites { net := u, ket := K, bra := B, holes := H }.bra)
    --> a : (s.probe C (legs C.s) x).Alive ↔ Disjoint (C.supp (pt x)) ({ net := u, ket := K, bra := B, holes := H }.holes ∪ sites { net := u, ket := K, bra := B, holes := H }.bra)
    --> j : (s.probe C (legs C.s) x).j = #(sites { net := u, ket := K, bra := B, holes := H }.ket ∩ C.supp (pt x))
    --> ex : (s.probe C (legs C.s) x).Alive → ∃ D', ({ net := u, ket := K, bra := B, holes := H }.attach (ten (shapeId (legs C.s) C.s)) (legsAt (legs C.s) (C.site (pt x)))).Meets D' ∧ …
    --> m : ({ net := u, ket := K, bra := B, holes := H }.attach (ten (shapeId (legs C.s) C.s)) (legsAt (legs C.s) (C.site (pt x)))).Meets D'
    --> ⊢ (long)
    obtain ⟨rfl, rfl, ok⟩ : K = 0 ∧ B = 0 ∧ _ := h.closed e.1
    --> h : Means ψ s kind { net := u, ket := 0, bra := 0, holes := H }
    --> al : Disjoint (C.supp (pt x)) ({ net := u, ket := 0, bra := 0, holes := H }.holes ∪ sites { net := u, ket := 0, bra := 0, holes := H }.bra)
    --> a : (s.probe C (legs C.s) x).Alive ↔ Disjoint (C.supp (pt x)) ({ net := u, ket := 0, bra := 0, holes := H }.holes ∪ sites { net := u, ket := 0, bra := 0, holes := H }.bra)
    --> j : (s.probe C (legs C.s) x).j = #(sites { net := u, ket := 0, bra := 0, holes := H }.ket ∩ C.supp (pt x))
    --> ex : (s.probe C (legs C.s) x).Alive → ∃ D', ({ net := u, ket := 0, bra := 0, holes := H }.attach (ten (shapeId (legs C.s) C.s)) (legsAt (legs C.s) (C.site (pt x)))).Meets D' ∧ …
    --> m : ({ net := u, ket := 0, bra := 0, holes := H }.attach (ten (shapeId (legs C.s) C.s)) (legsAt (legs C.s) (C.site (pt x)))).Meets D'
    --> ok : { net := u, ket := 0, bra := 0, holes := H }.Ok (s.ν / 3)  ⊢ (long)
    replace ok := ok.attach (by simpa [n] using (local_ten (shapeId (legs C.s) C.s)).fits _) (p ▸ (norm_ten ..).1) (.inl le_rfl) m k
    --> ok : D'.Ok (1 * 1 * (s.ν / 3))  ⊢ (long)
    rw [one_mul, one_mul] at ok
    --> ok : D'.Ok (s.ν / 3)  ⊢ (long)
    rw [sites_zero, empty_inter, card_empty] at j
    --> j : (s.probe C (legs C.s) x).j = 0  ⊢ (long)
    refine (c.pair h.ok.1 hC e.2 v r m ok ?_).imp fun y k => by simpa [e, gain, Walk.attachBy] using k
    --> ⊢ s.ν ≤ (s.attach C (legs C.s) x (s.probe C (legs C.s) x)).ν
    exact (one_mul _).ge.trans (mul_le_mulUp (by rw [j]; simp [St.gainUp, e]) le_rfl h.ok.nonneg)
  --> e : ¬(kind % 4 = 3 ∧ legs C.s = 2)  ⊢ ∃ y, Worth ψ (Walk.attachBy (C, x) s) 0 y ∧ …
  have v := (p ▸ Dia.valBy_poly (ψ := ψ) h.ok.1).trans m.val
  --> v : (Dia.valBy ψ D) ((ten (shapeId (legs C.s) C.s)).place (C.site (pt x))) = Dia.val ψ D'
  exact ⟨_, c.val r, le_of_abs_le (v ▸ cluster_le h.ok c.occ hC rfl), by rw [term, hC.card, if_neg e, sub_zero, valBy_cluster hC, v, nsmul_eq_mul]⟩

namespace Open
variable (h : Open ψ again J.s J.kind x R D)
include h

theorem x_eq : (J.view R).x = x := by
  have := h.which
  --> this : if J.kind = 0 then J.s.nk ≠ 0 else J.kind / 4 = x
  split at this; /-> h✝ : J.kind = 0;  this : J.s.nk ≠ 0 -/ exacts [(if_pos ‹_›).trans (h.root this).2, (if_neg ‹_›).trans this]

theorem closeAt {u} (a : J.s.nk ≠ 0) (f : J.Covers (least R.row 9) q) (l : q < 2 ^ 34) (hu : u < 2 ^ 51) (m : i ∈ bits (others J.s R)) :
    due (part J.w (amp (rel x (J.s.site i))) u) ((-1) ^ ampSign (rel x (J.s.site i)) * D.valBy ψ (dot (pt x) (pt (J.s.site i)))) ≤
      cells J.b (seats (x, q) (J.s.site i)) fun r => J.second again R (if i = 63 then 63 else (J.view R).closeAt x q u i r) := by
  have R := h.rooted a
  --> h : Open ψ again J.s J.kind x R✝ D;  f : J.Covers (least R✝.row 9) q;  m : i ∈ bits (others J.s R✝)
  --> R : Rooted ψ J.s J.kind x R✝ D
  --> ⊢ … ≤ cells J.b (seats (x, q) (J.s.site i)) fun r => Job.second again J R✝ (if i = 63 then 63 else (J.view R✝).closeAt x q u i r)
  have ⟨hi, v⟩ := R.mem i m
  --> hi : i < J.s.n;  v : Valid (J.s.site i)
  obtain ⟨K, e⟩ := Multiset.exists_cons_of_mem (show J.s.slot i ∈ J.s.ends _ from Multiset.mem_map_of_mem _ m)
  --> K : Multiset (Pt × ℕ);  e : J.s.ends (bits (others J.s R✝)) = J.s.slot i ::ₘ K
  have r := e ▸ R.rep
  --> r : J.s.Rep { net := D.net, ket := J.s.slot R✝.root ::ₘ J.s.slot i ::ₘ K, bra := D.bra, holes := D.holes }
  obtain ⟨d, -, n, -⟩ := (r.clean h.fits).1
  --> d : Distinct { net := D.net, ket := J.s.slot R✝.root ::ₘ J.s.slot i ::ₘ K, bra := D.bra, holes := D.holes }.ket
  --> n : Disjoint { net := D.net, ket := J.s.slot R✝.root ::ₘ J.s.slot i ::ₘ K, bra := D.bra, holes := D.holes }.holes (sites { net := D.net, ket := J.s.slot R✝.root ::ₘ J.s.slot i ::ₘ K, bra := D.bra, holes := D.holes }.ket)
  have b := le_of_abs_le (((r.ok.close d (insert (pt (J.s.site i)) (insert (pt (J.s.site (Rates.root ‹_›))) D.holes))).neg (ampSign (rel x (J.s.site i)))).bound h.occ)
  have big := @St.Rep.close _ (J.s.resize CAP) _
  simp only [Slots.slot, resize_eq h.small] at big
  replace big := big (r.resize h.fits _) (fits_resize h.small h.fits) R.lt hi
  --> big : ((J.s.resize CAP).close R✝.root i).Rep { net := D.net.link (J.s.leg R✝.root) (J.s.leg i), ket := K, bra := D.bra, holes := insert (pt (J.s.site i)) (insert (pt (J.s.site R✝.root)) D.holes) }
  replace r := (r.close h.fits R.lt hi).neg (ampSign (rel x (J.s.site i)))
  --> r : ((J.s.close R✝.root i).neg (ampSign (rel x (J.s.site i)))).Rep ({ net := D.net.link (J.s.leg R✝.root) (J.s.leg i), ket := K, bra := D.bra, holes := insert (pt (J.s.site i)) (insert (pt (J.s.site R✝.root)) D.holes) }.neg (ampSign (rel x (J.s.site i))))
  rw [← r.nk, ← r.nb, mul_comm √3, mul_assoc] at b
  --> b : Dia.val ψ ({ net := D.net.link (J.s.leg R✝.root) (J.s.leg i), ket := K, bra := D.bra, holes := insert (pt (J.s.site i)) (insert (pt (J.s.site R✝.root)) D.holes) }.neg (ampSign (rel x (J.s.site i)))) ≤ J.s.ν * (√3 * ω ((J.s.close R✝.root i).neg (ampSign (rel x (J.s.site i)))).nk ((J.s.close R✝.root i).neg (ampSign (rel x (J.s.site i)))).nb)
  simp at d n
  --> d : (¬pt (J.s.site R✝.root) = pt (J.s.site i) ∧ pt (J.s.site R✝.root) ∉ sites K) ∧ pt (J.s.site i) ∉ sites K ∧ Distinct K
  --> n : pt (J.s.site R✝.root) ∉ D.holes ∧ pt (J.s.site i) ∉ D.holes ∧ Disjoint D.holes (sites K)
  rw [R.dot, e, (Dia.Meets.head (by simp [n, Ne.symm d.1.1]) (.refl _)).val, ← Dia.val_neg, Ten.link_comm]
  --> ⊢ … (Dia.val ψ ({ net := D.net.link (J.s.leg R✝.root) (J.s.leg i), ket := K, bra := D.bra, holes := insert (pt (J.s.site i)) (insert (pt (J.s.site R✝.root)) D.holes) }.neg (ampSign (rel x (J.s.site i))))) ≤ …
  have p := ω_pos (J.s.nk - 2) J.s.nb
  --> p : 0 < ω (J.s.nk - 2) J.s.nb
  refine (h.child (ok := fun _ => true) @closeBy (Rates.root _, _, _) (h.val r) (h.val (big.neg _)) ((f.safe (g := √3 * ω (J.s.nk - 2) J.s.nb) b (by grw [ω_le_one, sqrt_three_le.1]; norm_num) ?_).part hu _)).trans_eq ?_
  --> ⊢ 2 ^ 24 * (√3 * ω (J.s.nk - 2) J.s.nb) ≤ ↑(least R✝.row 9)
  · grw [mul_left_comm, sqrt_three_le.1, le_omUp, le_mulUp, least, if_neg (by decide), if_pos rfl, h.row.2.1, h.row.2.2]
  --> ⊢ (cells J.b ((amp (rel x (J.s.site i)) / 2 ^ 18 + 1) * q / 2 ^ 21 + 1) fun r => Job.child again J (fun x => true) @closeBy (R✝.root, i, ampSign (rel x (J.s.site i))) 0 ((part J.w (amp (rel x (J.s.site i))) u + r) / ((amp (rel x (J.s.site i)) / 2 ^ 18 + 1) * q / 2 ^ 21 + 1))) = …
  have (w a : ℕ) : let e := 64 * (2 * w + a % 2) + i; (¬i = 63 ∧ ¬e = 63) ∧ e % 64 = i ∧ e / 64 % 2 = a % 2 ∧ e / 64 / 2 = w := by
    have := hi.trans_le h.fits.1; clear * - this; /-> R : Rates;  this : i < 8 * min Z 7 -/ omega
  simp only [Job.second, View.closeAt, this, (this 0 0).1.1, ↓reduceIte, view_eq, ← Slots.site.eq_1]
  --> ⊢ … = cells J.b (seats (x, q) (J.s.site i)) fun r => Job.child again J (fun x => true) @closeBy (R✝.root, i, between 2 x (J.s.site i) % 2) 0 ((part J.w (between 2 x (J.s.site i) / 2 % 2 ^ 38) u + r) / seats (x, q) (J.s.site i))
  simp only [seats, tie, between_amp h.valid v, Nat.mod_eq_of_lt l]

theorem hopTo (a : J.s.nk ≠ 0) (f : J.Covers (omUp (J.s.nk - 1) (J.s.nb + 1)) q) (ho : Short (offset o)) :
    due (2048 * J.w) (share ψ D (J.kind % 4) 0 {pt x, pt x + wrap (offset o)}) ≤
      amp o • cells J.b q fun r => J.first again R ((J.view R).hopTo x (plus x o) q r) := by
  have R := h.rooted a
  --> h : Open ψ again J.s J.kind x R✝ D;  R : Rooted ψ J.s J.kind x R✝ D
  --> ⊢ … ≤ amp o • cells J.b q fun r => Job.first again J R✝ ((J.view R✝).hopTo x (plus x o) q r)
  have i := ((h.holds h.fits).index (valid_shift x o)).2
  --> i : J.s.index (shift x o) = J.s.n ↔ pt (shift x o) ∉ sites D.ket ∧ pt (shift x o) ∉ D.holes ∪ sites D.bra
  have t := term_pair (ψ := ψ) (D := D) R.kind (comp_pair ho.valid (pt x))
  --> t : term ψ D (J.kind % 4) {pt x, pt x + wrap (offset o)} = amp o • ((-1) ^ ampSign o * (Dia.valBy ψ D) (dot (pt x) (pt x + wrap (offset o))))
  have m := R.ket.mem
  --> m : pt x ∈ sites D.ket
  rw [← pt_shift h.central ho] at t ⊢
  --> t : term ψ D (J.kind % 4) {pt x, pt (shift x o)} = amp o • ((-1) ^ ampSign o * (Dia.valBy ψ D) (dot (pt x) (pt (shift x o))))
  --> ⊢ (due (2048 * J.w)) (share ψ D (J.kind % 4) 0 {pt x, pt (shift x o)}) ≤ …
  simp only [View.hopTo, plus_eq h.valid ho, between_amp h.valid (valid_shift ..), (shift_rel h.valid ho.valid).2]
  --> ⊢ … ≤ amp o • cells J.b q fun r => Job.first again J R✝ (if Vec.idxOf (J.view R✝).v (shift x o) = (J.view R✝).v.len then outcome (2 * (2 * shift x o + ampSign o)) (2048 * (J.view R✝).w) q r else 0)
  split_ifs with n
  --> n : Vec.idxOf (J.view R✝).v (shift x o) = (J.view R✝).v.len
  --> ⊢ … ≤ amp o • cells J.b q fun r => Job.first again J R✝ (outcome (2 * (2 * shift x o + ampSign o)) (2048 * (J.view R✝).w) q r)
  · have r := (R.rep.hop h.fits R.lt (valid_shift ..) n).neg (ampSign o)
    --> r : ((J.s.hop R✝.root (shift x o)).neg (ampSign o)).Rep ({ net := D.net, ket := J.s.ends (bits (others J.s R✝)), bra := (pt (shift x o), J.s.leg R✝.root) ::ₘ D.bra, holes := insert (pt (J.s.site R✝.root)) D.holes }.neg (ampSign o))
    have big := @St.Rep.hop _ (J.s.resize CAP) _
    --> big : ∀ {u : Ten} {K B : Ends Pt} {H : Finset Pt} {i y : ℕ}, (J.s.resize CAP).Rep { net := u, ket := (J.s.resize CAP).slot i ::ₘ K, bra := B, holes := H } → (J.s.resize CAP).Fits → i < (J.s.resize CAP).n → Valid y → (J.s.resize CAP).index y = (J.s.resize CAP).n → ((J.s.resize CAP).hop i y).Rep { net := u, ket := K, bra := (pt y, (J.s.resize CAP).leg i) ::ₘ B, holes := insert (pt ((J.s.resize CAP).site i)) H }
    simp only [Slots.slot, resize_eq h.small] at big
    --> big : ∀ {u : Ten} {K B : Ends Pt} {H : Finset Pt} {i y : ℕ}, (J.s.resize CAP).Rep { net := u, ket := (pt (J.s.site i), J.s.leg i) ::ₘ K, bra := B, holes := H } → (J.s.resize CAP).Fits → i < (J.s.resize CAP).n → Valid y → … → ((J.s.resize CAP).hop i y).Rep { net := u, ket := K, bra := (pt y, J.s.leg i) ::ₘ B, holes := insert (pt (J.s.site i)) H }
    have F := fits_resize h.small h.fits
    --> F : (J.s.resize CAP).Fits
    replace big := big (R.rep.resize h.fits _) F R.lt (valid_shift ..) ((((h.toRep.resize h.fits _).holds F).index (valid_shift ..)).2.2 (i.1 n))
    --> big : ((J.s.resize CAP).hop R✝.root (shift x o)).Rep { net := D.net, ket := J.s.ends (bits (others J.s R✝)), bra := (pt (shift x o), J.s.leg R✝.root) ::ₘ D.bra, holes := insert (pt (J.s.site R✝.root)) D.holes }
    rw [share, if_pos (by simp [Takes, insert_subset_iff, i.1 n]), t, R.dot, ← Dia.val_neg]
    --> ⊢ (due (2048 * J.w)) (amp o • Dia.val ψ ({ net := D.net, ket := J.s.ends (bits (others J.s R✝)), bra := (pt (shift x o), J.s.leg R✝.root) ::ₘ D.bra, holes := insert (pt (J.s.site R✝.root)) D.holes }.neg (ampSign o))) ≤ …
    refine due_smul ((h.child (ok := (·.n ≤ 8 * Z)) @hopBy (Rates.root _, shift x o, _) (h.val r) (h.val (big.neg _))
      (f.safe (Trial.means h.1.1 r).le ((ω_le_one ..).trans one_le_two) (le_omUp ..))).trans_eq (sum_congr rfl fun r l => ?_)) _
    --> r : ℕ;  l : r ∈ range q
    --> ⊢ paid J.b ((fun r => Job.child again J (fun x => decide (x.n ≤ 8 * Z)) @hopBy (R✝.root, shift x o, ampSign o) 0 ((2048 * J.w + r) / q)) r) = paid J.b ((fun r => …) r)
    simp only [Job.first, view_eq, outcome_spec (mem_range.1 l), Nat.mul_mod_right, ↓reduceIte, Nat.mul_div_cancel_left _ two_pos, Tab.div_mod (ampSign_lt o)]
  --> n : ¬Vec.idxOf (J.view R✝).v (shift x o) = (J.view R✝).v.len
  --> ⊢ … ≤ amp o • cells J.b q fun r => Job.first again J R✝ 0
  · rw [share]; split_ifs with e
    --> e : Takes (Multiset.card D.ket) 0 ({pt x, pt (shift x o)} ⊆ sites D.ket)
    --> ⊢ (due (2048 * J.w)) (term ψ D (J.kind % 4) {pt x, pt (shift x o)}) ≤ …
    · rw [term_dead (fun d => n (i.2 ⟨by simpa [Takes, insert_subset_iff, m] using e, disjoint_left.1 d (by simp)⟩)) (R.kind · |>.elim)]; /-> ⊢ (due (2048 * J.w)) 0 ≤ amp o • cells J.b q fun r => Job.first again J R✝ 0 -/ simp [cells]
    --> e : ¬Takes (Multiset.card D.ket) 0 ({pt x, pt (shift x o)} ⊆ sites D.ket)
    --> ⊢ (due (2048 * J.w)) 0 ≤ amp o • cells J.b q fun r => Job.first again J R✝ 0
    · simp [cells]

theorem attached (hC : C.Ok) (al : (J.s.probe C (legs C.s) x).Alive) (f : J.Covers (after R.row (legs C.s) (J.s.probe C (legs C.s) x).j) q) :
    due (2048 * J.w) (term ψ D (J.kind % 4) (C.supp (pt x))) ≤ nrm C.s • cells J.b q fun r => J.attach again C x ((2048 * J.w + r) / q) := by
  obtain ⟨d, j, -⟩ := h.attach h.fits hC rfl h.central
  --> d : (J.s.probe C (legs C.s) x).Alive ↔ Disjoint (C.supp (pt x)) (D.holes ∪ sites D.bra)
  --> j : (J.s.probe C (legs C.s) x).j = #(sites D.ket ∩ C.supp (pt x))
  obtain ⟨y, k, l, e⟩ := h.1.attachBy h.2 h.fits hC h.valid h.central (d.1 al)
  --> y : ℝ;  k : Worth ψ (attachBy (C, x) J.s) (if J.kind % 4 = 3 ∧ legs C.s = 2 then 4 * x + 1 else 0) y
  --> l : y ≤ J.s.ν * (gain (legs C.s) #(sites D.ket ∩ C.supp (pt x)) * ω (Multiset.card D.ket - #(sites D.ket ∩ C.supp (pt x))) (legs C.s + Multiset.card D.bra - #(sites D.ket ∩ C.supp (pt x))))
  --> e : term ψ D (J.kind % 4) (C.supp (pt x)) = nrm C.s • y
  obtain ⟨y', k', -, e'⟩ := h.1.attachBy (h.2.resize h.fits CAP) (fits_resize h.small h.fits) hC h.valid h.central (d.1 al)
  --> y' : ℝ
  --> k' : Worth ψ (attachBy (C, x) (J.s.resize CAP)) (if J.kind % 4 = 3 ∧ legs C.s = 2 then 4 * x + 1 else 0) y'
  --> e' : term ψ D (J.kind % 4) (C.supp (pt x)) = nrm C.s • y'
  obtain rfl : y = y' := nsmul_right_injective (nrm_pos _).ne' (e.symm.trans e')
  rw [← j] at l
  --> l : y ≤ J.s.ν * (gain (legs C.s) (J.s.probe C (legs C.s) x).j * ω (Multiset.card D.ket - (J.s.probe C (legs C.s) x).j) (legs C.s + Multiset.card D.bra - (J.s.probe C (legs C.s) x).j))
  generalize Scan.j _ = j at l f
  --> j : ℕ
  --> l : y ≤ J.s.ν * (gain (legs C.s) j * ω (Multiset.card D.ket - j) (legs C.s + Multiset.card D.bra - j))
  --> f : J.Covers (after R.row (legs C.s) j) q
  have := ω_pos (D.ket.card - j) (legs C.s + D.bra.card - j)
  --> this : 0 < ω (Multiset.card D.ket - j) (legs C.s + Multiset.card D.bra - j)
  refine e ▸ due_smul (h.child @attachBy _ k k' (f.safe l (by grw [gain_le, ω_le_one]; simp) ?_)) _
  --> ⊢ 2 ^ 24 * (gain (legs C.s) j * ω (Multiset.card D.ket - j) (legs C.s + Multiset.card D.bra - j)) ≤ ↑(after R.row (legs C.s) j)
  grw [mul_left_comm, St.gain_le_gainUp, le_omUp, le_mulUp, after, h.row.2.1, h.row.2.2, h.nk, h.nb]

theorem above (z : R.row % 2 = 0) (v : Valid o) (m : J.s.index (shift x o) ∈ bits J.s.ket) : ¬Tab.line R.order o < Tab.line R.order ORG := by
  have a := (h.ket_eq h.fits).1 ▸ card_ne_zero_of_mem m
  --> a : J.s.nk ≠ 0
  have k := h.holds h.fits
  --> k : J.s.Holds D.ket D.bra D.holes
  rw [← (shift_rel h.valid v).2, ← k.site_index (k.mem m).1]
  --> ⊢ ¬Tab.line R.order (rel x (J.s.site (J.s.index (shift x o)))) < Tab.line R.order 2570
  obtain e | e := mem_insert.1 ((bits_others (h.root a).1).2 ▸ m)
  --> e : J.s.index (shift x o) = R.root
  · rw [e, (h.root a).2, rel_self]; /-> ⊢ ¬Tab.line R.order 2570 < Tab.line R.order 2570 -/ exact lt_irrefl _
  --> e : J.s.index (shift x o) ∈ bits (others J.s R)
  · simpa [isBelow] using (h.sums a).side z _ e

theorem cluster (am : J.Ample R) (hc : c < 9) (a : ¬Hops J.s.nk c) (f : J.Covers (worst R.row c ρ) q) (d : decode e = C) (hC : C.Ok)
    (hk : legs C.s = size c) (hρ : ρ ≤ #{i ∈ range (size c) | Tab.line R.order (C.codeAt ORG i) < Tab.line R.order ORG}) :
    due (2048 * J.w) (share ψ D (J.kind % 4) c (C.supp (pt x))) ≤ nrm C.s • cells J.b q fun r => J.first again R ((J.view R).cluster x c e q r) := by
  obtain ⟨al, j, -⟩ := h.attach h.fits hC rfl h.central
  --> al : (J.s.probe C (legs C.s) x).Alive ↔ Disjoint (C.supp (pt x)) (D.holes ∪ sites D.bra)
  --> j : (J.s.probe C (legs C.s) x).j = #(sites D.ket ∩ C.supp (pt x))
  obtain ⟨count, lt, eq⟩ := tally_spec (h.holds h.fits) hC h.valid
  --> count : (J.s.probe C (legs C.s) x).j = #({l ∈ range (legs C.s) | J.s.index (shift x (C.codeAt 2570 l)) ∈ bits J.s.ket})
  --> lt : tally J.s.codes J.s.ket C (legs C.s) x < 16 ↔ (J.s.probe C (legs C.s) x).Alive
  --> eq : tally J.s.codes J.s.ket C (legs C.s) x < 16 → tally J.s.codes J.s.ket C (legs C.s) x = (J.s.probe C (legs C.s) x).j
  have full : C.supp (pt x) ⊆ sites D.ket ↔ #(sites D.ket ∩ C.supp (pt x)) = #(C.supp (pt x)) :=
    inter_eq_right.symm.trans ⟨congrArg _, (eq_of_subset_of_card_le inter_subset_right ·.ge)⟩
  simp only [View.cluster, d, ← hk, share, full, ← j, hC.card, ← h.nk, view_eq, h.row, lt]
  by_cases l : (J.s.probe C (legs C.s) x).Alive
  swap; /-> l : ¬(J.s.probe C (legs C.s) x).Alive  ⊢ (long) -/ simp [l, cells, term_dead (al.not.1 l) (h.closed · |>.2.1)]
  --> l : (J.s.probe C (legs C.s) x).Alive  ⊢ (long)
  simp only [eq (lt.2 l), l, true_and]
  split_ifs with t
  swap; /-> t : ¬Takes J.s.nk c ((J.s.probe C (legs C.s) x).j = legs C.s)  ⊢ (due (2048 * J.w)) 0 ≤ nrm C.s • cells J.b q fun r => Job.first again J R 0 -/ simp [cells]
  --> t : Takes J.s.nk c ((J.s.probe C (legs C.s) x).j = legs C.s)
  --> ⊢ (due (2048 * J.w)) (term ψ D (J.kind % 4) (C.supp (pt x))) ≤ nrm C.s • cells J.b q fun r => Job.first again J R (if r < min q (R.cells (11 * (legs C.s / 2) + (J.s.probe C (legs C.s) x).j)) then outcome (2 * e + 1) (2048 * J.w) (min q (R.cells (11 * (legs C.s / 2) + (J.s.probe C (legs C.s) x).j))) r else 0)
  simp only [cells, first_ite, sum_cut (min_le_left ..)]
  --> ⊢ … ≤ nrm C.s • ∑ u ∈ range …, paid J.b (Job.first again J R (outcome (2 * e + 1) (2048 * J.w) (min q (R.cells (11 * (legs C.s / 2) + (J.s.probe C (legs C.s) x).j))) u))
  refine (h.attached hC l (min_rec' _ (f.mono ?_ le_rfl) (show J.Covers _ (R.cells _) from am.covers ?_))).trans_eq (congrArg _ (sum_congr rfl fun r l => ?_))
  rotate_right
  --> r : ℕ;  l : r ∈ range (min q (R.cells (11 * (legs C.s / 2) + (J.s.probe C (legs C.s) x).j)))
  --> ⊢ paid J.b ((fun r => Job.attach again J C x ((2048 * J.w + r) / min q …)) r) = paid J.b (Job.first again J R (outcome (2 * e + 1) (2048 * J.w) … r))
  · simp only [Job.first, outcome_spec (mem_range.1 l), Tab.div_mod one_lt_two, one_ne_zero, ↓reduceIte, d, h.x_eq]
  --> ⊢ after R.row (legs C.s) (J.s.probe C (legs C.s) x).j ≤ worst R.row c ρ
  all_goals
    generalize Scan.j _ = n at *
    have := j ▸ (card_le_card inter_subset_right).trans_eq (hC.card (pt x))
  --> n : ℕ;  j : n = #(sites D.ket ∩ C.supp (pt x))
  --> count : n = #({l ∈ range (legs C.s) | J.s.index (shift x (C.codeAt 2570 l)) ∈ bits J.s.ket})
  --> eq : tally J.s.codes J.s.ket C (legs C.s) x < 16 → tally J.s.codes J.s.ket C (legs C.s) x = n
  --> t : Takes J.s.nk c (n = legs C.s);  this : n ≤ legs C.s  ⊢ after R.row (legs C.s) n ≤ worst R.row c ρ
  · have := j ▸ (card_le_card inter_subset_left).trans_eq ((h.clean h.fits).1.1.card.trans h.nk.symm)
    --> this : n ≤ J.s.nk
    have : J.s.nk = 0 ∨ 0 < n := or_iff_not_imp_left.2 fun a => j ▸ card_pos.2 ⟨_, mem_inter.2 ⟨(h.rooted a).ket.mem, (inTab_iff.2 ⟨C, hC, rfl⟩).2⟩⟩
    have : (1 - R.row % 2) * ρ + n ≤ legs C.s := by
      obtain z | z := R.row.mod_two_eq_zero_or_one; swap; /-> z : R.row % 2 = 1 -/ simpa [z]
      --> z : R.row % 2 = 0
      grw [z, Nat.sub_zero, one_mul, hρ, ← hk, count, monotone_filter_right _ fun l m => h.above z (short_code hC (mem_range.1 m)).valid,
        card_filter_add_card_filter_not, card_range]
    simp only [worst, h.row, ← hk]
    --> ⊢ after R.row (legs C.s) n ≤ if Hops J.s.nk c then omUp (J.s.nk - 1) (J.s.nb + 1) else maxBelow (min J.s.nk (legs C.s - (1 - R.row % 2) * ρ) + 1) fun j => if j < min J.s.nk 1 ∨ ¬Takes J.s.nk c (j = legs C.s) then 0 else after R.row (legs C.s) j
    grw [if_neg a, ← le_maxBelow (i := n) (by omega) le_rfl, if_neg (not_or.2 ⟨by omega, (· t)⟩)]
  --> n : ℕ;  j : n = #(sites D.ket ∩ C.supp (pt x))
  --> count : n = #({l ∈ range (legs C.s) | J.s.index (shift x (C.codeAt 2570 l)) ∈ bits J.s.ket})
  --> eq : tally J.s.codes J.s.ket C (legs C.s) x < 16 → tally J.s.codes J.s.ket C (legs C.s) x = n
  --> t : Takes J.s.nk c (n = legs C.s);  this : n ≤ legs C.s
  --> ⊢ after R.row (legs C.s) n ≤ rateOf (R.word (2 * ((11 * (legs C.s / 2) + n) % 128))) R.lam
  · have s := isSize_legs C.s
    --> s : IsSize (legs C.s)
    clear * - s this
    grw [← R.least_le (by omega), least, if_neg (by omega), if_neg (by omega), if_neg (by omega)]
    --> ⊢ after R.row (legs C.s) n ≤ after R.row ((11 * (legs C.s / 2) + n) / 11 * 2) ((11 * (legs C.s / 2) + n) % 11)
    exact (congrArg₂ _ (by omega) (by omega)).le

end Open
end Walk
end
end MC
end

section -- Walk.Node
/-! Channels and nodes. -/

namespace MC.Walk
open Ex Finset Rnd Prob Dimer Dimer.CC
noncomputable section

variable {Z : ℕ} {again : Next Z} {J : Job Z} {R : Rates} {c e i m n q v w x kind N : ℕ} {later : Later Z} {y z : ℝ}

theorem Job.Ample.quota (h : J.Ample R) (hc : c < 9) (l : i < size c) : J.Covers (worst R.row c i) (quota R.row c i * R.cells c) :=
  (h.covers (R.least_le (by omega) _)).mul (worst_le hc l _).1 (worst_le hc l _).2 le_rfl

theorem Job.Ample.single (h : J.Ample R) (hc : c < 9) (l : Hops (R.row / 2 % 64) c ∨ 5 ≤ c) : J.Covers (worst R.row c 0) (R.cells c) := by
  have p : 0 < size c := by have := (size_spec c hc).1; /-> this : IsSize (size c) -/ omega
  simpa only [Walk.quota, if_neg p.not_ge, if_pos l, zero_add, one_mul] using h.quota hc p

variable [World] {ψ : Alg Pt} {D : Dia Pt} {s : St Z}

theorem Calls.rest (k : Calls ψ again) (h : Worth ψ J.s J.kind y) (p : Studied J.s J.kind J.plan) (l : w ≤ J.w)
    (e : w < J.w → (J.w - w : ℕ) * (2 ^ 24 * y) ≤ v) (r : ℕ) : Mean (J.rest again w (r + v)) (r + (v - (J.w - w) * (2 ^ 24 * y))) :=
  .ite (fun a => (k.walks { J with w := J.w - w, b := r + v } y h p ((e a).trans (by simp))).mono (by simp [l, add_sub]))
    fun a => .pure (by simp [l.antisymm (not_lt.1 a)])

variable [Fact Tab.Checks] [Fact Checks]

def tieSum (s : St Z) (x m : ℕ) : ℕ := ∑ i ∈ bits m, tie x (s.site i)

variable (ψ D s) in
def closeSum (x m : ℕ) (f : ℕ → ℝ) : ℝ :=
  ∑ i ∈ bits m, f (amp (rel x (s.site i))) * ((-1) ^ ampSign (rel x (s.site i)) * D.valBy ψ (dot (pt x) (pt (s.site i))))

theorem avg_closeSum : avg (2 ^ 51) (fun u => closeSum ψ D s x m (2 ^ 24 * part w · u)) = w / 16 * closeSum ψ D s x m (↑) := by
  simp only [closeSum, avg_sum, mul_sum, mul_right_comm _ (part .. : ℝ), avg_const_mul, avg_part]
  --> ⊢ ∑ x_1 ∈ bits m, 2 ^ 24 * ((-1) ^ ampSign (rel x (s.site x_1)) * (Dia.valBy ψ D) (dot (pt x) (pt (s.site x_1)))) * (↑w * ↑(amp (rel x (s.site x_1))) / 2 ^ 28) = ∑ i ∈ bits m, ↑w / 16 * (↑(amp (rel x (s.site i))) * ((-1) ^ ampSign (rel x (s.site i)) * (Dia.valBy ψ D) (dot (pt x) (pt (s.site i)))))
  exact sum_congr rfl fun _ _ => by ring

theorem bits_diff (h : bits n ⊆ bits m) : bits (m - n) = bits m \ bits n := by simpa using bits_sub h

theorem Open.redo {a : Next Z} {R' : Rates} (h : Open ψ a s kind x R D) (k : Calls ψ again) (e : R'.plan = R.plan) : Open ψ again s kind x R' D := by
  cases R; cases R'; cases e; /-> h : Open ψ a s kind x { plan := plan✝, level := level✝¹, t := t✝¹ } D  ⊢ Open ψ again s kind x { plan := plan✝, level := level✝, t := t✝ } D -/ exact ⟨k, h.2, h.3, h.4, h.5, h.6, h.7, h.8, fun a => have s := h.9 a; ⟨s.1, s.2, s.3⟩⟩

variable (ψ J c m y z) in
/-- The pairs that a job owes are worth `z`. -/
def Owes : Prop := ∃ again x D, let s := J.s.face J.plan; let m := if J.w = 0 then m else mates s J.kind J.plan
  Open ψ again s J.kind x ⟨J.plan, 0, 0⟩ D ∧ worth ψ J.kind D = y ∧ bits m ⊆ bits (mates s J.kind J.plan) ∧ c * closeSum ψ D s x m (↑) / 65536 = z

variable (ψ J c m y z) in
structure Claim : Prop where
  worth : Worth ψ J.s J.kind y
  studied : Studied J.s J.kind J.plan
  owes : c = 0 ∧ m = 0 ∧ z = 0 ∨ J.plan ≠ 0 ∧ J.s.nk + J.s.nb + J.kind ≠ 0 ∧ Owes J c m y z ψ
  le : J.w * (2 ^ 24 * y) + z ≤ J.b

variable (ψ later) in
def Resumes : Prop := ∀ J c m y z, Claim J c m y z ψ → Mean (later c m J) (J.b - (J.w * (2 ^ 24 * y) + z))

theorem Resumes.runs (h : Resumes later ψ) : Runs ψ (later 0 0) := fun J y w s l => by simpa using h J 0 0 y 0 ⟨w, s, by simp, by simpa⟩

theorem Runs.prompt {k : Job Z → _} (h : Runs ψ k) : Resumes (prompt k) ψ := fun J c m y z k => by
  --> ⊢ Mean (Walk.prompt k✝ c m J) (↑J.b - (↑J.w * (2 ^ 24 * y) + z))
  refine .ite (fun e => ?_) fun _ => .zero k.le
  --> e : c = 0  ⊢ Mean (k✝ J) (↑J.b - (↑J.w * (2 ^ 24 * y) + z))
  obtain rfl : z = 0 := by obtain h | ⟨-, -, _, _, _, -, -, -, rfl⟩ := k.owes; /-> h : c = 0 ∧ m = 0 ∧ z = 0 -/ exacts [h.2.2, by simp [e]]
  --> ⊢ Mean (k✝ J) (↑J.b - (↑J.w * (2 ^ 24 * y) + 0))
  simpa using h J y k.1 k.2 (by simpa using k.le)

namespace Open
variable (h : Open ψ again J.s J.kind x R D)
include h

theorem mated (l : bits m ⊆ bits (mates J.s J.kind R.plan)) (z : m ≠ 0) : J.s.nk ≠ 0 ∧ bits m ⊆ bits (others J.s R) := by
  rw [mates] at l; split at l
  --> h✝ : J.kind = 0;  l : bits m ⊆ bits (J.s.ket - pow2 (R.plan / 2 ^ 49 % 64))
  exacts [⟨(if_pos ‹_›).mp h.which, l⟩, (z (by rw [← mask_bits m, l.antisymm (by simp), mask_bits])).elim]

theorem tied (l : bits m ⊆ bits (mates J.s J.kind R.plan)) : sumOver tie (J.s.codes.get R.root) m J.s.codes = tieSum J.s x m ∧ tieSum J.s x m ≤ R.ties := by
  obtain rfl | z := eq_or_ne m 0; /-> l : bits 0 ⊆ bits (mates J.s J.kind R.plan)  ⊢ sumOver tie (J.s.codes.get R.root) 0 J.s.codes = tieSum J.s x 0 ∧ tieSum J.s x 0 ≤ R.ties -/ simp [sumOver_eq, tieSum]
  --> z : m ≠ 0
  obtain ⟨a, l⟩ := h.mated l z
  --> a : J.s.nk ≠ 0;  l : bits m ⊆ bits (others J.s R)
  have r := h.rooted a
  --> r : Rooted ψ J.s J.kind x R D
  rw [← Slots.site, (h.root a).2]
  --> ⊢ sumOver tie x m J.s.codes = tieSum J.s x m ∧ tieSum J.s x m ≤ R.ties
  refine ⟨sumOver_eq _ _ _ (l.trans r.sub), ?_⟩
  --> ⊢ tieSum J.s x m ≤ R.ties
  grw [tieSum, sum_le_sum_of_subset l]
  --> ⊢ ∑ x_1 ∈ bits (others J.s R), tie x (J.s.site x_1) ≤ R.ties
  simp +contextual only [tie, fun i m => between_amp h.valid (r.mem i m).2]
  --> ⊢ ∑ x_1 ∈ bits (others J.s R), (amp (rel x (J.s.site x_1)) / 2 ^ 18 + 1) ≤ R.ties
  have : R.a < 64 := Nat.mod_lt _ (by decide)
  rw [h.row.1, ← r.card] at this
  --> this : #(bits (others J.s R)) + 1 < 64
  grw [sum_add_distrib, (h.sums a).pairs, ← card_eq_sum_ones, Rates.ties]; /-> ⊢ 4096 * (R.pairs + 1) + #(bits (others J.s R)) ≤ 4096 * R.pairs + 4160 -/ omega

theorem pair {u A} (s : bits m ⊆ bits (mates J.s J.kind R.plan)) (hA : tieSum J.s x m ≤ A) (l : m ≠ 0 → R.reserve 1 J.s.nu J.w (tieSum J.s x m) ≤ J.b ∧ J.Rate R q)
    (hu : u < 2 ^ 51) : closeSum ψ D J.s x m (2 ^ 24 * part J.w · u) ≤ cells J.b 4096 fun d => J.second again R (J.pair R m A q u d) := by
  obtain rfl | z := eq_or_ne m 0; /-> s : bits 0 ⊆ bits (mates J.s J.kind R.plan);  hA : tieSum J.s x 0 ≤ A;  l : 0 ≠ 0 → R.reserve 1 J.s.nu J.w (tieSum J.s x 0) ≤ J.b ∧ J.Rate R q  ⊢ ↑(closeSum ψ D J.s x 0 fun x => 2 ^ 24 * ↑(part J.w x u)) ≤ cells J.b 4096 fun d => Job.second again J R (J.pair R 0 A q u d) -/ simp [closeSum, Job.pair, Job.second, cells]
  --> z : m ≠ 0
  obtain ⟨e, t⟩ := h.tied s
  --> e : sumOver tie (J.s.codes.get R.root) m J.s.codes = tieSum J.s x m;  t : tieSum J.s x m ≤ R.ties
  obtain ⟨a, s⟩ := h.mated s z
  --> a : J.s.nk ≠ 0;  s : bits m ⊆ bits (others J.s R)
  have r := h.rooted a
  --> r : Rooted ψ J.s J.kind x R D
  have b : R.a < 64 := Nat.mod_lt _ (by decide)
  obtain ⟨p, ep⟩ : ∃ p, (if R.ties * q < 2 ^ 33 - 2 ^ 27 then q else min q ((4096 - R.a) * 2 ^ 21 / max (tieSum J.s x m) 1)) = p := ⟨_, rfl⟩
  have ⟨⟨lt, le, fit⟩, cov⟩ : (p < 2 ^ 34 ∧ p ≤ q ∧ tieSum J.s x m * p ≤ (4096 - R.a) * 2 ^ 21) ∧ (0 < tieSum J.s x m → J.Covers (least R.row 9) p) := by
    obtain ⟨l, k⟩ := l z
    --> l : R.reserve 1 J.s.nu J.w (tieSum J.s x m) ≤ J.b;  k : J.Rate R q
    have : 1 ≤ R.ties ∧ R.ties ≤ 2 ^ 26 + 64 := by unfold Rates.ties Rates.pairs; clear * -; /-> ⊢ 1 ≤ 4096 * (R.plan % 2 ^ 14) + 4160 ∧ 4096 * (R.plan % 2 ^ 14) + 4160 ≤ 2 ^ 26 + 64 -/ omega
    have g := And.intro (Nat.mul_le_mul_right q this.1) (Nat.mul_le_mul_right q t)
    --> g : 1 * q ≤ R.ties * q ∧ tieSum J.s x m * q ≤ R.ties * q
    generalize tieSum J.s x m = T at *
    --> T : ℕ;  hA : T ≤ A;  l✝ : m ≠ 0 → R.reserve 1 J.s.nu J.w T ≤ J.b ∧ J.Rate R q
    --> e : sumOver tie (J.s.codes.get R.root) m J.s.codes = T;  t : T ≤ R.ties
    --> ep : (if R.ties * q < 2 ^ 33 - 2 ^ 27 then q else min q ((4096 - R.a) * 2 ^ 21 / max T 1)) = p
    --> l : R.reserve 1 J.s.nu J.w T ≤ J.b;  g : 1 * q ≤ R.ties * q ∧ T * q ≤ R.ties * q
    --> ⊢ (p < 2 ^ 34 ∧ p ≤ q ∧ T * p ≤ (4096 - R.a) * 2 ^ 21) ∧ (0 < T → J.Covers (least R.row 9) p)
    clear * - ep this g l k t b
    split at ep <;> subst p
    --> h✝ : R.ties * q < 2 ^ 33 - 2 ^ 27
    --> ⊢ (q < 2 ^ 34 ∧ q ≤ q ∧ T * q ≤ (4096 - R.a) * 2 ^ 21) ∧ (0 < T → J.Covers (least R.row 9) q)
    · exact ⟨by omega, fun _ => k.resolve_right (by omega)⟩
    --> h✝ : ¬R.ties * q < 2 ^ 33 - 2 ^ 27
    --> ⊢ (min q ((4096 - R.a) * 2 ^ 21 / max T 1) < 2 ^ 34 ∧ min q ((4096 - R.a) * 2 ^ 21 / max T 1) ≤ q ∧ T * min q ((4096 - R.a) * 2 ^ 21 / max T 1) ≤ (4096 - R.a) * 2 ^ 21) ∧ (0 < T → J.Covers (least R.row 9) (min q ((4096 - R.a) * 2 ^ 21 / max T 1)))
    have d := Nat.div_le_self ((4096 - R.a) * 2 ^ 21) (max T 1)
    --> d : (4096 - R.a) * 2 ^ 21 / max T 1 ≤ (4096 - R.a) * 2 ^ 21
    refine ⟨⟨by omega, min_le_left .., (Nat.mul_le_mul (le_max_left ..) (min_le_right ..)).trans (Nat.mul_div_le ..)⟩, fun (p : 1 ≤ T) => ?_⟩
    --> p : 1 ≤ T  ⊢ J.Covers (least R.row 9) (min q ((4096 - R.a) * 2 ^ 21 / max T 1))
    rw [max_eq_left p] at d ⊢
    --> d : (4096 - R.a) * 2 ^ 21 / T ≤ (4096 - R.a) * 2 ^ 21
    --> ⊢ J.Covers (least R.row 9) (min q ((4096 - R.a) * 2 ^ 21 / T))
    have e := Nat.lt_mul_div_succ ((4096 - R.a) * 2 ^ 21) p
    --> e : (4096 - R.a) * 2 ^ 21 < T * ((4096 - R.a) * 2 ^ 21 / T + 1)
    rw [mul_add_one] at e
    --> e : (4096 - R.a) * 2 ^ 21 < T * ((4096 - R.a) * 2 ^ 21 / T) + T
    replace l := J.covers_close (q := (4096 - R.a) * 2 ^ 21 / T) l (by omega)
    --> l : J.Covers (least R.row 9) ((4096 - R.a) * 2 ^ 21 / T)
    exact k.elim (min_rec' _ · l) fun _ => l.mono le_rfl (by omega)
  have := sum_seekOver (n := min 4096 (A * q / 2 ^ 21 + R.a)) seats (x, p) J.s.codes (s.trans r.sub) (by have := h.small.trans (show _ ≤ 7 by decide); omega) ?_
    (fun i r => paid J.b (J.second again R (if i = 63 then 63 else (J.view R).closeAt x p u i r))) (by simp [Job.second])
  --> this : ∑ u_1 ∈ range (min 4096 (A * q / 2 ^ 21 + R.a)), paid J.b (Job.second again J R (if seekOver seats (x, p) m J.s.codes u_1 % 64 = 63 then 63 else (J.view R).closeAt x p u (seekOver seats (x, p) m J.s.codes u_1 % 64) (seekOver seats (x, p) m J.s.codes u_1 / 64))) = ∑ i ∈ bits m, ∑ u_1 ∈ range (seats (x, p) (J.s.codes.get i)), paid J.b (Job.second again J R (if i = 63 then 63 else (J.view R).closeAt x p u i u_1))
  · rw [closeSum, WithBot.coe_sum]
    --> ⊢ ∑ i ∈ bits m, ↑(2 ^ 24 * ↑(part J.w (amp (rel x (J.s.site i))) u) * ((-1) ^ ampSign (rel x (J.s.site i)) * (Dia.valBy ψ D) (dot (pt x) (pt (J.s.site i))))) ≤ …
    refine (sum_le_sum fun i m => h.closeAt a (cov (sum_pos (fun _ _ => Nat.succ_pos _) ⟨i, m⟩)) lt hu (s m)).trans_eq
      (this.symm.trans ((sum_cut (min_le_left ..) _).symm.trans (sum_congr rfl fun d l => ?_)))
    --> d : ℕ;  l : d ∈ range 4096
    --> ⊢ (if d < min 4096 (A * q / 2 ^ 21 + R.a) then paid J.b (Job.second again J R (if seekOver seats (x, p) m J.s.codes d % 64 = 63 then 63 else (J.view R).closeAt x p u (seekOver seats (x, p) m J.s.codes d % 64) (seekOver seats (x, p) m J.s.codes d / 64))) else 0) = paid J.b ((fun d => …) d)
    rw [mem_range] at l
    --> l : d < 4096
    simp only [Job.pair, eq_true z, true_and, lt_min_iff, l]
    --> ⊢ (if d < A * q / 2 ^ 21 + R.a then … else 0) = paid J.b (Job.second again J R (if d < A * q / 2 ^ 21 + R.a then (J.view R).pair m q u d else 63))
    split; swap; /-> h✝ : ¬d < A * q / 2 ^ 21 + R.a  ⊢ 0 = paid J.b (Job.second again J R 63) -/ simp [Job.second]
    --> h✝ : d < A * q / 2 ^ 21 + R.a  ⊢ … = paid J.b (Job.second again J R ((J.view R).pair m q u d))
    rw [← Slots.site, (h.root a).2] at e
    --> e : sumOver tie x m J.s.codes = tieSum J.s x m
    simp only [View.pair, checked_eq, view_eq, Nat.mod_eq_of_lt l, e, ep, ← Slots.site.eq_1, h.root a]
  --> ⊢ ∑ i ∈ bits m, seats (x, p) (J.s.codes.get i) ≤ min 4096 (A * q / 2 ^ 21 + R.a)
  have : 2 ^ 21 * ∑ i ∈ bits m, tie x (J.s.site i) * p / 2 ^ 21 ≤ tieSum J.s x m * p := by
    rw [tieSum, mul_sum, sum_mul]; /-> ⊢ ∑ i ∈ bits m, 2 ^ 21 * (tie x (J.s.site i) * p / 2 ^ 21) ≤ ∑ i ∈ bits m, tie x (J.s.site i) * p -/ exact sum_le_sum fun _ _ => Nat.mul_div_le ..
  simp only [seats, ← Slots.site.eq_1, Nat.mod_eq_of_lt lt]
  --> ⊢ ∑ i ∈ bits m, (tie x (J.s.site i) * p / 2 ^ 21 + 1) ≤ min 4096 (A * q / 2 ^ 21 + R.a)
  grw [sum_add_distrib, ← card_eq_sum_ones, card_le_card s, (card _).le_succ.trans_eq (r.card.trans h.row.1.symm), ← Nat.mul_le_mul hA le]
  --> ⊢ ∑ x_1 ∈ bits m, tie x (J.s.site x_1) * p / 2 ^ 21 + R.a ≤ min 4096 (tieSum J.s x m * p / 2 ^ 21 + R.a)
  clear * - this fit b; omega

theorem closeSum_le (s : bits m ⊆ bits (mates J.s J.kind R.plan)) (l : R.reserve 1 J.s.nu w (tieSum J.s x m) ≤ v) : w * closeSum ψ D J.s x m (↑) / 65536 ≤ v := by
  have := avg_le_avg (n := 2 ^ 51) (g := fun _ => 4096 * v) fun u hu =>
    have k := le_cells.1 (pair (J := { J with w, b := v }) h s le_rfl (fun _ => ⟨l, .inr rfl⟩) hu)
    k.2.trans ((sum_le_card_nsmul _ _ _ fun d l => sub_le_self _ ((E_const ..).ge.trans ((k.1 d (mem_range.1 l)).E_mono fun _ _ => Nat.cast_nonneg _))).trans_eq (by simp))
  --> this : (avg (2 ^ 51) fun u => closeSum ψ D { kind := J.kind, plan := J.plan, imp := J.imp, w := w, b := v, s := J.s }.s x m fun x => 2 ^ 24 * ↑(part { kind := J.kind, plan := J.plan, imp := J.imp, w := w, b := v, s := J.s }.w x u)) ≤ avg (2 ^ 51) fun x => 4096 * ↑v
  rw [avg_closeSum, avg_const _] at this; /-> this : ↑… / 16 * closeSum ψ D { kind := J.kind, plan := J.plan, imp := J.imp, w := w, b := v, s := J.s }.s x m Nat.cast ≤ 4096 * ↑v -/ linarith only [this]

theorem closeSum_eq : closeSum ψ D J.s x (mates J.s J.kind R.plan) (↑) = 2 ^ 40 * worth ψ J.kind D - rest ψ D (J.kind % 4) (pt x) := by
  have a := h.which
  --> a : if J.kind = 0 then J.s.nk ≠ 0 else J.kind / 4 = x
  rw [worth, mates, closeSum]; split_ifs at a ⊢ with k
  swap; /-> k : ¬J.kind = 0;  a : J.kind / 4 = x  ⊢ ∑ x_1 ∈ bits 0, ↑(amp (rel x (J.s.site x_1))) * ((-1) ^ ampSign (rel x (J.s.site x_1)) * (Dia.valBy ψ D) (dot (pt x) (pt (J.s.site x_1)))) = 2 ^ 40 * (rest ψ D (J.kind % 4) (pt (J.kind / 4)) / 2 ^ 40) - rest ψ D (J.kind % 4) (pt x) -/ simp [a, mul_div_cancel₀]
  --> k : J.kind = 0;  a : J.s.nk ≠ 0
  --> ⊢ ∑ x_1 ∈ bits (J.s.ket - pow2 (R.plan / 2 ^ 49 % 64)), ↑(amp (rel x (J.s.site x_1))) * ((-1) ^ ampSign (rel x (J.s.site x_1)) * (Dia.valBy ψ D) (dot (pt x) (pt (J.s.site x_1)))) = 2 ^ 40 * Dia.val ψ D - rest ψ D (J.kind % 4) (pt x)
  have r := h.rooted a
  --> r : Rooted ψ J.s J.kind x R D
  rw [Dia.expand h.exp r.ket.mem (disjoint_left.1 h.ok.2 r.ket.mem), ← rest_add_closing r.kind, add_sub_cancel_left, closing,
    r.ket.sum _ fun X n => if_neg n, powersetCard_one, sum_map]
  --> ⊢ … = ∑ x_1 ∈ bits (others J.s R), if insert (pt x) (image (fun x => pt (J.s.site x)) ({ toFun := singleton, inj' := ⋯ } x_1)) ⊆ sites D.ket then term ψ D 0 (insert (pt x) (image (fun x => pt (J.s.site x)) ({ toFun := singleton, inj' := ⋯ } x_1))) else 0
  refine sum_congr (by rw [others, Rates.root]) fun i m => ?_
  --> i : ℕ;  m : i ∈ bits (others J.s R)
  --> ⊢ ↑(amp (rel x (J.s.site i))) * ((-1) ^ ampSign (rel x (J.s.site i)) * (Dia.valBy ψ D) (dot (pt x) (pt (J.s.site i)))) = if insert (pt x) (image (fun x => pt (J.s.site x)) ({ toFun := singleton, inj' := ⋯ } i)) ⊆ sites D.ket then term ψ D 0 (insert (pt x) (image (fun x => pt (J.s.site x)) ({ toFun := singleton, inj' := ⋯ } i))) else 0
  rw [if_pos (by grw [r.ket.1, ← singleton_subset_iff.2 m]; /-> ⊢ … ⊆ insert (pt x) (image (fun x => pt (J.s.site x)) {i}) -/ rfl)]
  --> ⊢ ↑(amp (rel x (J.s.site i))) * ((-1) ^ ampSign (rel x (J.s.site i)) * (Dia.valBy ψ D) (dot (pt x) (pt (J.s.site i)))) = term ψ D 0 (insert (pt x) (image (fun x => pt (J.s.site x)) ({ toFun := singleton, inj' := ⋯ } i)))
  simp [term_pair (kind := 0) (by simp) (comp_pair_rel h.valid (r.mem i m).2 h.central)]

theorem peel {p} (s : bits m ⊆ bits (mates J.s J.kind R.plan)) (e : (J.view R).peel m J.s.nu v = p) (z : p ≠ 0) : bits (pow2 (p % 64)) ⊆ bits m ∧
    R.reserve 1 J.s.nu J.w (tieSum J.s x (pow2 (p % 64))) + p / 64 ≤ v ∧ R.reserve 1 J.s.nu J.w (tieSum J.s x (m - pow2 (p % 64))) = p / 64 := by
  rw [View.peel, checked_eq] at e; extract_lets _ i v at e
  --> i : ℕ
  --> e : (if i ∈ bits m ∧ m ≠ pow2 i then if (J.view R).reserve 1 J.s.nu (J.view R).w (tie x✝ (Vec.get (J.view R).v i)) + v ≤ v✝ then 64 * v + i else 0 else 0) = p
  --> ⊢ bits (pow2 (p % 64)) ⊆ bits m ∧ … ≤ v✝ ∧ …
  have l : i < 64 := Nat.mod_lt _ (by decide)
  have b : bits (pow2 i) = {i} := by simpa [mask] using bits_mask {i}
  split_ifs at e with a k <;> try exact (z e.symm).elim
  --> a : i ∈ bits m ∧ m ≠ pow2 i
  --> k : (J.view R).reserve 1 J.s.nu (J.view R).w (tie x✝ (Vec.get (J.view R).v i)) + v ≤ v✝
  --> e : 64 * v + i = p
  have t : bits (pow2 i) ⊆ bits m := b ▸ singleton_subset_iff.2 a.1
  simp only [← e, Tab.div_mod l, ← (h.tied ((bits_diff t ▸ sdiff_subset).trans s)).1]
  --> ⊢ bits (pow2 i) ⊆ bits m ∧ R.reserve 1 J.s.nu J.w (tieSum J.s x (pow2 i)) + v ≤ v✝ ∧ R.reserve 1 J.s.nu J.w (sumOver tie (J.s.codes.get R.root) (m - pow2 i) J.s.codes) = v
  rw [tieSum, ← (h.root (h.mated s fun e => by simp [e] at a).1).2, sum_congr b fun _ _ => rfl, sum_singleton]
  --> ⊢ bits (pow2 i) ⊆ bits m ∧ R.reserve 1 J.s.nu J.w (tie (J.s.site R.root) (J.s.site i)) + v ≤ v✝ ∧ …
  exact ⟨t, k, rfl⟩

variable (am : J.Ample R)
include am

theorem drawn (hc : c < 5) (a : ¬Hops J.s.nk c) : due (2048 * J.w) (∑ X with pt x ∈ X ∧ #X = size c, share ψ D (J.kind % 4) c X) ≤
    ∑ z ∈ range (massPer (size c) * quotas R.row c), cells J.b (R.cells c) fun r => J.first again R ((J.view R).tried x c ((J.view R).drawn c (R.cells c) z r)) := by
  have l : c < 9 := by omega
  let f (u ρ r) := paid J.b <| J.first again R <| (J.view R).tried x c (rootAt (size c) (blind (size c) u) R.order ρ, R.info (11 * c + (11 + ρ)) * R.cells c, r)
  let t := search 10 0 fun ρ => R.info (11 * c + (11 + ρ))
  have e {ρ} (m : ρ ∈ range 10) := (R.info_quota hc (mem_range.1 m).step).trans (if_neg (mem_range.1 m).ne)
  --> e : ∀ {ρ : ℕ}, ρ ∈ range 10 → R.info (11 * c + (11 + ρ)) = quota R.row c ρ
  simp only [View.drawn, keep_eq, checked_eq, view_eq, (R.info_quota hc (i := 10) (by decide) : R.info (11 * c + 21) = _), if_true, ← (size_spec c l).2.1 hc]
  refine le_trans ?_ (sum_digits _ _ fun u z => ∑ r ∈ range (R.cells c), f u (t (z % 512) % 64) (R.cells c * (t (z % 512) / 64) + r)).ge
  --> ⊢ … ≤ ∑ v ∈ range (massPer (size c)), ∑ r ∈ range (quotas R.row c), ∑ r_1 ∈ range (R.cells c), f v (t (r % 512) % 64) (R.cells c * (t (r % 512) / 64) + r_1)
  rw [sum_rootAt _ _ R.order _ share_eq_zero, map_sum]
  --> ⊢ ∑ x_1 ∈ range (massPer (size c)), (due (2048 * J.w)) (∑ r ∈ range (size c), have C := decode (rootAt (size c) (blind (size c) x_1) R.order r); (↑(nrm C.s))⁻¹ • share ψ D (J.kind % 4) c (C.supp (pt x))) ≤ …
  refine sum_le_sum fun u m => ?_
  --> u : ℕ;  m : u ∈ range (massPer (size c))
  --> ⊢ (due (2048 * J.w)) (∑ r ∈ range (size c), have C := decode (rootAt (size c) (blind (size c) u) R.order r); …) ≤ ∑ r ∈ range (quotas R.row c), ∑ r_1 ∈ range (R.cells c), f u (t (r % 512) % 64) …
  have := sum_seek (t := t) (by decide) (search_eq (by decide) _) 0 fun ρ v => ∑ r ∈ range (R.cells c), f u ρ (R.cells c * v + r)
  --> this : ∑ u_1 ∈ range (∑ i ∈ range 10, R.info (11 * c + (11 + i)) + 0), ∑ r ∈ range (R.cells c), f u (t u_1 % 64) (R.cells c * (t u_1 / 64) + r) = ∑ i ∈ range 10, ∑ v ∈ range (R.info (11 * c + (11 + i))), ∑ r ∈ range (R.cells c), f u i (R.cells c * v + r) + ∑ v ∈ range 0, ∑ r ∈ range (R.cells c), f u 63 (R.cells c * v + r)
  rw [sum_congr rfl @e, sum_range_zero, add_zero, add_zero] at this
  --> this : ∑ u_1 ∈ range ((range 10).sum (quota R.row c)), … = …
  have sub : range (size c) ⊆ range 10 := range_mono (by have := (size_spec c l).1; /-> this : IsSize (size c)  ⊢ size c ≤ 10 -/ omega)
  rw [sum_congr (Eq.refl (range (quotas ..))) fun z l => by rw [Nat.mod_eq_of_lt ((mem_range.1 l).trans_le (quotas_le ..))], quotas, this, map_sum,
    ← sum_subset sub fun ρ m n => by rw [e m, quota, if_pos (by simpa using n), sum_range_zero]]
  --> ⊢ ∑ x_1 ∈ range (size c), (due (2048 * J.w)) (have C := decode (rootAt (size c) (blind (size c) u) R.order x_1); …) ≤ ∑ x ∈ range (size c), ∑ v ∈ range (R.info (11 * c + (11 + x))), ∑ r ∈ range (R.cells c), f u x (R.cells c * v + r)
  refine sum_le_sum fun ρ r => ?_
  --> ρ : ℕ;  r : ρ ∈ range (size c)
  --> ⊢ (due (2048 * J.w)) (have C := decode (rootAt (size c) (blind (size c) u) R.order ρ); …) ≤ ∑ v ∈ range (R.info (11 * c + (11 + ρ))), ∑ r ∈ range (R.cells c), f u ρ (R.cells c * v + r)
  have ⟨ok, k, b⟩ := blind_ok (mem_range.1 r) (mem_range.1 m) R.order
  --> ok : (decode (rootAt (size c) (blind (size c) u) R.order ρ)).Ok
  --> k : legs (decode (rootAt (size c) (blind (size c) u) R.order ρ)).s = size c
  --> b : ρ ≤ #({i ∈ range (size c) | Tab.line R.order ((decode (rootAt (size c) (blind (size c) u) R.order ρ)).codeAt 2570 i) < Tab.line R.order 2570})
  rw [sum_join, e (sub r)]
  --> ⊢ … ≤ ∑ u_1 ∈ range (quota R.row c ρ * R.cells c), f u ρ u_1
  refine (due_inv (nrm_pos _) (h.cluster am l a (am.quota l (mem_range.1 r)) rfl ok k b)).trans_eq (sum_congr rfl fun v l => ?_)
  --> v : ℕ;  l : v ∈ range (quota R.row c ρ * R.cells c)
  --> ⊢ paid J.b ((fun r => Job.first again J R ((J.view R).cluster x c … (quota R.row c ρ * R.cells c) r)) v) = f u ρ v
  simp only [f, View.tried, e (sub r), if_pos (mem_range.1 l)]

theorem found {A k} (hc : c < 9) (lt : 5 ≤ c) (sz : size c = k) (hA : A ⊆ range 16) (e : #A + 1 = k)
    (hv : ∀ i ∈ A, Valid (J.s.site (nth (others J.s R) i)) ∧ weightAt J.s.codes (others J.s R) k x i = kappa k (rel x (J.s.site (nth (others J.s R) i))))
    {X} (hX : insert (pt x) (A.image (pt <| J.s.site <| nth (others J.s R) ·)) = X) (n : #X = k) :
    due (2048 * J.w) (share ψ D (J.kind % 4) c X) ≤ ∑ v ∈ range (A.prod (weightAt J.s.codes (others J.s R) k x)), cells J.b (factor k * R.cells c)
      fun r => J.first again R ((J.view R).tried x c ((J.view R).sought x k (factor k * R.cells c) (2 ^ 16 * v + mask A) r)) := by
  have ⟨s, two⟩ : IsSize k ∧ k ≠ 2 := by have := size_spec c hc; /-> this : IsSize (size c) ∧ (c < 5 → size c = 2 * c + 2) ∧ (¬c < 5 → size c = 2 * c - 6) -/ omega
  obtain ⟨m, v, x, g, f⟩ := found_spec J.s.codes (others J.s R) h.valid hA s e
  --> h : Open ψ again J.s J.kind x✝ R D
  --> hv : ∀ i ∈ A, … ∧ weightAt J.s.codes (others J.s R) k x✝ i = kappa k (rel x✝ (J.s.site (nth (others J.s R) i)))
  --> hX : insert (pt x✝) (image (fun x => pt (J.s.site (nth (others J.s R) x))) A) = X
  --> m : mask A < 2 ^ 16;  v : Vec 16 3;  x : v.get 0 = x✝
  --> g : Multiset.map v.get (range k).val = x✝ ::ₘ Multiset.map (fun x => J.s.codes.get (nth (others J.s R) x)) A.val
  --> f : Walk.found J.s.codes (others J.s R) k x✝ (mask A) = pack (2 ^ 32) (lookup k v) (A.prod (weightAt J.s.codes (others J.s R) k x✝))
  --> ⊢ … ≤ ∑ v ∈ range (A.prod (weightAt J.s.codes (others J.s R) k x✝)), cells J.b (factor k * R.cells c) fun r => Job.first again J R ((J.view R).tried x✝ c ((J.view R).sought x✝ k (factor k * R.cells c) (2 ^ 16 * v + mask A) r))
  have z : mask A ≠ 0 := fun z => by rw [← e, ← bits_mask A, z] at s; /-> s : IsSize (#(bits 0) + 1);  z : mask A = 0  ⊢ False -/ simp [IsSize] at s
  simp only [View.sought, view_eq, Tab.div_mod m, Nat.add_eq_zero_iff, z, and_false, if_false, f, low_pack, high_pack]
  --> ⊢ … ≤ ∑ x ∈ …, cells J.b (factor k * R.cells c) fun r => Job.first again J R ((J.view R).tried x✝ c (if lookup k v < 2 ^ 31 then (lookup k v, A.prod (weightAt J.s.codes (others J.s R) k x✝) * (factor k * R.cells c) / nrmAt (lookup k v), (factor k * R.cells c * x + r) / nrmAt (lookup k v)) else (0, 0, 0)))
  have val (i) (l : i < k) : Valid (v.get i) := by
    have := g ▸ Multiset.mem_map_of_mem v.get (mem_range.2 l)
    --> this : v.get i ∈ x✝ ::ₘ Multiset.map (fun x => J.s.codes.get (nth (others J.s R) x)) A.val
    simp only [Multiset.mem_cons, Multiset.mem_map] at this
    --> this : v.get i = x✝ ∨ ∃ a ∈ A.val, J.s.codes.get (nth (others J.s R) a) = v.get i
    obtain e | ⟨j, m, e⟩ := this
    --> e : v.get i = x✝
    exacts [e ▸ h.valid, e ▸ (hv j m).1]
  replace hX : (range k).image (pt <| v.get ·) = X := hX ▸ by simpa [image, Slots.site] using congr((($g).map pt).toFinset)
  have := lookup_spec s val (x ▸ h.central) hX n
  --> this : have C := decode (lookup k v); if lookup k v < 2 ^ 31 then C.Ok ∧ legs C.s = k ∧ C.supp (pt (v.get 0)) = X ∧ nrmAt (lookup k v) = nrm C.s else ¬InTab X
  rw [prod_congr rfl fun i m => (hv i m).2, show ∏ i ∈ A, _ = ∏ i ∈ range k, kappa k (rel (v.get 0) (v.get i)) by
    simpa [kappa_org s two, x, Slots.site, -range_val] using congr((($g.symm).map (kappa k <| rel (v.get 0) ·)).prod)]
  --> ⊢ … ≤ ∑ x ∈ range (∏ i ∈ range k, kappa k (rel (v.get 0) (v.get i))), cells J.b (factor k * R.cells c) fun r => Job.first again J R ((J.view R).tried x✝ c (if lookup k v < 2 ^ 31 then (lookup k v, (∏ i ∈ range k, kappa k (rel (v.get 0) (v.get i))) * (factor k * R.cells c) / nrmAt (lookup k v), …) else (0, 0, 0)))
  generalize lookup k v = t at *
  --> t : ℕ;  f : … = pack (2 ^ 32) t …
  --> this : have C := decode t; if t < 2 ^ 31 then C.Ok ∧ legs C.s = k ∧ C.supp (pt (v.get 0)) = X ∧ nrmAt t = nrm C.s else ¬InTab X
  --> ⊢ … ≤ ∑ x ∈ …, cells J.b (factor k * R.cells c) fun r => Job.first again J R ((J.view R).tried x✝ c (if t < 2 ^ 31 then (t, … / nrmAt t, (factor k * R.cells c * x + r) / nrmAt t) else (0, 0, 0)))
  dsimp only at this
  --> this : if t < 2 ^ 31 then (decode t).Ok ∧ legs (decode t).s = k ∧ (decode t).supp (pt (v.get 0)) = X ∧ nrmAt t = nrm (decode t).s else ¬InTab X
  split_ifs at this ⊢
  swap; /-> h✝ : ¬t < 2 ^ 31;  this : ¬InTab X  ⊢ … ≤ ∑ x ∈ …, cells J.b (factor k * R.cells c) fun r => Job.first again J R ((J.view R).tried x✝ c (0, 0, 0)) -/ simp [share_eq_zero _ this, cells, View.tried]
  --> h✝ : t < 2 ^ 31
  --> this : (decode t).Ok ∧ legs (decode t).s = k ∧ (decode t).supp (pt (v.get 0)) = X ∧ nrmAt t = nrm (decode t).s
  --> ⊢ … ≤ ∑ x ∈ …, cells J.b (factor k * R.cells c) fun r => Job.first again J R ((J.view R).tried x✝ c …)
  obtain ⟨ok, k, e, n⟩ := this
  --> sz : size c = k✝;  e✝ : #A + 1 = k✝
  --> hv : ∀ i ∈ A, … ∧ weightAt J.s.codes (others J.s R) k✝ x✝ i = kappa k✝ …;  n✝ : #X = k✝
  --> s : IsSize k✝;  two : k✝ ≠ 2
  --> g : Multiset.map v.get (range k✝).val = x✝ ::ₘ Multiset.map (fun x => J.s.codes.get (nth (others J.s R) x)) A.val
  --> val : ∀ i < k✝, Valid (v.get i);  hX : image (fun x => pt (v.get x)) (range k✝) = X
  --> f : Walk.found J.s.codes (others J.s R) k✝ x✝ (mask A) = pack (2 ^ 32) t (A.prod (weightAt J.s.codes (others J.s R) k✝ x✝))
  --> ok : (decode t).Ok;  k : legs (decode t).s = k✝;  e : (decode t).supp (pt (v.get 0)) = X
  --> n : nrmAt t = nrm (decode t).s
  --> ⊢ … ≤ ∑ x ∈ range (∏ i ∈ range k✝, kappa k✝ (rel (v.get 0) (v.get i))), cells J.b (factor k✝ * R.cells c) fun r => Job.first again J R ((J.view R).tried x✝ c (t, (∏ i ∈ range k✝, kappa k✝ (rel (v.get 0) (v.get i))) * (factor k✝ * R.cells c) / nrmAt t, (factor k✝ * R.cells c * x + r) / nrmAt t))
  have l := nrm_le ok (k ▸ val) (x ▸ h.central) (by rw [e, k, hX])
  --> l : nrm (decode t).s ≤ factor (legs (decode t).s) * ∏ i ∈ range (legs (decode t).s), kappa (legs (decode t).s) (rel (v.get 0) (v.get i))
  rw [k] at l; rw [x] at e
  --> e : (decode t).supp (pt x✝) = X
  --> l : nrm (decode t).s ≤ factor k✝ * ∏ i ∈ range k✝, kappa k✝ (rel (v.get 0) (v.get i))
  simp only [cells, View.tried, first_ite, n]
  --> ⊢ … ≤ ∑ x ∈ …, ∑ x_1 ∈ range (factor k✝ * R.cells c), if (factor k✝ * R.cells c * x + x_1) / nrm (decode t).s < … / nrm (decode t).s then paid J.b (Job.first again J R ((J.view R).cluster x✝ c t ((∏ i ∈ range k✝, kappa k✝ (rel (v.get 0) (v.get i))) * (factor k✝ * R.cells c) / nrm (decode t).s) ((factor k✝ * R.cells c * x + x_1) / nrm (decode t).s))) else 0
  rw [sum_regroup (nrm_pos _) _ _ fun r => paid _ (J.first _ _ (View.cluster _ _ _ _ _ r)), ← e]
  --> ⊢ (due (2048 * J.w)) (share ψ D (J.kind % 4) c ((decode t).supp (pt x✝))) ≤ nrm (decode t).s • ∑ r ∈ range …, paid J.b (Job.first again J R ((J.view R).cluster x✝ c t ((∏ i ∈ range k✝, kappa k✝ (rel (v.get 0) (v.get i))) * (factor k✝ * R.cells c) / nrm (decode t).s) r))
  refine h.cluster am hc (by omega) ((am.single hc (.inr lt)).mono le_rfl ?_) rfl ok (k.trans sz.symm) (Nat.zero_le _)
  --> ⊢ R.cells c ≤ (∏ i ∈ range k✝, kappa k✝ (rel (v.get 0) (v.get i))) * (factor k✝ * R.cells c) / nrm (decode t).s
  grw [← mul_assoc, mul_comm _ (factor _), ← l, Nat.mul_div_cancel_left _ (nrm_pos _)]

theorem sought {k} (hc : c < 9) (lt : 5 ≤ c) (sz : size c = k) (n : Looks J.s.nk) :
    due (2048 * J.w) (∑ X with pt x ∈ X ∧ #X = k, share ψ D (J.kind % 4) c X) ≤ ∑ v ∈ range (ways (k - 1) R.others (R.sum k)), cells J.b (factor k * R.cells c)
      fun r => J.first again R ((J.view R).tried x c ((J.view R).sought x k (factor k * R.cells c) (subset J.s.codes (others J.s R) k x R.others (R.sum k) v) r)) := by
  have r := h.rooted n.2
  --> r : Rooted ψ J.s J.kind x R D
  have ⟨s, two, few⟩ : IsSize k ∧ k ≠ 2 ∧ #(bits (others J.s R)) < 16 := by have := size_spec c hc; have := r.card; have := n.1; /-> this✝¹ : IsSize (size c) ∧ (c < 5 → size c = 2 * c + 2) ∧ (¬c < 5 → size c = 2 * c - 6);  this✝ : #(bits (others J.s R)) + 1 = J.s.nk;  this : J.s.nk ≤ 16 -/ omega
  have sub := r.sub.trans (range_mono (show _ ≤ 64 by have := h.small.trans (show _ ≤ 7 by decide); /-> this : Z ≤ 7 -/ omega))
  --> sub : bits (others J.s R) ⊆ range 64
  have L := r.ket.nth sub
  --> L : Lists (sites D.ket) (pt x) (range #(bits (others J.s R))) fun x => pt (J.s.site (nth (others J.s R) x))
  have κ (i) (l : i ∈ range _) := have v := (r.mem _ (nth_mem sub (mem_range.1 l))).2
    And.intro v (show weightAt J.s.codes (others J.s R) k x i = kappa k (rel x (J.s.site _)) from
      weightOf_eq h.valid v (fun e => L.inj.2 (mem_image.2 ⟨i, l, congrArg pt e⟩)) s two)
  --> κ : ∀ i ∈ range #(bits (others J.s R)), Valid (J.s.site (nth (others J.s R) i)) ∧ weightAt J.s.codes (others J.s R) k x i = kappa k (rel x (J.s.site (nth (others J.s R) i)))
  have ⟨a, b⟩ := (h.sums n.2).sum few
  --> a : R.others = #(bits (others J.s R))
  --> b : ∀ (k : ℕ), IsSize k → k ≠ 2 → R.sum k = ∑ i ∈ bits (others J.s R), kappa k (rel x (J.s.site i))
  have e : k - 1 + 1 = k := by omega
  rw [a, b k s two, ← sum_nth sub, ← sum_congr rfl (κ · · |>.2)]
  --> ⊢ … ≤ ∑ v ∈ range (ways (k - 1) (#(bits (others J.s R))) ((range #(bits (others J.s R))).sum (weightAt J.s.codes (others J.s R) k x))), cells J.b (factor k * R.cells c) fun r => Job.first again J R ((J.view R).tried x c ((J.view R).sought x k (factor k * R.cells c) (subset J.s.codes (others J.s R) k x (#(bits (others J.s R))) ((range #(bits (others J.s R))).sum (weightAt J.s.codes (others J.s R) k x)) v) r))
  simp only [subset_eq few]
  --> ⊢ … ≤ ∑ x_1 ∈ …, cells J.b (factor k * R.cells c) fun r => Job.first again J R ((J.view R).tried x c ((J.view R).sought x k (factor k * R.cells c) (Choice.down … (#(bits (others J.s R))) { r := k - 1, S := (range #(bits (others J.s R))).sum (weightAt J.s.codes (others J.s R) k x), Q := 1, u := x_1, J := 0 }) r))
  rw [sum_down (fun i l => (κ i (mem_range.2 l)).2 ▸ kappa_mem ..) 0 (fun e => cells J.b _ fun r => J.first again R (View.tried _ x c (View.sought _ x k _ e r)))
    (by simp [cells, View.sought, View.tried, low]) (by omega) few (one_mul _).le]
  --> ⊢ … ≤ ∑ B ∈ powersetCard (k - 1) (range #(bits (others J.s R))), ∑ v ∈ range (1 * B.prod …), cells J.b (factor k * R.cells c) fun r => Job.first again J R ((J.view R).tried x c ((J.view R).sought x k (factor k * R.cells c) (2 ^ 16 * v + (0 + mask B)) r))
  conv_lhs => rw [← e, L.sum (share ψ D _ c) fun X n => if_neg fun t => n (t.2 lt).1, map_sum]
  --> ⊢ ∑ x_1 ∈ …, (due (2048 * J.w)) (share ψ D (J.kind % 4) c (insert (pt x) (image (fun x => pt (J.s.site (nth (others J.s R) x))) x_1))) ≤ ∑ B ∈ powersetCard (k - 1) (range #(bits (others J.s R))), …
  refine sum_le_sum fun A m => ?_
  --> A : Finset ℕ;  m : A ∈ powersetCard (k - 1) (range #(bits (others J.s R)))
  --> ⊢ (due (2048 * J.w)) (share ψ D (J.kind % 4) c (insert (pt x) (image … A))) ≤ ∑ v ∈ range (1 * A.prod …), cells J.b (factor k * R.cells c) fun r => Job.first again J R ((J.view R).tried x c ((J.view R).sought x k (factor k * R.cells c) (2 ^ 16 * v + (0 + mask A)) r))
  rw [mem_powersetCard] at m
  --> m : A ⊆ range #(bits (others J.s R)) ∧ #A = k - 1
  simp only [one_mul, zero_add]
  --> ⊢ … ≤ ∑ x_1 ∈ range (A.prod …), cells J.b (factor k * R.cells c) fun r => Job.first again J R ((J.view R).tried x c ((J.view R).sought x k (factor k * R.cells c) (2 ^ 16 * x_1 + mask A) r))
  exact h.found am hc lt sz (m.1.trans (range_mono few.le)) (m.2 ▸ e) (fun i l => κ i (m.1 l)) rfl ((L.card m.1).trans (m.2 ▸ e))

theorem event (hc : c < 9) : due (2048 * J.w) (∑ X with pt x ∈ X ∧ #X = size c, share ψ D (J.kind % 4) c X) ≤
    cells J.b (R.info c * R.tickets c * R.cells c) fun u => J.first again R ((J.view R).event x c u) := by
  simp only [View.event, View.blindly, View.bySet, view_eq, R.info_eq c, if_pos hc, massOf, h.row]
  have one (l : c < 5) : R.tickets c = 1 := if_neg (by omega)
  by_cases a : Hops J.s.nk c
  --> a : Hops J.s.nk c  ⊢ (long)
  · have f := am.single hc (.inl (h.row.2.1 ▸ a))
    --> f : J.Covers (worst R.row c 0) (R.cells c)  ⊢ (long)
    simp only [worst, h.row, if_pos a, one (by omega), mul_one] at f ⊢
    --> f : J.Covers (omUp (J.s.nk - 1) (J.s.nb + 1)) (R.cells c)
    --> ⊢ … ≤ cells J.b (hops.mass * R.cells c) fun u => Job.first again J R ((J.view R).hopTo x (plus x (hopAt (u / R.cells c))) (R.cells c) (u % R.cells c))
    obtain ⟨rfl, a⟩ := a
    --> a : J.s.nk ≠ 0;  hc : 0 < 9;  one : 0 < 5 → R.tickets 0 = 1
    --> f : J.Covers (omUp (J.s.nk - 1) (J.s.nb + 1)) (R.cells 0)
    --> ⊢ (due (2048 * J.w)) (∑ X with pt x ∈ X ∧ #X = size 0, share ψ D (J.kind % 4) 0 X) ≤ cells J.b (hops.mass * R.cells 0) fun u => Job.first again J R ((J.view R).hopTo x (plus x (hopAt (u / R.cells 0))) (R.cells 0) (u % R.cells 0))
    let F (o r) := paid J.b (J.first again R ((J.view R).hopTo x (plus x o) (R.cells 0) r))
    rw [cells, sum_digits _ _ fun v => F (hopAt v), show size 0 = 2 from rfl, sum_pairs _ _ share_eq_zero, map_sum]
    --> ⊢ ∑ x_1 ∈ range 441, (due (2048 * J.w)) (share ψ D (J.kind % 4) 0 {pt x, pt x + wrap (offset (hop x_1))}) ≤ ∑ v ∈ range hops.mass, ∑ r ∈ range (R.cells 0), F (hopAt v) r
    exact (sum_le_sum fun j l => h.hopTo a f (short_hop l)).trans_eq
      ((sum_urn hops fun j => ∑ r ∈ _, F (hop j) r).symm.trans (sum_congr rfl fun u l => by rw [hopAt_eq l]))
  --> a : ¬Hops J.s.nk c  ⊢ (long)
  by_cases l : c < 5 <;> simp only [if_neg a, l, one, mul_one, ↓reduceIte]
  --> l : c < 5
  --> ⊢ … ≤ cells J.b (massPer (size c) * quotas R.row c * R.cells c) fun u => Job.first again J R ((J.view R).tried x c ((J.view R).drawn c (R.cells c) (u / R.cells c) (u % R.cells c)))
  · exact (h.drawn am l a).trans (sum_digits ..).ge
  --> l : ¬c < 5  ⊢ (long)
  split_ifs with n
  rotate_right; /-> n : ¬Looks J.s.nk  ⊢ … ≤ cells J.b (0 * R.tickets c * R.cells c) fun u => Job.first again J R ((J.view R).tried x c ((J.view R).sought x (2 * c - 6) (factor (2 * c - 6) * R.cells c) (subset J.s.codes (others J.s R) (2 * c - 6) x R.others (R.sum (2 * c - 6)) (u / (factor (2 * c - 6) * R.cells c))) (u % (factor (2 * c - 6) * R.cells c)))) -/ simp [share, Takes, not_lt.1 l, ← h.nk, n, show c ≠ 0 by omega, cells]
  --> n : Looks J.s.nk;  h✝ : c < 7
  --> ⊢ … ≤ cells J.b (factor (size c) * 1 * R.tickets c * R.cells c) fun u => Job.first again J R ((J.view R).tried x c ((J.view R).sought x (2 * c - 6) (factor (2 * c - 6) * R.cells c) (subset J.s.codes (others J.s R) (2 * c - 6) x R.others (R.sum (2 * c - 6)) (u / (factor (2 * c - 6) * R.cells c))) (u % (factor (2 * c - 6) * R.cells c))))
  all_goals
    have sz := (size_spec c hc).2.2 l
    rw [sz]
    refine ((h.sought am hc (not_lt.1 l) sz n).trans (sum_digits ..).ge).trans_eq (sum_congr (congrArg range ?_) fun _ _ => rfl)
  --> sz : size c = 2 * c - 6
  --> ⊢ ways (2 * c - 6 - 1) R.others (R.sum (2 * c - 6)) * (factor (2 * c - 6) * R.cells c) = factor (2 * c - 6) * 1 * R.tickets c * R.cells c
  · rw [Rates.tickets, if_pos (by omega), Nat.sub_sub]; /-> ⊢ ways (2 * c - (6 + 1)) R.others (R.sum (2 * c - 6)) * (factor (2 * c - 6) * R.cells c) = factor (2 * c - 6) * 1 * ways (2 * c - 7) R.others (R.sum (2 * c - 6)) * R.cells c -/ ring
  --> h✝ : ¬c < 7;  sz : size c = 2 * c - 6
  --> ⊢ ways (2 * c - 6 - 1) R.others (R.sum (2 * c - 6)) * (factor (2 * c - 6) * R.cells c) = factor (2 * c - 6) * waysTab (8192 * (2 * c - 6 - 1) + 513 * (J.s.nk - 1)) * R.tickets c * R.cells c
  · have : R.others = J.s.nk - 1 := by have := h.row.1; cases n; rw [Rates.a] at this; rw [Rates.others]; /-> this : R.plan / 2 ^ 36 % 64 = J.s.nk;  left✝ : J.s.nk ≤ 16;  right✝ : J.s.nk ≠ 0  ⊢ (R.plan / 2 ^ 36 + 15) % 16 = J.s.nk - 1 -/ omega
    rw [Rates.tickets, Rates.sum, if_neg (by omega), if_neg (by omega), if_neg (by omega), ways, peek_eq 5 rfl (by cases n; omega), this, add_assoc, ← Nat.succ_mul]
    --> ⊢ waysTab (8192 * (2 * c - 6 - 1) + Nat.succ 512 * (J.s.nk - 1)) * (factor (2 * c - 6) * R.cells c) = … * 1 * R.cells c
    ring

theorem first (f : R.Fits N) : due (2048 * J.w) (rest ψ D (J.kind % 4) (pt x)) ≤ cells J.b (2 ^ 51) fun u => J.first again R (J.draw R N u) := by
  have l : 2 ^ 43 * N ≤ 2 ^ 51 := by grw [f.2]; /-> ⊢ 2 ^ 43 * 256 ≤ 2 ^ 51 -/ rfl
  simp only [cells, Job.draw, first_ite, Nat.div_lt_iff_lt_mul (Nat.two_pow_pos 43), mul_comm N, sum_cut l]
  --> ⊢ … ≤ ∑ u ∈ range (2 ^ 43 * N), paid J.b (Job.first again J R ((J.view R).draw u))
  simp +contextual only [View.draw, checked_eq, view_eq, h.x_eq, fun u m => Nat.mod_eq_of_lt (a := u) ((mem_range.1 m).trans_le l)]
  --> ⊢ … ≤ ∑ x_1 ∈ range (2 ^ 43 * N), paid J.b (Job.first again J R (if R.locate x_1 % 64 < 9 then (J.view R).event x (R.locate x_1 % 64) (R.locate x_1 / 64) else 0))
  rw [sum_found (t := R.locate) (by decide) (search_eq (by decide) _) f.1 (fun c u => paid J.b (J.first again R (if c < 9 then (J.view R).event x c u else 0)))
    (by simp), rest_eq, map_sum]
  --> ⊢ ∑ x_1 ∈ range 9, (due (2048 * J.w)) (∑ X with pt x ∈ X ∧ #X = size x_1, share ψ D (J.kind % 4) x_1 X) ≤ ∑ i ∈ range 9, ∑ v ∈ range (R.info i * R.tickets i * R.cells i), paid J.b (Job.first again J R (if i < 9 then (J.view R).event x i v else 0))
  exact sum_le_sum fun c m => by simpa only [if_pos (mem_range.1 m)] using h.event am (mem_range.1 m)

end Open

theorem Means.open (h : Means ψ s kind D) (k : Calls ψ again) (f : s.Fits) (e) (p : PlanAt s.codes s.ket (s.nk + 64 * s.nb + 4096 * e) i x R.plan)
    (r : if kind = 0 then i ∈ bits s.ket ∧ s.site i = x else kind / 4 = x ∧ s.index x = i) (l : e < 2 := by decide) :
    Open ψ again s kind x R D ∧ (if e = 0 then s else s.flip).face R.plan = s := by
  have H := h.holds f
  --> H : s.Holds D.ket D.bra D.holes
  have ⟨⟨_, c⟩, _, a⟩ := ket_spec h.1 f
  --> left✝¹ : bits s.ket ⊆ range s.n;  c : #(bits s.ket) = s.nk;  left✝ : bits s.ket ⊆ range (4 * (2 * Z))
  --> a : s.nk < 64
  obtain ⟨v, le, w, r⟩ : Valid x ∧ i ≤ s.n ∧ (if kind = 0 then s.nk ≠ 0 else kind / 4 = x) ∧ (s.nk ≠ 0 → i ∈ bits s.ket ∧ s.site i = x) := by
    split_ifs at r ⊢ with z
    --> z : kind = 0;  r : i ∈ bits s.ket ∧ s.site i = x
    --> ⊢ Valid x ∧ i ≤ s.n ∧ s.nk ≠ 0 ∧ (s.nk ≠ 0 → i ∈ bits s.ket ∧ s.site i = x)
    · exact ⟨r.2 ▸ H.valid i (H.mem r.1).1, (H.mem r.1).1.le, c ▸ card_ne_zero_of_mem r.1, fun _ => r⟩
    --> z : ¬kind = 0;  r : kind / 4 = x ∧ s.index x = i
    --> ⊢ Valid x ∧ i ≤ s.n ∧ kind / 4 = x ∧ (s.nk ≠ 0 → i ∈ bits s.ket ∧ s.site i = x)
    obtain ⟨⟨rfl, rfl⟩, v, m⟩ := r, h.site z
    --> p : PlanAt s.codes s.ket (s.nk + 64 * s.nb + 4096 * e) (s.index (kind / 4)) (kind / 4) R.plan
    --> v : Valid (kind / 4);  m : s.nk ≠ 0 → pt (kind / 4) ∈ sites D.ket
    --> ⊢ Valid (kind / 4) ∧ s.index (kind / 4) ≤ s.n ∧ kind / 4 = kind / 4 ∧ (s.nk ≠ 0 → s.index (kind / 4) ∈ bits s.ket ∧ s.site (s.index (kind / 4)) = kind / 4)
    exact ⟨v, (s.index_spec (f.1.trans (by omega)) _).1, rfl, fun a => have m := (H.index v).1.2 (m a); ⟨m, H.site_index (H.mem m).1⟩⟩
  obtain ⟨cx, _, p⟩ := p
  --> cx : Central x
  --> p : planFor (∑ j ∈ bits s.ket, between 1 x (s.codes.get j)) (s.nk + 64 * s.nb + 4096 * e) i w✝ = R.plan
  have lt : s.nk < 64 ∧ s.nb < 64 ∧ e < 2 ∧ i < 64 := ⟨a, (ket_spec h.flip f).2.2, l, (le.trans f.1).trans_lt (by clear * -; /-> ⊢ 8 * min Z 7 < 64 -/ omega)⟩
  obtain ⟨a, b, d, rfl⟩ := (planFor_spec p lt).1
  --> a : R.a = s.nk;  b : R.plan / 2 ^ 42 % 64 = s.nb;  d : R.plan / 2 ^ 48 % 2 = e
  --> r✝ : if kind = 0 then R.root ∈ bits s.ket ∧ s.site R.root = x else kind / 4 = x ∧ s.index x = R.root
  --> le : R.root ≤ s.n;  r : s.nk ≠ 0 → R.root ∈ bits s.ket ∧ s.site R.root = x
  --> p : planFor (∑ j ∈ bits s.ket, between 1 x (s.codes.get j)) (s.nk + 64 * s.nb + 4096 * e) R.root w✝ = R.plan
  --> lt : s.nk < 64 ∧ s.nb < 64 ∧ e < 2 ∧ R.root < 64
  refine ⟨⟨k, h, f, ⟨a, by rw [Rates.a] at a; rw [Rates.row]; clear * - a b; omega⟩, v, cx, w, r, fun n => ?_⟩, ?_⟩
  swap; rw [St.face, b, d, ← Rates.a, a]; /-> ⊢ { codes := (if e = 0 then s else s.flip).codes, wires := (if e = 0 then s else s.flip).wires, ket := ifEq e 0 (if e = 0 then s else s.flip).ket (if e = 0 then s else s.flip).bra, bra := ifEq e 0 (if e = 0 then s else s.flip).bra (if e = 0 then s else s.flip).ket, net := (if e = 0 then s else s.flip).net, nk := s.nk, nb := s.nb, nu := (if e = 0 then s else s.flip).nu } = s -/ interval_cases e <;> rfl
  --> n : s.nk ≠ 0  ⊢ R.Sums (bits (others s R)) fun x_1 => rel x (s.site x_1)
  obtain ⟨m, x⟩ := r n
  --> v : Valid x✝;  w : if kind = 0 then s.nk ≠ 0 else kind / 4 = x✝;  cx : Central x✝
  --> r✝ : if kind = 0 then R.root ∈ bits s.ket ∧ s.site R.root = x✝ else kind / 4 = x✝ ∧ s.index x✝ = R.root
  --> r : s.nk ≠ 0 → R.root ∈ bits s.ket ∧ s.site R.root = x✝
  --> p : planFor (∑ j ∈ bits s.ket, between 1 x✝ (s.codes.get j)) (s.nk + 64 * s.nb + 4096 * e) R.root w✝ = R.plan
  --> m : R.root ∈ bits s.ket;  x : s.site R.root = x✝
  --> ⊢ R.Sums (bits (others s R)) fun x => rel x✝ (s.site x)
  obtain ⟨n, o⟩ := bits_others m
  --> n : R.root ∉ bits (others s R);  o : bits s.ket = insert R.root (bits (others s R))
  rw [← c, o, card_insert_of_notMem n] at p lt
  --> p : planFor (∑ j ∈ insert R.root (bits (others s R)), between 1 x✝ (s.codes.get j)) (#(bits (others s R)) + 1 + 64 * s.nb + 4096 * e) R.root w✝ = R.plan
  --> lt : #(bits (others s R)) + 1 < 64 ∧ s.nb < 64 ∧ e < 2 ∧ R.root < 64
  rw [sum_insert n, ← Slots.site, x, between_profile v v, if_neg (· rfl), zero_add, sum_congr rfl fun i l => ?_] at p
  --> p✝ : planFor (∑ x ∈ bits (others s R), between 1 x✝ (s.codes.get x)) (#(bits (others s R)) + 1 + 64 * s.nb + 4096 * e) R.root w✝ = R.plan
  --> p : planFor ((bits (others s R)).sum ?m.724) (#(bits (others s R)) + 1 + 64 * s.nb + 4096 * e) R.root w✝ = R.plan
  · exact sums_planFor p lt fun _ => valid_rel ..
  --> p : planFor (∑ x ∈ bits (others s R), between 1 x✝ (s.codes.get x)) … R.root w✝ = R.plan
  --> l : i ∈ bits (others s R)  ⊢ between 1 x✝ (s.codes.get i) = profileOf (rel x✝ (s.site i))
  have r := (H.mem (o ▸ mem_insert_of_mem l)).1
  --> r : i < s.n
  exact (between_profile v (H.valid i r)).trans (if_pos fun (e : s.site i = _) => n (H.inj i r _ (H.mem m).1 (congrArg pt (e.trans x.symm)) ▸ l))

theorem Worth.open (w : Worth ψ s kind y) (k : Calls ψ again) (f : s.Fits) (p : Planned s kind R.plan) :
    ∃ x D, Open ψ again (s.face R.plan) kind x R D ∧ worth ψ kind D = y := by
  obtain ⟨D, h, rfl⟩ := w f
  --> D : Dia Pt;  h : Means ψ s.flip kind D;  w : Worth ψ s kind (worth ψ kind D)
  --> ⊢ ∃ x D_1, Open ψ again (s.face R.plan) kind x R D_1 ∧ worth ψ kind D_1 = worth ψ kind D
  have o {t x D} (h : Open ψ again t kind x R D ∧ s.face R.plan = t) : Open ψ again (s.face R.plan) kind x R D := h.2 ▸ h.1
  rw [Planned] at p; split at p
  swap; /-> h✝ : ¬kind = 0;  p : PlanAt s.codes s.bra (s.nb + 64 * s.nk + 4096) (s.index (kind / 4)) (kind / 4) R.plan -/ exact ⟨_, D, o (h.open k f 1 p ((if_neg ‹_›).mpr ⟨rfl, rfl⟩)), rfl⟩
  --> h✝ : kind = 0
  --> p : (∃ i ∈ bits s.ket, PlanAt s.codes s.ket (s.nk + 64 * s.nb) i (s.site i) R.plan) ∨ ∃ i ∈ bits s.bra, PlanAt s.codes s.bra (s.nb + 64 * s.nk + 4096) i (s.site i) R.plan
  subst kind
  --> h : Means ψ s.flip 0 D;  w : Worth ψ s 0 (worth ψ 0 D)
  --> o : ∀ {t : St Z} {x : ℕ} {D : Dia Pt}, Open ψ again t 0 x R D ∧ s.face R.plan = t → Open ψ again (s.face R.plan) 0 x R D
  --> ⊢ ∃ x D_1, Open ψ again (s.face R.plan) 0 x R D_1 ∧ worth ψ 0 D_1 = worth ψ 0 D
  obtain ⟨i, m, p⟩ | ⟨i, m, p⟩ := p
  --> i : ℕ;  m : i ∈ bits s.ket;  p : PlanAt s.codes s.ket (s.nk + 64 * s.nb) i (s.site i) R.plan
  exacts [⟨_, _, o ((Trial.means k.1 h.flip).open k f 0 p ⟨m, rfl⟩), D.val_flip⟩, ⟨_, D, o (h.open k f 1 p ⟨m, rfl⟩), rfl⟩]

theorem Calls.node (k : Calls ψ again) (k' : Resumes later ψ) (C : Claim J c m y z ψ) (n₁ : J.plan ≠ 0) (n₂ : J.s.nk + J.s.nb + J.kind ≠ 0) :
    Mean (int (2 ^ 51 * 4096) >>= (J.node again later c m n ·)) (J.b - (J.w * (2 ^ 24 * y) + z)) := by
  obtain ⟨_, x, D, h₀, rfl, sub, ez⟩ : Owes J c m y z ψ := C.owes.elim (fun e => by
    --> e : c = 0 ∧ m = 0 ∧ z = 0  ⊢ Owes J c m y z ψ
    obtain ⟨x, D, h, y⟩ := C.1.open (R := ⟨J.plan, 0, 0⟩) k (C.2 n₁).1 ((if_neg n₂).mp (C.2 n₁).2)
    --> C : Claim J c m y✝ z ψ;  x : ℕ;  D : Dia Pt
    --> h : Open ψ again (J.s.face { plan := J.plan, level := 0, t := 0 }.plan) J.kind x { plan := J.plan, level := 0, t := 0 } D
    --> y : worth ψ J.kind D = y✝  ⊢ Owes J c m y✝ z ψ
    exact ⟨_, x, D, h, y, by split <;> simp [e], by simp [e]⟩) (·.2.2)
  --> ⊢ Mean … (↑J.b - (↑J.w * (2 ^ 24 * worth ψ J.kind D) + z))
  unfold Job.node; extract_lets P s M A all S R w
  --> P : Rates;  s : St Z;  M A all S : ℕ;  R : Rates;  w : ℕ
  --> ⊢ Mean (do let x ← int (2 ^ 51 * 4096) Job.play again J R later P s c M A all w (S % 512) x) …
  have fit : 0 < R.t → R.Fits _ := scale_spec (Eq.refl S)
  --> fit : 0 < R.t → R.Fits (S % 512)
  have le : w ≤ J.w := (ite_le_sup ..).trans (sup_le (min_le_left ..) le_rfl)
  clear_value w S
  unfold Job.play; extract_lets v v' K wait B q p now kept
  --> v v' : ℕ;  K : Job Z;  wait : Bool;  B q p now kept : ℕ  ⊢ (long)
  have h : Open ψ again K.s K.kind x R D := h₀.redo k rfl
  change c * closeSum ψ D s x M _ / _ = z at ez
  --> ez : ↑c * closeSum ψ D s x M Nat.cast / 65536 = z  ⊢ (long)
  have hA : tieSum s x M ≤ A := have e := Open.tied (J := { J with s }) h₀ sub
    (le_inf ((checked_eq ..).trans e.1).ge e.2).trans (inf_le_ite ..)
  by_cases am : J.w = 0 ∧ all ≤ J.b ∨ K.Ample R
  swap; simp -zeta only [if_neg am]; /-> am : ¬(J.w = 0 ∧ all ≤ J.b ∨ K.Ample R)  ⊢ Mean (do let _ ← int (2 ^ 51 * 4096) lost J) (↑J.b - (↑J.w * (2 ^ 24 * worth ψ J.kind D) + z)) -/ exact .const (.zero C.le)
  --> am : J.w = 0 ∧ all ≤ J.b ∨ K.Ample R  ⊢ (long)
  simp only [if_pos am]
  let res m := R.reserve 1 s.nu (c + w) (tieSum s x m)
  obtain ⟨eb, hv, F⟩ : K.b + v + v' = J.b ∧ res M ≤ v ∧ due (2048 * w) (Walk.rest ψ D (J.kind % 4) (pt x)) ≤
      cells K.b (2 ^ 51) fun u => K.first again R (if J.w = 0 then 0 else K.draw R (S % 512) u) := by
    have pos (am : K.Ample R) : 0 < J.b - (v + v') := (am.covers (le_refl 0)).pos.2.pos
    by_cases e : J.w = 0
    --> e : J.w = 0
    · have a : v = J.b ∧ v' = 0 ∧ w = 0 := ⟨if_pos e, if_neg (by simp [e]), Nat.le_zero.1 (le.trans_eq e)⟩
      have := (am.resolve_right fun l => by simpa [a] using pos l).2
      --> this : all ≤ J.b
      simp only [all, e, if_true, show P.reserve = _ from R.reserve_mk] at this
      --> this : R.reserve 1 s.nu (c + 0) A ≤ J.b
      exact ⟨by simp [K, a], by simpa only [res, a] using (R.reserve_le hA le_rfl).trans this, by simp [e, a, due_eq, cells, Job.first, shareOf, high]⟩
    --> e : ¬J.w = 0
    replace am := am.resolve_left (e ·.1)
    --> am : K.Ample R
    simp only [if_neg e]
    --> ⊢ K.b + v + v' = J.b ∧ res M ≤ v ∧ … ≤ cells K.b (2 ^ 51) fun u => Job.first again K R (K.draw R (S % 512) u)
    exact ⟨(add_assoc ..).trans (Nat.sub_add_cancel (Nat.lt_of_sub_pos (pos am)).le), (R.reserve_le hA one_le_two).trans_eq (R.reserve_mk ▸ (if_neg e).symm),
      h.first am (fit (Nat.pos_of_mul_pos_right (Nat.zero_lt_of_lt am)))⟩
  have hp (z : p ≠ 0) : ¬wait ∧ w = J.w ∧ _ := have l := (ite_ne_right_iff.1 z).1
    ⟨fun e => by simpa [show q = 0 from if_pos e] using l.2.1, l.2.2.1, Open.peel (J := { K with w := c + w }) h sub (if_pos l).symm z⟩
  obtain ⟨s₁, s₂, s₃, s₄⟩ : bits now ⊆ bits M ∧ kept ≤ v ∧ (now ≠ 0 → ¬wait ∧ res now + kept ≤ v) ∧ (M ≠ now → res (M - now) ≤ kept ∧ (w = J.w ∨ now = 0)) := by
    unfold now kept; by_cases e : wait; /-> e : wait = true  ⊢ (long) -/ simp [e, hv]
    --> e : ¬wait = true  ⊢ (long)
    by_cases z : p = 0; /-> C : Claim J c m (worth ψ J.kind D) z✝ ψ;  ez : ↑c * closeSum ψ D s x M Nat.cast / 65536 = z✝;  z : p = 0  ⊢ (long) -/ simp [e, z, hv]
    --> C : Claim J c m (worth ψ J.kind D) z✝ ψ;  ez : ↑c * closeSum ψ D s x M Nat.cast / 65536 = z✝
    --> z : ¬p = 0  ⊢ (long)
    obtain ⟨-, a, b, c, d⟩ := hp z
    --> C : Claim J c✝ m (worth ψ J.kind D) z✝ ψ;  ez : ↑c✝ * closeSum ψ D s x M Nat.cast / 65536 = z✝
    --> a : w = J.w
    --> b : bits (pow2 ((if Z ≠ CAP ∧ par 23 < A * q ∧ w = J.w ∧ 2 < R.a then ({ kind := K.kind, plan := K.plan, imp := K.imp, w := c✝ + w, b := K.b, s := K.s }.view R).peel (if J.w = 0 then m else mates (J.s.face J.plan) J.kind J.plan) { kind := K.kind, plan := K.plan, imp := K.imp, w := c✝ + w, b := K.b, s := K.s }.s.nu v else 0) % 64)) ⊆ bits (if J.w = 0 then m else mates (J.s.face J.plan) J.kind J.plan)
    --> ⊢ (long)
    simp only [if_neg e, if_neg z]
    --> ⊢ bits (pow2 (p % 64)) ⊆ bits M ∧ p / 64 ≤ v ∧ (pow2 (p % 64) ≠ 0 → ¬wait = true ∧ res (pow2 (p % 64)) + p / 64 ≤ v) ∧ (M ≠ pow2 (p % 64) → res (M - pow2 (p % 64)) ≤ p / 64 ∧ (w = J.w ∨ pow2 (p % 64) = 0))
    exact ⟨b, le_add_self.trans c, fun _ => ⟨e, c⟩, fun _ => ⟨d.le, .inl a⟩⟩
  have G (r u) := Open.pair (J := { K with w := c + w, b := r + (v - kept) }) (u := u) (q := if p = 0 ∧ B - B / 256 ≤ r + (v - kept) then q else 2 ^ 33)
    h (s₁.trans sub) ((sum_le_sum_of_subset s₁).trans hA) fun z => ⟨le_add_left (Nat.le_sub_of_add_le (s₃ z).2), by
      --> C : Claim J c m (worth ψ J.kind D) z✝ ψ;  ez : ↑c * closeSum ψ D s x M Nat.cast / 65536 = z✝;  r u : ℕ
      --> z : now ≠ 0
      --> ⊢ { kind := K.kind, plan := K.plan, imp := K.imp, w := c + w, b := r + (v - kept), s := K.s }.Rate R (if p = 0 ∧ B - B / 256 ≤ r + (v - kept) then q else 2 ^ 33)
      split; /-> h✝ : p = 0 ∧ B - B / 256 ≤ r + (v - kept)  ⊢ { kind := K.kind, plan := K.plan, imp := K.imp, w := c + w, b := r + (v - kept), s := K.s }.Rate R q -/ exacts [by rw [show q = _ from if_neg (s₃ z).1]; exact Job.rate_close (J := { K with w := c + w, b := r + (v - kept) }) ‹_ ∧ _›.2, .inr rfl]⟩
  have hv' : (J.w - w : ℕ) * (2 ^ 24 * worth ψ J.kind D) ≤ v' := by
    by_cases l : w < J.w; swap; /-> l : ¬w < J.w -/ simp [not_lt.1 l]
    --> l : w < J.w
    have := ω_pos s.nk s.nb
    --> this : 0 < ω s.nk s.nb
    have h : Open ψ again s J.kind x R D := h
    grw [show v' = _ from if_pos l, R.info_eq 10, if_neg (by decide), if_pos (by decide), least, if_neg (by decide), if_neg (by decide), if_pos rfl,
      h.row.2.1, h.row.2.2, Nat.cast_mul, ← le_mulUp, ← le_omUp, h.le, St.ν]
    --> ⊢ ↑(J.w - w) * (2 ^ 24 * (↑s.nu / 65536 * ω s.nk s.nb)) ≤ ↑s.nu / 65536 * ↑(J.w - w) * (2 ^ 24 * ω s.nk s.nb)
    linarith only
  have sub' := (bits_diff s₁).subset.trans (sdiff_subset.trans sub)
  --> sub' : bits (M - now) ⊆ bits (mates (J.s.face J.plan) J.kind J.plan)  ⊢ (long)
  set t := (c + w : ℕ) * closeSum ψ D s x (M - now) (↑) / 65536 with et
  have t₀ (e : M = now) : t = 0 := by simp [et, e, closeSum]
  have ht : t ≤ kept := by by_cases e : M = now; /-> e : M = now -/ exacts [by simp [t₀ e], h.closeSum_le sub' (s₄ e).1]
  have ec : (if M = now then 0 else c + w : ℕ) * closeSum ψ D s x (if J.w - w = 0 then M - now else mates s J.kind J.plan) (↑) / 65536 = t := by
    by_cases e : M = now; simp [e, t₀]
    --> e : ¬M = now
    rw [if_neg e, ite_eq_left_iff.2 fun z => ?_]
    --> C : Claim J c m (worth ψ J.kind D) z✝ ψ;  ez : ↑c * closeSum ψ D s x M Nat.cast / 65536 = z✝
    --> z : ¬J.w - w = 0  ⊢ mates s J.kind J.plan = M - now
    rw [(s₄ e).2.resolve_left fun e => z (by simp [e])]; /-> ⊢ mates s J.kind J.plan = M - 0 -/ exact (if_neg fun e => z (by simp [e])).symm
  have rest (r : ℕ) : Mean (Job.resume { J with w := J.w - w, b := r + (v' + kept) } later (if M = now then 0 else c + w) (M - now))
      (r + (v' + kept - ((J.w - w : ℕ) * (2 ^ 24 * worth ψ J.kind D) + t))) := by
    rw [add_sub, ← Nat.cast_add, ← Nat.cast_add]
    --> ⊢ Mean … (↑(r + (v' + kept)) - …)
    refine .ite (fun (e : J.w - w = 0 ∧ _) => .pure (by rw [← ec, e.2, e.1]; simp)) fun _ =>
      k' { J with w := J.w - w, b := r + (v' + kept) } _ _ _ _ ⟨C.1, C.2, .inr ⟨n₁, n₂, _, x, D, h₀, rfl, by split; exacts [sub', subset_rfl], ec⟩, ?_⟩
    --> x✝ : ¬({ kind := J.kind, plan := J.plan, imp := J.imp, w := J.w - w, b := r + (v' + kept), s := J.s }.w = 0 ∧ (if M = now then 0 else c + w) = 0)
    --> ⊢ ↑….w * (2 ^ 24 * worth ψ J.kind D) + t ≤ ↑{ kind := J.kind, plan := J.plan, imp := J.imp, w := J.w - w, b := r + (v' + kept), s := J.s }.b
    exact (add_le_add hv' ht).trans (by simp)
  refine mean_stages (g := fun u => (v - kept : ℕ) + (v' + kept - ((J.w - w : ℕ) * (2 ^ 24 * worth ψ J.kind D) + t)) - 4096⁻¹ * closeSum ψ D s x now (2 ^ 24 * part (c + w) · u))
    (due_eq.ge.trans F) (fun u l r => ((Avg.of_cells (G r u l)).bind rest).mono (by simp only [Nat.cast_add r]; linarith only)) le_rfl |>.mono ?_
  --> ⊢ (↑K.b - 2 ^ 24 * ↑(2048 * w) * Walk.rest ψ D (J.kind % 4) (pt x) / ↑(2 ^ 51) + avg (2 ^ 51) fun u => ↑(v - kept) + (↑v' + ↑kept - (↑(J.w - w) * (2 ^ 24 * worth ψ J.kind D) + t)) - 4096⁻¹ * closeSum ψ D s x now fun x => 2 ^ 24 * ↑(part (c + w) x u)) ≤ ↑J.b - …
  have e : w * closeSum ψ D s x M (↑) = w * (2 ^ 40 * worth ψ J.kind D - Walk.rest ψ D (J.kind % 4) (pt x)) := by
    by_cases e : J.w = 0; /-> e : J.w = 0 -/ simp [Nat.le_zero.1 (le.trans_eq e)]
    --> e : ¬J.w = 0
    rw [show M = _ from if_neg e]; /-> ⊢ ↑w * closeSum ψ D s x (mates s J.kind J.plan) Nat.cast = … -/ exact congrArg _ h.closeSum_eq
  rw [avg_sub, avg_const _, avg_const_mul, avg_closeSum, ← eb, ← ez, et,
    show closeSum ψ D s x (M - now) (↑) = closeSum ψ D s x M (↑) - closeSum ψ D s x now (↑) by rw [closeSum, bits_diff s₁]; /-> ⊢ ∑ i ∈ bits M \ bits now, ↑(amp (rel x (s.site i))) * ((-1) ^ ampSign (rel x (s.site i)) * (Dia.valBy ψ D) (dot (pt x) (pt (s.site i)))) = … -/ exact sum_sdiff_eq_sub s₁]
  --> ⊢ … + (↑(v - kept) + (↑v' + ↑kept - (… + ↑(c + w) * (closeSum ψ D s x M Nat.cast - closeSum ψ D s x now Nat.cast) / 65536)) - 4096⁻¹ * (↑(c + w) / 16 * closeSum ψ D s x now Nat.cast)) ≤ ↑(K.b + v + v') - (↑J.w * (2 ^ 24 * worth ψ J.kind D) + ↑c * closeSum ψ D s x M Nat.cast / 65536)
  push_cast [le, s₂] at e ⊢; /-> ⊢ ↑K.b - 2 ^ 24 * (2048 * ↑w) * Walk.rest ψ D (J.kind % 4) (pt x) / 2251799813685248 + (↑v - ↑kept + (↑v' + ↑kept - ((↑J.w - ↑w) * (2 ^ 24 * worth ψ J.kind D) + (↑c + ↑w) * … / 65536)) - 4096⁻¹ * ((↑c + ↑w) / 16 * closeSum ψ D s x now Nat.cast)) ≤ ↑K.b + ↑v + ↑v' - … -/ linarith only [e]

end
end MC.Walk
end

section -- Walk.Main
/-! Leaves, and the recursion. -/

namespace MC
open Ex Finset Rnd Prob Dimer Dimer.CC
noncomputable section

variable {Z : ℕ} [World] [Fact Tab.Checks] [Fact Walk.Checks] {ψ : Alg Pt} {D : Dia Pt} {s : St Z}

namespace Walk
variable {again : Next Z} {later : Later Z} {J : Job Z} {e i n p q x σ W : ℕ} {y : ℝ}

theorem Spread.bare (h : Spread s.codes) (l : n ≤ s.n) : (s.bare n).Rep ⟨1, 0, 0, upTo s.codes n⟩ := by
  refine ⟨(Dia.ok_one _).mono (by norm_num [St.ν, St.bare]), rfl, rfl, fun _ => Net.rep_one, fun f => ⟨f.1, fun j r => (h.valid j (r.trans_le l)).1,
    fun a r b s => h.inj a (r.trans_le l) b (s.trans_le l), ?_, ?_, ?_, ?_⟩⟩ <;> (try rw [sites_ends]) <;> simp [St.bare, Slots.ends]
  --> f : (s.bare n).Fits
  --> ⊢ upTo s.codes n = image (fun x => pt ({ codes := { len := n, words := s.codes.words }, wires := Words.ofFn Z fun x => 0, ket := 0, bra := 0 }.site x)) (range { codes := { len := n, words := s.codes.words }, wires := Words.ofFn Z fun x => 0, ket := 0, bra := 0 }.n)
  rfl

theorem Spread.le_index (h : Spread s.codes) (l : n ≤ s.n) (v : Valid x) : n ≤ s.codes.idxOf x ↔ pt x ∉ upTo s.codes n := by
  have a := s.index_spec (h.le.trans (by omega)) x; have b := h.inj; have c (i l) := pt_inj (h.valid i l).1 v
  --> a : s.index x ≤ s.n ∧ (s.index x < s.n → s.site (s.index x) = x) ∧ (s.index x < s.n ↔ ∃ i < s.n, s.site i = x)
  --> b : ∀ i < s.codes.len, ∀ j < s.codes.len, pt (s.codes.get i) = pt (s.codes.get j) → i = j
  --> c : ∀ i < s.codes.len, pt (s.codes.get i) = pt x ↔ s.codes.get i = x
  simp only [upTo, mem_image, mem_range, Slots.index, Slots.site, Slots.n] at *
  --> l : n ≤ s.codes.len
  --> a : s.codes.idxOf x ≤ s.codes.len ∧ (s.codes.idxOf x < s.codes.len → s.codes.get (s.codes.idxOf x) = x) ∧ (s.codes.idxOf x < s.codes.len ↔ ∃ i < s.codes.len, s.codes.get i = x)
  --> ⊢ n ≤ s.codes.idxOf x ↔ ¬∃ a < n, pt (s.codes.get a) = pt x
  clear h v; grind

namespace Calls
variable (k : Calls ψ again)
include k

theorem fillAt (h : Spread J.s.codes) (l : i < J.s.n) (σ e) (v : Valid x) (f : W < q * (J.b / 2 ^ 25)) (he : e < 2 := by decide) :
    due W (emptyFrom J.s.codes i / 2 ^ 31 * ((-1) ^ (σ + e) * full ψ (upTo J.s.codes (i + 1 - e)) (2 + e) (pt x))) ≤
      cells J.b q fun r => J.fill again σ W (fillAt J.s.codes W i e x q r) := by
  have li : i < 64 := (l.trans_le h.le).trans (by omega)
  replace l : i + 1 - e ≤ J.s.n := by omega
  have le (H) : (-1) ^ (σ + e) * full ψ H (2 + e) (pt x) ≤ 2 := le_of_abs_le (by simpa using abs_full_le k.norm)
  simp only [Walk.fillAt, h.le_index l v]
  --> ⊢ … ≤ cells J.b q fun r => Job.fill again J σ W (if pt x ∉ upTo J.s.codes (i + 1 - e) then outcome (64 * (2 * x + e) + i) W q r else 0)
  split_ifs with n
  --> n : pt x ∈ upTo J.s.codes (i + 1 - e)  ⊢ … ≤ cells J.b q fun r => Job.fill again J σ W 0
  · simp [full, n, cells, Job.fill, shareOf, high]
  --> n : pt x ∉ upTo J.s.codes (i + 1 - e)
  --> ⊢ … ≤ cells J.b q fun r => Job.fill again J σ W (outcome (64 * (2 * x + e) + i) W q r)
  refine (due_coin (Safe.walks (b := J.b) ⟨Nat.pos_of_mul_pos_right f.pos, _, f.le, ?_⟩ fun w b => k.walks ⟨_, 0, J.imp, w, b, .neg ..⟩ _
    (worth_rest (e := 2 + e) ((h.bare l).neg (σ + e)).flip (by omega) (by omega) v (absurd rfl)
    (fun _ => ⟨rfl, rfl, ((Dia.ok_one _).neg _).flip.mono (by norm_num [St.ν, St.bare, St.neg])⟩) ((rest_closed k.exp n).trans (by simp [Ten.total, Dia.neg]))
    ((le _).trans (by norm_num [St.ν, St.bare, St.neg, ω_small]))) (absurd rfl)) empty_le).trans_eq (sum_congr rfl fun r l => ?_)
  --> ⊢ ↑(J.b / 2 ^ 25) * (2 ^ 24 * ((-1) ^ (σ + e) * full ψ (upTo J.s.codes (i + 1 - e)) (2 + e) (pt x))) ≤ ↑J.b
  · grw [le, Nat.cast_div_le]; push_cast; /-> ⊢ ↑J.b / 33554432 * (2 ^ 24 * 2) ≤ ↑J.b -/ linarith only
  --> r : ℕ;  l : r ∈ range q
  --> ⊢ paid J.b ((fun r => do let u ← int (2 ^ 31) if u < emptyFrom J.s.codes i then again.same { kind := 4 * x + (2 + e), plan := 0, imp := J.imp, w := (W + r) / q, b := J.b, s := (J.s.bare (i + 1 - e)).neg (σ + e) } else pure J.b) r) = paid J.b ((fun r => …) r)
  · simp only [Job.fill, outcome_spec (mem_range.1 l), Tab.div_mod li, Tab.div_mod he, if_false]

theorem holes (h : Spread J.s.codes) (l : J.s.n * holeCells p q ≤ n) (f : W < min p q * (J.b / 2 ^ 25)) (σ) :
    due W ((-1) ^ σ * 512 * ∑ i ∈ range J.s.n, emptyFrom J.s.codes i * (correction ψ (upTo J.s.codes i) (pt (J.s.site i)) / 2 ^ 40)) ≤
      cells J.b n fun u => J.fill again σ W (holeDraw J.s.codes W p q u) := by
  let φ e := paid J.b (J.fill again σ W e)
  change _ ≤ ∑ u ∈ _, φ (if u < J.s.n * _ then _ else 0)
  --> ⊢ … ≤ ∑ u ∈ range n, φ (if u < J.s.n * holeCells p q then holeAt J.s.codes W p q (u / holeCells p q) (u % holeCells p q) else 0)
  simp only [apply_ite φ, show φ 0 = 0 by simp [φ, Job.fill, shareOf, high], sum_cut l]
  --> ⊢ … ≤ ∑ u ∈ range (J.s.n * holeCells p q), φ (holeAt J.s.codes W p q (u / holeCells p q) (u % holeCells p q))
  rw [sum_digits _ _ fun i u => φ (holeAt _ W p q i u), mul_sum, map_sum]
  --> ⊢ ∑ x ∈ range J.s.n, (due W) ((-1) ^ σ * 512 * (↑(emptyFrom J.s.codes x) * (correction ψ (upTo J.s.codes x) (pt (J.s.site x)) / 2 ^ 40))) ≤ ∑ v ∈ range J.s.n, ∑ r ∈ range (holeCells p q), φ (holeAt J.s.codes W p q v r)
  refine sum_le_sum fun i l => ?_
  --> i : ℕ;  l : i ∈ range J.s.n
  --> ⊢ (due W) ((-1) ^ σ * 512 * (↑(emptyFrom J.s.codes i) * (correction ψ (upTo J.s.codes i) (pt (J.s.site i)) / 2 ^ 40))) ≤ ∑ r ∈ range (holeCells p q), φ (holeAt J.s.codes W p q i r)
  rw [mem_range] at l
  --> l : i < J.s.n
  have ⟨v, c⟩ := h.valid i l
  --> v : Valid (J.s.codes.get i);  c : Central (J.s.codes.get i)
  rw [holeCells, sum_range_add]
  --> ⊢ … ≤ ∑ x ∈ range (squares.mass * p), φ (holeAt J.s.codes W p q i x) + ∑ x ∈ range (2 ^ 40 * q), φ (holeAt J.s.codes W p q i (squares.mass * p + x))
  simp +contextual only [holeAt, fun v => (@mem_range (squares.mass * p) v).1, le_self_add.not_gt, ↓reduceIte, Nat.add_sub_cancel_left]
  --> ⊢ … ≤ ∑ x ∈ range (squares.mass * p), φ (Walk.fillAt J.s.codes W i 0 (shift (J.s.codes.get i) (hop (squares.draw (x / p)))) p (x % p)) + ∑ x ∈ range (2 ^ 40 * q), φ (Walk.fillAt J.s.codes W i 1 (J.s.codes.get i) q (x % q))
  let F (j r) := φ (Walk.fillAt J.s.codes W i 0 (shift (J.s.codes.get i) (hop j)) p r)
  rw [sum_digits _ _ fun u => F (squares.draw u), sum_urn squares fun j => ∑ r ∈ _, F j r, sum_digits _ _ fun _ r => φ (Walk.fillAt _ W i 1 _ q r), sum_const]
  --> ⊢ … ≤ ∑ j ∈ range squares.n, squares.w j • ∑ r ∈ range p, F j r + #(range (2 ^ 40)) • ∑ r ∈ range q, φ (Walk.fillAt J.s.codes W i 1 (J.s.codes.get i) q r)
  rw [min_mul, lt_min_iff] at f
  --> f : W < p * (J.b / 2 ^ 25) ∧ W < q * (J.b / 2 ^ 25)
  refine le_trans ?_ (add_le_add (sum_le_sum fun j _ => due_smul (k.fillAt h l σ 0 (valid_shift _ (hop j)) f.1) _) (due_smul (k.fillAt h l σ 1 v f.2) _))
  --> ⊢ … ≤ ∑ i_1 ∈ range squares.n, (due W) (squares.w i_1 • (↑(emptyFrom J.s.codes i) / 2 ^ 31 * ((-1) ^ (σ + 0) * full ψ (upTo J.s.codes (i + 1 - 0)) (2 + 0) (pt (shift (J.s.codes.get i) (hop i_1)))))) + (due W) (#(range (2 ^ 40)) • (↑(emptyFrom J.s.codes i) / 2 ^ 31 * ((-1) ^ (σ + 1) * full ψ (upTo J.s.codes (i + 1 - 1)) (2 + 1) (pt (J.s.codes.get i)))))
  rw [← map_sum, ← map_add]
  --> ⊢ … ≤ (due W) (∑ x ∈ range squares.n, squares.w x • (↑(emptyFrom J.s.codes i) / 2 ^ 31 * ((-1) ^ (σ + 0) * full ψ (upTo J.s.codes (i + 1 - 0)) (2 + 0) (pt (shift (J.s.codes.get i) (hop x))))) + #(range (2 ^ 40)) • …)
  refine (congrArg _ ?_).le
  --> ⊢ (-1) ^ σ * 512 * … = … + …
  simp only [correction, sub_eq_add_neg, add_div, mul_add, sum_div, mul_sum, nsmul_eq_mul, Slots.site]
  --> ⊢ ∑ i_1 ∈ range 441, (-1) ^ σ * 512 * (↑(emptyFrom J.s.codes i) * (↑(square (hop i_1)) * full ψ (insert (pt (J.s.codes.get i)) (upTo J.s.codes i)) 2 (near (pt (J.s.codes.get i)) i_1) / 2 ^ 40)) + (-1) ^ σ * 512 * (↑(emptyFrom J.s.codes i) * (-(2 ^ 40 * full ψ (upTo J.s.codes i) 3 (pt (J.s.codes.get i))) / 2 ^ 40)) = ∑ x ∈ range squares.n, ↑(squares.w x) * … + ↑(#(range (2 ^ 40))) * …
  refine congrArg₂ _ (sum_congr rfl fun j l => ?_) (by simp; /-> ⊢ … = 1099511627776 * (↑(emptyFrom J.s.codes i) / 2 ^ 31 * ((-1) ^ (σ + 1) * full ψ (upTo J.s.codes i) 3 (pt (J.s.codes.get i)))) -/ ring)
  --> j : ℕ;  l : j ∈ range squares.n
  --> ⊢ (-1) ^ σ * 512 * (↑(emptyFrom J.s.codes i) * (↑(square (hop j)) * full ψ … 2 (near (pt (J.s.codes.get i)) j) / 2 ^ 40)) = ↑(squares.w j) * (↑(emptyFrom J.s.codes i) / 2 ^ 31 * ((-1) ^ (σ + 0) * full ψ (upTo J.s.codes (i + 1 - 0)) (2 + 0) (pt (shift (J.s.codes.get i) (hop j)))))
  simp [pt_shift c (short_hop l), upTo_succ, near, squares]; /-> ⊢ (-1) ^ σ * 512 * (↑(emptyFrom J.s.codes i) * (↑(square (hop j)) * full ψ … 2 (pt (J.s.codes.get i) + wrap (offset (hop j))) / 2 ^ 40)) = ↑(square (hop j)) * (↑(emptyFrom J.s.codes i) / 2 ^ 31 * ((-1) ^ σ * full ψ (insert (pt (J.s.codes.get i)) (upTo J.s.codes i)) 2 (pt (J.s.codes.get i) + wrap (offset (hop j))))) -/ ring

theorem leaf (hw : Worth ψ J.s J.kind y) (st : Studied J.s J.kind J.plan) (h : Spread J.s.codes)
    (l : 2 ^ 27 * y ≤ (J.plan - 2 ^ 52) * vacant ψ (upTo J.s.codes J.s.n)) (hb : J.w * (2 ^ 24 * y) ≤ J.b) :
    Mean (int (2 ^ 51 * 4096) >>= (J.leaf again n ·)) (J.b - J.w * (2 ^ 24 * y)) := by
  unfold Job.leaf; extract_lets σ X imp w v W b p q
  --> σ X imp w v W b p q : ℕ
  --> ⊢ Mean (do let x ← int (2 ^ 51 * 4096) if J.s.n * holeCells p q ≤ 2 ^ 51 ∧ W < min p q * (b / 2 ^ 25) then do let r ← Job.fill again { kind := J.kind, plan := J.plan, imp := imp, w := J.w, b := b, s := J.s } σ W (holeDraw J.s.codes W p q (x / 4096)) Job.rest again J w (r + v) else lost J) (↑J.b - ↑J.w * (2 ^ 24 * y))
  have hσ : σ ≤ 1 := min_le_left ..
  have hX (Z U : ℕ) : (U - Z : ℝ) = (-1) ^ min 1 (Z - U) * (U - Z + (Z - U) : ℕ) := by
    obtain h | h := le_or_gt Z U
    --> h : Z ≤ U
    exacts [by simp [h], by simp [h.le, show 1 ≤ Z - U by omega]]
  replace hX : _ = (-1 : ℝ) ^ σ * X := hX ..
  --> hX : ↑J.plan - ↑(2 ^ 52) = (-1) ^ σ * ↑X
  rw [Nat.cast_pow, Nat.cast_two] at hX
  --> hX : ↑J.plan - 2 ^ 52 = (-1) ^ σ * ↑X
  replace l : y ≤ (-1) ^ σ * X * vacant ψ (upTo J.s.codes J.s.n) / 2 ^ 27 := by rw [← hX]; /-> ⊢ y ≤ (↑J.plan - 2 ^ 52) * vacant ψ (upTo J.s.codes J.s.n) / 2 ^ 27 -/ linarith only [l]
  have le : w ≤ J.w := min_le_left ..
  have V₀ := vacant_nonneg (ψ := ψ) (H := upTo J.s.codes J.s.n)
  --> V₀ : 0 ≤ vacant ψ (upTo J.s.codes J.s.n)
  clear_value p q w imp X σ
  have rest := k.rest (v := v) hw st le fun _ => by
    --> x✝ : w < J.w  ⊢ ↑(J.w - w) * (2 ^ 24 * y) ≤ ↑v
    have : _ < 8 * v := Nat.lt_mul_div_succ _ (by decide)
    --> this : (J.w - w) * X < 8 * v
    grw [l, show (-1 : ℝ) ^ σ ≤ 1 from le_of_abs_le (by simp), vacant_le k.norm]
    --> ⊢ ↑(J.w - w) * (2 ^ 24 * (1 * ↑X * 1 / 2 ^ 27)) ≤ ↑v
    clear_value v; rify at this; /-> this : ↑(J.w - w) * ↑X < 8 * ↑v -/ linarith only [this]
  --> rest : ∀ (r : ℕ), Mean (Job.rest again J w (r + v)) (↑r + (↑v - (↑J.w - ↑w) * (2 ^ 24 * y)))
  have hW : (-1 : ℝ) ^ σ * (w * X) ≤ (-1) ^ σ * (65536 * W) := by
    unfold W; clear * - hσ; /-> ⊢ (-1) ^ σ * (↑w * ↑X) ≤ (-1) ^ σ * (65536 * ↑(w * X / 65536 + (1 - σ))) -/ interval_cases σ <;> simp <;> norm_cast <;> omega
  have eb : b = _ := leafBudget.eq_1 ..
  --> eb : b = J.b + σ * times (64 * W) (empty J.s.codes) - ((1 - σ) * times (64 * W) (empty J.s.codes) + W * J.s.codes.len / 65536 + 2 + v)
  clear_value b W v
  split_ifs with f
  swap; /-> f : ¬(J.s.n * holeCells p q ≤ 2 ^ 51 ∧ W < min p q * (b / 2 ^ 25))  ⊢ Mean (do let _ ← int (2 ^ 51 * 4096) lost J) (↑J.b - ↑J.w * (2 ^ 24 * y)) -/ exact .const (.zero hb)
  --> f : J.s.n * holeCells p q ≤ 2 ^ 51 ∧ W < min p q * (b / 2 ^ 25)
  --> ⊢ Mean (do let x ← int (2 ^ 51 * 4096) let r ← … Job.rest again J w (r + v)) (↑J.b - ↑J.w * (2 ^ 24 * y))
  obtain ⟨F, a⟩ := (Avg.of_cells (k.holes (J := { J with imp, b }) h f.1 f.2 σ)).bind rest
  --> F : ∀ u < 2 ^ 51, ((fun x => do let r ← Job.fill again { kind := J.kind, plan := J.plan, imp := imp, w := J.w, b := b, s := J.s } σ W (holeDraw { kind := J.kind, plan := J.plan, imp := imp, w := J.w, b := b, s := J.s }.s.codes W p q x) Job.rest again J w (r + v)) u).Fair
  refine .int _ (fun u l => ⟨F _ (by clear * - l; omega), le_rfl⟩) ?_
  --> ⊢ (avg (2 ^ 51 * 4096) fun u => (do let r ← Job.fill again … σ W (holeDraw J.s.codes W p q (u / 4096)) Job.rest again J w (r + v)).E Nat.cast) ≤ ↑J.b - ↑J.w * (2 ^ 24 * y)
  rw [avg_digits _ _ fun u _ => (Job.fill _ _ _ _ (holeDraw _ _ _ _ u) >>= _).E _]
  --> ⊢ (avg (2 ^ 51) fun a => avg 4096 fun x => (do let r ← Job.fill again … σ W (holeDraw J.s.codes W p q a) Job.rest again J w (r + v)).E Nat.cast) ≤ ↑J.b - ↑J.w * (2 ^ 24 * y)
  simp only [avg_const _ (show 0 < 4096 by decide)]
  --> ⊢ (avg (2 ^ 51) fun a => …) ≤ ↑J.b - ↑J.w * (2 ^ 24 * y)
  refine a.trans ?_
  have pos := Nat.pos_of_div_pos (Nat.pos_of_mul_pos_left f.2.pos)
  --> pos : 0 < b  ⊢ (long)
  have ⟨P₀, P₁⟩ := Fine.times (64 * W) (empty J.s.codes)
  --> P₀ : ↑(times (64 * W) (empty J.s.codes)) ≤ 65536 * (↑(64 * W) * (↑(empty J.s.codes) / 2 ^ 40))
  --> P₁ : 65536 * (↑(64 * W) * (↑(empty J.s.codes) / 2 ^ 40)) ≤ ↑(times (64 * W) (empty J.s.codes)) + 1
  --> ⊢ (long)
  have ⟨E₀, E₁⟩ := abs_le.1 (h.vacant_near k.norm)
  --> E₀ : -(↑J.s.codes.len * 4) ≤ 2 ^ 31 * vacant ψ (upTo J.s.codes J.s.codes.len) - ↑(emptyFrom J.s.codes 0) - ∑ i ∈ range J.s.codes.len, ↑(emptyFrom J.s.codes i) * (correction ψ (upTo J.s.codes i) (pt (J.s.codes.get i)) / 2 ^ 40)
  --> E₁ : 2 ^ 31 * vacant ψ (upTo J.s.codes J.s.codes.len) - ↑(emptyFrom J.s.codes 0) - ∑ i ∈ range J.s.codes.len, ↑(emptyFrom J.s.codes i) * (correction ψ (upTo J.s.codes i) (pt (J.s.codes.get i)) / 2 ^ 40) ≤ ↑J.s.codes.len * 4
  --> ⊢ (long)
  have r := (Nat.lt_mul_div_succ (W * J.s.codes.len) (show 0 < 65536 by decide)).le
  --> r : W * J.s.codes.len ≤ 65536 * (W * J.s.codes.len / 65536 + 1)  ⊢ (long)
  replace eb := Nat.eq_add_of_sub_eq (Nat.lt_of_sub_pos (eb ▸ pos)).le eb.symm
  --> eb : J.b + σ * times (64 * W) (empty J.s.codes) = b + ((1 - σ) * times (64 * W) (empty J.s.codes) + W * J.s.codes.len / 65536 + 2 + v)
  --> ⊢ (long)
  rw [← empty_zero h.le] at E₀ E₁
  --> E₀ : -(↑J.s.codes.len * 4) ≤ … - ↑(empty J.s.codes) - …
  --> E₁ : … - ↑(empty J.s.codes) - … ≤ ↑J.s.codes.len * 4  ⊢ (long)
  generalize times .. = P, W * _ / 65536 = d at eb r P₀ P₁
  --> P d : ℕ;  eb : J.b + σ * P = b + ((1 - σ) * P + d + 2 + v);  r : W * J.s.codes.len ≤ 65536 * (d + 1)
  --> P₀ : ↑P ≤ 65536 * (↑(64 * W) * (↑(empty J.s.codes) / 2 ^ 40))
  --> P₁ : 65536 * (↑(64 * W) * (↑(empty J.s.codes) / 2 ^ 40)) ≤ ↑P + 1  ⊢ (long)
  rify [hσ] at eb r P₀ P₁
  --> eb : ↑J.b + ↑σ * ↑P = ↑b + ((1 - ↑σ) * ↑P + ↑d + 2 + ↑v);  r : ↑W * ↑J.s.codes.len ≤ 65536 * (↑d + 1)
  --> P₀ : ↑P ≤ 65536 * (64 * ↑W * (↑(empty J.s.codes) / 2 ^ 40))
  --> P₁ : 65536 * (64 * ↑W * (↑(empty J.s.codes) / 2 ^ 40)) ≤ ↑P + 1  ⊢ (long)
  replace l := mul_le_mul_of_nonneg_left l w.cast_nonneg
  --> l : ↑w * y ≤ ↑w * ((-1) ^ σ * ↑X * vacant ψ (upTo J.s.codes J.s.n) / 2 ^ 27)  ⊢ (long)
  replace hW := mul_le_mul_of_nonneg_left hW V₀
  --> hW : vacant ψ (upTo J.s.codes J.s.n) * ((-1) ^ σ * (↑w * ↑X)) ≤ vacant ψ (upTo J.s.codes J.s.n) * ((-1) ^ σ * (65536 * ↑W))
  --> ⊢ (long)
  replace E₀ := mul_le_mul_of_nonneg_left E₀ W.cast_nonneg
  --> E₀ : ↑W * -(↑J.s.codes.len * 4) ≤ ↑W * (… - …)  ⊢ (long)
  replace E₁ := mul_le_mul_of_nonneg_left E₁ W.cast_nonneg
  --> E₁ : ↑W * (… - …) ≤ ↑W * (↑J.s.codes.len * 4)  ⊢ (long)
  clear * - eb r P₀ P₁ E₀ E₁ l hW hσ
  interval_cases σ <;> push_cast [AddMonoidHom.coe_mulLeft, Slots.n, Slots.site] at * <;> linarith

end Calls

theorem Worth.studied (w : Worth ψ J.s J.kind y) : Studied J.s J.kind J.study := by
  generalize h : J.study = p
  --> p : ℕ;  h : J.study = p  ⊢ Studied J.s J.kind p
  intro n
  --> n : p ≠ 0
  --> ⊢ J.s.Fits ∧ if J.s.nk + J.s.nb + J.kind = 0 then (∀ i < J.s.n, Central (J.s.site i)) ∧ (J.s.net.resize CAP).upper ≠ 2 ^ 64 - 1 ∧ (J.s.net.resize CAP).upper = p else Planned J.s J.kind p
  have z {q} {_ : Decidable q} {a} (h : (if q then a else 0) = p) : q ∧ a = p := by split at h; /-> h✝ : q;  h : a = p -/ exacts [⟨‹_›, h⟩, (n h.symm).elim]
  have z' {q} {_ : Decidable q} {a} (h : (if q then 0 else a) = p) := z ((ite_not q ..).trans h)
  --> z' : ∀ {q : Prop} {x : Decidable q} {a : ℕ}, (if q then 0 else a) = p → ¬q ∧ a = p
  rw [Job.study] at h; split at h
  --> h✝ : J.s.n ≤ 8 * min Z 2 ∧ J.s.nk + J.s.nb ≤ 10 ∧ J.s.nk + J.s.nb ≠ 0 ∧ J.kind = 0 ∧ J.s.net.Fits
  --> h : studyFew (Words.ofFn 4 J.s.codes.word) J.s.ket J.s.bra J.s.nk J.s.nb (J.imp + 8192 - par 21 * J.s.n) = p
  · obtain ⟨a, -, b, k, f⟩ := ‹_ ∧ _›
    --> a : J.s.n ≤ 8 * min Z 2;  b : J.s.nk + J.s.nb ≠ 0;  k : J.kind = 0;  f : J.s.net.Fits
    replace f : J.s.Fits := ⟨a.trans (by omega), f⟩
    obtain ⟨D, r, -⟩ := w f
    --> D : Dia Pt;  r : Means ψ J.s.flip J.kind D
    rw [studyFew, switch_eq] at h
    --> h : (if (J.s.nk + J.s.nb) / 2 < 6 then if (J.s.nk + J.s.nb) / 2 = 0 ∨ (J.s.nk + J.s.nb) % 2 = 1 then 0 else studyFor (2 * ((J.s.nk + J.s.nb) / 2)) (Words.ofFn 4 J.s.codes.word) J.s.ket J.s.bra J.s.nk (J.imp + 8192 - par 21 * J.s.n) else 0) = p
    obtain ⟨l, h⟩ := z h
    --> l : (J.s.nk + J.s.nb) / 2 < 6;  h : (if … then 0 else …) = p
    obtain ⟨e, h⟩ := z' h
    --> e : ¬((J.s.nk + J.s.nb) / 2 = 0 ∨ (J.s.nk + J.s.nb) % 2 = 1)
    --> h : studyFor (2 * ((J.s.nk + J.s.nb) / 2)) (Words.ofFn 4 J.s.codes.word) J.s.ket J.s.bra J.s.nk (J.imp + 8192 - par 21 * J.s.n) = p
    rw [Nat.mul_div_cancel' (by omega)] at h
    --> h : studyFor (J.s.nk + J.s.nb) (Words.ofFn 4 J.s.codes.word) J.s.ket J.s.bra J.s.nk (J.imp + 8192 - par 21 * J.s.n) = p
    rw [k, if_neg (by omega)]
    --> ⊢ J.s.Fits ∧ Planned J.s 0 p
    exact ⟨f, studyFor_spec (ket_spec r.flip f).1 (ket_spec r.1 f).1 (r.holds f).valid (by omega) (by omega) n h⟩
  --> h✝ : ¬(J.s.n ≤ 8 * min Z 2 ∧ J.s.nk + J.s.nb ≤ 10 ∧ J.s.nk + J.s.nb ≠ 0 ∧ J.kind = 0 ∧ J.s.net.Fits)
  --> h : studyRest J.s J.kind J.imp = p
  obtain ⟨f, h⟩ := z h
  --> f : J.s.Fits
  --> h : (if J.s.nk + J.s.nb + J.kind = 0 then if lowerSide = true ∨ Vec.findIdx (fun x y => decide ¬Central y) () J.s.codes = J.s.n then have U := (J.s.net.resize CAP).upper; if U = 2 ^ 64 - 1 then 0 else U else 0 else studyAny J.s.codes J.s.ket J.s.bra J.s.nk J.s.nb J.kind (J.imp + 8192 - par 21 * J.s.n)) = p
  obtain ⟨D, r, -⟩ := w f
  --> D : Dia Pt;  r : Means ψ J.s.flip J.kind D
  refine ⟨f, ?_⟩
  --> ⊢ if J.s.nk + J.s.nb + J.kind = 0 then (∀ i < J.s.n, Central (J.s.site i)) ∧ (J.s.net.resize CAP).upper ≠ 2 ^ 64 - 1 ∧ (J.s.net.resize CAP).upper = p else Planned J.s J.kind p
  split at h
  swap; /-> h✝ : ¬J.s.nk + J.s.nb + J.kind = 0;  h : studyAny J.s.codes J.s.ket J.s.bra J.s.nk J.s.nb J.kind (J.imp + 8192 - par 21 * J.s.n) = p -/ exact (if_neg ‹_›).mpr (studyAny_spec (ket_spec r.flip f).2.1 (ket_spec r.1 f).2.1 n h)
  --> h✝ : J.s.nk + J.s.nb + J.kind = 0;  h : (if … then … else 0) = p
  obtain ⟨c, h⟩ := z h
  --> c : lowerSide = true ∨ Vec.findIdx (fun x y => decide ¬Central y) () J.s.codes = J.s.n
  --> h : (have U := (J.s.net.resize CAP).upper; if U = 2 ^ 64 - 1 then 0 else U) = p
  rw [Vec.findIdx_eq (f.1.trans (show _ ≤ 4 * _ by omega))] at c
  --> c : lowerSide = true ∨ List.findIdx (fun y => decide ¬Central y) (List.map J.s.codes.get (List.range J.s.codes.len)) = J.s.n
  refine (if_pos ‹_›).mpr ⟨fun i l => c.elim .inl fun e => ?_, z' h⟩
  --> i : ℕ;  l : i < J.s.n
  --> e : List.findIdx (fun y => decide ¬Central y) (List.map J.s.codes.get (List.range J.s.codes.len)) = J.s.n
  --> ⊢ Central (J.s.site i)
  simpa [Slots.site] using List.findIdx_eq_length.1 (e.trans (by simp; rfl)) _ (List.mem_map_of_mem (List.mem_range.2 l))

theorem Calls.step (k : Calls ψ again) (k' : Resumes later ψ) (n) : Resumes (Job.step again later n) ψ := by
  intro J c m y t C
  --> J : Job Z;  c m : ℕ;  y t : ℝ;  C : Claim J c m y t ψ
  --> ⊢ Mean (Job.step again later n c m J) (↑J.b - (↑J.w * (2 ^ 24 * y) + t))
  rw [Job.step]
  replace C : Claim { J with plan := if J.plan = 0 then J.study else J.plan } c m y t ψ := by
    split; /-> h✝ : J.plan = 0  ⊢ Claim { kind := J.kind, plan := J.study, imp := J.imp, w := J.w, b := J.b, s := J.s } c m y t ψ -/ exacts [⟨C.1, C.1.studied, .inl (C.3.resolve_right (·.1 ‹_›)), C.le⟩, C]
  generalize (if J.plan = 0 then _ else J.plan) = p at C
  --> p : ℕ;  C : Claim { kind := J.kind, plan := p, imp := J.imp, w := J.w, b := J.b, s := J.s } c m y t ψ
  --> ⊢ Mean (early (2 ^ 51 * 4096) fun u => have J := { kind := J.kind, plan := p, imp := J.imp, w := J.w, b := J.b, s := J.s }; if n % 16 = 0 then (later c m J).fresh else if J.plan = 0 then lost J else if J.s.nk + J.s.nb + J.kind = 0 then if Z = CAP then Job.leaf again J n u else again.withBig fun x => Job.lastLeaf x J n u else Job.node again J later c m n u) (↑J.b - (↑J.w * (2 ^ 24 * y) + t))
  simp only [early_eq]
  by_cases z : n % 16 = 0
  --> z : n % 16 = 0  ⊢ (long)
  · simp only [if_pos z]; /-> ⊢ Mean (do let _ ← int (2 ^ 51 * 4096) (later c m …).fresh) (↑J.b - (↑J.w * (2 ^ 24 * y) + t)) -/ exact .const (k' _ _ _ _ _ C).fresh
  --> z : ¬n % 16 = 0  ⊢ (long)
  simp only [if_neg z]
  by_cases z : p = 0 <;> simp only [z, ↓reduceIte]
  --> z : p = 0
  --> ⊢ Mean (do let _ ← int (2 ^ 51 * 4096) lost { kind := J.kind, plan := 0, imp := J.imp, w := J.w, b := J.b, s := J.s }) (↑J.b - (↑J.w * (2 ^ 24 * y) + t))
  · exact .const (.zero C.le)
  --> z : ¬p = 0
  --> ⊢ Mean (do let u ← int (2 ^ 51 * 4096) if J.s.nk + J.s.nb + J.kind = 0 then if Z = CAP then Job.leaf again … n u else again.withBig fun x => Job.lastLeaf x { kind := J.kind, plan := p, imp := J.imp, w := J.w, b := J.b, s := J.s } n u else Job.node again { kind := J.kind, plan := p, imp := J.imp, w := J.w, b := J.b, s := J.s } later c m n u) (↑J.b - (↑J.w * (2 ^ 24 * y) + t))
  by_cases e : J.s.nk + J.s.nb + J.kind = 0 <;> simp only [e, ↓reduceIte]
  swap; /-> e : ¬J.s.nk + J.s.nb + J.kind = 0  ⊢ Mean (do let u ← int (2 ^ 51 * 4096) …) (↑J.b - (↑J.w * (2 ^ 24 * y) + t)) -/ exact k.node k' C z e
  --> e : J.s.nk + J.s.nb + J.kind = 0
  --> ⊢ Mean (do let u ← int (2 ^ 51 * 4096) …) (↑J.b - (↑J.w * (2 ^ 24 * y) + t))
  obtain ⟨-, -, rfl⟩ := C.3.resolve_right (·.2.1 e)
  --> C : Claim { kind := J.kind, plan := p, imp := J.imp, w := J.w, b := J.b, s := J.s } c m y 0 ψ
  --> ⊢ Mean … (↑J.b - (↑J.w * (2 ^ 24 * y) + 0))
  obtain ⟨w, st, -, hb⟩ := C
  --> w : Worth ψ { kind := J.kind, plan := p, imp := J.imp, w := J.w, b := J.b, s := J.s }.s { kind := J.kind, plan := p, imp := J.imp, w := J.w, b := J.b, s := J.s }.kind y
  --> st : Studied { kind := J.kind, plan := p, imp := J.imp, w := J.w, b := J.b, s := J.s }.s { kind := J.kind, plan := p, imp := J.imp, w := J.w, b := J.b, s := J.s }.kind { kind := J.kind, plan := p, imp := J.imp, w := J.w, b := J.b, s := J.s }.plan
  --> hb : ↑{ kind := J.kind, plan := p, imp := J.imp, w := J.w, b := J.b, s := J.s }.w * (2 ^ 24 * y) + 0 ≤ ↑{ kind := J.kind, plan := p, imp := J.imp, w := J.w, b := J.b, s := J.s }.b
  simp only [add_zero] at w st hb ⊢
  --> w : Worth ψ J.s J.kind y;  st : Studied J.s J.kind p;  hb : ↑J.w * (2 ^ 24 * y) ≤ ↑J.b
  --> ⊢ Mean … (↑J.b - ↑J.w * (2 ^ 24 * y))
  obtain ⟨f, h⟩ := st z
  --> f : J.s.Fits
  --> h : if J.s.nk + J.s.nb + J.kind = 0 then (∀ i < J.s.n, Central (J.s.site i)) ∧ (J.s.net.resize CAP).upper ≠ 2 ^ 64 - 1 ∧ (J.s.net.resize CAP).upper = p else Planned J.s J.kind p
  obtain ⟨c, u, U⟩ := (if_pos e).mp h
  --> c : ∀ i < J.s.n, Central (J.s.site i);  u : (J.s.net.resize CAP).upper ≠ 2 ^ 64 - 1
  --> U : (J.s.net.resize CAP).upper = p
  obtain ⟨⟨t, K, B, H⟩, ⟨r, -⟩, v⟩ := w f
  --> t : Ten;  K B : Ends Pt;  H : Finset Pt
  --> v : worth ψ J.kind { net := t, ket := K, bra := B, holes := H } = y
  --> r : J.s.flip.Rep { net := t, ket := K, bra := B, holes := H }
  --> site✝ : J.kind ≠ 0 → Valid (J.kind / 4) ∧ (J.s.flip.nk ≠ 0 → pt (J.kind / 4) ∈ sites { net := t, ket := K, bra := B, holes := H }.ket)
  --> closed✝ : J.kind % 4 = 3 → { net := t, ket := K, bra := B, holes := H }.ket = 0 ∧ { net := t, ket := K, bra := B, holes := H }.bra = 0 ∧ { net := t, ket := K, bra := B, holes := H }.Ok (J.s.flip.ν / 3)
  obtain ⟨⟨a, b⟩, e⟩ : (J.s.flip.nb = 0 ∧ J.s.flip.nk = 0) ∧ J.kind = 0 := by simpa [St.flip] using e
  obtain ⟨rfl, rfl⟩ : K = 0 ∧ B = 0 := by simp [r.nk, r.nb] at a b; /-> a : B = 0;  b : K = 0 -/ exact ⟨b, a⟩
  have h := r.holds f
  --> h : J.s.flip.Holds { net := t, ket := 0, bra := 0, holes := H }.ket { net := t, ket := 0, bra := 0, holes := H }.bra { net := t, ket := 0, bra := 0, holes := H }.holes
  obtain rfl : H = upTo J.s.codes J.s.n := h.holes.trans <| by
    --> ⊢ sites (J.s.flip.ends (range J.s.flip.n \ (bits J.s.flip.ket ∪ bits J.s.flip.bra))) = upTo J.s.codes J.s.n
    rw [card_eq_zero.1 ((r.ket_eq f).1.trans b), show bits J.s.flip.bra = _ from card_eq_zero.1 ((r.flip.ket_eq f).1.trans a), union_self, sdiff_empty, sites_ends]; /-> ⊢ image (fun x => pt (J.s.flip.site x)) (range J.s.flip.n) = upTo J.s.codes J.s.n -/ rfl
  have {again} (k : Calls ψ again) := k.leaf (n := n) (J := { J with plan := p }) w st ⟨f.1, fun i l => ⟨h.valid i l, c i l⟩, h.inj⟩ ?_ hb
  --> this : ∀ {again : Next Z}, Calls ψ again → Mean (do let x ← int (2 ^ 51 * 4096) Job.leaf again { kind := J.kind, plan := p, imp := J.imp, w := J.w, b := J.b, s := J.s } n x) (↑{ kind := J.kind, plan := p, imp := J.imp, w := J.w, b := J.b, s := J.s }.b - ↑{ kind := J.kind, plan := p, imp := J.imp, w := J.w, b := J.b, s := J.s }.w * (2 ^ 24 * y))
  · by_cases z : Z = CAP; /-> z : Z = CAP -/ simpa only [eq_true z, ↓reduceIte] using this k
    --> z : ¬Z = CAP
    unfold Job.lastLeaf; /-> ⊢ Mean (do let u ← int (2 ^ 51 * 4096) if Z = CAP then … else again.withBig fun x d j => Job.leaf (enlarged x) … n u d j) (↑J.b - ↑J.w * (2 ^ 24 * y)) -/ simpa only [z, ↓reduceIte, Next.withBig] using this (k.big.enlarged k.1 k.small)
  --> k✝ : Calls ψ again✝
  --> ⊢ 2 ^ 27 * y ≤ (↑….plan - 2 ^ 52) * vacant ψ (upTo ….s.codes { kind := J.kind, plan := p, imp := J.imp, w := J.w, b := J.b, s := J.s }.s.n)
  rw [← v, worth, if_pos e, val_leaf, ← mul_assoc]
  --> ⊢ 2 ^ 27 * t.total * vacant ψ (upTo J.s.codes J.s.n) ≤ …
  exact mul_le_mul_of_nonneg_right (le_sub_iff_add_le'.2 (U ▸ ((r.net f).resize f.2 _).upper (fits_resize k.small f).2 u)) vacant_nonneg

theorem packed_spec {f k a b} (l : y ≤ J.b) (h : a < 2 ^ 18 → f a b p q = (J.kind, e, J.s.ket, J.s.bra, J.s.nu) ∧ Mean (k { J with plan := e }) (J.b - y)) :
    Mean ((J.packed a b p q).step f k) (J.b - y) := by
  refine .ite (fun _ => .zero l) fun z => ?_
  --> z : ¬(J.packed a b p q).head = 0  ⊢ (long)
  have l := (ite_ne_right_iff.1 z).1
  --> l : a < 2 ^ 18 ∧ J.s.n < 64 ∧ J.s.nk < 64 ∧ J.s.nb < 64 ∧ J.s.net.ids.len < 64 ∧ J.s.net.links.len < 64 ∧ J.s.net.n < 512 ∧ J.imp < 2 ^ 15 ∧ J.s.net.sign < 1023
  --> ⊢ (long)
  simp only [Job.packed, header, l, and_self, if_true, Tab.div_mod, (h l.1).1]
  exact (h l.1).2

theorem _root_.MC.Mean.short {m} (h : Mean m y) (n) : Mean (m.short n) y := by
  have f := fair_of (m := m.short n) m.E fun j p => by
    --> j : ℕ;  p : 0 < j
    --> ⊢ (Reads (Under j) (Under j) fun x => m.short n x j) ∧ ∀ (g : ℕ → ℝ), (Ex fun d => g (m.short n d j)) = m.E g
    unfold Rnd.short; split_ifs
    --> h✝ : j < n
    --> ⊢ (Reads (Under j) (Under j) fun x => m x j) ∧ ∀ (g : ℕ → ℝ), (Ex fun d => g (m d j)) = m.E g
    exacts [⟨h.1.own j p, h.1.same j p⟩, ⟨h.1.fresh.own j p, fun g => (h.1.fresh.same j p g).trans (E_fresh h.1 g)⟩]
  --> f : (m.short n).Fair ∧ ∀ (g : ℕ → ℝ), (m.short n).E g = m.E g
  exact ⟨f.1, (f.2 _).trans_le h.2⟩

theorem runs_large (t : Trial ψ) : Runs ψ large := by
  suffices Runs ψ wide from fun J y w st l => (this J y w st l).short _
  --> ⊢ Runs ψ wide
  unfold wide; generalize 1023 = n
  --> n : ℕ
  --> ⊢ Runs ψ (viaLarge (fuel (fun x => 0) (fun k n a => Packed.step (fun kind nu ket bra => (kind, a.2.1, ket, bra, nu)) (Job.step { same := viaLarge k, big := viaLarge k } (prompt (viaLarge k)) (1020 + n) 0 0) a.1 a.2.2.1 a.2.2.2) n))
  induction n with
  --> ⊢ Runs ψ (viaLarge (fuel (fun x => 0) … 0))
  | zero => exact fun _ _ _ _ l => Mean.zero l
  | succ n k =>
    --> k : Runs ψ (viaLarge (fuel (fun x => 0) (fun k n a => Packed.step (fun kind nu ket bra => (kind, a.2.1, ket, bra, nu)) (Job.step { same := viaLarge k, big := viaLarge k } (prompt (viaLarge k)) (1020 + n) 0 0) a.1 a.2.2.1 a.2.2.2) n))
    --> ⊢ Runs ψ (viaLarge (fuel (fun x => 0) … (n + 1)))
    intro J _ w st l; unfold viaLarge fuel; dsimp only
    --> J : Job CAP;  y✝ : ℝ;  w : Worth ψ J.s J.kind y✝;  st : Studied J.s J.kind J.plan
    --> l : ↑J.w * (2 ^ 24 * y✝) ≤ ↑J.b  ⊢ (long)
    exact packed_spec (e := J.plan) l fun _ => ⟨by rfl, (Calls.step ⟨t, le_rfl, k, k⟩ k.prompt _).runs J _ w st l⟩

theorem runs_small (t : Trial ψ) : Resumes small ψ := by
  have e := ((runs_large t).enlarged (Z := 2) t (by decide)).walks.prompt
  --> e : Resumes (prompt (enlarged large).same) ψ
  unfold small; generalize 2044 = n
  --> n : ℕ
  --> ⊢ Resumes (viaSmall (fuel (fun x => 0) (fun k n a => Packed.step (fun ket y x plan => (0, plan, ket, y % 65536, y / 65536)) (Job.step { same := viaSmall k 0 0, big := large } (viaSmall k) n (a.1.p / 65536) (a.1.p % 65536)) a.1 a.2.1 a.2.2) n)) ψ
  induction n <;> refine fun J c m y z C => .ite (fun l => ?_) fun _ => e _ _ _ _ _ C
  --> J : Job 2;  c m : ℕ;  y z : ℝ;  C : Claim J c m y z ψ;  l : J.kind = 0
  --> ⊢ Mean (fun d j => fuel (fun x => 0) … 0 (J.packed (if J.s.bra < 65536 ∧ m < 65536 ∧ J.s.nu < 2 ^ 30 then J.s.ket else 2 ^ 18) (65536 * J.s.nu + J.s.bra) (65536 * c + m) J.plan, d, j)) (↑J.b - (↑J.w * (2 ^ 24 * y) + z))
  · exact .zero C.le
  --> a✝ : Resumes (viaSmall (fuel (fun x => 0) (fun k n a => Packed.step (fun ket y x plan => (0, plan, ket, y % 65536, y / 65536)) (Job.step { same := viaSmall k 0 0, big := large } (viaSmall k) n (a.1.p / 65536) (a.1.p % 65536)) a.1 a.2.1 a.2.2) n✝)) ψ
  --> J : Job 2;  c m : ℕ;  y z : ℝ;  C : Claim J c m y z ψ;  l : J.kind = 0
  --> ⊢ Mean (fun d j => fuel (fun x => 0) … (n✝ + 1) (J.packed (if J.s.bra < 65536 ∧ m < 65536 ∧ J.s.nu < 2 ^ 30 then J.s.ket else 2 ^ 18) (65536 * J.s.nu + J.s.bra) (65536 * c + m) J.plan, d, j)) (↑J.b - (↑J.w * (2 ^ 24 * y) + z))
  unfold fuel; dsimp only
  refine packed_spec (e := J.plan) C.le fun h => ?_
  --> h : (if J.s.bra < 65536 ∧ m < 65536 ∧ J.s.nu < 2 ^ 30 then J.s.ket else 2 ^ 18) < 2 ^ 18  ⊢ (long)
  split at h; swap; /-> h✝ : ¬(J.s.bra < 65536 ∧ m < 65536 ∧ J.s.nu < 2 ^ 30);  h : 2 ^ 18 < 2 ^ 18  ⊢ (long) -/ omega
  --> h✝ : J.s.bra < 65536 ∧ m < 65536 ∧ J.s.nu < 2 ^ 30;  h : J.s.ket < 2 ^ 18  ⊢ (long)
  rename_i f
  --> f : J.s.bra < 65536 ∧ m < 65536 ∧ J.s.nu < 2 ^ 30  ⊢ (long)
  refine ⟨by simp only [l, f, Tab.div_mod, and_self, if_true], ?_⟩
  simp only [Job.packed, f, Tab.div_mod]
  exact Calls.step ⟨t, by decide, Resumes.runs ‹_›, runs_large t⟩ ‹_› _ _ _ _ _ _ C

end Walk

open Walk in
theorem St.Rep.walk {s : St CAP} (h : s.Rep D) (t : Trial ψ) (imp) : Walks (walk s imp) (2 ^ 24 * D.val ψ) := fun w b l => by
  --> ⊢ Mean (MC.walk s imp w b) (↑b - ↑w * (2 ^ 24 * Dia.val ψ D))
  have k := (runs_large t).enlarged t le_rfl
  --> k : Calls ψ (enlarged large)
  unfold MC.walk; extract_lets imp; clear_value imp
  --> ⊢ Mean (if Roomy (s.resize 2) ∧ s.nu < 2 ^ 23 then small 0 0 { kind := 0, plan := 0, imp := imp, w := w, b := b, s := s.resize 2 } else large { kind := 0, plan := 0, imp := imp, w := w, b := b, s := s }) (↑b - ↑w * (2 ^ 24 * Dia.val ψ D))
  exact .ite (fun f => (runs_small t).runs ⟨0, 0, imp, w, b, _⟩ _ (k.val (h.resize (fits_resize (s := s.resize 2) (c := CAP) (by decide) f.1.1) 2)) (absurd rfl) l)
    fun _ => runs_large t ⟨0, 0, imp, w, b, s⟩ _ (k.val h) (absurd rfl) l

end
end MC
end

section -- Term.Stream
/-! One round of the streaming sampler. -/

namespace MC.Term
open Ex Finset Rnd Prob Numerics
noncomputable section

@[code] def budget : ℕ := term_round 2

@[code] def limit : ℕ := sealed <| max (term_round 3) (budget + budget / 128 + 2 ^ 33)

def stream : Scheme := ⟨term_round 0, fun n nu => min (2 ^ 45) (min (term_round 1 - term_head (n - 1)) budget / boundOf nu n 0), 256⟩

/-- The score, plus `2 ^ 52`, if `x` is left of the budget. -/
@[code] def charge (x : ℕ) : ℕ :=
  let x := min x (2 * budget)
  let d := (budget - x + (x - budget)) / 2 ^ 17 + 1
  min (2 ^ 52 + 5 * limit) (2 ^ 52 + budget + (d * d / ((limit - (budget - x)) / 2 ^ 33) + 1) - x)

variable (walk : St 5 → ℕ → Run)

def trial (i : ℕ) : Rnd ℕ := stream.draw i >>= fun t => if t.w = 0 then pure budget else if t.live then walk t.state t.w budget else pure budget

def finish (t : Tuple) (w x y : ℕ) (d : Chance.Draw) (j : ℕ) : ℕ := charge (walk (t.stateAt x y) w budget d j)

@[code] def idle : ℕ := charge budget

def batch (b : ℕ) : Rnd ℕ := fun d j =>
  let a := stream.place b; let c := partClass a.1
  let A := stream.halves a.1 a.2 d (256 * j) 0 256; let B := stream.halves a.1 a.2 d (256 * j) 1 (if stream.short a.1 then 0 else 256)
  let t i := stream.pick a.1 fun q => if q = 0 then A i else B i
  let e i := (t i).e; let x := c.wholes 0 256 e; let y := c.wholes 1 256 e
  let live := c.sift 256 (fun i => (t i).w ≠ 0) e x y
  hoist (stream.plan a.1 4, c.outs 2, c.nu, c.v, c.bias, ones c.size, c.port 4, (c.off 4 - c.size) / 2, sumU 4 fun i => c.k i + c.bases i + c.port i + c.off i) <|
  -- The dead call keeps the closure out of the loop.
  let go := once fun i => finish walk (t i).1 (t i).w (x i) (y i) d (2 * (256 * j + i) + 1)
  keep (if 2 ^ 60 < b then go 0 else 0) <| ∑ i ∈ range 256, if live i = 0 then idle else go i

def blocks (b : ℕ) : Rnd ℕ := Rnd.sum 2 4 fun i => batch walk (b * 4 + i)

def scoreWith : Rnd ℝ := Rnd.sum 6 64 fun lane => Rnd.sum 32 (stream.trials / 65536 + 1) fun s d j =>
  ((blocks walk (s * 64 + lane)).fresh d j - 2 ^ 62) / (100 * 2 ^ (stream.shift + 21))

def score : Rnd ℝ := scoreWith fun s => MC.walk ((s.resize CAP).neg lowerSide.toNat) (Walk.hint (term_round 4) s.nk (s.net.ids.get 0 / 64))

def Δ : ℝ := limit / (100 * 2 ^ (stream.shift + 21))

theorem batch_eq (b d j) : batch walk b d j = ∑ i ∈ range 256, charge (trial walk (256 * b + i) d (256 * j + i)) := by
  have (p) (h : ℕ → ℕ) : (stream.pick p fun q => if q = 0 then h 0 else h 1) = stream.pick p h := by simp only [Scheme.pick, ↓reduceIte, one_ne_zero]
  have e (p h) : (partClass p).of (stream.pick p h).e = (stream.pick p h).1 := by simp only [Class.of, Tuple.e, quad_eq]; /-> ⊢ { toClass := partClass p, e0 := (stream.pick p h).e0, e1 := (stream.pick p h).e1, e2 := (stream.pick p h).e2, e3 := (stream.pick p h).e3 } = (stream.pick p h).toTuple -/ congr 1
  simp only [batch, once_eq, keep, note, hoist_eq, Class.sift_eq, Scheme.halves_eq, this]; refine sum_congr rfl fun i l => ?_
  --> i : ℕ;  l : i ∈ range 256  ⊢ (long)
  simp only [trial, bind, Scheme.draw, show stream.batch = 256 from rfl, Tab.div_mod (mem_range.1 l), Class.wholes, hoist_eq, memo_eq, e]
  generalize stream.pick _ _ = t
  --> t : Pick
  --> ⊢ (if (if decide (t.w ≠ 0) = true ∧ t.live = true then 1 else 0) = 0 then idle else finish walk t.toTuple t.w (Tuple.whole 0 t.toTuple) (Tuple.whole 1 t.toTuple) d (2 * (256 * j + i) + 1)) = charge ((if t.w = 0 then pure budget else if t.live = true then walk t.state t.w budget else pure budget) d (2 * (256 * j + i) + 1))
  by_cases w : t.w = 0 <;> by_cases v : t.live <;> simp [w, v, mem_range.1 l, idle, finish, Tuple.state, pure]

theorem blocks_eq (b) : blocks walk b = Rnd.sum 10 1024 fun i d j => charge (trial walk (b * 1024 + i) d j) := by
  funext d j; /-> d : Chance.Draw;  j : ℕ  ⊢ blocks walk b d j = sum 10 1024 (fun i d j => charge (trial walk (b * 1024 + i) d j)) d j -/ simp only [blocks, Rnd.sum, batch_eq, Tab.sum_range_mul 4 256, mul_add, ← mul_assoc, add_assoc, mul_comm b, Nat.reducePow, Nat.reduceMul]

theorem above_charge {m : Rnd ℕ} {x} (h : Mean m (budget - x)) : Above limit (fun d => charge (m.run d)) (2 ^ 52 + x) := by
  have l : _ ≤ limit := (le_max_right ..).trans (sealed_eq _).ge
  --> l : budget + budget / 128 + 2 ^ 33 ≤ limit
  unfold charge; generalize budget = B, limit = D at *
  --> B D : ℕ;  h : Mean m (↑B - x);  l : B + B / 128 + 2 ^ 33 ≤ D
  --> ⊢ Above (↑D) (fun d => ↑(have x := min (m.run d) (2 * B); have d := (B - x + (x - B)) / 2 ^ 17 + 1; min (2 ^ 52 + 5 * D) (2 ^ 52 + B + (d * d / ((D - (B - x)) / 2 ^ 33) + 1) - x))) (2 ^ 52 + x)
  have k : (B + 1 / 129 * D : ℝ) ≤ D := by field_simp; norm_cast; /-> ⊢ B * 129 + D ≤ 129 * D -/ omega
  have p : (0 : ℝ) < D := mod_cast by omega
  have t := h.tame
  --> t : Tame m.run
  have b (y : ℕ) : (B - y : ℝ) < D := by linarith [y.cast_nonneg (α := ℝ)]
  refine (Above.of_log (m := x) p (fun d => b (min (m.run d) (2 * B))) ?_).mono fun d => ?_
  --> ⊢ x ≤ Ex fun d => ↑B - ↑(min (m.run d) (2 * B))
  · rw [Ex_sub, Ex_const, le_sub_comm]; /-> ⊢ (Ex fun d => ↑(min (m.run d) (2 * B))) ≤ ↑B - x -/ exact le_trans (Ex_mono (by simp)) h.ex
  --> d : Chance.Draw  ⊢ -↑D * Real.log (1 - (↑B - ↑(min (m.run d) (2 * B))) / ↑D) - x ≤ … - (2 ^ 52 + x)
  generalize min (m.run d) _ = y
  --> y : ℕ  ⊢ -↑D * Real.log (1 - (↑B - ↑y) / ↑D) - x ≤ ↑(have x := y; …) - (2 ^ 52 + x)
  extract_lets y' a
  --> y' a : ℕ
  --> ⊢ … ≤ ↑(min (2 ^ 52 + 5 * D) (2 ^ 52 + B + (a * a / ((D - (B - y')) / 2 ^ 33) + 1) - y')) - (2 ^ 52 + x)
  generalize e : _ / 2 ^ 33 = M
  --> M : ℕ;  e : (D - (B - y')) / 2 ^ 33 = M
  --> ⊢ … ≤ ↑(min (2 ^ 52 + 5 * D) (2 ^ 52 + B + (a * a / M + 1) - y')) - (2 ^ 52 + x)
  rw [sub_le_sub_iff, ← add_assoc, add_le_add_iff_right, Nat.cast_min, le_min_iff, neg_mul_comm]
  --> ⊢ ↑D * -Real.log (1 - (↑B - ↑y) / ↑D) + 2 ^ 52 ≤ ↑(2 ^ 52 + 5 * D) ∧ ↑D * -Real.log (1 - (↑B - ↑y) / ↑D) + 2 ^ 52 ≤ ↑(2 ^ 52 + B + (a * a / M + 1) - y')
  constructor
  --> ⊢ ↑D * -Real.log (1 - (↑B - ↑y) / ↑D) + 2 ^ 52 ≤ ↑(2 ^ 52 + 5 * D)
  · have : -5 ≤ Real.log (1 - (B - y) / D) := by
      grw [Real.le_log_iff_exp_le (by simpa [div_lt_one p] using b y), Real.exp_neg, ← Real.sum_le_exp_of_nonneg (by simp) 9,
        le_sub_iff_add_le.2 k, ← y.zero_le]
      --> ⊢ (∑ i ∈ range 9, 5 ^ i / ↑i.factorial)⁻¹ ≤ 1 - (↑D - 1 / 129 * ↑D - ↑0) / ↑D
      norm_num [sum_range_succ, Nat.factorial, sub_div, p.ne']
    grw [← this]; push_cast; /-> ⊢ ↑D * - -5 + 2 ^ 52 ≤ 4503599627370496 + 5 * ↑D -/ linarith
  --> ⊢ ↑D * -Real.log (1 - (↑B - ↑y) / ↑D) + 2 ^ 52 ≤ ↑(2 ^ 52 + B + (a * a / M + 1) - y')
  have n : y ≤ B + 2 ^ 17 * a ∧ B ≤ y + 2 ^ 17 * a ∧ 2 ^ 33 * M ≤ D ∧ 2 ^ 33 * M + B ≤ D + y ∧ 0 < M := by omega
  have r := (le_tsub_add : 2 ^ 52 + B + (a * a / M + 1) ≤ _ + y)
  --> r : 2 ^ 52 + B + (a * a / M + 1) ≤ 2 ^ 52 + B + (a * a / M + 1) - y + y
  have q : (a * a : ℕ) / (M : ℝ) ≤ (a * a / M : ℕ) + 1 := by simpa only [Nat.floor_div_eq_div] using (Nat.lt_floor_add_one ((a * a : ℕ) / M : ℝ)).le
  unfold y'; generalize a * a / M = u, 2 ^ 52 + B + _ - y = v at *; clear_value a
  --> u v : ℕ;  r : 2 ^ 52 + B + (u + 1) ≤ v + y;  q : ↑(a * a) / ↑M ≤ ↑u + 1
  --> ⊢ ↑D * -Real.log (1 - (↑B - ↑y) / ↑D) + 2 ^ 52 ≤ ↑v
  rify at n r q; obtain ⟨_, _, _, _, _⟩ := n
  --> r : 2 ^ 52 + ↑B + (↑u + 1) ≤ ↑v + ↑y;  q : ↑a * ↑a / ↑M ≤ ↑u + 1;  left✝³ : ↑y ≤ ↑B + 2 ^ 17 * ↑a
  --> left✝² : ↑B ≤ ↑y + 2 ^ 17 * ↑a;  left✝¹ : 2 ^ 33 * ↑M ≤ ↑D;  left✝ : 2 ^ 33 * ↑M + ↑B ≤ ↑D + ↑y
  --> right✝ : 0 < ↑M
  replace b := (div_lt_one p).2 (b y); have := sub_pos.2 (max_lt b one_pos)
  --> b : (↑B - ↑y) / ↑D < 1;  this : 0 < 1 - max ((↑B - ↑y) / ↑D) 0
  grw [neg_log_le b, div_pow, sq_le_sq' (a := (B - y : ℝ)) (b := 2 ^ 17 * a) (by linarith) (by linarith),
    ← show (2 ^ 33 * M / D : ℝ) ≤ 1 - max ((B - y) / D : ℝ) 0 by rw [le_sub_comm]; /-> ⊢ max ((↑B - ↑y) / ↑D) 0 ≤ 1 - 2 ^ 33 * ↑M / ↑D -/ apply max_le <;> field_simp <;> linarith]
  --> ⊢ ↑D * ((↑B - ↑y) / ↑D + (2 ^ 17 * ↑a) ^ 2 / ↑D ^ 2 / (2 * (2 ^ 33 * ↑M / ↑D))) + 2 ^ 52 ≤ ↑v
  linear_combination (norm := exact le_of_eq (by field)) r + q

theorem above_scoreWith {walk} {x : ℕ → ℝ} (l : stream.trials < 2 ^ 48) (h : ∀ i, Mean (trial walk i) (budget - x i)) : (scoreWith walk).Fair ∧
    Above Δ (scoreWith walk).run ((∑ i ∈ range ((stream.trials / 65536 + 1) * 64 * 1024), x i) / (100 * 2 ^ (stream.shift + 21))) := by
  have p := (above_charge (h 0)).pos
  --> p : 0 < ↑limit
  simp only [scoreWith, blocks_eq]
  have f (i) := (h i).1.comp charge
  --> f : ∀ (i : ℕ), Fair fun d j => charge (trial walk i d j)  ⊢ (long)
  have g (b) := (Fair.sum (k := 10) (n := 1024) fun i _ => f (b * 1024 + i)).fresh.comp fun x : ℕ => (x - 2 ^ 62 : ℝ) / (100 * 2 ^ (stream.shift + 21))
  --> g : ∀ (b : ℕ), Fair fun d j => (↑((sum 10 1024 fun i d j => charge (trial walk (b * 1024 + i) d j)).fresh d j) - 2 ^ 62) / (100 * 2 ^ (stream.shift + 21))
  --> ⊢ (long)
  have a (b) := (((above_sum (k := 10) (n := 1024) (Nat.castAddMonoidHom ℝ) p (fun i _ => f (b * 1024 + i))
    fun _ _ => above_charge (h _)).part 1).sub_const (2 ^ 62)).const_mul (a := (100 * 2 ^ (stream.shift + 21))⁻¹) (by positivity)
  --> a : ∀ (b : ℕ), Above ((100 * 2 ^ (stream.shift + 21))⁻¹ * ↑limit) (fun d => (100 * 2 ^ (stream.shift + 21))⁻¹ * ((Nat.castAddMonoidHom ℝ) ((sum 10 1024 fun i d j => charge (trial walk (b * 1024 + i) d j)).run (Chance.part d 1)) - 2 ^ 62)) ((100 * 2 ^ (stream.shift + 21))⁻¹ * (∑ i ∈ range 1024, (2 ^ 52 + x (b * 1024 + i)) - 2 ^ 62))
  --> ⊢ (long)
  simp only [inv_mul_eq_div] at a
  --> a : ∀ (b : ℕ), Above (↑limit / (100 * 2 ^ (stream.shift + 21))) (fun d => … / (100 * 2 ^ (stream.shift + 21))) (… / (100 * 2 ^ (stream.shift + 21)))
  --> ⊢ (long)
  have n : stream.trials / 65536 + 1 ≤ 2 ^ 32 := by omega
  refine ⟨.sum fun _ _ => .sum (fun _ _ => g _) n, (above_sum (k := 6) (n := 64) (.id ℝ) (a 0).pos (fun _ _ => .sum (fun _ _ => g _) n)
    fun i _ => above_sum (.id ℝ) (a 0).pos (fun _ _ => g _) (fun s _ => a (s * 64 + i)) n).of_le (le_of_eq ?_)⟩
  --> ⊢ … / (100 * 2 ^ (stream.shift + 21)) = ∑ i ∈ range 64, ∑ i_1 ∈ range (stream.trials / 65536 + 1), (∑ i_2 ∈ range 1024, (2 ^ 52 + x ((i_1 * 64 + i) * 1024 + i_2)) - 2 ^ 62) / (100 * 2 ^ (stream.shift + 21))
  have : ∑ _ ∈ range 1024, (2 ^ 52 : ℝ) = 2 ^ 62 := by rw [sum_const, card_range]; /-> ⊢ 1024 • 2 ^ 52 = 2 ^ 62 -/ norm_num
  --> this : ∑ x ∈ range 1024, 2 ^ 52 = 2 ^ 62
  rw [sum_comm]; /-> ⊢ … = ∑ y ∈ range (stream.trials / 65536 + 1), ∑ x_1 ∈ range 64, (∑ i ∈ range 1024, (2 ^ 52 + x ((y * 64 + x_1) * 1024 + i)) - 2 ^ 62) / (100 * 2 ^ (stream.shift + 21)) -/ simp only [↓Tab.sum_range_mul, sum_add_distrib, this, add_sub_cancel_left, sum_div, mul_comm 64, mul_comm 1024]

theorem above_score [World] [Fact Tab.Checks] [Fact Res.Checks] [Fact Walk.Checks] [Fact Checks] (h : stream.Checks) {ψ} (t : Trial ψ) :
    score.Fair ∧ Above Δ score.run ((if lowerSide then -1 else 1) * (8 * Dimer.CC.mom ψ ∅ 1 R₀)) := by
  let ℓ := ((-1) ^ lowerSide.toNat * 2 ^ 24 : ℝ) • Dimer.CC.mom ψ ∅ 1
  refine (above_scoreWith (x := fun i => (stream.draw i).E fun t => if t.live then t.w * ℓ t.poly else 0) ((Scheme.Checks.eq_1 _).mp h).1 fun i => ?_).imp_right
    (·.of_le (by rw [h.sum_draw ℓ (by omega)]; unfold ℓ; cases lowerSide <;> apply le_of_eq <;> simp <;> field))
  --> i : ℕ
  --> ⊢ Mean (trial (fun s => walk ((s.resize CAP).neg lowerSide.toNat) (Walk.hint (term_round 4) s.nk (s.net.ids.get 0 / 64))) i) (↑budget - (stream.draw i).E fun t => if t.live = true then ↑t.w * ℓ t.poly else 0)
  refine .bind' (fun t => budget + -1 * if t.live then t.w * ℓ t.poly else 0) (stream.fair_draw i) (fun d j => ?_)
    (by rw [(stream.fair_draw i).E_add, E_const, E_const_mul]; /-> ⊢ (↑budget + -1 * …) ≤ ↑budget - (stream.draw i).E fun t => if t.live = true then ↑t.w * ℓ t.poly else 0 -/ linarith)
  --> d : Chance.Draw;  j : ℕ
  --> ⊢ Mean (if (stream.draw i d j).w = 0 then pure budget else if (stream.draw i d j).live = true then … (stream.draw i d j).state (stream.draw i d j).w budget else pure budget) (↑budget + -1 * if (stream.draw i d j).live = true then ↑(stream.draw i d j).w * ℓ (stream.draw i d j).poly else 0)
  generalize e : stream.draw i d j = s
  --> s : Pick;  e : stream.draw i d j = s
  --> ⊢ Mean (if s.w = 0 then pure budget else if s.live = true then … s.state s.w budget else pure budget) (↑budget + -1 * if s.live = true then ↑s.w * ℓ s.poly else 0)
  refine .ite (fun n => .pure (by simp [n])) fun n => .ite (fun l => ?_) fun l => .pure (by simp [l])
  --> n : ¬s.w = 0;  l : s.live = true  ⊢ Mean (… s.state s.w budget) …
  obtain ⟨c, f, u, K, r, e⟩ := Scheme.rep_draw e n l
  --> c : s.w ≤ stream.cap s.state.nk s.state.nu;  f : s.state.Fits;  u : Ten;  K : Ends Pt
  --> r : s.state.Rep { net := u, ket := K, bra := 0, holes := ∅ };  e : u.poly K = s.poly
  replace r := (r.resize f CAP).neg lowerSide.toNat
  --> r : ((s.state.resize CAP).neg lowerSide.toNat).Rep (….neg lowerSide.toNat)
  refine (r.walk t _ _ _ ?_).mono (by simp [l, ℓ, Dia.val_ket, e]; /-> ⊢ ↑budget - ↑s.w * (2 ^ 24 * ((-1) ^ lowerSide.toNat * ((Dimer.CC.mom ψ ∅) 1) s.poly)) + ↑s.w * ((-1) ^ lowerSide.toNat * 2 ^ 24 * ((Dimer.CC.mom ψ ∅) 1) s.poly) ≤ ↑budget -/ linarith)
  --> ⊢ ↑s.w * (2 ^ 24 * Dia.val ψ ({ net := u, ket := K, bra := 0, holes := ∅ }.neg lowerSide.toNat)) ≤ ↑budget
  grw [le_abs_self (Dia.val ..), r.val_le t.occ, St.bound, r.nb, ← Nat.cast_mul, Nat.cast_le]
  --> ⊢ s.w * boundOf ((s.state.resize CAP).neg lowerSide.toNat).nu ((s.state.resize CAP).neg lowerSide.toNat).nk (Multiset.card ….bra) ≤ budget
  exact (Nat.mul_le_of_le_div _ _ _ (le_min_iff.1 c).2).trans (min_le_right ..)

attribute [irreducible] score Δ

end
end MC.Term
end

section -- Res.Code
/-! Rules that make the extracted program faster. -/

noncomputable section
namespace MC.Res
open Numerics Finset Ex Tab

variable (n c : ℕ) (g : ℕ → ℕ → ℕ)

/-- Reads the main factors of some items, in a loop in which the cache misses overlap. -/
@[code] def preload (a e : ℕ) : ℕ := ∑ k ∈ range (8 * (e - a)), g (item (a + k / 8) / base 4 / radix 4) (15 * (k % 8) - 1)

@[code] theorem listSum_code (s p) : listSum n c g s p = box (
    let ℓ := nShapes * c + s; let a := start ℓ; let e := start (ℓ + 1)
    if e ≤ a then enc 0 else
      let K := nBlocks c a e; let h := heavy n s
      withLit n fun n => withLit c fun c => keep (if n = 4 ∧ c = 5 ∧ p = 0 then preload g a e else 0) <|
        if K = 1 then blockTotal (blockSum n c g) p a e 0 h else total h (blocksSum (blockSum n c g) p a e K h)) := by
  simp only [listSum, keep_eq]

/-- `packed`, for where g++ would choose the lane by a branch. -/
def steady (b N m : ℕ) (f : ℕ → ℕ → ℕ) (r p : ℕ) : ℕ :=
  let S := m / lanes b + 1; let w := topTab (S * N) (packedWord b m f) (S * r + p / lanes b)
  w % 2 ^ 31 * ((p + 1) % 2) + w / 2 ^ 32 % 2 ^ 31 * (p % 2)

@[code] theorem traceAt_code (t p y) : traceAt n (stock c g) t p y =
    let f := steady 32 (Src.count (2 * c) + 1) (np (2 * c)) (fun t p => if t < Src.count (2 * c) then g t p else 2 ^ 30) (assume (t < 2 ^ 32) t)
    let p := assume (p < 1024) p
    f p + sumU (2 * n) fun l => f (transposed n p (assume (y < 16) y) l) := by
  have e (w q) : getLane 32 w q % 2 ^ 31 = w % 2 ^ 31 * ((q + 1) % 2) + w / 2 ^ 32 % 2 ^ 31 * (q % 2) := by
    obtain h | h := q.mod_two_eq_zero_or_one <;> simp [getLane, lanes, lane, Nat.add_mod, h]
  simp only [traceAt, stock, packed, steady, e, show lanes 32 = 2 from rfl]

/-- A sum is cut into 64 parts for the threads, but a table into 1024. -/
@[code] theorem scoreWith_code (walk) : Term.scoreWith walk = fun d j =>
    let n := Term.stream.trials / 65536 + 1
    let T := memo (n * 64) fun b => (Term.blocks walk b).fresh d (2 ^ 32 * (2 ^ 6 * j + b % 64) + b / 64)
    ∑ l ∈ range 64, ∑ s ∈ range n, (T (s * 64 + l) - 2 ^ 62 : ℝ) / (100 * 2 ^ (Term.stream.shift + 21)) := by
  funext d j; simp only [Term.scoreWith, Rnd.sum, memo_eq]
  --> d : Chance.Draw;  j : ℕ
  --> ⊢ ∑ i ∈ range 64, ∑ x ∈ range (Term.stream.trials / 65536 + 1), (↑((Term.blocks walk (x * 64 + i)).fresh d (2 ^ 32 * (2 ^ 6 * j + i) + x)) - 2 ^ 62) / … = ∑ l ∈ range 64, ∑ s ∈ range (Term.stream.trials / 65536 + 1), (↑((Term.blocks walk (s * 64 + l)).fresh d (2 ^ 32 * (2 ^ 6 * j + (s * 64 + l) % 64) + (s * 64 + l) / 64)) - 2 ^ 62) / (100 * 2 ^ (Term.stream.shift + 21))
  exact sum_congr rfl fun l h => by simp only [mul_comm _ 64, div_mod (mem_range.1 h)]

end MC.Res
end
end

section -- Res.Solve
/-! What work/sel/solve.py calls. -/

namespace MC.Res
open Ex Tab

noncomputable def peek (n i t p : ℕ) : ℕ :=
  if i = 0 then below n (lowerTab n · (np (2 * n) * t + p)) else enc (if i = 1 then amps n t p - 2 ^ 30 else residual n t p)

@[code] theorem peek_fn (n i) : Fn (peek (lit n) (lit i)) := ⟨⟩

def Peek : Prop := ∀ t < nShapes, 0 < sumU 15 fun e => peek (e / 3 + 1) (e % 3) t t

end MC.Res
end

section -- Sos.Letters
/-! Letters on sites, as operators. -/

namespace Sos
open Finset Numerics Dimer
open scoped Matrix

noncomputable section

/-- The `n`-th conjunct of `h`, from 0. -/
macro "fact% " h:term:max n:num : term => do
  let mut t := h
  for _ in [0:n.getNat] do t ← `(And.right $t)
  `(And.left $t)

variable {L : ℕ} {A : Type} [Ring A] [Algebra ℝ A] [StarRing A] (S : GroundState (ZMod L) A)

def pos (s : ℕ) : ZMod L × ZMod L := ((s / 64 % 64 : ℕ), (s % 64 : ℕ))

def EM (l m : ℕ) : M4 := .of fun p q => E l m p q

def op (s l m : ℕ) : A := S.st (pos s) (EM l m)

theorem pos_mod (s) : (pos (s % 4096) : ZMod L × _) = pos s := by
  unfold pos; congr 2 <;> omega

theorem op_comm (hL : 64 ≤ L) {s r} (h : s % 4096 ≠ r % 4096) (l m l' m') :
    Commute (op S s l m) (op S r l' m') := by
  refine S.comm ?_ _ _
  --> ⊢ pos s ≠ pos r
  have e (x : ℕ) : x % 64 % L = x % 64 := Nat.mod_eq_of_lt (by omega)
  simp only [pos, Ne, Prod.mk.injEq, ZMod.natCast_eq_natCast_iff', e]
  --> ⊢ ¬(s / 64 % 64 = r / 64 % 64 ∧ s % 64 = r % 64)
  omega

theorem exists_sym (g) : ∃ φ : A →⋆ₐ[ℝ] A, φ S.H = S.H ∧ (∀ X, S.ω (φ X) = S.ω X) ∧
    ∀ s r, maps g s r = 1 → ∀ l m, φ (op S s l m) = op S r l m := …  -- left out, as it's much like another proof

theorem signed_eq (n x) : signed n x = (-1) ^ n * x := …  -- left out, as it's much like another proof

theorem abs_le_one_of_sq {X : A} (h : S.ω (star X * X) ≤ 1) : |S.ω X| ≤ 1 := …  -- left out, as it's much like another proof

variable (hF : Facts)
include hF

theorem op_zero (s) {m} (h : m < 16) : op S s 0 m = 1 := by
  have : EM 0 m = 1 := by
    ext p q
    --> p q : Fin 4  ⊢ EM 0 m p q = 1 p q
    exact ((fact% hF 3) m h p p.2 q q.2).trans (if_congr Fin.val_inj rfl rfl)
  rw [op, this, map_one]

theorem star_op (s) {l m} (hl : l < 16) (hm : m < 16) :
    star (op S s l m) = (-1 : ℝ) ^ SG l • op S s (TL l) m := by
  rw [op, S.star_st, op, ← map_smul]
  --> ⊢ (S.st (pos s)) (EM l m)ᵀ = (S.st (pos s)) ((-1) ^ SG l • EM (TL l) m)
  congr 1
  --> ⊢ (EM l m)ᵀ = (-1) ^ SG l • EM (TL l) m
  ext p q
  --> p q : Fin 4  ⊢ (EM l m)ᵀ p q = ((-1) ^ SG l • EM (TL l) m) p q
  exact ((fact% hF 5) l hl m hm p p.2 q q.2).1.trans (signed_eq ..)

-- Left out here: 23 repetitive declarations (op_contracts, abs_word_le, word_odd, …, gather_eq).
end
end Sos
namespace Sos
open Finset Numerics Dimer
open scoped Polynomial TensorProduct
noncomputable section
variable {L : ℕ} {A : Type} [Ring A] [Algebra ℝ A] [StarRing A] (S : GroundState (ZMod L) A)
variable (hF : Facts) (hL : 64 ≤ L)
include hF

theorem sp_zero (s a) : sp S s 0 a = 1 := by
  rw [sp, (fact% hF 1).1, sum_range_one, zero_mul, mono_zero, op_zero S hF _ (by omega)]
  --> ⊢ 1 ⊗ₜ[ℝ] 1 = 1
  rfl

theorem dim_le {l} (h : l < 16) : DIM l ≤ 5 := ((fact% hF 2) l h).1

theorem colp_pack (n t s) (h : pack n t s < 16777216) : colp S s (pack n t s) =
    oprod n fun c => if sit t c = s then slotp S (SLOT t c) else 1 := …  -- left out, as it's much like another proof

theorem colp_eq (t c) : colp S (sit t c) (COL t c) =
    ∑ o ∈ range (NO (trip (COL t c))), outp S t c (OL (trip (COL t c)) o % 16) := …  -- left out, as it's much like another proof

include hL

theorem slots_eq_cols {t} (ht : t < NI) :
    (oprod W fun c => slotp S (SLOT t c)) = oprod W fun c => colp S (sit t c) (COL t c) := by
  refine (oprod_congr fun d hd => (oprod_single (last_spec t hd).1 _).symm).trans <|
    (oprod_comm (fun c d => if last W t (sit t d) = c then slotp S (SLOT t d) else 1)
      fun c c' d d' h => ?_).symm.trans (oprod_congr fun c hc => ?_)
  --> c c' d d' : ℕ;  h : c ≠ c'
  --> ⊢ Commute (if last W t (sit t d) = c then slotp S (SLOT t d) else 1) (if last W t (sit t d') = c' then slotp S (SLOT t d') else 1)
  · split_ifs with a b
    --> a : last W t (sit t d) = c;  b : last W t (sit t d') = c'
    --> ⊢ Commute (slotp S (SLOT t d)) (slotp S (SLOT t d'))
    · unfold slotp cp sp
      --> ⊢ Commute (∑ m ∈ range (DIM (SLOT t d / 4096 % 256 % 8)), mono (m * 5 ^ (SLOT t d / 4096 % 256 / 8)) ⊗ₜ[ℝ] op S (SLOT t d % 4096) (SLOT t d / 4096 % 256 % 8) m) (∑ m ∈ range (DIM (SLOT t d' / 4096 % 256 % 8)), mono (m * 5 ^ (SLOT t d' / 4096 % 256 / 8)) ⊗ₜ[ℝ] op S (SLOT t d' % 4096) (SLOT t d' / 4096 % 256 % 8) m)
      refine commute_sum_tmul (A := A) fun _ _ _ _ => ?_
      --> x✝² : x✝³ ∈ range (DIM (SLOT t d / 4096 % 256 % 8))
      --> x✝ : x✝¹ ∈ range (DIM (SLOT t d' / 4096 % 256 % 8))
      --> ⊢ Commute (op S (SLOT t d % 4096) (SLOT t d / 4096 % 256 % 8) x✝³) (op S (SLOT t d' % 4096) (SLOT t d' / 4096 % 256 % 8) x✝¹)
      apply op_comm S hL
      --> ⊢ SLOT t d % 4096 % 4096 ≠ SLOT t d' % 4096 % 4096
      rw [Nat.mod_mod, Nat.mod_mod]
      --> ⊢ SLOT t d % 4096 ≠ SLOT t d' % 4096
      exact fun e : sit t d = sit t d' => h (by rw [← a, e, b])
    --> a : last W t (sit t d) = c;  b : ¬last W t (sit t d') = c'  ⊢ Commute (slotp S (SLOT t d)) 1
    all_goals simp only [Commute.one_left, Commute.one_right]
  --> c : ℕ;  hc : c < W
  --> ⊢ (oprod W fun d => if last W t (sit t d) = c then slotp S (SLOT t d) else 1) = colp S (sit t c) (COL t c)
  have := (fact% hF 17) t ht c hc
  --> this : COL t c < 16777216
  rw [COL] at this ⊢
  --> this : (if last W t (sit t c) = c then pack W t (sit t c) else 0) < 16777216
  --> ⊢ … = colp S (sit t c) (if last W t (sit t c) = c then pack W t (sit t c) else 0)
  split_ifs at this ⊢ with e
  --> e : last W t (sit t c) = c;  this : pack W t (sit t c) < 16777216
  --> ⊢ … = colp S (sit t c) (pack W t (sit t c))
  · rw [colp_pack S hF _ _ _ this]
    --> ⊢ … = oprod W fun c_1 => if sit t c_1 = sit t c then slotp S (SLOT t c_1) else 1
    exact oprod_congr fun d hd => if_congr ⟨fun h => by rw [← h, (last_spec t hd).2],
      fun h => by rw [h, e]⟩ rfl rfl
  --> e : ¬last W t (sit t c) = c;  this : 0 < 16777216
  --> ⊢ (oprod W fun d => if last W t (sit t d) = c then slotp S (SLOT t d) else 1) = colp S (sit t c) 0
  · rw [oprod_congr fun d hd => if_neg fun h => e (by rw [← h, (last_spec t hd).2])]
    --> ⊢ (oprod W fun d => 1) = colp S (sit t c) 0
    simp [colp, cp, sp_zero S hF]

theorem sum_items : ∑ t ∈ range NI, item S t = ∑ p ∈ range N, part S p := by
  refine (sum_congr rfl fun t ht => ?_).trans (sum_ragged (fun t e =>
    ev S (G t) (oprod W fun c => outp S t c (dg (letters W t e) c))) SO.eq_def (fact% hF 18)).symm
  --> t : ℕ;  ht : t ∈ range NI
  --> ⊢ item S t = ∑ e ∈ range (CNT t), (ev S (G t)) (oprod W fun c => outp S t c (dg (letters W t e) c))
  rw [item, slots_eq_cols S hF hL (mem_range.1 ht), ← map_sum]
  --> ⊢ (ev S (G t)) (oprod W fun c => colp S (sit t c) (COL t c)) = (ev S (G t)) (∑ x ∈ range (CNT t), oprod W fun c => outp S t c (dg (letters W t x) c))
  simp only [colp_eq S hF]
  --> ⊢ (ev S (G t)) (oprod W fun c => ∑ o ∈ range (NO (trip (COL t c))), outp S t c (OL (trip (COL t c)) o % 16)) = …
  exact congrArg _ (oprod_sum (outp S t) _ (fun c => OL (trip (COL t c))) (letters · t ·)
    (fun _ _ => letters.eq_def ..) W)

theorem part_eq {p q g z s} (hp : p < N) (hz : z < 2) (h : Numerics.matches p q g z s = 1) :
    part S p = ∑ e ∈ range (∏ c ∈ range W, DIM (dg (OUTS q) c)),
      signed (z * PSG p) (gather W (ST p) (OUTS p) s (colours W (OUTS q) e) 0) *
      S.ω (oprod W fun c => op S (sit (ST q) c) (dg (OUTS q) c) (dg (colours W (OUTS q) e) c)) := …  -- left out, as it's much like another proof

theorem bucket_le {b} (hb : b < NB) (hN : BO (b + 1) ≤ N) :
    |∑ e ∈ range (BO (b + 1) - BO b), part S (PERM (BO b + e))| ≤ RES b := by
  obtain ⟨-, h0, h⟩ := (fact% hF 22).2.2 b hb
  --> h0 : NS b ≠ 0
  --> h : ∀ e < BO (b + 1) - BO b, ∀ r < NS b, entry (PERM (BO b + e)) (PERM (BO b)) (EO b + e * NS b + r) = 1
  have h1 (x : ℝ) : x * NS b = ∑ r ∈ range (NS b), x := by simp [mul_comm]
  rw [RES, le_div_iff₀ (Nat.cast_pos.2 (Nat.pos_of_ne_zero h0)), ← Nat.abs_cast (NS b), ← abs_mul, sum_mul]
  --> ⊢ |∑ i ∈ range (BO (b + 1) - BO b), part S (PERM (BO b + i)) * ↑(NS b)| ≤ ∑ e ∈ range (∏ c ∈ range W, DIM (dg (OUTS (PERM (BO b))) c)), Numerics.residual b (OUTS (PERM (BO b))) (colours W (OUTS (PERM (BO b))) e)
  simp only [h1]
  --> ⊢ |∑ x ∈ range (BO (b + 1) - BO b), ∑ r ∈ range (NS b), part S (PERM (BO b + x))| ≤ …
  rw [sum_congr rfl fun e he => sum_congr rfl fun r hr => part_eq S hF hL
    ((fact% hF 20) (BO b + e) (by have := mem_range.1 he; omega)) (Nat.mod_lt _ two_pos)
    (h e (mem_range.1 he) r (mem_range.1 hr)), sum_comm_cycle]
  refine (abs_sum_le_sum_abs ..).trans (sum_le_sum fun k _ => ?_)
  --> k : ℕ;  x✝ : k ∈ range (∏ c ∈ range W, DIM (dg (OUTS (PERM (BO b))) c))  ⊢ (long)
  simp only [← sum_mul, Numerics.residual]
  split_ifs with h
  --> h : charge 0 (OUTS (PERM (BO b))) (colours W (OUTS (PERM (BO b))) k) = 1 ∨ charge 1 (OUTS (PERM (BO b))) (colours W (OUTS (PERM (BO b))) k) = 1
  --> ⊢ |(∑ i ∈ range (BO (b + 1) - BO b), ∑ i_1 ∈ range (NS b), signed (EH (EO b + i * NS b + i_1) / 131072 % 2 * PSG (PERM (BO b + i))) (gather W (Numerics.ST (PERM (BO b + i))) (OUTS (PERM (BO b + i))) (ES (EO b + i * NS b + i_1)) (colours W (OUTS (PERM (BO b))) k) 0)) * S.ω (oprod W fun c => op S (sit (Numerics.ST (PERM (BO b))) c) (dg (OUTS (PERM (BO b))) c) (dg (colours W (OUTS (PERM (BO b))) k) c))| ≤ 0
  · rcases h with h | h <;>
      rw [word_odd S hF _ _ _ _ (dg_lt _) (dg_lt _) (by omega) h, mul_zero, abs_zero]
  --> h : ¬(charge 0 (OUTS (PERM (BO b))) (colours W (OUTS (PERM (BO b))) k) = 1 ∨ charge 1 (OUTS (PERM (BO b))) (colours W (OUTS (PERM (BO b))) k) = 1)
  --> ⊢ (long)
  · rw [abs_mul]
    exact mul_le_of_le_one_right (abs_nonneg _) (abs_word_le S hF _ _ _ _ (dg_lt _) (dg_lt _))

theorem engine : |∑ t ∈ range NI, item S t| ≤ TOTAL := by
  obtain ⟨h0, h1, h2⟩ := fact% hF 22
  --> h0 : BO 0 = 0;  h1 : BO NB = N
  --> h2 : ∀ b < NB, BO b ≤ BO (b + 1) ∧ NS b ≠ 0 ∧ ∀ e < BO (b + 1) - BO b, ∀ r < NS b, entry (PERM (BO b + e)) (PERM (BO b)) (EO b + e * NS b + r) = 1
  have mono (d c) (h : d < c) : c < N →
      KEY (PERM d) < KEY (PERM c) ∨ KEY (PERM d) = KEY (PERM c) ∧ PERM d < PERM c := by
    induction c, h using Nat.le_induction with
    --> ⊢ d.succ < N → KEY (PERM d) < KEY (PERM d.succ) ∨ KEY (PERM d) = KEY (PERM d.succ) ∧ PERM d < PERM d.succ
    | base => exact fun h => (fact% hF 21) d (by omega)
    --> hmn✝ : d.succ ≤ c
    --> ih : c < N → KEY (PERM d) < KEY (PERM c) ∨ KEY (PERM d) = KEY (PERM c) ∧ PERM d < PERM c
    --> ⊢ c + 1 < N → KEY (PERM d) < KEY (PERM (c + 1)) ∨ KEY (PERM d) = KEY (PERM (c + 1)) ∧ PERM d < PERM (c + 1)
    | succ c _ ih => have := (fact% hF 21) c; /-> this : c < N - 1 → KEY (PERM c) < KEY (PERM (c + 1)) ∨ KEY (PERM c) = KEY (PERM (c + 1)) ∧ PERM c < PERM (c + 1) -/ omega
  have le (b) (h : b ≤ NB) : BO b ≤ N := by
    induction h using Nat.decreasingInduction with
    --> ⊢ BO NB ≤ N
    | self => exact h1.le
    --> h : b < NB;  ih : BO (b + 1) ≤ N
    | of_succ b h ih => exact (h2 b h).1.trans ih
  rw [sum_items S hF hL, sum_perm (range_perm (fact% hF 20) fun c hc d hd e => by
    --> c : ℕ;  hc : c < N;  d : ℕ;  hd : d < c;  e : PERM d = PERM c  ⊢ False
    simpa [e] using mono d c hd hc), ← h1,
    sum_blocks _ NB fun b hb => (Nat.add_sub_cancel' (h2 b hb).1).symm, h0, sum_range_zero, zero_add]
  --> ⊢ |∑ i ∈ range NB, ∑ e ∈ range (BO (i + 1) - BO i), part S (PERM (BO i + e))| ≤ TOTAL
  exact (abs_sum_le_sum_abs ..).trans <| sum_le_sum fun b hb =>
    bucket_le S hF hL (mem_range.1 hb) (le _ (mem_range.1 hb))

-- Left out here: 14 repetitive declarations (ex, ex_mono, mono_induction, …, pairv).
end
open Algebra.TensorProduct (tmul_mul_tmul)
noncomputable section
variable {L : ℕ} {A : Type} [Ring A] [Algebra ℝ A]
variable [StarRing A] (S : GroundState (ZMod L) A)

theorem slotp_mk (s) {l a} (hl : l < 8) (ha : a < 32) : slotp S (Numerics.mk s l a) = sp S s l a := by
  trans sp S (s % 4096) l a
  --> ⊢ slotp S (Numerics.mk s l a) = sp S (s % 4096) l a
  · rw [slotp, cp, Numerics.mk]
    --> ⊢ sp S ((s % 4096 + 4096 * (l + 8 * a)) % 4096) ((s % 4096 + 4096 * (l + 8 * a)) / 4096 % 256 % 8) ((s % 4096 + 4096 * (l + 8 * a)) / 4096 % 256 / 8) = sp S (s % 4096) l a
    congr 1 <;> omega
  --> ⊢ sp S (s % 4096) l a = sp S s l a
  · simp only [sp, op, pos_mod]

-- Left out here: 7 repetitive declarations (pos_nbr, slots_eq, item_eq, …, ev_pair).
variable (hF : Facts) (hL : 64 ≤ L)
include hF
include hL

theorem pair_eq {p} (hp : p < NP) (hi : PI p < FO NF) :
    ∑ h ∈ range (nterms (PJ p)), item S (Numerics.IO p + h) = pairv S (PI p) (PJ p) (PK p) := by
  rw [sum_congr rfl fun h hh => item_eq S hF hp (mem_range.1 hh), ← mul_sum, ← map_sum, ← mul_sum,
    sum_terms S hF ((fact% hF 15) p hp).2.2.2, ev_pair S hF hL _ hi ((fact% hF 15) p hp).2.1]

theorem sum_pairs : ∑ t ∈ range NI, item S t =
    ∑ i ∈ range (FO NF), ∑ e ∈ range (NJ i), ∑ k ∈ range (NG (FAM i)), pairv S i (LO i + e) k := by
  have hP (i) : PO (i + 1) = PO i + NJ i * NG (FAM i) := PO.eq_def _
  rw [NI, sum_blocks _ NP (cnt := fun p => nterms (PJ p)) fun _ _ => Numerics.IO.eq_def _,
    Numerics.IO, NP, sum_blocks _ _ fun i _ => hP i, PO]
  --> ⊢ ∑ p ∈ range (if 0 = 0 then 0 else Numerics.IO (0 - 1) + nterms (PJ (0 - 1))), item S p + (∑ p ∈ range (if 0 = 0 then 0 else PO (0 - 1) + NJ (0 - 1) * NG (FAM (0 - 1))), ∑ e ∈ range (nterms (PJ p)), item S (Numerics.IO p + e) + ∑ i ∈ range (FO NF), ∑ e ∈ range (NJ i * NG (FAM i)), ∑ e_1 ∈ range (nterms (PJ (PO i + e))), item S (Numerics.IO (PO i + e) + e_1)) = …
  simp only [if_true, sum_range_zero, zero_add]
  --> ⊢ ∑ i ∈ range (FO NF), ∑ e ∈ range (NJ i * NG (FAM i)), ∑ e_1 ∈ range (nterms (PJ (PO i + e))), item S (Numerics.IO (PO i + e) + e_1) = ∑ i ∈ range (FO NF), ∑ e ∈ range (NJ i), ∑ k ∈ range (NG (FAM i)), pairv S i (LO i + e) k
  refine sum_congr rfl fun i hi => ?_
  --> i : ℕ;  hi : i ∈ range (FO NF)
  --> ⊢ ∑ e ∈ range (NJ i * NG (FAM i)), ∑ e_1 ∈ range (nterms (PJ (PO i + e))), item S (Numerics.IO (PO i + e) + e_1) = ∑ e ∈ range (NJ i), ∑ k ∈ range (NG (FAM i)), pairv S i (LO i + e) k
  rw [← sum_divMod]
  --> ⊢ … = ∑ p ∈ range (NJ i * NG (FAM i)), pairv S i (LO i + p / NG (FAM i)) (p % NG (FAM i))
  refine sum_congr rfl fun e he => ?_
  --> e : ℕ;  he : e ∈ range (NJ i * NG (FAM i))  ⊢ … = pairv S i (LO i + e / NG (FAM i)) (e % NG (FAM i))
  rw [mem_range] at hi he
  --> hi : i < FO NF;  he : e < NJ i * NG (FAM i)
  have a := (fact% hF 14) i hi e he
  --> a : PI (PO i + e) = i
  have b : PO (i + 1) ≤ NP := monotone_nat_of_le_succ (f := PO) (fun i => Nat.le.intro (hP i).symm) hi
  rw [pair_eq S hF hL (by rw [hP] at b; omega) (by rwa [a]), PJ, PK, a, Nat.add_sub_cancel_left]

end

end Sos
end

section -- Sos.Main
/-! Each family is a sum of squares; the bound follows. -/

namespace Sos
open Finset Numerics Dimer

noncomputable section
attribute [local irreducible] Numerics.Q cidx TOTAL

variable {L : ℕ} {A : Type} [Ring A] [Algebra ℝ A] [StarRing A] [StarModule ℝ A]
  (S : GroundState (ZMod L) A)

def form (m : ℕ) : A →ₗ[ℝ] A →ₗ[ℝ] ℝ :=
  ((LinearMap.mul ℝ A).compl₁₂ ⟨⟨star, star_add⟩, by simp⟩
    (.mulLeft ℝ (lft S m) + .mulRight ℝ (rgt S m))).compr₂ S.ω

theorem form_apply (m X Y) : form S m X Y = S.ω (star X * (lft S m * Y + Y * rgt S m)) := rfl

theorem form_symm {m} (h : m ≤ 1) (X Y) : form S m X Y = form S m Y X := by
  rw [form_apply, form_apply, ← S.real]
  --> ⊢ S.ω (star (star X * (lft S m * Y + Y * rgt S m))) = S.ω (star Y * (lft S m * X + X * rgt S m))
  interval_cases m <;> simp [lft, rgt, S.star_H, mul_add, mul_assoc, S.stationary]

theorem form_pos {m} (h : m ≤ 1) (X) : 0 ≤ form S m X X := by
  interval_cases m
  --> h : 0 ≤ 1  ⊢ 0 ≤ ((form S 0) X) X
  · simpa [form_apply, lft, rgt] using S.pos X
  --> h : 1 ≤ 1  ⊢ 0 ≤ ((form S 1) X) X
  · simpa [form_apply, lft, rgt, sub_eq_add_neg] using S.ground X

theorem gsum_eq (n i j k x y) :
    gsum n i j k x y = ∑ b ∈ range n, gterm i j k (BS b % 8) (x + b) (y + b) := …  -- left out, as it's much like another proof

theorem family_nonneg (hF : Facts) {f} (hf : f < NF) : 0 ≤ ∑ e ∈ range (FO (f + 1) - FO f),
    ∑ d ∈ range (NJ (FO f + e)), ∑ k ∈ range (NG (FAM (FO f + e))),
      pairv S (FO f + e) (LO (FO f + e) + d) k := …  -- left out, as it's much like another proof

theorem energy_bound (hF : Facts) (hL : 64 ≤ L) : SIDE * (S.e - TARGET) ≤ TOTAL := by
  refine le_trans ?_ (le_of_abs_le (engine S hF hL))
  --> ⊢ SIDE * (S.e - TARGET) ≤ ∑ t ∈ range NI, item S t
  obtain ⟨h0, h1, h2, h3, h4, h5, h6, h7, h8⟩ := fact% hF 7
  --> h0 : FO 0 = 2;  h1 : LEN 0 = 0;  h2 : LEN 1 = 0;  h3 : LO 1 = 1;  h4 : NJ 1 = 1;  h5 : NG (FAM 1) = 1
  --> h6 : MODE 1 = 2;  h7 : gram 1 1 0 0 0 = SIDE;  h8 : ∀ e < NJ 0, MODE (LO 0 + e) = 1
  rw [sum_pairs S hF hL, sum_blocks _ NF fun f hf => (Nat.add_sub_cancel' ((fact% hF 8) f hf).1).symm]
  --> ⊢ SIDE * (S.e - TARGET) ≤ ∑ p ∈ range (FO 0), ∑ e ∈ range (NJ p), ∑ k ∈ range (NG (FAM p)), pairv S p (LO p + e) k + ∑ i ∈ range NF, ∑ e ∈ range (FO (i + 1) - FO i), ∑ e_1 ∈ range (NJ (FO i + e)), ∑ k ∈ range (NG (FAM (FO i + e))), pairv S (FO i + e) (LO (FO i + e) + e_1) k
  refine le_add_of_le_of_nonneg ?_ (sum_nonneg fun f hf => family_nonneg S hF (mem_range.1 hf))
  --> ⊢ SIDE * (S.e - TARGET) ≤ …
  rw [h0, sum_range_succ, sum_range_one, sum_eq_zero fun e he => by
    --> e : ℕ;  he : e ∈ range (NJ 0)  ⊢ ∑ k ∈ range (NG (FAM 0)), pairv S 0 (LO 0 + e) k = 0
    simp [pairv, h8 e (mem_range.1 he), cw, h1, lft, rgt, S.stationary]]
  --> ⊢ SIDE * (S.e - TARGET) ≤ 0 + ∑ e ∈ range (NJ 1), ∑ k ∈ range (NG (FAM 1)), pairv S 1 (LO 1 + e) k
  simp [pairv, cw, h2, h3, h4, h5, h6, h7, lft, rgt, S.one, ← S.energy (pos 2080)]

theorem value_bound (hF : Facts) : SIDE * (value - BOUND) ≤ 0 :=
  bound_of_groundStates _ _ 64 fun L hL A _ _ _ _ S => by
    --> ⊢ SIDE * (S.e - 3 / 4 - BOUND) ≤ 0
    linarith [energy_bound S hF hL, fact% hF 23]

end

end Sos
end

section -- Top.Cross
/-! Diagrams between `ψ` on the bra side and any vector `ξ` on the ket side. -/

namespace MC.Dia
open Dimer Dimer.CC Finset
open scoped RealInnerProductSpace

variable {V : Type*} [Fintype V] [DecidableEq V] {T ψ ξ : Alg V} {d d' : Dia V} {K B E : Ends V} {H : Finset V} {t u : Ten}
  {x y : V} {a : ℕ}

noncomputable def cross (ψ ξ : Alg V) (d : Dia V) : Alg V →ₗ[ℝ] ℝ :=
  d.net.sum fun c => (innerₗ _).flip (P d.holes (zs d.ket c * ξ)) ∘ₗ .mulRight ℝ (zs d.bra c * ψ)

theorem cross_apply (F) : d.cross ψ ξ F = d.net.sum fun c => ⟪F * (zs d.bra c * ψ), P d.holes (zs d.ket c * ξ)⟫ := by
  simp [cross, Ten.sum, mul_assoc, real_inner_comm (F * _)]

attribute [irreducible] cross

theorem cross_one (h : d.ket = 0) : d.cross ψ ξ 1 = ⟪ξ, d.flip.vec ψ⟫ := by
  rw [vec, ← inner_P, real_inner_comm]
  --> ⊢ (cross ψ ξ d) 1 = ⟪d.flip.net.poly d.flip.ket * ψ, (P d.flip.holes) ξ⟫
  simp [cross_apply, h, flip, Ten.poly, Ten.sum, sum_mul, sum_inner, real_inner_smul_left]

theorem cross_eq_zero {F C} (h : F ∈ On C) (n : ¬Disjoint C (d.holes ∪ sites d.bra)) : d.cross ψ ξ F = 0 := by
  rw [disjoint_union_right, not_and_or, disjoint_comm] at n
  --> n : ¬Disjoint d.holes C ∨ ¬Disjoint C (sites d.bra)
  simp only [cross_apply, ← inner_P, ← mul_assoc]
  --> ⊢ (d.net.sum fun c => ⟪(P d.holes) (F * zs d.bra c * ψ), zs d.ket c * ξ⟫) = 0
  rcases n with n | n
  --> n : ¬Disjoint d.holes C
  · simp [P_on h, n]
  --> n : ¬Disjoint C (sites d.bra)
  · simp [mul_on h (on_zs _ _) n]

theorem Meets.cross (m : Meets d d') : d.cross ψ ξ 1 = d'.cross ψ ξ 1 := by
  induction m with
  --> ⊢ (Dia.cross ψ ξ d✝) 1 = (Dia.cross ψ ξ d✝) 1
  | refl => rfl
  | @head _ _ _ _ _ _ b _ n _ ih =>
    --> u✝ : Ten;  K✝ B✝ : Ends V;  H✝ : Finset V;  y✝ : V;  a✝¹ b : ℕ;  n : y✝ ∉ H✝
    --> a✝ : { net := u✝.link a✝¹ b, ket := K✝, bra := B✝, holes := insert y✝ H✝ }.Meets d✝
    --> ih : (Dia.cross ψ ξ { net := u✝.link a✝¹ b, ket := K✝, bra := B✝, holes := insert y✝ H✝ }) 1 = (Dia.cross ψ ξ d✝) 1
    --> ⊢ (Dia.cross ψ ξ { net := u✝, ket := (y✝, a✝¹) ::ₘ K✝, bra := (y✝, b) ::ₘ B✝, holes := H✝ }) 1 = (Dia.cross ψ ξ d✝) 1
    rw [← ih]
    --> ⊢ … = (Dia.cross ψ ξ { net := u✝.link a✝¹ b, ket := K✝, bra := B✝, holes := insert y✝ H✝ }) 1
    simp only [cross_apply, one_mul, Ten.link_sum, zs_cons, mul_assoc, inner_z_mul, D_P, if_neg n, D_z_mul, P_insert, if_true]
    --> ⊢ (u✝.sum fun c => ⟪zs B✝ c * ψ, (P H✝) (if c b = c a✝¹ then (P {y✝}) (zs K✝ c * ξ) else 0)⟫) = u✝.sum fun c => if c a✝¹ = c b then ⟪zs B✝ c * ψ, (P H✝) ((P {y✝}) (zs K✝ c * ξ))⟫ else 0
    congr! 2; simp only [eq_comm (b := (_ : Col) b)]; /-> x✝ : Col  ⊢ ⟪zs B✝ x✝ * ψ, (P H✝) (if x✝ b = x✝ a✝¹ then (P {y✝}) (zs K✝ x✝ * ξ) else 0)⟫ = if x✝ b = x✝ a✝¹ then ⟪zs B✝ x✝ * ψ, (P H✝) ((P {y✝}) (zs K✝ x✝ * ξ))⟫ else 0 -/ split <;> simp

theorem cross_expand (h : IsExp T ψ) (hx : x ∈ sites d.ket) (n : x ∉ sites d.bra) :
    d.cross ψ ξ 1 = ∑ C with x ∈ C, d.cross ψ ξ (comp C T) := by
  rw [← map_sum, ← occ_eq_sum, cross_apply, cross_apply]
  --> ⊢ (d.net.sum fun c => ⟪1 * (zs d.bra c * ψ), (P d.holes) (zs d.ket c * ξ)⟫) = d.net.sum fun c => ⟪(occ {x}) T * (zs d.bra c * ψ), (P d.holes) (zs d.ket c * ξ)⟫
  congr! 2 with c
  --> c : Col
  --> ⊢ ⟪1 * (zs d.bra c * ψ), (P d.holes) (zs d.ket c * ξ)⟫ = ⟪(occ {x}) T * (zs d.bra c * ψ), (P d.holes) (zs d.ket c * ξ)⟫
  trans ⟪occ {x} (zs d.bra c * ψ), P d.holes (zs d.ket c * ξ)⟫
  --> ⊢ … = ⟪(occ {x}) (zs d.bra c * ψ), (P d.holes) (zs d.ket c * ξ)⟫
  · conv_lhs => rw [← occ_empty ξ, ← sdiff_eq_empty_iff_subset.2 (singleton_subset_iff.2 hx), ← occ_mul (on_zs _ _)]
    --> ⊢ ⟪1 * (zs d.bra c * ψ), (P d.holes) ((occ {x}) (zs d.ket c * ξ))⟫ = …
    simp only [occ, P_eq, inner_dg, dg_dg, mul_comm, mul_one]
  --> ⊢ ⟪(occ {x}) (zs d.bra c * ψ), (P d.holes) (zs d.ket c * ξ)⟫ = …
  · rw [occ_mul (on_zs _ _), (disjoint_singleton_left.2 n).sdiff_eq_left, mul_left_comm]
    --> ⊢ ⟪zs d.bra c * (occ {x}) ψ, (P d.holes) (zs d.ket c * ξ)⟫ = ⟪zs d.bra c * ((occ {x}) T * ψ), (P d.holes) (zs d.ket c * ξ)⟫
    simp only [occ_single, h x, sum_mul, mul_assoc, mul_left_comm (z x _), z_mul_P]

theorem cross_poly (h : d.net.Fits (d.ket + d.bra)) : d.cross ψ ξ (t.poly E) = (d.attach t E).cross ψ ξ 1 := by
  rw [Ten.fits_add] at h
  --> h : d.net.Fits d.ket ∧ d.net.Fits d.bra
  simp only [cross_apply, attach, Ten.mul_sum _ h.1.1, zs_add, h.1.zs_glue, h.2.zs_glue]
  --> ⊢ (d.net.sum fun c => ⟪t.poly E * (zs d.bra c * ψ), (P d.holes) (zs d.ket c * ξ)⟫) = d.net.sum fun c => t.sum fun c' => ⟪1 * (zs (shiftLegs d.net.n E) (glue d.net.n c c') * zs d.bra c * ψ), (P d.holes) (zs d.ket c * ξ)⟫
  simp [Ten.poly, Ten.sum, sum_mul, sum_inner, real_inner_smul_left, mul_assoc]

theorem cross_dot (n : x ∉ H) : cross ψ ξ ⟨u, (x, a) ::ₘ K, B, H⟩ (dot x y) = cross ψ ξ ⟨u, K, (y, a) ::ₘ B, insert x H⟩ 1 := by
  simp only [cross_apply, dot, zs_cons, one_mul, sum_mul, sum_inner, mul_assoc, inner_z_mul _ _ x, D_P, n, D_z_mul, P_insert]
  --> ⊢ (u.sum fun c => ∑ x_1, ⟪z y x_1 * (zs B c * ψ), if False then 0 else (P H) (if True then if x_1 = c a then (P {x}) (zs K c * ξ) else 0 else z x (c a) * (D x x_1) (zs K c * ξ))⟫) = u.sum fun c => ⟪z y (c a) * (zs B c * ψ), (P H) ((P {x}) (zs K c * ξ))⟫
  congr! 2 with c
  --> c : Col
  --> ⊢ ∑ x_1, ⟪z y x_1 * (zs B c * ψ), if False then 0 else (P H) (if True then if x_1 = c a then (P {x}) (zs K c * ξ) else 0 else z x (c a) * (D x x_1) (zs K c * ξ))⟫ = ⟪z y (c a) * (zs B c * ψ), (P H) ((P {x}) (zs K c * ξ))⟫
  rw [Fintype.sum_eq_single (c a)] <;> simp +contextual

theorem inner_dot_vec (n : x ∉ H) : ⟪dot x y * ξ, vec ψ ⟨u, (x, a) ::ₘ K, 0, H⟩⟫ = cross ψ ξ ⟨u, (y, a) ::ₘ 0, K, insert x H⟩ 1 := by
  rw [← flip.eq_1 ⟨u, 0, _, H⟩, ← cross_one rfl]
  --> ⊢ (cross ψ (dot x y * ξ) { net := u, ket := 0, bra := (x, a) ::ₘ K, holes := H }) 1 = …
  simp only [cross_apply, dot, zs_cons, one_mul, sum_mul, mul_assoc, inner_z_mul _ _ x, D_P, n, P_insert]
  --> ⊢ (u.sum fun c => ⟪zs K c * ψ, if False then 0 else (P H) ((D x (c a)) (zs 0 c * ∑ x_1, z x x_1 * (z y x_1 * ξ)))⟫) = u.sum fun c => ⟪zs K c * ψ, (P H) ((P {x}) (z y (c a) * (zs 0 c * ξ)))⟫
  simp [D_z_mul]

theorem inner_dot_hole (h : y ∈ insert x d.holes) : ⟪dot x y * ξ, d.vec ψ⟫ = 0 := by
  rw [vec, ← inner_P]
  --> ⊢ ⟪(P d.holes) (dot x y * ξ), d.net.poly d.ket * ψ⟫ = 0
  obtain h | h := mem_insert.1 h <;> simp [dot, P_z, h]

theorem inner_occ_vec (h : H ⊆ sites d.ket) : ⟪occ H ξ, d.vec ψ⟫ = ⟪ξ, d.vec ψ⟫ := by
  conv_rhs => rw [vec, ← occ_empty ψ, ← sdiff_eq_empty_iff_subset.2 h, ← occ_mul (on_poly _ _)]
  --> ⊢ ⟪(occ H) ξ, vec ψ d⟫ = ⟪ξ, (P d.holes) ((occ H) (d.net.poly d.ket * ψ))⟫
  simp only [vec, occ, P_eq, inner_dg, dg_dg, mul_comm]

end MC.Dia
end

section -- Top.Crowd
/-! Choosing a pair of ends by its amplitude. The total is bounded by isoperimetry. -/

namespace MC.Var
open Finset Ex Numerics Walk
noncomputable section

def pamp (o : ℕ) : ℕ := if Short (offset o) then top_amp o / 2 else 0

def pulls (i : ℕ) : ℕ := pamp (rel 5397 i) + pamp (rel i 5397)

@[code] theorem pulls_table : Table pulls 10795 := ⟨⟩

def pull (x y : ℕ) : ℕ := pulls (y + (5397 - x))

def adjacent (o : ℕ) : ℕ := if o = 2569 ∨ o = 2571 ∨ o = 2314 ∨ o = 2826 then 1 else 0

def crowd (n : ℕ) : ℕ := let θ := top_par (4 + n); let c := top_par 1 - θ; let s := top_par (53 + n)
  n * ((n - 1) * θ + ∑ j ∈ range 441, (pamp (hop j) - (θ + c * adjacent (hop j)))) + c * (23 * n / 22 * 4 - if s * s < 4 * n then 2 * s + 2 else 0)

@[code] theorem crowd_table : Table crowd 48 := ⟨⟩

variable (v : Vec 16 12) (m : ℕ)

def pullAt (i : ℕ) : ℕ := if i ∈ bits m then sumMask pull (v.get i) (m % pow2 i) ⟨i, v.2⟩ else 0

def pairAt (i u : ℕ) : ℕ := if i = 63 then 63 else
  let t := foldMask seek pull (v.get i) (64 * u + 63) (m % pow2 i) ⟨i, v.2⟩
  if t / 64 < pamp (rel (v.get i) (v.get (t % 64))) then 64 * (t % 64) + i else 64 * i + t % 64

@[code] def findPair (u : ℕ) : ℕ :=
  let t := memoRec (v.len + 1) (fun T i => if i = 0 then 64 * u + 63 else let t := T (i - 1); if t % 64 = 63 then seek t (i - 1) (pullAt v m (i - 1)) else t) v.len
  pairAt v m (t % 64) (t / 64)

variable {v m} {S : Finset ℕ} {f g : ℕ → ℕ} {i x y : ℕ} {M : Type} [AddCommMonoid M]

theorem bits_erase (h : i ∈ bits m) : bits (m - 2 ^ i) = (bits m).erase i := (bits_sub (S := {i}) (by simpa)).trans (erase_eq ..).symm

def follows (f g : ℕ → ℕ) (i j : ℕ) : ℕ := if g j = g i ∧ f j = (f i + 1) % 22 then 1 else 0

/-- Each row has a last point, unless it is full. -/
theorem sum_follows (h : ∀ i ∈ S, ∀ j ∈ S, f i = f j → g i = g j → i = j) : 22 * (∑ i ∈ S, ∑ j ∈ S, follows f g i j + #(S.image g)) ≤ 23 * #S := by
  rw [card_eq_sum_card_image g S, ← sum_fiberwise_of_maps_to fun _ => mem_image_of_mem g, card_eq_sum_ones, ← sum_add_distrib, mul_sum, mul_sum]
  --> ⊢ ∑ i ∈ image g S, 22 * (∑ i ∈ S with g i = i, ∑ j ∈ S, follows f g i j + 1) ≤ ∑ i ∈ image g S, 23 * #({a ∈ S | g a = i})
  refine sum_le_sum (forall_mem_image.2 fun i m => ?_)
  --> i : ℕ;  m : i ∈ S
  --> ⊢ 22 * (∑ i ∈ S with g i = g i, ∑ j ∈ S, follows f g i j + 1) ≤ 23 * #({a ∈ S | g a = g i})
  have l (i) : ∑ j ∈ S, follows f g i j ≤ 1 := by simp [follows, card_le_one]; /-> ⊢ ∀ a ∈ S, g a = g i → f a = (f i + 1) % 22 → ∀ b ∈ S, g b = g i → f b = (f i + 1) % 22 → a = b -/ grind
  by_cases! e : ∃ a ∈ {a ∈ S | g a = g i}, ∑ j ∈ S, follows f g a j < 1
  --> e : ∃ a ∈ {a ∈ S | g a = g i}, ∑ j ∈ S, follows f g a j < 1
  · have := sum_lt_sum (fun i _ => l i) e; simp at this; /-> this : ∑ i ∈ S with g i = g i, ∑ j ∈ S, follows f g i j < #({a ∈ S | g a = g i}) -/ omega
  --> e : ∀ a ∈ {a ∈ S | g a = g i}, 1 ≤ ∑ j ∈ S, follows f g a j
  have n (k) : ∃ a ∈ {a ∈ S | g a = g i}, f a % 22 = (f i + k) % 22 := by
    induction k with
    --> ⊢ ∃ a ∈ {a ∈ S | g a = g i}, f a % 22 = (f i + 0) % 22
    | zero => exact ⟨i, by simpa⟩
    | succ k ih =>
      --> ih : ∃ a ∈ {a ∈ S | g a = g i}, f a % 22 = (f i + k) % 22
      --> ⊢ ∃ a ∈ {a ∈ S | g a = g i}, f a % 22 = (f i + (k + 1)) % 22
      obtain ⟨a, m, _⟩ := ih
      --> a : ℕ;  m : a ∈ {a ∈ S | g a = g i};  right✝ : f a % 22 = (f i + k) % 22
      obtain ⟨j, _, n⟩ := exists_ne_zero_of_sum_ne_zero (Nat.ne_of_gt (e a m))
      --> j : ℕ;  left✝ : j ∈ S;  n : follows f g a j ≠ 0
      clear e l h; exact ⟨j, by grind [follows]⟩
  have := card_le_card_of_surjOn (s := {a ∈ S | g a = g i}) (t := range 22) (f · % 22) fun k m => (n (k + 21 * f i)).imp (by clear * - m; /-> k : ℕ;  m : k ∈ ↑(range 22)  ⊢ ∀ (a : ℕ), a ∈ {a ∈ S | g a = g i} ∧ f a % 22 = (f i + (k + 21 * f i)) % 22 → a ∈ ↑({a ∈ S | g a = g i}) ∧ (fun x => f x % 22) a = k -/ grind)
  --> this : #(range 22) ≤ #({a ∈ S | g a = g i})
  grw [sum_le_card_nsmul _ _ 1 fun i _ => l i]; simp at this ⊢; /-> this : 22 ≤ #({a ∈ S | g a = g i})  ⊢ 22 * (#({i_1 ∈ S | g i_1 = g i}) + 1) ≤ 23 * #({i_1 ∈ S | g i_1 = g i}) -/ omega

theorem residue (_ : x < 22) (_ : y < 22) : ∃ r < 22, (y + 32 - x) % 22 = r ∧ (r = 9 → x = (y + 1) % 22) ∧ (r = 10 → y = x) ∧ (r = 11 → y = (x + 1) % 22) :=
  ⟨_, by omega, rfl, by omega, by omega, by omega⟩

def Spread (S : Finset ℕ) (f : ℕ → ℕ) : Prop := MM = 22 ∧ ∀ i ∈ S, Valid (f i) ∧ ∀ j ∈ S, f i = f j → i = j

namespace Spread
variable (h : Spread S f)
include h

theorem pull_eq (a : i ∈ S) (b : y ∈ S) : pull (f i) (f y) = pamp (rel (f i) (f y)) + pamp (rel (f y) (f i)) := by
  have := And.intro (h.2 i a).1 (h.2 y b).1
  --> this : Valid (f i) ∧ Valid (f y)
  simp only [Valid, h.1] at this
  --> this : (f i % 256 < 22 ∧ f i / 256 < 22) ∧ f y % 256 < 22 ∧ f y / 256 < 22
  generalize f i = a, f y = b at this
  --> a b : ℕ;  this : (a % 256 < 22 ∧ a / 256 < 22) ∧ b % 256 < 22 ∧ b / 256 < 22
  --> ⊢ pull a b = pamp (rel a b) + pamp (rel b a)
  obtain ⟨p, q⟩ : (b + (5397 - a)) % 256 + a % 256 = b % 256 + 21 ∧ (b + (5397 - a)) / 256 + a / 256 = b / 256 + 21 := by omega
  have e {a b c : ℕ} (h : c + a = b + 21) : c + 32 - 21 = b + 32 - a ∧ 53 - c = a + 32 - b := by clear * - h; omega
  simp only [pull, pulls, rel, h.1, Nat.reduceAdd, Nat.reduceDiv, Nat.reduceMod, e p, e q]

variable [Fact Tab.Checks]

theorem sum_rel (m : i ∈ S) (G : ℕ → M) (z : ∀ o, pamp o = 0 → G o = 0) :
    ∑ j ∈ S.erase i, G (rel (f i) (f j)) = ∑ k ∈ range 441 with shift (f i) (hop k) ∈ (S.erase i).image f, G (hop k) := by
  have s {y} := @shift_rel _ y (h.2 i m).1
  --> s : ∀ {y : ℕ}, Valid y → shift (f i) (rel (f i) y) = y ∧ rel (f i) (shift (f i) y) = y
  rw [← sum_image (g := hop) fun a p b q => (hop_inj (mem_range.1 (mem_filter.1 p).1) (mem_range.1 (mem_filter.1 q).1)).1, ← sum_image fun a p b q e => (h.2 a (mem_of_mem_erase p)).2 b (mem_of_mem_erase q) ?_]
  --> ⊢ ∑ x ∈ image (fun j => rel (f i) (f j)) (S.erase i), G x = ∑ x ∈ image hop ({k ∈ range 441 | …}), G x
  · refine (sum_subset ?_ fun o a b => z o (if_neg fun k => b ?_)).symm
    --> ⊢ … ⊆ image (fun j => rel (f i) (f j)) (S.erase i)
    · simp only [image_subset_iff, mem_filter, mem_image, mem_range]
      --> ⊢ ∀ (x : ℕ), (x < 441 ∧ ∃ a ∈ S.erase i, f a = shift (f i) (hop x)) → ∃ a ∈ S.erase i, rel (f i) (f a) = hop x
      exact fun k ⟨l, j, m, e⟩ => ⟨j, m, e ▸ (s (short_iff_hop.2 ⟨k, l, rfl⟩).valid).2⟩
    --> o : ℕ;  a : o ∈ image (fun j => rel (f i) (f j)) (S.erase i)
    --> b : o ∉ image hop ({k ∈ range 441 | shift (f i) (hop k) ∈ image f (S.erase i)});  k : Short (offset o)
    --> ⊢ o ∈ image hop ({k ∈ range 441 | shift (f i) (hop k) ∈ image f (S.erase i)})
    obtain ⟨⟨j, m, rfl⟩, k, l, e⟩ := mem_image.1 a, short_iff_hop.1 k
    --> j : ℕ;  m : j ∈ S.erase i;  a : rel (f i) (f j) ∈ image (fun j => rel (f i) (f j)) (S.erase i)
    --> b : rel (f i) (f j) ∉ image hop ({k ∈ range 441 | shift (f i) (hop k) ∈ image f (S.erase i)})
    --> k✝ : Short (offset (rel (f i) (f j)));  k : ℕ;  l : k < 441;  e : hop k = rel (f i) (f j)
    --> ⊢ rel (f i) (f j) ∈ image hop ({k ∈ range 441 | shift (f i) (hop k) ∈ image f (S.erase i)})
    exact mem_image.2 ⟨k, mem_filter.2 ⟨mem_range.2 l, by rw [e, (s (h.2 j (mem_of_mem_erase m)).1).1]; exact mem_image_of_mem f m⟩, e⟩
  --> a : ℕ;  p : a ∈ ↑(S.erase i);  b : ℕ;  q : b ∈ ↑(S.erase i);  e : rel (f i) (f a) = rel (f i) (f b)
  --> ⊢ f a = f b
  rw [← (s (h.2 a (mem_of_mem_erase p)).1).1, e, (s (h.2 b (mem_of_mem_erase q)).1).1]

theorem le_crowd : ∑ i ∈ S, ∑ j ∈ S.erase i, pamp (rel (f i) (f j)) ≤ crowd #S := by
  unfold crowd; extract_lets θ c s
  --> θ c s : ℕ
  --> ⊢ … ≤ #S * ((#S - 1) * θ + ∑ j ∈ range 441, (pamp (hop j) - (θ + c * adjacent (hop j)))) + c * (23 * #S / 22 * 4 - if s * s < 4 * #S then 2 * s + 2 else 0)
  let X (i) := f i % 256; let Y (i) := f i / 256
  have n (i) (a : i ∈ S) (j) (b : j ∈ S) (_ : X i = X j) (_ : Y i = Y j) := (h.2 i a).2 j b (by grind)
  --> n : ∀ i ∈ S, ∀ j ∈ S, X i = X j → Y i = Y j → i = j
  have a := sum_follows n; have b := sum_follows fun i a j b p q => n i a j b q p
  --> a : 22 * (∑ i ∈ S, ∑ j ∈ S, follows X Y i j + #(image Y S)) ≤ 23 * #S
  --> b : 22 * (∑ i ∈ S, ∑ j ∈ S, follows Y X i j + #(image X S)) ≤ 23 * #S
  have : s * s < 4 * #S → s < #(S.image X) + #(S.image Y) := fun l => by
    --> l : s * s < 4 * #S  ⊢ s < #(image X S) + #(image Y S)
    grw [card_le_card_of_injOn (t := S.image X ×ˢ S.image Y) (fun i => (X i, Y i)) (by intro; simp; grind) fun i a j b e => n i a j b congr($e.1) congr($e.2),
      card_product, ← mul_assoc, four_mul_le_sq_add, sq] at l
    --> l : s * s < (#(image X S) + #(image Y S)) * (#(image X S) + #(image Y S))
    exact Nat.mul_self_lt_mul_self_iff.1 l
  grw [← show ∑ i ∈ S, ∑ j ∈ S, (follows X Y i j + follows Y X i j + (follows X Y j i + follows Y X j i)) ≤ 23 * #S / 22 * 4 - if s * s < 4 * #S then 2 * s + 2 else 0 by
    have e (f g) : ∑ i ∈ S, ∑ j ∈ S, follows f g j i = ∑ i ∈ S, ∑ j ∈ S, follows f g i j := sum_comm
    simp only [sum_add_distrib]; rw [e, e]; clear_value s; split <;> grind, ← smul_eq_mul, ← sum_const, mul_sum, ← sum_add_distrib]
  --> ⊢ … ≤ ∑ x ∈ S, ((#S - 1) * θ + … + c * ∑ j ∈ S, (follows X Y x j + follows Y X x j + (follows X Y j x + follows Y X j x)))
  refine sum_le_sum fun i m => ?_
  --> i : ℕ;  m : i ∈ S
  --> ⊢ … ≤ … + c * ∑ j ∈ S, (follows X Y i j + follows Y X i j + (follows X Y j i + follows Y X j i))
  grw [sum_le_sum fun j _ => le_add_tsub (b := θ + c * adjacent (rel (f i) (f j))), sum_add_distrib,
    h.sum_rel m (fun o => pamp o - (θ + c * adjacent o)) (by simp +contextual), filter_subset, sum_add_distrib, sum_const, card_erase_of_mem m, add_right_comm, erase_subset, mul_sum, smul_eq_mul]
  --> ⊢ (#S - 1) * θ + ∑ k ∈ range 441, (pamp (hop k) - (θ + c * adjacent (hop k))) + ∑ x ∈ S, c * adjacent (rel (f i) (f x)) ≤ … + ∑ i_1 ∈ S, c * (follows X Y i i_1 + follows Y X i i_1 + (follows X Y i_1 i + follows Y X i_1 i))
  gcongr with j k
  --> j : ℕ;  k : j ∈ S
  --> ⊢ adjacent (rel (f i) (f j)) ≤ follows X Y i j + follows Y X i j + (follows X Y j i + follows Y X j i)
  have := And.intro (h.2 i m).1 (h.2 j k).1
  --> this : Valid (f i) ∧ Valid (f j)
  simp only [Valid, h.1] at this
  --> this : (f i % 256 < 22 ∧ f i / 256 < 22) ∧ f j % 256 < 22 ∧ f j / 256 < 22
  obtain ⟨⟨a, l, e, p⟩, b, -, k, q⟩ := residue this.1.1 this.2.1, residue this.1.2 this.2.2
  --> a : ℕ;  l : a < 22;  e : (f j % 256 + 32 - f i % 256) % 22 = a
  --> p : (a = 9 → f i % 256 = (f j % 256 + 1) % 22) ∧ (a = 10 → f j % 256 = f i % 256) ∧ (a = 11 → f j % 256 = (f i % 256 + 1) % 22)
  --> b : ℕ;  k : (f j / 256 + 32 - f i / 256) % 22 = b
  --> q : (b = 9 → f i / 256 = (f j / 256 + 1) % 22) ∧ (b = 10 → f j / 256 = f i / 256) ∧ (b = 11 → f j / 256 = (f i / 256 + 1) % 22)
  simp only [h.1, adjacent, follows, rel, X, Y, Nat.reduceAdd, e, k]; clear * - l p q
  --> ⊢ (if a + 256 * b = 2569 ∨ a + 256 * b = 2571 ∨ a + 256 * b = 2314 ∨ a + 256 * b = 2826 then 1 else 0) ≤ ((if f j / 256 = f i / 256 ∧ f j % 256 = (f i % 256 + 1) % 22 then 1 else 0) + if f j % 256 = f i % 256 ∧ f j / 256 = (f i / 256 + 1) % 22 then 1 else 0) + ((if f i / 256 = f j / 256 ∧ f i % 256 = (f j % 256 + 1) % 22 then 1 else 0) + if f i % 256 = f j % 256 ∧ f i / 256 = (f j / 256 + 1) % 22 then 1 else 0)
  split; swap; /-> h✝ : ¬(a + 256 * b = 2569 ∨ a + 256 * b = 2571 ∨ a + 256 * b = 2314 ∨ a + 256 * b = 2826)  ⊢ 0 ≤ ((if f j / 256 = f i / 256 ∧ f j % 256 = (f i % 256 + 1) % 22 then 1 else 0) + if f j % 256 = f i % 256 ∧ f j / 256 = (f i / 256 + 1) % 22 then 1 else 0) + ((if f i / 256 = f j / 256 ∧ f i % 256 = (f j % 256 + 1) % 22 then 1 else 0) + if f i % 256 = f j % 256 ∧ f i / 256 = (f j / 256 + 1) % 22 then 1 else 0) -/ simp
  --> h✝ : a + 256 * b = 2569 ∨ a + 256 * b = 2571 ∨ a + 256 * b = 2314 ∨ a + 256 * b = 2826
  --> ⊢ 1 ≤ ((if f j / 256 = f i / 256 ∧ f j % 256 = (f i % 256 + 1) % 22 then 1 else 0) + if f j % 256 = f i % 256 ∧ f j / 256 = (f i / 256 + 1) % 22 then 1 else 0) + ((if f i / 256 = f j / 256 ∧ f i % 256 = (f j % 256 + 1) % 22 then 1 else 0) + if f i % 256 = f j % 256 ∧ f i / 256 = (f j / 256 + 1) % 22 then 1 else 0)
  obtain h | h | h | h : a = 9 ∧ b = 10 ∨ a = 11 ∧ b = 10 ∨ a = 10 ∧ b = 9 ∨ a = 10 ∧ b = 11 := by clear p q; omega
  all_goals simp [h] at p q; simp only [eq_true p, eq_true q, eq_true p.symm, eq_true q.symm]; simp [Nat.one_le_iff_ne_zero]

end Spread

theorem Spread.sum_find [Fact Tab.Checks] (h : Spread (bits m) v.get) (l : v.len ≤ 48) (s : bits m ⊆ range v.len) (F : ℕ → ℕ → M) (z : F 63 0 = 0) :
    ∑ u ∈ range (crowd #(bits m)), F (findPair v m u % 64) (findPair v m u / 64) = ∑ i ∈ bits m, ∑ j ∈ (bits m).erase i, pamp (rel (v.get i) (v.get j)) • F i j := by
  have b (i) : bits (m % 2 ^ i) = {j ∈ bits m | j < i} := by ext; /-> ⊢ a✝ ∈ bits (m % 2 ^ i) ↔ a✝ ∈ {j ∈ bits m | j < i} -/ simp [mem_bits, and_comm]
  have sub (i) : bits (m % 2 ^ i) ⊆ range (⟨i, v.2⟩ : Vec 16 12).len := by simp [b, subset_iff]
  have lt {i} (k : i ∈ bits m) : i ≤ 48 ∧ i < 64 ∧ i ≠ 63 := by have := (mem_range.1 (s k)).trans_le l; clear * - this; /-> this : i < 48 -/ omega
  have e {M : Type} [AddCommMonoid M] (G H : ℕ → ℕ → M) (z : ∀ i, G i 0 = 0)
      (e : ∀ i ∈ bits m, G i (∑ j ∈ bits (m % 2 ^ i), pull (v.get i) (v.get j)) = ∑ j ∈ bits m with j < i, (H i j + H j i)) :
      ∑ i ∈ range v.len, G i (pullAt v m i) = ∑ i ∈ bits m, ∑ j ∈ (bits m).erase i, H i j := by
    rw [← sum_subset_zero_on_sdiff s (by simp +contextual [pullAt, z]) fun i k => (e i k).symm.trans (by rw [pullAt, if_pos k, pow2_eq, sumMask_eq (lt k).1 (sub i)]; /-> i : ℕ;  k : i ∈ bits m  ⊢ G i (∑ j ∈ bits (m % 2 ^ i), pull (v.get i) (v.get j)) = G i (∑ i_1 ∈ bits (m % 2 ^ i), pull (v.get i) ({ len := i, words := v.words }.get i_1)) -/ rfl)]
    --> ⊢ ∑ i ∈ bits m, ∑ j ∈ bits m with j < i, (H i j + H j i) = ∑ i ∈ bits m, ∑ j ∈ (bits m).erase i, H i j
    simp only [sum_add_distrib, sum_filter (· < _) (H _), sum_filter _ (H · _), ← filter_ne', sum_filter (· ≠ _)]
    --> ⊢ ((∑ x ∈ bits m, ∑ a ∈ bits m, if a < x then H x a else 0) + ∑ x ∈ bits m, ∑ a ∈ bits m, if a < x then H a x else 0) = ∑ x ∈ bits m, ∑ a ∈ bits m, if a ≠ x then H x a else 0
    rw [add_comm, sum_comm]; simp only [← sum_add_distrib]
    --> ⊢ ∑ x ∈ bits m, ∑ x_1 ∈ bits m, ((if x < x_1 then H x x_1 else 0) + if x_1 < x then H x x_1 else 0) = …
    exact sum_congr rfl fun i _ => sum_congr rfl fun j _ => by clear * -; /-> i j : ℕ  ⊢ ((if i < j then H i j else 0) + if j < i then H i j else 0) = if j ≠ i then H i j else 0 -/ split_ifs <;> first | omega | simp
  obtain ⟨d, a⟩ := Nat.le.dest (h.le_crowd.trans_eq' (e (fun _ x => x) _ (fun _ => rfl) fun i k => sum_congr (b i) fun _ l => h.pull_eq k (mem_filter.1 l).1).symm)
  --> d : ℕ;  a : ∑ i ∈ range v.len, pullAt v m i + d = crowd #(bits m)
  rw [← a]
  --> ⊢ ∑ u ∈ range (∑ i ∈ range v.len, pullAt v m i + d), … = …
  refine (sum_seek (by omega) (fun u => ?_) d fun i u => F (pairAt v m i u % 64) (pairAt v m i u / 64)).trans <| .trans (congrArg₂ _
    (e (fun i n => ∑ u ∈ range n, F (pairAt v m i u % 64) (pairAt v m i u / 64)) _ (fun _ => rfl) fun i k => ?_) (by simp [pairAt, z])) (add_zero _)
  --> u : ℕ
  --> ⊢ memoRec (v.len + 1) (fun T i => if i = 0 then 64 * u + 63 else have t := T (i - 1); if t % 64 = 63 then seek t (i - 1) (pullAt v m (i - 1)) else t) v.len = foldU v.len (fun i t => seek t i (pullAt v m i)) (64 * u + 63)
  · have (t i l : ℕ) : (if t % 64 = 63 then seek t i l else t) = seek t i l := ite_eq_left_iff.2 fun n => (if_neg n).symm
    simp only [memoRec_eq, this]; clear * -; /-> ⊢ fixT (fun T i => if i = 0 then 64 * u + 63 else seek (T (i - 1)) (i - 1) (pullAt v m (i - 1))) v.len = … -/ induction v.len <;> rw [fixT] <;> simp [foldU, *]
  --> i : ℕ;  k : i ∈ bits m
  --> ⊢ ∑ u ∈ range (∑ j ∈ bits (m % 2 ^ i), pull (v.get i) (v.get j)), F (pairAt v m i u % 64) (pairAt v m i u / 64) = ∑ j ∈ bits m with j < i, (… + pamp (rel (v.get j) (v.get i)) • F j i)
  simp only [pairAt, if_neg (lt k).2.2, pow2_eq]
  refine (sum_seekMask (lt k).1 (sub i) (by omega) pull (v.get i) fun j u =>
    let t := if u < pamp (rel (v.get i) (v.get j)) then 64 * j + i else 64 * i + j; F (t % 64) (t / 64)).trans (sum_congr (b i) fun j l => ?_)
  --> j : ℕ;  l : j ∈ {j ∈ bits m | j < i}
  --> ⊢ (∑ u ∈ range (pull (v.get i) ({ len := i, words := v.words }.get j)), let t := if u < pamp (rel (v.get i) (v.get j)) then 64 * j + i else 64 * i + j; F (t % 64) (t / 64)) = … + …
  replace l := (mem_filter.1 l).1
  --> l : j ∈ bits m
  change ∑ u ∈ range (pull _ (v.get j)), _ = _
  --> ⊢ (∑ u ∈ range (pull (v.get i) (v.get j)), …) = …
  simp +contextual only [h.pull_eq k l, sum_range_add, le_self_add.not_gt, mem_range.1, if_true, if_false, Tab.div_mod (lt k).2.1, Tab.div_mod (lt l).2.1, sum_const, card_range]

attribute [irreducible] crowd findPair

end
end MC.Var
end

section -- Top.Seq
/-! The sequential test: Ville's inequality. -/

namespace MC
open Prob Chance Rnd Real

variable {α : Type} [AddCommMonoid α] {m : Rnd α} {done : α → Prop} [DecidablePred done] {Δ x : ℝ}

def Likely (P : Draw → Prop) : Prop := (1 : ℝ) / 10 ^ 9 < law.real {d | P d}

/-- Adds up independent rounds until `done`. -/
def Reaches (m : Rnd α) (done : α → Prop) [DecidablePred done] (d : Draw) : Prop :=
  1 ≤ recur (fun again a => if done a then pure 1 else m.fresh >>= fun x => again (a + x)) 1001 0 d 1

theorem Reaches.lt (hP : Likely (Reaches m done)) (hm : m.Fair) (φ : α →+ ℝ)
    (hd : ∀ a, done a → log (10 ^ 9) ≤ φ a) : 1 < m.E fun a => exp (φ a) := by
  by_contra! h
  --> h : (m.E fun a => rexp (φ a)) ≤ 1  ⊢ False
  obtain ⟨f, l⟩ : Mean (recur (fun again a => if done a then pure 1 else m.fresh >>= fun x => again (a + x)) 1001 0) (1 / 10 ^ 9) := by
    refine .recur (fun a c => c = exp (φ a) / 10 ^ 9) (by rintro _ _ rfl; positivity) ?_ _ _ _ (by simp)
    --> ⊢ ∀ (again : α → Rnd ℕ), (∀ (s : α) (c : ℝ), c = rexp (φ s) / 10 ^ 9 → Mean (again s) c) → ∀ (s : α) (c : ℝ), c = rexp (φ s) / 10 ^ 9 → Mean (if done s then pure 1 else do let x ← m.fresh again (s + x)) c
    rintro again ih a _ rfl
    --> again : α → Rnd ℕ;  ih : ∀ (s : α) (c : ℝ), c = rexp (φ s) / 10 ^ 9 → Mean (again s) c;  a : α
    --> ⊢ Mean (if done a then pure 1 else do let x ← m.fresh again (a + x)) (rexp (φ a) / 10 ^ 9)
    refine .ite (fun k => .pure ?_) fun _ => .bind' (fun x => exp (φ a) / 10 ^ 9 * exp (φ x)) hm.fresh (fun _ _ => ih _ _ ?_) ?_
    --> k : done a  ⊢ ↑1 ≤ rexp (φ a) / 10 ^ 9
    · simpa [one_le_div] using le_exp_of_log_le (hd a k)
    --> x✝² : ¬done a;  x✝¹ : Draw;  x✝ : ℕ
    --> ⊢ rexp (φ a) / 10 ^ 9 * rexp (φ (m.fresh x✝¹ x✝)) = rexp (φ (a + m.fresh x✝¹ x✝)) / 10 ^ 9
    · rw [map_add, exp_add, div_mul_eq_mul_div]
    --> x✝ : ¬done a  ⊢ (m.fresh.E fun x => rexp (φ a) / 10 ^ 9 * rexp (φ x)) ≤ rexp (φ a) / 10 ^ 9
    · grw [E_fresh hm, E_const_mul, h, mul_one]
  have := (markov (fun _ => Nat.cast_nonneg _) 1 (f.tame.comp _)).trans l
  --> this : 1 * law.real {d | 1 ≤ ↑(run (recur (fun again a => if done a then pure 1 else do let x ← m.fresh again (a + x)) 1001 0) d)} ≤ 1 / 10 ^ 9
  simp only [Nat.one_le_cast, one_mul] at this
  --> this : law.real {d | 1 ≤ run … d} ≤ 1 / 10 ^ 9
  exact hP.not_ge this

/-- If the rounds contain the evidence `(t - f) / Δ`, and enough of it is reached, then `x < t`. -/
theorem _root_.Prob.Above.lt {f t} (h : Above Δ f x) (l : 1 < Ex fun d => exp ((t - f d) / Δ)) : x < t :=
  not_le.1 fun k => l.not_ge (h.of_le k).ex

/-- A score for a quantity that only matters above `lo`, and should be below `hi`. -/
structure Excess where
  f : Draw → ℝ
  (Δ lo hi : ℝ)

variable (f : Draw → ℝ) (Δ : ℝ) (g : Excess) (p t : ℝ)

def Excess.Tests (y : ℝ) : Prop := 0 < g.Δ ∧ Tame g.f ∧ (g.lo ≤ y → Above g.Δ g.f y)

open Ex

def scores : Rnd (ℝ × ℝ × ℝ) := lift fun d => (1, shown (f (part d 0)), shown (g.f (part d 1)) - g.lo)

noncomputable def margin (u p t : ℝ) (a : ℝ × ℝ × ℝ) : ℝ := shown (t * a.1 - (u * a.2.1 + p * max a.2.2 0) - log (10 ^ 9) * max (u * Δ) (p * g.Δ))

/-- Tests a weighted sum of two means, and the second alone, on the same samples. -/
def Joint : Draw → Prop := Reaches (scores f g) fun a => 0 ≤ min (margin Δ g 1 p t a) (margin Δ g 0 1 (g.hi - g.lo) a)

variable {f Δ g p t} {y D : ℝ}

theorem _root_.Prob.Above.scale (a : Above Δ f x) (hp : 0 ≤ p) (l : p * Δ ≤ D) (hD : 0 < D) : Above D (p * f ·) (p * x) := by
  obtain rfl | hp := hp.eq_or_lt
  --> hp : 0 ≤ 0;  l : 0 * Δ ≤ D  ⊢ Above D (fun x => 0 * f x) (0 * x)
  exacts [by simpa using .const hD 0, (a.const_mul hp).widen l]

theorem Excess.Tests.above (b : g.Tests y) : ∃ s : ℝ, (∀ a, s * a ≤ max a 0) ∧ Above g.Δ (fun d => s * (g.f d - g.lo)) (max (y - g.lo) 0) := by
  obtain l | l := le_total g.lo y
  --> l : g.lo ≤ y
  exacts [⟨1, by simp, by simpa [l] using (b.2.2 l).sub_const g.lo⟩, ⟨0, by simp, by simpa [l] using .const b.1 0⟩]

theorem Likely.joint (l : Likely (Joint f Δ g p t)) (a : Above Δ f x) (b : g.Tests y) (hp : 0 ≤ p) : x + p * (y - g.lo) < t ∧ y < g.hi := by
  have := a.2; have := b.2.1
  --> this✝ : Tame f;  this : Tame g.f
  obtain ⟨r, hr, b⟩ := b.above
  --> r : ℝ;  hr : ∀ (a : ℝ), r * a ≤ max a 0
  --> b : Above g.Δ (fun d => r * (g.f d - g.lo)) (max (y - g.lo) 0)
  have k {P} [DecidablePred P] (l : Likely (Reaches (scores f g) P)) {u p t} (hd : ∀ a, P a → 0 ≤ margin Δ g u p t a)
      (o : 0 ≤ u ∧ 0 ≤ p ∧ 0 < max (u * Δ) (p * g.Δ)) : u * x + p * (y - g.lo) < t := by
    obtain ⟨hu, hp, o⟩ := o
    --> hu : 0 ≤ u;  hp : 0 ≤ p;  o : 0 < max (u * Δ) (p * g.Δ)
    have e := ((a.scale hu (by simp) o).part 0).add (· = 0) (· = 0) ((b.scale hp (by simp) o).part 1)
    --> e : Above (max (u * Δ) (p * g.Δ)) (fun d => u * f (part d 0) + p * (r * (g.f (part d 1) - g.lo))) (u * x + p * max (y - g.lo) 0)
    grw [le_max_left (y - _) 0]
    --> ⊢ u * x + p * max (y - g.lo) 0 < t
    refine (e.part 1).lt (Reaches.lt l (.lift (by simp only [shown]; /-> ⊢ Tame fun d => (1, note "show" 0 (f (part d 0)), note "show" 0 (g.f (part d 1)) - g.lo) -/ reads))
      (.mk' (fun a => (t * a.1 - (u * a.2.1 + p * (r * a.2.2))) / max (u * Δ) (p * g.Δ))
        fun _ _ => by dsimp; ring) (fun a k => (le_div_iff₀ o).2 ((sub_nonneg.1 (hd a k)).trans (by grw [hr]))) |>.trans_eq ?_)
    --> ⊢ ((scores f g).E fun a => rexp ((AddMonoidHom.mk' (fun a => (t * a.1 - (u * a.2.1 + p * (r * a.2.2))) / max (u * Δ) (p * g.Δ)) ⋯) a)) = Ex fun d => rexp ((t - (u * f (part (part d 1) 0) + p * (r * (g.f (part (part d 1) 1) - g.lo)))) / max (u * Δ) (p * g.Δ))
    simp [E, run, scores, lift]
  simpa using And.intro (k l (fun _ h => h.trans inf_le_left) (by simp [hp, a.1])) (k l (fun _ h => h.trans inf_le_right) (by simp [b.1]))

end MC
end

section -- Top.Zeta
/-! Test vectors for the residual. -/

namespace MC
open Dimer Dimer.CC Finset
open scoped RealInnerProductSpace
noncomputable section

def Symm {L} [NeZero L] (ξ : Alg (Tor L)) : Prop := ∀ g v, ren (mov g v) ξ = ξ

variable {V : Type} [Fintype V] [DecidableEq V] (t : V → V → ℝ) (ε ρ : ℝ) (x : V) (ξ : Alg V) (p : Alg V × Alg V)

/-- `Σ_c z x c * B x c ξ`, for the annihilators `B` of the pair state with amplitudes `t`. -/
def zeta : Alg V →ₗ[ℝ] Alg V := occ {x} - ∑ y, t x y • .mulLeft ℝ (dot x y)

theorem zeta_apply : zeta t x ξ = occ {x} ξ - ∑ y, t x y • (dot x y * ξ) := by simp [zeta]

attribute [irreducible] zeta

@[simp] theorem P_zeta : P {x} (zeta t x ξ) = 0 := by simp [zeta_apply, occ_single, dot, P_z]

abbrev Wide (V : Type) := PiLp 2 fun _ : Option V => Alg V

def probe : Alg V × Alg V →ₗ[ℝ] Wide V := (WithLp.linearEquiv 2 ℝ _).symm.1 ∘ₗ LinearMap.pi (φ := fun _ => Alg V) fun
  | none => .coprod (ε • 1) 0
  | some y => if y = x then zeta t x ∘ₗ .coprod 1 (-ρ • 1) else zeta t y ∘ₗ zeta t x ∘ₗ .snd ℝ _ _

@[simp] theorem probe_none : probe t ε ρ x p none = ε • p.1 := add_zero _

@[simp] theorem probe_some (y) : probe t ε ρ x p (some y) = if y = x then zeta t x (p.1 - ρ • p.2) else zeta t y (zeta t x p.2) := by
  split <;> simp [probe, sub_eq_add_neg, *]

attribute [irreducible] probe

theorem norm_probe : ‖probe t ε ρ x p‖ ^ 2 =
    ε ^ 2 * ‖p.1‖ ^ 2 + (‖zeta t x (p.1 - ρ • p.2)‖ ^ 2 + ∑ y ∈ {x}ᶜ, ‖zeta t y (zeta t x p.2)‖ ^ 2) := by
  simp [PiLp.norm_sq_eq_of_L2, Fintype.sum_eq_add_sum_compl x, apply_ite norm, sum_ite_of_false, norm_smul, mul_pow]

variable {t}

theorem norm_dots_le {A : V → Alg V} {b c : ℝ} (h : (∑ y, |t x y|) ^ 2 + 2 * ∑ y, t x y ^ 2 ≤ c ^ 2) (p : 0 < b) (_ : 0 ≤ c) (l : ∀ y, ‖A y‖ ≤ b) :
    ‖∑ y, t x y • (dot x y * A y)‖ ≤ c * b := by
  have e (y) : ∃ B, ‖B‖ ≤ 1 ∧ t x y • A y = (|t x y| * b) • B := by
    by_cases z : t x y = 0
    --> z : t x y = 0
    · exact ⟨0, by simp [z]⟩
    --> z : ¬t x y = 0
    refine ⟨_, ?_, (smul_inv_smul₀ (by positivity) _).symm⟩
    --> ⊢ ‖(|t x y| * b)⁻¹ • t x y • A y‖ ≤ 1
    grw [norm_smul, norm_smul, l]; /-> ⊢ ‖(|t x y| * b)⁻¹‖ * (‖t x y‖ * b) ≤ 1 -/ simp [abs_of_pos p, field]
  choose B l e using e
  --> B : V → Alg V;  l : ∀ (y : V), ‖B y‖ ≤ 1;  e : ∀ (y : V), t x y • A y = (|t x y| * b) • B y
  have k (y w) : ⟪dot x y * B y, dot x w * B w⟫ ≤ 1 + if y = w then 2 else 0 := by
    by_cases! n : y = x ∨ w = x
    --> n : y = x ∨ w = x
    · obtain n | n := n <;> simp [n, dot, mul_on (on_z x _) (on_z x _)] <;> positivity
    --> n : y ≠ x ∧ w ≠ x
    exact Occ.inner_dots_le n.1 n.2 (l y) (l w)
  refine le_of_sq_le_sq ?_ (by positivity)
  --> ⊢ ‖∑ y, t x y • (dot x y * A y)‖ ^ 2 ≤ (c * b) ^ 2
  grw [← real_inner_self_eq_norm_sq, mul_pow, ← h, sum_inner]
  --> ⊢ ∑ i, ⟪t x i • (dot x i * A i), ∑ y, t x y • (dot x y * A y)⟫ ≤ ((∑ y, |t x y|) ^ 2 + 2 * ∑ y, t x y ^ 2) * b ^ 2
  simp only [← mul_smul_comm (t x _), e, mul_smul_comm (_ * b), inner_sum, real_inner_smul_left, real_inner_smul_right]
  --> ⊢ ∑ x_1, ∑ x_2, |t x x_2| * b * (|t x x_1| * b * ⟪dot x x_1 * B x_1, dot x x_2 * B x_2⟫) ≤ …
  trans ∑ y, ∑ w, |t x w| * b * (|t x y| * b * (1 + if y = w then 2 else 0))
  --> ⊢ … ≤ ∑ y, ∑ w, |t x w| * b * (|t x y| * b * (1 + if y = w then 2 else 0))
  · gcongr; /-> h : (∑ y, |t x✝² y|) ^ 2 + 2 * ∑ y, t x✝² y ^ 2 ≤ c ^ 2;  e : ∀ (y : V), t x✝² y • A y = (|t x✝² y| * b) • B y;  k : ∀ (y w : V), ⟪dot x✝² y * B y, dot x✝² w * B w⟫ ≤ 1 + if y = w then 2 else 0;  a✝¹ : x✝ ∈ univ;  a✝ : x ∈ univ  ⊢ ⟪dot x✝² x✝ * B x✝, dot x✝² x * B x⟫ ≤ 1 + if x✝ = x then 2 else 0 -/ apply k
  --> ⊢ ∑ y, ∑ w, |t x w| * b * (|t x y| * b * (1 + if y = w then 2 else 0)) ≤ …
  · simp [mul_add, sum_add_distrib, sq, ← mul_assoc, mul_right_comm _ b |_|, ← sum_mul, ← mul_sum]; /-> ⊢ ((∑ i, |t x i|) * ∑ i, |t x i|) * b * b + (∑ i, t x i * t x i) * b * b * 2 ≤ ((∑ i, |t x i|) * ∑ i, |t x i| + 2 * ∑ x_1, t x x_1 * t x x_1) * b * b -/ linarith

theorem norm_occ_pow {ξ} {a b c : ℝ} (h : ∀ x, (∑ y, |t x y|) ^ 2 + 2 * ∑ y, t x y ^ 2 ≤ c ^ 2) (ha : ∀ x, ‖zeta t x ξ‖ ≤ a) (hb : ‖ξ‖ ≤ b)
    (_ : 0 < b) (p : 0 < c) {n X} (l : 2 * n ≤ #X) :
    ‖occ X ξ‖ ≤ a * ∑ i ∈ range n, c ^ i + b * c ^ n := by
  induction n generalizing X with
  --> l : 2 * 0 ≤ #X  ⊢ ‖(occ X) ξ‖ ≤ a * ∑ i ∈ range 0, c ^ i + b * c ^ 0
  | zero => grw [norm_occ_le]; /-> ⊢ ‖ξ‖ ≤ a * ∑ i ∈ range 0, c ^ i + b * c ^ 0 -/ simpa
  | succ n ih =>
    --> ih : ∀ {X : Finset V}, 2 * n ≤ #X → ‖(occ X) ξ‖ ≤ a * ∑ i ∈ range n, c ^ i + b * c ^ n
    --> l : 2 * (n + 1) ≤ #X  ⊢ ‖(occ X) ξ‖ ≤ a * ∑ i ∈ range (n + 1), c ^ i + b * c ^ (n + 1)
    obtain ⟨x, m⟩ := card_pos.1 (l.trans_lt' (by omega))
    --> x : V;  m : x ∈ X
    have : 0 < a * ∑ i ∈ range n, c ^ i + b * c ^ n := by have := (norm_nonneg _).trans (ha x); /-> this : 0 ≤ a -/ positivity
    rw [show occ X ξ = occ X (zeta t x ξ + ∑ y, t x y • (dot x y * ξ)) by simp [zeta_apply, occ, dg_dg]; congr; /-> ⊢ (fun x => if X ⊆ x then 1 else 0) = fun S => if x ∈ S then if X ⊆ S then 1 else 0 else 0 -/ grind]
    --> ⊢ ‖(occ X) ((zeta t x) ξ + ∑ y, t x y • (dot x y * ξ))‖ ≤ a * ∑ i ∈ range (n + 1), c ^ i + b * c ^ (n + 1)
    simp only [map_add, map_sum, map_smul, occ_mul (on_dot _ _)]
    --> ⊢ ‖(occ X) ((zeta t x) ξ) + ∑ x_1, t x x_1 • (dot x x_1 * (occ (X \ {x, x_1})) ξ)‖ ≤ …
    grw [norm_add_le, norm_occ_le, ha, norm_dots_le x (h x) this p.le fun y => ih (by grw [← le_card_sdiff, card_le_two]; /-> y : V  ⊢ 2 * n ≤ #X - 2 -/ omega)]
    --> ⊢ a + c * (a * ∑ i ∈ range n, c ^ i + b * c ^ n) ≤ a * ∑ i ∈ range (n + 1), c ^ i + b * c ^ (n + 1)
    rw [pow_succ, geom_sum_succ]; /-> ⊢ a + c * (a * ∑ i ∈ range n, c ^ i + b * c ^ n) ≤ a * (c * ∑ i ∈ range n, c ^ i + 1) + b * (c ^ n * c) -/ linarith

variable {e : Equiv.Perm V} (h : ∀ x y, t (e x) (e y) = t x y)
include h

theorem ren_zeta : ren e (zeta t x ξ) = zeta t (e x) (ren e ξ) := by
  rw [zeta_apply, zeta_apply, eq_comm, ← Equiv.sum_comp e]
  --> ⊢ (occ {e x}) ((ren e) ξ) - ∑ i, t (e x) (e i) • (dot (e x) (e i) * (ren e) ξ) = (ren e) ((occ {x}) ξ - ∑ y, t x y • (dot x y * ξ))
  simp [ren_occ, h]

theorem probe_ren : ‖probe t ε ρ (e x) (ren e p.1, ren e p.2)‖ = ‖probe t ε ρ x p‖ := by
  simp only [PiLp.norm_eq_of_L2, Fintype.sum_option]
  --> ⊢ √(‖((probe t ε ρ (e x)) ((ren e) p.1, (ren e) p.2)).ofLp none‖ ^ 2 + ∑ i, ‖((probe t ε ρ (e x)) ((ren e) p.1, (ren e) p.2)).ofLp (some i)‖ ^ 2) = √(‖((probe t ε ρ x) p).ofLp none‖ ^ 2 + ∑ i, ‖((probe t ε ρ x) p).ofLp (some i)‖ ^ 2)
  rw [← Equiv.sum_comp e]
  --> ⊢ √(… + ∑ i, ‖… (some (e i))‖ ^ 2) = …
  simp only [probe_none, probe_some, ← map_smul (ren e), ← map_sub (ren e), ← ren_zeta _ _ h, e.apply_eq_iff_eq, ← apply_ite, norm_ren]

end

structure Probe {L} [NeZero L] (t : Tor L → Tor L → ℝ) (ε ρ a : ℝ) (p : Alg (Tor L) × Alg (Tor L)) : Prop where
  symm : Symm p.1
  norm : ‖probe t ε ρ 0 p‖ ≤ 1
  zeta : ‖zeta t 0 p.1‖ ≤ a

end MC
end

section -- Top.Upper
/-! The variational bound. -/

namespace MC
open Dimer Dimer.CC Finset Ex Rnd Prob
open scoped RealInnerProductSpace
noncomputable section

@[code] def rounding : ℝ := shown (8 * Term.errMass (ω · 0))

def UpperTest (b : ℝ) : Chance.Draw → Prop :=
  Reaches (fun d j => (b + 3 / 4 - Term.E - rounding - shown (Term.score d j)) / Term.Δ) (Real.log (10 ^ 9) ≤ shown ·)

variable [World] {ψ ξ : Alg Pt} {b : ℝ}

theorem Trial.symm (t : Trial ψ) : Symm ψ := fun g v => ren_exp _ t.exp (ren_T g v)

theorem Symm.inner_sym (h : Symm ξ) (k : Symm ψ) (F) : ⟪ξ, sym F * ψ⟫ = World.L ^ 2 * (8 * ⟪ξ, F * ψ⟫) := by
  have e (g v) : ⟪ξ, ren (mov g v) F * ψ⟫ = ⟪ξ, F * ψ⟫ := by rw [← inner_ren (mov g v) ξ (F * ψ), map_mul, h, k]
  simp [sym_apply, sum_mul, inner_sum, e]; /-> ⊢ 8 * (↑World.L * ↑World.L * ⟪ξ, F * ψ⟫) = ↑World.L ^ 2 * (8 * ⟪ξ, F * ψ⟫) -/ ring

variable [Fact Tab.Checks] [Fact Res.Checks] [Fact Term.Checks] [Fact Walk.Checks]

theorem Trial.err_le (t : Trial ψ) : 8 * |⟪ψ, Term.err * ψ⟫| ≤ rounding := by
  have e (r : ℝ) (h : |r| = 1) := Term.err_le (r • mom ψ ∅ 1) (fun k => (ω_pos k 0).le) fun u K f =>
    (le_abs_self _).trans (by simpa [h, Dia.val_ket, mul_comm] using (Dia.ok_ket f le_rfl ∅).bound t.occ)
  --> e : ∀ (r : ℝ), |r| = 1 → (r • (mom ψ ∅) 1) Term.err ≤ Term.errMass fun k => ω k 0
  simpa [rounding, abs_le', mom_eq] using And.intro (e 1 (by simp)) (e (-1) (by simp))

theorem Trial.upper (t : Trial ψ) (s : lowerSide = false) (c : Term.stream.Checks) (h : Likely (UpperTest b)) :
    Etor World.L ≤ (b + 3 / 4) * World.L ^ 2 := by
  obtain ⟨f, a⟩ := Term.above_score c t
  --> f : Term.score.Fair
  --> a : Above Term.Δ Term.score.run ((if lowerSide = true then -1 else 1) * (8 * ((mom ψ ∅) 1) Term.R₀))
  have l := a.lt (Reaches.lt h (f.comp fun x => (_ - x) / _) (.id ℝ) fun _ h => h)
  --> l : (if lowerSide = true then -1 else 1) * (8 * ((mom ψ ∅) 1) Term.R₀) < b + 3 / 4 - Term.E - rounding
  refine (lowest_le_of_unit _ (ψ := co ψ) (by simp [← norm_sq_eq_dot, t.norm])).trans ?_
  --> ⊢ co ψ ⬝ᵥ Matrix.mulVec (Htor World.L) (co ψ) ≤ (b + 3 / 4) * ↑World.L ^ 2
  simp [Term.residual t.exp, ← inner_eq, t.norm, t.symm.inner_sym t.symm, add_mul, inner_add_right, mom_eq, s] at l ⊢
  --> l : 8 * ⟪ψ, Term.R₀ * ψ⟫ < b + 3 / 4 - Term.E - rounding
  --> ⊢ ↑World.L ^ 2 * Term.E + (↑World.L ^ 2 * (8 * ⟪ψ, Term.R₀ * ψ⟫) + ↑World.L ^ 2 * (8 * ⟪ψ, Term.err * ψ⟫)) ≤ b * ↑World.L ^ 2 + 3 / 4 * ↑World.L ^ 2
  linear_combination (World.L ^ 2 : ℝ) * (l.le + t.err_le + 8 * le_abs_self ⟪ψ, Term.err * ψ⟫)

end
end MC
end

section -- Var.Node
/-! A sample stands for the vector of its diagram, times a label. -/

namespace MC.Var
open Ex Finset Numerics Dimer.CC
open scoped RealInnerProductSpace
noncomputable section

structure Node where
  s : St 6
  (m w : ℕ)

inductive Out | none | lost | some (x : Node)

/-- Samples have norm at most `2 ^ 24 * cap`. -/
@[code] def cap : ℕ := var_par 4

/-- The most that a lost sample can be worth. -/
def ruin : ℕ := (var_par 3 + 1) * (2 ^ 24 * cap)

@[code] def γ₆₄ : ℕ := var_par 1

@[code] def Λ : ℕ := var_par 2 + 1

def ρ : ℝ := √(γ₆₄ / 64)

/-- The limit on `w * nu / 2 ^ 32`, with `2 * h` ends. -/
def heavy (m h : ℕ) : ℕ := 256 + var_cap (32 * m + h)

def heavyOf (e : ℕ) : ℕ := heavy (3 + e % 2) (e / 2)

/-- 64 times the product of the labels of samples of types `e` and `e'`, with `c` common ends. -/
def overlap (e e' c : ℕ) : ℕ := if e / 2 + e' / 2 = 0 then 64 * (Λ * Λ) else 64 * (e % 2 * (e - 2) * (e' % 2 * (e' - 2))) + γ₆₄ * (c - 1)

def CapChecks : Prop := ∀ e < 64, ∀ e' < 64, ∀ c < min e e' / 2 * 2 + 1, heavyOf e * heavyOf e' * overlap e e' c ≤ 2 ^ 22 * (cap * cap)

def flag (m : ℕ) : ℕ := if m = 3 then 0 else 1

namespace Node
variable (x : Node)

def type : ℕ := x.s.nk + flag x.m

def Sane : Prop := x.s.Fits ∧ x.s.nk % 2 = 0 ∧ (x.m ≠ 0 → x.s.index 0 ∈ bits x.s.ket)
deriving Decidable

def Final : Prop := (3 ≤ x.m ∨ x.m + x.s.nk = 0) ∧ x.w * x.s.nu ≤ 2 ^ 32 * heavyOf x.type
deriving Decidable

end Node

variable [World] (ψ : Alg Pt)

def label (m : ℕ) (X : Finset Pt) : Option Pt → ℝ
  | none => if #X = 0 then Λ else 0
  | some y => if y = 0 then (flag m * (#X - 1) : ℕ) else if y ∈ X then ρ else 0

def wide (m : ℕ) (D : Dia Pt) : Wide Pt := .toLp 2 (label m (sites D.ket) · • D.vec ψ)

def Node.vec (x : Node) : Wide Pt := (x.w : ℝ) • wide ψ x.m x.s.dia

abbrev Node.X (x : Node) : Finset Pt := sites x.s.dia.ket

def Out.worth (Φ : Wide Pt) : Out → ℝ
  | none => 0
  | lost => ruin
  | some x => ⟪Φ, x.vec ψ⟫

structure Good (x : Node) : Prop where
  rep : x.s.Rep x.s.dia
  nb : x.s.nb = 0
  sane : x.Sane
  final : x.Final

variable {ψ} {x y : Node} {s : St 6} {D : Dia Pt}

@[simp] theorem pt_zero : pt 0 = 0 := by simp [pt_apply]

omit [World] in theorem valid_zero : Valid 0 := by have := MM_cases; unfold Valid; /-> this : lowerSide = true ∧ MM = 22 ∨ lowerSide = false ∧ MM = 128  ⊢ 0 % 256 < MM ∧ 0 / 256 < MM -/ omega

theorem card_ket (h : s.Rep D) (f : s.Fits) : #(sites D.ket) = s.nk ∧ s.nk ≤ 48 ∧ (s.index 0 ∈ bits s.ket ↔ 0 ∈ sites D.ket) :=
  have k := h.holds f
  ⟨h.nk ▸ (h.clean f).1.1.card, (h.ket_eq f).1 ▸ card_le_card (t := range 48) fun _ l => mem_range.2 ((k.mem l).1.trans_le f.1),
    pt_zero ▸ (k.index valid_zero).1⟩

namespace Good

theorem bra (h : Good x) : x.s.dia.bra = 0 := Multiset.card_eq_zero.1 (h.rep.nb ▸ h.nb)

theorem type (h : Good x) : x.type / 2 * 2 = #x.X ∧ 0 < x.type ∧ x.type < 64 ∧ x.type % 2 * (x.type - 2) = flag x.m * (#x.X - 1) ∧ (#x.X = 0 ∨ 0 ∈ x.X) := by
  have := card_ket h.1 h.3.1; have := h.3.2; have := h.4.1
  --> this✝¹ : #(sites x.s.dia.ket) = x.s.nk ∧ x.s.nk ≤ 48 ∧ (x.s.index 0 ∈ bits x.s.ket ↔ 0 ∈ sites x.s.dia.ket)
  --> this✝ : x.s.nk % 2 = 0 ∧ (x.m ≠ 0 → x.s.index 0 ∈ bits x.s.ket);  this : 3 ≤ x.m ∨ x.m + x.s.nk = 0
  grind [Node.type, flag]

theorem inner (hx : Good x) (hy : Good y) :
    ⟪x.vec ψ, y.vec ψ⟫ = x.w * y.w * overlap x.type y.type #(x.X ∩ y.X) / 64 * ⟪y.s.dia.vec ψ, x.s.dia.vec ψ⟫ := by
  suffices e : ∑ i, label x.m x.X i * label y.m y.X i = overlap x.type y.type #(x.X ∩ y.X) / 64 by
    --> e : ∑ i, label x.m x.X i * label y.m y.X i = ↑(overlap x.type y.type #(x.X ∩ y.X)) / 64
    rw [mul_div_assoc, ← e, mul_sum, sum_mul, real_inner_comm, PiLp.inner_apply]
    --> ⊢ ∑ i, ⟪(Node.vec ψ y).ofLp i, (Node.vec ψ x).ofLp i⟫ = ∑ i, ↑x.w * ↑y.w * (label x.m x.X i * label y.m y.X i) * …
    exact sum_congr rfl fun i _ => by simp [Node.vec, wide, inner_smul_left, inner_smul_right]; /-> i : Option Pt;  x✝ : i ∈ univ  ⊢ ↑x.w * (label x.m (sites x.s.dia.ket) i * (↑y.w * (label y.m (sites y.s.dia.ket) i * …))) = ↑x.w * ↑y.w * (label x.m x.X i * label y.m y.X i) * ⟪Dia.vec ψ y.s.dia, Dia.vec ψ x.s.dia⟫ -/ ring
  obtain ⟨⟨a, -, -, b, c⟩, a', -, -, b', c'⟩ := hx.type, hy.type
  --> a : x.type / 2 * 2 = #x.X;  b : x.type % 2 * (x.type - 2) = flag x.m * (#x.X - 1)
  --> c : #x.X = 0 ∨ 0 ∈ x.X;  a' : y.type / 2 * 2 = #y.X
  --> b' : y.type % 2 * (y.type - 2) = flag y.m * (#y.X - 1);  c' : #y.X = 0 ∨ 0 ∈ y.X
  simp only [overlap, b, b', show x.type / 2 + y.type / 2 = 0 ↔ #x.X = 0 ∧ #y.X = 0 by omega]
  --> ⊢ … = ↑(if #x.X = 0 ∧ #y.X = 0 then 64 * (Λ * Λ) else 64 * (flag x.m * (#x.X - 1) * (flag y.m * (#y.X - 1))) + γ₆₄ * (#(x.X ∩ y.X) - 1)) / 64
  generalize x.X = X, y.X = Y at c c' ⊢
  --> X Y : Finset Pt;  c : #X = 0 ∨ 0 ∈ X;  c' : #Y = 0 ∨ 0 ∈ Y
  --> ⊢ ∑ i, label x.m X i * label y.m Y i = ↑(if #X = 0 ∧ #Y = 0 then 64 * (Λ * Λ) else 64 * (flag x.m * (#X - 1) * (flag y.m * (#Y - 1))) + γ₆₄ * (#(X ∩ Y) - 1)) / 64
  rw [Fintype.sum_option, Fintype.sum_eq_add_sum_compl 0,
    ← sum_subset_zero_on_sdiff (s₁ := (X ∩ Y).erase 0) (f := fun _ => ρ * ρ) (by simp) (by simp +contextual [label, -Prod.forall]; grind) (by grind [label]),
    ρ, Real.mul_self_sqrt (by positivity)]
  --> ⊢ label x.m X none * label y.m Y none + (label x.m X (some 0) * label y.m Y (some 0) + ∑ i ∈ (X ∩ Y).erase 0, ↑γ₆₄ / 64) = …
  obtain ⟨c | c, c' | c'⟩ := c, c' <;> simp [label, card_eq_zero.1, ne_empty_of_mem (a := (0 : Pt)), c, c']
  --> c : 0 ∈ X;  c' : 0 ∈ Y
  --> ⊢ ↑(flag x.m) * ↑(#X - 1) * (↑(flag y.m) * ↑(#Y - 1)) + ↑(#(X ∩ Y) - 1) * (↑γ₆₄ / 64) = (64 * (↑(flag x.m) * ↑(#X - 1) * (↑(flag y.m) * ↑(#Y - 1))) + ↑γ₆₄ * ↑(#(X ∩ Y) - 1)) / 64
  ring

theorem inner_le (hx : Good x) (hy : Good y) (w : Occ.Holds ψ) : let c := #(x.X ∩ y.X)
    |⟪x.vec ψ, y.vec ψ⟫| ≤ 2 ^ 26 * (heavyOf x.type * heavyOf y.type * overlap x.type y.type c : ℕ) * ω (#x.X - c) (#y.X - c) := by
  intro c
  --> c : ℕ
  --> ⊢ |⟪Node.vec ψ x, Node.vec ψ y⟫| ≤ 2 ^ 26 * ↑(heavyOf x.type * heavyOf y.type * overlap x.type y.type c) * ω (#x.X - c) (#y.X - c)
  have ⟨f, _, n⟩ := hy.rep.ok
  --> f : y.s.dia.net.Fits (y.s.dia.ket + y.s.dia.bra)
  --> apart✝ : Disjoint (sites y.s.dia.ket) (sites y.s.dia.bra)
  --> n : ‖y.s.dia.net.poly (y.s.dia.ket + y.s.dia.bra)‖ ≤ y.s.ν
  rw [hy.bra, add_zero] at f n
  --> f : y.s.dia.net.Fits y.s.dia.ket;  n : ‖y.s.dia.net.poly y.s.dia.ket‖ ≤ y.s.ν
  have b := (hx.rep.ok.holes (y.s.dia.holes ∪ x.s.dia.holes)).boundBy (j := c) w f n (.inl le_rfl) rfl
  simp only [hx.bra, ← (hx.1.clean hx.3.1).1.1.card, ← (hy.1.clean hy.3.1).1.1.card, Multiset.card_zero, add_zero, St.ν] at b
  --> b : |(Dia.valBy ψ { net := x.s.dia.net, ket := x.s.dia.ket, bra := 0, holes := y.s.dia.holes ∪ x.s.dia.holes }) (y.s.dia.net.poly y.s.dia.ket)| ≤ 1 * (↑y.s.nu / 65536) * (↑x.s.nu / 65536) * ω (#(sites x.s.dia.ket) - c) (#(sites y.s.dia.ket) - c)
  have := ω_pos (#x.X - c) (#y.X - c)
  --> this : 0 < ω (#x.X - c) (#y.X - c)
  have l := Nat.mul_le_mul hx.4.2 hy.4.2
  --> l : x.w * x.s.nu * (y.w * y.s.nu) ≤ 2 ^ 32 * heavyOf x.type * (2 ^ 32 * heavyOf y.type)
  grw [hx.inner hy, abs_mul, Dia.inner_vec, b, abs_of_nonneg (by positivity)]
  --> ⊢ ↑x.w * ↑y.w * ↑(overlap x.type y.type #(x.X ∩ y.X)) / 64 * (1 * (↑y.s.nu / 65536) * (↑x.s.nu / 65536) * ω (#(sites x.s.dia.ket) - c) (#(sites y.s.dia.ket) - c)) ≤ …
  rify at l ⊢
  --> l : ↑x.w * ↑x.s.nu * (↑y.w * ↑y.s.nu) ≤ 2 ^ 32 * ↑(heavyOf x.type) * (2 ^ 32 * ↑(heavyOf y.type))
  --> ⊢ … ≤ 2 ^ 26 * (↑(heavyOf x.type) * ↑(heavyOf y.type) * ↑(overlap x.type y.type c)) * ω (#x.X - c) (#y.X - c)
  linear_combination overlap x.type y.type c * ω (#x.X - c) (#y.X - c) / 2 ^ 38 * l

theorem norm_le (h : Good x) (w : Occ.Holds ψ) (c : CapChecks) : ‖x.vec ψ‖ ≤ 2 ^ 24 * cap := by
  refine le_of_sq_le_sq ?_ (by positivity)
  --> ⊢ ‖Node.vec ψ x‖ ^ 2 ≤ (2 ^ 24 * ↑cap) ^ 2
  grw [← real_inner_self_eq_norm_sq, le_of_abs_le (h.inner_le h w), ω_le_one, inter_self, c _ h.type.2.2.1 _ h.type.2.2.1 _ (by simp [h.type])]
  --> ⊢ 2 ^ 26 * ↑(2 ^ 22 * (cap * cap)) * 1 ≤ (2 ^ 24 * ↑cap) ^ 2
  push_cast; /-> ⊢ 2 ^ 26 * (4194304 * (↑cap * ↑cap)) * 1 ≤ (2 ^ 24 * ↑cap) ^ 2 -/ linarith

end Good

attribute [irreducible] cap

end
end MC.Var
end

section -- Top.Move
/-! One step of the walk that inverts the parent Hamiltonian: `occ {x} ξ = zeta x ξ + Σ t • (dot x y * ξ)`.
Each `zeta` adds 2 to the mode `m`.  The first one moves its end to the origin, where it stays. -/

namespace MC.Var
open Dimer Dimer.CC Finset Ex Numerics Dia
open scoped RealInnerProductSpace
noncomputable section

def urn : Urn := ⟨441, 1, fun j => pamp (hop j)⟩

@[code] def nCells : ℕ := urn.mass

@[code] def nPairs : ℕ := hops.mass

@[code] def small : ℕ := mass 3

@[code] def large : ℕ := mass 11 - small

@[code] def breadth : ℕ := sealed <| (nPairs * 7 + large * 4) / 2 ^ 37 + 1

@[code] def reach : ℝ := top_par 3 / 64 + 1

@[code] def decay : ℝ := √((nCells / 4096) ^ 2 + |1 - (γ₆₄ / 64 : ℝ)| / 3 + 1e-6)

def worst (m h : ℕ) : ℝ := if m = 0 then reach * ∑ i ∈ range h, decay ^ i + Λ * decay ^ h else reach + 1

/-- Rows 5 and 6 of `heavy` are for children that may have more ends. -/
def MoveChecks : Prop := lowerSide = true ∧ CapChecks ∧ ∀ m < 7, ∀ h < 32, m % 5 < 3 → 65536 * heavy m h * worst (m % 5) h ≤ ruin

/-- How many cells must share the weight `T`. -/
def need (T m h nu : ℕ) : ℕ := T / (2 ^ 32 * heavy m h / nu) + 1

def carve {α} (n q : ℕ) (f : ℕ → ℕ → α) (g : ℕ → α) (u : ℕ) : α := if u < n * q then f (u / q) (u % q) else g (u - n * q)

def grow (s : St 6) (m w i y : ℕ) : ℕ → Option Node :=
  carve nPairs 7 (fun v r =>
    let o := hop (hops.draw v)
    if s.index (shift y o) = s.n then some ⟨(s.hop i (shift y o)).flip.neg (ampSign o), m, (w + r) / 7⟩ else none) <|
  carve large 4 (fun v r =>
    let C := pick (small + v)
    let z := s.probe C (legs C.s) y
    if z.Alive then some ⟨(s.attach C (legs C.s) y z).flip, m, (w + r) / 4⟩ else none) fun _ => none

def minusAt (o : ℕ) : ℕ := top_amp o % 2

def anchor (s : St 6) (i g : ℕ) : St 6 := s.move g (addXY MM (turnXY MM (mul8 3 g) (s.site i)) 0)

namespace Node
variable (x : Node)

def ends : ℕ := if x.m = 0 then x.s.ket else x.s.ket - pow2 (x.s.index 0)

def n : ℕ := x.s.nk - min x.m 1

def total (a : ℕ) : ℕ := if x.m = 0 then 2 ^ 18 * x.w else (2 ^ 18 * x.w + a) / x.n

def stops : ℕ := need (x.total x.n) (x.m + 2) (x.s.nk / 2) x.s.nu

def grows : ℕ := need (2 * breadth * x.w) (min x.m 1 + 5) (x.s.nk / 2) (mulUp 37838 x.s.nu)

def closes : ℕ := need (64 * x.w) (min x.m 1) (x.s.nk / 2 - 1) (mulUp 113512 x.s.nu)

/-- There are `grows` cells for each unit of amplitude.  Other ends get `extra` ones. -/
def extra : ℕ := x.closes - x.grows

def target : ℕ → ℕ × ℕ × ℕ :=
  carve x.n (nCells * x.grows) (fun a u => let i := nth x.ends a; (i, shift (x.s.site i) (hop (urn.draw (u / x.grows))), u % x.grows)) <|
  carve (crowd x.n) x.extra (fun v r => let t := findPair x.s.codes x.ends v
    if t % 64 = 63 then (0, 0, x.grows + x.extra) else (t % 64, x.s.site (t / 64), x.grows + r)) fun _ => (0, 0, x.grows + x.extra)

def toward (i y r : ℕ) (v : Unit → ℕ) : Option Node :=
  let j := x.s.index y
  let s := x.s.neg (minusAt (rel (x.s.site i) y))
  if j = x.s.n then if r < x.grows then grow (s.hop i y).flip (min x.m 1) ((8 * breadth * x.w + r) / x.grows) x.s.n y (v ()) else none
  else if j ∈ bits (x.ends - pow2 i) ∧ r < x.closes then some ⟨s.close i j, min x.m 1, (64 * x.w + r) / x.closes⟩ else none

def turned (g : ℕ) (v : Unit → ℕ) : ℕ → Option Node :=
  carve x.n x.stops (fun a r => some ⟨if x.m = 0 then anchor x.s (nth x.ends a) g else x.s, x.m + 2, (x.total a + r) / x.stops⟩)
    fun u => let p := x.target u; x.toward p.1 p.2.1 p.2.2 v

def child (u : ℕ) (v : Unit → ℕ) : Option Node := x.turned (u % 8) v (u / 8)

abbrev Small : Prop := x.m < 3 ∧ 0 < x.n ∧ x.s.n < 48 ∧ x.w < 2 ^ 45 ∧ 0 < x.s.nu ∧ x.s.nu < 2 ^ 30

abbrev Roomy : Prop := x.n * x.stops + x.n * (nCells * x.grows) + crowd x.n * x.extra ≤ 2 ^ 18 * x.n

def Ready : Prop := x.Small ∧ x.Roomy

end Node

variable {a h i k m n q w y N W : ℕ}

theorem sum_carve {α f g} (φ : α → ℝ) (l : n * q ≤ N) :
    ∑ u ∈ range N, φ (carve n q f g u) = ∑ v ∈ range n, ∑ r ∈ range q, φ (f v r) + ∑ u ∈ range (N - n * q), φ (g u) := by
  obtain ⟨N, rfl⟩ := Nat.le.dest l
  --> l : n * q ≤ n * q + N
  --> ⊢ ∑ u ∈ range (n * q + N), φ (carve n q f g u) = … + ∑ u ∈ range (n * q + N - n * q), φ (g u)
  simp [sum_range_add, ← Walk.sum_digits, carve, apply_ite φ, sum_ite_of_true]

theorem need_spec (T m h) (l : 0 < n ∧ n < 2 ^ 32) : ∃ W ≥ 256, W * n ≤ 2 ^ 32 * heavy m h ∧ T < W * need T m h n :=
  have p : 256 ≤ 2 ^ 32 * heavy m h / n := (Nat.le_div_iff_mul_le l.1).2 (by unfold heavy; /-> ⊢ 256 * n ≤ 2 ^ 32 * (256 + var_cap (32 * m + h)) -/ omega)
  ⟨_, p, Nat.div_mul_le_self .., Nat.lt_mul_div_succ _ (by omega)⟩

theorem breadth_gt : nPairs * 7 + large * 4 < 2 ^ 37 * breadth := by rw [breadth, sealed_eq]; /-> ⊢ nPairs * 7 + large * 4 < 2 ^ 37 * ((nPairs * 7 + large * 4) / 2 ^ 37 + 1) -/ exact Nat.lt_mul_div_succ _ (by simp)

def ampl (o : ℕ) : ℝ := (-1) ^ minusAt o * (pamp o / 4096)

variable [World] (ψ : Alg Pt) (p : Alg Pt × Alg Pt) (φ : Option Node → ℝ)

def parent (x y : Pt) : ℝ := ∑ j ∈ range 441, if y = x + wrap (offset (hop j)) then ampl (hop j) else 0

def test (m : ℕ) : Alg Pt := if m = 0 then p.1 else zeta parent 0 (if m = 1 then ρ • p.2 else p.1)

abbrev Φ : Wide Pt := probe parent (Λ : ℝ)⁻¹ ρ 0 p

def val (m : ℕ) (D : Dia Pt) : ℝ := if m < 3 then ⟪test p m, D.vec ψ⟫ else ⟪Φ p, wide ψ m D⟫

structure Setting : Prop extends Probe parent (Λ : ℝ)⁻¹ ρ reach p where
  exp : IsExp T ψ
  unit : ‖ψ‖ = 1
  occ : Occ.Holds ψ
  small : ∀ x, ∑ y, parent x y ^ 2 ≤ (1 - γ₆₄ / 64) / 6
  turn : ∀ g v x y, parent (mov g v x) (mov g v y) = parent x y

structure Covers : Prop extends Setting ψ p where
  none : φ none = 0
  le {s : St 6} {D m} {w : ℕ} : s.Rep D → s.nb = 0 → w * val ψ p m D ≤ ruin → w * val ψ p m D ≤ φ (some ⟨s, m, w⟩)

variable {ψ p φ} {s : St 6} {D : Dia Pt} {x : Node} [Fact Tab.Checks] [c : Fact MoveChecks]

theorem pt_hop (l : i ∈ range 441) (x) : pt (shift x (hop i)) = pt x + wrap (offset (hop i)) ∧ Valid (hop i) :=
  have s := short_iff_hop.2 ⟨i, mem_range.1 l, rfl⟩
  ⟨pt_shift (.inl c.1.1) s, s.valid⟩

omit c [Fact Tab.Checks] in theorem vec_neg (e) : (D.neg e).vec ψ = (-1 : ℝ) ^ e • D.vec ψ := by simp [Dia.neg, Dia.vec]

theorem inner_zeta (ξ) (m : pt y ∈ sites D.ket) : ⟪ξ, D.vec ψ⟫ = ⟪zeta parent (pt y) ξ, D.vec ψ⟫ +
    (∑ j ∈ range 441, pamp (hop j) • ⟪dot (pt y) (pt (shift y (hop j))) * ξ, (D.neg (minusAt (hop j))).vec ψ⟫) / 4096 := by
  simp only [zeta_apply, parent, inner_sub_left, sum_inner, real_inner_smul_left, sum_mul, inner_occ_vec (singleton_subset_iff.2 m)]
  --> ⊢ ⟪ξ, vec ψ D⟫ = ⟪ξ, vec ψ D⟫ - ∑ x, ∑ i ∈ range 441, (if x = pt y + wrap (offset (hop i)) then ampl (hop i) else 0) * ⟪dot (pt y) x * ξ, vec ψ D⟫ + …
  rw [sum_comm, ← sub_eq_iff_eq_add', sub_sub_cancel, sum_div]
  --> ⊢ ∑ y_1 ∈ range 441, ∑ x, (if x = pt y + wrap (offset (hop y_1)) then ampl (hop y_1) else 0) * ⟪dot (pt y) x * ξ, vec ψ D⟫ = ∑ i ∈ range 441, pamp (hop i) • ⟪dot (pt y) (pt (shift y (hop i))) * ξ, vec ψ (D.neg (minusAt (hop i)))⟫ / 4096
  exact sum_congr rfl fun j l => by simp [pt_hop l, vec_neg, inner_smul_right, ampl]; /-> j : ℕ;  l : j ∈ range 441  ⊢ (-1) ^ minusAt (hop j) * (↑(pamp (hop j)) / 4096) * ⟪dot (pt y) (pt y + wrap (offset (hop j))) * ξ, vec ψ D⟫ = ↑(pamp (hop j)) * ((-1) ^ minusAt (hop j) * ⟪dot (pt y) (pt y + wrap (offset (hop j))) * ξ, vec ψ D⟫) / 4096 -/ ring

namespace Setting
variable (S : Setting ψ p)
include S

theorem light (r : s.Rep D) (b : s.nb = 0) (o : (m < 3 ∧ k < 7 ∧ k % 5 = m) ∧ h < 32 ∧ 2 * h ≤ s.nk) (l : w * s.nu ≤ 2 ^ 32 * heavy k h) : w * val ψ p m D ≤ ruin := by
  rw [val, if_pos o.1.1]
  --> ⊢ ↑w * ⟪test p m, vec ψ D⟫ ≤ ↑ruin
  by_cases d : Distinct D.ket
  swap; /-> d : ¬Distinct D.ket -/ simp [Dia.vec, poly_eq_zero _ d]
  --> d : Distinct D.ket
  suffices k : ‖CC.occ (sites D.ket) (test p m)‖ ≤ worst m h by
    --> o : (m < 3 ∧ k✝ < 7 ∧ k✝ % 5 = m) ∧ h < 32 ∧ 2 * h ≤ s.nk;  l : w * s.nu ≤ 2 ^ 32 * heavy k✝ h
    --> k : ‖(CC.occ (sites D.ket)) (test p m)‖ ≤ worst m h
    grw [← inner_occ_vec subset_rfl, real_inner_le_norm, r.ok.norm_vec (by simpa [r.nb] using b) S.unit, ← c.1.2.2 _ o.1.2.1 h o.2.1 (by omega), o.1.2.2, ← k, St.ν]
    --> ⊢ ↑w * (‖(CC.occ (sites D.ket)) (test p m)‖ * (↑s.nu / 65536)) ≤ 65536 * ↑(heavy k✝ h) * ‖(CC.occ (sites D.ket)) (test p m)‖
    rify at l; /-> l : ↑w * ↑s.nu ≤ 2 ^ 32 * ↑(heavy k✝ h) -/ linear_combination ‖CC.occ (sites D.ket) (test p m)‖ / 65536 * l
  have k (i) := (PiLp.norm_apply_le _ i).trans S.norm
  --> o : (m < 3 ∧ k✝ < 7 ∧ k✝ % 5 = m) ∧ h < 32 ∧ 2 * h ≤ s.nk;  l : w * s.nu ≤ 2 ^ 32 * heavy k✝ h
  --> k : ∀ (i : Option (Tor World.L)), ‖((probe parent (↑Λ)⁻¹ ρ 0) p).ofLp i‖ ≤ 1
  unfold test worst; split
  --> h✝ : m = 0  ⊢ ‖(CC.occ (sites D.ket)) p.1‖ ≤ reach * ∑ i ∈ range h, decay ^ i + ↑Λ * decay ^ h
  · refine norm_occ_pow (t := parent) (fun x => ?_) (fun x => ?_) ?_ (by simp only [Λ]; positivity) (by unfold decay; positivity) (d.card ▸ r.nk ▸ o.2.2)
    --> x : Pt  ⊢ (∑ y, |parent x y|) ^ 2 + 2 * ∑ y, parent x y ^ 2 ≤ decay ^ 2
    · grw [decay, Real.sq_sqrt (by positivity), S.small, ← le_abs_self (1 - _), show ∑ y, |parent x y| ≤ _ from sum_le_sum fun _ _ => abs_sum_le_sum_abs .., sum_comm]
      --> ⊢ (∑ y ∈ range 441, ∑ x_1, |if x_1 = x + wrap (offset (hop y)) then ampl (hop y) else 0|) ^ 2 + 2 * ((1 - ↑γ₆₄ / 64) / 6) ≤ (↑nCells / 4096) ^ 2 + (1 - ↑γ₆₄ / 64) / 3 + 1e-6
      simp [abs_ite, ampl, abs_div, nCells, Walk.mass_eq, urn, sum_div]; /-> ⊢ (∑ x ∈ range 441, ↑(pamp (hop x)) / 4096) ^ 2 + 2 * ((1 - ↑γ₆₄ / 64) / 6) ≤ (∑ i ∈ range 441, ↑(pamp (hop i)) / 4096) ^ 2 + (1 - ↑γ₆₄ / 64) / 3 + 1e-6 -/ linarith
    --> x : Pt  ⊢ ‖(zeta parent x) p.1‖ ≤ reach
    · grw [← S.zeta, ← norm_ren (mov 0 x) (MC.zeta _ 0 _), ren_zeta _ _ (S.turn _ _)]; /-> ⊢ ‖(zeta parent x) p.1‖ ≤ ‖(zeta parent ((mov 0 x) 0)) ((ren (mov 0 x)) p.1)‖ -/ simp [S.symm 0, mov_apply]
    --> ⊢ ‖p.1‖ ≤ ↑Λ
    · simpa [norm_smul, inv_mul_le_one₀, show 0 < Λ from Nat.succ_pos _] using k .none
  --> h✝ : ¬m = 0
  --> ⊢ ‖(CC.occ (sites D.ket)) ((zeta parent 0) (if m = 1 then ρ • p.2 else p.1))‖ ≤ reach + 1
  grw [norm_occ_le, ← S.zeta]
  --> ⊢ ‖(zeta parent 0) (if m = 1 then ρ • p.2 else p.1)‖ ≤ ‖(zeta parent 0) p.1‖ + 1
  split
  --> h✝ : m = 1  ⊢ ‖(zeta parent 0) (ρ • p.2)‖ ≤ ‖(zeta parent 0) p.1‖ + 1
  · grw [← k (some 0), ← norm_sub_le]; /-> ⊢ ‖(zeta parent 0) (ρ • p.2)‖ ≤ ‖(zeta parent 0) p.1 - ((probe parent (↑Λ)⁻¹ ρ 0) p).ofLp (some 0)‖ -/ simp
  --> h✝ : ¬m = 1  ⊢ ‖(zeta parent 0) p.1‖ ≤ ‖(zeta parent 0) p.1‖ + 1
  · simp

theorem good (g : Good x) : ⟪Φ p, x.vec ψ⟫ = x.w * val ψ p x.m x.s.dia ∧ ⟪Φ p, x.vec ψ⟫ ≤ ruin := by
  refine ⟨(inner_smul_right ..).trans (congrArg _ ?_), by grw [real_inner_le_norm, S.norm, g.norm_le S.occ c.1.2.1, ruin, ← (var_par 3).zero_le]; /-> ⊢ 1 * (2 ^ 24 * ↑cap) ≤ ↑((0 + 1) * (2 ^ 24 * cap)) -/ norm_num⟩
  --> ⊢ ⟪Φ p, wide ψ x.m x.s.dia⟫ = val ψ p x.m x.s.dia
  obtain l | l := g.4.1
  --> l : 3 ≤ x.m
  · exact (if_neg l.not_gt).symm
  --> l : x.m + x.s.nk = 0
  rw [← (card_ket g.1 g.3.1).1] at l
  --> l : x.m + #(sites x.s.dia.ket) = 0
  simp at l
  --> l : x.m = 0 ∧ sites x.s.dia.ket = ∅
  simp [val, test, l, PiLp.inner_apply, wide, label, inner_smul_left, inner_smul_right, show Λ ≠ 0 from Nat.succ_ne_zero _]

theorem anchor (r : s.Rep D) (f : s.Fits) (l : i < s.n) (g) : ∃ E, (anchor s i g).Rep E ∧ val ψ p 2 E = ⟪MC.zeta parent (pt (s.site i)) p.1, D.vec ψ⟫ := by
  refine ⟨_, r.move c.1.1 g (InBox.add valid_zero (by have := MM_cases; omega)), .symm ?_⟩
  --> ⊢ … = val ψ p 2 (Dia.map (⇑(mov g (pt (addXY MM (turnXY MM (mul8 3 g) (s.site i)) 0)))) D)
  rw [val, if_pos (by decide), ← ren_vec (ren_exp _ S.exp (ren_T ..)), ← inner_ren, ren_zeta _ _ (S.turn _ _), S.symm]
  --> ⊢ ⟪(zeta parent ((mov ?g ?v) (pt (s.site i)))) p.1, (ren (mov ?g ?v)) (vec ψ D)⟫ = ⟪test p 2, (ren …) (vec ψ D)⟫
  refine congrArg (⟪MC.zeta _ · p.1, _⟫) ?_
  --> ⊢ (mov g (pt (addXY MM (turnXY MM (mul8 3 g) (s.site i)) 0))) (pt (s.site i)) = 0
  rw [St.pt_move c.1.1 ((r.holds f).valid i l), mov_apply, mov_apply, ← turn_turn]
  --> ⊢ Dimer.turn g (pt (s.site i)) + (Dimer.turn 3 (Dimer.turn g (pt (s.site i))) + pt 0) = 0
  generalize Dimer.turn g (pt _) = p
  --> S : Setting ψ p✝;  p : ZMod World.L × ZMod World.L  ⊢ p + (Dimer.turn 3 p + pt 0) = 0
  ext <;> simp [Dimer.turn]

end Setting

section
variable (r : x.s.Rep D) (f : x.Sane)
include r f

omit c [Fact Tab.Checks] in
theorem ends_spec : #(bits x.ends) = x.n ∧ bits x.ends ⊆ range 64 ∧ ∀ i, i ∈ bits x.ends ↔ i ∈ bits x.s.ket ∧ (x.m = 0 ∨ pt (x.s.site i) ≠ 0) := by
  have h := r.holds f.1
  --> h : x.s.Holds D.ket D.bra D.holes
  by_cases e : x.m = 0
  --> e : x.m = 0
  · simp [Node.ends, Node.n, e, r.ket_eq f.1, h.subset]
  --> e : ¬x.m = 0
  have m := f.2.2 e
  --> m : x.s.index 0 ∈ bits x.s.ket
  have := h.inj _ (h.mem m).1
  --> this : ∀ j < x.s.n, pt (x.s.site (x.s.index 0)) = pt (x.s.site j) → x.s.index 0 = j
  simp [Node.ends, Node.n, e, bits_erase m, m, r.ket_eq f.1, (erase_subset ..).trans h.subset]
  --> ⊢ x.s.nk - 1 = x.s.nk - min x.m 1 ∧ ∀ (i : ℕ), ¬i = x.s.index 0 ∧ i ∈ bits x.s.ket ↔ i ∈ bits x.s.ket ∧ ¬pt (x.s.site i) = 0
  exact ⟨by omega, fun i => by have := h.lt i; have := h.site_index (h.mem m).1; /-> i : ℕ;  this✝ : i ∈ bits x.s.ket ∨ i ∈ bits x.s.bra → i < x.s.n ∧ ¬(i ∈ bits x.s.ket ∧ i ∈ bits x.s.bra);  this : x.s.site (x.s.index 0) = 0 -/ grind only [pt_zero]⟩

theorem sum_target (F : ℕ × ℕ × ℕ → ℝ) (l : x.n * (nCells * x.grows) + crowd x.n * x.extra ≤ N)
    (z : ∀ i y r, F (i, y, x.grows + r) ≠ 0 → x.s.index y ∈ bits (x.ends - 2 ^ i) ∧ r < x.extra) : ∑ u ∈ range N, F (x.target u) =
      ∑ i ∈ bits x.ends, ∑ j ∈ range 441, pamp (hop j) • ∑ r ∈ range (x.grows + x.extra), F (i, shift (x.s.site i) (hop j), r) := by
  obtain ⟨h, n, sub, e⟩ := r.holds f.1, ends_spec r f
  --> h : x.s.Holds D.ket D.bra D.holes;  n : #(bits x.ends) = x.n;  sub : bits x.ends ⊆ range 64
  --> e : ∀ (i : ℕ), i ∈ bits x.ends ↔ i ∈ bits x.s.ket ∧ (x.m = 0 ∨ pt (x.s.site i) ≠ 0)
  have : NeZero urn.cell := ⟨one_ne_zero⟩
  have z' : F (0, 0, x.grows + x.extra) = 0 := by_contra (z _ _ _ · |>.2.false)
  have lt {j} (m : j ∈ bits x.ends) := (h.mem ((e j).1 m).1).1
  --> lt : ∀ {j : ℕ}, j ∈ bits x.ends → j < x.s.n
  have s : Spread (bits x.ends) x.s.site := ⟨by simp [MM, c.1.1], fun i a => ⟨h.valid i (lt a), fun j b e => h.inj i (lt a) j (lt b) (congrArg pt e)⟩⟩
  rw [Node.target, sum_carve F (by omega), sum_carve F (by omega), ← n]
  simp only [z', sum_const_zero, add_zero, sum_range_add, smul_add, sum_add_distrib]
  refine congrArg₂ _ (.trans (sum_congr rfl fun a _ => (Walk.sum_digits _ _ fun v r => F (_, shift _ (hop (urn.draw v)), r)).trans
    (Walk.sum_urn urn fun j => ∑ r ∈ _, F (_, shift _ (hop j), r))) (sum_nth sub fun i => ∑ j ∈ range 441, pamp (hop j) • ∑ r ∈ _, F (i, shift (x.s.site i) (hop j), r))) <|
    (s.sum_find h.le (fun _ m => mem_range.2 (lt m)) (fun i j => ∑ r ∈ _, F (if i = 63 then _ else (i, x.s.site j, _ + r))) (by simp [z'])).trans
    (sum_congr rfl fun i m => .trans (sum_congr rfl fun j l => ?_) <| (s.sum_rel m (fun o => pamp o • ∑ r ∈ _, F (i, shift _ o, _ + r)) (by simp +contextual)).trans
      (sum_filter_of_ne fun _ _ n => ?_))
  --> i : ℕ;  m : i ∈ bits x.ends;  j : ℕ;  l : j ∈ (bits x.ends).erase i
  --> ⊢ pamp (rel (x.s.codes.get i) (x.s.codes.get j)) • ∑ r ∈ range x.extra, F (if i = 63 then (0, 0, x.grows + x.extra) else (i, x.s.site j, x.grows + r)) = pamp (rel (x.s.site i) (x.s.site j)) • ∑ r ∈ range x.extra, F (i, shift (x.s.site i) (rel (x.s.site i) (x.s.site j)), x.grows + r)
  · simp only [(shift_rel (s.2 i m).1 (s.2 j (mem_of_mem_erase l)).1).1, if_neg ((lt m).trans_le (h.le.trans (by simp)) : i < 63).ne]; /-> ⊢ … • ∑ x_1 ∈ range x.extra, F (i, x.s.site j, x.grows + x_1) = … • ∑ x_1 ∈ range x.extra, F (i, x.s.site j, x.grows + x_1) -/ rfl
  --> i : ℕ;  m : i ∈ bits x.ends;  x✝ : x✝¹ ∈ range 441
  --> n : pamp (hop x✝¹) • ∑ r ∈ range x.extra, F (i, shift (x.s.site i) (hop x✝¹), x.grows + r) ≠ 0
  --> ⊢ shift (x.s.site i) (hop x✝¹) ∈ image x.s.site ((bits x.ends).erase i)
  replace z := bits_erase m ▸ (z _ _ _ (exists_ne_zero_of_sum_ne_zero (right_ne_zero_of_smul n)).choose_spec.2).1
  --> z : x.s.index (shift (x.s.site i) (hop x✝¹)) ∈ (bits x.ends).erase i
  exact mem_image.2 ⟨_, z, h.site_index (lt (mem_of_mem_erase z))⟩

end

/-- The sum over the second random number. -/
def across (φ : Option Node → ℝ) (f : (Unit → ℕ) → Option Node) : ℝ := ∑ v ∈ range (2 ^ 37 * breadth), φ (f fun _ => v)

namespace Covers
variable (C : Covers ψ p φ)
include C

omit c [Fact Tab.Checks] in
theorem spread (r : s.Rep D) (b : s.nb = 0) (k : W * val ψ p m D ≤ ruin) (l : w ≤ W * q) (o : 0 < q) :
    w * val ψ p m D ≤ ∑ r ∈ range q, φ (some ⟨s, m, (w + r) / q⟩) := by
  rw [← hermite w o, sum_mul]
  --> ⊢ ∑ i ∈ range q, ↑((w + i) / q) * val ψ p m D ≤ ∑ r ∈ range q, φ (some { s := s, m := m, w := (w + r) / q })
  exact sum_le_sum fun i e => C.le r b (Walk.mul_le_of_le k ((Nat.div_le_iff_le_mul o).2 (by grind)))

theorem grow {u K H} (r : s.Rep ⟨u, s.slot i ::ₘ 0, K, H⟩) (f : s.Fits) (o : i < s.n ∧ (m < 3 ∧ m < 2) ∧ h < 32 ∧ 2 * h ≤ s.nb + 1 ∧ 256 ≤ W ∧ w ≤ W * 4)
    (l : W * mulUp 37838 s.nu ≤ 2 ^ 32 * heavy (m + 5) h) :
    2 ^ 40 * w * cross ψ (test p m) ⟨u, s.slot i ::ₘ 0, K, H⟩ 1 ≤ across φ fun v => grow s m w i (s.site i) (v ()) := by
  obtain ⟨⟨-, -, n, -⟩, d⟩ := r.clean f
  --> d : Disjoint (sites { net := u, ket := s.slot i ::ₘ 0, bra := K, holes := H }.ket) (sites { net := u, ket := s.slot i ::ₘ 0, bra := K, holes := H }.bra)
  --> n : Disjoint { net := u, ket := s.slot i ::ₘ 0, bra := K, holes := H }.holes (sites { net := u, ket := s.slot i ::ₘ 0, bra := K, holes := H }.ket)
  simp [sites] at n d
  --> n : pt (s.site i) ∉ H;  d : ∀ (x : ℕ), (pt (s.site i), x) ∉ K
  have z (ℓ : _ →ₗ[ℝ] ℝ) (X) (n : ¬InTab X) : ℓ (comp X T) = 0 := by simp [comp_T_eq_zero n]
  have := breadth_gt
  --> this : nPairs * 7 + large * 4 < 2 ^ 37 * breadth
  rw [across, Var.grow, sum_carve φ (by omega), sum_carve φ (by omega), C.none, sum_const_zero, add_zero,
    cross_expand C.exp (x := pt (s.site i)) (by simp [sites]) (by simpa [sites]), ← sum_filter_add_sum_filter_not _ (#· = 2), mul_add]
  refine add_le_add (le_trans ?_ (Walk.sum_urn hops fun j => ∑ r ∈ range 7,
    φ (if s.index (shift (s.site i) (hop j)) = s.n then some ⟨(s.hop i (shift (s.site i) (hop j))).flip.neg (ampSign (hop j)), m, (w + r) / 7⟩ else .none)).ge) ?_
  --> ⊢ 2 ^ 40 * ↑w * ∑ x ∈ {C | pt (s.site i) ∈ C} with #x = 2, … ((comp x) T) ≤ ∑ j ∈ range hops.n, hops.w j • ∑ r ∈ range 7, φ (if s.index (shift (s.site i) (hop j)) = s.n then some { s := (s.hop i (shift (s.site i) (hop j))).flip.neg (ampSign (hop j)), m := m, w := (w + r) / 7 } else Option.none)
  · rw [filter_filter, sum_pairs _ _ (z _), mul_sum]
    --> ⊢ ∑ i_1 ∈ range 441, 2 ^ 40 * ↑w * … ((comp {pt (s.site i), pt (s.site i) + wrap (offset (hop i_1))}) T) ≤ …
    refine sum_le_sum fun j k => ?_
    --> j : ℕ;  k : j ∈ range 441
    --> ⊢ 2 ^ 40 * ↑w * … ((comp {pt (s.site i), pt (s.site i) + wrap (offset (hop j))}) T) ≤ …
    rw [comp_pair (pt_hop k 0).2, ← (pt_hop k _).1, map_smul]
    --> ⊢ 2 ^ 40 * ↑w * t2 (hop j) • … (dot (pt (s.site i)) (pt (shift (s.site i) (hop j)))) ≤ …
    split_ifs with e
    --> e : s.index (shift (s.site i) (hop j)) = s.n
    --> ⊢ … ≤ hops.w j • ∑ x ∈ range 7, φ (some { s := …, m := m, w := (w + x) / 7 })
    · replace r := (r.hop f o.1 (valid_shift ..) e).flip.neg (ampSign (hop j))
      --> r : ((s.hop i (shift (s.site i) (hop j))).flip.neg (ampSign (hop j))).Rep ({ net := u, ket := 0, bra := (pt (shift (s.site i) (hop j)), s.leg i) ::ₘ K, holes := insert (pt (s.site i)) H }.flip.neg (ampSign (hop j)))
      grw [← C.spread (W := (W * 4 + 6) / 7) r r.nb (C.light (h := h) r r.nb (show _ ∧ _ ∧ _ ≤ s.nb + 1 by omega) (l.trans' ?_)) (by omega) (by omega)]
      --> ⊢ … ≤ hops.w j • (↑w * val ψ p m ({ net := u, ket := 0, bra := (pt (shift (s.site i) (hop j)), s.leg i) ::ₘ K, holes := insert (pt (s.site i)) H }.flip.neg (ampSign (hop j))))
      · rw [cross_dot n, cross_one rfl]; simp [val, o, vec_neg, inner_smul_right, t2, hops]; /-> ⊢ 2 ^ 40 * ↑w * ((-1) ^ ampSign (hop j) * (↑(amp (hop j)) / 2 ^ 40) * ⟪test p m, vec ψ …⟫) ≤ ↑(amp (hop j)) * (↑w * ((-1) ^ ampSign (hop j) * ⟪test p m, vec ψ { net := u, ket := 0, bra := (pt (shift (s.site i) (hop j)), s.leg i) ::ₘ K, holes := insert (pt (s.site i)) H }.flip⟫)) -/ linarith
      --> ⊢ (W * 4 + 6) / 7 * ((s.hop i (shift (s.site i) (hop j))).flip.neg (ampSign (hop j))).nu ≤ W * mulUp 37838 s.nu
      · change _ * s.nu ≤ _
        --> ⊢ (W * 4 + 6) / 7 * s.nu ≤ W * mulUp 37838 s.nu
        have a : 65536 * ((W * 4 + 6) / 7) ≤ 37838 * W ∧ 37838 * s.nu ≤ 65536 * mulUp 37838 s.nu := by unfold mulUp; /-> ⊢ 65536 * ((W * 4 + 6) / 7) ≤ 37838 * W ∧ 37838 * s.nu ≤ 65536 * (37838 * s.nu / 65536 + 1) -/ omega
        linarith [Nat.mul_le_mul_left s.nu a.1, Nat.mul_le_mul_left W a.2]
    --> e : ¬s.index (shift (s.site i) (hop j)) = s.n  ⊢ … ≤ hops.w j • ∑ x ∈ range 7, φ Option.none
    by_cases k : pt (shift (s.site i) (hop j)) = pt (s.site i)
    --> k : pt (shift (s.site i) (hop j)) = pt (s.site i)
    · simp [k, C.none, dot, mul_on (on_z (pt _) _) (on_z (pt _) _)]
    --> k : ¬pt (shift (s.site i) (hop j)) = pt (s.site i)
    rw [((r.holds f).index (valid_shift ..)).2, not_and_not_right] at e
    --> e : pt (shift (s.site i) (hop j)) ∉ sites { net := u, ket := s.slot i ::ₘ 0, bra := K, holes := H }.ket → pt (shift (s.site i) (hop j)) ∈ { net := u, ket := s.slot i ::ₘ 0, bra := K, holes := H }.holes ∪ sites { net := u, ket := s.slot i ::ₘ 0, bra := K, holes := H }.bra
    rw [cross_eq_zero (on_dot _ _) (not_disjoint_iff.2 ⟨_, by simp, e (by simpa [sites])⟩)]; /-> ⊢ 2 ^ 40 * ↑w * t2 (hop j) • 0 ≤ hops.w j • ∑ x ∈ range 7, φ Option.none -/ simp [C.none]
  --> ⊢ 2 ^ 40 * ↑w * ∑ x ∈ {C | pt (s.site i) ∈ C} with ¬#x = 2, … ((comp x) T) ≤ ∑ v ∈ range large, ∑ r ∈ range 4, φ (have C := pick (small + v); have z := s.probe C (legs C.s) (s.site i); if z.Alive then some { s := (s.attach C (legs C.s) (s.site i) z).flip, m := m, w := (w + r) / 4 } else Option.none)
  have e := sum_blind (pt (s.site i)) 3 11 _ (z (cross ψ (test p m) ⟨u, s.slot i ::ₘ 0, K, H⟩))
  --> e : ∑ X with pt (s.site i) ∈ X ∧ 3 ≤ #X ∧ #X < 11, (cross ψ (test p m) { net := u, ket := s.slot i ::ₘ 0, bra := K, holes := H }) ((comp X) T) = ∑ u_1 ∈ Ico (mass 3) (mass 11), (↑(nrm (pick u_1).s))⁻¹ • (cross ψ (test p m) { net := u, ket := s.slot i ::ₘ 0, bra := K, holes := H }) ((comp ((pick u_1).supp (pt (s.site i)))) T)
  rw [← sum_subset (s₁ := {X | pt (s.site i) ∈ X ∧ 3 ≤ #X ∧ #X < 11}) (by simp [subset_iff]; grind) fun X a b => z _ _ fun t => by have := t.isSize; /-> X : Finset Pt;  a : X ∈ {x ∈ {C | pt (s.site i) ∈ C} | ¬#x = 2};  b : X ∉ {X | pt (s.site i) ∈ X ∧ 3 ≤ #X ∧ #X < 11};  t : InTab X;  this : IsSize #X  ⊢ False -/ grind,
    e, sum_Ico_eq_sum_range, mul_sum]
  --> ⊢ ∑ i_1 ∈ range (mass 11 - mass 3), 2 ^ 40 * ↑w * (↑(nrm (pick (mass 3 + i_1)).s))⁻¹ • … ((comp ((pick (mass 3 + i_1)).supp (pt (s.site i)))) T) ≤ …
  refine sum_le_sum fun v hv => ?_
  --> v : ℕ;  hv : v ∈ range (mass 11 - mass 3)
  --> ⊢ 2 ^ 40 * ↑w * (↑(nrm (pick (mass 3 + v)).s))⁻¹ • … ((comp ((pick (mass 3 + v)).supp (pt (s.site i)))) T) ≤ …
  have ok := (pick_ok (k := 3) le_self_add (Nat.add_lt_of_lt_sub' (mem_range.1 hv))).1
  --> ok : (pick (mass 3 + v)).Ok
  dsimp only [small] at ok ⊢
  --> ⊢ … ≤ ∑ r ∈ range 4, φ (if (s.probe (pick (mass 3 + v)) (legs (pick (mass 3 + v)).s) (s.site i)).Alive then some { s := (s.attach (pick (mass 3 + v)) (legs (pick (mass 3 + v)).s) (s.site i) (s.probe (pick (mass 3 + v)) (legs (pick (mass 3 + v)).s) (s.site i))).flip, m := m, w := (w + r) / 4 } else Option.none)
  generalize pick _ = A at ok
  --> A : Cluster;  ok : A.Ok
  --> ⊢ 2 ^ 40 * ↑w * (↑(nrm A.s))⁻¹ • … ((comp (A.supp (pt (s.site i)))) T) ≤ ∑ r ∈ range 4, φ (if (s.probe A (legs A.s) (s.site i)).Alive then some { s := (s.attach A (legs A.s) (s.site i) (s.probe A (legs A.s) (s.site i))).flip, m := m, w := (w + r) / 4 } else Option.none)
  obtain ⟨al, j, t⟩ := r.attach (x := s.site i) f ok rfl (.inl c.1.1)
  --> al : (s.probe A (legs A.s) (s.site i)).Alive ↔ Disjoint (A.supp (pt (s.site i))) ({ net := u, ket := s.slot i ::ₘ 0, bra := K, holes := H }.holes ∪ sites { net := u, ket := s.slot i ::ₘ 0, bra := K, holes := H }.bra)
  --> j : (s.probe A (legs A.s) (s.site i)).j = #(sites { net := u, ket := s.slot i ::ₘ 0, bra := K, holes := H }.ket ∩ A.supp (pt (s.site i)))
  --> t : (s.probe A (legs A.s) (s.site i)).Alive → ∃ D', ({ net := u, ket := s.slot i ::ₘ 0, bra := K, holes := H }.attach (ten (shapeId (legs A.s) A.s)) (legsAt (legs A.s) (A.site (pt (s.site i))))).Meets D' ∧ D'.Clean ∧ (s.attach A (legs A.s) (s.site i) (s.probe A (legs A.s) (s.site i))).Rep D'
  replace j : _ = 1 := j.trans (by simp [sites, show pt (s.site i) ∈ A.supp _ from (inTab_iff.2 ⟨A, ok, rfl⟩).2])
  --> j : (s.probe A (legs A.s) (s.site i)).j = 1
  split
  swap; rw [cross_eq_zero (on_comp _ _) (al.not.1 ‹_›)]; /-> h✝ : ¬(s.probe A (legs A.s) (s.site i)).Alive  ⊢ 2 ^ 40 * ↑w * (↑(nrm A.s))⁻¹ • 0 ≤ ∑ x ∈ range 4, φ Option.none -/ simp [C.none]
  --> h✝ : (s.probe A (legs A.s) (s.site i)).Alive
  --> ⊢ … ≤ ∑ x ∈ range 4, φ (some { s := …, m := m, w := (w + x) / 4 })
  obtain ⟨E, me, -, t⟩ := t ‹_›
  --> E : Dia Pt
  --> me : ({ net := u, ket := s.slot i ::ₘ 0, bra := K, holes := H }.attach (ten (shapeId (legs A.s) A.s)) (legsAt (legs A.s) (A.site (pt (s.site i))))).Meets E
  --> t : (s.attach A (legs A.s) (s.site i) (s.probe A (legs A.s) (s.site i))).Rep E
  have b : s.nk - (s.probe A (legs A.s) (s.site i)).j = 0 := by simp [j, r.nk]
  have := isSize_legs A.s; have := nrm_pos A.s
  --> this✝ : IsSize (legs A.s);  this : 0 < nrm A.s
  grw [← C.spread (W := W) t.flip b (C.light (h := h) (k := m + 5) t.flip b (show _ ∧ _ ∧ _ ≤ s.nb + (0 + _ - _) by omega) (by simpa [St.attach, j, St.gainUp] using! l)) (by omega) (by omega)]
  --> ⊢ … ≤ ↑w * val ψ p m E.flip
  rw [ok.comp_ten, map_smul, Ten.place, ten_n, (id_mod (legs_lt _) _).1, cross_poly r.ok.1, me.cross, cross_one (Multiset.card_eq_zero.1 (t.nk.symm.trans b))]
  --> ⊢ 2 ^ 40 * ↑w * (↑(nrm A.s))⁻¹ • (↑(nrm A.s) / 2 ^ 40) • ⟪test p m, vec ψ E.flip⟫ ≤ ↑w * val ψ p m E.flip
  simp [val, o]; field_simp; /-> ⊢ ↑w * ⟪test p m, vec ψ E.flip⟫ ≤ ↑w * ⟪test p m, vec ψ E.flip⟫ -/ rfl

variable (r : x.s.Rep D) (b : x.s.nb = 0) (f : x.Sane) (o : x.Ready)
include r b f o

theorem toward (hi : i ∈ bits x.ends) (hy : Valid y) :
    2 ^ 43 * breadth * x.w * ⟪dot (pt (x.s.site i)) (pt y) * test p (min x.m 1), (D.neg (minusAt (rel (x.s.site i) y))).vec ψ⟫ ≤
      ∑ r ∈ range (x.grows + x.extra), across φ (x.toward i y r) := by
  have le : x.grows ≤ x.grows + x.extra ∧ x.closes ≤ x.grows + x.extra := by grind [Node.extra]
  obtain ⟨⟨-, -, ends⟩, ⟨o, -⟩, -, nk, -⟩ := ends_spec r f, o, card_ket r f.1
  --> ends : ∀ (i : ℕ), i ∈ bits x.ends ↔ i ∈ bits x.s.ket ∧ (x.m = 0 ∨ pt (x.s.site i) ≠ 0);  o : x.Small
  --> nk : x.s.nk ≤ 48
  replace r := r.neg (minusAt (rel (x.s.site i) y))
  --> r : (x.s.neg (minusAt (rel (x.s.site i) y))).Rep (D.neg (minusAt (rel (x.s.site i) y)))
  generalize D.neg _ = D at r
  --> r : (x.s.neg (minusAt (rel (x.s.site i) y))).Rep D  ⊢ 2 ^ 43 * ↑breadth * ↑x.w * ⟪…, vec ψ D⟫ ≤ …
  obtain ⟨u, K, B, H⟩ := D
  --> u : Ten;  K B : Ends Pt;  H : Finset Pt
  --> r : (x.s.neg (minusAt (rel (x.s.site i) y))).Rep { net := u, ket := K, bra := B, holes := H }
  --> ⊢ 2 ^ 43 * ↑breadth * ↑x.w * ⟪…, vec ψ { net := u, ket := K, bra := B, holes := H }⟫ ≤ …
  obtain rfl : B = 0 := Multiset.card_eq_zero.1 (r.nb.symm.trans b)
  --> ⊢ 2 ^ 43 * ↑breadth * ↑x.w * ⟪…, vec ψ { net := u, ket := K, bra := 0, holes := H }⟫ ≤ …
  have h : x.s.Holds K 0 H := r.holds f.1
  obtain ⟨li, m⟩ := h.mem ((ends i).1 hi).1
  --> li : i < x.s.n;  m : x.s.slot i ∈ K
  obtain ⟨K, rfl⟩ := Multiset.exists_cons_of_mem m
  --> K : Multiset (Pt × ℕ)
  --> r : (x.s.neg (minusAt (rel (x.s.site i) y))).Rep { net := u, ket := x.s.slot i ::ₘ K, bra := 0, holes := H }
  --> h : x.s.Holds (x.s.slot i ::ₘ K) 0 H;  m : x.s.slot i ∈ x.s.slot i ::ₘ K
  --> ⊢ 2 ^ 43 * ↑breadth * ↑x.w * ⟪…, vec ψ { net := u, ket := x.s.slot i ::ₘ K, bra := 0, holes := H }⟫ ≤ …
  obtain ⟨⟨d, -, n, -⟩, -⟩ := r.clean f.1
  --> d : Distinct { net := u, ket := x.s.slot i ::ₘ K, bra := 0, holes := H }.ket
  --> n : Disjoint { net := u, ket := x.s.slot i ::ₘ K, bra := 0, holes := H }.holes (sites { net := u, ket := x.s.slot i ::ₘ K, bra := 0, holes := H }.ket)
  simp at d n
  --> d : pt (x.s.site i) ∉ sites K ∧ Distinct K;  n : pt (x.s.site i) ∉ H ∧ Disjoint H (sites K)
  simp only [across, Node.toward, pow2_eq, bits_erase hi, ite_and, apply_ite φ, C.none, sum_ite_irrel, sum_const_zero, Walk.sum_cut, le]
  split_ifs with e j
  --> e : x.s.index y = x.s.n
  --> ⊢ … ≤ ∑ u ∈ range x.grows, ∑ x_1 ∈ range (2 ^ 37 * breadth), φ (Var.grow ((x.s.neg (minusAt (rel (x.s.site i) y))).hop i y).flip (min x.m 1) ((8 * breadth * x.w + u) / x.grows) x.s.n y x_1)
  · obtain ⟨W, k, l, (t : _ < _ * x.grows)⟩ := need_spec (2 * breadth * x.w) (min x.m 1 + 5) (x.s.nk / 2) (n := mulUp 37838 x.s.nu) (by unfold mulUp; /-> ⊢ 0 < 37838 * x.s.nu / 65536 + 1 ∧ 37838 * x.s.nu / 65536 + 1 < 2 ^ 32 -/ omega)
    --> W : ℕ;  k : W ≥ 256;  l : W * mulUp 37838 x.s.nu ≤ 2 ^ 32 * heavy (min x.m 1 + 5) (x.s.nk / 2)
    --> t : 2 * breadth * x.w < W * x.grows
    replace r := (r.hop f.1 li hy e).flip
    --> r : (….hop i y).flip.Rep { net := u, ket := K, bra := (pt y, (x.s.neg (minusAt (rel (x.s.site i) y))).leg i) ::ₘ 0, holes := insert (pt ((x.s.neg (minusAt (rel (x.s.site i) y))).site i)) H }.flip
    have a : ((x.s.neg (minusAt (rel (x.s.site i) y))).hop i y).flip.site x.s.n = y :=
      (x.s.codes.get_push o.2.2.1).trans ((if_pos rfl).trans (Nat.mod_eq_of_lt (hy.lt.trans (by decide))))
    have b : ((x.s.neg (minusAt (rel (x.s.site i) y))).hop i y).flip.leg x.s.n = x.s.leg i :=
      (x.s.legVec.get_push o.2.2.1).trans ((if_pos rfl).trans (Nat.mod_eq_of_lt (Vec.get_lt ..)))
    have g {u K H h m w W} := C.grow (u := u) (K := K) (H := H) (h := h) (m := m) (w := w) (W := W) (s := ((x.s.neg (minusAt (rel (x.s.site i) y))).hop i y).flip) (i := x.s.n)
    rw [Slots.slot, a, b] at g
    refine le_trans ?_ (sum_le_sum fun j m => g r ⟨o.2.2.1, f.1.2⟩ ⟨lt_add_one _, by omega, by omega, show _ ≤ x.s.nk - 1 + 1 by omega, k,
      Nat.le_of_lt_succ (Nat.div_lt_of_lt_mul (by linarith [mem_range.1 m]))⟩ l)
    rw [← sum_mul, ← mul_sum, hermite (n := x.grows) _ (Nat.succ_pos _), inner_dot_vec n.1]
    exact le_of_eq (congrArg₂ _ (by push_cast; ring) rfl)
  --> e : ¬x.s.index y = x.s.n;  j : x.s.index y ∈ (bits x.ends).erase i
  --> ⊢ … ≤ ∑ u ∈ range x.closes, ∑ x_1 ∈ range (2 ^ 37 * breadth), φ (some { s := (x.s.neg (minusAt (rel (x.s.site i) y))).close i (x.s.index y), m := min x.m 1, w := (64 * x.w + u) / x.closes })
  · rw [mem_erase, ends] at j
    --> j : x.s.index y ≠ i ∧ x.s.index y ∈ bits x.s.ket ∧ (x.m = 0 ∨ pt (x.s.site (x.s.index y)) ≠ 0)
    obtain ⟨lj, m⟩ := h.mem j.2.1
    --> lj : x.s.index y < x.s.n;  m : x.s.slot (x.s.index y) ∈ x.s.slot i ::ₘ K
    have ne := mt (h.inj _ lj _ li) j.1
    --> ne : ¬pt (x.s.site (x.s.index y)) = pt (x.s.site i)
    obtain ⟨K, rfl⟩ := Multiset.exists_cons_of_mem ((Multiset.mem_cons.1 m).resolve_left (mt (congrArg Prod.fst) ne))
    --> r : … { net := u, ket := x.s.slot i ::ₘ x.s.slot (x.s.index y) ::ₘ K, bra := 0, holes := H }
    --> h : x.s.Holds (x.s.slot i ::ₘ x.s.slot (x.s.index y) ::ₘ K) 0 H
    --> m✝ : x.s.slot i ∈ x.s.slot i ::ₘ x.s.slot (x.s.index y) ::ₘ K
    --> d : pt (x.s.site i) ∉ sites (x.s.slot (x.s.index y) ::ₘ K) ∧ Distinct (x.s.slot (x.s.index y) ::ₘ K)
    --> n : pt (x.s.site i) ∉ H ∧ Disjoint H (sites (x.s.slot (x.s.index y) ::ₘ K))
    --> m : x.s.slot (x.s.index y) ∈ x.s.slot i ::ₘ x.s.slot (x.s.index y) ::ₘ K
    --> ⊢ 2 ^ 43 * ↑breadth * ↑x.w * ⟪…, vec ψ { net := u, ket := x.s.slot i ::ₘ x.s.slot (x.s.index y) ::ₘ K, bra := 0, holes := H }⟫ ≤ …
    obtain ⟨W, -, l, t⟩ := need_spec (64 * x.w) (min x.m 1) (x.s.nk / 2 - 1) (n := mulUp 113512 x.s.nu) (by unfold mulUp; /-> ⊢ 0 < 113512 * x.s.nu / 65536 + 1 ∧ 113512 * x.s.nu / 65536 + 1 < 2 ^ 32 -/ omega)
    --> W : ℕ;  l : W * mulUp 113512 x.s.nu ≤ 2 ^ 32 * heavy (min x.m 1) (x.s.nk / 2 - 1)
    --> t : 64 * x.w < W * need (64 * x.w) (min x.m 1) (x.s.nk / 2 - 1) (mulUp 113512 x.s.nu)
    replace r := r.close f.1 li lj
    --> r : (….close i (x.s.index y)).Rep { net := u.link ((x.s.neg (minusAt (rel (x.s.site i) y))).leg i) ((x.s.neg (minusAt (rel (x.s.site i) y))).leg (x.s.index y)), ket := K, bra := 0, holes := insert (pt ((x.s.neg (minusAt (rel (x.s.site i) y))).site (x.s.index y))) (insert (pt ((x.s.neg (minusAt (rel (x.s.site i) y))).site i)) H) }
    rw [sum_comm]
    --> ⊢ … ≤ ∑ y_1 ∈ range (2 ^ 37 * breadth), ∑ x_1 ∈ range x.closes, φ (some { s := …, m := min x.m 1, w := (64 * x.w + x_1) / x.closes })
    refine le_trans ?_ (sum_le_sum fun _ _ => C.spread r b (C.light r b (show _ ∧ _ ∧ _ ≤ x.s.nk - 2 by omega) l) t.le (Nat.succ_pos _))
    --> ⊢ … ≤ ∑ i_1 ∈ range (2 ^ 37 * breadth), ↑(64 * x.w) * val ψ p (min x.m 1) { net := u.link (….leg i) ((x.s.neg (minusAt (rel (x.s.site i) y))).leg (x.s.index y)), ket := K, bra := 0, holes := insert (pt ((x.s.neg (minusAt (rel (x.s.site i) y))).site (x.s.index y))) (insert (pt ((x.s.neg (minusAt (rel (x.s.site i) y))).site i)) H) }
    rw [sum_const, val, if_pos (by omega), nsmul_eq_mul, ← mul_assoc]
    --> ⊢ … ≤ ↑(#(range (2 ^ 37 * breadth))) * ↑(64 * x.w) * ⟪test p (min x.m 1), vec ψ …⟫
    refine le_of_eq (congrArg₂ _ (by simp; ring) ?_)
    conv_lhs => rw [inner_dot_vec n.1, ← congrArg pt (h.site_index lj)]
    --> ⊢ (cross ψ (test p (min x.m 1)) { net := u, ket := (pt (x.s.site (x.s.index y)), x.s.leg i) ::ₘ 0, bra := x.s.slot (x.s.index y) ::ₘ K, holes := insert (pt (x.s.site i)) H }) 1 = …
    exact (Meets.head (by simp at n; simp [n, ne]) (.refl _)).cross.trans (cross_one rfl)
  --> e : ¬x.s.index y = x.s.n;  j : x.s.index y ∉ (bits x.ends).erase i
  --> ⊢ 2 ^ 43 * ↑breadth * ↑x.w * ⟪dot (pt (x.s.site i)) (pt y) * test p (min x.m 1), vec ψ { net := u, ket := x.s.slot i ::ₘ K, bra := 0, holes := H }⟫ ≤ 0
  by_cases z : x.m ≠ 0 ∧ pt y = 0
  --> z : x.m ≠ 0 ∧ pt y = 0
  · simp [test, z, dot, sum_mul, mul_assoc, ← z_mul_P (MC.zeta parent 0 _) 0]
  --> z : ¬(x.m ≠ 0 ∧ pt y = 0)
  rw [inner_dot_hole, mul_zero]
  --> ⊢ pt y ∈ insert (pt (x.s.site i)) { net := u, ket := x.s.slot i ::ₘ K, bra := 0, holes := H }.holes
  have := h.lt; have := h.index hy; have := h.site_index (y := y)
  --> this✝¹ : ∀ (i : ℕ), i ∈ bits x.s.ket ∨ i ∈ bits x.s.bra → i < x.s.n ∧ ¬(i ∈ bits x.s.ket ∧ i ∈ bits x.s.bra)
  --> this✝ : (x.s.index y ∈ bits x.s.ket ↔ pt y ∈ sites (x.s.slot i ::ₘ K)) ∧ (x.s.index y = x.s.n ↔ pt y ∉ sites (x.s.slot i ::ₘ K) ∧ pt y ∉ H ∪ sites 0)
  --> this : x.s.index y < x.s.n → x.s.site (x.s.index y) = y
  rw [mem_erase, ends] at j
  --> j : ¬(x.s.index y ≠ i ∧ x.s.index y ∈ bits x.s.ket ∧ (x.m = 0 ∨ pt (x.s.site (x.s.index y)) ≠ 0))
  simp only [sites_zero] at *; /-> this✝ : … ∧ (x.s.index y = x.s.n ↔ pt y ∉ sites (x.s.slot i ::ₘ K) ∧ pt y ∉ H ∪ ∅)  ⊢ pt y ∈ insert (pt (x.s.site i)) H -/ grind

theorem stop (l : i < x.s.n) (ha : a < x.n) (g) : x.total a * (if x.m = 0 then ⟪MC.zeta parent (pt (x.s.site i)) p.1, D.vec ψ⟫ else val ψ p (x.m + 2) D) ≤
    ∑ r ∈ range x.stops, φ (some ⟨if x.m = 0 then anchor x.s i g else x.s, x.m + 2, (x.total a + r) / x.stops⟩) := by
  obtain ⟨⟨o, -⟩, -, nk, -⟩ := o, card_ket r f.1
  --> o : x.Small;  nk : x.s.nk ≤ 48
  obtain ⟨W, -, k, t⟩ := need_spec (x.total x.n) (x.m + 2) (x.s.nk / 2) (n := x.s.nu) (by omega)
  --> W : ℕ;  k : W * x.s.nu ≤ 2 ^ 32 * heavy (x.m + 2) (x.s.nk / 2)
  --> t : x.total x.n < W * need (x.total x.n) (x.m + 2) (x.s.nk / 2) x.s.nu
  replace t : x.total a ≤ _ := t.le.trans' (by unfold Node.total; /-> ⊢ (if x.m = 0 then 2 ^ 18 * x.w else (2 ^ 18 * x.w + a) / x.n) ≤ if x.m = 0 then 2 ^ 18 * x.w else (2 ^ 18 * x.w + x.n) / x.n -/ split <;> gcongr)
  --> t : x.total a ≤ W * need (x.total x.n) (x.m + 2) (x.s.nk / 2) x.s.nu
  split_ifs with e
  --> e : x.m = 0
  --> ⊢ ↑(x.total a) * … ≤ ∑ x_1 ∈ range x.stops, φ (some { s := anchor x.s i g, m := x.m + 2, w := (x.total a + x_1) / x.stops })
  · obtain ⟨E, r, v⟩ := C.anchor r f.1 l g
    --> E : Dia Pt;  r : (anchor x.s i g).Rep E
    --> v : val ψ p 2 E = ⟪(zeta parent (pt (x.s.site i))) p.1, vec ψ D⟫
    rw [← v]; /-> ⊢ ↑(x.total a) * val ψ p 2 E ≤ … -/ simpa only [e] using C.spread (q := x.stops) r b (C.light r b (show _ ∧ _ ∧ _ ≤ x.s.nk by omega) k) t (Nat.succ_pos _)
  --> e : ¬x.m = 0
  --> ⊢ ↑(x.total a) * val ψ p (x.m + 2) D ≤ ∑ x_1 ∈ range x.stops, φ (some { s := x.s, m := x.m + 2, w := (x.total a + x_1) / x.stops })
  obtain rfl := r.eq f.1
  --> r : x.s.Rep x.s.dia  ⊢ ↑(x.total a) * val ψ p (x.m + 2) x.s.dia ≤ …
  have g := C.good (x := ⟨x.s, x.m + 2, W⟩) ⟨r, b, ⟨f.1, f.2.1, fun _ => f.2.2 e⟩, by grind, k.trans_eq (by have := f.2.1; /-> this : x.s.nk % 2 = 0  ⊢ 2 ^ 32 * heavy (x.m + 2) (x.s.nk / 2) = 2 ^ 32 * heavyOf { s := x.s, m := x.m + 2, w := W }.type -/ congr 2 <;> grind [Node.type, flag])⟩
  --> g : ⟪Φ p, Node.vec ψ { s := x.s, m := x.m + 2, w := W }⟫ = ↑{ s := x.s, m := x.m + 2, w := W }.w * val ψ p { s := x.s, m := x.m + 2, w := W }.m { s := x.s, m := x.m + 2, w := W }.s.dia ∧ ⟪Φ p, Node.vec ψ { s := x.s, m := x.m + 2, w := W }⟫ ≤ ↑ruin
  exact C.spread r b (g.1 ▸ g.2) t (Nat.succ_pos _)

theorem child : x.w * val ψ p x.m D * (x.n * 2 ^ 58 * breadth) ≤ ∑ u ∈ range (2 ^ 18 * x.n * 8), across φ (x.child u) := by
  obtain ⟨h, n, sub, e⟩ := r.holds f.1, ends_spec r f
  --> h : x.s.Holds D.ket D.bra D.holes;  n : #(bits x.ends) = x.n;  sub : bits x.ends ⊆ range 64
  --> e : ∀ (i : ℕ), i ∈ bits x.ends ↔ i ∈ bits x.s.ket ∧ (x.m = 0 ∨ pt (x.s.site i) ≠ 0)
  let Z (y) := ⟪MC.zeta parent y (test p (min x.m 1)), D.vec ψ⟫
  have k (g) : (∑ a ∈ range x.n, let y := pt (x.s.site (nth x.ends a))
      2 ^ 37 * breadth * (x.total a * (if x.m = 0 then ⟪MC.zeta parent y p.1, D.vec ψ⟫ else val ψ p (x.m + 2) D) +
        2 ^ 18 * x.w * (⟪test p (min x.m 1), D.vec ψ⟫ - Z y))) ≤ ∑ u ∈ range (2 ^ 18 * x.n), across φ (x.turned g · u) := by
    have := o.2
    --> this : x.Roomy
    simp only [across, sum_comm (s := range (2 ^ 18 * _)), Node.turned, sum_carve φ (show x.n * x.stops ≤ 2 ^ 18 * x.n by omega)]
    rw [sum_add_distrib, sum_comm, sum_comm (t := range (_ - _))]
    refine le_trans ?_ (add_le_add_right (sum_target r f (fun p => across φ (x.toward p.1 p.2.1 p.2.2)) (by omega) fun i y r n => by_contra fun k => n <|
      sum_eq_zero fun _ _ => .trans (congrArg φ (by clear * - k; grind [Node.toward, Node.extra, pow2_eq])) C.none).ge _)
    rw [← sum_nth sub, n, ← sum_add_distrib]
    refine sum_le_sum fun a l => ?_
    --> a : ℕ;  l : a ∈ range x.n  ⊢ (long)
    rw [mem_range] at l
    --> l : a < x.n  ⊢ (long)
    have m := nth_mem sub (n ▸ l)
    --> m : nth x.ends a ∈ bits x.ends  ⊢ (long)
    have ⟨i, j⟩ := h.mem ((e _).1 m).1
    --> i : nth x.ends a < x.s.n;  j : x.s.slot (nth x.ends a) ∈ D.ket  ⊢ (long)
    rw [mul_add, inner_zeta (test ..) (mem_sites.2 ⟨_, j⟩), add_sub_cancel_left, sum_div, mul_sum, mul_sum]
    refine add_le_add (by grw [C.stop r b f o i l g]; norm_num) (sum_le_sum fun j l => ?_)
    --> j : ℕ;  l : j ∈ range 441  ⊢ (long)
    grw [← C.toward r b f o m (valid_shift ..), (shift_rel (h.valid _ i) (pt_hop l 0).2).2]
    --> ⊢ 2 ^ 37 * ↑breadth * (2 ^ 18 * ↑x.w * (pamp (hop j) • ⟪dot (pt (x.s.site (nth x.ends a))) (pt (shift (x.s.site (nth x.ends a)) (hop j))) * test p (min x.m 1), vec ψ (D.neg (minusAt (hop j)))⟫ / 4096)) ≤ pamp (hop j) • (2 ^ 43 * ↑breadth * ↑x.w * ⟪dot (pt (x.s.site (nth x.ends a))) (pt (shift (x.s.site (nth x.ends a)) (hop j))) * test p (min x.m 1), vec ψ (D.neg (minusAt (hop j)))⟫)
    simp only [nsmul_eq_mul]; /-> ⊢ 2 ^ 37 * ↑breadth * (2 ^ 18 * ↑x.w * (↑(pamp (hop j)) * … / 4096)) ≤ ↑(pamp (hop j)) * … -/ linarith
  refine le_trans ?_ ((Walk.sum_digits _ _ fun u g => across φ (x.turned g · u)).trans sum_comm).ge
  --> ⊢ … ≤ ∑ y ∈ range 8, ∑ x_1 ∈ range (2 ^ 18 * x.n), across φ fun x_2 => x.turned y x_2 x_1
  refine le_trans (le_of_eq ?_) (sum_comm.trans_le (sum_le_sum fun g _ => k g))
  --> ⊢ … = ∑ x_1 ∈ range x.n, ∑ y ∈ range 8, let y := pt (x.s.site (nth x.ends x_1)); 2 ^ 37 * ↑breadth * ((↑(x.total x_1) * if x.m = 0 then ⟪(zeta parent y) p.1, vec ψ D⟫ else val ψ p (x.m + 2) D) + 2 ^ 18 * ↑x.w * (⟪test p (min x.m 1), vec ψ D⟫ - Z y))
  by_cases m : x.m = 0
  --> m : x.m = 0
  · simp [Node.total, m, val, Z, test, ← mul_add, show (2 : ℝ) ^ 18 = 262144 by norm_num]; /-> ⊢ ↑x.w * ⟪p.1, vec ψ D⟫ * (↑x.n * 2 ^ 58 * ↑breadth) = ↑x.n * (8 * (2 ^ 37 * ↑breadth * (262144 * ↑x.w * ⟪p.1, vec ψ D⟫))) -/ ring
  --> m : ¬x.m = 0
  simp only [Node.total, m, if_false, ← mul_sum, sum_const, ← smul_sum, sum_add_distrib, ← sum_mul, hermite _ o.1.2.1, sum_sub_distrib, n ▸ sum_nth sub (Z <| pt <| x.s.site ·)]
  --> ⊢ … = 2 ^ 37 * ↑breadth * #(range 8) • (↑(2 ^ 18 * x.w) * val ψ p (x.m + 2) D + 2 ^ 18 * ↑x.w * (#(range x.n) • ⟪test p (min x.m 1), vec ψ D⟫ - ∑ i ∈ bits x.ends, Z (pt (x.s.site i))))
  have v : ∑ y ∈ {0}ᶜ, ⟪Φ p (some y), wide ψ (x.m + 2) D (some y)⟫ = ∑ i ∈ bits x.ends, Z (pt (x.s.site i)) := by
    have := h.inj; have := h.lt; have k := h.ket ▸ @Slots.mem_ends _ x.s.1 _ (bits x.s.ket)
    --> this✝ : ∀ i < x.s.n, ∀ j < x.s.n, pt (x.s.site i) = pt (x.s.site j) → i = j
    --> this : ∀ (i : ℕ), i ∈ bits x.s.ket ∨ i ∈ bits x.s.bra → i < x.s.n ∧ ¬(i ∈ bits x.s.ket ∧ i ∈ bits x.s.bra)
    --> k : ∀ {x_1 : Pt}, x_1 ∈ sites D.ket ↔ ∃ i ∈ bits x.s.ket, pt (x.s.site i) = x_1
    rw [← sum_image (by intro; /-> x₁✝ : ℕ  ⊢ x₁✝ ∈ ↑(bits x.ends) → ∀ ⦃x₂ : ℕ⦄, x₂ ∈ ↑(bits x.ends) → (fun i => pt (x.s.site i)) x₁✝ = (fun i => pt (x.s.site i)) x₂ → x₁✝ = x₂ -/ grind)]
    --> ⊢ … = ∑ x ∈ image (fun i => pt (x.s.site i)) (bits x.ends), Z x
    refine (sum_subset_zero_on_sdiff (by simp [e, m]) (fun y l => ?_) fun y l => ?_).symm
    --> y : Pt;  l : y ∈ {0}ᶜ \ image (fun i => pt (x.s.site i)) (bits x.ends)
    --> ⊢ ⟪(Φ p).ofLp (some y), (wide ψ (x.m + 2) D).ofLp (some y)⟫ = 0
    · simp [wide, label, show y ≠ 0 ∧ y ∉ sites D.ket by simp at l; /-> l : ¬y = 0 ∧ ∀ x_1 ∈ bits x.ends, ¬pt (x.s.site x_1) = y -/ grind]
    --> y : Pt;  l : y ∈ image (fun i => pt (x.s.site i)) (bits x.ends)
    --> ⊢ Z y = ⟪(Φ p).ofLp (some y), (wide ψ (x.m + 2) D).ofLp (some y)⟫
    · simp [wide, label, show y ≠ 0 ∧ y ∈ sites D.ket ∧ min x.m 1 = 1 by grind, Z, test, inner_smul_left, inner_smul_right]
  rw [val, val, if_pos o.1.1, if_neg (by omega), PiLp.inner_apply, Fintype.sum_option, Fintype.sum_eq_add_sum_compl 0, v]
  --> ⊢ ↑x.w * ⟪test p x.m, vec ψ D⟫ * (↑x.n * 2 ^ 58 * ↑breadth) = 2 ^ 37 * ↑breadth * #(range 8) • (↑(2 ^ 18 * x.w) * (⟪(Φ p).ofLp Option.none, (wide ψ (x.m + 2) D).ofLp Option.none⟫ + (⟪(Φ p).ofLp (some 0), (wide ψ (x.m + 2) D).ofLp (some 0)⟫ + …)) + 2 ^ 18 * ↑x.w * (#(range x.n) • ⟪test p (min x.m 1), vec ψ D⟫ - ∑ i ∈ bits x.ends, Z (pt (x.s.site i))))
  obtain ⟨m | m, n⟩ : (x.m = 1 ∨ x.m = 2) ∧ #(sites D.ket) = x.n + 1 := by have := o.1.1; have := o.1.2.1; have := card_ket r f.1; unfold Node.n at *; /-> n : #(bits x.ends) = x.s.nk - min x.m 1;  k : ∀ (g : ℕ), (∑ a ∈ range (x.s.nk - min x.m 1), …) ≤ ∑ u ∈ range (2 ^ 18 * (x.s.nk - min x.m 1)), …;  this✝¹ : x.m < 3;  this✝ : 0 < x.s.nk - min x.m 1;  this : #(sites D.ket) = x.s.nk ∧ x.s.nk ≤ 48 ∧ (x.s.index 0 ∈ bits x.s.ket ↔ 0 ∈ sites D.ket)  ⊢ (x.m = 1 ∨ x.m = 2) ∧ #(sites D.ket) = x.s.nk - min x.m 1 + 1 -/ omega
  all_goals simp [wide, label, m, n, test, flag, inner_smul_left, inner_smul_right, inner_sub_left]; ring

end Covers
end
end MC.Var
end

section -- Top.Seed
/-! The terms for two pools, in stages. The tables are kept for the visits. -/

namespace MC.Var
open Finset Ex Numerics Term
noncomputable section

def scheme : Scheme := ⟨top_par 0, fun k nu => 2 ^ 32 * heavy 0 (k / 2) / nu, 8⟩

structure Seed where
  (p a b x y j : ℕ)
  d : Chance.Draw

def tuple (p a b : ℕ) : Tuple := ⟨partClass p, low (2 ^ 32) (a - 1), high (2 ^ 32) (a - 1), low (2 ^ 32) (b - 1), high (2 ^ 32) (b - 1)⟩

def Seed.node (s : Seed) : Node := ⟨((tuple s.p s.a s.b).stateAt s.x s.y).resize 6, 0, scheme.plan s.p 4⟩

def two (n : ℕ) (f g : ℕ → ℕ) : (ℕ → ℕ) × (ℕ → ℕ) :=
  let T := memo (2 * n) fun i => if i % 2 = 0 then f (i / 2) else g (i / 2)
  (fun i => T (2 * i), fun i => T (2 * i + 1))

/-- Lets the cache misses of the next entries overlap. -/
def ahead (n i : ℕ) (f : ℕ → ℕ) : ℕ := if i % 64 = 0 then ∑ r ∈ range (min 64 (n - i)), f (i + r) else 0

@[code] def warm (a : ℕ) : ℕ := sumU 2 fun i => record (min (a / 2 ^ (32 * i + 7) % 2 ^ 25) (nShapes - 1)) 1 / 256

def seeds (d : Chance.Draw) (J : ℕ → ℕ) : (ℕ → Bool) × (ℕ → Seed) :=
  let n := scheme.trials * 2
  let O := memo scheme.batches fun b => let a := scheme.place b; pack (2 ^ 32) a.1 a.2
  let p i := low (2 ^ 32) (O (i / 2 / 8))
  let h i := scheme.halfAt (p i) (high (2 ^ 32) (O (i / 2 / 8)) + i / 2 % 8) d (2 * J i)
  let H := two n (h · 0) fun i => if scheme.short (p i) then 1 else h i 1
  let t i := tuple (p i) (H.1 i) (H.2 i)
  let x h i := if min (H.1 i) (H.2 i) = 0 then 0 else (t i).whole h
  let X := two n (fun i => keep (ahead n i (warm <| H.1 ·)) (x 0 i)) (x 1)
  let K := memo n fun i => if min (H.1 i) (H.2 i) ≠ 0 ∧ scheme.plan (p i) 4 ≠ 0 ∧ (t i).apart (X.1 i) (X.2 i) then if (t i).rule = 2 then 1 else (t i).lookup (X.1 i) (X.2 i) + 2 else 0
  (fun i => keep (ahead n i fun i => if K i = 0 then 0 else warm (H.1 i) + if K i = 1 then 0 else Term.touch (t i).size ((K i - 2) / 8) / 256)
    (K i) ≠ 0 ∧ (K i = 1 ∨ let h : Hit := ⟨K i - 2, Tab.probe (t i).size ((K i - 2) / 8)⟩; nShapes ≤ h.s ∨ answer ((t i).ask (X.1 i) (X.2 i) h)),
    fun i => ⟨p i, H.1 i, H.2 i, X.1 i, X.2 i, 2 * J i + 1, d⟩)

theorem two_eq (n f g) : two n f g = (f, g) := by simp [two, Nat.mul_add_div]

theorem seeds_eq {d J i t} (e : scheme.draw (i / 2) d (2 * J i) = t) : ((seeds d J).1 i ↔ t.w ≠ 0 ∧ t.live) ∧
    (t.w ≠ 0 → ((seeds d J).2 i).node = ⟨t.state.resize 6, 0, t.w⟩) := by
  rw [Scheme.draw] at e
  --> e : scheme.pick (scheme.place (i / 2 / scheme.batch)).1 (scheme.halfAt (scheme.place (i / 2 / scheme.batch)).1 ((scheme.place (i / 2 / scheme.batch)).2 + i / 2 % scheme.batch) d (2 * J i)) = t
  change (⟨tuple .., _⟩ : Pick) = t at e
  simp only [← e, seeds, Seed.node, two_eq, memo_eq, keep, note, low_pack, high_pack, show scheme.batch = 8 from rfl, Tuple.live, Tuple.state]
  generalize tuple .. = t, min (scheme.halfAt ..) _ = m
  --> t : Tuple;  m : ℕ  ⊢ (long)
  by_cases a : m = 0 <;> simp [a]
  --> a : ¬m = 0  ⊢ (long)
  clear e; split_ifs <;> simp_all +contextual [iff_def]

end
end MC.Var
end

section -- Var.Sig
/-! One word describes a sample: `x % 64` is its type, and `x / 64` the set of the bins of its ends. -/

namespace MC.Var
open Ex Finset Numerics
noncomputable section

def bin (y : ℕ) : ℕ := var_bin y % 64

@[code] def signature {c} (s : Slots c) : ℕ :=
  s.codes.fold (fun m σ i y => if i ∈ bits m ∧ bin y ∉ bits σ then σ + pow2 (bin y) else σ) s.ket 0

def land (a : ℕ) : ℕ → ℕ :=
  let f r a b := field 2 1 1 (a + field 2 r 1 b); let u := field 2 0 1 a; let v := field 2 1 1 a
  fun b => f 0 u b + f 1 v b * 2

def spare (x : ℕ) : ℕ := x % 64 / 2 * 2 - popcount (x / 64)

/-- At least the number of common ends. -/
def common (x y s : ℕ) : ℕ := min 63 (addPairs 4 (addPairs 2 (addPairs 1 (land (x / 64) (y / 64)))) % 255 + s)

/-- The numbers of bins in four regions. -/
def counts (x : ℕ) : ℕ := sumU 4 fun r => min 7 (popcount (lane 14 (x / 64) r)) * 8 ^ r

@[code] def gap (c c' : ℕ) : ℕ := sumU 4 fun r => c / 8 ^ r % 8 - c' / 8 ^ r % 8

def cls (x : ℕ) : ℕ := var_class (4096 * (x % 64 / 2) + counts x) % 1024

/-- A class is a number of ends and a range of counts. -/
abbrev Inside (b h c : ℕ) : Prop := b / 2 ^ 24 = h ∧ gap b c + gap c (b / 4096) = 0

def ClassChecks : Prop := ∀ i < 2 ^ 17, Inside (var_box (var_class i % 1024)) (i / 4096) (i % 4096)

variable {a b e x y : ℕ}

theorem bits_signature {c} (s : Slots c) (l : s.n ≤ 8 * c) : bits (signature s) = (range s.n ∩ bits s.ket).image (bin <| s.site ·) := by
  rw [signature, Vec.fold_eq, show min s.codes.len (Vec.cap ..) = s.n from min_eq_left (l.trans_eq (mul_assoc 4 2 c))]
  --> ⊢ bits (List.foldl (fun s_1 i => if i ∈ bits s.ket ∧ bin (s.codes.get i) ∉ bits s_1 then s_1 + pow2 (bin (s.codes.get i)) else s_1) 0 (List.range s.n)) = …
  induction s.n with
  --> ⊢ bits (List.foldl … 0 (List.range 0)) = image (fun x => bin (s.site x)) (range 0 ∩ bits s.ket)
  | zero => simp
  | succ n ih =>
    --> n : ℕ
    --> ih : bits (List.foldl (fun s_1 i => if i ∈ bits s.ket ∧ bin (s.codes.get i) ∉ bits s_1 then s_1 + pow2 (bin (s.codes.get i)) else s_1) 0 (List.range n)) = image (fun x => bin (s.site x)) (range n ∩ bits s.ket)
    --> ⊢ bits (List.foldl … 0 (List.range (n + 1))) = image (fun x => bin (s.site x)) (range (n + 1) ∩ bits s.ket)
    rw [List.range_succ, List.foldl_concat, range_add_one, ← Slots.site]
    generalize List.foldl _ 0 _ = σ at ih ⊢
    --> σ : ℕ;  ih : bits σ = image (fun x => bin (s.site x)) (range n ∩ bits s.ket)
    --> ⊢ bits (if n ∈ bits s.ket ∧ bin (s.site n) ∉ bits σ then σ + pow2 (bin (s.site n)) else σ) = image (fun x => bin (s.site x)) (insert n (range n) ∩ bits s.ket)
    have p (i) : bits (2 ^ i) = {i} := bits_mask {i}
    by_cases h : n ∈ bits s.ket <;> by_cases k : bin (s.site n) ∈ bits σ <;> simp [h, k, ← ih, bits_add, p]

theorem testBit_land {i} (l : i < 64) : (land a b).testBit i = (a.testBit i && b.testBit i) := by
  have f (r) (_ : r < 2) := (((Lanes.self 2 32 a).field le_rfl r 1).add ((Lanes.self 2 32 b).field le_rfl r 1)).field le_rfl 1 1
  --> f : ∀ r < 2, Lanes 2 32 (field 2 1 1 (field 2 r 1 a + field 2 r 1 b)) fun l => (lane 2 a l / 2 ^ r % 2 ^ 1 + lane 2 b l / 2 ^ r % 2 ^ 1) / 2 ^ 1 % 2 ^ 1
  have e : lane 2 (land a b) (i / 2) = lane 2 a (i / 2) &&& lane 2 b (i / 2) := by
    refine ((f 0 two_pos).add ((f 1 one_lt_two).mul 2) (by grind) _ (by omega)).trans ?_
    --> ⊢ (fun l => (lane 2 a l / 2 ^ 0 % 2 ^ 1 + lane 2 b l / 2 ^ 0 % 2 ^ 1) / 2 ^ 1 % 2 ^ 1 + (lane 2 a l / 2 ^ 1 % 2 ^ 1 + lane 2 b l / 2 ^ 1 % 2 ^ 1) / 2 ^ 1 % 2 ^ 1 * 2) (i / 2) = …
    have p := lane_lt 2 a (i / 2); have q := lane_lt 2 b (i / 2)
    --> p : lane 2 a (i / 2) < 2 ^ 2;  q : lane 2 b (i / 2) < 2 ^ 2
    beta_reduce
    --> ⊢ (lane 2 a (i / 2) / 2 ^ 0 % 2 ^ 1 + lane 2 b (i / 2) / 2 ^ 0 % 2 ^ 1) / 2 ^ 1 % 2 ^ 1 + (lane 2 a (i / 2) / 2 ^ 1 % 2 ^ 1 + lane 2 b (i / 2) / 2 ^ 1 % 2 ^ 1) / 2 ^ 1 % 2 ^ 1 * 2 = …
    interval_cases lane 2 a (i / 2) <;> interval_cases lane 2 b (i / 2) <;> rfl
  simpa [-Nat.reducePow, lane, Nat.testBit_div_two_pow, Nat.mod_add_div, show i % 2 ≤ 1 by omega] using congrArg (·.testBit (i % 2)) e

theorem cls_lt (x) : cls x < 1024 := Nat.mod_lt _ (by omega)

theorem ClassChecks.inside (h : ClassChecks) (x) : Inside (var_box (cls x)) (x % 64 / 2) (counts x) := by
  have l : counts x < 4096 := by simp [counts, sum_range_succ]; /-> ⊢ min 7 (popcount (lane 14 (x / 64) 0)) + min 7 (popcount (lane 14 (x / 64) 1)) * 8 + min 7 (popcount (lane 14 (x / 64) 2)) * 64 + min 7 (popcount (lane 14 (x / 64) 3)) * 512 < 4096 -/ omega
  simpa only [Tab.div_mod l, cls] using h (4096 * (x % 64 / 2) + counts x) (by omega)

theorem gap_trans (a b c) : gap a c ≤ gap a b + gap b c := by
  simpa only [gap, sumU_eq, ← sum_add_distrib] using sum_le_sum fun _ _ => tsub_le_tsub_add_tsub

theorem gap_le (x y) : gap (counts x) (counts y) ≤ #(bits (x / 64) \ bits (y / 64)) := by
  have e (a r) : popcount (lane 14 a r) = #{i ∈ bits a | i / 14 = r} := by
    rw [popcount, Nat.count_eq_card_filter_range]
    --> ⊢ #({x ∈ range 64 | (lane 14 a r).testBit x = true}) = #({i ∈ bits a | i / 14 = r})
    refine card_nbij' (· + 14 * r) (· - 14 * r) ?_ ?_ ?_ ?_ <;> intro <;> simp [-Nat.reducePow, lane, mem_bits, Nat.testBit_div_two_pow] <;> grind
  grw [gap, sumU_eq, ← card_filter_le _ (· / 14 ∈ range 4), ← sum_card_fiberwise_eq_card_filter]
  --> ⊢ ∑ i ∈ range 4, (counts x / 8 ^ i % 8 - counts y / 8 ^ i % 8) ≤ ∑ j ∈ range 4, #({i ∈ bits (x / 64) \ bits (y / 64) | i / 14 = j})
  refine sum_le_sum fun r l => ?_
  --> r : ℕ;  l : r ∈ range 4
  --> ⊢ counts x / 8 ^ r % 8 - counts y / 8 ^ r % 8 ≤ #({i ∈ bits (x / 64) \ bits (y / 64) | i / 14 = r})
  grw [counts, counts, sumU_eq, sumU_eq, digit_sum (by omega) (mem_range.1 l), digit_sum (by omega) (mem_range.1 l), e, e,
    ← card_le_card (show {i ∈ bits (x / 64) | i / 14 = r} \ {i ∈ bits (y / 64) | i / 14 = r} ⊆ {i ∈ bits (x / 64) \ bits (y / 64) | i / 14 = r} by grind), ← le_card_sdiff]
  --> ⊢ min 7 #({i ∈ bits (x / 64) | i / 14 = r}) - min 7 #({i ∈ bits (y / 64) | i / 14 = r}) ≤ #({i ∈ bits (x / 64) | i / 14 = r}) - #({i ∈ bits (y / 64) | i / 14 = r})
  omega

variable [World] {X Y : Finset Pt}

def binAt (p : Pt) : ℕ := bin (pt.invFunOn {y | Valid y} p)

def Sig (x : ℕ) (X : Finset Pt) : Prop := x % 64 / 2 * 2 = #X ∧ bits (x / 64) = X.image binAt

def Node.word (x : Node) : ℕ := x.type + 64 * signature x.s.toSlots

theorem Good.sig {x} (h : Good x) : x.word % 64 = x.type ∧ Sig x.word x.X := by
  have k := h.1.holds h.3.1
  --> k : x.s.Holds x.s.dia.ket x.s.dia.bra x.s.dia.holes
  have ⟨_, _, _, _⟩ := h.type
  --> left✝² : x.type / 2 * 2 = #x.X;  left✝¹ : 0 < x.type;  left✝ : x.type < 64
  --> right✝ : x.type % 2 * (x.type - 2) = flag x.m * (#x.X - 1) ∧ (#x.X = 0 ∨ 0 ∈ x.X)
  unfold Node.word
  --> ⊢ (x.type + 64 * signature x.s.toSlots) % 64 = x.type ∧ Sig (x.type + 64 * signature x.s.toSlots) x.X
  refine ⟨by omega, by omega, ?_⟩
  --> ⊢ bits ((x.type + 64 * signature x.s.toSlots) / 64) = image binAt x.X
  rw [show (x.type + _) / 64 = signature x.s.1 by omega, bits_signature _ k.le, inter_eq_right.2 fun i l => mem_range.2 (k.mem l).1,
    show x.X = (bits x.s.ket).image (pt <| x.s.site ·) by ext; simp [Node.X, St.dia, Slots.mem_ends], image_image]
  --> ⊢ image (fun x_1 => bin (x.s.site x_1)) (bits x.s.ket) = image (binAt ∘ fun x_1 => pt (x.s.site x_1)) (bits x.s.ket)
  exact image_congr fun i l => congrArg bin (Set.InjOn.leftInvOn_invFunOn (fun _ a _ b => (pt_inj a b).1) (k.valid i (k.mem l).1)).symm

theorem Sig.common (h : Sig x X) (h' : Sig y Y) : #(X ∩ Y) ≤ common x y (min (spare x) (spare y)) ∧ gap (counts x) (counts y) ≤ #X - #(X ∩ Y) := by
  have sub (X : Finset Pt) : X.image binAt ⊆ range 64 := image_subset_iff.2 fun _ _ => mem_range.2 (Nat.mod_lt _ (by omega))
  have s {x X} (h : Sig x X) : spare x = #X - #(X.image binAt) := by rw [spare, popcount_eq (h.2 ▸ sub X), h.1, h.2]
  have a (X Y : Finset Pt) : #(X.image binAt \ Y.image binAt) ≤ #(X \ Y) := (card_le_card (by grind)).trans (card_image_le (f := binAt))
  have e : popcount (land (x / 64) (y / 64)) = #(bits (x / 64) ∩ bits (y / 64)) := by
    rw [popcount, Nat.count_eq_card_filter_range]
    --> ⊢ #({x_1 ∈ range 64 | (land (x / 64) (y / 64)).testBit x_1 = true}) = #(bits (x / 64) ∩ bits (y / 64))
    refine congrArg card (ext fun i => ?_)
    --> i : ℕ
    --> ⊢ i ∈ {x_1 ∈ range 64 | (land (x / 64) (y / 64)).testBit x_1 = true} ↔ i ∈ bits (x / 64) ∩ bits (y / 64)
    by_cases l : i < 64
    --> l : i < 64
    exacts [by simp [l, testBit_land, mem_bits], by simp [l, h.2 ▸ mt (@sub X i) (by simpa using l)]]
  grw [Var.common, gap_le, ← byteCounts, ← popcount_code, e, s h, s h', h.2, h'.2]
  --> ⊢ #(X ∩ Y) ≤ min 63 (#(image binAt X ∩ image binAt Y) + min (#X - #(image binAt X)) (#Y - #(image binAt Y))) ∧ #(image binAt X \ image binAt Y) ≤ #X - #(X ∩ Y)
  have p := a X Y; have q := a Y X; have := h.1
  --> p : #(image binAt X \ image binAt Y) ≤ #(X \ Y);  q : #(image binAt Y \ image binAt X) ≤ #(Y \ X)
  --> this : x % 64 / 2 * 2 = #X
  have := X.card_image_le (f := binAt); have := Y.card_image_le (f := binAt)
  --> this✝ : #(image binAt X) ≤ #X;  this : #(image binAt Y) ≤ #Y
  generalize X.image binAt = A, Y.image binAt = B at *
  --> A B : Finset ℕ;  p : #(A \ B) ≤ #(X \ Y);  q : #(B \ A) ≤ #(Y \ X);  this✝ : #A ≤ #X;  this : #B ≤ #Y
  --> ⊢ #(X ∩ Y) ≤ min 63 (#(A ∩ B) + min (#X - #A) (#Y - #B)) ∧ #(A \ B) ≤ #X - #(X ∩ Y)
  have := card_sdiff_add_card_inter X Y; have := inter_comm Y X ▸ card_sdiff_add_card_inter Y X
  --> this✝ : #(X \ Y) + #(X ∩ Y) = #X;  this : #(Y \ X) + #(X ∩ Y) = #Y
  have := card_sdiff_add_card_inter A B; have := inter_comm B A ▸ card_sdiff_add_card_inter B A
  --> this✝ : #(A \ B) + #(A ∩ B) = #A;  this : #(B \ A) + #(A ∩ B) = #B
  omega

theorem Sig.eq (h : Sig x X) (h' : Sig y Y) (l : #X + #Y ≤ 2 * #(X ∩ Y)) : x / 2 = y / 2 := by
  have := card_union_add_card_inter X Y
  --> this : #(X ∪ Y) + #(X ∩ Y) = #X + #Y
  obtain rfl : X = Y := inf_eq_sup.1 (eq_of_subset_of_card_le inter_subset_union (show #(X ∪ Y) ≤ #(X ∩ Y) by omega))
  have := congrArg mask (h.2.trans h'.2.symm); have := h.1; have := h'.1
  --> this✝¹ : mask (bits (x / 64)) = mask (bits (y / 64));  this✝ : x % 64 / 2 * 2 = #X
  --> this : y % 64 / 2 * 2 = #X
  simp only [mask_bits] at *; /-> this : x / 64 = y / 64 -/ omega

attribute [irreducible] signature gap

end
end MC.Var
end

section -- Var.Score
/-! Sums of e-values, and visiting the items of a list at unequal rates. -/

namespace MC.Var
open Ex Finset Rnd Prob Real
noncomputable section

@[code] def limit : ℕ := Numerics.var_par 0 + 1

/-- Scores are offset by this. -/
@[irreducible] def zero : ℕ := sealed (2 ^ 36)

def ev (m : Rnd ℕ) : ℝ := m.E fun a => exp ((zero - a) / limit)

def Score (m : Rnd ℕ) (x : ℝ) : Prop := m.Fair ∧ ev m ≤ exp (-x)

def room (k n : ℕ) : ℕ := if n ≤ 2 ^ k then 2 ^ k else slowPow 2 n

/-- The check fails if `n > 2 ^ k ≥ 64`. -/
def total (k n : ℕ) (F : ℕ → Rnd ℕ) : Rnd ℕ := fun d j =>
  let j := room k n * j
  ∑ i ∈ range n, F i d (j + i) + zero - n * zero

def both (F G : ℕ → Rnd ℕ) (u : ℕ) : Rnd ℕ := F (u / 2 ^ 21) >>= fun a => G (u % 2 ^ 21) >>= fun b => pure (a + b - zero)

/-- Runs `hit p` on average `rate p / 2 ^ 21 ≤ 1 / Z` times. -/
def scan (n Z : ℕ) (rate : ℕ → ℕ) (hit : ℕ → Rnd ℕ) : Rnd ℕ :=
  let hit := once fun (p, d, j) => hit p d j
  let trial (c u : ℕ) : Rnd ℕ :=
    let x := sealed ((c * 2 ^ 21 + u) * Z)
    if x / 2 ^ 21 < n ∧ x % 2 ^ 21 < rate (x / 2 ^ 21) * Z then fun d j => hit (x / 2 ^ 21, d, j) else pure zero
  total 24 ((n + 3 * Z - 1) / (3 * Z)) fun c => int (2 ^ 63) >>= both (both (trial (3 * c)) (trial (3 * c + 1))) (trial (3 * c + 2))

variable {m : Rnd ℕ} {F G : ℕ → Rnd ℕ} {x y : ℝ} {k n Z : ℕ}

theorem limit_pos : 0 < limit := Nat.succ_pos _

theorem ev_nonneg (m) : 0 ≤ ev m := Ex_nonneg fun _ => exp_nonneg _

@[simp] theorem ev_zero : ev (pure zero) = 1 := by simp [ev]

theorem Score.mono (h : Score m x) (l : y ≤ x) : Score m y := ⟨h.1, by grw [h.2, l]⟩

theorem room_eq (k n) : ∃ a, n ≤ 2 ^ a ∧ room k n = 2 ^ a := by
  unfold room; split; /-> h✝ : n ≤ 2 ^ k  ⊢ ∃ a, n ≤ 2 ^ a ∧ 2 ^ k = 2 ^ a -/ exacts [⟨k, ‹_›, rfl⟩, ⟨n, Nat.lt_two_pow_self.le, rfl⟩]

theorem le_cast_sub (a b : ℕ) : (a - b : ℝ) ≤ (a - b : ℕ) := sub_le_iff_le_add.2 (mod_cast le_tsub_add)

theorem Score.clip (h : Score m x) : Fair (m · · - zero) ∧ E (m · · - zero) (fun a => exp ((0 - a) / limit)) ≤ exp (-max x 0) := by
  refine ⟨h.1.comp (· - zero), show m.E (fun a => exp ((0 - (a - zero : ℕ)) / limit)) ≤ _ from ?_⟩
  --> ⊢ (m.E fun a => rexp ((0 - ↑(a - zero)) / ↑limit)) ≤ rexp (-max x 0)
  obtain e | e := max_choice x 0 <;> rw [e]
  --> e : max x 0 = x  ⊢ (m.E fun a => rexp ((0 - ↑(a - zero)) / ↑limit)) ≤ rexp (-x)
  · exact le_trans (h.1.E_mono fun _ _ => by grw [← le_cast_sub, zero_sub, neg_sub]) h.2
  --> e : max x 0 = 0  ⊢ (m.E fun a => rexp ((0 - ↑(a - zero)) / ↑limit)) ≤ rexp (-0)
  · exact (h.1.E_mono (h := fun _ => 1) (by simp [neg_div, div_nonneg])).trans (by simp)

theorem E_exp_sum (h : ∀ i < n, (F i).Fair) (hn : n ≤ 2 ^ k) (c D : ℝ) :
    (Rnd.sum k n F).E (fun a => exp ((n * c - a) / D)) = ∏ i ∈ range n, (F i).E fun a => exp ((c - a) / D) := by
  induction n with
  --> h : ∀ i < 0, (F i).Fair;  hn : 0 ≤ 2 ^ k
  --> ⊢ ((sum k 0 F).E fun a => rexp ((↑0 * c - ↑a) / D)) = ∏ i ∈ range 0, (F i).E fun a => rexp ((c - ↑a) / D)
  | zero => simp [E, run, Rnd.sum]
  | succ n ih =>
    --> ih : (∀ i < n, (F i).Fair) → n ≤ 2 ^ k → ((sum k n F).E fun a => rexp ((↑n * c - ↑a) / D)) = ∏ i ∈ range n, (F i).E fun a => rexp ((c - ↑a) / D)
    --> h : ∀ i < n + 1, (F i).Fair;  hn : n + 1 ≤ 2 ^ k
    --> ⊢ ((sum k (n + 1) F).E fun a => rexp ((↑(n + 1) * c - ↑a) / D)) = ∏ i ∈ range (n + 1), …
    rw [E_sum_succ (fun i l => h i (by omega)) hn, prod_range_succ, ← ih (fun i l => h i (by omega)) (by omega)]
    --> ⊢ ((sum k n F).E fun a => (F n).E fun b => rexp ((↑(n + 1) * c - ↑(a + b)) / D)) = ((sum k n F).E fun a => rexp ((↑n * c - ↑a) / D)) * (F n).E fun a => rexp ((c - ↑a) / D)
    simp only [Nat.cast_add, Nat.cast_one, add_one_mul, add_sub_add_comm, add_div, exp_add, E_const_mul, E_mul_const]

theorem Score.total {x : ℕ → ℝ} (h : ∀ i < n, Score (F i) (x i)) : Score (total k n F) (∑ i ∈ range n, x i) := by
  obtain ⟨a, l, e⟩ := room_eq k n
  --> a : ℕ;  l : n ≤ 2 ^ a;  e : room k n = 2 ^ a
  have f := Fair.sum (h · · |>.1) l
  --> f : (sum a n F).Fair
  unfold Var.total; rw [e]
  --> ⊢ Score (fun d j => have j := 2 ^ a * j; ∑ i ∈ range n, F i d (j + i) + zero - n * zero) (∑ i ∈ range n, x i)
  refine ⟨f.comp (· + zero - n * zero), (f.E_mono (g := fun s => exp ((zero - (s + zero - n * zero : ℕ)) / limit)) fun _ _ => ?_).trans
    ((E_exp_sum (h · · |>.1) l zero limit).trans_le ?_)⟩
  --> x✝¹ : Chance.Draw
  --> ⊢ rexp ((↑zero - ↑(sum a n F x✝¹ x✝ + zero - n * zero)) / ↑limit) ≤ rexp ((↑n * ↑zero - ↑(sum a n F x✝¹ x✝)) / ↑limit)
  · grw [← le_cast_sub]; /-> ⊢ rexp ((↑zero - (↑(sum a n F x✝¹ x✝ + zero) - ↑(n * zero))) / ↑limit) ≤ … -/ exact exp_le_exp.2 (le_of_eq (by push_cast; /-> ⊢ (↑zero - (↑(sum a n F x✝¹ x✝) + ↑zero - ↑n * ↑zero)) / ↑limit = (↑n * ↑zero - ↑(sum a n F x✝¹ x✝)) / ↑limit -/ ring))
  --> ⊢ (∏ i ∈ range n, (F i).E fun a => rexp ((↑zero - ↑a) / ↑limit)) ≤ rexp (-∑ i ∈ range n, x i)
  · rw [← sum_neg_distrib, exp_sum]
    --> ⊢ (∏ i ∈ range n, (F i).E fun a => rexp ((↑zero - ↑a) / ↑limit)) ≤ ∏ x_1 ∈ range n, rexp (-x x_1)
    exact prod_le_prod (fun _ _ => ev_nonneg _) fun i l => (h i (mem_range.1 l)).2

def ScoreAvg (n : ℕ) (F : ℕ → Rnd ℕ) (x : ℝ) : Prop := (∀ u, (F u).Fair) ∧ avg n (ev <| F ·) ≤ exp (-x)

theorem ScoreAvg.intro (h : ∀ u, (F u).Fair) : ScoreAvg (2 ^ 21) F (avg (2 ^ 21) fun u => 1 - ev (F u)) :=
  ⟨h, by grw [← add_one_le_exp, avg_sub, avg_const 1]; /-> ⊢ (avg (2 ^ 21) fun x => ev (F x)) ≤ -(1 - avg (2 ^ 21) fun u => ev (F u)) + 1 -/ simp⟩

theorem ScoreAvg.both (h : ScoreAvg n F x) (h' : ScoreAvg (2 ^ 21) G y) : ScoreAvg (n * 2 ^ 21) (both F G) (x + y) := by
  obtain ⟨⟨f, a⟩, g, b⟩ := h, h'
  --> f : ∀ (u : ℕ), (F u).Fair;  a : (avg n fun x => ev (F x)) ≤ rexp (-x);  g : ∀ (u : ℕ), (G u).Fair
  --> b : (avg (2 ^ 21) fun x => ev (G x)) ≤ rexp (-y)
  unfold Var.both
  --> ⊢ ScoreAvg (n * 2 ^ 21) (fun u => do let a ← F (u / 2 ^ 21) let b ← G (u % 2 ^ 21) pure (a + b - zero)) (x + y)
  refine ⟨by fair, (avg_le_avg fun u _ => ?_).trans ((avg_digits _ _ fun u v => ev (F u) * ev (G v)).trans_le ?_)⟩
  --> u : ℕ;  x✝ : u < n * 2 ^ 21  ⊢ ev (… u) ≤ ev (F (u / 2 ^ 21)) * ev (G (u % 2 ^ 21))
  · rw [ev, E_bind _, ev, ← E_mul_const]
    --> ⊢ ((F (u / 2 ^ 21)).E fun a => (do let b ← G (u % 2 ^ 21) pure (a + b - zero)).E fun a => rexp ((↑zero - ↑a) / ↑limit)) ≤ (F (u / 2 ^ 21)).E fun a => rexp ((↑zero - ↑a) / ↑limit) * ev (G (u % 2 ^ 21))
    refine (f _).E_mono fun _ _ => ?_
    --> x✝¹ : Chance.Draw
    --> ⊢ ((do let b ← G (u % 2 ^ 21) pure (F (u / 2 ^ 21) x✝¹ x✝ + b - zero)).E …) ≤ rexp ((↑zero - ↑(F (u / 2 ^ 21) x✝¹ x✝)) / ↑limit) * ev (G (u % 2 ^ 21))
    rw [E_bind _, ev, ← E_const_mul]
    --> ⊢ ((G (u % 2 ^ 21)).E fun a => (pure (F (u / 2 ^ 21) x✝¹ x✝ + a - zero)).E …) ≤ (G (u % 2 ^ 21)).E fun a => … * rexp ((↑zero - ↑a) / ↑limit)
    refine (g _).E_mono fun _ _ => ?_
    --> ⊢ ((pure (F (u / 2 ^ 21) x✝³ x✝² + G (u % 2 ^ 21) x✝¹ x✝ - zero)).E …) ≤ rexp ((↑zero - ↑(F (u / 2 ^ 21) x✝³ x✝²)) / ↑limit) * rexp ((↑zero - ↑(G (u % 2 ^ 21) x✝¹ x✝)) / ↑limit)
    grw [E_pure, ← le_cast_sub, ← exp_add]; /-> ⊢ rexp ((↑zero - (↑(F (u / 2 ^ 21) x✝³ x✝² + G (u % 2 ^ 21) x✝¹ x✝) - ↑zero)) / ↑limit) ≤ rexp ((↑zero - ↑(F (u / 2 ^ 21) x✝³ x✝²)) / ↑limit + (↑zero - ↑(G (u % 2 ^ 21) x✝¹ x✝)) / ↑limit) -/ exact exp_le_exp.2 (le_of_eq (by push_cast; /-> ⊢ (↑zero - (↑(F (u / 2097152) x✝³ x✝²) + ↑(G (u % 2097152) x✝¹ x✝) - ↑zero)) / ↑limit = (↑zero - ↑(F (u / 2097152) x✝³ x✝²)) / ↑limit + (↑zero - ↑(G (u % 2097152) x✝¹ x✝)) / ↑limit -/ ring))
  --> ⊢ (avg n fun a => avg (2 ^ 21) fun v => ev (F a) * ev (G v)) ≤ rexp (-(x + y))
  · grw [neg_add_rev, exp_add, ← a, ← avg_const_mul]
    --> ⊢ (avg n fun a => avg (2 ^ 21) fun v => ev (F a) * ev (G v)) ≤ avg n fun u => rexp (-y) * ev (F u)
    exact avg_le_avg fun u _ => by have := ev_nonneg (F u); /-> u : ℕ;  x✝ : u < n;  this : 0 ≤ ev (F u)  ⊢ (avg (2 ^ 21) fun v => ev (F u) * ev (G v)) ≤ rexp (-y) * ev (F u) -/ grw [avg_const_mul, b, mul_comm]

theorem ScoreAvg.int (h : ScoreAvg n F x) (e : k = n) (p : 0 < k) : Score (int k >>= F) x :=
  ⟨.bind (.int k) h.1, by rw [ev, E_bind _ (.int k) h.1, E_int _ p, e]; /-> ⊢ (avg n fun a => (F a).E fun a => rexp ((↑zero - ↑a) / ↑limit)) ≤ rexp (-x) -/ exact h.2⟩

theorem card_hits {h p} (hZ : 0 < Z) (l : h * Z ≤ 2 ^ 21) (hp : p < n * Z) :
    #{v ∈ range (n * 2 ^ 21) | v * Z / 2 ^ 21 = p ∧ v * Z % 2 ^ 21 < h * Z} = h := by
  have u := Nat.lt_div_mul_add (a := 2 ^ 21 * p + Z - 1) hZ
  --> u : 2 ^ 21 * p + Z - 1 < (2 ^ 21 * p + Z - 1) / Z * Z + Z
  have w := Nat.div_mul_le_self (2 ^ 21 * p + Z - 1) Z
  --> w : (2 ^ 21 * p + Z - 1) / Z * Z ≤ 2 ^ 21 * p + Z - 1
  generalize _ / Z = a at u w
  --> a : ℕ;  u : 2 ^ 21 * p + Z - 1 < a * Z + Z;  w : a * Z ≤ 2 ^ 21 * p + Z - 1
  refine (congrArg card (show _ = Ico a (a + h) from ext fun v => ?_)).trans (by simp)
  --> v : ℕ
  --> ⊢ v ∈ {v ∈ range (n * 2 ^ 21) | v * Z / 2 ^ 21 = p ∧ v * Z % 2 ^ 21 < h * Z} ↔ v ∈ Ico a (a + h)
  have m (a : ℕ) : a ≤ v ∧ a * Z ≤ v * Z ∨ v < a ∧ v * Z + Z ≤ a * Z :=
    (le_or_gt a v).imp (fun l => ⟨l, by gcongr⟩) fun l => ⟨l, by nlinarith⟩
  have p := m a; have q := m (a + h); have r := m (2 ^ 21 * n)
  --> hp : p✝ < n * Z;  u : 2 ^ 21 * p✝ + Z - 1 < a * Z + Z;  w : a * Z ≤ 2 ^ 21 * p✝ + Z - 1
  --> p : a ≤ v ∧ a * Z ≤ v * Z ∨ v < a ∧ v * Z + Z ≤ a * Z
  --> q : a + h ≤ v ∧ (a + h) * Z ≤ v * Z ∨ v < a + h ∧ v * Z + Z ≤ (a + h) * Z
  --> r : 2 ^ 21 * n ≤ v ∧ 2 ^ 21 * n * Z ≤ v * Z ∨ v < 2 ^ 21 * n ∧ v * Z + Z ≤ 2 ^ 21 * n * Z
  --> ⊢ v ∈ {v ∈ range (n * 2 ^ 21) | v * Z / 2 ^ 21 = p✝ ∧ v * Z % 2 ^ 21 < h * Z} ↔ v ∈ Ico a (a + h)
  rw [add_mul] at q; rw [mul_assoc] at r
  --> q : a + h ≤ v ∧ a * Z + h * Z ≤ v * Z ∨ v < a + h ∧ v * Z + Z ≤ a * Z + h * Z
  --> r : 2 ^ 21 * n ≤ v ∧ 2 ^ 21 * (n * Z) ≤ v * Z ∨ v < 2 ^ 21 * n ∧ v * Z + Z ≤ 2 ^ 21 * (n * Z)
  rw [mem_filter, mem_range, mem_Ico]; /-> ⊢ v < n * 2 ^ 21 ∧ v * Z / 2 ^ 21 = p✝ ∧ v * Z % 2 ^ 21 < h * Z ↔ a ≤ v ∧ v < a + h -/ omega

theorem Score.scan {rate : ℕ → ℕ} (hZ : 0 < Z) (f : ∀ p < n, rate p ≠ 0 → (F p).Fair) (h : ∀ p, rate p * Z ≤ 2 ^ 21) :
    Score (scan n Z rate F) (∑ p ∈ range n, rate p * (1 - ev (F p)) / 2 ^ 21) := by
  let T (v) := if v * Z / 2 ^ 21 < n ∧ v * Z % 2 ^ 21 < rate (v * Z / 2 ^ 21) * Z then F (v * Z / 2 ^ 21) else pure zero
  have a (c) := ScoreAvg.intro (F := fun u => T (c * 2 ^ 21 + u)) fun _ => .ite (fun k => f _ k.1 (left_ne_zero_of_mul k.2.ne_bot)) fun _ => .pure _
  --> a : ∀ (c : ℕ), ScoreAvg (2 ^ 21) (fun u => T (c * 2 ^ 21 + u)) (avg (2 ^ 21) fun u => 1 - ev (T (c * 2 ^ 21 + u)))
  have b (g : ℕ → ℝ) (C) : ∑ c ∈ range (3 * C), g c = ∑ c ∈ range C, (g (3 * c) + g (3 * c + 1) + g (3 * c + 2)) := by
    induction C <;> simp [mul_add, sum_range_succ, add_assoc, *]
  have e (v) : 1 - ev (T v) = ∑ p ∈ range n, if v * Z / 2 ^ 21 = p ∧ v * Z % 2 ^ 21 < rate p * Z then 1 - ev (F p) else 0 := by
    simp only [T, ite_and, sum_ite_eq, mem_range, apply_ite (1 - ev ·), ev_zero, sub_self]
  simp only [Var.scan, sealed_eq, once_eq]
  refine .mono (.total fun c _ => (((a _).both (a _)).both (a _)).int (by norm_num) (by norm_num))
    (le_of_eq (.trans ?_ (b (fun c => avg _ fun u => 1 - ev (T (c * 2 ^ 21 + u))) _)))
  --> ⊢ ∑ p ∈ range n, ↑(rate p) * (1 - ev (F p)) / 2 ^ 21 = ∑ c ∈ range (3 * ((n + 3 * Z - 1) / (3 * Z))), avg (2 ^ 21) fun u => 1 - ev (T (c * 2 ^ 21 + u))
  rw [sum_avg_strata fun v => 1 - ev (T v), ← sum_div, Nat.cast_pow, Nat.cast_two, sum_congr rfl fun v _ => e v, sum_comm]
  --> ⊢ (∑ i ∈ range n, ↑(rate i) * (1 - ev (F i))) / 2 ^ 21 = (∑ y ∈ range n, ∑ x ∈ range (3 * ((n + 3 * Z - 1) / (3 * Z)) * 2 ^ 21), if x * Z / 2 ^ 21 = y ∧ x * Z % 2 ^ 21 < rate y * Z then 1 - ev (F y) else 0) / 2 ^ 21
  refine congrArg (· / _) (sum_congr rfl fun p l => ?_)
  --> p : ℕ;  l : p ∈ range n
  --> ⊢ ↑(rate p) * (1 - ev (F p)) = ∑ x ∈ …, if x * Z / 2 ^ 21 = p ∧ x * Z % 2 ^ 21 < rate p * Z then 1 - ev (F p) else 0
  rw [← sum_filter, sum_const, card_hits hZ (h p), nsmul_eq_mul]
  --> ⊢ p < 3 * ((n + 3 * Z - 1) / (3 * Z)) * Z
  have := Nat.lt_mul_div_succ (n + 3 * Z - 1) (show 0 < 3 * Z by omega)
  --> this : n + 3 * Z - 1 < 3 * Z * ((n + 3 * Z - 1) / (3 * Z) + 1)
  rw [mul_add_one] at this; rw [mul_right_comm]; rw [mem_range] at l; /-> l : p < n;  this : n + 3 * Z - 1 < 3 * Z * ((n + 3 * Z - 1) / (3 * Z)) + 3 * Z  ⊢ p < 3 * Z * ((n + 3 * Z - 1) / (3 * Z)) -/ omega

attribute [irreducible] limit room total scan

end
end MC.Var
end

section -- Var.Pair
/-! The score of one pair. -/

namespace MC.Var
open Ex Finset Rnd Prob Numerics Real Dimer.CC
open scoped RealInnerProductSpace
noncomputable section

@[code] def curve : ℕ := max (var_par 5) (2 * (cap * cap) + 1)

/-- The quadratic part pays for the fluctuations of the pools. -/
def kernel (K : ℝ) : ℝ := (K + K ^ 2 / (2 ^ 48 * curve)) / (2 ^ 45 * limit)

def product (w w' : ℕ) : ℕ := w * w' / 2 ^ 32

@[code] theorem product_code (w w') :
    product w w' = w / 65536 * (w' / 65536) + (w / 65536 * (w' % 65536) + w % 65536 * w' / 65536) / 65536 := by
  have e (M) : w * w' = w % M * w' + M * (w / M * (w' % M) + M * (w / M * (w' / M))) := by
    linear_combination w' * (w.mod_add_div M).symm + M * (w / M) * (w'.mod_add_div M).symm
  rw [product, e 65536]; /-> ⊢ (w % 65536 * w' + 65536 * (w / 65536 * (w' % 65536) + 65536 * (w / 65536 * (w' / 65536)))) / 2 ^ 32 = … -/ omega

/-- The walker's own bound is too coarse for very large weights, so these go in portions.
A large state may overflow and lose its budget, so it gets little more than it needs. -/
def pay (W : ℕ) (s : St CAP) : Run := fun b =>
  let n := min (W / 2 ^ 31 * (s.nu + 2 ^ 18) / 2 ^ 32) 65535 + 1
  let v := ((W / n / 32 + 1) * s.nu / 2 ^ 27 + 1) * om s.nk s.nb
  let kept := if s.n < 34 then 0 else b - max (b / 4) (n * v / 4 * 5) - n * s.bound
  andThen (n * v) (portions 16 n v (n - ·) fun i b => walk s (var_par 6) (i * (W / n)) b) (n * s.bound + kept) (fun b => pure (b - n * s.bound)) b

def divisor (t : ℕ) : ℕ := 2 ^ 13 * curve / (t + 1)

def budget (t : ℕ) : ℕ := var_budget t
@[code] def base : ℕ := var_par 7 + 1

def finish (b k r : ℕ) : ℕ :=
  let y := min (r / 2097152) (2 * b)
  let B := b + (b - y + (y - b)) ^ 2 / k + 1
  min (zero + B + penalty y B limit - y) (zero + 4 * limit)

/-- A pair that is visited `h / 2 ^ 21` times on average. -/
def pair (x y : Node) (h : ℕ) : Rnd ℕ := fresh fun d j =>
  finish (budget (h / 2 ^ 11)) (divisor (h / 2 ^ 11)) <|
    (x.s.resize CAP).merge y.s (fun s => pay (product (x.w * overlap x.type y.type (x.s.nk - s.nk)) y.w / (2 * h)) s) (2097152 * budget (h / 2 ^ 11)) d j

def PairChecks : Prop := CapChecks ∧ ∀ t < 1025, 50 * (budget t + budget t ^ 2 / divisor t + 1) < 49 * limit ∧
  (base ≤ budget t ∧ t < 1024 ∨ 2 ^ 13 * (cap * cap) ≤ budget t * t)

def Enough (K : ℝ) (h : ℕ) : Prop := 0 < h ∧ h ≤ 2 ^ 21 ∧ (h < 2 ^ 21 → K ≤ 2 ^ 24 * (base * h : ℕ))

theorem div_le_succ (a b : ℕ) : (a : ℝ) / b ≤ (a / b : ℕ) + 1 := by
  simpa [Nat.floor_div_eq_div] using (Nat.lt_floor_add_one ((a : ℝ) / b)).le

theorem exp_penalty {B D : ℕ} (l : B < D) (y : ℕ) : exp (-((B - y + penalty y B D) / D)) ≤ 1 - (B - y) / D := by
  have p : (0 : ℝ) < D := mod_cast l.pos
  have k : (B - y : ℝ) / D < 1 := (div_lt_one p).2 ((sub_le_self _ y.cast_nonneg).trans_lt (mod_cast l))
  have : (B - y : ℝ) ^ 2 / (2 * (D - max (B - y : ℝ) 0)) ≤ penalty y B D := by
    unfold penalty; split
    --> h✝ : y = B  ⊢ (↑B - ↑y) ^ 2 / (2 * (↑D - max (↑B - ↑y) 0)) ≤ ↑0
    · simp [*]
    --> h✝ : ¬y = B  ⊢ … ≤ ↑((B - y + (y - B)) * (B - y + (y - B)) / (2 * (D - (B - y))) + 1)
    grw [Nat.cast_succ, ← div_le_succ]
    --> ⊢ (↑B - ↑y) ^ 2 / (2 * (↑D - max (↑B - ↑y) 0)) ≤ ↑((B - y + (y - B)) * (B - y + (y - B))) / ↑(2 * (D - (B - y)))
    have : B - y ≤ D := by omega
    rcases le_total y B with h | h <;> simp [h, this] <;> exact le_of_eq (by ring)
  grw [← le_log_iff_exp_le (sub_pos.2 k), neg_le, neg_log_le k, ← zero_div (D : ℝ), max_div_div_right p.le, ← this]
  --> ⊢ (↑B - ↑y) / ↑D + ((↑B - ↑y) / ↑D) ^ 2 / (2 * (1 - max (↑B - ↑y) 0 / ↑D)) ≤ (↑B - ↑y + (↑B - ↑y) ^ 2 / (2 * (↑D - max (↑B - ↑y) 0))) / ↑D
  exact le_of_eq (by field_simp)

theorem ev_finish {m b k} {x c : ℝ} (h : Mean m (2097152 * ((b : ℕ) - x))) (l : 50 * (b + b ^ 2 / k + 1) < 49 * limit) (p : 0 ≤ c) (hc : c ≤ (k : ℝ)⁻¹)
    (hx : 0 ≤ 1 + 2 * c * x) : ev (fun d j => finish b k (m d j)) ≤ 1 - (x + c * x ^ 2) / limit := by
  refine (h.1.E_mono (g := fun r => exp ((zero - finish b k r) / limit))
    (h := fun r => 1 - ((1 + 2 * c * x) * b - c * x ^ 2) / limit + (1 + 2 * c * x) / limit / 2097152 * r) fun d j => ?_).trans ?_
  swap; grw [h.1.E_add, E_const, E_const_mul, h.2]; /-> ⊢ 1 - ((1 + 2 * c * x) * ↑b - c * x ^ 2) / ↑limit + (1 + 2 * c * x) / ↑limit / 2097152 * (2097152 * (↑b - x)) ≤ 1 - (x + c * x ^ 2) / ↑limit -/ exact le_of_eq (by ring)
  --> d : Chance.Draw;  j : ℕ
  --> ⊢ rexp ((↑zero - ↑(finish b k (m d j))) / ↑limit) ≤ 1 - ((1 + 2 * c * x) * ↑b - c * x ^ 2) / ↑limit + (1 + 2 * c * x) / ↑limit / 2097152 * ↑(m d j)
  unfold finish; extract_lets y B
  --> y B : ℕ  ⊢ rexp ((↑zero - ↑(min (zero + B + penalty y B limit - y) (zero + 4 * limit))) / ↑limit) ≤ …
  have hy : (y : ℝ) ≤ m d j / 2097152 := (Nat.cast_le.2 (min_le_left ..)).trans Nat.cast_div_le
  have hB : b + c * (b - y) ^ 2 ≤ B := by
    grw [show B = _ from add_assoc .., Nat.cast_add, Nat.cast_succ, ← div_le_succ, hc]
    --> ⊢ ↑b + (↑k)⁻¹ * (↑b - ↑y) ^ 2 ≤ ↑b + ↑((b - y + (y - b)) ^ 2) / ↑k
    rcases le_total y b with h | h <;> simp [h] <;> exact le_of_eq (by ring)
  replace l : 50 * B < 49 * limit := l.trans_le' (by unfold B; gcongr; /-> ⊢ b - y + (y - b) ≤ b -/ omega)
  refine le_trans (b := (1 - (B - y) / limit : ℝ)) ?_ (by linear_combination (hB + (1 + 2 * c * x) * hy + c * sq_nonneg (b - y - x)) / (limit : ℝ))
  --> ⊢ … ≤ 1 - (↑B - ↑y) / ↑limit
  clear_value B y
  rw [min_def]; split
  --> h✝ : zero + B + penalty y B limit - y ≤ zero + 4 * limit
  --> ⊢ rexp ((↑zero - ↑(zero + B + penalty y B limit - y)) / ↑limit) ≤ 1 - (↑B - ↑y) / ↑limit
  · grw [← le_cast_sub, ← exp_penalty (by omega)]; /-> ⊢ rexp ((↑zero - (↑(zero + B + penalty y B limit) - ↑y)) / ↑limit) ≤ rexp (-((↑B - ↑y + ↑(penalty y B limit)) / ↑limit)) -/ exact exp_le_exp.2 (le_of_eq (by push_cast; /-> ⊢ (↑zero - (↑zero + ↑B + ↑(penalty y B limit) - ↑y)) / ↑limit = -((↑B - ↑y + ↑(penalty y B limit)) / ↑limit) -/ ring))
  --> h✝ : ¬zero + B + penalty y B limit - y ≤ zero + 4 * limit
  --> ⊢ rexp ((↑zero - ↑(zero + 4 * limit)) / ↑limit) ≤ 1 - (↑B - ↑y) / ↑limit
  have := limit_pos
  --> this : 0 < limit
  rify at l
  --> l : 50 * ↑B < 49 * ↑limit
  rw [Nat.cast_add, sub_add_cancel_left, neg_div, Nat.cast_mul, mul_div_cancel_right₀ _ (by positivity), exp_neg, ← exp_one_pow]
  --> ⊢ (rexp 1 ^ 4)⁻¹ ≤ 1 - (↑B - ↑y) / ↑limit
  grw [← exp_one_gt_d9, ← y.cast_nonneg, one_sub_div (by positivity), le_div_iff₀ (by positivity)]; /-> ⊢ (2.7182818283 ^ 4)⁻¹ * ↑limit ≤ ↑limit - (↑B - 0) -/ linarith [B.cast_nonneg (α := ℝ)]

theorem curve_gt : 2 * (cap : ℝ) ^ 2 < curve := by norm_cast; rw [sq]; /-> ⊢ 2 * (cap * cap) < curve -/ exact Nat.le_max_right _ (_ + 1)

theorem curve_pos : (0 : ℝ) < curve := curve_gt.trans_le' (by positivity)

variable [World] {ψ : Alg Pt} {x y : Node} [Fact Tab.Checks] [Fact Walk.Checks]

theorem pays_pay (t : Trial ψ) (a b : ℕ) (s D) (h : s.Rep D) : Pays (pay (a / b) s) (a / b * 2 ^ 24 * D.val ψ) := by
  intro B; unfold pay; extract_lets n v kept
  --> B n v kept : ℕ
  --> ⊢ ↑a / ↑b * 2 ^ 24 * Dia.val ψ D ≤ ↑B → Mean (andThen (n * v) (portions 16 n v (fun x => n - x) fun i b_1 => walk s (var_par 6) (i * (a / b / n)) b_1) (n * s.bound + kept) (fun b => pure (b - n * s.bound)) B) (↑B - ↑a / ↑b * 2 ^ 24 * Dia.val ψ D)
  have p : a / b / n * n ≤ a / b ∧ a / b + 1 ≤ a / b / n * n + n := ⟨Nat.div_mul_le_self .., Nat.lt_div_mul_add (Nat.succ_pos _)⟩
  set w := a / b / n
  --> ⊢ ↑a / ↑b * 2 ^ 24 * Dia.val ψ D ≤ ↑B → Mean (andThen (n * v) (portions 16 n v (fun x => n - x) fun i b => walk s (var_par 6) (i * w) b) (n * s.bound + kept) (fun b => pure (b - n * s.bound)) B) …
  have l : w * (2 ^ 24 * D.val ψ) ≤ v := by
    grw [le_abs_self (D.val ψ), h.ok.bound t.occ, Nat.cast_mul, Nat.cast_succ, ← div_le_succ, Nat.cast_mul, Nat.cast_succ, ← div_le_succ, St.ν, ω, h.nk, h.nb]
    --> ⊢ ↑w * (2 ^ 24 * (↑s.nu / 65536 * (↑(om (Multiset.card D.ket) (Multiset.card D.bra)) / 2 ^ 40))) ≤ ↑(a / b / n) / ↑32 * ↑s.nu / ↑(2 ^ 27) * ↑(om (Multiset.card D.ket) (Multiset.card D.bra))
    exact le_of_eq (by push_cast; /-> ⊢ … = ↑(a / b / n) / 32 * ↑s.nu / 134217728 * … -/ ring)
  have k : Walks (fun i => walk s (var_par 6) (i * w)) (w * (2 ^ 24 * D.val ψ)) := fun i => (h.walk t _ _).cast (by push_cast; /-> i : ℕ  ⊢ ↑i * ↑w * (2 ^ 24 * Dia.val ψ D) = ↑i * (↑w * (2 ^ 24 * Dia.val ψ D)) -/ ring)
  suffices r : (a / b - w * n) * (2 ^ 24 * D.val ψ) ≤ (n * s.bound : ℕ) from
    ((k.portions l (rest := (n - ·)) (n := n) (k := 16) (by omega)).andThen (weight_le l n) (.sub r)
      (r.trans (Nat.cast_le.2 (Nat.le_add_right _ kept)))).cast (by rw [Nat.sub_zero]; ring) B
  --> ⊢ (↑a / ↑b - ↑w * ↑n) * (2 ^ 24 * Dia.val ψ D) ≤ ↑(n * s.bound)
  simp only [← Nat.cast_le (α := ℝ), Nat.cast_add, Nat.cast_mul, Nat.cast_one] at p
  --> p : ↑w * ↑n ≤ ↑(a / b) ∧ ↑(a / b) + 1 ≤ ↑w * ↑n + ↑n
  have := sub_nonneg.2 (p.1.trans Nat.cast_div_le)
  --> this : 0 ≤ ↑a / ↑b - ↑w * ↑n
  grw [le_abs_self (D.val ψ), Nat.cast_mul, ← h.val_le t.occ, div_le_succ, p.2]; push_cast; /-> ⊢ (↑w * ↑n + ↑n - ↑w * ↑n) * (2 ^ 24 * |Dia.val ψ D|) ≤ ↑n * (2 ^ 24 * |Dia.val ψ D|) -/ linarith

theorem Good.pair (hx : Good x) (hy : Good y) (t : Trial ψ) (c : PairChecks) {h} (l : Enough ⟪x.vec ψ, y.vec ψ⟫ h) :
    (pair x y h).Fair ∧ kernel ⟪x.vec ψ, y.vec ψ⟫ ≤ h * (1 - ev (pair x y h)) / 2 ^ 21 := by
  obtain ⟨p, q, l⟩ := l
  --> p : 0 < h;  q : h ≤ 2 ^ 21;  l : h < 2 ^ 21 → ⟪Node.vec ψ x, Node.vec ψ y⟫ ≤ 2 ^ 24 * ↑(base * h)
  have := curve_pos
  --> this : 0 < ↑curve
  have n : |⟪x.vec ψ, y.vec ψ⟫| ≤ (2 ^ 24 * cap) ^ 2 := by grw [abs_real_inner_le_norm, hx.norm_le t.occ c.1, hy.norm_le t.occ c.1, sq]
  obtain ⟨a, b⟩ := c.2 (h / 2 ^ 11) (by omega)
  --> a : 50 * (budget (h / 2 ^ 11) + budget (h / 2 ^ 11) ^ 2 / divisor (h / 2 ^ 11) + 1) < 49 * limit
  --> b : base ≤ budget (h / 2 ^ 11) ∧ h / 2 ^ 11 < 1024 ∨ 2 ^ 13 * (cap * cap) ≤ budget (h / 2 ^ 11) * (h / 2 ^ 11)
  replace l : ⟪x.vec ψ, y.vec ψ⟫ ≤ 2 ^ 24 * (budget (h / 2 ^ 11) * h : ℕ) := by
    obtain b | b := b
    --> b : base ≤ budget (h / 2 ^ 11) ∧ h / 2 ^ 11 < 1024
    · grw [l (by omega), b.1]
    --> b : 2 ^ 13 * (cap * cap) ≤ budget (h / 2 ^ 11) * (h / 2 ^ 11)
    · nth_grw 2 [← h.div_mul_le_self (2 ^ 11)]; grw [le_of_abs_le n, ← mul_assoc, ← b]; push_cast; /-> ⊢ (2 ^ 24 * ↑cap) ^ 2 ≤ 2 ^ 24 * (8192 * (↑cap * ↑cap) * 2048) -/ linarith
  have m := ((hx.1.resize hx.3.1 CAP).merge (R := fun s => pay (product (x.w * overlap x.type y.type (x.s.nk - s.nk)) y.w / (2 * h)) s) hy.1 hx.bra hy.bra
    fun s D r e => (show _ = pay _ s from ?_).subst (motive := (Pays · _)) (pays_pay t (x.w * overlap x.type y.type #(x.X ∩ y.X) * y.w) (2 ^ 32 * (2 * h)) s D r)).cast
    (y := 2097152 * (⟪x.vec ψ, y.vec ψ⟫ / 2 ^ 24 / h)) (by rw [hx.inner hy]; push_cast; ring) (2097152 * budget (h / 2 ^ 11))
    (by grw [l]; /-> ⊢ 2097152 * (2 ^ 24 * ↑(budget (h / 2 ^ 11) * h) / 2 ^ 24 / ↑h) ≤ ↑(2097152 * budget (h / 2 ^ 11)) -/ exact le_of_eq (by push_cast; /-> ⊢ 2097152 * (2 ^ 24 * (↑(budget (h / 2048)) * ↑h) / 2 ^ 24 / ↑h) = 2097152 * ↑(budget (h / 2048)) -/ field_simp))
  swap; /-> s : St CAP;  D : Dia Pt;  r : s.Rep D;  e : s.nk = (x.s.resize CAP).nk - #(sites x.s.dia.ket ∩ sites y.s.dia.ket)  ⊢ pay (x.w * overlap x.type y.type #(x.X ∩ y.X) * y.w / (2 ^ 32 * (2 * h))) s = pay (product (x.w * overlap x.type y.type (x.s.nk - s.nk)) y.w / (2 * h)) s -/ rw [show s.nk = x.s.nk - _ from e, Nat.sub_sub_self ((card_ket hx.1 hx.3.1).1 ▸ card_le_card inter_subset_left), product, Nat.div_div_eq_div_mul]
  --> m : Mean ((x.s.resize CAP).merge y.s (fun s => pay (product (x.w * overlap x.type y.type (x.s.nk - s.nk)) y.w / (2 * h)) s) (2097152 * budget (h / 2 ^ 11))) (↑(2097152 * budget (h / 2 ^ 11)) - 2097152 * (⟪Node.vec ψ x, Node.vec ψ y⟫ / 2 ^ 24 / ↑h))
  rw [Nat.cast_mul, Nat.cast_ofNat, ← mul_sub] at m
  --> m : Mean … (2097152 * (↑(budget (h / 2 ^ 11)) - … / ↑h))
  have f := m.1.comp (finish (budget (h / 2 ^ 11)) (divisor (h / 2 ^ 11)))
  --> f : Fair fun d j => finish (budget (h / 2 ^ 11)) (divisor (h / 2 ^ 11)) ((x.s.resize CAP).merge y.s (fun s => pay (product (x.w * overlap x.type y.type (x.s.nk - s.nk)) y.w / (2 * h)) s) (2097152 * budget (h / 2 ^ 11)) d j)
  have e : ev (Var.pair x y h) ≤ _ := (E_fresh f _).trans_le <| ev_finish (c := h / (2 ^ 24 * curve)) m a (by positivity)
    (le_inv_of_le_inv₀ (Nat.cast_pos.2 (Nat.div_pos (by simp at this; omega) (by omega))) (Nat.cast_div_le.trans (by push_cast; field_simp; norm_cast; /-> ⊢ 8192 * h ≤ (h / 2048 + 1) * 2 ^ 24 -/ omega)))
    (by grw [← neg_le_of_abs_le n]; field_simp; /-> ⊢ 0 * ↑curve ≤ ↑curve + -(2 * ↑cap ^ 2) -/ linarith [curve_gt])
  --> e : ev (Var.pair x y h) ≤ 1 - (⟪Node.vec ψ x, Node.vec ψ y⟫ / 2 ^ 24 / ↑h + ↑h / (2 ^ 24 * ↑curve) * (⟪Node.vec ψ x, Node.vec ψ y⟫ / 2 ^ 24 / ↑h) ^ 2) / ↑limit
  exact ⟨f.fresh, by grw [e, kernel, sub_sub_cancel]; /-> ⊢ (⟪Node.vec ψ x, Node.vec ψ y⟫ + ⟪Node.vec ψ x, Node.vec ψ y⟫ ^ 2 / (2 ^ 48 * ↑curve)) / (2 ^ 45 * ↑limit) ≤ ↑h * ((⟪Node.vec ψ x, Node.vec ψ y⟫ / 2 ^ 24 / ↑h + ↑h / (2 ^ 24 * ↑curve) * (⟪Node.vec ψ x, Node.vec ψ y⟫ / 2 ^ 24 / ↑h) ^ 2) / ↑limit) / 2 ^ 21 -/ exact le_of_eq (by field_simp)⟩

attribute [irreducible] pair curve

end
end MC.Var
end

section -- Var.Join
/-! Visiting all pairs from two pools.  They are scanned in blocks: each pair of classes, and each key with itself for equal signatures. -/

namespace MC.Var
open Ex Finset Rnd Prob Numerics
open scoped RealInnerProductSpace
noncomputable section

def sup (n : ℕ) (f : ℕ → ℕ) : ℕ := let g := once fun i => if i ≤ n then f i else 0; foldU 64 (fun i => max (g i)) 0

@[code] def toRate (q a b : ℕ) : ℕ := q * omUp a b * (64 + var_boost (a + b)) / (64 * base) + 1

def rates (i : ℕ) : ℕ :=
  let e := i / 4096; let e' := i / 64 % 64
  min (2 ^ 21) <| sup (min (i % 64) (min e e' / 2 * 2)) fun c => toRate (heavyOf e * heavyOf e' * overlap e e' c / 2 ^ 22 + 1) (e / 2 * 2 - c) (e' / 2 * 2 - c)

@[code] theorem rates_table : Table rates (2 ^ 18) := ⟨⟩

def rate (x y s : ℕ) : ℕ := rates (4096 * (x % 64) + (64 * (y % 64) + common x y s))

@[code] def top (c t : ℕ) : ℕ :=
  let a := var_box c; let b := if t < 1024 then var_box t else a
  let k := a / 2 ^ 24 * 2; let k' := b / 2 ^ 24 * 2
  let c := if t < 1024 then min ((k + k' - 1) / 2) (min (k - gap a (b / 4096)) (k' - gap b (a / 4096))) else k
  let r e e' := rates (4096 * (k + e) + (64 * (k' + e') + c))
  max 1 (max (max (r 0 0) (r 0 1)) (max (r 1 0) (r 1 1)))

@[code] def key (x : ℕ) : ℕ := 128 * cls x + x / 2 % 127

/-- The trials of both pools, sorted by their parity and key.  The word 0 means that there is no sample. -/
structure Index where (start trial word spare : ℕ → ℕ)

def index (n : ℕ) (W : ℕ → ℕ) : Index :=
  let F := filtered (n * 2) (W · ≠ 0)
  let B := buckets 64 3 F.len id (memo F.len fun p => let i := F.get p; key (W i) + 2 ^ 17 * i)
  let w := memo F.len fun p => W (B.item p / 2 ^ 17)
  ⟨B.start, (B.item · / 2 ^ 17), w, memo F.len (spare <| w ·)⟩

def block (A : Index) (a b l H : ℕ) (R : ℕ → ℕ → ℕ → ℕ) (hit : (i i' h : ℕ) → Rnd ℕ) : Rnd ℕ :=
  let s := A.start (2 ^ 17 * 0 + a); let t := A.start (2 ^ 17 * 1 + b)
  let n := A.start (2 ^ 17 * 1 + b + l) - t
  let R := fun p => let i := s + p / n; let j := t + p % n; min H (R (A.word i) (A.word j) (min (A.spare i) (A.spare j)))
  scan ((A.start (2 ^ 17 * 0 + a + l) - s) * n) (2 ^ 21 / H) R fun p => hit (A.trial (s + p / n)) (A.trial (t + p % n)) (R p)

def rateIn (t x y s : ℕ) : ℕ := if x / 2 ≠ y / 2 ↔ t < 1024 then rate x y s else 0

def join (n : ℕ) (W : ℕ → ℕ) (hit : (i i' h : ℕ) → Rnd ℕ) : Rnd ℕ :=
  let A := index n W
  total 21 (1024 * 1152) fun i => let c := i / 32 % 1024; let t := i / 32768 * 32 + i % 32
    block A (128 * c + (t - 1024)) (if t < 1024 then 128 * t else 128 * c + (t - 1024)) (if t < 1024 then 128 else 1) (top c t) (rateIn t) hit

def home (x y : ℕ) : ℕ := if x / 2 = y / 2 then 1024 + x / 2 % 127 else cls y

def visits (x y : ℕ) : ℕ := min (top (cls x) (home x y)) (rate x y (min (spare x) (spare y)))

variable {n i a b l H : ℕ} {W : ℕ → ℕ} {hit : ℕ → ℕ → ℕ → Rnd ℕ} {K : ℝ}

theorem le_sup {f} (l : i ≤ n ∧ i < 64) : f i ≤ sup n f := by
  rw [sup]; generalize 64 = k at l
  --> k : ℕ;  l : i ≤ n ∧ i < k
  --> ⊢ f i ≤ foldU k (fun i => max (once (fun i => if i ≤ n then f i else 0) i)) 0
  induction k <;> grind [foldU, once]

theorem rates_le (i) : rates i ≤ 2 ^ 21 := min_le_left ..

theorem top_mem (c t) : 0 < top c t ∧ top c t ≤ 2 ^ 21 := by simp [top, -Nat.reducePow, rates_le, Nat.one_le_two_pow]

theorem Good.enough [World] {x y ψ} (hx : Good x) (hy : Good y) (w : Occ.Holds ψ) (c : ClassChecks) :
    Enough ⟪x.vec ψ, y.vec ψ⟫ (visits x.word y.word) := by
  obtain ⟨⟨e, s⟩, ⟨e', s'⟩, ⟨k, -, l, -⟩, k', -, l', -⟩ := hx.sig, hy.sig, hx.type, hy.type
  --> e : x.word % 64 = x.type;  s : Sig x.word x.X;  e' : y.word % 64 = y.type;  s' : Sig y.word y.X
  --> k : x.type / 2 * 2 = #x.X;  l : x.type < 64;  k' : y.type / 2 * 2 = #y.X;  l' : y.type < 64
  have h := le_of_abs_le (hx.inner_le hy w)
  --> h : ⟪Node.vec ψ x, Node.vec ψ y⟫ ≤ 2 ^ 26 * ↑(heavyOf x.type * heavyOf y.type * overlap x.type y.type #(x.X ∩ y.X)) * ω (#x.X - #(x.X ∩ y.X)) (#y.X - #(x.X ∩ y.X))
  obtain ⟨⟨u, g⟩, -, g'⟩ := s.common s', inter_comm y.X _ ▸ s'.common s
  --> u : #(x.X ∩ y.X) ≤ common x.word y.word (min (spare x.word) (spare y.word))
  --> g : gap (counts x.word) (counts y.word) ≤ #x.X - #(x.X ∩ y.X)
  --> g' : gap (counts y.word) (counts x.word) ≤ #y.X - #(x.X ∩ y.X)
  replace s := s.eq s'
  --> s : #x.X + #y.X ≤ 2 * #(x.X ∩ y.X) → x.word / 2 = y.word / 2
  have v := And.intro (card_le_card (@inter_subset_left _ _ x.X y.X)) (card_le_card (@inter_subset_right _ _ x.X y.X))
  --> v : #(x.X ∩ y.X) ≤ #x.X ∧ #(x.X ∩ y.X) ≤ #y.X
  rw [← k, ← k'] at h
  --> h : ⟪Node.vec ψ x, Node.vec ψ y⟫ ≤ … * ω (x.type / 2 * 2 - #(x.X ∩ y.X)) (y.type / 2 * 2 - #(x.X ∩ y.X))
  generalize #(x.X ∩ y.X) = n, x.type = a, y.type = b, x.word = X, y.word = Y at *
  --> n a b X Y : ℕ;  e : X % 64 = a;  e' : Y % 64 = b;  s' : Sig Y y.X;  k : a / 2 * 2 = #x.X;  l : a < 64
  --> k' : b / 2 * 2 = #y.X;  l' : b < 64
  --> h : ⟪Node.vec ψ x, Node.vec ψ y⟫ ≤ 2 ^ 26 * ↑(heavyOf a * heavyOf b * overlap a b n) * ω (a / 2 * 2 - n) (b / 2 * 2 - n)
  --> u : n ≤ common X Y (min (spare X) (spare Y));  g : gap (counts X) (counts Y) ≤ #x.X - n
  --> g' : gap (counts Y) (counts X) ≤ #y.X - n;  s : #x.X + #y.X ≤ 2 * n → X / 2 = Y / 2
  --> v : n ≤ #x.X ∧ n ≤ #y.X  ⊢ Enough ⟪Node.vec ψ x, Node.vec ψ y⟫ (visits X Y)
  let R := toRate (heavyOf a * heavyOf b * overlap a b n / 2 ^ 22 + 1) (a / 2 * 2 - n) (b / 2 * 2 - n)
  have r {c} (p : n ≤ c ∧ c ≤ 63) : min (2 ^ 21) R ≤ rates (4096 * a + (64 * b + c)) := by
    generalize e : 4096 * a + _ = i
    --> i : ℕ;  e : 4096 * a + (64 * b + c) = i  ⊢ min (2 ^ 21) R ≤ rates i
    simp only [rates, show i / 4096 = a ∧ i / 64 % 64 = b ∧ i % 64 = c by clear * - e p l'; omega]
    --> ⊢ min (2 ^ 21) R ≤ min (2 ^ 21) (sup (min c (min a b / 2 * 2)) fun c => toRate (heavyOf a * heavyOf b * overlap a b c / 2 ^ 22 + 1) (a / 2 * 2 - c) (b / 2 * 2 - c))
    exact min_le_min_left _ (le_trans (by rfl) (le_sup (i := n) (by omega)))
  suffices k : min (2 ^ 21) R ≤ visits X Y by
    --> k : min (2 ^ 21) R ≤ visits X Y
    have o : 0 < R ∧ visits X Y ≤ 2 ^ 21 := ⟨Nat.succ_pos _, min_le_of_right_le (rates_le _)⟩
    clear * - h k o
    refine ⟨by omega, by omega, fun l => ?_⟩
    --> l : visits X Y < 2 ^ 21  ⊢ ⟪Node.vec ψ x, Node.vec ψ y⟫ ≤ 2 ^ 24 * ↑(base * visits X Y)
    have := ω_pos (a / 2 * 2 - n) (b / 2 * 2 - n)
    --> this : 0 < ω (a / 2 * 2 - n) (b / 2 * 2 - n)
    grw [← show R ≤ visits X Y by omega, show 2 ^ 24 * (base * R : ℕ) = (2 ^ 18 * (64 * base * R : ℕ) : ℝ) by push_cast; ring, show R = _ from toRate.eq_1 .., h]
    --> ⊢ 2 ^ 26 * ↑(heavyOf a * heavyOf b * overlap a b n) * ω (a / 2 * 2 - n) (b / 2 * 2 - n) ≤ 2 ^ 18 * ↑(64 * base * ((heavyOf a * heavyOf b * overlap a b n / 2 ^ 22 + 1) * omUp (a / 2 * 2 - n) (b / 2 * 2 - n) * (64 + var_boost (a / 2 * 2 - n + (b / 2 * 2 - n))) / (64 * base) + 1))
    generalize heavyOf a * _ * _ = H
    --> H : ℕ
    --> ⊢ 2 ^ 26 * ↑H * ω (a / 2 * 2 - n) (b / 2 * 2 - n) ≤ 2 ^ 18 * ↑(64 * base * ((H / 2 ^ 22 + 1) * … * … / (64 * base) + 1))
    grw [← (Nat.lt_mul_div_succ _ (show 0 < 64 * base by simp [base])).le, ← Nat.le_add_right 64]
    --> ⊢ … ≤ 2 ^ 18 * ↑(… * 64)
    have := div_le_succ H (2 ^ 22)
    --> this : ↑H / ↑(2 ^ 22) ≤ ↑(H / 2 ^ 22) + 1
    push_cast at this ⊢; grw [← this, ← le_omUp]; /-> this : ↑H / 4194304 ≤ ↑(H / 4194304) + 1  ⊢ … ≤ 2 ^ 18 * (↑H / 4194304 * (2 ^ 24 * ω (a / 2 * 2 - n) (b / 2 * 2 - n)) * 64) -/ linarith
  refine le_min ?_ (by rw [rate, e, e']; /-> ⊢ min (2 ^ 21) R ≤ rates (4096 * a + (64 * b + common X Y (min (spare X) (spare Y)))) -/ exact r ⟨u, min_le_left ..⟩)
  --> ⊢ min (2 ^ 21) R ≤ top (cls X) (home X Y)
  obtain ⟨⟨p, q⟩, p', q'⟩ := c.inside X, c.inside Y
  --> p : var_box (cls X) / 2 ^ 24 = X % 64 / 2
  --> q : gap (var_box (cls X)) (counts X) + gap (counts X) (var_box (cls X) / 4096) = 0
  --> p' : var_box (cls Y) / 2 ^ 24 = Y % 64 / 2
  --> q' : gap (var_box (cls Y)) (counts Y) + gap (counts Y) (var_box (cls Y) / 4096) = 0
  have t (X Y) := (gap_trans (var_box (cls X)) (counts X) _).trans (add_le_add_right (gap_trans _ (counts Y) (var_box (cls Y) / 4096)) _)
  --> t : ∀ (X Y : ℕ), gap (var_box (cls X)) (var_box (cls Y) / 4096) ≤ gap (var_box (cls X)) (counts X) + (gap (counts X) (counts Y) + gap (counts Y) (var_box (cls Y) / 4096))
  have o : home X Y < 1024 ↔ X / 2 ≠ Y / 2 := by rw [home]; /-> ⊢ (if X / 2 = Y / 2 then 1024 + X / 2 % 127 else cls Y) < 1024 ↔ X / 2 ≠ Y / 2 -/ split <;> simp [cls_lt, *]
  have q : (if home X Y < 1024 then var_box (home X Y) else var_box (cls X)) / 2 ^ 24 = b / 2 := by simp only [o]; clear * - p p' e'; /-> ⊢ (if X / 2 ≠ Y / 2 then var_box (home X Y) else var_box (cls X)) / 2 ^ 24 = b / 2 -/ grind only [home]
  simp only [top, p, q, e]
  generalize m : ite (home X Y < 1024) _ (a / 2 * 2) = c
  --> c : ℕ
  --> m : (if home X Y < 1024 then min ((a / 2 * 2 + b / 2 * 2 - 1) / 2) (min (a / 2 * 2 - gap (var_box (cls X)) ((if home X Y < 1024 then var_box (home X Y) else var_box (cls X)) / 4096)) (b / 2 * 2 - gap (if home X Y < 1024 then var_box (home X Y) else var_box (cls X)) (var_box (cls X) / 4096))) else a / 2 * 2) = c
  --> ⊢ min (2 ^ 21) R ≤ max 1 (max (max (rates (4096 * (a / 2 * 2 + 0) + (64 * (b / 2 * 2 + 0) + c))) (rates (4096 * (a / 2 * 2 + 0) + (64 * (b / 2 * 2 + 1) + c)))) (max (rates (4096 * (a / 2 * 2 + 1) + (64 * (b / 2 * 2 + 0) + c))) (rates (4096 * (a / 2 * 2 + 1) + (64 * (b / 2 * 2 + 1) + c)))))
  nth_grw 1 [@r c (by have := t X Y; have := t Y X; clear q; split at m; rw [home, if_neg (o.1 ‹_›)] at m; omega; omega), ← a.div_add_mod' 2, ← b.div_add_mod' 2]
  --> ⊢ rates (4096 * (a / 2 * 2 + a % 2) + (64 * (b / 2 * 2 + b % 2) + c)) ≤ …
  obtain ⟨p | p, q | q⟩ := a.mod_two_eq_zero_or_one, b.mod_two_eq_zero_or_one <;> simp [p, q]

theorem key_spec (x) : key x = 128 * cls x + x / 2 % 127 ∧ cls x < 1024 := ⟨rfl, cls_lt x⟩

theorem index_word : (index n W).word i = W ((index n W).trial i) ∧ (index n W).spare i = spare ((index n W).word i) := by simp only [index, memo_eq, and_self]

def members (n : ℕ) (W : ℕ → ℕ) (b a l : ℕ) : Finset ℕ := {i ∈ (range n).image (2 * · + b) | W i ≠ 0 ∧ key (W i) ∈ Ico a (a + l)}

theorem sum_index (o : b < 2) (h : a + l ≤ 2 ^ 17) (g : ℕ → ℝ) : let A := index n W; let s := A.start (2 ^ 17 * b + a)
    ∑ j ∈ range (A.start (2 ^ 17 * b + a + l) - s), g (A.trial (s + j)) = ∑ i ∈ members n W b a l, g i := by
  intro A s
  --> A : Index;  s : ℕ
  --> ⊢ ∑ j ∈ range (A.start (2 ^ 17 * b + a + l) - s), g (A.trial (s + j)) = ∑ i ∈ members n W b a l, g i
  have m : Monotone A.start := fun _ _ h => by simpa only [A, index, buckets_start (R := 64) (by omega)] using List.countP_mono_left (by grind)
  rw [← sum_Ico_eq_sum_range (g <| A.trial ·), members, sum_filter, sum_image (by simp [Set.InjOn])]
  --> ⊢ ∑ k ∈ Ico s (A.start (2 ^ 17 * b + a + l)), g (A.trial k) = ∑ x ∈ range n, if W (2 * x + b) ≠ 0 ∧ key (W (2 * x + b)) ∈ Ico a (a + l) then g (2 * x + b) else 0
  induction l with
  --> h : a + 0 ≤ 2 ^ 17
  --> ⊢ ∑ k ∈ Ico s (A.start (2 ^ 17 * b + a + 0)), g (A.trial k) = ∑ x ∈ range n, if W (2 * x + b) ≠ 0 ∧ key (W (2 * x + b)) ∈ Ico a (a + 0) then g (2 * x + b) else 0
  | zero => simp [s]
  | succ l ih =>
    --> ih : a + l ≤ 2 ^ 17 → ∑ k ∈ Ico s (A.start (2 ^ 17 * b + a + l)), g (A.trial k) = ∑ x ∈ range n, if W (2 * x + b) ≠ 0 ∧ key (W (2 * x + b)) ∈ Ico a (a + l) then g (2 * x + b) else 0
    --> h : a + (l + 1) ≤ 2 ^ 17
    --> ⊢ ∑ k ∈ Ico s (A.start (2 ^ 17 * b + a + (l + 1))), g (A.trial k) = ∑ x ∈ range n, if W (2 * x + b) ≠ 0 ∧ key (W (2 * x + b)) ∈ Ico a (a + (l + 1)) then g (2 * x + b) else 0
    rw [← add_assoc, ← sum_Ico_consecutive _ (m le_self_add) (m le_self_add), ih (by omega), sum_Ico_eq_sum_range, ← eq_sub_iff_add_eq', ← sum_sub_distrib]
    --> ⊢ ∑ k ∈ range (A.start (2 ^ 17 * b + a + l + 1) - A.start (2 ^ 17 * b + a + l)), g (A.trial (A.start (2 ^ 17 * b + a + l) + k)) = ∑ x ∈ range n, ((if … then g (2 * x + b) else 0) - if W (2 * x + b) ≠ 0 ∧ key (W (2 * x + b)) ∈ Ico a (a + l) then g (2 * x + b) else 0)
    simp only [A, index, memo_eq]
    rw [← Buckets.size, buckets_sum (by omega) (by omega) fun z => g (z / 2 ^ 17),
      filtered_sum _ _ fun i => if id (key (W i) + 2 ^ 17 * i) % 64 ^ 3 = 2 ^ 17 * b + a + l then g ((key (W i) + 2 ^ 17 * i) / 2 ^ 17) else 0, Tab.sum_range_mul]
    --> ⊢ (∑ b_1 ∈ range n, ∑ a_1 ∈ range 2, if decide (W (2 * b_1 + a_1) ≠ 0) = true then if id (key (W (2 * b_1 + a_1)) + 2 ^ 17 * (2 * b_1 + a_1)) % 64 ^ 3 = 2 ^ 17 * b + a + l then g ((key (W (2 * b_1 + a_1)) + 2 ^ 17 * (2 * b_1 + a_1)) / 2 ^ 17) else 0 else 0) = …
    refine sum_congr rfl fun i _ => ?_
    --> i : ℕ;  x✝ : i ∈ range n
    --> ⊢ (∑ a_1 ∈ range 2, if decide (W (2 * i + a_1) ≠ 0) = true then if id (key (W (2 * i + a_1)) + 2 ^ 17 * (2 * i + a_1)) % 64 ^ 3 = 2 ^ 17 * b + a + l then g ((key (W (2 * i + a_1)) + 2 ^ 17 * (2 * i + a_1)) / 2 ^ 17) else 0 else 0) = (if W (2 * i + b) ≠ 0 ∧ key (W (2 * i + b)) ∈ Ico a (a + (l + 1)) then g (2 * i + b) else 0) - if W (2 * i + b) ≠ 0 ∧ key (W (2 * i + b)) ∈ Ico a (a + l) then g (2 * i + b) else 0
    have this (e) : key (W (2 * i + e)) < 2 ^ 17 := by have := key_spec (W (2 * i + e)); /-> this : key (W (2 * i + e)) = 128 * cls (W (2 * i + e)) + W (2 * i + e) / 2 % 127 ∧ cls (W (2 * i + e)) < 1024 -/ omega
    rw [sum_eq_single_of_mem b (mem_range.2 o) fun e l _ => ite_eq_right_iff.2 fun _ => if_neg (by have := this e; simp at l ⊢; /-> ih : a + l✝ ≤ 2 ^ 17 → ∑ k ∈ Ico s (A.start (2 ^ 17 * b + a + l✝)), g (A.trial k) = ∑ x ∈ range n, if W (2 * x + b) ≠ 0 ∧ key (W (2 * x + b)) ∈ Ico a (a + l✝) then g (2 * x + b) else 0;  h : a + (l✝ + 1) ≤ 2 ^ 17;  e : ℕ;  x✝¹ : e ≠ b;  x✝ : decide (W (2 * i + e) ≠ 0) = true;  this : key (W (2 * i + e)) < 2 ^ 17;  l : e ≤ 1  ⊢ ¬(key (W (2 * i + e)) + 131072 * (2 * i + e)) % 262144 = 131072 * b + a + l✝ -/ omega)]
    --> ⊢ (if decide (W (2 * i + b) ≠ 0) = true then if id (key (W (2 * i + b)) + 2 ^ 17 * (2 * i + b)) % 64 ^ 3 = 2 ^ 17 * b + a + l then g ((key (W (2 * i + b)) + 2 ^ 17 * (2 * i + b)) / 2 ^ 17) else 0 else 0) = …
    replace := this b
    --> this : key (W (2 * i + b)) < 2 ^ 17
    generalize W _ = x at *
    --> x : ℕ;  this : key x < 2 ^ 17
    --> ⊢ (if decide (x ≠ 0) = true then if id (key x + 2 ^ 17 * (2 * i + b)) % 64 ^ 3 = 2 ^ 17 * b + a + l then g ((key x + 2 ^ 17 * (2 * i + b)) / 2 ^ 17) else 0 else 0) = (if x ≠ 0 ∧ key x ∈ Ico a (a + (l + 1)) then g (2 * i + b) else 0) - if x ≠ 0 ∧ key x ∈ Ico a (a + l) then g (2 * i + b) else 0
    rw [id, show (key x + _) / _ = 2 * i + b by omega, show (key x + _) % _ = 2 ^ 17 * b + key x by omega]; clear * -; /-> ⊢ (if decide (x ≠ 0) = true then if 2 ^ 17 * b + key x = 2 ^ 17 * b + a + l then g (2 * i + b) else 0 else 0) = … -/ grind

theorem mem_index (o : b < 2) (h : a + l ≤ 2 ^ 17) : let A := index n W; let s := A.start (2 ^ 17 * b + a)
    i < A.start (2 ^ 17 * b + a + l) - s → A.trial (s + i) ∈ members n W b a l := by
  have := sum_index (n := n) (W := W) o h (if · ∉ members n W b a l then 1 else 0)
  --> this : have A := index n W; have s := A.start (2 ^ 17 * b + a); (∑ j ∈ range (A.start (2 ^ 17 * b + a + l) - s), if A.trial (s + j) ∉ members n W b a l then 1 else 0) = ∑ i ∈ members n W b a l, if i ∉ members n W b a l then 1 else 0
  simp only [sum_boole, filter_notMem_eq_sdiff] at this
  --> this : ↑(#({x ∈ range ((index n W).start (2 ^ 17 * b + a + l) - (index n W).start (2 ^ 17 * b + a)) | (index n W).trial ((index n W).start (2 ^ 17 * b + a) + x) ∉ members n W b a l})) = ↑(#(members n W b a l \ members n W b a l))
  simp at this; /-> this : ∀ ⦃x : ℕ⦄, x < (index n W).start (131072 * b + a + l) - (index n W).start (131072 * b + a) → (index n W).trial ((index n W).start (131072 * b + a) + x) ∈ members n W b a l -/ exact @this i

def worth (h : ℕ) (hit : ℕ → Rnd ℕ) : ℝ := h * (1 - ev (hit h)) / 2 ^ 21

theorem Score.block {R} (o : a + l ≤ 2 ^ 17 ∧ b + l ≤ 2 ^ 17 ∧ 0 < H ∧ H ≤ 2 ^ 21) :
    let r i i' := R (W i) (W i') (min (spare (W i)) (spare (W i')))
    (∀ i ∈ members n W 0 a l, ∀ i' ∈ members n W 1 b l, r i i' ≠ 0 → (hit i i' (min H (r i i'))).Fair) →
    Score (block (index n W) a b l H R hit) (∑ i ∈ members n W 0 a l, ∑ i' ∈ members n W 1 b l, worth (min H (r i i')) (hit i i')) := by
  dsimp only; intro f
  --> f : ∀ i ∈ members n W 0 a l, ∀ i' ∈ members n W 1 b l, R (W i) (W i') (min (spare (W i)) (spare (W i'))) ≠ 0 → (hit i i' (min H (R (W i) (W i') (min (spare (W i)) (spare (W i')))))).Fair
  --> ⊢ Score … (∑ i ∈ members n W 0 a l, ∑ i' ∈ members n W 1 b l, worth (min H (R (W i) (W i') (min (spare (W i)) (spare (W i'))))) (hit i i'))
  simp only [← sum_index two_pos o.1, ← sum_index one_lt_two o.2.1, ← Walk.sum_digits, Var.block, once_eq, index_word]
  exact .scan (Nat.div_pos o.2.2.2 o.2.2.1) (fun p k _ => f _ (mem_index two_pos o.1 (Nat.div_lt_of_lt_mul (k.trans_eq (mul_comm ..)))) _
    (mem_index one_lt_two o.2.1 (p.mod_lt (Nat.pos_of_mul_pos_left k.pos))) (by omega)) fun _ => by grw [min_le_left, Nat.mul_div_le]

theorem sum_tiles (f : ℕ → ℕ → ℝ) : ∑ c ∈ range 1024, ∑ t ∈ range 1152, f c t = ∑ i ∈ range (1024 * 1152), f (i / 32 % 1024) (i / 32768 * 32 + i % 32) := by
  rw [← sum_product']
  --> ⊢ ∑ x ∈ range 1024 ×ˢ range 1152, f x.1 x.2 = …
  refine .symm (sum_nbij' (fun i => (i / 32 % 1024, i / 32768 * 32 + i % 32)) (fun p => 32768 * (p.2 / 32) + 32 * p.1 + p.2 % 32) ?_ ?_ ?_ ?_ fun _ _ => rfl) <;>
    simp only [mem_product, mem_range, Prod.ext_iff] <;> omega

attribute [irreducible] index block rate top key

theorem Score.join {v : ℕ → ℕ → ℝ} (f : ∀ i i', let x := W (2 * i + 0); let y := W (2 * i' + 1); let F := hit (2 * i + 0) (2 * i' + 1)
    (F (visits x y)).Fair ∧ v i i' ≤ if x = 0 ∨ y = 0 then 0 else worth (visits x y) F) : Score (join n W hit) (∑ i ∈ range n, ∑ i' ∈ range n, v i i') := by
  have k {c t x y} (_ : t < 1152) : (y ≠ 0 ∧ key y ∈ Ico (if t < 1024 then 128 * t else 128 * c + (t - 1024))
      ((if t < 1024 then 128 * t else 128 * c + (t - 1024)) + if t < 1024 then 128 else 1)) ∧
      (x ≠ 0 ∧ key x ∈ Ico (128 * c + (t - 1024)) (128 * c + (t - 1024) + if t < 1024 then 128 else 1)) ∧ (x / 2 ≠ y / 2 ↔ t < 1024) ↔
      t = home x y ∧ c = cls x ∧ ¬(x = 0 ∨ y = 0) := by
    have := key_spec x; have := key_spec y
    --> this✝ : key x = 128 * cls x + x / 2 % 127 ∧ cls x < 1024
    --> this : key y = 128 * cls y + y / 2 % 127 ∧ cls y < 1024
    have (_ : x / 2 = y / 2) : cls x = cls y := by simp [cls, counts, show x / 64 = y / 64 ∧ x % 64 / 2 = y % 64 / 2 by omega]
    rw [mem_Ico, mem_Ico, home]; generalize cls x = a, cls y = b at *; clear f; /-> a b : ℕ;  this✝¹ : key x = 128 * a + x / 2 % 127 ∧ a < 1024;  this✝ : key y = 128 * b + y / 2 % 127 ∧ b < 1024;  this : x / 2 = y / 2 → a = b  ⊢ (y ≠ 0 ∧ … ≤ key y ∧ key y < … + if t < 1024 then 128 else 1) ∧ (x ≠ 0 ∧ 128 * c + (t - 1024) ≤ key x ∧ key x < 128 * c + (t - 1024) + if t < 1024 then 128 else 1) ∧ (x / 2 ≠ y / 2 ↔ t < 1024) ↔ (t = if x / 2 = y / 2 then 1024 + x / 2 % 127 else b) ∧ c = a ∧ ¬(x = 0 ∨ y = 0) -/ grind only
  simp only [Var.join]
  --> ⊢ Score (Var.total 21 (1024 * 1152) fun i => Var.block (index n W) (128 * (i / 32 % 1024) + (i / 32768 * 32 + i % 32 - 1024)) (if i / 32768 * 32 + i % 32 < 1024 then 128 * (i / 32768 * 32 + i % 32) else 128 * (i / 32 % 1024) + (i / 32768 * 32 + i % 32 - 1024)) (if i / 32768 * 32 + i % 32 < 1024 then 128 else 1) (top (i / 32 % 1024) (i / 32768 * 32 + i % 32)) (rateIn (i / 32768 * 32 + i % 32)) hit) …
  refine .mono (.total fun c _ => .block ⟨by split <;> omega, by split <;> omega, top_mem ..⟩ fun i a i' b e => ?_) ?_
  --> c : ℕ;  x✝ : c < 1024 * 1152;  i : ℕ
  --> a : i ∈ members n W 0 (128 * (c / 32 % 1024) + (c / 32768 * 32 + c % 32 - 1024)) (if c / 32768 * 32 + c % 32 < 1024 then 128 else 1)
  --> i' : ℕ
  --> b : i' ∈ members n W 1 (if c / 32768 * 32 + c % 32 < 1024 then 128 * (c / 32768 * 32 + c % 32) else 128 * (c / 32 % 1024) + (c / 32768 * 32 + c % 32 - 1024)) (if c / 32768 * 32 + c % 32 < 1024 then 128 else 1)
  --> e : (fun i i' => rateIn (c / 32768 * 32 + c % 32) (W i) (W i') (min (spare (W i)) (spare (W i')))) i i' ≠ 0
  --> ⊢ (hit i i' (min (top (c / 32 % 1024) (c / 32768 * 32 + c % 32)) ((fun i i' => rateIn (c / 32768 * 32 + c % 32) (W i) (W i') (min (spare (W i)) (spare (W i')))) i i'))).Fair
  · replace e := (ite_ne_right_iff.1 e).1
    --> e : W i / 2 ≠ W i' / 2 ↔ c / 32768 * 32 + c % 32 < 1024
    obtain ⟨p, q, -⟩ := (k (by omega)).1 ⟨(mem_filter.1 b).2, (mem_filter.1 a).2, e⟩
    --> p : c / 32768 * 32 + c % 32 = home (W i) (W i');  q : c / 32 % 1024 = cls (W i)
    obtain ⟨⟨i, -, rfl⟩, i', -, rfl⟩ := mem_image.1 (mem_filter.1 a).1, mem_image.1 (mem_filter.1 b).1
    --> a : 2 * i + 0 ∈ …;  q : c / 32 % 1024 = cls (W (2 * i + 0));  b : 2 * i' + 1 ∈ …
    --> e : W (2 * i + 0) / 2 ≠ W (2 * i' + 1) / 2 ↔ c / 32768 * 32 + c % 32 < 1024
    --> p : c / 32768 * 32 + c % 32 = home (W (2 * i + 0)) (W (2 * i' + 1))
    --> ⊢ (hit (2 * i + 0) (2 * i' + 1) (min … (… (2 * i + 0) (2 * i' + 1)))).Fair
    beta_reduce; rw [rateIn, if_pos e, p, q]; /-> ⊢ (hit (2 * i + 0) (2 * i' + 1) (min (top (cls (W (2 * i + 0))) (home (W (2 * i + 0)) (W (2 * i' + 1)))) (rate (W (2 * i + 0)) (W (2 * i' + 1)) (min (spare (W (2 * i + 0))) (spare (W (2 * i' + 1))))))).Fair -/ exact (f ..).1
  refine le_trans ?_ (sum_tiles fun c t => ∑ i ∈ members n W 0 (128 * c + (t - 1024)) (if t < 1024 then 128 else 1),
    ∑ i' ∈ members n W 1 (if t < 1024 then 128 * t else 128 * c + (t - 1024)) (if t < 1024 then 128 else 1),
      worth (min (top c t) (rateIn t (W i) (W i') (min (spare (W i)) (spare (W i'))))) (hit i i')).le
  --> ⊢ ∑ i ∈ range n, ∑ i' ∈ range n, v i i' ≤ ∑ c ∈ range 1024, ∑ t ∈ range 1152, ∑ i ∈ members n W 0 (128 * c + (t - 1024)) (if t < 1024 then 128 else 1), ∑ i' ∈ members n W 1 (if t < 1024 then 128 * t else 128 * c + (t - 1024)) (if t < 1024 then 128 else 1), worth (min (top c t) (rateIn t (W i) (W i') (min (spare (W i)) (spare (W i'))))) (hit i i')
  simp only [members, sum_filter, fun b f => sum_image (M := ℝ) (s := range n) (g := (2 * · + b)) (f := f) (by simp [Set.InjOn]), ite_sum_zero,
    sum_comm (s := range 1152) (t := range n), sum_comm (s := range 1024) (t := range n)]
  refine sum_le_sum fun i _ => sum_le_sum fun i' _ => (f ..).2.trans_eq ?_
  --> i : ℕ;  x✝¹ : i ∈ range n;  i' : ℕ;  x✝ : i' ∈ range n  ⊢ (long)
  generalize W (_ + 0) = x, W (_ + 1) = y, hit _ _ = F
  --> x y : ℕ;  F : ℕ → Rnd ℕ  ⊢ (long)
  refine .trans (b := ∑ c ∈ range 1024, ∑ t ∈ range 1152, if t = home x y ∧ c = cls x ∧ ¬(x = 0 ∨ y = 0) then
    worth (min (top c t) (rate x y (min (spare x) (spare y)))) F else 0) ?_ (sum_congr rfl fun c _ => sum_congr rfl fun t l => ?_)
  --> ⊢ (if x = 0 ∨ y = 0 then 0 else worth (visits x y) F) = ∑ c ∈ range 1024, ∑ t ∈ range 1152, if t = home x y ∧ c = cls x ∧ ¬(x = 0 ∨ y = 0) then worth (min (top c t) (rate x y (min (spare x) (spare y)))) F else 0
  · simp only [ite_and, sum_ite_eq', mem_range, cls_lt, show home x y < 1152 by grind [home, cls_lt], if_true, ite_not, visits]
  --> c : ℕ;  x✝ : c ∈ range 1024;  t : ℕ;  l : t ∈ range 1152  ⊢ (long)
  · simp only [← k (mem_range.1 l)]; rw [if_congr and_left_comm rfl rfl, ite_and, ite_and (_ ∧ _), rateIn, apply_ite fun r => worth (min _ r) _, Nat.min_zero, worth.eq_1 0, Nat.cast_zero, zero_mul, zero_div]

attribute [irreducible] join visits

end
end MC.Var
end

section -- Var.Moment
/-! The sum of a positive kernel over two independent pools is rarely far below its mean. -/

namespace MC.Var
open Finset Rnd Prob Real
noncomputable section

structure Law (α : Type) where
  E : (α → ℝ) → ℝ
  add (f g) : E (fun a => f a + g a) = E f + E g
  mul (c f) : E (fun a => c * f a) = c * E f
  const (c) : E (fun _ => c) = c
  mono {f g} : (∀ a, f a ≤ g a) → E f ≤ E g

attribute [simp] Law.add Law.mul Law.const

variable {α ι : Type} [Fintype ι] {k n : ℕ} {T : Law α} {χ : α → ℝ}

def Law.at (a : α) : Law α := ⟨(· a), fun _ _ => rfl, fun _ _ => rfl, fun _ => rfl, (· a)⟩

theorem exists_given {m : Rnd α} (h : m.Fair) (p : ∀ a, 0 ≤ χ a ∧ χ a ≤ 1) : ∃ L : Law α, ∀ g, m.E (fun a => χ a * g a) = m.E χ * L.E g := by
  obtain e | e := (show 0 ≤ m.E χ from Ex_nonneg fun _ => (p _).1).eq_or_lt'
  --> e : m.E χ = 0
  · refine ⟨.at (m 0 0), fun g => ?_⟩
    --> g : α → ℝ  ⊢ (m.E fun a => χ a * g a) = m.E χ * (Law.at (m 0 0)).E g
    have (c : ℝ) := h.E_mono (g := fun a => 2 * c * (χ a * g a)) (h := fun a => c ^ 2 * χ a + χ a * g a ^ 2)
      fun d j => by linear_combination (c - g (m d j)) ^ 2 * (p (m d j)).1
    --> this : ∀ (c : ℝ), (m.E fun a => 2 * c * (χ a * g a)) ≤ m.E fun a => c ^ 2 * χ a + χ a * g a ^ 2
    simp only [h.E_add, E_const_mul, e, mul_zero, zero_mul] at this ⊢
    --> this : ∀ (c : ℝ), (2 * c * m.E fun a => χ a * g a) ≤ 0 + m.E fun a => χ a * g a ^ 2
    --> ⊢ (m.E fun a => χ a * g a) = 0
    exact by_contra fun n => (this ((m.E (fun a => χ a * g a ^ 2) + 1) / 2 / m.E fun a => χ a * g a)).not_gt (by field_simp; /-> n : ¬(m.E fun a => χ a * g a) = 0  ⊢ (0 + m.E fun a => χ a * g a ^ 2) < (m.E fun a => χ a * g a ^ 2) + 1 -/ simp)
  --> e : 0 < m.E χ
  refine ⟨⟨fun g => m.E (fun a => χ a * g a) / m.E χ, ?_, ?_, ?_, fun l => div_le_div_of_nonneg_right
    (h.E_mono fun _ _ => mul_le_mul_of_nonneg_left (l _) (p _).1) e.le⟩, ?_⟩ <;>
    simp [mul_add, h.E_add, mul_left_comm (χ _), E_const_mul, E_mul_const, field]

theorem nonneg_of_deriv {f f' : ℝ → ℝ} (h : ∀ x, HasDerivAt f (f' x) x) (z : f 0 = 0) (p : ∀ x ≥ 0, 0 ≤ f' x) (x) (l : 0 ≤ x) : 0 ≤ f x :=
  z ▸ monotoneOn_of_hasDerivWithinAt_nonneg (convex_Ici 0) (fun x _ => (h x).continuousAt.continuousWithinAt)
    (fun x _ => (h x).hasDerivWithinAt) (fun x m => p x (interior_subset (s := Set.Ici 0) m)) (le_refl (0 : ℝ)) l l

theorem exp_clip_le {x : ℝ} (hx : 0 ≤ x) (z) : exp (-max (x * z) 0) ≤ 1 + (exp (-x) - 1) * z + (1 - exp (-x) * (x + 1)) * (z ^ 2 + -1 * z) := …  -- left out, as it's proved elsewhere

theorem bennett {X : α → ℝ} {μ r} (p : 0 < μ) (q : 0 < r) (l : μ ≤ T.E X) (h : T.E (X · ^ 2) ≤ r * T.E X ^ 2) :
    T.E (fun a => exp (-max (X a) 0)) ≤ 1 - (1 - exp (-(r * μ))) / r := by
  have p' := p.trans_le l
  --> p' : 0 < T.E X
  have g : 0 ≤ 1 - exp (-(r * μ)) * (r * μ + 1) := by grw [add_one_le_exp, ← exp_add]; /-> ⊢ 0 ≤ 1 - rexp (-(r * μ) + r * μ) -/ simp
  refine (T.mono (g := fun a => 1 + (exp (-(r * μ)) - 1) * ((r * T.E X)⁻¹ * X a) +
    (1 - exp (-(r * μ)) * (r * μ + 1)) * (((r * T.E X)⁻¹ * X a) ^ 2 + -1 * ((r * T.E X)⁻¹ * X a)))
    fun a => le_trans (exp_le_exp.2 (neg_le_neg (max_le ?_ le_sup_right))) (exp_clip_le (by positivity) _)).trans ?_
  --> a : α  ⊢ r * μ * ((r * T.E X)⁻¹ * X a) ≤ max (X a) 0
  · nth_grw 1 [le_max_left (X a) 0, l]; /-> ⊢ r * T.E X * ((r * T.E X)⁻¹ * max (X a) 0) ≤ max (X a) 0 -/ exact le_of_eq (by field_simp)
  --> ⊢ (T.E fun a => 1 + (rexp (-(r * μ)) - 1) * ((r * T.E X)⁻¹ * X a) + (1 - rexp (-(r * μ)) * (r * μ + 1)) * (((r * T.E X)⁻¹ * X a) ^ 2 + -1 * ((r * T.E X)⁻¹ * X a))) ≤ 1 - (1 - rexp (-(r * μ))) / r
  · simp only [T.add, T.const, T.mul, mul_pow]
    --> ⊢ 1 + (rexp (-(r * μ)) - 1) * ((r * T.E X)⁻¹ * T.E X) + (1 - rexp (-(r * μ)) * (r * μ + 1)) * (((r * T.E X)⁻¹ ^ 2 * T.E fun a => X a ^ 2) + -1 * ((r * T.E X)⁻¹ * T.E X)) ≤ 1 - (1 - rexp (-(r * μ))) / r
    grw [h]; /-> ⊢ … + (1 - rexp (-(r * μ)) * (r * μ + 1)) * ((r * T.E X)⁻¹ ^ 2 * (r * T.E X ^ 2) + -1 * ((r * T.E X)⁻¹ * T.E X)) ≤ 1 - (1 - rexp (-(r * μ))) / r -/ exact le_of_eq (by field_simp; /-> ⊢ r + (rexp (-(r * μ)) - 1) + (1 - rexp (-(r * μ)) * (r * μ + 1)) * (1 + -1) = r - (1 - rexp (-(r * μ))) -/ ring)

def lin (T : Law α) : (α → ℝ) →ₗ[ℝ] ℝ := ⟨⟨T.E, T.add⟩, T.mul⟩

def mean (L : (α → ℝ) →ₗ[ℝ] ℝ) (Φ : α → ι → ℝ) (c : ι) : ℝ := L (Φ · c)

theorem lin_dot (L : (α → ℝ) →ₗ[ℝ] ℝ) (Φ : α → ι → ℝ) (u) : L (fun a => u ⬝ᵥ Φ a) = u ⬝ᵥ mean L Φ :=
  .trans (congrArg L (by ext; simp [dotProduct])) ((map_sum L (fun c => u c • (Φ · c)) univ).trans (by simp [dotProduct, mean]))

theorem lin_dot₂ (L : (α → ℝ) →ₗ[ℝ] ℝ) (Φ : α → ι → ℝ) : L (fun a => L fun b => Φ a ⬝ᵥ Φ b) = mean L Φ ⬝ᵥ mean L Φ := by
  simp only [lin_dot, dotProduct_comm (Φ _) (mean L Φ)]

def square (u : ι → ℝ) (c : ι × ι) : ℝ := u c.1 * u c.2

theorem dot_sq (u v : ι → ℝ) : (u ⬝ᵥ v) ^ 2 = square u ⬝ᵥ square v := by
  simp only [sq, dotProduct, sum_mul_sum, Fintype.sum_prod_type, square, mul_mul_mul_comm (u _) (v _)]

theorem dot_nonneg (u : ι → ℝ) : 0 ≤ u ⬝ᵥ u := sum_nonneg fun _ _ => mul_self_nonneg _

theorem dot_le (u v : ι → ℝ) : u ⬝ᵥ v ≤ √(u ⬝ᵥ u) * √(v ⬝ᵥ v) := by simpa only [sq, dotProduct] using sum_mul_le_sqrt_mul_sqrt univ u v

theorem second_moment (X : α → ι → ℝ) {Y C} (h : ∀ u, T.E (fun a => (u ⬝ᵥ X a) ^ 2) ≤ (u ⬝ᵥ Y) ^ 2 + square u ⬝ᵥ C) :
    T.E (fun a => T.E fun b => (X a ⬝ᵥ X b) ^ 2) ≤ (Y ⬝ᵥ Y + √(C ⬝ᵥ C)) ^ 2 := by
  have := (T.mono (g := fun a => (square Y + C) ⬝ᵥ square (X a)) fun a => (h (X a)).trans_eq
    (by rw [dot_sq, ← dotProduct_add, dotProduct_comm])).trans_eq (lin_dot (lin T) (square <| X ·) (square Y + C))
  --> this : (T.E fun a => T.E fun a_1 => (X a ⬝ᵥ X a_1) ^ 2) ≤ (square Y + C) ⬝ᵥ mean (lin T) fun x => square (X x)
  simp only [dot_sq, show T.E = lin T from rfl, lin_dot₂] at this ⊢
  --> this : ((mean (lin T) fun a => square (X a)) ⬝ᵥ mean (lin T) fun a => square (X a)) ≤ (square Y + C) ⬝ᵥ mean (lin T) fun a => square (X a)
  --> ⊢ ((mean (lin T) fun a => square (X a)) ⬝ᵥ mean (lin T) fun a => square (X a)) ≤ (Y ⬝ᵥ Y + √(C ⬝ᵥ C)) ^ 2
  generalize mean (lin T) _ = M at *
  --> M : ι × ι → ℝ;  this : M ⬝ᵥ M ≤ (square Y + C) ⬝ᵥ M  ⊢ M ⬝ᵥ M ≤ (Y ⬝ᵥ Y + √(C ⬝ᵥ C)) ^ 2
  grw [add_dotProduct, dot_le C, dot_le (square Y), ← dot_sq, sqrt_sq (dot_nonneg Y)] at this
  --> this : M ⬝ᵥ M ≤ Y ⬝ᵥ Y * √(M ⬝ᵥ M) + √(C ⬝ᵥ C) * √(M ⬝ᵥ M)
  linear_combination 2 * this + sq_nonneg (Y ⬝ᵥ Y + √(C ⬝ᵥ C) - √(M ⬝ᵥ M)) + sq_sqrt (dot_nonneg M)


/-- The mean is in `[μ, μ + h]`, or above if `j = i`, and the linear part of the kernel gives at least `i * h` of it. -/
def Grid (h γ z : ℝ) (i : ℕ) : Prop := if i = 0 then z ≤ 0 else ∀ j < i + 1,
  let μ := (i + j) * h
  let r := (1 + √(γ * ((j + 1) * h)) / μ) ^ 2
  1 - (1 - exp (-(r * μ))) / r ≤ exp (-z)

theorem Grid.le {h γ z G i} (g : Grid h γ z i) {X} (p : 0 < h) (q : 0 ≤ γ) (l : i * h ≤ T.E X)
    (hG : G ≤ γ * (T.E X - i * h)) (v : T.E (X · ^ 2) ≤ (T.E X + √G) ^ 2) : T.E (fun a => exp (-max (X a) 0)) ≤ exp (-z) := by
  unfold Grid at g; split at g
  --> h✝ : i = 0;  g : z ≤ 0
  · exact (T.mono (g := fun _ => 1) (by simp)).trans (by simpa)
  --> h✝ : ¬i = 0
  --> g : ∀ j < i + 1, have μ := (↑i + ↑j) * h; have r := (1 + √(γ * ((↑j + 1) * h)) / μ) ^ 2; 1 - (1 - rexp (-(r * μ))) / r ≤ rexp (-z)
  obtain ⟨j, hj, a, b⟩ : ∃ j < i + 1, (i + j) * h ≤ T.E X ∧ (T.E X - i * h) * ((i + j) * h) ^ 2 ≤ (j + 1) * h * T.E X ^ 2 := by
    obtain ⟨x, x0, e⟩ : ∃ x, 0 ≤ x ∧ T.E X = (i + x) * h := ⟨(T.E X - i * h) / h, by bound, by field_simp; /-> ⊢ T.E X = ↑i * h + (T.E X - ↑i * h) -/ ring⟩
    rw [e, ← sub_mul, add_sub_cancel_left]
    --> ⊢ ∃ j < i + 1, (↑i + ↑j) * h ≤ (↑i + x) * h ∧ x * h * ((↑i + ↑j) * h) ^ 2 ≤ (↑j + 1) * h * ((↑i + x) * h) ^ 2
    obtain k | k := le_total (i : ℝ) x
    --> k : ↑i ≤ x
    · exact ⟨i, by omega, by gcongr, by linear_combination h ^ 3 * ((i : ℝ) * sq_nonneg (x - i) + sq_nonneg (x + i))⟩
    --> k : x ≤ ↑i
    have := Nat.floor_le x0; have := (Nat.lt_floor_add_one x).le
    --> this✝ : ↑⌊x⌋₊ ≤ x;  this : x ≤ ↑⌊x⌋₊ + 1
    exact ⟨⌊x⌋₊, Nat.lt_succ_of_le (Nat.floor_le_of_le k), by gcongr, by gcongr⟩
  have μ0 : 0 < (i + j) * h := by positivity
  have := μ0.trans_le a
  --> this : 0 < T.E X
  refine (bennett μ0 (by positivity) a (v.trans ?_)).trans (g j hj)
  --> ⊢ (T.E X + √G) ^ 2 ≤ (1 + √(γ * ((↑j + 1) * h)) / ((↑i + ↑j) * h)) ^ 2 * T.E X ^ 2
  rw [← mul_pow, one_add_mul]
  --> ⊢ (T.E X + √G) ^ 2 ≤ (T.E X + √(γ * ((↑j + 1) * h)) / ((↑i + ↑j) * h) * T.E X) ^ 2
  gcongr
  --> ⊢ √G ≤ √(γ * ((↑j + 1) * h)) / ((↑i + ↑j) * h) * T.E X
  grw [sqrt_le_left (by positivity), hG, mul_pow, div_pow, sq_sqrt (by positivity), div_mul_eq_mul_div, mul_assoc γ, ← b]
  --> ⊢ γ * (T.E X - ↑i * h) ≤ γ * ((T.E X - ↑i * h) * ((↑i + ↑j) * h) ^ 2) / ((↑i + ↑j) * h) ^ 2
  exact le_of_eq (by field_simp)

variable {m : ℕ → Rnd α} {L : ℕ → Law α} {o : α} (hm : ∀ i, (m i).Fair) (hn : n ≤ 2 ^ k)

def pool (k n : ℕ) (o : α) (m : ℕ → Rnd α) : Rnd (ℕ → α) := fun d j i => if i < n then m i d (2 ^ k * j + i) else o

def pools (k n : ℕ) (o : α) (m : ℕ → Rnd α) := pool k n o m >>= fun P d j => (P, pool k n o m d j)

theorem pool_eq : pool k n o m = Rnd.fold k (fun i P d j => Function.update P i (m i d j)) (fun _ => o) n := by
  induction n with
  --> ⊢ pool k 0 o m = Rnd.fold k (fun i P d j => Function.update P i (m i d j)) (fun x => o) 0
  | zero => rfl
  --> ih : pool k n o m = Rnd.fold k (fun i P d j => Function.update P i (m i d j)) (fun x => o) n
  --> ⊢ pool k (n + 1) o m = Rnd.fold k (fun i P d j => Function.update P i (m i d j)) (fun x => o) (n + 1)
  | succ n ih => funext d j i; simp only [Rnd.fold, ← ih, pool, Function.update_apply]; /-> d : Chance.Draw;  j i : ℕ  ⊢ (if i < n + 1 then m i d (2 ^ k * j + i) else o) = if i = n then m n d (2 ^ k * j + n) else if i < n then m i d (2 ^ k * j + i) else o -/ grind

def intensity (L : ℕ → Law α) (n : ℕ) : (α → ℝ) →ₗ[ℝ] ℝ := ∑ i ∈ range n, lin (L i)

theorem intensity_apply (g) : intensity L n g = ∑ i ∈ range n, (L i).E g := LinearMap.sum_apply ..

theorem intensity_mono {f g} (h : ∀ a, f a ≤ g a) : intensity L n f ≤ intensity L n g := by
  simp only [intensity_apply]; /-> ⊢ ∑ i ∈ range n, (L i).E f ≤ ∑ i ∈ range n, (L i).E g -/ exact sum_le_sum fun i _ => (L i).mono h

def Law.map₂ {β γ} (f : α → β → γ) (S : Law α) (T : Law β) : Law γ :=
  ⟨fun g => S.E fun a => T.E (g <| f a ·), by simp, by simp, by simp, fun h => S.mono fun _ => T.mono fun _ => h _⟩

include hm hn

theorem fair_pool : (pool k n o m).Fair := pool_eq ▸ .fold (fun i _ _ => (hm i).comp _) hn

theorem pools_spec : (pools k n o m).Fair ∧ ∀ g, (pools k n o m).E g = (pool k n o m).E fun P => (pool k n o m).E fun P' => g (P, P') :=
  bind_spec (fair_pool hm hn) fun _ _ => (fair_pool hm hn).comp _

variable (hL : ∀ i g, (m i).E (fun a => χ a * g a) = (m i).E χ * (L i).E g)
include hL

theorem pool_moments (o) (Φ : α → ι → ℝ) : ∃ T : Law (ι → ℝ),
    (∀ g, (pool k n o m).E (fun P => (∏ i ∈ range n, χ (P i)) * g (∑ i ∈ range n, Φ (P i))) = (∏ i ∈ range n, (m i).E χ) * T.E g) ∧
    ∀ u, T.E (u ⬝ᵥ ·) = intensity L n (u ⬝ᵥ Φ ·) ∧ T.E (fun x => (u ⬝ᵥ x) ^ 2) ≤ intensity L n (u ⬝ᵥ Φ ·) ^ 2 + intensity L n fun a => (u ⬝ᵥ Φ a) ^ 2 := by
  simp only [intensity_apply, pool_eq]
  --> ⊢ ∃ T, (∀ (g : (ι → ℝ) → ℝ), ((Rnd.fold k (fun i P d j => Function.update P i (m i d j)) (fun x => o) n).E …) = (∏ i ∈ range n, (m i).E χ) * T.E g) ∧ ∀ (u : ι → ℝ), ((T.E fun x => u ⬝ᵥ x) = ∑ i ∈ range n, (L i).E fun x => u ⬝ᵥ Φ x) ∧ (T.E fun x => (u ⬝ᵥ x) ^ 2) ≤ (∑ i ∈ range n, (L i).E fun x => u ⬝ᵥ Φ x) ^ 2 + ∑ i ∈ range n, (L i).E fun a => (u ⬝ᵥ Φ a) ^ 2
  induction n with
  --> hn : 0 ≤ 2 ^ k
  --> ⊢ ∃ T, (∀ (g : (ι → ℝ) → ℝ), ((Rnd.fold k … (fun x => o) 0).E fun P => (∏ i ∈ range 0, χ (P i)) * g (∑ i ∈ range 0, Φ (P i))) = (∏ i ∈ range 0, (m i).E χ) * T.E g) ∧ ∀ (u : ι → ℝ), ((T.E fun x => u ⬝ᵥ x) = ∑ i ∈ range 0, (L i).E fun x => u ⬝ᵥ Φ x) ∧ (T.E fun x => (u ⬝ᵥ x) ^ 2) ≤ (∑ i ∈ range 0, (L i).E fun x => u ⬝ᵥ Φ x) ^ 2 + ∑ i ∈ range 0, (L i).E fun a => (u ⬝ᵥ Φ a) ^ 2
  | zero => exact ⟨.at 0, by simp [Law.at]⟩
  | succ n ih =>
    --> hn : n + 1 ≤ 2 ^ k
    --> ⊢ ∃ T, (∀ (g : (ι → ℝ) → ℝ), ((Rnd.fold k … (fun x => o) (n + 1)).E fun P => (∏ i ∈ range (n + 1), χ (P i)) * g (∑ i ∈ range (n + 1), Φ (P i))) = (∏ i ∈ range (n + 1), (m i).E χ) * T.E g) ∧ ∀ (u : ι → ℝ), ((T.E fun x => u ⬝ᵥ x) = ∑ i ∈ range (n + 1), (L i).E fun x => u ⬝ᵥ Φ x) ∧ (T.E fun x => (u ⬝ᵥ x) ^ 2) ≤ (∑ i ∈ range (n + 1), (L i).E fun x => u ⬝ᵥ Φ x) ^ 2 + ∑ i ∈ range (n + 1), (L i).E fun a => (u ⬝ᵥ Φ a) ^ 2
    obtain ⟨T, e, ih⟩ := ih (by omega)
    --> T : Law (ι → ℝ)
    --> e : ∀ (g : (ι → ℝ) → ℝ), ((Rnd.fold k (fun i P d j => Function.update P i (m i d j)) (fun x => o) n).E fun P => (∏ i ∈ range n, χ (P i)) * g (∑ i ∈ range n, Φ (P i))) = (∏ i ∈ range n, (m i).E χ) * T.E g
    --> ih : ∀ (u : ι → ℝ), ((T.E fun x => u ⬝ᵥ x) = ∑ i ∈ range n, (L i).E fun x => u ⬝ᵥ Φ x) ∧ (T.E fun x => (u ⬝ᵥ x) ^ 2) ≤ (∑ i ∈ range n, (L i).E fun x => u ⬝ᵥ Φ x) ^ 2 + ∑ i ∈ range n, (L i).E fun a => (u ⬝ᵥ Φ a) ^ 2
    refine ⟨T.map₂ (· + Φ ·) (L n), fun g => ?_, fun u => ?_⟩
    --> g : (ι → ℝ) → ℝ
    --> ⊢ … = (∏ i ∈ range (n + 1), (m i).E χ) * (Law.map₂ (fun x1 x2 => x1 + Φ x2) T (L n)).E g
    · rw [(fold_spec hn fun i _ _ => (hm i).comp _).2, prod_range_succ, mul_assoc, Law.map₂, ← T.mul, ← e]
      --> ⊢ ((Rnd.fold k (fun i x d j => Function.update x i (m i d j)) (fun x => o) n).E fun a => E (fun d j => Function.update a n (m n d j)) …) = (Rnd.fold k (fun i P d j => Function.update P i (m i d j)) (fun x => o) n).E fun P => (∏ i ∈ range n, χ (P i)) * ((m n).E χ * (L n).E fun x => g (∑ i ∈ range n, Φ (P i) + Φ x))
      have k (f : α → ℕ → α) (g) : E (fun d j => f (m n d j)) g = (m n).E (g <| f ·) := rfl
      --> ⊢ ((Rnd.fold k✝ … (fun x => o) n).E …) = (Rnd.fold k✝ … (fun x => o) n).E …
      simp +contextual [k, prod_range_succ, sum_range_succ, fun i (l : i ∈ range n) => (mem_range.1 l).ne, -mem_range, mul_assoc, E_const_mul, hL]
    --> u : ι → ℝ
    --> ⊢ (((Law.map₂ (fun x1 x2 => x1 + Φ x2) T (L n)).E fun x => u ⬝ᵥ x) = …) ∧ ((Law.map₂ (fun x1 x2 => x1 + Φ x2) T (L n)).E fun x => (u ⬝ᵥ x) ^ 2) ≤ …
    · have this (f c) : T.E (fun a => f a * c) = T.E f * c := by simp [mul_comm _ c]
      simp [Law.map₂, add_sq, sum_range_succ, this, ih]
      --> ⊢ (((T.E fun a => (u ⬝ᵥ a) ^ 2) + (2 * ∑ i ∈ range n, (L i).E fun x => u ⬝ᵥ Φ x) * (L n).E fun a => u ⬝ᵥ Φ a) + (L n).E fun a => (u ⬝ᵥ Φ a) ^ 2) ≤ ((∑ i ∈ range n, (L i).E fun x => u ⬝ᵥ Φ x) ^ 2 + (2 * ∑ i ∈ range n, (L i).E fun x => u ⬝ᵥ Φ x) * (L n).E fun x => u ⬝ᵥ Φ x) + ((L n).E fun x => u ⬝ᵥ Φ x) ^ 2 + ((∑ i ∈ range n, (L i).E fun a => (u ⬝ᵥ Φ a) ^ 2) + (L n).E fun a => (u ⬝ᵥ Φ a) ^ 2)
      linarith [ih u, sq_nonneg ((L n).E (u ⬝ᵥ Φ ·))]

theorem kernel_moments (o) (Φ : α → ι → ℝ) {K : _ → _ → ℝ} (e : ∀ a b, K a b = Φ a ⬝ᵥ Φ b) : ∃ T : Law ℝ,
    let I (K : _ → _ → ℝ) := intensity L n fun a => intensity L n fun b => K a b
    T.E (·) = I K ∧ T.E (· ^ 2) ≤ (I K + √(I (K · · ^ 2))) ^ 2 ∧ ∀ g, (pools k n o m).E (fun P =>
      (∏ i ∈ range n, χ (P.1 i) * χ (P.2 i)) * g (∑ i ∈ range n, ∑ j ∈ range n, K (P.1 i) (P.2 j))) = (∏ i ∈ range n, (m i).E χ) ^ 2 * T.E g := by
  obtain ⟨T, a, b⟩ := pool_moments hm hn hL o Φ
  --> T : Law (ι → ℝ)
  --> a : ∀ (g : (ι → ℝ) → ℝ), ((pool k n o m).E fun P => (∏ i ∈ range n, χ (P i)) * g (∑ i ∈ range n, Φ (P i))) = (∏ i ∈ range n, (m i).E χ) * T.E g
  --> b : ∀ (u : ι → ℝ), ((T.E fun x => u ⬝ᵥ x) = (intensity L n) fun x => u ⬝ᵥ Φ x) ∧ (T.E fun x => (u ⬝ᵥ x) ^ 2) ≤ ((intensity L n) fun x => u ⬝ᵥ Φ x) ^ 2 + (intensity L n) fun a => (u ⬝ᵥ Φ a) ^ 2
  simp only [dot_sq _ (Φ _), lin_dot] at b
  --> b : ∀ (u : ι → ℝ), (T.E fun x => u ⬝ᵥ x) = u ⬝ᵥ mean (intensity L n) Φ ∧ (T.E fun x => (u ⬝ᵥ x) ^ 2) ≤ (u ⬝ᵥ mean (intensity L n) Φ) ^ 2 + square u ⬝ᵥ mean (intensity L n) fun a => square (Φ a)
  use T.map₂ (· ⬝ᵥ ·) T
  --> ⊢ let I := …; ((Law.map₂ (fun x1 x2 => x1 ⬝ᵥ x2) T T).E fun x => x) = I K ∧ ((Law.map₂ (fun x1 x2 => x1 ⬝ᵥ x2) T T).E fun x => x ^ 2) ≤ … ∧ ∀ (g : ℝ → ℝ), … = (∏ i ∈ range n, (m i).E χ) ^ 2 * (Law.map₂ (fun x1 x2 => x1 ⬝ᵥ x2) T T).E g
  simp only [(pools_spec hm hn).2, e, dot_sq (Φ _), lin_dot₂, Law.map₂]
  refine ⟨by simp only [b, ← dotProduct_comm (mean _ Φ)], second_moment id (b · |>.2), fun g => ?_⟩
  --> g : ℝ → ℝ
  --> ⊢ ((pool k n o m).E fun P => (pool k n o m).E fun P' => (∏ x ∈ range n, χ (P x) * χ (P' x)) * g (∑ x ∈ range n, ∑ x_1 ∈ range n, Φ (P x) ⬝ᵥ Φ (P' x_1))) = (∏ i ∈ range n, (m i).E χ) ^ 2 * T.E fun a => T.E fun x => g (a ⬝ᵥ x)
  rw [sq, mul_assoc, ← T.mul, ← a]
  --> ⊢ … = (pool k n o m).E fun P => (∏ i ∈ range n, χ (P i)) * ((∏ i ∈ range n, (m i).E χ) * T.E fun x => g ((∑ i ∈ range n, Φ (P i)) ⬝ᵥ x))
  simp only [← a, ← E_const_mul, prod_mul_distrib, mul_assoc, ← dotProduct_sum, ← sum_dotProduct]

theorem clipped (o) {h γ z a b q : ℝ} {i : ℕ} (g : Grid h γ z i) (y : α → ι → ℝ) (p : 0 < h) (ha : 0 ≤ a) (hb : 0 < b)
    (hq : ∀ x x', |y x ⬝ᵥ y x'| ≤ q) (hγ : γ = (a + b * q) ^ 2 / b)
    (l : i * h ≤ a * mean (intensity L n) y ⬝ᵥ mean (intensity L n) y) {f : ℝ → ℝ} (hf : ∀ x, f x = a * x + b * x ^ 2) (c) : (pools k n o m).E (fun P =>
      (∏ i ∈ range n, χ (P.1 i) * χ (P.2 i)) * (exp (-max (∑ i ∈ range n, ∑ j ∈ range n, f (y (P.1 i) ⬝ᵥ y (P.2 j))) 0) + c)) ≤
      (∏ i ∈ range n, (m i).E χ) ^ 2 * (exp (-z) + c) := by
  obtain ⟨T, u, v, e⟩ := kernel_moments hm hn hL o (fun x => Sum.elim (√a • y x) (√b • square (y x))) (K := fun x x' => f (y x ⬝ᵥ y x'))
    (by simp [hf, dot_sq, ← mul_assoc, ha, hb.le])
  --> T : Law ℝ
  --> u : (T.E fun x => x) = (fun K => (intensity L n) fun a => (intensity L n) fun b => K a b) fun x x' => f (y x ⬝ᵥ y x')
  --> v : (T.E fun x => x ^ 2) ≤ (((fun K => (intensity L n) fun a => (intensity L n) fun b => K a b) fun x x' => f (y x ⬝ᵥ y x')) + √((fun K => (intensity L n) fun a => (intensity L n) fun b => K a b) fun x1 x2 => f (y x1 ⬝ᵥ y x2) ^ 2)) ^ 2
  --> e : ∀ (g : ℝ → ℝ), ((pools k n o m).E fun P => (∏ i ∈ range n, χ (P.1 i) * χ (P.2 i)) * g (∑ i ∈ range n, ∑ j ∈ range n, f (y (P.1 i) ⬝ᵥ y (P.2 j)))) = (∏ i ∈ range n, (m i).E χ) ^ 2 * T.E g
  rw [e fun x => exp (-max x 0) + c, T.add, T.const]
  --> ⊢ (∏ i ∈ range n, (m i).E χ) ^ 2 * ((T.E fun x => rexp (-max x 0)) + c) ≤ …
  gcongr
  --> ⊢ (T.E fun x => rexp (-max x 0)) ≤ rexp (-z)
  set C := mean (intensity L n) (square <| y ·)
  have e (a b) : (intensity L n fun x => intensity L n fun x' => a * y x ⬝ᵥ y x' + b * (y x ⬝ᵥ y x') ^ 2) =
      a * mean (intensity L n) y ⬝ᵥ mean (intensity L n) y + b * C ⬝ᵥ C := by
    have this (f g : _ → ℝ) : intensity L n (fun x => a * f x + b * g x) = a * intensity L n f + b * intensity L n g :=
      (map_add _ (a • f) (b • g)).trans (by simp)
    simp only [this, dot_sq, lin_dot₂, C]
  have w := u.trans (by simpa only [hf] using e a b)
  --> w : (T.E fun x => x) = a * mean (intensity L n) y ⬝ᵥ mean (intensity L n) y + b * C ⬝ᵥ C
  have := mul_nonneg hb.le (dot_nonneg C)
  --> this : 0 ≤ b * C ⬝ᵥ C
  have γ0 : 0 ≤ γ := by rw [hγ]; /-> ⊢ 0 ≤ (a + b * q) ^ 2 / b -/ positivity
  refine g.le p γ0 (by linarith) ?_ (u ▸ v)
  --> ⊢ ((fun K => (intensity L n) fun a => (intensity L n) fun b => K a b) fun x1 x2 => f (y x1 ⬝ᵥ y x2) ^ 2) ≤ γ * ((T.E fun x => x) - ↑i * h)
  refine ((intensity_mono fun x => intensity_mono fun x' => ?_).trans_eq (e 0 (γ * b))).trans (by rw [w]; /-> ⊢ 0 * mean (intensity L n) y ⬝ᵥ mean (intensity L n) y + γ * b * C ⬝ᵥ C ≤ γ * (a * mean (intensity L n) y ⬝ᵥ mean (intensity L n) y + b * C ⬝ᵥ C - ↑i * h) -/ linear_combination γ * l)
  --> x x' : α  ⊢ (fun x1 x2 => f (y x1 ⬝ᵥ y x2) ^ 2) x x' ≤ 0 * y x ⬝ᵥ y x' + γ * b * (y x ⬝ᵥ y x') ^ 2
  have := hq x x'
  --> this : |y x ⬝ᵥ y x'| ≤ q
  beta_reduce
  --> ⊢ f (y x ⬝ᵥ y x') ^ 2 ≤ 0 * y x ⬝ᵥ y x' + γ * b * (y x ⬝ᵥ y x') ^ 2
  generalize y _ ⬝ᵥ y _ = x at this ⊢
  --> x : ℝ;  this : |x| ≤ q  ⊢ f x ^ 2 ≤ 0 * x + γ * b * x ^ 2
  have : (a + b * x) ^ 2 ≤ γ * b := by grw [hγ, div_mul_cancel₀ _ hb.ne', ← sq_abs, abs_add_le, abs_mul, this, abs_of_nonneg ha, abs_of_pos hb]
  rw [hf]; /-> ⊢ (a * x + b * x ^ 2) ^ 2 ≤ 0 * x + γ * b * x ^ 2 -/ linear_combination x ^ 2 * this

end
end MC.Var
end

section -- Var.Slim
/-! Nodes in fewer words, since Lean's cost for a recursion is cubic in their number. -/

namespace MC.Var
open Ex
noncomputable section

structure Slim where
  codes : Words (2 * 6)
  wires : Words 6
  ids : Words 5
  links : Words 4
  (a b c : ℕ)

@[code] def pack₃ (a b c : ℕ) : ℕ := pack 64 a (pack 256 b c)

@[code] def tag (n i l nu e a b c d f g h : ℕ) : ℕ :=
  if (n ≤ 48 ∧ nu < 2 ^ 30) ∧ max (max (max a b) (max c d)) (max f (max g h)) = 0 then pack₃ i l (pack (2 ^ 30) nu e) + 1 else 0

def Node.slim : Node → Slim
  | ⟨⟨⟨⟨n, v⟩, u, k, b⟩, ⟨⟨i, I⟩, ⟨l, L⟩, t, e⟩, nk, nb, nu⟩, m, w⟩ => ⟨v, u, .lazy 5 I.get, .lazy 4 L.get, pack₃ (min n 48) (min nk 48) (min k (2 ^ 48)), pack₃ m t w,
    tag (max (max n nk) (k / 2 ^ 48 * 64)) i l nu e b nb (I.get 5) (I.get 6) (L.get 4) (L.get 5) (L.get 6)⟩

def Slim.node : Slim → Node
  | ⟨v, u, I, L, a, b, c⟩ =>
    let mid a := low 256 (high 64 a); let top a := high 256 (high 64 a)
    ⟨⟨⟨⟨low 64 a, v⟩, u, top a, 0⟩, ⟨⟨low 64 (c - 1), .lazy _ I.get⟩, ⟨mid (c - 1), .lazy _ L.get⟩, mid b, high (2 ^ 30) (top (c - 1))⟩, mid a, 0, low (2 ^ 30) (top (c - 1))⟩, low 64 b, top b⟩

theorem Node.node_slim {x : Node} (h : x.slim.c ≠ 0) : x.slim.node = x := by
  obtain ⟨⟨⟨⟨n, v⟩, u, k, b⟩, ⟨⟨i, I⟩, ⟨l, L⟩, t, e⟩, nk, nb, nu⟩, m, w⟩ := x
  --> m w nk nb nu : ℕ;  u : Words 6;  k b n : ℕ;  v : Words (2 * 6);  t e i : ℕ;  I : Words (6 + 1);  l : ℕ
  --> L : Words (6 + 1)
  --> h : { s := { codes := { len := n, words := v }, wires := u, ket := k, bra := b, net := { ids := { len := i, words := I }, links := { len := l, words := L }, n := t, sign := e }, nk := nk, nb := nb, nu := nu }, m := m, w := w }.slim.c ≠ 0
  --> ⊢ (long)
  have c := (ite_ne_right_iff.1 h).1
  --> c : (max (max n nk) (k / 2 ^ 48 * 64) ≤ 48 ∧ nu < 2 ^ 30) ∧ max (max (max b nb) (max (I.get 5) (I.get 6))) (max (L.get 4) (max (L.get 5) (L.get 6))) = 0
  --> ⊢ (long)
  have z (k) (I : Words (6 + 1)) (h : ∀ j < 7, k ≤ j → I.get j = 0) : .lazy _ (Words.lazy k I.get).get = I :=
    Words.ext fun j l => (if_pos l).trans (ite_eq_left_iff.2 fun n => (h j l (not_lt.1 n)).symm)
  --> z : ∀ (k : ℕ) (I : Words (6 + 1)), (∀ j < 7, k ≤ j → I.get j = 0) → Words.lazy (6 + 1) (Words.lazy k I.get).get = I
  --> ⊢ (long)
  simp only [slim, Slim.node, tag, if_pos c, pack₃, low_pack, high_pack, Nat.add_sub_cancel]
  simp only [Nat.max_eq_zero_iff, max_le_iff] at c
  --> c : (((n ≤ 48 ∧ nk ≤ 48) ∧ k / 2 ^ 48 * 64 ≤ 48) ∧ nu < 2 ^ 30) ∧ ((b = 0 ∧ nb = 0) ∧ I.get 5 = 0 ∧ I.get 6 = 0) ∧ L.get 4 = 0 ∧ L.get 5 = 0 ∧ L.get 6 = 0
  --> ⊢ (long)
  rw [z, z, min_eq_left (show k ≤ _ by have := c.1.1.2; clear * - this; omega)] <;> simp [c, Nat.forall_lt_succ_right, -Order.lt_two_iff]

attribute [irreducible] Node.slim Slim.node

end
end MC.Var
end

section -- Var.Main
/-! A test for the squared norm of the mean of a random vector.  See docs/var.md. -/

namespace MC.Var
open Ex Finset Rnd Prob Numerics Chance Dimer.CC
open scoped RealInnerProductSpace
noncomputable section

def Out.elim (k : Node → ℕ) : Out → ℕ
  | none => 0
  | lost => 64
  | some x => k x

/-- Entry `i` of `seeds d J` is for trial `i / 2`, with the random index `J i`. If its flag is set, `run` returns `elim (k a)` of its outcome. -/
structure Sampler (σ : Type) where
  seeds : Draw → (ℕ → ℕ) → (ℕ → Bool) × (ℕ → σ)
  run (α : Type) (k : α → Slim → ℕ) (a : α) : σ → ℕ

variable {σ : Type} (S : Sampler σ) (n : ℕ)

/-- The word of a new sample, or else the score of two old ones, which are drawn again.  Sharing this code saves a copy of `S`. -/
@[code] def play (R : ∀ α, (α → Slim → ℕ) → α → σ → ℕ) (new : Bool) (s s' : σ) (h : ℕ) (d : Draw) (k : ℕ) : ℕ :=
  R _ (fun (new, s, a) x => if new then x.node.word else R _ (fun (x, h, d, k) y => pair (Slim.node x) y.node h d k) (x, a) s) (new, s', h, d, k) s

/-- The score of a round that loses a sample. -/
@[code] def fine : ℕ := var_par 14

def round (d : Draw) : ℕ :=
  let M := room 24 n
  let s := S.seeds d fun i => M * (4 + i % 2) + i / 2
  let W := memo (n * 2) fun i => if i / 2 < n then if s.1 i then play S.2 true (s.2 i) (s.2 i) 0 d 0 else 0 else 0
  if ∑ i ∈ range (n * 2), (if W i = 64 then 1 else 0) = 0 then
    join n W (fun i i' h => if W i % 64 = 0 ∨ W i' % 64 = 0 then pure zero else play S.2 false (s.2 i) (s.2 i') h) d 3 - zero
  else fine * limit

@[code] def rounds : ℕ := var_par 8 + 1

@[code] def outer : ℕ := var_par 9 + 1

@[code] def step : ℕ := var_par 10 + 1

@[code] def cells : ℕ := var_par 11

@[code] def least : ℕ := var_par 12

@[code] def bias : ℝ := var_par 13 - 2 ^ 40

def score : Rnd ℝ := fun d j => 2 ^ 45 * (outer * (Rnd.sum 10 rounds (fun _ => lift (round S n)) d j : ℕ) / (rounds * limit) + step + bias)

def Δ : ℝ := 2 ^ 45 * outer / rounds

def Q₁ : ℝ := least * (2 ^ 45 * step)

def Q₀ : ℝ := cells * (2 ^ 45 * step)

def Sure (z : ℝ) : ℕ → Prop := Grid (step / limit) (8 * (curve + cap ^ 2) ^ 2 / (curve * limit)) z

def Checks : Prop := (PairChecks ∧ ClassChecks) ∧ rounds ≤ 2 ^ 10 ∧ least ≤ cells ∧ 17 * √Q₀ * (ruin + 2 ^ 24 * cap) ≤ 12 * 2 ^ 45 * outer ∧
  (cells * step - bias) / outer + 3 / 2 ≤ fine ∧ ∀ i < cells + 1, Sure (((i - (least - (i + 1) : ℕ) / 16) * step - bias) / outer) i

variable [World]

/-- Trial `i` yields `m`, which needn't be code. -/
structure Yields (i : ℕ) (m : Rnd Out) : Prop where
  isFair : m.Fair
  good {d j x} : m d j = .some x → Good x
  eq {e} : e / 2 = i → ∀ d J {α} k (a : α), (if (S.seeds d J).1 e then S.run _ k a ((S.seeds d J).2 e) else 0) = (m d (J e)).elim (k a ·.slim)
  slim {d j x} : m d j = .some x → x.slim.node = x

open Classical in def Out.vec (ψ : Alg Pt) : Out → Wide Pt
  | some x => if Good x then x.vec ψ else 0
  | _ => 0

def Out.kept (o : Out) : ℝ := if o.elim Node.word = 64 then 0 else 1

theorem Good.word {x} (h : Good x) : x.word % 64 ≠ 0 ∧ x.word ≠ 0 ∧ x.word ≠ 64 := by have := h.sig; have := h.type; /-> this✝ : x.word % 64 = x.type ∧ Sig x.word x.X;  this : x.type / 2 * 2 = #x.X ∧ 0 < x.type ∧ x.type < 64 ∧ x.type % 2 * (x.type - 2) = flag x.m * (#x.X - 1) ∧ (#x.X = 0 ∨ 0 ∈ x.X) -/ omega

variable {S n} [Fact Tab.Checks] [Fact Walk.Checks] [C : Fact Checks] {m : ℕ → Rnd Out} {ψ : Alg Pt} (h : ∀ i, Yields S i (m i)) (t : Trial ψ)
include h t

theorem round_eq {k} (e : room 24 n = 2 ^ k) : ∃ J : _ → Rnd ℕ, round S n = (pools k n .none m >>= J).run ∧ ∀ d j,
    let P := pools k n .none m d j; (J P).Fair ∧ ∀ c ≥ Real.exp (-fine), (J P).E (fun a => Real.exp ((0 - a) / limit)) ≤ c +
      (∏ i ∈ range n, (P.1 i).kept * (P.2 i).kept) * (Real.exp (-max (∑ i ∈ range n, ∑ i' ∈ range n, kernel ⟪(P.1 i).vec ψ, (P.2 i').vec ψ⟫) 0) + -c) := by
  let W (P : ℕ → Out) (i) := (P i).elim Node.word
  have w (d i a) : let s := S.seeds d fun i => 2 ^ k * (4 + i % 2) + i / 2
      (if i / 2 < n then if s.1 i then play S.2 true (s.2 i) a 0 d 0 else 0 else 0) = W (pool k n .none m d (4 + i % 2)) (i / 2) := by
    dsimp only [W, pool]; split; swap; /-> h✝ : ¬i / 2 < n  ⊢ 0 = Out.elim Node.word Out.none -/ rfl
    --> h✝ : i / 2 < n
    --> ⊢ (if (S.seeds d …).1 i = true then play S.run true ((S.seeds d fun i => 2 ^ k * (4 + i % 2) + i / 2).2 i) a 0 d 0 else 0) = Out.elim Node.word (m (i / 2) d (2 ^ k * (4 + i % 2) + i / 2))
    refine ((h _).eq rfl ..).trans ?_
    --> ⊢ Out.elim (fun x => match (true, a, 0, d, 0) with | (new, s, a) => if new = true then x.slim.node.word else S.run (Slim × ℕ × Draw × ℕ) (fun x y => match x with | (x, h, d, k) => pair x.node y.node h d k) (x.slim, a) s) … = Out.elim Node.word (m (i / 2) d (2 ^ k * (4 + i % 2) + i / 2))
    cases e : m (i / 2) d _; /-> e : m (i / 2) d (2 ^ k * (4 + i % 2) + i / 2) = Out.none  ⊢ Out.elim … Out.none = Out.elim Node.word Out.none -/ exacts [rfl, rfl, congrArg Node.word ((h _).slim e)]
  have r {d J i x} (e : m (i / 2) d (J i) = .some x) {α} (k) (a : α) : S.run _ k a ((S.seeds d J).2 i) = k a x.slim := by
    have p := (h (i / 2)).eq rfl d J k a; have q := (h (i / 2)).eq rfl d J (fun _ _ => 1) a
    --> p : (if (S.seeds d J).1 i = true then S.run α k a ((S.seeds d J).2 i) else 0) = Out.elim (fun x => k a x.slim) (m (i / 2) d (J i))
    --> q : (if (S.seeds d J).1 i = true then S.run α (fun x x_1 => 1) a ((S.seeds d J).2 i) else 0) = Out.elim (fun x => 1) (m (i / 2) d (J i))
    rw [e] at p q; split_ifs at p q; /-> h✝ : (S.seeds d J).1 i = true;  p : S.run α k a ((S.seeds d J).2 i) = Out.elim (fun x => k a x.slim) (Out.some x);  q : S.run α (fun x x_1 => 1) a ((S.seeds d J).2 i) = Out.elim (fun x => 1) (Out.some x) -/ exacts [p, nomatch q]
  --> r : ∀ {d : Draw} {J : ℕ → ℕ} {i : ℕ} {x : Node}, m (i / 2) d (J i) = Out.some x → ∀ {α : Type} (k : α → Slim → ℕ) (a : α), S.run α k a ((S.seeds d J).2 i) = k a x.slim
  have s (d j i) : let o := pool k n .none m d j i; o = .none ∨ o = .lost ∨ ∃ x, o = .some x ∧ m i d (2 ^ k * j + i) = .some x ∧ Good x := by
    have := @(h i).good; intro o; /-> this : ∀ {d : Draw} {j : ℕ} {x : Node}, m i d j = Out.some x → Good x;  o : Out  ⊢ o = Out.none ∨ o = Out.lost ∨ ∃ x, o = Out.some x ∧ m i d (2 ^ k * j + i) = Out.some x ∧ Good x -/ cases e : o <;> grind [pool]
  let hit : Out → Out → ℕ → Rnd ℕ := fun | .some x, .some y => pair x y | _, _ => fun _ => pure zero
  let O (P : (ℕ → Out) × (ℕ → Out)) (i) := (if i % 2 = 0 then P.1 else P.2) (i / 2)
  have o (d i) : O (pools k n .none m d (2 * 1)) i = pool k n .none m d (4 + i % 2) (i / 2) := by
    obtain e | e := i.mod_two_eq_zero_or_one <;> simp [O, e, pools, bind]
  refine ⟨fun P d j => if ∑ i ∈ range (n * 2), (if W (O P) i = 64 then 1 else 0) = 0 then
    join n (W (O P)) (fun i i' => hit (O P i) (O P i')) d j - zero else fine * limit, funext fun d => ?_, fun d j => ?_⟩
  --> d : Draw
  --> ⊢ round S n d = (do let P ← pools k n Out.none m fun d j => if (∑ i ∈ range (n * 2), if W (O P) i = 64 then 1 else 0) = 0 then join n (W (O P)) (fun i i' => hit (O P i) (O P i')) d j - zero else fine * limit).run d
  · simp only [round, e, memo_eq, w, run, bind, W, o]
    refine if_congr .rfl (congrArg (join n _ · d 3 - zero) (funext₃ fun i i' _ => ?_)) rfl
    --> i i' : ℕ
    --> ⊢ (if Out.elim Node.word (pool k n Out.none m d (4 + i % 2) (i / 2)) % 64 = 0 ∨ Out.elim Node.word (pool k n Out.none m d (4 + i' % 2) (i' / 2)) % 64 = 0 then pure zero else play S.run false ((S.seeds d fun i => 2 ^ k * (4 + i % 2) + i / 2).2 i) ((S.seeds d fun i => 2 ^ k * (4 + i % 2) + i / 2).2 i') x✝) = hit (pool k n Out.none m d (4 + i % 2) (i / 2)) (pool k n Out.none m d (4 + i' % 2) (i' / 2)) x✝
    obtain ⟨a | a | ⟨x, a, p, u⟩, b | b | ⟨y, b, q, v⟩⟩ := s d (4 + i % 2) (i / 2), s d (4 + i' % 2) (i' / 2) <;> simp [hit, Out.elim, Good.word, *]
    --> x : Node;  a : pool k n Out.none m d (4 + i % 2) (i / 2) = Out.some x
    --> p : m (i / 2) d (2 ^ k * (4 + i % 2) + i / 2) = Out.some x;  u : Good x;  y : Node
    --> b : pool k n Out.none m d (4 + i' % 2) (i' / 2) = Out.some y
    --> q : m (i' / 2) d (2 ^ k * (4 + i' % 2) + i' / 2) = Out.some y;  v : Good y  ⊢ … = pair x y x✝
    funext d' j
    --> d' : Draw;  j : ℕ  ⊢ play S.run false … … x✝ d' j = pair x y x✝ d' j
    exact (r (J := fun i => 2 ^ k * (4 + i % 2) + i / 2) p ..).trans ((r (J := fun i => 2 ^ k * (4 + i % 2) + i / 2) q ..).trans (by simp only [(h _).slim p, (h _).slim q]))
  --> d : Draw;  j : ℕ
  --> ⊢ let P := pools k n Out.none m d j; Fair ((fun P d j => if (∑ i ∈ range (n * 2), if W (O P) i = 64 then 1 else 0) = 0 then join n (W (O P)) (fun i i' => hit (O P i) (O P i')) d j - zero else fine * limit) P) ∧ ∀ c ≥ Real.exp (-↑fine), (E ((fun P d j => if (∑ i ∈ range (n * 2), if W (O P) i = 64 then 1 else 0) = 0 then join n (W (O P)) (fun i i' => hit (O P i) (O P i')) d j - zero else fine * limit) P) …) ≤ …
  intro P
  --> P : (ℕ → Out) × (ℕ → Out)  ⊢ (long)
  have : Score (join n (W (O P)) fun i i' => hit (O P i) (O P i')) _ := .join (v := fun i i' => kernel ⟪(P.1 i).vec ψ, (P.2 i').vec ψ⟫) fun i i' => by
    --> i i' : ℕ
    --> ⊢ have x := W (O P) (2 * i + 0); have y := W (O P) (2 * i' + 1); have F := hit (O P (2 * i + 0)) (O P (2 * i' + 1)); (F (visits x y)).Fair ∧ … ≤ if x = 0 ∨ y = 0 then 0 else worth (visits x y) F
    obtain ⟨a | a | ⟨x, a, -, u⟩, b | b | ⟨y, b, -, v⟩⟩ := s d (2 * j) i, s d (2 * j + 1) i' <;> simp [P, W, O, Nat.mul_add_div, hit, pools, bind, Out.elim, Out.vec, Good.word, *]
    --> a : pool k n Out.none m d (2 * j) i = Out.none;  b : pool k n Out.none m d (2 * j + 1) i' = Out.none
    --> ⊢ (pure zero).Fair ∧ kernel 0 ≤ 0
    any_goals simp [kernel, worth, Fair.pure]; done
    --> x : Node;  a : pool k n Out.none m d (2 * j) i = Out.some x;  u : Good x;  y : Node
    --> b : pool k n Out.none m d (2 * j + 1) i' = Out.some y;  v : Good y
    --> ⊢ (pair x y (visits x.word y.word)).Fair ∧ kernel ⟪Node.vec ψ x, Node.vec ψ y⟫ ≤ worth (visits x.word y.word) (pair x y)
    exact (u.pair v t C.1.1.1 (u.enough v t.occ C.1.1.2)).imp_right (·.trans_eq (by simp [worth]))
  --> this : Score (join n (W (O P)) fun i i' => hit (O P i) (O P i')) (∑ i ∈ range n, ∑ i' ∈ range n, kernel ⟪Out.vec ψ (P.1 i), Out.vec ψ (P.2 i')⟫)
  --> ⊢ (long)
  dsimp only
  --> ⊢ (Fair fun d j => …) ∧ ∀ c ≥ Real.exp (-↑fine), (E (fun d j => …) …) ≤ …
  split_ifs with z <;> simp [-not_and, not_and_or, W, O, ↓Tab.sum_range_mul, ↓sum_range_succ, Nat.mul_add_div] at z
  --> z : ∀ i < n, ¬Out.elim Node.word (P.1 i) = 64 ∧ ¬Out.elim Node.word (P.2 i) = 64
  --> ⊢ (Fair fun d j => …) ∧ ∀ c ≥ Real.exp (-↑fine), (E (fun d j => …) …) ≤ …
  · refine ⟨this.clip.1, fun c _ => this.clip.2.trans ?_⟩
    --> c : ℝ;  x✝ : c ≥ Real.exp (-↑fine)
    --> ⊢ … ≤ c + (∏ i ∈ range n, (P.1 i).kept * (P.2 i).kept) * (Real.exp (-max (∑ i ∈ range n, ∑ i' ∈ range n, kernel ⟪Out.vec ψ (P.1 i), Out.vec ψ (P.2 i')⟫) 0) + -c)
    rw [prod_eq_one (by simp +contextual [Out.kept, z])]; /-> ⊢ Real.exp (-max (∑ i ∈ range n, ∑ i' ∈ range n, kernel ⟪Out.vec ψ (P.1 i), Out.vec ψ (P.2 i')⟫) 0) ≤ c + 1 * (Real.exp (-max (∑ i ∈ range n, ∑ i' ∈ range n, kernel ⟪Out.vec ψ (P.1 i), Out.vec ψ (P.2 i')⟫) 0) + -c) -/ simp
  --> z : ∃ x < n, Out.elim Node.word (P.1 x) = 64 ∨ Out.elim Node.word (P.2 x) = 64
  --> ⊢ (Fair fun d j => fine * limit) ∧ ∀ c ≥ Real.exp (-↑fine), (E (fun d j => fine * limit) …) ≤ …
  · obtain ⟨i, l, z⟩ := z
    --> i : ℕ;  l : i < n;  z : Out.elim Node.word (P.1 i) = 64 ∨ Out.elim Node.word (P.2 i) = 64
    refine ⟨.pure _, fun c k => (E_pure (fine * limit) _).trans_le ?_⟩
    --> e : room 24 n = 2 ^ k✝
    --> w : ∀ (d : Draw) (i : ℕ) (a : σ), let s := S.seeds d fun i => 2 ^ k✝ * (4 + i % 2) + i / 2; … = W (pool k✝ n Out.none m d (4 + i % 2)) (i / 2)
    --> s : ∀ (d : Draw) (j i : ℕ), let o := pool k✝ n Out.none m d j i; o = Out.none ∨ o = Out.lost ∨ ∃ x, o = Out.some x ∧ m i d (2 ^ k✝ * j + i) = Out.some x ∧ Good x
    --> o : ∀ (d : Draw) (i : ℕ), O (pools k✝ n Out.none m d (2 * 1)) i = pool k✝ n Out.none m d (4 + i % 2) (i / 2)
    --> c : ℝ;  k : c ≥ Real.exp (-↑fine)  ⊢ Real.exp ((0 - ↑(fine * limit)) / ↑limit) ≤ …
    simpa [prod_eq_zero (f := fun i => (P.1 i).kept * (P.2 i).kept) (mem_range.2 l) (by grind [Out.kept]), neg_div, limit_pos.ne']

theorem round_le : Tame (round S n) ∧ ∃ Q ≥ 0, ∃ p ≥ 0, (∀ Φ, ‖Φ‖ ≤ 1 → ∑ i ∈ range n, (m i).E (Out.worth ψ Φ) ≤ √Q + p * (ruin + 2 ^ 24 * cap)) ∧
    ∀ {i z z'}, Sure z' i → i * (2 ^ 45 * step) ≤ Q → z ≤ z' + 3 / 2 * p → z + 3 / 2 ≤ fine → Prob.Ex (fun d => Real.exp ((0 - round S n d) / limit)) ≤ Real.exp (-z) := by
  obtain ⟨k, hk, e⟩ := room_eq 24 n
  --> k : ℕ;  hk : n ≤ 2 ^ k;  e : room 24 n = 2 ^ k
  obtain ⟨J, e, hJ⟩ := round_eq h t e
  --> J : (ℕ → Out) × (ℕ → Out) → Rnd ℕ;  e : round S n = (pools k n Out.none m >>= J).run
  --> hJ : ∀ (d : Draw) (j : ℕ), have P := pools k n Out.none m d j; (J P).Fair ∧ ∀ c ≥ Real.exp (-↑fine), ((J P).E fun a => Real.exp ((0 - ↑a) / ↑limit)) ≤ c + (∏ i ∈ range n, (P.1 i).kept * (P.2 i).kept) * (Real.exp (-max (∑ i ∈ range n, ∑ i' ∈ range n, kernel ⟪Out.vec ψ (P.1 i), Out.vec ψ (P.2 i')⟫) 0) + -c)
  have hm (i) := (h i).1
  --> hm : ∀ (i : ℕ), (m i).Fair
  obtain ⟨f, E⟩ := bind_spec (pools_spec hm hk).1 fun d j => (hJ d j).1
  --> f : (pools k n Out.none m >>= J).Fair
  --> E : ∀ (g : ℕ → ℝ), (pools k n Out.none m >>= J).E g = (pools k n Out.none m).E fun a => (J a).E g
  have χ (o : Out) : 0 ≤ o.kept ∧ o.kept ≤ 1 := by grind [Out.kept]
  have p (i) : 0 ≤ (m i).E Out.kept ∧ 0 ≤ 1 - (m i).E Out.kept := ⟨Ex_nonneg fun _ => (χ _).1, by simpa using (hm i).E_mono (h := fun _ => 1) fun _ _ => (χ _).2⟩
  choose L hL using fun i => exists_given (hm i) χ
  --> L : ℕ → Law Out
  --> hL : ∀ (i : ℕ) (g : Out → ℝ), ((m i).E fun a => a.kept * g a) = (m i).E Out.kept * (L i).E g
  obtain ⟨y, hy⟩ : ∃ y : Wide Pt → Option Pt × _ → ℝ, ∀ u v, ⟪u, v⟫ = y u ⬝ᵥ y v :=
    ⟨fun u i => co (u i.1) i.2, fun u v => by simp only [PiLp.inner_apply, inner_eq, dotProduct, Fintype.sum_prod_type]⟩
  --> y : Wide Pt → Option Pt × Dimer.Conf Pt → ℝ;  hy : ∀ (u v : Wide Pt), ⟪u, v⟫ = y u ⬝ᵥ y v
  have q (o : Out) : ‖o.vec ψ‖ ≤ 2 ^ 24 * cap := by
    fun_cases Out.vec; /-> x✝ : Node;  h✝ : Good x✝  ⊢ ‖Node.vec ψ x✝‖ ≤ 2 ^ 24 * ↑cap -/ exacts [Good.norm_le ‹_› t.occ C.1.1.1.1, by simp, by simp]
  refine ⟨e ▸ f.tame, _, dot_nonneg (mean (intensity L n) (y <| ·.vec ψ)), _, sum_nonneg (s := range n) fun i _ => (p i).2, fun Φ l => ?_, fun {i z z'} g l a b => ?_⟩
  --> Φ : Wide Pt;  l : ‖Φ‖ ≤ 1
  --> ⊢ … ≤ √((mean (intensity L n) fun x => y (Out.vec ψ x)) ⬝ᵥ mean (intensity L n) fun x => y (Out.vec ψ x)) + (∑ i ∈ range n, (1 - (m i).E Out.kept)) * (↑ruin + 2 ^ 24 * ↑cap)
  · have := dot_le (y Φ) (mean (intensity L n) (y <| ·.vec ψ))
    --> this : (y Φ ⬝ᵥ mean (intensity L n) fun x => y (Out.vec ψ x)) ≤ √(y Φ ⬝ᵥ y Φ) * √((mean (intensity L n) fun x => y (Out.vec ψ x)) ⬝ᵥ mean (intensity L n) fun x => y (Out.vec ψ x))
    grw [← hy, ← norm_eq_sqrt_real_inner, l, one_mul, ← lin_dot, intensity_apply] at this
    --> this : (∑ i ∈ range n, (L i).E fun a => y Φ ⬝ᵥ y (Out.vec ψ a)) ≤ …
    grw [← this, sum_mul, ← sum_add_distrib]
    --> ⊢ … ≤ ∑ x ∈ range n, (((L x).E fun a => y Φ ⬝ᵥ y (Out.vec ψ a)) + (1 - (m x).E Out.kept) * (↑ruin + 2 ^ 24 * ↑cap))
    refine sum_le_sum fun i _ => ((hm i).E_mono (h := fun o => o.kept * (⟪Φ, o.vec ψ⟫ + -ruin) + ruin) fun d j => ?_).trans ?_
    --> i : ℕ;  x✝ : i ∈ range n;  d : Draw;  j : ℕ
    --> ⊢ Out.worth ψ Φ (m i d j) ≤ (m i d j).kept * (⟪Φ, Out.vec ψ (m i d j)⟫ + -↑ruin) + ↑ruin
    · cases e : m i d j <;> first | simp [Out.worth, Out.kept, Out.vec, Out.elim, (h i).good e, Good.word] | simp [Out.worth, Out.kept, Out.vec, Out.elim]
    --> i : ℕ;  x✝ : i ∈ range n
    --> ⊢ ((m i).E fun o => o.kept * (⟪Φ, Out.vec ψ o⟫ + -↑ruin) + ↑ruin) ≤ ((L i).E fun a => y Φ ⬝ᵥ y (Out.vec ψ a)) + (1 - (m i).E Out.kept) * (↑ruin + 2 ^ 24 * ↑cap)
    have := (L i).mono fun o => neg_le_of_abs_le (show |⟪Φ, o.vec ψ⟫| ≤ 2 ^ 24 * cap by grw [abs_real_inner_le_norm, l, q, one_mul])
    --> this : ((L i).E fun o => -(2 ^ 24 * ↑cap)) ≤ (L i).E fun o => ⟪Φ, Out.vec ψ o⟫
    simp only [(hm i).E_add, hL, E_const, Law.add, Law.const, hy] at this ⊢
    --> this : -(2 ^ 24 * ↑cap) ≤ (L i).E fun o => y Φ ⬝ᵥ y (Out.vec ψ o)
    --> ⊢ (m i).E Out.kept * (… + -↑ruin) + ↑ruin ≤ ((L i).E fun a => y Φ ⬝ᵥ y (Out.vec ψ a)) + …
    linarith [mul_le_mul_of_nonneg_left this (p i).2]
  --> i : ℕ;  z z' : ℝ;  g : Sure z' i
  --> l : ↑i * (2 ^ 45 * ↑step) ≤ (mean (intensity L n) fun x => y (Out.vec ψ x)) ⬝ᵥ mean (intensity L n) fun x => y (Out.vec ψ x)
  --> a : z ≤ z' + 3 / 2 * ∑ i ∈ range n, (1 - (m i).E Out.kept);  b : z + 3 / 2 ≤ ↑fine
  have := limit_pos; have := curve_pos; have : 0 < step := Nat.succ_pos _
  rw [e]
  --> ⊢ (Ex fun d => Real.exp ((0 - ↑((pools k n Out.none m >>= J).run d)) / ↑limit)) ≤ Real.exp (-z)
  refine (E fun a => Real.exp ((0 - a) / limit)).trans_le <| ((pools_spec hm hk).1.E_mono (h := fun P => _ + _) fun d j => ?_).trans <|
    ((pools_spec hm hk).1.E_add ..).trans_le <| (add_le_add (E_const (Real.exp (-z) / 4)).le <| clipped hm hk hL .none g (y <| ·.vec ψ)
      (a := 1 / (2 ^ 45 * limit)) (b := 1 / (2 ^ 93 * limit * curve)) (f := kernel) (q := (2 ^ 24 * cap) ^ 2) (by positivity) (by positivity) (by positivity)
      (fun _ _ => by grw [← hy, abs_real_inner_le_norm, q, q, sq]) (by field_simp; ring) (by grw [← l]; /-> ⊢ ↑i * (↑step / ↑limit) ≤ 1 / (2 ^ 45 * ↑limit) * (↑i * (2 ^ 45 * ↑step)) -/ exact le_of_eq (by field_simp))
      (fun x => by rw [kernel]; ring) (-(Real.exp (-z) / 4))).trans ?_
  --> d : Draw;  j : ℕ
  --> ⊢ ((J (pools k n Out.none m d j)).E fun a => Real.exp ((0 - ↑a) / ↑limit)) ≤ Real.exp (-z) / 4 + (∏ i ∈ range n, ((pools k n Out.none m d j).1 i).kept * ((pools k n Out.none m d j).2 i).kept) * (Real.exp (-max (∑ i ∈ range n, ∑ j_1 ∈ range n, kernel (y (Out.vec ψ ((pools k n Out.none m d j).1 i)) ⬝ᵥ y (Out.vec ψ ((pools k n Out.none m d j).2 j_1)))) 0) + -(Real.exp (-z) / 4))
  · simpa only [hy] using (hJ d j).2 (Real.exp (-z) / 4) (by
      --> ⊢ Real.exp (-z) / 4 ≥ Real.exp (-↑fine)
      grw [← b, neg_add', Real.exp_sub, ← Real.sum_le_exp_of_nonneg (x := 3 / 2) (by norm_num) 5]; gcongr; /-> ⊢ 4 ≤ ∑ i ∈ range 5, (3 / 2) ^ i / ↑i.factorial -/ norm_num [sum_range_succ, Nat.factorial])
  --> ⊢ Real.exp (-z) / 4 + (∏ i ∈ range n, (m i).E Out.kept) ^ 2 * (Real.exp (-z') + -(Real.exp (-z) / 4)) ≤ Real.exp (-z)
  generalize e : ∑ i ∈ range n, (1 - (m i).E Out.kept) = x at a
  --> x : ℝ;  e : ∑ i ∈ range n, (1 - (m i).E Out.kept) = x;  a : z ≤ z' + 3 / 2 * x
  have : 1 ≤ Real.exp (3 / 2 * x) := Real.one_le_exp (by have := e ▸ sum_nonneg fun i _ => (p i).2; /-> this : 0 ≤ x  ⊢ 0 ≤ 3 / 2 * x -/ positivity)
  grw [show -z' ≤ -z + 3 / 2 * x by linarith, Real.exp_add,
    prod_le_prod (fun i _ => (p i).1) fun i _ => (sub_sub_cancel 1 _).ge.trans (Real.one_sub_le_exp_neg _), ← Real.exp_sum, sum_neg_distrib, e]
  --> ⊢ Real.exp (-z) / 4 + Real.exp (-x) ^ 2 * (Real.exp (-z) * Real.exp (3 / 2 * x) + -(Real.exp (-z) / 4)) ≤ Real.exp (-z)
  · have e : Real.exp (-x) ^ 2 * Real.exp (3 / 2 * x) = Real.exp (-x / 2) ∧ Real.exp (-x / 2) ^ 4 = Real.exp (-x) ^ 2 := by
      simp only [← Real.exp_nat_mul, ← Real.exp_add]; ring_nf; /-> ⊢ True ∧ True -/ simp
    linear_combination Real.exp (-z) * (e.1 + (e.2 + one_add_mul_sub_le_pow (a := Real.exp (-x / 2)) (by grw [← Real.exp_nonneg]; simp) 4) / 4)
  --> ⊢ 0 ≤ ∏ i ∈ range n, (m i).E Out.kept
  exacts [prod_nonneg fun i _ => (p i).1, by grw [← this]; /-> ⊢ 0 ≤ Real.exp (-z) * 1 + -(Real.exp (-z) / 4) -/ linarith [Real.exp_pos (-z)]]

theorem above_score : ∃ Y ≥ 0, (∀ Φ, ‖Φ‖ ≤ 1 → ∑ i ∈ range n, (m i).E (Out.worth ψ Φ) ≤ Y) ∧ 0 < Δ ∧ Tame (score S n).run ∧
    (Q₁ ≤ Y ^ 2 → Above Δ (score S n).run (min (Y ^ 2) Q₀)) := by
  obtain ⟨f, Q, q0, p, p0, hY, key⟩ := round_le (n := n) h t
  --> f : Tame (round S n);  Q : ℝ;  q0 : Q ≥ 0;  p : ℝ;  p0 : p ≥ 0
  --> hY : ∀ (Φ : Wide Pt), ‖Φ‖ ≤ 1 → ∑ i ∈ range n, (m i).E (Out.worth ψ Φ) ≤ √Q + p * (↑ruin + 2 ^ 24 * ↑cap)
  --> key : ∀ {i : ℕ} {z z' : ℝ}, Sure z' i → ↑i * (2 ^ 45 * ↑step) ≤ Q → z ≤ z' + 3 / 2 * p → z + 3 / 2 ≤ ↑fine → (Ex fun d => Real.exp ((0 - ↑(round S n d)) / ↑limit)) ≤ Real.exp (-z)
  obtain ⟨⟨f', E'⟩, -, r, lc, g, fi, grid⟩ := lift_spec f, C.1
  --> f' : (lift (round S n)).Fair
  --> E' : ∀ (g : ℕ → ℝ), (lift (round S n)).E g = Ex fun d => g (round S n d);  r : rounds ≤ 2 ^ 10
  --> lc : least ≤ cells;  g : 17 * √Q₀ * (↑ruin + 2 ^ 24 * ↑cap) ≤ 12 * 2 ^ 45 * ↑outer
  --> fi : (↑cells * ↑step - bias) / ↑outer + 3 / 2 ≤ ↑fine
  --> grid : ∀ i < cells + 1, Sure (((↑i - ↑(least - (i + 1)) / 16) * ↑step - bias) / ↑outer) i
  have F : (score S n).Fair := (Fair.sum (fun _ _ => f') r).comp fun a : ℕ => (2 ^ 45 * (outer * a / (rounds * limit) + step + bias) : ℝ)
  have := limit_pos
  --> this : 0 < limit
  have ⟨_, _, _⟩ : 0 < rounds ∧ 0 < outer ∧ 0 < step := by and_intros <;> exact Nat.succ_pos _
  have d : 0 < Δ := by unfold Δ; /-> ⊢ 0 < 2 ^ 45 * ↑outer / ↑rounds -/ positivity
  have u : (0 : ℝ) < 2 ^ 45 * step := by positivity
  refine ⟨_, by positivity, hY, d, F.tame, fun lo => ⟨d, F.tame, ?_⟩⟩
  --> lo : Q₁ ≤ (√Q + p * (↑ruin + 2 ^ 24 * ↑cap)) ^ 2
  --> ⊢ (Ex fun d => Real.exp ((min ((√Q + p * (↑ruin + 2 ^ 24 * ↑cap)) ^ 2) Q₀ - (score S n).run d) / Δ)) ≤ 1
  have a : min ((√Q + p * (ruin + 2 ^ 24 * cap)) ^ 2) Q₀ ≤ min Q Q₀ + 24 / 17 * p * outer / step * (2 ^ 45 * step) := by
    grw [← show 2 * √Q₀ * (p * (ruin + 2 ^ 24 * cap)) ≤ 24 / 17 * p * outer / step * (2 ^ 45 * step) by field_simp; /-> ⊢ √Q₀ * p * (↑ruin + 2 ^ 24 * ↑cap) * 17 ≤ 2 ^ 44 * p * 24 * ↑outer -/ linear_combination p * g]
    --> ⊢ min ((√Q + p * (↑ruin + 2 ^ 24 * ↑cap)) ^ 2) Q₀ ≤ min Q Q₀ + 2 * √Q₀ * (p * (↑ruin + 2 ^ 24 * ↑cap))
    have {a b x : ℝ} (_ : 0 ≤ a) (_ : 0 ≤ b) (_ : 0 ≤ x) : min ((a + x) ^ 2) (b ^ 2) ≤ min (a ^ 2) (b ^ 2) + 2 * b * x := by
      rw [min_add, le_min_iff, min_le_iff]
      --> ⊢ ((a + x) ^ 2 ≤ a ^ 2 + 2 * b * x ∨ b ^ 2 ≤ a ^ 2 + 2 * b * x) ∧ min ((a + x) ^ 2) (b ^ 2) ≤ b ^ 2 + 2 * b * x
      exact ⟨(le_total (a + x) b).imp (fun _ => by nlinarith) fun _ => by nlinarith [sq_nonneg (a - b)], min_le_of_right_le (by bound)⟩
    simpa [q0, show 0 ≤ Q₀ by unfold Q₀; positivity] using this Q.sqrt_nonneg Q₀.sqrt_nonneg (x := p * (ruin + 2 ^ 24 * cap)) (by positivity)
  replace lo := And.intro (le_min lo (show Q₁ ≤ Q₀ by grw [Q₁, Q₀, lc])) (min_le_right ((√Q + p * (ruin + 2 ^ 24 * cap)) ^ 2) Q₀)
  --> lo : Q₁ ≤ min ((√Q + p * (↑ruin + 2 ^ 24 * ↑cap)) ^ 2) Q₀ ∧ min ((√Q + p * (↑ruin + 2 ^ 24 * ↑cap)) ^ 2) Q₀ ≤ Q₀
  generalize min (_ ^ 2) Q₀ = y at a lo
  --> y : ℝ;  a : y ≤ min Q Q₀ + 24 / 17 * p * ↑outer / ↑step * (2 ^ 45 * ↑step);  lo : Q₁ ≤ y ∧ y ≤ Q₀
  --> ⊢ (Ex fun d => Real.exp ((y - (score S n).run d) / Δ)) ≤ 1
  obtain ⟨⟨y, rfl⟩, x, e⟩ := mul_right_surjective₀ u.ne' y, mul_right_surjective₀ u.ne' (min Q Q₀)
  --> a : (fun g => g * (2 ^ 45 * ↑step)) y ≤ min Q Q₀ + 24 / 17 * p * ↑outer / ↑step * (2 ^ 45 * ↑step)
  --> lo : Q₁ ≤ (fun g => g * (2 ^ 45 * ↑step)) y ∧ (fun g => g * (2 ^ 45 * ↑step)) y ≤ Q₀;  x : ℝ
  --> e : (fun g => g * (2 ^ 45 * ↑step)) x = min Q Q₀
  --> ⊢ (Ex fun d => Real.exp (((fun g => g * (2 ^ 45 * ↑step)) y - (score S n).run d) / Δ)) ≤ 1
  have x0 : 0 ≤ x := nonneg_of_mul_nonneg_left (e.ge.trans' (by unfold Q₀; positivity)) u
  have l := le_min_iff.1 e.le
  --> l : (fun g => g * (2 ^ 45 * ↑step)) x ≤ Q ∧ (fun g => g * (2 ^ 45 * ↑step)) x ≤ Q₀
  rw [← e, ← add_mul] at a
  --> a : (fun g => g * (2 ^ 45 * ↑step)) y ≤ (x + 24 / 17 * p * ↑outer / ↑step) * (2 ^ 45 * ↑step)
  simp only [Q₀, Q₁, mul_le_mul_iff_left₀ u] at a lo l
  --> a : y ≤ x + 24 / 17 * p * ↑outer / ↑step;  lo : ↑least ≤ y ∧ y ≤ ↑cells
  --> l : x * (2 ^ 45 * ↑step) ≤ Q ∧ x ≤ ↑cells
  replace key := key (z := ((y - 1) * step - bias) / outer) (grid ⌊x⌋₊ (Nat.lt_succ_of_le (Nat.floor_le_of_le l.2))) (by grw [Nat.floor_le x0, l.1]) (by
    --> ⊢ ((y - 1) * ↑step - bias) / ↑outer ≤ ((↑⌊x⌋₊ - ↑(least - (⌊x⌋₊ + 1)) / 16) * ↑step - bias) / ↑outer + 3 / 2 * p
    grw [Nat.lt_floor_add_one x] at a
    --> a : y < ↑⌊x⌋₊ + 1 + 24 / 17 * p * ↑outer / ↑step
    grw [show ((least - (⌊x⌋₊ + 1) : ℕ) : ℝ) ≤ 24 / 17 * p * outer / step by
      obtain l | l := le_total least (⌊x⌋₊ + 1) <;> simp [l]; positivity; linarith, a]
    --> ⊢ ((↑⌊x⌋₊ + 1 + 24 / 17 * p * ↑outer / ↑step - 1) * ↑step - bias) / ↑outer ≤ ((↑⌊x⌋₊ - 24 / 17 * p * ↑outer / ↑step / 16) * ↑step - bias) / ↑outer + 3 / 2 * p
    exact le_of_eq (by field)) (by grw [← fi, lo.2, sub_le_self _ zero_le_one])
  --> key : (Ex fun d => Real.exp ((0 - ↑(round S n d)) / ↑limit)) ≤ Real.exp (-(((y - 1) * ↑step - bias) / ↑outer))
  calc _ = (Rnd.sum 10 rounds fun _ => lift (round S n)).E fun a => Real.exp (rounds * (((y - 1) * step - bias) / outer)) * Real.exp ((rounds * 0 - a) / limit) :=
        congrArg Prob.Ex (funext fun d => by simp only [run, score, Δ, ← Real.exp_add]; congr 1; field_simp; /-> d : Draw  ⊢ y * ↑step * ↑rounds * ↑limit - (↑outer * ↑(sum 10 rounds (fun x => lift (round S n)) d 1) + ↑step * ↑rounds * ↑limit + ↑rounds * ↑limit * bias) = ↑rounds * ↑limit * (↑step * (y - 1) - bias) + ↑outer * (↑rounds * 0 - ↑(sum 10 rounds (fun x => lift (round S n)) d 1)) -/ ring)
    _ ≤ 1 := by
      grw [E_const_mul, E_exp_sum (fun _ _ => f') r, prod_const, E', key]
      --> ⊢ … * Real.exp (-(((y - 1) * ↑step - bias) / ↑outer)) ^ #(range rounds) ≤ 1
      exacts [by simp [← Real.exp_nat_mul, ← Real.exp_add], Ex_nonneg fun _ => Real.exp_nonneg _]

attribute [irreducible] score Δ Q₁ Q₀ Checks

end
end MC.Var
end

section -- Top.Sample
/-! Samples of the residual's preimage. -/

namespace MC.Var
open Dimer Dimer.CC Finset Ex Rnd Prob Numerics
open scoped RealInnerProductSpace
noncomputable section
variable {α β : Type} (i : ℕ)


def dice (x : Node) : Rnd (Option Node) := fun d j => sealed <| x.child (int (2 ^ 18 * x.n * 8) d (2 * j)) fun _ => int (2 ^ 37 * breadth) d (2 * j + 1)

def next (x : Node) (lost : β) (stop move : Unit → β) : β :=
  if x.Sane ∧ x.Final then stop () else if x.Sane ∧ x.Small then if x.Roomy then move () else lost else lost

def go : ℕ → Node → Rnd Out := fuel (fun _ => pure .lost) fun again _ x =>
  if x.slim.c = 0 then pure .lost else next x (pure .lost) (fun _ => pure (.some x)) fun _ => dice x >>= fun o => o.elim (pure .none) again

/-- Only the last argument varies. -/
def run (k : α → Slim → ℕ) : ℕ → (α × Chance.Draw × ℕ) × Slim → ℕ := fuel (fun _ => 64) fun again n (a, x) =>
  if x.c = 0 then 64 else next x.node 64 (fun _ => k a.1 x) fun _ => (dice x.node a.2.1 (2 * (pow2 (31 - n) * (a.2.2 + 1) - 1))).elim 0 fun y => again (a, y.slim)

def sampler : Sampler Seed := ⟨seeds, fun _ k a s => run k 32 ((a, s.d, s.j), s.node.slim)⟩

attribute [irreducible] dice

theorem two_spec (f : ℕ → ℕ → α) (A B) : Fair (fun d j => f (int A d (2 * j)) (int B d (2 * j + 1))) ∧
    ∀ φ, E (fun d j => f (int A d (2 * j)) (int B d (2 * j + 1))) φ = (int A).E fun u => (int B).E fun v => φ (f u v) :=
  bind_spec (.int A) (f := fun u d j => f u (int B d j)) fun _ _ => (Fair.int B).comp _

theorem run_eq (k : α → _) (a n x d j) (l : n ≤ 32) : run k n ((a, d, j), Node.slim x) = (go n x d (2 ^ (32 - n) * (j + 1) - 1)).elim (k a ·.slim) := by
  unfold go run
  induction n generalizing x with
  --> l : 0 ≤ 32  ⊢ (long)
  | zero => rfl
  | succ n ih =>
    --> l : n + 1 ≤ 32  ⊢ (long)
    rw [fuel, fuel]; dsimp only
    split; /-> h✝ : x.slim.c = 0  ⊢ 64 = Out.elim (fun x => k a x.slim) (pure Out.lost d (2 ^ (32 - (n + 1)) * (j + 1) - 1)) -/ rfl
    --> h✝ : ¬x.slim.c = 0  ⊢ (long)
    rw [Node.node_slim ‹_›, next, next]
    split; /-> h✝ : x.Sane ∧ x.Final  ⊢ k a x.slim = Out.elim (fun x => k a x.slim) (pure (Out.some x) d (2 ^ (32 - (n + 1)) * (j + 1) - 1)) -/ rfl
    --> h✝ : ¬(x.Sane ∧ x.Final)  ⊢ (long)
    iterate 2 split; swap; rfl
    --> h✝¹ : x.Sane ∧ x.Small;  h✝ : x.Roomy  ⊢ (long)
    simp only [bind, pow2_eq, Nat.reduceSubDiff]
    have : 2 * (2 ^ (31 - n) * (j + 1) - 1) + 1 = 2 ^ (32 - n) * (j + 1) - 1 := by
      have : 0 < 2 ^ (31 - n) * (j + 1) := by positivity
      clear * - l this; rw [show 32 - n = 31 - n + 1 by omega, pow_succ', mul_assoc]; /-> ⊢ 2 * (2 ^ (31 - n) * (j + 1) - 1) + 1 = 2 * (2 ^ (31 - n) * (j + 1)) - 1 -/ omega
    rw [this]; generalize dice .. = o
    --> o : Option Node  ⊢ (long)
    cases o; exacts [rfl, by simpa only [pow2_eq, Option.elim_some, bind] using ih _ (Nat.le_of_succ_le l)]

variable [World] {ψ : Alg Pt} {p : Alg Pt × Alg Pt} {m : Rnd Out} {x : ℝ}

def Sound (ψ : Alg Pt) (p : Alg Pt × Alg Pt) (m : Rnd Out) (x : ℝ) : Prop := (m.Fair ∧ ∀ d j y, m d j = .some y → Good y ∧ y.slim.c ≠ 0) ∧ x ≤ m.E (Out.worth ψ (Φ p))

theorem Sound.pure {o : Out} (l : x ≤ o.worth ψ (Φ p)) (h : ∀ y, o = .some y → Good y ∧ y.slim.c ≠ 0 := by simp) : Sound ψ p (pure o) x := ⟨⟨.pure o, fun _ _ => h⟩, by simpa⟩

theorem Sound.bind {m : Rnd α} {f} (g : α → ℝ) (hm : m.Fair) (h : ∀ d j, Sound ψ p (f (m d j)) (g (m d j))) (l : x ≤ m.E g) : Sound ψ p (m >>= f) x :=
  have s := bind_spec hm fun d j => (h d j).1.1
  ⟨⟨s.1, fun d _ => (h d _).1.2 d _⟩, l.trans ((hm.E_mono fun d j => (h d j).2).trans_eq (s.2 _).symm)⟩

variable [Fact Tab.Checks] [Fact MoveChecks] (S : Setting ψ p)
include S

theorem Setting.go (n) {x : Node} {D} (r : x.s.Rep D) (b : x.s.nb = 0) (l : x.w * val ψ p x.m D ≤ ruin) :
    Sound ψ p (go n x) (x.w * val ψ p x.m D) := by
  classical
  induction n generalizing x D with
  --> ⊢ Sound ψ p (Var.go 0 x) (↑x.w * val ψ p x.m D)
  | zero => exact .pure l
  | succ n ih =>
  --> ih : ∀ {x : Node} {D : Dia Pt}, x.s.Rep D → x.s.nb = 0 → ↑x.w * val ψ p x.m D ≤ ↑ruin → Sound ψ p (Var.go n x) (↑x.w * val ψ p x.m D)
  --> ⊢ Sound ψ p (Var.go (n + 1) x) (↑x.w * val ψ p x.m D)
  have ite {c} [Decidable c] {a b} := @iteInduction _ c _ (Sound ψ p · (x.w * val ψ p x.m D)) a b
  --> ite : ∀ {c : Prop} [inst : Decidable c] {a b : Rnd Out}, (c → Sound ψ p a (↑x.w * val ψ p x.m D)) → (¬c → Sound ψ p b (↑x.w * val ψ p x.m D)) → Sound ψ p (if c then a else b) (↑x.w * val ψ p x.m D)
  refine ite (fun _ => .pure l) fun c => ite (fun ⟨f, o⟩ => ?_) fun _ => ite (fun ⟨f, s⟩ => ite (fun o => ?_) fun _ => .pure l) fun _ => .pure l
  --> c : ¬x.slim.c = 0;  x✝ : x.Sane ∧ x.Final;  f : x.Sane;  o : x.Final
  --> ⊢ Sound ψ p ((fun x_1 => pure (Out.some x)) ()) (↑x.w * val ψ p x.m D)
  · obtain rfl := r.eq f.1
    --> r : x.s.Rep x.s.dia;  l : ↑x.w * val ψ p x.m x.s.dia ≤ ↑ruin
    --> ite : ∀ {c : Prop} [inst : Decidable c] {a b : Rnd Out}, (c → Sound ψ p a (↑x.w * val ψ p x.m x.s.dia)) → (¬c → Sound ψ p b (↑x.w * val ψ p x.m x.s.dia)) → Sound ψ p (if c then a else b) (↑x.w * val ψ p x.m x.s.dia)
    --> ⊢ Sound ψ p ((fun x_1 => pure (Out.some x)) ()) (↑x.w * val ψ p x.m x.s.dia)
    exact .pure (S.good ⟨r, b, f, o⟩).1.ge (by rintro _ ⟨⟩; /-> ⊢ Good x ∧ x.slim.c ≠ 0 -/ exact ⟨⟨r, b, f, o⟩, c⟩)
  --> c : ¬x.slim.c = 0;  x✝¹ : ¬(x.Sane ∧ x.Final);  x✝ : x.Sane ∧ x.Small;  f : x.Sane;  s : x.Small
  --> o : x.Roomy
  --> ⊢ Sound ψ p ((fun x_1 => do let o ← dice x o.elim (pure Out.none) (fuel (fun x => pure Out.lost) (fun again x x_2 => if x_2.slim.c = 0 then pure Out.lost else next x_2 (pure Out.lost) (fun x => pure (Out.some x_2)) fun x => do let o ← dice x_2 o.elim (pure Out.none) again) n)) ()) (↑x.w * val ψ p x.m D)
  let K (o : Option Node) : Rnd Out := o.elim (Pure.pure .none) (Var.go n)
  let φ (o) := (K o).E (Out.worth ψ (Φ p))
  let bad (o) : ℝ := if Sound ψ p (K o) (φ o) then 0 else 1
  have k {o x} (h : Sound ψ p (K o) x) (M) : x ≤ φ o - M * bad o := by simpa [bad, show Sound ψ p _ (φ o) from ⟨h.1, le_rfl⟩] using h.2
  replace k (M) := Covers.child (φ := fun o => φ o - M * bad o) ⟨S, by simp [φ, bad, K, Out.worth, show Sound ψ p (Pure.pure .none) 0 from .pure le_rfl], fun {s D m w} r b l => k (o := some ⟨s, m, w⟩) (@ih ⟨s, m, w⟩ D r b l) M⟩ r b f ⟨s, o⟩
  --> k : ∀ (M : ℝ), ↑x.w * val ψ p x.m D * (↑x.n * 2 ^ 58 * ↑breadth) ≤ ∑ u ∈ range (2 ^ 18 * x.n * 8), across (fun o => φ o - M * bad o) (x.child u)
  simp only [across, sum_sub_distrib, ← mul_sum] at k
  --> k : ∀ (M : ℝ), … ≤ ∑ x_1 ∈ range (2 ^ 18 * x.n * 8), ∑ x_2 ∈ range (2 ^ 37 * breadth), φ (x.child x_1 fun x => x_2) - M * ∑ i ∈ range (2 ^ 18 * x.n * 8), ∑ i_1 ∈ range (2 ^ 37 * breadth), bad (x.child i fun x => i_1)
  generalize e : ∑ u ∈ _, ∑ v ∈ _, bad _ = B at k
  --> B : ℝ
  --> e : ∑ u ∈ range (2 ^ 18 * x.n * 8), ∑ v ∈ range (2 ^ 37 * breadth), bad (x.child u fun x => v) = B
  --> k : ∀ (M : ℝ), … ≤ … - M * B
  obtain rfl : B = 0 := (show ∀ {a b : ℝ}, (∀ M, a ≤ b - M * B) → B = 0 from fun {a b} k => by_contra fun _ => (k ((b - a + 1) / B)).not_gt (by field_simp; linarith)) k
  have ⟨_, _⟩ : 0 < x.n ∧ 0 < breadth := ⟨s.2.1, Nat.pos_of_mul_pos_left breadth_gt.pos⟩
  have ⟨a, h⟩ := two_spec (fun u v => x.child u fun _ => v) (2 ^ 18 * x.n * 8) (2 ^ 37 * breadth)
  --> a : Fair fun d j => x.child (int (2 ^ 18 * x.n * 8) d (2 * j)) fun x => int (2 ^ 37 * breadth) d (2 * j + 1)
  --> h : ∀ (φ : Option Node → ℝ), E (fun d j => x.child (int (2 ^ 18 * x.n * 8) d (2 * j)) fun x => int (2 ^ 37 * breadth) d (2 * j + 1)) φ = (int (2 ^ 18 * x.n * 8)).E fun u => (int (2 ^ 37 * breadth)).E fun v => φ (x.child u fun x => v)
  change Sound ψ p (dice x >>= K) _
  --> ⊢ Sound ψ p (dice x >>= K) (↑x.w * val ψ p x.m D)
  unfold dice; simp only [sealed_eq]
  --> ⊢ Sound ψ p ((fun d j => x.child (int (2 ^ 18 * x.n * 8) d (2 * j)) fun x => int (2 ^ 37 * breadth) d (2 * j + 1)) >>= K) (↑x.w * val ψ p x.m D)
  refine .bind φ a (fun d j => ?_) (le_trans ?_ ((h φ).trans (E_int _)).ge)
  --> d : Chance.Draw;  j : ℕ
  --> ⊢ Sound ψ p (K (x.child (int (2 ^ 18 * x.n * 8) d (2 * j)) …)) (φ (x.child (int (2 ^ 18 * x.n * 8) d (2 * j)) fun x => int (2 ^ 37 * breadth) d (2 * j + 1)))
  · rw [← sum_product', sum_eq_zero_iff_of_nonneg fun _ _ => by positivity] at e
    --> e : ∀ i ∈ range (2 ^ 18 * x.n * 8) ×ˢ range (2 ^ 37 * breadth), bad (x.child i.1 fun x => i.2) = 0
    have z {o} (h : bad o = 0) : Sound ψ p (o.elim (Pure.pure .none) (Var.go n)) (φ o) := of_not_not fun n => one_ne_zero ((if_neg n).symm.trans h)
    simp only [Prod.forall, mem_product, mem_range] at e
    --> e : ∀ (a b : ℕ), a < 2 ^ 18 * x.n * 8 ∧ b < 2 ^ 37 * breadth → bad (x.child a fun x => b) = 0
    exact (z (e (int _ d (2 * j)) (int _ d (2 * j + 1)) ⟨Chance.randint_lt _ _ (by positivity), Chance.randint_lt _ _ (by positivity)⟩) :)
  --> ⊢ ↑x.w * val ψ p x.m D ≤ avg (2 ^ 18 * x.n * 8) fun u => (int (2 ^ 37 * breadth)).E fun v => φ (x.child u fun x => v)
  · simp only [E_int _ (show 0 < 2 ^ 37 * breadth by omega), avg, ← sum_div]
    --> ⊢ ↑x.w * val ψ p x.m D ≤ (∑ i ∈ range (2 ^ 18 * x.n * 8), ∑ v ∈ range (2 ^ 37 * breadth), φ (x.child i fun x => v)) / ↑(2 ^ 37 * breadth) / ↑(2 ^ 18 * x.n * 8)
    grw [← (k 0).trans (sub_le_self _ (by simp))]; /-> ⊢ ↑x.w * val ψ p x.m D ≤ ↑x.w * val ψ p x.m D * (↑x.n * 2 ^ 58 * ↑breadth) / ↑(2 ^ 37 * breadth) / ↑(2 ^ 18 * x.n * 8) -/ exact le_of_eq (by push_cast; /-> ⊢ ↑x.w * val ψ p x.m D = … / (137438953472 * ↑breadth) / (262144 * ↑x.n * 8) -/ field)

def ghost : Rnd Out := scheme.draw i >>= fun t => if t.w ≠ 0 ∧ t.live then go 32 ⟨t.state.resize 6, 0, t.w⟩ else pure .none

variable [Fact Res.Checks] [Fact Term.Checks]

theorem Setting.ghost : Sound ψ p (ghost i) ((scheme.draw i).E fun t => if t.live then t.w * ⟪p.1, t.poly * ψ⟫ else 0) := by
  refine .bind _ (scheme.fair_draw i) (fun d j => iteInduction (motive := (Sound ψ p · _)) (fun ⟨n, l⟩ => ?_) fun n => .pure ?_) le_rfl
  --> d : Chance.Draw;  j : ℕ;  x✝ : (scheme.draw i d j).w ≠ 0 ∧ (scheme.draw i d j).live = true
  --> n : (scheme.draw i d j).w ≠ 0;  l : (scheme.draw i d j).live = true
  --> ⊢ Sound ψ p (Var.go 32 { s := (scheme.draw i d j).state.resize 6, m := 0, w := (scheme.draw i d j).w }) (if (scheme.draw i d j).live = true then ↑(scheme.draw i d j).w * ⟪p.1, (scheme.draw i d j).poly * ψ⟫ else 0)
  · have h := Term.Scheme.rep_draw rfl n l
    --> h : (scheme.draw i d j).w ≤ scheme.cap (scheme.draw i d j).state.nk (scheme.draw i d j).state.nu ∧ (scheme.draw i d j).state.Fits ∧ ∃ u K, (scheme.draw i d j).state.Rep { net := u, ket := K, bra := 0, holes := ∅ } ∧ u.poly K = (scheme.draw i d j).poly
    generalize scheme.draw i d j = t at *
    --> t : Term.Pick;  x✝ : t.w ≠ 0 ∧ t.live = true;  n : t.w ≠ 0;  l : t.live = true
    --> h : t.w ≤ scheme.cap t.state.nk t.state.nu ∧ t.state.Fits ∧ ∃ u K, t.state.Rep … ∧ u.poly K = t.poly
    --> ⊢ Sound ψ p (Var.go 32 { s := t.state.resize 6, m := 0, w := t.w }) (if t.live = true then ↑t.w * ⟪p.1, t.poly * ψ⟫ else 0)
    generalize t.state = s at *
    --> s : St 5;  h : t.w ≤ scheme.cap s.nk s.nu ∧ s.Fits ∧ ∃ u K, s.Rep … ∧ u.poly K = t.poly
    --> ⊢ Sound ψ p (Var.go 32 { s := s.resize 6, m := 0, w := t.w }) …
    obtain ⟨c, f, u, K, r, e⟩ := h
    --> c : t.w ≤ scheme.cap s.nk s.nu;  f : s.Fits;  u : Ten;  K : Ends Pt
    --> r : s.Rep { net := u, ket := K, bra := 0, holes := ∅ };  e : u.poly K = t.poly
    replace r := r.resize f 6
    --> r : (s.resize 6).Rep { net := u, ket := K, bra := 0, holes := ∅ }
    have : s.nk ≤ 48 := (card_ket r ⟨f.1.trans (by simp), f.2.1.trans (by simp), f.2.2.1.trans (by simp), f.2.2.2⟩).2.1
    simpa [l, val, test, Dia.vec, e] using! S.go 32 (x := ⟨_, 0, t.w⟩) r r.nb (S.light (k := 0) (m := 0) r r.nb (show _ ∧ _ ∧ _ ≤ s.nk by omega) (Nat.mul_le_of_le_div _ _ _ c))
  --> d : Chance.Draw;  j : ℕ;  n : ¬((scheme.draw i d j).w ≠ 0 ∧ (scheme.draw i d j).live = true)
  --> ⊢ (if (scheme.draw i d j).live = true then ↑(scheme.draw i d j).w * ⟪p.1, (scheme.draw i d j).poly * ψ⟫ else 0) ≤ Out.worth ψ (Φ p) Out.none
  · split <;> simp_all [Out.worth, Term.Tuple.live]

theorem Setting.yields : Yields sampler i (Var.ghost i) := by
  refine ⟨(S.ghost i).1.1, fun e => ((S.ghost i).1.2 _ _ _ e).1, ?_, fun e => Node.node_slim ((S.ghost i).1.2 _ _ _ e).2⟩
  --> ⊢ ∀ {e : ℕ}, e / 2 = i → ∀ (d : Chance.Draw) (J : ℕ → ℕ) {α : Type} (k : α → Slim → ℕ) (a : α), (if (sampler.seeds d J).1 e = true then sampler.run α k a ((sampler.seeds d J).2 e) else 0) = Out.elim (fun x => k a x.slim) (Var.ghost i d (J e))
  rintro i rfl d J α k a
  --> d : Chance.Draw;  J : ℕ → ℕ;  α : Type;  k : α → Slim → ℕ;  a : α
  --> ⊢ (if (sampler.seeds d J).1 i = true then sampler.run α k a ((sampler.seeds d J).2 i) else 0) = Out.elim (fun x => k a x.slim) (Var.ghost (i / 2) d (J i))
  obtain ⟨e, h⟩ := @seeds_eq d J i _ rfl
  --> e : (seeds d J).1 i = true ↔ (scheme.draw (i / 2) d (2 * J i)).w ≠ 0 ∧ (scheme.draw (i / 2) d (2 * J i)).live = true
  --> h : (scheme.draw (i / 2) d (2 * J i)).w ≠ 0 → ((seeds d J).2 i).node = { s := (scheme.draw (i / 2) d (2 * J i)).state.resize 6, m := 0, w := (scheme.draw (i / 2) d (2 * J i)).w }
  simp only [sampler, Var.ghost, bind, e]
  split_ifs with n; rw [h n.1, run_eq _ _ _ _ _ _ le_rfl, Nat.sub_self, pow_zero, one_mul]; all_goals rfl

end
end MC.Var
end

section -- Top.Temple
/-! Temple's inequality, with the residual measured in the norm dual to `K - γ`. -/

namespace MC
open Dimer Dimer.CC Dimer.Gap Finset Matrix
open scoped RealInnerProductSpace

section
variable {V : Type} [Fintype V] [DecidableEq V] {t : V → V → ℝ} {τ γ : ℝ} (ξ : Alg V)

theorem opB_co (x c) : opB t x c *ᵥ co ξ = co (D x c (zeta t x ξ)) := by
  simp only [opB, opb, opU, vac, an, cr, ← mulVec_mulVec, sub_mulVec, sum_mulVec, smul_mulVec, ← co_D_eq, ← co_z_mul_eq]
  --> ⊢ (site x) (single 0 0 1) *ᵥ (co ((D x c) ξ) - ∑ x_1, t x x_1 • co (z x_1 c * ξ)) = co ((D x c) ((zeta t x) ξ))
  simp only [← map_smul co, ← map_sum co, ← map_sub co, ← co_P_eq, co.injective.eq_iff]
  --> ⊢ (P {x}) ((D x c) ξ - ∑ x_1, t x x_1 • (z x_1 c * ξ)) = (D x c) ((zeta t x) ξ)
  simp [zeta_apply, occ_single, dot, sum_mul, mul_assoc, D_z_mul]

theorem normB_zeta : normB t (co ξ) = ∑ x, ‖zeta t x ξ‖ ^ 2 := sum_congr rfl fun x _ => by
  --> ⊢ ∑ c, opB t x c *ᵥ co ξ ⬝ᵥ opB t x c *ᵥ co ξ = ‖(zeta t x) ξ‖ ^ 2
  rw [← norm_split _ x]; /-> ⊢ ∑ c, opB t x c *ᵥ co ξ ⬝ᵥ opB t x c *ᵥ co ξ = ‖(P {x}) ((zeta t x) ξ)‖ ^ 2 + ∑ c, ‖(D x c) ((zeta t x) ξ)‖ ^ 2 -/ simp [opB_co, norm_sq_eq_dot]

theorem normBB_zeta : normBB t (co ξ) = ∑ x, ∑ y ∈ {x}ᶜ, ‖zeta t y (zeta t x ξ)‖ ^ 2 := sum_congr rfl fun x _ => by
  --> ⊢ ∑ c, normB (cut t x) (opB t x c *ᵥ co ξ) = ∑ y ∈ {x}ᶜ, ‖(zeta t y) ((zeta t x) ξ)‖ ^ 2
  simp only [opB_co, normB_zeta]
  --> ⊢ ∑ x_1, ∑ x_2, ‖(zeta (cut t x) x_2) ((D x x_1) ((zeta t x) ξ))‖ ^ 2 = …
  have h := P_zeta t x ξ
  --> h : (P {x}) ((zeta t x) ξ) = 0
  generalize zeta t x ξ = φ at h
  --> φ : Alg V;  h : (P {x}) φ = 0
  --> ⊢ ∑ x_1, ∑ x_2, ‖(zeta (cut t x) x_2) ((D x x_1) φ)‖ ^ 2 = ∑ y ∈ {x}ᶜ, ‖(zeta t y) φ‖ ^ 2
  rw [sum_comm, Fintype.sum_eq_add_sum_compl x, sum_eq_zero (by simp [zeta_apply, cut, occ_single]), zero_add]
  --> ⊢ ∑ i ∈ {x}ᶜ, ∑ x_1, ‖(zeta (cut t x) i) ((D x x_1) φ)‖ ^ 2 = ∑ y ∈ {x}ᶜ, ‖(zeta t y) φ‖ ^ 2
  refine sum_congr rfl fun y n => ?_
  --> y : V;  n : y ∈ {x}ᶜ  ⊢ ∑ x_1, ‖(zeta (cut t x) y) ((D x x_1) φ)‖ ^ 2 = ‖(zeta t y) φ‖ ^ 2
  replace n : y ≠ x := by simpa using n
  rw [← norm_split _ x, show P {x} (zeta t y φ) = 0 by simp [zeta_apply, occ_single, h, ← (D_P φ y _ {x}).trans (if_neg (by simpa))]]
  --> ⊢ ∑ x_1, ‖(zeta (cut t x) y) ((D x x_1) φ)‖ ^ 2 = ‖0‖ ^ 2 + ∑ c, ‖(D x c) ((zeta t y) φ)‖ ^ 2
  simp [zeta_apply, occ_single, dot, sum_mul, mul_assoc, D_z_mul, n, h, cut, D_comm _ y x]

theorem sum_probe (h : Small t τ γ) (p : 0 ≤ γ) (ε) {ξ} {w} (e : co ξ = opK t *ᵥ co w) :
    ∑ x, ‖probe t ε √γ x (ξ, √γ • w)‖ ^ 2 ≤ normB t (co ξ) + (Fintype.card V * ε ^ 2 - γ) * N² (co ξ) := by
  have a := bochner_ge h (co (√γ • w))
  --> a : γ * normB t (co (√γ • w)) + normBB t (co (√γ • w)) ≤ opK t *ᵥ co (√γ • w) ⬝ᵥ opK t *ᵥ co (√γ • w)
  simp only [norm_probe, sum_add_distrib, ← normB_zeta, ← normBB_zeta, normB_eq] at a ⊢
  --> a : γ * co (√γ • w) ⬝ᵥ opK t *ᵥ co (√γ • w) + normBB t (co (√γ • w)) ≤ …
  --> ⊢ ∑ x, ε ^ 2 * ‖ξ‖ ^ 2 + (co (ξ - √γ • √γ • w) ⬝ᵥ opK t *ᵥ co (ξ - √γ • √γ • w) + normBB t (co (√γ • w))) ≤ co ξ ⬝ᵥ opK t *ᵥ co ξ + …
  simp [mulVec_sub, mulVec_smul, ← e, dot_mulVec_eq _ (co w), K_transpose, norm_sq_eq_dot] at a ⊢
  --> a : γ * (√γ * (√γ * co w ⬝ᵥ co ξ)) + normBB t (√γ • co w) ≤ √γ * (√γ * co ξ ⬝ᵥ co ξ)
  --> ⊢ ↑(Fintype.card V) * (ε ^ 2 * co ξ ⬝ᵥ co ξ) + (co ξ ⬝ᵥ opK t *ᵥ co ξ - √γ * (√γ * co ξ ⬝ᵥ co ξ) - √γ * (√γ * (co ξ ⬝ᵥ co ξ - √γ * (√γ * co w ⬝ᵥ co ξ))) + normBB t (√γ • co w)) ≤ …
  linear_combination a + (√γ ^ 2 * co w ⬝ᵥ co ξ - N² (co ξ)) * Real.sq_sqrt p

end

variable {L : ℕ} [NeZero L] {t : Tor L → Tor L → ℝ} {ψ r : Alg (Tor L)} {τ γ g c b S : ℝ}

theorem norm_sym_le {W} [NormedAddCommGroup W] [NormedSpace ℝ W] (F : Tor L → Alg (Tor L) × Alg (Tor L) →ₗ[ℝ] W) (p : _ × _) (s : 0 < S)
    (e : ∀ g v x, ‖F (mov g v x) (ren (mov g v) p.1, ren (mov g v) p.2)‖ = ‖F x p‖) {a} (a0 : 0 ≤ a) (l : ∑ x, ‖F x p‖ ^ 2 ≤ L ^ 2 * (S * a) ^ 2) :
    ‖F 0 ((8 * L ^ 2 * S)⁻¹ • (sym p.1, sym p.2))‖ ≤ a := by
  have := NeZero.pos L
  --> this : 0 < L
  have : ‖F 0 (sym p.1, sym p.2)‖ ≤ ∑ _ ∈ range 8, ∑ x, ‖F x p‖ := by
    simp only [sym_apply, prod_mk_sum, map_sum]
    --> ⊢ ‖∑ x ∈ range 8, ∑ x_1, (F 0) ((ren (mov x x_1)) p.1, (ren (mov x x_1)) p.2)‖ ≤ ∑ x ∈ range 8, ∑ x, ‖(F x) p‖
    refine norm_sum_le_of_le _ fun g _ => ?_
    --> g : ℕ;  x✝ : g ∈ range 8  ⊢ ‖∑ x, (F 0) ((ren (mov g x)) p.1, (ren (mov g x)) p.2)‖ ≤ ∑ x, ‖(F x) p‖
    rw [← Equiv.sum_comp ((Equiv.neg (Tor L)).trans (mov g 0))]
    --> ⊢ ‖∑ i, (F 0) ((ren (mov g ((Equiv.trans (Equiv.neg (Tor L)) (mov g 0)) i))) p.1, (ren (mov g ((Equiv.trans (Equiv.neg (Tor L)) (mov g 0)) i))) p.2)‖ ≤ ∑ x, ‖(F x) p‖
    refine norm_sum_le_of_le _ fun x _ => le_of_eq (.trans ?_ (e g (mov g 0 (-x)) x))
    --> x : Tor L;  x✝ : x ∈ univ
    --> ⊢ ‖(F 0) ((ren (mov g (… x))) p.1, (ren (mov g (… x))) p.2)‖ = ‖(F ((mov g ((mov g 0) (-x))) x)) ((ren (mov g ((mov g 0) (-x)))) p.1, (ren (mov g ((mov g 0) (-x)))) p.2)‖
    rw [show mov g (mov g 0 (-x)) x = 0 by simp [mov_apply, ← turn_add]]; /-> ⊢ ‖(F 0) ((ren (mov g ((Equiv.trans (Equiv.neg (Tor L)) (mov g 0)) x))) p.1, (ren (mov g ((Equiv.trans (Equiv.neg (Tor L)) (mov g 0)) x))) p.2)‖ = ‖(F 0) ((ren (mov g ((mov g 0) (-x)))) p.1, (ren (mov g ((mov g 0) (-x)))) p.2)‖ -/ rfl
  --> this : ‖(F 0) (sym p.1, sym p.2)‖ ≤ ∑ x ∈ range 8, ∑ x, ‖(F x) p‖
  refine le_of_sq_le_sq ?_ a0
  --> ⊢ ‖(F 0) ((8 * ↑L ^ 2 * S)⁻¹ • (sym p.1, sym p.2))‖ ^ 2 ≤ a ^ 2
  grw [map_smul, norm_smul, this, sum_const, nsmul_eq_mul, mul_pow, mul_pow, sq_sum_le_card_mul_sum_sq, l]
  --> ⊢ ‖(8 * ↑L ^ 2 * S)⁻¹‖ ^ 2 * (↑(#(range 8)) ^ 2 * (↑(#univ) * (↑L ^ 2 * (S * a) ^ 2))) ≤ a ^ 2
  simp [field]

theorem exists_range (h : ParentCert t τ γ g c) (γ0 : 0 ≤ γ) (hr : Htor L *ᵥ co ψ = b • co ψ + co r) (l : Etor L ≤ b) (hb : b < c + g * γ) :
    ∃ ξ w, co ξ = opK t *ᵥ co w ∧ ⟪ψ, r⟫ + g * normB t (co ξ) + (c - b) * N² (co ξ) ≤ 2 * ⟪ξ, r⟫ := by
  have hH : (Htor L)ᵀ = Htor L := Hd_transpose ..
  obtain ⟨χ, n, (e : _ = Etor L • χ)⟩ := exists_ground hH
  --> χ : Conf (Tor L) → ℝ;  n : χ ⬝ᵥ χ = 1;  e : Htor L *ᵥ χ = Etor L • χ
  refine (((opK t).mulVecLin + (LinearMap.proj 0).smulRight χ).surjective_of_injective
    ((injective_iff_map_eq_zero _).2 fun w (k : opK t *ᵥ w + w 0 • χ = 0) => ?_) (co ψ)).elim fun w (k : opK t *ᵥ w + w 0 • χ = _) => ?_
  --> w : Conf (Tor L) → ℝ;  k : opK t *ᵥ w + w 0 • χ = 0  ⊢ w = 0
  · by_cases z : w 0 = 0
    --> z : w 0 = 0
    · exact zero_mode (by simpa [z] using k) z
    --> z : ¬w 0 = 0
    have a := (sum_probe h.small γ0 0 (ξ := co.symm χ) (w := co.symm (-(w 0)⁻¹ • w))
      (by simp [mulVec_neg, mulVec_smul, eq_neg_of_add_eq_zero_left k, z])).trans' (c := 0) (by positivity)
    --> a : 0 ≤ normB t (co (co.symm χ)) + (↑(Fintype.card (Tor L)) * 0 ^ 2 - γ) * co (co.symm χ) ⬝ᵥ co (co.symm χ)
    have := h.form χ
    --> this : c * χ ⬝ᵥ χ + g * normB t χ ≤ χ ⬝ᵥ Htor L *ᵥ χ
    simp [e, n] at a this
    --> a : γ ≤ normB t χ;  this : c + g * normB t χ ≤ Etor L
    linarith [mul_le_mul_of_nonneg_left a h.pos]
  --> w : Conf (Tor L) → ℝ;  k : opK t *ᵥ w + w 0 • χ = co ψ
  refine ⟨ψ - w 0 • co.symm χ, co.symm w, by simp [← k], ?_⟩
  --> ⊢ ⟪ψ, r⟫ + g * normB t (co (ψ - w 0 • co.symm χ)) + (c - b) * co (ψ - w 0 • co.symm χ) ⬝ᵥ co (ψ - w 0 • co.symm χ) ≤ 2 * ⟪ψ - w 0 • co.symm χ, r⟫
  have a := dot_mulVec_eq (Htor L) χ (co ψ)
  --> a : χ ⬝ᵥ Htor L *ᵥ co ψ = (Htor L)ᵀ *ᵥ χ ⬝ᵥ co ψ
  have := h.form (co ψ - w 0 • χ)
  --> this : c * (co ψ - w 0 • χ) ⬝ᵥ (co ψ - w 0 • χ) + g * normB t (co ψ - w 0 • χ) ≤ (co ψ - w 0 • χ) ⬝ᵥ Htor L *ᵥ (co ψ - w 0 • χ)
  simp [inner_eq, mulVec_sub, mulVec_smul, hr, e, n, hH, dotProduct_comm (co ψ) χ] at a this ⊢
  --> a : b * χ ⬝ᵥ co ψ + χ ⬝ᵥ co r = Etor L * χ ⬝ᵥ co ψ
  --> this : c * (co ψ ⬝ᵥ co ψ - w 0 * χ ⬝ᵥ co ψ - w 0 * (χ ⬝ᵥ co ψ - w 0)) + g * normB t (co ψ - w 0 • χ) ≤ b * (co ψ ⬝ᵥ co ψ - w 0 * χ ⬝ᵥ co ψ) + (co ψ ⬝ᵥ co r - w 0 * χ ⬝ᵥ co r) - w 0 * (Etor L * (χ ⬝ᵥ co ψ - w 0))
  --> ⊢ co ψ ⬝ᵥ co r + g * normB t (co ψ - w 0 • χ) + (c - b) * (co ψ ⬝ᵥ co ψ - w 0 * χ ⬝ᵥ co ψ - w 0 * (χ ⬝ᵥ co ψ - w 0)) ≤ 2 * (co ψ ⬝ᵥ co r - w 0 * χ ⬝ᵥ co r)
  linear_combination this + w 0 * a + w 0 ^ 2 * l

theorem temple (h : ParentCert t τ γ g (c * L ^ 2)) (ht : ∀ g v x y, t (mov g v x) (mov g v y) = t x y)
    (hr : Htor L *ᵥ co ψ = (b * L ^ 2) • co ψ + co r) (sr : Symm r) {ε a Y μ Γ : ℝ} (hY : ∀ p, Probe t ε √γ a p → ⟪p.1, r⟫ ≤ L ^ 2 * (Y + μ * ‖p.1‖))
    (o : 0 ≤ γ ∧ 0 < g ∧ 0 < Γ ∧ 1 ≤ a ∧ γ ≤ (a ^ 2 - 1) * (L * ε) ^ 2 ∧ L ^ 2 * (b - c + g * ε ^ 2 + Γ) ≤ g * γ)
    (l : L ^ 2 * (Y ^ 2 / g + μ ^ 2 / Γ) < ⟪ψ, r⟫) : b * L ^ 2 ≤ Etor L := by
  obtain ⟨γ0, g0, Γ0, a1, ha, hb⟩ := o
  --> γ0 : 0 ≤ γ;  g0 : 0 < g;  Γ0 : 0 < Γ;  a1 : 1 ≤ a;  ha : γ ≤ (a ^ 2 - 1) * (↑L * ε) ^ 2
  --> hb : ↑L ^ 2 * (b - c + g * ε ^ 2 + Γ) ≤ g * γ
  have := NeZero.pos L
  --> this : 0 < L
  refine le_of_not_ge fun e => ?_
  --> e : Etor L ≤ b * ↑L ^ 2  ⊢ False
  obtain ⟨ξ, w, e, k⟩ := exists_range h γ0 hr e (by linarith [show 0 < L ^ 2 * (g * ε ^ 2 + Γ) by positivity])
  --> ξ w : Alg (Tor L);  e : co ξ = opK t *ᵥ co w
  --> k : ⟪ψ, r⟫ + g * normB t (co ξ) + (c * ↑L ^ 2 - b * ↑L ^ 2) * co ξ ⬝ᵥ co ξ ≤ 2 * ⟪ξ, r⟫
  replace e := sum_probe h.small γ0 ε e
  --> e : ∑ x, ‖(probe t ε (√γ) x) (ξ, √γ • w)‖ ^ 2 ≤ normB t (co ξ) + (↑(Fintype.card (Tor L)) * ε ^ 2 - γ) * co ξ ⬝ᵥ co ξ
  simp only [← norm_sq_eq_dot, show (Fintype.card (Tor L) : ℝ) = L ^ 2 by simp [sq]] at e k
  --> e : ∑ x, ‖(probe t ε (√γ) x) (ξ, √γ • w)‖ ^ 2 ≤ normB t (co ξ) + (↑L ^ 2 * ε ^ 2 - γ) * ‖ξ‖ ^ 2
  --> k : ⟪ψ, r⟫ + g * normB t (co ξ) + (c * ↑L ^ 2 - b * ↑L ^ 2) * ‖ξ‖ ^ 2 ≤ 2 * ⟪ξ, r⟫
  have p := e.trans' (sum_le_sum fun x _ => (le_add_of_nonneg_right (by positivity)).trans (norm_probe ..).ge)
  --> p : ∑ i, ε ^ 2 * ‖(ξ, √γ • w).1‖ ^ 2 ≤ normB t (co ξ) + (↑L ^ 2 * ε ^ 2 - γ) * ‖ξ‖ ^ 2
  have root {x y : ℝ} (_ : 0 ≤ x) (_ : 0 < y) : ∃ S > 0, x ≤ L ^ 2 * S ^ 2 ∧ g * (L ^ 2 * S ^ 2 - x) < y :=
    ⟨√(x + y / 2 / g) / L, by positivity, by rw [div_pow, Real.sq_sqrt (by positivity)]; /-> x y : ℝ;  x✝¹ : 0 ≤ x;  x✝ : 0 < y  ⊢ x ≤ ↑L ^ 2 * ((x + y / 2 / g) / ↑L ^ 2) ∧ g * (↑L ^ 2 * ((x + y / 2 / g) / ↑L ^ 2) - x) < y -/ constructor <;> field_simp <;> linarith⟩
  obtain ⟨S, s, lo, hi⟩ := root (p.trans' (by positivity)) (sub_pos.2 l)
  --> S : ℝ;  s : S > 0;  lo : normB t (co ξ) + (↑L ^ 2 * ε ^ 2 - γ) * ‖ξ‖ ^ 2 ≤ ↑L ^ 2 * S ^ 2
  --> hi : g * (↑L ^ 2 * S ^ 2 - (normB t (co ξ) + (↑L ^ 2 * ε ^ 2 - γ) * ‖ξ‖ ^ 2)) < ⟪ψ, r⟫ - ↑L ^ 2 * (Y ^ 2 / g + μ ^ 2 / Γ)
  have n := norm_sym_le (L := L) (fun _ => .fst ..) (ξ, √γ • w) s (by simp) (a := ‖ξ‖ / S) (by positivity) (by simp [field])
  --> n : ‖(LinearMap.fst ℝ (Alg (Tor L)) (Alg (Tor L))) ((8 * ↑L ^ 2 * S)⁻¹ • (sym (ξ, √γ • w).1, sym (ξ, √γ • w).2))‖ ≤ ‖ξ‖ / S
  replace hY := hY _ ⟨by simp [Symm], norm_sym_le _ (ξ, √γ • w) s (fun g v _ => probe_ren _ _ _ _ (ht g v)) zero_le_one (by linarith),
    norm_sym_le (zeta t · ∘ₗ .fst ..) (ξ, √γ • w) s (by simp [← ren_zeta _ _ (ht _ _)]) (by positivity) ?_⟩
  --> hY : ⟪((8 * ↑L ^ 2 * S)⁻¹ • (sym (ξ, √γ • w).1, sym (ξ, √γ • w).2)).1, r⟫ ≤ ↑L ^ 2 * (Y + μ * ‖((8 * ↑L ^ 2 * S)⁻¹ • (sym (ξ, √γ • w).1, sym (ξ, √γ • w).2)).1‖)
  · have i (g v) : ⟪ren (mov g v) ξ, r⟫ = ⟪ξ, r⟫ := by rw [← inner_ren (mov g v) ξ, sr]
    have am {g x y : ℝ} (_ : 0 < g) : 2 * x * y ≤ g * x ^ 2 + y ^ 2 / g := by field_simp; /-> ⊢ 2 * x * y * g ≤ x ^ 2 * g ^ 2 + y ^ 2 -/ linarith [sq_nonneg (g * x - y)]
    rw [LinearMap.fst_apply] at n
    --> n : ‖((8 * ↑L ^ 2 * S)⁻¹ • (sym (ξ, √γ • w).1, sym (ξ, √γ • w).2)).1‖ ≤ ‖ξ‖ / S
    grw [le_abs_self μ, n] at hY
    --> hY : ⟪((8 * ↑L ^ 2 * S)⁻¹ • (sym (ξ, √γ • w).1, sym (ξ, √γ • w).2)).1, r⟫ ≤ ↑L ^ 2 * (Y + |μ| * (‖ξ‖ / S))
    simp [real_inner_smul_left, sym_apply, sum_inner, i] at hY
    --> hY : S⁻¹ * ((↑L ^ 2)⁻¹ * 8⁻¹) * (8 * (↑L * ↑L * ⟪ξ, r⟫)) ≤ ↑L ^ 2 * (Y + |μ| * (‖ξ‖ / S))
    field_simp at hY
    --> hY : ⟪ξ, r⟫ ≤ ↑L ^ 2 * (S * Y + |μ| * ‖ξ‖)
    rw [← sq_abs μ] at hi
    --> hi : … < ⟪ψ, r⟫ - ↑L ^ 2 * (Y ^ 2 / g + |μ| ^ 2 / Γ)
    exact hi.not_ge (by linear_combination k + 2 * hY + ‖ξ‖ ^ 2 * hb + (L ^ 2 : ℝ) * (@am g S Y g0 + @am Γ ‖ξ‖ |μ| Γ0))
  --> ⊢ ∑ x, ‖(zeta t x ∘ₗ LinearMap.fst ℝ (Alg (Tor L)) (Alg (Tor L))) (ξ, √γ • w)‖ ^ 2 ≤ ↑L ^ 2 * (S * a) ^ 2
  · simp [← normB_zeta] at p ⊢
    --> p : ↑L * ↑L * (ε ^ 2 * ‖ξ‖ ^ 2) ≤ normB t (co ξ) + (↑L ^ 2 * ε ^ 2 - γ) * ‖ξ‖ ^ 2
    --> ⊢ normB t (co ξ) ≤ ↑L ^ 2 * (S * a) ^ 2
    have : 0 ≤ a ^ 2 - 1 := by bound
    linarith [mul_le_mul_of_nonneg_left (p.trans lo) this, mul_le_mul_of_nonneg_left ha (sq_nonneg ‖ξ‖), sq_nonneg (L * ε * ‖ξ‖)]

end MC
end

section -- Top.Lower
/-! The lower bound, given a certificate for the gap. -/

namespace MC.Var
open Dimer Dimer.CC Finset Ex Rnd Prob Numerics
open scoped RealInnerProductSpace
noncomputable section

@[code, irreducible] def unit : ℝ := shown (100 * 2 ^ top_par 0 / 8)

@[code, irreducible] def slack : ℝ := shown (8 * Term.errMass fun _ => 1)

variable (g c b : ℝ)

/-- What is left of the gap. -/
def Γ : ℝ := shown (c - (b + 3 / 4) + g * (γ₆₄ / 64 / MM ^ 2 - 1 / Λ ^ 2))

def LowerChecks : Prop := Term.stream.Checks ∧ scheme.Checks ∧ 0 < g ∧ 0 < Γ g c b ∧ γ₆₄ / 64 ≤ (reach ^ 2 - 1) * (MM / Λ) ^ 2

def LowerTest : Chance.Draw → Prop := Joint Term.score.run Term.Δ ⟨(score sampler scheme.trials).run, Δ, Q₁, Q₀⟩ (1 / (g * unit ^ 2))
  (Term.E - rounding - (b + 3 / 4) - Q₁ / (g * unit ^ 2) - shown ((|Term.E - (b + 3 / 4)| + slack) ^ 2 / Γ g c b))

variable {g c b} [World] [Fact Tab.Checks] [Fact Res.Checks] [Fact Term.Checks] [Fact Walk.Checks] [Fact Checks] [ck : Fact MoveChecks]

theorem _root_.MC.Trial.lower {ψ τ} (t : Trial ψ) (h : Gap.ParentCert parent τ (γ₆₄ / 64) g (c * World.L ^ 2))
    (tn : ∀ g v x y, parent (mov g v x) (mov g v y) = parent x y) (k : LowerChecks g c b) (l : Likely (LowerTest g c b)) : Lower b := by
  obtain ⟨k₁, k₂, g0, Γ0, k⟩ := k
  --> k₁ : Term.stream.Checks;  k₂ : scheme.Checks;  g0 : 0 < g;  Γ0 : 0 < Γ g c b
  --> k : ↑γ₆₄ / 64 ≤ (reach ^ 2 - 1) * (↑MM / ↑Λ) ^ 2
  have L := World.eq ck.1.1
  --> L : World.L = MM
  have := MM_cases; have := NeZero.pos World.L
  --> this✝ : lowerSide = true ∧ MM = 22 ∨ lowerSide = false ∧ MM = 128;  this : 0 < World.L
  have shown (x : ℝ) : shown x = x := rfl
  have u : unit = 100 * 2 ^ top_par 0 / 8 := by rw [unit, shown]
  have S {p} (q) : Setting ψ p := ⟨q, t.1, t.2, t.3, fun x => by grw [← h.small.loss x, sum_div]; gcongr; grw [← le_max_right]; simp, tn⟩
  have v := above_score (n := scheme.trials) ((@S 0 ⟨by simp [Symm], by simp, by simp [reach]; positivity⟩).yields ·) t
  --> v : ∃ Y ≥ 0, (∀ (Φ : Wide Pt), ‖Φ‖ ≤ 1 → ∑ i ∈ range scheme.trials, (ghost i).E (Out.worth ψ Φ) ≤ Y) ∧ 0 < Δ ∧ Tame (score sampler scheme.trials).run ∧ (Q₁ ≤ Y ^ 2 → Above Δ (score sampler scheme.trials).run (min (Y ^ 2) Q₀))
  obtain ⟨Y, -, e, v₁, v₂, v⟩ := v
  --> Y : ℝ;  e : ∀ (Φ : Wide Pt), ‖Φ‖ ≤ 1 → ∑ i ∈ range scheme.trials, (ghost i).E (Out.worth ψ Φ) ≤ Y
  --> v₁ : 0 < Δ;  v₂ : Tame (score sampler scheme.trials).run
  --> v : Q₁ ≤ Y ^ 2 → Above Δ (score sampler scheme.trials).run (min (Y ^ 2) Q₀)
  replace l := l.joint (Term.above_score k₁ t).2 ⟨v₁, v₂, fun l => v (le_min_iff.1 l).1⟩ (by positivity)
  --> l : (if lowerSide = true then -1 else 1) * (8 * ((mom ψ ∅) 1) Term.R₀) + 1 / (g * unit ^ 2) * (min (Y ^ 2) Q₀ - { f := (score sampler scheme.trials).run, Δ := Δ, lo := Q₁, hi := Q₀ }.lo) < Term.E - rounding - (b + 3 / 4) - Q₁ / (g * unit ^ 2) - Ex.shown ((|Term.E - (b + 3 / 4)| + slack) ^ 2 / Γ g c b) ∧ min (Y ^ 2) Q₀ < { f := (score sampler scheme.trials).run, Δ := Δ, lo := Q₁, hi := Q₀ }.hi
  dsimp only at l
  --> l : … + 1 / (g * unit ^ 2) * (min (Y ^ 2) Q₀ - Q₁) < … ∧ min (Y ^ 2) Q₀ < Q₀
  obtain ⟨l, lY⟩ := l
  --> l : (if lowerSide = true then -1 else 1) * (8 * ((mom ψ ∅) 1) Term.R₀) + 1 / (g * unit ^ 2) * (min (Y ^ 2) Q₀ - Q₁) < Term.E - rounding - (b + 3 / 4) - Q₁ / (g * unit ^ 2) - Ex.shown ((|Term.E - (b + 3 / 4)| + slack) ^ 2 / Γ g c b)
  --> lY : min (Y ^ 2) Q₀ < Q₀
  rw [min_eq_left (le_of_lt (by simpa using lY)), if_pos ck.1.1] at l
  --> l : -1 * (8 * ((mom ψ ∅) 1) Term.R₀) + 1 / (g * unit ^ 2) * (Y ^ 2 - Q₁) < …
  refine RP.lower_of_Etor (L := World.L) (Nat.even_iff.2 (by omega)) (by omega) <|
    temple (ψ := ψ) (r := ((Term.E - (b + 3 / 4)) * World.L ^ 2) • ψ + sym (Term.R₀ + Term.err) * ψ) (Y := Y / unit) (μ := |Term.E - (b + 3 / 4)| + slack)
      (a := reach) (ε := (Λ : ℝ)⁻¹) h tn (by simp [Term.residual t.1]; module) (by simp [Symm, t.symm _]) (fun p q => ?_)
      ⟨by positivity, g0, Γ0, le_add_of_nonneg_left (by positivity), L ▸ k, le_of_eq (by rw [Γ, shown, ← L]; field)⟩ ?_
  --> p : Alg (Tor World.L) × Alg (Tor World.L);  q : Probe parent (↑Λ)⁻¹ (√(↑γ₆₄ / 64)) reach p
  --> ⊢ ⟪p.1, ((Term.E - (b + 3 / 4)) * ↑World.L ^ 2) • ψ + sym (Term.R₀ + Term.err) * ψ⟫ ≤ ↑World.L ^ 2 * (Y / unit + (|Term.E - (b + 3 / 4)| + slack) * ‖p.1‖)
  · have i := ((k₂.sum_draw (innerₗ _ p.1 ∘ₗ .mulRight ℝ ψ) le_rfl).ge.trans (sum_le_sum fun i _ => ((S q).ghost i).2)).trans (e _ q.2)
    --> i : 100 * 2 ^ scheme.shift * ((innerₗ (Alg (Tor World.L))) p.1 ∘ₗ LinearMap.mulRight ℝ ψ) Term.R₀ ≤ Y
    have j := Term.err_le (‖p.1‖⁻¹ • innerₗ _ p.1 ∘ₗ .mulRight ℝ ψ) (β := fun _ => 1) (by simp) fun u K f =>
      inv_mul_le_of_le_mul₀ (by simp) (by simp) <| (real_inner_le_norm p.1 (_ * ψ)).trans (by
        --> u : Ten;  K : Ends Pt;  f : u.Fits K  ⊢ ‖p.1‖ * ‖u.poly K * ψ‖ ≤ ‖p.1‖ * (1 * ‖u.poly K‖)
        gcongr; /-> ⊢ ‖u.poly K * ψ‖ ≤ 1 * ‖u.poly K‖ -/ simpa [Dia.vec] using (Dia.ok_ket f le_rfl ∅).norm_vec rfl t.2)
    --> j : (‖p.1‖⁻¹ • (innerₗ (Alg (Tor World.L))) p.1 ∘ₗ LinearMap.mulRight ℝ ψ) Term.err ≤ Term.errMass fun x => 1
    replace j : ⟪p.1, Term.err * ψ⟫ ≤ ‖p.1‖ * Term.errMass fun _ => 1 := by
      by_cases z : p.1 = 0; /-> z : p.1 = 0 -/ exacts [by simp [z], (inv_mul_le_iff₀ (by simpa)).1 j]
    --> j : ⟪p.1, Term.err * ψ⟫ ≤ ‖p.1‖ * Term.errMass fun x => 1
    replace i : 8 * ⟪p.1, Term.R₀ * ψ⟫ ≤ Y / unit := by grw [u, ← i]; simp [scheme]; field_simp; /-> ⊢ ⟪p.1, Term.R₀ * ψ⟫ ≤ ⟪p.1, Term.R₀ * ψ⟫ -/ rfl
    grw [inner_add_right, q.1.inner_sym t.symm, add_mul, inner_add_right, inner_smul_right, mul_right_comm, le_abs_self (_ * ⟪_, ψ⟫), abs_mul, abs_real_inner_le_norm,
      j, ← i, t.2, slack, shown]
    --> ⊢ |Term.E - (b + 3 / 4)| * (‖p.1‖ * 1) * ↑World.L ^ 2 + ↑World.L ^ 2 * (8 * (⟪p.1, Term.R₀ * ψ⟫ + ‖p.1‖ * Term.errMass fun x => 1)) ≤ ↑World.L ^ 2 * (8 * ⟪p.1, Term.R₀ * ψ⟫ + (|Term.E - (b + 3 / 4)| + 8 * Term.errMass fun x => 1) * ‖p.1‖)
    linarith
  --> ⊢ ↑World.L ^ 2 * ((Y / unit) ^ 2 / g + (|Term.E - (b + 3 / 4)| + slack) ^ 2 / Γ g c b) < ⟪ψ, ((Term.E - (b + 3 / 4)) * ↑World.L ^ 2) • ψ + sym (Term.R₀ + Term.err) * ψ⟫
  · simp only [inner_add_right, t.symm.inner_sym t.symm, add_mul, inner_smul_right, real_inner_self_eq_norm_sq, t.2, mom_eq, P_empty, one_mul, shown] at l ⊢
    --> l : -1 * (8 * ⟪ψ, Term.R₀ * ψ⟫) + 1 / (g * unit ^ 2) * (Y ^ 2 - Q₁) < … - … / Γ g c b
    --> ⊢ … < (Term.E - (b + 3 / 4)) * ↑World.L ^ 2 * 1 ^ 2 + ↑World.L ^ 2 * (8 * (⟪ψ, Term.R₀ * ψ⟫ + ⟪ψ, Term.err * ψ⟫))
    linear_combination (World.L ^ 2 : ℝ) * (l + t.err_le + 8 * neg_abs_le ⟪ψ, Term.err * ψ⟫)

end
end MC.Var
end

section -- Top.Main
namespace MC
open Dimer Dimer.CC

def Common : Prop := Tab.Checks ∧ Res.Checks ∧ Term.Checks ∧ Walk.Checks ∧ Occ.Checks

theorem Common.elim [World] {p : Prop} (c : Common)
    (h : ∀ [Fact Tab.Checks] [Fact Res.Checks] [Fact Term.Checks] [Fact Walk.Checks] {ψ}, Trial ψ → p) : p := by
  obtain ⟨a, b, c, d, e⟩ := c
  --> a : Tab.Checks;  b : Res.Checks;  c : Term.Checks;  d : Walk.Checks;  e : Occ.Checks
  have := Fact.mk a; have := Fact.mk b; have := Fact.mk c; have := Fact.mk d; have := Fact.mk e
  --> this✝³ : Fact Tab.Checks;  this✝² : Fact Res.Checks;  this✝¹ : Fact Term.Checks
  --> this✝ : Fact Walk.Checks;  this : Fact Occ.Checks
  obtain ⟨ψ, e, n⟩ := exists_exp T
  --> ψ : Alg Pt;  e : IsExp T ψ;  n : ‖ψ‖ = 1
  exact h ⟨e, n, Occ.holds e n⟩

theorem upper {b} (s : lowerSide = false) (c : Common) (k : Term.stream.Checks) (l : Likely (UpperTest b)) : Upper b :=
  upper_of_tori 0 fun n =>
    let _ : World := ⟨n + MM, by omega, by simp [s]⟩
    ⟨World.L, n.le_add_right _, c.elim fun t => by simpa using t.upper s k l⟩

end MC
end

section -- Top.Parent
/-! The walk uses the amplitudes of the gap certificate. -/

namespace MC.Var
open Dimer Finset Numerics

noncomputable def codeOf (v : ℕ) : ℕ := g_OS v / 64 % 64 - 22 + 256 * (g_OS v % 64 - 22)

def Agrees : Prop := (γ₆₄ / 64 : ℝ) ≤ g_GAMMA ∧ (∀ j < 441, ampl (hop j) = ∑ v ∈ range g_NV, if hop j = codeOf v then g_TV v else 0) ∧
  ∀ v < g_NV, Short (offset (codeOf v)) ∧ 22 ≤ g_OS v / 64 % 64 ∧ 22 ≤ g_OS v % 64

theorem Agrees.cert [World] [Fact Tab.Checks] (h : Agrees) (f : Facts) : (∀ g v x y, parent (mov g v x) (mov g v y) = parent x y) ∧
    Gap.ParentCert parent g_TAU (γ₆₄ / 64) g_COUPLING (g_ELO * World.L ^ 2) := by
  have l : 16 ≤ World.L := World.big.trans' (by simp)
  have ⟨s, ⟨a, b, c⟩, d, k⟩ := And.intro (GapSos.stencil f l) (GapSos.parentCert f l)
  --> s : Gap.Stencil GapSos.offset fun x => g_TV ↑x;  a : Gap.Pairs (GapSos.amp World.L)
  --> b : ∀ (x : Tor World.L), ∑ w, |GapSos.amp World.L x w| ≤ g_TAU
  --> c : ∀ (x : Tor World.L), ∑ w, max (g_TAU * |GapSos.amp World.L x w| - GapSos.amp World.L x w ^ 2) (6 * GapSos.amp World.L x w ^ 2) ≤ 1 - g_GAMMA
  --> d : 0 ≤ g_COUPLING
  --> k : g_ELO * ↑World.L ^ 2 ≤ lowest (Htor World.L - g_COUPLING • Gap.opK (GapSos.amp World.L))
  suffices e : parent = fun x y => Function.extend GapSos.offset (g_TV ·) 0 (y - x) from e ▸ ⟨fun g v x y =>
    .trans (congrArg _ (by simp [mov_apply, sub_eq_iff_eq_add, ← turn_add])) (s.turn g _), ⟨a, b, fun x => (c x).trans (by grw [h.1])⟩, d, k⟩
  --> ⊢ parent = fun x y => Function.extend GapSos.offset (fun x => g_TV ↑x) 0 (y - x)
  ext x y
  --> x y : Pt  ⊢ parent x y = Function.extend GapSos.offset (fun x => g_TV ↑x) 0 (y - x)
  have e := s.sum (fun e t => if y - x = e then t else 0) (by simp)
  --> e : (∑ d, if y - x = d then Function.extend GapSos.offset (fun x => g_TV ↑x) 0 d else 0) = ∑ v, if y - x = GapSos.offset v then g_TV ↑v else 0
  rw [Fintype.sum_ite_eq] at e
  --> e : Function.extend GapSos.offset (fun x => g_TV ↑x) 0 (y - x) = …
  simp +contextual only [e, parent, h.2.1, ← mem_range, ite_sum_zero]
  --> ⊢ (∑ x_1 ∈ range 441, ∑ x_2 ∈ range g_NV, if y = x + wrap (offset (hop x_1)) then if hop x_1 = codeOf x_2 then g_TV x_2 else 0 else 0) = ∑ v, if y - x = GapSos.offset v then g_TV ↑v else 0
  rw [sum_comm, sum_range]
  --> ⊢ (∑ i, ∑ x_1 ∈ range 441, if y = x + wrap (offset (hop x_1)) then if hop x_1 = codeOf ↑i then g_TV ↑i else 0 else 0) = …
  refine sum_congr rfl fun v _ => ?_
  --> v : Fin g_NV;  x✝ : v ∈ univ
  --> ⊢ (∑ x_1 ∈ range 441, if y = x + wrap (offset (hop x_1)) then if hop x_1 = codeOf ↑v then g_TV ↑v else 0 else 0) = …
  obtain ⟨a, b, c⟩ := h.2.2 v v.2
  --> a : Short (offset (codeOf ↑v));  b : 22 ≤ g_OS ↑v / 64 % 64;  c : 22 ≤ g_OS ↑v % 64
  obtain ⟨j, l, e⟩ := short_iff_hop.1 a
  --> j : ℕ;  l : j < 441;  e : hop j = codeOf ↑v
  rw [sum_eq_single_of_mem j (mem_range.2 l) (by simp +contextual [← e, hop_inj, l]), if_pos e, e]
  --> ⊢ (if y = x + wrap (offset (codeOf ↑v)) then g_TV ↑v else 0) = if y - x = GapSos.offset v then g_TV ↑v else 0
  suffices e : wrap (offset (codeOf v)) = GapSos.offset v by simp only [e, sub_eq_iff_eq_add']
  rw [show offset (codeOf v) = (↑(g_OS v / 64 % 64) - 32, ↑(g_OS v % 64) - 32) by simp [offset, codeOf]; /-> ⊢ ↑(g_OS ↑v / 64 % 64 - 22) % 256 - 10 = ↑(g_OS ↑v) / 64 % 64 - 32 ∧ (↑(g_OS ↑v / 64 % 64 - 22) + 256 * ↑(g_OS ↑v % 64 - 22)) / 256 - 10 = ↑(g_OS ↑v) % 64 - 32 -/ omega]
  --> ⊢ wrap (↑(g_OS ↑v / 64 % 64) - 32, ↑(g_OS ↑v % 64) - 32) = GapSos.offset v
  simp only [wrap_apply, Int.cast_sub, Int.cast_natCast]; /-> ⊢ (↑(g_OS ↑v / 64 % 64) - ↑32, ↑(g_OS ↑v % 64) - ↑32) = GapSos.offset v -/ simp [GapSos.offset, GapSos.pos]

end MC.Var
end

section -- Top.Stress
/-! Not part of the proof.  With `dump=0`, `one` estimates the lost samples per round by splitting.  Otherwise it skews the walks, and pairs unusual samples. -/

namespace MC.Var.Bench
open Ex Finset Chance Numerics
noncomputable section

@[code] def level (n i l t : ℕ) : ℕ := min 4 <| max (max (n / 6 - 4) (i - 6)) (max (l / 2 - 4) ((32 - t) / 4 - 2))

def lost : ℕ → (Draw × ℕ) × Slim → ℕ := fuel (fun _ => 2 ^ 40) fun again n ((d, j), x) =>
  let l (s : St 6) := level s.n s.net.ids.len s.net.links.len
  if x.c = 0 then 2 ^ 40 else next x.node (2 ^ 40) (fun _ => 0) fun _ => (dice x.node d (2 ^ 40 + 32 * j + n)).elim 0 fun y =>
    if l x.node.s (n + 1) < l y.s n then (∑ r ∈ range 16, again ((part d (512 * j + 16 * n + r), 1), y.slim)) / 16 else again ((d, j), y.slim)

def checks := Checks ∧ MoveChecks ∧ 0 < shown (scheme.trials : ℝ) + shown (breadth : ℝ)

def one (d : Draw) := 0 ≤ ∑ r ∈ range rounds,
  let d := part d r; let s := seeds d (· + 2 ^ 26)
  shown ((∑ i ∈ range (2 * scheme.trials - 8), if ¬s.1 i then 0 else
    let a := s.2 i
    if top_par 2 = 0 then lost 32 ((d, a.j), a.node.slim) else
    let W a := play sampler.2 true a a 0 d 0
    let x := W a
    if x % 64 = 0 then 0 else ∑ t ∈ range 8, if 3 < t ∧ ¬s.1 (i + t) then 0 else
      let b := if 3 < t then s.2 (i + t) else { a with j := a.j + t }
      let y := W b
      if y % 64 = 0 ∨ visits x y = 0 ∨ t = 0 ∧ i % 256 ≠ 0 then 0 else if play sampler.2 false a b (visits x y) d (8 * i + t) < zero + limit then 2 ^ 10 else 2 ^ 40 : ℕ) / 2 ^ 40 : ℝ)

-- Left out here: 84 repetitive declarations («termGfact%__», pos, EM, …, parent_bound).
end
end MC.Var.Bench
namespace GapSos
open Finset Dimer Sos
noncomputable section
variable {L : ℕ} {A : Type} [Ring A] [Algebra ℝ A] [StarRing A] [StarModule ℝ A]
  (S : Gap.State (ZMod L) A)

open Gap Matrix in
theorem exists_kernel {V} [Fintype V] [DecidableEq V] {t : V → V → ℝ} (h : Pairs t) :
    ∃ ψ, ψ ⬝ᵥ ψ = 1 ∧ opK t *ᵥ ψ = 0 := by
  obtain ⟨ψ, a, b⟩ := CC.exists_exp (∑ x, ∑ y, ∑ c, (t x y / 2) • (CC.z x c * CC.z y c))
  --> ψ : CC.Alg V;  a : CC.IsExp (∑ x, ∑ y, ∑ c, (t x y / 2) • (CC.z x c * CC.z y c)) ψ;  b : ‖ψ‖ = 1
  have e (x y w c d) : CC.D x c ((t y w / 2) • (CC.z y d * CC.z w d)) = if c = d then
      (if y = x then (t x w / 2) • CC.z w c else 0) + if w = x then (t x y / 2) • CC.z y c else 0 else 0 := by
    by_cases a : c = d <;> by_cases b : y = x <;> by_cases e : w = x <;>
      simp [CC.D_mul, CC.D_z, CC.P_z, a, b, e, h.diag, h.symm y x]
  have hB (x c) : opB t x c *ᵥ CC.co ψ = 0 := by
    have := congrArg (CC.P {x}) (a x c)
    --> this : (CC.P {x}) ((CC.D x c) ψ) = (CC.P {x}) ((CC.D x c) (∑ x, ∑ y, ∑ c, (t x y / 2) • (CC.z x c * CC.z y c)) * (CC.P {x}) ψ)
    simp only [map_sum (CC.D x c), e, sum_ite_eq, sum_ite_eq', mem_univ, if_true, sum_add_distrib,
      sum_ite_irrel, sum_const_zero] at this
    --> this : (CC.P {x}) ((CC.D x c) ψ) = (CC.P {x}) ((∑ x_1, (t x x_1 / 2) • CC.z x_1 c + ∑ x_1, (t x x_1 / 2) • CC.z x_1 c) * (CC.P {x}) ψ)
    simp only [← sum_add_distrib, ← add_smul, add_halves] at this
    --> this : (CC.P {x}) ((CC.D x c) ψ) = (CC.P {x}) ((∑ x_1, t x x_1 • CC.z x_1 c) * (CC.P {x}) ψ)
    have k : CC.P {x} (CC.D x c ψ - (∑ y, t x y • CC.z y c) * ψ) = 0 := by
      rw [map_sub, this, map_mul, map_mul, CC.P_idem, sub_self]
    replace k := congrArg CC.co k
    --> k : CC.co ((CC.P {x}) ((CC.D x c) ψ - (∑ y, t x y • CC.z y c) * ψ)) = CC.co 0
    rw [CC.co_P_eq] at k
    --> k : (site x) (single 0 0 1) *ᵥ CC.co ((CC.D x c) ψ - (∑ y, t x y • CC.z y c) * ψ) = CC.co 0
    simpa only [opB, opb, opU, vac, an, cr, ← mulVec_mulVec, sub_mulVec, sum_mulVec, smul_mulVec, sum_mul,
      smul_mul_assoc, map_sub, map_sum, map_smul, map_zero, CC.co_D_eq, CC.co_z_mul_eq] using k
  exact ⟨CC.co ψ, by rw [← CC.norm_sq_eq_dot, b, one_pow], by simp [opK, sum_mulVec, ← mulVec_mulVec, hB]⟩

theorem upper (hF : Facts) : value ≤ -ELO - 3 / 4 :=
  upper_of_tori 0 fun n => ⟨n + 16, by omega, by
    --> ⊢ ∀ [inst : NeZero (n + 16)], Etor (n + 16) ≤ (-Numerics.g_ELO - 3 / 4 + 3 / 4) * ↑(n + 16) ^ 2 + 0 * ↑(n + 16)
    intro _
    obtain ⟨ψ, a, b⟩ := exists_kernel (small (L := n + 16) hF (by omega)).1
    --> ψ : Conf (Tor (n + 16)) → ℝ;  a : ψ ⬝ᵥ ψ = 1;  b : Matrix.mulVec (Gap.opK (amp (n + 16))) ψ = 0
    have := (parent_bound hF (by omega)).trans (lowest_le_of_unit _ a)
    --> this : Numerics.g_ELO * ↑(n + 16) ^ 2 ≤ ψ ⬝ᵥ Matrix.mulVec (-Htor (n + 16) - Numerics.g_COUPLING • Gap.opK (amp (n + 16))) ψ
    simp only [Matrix.sub_mulVec, Matrix.smul_mulVec, b, smul_zero, sub_zero, Matrix.neg_mulVec,
      dotProduct_neg] at this
    --> this : Numerics.g_ELO * ↑(n + 16) ^ 2 ≤ -(ψ ⬝ᵥ Matrix.mulVec (Htor (n + 16)) ψ)
    exact (lowest_le_of_unit _ a).trans (by linarith)⟩

end

end GapSos
end

section -- Walk.Lost
/-! For debugging: import this to print the jobs that lose their budget or nearly overflow, and pipe the run through work/walk/lost.py. -/

namespace MC.Walk
open Ex Finset
noncomputable section

@[code] def say (x : ℕ) : ℕ := if shown x < 0 then 1 else 0

def tell {Z} (tag : ℕ) (J : Job Z) : ℕ := foldU 12 (fun i r =>
  say (r + [tag, J.kind, J.s.n, J.s.nk, J.s.nb, J.s.net.ids.len, J.s.net.links.len, J.w, J.b, J.s.nu, J.imp, J.plan].getD i 0)) 0

end
end MC.Walk
end

section -- Walk.Tune
/-! Hands the walker's calls to work/walk/record.cpp.  Never import this file. -/

namespace MC.Walk.Tune
open Ex Term Finset
noncomputable section

/-- work/walk/hook.py replaces this. -/
@[code] def native (i x : ℕ) : ℕ := ∑ j ∈ range i, j * x

def get (i : ℕ) : ℕ := native (64 + i) 0

def put {b k} (i : ℕ) (v : Vec b k) : ℕ := native i v.len + sumU k fun j => native (i + 1 + j) (v.word j)

def send (C : Cluster) : ℕ := native 0 C.leg + native 1 (nrm C.s) + (∑ i ∈ range (legs C.s), native (2 + i) (C.codeAt ORG i)) + C.s + 1

@[code] def service (op x : ℕ) : ℕ :=
  if op = 0 then 2 * amp x + ampSign x else
  if op = 1 then first x else
  if op = 2 then mass x else
  if op = 3 then om (x / 64) (x % 64) else
  if op = 4 then send (pick x) else
  if op = 5 then send (rooted x 0 0) else
  if op = 6 then (let h := bySize x (find · get); if h.s < nShapes then send (h.cluster x get) else 0) else
  if op = 7 then MM else
  Net.upper ⟨.ofWords 32 8 (get 0) (get <| 1 + ·), .ofWords 16 8 (get 9) (get <| 10 + ·), get 18, 0⟩

def test := 0 < service 1 0

def run (d : Chance.Draw) := ∀ i < Numerics.term_round 5, 0 < score.run (Chance.part d i) + 10 ^ 9

end
end MC.Walk.Tune
end
```
